# Capacity of a two-dimensional ternary code with no three in a row: bounds proved in Lean

## Problem

Let N(L) be the number of L by L arrays of three symbols in which no three consecutive entries are all equal along a row, a column or a diagonal of either direction. The number is the capacity of this constraint: the limit of log N(L) / L², with the natural logarithm.

## Result

The exact value is between 0.654718707026 and 0.654718713401. The gap is 9.7e-9 of its size. This result is probabilistic: some of the numerical facts use random numbers, and the proof shows that the chance of a false bound passing is at most 10⁻⁹.

## The claim in Lean 4

```lean
import Mathlib

namespace Problem

noncomputable section

abbrev Site := ℤ × ℤ

def square (L : ℕ) : Finset Site := Finset.Ico (0 : ℤ) L ×ˢ Finset.Ico (0 : ℤ) L

def steps : Finset Site := {(1, 0), (0, 1), (1, 1), (1, -1)}

def Allowed {L : ℕ} (c : square L → Fin 3) : Prop :=
  ∀ x y z : square L, ∀ d ∈ steps, y.val = x.val + d → z.val = y.val + d → ¬(c x = c y ∧ c y = c z)

def count (L : ℕ) : ℕ := Nat.card {c : square L → Fin 3 // Allowed c}

end

end Problem

noncomputable def value : ℝ :=
  Filter.limsup (fun L : ℕ => Real.log (Problem.count L) / (L : ℝ) ^ 2) Filter.atTop

def Lower (b : ℝ) : Prop := b ≤ value

def Upper (b : ℝ) : Prop := value ≤ b
```

## Numerical facts for the lower bound

The proof assumes some finite numerical facts, as the proposition `Facts`, with their definitions in the namespace `Numerics`. They were checked in ball arithmetic by a generated program, which isn't shown.

Some assertions are random. `Passes d` says that those hold for a draw `d` of independent uniform numbers, whose law is `Chance.law`. Of them, `Facts` says only that they hold with probability above 10⁻⁹.

## Proof for the lower bound

Comments that start with `-->` or `/->` are Lean's own output: what is new in the first goal and its hypotheses before the next tactic, apart from very long entries. In them, … is a subterm that hasn't changed since that goal or hypothesis was last shown.

```lean
-- Left out here: 104 repetitive declarations (NAddLeftMono, ZAddLeftMono, RAddLeftMono, …, ENNRealMulRightMono).
namespace Quick
open Lean Meta
def always : NameSet := .ofList [``CoeT, ``CoeHTCT, ``CoeHTC, ``CoeOTC, ``CoeTC, ``Coe, ``CoeOut, ``CoeHead, ``CoeTail, ``CoeDep,
  ``CoeFun, ``CoeSort, ``AddAction]
def sift {α} (tree : DiscrTree α) (add : DiscrTree α → α → DiscrTree α) : DiscrTree α :=
  tree.root.foldl (init := {}) fun t key trie =>
    if (match key with | .const n _ => always.contains n | _ => false) then ⟨t.root.insert key trie⟩ else trie.foldValues add t
/-- Like `attribute [-instance, -simp]` on the whole library, except for coercions and the names with these hashes. -/
elab "keep_only" hashes:num* : command => do
  let mut idle := 0
  for _ in [:80] do  -- Lets queued kernel checks start before more proofs do.
    let t ← IO.monoNanosNow
    discard (IO.wait (← IO.asTask (pure ())))
    idle := if (← IO.monoNanosNow) < t + 400000 then idle + 1 else 0
    if idle > 12 then break
  let hashes := hashes.foldl (fun s h => s.insert (.num .anonymous h.getNat)) NameSet.empty
  let wanted (n : Name) := hashes.contains (.num .anonymous (n.hash % 1000000).toNat)
  modifyEnv fun env => instanceExtension.modifyState env fun s => { s with
    discrTree := sift s.discrTree fun t e =>
      if wanted e.val.constName || !env.isImportedConst e.val.constName then (addInstanceEntry { discrTree := t } e).discrTree else t }
  modifyEnv fun env => simpExtension.modifyState env fun s => { s with
    post := sift s.post fun t e => if wanted e.origin.key then (SimpTheorems.addSimpTheorem { post := t } e).post else t }
/-- Like `decide +kernel`, but the proof goes on while the lemma is queued for the kernel. -/
elab "kernel_decide" : tactic => Elab.Tactic.closeMainGoalUsing `decide fun t _ => do
  let t ← zetaReduce (← instantiateMVars t)
  return mkConst (← mkAuxLemma [] t (← mkDecideProof t))
end Quick
keep_only … (2467 numbers) 

section -- Prob.Defs
namespace Prob
open Chance
noncomputable def gain (n : ℕ) (c m s : ℝ) : ℝ := n * -Real.log (1 - m / c) - s / c
end Prob
end

section -- Prob.Cheap
attribute [instance 2000] DivisionSemiring.to_moduleIsTorsionFree Module.Free.of_divisionRing Module.Projective.of_free
  isNoetherian_of_isNoetherianRing_of_finite Module.Finite.self Module.Finite.pi Module.Finite.matrix
end

section -- Prob.Uses
namespace Prob
open Chance
/-- The numbers `j` with `N j`, and everything inside the parts `i` with `P i`. -/
def coords (N P : ℕ → Prop) : Set (List ℕ × ℕ) :=
  {k | match k.1 with | [] => N k.2 | i :: _ => P i}
noncomputable def ask (d : Draw) (q : (List ℕ × ℕ) × ℕ) : ℕ := ⌊q.2 * (d q.1 : ℝ)⌋₊ % q.2
/-- `f` is determined by finitely many `randint`s, taken from the numbers in `N` and the parts in `P`. -/
structure Uses {α : Type*} (N P : ℕ → Prop) (f : Draw → α) : Prop where
  out : ∃ Q : Finset ((List ℕ × ℕ) × ℕ), (∀ q ∈ Q, q.1 ∈ coords N P) ∧
    ∀ d e, (∀ q ∈ Q, ask d q = ask e q) → f d = f e
/-- True of every program that gets its randomness from `randint`. -/
abbrev Simple {α : Type*} (f : Draw → α) : Prop := Uses (fun _ => True) (fun _ => True) f
variable {α β ι : Type*} {N P N' P' : ℕ → Prop}
theorem ask_lt (d : Draw) (q : (List ℕ × ℕ) × ℕ) : ask d q < max q.2 1 := by
  rcases q.2.eq_zero_or_pos with h | h
  --> h : q.2 = 0
  · simp [ask, h]
  --> h : q.2 > 0
  · exact lt_max_of_lt_left (Nat.mod_lt _ h)
theorem Uses.factor {f : Draw → α} (h : Uses N P f) : ∃ (Q : Finset ((List ℕ × ℕ) × ℕ)) (g : (Q → ℕ) → α),
    (∀ q ∈ Q, q.1 ∈ coords N P) ∧ f = g ∘ fun d q => ask d q := by
  obtain ⟨Q, hQ, h⟩ := h
  --> Q : Finset ((List ℕ × ℕ) × ℕ);  hQ : ∀ q ∈ Q, q.1 ∈ coords N P
  --> h : ∀ (d e : Draw), (∀ q ∈ Q, ask d q = ask e q) → f d = f e
  have : Nonempty α := ⟨f 0⟩
  obtain ⟨g, hg⟩ := (Function.factorsThrough_iff f (f := fun d (q : Q) => ask d q)).1
    fun d e he => h d e fun q hq => congrFun he ⟨q, hq⟩
  --> g : (↥Q → ℕ) → α;  hg : f = g ∘ fun d q => ask d ↑q
  exact ⟨Q, g, hQ, hg⟩
theorem Uses.finite {f : Draw → α} (h : Uses N P f) : (Set.range f).Finite := by
  obtain ⟨Q, g, -, rfl⟩ := h.factor
  --> Q : Finset ((List ℕ × ℕ) × ℕ);  g : (↥Q → ℕ) → α;  h : Uses N P (g ∘ fun d q => ask d ↑q)
  --> ⊢ (Set.range (g ∘ fun d q => ask d ↑q)).Finite
  refine ((Set.Finite.pi' fun q : Q => Set.finite_Iio (max q.1.2 1)).image g).subset ?_
  --> ⊢ Set.range (g ∘ fun d q => ask d ↑q) ⊆ g '' {f | ∀ (i : ↥Q), f i ∈ Set.Iio (max (↑i).2 1)}
  rintro _ ⟨d, rfl⟩
  --> d : Draw  ⊢ (g ∘ fun d q => ask d ↑q) d ∈ g '' {f | ∀ (i : ↥Q), f i ∈ Set.Iio (max (↑i).2 1)}
  exact ⟨_, fun q => ask_lt d q, rfl⟩
theorem Uses.mono {f : Draw → α} (h : Uses N P f) (hN : ∀ j, N j → N' j) (hP : ∀ i, P i → P' i) : Uses N' P' f := by
  have le : coords N P ⊆ coords N' P' := fun | ([], j) => hN j | (i :: _, _) => hP i
  obtain ⟨Q, hQ, h⟩ := h
  --> Q : Finset ((List ℕ × ℕ) × ℕ);  hQ : ∀ q ∈ Q, q.1 ∈ coords N P
  --> h : ∀ (d e : Draw), (∀ q ∈ Q, ask d q = ask e q) → f d = f e
  exact ⟨Q, fun q hq => le (hQ q hq), h⟩
theorem Uses.congr {f : Draw → α} (h : Uses N P f) {d e : Draw} (he : ∀ k ∈ coords N P, d k = e k) : f d = f e := by
  obtain ⟨Q, hQ, h⟩ := h
  --> Q : Finset ((List ℕ × ℕ) × ℕ);  hQ : ∀ q ∈ Q, q.1 ∈ coords N P
  --> h : ∀ (d e : Draw), (∀ q ∈ Q, ask d q = ask e q) → f d = f e
  exact h d e fun q hq => by rw [ask, he _ (hQ q hq), ask]
theorem uses_of_congr {f : Draw → α} (h : Simple f) (hf : ∀ d e, (∀ k ∈ coords N P, d k = e k) → f d = f e) :
    Uses N P f := by
  classical
  obtain ⟨Q, -, h⟩ := h
  --> Q : Finset ((List ℕ × ℕ) × ℕ);  h : ∀ (d e : Draw), (∀ q ∈ Q, ask d q = ask e q) → f d = f e
  have (d : Draw) : f d = f fun k => if k ∈ coords N P then d k else 0 := hf _ _ fun k hk => (if_pos hk).symm
  refine ⟨Q.filter (·.1 ∈ coords N P), by simp, fun d e he => ?_⟩
  --> d e : Draw;  he : ∀ q ∈ {x ∈ Q | x.1 ∈ coords N P}, ask d q = ask e q  ⊢ f d = f e
  rw [this d, this e]
  --> ⊢ (f fun k => if k ∈ coords N P then d k else 0) = f fun k => if k ∈ coords N P then e k else 0
  refine h _ _ fun q hq => ?_
  --> q : (List ℕ × ℕ) × ℕ;  hq : q ∈ Q
  --> ⊢ ask (fun k => if k ∈ coords N P then d k else 0) q = ask (fun k => if k ∈ coords N P then e k else 0) q
  simp only [ask]
  split_ifs with hk
  exacts [he q (Finset.mem_filter.2 ⟨hq, hk⟩), rfl]
theorem uses_const (N P : ℕ → Prop) (a : α) : Uses N P fun _ => a := ⟨∅, by simp, fun _ _ _ => rfl⟩
theorem uses_bind (N P : ℕ → Prop) (g : Draw → α) (f : α → Draw → β) (hg : Uses N P g) (hf : ∀ a, Uses N P (f a)) :
    Uses N P fun d => f (g d) d := by
  choose Q hQ h using fun a => (hf a).out
  --> Q : α → Finset ((List ℕ × ℕ) × ℕ);  hQ : ∀ (a : α), ∀ q ∈ Q a, q.1 ∈ coords N P
  --> h : ∀ (a : α) (d e : Draw), (∀ q ∈ Q a, ask d q = ask e q) → f a d = f a e
  obtain ⟨R, hR, h'⟩ := id hg
  --> R : Finset ((List ℕ × ℕ) × ℕ);  hR : ∀ q ∈ R, q.1 ∈ coords N P
  --> h' : ∀ (d e : Draw), (∀ q ∈ R, ask d q = ask e q) → g d = g e
  refine ⟨R ∪ hg.finite.toFinset.biUnion Q, fun q hq => ?_, fun d e he => ?_⟩
  --> q : (List ℕ × ℕ) × ℕ;  hq : q ∈ R ∪ ⋯.toFinset.biUnion Q  ⊢ q.1 ∈ coords N P
  · rcases Finset.mem_union.1 hq with hq | hq
    --> hq : q ∈ R
    exacts [hR q hq, (Finset.mem_biUnion.1 hq).elim fun a ha => hQ a q ha.2]
  --> d e : Draw;  he : ∀ q ∈ R ∪ ⋯.toFinset.biUnion Q, ask d q = ask e q  ⊢ f (g d) d = f (g e) e
  · rw [h' d e fun q hq => he q (Finset.mem_union_left _ hq)]
    --> ⊢ f (g e) d = f (g e) e
    exact h _ d e fun q hq => he q (Finset.mem_union_right _ (Finset.mem_biUnion.2 ⟨g e, by simp, hq⟩))
theorem Uses.map {g : Draw → α} (h : Uses N P g) (f : α → β) : Uses N P fun d => f (g d) :=
  uses_bind N P g _ h fun a => uses_const N P (f a)
/-- Only the values that `g` takes matter. -/
theorem Uses.cases {g : Draw → α} {f : Draw → β} (hg : Uses N P g)
    (h : ∀ e, ∃ f', Uses N P f' ∧ ∀ d, g d = g e → f d = f' d) : Uses N P f := by
  have (a : α) : ∃ f', Uses N P f' ∧ ∀ d, g d = a → f d = f' d := by
    by_cases he : ∃ e, g e = a
    --> he : ∃ e, g e = a
    · obtain ⟨e, rfl⟩ := he
      --> e : Draw  ⊢ ∃ f', Uses N P f' ∧ ∀ (d : Draw), g d = g e → f d = f' d
      exact h e
    --> he : ¬∃ e, g e = a
    · exact ⟨_, uses_const N P (f 0), fun d hd => (he ⟨d, hd⟩).elim⟩
  choose F hF e using this
  --> F : α → Draw → β;  hF : ∀ (a : α), Uses N P (F a);  e : ∀ (a : α) (d : Draw), g d = a → f d = F a d
  convert uses_bind N P g F hg hF with d
  --> d : Draw  ⊢ f d = F (g d) d
  exact e _ d rfl
theorem uses_randint (N P : ℕ → Prop) (j n : ℕ) (h : N j) : Uses N P fun d => randint d j n :=
  ⟨{(([], j), n)}, by simpa, fun _ _ he => he (([], j), n) (by simp)⟩
theorem uses_part (N P : ℕ → Prop) (i : ℕ) (f : Draw → α) (h : P i) (hf : Simple f) :
    Uses N P fun d => f (part d i) := by
  obtain ⟨Q, -, hf⟩ := hf
  --> Q : Finset ((List ℕ × ℕ) × ℕ);  hf : ∀ (d e : Draw), (∀ q ∈ Q, ask d q = ask e q) → f d = f e
  exact ⟨Q.image fun q => ((i :: q.1.1, q.1.2), q.2), Finset.forall_mem_image.2 fun _ _ => h,
    fun d e he => hf _ _ fun q hq => he ((i :: q.1.1, q.1.2), q.2) (Finset.mem_image.2 ⟨_, hq, rfl⟩)⟩
theorem uses_ite {c : Draw → Prop} {_ : DecidablePred c} {f g : Draw → α} (hc : Uses N P c)
    (hf : ∀ e, c e → Uses N P f) (hg : ∀ e, ¬c e → Uses N P g) : Uses N P fun d => if c d then f d else g d :=
  hc.cases fun e => if h : c e then ⟨f, hf e h, fun _ hd => if_pos (hd ▸ h)⟩ else ⟨g, hg e h, fun _ hd => if_neg (hd ▸ h)⟩
theorem uses_and {c p : Draw → Prop} (hc : Uses N P c) (hp : ∀ e, c e → Uses N P p) : Uses N P fun d => c d ∧ p d := by
  classical simpa using @uses_ite _ N P c inferInstance _ _ hc hp fun _ _ => uses_const N P False
theorem uses_or {c p : Draw → Prop} (hc : Uses N P c) (hp : ∀ e, ¬c e → Uses N P p) : Uses N P fun d => c d ∨ p d := by
  simpa only [← or_iff_not_and_not] using (uses_and (hc.map Not) fun e h => (hp e h).map Not).map Not
theorem uses_imp {c p : Draw → Prop} (hc : Uses N P c) (hp : ∀ e, c e → Uses N P p) : Uses N P fun d => c d → p d := by
  simpa using (uses_and hc fun e h => (hp e h).map Not).map Not
@[to_additive] theorem uses_prod [CommMonoid α] {s : Draw → Finset ι} {f : Draw → ι → α} (hs : Uses N P s)
    (hf : ∀ e, ∀ i ∈ s e, Uses N P (f · i)) : Uses N P fun d => (s d).prod (f d) := by
  refine hs.cases fun e => ⟨fun d => (s e).prod (f d), ?_, fun d hd => by rw [hd]⟩
  --> e : Draw  ⊢ Uses N P fun d => (s e).prod (f d)
  simpa only [Finset.prod_fn] using Finset.prod_induction (fun i d => f d i) (Uses N P)
    (fun a b ha hb => uses_bind N P a _ ha fun x => hb.map (x * ·)) (uses_const N P 1) (hf e)
theorem uses_ball {s : Draw → Finset ι} {p : Draw → ι → Prop} (hs : Uses N P s)
    (hp : ∀ e, ∀ i ∈ s e, Uses N P (p · i)) : Uses N P fun d => ∀ i ∈ s d, p d i := by
  classical simpa [-Finset.sum_boole, Finset.sum_eq_zero_iff] using (uses_sum (α := ℕ) hs fun e i h => (hp e i h).map (if · then 0 else 1)).map (· = 0)
theorem uses_all {n : Draw → ℕ} {p : Draw → ℕ → Prop} (hn : Uses N P n)
    (hp : ∀ e, ∀ i < n e, Uses N P (p · i)) : Uses N P fun d => ∀ i < n d, p d i := by
  simpa using uses_ball (p := p) (hn.map Finset.range) (by simpa only [Finset.mem_range])
theorem uses_pi [Finite ι] {f : Draw → ι → α} (hf : ∀ i, Uses N P (f · i)) : Uses N P f := by
  have := Fintype.ofFinite ι
  --> this : Fintype ι
  choose Q hQ h using fun i => (hf i).out
  --> Q : ι → Finset ((List ℕ × ℕ) × ℕ);  hQ : ∀ (i : ι), ∀ q ∈ Q i, q.1 ∈ coords N P
  --> h : ∀ (i : ι) (d e : Draw), (∀ q ∈ Q i, ask d q = ask e q) → f d i = f e i
  exact ⟨Finset.univ.biUnion Q, fun q hq => (Finset.mem_biUnion.1 hq).elim fun i hi => hQ i q hi.2,
    fun d e he => funext fun i => h i d e fun q hq => he q (Finset.mem_biUnion.2 ⟨i, by simp, hq⟩)⟩
/-- A function whose values are functions of a second draw, as in a nested expectation. -/
theorem simple_lam {f : Draw → Draw → α} (h : Simple fun d => f (part d 0) (part d 1)) : Simple f := by
  obtain ⟨Q, -, h⟩ := h
  --> Q : Finset ((List ℕ × ℕ) × ℕ)
  --> h : ∀ (d e : Draw), (∀ q ∈ Q, ask d q = ask e q) → f (part d 0) (part d 1) = f (part e 0) (part e 1)
  refine ⟨Q.image fun q => ((q.1.1.tail, q.1.2), q.2), by rintro ⟨⟨_ | _, _⟩, _⟩ - <;> trivial,
    fun d d' hd => funext fun e => ?_⟩
  --> d d' : Draw;  hd : ∀ q ∈ Finset.image (fun q => ((q.1.1.tail, q.1.2), q.2)) Q, ask d q = ask d' q
  --> e : Draw  ⊢ f d e = f d' e
  let join (d : Draw) : Draw := fun | (0 :: l, j) => d (l, j) | k => e (k.1.tail, k.2)
  refine h (join d) (join d') ?_
  --> ⊢ ∀ q ∈ Q, ask (join d) q = ask (join d') q
  rintro ⟨⟨_ | ⟨_ | _, l⟩, j⟩, n⟩ hq
  --> n j : ℕ;  hq : (([], j), n) ∈ Q  ⊢ ask (join d) (([], j), n) = ask (join d') (([], j), n)
  exacts [rfl, hd ((l, j), n) (Finset.mem_image.2 ⟨_, hq, rfl⟩), rfl]
theorem uses_lam {f : Draw → Draw → α} (h : Simple fun d => f (part d 0) (part d 1)) (hf : ∀ e, Uses N P (f · e)) :
    Uses N P f :=
  uses_of_congr (simple_lam h) fun _ _ hd => funext fun e => (hf e).congr hd
namespace Tac
open Lean Meta Elab Tactic
theorem uses_let (N P : ℕ → Prop) (U : (Draw → α) → Prop) (g : Draw → α) (f : α → Draw → β) (hg : U g)
    (h : ∀ g, U g → Uses N P fun d => f (g d) d) : Uses N P fun d => f (g d) d := h g hg
theorem uses_eq (N P : ℕ → Prop) (f g : Draw → α) (h : ∀ d, f d = g d) (hg : Uses N P g) : Uses N P f := funext h ▸ hg
theorem uses_rec (r : α → α → Prop) [IsWellOrder α r] (B : α → Prop) (m : α)
    (h : ∀ n, (∀ y, r y n → ¬r m y) → (∀ y, r y n → B y) → B n) (G : Prop) (hG : ¬r m m → B m → G) : G := by
  refine hG (irrefl m) (IsWellFounded.induction r (motive := fun n => ¬r m n → B n) m (fun n ih hn => ?_) (irrefl m))
  --> n : α;  ih : ∀ (y : α), r y n → ¬r m y → B y;  hn : ¬r m n  ⊢ B n
  have (y) (hy : r y n) : ¬r m y := fun h => hn (_root_.trans h hy)
  exact h n this fun y hy => ih y hy (this y hy)
/-- A smallest proper subterm of `e` that is a value depending on `d`. Conditionals and loops aren't entered. -/
partial def atom (d e : Expr) : MetaM (Option Expr) := do
  let kids := match e.getAppFn with
    | .proj _ _ s => #[s] ++ e.getAppArgs
    | _ => e.getAppArgs
  for a in kids do
    let a := a.consumeMData
    if a == d || !a.containsFVar d.fvarId! || (← isProof a) then continue
    let t ← whnfR (← inferType a)
    if t.isForall || (← isClass? t).isSome then
      if let some x ← atom d a then return x
    else if [``ite, ``And, ``Or, ``Finset.sum, ``Finset.prod].any a.isAppOf then return a
    else return (← atom d a).getD a
  return none
def parts (g : MVarId) : MetaM (Option (Expr × Expr × Expr)) := do
  let t ← whnfR (← instantiateMVars (← g.getType))
  let_expr Uses _ N P f := t | return none
  return (N, P, f)
def byLemma (g : MVarId) (n : Name) (args : Array Expr) : MetaM (List MVarId) := g.withContext do
  let e ← mkAppM n args
  let (xs, _, _) ← forallMetaTelescope (← inferType e)
  g.assign (mkAppN e xs)
  return xs.toList.map (·.mvarId!)
partial def lex (t : Expr) : MetaM Expr := do
  let lt ← mkAppOptM ``LT.lt #[Nat.mkType, none]
  if t.isAppOf ``Prod then mkAppM ``Prod.Lex #[lt, ← lex t.appArg!] else return lt
/-- The termination measure of a call of a recursive function. -/
partial def size (e : Expr) : MetaM Expr := do
  if let mkApp5 (.const ``WellFounded.Nat.fix _) _ _ μ _ x := e then return ← whnfCore (μ.beta #[x])
  if let mkApp6 (.const ``WellFounded.fix _) _ _ r _ _ x := e then
    let some i := r.find? (·.isAppOfArity ``invImage 4) | failure
    return ← whnfCore (i.appFn!.appArg!.beta #[x])
  let some e ← delta? e | failure
  size e
/-- Induction on the termination measure of `e`, a call of `n`, and one unfolding. -/
def induct (g : MVarId) (N P d e : Expr) (n : Name) : MetaM (List MVarId) := do
  let some info := WF.eqnInfoExt.find? (← getEnv) n | failure
  let some eq ← getUnfoldEqnFor? n | failure
  let m ← size e
  if m.containsFVar d.fvarId! || (← getLCtx).usesUserName (n ++ `ih) then failure
  let args := e.getAppArgs
  let vary := args.zipIdx.filter fun (a, i) => (info.fixedParamPerms.perms[0]! : Array _)[i]!.isNone && !a.containsFVar d.fvarId!
  let t ← inferType m
  let r ← lex t
  let (B, S) ← withLocalDeclsDND (← vary.mapM fun (a, _) => return (`x, ← inferType a)) fun xs => do
    let e := mkAppN e.getAppFn ((vary.zip xs).foldl (fun as ((_, i), x) => as.set! i x) args)
    let G ← mkAppM ``Uses #[N, P, ← mkLambdaFVars #[d] e]
    let μ ← size e
    let B ← withLocalDeclD `n t fun k => do mkLambdaFVars #[k] (← mkForallFVars xs (← mkArrow (mkApp2 r μ k) G))
    return (B, ← mkForallFVars xs (← mkArrowN #[mkNot (mkApp2 r m μ), B.beta #[μ]] G))
  let s ← g.withContext (mkFreshExprSyntheticOpaqueMVar S)
  let p ← mkAppM ``uses_rec #[r, B, m]
  let h ← forallTelescopeReducing (← inferType p).bindingDomain! fun zs _ => do
    let μ := (← inferType zs.back!).appFn!.appArg!
    mkLambdaFVars zs (mkApp2 (mkAppN s (zs.pop.drop 3)) (mkApp2 zs[1]! μ zs.back!) (mkApp2 zs[2]! μ zs.back!))
  g.assign (mkApp3 p h (← g.getType) (mkAppN s (vary.map (·.1))))
  let (_, g) ← s.mvarId!.introN (vary.size + 1)
  let (_, g) ← g.intro (n ++ `ih)
  g.withContext do
    let some (_, _, f) ← parts g | failure
    lambdaBoundedTelescope f 1 fun d e => do
      let h := mkAppN (.const eq e.getAppFn.constLevels!) e.getAppArgs
      byLemma g ``uses_eq #[N, P, f, ← mkLambdaFVars d (← inferType h).appArg!, ← mkLambdaFVars d h]
/-- One step backwards from the goal `Uses N P f`. -/
def step (g : MVarId) (N P f : Expr) : MetaM (List MVarId) := do
  let change (f : Expr) : MetaM (List MVarId) := return [← g.replaceTargetDefEq (← mkAppM ``Uses #[N, P, f])]
  let rule (n : Name) (args : Array Expr) := byLemma g n (#[N, P] ++ args)
  let app (g : MVarId) (n : Name) : MetaM (List MVarId) := withReducibleAndInstances (g.applyConst n)
  withLocalDeclD `d (mkConst ``Draw) fun d => do
    let e := (f.beta #[d]).consumeMData.headBeta
    let has (x : Expr) := x.containsFVar d.fvarId!
    let lam (x : Expr) := mkLambdaFVars #[d] x
    let cut (x b : Expr) (n := ``uses_bind) (U := #[]) : MetaM (List MVarId) := do
      withLocalDeclD `a (← inferType x) fun a => do rule n (U ++ #[← lam x, ← mkLambdaFVars #[a, d] (b.instantiate1 a)])
    let abs (x : Expr) : MetaM Expr := do
      withLocalDeclD `a (← inferType x) fun a => return (e.replace fun y => if y == x then a else none).abstract #[a]
    if !has e then return ← rule ``uses_const #[e]
    if let .letE _ t v b _ := e then
      if !b.hasLooseBVars then return ← change (← lam b)
      if has v && !(← whnfR t).isForall then return ← cut v b
      if t.isForall && !t.containsConst (· == ``Draw) && [N, P].all (·.getLambdaBody.isTrue) then
        let U ← withLocalDeclD `f (← mkArrow (mkConst ``Draw) t) fun f => forallTelescope t fun xs _ => do
          mkLambdaFVars #[f] (← mkForallFVars xs (← mkAppM ``Uses #[N, P, ← lam (mkAppN (.app f d) xs)]))
        return ← if has v then cut v b ``uses_let #[U] else cut v b
      return ← change (← lam (← Core.betaReduce (b.instantiate1 v)))
    for (c, k, n) in [(``ite, 5, ``uses_ite), (``And, 2, ``uses_and), (``Or, 2, ``uses_or),
        (``Finset.sum, 5, ``uses_sum), (``Finset.prod, 5, ``uses_prod)] do
      if e.isAppOfArity c k then return ← app g n
    if e.isForall then return ← (app g ``uses_all <|> app g ``uses_ball <|> app g ``uses_imp)
    if e.isLambda then return ← (app g ``simple_lam <|> app g ``uses_lam <|> app g ``uses_pi)
    for h in (← g.getDecl).lctx.decls.toList.reverse.filterMap id do
      let t := (← instantiateMVars h.type).cleanupAnnotations.getForallBody.headBeta.cleanupAnnotations
      if h.isImplementationDetail || !(t.isAppOf ``Uses || t.isAppOf ``Simple) then continue
      let go : MetaM (List MVarId) := do
        let g' :: gs ← app g ``Uses.mono | failure
        return (← withReducible (g'.apply h.toExpr)) ++ gs
      if let some gs ← observing? go then return gs
    if let some x ← atom d e then return ← cut x (← abs x)
    if let some (d', j, n) := e.app3? ``randint then
      if d' == d then return ← rule ``uses_randint #[j, n]
    if let some x := e.find? fun x => x.isAppOfArity ``part 2 && x.appFn!.appArg! == d && !x.hasLooseBVars then
      let b ← abs x
      if !has b && !has x.appArg! then return ← rule ``uses_part #[x.appArg!, .lam `d (mkConst ``Draw) b .default]
    for a in e.getAppArgs do
      let .forallE _ t _ _ ← inferType a | continue
      if has a && (t.isConstOf ``Draw || (← synthInstance? (← mkAppM ``Finite #[t])).isSome) then
        return ← cut (if a.isLambda then a else .lam `i t (.app a (.bvar 0)) .default) (← abs a)
    if let .const n _ := e.getAppFn then
      if ← isRecursiveDefinition n then return ← induct g N P d e n
      if !(`Chance).isPrefixOf n then
        if let some e' ← unfoldDefinition? e then return ← change (← lam e')
    if let .fvar x := e.getAppFn then
      if let some v ← x.getValue? then return ← change (← lam (v.beta e.getAppArgs))
    failure
partial def run (g : MVarId) : MetaM (List MVarId) := withIncRecDepth do
  if ← g.isAssigned then return []
  let (_, g) ← g.intros
  g.withContext do
    let some (N, P, f) ← parts g | return [g]
    let some gs ← observing? (step g N P f) | return [g]
    gs.flatMapM run
elab "uses_core" : tactic => liftMetaTactic run
end Tac
/-- Proves `Uses N P f` or `Simple f`. It unfolds every function not covered by a hypothesis, or a lemma in the brackets. -/
syntax (name := usesTactic) "uses" (" [" term,* "]")? : tactic
macro_rules
  | `(tactic| uses) => `(tactic| uses_core <;> try first
      | exact True.intro | assumption | (beta_reduce at *; omega)
      | (simp only [Finset.mem_range, Prod.lex_def, true_and] at * <;> omega))
  | `(tactic| uses [$ts,*]) => `(tactic| (($[have := @$ts];*); uses))
end Prob
end

section -- Prob.Basic
namespace Prob
open Chance MeasureTheory ProbabilityTheory Finset
noncomputable def Ex (f : Draw → ℝ) : ℝ := ∫ d, f d ∂law
noncomputable def Pr (p : Draw → Prop) : ℝ := law.real {d | p d}
variable {α ι : Type*} {N P : ℕ → Prop} {f g : Draw → ℝ} {p q : Draw → Prop} {X : Draw → α}
theorem Pr_nonneg : 0 ≤ Pr p := measureReal_nonneg
theorem Pr_mono (h : ∀ d, p d → q d) : Pr p ≤ Pr q := measureReal_mono h
end Prob
end

section -- Prob.Bell
namespace Prob
namespace Gauss
end Gauss
end Prob
end

section -- Prob.Bet
namespace Prob
open Chance MeasureTheory Finset
open Real (exp log)
/-- `f` is the logarithm of the payoff of a bet that is at best fair. -/
structure Fair (f : Draw → ℝ) : Prop where
  simple : Simple f
  le : Ex (fun d => exp (f d)) ≤ 1
variable {f g : Draw → ℝ} {F : ℕ → Draw → ℝ} {A : Draw → Prop}
/-- `S` is the total score, at scale `c`, of `n` independent trials with mean `μ`. -/
structure Tally (c μ : ℝ) (n : ℕ) (S : Draw → ℝ) : Prop where
  pos : 0 < c
  lt : μ < c
  simple : Simple S
  fair : Fair fun d => gain n c μ (S d)
end Prob
end

section -- Kern.Same
namespace Same
open Lean Meta
theorem flag (p : Prop) (_ : Decidable p) : ((if p then 1 else 0) = 1) = p := by simp
theorem branch {α : Type} {p q : Prop} {x y u v : α} (_ : Decidable p) (_ : Decidable q) (h : p = q) (a : x = u) (b : y = v) : ite p x y = ite q u v := by
  subst h a b; /-> ⊢ (if p then x else y) = if p then x else y -/ congr
def named (s : String) (e : Expr) : Bool := if let .const (.str `Numerics n) _ := e.getAppFn then n.startsWith s || n.endsWith s else false
def lemmaOf (e : Expr) : Name := .str `Same e.constName!.getString!
def body (e : Expr) : MetaM Expr := return ((← getConstInfo e.getAppFn.constName!).value! true).beta e.getAppArgs
partial def plain : Expr → Expr
  | .letE _ _ v b _ => plain (b.instantiate1 v)
  | .mdata _ e => plain e
  | e => if e.isHeadBetaTarget then plain e.headBeta else e
/-- Unfolds the helpers at the head of `a`. -/
partial def expose (a : Expr) (select := false) : MetaM (Expr × Expr) := do
  let a := plain a
  if named "zz" a then
    let (b, h) ← expose (← body a) (named "zzs" a)
    return (b, mkExpectedPropHint h (← mkEq a b))
  let (true, mkApp5 _ t c i x y) := (select, a) | return (a, ← mkEqRefl a)
  let (z, rule, test, r) := if c.appArg! == c.appFn!.appArg! then (x, ``if_pos, ``of_decide_eq_true, reflBoolTrue) else (y, ``if_neg, ``of_decide_eq_false, reflBoolFalse)
  let (b, h) ← expose z true
  return (b, mkApp6 (.const ``Eq.trans [1]) t a z b (mkApp6 (.const rule [1]) c i (mkApp3 (mkConst test) c i r) t x y) h)
partial def same (a b : Expr) : MetaM Expr := do
  let ((a, h), b) := (← expose a, plain b)
  if a == b then return h
  mkEqTrans h <| ← do
    if (a.find? fun e => named "zz" e || named "_" e).isNone then return mkExpectedPropHint h (← mkEq (← inferType h).appFn!.appArg! b)
    match a, b with
    | .const .., _ => pure (mkConst (lemmaOf b))
    | .lam n t x _, .lam _ _ y _ | .forallE n t@(.const ..) x _, .forallE _ _ y _ => withLocalDeclD n t fun v => do
      (if a.isLambda then mkFunExt else mkForallCongr) (← mkLambdaFVars #[v] (← same (x.instantiate1 v) (y.instantiate1 v)))
    | .forallE _ p x _, .forallE _ q y _ => mkImpCongr (← same p q) (← same x y)
    | mkApp5 (.const ``ite _) t p i x y, mkApp5 _ _ q j u v => pure (mkAppN (mkConst ``branch) #[t, p, q, x, y, u, v, i, j, ← same p q, ← same x u, ← same y v])
    | .app f x, _ =>
      if a.isEq && named "bool" f.appArg! then
        let (e, h) ← expose f.appArg!
        mkEqTrans (← mkCongrFun (← mkCongrArg f.appFn! h) x) (← mkEqTrans (mkApp2 (mkConst ``flag) (e.getArg! 1) (e.getArg! 2)) (← same (e.getArg! 1) b))
      else mkCongr (← same f b.appFn!) (← same x b.appArg!)
    | _, _ => throwError "{a} differs from {b}"
elab "same%" : term <= t => do
  let some (_, a, b) := (← instantiateMVars t).eq? | failure
  let h ← if a.isConst then same (← body a) (← body b) else same a b
  return mkExpectedPropHint h t
/-- For a recursive function, in which only the callees have changed. -/
elab "same_rec%" : term <= t => do
  let env ← getEnv
  let e ← Core.transform (← body t.appArg!) fun e => do
    if e.isConst && e.constName!.getRoot == `Numerics && e.constName!.isInternal then return .visit (← body e) else return .continue
  let gs := (e.getUsedConstants.filter (·.getPrefix == `Numerics)).map mkConst |>.filter (env.contains <| lemmaOf ·)
  let f ← withLocalDeclsDND (← gs.mapM fun g => return (`g, ← inferType g)) fun xs => mkLambdaFVars xs (e.replace fun g => (gs.idxOf? g).map (xs[·]!))
  return mkExpectedPropHint (← gs.foldlM (mkCongr · <| mkConst <| lemmaOf ·) (← mkEqRefl f)) t

-- Left out here: 165 repetitive declarations (Cxkw, Cxthin, Cxwords, …, Bnorm).
end Same
namespace Glue
open scoped RealInnerProductSpace
variable {H : Type*} [NormedAddCommGroup H] [InnerProductSpace ℝ H] {B : H →ₗ[ℝ] H} {v : H} {X Λ L θ b d s c : ℝ}
noncomputable def off (v : H) : H →ₗ[ℝ] H := .id - (innerₗ H v).smulRight v
section
end
/-- What is used of `X` bounding the squared Frobenius norm of `B`. -/
def HS (B : H →ₗ[ℝ] H) (X : ℝ) : Prop := ∀ v, ‖v‖ = 1 → ∃ b ≥ 0, ∃ d ≥ 0, ‖B v‖ ^ 2 + b ^ 2 + d ^ 2 ≤ X ∧
  (∀ y, |⟪v, B (off v y)⟫| ≤ b * ‖y‖) ∧ ∀ y, ‖off v (B (off v y))‖ ≤ d * ‖y‖
end Glue
end

section -- G.Extreme
namespace Glue
end Glue
end

section -- G.Spread
namespace Glue
open scoped RealInnerProductSpace
variable {H V : Type*} [NormedAddCommGroup H] [InnerProductSpace ℝ H] [NormedAddCommGroup V] [InnerProductSpace ℝ V]
/-- The form `F` has squared Frobenius norm at most `X`. -/
def Frob (F : H → H → ℝ) (X : ℝ) : Prop := ∀ n (x y : Fin n → H), 2 * ∑ i, F (x i) (y i) ≤ X + ∑ i, ∑ j, ⟪x i, x j⟫ * ⟪y i, y j⟫
structure Setup (J M : V →L[ℝ] V) (R : H →ₗ[ℝ] H) (I : V →ₗ[ℝ] H) (O : H →ₗ[ℝ] V) (N m : ℝ) : Prop where
  J_le : ∀ x, ‖J x‖ ≤ ‖x‖
  J_J : ∀ x, J (J x) = x
  J_symm : ∀ x y, ⟪J x, y⟫ = ⟪J y, x⟫
  M_symm : ∀ x y, ⟪J (M x), y⟫ = ⟪J x, M y⟫
  R_R : ∀ z, R (R z) = z
  R_symm : ∀ x y, ⟪R x, y⟫ = ⟪R y, x⟫
  R_iso : ∀ z, ‖R z‖ = ‖z‖
  adj : ∀ x z, ⟪R (I x), z⟫ = ⟪J x, O z⟫
  OI : ∀ x, O (I x) = (M ^ 8) x
  m0 : 0 ≤ m
  hs : HS (I ∘ₗ O) N
  block : Frob (fun x y => ⟪J (O x), O y⟫) N
  flip : Frob (fun x y => ⟪O x, O y⟫) (m ^ 4)
namespace Form
end Form
namespace Setup
end Setup
end Glue
end

section -- Z.G.Cert
namespace Glue
namespace Tail
end Tail
end Glue
end

section -- G.Temple
namespace Glue
namespace Setup
end Setup
end Glue
end

section -- Z.G.Scalar
namespace Glue
section
end
end Glue
end

section -- M.Face
namespace Mir
abbrev Z3 := ZMod 3
abbrev Dom := Z3 × Z3
abbrev Trio := Z3 × Z3 × Z3
abbrev Tri (a b c : Z3) : Prop := ¬(a = b ∧ b = c)
/-- The 3x3 square with rows `a b c` is allowed. -/
def Nine (a b c : Trio) : Prop := Tri a.1 a.2.1 a.2.2 ∧ Tri b.1 b.2.1 b.2.2 ∧ Tri c.1 c.2.1 c.2.2 ∧
  Tri a.1 b.1 c.1 ∧ Tri a.2.1 b.2.1 c.2.1 ∧ Tri a.2.2 b.2.2 c.2.2 ∧ Tri a.1 b.2.1 c.2.2 ∧ Tri a.2.2 b.2.1 c.1
/-- C's metric (w840 / 840), as `w inner outer`. -/
structure IsMetric (w : Trio → Trio → ℝ) : Prop where
  nonneg : ∀ p q, 0 ≤ w p q
  shift : ∀ (a : Z3) p q, w (a +ᵥ p) (a +ᵥ q) = w p q
  inv : ∀ p q, Tri p.1 p.2.1 p.2.2 → Tri q.1 q.2.1 q.2.2 → w p q * w q p = 1
/-- `X0` bounds the untwisted value and `X` the average over the twists. -/
def Bound (f : Z3 → ℝ) (X0 X : ℝ) : Prop := f 0 ≤ X0 ∧ f 0 + f 1 + f 2 ≤ 3 * X
end Mir
end

section -- M.Model
namespace Mir
open Matrix Filter
noncomputable section
/-- The operators of one ring: the transfer matrix `B`, the reflection `R`, and `C`, which adds 1 to every colour. -/
structure Loop where
  ι : Type
  [fin : Fintype ι]
  [dec : DecidableEq ι]
  (B R C : Matrix ι ι ℝ)
  nonneg : ∀ i j, 0 ≤ B i j ∧ 0 ≤ R i j ∧ 0 ≤ C i j
  RR : R * R = 1
  Rt : Rᵀ = R
  Bt : Bᵀ = R * B * R
  CCC : C ^ 3 = 1
  Ct : Cᵀ = C ^ 2
  CB : Commute C B
  CR : Commute C R
attribute [instance] Loop.fin Loop.dec
/-- In a word, `true` is a seam and `false` a plain bond. -/
def Loop.word (L : Loop) (u : List Bool) : Matrix L.ι L.ι ℝ := (u.map fun s => bif s then L.B * L.R else L.B).prod
/-- The projector on the neutral sector. -/
def Loop.N (L : Loop) : Matrix L.ι L.ι ℝ := (1 / 3 : ℝ) • (1 + L.C + L.C ^ 2)
def Loop.Eig (L : Loop) (lam : ℝ) : Prop := ∃ v ≠ 0, L.C *ᵥ v = v ∧ L.B *ᵥ v = lam • v
structure Loop.Turn (L : Loop) (H : Matrix L.ι L.ι ℝ) : Prop where
  nonneg : ∀ i j, 0 ≤ H i j
  HH : H * H = 1
  Ht : Hᵀ = H
  HB : Commute H L.B
  HC : Commute H L.C
  HR : Commute H L.R
def Loop.Square (L : Loop) (H : Matrix L.ι L.ι ℝ) := ∃ Q, Q * Q = H ∧ Q * Qᵀ = 1 ∧ Commute Q L.B ∧ Commute Q L.C ∧ Commute Q L.R
def hs2 {α β : Type} [Fintype α] [Fintype β] (A : Matrix α β ℝ) : ℝ := ∑ i, ∑ j, A i j ^ 2
/-- `Loop.word` sends these to `B ^ n`, `B ^ n * R` and `B ^ a * R * B ^ b * R`. -/
def P (n : ℕ) : List Bool := .replicate n false
def Q (n : ℕ) : List Bool := P (n - 1) ++ [true]
def T (a b : ℕ) : List Bool := Q a ++ Q b
/-- The torus `u` (twist `a`) by `v` (twist `b`). -/
def z (ring : List Bool → Z3 → Loop) (u : List Bool) (a : Z3) (v : List Bool) (b : Z3) : ℝ :=
  trace ((ring v b).C ^ a.val * (ring v b).word u)
/-- `H (v ++ v) b` turns its ring by half. -/
def Turns (ring : List Bool → Z3 → Loop) (H : ∀ w b, Matrix (ring w b).ι (ring w b).ι ℝ) := (∀ w b, Loop.Turn _ (H w b)) ∧
  (∀ k > 0, ∀ b, Loop.Square _ (H (P (4 * k)) b)) ∧
  ∀ u a v b, u ≠ [] → v ≠ [] →
    trace (Loop.C _ ^ (-a : Z3).val * (H (v ++ v) b * Loop.word _ u)) = trace (Loop.C _ ^ (-b).val * (H (u ++ u) a * Loop.word _ v))
/-- `η = 64 * (value - log κ)`. -/
structure Model (ring : List Bool → Z3 → Loop) (H : ∀ w b, Matrix (ring w b).ι (ring w b).ι ℝ) (η : ℝ) : Prop where
  dual : ∀ u a v b, u ≠ [] → v ≠ [] → z ring u a v b = z ring v b u a
  upper : ∀ k > 0, ∀ l > 0, Real.exp (4 * (k : ℕ) * (l : ℕ) * η) ≤ z ring (T k k) 0 (T l l) 0
  lower : ∀ b > η, ∀ᶠ n in atTop, ∀ k > 0, ∀ j,
    z ring (P (2 * k + j)) 0 (P n) 0 ≤ Real.exp (b * n * j) * z ring (T k k) 0 (P n) 0
  half : Turns ring H
structure Seeds (u0 : Z3 → Loop) (L0 L H0 H : ℝ) : Prop where
  hs : Bound (fun a => hs2 ((u0 a).N * (u0 a).B)) H0 H
  slope : ∃ s, Bound s L0 L ∧ ∀ a lam, (u0 a).Eig lam → lam ^ 2 ≤ s a
end
end Mir
end

section -- M.Perron
namespace Mir
open Matrix Finset Filter Topology
variable {α β γ : Type} [Fintype α] [Fintype β] [Fintype γ]
def Pos (A : Matrix α β ℝ) : Prop := ∀ i j, 0 ≤ A i j
lemma Pos.mul {A : Matrix α β ℝ} {B : Matrix β γ ℝ} (a : Pos A) (b : Pos B) : Pos (A * B) :=
  fun _ _ => sum_nonneg fun _ _ => mul_nonneg (a ..) (b ..)
variable [DecidableEq α] {A B : Matrix α α ℝ} {ρ : ℝ} {n : ℕ}
lemma Pos.one : Pos (1 : Matrix α α ℝ) := zero_le_one_elem
lemma Pos.pow (a : Pos A) : ∀ n : ℕ, Pos (A ^ n)
  | 0 => .one
  | n + 1 => pow_succ A n ▸ (a.pow n).mul a
def Eigen (B : Matrix α α ℝ) (l : ℝ) : Prop := ∃ v ≠ 0, B *ᵥ v = l • v
def Super (B : Matrix α α ℝ) (ρ : ℝ) : Prop := ∃ u : α → ℝ, (∀ i, 0 < u i) ∧ ∀ i, (B *ᵥ u) i ≤ ρ * u i
lemma Pos.mono (b : Pos B) {u v : α → ℝ} (h : ∀ i, u i ≤ ρ * v i) (i) : (B *ᵥ u) i ≤ ρ * (B *ᵥ v) i :=
  (dotProduct_le_dotProduct_of_nonneg_left h (b i)).trans_eq (dotProduct_smul ρ _ v)
lemma Super.pow (h : Super B ρ) (b : Pos B) (r : 0 ≤ ρ) (n : ℕ) : Super (B ^ n) (ρ ^ n) := h.imp fun u h => ⟨h.1, by
  --> ⊢ ∀ (i : α), (B ^ n *ᵥ u) i ≤ ρ ^ n * u i
  induction n with
  --> ⊢ ∀ (i : α), (B ^ 0 *ᵥ u) i ≤ ρ ^ 0 * u i
  | zero => simp
  --> ih : ∀ (i : α), (B ^ n *ᵥ u) i ≤ ρ ^ n * u i  ⊢ ∀ (i : α), (B ^ (n + 1) *ᵥ u) i ≤ ρ ^ (n + 1) * u i
  | succ n ih => intro i; /-> i : α -/ grw [pow_succ', ← mulVec_mulVec, b.mono ih, h.2, pow_succ, mul_assoc]⟩
lemma Super.weyl (h : Super B ρ) (a : Pos A) (b : Pos B) (c : Commute A B) : trace (A * A * B) ≤ ρ * hs2 A := by
  obtain ⟨u, u0, h⟩ := h
  --> u : α → ℝ;  u0 : ∀ (i : α), 0 < u i;  h : ∀ (i : α), (B *ᵥ u) i ≤ ρ * u i
  let F : Matrix α α ℝ := of fun x y => A x y * Real.log (A x y / (u x * u y))
  have e : trace (A * A * B) = trace (A * (B * A)) + trace (F * (B * A)) - trace (A * (B * F)) := by
    rw [trace_mul_cycle' A B F, ← c.eq, add_sub_cancel_right, mul_assoc]
  rw [e]
  --> ⊢ (A * (B * A)).trace + (F * (B * A)).trace - (A * (B * F)).trace ≤ ρ * hs2 A
  simp only [trace, diag_apply, mul_apply, hs2, Finset.mul_sum, ← sum_add_distrib, ← sum_sub_distrib]
  --> ⊢ ∑ x, ∑ x_1, ∑ x_2, (A x x_1 * (B x_1 x_2 * A x_2 x) + F x x_1 * (B x_1 x_2 * A x_2 x) - A x x_1 * (B x_1 x_2 * F x_2 x)) ≤ ∑ x, ∑ i, ρ * A x i ^ 2
  gcongr (∑ y, ∑ z, ?_) with y _ z
  --> y : α;  a✝¹ : y ∈ univ;  z : α;  a✝ : z ∈ univ
  --> ⊢ ∑ x, (A y z * (B z x * A x y) + F y z * (B z x * A x y) - A y z * (B z x * F x y)) ≤ ρ * A y z ^ 2
  have := u0 y; have uz := u0 z
  --> this : 0 < u y;  uz : 0 < u z
  grw [← (div_le_iff₀ uz).2 (h z), mulVec, dotProduct, sum_div, Finset.sum_mul]
  --> ⊢ … ≤ ∑ i, B z i * u i / u z * A y z ^ 2
  gcongr with x
  --> x : α;  a✝ : x ∈ univ
  --> ⊢ A y z * (B z x * A x y) + F y z * (B z x * A x y) - A y z * (B z x * F x y) ≤ B z x * u x / u z * A y z ^ 2
  have := u0 x
  --> this : 0 < u x
  obtain p | p := (a y z).eq_or_lt'
  --> p : A y z = 0
  · simp [F, p]
  --> p : 0 < A y z
  obtain q | q := (a x y).eq_or_lt'
  --> q : A x y = 0
  · have := b z x; simp [F, q]; /-> this : 0 ≤ B z x  ⊢ 0 ≤ B z x * u x / u z * A y z ^ 2 -/ positivity
  --> q : 0 < A x y
  have := Real.log_le_sub_one_of_pos (x := A y z / (u y * u z) / (A x y / (u x * u y))) (by positivity)
  --> this : Real.log (A y z / (u y * u z) / (A x y / (u x * u y))) ≤ A y z / (u y * u z) / (A x y / (u x * u y)) - 1
  rw [Real.log_div (by positivity) (by positivity), le_sub_iff_add_le] at this
  --> this : Real.log (A y z / (u y * u z)) - Real.log (A x y / (u x * u y)) + 1 ≤ …
  convert! mul_le_mul_of_nonneg_left this (mul_nonneg (mul_pos p q).le (b z x)) using 1
  --> ⊢ … = A y z * A x y * B z x * (Real.log (A y z / (u y * u z)) - Real.log (A x y / (u x * u y)) + 1)
  · simp only [F, of_apply]; /-> ⊢ A y z * (B z x * A x y) + A y z * Real.log (A y z / (u y * u z)) * (B z x * A x y) - A y z * (B z x * (A x y * Real.log (A x y / (u x * u y)))) = … -/ ring
  --> ⊢ B z x * u x / u z * A y z ^ 2 = A y z * A x y * B z x * (A y z / (u y * u z) / (A x y / (u x * u y)))
  · field
lemma Pos.exists_super (b : Pos B) : ∃ Λ ≥ 0, (0 < Λ → Eigen B Λ) ∧ ∀ ρ > Λ, Super B ρ := by
  have (ρ) (h : ∀ i, (B *ᵥ 1) i ≤ ρ) : Super B ρ := ⟨1, by simpa⟩
  obtain ⟨Λ, hΛ⟩ := Real.exists_isGLB (s := {ρ | 0 ≤ ρ ∧ Super B ρ})
    ((eventually_ge_atTop 0).and ((eventually_all.2 fun _ => eventually_ge_atTop _).mono this)).exists ⟨0, fun _ h => h.1⟩
  --> Λ : ℝ;  hΛ : IsGLB {ρ | 0 ≤ ρ ∧ Super B ρ} Λ
  have up (ρ) (h : ρ > Λ) : Super B ρ := by
    obtain ⟨r, ⟨-, u, u0, k⟩, -, l⟩ := hΛ.exists_between h
    --> r : ℝ;  u : α → ℝ;  u0 : ∀ (i : α), 0 < u i;  k : ∀ (i : α), (B *ᵥ u) i ≤ r * u i;  l : r < ρ
    exact ⟨u, u0, fun i => (k i).trans (mul_le_mul_of_nonneg_right l.le (u0 i).le)⟩
  refine ⟨Λ, hΛ.2 fun _ h => h.1, fun l0 => by_contra fun h => ?_, up⟩
  --> l0 : 0 < Λ;  h : ¬Eigen B Λ  ⊢ False
  obtain ⟨u, hu⟩ := LinearMap.surjective_of_injective (f := B.mulVecLin - Λ • .id)
    ((injective_iff_map_eq_zero _).2 fun v e => by_contra fun v0 => h ⟨v, v0, sub_eq_zero.1 e⟩) 1
  --> u : α → ℝ;  hu : (B.mulVecLin - Λ • LinearMap.id) u = 1
  replace hu (i) : (B *ᵥ u) i - Λ * u i = 1 := congrFun hu i
  obtain ⟨ε, e0, e1, e2⟩ := ((eventually_lt_nhds l0).and (eventually_all.2 fun i =>
    ((continuous_mul_const |u i|).tendsto' 0 0 (zero_mul _)).eventually_lt_const one_pos)).exists_gt
  --> ε : ℝ;  e0 : 0 < ε;  e1 : ε < Λ;  e2 : ∀ (i : α), ε * |u i| < 1
  replace e2 (i) := abs_lt.1 (show |ε * u i| < 1 by rw [abs_mul, abs_of_pos e0]; /-> ⊢ ε * |u i| < 1 -/ exact e2 i)
  --> e2 : ∀ (i : α), -1 < ε * u i ∧ ε * u i < 1
  obtain ⟨v, v0, hv⟩ := up (Λ + ε) (by linarith)
  --> v : α → ℝ;  v0 : ∀ (i : α), 0 < v i;  hv : ∀ (i : α), (B *ᵥ v) i ≤ (Λ + ε) * v i
  have u0 (i) : 0 < -u i := by
    obtain ⟨j, -, hj⟩ := exists_max_image univ (fun j => u j / v j) ⟨i, mem_univ _⟩
    --> j : α;  hj : ∀ x' ∈ univ, u x' / v x' ≤ u j / v j
    replace hj (i) := (div_le_iff₀ (v0 i)).1 (hj i (mem_univ _))
    --> hj : ∀ (i : α), u i ≤ u j / v j * v i
    refine neg_pos.2 ((hj i).trans_lt (mul_neg_of_neg_of_pos (not_le.1 fun p => ?_) (v0 i)))
    --> p : 0 ≤ u j / v j  ⊢ False
    have := b.mono hj j
    --> this : (B *ᵥ u) j ≤ u j / v j * (B *ᵥ v) j
    grw [hv, mul_left_comm, div_mul_cancel₀ _ (v0 j).ne'] at this
    --> this : (B *ᵥ u) j ≤ (Λ + ε) * u j
    linarith [hu j, e2 j]
  linarith [@hΛ.1 (Λ - ε) ⟨by linarith, -u, u0, fun i => by simp only [mulVec_neg, Pi.neg_apply]; /-> i : α  ⊢ -(B *ᵥ u) i ≤ (Λ - ε) * -u i -/ linarith [hu i, e2 i]⟩]
theorem Pos.perron (b : Pos B) : ∃ Λ ≥ 0, (0 < Λ → Eigen B Λ) ∧ (∀ ρ > Λ, Super B ρ) ∧
    ∀ A, Pos A → Commute A B → ∀ j : ℕ, (A * A * B ^ j).trace ≤ Λ ^ j * hs2 A := by
  obtain ⟨Λ, l0, e, h⟩ := b.exists_super
  --> Λ : ℝ;  l0 : Λ ≥ 0;  e : 0 < Λ → Eigen B Λ;  h : ∀ ρ > Λ, Super B ρ
  exact ⟨Λ, l0, e, h, fun A a c j => ge_of_tendsto (((continuous_pow j).mul_const _).continuousWithinAt (s := .Ioi Λ))
    (eventually_nhdsWithin_of_forall fun ρ r => ((h ρ r).pow b (l0.trans (le_of_lt r)) j).weyl a (b.pow j) (c.pow_right j))⟩
end Mir
end

section -- M.Lines
namespace Mir
noncomputable section
/-- Three consecutive rows, oldest first, of one horizontal domino (left, right). -/
abbrev Trip := Dom × Dom × Dom
def lft (p q : Dom) : Trio := (p.1, p.2, q.1)
def rgt (p q : Dom) : Trio := (p.2, q.1, q.2)
/-- `p` may stand to the left of `q`. -/
abbrev Link (p q : Trip) : Prop :=
  Nine (lft p.1 q.1) (lft p.2.1 q.2.1) (lft p.2.2 q.2.2) ∧ Nine (rgt p.1 q.1) (rgt p.2.1 q.2.1) (rgt p.2.2 q.2.2)
end
end Mir
end

section -- M.Tori
namespace Mir
open Finset
noncomputable section
abbrev Conf := ℤ → ℤ → Z3
def trio (c : Conf) (x y : ℤ) : Trio := (c x y, c (x + 1) y, c (x + 2) y)
/-- `c` is allowed on `[x0, x1] × [y0, y1]`. -/
def Okay (c : Conf) (x0 x1 y0 y1 : ℤ) : Prop :=
  ∀ x y, x0 ≤ x ∧ x + 2 ≤ x1 ∧ y0 ≤ y ∧ y + 2 ≤ y1 → Nine (trio c x y) (trio c x (y + 1)) (trio c x (y + 2))
irreducible_def box (x0 x1 y0 y1 : ℤ) : Finset (ℤ × ℤ) := Icc x0 x1 ×ˢ Icc y0 y1
@[simp] lemma mem_box {x0 x1 y0 y1 x y : ℤ} : (x, y) ∈ box x0 x1 y0 y1 ↔ x0 ≤ x ∧ x ≤ x1 ∧ y0 ≤ y ∧ y ≤ y1 := by
  simp only [box_def, mem_product, mem_Icc, and_assoc]
variable {S : Finset (ℤ × ℤ)} {c d : Conf}
abbrev Pat (S : Finset (ℤ × ℤ)) := S → Z3
def cut (c : Conf) : Pat S := fun p => c p.1.1 p.1.2
def fill (e : Pat S) : Conf := fun x y => if h : (x, y) ∈ S then e ⟨_, h⟩ else 0
/-- An edge with both crosses. `y = 0` is the outer row and `y = 1` the inner one. -/
abbrev Edge := Pat (box (-1) 10 0 1 ∪ box 0 1 (-1) 2 ∪ box 8 9 (-1) 2)
abbrev Half := Pat (box (-1) 5 0 1 ∪ box 0 1 (-1) 2)
abbrev Mid := Pat (box 0 9 4 5)
abbrev Knob := Pat (box 0 1 3 3) × Pat (box 8 9 3 3)
abbrev Four := Fin 4 → Half
def rev (e : Pat S) : Pat S := cut fun x y => fill e x (1 - y)
def turn (m : Mid) : Mid := cut fun x y => fill m x (9 - y)
def low (e : Edge) : Half := cut (fill e)
def high (e : Edge) : Half := cut fun x y => fill e (9 - x) y
def west (c : Conf) : Pat S := cut fun x y => c y x
def east (c : Conf) : Pat S := cut fun x y => c (9 - y) x
/-- The regions are disjoint, and `fill` is 0 outside its region. -/
def frame (e : Edge) (y : Mid) (m : Knob) : Conf := fill e + fill y + fill m.1 + fill m.2
def thin (c : Conf) : ℝ := Nat.card {u : Pat (box 2 7 2 3) // Okay (c + fill u) 0 9 0 5}
/-- The front and the back of a long line with twist `a`. -/
def glued (a : Z3) : Finset (Pat S × Pat S) := open Classical in
  {e | ∀ x y, (x, y) ∈ S → (x ≤ 1 ∨ x = 2 ∧ y ≤ 1 → fill e.2 x y = fill e.1 x y) ∧
    (8 ≤ x ∨ x = 7 ∧ y ≤ 1 → fill e.2 x y = a + fill e.1 x y)}
def ind (p : Prop) : ℝ := open Classical in if p then 1 else 0
def Live (L R : Half) : Prop := ∃ c, ∃ a : Z3, Okay c (-1) 10 (-1) 2 ∧ cut c = L ∧ (cut fun x y => a + c (9 - x) y) = R
variable (w : Trio → Trio → ℝ) (lg : Half → Half → ℝ) (lam : Four → ℝ) (W : Four → Four → ℝ) (ha : Four → ℝ)
def gsq (e : Edge) : ℝ := ind (∃ c, Okay c (-1) 10 (-1) 2 ∧ cut c = e) * Real.exp (lg (low e) (high e))
def front (X : Edge × Edge) (Y : Mid × Mid) (i : Z3 × Knob) : Conf := frame X.1 (i.1 +ᵥ Y.1) i.2
def block (a : Z3) (X : Edge × Edge) (Y : Mid × Mid) (i : Z3 × Knob) : ℝ :=
  thin (front X Y i) * thin (frame X.2 (i.1 +ᵥ Y.2) (i.2.1, a +ᵥ i.2.2))
/-- `χ` selects the ring twists, and `μ` is the weight of a middle strip. -/
def total (ρ : Mid → Mid) (μ : Mid → ℝ) (F : Four → Four → ℝ) (χ : Z3 → ℝ) (a : Z3) : ℝ :=
  ∑ X ∈ glued a, ∑ Z ∈ glued a, ∑ Y ∈ glued a, ∑ V ∈ glued a, ∑ i1, ∑ i2, ∑ i3, ∑ i4,
    let c := ![front X Y i1, front Z (Y.map ρ ρ) i2, front X (V.map ρ ρ) i4, front Z V i3]
    gsq lg X.1 * gsq lg X.2 * (gsq lg Z.1 * gsq lg Z.2) * (μ Y.1 * μ Y.2 * (μ V.1 * μ V.2)) *
    (block a X Y i1 * block a Z (Y.map ρ ρ) i2 * block a Z V i3 * block a X (V.map ρ ρ) i4) *
    χ (i1.1 - i2.1 + i3.1 - i4.1) * F (fun k => west (c k)) fun k => east (c k)
def neutral (F : Four → Four → ℝ) (χ : Z3 → ℝ) : ℝ :=
  total lg turn 1 F χ 0 + 2 * min (total lg turn 1 F χ 1) (total lg turn 1 F χ 2)
def lineW (s : Four) : ℝ := ind (Live (s 0) (s 1) ∧ Live (s 2) (s 3)) * Real.exp (lam s)
def blockW : Four → ℝ := lineW fun s => lg (s 0) (s 1) + lg (s 2) (s 3)
def flipW (s : Four) : ℝ := ind (∀ k, ∃ c, Okay c (-1) 5 (-1) 2 ∧ cut c = s k) * Real.exp (ha s)
def midW (y : Mid) : ℝ := ∏ i ∈ range 8, w (trio (fill y) i 4) (trio (fill y) i 5)
/-- The bounds with and without `[twist = 0]`. -/
def Both (f : (Z3 → ℝ) → ℝ) (c X0 X : ℝ) : Prop := (f fun b => if b = 0 then 1 else 0) ≤ c * X0 ∧ f 1 ≤ 3 * c * X
/-- `κ` is the normalisation of one site. -/
structure SeedBy (κ L0 L H0 H Z0 Z : ℝ) : Prop where
  lg_symm : ∀ h k, lg h k = lg k h
  lg_shift : ∀ (a : Z3) h k, lg (a +ᵥ h) k = lg h k
  lg_odd : ∀ h k, lg (rev h) (rev k) = -lg h k
  lam_shift : ∀ (a : Fin 4 → Z3) (s : Four), lam (fun k => a k +ᵥ s k) = lam s
  lam_odd : ∀ s : Four, lam (fun k => rev (s k)) = -lam s
  W_shift : ∀ (a b : Fin 4 → Z3) (s t : Four), W (fun k => a k +ᵥ s k) (fun k => b k +ᵥ t k) = W s t
  W_inv : ∀ s t, 0 < W s t ∧ 1 / W s t + 1 / W (fun k => rev (s k)) (fun k => rev (t k)) ≤ 2
  W_symm : ∀ s t, W s t = W t s
  ha_shift : ∀ (a : Fin 4 → Z3) (s : Four), ha (fun k => a k +ᵥ s k) = ha s
  ha_odd : ∀ s : Four, ha (fun k => rev (s k)) = -ha s
  slope : Both (neutral lg fun s t => lineW lam s * lineW lam t * W s t) (81 * κ ^ 256) L0 L
  hs : Both (neutral lg fun s t => blockW lg s * blockW lg t) (81 * κ ^ 256) H0 H
  flip : Both (total lg id (midW w) (fun s t => flipW ha s * flipW ha t) · 0) (27 * κ ^ 256) Z0 Z
end
end Mir
end

section -- C.Norm
namespace CT
end CT
end

section -- C2.Chan
namespace CT
open Matrix Finset
open scoped Matrix.Norms.L2Operator
abbrev Ten (C ι : Type) := Matrix C C (Matrix ι ι ℝ)
abbrev St (C ι : Type) := C × ι × ι → ℝ
abbrev Op (C ι : Type) := Matrix (C × ι × ι) (C × ι × ι) ℝ
variable {C ι J J' : Type} [Fintype C] [DecidableEq C] [Fintype ι] [DecidableEq ι]
  {X Y X' Y' U V U' V' : Ten C ι} {N N' : St C ι} {r : C → C} {a a' : ℝ}
def On (r : C → C) (X : Ten C ι) : Prop := ∀ s t, t ≠ r s → X s t = 0
def blk (N : St C ι) (s : C) : Matrix ι ι ℝ := of fun i j => N (s, i, j)
end CT
end

section -- C2.Cyc
namespace CT
end CT
end

section -- Z.M.Defs
namespace Mir
noncomputable section
end
end Mir
end

section -- Z.M.Net
namespace Mir
open Matrix Finset
noncomputable section
variable {p q : Prop} {α β γ δ Ω Ω' : Type} [Fintype α] [Fintype β] [Fintype γ] [Fintype δ] [Fintype Ω] [Fintype Ω']
  {m n : ℕ} [NeZero m] [NeZero n]
@[to_additive]
lemma prod_zmod {R : Type} [CommMonoid R] (f : ZMod n → R) : ∏ i, f i = ∏ i ∈ range n, f i :=
  prod_nbij' ZMod.val (↑) (by simp [ZMod.val_lt]) (by simp) (by simp) (by simp +contextual [Nat.mod_eq_of_lt]) (by simp)
section
variable [AddAction Z3 α] [AddAction Z3 β] [AddAction Z3 γ] (a b : Z3)
def Inv (A : Matrix α β ℝ) : Prop := ∀ (a : Z3) x y, A (a +ᵥ x) (a +ᵥ y) = A x y
end
end
end Mir
end

section -- Z.M.Rows
namespace Mir
open Matrix Finset
open scoped Matrix.Norms.L2Operator
noncomputable section
def tr (r : ℤ → Z3) (x : ℤ) : Trio := (r x, r (x + 1), r (x + 2))
@[ext] structure Per (W : ℕ) (τ : Z3) where
  f : ℤ → Z3
  per : ∀ x, f (x + W) = τ + f x
variable {W s n : ℕ} [NeZero W] [NeZero n] {τ : Z3} {a b c : Per W τ} (w : Trio → Trio → ℝ)
def met (p : Per W τ × Per W τ) : ℝ := ∏ x ∈ range W, w (tr p.1.f x) (tr p.2.f x)
section
end
instance : DecidableEq (Per W τ) := Classical.decEq _
abbrev Two (W τ) := Per W τ × Per W τ
variable (W τ)
def D : Matrix (Two W τ) (Two W τ) ℝ := diagonal fun p => √(met w p)
namespace IsMetric
end IsMetric
end
end Mir
end

section -- Z.M.Chess
namespace Mir
noncomputable section
namespace IsMetric
end IsMetric
end
end Mir
end

section -- Z.M.Tile
namespace Mir
open Matrix Finset
noncomputable section
variable {S : Finset (ℤ × ℤ)} {c d : Conf} {x0 x1 y0 y1 u0 u1 v0 v1 : ℤ} {ρ : Bool} {a : Z3} {m n : ℕ} [NeZero m] [NeZero n]
/-- The reflection of a tile. If `ρ`, its middle is a mirror. -/
@[grind] def mir (ρ : Bool) (y : ℤ) : ℤ := if ρ ∧ 4 ≤ y ∧ y ≤ 5 then y else 9 - y
attribute [grind =] mem_box
def fl (ρ : Bool) (e : Edge) : Edge := cut fun x y => fill e (mir ρ x) y
structure IsGauge (ρ : Bool) (g : Edge → ℝ) : Prop where
  nonneg : ∀ e, 0 ≤ g e
  shift : ∀ (a : Z3) e, g (a +ᵥ e) = g e
  flip : ∀ e, g (fl ρ e) = g e
  inv : ∀ c : Conf, Okay c (-1) 2 (-1) 5 ∧ Okay (fun x y => c x (mir ρ y)) (-1) 2 (-1) 5 → g (west c) * g (rev (west c)) = 1
/-- A kind of tile, with gauges `g` on the horizontal edges and `v` on the vertical ones. -/
structure Kind where
  ρ : Bool
  w : Trio → Trio → ℝ
  (g v : Edge → ℝ)
  c : ℝ
  hw : IsMetric w
  plain : ρ = false → w = 1
  hg : IsGauge false g
  hv : IsGauge ρ v
  c0 : 0 < c
namespace Kind
section
end
end Kind
end
end Mir
end

section -- Z.M.Neutral
namespace Mir
noncomputable section
namespace Sector
end Sector
end
end Mir
end

section -- Z.M.Turn
namespace Mir
noncomputable section
namespace Kind
end Kind
end
end Mir
end

section -- Z.M.Strip
namespace Mir
noncomputable section
namespace Kind
end Kind
end
end Mir
end

section -- Z.M.Factor
namespace Mir
noncomputable section
namespace Kind
end Kind
end
end Mir
end

section -- Z.M.Even
namespace Mir
noncomputable section
section
end
end
end Mir
end

section -- B2.Schur
namespace Boot
open Matrix Finset Filter Topology
open scoped Matrix.Norms.Frobenius
noncomputable section
variable {𝕜 ι : Type} [RCLike 𝕜] [Fintype ι] [DecidableEq ι]
local instance (priority := 5000) star1 : StarRing 𝕜 := RCLike.toStarRing
local instance (priority := 5000) star2 : StarMul 𝕜 := star1.toStarMul
local instance (priority := 5000) star3 : StarAddMonoid 𝕜 := StarRing.toStarAddMonoid
local instance (priority := 5000) star4 : InvolutiveStar 𝕜 := star3.toInvolutiveStar
local instance (priority := 5000) star5 : Star 𝕜 := star4.toStar
section
variable {p X Y : Matrix ι ι 𝕜} {a b : 𝕜}
/-- The orthogonal projector on a line. -/
structure Line (p : Matrix ι ι 𝕜) : Prop where
  H : pᴴ = p
  tr : trace p = 1
  sand : ∀ X, p * X * p = trace (p * X) • p
end
variable {X H : Matrix ι ι ℝ} {c s r d : ℝ} {m : ℕ}
/-- `X` behaves like two blocks of norm at most `r`. -/
def Split (X : Matrix ι ι ℝ) (r : ℝ) := ∃ U V : Matrix ι ι ℝ, ‖U‖ ≤ r ∧ ‖V‖ ≤ r ∧ ∀ m > 0, ‖X ^ m‖ ^ 2 = ‖U ^ m‖ ^ 2 + ‖V ^ m‖ ^ 2
end
end Boot
end

section -- B2.Geom
namespace Boot
open Matrix Finset
open scoped Matrix.Norms.Frobenius RealInnerProductSpace
noncomputable section
variable {ι : Type} [Fintype ι] [DecidableEq ι] {p R X Y : Matrix ι ι ℝ} {d : ℝ}
def wedge (X : Matrix ι ι ℝ) : Matrix (ι × ι) (ι × ι) ℝ := of fun i k => (X i.1 k.1 * X i.2 k.2 - X i.1 k.2 * X i.2 k.1) / 2
structure Fix (p R X : Matrix ι ι ℝ) : Prop extends Line p where
  RR : R * R = 1
  Rt : Rᵀ = R
  Xt : Xᵀ = R * X * R
  Xp : X * p = p
/-- `X` is within `g` of a multiple of its spectral projector. -/
def Flat (p R X : Matrix ι ι ℝ) (g : ℝ) := ∃ a : ℝ, ‖X - a • (p * R)‖ ≤ g
namespace Fix
end Fix
end
end Boot
end

section -- Z.G.Link
namespace Glue
namespace Input
end Input
end Glue
end

section -- C2.Spec
namespace CM
open Matrix Finset
abbrev Blk (D : ℕ) := Matrix (Fin D) (Fin D) ℝ
variable {D : ℕ}
/-- Stored matrix number `g`. Number 0 is the identity. -/
def key (m : ℕ → ℕ → ℕ → ℝ) (g : ℕ) : Blk D := if g = 0 then 1 else of fun i j => m g i j
/-- Reference `2b` is block `b`, and `2b+1` is its transpose. -/
def ref (x : ℕ → Blk D) (r : ℕ) : Blk D := if r % 2 = 0 then x (r / 2) else (x (r / 2))ᵀ
/-- `x` solves the equations of all blocks. Blocks of any other kind are free. -/
structure Sem (m : ℕ → ℕ → ℕ → ℝ) (kind arg n : ℕ → ℕ) (c : ℕ → ℕ → ℝ) (f r g : ℕ → ℕ → ℕ)
    (x : ℕ → Blk D) : Prop where
  const : ∀ b, kind b = 1 → x b = key m (arg b)
  sum : ∀ b, kind b = 3 →
    x b = ∑ t ∈ range (n b), c b t • (key m (f b t) * ref x (r b t) * (key m (g b t))ᵀ)
/-- A weighted sum of Frobenius inner products of pairs of blocks. -/
def form (x : ℕ → Blk D) (n : ℕ) (a b : ℕ → ℕ) (w : ℕ → ℝ) : ℝ :=
  ∑ q ∈ range n, w q * ∑ i, ∑ j, x (a q) i j * x (b q) i j
/-- The squared norm of rows `[0, h)` and columns `[h, 2h)`. -/
def cross (h : ℕ) (G : Blk D) : ℝ := ∑ i : Fin D, ∑ j : Fin D, if i < h ∧ h ≤ j ∧ j < 2 * h then G i j ^ 2 else 0
end CM
end

section -- Prob.Sample
namespace Prob
end Prob
end

section -- Prob.Probe
namespace Prob
namespace Gauss
end Gauss
end Prob
end

section -- Z.C2.Defs
namespace CT
open Matrix Finset Numerics Chance
open CM (key ref Blk)
set_option maxHeartbeats 200000
noncomputable section
def Likely (P : Draw → Prop) : Prop := (1 : ℝ) / 10 ^ 9 < law.real {d | P d}
abbrev Ix := Fin 18 × Fin CD
abbrev State := St (Fin 27) Ix
abbrev Tn := Ten (Fin 27) Ix
abbrev Solves (d : Draw) := @CM.Sem CD (Cmx d) Cxkind Cxarg Cxn Cxc Cxf Cxr Cxg
structure Machine (x : Draw → ℕ → Blk CD) : Prop where
  norm : ∀ g < CNG, Cxmd 4 g ≠ 0 → open scoped Matrix.Norms.L2Operator in ‖(key Cm g : Blk CD)‖ ≤ Cxnrm g
  free : ∀ b, Cxkind b = 0 → Prob.Uses (· < Cxseen b * CD * CD) (fun _ => False) (x · b)
  sem : ∀ d, Solves d (x d)
  claim : ∀ d, ∀ j < CNJ, ∀ c < Cxnc j, CM.form (x d) (Cxnq j) (Cxpa j) (Cxpb j) (Cxwt j c) - (if c = 0 then
    ∑ k ∈ range (Cxns j), CM.form (x d) (Cxnq j) (Cxpa j) (Cxpb j) (Cxwt j (Cxnc j + k)) ^ 2 else 0) - Cxhi j c ≤ Cxrun d j
  cross : ∀ d, ∀ j < CNJ, Cxhalf j ≠ 0 → Cxrun d j ≤ 0 →
    √(CM.cross (Cxhalf j) (∑ q ∈ range (Cxnq j), Cxwt j 0 q • ((x d (Cxpa j q))ᵀ * x d (Cxpb j q)))) ≤ Cxcross j
end
end CT
end

section -- Z.C2.MCode
namespace CX
open Finset Numerics Chance
set_option maxHeartbeats 200000
noncomputable section
scoped notation "cW" => 96
scoped notation "cP" => 67108864
scoped notation "cQ" => 33554432
scoped notation "cO" => 318767104
scoped notation "cG" => 268435456
scoped notation "cB" => 637534208
scoped notation "cH" => 4294967296
scoped notation "cZG" => 4294967304
scoped notation "cSH" => 17179869184
scoped notation "cS" => 385875968
scoped notation "cGG" => 148900262679937024
scoped notation "cZM" => 1152921504673955840
scoped notation "cOO" => 812899732740374528
scoped notation "cZX" => 85568393054257152
scoped notation "cC" => 288230376151711744
scoped notation "cF" => 1152921504606846976
scoped notation "cZ" => 1152921506754330624
scoped notation "cZ2" => 2305843013508661248
structure Desc where (id base st inv hw nv h len op t0 nt dv add hm mh sc up down fv pv free : ℕ)
structure Term where (b h c w d r f : ℕ)
def Desc.of (b : ℕ) (f : ℕ → ℕ) : Desc :=
  ⟨b, f 0, f 1, f 2, f 3, f 4, f 5, f 6, f 7, f 8, f 9, f 10, f 11, f 12, f 13, f 14, f 15, f 16, f 17, f 18, f 19⟩
def Term.of (f : ℕ → ℕ) : Term := ⟨f 0 % cH, f 0 / cH, f 1 % cH, f 1 / cH, f 2, f 3 % cH, f 3 / cH⟩
def blk (b : ℕ) : Desc := .of (Cxat b) fun k => Cxb (20 * Cxat b + k)
def Desc.x (B : Desc) (t : ℕ) : Term := .of fun k => Cxt (B.t0 + 4 * t + k)
def Desc.words (B : Desc) := if B.op = 3 then (B.pv + B.h) * B.st else (B.nv * B.len + B.hw) / 2
def Desc.low (B : Desc) (v : ℕ) := if v < B.pv then v else v - B.pv
def Term.src (x : Term) := blk (x.r / 2)
variable (d : Draw) (T rd : ℕ → ℕ) (inp : ℕ → ℕ → ℕ) (p : ℕ) (B B' : Desc) (x : Term)
section
variable [Max ℕ]
def trm (x : ℕ) : Term := .of fun k => Cxt (max x 3 - (3 - k))
def halves (t : ℕ) := t / cSH * (t % cH)
def four (f : ℕ → ℕ) (k : ℕ) := f k + f (k + 1) + (f (k + 2) + f (k + 3))
def more (w k a : ℕ) := if w ≠ k ∨ zzzero 0 ≠ 0 then a else 0
def sixteen (f : ℕ → ℕ) (w k a : ℕ) := more w (k + 4) (f (k + 4) + more w (k + 8) (f (k + 8) + more w (k + 12) (f (k + 12) + a))) + f k
def chain (f : ℕ → ℕ) (w : ℕ) : ℕ → ℕ → ℕ
  | 0, _ => 0
  | n + 1, k => more w k (sixteen f w k (chain f w n (k + 16)))
def kern (a b w : ℕ) :=
  let a := max a 97
  let b := max b cW
  let f := four fun k => halves (rd (a - (k + 1)) + rd (b - k))
  if a < p ∧ b < p then Cxnz (sixteen f w 0 (chain f w 5 16) + 0 * rd (b - 0) + rd (a - 0) - if b + 1 < p then rd (b + 1) else 0) else 0
def dot (u i v : ℕ) := let c := Cxu (u - 0); kern rd p (c % cH + i * (c / cH + 1)) (Cxu (u - 1) % cH + v * (c / cH + 1)) (c / cH)
def pick (u i v : ℕ) := let c := Cxu (u - 0); let y := CxS (c % cH + i); Cxpick y (rd (Cxu (u - 1) % cH + 1 + v * (c / cH + 1) + y / cH / 2 - c / cH))
def part (f : ℕ → ℕ → ℕ → ℕ) (u i v : ℕ) := if v < Cxu (u - 1) / cH then f u (i % cH) (v % cH) else cC
def parts (f : ℕ → ℕ → ℕ → ℕ) (l i v : ℕ) := ∑ s ∈ range (((l + 0) / cH + 6) / 7 % 8), ∑ t ∈ range (min ((l + 0) / cH - 7 * s) 7 % 8),
  part f (max ((l + 0) % cH % cH + 2 * ((7 * s + t) % cH)) 1) (i + 0) v
def dots (l i v : ℕ) := if B.h = 2 then parts (pick rd) l i v else parts (dot rd p) l i v
def dots' (i v : ℕ) := if B.h = 0 then dot rd p (max (B.up % cH) 1) i v else dots rd p B B.up i v
def val (z : ℕ → ℕ) (i j : ℕ) :=
  let b := z (if j < B.hm then dots rd p B B.down i j else 0)
  let c := z ((if B.op = 2 then (z (dots' rd p B i j) + B.dv / 2) / B.dv else inp (i + 0) j * B.dv) + cZ)
  z ((if j < B.hm then c + B.mh * (b - B.sc) - B.mh * (B.sc - b) else c) - B.add)
def grain (a : ℕ) := if B.free ≤ 1 then a else (a + B.free / 2) / B.free * B.free
def full (i j two : ℕ) :=
  let a := val rd inp p B (·) i (j + 0)
  let b := val rd inp p B (if two = 0 then 0 else ·) i (j + 1)
  if two = 0 then if a + B.free > cZ2 then 0 else grain B a else if a / cH = cG ∧ b / cH = cG then a % cH + cH * (b % cH) else 0
def times (c y : ℕ) := 16 * (c * (y / cH)) + c * (y % cH) / cG
def raw (base hw n : ℕ) :=
  let w := rd (base + if n < hw then n else (n + hw) / 2)
  if n < hw then w else cF + if n % 2 = 0 then w % cH else w / cH
def Term.row (i j : ℕ) := if x.r % 2 = 1 then i else j
def term (n : ℕ) :=
  let s := times x.c (if x.d % 2 = 0 then raw rd x.b x.h n else cZ2 - raw rd x.b x.h n)
  if x.d / 2 = 1 then s else s / (x.d / 2)
def acc (n : ℕ) (e : Bool) : ℕ → ℕ
  | 0 => 0
  | t + 1 =>
    let z (a : ℕ) := if t < B.hm then a else 0
    let c := z (Cxt (max (B.t0 + 23) 23 - (22 - 4 * t)) % cH)
    let b := z (Cxt (max (B.t0 + 23) 23 - (23 - 4 * t)))
    let w := z (rd (b % cH + if n < b / cH then n + 1 else (n + b / cH) / 2))
    let s := acc n e t
    if t < B.hm then s + if n < b / cH then times c (cond e w (rd (b % cH + n))) else c * cH + c * cond e (w / cH) (w % cH) / cG else s
def terms (y m n : ℕ) := if B.hm < B.nt then
  y + ∑ t ∈ range ((B.nt - B.hm) % cH), let x := trm (B.t0 % cH + 4 * (B.hm % cH) + 0 + (4 * t + 3)); term rd x (x.row m n % cH) else y
def limb (l a : ℕ) := if l = 0 then a - 85568392735490048 else if l = 1 then a % cG + 184549376 else a / cG
def limb' (l a : ℕ) := if l = 0 then a - 85568392735490048 else if l = 1 then (a - 1) % cG + 184549377 else (a - 1) / cG
def digits (l a b : ℕ) :=
  if a ≠ B.add ∧ b ≠ B.add ∧ 0 < limb l a ∧ limb l a ≤ cB ∧ 0 < limb' l b ∧ limb' l b ≤ cB then limb l a + cSH * limb' l b else 0
def lin (i j l : ℕ) :=
  let n := i * (B.len % cH) + j
  let f e := (terms rd B (acc rd B n e 6) (n + cond e 1 0) (j * (B.nv % cH) + i + cond e (B.nv % cH) 0) + B.up - B.down) / B.dv + B.add
  digits B l (f false) (f true)
def cell (two v k : ℕ) :=
  if B.op ≠ 3 then if v < B.nv then full rd inp p B' ((v + 0) % cG) ((k + 0) % cG) two else 1
  else if B.pv + B.h ≤ v then 1
  else if k + 1 = B.st % cH then Cxfits (kern rd p 639 (p - 1) (k + 0))
  else let j := 2 * (B.low v / B.nv * (B.st % cH - 1) + k)
    if j < B.len then lin rd B' (B.low v % B.nv % cG) (j % cG) (if v < B.h then 1 else if v < B.pv then 0 else 2) else 5476377147201290240
def go (q : ℕ) :=
  let m := (if q < B.hw then q else q + (q - B.hw)) % cH * (B.inv % cH)
  cell rd inp p B B' (if q < B.hw then 0 else 1) (m / cH) (m % cH * (B.st % cH) / cH)
end
def corr (f : ℕ → ℕ) : ℕ → ℕ
  | 0 => 1441151880825667584
  | k + 1 => Cxadd (corr f k) cGG ((Cxme (f (2 * k)) + cO) * (Cxme (f (2 * k + 1)) + cO))
def krow (f : ℕ → ℕ) (w k : ℕ) := if k < w then Cxpack (Cxme (f (2 * k))) (Cxme (f (2 * k + 1))) else corr f w
def kword (g q : ℕ) := let w := Cxmd 1 g
  krow (fun j => Cxraw d g (q / (w + 1) % Cxmd 4 g) (2 * (q / (w + 1) / Cxmd 4 g * w) + j)) w (q % (w + 1))
attribute [local irreducible] CxS Cxu Cxcnt CxNT Cxnp Cxb Cxt CxM Cxat CxNB Cxsize Cxpo
open Lean.Elab.Tactic in
/-- `exact`, but only the kernel compares the types, which it does much faster than the elaborator. -/
scoped elab "kernel_exact " t:term : tactic => withMainContext do (← getMainGoal).assign (← elabTerm t none)
structure Ok : Prop where
  zero : ∀ p ≤ 639, T p = cZM
  dims : (B.h ≤ B.pv ∧ B.pv = Cxnp B.id * B.nv ∧ B.pv ≤ 4000) ∧ B.nv ≤ CD ∧ B.len ≤ CD ∧ B.len % 2 = 0 ∧ B.op ≤ 3
  dv : 0 < B.dv
  s : 0 < Cxs B.id
  small : B.dv ≤ cF ∧ CD ≤ 1000 ∧ B.t0 < cG ∧ B.nt ≤ 1000 ∧ B.inv = cH / B.st + 1
  st : B.op = 3 ∨ B.st = B.len ∧ B.hw % 2 = 0 ∧ B.hw ≤ B.nv * B.len ∧ (B.free ≤ 1 ∨ B.hw = B.nv * B.len ∧ cZ % B.free = 0)
  const : 2 ≤ B.op ∨ B.free + B.hm = 0 ∧ B.fv ≠ 0 ∧ Cmr B.fv ≤ B.nv ∧ Cmc B.fv ≤ B.len ∧ B.add = cH * B.dv ∧ Cxs B.id * B.dv = Cunit B.fv
  mul : B.op ≠ 2 ∨ B.add * B.dv = B.up / cH * cC ∧ B.sc = B.down / cH * cC ∧ (B.hm = 0 ∨ B.mh * B.dv = cG) ∧
    Cxlistok B.up (B.t0 / 4) B.nt = 1 ∧ Cxlistok B.down (CxNT + B.t0 / 4) B.nt = 1 ∧ (B.h ≠ 0 ∨ B.up / cH = 1) ∧ B.len ≤ Cxu (max (B.up % cH) 1 - 1) / cH
  lin : B.op ≠ 3 ∨ (B.st % 4 = 1 ∧ 1 < B.st ∧ B.len ≤ Cxnp B.id * (2 * (B.st - 1)) ∧ B.st ≤ 97 ∧ 639 < B.base ∧ B.hw = cG) ∧
    (B.add ≤ cZX ∧ B.mh = (cZX - B.add) * B.dv + B.dv / 2 ∧ B.sc = Cxsc B.t0 B.nt) ∧
    B.up + B.sc = B.down + B.mh ∧ B.hm ≤ 6 ∧ B.hm ≤ B.nt
  go : ∀ q < B.words, ∃ rd, (∀ i < B.base + q, rd i = T i) ∧ T (B.base + q) = go rd (Cxraw d B.fv) (B.base + q) B B q ∧ T (B.base + q) ≠ 0
def Parts (y v n : ℕ) := n ≤ Cxcnt y * x.src.nv ∧ Cxcnt y ≤ Cxmd 6 x.f ∧ ∀ k < Cxcnt y, let u := 2 * (Cxpre y + k)
  (if Cxu u % cH + 1 = x.b + (v + k * x.src.nv) * x.src.st ∧ Cxu u / cH = n - k * x.src.nv ∧
    Cxu (u + 1) % cH = x.c + k * Cxmd 7 x.f ∧ Cxu (u + 1) / cH = x.w then 1 else 0) = 1
structure Link (t : ℕ) : Prop where
  ok : Ok d T x.src
  b : x.b = x.src.base + x.w
  le : x.src.base + x.src.words ≤ B.base
  mul : B.op = 2 → x.r % 2 = 0 ∧ x.src.op = 3 ∧ x.src.nv = B.len ∧ x.src.h ≤ B.hm ∧
    Cxmd 6 x.f = Cxnp x.src.id ∧ x.w = Cxmd 1 x.f ∧ (x.f ≠ 0 ∧ x.f < CxNG) ∧ Cmr x.f ≤ B.nv ∧ B.nv ≤ Cxmd 4 x.f ∧
    Cxmd 1 x.f + 1 = x.src.st ∧ Cxs B.id = Cunit x.f * Cxs x.src.id * B.dv
  parts : B.op = 2 → Parts x ((B.t0 + 4 * t) / 4) 0 x.src.pv ∧ Parts x (CxNT + (B.t0 + 4 * t) / 4) x.src.pv x.src.h
  thin : B.op = 2 → B.h = 2 → x.c = Cxmd 8 x.f ∧ Cxthin x.f (Cxmd 1 x.f) = 1
  key : B.op = 2 → B.h ≠ 2 → ∃ a, (639 < a ∧ x.c = a + x.w ∧ a + Cxkw x.f ≤ B.base ∧ Cxmd 8 x.f = 0 ∧ Cxmd 7 x.f = Cxmd 4 x.f * x.src.st) ∧
    ∀ q < Cxkw x.f, T (a + q) = kword d x.f q ∧ T (a + q) ≠ 0
  lin : B.op = 3 → x.src.op ≠ 3 ∧ (x.h = x.src.hw ∧ x.w = 0) ∧ 2 ≤ x.d ∧
    (x.r % 2 = 1 ∧ x.src.nv = B.nv ∧ x.src.len = B.len ∨ x.r % 2 = 0 ∧ x.src.nv = B.len ∧ x.src.len = B.nv) ∧
    Cxreal (x.f + 1024) * Cxs x.src.id * B.dv * (x.d / 2 : ℕ) * cG = (-1) ^ (x.d % 2) * x.c * Cxs B.id ∧
    (B.t0 + 4 * B.hm ≤ B.t0 + 4 * t ∨ x.r % 2 = 1 ∧ x.d = 2) ∧
    (Cxbd 10 B.id = 0 ∨ x.c * (if x.src.op < 2 then x.src.dv else max x.src.free 1) % (cG * (x.d / 2) * B.dv) = 0)
structure Good : Prop extends Ok d T B where
  link : ∀ t ∈ range B.nt, Link d T B (B.x t) t
end
end CX
end

section -- Z.C2.MKey
namespace CX
noncomputable section
section
end
end
end CX
end

section -- Z.C2.MWord
namespace CX
open Finset Numerics Chance
set_option maxHeartbeats 200000
noncomputable section
namespace Quick239
scoped macro_rules | `(tactic| omega) => `(tactic| lia)
end Quick239
open scoped Quick239
end
end CX
end

section -- Z.C2.MRun
namespace CX
noncomputable section
section
end
section
end
end
end CX
end

section -- Prob.Sketch
namespace Prob
open Chance Finset Matrix Filter
open Real (exp log)
open scoped Topology
set_option maxHeartbeats 200000
variable {ι κ β : Type*} [Fintype ι] [Fintype κ] {e : β × ι → ℕ} {S : Finset β} {p r n : ℕ} {z w V : ℝ} {A : Draw → Prop} {v Z : Draw → ℝ} {N N' : ℕ → Prop}
noncomputable def pot (p : ℕ) (w : ℝ) : ℝ := 1 / max 1 w ^ p
/-- On `A`, `v` is rarely much below `V`: its potential is below something that reads only `N` and has a small mean. -/
def Chain (A : Draw → Prop) (N : ℕ → Prop) (p n : ℕ) (V : ℝ) (v : Draw → ℝ) : Prop :=
  ∀ z > 0, ∃ f, Uses N (fun _ => False) f ∧ (∀ d, 0 ≤ f d) ∧ (∀ d, A d → pot p (z * v d) ≤ f d) ∧ Ex f ≤ pot p (z * V) + n / 10 ^ 12
/-- `A` has probability over `ε`, which is not too small. -/
def Often (ε : ℝ) (A : Draw → Prop) : Prop := 1 / 2000000000 ≤ ε ∧ ε < Pr A
end Prob
end

section -- Z.C2.Luck
namespace CT
open Matrix Finset Numerics Chance MeasureTheory
open Prob (Pr Pr_mono Pr_nonneg Often)
set_option maxHeartbeats 200000
def Lucky (q : ℕ) : Prop := q < 192 ∧ ∀ j < CNJ, Often (Codds (Cluck q j)) (Cjob · j = 1)
end CT
end

section -- C2.Schatten
namespace CT
open Matrix Finset
open scoped Matrix.Norms.L2Operator
variable {σ : Type} [Fintype σ] [DecidableEq σ] {p : ℕ} (M N : Matrix σ σ ℝ)
variable {M N} {a b : ℝ}
variable {R : Type} [Ring R] [StarRing R] {U V W X X' Y Y' : R}
def Refl (U : R) : Prop := star U = U ∧ U * U * U = U
/-- `X'` is the mirror image of `X`. The reflections vanish outside the bonds, and so must `X`. -/
structure Mir (U X V X' : R) : Prop where
  left : Refl U
  right : Refl V
  eq : X = U * star X' * V
  eq' : X' = V * star X * U
/-- A weaker relation, which also holds for `1`. -/
structure Twin (U X V X' : R) : Prop where
  left : Refl U
  right : Refl V
  eq : U * X = star X' * V
  eq' : X * V = U * star X'
namespace Mir
end Mir
end CT
end

section -- C2.Kraus
namespace CT
open Matrix Finset
open scoped Matrix.Norms.L2Operator
variable {C ι J J' : Type} [Fintype C] [DecidableEq C] [Fintype ι] [DecidableEq ι]
  {X Y X' Y' U V W U' V' : Ten C ι} {N : St C ι} {r : C → C} {a a' : ℝ}
variable {M M' : J → J → Op C ι} {i j : J}
structure TMir (r : C → C) (U X V X' : Ten C ι) : Prop where
  mir : Mir U X V X'
  left : On r U
  right : On r V
structure Ends (r : C → C) (U X V X' : Ten C ι) : Prop where
  twin : Twin U X V X'
  left : On r U
  right : On r V
  on : On id X
  on' : On id X'
end CT
end

section -- Z.C2.World
namespace CT
open Matrix Finset Numerics Chance
open CM (key ref Blk)
set_option maxHeartbeats 200000
noncomputable section
section
end
/-- What the assertions of this part give. -/
class Checked : Prop where
  solved : ∃ x, Machine x
  tables : Ctables = 1
  random : Likely (Crandom · = 1)
  jobs : ∃ q, Lucky q
section
end
section
end
end
end CT
end

section -- Z.C2.Tens
namespace CT
noncomputable section
end
end CT
end

section -- Prob.Flat
namespace Prob
end Prob
end

section -- Z.C2.Lin
namespace CT.Sk
open Matrix Finset Numerics Chance Prob
set_option maxHeartbeats 200000
noncomputable section
variable {κ σ : Type} {T W₀ W R a b c : ℕ} {s : κ → Fin 27} {w w' : κ → Ix → ℝ} {Z Z' : Tn} {X : State} {v v' : ℝ}
def view (s : κ → Fin 27) (w : κ → Ix → ℝ) (X : State) (x : κ) : Ix → ℝ := w x ᵥ* blk X (s x)
def slice (r : Fin CD) : (κ → Ix → ℝ) →+ κ × Fin 18 → ℝ := .mk' (fun y x => y x.1 (x.2, r)) fun _ _ => rfl
abbrev low : Fin 2 → Fin 18 := Fin.castAdd 16
def top : (κ × Fin 18 → ℝ) →ₗ[ℝ] κ × Fin 2 → ℝ := .funLeft ℝ ℝ fun x => (x.1, low x.2)
def rows (a b : ℕ) : Finset (Fin CD) := {r | a ≤ r ∧ r < b}
variable [Fintype κ] [Fintype σ] {y y' : Draw → Fin CD → κ × Fin 18 → ℝ}
def mass (R : ℕ) (y : κ → Ix → ℝ) : ℝ := ∑ r ∈ rows 0 R, ∑ x, top (slice r y) x ^ 2
def quad (s : κ → Fin 27) (w w' : κ → Ix → ℝ) (X : State) : ℝ := ∑ x, w x ⬝ᵥ blk X (s x) *ᵥ w' x
end
end CT.Sk
end

section -- Z.C2.Sketch
namespace CT
open Matrix Finset Numerics Chance
open Prob
open Sk
set_option maxHeartbeats 200000
noncomputable section
namespace Sk
end Sk
variable {A : Draw → Prop} {T l W₀ W W' n c : ℕ} {X Y : Draw → Fin n → State} {N : Fin n → Fin n → State} {Z₀ Z Z' : Tn} {h g ε : ℝ}
/-- Seen through any rows, the columns that level `l` made estimate `N`, up to the scales of levels `0 .. l`. -/
structure Sketch (A : Draw → Prop) (T l : ℕ) (X : Draw → Fin n → State) (N : Fin n → Fin n → State) : Prop where
  short : l + 1 < 500
  ok : ∀ k < l + 1, ∃ W₀ W, Clevel (T + 3 * k) W₀ W = 1
  chain (p) (hp : 0 < p ∧ ∀ k < l + 1, p < Cyr (T + 3 * k) / 2) (B) (hB : max (Cto (T + 3 * l + 1)) (Cto (T + 3 * l + 3)) ≤ B)
    (κ : Type) (_ : Fintype κ) (s : κ → Fin 27) (w : Fin n → κ → Ix → ℝ) : Chain A (· < B * CD * CD) p (l + 1)
      (Cykept T l p * ∑ i, ∑ k, quad s (w i) (w k) (N i k)) fun d => mass (Cyr (T + 3 * l)) (∑ i, view s (w i) (X d i))
end
end CT
end

section -- Z.C2.Est
namespace CT
noncomputable section
end
end CT
end

section -- C2.Trace
namespace CT
end CT
end

section -- Z.C2.Gap
namespace CT
noncomputable section
section
end
end
end CT
end

section -- Z.C2.Lazy
namespace CT
noncomputable section
end
end CT
end

section -- Z.C2.Eig
namespace CT
noncomputable section
end
end CT
end

section -- Z.C2.Ring
namespace CT
noncomputable section
end
end CT
end

section -- Z.C2.Main
end

section -- Z.G.Rings
namespace Glue
end Glue
end

section -- Z.M.Count
namespace Mir
noncomputable section
namespace Kind
end Kind
end
end Mir
end

section -- Z.M.Fold
namespace Mir
noncomputable section
namespace Kind
end Kind
end
end Mir
end

section -- Z.M.Main
namespace Mir
noncomputable section
namespace Kind
end Kind
end
end Mir
end

section -- Z.A.OkBase
class Sw.OkBase : Prop where
  «exp» : (((|((Numerics.«AX» (45056 : ℕ)) - (3584912846.5 : ℝ))|) < (0.5 : ℝ)) ∧ (∀ «k» : ℕ, «k» < (88064 : ℕ) → (((Numerics.«AX» «k») < (Nat.cast (Numerics.«AET» «k») : ℝ)) ∧ ((Nat.cast (Numerics.«AET» «k») : ℝ) < (((1.00000001 : ℝ) * (Numerics.«AX» «k»)) + (1 : … (the rest restates the numerics in Lean)
end

section -- Z.A.OkTrial
class Sw.OkTrial : Prop where
  «rows» : ((∀ «r» : ℕ, «r» < (19683 : ℕ) → (((Numerics.«AOK» «r») = (0 : ℕ)) ∨ ((Numerics.«Alisted» «r» (Numerics.«ACAN» «r») ((«r» + ((«r» / (9 : ℕ)) * (2 : ℕ))) % (3 : ℕ))) = (1 : ℕ)))) ∧ (∀ «c» : ℕ, «c» < (820 : ℕ) → ((Numerics.«ACAN» (Numerics.«AREP» «c»)) = ((12 … (the rest restates the numerics in Lean)
end

section -- Z.A.OkJoin
class Sw.OkJoin : Prop where
  «bans» : ((((Numerics.«ATM» (0 : ℕ)) + (Numerics.«ATM» (1 : ℕ))) = (0 : ℕ)) ∧ (∀ «i» : ℕ, «i» < (531441 : ℕ) → (((Numerics.«AO» «i») = (Numerics.«Afits» ((«i» / (729 : ℕ)) * (3 : ℕ)) («i» % (729 : ℕ)))) ∧ ((Numerics.«AO» «i») = (Numerics.«Afits» (((«i» % (729 : ℕ)) * … (the rest restates the numerics in Lean)
end

section -- Z.A.OkPlay
class Sw.OkPlay : Prop where
  «enough» : (((0 : ℝ) < Numerics.«Arate») ∧ (∀ «k» : ℕ, «k» < (4 : ℕ) → ((Numerics.«Aenough» «k») = (1 : ℕ))))
  «bets» : (∀ «t» : ℕ, «t» < (14 : ℕ) → (∀ «a» : ℕ, «a» < (3 : ℕ) → (((0 : ℝ) ≤ (Numerics.«ABET» «t» «a» (1 : ℕ))) ∧ (((Numerics.«ABET» «t» «a» (1 : ℕ)) < (1 : ℝ)) ∧ (((0 : ℝ) ≤ (Numerics.«ABET» «t» «a» (2 : ℕ))) ∧ (∀ «v» : ℕ, «v» < (32 : ℕ) → (∀ «w» : ℕ, «w» < (32 : ℕ) → (((0 : ℝ) < (Numerics.«AFEE» «t» (0 : ℕ) «a» «v»)) ∧ (((0 : ℝ) < (Numerics.«AFEE» «t» (1 : ℕ) «a» «v»)) ∧ ((0 : ℝ) < (Numerics.«Anet» «t» «a» «v» «w» Numerics.«AN»)))))))))))
  «play» : (1 : ℝ) / 10 ^ 9 < Chance.law.real {draw | ((Numerics.«Aplay» «draw» (1000 : ℕ) (0 : ℕ) (0 : ℕ) (0 : ℕ) (0 : ℕ) (1 : ℝ) (1 : ℝ) (1 : ℝ) (1 : ℝ) (1 : ℝ) (1 : ℝ) (1 : ℝ) (1 : ℝ) (1 : ℝ) (1 : ℝ) (1 : ℝ) (1 : ℝ) (1 : ℝ) (1 : ℝ)) = (1 : ℕ))}
end

section -- Z.A.Facts
end

section -- Z.A.Code
namespace Sw
open Numerics Mir Finset Chance Prob
noncomputable section
irreducible_def trit (a : Z3) (n : ℕ) : ℕ := a.val + 3 * n
infixr:67 " ::₃ " => trit
notation:67 p:68 " ::₉ " n:67 => Prod.fst p ::₃ Prod.snd p ::₃ n
abbrev Col := ℕ → Dom
def word : ℕ → Col → ℕ
  | 0, _ => 0
  | n + 1, f => f 0 ::₉ word n fun i => f (i + 1)
def act (g : ℕ) (x : Z3) : Z3 := (1 + (g / 3 : ℕ)) * x + g
variable {a b : Z3} {k m n : ℕ} {f g : Col} {x y : ℝ}
lemma val_eq : a.val = a ::₃ 0 := (trit_def a 0).symm
lemma mod_eq : n % 3 = n ::₃ 0 := (ZMod.val_natCast ..).symm.trans val_eq
@[simp] lemma trit_zero : 0 ::₃ 0 = 0 := val_eq.symm
@[simp] lemma trit_cast : (a ::₃ n : Z3) = a := by simp [trit_def, show (3 : Z3) = 0 from rfl]
lemma trit_parts : (a ::₃ n) / 3 = n ∧ (a ::₃ n) % 3 = a.val := by have := a.val_lt; rw [trit_def]; /-> this : ZMod.val a < 3  ⊢ (ZMod.val a + 3 * n) / 3 = n ∧ (ZMod.val a + 3 * n) % 3 = ZMod.val a -/ omega
@[simp] lemma trit_lt (h : k % 3 = 0) : a ::₃ n < k ↔ n < k / 3 := by have := @trit_parts a n; /-> this : (a ::₃ n) / 3 = n ∧ (a ::₃ n) % 3 = ZMod.val a -/ omega
@[simp] lemma trit_inj : a ::₃ m = b ::₃ n ↔ a = b ∧ m = n := by
  rw [Nat.ext_div_mod_iff 3, and_comm]; /-> ⊢ (a ::₃ m) % 3 = (b ::₃ n) % 3 ∧ (a ::₃ m) / 3 = (b ::₃ n) / 3 ↔ a = b ∧ m = n -/ simp only [trit_parts, (ZMod.val_injective 3).eq_iff]
@[simp] lemma trit_eq_zero : a ::₃ n = 0 ↔ a = 0 ∧ n = 0 := by rw [← trit_inj, trit_zero]
lemma trit_div (h : k % 3 = 0) : (a ::₃ n) / k = n / (k / 3) := by
  obtain ⟨k, rfl⟩ := Nat.dvd_of_mod_eq_zero h; /-> h : 3 * k % 3 = 0  ⊢ (a ::₃ n) / (3 * k) = n / (3 * k / 3) -/ simp [← Nat.div_div_eq_div_mul, trit_parts]
lemma trit_mod (h : k % 3 = 0) : (a ::₃ n) % k = a ::₃ n % (k / 3) := by
  obtain ⟨k, rfl⟩ := Nat.dvd_of_mod_eq_zero h; /-> h : 3 * k % 3 = 0  ⊢ (a ::₃ n) % (3 * k) = a ::₃ n % (3 * k / 3) -/ simp [Nat.mod_mul, trit_parts, trit_def _ (_ % _)]
lemma mul_trit (h : k % 3 = 0 ∧ 984770902183611232881 % k = 0) : k * (a ::₃ n) = 0 ::₃ k / 3 * (a ::₃ n) := by
  rw [trit_def 0, ← mul_assoc, Nat.mul_div_cancel' (Nat.dvd_of_mod_eq_zero h.1)]; /-> ⊢ k * (a ::₃ n) = ZMod.val 0 + k * (a ::₃ n) -/ simp
lemma trit_mul (h : k % 3 = 0 ∧ 984770902183611232881 % k = 0) : (a ::₃ n) * k = 0 ::₃ k / 3 * (a ::₃ n) := (mul_comm ..).trans (mul_trit h)
lemma trit_add : a ::₃ m + 0 ::₃ n = a ::₃ (m + n) := by simp only [trit_def, ZMod.val_zero]; /-> ⊢ ZMod.val a + 3 * m + (0 + 3 * n) = ZMod.val a + 3 * (m + n) -/ omega
lemma add_trit : 0 ::₃ m + a ::₃ n = a ::₃ (m + n) := by rw [add_comm, trit_add, add_comm]
lemma act_lt (h : k < 3) : act k b = k + b := by simp [act, Nat.div_eq_of_lt h, add_comm]
@[simp] lemma act_val : act a.val b = a + b := by simp [act_lt a.val_lt]
@[simp] lemma act_trit : act (a ::₃ 0) b = a + b := by rw [← val_eq, act_val]
@[simp] lemma act_mod : act (k % 3) b = k + b := by rw [mod_eq, act_trit]
lemma As_eq (g p : ℕ) : As g p = act g p ::₃ act g ↑(p / 3) ::₃ act g ↑(p / 9) ::₃ act g ↑(p / 27) ::₃ act g ↑(p / 81) ::₃ act g ↑(p / 243) ::₃ 0 := by
  obtain ⟨i, e⟩ : ∃ i, 729 * g + p % 729 = i := ⟨_, rfl⟩
  have h {m n : ℕ} (h : m % 3 = n % 3) : (act g m).val = ((1 + i / 2187) * n + i / 729) % 3 := by
    rw [(ZMod.natCast_eq_natCast_iff' ..).2 h, ← ZMod.val_natCast, show i / 729 = g by omega, show i / 2187 = g / 3 by omega]
    --> ⊢ ZMod.val (act g ↑n) = (↑((1 + g / 3) * n + g)).val
    simp [act]
  simp only [As, e, trit_def, ASH]
  rw [@h _ i, @h _ (i / 3), @h _ (i / 9), @h _ (i / 27), @h _ (i / 81), @h _ (i / 243)]
  · ring
  --> ⊢ p / 243 % 3 = i / 243 % 3
  all_goals omega
lemma As_trit (g) : type_of% (As_eq g (a ::₃ n)) := As_eq ..
open Lean.Parser.Tactic in
macro "trits" "[" l:(simpStar <|> simpErase <|> simpLemma),* "]" p:(location)? : tactic => `(tactic|
  simp only [word, trit_zero, trit_cast, trit_lt, trit_inj, trit_eq_zero, trit_div, trit_mod, mul_trit, trit_mul, trit_add, add_trit,
    act_val, act_trit, act_mod, As_trit, As_eq _ 0, Ash, Alo, Azip, Arv, ARF, Arf, Ar, Atr, Atail, Nat.zero_add, Nat.add_zero, Nat.one_mul, Nat.mul_one,
    Nat.zero_mul, Nat.mul_zero, Nat.div_one, Nat.mod_one, Nat.zero_div, Nat.zero_mod, Nat.cast_zero, Prod.vadd_fst, Prod.vadd_snd, Pi.vadd_apply,
    Nat.reduceDiv, Nat.reduceMod, Nat.reduceAdd, Nat.reduceMul, Nat.reduceSub, Nat.reducePow, Nat.reduceLT, Nat.reduceEqDiff,
    vadd_eq_add, List.getI_cons_zero, List.getI_cons_succ, and_true, true_and, if_true, if_false, $(.mk l.elemsAndSeps),*] $[$p]?)
def ex (x : ℝ) : ℝ := Real.exp (x / 2048)
@[simp] lemma ex_pos : 0 < ex x := Real.exp_pos _
open Qq Mathlib.Meta.Positivity in
@[positivity ex _] meta def evalEx : PositivityExt where eval {u α} _ p e :=
  match p with | none => pure .none | some _ => do
  let ⟨0, ~q(ℝ), ~q(ex $a)⟩ := (⟨u, α, e⟩ : (u : Lean.Level) × (α : Q(Type u)) × Q($α)) | failure
  pure (.positive (q(@ex_pos $a) : Lean.Expr))
end
end Sw
end

section -- Z.A.Defs
namespace Sw
open Numerics Mir Finset
noncomputable section
/-- Rows 0 to 9 of a column are its front face, and this is its back face in class `a`. -/
def aft (a : Z3) (f : Col) : Col := fun i => if i < 2 then f i else if i < 8 then f (i + 8) else a +ᵥ f i
def Fits (p q : Col) : Prop := ∀ i < 8, Link (p i, p (i + 1), p (i + 2)) (q i, q (i + 1), q (i + 2))
/-- An edge is the dominoes d₋₁, outer arm, inner arm, d₀, …, d₉, inner arm, outer arm, d₁₀. -/
def opp (E : Col) : Col := fun i => E (15 - i)
def lo (E : Col) : ℕ := Anz (word 9 E)
def odd (c : ℕ) : ℝ := (AC c % 65536 : ℕ) - 32768
def edge (E : Col) : ℝ := ind (Alive (lo E) (lo (opp E)) ≠ 0 ∧ Tri (E 1).2 (E 5).1 (E 6).2 ∧ Tri (E 14).2 (E 10).1 (E 9).2) *
  ex (Alg (lo E) (lo (opp E)) - 16384 - Ace + odd (word 6 E) + odd (word 6 (opp E)))
/-- After its 16 rows, `x` has the west d₋₁ and outer arm, the east ones, and the west and east inner arms. -/
def seam (a : Z3) (x : Col) : ℝ := ind (x 10 = x 2 ∧ x 15 = a +ᵥ x 7) *
  (edge [x 16, x 17, x 20, x 0, x 1, x 2, x 3, x 4, x 5, x 6, x 7, x 8, x 9, x 21, x 19, x 18].getI *
  edge [x 16, x 17, x 20, x 0, x 1, x 2, x 11, x 12, x 13, x 14, a +ᵥ x 7, a +ᵥ x 8, a +ᵥ x 9, a +ᵥ x 21, a +ᵥ x 19, a +ᵥ x 18].getI)
def crossW (x : Col) : ℕ := x 16 ::₉ x 17 ::₉ x 20 ::₉ x 0 ::₉ x 1 ::₉ x 2 ::₉ 0
def crossE (x : Col) : ℕ := x 18 ::₉ x 19 ::₉ x 21 ::₉ x 9 ::₉ x 8 ::₉ x 7 ::₉ 0
def tail (u y : Col) (i j : ℕ) : ℕ := (u i).2 ::₃ (u j).2 ::₃ (y i).1 ::₃ (y j).1 ::₃ (y i).2 ::₃ (y j).2 ::₃ 0
def leg (c t : ℕ) : ℝ := ind (Aleg c t ≠ 0) * ex (Aleg c t - 8193 + odd (Atr c))
def sheet (a : Z3) (x u y : Col) : ℝ := ind (x 20 = ((u 0).1, (u 1).1) ∧ x 21 = ((u 9).1, (u 8).1) ∧
  Fits x u ∧ Fits u y ∧ Fits (aft a x) (aft a u) ∧ Fits (aft a u) (aft a y)) * (leg (crossW x) (tail u y 0 1) * leg (crossE x) (tail u y 9 8))
def ly (y : Col) : ℕ := ∑ i ∈ range 8, AWY (y i ::₉ y (i + 1) ::₉ y (i + 2) ::₉ 0)
def mu (a : Z3) (y : Col) : ℝ := ex (ly y + ly (aft a y) - 19200)
def torus (a b : Z3) (x y u v : Col) : ℝ := seam a x * mu a y * (sheet a x u (b +ᵥ y) * sheet a x v (-b +ᵥ y))
abbrev Words := ℕ × ℕ × ℕ × ℕ
abbrev Strip := Fin 16 → Dom
def pad {n} (s : Fin n → Dom) : Col := fun i => if h : i < n then s ⟨i, h⟩ else 0
def words (b : Z3) (x y u v : Col) : Words := (word 20 x, word 16 y + 9 ^ 16 * (b ::₃ 0), word 16 u, word 16 v)
def mass (a : Z3) (f : Words → ℝ) : ℝ := ∑ x : Fin 22 → Dom, ∑ b, ∑ y : Strip, ∑ u : Strip, ∑ v : Strip,
  torus a b (pad x) (pad y) (pad u) (pad v) * f (words b (pad x) (pad y) (pad u) (pad v))
def lane (k n : ℕ) : ℕ := n / 1024 ^ k % 1024
/-- The south edge of a tile, and the tail of its west edge. -/
def edgeOf (c : Conf) : Col := let d (i) := (c i 0, c i 1)
  [d (-1), (c 0 (-1), c 1 (-1)), (c 0 2, c 1 2), d 0, d 1, d 2, d 3, d 4, d 5, d 6, d 7, d 8, d 9, (c 9 2, c 8 2), (c 9 (-1), c 8 (-1)), d 10].getI
def tailOf (c : Conf) : ℕ := c 0 3 ::₃ c 1 3 ::₃ c 0 4 ::₃ c 1 4 ::₃ c 0 5 ::₃ c 1 5 ::₃ 0
def sideOf (c : Conf) : ℕ := word 6 (edgeOf c) + 531441 * tailOf c
def legOf (c : Conf) : ℝ := leg (word 6 (edgeOf c)) (tailOf c)
def far (c : Conf) : Conf := fun x y => c (9 - x) y
end
end Sw
end

section -- Z.A.Half
namespace Sw.Ga
noncomputable section
end
end Sw.Ga
end

section -- Z.A.Join
namespace Sw
open Numerics Mir Chance Prob
noncomputable section
def chi (k : ℕ) (b : Z3) : ℝ := if k % 2 = 1 ∨ b = 0 then 1 else 0
structure Gauge (lg : Half → Half → ℝ) (F : ℕ → Four → Four → ℝ) : Prop where
  gsq : ∀ c, gsq lg (cut c) ≤ edge (edgeOf c)
  nonneg : ∀ k s t, 0 ≤ F k s t
  swap : ∀ k (s t : Four), F k (fun i => s (i + 2)) (fun i => t (i + 2)) = F k s t
  simple : Simple Ascore
  le : ∀ {k d f b l w0 w1 w2 w3 h0 h1 h2 h3 h4 h5 h6 h7}, f < 2 →
    lane k (Ascore d f b l w0 w1 w2 w3 h0 h1 h2 h3 h4 h5 h6 h7) ≤ if k / 4 = f then An else 0
  mean : ∀ k < 6, ∀ (b l w0 w1 w2 w3 : ℕ) (c : Fin 4 → Conf),
    An * Asech (w1 * w2) (w0 * w3 * ex (l - 38400)) * (chi k b * F k (fun i => west (c i)) fun i => east (c i)) ≤
    Aspan k * (∏ i, legOf (c i) * legOf (far (c i))) * Ex fun d => lane k (Ascore d (k / 4) b l w0 w1 w2 w3
      (sideOf (c 0)) (sideOf (c 1)) (sideOf (c 2)) (sideOf (c 3))
      (sideOf (far (c 0))) (sideOf (far (c 1))) (sideOf (far (c 2))) (sideOf (far (c 3))))
def join (d : Draw) (a : ℕ) (p q : Words) : ℕ := Ajoin d a (Acrosses p.1 p.2.1 p.2.2.1) (p.1 % 9 ^ 16) (p.2.1 % 9 ^ 16) p.2.2.1 p.2.2.2
  (Acrosses q.1 q.2.1 q.2.2.1) (q.1 % 9 ^ 16) (q.2.1 % 9 ^ 16) q.2.2.1 q.2.2.2
structure Join (tot : ℕ → Z3 → ℝ) : Prop where
  simple : ∀ a p q, Simple (join · a p q)
  le : ∀ k d a p q, lane k (join d a p q) ≤ AN
  mean : ∀ a, ∀ k < 6, k < 4 ∨ a = 0 → tot k a ≤ Aunit k * mass a fun p => mass a fun q => Ex fun d => lane k (join d a.val p q)
end
end Sw
end

section -- Z.A.Share
namespace Sw
open Numerics Mir Prob
structure Edges : Prop where
  turn : ∀ (a : Z3) E F, (∀ i < 16, F i = a +ᵥ E (15 - i)) → edge F = edge E
  le : ∀ E, Alg (lo E) (lo (opp E)) ≤ Am (lo E) (lo (opp E))
  am : ∀ E, Am (lo E) (lo (opp E)) = Am (word 9 E) (word 9 (opp E))
  leg : ∀ g < 6, ∀ c < 531441, ∀ t < 729, Aleg (Ash g c % 531441) (As g t) = Aleg c t
structure Share : Prop where
  reads : ∀ m, Uses (fun _ => True) (fun _ => False) (Atrial · m)
  lt : ∀ d, Atrial d 0 < 96
  le : ∀ a f, (∀ p, 0 ≤ f p) → Arate * mass a f ≤ Ex fun d =>
    if Atrial d 0 / 32 = a.val then (Atrial d 0 % 32 : ℕ) / 31 * f (Atrial d 729, Atrial d 81, Atrial d 1, Atrial d 9) else 0
end Sw
end

section -- Z.A.Gauge
namespace Sw.Ga
noncomputable section
end
end Sw.Ga
end

section -- Z.A.SHas
namespace Sw.S
noncomputable section
end
end Sw.S
end

section -- Z.A.SRow
namespace Sw.S
open Numerics Mir Finset
noncomputable section
scoped notation3 "⟪" (l", "* => foldr (a n => a ::₃ n) 0) "⟫" => l
structure Row where (u v y x : Dom) (b : Z3)
@[coe] def Row.code (r : Row) : ℕ := r.u ::₉ r.v ::₉ r.y ::₉ r.x ::₉ ⟪r.b⟫
instance : Coe Row ℕ := ⟨Row.code⟩
def pd (g : ℕ) (p : Dom) : Dom := (act (g % 6) p.1, act (g % 6) p.2)
def sgn (g : ℕ) : Z3 := (1 + (g / 3 % 2 : ℕ)) * (1 + (g / 6 : ℕ))
def map (g : ℕ) (r : Row) : Row := ⟨pd g (if g < 6 then r.u else r.v), pd g (if g < 6 then r.v else r.u), pd g r.y, pd g r.x, r.b * sgn g⟩
scoped infixr:73 " ⋆ " => map
def Row.s (r : Row) (k i : ℕ) : Z3 := let m := if k = 0 then r.u else r.v
  if i = 0 then r.x.1 else if i = 1 then r.x.2 else if i = 2 then m.1 else if i = 3 then m.2 else (if k = 0 then r.b else 2 * r.b) + if i = 4 then r.y.1 else r.y.2
def Row.c (r : Row) (n k i : ℕ) : Z3 := r.s k (if i < 3 then i else i + n)
def Ok (n : ℕ) (r : Row) : Prop := ∀ k < 2, ∀ i < 4 - n, Tri (r.c n k i) (r.c n k (i + 1)) (r.c n k (i + 2))
variable {a b c : Row} {g h k m n : ℕ} {z : Z3} {p : Dom}
lemma all_lt {P : ℕ → Prop} (h : 0 < n) : (∀ i < n, P i) ↔ (∀ i < n - 1, P i) ∧ P (n - 1) := by rw [← Nat.forall_lt_succ_right, Nat.sub_add_cancel h]
lemma shift : z.val < 6 ∧ z.val % 6 = z.val ∧ z.val < 12 ∧ sgn z.val = 1 := by decide +kernel +revert
lemma Ash_eq : Ash g n = As g n + 729 * As g (n / 729) + 531441 * As g (n / 531441) := by simp only [Ash, As]
open Lean.Parser.Tactic in
scoped macro "rows" "[" l:(simpStar <|> simpErase <|> simpLemma),* "]" p:(location)? : tactic => `(tactic|
  trits [↓Ash_eq, Row.code, Row.s, Row.c, map, pd, shift, all_lt, Nat.not_lt_zero, false_imp_iff, implies_true, mul_one,
    Nat.cast_add, Nat.cast_mul, Nat.cast_ofNat, Nat.cast_one, $(.mk l.elemsAndSeps),*] $[$p]?)
scoped macro "ac_iff" : tactic => `(tactic| (apply iff_of_eq; ac_rfl))
end
end Sw.S
end

section -- Z.A.SLink
namespace Sw.S
noncomputable section
end
end Sw.S
end

section -- Z.A.SSix
namespace Sw.S
open Numerics Mir Finset Chance
set_option maxHeartbeats 200000
noncomputable section
variable {a b c e f o : Row} {g i k n s t : ℕ} {z : Z3} {x : ℝ}
seal ALH ASL Atarget
variable [OkBase] [OkTrial]
structure At (t s : ℕ) (a b : Row) : Prop where
  lt : s % 16 < 12 ∧ s / 16 < 51248 ∧ Alayer (s / 16) = min t 2
  old : 1 < t → Acolumn0 (s % 16) s = a
  new : 0 < t → Acolumn1 (s % 16) s = b
end
end Sw.S
end

section -- Z.A.SFace
namespace Sw.S
open Numerics Mir Finset
set_option maxHeartbeats 200000
noncomputable section
structure Face where (r : ℕ → Row) (w e : Dom × Dom)
namespace Face
end Face
end
end Sw.S
end

section -- Z.A.STab
namespace Sw.S
open Numerics Mir Finset Chance
set_option maxHeartbeats 200000
noncomputable section
variable {a b g i k l m n o r s t w x y : ℕ} {f h : ℕ → ℕ} {P : ℕ → Prop} {C : Row}
def den (t i : ℕ) : ℕ := let s := Axi (Akind t) i; let m := Actx (Akind t) s; if m = 0 then 0 else Aceil (Atot t 0 s m - 9) 268435456
def worth (t D i : ℕ) : ℕ := if t % 5 = 0 then AE (if t = 5 then AU1 i else AU2 i) else if Akind t = 3 then Aceil (D * den (t - 1) i) 4194304
  else if t = 9 then den 8 i + den 8 (i + 1) + den 8 (i + 2) else den (t - 1) i
lemma den_eq : AX5 = den 5 ∧ AX6 = den 6 ∧ AX7 = den 7 ∧ AX8 = den 8 ∧ AX9 = den 9 ∧ AX10 = den 10 ∧ AX11 = den 11 ∧ AX12 = den 12 ∧ AX13 = den 13 ∧ AX14 = den 14 := by
  have e : Axi 0 = Axi 5 ∧ Actx 0 = Actx 5 := by trits [funext_iff, Axi, Actx, Ane, Ana, Ares, or_false, or_true, false_and, implies_true]
  delta AX5 AX6 AX7 AX8 AX9 AX10 AX11 AX12 AX13 AX14 ACX0 ACX1 ACX2 ACX3 ACX4
  trits [funext_iff, den, Atot, Akind, implies_true, e]
end
end Sw.S
end

section -- Z.A.SStep
namespace Sw.S
open Numerics Mir Finset Chance
set_option maxHeartbeats 200000
noncomputable section
def ee (N : ℕ) (w : Row) : ℕ := ⟪if N = 1 then 0 else w.y.2, if N = 27 then w.x.1 else 0, if N = 27 then w.x.2 else 0⟫
def st (N : ℕ) (w a : Row) (i : ℕ) : ℕ := ee N w + 27 * (a.u ::₉ a.v ::₉ a.y ::₉ a.x ::₉ i)
def Rep (i : ℕ) (a b : Row) : Prop := i < 820 ∧ AREP i = b ∧ a.b = b.b ∧ Ok 0 a
inductive Pos (N : ℕ) : ℕ → Row → Row → Row → Prop
  | mk {g i w a b} (hg : g < 12) (r : Rep i a b) : Pos N (g + 12 * st N w a i) (g ⋆ w) (g ⋆ a) (g ⋆ b)
def Legal (k : ℕ) (w a b c : Row) : Prop := (k = 1 ∨ k = 2 → a.v.1 = a.u.1) ∧ (k = 3 ∨ k = 4 → c.v.1 = c.u.1) ∧ (k = 2 → w.x = c.x) ∧ (k = 3 → w.x = a.x) ∧
  (k % 3 = 1 → Tri w.y.2 b.x.1 (if k < 2 then c else a).x.2)
def dang (s : ℕ) : ℕ := Adang 0 (Arowa s) (Arowb s) (s % 27) - 27
end
end Sw.S
end

section -- Z.A.SSide
namespace Sw.S
open Numerics Mir Finset Chance
set_option maxHeartbeats 200000
def Face.rim (F : Face) : Row := ⟨F.w.1, F.w.1, F.w.2, (F.r 2).x, 0⟩
seal Aleg AC Ax2 Ax4 den dang worth Arow Amirror Aarms Aden Acan Au Aix Alv AE
variable [OkBase] [OkTrial] (H : Edges) {F G : Face} {a b w : Row} {D E p : ℕ}
include H
scoped macro "dens" l:term:max : term => `(le_of_eq_of_le (by trits [worth, Akind, Ax4, Ax2, Alv, den_eq]) $l)
scoped macro "step" h:term:max t:num k:num p:ident e:ident l:term:max : term => `($(Lean.mkCIdent `Sw.S.Good.step) $h $t $k $p
  (by trits [Legal, Face.rim, $e:term, or_false, false_imp_iff, implies_true]; try exact fun _ => ($e).2.2) (dens $l))
end Sw.S
end

section -- Z.A.SMain
namespace Sw.S
noncomputable section
end
end Sw.S
end

section -- Z.A.JWord
namespace Sw.J
open Numerics Mir Finset
noncomputable section
variable {a b t : Z3} {x y u : Col} {c n m : ℕ}
lemma pad_lt {s : Fin n → Dom} (h : m < n) : pad s m = s ⟨m, h⟩ := dif_pos h
section
end
end
end Sw.J
end

section -- Z.A.JWalk
namespace Sw.J
noncomputable section
end
end Sw.J
end

section -- M.Unfold
open Lean Meta in
/-- `eq_def% f` is `f.eq_def` for a well-founded `f`, with a proof that the kernels check faster when `f` is large. -/
elab "eq_def% " f:ident : term => do
  let f ← realizeGlobalConstNoOverload f
  let claim := (← getConstVal (f ++ `eq_def)).type
  forallTelescope claim fun xs eq => do
    let fix := (← deltaExpand eq.appFn!.appArg! (· ∈ [f, f ++ `_unary]))
    let .const name us := fix.getAppFn | failure
    return mkExpectedPropHint (← mkLambdaFVars xs (mkAppN (.const (name.appendAfter "_eq") us) fix.getAppArgs)) claim
end

section -- Z.A.JRow
namespace Sw.J
noncomputable section
section
end
end
end Sw.J
end

section -- Z.A.JDp
namespace Sw.J
noncomputable section
end
end Sw.J
end

section -- T.Lift
namespace Tr
open Lean Meta
partial def liftLets (N : Name) (xs : Array Expr) (e : Expr) : MetaM Expr := lambdaTelescope e fun ys b => do
  let .letE n _ v b _ := b.consumeMData | return e
  let mut v := v
  if b.hasLooseBVars && (← inferType v).isForall then
    v ← liftLets N (xs ++ ys) v
    let used := (xs ++ ys).filter (v.containsFVar ·.fvarId!)
    v ← mkLambdaFVars used v
    let name := if (← getEnv).contains (N ++ n) then N ++ n.appendAfter "'" else N ++ n
    addDecl (.defnDecl (← mkDefinitionValInferringUnsafe name [] (← inferType v) v (.regular (getMaxHeight (← getEnv) v + 1))))
    modifyEnv (addNoncomputable · name)
    enableRealizationsForConst name
    v := mkAppN (mkConst name) used
  mkLambdaFVars ys (← liftLets N (xs ++ ys) (b.instantiate1 v))
elab "lift_lets" f:ident N:ident : command => Elab.Command.liftTermElabM do
  let f ← realizeGlobalConstNoOverload f
  let N := (← getCurrNamespace) ++ N.getId
  let wf := Elab.WF.eqnInfoExt.find? (← getEnv) f
  let e ← liftLets N #[] (wf.elim (← getConstInfo f).value! (·.value))
  if wf.isNone then
    addDecl (.thmDecl { name := N ++ `eq, levelParams := [], type := ← mkEq (mkConst f) e, value := ← mkEqRefl e })
end Tr
end

section -- Z.A.JMean
namespace Sw.J
noncomputable section
end
end Sw.J
end

section -- Z.A.JTile
namespace Sw.J
open Numerics Mir Finset
noncomputable section
abbrev Seam (a : Z3) : Type := (glued a : Finset (Edge × Edge))
abbrev Belt (a : Z3) : Type := (glued a : Finset (Mid × Mid))
variable {a t : Z3} {c d : Conf} {x y : Col} {f : ℕ} (X : Seam a) (Y : Belt a)
def rows (c : Conf) (y : ℤ) : Col := fun i => (c i y, c i (y + 1))
def strip (p q : Col) : Strip := fun i => if i.1 < 10 then p i else q (i - 8)
def yOf : Strip := strip (rows (fill Y.1.1) 4) (rows (fill Y.1.2) 4)
def xOf : Fin 22 → Dom := fun i =>
  if i.1 < 16 then pad (strip (rows (fill X.1.1) 0) (rows (fill X.1.2) 0)) i else edgeOf (fill X.1.1) ([0, 1, 15, 14, 2, 13].getI (i - 16))
lemma fill_out {S i j} (e : Pat S) (h : (i, j) ∉ S) : fill e i j = 0 := dif_neg h
lemma fill_vadd {S i j} (e : Pat S) (h : (i, j) ∈ S) : fill (t +ᵥ e) i j = t + fill e i j := by simp [fill, h]
namespace Quick1320
open Lean.Parser.Tactic in
scoped macro "sites" "[" l:(simpStar <|> simpErase <|> simpLemma),* "]" : tactic => `(tactic|
  trits [↓reduceIte, pad_lt, xOf, yOf, strip, rows, aft, edgeOf, frame, Nat.forall_lt_succ_right, Nat.not_lt_zero, false_imp_iff, implies_true, mem_union, mem_box,
    Int.reduceLE, Int.reduceAdd, Int.reduceSub, Int.reduceEq, Nat.cast_ofNat, Nat.cast_one, and_false, false_and, or_true, true_or, or_false,
    not_false_iff, add_zero, zero_add, Pi.add_apply, Prod.vadd_mk, fill_out, fill_vadd, $(.mk l.elemsAndSeps),*])
end Quick1320
open scoped Quick1320
end
end Sw.J
end

section -- Z.A.JMain
namespace Sw.J
noncomputable section
end
end Sw.J
end

section -- Z.A.Slots
namespace Sw
open Numerics Chance
open Lean Meta in run_meta do
  let e ← Tr.liftLets `Sw.Play #[] (Elab.WF.eqnInfoExt.find? (← getEnv) ``Aplay).get!.value
  let type ← lambdaTelescope e fun xs b => do mkForallFVars xs (← mkEq (mkAppN (mkConst ``Aplay) xs) b)
  addDecl (.thmDecl { name := `Sw.Play.eq, levelParams := [], type, value := mkConst (← getUnfoldEqnFor? ``Aplay).get! })
structure Slots : Prop where
  zero : ∀ d k, Play.pos d k 0 = 0
  lt : ∀ d k j, Play.pos d k j < Play.pos d k (j + 1)
  raw : ∀ d k j, Play.pos d k j < Atrials → ∀ m, Play.raw d k m j = Atrial (part (part d k) (Play.pos d k j)) m
  gap : ∀ d k j i, Play.pos d k j < i → i < Play.pos d k (j + 1) → i < Atrials → Atrial (part (part d k) i) 0 = 0
end Sw
end

section -- Z.A.Stages
namespace Sw.Stages
open Numerics Chance Finset
noncomputable section
seal Amaybe Atwist AMUL ASL
namespace Quick2654
scoped macro "feed%" F:term:max gs:term:max* : term =>
  (List.range 16).foldlM (fun F k => gs.foldlM (fun F g => `($F ($g $(Lean.quote k)))) F) F
end Quick2654
open scoped Quick2654
end
end Sw.Stages
end

section -- Z.A.PGame
namespace Sw.Play
noncomputable section
end
end Sw.Play
end

section -- Z.A.Play
namespace Sw.Play
noncomputable section
end
end Sw.Play
end

section -- Z.A.Main
end

section -- B2.Word
namespace Boot
open Matrix Finset
open Mir (Loop)
open scoped Matrix.Norms.Frobenius
noncomputable section
/-- `s` seams and `a + b` blocks. -/
structure W where (s a b : ℕ)
abbrev wP (a : ℕ) : W := ⟨0, a, 0⟩
abbrev wT (a b : ℕ) : W := ⟨2, a, b⟩
abbrev wF (a : ℕ) : W := ⟨4, a, 3 * a⟩
inductive W.Ok : W → Prop
  | P {a} : 0 < a → Ok (wP a)
  | Q {a} : 0 < a → Ok ⟨1, a, 0⟩
  | T {a b} : 0 < a → 0 < b → Ok (wT a b)
  | F {a} : 0 < a → Ok (wF a)
@[simp] def W.n (u : W) := u.a + u.b
@[simp] def W.mat {M : Type} [Monoid M] (u : W) (B R : M) := if u.s = 0 then B ^ u.a else if u.s = 1 then B ^ u.a * R else
  if u.s = 2 then B ^ u.a * R * (B ^ u.b * R) else B ^ u.a * R * (B ^ u.a * R) * (B ^ u.a * R * (B ^ u.a * R))
/-- `u` is at least two units `k`. -/
structure Fits (k : ℕ) (u : W) : Prop where
  ok : u.Ok
  a : k ∣ u.a
  b : k ∣ u.b
  two : 2 * k ≤ u.n
variable {L : Loop} {u v : W} {k n : ℕ} {U V H : Matrix L.ι L.ι ℝ} {x : ℝ}
/-- The second word is the first one twice. -/
inductive W.Dbl : W → W → Prop
  | P {a} : 0 < a → Dbl (wP a) (wP (2 * a))
  | Q {a} : 0 < a → Dbl ⟨1, a, 0⟩ (wT a a)
  | T {a} : 0 < a → Dbl (wT a a) (wF a)
def av (f : Bool → ℝ) := (f false + 2 * f true) / 3
def dv (f : Bool → ℝ) := (f false - f true) / 3
variable (L)
def tw (U : Matrix L.ι L.ι ℝ) (a : Bool) := trace (L.C ^ a.toNat * U)
def zz (u : W) := tw L (u.mat L.B L.R)
/-- The norm on one of the two charged sectors. -/
def nq (U : Matrix L.ι L.ι ℝ) := ‖(1 - L.N) * U‖ / √2
structure Sy (U : Matrix L.ι L.ι ℝ) : Prop where
  t : Uᵀ = U
  c : Commute L.C U
  p : Mir.Pos U
variable {L}
lemma posB : Mir.Pos L.B := fun i j => (L.nonneg i j).1
lemma posC : Mir.Pos L.C := fun i j => (L.nonneg i j).2.2
lemma posN : Mir.Pos L.N := fun i j => mul_nonneg (by norm_num) (add_nonneg (add_nonneg (Mir.Pos.one i j) (posC i j)) (posC.pow 2 i j))
/-- `U` behaves like `n` factors of charged norm `x`. -/
structure Sm (x : ℝ) (U : Matrix L.ι L.ι ℝ) (n : ℕ) : Prop where
  c : Commute L.C U
  le : nq L U ≤ x ^ n
end
end Boot
end

section -- B2.Scalar
namespace Boot
open Real
noncomputable section
variable {f f' f'' : Bool → ℝ} {x y z m c d t w g θ A C D : ℝ}
def lg (f : Bool → ℝ) := av fun a => log (f a)
def gp (f : Bool → ℝ) := log (f false) - log (f true)
structure Err (f : Bool → ℝ) (m D y c : ℝ) : Prop where
  pos : ∀ a, 0 < f a
  one : ∀ a, |log (f a) - m| ≤ y
  up : lg f - m ≤ D
  lo : m - lg f ≤ D + c ^ 2
  sp : |gp f| ≤ 3 * c
end
end Boot
end

section -- B2.Ring
namespace Boot
open Matrix Filter Topology
open Real
open Mir (Loop)
open scoped Matrix.Norms.Frobenius RealInnerProductSpace
noncomputable section
variable {u : W} {k m n : ℕ} {d q r t x c ℓ : ℝ}
namespace Fix
end Fix
variable (L : Loop)
lemma posA : Mir.Pos (L.N * L.B) := posN.mul posB
@[irreducible] def lam := (posA L).perron.choose
def ell := log (lam L)
/-- The neutral transfer matrix for `k` blocks, in units of `exp ℓ` a block. -/
def Y (ℓ : ℝ) (k : ℕ) := (exp (-ℓ) • (L.N * L.B)) ^ k
abbrev X := Y L (ell L)
@[irreducible] def pr := Classical.epsilon fun p => ∀ k, Fix p L.R (X L k)
abbrev rest (k) := X L k - pr L * X L k
abbrev tt (k) := ‖X L k‖ ^ 2
def qq (ℓ : ℝ) (k : ℕ) := nq L (L.B ^ k) * exp (-ℓ) ^ k
def Z (ℓ : ℝ) (u : W) (a) := exp (-ℓ) ^ u.n * zz L u a
variable {L}
/-- A power sum that is large, in units of `exp ℓ`. -/
structure Low (L : Loop) (ℓ : ℝ) (k m : ℕ) (d : ℝ) : Prop where
  k0 : 0 < k
  m2 : 2 ≤ m
  d0 : 0 ≤ d
  le : 1 + d ^ m ≤ trace (Y L ℓ k ^ m)
namespace Low
end Low
structure Gap (L : Loop) (k : ℕ) (d q t : ℝ) : Prop where
  k0 : 0 < k
  live : 0 < lam L
  d1 : d < 1
  hd : ‖rest L k‖ ≤ d
  hq : qq L (ell L) k ≤ q
  ht : tt L k ≤ t
abbrev ζ (L) := Z L (ell L)
namespace Gap
end Gap
end
end Boot
end

section -- B2.World
namespace Boot
open Matrix Filter Topology Real
open Mir (Loop Z3)
open scoped Matrix.Norms.Frobenius
noncomputable section
structure World where
  ring : W → Bool → Loop
  η : ℝ
  dual : ∀ {u v : W}, u.Ok → v.Ok → ∀ a b, zz (ring v b) u a = zz (ring u a) v b
  upper : ∀ k > 0, ∀ l > 0, exp (4 * (k : ℕ) * (l : ℕ) * η) ≤ zz (ring (wT l l) false) (wT k k) false
  lower : ∀ b > η, ∀ᶠ n in atTop, ∀ k > 0, ∀ j,
    zz (ring (wP n) false) (wP (2 * k + j)) false ≤ exp (b * n * j) * zz (ring (wP n) false) (wT k k) false
  H : ∀ w b, Matrix (ring w b).ι (ring w b).ι ℝ
  turn : ∀ w b, Loop.Turn _ (H w b)
  square : ∀ k > 0, ∀ b, Loop.Square _ (H (wP (4 * k)) b)
  turned : ∀ {u U v V : W}, u.Dbl U → v.Dbl V → ∀ a b,
    tw _ (H V b * u.mat (Loop.B _) (Loop.R _)) a = tw _ (H U a * v.mat (Loop.B _) (Loop.R _)) b
abbrev z0 (L : Loop) := zz L (wT 1 1)
structure Start (M : World) (n : ℕ) (I : ℕ → ℝ) : Prop where
  L0 : 0 < lam (M.ring (wT 1 1) false) → lam (M.ring (wT 1 1) false) ^ 2 ≤ I 0
  L : (∀ a, 0 < lam (M.ring (wT 1 1) a)) → (av fun a => lam (M.ring (wT 1 1) a) ^ 2) ≤ I 1
  H0 : av (z0 (M.ring (wT 1 1) false)) ≤ I 2
  H : (av fun a => av (z0 (M.ring (wT 1 1) a))) ≤ I 3
  anchor : ∃ x : Bool → ℝ, (∀ b, (M.ring (wP n) b).Eig (exp (x b)) ∧ |x b| ≤ I 4) ∧ |av x| ≤ I 5 + I 6 * |x false - x true|
namespace Start
end Start
namespace World
end World
end
end Boot
end

section -- B2.Parity
namespace Boot
open Matrix Real
open Mir (Loop)
open scoped Matrix.Norms.Frobenius
noncomputable section
variable {L : Loop} {H A : Matrix L.ι L.ι ℝ} {u v : W} {k m : ℕ} {ε d q r t c x y E : ℝ}
structure Near (ε a z : ℝ) : Prop where
  e0 : 0 ≤ ε
  e1 : ε ≤ 2 / 5
  lo : (1 - 2 * ε) * z ≤ a ^ 2
  hi : a ^ 2 ≤ (1 + ε) ^ 2 * z
def ξ (L H) (u : W) (a) := exp (-ell L) ^ u.n * tw L (H * u.mat L.B L.R) a
/-- The two parities balance at unit `k`. -/
structure Balanced (L : Loop) (H : Matrix L.ι L.ι ℝ) (k : ℕ) (ε : ℝ) : Prop extends L.Turn H where
  near : ∀ a, Near ε (ξ L H (wT k k) a) (ζ L (wF k) a)
structure Graded (H A : Matrix L.ι L.ι ℝ) : Prop where
  t : Hᵀ = H
  e : H * H = 1
  c : Commute H A
namespace Graded
end Graded
/-- The even and odd parts of the squared gap, and the even part of the wedge. -/
structure Parts (L H k) (u w P : ℝ) : Prop where
  u0 : 0 ≤ u
  w0 : 0 ≤ w
  gap : ‖rest L k‖ ^ 2 = u + w
  split : ∀ r ≥ 0, u ≤ r ^ 2 → w ≤ r ^ 2 → Split (rest L k) r
  one : ‖wedge (X L k)‖ ^ 2 = P + (tt L k - w) * w
  two : ‖wedge (X L (k * 2))‖ ^ 2 ≤ P ^ 2 + ((tt L k - w) * w) ^ 2
  tr : av (ξ L H (wT k k)) = tt L k - 2 * w
  le : u ≤ P
namespace Balanced
end Balanced
end
end Boot
end

section -- Z.B2.Transfer
namespace Boot
open Matrix Real Numerics
open Mir (Loop)
open scoped Matrix.Norms.Frobenius
noncomputable section
attribute [local irreducible] BR BV Bbox
set_option maxHeartbeats 400000
def wd (i : ℕ) : W := ⟨Bs i, Ba i, Bb i⟩
abbrev World.rg (M : World) (i) := M.ring (wd i)
def Claim (η : ℝ) (L : Bool → Loop) (k : ℕ) (v : ℝ) : ℕ → Prop
  | 0 => ∀ b, 0 < lam (L b) ∧ ‖rest (L b) k‖ ≤ v
  | 1 => ∀ b, Split (rest (L b) k) v
  | 2 => ∀ b, tt (L b) k ≤ exp v
  | 3 => ∀ b, qq (L b) (ell (L b)) k ≤ v
  | 4 => v < 1000000000 → ∀ b, ‖wedge (X (L b) k)‖ ^ 2 ≤ v
  | 5 => v < 1000000000 → |ell (L false) - ell (L true)| ≤ v
  | 6 => v < 1000000000 → |gp fun b => tt (L b) k| ≤ v
  | 7 => v < 1000000000 → |(av fun b => ell (L b)) - η| ≤ v
  | 8 => v < 1000000000 → -η ≤ v
  | 9 => v < 1000000000 → η ≤ v
  | 10 => v < 1000000000 → ∀ b, Flat (pr (L b)) (L b).R (X (L b) k) v
  | _ + 11 => v < 1000000000 → ∀ b, 2 - v ≤ tt (L b) k
abbrev World.Says (M : World) (i f : ℕ) := Claim (if f = 7 then Bn i * Bcentre else M.η) (M.rg i) (Bk i) (BV i f) f
set_option hygiene false in
macro_rules | `(tactic| aesop_graph) => `(tactic| (decide))
/-- The first `n` fields of record `i` hold. -/
structure Has (M : World) (i n : ℕ) : Prop where
  ok : (wd i).Ok
  k0 : 0 < Bk i
  d1 : BV i 0 < 1
  v0 (f) (_ : autoParam (f < 12) _root_.SimpleGraph.symm._autoParam) : 0 ≤ BV i f
  get (f) (_ : autoParam (f < n) _root_.SimpleGraph.symm._autoParam) : M.Says i f
abbrev Good (M i) := Has M i 12
set_option hygiene false in
macro_rules | `(tactic| aesop_mat) => `(tactic| (omega))
abbrev Refs (M i) := ∀ c (_ : autoParam (c < 8) _root_.Matroid.eRk_map._auto_1), Good M (BR i c)
variable {M : World} {i j k a b c s m n : ℕ} {u : W} {e x y : ℝ} {f : Loop → ℝ}
def S (M : World) (i : ℕ) (f : Loop → ℝ) := Bx i 0 * av (fun b => f (M.rg (BR i 0) b)) + Bx i 1 * av fun b => f (M.rg (BR i 1) b)
/-- A lower bound on `ell` for the target. -/
def base (M i) := S M i ell - Bsh i / Bk i
abbrev ZZ (M : World) (i b) := Z (M.rg i b) (base M i)
structure Tr (M i b) (u : W) (n e : ℝ) : Prop where
  pos : ∀ a, 0 < ZZ M i b u a
  one : ∀ a, |log (ZZ M i b u a) - (n * Bsh i + S M i fun L => log (ζ L u a))| ≤ e
structure Norm (M i) : Prop where
  has : Has M i 0
  refs : Refs M i
  ok : Bnorm i = 1
namespace Norm
end Norm
end
end Boot
end

section -- Z.B2.Seed
namespace Boot
open Matrix Real Numerics
open scoped Matrix.Norms.Frobenius
noncomputable section
attribute [local irreducible] BR BV Bbox
set_option maxHeartbeats 400000
def Var (M : World) (v : ℕ) := if v = 0 then av fun a => lam (M.ring (wT 1 1) a) ^ 2 else
  max |log (tt (M.rg v false) (Bk v))| |log (tt (M.rg v true) (Bk v))|
def In (M i) := ∀ v < BX, Bbox i (2 * v) ≤ Var M v ∧ Bbox i (2 * v + 1) * Var M v ≤ 1
def Abs (M : World) (i) := (Bs i ≠ 2 ∨ Ba i = Bb i) ∧
  ∀ b, av (z0 (M.rg i b)) ≤ BV i 0 ∧ dv (z0 (M.rg i b)) ≤ BV i 1 ∧ z0 (M.rg i b) false ≤ BV i 2
structure Init (M) : Prop extends Start M Bn0 BI where
  l0 : 0 < BI 7 ∧ 3 * BI 2 ≤ 4 * BI 7 ∧ BI 7 ≤ lam (M.ring (wT 1 1) false) ^ 2
  l1 : 0 < BI 8 ∧ 3 * BI 3 ≤ 4 * BI 8 ∧ BI 8 ≤ lam (M.ring (wT 1 1) true) ^ 2
variable {M : World} {i j m : ℕ} {x0 x1 h0 h1 : ℝ}
structure Ctx (M i) : Prop extends Init M where
  e0 : BI 4 < 1
  box : In M i
  var : BR i 15 < BX
  abs : Abs M (BR i 8)
  refs : i ≠ BA → Refs M i
namespace Ctx
end Ctx
end
end Boot
end

section -- B2.Modes
namespace Boot
open Matrix Finset
open Mir (Loop)
open scoped Matrix.Norms.Frobenius ComplexConjugate
noncomputable section
structure Mode where (z : ℂ) (e : ℕ)
def Mode.pair (x : Mode) : ℕ := if x.z.im = 0 then 1 else 2
def Mode.mul (x : Mode) := x.pair * (x.e / 2 % 2 + 1)
def Mode.wave (x : Mode) (h j : ℕ) := (-1) ^ (h * x.e) * (x.z ^ j).re
structure Modes (d : ℕ) (p : ℕ → ℕ → ℝ) (x : ℕ → Mode) (N : ℕ) : Prop where
  N7 : 7 ≤ N
  first : 0 ≤ (x 0).z.re ∧ (x 0).e % 2 ≤ d
  odd : ∀ k, (x k).e / 2 = min ((x k).e % 2) d
  anti : Antitone fun k => ‖(x k).z‖
  mass : ∑ k ∈ range N, (x k).mul * ‖(x k).z‖ ^ 2 ≤ 1
  eq : ∀ h < 2, ∀ j ≥ 2, ∑ k ∈ range N, (x k).mul * (x k).wave h j = p h j
end
end Boot
end

section -- Z.B2.Turan
namespace Boot
open Finset Real Numerics
noncomputable section
variable {y : ℝ} {a b c d j k n r lo hi N : ℕ} {u v : Mode} {x : ℕ → Mode} {f : ℕ → ℕ} {p : ℕ → ℕ → ℝ}
def Mode.w (u : Mode) := ⌊1024 * ‖u.z‖ ^ 2⌋₊
def Mode.θ (u : Mode) := 1024 * |u.z.arg| / π
def Mode.kind (u : Mode) := u.e % 4 + 4 * (u.pair - 1)
structure Mem (u : Mode) (c : ℕ) : Prop where
  lo : Slo c ≤ u.w
  hi : u.w < Shi c
  a : Sa c ≤ u.θ
  b : u.θ ≤ Sb c
  kind : Skind c = u.kind
namespace Mem
end Mem
namespace Modes
end Modes
end
end Boot
end

section -- B2.Dual
namespace Boot
noncomputable section
namespace World
end World
end
end Boot
end

section -- Z.B2.Steps
namespace Boot
open Matrix Real Numerics
noncomputable section
attribute [local irreducible] BR BV Bbox
structure Piece (M : World) (k : ℕ) : Prop where
  start : ∀ n, Banchor n = 1 → Start M n (BJ n)
  abs : ∀ i < BA, In M i → Abs M i
  good : ∀ i ≤ Sitem k 0, BA ≤ i → In M i → Good M i
  box : In M (Sitem k 0)
namespace Known
end Known
end
end Boot
end

section -- Z.B2.Main
namespace Boot
end Boot
end

section -- Z.T.Code
namespace Tr
open Numerics Mir Finset
set_option maxHeartbeats 200000
structure Checked : Prop where
  cover : ∀ i < 39366, Tcover (i / 9 / 729) (i / 9 % 729) (i % 9) = 1
  even : ∀ i < 3188646, Teven (i / 81 / 81 / 81 / 2) (i / 81 / 81 / 81 % 2) (i / 81 / 81 % 81) (i / 81 % 81) (i % 81) = 1
  side : ∀ i < 531441, Tlocal (i / 9 / 81) (i / 9 % 81) (i % 9) = 1
  meet : ∀ i < 2359296, Tmeet (i / 9 / 512) (i / 9 % 512) (i % 9) = 1
  group : ∀ i < 11337408, Tgroup (i / 24 / 24) (i / 24 % 24) (i % 24) = 1
  block : ∀ i < 157464 * TN, Tblock (i / 24) (i % 24) = 1
  sane : ∀ j < 7, Tsane j = 1
end Tr
end

section -- Z.T.Ring
namespace Tr
open Numerics Mir Finset
set_option maxHeartbeats 200000
scoped notation:max g:max " ⋆ " r:max => TA (24 * r + g)
variable {τ a b c e f g r s : ℕ}
def Row (τ r : ℕ) : Prop := r < 19683 ∧ r / 6561 = τ ∧ Tbad r = 0
structure Good (τ a b c : ℕ) : Prop where
  old : Row τ a
  mid : Row τ b
  new : Row τ c
  tri (f i m l) : f < 2 ∧ i < 6 ∧ l < 6 ∧ i + l = 2 * m ∧ i ≤ l + 2 ∧ l ≤ i + 2 → Tri (Tsite a f i) (Tsite b f m) (Tsite c f l)
structure St (τ s b c : ℕ) : Prop where
  mid : Row τ b
  new : Row τ c
  sym : s % 32 < 24
  blk : s / 32 / 6561 < TN
  rep : (s % 32) ⋆ b = Trep (s / 32 / 6561)
  low : (s % 32) ⋆ c % 6561 = s / 32 % 6561
section
namespace St
end St
end
end Tr
end

section -- Z.T.Job
namespace Tr
open Numerics
lift_lets Tjob J
end Tr
end

section -- Z.T.Pick
namespace Tr
open Numerics Chance Finset
set_option maxHeartbeats 200000
section
end
scoped notation:max "TAB" j:max => Tjob.tab (Tk j) (Tn j) TN (Tp j 4) (Tp j 1) (Tp j 2)
scoped notation:max "CUM" j:max => Tjob.cum (Tn j) TN (J.whole j)
scoped notation "BLK" j:max t:max b:max => 6561 * (TN * (Tn j - 2 - t) + b)
variable {j t τ m o n a b c e i s w x : ℕ} {f : ℕ → ℕ} {d : Draw}
/-- Job `j` passes its own checks. -/
structure Fine (j : ℕ) : Prop extends Checked where
  lt : j < 7
  cum : (CUM j) 65535 = Tp j 5
  room : ∑ i ∈ range (6561 * TN * (Tn j - 1)), J.over j i = 0
namespace Fine
end Fine
end Tr
end

section -- Z.T.Swap
namespace Tr
open Mir Matrix Finset
set_option maxHeartbeats 200000
noncomputable section
variable {μ e : ℝ} {A B C D : Z3 → ℝ} {α : Type} [Fintype α] [DecidableEq α] [AddAction Z3 α] {K L : Matrix α α ℝ} {γ : α → ℝ} {ρ : α → α}
structure Even (ρ : α → α) (K : Matrix α α ℝ) : Prop where
  pos : Pos K
  inv : Mir.Inv K
  rev : ∀ x y, K (ρ y) (ρ x) = K x y
  rr : ρ.Involutive
  ra : ∀ (a : Z3) x, ρ (a +ᵥ x) = a +ᵥ ρ x
namespace Even
end Even
end
end Tr
end

section -- Z.T.Torus
namespace Tr
noncomputable section
namespace Checked
end Checked
end
end Tr
end

section -- Z.T.Bridge
namespace Tr
noncomputable section
namespace Checked
end Checked
end
end Tr
end

section -- T.Bet
namespace Tr
noncomputable section
end
end Tr
end

section -- Z.T.Walk
namespace Tr
noncomputable section
namespace Fine
end Fine
end
end Tr
end

section -- Z.T.Schur
namespace Tr
noncomputable section
namespace Checked
end Checked
end
end Tr
end

section -- Z.T.Main
namespace Tr
end Tr
end

section -- Z.G.Main
end

section -- Z.Lower
end

set_option hygiene false in
macro_rules | `(tactic| cfc_tac) => `(tactic| (uses))
set_option hygiene false in
macro_rules | `(tactic| cfc_cont_tac) => `(tactic| (first | exact abs_nonneg _ | exact norm_nonneg _))
set_option hygiene false in
macro_rules | `(tactic| cfc_zero_tac) => `(tactic| (rfl))
set_option hygiene false in
macro_rules | `(tactic| cat_disch) => `(tactic| (exact List.Subset.refl _))
set_option hygiene false in
macro_rules | `(tactic| aesop_cat) => `(tactic| (simp))
set_option hygiene false in
macro_rules | `(tactic| restrict_tac) => `(tactic| (exact ⟨rfl, rfl⟩))


section -- Prob.Defs
keep_only … (74 numbers) 
/-! Copies of the definitions in Prob/src.py: `Numerics.Pgauss = Prob.gaussN`, `Numerics.Pvar = Prob.var`, ... by `rfl`. -/
namespace Prob
open Chance
noncomputable def gaussN (d : Draw) (q : ℕ) : ℕ :=
  let r : ℕ := randint d q 9223372036854775808
  66432 + 256 * (r % 512 + r / 512 % 512 + r / 262144 % 512 + r / 134217728 % 512 + r / 68719476736 % 512
    + r / 35184372088832 % 512 + r / 18014398509481984 % 512)
/-- Nearly normal, with mean 0 and variance `var`. -/
noncomputable def gauss (d : Draw) (q : ℕ) : ℝ := (gaussN d q : ℝ) - 524288
noncomputable def var : ℝ := 10021552128
noncomputable def lap (x : ℝ) : ℝ := √x + 1 / 3000 + 2 * Real.exp (-(720000 * x))
theorem var_pos : 0 < var := by norm_num [var]
end Prob
end

section -- Prob.Cheap
keep_only … (33 numbers) 
/-! Import this instead of Mathlib. Otherwise `smul_eq_zero` or Jensen over ℝ or ℂ finds its instances through étale algebras and
Dedekind domains, which the kernels take minutes to replay. See ./tools/deps.py. -/
instance (priority := 3000) Cheap.noetherian (R : Type*) [Semiring R] [IsPrincipalIdealRing R] : IsNoetherian R R :=
  PrincipalIdealRing.isNoetherianRing
end

section -- Prob.Uses
keep_only … (228 numbers) 
/-! Which random numbers a function of a draw reads, and the tactic `uses`. See docs/PROB.md. -/
namespace Prob
open Chance
variable {α β ι : Type*} {N P N' P' : ℕ → Prop}
theorem Uses.simple {f : Draw → α} (h : Uses N P f) : Simple f := h.mono (by simp) (by simp)
namespace Tac
open Lean Meta Elab Tactic
end Tac
end Prob
end

section -- Prob.Basic
keep_only … (351 numbers) 
/-! Expectations, probabilities and independence. Side conditions are proved by `uses`. -/
namespace Prob
open Chance MeasureTheory ProbabilityTheory Finset
/-- The mean of `f (randint d j n)`. Note that `randint d j 0 = 0`. -/
noncomputable def avg (n : ℕ) (f : ℕ → ℝ) : ℝ := (∑ k ∈ range (max n 1), f k) / (max n 1 : ℕ)
variable {α ι : Type*} {N P : ℕ → Prop} {f g : Draw → ℝ} {p q : Draw → Prop} {X : Draw → α}
@[reducible] def seen (S : Set (List ℕ × ℕ)) : MeasurableSpace Draw :=
  ⨆ k ∈ S, MeasurableSpace.comap (fun d : Draw => d k) inferInstance
theorem Uses.seen (h : Uses N P p) : MeasurableSet[seen (coords N P)] {d | p d} := by
  obtain ⟨Q, g, hQ, rfl⟩ := h.factor
  --> Q : Finset ((List ℕ × ℕ) × ℕ);  g : (↥Q → ℕ) → Prop;  hQ : ∀ q ∈ Q, q.1 ∈ coords N P
  --> h : Uses N P (g ∘ fun d q => ask d ↑q)  ⊢ MeasurableSet {d | (g ∘ fun d q => ask d ↑q) d}
  have (n : ℕ) : Measurable fun u : unitInterval => ⌊n * (u : ℝ)⌋₊ % n :=
    (measurable_from_nat (f := … (left out)
  refine @measurable_pi_lambda _ _ _ (Prob.seen _) _ (fun d (q : Q) => ask d q) (fun q => ?_) {x | g x} .of_discrete
  --> q : ↥Q  ⊢ Measurable fun c => ask c ↑q
  exact (this q.1.2).comp (f := fun d : Draw => d q.1.1) (.of_comap_le (le_iSup₂_of_le q.1.1 (hQ q q.2) le_rfl))
theorem Uses.measurableSet (h : Uses N P p) : MeasurableSet {d | p d} :=
  (iSup₂_le fun k _ => (measurable_pi_apply k).comap_le : Prob.seen _ ≤ MeasurableSpace.pi) _ h.seen
theorem Uses.measurable [MeasurableSpace α] (h : Uses N P X) : Measurable X := fun s _ => (h.map (· ∈ s)).measurableSet
theorem Uses.integrable [NormedAddCommGroup α] (h : Uses N P X) : Integrable X law :=
  SimpleFunc.integrable_of_isFiniteMeasure ⟨X, fun a => (h.map (· = a)).measurableSet, h.finite⟩
theorem Uses.finset (h : Uses N P X) : ∃ s : Finset α, ∀ d, X d ∈ s := ⟨h.finite.toFinset, by simp⟩
theorem Ex_congr (h : ∀ d, f d = g d) : Ex f = Ex g := congrArg Ex (funext h)
@[simp] theorem Ex_const (c : ℝ) : Ex (fun _ => c) = c := by simp [Ex]
theorem Ex_const_mul (c : ℝ) : Ex (fun d => c * f d) = c * Ex f := integral_const_mul c f
theorem Ex_mul_const (c : ℝ) : Ex (fun d => f d * c) = Ex f * c := integral_mul_const c f
theorem Ex_div (c : ℝ) : Ex (fun d => f d / c) = Ex f / c := integral_div c f
theorem Ex_add (hf : autoParam (Simple f) _root_.cfc_id._auto_1) (hg : autoParam (Simple g) _root_.cfc_id._auto_1) : Ex (fun d => f d + g d) = Ex f + Ex g :=
  integral_add hf.integrable hg.integrable
theorem Ex_sub (hf : autoParam (Simple f) _root_.cfc_id._auto_1) (hg : autoParam (Simple g) _root_.cfc_id._auto_1) : Ex (fun d => f d - g d) = Ex f - Ex g :=
  integral_sub hf.integrable hg.integrable
theorem Ex_sum {s : Finset ι} {f : ι → Draw → ℝ} (hf : autoParam (∀ i ∈ s, Simple (f i)) _root_.cfc_id._auto_1) :
    Ex (fun d => ∑ i ∈ s, f i d) = ∑ i ∈ s, Ex (f i) :=
  integral_finsetSum s fun i hi => (hf i hi).integrable
theorem Ex_nonneg (h : ∀ d, 0 ≤ f d) : 0 ≤ Ex f := integral_nonneg h
theorem Ex_mono (h : ∀ d, f d ≤ g d) (hf : autoParam (Simple f) _root_.cfc_id._auto_1) (hg : autoParam (Simple g) _root_.cfc_id._auto_1) : Ex f ≤ Ex g :=
  integral_mono hf.integrable hg.integrable h
theorem Ex_le {c : ℝ} (h : ∀ d, f d ≤ c) (hf : autoParam (Simple f) _root_.cfc_id._auto_1) : Ex f ≤ c := (Ex_mono h).trans_eq (Ex_const c)
theorem le_Ex {c : ℝ} (h : ∀ d, c ≤ f d) (hf : autoParam (Simple f) _root_.cfc_id._auto_1) : c ≤ Ex f := (Ex_const c).ge.trans (Ex_mono h)
theorem Pr_congr (h : ∀ d, p d ↔ q d) : Pr p = Pr q := congrArg Pr (funext fun d => propext (h d))
theorem Pr_le_one : Pr p ≤ 1 := measureReal_le_one
@[simp] theorem Pr_true : Pr (fun _ => True) = 1 := by simp [Pr]
@[simp] theorem Pr_false : Pr (fun _ => False) = 0 := by simp [Pr]
theorem Pr_or_le : Pr (fun d => p d ∨ q d) ≤ Pr p + Pr q := measureReal_union_le _ _
theorem Ex_ite {_ : DecidablePred p} (c : ℝ) (h : autoParam (Simple p) _root_.cfc_id._auto_1) : Ex (fun d => if p d then c else 0) = Pr p * c := by
  refine Eq.trans (Ex_congr fun d => ?_) (integral_indicator_const c h.measurableSet)
  --> d : Draw  ⊢ (if p d then c else 0) = {d | p d}.indicator (fun x => c) d
  simp [Set.indicator_apply]
theorem markov {c : ℝ} (h0 : ∀ d, 0 ≤ f d) (h : ∀ d, p d → c ≤ f d) (hf : autoParam (Simple f) _root_.cfc_id._auto_1) : c * Pr p ≤ Ex f := by
  rcases le_total c 0 with hc | hc
  --> hc : c ≤ 0
  · exact (mul_nonpos_of_nonpos_of_nonneg hc Pr_nonneg).trans (Ex_nonneg h0)
  --> hc : 0 ≤ c
  · exact (mul_le_mul_of_nonneg_left (Pr_mono h) hc).trans (mul_meas_ge_le_integral_of_nonneg (.of_forall h0) hf.integrable c)
theorem Ex_eq_sum (X : Draw → α) (F : α → ℝ) (s : Finset α) (hs : ∀ d, F (X d) ≠ 0 → X d ∈ s) (hX : autoParam (Simple X) _root_.cfc_id._auto_1) :
    Ex (fun d => F (X d)) = ∑ a ∈ s, Pr (X · = a) * F a := by
  classical
  rw [← sum_congr rfl fun a _ => Ex_ite (p := (X · = a)) (F a) (hX.map (· = a)), ← Ex_sum]
  --> ⊢ (Ex fun d => F (X d)) = Ex fun d => ∑ i ∈ s, if X d = i then F i else 0
  refine Ex_congr fun d => ?_
  --> d : Draw  ⊢ F (X d) = ∑ i ∈ s, if X d = i then F i else 0
  rw [sum_ite_eq]
  --> ⊢ F (X d) = if X d ∈ s then F (X d) else 0
  grind
theorem Pr_and_of (hp : Uses N P p) (hq : Uses (¬N ·) (¬P ·) q) : Pr (fun d => p d ∧ q d) = Pr p * Pr q := by
  have := indep_iSup_of_disjoint (fun k => (measurable_pi_apply k).comap_le)
    (iIndepFun_infinitePi (P := … (left out)
    (S := coords N P) (T := coords (¬N ·) (¬P ·)) (Set.disjoint_left.2 (by rintro ⟨_ | _, _⟩ h h' <;> exact h' h))
  exact (congrArg ENNReal.toReal ((Indep_iff ..).1 this _ _ hp.seen hq.seen)).trans ENNReal.toReal_mul
keep_only … (114 numbers)  in
/-- Two arguments that read disjoint numbers and parts may be drawn separately. -/
theorem Ex_split (N P : ℕ → Prop) (F : Draw → Draw → ℝ) (hF : autoParam (Uses N P fun d e => F d e) _root_.cfc_id._auto_1)
    (h : autoParam (∀ d, Uses (¬N ·) (¬P ·) (F d)) _root_.cfc_id._auto_1) : Ex (fun d => F d d) = Ex fun d => Ex (F d) := by
  classical
  let s := hF.finite.toFinset
  have hs (d) : F d ∈ s := by simp [s]
  replace h (a) (ha : a ∈ s) : Uses (¬N ·) (¬P ·) a := by
    obtain ⟨d, rfl⟩ := hF.finite.mem_toFinset.1 ha
    --> d : Draw;  ha : (fun d e => F d e) d ∈ s
    --> ⊢ Uses (fun x => ¬N x) (fun x => ¬P x) ((fun d e => F d e) d)
    exact h d
  have hp (a) : Uses N P (F · = a) := hF.map (· = a)
  trans Ex fun d => ∑ a ∈ s, if F d = a then a d else 0
  --> ⊢ (Ex fun d => F d d) = Ex fun d => ∑ a ∈ s, if F d = a then a d else 0
  · simp [hs]
  --> ⊢ (Ex fun d => ∑ a ∈ s, if F d = a then a d else 0) = Ex fun d => Ex (F d)
  rw [Ex_sum, Ex_eq_sum F Ex s (fun d _ => hs d) hF.simple]
  --> ⊢ (∑ i ∈ s, Ex fun d => if F d = i then i d else 0) = ∑ a ∈ s, (Pr fun x => F x = a) * Ex a
  refine sum_congr rfl fun a ha => ?_
  --> a : Draw → ℝ;  ha : a ∈ s  ⊢ (Ex fun d => if F d = a then a d else 0) = (Pr fun x => F x = a) * Ex a
  specialize h a ha
  --> h : Uses (fun x => ¬N x) (fun x => ¬P x) a
  obtain ⟨t, ht⟩ := h.finset
  --> t : Finset ℝ;  ht : ∀ (d : Draw), a d ∈ t
  rw [Ex_eq_sum a (·) t fun d _ => ht d, Ex_eq_sum (fun d => if F d = a then a d else 0) (·) t (by grind), mul_sum]
  --> ⊢ ∑ a_1 ∈ t, (Pr fun x => (if F x = a then a x else 0) = a_1) * a_1 = ∑ i ∈ t, (Pr fun x => F x = a) * ((Pr fun x => a x = i) * i)
  refine sum_congr rfl fun b _ => ?_
  --> b : ℝ;  x✝ : b ∈ t
  --> ⊢ (Pr fun x => (if F x = a then a x else 0) = b) * b = (Pr fun x => F x = a) * ((Pr fun x => a x = b) * b)
  rw [← mul_assoc, ← Pr_and_of (hp a) (h.map (· = b)), mul_eq_mul_right_iff, or_iff_not_imp_right]
  --> ⊢ ¬b = 0 → (Pr fun x => (if F x = a then a x else 0) = b) = Pr fun d => F d = a ∧ a d = b
  exact fun hb => Pr_congr (by grind)
theorem Ex_mul (N P : ℕ → Prop) (hf : autoParam (Uses N P f) _root_.cfc_id._auto_1) (hg : autoParam (Uses (¬N ·) (¬P ·) g) _root_.cfc_id._auto_1) :
    Ex (fun d => f d * g d) = Ex f * Ex g := by
  simp only [Ex_split N P fun d e => f d * g e, Ex_const_mul, Ex_mul_const]
theorem Pr_and (N P : ℕ → Prop) (hp : autoParam (Uses N P p) _root_.cfc_id._auto_1) (hq : autoParam (Uses (¬N ·) (¬P ·) q) _root_.cfc_id._auto_1) :
    Pr (fun d => p d ∧ q d) = Pr p * Pr q := Pr_and_of hp hq
theorem Ex_part (i : ℕ) (f : Draw → ℝ) (hf : autoParam (Simple f) _root_.cfc_id._auto_1) : Ex (fun d => f (part d i)) = Ex f := by
  … (left out)
theorem Pr_part_le (i : ℕ) (p : Draw → Prop) : Pr (fun d => p (part d i)) ≤ Pr p :=
  ENNReal.toReal_mono (measure_ne_top _ _) ((law_part i).measure_preimage_le {d | p d})
theorem randint_lt_max (d : Draw) (j n : ℕ) : randint d j n < max n 1 := ask_lt d (([], j), n)
theorem Ex_randint (j n : ℕ) (f : ℕ → ℝ) : Ex (fun d => f (randint d j n)) = avg n f := by
  rcases n with _ | n
  --> ⊢ (Ex fun d => f (randint d j 0)) = avg 0 f
  · simp [randint, avg]
  --> ⊢ (Ex fun d => f (randint d j (n + 1))) = avg (n + 1) f
  rw [Ex_eq_sum (randint · j _) f _ fun d _ => mem_range.2 (randint_lt_max ..), avg, sum_div, max_eq_left (by omega)]
  --> ⊢ ∑ a ∈ range (n + 1), (Pr fun x => randint x j (n + 1) = a) * f a = ∑ i ∈ range (n + 1), f i / ↑(n + 1)
  exact sum_congr rfl fun k hk => by rw [Pr, law_randint j (mem_range.1 hk), one_div_mul_eq_div]
theorem Ex_head_part (i : ℕ) (F : Draw → Draw → ℝ) (hF : autoParam (Simple fun e d => F e d) _root_.cfc_id._auto_1)
    (h : autoParam (∀ e, Uses (fun _ => True) (· ≠ i) (F e)) _root_.cfc_id._auto_1) : Ex (fun d => F (part d i) d) = Ex fun e => Ex (F e) :=
  (Ex_split (fun _ => False) (· = i) (fun d => F (part d i)) (uses_part _ _ i F rfl hF) fun _ => by simpa using h _).trans
    (Ex_part i _ (hF.map Ex))
theorem Ex_head_randint (j n : ℕ) (F : ℕ → Draw → ℝ) (h : autoParam (∀ k, Uses (· ≠ j) (fun _ => True) (F k)) _root_.cfc_id._auto_1) :
    Ex (fun d => F (randint d j n) d) = avg n fun k => Ex (F k) :=
  (Ex_split (· = j) (fun _ => False) (fun d => F (randint d j n)) ((uses_randint (· = j) _ j n rfl).map F)
    fun _ => by simpa using h _).trans (Ex_randint j n fun k => Ex (F k))
theorem Ex_tail_part (i : ℕ) (F : Draw → Draw → ℝ) (hF : autoParam (Uses (fun _ => True) (· ≠ i) fun d e => F d e) _root_.cfc_id._auto_1)
    (h : autoParam (∀ d, Simple (F d)) _root_.cfc_id._auto_1) : Ex (fun d => F d (part d i)) = Ex fun d => Ex (F d) :=
  (Ex_split _ _ (fun d e => F d (part e i)) (hF.map fun a e => a (part e i))).trans (Ex_congr fun d => Ex_part i _ (h d))
theorem avg_congr {n : ℕ} {f g : ℕ → ℝ} (h : ∀ k < max n 1, f k = g k) : avg n f = avg n g := by
  rw [avg, avg, sum_congr rfl fun k hk => h k (mem_range.1 hk)]
theorem Ex_tail_randint (j : ℕ) (n : Draw → ℕ) (F : Draw → ℕ → ℝ) (hn : autoParam (Uses (· ≠ j) (fun _ => True) n) _root_.cfc_id._auto_1)
    (hF : autoParam (∀ k, Uses (· ≠ j) (fun _ => True) (F · k)) _root_.cfc_id._auto_1) :
    Ex (fun d => F d (randint d j (n d))) = Ex fun d => avg (n d) (F d) := by
  have e (d e) : F d (randint e j (n d)) = ∑ k ∈ range (max (n d) 1), if randint e j (n d) = k then F d k else 0 := by
    rw [sum_ite_eq, if_pos (mem_range.2 (randint_lt_max ..))]
  rw [Ex_split (· ≠ j) (fun _ => True) (fun d e => F d (randint e j (n d))) (by simp only [e]; /-> ⊢ Uses (fun x => x ≠ j) (fun x => True) fun d e => ∑ k ∈ range (max (n d) 1), if randint e j (n d) = k then F d k else 0 -/ uses)]
  --> ⊢ (Ex fun d => Ex fun e => F d (randint e j (n d))) = Ex fun d => avg (n d) (F d)
  simp only [Ex_randint]
/-- Factor `t` reads the numbers `j` with `tN j = t` and the parts `i` with `tP i = t`. -/
theorem Ex_prod (tN tP : ℕ → ℕ) (s : Finset ℕ) (f : ℕ → Draw → ℝ)
    (hf : autoParam (∀ t ∈ s, Uses (tN · = t) (tP · = t) (f t)) _root_.cfc_id._auto_1) : Ex (fun d => ∏ t ∈ s, f t d) = ∏ t ∈ s, Ex (f t) := by
  induction s using Finset.induction with
  --> hf : ∀ t ∈ ∅, Uses (fun x => tN x = t) (fun x => tP x = t) (f t)
  --> ⊢ (Ex fun d => ∏ t ∈ ∅, f t d) = ∏ t ∈ ∅, Ex (f t)
  | empty => simp
  | insert t s ht ih =>
    --> t : ℕ;  ht : t ∉ s
    --> ih : (∀ t ∈ s, Uses (fun x => tN x = t) (fun x => tP x = t) (f t)) → (Ex fun d => ∏ t ∈ s, f t d) = ∏ t ∈ s, Ex (f t)
    --> hf : ∀ t_1 ∈ insert t s, Uses (fun x => tN x = t_1) (fun x => tP x = t_1) (f t_1)
    --> ⊢ (Ex fun d => ∏ t ∈ insert t s, f t d) = ∏ t ∈ insert t s, Ex (f t)
    obtain ⟨h, hs⟩ := (forall_mem_insert ..).1 hf
    --> h : Uses (fun x => tN x = t) (fun x => tP x = t) (f t)
    --> hs : ∀ x ∈ s, Uses (fun x_1 => tN x_1 = x) (fun x_1 => tP x_1 = x) (f x)
    simp only [prod_insert ht]
    --> ⊢ (Ex fun d => f t d * ∏ t ∈ s, f t d) = Ex (f t) * ∏ t ∈ s, Ex (f t)
    rw [Ex_mul _ _ h (by uses <;> grind), ih hs]
theorem Ex_prod_part (s : Finset ℕ) (f : ℕ → Draw → ℝ) (hf : autoParam (∀ i ∈ s, Simple (f i)) _root_.cfc_id._auto_1) :
    Ex (fun d => ∏ i ∈ s, f i (part d i)) = ∏ i ∈ s, Ex (f i) :=
  (Ex_prod (·) (·) s fun i d => f i (part d i)).trans (prod_congr rfl fun i hi => Ex_part i _ (hf i hi))
end Prob
end

section -- Prob.Bell
keep_only … (388 numbers) 
/-! Gaussian integrals without calculus. Mathlib's versions take the kernels minutes to replay. -/
namespace Prob
open MeasureTheory
open Real (exp cos sin sinh)
keep_only … (180 numbers)  in
theorem doubling (D : ℝ → ℝ) {a : ℝ} (ha : 0 ≤ a) (h2 : ∀ a, 0 ≤ a → D (2 * a) ≤ 2 * D a)
    (h1 : ∀ a, 0 ≤ a → |exp a - 1 - a| ≤ a ^ 2 → |exp (-a) - 1 - -a| ≤ (-a) ^ 2 → D a ≤ 2 * a ^ 2) : D a ≤ 0 := by
  have e (k : ℕ) : D a ≤ 2 ^ k * D (a / 2 ^ k) := by
    induction k with
    --> ⊢ D a ≤ 2 ^ 0 * D (a / 2 ^ 0)
    | zero => simp
    --> ih : D a ≤ 2 ^ k * D (a / 2 ^ k)  ⊢ D a ≤ 2 ^ (k + 1) * D (a / 2 ^ (k + 1))
    | succ k ih => grw [ih, show a / 2 ^ k = 2 * (a / 2 ^ (k + 1)) by field, h2 _ (by positivity), pow_succ, mul_assoc]
  refine le_of_forall_gt fun ε hε => ?_
  --> ε : ℝ;  hε : 0 < ε  ⊢ D a < ε
  obtain ⟨k, hk⟩ := pow_unbounded_of_one_lt (max a (2 * a ^ 2 / ε)) one_lt_two
  --> k : ℕ;  hk : max a (2 * a ^ 2 / ε) < 2 ^ k
  rw [max_lt_iff, div_lt_comm₀ hε (by positivity), ← div_lt_one (by positivity)] at hk
  --> hk : a / 2 ^ k < 1 ∧ 2 * a ^ 2 / 2 ^ k < ε
  have := (abs_of_nonneg (by positivity)).trans_le hk.1.le
  --> this : |a / 2 ^ k| ≤ 1
  grw [e k, h1 _ (by positivity) (Real.abs_exp_sub_one_sub_id_le this) (Real.abs_exp_sub_one_sub_id_le (by rwa [abs_neg]))]
  --> ⊢ 2 ^ k * (2 * (a / 2 ^ k) ^ 2) < ε
  exact lt_of_eq_of_lt (by field) hk.2
keep_only … (116 numbers)  in
theorem le_sinh {a : ℝ} (ha : 0 ≤ a) : a ≤ sinh a := by
  refine sub_nonpos.1 (doubling (fun a => a - sinh a) ha (fun a ha => ?_) fun a _ h h' => ?_)
  --> ha✝ : 0 ≤ a✝  ⊢ 2 * a - sinh (2 * a) ≤ 2 * (a - sinh a)
  · have : 0 ≤ sinh a := by rw [Real.sinh_eq]; /-> ⊢ 0 ≤ (exp a - exp (-a)) / 2 -/ linarith [Real.exp_le_exp.2 (neg_le_self ha)]
    linarith [Real.sinh_two_mul a, le_mul_of_one_le_right this (b := Real.cosh a)
      (by linarith [Real.cosh_eq a, Real.add_one_le_exp a, Real.add_one_le_exp (-a)])]
  --> ha : 0 ≤ a✝;  h : |exp a - 1 - a| ≤ a ^ 2;  h' : |exp (-a) - 1 - -a| ≤ (-a) ^ 2
  --> ⊢ a - sinh a ≤ 2 * a ^ 2
  · linarith [Real.sinh_eq a, abs_le.1 h, abs_le.1 h']
keep_only … (113 numbers)  in
theorem le_sin {u : ℝ} (h0 : 0 ≤ u) (h1 : u ≤ 1) : u - u ^ 3 / 4 ≤ sin u := by
  have := (abs_le.1 (Real.sin_bound ((abs_of_nonneg h0).trans_le h1))).1
  --> this : -(|u| ^ 5 / 100) ≤ sin u - (u - u ^ 3 / 6)
  rw [abs_of_nonneg h0] at this
  --> this : -(u ^ 5 / 100) ≤ sin u - (u - u ^ 3 / 6)
  linarith [pow_le_pow_of_le_one h0 h1 (show 3 ≤ 5 by decide), pow_nonneg h0 3]
keep_only … (114 numbers)  in
theorem le_cos (y : ℝ) : 2 - (exp y + exp (-y)) / 2 ≤ cos y := by
  wlog h : 0 ≤ y / 2
  --> this : ∀ (y : ℝ), 0 ≤ y / 2 → 2 - (exp y + exp (-y)) / 2 ≤ cos y;  h : ¬0 ≤ y / 2
  · simpa only [neg_neg, add_comm, Real.cos_neg] using this (-y) (by linarith)
  --> h : 0 ≤ y / 2
  have := Real.cosh_two_mul (y / 2)
  --> this : Real.cosh (2 * (y / 2)) = Real.cosh (y / 2) ^ 2 + sinh (y / 2) ^ 2
  rw [Real.cosh_sq, mul_div_cancel₀ _ two_ne_zero, Real.cosh_eq] at this
  --> this : (exp y + exp (-y)) / 2 = sinh (y / 2) ^ 2 + 1 + sinh (y / 2) ^ 2
  linarith [pow_le_pow_left₀ h (le_sinh h) 2, Real.one_sub_sq_div_two_le_cos (x := y)]
namespace Gauss
noncomputable def w (z : ℝ) : ℝ := exp (-z ^ 2 / 2)
noncomputable def Z : ℝ := ∫ z, w z
keep_only … (220 numbers)  in
theorem integrable_w : Integrable w := by
  rw [← integrableOn_univ, ← iUnion_Icc_intCast]
  --> ⊢ IntegrableOn w (⋃ n, Set.Icc (↑n) (↑n + 1)) volume
  have s : Summable fun n : ℤ => exp (-|(n : ℝ)|) := by
    apply Summable.of_nat_of_neg <;> simpa using Real.summable_exp_neg_nat
  refine integrableOn_iUnion_of_summable_integral_norm (fun _ => Continuous.integrableOn_Icc (by unfold w; /-> x✝ : ℤ  ⊢ Continuous fun z => exp (-z ^ 2 / 2) -/ fun_prop))
    ((s.mul_left (exp 2)).of_norm_bounded fun n => ?_)
  --> n : ℤ  ⊢ ‖∫ (x : ℝ) in Set.Icc (↑n) (↑n + 1), ‖w x‖‖ ≤ exp 2 * exp (-|↑n|)
  refine (norm_setIntegral_le_of_norm_le_const (C := exp (2 + -|(n : ℝ)|)) measure_Icc_lt_top fun z ⟨h, h'⟩ => ?_).trans_eq
    (by simp [Real.exp_add])
  --> z : ℝ;  x✝ : z ∈ Set.Icc (↑n) (↑n + 1);  h : ↑n ≤ z;  h' : z ≤ ↑n + 1  ⊢ ‖‖w z‖‖ ≤ exp (2 + -|↑n|)
  rw [w, norm_norm, Real.norm_of_nonneg (Real.exp_nonneg _), Real.exp_le_exp]
  --> ⊢ -z ^ 2 / 2 ≤ 2 + -|↑n|
  cases abs_choice (n : ℝ) <;> linarith [sq_nonneg (z - 1), sq_nonneg (z + 1)]
theorem Z_pos : 0 < Z := integral_exp_pos integrable_w
/-- `m` is the mean of `f` at a standard normal variable. -/
def Mean (f : ℝ → ℝ) (m : ℝ) : Prop := Integrable (fun z => w z * f z) ∧ ∫ z, w z * f z = Z * m
variable {f g : ℝ → ℝ} {a b : ℝ}
theorem mean_const (c : ℝ) : Mean (fun _ => c) c := ⟨integrable_w.mul_const c, integral_mul_const ..⟩
theorem Mean.add (h : Mean f a) (h' : Mean g b) : Mean (fun z => f z + g z) (a + b) := by
  simp only [Mean, mul_add, integral_add h.1 h'.1, h.1.fun_add h'.1, h.2, h'.2, and_self]
theorem Mean.mul (h : Mean f a) (c : ℝ) : Mean (fun z => f z * c) (a * c) := by
  simp only [Mean, ← mul_assoc, integral_mul_const, h.1.mul_const c, h.2, and_self]
theorem Mean.le (h : Mean f a) (h' : Mean g b) (le : ∀ z, f z ≤ g z) : a ≤ b := by
  rw [← mul_le_mul_iff_right₀ Z_pos, ← h.2, ← h'.2]
  --> ⊢ ∫ (z : ℝ), w z * f z ≤ ∫ (z : ℝ), w z * g z
  exact integral_mono h.1 h'.1 fun z => mul_le_mul_of_nonneg_left (le z) (Real.exp_nonneg _)
theorem mean_sum {f : ℝ → ℝ → ℝ} (s : Finset ℝ) (h : ∀ y, Mean (f y) (g y)) : Mean (fun z => ∑ y ∈ s, f y z) (∑ y ∈ s, g y) := by
  induction s using Finset.cons_induction with
  --> ⊢ Mean (fun z => ∑ y ∈ ∅, f y z) (∑ y ∈ ∅, g y)
  | empty => exact mean_const 0
  --> y : ℝ;  h✝ : y ∉ s;  ih : Mean (fun z => ∑ y ∈ s, f y z) (∑ y ∈ s, g y)
  --> ⊢ Mean (fun z => ∑ y ∈ Finset.cons y s h✝, f y z) (∑ y ∈ Finset.cons y s h✝, g y)
  | cons y s _ ih => simpa only [Finset.sum_cons] using (h y).add ih
theorem scale (f : ℝ → ℝ) (h : 0 < a) : ∫ z, f (a * z) = (∫ z, f z) / a := by
  rw [← (measurableEmbedding_mulLeft₀ h.ne').integral_map, Real.map_volume_mul_left h.ne', integral_smul_measure,
    ENNReal.toReal_ofReal (abs_nonneg _), abs_of_pos (inv_pos.2 h), smul_eq_mul, inv_mul_eq_div]
keep_only … (126 numbers)  in
theorem mean_exp {x : ℝ} (hx : 0 < x) (t c : ℝ) (f : ℝ → ℝ) (h : ∀ z, -z ^ 2 / 2 + f z = -(x⁻¹ * (z + t) ^ 2) / 2 + c) :
    Mean (fun z => exp (f z)) (√x * exp c) := by
  suffices e : _ from ⟨.of_integral_ne_zero (ne_of_eq_of_ne e (mul_pos Z_pos (by positivity)).ne'), e⟩
  --> ⊢ ∫ (a : ℝ), w a * (fun z => exp (f z)) a = Z * (√x * exp c)
  have e (z) : w z * exp (f z) = w ((√x)⁻¹ * (z + t)) * exp c := by
    simp only [w, ← Real.exp_add, h, mul_pow, inv_pow, Real.sq_sqrt hx.le]
  simp only [e]
  --> ⊢ ∫ (a : ℝ), w ((√x)⁻¹ * (a + t)) * exp c = Z * (√x * exp c)
  rw [integral_mul_const, integral_add_right_eq_self fun z => w ((√x)⁻¹ * z), scale w (by positivity), div_inv_eq_mul, Z, mul_assoc]
theorem mean_lin (t : ℝ) : Mean (fun z => exp (t * z)) (exp (t ^ 2 / 2)) := by
  simpa using mean_exp one_pos (-t) (t ^ 2 / 2) (t * ·) fun z => by ring
noncomputable def φ (f : ℝ → ℝ) (Y : ℝ) : ℝ := (∫ z, w z * f (Y * z)) / Z
theorem mean_φ (hf : Continuous f) (h : ∀ z, |f z| ≤ 1) (Y : ℝ) : Mean (fun z => f (Y * z)) (φ f Y) :=
  ⟨integrable_w.mul_bdd (hf.comp (continuous_const_mul Y)).aestronglyMeasurable (.of_forall fun _ => h _),
    (mul_div_cancel₀ _ Z_pos.ne').symm⟩
theorem mean_cos (Y : ℝ) : Mean (fun z => cos (Y * z)) (φ cos Y) := mean_φ Real.continuous_cos Real.abs_cos_le_one Y
keep_only … (229 numbers)  in
theorem stable (Y : ℝ) : φ cos Y ^ 2 ≤ φ cos (√2 * Y) := by
  have lin (a b) := (((mean_cos Y).mul a).add ((mean_φ Real.continuous_sin Real.abs_sin_le_one Y).mul b)).2
  --> lin : ∀ (a b : ℝ), ∫ (z : ℝ), w z * (fun z => cos (Y * z) * a + sin (Y * z) * b) z = Z * (φ cos Y * a + φ sin Y * b)
  have i : Integrable (fun p : ℝ × ℝ => w p.1 * w (p.1 + p.2) * cos (Y * p.2)) (volume.prod volume) :=
    ((measurePreserving_prod_add ..).integrable_comp_of_integrable (integrable_w.mul_prod integrable_w)).mul_bdd
      (Continuous.aestronglyMeasurable (by fun_prop)) (.of_forall fun _ => Real.abs_cos_le_one _)
  have e := integral_integral_swap (f := fun z v => w z * w (z + v) * cos (Y * v)) i
  --> e : ∫ (x : ℝ), ∫ (y : ℝ), w x * w (x + y) * cos (Y * y) ∂volume ∂volume = ∫ (y : ℝ), ∫ (x : ℝ), w x * w (x + y) * cos (Y * y) ∂volume ∂volume
  have e1 (z) : ∫ v, w z * w (z + v) * cos (Y * v) = w z * (cos (Y * z) * (Z * φ cos Y) + sin (Y * z) * (Z * φ sin Y)) := by
    refine .trans ?_ ((lin (w z * cos (Y * z)) (w z * sin (Y * z))).trans (by ring))
    --> ⊢ … = ∫ (z_1 : ℝ), w z_1 * (fun z_2 => cos (Y * z_2) * (w z * cos (Y * z)) + sin (Y * z_2) * (w z * sin (Y * z))) z_1
    rw [← integral_sub_right_eq_self _ z]
    --> ⊢ ∫ (x : ℝ), w z * w (z + (x - z)) * cos (Y * (x - z)) ∂volume = …
    exact congrArg _ (funext fun v => by rw [add_sub_cancel, mul_sub, Real.cos_sub]; /-> v : ℝ  ⊢ w z * w v * (cos (Y * v) * cos (Y * z) + sin (Y * v) * sin (Y * z)) = w v * (fun z_1 => cos (Y * z_1) * (w z * cos (Y * z)) + sin (Y * z_1) * (w z * sin (Y * z))) v -/ ring)
  have e2 (v) : ∫ z, w z * w (z + v) = Z * (√2⁻¹ * w (v / √2)) :=
    (mean_exp (by norm_num) (v / 2) _ _ fun z => by rw [div_pow, Real.sq_sqrt two_pos.le]; ring).2
  have pos : 0 < √2 := by positivity
  have e3 := scale (fun v => w (v / √2) * cos (Y * v)) pos
  --> e3 : ∫ (z : ℝ), w (√2 * z / √2) * cos (Y * (√2 * z)) = (∫ (z : ℝ), w (z / √2) * cos (Y * z)) / √2
  simp only [mul_div_cancel_left₀ _ pos.ne', ← mul_assoc, mul_comm Y √2, (mean_cos _).2, eq_div_iff pos.ne'] at e3
  --> e3 : Z * φ cos (√2 * Y) * √2 = ∫ (z : ℝ), w (z / √2) * cos (Y * z)
  simp only [e1, lin, integral_mul_const, e2] at e
  --> e : Z * (φ cos Y * (Z * φ cos Y) + φ sin Y * (Z * φ sin Y)) = ∫ (y : ℝ), Z * (√2⁻¹ * w (y / √2)) * cos (Y * y) ∂volume
  simp only [mul_assoc, integral_const_mul, ← e3, Real.sqrt_inv] at e
  --> e : Z * (φ cos Y * (Z * φ cos Y) + φ sin Y * (Z * φ sin Y)) = Z * ((√2)⁻¹ * (Z * (φ cos (√2 * Y) * √2)))
  have := Z_pos
  --> this : 0 < Z
  field_simp at e
  --> e : φ cos Y ^ 2 + φ sin Y ^ 2 = φ cos (√2 * Y)
  rw [← e]
  --> ⊢ φ cos Y ^ 2 ≤ φ cos Y ^ 2 + φ sin Y ^ 2
  exact le_add_of_nonneg_right (sq_nonneg _)
keep_only … (181 numbers)  in
theorem w_le_φ (Y : ℝ) : w Y ≤ φ cos Y := by
  wlog h : 0 ≤ Y
  --> this : ∀ (Y : ℝ), 0 ≤ Y → w Y ≤ φ cos Y;  h : ¬0 ≤ Y
  · simpa only [w, φ, neg_sq, neg_mul, Real.cos_neg] using this (-Y) (by linarith)
  --> h : 0 ≤ Y
  have := doubling (fun a => max (exp (-a) - φ cos √(2 * a)) 0) (a := Y ^ 2 / 2) (by positivity) (fun a ha => ?_) fun a ha h h' => ?_
  --> this : max (exp (-(Y ^ 2 / 2)) - φ cos √(2 * (Y ^ 2 / 2))) 0 ≤ 0
  · rw [mul_div_cancel₀ _ two_ne_zero, Real.sqrt_sq h, ← neg_div] at this
    --> this : max (exp (-Y ^ 2 / 2) - φ cos Y) 0 ≤ 0
    exact sub_nonpos.1 (le_of_max_le_left this)
  --> a : ℝ;  ha : 0 ≤ a
  --> ⊢ max (exp (-(2 * a)) - φ cos √(2 * (2 * a))) 0 ≤ 2 * max (exp (-a) - φ cos √(2 * a)) 0
  · grw [Real.sqrt_mul two_pos.le, ← stable, show -(2 * a) = -a + -a by ring, Real.exp_add]
    --> ⊢ max (exp (-a) * exp (-a) - φ cos √(2 * a) ^ 2) 0 ≤ 2 * max (exp (-a) - φ cos √(2 * a)) 0
    generalize φ cos _ = p
    --> p : ℝ  ⊢ max (exp (-a) * exp (-a) - p ^ 2) 0 ≤ 2 * max (exp (-a) - p) 0
    refine max_le ?_ (by positivity)
    --> ⊢ exp (-a) * exp (-a) - p ^ 2 ≤ 2 * max (exp (-a) - p) 0
    linarith [sq_nonneg (exp (-a) - p),
      mul_le_mul (le_max_left (exp (-a) - p) 0) (Real.exp_le_one_iff.2 (neg_nonpos.2 ha)) (Real.exp_nonneg _) (le_max_right ..)]
  --> a : ℝ;  ha : 0 ≤ a;  h : |exp a - 1 - a| ≤ a ^ 2;  h' : |exp (-a) - 1 - -a| ≤ (-a) ^ 2
  --> ⊢ max (exp (-a) - φ cos √(2 * a)) 0 ≤ 2 * a ^ 2
  · have := (mean_const 2).le ((mean_cos √(2 * a)).add (((mean_lin √(2 * a)).add (mean_lin (-√(2 * a)))).mul (1 / 2)))
      fun z => by rw [neg_mul]; /-> z : ℝ  ⊢ 2 ≤ cos (√(2 * a) * z) + (exp (√(2 * a) * z) + exp (-(√(2 * a) * z))) * (1 / 2) -/ linarith only [le_cos (√(2 * a) * z)]
    --> this : 2 ≤ φ cos √(2 * a) + (exp (√(2 * a) ^ 2 / 2) + exp ((-√(2 * a)) ^ 2 / 2)) * (1 / 2)
    rw [neg_sq, Real.sq_sqrt (by positivity), mul_div_cancel_left₀ _ two_ne_zero] at this
    --> this : 2 ≤ φ cos √(2 * a) + (exp a + exp a) * (1 / 2)
    exact max_le (by linarith [abs_le.1 h, abs_le.1 h']) (by positivity)
end Gauss
end Prob
end

section -- Prob.Bet
keep_only … (416 numbers) 
/-! Tests by betting: a fair bet multiplies its stake by 10⁹ with probability at most 10⁻⁹. -/
namespace Prob
open Chance MeasureTheory Finset
open Real (exp log)
variable {f g : Draw → ℝ} {F : ℕ → Draw → ℝ} {A : Draw → Prop}
keep_only … (112 numbers)  in
theorem exp_level : exp (-20.724) ≤ 1 / 10 ^ 9 := by
  have h : 10 ≤ exp 2.30266 := le_trans (by norm_num [sum_range_succ, Nat.factorial]) (Real.sum_le_exp_of_nonneg (by norm_num) 12)
  grw [Real.exp_neg, one_div, inv_le_inv₀ (Real.exp_pos _) (by norm_num), h, ← Real.exp_nat_mul]
  --> ⊢ exp (↑9 * 2.30266) ≤ exp 20.724
  norm_num
theorem pass_mono {B : Draw → Prop} (h : (1 : ℝ) / 10 ^ 9 < law.real {d | A d}) (hB : ∀ d, A d → B d) :
    (1 : ℝ) / 10 ^ 9 < law.real {d | B d} := h.trans_le (Pr_mono hB)
theorem pass_part (i : ℕ) (B : Draw → Prop) (h : (1 : ℝ) / 10 ^ 9 < law.real {d | B (part d i)}) :
    (1 : ℝ) / 10 ^ 9 < law.real {d | B d} := h.trans_le (Pr_part_le i B)
theorem Fair.mono (h : Fair f) (le : ∀ d, g d ≤ f d) (hg : autoParam (Simple g) _root_.cfc_id._auto_1) : Fair g :=
  ⟨hg, (Ex_mono (fun d => Real.exp_le_exp.2 (le d)) (hg.map exp) (h.simple.map exp)).trans h.le⟩
theorem Fair.add (h : Fair f) (h' : Fair g) (N P : ℕ → Prop) (hf : autoParam (Uses N P f) _root_.cfc_id._auto_1)
    (hg : autoParam (Uses (¬N ·) (¬P ·) g) _root_.cfc_id._auto_1) : Fair fun d => f d + g d := by
  refine ⟨by uses, ?_⟩
  --> ⊢ (Ex fun d => exp (f d + g d)) ≤ 1
  simp only [Real.exp_add]
  --> ⊢ (Ex fun d => exp (f d) * exp (g d)) ≤ 1
  rw [Ex_mul N P]
  --> ⊢ ((Ex fun d => exp (f d)) * Ex fun d => exp (g d)) ≤ 1
  exact mul_le_one₀ h.le (Ex_nonneg fun _ => Real.exp_nonneg _) h'.le
theorem fair_sum (s : Finset ℕ) (h : ∀ i ∈ s, Fair (F i)) : Fair fun d => ∑ i ∈ s, F i (part d i) := by
  have hF (i hi) := (h i hi).simple
  --> hF : ∀ i ∈ s, Simple (F i)
  refine ⟨by uses, ?_⟩
  --> ⊢ (Ex fun d => exp (∑ i ∈ s, F i (part d i))) ≤ 1
  simp only [Real.exp_sum]
  --> ⊢ (Ex fun d => ∏ x ∈ s, exp (F x (part d x))) ≤ 1
  rw [Ex_prod_part s fun i d => exp (F i d)]
  --> ⊢ (∏ i ∈ s, Ex fun d => exp (F i d)) ≤ 1
  exact prod_le_one (fun _ _ => Ex_nonneg fun _ => Real.exp_nonneg _) fun i hi => (h i hi).le
theorem Fair.tail (h : Fair f) (L : ℝ) (hA : ∀ d, A d → L ≤ f d) : Pr A ≤ exp (-L) := by
  rw [Real.exp_neg, ← one_div, le_div_iff₀' (Real.exp_pos _)]
  --> ⊢ exp L * Pr A ≤ 1
  exact (markov (fun _ => Real.exp_nonneg _) (fun d hd => Real.exp_le_exp.2 (hA d hd)) (h.simple.map exp)).trans h.le
keep_only … (176 numbers)  in
theorem ville_upto (h : ∀ i, Fair (F i)) (j : ℕ → ℕ) (L : ℝ) (m : ℕ) (hj : ∀ a < m, ∀ b < a, j a ≠ j b) :
    Pr (fun d => ¬∀ n < m + 1, ∑ i ∈ range n, F i (part d (j i)) < L) ≤ exp (-L) := by
  induction m generalizing F j L <;> rcases le_or_gt L 0 with hL | hL
  --> hj : ∀ a < 0, ∀ b < a, j a ≠ j b;  hL : L ≤ 0
  --> ⊢ (Pr fun d => ¬∀ n < 0 + 1, ∑ i ∈ range n, F i (part d (j i)) < L) ≤ exp (-L)
  case zero.inl | succ.inl => exact Pr_le_one.trans (Real.one_le_exp (neg_nonneg.2 hL))
  --> hj : ∀ a < 0, ∀ b < a, j a ≠ j b;  hL : 0 < L
  --> ⊢ (Pr fun d => ¬∀ n < 0 + 1, ∑ i ∈ range n, F i (part d (j i)) < L) ≤ exp (-L)
  · simp [hL.not_ge, Real.exp_nonneg]
  --> a✝ : ∀ {F : ℕ → Draw → ℝ}, (∀ (i : ℕ), Fair (F i)) → ∀ (j : ℕ → ℕ) (L : ℝ), (∀ a < n✝, ∀ b < a, j a ≠ j b) → (Pr fun d => ¬∀ n < n✝ + 1, ∑ i ∈ range n, F i (part d (j i)) < L) ≤ exp (-L)
  --> hj : ∀ a < n✝ + 1, ∀ b < a, j a ≠ j b;  hL : 0 < L
  --> ⊢ (Pr fun d => ¬∀ n < n✝ + 1 + 1, ∑ i ∈ range n, F i (part d (j i)) < L) ≤ exp (-L)
  rename_i m ih
  --> ih : ∀ {F : ℕ → Draw → ℝ}, (∀ (i : ℕ), Fair (F i)) → ∀ (j : ℕ → ℕ) (L : ℝ), (∀ a < m, ∀ b < a, j a ≠ j b) → (Pr fun d => ¬∀ n < m + 1, ∑ i ∈ range n, F i (part d (j i)) < L) ≤ exp (-L)
  --> hj : ∀ a < m + 1, ∀ b < a, j a ≠ j b
  --> ⊢ (Pr fun d => ¬∀ n < m + 1 + 1, ∑ i ∈ range n, F i (part d (j i)) < L) ≤ exp (-L)
  have hF (i) := (h i).simple
  --> hF : ∀ (i : ℕ), Simple (F i)
  let B (e d : Draw) := ¬∀ n < m + 1, ∑ i ∈ range n, F (i + 1) (part d (j (i + 1))) < L - F 0 e
  calc _ = Ex fun d => if B (part d (j 0)) d then 1 else 0 := by
        rw [Ex_ite 1, mul_one]
        --> ⊢ (Pr fun d => ¬∀ n < m + 1 + 1, ∑ i ∈ range n, F i (part d (j i)) < L) = Pr fun d => B (part d (j 0)) d
        refine Pr_congr fun d => ?_
        --> d : Draw  ⊢ (¬∀ n < m + 1 + 1, ∑ i ∈ range n, F i (part d (j i)) < L) ↔ B (part d (j 0)) d
        rw [Nat.forall_lt_succ_left]
        --> ⊢ ¬(∑ i ∈ range 0, F i (part d (j i)) < L ∧ ∀ m_1 < m + 1, ∑ i ∈ range (m_1 + 1), F i (part d (j i)) < L) ↔ B (part d (j 0)) d
        simp only [B, sum_range_succ', lt_sub_iff_add_lt, sum_range_zero, hL, true_and]
    _ = Ex fun e => Ex fun d => if B e d then 1 else 0 :=
        Ex_head_part _ (fun e d => if B e d then 1 else 0) (by uses) (by uses; /-> e✝² e✝¹ : Draw;  a✝¹ : i✝¹ < m + 1;  e✝ : Draw;  a✝ : i✝ ∈ range i✝¹  ⊢ j (i✝ + 1) ≠ j 0 -/ exact hj _ (by grind) _ (by omega))
    _ ≤ Ex fun e => exp (F 0 e) * exp (-L) := by
        refine Ex_mono fun e => ?_
        --> e : Draw  ⊢ (Ex fun d => if B e d then 1 else 0) ≤ exp (F 0 e) * exp (-L)
        rw [Ex_ite 1, mul_one, ← Real.exp_add, ← sub_eq_add_neg, ← neg_sub]
        --> ⊢ Pr (B e) ≤ exp (-(L - F 0 e))
        exact ih (fun _ => h _) (fun i => j (i + 1)) _ fun a ha b hb => hj _ (by omega) _ (by omega)
    _ ≤ _ := (Ex_mul_const _).trans_le (mul_le_of_le_one_left (Real.exp_nonneg _) (h 0).le)
/-- Ville's inequality: stopping as soon as the test passes costs nothing. -/
theorem ville (h : ∀ i, Fair (F i)) (L : ℝ) (hA : ∀ d, A d → ∃ n, L ≤ ∑ i ∈ range n, F i (part d i)) : Pr A ≤ exp (-L) := by
  let S (m : ℕ) := {d | ¬∀ n < m + 1, ∑ i ∈ range n, F i (part d i) < L}
  have mono : Monotone S := fun a b hab d hd hb => hd fun n hn => hb n (by omega)
  have sub : {d | A d} ⊆ ⋃ m, S m := fun d hd =>
    (hA d hd).elim fun n hn => Set.mem_iUnion.2 ⟨n, fun h => hn.not_gt (h n n.lt_succ_self)⟩
  refine ENNReal.toReal_le_of_le_ofReal (Real.exp_nonneg _) ((measure_mono sub).trans (mono.measure_iUnion.trans_le ?_))
  --> ⊢ ⨆ i, law (S i) ≤ ENNReal.ofReal (exp (-L))
  exact iSup_le fun m => (ENNReal.le_ofReal_iff_toReal_le (measure_ne_top _ _) (Real.exp_nonneg _)).2
    (ville_upto h (·) L m fun _ _ _ => ne_of_gt)
keep_only … (229 numbers)  in
/-- For `run(d, k, s) = s if k == 0 or s >= 20.724 else run(d, k - 1, s + f(part(d, k)))`. -/
theorem Fair.run_test (hf : Fair f) {R : Draw → ℕ → ℝ → ℝ} {m : ℕ}
    (hR : ∀ d k s, R d k s = if k = 0 ∨ s ≥ 20.724 then s else R d (k - 1) (s + f (part d k)))
    (h : (1 : ℝ) / 10 ^ 9 < law.real {d | R d m 0 ≥ 20.724}) : False := by
  have key (d k s) : ∃ n ≤ k, R d k s = s + ∑ i ∈ range n, f (part d (k - i)) := by
    induction k using Nat.strong_induction_on generalizing s with | _ k ih
    --> ih : ∀ m < k, ∀ (s : ℝ), ∃ n ≤ m, R d m s = s + ∑ i ∈ range n, f (part d (m - i))
    rw [hR]
    --> ⊢ ∃ n ≤ k, (if k = 0 ∨ s ≥ 20.724 then s else R d (k - 1) (s + f (part d k))) = …
    split_ifs with hk
    --> hk : k = 0 ∨ s ≥ 20.724  ⊢ ∃ n ≤ k, s = s + ∑ i ∈ range n, f (part d (k - i))
    · exact ⟨0, by simp⟩
    --> hk : ¬(k = 0 ∨ s ≥ 20.724)
    --> ⊢ ∃ n ≤ k, R d (k - 1) (s + f (part d k)) = s + ∑ i ∈ range n, f (part d (k - i))
    · obtain ⟨n, hn, e⟩ := ih (k - 1) (by omega) (s + f (part d k))
      --> n : ℕ;  hn : n ≤ k - 1
      --> e : R d (k - 1) (s + f (part d k)) = s + f (part d k) + ∑ i ∈ range n, f (part d (k - 1 - i))
      exact ⟨n + 1, by omega, by simp only [e, sum_range_succ', Nat.sub_sub, add_comm 1, Nat.sub_zero]; /-> ⊢ s + f (part d k) + ∑ x ∈ range n, f (part d (k - (x + 1))) = s + (∑ k_1 ∈ range n, f (part d (k - (k_1 + 1))) + f (part d k)) -/ ring⟩
  refine h.not_ge ((Pr_mono fun d hd hn => ?_).trans ((ville_upto (fun _ => hf) (m - ·) _ m (by grind)).trans exp_level))
  --> d : Draw;  hd : R d m 0 ≥ 20.724;  hn : ∀ n < m + 1, ∑ i ∈ range n, f (part d (m - i)) < 20.724
  obtain ⟨n, le, e⟩ := key d m 0
  --> n : ℕ;  le : n ≤ m;  e : R d m 0 = 0 + ∑ i ∈ range n, f (part d (m - i))
  linarith [hn n (by omega), (hd : R d m 0 ≥ _)]
end Prob
end

section -- Kern.Same
keep_only … (82 numbers) 
/-! Proves that the output of tools/shrink.py equals its input. `Same.f : Numerics.f_ = Numerics.f`. -/
namespace Same
open Lean Meta
end Same
end

section -- Z.Plain
keep_only … (86 numbers) 
theorem Same.Cxkw : Numerics.Cxkw_ = Numerics.Cxkw := same%
theorem Same.Cxthin : Numerics.Cxthin_ = Numerics.Cxthin := same%
noncomputable def Numerics.«Cxsquare» («x» : ℕ) («c» : ℕ) : ℕ := (((((«x» - (4294967296 : ℕ)) + ((4294967296 : ℕ) - «x»)) - «c») * (((«x» - (4294967296 : ℕ)) + ((4294967296 : ℕ) - «x»)) - «c»)))
theorem Same.Cxsquare : Numerics.Cxsquare_ = Numerics.Cxsquare := same%
noncomputable def Numerics.«Cxmirror» («g» : ℕ) («h» : ℕ) : ℕ := (let «ok» («x» : ℕ) («y» : ℕ) («s» : ℕ) : ℕ := ((if ((((«s» % (2 : ℕ)) = (0 : ℕ)) ∧ («x» = «y»)) ∨ (((«s» % (2 : ℕ)) = (1 : ℕ)) ∧ ((«x» + «y») = ((2 : ℕ) * (4294967296 : ℕ))))) then (1 : ℕ) else (0 : ℕ))); (if ((((0 : ℕ) < «h») ∧ («h» < «g»)) ∧ ((((Numerics.«Cmr» «g») = (Numerics.«Cmc» «h»)) ∧ ((Numerics.«Cmc» «g») = (Numerics.«Cmr» «h»))) ∧ (((Numerics.«Cxmd» (3 : ℕ) «g») = (Numerics.«Cxmd» (3 : ℕ) «h»)) ∧ (∀ «i» : ℕ, «i» < (Numerics.«Cmr» «g») → (∀ «j» : ℕ, «j» < (Numerics.«Cmc» «g») → ((«ok» (Numerics.«Craw» «g» «i» «j») (Numerics.«Craw» «h» «j» «i») ((Numerics.«Cdsign» «g» «h» «i») + (Numerics.«Cdsign» «h» «g» «j»))) = (1 : ℕ))))))) then (1 : ℕ) else (0 : ℕ)))
theorem Same.Cxmirror : Numerics.Cxmirror_ = Numerics.Cxmirror := same%
noncomputable def Numerics.«Cxkeyok» («g» : ℕ) : ℕ := (let «q» : ℕ := (Numerics.«Cxmd» (2 : ℕ) «g»); let «r» : ℕ := (((Numerics.«Cxmd» (3 : ℕ) «g») / «q») - Numerics.«CD»); let «c» : ℕ := (min (Numerics.«Cxmd» (5 : ℕ) «g») (Numerics.«Cxmd» (3 : ℕ) «g»)); (if (((0 : ℝ) < (Numerics.«Cunit» «g»)) ∧ … (the rest restates the numerics in Lean)
theorem Same.Cxkeyok : Numerics.Cxkeyok_ = Numerics.Cxkeyok := same%
theorem Same.Cxwords : Numerics.Cxwords_ = Numerics.Cxwords := same%
theorem Same.Cxseen : Numerics.Cxseen_ = Numerics.Cxseen := same%
noncomputable def Numerics.«Cxblockok» («j» : ℕ) («b» : ℕ) : ℕ := ((if (((«b» < Numerics.«CxNB») ∧ (((Numerics.«Cxcum» (2 : ℕ) «b») = «j») ∧ ((639 : ℕ) < (Numerics.«Cxb» ((20 : ℕ) * (Numerics.«Cxat» «b»)))))) ∧ ((((Numerics.«Cxb» ((20 : ℕ) * (Numerics.«Cxat» «b»))) % (128 : ℕ)) = (0 : ℕ)) ∧ … (the rest restates the numerics in Lean)
theorem Same.Cxblockok : Numerics.Cxblockok_ = Numerics.Cxblockok := same%

-- Left out here: 501 repetitive declarations (Cxlistok, Cxopok, Cxopok, …, plain).
theorem Facts.C0 (h : Facts) : type_of% h.plain.1 := h.plain.1
theorem Facts.C1 (h : Facts) : type_of% h.plain.2.1 := h.plain.2.1
theorem Facts.C2 (h : Facts) : (1 : ℝ) / 10 ^ 9 < Chance.law.real {draw | ((Numerics.«Crandom» «draw») = (1 : ℕ))} := Prob.pass_mono h.plain.2.2.2.2.2.2.2.2.2.2.2.2.2.2.2.2.2.2.2.2.2.2.2.2.2.2.2.2.2.2.2.2.2.2.2.2.2.2.2.2.2.1 fun _ h => h.1
theorem Facts.C3 (h : Facts) : (1 : ℝ) / 10 ^ 9 < Chance.law.real {draw | (∀ «j» : ℕ, «j» < Numerics.«CNJ» → ((Numerics.«Cjob» (Chance.part «draw» ((Numerics.«Cwho» «j») % (12 : ℕ))) «j») = (1 : ℕ)))} := …  -- left out, as it's much like another proof
theorem Facts.T0 (h : Facts) : type_of% h.plain.2.2.1 := h.plain.2.2.1
theorem Facts.T1 (h : Facts) : type_of% h.plain.2.2.2.1 := h.plain.2.2.2.1
theorem Facts.T2 (h : Facts) : type_of% h.plain.2.2.2.2.1 := h.plain.2.2.2.2.1
theorem Facts.T3 (h : Facts) : type_of% h.plain.2.2.2.2.2.1 := h.plain.2.2.2.2.2.1
theorem Facts.T4 (h : Facts) : type_of% h.plain.2.2.2.2.2.2.1 := h.plain.2.2.2.2.2.2.1
theorem Facts.T5 (h : Facts) : type_of% h.plain.2.2.2.2.2.2.2.1 := h.plain.2.2.2.2.2.2.2.1
theorem Facts.T6 (h : Facts) : type_of% h.plain.2.2.2.2.2.2.2.2.1 := h.plain.2.2.2.2.2.2.2.2.1
theorem Facts.T7 (h : Facts) : (1 : ℝ) / 10 ^ 9 < Chance.law.real {draw | ((Numerics.«Trun» «draw» (9 : ℕ) (0 : ℝ)) ≥ (20.724 : ℝ))} := Prob.pass_mono h.plain.2.2.2.2.2.2.2.2.2.2.2.2.2.2.2.2.2.2.2.2.2.2.2.2.2.2.2.2.2.2.2.2.2.2.2.2.2.2.2.2.2.1 fun _ h => h.2.2.1

-- Left out here: 18 repetitive declarations (A0, A1, A2, …, A17).
theorem Facts.A18 (h : Facts) : (1 : ℝ) / 10 ^ 9 < Chance.law.real {draw | ((Numerics.«Aplay» «draw» (1000 : ℕ) (0 : ℕ) (0 : ℕ) (0 : ℕ) (0 : ℕ) (1 : ℝ) (1 : ℝ) (1 : ℝ) (1 : ℝ) (1 : ℝ) (1 : ℝ) (1 : ℝ) (1 : ℝ) (1 : ℝ) (1 : ℝ) (1 : ℝ) (1 : ℝ) (1 : ℝ) (1 : ℝ)) = (1 : ℕ))} := Prob.pass_mono h.plain.2.2.2.2.2.2.2.2.2.2.2.2.2.2.2.2.2.2.2.2.2.2.2.2.2.2.2.2.2.2.2.2.2.2.2.2.2.2.2.2.2.1 fun _ h => h.2.2.2.1

-- Left out here: 14 repetitive declarations (In0, In1, In2, …, End3).
namespace Glue
open scoped RealInnerProductSpace
variable {H : Type*} [NormedAddCommGroup H] [InnerProductSpace ℝ H] {B : H →ₗ[ℝ] H} {v : H} {X Λ L θ b d s c : ℝ}
theorem off_eq (x : H) : off v x = x - ⟪v, x⟫ • v := rfl
section
variable (hv : ‖v‖ = 1) (x y : H)
include hv
theorem inner_off : ⟪v, off v x⟫ = 0 := by simp [off_eq, inner_sub_right, inner_smul_right, hv]
theorem off_self : off v v = 0 := by simp [off_eq, hv]
theorem off_off : off v (off v x) = off v x := by rw [off_eq, inner_off hv, zero_smul, sub_zero]
theorem inner_split : ⟪x, y⟫ = ⟪v, x⟫ * ⟪v, y⟫ + ⟪off v x, off v y⟫ := by
  rw [off_eq, inner_sub_left, real_inner_smul_left, inner_off hv, off_eq, inner_sub_right, inner_smul_right, real_inner_comm x v]
  --> ⊢ ⟪x, y⟫ = ⟪x, v⟫ * ⟪v, y⟫ + (⟪x, y⟫ - ⟪v, y⟫ * ⟪x, v⟫ - ⟪x, v⟫ * 0)
  ring
keep_only … (57 numbers)  in
theorem norm_split : ‖x‖ ^ 2 = |⟪v, x⟫| ^ 2 + ‖off v x‖ ^ 2 := by simpa [sq] using inner_split hv x x
theorem norm_off : ‖off v x‖ ≤ ‖x‖ :=
  le_of_sq_le_sq ((le_add_of_nonneg_left (sq_nonneg _)).trans (norm_split hv x).ge) (norm_nonneg _)
end
theorem HS.le (h : HS B X) (hv : ‖v‖ = 1) : ‖B v‖ ^ 2 ≤ X := by
  obtain ⟨b, -, d, -, h, -⟩ := h v hv
  --> b d : ℝ;  h : ‖B v‖ ^ 2 + b ^ 2 + d ^ 2 ≤ X
  linarith [sq_nonneg b, sq_nonneg d]
keep_only … (192 numbers)  in
theorem HS.of_basis {ι : Type*} [Fintype ι] (e : OrthonormalBasis ι ℝ H) (h : ∑ i, ‖B (e i)‖ ^ 2 ≤ X) : HS B X := fun v hv => by
  --> ⊢ ∃ b ≥ 0, ∃ d ≥ 0, ‖B v‖ ^ 2 + b ^ 2 + d ^ 2 ≤ X ∧ (∀ (y : H), |⟪v, B ((off v) y)⟫| ≤ b * ‖y‖) ∧ ∀ (y : H), ‖(off v) (B ((off v) y))‖ ≤ d * ‖y‖
  have k (f : ι → ℝ) (y) : ∑ i, ‖⟪e i, y⟫‖ * f i ≤ √(∑ i, f i ^ 2) * ‖y‖ := by
    grw [Real.sum_mul_le_sqrt_mul_sqrt, e.sum_sq_norm_inner_right, Real.sqrt_sq (norm_nonneg _), mul_comm]
  refine ⟨_, Real.sqrt_nonneg _, _, Real.sqrt_nonneg _, ?_, fun y => le_trans ?_ (k (fun i => |⟪v, B (off v (e i))⟫|) y),
    fun y => le_trans ?_ (k (fun i => ‖off v (B (off v (e i)))‖) y)⟩
  --> ⊢ ‖B v‖ ^ 2 + √(∑ i, |⟪v, B ((off v) (e i))⟫| ^ 2) ^ 2 + √(∑ i, ‖(off v) (B ((off v) (e i)))‖ ^ 2) ^ 2 ≤ X
  · have h1 := congrArg (⟪B ·, B v⟫) (e.sum_repr' v)
    --> h1 : ⟪B (∑ i, ⟪e i, v⟫ • e i), B v⟫ = ⟪B v, B v⟫
    rw [Real.sq_sqrt (by positivity), Real.sq_sqrt (by positivity), add_assoc, ← Finset.sum_add_distrib]
    --> ⊢ ‖B v‖ ^ 2 + ∑ x, (|⟪v, B ((off v) (e x))⟫| ^ 2 + ‖(off v) (B ((off v) (e x)))‖ ^ 2) ≤ X
    simp only [← norm_split hv]
    --> ⊢ ‖B v‖ ^ 2 + ∑ x, ‖B ((off v) (e x))‖ ^ 2 ≤ X
    simp only [off_eq, map_sub, map_smul, norm_sub_sq_real, inner_smul_right, norm_smul, mul_pow, Finset.sum_add_distrib,
      Finset.sum_sub_distrib, ← Finset.mul_sum, ← Finset.sum_mul, real_inner_comm _ v, e.sum_sq_norm_inner_right, hv,
      map_sum, sum_inner, real_inner_smul_left, real_inner_self_eq_norm_sq] at h1 ⊢
    --> h1 : ∑ x, ⟪e x, v⟫ * ⟪B (e x), B v⟫ = ‖B v‖ ^ 2
    --> ⊢ ‖B v‖ ^ 2 + (∑ x, ‖B (e x)‖ ^ 2 - 2 * ∑ i, ⟪e i, v⟫ * ⟪B (e i), B v⟫ + 1 ^ 2 * ‖B v‖ ^ 2) ≤ X
    linarith
  --> y : H  ⊢ |⟪v, B ((off v) y)⟫| ≤ ∑ i, ‖⟪e i, y⟫‖ * |⟪v, B ((off v) (e i))⟫|
  all_goals
    nth_rw 1 [← e.sum_repr' y]
    simp only [map_sum, inner_sum, ← Real.norm_eq_abs]
    exact norm_sum_le_of_le _ (by simp [inner_smul_right, norm_smul])
keep_only … (115 numbers)  in
theorem tilt (hL : 0 < L) (hs : 0 ≤ s) (h : b ^ 2 + d ^ 2 ≤ (θ * L) ^ 2) (k : s * L ≤ b * c + d * s) :
    s ^ 2 ≤ θ ^ 2 * (c ^ 2 + s ^ 2) := by
  refine le_of_mul_le_mul_left ?_ (pow_pos hL 2)
  --> ⊢ L ^ 2 * s ^ 2 ≤ L ^ 2 * (θ ^ 2 * (c ^ 2 + s ^ 2))
  linear_combination pow_le_pow_left₀ (by positivity) k 2 + (c ^ 2 + s ^ 2) * h + sq_nonneg (b * s - d * c)
keep_only … (300 numbers)  in
theorem HS.exists_eigen [FiniteDimensional ℝ H] (h : HS B X) (hv : ‖v‖ = 1) {ε : ℝ} (hε : ‖v - B v‖ ≤ ε) (ε1 : ε ≤ 1)
    (L0 : 0 < L) (L1 : L ≤ 1) (θ0 : 0 < θ) (θ1 : θ < 1) (hX : X ≤ (1 - ε) ^ 2 + (θ * L) ^ 2)
    (hL : ε ^ 2 ≤ (1 - θ ^ 2) * (1 - L) ^ 2) : ∃ Λ w, |Λ - 1| ≤ 1 - L ∧ w ≠ 0 ∧ B w = Λ • w := by
  obtain ⟨b, b0, d, d0, h, hb, hd⟩ := h v hv
  --> b : ℝ;  b0 : b ≥ 0;  d : ℝ;  d0 : d ≥ 0;  h : ‖B v‖ ^ 2 + b ^ 2 + d ^ 2 ≤ X
  --> hb : ∀ (y : H), |⟪v, B ((off v) y)⟫| ≤ b * ‖y‖;  hd : ∀ (y : H), ‖(off v) (B ((off v) y))‖ ≤ d * ‖y‖
  replace h : b ^ 2 + d ^ 2 ≤ (θ * L) ^ 2 := by
    linarith [pow_le_pow_left₀ (b := ‖B v‖) (sub_nonneg.2 ε1) (by linarith [norm_sub_norm_le v (B v)]) 2]
  have dL : d < L := (le_of_sq_le_sq (by linarith [sq_nonneg b]) (by positivity)).trans_lt (mul_lt_of_lt_one_left L0 θ1)
  let D (t : ℝ) : H →ₗ[ℝ] H := max t L • .id - off v ∘ₗ B ∘ₗ off v
  have hD (t y) : D t y = max t L • y - off v (B (off v y)) := rfl
  have low (t y) : (L - d) * ‖y‖ ≤ ‖D t y‖ := by
    grw [hD, ← norm_sub_norm_le, hd, norm_smul, ← Real.le_norm_self, ← le_max_right, sub_mul]
  choose y hy using fun t => LinearMap.surjective_of_injective (f := D t) ((injective_iff_map_eq_zero _).2 fun y e =>
    norm_le_zero_iff.1 (nonpos_of_mul_nonpos_right (by simpa [e] using low t y) (sub_pos.2 dL))) (off v (B v))
  --> y : ℝ → H;  hy : ∀ (t : ℝ), (D t) (y t) = (off v) (B v)
  have : Continuous y := continuous_iff_continuousAt.2 fun t => continuousAt_of_locally_lipschitz one_pos (‖y t‖ / (L - d)) fun u _ => by
    --> t u : ℝ;  x✝ : dist u t < 1  ⊢ dist (y u) (y t) ≤ ‖y t‖ / (L - d) * dist u t
    have : D u (y u - y t) = (max t L - max u L) • y t := by rw [map_sub, hy, ← hy t, hD, hD]; /-> ⊢ max t L • y t - (off v) (B ((off v) (y t))) - (max u L • y t - (off v) (B ((off v) (y t)))) = (max t L - max u L) • y t -/ module
    grw [dist_eq_norm, div_mul_eq_mul_div, le_div_iff₀' (sub_pos.2 dL), low u, this, norm_smul, Real.norm_eq_abs,
      abs_max_sub_max_le_abs, dist_comm, mul_comm]
    --> ⊢ ‖y t‖ * |t - u| ≤ ‖y t‖ * dist t u
    rfl
  have := B.continuous_of_finiteDimensional
  --> this : Continuous ⇑B
  let f (t) := ⟪v, B (v + off v (y t))⟫
  have hf (t) : |f t - 1| ≤ 1 - L := by
    have k := tilt (s := b * ‖y t‖) (c := ‖off v (B v)‖) L0 (by positivity) h (by rw [← hy t]; /-> ⊢ b * ‖y t‖ * L ≤ b * ‖(D t) (y t)‖ + d * (b * ‖y t‖) -/ linear_combination b * low t (y t))
    --> k : (b * ‖y t‖) ^ 2 ≤ θ ^ 2 * (‖(off v) (B v)‖ ^ 2 + (b * ‖y t‖) ^ 2)
    have e := norm_split hv (B v - v)
    --> e : ‖B v - v‖ ^ 2 = |⟪v, B v - v⟫| ^ 2 + ‖(off v) (B v - v)‖ ^ 2
    rw [norm_sub_rev, map_sub, off_self hv, sub_zero] at e
    --> e : ‖v - B v‖ ^ 2 = |⟪v, B v - v⟫| ^ 2 + ‖(off v) (B v)‖ ^ 2
    grw [show f t - 1 = ⟪v, B v - v⟫ + ⟪v, B (off v (y t))⟫ by simp [f, inner_add_right, inner_sub_right, hv]; ring, abs_add_le, hb]
    --> ⊢ |⟪v, B v - v⟫| + b * ‖y t‖ ≤ 1 - L
    have p := sub_pos.2 (pow_lt_one₀ θ0.le θ1 two_ne_zero)
    --> p : 0 < 1 - θ ^ 2
    refine le_of_sq_le_sq (le_of_mul_le_mul_left ?_ (mul_pos p (pow_pos θ0 2))) (sub_nonneg.2 L1)
    --> ⊢ (1 - θ ^ 2) * θ ^ 2 * (|⟪v, B v - v⟫| + b * ‖y t‖) ^ 2 ≤ (1 - θ ^ 2) * θ ^ 2 * (1 - L) ^ 2
    linear_combination k + θ ^ 2 * (hL - e + pow_le_pow_left₀ (norm_nonneg _) hε 2)
      + sq_nonneg (θ ^ 2 * |⟪v, B v - v⟫| - (1 - θ ^ 2) * (b * ‖y t‖))
  obtain ⟨t, ht, e⟩ := exists_mem_Icc_isFixedPt (f := f) (a := L) (b := 2 - L)
    (by simp only [f, off_eq]; fun_prop) (by linarith) (by linarith [abs_le.1 (hf L)]) (by linarith [abs_le.1 (hf (2 - L))])
  --> t : ℝ;  ht : t ∈ Set.Icc L (2 - L);  e : Function.IsFixedPt f t
  refine ⟨t, v + off v (y t), e.eq ▸ hf t, fun h => ?_, ?_⟩
  --> h : v + (off v) (y t) = 0  ⊢ False
  · simpa [inner_add_right, inner_off hv, hv] using congrArg (⟪v, ·⟫) h
  --> ⊢ B (v + (off v) (y t)) = t • (v + (off v) (y t))
  have k := congrArg (off v) (hy t)
  --> k : (off v) ((D t) (y t)) = (off v) ((off v) (B v))
  have l := off_eq (v := v) (B (v + off v (y t)))
  --> l : (off v) (B (v + (off v) (y t))) = B (v + (off v) (y t)) - ⟪v, B (v + (off v) (y t))⟫ • v
  rw [show ⟪v, _⟫ = t from e] at l
  --> l : (off v) (B (v + (off v) (y t))) = B (v + (off v) (y t)) - t • v
  simp only [hD, max_eq_left ht.1, map_sub, map_smul, map_add, off_off hv] at k l ⊢
  --> k : t • (off v) (y t) - (off v) (B ((off v) (y t))) = (off v) (B v)
  --> l : (off v) (B v) + (off v) (B ((off v) (y t))) = B v + B ((off v) (y t)) - t • v
  --> ⊢ B v + B ((off v) (y t)) = t • (v + (off v) (y t))
  linear_combination (norm := module) -k - l
keep_only … (159 numbers)  in
theorem HS.split (h : HS B X) (hv : ‖v‖ = 1) (e : B v = Λ • v) (L0 : 0 < L) (hL : L ≤ Λ) (hX : X ≤ L ^ 2 + (θ * L) ^ 2) :
    ∃ b ≥ 0, ∃ d ≥ 0, b ^ 2 + d ^ 2 ≤ θ ^ 2 ∧ (∀ y, |⟪v, B (off v y)⟫| ≤ b * L * ‖off v y‖) ∧
      ∀ y, ‖off v (B y)‖ ≤ d * L * ‖off v y‖ := by
  obtain ⟨b, b0, d, d0, h, hb, hd⟩ := h v hv
  --> b : ℝ;  b0 : b ≥ 0;  d : ℝ;  d0 : d ≥ 0;  h : ‖B v‖ ^ 2 + b ^ 2 + d ^ 2 ≤ X
  --> hb : ∀ (y : H), |⟪v, B ((off v) y)⟫| ≤ b * ‖y‖;  hd : ∀ (y : H), ‖(off v) (B ((off v) y))‖ ≤ d * ‖y‖
  refine ⟨b / L, by positivity, d / L, by positivity, ?_, fun y => ?_, fun y => ?_⟩
  --> ⊢ (b / L) ^ 2 + (d / L) ^ 2 ≤ θ ^ 2
  · rw [e, norm_smul, hv, mul_one, Real.norm_eq_abs, sq_abs] at h
    --> h : Λ ^ 2 + b ^ 2 + d ^ 2 ≤ X
    field_simp
    --> ⊢ b ^ 2 + d ^ 2 ≤ L ^ 2 * θ ^ 2
    linarith [pow_le_pow_left₀ L0.le hL 2]
  --> y : H  ⊢ |⟪v, B ((off v) y)⟫| ≤ b / L * L * ‖(off v) y‖
  · simpa only [off_off hv, div_mul_cancel₀ _ L0.ne'] using hb (off v y)
  --> y : H  ⊢ ‖(off v) (B y)‖ ≤ d / L * L * ‖(off v) y‖
  · refine le_of_eq_of_le ?_ ((hd (off v y)).trans_eq (by field))
    --> ⊢ ‖(off v) (B y)‖ = ‖(off v) (B ((off v) ((off v) y)))‖
    simp [off_eq y, e, off_self hv]
keep_only … (146 numbers)  in
theorem HS.simple (h : HS B X) (hv : ‖v‖ = 1) (e : B v = Λ • v) (L0 : 0 < L) (hL : L ≤ Λ) (hX : X ≤ L ^ 2 + (θ * L) ^ 2)
    (θ0 : 0 ≤ θ) (θ1 : θ < 1) {z : H} (hz : B z = Λ • z) : z = ⟪v, z⟫ • v := by
  obtain ⟨b, -, d, -, h, -, hd⟩ := h.split hv e L0 hL hX
  --> b d : ℝ;  h : b ^ 2 + d ^ 2 ≤ θ ^ 2;  hd : ∀ (y : H), ‖(off v) (B y)‖ ≤ d * L * ‖(off v) y‖
  have d1 : d < 1 := (le_of_sq_le_sq (by linarith [sq_nonneg b]) θ0).trans_lt θ1
  specialize hd z
  --> hd : ‖(off v) (B z)‖ ≤ d * L * ‖(off v) z‖
  grw [hz, map_smul, norm_smul, ← Real.le_norm_self, ← hL] at hd
  --> hd : L * ‖(off v) z‖ ≤ d * L * ‖(off v) z‖
  rw [← sub_eq_zero, ← off_eq, ← norm_le_zero_iff]
  --> ⊢ ‖(off v) z‖ ≤ 0
  exact nonpos_of_mul_nonpos_right (by linarith) (mul_pos L0 (sub_pos.2 d1))
/-- A bound on the reduced resolvent. It is `1 / (1 - θ)` up to `θ = 1 / 2`. -/
noncomputable def gain (θ : ℝ) : ℝ := (1 + max (1 / (1 - θ) - 2) 0 ^ 2 / 12) / (1 - θ)
theorem gain_pos (h : θ < 1) : 0 < gain θ := div_pos (by positivity) (sub_pos.2 h)
keep_only … (180 numbers)  in
theorem le_gain (θ1 : θ < 1) (hd : d ≤ θ) : 1 - 2 * d + θ ^ 2 ≤ gain θ ^ 2 * (1 - d) ^ 4 := by
  obtain ⟨p, p0, rfl⟩ : ∃ p > 0, θ = 1 - p := ⟨1 - θ, by linarith, by ring⟩
  --> ⊢ 1 - 2 * d + (1 - p) ^ 2 ≤ gain (1 - p) ^ 2 * (1 - d) ^ 4
  obtain ⟨u, u0, rfl⟩ : ∃ u ≥ 0, d = 1 - p * (1 + u) := ⟨(1 - p - d) / p, div_nonneg (by linarith) p0.le, by field⟩
  --> ⊢ 1 - 2 * (1 - p * (1 + u)) + (1 - p) ^ 2 ≤ gain (1 - p) ^ 2 * (1 - (1 - p * (1 + u))) ^ 4
  simp only [gain, sub_sub_cancel]
  --> ⊢ 1 - 2 * (1 - p * (1 + u)) + (1 - p) ^ 2 ≤ ((1 + max (1 / p - 2) 0 ^ 2 / 12) / p) ^ 2 * (p * (1 + u)) ^ 4
  have h := le_max_left (1 / p - 2) 0
  --> h : 1 / p - 2 ≤ max (1 / p - 2) 0
  generalize max (1 / p - 2) 0 = w at h ⊢
  --> w : ℝ;  h : 1 / p - 2 ≤ w
  --> ⊢ 1 - 2 * (1 - p * (1 + u)) + (1 - p) ^ 2 ≤ ((1 + w ^ 2 / 12) / p) ^ 2 * (p * (1 + u)) ^ 4
  calc _ = p ^ 2 * (1 + 4 * u + 2 * u * (1 / p - 2)) := by field
    _ ≤ p ^ 2 * ((1 + w ^ 2 / 12) ^ 2 * (1 + u) ^ 4) := by
      grw [h]
      --> ⊢ p ^ 2 * (1 + 4 * u + 2 * u * w) ≤ p ^ 2 * ((1 + w ^ 2 / 12) ^ 2 * (1 + u) ^ 4)
      gcongr
      --> ⊢ 1 + 4 * u + 2 * u * w ≤ (1 + w ^ 2 / 12) ^ 2 * (1 + u) ^ 4
      linarith [sq_nonneg (w - 6 * u), show 0 ≤ 4 * u ^ 3 + u ^ 4 + w ^ 2 / 6 * (4 * u + 6 * u ^ 2 + 4 * u ^ 3 + u ^ 4)
        + w ^ 4 / 144 * (1 + u) ^ 4 by positivity]
    _ = _ := by field
keep_only … (194 numbers)  in
theorem HS.gap (h : HS B X) (hv : ‖v‖ = 1) (e : B v = Λ • v) (L0 : 0 < L) (hL : L ≤ Λ) (hX : X ≤ L ^ 2 + (θ * L) ^ 2)
    (θ0 : 0 ≤ θ) (θ1 : θ < 1) (L1 : L ≤ 1) {φ : H} (hφ : ‖φ‖ = 1) (e' : ∀ z, ⟪φ, B z⟫ = Λ * ⟪φ, z⟫) :
    √(1 - θ ^ 2) ≤ |⟪v, φ⟫| ∧ ∀ z (β : ℝ), ⟪φ, z⟫ = 0 → ‖z‖ ≤ gain θ * ‖z - B z + β • v‖ := by
  obtain ⟨b, b0, d, d0, h, hb, hd⟩ := h.split hv e L0 hL hX
  --> b : ℝ;  b0 : b ≥ 0;  d : ℝ;  d0 : d ≥ 0;  h : b ^ 2 + d ^ 2 ≤ θ ^ 2
  --> hb : ∀ (y : H), |⟪v, B ((off v) y)⟫| ≤ b * L * ‖(off v) y‖
  --> hd : ∀ (y : H), ‖(off v) (B y)‖ ≤ d * L * ‖(off v) y‖
  have dθ : d ≤ θ := le_of_sq_le_sq (by linarith [sq_nonneg b]) θ0
  have d1 := sub_pos.2 (dθ.trans_lt θ1)
  --> d1 : 0 < 1 - d
  have g0 := gain_pos θ1
  --> g0 : 0 < gain θ
  have one := norm_split hv φ
  --> one : ‖φ‖ ^ 2 = |⟪v, φ⟫| ^ 2 + ‖(off v) φ‖ ^ 2
  rw [hφ, one_pow] at one
  --> one : 1 = |⟪v, φ⟫| ^ 2 + ‖(off v) φ‖ ^ 2
  have k : L * ‖off v φ‖ ^ 2 ≤ |⟪v, φ⟫| * (b * L * ‖off v φ‖) + ‖off v φ‖ * (d * L * ‖off v (off v φ)‖) := by
    grw [← hb, ← hd, ← real_inner_le_norm, ← abs_mul, ← le_abs_self, ← inner_split hv, e', inner_split hv φ, hL]
    --> ⊢ Λ * ‖(off v) φ‖ ^ 2 ≤ Λ * (⟪v, φ⟫ * ⟪v, (off v) φ⟫ + ⟪(off v) φ, (off v) ((off v) φ)⟫)
    simp [inner_off hv, off_off hv]
  rw [off_off hv] at k
  --> k : L * ‖(off v) φ‖ ^ 2 ≤ |⟪v, φ⟫| * (b * L * ‖(off v) φ‖) + ‖(off v) φ‖ * (d * L * ‖(off v) φ‖)
  have perp (z) (hz : ⟪φ, z⟫ = 0) : |⟪v, φ⟫| * ‖z‖ ≤ ‖off v z‖ := by
    have := abs_real_inner_le_norm (off v φ) (off v z)
    --> this : |⟪(off v) φ, (off v) z⟫| ≤ ‖(off v) φ‖ * ‖(off v) z‖
    rw [inner_split hv, add_eq_zero_iff_neg_eq] at hz
    --> hz : -(⟪v, φ⟫ * ⟪v, z⟫) = ⟪(off v) φ, (off v) z⟫
    rw [← hz, abs_neg, abs_mul] at this
    --> this : |⟪v, φ⟫| * |⟪v, z⟫| ≤ ‖(off v) φ‖ * ‖(off v) z‖
    refine le_of_sq_le_sq ?_ (norm_nonneg _)
    --> ⊢ (|⟪v, φ⟫| * ‖z‖) ^ 2 ≤ ‖(off v) z‖ ^ 2
    linear_combination pow_le_pow_left₀ (by positivity) this 2 + |⟪v, φ⟫| ^ 2 * norm_split hv z - ‖off v z‖ ^ 2 * one
  have c0 := abs_nonneg ⟪v, φ⟫
  --> c0 : 0 ≤ |⟪v, φ⟫|
  have s0 := norm_nonneg (off v φ)
  --> s0 : 0 ≤ ‖(off v) φ‖
  generalize |⟪v, φ⟫| = c, ‖off v φ‖ = s at *
  --> c s : ℝ;  one : 1 = c ^ 2 + s ^ 2;  k : L * s ^ 2 ≤ c * (b * L * s) + s * (d * L * s)
  --> perp : ∀ (z : H), ⟪φ, z⟫ = 0 → c * ‖z‖ ≤ ‖(off v) z‖;  c0 : 0 ≤ c;  s0 : 0 ≤ s
  --> ⊢ √(1 - θ ^ 2) ≤ c ∧ ∀ (z : H) (β : ℝ), ⟪φ, z⟫ = 0 → ‖z‖ ≤ gain θ * ‖z - B z + β • v‖
  replace k : s * (1 - d) ≤ b * c := by
    rcases s0.eq_or_lt with rfl | s0
    --> one : 1 = c ^ 2 + 0 ^ 2;  k : L * 0 ^ 2 ≤ c * (b * L * 0) + 0 * (d * L * 0);  s0 : 0 ≤ 0
    --> ⊢ 0 * (1 - d) ≤ b * c
    · rw [zero_mul]; /-> ⊢ 0 ≤ b * c -/ positivity
    --> s0 : 0 < s
    · exact le_of_mul_le_mul_left (by linarith only [k]) (mul_pos L0 s0)
  have g1 : 1 ≤ gain θ * (1 - d) * c := by
    refine le_of_sq_le_sq (le_of_mul_le_mul_left ?_ (pow_pos d1 2)) (by positivity)
    --> ⊢ (1 - d) ^ 2 * 1 ^ 2 ≤ (1 - d) ^ 2 * (gain θ * (1 - d) * c) ^ 2
    linear_combination pow_le_pow_left₀ (by positivity) k 2 + c ^ 2 * (h + le_gain θ1 dθ) + (1 - d) ^ 2 * one
  refine ⟨Real.sqrt_le_iff.2 ⟨c0, ?_⟩, fun z β hz => ?_⟩
  --> ⊢ 1 - θ ^ 2 ≤ c ^ 2
  · linear_combination tilt (c := c) one_pos s0 (by rwa [mul_one] : b ^ 2 + d ^ 2 ≤ (θ * 1) ^ 2) (by linarith) + (1 - θ ^ 2) * one
  --> z : H;  β : ℝ;  hz : ⟪φ, z⟫ = 0
  replace hd : ‖off v (B z)‖ ≤ d * ‖off v z‖ := by grw [hd, L1, mul_one]
  have low : (1 - d) * ‖off v z‖ ≤ ‖z - B z + β • v‖ := by
    grw [← norm_off hv (_ + _), map_add, map_smul, off_self hv, smul_zero, add_zero, map_sub, ← norm_sub_norm_le, hd, one_sub_mul]
  grw [← low]
  --> ⊢ ‖z‖ ≤ gain θ * ((1 - d) * ‖(off v) z‖)
  linear_combination ‖z‖ * g1 + gain θ * (1 - d) * perp z hz
end Glue
end

section -- G.Extreme
keep_only … (375 numbers) 
/-! The two extreme eigenvalues of a symmetric operator, without the spectral theorem. -/
namespace Glue
open scoped RealInnerProductSpace
variable {H : Type*} [NormedAddCommGroup H] [InnerProductSpace ℝ H] {S : H →ₗ[ℝ] H} {x y : H} {p q μ n : ℝ} {P : ℕ}
def Symm (S : H →ₗ[ℝ] H) : Prop := ∀ x y, ⟪S x, y⟫ = ⟪S y, x⟫
def Upto (S : H →ₗ[ℝ] H) (p : ℝ) : Prop := ∀ y, ⟪S y, y⟫ ≤ p * ‖y‖ ^ 2
def Peak (S : H →ₗ[ℝ] H) (p : ℝ) (x : H) : Prop := (p = 0 ∧ x = 0 ∨ 0 < p ∧ ‖x‖ = 1) ∧ S x = p • x ∧ Upto S p
def Pair (x y : H) : Prop := ‖x‖ ≤ 1 ∧ ‖y‖ ≤ 1 ∧ ⟪x, y⟫ = 0 ∧ ⟪y, x⟫ = 0
theorem Symm.neg (h : Symm S) : Symm (-S) := fun x y => by simpa using h x y
keep_only … (278 numbers)  in
theorem Symm.peak [FiniteDimensional ℝ H] (h : Symm S) : ∃ p x, Peak S p x := by
  obtain ⟨x, x1, max⟩ := (isCompact_closedBall (0 : H) 1).exists_isMaxOn (f := fun x => ⟪S x, x⟫) (by simp)
    (S.continuous_of_finiteDimensional.inner continuous_id).continuousOn
  --> x : H;  x1 : x ∈ Metric.closedBall 0 1;  max : IsMaxOn (fun x => ⟪S x, x⟫) (Metric.closedBall 0 1) x
  have le : Upto S ⟪S x, x⟫ := fun y => by
    --> y : H  ⊢ ⟪S y, y⟫ ≤ ⟪S x, x⟫ * ‖y‖ ^ 2
    obtain rfl | y0 := eq_or_ne y 0
    --> ⊢ ⟪S 0, 0⟫ ≤ ⟪S x, x⟫ * ‖0‖ ^ 2
    · simp
    --> y0 : y ≠ 0
    grw [← isMaxOn_iff.1 max (‖y‖⁻¹ • y) (by simp [norm_smul, y0])]
    --> ⊢ ⟪S y, y⟫ ≤ ⟪S (‖y‖⁻¹ • y), ‖y‖⁻¹ • y⟫ * ‖y‖ ^ 2
    simp only [map_smul, real_inner_smul_left, inner_smul_right]
    --> ⊢ ⟪S y, y⟫ ≤ ‖y‖⁻¹ * (‖y‖⁻¹ * ⟪S y, y⟫) * ‖y‖ ^ 2
    exact le_of_eq (by field)
  generalize hp : ⟪S x, x⟫ = p at le
  --> p : ℝ;  hp : ⟪S x, x⟫ = p;  le : Upto S p
  obtain p0 | p0 := le_or_gt p 0
  --> p0 : p ≤ 0
  · exact ⟨0, 0, .inl ⟨rfl, rfl⟩, by simp, fun y => by grw [le y, p0]⟩
  --> p0 : 0 < p
  replace x1 := (mem_closedBall_zero_iff.1 x1).antisymm (le_of_sq_le_sq (le_of_mul_le_mul_left (by linear_combination le x - hp) p0) (norm_nonneg _))
  --> x1 : ‖x‖ = 1
  refine ⟨p, x, .inr ⟨p0, x1⟩, ext_inner_right ℝ fun w => ?_, le⟩
  --> w : H  ⊢ ⟪S x, w⟫ = ⟪p • x, w⟫
  have := discrim_le_zero (a := p * ‖w‖ ^ 2 - ⟪S w, w⟫) (b := 2 * (p * ⟪x, w⟫ - ⟪S x, w⟫)) (c := 0) fun t => by
    --> t : ℝ  ⊢ 0 ≤ (p * ‖w‖ ^ 2 - ⟪S w, w⟫) * (t * t) + 2 * (p * ⟪x, w⟫ - ⟪S x, w⟫) * t + 0
    have := le (x + t • w)
    --> this : ⟪S (x + t • w), x + t • w⟫ ≤ p * ‖x + t • w‖ ^ 2
    simp only [map_add, map_smul, inner_add_left, inner_add_right, real_inner_smul_left, inner_smul_right, norm_add_sq_real, norm_smul,
      mul_pow, Real.norm_eq_abs, sq_abs, h w x, hp, x1] at this
    --> this : p + t * ⟪S x, w⟫ + t * (⟪S x, w⟫ + t * ⟪S w, w⟫) ≤ p * (1 ^ 2 + 2 * (t * ⟪x, w⟫) + t ^ 2 * ‖w‖ ^ 2)
    linear_combination this
  --> this : discrim (p * ‖w‖ ^ 2 - ⟪S w, w⟫) (2 * (p * ⟪x, w⟫ - ⟪S x, w⟫)) 0 ≤ 0
  rw [real_inner_smul_left, ← sub_eq_zero, ← sq_nonpos_iff]
  --> ⊢ (⟪S x, w⟫ - p * ⟪x, w⟫) ^ 2 ≤ 0
  rw [discrim] at this
  --> this : (2 * (p * ⟪x, w⟫ - ⟪S x, w⟫)) ^ 2 - 4 * (p * ‖w‖ ^ 2 - ⟪S w, w⟫) * 0 ≤ 0
  linear_combination this / 4
keep_only … (130 numbers)  in
theorem Peak.pos (h : Peak S p x) : 0 ≤ p ∧ ‖x‖ ≤ 1 ∧ ⟪S x, x⟫ = p := by
  obtain ⟨a, b⟩ | ⟨a, b⟩ := h.1 <;> simp [h.2.1, inner_smul_left, a, b, le_of_lt]
keep_only … (112 numbers)  in
theorem Peak.pair (h : Symm S) (hx : Peak S p x) (hy : Peak (-S) q y) : Pair x y := by
  suffices ⟪x, y⟫ = 0 from ⟨hx.pos.2.1, hy.pos.2.1, this, real_inner_comm x y ▸ this⟩
  obtain ⟨-, rfl⟩ | ⟨p0, -⟩ := hx.1
  --> hx : Peak S p 0  ⊢ ⟪0, y⟫ = 0
  · simp
  --> p0 : 0 < p
  have := h x y
  --> this : ⟪S x, y⟫ = ⟪S y, x⟫
  rw [hx.2.1, show S y = _ from neg_eq_iff_eq_neg.1 hy.2.1, inner_neg_left, real_inner_smul_left, real_inner_smul_left, real_inner_comm x] at this
  --> this : p * ⟪x, y⟫ = -(q * ⟪x, y⟫)
  exact mul_left_cancel₀ (add_pos_of_pos_of_nonneg p0 hy.pos.1).ne' (by linear_combination this)
keep_only … (121 numbers)  in
theorem Pair.bessel (h : Pair x y) (z) : ⟪x, z⟫ ^ 2 + ⟪y, z⟫ ^ 2 ≤ ‖z‖ ^ 2 := by
  have := real_inner_self_nonneg (x := ⟪x, z⟫ • x + ⟪y, z⟫ • y - z)
  --> this : 0 ≤ ⟪⟪x, z⟫ • x + ⟪y, z⟫ • y - z, ⟪x, z⟫ • x + ⟪y, z⟫ • y - z⟫
  simp only [inner_add_left, inner_sub_left] at this
  --> this : 0 ≤ ⟪⟪x, z⟫ • x, ⟪x, z⟫ • x + ⟪y, z⟫ • y - z⟫ + ⟪⟪y, z⟫ • y, ⟪x, z⟫ • x + ⟪y, z⟫ • y - z⟫ - ⟪z, ⟪x, z⟫ • x + ⟪y, z⟫ • y - z⟫
  simp only [inner_add_right, inner_sub_right, real_inner_smul_left, inner_smul_right, h.2.2, real_inner_comm x z, real_inner_comm y z] at this
  --> this : 0 ≤ ⟪x, z⟫ * (⟪x, z⟫ * ⟪x, x⟫) + ⟪y, z⟫ * (⟪x, z⟫ * 0) - ⟪x, z⟫ * ⟪x, z⟫ + (⟪x, z⟫ * (⟪y, z⟫ * 0) + ⟪y, z⟫ * (⟪y, z⟫ * ⟪y, y⟫) - ⟪y, z⟫ * ⟪y, z⟫) - (⟪x, z⟫ * ⟪x, z⟫ + ⟪y, z⟫ * ⟪y, z⟫ - ⟪z, z⟫)
  simp only [real_inner_self_eq_norm_sq] at this
  --> this : 0 ≤ ⟪x, z⟫ * (⟪x, z⟫ * ‖x‖ ^ 2) + ⟪y, z⟫ * (⟪x, z⟫ * 0) - ⟪x, z⟫ * ⟪x, z⟫ + (⟪x, z⟫ * (⟪y, z⟫ * 0) + ⟪y, z⟫ * (⟪y, z⟫ * ‖y‖ ^ 2) - ⟪y, z⟫ * ⟪y, z⟫) - (⟪x, z⟫ * ⟪x, z⟫ + ⟪y, z⟫ * ⟪y, z⟫ - ‖z‖ ^ 2)
  linear_combination this + ⟪x, z⟫ ^ 2 * (1 + ‖x‖) * h.1 + ⟪y, z⟫ ^ 2 * (1 + ‖y‖) * h.2.1
keep_only … (154 numbers)  in
theorem Symm.sq_le (h : Symm S) (hp : Upto S p) (hq : Upto (-S) q) (c : 0 ≤ p + q) (x1 : ‖x‖ = 1) :
    ‖S x‖ ^ 2 ≤ p * q + (p - q) * ⟪S x, x⟫ := by
  by_contra! k
  --> k : p * q + (p - q) * ⟪S x, x⟫ < ‖S x‖ ^ 2  ⊢ False
  obtain ⟨t, t0, ht⟩ := exists_pos_lt_mul (sub_pos.2 k) (p + q)
  --> t : ℝ;  t0 : 0 < t;  ht : p + q < t * (‖S x‖ ^ 2 - (p * q + (p - q) * ⟪S x, x⟫))
  have := And.intro (hp ((1 + t * q) • x + t • S x)) (hq ((1 + t * p) • x - t • S x))
  --> this : ⟪S ((1 + t * q) • x + t • S x), (1 + t * q) • x + t • S x⟫ ≤ p * ‖(1 + t * q) • x + t • S x‖ ^ 2 ∧ ⟪(-S) ((1 + t * p) • x - t • S x), (1 + t * p) • x - t • S x⟫ ≤ q * ‖(1 + t * p) • x - t • S x‖ ^ 2
  simp only [← real_inner_self_eq_norm_sq, LinearMap.neg_apply, inner_neg_left, map_add, map_sub, map_smul, inner_add_left, inner_add_right,
    inner_sub_left, inner_sub_right, real_inner_smul_left, inner_smul_right, h (S x) x, real_inner_comm (S x) x] at this
  simp only [real_inner_self_eq_norm_sq, x1] at this
  exact lt_irrefl p (by linear_combination this.1 + this.2 + ht + (3 * t + t ^ 2 * (p + q)) * k)
/-- At most `2 ^ (2 / P)`. -/
noncomputable def bulge (P : ℕ) : ℝ := if P = 2 then 2 else if P = 4 then 181 / 128 else 19 / 16
keep_only … (194 numbers)  in
theorem stadium (hP : P = 2 ∨ P = 4 ∨ P = 8) (p0 : 0 ≤ p) (q0 : 0 ≤ q) (h : p ^ P + q ^ P ≤ n ^ P) (hp : μ ≤ p) (hq : -μ ≤ q) :
    bulge P * (p * q + (p - q) * μ) - (bulge P - 1) * μ ^ 2 ≤ n ^ 2 := by
  wlog le : q ≤ p generalizing p q μ
  --> this : ∀ {p q μ : ℝ}, 0 ≤ p → 0 ≤ q → p ^ P + q ^ P ≤ n ^ P → μ ≤ p → -μ ≤ q → q ≤ p → bulge P * (p * q + (p - q) * μ) - (bulge P - 1) * μ ^ 2 ≤ n ^ 2
  --> le : ¬q ≤ p
  · linear_combination this q0 p0 (by linear_combination h) hq (by linear_combination hp) (le_of_not_ge le)
  --> le : q ≤ p
  have c1 : 0 < bulge P - 1 := by unfold bulge; /-> ⊢ 0 < (if P = 2 then 2 else if P = 4 then 181 / 128 else 19 / 16) - 1 -/ split_ifs <;> norm_num
  have root {v} (k : v ^ (P / 2) ≤ p ^ P + q ^ P) : v ≤ n ^ 2 :=
    le_of_pow_le_pow_left₀ (by omega) (sq_nonneg _) (k.trans (by rwa [← pow_mul, Nat.mul_div_cancel' (by omega)]))
  obtain ⟨b, b0, rfl⟩ : ∃ b ≥ 0, q = p - 2 * (bulge P - 1) * b :=
    ⟨(p - q) / (bulge P - 1) / 2, by have := sub_nonneg.2 le; positivity, by field⟩
  --> ⊢ bulge P * (p * (p - 2 * (bulge P - 1) * b) + (p - (p - 2 * (bulge P - 1) * b)) * μ) - (bulge P - 1) * μ ^ 2 ≤ n ^ 2
  obtain k | k := le_total p (bulge P * b)
  --> k : p ≤ bulge P * b
  · linear_combination (bulge P - 1) * (2 * mul_nonneg (sub_nonneg.2 hp) (sub_nonneg.2 k) + sq_nonneg (p - μ))
      + @root (p ^ 2) (by rw [← pow_mul, Nat.mul_div_cancel' (by omega)]; /-> ⊢ p ^ P ≤ p ^ P + (p - 2 * (bulge P - 1) * b) ^ P -/ linear_combination pow_nonneg q0 P)
  --> k : bulge P * b ≤ p
  obtain ⟨a, a0, rfl⟩ := exists_nonneg_add_of_le k
  --> a : ℝ;  a0 : 0 ≤ a;  p0 : 0 ≤ bulge P * b + a;  hp : μ ≤ bulge P * b + a
  --> q0 : 0 ≤ bulge P * b + a - 2 * (bulge P - 1) * b
  --> h : (bulge P * b + a) ^ P + (bulge P * b + a - 2 * (bulge P - 1) * b) ^ P ≤ n ^ P
  --> hq : -μ ≤ bulge P * b + a - 2 * (bulge P - 1) * b
  --> le : bulge P * b + a - 2 * (bulge P - 1) * b ≤ bulge P * b + a
  --> root : ∀ {v : ℝ}, v ^ (P / 2) ≤ (bulge P * b + a) ^ P + (bulge P * b + a - 2 * (bulge P - 1) * b) ^ P → v ≤ n ^ 2
  --> k : bulge P * b ≤ bulge P * b + a
  --> ⊢ bulge P * ((bulge P * b + a) * (bulge P * b + a - 2 * (bulge P - 1) * b) + (bulge P * b + a - (bulge P * b + a - 2 * (bulge P - 1) * b)) * μ) - (bulge P - 1) * μ ^ 2 ≤ n ^ 2
  refine le_trans (by linear_combination (bulge P - 1) * sq_nonneg (μ - bulge P * b))
    (@root (bulge P * ((a + b) ^ 2 + (bulge P - 1) * b ^ 2)) (sub_nonneg.1 ?_))
  --> ⊢ 0 ≤ (bulge P * b + a) ^ P + … ^ P - (bulge P * ((a + b) ^ 2 + (bulge P - 1) * b ^ 2)) ^ (P / 2)
  obtain rfl | rfl | rfl := hP <;> simp only [bulge, Nat.reduceEqDiff, ↓reduceIte, Nat.reduceDiv] <;> ring_nf <;> positivity
keep_only … (142 numbers)  in
/-- A Schatten norm leaves less room off the diagonal than on it. -/
theorem Symm.leg [FiniteDimensional ℝ H] (h : Symm S) (hP : P = 2 ∨ P = 4 ∨ P = 8) (x1 : ‖x‖ = 1)
    (k : ∀ p x q y, Peak S p x → Peak (-S) q y → p ^ P + q ^ P ≤ n ^ P) : bulge P * ‖S x‖ ^ 2 - (bulge P - 1) * ⟪S x, x⟫ ^ 2 ≤ n ^ 2 := by
  obtain ⟨p, _, hp⟩ := h.peak
  --> p : ℝ;  hp : Peak S p w✝
  obtain ⟨q, _, hq⟩ := h.neg.peak
  --> hp : Peak S p w✝¹;  q : ℝ;  hq : Peak (-S) q w✝
  have : 0 ≤ bulge P := by unfold bulge; /-> ⊢ 0 ≤ if P = 2 then 2 else if P = 4 then 181 / 128 else 19 / 16 -/ positivity
  grw [h.sq_le hp.2.2 hq.2.2 (add_nonneg hp.pos.1 hq.pos.1) x1]
  --> ⊢ bulge P * (p * q + (p - q) * ⟪S x, x⟫) - (bulge P - 1) * ⟪S x, x⟫ ^ 2 ≤ n ^ 2
  exact stadium hP hp.pos.1 hq.pos.1 (k _ _ _ _ hp hq) (by simpa [x1] using hp.2.2 x) (by simpa [x1] using hq.2.2 x)
keep_only … (139 numbers)  in
theorem Symm.gram [FiniteDimensional ℝ H] (h : Symm S) (hp : Upto S p) {s : Finset ℕ} {Z : ℕ → ℕ → ℝ}
    (hZ : ∀ x : ℕ → ℝ, 0 ≤ ∑ i ∈ s, ∑ j ∈ s, x i * Z i j * x j) (v : ℕ → H) :
    0 ≤ ∑ i ∈ s, ∑ j ∈ s, Z i j * (p * ⟪v i, v j⟫ - ⟪S (v i), v j⟫) := by
  obtain ⟨B, e⟩ : ∃ B : LinearMap.BilinForm ℝ H, ∀ x y, p * ⟪x, y⟫ - ⟪S x, y⟫ = B x y := ⟨p • innerₗ H - innerₗ H ∘ₗ S, fun _ _ => rfl⟩
  obtain ⟨b, o⟩ := B.exists_orthogonal_basis ⟨fun x y => by rw [← e, ← e, h, real_inner_comm]; /-> x y : H  ⊢ (RingHom.id ℝ) (p * ⟪y, x⟫ - ⟪S y, x⟫) = p * ⟪y, x⟫ - ⟪S y, x⟫ -/ rfl⟩
  --> b : Module.Basis (Fin (Module.finrank ℝ H)) ℝ H;  o : LinearMap.IsOrthoᵢ B ⇑b
  have this (x y) : p * ⟪x, y⟫ - ⟪S x, y⟫ = ∑ k, b.repr x k * b.repr y k * B (b k) (b k) := by
    nth_rw 1 [e, ← b.sum_repr x, ← b.sum_repr y, B.sum_left]
    --> ⊢ ∑ i, (B ((b.repr x) i • b i)) (∑ i, (b.repr y) i • b i) = ∑ k, (b.repr x) k * (b.repr y) k * (B (b k)) (b k)
    refine Finset.sum_congr rfl fun k _ => ?_
    --> k : Fin (Module.finrank ℝ H);  x✝ : k ∈ Finset.univ
    --> ⊢ (B ((b.repr x) k • b k)) (∑ i, (b.repr y) i • b i) = (b.repr x) k * (b.repr y) k * (B (b k)) (b k)
    rw [map_sum, Fintype.sum_eq_single k fun l hl => by simp [show B (b k) (b l) = 0 from o hl.symm], B.smul_left, B.smul_right, mul_assoc]
  simp only [this, Finset.mul_sum, Finset.sum_comm (s := s) (t := .univ)]
  --> ⊢ 0 ≤ ∑ y, ∑ x ∈ s, ∑ x_1 ∈ s, Z x x_1 * ((b.repr (v x)) y * (b.repr (v x_1)) y * (B (b y)) (b y))
  refine Finset.sum_nonneg fun k _ => (mul_nonneg (hZ fun i => b.repr (v i) k) (sub_nonneg.2 (hp (b k)))).trans_eq ?_
  --> k : Fin (Module.finrank ℝ H);  x✝ : k ∈ Finset.univ
  --> ⊢ (∑ i ∈ s, ∑ j ∈ s, (b.repr (v i)) k * Z i j * (b.repr (v j)) k) * (p * ‖b k‖ ^ 2 - ⟪S (b k), b k⟫) = ∑ x ∈ s, ∑ x_1 ∈ s, Z x x_1 * ((b.repr (v x)) k * (b.repr (v x_1)) k * (B (b k)) (b k))
  simp only [← real_inner_self_eq_norm_sq, e, Finset.sum_mul]
  --> ⊢ ∑ x ∈ s, ∑ i ∈ s, (b.repr (v x)) k * Z x i * (b.repr (v i)) k * (B (b k)) (b k) = …
  congr! 2; /-> x✝¹ : ℕ;  a✝¹ : x✝¹ ∈ s;  x✝ : ℕ;  a✝ : x✝ ∈ s  ⊢ (b.repr (v x✝¹)) k * Z x✝¹ x✝ * (b.repr (v x✝)) k * (B (b k)) (b k) = Z x✝¹ x✝ * ((b.repr (v x✝¹)) k * (b.repr (v x✝)) k * (B (b k)) (b k)) -/ ring
/-- The possible extreme eigenvalues `p` and `-q` of the tail. -/
def Region (m t p q : ℝ) : Prop := ∃ A ≥ 0, ∃ B ≥ 0, ∃ x ≥ 0, ∃ y ≥ 0,
  A ^ 2 + B ^ 2 ≤ m ^ 4 ∧ (x / (1 + x)) ^ 2 + (y / (1 + y)) ^ 2 ≤ t ^ 2 ∧ p ≤ x * A ∧ q ≤ y * B
end Glue
end

section -- G.Spread
keep_only … (448 numbers) 
/-! The tail `F`, which is `M ^ 16 / (1 - M ^ 8)` off the Perron vector. The extreme eigenvalues of `J F` share two Frobenius budgets. -/
namespace Glue
open scoped RealInnerProductSpace
variable {H V : Type*} [NormedAddCommGroup H] [InnerProductSpace ℝ H] [NormedAddCommGroup V] [InnerProductSpace ℝ V]
variable {J M : V →L[ℝ] V} {R : H →ₗ[ℝ] H} {I : V →ₗ[ℝ] H} {O : H →ₗ[ℝ] V} {N m Λ L θ μ t p q ε c : ℝ} {u : V} {v x y z : H}
def Gapped (N Λ L θ : ℝ) : Prop := 0 < L ∧ L ≤ 1 ∧ L ≤ Λ ∧ N ≤ L ^ 2 + (θ * L) ^ 2 ∧ 0 ≤ θ ∧ θ < 1
def Deflates (R B : H →ₗ[ℝ] H) (v : H) (X : ℝ) : Prop := ∃ (α : ℝ) (C : H →ₗ[ℝ] H),
  (∀ x, C x = B x - (α * ⟪R v, x⟫) • v) ∧ ∀ x y, Pair x y → ‖C x‖ ^ 2 + ‖C y‖ ^ 2 ≤ X
def Form (J M : V →L[ℝ] V) : Prop := (∀ x, J (J x) = x) ∧ (∀ x y, ⟪J x, y⟫ = ⟪J y, x⟫) ∧ ∀ x y, ⟪J (M x), y⟫ = ⟪J x, M y⟫
noncomputable def leg (J M : V →L[ℝ] V) (r : V) (k P : ℕ) : ℝ := bulge P * ‖(M ^ k) r‖ ^ 2 - (bulge P - 1) * ⟪J r, (M ^ k) r⟫ ^ 2
def Tail (J M F : V →L[ℝ] V) (u : V) (m t z f d : ℝ) : Prop := Symm (J.1 ∘ₗ F.1) ∧ Commute F M ∧
  F u = f • u ∧ |f| ≤ (1 + z) * (t / (1 - t)) ∧
  (∀ x, (M ^ 16) x - F x + (M ^ 8) (F x) = (d * ⟪J u, x⟫) • u) ∧ |d| * |⟪J u, u⟫| ≤ (1 + z) * (1 + z / (1 - t)) ∧
  (∀ x, ‖x‖ = 1 → ⟪J (F x), F x⟫ ≤ t * (t / (1 - t) * m) ^ 2 + |d| * (2 * (t / (1 - t)) ^ 2) * ⟪J u, x⟫ ^ 2) ∧
  ∃ p ≥ 0, ∃ q ≥ 0, Upto (J.1 ∘ₗ F.1) p ∧ Upto (-J.1 ∘ₗ F.1) q ∧ Region m t p q
keep_only … (79 numbers)  in
theorem pow_eigen (hu : M u = c • u) (k : ℕ) : (M ^ k) u = c ^ k • u := by
  induction k with
  --> ⊢ (M ^ 0) u = c ^ 0 • u
  | zero => simp
  --> ih : (M ^ k) u = c ^ k • u  ⊢ (M ^ (k + 1)) u = c ^ (k + 1) • u
  | succ k ih => rw [pow_succ', pow_succ c, mul_smul, ← hu, ← map_smul, ← ih]; /-> ⊢ (M * M ^ k) u = M ((M ^ k) u) -/ rfl
namespace Form
variable (h : Form J M)
include h
theorem right (x y) : ⟪x, J y⟫ = ⟪J x, y⟫ := by rw [real_inner_comm, h.2.1]
theorem iso (x) : ‖J x‖ = ‖x‖ := by rw [norm_eq_sqrt_real_inner, h.right, h.1, norm_eq_sqrt_real_inner]
theorem pow (k : ℕ) (x y) : ⟪J ((M ^ k) x), y⟫ = ⟪J x, (M ^ k) y⟫ := by
  induction k generalizing x with
  --> ⊢ ⟪J ((M ^ 0) x), y⟫ = ⟪J x, (M ^ 0) y⟫
  | zero => rfl
  --> ih : ∀ (x : V), ⟪J ((M ^ k) x), y⟫ = ⟪J x, (M ^ k) y⟫
  --> ⊢ ⟪J ((M ^ (k + 1)) x), y⟫ = ⟪J x, (M ^ (k + 1)) y⟫
  | succ k ih => nth_rw 2 [pow_succ']; /-> ⊢ ⟪J ((M ^ (k + 1)) x), y⟫ = ⟪J x, (M * M ^ k) y⟫ -/ exact (ih (M x)).trans (h.2.2 ..)
theorem left (hu : M u = c • u) (k : ℕ) (x) : ⟪J u, (M ^ k) x⟫ = c ^ k * ⟪J u, x⟫ := by
  rw [← h.pow, pow_eigen hu, map_smul, real_inner_smul_left]
keep_only … (49 numbers)  in
theorem leg_le [FiniteDimensional ℝ V] {k P} (hP : P = 2 ∨ P = 4 ∨ P = 8) (u1 : ‖u‖ = 1) (two : ∀ p x q y, Peak (J.1 ∘ₗ (M ^ k).1) p x →
    Peak (-J.1 ∘ₗ (M ^ k).1) q y → Pair x y → p ^ P + q ^ P ≤ c ^ P) : leg J M u k P ≤ c ^ 2 := by
  have s : Symm (J.1 ∘ₗ (M ^ k).1) := fun x y => (h.pow ..).trans ((h.2.1 ..))
  rw [leg, ← h.iso, h.2.1]
  --> ⊢ bulge P * ‖J ((M ^ k) u)‖ ^ 2 - (bulge P - 1) * ⟪J ((M ^ k) u), u⟫ ^ 2 ≤ c ^ 2
  exact s.leg hP u1 fun p x q y a b => two p x q y a b (a.pair s b)
end Form
namespace Setup
variable (h : Setup J M R I O N m)
include h
theorem form : Form J M := ⟨h.J_J, h.J_symm, h.M_symm⟩
theorem R_inner (x y) : ⟪R x, R y⟫ = ⟪x, y⟫ := by rw [h.R_symm, h.R_R, real_inner_comm]
keep_only … (221 numbers)  in
theorem I_le (x) : ‖I x‖ ≤ m * ‖x‖ := by
  have m0 := h.m0
  --> m0 : 0 ≤ m
  obtain e | pos := (norm_nonneg (I x)).eq_or_lt
  --> e : 0 = ‖I x‖
  · rw [← e]; /-> ⊢ 0 ≤ m * ‖x‖ -/ positivity
  --> pos : 0 < ‖I x‖
  have k := real_inner_le_norm (J x) (O (‖I x‖⁻¹ • R (I x)))
  --> k : ⟪J x, O (‖I x‖⁻¹ • R (I x))⟫ ≤ ‖J x‖ * ‖O (‖I x‖⁻¹ • R (I x))‖
  have le {z} (hz : ‖z‖ = 1) : ‖O z‖ ≤ m := le_of_pow_le_pow_left₀ four_ne_zero m0 <| by
    --> z : H;  hz : ‖z‖ = 1  ⊢ ‖O z‖ ^ 4 ≤ m ^ 4
    have := h.flip _ ![‖O z‖ ^ 2 • z] ![z]
    --> this : 2 * ∑ i, (fun x y => ⟪O x, O y⟫) (![‖O z‖ ^ 2 • z] i) (![z] i) ≤ m ^ 4 + ∑ i, ∑ j, ⟪![‖O z‖ ^ 2 • z] i, ![‖O z‖ ^ 2 • z] j⟫ * ⟪![z] i, ![z] j⟫
    simp [inner_smul_left, norm_smul, hz] at this
    --> this : 2 * (‖O z‖ ^ 2 * ‖O z‖ ^ 2) ≤ m ^ 4 + (‖O z‖ ^ 2) ^ 2
    linarith only [this]
  grw [h.J_le, le (by simp [norm_smul, h.R_iso, pos.ne']), ← h.adj, mul_comm] at k
  --> k : ⟪R (I x), ‖I x‖⁻¹ • R (I x)⟫ ≤ m * ‖x‖
  simpa [inner_smul_right, h.R_iso, sq, ← mul_assoc] using k
keep_only … (139 numbers)  in
theorem neg : Setup (-J) M (-R) I O N m := by
  refine ⟨?_, ?_, by simpa using h.J_symm, ?_, ?_, by simpa using h.R_symm, ?_, ?_, h.OI, h.m0, h.hs,
    fun n x y => by simpa using h.block n (-x) y, h.flip⟩ <;> simp [h.J_le, h.J_J, h.M_symm, h.R_R, h.R_iso, h.adj]
theorem left (e : I (O v) = Λ • v) (z) : ⟪J (O v), O z⟫ = Λ * ⟪R v, z⟫ := by rw [← h.adj, e, map_smul, real_inner_smul_left]
keep_only … (176 numbers)  in
theorem perron (v1 : ‖v‖ = 1) (e : I (O v) = Λ • v) (g : Gapped N Λ L θ) :
    L ^ 2 * (1 - max (2 * θ - 1) 0 ^ 2) ≤ ⟪J (O (R v)), O (R v)⟫ ^ 2 := by
  obtain ⟨L0, L1, hL, hN, θ0, θ1⟩ := g
  --> L0 : 0 < L;  L1 : L ≤ 1;  hL : L ≤ Λ;  hN : N ≤ L ^ 2 + (θ * L) ^ 2;  θ0 : 0 ≤ θ;  θ1 : θ < 1
  obtain ⟨b, -, d, -, k, -, hd⟩ := h.hs.split v1 e L0 hL hN
  --> b d : ℝ;  k : b ^ 2 + d ^ 2 ≤ θ ^ 2;  hd : ∀ (y : H), ‖(off v) ((I ∘ₗ O) y)‖ ≤ d * L * ‖(off v) y‖
  have one := norm_split v1 (R v)
  --> one : ‖R v‖ ^ 2 = |⟪v, R v⟫| ^ 2 + ‖(off v) (R v)‖ ^ 2
  have sp := (inner_split v1 (R v) (I (O (R v)))).le
  --> sp : ⟪R v, I (O (R v))⟫ ≤ ⟪v, R v⟫ * ⟪v, I (O (R v))⟫ + ⟪(off v) (R v), (off v) (I (O (R v)))⟫
  simp only [h.R_iso, v1, LinearMap.comp_apply] at one hd
  --> hd : ∀ (y : H), ‖(off v) (I (O y))‖ ≤ d * L * ‖(off v) y‖
  --> one : 1 ^ 2 = |⟪v, R v⟫| ^ 2 + ‖(off v) (R v)‖ ^ 2
  rw [h.R_symm, h.adj, h.J_symm, h.left e, real_inner_self_eq_norm_sq, h.R_iso, v1,
    show ⟪v, I (O (R v))⟫ = ⟪J (O (R v)), O (R v)⟫ by rw [← h.adj, h.R_symm, h.R_R]] at sp
  --> sp : Λ * 1 ^ 2 ≤ ⟪v, R v⟫ * ⟪J (O (R v)), O (R v)⟫ + ⟪(off v) (R v), (off v) (I (O (R v)))⟫
  grw [le_abs_self (⟪v, R v⟫ * _), abs_mul, real_inner_le_norm (off v _), hd, ← hL,
    show d ≤ θ from le_of_sq_le_sq (by linarith only [k, sq_nonneg b]) θ0] at sp
  --> sp : L * 1 ^ 2 ≤ |⟪v, R v⟫| * |⟪J (O (R v)), O (R v)⟫| + ‖(off v) (R v)‖ * (θ * L * ‖(off v) (R v)‖)
  rw [← sq_abs ⟪J _, _⟫]
  --> ⊢ L ^ 2 * (1 - max (2 * θ - 1) 0 ^ 2) ≤ |⟪J (O (R v)), O (R v)⟫| ^ 2
  generalize |⟪v, R v⟫| = c, ‖off v (R v)‖ = s, |⟪J (O (R v)), O (R v)⟫| = a at *
  --> c s a : ℝ;  sp : L * 1 ^ 2 ≤ c * a + s * (θ * L * s);  one : 1 ^ 2 = c ^ 2 + s ^ 2
  --> ⊢ L ^ 2 * (1 - max (2 * θ - 1) 0 ^ 2) ≤ a ^ 2
  have pos : 0 < 1 - θ * s ^ 2 := by linear_combination θ1 + θ * (sq_nonneg c - one)
  obtain ⟨k0, k1⟩ : 0 ≤ 1 - max (2 * θ - 1) 0 ^ 2 ∧ (1 - max (2 * θ - 1) 0 ^ 2) * (1 - s ^ 2) ≤ (1 - θ * s ^ 2) ^ 2 := by
    obtain ⟨e, k⟩ | ⟨e, k⟩ := max_cases (2 * θ - 1) 0 <;> rw [e]
    --> e : max (2 * θ - 1) 0 = 2 * θ - 1;  k : 0 ≤ 2 * θ - 1
    --> ⊢ 0 ≤ 1 - (2 * θ - 1) ^ 2 ∧ (1 - (2 * θ - 1) ^ 2) * (1 - s ^ 2) ≤ (1 - θ * s ^ 2) ^ 2
    · exact ⟨by linear_combination 4 * θ * θ1.le, by linear_combination sq_nonneg (1 - 2 * θ + θ * s ^ 2)⟩
    --> e : max (2 * θ - 1) 0 = 0;  k : 2 * θ - 1 < 0
    --> ⊢ 0 ≤ 1 - 0 ^ 2 ∧ (1 - 0 ^ 2) * (1 - s ^ 2) ≤ (1 - θ * s ^ 2) ^ 2
    · exact ⟨by norm_num, by linear_combination s ^ 2 * k.le + sq_nonneg (θ * s ^ 2)⟩
  refine le_of_mul_le_mul_left ?_ (pow_pos pos 2)
  --> ⊢ (1 - θ * s ^ 2) ^ 2 * (L ^ 2 * (1 - max (2 * θ - 1) 0 ^ 2)) ≤ (1 - θ * s ^ 2) ^ 2 * a ^ 2
  linear_combination a ^ 2 * k1 + (1 - max (2 * θ - 1) 0 ^ 2) *
    (pow_le_pow_left₀ (b := c * a) (mul_pos L0 pos).le (by linarith only [sp]) 2 - a ^ 2 * one)
keep_only … (109 numbers)  in
theorem two_I {x y : V} (k : Pair x y) : (‖I x‖ ^ 2) ^ 2 + (‖I y‖ ^ 2) ^ 2 ≤ m ^ 4 := by
  have A := h.flip _ ![R (I x), R (I y)] ![R (I x), R (I y)]
  --> A : 2 * ∑ i, (fun x y => ⟪O x, O y⟫) (![R (I x), R (I y)] i) (![R (I x), R (I y)] i) ≤ m ^ 4 + ∑ i, ∑ j, ⟪![R (I x), R (I y)] i, ![R (I x), R (I y)] j⟫ * ⟪![R (I x), R (I y)] i, ![R (I x), R (I y)] j⟫
  have B (z) := k.bessel (J (O (R (I z))))
  --> B : ∀ (z : V), ⟪x, J (O (R (I z)))⟫ ^ 2 + ⟪y, J (O (R (I z)))⟫ ^ 2 ≤ ‖J (O (R (I z)))‖ ^ 2
  simp only [Fin.sum_univ_two, Matrix.cons_val, h.form.right, ← h.adj, h.R_inner, h.form.iso, real_inner_comm (I x) (I y)] at A B
  --> A : 2 * (⟪O (R (I x)), O (R (I x))⟫ + ⟪O (R (I y)), O (R (I y))⟫) ≤ m ^ 4 + (⟪I x, I x⟫ * ⟪I x, I x⟫ + ⟪I x, I y⟫ * ⟪I x, I y⟫ + (⟪I x, I y⟫ * ⟪I x, I y⟫ + ⟪I y, I y⟫ * ⟪I y, I y⟫))
  --> B : ∀ (z : V), ⟪I x, I z⟫ ^ 2 + ⟪I y, I z⟫ ^ 2 ≤ ‖O (R (I z))‖ ^ 2
  simp only [real_inner_self_eq_norm_sq (O _)] at A
  --> A : 2 * (‖O (R (I x))‖ ^ 2 + ‖O (R (I y))‖ ^ 2) ≤ …
  simp only [← real_inner_self_eq_norm_sq]
  --> ⊢ ⟪I x, I x⟫ ^ 2 + ⟪I y, I y⟫ ^ 2 ≤ m ^ 4
  linear_combination A + 2 * B x + 2 * B y + 2 * sq_nonneg ⟪I y, I x⟫
keep_only … (125 numbers)  in
theorem eight [FiniteDimensional ℝ V] (u1 : ‖u‖ = 1) : leg J M u 8 2 ≤ (m ^ 2) ^ 2 :=
  h.form.leg_le (.inl rfl) u1 fun p x q y hp hq k => by
    --> ⊢ p ^ 2 + q ^ 2 ≤ (m ^ 2) ^ 2
    have this (x) : |⟪J ((M ^ 8) x), x⟫| ≤ ‖I x‖ ^ 2 := by grw [h.J_symm, ← h.OI, ← h.adj, abs_real_inner_le_norm, h.R_iso, sq]
    grw [← pow_mul, ← h.two_I k, ← this, ← this, ← hp.pos.2.2, ← hq.pos.2.2, LinearMap.neg_apply, inner_neg_left, neg_sq, sq_abs, sq_abs]
    --> ⊢ ⟪(↑J ∘ₗ ↑(M ^ 8)) x, x⟫ ^ 2 + ⟪(↑J ∘ₗ ↑(M ^ 8)) y, y⟫ ^ 2 ≤ ⟪J ((M ^ 8) x), x⟫ ^ 2 + ⟪J ((M ^ 8) y), y⟫ ^ 2
    rfl
keep_only … (214 numbers)  in
/-- Removes the Perron part in the way that leaves the least Frobenius norm. -/
theorem deflate (v1 : ‖v‖ = 1) (e : I (O v) = Λ • v) (g : Gapped N Λ L θ) (ht : N - L ^ 2 * (1 - max (2 * θ - 1) 0 ^ 2) ≤ t) : Deflates R (I ∘ₗ O) v t := by
  have low := h.perron v1 e g
  --> low : L ^ 2 * (1 - max (2 * θ - 1) 0 ^ 2) ≤ ⟪J (O (R v)), O (R v)⟫ ^ 2
  generalize hα : ⟪J (O (R v)), O (R v)⟫ = α at low
  --> α : ℝ;  hα : ⟪J (O (R v)), O (R v)⟫ = α;  low : L ^ 2 * (1 - max (2 * θ - 1) 0 ^ 2) ≤ α ^ 2
  obtain ⟨B, hB⟩ : ∃ B : H →ₗ[ℝ] H, ∀ x, B x = I (O x) - (α * ⟪R v, x⟫) • v := ⟨I ∘ₗ O - (α • innerₗ H (R v)).smulRight v, fun _ => rfl⟩
  refine ⟨α, B, hB, fun x y k => ?_⟩
  --> x y : H;  k : Pair x y  ⊢ ‖B x‖ ^ 2 + ‖B y‖ ^ 2 ≤ t
  have this (x) : ⟪J (O x), O (R (B x))⟫ = ‖B x‖ ^ 2 + α * ⟪R v, x⟫ * ⟪v, B x⟫ := by
    rw [← h.adj, h.R_inner, ← real_inner_self_eq_norm_sq, ← real_inner_smul_left v, ← inner_add_left, hB, sub_add_cancel]
  have A := h.block _ ![x, y, (α - ⟪R v, x⟫ * ⟪v, B x⟫ - ⟪R v, y⟫ * ⟪v, B y⟫) • R v] ![R (B x), R (B y), R v]
  --> A : 2 * ∑ i, (fun x y => ⟪J (O x), O y⟫) (![x, y, (α - ⟪R v, x⟫ * ⟪v, B x⟫ - ⟪R v, y⟫ * ⟪v, B y⟫) • R v] i) (![R (B x), R (B y), R v] i) ≤ N + ∑ i, ∑ j, ⟪![x, y, (α - ⟪R v, x⟫ * ⟪v, B x⟫ - ⟪R v, y⟫ * ⟪v, B y⟫) • R v] i, ![x, y, (α - ⟪R v, x⟫ * ⟪v, B x⟫ - ⟪R v, y⟫ * ⟪v, B y⟫) • R v] j⟫ * ⟪![R (B x), R (B y), R v] i, ![R (B x), R (B y), R v] j⟫
  simp only [Fin.sum_univ_three, Matrix.cons_val, map_smul, real_inner_smul_left, inner_smul_right, this, hα, h.R_inner, k.2.2,
    real_inner_comm (R v) x, real_inner_comm (R v) y, real_inner_comm v (B _)] at A
  simp only [real_inner_self_eq_norm_sq, v1] at A
  grw [k.1, k.2.1] at A
  linear_combination A + low + ht + sq_nonneg (⟪R v, x⟫ * ⟪v, B x⟫ + ⟪R v, y⟫ * ⟪v, B y⟫)
variable [FiniteDimensional ℝ H] [FiniteDimensional ℝ V]
keep_only … (231 numbers)  in
/-- `F = O B I / (1 - B)`. -/
theorem spread {B : H →ₗ[ℝ] H} (hB : ∀ x y, ⟪R (B x), y⟫ = ⟪R (B y), x⟫) (two : ∀ x y, Pair x y → ‖B x‖ ^ 2 + ‖B y‖ ^ 2 ≤ t ^ 2)
    (le : ∀ x, ‖B x‖ ≤ c * ‖x - B x‖) : ∃ F : V →L[ℝ] V, (∀ x, ∃ z, z - B z = I x ∧ F x = O (B z)) ∧ Symm (J.1 ∘ₗ F.1) ∧
      ∃ p ≥ 0, ∃ q ≥ 0, Upto (J.1 ∘ₗ F.1) p ∧ Upto (-J.1 ∘ₗ F.1) q ∧ Region m t p q := by
  have : Function.Injective (LinearMap.id - B : H →ₗ[ℝ] H) := (injective_iff_map_eq_zero _).2
    fun x (e : x - B x = 0) => (sub_eq_zero.1 e).trans (by simpa [e] using le x)
  obtain ⟨C, hC⟩ := LinearMap.exists_rightInverse_of_surjective _ (LinearMap.range_eq_top.2 (LinearMap.surjective_of_injective this))
  --> C : H →ₗ[ℝ] H;  hC : (LinearMap.id - B) ∘ₗ C = LinearMap.id
  replace hC (x) : C x - B (C x) = x := LinearMap.congr_fun hC x
  let G := R ∘ₗ B ∘ₗ C
  let F := (O ∘ₗ B ∘ₗ C ∘ₗ I).toContinuousLinearMap
  have e (x y) : ⟪(J.1 ∘ₗ F.1) x, y⟫ = ⟪G (I x), I y⟫ := (h.J_symm ..).trans ((h.adj ..).symm.trans (h.R_symm ..))
  have sG : Symm G := fun x y => by
    --> x y : H  ⊢ ⟪G x, y⟫ = ⟪G y, x⟫
    nth_rw 1 [← hC y]; nth_rw 2 [← hC x]
    --> ⊢ ⟪G x, C y - B (C y)⟫ = ⟪G y, C x - B (C x)⟫
    rw [inner_sub_right, inner_sub_right]
    --> ⊢ ⟪G x, C y⟫ - ⟪G x, B (C y)⟫ = ⟪G y, C x⟫ - ⟪G y, B (C x)⟫
    exact congrArg₂ _ (hB ..) (h.R_symm ..)
  have sF : Symm (J.1 ∘ₗ F.1) := fun x y => by rw [e, e, sG]
  obtain ⟨a, x, ha⟩ := sG.peak
  --> a : ℝ;  x : H;  ha : Peak G a x
  obtain ⟨b, y, hb⟩ := sG.neg.peak
  --> b : ℝ;  y : H;  hb : Peak (-G) b y
  obtain ⟨p, u, hp⟩ := sF.peak
  --> p : ℝ;  u : V;  hp : Peak (↑J ∘ₗ ↑F) p u
  obtain ⟨q, v, hq⟩ := sF.neg.peak
  --> q : ℝ;  v : V;  hq : Peak (-↑J ∘ₗ ↑F) q v
  have key {S a x} (k : Peak S a x) (e : S = G ∨ S = -G) : (a / (1 + a)) ^ 2 ≤ ‖B x‖ ^ 2 := by
    obtain ⟨a0, x1, ax⟩ := k.pos
    --> a0 : 0 ≤ a;  x1 : ‖x‖ ≤ 1;  ax : ⟪S x, x⟫ = a
    replace e : ‖B (C x)‖ = ‖S x‖ ∧ |⟪S x, x⟫| = |⟪R (B (C x)), x⟫| := by obtain rfl | rfl := e <;> simp [G, h.R_iso]
    have := e.2.le
    --> this : |⟪S x, x⟫| ≤ |⟪R (B (C x)), x⟫|
    grw [ax, ← le_abs_self a, hB, abs_real_inner_le_norm, h.R_iso, norm_le_insert' (C x) (B (C x)), hC, e.1, k.2.1, norm_smul_of_nonneg a0, x1] at this
    --> this : a ≤ ‖B x‖ * (a * 1 + 1)
    exact pow_le_pow_left₀ (by positivity) ((div_le_iff₀ (by positivity)).2 (by linear_combination this)) 2
  refine ⟨F, fun x => ⟨_, hC _, rfl⟩, sF, p, hp.pos.1, q, hq.pos.1, hp.2.2, hq.2.2, _, sq_nonneg _, _, sq_nonneg _, a, ha.pos.1, b, hb.pos.1,
    h.two_I (hp.pair sF hq), (add_le_add (key ha (.inl rfl)) (key hb (.inr rfl))).trans (two _ _ (ha.pair sG hb)), ?_, ?_⟩
  --> ⊢ p ≤ a * ‖I u‖ ^ 2
  · rw [← hp.pos.2.2, e]; /-> ⊢ ⟪G (I u), I u⟫ ≤ a * ‖I u‖ ^ 2 -/ exact ha.2.2 _
  --> ⊢ q ≤ b * ‖I v‖ ^ 2
  · simpa only [← hq.pos.2.2, LinearMap.neg_apply, inner_neg_left, e] using hb.2.2 (I v)
keep_only … (332 numbers)  in
theorem tail {l z : ℝ} (u1 : ‖I u‖ = 1) (hu : M u = l • u) (g : Gapped N (l ^ 8) L θ) (t0 : 0 ≤ t) (t1 : t < 1)
    (ht : Deflates R (I ∘ₗ O) (I u) (t ^ 2)) (hz : |l ^ 8 - 1| ≤ z) : ∃ F f d, Tail J M F u m t z f d := by
  have Mu := pow_eigen hu 8
  --> Mu : (M ^ 8) u = l ^ 8 • u
  have Ju (x) := h.form.left hu 8 x
  --> Ju : ∀ (x : V), ⟪J u, (M ^ 8) x⟫ = l ^ 8 * ⟪J u, x⟫
  have l0 := g.1.trans_le g.2.2.1
  --> l0 : 0 < l ^ 8
  generalize l ^ 8 = Λ at *
  --> Λ : ℝ;  g : Gapped N Λ L θ;  hz : |Λ - 1| ≤ z;  Mu : (M ^ 8) u = Λ • u
  --> Ju : ∀ (x : V), ⟪J u, (M ^ 8) x⟫ = Λ * ⟪J u, x⟫;  l0 : 0 < Λ
  have Ru (x) : ⟪R (I u), I x⟫ = Λ * ⟪J u, x⟫ := by rw [h.adj, h.OI, Ju]
  obtain ⟨α, B, hB, two⟩ := ht
  --> α : ℝ;  B : H →ₗ[ℝ] H;  hB : ∀ (x : H), B x = (I ∘ₗ O) x - (α * ⟪R (I u), x⟫) • I u
  --> two : ∀ (x y : H), Pair x y → ‖B x‖ ^ 2 + ‖B y‖ ^ 2 ≤ t ^ 2
  simp only [LinearMap.comp_apply] at hB
  --> hB : ∀ (x : H), B x = I (O x) - (α * ⟪R (I u), x⟫) • I u
  have op (x) : ‖B x‖ ≤ t * ‖x‖ := B.toContinuousLinearMap.le_of_opNorm_le (ContinuousLinearMap.opNorm_le_of_unit_norm t0
    fun x hx => le_of_sq_le_sq (by simpa using two x 0 (by simp [Pair, hx])) t0) x
  rw [← sub_pos] at t1
  --> t1 : 0 < 1 - t
  have le (x) : ‖B x‖ ≤ t / (1 - t) * ‖x - B x‖ := by
    rw [div_mul_eq_mul_div, le_div_iff₀ t1]; /-> ⊢ ‖B x‖ * (1 - t) ≤ t * ‖x - B x‖ -/ linear_combination op x + t * norm_sub_norm_le x (B x)
  obtain ⟨F, hF, sF, pq⟩ := h.spread (fun x y => by
    --> x y : H  ⊢ ⟪R (B x), y⟫ = ⟪R (B y), x⟫
    simp only [hB, map_sub, map_smul, inner_sub_left, real_inner_smul_left, h.adj (O _), h.J_symm (O x)]; ring) two le
  --> F : V →L[ℝ] V;  hF : ∀ (x : V), ∃ z, z - B z = I x ∧ F x = O (B z);  sF : Symm (↑J ∘ₗ ↑F)
  --> pq : ∃ p ≥ 0, ∃ q ≥ 0, Upto (↑J ∘ₗ ↑F) p ∧ Upto (-↑J ∘ₗ ↑F) q ∧ Region m t p q
  let A (y) := (M ^ 8) y - (α * (Λ * ⟪J u, y⟫)) • u
  have IA (y) : I (A y) = B (I y) := by rw [hB, h.OI, Ru, ← map_smul, ← map_sub]
  have FA (y) : F (y - A y) = (M ^ 8) (A y) := by
    obtain ⟨w, e, k⟩ := hF (y - A y)
    --> w : H;  e : w - B w = I (y - A y);  k : F (y - A y) = O (B w)
    have := le (w - I y)
    --> this : ‖B (w - I y)‖ ≤ t / (1 - t) * ‖w - I y - B (w - I y)‖
    rw [map_sub, sub_sub_sub_comm, e, map_sub, IA, sub_self, norm_zero, mul_zero, norm_le_zero_iff, sub_eq_zero] at this
    --> this : B w = B (I y)
    rw [k, this, ← IA, h.OI]
  have onto (x) : ∃ y, y - A y = x := by
    obtain ⟨w, e, -⟩ := hF x
    --> w : H;  e : w - B w = I x
    obtain ⟨y, hy⟩ : ∃ y, y - (O w - (α * ⟪R (I u), w⟫) • u) = x := ⟨_, add_sub_cancel_right ..⟩
    rw [← hy, map_sub, map_sub, map_smul, ← hB, sub_left_inj] at e
    --> e : w = I y
    rw [e, h.OI, Ru] at hy
    --> hy : y - ((M ^ 8) y - (α * (Λ * ⟪J u, y⟫)) • u) = x
    exact ⟨y, hy⟩
  obtain ⟨a, ha⟩ : ∃ a, a = Λ - α * (Λ * ⟪J u, u⟫) := ⟨_, rfl⟩
  have Au : A u = a • u := by rw [ha, sub_smul, ← Mu]
  have JA (y) : ⟪J u, A y⟫ = a * ⟪J u, y⟫ := by rw [inner_sub_right, Ju, inner_smul_right, ha]; /-> ⊢ Λ * ⟪J u, y⟫ - α * (Λ * ⟪J u, y⟫) * ⟪J u, u⟫ = (Λ - α * (Λ * ⟪J u, u⟫)) * ⟪J u, y⟫ -/ ring
  have at' : |a| ≤ t := by simpa [← IA, Au, norm_smul, u1] using op (I u)
  have a1 : 1 - t ≤ |1 - a| := by linear_combination le_of_abs_le at' + le_abs_self (1 - a)
  have a0 := abs_pos.1 (t1.trans_le a1)
  --> a0 : 1 - a ≠ 0
  have Λ1 : |Λ| ≤ 1 + z := by linear_combination le_of_abs_le hz + abs_of_pos l0
  have z0 := (abs_nonneg _).trans hz
  --> z0 : 0 ≤ z
  refine ⟨F, Λ * (a / (1 - a)), α * Λ ^ 2 / (1 - a), sF, ContinuousLinearMap.ext fun x => ?_, ?_, ?_, fun x => ?_, ?_, fun x x1 => ?_, pq⟩
  --> x : V  ⊢ (F * M) x = (M * F) x
  · obtain ⟨y, rfl⟩ := onto x
    --> y : V  ⊢ (F * M) (y - A y) = (M * F) (y - A y)
    have : M (A y) = A (M y) := by
      simp only [A, map_sub, map_smul, hu, ← h.M_symm, real_inner_smul_left]; /-> ⊢ M ((M ^ 8) y) - (α * (Λ * ⟪J u, y⟫)) • l • u = (M ^ 8) (M y) - (α * (Λ * (l * ⟪J u, y⟫))) • u -/ exact congrArg₂ _ rfl (by module)
    change F (M _) = M (F _)
    --> ⊢ F (M (y - A y)) = M (F (y - A y))
    rw [FA, map_sub, this, FA, ← this]; /-> ⊢ (M ^ 8) (M (A y)) = M ((M ^ 8) (A y)) -/ rfl
  --> ⊢ F u = (Λ * (a / (1 - a))) • u
  · have := FA u
    --> this : F (u - A u) = (M ^ 8) (A u)
    rw [Au, map_sub, map_smul, map_smul, Mu] at this
    --> this : F u - a • F u = a • Λ • u
    linear_combination (norm := match_scalars <;> field) (1 - a)⁻¹ • this
  --> ⊢ |Λ * (a / (1 - a))| ≤ (1 + z) * (t / (1 - t))
  · rw [abs_mul, abs_div]; /-> ⊢ |Λ| * (|a| / |1 - a|) ≤ (1 + z) * (t / (1 - t)) -/ gcongr
  --> x : V  ⊢ (M ^ 16) x - F x + (M ^ 8) (F x) = (α * Λ ^ 2 / (1 - a) * ⟪J u, x⟫) • u
  · obtain ⟨y, rfl⟩ := onto x
    --> y : V
    --> ⊢ (M ^ 16) (y - A y) - F (y - A y) + (M ^ 8) (F (y - A y)) = (α * Λ ^ 2 / (1 - a) * ⟪J u, y - A y⟫) • u
    rw [FA, inner_sub_right, JA, show M ^ 16 = M ^ 8 * M ^ 8 from pow_add M 8 8]
    --> ⊢ (M ^ 8 * M ^ 8) (y - A y) - (M ^ 8) (A y) + (M ^ 8) ((M ^ 8) (A y)) = (α * Λ ^ 2 / (1 - a) * (⟪J u, y⟫ - a * ⟪J u, y⟫)) • u
    simp only [A, map_sub, map_smul, Mu, show ∀ x, (M ^ 8 * M ^ 8) x = (M ^ 8) ((M ^ 8) x) from fun _ => rfl]
    --> ⊢ (M ^ 8) ((M ^ 8) y) - ((M ^ 8) ((M ^ 8) ((M ^ 8) y)) - (α * (Λ * ⟪J u, y⟫)) • Λ • Λ • u) - ((M ^ 8) ((M ^ 8) y) - (α * (Λ * ⟪J u, y⟫)) • Λ • u) + ((M ^ 8) ((M ^ 8) ((M ^ 8) y)) - (α * (Λ * ⟪J u, y⟫)) • Λ • Λ • u) = …
    match_scalars <;> field
  --> ⊢ |α * Λ ^ 2 / (1 - a)| * |⟪J u, u⟫| ≤ (1 + z) * (1 + z / (1 - t))
  · grw [← abs_mul, show α * Λ ^ 2 / (1 - a) * ⟪J u, u⟫ = Λ * (1 + (Λ - 1) / (1 - a)) by
      linear_combination (norm := field) Λ / (1 - a) * ha,
      abs_mul, abs_add_le, abs_div, abs_one]
    --> ⊢ |Λ| * (1 + |Λ - 1| / |1 - a|) ≤ (1 + z) * (1 + z / (1 - t))
    gcongr
  --> x : V;  x1 : ‖x‖ = 1
  --> ⊢ ⟪J (F x), F x⟫ ≤ t * (t / (1 - t) * m) ^ 2 + |α * Λ ^ 2 / (1 - a)| * (2 * (t / (1 - t)) ^ 2) * ⟪J u, x⟫ ^ 2
  · obtain ⟨y, rfl⟩ := onto x
    --> y : V;  x1 : ‖y - A y‖ = 1
    --> ⊢ ⟪J (F (y - A y)), F (y - A y)⟫ ≤ t * (t / (1 - t) * m) ^ 2 + … * ⟪J u, y - A y⟫ ^ 2
    have k := real_inner_le_norm (R (I (A y))) (B (I (A y)))
    --> k : ⟪R (I (A y)), B (I (A y))⟫ ≤ ‖R (I (A y))‖ * ‖B (I (A y))‖
    have m0 := h.m0
    --> m0 : 0 ≤ m
    have n : ‖I (A y)‖ ≤ t / (1 - t) * m := by grw [IA, le, ← IA, ← map_sub, h.I_le, x1, mul_one]
    grw [h.R_iso, op, n, n, hB, inner_sub_right, inner_smul_right, h.R_symm, h.adj, h.OI, h.R_symm (I (A y)), Ru, JA] at k
    --> k : ⟪J ((M ^ 8) (A y)), (M ^ 8) (A y)⟫ - α * (Λ * (a * ⟪J u, y⟫)) * (Λ * (a * ⟪J u, y⟫)) ≤ t / (1 - t) * m * (t * (t / (1 - t) * m))
    have : α * Λ ^ 2 / (1 - a) * ((1 - a) * (a / (1 - a)) ^ 2) ≤ |α * Λ ^ 2 / (1 - a)| * (2 * (t / (1 - t)) ^ 2) := by
      refine le_of_abs_le ?_
      --> ⊢ |α * Λ ^ 2 / (1 - a) * ((1 - a) * (a / (1 - a)) ^ 2)| ≤ |α * Λ ^ 2 / (1 - a)| * (2 * (t / (1 - t)) ^ 2)
      rw [abs_mul, abs_mul, abs_pow, abs_div a]
      --> ⊢ |α * Λ ^ 2 / (1 - a)| * (|1 - a| * (|a| / |1 - a|) ^ 2) ≤ |α * Λ ^ 2 / (1 - a)| * (2 * (t / (1 - t)) ^ 2)
      gcongr
      --> ⊢ |1 - a| ≤ 2
      linear_combination abs_sub 1 a + abs_one (α := ℝ) + at' + t1
    grw [FA, ← this, inner_sub_right, JA]
    --> ⊢ ⟪J ((M ^ 8) (A y)), (M ^ 8) (A y)⟫ ≤ t * (t / (1 - t) * m) ^ 2 + α * Λ ^ 2 / (1 - a) * ((1 - a) * (a / (1 - a)) ^ 2) * (⟪J u, y⟫ - a * ⟪J u, y⟫) ^ 2
    linear_combination (norm := exact le_of_eq (by field)) k
end Setup
end Glue
end

section -- Z.G.Cert
keep_only … (486 numbers) 
/-! The top eigenvector of `J / (1 - M)` satisfies quadratic inequalities, and the program checks that they are inconsistent. -/
namespace Glue
open Numerics Finset
open scoped RealInnerProductSpace
set_option maxHeartbeats 400000
attribute [local irreducible] GX Grest GK
variable {V : Type*} [NormedAddCommGroup V] [InnerProductSpace ℝ V] {J M F : V →L[ℝ] V} {u r : V} {a c i j k : ℕ} {l f d p q t e : ℝ}
theorem flag {p : Prop} {_ : Decidable p} (h : (if p then 1 else 0 : ℕ) = 1) : p := by simpa using h
def Good (a c : ℕ) : Prop := Gcell a c = 1 ∧ ∀ t < 3, psd 22 (Gpsd a c t)
def Stairs (a h c n : ℕ) : Prop := ∀ i < n + 1, (i = n ∨ Gafford a (c + i) h = 1 ∧ Good a (c + i)) ∧ Gstair a c n i = 1
def Cert (a : ℕ) : Prop := ∀ h < 7, ∃ c n, Stairs a h c n
theorem Good.pos (h : Good a c) (k) (hk : k < 16) : 0 ≤ Gp c k := Nat.mod_eq_of_lt hk ▸ ((flag h.1).2 k (by omega)).2.1.le
keep_only … (194 numbers)  in
theorem Region.corner {m P Q : ℝ} (h : Region m t p q) (m0 : 0 < m) (k : Gcorner (m ^ 2 / 1000) t P Q = 1) (P0 : 0 ≤ P) (Q0 : 0 ≤ Q)
    (hP : P ≤ p) : q < Q := not_le.1 fun hQ => by
  --> ⊢ False
  obtain ⟨A, A0, B, B0, x, x0, y, y0, hm, ht, hp, hq⟩ := h
  --> A : ℝ;  A0 : A ≥ 0;  B : ℝ;  B0 : B ≥ 0;  x : ℝ;  x0 : x ≥ 0;  y : ℝ;  y0 : y ≥ 0
  --> hm : A ^ 2 + B ^ 2 ≤ m ^ 4;  ht : (x / (1 + x)) ^ 2 + (y / (1 + y)) ^ 2 ≤ t ^ 2;  hp : p ≤ x * A
  --> hq : q ≤ y * B
  have this {P x A C : ℝ} (P0 : 0 ≤ P) (x0 : 0 ≤ x) (A0 : 0 ≤ A) (h : P ≤ x * A) (k : A ≤ C) : (P / (C + P)) ^ 2 ≤ (x / (1 + x)) ^ 2 := by
    have := A0.trans k
    --> this : 0 ≤ C
    refine pow_le_pow_left₀ (by positivity) (div_le_of_le_mul₀ (by positivity) (by positivity) ?_) 2
    --> ⊢ P ≤ x / (1 + x) * (C + P)
    rw [div_mul_eq_mul_div, le_div_iff₀ (by positivity)]; /-> ⊢ P * (1 + x) ≤ x * (C + P) -/ linear_combination h + x * k
  obtain ⟨s, s0, rfl⟩ : ∃ s ≥ 0, A = m ^ 2 / 1000 * s := ⟨1000 * A / m ^ 2, by positivity, by field⟩
  replace hm : B ^ 2 ≤ (m ^ 2 / 1000) ^ 2 * (1000000 - ⌊s⌋₊ ^ 2) := by grw [Nat.floor_le s0]; /-> ⊢ B ^ 2 ≤ (m ^ 2 / 1000) ^ 2 * (1000000 - s ^ 2) -/ linear_combination hm
  have le : (⌊s⌋₊ : ℝ) ≤ 1000 := le_of_sq_le_sq (le_of_mul_le_mul_left (by linear_combination 1000000 * (hm + sq_nonneg B)) (pow_pos m0 4)) (by positivity)
  refine (flag k _ (Nat.lt_succ_of_le (Nat.cast_le.1 le))).not_ge (le_trans (add_le_add (this P0 x0 A0 (hP.trans hp) ?_) (this Q0 y0 B0 (hQ.trans hq) ?_)) ht)
  --> ⊢ m ^ 2 / 1000 * s ≤ m ^ 2 / 1000 * ↑(⌊s⌋₊ + 1)
  · grw [← (Nat.lt_succ_floor s).le]
  --> ⊢ B ≤ m ^ 2 / 1000 * √(1000001 - ↑⌊s⌋₊ ^ 2)
  refine le_of_sq_le_sq ?_ (by positivity)
  --> ⊢ B ^ 2 ≤ (m ^ 2 / 1000 * √(1000001 - ↑⌊s⌋₊ ^ 2)) ^ 2
  grw [mul_pow, Real.sq_sqrt', ← le_max_left]; /-> ⊢ B ^ 2 ≤ (m ^ 2 / 1000) ^ 2 * (1000001 - ↑⌊s⌋₊ ^ 2) -/ linear_combination hm + sq_nonneg (m ^ 2 / 1000)
keep_only … (169 numbers)  in
theorem Good.afford (g : Good a c) (h : Gafford a c k = 1) {o : ℕ → ℝ} (o0 : ∀ j ∈ range 7, 0 ≤ o j)
    (sum : ∑ j ∈ range 7, o j ≤ 1) (hk : k ∈ range 7) (most : ∀ j ∈ range 7, o j ≤ o k) :
    ∑ j ∈ range 7, Gp c (9 + j) * (Gpeak a j 0 + Gpeak a j 1 * o j) ^ 2 ≤ Gp c 2 := not_lt.1 fun lt => by
  --> ⊢ False
  have lo := Nat.floor_le (a := 84 * o k) (by linear_combination 84 * o0 k hk)
  --> lo : ↑⌊84 * o k⌋₊ ≤ 84 * o k
  have hi := (Nat.lt_floor_add_one (84 * o k)).le
  --> hi : 84 * o k ≤ ↑⌊84 * o k⌋₊ + 1
  refine flag h ⌊84 * o k⌋₊ (Nat.lt_succ_of_le (Nat.floor_le_of_le (by linear_combination 84 * (single_le_sum o0 hk + sum))))
    (sum_eq_zero fun i _ => if_neg (lt.trans_le ?_).not_ge)
  --> i : ℕ;  x✝ : i ∈ range 7
  --> ⊢ ∑ j ∈ range 7, Gp c (9 + j) * (Gpeak a j 0 + Gpeak a j 1 * o j) ^ 2 ≤ Gspend a c k ⌊84 * o k⌋₊ i
  have this {b P O p x y z : ℝ} (b0 : 0 ≤ b) (h : x ≤ y ∧ y ≤ z) : let g (x) := b * (P + O * x) ^ 2 - p * x; g y ≤ max (g x) (g z) :=
    le_max_iff.2 <| (le_total (2 * b * O * (P + O * y)) p).imp
      (fun k => by linear_combination mul_le_mul_of_nonneg_left k (sub_nonneg.2 h.1) + b * sq_nonneg (O * (y - x)))
      (fun k => by linear_combination mul_le_mul_of_nonneg_left k (sub_nonneg.2 h.2) + b * sq_nonneg (O * (y - z)))
  refine le_of_eq_of_le ?_ (add_le_add (sum_le_sum fun j hj => this (y := o j) (g.pos _ (by rw [mem_range] at hj; omega)) ?_)
    (mul_le_of_le_one_right (abs_nonneg _) sum))
  --> ⊢ … = ∑ i_1 ∈ range 7, (fun x => Gp c (9 + i_1) * (Gpeak a i_1 0 + Gpeak a i_1 1 * x) ^ 2 - |Gp c (9 + i) * Gpeak a i 1 * (2 * Gpeak a i 0 + Gpeak a i 1 * (min (↑⌊84 * o k⌋₊ + 1) (84 - ↑⌊84 * o k⌋₊) / 84))| * x) (o i_1) + |Gp c (9 + i) * Gpeak a i 1 * (2 * Gpeak a i 0 + Gpeak a i 1 * (min (↑⌊84 * o k⌋₊ + 1) (84 - ↑⌊84 * o k⌋₊) / 84))| * ∑ j ∈ range 7, o j
  · rw [sum_sub_distrib, mul_sum, sub_add_cancel]
  --> j : ℕ;  hj : j ∈ range 7
  --> ⊢ (if j = k then ↑⌊84 * o k⌋₊ / 84 else 0) ≤ o j ∧ o j ≤ if j = k then (↑⌊84 * o k⌋₊ + 1) / 84 else min (↑⌊84 * o k⌋₊ + 1) (84 - ↑⌊84 * o k⌋₊) / 84
  rw [← le_div_iff₀' (by positivity)] at hi
  --> hi : o k ≤ (↑⌊84 * o k⌋₊ + 1) / 84
  split_ifs with n
  --> n : j = k  ⊢ ↑⌊84 * o k⌋₊ / 84 ≤ o j ∧ o j ≤ (↑⌊84 * o k⌋₊ + 1) / 84
  · subst n; /-> h : Gafford a c j = 1;  hk : j ∈ range 7;  most : ∀ j_1 ∈ range 7, o j_1 ≤ o j;  lo : ↑⌊84 * o j⌋₊ ≤ 84 * o j;  hi : o j ≤ (↑⌊84 * o j⌋₊ + 1) / 84  ⊢ ↑⌊84 * o j⌋₊ / 84 ≤ o j ∧ o j ≤ (↑⌊84 * o j⌋₊ + 1) / 84 -/ exact ⟨by linear_combination lo / 84, hi⟩
  --> n : ¬j = k  ⊢ 0 ≤ o j ∧ o j ≤ min (↑⌊84 * o k⌋₊ + 1) (84 - ↑⌊84 * o k⌋₊) / 84
  exact ⟨o0 j hj, min_rec' (o j ≤ · / 84) ((most j hj).trans hi) (by linear_combination add_le_sum o0 hj hk n + sum + lo / 84)⟩
theorem Stairs.cover {b n} (h : Stairs a j b n) (m0 : 0 < Gm a) (k : Region (Gm a) (Grest a) p q) (p0 : 0 ≤ p) (q0 : 0 ≤ q) :
    ∃ c, (Gafford a c j = 1 ∧ Good a c) ∧ q ≤ Gp c 1 ∧ p ≤ Gp c 0 := by
  by_contra! no
  --> no : ∀ (c : ℕ), Gafford a c j = 1 ∧ Good a c → q ≤ Gp c 1 → Gp c 0 < p  ⊢ False
  have this (i) (hi : i < n + 1) : (if i = 0 then 0 else Gp (b + (i - 1)) 0) ∈ Set.Icc 0 p := by
    induction i with
    --> hi : 0 < n + 1  ⊢ (if 0 = 0 then 0 else Gp (b + (0 - 1)) 0) ∈ Set.Icc 0 p
    | zero => exact ⟨le_rfl, p0⟩
    | succ i ih =>
      --> ih : i < n + 1 → (if i = 0 then 0 else Gp (b + (i - 1)) 0) ∈ Set.Icc 0 p;  hi : i + 1 < n + 1
      --> ⊢ (if i + 1 = 0 then 0 else Gp (b + (i + 1 - 1)) 0) ∈ Set.Icc 0 p
      obtain ⟨g, s⟩ := h i (by omega)
      --> g : i = n ∨ Gafford a (b + i) j = 1 ∧ Good a (b + i);  s : Gstair a b n i = 1
      have n : i ≠ n := by omega
      replace g := g.resolve_left n
      --> g : Gafford a (b + i) j = 1 ∧ Good a (b + i)
      specialize ih (by omega)
      --> ih : (if i = 0 then 0 else Gp (b + (i - 1)) 0) ∈ Set.Icc 0 p
      rw [Gstair, if_neg n] at s
      --> s : Gcorner (Gm a ^ 2 / 1000) (Grest a) (if i = 0 then 0 else Gp (b + (i - 1)) 0) (Gp (b + i) 1) = 1
      exact ⟨g.2.pos 0 (by omega), (no _ g (k.corner m0 s ih.1 (g.2.pos 1 (by omega)) ih.2).le).le⟩
  specialize this _ (lt_add_one _)
  --> this : (if n = 0 then 0 else Gp (b + (n - 1)) 0) ∈ Set.Icc 0 p
  have s := (h _ (lt_add_one _)).2
  --> s : Gstair a b n n = 1
  rw [Gstair, if_pos rfl] at s
  --> s : Gcorner (Gm a ^ 2 / 1000) (Grest a) (if n = 0 then 0 else Gp (b + (n - 1)) 0) 0 = 1
  exact q0.not_gt (k.corner m0 s this.1 le_rfl this.2)
keep_only … (182 numbers)  in
theorem slack {D μ x w K N B : ℝ} (ρ : ℝ) (e0 : 0 ≤ e) (h : |(1 + e) * D - μ| ≤ x * w) (w0 : 0 ≤ w) (hw : w ≤ K) (hμ : |μ| ≤ N) (B0 : 0 ≤ B) :
    ρ * (D - μ) + B * (D - μ) ^ 2 ≤ (|ρ| * x + 2 * B * x ^ 2 * K) * w + |μ| * e * (|ρ| + B * N / 2) := by
  have e1 : 1 ≤ 1 + e := le_add_of_nonneg_right e0
  have : |D - μ| ≤ x * w + e / (1 + e) * |μ| := by
    grw [show D - μ = ((1 + e) * D - μ) / (1 + e) - e / (1 + e) * μ by field, abs_sub, abs_mul, abs_div, abs_div, abs_of_nonneg e0,
      abs_of_pos (one_pos.trans_le e1), div_le_self (abs_nonneg _) e1, h]
  have k : (e / (1 + e)) ^ 2 ≤ e / 4 := by rw [div_pow, div_le_iff₀ (by positivity)]; /-> ⊢ e ^ 2 ≤ e / 4 * (1 + e) ^ 2 -/ linear_combination e * sq_nonneg (1 - e) / 4
  grw [le_abs_self (ρ * _), abs_mul, ← sq_abs, this]
  --> ⊢ |ρ| * (x * w + e / (1 + e) * |μ|) + B * (x * w + e / (1 + e) * |μ|) ^ 2 ≤ …
  linear_combination |ρ| * |μ| * div_le_self e0 e1 + B * (sq_nonneg (x * w - e / (1 + e) * |μ|) + 2 * x ^ 2 * w * hw + 2 * |μ| ^ 2 * k + |μ| * e * hμ / 2)
def Unknowns (y μ s : ℕ → ℝ) (E : ℕ → ℕ → ℝ) : Prop := (∀ n ∉ range 784, y n = 0) ∧ (∀ n < 100, y n = μ n) ∧
  ∀ i j, i < 22 ∧ j < 22 → y (Gdot i j) = E i j ∧ y (300 + 22 * i + j) = s i * s j
noncomputable def ev (y f : ℕ → ℝ) : ℝ := ∑ n ∈ range 784, f n * y n
variable {y μ s g g' : ℕ → ℝ} {E : ℕ → ℕ → ℝ}
theorem ev_add : ev y (fun n => g n + g' n) = ev y g + ev y g' := by simp only [ev, add_mul, sum_add_distrib]
theorem ev_sub : ev y (fun n => g n - g' n) = ev y g - ev y g' := by simp only [ev, sub_mul, sum_sub_distrib]
theorem ev_mul : ev y (fun n => t * g n) = t * ev y g := by simp only [ev, mul_sum, mul_assoc]
theorem ev_sum : ev y (∑ i ∈ range k, E · i) = ∑ i ∈ range k, ev y (E · i) := by simp only [ev, sum_mul]; /-> ⊢ ∑ x ∈ range 784, ∑ i ∈ range k, E x i * y x = ∑ i ∈ range k, ∑ x ∈ range 784, E x i * y x -/ exact sum_comm
theorem Unknowns.ite (h : Unknowns y μ s E) : ev y (if · = k then t else 0) = t * y k :=
  (sum_eq_single k (by simp +contextual) fun n => by rw [h.1 _ n, mul_zero]).trans (by simp)
theorem Unknowns.is (h : Unknowns y μ s E) : ev y (Gis · k) = y k := by simpa [Gis] using h.ite (t := 1)
keep_only … (203 numbers)  in
theorem Good.lt (g : Good a c) (h : Unknowns y μ s E) (s1 : s 0 = 1) : ev y (Gform c (Gtop a) ·) < -Gcost a c := by
  have k := g.2 2 (by omega) s
  have this (f : ℕ → ℝ) (n) : ∑ i ∈ range (300 + 22 * n), f i = ∑ i ∈ range 300, f i + ∑ i ∈ range n, ∑ j ∈ range 22, f (300 + 22 * i + j) := by
    induction n with
    --> ⊢ ∑ i ∈ range (300 + 22 * 0), f i = ∑ i ∈ range 300, f i + ∑ i ∈ range 0, ∑ j ∈ range 22, f (300 + 22 * i + j)
    | zero => simp
    --> ih : ∑ i ∈ range (300 + 22 * n), f i = ∑ i ∈ range 300, f i + ∑ i ∈ range n, ∑ j ∈ range 22, f (300 + 22 * i + j)
    --> ⊢ ∑ i ∈ range (300 + 22 * (n + 1)), f i = ∑ i ∈ range 300, f i + ∑ i ∈ range (n + 1), …
    | succ n ih => rw [mul_add_one, ← add_assoc, sum_range_add, ih, sum_range_succ _ n, add_assoc]
  rw [ev, this _ 22, sum_eq_zero fun k hk => by rw [((flag g.1).2 k (mem_range.1 hk)).1, zero_mul]]
  --> ⊢ 0 + ∑ i ∈ range 22, ∑ j ∈ range 22, Gform c (Gtop a) (300 + 22 * i + j) * y (300 + 22 * i + j) < -Gcost a c
  rw [sum_congr rfl fun i hi => sum_congr rfl fun j hj => by rw [(h.2.2 i j ⟨mem_range.1 hi, mem_range.1 hj⟩).2]]
  --> ⊢ 0 + ∑ i ∈ range 22, ∑ j ∈ range 22, Gform c (Gtop a) (300 + 22 * i + j) * (s i * s j) < -Gcost a c
  simp [Gpsd, mul_right_comm (s _), mul_comm (s _ * s _), sub_mul, ite_and, s1] at k
  --> k : Gcost a c + 1e-3 ≤ -∑ x ∈ range 22, ∑ x_1 ∈ range 22, Gform c (Gtop a) (300 + 22 * x + x_1) * (s x * s x_1)
  linear_combination k
noncomputable def word (M F : V →L[ℝ] V) (k : ℕ) : V →L[ℝ] V := F ^ (k / 25) * M ^ (k % 25)
keep_only … (46 numbers)  in
theorem word_low (h : k < 25) : word M F k = M ^ k := by simp [word, Nat.div_eq_of_lt h, Nat.mod_eq_of_lt h]
keep_only … (46 numbers)  in
theorem pow_small (i) : Gpow i % 25 < 10 ∧ Gpow i ≤ 25 := by unfold Gpow; /-> ⊢ (if i < 20 then i / 2 else 25) % 25 < 10 ∧ (if i < 20 then i / 2 else 25) ≤ 25 -/ split <;> omega
/-- What part T gives. The jobs share one overshoot. -/
def Legs (J M : V →L[ℝ] V) (P : ℕ → ℕ → ℝ) : Prop := ∃ o : ℕ → ℝ, (∀ j ∈ range 7, 0 ≤ o j) ∧ ∑ j ∈ range 7, o j ≤ 1 ∧
  ∀ j < 7, ∀ r, ‖r‖ = 1 → leg J M r (Tk j) (Tp j 0) ≤ (P j 0 + P j 1 * o j) ^ 2
namespace Tail
variable (h : Tail J M F u (Gm a) (Grest a) (Gz a) f d) (o : Form J M) (hu : M u = l • u)
include h
keep_only … (99 numbers)  in
theorem word_add (k : i % 25 + j % 25 < 25) (x) : word M F i (word M F j x) = word M F (i + j) x := by
  nth_rw 3 [word]
  --> ⊢ (word M F i) ((word M F j) x) = (F ^ ((i + j) / 25) * M ^ ((i + j) % 25)) x
  rw [show (i + j) / 25 = i / 25 + j / 25 by omega, show (i + j) % 25 = i % 25 + j % 25 by omega, pow_add, pow_add,
    (h.2.1.pow_pow ..).mul_mul_mul_comm]; /-> ⊢ (word M F i) ((word M F j) x) = (F ^ (i / 25) * M ^ (i % 25) * (F ^ (j / 25) * M ^ (j % 25))) x -/ rfl
keep_only … (171 numbers)  in
theorem telescope (x) : ∑ k ∈ range 24, word M F (Gterm k) (x - M x) = x - (d * ⟪J u, x⟫) • u := by
  have this (k : ℕ) : (M ^ k) (M x) = (M ^ (k + 1)) x := rfl
  rw [← h.2.2.2.2.1, ← ContinuousLinearMap.mul_apply, ← h.2.1.pow_right]
  --> ⊢ ∑ k ∈ range 24, (word M F (Gterm k)) (x - M x) = x - ((M ^ 16) x - F x + (F * M ^ 8) x)
  simp [sum_range_succ, Gterm, word, this, -sum_sub_distrib]; abel
keep_only … (95 numbers)  in
include hu in
theorem word_u : word M F k u = (f ^ (k / 25) * l ^ (k % 25)) • u := by
  rw [word, ContinuousLinearMap.mul_apply, pow_eigen hu, map_smul, pow_eigen h.2.2.1, smul_comm, mul_smul]
keep_only … (152 numbers)  in
theorem eig_le (hl : |l - 1| ≤ Gz a) : |f ^ (k / 25) * l ^ (k % 25)| ≤ Geig a k := by
  have := (abs_nonneg _).trans hl
  --> this : 0 ≤ Gz a
  grw [Geig, ← h.2.2.2.1, abs_mul, abs_pow, abs_pow]
  --> ⊢ |f| ^ (k / 25) * |l| ^ (k % 25) ≤ |f| ^ (k / 25) * (1 + Gz a) ^ (k % 25)
  gcongr; /-> ⊢ |l| ≤ 1 + Gz a -/ linear_combination hl + abs_sub_abs_le_abs_sub l 1 + abs_one (α := ℝ)
include o
keep_only … (73 numbers)  in
theorem word_symm (x y) : ⟪J (word M F k x), y⟫ = ⟪J x, word M F k y⟫ := by
  nth_rw 2 [word]
  --> ⊢ ⟪J ((word M F k) x), y⟫ = ⟪J x, (F ^ (k / 25) * M ^ (k % 25)) y⟫
  rw [h.2.1.pow_pow]
  --> ⊢ ⟪J ((word M F k) x), y⟫ = ⟪J x, (M ^ (k % 25) * F ^ (k / 25)) y⟫
  exact (Form.pow ⟨o.1, o.2.1, fun x y => (h.1 x y).trans (o.2.1 ..)⟩ ..).trans (o.pow ..)
keep_only … (121 numbers)  in
theorem unknowns (r) : ∃ (y : ℕ → ℝ) (v : ℕ → V), (∀ i, v i = (J ^ (i % 2)) (word M F (Gpow i) r)) ∧
    (∀ i j, i % 2 = j % 2 → ⟪v i, v j⟫ = ⟪word M F (Gpow i) r, word M F (Gpow j) r⟫) ∧
    Unknowns y (fun n => ⟪J r, word M F n r⟫) (fun i => ⟪r, v i⟫) fun i j => ⟪v i, v j⟫ := by
  let x (i) := word M F (Gpow i) r
  let v (i : ℕ) := (J ^ (i % 2)) (x i)
  have k (i j) : ⟪v i, v j⟫ = if i % 2 = j % 2 then ⟪x i, x j⟫ else ⟪J (x i), x j⟫ := by
    obtain a | a := i.mod_two_eq_zero_or_one <;> obtain b | b := j.mod_two_eq_zero_or_one <;> simp [v, a, b, o.right, o.1]
  refine ⟨fun n => if n < 100 then ⟪J r, word M F n r⟫ else if n < 300 then ⟪x ((n - 100) / 11 * 2), x ((n - 100) % 11 * 2)⟫ else
    if n < 784 then ⟪r, v ((n - 300) / 22)⟫ * ⟪r, v ((n - 300) % 22)⟫ else 0, v, fun _ => rfl, fun i j e => (k i j).trans (if_pos e),
    fun n hn => ?_, fun _ => (if_pos ·), fun i j l => ⟨?_, ?_⟩⟩ <;> beta_reduce
  --> n : ℕ;  hn : n ∉ range 784
  --> ⊢ (if n < 100 then ⟪J r, (word M F n) r⟫ else if n < 300 then ⟪x ((n - 100) / 11 * 2), x ((n - 100) % 11 * 2)⟫ else if n < 784 then ⟪r, v ((n - 300) / 22)⟫ * ⟪r, v ((n - 300) % 22)⟫ else 0) = 0
  · rw [mem_range] at hn; /-> hn : ¬n < 784 -/ rw [if_neg, if_neg, if_neg] <;> omega
  swap; rw [if_neg (by omega), if_neg (by omega), if_pos (by omega)]; /-> i j : ℕ;  l : i < 22 ∧ j < 22  ⊢ ⟪r, v ((300 + 22 * i + j - 300) / 22)⟫ * ⟪r, v ((300 + 22 * i + j - 300) % 22)⟫ = ⟪r, v i⟫ * ⟪r, v j⟫ -/ exact congrArg₂ (⟪r, v ·⟫ * ⟪r, v ·⟫) (by omega) (by omega)
  --> i j : ℕ;  l : i < 22 ∧ j < 22
  --> ⊢ (if Gdot i j < 100 then ⟪J r, (word M F (Gdot i j)) r⟫ else if Gdot i j < 300 then ⟪x ((Gdot i j - 100) / 11 * 2), x ((Gdot i j - 100) % 11 * 2)⟫ else if Gdot i j < 784 then ⟪r, v ((Gdot i j - 300) / 22)⟫ * ⟪r, v ((Gdot i j - 300) % 22)⟫ else 0) = ⟪v i, v j⟫
  have := And.intro (pow_small i) (pow_small j)
  --> this : (Gpow i % 25 < 10 ∧ Gpow i ≤ 25) ∧ Gpow j % 25 < 10 ∧ Gpow j ≤ 25
  rw [k, Gdot]
  by_cases e : i % 2 = j % 2
  swap; /-> e : ¬i % 2 = j % 2  ⊢ (long) -/ rw [if_neg e, if_neg e, if_pos, h.word_symm o, h.word_add] <;> omega
  --> e : i % 2 = j % 2  ⊢ (long)
  replace this (i j) (e : i / 2 = j / 2) : x i = x j := congrArg (word M F · r) (if_congr (by omega) e rfl)
  rw [if_pos e, if_pos e, if_neg (by omega), if_pos (by omega)]
  --> ⊢ ⟪x ((100 + 11 * (min i j / 2) + max i j / 2 - 100) / 11 * 2), x ((100 + 11 * (min i j / 2) + max i j / 2 - 100) % 11 * 2)⟫ = ⟪x i, x j⟫
  obtain l | l := le_total j i
  --> l : j ≤ i
  rw [real_inner_comm]
  --> ⊢ ⟪…, x ((100 + 11 * (min i j / 2) + max i j / 2 - 100) / 11 * 2)⟫ = ⟪x i, x j⟫
  all_goals exact congrArg₂ _ (this _ _ (by omega)) (this _ _ (by omega))
variable [FiniteDimensional ℝ V]
keep_only … (291 numbers)  in
theorem pair_nonneg (g : Good a c) (hp : Upto (J.1 ∘ₗ F.1) (Gp c 0)) (hq : Upto (-J.1 ∘ₗ F.1) (Gp c 1)) (r1 : ‖r‖ = 1) {v : ℕ → V}
    (hv : ∀ i j, i % 2 = j % 2 → ⟪v i, v j⟫ = ⟪word M F (Gpow i) r, word M F (Gpow j) r⟫)
    (hy : Unknowns y (fun n => ⟪J r, word M F n r⟫) (fun i => ⟪r, v i⟫) fun i j => ⟪v i, v j⟫) :
    0 ≤ ∑ i ∈ range 22, ∑ j ∈ range 22, ev y (Gpair c · i j) := by
  obtain ⟨S, e⟩ : ∃ S : V →ₗ[ℝ] V, ∀ x y, ⟪S x, y⟫ = ⟪r, x⟫ * ⟪r, y⟫ := ⟨(innerₗ V r).smulRight r, fun _ _ => real_inner_smul_left ..⟩
  let x (s i) := if i % 2 = s then word M F (Gpow i) r else 0
  refine (add_nonneg (Symm.gram (S := S) (p := 1) (fun _ _ => by rw [e, e, mul_comm]) (fun x => ?_) (g.2 0 (by omega)) v)
    (add_nonneg (h.1.gram hp (g.2 1 (by omega)) (x 0)) (h.1.neg.gram hq (g.2 1 (by omega)) (x 1)))).trans_eq ?_
  --> x : V  ⊢ ⟪S x, x⟫ ≤ 1 * ‖x‖ ^ 2
  · simpa [e, r1] using real_inner_mul_inner_self_le r x
  --> ⊢ ∑ i ∈ range 22, ∑ j ∈ range 22, Gpsd a c 0 i j * (1 * ⟪v i, v j⟫ - ⟪S (v i), v j⟫) + (∑ i ∈ range 22, ∑ j ∈ range 22, Gpsd a c 1 i j * (Gp c 0 * ⟪x 0 i, x 0 j⟫ - ⟪(↑J ∘ₗ ↑F) (x 0 i), x 0 j⟫) + ∑ i ∈ range 22, ∑ j ∈ range 22, Gpsd a c 1 i j * (Gp c 1 * ⟪x 1 i, x 1 j⟫ - ⟪(-↑J ∘ₗ ↑F) (x 1 i), x 1 j⟫)) = …
  simp only [← sum_add_distrib]
  --> ⊢ ∑ x_1 ∈ range 22, ∑ x_2 ∈ range 22, (Gpsd a c 0 x_1 x_2 * (1 * ⟪v x_1, v x_2⟫ - ⟪S (v x_1), v x_2⟫) + (Gpsd a c 1 x_1 x_2 * (Gp c 0 * ⟪x 0 x_1, x 0 x_2⟫ - ⟪(↑J ∘ₗ ↑F) (x 0 x_1), x 0 x_2⟫) + Gpsd a c 1 x_1 x_2 * (Gp c 1 * ⟪x 1 x_1, x 1 x_2⟫ - ⟪(-↑J ∘ₗ ↑F) (x 1 x_1), x 1 x_2⟫))) = …
  refine sum_congr rfl fun i hi => sum_congr rfl fun j hj => ?_
  --> i : ℕ;  hi : i ∈ range 22;  j : ℕ;  hj : j ∈ range 22
  --> ⊢ Gpsd a c 0 i j * (1 * ⟪v i, v j⟫ - ⟪S (v i), v j⟫) + (Gpsd a c 1 i j * (Gp c 0 * ⟪x 0 i, x 0 j⟫ - ⟪(↑J ∘ₗ ↑F) (x 0 i), x 0 j⟫) + Gpsd a c 1 i j * (Gp c 1 * ⟪x 1 i, x 1 j⟫ - ⟪(-↑J ∘ₗ ↑F) (x 1 i), x 1 j⟫)) = ev y fun x => Gpair c x i j
  have := And.intro (pow_small i) (pow_small j)
  --> this : (Gpow i % 25 < 10 ∧ Gpow i ≤ 25) ∧ Gpow j % 25 < 10 ∧ Gpow j ≤ 25
  have : y (25 + Gpow i + Gpow j) = ⟪J (word M F 25 (word M F (Gpow i) r)), word M F (Gpow j) r⟫ := by
    rw [h.word_add, h.word_symm o, h.word_add, hy.2.1] <;> omega
  have skip (a b c n : ℕ) (x y z : ℝ) : let s := ite (n = a) x 0 - ite (n = b) y 0 - ite (n = c) z 0; ite (n ≠ a ∧ n ≠ b ∧ n ≠ c) 0 s = s :=
    ite_eq_right_iff.2 fun k => by simp only [k, if_false, sub_zero]
  simp only [Gpair, skip, ev_sub, hy.ite, hy.2.2 i j ⟨mem_range.1 hi, mem_range.1 hj⟩, this, e]
  --> ⊢ Gpsd a c 0 i j * (1 * ⟪v i, v j⟫ - ⟪r, v i⟫ * ⟪r, v j⟫) + … = (GZ c 0 i j + if i % 2 = j % 2 then GZ c 1 i j * Gp c (i % 2) else 0) * ⟪v i, v j⟫ - GZ c 0 i j * (⟪r, v i⟫ * ⟪r, v j⟫) - (if i % 2 = j % 2 then GZ c 1 i j * (-1) ^ (i % 2) else 0) * ⟪J ((word M F 25) ((word M F (Gpow i)) r)), (word M F (Gpow j)) r⟫
  obtain a | a := i.mod_two_eq_zero_or_one <;> obtain b | b := j.mod_two_eq_zero_or_one <;>
    simp [x, Gpsd, a, b, hv, show word M F 25 = F by simp [word], -mul_eq_mul_left_iff] <;> ring
variable (hl : |l - 1| ≤ Gz a) (c0 : 0 < |⟪J u, u⟫|) (hK : ‖u‖ ^ 2 ≤ GK a (Gy a 2) * |⟪J u, u⟫|) (T0 : 0 < Gtop a) (L0 : 0 < Gaim (Gn a) 1)
  (hM : ‖M‖ ≤ G1 a ∧ ∑ k ∈ range 9, ‖M ^ k‖ ≤ Gsum a ∧ ∀ r, ‖r‖ = 1 → leg J M r 8 2 ≤ (Gm a ^ 2) ^ 2)
include hu hl c0 hK T0 L0 hM
keep_only … (350 numbers)  in
theorem refute (g : Good a c) (hp : Upto (J.1 ∘ₗ F.1) (Gp c 0)) (hq : Upto (-J.1 ∘ₗ F.1) (Gp c 1)) (r1 : ‖r‖ = 1) (e0 : 0 ≤ e)
    (legs : ∑ j ∈ range 7, Gp c (9 + j) * leg J M r (Tk j) (Tp j 0) ≤ Gp c 2)
    (eig : ∀ x, ∑ k ∈ range 24, ⟪J r, word M F (Gterm k) x⟫ - Gaim (Gn a) 1 / |⟪J u, u⟫| * ⟪J u, r⟫ * ⟪J u, x⟫ = (1 + e) * Gtop a * ⟪r, x⟫) : False := by
  obtain ⟨y, v, hv, vv, hy⟩ := h.unknowns o r
  --> y : ℕ → ℝ;  v : ℕ → V;  hv : ∀ (i : ℕ), v i = (J ^ (i % 2)) ((word M F (Gpow i)) r)
  --> vv : ∀ (i j : ℕ), i % 2 = j % 2 → ⟪v i, v j⟫ = ⟪(word M F (Gpow i)) r, (word M F (Gpow j)) r⟫
  --> hy : Unknowns y (fun n => ⟪J r, (word M F n) r⟫) (fun i => ⟪r, v i⟫) fun i j => ⟪v i, v j⟫
  obtain ⟨n1, nk, n8⟩ := hM
  --> n1 : ‖M‖ ≤ G1 a;  nk : ∑ k ∈ range 9, ‖M ^ k‖ ≤ Gsum a
  --> n8 : ∀ (r : V), ‖r‖ = 1 → leg J M r 8 2 ≤ (Gm a ^ 2) ^ 2
  have ⟨_, _, _, _, rel, hd, sq, _⟩ := h
  --> left✝³ : Symm (↑J ∘ₗ ↑F);  left✝² : Commute F M;  left✝¹ : F u = f • u
  --> left✝ : |f| ≤ (1 + Gz a) * (Grest a / (1 - Grest a))
  --> rel : ∀ (x : V), (M ^ 16) x - F x + (M ^ 8) (F x) = (d * ⟪J u, x⟫) • u
  --> hd : |d| * |⟪J u, u⟫| ≤ (1 + Gz a) * (1 + Gz a / (1 - Grest a))
  --> sq : ∀ (x : V), ‖x‖ = 1 → ⟪J (F x), F x⟫ ≤ Grest a * (Grest a / (1 - Grest a) * Gm a) ^ 2 + |d| * (2 * (Grest a / (1 - Grest a)) ^ 2) * ⟪J u, x⟫ ^ 2
  --> right✝ : ∃ p ≥ 0, ∃ q ≥ 0, Upto (↑J ∘ₗ ↑F) p ∧ Upto (-↑J ∘ₗ ↑F) q ∧ Region (Gm a) (Grest a) p q
  obtain ⟨w, w0, hw⟩ : ∃ w ≥ 0, ⟪J u, r⟫ ^ 2 = |⟪J u, u⟫| * w := ⟨⟪J u, r⟫ ^ 2 / |⟪J u, u⟫|, by positivity, by field⟩
  have le (x) : |⟪J r, x⟫| ≤ ‖x‖ := by grw [abs_real_inner_le_norm, o.iso, r1, one_mul]
  have wK : w ≤ GK a (Gy a 2) := le_of_mul_le_mul_right (by grw [← hK, mul_comm, ← hw, ← le, sq_abs, o.2.1]) c0
  have rr : ⟪r, r⟫ = 1 := by simp [r1]
  have low (k) (hk : k < 10) : v (2 * k) = (M ^ k) r ∧ v (2 * k + 1) = J ((M ^ k) r) ∧ y k = ⟪J r, (M ^ k) r⟫ := by
    simp (disch := omega) [hv, Gpow, if_pos, word_low, Nat.mul_add_div, hy.2.1]
  have v0 : v 0 = r := (low 0 (by omega)).1
  have hleg (k P) (hk : k < 10) : ev y (Gleg · k P) = leg J M r k P := by
    simp (disch := omega) only [Gleg, ev_sub, ev_mul, hy.is, hy.2.2, low, o.right, real_inner_self_eq_norm_sq, ← pow_two]; /-> ⊢ (if P = 2 then 2 else if P = 4 then 181 / 128 else 19 / 16) * ‖(M ^ k) r‖ ^ 2 - ((if P = 2 then 2 else if P = 4 then 181 / 128 else 19 / 16) - 1) * ⟪J r, (M ^ k) r⟫ ^ 2 = leg J M r k P -/ rfl
  replace nk : ∑ k ∈ range 9, |⟪J r, (M ^ k) r⟫| ≤ Gsum a := (sum_le_sum fun k _ => (le _).trans ((M ^ k).unit_le_opNorm r r1.le)).trans nk
  have N0 : 0 ≤ Gsum a := le_trans (by positivity) nk
  have p3 := g.pos 3 (by omega)
  --> p3 : 0 ≤ Gp c 3
  have step (k) (hk : k ∈ range 9) : ev y (Gstep c (Gtop a) · k) ≤ Gerr a c k * w + |⟪J r, (M ^ k) r⟫| / Gsum a * (e * (Gp c 3 * Gtop a)) := by
    have μN := (single_le_sum (fun k _ => abs_nonneg ⟪J r, (M ^ k) r⟫) hk).trans nk
    --> μN : |⟪J r, (M ^ k) r⟫| ≤ Gsum a
    rw [mem_range] at hk
    --> hk : k < 9
    have A := slack (D := Gtop a * ⟪r, (M ^ k) r - M ((M ^ k) r)⟫) (x := Geig a k * (Gleak a + Gaim (Gn a) 1 * Gz a)) (Gp c (16 + k)) e0 (by
      --> ⊢ |(1 + e) * (Gtop a * ⟪r, (M ^ k) r - M ((M ^ k) r)⟫) - ⟪J r, (M ^ k) r⟫| ≤ Geig a k * (Gleak a + Gaim (Gn a) 1 * Gz a) * w
      trans |f ^ (k / 25) * l ^ (k % 25) * (-d * |⟪J u, u⟫| + Gaim (Gn a) 1 * (l - 1)) * w|
      --> ⊢ … ≤ |f ^ (k / 25) * l ^ (k % 25) * (-d * |⟪J u, u⟫| + Gaim (Gn a) 1 * (l - 1)) * w|
      · refine (congrArg _ ?_).le
        --> ⊢ (1 + e) * (Gtop a * ⟪r, (M ^ k) r - M ((M ^ k) r)⟫) - ⟪J r, (M ^ k) r⟫ = f ^ (k / 25) * l ^ (k % 25) * (-d * |⟪J u, u⟫| + Gaim (Gn a) 1 * (l - 1)) * w
        rw [← mul_assoc, ← eig, ← inner_sum, h.telescope, Nat.div_eq_of_lt (by omega), Nat.mod_eq_of_lt (by omega),
          show w = ⟪J u, r⟫ ^ 2 / |⟪J u, u⟫| by rw [hw]; /-> ⊢ w = |⟪J u, u⟫| * w / |⟪J u, u⟫| -/ field]
        --> ⊢ ⟪J r, (M ^ k) r - (d * ⟪J u, (M ^ k) r⟫) • u⟫ - Gaim (Gn a) 1 / |⟪J u, u⟫| * ⟪J u, r⟫ * ⟪J u, (M ^ k) r - M ((M ^ k) r)⟫ - ⟪J r, (M ^ k) r⟫ = f ^ 0 * l ^ k * … * (⟪J u, r⟫ ^ 2 / |⟪J u, u⟫|)
        simp only [inner_sub_right, inner_smul_right, ← o.2.2, hu, map_smul, real_inner_smul_left, o.left hu, o.2.1 r u]; /-> ⊢ ⟪J r, (M ^ k) r⟫ - d * (l ^ k * ⟪J u, r⟫) * ⟪J u, r⟫ - … * (l ^ k * ⟪J u, r⟫ - l * (l ^ k * ⟪J u, r⟫)) - ⟪J r, (M ^ k) r⟫ = … -/ field
      --> ⊢ |f ^ (k / 25) * l ^ (k % 25) * (-d * |⟪J u, u⟫| + Gaim (Gn a) 1 * (l - 1)) * w| ≤ …
      have := (abs_nonneg _).trans (h.eig_le (k := k) hl)
      --> this : 0 ≤ Geig a k
      grw [abs_mul, abs_mul, h.eig_le hl, abs_add_le, Gleak, ← hd, ← hl]
      --> ⊢ Geig a k * (|-d * |⟪J u, u⟫|| + |Gaim (Gn a) 1 * (l - 1)|) * |w| ≤ Geig a k * (|d| * |⟪J u, u⟫| + Gaim (Gn a) 1 * |l - 1|) * w
      simp [abs_of_nonneg w0, abs_of_pos L0]) w0 wK μN (g.pos 4 (by omega))
    --> A : Gp c (16 + k) * (Gtop a * ⟪r, (M ^ k) r - M ((M ^ k) r)⟫ - ⟪J r, (M ^ k) r⟫) + Gp c 4 * (Gtop a * ⟪r, (M ^ k) r - M ((M ^ k) r)⟫ - ⟪J r, (M ^ k) r⟫) ^ 2 ≤ (|Gp c (16 + k)| * (Geig a k * (Gleak a + Gaim (Gn a) 1 * Gz a)) + 2 * Gp c 4 * (Geig a k * (Gleak a + Gaim (Gn a) 1 * Gz a)) ^ 2 * GK a (Gy a 2)) * w + |⟪J r, (M ^ k) r⟫| * e * (|Gp c (16 + k)| + Gp c 4 * Gsum a / 2)
    have B : |y (16 + Gshift k) - y (25 + Gshift k) + y (33 + Gshift k)| ≤ Geig a (Gshift k) * Gleak a * w := by
      have : Gshift k % 25 < 9 ∧ Gshift k < 50 := by unfold Gshift; /-> ⊢ (if k < 3 then k else k + 22) % 25 < 9 ∧ (if k < 3 then k else k + 22) < 50 -/ split <;> omega
      generalize Gshift k = k at this ⊢
      --> hk : k✝ < 9;  μN : |⟪J r, (M ^ k✝) r⟫| ≤ Gsum a
      --> A : Gp c (16 + k✝) * (Gtop a * ⟪r, (M ^ k✝) r - M ((M ^ k✝) r)⟫ - ⟪J r, (M ^ k✝) r⟫) + Gp c 4 * (Gtop a * ⟪r, (M ^ k✝) r - M ((M ^ k✝) r)⟫ - ⟪J r, (M ^ k✝) r⟫) ^ 2 ≤ (|Gp c (16 + k✝)| * (Geig a k✝ * (Gleak a + Gaim (Gn a) 1 * Gz a)) + 2 * Gp c 4 * (Geig a k✝ * (Gleak a + Gaim (Gn a) 1 * Gz a)) ^ 2 * GK a (Gy a 2)) * w + |⟪J r, (M ^ k✝) r⟫| * e * (|Gp c (16 + k✝)| + Gp c 4 * Gsum a / 2)
      --> this : k % 25 < 9 ∧ k < 50  ⊢ |y (16 + k) - y (25 + k) + y (33 + k)| ≤ Geig a k * Gleak a * w
      have z := (abs_nonneg _).trans (h.eig_le (k := k) hl)
      --> z : 0 ≤ Geig a k
      trans |⟪J r, word M F k (word M F 16 r - word M F 25 r + word M F 8 (word M F 25 r))⟫|
      --> ⊢ … ≤ |⟪J r, (word M F k) ((word M F 16) r - (word M F 25) r + (word M F 8) ((word M F 25) r))⟫|
      · simp (disch := omega) only [map_add, map_sub, h.word_add, inner_add_right, inner_sub_right, hy.2.1, add_comm k, le_rfl]
      --> ⊢ |⟪J r, (word M F k) ((word M F 16) r - (word M F 25) r + (word M F 8) ((word M F 25) r))⟫| ≤ Geig a k * Gleak a * w
      grw [word_low (k := 16) (by omega), word_low (k := 8) (by omega), show word M F 25 = F by simp [word], rel, map_smul, h.word_u hu,
        inner_smul_right, inner_smul_right, o.2.1 r, abs_mul, abs_mul, abs_mul, h.eig_le hl, Gleak, ← hd]
      --> ⊢ |d| * |⟪J u, r⟫| * (Geig a k * |⟪J u, r⟫|) ≤ Geig a k * (|d| * |⟪J u, u⟫|) * w
      linear_combination Geig a k * |d| * (sq_abs _).trans hw
    have C := ((flag g.1).2 k (by omega)).2.2
    --> C : Gsum a * (|Gp c (16 + k % 9)| + Gp c 4 * Gsum a / 2) ≤ Gp c 3 * Gtop a
    rw [Nat.mod_eq_of_lt hk] at C
    --> C : Gsum a * (|Gp c (16 + k)| + Gp c 4 * Gsum a / 2) ≤ Gp c 3 * Gtop a
    rw [← ContinuousLinearMap.mul_apply M, ← pow_succ', inner_sub_right] at A
    --> A : Gp c (16 + k) * (Gtop a * (⟪r, (M ^ k) r⟫ - ⟪r, (M ^ (k + 1)) r⟫) - ⟪J r, (M ^ k) r⟫) + Gp c 4 * (Gtop a * (⟪r, (M ^ k) r⟫ - ⟪r, (M ^ (k + 1)) r⟫) - ⟪J r, (M ^ k) r⟫) ^ 2 ≤ …
    grw [← C, Gerr, add_mul, mul_assoc |ite _ _ _|, ← B, ← abs_mul, ← le_abs_self (_ * _)]
    --> ⊢ … ≤ (|Gp c (16 + k)| * (Geig a k * (Gleak a + Gaim (Gn a) 1 * Gz a)) + 2 * Gp c 4 * (Geig a k * (Gleak a + Gaim (Gn a) 1 * Gz a)) ^ 2 * GK a (Gy a 2)) * w + (if k < 5 then Gp c (25 + k) else 0) * (y (16 + Gshift k) - y (25 + Gshift k) + y (33 + Gshift k)) + |⟪J r, (M ^ k) r⟫| / Gsum a * (e * (Gsum a * (|Gp c (16 + k)| + Gp c 4 * Gsum a / 2)))
    simp only [Gstep, ev_add, ev_sub, ev_mul, ev_sum, hy.is, hy.ite]
    simp (disch := omega) only [sum_range_succ, sum_range_zero, hy.2.2, Nat.reduceDiv, Nat.reduceMod, add_zero, v0, low, o.right,
      show v (2 * k + 2) = _ from (low (k + 1) (by omega)).1, Gdiff, ↓reduceIte, Nat.reduceEqDiff]
    linear_combination A - e * (|Gp c (16 + k)| + Gp c 4 * Gsum a / 2) * div_mul_cancel_of_imp fun z => (μN.trans_eq z).antisymm (abs_nonneg _)
  replace step := sum_le_sum step
  --> step : (∑ i ∈ range 9, ev y fun x => Gstep c (Gtop a) x i) ≤ ∑ i ∈ range 9, (Gerr a c i * w + |⟪J r, (M ^ i) r⟫| / Gsum a * (e * (Gp c 3 * Gtop a)))
  grw [sum_add_distrib, ← sum_mul, ← sum_mul, ← sum_div, div_le_one_of_le₀ nk N0] at step
  --> step : … ≤ (∑ i ∈ range 9, Gerr a c i) * w + 1 * (e * (Gp c 3 * Gtop a))
  refine (g.lt hy (v0 ▸ rr)).not_ge ?_
  --> ⊢ -Gcost a c ≤ ev y fun x => Gform c (Gtop a) x
  have s1 (k) (hk : k ∈ range 24) := hy.2.1 (Gterm k) (by rw [mem_range] at hk; unfold Gterm; /-> k : ℕ;  hk : k < 24  ⊢ (if k < 16 then k else k + 9) < 100 -/ split <;> omega)
  --> s1 : ∀ k ∈ range 24, y (Gterm k) = (fun n => ⟪J r, (word M F n) r⟫) (Gterm k)
  have s2 (j P) := hleg (Tk j) P (by unfold Tk; /-> j P : ℕ  ⊢ (if j = 0 then 9 else 8 - j) < 10 -/ split <;> omega)
  --> s2 : ∀ (j P : ℕ), (ev y fun x => Gleg x (Tk j) P) = leg J M r (Tk j) P
  have s3 (i) (hi : i < 22) := (hy.2.2 i i ⟨hi, hi⟩).1.trans (real_inner_self_eq_norm_sq _)
  --> s3 : ∀ i < 22, y (Gdot i i) = ‖v i‖ ^ 2
  have s4 : y 300 = 1 ∧ y 100 = 1 ∧ y 112 = ‖M r‖ ^ 2 ∧ y 220 = ‖J (F r)‖ ^ 2 ∧ y 25 = ⟪J (F r), r⟫ ∧ y 50 = ⟪J (F r), F r⟫ := by
    refine ⟨(hy.2.2 0 0 (by omega)).2.trans ?_, (s3 0 ?_).trans ?_, (s3 2 ?_).trans ?_, (s3 20 ?_).trans ?_, ?_, .trans ?_ (h.1 ..)⟩ <;>
      simp [hv, hy.2.1, word, Gpow, r1, o.iso, o.2.1 r, pow_two]
  have s5 : ‖J (F r)‖ ^ 2 ≤ _ + _ * ⟪J (F r), r⟫ := h.1.sq_le hp hq (add_nonneg (g.pos 0 (by omega)) (g.pos 1 (by omega))) r1
  --> s5 : ‖J (F r)‖ ^ 2 ≤ Gp c 0 * Gp c 1 + (Gp c 0 - Gp c 1) * ⟪J (F r), r⟫
  have p8 := g.pos 8 (by omega)
  --> p8 : 0 ≤ Gp c 8
  have this (k) {x y : ℝ} (h : x ≤ y) (hk : k < 16) := mul_le_mul_of_nonneg_left h (g.pos k hk)
  --> this : ∀ (k : ℕ) {x y : ℝ}, x ≤ y → k < 16 → Gp c k * x ≤ Gp c k * y
  specialize eig r
  --> eig : ∑ k ∈ range 24, ⟪J r, (word M F (Gterm k)) r⟫ - … * ⟪J u, r⟫ = (1 + e) * Gtop a * ⟪r, r⟫
  rw [mul_assoc, ← pow_two, hw, ← mul_assoc, div_mul_cancel₀ _ c0.ne', rr] at eig
  --> eig : ∑ k ∈ range 24, ⟪J r, (word M F (Gterm k)) r⟫ - Gaim (Gn a) 1 * w = (1 + e) * Gtop a * 1
  change _ ≤ Gleak a at hd
  --> hd : |d| * |⟪J u, u⟫| ≤ Gleak a
  simp only [Gform, Gcost, ev_add, ev_sub, ev_mul, ev_sum, hy.is, sum_congr rfl s1, s2, hleg 8 2 (by omega), s4]
  linear_combination step + h.pair_nonneg o g hp hq r1 vv hy + w * (flag g.1).1 + legs - Gp c 3 * eig
    + this 5 (pow_le_pow_left₀ (norm_nonneg _) ((M.unit_le_opNorm r r1.le).trans n1) 2) (by omega) + this 6 (n8 r r1) (by omega) + this 7 s5 (by omega)
    + Gp c 8 * (sq r r1 + 2 * (Grest a / (1 - Grest a)) ^ 2 * (|d| * hw + w * hd))
keep_only … (274 numbers)  in
theorem resolvent (cert : Cert a) (legs : Legs J M (Gpeak a)) (m0 : 0 < Gm a) {z : V} {β : ℝ} (hz : ⟪J u, z⟫ = 0) (hr : r = z - M z + β • u) :
    ⟪J (z - M z), z⟫ ≤ Gtop a * ‖r‖ ^ 2 + GQ a * (β ^ 2 * |⟪J u, u⟫|) := by
  obtain ⟨S, hS⟩ : ∃ S : V →ₗ[ℝ] V, ∀ x y, ⟪S x, y⟫ = ∑ k ∈ range 24, ⟪J x, word M F (Gterm k) y⟫ - Gaim (Gn a) 1 / |⟪J u, u⟫| * ⟪J u, x⟫ * ⟪J u, y⟫ :=
    ⟨∑ k ∈ range 24, J.1 ∘ₗ (word M F (Gterm k)).1 - ((Gaim (Gn a) 1 / |⟪J u, u⟫|) • innerₗ V (J u)).smulRight (J u),
      by simp [inner_sub_left, sum_inner, inner_smul_left, h.word_symm o]⟩
  obtain ⟨T, x, hT, eig, le⟩ := Symm.peak (S := S) fun x y => by
    --> x y : V  ⊢ ⟪S x, y⟫ = ⟪S y, x⟫
    rw [hS, hS, mul_right_comm]; congr! 2; /-> a✝ : x✝ ∈ range 24  ⊢ ⟪J x, (word M F (Gterm x✝)) y⟫ = ⟪J y, (word M F (Gterm x✝)) x⟫ -/ rw [← h.word_symm o, o.2.1]
  --> T : ℝ;  x : V;  hT : T = 0 ∧ x = 0 ∨ 0 < T ∧ ‖x‖ = 1;  eig : S x = T • x;  le : Upto S T
  have : T ≤ Gtop a := not_lt.1 fun lt => by
    --> lt : Gtop a < T  ⊢ False
    have ⟨_, _, _, _, _, _, _, p, p0, q, q0, hp, hq, k⟩ := h
    --> left✝⁶ : Symm (↑J ∘ₗ ↑F);  left✝⁵ : Commute F M;  left✝⁴ : F u = f • u
    --> left✝³ : |f| ≤ (1 + Gz a) * (Grest a / (1 - Grest a))
    --> left✝² : ∀ (x : V), (M ^ 16) x - F x + (M ^ 8) (F x) = (d * ⟪J u, x⟫) • u
    --> left✝¹ : |d| * |⟪J u, u⟫| ≤ (1 + Gz a) * (1 + Gz a / (1 - Grest a))
    --> left✝ : ∀ (x : V), ‖x‖ = 1 → ⟪J (F x), F x⟫ ≤ Grest a * (Grest a / (1 - Grest a) * Gm a) ^ 2 + |d| * (2 * (Grest a / (1 - Grest a)) ^ 2) * ⟪J u, x⟫ ^ 2
    --> p : ℝ;  p0 : p ≥ 0;  q : ℝ;  q0 : q ≥ 0;  hp : Upto (↑J ∘ₗ ↑F) p;  hq : Upto (-↑J ∘ₗ ↑F) q
    --> k : Region (Gm a) (Grest a) p q
    obtain ⟨v, v0, sum, legs⟩ := legs
    --> v : ℕ → ℝ;  v0 : ∀ j ∈ range 7, 0 ≤ v j;  sum : ∑ j ∈ range 7, v j ≤ 1
    --> legs : ∀ j < 7, ∀ (r : V), ‖r‖ = 1 → leg J M r (Tk j) (Tp j 0) ≤ (Gpeak a j 0 + Gpeak a j 1 * v j) ^ 2
    obtain ⟨i, hi, most⟩ := exists_max_image (range 7) v nonempty_range_add_one
    --> i : ℕ;  hi : i ∈ range 7;  most : ∀ x' ∈ range 7, v x' ≤ v i
    obtain ⟨_, _, cert⟩ := cert i (mem_range.1 hi)
    --> cert : Stairs a i w✝¹ w✝
    obtain ⟨c, ⟨pay, g⟩, q1, p1⟩ := cert.cover m0 k p0 q0
    --> c : ℕ;  pay : Gafford a c i = 1;  g : Good a c;  q1 : q ≤ Gp c 1;  p1 : p ≤ Gp c 0
    have x1 := (hT.resolve_left ((T0.trans lt).ne' ·.1)).2
    --> x1 : ‖x‖ = 1
    refine h.refute o hu hl c0 hK T0 L0 hM g (fun x => by grw [hp x, p1]) (fun x => by grw [hq x, q1])
      x1 (sub_nonneg.2 ((one_le_div T0).2 lt.le)) (le_trans (sum_le_sum fun j hj =>
        have hj := mem_range.1 hj
        mul_le_mul_of_nonneg_left (legs j hj x x1) (g.pos _ (by omega))) (g.afford pay v0 sum hi most)) fun y => ?_
    --> y : V
    --> ⊢ ∑ k ∈ range 24, ⟪J x, (word M F (Gterm k)) y⟫ - Gaim (Gn a) 1 / |⟪J u, u⟫| * ⟪J u, x⟫ * ⟪J u, y⟫ = (1 + (T / Gtop a - 1)) * Gtop a * ⟪x, y⟫
    rw [← hS, eig, real_inner_smul_left]; /-> ⊢ T * ⟪x, y⟫ = (1 + (T / Gtop a - 1)) * Gtop a * ⟪x, y⟫ -/ field
  specialize le r
  --> le : ⟪S r, r⟫ ≤ T * ‖r‖ ^ 2
  grw [this, hS, ← inner_sum] at le
  --> le : ⟪J r, ∑ i ∈ range 24, (word M F (Gterm i)) r⟫ - Gaim (Gn a) 1 / |⟪J u, u⟫| * ⟪J u, r⟫ * ⟪J u, r⟫ ≤ Gtop a * ‖r‖ ^ 2
  generalize ‖r‖ = n at le ⊢
  --> n : ℝ;  le : … ≤ Gtop a * n ^ 2  ⊢ ⟪J (z - M z), z⟫ ≤ Gtop a * n ^ 2 + GQ a * (β ^ 2 * |⟪J u, u⟫|)
  have k := (abs_sum_le_sum_abs ..).trans (sum_le_sum (s := range 24) fun k _ => h.eig_le hl (k := Gterm k))
  --> k : |∑ i ∈ range 24, f ^ (Gterm i / 25) * l ^ (Gterm i % 25)| ≤ ∑ i ∈ range 24, Geig a (Gterm i)
  have e : ⟪J u, z - M z⟫ = 0 := by simp [inner_sub_right, ← o.2.2, hu, inner_smul_left, hz]
  simp only [hr, map_add, map_smul, sum_add_distrib, h.telescope, h.word_u hu, ← smul_sum, ← sum_smul, inner_add_left, inner_add_right,
    real_inner_smul_left, inner_smul_right, o.2.1 (_ - _) u, hz, e, mul_zero, zero_smul, sub_zero] at le
  --> le : ⟪J (z - M z), z⟫ + 0 + β * ((∑ i ∈ range 24, f ^ (Gterm i / 25) * l ^ (Gterm i % 25)) * (0 + β * ⟪J u, u⟫)) - Gaim (Gn a) 1 / |⟪J u, u⟫| * (0 + β * ⟪J u, u⟫) * (0 + β * ⟪J u, u⟫) ≤ Gtop a * n ^ 2
  grw [GQ, ← k, add_mul, mul_left_comm |_|, ← abs_mul, ← neg_le_abs (_ * _)]
  --> ⊢ ⟪J (z - M z), z⟫ ≤ Gtop a * n ^ 2 + (Gaim (Gn a) 1 * (β ^ 2 * |⟪J u, u⟫|) + β ^ 2 * -((∑ i ∈ range 24, f ^ (Gterm i / 25) * l ^ (Gterm i % 25)) * ⟪J u, u⟫))
  linear_combination (norm := exact le_of_eq (by field)) le - Gaim (Gn a) 1 / |⟪J u, u⟫| * β ^ 2 * sq_abs ⟪J u, u⟫
end Tail
end Glue
end

section -- G.Temple
keep_only … (522 numbers) 
/-! Temple's identity for an operator `M` that is symmetric for the indefinite form `⟪J x, y⟫`, given that `M ^ 8` factors through a gap. -/
namespace Glue
open scoped RealInnerProductSpace Polynomial
open Polynomial (X aeval)
variable {H V : Type*} [NormedAddCommGroup H] [InnerProductSpace ℝ H] [NormedAddCommGroup V] [InnerProductSpace ℝ V]
noncomputable def S : ℝ[X] := 1 + X + X ^ 2 + X ^ 3 + X ^ 4 + X ^ 5 + X ^ 6 + X ^ 7
noncomputable def T₂ (M : V →L[ℝ] V) (m g : ℝ) : ℝ := ‖aeval M (S ^ 2)‖ * (1 + m * g * (1 + g))
variable {J M : V →L[ℝ] V} {R : H →ₗ[ℝ] H} {I : V →ₗ[ℝ] H} {O : H →ₗ[ℝ] V} {N m l g θ α L s : ℝ} {u ψ r : V}
keep_only … (166 numbers)  in
theorem aeval_eigen (hu : M u = l • u) (p : ℝ[X]) : aeval M p u = p.eval l • u := by
  induction p using Polynomial.induction_on with
  --> a : ℝ  ⊢ ((aeval M) (Polynomial.C a)) u = Polynomial.eval l (Polynomial.C a) • u
  | C a => simp
  --> q : ℝ[X];  hp : ((aeval M) p) u = Polynomial.eval l p • u
  --> hq : ((aeval M) q) u = Polynomial.eval l q • u
  --> ⊢ ((aeval M) (p + q)) u = Polynomial.eval l (p + q) • u
  | add p q hp hq => simp [hp, hq, add_smul]
  --> n : ℕ;  a : ℝ
  --> ih : ((aeval M) (Polynomial.C a * X ^ n)) u = Polynomial.eval l (Polynomial.C a * X ^ n) • u
  --> ⊢ ((aeval M) (Polynomial.C a * X ^ (n + 1))) u = Polynomial.eval l (Polynomial.C a * X ^ (n + 1)) • u
  | monomial n a ih => rw [pow_succ, ← mul_assoc, map_mul, Polynomial.eval_mul_X, mul_comm _ l, mul_smul, ← ih]; /-> ⊢ ((aeval M) (Polynomial.C a * X ^ n) * (aeval M) X) u = l • ((aeval M) (Polynomial.C a * X ^ n)) u -/ simp [hu, smul_comm l]
namespace Setup
variable (h : Setup J M R I O N m)
include h
keep_only … (158 numbers)  in
theorem symm (p : ℝ[X]) (x y : V) : ⟪J (aeval M p x), y⟫ = ⟪J x, aeval M p y⟫ := by
  induction p using Polynomial.induction_on generalizing x with
  --> a : ℝ  ⊢ ⟪J (((aeval M) (Polynomial.C a)) x), y⟫ = ⟪J x, ((aeval M) (Polynomial.C a)) y⟫
  | C a => simp [inner_smul_left, inner_smul_right]
  --> q : ℝ[X];  hp : ∀ (x : V), ⟪J (((aeval M) p) x), y⟫ = ⟪J x, ((aeval M) p) y⟫
  --> hq : ∀ (x : V), ⟪J (((aeval M) q) x), y⟫ = ⟪J x, ((aeval M) q) y⟫
  --> ⊢ ⟪J (((aeval M) (p + q)) x), y⟫ = ⟪J x, ((aeval M) (p + q)) y⟫
  | add p q hp hq => simp [inner_add_left, inner_add_right, hp, hq]
  | monomial n a ih =>
    --> n : ℕ;  a : ℝ
    --> ih : ∀ (x : V), ⟪J (((aeval M) (Polynomial.C a * X ^ n)) x), y⟫ = ⟪J x, ((aeval M) (Polynomial.C a * X ^ n)) y⟫
    --> ⊢ ⟪J (((aeval M) (Polynomial.C a * X ^ (n + 1))) x), y⟫ = ⟪J x, ((aeval M) (Polynomial.C a * X ^ (n + 1))) y⟫
    rw [pow_succ, ← mul_assoc]
    --> ⊢ ⟪J (((aeval M) (Polynomial.C a * X ^ n * X)) x), y⟫ = ⟪J x, ((aeval M) (Polynomial.C a * X ^ n * X)) y⟫
    conv_rhs => rw [mul_comm]
    --> ⊢ ⟪J (((aeval M) (Polynomial.C a * X ^ n * X)) x), y⟫ = ⟪J x, ((aeval M) (X * (Polynomial.C a * X ^ n))) y⟫
    simp only [map_mul _ _ X, map_mul _ X, Polynomial.aeval_X]
    --> ⊢ ⟪J (((aeval M) (Polynomial.C a * X ^ n) * M) x), y⟫ = ⟪J x, (M * (aeval M) (Polynomial.C a * X ^ n)) y⟫
    exact (ih (M x)).trans (h.M_symm ..)
keep_only … (336 numbers)  in
theorem core [FiniteDimensional ℝ V] (hu : M u = l • u) (g0 : 0 ≤ g) (hα : ⟪J u, ψ⟫ = α * ⟪J u, u⟫) (hr : r = M ψ - ψ)
    (res : ∀ y (β : ℝ), ⟪J u, y⟫ = 0 → ‖I y‖ ≤ g * ‖I (y - (M ^ 8) y + β • u)‖) :
    |⟪J ψ, ψ⟫ - α ^ 2 * ⟪J u, u⟫ * (1 - (l ^ 8 - 1) ^ 2)| ≤ T₂ M (m ^ 2) g * ‖r‖ ^ 2 := by
  have m0 := h.m0
  --> m0 : 0 ≤ m
  have perp (p : ℝ[X]) (y) : ⟪J u, aeval M p y⟫ = p.eval l * ⟪J u, y⟫ := by
    rw [← h.symm, aeval_eigen hu, map_smul, real_inner_smul_left]
  have mul (p q : ℝ[X]) (y) : aeval M p (aeval M q y) = aeval M (p * q) y := by simp
  have K : M ^ 8 = aeval M (X ^ 8 : ℝ[X]) := by simp
  have D (y) : y - (M ^ 8) y = aeval M (1 - X ^ 8 : ℝ[X]) y := by simp
  replace hr : r = aeval M (X - 1 : ℝ[X]) ψ := by simpa
  let V' := LinearMap.ker (innerₗ V (J u))
  have inv (p : ℝ[X]) (y) (hy : y ∈ V') : aeval M p y ∈ V' := (perp p y).trans (mul_eq_zero_of_right _ hy)
  have inj : Set.InjOn (aeval M (1 - X ^ 8 : ℝ[X])).1 V' := by
    refine LinearMap.injOn_of_disjoint_ker le_rfl (LinearMap.disjoint_ker.2 fun y hy (e : aeval M _ y = 0) => ?_)
    --> y : V;  hy : y ∈ V';  e : ((aeval M) (1 - X ^ 8)) y = 0  ⊢ y = 0
    rw [← D] at e
    --> e : y - (M ^ 8) y = 0
    have := res y 0 hy
    --> this : ‖I y‖ ≤ g * ‖I (y - (M ^ 8) y + 0 • u)‖
    simp only [e, zero_smul, add_zero, map_zero, norm_zero, mul_zero, norm_le_zero_iff] at this
    --> this : I y = 0
    rw [sub_eq_zero.1 e, ← h.OI, this, map_zero]
  have e : ψ - α • u ∈ V' := by simp [V', inner_sub_right, inner_smul_right, hα]
  obtain ⟨y, hy, ey⟩ := (LinearMap.injOn_iff_surjOn (inv _)).1 inj (inv (X - 1) _ e)
  --> y : V;  hy : y ∈ ↑V';  ey : ↑((aeval M) (1 - X ^ 8)) y = ((aeval M) (X - 1)) (ψ - α • u)
  change aeval M _ y = _ at ey
  --> ey : ((aeval M) (1 - X ^ 8)) y = ((aeval M) (X - 1)) (ψ - α • u)
  obtain ⟨Z, hZ⟩ : ∃ Z : ℝ[X] → ℝ → V, ∀ p β, Z p β = aeval M p y + β • u := ⟨_, fun _ _ => rfl⟩
  have act (q p β) : aeval M q (Z p β) = Z (q * p) (β * q.eval l) := by simp [hZ, aeval_eigen hu, mul_smul]
  have Zy : y = Z 1 0 := by simp [hZ]
  have Zr : r = Z (1 - X ^ 8) (α * (l - 1)) := by rw [hZ, ey, hr]; simp [hu]; /-> ⊢ M ψ - ψ = M ψ - α • l • u - (ψ - α • u) + (α * (l - 1)) • u -/ module
  have Zψ : ψ = Z (-S) α := by
    rw [hZ, ← sub_eq_iff_eq_add]
    --> ⊢ ψ - α • u = ((aeval M) (-S)) y
    refine inj e (inv _ _ hy) (show aeval M _ _ = aeval M _ _ from ?_)
    --> ⊢ ((aeval M) (1 - X ^ 8)) (ψ - α • u) = ((aeval M) (1 - X ^ 8)) (((aeval M) (-S)) y)
    rw [mul, mul_comm, ← mul, ey, mul, show -S * (X - 1) = 1 - X ^ 8 by unfold S; /-> ⊢ -(1 + X + X ^ 2 + X ^ 3 + X ^ 4 + X ^ 5 + X ^ 6 + X ^ 7) * (X - 1) = 1 - X ^ 8 -/ ring]
  have low (p : ℝ[X]) : ‖I (aeval M p y)‖ ≤ g * ‖I (aeval M p r)‖ := by
    rw [Zr, act, hZ, mul_comm p, ← mul, ← D]
    --> ⊢ ‖I (((aeval M) p) y)‖ ≤ g * ‖I (((aeval M) p) y - (M ^ 8) (((aeval M) p) y) + (α * (l - 1) * Polynomial.eval l p) • u)‖
    exact res _ _ (inv p y hy)
  have low' := res y (α * (l - 1)) hy
  --> low' : ‖I y‖ ≤ g * ‖I (y - (M ^ 8) y + (α * (l - 1)) • u)‖
  rw [D, ← hZ, ← Zr] at low'
  --> low' : ‖I y‖ ≤ g * ‖I r‖
  let F (p : ℝ[X]) := ⟪J y, aeval M p y⟫
  have val (p q β γ) : ⟪J (Z p β), Z q γ⟫ = F (p * q) + β * γ * ⟪J u, u⟫ := by
    simp only [hZ, map_add, map_smul, inner_add_left, inner_add_right, real_inner_smul_left, inner_smul_right]
    --> ⊢ ⟪J (((aeval M) p) y), ((aeval M) q) y⟫ + β * ⟪J u, ((aeval M) q) y⟫ + γ * (⟪J (((aeval M) p) y), u⟫ + β * ⟪J u, u⟫) = F (p * q) + β * γ * ⟪J u, u⟫
    rw [h.J_symm _ u, h.symm, mul, perp, perp, show ⟪J u, y⟫ = 0 from hy]
    --> ⊢ ⟪J y, ((aeval M) (p * q)) y⟫ + β * (Polynomial.eval l q * 0) + γ * (Polynomial.eval l p * 0 + β * ⟪J u, u⟫) = F (p * q) + β * γ * ⟪J u, u⟫
    ring
  have add (p q) : F (p + q) = F p + F q := by simp [F, inner_add_right]
  have b1 (p : ℝ[X]) : |⟪J r, aeval M p r⟫| ≤ ‖r‖ * (‖aeval M p‖ * ‖r‖) := by
    grw [abs_real_inner_le_norm, h.J_le, ContinuousLinearMap.le_opNorm]
  have b2 (x y) : |⟪J x, aeval M (X ^ 8 : ℝ[X]) y⟫| ≤ ‖I x‖ * ‖I y‖ := by
    grw [← K, ← h.OI, ← h.adj, abs_real_inner_le_norm, h.R_iso]
  clear_value F
  refine le_of_eq_of_le ?_ (((abs_add_three ..).trans (add_le_add_three (b1 (S ^ 2)) (b2 y (aeval M (S ^ 2) r))
      (b2 y (aeval M (S ^ 2) y)))).trans ?_)
  --> ⊢ … = |⟪J r, ((aeval M) (S ^ 2)) r⟫ + ⟪J y, ((aeval M) (X ^ 8)) (((aeval M) (S ^ 2)) r)⟫ + ⟪J y, ((aeval M) (X ^ 8)) (((aeval M) (S ^ 2)) y)⟫|
  · simp only [Zψ, Zr, Zy, act, val]
    --> ⊢ |F (-S * -S) + α * α * ⟪J u, u⟫ - …| = |F ((1 - X ^ 8) * (S ^ 2 * (1 - X ^ 8))) + α * (l - 1) * (α * (l - 1) * Polynomial.eval l (S ^ 2)) * ⟪J u, u⟫ + (F (1 * (X ^ 8 * (S ^ 2 * (1 - X ^ 8)))) + 0 * (α * (l - 1) * Polynomial.eval l (S ^ 2) * Polynomial.eval l (X ^ 8)) * ⟪J u, u⟫) + (F (1 * (X ^ 8 * (S ^ 2 * 1))) + 0 * (0 * Polynomial.eval l (S ^ 2) * Polynomial.eval l (X ^ 8)) * ⟪J u, u⟫)|
    rw [show -S * -S = (1 - X ^ 8) * (S ^ 2 * (1 - X ^ 8)) + 1 * (X ^ 8 * (S ^ 2 * (1 - X ^ 8))) + 1 * (X ^ 8 * (S ^ 2 * 1)) by ring, add, add]
    --> ⊢ |… + … + F (1 * (X ^ 8 * (S ^ 2 * 1))) + α * α * ⟪J u, u⟫ - α ^ 2 * ⟪J u, u⟫ * (1 - (l ^ 8 - 1) ^ 2)| = |F ((1 - X ^ 8) * (S ^ 2 * (1 - X ^ 8))) + α * (l - 1) * (α * (l - 1) * Polynomial.eval l (S ^ 2)) * ⟪J u, u⟫ + (F (1 * (X ^ 8 * (S ^ 2 * (1 - X ^ 8)))) + …) + …|
    exact congrArg _ (by simp [S]; ring)
  --> ⊢ ‖r‖ * (‖(aeval M) (S ^ 2)‖ * ‖r‖) + ‖I y‖ * ‖I (((aeval M) (S ^ 2)) r)‖ + ‖I y‖ * ‖I (((aeval M) (S ^ 2)) y)‖ ≤ T₂ M (m ^ 2) g * ‖r‖ ^ 2
  · grw [low, low', h.I_le r, h.I_le, ContinuousLinearMap.le_opNorm, T₂]
    --> ⊢ ‖r‖ * (‖(aeval M) (S ^ 2)‖ * ‖r‖) + g * (m * ‖r‖) * (m * (‖(aeval M) (S ^ 2)‖ * ‖r‖)) + g * (m * ‖r‖) * (g * (m * (‖(aeval M) (S ^ 2)‖ * ‖r‖))) ≤ ‖(aeval M) (S ^ 2)‖ * (1 + m ^ 2 * g * (1 + g)) * ‖r‖ ^ 2
    exact le_of_eq (by ring)
keep_only … (239 numbers)  in
theorem temple [FiniteDimensional ℝ V] (u1 : ‖I u‖ = 1) (hu : M u = l • u) (gap : Gapped N (l ^ 8) L θ) :
    0 < |⟪J u, u⟫| ∧ ‖u‖ ^ 2 ≤ m ^ 2 / (L * √(1 - θ ^ 2)) * |⟪J u, u⟫| ∧ ∀ {ψ r α}, ⟪J u, ψ⟫ = α * ⟪J u, u⟫ → r = M ψ - ψ →
    |⟪J ψ, ψ⟫ - α ^ 2 * ⟪J u, u⟫ * (1 - (l ^ 8 - 1) ^ 2)| ≤ T₂ M (m ^ 2) (gain θ) * ‖r‖ ^ 2 := by
  have ⟨L0, L1, hL, hN, θ0, θ1⟩ := gap
  --> L0 : 0 < L;  L1 : L ≤ 1;  hL : L ≤ l ^ 8;  hN : N ≤ L ^ 2 + (θ * L) ^ 2;  θ0 : 0 ≤ θ;  θ1 : θ < 1
  have l0 := L0.trans_le hL
  --> l0 : 0 < l ^ 8
  have e (y) : ⟪R (I u), I y⟫ = l ^ 8 * ⟪J u, y⟫ := by
    simpa only [h.adj, h.OI, Polynomial.aeval_X_pow, pow_eigen hu, map_smul, real_inner_smul_left] using (h.symm (X ^ (8 : ℕ)) u y).symm
  obtain ⟨c, res⟩ := h.hs.gap u1 (by simp [h.OI, pow_eigen hu]) L0 hL hN θ0 θ1 L1 ((h.R_iso _).trans u1)
    fun z => (e (O z)).trans (by rw [h.adj])
  --> c : √(1 - θ ^ 2) ≤ |⟪I u, R (I u)⟫|
  --> res : ∀ (z : H) (β : ℝ), ⟪R (I u), z⟫ = 0 → ‖z‖ ≤ gain θ * ‖z - (I ∘ₗ O) z + β • I u‖
  rw [real_inner_comm, e, abs_mul, abs_of_pos l0] at c
  --> c : √(1 - θ ^ 2) ≤ l ^ 8 * |⟪J u, u⟫|
  have pos := Real.sqrt_pos.2 (sub_pos.2 (pow_lt_one₀ θ0 θ1 two_ne_zero))
  --> pos : 0 < √(1 - θ ^ 2)
  refine ⟨pos_of_mul_pos_right (pos.trans_le c) l0.le, ?_, fun hα hr => h.core hu (gain_pos θ1).le hα hr fun y β hy => by
    --> hα : ⟪J u, ψ✝⟫ = α✝ * ⟪J u, u⟫;  hr : r✝ = M ψ✝ - ψ✝;  y : V;  β : ℝ;  hy : ⟪J u, y⟫ = 0
    --> ⊢ ‖I y‖ ≤ gain θ * ‖I (y - (M ^ 8) y + β • u)‖
    simpa [h.OI] using res (I y) β (by rw [e, hy, mul_zero])⟩
  --> ⊢ ‖u‖ ^ 2 ≤ m ^ 2 / (L * √(1 - θ ^ 2)) * |⟪J u, u⟫|
  have m0 := h.m0
  --> m0 : 0 ≤ m
  have k := real_inner_le_norm (R (I (J u))) (I u)
  --> k : ⟪R (I (J u)), I u⟫ ≤ ‖R (I (J u))‖ * ‖I u‖
  grw [h.R_iso, u1, h.I_le, h.J_le, h.adj, h.J_J, h.OI, pow_eigen hu, inner_smul_right, real_inner_self_eq_norm_sq] at k
  --> k : l ^ 8 * ‖u‖ ^ 2 ≤ m * ‖u‖ * 1
  grw [div_mul_eq_mul_div, le_div_iff₀ (by positivity), c, hL]
  --> ⊢ ‖u‖ ^ 2 * (l ^ 8 * (l ^ 8 * |⟪J u, u⟫|)) ≤ m ^ 2 * |⟪J u, u⟫|
  linear_combination |⟪J u, u⟫| * (2 * l ^ 8 * k + sq_nonneg (m - l ^ 8 * ‖u‖))
keep_only … (322 numbers)  in
theorem sums (g0 : 0 ≤ g) (hs : ‖M ^ 2‖ + ‖M ^ 3‖ + ‖M ^ 4‖ + ‖M ^ 5‖ + ‖M ^ 6‖ + ‖M ^ 7‖ + ‖M ^ 9‖ ≤ s) :
    ∑ k ∈ Finset.range 9, ‖M ^ k‖ ≤ 1 + ‖M‖ + s + m ^ 2 ∧
    T₂ M (m ^ 2) g ≤ (1 + 2 * ‖M‖ + 7 * m ^ 2 + (8 + 5 * m ^ 2) * s) * (1 + m ^ 2 * g * (1 + g)) := by
  have m0 := h.m0
  --> m0 : 0 ≤ m
  have one : ‖(1 : V →L[ℝ] V)‖ ≤ 1 := ContinuousLinearMap.norm_id_le
  have K : ‖M ^ 8‖ ≤ m ^ 2 := ContinuousLinearMap.opNorm_le_of_re_inner_le (sq_nonneg _) fun x y hx hy => by
    --> x y : V;  hx : ‖x‖ = 1;  hy : ‖y‖ = 1  ⊢ RCLike.re ⟪(M ^ 8) x, y⟫ ≤ m ^ 2
    grw [RCLike.re_to_real, real_inner_comm, ← h.J_J y, ← h.OI, ← h.adj, real_inner_le_norm, h.R_iso, h.I_le, h.I_le, h.J_le]
    --> ⊢ m * ‖y‖ * (m * ‖x‖) ≤ m ^ 2
    simp [hx, hy, sq]
  let p (l : List ℕ) : ℝ[X] := ∑ i ∈ Finset.range 10, l[i]! • X ^ i
  have b (c : ℕ) (l : List ℕ) (hl : l[8]! = 0 ∧ ∀ i ∈ Finset.Ico 2 10, l[i]! ≤ c) : ‖aeval M (p l)‖ ≤ l[0]! + l[1]! * ‖M‖ + c * s := by
    simp only [p, map_sum, map_nsmul, Polynomial.aeval_X_pow]
    --> ⊢ ‖∑ x ∈ Finset.range 10, l[x]! • M ^ x‖ ≤ ↑l[0]! + ↑l[1]! * ‖M‖ + ↑c * s
    grw [norm_sum_le_of_le _ fun _ _ => norm_nsmul_le, ← hs]
    --> ⊢ ∑ b ∈ Finset.range 10, ↑l[b]! * ‖M ^ b‖ ≤ ↑l[0]! + ↑l[1]! * ‖M‖ + ↑c * (‖M ^ 2‖ + ‖M ^ 3‖ + ‖M ^ 4‖ + ‖M ^ 5‖ + ‖M ^ 6‖ + ‖M ^ 7‖ + ‖M ^ 9‖)
    simp only [Finset.sum_range_succ, Finset.sum_range_zero, hl.1, Nat.cast_zero, zero_mul, zero_add, pow_zero, pow_one, mul_add, add_assoc]
    --> ⊢ ↑l[0]! * ‖1‖ + (↑l[1]! * ‖M‖ + (↑l[2]! * ‖M ^ 2‖ + (↑l[3]! * ‖M ^ 3‖ + (↑l[4]! * ‖M ^ 4‖ + (↑l[5]! * ‖M ^ 5‖ + (↑l[6]! * ‖M ^ 6‖ + (↑l[7]! * ‖M ^ 7‖ + ↑l[9]! * ‖M ^ 9‖))))))) ≤ ↑l[0]! + (↑l[1]! * ‖M‖ + (↑c * ‖M ^ 2‖ + (↑c * ‖M ^ 3‖ + (↑c * ‖M ^ 4‖ + (↑c * ‖M ^ 5‖ + (↑c * ‖M ^ 6‖ + (↑c * ‖M ^ 7‖ + ↑c * ‖M ^ 9‖)))))))
    gcongr
    --> ⊢ ↑l[0]! * ‖1‖ ≤ ↑l[0]!
    · exact mul_le_of_le_one_right (by positivity) one
    --> ⊢ l[2]! ≤ c
    all_goals exact hl.2 _ (by decide)
  have s0 : 0 ≤ s := le_trans (by positivity) hs
  refine ⟨?_, mul_le_mul_of_nonneg_right ?_ (by positivity)⟩
  --> ⊢ ∑ k ∈ Finset.range 9, ‖M ^ k‖ ≤ 1 + ‖M‖ + s + m ^ 2
  · simp only [Finset.sum_range_succ, Finset.sum_range_zero, pow_zero, pow_one]
    --> ⊢ 0 + ‖1‖ + ‖M‖ + ‖M ^ 2‖ + ‖M ^ 3‖ + ‖M ^ 4‖ + ‖M ^ 5‖ + ‖M ^ 6‖ + ‖M ^ 7‖ + ‖M ^ 8‖ ≤ 1 + ‖M‖ + s + m ^ 2
    linear_combination one + K + hs + norm_nonneg (M ^ 9)
  --> ⊢ ‖(aeval M) (S ^ 2)‖ ≤ 1 + 2 * ‖M‖ + 7 * m ^ 2 + (8 + 5 * m ^ 2) * s
  · grw [show S ^ 2 = p [1, 2, 3, 4, 5, 6, 7, 8, 0, 6] + X ^ 8 * p [7, 0, 5, 4, 3, 2, 1] by simp [p, Finset.sum_range_succ, S]; /-> ⊢ (1 + X + X ^ 2 + X ^ 3 + X ^ 4 + X ^ 5 + X ^ 6 + X ^ 7) ^ 2 = 1 + 2 * X + 3 * X ^ 2 + 4 * X ^ 3 + 5 * X ^ 4 + 6 * X ^ 5 + 7 * X ^ 6 + 8 * X ^ 7 + 6 * X ^ 9 + X ^ 8 * (7 + 5 * X ^ 2 + 4 * X ^ 3 + 3 * X ^ 4 + 2 * X ^ 5 + X ^ 6) -/ ring,
      map_add, map_mul, norm_add_le, norm_mul_le, b 5 (7 :: _) (by decide), b 8 _ (by decide), Polynomial.aeval_X_pow, K]
    --> ⊢ ↑[1, 2, 3, 4, 5, 6, 7, 8, 0, 6][0]! + ↑[1, 2, 3, 4, 5, 6, 7, 8, 0, 6][1]! * ‖M‖ + ↑8 * s + m ^ 2 * (↑[7, 0, 5, 4, 3, 2, 1][0]! + ↑[7, 0, 5, 4, 3, 2, 1][1]! * ‖M‖ + ↑5 * s) ≤ …
    simp
    --> ⊢ 1 + 2 * ‖M‖ + 8 * s + m ^ 2 * (7 + 5 * s) ≤ 1 + 2 * ‖M‖ + 7 * m ^ 2 + (8 + 5 * m ^ 2) * s
    linarith only
keep_only … (215 numbers)  in
theorem approx [FiniteDimensional ℝ V] (hr : r = M ψ - ψ) (g1 : 1 ≤ g) (big : T₂ M (m ^ 2) g * ‖r‖ ^ 2 < ⟪J ψ, ψ⟫) :
    ∃ v, ‖v‖ = 1 ∧ ‖v - I (O v)‖ ≤ 1 / g := by
  contrapose! big
  --> big : ∀ (v : H), ‖v‖ = 1 → 1 / g < ‖v - I (O v)‖  ⊢ ⟪J ψ, ψ⟫ ≤ T₂ M (m ^ 2) g * ‖r‖ ^ 2
  have low (z) : ‖z‖ ≤ g * ‖z - I (O z)‖ := by
    obtain rfl | z0 := eq_or_ne z 0
    --> ⊢ ‖0‖ ≤ g * ‖0 - I (O 0)‖
    · simp
    --> z0 : z ≠ 0
    have := big (‖z‖⁻¹ • z) (by simp [norm_smul, z0])
    --> this : 1 / g < ‖‖z‖⁻¹ • z - I (O (‖z‖⁻¹ • z))‖
    rw [map_smul, map_smul, ← smul_sub, norm_smul, norm_inv, norm_norm] at this
    --> this : 1 / g < ‖z‖⁻¹ * ‖z - I (O z)‖
    field_simp at this
    --> this : ‖z‖ < g * ‖z - I (O z)‖
    exact this.le
  refine le_of_abs_le (le_of_eq_of_le (by simp) (h.core (u := 0) (l := 0) (α := 0) (by simp) (by positivity : 0 ≤ g)
    (by simp) hr fun y _ _ => ?_))
  --> y : V;  x✝ : ⟪J 0, y⟫ = 0  ⊢ ‖I y‖ ≤ g * ‖I (y - (M ^ 8) y + x✝¹ • 0)‖
  rw [smul_zero, add_zero, map_sub, ← h.OI]
  --> ⊢ ‖I y‖ ≤ g * ‖I y - I (O (I y))‖
  exact low _
keep_only … (119 numbers)  in
theorem unit (u0 : u ≠ 0) (hu : M u = l • u) (l0 : l ^ 8 ≠ 0) : ∃ u, ‖I u‖ = 1 ∧ M u = l • u :=
  have i0 : I u ≠ 0 := fun e => smul_ne_zero l0 u0 (by rw [← pow_eigen hu, ← h.OI, e, map_zero])
  ⟨‖I u‖⁻¹ • u, by simp [norm_smul, i0], by rw [map_smul, hu, smul_comm]⟩
keep_only … (88 numbers)  in
theorem eigen_le (u0 : u ≠ 0) (hu : M u = l • u) (l0 : l ≠ 0) : l ^ 16 ≤ N := by
  obtain ⟨u, u1, hu⟩ := h.unit u0 hu (pow_ne_zero _ l0)
  --> u0 : u✝ ≠ 0;  hu✝ : M u✝ = l • u✝;  u1 : ‖I u‖ = 1
  simpa [h.OI, pow_eigen hu, norm_smul, u1, -norm_pow, -abs_pow, ← pow_mul] using h.hs.le u1
keep_only … (146 numbers)  in
theorem lift {v : H} {Λ : ℝ} (v0 : v ≠ 0) (hv : I (O v) = Λ • v) (L0 : 0 < L) (hL : L ≤ Λ) (hN : N ≤ L ^ 2 + (θ * L) ^ 2)
    (θ0 : 0 ≤ θ) (θ1 : θ < 1) : ∃ l u, l ^ 8 = Λ ∧ u ≠ 0 ∧ M u = l • u := by
  have l0 := (L0.trans_le hL).ne'
  --> l0 : Λ ≠ 0
  wlog v1 : ‖v‖ = 1 generalizing v
  --> this : ∀ {v : H}, v ≠ 0 → I (O v) = Λ • v → ‖v‖ = 1 → ∃ l u, l ^ 8 = Λ ∧ u ≠ 0 ∧ M u = l • u
  --> v1 : ¬‖v‖ = 1
  · exact @this (‖v‖⁻¹ • v) (by simp [v0]) (by rw [map_smul, map_smul, hv, smul_comm]) (by simp [norm_smul, v0])
  --> v1 : ‖v‖ = 1
  have u0 : O v ≠ 0 := fun e => smul_ne_zero l0 v0 (by rw [← hv, e, map_zero])
  have e : (M ^ 8) (O v) = Λ • O v := by rw [← h.OI, hv, map_smul]
  have e' : O (I (M (O v))) = Λ • M (O v) := by rw [h.OI, ← map_smul, ← e]; /-> ⊢ (M ^ 8) (M (O v)) = M ((M ^ 8) (O v)) -/ rfl
  have := congrArg O (h.hs.simple v1 hv L0 hL hN θ0 θ1 (z := I (M (O v))) (by simp [e']))
  --> this : O (I (M (O v))) = O (⟪v, I (M (O v))⟫ • v)
  rw [e', map_smul, ← eq_inv_smul_iff₀ l0, smul_smul] at this
  --> this : M (O v) = (Λ⁻¹ * ⟪v, I (M (O v))⟫) • O v
  exact ⟨_, _, smul_left_injective ℝ u0 ((pow_eigen this 8).symm.trans e), u0, this⟩
end Setup
end Glue
end

section -- Z.G.Scalar
keep_only … (409 numbers) 
/-! From Temple's identity in each twist to a bound on the mean logarithm of the eigenvalues. -/
namespace Glue
open Numerics Real
open scoped RealInnerProductSpace
set_option maxHeartbeats 400000
attribute [local irreducible] Gg Gt Gslope Ge Gd GX
variable {a : ℕ} {σ l ℓ s t ρ s' t' ρ' y : ℝ}
/-- `s`, `t` and `ρ` stand for `⟪J ψ, ψ⟫`, `⟪J ψ, r⟫` and `‖r‖ ^ 2`. `w` is the weight of the eigenvector in `ψ`, and `σ` its sign. -/
def Est (a : ℕ) (σ l s t ρ : ℝ) : Prop := ∀ y, Ggood a y = 1 → exp (-(8 * y)) ≤ l ^ 8 → ∃ w,
  |s - w * (1 - (l ^ 8 - 1) ^ 2)| ≤ GE a y * ρ ∧
  (y = Gy a 2 ∧ Cert a ∧ |l - 1| ≤ Gz a ∧ |l ^ 8 - 1| ≤ Gz a → |t - w * (l - 1)| ≤ Gtop a * ρ + GQ a * (σ * (w * (l - 1) ^ 2))) ∧
  w * (l - 1) ^ 2 ≤ GK a y * ρ
def Near (y l : ℝ) : Prop := exp (-(8 * y)) ≤ l ^ 8 ∧ l ^ 8 ≤ 2
def Twist (a : ℕ) (P : ℝ → Prop) (T : ℝ → ℝ → ℝ → Prop) : Prop :=
  (∀ {s t ρ}, T s t ρ → 0 ≤ ρ ∧ (Gshare a ≤ s → ρ ≤ Gr a 0 → ∃ l, P l ∧ Near (Gy a 0) l)) ∧
  ∀ {l}, P l → Near (Gy a 0) l → ∃ σ ≤ 1, ∀ {s t ρ}, T s t ρ → Est a σ l s t ρ
keep_only … (130 numbers)  in
theorem le_Gth (a y) : GX a ≤ exp (-(8 * y)) ^ 2 + (Gth a y * exp (-(8 * y))) ^ 2 := by
  grw [mul_pow, Gth, sq_sqrt', ← le_max_left]
  --> ⊢ GX a ≤ rexp (-(8 * y)) ^ 2 + (GX a / rexp (-(8 * y)) ^ 2 - 1) * rexp (-(8 * y)) ^ 2
  exact le_of_eq (by field)
section
variable {H V : Type*} [NormedAddCommGroup H] [InnerProductSpace ℝ H] [FiniteDimensional ℝ H] [NormedAddCommGroup V]
  [InnerProductSpace ℝ V] [FiniteDimensional ℝ V] {J M : V →L[ℝ] V} {R : H →ₗ[ℝ] H} {I : V →ₗ[ℝ] H} {O : H →ₗ[ℝ] V} {u z r : V}
  (h : Setup J M R I O (GX a) (Gm a)) (ok : Gok a = 1) (hn : ‖M‖ ≤ G1 a)
  (hs : ‖M ^ 2‖ + ‖M ^ 3‖ + ‖M ^ 4‖ + ‖M ^ 5‖ + ‖M ^ 6‖ + ‖M ^ 7‖ + ‖M ^ 9‖ ≤ Gs a) (legs : Legs J M (Gpeak a))
  (flat : Gaim (Gn a) 2 < 2 ∧ Gflat a < 1 → ∀ {v Λ θ}, ‖v‖ = 1 → I (O v) = Λ • v → Gapped (GX a) Λ (exp (-(8 * Gy a 2))) θ →
    Deflates R (I ∘ₗ O) v (max 1 (2 * (Gflat a / (1 - Gflat a)) ^ 2) * Gflat a ^ 2))
include h ok hn hs legs flat
keep_only … (151 numbers)  in
theorem Setup.sharp (u1 : ‖I u‖ = 1) (hu : M u = l • u) (g : Gapped (GX a) (l ^ 8) (exp (-(8 * Gy a 2))) (Gth a (Gy a 2)))
    (k : Cert a ∧ |l - 1| ≤ Gz a ∧ |l ^ 8 - 1| ≤ Gz a) (hz : ⟪J u, z⟫ = 0) (hr : r = z - M z + t • u) :
    ⟪J (z - M z), z⟫ ≤ Gtop a * ‖r‖ ^ 2 + GQ a * (t ^ 2 * |⟪J u, u⟫|) := by
  obtain ⟨-, -, -, -, -, -, -, T0, -, -, -, -, -, -, m0, t1, L0⟩ := flag ok
  --> T0 : 0 < Gtop a;  m0 : 0 < Gm a;  t1 : Grest a < 1;  L0 : 0 < Gaim (Gn a) 1
  obtain ⟨F, f, d, T⟩ := h.tail (t := Grest a) u1 hu g (by unfold Grest; split <;> exact sqrt_nonneg _) t1 (by
    --> ⊢ Deflates R (I ∘ₗ O) (I u) (Grest a ^ 2)
    have e : I (O (I u)) = l ^ 8 • I u := by rw [h.OI, pow_eigen hu, map_smul]
    unfold Grest; split
    --> h✝ : Gaim (Gn a) 2 < 2 ∧ Gflat a < 1
    --> ⊢ Deflates R (I ∘ₗ O) (I u) (√(max 1 (2 * (Gflat a / (1 - Gflat a)) ^ 2) * Gflat a ^ 2) ^ 2)
    · rw [sq_sqrt (by positivity)]; /-> ⊢ Deflates R (I ∘ₗ O) (I u) (max 1 (2 * (Gflat a / (1 - Gflat a)) ^ 2) * Gflat a ^ 2) -/ exact flat ‹_› u1 e g
    --> h✝ : ¬(Gaim (Gn a) 2 < 2 ∧ Gflat a < 1)  ⊢ Deflates R (I ∘ₗ O) (I u) (Gwhole a ^ 2)
    · exact h.deflate u1 e g ((le_max_left ..).trans sq_sqrt'.ge)) k.2.2
  --> F : V →L[ℝ] V;  f d : ℝ;  T : Tail J M F u (Gm a) (Grest a) (Gz a) f d
  obtain ⟨c0, hK, -⟩ := h.temple u1 hu g
  --> c0 : 0 < |⟪J u, u⟫|
  --> hK : ‖u‖ ^ 2 ≤ Gm a ^ 2 / (rexp (-(8 * Gy a 2)) * √(1 - Gth a (Gy a 2) ^ 2)) * |⟪J u, u⟫|
  exact T.resolvent h.form hu k.2.1 c0 hK T0 L0 ⟨hn, by grw [(h.sums le_rfl hs).1, hn, Gsum], fun _ => h.eight⟩ k.1 legs m0 hz hr
keep_only … (334 numbers)  in
theorem Setup.twist {T : ℝ → ℝ → ℝ → Prop} (hT : ∀ {s t ρ}, T s t ρ → ∃ ψ r, r = M ψ - ψ ∧ s = ⟪J ψ, ψ⟫ ∧ t = ⟪J ψ, r⟫ ∧ ρ = ‖r‖ ^ 2) :
    Twist a (fun l => ∃ u ≠ 0, M u = l • u) T := by
  obtain ⟨⟨g1, U0, U1, t0, t1, hX, hL⟩, good, -⟩ := flag ok
  --> g1 : 1 ≤ Gg a;  U0 : 0 < GU a (Gg a);  U1 : GU a (Gg a) * Gr a 0 < Gshare a
  --> t0 : 0 < Gt a (rexp (-(8 * Gy a 0)));  t1 : Gt a (rexp (-(8 * Gy a 0))) < 1
  --> hX : GX a ≤ (1 - 1 / Gg a) ^ 2 + (Gt a (rexp (-(8 * Gy a 0))) * rexp (-(8 * Gy a 0))) ^ 2
  --> hL : (1 / Gg a) ^ 2 ≤ (1 - Gt a (rexp (-(8 * Gy a 0))) ^ 2) * (1 - rexp (-(8 * Gy a 0))) ^ 2
  --> good : ∀ n < 2, Ggood a (Gy a n) = 1 ∧ Gpass a (Gy a n) ≤ Gy a (n + 1)
  have L1 {y} (h : Ggood a y = 1) : exp (-(8 * y)) ≤ 1 := exp_le_one_iff.2 (by linarith only [(flag h).1])
  refine ⟨fun k => ?_, fun {l} ⟨u, u0, hu⟩ near => ?_⟩
  --> s✝ t✝ ρ✝ : ℝ;  k : T s✝ t✝ ρ✝
  --> ⊢ 0 ≤ ρ✝ ∧ (Gshare a ≤ s✝ → ρ✝ ≤ Gr a 0 → ∃ l, (fun l => ∃ u, u ≠ 0 ∧ M u = l • u) l ∧ Near (Gy a 0) l)
  · obtain ⟨ψ, r, hr, rfl, rfl, rfl⟩ := hT k
    --> ψ r : V;  hr : r = M ψ - ψ;  k : T ⟪J ψ, ψ⟫ ⟪J ψ, r⟫ (‖r‖ ^ 2)
    --> ⊢ 0 ≤ ‖r‖ ^ 2 ∧ (Gshare a ≤ ⟪J ψ, ψ⟫ → ‖r‖ ^ 2 ≤ Gr a 0 → …)
    refine ⟨sq_nonneg _, fun big small => ?_⟩
    --> big : Gshare a ≤ ⟪J ψ, ψ⟫;  small : ‖r‖ ^ 2 ≤ Gr a 0
    --> ⊢ ∃ l, (fun l => ∃ u, u ≠ 0 ∧ M u = l • u) l ∧ Near (Gy a 0) l
    have hy := (good 0 two_pos).1
    --> hy : Ggood a (Gy a 0) = 1
    obtain ⟨v, v1, hv⟩ := h.approx hr g1 (by grw [(h.sums (by positivity) hs).2, hn, ← GU, small, ← big]; /-> ⊢ GU a (Gg a) * Gr a 0 < Gshare a -/ exact U1)
    --> v : H;  v1 : ‖v‖ = 1;  hv : ‖v - I (O v)‖ ≤ 1 / Gg a
    obtain ⟨Λ, w, hΛ, w0, hw⟩ := h.hs.exists_eigen v1 hv (div_le_self zero_le_one g1) (exp_pos _) (L1 hy) t0 t1 hX hL
    --> Λ : ℝ;  w : H;  hΛ : |Λ - 1| ≤ 1 - rexp (-(8 * Gy a 0));  w0 : w ≠ 0;  hw : (I ∘ₗ O) w = Λ • w
    have : exp (-(8 * Gy a 0)) ≤ Λ ∧ Λ ≤ 2 := by constructor <;> linarith only [abs_le.1 hΛ, exp_pos (-(8 * Gy a 0))]
    obtain ⟨l, u, rfl, hu⟩ := h.lift w0 hw (exp_pos _) this.1 (le_Gth ..) (sqrt_nonneg _) (flag hy).2.1
    --> l : ℝ;  u : V;  hu : u ≠ 0 ∧ M u = l • u;  hΛ : |l ^ 8 - 1| ≤ 1 - rexp (-(8 * Gy a 0))
    --> hw : (I ∘ₗ O) w = l ^ 8 • w;  this : rexp (-(8 * Gy a 0)) ≤ l ^ 8 ∧ l ^ 8 ≤ 2
    exact ⟨l, ⟨u, hu⟩, this⟩
  --> l : ℝ;  x✝ : (fun l => ∃ u, u ≠ 0 ∧ M u = l • u) l;  near : Near (Gy a 0) l;  u : V;  u0 : u ≠ 0
  --> hu : M u = l • u  ⊢ ∃ σ ≤ 1, ∀ {s t ρ : ℝ}, T s t ρ → Est a σ l s t ρ
  obtain ⟨u, u1, hu⟩ := h.unit u0 hu ((exp_pos _).trans_le near.1).ne'
  --> u0 : u✝ ≠ 0;  hu✝ : M u✝ = l • u✝;  u1 : ‖I u‖ = 1
  refine ⟨|⟪J u, u⟫| / ⟪J u, u⟫, le_of_abs_le (by rw [abs_div, abs_abs]; exact div_self_le_one _), fun k y hy hl => ?_⟩
  --> k : T s✝ t✝ ρ✝;  y : ℝ;  hy : Ggood a y = 1;  hl : rexp (-(8 * y)) ≤ l ^ 8
  --> ⊢ ∃ w, |s✝ - w * (1 - (l ^ 8 - 1) ^ 2)| ≤ GE a y * ρ✝ ∧ (y = Gy a 2 ∧ Cert a ∧ |l - 1| ≤ Gz a ∧ |l ^ 8 - 1| ≤ Gz a → |t✝ - w * (l - 1)| ≤ Gtop a * ρ✝ + GQ a * (|⟪J u, u⟫| / ⟪J u, u⟫ * (w * (l - 1) ^ 2))) ∧ w * (l - 1) ^ 2 ≤ GK a y * ρ✝
  obtain ⟨ψ, r, hr, rfl, rfl, rfl⟩ := hT k
  --> ψ r : V;  hr : r = M ψ - ψ;  k : T ⟪J ψ, ψ⟫ ⟪J ψ, r⟫ (‖r‖ ^ 2)
  --> ⊢ ∃ w, |⟪J ψ, ψ⟫ - w * (1 - (l ^ 8 - 1) ^ 2)| ≤ GE a y * ‖r‖ ^ 2 ∧ (… → |⟪J ψ, r⟫ - w * (l - 1)| ≤ Gtop a * ‖r‖ ^ 2 + …) ∧ w * (l - 1) ^ 2 ≤ GK a y * ‖r‖ ^ 2
  have g : Gapped (GX a) _ _ (Gth a y) := ⟨exp_pos _, L1 hy, hl, le_Gth .., sqrt_nonneg _, (flag hy).2.1⟩
  --> g : Gapped (GX a) (l ^ 8) (rexp (-(8 * y))) (Gth a y)
  obtain ⟨c0, (hK : _ ≤ GK a y * _), h1⟩ := h.temple u1 hu g
  --> c0 : 0 < |⟪J u, u⟫|;  hK : ‖u‖ ^ 2 ≤ GK a y * |⟪J u, u⟫|
  --> h1 : ∀ {ψ r : V} {α : ℝ}, ⟪J u, ψ⟫ = α * ⟪J u, u⟫ → r = M ψ - ψ → |⟪J ψ, ψ⟫ - α ^ 2 * ⟪J u, u⟫ * (1 - (l ^ 8 - 1) ^ 2)| ≤ T₂ M (Gm a ^ 2) (gain (Gth a y)) * ‖r‖ ^ 2
  have c1 := abs_pos.1 c0
  --> c1 : ⟪J u, u⟫ ≠ 0
  obtain ⟨α, hα⟩ : ∃ α, ⟪J u, ψ⟫ = α * ⟪J u, u⟫ := ⟨_, (div_mul_cancel₀ _ c1).symm⟩
  specialize h1 hα hr
  --> h1 : |⟪J ψ, ψ⟫ - α ^ 2 * ⟪J u, u⟫ * (1 - (l ^ 8 - 1) ^ 2)| ≤ T₂ M (Gm a ^ 2) (gain (Gth a y)) * ‖r‖ ^ 2
  have := gain_pos (flag hy).2.1
  --> this : 0 < gain (Gth a y)
  grw [(h.sums this.le hs).2, hn] at h1
  --> h1 : … ≤ (1 + 2 * G1 a + 7 * Gm a ^ 2 + (8 + 5 * Gm a ^ 2) * Gs a) * (1 + Gm a ^ 2 * gain (Gth a y) * (1 + gain (Gth a y))) * ‖r‖ ^ 2
  obtain ⟨z, rfl⟩ : ∃ z, α • u - z = ψ := ⟨_, sub_sub_cancel ..⟩
  --> ⊢ ∃ w, |⟪J (α • u - z), α • u - z⟫ - w * (1 - (l ^ 8 - 1) ^ 2)| ≤ GE a y * ‖r‖ ^ 2 ∧ (… → |⟪J (α • u - z), r⟫ - w * (l - 1)| ≤ …) ∧ w * (l - 1) ^ 2 ≤ GK a y * ‖r‖ ^ 2
  rw [inner_sub_right, inner_smul_right, sub_eq_self] at hα
  --> hα : ⟪J u, z⟫ = 0
  replace hr : r = z - M z + (α * (l - 1)) • u := by rw [hr, map_sub, map_smul, hu]; /-> ⊢ α • l • u - M z - (α • u - z) = z - M z + (α * (l - 1)) • u -/ module
  have e : ⟪J u, r⟫ = α * (l - 1) * ⟪J u, u⟫ := by simp [hr, inner_add_right, inner_sub_right, ← h.M_symm, hu, inner_smul_left, inner_smul_right, hα]
  refine ⟨_, h1, ?_, le_of_mul_le_mul_right ?_ c0⟩
  --> ⊢ … → |⟪J (α • u - z), r⟫ - α ^ 2 * ⟪J u, u⟫ * (l - 1)| ≤ Gtop a * ‖r‖ ^ 2 + GQ a * (|⟪J u, u⟫| / ⟪J u, u⟫ * (α ^ 2 * ⟪J u, u⟫ * (l - 1) ^ 2))
  · rintro ⟨rfl, k⟩
    --> k : Cert a ∧ |l - 1| ≤ Gz a ∧ |l ^ 8 - 1| ≤ Gz a;  hy : Ggood a (Gy a 2) = 1
    --> hl : rexp (-(8 * Gy a 2)) ≤ l ^ 8;  g : Gapped (GX a) (l ^ 8) (rexp (-(8 * Gy a 2))) (Gth a (Gy a 2))
    --> hK : ‖u‖ ^ 2 ≤ GK a (Gy a 2) * |⟪J u, u⟫|;  this : 0 < gain (Gth a (Gy a 2))
    --> h1 : … ≤ … * (1 + Gm a ^ 2 * gain (Gth a (Gy a 2)) * (1 + gain (Gth a (Gy a 2)))) * ‖r‖ ^ 2
    have A := h.sharp ok hn hs legs flat u1 hu g k hα hr
    --> A : ⟪J (z - M z), z⟫ ≤ Gtop a * ‖r‖ ^ 2 + GQ a * ((α * (l - 1)) ^ 2 * |⟪J u, u⟫|)
    have B := h.neg.sharp ok hn hs (by simpa [Legs, leg] using legs) (fun k _ _ _ v1 e g =>
      let ⟨α, C, e, k⟩ := flat k v1 e g; ⟨-α, C, by simpa using e, k⟩) u1 hu g k (by simpa) hr
    --> B : ⟪(-J) (z - M z), z⟫ ≤ Gtop a * ‖r‖ ^ 2 + GQ a * ((α * (l - 1)) ^ 2 * |⟪(-J) u, u⟫|)
    have : ⟪J z, r⟫ = ⟪J (z - M z), z⟫ := by rw [hr, inner_add_right, inner_smul_right, h.J_symm z u, hα, h.J_symm]; /-> ⊢ ⟪J (z - M z), z⟫ + α * (l - 1) * 0 = ⟪J (z - M z), z⟫ -/ ring
    simp only [ContinuousLinearMap.neg_apply, inner_neg_left, abs_neg] at B
    --> B : -⟪J (z - M z), z⟫ ≤ Gtop a * ‖r‖ ^ 2 + GQ a * ((α * (l - 1)) ^ 2 * |⟪J u, u⟫|)
    rw [map_sub, map_smul, inner_sub_left, real_inner_smul_left, e, this, abs_le]
    --> ⊢ -(Gtop a * ‖r‖ ^ 2 + …) ≤ α * (α * (l - 1) * ⟪J u, u⟫) - ⟪J (z - M z), z⟫ - α ^ 2 * ⟪J u, u⟫ * (l - 1) ∧ α * (α * (l - 1) * ⟪J u, u⟫) - ⟪J (z - M z), z⟫ - α ^ 2 * ⟪J u, u⟫ * (l - 1) ≤ Gtop a * ‖r‖ ^ 2 + GQ a * (|⟪J u, u⟫| / ⟪J u, u⟫ * (α ^ 2 * ⟪J u, u⟫ * (l - 1) ^ 2))
    constructor
    --> ⊢ -(Gtop a * ‖r‖ ^ 2 + GQ a * (|⟪J u, u⟫| / ⟪J u, u⟫ * (α ^ 2 * ⟪J u, u⟫ * (l - 1) ^ 2))) ≤ α * (α * (l - 1) * ⟪J u, u⟫) - ⟪J (z - M z), z⟫ - α ^ 2 * ⟪J u, u⟫ * (l - 1)
    · linear_combination (norm := exact le_of_eq (by field)) A
    --> ⊢ α * (α * (l - 1) * ⟪J u, u⟫) - ⟪J (z - M z), z⟫ - α ^ 2 * ⟪J u, u⟫ * (l - 1) ≤ Gtop a * ‖r‖ ^ 2 + GQ a * (|⟪J u, u⟫| / ⟪J u, u⟫ * (α ^ 2 * ⟪J u, u⟫ * (l - 1) ^ 2))
    · linear_combination (norm := exact le_of_eq (by field)) B
  --> ⊢ α ^ 2 * ⟪J u, u⟫ * (l - 1) ^ 2 * |⟪J u, u⟫| ≤ GK a y * ‖r‖ ^ 2 * |⟪J u, u⟫|
  grw [mul_right_comm (GK a y), ← hK, ← mul_pow, ← h.J_le u, ← abs_real_inner_le_norm, e]
  --> ⊢ α ^ 2 * ⟪J u, u⟫ * (l - 1) ^ 2 * |⟪J u, u⟫| ≤ |α * (l - 1) * ⟪J u, u⟫| ^ 2
  simp only [abs_mul, mul_pow, sq_abs α, sq_abs (l - 1)]
  --> ⊢ α ^ 2 * ⟪J u, u⟫ * (l - 1) ^ 2 * |⟪J u, u⟫| ≤ α ^ 2 * (l - 1) ^ 2 * |⟪J u, u⟫| ^ 2
  linear_combination α ^ 2 * (l - 1) ^ 2 * |⟪J u, u⟫| * le_abs_self ⟪J u, u⟫
end
theorem Est.add (h : Est a σ l s t ρ) (k : Est a σ l s' t' ρ') : Est a σ l (s + s') (t + t') (ρ + ρ') := fun y hy hl => by
  --> ⊢ ∃ w, |s + s' - w * (1 - (l ^ 8 - 1) ^ 2)| ≤ GE a y * (ρ + ρ') ∧ (y = Gy a 2 ∧ Cert a ∧ |l - 1| ≤ Gz a ∧ |l ^ 8 - 1| ≤ Gz a → |t + t' - w * (l - 1)| ≤ Gtop a * (ρ + ρ') + GQ a * (σ * (w * (l - 1) ^ 2))) ∧ w * (l - 1) ^ 2 ≤ GK a y * (ρ + ρ')
  obtain ⟨w, h1, h2, h3⟩ := h y hy hl
  --> w : ℝ;  h1 : |s - w * (1 - (l ^ 8 - 1) ^ 2)| ≤ GE a y * ρ
  --> h2 : y = Gy a 2 ∧ Cert a ∧ |l - 1| ≤ Gz a ∧ |l ^ 8 - 1| ≤ Gz a → |t - w * (l - 1)| ≤ Gtop a * ρ + GQ a * (σ * (w * (l - 1) ^ 2))
  --> h3 : w * (l - 1) ^ 2 ≤ GK a y * ρ
  obtain ⟨w', k1, k2, k3⟩ := k y hy hl
  --> w' : ℝ;  k1 : |s' - w' * (1 - (l ^ 8 - 1) ^ 2)| ≤ GE a y * ρ'
  --> k2 : y = Gy a 2 ∧ Cert a ∧ |l - 1| ≤ Gz a ∧ |l ^ 8 - 1| ≤ Gz a → |t' - w' * (l - 1)| ≤ Gtop a * ρ' + GQ a * (σ * (w' * (l - 1) ^ 2))
  --> k3 : w' * (l - 1) ^ 2 ≤ GK a y * ρ'
  have {x y z a b c : ℝ} (h : |x| ≤ a) (k : |y| ≤ b) (e : z = x + y) (f : c = a + b) : |z| ≤ c := by grw [e, abs_add_le, h, k, f]
  exact ⟨w + w', this h1 k1 (by ring) (by ring), fun c => this (h2 c) (k2 c) (by ring) (by ring), by linear_combination h3 + k3⟩
keep_only … (162 numbers)  in
theorem Est.pass (h : Est a σ l s t ρ) (hs : Gshare a ≤ s) (hρ : ρ ≤ Gr a 0) (hy : Ggood a y = 1) (hl : Near y l) :
    0 < l ∧ |log l| ≤ Gpass a y := by
  obtain ⟨w, h, -, k⟩ := h y hy hl.1
  --> w : ℝ;  h : |s - w * (1 - (l ^ 8 - 1) ^ 2)| ≤ GE a y * ρ;  k : w * (l - 1) ^ 2 ≤ GK a y * ρ
  obtain ⟨-, -, E0, E1, x1⟩ := flag hy
  --> E0 : 0 < GE a y;  E1 : GE a y * Gr a 0 < Gshare a;  x1 : Gx a y < 1
  have K0 : 0 ≤ GK a y := by unfold GK; /-> ⊢ 0 ≤ Gm a ^ 2 / (rexp (-(8 * y)) * √(1 - Gth a y ^ 2)) -/ positivity
  grw [hρ] at h k
  --> h : |s - w * (1 - (l ^ 8 - 1) ^ 2)| ≤ GE a y * Gr a 0;  k : w * (l - 1) ^ 2 ≤ GK a y * Gr a 0
  grw [← le_abs_self, ← hs, sub_le_comm] at h
  --> h : Gshare a - GE a y * Gr a 0 ≤ w * (1 - (l ^ 8 - 1) ^ 2)
  rw [← sub_pos] at E1 x1
  --> E1 : 0 < Gshare a - GE a y * Gr a 0;  x1 : 0 < 1 - Gx a y
  have w0 := pos_of_mul_pos_left (E1.trans_le h) (by linear_combination l ^ 8 * hl.2)
  --> w0 : 0 < w
  have : |l - 1| ≤ Gx a y := abs_le_sqrt ((le_div_iff₀ E1).2 (by linear_combination k + (l - 1) ^ 2 * (h + w * sq_nonneg (l ^ 8 - 1))))
  rw [abs_le] at this ⊢
  --> this : -Gx a y ≤ l - 1 ∧ l - 1 ≤ Gx a y  ⊢ 0 < l ∧ -Gpass a y ≤ log l ∧ log l ≤ Gpass a y
  have le : 1 - Gx a y ≤ l := by linarith only [this]
  refine ⟨x1.trans_le le, (neg_neg _).trans_le (log_le_log x1 le), le_neg.1 ?_⟩
  --> ⊢ log (1 - Gx a y) ≤ -log l
  linarith only [this, log_le_sub_one_of_pos x1, log_le_sub_one_of_pos (x1.trans_le le)]
keep_only … (172 numbers)  in
theorem drift (h : |ℓ| ≤ 0.01) : |exp ℓ - 1 - ℓ| ≤ |ℓ| ^ 2 ∧ |exp ℓ - 1| ≤ 1.01 * |ℓ| ∧ |exp ℓ ^ 8 - 1| ≤ 8.7 * |ℓ| := by
  have e := abs_exp_sub_one_sub_id_le (h.trans (by norm_num))
  --> e : |rexp ℓ - 1 - ℓ| ≤ ℓ ^ 2
  generalize exp ℓ = l at e ⊢
  --> l : ℝ;  e : |l - 1 - ℓ| ≤ ℓ ^ 2
  --> ⊢ |l - 1 - ℓ| ≤ |ℓ| ^ 2 ∧ |l - 1| ≤ 1.01 * |ℓ| ∧ |l ^ 8 - 1| ≤ 8.7 * |ℓ|
  rw [← sq_abs] at e
  --> e : |l - 1 - ℓ| ≤ |ℓ| ^ 2
  have x : |l - 1| ≤ 1.01 * |ℓ| := by linear_combination e + abs_sub_abs_le_abs_sub (l - 1) ℓ + |ℓ| * h
  have l1 : |l| ≤ 1.0101 := by linarith [abs_sub_abs_le_abs_sub l 1, abs_one (α := ℝ)]
  have D : |l ^ 8 - 1 ^ 8| ≤ 8.7 * |ℓ| := by
    grw [abs_pow_sub_pow_le, x, l1, max_eq_left (by norm_num)]
    --> ⊢ 1.01 * |ℓ| * ↑8 * 1.0101 ^ (8 - 1) ≤ 8.7 * |ℓ|
    push_cast
    --> ⊢ 1.01 * |ℓ| * 8 * 1.0101 ^ 7 ≤ 8.7 * |ℓ|
    linarith only [abs_nonneg ℓ]
  rw [one_pow] at D
  --> D : |l ^ 8 - 1| ≤ 8.7 * |ℓ|
  exact ⟨e, x, D⟩
keep_only … (190 numbers)  in
theorem Est.fine (h : Est a σ l s t ρ) (σ1 : σ ≤ 1) (ok : Gok a = 1) (hs : Gshare a ≤ s) (ρ0 : 0 ≤ ρ) (hρ : ρ ≤ Gr a 0) (hl : Near (Gy a 0) l) :
    ∃ ℓ, l = exp ℓ ∧ |ℓ| ≤ Gy a 2 ∧ ∀ y, Cert a → |ℓ| ≤ y → |t - s * ℓ| ≤ (Gtop a + Gslope a * y) * ρ + Gq a * y ^ 2 * s := by
  obtain ⟨⟨-, U0, U1, -⟩, good, y0, y1, good2, slope, Q0, -⟩ := flag ok
  --> U0 : 0 < GU a (Gg a);  U1 : GU a (Gg a) * Gr a 0 < Gshare a
  --> good : ∀ n < 2, Ggood a (Gy a n) = 1 ∧ Gpass a (Gy a n) ≤ Gy a (n + 1);  y0 : 0 < Gy a 2
  --> y1 : Gy a 2 ≤ 1e-2;  good2 : Ggood a (Gy a 2) = 1
  --> slope : GE a (Gy a 2) * (1 + Gq a / 100) ≤ Gslope a;  Q0 : 0 < GQ a
  have s0 : 0 ≤ s := by grw [← hs, ← U1, ← hρ]; /-> ⊢ 0 ≤ GU a (Gg a) * ρ -/ positivity
  have pass (n hn hl) := (h.pass hs hρ (good n hn).1 hl).imp_right (·.trans (good n hn).2)
  --> pass : ∀ n < 2, Near (Gy a n) l → 0 < l ∧ |log l| ≤ Gy a (n + 1)
  obtain ⟨ℓ, rfl⟩ : ∃ ℓ, exp ℓ = l := ⟨_, exp_log (pass 0 two_pos hl).1⟩
  --> ⊢ ∃ ℓ_1, rexp ℓ = rexp ℓ_1 ∧ |ℓ_1| ≤ Gy a 2 ∧ ∀ (y : ℝ), Cert a → |ℓ_1| ≤ y → |t - s * ℓ_1| ≤ …
  have near {y} (hy : |ℓ| ≤ y) : Near y (exp ℓ) := ⟨by grw [← exp_nat_mul, ← mul_neg, (abs_le.1 hy).1]; rfl, hl.2⟩
  rw [log_exp] at pass
  --> pass : ∀ n < 2, Near (Gy a n) (rexp ℓ) → 0 < rexp ℓ ∧ |ℓ| ≤ Gy a (n + 1)
  have le := (pass 1 one_lt_two (near (pass 0 two_pos hl).2)).2
  --> le : |ℓ| ≤ Gy a (1 + 1)
  refine ⟨ℓ, rfl, le, fun y cert hy => ?_⟩
  --> y : ℝ;  cert : Cert a;  hy : |ℓ| ≤ y  ⊢ |t - s * ℓ| ≤ (Gtop a + Gslope a * y) * ρ + Gq a * y ^ 2 * s
  obtain ⟨w, h1, h2, -⟩ := h _ good2 (near le).1
  --> w : ℝ;  h1 : |s - w * (1 - (rexp ℓ ^ 8 - 1) ^ 2)| ≤ GE a (Gy a 2) * ρ
  --> h2 : Gy a 2 = Gy a 2 ∧ Cert a ∧ |rexp ℓ - 1| ≤ Gz a ∧ |rexp ℓ ^ 8 - 1| ≤ Gz a → |t - w * (rexp ℓ - 1)| ≤ Gtop a * ρ + GQ a * (σ * (w * (rexp ℓ - 1) ^ 2))
  obtain ⟨e, x, D⟩ := drift (le.trans y1)
  --> e : |rexp ℓ - 1 - ℓ| ≤ |ℓ| ^ 2;  x : |rexp ℓ - 1| ≤ 1.01 * |ℓ|;  D : |rexp ℓ ^ 8 - 1| ≤ 8.7 * |ℓ|
  have a0 := abs_nonneg ℓ
  --> a0 : 0 ≤ |ℓ|
  specialize h2 ⟨rfl, cert, by rw [Gz]; linear_combination x + 8.7 * le + 7.69 * a0, by grw [Gz, D, le]⟩
  --> h2 : |t - w * (rexp ℓ - 1)| ≤ Gtop a * ρ + GQ a * (σ * (w * (rexp ℓ - 1) ^ 2))
  have E0 := (flag good2).2.2.1
  --> E0 : 0 < GE a (Gy a 2)
  have p : 99 / 100 ≤ 1 - (exp ℓ ^ 8 - 1) ^ 2 := by grw [← sq_abs, D, le, y1]; /-> ⊢ 99 / 100 ≤ 1 - (8.7 * 1e-2) ^ 2 -/ norm_num
  have w0 : 0 < w := pos_of_mul_pos_left (by linear_combination le_of_abs_le h1 + hs + (flag good2).2.2.2.1 + GE a (Gy a 2) * hρ) (le_trans (by positivity) p)
  have q0 : 0 ≤ Gq a := by unfold Gq; /-> ⊢ 0 ≤ 1.04 * GQ a + 2 -/ positivity
  have := a0.trans hy
  --> this : 0 ≤ y
  grw [← slope, ← hy, show t - s * ℓ = t - w * (exp ℓ - 1) + w * (exp ℓ - 1 - ℓ) + w * (exp ℓ ^ 8 - 1) ^ 2 * ℓ - (s - w * (1 - (exp ℓ ^ 8 - 1) ^ 2)) * ℓ by ring,
    abs_sub, abs_add_three, h2, σ1, ← sq_abs (exp ℓ - 1), x]
  --> ⊢ Gtop a * ρ + GQ a * (1 * (w * (1.01 * |ℓ|) ^ 2)) + |w * (rexp ℓ - 1 - ℓ)| + |w * (rexp ℓ ^ 8 - 1) ^ 2 * ℓ| + |(s - w * (1 - (rexp ℓ ^ 8 - 1) ^ 2)) * ℓ| ≤ (Gtop a + GE a (Gy a 2) * (1 + Gq a / 100) * |ℓ|) * ρ + Gq a * |ℓ| ^ 2 * s
  simp only [abs_mul, abs_pow, abs_of_pos w0]
  --> ⊢ … + w * |rexp ℓ - 1 - ℓ| + w * |rexp ℓ ^ 8 - 1| ^ 2 * |ℓ| + |s - w * (1 - (rexp ℓ ^ 8 - 1) ^ 2)| * |ℓ| ≤ …
  grw [e, D, h1]
  --> ⊢ … + w * |ℓ| ^ 2 + w * (8.7 * |ℓ|) ^ 2 * |ℓ| + GE a (Gy a 2) * ρ * |ℓ| ≤ …
  linear_combination (norm := (unfold Gq; exact le_of_eq (by ring))) w * |ℓ| ^ 2 * (0.0095 * Q0.le + 75.69 * le.trans y1 + 0.2231 * zero_le_one' ℝ)
    + Gq a * |ℓ| * (|ℓ| * ((abs_le.1 h1).1 + w * p) + GE a (Gy a 2) * ρ * le.trans y1)
keep_only … (246 numbers)  in
theorem combine (ok : Gok a = 1) {P : ZMod 3 → ℝ → Prop} {T : ZMod 3 → _} {s t ρ : ZMod 3 → ℝ} (h0 : Twist a (P 0) (T 0)) (h1 : Twist a (P 1) (T 1))
    (k : ∀ τ, T τ (s τ) (t τ) (ρ τ)) (neg : T 1 (s 2) (t 2) (ρ 2)) (r0 : ∑ τ, ρ τ ≤ Gr a 0) (r1 : |∑ τ, t τ| ≤ Gr a 1) (r2 : |∑ τ, s τ - 1| ≤ Gr a 2)
    (r3 : |3 * s 0 - 1| ≤ Gr a 3) : ∃ x y, P 0 (exp x) ∧ P 1 (exp y) ∧ |x| ≤ Gy a 2 ∧ |y| ≤ Gy a 2 ∧
      (Cert a → |(x + 2 * y) / 3| ≤ Ge a + Gd a * |x - y|) := by
  have sum (f : ZMod 3 → ℝ) : ∑ τ, f τ = f 0 + f 1 + f 2 := Fin.sum_univ_three f
  rw [sum] at r0 r1 r2
  --> r0 : ρ 0 + ρ 1 + ρ 2 ≤ Gr a 0;  r1 : |t 0 + t 1 + t 2| ≤ Gr a 1;  r2 : |s 0 + s 1 + s 2 - 1| ≤ Gr a 2
  rw [abs_le] at r2 r3
  --> r2 : -Gr a 2 ≤ s 0 + s 1 + s 2 - 1 ∧ s 0 + s 1 + s 2 - 1 ≤ Gr a 2
  --> r3 : -Gr a 3 ≤ 3 * s 0 - 1 ∧ 3 * s 0 - 1 ≤ Gr a 3
  have p : ∀ τ, 0 ≤ ρ τ | 0 => (h0.1 (k 0)).1 | 1 => (h1.1 (k 1)).1 | 2 => (h1.1 neg).1
  obtain ⟨s0, s1, ρ0, ρ1, ρ2, ρ3⟩ : Gshare a ≤ s 0 ∧ Gshare a + Gshare a ≤ s 1 + s 2 ∧ ρ 0 ≤ Gr a 0 ∧ ρ 1 ≤ Gr a 0 ∧ ρ 2 ≤ Gr a 0
    ∧ ρ 1 + ρ 2 ≤ Gr a 0 := by unfold Gshare; /-> ⊢ (1 - Gr a 3) / 3 - Gr a 2 / 2 ≤ s 0 ∧ (1 - Gr a 3) / 3 - Gr a 2 / 2 + ((1 - Gr a 3) / 3 - Gr a 2 / 2) ≤ s 1 + s 2 ∧ … -/ and_intros <;> linarith only [r0, r2, r3, p 0, p 1, p 2]
  obtain ⟨⟨-, U0, U1, -⟩, -, y0, -, -, -, Q0, top, slope, e0, d0, pos, he, hd, -⟩ := flag ok
  --> U0 : 0 < GU a (Gg a);  U1 : GU a (Gg a) * Gr a 0 < Gshare a;  y0 : 0 < Gy a 2;  Q0 : 0 < GQ a
  --> top : 0 < Gtop a;  slope : 0 < Gslope a;  e0 : 0 < Ge a;  d0 : 0 < Gd a
  --> pos : 0 < 1 - Gr a 2 - Gloss a (Gy a 2 + Ge a)
  --> he : Gr a 1 + Gtop a * Gr a 0 ≤ (1 - Gr a 2 - Gloss a (Ge a)) * Ge a
  --> hd : Gr a 2 + Gr a 3 + 2 * Gloss a (Gy a 2 + Ge a) ≤ 3 * (1 - Gr a 2 - Gloss a (Gy a 2 + Ge a)) * Gd a
  have q0 : 0 ≤ Gq a := by unfold Gq; positivity
  obtain ⟨l, P0, n0⟩ := (h0.1 (k 0)).2 s0 ρ0
  --> l : ℝ;  P0 : P 0 l;  n0 : Near (Gy a 0) l
  obtain ⟨l', P1, n1⟩ := (le_or_le_of_add_le_add s1).elim ((h1.1 (k 1)).2 · ρ1) ((h1.1 neg).2 · ρ2)
  --> l' : ℝ;  P1 : P 1 l';  n1 : Near (Gy a 0) l'
  obtain ⟨_, σ0, k0⟩ := h0.2 P0 n0
  --> σ0 : w✝ ≤ 1;  k0 : ∀ {s t ρ : ℝ}, T 0 s t ρ → Est a w✝ l s t ρ
  obtain ⟨_, σ1, k1⟩ := h1.2 P1 n1
  --> σ0 : w✝¹ ≤ 1;  k0 : ∀ {s t ρ : ℝ}, T 0 s t ρ → Est a w✝¹ l s t ρ;  σ1 : w✝ ≤ 1
  --> k1 : ∀ {s t ρ : ℝ}, T 1 s t ρ → Est a w✝ l' s t ρ
  obtain ⟨x, rfl, hx, kx⟩ := (k0 (k 0)).fine σ0 ok s0 (p 0) ρ0 n0
  --> x : ℝ;  P0 : P 0 (rexp x);  n0 : Near (Gy a 0) (rexp x)
  --> k0 : ∀ {s t ρ : ℝ}, T 0 s t ρ → Est a w✝¹ (rexp x) s t ρ;  hx : |x| ≤ Gy a 2
  --> kx : ∀ (y : ℝ), Cert a → |x| ≤ y → |t 0 - s 0 * x| ≤ (Gtop a + Gslope a * y) * ρ 0 + Gq a * y ^ 2 * s 0
  obtain ⟨y, rfl, hy, ky⟩ := ((k1 (k 1)).add (k1 neg)).fine σ1 ok
    (by linarith only [s1, U1, mul_nonneg U0.le ((p 0).trans ρ0)]) (add_nonneg (p 1) (p 2)) ρ3 n1
  --> y : ℝ;  P1 : P 1 (rexp y);  n1 : Near (Gy a 0) (rexp y)
  --> k1 : ∀ {s t ρ : ℝ}, T 1 s t ρ → Est a w✝ (rexp y) s t ρ;  hy : |y| ≤ Gy a 2
  --> ky : ∀ (y_1 : ℝ), Cert a → |y| ≤ y_1 → |t 1 + t 2 - (s 1 + s 2) * y| ≤ (Gtop a + Gslope a * y_1) * (ρ 1 + ρ 2) + Gq a * y_1 ^ 2 * (s 1 + s 2)
  refine ⟨x, y, P0, P1, hx, hy, fun cert => le_of_not_gt fun big => big.not_ge ?_⟩
  --> cert : Cert a;  big : Ge a + Gd a * |x - y| < |(x + 2 * y) / 3|
  --> ⊢ |(x + 2 * y) / 3| ≤ Ge a + Gd a * |x - y|
  obtain ⟨z, zx, zy, z1, z2, z3⟩ : ∃ z, |x| ≤ z ∧ |y| ≤ z ∧ z ≤ Gy a 2 ∧ |(x + 2 * y) / 3| ≤ z ∧ z ≤ |(x + 2 * y) / 3| + 2 / 3 * |x - y| :=
    ⟨_, le_max_left .., le_max_right .., max_le hx hy, by clear * -; /-> ⊢ |(x + 2 * y) / 3| ≤ max |x| |y| ∧ max |x| |y| ≤ |(x + 2 * y) / 3| + 2 / 3 * |x - y| -/ grind⟩
  have ze : 0 ≤ z - Ge a := by linarith only [big, z2, mul_nonneg d0.le (abs_nonneg (x - y))]
  have z0 := (abs_nonneg _).trans zx
  --> z0 : 0 ≤ z
  have r20 : 0 ≤ Gr a 2 := by linarith only [r2]
  have k : |(s 0 + s 1 + s 2) * ((x + 2 * y) / 3)| ≤ Gr a 1 + Gtop a * Gr a 0 + Gloss a z * z + (Gr a 2 + Gr a 3) / 3 * |x - y| := by
    have k : |((s 0 + s 1 + s 2) / 3 - s 0) * (x - y)| ≤ (Gr a 2 + Gr a 3) / 3 * |x - y| := by
      rw [abs_mul]
      --> ⊢ |(s 0 + s 1 + s 2) / 3 - s 0| * |x - y| ≤ (Gr a 2 + Gr a 3) / 3 * |x - y|
      exact mul_le_mul_of_nonneg_right (abs_le.2 (by constructor <;> linarith only [r2, r3])) (abs_nonneg _)
    grw [show (s 0 + s 1 + s 2) * ((x + 2 * y) / 3) = t 0 + t 1 + t 2 - (t 0 - s 0 * x) - (t 1 + t 2 - (s 1 + s 2) * y)
      + ((s 0 + s 1 + s 2) / 3 - s 0) * (x - y) by ring, abs_add_le, abs_sub _ (_ - _ * y), abs_sub _ (_ - _ * x), k, r1, kx z cert zx, ky z cert zy, Gloss]
    --> ⊢ Gr a 1 + ((Gtop a + Gslope a * z) * ρ 0 + Gq a * z ^ 2 * s 0) + ((Gtop a + Gslope a * z) * (ρ 1 + ρ 2) + Gq a * z ^ 2 * (s 1 + s 2)) + (Gr a 2 + Gr a 3) / 3 * |x - y| ≤ Gr a 1 + Gtop a * Gr a 0 + (Gslope a * Gr a 0 + Gq a * (1 + Gr a 2) * z) * z + (Gr a 2 + Gr a 3) / 3 * |x - y|
    linear_combination (Gtop a + Gslope a * z) * r0 + Gq a * z ^ 2 * r2.2
  grw [abs_mul, ← le_abs_self (_ + s 2), ← show 1 - Gr a 2 ≤ s 0 + s 1 + s 2 by linarith only [r2]] at k
  --> k : (1 - Gr a 2) * |(x + 2 * y) / 3| ≤ Gr a 1 + Gtop a * Gr a 0 + Gloss a z * z + (Gr a 2 + Gr a 3) / 3 * |x - y|
  have := (p 0).trans ρ0
  --> this : 0 ≤ Gr a 0
  refine le_of_mul_le_mul_left ?_ pos
  --> ⊢ (1 - Gr a 2 - Gloss a (Gy a 2 + Ge a)) * |(x + 2 * y) / 3| ≤ (1 - Gr a 2 - Gloss a (Gy a 2 + Ge a)) * (Ge a + Gd a * |x - y|)
  unfold Gloss at k he hd ⊢
  --> he : Gr a 1 + Gtop a * Gr a 0 ≤ (1 - Gr a 2 - (Gslope a * Gr a 0 + Gq a * (1 + Gr a 2) * Ge a)) * Ge a
  --> hd : Gr a 2 + Gr a 3 + 2 * (Gslope a * Gr a 0 + Gq a * (1 + Gr a 2) * (Gy a 2 + Ge a)) ≤ 3 * (1 - Gr a 2 - (Gslope a * Gr a 0 + Gq a * (1 + Gr a 2) * (Gy a 2 + Ge a))) * Gd a
  --> k : (1 - Gr a 2) * |(x + 2 * y) / 3| ≤ Gr a 1 + Gtop a * Gr a 0 + (Gslope a * Gr a 0 + Gq a * (1 + Gr a 2) * z) * z + (Gr a 2 + Gr a 3) / 3 * |x - y|
  --> ⊢ (1 - Gr a 2 - (Gslope a * Gr a 0 + Gq a * (1 + Gr a 2) * (Gy a 2 + Ge a))) * |(x + 2 * y) / 3| ≤ (1 - Gr a 2 - (Gslope a * Gr a 0 + Gq a * (1 + Gr a 2) * (Gy a 2 + Ge a))) * (Ge a + Gd a * |x - y|)
  linear_combination k + he + |x - y| / 3 * hd + Gq a * (1 + Gr a 2) * (z - Ge a) * z1
    + (Gslope a * Gr a 0 + Gq a * (1 + Gr a 2) * (Gy a 2 + Ge a)) * z3
end Glue
end

section -- M.Face
keep_only … (37 numbers) 
/-! Vocabulary shared by all interfaces. `a +ᵥ x` adds the colour `a` to every site of a pattern `x`. -/
namespace Mir
instance (a b c) : Decidable (Nine a b c) := by unfold Nine; /-> ⊢ Decidable (Tri a.1 a.2.1 a.2.2 ∧ Tri b.1 b.2.1 b.2.2 ∧ Tri c.1 c.2.1 c.2.2 ∧ Tri a.1 b.1 c.1 ∧ Tri a.2.1 b.2.1 c.2.1 ∧ Tri a.2.2 b.2.2 c.2.2 ∧ Tri a.1 b.2.1 c.2.2 ∧ Tri a.2.2 b.2.1 c.1) -/ infer_instance
end Mir
end

section -- M.Model
keep_only … (80 numbers) 
/-! What part B may assume: a `Model` with `Seeds`. G's anchors are stated with `Loop.Eig`. -/
namespace Mir
open Matrix Filter
noncomputable section
/-- The squared norms of a matrix and of its exterior square. -/
def bulk {α : Type} [Fintype α] (X : Matrix α α ℝ) : ℝ := hs2 X + hs2 (of fun i k : α × α => (X i.1 k.1 * X i.2 k.2 - X i.1 k.2 * X i.2 k.1) / 2)
def Loop.evenBulk (L : Loop) (H : Matrix L.ι L.ι ℝ) : ℝ := bulk ((1 / 2 : ℝ) • (1 + H) * (L.N * L.B) * L.R)
end
end Mir
end

section -- M.Perron
keep_only … (365 numbers) 
/-! Frobenius norms, Perron's eigenvalue and Weyl's inequality, all over ℝ. -/
namespace Mir
open Matrix Finset Filter Topology
variable {α β γ : Type} [Fintype α] [Fintype β] [Fintype γ]
lemma Pos.trace {A : Matrix α α ℝ} (a : Pos A) : 0 ≤ A.trace := sum_nonneg fun _ _ => a ..
lemma hs2_nonneg (A : Matrix α β ℝ) : 0 ≤ hs2 A := by unfold hs2; positivity
lemma hs2_tr (A : Matrix α β ℝ) : hs2 Aᵀ = hs2 A := sum_comm
lemma hs2_eq (A : Matrix α β ℝ) : hs2 A = trace (A * Aᵀ) := by simp only [hs2, sq]; /-> ⊢ ∑ x, ∑ x_1, A x x_1 * A x x_1 = (A * Aᵀ).trace -/ rfl
lemma hs2_mul (A : Matrix α β ℝ) (B : Matrix β γ ℝ) : hs2 (A * B) ≤ hs2 A * hs2 B := by
  rw [← hs2_tr B, hs2, hs2, hs2, sum_mul_sum]
  --> ⊢ ∑ i, ∑ j, (A * B) i j ^ 2 ≤ ∑ i, ∑ j, (∑ j, A i j ^ 2) * ∑ j_1, Bᵀ j j_1 ^ 2
  gcongr (∑ _, ∑ _, ?_)
  --> x✝¹ : α;  a✝¹ : x✝¹ ∈ univ;  x✝ : γ;  a✝ : x✝ ∈ univ
  --> ⊢ (A * B) x✝¹ x✝ ^ 2 ≤ (∑ j, A x✝¹ j ^ 2) * ∑ j, Bᵀ x✝ j ^ 2
  exact sum_mul_sq_le_sq_mul_sq ..
lemma trace_mul_le (A : Matrix α β ℝ) (B : Matrix β α ℝ) : trace (A * B) ≤ √(hs2 A) * √(hs2 B) := by
  rw [← hs2_tr B]
  --> ⊢ (A * B).trace ≤ √(hs2 A) * √(hs2 Bᵀ)
  simpa only [Fintype.sum_prod_type, hs2, trace, diag_apply, mul_apply] using!
    Real.sum_mul_le_sqrt_mul_sqrt univ (fun p : α × β => A p.1 p.2) fun p => Bᵀ p.1 p.2
variable [DecidableEq α] {A B : Matrix α α ℝ} {ρ : ℝ} {n : ℕ}
keep_only … (73 numbers)  in
lemma hs2_pow (A : Matrix α α ℝ) (h : 1 ≤ n) : hs2 (A ^ n) ≤ hs2 A ^ n := by
  have := hs2_nonneg A
  --> this : 0 ≤ hs2 A
  induction n, h using Nat.le_induction with
  --> ⊢ hs2 (A ^ 1) ≤ hs2 A ^ 1
  | base => simp
  --> ih : hs2 (A ^ n) ≤ hs2 A ^ n  ⊢ hs2 (A ^ (n + 1)) ≤ hs2 A ^ (n + 1)
  | succ n _ ih => grw [pow_succ, hs2_mul, ih, pow_succ]
lemma sqrt_pow {x : ℝ} (h : 0 ≤ x) : √(x ^ n) = √x ^ n := by
  simpa using Real.sqrt_prod (range n) fun _ _ => h
keep_only … (85 numbers)  in
lemma trace_mul_pow_le (A B : Matrix α α ℝ) (h : 2 ≤ n) (k : hs2 (A * B) ≤ hs2 B) : trace (A * B ^ n) ≤ √(hs2 B) ^ n := by
  obtain _ | n := n; /-> h : 2 ≤ 0  ⊢ (A * B ^ 0).trace ≤ √(hs2 B) ^ 0 -/ omega
  --> h : 2 ≤ n + 1  ⊢ (A * B ^ (n + 1)).trace ≤ √(hs2 B) ^ (n + 1)
  grw [pow_succ', ← mul_assoc, trace_mul_le, k, hs2_pow B (by omega), sqrt_pow (hs2_nonneg _), pow_succ']
keep_only … (204 numbers)  in
lemma Eigen.deflate (h : Eigen B ρ) (hn : 2 ≤ n) : ρ ^ 2 ≤ hs2 B ∧ trace (B ^ n) ≤ ρ ^ n + √(hs2 B - ρ ^ 2) ^ n := by
  obtain ⟨v, v0, h⟩ := h
  --> v : α → ℝ;  v0 : v ≠ 0;  h : B *ᵥ v = ρ • v
  replace v0 := dotProduct_self_eq_zero.not.2 v0
  --> v0 : ¬v ⬝ᵥ v = 0
  obtain ⟨P, h1, h2, h3, h4⟩ : ∃ P : Matrix α α ℝ, B * P = ρ • P ∧ P * P = P ∧ Pᵀ = P ∧ trace P = 1 :=
    ⟨(v ⬝ᵥ v)⁻¹ • vecMulVec v v, by simp [mul_vecMulVec, h, smul_comm ρ], by simp [vecMulVec_mul_vecMulVec, v0], by simp, by simp [v0]⟩
  have e : hs2 (B - ρ • P) = hs2 B - ρ ^ 2 := by
    have := congrArg transpose h1
    --> this : (B * P)ᵀ = (ρ • P)ᵀ
    simp only [transpose_mul, h3] at this
    --> this : P * Bᵀ = (ρ • P)ᵀ
    simp [hs2_eq, mul_sub, sub_mul, h1, h2, h3, h4, this, sq]
  have k (n : ℕ) : ∃ X, B ^ (n + 1) = (B - ρ • P) ^ (n + 1) + P * X := by
    induction n with
    --> hn : 2 ≤ n  ⊢ ∃ X, B ^ (0 + 1) = (B - ρ • P) ^ (0 + 1) + P * X
    | zero => exact ⟨ρ • 1, by simp⟩
    | succ n ih =>
      --> ih : ∃ X, B ^ (n + 1) = (B - ρ • P) ^ (n + 1) + P * X
      --> ⊢ ∃ X, B ^ (n + 1 + 1) = (B - ρ • P) ^ (n + 1 + 1) + P * X
      obtain ⟨X, ih⟩ := ih
      --> X : Matrix α α ℝ;  ih : B ^ (n + 1) = (B - ρ • P) ^ (n + 1) + P * X
      refine ⟨ρ • ((B - ρ • P) ^ (n + 1) + X), ?_⟩
      --> ⊢ B ^ (n + 1 + 1) = (B - ρ • P) ^ (n + 1 + 1) + P * ρ • ((B - ρ • P) ^ (n + 1) + X)
      simp [pow_succ' _ (n + 1), ih, mul_add, ← mul_assoc, h1, sub_mul, ← add_assoc]
  have l (n : ℕ) : B ^ n * P = ρ ^ n • P := by induction n <;> simp [pow_succ, mul_assoc, *, mul_smul, smul_comm ρ]
  refine ⟨sub_nonneg.1 (e ▸ hs2_nonneg _), ?_⟩
  --> ⊢ (B ^ n).trace ≤ ρ ^ n + √(hs2 B - ρ ^ 2) ^ n
  grw [← e, ← trace_mul_pow_le 1 _ hn (by simp), one_mul]
  --> ⊢ (B ^ n).trace ≤ ρ ^ n + ((B - ρ • P) ^ n).trace
  obtain _ | n := n; /-> hn : 2 ≤ 0  ⊢ (B ^ 0).trace ≤ ρ ^ 0 + ((B - ρ • P) ^ 0).trace -/ omega
  --> hn : 2 ≤ n + 1  ⊢ (B ^ (n + 1)).trace ≤ ρ ^ (n + 1) + ((B - ρ • P) ^ (n + 1)).trace
  obtain ⟨X, k⟩ := k n
  --> X : Matrix α α ℝ;  k : B ^ (n + 1) = (B - ρ • P) ^ (n + 1) + P * X
  have := congrArg trace (l (n + 1))
  --> this : (B ^ (n + 1) * P).trace = (ρ ^ (n + 1) • P).trace
  rw [k, add_mul, trace_add, trace_mul_cycle, h2, pow_succ, mul_assoc] at this
  --> this : ((B - ρ • P) ^ n * ((B - ρ • P) * P)).trace + (P * X).trace = (ρ ^ (n + 1) • P).trace
  simpa [k, sub_mul, h1, h2, h4, add_comm] using this.le
keep_only … (107 numbers)  in
lemma Super.le (h : Super B ρ) (b : Pos B) {l : ℝ} (e : Eigen B l) : |l| ≤ ρ := by
  obtain ⟨⟨u, u0, h⟩, v, v0, e⟩ := h, e
  --> u : α → ℝ;  u0 : ∀ (i : α), 0 < u i;  h : ∀ (i : α), (B *ᵥ u) i ≤ ρ * u i;  v : α → ℝ;  v0 : v ≠ 0
  --> e : B *ᵥ v = l • v
  obtain ⟨i, hi⟩ := Function.ne_iff.1 v0
  --> i : α;  hi : v i ≠ 0 i
  obtain ⟨j, -, hj⟩ := exists_max_image univ (fun j => |v j| / u j) ⟨i, mem_univ _⟩
  --> j : α;  hj : ∀ x' ∈ univ, |v x'| / u x' ≤ |v j| / u j
  have p := (div_pos (abs_pos.2 hi) (u0 i)).trans_le (hj i (mem_univ _))
  --> p : 0 < |v j| / u j
  have : |(B *ᵥ v) j| ≤ (B *ᵥ (|v ·|)) j := (abs_sum_le_sum_abs ..).trans_eq (by simp only [abs_mul, abs_of_nonneg (b ..)]; /-> ⊢ ∑ x, B j x * |v x| = (B *ᵥ fun x => |v x|) j -/ rfl)
  grw [b.mono fun i => (div_le_iff₀ (u0 i)).1 (hj i (mem_univ _)), h, e, mul_left_comm, div_mul_cancel₀ _ (u0 j).ne'] at this
  --> this : |(l • v) j| ≤ ρ * |v j|
  exact le_of_mul_le_mul_right (abs_mul l _ ▸ this) ((div_pos_iff_of_pos_right (u0 j)).1 p)
end Mir
end

section -- M.Lines
keep_only … (66 numbers) 
/-! What part T delivers: `Schur` and `Torus`. Nothing is normalised. -/
namespace Mir
noncomputable section
instance : DecidableEq Trip := instDecidableEqProd
variable (w : Trio → Trio → ℝ) (k o n : ℕ) [NeZero n]
/-- The weight of a step that ends on a mirror. For the other steps `w = 1`. -/
def link (p q : Trip) : ℝ :=
  if Link p q then w (lft p.2.1 q.2.1) (lft p.2.2 q.2.2) * w (rgt p.2.1 q.2.1) (rgt p.2.2 q.2.2) else 0
/-- A closed vertical line of `n` steps. Step `t` ends on a mirror if `k ∣ t + o`. -/
abbrev Line := {l : ZMod n → Trip // ∀ t, ((l (t + 1)).1, (l (t + 1)).2.1) = if k ∣ t.val + o then (l t).2.swap else (l t).2}
/-- Moves two columns to the right. -/
def cols : Matrix (Line k o n) (Line k o n) ℝ :=
  .of fun l m => ∏ t, link (if k ∣ t.val + o then w else 1) (l.1 t) (m.1 t)
/-- Schur test for one step on ring (4,4). Both halves have the middle row `s p u q t`, and the vertical gauge `γ`
may look at the next site of the middle row on either side. -/
def Schur (lam : ℝ) : Prop := ∃ γ : Z3 × Trip × Z3 → ℝ, (∀ x, 0 < γ x) ∧ (∀ (a : Z3) x, γ (a +ᵥ x) = γ x) ∧
  ∀ (s t : Z3) (p u q : Dom), Tri s p.1 p.2 → Tri q.1 q.2 t → ∃ v : Dom × Dom × Dom × Dom → ℝ, ∀ a, 0 < v a ∧
    ∑ c, (let P := (a.1, p, c.1); let Q := (a.2.1, q, c.2.1); let U := (a.2.2.1, u, c.2.2.1); let V := (a.2.2.2, u, c.2.2.2)
      γ (s, P, u.1) / γ (u.2, Q, t) * (link w P U * link w U Q) * (link w P V * link w V Q)) * v c ≤ lam * v a
end
end Mir
end

section -- M.Tori
keep_only … (221 numbers) 
/-! What part A delivers: `Seed`. -/
namespace Mir
open Finset
noncomputable section
variable {S : Finset (ℤ × ℤ)} {c d : Conf}
keep_only … (150 numbers)  in
lemma cut_eq : (cut c : Pat S) = cut d ↔ ∀ x y, (x, y) ∈ S → c x y = d x y := by simp [funext_iff, cut]
lemma fill_cut {x y} (h : (x, y) ∈ S) : fill (cut c : Pat S) x y = c x y := dif_pos h
@[simp] lemma cut_fill (e : Pat S) : cut (fill e) = e := funext fun p => dif_pos p.2
variable (w : Trio → Trio → ℝ) (lg : Half → Half → ℝ) (lam : Four → ℝ) (W : Four → Four → ℝ) (ha : Four → ℝ)
def Seed (κ L0 L H0 H Z0 Z : ℝ) : Prop := ∃ lg lam W ha, SeedBy w lg lam W ha κ L0 L H0 H Z0 Z
end
end Mir
end

section -- C.Norm
keep_only … (450 numbers) 
/-! The Euclidean norm `nv`, the Frobenius norm `hs`, the Schatten 4-norm `s4` and the operator norm. -/
namespace CT
open Matrix Finset
open scoped Matrix.Norms.L2Operator
variable {σ : Type} [Fintype σ] [DecidableEq σ] (u v : σ → ℝ) (M N : Matrix σ σ ℝ)
noncomputable def nv : ℝ := ‖WithLp.toLp 2 v‖
noncomputable def hs : ℝ := nv fun p : σ × σ => M p.1 p.2
lemma nv_nonneg : 0 ≤ nv v := norm_nonneg _
lemma nv_sq : nv v ^ 2 = ∑ i, v i ^ 2 := by simp [nv, EuclideanSpace.norm_sq_eq]
lemma dot_self : v ⬝ᵥ v = nv v ^ 2 := by rw [nv_sq]; /-> ⊢ v ⬝ᵥ v = ∑ i, v i ^ 2 -/ simp [dotProduct, sq]
lemma nv_add : nv (u + v) ≤ nv u + nv v := norm_add_le (WithLp.toLp 2 u) (WithLp.toLp 2 v)
lemma nv_sub : nv (u - v) ≤ nv u + nv v := norm_sub_le (WithLp.toLp 2 u) (WithLp.toLp 2 v)
lemma nv_smul (c : ℝ) : nv (c • v) = |c| * nv v := norm_smul c (WithLp.toLp 2 v)
lemma nv_le {v : σ → ℝ} {c : ℝ} (h : v ⬝ᵥ v ≤ c) : nv v ≤ √c :=
  Real.le_sqrt_of_sq_le (dot_self v ▸ h)
lemma abs_dot : |u ⬝ᵥ v| ≤ nv u * nv v := by
  refine abs_le_of_sq_le_sq ?_ (mul_nonneg (nv_nonneg _) (nv_nonneg _))
  --> ⊢ (u ⬝ᵥ v) ^ 2 ≤ (nv u * nv v) ^ 2
  rw [mul_pow, nv_sq, nv_sq]
  --> ⊢ (u ⬝ᵥ v) ^ 2 ≤ (∑ i, u i ^ 2) * ∑ i, v i ^ 2
  exact sum_mul_sq_le_sq_mul_sq ..
lemma mul_bd {x y z a b : ℝ} (h : z ≤ x * y) (hx : x ≤ a) (hy : y ≤ b)
    (x0 : autoParam (0 ≤ x) _root_.cfc_pow._auto_1)
    (y0 : autoParam (0 ≤ y) _root_.cfc_pow._auto_1) : z ≤ a * b :=
  h.trans (mul_le_mul hx hy y0 (x0.trans hx))
lemma nv_mulVec : nv (M *ᵥ v) ≤ ‖M‖ * nv v := l2_opNorm_mulVec M (WithLp.toLp 2 v)
lemma norm_tr : ‖Mᵀ‖ = ‖M‖ := l2_opNorm_conjTranspose M
lemma nv_vecMul : nv (v ᵥ* M) ≤ nv v * ‖M‖ := by
  simpa only [norm_tr, mulVec_transpose, mul_comm] using nv_mulVec v Mᵀ
keep_only … (162 numbers)  in
lemma norm_le_of {M : Matrix σ σ ℝ} {c : ℝ} (hc : 0 ≤ c) (h : ∀ v, nv (M *ᵥ v) ^ 2 ≤ c ^ 2 * nv v ^ 2) :
    ‖M‖ ≤ c :=
  ContinuousLinearMap.opNorm_le_bound (toEuclideanCLM (𝕜 := ℝ) M) hc fun v =>
    le_of_sq_le_sq (mul_pow c _ 2 ▸ h v) (by positivity)
lemma norm_orth {M : Matrix σ σ ℝ} (h : Mᵀ * M = 1) : ‖M‖ ≤ 1 :=
  norm_le_of zero_le_one fun v => by
    --> ⊢ nv (M *ᵥ v) ^ 2 ≤ 1 ^ 2 * nv v ^ 2
    rw [← dot_self, dotProduct_mulVec, ← mulVec_transpose, mulVec_mulVec, h]; /-> ⊢ 1 *ᵥ v ⬝ᵥ v ≤ 1 ^ 2 * nv v ^ 2 -/ simp [dot_self]
lemma norm_id : ‖(1 : Matrix σ σ ℝ)‖ ≤ 1 := norm_orth (by simp)
keep_only … (75 numbers)  in
lemma norm_pow_bd {M : Matrix σ σ ℝ} {c : ℝ} (h : ‖M‖ ≤ c) : ∀ k, ‖M ^ k‖ ≤ c ^ k
  | 0 => by simpa using norm_id
  | k + 1 => by rw [pow_succ, pow_succ]; /-> ⊢ ‖M ^ k * M‖ ≤ c ^ k * c -/ exact mul_bd (norm_mul_le ..) (norm_pow_bd h k) h
lemma hs_nonneg : 0 ≤ hs M := norm_nonneg _
lemma hs_sq : hs M ^ 2 = ∑ i, ∑ j, M i j ^ 2 := by rw [hs, nv_sq, Fintype.sum_prod_type]
lemma hs_add : hs (M + N) ≤ hs M + hs N := nv_add _ _
lemma hs_smul (c : ℝ) : hs (c • M) = |c| * hs M := nv_smul _ c
lemma hs_eq : hs M = √(∑ i, ∑ j, M i j ^ 2) := by rw [← hs_sq, Real.sqrt_sq (hs_nonneg _)]
lemma hs_tr : hs Mᵀ = hs M := by rw [hs_eq, hs_eq, sum_comm]; /-> ⊢ √(∑ y, ∑ x, Mᵀ x y ^ 2) = √(∑ i, ∑ j, M i j ^ 2) -/ rfl
lemma hs_sum {α : Type} (s : Finset α) (f : α → Matrix σ σ ℝ) : hs (∑ i ∈ s, f i) ≤ ∑ i ∈ s, hs (f i) :=
  le_sum_of_subadditive hs (by simp [hs_eq]) hs_add s f
lemma hs_outer : hs (vecMulVec u v) ≤ nv u * nv v :=
  le_of_sq_le_sq (by simp [hs_sq, mul_pow, nv_sq, vecMulVec_apply, sum_mul_sum]) (mul_nonneg (nv_nonneg _) (nv_nonneg _))
lemma norm_le_hs : ‖M‖ ≤ hs M :=
  norm_le_of (hs_nonneg _) fun v => by
    --> ⊢ nv (M *ᵥ v) ^ 2 ≤ hs M ^ 2 * nv v ^ 2
    rw [hs_sq, nv_sq, nv_sq, sum_mul]
    --> ⊢ ∑ i, (M *ᵥ v) i ^ 2 ≤ ∑ i, (∑ j, M i j ^ 2) * ∑ i, v i ^ 2
    exact sum_le_sum fun i _ => sum_mul_sq_le_sq_mul_sq ..
lemma hs_mul : hs (M * N) ≤ hs M * ‖N‖ := by
  refine le_of_sq_le_sq ?_ (mul_nonneg (hs_nonneg _) (norm_nonneg _))
  --> ⊢ hs (M * N) ^ 2 ≤ (hs M * ‖N‖) ^ 2
  rw [mul_pow, hs_sq, hs_sq, sum_mul]
  --> ⊢ ∑ i, ∑ j, (M * N) i j ^ 2 ≤ ∑ i, (∑ j, M i j ^ 2) * ‖N‖ ^ 2
  refine sum_le_sum fun i _ => ?_
  --> i : σ;  x✝ : i ∈ univ  ⊢ ∑ j, (M * N) i j ^ 2 ≤ (∑ j, M i j ^ 2) * ‖N‖ ^ 2
  rw [← nv_sq, ← nv_sq, ← mul_pow]
  --> ⊢ nv ((M * N) i) ^ 2 ≤ (nv (M i) * ‖N‖) ^ 2
  exact pow_le_pow_left₀ (nv_nonneg _) (nv_vecMul (M i) N) 2
lemma mul_hs : hs (M * N) ≤ ‖M‖ * hs N := by
  simpa only [← transpose_mul, hs_tr, norm_tr, mul_comm] using hs_mul Nᵀ Mᵀ
lemma abs_trace : |trace (M * N)| ≤ hs M * hs N := by
  rw [← hs_tr N]
  --> ⊢ |(M * N).trace| ≤ hs M * hs Nᵀ
  exact le_of_eq_of_le (by rw [dotProduct, Fintype.sum_prod_type]; rfl) (abs_dot _ _)
lemma hs_mul3 {A M B : Matrix σ σ ℝ} {a m b : ℝ} (hA : ‖A‖ ≤ a) (hM : hs M ≤ m) (hB : ‖B‖ ≤ b) :
    hs (A * M * B) ≤ a * m * b := mul_bd (hs_mul ..) (mul_bd (mul_hs ..) hA hM) hB
lemma outer_mulVec (w : σ → ℝ) : vecMulVec u v *ᵥ w = (v ⬝ᵥ w) • u := by simp [vecMulVec_mulVec]
keep_only … (127 numbers)  in
lemma proj_sq {u : σ → ℝ} (h : u ⬝ᵥ u ≤ 1) (v : σ → ℝ) :
    nv ((1 - vecMulVec u u) *ᵥ v) ^ 2 ≤ v ⬝ᵥ v - (v ⬝ᵥ u) ^ 2 := by
  simp only [← dot_self, sub_mulVec, one_mulVec, outer_mulVec, sub_dotProduct, dotProduct_sub, smul_dotProduct,
    dotProduct_smul, smul_eq_mul, dotProduct_comm u v]
  --> ⊢ v ⬝ᵥ v - v ⬝ᵥ u * v ⬝ᵥ u - v ⬝ᵥ u * (v ⬝ᵥ u - v ⬝ᵥ u * u ⬝ᵥ u) ≤ v ⬝ᵥ v - (v ⬝ᵥ u) ^ 2
  nlinarith [sq_nonneg (v ⬝ᵥ u)]
noncomputable def s4 : ℝ := |√(hs (Mᵀ * M))|
lemma s4_nonneg : 0 ≤ s4 M := abs_nonneg _
lemma s4_sq : s4 M ^ 2 = hs (Mᵀ * M) := by simp [s4, hs_nonneg]
keep_only 107640 130656 177598 211583 317250 334933 355558 383961 385417 405344 428025 469341 481067 496014 559226 612391 690737 693401 804210 868781 880429 883874 in
lemma hs_trace : hs M ^ 2 = trace (M * Mᵀ) := by rw [hs_sq]; /-> ⊢ ∑ i, ∑ j, M i j ^ 2 = (M * Mᵀ).trace -/ simp [trace, mul_apply, sq]
lemma s4_tr : s4 Mᵀ = s4 M := by
  refine congrArg (|√·|) ((sq_eq_sq₀ (hs_nonneg _) (hs_nonneg _)).1 ?_)
  --> ⊢ hs (Mᵀᵀ * Mᵀ) ^ 2 = hs (Mᵀ * M) ^ 2
  simp only [hs_trace, transpose_mul, transpose_transpose, mul_assoc]
  --> ⊢ (M * (Mᵀ * (M * Mᵀ))).trace = (Mᵀ * (M * (Mᵀ * M))).trace
  rw [trace_mul_comm]; /-> ⊢ (Mᵀ * (M * Mᵀ) * M).trace = (Mᵀ * (M * (Mᵀ * M))).trace -/ simp only [mul_assoc]
keep_only … (69 numbers)  in
lemma hs_mul4 : hs (M * N) ≤ s4 M * s4 N := by
  refine le_of_sq_le_sq ?_ (mul_nonneg (s4_nonneg _) (s4_nonneg _))
  --> ⊢ hs (M * N) ^ 2 ≤ (s4 M * s4 N) ^ 2
  grw [mul_pow, ← s4_tr N, s4_sq, s4_sq, ← abs_trace, ← le_abs_self, mul_assoc, trace_mul_comm, hs_trace]
  --> ⊢ (M * N * (M * N)ᵀ).trace ≤ (M * (Nᵀᵀ * Nᵀ) * Mᵀ).trace
  simp [mul_assoc]
lemma hs_col : hs (M * N) ^ 2 = ∑ j, nv (M *ᵥ Nᵀ j) ^ 2 := by simp only [hs_sq, nv_sq]; /-> ⊢ ∑ i, ∑ j, (M * N) i j ^ 2 = ∑ x, ∑ i, (M *ᵥ Nᵀ x) i ^ 2 -/ exact sum_comm
lemma sum_col (ρ : ℕ → σ → ℝ) (s : Finset ℕ) :
    ∑ j, (Nᵀ j ⬝ᵥ Nᵀ j - ∑ k ∈ s, (Nᵀ j ⬝ᵥ ρ k) ^ 2) = hs N ^ 2 - ∑ k ∈ s, nv (Nᵀ *ᵥ ρ k) ^ 2 := by
  rw [sum_sub_distrib, sum_comm, ← hs_tr, hs_trace]; simp only [nv_sq]; /-> ⊢ ∑ x, Nᵀ x ⬝ᵥ Nᵀ x - ∑ y ∈ s, ∑ x, (Nᵀ x ⬝ᵥ ρ y) ^ 2 = (Nᵀ * Nᵀᵀ).trace - ∑ x ∈ s, ∑ i, (Nᵀ *ᵥ ρ x) i ^ 2 -/ rfl
keep_only … (149 numbers)  in
lemma bessel {ρ : ℕ → σ → ℝ} {s : Finset ℕ} (h : ∀ k ∈ s, ∑ l ∈ s, |ρ k ⬝ᵥ ρ l| ≤ 1) : ∑ k ∈ s, (v ⬝ᵥ ρ k) ^ 2 ≤ v ⬝ᵥ v := by
  have h1 := (sq_nonneg _).trans (dot_self (v - ∑ k ∈ s, (v ⬝ᵥ ρ k) • ρ k)).ge
  --> h1 : 0 ≤ (v - ∑ k ∈ s, (v ⬝ᵥ ρ k) • ρ k) ⬝ᵥ (v - ∑ k ∈ s, (v ⬝ᵥ ρ k) • ρ k)
  have h2 := sum_le_sum fun k hk => mul_le_of_le_one_right (sq_nonneg (v ⬝ᵥ ρ k)) (h k hk)
  --> h2 : ∑ i ∈ s, (v ⬝ᵥ ρ i) ^ 2 * ∑ l ∈ s, |ρ i ⬝ᵥ ρ l| ≤ ∑ i ∈ s, (v ⬝ᵥ ρ i) ^ 2
  have f (a b c : ℝ) : 2 * (a * (b * c)) ≤ a ^ 2 * |c| + b ^ 2 * |c| := by
    rcases abs_cases c with ⟨e, h⟩ | ⟨e, h⟩ <;> rw [e] <;> nlinarith only [h, sq_nonneg (a + b), sq_nonneg (a - b)]
  have h3 := sum_le_sum (s := s) fun k _ => sum_le_sum (s := s) fun l _ => f (v ⬝ᵥ ρ k) (v ⬝ᵥ ρ l) (ρ k ⬝ᵥ ρ l)
  --> h3 : ∑ i ∈ s, ∑ i_1 ∈ s, 2 * (v ⬝ᵥ ρ i * (v ⬝ᵥ ρ i_1 * ρ i ⬝ᵥ ρ i_1)) ≤ ∑ i ∈ s, ∑ i_1 ∈ s, ((v ⬝ᵥ ρ i) ^ 2 * |ρ i ⬝ᵥ ρ i_1| + (v ⬝ᵥ ρ i_1) ^ 2 * |ρ i ⬝ᵥ ρ i_1|)
  simp only [sum_add_distrib] at h3
  --> h3 : … ≤ ∑ x ∈ s, ∑ x_1 ∈ s, (v ⬝ᵥ ρ x) ^ 2 * |ρ x ⬝ᵥ ρ x_1| + ∑ x ∈ s, ∑ x_1 ∈ s, (v ⬝ᵥ ρ x_1) ^ 2 * |ρ x ⬝ᵥ ρ x_1|
  nth_rw 3 [sum_comm] at h3
  --> h3 : … ≤ … + ∑ y ∈ s, ∑ x ∈ s, (v ⬝ᵥ ρ y) ^ 2 * |ρ x ⬝ᵥ ρ y|
  simp only [sub_dotProduct, sum_dotProduct, smul_dotProduct] at h1
  --> h1 : 0 ≤ v ⬝ᵥ (v - ∑ k ∈ s, (v ⬝ᵥ ρ k) • ρ k) - ∑ x ∈ s, (v ⬝ᵥ ρ x) • (ρ x ⬝ᵥ (v - ∑ k ∈ s, (v ⬝ᵥ ρ k) • ρ k))
  simp only [dotProduct_sub, dotProduct_sum, dotProduct_smul, smul_eq_mul, mul_sub, sum_sub_distrib, dotProduct_comm (ρ _) v, ← sq,
    ← Finset.mul_sum] at h1 h3
  --> h1 : 0 ≤ v ⬝ᵥ v - ∑ x ∈ s, (v ⬝ᵥ ρ x) ^ 2 - (∑ x ∈ s, (v ⬝ᵥ ρ x) ^ 2 - ∑ x ∈ s, v ⬝ᵥ ρ x * ∑ x_1 ∈ s, v ⬝ᵥ ρ x_1 * ρ x ⬝ᵥ ρ x_1)
  --> h3 : 2 * ∑ i ∈ s, v ⬝ᵥ ρ i * ∑ i_1 ∈ s, v ⬝ᵥ ρ i_1 * ρ i ⬝ᵥ ρ i_1 ≤ ∑ x ∈ s, (v ⬝ᵥ ρ x) ^ 2 * ∑ i ∈ s, |ρ x ⬝ᵥ ρ i| + ∑ x ∈ s, (v ⬝ᵥ ρ x) ^ 2 * ∑ i ∈ s, |ρ i ⬝ᵥ ρ x|
  conv at h3 => enter [2, 2, 2, k, 2, 2, l]; rw [dotProduct_comm]
  --> h3 : … ≤ … + ∑ k ∈ s, (v ⬝ᵥ ρ k) ^ 2 * ∑ l ∈ s, |ρ k ⬝ᵥ ρ l|
  linarith
keep_only … (236 numbers)  in
/-- This and `norm_symm` avoid Mathlib's spectral theorem, which takes 20 s to replay. -/
lemma cholesky (t : Finset σ) (hM : ∀ i j, M i j = M j i) (h : ∀ v, 0 ≤ v ⬝ᵥ M *ᵥ v) (z : ∀ i ∉ t, ∀ j, M i j = 0) :
    ∃ P : σ → σ → ℝ, ∀ v, ∑ i ∈ t, (P i ⬝ᵥ v) ^ 2 = v ⬝ᵥ M *ᵥ v := by
  induction t using Finset.induction generalizing M with
  --> z : ∀ i ∉ ∅, ∀ (j : σ), M i j = 0  ⊢ ∃ P, ∀ (v : σ → ℝ), ∑ i ∈ ∅, (P i ⬝ᵥ v) ^ 2 = v ⬝ᵥ M *ᵥ v
  | empty => exact ⟨0, by simp [show M = 0 from Matrix.ext fun i => z i (by simp)]⟩
  | insert a t ha ih =>
    --> a : σ;  ha : a ∉ t
    --> ih : ∀ (M : Matrix σ σ ℝ), (∀ (i j : σ), M i j = M j i) → (∀ (v : σ → ℝ), 0 ≤ v ⬝ᵥ M *ᵥ v) → (∀ i ∉ t, ∀ (j : σ), M i j = 0) → ∃ P, ∀ (v : σ → ℝ), ∑ i ∈ t, (P i ⬝ᵥ v) ^ 2 = v ⬝ᵥ M *ᵥ v
    --> z : ∀ i ∉ insert a t, ∀ (j : σ), M i j = 0
    --> ⊢ ∃ P, ∀ (v : σ → ℝ), ∑ i ∈ insert a t, (P i ⬝ᵥ v) ^ 2 = v ⬝ᵥ M *ᵥ v
    have a0 : 0 ≤ M a a := by simpa using h (Pi.single a 1)
    have cs (v) : (M a ⬝ᵥ v) ^ 2 ≤ v ⬝ᵥ M *ᵥ v * M a a := by
      have := discrim_le_zero (a := M a a) (b := 2 * M a ⬝ᵥ v) (c := v ⬝ᵥ M *ᵥ v) fun x => (h (v + x • Pi.single a 1)).trans_eq <| by
        --> x : ℝ
        --> ⊢ (v + x • Pi.single a 1) ⬝ᵥ M *ᵥ (v + x • Pi.single a 1) = M a a * (x * x) + 2 * M a ⬝ᵥ v * x + v ⬝ᵥ M *ᵥ v
        simp [mulVec_add, mulVec_smul, show M.col a = M a from funext (hM · a), dotProduct_comm v (M a), mulVec]; /-> ⊢ v ⬝ᵥ M *ᵥ v + x * (fun j => M a j) ⬝ᵥ v + x * (M a ⬝ᵥ v + x * M a a) = … -/ ring
      --> this : discrim (M a a) (2 * M a ⬝ᵥ v) (v ⬝ᵥ M *ᵥ v) ≤ 0
      rw [discrim] at this; /-> this : (2 * M a ⬝ᵥ v) ^ 2 - 4 * M a a * v ⬝ᵥ M *ᵥ v ≤ 0 -/ linarith
    have e (v) : v ⬝ᵥ (M - (M a a)⁻¹ • vecMulVec (M a) (M a)) *ᵥ v = v ⬝ᵥ M *ᵥ v - (M a ⬝ᵥ v) ^ 2 / M a a := by
      simp [sub_mulVec, smul_mulVec, outer_mulVec, dotProduct_comm v (M a)]; /-> ⊢ (M a a)⁻¹ * (M a ⬝ᵥ v * M a ⬝ᵥ v) = (M a ⬝ᵥ v) ^ 2 / M a a -/ ring
    obtain ⟨P, hP⟩ := ih (M - (M a a)⁻¹ • vecMulVec (M a) (M a)) (fun i j => by simp [vecMulVec_apply, hM i j, mul_comm])
      (fun v => e v ▸ sub_nonneg.2 (div_le_of_le_mul₀ a0 (h v) (cs v))) fun i hi j => by
        --> i : σ;  hi : i ∉ t;  j : σ  ⊢ (M - (M a a)⁻¹ • vecMulVec (M a) (M a)) i j = 0
        have : M a j ^ 2 ≤ M j j * M a a := by simpa using cs (Pi.single j 1)
        obtain rfl | n := eq_or_ne i a
        --> ha : i ∉ t;  z : ∀ i_1 ∉ insert i t, ∀ (j : σ), M i_1 j = 0;  a0 : 0 ≤ M i i
        --> cs : ∀ (v : σ → ℝ), (M i ⬝ᵥ v) ^ 2 ≤ v ⬝ᵥ M *ᵥ v * M i i
        --> e : ∀ (v : σ → ℝ), v ⬝ᵥ (M - (M i i)⁻¹ • vecMulVec (M i) (M i)) *ᵥ v = v ⬝ᵥ M *ᵥ v - (M i ⬝ᵥ v) ^ 2 / M i i
        --> this : M i j ^ 2 ≤ M j j * M i i  ⊢ (M - (M i i)⁻¹ • vecMulVec (M i) (M i)) i j = 0
        · clear * - this; by_cases M i i = 0 <;> simp_all [vecMulVec_apply]
        --> n : i ≠ a
        · simp [vecMulVec_apply, hM a i, z i (by simp [n, hi])]
    --> P : σ → σ → ℝ
    --> hP : ∀ (v : σ → ℝ), ∑ i ∈ t, (P i ⬝ᵥ v) ^ 2 = v ⬝ᵥ (M - (M a a)⁻¹ • vecMulVec (M a) (M a)) *ᵥ v
    refine ⟨fun i => if i ∈ t then P i else (√(M a a))⁻¹ • M a, fun v => ?_⟩
    --> v : σ → ℝ
    --> ⊢ ∑ i ∈ insert a t, ((fun i => if i ∈ t then P i else (√(M a a))⁻¹ • M a) i ⬝ᵥ v) ^ 2 = v ⬝ᵥ M *ᵥ v
    simp +contextual [ha, hP, e, mul_pow, a0]; /-> ⊢ (M a a)⁻¹ * (M a ⬝ᵥ v) ^ 2 + (v ⬝ᵥ M *ᵥ v - (M a ⬝ᵥ v) ^ 2 / M a a) = v ⬝ᵥ M *ᵥ v -/ ring
keep_only … (96 numbers)  in
lemma deflate {ρ : ℕ → σ → ℝ} {s : Finset ℕ} (h : ∀ k ∈ s, ∑ l ∈ s, |ρ k ⬝ᵥ ρ l| ≤ 1) :
    ∃ P : Matrix σ σ ℝ, ∀ v, nv (P *ᵥ v) ^ 2 = v ⬝ᵥ v - ∑ k ∈ s, (v ⬝ᵥ ρ k) ^ 2 := by
  let M := 1 - ∑ k ∈ s, vecMulVec (ρ k) (ρ k)
  have e (v) : v ⬝ᵥ M *ᵥ v = v ⬝ᵥ v - ∑ k ∈ s, (v ⬝ᵥ ρ k) ^ 2 := by
    simp [M, sub_mulVec, sum_mulVec, outer_mulVec, dotProduct_sum, sq, dotProduct_comm (ρ _) v]
  obtain ⟨P, hP⟩ := cholesky M univ (fun i j => congr_fun₂ (by simp [M, transpose_sum] : Mᵀ = M) j i)
    (fun v => e v ▸ sub_nonneg.2 (bessel v h)) (by simp)
  --> P : σ → σ → ℝ;  hP : ∀ (v : σ → ℝ), ∑ i, (P i ⬝ᵥ v) ^ 2 = v ⬝ᵥ M *ᵥ v
  exact ⟨P, fun v => (nv_sq _).trans ((hP v).trans (e v))⟩
end CT
end

section -- C2.Chan
keep_only … (141 numbers) 
/-! Channels `N ↦ ∑ t, X s t * N t * (Y s t)ᵀ` on families of matrices. -/
namespace CT
open Matrix Finset
open scoped Matrix.Norms.L2Operator
variable {C ι J J' : Type} [Fintype C] [DecidableEq C] [Fintype ι] [DecidableEq ι]
  {X Y X' Y' U V U' V' : Ten C ι} {N N' : St C ι} {r : C → C} {a a' : ℝ}
def chan (X Y : Ten C ι) : Op C ι := of fun p q => X p.1 q.1 p.2.1 q.2.1 * Y p.1 q.1 p.2.2 q.2.2
/-- The state `chan 1 X *ᵥ cst 1`. -/
def cst (X : Ten C ι) : St C ι := fun p => X p.1 p.1 p.2.2 p.2.1
lemma On.one : On id (1 : Ten C ι) := fun _ _ h => one_apply_ne' h
keep_only … (30 numbers)  in
@[simp] lemma chan_one : chan (1 : Ten C ι) 1 = 1 := by
  ext ⟨s, i, j⟩ ⟨t, k, l⟩
  --> s : C;  i j : ι;  t : C;  k l : ι  ⊢ chan 1 1 (s, i, j) (t, k, l) = 1 (s, i, j) (t, k, l)
  by_cases h : s = t <;> by_cases h' : i = k <;> simp [chan, one_apply, h, h']
lemma chan_tr : (chan X Y)ᵀ = chan Xᴴ Yᴴ := rfl
keep_only … (47 numbers)  in
lemma chan_mul : chan X Y * chan X' Y' = ∑ c, chan (of fun s t => X s c * X' c t) (of fun s t => Y s c * Y' c t) := by
  ext p q
  --> p q : C × ι × ι
  --> ⊢ (chan X Y * chan X' Y') p q = (∑ c, chan (of fun s t => X s c * X' c t) (of fun s t => Y s c * Y' c t)) p q
  simp only [chan, mul_apply, of_apply, Fintype.sum_prod_type, Matrix.sum_apply, sum_mul_sum]
  --> ⊢ ∑ x, ∑ x_1, ∑ x_2, X p.1 x p.2.1 x_1 * Y p.1 x p.2.2 x_2 * (X' x q.1 x_1 q.2.1 * Y' x q.1 x_2 q.2.2) = ∑ c, ∑ i, ∑ j, X p.1 c p.2.1 i * X' c q.1 i q.2.1 * (Y p.1 c p.2.2 j * Y' c q.1 j q.2.2)
  congr! 3; /-> x✝² : C;  a✝² : x✝² ∈ univ;  x✝¹ : ι;  a✝¹ : x✝¹ ∈ univ;  x✝ : ι;  a✝ : x✝ ∈ univ  ⊢ X p.1 x✝² p.2.1 x✝¹ * Y p.1 x✝² p.2.2 x✝ * (X' x✝² q.1 x✝¹ q.2.1 * Y' x✝² q.1 x✝ q.2.2) = X p.1 x✝² p.2.1 x✝¹ * X' x✝² q.1 x✝¹ q.2.1 * (Y p.1 x✝² p.2.2 x✝ * Y' x✝² q.1 x✝ q.2.2) -/ ring
keep_only … (29 numbers)  in
lemma chan_single (h : ∀ s t, ∃ c, ∀ d ≠ c, X s d * X' d t = 0 ∧ Y s d * Y' d t = 0) :
    chan X Y * chan X' Y' = chan (X * X') (Y * Y') := by
  ext p q
  --> p q : C × ι × ι  ⊢ (chan X Y * chan X' Y') p q = chan (X * X') (Y * Y') p q
  obtain ⟨c, h⟩ := h p.1 q.1
  --> c : C;  h : ∀ (d : C), d ≠ c → X p.1 d * X' d q.1 = 0 ∧ Y p.1 d * Y' d q.1 = 0
  rw [chan_mul, Matrix.sum_apply, chan, of_apply, mul_apply (M := X), mul_apply (M := Y), Fintype.sum_eq_single c,
    Fintype.sum_eq_single c, Fintype.sum_eq_single c] <;> simp +contextual [chan, h]
lemma On.mul (hX : On r X) (hY : On r Y) : chan X Y * chan X' Y' = chan (X * X') (Y * Y') :=
  chan_single fun s _ => ⟨r s, fun d h => by simp [hX s d h, hY s d h]⟩
lemma On.mul' (hX : On id X') (hY : On id Y') : chan X Y * chan X' Y' = chan (X * X') (Y * Y') :=
  chan_single fun _ t => ⟨t, fun d h => by simp [hX d t h.symm, hY d t h.symm]⟩
lemma On.apply (h : On r X) (s t : C) : (X * Y) s t = X s (r s) * Y (r s) t :=
  Fintype.sum_eq_single _ fun d hd => by simp [h s d hd]
keep_only … (50 numbers)  in
lemma blk_chan (s : C) : blk (chan X Y *ᵥ N) s = ∑ t, X s t * blk N t * (Y s t)ᵀ := by
  ext i j
  --> i j : ι  ⊢ blk (chan X Y *ᵥ N) s i j = (∑ t, X s t * blk N t * (Y s t)ᵀ) i j
  simp only [blk, chan, mulVec, dotProduct, Matrix.mul_assoc, mul_apply, of_apply, Fintype.sum_prod_type,
    Matrix.sum_apply, Finset.mul_sum, transpose_apply]
  --> ⊢ ∑ x, ∑ x_1, ∑ x_2, X s x i x_1 * Y s x j x_2 * N (x, x_1, x_2) = ∑ x, ∑ x_1, ∑ i_1, X s x i x_1 * (N (x, x_1, i_1) * Y s x j i_1)
  congr! 3; /-> a✝² : x✝² ∈ univ;  a✝¹ : x✝¹ ∈ univ;  a✝ : x✝ ∈ univ  ⊢ X s x✝² i x✝¹ * Y s x✝² j x✝ * N (x✝², x✝¹, x✝) = X s x✝² i x✝¹ * (N (x✝², x✝¹, x✝) * Y s x✝² j x✝) -/ ring
lemma On.blk (h : On r X) (s : C) : blk (chan X Y *ᵥ N) s = X s (r s) * blk N (r s) * (Y s (r s))ᵀ :=
  (blk_chan s).trans (Fintype.sum_eq_single _ fun d hd => by simp [h s d hd])
lemma quad_conj (A M B : Matrix ι ι ℝ) (u v : ι → ℝ) : u ⬝ᵥ (A * M * Bᵀ) *ᵥ v = u ᵥ* A ⬝ᵥ M *ᵥ (v ᵥ* B) := by
  rw [← mulVec_mulVec, ← mulVec_mulVec, dotProduct_mulVec, mulVec_transpose]
keep_only 107640 130656 177598 19018 211583 228247 253849 317250 321947 334933 355558 405344 428025 481067 496014 559226 644776 651741 693401 880429 903840 948670 962826 in
lemma nv_blk (N : St C ι) : nv N ^ 2 = ∑ s, hs (blk N s) ^ 2 := by simp [nv_sq, hs_sq, blk, Fintype.sum_prod_type]
def Loc (X : Ten C ι) (a : ℝ) : Prop := On id X ∧ 0 ≤ a ∧ ∀ s, ‖X s s‖ ≤ a
keep_only … (54 numbers)  in
lemma Loc.one : Loc (1 : Ten C ι) 1 := ⟨.one, zero_le_one, fun s => by simpa using norm_id⟩
lemma Loc.norm (hX : Loc X a) (hY : Loc Y a') : ‖chan X Y‖ ≤ a * a' :=
  norm_le_of (mul_nonneg hX.2.1 hY.2.1) fun N => by
    --> ⊢ nv (chan X Y *ᵥ N) ^ 2 ≤ (a * a') ^ 2 * nv N ^ 2
    rw [nv_blk, nv_blk, Finset.mul_sum]
    --> ⊢ ∑ s, hs (blk (chan X Y *ᵥ N) s) ^ 2 ≤ ∑ i, (a * a') ^ 2 * hs (blk N i) ^ 2
    refine sum_le_sum fun s _ => ?_
    --> s : C;  x✝ : s ∈ univ  ⊢ hs (blk (chan X Y *ᵥ N) s) ^ 2 ≤ (a * a') ^ 2 * hs (blk N s) ^ 2
    rw [hX.1.blk, ← mul_pow, mul_right_comm a]
    --> ⊢ hs (X s (id s) * blk N (id s) * (Y s (id s))ᵀ) ^ 2 ≤ (a * hs (blk N s) * a') ^ 2
    exact pow_le_pow_left₀ (hs_nonneg _) (hs_mul3 (hX.2.2 s) le_rfl ((norm_tr _).trans_le (hY.2.2 s))) 2
end CT
end

section -- C2.Cyc
keep_only … (222 numbers) 
/-! Traces as sums over closed paths, and double rows modulo ℤ/3. -/
namespace CT
open Matrix Finset
variable {W : ℕ} [NeZero W] {α β C ι : Type} [Fintype α] [Fintype β] [Fintype C] [Fintype ι]
keep_only … (116 numbers)  in
lemma trace_path [DecidableEq α] (A : Matrix α α ℝ) (n : ℕ) : ∀ B : Matrix α α ℝ,
    trace (A ^ n * B) = ∑ p : Fin (n + 1) → α, (∏ i : Fin n, A (p i.castSucc) (p i.succ)) * B (p (.last n)) (p 0) := by
  induction n with
  --> ⊢ ∀ (B : Matrix α α ℝ), (A ^ 0 * B).trace = ∑ p, (∏ i, A (p i.castSucc) (p i.succ)) * B (p (Fin.last 0)) (p 0)
  | zero => exact fun B => (Fintype.sum_equiv (.funUnique (Fin 1) α) _ _ (by simp)).symm
  | succ n ih =>
    --> ih : ∀ (B : Matrix α α ℝ), (A ^ n * B).trace = ∑ p, (∏ i, A (p i.castSucc) (p i.succ)) * B (p (Fin.last n)) (p 0)
    --> ⊢ ∀ (B : Matrix α α ℝ), (A ^ (n + 1) * B).trace = ∑ p, (∏ i, A (p i.castSucc) (p i.succ)) * B (p (Fin.last (n + 1))) (p 0)
    intro B
    --> B : Matrix α α ℝ
    rw [pow_succ', mul_assoc, trace_mul_comm, mul_assoc, ih, ← (Fin.consEquiv fun _ : Fin (n + 2) => α).sum_comp,
      Fintype.sum_prod_type_right]
    --> ⊢ ∑ p, (∏ i, A (p i.castSucc) (p i.succ)) * (B * A) (p (Fin.last n)) (p 0) = ∑ y, ∑ x, (∏ i, A ((Fin.consEquiv fun x => α) (x, y) i.castSucc) ((Fin.consEquiv fun x => α) (x, y) i.succ)) * B ((Fin.consEquiv fun x => α) (x, y) (Fin.last (n + 1))) ((Fin.consEquiv fun x => α) (x, y) 0)
    simp only [mul_apply, Finset.mul_sum, Fin.prod_univ_succ]
    --> ⊢ ∑ x, ∑ i, (∏ i, A (x i.castSucc) (x i.succ)) * (B (x (Fin.last n)) i * A i (x 0)) = ∑ x, ∑ x_1, (A ((Fin.consEquiv fun x => α) (x_1, x) (Fin.castSucc 0)) ((Fin.consEquiv fun x => α) (x_1, x) (Fin.succ 0)) * ∏ i, A ((Fin.consEquiv fun x => α) (x_1, x) i.succ.castSucc) ((Fin.consEquiv fun x => α) (x_1, x) i.succ.succ)) * B ((Fin.consEquiv fun x => α) (x_1, x) (Fin.last (n + 1))) ((Fin.consEquiv fun x => α) (x_1, x) 0)
    congr! 2; simp; /-> x✝¹ : Fin (n + 1) → α;  a✝¹ : x✝¹ ∈ univ;  x✝ : α;  a✝ : x✝ ∈ univ  ⊢ (∏ i, A (x✝¹ i.castSucc) (x✝¹ i.succ)) * (B (x✝¹ (Fin.last n)) x✝ * A x✝ (x✝¹ 0)) = (A x✝ (x✝¹ 0) * ∏ i, A (x✝¹ i.castSucc) (x✝¹ i.succ)) * B (x✝¹ (Fin.last n)) x✝ -/ ring
keep_only … (77 numbers)  in
lemma trace_cyc [DecidableEq α] (A : Matrix α α ℝ) : trace (A ^ W) = ∑ p : ZMod W → α, ∏ i, A (p i) (p (i + 1)) := by
  obtain ⟨n, rfl⟩ := Nat.exists_eq_add_one.2 (NeZero.pos W)
  --> n : ℕ  ⊢ (A ^ (n + 1)).trace = ∑ p, ∏ i, A (p i) (p (i + 1))
  change _ = ∑ p : Fin (n + 1) → α, ∏ i, A (p i) (p (i + 1))
  simp [pow_succ, trace_path, Fin.prod_univ_castSucc]
lemma sum_pair (f : (ZMod W → α × β) → ℝ) : ∑ p, f p = ∑ a : ZMod W → α, ∑ b : ZMod W → β, f fun i => (a i, b i) := by
  rw [← (Equiv.arrowProdEquivProdArrow ..).symm.sum_comp, Fintype.sum_prod_type]; /-> ⊢ ∑ x, ∑ y, f ((Equiv.arrowProdEquivProdArrow (ZMod W) (fun i => α) fun i => β).symm (x, y)) = ∑ a, ∑ b, f fun i => (a i, b i) -/ rfl
def amp (X : Ten C ι) (s : ZMod W → C) : ℝ := ∑ p : ZMod W → ι, ∏ i, X (s i) (s (i + 1)) (p i) (p (i + 1))
keep_only … (50 numbers)  in
lemma trace_chan [DecidableEq C] [DecidableEq ι] (X Y : Ten C ι) :
    trace (chan X Y ^ W) = ∑ s : ZMod W → C, amp X s * amp Y s := by
  simp only [trace_cyc, sum_pair, amp, sum_mul_sum, chan, of_apply, prod_mul_distrib]
abbrev Row (W : ℕ) := ZMod W → ZMod 3
/-- A double row `a, b` with any twist, modulo adding a constant: the differences `a (i+1) - a i` and `b i - a i`.
The twist is the sum of the first component. `b` is the newer row. -/
abbrev Two (W : ℕ) := Row W × Row W
/-- Exchanges the two rows. -/
def swap (ω : Two W) : Two W := (fun i => ω.1 i + ω.2 (i + 1) - ω.2 i, -ω.2)
keep_only … (72 numbers)  in
omit [NeZero W] in
@[simp] lemma swap_swap (ω : Two W) : swap (swap ω) = ω := by ext <;> simp [swap]; /-> x✝ : ZMod W  ⊢ ω.1 x✝ + ω.2 (x✝ + 1) - ω.2 x✝ + -ω.2 (x✝ + 1) + ω.2 x✝ = ω.1 x✝ -/ ring
def Valid (ω : Two W) : Prop := ∀ i, ¬(ω.1 i = 0 ∧ ω.1 (i + 1) = 0) ∧ ¬((swap ω).1 i = 0 ∧ (swap ω).1 (i + 1) = 0)
/-- The rows `a + u`, `a`, `a + v` have no three in a row, where `a` has differences `d`. -/
def Fits (d u v : Row W) : Prop := Valid (d, v) ∧ Valid (d, u) ∧ ∀ i, ¬(u i = 0 ∧ v i = 0) ∧
  ¬(u i = d i ∧ d (i + 1) + v (i + 1 + 1) = 0) ∧ ¬(v i = d i ∧ d (i + 1) + u (i + 1 + 1) = 0)
keep_only … (111 numbers)  in
lemma count_lifts (d : Row W) : #{x : Row W | ∀ i, x (i + 1) = x i + d i} = if ∑ i, d i = 0 then 3 else 0 := by
  split_ifs with h
  --> h : ∑ i, d i = 0  ⊢ #{x | ∀ (i : ZMod W), x (i + 1) = x i + d i} = 3
  · let f (n : ℕ) := ∑ k ∈ range n, d k
    have hf : f.Periodic W := fun n => by
      --> n : ℕ  ⊢ f (n + W) = f n
      rw [add_comm]
      --> ⊢ f (W + n) = f n
      simp only [f, sum_range_add, Nat.cast_add, ZMod.natCast_self, zero_add, add_eq_right, ← h]
      --> ⊢ ∑ k ∈ range W, d ↑k = ∑ i, d i
      exact sum_nbij' (↑) ZMod.val (by simp) (by simp [ZMod.val_lt]) (by simp +contextual [Nat.mod_eq_of_lt]) (by simp) (by simp)
    refine card_nbij' (t := (univ : Finset (ZMod 3))) (· 0) (fun c i => c + f i.val) (by simp [Set.MapsTo]) (fun c _ => ?_)
      (fun x hx => funext fun i => ?_) fun c _ => by simp [f]
    --> c : ZMod 3;  x✝ : c ∈ ↑univ
    --> ⊢ (fun c i => c + f i.val) c ∈ ↑{x | ∀ (i : ZMod W), x (i + 1) = x i + d i}
    · refine mem_filter.2 ⟨mem_univ _, ZMod.natCast_zmod_surjective.forall.2 fun n => ?_⟩
      --> n : ℕ  ⊢ (fun c i => c + f i.val) c (↑n + 1) = (fun c i => c + f i.val) c ↑n + d ↑n
      simp only [← Nat.cast_add_one, ZMod.val_natCast, hf.map_mod_nat, f, sum_range_succ, add_assoc]
    --> x : Row W;  hx : x ∈ ↑{x | ∀ (i : ZMod W), x (i + 1) = x i + d i};  i : ZMod W
    --> ⊢ (fun c i => c + f i.val) ((fun x => x 0) x) i = x i
    · have (n : ℕ) : x 0 + f n = x n := by
        induction n with
        --> ⊢ x 0 + f 0 = x ↑0
        | zero => simp [f]
        --> ih : x 0 + f n = x ↑n  ⊢ x 0 + f (n + 1) = x ↑(n + 1)
        | succ n ih => simp [f, (mem_filter.1 hx).2, ← ih, sum_range_succ, add_assoc]
      simp [this]
  --> h : ¬∑ i, d i = 0  ⊢ #{x | ∀ (i : ZMod W), x (i + 1) = x i + d i} = 0
  · refine card_eq_zero.2 (filter_false_of_mem fun x _ hx => h ?_)
    --> x : Row W;  x✝ : x ∈ univ;  hx : ∀ (i : ZMod W), x (i + 1) = x i + d i  ⊢ ∑ i, d i = 0
    simpa [hx, sum_add_distrib] using Equiv.sum_comp (Equiv.addRight (1 : ZMod W)) x
end CT
end

section -- Z.M.Defs
keep_only … (139 numbers) 
/-! What part G may assume, and the statements of M's three theorems. See also M/Tori (A), M/Model (B) and M/Lines (T). -/
namespace Mir
open Matrix
open scoped Matrix.Norms.L2Operator
noncomputable section
variable (w : Trio → Trio → ℝ) (κ : ℝ) (W : ℕ) [NeZero W]
/-- `CT.gauge / √CN ^ W`. -/
def weight (ω : CT.Two W) : ℝ := ∏ i, √(w (0, ω.1 i, ω.1 i + ω.1 (i + 1))
  (ω.2 i, ω.1 i + ω.2 (i + 1), ω.1 i + ω.1 (i + 1) + ω.2 (i + 1 + 1)))
def J : Matrix (CT.Two W) (CT.Two W) ℝ := of fun ω ω' => if ω' = CT.swap ω then 1 else 0
open Classical in
/-- `CT.transfer / κ ^ W` on twist `τ`, and 0 on the other twists. -/
def M (τ : Z3) : Matrix (CT.Two W) (CT.Two W) ℝ := (of fun ω ω' : CT.Two W =>
  if ω'.1 = ω.1 ∧ ∑ i, ω.1 i = τ ∧ CT.Fits ω.1 ω'.2 ω.2 then weight w W ω * weight w W ω' / κ ^ W else 0) * J W
lemma J_mulVec (ψ) : J W *ᵥ ψ = ψ ∘ CT.swap := by ext; /-> x✝ : CT.Two W  ⊢ (J W *ᵥ ψ) x✝ = (ψ ∘ CT.swap) x✝ -/ simp [J, mulVec, dotProduct]
keep_only … (77 numbers)  in
open Classical in
lemma M_mulVec (τ ψ ω) : (M w κ W τ *ᵥ ψ) ω = if ∑ i, ω.1 i = τ then
    ∑ u, if CT.Fits ω.1 u ω.2 then weight w W ω * weight w W (ω.1, u) / κ ^ W * ψ (CT.swap (ω.1, u)) else 0 else 0 := by
  rw [M, ← mulVec_mulVec, J_mulVec]
  --> ⊢ ((of fun ω ω' => if ω'.1 = ω.1 ∧ ∑ i, ω.1 i = τ ∧ CT.Fits ω.1 ω'.2 ω.2 then weight w W ω * weight w W ω' / κ ^ W else 0) *ᵥ ψ ∘ CT.swap) ω = …
  simp [mulVec, dotProduct, Fintype.sum_prod_type, ite_and]
/-- The largest average of `√(f a) ^ n` under `Bound f X0 X`. -/
def mix (X0 X : ℝ) (n : ℕ) : ℝ := (√X0 ^ n + 2 * √((3 * X - X0) / 2) ^ n) / 3
def roll (k : ZMod W) (ω : CT.Two W) : CT.Two W := (fun i => ω.1 (i + k), fun i => ω.2 (i + k))
def halfway : ZMod W := (8 * if 16 ∣ W then W / 16 else 0 : ℕ)
/-- The projector on the vectors that a half turn fixes. It is 1 if the number of blocks is odd. -/
def Evens : Matrix (CT.Two W) (CT.Two W) ℝ := (1 / 2 : ℝ) • (1 + of fun ω ω' => ind (roll W (halfway W) ω = ω'))
/-- `In * J * Inᵀ * R` is the even part of the block transfer matrix. -/
def Factor (τ : Z3) (m4 N Y : ℝ) : Prop := Commute (Evens W) (M w κ W τ) ∧
  ∃ (ι : Type) (_ : Fintype ι) (_ : DecidableEq ι) (R : Matrix ι ι ℝ) (In : Matrix ι (CT.Two W) ℝ),
    Rᵀ = R ∧ R * R = 1 ∧ Inᵀ * R * In = J W * (M w κ W τ * Evens W) ^ 8 ∧ hs2 (In * Inᵀ) ≤ m4 ∧ hs2 (In * J W * Inᵀ) ≤ N ∧ bulk (In * J W * Inᵀ) ≤ Y
/-- Only a lower bound on `N 0 + 2 * N 1` can exclude broken symmetry. `s`, then `t`, bounds Λ(u0)² from below. -/
def Factors (n : ℕ) (L0 L H0 Z0 Z : ℝ) (Y : Z3 → ℝ) : Prop := ∃ N : Z3 → ℝ, ∀ τ, (∃ y, Factor w κ W τ (mix Z0 Z n) (N τ) y ∧ (n % 2 = 0 → y = Y τ)) ∧
  ∀ s t, (√L0 ^ (n - 2) + 2 * √s ^ (n - 2)) * H0 < N 0 + 2 * N 1 →
    √L0 ^ n + 2 * √t ^ n + 3 * √(H0 - s) ^ n < N 0 + 2 * N 1 → N τ ≤ mix L0 L n + 5 / 3 * √(H0 - t) ^ n
/-- With `η = 64 * (value - log κ)`. -/
def SeedBridge (η : ℝ) : Prop := ∀ {L0 L H0 H Z0 Z}, Seed w κ L0 L H0 H Z0 Z →
  ∃ ring S, Model ring S η ∧ Seeds (ring (T 1 1)) L0 L H0 H ∧ ∀ n ≥ 2, ∀ W [NeZero W], 8 * n = W → Factors w κ W n L0 L H0 Z0 Z (fun τ => Loop.evenBulk _ (S (P n) τ)) ∧
    ∀ τ, ∀ lam ≠ 0, ∀ u ≠ 0, (M w κ W τ * Evens W) ^ 8 *ᵥ u = lam • u → (ring (P n) τ).Eig lam
def SchurBridge : Prop := ∀ {lam n}, Schur w lam → 8 * n = W → ∀ τ, ‖M w κ W τ‖ ≤ (lam / κ ^ 8) ^ n
end
end Mir
end

section -- Z.M.Net
keep_only … (374 numbers) 
/-! Sums over cyclic configurations, and networks of tiles. -/
namespace Mir
open Matrix Finset
noncomputable section
variable {p q : Prop} {α β γ δ Ω Ω' : Type} [Fintype α] [Fintype β] [Fintype γ] [Fintype δ] [Fintype Ω] [Fintype Ω']
  {m n : ℕ} [NeZero m] [NeZero n]
lemma ind_eq (p) [Decidable p] : ind p = if p then 1 else 0 := by unfold ind; congr
lemma ind_pos (h : p) : ind p = 1 := if_pos h
@[simp] lemma ind_true : ind True = 1 := if_pos trivial
@[simp] lemma ind_false : ind False = 0 := if_neg id
@[simp] lemma ind_eq_zero : ind p = 0 ↔ ¬p := by by_cases p <;> simp [*]
@[simp] lemma ind_nonneg : 0 ≤ ind p := by by_cases p <;> simp [*]
lemma ind_mono (h : p → q) : ind p ≤ ind q := by by_cases p <;> simp [*]
lemma ind_and : ind (p ∧ q) = ind p * ind q := by by_cases p <;> simp [*]
lemma prod_ind (p : α → Prop) : ∏ i, ind (p i) = ind (∀ i, p i) := by classical simp [ind_eq, Fintype.prod_boole]
@[simp] lemma sum_ind_mul (a) (f : α → ℝ) : ∑ x, ind (a = x) * f x = f a := by classical simp [ind_eq]
@[simp] lemma sum_ind_mul' (a) (f : α → ℝ) : ∑ x, ind (x = a) * f x = f a := by classical simp [ind_eq]
@[simp] lemma sum_mul_ind (a) (f : α → ℝ) : ∑ x, f x * ind (a = x) = f a := by classical simp [ind_eq]
@[simp] lemma sum_mul_ind' (a) (f : α → ℝ) : ∑ x, f x * ind (x = a) = f a := by classical simp [ind_eq]
keep_only … (115 numbers)  in
lemma sum_rel {f : α → ℝ} {g : β → ℝ} (r : α → β → Prop) (g0 : ∀ y, 0 ≤ g y)
    (inj : ∀ x x' y, r x y → r x' y → x = x') (ex : ∀ x, f x ≠ 0 → ∃ y, r x y ∧ f x ≤ g y) : ∑ x, f x ≤ ∑ y, g y := by
  have this (x y) : 0 ≤ ind (r x y) * g y := mul_nonneg ind_nonneg (g0 y)
  refine (sum_le_sum fun x _ => ?_).trans ((sum_comm (t := univ) (f := fun x y => ind (r x y) * g y)).trans_le (sum_le_sum fun y _ => ?_))
  --> x : α;  x✝ : x ∈ univ  ⊢ f x ≤ ∑ y, ind (r x y) * g y
  · by_cases h : f x = 0
    --> h : f x = 0
    · exact h ▸ sum_nonneg fun _ _ => this ..
    --> h : ¬f x = 0
    obtain ⟨y, h, k⟩ := ex x h
    --> y : β;  h : r x y;  k : f x ≤ g y
    exact le_trans (by simpa [h]) (single_le_sum (fun y _ => this x y) (mem_univ y))
  --> y : β;  x✝ : y ∈ univ  ⊢ ∑ x, ind (r x y) * g y ≤ g y
  by_cases! h : ∃ x, r x y
  --> h : ∃ x, r x y
  · obtain ⟨x, h⟩ := h
    --> x : α;  h : r x y
    simp [show ∀ z, r z y ↔ z = x by grind]
  --> h : ∀ (x : α), ¬r x y
  · simp [h, g0]
lemma sum_inj {f : α → ℝ} {g : β → ℝ} (φ : α → β) (g0 : ∀ y, 0 ≤ g y) (inj : φ.Injective)
    (le : ∀ x, f x ≠ 0 → f x ≤ g (φ x)) : ∑ x, f x ≤ ∑ y, g y :=
  sum_rel (φ · = ·) g0 (fun _ _ _ h k => inj (k ▸ h)) fun x h => ⟨_, rfl, le x h⟩
def pm (f : α → β) : Matrix α β ℝ := of fun x y => ind (f x = y)
@[simp] lemma pm_mul (f : α → β) (A : Matrix β γ ℝ) (x z) : (pm f * A) x z = A (f x) z := by simp [mul_apply, pm]
lemma pm_mul_pm (f : α → β) (g : β → γ) : pm f * pm g = pm (g ∘ f) := ext (pm_mul _ _)
lemma pm_id [DecidableEq α] : pm (@id α) = 1 := ext fun _ _ => ind_eq _
lemma Pos.pm (f : α → β) : Pos (pm f) := fun _ _ => ind_nonneg
lemma pm_tr {f : α → α} (h : f.Involutive) : (pm f)ᵀ = pm f := ext fun _ _ => congrArg ind (propext (h.eq_iff.trans eq_comm))
lemma pm_sq [DecidableEq α] {f : α → α} (h : f.Involutive) : pm f * pm f = 1 := by rw [pm_mul_pm, h.comp_self, pm_id]
lemma mul_pm {f : α → α} (h : f.Involutive) (A : Matrix β α ℝ) (x z) : (A * pm f) x z = A x (f z) := by
  simp [mul_apply, pm, h.eq_iff]
lemma hs2_mul_pm {f : α → α} (h : f.Involutive) (A : Matrix β α ℝ) : hs2 (A * pm f) = hs2 A :=
  sum_congr rfl fun _ _ => Fintype.sum_bijective f h.bijective _ _ (by simp [mul_pm h])
section
variable [AddAction Z3 α] [AddAction Z3 β] [AddAction Z3 γ] (a b : Z3)
def sh : Matrix α α ℝ := pm (-a +ᵥ ·)
lemma sh_apply (x y : α) : sh a x y = ind (x = a +ᵥ y) := by rw [← neg_vadd_eq_iff]; /-> ⊢ sh a x y = ind (-a +ᵥ x = y) -/ rfl
@[simp] lemma mul_sh (A : Matrix β α ℝ) (x z) : (A * sh (α := α) a) x z = A x (a +ᵥ z) := by simp [mul_apply, sh_apply]
lemma sh_add : (sh a * sh b : Matrix α α ℝ) = sh (a + b) := by ext; /-> i✝ j✝ : α  ⊢ (sh a * sh b) i✝ j✝ = sh (a + b) i✝ j✝ -/ simp [sh_apply, add_vadd]
lemma sh_tr : (sh a : Matrix α α ℝ)ᵀ = sh (-a) := by ext; /-> i✝ j✝ : α  ⊢ (sh a)ᵀ i✝ j✝ = sh (-a) i✝ j✝ -/ rw [transpose_apply, sh_apply, sh_apply, eq_neg_vadd_iff, eq_comm (a := a +ᵥ _)]
@[simp] lemma sh_zero [DecidableEq α] : (sh 0 : Matrix α α ℝ) = 1 := by simpa [sh] using! pm_id
lemma sh_pow [DecidableEq α] (k : ℕ) : (sh 1 : Matrix α α ℝ) ^ k = sh k := by
  induction k <;> simp [pow_succ, *, sh_add]
lemma sum_vadd (f : α → ℝ) : ∑ x, f (a +ᵥ x) = ∑ x, f x := Equiv.sum_comp (AddAction.toPerm a) f
lemma Inv.comm {A : Matrix α β ℝ} (h : Inv A) : sh (α := α) a * A = A * sh (α := β) a := by
  ext; /-> i✝ : α;  j✝ : β  ⊢ (sh a * A) i✝ j✝ = (A * sh a) i✝ j✝ -/ rw [mul_sh, sh, pm_mul, ← h a, vadd_neg_vadd]
lemma Inv.mul {A : Matrix α β ℝ} {B : Matrix β γ ℝ} (h : Inv A) (k : Inv B) : Inv (A * B) := fun a _ _ => by
  --> ⊢ (A * B) (a +ᵥ x✝¹) (a +ᵥ x✝) = (A * B) x✝¹ x✝
  rw [mul_apply, ← sum_vadd a]; /-> ⊢ ∑ x, A (a +ᵥ x✝¹) (a +ᵥ x) * B (a +ᵥ x) (a +ᵥ x✝) = (A * B) x✝¹ x✝ -/ simp only [h a, k a, mul_apply]
lemma Inv.pow [DecidableEq α] {A : Matrix α α ℝ} (h : Inv A) : ∀ k : ℕ, Inv (A ^ k)
  | 0 => by simp [Inv, one_apply]
  | k + 1 => pow_succ A k ▸ (h.pow k).mul h
lemma Inv.pm {f : α → β} (h : ∀ (a : Z3) x, f (a +ᵥ x) = a +ᵥ f x) : Inv (pm f) := by simp [Inv, Mir.pm, h]
lemma Inv.diagonal [DecidableEq α] {f : α → ℝ} (h : ∀ (a : Z3) x, f (a +ᵥ x) = f x) : Inv (diagonal f) := by
  simp [Inv, diagonal_apply, h]
end
def span (f : Ω → ℝ) (s : Ω → α) (t : Ω → β) : Matrix α β ℝ := of fun x y => ∑ h, ind (s h = x ∧ t h = y) * f h
keep_only … (29 numbers)  in
lemma span_eq (f : Ω → ℝ) (s : Ω → α) (t : Ω → β) : span f s t = (pm s)ᵀ * of fun h y => f h * pm t h y := by
  ext; /-> i✝ : α;  j✝ : β  ⊢ span f s t i✝ j✝ = ((pm s)ᵀ * of fun h y => f h * pm t h y) i✝ j✝ -/ simp [span, mul_apply, pm, ind_and, mul_assoc, mul_comm (f _)]
lemma Pos.span {f : Ω → ℝ} (h : ∀ x, 0 ≤ f x) {s : Ω → α} {t : Ω → β} : Pos (span f s t) :=
  fun _ _ => sum_nonneg fun _ _ => mul_nonneg ind_nonneg (h _)
keep_only … (28 numbers)  in
lemma sum_span (f : Ω → ℝ) (s : Ω → α) (t : Ω → β) (φ : α → β → ℝ) :
    ∑ x, ∑ y, span f s t x y * φ x y = ∑ h, f h * φ (s h) (t h) := by
  simp only [span, of_apply, Finset.sum_mul]
  --> ⊢ ∑ x, ∑ y, ∑ i, ind (s i = x ∧ t i = y) * f i * φ x y = ∑ h, f h * φ (s h) (t h)
  rw [sum_comm_cycle]
  --> ⊢ ∑ z, ∑ x, ∑ y, ind (s z = x ∧ t z = y) * f z * φ x y = ∑ h, f h * φ (s h) (t h)
  simp [ind_and, mul_assoc, ← Finset.mul_sum]
lemma span_equiv {f g} {s : Ω → α} {t : Ω → β} {s' : Ω' → γ} {t' : Ω' → δ} {x y x' y'} {e : Ω → Ω'} (he : e.Bijective)
    (hf : ∀ h, g (e h) = f h) (hs : ∀ h, s' (e h) = x' ∧ t' (e h) = y' ↔ s h = x ∧ t h = y) : span g s' t' x' y' = span f s t x y :=
  (Fintype.sum_bijective e he _ _ fun h => by rw [hf, hs]).symm
def cyc (A : ZMod n → Matrix α α ℝ) : ℝ := ∑ p : ZMod n → α, ∏ i, A i (p i) (p (i + 1))
lemma prod_next (f : ZMod n → ℝ) : ∏ i, f (i + 1) = ∏ i, f i := Equiv.prod_comp (.addRight 1) f
lemma cyc_mul (A : ZMod n → Matrix α β ℝ) (B : ZMod n → Matrix β α ℝ) : (cyc fun i => A i * B i) =
    ∑ p : ZMod n → α, ∑ q : ZMod n → β, ∏ i, A i (p i) (q i) * B i (q i) (p (i + 1)) :=
  sum_congr rfl fun _ _ => Fintype.prod_sum _
lemma cyc_comm (A : ZMod n → Matrix α β ℝ) (B : ZMod n → Matrix β α ℝ) :
    (cyc fun i => A i * B i) = cyc fun i => B i * A (i + 1) := by
  rw [cyc_mul, cyc_mul, sum_comm]
  --> ⊢ ∑ y, ∑ x, ∏ i, A i (x i) (y i) * B i (y i) (x (i + 1)) = ∑ p, ∑ q, ∏ i, B i (p i) (q i) * A (i + 1) (q i) (p (i + 1))
  refine sum_congr rfl fun q _ => Fintype.sum_equiv ((Equiv.subRight 1).arrowCongr (.refl _)) _ _ fun p => ?_
  --> q : ZMod n → β;  x✝ : q ∈ univ;  p : ZMod n → α
  --> ⊢ ∏ i, A i (p i) (q i) * B i (q i) (p (i + 1)) = ∏ i, B i (q i) (((Equiv.subRight 1).arrowCongr (Equiv.refl α)) p i) * A (i + 1) (((Equiv.subRight 1).arrowCongr (Equiv.refl α)) p i) (q (i + 1))
  rw [prod_mul_distrib, ← prod_next, mul_comm, ← prod_mul_distrib]; /-> ⊢ ∏ x, B x (q x) (p (x + 1)) * A (x + 1) (p (x + 1)) (q (x + 1)) = … -/ rfl
keep_only … (52 numbers)  in
lemma cyc_span (f : ZMod n → Ω → ℝ) (s : Ω → α) (t : Ω → β) (σ : ZMod n → Matrix β α ℝ) :
    (cyc fun i => span (f i) s t * σ i) = ∑ h : ZMod n → Ω, ∏ i, f i (h i) * σ i (t (h i)) (s (h (i + 1))) := by
  simp only [span_eq, Matrix.mul_assoc]
  --> ⊢ (cyc fun i => (pm s)ᵀ * ((of fun h y => f i h * pm t h y) * σ i)) = …
  rw [cyc_comm]
  --> ⊢ (cyc fun i => (of fun h y => f i h * pm t h y) * σ i * (pm s)ᵀ) = …
  simp [cyc, mul_apply, pm, mul_assoc, ← Finset.mul_sum]
lemma cyc_gauge (A : ZMod n → Matrix α α ℝ) (d : ZMod n → α → ℝ) (h : ∀ i x, d i x ≠ 0) :
    (cyc fun i => of fun x y => d i x / d (i + 1) y * A i x y) = cyc A := sum_congr rfl fun p _ => by
  --> ⊢ ∏ i, (fun i => of fun x y => d i x / d (i + 1) y * A i x y) i (p i) (p (i + 1)) = ∏ i, A i (p i) (p (i + 1))
  simp [prod_mul_distrib, prod_next fun i => d i (p i), prod_eq_zero_iff, h]
def tpow (A : Matrix α β ℝ) : Matrix (ZMod n → α) (ZMod n → β) ℝ := of fun x y => ∏ j, A (x j) (y j)
keep_only … (38 numbers)  in
lemma tpow_mul (A : Matrix α β ℝ) (B : Matrix β γ ℝ) : tpow (A * B) = tpow (n := n) A * tpow (n := n) B := by
  ext; /-> i✝ : ZMod n → α;  j✝ : ZMod n → γ  ⊢ tpow (A * B) i✝ j✝ = (tpow A * tpow B) i✝ j✝ -/ simp [tpow, mul_apply, Fintype.prod_sum, prod_mul_distrib]
lemma tpow_pm (f : α → β) : tpow (n := n) (pm f) = pm (f ∘ ·) := by ext; /-> i✝ : ZMod n → α;  j✝ : ZMod n → β  ⊢ tpow (pm f) i✝ j✝ = pm (fun x => f ∘ x) i✝ j✝ -/ simp [tpow, pm, prod_ind, funext_iff]
lemma hs2_tpow (A : Matrix α β ℝ) : hs2 (tpow (n := n) A) = hs2 A ^ n := by
  trans ∏ _ : ZMod n, hs2 A
  --> ⊢ hs2 (tpow A) = ∏ x, hs2 A
  · simp only [hs2, Fintype.prod_sum, prod_pow]; /-> ⊢ ∑ i, ∑ j, tpow A i j ^ 2 = ∑ x, ∑ x_1, (∏ x_2, A (x x_2) (x_1 x_2)) ^ 2 -/ rfl
  --> ⊢ ∏ x, hs2 A = hs2 A ^ n
  · simp
/-- A ring of tiles with weight `f` and sides `s t l r`, joined by the bonds `σ`. -/
def row (f : Ω → ℝ) (s t : Ω → α) (l r : Ω → β) (σ : ZMod n → Matrix β β ℝ) : Matrix (ZMod n → α) (ZMod n → α) ℝ :=
  span (fun h : ZMod n → Ω => ∏ j, f (h j) * σ j (r (h j)) (l (h (j + 1)))) (s ∘ ·) (t ∘ ·)
lemma cyc_row (f : Ω → ℝ) (s t : Ω → α) (l r : Ω → β) (σ : ZMod n → _) (τ : ZMod m → Matrix α α ℝ) :
    (cyc fun i => row f s t l r σ * tpow (n := n) (τ i)) = ∑ h : ZMod m → ZMod n → Ω,
      ∏ i, ∏ j, f (h i j) * σ j (r (h i j)) (l (h i (j + 1))) * τ i (t (h i j)) (s (h (i + 1) j)) := by
  simp only [row, cyc_span, tpow, of_apply, ← prod_mul_distrib]; /-> ⊢ ∑ x, ∏ i, ∏ x_1, f (x i x_1) * σ x_1 (r (x i x_1)) (l (x i (x_1 + 1))) * τ i ((t ∘ x i) x_1) ((s ∘ x (i + 1)) x_1) = … -/ rfl
lemma row_dual (f : Ω → ℝ) (s t : Ω → α) (l r : Ω → β) (σ : ZMod n → _) (τ : ZMod m → Matrix α α ℝ) :
    (cyc fun i => row f s t l r σ * tpow (n := n) (τ i)) = cyc fun j => row f l r s t τ * tpow (n := m) (σ j) := by
  rw [cyc_row, cyc_row]
  --> ⊢ ∑ h, ∏ i, ∏ j, f (h i j) * σ j (r (h i j)) (l (h i (j + 1))) * τ i (t (h i j)) (s (h (i + 1) j)) = ∑ h, ∏ i, ∏ j, f (h i j) * τ j (t (h i j)) (s (h i (j + 1))) * σ i (r (h i j)) (l (h (i + 1) j))
  exact Fintype.sum_equiv (.piComm _) _ _ fun h => prod_comm.trans (prod_congr rfl fun _ _ => prod_congr rfl fun _ _ => mul_right_comm ..)
variable [DecidableEq α]
keep_only … (132 numbers)  in
lemma trace_range (k : ℕ) (A : ℕ → Matrix α α ℝ) (B : Matrix α α ℝ) : trace (((List.range k).map A).prod * B) =
    ∑ p : Fin (k + 1) → α, (∏ i : Fin k, A i (p i.castSucc) (p i.succ)) * B (p (.last k)) (p 0) := by
  induction k generalizing A B with
  --> ⊢ ((List.map A (List.range 0)).prod * B).trace = ∑ p, … * B (p (Fin.last 0)) (p 0)
  | zero => exact (Fintype.sum_equiv (.funUnique (Fin 1) α) _ _ (by simp)).symm
  | succ n ih =>
    --> n : ℕ
    --> ih : ∀ (A : ℕ → Matrix α α ℝ) (B : Matrix α α ℝ), ((List.map A (List.range n)).prod * B).trace = ∑ p, (∏ i, A (↑i) (p i.castSucc) (p i.succ)) * B (p (Fin.last n)) (p 0)
    --> ⊢ ((List.map A (List.range (n + 1))).prod * B).trace = ∑ p, … * B (p (Fin.last (n + 1))) (p 0)
    rw [List.prod_range_succ', mul_assoc, trace_mul_comm, mul_assoc, ih, ← (Fin.consEquiv fun _ : Fin (n + 2) => α).sum_comp,
      Fintype.sum_prod_type_right]
    --> ⊢ ∑ p, (∏ i, A (↑i).succ (p i.castSucc) (p i.succ)) * (B * A 0) (p (Fin.last n)) (p 0) = ∑ y, ∑ x, (∏ i, A (↑i) ((Fin.consEquiv fun x => α) (x, y) i.castSucc) ((Fin.consEquiv fun x => α) (x, y) i.succ)) * B ((Fin.consEquiv fun x => α) (x, y) (Fin.last (n + 1))) ((Fin.consEquiv fun x => α) (x, y) 0)
    simp only [mul_apply, Finset.mul_sum, Fin.prod_univ_succ]
    congr! 2; simp; /-> x✝¹ : Fin (n + 1) → α;  a✝¹ : x✝¹ ∈ univ;  x✝ : α;  a✝ : x✝ ∈ univ  ⊢ (∏ x, A (↑x + 1) (x✝¹ x.castSucc) (x✝¹ x.succ)) * (B (x✝¹ (Fin.last n)) x✝ * A 0 x✝ (x✝¹ 0)) = (A 0 x✝ (x✝¹ 0) * ∏ x, A (↑x + 1) (x✝¹ x.castSucc) (x✝¹ x.succ)) * B (x✝¹ (Fin.last n)) x✝ -/ ring
keep_only … (85 numbers)  in
lemma cyc_eq (A : ZMod n → Matrix α α ℝ) : cyc A = trace ((List.range n).map fun i : ℕ => A i).prod := by
  obtain ⟨n, rfl⟩ := Nat.exists_eq_add_one.2 (NeZero.pos n)
  --> A : ZMod (n + 1) → Matrix α α ℝ  ⊢ cyc A = (List.map (fun i => A ↑i) (List.range (n + 1))).prod.trace
  obtain ⟨B, rfl⟩ : ∃ B : ℕ → _, A = fun i => B i.val := ⟨(A ·), by simp⟩
  --> B : ℕ → Matrix α α ℝ
  --> ⊢ (cyc fun i => B i.val) = (List.map (fun i => (fun i => B i.val) ↑i) (List.range (n + 1))).prod.trace
  rw [List.map_congr_left (g := B) fun i h => congrArg B (ZMod.val_natCast_of_lt (List.mem_range.1 h))]
  --> ⊢ (cyc fun i => B i.val) = (List.map B (List.range (n + 1))).prod.trace
  change ∑ p : Fin (n + 1) → α, ∏ i : Fin (n + 1), B i (p i) (p (i + 1)) = _
  --> ⊢ ∑ p, ∏ i, B (↑i) (p i) (p (i + 1)) = (List.map B (List.range (n + 1))).prod.trace
  simp [List.prod_range_succ, trace_range, Fin.prod_univ_castSucc]
lemma cyc_last (A : ℕ → Matrix α α ℝ) (X : Matrix α α ℝ) :
    (cyc fun i : ZMod n => A i.val * if i.val + 1 = n then X else 1) = trace (((List.range n).map A).prod * X) := by
  obtain ⟨n, rfl⟩ := Nat.exists_eq_add_one.2 (NeZero.pos n)
  --> ⊢ (cyc fun i => A i.val * if i.val + 1 = n + 1 then X else 1) = ((List.map A (List.range (n + 1))).prod * X).trace
  rw [cyc_eq, List.prod_range_succ, List.map_congr_left (g := A) fun i h => ?_]
  --> ⊢ ((List.map A (List.range n)).prod * (A (↑n).val * if (↑n).val + 1 = n + 1 then X else 1)).trace = …
  · simp only [ZMod.val_natCast_of_lt n.lt_add_one, List.prod_range_succ, mul_assoc, if_true]
  --> i : ℕ;  h : i ∈ List.range n  ⊢ (A (↑i).val * if (↑i).val + 1 = n + 1 then X else 1) = A i
  rw [List.mem_range] at h
  --> h : i < n
  rw [ZMod.val_natCast_of_lt (by omega), if_neg (by omega), mul_one]
keep_only … (100 numbers)  in
lemma cyc_le (A : ZMod n → Matrix α α ℝ) (h : 2 ≤ n) : cyc A ≤ ∏ i, √(hs2 (A i)) := by
  have this (k) : √(hs2 ((List.range (k + 1)).map fun i : ℕ => A i).prod) ≤ ∏ i ∈ range (k + 1), √(hs2 (A i)) := by
    induction k with
    --> ⊢ √(hs2 (List.map (fun i => A ↑i) (List.range (0 + 1))).prod) ≤ ∏ i ∈ range (0 + 1), √(hs2 (A ↑i))
    | zero => simp
    --> ih : √(hs2 (List.map (fun i => A ↑i) (List.range (k + 1))).prod) ≤ ∏ i ∈ range (k + 1), √(hs2 (A ↑i))
    --> ⊢ √(hs2 (List.map (fun i => A ↑i) (List.range (k + 1 + 1))).prod) ≤ ∏ i ∈ range (k + 1 + 1), √(hs2 (A ↑i))
    | succ k ih => grw [List.prod_range_succ, hs2_mul, Real.sqrt_mul (hs2_nonneg _), ih, ← prod_range_succ]
  obtain ⟨n, rfl⟩ := Nat.exists_eq_add_of_le' h
  --> A : ZMod (n + 2) → Matrix α α ℝ;  h : 2 ≤ n + 2
  grw [cyc_eq, prod_zmod, List.prod_range_succ, trace_mul_le, this, ← prod_range_succ]
end
end Mir
end

section -- Z.M.Rows
keep_only … (491 numbers) 
/-! Twisted periodic rows. `M` is the quotient by ℤ/3 of their transfer matrix. -/
namespace Mir
open Matrix Finset
open scoped Matrix.Norms.L2Operator
noncomputable section
@[simp] lemma nine_vadd (t : Z3) (a b c : Trio) : Nine (t +ᵥ a) (t +ᵥ b) (t +ᵥ c) ↔ Nine a b c := by
  simp only [Nine, Tri, Prod.vadd_fst, Prod.vadd_snd, vadd_left_cancel_iff]
lemma Tri.symm {a b c} (h : Tri a b c) : Tri c b a := fun k => h ⟨k.2.symm, k.1.symm⟩
lemma Nine.symm {a b c} : Nine a b c → Nine c b a
  | ⟨a, b, c, d, e, f, g, h⟩ => ⟨c, b, a, d.symm, e.symm, f.symm, h.symm, g.symm⟩
variable {W s n : ℕ} [NeZero W] [NeZero n] {τ : Z3} {a b c : Per W τ} (w : Trio → Trio → ℝ)
instance : AddAction Z3 (Per W τ) where
  vadd t r := ⟨(t + r.f ·), fun _ => by rw [r.per, add_left_comm]⟩
  zero_vadd _ := Per.ext (funext fun _ => zero_add _)
  add_vadd _ _ _ := Per.ext (funext fun _ => add_assoc ..)
@[simp] lemma Per.vadd_f (t : Z3) (x) : (t +ᵥ a).f x = t + a.f x := rfl
@[simp] lemma Per.tr_vadd (t : Z3) (x) : tr (t +ᵥ a).f x = t +ᵥ tr a.f x := rfl
lemma Per.add_mul (x k : ℤ) : a.f (x + W * k) = k * τ + a.f x := by
  simpa [mul_comm, add_comm] using AddConstMapClass.map_add_zsmul (AddConstMap.mk a.f fun x => (a.per x).trans (add_comm ..)) x k
def tw (τ : Z3) (j : ZMod n) : Z3 := if j.val + 1 = n then τ else 0
def Per.win (a : Per W τ) (s : ℕ) (j : ZMod n) (x : ℤ) : Z3 := a.f (s * j.val + x)
lemma val_next (j : ZMod n) : (j + 1).val = if j.val + 1 = n then 0 else j.val + 1 := by
  rw [show j + 1 = (j.val + 1 : ℕ) by simp, ZMod.val_natCast]
  --> ⊢ (j.val + 1) % n = if j.val + 1 = n then 0 else j.val + 1
  split_ifs with h
  --> h : j.val + 1 = n  ⊢ (j.val + 1) % n = 0
  · rw [h, Nat.mod_self]
  --> h : ¬j.val + 1 = n  ⊢ (j.val + 1) % n = j.val + 1
  · exact Nat.mod_eq_of_lt (lt_of_le_of_ne j.val_lt h)
def Fit (a b c : Per W τ) : Prop := ∀ x, Nine (tr a.f x) (tr b.f x) (tr c.f x)
lemma fit_comm : Fit a b c ↔ Fit c b a := forall_congr' fun _ => ⟨.symm, .symm⟩
@[simp] lemma fit_vadd (t : Z3) : Fit (t +ᵥ a) (t +ᵥ b) (t +ᵥ c) ↔ Fit a b c := by simp [Fit]
lemma tr_win (j : ZMod n) (x) : tr (a.win s j) x = tr a.f (s * j.val + x) := by simp only [tr, Per.win, add_assoc]
lemma Fit.win (h : Fit a b c) (s) (j : ZMod n) (x) : Nine (tr (a.win s j) x) (tr (b.win s j) x) (tr (c.win s j) x) := by
  simp only [tr_win, h _]
section
variable (hW : s * n = W)
include hW
keep_only … (113 numbers)  in
lemma win_next (j : ZMod n) (x) : a.win s j (x + s) = tw τ j + a.win s (j + 1) x := by
  simp only [Per.win, val_next, tw]
  --> ⊢ a.f (↑s * ↑j.val + (x + ↑s)) = (if j.val + 1 = n then τ else 0) + a.f (↑s * ↑(if j.val + 1 = n then 0 else j.val + 1) + x)
  split_ifs with h
  --> h : j.val + 1 = n  ⊢ a.f (↑s * ↑j.val + (x + ↑s)) = τ + a.f (↑s * ↑0 + x)
  · rw [← a.per]; congr 1; zify at h hW ⊢; /-> h : ↑j.val + 1 = ↑n;  hW : ↑s * ↑n = ↑W  ⊢ ↑s * ↑j.val + (x + ↑s) = ↑s * 0 + x + ↑W -/ linear_combination hW + s * h
  --> h : ¬j.val + 1 = n  ⊢ a.f (↑s * ↑j.val + (x + ↑s)) = 0 + a.f (↑s * ↑(j.val + 1) + x)
  · rw [zero_add]; congr 1; push_cast; /-> ⊢ ↑s * ↑j.val + (x + ↑s) = ↑s * (↑j.val + 1) + x -/ ring
keep_only … (76 numbers)  in
lemma win_reduce (x : ℤ) : ∃ (j : ZMod n) (y : ℤ), 0 ≤ y ∧ y < s ∧ ∃ t, ∀ (a : Per W τ) z, a.f (x + z) = t + a.win s j (y + z) := by
  have := left_ne_zero_of_mul (hW ▸ NeZero.ne W)
  --> this : s ≠ 0
  refine ⟨(x / s : ℤ), x % s, Int.emod_nonneg _ (by omega), Int.emod_lt_of_pos _ (by omega), (x / s / n : ℤ) * τ, fun a z => ?_⟩
  --> a : Per W τ;  z : ℤ  ⊢ a.f (x + z) = ↑(x / ↑s / ↑n) * τ + a.win s (↑(x / ↑s)) (x % ↑s + z)
  rw [Per.win, ← a.add_mul, ZMod.val_intCast, Int.emod_def, Int.emod_def]
  --> ⊢ a.f (x + z) = a.f (↑s * (x / ↑s - ↑n * (x / ↑s / ↑n)) + (x - ↑s * (x / ↑s) + z) + ↑W * (x / ↑s / ↑n))
  congr 1; simp [← hW]; /-> ⊢ x + z = ↑s * (x / ↑s - ↑n * (x / ↑s / ↑n)) + (x - ↑s * (x / ↑s) + z) + ↑s * ↑n * (x / ↑s / ↑n) -/ ring
lemma win_ext (h : ∀ (j : ZMod n) (x : ℤ), 0 ≤ x → x < s → a.win s j x = b.win s j x) : a = b := by
  ext x
  --> x : ℤ  ⊢ a.f x = b.f x
  obtain ⟨j, y, y0, y1, t, k⟩ := win_reduce (τ := τ) hW x
  --> j : ZMod n;  y : ℤ;  y0 : 0 ≤ y;  y1 : y < ↑s;  t : Z3
  --> k : ∀ (a : Per W τ) (z : ℤ), a.f (x + z) = t + a.win s j (y + z)
  rw [← add_zero x, k, k, add_zero, h j y y0 y1]
lemma fit_of_win (h : ∀ (j : ZMod n) (x : ℤ), 0 ≤ x → x < s → Nine (tr (a.win s j) x) (tr (b.win s j) x) (tr (c.win s j) x)) :
    Fit a b c := fun x => by
  --> ⊢ Nine (tr a.f x) (tr b.f x) (tr c.f x)
  obtain ⟨j, y, y0, y1, t, k⟩ := win_reduce (τ := τ) hW x
  --> j : ZMod n;  y : ℤ;  y0 : 0 ≤ y;  y1 : y < ↑s;  t : Z3
  --> k : ∀ (a : Per W τ) (z : ℤ), a.f (x + z) = t + a.win s j (y + z)
  have this (a : Per W τ) : tr a.f x = t +ᵥ tr (a.win s j) y := by simpa [tr, k] using k a 0
  simp only [this, nine_vadd, h j y y0 y1]
keep_only … (137 numbers)  in
lemma exists_win (h : ZMod n → ℤ → Z3) : ∃ a : Per W τ, ∀ j (x : ℤ), 0 ≤ x → x < s → a.win s j x = h j x := by
  have : (s : ℤ) ≠ 0 := mod_cast left_ne_zero_of_mul (hW ▸ NeZero.ne W)
  refine ⟨⟨fun x => (x / s / n : ℤ) * τ + h (x / s : ℤ) (x % s), fun x => ?_⟩, fun j x x0 x1 => ?_⟩
  --> x : ℤ
  --> ⊢ ↑((x + ↑W) / ↑s / ↑n) * τ + h (↑((x + ↑W) / ↑s)) ((x + ↑W) % ↑s) = τ + (↑(x / ↑s / ↑n) * τ + h (↑(x / ↑s)) (x % ↑s))
  · simp [← hW, Int.add_mul_ediv_left _ _ this, Int.add_ediv_of_dvd_right, NeZero.ne n]; /-> ⊢ (↑(x / ↑s / ↑n) + 1) * τ + h (↑(x / ↑s)) (x % ↑s) = τ + (↑(x / ↑s / ↑n) * τ + h (↑(x / ↑s)) (x % ↑s)) -/ ring
  --> j : ZMod n;  x : ℤ;  x0 : 0 ≤ x;  x1 : x < ↑s
  --> ⊢ { f := fun x => ↑(x / ↑s / ↑n) * τ + h (↑(x / ↑s)) (x % ↑s), per := ⋯ }.win s j x = h j x
  simp only [Per.win, Int.mul_add_ediv_left _ _ this, Int.ediv_eq_zero_of_lt x0 x1, add_zero,
    Int.ediv_eq_zero_of_lt (Int.natCast_nonneg _) (Nat.cast_lt.2 j.val_lt)]
  --> ⊢ ↑0 * τ + h (↑↑j.val) ((↑s * ↑j.val + x) % ↑s) = h j x
  simp [Int.emod_eq_of_lt x0 x1]
keep_only … (64 numbers)  in
lemma met_eq (p : Per W τ × Per W τ) : met w p = ∏ j : ZMod n, ∏ x ∈ range s, w (tr (p.1.win s j) x) (tr (p.2.win s j) x) := by
  have this (f : ℤ → ℝ) (n) : ∏ x ∈ range (s * n), f x = ∏ j ∈ range n, ∏ x ∈ range s, f (s * j + x) := by
    induction n <;> simp [mul_add, prod_range_add, *]
  simp only [met, tr_win, prod_zmod]
  --> ⊢ ∏ x ∈ range W, w (tr p.1.f ↑x) (tr p.2.f ↑x) = ∏ i ∈ range n, ∏ x ∈ range s, w (tr p.1.f (↑s * ↑(↑i).val + ↑x)) (tr p.2.f (↑s * ↑(↑i).val + ↑x))
  subst hW
  --> p : Per (s * n) τ × Per (s * n) τ  ⊢ ∏ x ∈ range (s * n), w (tr p.1.f ↑x) (tr p.2.f ↑x) = …
  exact (this (fun x => w (tr p.1.f x) (tr p.2.f x)) n).trans (prod_congr rfl fun j h => by rw [ZMod.val_natCast_of_lt (mem_range.1 h)])
end
instance : Fintype (Per W τ) := @Fintype.ofFinite _ <| .of_injective (fun a (j : ZMod W) => a.win 1 j 0) fun _ _ h =>
  win_ext (one_mul W) fun j x _ _ => (by omega : 0 = x) ▸ congrFun h j
def dif (a b : Per W τ) (k : ℤ) : CT.Row W := fun j => b.win 1 j k - a.win 1 j 0
keep_only … (106 numbers)  in
lemma dif_cast (k x : ℤ) : dif a b k x = b.f (x + k) - a.f x := by
  have this (k) : (1 : ℕ) * (x % W) + k = x + k + W * -(x / W) := by rw [Int.emod_def]; /-> ⊢ ↑1 * (x - ↑W * (x / ↑W)) + k = x + k + ↑W * -(x / ↑W) -/ ring
  simp only [dif, Per.win, ZMod.val_intCast, this, Per.add_mul]; /-> ⊢ ↑(-(x / ↑W)) * τ + b.f (x + k) - (↑(-(x / ↑W)) * τ + a.f (x + 0)) = b.f (x + k) - a.f x -/ simp
def quo (p : Two W τ) : CT.Two W := (dif p.1 p.1 1, dif p.1 p.2 0)
lemma sum_dif : ∑ i, dif a a 1 i = τ := by
  simp only [sum_zmod, ← Int.cast_natCast (R := ZMod W), dif_cast]
  --> ⊢ ∑ x ∈ range W, (a.f (↑x + 1) - a.f ↑x) = τ
  exact (sum_range_sub (a.f ·) W).trans (sub_eq_of_eq_add (by simpa using a.per 0))
lemma dif_bij (a : Per W τ) : (dif a · 0).Bijective :=
  ⟨fun b c h => by ext x; /-> x : ℤ  ⊢ b.f x = c.f x -/ simpa [dif_cast] using congrFun h x,
    fun v => ⟨⟨fun x => a.f x + v x, by simp [a.per, add_assoc]⟩, by ext; /-> x✝ : ZMod W  ⊢ (fun x => dif a x 0) { f := fun x => a.f x + v ↑x, per := ⋯ } x✝ = v x✝ -/ simp [dif, Per.win]⟩⟩
keep_only … (74 numbers)  in
lemma quo_surj {ω : CT.Two W} (h : ∑ i, ω.1 i = τ) : ∃ p : Two W τ, quo p = ω := by
  obtain ⟨a, ha⟩ := exists_win (τ := τ) (one_mul W) fun j _ => ∑ i ∈ range j.val, ω.1 i
  --> a : Per W τ;  ha : ∀ (j : ZMod W) (x : ℤ), 0 ≤ x → x < ↑1 → a.win 1 j x = ∑ i ∈ range j.val, ω.1 ↑i
  obtain ⟨b, hb⟩ := (dif_bij a).2 ω.2
  --> b : Per W τ;  hb : (fun x => dif a x 0) b = ω.2
  refine ⟨(a, b), Prod.ext (funext fun j => sub_eq_of_eq_add' ((win_next (one_mul W) j 0).trans ?_)) hb⟩
  --> j : ZMod W  ⊢ tw τ j + (a, b).1.win 1 (j + 1) 0 = (a, b).1.win 1 j 0 + ω.1 j
  simp only [ha _ 0 le_rfl one_pos, tw, val_next]
  --> ⊢ (if j.val + 1 = W then τ else 0) + ∑ x ∈ range (if j.val + 1 = W then 0 else j.val + 1), ω.1 ↑x = ∑ x ∈ range j.val, ω.1 ↑x + ω.1 j
  refine .trans (b := ∑ i ∈ range (j.val + 1), ω.1 i) ?_ (by simp [sum_range_succ])
  --> ⊢ … = ∑ i ∈ range (j.val + 1), ω.1 ↑i
  split_ifs with k <;> simp [k, ← sum_zmod, h]
@[simp] lemma quo_vadd (t : Z3) (p : Two W τ) : quo (t +ᵥ p) = quo p := by ext <;> simp [quo, dif, Per.win]
keep_only … (90 numbers)  in
lemma ind_quo (p q : Two W τ) : ind (quo p = quo q) = ∑ t : Z3, ind (p = t +ᵥ q) := by
  rw [Fintype.sum_eq_single (p.1.f 0 - q.1.f 0) fun t h => ind_eq_zero.2 fun k => h (by simp [k])]
  --> ⊢ ind (quo p = quo q) = ind (p = (p.1.f 0 - q.1.f 0) +ᵥ q)
  refine congrArg ind (propext ⟨fun h => ?_, fun h => by rw [h, quo_vadd]⟩)
  --> h : quo p = quo q  ⊢ p = (p.1.f 0 - q.1.f 0) +ᵥ q
  simp only [quo, Prod.ext_iff, funext_iff, (ZMod.intCast_surjective (n := W)).forall, dif_cast, add_zero] at h
  --> h : (∀ (x : ℤ), p.1.f (x + 1) - p.1.f x = q.1.f (x + 1) - q.1.f x) ∧ ∀ (x : ℤ), p.2.f x - p.1.f x = q.2.f x - q.1.f x
  have this (x : ℤ) := Function.Periodic.int_mul_eq (f := p.1.f - q.1.f) (c := 1) (fun x => by simp; linear_combination h.1 x) x
  --> this : ∀ (x : ℤ), (p.1.f - q.1.f) (↑x * 1) = (p.1.f - q.1.f) 0
  simp at this
  --> this : ∀ (x : ℤ), p.1.f x - q.1.f x = p.1.f 0 - q.1.f 0
  ext x <;> simp
  --> x : ℤ  ⊢ p.1.f x = p.1.f 0 - q.1.f 0 + q.1.f x
  · linear_combination this x
  --> x : ℤ  ⊢ p.2.f x = p.1.f 0 - q.1.f 0 + q.2.f x
  · linear_combination this x + h.2 x
lemma cast_next (x : ℤ) : (x + 1 : ZMod W) = (x + 1 : ℤ) := by simp
lemma quo_swap (p : Two W τ) : CT.swap (quo p) = quo p.swap := by
  simp only [CT.swap, quo, Prod.ext_iff, funext_iff, (ZMod.intCast_surjective (n := W)).forall, cast_next, Pi.neg_apply, dif_cast]
  --> ⊢ (∀ (x : ℤ), p.1.f (x + 1) - p.1.f x + (p.2.f (x + 1 + 0) - p.1.f (x + 1)) - (p.2.f (x + 0) - p.1.f x) = (Prod.swap p).1.f (x + 1) - (Prod.swap p).1.f x) ∧ ∀ (x : ℤ), -(p.2.f (x + 0) - p.1.f x) = (Prod.swap p).2.f (x + 0) - (Prod.swap p).1.f x
  simp
keep_only … (70 numbers)  in
lemma fits_iff : CT.Fits (dif b b 1) (dif b a 0) (dif b c 0) ↔ Fit a b c := by
  have this (a) : CT.swap (dif b b 1, dif b a 0) = _ := quo_swap (b, a)
  --> this : ∀ (a : Per W τ), CT.swap (dif b b 1, dif b a 0) = quo (b, a).swap
  simp only [CT.Fits, CT.Valid, this, quo, ← forall_and, (ZMod.intCast_surjective (n := W)).forall, cast_next, dif_cast]
  simp only [Fit, Nine, tr, add_zero, sub_add_sub_cancel', sub_eq_zero, sub_left_inj, add_assoc, Int.reduceAdd]
  refine ⟨fun h x => ?_, fun h x => ?_⟩
  --> x : ℤ
  --> ⊢ Tri (a.f x) (a.f (x + 1)) (a.f (x + 2)) ∧ Tri (b.f x) (b.f (x + 1)) (b.f (x + 2)) ∧ Tri (c.f x) (c.f (x + 1)) (c.f (x + 2)) ∧ Tri (a.f x) (b.f x) (c.f x) ∧ Tri (a.f (x + 1)) (b.f (x + 1)) (c.f (x + 1)) ∧ Tri (a.f (x + 2)) (b.f (x + 2)) (c.f (x + 2)) ∧ Tri (a.f x) (b.f (x + 1)) (c.f (x + 2)) ∧ Tri (a.f (x + 2)) (b.f (x + 1)) (c.f x)
  · have := (h (x + 1)).2.2.1; have := (h (x + 2)).2.2.1; specialize h x; /-> this✝ : ¬(a.f (x + 1) = b.f (x + 1) ∧ c.f (x + 1) = b.f (x + 1));  this : ¬(a.f (x + 2) = b.f (x + 2) ∧ c.f (x + 2) = b.f (x + 2)) -/ grind -ring
  --> h : ∀ (x : ℤ), Tri (a.f x) (a.f (x + 1)) (a.f (x + 2)) ∧ Tri (b.f x) (b.f (x + 1)) (b.f (x + 2)) ∧ Tri (c.f x) (c.f (x + 1)) (c.f (x + 2)) ∧ Tri (a.f x) (b.f x) (c.f x) ∧ Tri (a.f (x + 1)) (b.f (x + 1)) (c.f (x + 1)) ∧ Tri (a.f (x + 2)) (b.f (x + 2)) (c.f (x + 2)) ∧ Tri (a.f x) (b.f (x + 1)) (c.f (x + 2)) ∧ Tri (a.f (x + 2)) (b.f (x + 1)) (c.f x)
  --> x : ℤ  ⊢ (long)
  · specialize h x; /-> h : Tri (a.f x) (a.f (x + 1)) (a.f (x + 2)) ∧ Tri (b.f x) (b.f (x + 1)) (b.f (x + 2)) ∧ Tri (c.f x) (c.f (x + 1)) (c.f (x + 2)) ∧ Tri (a.f x) (b.f x) (c.f x) ∧ Tri (a.f (x + 1)) (b.f (x + 1)) (c.f (x + 1)) ∧ Tri (a.f (x + 2)) (b.f (x + 2)) (c.f (x + 2)) ∧ Tri (a.f x) (b.f (x + 1)) (c.f (x + 2)) ∧ Tri (a.f (x + 2)) (b.f (x + 1)) (c.f x)  ⊢ (long) -/ grind -ring
variable (W τ)
def step : Matrix (Two W τ) (Two W τ) ℝ := of fun p q => ind (p.2 = q.1) * ind (Fit p.1 p.2 q.2)
def J0 : Matrix (Two W τ) (Two W τ) ℝ := pm Prod.swap
def U : Matrix (Two W τ) (CT.Two W) ℝ := pm quo
def Sy (k : ℕ) : Matrix (Two W τ) (Two W τ) ℝ := D W τ w * (J0 W τ * step W τ ^ k) * D W τ w
variable {W τ w}
lemma J_eq : J W = pm CT.swap := by ext; /-> i✝ j✝ : CT.Two W  ⊢ J W i✝ j✝ = pm CT.swap i✝ j✝ -/ simp [J, pm, ind_eq, eq_comm]
lemma J0_sq : J0 W τ * J0 W τ = 1 := pm_sq Prod.swap_swap
lemma J0_tr : (J0 W τ)ᵀ = J0 W τ := pm_tr Prod.swap_swap
lemma U_J : U W τ * J W = J0 W τ * U W τ := by simp only [U, J_eq, J0, pm_mul_pm, Function.comp_def, quo_swap]
keep_only … (43 numbers)  in
lemma U_Ut : U W τ * (U W τ)ᵀ = ∑ a, sh a := by ext; simp only [Matrix.sum_apply, sh_apply, ← ind_quo, U, pm_mul]; /-> i✝ j✝ : Two W τ  ⊢ (pm quo)ᵀ (quo i✝) j✝ = ind (quo i✝ = quo j✝) -/ simp [pm, eq_comm]
keep_only … (31 numbers)  in
lemma step_tr (k : ℕ) : (step W τ ^ k)ᵀ * J0 W τ = J0 W τ * step W τ ^ k := by
  refine transpose_pow (step W τ) k ▸ (SemiconjBy.pow_right (ext fun p q => ?_) k).symm
  --> p q : Two W τ  ⊢ (J0 W τ * step W τ) p q = ((step W τ)ᵀ * J0 W τ) p q
  rw [J0, mul_pm Prod.swap_swap, pm_mul]
  --> ⊢ step W τ (Prod.swap p) q = (step W τ)ᵀ p (Prod.swap q)
  simp only [step, transpose_apply, of_apply, ← ind_and]
  --> ⊢ ind ((Prod.swap p).2 = q.1 ∧ Fit (Prod.swap p).1 (Prod.swap p).2 q.2) = ind ((Prod.swap q).2 = p.1 ∧ Fit (Prod.swap q).1 (Prod.swap q).2 p.2)
  exact congrArg ind (by grind [fit_comm])
lemma Sy_tr (k) : (Sy W τ w k)ᵀ = Sy W τ w k := by
  simp only [Sy, transpose_mul, D, diagonal_transpose, J0_tr, step_tr]; /-> ⊢ (diagonal fun p => √(met w p)) * (J0 W τ * step W τ ^ k * diagonal fun p => √(met w p)) = (diagonal fun p => √(met w p)) * (J0 W τ * step W τ ^ k) * diagonal fun p => √(met w p) -/ simp only [mul_assoc]
lemma norm_sq {α β : Type} [Fintype α] [Fintype β] [DecidableEq α] [DecidableEq β] (A : Matrix α β ℝ) : ‖A * Aᵀ‖ = ‖A‖ ^ 2 := by
  rw [← l2_opNorm_conjTranspose A, sq, ← l2_opNorm_conjTranspose_mul_self]; /-> ⊢ ‖A * Aᵀ‖ = ‖Aᴴᴴ * Aᴴ‖ -/ rfl
keep_only … (53 numbers)  in
lemma norm_le_hs2 {α : Type} [Fintype α] [DecidableEq α] (A : Matrix α α ℝ) : ‖A‖ ^ 2 ≤ hs2 A := by
  grw [CT.norm_le_hs, CT.hs_sq, hs2]
keep_only … (51 numbers)  in
lemma norm_le_trace {α : Type} [Fintype α] [DecidableEq α] {A : Matrix α α ℝ} (h : Aᵀ = A) (j : ℕ) :
    ‖A‖ ^ 2 ^ (j + 1) ≤ trace (A ^ 2 ^ (j + 1)) := by
  induction j generalizing A with
  --> ⊢ ‖A‖ ^ 2 ^ (0 + 1) ≤ (A ^ 2 ^ (0 + 1)).trace
  | zero => simpa [hs2_eq, h, sq] using norm_le_hs2 A
  --> ih : ∀ {A : Matrix α α ℝ}, Aᵀ = A → ‖A‖ ^ 2 ^ (j + 1) ≤ (A ^ 2 ^ (j + 1)).trace
  --> ⊢ ‖A‖ ^ 2 ^ (j + 1 + 1) ≤ (A ^ 2 ^ (j + 1 + 1)).trace
  | succ j ih => rw [pow_succ' 2, pow_mul, pow_mul, ← norm_sq, h, sq]; /-> ⊢ ‖A * A‖ ^ 2 ^ (j + 1) ≤ ((A * A) ^ 2 ^ (j + 1)).trace -/ exact ih (by simp [h])
namespace IsMetric
variable (hw : IsMetric w)
include hw
lemma met_nonneg (p : Two W τ) : 0 ≤ met w p := prod_nonneg fun _ _ => hw.1 ..
lemma met_inv (h : Fit a b c) : √(met w (b, a)) * √(met w (a, b)) = 1 := by
  rw [← Real.sqrt_mul (hw.met_nonneg _), met, met, ← prod_mul_distrib, Real.sqrt_eq_one]
  --> ⊢ ∏ x ∈ range W, w (tr (b, a).1.f ↑x) (tr (b, a).2.f ↑x) * w (tr (a, b).1.f ↑x) (tr (a, b).2.f ↑x) = 1
  exact prod_eq_one fun x _ => hw.inv _ _ (h x).2.1 (h x).1
lemma Sy_succ (k) : Sy W τ w (k + 1) = Sy W τ w k * (J0 W τ * Sy W τ w 1) := by
  have : D W τ w * (J0 W τ * (D W τ w * (J0 W τ * step W τ))) = step W τ := by
    ext ⟨a, b⟩ q
    --> a b : Per W τ;  q : Two W τ
    --> ⊢ (D W τ w * (J0 W τ * (D W τ w * (J0 W τ * step W τ)))) (a, b) q = step W τ (a, b) q
    by_cases h : Fit a b q.2 <;> simp [D, J0, step, h]
    --> h : Fit a b q.2  ⊢ √(met w (a, b)) * (√(met w (b, a)) * ind (b = q.1)) = ind (b = q.1)
    rw [mul_left_comm, ← mul_assoc, hw.met_inv h, one_mul]
  nth_rw 1 [Sy, pow_succ]
  --> ⊢ D W τ w * (J0 W τ * (step W τ ^ k * step W τ)) * D W τ w = Sy W τ w k * (J0 W τ * Sy W τ w 1)
  nth_rw 2 [← this]
  --> ⊢ D W τ w * (J0 W τ * (step W τ ^ k * (D W τ w * (J0 W τ * (D W τ w * (J0 W τ * step W τ)))))) * D W τ w = Sy W τ w k * (J0 W τ * Sy W τ w 1)
  simp only [Sy, mul_assoc, pow_one]
keep_only … (261 numbers)  in
lemma M_pow (κ) {k} (h : 1 ≤ k) : M w κ W τ ^ k = (1 / 3 / κ ^ (W * k)) • ((U W τ)ᵀ * Sy W τ w k * (J0 W τ * U W τ)) := by
  have h1 : U W τ * M w κ W τ = (1 / κ ^ W) • (Sy W τ w 1 * (J0 W τ * U W τ)) := by
    ext ⟨b, c⟩ ω
    --> b c : Per W τ;  ω : CT.Two W
    --> ⊢ (U W τ * M w κ W τ) (b, c) ω = ((1 / κ ^ W) • (Sy W τ w 1 * (J0 W τ * U W τ))) (b, c) ω
    have := M_mulVec w κ W τ (Pi.single ω 1) (quo (b, c))
    --> this : (M w κ W τ *ᵥ Pi.single ω 1) (quo (b, c)) = if ∑ i, (quo (b, c)).1 i = τ then ∑ u, if CT.Fits (quo (b, c)).1 u (quo (b, c)).2 then weight w W (quo (b, c)) * weight w W ((quo (b, c)).1, u) / κ ^ W * Pi.single ω 1 (CT.swap ((quo (b, c)).1, u)) else 0 else 0
    have e (a) : weight w W (dif b b 1, dif b a 0) = √(met w (b, a)) := by
      simp only [weight, met, Real.sqrt_prod _ fun _ _ => hw.1 .., prod_zmod, ← Int.cast_natCast (R := ZMod W), cast_next, dif_cast]
      --> ⊢ ∏ x ∈ range W, √(w (0, b.f (↑x + 1) - b.f ↑x, b.f (↑x + 1) - b.f ↑x + (b.f (↑x + 1 + 1) - b.f (↑x + 1))) (a.f (↑x + 0) - b.f ↑x, b.f (↑x + 1) - b.f ↑x + (a.f (↑x + 1 + 0) - b.f (↑x + 1)), b.f (↑x + 1) - b.f ↑x + (b.f (↑x + 1 + 1) - b.f (↑x + 1)) + (a.f (↑x + 1 + 1 + 0) - b.f (↑x + 1 + 1)))) = ∏ i ∈ range W, √(w (tr b.f ↑i) (tr a.f ↑i))
      refine prod_congr rfl fun x _ => ?_
      --> x : ℕ;  x✝ : x ∈ range W  ⊢ … = √(w (tr b.f ↑x) (tr a.f ↑x))
      rw [← hw.2 (b.f x)]
      --> ⊢ √(w (b.f ↑x +ᵥ …) (b.f ↑x +ᵥ …)) = √(w (tr b.f ↑x) (tr a.f ↑x))
      simp [tr, add_assoc]
    rw [← (dif_bij b).sum_comp] at this
    --> this : … = if ∑ i, (quo (b, c)).1 i = τ then ∑ i, if CT.Fits (quo (b, c)).1 (dif b i 0) (quo (b, c)).2 then weight w W (quo (b, c)) * weight w W ((quo (b, c)).1, dif b i 0) / κ ^ W * Pi.single ω 1 (CT.swap ((quo (b, c)).1, dif b i 0)) else 0 else 0
    have s (a) : CT.swap (dif b b 1, dif b a 0) = _ := quo_swap (b, a)
    --> s : ∀ (a : Per W τ), CT.swap (dif b b 1, dif b a 0) = quo (b, a).swap
    simp only [quo, sum_dif, e, if_true, mulVec_single_one] at this
    --> this : (M w κ W τ).col ω (dif b b 1, dif b c 0) = ∑ x, if CT.Fits (dif b b 1) (dif b x 0) (dif b c 0) then √(met w (b, c)) * √(met w (b, x)) / κ ^ W * Pi.single ω 1 (CT.swap (dif b b 1, dif b x 0)) else 0
    refine (pm_mul ..).trans (this.trans ?_)
    --> ⊢ (∑ x, if CT.Fits (dif b b 1) (dif b x 0) (dif b c 0) then √(met w (b, c)) * √(met w (b, x)) / κ ^ W * Pi.single ω 1 (CT.swap (dif b b 1, dif b x 0)) else 0) = …
    rw [Matrix.smul_apply, mul_apply, Fintype.sum_prod_type_right, Finset.smul_sum]
    --> ⊢ … = ∑ x, (1 / κ ^ W) • ∑ x_1, Sy W τ w 1 (b, c) (x_1, x) * (J0 W τ * U W τ) (x_1, x) ω
    refine sum_congr rfl fun a _ => ?_
    --> a : Per W τ;  x✝ : a ∈ univ
    --> ⊢ (if CT.Fits (dif b b 1) (dif b a 0) (dif b c 0) then √(met w (b, c)) * √(met w (b, a)) / κ ^ W * Pi.single ω 1 (CT.swap (dif b b 1, dif b a 0)) else 0) = (1 / κ ^ W) • ∑ x, Sy W τ w 1 (b, c) (x, a) * (J0 W τ * U W τ) (x, a) ω
    simp only [Sy, D, J0, U, pm_mul, mul_diagonal, diagonal_mul, pow_one]
    --> ⊢ … = (1 / κ ^ W) • ∑ x, √(met w (b, c)) * step W τ (b, c).swap (x, a) * √(met w (x, a)) * pm quo (x, a).swap ω
    by_cases h : Fit a b c <;> simp [step, ind_eq (b = _), h, fits_iff, fit_comm (c := a)]
    --> h : Fit a b c  ⊢ … = (κ ^ W)⁻¹ * (√(met w (b, c)) * √(met w (b, a)) * pm quo (a, b) ω)
    simp only [pm, quo, s, Prod.swap, Pi.single_apply, ind_eq, of_apply]; /-> ⊢ (… * if (dif a a 1, dif a b 0) = ω then 1 else 0) = (κ ^ W)⁻¹ * (√(met w (b, c)) * √(met w (b, a)) * if (dif a a 1, dif a b 0) = ω then 1 else 0) -/ ring
  have h2 : (U W τ)ᵀ * (U W τ * M w κ W τ) = (3 : ℝ) • M w κ W τ := by
    ext ω ω'
    --> ω ω' : CT.Two W  ⊢ ((U W τ)ᵀ * (U W τ * M w κ W τ)) ω ω' = (3 • M w κ W τ) ω ω'
    trans (∑ p : Two W τ, ind (quo p = ω)) * M w κ W τ ω ω'
    --> ⊢ ((U W τ)ᵀ * (U W τ * M w κ W τ)) ω ω' = (∑ p, ind (quo p = ω)) * M w κ W τ ω ω'
    · rw [mul_apply, Finset.sum_mul]
      --> ⊢ ∑ j, (U W τ)ᵀ ω j * (U W τ * M w κ W τ) j ω' = ∑ i, ind (quo i = ω) * M w κ W τ ω ω'
      simp only [U, pm_mul]; /-> ⊢ ∑ j, (pm quo)ᵀ ω j * M w κ W τ (quo j) ω' = ∑ i, ind (quo i = ω) * M w κ W τ ω ω' -/ simp +contextual [pm, ind_eq]
    --> ⊢ (∑ p, ind (quo p = ω)) * M w κ W τ ω ω' = (3 • M w κ W τ) ω ω'
    by_cases h : ∑ i, ω.1 i = τ
    --> h : ∑ i, ω.1 i = τ
    · obtain ⟨p, rfl⟩ := quo_surj h
      --> p : Two W τ;  h : ∑ i, (quo p).1 i = τ
      --> ⊢ (∑ p_1, ind (quo p_1 = quo p)) * M w κ W τ (quo p) ω' = (3 • M w κ W τ) (quo p) ω'
      simp only [ind_quo]; rw [sum_comm]; /-> ⊢ (∑ y, ∑ x, ind (x = y +ᵥ p)) * M w κ W τ (quo p) ω' = (3 • M w κ W τ) (quo p) ω' -/ simp [ind_eq]
    --> h : ¬∑ i, ω.1 i = τ
    · simp [M, mul_apply, h]
  induction k, h using Nat.le_induction with
  | base =>
    --> ⊢ M w κ W τ ^ 1 = (1 / 3 / κ ^ (W * 1)) • ((U W τ)ᵀ * Sy W τ w 1 * (J0 W τ * U W τ))
    rw [h1, Matrix.mul_smul, ← inv_smul_eq_iff₀ three_ne_zero] at h2
    --> h2 : 3⁻¹ • (1 / κ ^ W) • ((U W τ)ᵀ * (Sy W τ w 1 * (J0 W τ * U W τ))) = M w κ W τ
    rw [pow_one, ← h2, Matrix.mul_assoc]; /-> ⊢ 3⁻¹ • (1 / κ ^ W) • ((U W τ)ᵀ * (Sy W τ w 1 * (J0 W τ * U W τ))) = (1 / 3 / κ ^ (W * 1)) • ((U W τ)ᵀ * (Sy W τ w 1 * (J0 W τ * U W τ))) -/ module
  | succ k _ ih =>
    --> ih : M w κ W τ ^ k = (1 / 3 / κ ^ (W * k)) • ((U W τ)ᵀ * Sy W τ w k * (J0 W τ * U W τ))
    --> ⊢ M w κ W τ ^ (k + 1) = (1 / 3 / κ ^ (W * (k + 1))) • ((U W τ)ᵀ * Sy W τ w (k + 1) * (J0 W τ * U W τ))
    simp only [pow_succ, ih, Matrix.smul_mul, Matrix.mul_assoc, h1, Matrix.mul_smul, hw.Sy_succ k]; /-> ⊢ (1 / 3 / κ ^ (W * k)) • (1 / κ ^ W) • ((U W τ)ᵀ * (Sy W τ w k * (J0 W τ * (Sy W τ w 1 * (J0 W τ * U W τ))))) = (1 / 3 / κ ^ (W * (k + 1))) • ((U W τ)ᵀ * (Sy W τ w k * (J0 W τ * (Sy W τ w 1 * (J0 W τ * U W τ))))) -/ module
keep_only … (215 numbers)  in
lemma norm_M {κ : ℝ} (κ0 : 0 < κ) {k} (h : 1 ≤ k) : ‖M w κ W τ ^ k‖ ≤ ‖Sy W τ w k‖ / κ ^ (W * k) := by
  have : ‖U W τ‖ ^ 2 ≤ 3 := by
    grw [← norm_sq, U_Ut, norm_sum_le_of_le _ fun _ _ => CT.norm_orth (by simp [sh_tr, sh_add])]; /-> ⊢ ∑ b, 1 ≤ 3 -/ simp
  grw [hw.M_pow κ h, norm_smul, Real.norm_of_nonneg (by positivity), l2_opNorm_mul, l2_opNorm_mul, l2_opNorm_mul,
    CT.norm_orth (M := J0 W τ) (by rw [J0_tr, J0_sq]), show ‖(U W τ)ᵀ‖ = _ from l2_opNorm_conjTranspose (U W τ)]
  --> ⊢ 1 / 3 / κ ^ (W * k) * (‖U W τ‖ * ‖Sy W τ w k‖ * (1 * ‖U W τ‖)) ≤ ‖Sy W τ w k‖ / κ ^ (W * k)
  linear_combination ‖Sy W τ w k‖ / κ ^ (W * k) / 3 * this
end IsMetric
end
end Mir
end

section -- Z.M.Chess
keep_only … (502 numbers) 
/-! Chessboard estimates: `SchurBridge` and `TorusBridge`. -/
namespace Mir
open Matrix Finset Filter
open scoped Matrix.Norms.L2Operator
noncomputable section
variable {α : Type} [Fintype α] [DecidableEq α] {W s n m k o : ℕ} [NeZero W] [NeZero n] [NeZero m] {τ : Z3}
  {w : Trio → Trio → ℝ} {Z κ : ℝ}
keep_only … (101 numbers)  in
lemma cyc_le_gauge {A : ZMod n → Matrix α α ℝ} (d : ZMod n → α → ℝ) (d0 : ∀ j x, 0 < d j x) (hn : 2 ≤ n)
    (h : ∀ j, ∑ x, ∑ y, d j x / d (j + 1) y * A j x y ^ 2 ≤ Z) : cyc A ≤ √Z ^ n := by
  grw [← cyc_gauge A (fun j x => √(d j x)) fun j x => Real.sqrt_ne_zero'.2 (d0 j x), cyc_le _ hn]
  --> ⊢ ∏ i, √(hs2 (of fun x y => √(d i x) / √(d (i + 1) y) * A i x y)) ≤ √Z ^ n
  simp only [hs2, of_apply, mul_pow, div_pow, Real.sq_sqrt (d0 ..).le]
  --> ⊢ ∏ x, √(∑ x_1, ∑ j, d x x_1 / d (x + 1) j * A x x_1 j ^ 2) ≤ √Z ^ n
  exact (prod_le_prod (by simp) fun j _ => Real.sqrt_le_sqrt (h j)).trans (by simp)
lemma sh_tw [AddAction Z3 α] (j : ZMod n) : (sh (tw τ j) : Matrix α α ℝ) = if j.val + 1 = n then sh τ else 1 := by
  rw [tw, apply_ite sh, sh_zero]
lemma cyc_tw [AddAction Z3 α] (A : Matrix α α ℝ) : (cyc fun j : ZMod n => A * sh (tw τ j)) = trace (A ^ n * sh τ) := by
  simpa [sh_tw] using cyc_last (n := n) (fun _ => A) (sh τ)
lemma cyc_const (A : Matrix α α ℝ) : (cyc fun _ : ZMod n => A) = trace (A ^ n) := by simp [cyc_eq]
lemma le_of_pow_le {x y C : ℝ} (y0 : 0 ≤ y) (h : ∃ᶠ k : ℕ in atTop, x ^ k ≤ C * y ^ k) : x ≤ y := not_lt.1 fun l => by
  --> ⊢ False
  have x0 := y0.trans_lt l
  --> x0 : 0 < x
  obtain ⟨k, h, e⟩ := (h.and_eventually (((tendsto_pow_atTop_nhds_zero_of_lt_one (by positivity)
    ((div_lt_one x0).2 l)).const_mul C).eventually_lt_const (u := 1) (by simp))).exists
  --> k : ℕ;  h : x ^ k ≤ C * y ^ k;  e : C * (y / x) ^ k < 1
  rw [div_pow, ← mul_div_assoc, div_lt_one (by positivity)] at e
  --> e : C * y ^ k < x ^ k
  linarith
def Per.dom (a : Per W τ) (s : ℕ) (j : ZMod n) (x : ℤ) : Dom := (a.win s j x, a.win s j (x + 1))
lemma dom_next (hW : s * n = W) (a : Per W τ) (j : ZMod n) : tw τ j +ᵥ a.dom s (j + 1) 0 = a.dom s j s := by
  simp [Per.dom, ← win_next hW, add_comm (1 : ℤ)]
lemma Fit.link {a b c : Per W τ} (h : Fit a b c) (j : ZMod n) {x y} (e : x + 2 = y) :
    link w (a.dom s j x, b.dom s j x, c.dom s j x) (a.dom s j y, b.dom s j y, c.dom s j y) =
    w (tr (b.win s j) x) (tr (c.win s j) x) * w (tr (b.win s j) (x + 1)) (tr (c.win s j) (x + 1)) := by
  have := h.win s j (x + 1)
  --> this : Nine (tr (a.win s j) (x + 1)) (tr (b.win s j) (x + 1)) (tr (c.win s j) (x + 1))
  simp only [tr, add_right_comm x 1 2, add_assoc x 1 1, ← e] at this ⊢
  --> this : Nine (a.win s j (x + 1), a.win s j (x + (1 + 1)), a.win s j (x + 2 + 1)) (b.win s j (x + 1), b.win s j (x + (1 + 1)), b.win s j (x + 2 + 1)) (c.win s j (x + 1), c.win s j (x + (1 + 1)), c.win s j (x + 2 + 1))
  --> ⊢ Mir.link w … (a.dom s j (x + 2), b.dom s j (x + 2), c.dom s j (x + 2)) = w (b.win s j x, b.win s j (x + 1), b.win s j (x + 2)) (c.win s j x, c.win s j (x + 1), c.win s j (x + 2)) * w (b.win s j (x + 1), b.win s j (x + (1 + 1)), b.win s j (x + 2 + 1)) (c.win s j (x + 1), c.win s j (x + (1 + 1)), c.win s j (x + 2 + 1))
  exact if_pos ⟨h.win s j x, this⟩
instance : AddAction Z3 (Line k o m) where
  vadd a l := ⟨a +ᵥ l.1, fun t => (congrArg (a +ᵥ ·) (l.2 t)).trans (apply_ite ..)⟩
  zero_vadd _ := Subtype.ext (zero_vadd ..)
  add_vadd _ _ _ := Subtype.ext (add_vadd ..)
def bend (w : Trio → Trio → ℝ) (c : Prop) [Decidable c] : Matrix (Two W τ) (Two W τ) ℝ :=
  of fun p q => ind (q = if c then p.swap else p) * met (if c then w else 1) p
def ladder (m) [NeZero m] (w : Trio → Trio → ℝ) (p q : Dom) : Matrix (ZMod m → Dom) (ZMod m → Dom) ℝ :=
  of fun l u => ∏ t, link w (l t, p, l (t + 1)) (u t, q, u (t + 1))
namespace IsMetric
variable (hw : IsMetric w)
include hw
lemma ite (c) [Decidable c] : IsMetric (if c then w else 1) := by split_ifs; /-> h✝ : c  ⊢ IsMetric w -/ exacts [hw, by constructor <;> simp]
lemma link_nonneg (p q) : 0 ≤ link w p q := ite_nonneg (mul_nonneg (hw.1 ..) (hw.1 ..)) le_rfl
keep_only … (66 numbers)  in
lemma trace_Sy (k p : ℕ) : trace (Sy W τ w k ^ p) = trace ((step W τ ^ k * bend w True) ^ p) := by
  have : bend w True = D W τ w * (D W τ w * J0 W τ) := by
    ext p q; /-> p q : Two W τ  ⊢ bend w True p q = (D W τ w * (D W τ w * J0 W τ)) p q -/ simpa [bend, D, J0, pm, ← mul_assoc (G := ℝ), hw.met_nonneg, eq_comm (a := q)] using mul_comm ..
  obtain _ | p := p; /-> ⊢ (Sy W τ w k ^ 0).trace = ((step W τ ^ k * bend w True) ^ 0).trace -/ rfl
  --> ⊢ (Sy W τ w k ^ (p + 1)).trace = ((step W τ ^ k * bend w True) ^ (p + 1)).trace
  rw [Sy, ← mul_assoc, mul_assoc _ _ (D W τ w), pow_succ, ← mul_assoc, mul_pow_mul, trace_mul_cycle, this, pow_succ']
  --> ⊢ (step W τ ^ k * D W τ w * (D W τ w * J0 W τ) * (step W τ ^ k * D W τ w * (D W τ w * J0 W τ)) ^ p).trace = (step W τ ^ k * (D W τ w * (D W τ w * J0 W τ)) * (step W τ ^ k * (D W τ w * (D W τ w * J0 W τ))) ^ p).trace
  simp only [mul_assoc]
keep_only … (198 numbers)  in
lemma cyc_bend {p} (h : k * p = m) (o) :
    (cyc fun t : ZMod m => step W τ * bend w (k ∣ t.val + o)) = trace (Sy W τ w k ^ p) := by
  let f (o) := cyc fun t : ZMod m => step W τ * bend w (k ∣ t.val + o)
  have : f.Periodic 1 := fun o => by
    --> ⊢ f (o + 1) = f o
    have := cyc_comm (fun t : ZMod m => step W τ * bend w (k ∣ t.val + o)) fun _ => 1
    --> this : (cyc fun i => step W τ * bend w (k ∣ i.val + o) * 1) = cyc fun i => 1 * (step W τ * bend w (k ∣ (i + 1).val + o))
    simp only [mul_one, one_mul] at this
    --> this : (cyc fun i => step W τ * bend w (k ∣ i.val + o)) = cyc fun i => step W τ * bend w (k ∣ (i + 1).val + o)
    refine .trans ?_ this.symm
    --> ⊢ f (o + 1) = cyc fun i => step W τ * bend w (k ∣ (i + 1).val + o)
    unfold f; congr! 4 with t
    --> t : ZMod m  ⊢ k ∣ t.val + (o + 1) ↔ k ∣ (t + 1).val + o
    rw [val_next]
    --> ⊢ k ∣ t.val + (o + 1) ↔ k ∣ (if t.val + 1 = m then 0 else t.val + 1) + o
    split_ifs with e
    --> e : t.val + 1 = m  ⊢ k ∣ t.val + (o + 1) ↔ k ∣ 0 + o
    · rw [show t.val + (o + 1) = k * p + o by omega, zero_add, Nat.dvd_add_right (by simp)]
    --> e : ¬t.val + 1 = m  ⊢ k ∣ t.val + (o + 1) ↔ k ∣ t.val + 1 + o
    · ring_nf
  refine ((mul_one o ▸ this.nat_mul_eq o).trans this.eq.symm).trans ((cyc_eq _).trans ?_)
  --> ⊢ (List.map (fun i => step W τ * bend w (k ∣ (↑i).val + 1)) (List.range m)).prod.trace = (Sy W τ w k ^ p).trace
  rw [hw.trace_Sy, List.map_congr_left fun i h => by rw [ZMod.val_natCast_of_lt (List.mem_range.1 h)], ← h]
  --> ⊢ (List.map (fun i => step W τ * bend w (k ∣ i + 1)) (List.range (k * p))).prod.trace = ((step W τ ^ k * bend w True) ^ p).trace
  obtain ⟨k, rfl⟩ := Nat.exists_eq_add_one.2 (Nat.pos_of_mul_pos_right (h ▸ NeZero.pos m))
  --> h : (k + 1) * p = m
  --> ⊢ (List.map (fun i => step W τ * bend w (k + 1 ∣ i + 1)) (List.range ((k + 1) * p))).prod.trace = ((step W τ ^ (k + 1) * bend w True) ^ p).trace
  congr 1; clear h
  --> ⊢ … = (step W τ ^ (k + 1) * bend w True) ^ p
  induction p with
  --> ⊢ (List.map … (List.range ((k + 1) * 0))).prod = (step W τ ^ (k + 1) * bend w True) ^ 0
  | zero => rfl
  | succ p ih =>
    --> ih : (List.map (fun i => step W τ * bend w (k + 1 ∣ i + 1)) (List.range ((k + 1) * p))).prod = (step W τ ^ (k + 1) * bend w True) ^ p
    --> ⊢ (List.map … (List.range ((k + 1) * (p + 1)))).prod = (step W τ ^ (k + 1) * bend w True) ^ (p + 1)
    rw [Nat.mul_succ, List.range_add, List.map_append, List.prod_append, ih, List.map_map, List.prod_range_succ,
      List.map_congr_left (g := fun _ => step W τ) fun i h => ?_]
    --> ⊢ (step W τ ^ (k + 1) * bend w True) ^ p * ((List.map (fun x => step W τ) (List.range k)).prod * (… ∘ fun x => (k + 1) * p + x) k) = …
    · simp [pow_succ, mul_assoc]; congr! 4; /-> ⊢ k + 1 ∣ (k + 1) * p + k + 1 ↔ True -/ simp [add_assoc]
    --> i : ℕ;  h : i ∈ List.range k
    --> ⊢ ((fun i => step W τ * bend w (k + 1 ∣ i + 1)) ∘ fun x => (k + 1) * p + x) i = step W τ
    have : bend w False = (1 : Matrix (Two W τ) _ ℝ) := by ext; /-> i✝ j✝ : Two W τ  ⊢ bend w False i✝ j✝ = 1 i✝ j✝ -/ simp [bend, met, one_apply, ind_eq, eq_comm]
    --> this : bend w False = 1
    refine .trans (congrArg (step W τ * ·) (.trans ?_ this)) (mul_one _)
    --> ⊢ bend w (k + 1 ∣ (fun x => (k + 1) * p + x) i + 1) = bend w False
    congr! 1
    --> ⊢ k + 1 ∣ (fun x => (k + 1) * p + x) i + 1 ↔ False
    simp [add_assoc, Nat.dvd_add_right, Nat.not_dvd_of_pos_of_lt, List.mem_range.1 h]
keep_only … (183 numbers)  in
lemma cyc_cols (hW : 2 * n = W) :
    (cyc fun t : ZMod m => step W τ * bend w (k ∣ t.val + o)) ≤ trace (cols w k o m ^ n * sh τ) := by
  have : step W τ = span (fun r : Per W τ × Two W τ => ind (Fit r.1 r.2.1 r.2.2)) (fun r => (r.1, r.2.1)) (·.2) := by
    ext ⟨a, b⟩ q
    --> a b : Per W τ;  q : Two W τ
    --> ⊢ step W τ (a, b) q = span (fun r => ind (Fit r.1 r.2.1 r.2.2)) (fun r => (r.1, r.2.1)) (fun x => x.2) (a, b) q
    rw [span, of_apply, Fintype.sum_eq_single (a, q) fun x h => mul_eq_zero_of_left (ind_eq_zero.2 (by grind)) _]
    --> ⊢ step W τ (a, b) q = ind (((a, q).1, (a, q).2.1) = (a, b) ∧ (a, q).2 = q) * ind (Fit (a, q).1 (a, q).2.1 (a, q).2.2)
    by_cases h : q.1 = b <;> simp [step, eq_comm (a := b), h]
  rw [← cyc_tw, this, cyc_span]
  --> ⊢ ∑ h, ∏ i, ind (Fit (h i).1 (h i).2.1 (h i).2.2) * bend w (k ∣ i.val + o) (h i).2 ((h (i + 1)).1, (h (i + 1)).2.1) ≤ cyc fun j => cols w k o m * sh (tw τ j)
  simp only [cyc, mul_sh, bend, of_apply, prod_mul_distrib, prod_ind]
  --> ⊢ ∑ h, ind (∀ (i : ZMod m), Fit (h i).1 (h i).2.1 (h i).2.2) * (ind (∀ (i : ZMod m), ((h (i + 1)).1, (h (i + 1)).2.1) = if k ∣ i.val + o then Prod.swap (h i).2 else (h i).2) * ∏ x, met (if k ∣ x.val + o then w else 1) (h x).2) ≤ ∑ x, ∏ x_1, cols w k o m (x x_1) (tw τ x_1 +ᵥ x (x_1 + 1))
  refine sum_rel (fun r l => ∀ j t, (l j).1 t = ((r t).1.dom 2 j 0, (r t).2.1.dom 2 j 0, (r t).2.2.dom 2 j 0))
    (fun _ => prod_nonneg fun _ _ => prod_nonneg fun _ _ => (hw.ite _).link_nonneg ..) (fun r r' l h h' => ?_) fun r h => ?_
  --> r r' : ZMod m → Per W τ × Two W τ;  l : ZMod n → Line k o m
  --> h : ∀ (j : ZMod n) (t : ZMod m), ↑(l j) t = ((r t).1.dom 2 j 0, (r t).2.1.dom 2 j 0, (r t).2.2.dom 2 j 0)
  --> h' : ∀ (j : ZMod n) (t : ZMod m), ↑(l j) t = ((r' t).1.dom 2 j 0, (r' t).2.1.dom 2 j 0, (r' t).2.2.dom 2 j 0)
  --> ⊢ r = r'
  · simp only [h, Per.dom, Prod.mk.injEq, zero_add] at h'
    --> h' : ∀ (j : ZMod n) (t : ZMod m), ((r t).1.win 2 j 0 = (r' t).1.win 2 j 0 ∧ (r t).1.win 2 j 1 = (r' t).1.win 2 j 1) ∧ ((r t).2.1.win 2 j 0 = (r' t).2.1.win 2 j 0 ∧ (r t).2.1.win 2 j 1 = (r' t).2.1.win 2 j 1) ∧ (r t).2.2.win 2 j 0 = (r' t).2.2.win 2 j 0 ∧ (r t).2.2.win 2 j 1 = (r' t).2.2.win 2 j 1
    refine funext fun t => Prod.ext ?_ (Prod.ext ?_ ?_) <;> refine win_ext hW fun j x _ (_ : x < 2) => ?_ <;>
      interval_cases x <;> simp only [h']
  --> r : ZMod m → Per W τ × Two W τ
  --> h : ind (∀ (i : ZMod m), Fit (r i).1 (r i).2.1 (r i).2.2) * (ind (∀ (i : ZMod m), ((r (i + 1)).1, (r (i + 1)).2.1) = if k ∣ i.val + o then Prod.swap (r i).2 else (r i).2) * ∏ x, met (if k ∣ x.val + o then w else 1) (r x).2) ≠ 0
  --> ⊢ ∃ y, (∀ (j : ZMod n) (t : ZMod m), ↑(y j) t = ((r t).1.dom 2 j 0, (r t).2.1.dom 2 j 0, (r t).2.2.dom 2 j 0)) ∧ ind (∀ (i : ZMod m), Fit (r i).1 (r i).2.1 (r i).2.2) * (ind (∀ (i : ZMod m), ((r (i + 1)).1, (r (i + 1)).2.1) = if k ∣ i.val + o then Prod.swap (r i).2 else (r i).2) * ∏ x, met (if k ∣ x.val + o then w else 1) (r x).2) ≤ ∏ x, cols w k o m (y x) (tw τ x +ᵥ y (x + 1))
  simp only [ne_eq, mul_eq_zero, ind_eq_zero, not_or, not_not] at h
  --> h : (∀ (i : ZMod m), Fit (r i).1 (r i).2.1 (r i).2.2) ∧ (∀ (i : ZMod m), ((r (i + 1)).1, (r (i + 1)).2.1) = if k ∣ i.val + o then Prod.swap (r i).2 else (r i).2) ∧ ¬∏ x, met (if k ∣ x.val + o then w else 1) (r x).2 = 0
  refine ⟨fun j => ⟨_, fun t => ?_⟩, fun _ => congrFun rfl, ?_⟩
  --> j : ZMod n;  t : ZMod m
  --> ⊢ (((r (t + 1)).1.dom 2 j 0, (r (t + 1)).2.1.dom 2 j 0, (r (t + 1)).2.2.dom 2 j 0).1, ((r (t + 1)).1.dom 2 j 0, (r (t + 1)).2.1.dom 2 j 0, (r (t + 1)).2.2.dom 2 j 0).2.1) = if k ∣ t.val + o then ….2.swap else ((r t).1.dom 2 j 0, (r t).2.1.dom 2 j 0, (r t).2.2.dom 2 j 0).2
  · exact (congrArg (Prod.map (·.dom 2 j 0) (·.dom 2 j 0)) (h.2.1 t)).trans (apply_ite ..)
  --> ⊢ … ≤ ∏ x, cols w k o m ((fun j => ⟨fun t => ((r t).1.dom 2 j 0, (r t).2.1.dom 2 j 0, (r t).2.2.dom 2 j 0), ⋯⟩) x) (tw τ x +ᵥ (fun j => ⟨fun t => ((r t).1.dom 2 j 0, (r t).2.1.dom 2 j 0, (r t).2.2.dom 2 j 0), ⋯⟩) (x + 1))
  simp only [ind_pos h.1, ind_pos h.2.1, one_mul, met_eq _ hW]
  --> ⊢ ∏ x, ∏ j, ∏ x_1 ∈ range 2, (if k ∣ x.val + o then w else 1) (tr ((r x).2.1.win 2 j) ↑x_1) (tr ((r x).2.2.win 2 j) ↑x_1) ≤ ∏ x, cols w k o m ⟨fun t => ((r t).1.dom 2 x 0, (r t).2.1.dom 2 x 0, (r t).2.2.dom 2 x 0), ⋯⟩ (tw τ x +ᵥ ⟨fun t => ((r t).1.dom 2 (x + 1) 0, (r t).2.1.dom 2 (x + 1) 0, (r t).2.2.dom 2 (x + 1) 0), ⋯⟩)
  refine (prod_comm.trans (prod_congr rfl fun j _ => prod_congr rfl fun t _ => ?_)).le
  --> j : ZMod n;  x✝¹ : j ∈ univ;  t : ZMod m;  x✝ : t ∈ univ
  --> ⊢ ∏ x ∈ range 2, (if k ∣ t.val + o then w else 1) (tr ((r t).2.1.win 2 j) ↑x) (tr ((r t).2.2.win 2 j) ↑x) = link (if k ∣ t.val + o then w else 1) (↑⟨fun t => ((r t).1.dom 2 j 0, (r t).2.1.dom 2 j 0, (r t).2.2.dom 2 j 0), ⋯⟩ t) (↑(tw τ j +ᵥ ⟨fun t => ((r t).1.dom 2 (j + 1) 0, (r t).2.1.dom 2 (j + 1) 0, (r t).2.2.dom 2 (j + 1) 0), ⋯⟩) t)
  change _ = link _ _ (_ +ᵥ _, _ +ᵥ _, _ +ᵥ _)
  --> ⊢ … = link (if k ∣ t.val + o then w else 1) … (tw τ j +ᵥ (↑… t).1, tw τ j +ᵥ (↑⟨fun t => ((r t).1.dom 2 (j + 1) 0, (r t).2.1.dom 2 (j + 1) 0, (r t).2.2.dom 2 (j + 1) 0), ⋯⟩ t).2.1, tw τ j +ᵥ (↑⟨fun t => ((r t).1.dom 2 (j + 1) 0, (r t).2.1.dom 2 (j + 1) 0, (r t).2.2.dom 2 (j + 1) 0), ⋯⟩ t).2.2)
  simp [dom_next hW, (h.1 t).link, prod_range_succ]
keep_only … (173 numbers)  in
lemma cyc_ladder (hW : 4 * n = W) : trace (Sy W τ w 1 ^ m) ≤ ∑ b : Per W τ, ind (∃ a c, Fit a b c) *
    cyc fun j : ZMod n => ladder m w (b.dom 4 j 0) (b.dom 4 j 2) * (ladder m w (b.dom 4 j 2) (b.dom 4 j 4) * sh (tw τ j)) := by
  have this (p q) : (step W τ * bend w True : Matrix ..) p q = ind (p.2 = q.2) * ind (Fit p.1 p.2 q.1) * met w q.swap := by
    simp [mul_apply, bend, ind_eq (_ = _), ← Prod.swap_eq_iff_eq_swap (x := q), step]
  rw [hw.trace_Sy, ← cyc_const, cyc]
  --> ⊢ ∑ p, ∏ i, (step W τ ^ 1 * bend w True) (p i) (p (i + 1)) ≤ …
  simp only [cyc_mul, Finset.mul_sum, ← Fintype.sum_prod_type', pow_one, this, prod_mul_distrib (f := fun _ : ZMod m => _), prod_ind, mul_sh]
  --> ⊢ ∑ x, ind (∀ (i : ZMod m), (x i).2 = (x (i + 1)).2) * ind (∀ (i : ZMod m), Fit (x i).1 (x i).2 (x (i + 1)).1) * ∏ x_1, met w (Prod.swap (x (x_1 + 1))) ≤ ∑ x, ind (∃ a c, Fit a x.1 c) * ∏ x_1, ladder m w (x.1.dom 4 x_1 0) (x.1.dom 4 x_1 2) (x.2.1 x_1) (x.2.2 x_1) * ladder m w (x.1.dom 4 x_1 2) (x.1.dom 4 x_1 4) (x.2.2 x_1) (tw τ x_1 +ᵥ x.2.1 (x_1 + 1))
  refine sum_rel (fun r l => ∀ t, (r t).2 = l.1 ∧ ∀ j, l.2.1 j t = (r t).1.dom 4 j 0 ∧ l.2.2 j t = (r t).1.dom 4 j 2)
    (fun _ => mul_nonneg ind_nonneg (prod_nonneg fun _ _ => ?_)) (fun r r' l h h' => ?_) fun r h => ?_
  --> x✝² : Per W τ × (ZMod n → ZMod m → Dom) × (ZMod n → ZMod m → Dom);  x✝¹ : ZMod n;  x✝ : x✝¹ ∈ univ
  --> ⊢ 0 ≤ ladder m w (x✝².1.dom 4 x✝¹ 0) (x✝².1.dom 4 x✝¹ 2) (x✝².2.1 x✝¹) (x✝².2.2 x✝¹) * ladder m w (x✝².1.dom 4 x✝¹ 2) (x✝².1.dom 4 x✝¹ 4) (x✝².2.2 x✝¹) (tw τ x✝¹ +ᵥ x✝².2.1 (x✝¹ + 1))
  · apply mul_nonneg <;> rw [ladder, of_apply] <;> exact prod_nonneg fun _ _ => hw.link_nonneg ..
  --> r r' : ZMod m → Two W τ;  l : Per W τ × (ZMod n → ZMod m → Dom) × (ZMod n → ZMod m → Dom)
  --> h : ∀ (t : ZMod m), (r t).2 = l.1 ∧ ∀ (j : ZMod n), l.2.1 j t = (r t).1.dom 4 j 0 ∧ l.2.2 j t = (r t).1.dom 4 j 2
  --> h' : ∀ (t : ZMod m), (r' t).2 = l.1 ∧ ∀ (j : ZMod n), l.2.1 j t = (r' t).1.dom 4 j 0 ∧ l.2.2 j t = (r' t).1.dom 4 j 2
  --> ⊢ r = r'
  · refine funext fun t => Prod.ext (win_ext hW fun j x _ (_ : x < 4) => ?_) (by simp only [h, h'])
    --> t : ZMod m;  j : ZMod n;  x : ℤ;  x✝¹ : 0 ≤ x;  x✝ : x < 4  ⊢ (r t).1.win 4 j x = (r' t).1.win 4 j x
    simp only [h, Per.dom, Prod.mk.injEq, Int.reduceAdd] at h'
    --> h' : ∀ (t : ZMod m), (r' t).2 = l.1 ∧ ∀ (j : ZMod n), ((r t).1.win 4 j 0 = (r' t).1.win 4 j 0 ∧ (r t).1.win 4 j 1 = (r' t).1.win 4 j 1) ∧ (r t).1.win 4 j 2 = (r' t).1.win 4 j 2 ∧ (r t).1.win 4 j 3 = (r' t).1.win 4 j 3
    interval_cases x <;> simp only [h']
  --> r : ZMod m → Two W τ
  --> h : ind (∀ (i : ZMod m), (r i).2 = (r (i + 1)).2) * ind (∀ (i : ZMod m), Fit (r i).1 (r i).2 (r (i + 1)).1) * ∏ x, met w (Prod.swap (r (x + 1))) ≠ 0
  --> ⊢ (long)
  simp only [ne_eq, mul_eq_zero, ind_eq_zero, not_or, not_not, forall_and] at h
  --> h : (… ∧ ∀ (i : ZMod m), Fit (r i).1 (r i).2 (r (i + 1)).1) ∧ ¬∏ x, met w (Prod.swap (r (x + 1))) = 0
  --> ⊢ (long)
  obtain ⟨b, e⟩ : ∃ b, ∀ t, (r t).2 = b := ⟨(r 0).2, ZMod.natCast_zmod_surjective.forall.2 fun t => t.rec (by simp) (by simp [← h.1.1])⟩
  replace h := h.1.2
  --> h : ∀ (i : ZMod m), Fit (r i).1 (r i).2 (r (i + 1)).1  ⊢ (long)
  simp only [e] at h
  --> h : ∀ (i : ZMod m), Fit (r i).1 b (r (i + 1)).1  ⊢ (long)
  refine ⟨(b, fun j t => (r t).1.dom 4 j 0, fun j t => (r t).1.dom 4 j 2), fun t => ⟨e t, fun j => ⟨rfl, rfl⟩⟩, ?_⟩
  simp only [e, h, ind_pos (p := ∃ a c, Fit a b c) ⟨_, _, h 0⟩, implies_true, ind_true, one_mul, met_eq _ hW, ladder, of_apply, ← prod_mul_distrib]
  refine (prod_comm.trans (prod_congr rfl fun j _ => prod_congr rfl fun t _ => ?_)).le
  --> j : ZMod n;  x✝¹ : j ∈ univ;  t : ZMod m;  x✝ : t ∈ univ
  --> ⊢ ∏ x ∈ range 4, w (tr ((Prod.swap (r (t + 1))).1.win 4 j) ↑x) (tr ((Prod.swap (r (t + 1))).2.win 4 j) ↑x) = link w ((r t).1.dom 4 j 0, b.dom 4 j 0, (r (t + 1)).1.dom 4 j 0) ((r t).1.dom 4 j 2, b.dom 4 j 2, (r (t + 1)).1.dom 4 j 2) * link w ((r t).1.dom 4 j 2, b.dom 4 j 2, (r (t + 1)).1.dom 4 j 2) ((tw τ j +ᵥ fun t => (r t).1.dom 4 (j + 1) 0) t, b.dom 4 j 4, (tw τ j +ᵥ fun t => (r t).1.dom 4 (j + 1) 0) (t + 1))
  simp [dom_next hW, (h t).link, prod_range_succ, e, mul_assoc]
keep_only … (269 numbers)  in
theorem schur (κ0 : 0 < κ) : SchurBridge w κ W := by
  rintro lam n ⟨γ, γ0, inv, h⟩ hW τ
  --> lam : ℝ;  n : ℕ;  γ : Z3 × Trip × Z3 → ℝ;  γ0 : ∀ (x : Z3 × Trip × Z3), 0 < γ x
  --> inv : ∀ (a : Z3) (x : Z3 × Trip × Z3), γ (a +ᵥ x) = γ x
  --> h : ∀ (s t : Z3) (p u q : Dom), Tri s p.1 p.2 → Tri q.1 q.2 t → ∃ v, ∀ (a : Dom × Dom × Dom × Dom), 0 < v a ∧ ∑ c, (have P := (a.1, p, c.1); have Q := (a.2.1, q, c.2.1); have U := (a.2.2.1, u, c.2.2.1); have V := (a.2.2.2, u, c.2.2.2); γ (s, P, u.1) / γ (u.2, Q, t) * (link w P U * link w U Q) * (link w P V * link w V Q)) * v c ≤ lam * v a
  --> hW : 8 * n = W;  τ : Z3  ⊢ ‖M w κ W τ‖ ≤ (lam / κ ^ 8) ^ n
  have n0 : NeZero n := ⟨right_ne_zero_of_mul (hW ▸ NeZero.ne W)⟩
  have hW4 : 4 * (2 * n) = W := by omega
  let B (s t p u q) : Matrix (Dom × Trip) (Dom × Trip) ℝ := fun a c =>
    let f (x y) := link w (a.1, p, c.1) (x, u, y) * link w (x, u, y) (a.2.1, q, c.2.1)
    γ (s, (a.1, p, c.1), u.1) / γ (u.2, (a.2.1, q, c.2.1), t) * f a.2.2.1 c.2.2.1 * f a.2.2.2 c.2.2.2
  have B0 (s t p u q) : Pos (B s t p u q) := fun a c => by
    --> s t : Z3;  p u q : Dom;  a c : Dom × Trip  ⊢ 0 ≤ B s t p u q a c
    have l := hw.link_nonneg
    --> l : ∀ (p q : Trip), 0 ≤ link w p q
    exact mul_nonneg (mul_nonneg (div_pos (γ0 _) (γ0 _)).le (mul_nonneg (l ..) (l ..))) (mul_nonneg (l ..) (l ..))
  replace h (s t p u q h1 h2) : Super (B s t p u q) lam := (h s t p u q h1 h2).imp fun _ => forall_and.1
  have l0 : 0 ≤ lam := by
    obtain ⟨v, v0, h⟩ := h 1 1 0 0 0 (by decide) (by decide)
    --> v : Dom × Trip → ℝ;  v0 : ∀ (i : Dom × Trip), 0 < v i
    --> h : ∀ (i : Dom × Trip), (B 1 1 0 0 0 *ᵥ v) i ≤ lam * v i
    refine nonneg_of_mul_nonneg_left (le_trans ?_ (h 0)) (v0 0)
    --> ⊢ 0 ≤ (B 1 1 0 0 0 *ᵥ v) 0
    exact dotProduct_nonneg_of_nonneg (B0 _ _ _ _ _ _) fun c => (v0 c).le
  have key (m) [NeZero m] : trace (Sy W τ w 1 ^ m) ≤ ∑ _ : Per W τ, √(∑ _ : Dom × Trip, lam ^ m) ^ (2 * n) := by
    refine (hw.cyc_ladder hW4).trans (sum_le_sum fun b _ => ?_)
    --> b : Per W τ;  x✝ : b ∈ univ
    --> ⊢ (ind (∃ a c, Fit a b c) * cyc fun j => ladder m w (b.dom 4 j 0) (b.dom 4 j 2) * (ladder m w (b.dom 4 j 2) (b.dom 4 j 4) * sh (tw τ j))) ≤ √(∑ x, lam ^ m) ^ (2 * n)
    by_cases k : ∃ a c, Fit a b c
    swap; /-> k : ¬∃ a c, Fit a b c -/ simp [k]
    --> k : ∃ a c, Fit a b c
    rw [ind_pos k, one_mul]
    --> ⊢ (cyc …) ≤ √(∑ x, lam ^ m) ^ (2 * n)
    obtain ⟨a, c, k⟩ := k
    --> a c : Per W τ;  k : Fit a b c
    let d (x j) (l : ZMod m → Dom) := ∏ t, γ (b.win 4 j (x - 1), (l t, b.dom 4 j x, l (t + 1)), b.win (n := 2 * n) 4 j (x + 2))
    refine cyc_le_gauge (d 0) (fun _ _ => prod_pos fun _ _ => γ0 _) (by have := n0.1; omega) fun j => ?_
    --> j : ZMod (2 * n)  ⊢ ∑ x, ∑ y, d 0 j x / d 0 (j + 1) y * (… * …) x y ^ 2 ≤ ∑ x, lam ^ m
    have e (l) : d 0 (j + 1) l = d 4 j (tw τ j +ᵥ l) := prod_congr rfl fun t _ => by
      --> l : ZMod m → Dom;  t : ZMod m;  x✝ : t ∈ univ
      --> ⊢ γ (b.win 4 (j + 1) (0 - 1), (l t, b.dom 4 (j + 1) 0, l (t + 1)), b.win 4 (j + 1) (0 + 2)) = γ (b.win 4 j (4 - 1), ((tw τ j +ᵥ l) t, b.dom 4 j 4, (tw τ j +ᵥ l) (t + 1)), b.win 4 j (4 + 2))
      rw [← inv (tw τ j)]; /-> ⊢ γ (tw τ j +ᵥ …) = … -/ simp [dom_next hW4, ← win_next hW4]
    obtain ⟨v, v0, h⟩ := (h (b.win 4 j (-1)) (b.win 4 j 6) (b.dom 4 j 0) (b.dom 4 j 2) (b.dom 4 j 4)
      (k.win 4 j (-1)).2.1 (k.win 4 j 4).2.1).pow (B0 _ _ _ _ _) l0 m
    --> v : Dom × Trip → ℝ;  v0 : ∀ (i : Dom × Trip), 0 < v i
    --> h : ∀ (i : Dom × Trip), (B (b.win 4 j (-1)) (b.win 4 j 6) (b.dom 4 j 0) (b.dom 4 j 2) (b.dom 4 j 4) ^ m *ᵥ v) i ≤ lam ^ m * v i
    refine le_of_eq_of_le (.trans ?_ (cyc_const _)) (sum_le_sum fun i _ => le_of_mul_le_mul_right
      ((single_le_sum (fun c _ => mul_nonneg ((B0 _ _ _ _ _).pow m i c) (v0 c).le) (mem_univ i)).trans (h i)) (v0 i))
    --> ⊢ … = cyc fun x => B (b.win 4 j (-1)) (b.win 4 j 6) (b.dom 4 j 0) (b.dom 4 j 2) (b.dom 4 j 4)
    simp only [e, ← mul_assoc, mul_sh, cyc, CT.sum_pair (α := Dom)]
    --> ⊢ ∑ x, ∑ x_1, d 0 j x / d 4 j (tw τ j +ᵥ x_1) * (… * …) x (tw τ j +ᵥ x_1) ^ 2 = ∑ x, ∑ x_1, ∑ x_2, ∑ x_3, ∏ x_4, B (b.win 4 j (-1)) (b.win 4 j 6) (b.dom 4 j 0) (b.dom 4 j 2) (b.dom 4 j 4) (x x_4, x_1 x_4, x_2 x_4, x_3 x_4) (x (x_4 + 1), x_1 (x_4 + 1), x_2 (x_4 + 1), x_3 (x_4 + 1))
    refine sum_congr rfl fun x _ => Fintype.sum_equiv (AddAction.toPerm (tw τ j)) _ _ fun y => ?_
    --> x : ZMod m → Dom;  x✝ : x ∈ univ;  y : ZMod m → Dom
    --> ⊢ d 0 j x / d 4 j (tw τ j +ᵥ y) * … x (tw τ j +ᵥ y) ^ 2 = ∑ x_1, ∑ x_2, ∏ x_3, B (b.win 4 j (-1)) (b.win 4 j 6) (b.dom 4 j 0) (b.dom 4 j 2) (b.dom 4 j 4) (x x_3, (AddAction.toPerm (tw τ j)) y x_3, x_1 x_3, x_2 x_3) (x (x_3 + 1), (AddAction.toPerm (tw τ j)) y (x_3 + 1), x_1 (x_3 + 1), x_2 (x_3 + 1))
    rw [sq, ← mul_assoc, mul_apply, Finset.mul_sum _ _ (_ / _), sum_mul_sum]
    --> ⊢ ∑ i, ∑ j_1, d 0 j x / d 4 j (tw τ j +ᵥ y) * (ladder m w (b.dom 4 j 0) (b.dom 4 j 2) x i * ladder m w (b.dom 4 j 2) (b.dom 4 j 4) i (tw τ j +ᵥ y)) * (ladder m w (b.dom 4 j 0) (b.dom 4 j 2) x j_1 * ladder m w (b.dom 4 j 2) (b.dom 4 j 4) j_1 (tw τ j +ᵥ y)) = …
    simp only [B, prod_mul_distrib, prod_div_distrib]; rfl
  --> key : ∀ (m : ℕ) [NeZero m], (Sy W τ w 1 ^ m).trace ≤ ∑ x, √(∑ x, lam ^ m) ^ (2 * n)
  grw [← pow_one (M w κ W τ), hw.norm_M κ0 le_rfl, div_pow, ← pow_mul, hW, mul_one]
  --> ⊢ ‖Sy W τ w 1‖ / κ ^ W ≤ lam ^ n / κ ^ W
  gcongr
  --> ⊢ ‖Sy W τ w 1‖ ≤ lam ^ n
  refine le_of_pow_le (C := Fintype.card (Per W τ) * 6561 ^ n) (by positivity) (frequently_atTop.2 fun j =>
    ⟨2 ^ (j + 1), (j.lt_add_one.trans Nat.lt_two_pow_self).le, ?_⟩)
  --> j : ℕ  ⊢ ‖Sy W τ w 1‖ ^ 2 ^ (j + 1) ≤ ↑(Fintype.card (Per W τ)) * 6561 ^ n * (lam ^ n) ^ 2 ^ (j + 1)
  grw [norm_le_trace (Sy_tr 1), key, pow_mul, Real.sq_sqrt (by positivity)]
  --> ⊢ ∑ x, (∑ x, lam ^ 2 ^ (j + 1)) ^ n ≤ ↑(Fintype.card (Per W τ)) * 6561 ^ n * (lam ^ n) ^ 2 ^ (j + 1)
  simp [mul_pow, mul_assoc, pow_right_comm lam n]
end IsMetric
end
end Mir
end

section -- Z.M.Tile
keep_only … (318 numbers) 
/-! The block model: tiles, rings, and duality. -/
namespace Mir
open Matrix Finset
noncomputable section
variable {S : Finset (ℤ × ℤ)} {c d : Conf} {x0 x1 y0 y1 u0 u1 v0 v1 : ℤ} {ρ : Bool} {a : Z3} {m n : ℕ} [NeZero m] [NeZero n]
keep_only … (27 numbers)  in
lemma Okay.map (h : Okay c x0 x1 y0 y1) (t : Z3) (i j) (k : x0 ≤ i + u0 ∧ i + u1 ≤ x1 ∧ y0 ≤ j + v0 ∧ j + v1 ≤ y1)
    (e : ∀ x y, u0 ≤ x ∧ x ≤ u1 ∧ v0 ≤ y ∧ y ≤ v1 → d x y = t + c (i + x) (j + y)) : Okay d u0 u1 v0 v1 := fun x y _ => by
  --> ⊢ Nine (trio d x y) (trio d x (y + 1)) (trio d x (y + 2))
  have := (nine_vadd t ..).2 (h (i + x) (j + y) (by omega))
  --> this : Nine (t +ᵥ trio c (i + x) (j + y)) (t +ᵥ trio c (i + x) (j + y + 1)) (t +ᵥ trio c (i + x) (j + y + 2))
  simpa (disch := omega) only [trio, e, add_assoc] using! this
keep_only … (52 numbers)  in
lemma okay_congr (e : ∀ x y, x0 ≤ x ∧ x ≤ x1 ∧ y0 ≤ y ∧ y ≤ y1 → d x y = a + c x y) : Okay d x0 x1 y0 y1 ↔ Okay c x0 x1 y0 y1 :=
  ⟨(·.map (-a) 0 0 (by simp) (by simp +contextual [e])), (·.map a 0 0 (by simp) (by simpa using e))⟩
lemma Okay.tp (h : Okay c x0 x1 y0 y1) : Okay (fun x y => c y x) y0 y1 x0 x1 := fun x y _ =>
  have ⟨a, b, c, d, e, f, g, h⟩ := h y x (by omega)
  ⟨d, e, f, a, b, c, g, h.symm⟩
lemma Okay.flip (h : Okay c x0 x1 y0 y1) (k) (e : y0 + v1 ≤ k ∧ k ≤ y1 + v0) : Okay (fun x y => c x (k - y)) x0 x1 v0 v1 :=
  fun x y _ => show Nine (trio c x _) (trio c x _) (trio c x _) by convert (h x (k - (y + 2)) (by omega)).symm using 2 <;> ring
lemma okay_halves (e : y0 + y1 = 9 ∧ y0 ≤ 4) : Okay c x0 x1 y0 5 ∧ Okay (fun x y => c x (9 - y)) x0 x1 y0 5 ↔ Okay c x0 x1 y0 y1 := by
  refine ⟨fun h x y _ => ?_, fun h => ⟨fun x y _ => h x y (by omega), h.flip 9 (by omega)⟩⟩
  --> h : Okay c x0 x1 y0 5 ∧ Okay (fun x y => c x (9 - y)) x0 x1 y0 5;  x y : ℤ
  --> x✝ : x0 ≤ x ∧ x + 2 ≤ x1 ∧ y0 ≤ y ∧ y + 2 ≤ y1
  --> ⊢ Nine (trio c x y) (trio c x (y + 1)) (trio c x (y + 2))
  by_cases y < 4
  --> h✝ : y < 4
  · exact h.1 x y (by omega)
  --> h✝ : ¬y < 4
  · simpa using h.2.flip (v0 := 4) (v1 := y1) 9 (by omega) x y (by omega)
@[simp] lemma mir_mir (y) : mir ρ (mir ρ y) = y := by grind
@[simp] lemma mir_false (y) : mir false y = 9 - y := rfl
@[grind =] lemma fill_cut_eq (x y) : fill (cut c : Pat S) x y = if (x, y) ∈ S then c x y else 0 := rfl
lemma cut_surj : (cut (S := S)).Surjective := fun e => ⟨_, cut_fill e⟩
@[simp] lemma vadd_cut : a +ᵥ (cut c : Pat S) = cut fun x y => a + c x y := rfl
abbrev Tile := Pat (box (-1) 10 0 1 ∪ box (-1) 10 8 9 ∪ box 0 1 (-1) 10 ∪ box 8 9 (-1) 10 ∪ box 0 9 0 9)
def south (h : Tile) : Edge := cut (fill h)
def north (h : Tile) : Edge := cut fun x y => fill h x (9 - y)
def wst (h : Tile) : Edge := west (fill h)
def est (h : Tile) : Edge := east (fill h)
def mid (h : Tile) : Mid := cut (fill h)
def tp (h : Tile) : Tile := west (fill h)
def up (ρ : Bool) (h : Pat S) : Pat S := cut fun x y => fill h x (mir ρ y)
def Good (h : Tile) : Prop := Okay (fill h) 0 9 0 5
keep_only … (99 numbers)  in
@[simp] lemma south_cut : south (cut c) = cut c := cut_eq.2 (by grind)
@[simp] lemma north_cut : north (cut c) = cut fun x y => c x (9 - y) := cut_eq.2 (by grind)
@[simp] lemma wst_cut : wst (cut c) = cut fun x y => c y x := by rw [wst, west, cut_eq]; /-> ⊢ ∀ (x y : ℤ), (x, y) ∈ box (-1) 10 0 1 ∪ box 0 1 (-1) 2 ∪ box 8 9 (-1) 2 → fill (cut c) y x = c y x -/ grind
@[simp] lemma est_cut : est (cut c) = cut fun x y => c (9 - y) x := by rw [est, east, cut_eq]; /-> ⊢ ∀ (x y : ℤ), (x, y) ∈ box (-1) 10 0 1 ∪ box 0 1 (-1) 2 ∪ box 8 9 (-1) 2 → fill (cut c) (9 - y) x = c (9 - y) x -/ grind
@[simp] lemma mid_cut : mid (cut c) = cut c := cut_eq.2 (by grind)
keep_only … (99 numbers)  in
@[simp] lemma tp_cut : tp (cut c) = cut fun x y => c y x := by rw [tp, west, cut_eq]; /-> ⊢ ∀ (x y : ℤ), (x, y) ∈ box (-1) 10 0 1 ∪ box (-1) 10 8 9 ∪ box 0 1 (-1) 10 ∪ box 8 9 (-1) 10 ∪ box 0 9 0 9 → fill (cut c) y x = c y x -/ grind
keep_only … (104 numbers)  in
@[simp] lemma up_cut : up ρ (cut c : Tile) = cut fun x y => c x (mir ρ y) := cut_eq.2 (by grind (splits := 30))
@[simp] lemma up_cut' : up ρ (cut c : Mid) = cut fun x y => c x (mir ρ y) := cut_eq.2 (by grind)
keep_only … (104 numbers)  in
@[simp] lemma fl_cut : fl ρ (cut c) = cut fun x y => c (mir ρ x) y := cut_eq.2 (by grind)
keep_only … (101 numbers)  in
@[simp] lemma rev_cut : rev (cut c : Edge) = cut fun x y => c x (1 - y) := cut_eq.2 (by grind)
@[simp] lemma rev_cut' : rev (cut c : Half) = cut fun x y => c x (1 - y) := cut_eq.2 (by grind)
@[simp] lemma low_cut : low (cut c) = cut c := cut_eq.2 (by grind)
@[simp] lemma cut_mir (c : Conf) : (cut fun x y => c x (mir ρ y) : Edge) = cut fun x y => c x (9 - y) := cut_eq.2 (by grind)
keep_only … (99 numbers)  in
@[simp] lemma good_cut : Good (cut c) ↔ Okay c 0 9 0 5 := okay_congr (a := 0) (by grind)
@[simp] lemma okay_vadd : Okay (fun x y => a + c x y) x0 x1 y0 y1 ↔ Okay c x0 x1 y0 y1 := okay_congr fun _ _ _ => rfl
@[simp] lemma rev_rev : ∀ e : Edge, rev (rev e) = e := by simp [cut_surj.forall]
@[simp] lemma fl_fl : ∀ e, fl ρ (fl ρ e) = e := by simp [cut_surj.forall]
lemma up_up : (up ρ : Tile → _).Involutive := by simp [Function.Involutive, cut_surj.forall]
lemma rev_fl : ∀ e, rev (fl ρ e) = fl ρ (rev e) := by simp [cut_surj.forall]
@[simp] lemma fl_vadd : ∀ e, fl ρ (a +ᵥ e) = a +ᵥ fl ρ e := by simp [cut_surj.forall]
@[simp] lemma edge_vadd : ∀ e, low (a +ᵥ e) = a +ᵥ low e ∧ rev (a +ᵥ e) = a +ᵥ rev e := by simp [cut_surj.forall]
@[simp] lemma tile_vadd : ∀ h, south (a +ᵥ h) = a +ᵥ south h ∧ north (a +ᵥ h) = a +ᵥ north h ∧ wst (a +ᵥ h) = a +ᵥ wst h ∧
    est (a +ᵥ h) = a +ᵥ est h ∧ mid (a +ᵥ h) = a +ᵥ mid h ∧ (Good (a +ᵥ h) ↔ Good h) := by simp [cut_surj.forall]
@[simp] lemma tile_up : ∀ h, south (up ρ h) = north h ∧ wst (up ρ h) = fl ρ (wst h) ∧ est (up ρ h) = fl ρ (est h) ∧
    mid (up ρ h) = up ρ (mid h) := by simp [cut_surj.forall]
@[simp] lemma tile_tp : ∀ h, south (tp h) = wst h ∧ north (tp h) = est h ∧ wst (tp h) = south h ∧ est (tp h) = north h := by
  simp [cut_surj.forall]
lemma tp_bij : tp.Bijective := Function.Involutive.bijective (by simp [Function.Involutive, cut_surj.forall])
@[simp] lemma north_up (h) : north (up ρ h) = south h := by rw [← (tile_up _).1, up_up]
keep_only … (71 numbers)  in
lemma IsMetric.midW_cut {w} (hw : IsMetric w) (a : Z3) : midW w (a +ᵥ cut c) = ∏ i ∈ range 8, w (trio c i 4) (trio c i 5) :=
  prod_congr rfl fun i h => by
    --> ⊢ w (trio (fill (a +ᵥ cut c)) (↑i) 4) (trio (fill (a +ᵥ cut c)) (↑i) 5) = w (trio c (↑i) 4) (trio c (↑i) 5)
    rw [← hw.2 a (trio c ..)]
    --> ⊢ … = w (a +ᵥ trio c (↑i) 4) (a +ᵥ trio c (↑i) 5)
    simp (disch := grind) [trio, fill_cut]
def Sound (X : Matrix Edge Edge ℝ) : Prop := Pos X ∧ Inv X ∧ ∀ ρ e f, X (fl ρ e) (fl ρ f) = X e f
lemma Sound.sh (a) : Sound (sh a) :=
  ⟨.pm _, .pm fun _ _ => vadd_comm .., by simp [sh_apply, Function.Involutive.eq_iff fl_fl]⟩
def bond (u : List Bool) (X : Matrix Edge Edge ℝ) (j : ZMod n) : Matrix Edge Edge ℝ :=
  pm (bif u.getD j.val false then id else rev) * if j.val + 1 = n then X else 1
variable {X Y : Matrix Edge Edge ℝ} {u v : List Bool}
keep_only … (65 numbers)  in
lemma Sound.bond (h : Sound X) (j : ZMod n) : Sound (bond u X j) := by
  obtain ⟨a, b, c⟩ : Sound (if j.val + 1 = n then X else 1) := by split_ifs; /-> h✝ : j.val + 1 = n  ⊢ Sound X -/ exacts [h, sh_zero (α := Edge) ▸ .sh 0]
  simp only [Sound, Pos, Inv, Mir.bond, pm_mul] at *
  --> h : (∀ (i j : Edge), 0 ≤ X i j) ∧ (∀ (a : Z3) (x y : Edge), X (a +ᵥ x) (a +ᵥ y) = X x y) ∧ ∀ (ρ : Bool) (e f : Edge), X (fl ρ e) (fl ρ f) = X e f
  --> a : ∀ (i j_1 : Edge), 0 ≤ (if j.val + 1 = n then X else 1) i j_1
  --> b : ∀ (a : Z3) (x y : Edge), (if j.val + 1 = n then X else 1) (a +ᵥ x) (a +ᵥ y) = (if j.val + 1 = n then X else 1) x y
  --> ⊢ (long)
  cases u.getD j.val false <;> simp [a, b, c, rev_fl]
lemma bond_plain (j : ZMod n) (e f) : bond (P n) (sh a) j e f = ind (rev e = tw a j +ᵥ f) := by
  simp [bond, ← sh_tw, sh_apply, P, j.val_lt, -mul_sh]
lemma revs : (rev ∘ · : (ZMod n → Edge) → _).Involutive := fun _ => funext fun _ => rev_rev _
lemma inv_revs : Inv (pm (rev ∘ · : (ZMod n → Edge) → _)) := .pm fun _ _ => funext fun _ => (edge_vadd _).2
namespace Kind
variable (K : Kind)
lemma mid_nonneg (y) : 0 ≤ midW K.w y := prod_nonneg fun _ _ => K.hw.1 ..
lemma mid_vadd : ∀ y, midW K.w (a +ᵥ y) = midW K.w y := cut_surj.forall.2 fun c => by
  --> ⊢ midW K.w (a +ᵥ cut c) = midW K.w (cut c)
  rw [K.hw.midW_cut, ← K.hw.midW_cut 0, zero_vadd]
lemma up_true : ∀ y : Mid, up true y = y := by simp only [cut_surj.forall, up_cut', cut_eq]; /-> ⊢ ∀ (x : Conf) (x_1 y : ℤ), (x_1, y) ∈ box 0 9 4 5 → x x_1 (mir true y) = x x_1 y -/ grind
lemma mid_up (y) : midW K.w (up K.ρ y) = midW K.w y := by
  cases h : K.ρ
  --> h : K.ρ = false  ⊢ midW K.w (up false y) = midW K.w y
  · rw [K.plain h]; /-> ⊢ midW 1 (up false y) = midW 1 y -/ rfl
  --> h : K.ρ = true  ⊢ midW K.w (up true y) = midW K.w y
  · rw [up_true]
def base (h : Tile) : ℝ := ind (Good h ∧ Good (up K.ρ h)) * (midW K.w (mid h) * (K.g (south h) * K.g (north h)))
def wt (h : Tile) : ℝ := K.base h * (K.c * (K.v (wst h) * K.v (est h)))
lemma base_nonneg (h) : 0 ≤ K.base h := mul_nonneg ind_nonneg (mul_nonneg (K.mid_nonneg _) (mul_nonneg (K.hg.1 _) (K.hg.1 _)))
lemma wt_nonneg (h) : 0 ≤ K.wt h := mul_nonneg (K.base_nonneg h) (mul_nonneg K.c0.le (mul_nonneg (K.hv.1 _) (K.hv.1 _)))
lemma base_vadd (h) : K.base (a +ᵥ h) = K.base h := by
  have : ∀ h : Tile, up K.ρ (a +ᵥ h) = a +ᵥ up K.ρ h := by simp [cut_surj.forall]
  simp [base, this, K.hg.2, mid_vadd]
lemma wt_up (h) : K.wt (up K.ρ h) = K.wt h := by
  simp only [wt, base, tile_up, north_up, up_up h, mid_up, K.hv.3, ind_and]; /-> ⊢ ind (Good (up K.ρ h)) * ind (Good h) * (midW K.w (mid h) * (K.g (north h) * K.g (south h))) * (K.c * (K.v (wst h) * K.v (est h))) = ind (Good h) * ind (Good (up K.ρ h)) * (midW K.w (mid h) * (K.g (south h) * K.g (north h))) * (K.c * (K.v (wst h) * K.v (est h))) -/ ring
def row (n) [NeZero n] (u : List Bool) (X : Matrix Edge Edge ℝ) : Matrix (ZMod n → Edge) (ZMod n → Edge) ℝ :=
  Mir.row K.wt south north wst est (bond u X)
section
variable (hX : Sound X)
include hX
lemma row_pos : Pos (K.row n u X) := .span fun _ => prod_nonneg fun j _ => mul_nonneg (K.wt_nonneg _) ((hX.bond j).1 ..)
lemma row_inv : Inv (K.row n u X) := fun a _ _ => span_equiv (AddAction.bijective a)
  (by simp [wt, base_vadd, K.hv.2, (hX.bond _).2.1 a]) (by simp [@funext_iff (ZMod n)])
keep_only … (47 numbers)  in
lemma row_tr : (K.row n u X)ᵀ = K.row n u X := ext fun _ _ => span_equiv (@up_up K.ρ).bijective.comp_left
  (by simp [wt_up, (hX.bond _).2.2]) fun _ => and_comm.trans (by simp [Function.comp_def])
@[reducible] def loop (n : ℕ) [NeZero n] (u : List Bool) : Loop :=
  { ι := ZMod n → Edge
    B := K.row n u X * pm (rev ∘ ·)
    R := pm (rev ∘ ·)
    C := sh 1
    nonneg _ _ := ⟨(K.row_pos hX).mul (.pm _) .., ind_nonneg, ind_nonneg⟩
    RR := pm_sq revs
    Rt := pm_tr revs
    Bt := by simp [mul_assoc, pm_sq revs, pm_tr revs, K.row_tr hX]
    CCC := (sh_pow 3).trans sh_zero
    Ct := (sh_tr 1).trans (sh_pow 2).symm
    CB := ((K.row_inv hX).mul inv_revs).comm 1
    CR := inv_revs.comm 1 }
keep_only … (69 numbers)  in
lemma trace_word (h : v.length = m) :
    trace ((K.loop hX n u).word v * tpow Y) = cyc fun i : ZMod m => K.row n u X * tpow (bond v Y i) := by
  have one : tpow (n := n) (1 : Matrix Edge Edge ℝ) = 1 := by rw [← pm_id, tpow_pm]; /-> ⊢ (pm fun x => id ∘ x) = 1 -/ exact pm_id
  simp only [bond, tpow_mul, ← mul_assoc, apply_ite tpow, one]
  --> ⊢ … = cyc fun i => K.row n u X * tpow (pm (bif v.getD i.val false then id else rev)) * if i.val + 1 = m then tpow Y else 1
  rw [cyc_last fun i => K.row n u X * tpow (pm (bif v.getD i false then id else rev)), Loop.word]
  --> ⊢ ((List.map (fun s => bif s then (K.loop hX n u).B * (K.loop hX n u).R else (K.loop hX n u).B) v).prod * tpow Y).trace = ((List.map (fun i => K.row n u X * tpow (pm (bif v.getD i false then id else rev))) (List.range m)).prod * tpow Y).trace
  congr 3
  --> ⊢ List.map … v = List.map … (List.range m)
  refine List.ext_getElem (by simpa) fun i h _ => ?_
  --> i : ℕ
  --> h : i < (List.map (fun s => bif s then (K.loop hX n u).B * (K.loop hX n u).R else (K.loop hX n u).B) v).length
  --> x✝ : i < (List.map (fun i => K.row n u X * tpow (pm (bif v.getD i false then id else rev))) (List.range m)).length
  --> ⊢ (List.map … v)[i] = (List.map … (List.range m))[i]
  rw [List.length_map] at h
  --> h : i < v.length
  cases e : v[i] <;> simp [h, e, show pm (fun x : ZMod n → Edge => x) = 1 from pm_id, tpow_pm, mul_assoc, pm_sq revs]
end
variable (hX : Sound X) (hY : Sound Y) (h : K.ρ = false ∧ K.v = K.g)
include h
lemma wt_cut : K.wt (cut c) = ind (Okay c 0 9 0 9) * K.c *
    (K.g (cut c) * K.g (cut fun x y => c x (9 - y))) * (K.g (cut fun x y => c y x) * K.g (cut fun x y => c (9 - y) x)) := by
  simp [wt, base, h, K.plain h.1, midW, okay_halves (y0 := 0) (y1 := 9)]; /-> ⊢ ind (Okay c 0 9 0 9) * … * (K.c * …) = ind (Okay c 0 9 0 9) * K.c * (K.g (cut c) * K.g (cut fun x y => c x (9 - y))) * (K.g (cut fun x y => c y x) * K.g (cut fun x y => c (9 - y) x)) -/ ring
lemma wt_tp : ∀ t, K.wt (tp t) = K.wt t := cut_surj.forall.2 fun c => by
  --> ⊢ K.wt (tp (cut c)) = K.wt (cut c)
  simpa [K.wt_cut h, Iff.intro .tp (Okay.tp (c := c) (x0 := 0) (x1 := 9) (y0 := 0) (y1 := 9))] using mul_right_comm ..
keep_only … (42 numbers)  in
theorem dual (hu : u.length = n) (hv : v.length = m) :
    trace ((K.loop hX n u).word v * tpow Y) = trace ((K.loop hY m v).word u * tpow X) := by
  rw [K.trace_word hX hv, K.trace_word hY hu, row, row_dual]
  --> ⊢ (cyc fun j => Mir.row K.wt wst est south north (bond v Y) * tpow (bond u X j)) = cyc fun i => K.row m v Y * tpow (bond u X i)
  congr! 3
  --> x✝ : ZMod n  ⊢ Mir.row K.wt wst est south north (bond v Y) = K.row m v Y
  exact ext fun _ _ => span_equiv tp_bij.comp_left (by simp [K.wt_tp h]) (by simp [Function.comp_def])
end Kind
end
end Mir
end

section -- Z.M.Neutral
keep_only … (436 numbers) 
/-! From the seeds to the Frobenius norm on a plain ring, in any model. -/
namespace Mir
open Matrix Finset
noncomputable section
variable {α : Type} [Fintype α] {n : ℕ} {l X0 X : ℝ}
lemma sum_three {R} [AddCommMonoid R] (f : Z3 → R) : ∑ a, f a = f 0 + f 1 + f 2 := Fin.sum_univ_three f
lemma all_three {p : Z3 → Prop} : (∀ a, p a) ↔ p 0 ∧ p 1 ∧ p 2 := Fin.forall_fin_succ.trans (.and .rfl Fin.forall_fin_two)
keep_only … (184 numbers)  in
lemma Eigen.sq_le {A W : Matrix α α ℝ} (h : Eigen A l) (δ : α → ℝ) (hW : ∀ x z, 0 < W x z ∧ 1 / W x z + 1 / W z x ≤ 2) :
    l ^ 2 ≤ ∑ x, ∑ z, A x z ^ 2 * (Real.exp (δ x) * Real.exp (-δ z) * W x z) := by
  obtain ⟨v, v0, h⟩ := h
  --> v : α → ℝ;  v0 : v ≠ 0;  h : A *ᵥ v = l • v
  obtain ⟨i, (_ : v i ≠ 0)⟩ := Function.ne_iff.1 v0
  --> i : α;  h✝ : v i ≠ 0
  let p (x) := Real.exp (δ x) * v x ^ 2
  have p0 : 0 < ∑ x, p x := sum_pos' (fun _ _ => by positivity) ⟨i, mem_univ _, by positivity⟩
  have k : ∑ x, ∑ z, (p x * p z / W x z + p z * p x / W z x) ≤ ∑ x, ∑ z, 2 * (p x * p z) := by
    gcongr (∑ x, ∑ z, ?_) with x _ z
    --> x : α;  a✝¹ : x ∈ univ;  z : α;  a✝ : z ∈ univ
    --> ⊢ p x * p z / W x z + p z * p x / W z x ≤ 2 * (p x * p z)
    linear_combination p x * p z * (hW x z).2
  simp only [sum_add_distrib, ← Finset.mul_sum, ← Finset.sum_mul] at k
  --> k : ∑ x, ∑ x_1, p x * p x_1 / W x x_1 + ∑ x, ∑ x_1, p x_1 * p x / W x_1 x ≤ 2 * ((∑ i, p i) * ∑ i, p i)
  rw [sum_comm, ← two_mul, mul_le_mul_iff_right₀ two_pos, sum_comm] at k
  --> k : ∑ y, ∑ x, p y * p x / W y x ≤ (∑ i, p i) * ∑ i, p i
  have := sum_sq_le_sum_mul_sum_of_sq_le_mul univ (r := fun (x, z) => Real.exp (δ x) * v x * (A x z * v z))
    (f := fun (x, z) => A x z ^ 2 * (Real.exp (δ x) * Real.exp (-δ z) * W x z)) (g := fun (x, z) => p x * p z / W x z) ?_ ?_ ?_
  --> this : (∑ i, match i with | (x, z) => Real.exp (δ x) * v x * (A x z * v z)) ^ 2 ≤ (∑ i, match i with | (x, z) => A x z ^ 2 * (Real.exp (δ x) * Real.exp (-δ z) * W x z)) * ∑ i, match i with | (x, z) => p x * p z / W x z
  · replace h (x) : ∑ z, A x z * v z = l * v x := congrFun h x
    simp only [Fintype.sum_prod_type, ← Finset.mul_sum, h, mul_left_comm _ l, mul_assoc _ (v _), ← sq] at this
    --> this : (l * ∑ i, Real.exp (δ i) * v i ^ 2) ^ 2 ≤ (∑ x, ∑ x_1, A x x_1 ^ 2 * (Real.exp (δ x) * Real.exp (-δ x_1) * W x x_1)) * ∑ x, ∑ x_1, p x * p x_1 / W x x_1
    refine le_of_mul_le_mul_right (le_of_eq_of_le (by ring) (this.trans (mul_le_mul_of_nonneg_left k ?_))) (mul_pos p0 p0)
    --> ⊢ 0 ≤ ∑ x, ∑ x_1, A x x_1 ^ 2 * (Real.exp (δ x) * Real.exp (-δ x_1) * W x x_1)
    exact sum_nonneg fun x _ => sum_nonneg fun z _ => by positivity [(hW x z).1]
  --> ⊢ ∀ i ∈ univ, 0 ≤ match i with | (x, z) => A x z ^ 2 * (Real.exp (δ x) * Real.exp (-δ z) * W x z)
  all_goals rintro ⟨x, z⟩ -; have := (hW x z).1; simp only [Real.exp_neg]
  --> x z : α;  this : 0 < W x z  ⊢ 0 ≤ A x z ^ 2 * (Real.exp (δ x) * (Real.exp (δ z))⁻¹ * W x z)
  iterate 2 positivity
  --> x z : α;  this : 0 < W x z
  --> ⊢ (Real.exp (δ x) * v x * (A x z * v z)) ^ 2 ≤ A x z ^ 2 * (Real.exp (δ x) * (Real.exp (δ z))⁻¹ * W x z) * (p x * p z / W x z)
  exact le_of_eq (by simp only [p]; /-> ⊢ … = … * (Real.exp (δ x) * v x ^ 2 * (Real.exp (δ z) * v z ^ 2) / W x z) -/ field)
keep_only … (222 numbers)  in
lemma le_mix {s ν : Z3 → ℝ} (h : Bound s X0 X) (k : ∀ a, 0 ≤ s a ∧ ν a ≤ √(s a) ^ n ∧ ν 1 ≤ ν a) (hn : 2 ≤ n) :
    ν 0 + 2 * ν 1 ≤ 3 * mix X0 X n := by
  obtain ⟨a, m⟩ := Finite.exists_min s
  --> a : Z3;  m : ∀ (x : Z3), s a ≤ s x
  grw [(k a).2.2, (k a).2.1, (k 0).2.1, mix, mul_div_cancel₀ _ three_ne_zero]
  --> ⊢ √(s 0) ^ n + 2 * √(s a) ^ n ≤ √X0 ^ n + 2 * √((3 * X - X0) / 2) ^ n
  obtain ⟨h0, h⟩ := h
  --> h0 : s 0 ≤ X0;  h : s 0 + s 1 + s 2 ≤ 3 * X
  obtain l | l := le_total √(s a) √((3 * X - X0) / 2)
  --> l : √(s a) ≤ √((3 * X - X0) / 2)
  · gcongr
  --> l : √((3 * X - X0) / 2) ≤ √(s a)
  obtain ⟨n, rfl⟩ := Nat.exists_eq_add_of_le' hn
  --> k : ∀ (a : Z3), 0 ≤ s a ∧ ν a ≤ √(s a) ^ (n + 2) ∧ ν 1 ≤ ν a;  hn : 2 ≤ n + 2
  --> ⊢ √(s 0) ^ (n + 2) + 2 * √(s a) ^ (n + 2) ≤ √X0 ^ (n + 2) + 2 * √((3 * X - X0) / 2) ^ (n + 2)
  have t (u v) (n : ℕ) : (n + 2) * √u ^ n * (√v ^ 2 - √u ^ 2) ≤ 2 * (√v ^ (n + 2) - √u ^ (n + 2)) := by
    induction n with
    --> k : ∀ (a : Z3), 0 ≤ s a ∧ ν a ≤ √(s a) ^ (n + 2) ∧ ν 1 ≤ ν a;  hn : 2 ≤ n + 2
    --> ⊢ (↑0 + 2) * √u ^ 0 * (√v ^ 2 - √u ^ 2) ≤ 2 * (√v ^ (0 + 2) - √u ^ (0 + 2))
    | zero => simp
    --> ih : (↑n + 2) * √u ^ n * (√v ^ 2 - √u ^ 2) ≤ 2 * (√v ^ (n + 2) - √u ^ (n + 2))
    --> ⊢ (↑(n + 1) + 2) * √u ^ (n + 1) * (√v ^ 2 - √u ^ 2) ≤ 2 * (√v ^ (n + 1 + 2) - √u ^ (n + 1 + 2))
    | succ n ih => push_cast; /-> ⊢ (↑n + 1 + 2) * √u ^ (n + 1) * (√v ^ 2 - √u ^ 2) ≤ 2 * (√v ^ (n + 1 + 2) - √u ^ (n + 1 + 2)) -/ linear_combination √v * ih + √u ^ n * ((n + 1) * √u + (n + 2) * √v) * sq_nonneg (√u - √v)
  have : 2 * (√(s a) ^ 2 - √((3 * X - X0) / 2) ^ 2) ≤ √X0 ^ 2 - √(s 0) ^ 2 := by
    grw [Real.sq_sqrt (k a).1, Real.sq_sqrt (k 0).1, Real.sq_sqrt', Real.sq_sqrt', ← le_max_left, ← le_max_left]
    --> ⊢ 2 * (s a - (3 * X - X0) / 2) ≤ X0 - s 0
    linarith [m 1, m 2]
  linear_combination (t (s 0) X0 n + 2 * t (s a) ((3 * X - X0) / 2) n + (n + 2) * mul_le_mul
    (pow_le_pow_left₀ (by simp) (Real.sqrt_le_sqrt (m 0)) n) this (by grw [l]; simp) (by simp)) / 2
namespace Sector
variable (L : Loop)
def t (u : List Bool) (a : Z3) : ℝ := trace (L.C ^ a.val * L.word u)
def avg (u : List Bool) : ℝ := (t L u 0 + 2 * t L u 1) / 3
keep_only … (121 numbers)  in
lemma C_N : L.C * L.N = L.N := by
  simp only [Loop.N, Matrix.mul_smul, mul_add, ← pow_succ', L.CCC, ← sq, mul_one]; /-> ⊢ (1 / 3) • (L.C + L.C ^ 2 + 1) = (1 / 3) • (1 + L.C + L.C ^ 2) -/ module
lemma comm {X} (h : Commute L.C X) : Commute L.N X := (((Commute.one_left X).add_left h).add_left (h.pow_left 2)).smul_left _
lemma Nt : L.Nᵀ = L.N := by simp [Loop.N, L.Ct, ← pow_mul, pow_succ _ 3, L.CCC, add_right_comm]
lemma NN : L.N * L.N = L.N := by
  nth_rw 1 [Loop.N]; simp only [Matrix.smul_mul, add_mul, sq, mul_assoc, C_N, one_mul]; /-> ⊢ (1 / 3) • (L.N + L.N + L.N) = L.N -/ module
lemma eig_iff (h : l ≠ 0) : Eigen (L.N * L.B) l ↔ L.Eig l := exists_congr fun v => .and .rfl <| by
  --> ⊢ (L.N * L.B) *ᵥ v = l • v ↔ L.C *ᵥ v = v ∧ L.B *ᵥ v = l • v
  have this (h : L.C *ᵥ v = v) : (L.N * L.B) *ᵥ v = L.B *ᵥ v := by
    rw [comm L L.CB, ← mulVec_mulVec]; congr 1
    --> ⊢ L.N *ᵥ v = v
    simp only [Loop.N, smul_mulVec, add_mulVec, sq, ← mulVec_mulVec, h, one_mulVec]; /-> ⊢ (1 / 3) • (v + v + v) = v -/ module
  refine ⟨fun e => ?_, fun e => this e.1 ▸ e.2⟩
  --> e : (L.N * L.B) *ᵥ v = l • v  ⊢ L.C *ᵥ v = v ∧ L.B *ᵥ v = l • v
  have k : L.C *ᵥ v = v := smul_right_injective _ h (by simp only [← mulVec_smul, ← e, mulVec_mulVec, ← mul_assoc, C_N])
  exact ⟨k, this k ▸ e⟩
lemma pow_tr (n : ℕ) : (L.B ^ n)ᵀ = L.R * L.B ^ n * L.R := by
  rw [transpose_pow, L.Bt]; /-> ⊢ (L.R * L.B * L.R) ^ n = L.R * L.B ^ n * L.R -/ exact Units.conj_pow ⟨_, _, L.RR, L.RR⟩ ..
lemma word_P : L.word (P n) = L.B ^ n := by simp [Loop.word, P]
lemma word_T (h : 0 < n) : L.word (T n n) = L.B ^ n * (L.B ^ n)ᵀ := by
  rw [pow_tr, ← pow_sub_one_mul h.ne']; /-> ⊢ L.word (T n n) = L.B ^ (n - 1) * L.B * (L.R * (L.B ^ (n - 1) * L.B) * L.R) -/ simp [Loop.word, T, Q, P, mul_assoc]
keep_only … (163 numbers)  in
lemma even {u} (h : u = P n ∨ u = T 1 1) : t L u 2 = t L u 1 ∧ trace (L.N * L.word u) = avg L u := by
  suffices trace (L.C ^ 2 * L.word u) = trace (L.C ^ 1 * L.word u) from
    ⟨this, by simp [Loop.N, add_mul, this, avg, t, ZMod.val_one]; /-> this : (L.C ^ 2 * L.word u).trace = (L.C ^ 1 * L.word u).trace  ⊢ 3⁻¹ * (L.word u).trace + 3⁻¹ * (L.C * L.word u).trace + 3⁻¹ * (L.C * L.word u).trace = ((L.word u).trace + 2 * (L.C * L.word u).trace) / 3 -/ ring⟩
  rw [← L.Ct, ← trace_transpose, transpose_mul, transpose_transpose, trace_mul_comm, pow_one]
  --> ⊢ (L.C * (L.word u)ᵀ).trace = (L.C * L.word u).trace
  obtain rfl | rfl := h
  --> ⊢ (L.C * (L.word (P n))ᵀ).trace = (L.C * L.word (P n)).trace
  · rw [word_P, pow_tr, ← mul_assoc, L.CR.left_comm, trace_mul_cycle, L.RR, one_mul]
  --> ⊢ (L.C * (L.word (T 1 1))ᵀ).trace = (L.C * L.word (T 1 1)).trace
  · simp [word_T]
lemma trace_N : trace (L.N * L.B ^ n) = avg L (P n) := word_P L ▸ (even L (.inl rfl)).2
keep_only … (122 numbers)  in
lemma hs2_N : hs2 (L.N * L.B) = avg L (T 1 1) ∧ hs2 ((1 - L.N) * L.B) = t L (T 1 1) 0 - avg L (T 1 1) := by
  have this (X : Matrix L.ι L.ι ℝ) : hs2 (X * L.B) = trace (Xᵀ * X * L.word (T 1 1)) := by
    rw [hs2_eq, transpose_mul, trace_mul_cycle']; /-> ⊢ (Xᵀ * (X * L.B * L.Bᵀ)).trace = (Xᵀ * X * L.word (T 1 1)).trace -/ simp [word_T, mul_assoc]
  rw [this, this]
  --> ⊢ (L.Nᵀ * L.N * L.word (T 1 1)).trace = avg L (T 1 1) ∧ ((1 - L.N)ᵀ * (1 - L.N) * L.word (T 1 1)).trace = t L (T 1 1) 0 - avg L (T 1 1)
  simp [Nt, NN, mul_sub, sub_mul, (even L (n := 0) (.inr rfl)).2, t]
lemma one_le_zero : t L (T 1 1) 1 ≤ t L (T 1 1) 0 := by
  have := (hs2_N L).2 ▸ hs2_nonneg _
  --> this : 0 ≤ t L (T 1 1) 0 - avg L (T 1 1)
  rw [avg] at this; /-> this : 0 ≤ t L (T 1 1) 0 - (t L (T 1 1) 0 + 2 * t L (T 1 1) 1) / 3 -/ linarith
keep_only … (255 numbers)  in
lemma hs2_charged {X : Matrix L.ι L.ι ℝ} (h : X * L.N = 0) {Y} (c : Commute L.C Y) : hs2 (X * Y) ≤ hs2 X * (hs2 Y / 2) := by
  let I := L.C - L.Cᵀ
  have e {X : Matrix L.ι L.ι ℝ} (h : X * L.N = 0) : X * I * (X * I)ᵀ = (3 : ℝ) • (X * Xᵀ) := by
    have : I * Iᵀ = (3 : ℝ) • (1 - L.N) := by
      simp [I, Loop.N, L.Ct, ← pow_mul, pow_succ _ 3, L.CCC, mul_sub, sub_mul, ← sq, ← pow_succ _ 2, ← pow_succ' _ 2]; /-> ⊢ 1 - L.C - (L.C ^ 2 - 1) = 3 • (1 - (3⁻¹ • 1 + 3⁻¹ • L.C + 3⁻¹ • L.C ^ 2)) -/ module
    simp [← mul_assoc, mul_assoc X I, this, mul_sub, h]
  have o (i) : (X * I * Xᵀ) i i = 0 := by
    simp only [I, mul_sub, sub_mul, Matrix.sub_apply, sub_eq_zero]
    --> ⊢ (X * L.C * Xᵀ) i i = (X * L.Cᵀ * Xᵀ) i i
    rw [← transpose_apply (_ * _)]; /-> ⊢ (X * L.C * Xᵀ)ᵀ i i = (X * L.Cᵀ * Xᵀ) i i -/ simp only [transpose_mul, transpose_transpose, mul_assoc]
  have k (i j) : 3 * (X * Y) i j ^ 2 + (X * I * Y) i j ^ 2 ≤ 3 * ((∑ k, X i k ^ 2) * ∑ k, Y k j ^ 2) := by
    have e := congrFun₂ (e h) i i
    --> e : (X * I * (X * I)ᵀ) i i = (3 • (X * Xᵀ)) i i
    specialize o i
    --> o : (X * I * Xᵀ) i i = 0
    generalize X * I = Z at o e
    --> Z : Matrix L.ι L.ι ℝ;  o : (Z * Xᵀ) i i = 0;  e : (Z * Zᵀ) i i = (3 • (X * Xᵀ)) i i
    --> ⊢ 3 * (X * Y) i j ^ 2 + (Z * Y) i j ^ 2 ≤ 3 * ((∑ k, X i k ^ 2) * ∑ k, Y k j ^ 2)
    have := sum_mul_sq_le_sq_mul_sq univ (fun k => (X * Y) i j * 3 * X i k + (Z * Y) i j * Z i k) (Y · j)
    --> this : (∑ i_1, ((X * Y) i j * 3 * X i i_1 + (Z * Y) i j * Z i i_1) * Y i_1 j) ^ 2 ≤ (∑ i_1, ((X * Y) i j * 3 * X i i_1 + (Z * Y) i j * Z i i_1) ^ 2) * ∑ i, Y i j ^ 2
    simp only [Matrix.smul_apply, mul_apply, transpose_apply, ← sq, smul_eq_mul] at o e
    --> o : ∑ j, Z i j * X i j = 0;  e : ∑ j, Z i j ^ 2 = 3 * ∑ j, X i j ^ 2
    simp only [add_sq', mul_pow, add_mul, mul_assoc, mul_comm (X i _) (_ * _), sum_add_distrib, ← Finset.mul_sum, ← mul_apply, o, e] at this
    --> this : (X * Y) i j ^ 2 * (3 ^ 2 * (X * Y) i j ^ 2) + (Z * Y) i j ^ 2 * (Z * Y) i j ^ 2 + 2 * ((X * Y) i j * (3 * ((X * Y) i j * ((Z * Y) i j * (Z * Y) i j)))) ≤ (X * Y) i j ^ 2 * (3 ^ 2 * ((∑ i_1, X i i_1 ^ 2) * ∑ i, Y i j ^ 2)) + (Z * Y) i j ^ 2 * (3 * ((∑ j, X i j ^ 2) * ∑ i, Y i j ^ 2)) + 2 * ((X * Y) i j * (3 * ((Z * Y) i j * (0 * ∑ i, Y i j ^ 2))))
    by_contra! l
    --> l : 3 * ((∑ k, X i k ^ 2) * ∑ k, Y k j ^ 2) < 3 * (X * Y) i j ^ 2 + (Z * Y) i j ^ 2  ⊢ False
    linarith [mul_lt_mul_of_pos_left l (lt_of_le_of_lt (by positivity) l)]
  have := sum_le_sum fun i (_ : i ∈ univ) => sum_le_sum fun j (_ : j ∈ univ) => k i j
  --> this : ∑ i, ∑ i_1, (3 * (X * Y) i i_1 ^ 2 + (X * I * Y) i i_1 ^ 2) ≤ ∑ i, ∑ i_1, 3 * ((∑ k, X i k ^ 2) * ∑ k, Y k i_1 ^ 2)
  simp only [sum_add_distrib, ← Finset.mul_sum, ← Finset.sum_mul] at this
  --> this : 3 * ∑ i, ∑ i_1, (X * Y) i i_1 ^ 2 + ∑ x, ∑ x_1, (X * I * Y) x x_1 ^ 2 ≤ 3 * ((∑ i, ∑ k, X i k ^ 2) * ∑ i, ∑ k, Y k i ^ 2)
  change 3 * hs2 _ + hs2 _ ≤ 3 * (hs2 X * hs2 Yᵀ) at this
  --> this : 3 * hs2 (X * Y) + hs2 (X * I * Y) ≤ 3 * (hs2 X * hs2 Yᵀ)
  rw [(c.sub_left (L.Ct ▸ c.pow_left 2)).right_comm X, hs2_eq (_ * I), e (by rw [← (comm L c).right_comm, h, zero_mul]),
    trace_smul, ← hs2_eq, hs2_tr, smul_eq_mul] at this
  --> this : 3 * hs2 (X * Y) + 3 * hs2 (X * Y) ≤ 3 * (hs2 X * hs2 Y)
  linarith
keep_only … (211 numbers)  in
lemma t_le (hn : 2 ≤ n) (a) : t L (P n) a ≤ avg L (P n) + 2 * √((t L (T 1 1) 0 - t L (T 1 1) 1) / 3) ^ n := by
  let K := (1 - L.N) * L.B
  rw [show (t L _ 0 - t L _ 1) / 3 = hs2 K / 2 by rw [(hs2_N L).2, avg]; /-> ⊢ (t L (T 1 1) 0 - t L (T 1 1) 1) / 3 = (t L (T 1 1) 0 - (t L (T 1 1) 0 + 2 * t L (T 1 1) 1) / 3) / 2 -/ ring]
  --> ⊢ t L (P n) a ≤ avg L (P n) + 2 * √(hs2 K / 2) ^ n
  have c := (Commute.one_left _).sub_left (comm L L.CB)
  --> c : Commute (1 - L.N) L.B
  have e (k) : K ^ (k + 1) = (1 - L.N) * L.B ^ (k + 1) := by rw [c.mul_pow, (IsIdempotentElem.one_sub (NN L)).pow_succ_eq]
  have := hs2_nonneg K
  --> this : 0 ≤ hs2 K
  have b (k) : √(hs2 (K ^ (k + 1))) ≤ √2 * √(hs2 K / 2) ^ (k + 1) := by
    induction k with
    --> ⊢ √(hs2 (K ^ (0 + 1))) ≤ √2 * √(hs2 K / 2) ^ (0 + 1)
    | zero => simp [mul_div_cancel₀]
    | succ k ih =>
      --> ih : √(hs2 (K ^ (k + 1))) ≤ √2 * √(hs2 K / 2) ^ (k + 1)
      --> ⊢ √(hs2 (K ^ (k + 1 + 1))) ≤ √2 * √(hs2 K / 2) ^ (k + 1 + 1)
      grw [pow_succ K, hs2_charged L (by simp [e, (c.pow_right _).eq, mul_assoc, sub_mul _ _ L.N, NN])
        (((Commute.one_right _).sub_right (comm L rfl).symm).mul_right L.CB), Real.sqrt_mul (hs2_nonneg _), ih, mul_assoc, ← pow_succ]
  have u (k : ℕ) : L.C ^ k * L.N = L.N ∧ ∀ X : Matrix L.ι L.ι ℝ, hs2 (L.C ^ k * X) = hs2 X := by
    refine ⟨by induction k <;> simp [pow_succ, mul_assoc, C_N, *], fun X => ?_⟩
    --> X : Matrix L.ι L.ι ℝ
    rw [hs2_eq, transpose_mul, trace_mul_cycle', transpose_pow, L.Ct, ← mul_assoc, ← mul_assoc, pow_right_comm, ← pow_succ,
      pow_right_comm, L.CCC, one_pow, one_mul, hs2_eq]
  obtain ⟨n, rfl⟩ := Nat.exists_eq_add_of_le' hn
  --> hn : 2 ≤ n + 2  ⊢ t L (P (n + 2)) a ≤ avg L (P (n + 2)) + 2 * √(hs2 K / 2) ^ (n + 2)
  have := trace_mul_le (L.C ^ a.val * K ^ (n + 1)) (K ^ (0 + 1))
  --> this : (L.C ^ ZMod.val a * K ^ (n + 1) * K ^ (0 + 1)).trace ≤ √(hs2 (L.C ^ ZMod.val a * K ^ (n + 1))) * √(hs2 (K ^ (0 + 1)))
  grw [(u _).2, b, b, mul_assoc, ← pow_add, e, sub_mul, one_mul, mul_sub, ← mul_assoc, (u _).1, trace_sub, trace_N,
    mul_mul_mul_comm, Real.mul_self_sqrt two_pos.le, ← pow_add, ← word_P] at this
  --> this : (L.C ^ ZMod.val a * L.word (P (n + 1 + 1))).trace - avg L (P (n + 1 + 1)) ≤ 2 * √(hs2 K / 2) ^ (n + 1 + (0 + 1))
  exact sub_le_iff_le_add'.1 this
keep_only … (132 numbers)  in
lemma top {s} (h : 0 ≤ s ∧ ∀ l, L.Eig l → l ^ 2 ≤ s) (hn : 2 ≤ n) : ∃ x, 0 ≤ x ∧ x ≤ s ∧ x ≤ avg L (T 1 1) ∧
    avg L (P n) ≤ √x ^ (n - 2) * avg L (T 1 1) ∧ avg L (P n) ≤ √x ^ n + √(avg L (T 1 1) - x) ^ n := by
  have c : Pos L.C := fun _ _ => (L.nonneg ..).2.2
  have b : Pos (L.N * L.B) := .mul (fun i j => mul_nonneg (by simp) (add_nonneg (add_nonneg (Pos.one i j) (c i j)) (c.pow 2 i j)))
    fun _ _ => (L.nonneg ..).1
  obtain ⟨l, l0, e, -, w⟩ := b.perron
  --> l : ℝ;  l0 : l ≥ 0;  e : 0 < l → Eigen (L.N * L.B) l
  --> w : ∀ (A : Matrix L.ι L.ι ℝ), Pos A → Commute A (L.N * L.B) → ∀ (j : ℕ), (A * A * (L.N * L.B) ^ j).trace ≤ l ^ j * hs2 A
  specialize w _ b rfl (n - 2)
  --> w : (L.N * L.B * (L.N * L.B) * (L.N * L.B) ^ (n - 2)).trace ≤ l ^ (n - 2) * hs2 (L.N * L.B)
  rw [← sq, ← pow_add, Nat.add_sub_cancel' hn] at w
  --> w : ((L.N * L.B) ^ n).trace ≤ l ^ (n - 2) * hs2 (L.N * L.B)
  use l ^ 2, sq_nonneg _
  --> ⊢ l ^ 2 ≤ s ∧ l ^ 2 ≤ avg L (T 1 1) ∧ avg L (P n) ≤ √(l ^ 2) ^ (n - 2) * avg L (T 1 1) ∧ avg L (P n) ≤ √(l ^ 2) ^ n + √(avg L (T 1 1) - l ^ 2) ^ n
  rw [← trace_N, ← IsIdempotentElem.pow_eq (NN L) (n := n) (by omega), ← (comm L L.CB).mul_pow, ← (hs2_N L).1, Real.sqrt_sq l0]
  --> ⊢ l ^ 2 ≤ s ∧ l ^ 2 ≤ hs2 (L.N * L.B) ∧ ((L.N * L.B) ^ n).trace ≤ l ^ (n - 2) * hs2 (L.N * L.B) ∧ ((L.N * L.B) ^ n).trace ≤ l ^ n + √(hs2 (L.N * L.B) - l ^ 2) ^ n
  obtain rfl | l0 := l0.eq_or_lt
  --> l0 : 0 ≥ 0;  e : 0 < 0 → Eigen (L.N * L.B) 0
  --> w : ((L.N * L.B) ^ n).trace ≤ 0 ^ (n - 2) * hs2 (L.N * L.B)
  --> ⊢ 0 ^ 2 ≤ s ∧ 0 ^ 2 ≤ hs2 (L.N * L.B) ∧ ((L.N * L.B) ^ n).trace ≤ 0 ^ (n - 2) * hs2 (L.N * L.B) ∧ ((L.N * L.B) ^ n).trace ≤ 0 ^ n + √(hs2 (L.N * L.B) - 0 ^ 2) ^ n
  · exact ⟨by simp [h.1], by simp [hs2_nonneg], w, le_add_of_nonneg_of_le (by simp) (by simpa using trace_mul_pow_le 1 (L.N * L.B) hn (by simp))⟩
  --> l0 : 0 < l
  have := (e l0).deflate hn
  --> this : l ^ 2 ≤ hs2 (L.N * L.B) ∧ ((L.N * L.B) ^ n).trace ≤ l ^ n + √(hs2 (L.N * L.B) - l ^ 2) ^ n
  exact ⟨h.2 _ ((eig_iff L l0.ne').1 (e l0)), this.1, w, this.2⟩
keep_only … (175 numbers)  in
theorem plain_le {u p : Z3 → Loop} {y : Z3 → ℝ} {L0 L H0 s r : ℝ} (hn : 2 ≤ n)
    (uu : t (u 0) (T 1 1) 1 = t (u 1) (T 1 1) 0) (u2 : ∀ a, t (u 2) (T 1 1) a = t (u 1) (T 1 1) a)
    (up : ∀ a b, t (u a) (P n) b = t (p b) (T 1 1) a) (hH : avg (u 0) (T 1 1) ≤ H0) (hL : Bound y L0 L)
    (hy : ∀ a, 0 ≤ y a ∧ ∀ l, (u a).Eig l → l ^ 2 ≤ y a)
    (hs : (√L0 ^ (n - 2) + 2 * √s ^ (n - 2)) * H0 < avg (p 0) (T 1 1) + 2 * avg (p 1) (T 1 1))
    (hr : √L0 ^ n + 2 * √r ^ n + 3 * √(H0 - s) ^ n < avg (p 0) (T 1 1) + 2 * avg (p 1) (T 1 1)) (τ) :
    avg (p τ) (T 1 1) ≤ mix L0 L n + 5 / 3 * √(H0 - r) ^ n := by
  choose x x0 xy xH w d using fun a => top (u a) (hy a) hn
  --> x : Z3 → ℝ;  x0 : ∀ (a : Z3), 0 ≤ x a;  xy : ∀ (a : Z3), x a ≤ y a
  --> xH : ∀ (a : Z3), x a ≤ avg (u a) (T 1 1)
  --> w : ∀ (a : Z3), avg (u a) (P n) ≤ √(x a) ^ (n - 2) * avg (u a) (T 1 1)
  --> d : ∀ (a : Z3), avg (u a) (P n) ≤ √(x a) ^ n + √(avg (u a) (T 1 1) - x a) ^ n
  obtain ⟨a, m⟩ := Finite.exists_min x
  --> a : Z3;  m : ∀ (x_1 : Z3), x a ≤ x x_1
  have o := one_le_zero
  --> o : ∀ (L : Loop), t L (T 1 1) 1 ≤ t L (T 1 1) 0
  have ev (b) := (even (p b) (n := 0) (.inr rfl)).1
  --> ev : ∀ (b : Z3), t (p b) (T 1 1) 2 = t (p b) (T 1 1) 1
  have k : ∀ b, avg (u 1) (P n) ≤ avg (u b) (P n) ∧ avg (u b) (T 1 1) ≤ H0 := by
    simp only [all_three, avg, u2, up, ev] at hH ⊢
    --> hH : (t (u 0) (T 1 1) 0 + 2 * t (u 0) (T 1 1) 1) / 3 ≤ H0  ⊢ (long)
    and_intros <;> linarith only [o (u 0), o (u 1), o (p 0), o (p 1), hH, uu]
  rw [show avg (p 0) _ + 2 * avg (p 1) _ = avg (u 0) (P n) + 2 * avg (u 1) (P n) by simp only [avg, up]; ring] at hs hr
  --> hs : (√L0 ^ (n - 2) + 2 * √s ^ (n - 2)) * H0 < avg (u 0) (P n) + 2 * avg (u 1) (P n)
  --> hr : √L0 ^ n + 2 * √r ^ n + 3 * √(H0 - s) ^ n < avg (u 0) (P n) + 2 * avg (u 1) (P n)
  have := ((x0 0).trans (xH 0)).trans hH
  --> this : 0 ≤ H0
  replace hs : s < x a := by contrapose! hs; grw [(k a).1, w, w, hH, (k a).2, hs, xy, hL.1]; /-> hs : x a ≤ s  ⊢ √L0 ^ (n - 2) * H0 + 2 * (√s ^ (n - 2) * H0) ≤ (√L0 ^ (n - 2) + 2 * √s ^ (n - 2)) * H0 -/ linarith only []
  replace hr : r < x a := by
    have this (b) : avg (u b) (T 1 1) - x b ≤ H0 - s := by grw [(k b).2, ← m b, hs]
    contrapose! hr; grw [(k a).1, d, d, this, this, hr, xy, hL.1]; /-> hr : x a ≤ r  ⊢ √L0 ^ n + √(H0 - s) ^ n + 2 * (√r ^ n + √(H0 - s) ^ n) ≤ √L0 ^ n + 2 * √r ^ n + 3 * √(H0 - s) ^ n -/ linarith only []
  have c {a b c : ℝ} (a0 : 0 ≤ a) (b0 : 0 ≤ b) (h : a / 3 + 2 * (b / 3) ≤ c) : √(a / 3) ^ n + 2 * √(b / 3) ^ n ≤ √c ^ n := by
    grw [← h, ← Nat.sub_add_cancel hn]
    --> ⊢ √(a / 3) ^ (n - 2 + 2) + 2 * √(b / 3) ^ (n - 2 + 2) ≤ √(a / 3 + 2 * (b / 3)) ^ (n - 2 + 2)
    simp (disch := positivity) only [pow_add, Real.sq_sqrt, mul_add, mul_left_comm _ (2 : ℝ)]
    --> ⊢ √(a / 3) ^ (n - 2) * (a / 3) + 2 * (√(b / 3) ^ (n - 2) * (b / 3)) ≤ √(a / 3 + 2 * (b / 3)) ^ (n - 2) * (a / 3) + 2 * (√(a / 3 + 2 * (b / 3)) ^ (n - 2) * (b / 3))
    gcongr <;> linarith only [a0, b0]
  specialize @c _ _ (H0 - r) (sub_nonneg.2 (o (u 0))) (sub_nonneg.2 (o (u 1))) (by grw [← hH, hr, m 1, xH, avg, avg]; /-> ⊢ (t (u 0) (T 1 1) 0 - t (u 0) (T 1 1) 1) / 3 + 2 * ((t (u 1) (T 1 1) 0 - t (u 1) (T 1 1) 1) / 3) ≤ (t (u 0) (T 1 1) 0 + 2 * t (u 0) (T 1 1) 1) / 3 - (t (u 1) (T 1 1) 0 + 2 * t (u 1) (T 1 1) 1) / 3 -/ linarith only [uu])
  --> c : √((t (u 0) (T 1 1) 0 - t (u 0) (T 1 1) 1) / 3) ^ n + 2 * √((t (u 1) (T 1 1) 0 - t (u 1) (T 1 1) 1) / 3) ^ n ≤ √(H0 - r) ^ n
  have := le_mix (s := x) (ν := fun b => avg (u b) (P n) - √(H0 - r) ^ n) ⟨(xy 0).trans hL.1, le_trans (by grw [xy, xy, xy]) hL.2⟩
    (fun b => ⟨x0 b, by grw [d, (k b).2, hr, m b]; simp, by grw [(k b).1]⟩) hn
  --> this : avg (u 0) (P n) - √(H0 - r) ^ n + 2 * (avg (u 1) (P n) - √(H0 - r) ^ n) ≤ 3 * mix L0 L n
  rw [avg, ← up, ← up]; /-> ⊢ (t (u 0) (P n) τ + 2 * t (u 1) (P n) τ) / 3 ≤ mix L0 L n + 5 / 3 * √(H0 - r) ^ n -/ linarith only [this, c, t_le (u 0) hn τ, t_le (u 1) hn τ]
end Sector
end
end Mir
end

section -- Z.M.Turn
keep_only … (306 numbers) 
/-! The rings of the model. Half-turn duality is duality for a pair of tiles. -/
namespace Mir
open Matrix Finset
noncomputable section
variable {α : Type} [Fintype α] [AddAction Z3 α] {m n : ℕ} [NeZero m] [NeZero n] {a b : Z3} {u v : List Bool}
lemma tpow_sh : tpow (n := n) (sh (α := α) a) = sh a := tpow_pm _
lemma tpow_one {α} [Fintype α] [DecidableEq α] : tpow (n := n) (1 : Matrix α α ℝ) = 1 := by rw [← pm_id, tpow_pm]; exact pm_id
def dbl (b : Z3) : (ZMod (2 * n) → α) ≃ (ZMod n → α × α) := .ofBijective (fun x j => (x j.val, b +ᵥ x (n + j.val : ℕ))) <| by
  --> ⊢ Function.Bijective fun x j => (x ↑j.val, b +ᵥ x ↑(n + j.val))
  refine (Fintype.bijective_iff_injective_and_card _).2 ⟨fun x y h => funext fun k => ?_, by simp [pow_mul, sq]⟩
  --> x y : ZMod (2 * n) → α
  --> h : (fun x j => (x ↑j.val, b +ᵥ x ↑(n + j.val))) x = (fun x j => (x ↑j.val, b +ᵥ x ↑(n + j.val))) y
  --> k : ZMod (2 * n)  ⊢ x k = y k
  have this (j : ℕ) (l : j < n) : x j = y j ∧ x (n + j : ℕ) = y (n + j : ℕ) := by
    simpa only [ZMod.val_natCast_of_lt l, Prod.mk.injEq, vadd_left_cancel_iff] using congrFun h j
  obtain l | l := lt_or_ge k.val n
  --> l : k.val < n
  · simpa using (this _ l).1
  --> l : n ≤ k.val
  · simpa [Nat.add_sub_cancel' l] using (this (k.val - n) (by have := k.val_lt; omega)).2
def pull {α β} [Fintype α] [Fintype β] [DecidableEq α] [DecidableEq β] (e : α ≃ β) : Matrix β β ℝ →* Matrix α α ℝ where
  toFun A := A.submatrix e e
  map_one' := by simp
  map_mul' := by simp
def joint (v : List Bool) (i : ℕ) : Edge → Edge := bif v.getD i false then id else rev
lemma joint_vadd (i e) : joint v i (a +ᵥ e) = a +ᵥ joint v i e := by unfold joint; cases v.getD i false; /-> ⊢ (bif false then id else rev) (a +ᵥ e) = a +ᵥ (bif false then id else rev) e -/ exacts [(edge_vadd e).2, rfl]
lemma bond_apply (j : ZMod n) (e f) : bond v (sh a) j e f = ind (joint v j.val e = tw a j +ᵥ f) := by
  rw [bond, ← sh_tw, pm_mul, sh_apply]; /-> ⊢ ind ((bif v.getD j.val false then id else rev) e = tw a j +ᵥ f) = ind (joint v j.val e = tw a j +ᵥ f) -/ rfl
def bond₂ (v : List Bool) (b : Z3) (j : ZMod n) : Matrix (Edge × Edge) (Edge × Edge) ℝ :=
  pm (.map (joint v j.val) (joint v j.val)) * if j.val + 1 = n then pm (α := Edge × Edge) .swap * sh (-b) else 1
lemma bond₂_apply (j : ZMod n) (p q) : bond₂ v b j p q = ind (p.map (joint v j.val) (joint v j.val) = if j.val + 1 = n then -b +ᵥ q.swap else q) := by
  rw [bond₂, pm_mul]
  --> ⊢ (if j.val + 1 = n then pm Prod.swap * sh (-b) else 1) (Prod.map (joint v j.val) (joint v j.val) p) q = …
  split_ifs
  --> h✝ : j.val + 1 = n  ⊢ (pm Prod.swap * sh (-b)) … q = ind (… = -b +ᵥ q.swap)
  · rw [pm_mul, sh_apply, Prod.swap_eq_iff_eq_swap]; /-> ⊢ ind (… = (-b +ᵥ q).swap) = ind (Prod.map (joint v j.val) (joint v j.val) p = -b +ᵥ q.swap) -/ rfl
  --> h✝ : ¬j.val + 1 = n
  --> ⊢ 1 (Prod.map (joint v j.val) (joint v j.val) p) q = ind (Prod.map (joint v j.val) (joint v j.val) p = q)
  · exact (ind_eq _).symm
def rotor (b : Z3) (k : ℕ) (x : ZMod n → α) (j : ZMod n) := (if j.val + k < n then -b else 0) +ᵥ x (j + k)
lemma rotor_bij {k} : (rotor (α := α) (n := n) b k).Bijective :=
  Finite.injective_iff_bijective.1 fun x y h => funext fun j => by simpa only [rotor, vadd_left_cancel_iff, sub_add_cancel] using congrFun h (j - k)
def hop (b : Z3) (k : ℕ) (x : ZMod n → α) (j : ZMod n) := (if j.val + k < n then b else -b) +ᵥ x (j + k)
lemma hop_bij {k} : (hop (α := α) (n := n) b k).Bijective :=
  Finite.injective_iff_bijective.1 fun x y h => funext fun j => by simpa only [hop, vadd_left_cancel_iff, sub_add_cancel] using congrFun h (j - k)
keep_only … (98 numbers)  in
lemma dbl_hop (x : _ → α) : Prod.swap ∘ dbl (n := n) b x = dbl b (hop b n x) := funext fun j => by
  --> ⊢ (Prod.swap ∘ (dbl b) x) j = (dbl b) (hop b n x) j
  have l := j.val_lt
  --> l : j.val < n
  have z := ZMod.natCast_self (2 * n)
  --> z : ↑(2 * n) = 0
  simp (disch := omega) only [dbl, Equiv.ofBijective_apply, Function.comp, Prod.swap, hop, ZMod.val_natCast_of_lt, if_pos, if_neg, vadd_neg_vadd]
  --> ⊢ (b +ᵥ x ↑(n + j.val), x ↑j.val) = (b +ᵥ x (↑j.val + ↑n), x (↑(n + j.val) + ↑n))
  push_cast at z ⊢
  --> z : 2 * ↑n = 0  ⊢ (b +ᵥ x (↑n + ↑j.val), x ↑j.val) = (b +ᵥ x (↑j.val + ↑n), x (↑n + ↑j.val + ↑n))
  exact congrArg₂ (b +ᵥ x ·, x ·) (add_comm ..) (by linear_combination -z)
lemma val_rotor {k} (l : k < n) (j : ZMod n) : (j + k).val = if j.val + k < n then j.val + k else j.val + k - n := by
  have := j.val_lt
  --> this : j.val < n
  rw [ZMod.val_add, ZMod.val_natCast_of_lt l]
  --> ⊢ (j.val + k) % n = if j.val + k < n then j.val + k else j.val + k - n
  split_ifs with h
  --> h : j.val + k < n  ⊢ (j.val + k) % n = j.val + k
  exacts [Nat.mod_eq_of_lt h, (Nat.mod_eq_sub_mod (not_lt.1 h)).trans (Nat.mod_eq_of_lt (by omega))]
keep_only … (109 numbers)  in
lemma dbl_rotor {k} (e : n = 2 * k) (x : _ → α) : Prod.swap ∘ dbl (n := n) b x = dbl b (rotor b k (rotor b k x)) := funext fun j => by
  --> ⊢ (Prod.swap ∘ (dbl b) x) j = (dbl b) (rotor b k (rotor b k x)) j
  have l := j.val_lt
  --> l : j.val < n
  have z : (k : ZMod (2 * n)) + k = n ∧ (n : ZMod (2 * n)) + n = 0 := by
    rw [← Nat.cast_add, ← Nat.cast_add, ← two_mul, ← two_mul, ← e]; /-> ⊢ ↑n = ↑n ∧ ↑(2 * n) = 0 -/ exact ⟨rfl, ZMod.natCast_self _⟩
  simp (disch := omega) only [dbl, Equiv.ofBijective_apply, Function.comp, Prod.swap, rotor, val_rotor, ZMod.val_natCast_of_lt, vadd_vadd, if_pos]
  --> ⊢ (b +ᵥ x ↑(n + j.val), x ↑j.val) = ((-b + -b) +ᵥ x (↑j.val + ↑k + ↑k), (b + ((if n + j.val + k < 2 * n then -b else 0) + if (if n + j.val + k < 2 * n then n + j.val + k else n + j.val + k - 2 * n) + k < 2 * n then -b else 0)) +ᵥ x (↑(n + j.val) + ↑k + ↑k))
  refine Prod.ext (congrArg₂ (· +ᵥ x ·) ((by decide : ∀ b : Z3, b = -b + -b) b) (by push_cast; /-> ⊢ ↑n + ↑j.val = ↑j.val + ↑k + ↑k -/ linear_combination -z.1))
    ((zero_vadd Z3 _).symm.trans (congrArg₂ (· +ᵥ x ·) ?_ (by push_cast; /-> ⊢ ↑j.val = ↑n + ↑j.val + ↑k + ↑k -/ linear_combination -z.1 - z.2)))
  --> ⊢ 0 = b + ((if n + j.val + k < 2 * n then -b else 0) + if (if n + j.val + k < 2 * n then n + j.val + k else n + j.val + k - 2 * n) + k < 2 * n then -b else 0)
  split_ifs <;> first | omega | ring
lemma pm_commute {α} [Fintype α] {f : α → α} (h : f.Bijective) {A : Matrix α α ℝ} (e : ∀ x y, A (f x) (f y) = A x y) : Commute (pm f) A :=
  ext fun x => h.2.forall.2 fun y => by rw [pm_mul]; /-> ⊢ A (f x) (f y) = (A * pm f) x (f y) -/ simp [mul_apply, pm, h.1.eq_iff, e]
namespace Kind
variable (K : Kind)
keep_only … (107 numbers)  in
lemma row_rotor {k} (l : k < n) : Commute (pm (rotor b k)) (K.row n (P n) (sh b)) := pm_commute rotor_bij fun x y => by
  --> ⊢ K.row n (P n) (sh b) (rotor b k x) (rotor b k y) = K.row n (P n) (sh b) x y
  refine span_equiv (rotor_bij (b := b) (k := k)) (fun h => Fintype.prod_equiv (.addRight (k : ZMod n)) _ _ fun j => ?_) fun h => ?_
  swap; /-> h : ZMod n → Tile  ⊢ south ∘ rotor b k h = rotor b k x ∧ north ∘ rotor b k h = rotor b k y ↔ south ∘ h = x ∧ north ∘ h = y -/ refine and_congr ?_ ?_ <;> exact .trans (Eq.congr_left (funext fun _ => by simp only [rotor, Function.comp, tile_vadd])) (rotor_bij (b := b) (k := k)).1.eq_iff
  --> h : ZMod n → Tile;  j : ZMod n
  --> ⊢ K.wt (rotor b k h j) * bond (P n) (sh b) j (est (rotor b k h j)) (wst (rotor b k h (j + 1))) = K.wt (h ((Equiv.addRight ↑k) j)) * bond (P n) (sh b) ((Equiv.addRight ↑k) j) (est (h ((Equiv.addRight ↑k) j))) (wst (h ((Equiv.addRight ↑k) j + 1)))
  have : tw b j + (if (j + 1).val + k < n then -b else 0) = (if j.val + k < n then -b else 0) + tw b (j + k : ZMod n) := by
    have := j.val_lt
    --> this : j.val < n
    simp only [tw, val_next, val_rotor l]
    --> ⊢ ((if j.val + 1 = n then b else 0) + if (if j.val + 1 = n then 0 else j.val + 1) + k < n then -b else 0) = (if j.val + k < n then -b else 0) + if (if j.val + k < n then j.val + k else j.val + k - n) + 1 = n then b else 0
    split_ifs <;> first | omega | ring
  simp only [rotor, bond_plain, wt, base_vadd, tile_vadd, K.hv.2, edge_vadd, vadd_vadd, this]
  rw [add_vadd, vadd_left_cancel_iff, add_right_comm]; /-> ⊢ K.base (h (j + ↑k)) * (K.c * (K.v (wst (h (j + ↑k))) * K.v (est (h (j + ↑k))))) * ind (rev (est (h (j + ↑k))) = tw b (j + ↑k) +ᵥ wst (h (j + ↑k + 1))) = K.base (h ((Equiv.addRight ↑k) j)) * (K.c * (K.v (wst (h ((Equiv.addRight ↑k) j))) * K.v (est (h ((Equiv.addRight ↑k) j))))) * ind (rev (est (h ((Equiv.addRight ↑k) j))) = tw b ((Equiv.addRight ↑k) j) +ᵥ wst (h ((Equiv.addRight ↑k) j + 1))) -/ rfl
def ring (v : List Bool) (b : Z3) : Loop := K.loop (.sh b) (v.length - 1 + 1) v
lemma ring_eq (h : v.length = n) : K.ring v b = K.loop (.sh b) n v := by
  rw [ring]; congr!; /-> ⊢ v.length - 1 + 1 = n -/ rw [h, Nat.sub_add_cancel (NeZero.pos n)]
lemma z_eq (h : v.length = n) : z K.ring u a v b = trace ((K.loop (.sh b) n v).word u * tpow (sh a)) := by
  rw [z, K.ring_eq h, trace_mul_comm, tpow_sh, sh_pow, ZMod.natCast_zmod_val]
theorem z_dual (h : K.ρ = false ∧ K.v = K.g) (u a v b) (hu : u ≠ []) (hv : v ≠ []) : z K.ring u a v b = z K.ring v b u a := by
  have : NeZero u.length := ⟨by simpa⟩
  have : NeZero v.length := ⟨by simpa⟩
  rw [K.z_eq rfl, K.z_eq rfl, K.dual _ _ h rfl rfl]
def row₂ (n) [NeZero n] (v : List Bool) (b : Z3) : Matrix (ZMod n → Edge × Edge) (ZMod n → Edge × Edge) ℝ :=
  Mir.row (fun p : Tile × Tile => K.wt p.1 * K.wt p.2) (.map south south) (.map north north) (.map wst wst) (.map est est) (bond₂ v b)
keep_only … (146 numbers)  in
lemma row_dbl (hv : v.length = n) (x z) : K.row₂ n v b (dbl b x) (dbl b z) = K.row (2 * n) (v ++ v) (sh b) x z := by
  refine span_equiv (dbl b).bijective (fun h => ?_) fun h => ?_
  swap; simp only [← (dbl (α := Edge) (n := n) b).injective.eq_iff]; /-> h : ZMod (2 * n) → Tile  ⊢ Prod.map south south ∘ (dbl b) h = (dbl b) x ∧ Prod.map north north ∘ (dbl b) h = (dbl b) z ↔ (dbl b) (south ∘ h) = (dbl b) x ∧ (dbl b) (north ∘ h) = (dbl b) z -/ simp [dbl, Function.comp_def]
  --> h : ZMod (2 * n) → Tile
  --> ⊢ ∏ j, (fun p => K.wt p.1 * K.wt p.2) ((dbl b) h j) * bond₂ v b j (Prod.map est est ((dbl b) h j)) (Prod.map wst wst ((dbl b) h (j + 1))) = ∏ j, K.wt (h j) * bond (v ++ v) (sh b) j (est (h j)) (wst (h (j + 1)))
  have this (f : ℕ → ℝ) : ∏ i ∈ range (2 * n), f i = ∏ i ∈ range n, f i * f (n + i) := by rw [two_mul, prod_range_add, prod_mul_distrib]
  rw [prod_zmod, prod_zmod, this]
  --> ⊢ ∏ i ∈ range n, (fun p => K.wt p.1 * K.wt p.2) ((dbl b) h ↑i) * bond₂ v b (↑i) (Prod.map est est ((dbl b) h ↑i)) (Prod.map wst wst ((dbl b) h (↑i + 1))) = ∏ i ∈ range n, K.wt (h ↑i) * bond (v ++ v) (sh b) (↑i) (est (h ↑i)) (wst (h (↑i + 1))) * (K.wt (h ↑(n + i)) * bond (v ++ v) (sh b) (↑(n + i)) (est (h ↑(n + i))) (wst (h (↑(n + i) + 1))))
  refine prod_congr rfl fun i l => ?_
  --> i : ℕ;  l : i ∈ range n
  --> ⊢ (fun p => K.wt p.1 * K.wt p.2) ((dbl b) h ↑i) * bond₂ v b (↑i) (Prod.map est est ((dbl b) h ↑i)) (Prod.map wst wst ((dbl b) h (↑i + 1))) = K.wt (h ↑i) * bond (v ++ v) (sh b) (↑i) (est (h ↑i)) (wst (h (↑i + 1))) * (K.wt (h ↑(n + i)) * bond (v ++ v) (sh b) (↑(n + i)) (est (h ↑(n + i))) (wst (h (↑(n + i) + 1))))
  rw [mem_range] at l
  --> l : i < n
  rw [mul_mul_mul_comm]
  --> ⊢ … = K.wt (h ↑i) * K.wt (h ↑(n + i)) * (… * …)
  congr 1
  --> ⊢ (fun p => K.wt p.1 * K.wt p.2) ((dbl b) h ↑i) = K.wt (h ↑i) * K.wt (h ↑(n + i))
  · simp [dbl, wt, base_vadd, K.hv.2, -ZMod.natCast_val, Nat.mod_eq_of_lt l]
  --> ⊢ bond₂ v b (↑i) (Prod.map est est ((dbl b) h ↑i)) (Prod.map wst wst ((dbl b) h (↑i + 1))) = bond (v ++ v) (sh b) (↑i) (est (h ↑i)) (wst (h (↑i + 1))) * bond (v ++ v) (sh b) (↑(n + i)) (est (h ↑(n + i))) (wst (h (↑(n + i) + 1)))
  have e (x y : Edge) : b +ᵥ x = -b +ᵥ y ↔ x = b +ᵥ y := by
    rw [(by decide : ∀ b : Z3, -b = b + b), add_vadd, vadd_left_cancel_iff]
  simp (disch := omega) only [bond₂_apply, bond_apply, ← ind_and, dbl, Equiv.ofBijective_apply, val_next, tw, ZMod.val_natCast_of_lt,
    if_neg, show n + i + 1 = 2 * n ↔ i + 1 = n by omega]
  have j : joint (v ++ v) i = joint v i ∧ joint (v ++ v) (n + i) = joint v i := by
    simp only [joint, List.getD_append v v _ i (hv ▸ l), List.getD_append_right v v _ (n + i) (by omega), hv, Nat.add_sub_cancel_left, and_self]
  simp only [← Nat.cast_add_one, add_assoc, j, Prod.map, tile_vadd, joint_vadd]
  --> ⊢ ind ((joint v i (est (h ↑i)), b +ᵥ joint v i (est (h ↑(n + i)))) = if i + 1 = n then -b +ᵥ (wst (h ↑(if i + 1 = n then 0 else i + 1)), b +ᵥ wst (h ↑(n + if i + 1 = n then 0 else i + 1))).swap else (wst (h ↑(i + 1)), b +ᵥ wst (h ↑(n + (i + 1))))) = ind (joint v i (est (h ↑i)) = 0 +ᵥ wst (h ↑(i + 1)) ∧ joint v i (est (h ↑(n + i))) = (if i + 1 = n then b else 0) +ᵥ wst (h ↑(n + (i + 1))))
  split_ifs with k
  --> k : i + 1 = n
  --> ⊢ ind (… = -b +ᵥ (wst (h ↑0), b +ᵥ wst (h ↑(n + 0))).swap) = ind (… ∧ joint v i (est (h ↑(n + i))) = b +ᵥ wst (h ↑(n + (i + 1))))
  · simp only [k, ← two_mul, ZMod.natCast_self]; /-> ⊢ … = ind (joint v i (est (h ↑i)) = 0 +ᵥ wst (h ↑n) ∧ joint v i (est (h ↑(n + i))) = b +ᵥ wst (h 0)) -/ simp [e]
  --> k : ¬i + 1 = n  ⊢ ind (… = …) = ind (… ∧ joint v i (est (h ↑(n + i))) = 0 +ᵥ wst (h ↑(n + (i + 1))))
  · simp
keep_only … (189 numbers)  in
lemma half (hv : v.length = n) (b) : ∃ H, (K.ring (v ++ v) b).Turn H ∧ (∀ k, v ++ v = P (4 * k) → Loop.Square _ H) ∧
    Loop.evenBulk _ H = (K.loop (.sh b) (2 * n) (v ++ v)).evenBulk (pm (hop b n)) ∧ ∀ {m} [NeZero m] {u} (a : Z3), u.length = m →
    trace (Loop.C _ ^ (-a).val * (H * Loop.word _ u)) = cyc fun i : ZMod m => K.row₂ n v b * tpow (bond₂ u a i) := by
  rw [K.ring_eq (n := 2 * n) (by rw [List.length_append, hv, two_mul])]
  --> ⊢ ∃ H, (K.loop ⋯ (2 * n) (v ++ v)).Turn H ∧ (∀ (k : ℕ), v ++ v = P (4 * k) → (K.loop ⋯ (2 * n) (v ++ v)).Square H) ∧ … H = (K.loop ⋯ (2 * n) (v ++ v)).evenBulk (pm (hop b n)) ∧ ∀ {m : ℕ} [inst : NeZero m] {u : List Bool} (a : Z3), u.length = m → ((K.loop ⋯ (2 * n) (v ++ v)).C ^ ZMod.val (-a) * (H * (K.loop ⋯ (2 * n) (v ++ v)).word u)).trace = …
  let φ := pull (dbl (α := Edge) (n := n) b)
  have e (A x z) : φ A x z = A (dbl b x) (dbl b z) := rfl
  have p {f g} (h : ∀ x, g (dbl b x) = dbl b (f x)) : φ (pm g) = pm f := by ext; /-> i✝ j✝ : ZMod (2 * n) → Edge  ⊢ φ (pm g) i✝ j✝ = pm f i✝ j✝ -/ simp [e, pm, h]
  have eS : φ (K.row₂ n v b) = _ := ext (K.row_dbl hv)
  --> eS : φ (K.row₂ n v b) = K.row (2 * n) (v ++ v) (sh b)
  have eR : φ (pm (.map rev rev ∘ ·)) = pm (rev ∘ ·) := p (by simp [dbl, Function.comp_def])
  have eC (a) : φ (sh a) = sh a := p fun _ => funext fun _ => Prod.ext rfl (vadd_comm (-a) b _)
  have s : (Prod.swap ∘ · : (ZMod n → Edge × Edge) → _).Involutive := fun _ => rfl
  --> s : Function.Involutive fun x => Prod.swap ∘ x
  have cR : Commute (φ (pm (.swap ∘ ·))) (pm (rev ∘ ·)) := eR ▸ .map (by rw [commute_iff_eq, pm_mul_pm, pm_mul_pm]; rfl) φ
  have cC (a) : Commute (φ (pm (.swap ∘ ·))) (sh a) := eC a ▸ .map (by rw [commute_iff_eq, sh, pm_mul_pm, pm_mul_pm]; rfl) φ
  have t : (φ (pm (.swap ∘ ·)))ᵀ = _ := congrArg φ (pm_tr s)
  --> t : (φ (pm fun x => Prod.swap ∘ x))ᵀ = φ (pm fun x => Prod.swap ∘ x)
  refine ⟨φ (pm (.swap ∘ ·)), ⟨fun _ _ => ind_nonneg, map_mul_eq_one φ (pm_sq s), t,
    .mul_right (eS ▸ .map (ext fun x z => ?_) φ) cR, cC 1, cR⟩, fun k h => ?root, congrArg _ (p dbl_hop), fun {m _ u} a hu => ?_⟩
  case root =>
    --> k : ℕ;  h : v ++ v = P (4 * k)  ⊢ (K.loop ⋯ (2 * n) (v ++ v)).Square (φ (pm fun x => Prod.swap ∘ x))
    have e : n = 2 * k := by have := congrArg List.length h; simp [P] at this; /-> this : v.length + v.length = 4 * k -/ omega
    have r : Commute (pm (rotor b k)) (pm (rev ∘ · : (ZMod (2 * n) → Edge) → _)) := by
      rw [commute_iff_eq, pm_mul_pm, pm_mul_pm]; /-> ⊢ pm ((fun x => rev ∘ x) ∘ rotor b k) = pm (rotor b k ∘ fun x => rev ∘ x) -/ exact congrArg pm (funext₂ fun _ _ => (edge_vadd _).2)
    --> r : Commute (pm (rotor b k)) (pm fun x => rev ∘ x)
    rw [show 4 * k = 2 * n by omega] at h
    --> h : v ++ v = P (2 * n)
    refine ⟨pm (rotor b k), (pm_mul_pm ..).trans (p (dbl_rotor e)).symm, ext fun x y => ?_,
      .mul_right (by simpa only [h] using K.row_rotor (by have := NeZero.pos n; omega)) r, ((Inv.pm (f := rotor b k) fun a _ => funext fun _ => vadd_comm (M := Z3) _ a _).comm 1).symm, r⟩
    --> x y : (K.loop ⋯ (2 * n) (v ++ v)).ι  ⊢ (pm (rotor b k) * (pm (rotor b k))ᵀ) x y = 1 x y
    exact (pm_mul ..).trans ((congrArg ind (propext (rotor_bij.1.eq_iff.trans eq_comm))).trans (ind_eq _))
  --> x z : ZMod n → Edge × Edge
  --> ⊢ ((pm fun x => Prod.swap ∘ x) * K.row₂ n v b) x z = (K.row₂ n v b * pm fun x => Prod.swap ∘ x) x z
  · rw [pm_mul, mul_pm s]
    --> ⊢ K.row₂ n v b (Prod.swap ∘ x) z = K.row₂ n v b x (Prod.swap ∘ z)
    refine span_equiv (e := (.swap ∘ ·)) Prod.swap_bijective.comp_left (fun h => prod_congr rfl fun j _ => congrArg₂ _ (mul_comm ..) ?_)
      fun h => (s.injective.eq_iff (a := .map south south ∘ h)).and (s.eq_iff (x := .map north north ∘ h))
    --> h : ZMod n → Tile × Tile;  j : ZMod n;  x✝ : j ∈ univ
    --> ⊢ bond₂ v b j (Prod.map est est ((Prod.swap ∘ h) j)) (Prod.map wst wst ((Prod.swap ∘ h) (j + 1))) = bond₂ v b j (Prod.map est est (h j)) (Prod.map wst wst (h (j + 1)))
    rw [bond₂_apply, bond₂_apply, ← Prod.swap_inj, apply_ite Prod.swap]; /-> ⊢ ind ((Prod.map (joint v j.val) (joint v j.val) …).swap = if j.val + 1 = n then (-b +ᵥ ….swap).swap else (Prod.map wst wst ((Prod.swap ∘ h) (j + 1))).swap) = ind (Prod.map (joint v j.val) (joint v j.val) (Prod.map est est (h j)) = if j.val + 1 = n then -b +ᵥ (Prod.map wst wst (h (j + 1))).swap else Prod.map wst wst (h (j + 1))) -/ rfl
  --> m : ℕ;  x✝ : NeZero m;  u : List Bool;  a : Z3;  hu : u.length = m
  --> ⊢ (… * (φ (pm fun x => Prod.swap ∘ x) * (K.loop ⋯ (2 * n) (v ++ v)).word u)).trace = …
  simp only [bond₂, tpow_mul, ← mul_assoc, apply_ite tpow, tpow_one, tpow_sh, tpow_pm]
  --> ⊢ (sh 1 ^ ZMod.val (-a) * φ (pm fun x => Prod.swap ∘ x) * (K.loop ⋯ (2 * n) (v ++ v)).word u).trace = cyc fun i => (K.row₂ n v b * pm fun x => Prod.map (joint u i.val) (joint u i.val) ∘ x) * if i.val + 1 = m then (pm fun x => Prod.swap ∘ x) * sh (-a) else 1
  have this (A) : trace (φ A) = trace A := Equiv.sum_comp (dbl b) A.diag
  let A (i) := K.row₂ n v b * pm (.map (joint u i) (joint u i) ∘ ·)
  have w : φ ((List.range m).map A).prod = (K.loop (.sh b) (2 * n) (v ++ v)).word u := by
    refine (map_list_prod ..).trans (congrArg _ (List.ext_getElem (by simp [hu]) fun i _ h => ?_))
    --> i : ℕ;  x✝ : i < (List.map (⇑φ) (List.map A (List.range m))).length
    --> h : i < (List.map (fun s => bif s then (K.loop ⋯ (2 * n) (v ++ v)).B * (K.loop ⋯ (2 * n) (v ++ v)).R else (K.loop ⋯ (2 * n) (v ++ v)).B) u).length
    --> ⊢ (List.map (⇑φ) (List.map A (List.range m)))[i] = (List.map (fun s => bif s then (K.loop ⋯ (2 * n) (v ++ v)).B * (K.loop ⋯ (2 * n) (v ++ v)).R else (K.loop ⋯ (2 * n) (v ++ v)).B) u)[i]
    rw [List.length_map] at h
    --> h : i < u.length
    cases e : u[i] <;> simp [A, joint, h, e, show pm (fun x : ZMod n → Edge × Edge => x) = 1 from pm_id, mul_assoc, pm_sq revs, eS, eR]
  rw [cyc_last A, ← this, map_mul, map_mul, w, eC, cC, trace_mul_comm, sh_pow, ZMod.natCast_zmod_val]
keep_only … (48 numbers)  in
lemma half_dual (h : K.ρ = false ∧ K.v = K.g) :
    (cyc fun i : ZMod m => K.row₂ n v b * tpow (bond₂ u a i)) = cyc fun i : ZMod n => K.row₂ m u a * tpow (bond₂ v b i) := by
  rw [row₂, row_dual]
  --> ⊢ (cyc fun j => Mir.row (fun p => K.wt p.1 * K.wt p.2) (Prod.map wst wst) (Prod.map est est) (Prod.map south south) (Prod.map north north) (bond₂ u a) * tpow (bond₂ v b j)) = …
  refine congrArg cyc (funext fun _ => congrArg (· * _) (ext fun _ _ => ?_))
  --> x✝² : ZMod n;  x✝¹ x✝ : ZMod m → Edge × Edge
  --> ⊢ Mir.row (fun p => K.wt p.1 * K.wt p.2) (Prod.map wst wst) (Prod.map est est) (Prod.map south south) (Prod.map north north) (bond₂ u a) x✝¹ x✝ = K.row₂ m u a x✝¹ x✝
  exact span_equiv (tp_bij.prodMap tp_bij).comp_left (by simp [K.wt_tp h, Prod.map]) (by simp [Function.comp_def, Prod.map])
keep_only … (117 numbers)  in
theorem turns (h : K.ρ = false ∧ K.v = K.g) : ∃ H, Turns K.ring H ∧
    ∀ k [NeZero k] b, Loop.evenBulk _ (H (P (2 * k)) b) = (K.loop (.sh b) (2 * k) (P (2 * k))).evenBulk (pm (hop b k)) := by
  have this (w b) : ∃ H, (K.ring w b).Turn H ∧ (∀ k > 0, w = P (4 * k) → Loop.Square _ H) ∧
      (∀ k [NeZero k], w = P (2 * k) → Loop.evenBulk _ H = (K.loop (.sh b) (2 * k) w).evenBulk (pm (hop b k))) ∧
      ∀ (u v : List Bool) [NeZero u.length] [NeZero v.length] (a : Z3), w = v ++ v →
      trace (Loop.C _ ^ (-a).val * (H * Loop.word _ u)) = cyc fun i : ZMod u.length => K.row₂ v.length v b * tpow (bond₂ u a i) := by
    by_cases k : ∃ v : List Bool, NeZero v.length ∧ w = v ++ v
    swap; exact ⟨1, ⟨Pos.one, mul_one 1, transpose_one, .one_left _, .one_left _, .one_left _⟩, 
      fun j l e => (k ⟨P (2 * j), ⟨by simp [P, l.ne']⟩, by simp [e, P, ← add_mul]⟩).elim,
      fun j l e => (k ⟨P j, by simpa [P], by simp [e, P, two_mul]⟩).elim, fun _ v _ n _ e => (k ⟨v, n, e⟩).elim⟩
    --> k : ∃ v, NeZero v.length ∧ w = v ++ v
    obtain ⟨v, _, rfl⟩ := k
    --> v : List Bool;  left✝ : NeZero v.length  ⊢ (long)
    refine (K.half rfl b).imp fun H h => ⟨h.1, fun k _ => h.2.1 k, fun k _ e => ?_, fun u w _ _ a e => ?_⟩
    --> H : Matrix (K.ring (v ++ v) b).ι (K.ring (v ++ v) b).ι ℝ
    --> h : (K.ring (v ++ v) b).Turn H ∧ (∀ (k : ℕ), v ++ v = P (4 * k) → (K.ring (v ++ v) b).Square H) ∧ (K.ring (v ++ v) b).evenBulk H = (K.loop ⋯ (2 * v.length) (v ++ v)).evenBulk (pm (hop b v.length)) ∧ ∀ {m : ℕ} [inst : NeZero m] {u : List Bool} (a : Z3), u.length = m → ((K.ring (v ++ v) b).C ^ ZMod.val (-a) * (H * (K.ring (v ++ v) b).word u)).trace = cyc fun i => K.row₂ v.length v b * tpow (bond₂ u a i)
    --> k : ℕ;  x✝ : NeZero k;  e : v ++ v = P (2 * k)
    --> ⊢ (K.ring (v ++ v) b).evenBulk H = (K.loop ⋯ (2 * k) (v ++ v)).evenBulk (pm (hop b k))
    · obtain rfl : v.length = k := by simpa [P, ← two_mul] using congrArg List.length e
      --> ⊢ (K.ring (v ++ v) b).evenBulk H = (K.loop ⋯ (2 * v.length) (v ++ v)).evenBulk (pm (hop b v.length))
      exact h.2.2.1
    --> H : Matrix (K.ring (v ++ v) b).ι (K.ring (v ++ v) b).ι ℝ
    --> h : (K.ring (v ++ v) b).Turn H ∧ (∀ (k : ℕ), v ++ v = P (4 * k) → (K.ring (v ++ v) b).Square H) ∧ (K.ring (v ++ v) b).evenBulk H = (K.loop ⋯ (2 * v.length) (v ++ v)).evenBulk (pm (hop b v.length)) ∧ ∀ {m : ℕ} [inst : NeZero m] {u : List Bool} (a : Z3), u.length = m → ((K.ring (v ++ v) b).C ^ ZMod.val (-a) * (H * (K.ring (v ++ v) b).word u)).trace = cyc fun i => K.row₂ v.length v b * tpow (bond₂ u a i)
    --> u : List Bool;  x✝¹ : NeZero u.length;  x✝ : NeZero w.length;  a : Z3;  e : v ++ v = w ++ w
    --> ⊢ ((K.ring (v ++ v) b).C ^ ZMod.val (-a) * (H * (K.ring (v ++ v) b).word u)).trace = cyc fun i => K.row₂ w.length w b * tpow (bond₂ u a i)
    obtain rfl := List.append_inj_left e (by simpa [← two_mul] using congrArg List.length e)
    --> e : v ++ v = v ++ v  ⊢ … = cyc fun i => K.row₂ v.length v b * tpow (bond₂ u a i)
    exact h.2.2.2 a rfl
  choose H t s f e using this
  --> H : (w : List Bool) → (b : Z3) → Matrix (K.ring w b).ι (K.ring w b).ι ℝ
  --> t : ∀ (w : List Bool) (b : Z3), (K.ring w b).Turn (H w b)
  --> s : ∀ (w : List Bool) (b : Z3), ∀ k > 0, w = P (4 * k) → (K.ring w b).Square (H w b)
  --> f : ∀ (w : List Bool) (b : Z3) (k : ℕ) [inst : NeZero k], w = P (2 * k) → (K.ring w b).evenBulk (H w b) = (K.loop ⋯ (2 * k) w).evenBulk (pm (hop b k))
  --> e : ∀ (w : List Bool) (b : Z3) (u v : List Bool) [inst : NeZero u.length] [inst_1 : NeZero v.length] (a : Z3), w = v ++ v → ((K.ring w b).C ^ ZMod.val (-a) * (H w b * (K.ring w b).word u)).trace = cyc fun i => K.row₂ v.length v b * tpow (bond₂ u a i)
  refine ⟨H, ⟨t, fun k l b => s _ b k l rfl, fun u a v b hu hv => ?_⟩, fun k _ b => f _ b k rfl⟩
  --> u : List Bool;  a : Z3;  v : List Bool;  b : Z3;  hu : u ≠ [];  hv : v ≠ []
  --> ⊢ ((K.ring (v ++ v) b).C ^ ZMod.val (-a) * (H (v ++ v) b * (K.ring (v ++ v) b).word u)).trace = ((K.ring (u ++ u) a).C ^ ZMod.val (-b) * (H (u ++ u) a * (K.ring (u ++ u) a).word v)).trace
  have : NeZero u.length := ⟨by simpa⟩
  have : NeZero v.length := ⟨by simpa⟩
  rw [e _ b u v a rfl, e _ a v u b rfl, K.half_dual h]
end Kind
end
end Mir
end

section -- Z.M.Strip
keep_only … (435 numbers) 
/-! A plain ring of tiles is a strip of periodic rows. -/
namespace Mir
open Matrix Finset
noncomputable section
variable {α β γ δ Ω Ω' C : Type} [Fintype α] [Fintype β] [Fintype γ] [Fintype δ] [Fintype Ω] [Fintype Ω']
  {f : Ω → ℝ} {g : Ω' → ℝ} {s : Ω → α} {t : Ω → β}
lemma span_tr : (span f s t)ᵀ = span f t s := ext fun _ _ => sum_congr rfl fun _ _ => by rw [and_comm]
keep_only … (25 numbers)  in
lemma span_mul (Y : Matrix β γ ℝ) (x z) : (span f s t * Y) x z = ∑ h, ind (s h = x) * (f h * Y (t h) z) := by
  rw [span_eq, Matrix.mul_assoc]
  --> ⊢ ((pm s)ᵀ * ((of fun h y => f h * pm t h y) * Y)) x z = ∑ h, ind (s h = x) * (f h * Y (t h) z)
  simp [mul_apply, pm, mul_assoc, ← Finset.mul_sum]
lemma span_span (Y : Matrix β γ ℝ) {s' : Ω' → γ} {t' : Ω' → δ} :
    span f s t * Y * span g s' t' = span (fun p : Ω × Ω' => f p.1 * g p.2 * Y (t p.1) (s' p.2)) (s ·.1) (t' ·.2) := by
  ext x z
  --> x : α;  z : δ  ⊢ (span f s t * Y * span g s' t') x z = span … (fun x => s x.1) (fun x => t' x.2) x z
  rw [← transpose_apply (_ * _), transpose_mul, span_tr]
  --> ⊢ (span g t' s' * (span f s t * Y)ᵀ) z x = …
  simp only [span_mul, transpose_apply]
  --> ⊢ ∑ x_1, ind (t' x_1 = z) * (g x_1 * ∑ h, ind (s h = x) * (f h * Y (t h) (s' x_1))) = …
  simp only [span, of_apply, Fintype.sum_prod_type_right, Finset.mul_sum, ind_and]
  --> ⊢ ∑ x_1, ∑ i, ind (t' x_1 = z) * (g x_1 * (ind (s i = x) * (f i * Y (t i) (s' x_1)))) = ∑ x_1, ∑ x_2, ind (s x_2 = x) * ind (t' x_1 = z) * (f x_2 * g x_1 * Y (t x_2) (s' x_1))
  congr! 2; /-> x✝¹ : Ω';  a✝¹ : x✝¹ ∈ univ;  x✝ : Ω;  a✝ : x✝ ∈ univ  ⊢ ind (t' x✝¹ = z) * (g x✝¹ * (ind (s x✝ = x) * (f x✝ * Y (t x✝) (s' x✝¹)))) = ind (s x✝ = x) * ind (t' x✝¹ = z) * (f x✝ * g x✝¹ * Y (t x✝) (s' x✝¹)) -/ ring
keep_only … (49 numbers)  in
lemma span_congr {s' : Ω' → α} {t' : Ω' → β} (φ : C → Ω) (ψ : C → Ω') (hφ : ∀ h, f h ≠ 0 → ∃ c, φ c = h)
    (hψ : ∀ h, g h ≠ 0 → ∃ c, ψ c = h) (ker : ∀ c d, φ c = φ d ↔ ψ c = ψ d)
    (val : ∀ c, s (φ c) = s' (ψ c) ∧ t (φ c) = t' (ψ c) ∧ f (φ c) = g (ψ c)) : span f s t = span g s' t' := by
  choose c hc using hφ
  --> c : (h : Ω) → f h ≠ 0 → C;  hc : ∀ (h : Ω) (a : f h ≠ 0), φ (c h a) = h
  ext x y
  --> x : α;  y : β  ⊢ span f s t x y = span g s' t' x y
  have e (c) : ind (s (φ c) = x ∧ t (φ c) = y) * f (φ c) = ind (s' (ψ c) = x ∧ t' (ψ c) = y) * g (ψ c) := by simp only [val]
  refine sum_bij_ne_zero (fun h _ k => ψ (c h (right_ne_zero_of_mul k))) (by simp) (by simp +contextual [← ker, hc])
    (fun h _ k => ?_) (by simp [← e, hc])
  --> h : Ω';  x✝ : h ∈ univ;  k : ind (s' h = x ∧ t' h = y) * g h ≠ 0
  --> ⊢ ∃ a, ∃ (_ : a ∈ univ) (h₂ : ind (s a = x ∧ t a = y) * f a ≠ 0), ψ (c a ⋯) = h
  obtain ⟨d, rfl⟩ := hψ h (right_ne_zero_of_mul k)
  --> d : C;  x✝ : ψ d ∈ univ;  k : ind (s' (ψ d) = x ∧ t' (ψ d) = y) * g (ψ d) ≠ 0
  --> ⊢ ∃ a, ∃ (_ : a ∈ univ) (h₂ : ind (s a = x ∧ t a = y) * f a ≠ 0), ψ (c a ⋯) = ψ d
  exact ⟨φ d, mem_univ _, e d ▸ k, by rw [← ker, hc]⟩
variable {S : Finset (ℤ × ℤ)} {W n : ℕ} [NeZero W] [NeZero n] {τ : Z3} {c d : ℤ → Per W τ}
keep_only … (56 numbers)  in
lemma span_step {t : Ω → Two W τ} : span f s t * step W τ =
    span (fun p : Ω × Per W τ => f p.1 * ind (Fit (t p.1).1 (t p.1).2 p.2)) (s ·.1) fun p => ((t p.1).2, p.2) := by
  ext x ⟨a, b⟩
  --> x : α;  a b : Per W τ
  --> ⊢ (span f s t * step W τ) x (a, b) = span … (fun x => s x.1) (fun p => ((t p.1).2, p.2)) x (a, b)
  rw [span_mul, span, of_apply, Fintype.sum_prod_type]
  --> ⊢ ∑ h, ind (s h = x) * (f h * step W τ (t h) (a, b)) = ∑ x_1, ∑ y, ind (s (x_1, y).1 = x ∧ ((t (x_1, y).1).2, (x_1, y).2) = (a, b)) * (f (x_1, y).1 * ind (Fit (t (x_1, y).1).1 (t (x_1, y).1).2 (x_1, y).2))
  refine sum_congr rfl fun h _ => ?_
  --> h : Ω;  x✝ : h ∈ univ
  --> ⊢ … = ∑ y, ind (s (h, y).1 = x ∧ ((t (h, y).1).2, (h, y).2) = (a, b)) * (f (h, y).1 * ind (Fit (t (h, y).1).1 (t (h, y).1).2 (h, y).2))
  simp [ind_eq (_ = _), ind_and, step]
def view (c : ℤ → Per W τ) (j : ZMod n) : Conf := fun x y => (c y).win 8 j x
def cuts (n) (c : ℤ → Per W τ) (j : ZMod n) : Pat S := cut (view c j)
def arm (n) (a : Per W τ) (j : ZMod n) : Dom := a.dom 8 j 0
abbrev Key (W τ n) := (ZMod n → Dom) × Per W τ × Two W τ
def key (n) (c : ℤ → Per W τ) : Key W τ n := (arm n (c (-1)), c 0, c 1, c 2)
instance : Nonempty (Per W τ) := (exists_win (one_mul W) 0).nonempty
def edge (q : Key W τ n) : ZMod n → Edge := cuts n ((key n).invFun q)
/-- The line `x` has a next row on its inner side. -/
def Inner (W : ℕ) (τ : Z3) (x : ZMod n → Edge) : Prop := ∃ c : ℤ → Per W τ, Fit (c 0) (c 1) (c 2) ∧ cuts n c = x
lemma rev_cuts : rev ∘ (cuts n c : _ → Edge) = cuts n fun y => c (1 - y) := funext fun _ => rev_cut
lemma south_cuts : south ∘ cuts n c = cuts n c := funext fun _ => south_cut
lemma north_cuts (ρ) : north ∘ cuts n c = cuts n (c ∘ mir ρ) := funext fun _ => north_cut.trans (cut_mir _).symm
lemma revs_vadd (a : Z3) (x : ZMod n → Edge) : rev ∘ (a +ᵥ x) = a +ᵥ rev ∘ x := funext fun _ => (edge_vadd _).2
@[simp] lemma inner_vadd (a : Z3) (x : ZMod n → Edge) : Inner W τ (a +ᵥ x) ↔ Inner W τ x :=
  (AddAction.surjective a).exists.trans (exists_congr fun c => (fit_vadd a).and (vadd_left_cancel_iff a (x := cuts n c)))
variable (hW : 8 * n = W)
include hW
lemma view_next (j : ZMod n) (x y) : view c j (x + 8) y = tw τ j + view c (j + 1) x y := win_next hW j x
keep_only … (53 numbers)  in
lemma arm_eq {a b : Per W τ} : arm n a = arm n b ↔ ∀ (j : ZMod n) x, x = 0 ∨ x = 1 ∨ x = 8 ∨ x = 9 → a.win 8 j x = b.win 8 j x := by
  have this (a : Per W τ) (j) := And.intro (win_next (a := a) hW j 0) (win_next (a := a) hW j 1)
  --> this : ∀ (a : Per W τ) (j : ZMod n), a.win 8 j (0 + ↑8) = tw τ j + a.win 8 (j + 1) 0 ∧ a.win 8 j (1 + ↑8) = tw τ j + a.win 8 (j + 1) 1
  norm_num at this
  --> this : ∀ (a : Per W τ) (j : ZMod n), a.win 8 j 8 = tw τ j + a.win 8 (j + 1) 0 ∧ a.win 8 j 9 = tw τ j + a.win 8 (j + 1) 1
  simp +contextual [funext_iff, arm, Per.dom, iff_def, this]
lemma win_eq {a b : Per W τ} : a = b ↔ ∀ (j : ZMod n) x, -1 ≤ x ∧ x ≤ 10 → a.win 8 j x = b.win 8 j x :=
  ⟨by simp +contextual, fun h => win_ext hW fun j x _ _ => h j x (by omega)⟩
keep_only … (46 numbers)  in
lemma cuts_eq : (cuts n c : _ → Edge) = cuts n d ↔
    arm n (c (-1)) = arm n (d (-1)) ∧ c 0 = d 0 ∧ c 1 = d 1 ∧ arm n (c 2) = arm n (d 2) := by
  rw [funext_iff]
  --> ⊢ (∀ (x : ZMod n), cuts n c x = cuts n d x) ↔ …
  simp only [cuts, cut_eq, arm_eq hW, win_eq hW, view]
  have this (x y) : (x, y) ∈ box (-1) 10 0 1 ∪ box 0 1 (-1) 2 ∪ box 8 9 (-1) 2 ↔
      y = -1 ∧ (x = 0 ∨ x = 1 ∨ x = 8 ∨ x = 9) ∨ y = 0 ∧ -1 ≤ x ∧ x ≤ 10 ∨ y = 1 ∧ -1 ≤ x ∧ x ≤ 10 ∨
      y = 2 ∧ (x = 0 ∨ x = 1 ∨ x = 8 ∨ x = 9) := by clear hW; grind (splits := 30)
  simp only [this, or_imp, and_imp, forall_and, forall_eq]
keep_only … (119 numbers)  in
lemma key_surj : (key (W := W) (τ := τ) n).Surjective := fun q => by
  --> ⊢ ∃ a, key n a = q
  obtain ⟨d, h⟩ := exists_win (τ := τ) hW fun j x => if x = 0 then (q.1 j).1 else (q.1 j).2
  --> d : Per W τ
  --> h : ∀ (j : ZMod n) (x : ℤ), 0 ≤ x → x < ↑8 → d.win 8 j x = if x = 0 then (q.1 j).1 else (q.1 j).2
  exact ⟨fun y => [d, q.2.1, q.2.2.1].getD (y + 1).toNat q.2.2.2, Prod.ext (funext fun j => by simp [key, arm, Per.dom, h]) rfl⟩
lemma edge_key : edge (key n c) = cuts n c := (cuts_eq hW).2 <| by
  --> ⊢ arm n (Function.invFun (key n) (key n c) (-1)) = arm n (c (-1)) ∧ Function.invFun (key n) (key n c) 0 = c 0 ∧ Function.invFun (key n) (key n c) 1 = c 1 ∧ arm n (Function.invFun (key n) (key n c) 2) = arm n (c 2)
  have this (d) : key n d = key n c ↔ _ := Prod.ext_iff.trans (.and .rfl (Prod.ext_iff.trans (.and .rfl Prod.ext_iff)))
  --> this : ∀ (d : ℤ → Per W τ), key n d = key n c ↔ (key n d).1 = (key n c).1 ∧ (key n d).2.1 = (key n c).2.1 ∧ (key n d).2.2.1 = (key n c).2.2.1 ∧ (key n d).2.2.2 = (key n c).2.2.2
  exact ((this _).1 Function.apply_invFun_apply).imp_right (.imp_right (.imp_right (congrArg _)))
lemma edge_shift (a : Z3) : ∀ q : Key W τ n, edge (a +ᵥ q) = a +ᵥ edge q := (key_surj hW).forall.2 fun c => by
  --> ⊢ edge (a +ᵥ key n c) = a +ᵥ edge (key n c)
  rw [edge_key hW]; /-> ⊢ edge (a +ᵥ key n c) = a +ᵥ cuts n c -/ exact edge_key (c := a +ᵥ c) hW
keep_only … (69 numbers)  in
lemma tiles_eq : (cuts n c : _ → Tile) = cuts n d ↔
    arm n (c (-1)) = arm n (d (-1)) ∧ arm n (c 10) = arm n (d 10) ∧ ∀ y ∈ [0, 1, 2, 3, 4, 5, 6, 7, 8, 9], c y = d y := by
  refine ⟨fun h => ?_, fun h => ?_⟩
  --> h : cuts n c = cuts n d
  --> ⊢ arm n (c (-1)) = arm n (d (-1)) ∧ arm n (c 10) = arm n (d 10) ∧ ∀ y ∈ [0, 1, 2, 3, 4, 5, 6, 7, 8, 9], c y = d y
  · refine ⟨(arm_eq hW).2 fun j x _ => ?_, (arm_eq hW).2 fun j x _ => ?_, fun y _ => win_ext hW fun j x _ _ => ?_⟩ <;>
      exact cut_eq.1 (congrFun h j) _ _ (by clear h hW; simp only [List.mem_cons, mem_union] at *; grind)
  --> h : arm n (c (-1)) = arm n (d (-1)) ∧ arm n (c 10) = arm n (d 10) ∧ ∀ y ∈ [0, 1, 2, 3, 4, 5, 6, 7, 8, 9], c y = d y
  --> ⊢ cuts n c = cuts n d
  simp at h
  --> h : arm n (c (-1)) = arm n (d (-1)) ∧ arm n (c 10) = arm n (d 10) ∧ c 0 = d 0 ∧ c 1 = d 1 ∧ c 2 = d 2 ∧ c 3 = d 3 ∧ c 4 = d 4 ∧ c 5 = d 5 ∧ c 6 = d 6 ∧ c 7 = d 7 ∧ c 8 = d 8 ∧ c 9 = d 9
  refine funext fun j => cut_eq.2 fun x y m => ?_
  --> j : ZMod n;  x y : ℤ
  --> m : (x, y) ∈ box (-1) 10 0 1 ∪ box (-1) 10 8 9 ∪ box 0 1 (-1) 10 ∪ box 8 9 (-1) 10 ∪ box 0 9 0 9
  --> ⊢ view c j x y = view d j x y
  obtain ⟨_, _⟩ | ⟨rfl | rfl, k⟩ : 0 ≤ y ∧ y ≤ 9 ∨ (y = -1 ∨ y = 10) ∧ (x = 0 ∨ x = 1 ∨ x = 8 ∨ x = 9) := by clear h; grind
  · interval_cases y <;> simp only [view, h]
  --> ⊢ view c j x (-1) = view d j x (-1)
  all_goals exact (arm_eq hW).1 (by simp only [h]) j x k
keep_only … (100 numbers)  in
lemma rev_est (j : ZMod n) : rev (est (cuts n c j)) = tw τ j +ᵥ wst (cuts n c (j + 1)) := by
  simp only [cuts, est_cut, wst_cut, rev_cut, vadd_cut, ← view_next hW]; /-> ⊢ (cut fun x y => view c j (9 - (1 - y)) x) = cut fun x y => view c j (y + 8) x -/ ring_nf
keep_only … (123 numbers)  in
lemma exists_cuts {f : Tile → ℝ} (h : ZMod n → Tile) (k : ∏ j, f (h j) * bond (P n) (sh τ) j (est (h j)) (wst (h (j + 1))) ≠ 0) :
    ∃ c : ℤ → Per W τ, cuts n c = h := by
  obtain ⟨h, rfl⟩ := cut_surj.comp_left h
  --> h : ZMod n → Conf
  --> k : ∏ j, f ((fun x => cut ∘ x) h j) * bond (P n) (sh τ) j (est ((fun x => cut ∘ x) h j)) (wst ((fun x => cut ∘ x) h (j + 1))) ≠ 0
  --> ⊢ ∃ c, cuts n c = (fun x => cut ∘ x) h
  replace k (j) := right_ne_zero_of_mul (prod_ne_zero_iff.1 k j (mem_univ _))
  --> k : ∀ (j : ZMod n), bond (P n) (sh τ) j (est ((fun x => cut ∘ x) h j)) (wst ((fun x => cut ∘ x) h (j + 1))) ≠ 0
  simp only [bond_plain, ne_eq, ind_eq_zero, not_not, Function.comp, est_cut, wst_cut, rev_cut, vadd_cut, cut_eq,
    show ∀ x : ℤ, 9 - (1 - x) = x + 8 by omega] at k
  --> k : ∀ (j : ZMod n) (x y : ℤ), (x, y) ∈ box (-1) 10 0 1 ∪ box 0 1 (-1) 2 ∪ box 8 9 (-1) 2 → h j (y + 8) x = tw τ j + h (j + 1) y x
  choose c hc using fun y => exists_win (τ := τ) hW (h · · y)
  --> c : ℤ → Per W τ;  hc : ∀ (y : ℤ) (j : ZMod n) (x : ℤ), 0 ≤ x → x < ↑8 → (c y).win 8 j x = h j x y
  refine ⟨c, funext fun j => cut_eq.2 fun x y m => ?_⟩
  --> j : ZMod n;  x y : ℤ
  --> m : (x, y) ∈ box (-1) 10 0 1 ∪ box (-1) 10 8 9 ∪ box 0 1 (-1) 10 ∪ box 8 9 (-1) 10 ∪ box 0 9 0 9
  --> ⊢ view c j x y = h j x y
  by_cases! x0 : x < 0
  --> x0 : x < 0
  · have := k (j - 1) y x (by clear * - m x0; /-> ⊢ (y, x) ∈ box (-1) 10 0 1 ∪ box 0 1 (-1) 2 ∪ box 8 9 (-1) 2 -/ grind)
    --> this : h (j - 1) (x + 8) y = tw τ (j - 1) + h (j - 1 + 1) x y
    rw [← hc _ _ _ (by clear * - m; grind) (by omega)] at this
    --> this : (c y).win 8 (j - 1) (x + 8) = tw τ (j - 1) + h (j - 1 + 1) x y
    simpa using (view_next hW ..).symm.trans this
  --> x0 : 0 ≤ x
  by_cases! x1 : x < 8
  --> x1 : x < 8
  · exact hc _ _ _ x0 x1
  --> x1 : 8 ≤ x
  rw [← sub_add_cancel x 8, view_next hW, k j y _ (by clear * - m x1; grind), ← hc _ _ _ (by omega) (by clear * - m; grind)]; /-> ⊢ tw τ j + view c (j + 1) (x - 8) y = tw τ j + (c y).win 8 (j + 1) (x - 8) -/ rfl
lemma okay_view : (∀ j : ZMod n, Okay (view c j) 0 9 0 5) ↔ ∀ y ∈ [0, 1, 2, 3], Fit (c y) (c (y + 1)) (c (y + 2)) :=
  ⟨fun h y _ => fit_of_win hW fun j x _ _ => h j x y (by grind), fun h j x y _ => (h y (by simp; omega)).win 8 j x⟩
lemma Inner.out (h : Inner W τ (rev ∘ cuts n c)) : ∃ d, Fit d (c 0) (c 1) ∧ arm n d = arm n (c (-1)) := by
  obtain ⟨d, h, k⟩ := h
  --> d : ℤ → Per W τ;  h : Fit (d 0) (d 1) (d 2);  k : cuts n d = rev ∘ cuts n c
  simp [rev_cuts, cuts_eq hW, key] at k
  --> k : arm n (d (-1)) = arm n (c 2) ∧ d 0 = c 1 ∧ d 1 = c 0 ∧ arm n (d 2) = arm n (c (-1))
  exact ⟨d 2, by simpa [k] using fit_comm.1 h⟩
omit hW in
lemma IsGauge.view {ρ g} (hg : IsGauge ρ g) (j : ZMod n)
    (h : ∀ d ∈ [c, c ∘ mir ρ], ∀ y ∈ [-1, 0, 1, 2, 3], Fit (d y) (d (y + 1)) (d (y + 2))) :
    g (wst (cuts n c j)) * g (rev (wst (cuts n c j))) = 1 := by
  have this (d) (k) : Okay (Mir.view d j) (-1) 2 (-1) 5 := fun x y _ => (h d k y (by simp; omega)).win 8 j x
  rw [cuts, wst_cut]
  --> ⊢ g (cut fun x y => Mir.view c j y x) * g (rev (cut fun x y => Mir.view c j y x)) = 1
  exact hg.inv _ ⟨this c (by simp), this (c ∘ mir ρ) (by simp)⟩
omit hW in
lemma IsGauge.inv' {g} (hg : IsGauge false g) {c} (h : Okay c (-1) 10 (-1) 2) : g (cut c) * g (rev (cut c)) = 1 :=
  hg.inv _ ((okay_halves (by decide)).2 h.tp)
lemma IsGauge.inner {g} (hg : IsGauge false g) {x : ZMod n → Edge} (h : Inner W τ x) (k : Inner W τ (rev ∘ x)) (j) :
    g (x j) * g (rev (x j)) = 1 := by
  obtain ⟨c, h, rfl⟩ := h
  --> c : ℤ → Per W τ;  h : Fit (c 0) (c 1) (c 2);  k : Inner W τ (rev ∘ cuts n c)
  --> ⊢ g (cuts n c j) * g (rev (cuts n c j)) = 1
  obtain ⟨d, k⟩ := k.out hW
  --> d : Per W τ;  k : Fit d (c 0) (c 1) ∧ arm n d = arm n (c (-1))
  rw [(cuts_eq (d := fun y => if y = -1 then d else c y) hW).2 (by simp [key, k])]
  --> ⊢ g (cuts n (fun y => if y = -1 then d else c y) j) * g (rev (cuts n (fun y => if y = -1 then d else c y) j)) = 1
  refine hg.inv' fun x y _ => Fit.win ?_ 8 j x
  --> x y : ℤ;  x✝ : -1 ≤ x ∧ x + 2 ≤ 10 ∧ -1 ≤ y ∧ y + 2 ≤ 2
  --> ⊢ Fit (… y) (… (y + 1)) ((fun y => if y = -1 then d else c y) (y + 2))
  obtain rfl | rfl : y = -1 ∨ y = 0 := by omega
  --> ⊢ Fit (… (-1)) (… (-1 + 1)) (… (-1 + 2))
  exacts [k.1, h]
def Out (W : ℕ) (τ : Z3) (n) [NeZero n] : Matrix (ZMod n → Edge) (ZMod n → Edge) ℝ := diagonal fun x => ind (Inner W τ (rev ∘ x))
namespace Kind
variable (K : Kind)
def ew (q : Key W τ n) : ℝ := ind (Inner W τ (rev ∘ edge q) ∧ Fit q.2.1 q.2.2.1 q.2.2.2) * ∏ j, K.g (edge q j)
def E (W τ n) [NeZero W] [NeZero n] : Matrix (ZMod n → Edge) (Two W τ) ℝ := span K.ew edge (·.2.2)
keep_only … (62 numbers)  in
lemma E_inv : Inv (K.E W τ n) := fun a _ _ => span_equiv (AddAction.bijective a)
  (fun _ => by simp [ew, edge_shift hW, revs_vadd, K.hg.2]) fun _ => by simp [edge_shift hW]
keep_only … (216 numbers)  in
lemma E_rev : (K.E W τ n)ᵀ * pm (rev ∘ · : (ZMod n → Edge) → _) * K.E W τ n = J0 W τ * step W τ ^ 2 := by
  have h1 : ∀ q r : Key W τ n, rev ∘ edge q = edge r ↔ arm n q.2.2.2 = r.1 ∧ q.2.2.1 = r.2.1 ∧ q.2.1 = r.2.2.1 ∧ q.1 = arm n r.2.2.2 := by
    simp only [(key_surj hW).forall, edge_key hW, rev_cuts, cuts_eq hW]
    --> ⊢ ∀ (x x_1 : ℤ → Per W τ), arm n (x (1 - -1)) = arm n (x_1 (-1)) ∧ x (1 - 0) = x_1 0 ∧ x (1 - 1) = x_1 1 ∧ arm n (x (1 - 2)) = arm n (x_1 2) ↔ arm n (key n x).2.2.2 = (key n x_1).1 ∧ (key n x).2.2.1 = (key n x_1).2.1 ∧ (key n x).2.1 = (key n x_1).2.2.1 ∧ (key n x).1 = arm n (key n x_1).2.2.2
    simp [key]
  have h2 : ∀ q : Key W τ n, Fit q.2.1 q.2.2.1 q.2.2.2 → Inner W τ (edge q) :=
    (key_surj hW).forall.2 fun c h => ⟨c, h, (edge_key hW).symm⟩
  ext ⟨b, c⟩ ⟨a, d⟩
  --> b c a d : Per W τ
  --> ⊢ (((K.E W τ n)ᵀ * pm fun x => rev ∘ x) * K.E W τ n) (b, c) (a, d) = (J0 W τ * step W τ ^ 2) (b, c) (a, d)
  rw [E, span_tr, span_span, span, of_apply, Fintype.sum_eq_single ((arm n d, a, b, c), (arm n c, b, a, d)) fun q h => by
    --> q : ((ZMod n → Dom) × Per W τ × Per W τ × Per W τ) × (ZMod n → Dom) × Per W τ × Per W τ × Per W τ
    --> h : q ≠ ((arm n d, a, b, c), arm n c, b, a, d)
    --> ⊢ ind (q.1.2.2 = (b, c) ∧ q.2.2.2 = (a, d)) * (K.ew q.1 * K.ew q.2 * pm (fun x => rev ∘ x) (edge q.1) (edge q.2)) = 0
    simp only [pm, of_apply, h1, mul_eq_zero, ind_eq_zero]; clear * - h; /-> ⊢ ¬… ∨ (K.ew q.1 = 0 ∨ K.ew q.2 = 0) ∨ ¬(arm n q.1.2.2.2 = q.2.1 ∧ q.1.2.2.1 = q.2.2.1 ∧ q.1.2.1 = q.2.2.2.1 ∧ q.1.1 = arm n q.2.2.2.2) -/ grind]
  --> ⊢ ind (((arm n d, a, b, c), arm n c, b, a, d).1.2.2 = (b, c) ∧ ((arm n d, a, b, c), arm n c, b, a, d).2.2.2 = (a, d)) * (K.ew ((arm n d, a, b, c), arm n c, b, a, d).1 * K.ew ((arm n d, a, b, c), arm n c, b, a, d).2 * pm (fun x => rev ∘ x) (edge ((arm n d, a, b, c), arm n c, b, a, d).1) (edge ((arm n d, a, b, c), arm n c, b, a, d).2)) = …
  have e := (h1 (arm n d, a, b, c) (arm n c, b, a, d)).2 (by simp)
  --> e : rev ∘ edge (arm n d, a, b, c) = edge (arm n c, b, a, d)
  have : (J0 W τ * step W τ ^ 2) (b, c) (a, d) = ind (Fit a b c) * ind (Fit b a d) := by
    rw [J0, pm_mul]; /-> ⊢ (step W τ ^ 2) (b, c).swap (a, d) = ind (Fit a b c) * ind (Fit b a d) -/ simp [sq, mul_apply, Fintype.sum_prod_type, step, ind_eq (_ = _), fit_comm (a := c)]
  by_cases! k : Fit a b c → ¬Fit b a d
  --> k : Fit a b c → ¬Fit b a d
  · by_cases l : Fit a b c <;> simp [this, ew, l, k]
  --> k : Fit a b c ∧ Fit b a d
  have p := h2 (arm n d, a, b, c) k.1
  --> p : Inner W τ (edge (arm n d, a, b, c))
  have q := e ▸ h2 (arm n c, b, a, d) k.2
  --> q : Inner W τ (rev ∘ edge (arm n d, a, b, c))
  simp [this, ew, k, pm, ← e, p, q, revs _, ← prod_mul_distrib, K.hg.inner hW p q]
def Y (W τ) (n : ℕ) : Matrix (Two W τ) (Two W τ) ℝ := of fun p q => ind ((bif K.ρ then p else p.swap) = q) * (K.c ^ n * met K.w p)
keep_only … (143 numbers)  in
lemma prod_v (h : ∀ d ∈ [c, c ∘ mir K.ρ], Inner W τ (rev ∘ cuts n d) ∧ ∀ y ∈ [0, 1, 2, 3], Fit (d y) (d (y + 1)) (d (y + 2))) :
    (∏ j, K.v (wst (cuts n c j))) * ∏ j, K.v (est (cuts n c j)) = 1 := by
  obtain ⟨a, ha⟩ := (h c (by simp)).1.out hW
  --> a : Per W τ;  ha : Fit a (c 0) (c 1) ∧ arm n a = arm n (c (-1))
  obtain ⟨b, hb⟩ := (h (c ∘ mir K.ρ) (by simp)).1.out hW
  --> b : Per W τ;  hb : Fit b ((c ∘ mir K.ρ) 0) ((c ∘ mir K.ρ) 1) ∧ arm n b = arm n ((c ∘ mir K.ρ) (-1))
  simp [mir] at h hb
  --> h : (Inner W τ (rev ∘ cuts n c) ∧ Fit (c 0) (c 1) (c 2) ∧ Fit (c 1) (c 2) (c 3) ∧ Fit (c 2) (c 3) (c 4) ∧ Fit (c 3) (c 4) (c 5)) ∧ Inner W τ (rev ∘ cuts n (c ∘ mir K.ρ)) ∧ Fit (c 9) (c 8) (c 7) ∧ Fit (c 8) (c 7) (c 6) ∧ Fit (c 7) (c 6) (c (if K.ρ = true then 4 else 5)) ∧ Fit (c 6) (c (if K.ρ = true then 4 else 5)) (c (if K.ρ = true then 5 else 4))
  --> hb : Fit b (c 9) (c 8) ∧ arm n b = arm n (c 10)
  rw [(tiles_eq (c := c) (d := fun y => if y = -1 then a else if y = 10 then b else c y) hW).2 (by simp [ha, hb])]
  --> ⊢ (∏ j, K.v (wst (cuts n (fun y => if y = -1 then a else if y = 10 then b else c y) j))) * ∏ j, K.v (est (cuts n (fun y => if y = -1 then a else if y = 10 then b else c y) j)) = 1
  simp only [(Function.Involutive.eq_iff rev_rev).1 (rev_est hW _)]
  --> ⊢ … * ∏ x, K.v (rev (tw τ x +ᵥ wst (cuts n … (x + 1)))) = 1
  rw [← prod_next, ← prod_mul_distrib]
  --> ⊢ ∏ x, K.v (wst …) * K.v (rev (tw τ x +ᵥ wst (cuts n (fun y => if y = -1 then a else if y = 10 then b else c y) (x + 1)))) = 1
  exact prod_eq_one fun j _ => by rw [(edge_vadd _).2, K.hv.2, K.hv.view]; revert h; /-> j : ZMod n;  x✝ : j ∈ univ  ⊢ (long) -/ cases K.ρ <;> simp +contextual [mir, ha, hb]
keep_only … (274 numbers)  in
theorem row_eq : Out W τ n * K.row n (P n) (sh τ) * Out W τ n =
    K.E W τ n * step W τ ^ 3 * K.Y W τ n * (K.E W τ n * step W τ ^ 3)ᵀ := by
  have this (f : (ZMod n → Tile) → ℝ) (s t) (o : (ZMod n → Edge) → ℝ) :
      diagonal o * span f s t * diagonal o = span (fun h => o (s h) * f h * o (t h)) s t := by
    ext; /-> i✝ j✝ : ZMod n → Edge  ⊢ (diagonal o * span f s t * diagonal o) i✝ j✝ = span (fun h => o (s h) * f h * o (t h)) s t i✝ j✝ -/ simp +contextual [span, Finset.mul_sum, Finset.sum_mul, ind_eq]
  simp only [pow_three, ← Matrix.mul_assoc, E, span_step, span_tr]
  --> ⊢ … = (span (fun p => K.ew p.1.1.1 * ind (Fit p.1.1.1.2.2.1 p.1.1.1.2.2.2 p.1.1.2) * ind (Fit p.1.1.1.2.2.2 p.1.1.2 p.1.2) * ind (Fit p.1.1.2 p.1.2 p.2)) (fun x => edge x.1.1.1) fun p => (p.1.2, p.2)) * K.Y W τ n * span (fun p => K.ew p.1.1.1 * ind (Fit p.1.1.1.2.2.1 p.1.1.1.2.2.2 p.1.1.2) * ind (Fit p.1.1.1.2.2.2 p.1.1.2 p.1.2) * ind (Fit p.1.1.2 p.1.2 p.2)) (fun p => (p.1.2, p.2)) fun x => edge x.1.1.1
  rw [Out, row, Mir.row, this, span_span]
  let F (c : ℤ → Per W τ) := (((key n c, c 3), c 4), c 5)
  refine span_congr (cuts n) (fun c => (F c, F (c ∘ mir K.ρ))) (fun h k => exists_cuts hW h (right_ne_zero_of_mul (left_ne_zero_of_mul k)))
    ?_ (fun c d => ?_) fun c => ?_
  · rintro ⟨⟨⟨⟨p, p3⟩, p4⟩, p5⟩, ⟨⟨q, q3⟩, q4⟩, q5⟩ h
    --> p5 p4 : Per W τ;  p : Key W τ n;  p3 q5 q4 : Per W τ;  q : Key W τ n;  q3 : Per W τ
    --> ⊢ ∃ c, (F c, F (c ∘ mir K.ρ)) = ((((p, p3), p4), p5), ((q, q3), q4), q5)
    obtain ⟨⟨p, rfl⟩, q, rfl⟩ := key_surj hW p, key_surj hW q
    --> p q : ℤ → Per W τ
    --> ⊢ ∃ c, (F c, F (c ∘ mir K.ρ)) = ((((key n p, p3), p4), p5), ((key n q, q3), q4), q5)
    replace h := ind_eq_zero.not.1 (left_ne_zero_of_mul (right_ne_zero_of_mul h))
    --> h : ¬¬(bif K.ρ then (((((key n p, p3), p4), p5), ((key n q, q3), q4), q5).1.1.2, ((((key n p, p3), p4), p5), ((key n q, q3), q4), q5).1.2) else (((((key n p, p3), p4), p5), ((key n q, q3), q4), q5).1.1.2, ((((key n p, p3), p4), p5), ((key n q, q3), q4), q5).1.2).swap) = (((((key n p, p3), p4), p5), ((key n q, q3), q4), q5).2.1.2, ((((key n p, p3), p4), p5), ((key n q, q3), q4), q5).2.2)
    use fun y => if y < 3 then p y else [p3, p4, p5, q3].getD (y - 3).toNat (q (9 - y))
    --> ⊢ (F fun y => if y < 3 then p y else [p3, p4, p5, q3].getD (y - 3).toNat (q (9 - y)), F ((fun y => if y < 3 then p y else [p3, p4, p5, q3].getD (y - 3).toNat (q (9 - y))) ∘ mir K.ρ)) = …
    revert h; cases K.ρ <;> simp [F, key, mir]
  --> c d : ℤ → Per W τ  ⊢ cuts n c = cuts n d ↔ (F c, F (c ∘ mir K.ρ)) = (F d, F (d ∘ mir K.ρ))
  · rw [tiles_eq hW]
    --> ⊢ (arm n (c (-1)) = arm n (d (-1)) ∧ arm n (c 10) = arm n (d 10) ∧ ∀ y ∈ [0, 1, 2, 3, 4, 5, 6, 7, 8, 9], c y = d y) ↔ …
    clear this; cases K.ρ <;> simp [F, mir, key] <;> grind
  --> c : ℤ → Per W τ  ⊢ (long)
  have e (j : ZMod n) := K.hw.midW_cut (c := view c j) 0
  --> e : ∀ (j : ZMod n), midW K.w (0 +ᵥ cut (view c j)) = ∏ i ∈ range 8, K.w (trio (view c j) (↑i) 4) (trio (view c j) (↑i) 5)
  --> ⊢ (long)
  have e' : (bif K.ρ then (c 4, c 5) else (c 5, c 4)) = ((c ∘ mir K.ρ) 4, (c ∘ mir K.ρ) 5) := by cases K.ρ <;> rfl
  have b : ∏ j, K.base (cuts n c j) = ind (∀ j : ZMod n, Okay (view c j) 0 9 0 5 ∧ Okay (view (c ∘ mir K.ρ) j) 0 9 0 5) *
      (met K.w (c 4, c 5) * ((∏ j, K.g ((south ∘ cuts n c) j)) * ∏ j, K.g ((north ∘ cuts n c) j))) := by
    simp only [zero_vadd] at e
    --> e : ∀ (j : ZMod n), midW K.w (cut (view c j)) = …
    simp only [base, prod_mul_distrib, prod_ind, cuts, up_cut, good_cut, mid_cut, e, met_eq _ hW]; /-> ⊢ ind (∀ (i : ZMod n), Okay (view c i) 0 9 0 5 ∧ Okay (fun x y => view c i x (mir K.ρ y)) 0 9 0 5) * ((∏ x, ∏ i ∈ range 8, K.w (trio (view c x) (↑i) 4) (trio (view c x) (↑i) 5)) * ((∏ x, K.g (south (cut (view c x)))) * ∏ x, K.g (north (cut (view c x))))) = … * ((∏ x, ∏ x_1 ∈ range 8, K.w (tr ((c 4).win 8 x) ↑x_1) (tr ((c 5).win 8 x) ↑x_1)) * …) -/ rfl
  simp only [F, ew, Y, of_apply, Prod.swap, e', edge_key hW, south_cuts, north_cuts K.ρ, true_and, bond_plain, rev_est hW, ind_true,
    mul_one, wt, prod_mul_distrib, b, forall_and, okay_view hW]
  by_cases h : ∀ d ∈ [c, c ∘ mir K.ρ], Inner W τ (rev ∘ cuts n d) ∧ ∀ y ∈ [0, 1, 2, 3], Fit (d y) (d (y + 1)) (d (y + 2))
  --> h : ∀ d ∈ [c, c ∘ mir K.ρ], Inner W τ (rev ∘ cuts n d) ∧ ∀ y ∈ [0, 1, 2, 3], Fit (d y) (d (y + 1)) (d (y + 2))
  --> ⊢ (long)
  · rw [K.prod_v hW h]
    simp at h; simp [h, key]; ring
  --> h : ¬∀ d ∈ [c, c ∘ mir K.ρ], Inner W τ (rev ∘ cuts n d) ∧ ∀ y ∈ [0, 1, 2, 3], Fit (d y) (d (y + 1)) (d (y + 2))
  --> ⊢ (long)
  simp only [List.forall_mem_cons, List.forall_mem_nil _ |> eq_true, and_true, not_and_or, Int.reduceAdd, key] at h ⊢
  --> h : (¬Inner W τ (rev ∘ cuts n c) ∨ ¬Fit (c 0) (c 1) (c 2) ∨ ¬Fit (c 1) (c 2) (c 3) ∨ ¬Fit (c 2) (c 3) (c 4) ∨ ¬Fit (c 3) (c 4) (c 5)) ∨ ¬Inner W τ (rev ∘ cuts n (c ∘ mir K.ρ)) ∨ ¬Fit ((c ∘ mir K.ρ) 0) ((c ∘ mir K.ρ) 1) ((c ∘ mir K.ρ) 2) ∨ ¬Fit ((c ∘ mir K.ρ) 1) ((c ∘ mir K.ρ) 2) ((c ∘ mir K.ρ) 3) ∨ ¬Fit ((c ∘ mir K.ρ) 2) ((c ∘ mir K.ρ) 3) ((c ∘ mir K.ρ) 4) ∨ ¬Fit ((c ∘ mir K.ρ) 3) ((c ∘ mir K.ρ) 4) ((c ∘ mir K.ρ) 5)
  --> ⊢ (long)
  clear * - h
  casesm* _ ∨ _ <;> simp only [h, and_false, false_and, ind_false, zero_mul, mul_zero]
keep_only … (93 numbers)  in
lemma row_inner {x z} (h : ¬Inner W τ x) : K.row n (P n) (sh τ) x z = 0 := sum_eq_zero fun t _ => by_contra fun k => h <| by
  --> ⊢ Inner W τ x
  obtain ⟨c, rfl⟩ := exists_cuts hW t (right_ne_zero_of_mul k)
  --> c : ℤ → Per W τ;  x✝ : cuts n c ∈ univ
  --> k : ¬ind ((fun x => south ∘ x) (cuts n c) = x ∧ (fun x => north ∘ x) (cuts n c) = z) * … (cuts n c) = 0
  simp only [mul_eq_zero, ind_eq_zero, not_or, not_not, prod_eq_zero_iff, wt, base, not_exists, not_and (a := _ ∈ _)] at k
  --> k : (south ∘ cuts n c = x ∧ north ∘ cuts n c = z) ∧ ∀ x ∈ univ, (((Good (cuts n c x) ∧ Good (up K.ρ (cuts n c x))) ∧ ¬midW K.w (mid (cuts n c x)) = 0 ∧ ¬K.g (south (cuts n c x)) = 0 ∧ ¬K.g (north (cuts n c x)) = 0) ∧ ¬K.c = 0 ∧ ¬K.v (wst (cuts n c x)) = 0 ∧ ¬K.v (est (cuts n c x)) = 0) ∧ ¬bond (P n) (sh τ) x (est (cuts n c x)) (wst (cuts n c (x + 1))) = 0
  exact ⟨c, (okay_view hW).1 (fun j => good_cut.1 (k.2 j (mem_univ _)).1.1.1.1) 0 (by simp), south_cuts.symm.trans k.1.1⟩
end Kind
end
end Mir
end

section -- Z.M.Factor
keep_only … (300 numbers) 
/-! `M ^ 8 = Out * In`, and the nonzero eigenvalues of `In * Out` are those of `B`. -/
namespace Mir
open Matrix Finset
open scoped Matrix.Norms.L2Operator
noncomputable section
variable {α β : Type} [Fintype α] [Fintype β] {W n : ℕ} [NeZero W] [NeZero n] {τ : Z3} {l κ : ℝ}
lemma eigen_comm (l0 : l ≠ 0) (A : Matrix α β ℝ) (B : Matrix β α ℝ) : Eigen (A * B) l ↔ Eigen (B * A) l := by
  have this {α β : Type} [Fintype α] [Fintype β] {A : Matrix α β ℝ} {B : Matrix β α ℝ} : Eigen (A * B) l → Eigen (B * A) l :=
    fun ⟨v, v0, h⟩ => ⟨B *ᵥ v, fun e => smul_ne_zero l0 v0 (by rw [← h, ← mulVec_mulVec, e, mulVec_zero]),
      by simp [← mulVec_smul, ← h, Matrix.mul_assoc]⟩
  exact ⟨this, this⟩
def Nn (n : ℕ) [NeZero n] : Matrix (ZMod n → Edge) (ZMod n → Edge) ℝ := (1 / 3 : ℝ) • (1 + sh 1 + sh 1 ^ 2)
namespace Kind
variable (K : Kind) (hW : 8 * n = W)
lemma avg_eq (u) : Sector.avg (K.loop (.sh τ) n u) (T 1 1) = hs2 (Nn n * (K.row n u (sh τ) * pm (rev ∘ ·))) := (Sector.hs2_N _).1.symm
include hW
keep_only … (69 numbers)  in
lemma eigen_out (l0 : l ≠ 0) {X} (o : Commute X (Out W τ n)) (r : Commute X (pm (rev ∘ ·))) :
    Eigen (X * (K.loop (.sh τ) n (P n)).B) l ↔ Eigen (X * (Out W τ n * K.row n (P n) (sh τ) * Out W τ n) * pm (rev ∘ ·)) l := by
  dsimp only [loop]
  --> ⊢ Eigen (X * (K.row n (P n) (sh τ) * pm fun x => rev ∘ x)) l ↔ …
  have h1 : K.row n (P n) (sh τ) * pm (rev ∘ ·) * Out W τ n = K.row n (P n) (sh τ) * pm (rev ∘ ·) := by
    ext x z
    --> x z : ZMod n → Edge  ⊢ (… * Out W τ n) x z = (K.row n (P n) (sh τ) * pm fun x => rev ∘ x) x z
    rw [Out, mul_diagonal, mul_pm revs, ← K.row_tr (.sh τ)]
    --> ⊢ (K.row n (P n) (sh τ))ᵀ x (rev ∘ z) * ind (Inner W τ (rev ∘ z)) = (K.row n (P n) (sh τ))ᵀ x (rev ∘ z)
    by_cases h : Inner W τ (rev ∘ z) <;> simp [h, K.row_inner hW]
  have h2 : Out W τ n * (pm (rev ∘ ·) * (Out W τ n * K.row n (P n) (sh τ))) = pm (rev ∘ ·) * (Out W τ n * K.row n (P n) (sh τ)) := by
    ext x z
    --> x : ZMod n → Edge;  z : ZMod n → Pat (box (-1) 10 0 1 ∪ box 0 1 (-1) 2 ∪ box 8 9 (-1) 2)
    --> ⊢ (Out W τ n * …) x z = ((pm fun x => rev ∘ x) * (Out W τ n * K.row n (P n) (sh τ))) x z
    by_cases h : Inner W τ (rev ∘ x) <;> simp [Out, h, K.row_inner hW]
  rw [← h1, ← mul_assoc, eigen_comm l0, ← o.left_comm, ← mul_assoc (Out W τ n), ← mul_assoc, eigen_comm l0, ← r.left_comm, ← h2,
    o.left_comm, r.left_comm, ← mul_assoc, eigen_comm l0]
  --> ⊢ Eigen (X * (Out W τ n * K.row n (P n) (sh τ)) * (Out W τ n * pm fun x => rev ∘ x)) l ↔ …
  simp only [mul_assoc]
lemma E_step : (K.E W τ n * step W τ ^ 3)ᵀ * pm (rev ∘ · : (ZMod n → Edge) → _) * (K.E W τ n * step W τ ^ 3) =
    J0 W τ * step W τ ^ 8 := by
  trans (step W τ ^ 3)ᵀ * (J0 W τ * step W τ ^ 2) * step W τ ^ 3
  --> ⊢ … = (step W τ ^ 3)ᵀ * (J0 W τ * step W τ ^ 2) * step W τ ^ 3
  · simp only [← K.E_rev hW, transpose_mul, Matrix.mul_assoc]
  --> ⊢ (step W τ ^ 3)ᵀ * (J0 W τ * step W τ ^ 2) * step W τ ^ 3 = J0 W τ * step W τ ^ 8
  · rw [← mul_assoc, step_tr]; /-> ⊢ J0 W τ * step W τ ^ 3 * step W τ ^ 2 * step W τ ^ 3 = J0 W τ * step W τ ^ 8 -/ simp only [mul_assoc, ← pow_add]
lemma Y_plain (h : K.ρ = false) : K.Y W τ n = K.c ^ n • J0 W τ := by
  ext; /-> i✝ j✝ : Two W τ  ⊢ K.Y W τ n i✝ j✝ = (K.c ^ n • J0 W τ) i✝ j✝ -/ simpa [Y, h, K.plain h, met, J0, pm] using mul_comm ..
lemma eigen_step (h : K.ρ = false) (l0 : l ≠ 0) (e : Eigen (K.loop (.sh τ) n (P n)).B l) : Eigen (K.c ^ n • step W τ ^ 8) l := by
  rw [← one_mul (Loop.B _), K.eigen_out hW l0 (.one_left _) (.one_left _), one_mul, K.row_eq hW, Matrix.mul_assoc, Matrix.mul_assoc,
    eigen_comm l0, Matrix.mul_assoc, K.E_step hW, K.Y_plain hW h] at e
  --> e : Eigen (K.c ^ n • J0 W τ * (J0 W τ * step W τ ^ 8)) l
  simpa [← mul_assoc, J0_sq] using e
keep_only … (274 numbers)  in
theorem factor (h : K.ρ = false) (F : Kind) (hF : F.ρ = true ∧ F.g = K.g ∧ F.c = K.c) (hc : K.c = 1 / κ ^ 64) :
    let L := K.loop (.sh τ) n (P n)
    ∃ In : Matrix (ZMod n → Edge) (CT.Two W) ℝ, Inᵀ * pm (rev ∘ · : (ZMod n → Edge) → _) * In = J W * M F.w κ W τ ^ 8 ∧
      hs2 (In * Inᵀ) ≤ Sector.avg (F.loop (.sh τ) n (P n)) (T 1 1) ∧ hs2 (In * J W * Inᵀ) ≤ Sector.avg L (T 1 1) ∧
      In = √(K.c ^ n / 3) • (K.E W τ n * step W τ ^ 3 * D W τ F.w * U W τ * J W) ∧
      In * J W * Inᵀ = Out W τ n * (Nn n * K.row n (P n) (sh τ)) * Out W τ n ∧
      ∀ l ≠ 0, Eigen (M F.w κ W τ ^ 8) l → L.Eig l := by
  intro L
  --> L : Loop
  --> ⊢ ∃ In, (Inᵀ * pm fun x => rev ∘ x) * In = J W * M F.w κ W τ ^ 8 ∧ hs2 (In * Inᵀ) ≤ Sector.avg (F.loop ⋯ n (P n)) (T 1 1) ∧ hs2 (In * J W * Inᵀ) ≤ Sector.avg L (T 1 1) ∧ In = √(K.c ^ n / 3) • (K.E W τ n * step W τ ^ 3 * D W τ F.w * U W τ * J W) ∧ In * J W * Inᵀ = Out W τ n * (Nn n * K.row n (P n) (sh τ)) * Out W τ n ∧ ∀ (l : ℝ), l ≠ 0 → Eigen (M F.w κ W τ ^ 8) l → L.Eig l
  let A := K.E W τ n * step W τ ^ 3
  have o : Commute (Nn n) (Out W τ n) := Sector.comm L (Inv.comm 1 (.diagonal (by simp [revs_vadd])))
  have Jt : (J W)ᵀ = J W := J_eq (W := W) ▸ pm_tr CT.swap_swap
  have JJ : J W * J W = 1 := J_eq (W := W) ▸ pm_sq CT.swap_swap
  have s := Real.mul_self_sqrt (x := K.c ^ n / 3) (by positivity [K.c0])
  --> s : √(K.c ^ n / 3) * √(K.c ^ n / 3) = K.c ^ n / 3
  obtain ⟨In, e⟩ : ∃ In, In = √(K.c ^ n / 3) • (A * D W τ F.w * U W τ * J W) := ⟨_, rfl⟩
  have h1 : Inᵀ * pm (rev ∘ · : (ZMod n → Edge) → _) * In = J W * M F.w κ W τ ^ 8 := by
    simp only [F.hw.M_pow κ (k := 8) (by simp), Sy, ← K.E_step hW, ← U_J]
    --> ⊢ (Inᵀ * pm fun x => rev ∘ x) * In = J W * (1 / 3 / κ ^ (W * 8)) • ((U W τ)ᵀ * (D W τ F.w * (((K.E W τ n * step W τ ^ 3)ᵀ * pm fun x => rev ∘ x) * (K.E W τ n * step W τ ^ 3)) * D W τ F.w) * (U W τ * J W))
    simp only [e, A, L, transpose_smul, transpose_mul, Matrix.smul_mul, Matrix.mul_smul, smul_smul, s, Matrix.mul_assoc, Jt, D,
      diagonal_transpose]
    congr 1; rw [hc, ← hW]; /-> ⊢ (1 / κ ^ 64) ^ n / 3 = 1 / 3 / κ ^ (8 * n * 8) -/ ring
  --> h1 : (Inᵀ * pm fun x => rev ∘ x) * In = J W * M F.w κ W τ ^ 8
  have k {X : Matrix (CT.Two W) (CT.Two W) ℝ} {Y : Matrix (Two W τ) (Two W τ) ℝ} (h : J W * (X * (J W * (U W τ)ᵀ)) = (U W τ)ᵀ * Y) :
      In * X * Inᵀ = Nn n * (K.c ^ n • (A * (D W τ F.w * Y * D W τ F.w) * Aᵀ)) := by
    have : Inv (step W τ) := by simp [Inv, step]
    have : Inv (A * D W τ F.w) := ((K.E_inv hW).mul (this.pow 3)).mul (.diagonal (by simp [met, F.hw.2]))
    have : A * D W τ F.w * (U W τ * (U W τ)ᵀ) = ((3 : ℝ) • Nn n) * (A * D W τ F.w) := by
      simp [U_Ut, sum_three, Matrix.mul_add, Nn, sh_pow, Matrix.add_mul, this.comm]
    trans (K.c ^ n / 3) • (A * D W τ F.w * (U W τ * (U W τ)ᵀ) * Y * (A * D W τ F.w)ᵀ)
    --> ⊢ In * X * Inᵀ = (K.c ^ n / 3) • (A * D W τ F.w * (U W τ * (U W τ)ᵀ) * Y * (A * D W τ F.w)ᵀ)
    · simp only [e, transpose_smul, transpose_mul, Matrix.smul_mul, Matrix.mul_smul, smul_smul, s, Matrix.mul_assoc, Jt]
      --> ⊢ (K.c ^ n / 3) • (A * (D W τ F.w * (U W τ * (J W * (X * (J W * ((U W τ)ᵀ * ((D W τ F.w)ᵀ * Aᵀ)))))))) = (K.c ^ n / 3) • (A * (D W τ F.w * (U W τ * ((U W τ)ᵀ * (Y * ((D W τ F.w)ᵀ * Aᵀ))))))
      simp only [← Matrix.mul_assoc _ Y, ← h]; /-> ⊢ … = (K.c ^ n / 3) • (A * (D W τ F.w * (U W τ * (J W * (X * (J W * (U W τ)ᵀ)) * ((D W τ F.w)ᵀ * Aᵀ))))) -/ simp only [Matrix.mul_assoc]
    --> ⊢ (K.c ^ n / 3) • (A * D W τ F.w * (U W τ * (U W τ)ᵀ) * Y * (A * D W τ F.w)ᵀ) = …
    · rw [this]; /-> ⊢ (K.c ^ n / 3) • (3 • Nn n * (A * D W τ F.w) * Y * (A * D W τ F.w)ᵀ) = … -/ simp [Matrix.mul_assoc, smul_smul, D]
  have h2 : In * J W * Inᵀ = Nn n * (Out W τ n * K.row n (P n) (sh τ) * Out W τ n) := by
    have : step W τ * (D W τ F.w * J0 W τ * D W τ F.w) = step W τ * J0 W τ := by
      ext p ⟨a, b⟩
      --> p : Two W τ;  a b : Per W τ
      --> ⊢ (step W τ * (D W τ F.w * J0 W τ * D W τ F.w)) p (a, b) = (step W τ * J0 W τ) p (a, b)
      simp only [← mul_assoc, D, J0, mul_diagonal, mul_pm Prod.swap_swap, step, of_apply, Prod.swap, ← ind_and]
      --> ⊢ ind (p.2 = b ∧ Fit p.1 p.2 a) * √(met F.w (b, a)) * √(met F.w (a, b)) = ind (p.2 = b ∧ Fit p.1 p.2 a)
      by_cases h : p.2 = b ∧ Fit p.1 p.2 a
      --> h : p.2 = b ∧ Fit p.1 p.2 a
      · rw [mul_assoc, ← h.1, F.hw.met_inv (fit_comm.1 h.2), mul_one]
      --> h : ¬(p.2 = b ∧ Fit p.1 p.2 a)
      · simp only [h, ind_false, zero_mul]
    rw [k (Y := J0 W τ) (by simpa [← Matrix.mul_assoc, JJ, Jt, J0_tr] using congrArg transpose (@U_J W _ τ)), K.row_eq hW, K.Y_plain hW h]
    --> ⊢ Nn n * K.c ^ n • (A * (D W τ F.w * J0 W τ * D W τ F.w) * Aᵀ) = Nn n * (K.E W τ n * step W τ ^ 3 * K.c ^ n • J0 W τ * (K.E W τ n * step W τ ^ 3)ᵀ)
    simp only [A, pow_succ _ 2, Matrix.mul_assoc (K.E W τ n), mul_assoc (_ ^ 2), this, Matrix.mul_smul, Matrix.smul_mul]
  have h3 : In * Inᵀ = Nn n * (Out W τ n * F.row n (P n) (sh τ) * Out W τ n) := by
    have : F.Y W τ n = K.c ^ n • (D W τ F.w * D W τ F.w) := by
      ext; /-> i✝ j✝ : Two W τ  ⊢ F.Y W τ n i✝ j✝ = (K.c ^ n • (D W τ F.w * D W τ F.w)) i✝ j✝ -/ simp [Y, hF, D, diagonal_apply, ind_eq, F.hw.met_nonneg]
    rw [F.row_eq hW, this, show F.E W τ n = K.E W τ n by unfold E ew; /-> ⊢ (span (fun q => ind (Inner W τ (rev ∘ edge q) ∧ Fit q.2.1 q.2.2.1 q.2.2.2) * ∏ j, F.g (edge q j)) edge fun x => x.2.2) = span (fun q => ind (Inner W τ (rev ∘ edge q) ∧ Fit q.2.1 q.2.2.1 q.2.2.2) * ∏ j, K.g (edge q j)) edge fun x => x.2.2 -/ rw [hF.2.1]]
    --> ⊢ In * Inᵀ = Nn n * (K.E W τ n * step W τ ^ 3 * K.c ^ n • (D W τ F.w * D W τ F.w) * (K.E W τ n * step W τ ^ 3)ᵀ)
    simpa only [Matrix.mul_one, Matrix.mul_smul, Matrix.smul_mul] using @k 1 1 (by simp [← Matrix.mul_assoc, JJ])
  have b (K : Kind) : hs2 (Nn n * (Out W τ n * K.row n (P n) (sh τ) * Out W τ n)) ≤ Sector.avg (K.loop (.sh τ) n (P n)) (T 1 1) := by
    rw [avg_eq, ← mul_assoc, o.left_comm, ← mul_assoc _ _ (pm _), hs2_mul_pm revs]
    --> ⊢ hs2 (Out W τ n * (Nn n * K.row n (P n) (sh τ)) * Out W τ n) ≤ hs2 (Nn n * K.row n (P n) (sh τ))
    refine sum_le_sum fun x _ => sum_le_sum fun z _ => ?_
    --> x : ZMod n → Edge;  x✝¹ : x ∈ univ;  z : ZMod n → Edge;  x✝ : z ∈ univ
    --> ⊢ (Out W τ n * (Nn n * K.row n (P n) (sh τ)) * Out W τ n) x z ^ 2 ≤ (Nn n * K.row n (P n) (sh τ)) x z ^ 2
    rw [Out, mul_diagonal, diagonal_mul, ind, ind]
    --> ⊢ ((if Inner W τ (rev ∘ x) then 1 else 0) * (Nn n * K.row n (P n) (sh τ)) x z * if Inner W τ (rev ∘ z) then 1 else 0) ^ 2 ≤ …
    split_ifs <;> simp [sq_nonneg]
  refine ⟨In, h1, h3 ▸ b F, h2 ▸ b K, e, by rw [h2, ← mul_assoc, o.left_comm], fun l l0 e => ?_⟩
  --> l : ℝ;  l0 : l ≠ 0;  e : Eigen (M F.w κ W τ ^ 8) l
  refine (Sector.eig_iff L l0).1 ((K.eigen_out hW l0 o (Sector.comm L L.CR)).2 ?_)
  --> ⊢ Eigen (Nn n * (Out W τ n * K.row n (P n) (sh τ) * Out W τ n) * pm fun x => rev ∘ x) l
  change Eigen (Nn n * _ * _) l
  rwa [← h2, Matrix.mul_assoc, eigen_comm l0, ← Matrix.mul_assoc, h1, eigen_comm l0, ← mul_assoc, JJ, one_mul]
end Kind
end
end Mir
end

section -- Z.M.Even
keep_only … (330 numbers) 
/-! `In` commutes with turning the ring, so the even part of `M ^ 8` factors through the even part of `B`. -/
namespace Mir
open Matrix Finset
set_option maxHeartbeats 100000
noncomputable section
variable {α β γ : Type} [Fintype α] [Fintype β] {W n k : ℕ} [NeZero W] [NeZero n] {τ : Z3} {a b c : Per W τ} {κ : ℝ} {s : ZMod W}
  {f : α → α} {g : β → β} {w : Trio → Trio → ℝ}
def Eqv (f : α → α) (g : β → β) (A : Matrix α β ℝ) : Prop := g.Bijective ∧ ∀ x y, A (f x) (g y) = A x y
lemma Eqv.mul {A B} {h : γ → γ} (a : Eqv f g A) (b : Eqv g h B) : Eqv f h (A * B) :=
  ⟨b.1, fun x z => by rw [mul_apply, ← a.1.sum_comp]; /-> ⊢ ∑ i, A (f x) (g i) * B (g i) (h z) = (A * B) x z -/ simp only [a.2, b.2, mul_apply]⟩
lemma Eqv.smul {A} (h : Eqv f g A) (c : ℝ) : Eqv f g (c • A) := ⟨h.1, fun x y => congrArg (c * ·) (h.2 x y)⟩
def evens [DecidableEq α] (f : α → α) : Matrix α α ℝ := (1 / 2 : ℝ) • (1 + pm f)
lemma Eqv.evens [DecidableEq α] [DecidableEq β] {A} (h : Eqv f g A) : evens f * A = A * evens g := by
  have : pm f * A = A * pm g := ext fun x => h.1.2.forall.2 fun y => by rw [pm_mul]; /-> x : α;  y : β  ⊢ A (f x) (g y) = (A * pm g) x (g y) -/ simp [mul_apply, pm, h.1.1.eq_iff, h.2]
  simp only [Mir.evens, Matrix.smul_mul, Matrix.mul_smul, Matrix.add_mul, Matrix.mul_add, this, Matrix.one_mul, Matrix.mul_one]
lemma evens_mul [DecidableEq α] (A : Matrix α α ℝ) (x y) : (evens f * A) x y = 1 / 2 * (A x y + A (f x) y) := by
  rw [evens, Matrix.smul_mul, add_mul, one_mul, ← pm_mul f A x y]; /-> ⊢ ((1 / 2) • (A + pm f * A)) x y = 1 / 2 * (A x y + (pm f * A) x y) -/ rfl
lemma hs2_evens [DecidableEq α] (h : f.Bijective) (A : Matrix α α ℝ) : hs2 (evens f * A) ≤ hs2 A := by
  trans ∑ x, ∑ y, (A x y ^ 2 + A (f x) y ^ 2) / 2
  --> ⊢ hs2 (evens f * A) ≤ ∑ x, ∑ y, (A x y ^ 2 + A (f x) y ^ 2) / 2
  · exact sum_le_sum fun x _ => sum_le_sum fun y _ => by rw [evens_mul]; /-> x : α;  x✝¹ : x ∈ univ;  y : α;  x✝ : y ∈ univ  ⊢ (1 / 2 * (A x y + A (f x) y)) ^ 2 ≤ (A x y ^ 2 + A (f x) y ^ 2) / 2 -/ linear_combination sq_nonneg (A x y - A (f x) y) / 4
  --> ⊢ ∑ x, ∑ y, (A x y ^ 2 + A (f x) y ^ 2) / 2 ≤ hs2 A
  · simp only [← sum_div, sum_add_distrib, h.sum_comp (∑ y, A · y ^ 2), add_self_div_two, hs2, le_rfl]
keep_only … (139 numbers)  in
lemma bulk_cut [DecidableEq α] (p : α → Prop) (A : Matrix α α ℝ) : bulk (diagonal (ind <| p ·) * A * diagonal (ind <| p ·)) ≤ bulk A := by
  have {p x} {y : ℝ} (h : x ^ 2 ≤ y ^ 2) : (ind p * x) ^ 2 ≤ y ^ 2 := by by_cases k : p <;> simp [k, h, sq_nonneg]
  refine add_le_add ?_ ?_ <;> refine sum_le_sum fun x _ => sum_le_sum fun z _ => ?_ <;> simp only [of_apply, mul_diagonal, diagonal_mul]
  --> x : α;  x✝¹ : x ∈ univ;  z : α;  x✝ : z ∈ univ  ⊢ (ind (p x) * A x z * ind (p z)) ^ 2 ≤ A x z ^ 2
  · rw [mul_comm]; /-> ⊢ (ind (p z) * (ind (p x) * A x z)) ^ 2 ≤ A x z ^ 2 -/ exact this (this le_rfl)
  --> x : α × α;  x✝¹ : x ∈ univ;  z : α × α;  x✝ : z ∈ univ
  --> ⊢ ((ind (p x.1) * A x.1 z.1 * ind (p z.1) * (ind (p x.2) * A x.2 z.2 * ind (p z.2)) - ind (p x.1) * A x.1 z.2 * ind (p z.2) * (ind (p x.2) * A x.2 z.1 * ind (p z.1))) / 2) ^ 2 ≤ ((A x.1 z.1 * A x.2 z.2 - A x.1 z.2 * A x.2 z.1) / 2) ^ 2
  · exact (@this (p x.1 ∧ p x.2 ∧ p z.1 ∧ p z.2) _ _ le_rfl).trans_eq' (by simp only [ind_and]; /-> ⊢ (ind (p x.1) * (ind (p x.2) * (ind (p z.1) * ind (p z.2))) * …) ^ 2 = ((ind (p x.1) * A x.1 z.1 * ind (p z.1) * (ind (p x.2) * A x.2 z.2 * ind (p z.2)) - ind (p x.1) * A x.1 z.2 * ind (p z.2) * (ind (p x.2) * A x.2 z.1 * ind (p z.1))) / 2) ^ 2 -/ ring)
lemma roll_bij : (roll W s).Bijective := (Equiv.addRight s).bijective.comp_right.prodMap (Equiv.addRight s).bijective.comp_right
lemma Evens_eq : Evens W = evens (roll W (halfway W)) := rfl
lemma J_eqv : Eqv (roll W s) (roll W s) (J W) := ⟨roll_bij, fun x _ => by
  --> ⊢ J W (roll W s x) (roll W s x✝) = J W x x✝
  have : CT.swap (roll W s x) = roll W s (CT.swap x) := Prod.ext (by simp only [CT.swap, roll, add_right_comm]) rfl
  simp only [J, of_apply, this, roll_bij.1.eq_iff]⟩
keep_only … (171 numbers)  in
lemma Evens_proj : (Evens W)ᵀ = Evens W ∧ Evens W * Evens W = Evens W ∧ Commute (Evens W) (J W) := by
  have : halfway W + halfway W = 0 := by
    rw [halfway, ← Nat.cast_add, ZMod.natCast_eq_zero_iff]
    --> ⊢ W ∣ (8 * if 16 ∣ W then W / 16 else 0) + 8 * if 16 ∣ W then W / 16 else 0
    split; /-> h✝ : 16 ∣ W  ⊢ W ∣ 8 * (W / 16) + 8 * (W / 16) -/ exacts [⟨1, by omega⟩, dvd_zero _]
  have : (roll W (halfway W)).Involutive := fun _ => by simp only [roll, add_assoc, this, add_zero]
  refine ⟨?_, ?_, J_eqv.evens⟩ <;> rw [Evens_eq, evens]
  --> ⊢ ((1 / 2) • (1 + pm (roll W (halfway W))))ᵀ = (1 / 2) • (1 + pm (roll W (halfway W)))
  · rw [transpose_smul, transpose_add, transpose_one, pm_tr this]
  --> ⊢ (1 / 2) • (1 + pm (roll W (halfway W))) * (1 / 2) • (1 + pm (roll W (halfway W))) = (1 / 2) • (1 + pm (roll W (halfway W)))
  · simp only [smul_mul_smul_comm, add_mul, mul_add, one_mul, mul_one, pm_sq this]; /-> ⊢ (1 / 2 * (1 / 2)) • (1 + pm (roll W (halfway W)) + (pm (roll W (halfway W)) + 1)) = … -/ module
lemma Evens_pow {A} (h : Commute (Evens W) A) (k0 : k ≠ 0) : (A * Evens W) ^ k = A ^ k * Evens W := by
  rw [h.symm.mul_pow, IsIdempotentElem.pow_eq (@Evens_proj W _).2.1 k0]
def slide (k : ℕ) (a : Per W τ) : Per W τ := ⟨fun x => τ + a.f (x + (8 * k : ℕ)), fun x => by rw [add_right_comm, a.per]⟩
abbrev slides (k : ℕ) : Two W τ → Two W τ := .map (slide k) (slide k)
lemma slide_bij : (@slide W τ k).Bijective := Finite.injective_iff_bijective.1 fun a b h => Per.ext <| funext fun x => by
  --> ⊢ a.f x = b.f x
  simpa only [slide, sub_add_cancel, add_right_inj] using congrArg (·.f (x - (8 * k : ℕ))) h
lemma slides_bij : (@slides W τ k).Bijective := slide_bij.prodMap slide_bij
lemma fit_slide : Fit (slide k a) (slide k b) (slide k c) ↔ Fit a b c := by
  have this (a : Per W τ) (x) : tr (slide k a).f x = τ +ᵥ tr a.f (x + (8 * k : ℕ)) := by simp only [tr, slide, add_right_comm x (8 * k : ℕ)]; /-> ⊢ (τ + a.f (x + ↑(8 * k)), τ + a.f (x + 1 + ↑(8 * k)), τ + a.f (x + 2 + ↑(8 * k))) = τ +ᵥ (a.f (x + ↑(8 * k)), a.f (x + 1 + ↑(8 * k)), a.f (x + 2 + ↑(8 * k))) -/ rfl
  simp only [Fit, this, nine_vadd]
  --> ⊢ (∀ (x : ℤ), Nine (tr a.f (x + ↑(8 * k))) (tr b.f (x + ↑(8 * k))) (tr c.f (x + ↑(8 * k)))) ↔ ∀ (x : ℤ), Nine (tr a.f x) (tr b.f x) (tr c.f x)
  exact (Equiv.addRight _).forall_congr fun _ => .rfl
lemma step_eqv : Eqv (slides k) (slides k) (step W τ) := ⟨slides_bij, fun _ _ => by simp only [step, of_apply, slides, Prod.map, fit_slide, slide_bij.1.eq_iff]⟩
lemma U_eqv : Eqv (slides k) (roll W (8 * k : ℕ)) (U W τ) := by
  suffices ∀ p : Two W τ, quo (slides k p) = roll W (8 * k : ℕ) (quo p) from ⟨roll_bij, fun _ _ => by simp only [U, pm, of_apply, this, roll_bij.1.eq_iff]⟩
  --> ⊢ ∀ (p : Two W τ), quo (slides k p) = roll W (↑(8 * k)) (quo p)
  simp only [roll, quo, Prod.ext_iff, funext_iff, (ZMod.intCast_surjective (n := W)).forall, ← Int.cast_natCast (R := ZMod W), ← Int.cast_add, dif_cast]
  --> ⊢ ∀ (p : Two W τ), (∀ (x : ℤ), (slides k p).1.f (x + 1) - (slides k p).1.f x = p.1.f (x + ↑(8 * k) + 1) - p.1.f (x + ↑(8 * k))) ∧ ∀ (x : ℤ), (slides k p).2.f (x + 0) - (slides k p).1.f x = p.2.f (x + ↑(8 * k) + 0) - p.1.f (x + ↑(8 * k))
  simp [slide, add_right_comm]
section
variable (hW : 8 * n = W) (l : k < n)
include hW l
lemma win_slide (j : ZMod n) (x) : (slide k a).win 8 j x = (if j.val + k < n then τ else -τ) + a.win 8 (j + k : ZMod n) x := by
  simp only [Per.win, slide, val_rotor l]
  --> ⊢ τ + a.f (↑8 * ↑j.val + x + ↑(8 * k)) = (if j.val + k < n then τ else -τ) + a.f (↑8 * ↑(if j.val + k < n then j.val + k else j.val + k - n) + x)
  split_ifs
  swap; rw [(by decide : ∀ b : Z3, -b = b + b), add_assoc τ, ← a.per (_ + x)]
  --> h✝ : ¬j.val + k < n
  --> ⊢ τ + a.f (↑8 * ↑j.val + x + ↑(8 * k)) = τ + a.f (↑8 * ↑(j.val + k - n) + x + ↑W)
  all_goals exact congrArg (τ + a.f ·) (by omega)
lemma cuts_slide (c : ℤ → Per W τ) : (cuts n (slide k ∘ c) : _ → Edge) = hop τ k (cuts n c) :=
  funext fun _ => congrArg cut (funext₂ fun _ _ => win_slide hW l ..)
lemma inner_hop (x : ZMod n → Edge) : Inner W τ (rev ∘ hop τ k x) ↔ Inner W τ (rev ∘ x) := by
  rw [show rev ∘ hop τ k x = hop τ k (rev ∘ x) from funext fun _ => (edge_vadd _).2]
  --> ⊢ Inner W τ (hop τ k (rev ∘ x)) ↔ Inner W τ (rev ∘ x)
  exact (slide_bij (k := k)).comp_left.2.exists.trans (exists_congr fun c => fit_slide.and (by rw [cuts_slide hW l, hop_bij.1.eq_iff]))
lemma D_eqv (hw : IsMetric w) : Eqv (slides k) (slides k) (D W τ w) := ⟨slides_bij, fun p _ => if_congr slides_bij.1.eq_iff (congrArg _ (by
  --> ⊢ met w (slides k p) = met w p
  rw [met_eq w hW, met_eq w hW]
  --> ⊢ ∏ j, ∏ x ∈ range 8, w (tr ((slides k p).1.win 8 j) ↑x) (tr ((slides k p).2.win 8 j) ↑x) = ∏ j, ∏ x ∈ range 8, w (tr (p.1.win 8 j) ↑x) (tr (p.2.win 8 j) ↑x)
  refine Fintype.prod_equiv (.addRight (k : ZMod n)) _ _ fun j => prod_congr rfl fun x _ => .trans ?_ (hw.2 (if j.val + k < n then τ else -τ) ..)
  --> j : ZMod n;  x : ℕ;  x✝ : x ∈ range 8
  --> ⊢ … = w ((if j.val + k < n then τ else -τ) +ᵥ tr (p.1.win 8 ((Equiv.addRight ↑k) j)) ↑x) ((if j.val + k < n then τ else -τ) +ᵥ tr (p.2.win 8 ((Equiv.addRight ↑k) j)) ↑x)
  simp only [tr, slides, Prod.map, win_slide hW l]; rfl)) rfl⟩
lemma M_eqv (hw : IsMetric w) : Eqv (roll W (8 * k : ℕ)) (roll W (8 * k : ℕ)) (M w κ W τ) := by
  have j : Eqv (slides k) (slides k) (J0 W τ) := ⟨slides_bij, fun p _ => congrArg ind (propext (slides_bij.1.eq_iff (a := p.swap)))⟩
  have u : Eqv (roll W (8 * k : ℕ)) (slides k) (U W τ)ᵀ := ⟨slides_bij, fun _ _ => U_eqv.2 ..⟩
  have d := D_eqv (τ := τ) hW l hw
  --> d : Eqv (slides k) (slides k) (D W τ w)
  rw [← pow_one (M w κ W τ), hw.M_pow κ le_rfl, Sy, pow_one]
  --> ⊢ Eqv (roll W ↑(8 * k)) (roll W ↑(8 * k)) ((1 / 3 / κ ^ (W * 1)) • ((U W τ)ᵀ * (D W τ w * (J0 W τ * step W τ) * D W τ w) * (J0 W τ * U W τ)))
  exact ((u.mul ((d.mul (j.mul step_eqv)).mul d)).mul (j.mul U_eqv)).smul _
lemma Kind.E_eqv (K : Kind) : Eqv (hop τ k) (slides k) (K.E W τ n) := by
  have : ∀ q : Key W τ n, edge (q.map (hop τ k) (.map (slide k) (slides k))) = hop τ k (edge q) := (key_surj hW).forall.2 fun c => by
    --> c : ℤ → Per W τ
    --> ⊢ edge (Prod.map (hop τ k) (Prod.map (slide k) (slides k)) (key n c)) = hop τ k (edge (key n c))
    rw [edge_key hW, ← cuts_slide hW l, ← edge_key hW]
    --> ⊢ edge (Prod.map (hop τ k) (Prod.map (slide k) (slides k)) (key n c)) = edge (key n (slide k ∘ c))
    exact congrArg edge (.symm (Prod.ext (funext fun _ => Prod.ext (win_slide hW l ..) (win_slide hW l ..)) rfl))
  refine ⟨slides_bij, fun _ _ => span_equiv ((hop_bij (b := τ) (k := k)).prodMap ((slide_bij (k := k)).prodMap (slides_bij (k := k))))
    (fun q => ?_) fun q => this q ▸ hop_bij.1.eq_iff.and slides_bij.1.eq_iff⟩
  --> x✝¹ : ZMod n → Edge;  x✝ : Two W τ;  q : Key W τ n
  --> ⊢ K.ew (Prod.map (hop τ k) (Prod.map (slide k) (slides k)) q) = K.ew q
  rw [ew, this, inner_hop hW l]
  --> ⊢ ind (Inner W τ (rev ∘ edge q) ∧ Fit ….2.1 (Prod.map (hop τ k) (Prod.map (slide k) (slides k)) q).2.2.1 (Prod.map (hop τ k) (Prod.map (slide k) (slides k)) q).2.2.2) * ∏ j, K.g (hop τ k (edge q) j) = K.ew q
  exact congrArg₂ (ind · * ·) (congrArg _ (propext fit_slide)) (Fintype.prod_equiv (.addRight (k : ZMod n)) _ _ fun _ => K.hg.2 ..)
end
keep_only … (167 numbers)  in
theorem Kind.halved (K : Kind) (hW : 8 * n = W) (h : K.ρ = false) (F : Kind) (hF : F.ρ = true ∧ F.g = K.g ∧ F.c = K.c) (hc : K.c = 1 / κ ^ 64)
    {m4} (hm : Sector.avg (F.loop (.sh τ) n (P n)) (T 1 1) ≤ m4) : Factor F.w κ W τ m4 (Sector.avg (K.ring (P n) τ) (T 1 1))
      ((K.loop (.sh τ) n (P n)).evenBulk (pm (hop τ (if 16 ∣ W then W / 16 else 0)))) ∧
    ∀ l ≠ 0, Eigen ((M F.w κ W τ * Evens W) ^ 8) l → (K.ring (P n) τ).Eig l := by
  have l : (if 16 ∣ W then W / 16 else 0) < n := by have := NeZero.pos n; /-> this : 0 < n -/ split <;> omega
  have c : Commute (Evens W) (M F.w κ W τ) := (M_eqv hW l F.hw).evens
  obtain ⟨In, h1, h2, h3, e, h4, h5⟩ := K.factor (τ := τ) hW h F hF hc
  --> In : Matrix (ZMod n → Edge) (CT.Two W) ℝ
  --> h1 : (Inᵀ * pm fun x => rev ∘ x) * In = J W * M F.w κ W τ ^ 8
  --> h2 : hs2 (In * Inᵀ) ≤ Sector.avg (F.loop ⋯ n (P n)) (T 1 1)
  --> h3 : hs2 (In * J W * Inᵀ) ≤ Sector.avg (K.loop ⋯ n (P n)) (T 1 1)
  --> e : In = √(K.c ^ n / 3) • (K.E W τ n * step W τ ^ 3 * D W τ F.w * U W τ * J W)
  --> h4 : In * J W * Inᵀ = Out W τ n * (Nn n * K.row n (P n) (sh τ)) * Out W τ n
  --> h5 : ∀ (l : ℝ), l ≠ 0 → Eigen (M F.w κ W τ ^ 8) l → (K.loop ⋯ n (P n)).Eig l
  have := ((((K.E_eqv (τ := τ) hW l).mul (step_eqv.mul (step_eqv.mul step_eqv))).mul (D_eqv hW l F.hw)).mul U_eqv).mul J_eqv
  --> this : Eqv (hop τ (if 16 ∣ W then W / 16 else 0)) (roll W ↑(8 * if 16 ∣ W then W / 16 else 0)) (K.E W τ n * (step W τ * (step W τ * step W τ)) * D W τ F.w * U W τ * J W)
  rw [← pow_three] at this
  --> this : Eqv … … (K.E W τ n * step W τ ^ 3 * D W τ F.w * U W τ * J W)
  replace this := (this.smul √(K.c ^ n / 3)).evens
  --> this : evens … * √(K.c ^ n / 3) • … = √(K.c ^ n / 3) • (K.E W τ n * step W τ ^ 3 * D W τ F.w * U W τ * J W) * evens (roll W ↑(8 * if 16 ∣ W then W / 16 else 0))
  rw [← e, ← halfway, ← Evens_eq] at this
  --> this : evens (hop τ (if 16 ∣ W then W / 16 else 0)) * In = In * Evens W
  replace e := this
  --> e : evens (hop τ (if 16 ∣ W then W / 16 else 0)) * In = In * Evens W
  obtain ⟨t, s, j⟩ := @Evens_proj W _
  --> t : (Evens W)ᵀ = Evens W;  s : Evens W * Evens W = Evens W;  j : Commute (Evens W) (J W)
  have k {X} (h : Commute (Evens W) X) : In * Evens W * X * (In * Evens W)ᵀ = In * Evens W * X * Inᵀ := by
    rw [transpose_mul, t, ← Matrix.mul_assoc, Matrix.mul_assoc _ X, ← h, ← Matrix.mul_assoc, Matrix.mul_assoc In, s]
  have k1 := k (.one_right _)
  --> k1 : In * Evens W * 1 * (In * Evens W)ᵀ = In * Evens W * 1 * Inᵀ
  replace k := k j
  --> k : In * Evens W * J W * (In * Evens W)ᵀ = In * Evens W * J W * Inᵀ
  conv_rhs at k => rw [← e, Matrix.mul_assoc _ In, Matrix.mul_assoc]
  --> k : In * Evens W * J W * (In * Evens W)ᵀ = evens (hop τ (if 16 ∣ W then W / 16 else 0)) * (In * J W * Inᵀ)
  rw [Matrix.mul_one] at k1
  --> k1 : In * Evens W * (In * Evens W)ᵀ = In * Evens W * Inᵀ
  rw [K.ring_eq (v := P n) List.length_replicate]
  --> ⊢ Factor F.w κ W τ m4 (Sector.avg (K.loop ⋯ n (P n)) (T 1 1)) … ∧ ∀ (l : ℝ), l ≠ 0 → … → (K.loop ⋯ n (P n)).Eig l
  refine ⟨⟨c, _, _, _, _, In * Evens W, pm_tr revs, pm_sq revs, ?_, ?_, k ▸ (hs2_evens hop_bij _).trans h3, ?_⟩, fun l l0 ⟨u, u0, e⟩ => h5 l l0 ⟨u, u0, ?_⟩⟩
  --> ⊢ ((In * Evens W)ᵀ * pm fun x => rev ∘ x) * (In * Evens W) = J W * (M F.w κ W τ * Evens W) ^ 8
  · rw [Evens_pow c (by decide), transpose_mul, t, ← Matrix.mul_assoc, Matrix.mul_assoc (Evens W), Matrix.mul_assoc (Evens W), h1,
      j.mul_right (c.pow_right 8), mul_assoc, s, mul_assoc]
  --> ⊢ hs2 (In * Evens W * (In * Evens W)ᵀ) ≤ m4
  · rw [k1, ← e, Matrix.mul_assoc]; /-> ⊢ hs2 (evens (hop τ (if 16 ∣ W then W / 16 else 0)) * (In * Inᵀ)) ≤ m4 -/ exact (hs2_evens hop_bij _).trans (h2.trans hm)
  --> ⊢ bulk (In * Evens W * J W * (In * Evens W)ᵀ) ≤ (K.loop ⋯ n (P n)).evenBulk …
  · have o : Commute _ (Out W τ n) := Eqv.evens ⟨hop_bij, fun x _ => if_congr hop_bij.1.eq_iff (congrArg ind (propext (inner_hop hW l x))) rfl⟩
    --> o : Commute (evens (hop τ (if 16 ∣ W then W / 16 else 0))) (Out W τ n)
    rw [k, h4, ← mul_assoc, o.left_comm]
    --> ⊢ bulk (Out W τ n * (evens … * (Nn n * K.row n (P n) (sh τ))) * Out W τ n) ≤ (K.loop ⋯ n (P n)).evenBulk (pm (hop τ (if 16 ∣ W then W / 16 else 0)))
    exact (bulk_cut ..).trans_eq (congrArg bulk (by simp only [mul_assoc, pm_sq revs, mul_one]; /-> ⊢ … * (Nn n * K.row n (P n) (sh τ)) = (1 / 2) • (1 + pm …) * ((K.loop ⋯ n (P n)).N * K.row n (P n) (sh τ)) -/ rfl))
  --> l : ℝ;  l0 : l ≠ 0;  x✝ : Eigen ((M F.w κ W τ * Evens W) ^ 8) l;  u : CT.Two W → ℝ;  u0 : u ≠ 0
  --> e : (M F.w κ W τ * Evens W) ^ 8 *ᵥ u = l • u  ⊢ M F.w κ W τ ^ 8 *ᵥ u = l • u
  rw [Evens_pow c (by decide)] at e
  --> e : (M F.w κ W τ ^ 8 * Evens W) *ᵥ u = l • u
  have : Evens W *ᵥ u = u := smul_right_injective _ l0 (by simp only [← mulVec_smul, ← e, mulVec_mulVec, (c.pow_right 8).left_comm, s])
  rwa [← mulVec_mulVec, this] at e
end
end Mir
end

section -- B2.Schur
keep_only … (618 numbers) 
/-! The Frobenius inner product, deflation, and Schur's theorem. Mathlib's `Complex.isAlgClosed` is too slow to replay. -/
namespace Boot
open Matrix Finset Filter Topology
open scoped Matrix.Norms.Frobenius
noncomputable section
variable {𝕜 ι : Type} [RCLike 𝕜] [Fintype ι] [DecidableEq ι]
attribute [local instance] Boot.star1
attribute [local instance] Boot.star2
attribute [local instance] Boot.star3
attribute [local instance] Boot.star4
attribute [local instance] Boot.star5
lemma frob_sq (X : Matrix ι ι 𝕜) : ‖X‖ ^ 2 = ∑ i, ∑ j, ‖X i j‖ ^ 2 := by
  rw [frobenius_norm_def, ← Real.sqrt_eq_rpow, Real.sq_sqrt (by positivity)]
  --> ⊢ ∑ i, ∑ j, ‖X i j‖ ^ 2 = ∑ i, ∑ j, ‖X i j‖ ^ 2
  simp only [Real.rpow_two]
scoped instance frobInner : InnerProductSpace 𝕜 (Matrix ι ι 𝕜) where
  inner X Y := trace (Xᴴ * Y)
  norm_sq_eq_re_inner X := by
    --> ⊢ ‖X‖ ^ 2 = RCLike.re (Xᴴ * X).trace
    rw [frob_sq, sum_comm]
    --> ⊢ ∑ y, ∑ x, ‖X x y‖ ^ 2 = RCLike.re (Xᴴ * X).trace
    simp only [trace, diag_apply, mul_apply, conjTranspose_apply, map_sum, RCLike.star_def, RCLike.conj_mul, RCLike.re_ofReal_pow]
  conj_inner_symm X Y := by rw [starRingEnd_apply, ← trace_conjTranspose, conjTranspose_mul, conjTranspose_conjTranspose]
  add_left X Y Z := by simp [add_mul]
  smul_left X Y c := by simp
section
variable {p X Y : Matrix ι ι 𝕜} {a b : 𝕜}
lemma inner_eq : inner 𝕜 X Y = trace (Xᴴ * Y) := rfl
lemma norm_trace (X Y : Matrix ι ι 𝕜) : ‖trace (X * Y)‖ ≤ ‖X‖ * ‖Y‖ := by
  simpa only [inner_eq, conjTranspose_conjTranspose, frobenius_norm_conjTranspose] using norm_inner_le_norm (𝕜 := 𝕜) Xᴴ Y
keep_only … (108 numbers)  in
lemma pyth (h : pᴴ = p) (k : p * p = p) (X) : ‖X‖ ^ 2 = ‖p * X‖ ^ 2 + ‖X - p * X‖ ^ 2 := by
  have : inner 𝕜 (p * X) (X - p * X) = 0 := by rw [inner_eq, conjTranspose_mul, h, mul_assoc, mul_sub p, ← mul_assoc p, k]; /-> ⊢ (Xᴴ * (p * X - p * X)).trace = 0 -/ simp
  simpa [this] using norm_add_sq (𝕜 := 𝕜) (p * X) (X - p * X)
keep_only … (135 numbers)  in
open scoped ComplexOrder in
lemma exists_line {v : ι → 𝕜} (h : v ≠ 0) : ∃ p, Line p ∧ ∀ X (a : 𝕜), X *ᵥ v = a • v → X * p = a • p := by
  have : v ⬝ᵥ star v ≠ 0 := dotProduct_self_star_eq_zero.not.2 h
  refine ⟨(v ⬝ᵥ star v)⁻¹ • vecMulVec v (star v), ⟨by simp [← dotProduct_star], by simp [this], fun X => ?_⟩,
    fun X a k => by simp [mul_vecMulVec, k, smul_comm a]⟩
  --> X : Matrix ι ι 𝕜
  --> ⊢ (v ⬝ᵥ star v)⁻¹ • vecMulVec v (star v) * X * (v ⬝ᵥ star v)⁻¹ • vecMulVec v (star v) = ((v ⬝ᵥ star v)⁻¹ • vecMulVec v (star v) * X).trace • (v ⬝ᵥ star v)⁻¹ • vecMulVec v (star v)
  simp [vecMulVec_mul _ _ X, vecMulVec_mul_vecMulVec, smul_smul, dotProduct_comm v, mul_comm]
keep_only … (62 numbers)  in
lemma Line.sq (h : Line p) : p * p = p := by simpa [h.tr] using h.sand 1
lemma Line.norm (h : Line p) : ‖p‖ = 1 := by rw [norm_eq_sqrt_re_inner (𝕜 := 𝕜), inner_eq, h.H, h.sq, h.tr]; /-> ⊢ √(RCLike.re 1) = 1 -/ simp
keep_only … (57 numbers)  in
lemma eig_pow (e : X * p = a • p) (n : ℕ) : X ^ n * p = a ^ n • p := by
  induction n <;> simp [pow_succ, mul_assoc, *, mul_smul, smul_comm a]
lemma Line.mul (h : Line p) (e : X * p = a • p) (Y) : X * Y - p * (X * Y) = (X - p * X) * (Y - p * Y) := by
  have : (X - p * X) * p = 0 := by simp [sub_mul, mul_assoc, e, h.sq]
  rw [mul_sub, ← mul_assoc _ p, this, zero_mul, sub_zero, sub_mul, mul_assoc]
lemma Line.pow (h : Line p) (e : X * p = a • p) {n : ℕ} (n0 : 0 < n) : X ^ n - p * X ^ n = (X - p * X) ^ n := by
  induction n, n0 using Nat.le_induction with
  --> ⊢ X ^ Nat.succ 0 - p * X ^ Nat.succ 0 = (X - p * X) ^ Nat.succ 0
  | base => simp
  --> hmn✝ : Nat.succ 0 ≤ n;  ih : X ^ n - p * X ^ n = (X - p * X) ^ n
  --> ⊢ X ^ (n + 1) - p * X ^ (n + 1) = (X - p * X) ^ (n + 1)
  | succ n _ ih => rw [pow_succ', h.mul e, ih, pow_succ']
lemma Line.trace (h : Line p) (e : X * p = a • p) : trace (X - p * X) = trace X - a := by simp [trace_mul_comm p, e, h.tr]
keep_only … (104 numbers)  in
lemma Line.norm_sq (h : Line p) (e : X * p = a • p) : ‖X‖ ^ 2 = ‖a‖ ^ 2 + ‖p * X - a • p‖ ^ 2 + ‖X - p * X‖ ^ 2 := by
  have k : p * (p * X)ᴴ = (a • p)ᴴ := by
    rw [show a • p = p * X * p by simp [mul_assoc, e, h.sq], conjTranspose_mul _ p, h.H]
  have := pyth h.H h.sq (p * X)ᴴ
  --> this : ‖(p * X)ᴴ‖ ^ 2 = ‖p * (p * X)ᴴ‖ ^ 2 + ‖(p * X)ᴴ - p * (p * X)ᴴ‖ ^ 2
  simp only [k, ← conjTranspose_sub, frobenius_norm_conjTranspose, norm_smul, h.norm, mul_one] at this
  --> this : ‖p * X‖ ^ 2 = ‖a‖ ^ 2 + ‖p * X - a • p‖ ^ 2
  rw [pyth h.H h.sq X, this]
end
keep_only … (243 numbers)  in
open Polynomial in
lemma exists_root {f : ℂ[X]} (h : ∀ a, f ≠ C a) : ∃ x, f.eval x = 0 := by
  obtain ⟨x, hx⟩ := f.exists_forall_norm_le
  --> x : ℂ;  hx : ∀ (y : ℂ), ‖eval x f‖ ≤ ‖eval y f‖
  refine ⟨x, by_contra fun a0 => ?_⟩
  --> a0 : ¬eval x f = 0  ⊢ False
  obtain ⟨g, e, g0⟩ := exists_eq_pow_rootMultiplicity_mul_and_not_dvd _ (sub_ne_zero.2 (h (f.eval x))) x
  --> g : ℂ[X];  e : f - C (eval x f) = (Polynomial.X - C x) ^ rootMultiplicity x (f - C (eval x f)) * g
  --> g0 : ¬Polynomial.X - C x ∣ g
  generalize rootMultiplicity x _ = k at e
  --> k : ℕ;  e : f - C (eval x f) = (Polynomial.X - C x) ^ k * g
  replace g0 : g.eval x ≠ 0 := mt dvd_iff_isRoot.2 g0
  replace e (y) : f.eval (x + y) - f.eval x = y ^ k * g.eval (x + y) := by simpa using congrArg (eval (x + y)) e
  obtain ⟨w, hw⟩ : ∃ w, w ^ k = -f.eval x / g.eval x :=
    ⟨_, Complex.cpow_nat_inv_pow _ fun k0 => g0 (by simpa [k0] using (e 0).symm)⟩
  have := g.continuous
  --> this : Continuous fun x => eval x g
  have : Continuous fun t : ℝ => ‖f.eval x + w ^ k * g.eval (x + t * w)‖ := by fun_prop
  obtain ⟨t, t0, t1, ht⟩ := ((eventually_lt_nhds one_pos).and
    ((this.tendsto' 0 0 (by simp [hw, g0])).eventually_lt_const (norm_pos_iff.2 a0))).exists_gt
  --> t : ℝ;  t0 : 0 < t;  t1 : t < 1;  ht : ‖eval x f + w ^ k * eval (x + ↑t * w) g‖ < ‖eval x f‖
  have := hx (x + t * w)
  --> this : ‖eval x f‖ ≤ ‖eval (x + ↑t * w) f‖
  grw [show f.eval (x + t * w) = (1 - t ^ k : ℝ) * f.eval x + (t ^ k : ℝ) * (f.eval x + w ^ k * g.eval (x + t * w)) by
    push_cast; linear_combination e (t * w), norm_add_le, norm_mul, norm_mul, Complex.norm_of_nonneg (pow_pos t0 k).le,
    Complex.norm_of_nonneg (sub_nonneg.2 (pow_le_one₀ t0.le t1.le))] at this
  --> this : ‖eval x f‖ ≤ (1 - t ^ k) * ‖eval x f‖ + t ^ k * ‖eval x f + w ^ k * eval (x + ↑t * w) g‖
  linarith [mul_lt_mul_of_pos_left ht (pow_pos t0 k)]
keep_only … (207 numbers)  in
open Polynomial in
lemma exists_eig (A : Matrix ι ι ℂ) (f : ℂ[X]) (f0 : f ≠ 0) {q : Matrix ι ι ℂ} (hq : q * A = A) (v) (v0 : v ≠ 0) (hv : q *ᵥ v = v)
    (h : aeval A f *ᵥ v = 0) : ∃ v ≠ 0, ∃ a : ℂ, q *ᵥ v = v ∧ A *ᵥ v = a • v := by
  obtain ⟨a, ha⟩ := exists_root (f := f) fun a e => by simp_all [Algebra.algebraMap_eq_smul_one, smul_mulVec]
  --> a : ℂ;  ha : eval a f = 0
  obtain ⟨g, e⟩ := dvd_iff_isRoot.2 ha
  --> g : ℂ[X];  e : f = (Polynomial.X - C a) * g
  by_cases k : A *ᵥ v = a • v
  --> k : A *ᵥ v = a • v
  · exact ⟨v, v0, a, hv, k⟩
  --> k : ¬A *ᵥ v = a • v
  have g0 := right_ne_zero_of_mul (e ▸ f0)
  --> g0 : g ≠ 0
  have : g.natDegree < f.natDegree := by simp [e, natDegree_mul (X_sub_C_ne_zero a) g0]
  refine exists_eig A g g0 hq _ (sub_ne_zero.2 k) (by simp [mulVec_sub, mulVec_smul, hq, hv]) ?_
  --> ⊢ (aeval A) g *ᵥ (A *ᵥ v - a • v) = 0
  rw [e, mul_comm] at h
  --> h : (aeval A) (g * (Polynomial.X - C a)) *ᵥ v = 0
  simpa [-mulVec_mulVec, ← mulVec_mulVec, sub_mulVec, Algebra.algebraMap_eq_smul_one, smul_mulVec] using h
termination_by f.natDegree
def Decays (X : Matrix ι ι 𝕜) (r : ℝ) : Prop := ∃ K, ∀ m : ℕ, ‖X ^ (m + 1)‖ ≤ K * r ^ m
keep_only … (368 numbers)  in
lemma schur_aux (n : ℕ) (q X : Matrix ι ι ℂ) (qH : qᴴ = q) (qq : q * q = q) (qn : trace q = n) (qX : q * X = X) :
    ∃ μ : Fin n → ℂ, (∀ m > 0, trace (X ^ m) = ∑ i, μ i ^ m) ∧ (∀ c, ∑ i, ‖μ i - c * μ i ^ 2‖ ^ 2 ≤ ‖X - c • X ^ 2‖ ^ 2) ∧
      ∀ r, (∀ i, ‖μ i‖ < r) → Decays X r := …  -- left out, as it's much like another proof
variable {X H : Matrix ι ι ℝ} {c s r d : ℝ} {m : ℕ}
keep_only … (142 numbers)  in
theorem schur (X : Matrix ι ι ℝ) : ∃ μ : Fin (Fintype.card ι) → ℂ, (∀ m > 0, (trace (X ^ m) : ℝ) = ∑ i, μ i ^ m) ∧
    (∀ c : ℝ, ∑ i, ‖μ i - c * μ i ^ 2‖ ^ 2 ≤ ‖X - c • X ^ 2‖ ^ 2) ∧ ∀ r, (∀ i, ‖μ i‖ < r) → Decays X r := by
  obtain ⟨f, e1, e2, e3⟩ : ∃ f : Matrix ι ι ℝ →+* Matrix ι ι ℂ, (∀ X, ‖f X‖ = ‖X‖) ∧ (∀ X, trace (f X) = (trace X : ℝ)) ∧
      ∀ (c : ℝ) X, (c : ℂ) • f X = f (c • X) :=
    ⟨Complex.ofRealHom.mapMatrix, fun X => frobenius_norm_map_eq X _ Complex.norm_real, by simp [trace], fun c X => by ext; /-> c : ℝ;  i✝ j✝ : ι  ⊢ (↑c • Complex.ofRealHom.mapMatrix X) i✝ j✝ = Complex.ofRealHom.mapMatrix (c • X) i✝ j✝ -/ simp⟩
  obtain ⟨μ, h1, h2, h3⟩ := schur_aux _ 1 (f X) (by simp) (by simp) trace_one (by simp)
  --> μ : Fin (Fintype.card ι) → ℂ;  h1 : ∀ m > 0, (f X ^ m).trace = ∑ i, μ i ^ m
  --> h2 : ∀ (c : ℂ), ∑ i, ‖μ i - c * μ i ^ 2‖ ^ 2 ≤ ‖f X - c • f X ^ 2‖ ^ 2
  --> h3 : ∀ (r : ℝ), (∀ (i : Fin (Fintype.card ι)), ‖μ i‖ < r) → Decays (f X) r
  replace h2 (c : ℝ) := h2 c
  --> h2 : ∀ (c : ℝ), ∑ i, ‖μ i - ↑c * μ i ^ 2‖ ^ 2 ≤ ‖f X - ↑c • f X ^ 2‖ ^ 2
  simp only [Decays, ← map_pow, e3, ← map_sub, e1, e2] at h1 h2 h3
  --> h1 : ∀ m > 0, ↑(X ^ m).trace = ∑ i, μ i ^ m
  --> h2 : ∀ (c : ℝ), ∑ i, ‖μ i - ↑c * μ i ^ 2‖ ^ 2 ≤ ‖X - c • X ^ 2‖ ^ 2
  --> h3 : ∀ (r : ℝ), (∀ (i : Fin (Fintype.card ι)), ‖μ i‖ < r) → ∃ K, ∀ (m : ℕ), ‖X ^ (m + 1)‖ ≤ K * r ^ m
  exact ⟨μ, h1, h2, h3⟩
keep_only … (248 numbers)  in
lemma Decays.le (h : Decays X r) (r0 : 0 ≤ r) (c0 : 0 ≤ c) (s0 : 0 ≤ s) (hr : c * r < 1 - c * s)
    (e : ‖X - c • X ^ 2‖ ≤ s * (1 - c * s)) : ‖X‖ ≤ s := by
  have p := (mul_nonneg c0 r0).trans_lt hr
  --> p : 0 < 1 - c * s
  have k (m : ℕ) : ‖X ^ (m + 1)‖ ≤ ‖(X - c • X ^ 2) * X ^ m‖ + c * ‖X ^ (m + 2)‖ := by
    grw [← norm_smul_of_nonneg c0, ← norm_add_le]
    --> ⊢ ‖X ^ (m + 1)‖ ≤ ‖(X - c • X ^ 2) * X ^ m + c • X ^ (m + 2)‖
    simp [sub_mul, pow_succ', mul_assoc]
  have (m : ℕ) : (1 - c * s) ^ (m + 1) * (‖X‖ - s) ≤ c ^ (m + 1) * (‖X ^ (m + 2)‖ - s * ‖X ^ (m + 1)‖) := by
    induction m with
    --> ⊢ (1 - c * s) ^ (0 + 1) * (‖X‖ - s) ≤ c ^ (0 + 1) * (‖X ^ (0 + 2)‖ - s * ‖X ^ (0 + 1)‖)
    | zero => have := k 0; simp only [zero_add, pow_one, pow_zero, mul_one] at this ⊢; /-> this : ‖X‖ ≤ ‖X - c • X ^ 2‖ + c * ‖X ^ 2‖  ⊢ (1 - c * s) * (‖X‖ - s) ≤ c * (‖X ^ 2‖ - s * ‖X‖) -/ linarith
    | succ m ih =>
      --> ih : (1 - c * s) ^ (m + 1) * (‖X‖ - s) ≤ c ^ (m + 1) * (‖X ^ (m + 2)‖ - s * ‖X ^ (m + 1)‖)
      --> ⊢ (1 - c * s) ^ (m + 1 + 1) * (‖X‖ - s) ≤ c ^ (m + 1 + 1) * (‖X ^ (m + 1 + 2)‖ - s * ‖X ^ (m + 1 + 1)‖)
      have := k (m + 1)
      --> this : ‖X ^ (m + 1 + 1)‖ ≤ ‖(X - c • X ^ 2) * X ^ (m + 1)‖ + c * ‖X ^ (m + 1 + 2)‖
      grw [norm_mul_le, e] at this
      --> this : ‖X ^ (m + 1 + 1)‖ ≤ s * (1 - c * s) * ‖X ^ (m + 1)‖ + c * ‖X ^ (m + 1 + 2)‖
      linear_combination (1 - c * s) * ih + c ^ (m + 1) * this
  obtain ⟨K, h⟩ := h
  --> K : ℝ;  h : ∀ (m : ℕ), ‖X ^ (m + 1)‖ ≤ K * r ^ m
  have t := ((tendsto_pow_atTop_nhds_zero_of_lt_one (by positivity) ((div_lt_one p).2 hr)).comp (tendsto_add_atTop_nat 1)).mul_const K
  --> t : Tendsto (fun x => ((fun n => (c * r / (1 - c * s)) ^ n) ∘ fun a => a + 1) x * K) atTop (𝓝 (0 * K))
  refine sub_nonpos.1 (zero_mul K ▸ ge_of_tendsto' t fun m => ?_)
  --> m : ℕ  ⊢ ‖X‖ - s ≤ ((fun n => (c * r / (1 - c * s)) ^ n) ∘ fun a => a + 1) m * K
  grw [Function.comp, div_pow, div_mul_eq_mul_div, le_div_iff₀' (by positivity), this, h, sub_le_self _ (by positivity)]
  --> ⊢ c ^ (m + 1) * (K * r ^ (m + 1)) ≤ (c * r) ^ (m + 1) * K
  exact le_of_eq (by ring)
keep_only … (246 numbers)  in
/-- A nearly idempotent matrix with a small trace is small. -/
theorem small_of_trace (c0 : 0 < c) (s0 : 0 ≤ s) (cs : c * s < 1) (e : ‖X - c • X ^ 2‖ ≤ s * (1 - c * s))
    (t : c ^ 2 * (trace (X ^ 2) + 2 * s ^ 2) < (1 - c * s) ^ 2) : ‖X‖ ≤ s := by
  obtain ⟨μ, h1, h2, h3⟩ := schur X
  --> μ : Fin (Fintype.card ι) → ℂ;  h1 : ∀ m > 0, ↑(X ^ m).trace = ∑ i, μ i ^ m
  --> h2 : ∀ (c : ℝ), ∑ i, ‖μ i - ↑c * μ i ^ 2‖ ^ 2 ≤ ‖X - c • X ^ 2‖ ^ 2
  --> h3 : ∀ (r : ℝ), (∀ (i : Fin (Fintype.card ι)), ‖μ i‖ < r) → Decays X r
  replace h2 := h2 c
  --> h2 : ∑ i, ‖μ i - ↑c * μ i ^ 2‖ ^ 2 ≤ ‖X - c • X ^ 2‖ ^ 2
  grw [e] at h2
  --> h2 : ∑ i, ‖μ i - ↑c * μ i ^ 2‖ ^ 2 ≤ (s * (1 - c * s)) ^ 2
  have p := sub_pos.2 cs
  --> p : 0 < 1 - c * s
  have k (i) : |(μ i).im| * (1 - c * s) ≤ ‖μ i - c * μ i ^ 2‖ := by
    have h := le_of_pow_le_pow_left₀ two_ne_zero (by positivity) ((single_le_sum (fun _ _ => sq_nonneg _) (mem_univ i)).trans h2)
    --> h : ‖μ i - ↑c * μ i ^ 2‖ ≤ s * (1 - c * s)
    rw [show μ i - c * μ i ^ 2 = μ i * (1 - c * μ i) by ring, norm_mul] at h ⊢
    --> h : ‖μ i‖ * ‖1 - ↑c * μ i‖ ≤ s * (1 - c * s)  ⊢ |(μ i).im| * (1 - c * s) ≤ ‖μ i‖ * ‖1 - ↑c * μ i‖
    obtain l | l := le_or_gt (1 - c * s) ‖1 - c * μ i‖
    --> l : 1 - c * s ≤ ‖1 - ↑c * μ i‖
    · grw [Complex.abs_im_le_norm, l]
    --> l : ‖1 - ↑c * μ i‖ < 1 - c * s
    have a : 1 - c * ‖μ i‖ ≤ ‖1 - c * μ i‖ := by simpa [abs_of_pos c0] using norm_sub_norm_le 1 (c * μ i)
    have b : c * |(μ i).im| ≤ ‖1 - c * μ i‖ := by simpa [abs_of_pos c0] using Complex.abs_im_le_norm (1 - c * μ i)
    have : 1 - c * s ≤ c * ‖μ i‖ := not_lt.1 fun m => by
      --> m : c * ‖μ i‖ < 1 - c * s  ⊢ False
      nlinarith only [h, c0, a, l, m, mul_pos (sub_pos.2 m) (sub_pos.2 (a.trans_lt l)), mul_nonneg c0.le (norm_nonneg (μ i))]
    grw [this, ← b]
    --> ⊢ |(μ i).im| * (c * ‖μ i‖) ≤ ‖μ i‖ * (c * |(μ i).im|)
    exact le_of_eq (by ring)
  grw [← sum_le_sum fun i _ => pow_le_pow_left₀ (by positivity) (k i) 2] at h2
  --> h2 : ∑ i, (|(μ i).im| * (1 - c * s)) ^ 2 ≤ (s * (1 - c * s)) ^ 2
  simp only [mul_pow, ← Finset.sum_mul, sq_abs, mul_le_mul_iff_left₀ (pow_pos p 2)] at h2
  --> h2 : ∑ i, (μ i).im ^ 2 ≤ s ^ 2
  have : ∑ i, ‖μ i‖ ^ 2 ≤ trace (X ^ 2) + 2 * s ^ 2 := by
    grw [← h2, ← Complex.ofReal_re (trace _), h1 2 two_pos, Complex.re_sum, Finset.mul_sum, ← sum_add_distrib]
    --> ⊢ ∑ i, ‖μ i‖ ^ 2 ≤ ∑ x, ((μ x ^ 2).re + 2 * (μ x).im ^ 2)
    gcongr
    --> i : Fin (Fintype.card ι);  a✝ : i ∈ univ  ⊢ ‖μ i‖ ^ 2 ≤ (μ i ^ 2).re + 2 * (μ i).im ^ 2
    rw [Complex.sq_norm, Complex.normSq_apply, sq, Complex.mul_re]
    --> ⊢ (μ i).re * (μ i).re + (μ i).im * (μ i).im ≤ (μ i).re * (μ i).re - (μ i).im * (μ i).im + 2 * (μ i).im ^ 2
    linarith
  grw [← this, ← Real.sqrt_lt' p, Real.sqrt_mul (sq_nonneg c), Real.sqrt_sq c0.le, ← lt_div_iff₀' c0] at t
  --> t : √(∑ i, ‖μ i‖ ^ 2) < (1 - c * s) / c
  obtain ⟨r, r1, r2⟩ := exists_between t
  --> r : ℝ;  r1 : √(∑ i, ‖μ i‖ ^ 2) < r;  r2 : r < (1 - c * s) / c
  exact (h3 r fun i => (Real.le_sqrt_of_sq_le (single_le_sum (fun i _ => sq_nonneg ‖μ i‖) (mem_univ i))).trans_lt r1).le
    ((Real.sqrt_nonneg _).trans r1.le) c0.le s0 ((lt_div_iff₀' c0).1 r2) e
keep_only … (177 numbers)  in
lemma two_point {x y z : ℝ} (x0 : 0 ≤ x) (y0 : 0 ≤ y) (s0 : 0 ≤ s) (sr : s ≤ r) (xr : x ≤ r) (h : x ^ 2 + y ^ 2 ≤ r ^ 2 + s ^ 2)
    (z1 : z ≤ x ^ (m + 2) + y ^ (m + 2)) (z2 : z ≤ x ^ m * (r ^ 2 + s ^ 2)) : z ≤ r ^ (m + 2) + s ^ (m + 2) := by
  obtain l | l := le_total x s
  --> l : x ≤ s
  · grw [z2, mul_add, pow_add, pow_add]; /-> ⊢ x ^ m * r ^ 2 + x ^ m * s ^ 2 ≤ r ^ m * r ^ 2 + s ^ m * s ^ 2 -/ gcongr
  --> l : s ≤ x
  have r0 := s0.trans sr
  --> r0 : 0 ≤ r
  obtain ⟨a, b, a0, b0, ab, e⟩ := Icc_subset_segment (show x ^ 2 ∈ Set.Icc (s ^ 2) (r ^ 2) by constructor <;> gcongr)
  --> a b : ℝ;  a0 : 0 ≤ a;  b0 : 0 ≤ b;  ab : a + b = 1;  e : a • s ^ 2 + b • r ^ 2 = x ^ 2
  have k {a b x : ℝ} (a0 : 0 ≤ a) (b0 : 0 ≤ b) (ab : a + b = 1) (x0 : 0 ≤ x) (h : x ^ 2 ≤ a * s ^ 2 + b * r ^ 2) :
      x ^ (m + 2) ≤ a * s ^ (m + 2) + b * r ^ (m + 2) := by
    have {x : ℝ} (h : 0 ≤ x) : x ^ (m + 2) = (x ^ 2) ^ (m / 2 + 1 : ℝ) := by
      rw [← Real.rpow_natCast_mul h, ← Real.rpow_natCast]; congr 1; push_cast; /-> ⊢ ↑m + 2 = 2 * (↑m / 2 + 1) -/ ring
    grw [this x0, this s0, this r0, h]
    --> ⊢ (a * s ^ 2 + b * r ^ 2) ^ (↑m / 2 + 1) ≤ a * (s ^ 2) ^ (↑m / 2 + 1) + b * (r ^ 2) ^ (↑m / 2 + 1)
    exact (convexOn_rpow (le_add_of_nonneg_left (by positivity))).2 (sq_nonneg s) (sq_nonneg r) a0 b0 ab
  simp only [smul_eq_mul] at e
  --> e : a * s ^ 2 + b * r ^ 2 = x ^ 2
  linear_combination z1 + k a0 b0 ab x0 e.ge + (r ^ (m + 2) + s ^ (m + 2)) * ab +
    k b0 a0 (by linarith) y0 (by linear_combination h + e - (r ^ 2 + s ^ 2) * ab)
keep_only … (107 numbers)  in
lemma two_pow {x y : ℝ} (x0 : 0 ≤ x) (y0 : 0 ≤ y) (s0 : 0 ≤ s) (hx : x ≤ r) (hy : y ≤ r) (h : x + y ≤ r + s) : x ^ m + y ^ m ≤ r ^ m + s ^ m := by
  obtain l | l := le_total x s
  --> l : x ≤ s
  · grw [l, hy, add_comm]
  --> l : s ≤ x
  induction m with
  --> ⊢ x ^ 0 + y ^ 0 ≤ r ^ 0 + s ^ 0
  | zero => rfl
  | succ m ih =>
    --> ih : x ^ m + y ^ m ≤ r ^ m + s ^ m  ⊢ x ^ (m + 1) + y ^ (m + 1) ≤ r ^ (m + 1) + s ^ (m + 1)
    linear_combination y * ih + s ^ m * h + mul_nonneg (sub_nonneg.2 hy) (sub_nonneg.2 (pow_le_pow_left₀ x0 hx m)) +
      mul_nonneg (sub_nonneg.2 hx) (sub_nonneg.2 (pow_le_pow_left₀ s0 l m))
def gapAt (d r : ℝ) (m : ℕ) := if d ≤ r then d ^ m else √((r ^ 2) ^ m + (d ^ 2 - r ^ 2) ^ m)
lemma Split.mono (h : Split X r) (l : r ≤ s) : Split X s := let ⟨U, V, a, b, c⟩ := h; ⟨U, V, a.trans l, b.trans l, c⟩
lemma split_norm : Split X ‖X‖ := ⟨X, 0, le_rfl, by simp, fun m h => by simp [h.ne']⟩
keep_only … (115 numbers)  in
lemma Split.le (h : Split X r) (l : ‖X‖ ≤ d) (m0 : 0 < m) : ‖X ^ m‖ ≤ gapAt d r m := by
  unfold gapAt
  --> ⊢ ‖X ^ m‖ ≤ if d ≤ r then d ^ m else √((r ^ 2) ^ m + (d ^ 2 - r ^ 2) ^ m)
  split_ifs with k
  --> k : d ≤ r  ⊢ ‖X ^ m‖ ≤ d ^ m
  · grw [norm_pow_le' _ m0, l]
  --> k : ¬d ≤ r  ⊢ ‖X ^ m‖ ≤ √((r ^ 2) ^ m + (d ^ 2 - r ^ 2) ^ m)
  obtain ⟨U, V, a, b, e⟩ := h
  --> U V : Matrix ι ι ℝ;  a : ‖U‖ ≤ r;  b : ‖V‖ ≤ r;  e : ∀ m > 0, ‖X ^ m‖ ^ 2 = ‖U ^ m‖ ^ 2 + ‖V ^ m‖ ^ 2
  refine Real.le_sqrt_of_sq_le ?_
  --> ⊢ ‖X ^ m‖ ^ 2 ≤ (r ^ 2) ^ m + (d ^ 2 - r ^ 2) ^ m
  grw [e m m0, norm_pow_le' _ m0, norm_pow_le' _ m0, pow_right_comm, pow_right_comm _ m]
  --> ⊢ (‖U‖ ^ 2) ^ m + (‖V‖ ^ 2) ^ m ≤ (r ^ 2) ^ m + (d ^ 2 - r ^ 2) ^ m
  refine two_pow (sq_nonneg _) (sq_nonneg _) (sub_nonneg.2 (pow_le_pow_left₀ ((norm_nonneg _).trans a) (le_of_not_ge k) 2)) (by gcongr) (by gcongr) ?_
  --> ⊢ ‖U‖ ^ 2 + ‖V‖ ^ 2 ≤ r ^ 2 + (d ^ 2 - r ^ 2)
  grw [← l]
  --> ⊢ ‖U‖ ^ 2 + ‖V‖ ^ 2 ≤ r ^ 2 + (‖X‖ ^ 2 - r ^ 2)
  simpa using (e 1 one_pos).ge
end
end Boot
end

section -- B2.Geom
keep_only … (437 numbers) 
/-! Matrices with `Xᵀ = R X R` that fix a line `p`. The error `‖X - p * X‖` controls all their traces. -/
namespace Boot
open Matrix Finset
open scoped Matrix.Norms.Frobenius RealInnerProductSpace
noncomputable section
variable {ι : Type} [Fintype ι] [DecidableEq ι] {p R X Y : Matrix ι ι ℝ} {d : ℝ}
lemma inner_tr : ⟪X, Y⟫ = trace (Xᵀ * Y) := rfl
lemma norm_tr (X : Matrix ι ι ℝ) : ‖X‖ ^ 2 = trace (Xᵀ * X) := (real_inner_self_eq_norm_sq X).symm
lemma norm_hs2 (X : Matrix ι ι ℝ) : ‖X‖ ^ 2 = ∑ i, ∑ j, X i j ^ 2 := by simp only [frob_sq, Real.norm_eq_abs, sq_abs]
lemma inner_gram : ⟪Xᵀ * X, Yᵀ * Y⟫ = ‖Y * Xᵀ‖ ^ 2 := by
  simp only [norm_tr, inner_tr, transpose_mul, transpose_transpose, mul_assoc]
  --> ⊢ (Xᵀ * (X * (Yᵀ * Y))).trace = (X * (Yᵀ * (Y * Xᵀ))).trace
  rw [trace_mul_comm]; /-> ⊢ (X * (Yᵀ * Y) * Xᵀ).trace = (X * (Yᵀ * (Y * Xᵀ))).trace -/ simp only [mul_assoc]
keep_only … (78 numbers)  in
lemma sum_symm {f g : ι → ι → ℝ} (h : ∀ i j, f i j + f j i = g i j + g j i) : ∑ i, ∑ j, f i j = ∑ i, ∑ j, g i j := by
  have := sum_congr (s₁ := univ) rfl fun i _ => sum_congr (s₁ := univ) rfl fun j _ => h i j
  --> this : ∑ i, ∑ j, (f i j + f j i) = ∑ i, ∑ j, (g i j + g j i)
  simp only [sum_add_distrib] at this
  --> this : ∑ x, ∑ x_1, f x x_1 + ∑ x, ∑ x_1, f x_1 x = ∑ x, ∑ x_1, g x x_1 + ∑ x, ∑ x_1, g x_1 x
  linarith [sum_comm (s := univ) (t := univ) (f := f), sum_comm (s := univ) (t := univ) (f := g)]
lemma wedge_mul : wedge (X * Y) = wedge X * wedge Y := by
  ext
  --> i✝ j✝ : ι × ι  ⊢ wedge (X * Y) i✝ j✝ = (wedge X * wedge Y) i✝ j✝
  simp only [wedge, of_apply, mul_apply, Fintype.sum_prod_type, sum_mul_sum, ← sum_sub_distrib, sum_div]
  --> ⊢ ∑ x, ∑ i, (X i✝.1 x * Y x j✝.1 * (X i✝.2 i * Y i j✝.2) - X i✝.1 x * Y x j✝.2 * (X i✝.2 i * Y i j✝.1)) / 2 = ∑ x, ∑ x_1, (X i✝.1 x * X i✝.2 x_1 - X i✝.1 x_1 * X i✝.2 x) / 2 * ((Y x j✝.1 * Y x_1 j✝.2 - Y x j✝.2 * Y x_1 j✝.1) / 2)
  exact sum_symm fun _ _ => by ring
keep_only … (89 numbers)  in
lemma wedge_norm (X : Matrix ι ι ℝ) : ‖wedge X‖ ^ 2 = ((‖X‖ ^ 2) ^ 2 - ‖X * Xᵀ‖ ^ 2) / 2 := by
  simp only [norm_hs2]
  --> ⊢ ∑ i, ∑ j, wedge X i j ^ 2 = ((∑ i, ∑ j, X i j ^ 2) ^ 2 - ∑ i, ∑ j, (X * Xᵀ) i j ^ 2) / 2
  simp only [sq, wedge, of_apply, mul_apply, transpose_apply, Fintype.sum_prod_type, sum_mul_sum, ← sum_sub_distrib, sum_div]
  --> ⊢ ∑ x, ∑ x_1, ∑ x_2, ∑ x_3, (X x x_2 * X x_1 x_3 - X x x_3 * X x_1 x_2) / 2 * ((X x x_2 * X x_1 x_3 - X x x_3 * X x_1 x_2) / 2) = ∑ x, ∑ x_1, ∑ x_2, ∑ i, (X x x_2 * X x x_2 * (X x_1 i * X x_1 i) - X x x_2 * X x_1 x_2 * (X x i * X x_1 i)) / 2
  exact sum_congr rfl fun _ _ => sum_congr rfl fun _ _ => sum_symm fun _ _ => by ring
lemma wedge_orth (t : Rᵀ = R) (e : R * R = 1) : ‖wedge (X * R)‖ = ‖wedge X‖ := by
  simp only [← sq_eq_sq₀ (norm_nonneg _) (norm_nonneg _), wedge_norm]
  --> ⊢ ((‖X * R‖ ^ 2) ^ 2 - ‖X * R * (X * R)ᵀ‖ ^ 2) / 2 = ((‖X‖ ^ 2) ^ 2 - ‖X * Xᵀ‖ ^ 2) / 2
  simp only [norm_tr (X * R), norm_tr X, transpose_mul, t, mul_assoc, ← mul_assoc R R, e, one_mul, ↓trace_mul_comm _ᵀ]
lemma bulk_eq (t : Rᵀ = R) (e : R * R = 1) (c : ℝ) : Mir.bulk (c • X * R) = c ^ 2 * ‖X‖ ^ 2 + c ^ 4 * ‖wedge X‖ ^ 2 := by
  refine (congrArg₂ (· + ·) (norm_hs2 _) (norm_hs2 (wedge (c • X * R)))).symm.trans ?_
  --> ⊢ ‖c • X * R‖ ^ 2 + ‖wedge (c • X * R)‖ ^ 2 = c ^ 2 * ‖X‖ ^ 2 + c ^ 4 * ‖wedge X‖ ^ 2
  rw [wedge_orth t e, norm_tr, trace_mul_comm, transpose_mul, t, mul_assoc, ← mul_assoc R, e, one_mul, trace_mul_comm, ← norm_tr]
  --> ⊢ ‖c • X‖ ^ 2 + ‖wedge (c • X)‖ ^ 2 = c ^ 2 * ‖X‖ ^ 2 + c ^ 4 * ‖wedge X‖ ^ 2
  simp only [wedge_norm, transpose_smul, smul_mul_smul_comm, norm_smul, mul_pow, Real.norm_eq_abs, sq_abs]; /-> ⊢ c ^ 2 * ‖X‖ ^ 2 + ((c ^ 2) ^ 2 * (‖X‖ ^ 2) ^ 2 - c ^ 2 * c ^ 2 * ‖X * Xᵀ‖ ^ 2) / 2 = c ^ 2 * ‖X‖ ^ 2 + c ^ 4 * (((‖X‖ ^ 2) ^ 2 - ‖X * Xᵀ‖ ^ 2) / 2) -/ ring
keep_only … (128 numbers)  in
lemma trace_sq (X Y : Matrix ι ι ℝ) : |trace (X * Y) ^ 2 - trace (X * Y * (X * Y))| ≤ 2 * (‖wedge X‖ * ‖wedge Y‖) := by
  grw [← norm_trace, ← wedge_mul, Real.norm_eq_abs, ← abs_two, ← abs_mul]
  --> ⊢ |(X * Y).trace ^ 2 - (X * Y * (X * Y)).trace| ≤ |2 * (wedge (X * Y)).trace|
  generalize X * Y = Z
  --> Z : Matrix ι ι ℝ  ⊢ |Z.trace ^ 2 - (Z * Z).trace| ≤ |2 * (wedge Z).trace|
  simp only [trace, diag_apply, sq, wedge, of_apply, mul_apply, Fintype.sum_prod_type, sum_mul_sum, ← sum_sub_distrib, ← sum_div,
    mul_div_cancel₀ _ (two_ne_zero' ℝ), le_refl]
def tilt (p R : Matrix ι ι ℝ) := p * R - trace (p * R) • p
namespace Fix
variable (h : Fix p R X) (k : Fix p R Y)
include h
lemma pt : pᵀ = p := h.H
lemma eig : X * p = (1 : ℝ) • p := by rw [h.Xp, one_smul]
lemma RR' (Y : Matrix ι ι ℝ) : R * (R * Y) = Y := by rw [← mul_assoc, h.RR, one_mul]
lemma pp (Y : Matrix ι ι ℝ) : p * (p * Y) = p * Y := by rw [← mul_assoc, h.sq]
lemma left : p * R * X = p * R := by simpa only [transpose_mul, h.pt, h.Xt, mul_assoc, h.RR, mul_one] using congrArg (·ᵀ * R) h.Xp
lemma power (n : ℕ) : Fix p R (X ^ n) :=
  ⟨h.1, h.RR, h.Rt, by rw [transpose_pow, h.Xt]; exact Units.conj_pow ⟨R, R, h.RR, h.RR⟩ X n, by simpa using eig_pow h.eig n⟩
lemma normR (Y) : ‖R * Y‖ = ‖(Y : Matrix ι ι ℝ)‖ := by
  rw [← sq_eq_sq₀ (norm_nonneg _) (norm_nonneg _), norm_tr, norm_tr, transpose_mul, h.Rt, mul_assoc, h.RR']
lemma inner_p : ⟪p, p * Y⟫ = trace (p * Y) := by rw [inner_tr, h.pt, h.pp]
lemma inner_pX : ⟪p, p * X⟫ = 1 := by rw [h.inner_p, trace_mul_comm, h.Xp, h.tr]
lemma norm_pR : ‖p * R‖ = 1 := by rw [← frobenius_norm_transpose, transpose_mul, h.Rt, h.normR, h.pt, h.norm]
lemma tilt_sq : ‖tilt p R‖ ^ 2 = 1 - trace (p * R) ^ 2 := by
  rw [tilt, norm_sub_rev, norm_sub_sq_real, real_inner_smul_left, h.inner_p, h.norm_pR, norm_smul, h.norm, mul_one, Real.norm_eq_abs, sq_abs]
  --> ⊢ (p * R).trace ^ 2 - 2 * ((p * R).trace * (p * R).trace) + 1 ^ 2 = 1 - (p * R).trace ^ 2
  ring
lemma pR_mul : p * R * (X - p * X) = p * R - trace (p * R) • (p * X) := by rw [mul_sub, h.left, ← mul_assoc, h.sand, smul_mul_assoc]
lemma tilt_mul : tilt p R * (X - p * X) = p * R - trace (p * R) • (p * X) := by
  rw [tilt, sub_mul, h.pR_mul, smul_mul_assoc, mul_sub, h.pp, sub_self, smul_zero, sub_zero]
keep_only … (141 numbers)  in
lemma cross : |trace (p * R) * ⟪p * R, p * X⟫ - 1| ≤ ‖tilt p R‖ ^ 2 * ‖X - p * X‖ := by
  grw [_root_.sq, mul_assoc, ← norm_mul_le, ← abs_real_inner_le_norm, h.tilt_mul, abs_sub_comm]
  --> ⊢ |1 - (p * R).trace * ⟪p * R, p * X⟫| ≤ |⟪tilt p R, p * R - (p * R).trace • (p * X)⟫|
  simp only [tilt, inner_sub_left, inner_sub_right, real_inner_smul_left, real_inner_smul_right, h.inner_pX, h.inner_p (Y := R),
    real_inner_self_eq_norm_sq, h.norm_pR]
  --> ⊢ … ≤ |1 ^ 2 - (p * R).trace * (p * R).trace - ((p * R).trace * ⟪p * R, p * X⟫ - (p * R).trace * ((p * R).trace * 1))|
  exact (congrArg _ (by ring)).le
lemma split : ‖X‖ ^ 2 = 1 + ‖p * X - p‖ ^ 2 + ‖X - p * X‖ ^ 2 := by simpa using h.norm_sq h.eig
keep_only … (107 numbers)  in
lemma tilt_near : |‖tilt p R‖ - |trace (p * R)| * ‖p * X - p‖| ≤ ‖tilt p R‖ * ‖X - p * X‖ := by
  grw [← norm_mul_le, h.tilt_mul, ← Real.norm_eq_abs (trace _), ← norm_smul, abs_norm_sub_norm_le, tilt, smul_sub, sub_sub_sub_cancel_right]
keep_only … (131 numbers)  in
lemma tilt_le : ‖tilt p R‖ ^ 2 ≤ ‖X‖ ^ 2 - 1 := by
  grw [sub_le_iff_le_add.1 (le_of_abs_le h.tilt_near), h.split]
  --> ⊢ (‖tilt p R‖ * ‖X - p * X‖ + |(p * R).trace| * ‖p * X - p‖) ^ 2 ≤ 1 + ‖p * X - p‖ ^ 2 + ‖X - p * X‖ ^ 2 - 1
  linear_combination sq_nonneg (‖tilt p R‖ * ‖p * X - p‖ - |trace (p * R)| * ‖X - p * X‖) +
    (‖p * X - p‖ ^ 2 + ‖X - p * X‖ ^ 2) * (h.tilt_sq + sq_abs (trace (p * R)))
lemma step : |‖p * (X * Y) - p‖ - ‖p * Y - p‖| ≤ ‖p * X - p‖ * ‖Y - p * Y‖ := by
  grw [← norm_mul_le, abs_norm_sub_norm_le]
  --> ⊢ ‖p * (X * Y) - p - (p * Y - p)‖ ≤ ‖(p * X - p) * (Y - p * Y)‖
  simp only [mul_sub, sub_mul, mul_assoc, h.pp, ← mul_assoc X, h.Xp, sub_self, sub_zero, sub_sub_sub_cancel_right, le_refl]
lemma trace_two : trace (Y * R * (X * R)) = ⟪Y, X⟫ := by
  rw [real_inner_comm, inner_tr, trace_mul_comm _ Y, h.Xt]; /-> ⊢ (Y * R * (X * R)).trace = (Y * (R * X * R)).trace -/ simp only [mul_assoc]
lemma trace_four : trace (X * R * (X * R) * (X * R * (X * R))) = ‖X * Xᵀ‖ ^ 2 := by
  rw [norm_tr, transpose_mul, transpose_transpose, h.Xt]; /-> ⊢ (X * R * (X * R) * (X * R * (X * R))).trace = (X * (R * X * R) * (X * (R * X * R))).trace -/ simp only [mul_assoc]
lemma row : ‖p * X‖ ^ 2 = 1 + ‖p * X - p‖ ^ 2 := by linarith [h.split, pyth h.H h.sq X]
lemma le_four : 1 + ‖p * X - p‖ ^ 2 ≤ ‖X * Xᵀ‖ := by
  grw [← h.row, ← one_mul ‖X * Xᵀ‖, ← h.norm, ← real_inner_le_norm, norm_tr, inner_tr, transpose_mul, h.pt, mul_assoc, h.pp,
    trace_mul_comm, mul_assoc]
lemma four_eq : ‖X * Xᵀ‖ ^ 2 = ‖p * X * (p * X)ᵀ‖ ^ 2 + 2 * ‖(X - p * X) * (p * X - p)ᵀ‖ ^ 2 + ‖(X - p * X) * (X - p * X)ᵀ‖ ^ 2 := by
  have e : Xᵀ * X = (p * X)ᵀ * (p * X) + (X - p * X)ᵀ * (X - p * X) := by simp [mul_sub, sub_mul, mul_assoc, h.pp, h.pt]
  have f : (X - p * X) * (p * X)ᵀ = (X - p * X) * (p * X - p)ᵀ := by simp [mul_sub, sub_mul _ _ p, mul_assoc, h.Xp, h.sq, h.pt]
  rw [← inner_gram, e, real_inner_add_add_self, inner_gram, inner_gram, inner_gram, f]
keep_only … (213 numbers)  in
/-- The square can only be large if the wedge is small. -/
lemma aligned (l : ‖X - p * X‖ ≤ 1 / 2) :
    ‖X ^ 2‖ ^ 2 + 2 * ‖wedge X‖ ^ 2 ≤ (1 + ‖X - p * X‖ ^ 2) ^ 2 + ‖p * X - p‖ ^ 2 * (1 + ‖X - p * X‖) ^ 2 := by
  have a : ‖p * X‖ ^ 2 ≤ ‖p * X * (p * X)ᵀ‖ := by
    grw [← one_mul ‖_ * _ᵀ‖, ← h.norm, ← real_inner_le_norm, norm_tr, trace_mul_comm, mul_assoc, h.inner_p]
  have e : p * X ^ 2 - p = p * X - p + (p * X - p) * (X - p * X) := by
    simp only [mul_sub, sub_mul, mul_assoc, h.pp, ← mul_assoc X, h.Xp, pow_two]; /-> ⊢ p * (X * X) - p = p * X - p + (p * (X * X) - p * X - (p * X - p * X)) -/ abel
  grw [wedge_norm, h.four_eq, ← a, h.row, h.split, (h.power 2).split, e, h.pow h.eig two_pos, norm_add_sq_real, norm_mul_le]
  --> ⊢ 1 + (‖p * X - p‖ ^ 2 + 2 * ⟪p * X - p, (p * X - p) * (X - p * X)⟫ + (‖p * X - p‖ * ‖X - p * X‖) ^ 2) + ‖(X - p * X) ^ 2‖ ^ 2 + 2 * (((1 + ‖p * X - p‖ ^ 2 + ‖X - p * X‖ ^ 2) ^ 2 - ((1 + ‖p * X - p‖ ^ 2) ^ 2 + 2 * ‖(X - p * X) * (p * X - p)ᵀ‖ ^ 2 + ‖(X - p * X) * (X - p * X)ᵀ‖ ^ 2)) / 2) ≤ …
  generalize X - p * X = D, p * X - p = B at l
  --> D B : Matrix ι ι ℝ;  l : ‖D‖ ≤ 1 / 2
  --> ⊢ 1 + (‖B‖ ^ 2 + 2 * ⟪B, B * D⟫ + (‖B‖ * ‖D‖) ^ 2) + ‖D ^ 2‖ ^ 2 + 2 * (((1 + ‖B‖ ^ 2 + ‖D‖ ^ 2) ^ 2 - ((1 + ‖B‖ ^ 2) ^ 2 + 2 * ‖D * Bᵀ‖ ^ 2 + ‖D * Dᵀ‖ ^ 2)) / 2) ≤ (1 + ‖D‖ ^ 2) ^ 2 + ‖B‖ ^ 2 * (1 + ‖D‖) ^ 2
  have a : ‖D ^ 2‖ ^ 2 ≤ ‖D * Dᵀ‖ ^ 2 := by
    have := real_inner_self_nonneg (x := Dᵀᵀ * Dᵀ - Dᵀ * D)
    --> this : 0 ≤ ⟪Dᵀᵀ * Dᵀ - Dᵀ * D, Dᵀᵀ * Dᵀ - Dᵀ * D⟫
    rw [real_inner_sub_sub_self, real_inner_self_eq_norm_sq, inner_gram, inner_gram, transpose_transpose, ← pow_two] at this
    --> this : 0 ≤ ‖D * Dᵀ‖ ^ 2 - 2 * ‖D ^ 2‖ ^ 2 + ‖D * Dᵀ‖ ^ 2
    linarith only [this]
  have b : ⟪B, B * D⟫ ≤ ‖B‖ * ‖D * Bᵀ‖ := by rw [inner_tr, trace_mul_comm, mul_assoc]; /-> ⊢ (B * (D * Bᵀ)).trace ≤ ‖B‖ * ‖D * Bᵀ‖ -/ exact le_of_abs_le (norm_trace B _)
  have c := frobenius_norm_transpose B ▸ norm_mul_le D Bᵀ
  --> c : ‖D * Bᵀ‖ ≤ ‖D‖ * ‖B‖
  have := sub_nonneg.2 c
  --> this : 0 ≤ ‖D‖ * ‖B‖ - ‖D * Bᵀ‖
  linear_combination a + 2 * b + 2 * (‖D‖ * ‖B‖ - ‖D * Bᵀ‖) * (c + 2 * ‖B‖ * l)
keep_only … (165 numbers)  in
lemma le_wedge : ‖X - p * X‖ ^ 2 ≤ ‖wedge X‖ ^ 2 := by
  grw [wedge_norm, h.four_eq, norm_mul_le _ _ᵀ, norm_mul_le _ _ᵀ, norm_mul_le _ _ᵀ]
  --> ⊢ ‖X - p * X‖ ^ 2 ≤ ((‖X‖ ^ 2) ^ 2 - ((‖p * X‖ * ‖(p * X)ᵀ‖) ^ 2 + 2 * (‖X - p * X‖ * ‖(p * X - p)ᵀ‖) ^ 2 + (‖X - p * X‖ * ‖(X - p * X)ᵀ‖) ^ 2)) / 2
  simp only [frobenius_norm_transpose, mul_pow, h.row, h.split]
  --> ⊢ ‖X - p * X‖ ^ 2 ≤ ((1 + ‖p * X - p‖ ^ 2 + ‖X - p * X‖ ^ 2) ^ 2 - ((1 + ‖p * X - p‖ ^ 2) * (1 + ‖p * X - p‖ ^ 2) + 2 * (‖X - p * X‖ ^ 2 * ‖p * X - p‖ ^ 2) + ‖X - p * X‖ ^ 2 * ‖X - p * X‖ ^ 2)) / 2
  linarith
lemma pow_le (l : ‖X - p * X‖ ≤ d) {n : ℕ} (n0 : 0 < n) : ‖X ^ n - p * X ^ n‖ ≤ d ^ n := by
  grw [h.pow h.eig n0, norm_pow_le' _ n0, l]
keep_only … (109 numbers)  in
lemma halves_le (l : ‖X - p * X‖ ≤ d) {n : ℕ} (n2 : 2 ≤ n) : ‖(X - p * X) ^ (n / 2)‖ * ‖(X - p * X) ^ (n - n / 2)‖ ≤ d ^ n := by
  grw [norm_pow_le' _ (by omega), norm_pow_le' _ (by omega), pow_mul_pow_sub _ (n.div_le_self 2), l]
keep_only … (118 numbers)  in
lemma trace_le {n : ℕ} (l : ‖(X - p * X) ^ (n / 2)‖ * ‖(X - p * X) ^ (n - n / 2)‖ ≤ d) (n2 : 2 ≤ n)
    (k : ∀ X, Fix p R X → ‖Y * (X - p * X)‖ ≤ ‖X - p * X‖) : |trace (Y * (X ^ n - p * X ^ n))| ≤ d := by
  grw [← l, h.pow h.eig (by omega), ← pow_mul_pow_sub _ (n.div_le_self 2), ← mul_assoc, ← Real.norm_eq_abs, norm_trace,
    ← h.pow h.eig (by omega), k _ (h.power _)]
lemma plain {n : ℕ} (l : ‖(X - p * X) ^ (n / 2)‖ * ‖(X - p * X) ^ (n - n / 2)‖ ≤ d) (n2 : 2 ≤ n) : |trace (X ^ n) - 1| ≤ d := by
  simpa only [one_mul, h.1.trace (h.power n).eig] using h.trace_le (Y := 1) l n2 (by simp)
keep_only … (229 numbers)  in
lemma one {n : ℕ} (l : ‖(X - p * X) ^ (n / 2)‖ * ‖(X - p * X) ^ (n - n / 2)‖ ≤ d) (n2 : 2 ≤ n) : |trace (p * R) * trace (X ^ n * R) - 1| ≤ d := by
  refine le_of_eq_of_le (congrArg _ ?_) (h.trace_le (Y := R * (trace (p * R) • 1 - p * R)) l n2 fun X h => ?_)
  --> ⊢ (p * R).trace * (X ^ n * R).trace - 1 = (R * ((p * R).trace • 1 - p * R) * (X ^ n - p * X ^ n)).trace
  · rw [mul_assoc, sub_mul, (h.power n).pR_mul]
    --> ⊢ … = (R * ((p * R).trace • 1 * (X ^ n - p * X ^ n) - (p * R - (p * R).trace • (p * X ^ n)))).trace
    simp [mul_sub, trace_mul_comm R, mul_assoc, h.RR, h.tr]
  --> h✝ : Fix p R X✝;  l : ‖(X✝ - p * X✝) ^ (n / 2)‖ * ‖(X✝ - p * X✝) ^ (n - n / 2)‖ ≤ d
  --> ⊢ ‖R * ((p * R).trace • 1 - p * R) * (X - p * X)‖ ≤ ‖X - p * X‖
  rw [mul_assoc, h.normR, ← sq_le_sq₀ (norm_nonneg _) (norm_nonneg _), sub_mul, smul_one_mul, norm_sub_sq_real, real_inner_smul_left,
    show ⟪X - p * X, p * R * (X - p * X)⟫ = 0 by simp [inner_tr, sub_mul, mul_assoc, h.pt, h.pp], h.pR_mul, ← h.tilt_mul]
  --> ⊢ ‖(p * R).trace • (X - p * X)‖ ^ 2 - 2 * ((p * R).trace * 0) + ‖tilt p R * (X - p * X)‖ ^ 2 ≤ ‖X - p * X‖ ^ 2
  grw [norm_mul_le, norm_smul, mul_pow, mul_pow, h.tilt_sq, Real.norm_eq_abs, sq_abs]
  --> ⊢ (p * R).trace ^ 2 * ‖X - p * X‖ ^ 2 - 2 * ((p * R).trace * 0) + (1 - (p * R).trace ^ 2) * ‖X - p * X‖ ^ 2 ≤ ‖X - p * X‖ ^ 2
  linarith
keep_only … (198 numbers)  in
lemma flat_gram {c x : ℝ} (l : ‖X - p * X‖ ≤ d) (e : ‖X - c • X ^ 2‖ ≤ x) (xd : x ≤ d) : Flat p R X (x + (1 + d) * (d ^ 2 + d ^ 2)) := by
  have k := h.power 2
  --> k : Fix p R (X ^ 2)
  replace l := h.pow_le l two_pos
  --> l : ‖X ^ 2 - p * X ^ 2‖ ≤ d ^ 2
  generalize X ^ 2 = Y at *
  --> Y : Matrix ι ι ℝ;  e : ‖X - c • Y‖ ≤ x;  k : Fix p R Y;  l : ‖Y - p * Y‖ ≤ d ^ 2
  have : |c| ≤ 1 + d := by
    grw [← xd, ← e, ← sub_le_iff_le_add', ← abs_one, abs_sub_abs_le_abs_sub, abs_sub_comm]
    --> ⊢ |1 - c| ≤ ‖X - c • Y‖
    simpa [sub_mul, h.Xp, k.Xp, h.tr, h.norm] using norm_trace (X - c • Y) p
  refine ⟨c * trace (p * (Y * R)), le_of_eq_of_le (b := ‖X - c • Y + c • (Y - p * Y + p * R * (R * (Y - p * Y))ᵀ)‖) (congrArg _ ?_) ?_⟩
  --> ⊢ X - (c * (p * (Y * R)).trace) • (p * R) = X - c • Y + c • (Y - p * Y + p * R * (R * (Y - p * Y))ᵀ)
  · rw [mul_smul, ← smul_mul_assoc, ← h.sand]
    --> ⊢ X - c • (p * (Y * R) * p * R) = X - c • Y + c • (Y - p * Y + p * R * (R * (Y - p * Y))ᵀ)
    simp [mul_sub, h.pt, h.Rt, k.Xt, mul_assoc, h.RR, h.RR', smul_sub]
  --> ⊢ ‖X - c • Y + c • (Y - p * Y + p * R * (R * (Y - p * Y))ᵀ)‖ ≤ x + (1 + d) * (d ^ 2 + d ^ 2)
  grw [norm_add_le, e, norm_smul, norm_add_le, norm_mul_le, h.norm_pR, frobenius_norm_transpose, h.normR, one_mul, l, ← this, Real.norm_eq_abs]
keep_only … (235 numbers)  in
lemma flat_le (l : ‖X‖ ^ 2 + ‖wedge X‖ ^ 2 ≤ 1 + 2 * d ^ 2) (d0 : 0 ≤ d) (d1 : d < 1) :
    ∃ a : ℝ, 2 * ‖X - a • (p * R)‖ ^ 2 ≤ max 1 (2 * (d / (1 - d)) ^ 2) * (‖X‖ ^ 2 + ‖wedge X‖ ^ 2 - 1) := by
  use trace (p * (X * R))
  --> ⊢ 2 * ‖X - (p * (X * R)).trace • (p * R)‖ ^ 2 ≤ max 1 (2 * (d / (1 - d)) ^ 2) * (‖X‖ ^ 2 + ‖wedge X‖ ^ 2 - 1)
  replace l : ‖X - p * X‖ ≤ d := le_of_sq_le_sq (by linarith only [l, h.split, h.le_wedge, sq_nonneg ‖p * X - p‖]) d0
  have b : (p * (X - trace (p * (X * R)) • (p * R)))ᵀ = R * ((X - p * X) * (tilt p R)ᵀ) := by
    have := h.sand (X * R)
    --> this : p * (X * R) * p = (p * (X * R)).trace • p
    simp only [mul_assoc] at this
    --> this : p * (X * (R * p)) = (p * (X * R)).trace • p
    simp [tilt, mul_sub, sub_mul, h.pt, h.Xt, h.Rt, mul_assoc, h.Xp, h.sq, this]
  have t := le_of_abs_le h.tilt_near
  --> t : ‖tilt p R‖ - |(p * R).trace| * ‖p * X - p‖ ≤ ‖tilt p R‖ * ‖X - p * X‖
  grw [l, (sq_le_one_iff_abs_le_one _).1 (sub_nonneg.1 (h.tilt_sq ▸ sq_nonneg _))] at t
  --> t : ‖tilt p R‖ - 1 * ‖p * X - p‖ ≤ ‖tilt p R‖ * d
  have := sub_pos.2 d1
  --> this : 0 < 1 - d
  replace t : ‖X - p * X‖ * ‖tilt p R‖ ≤ d / (1 - d) * ‖p * X - p‖ := by grw [l, div_mul_eq_mul_div, le_div_iff₀ this]; /-> ⊢ d * ‖tilt p R‖ * (1 - d) ≤ d * ‖p * X - p‖ -/ linear_combination d * t
  grw [pyth h.H h.sq, ← frobenius_norm_transpose (p * _), b, h.normR, norm_mul_le, frobenius_norm_transpose, t, mul_sub p, mul_smul_comm, h.pp,
    sub_sub_sub_cancel_right, ← h.le_wedge, h.split]
  --> ⊢ 2 * ((d / (1 - d) * ‖p * X - p‖) ^ 2 + ‖X - p * X‖ ^ 2) ≤ max 1 (2 * (d / (1 - d)) ^ 2) * (1 + ‖p * X - p‖ ^ 2 + ‖X - p * X‖ ^ 2 + ‖X - p * X‖ ^ 2 - 1)
  generalize d / (1 - d) = k
  --> k : ℝ  ⊢ 2 * ((k * ‖p * X - p‖) ^ 2 + ‖X - p * X‖ ^ 2) ≤ max 1 (2 * k ^ 2) * …
  linear_combination ‖p * X - p‖ ^ 2 * le_max_right 1 (2 * k ^ 2) + 2 * ‖X - p * X‖ ^ 2 * le_max_left 1 (2 * k ^ 2)
lemma flat_mul (k : Fix p R Y) (a b : ℝ) : (X - a • (p * R)) * (Y - b • (p * R)) = X * Y - (a + b - a * b * trace (p * R)) • (p * R) := by
  simp only [mul_sub, sub_mul, mul_smul_comm, smul_mul_assoc, ← mul_assoc, h.Xp, k.left, h.sand]; /-> ⊢ X * Y - a • (p * R) - b • (p * R - a • (p * R).trace • (p * R)) = … -/ module
lemma flat_pow (f : Flat p R X d) {n : ℕ} (n0 : 0 < n) : Flat p R (X ^ n) (d ^ n) := by
  induction n, n0 using Nat.le_induction with
  --> ⊢ Flat p R (X ^ Nat.succ 0) (d ^ Nat.succ 0)
  | base => simpa
  --> hmn✝ : Nat.succ 0 ≤ n;  ih : Flat p R (X ^ n) (d ^ n)  ⊢ Flat p R (X ^ (n + 1)) (d ^ (n + 1))
  | succ n _ ih => exact ih.elim fun a x => f.elim fun b y => ⟨_, (h.power n).flat_mul h a b ▸ norm_mul_le_of_le x y⟩
keep_only … (219 numbers)  in
lemma gram_flat (f : Flat p R X d) (d1 : d < 1) : ∃ c : ℝ, ‖X - c • X ^ 2‖ ≤ d / (1 - d) := by
  obtain ⟨a, f⟩ := f
  --> a : ℝ;  f : ‖X - a • (p * R)‖ ≤ d
  have : |1 - a * trace (p * R)| ≤ d := f.trans' (by simpa [sub_mul, h.Xp, h.sand, h.tr, h.norm] using norm_trace (X - a • (p * R)) p)
  replace : 1 - d ≤ 2 - a * trace (p * R) := by linarith only [abs_le.1 this]
  replace d1 := sub_pos.2 d1
  --> d1 : 0 < 1 - d
  have q := d1.trans_le this
  --> q : 0 < 2 - a * (p * R).trace
  refine ⟨(2 - a * trace (p * R))⁻¹, le_of_eq_of_le (congrArg _ ?_) ((norm_sub_le_of_le f (((norm_smul_of_nonneg (inv_pos.2 q).le _).trans_le
    (mul_le_mul (inv_anti₀ d1 this) (norm_mul_le_of_le f f) (norm_nonneg _) (inv_pos.2 d1).le)))).trans_eq (by field))⟩
  --> ⊢ X - (2 - a * (p * R).trace)⁻¹ • X ^ 2 = X - a • (p * R) - (2 - a * (p * R).trace)⁻¹ • ((X - a • (p * R)) * (X - a • (p * R)))
  rw [h.flat_mul h, smul_sub, smul_smul, show _⁻¹ * _ = a by rw [inv_mul_eq_iff_eq_mul₀ q.ne']; ring, sub_sub_sub_cancel_right, pow_two]
include k
keep_only … (178 numbers)  in
lemma two : |trace (p * R) ^ 2 * ⟪X, Y⟫ - 1| ≤ ‖tilt p R‖ ^ 2 * (‖X - p * X‖ + ‖Y - p * Y‖) + ‖X - p * X‖ * ‖Y - p * Y‖ := by
  have e : ⟪X - p * X, Y - p * Y⟫ = ⟪X, Y⟫ - ⟪p * X, p * Y⟫ := by simp [inner_tr, sub_mul, mul_sub, mul_assoc, h.pt, h.pp]
  have : trace (p * R) ^ 2 * ⟪X, Y⟫ - 1 = (trace (p * R) * ⟪p * R, p * X⟫ - 1) + (trace (p * R) * ⟪p * R, p * Y⟫ - 1) +
      ⟪tilt p R * (X - p * X), tilt p R * (Y - p * Y)⟫ + trace (p * R) ^ 2 * ⟪X - p * X, Y - p * Y⟫ := by
    rw [e, h.tilt_mul, k.tilt_mul]
    --> ⊢ (p * R).trace ^ 2 * ⟪X, Y⟫ - 1 = … + ⟪p * R - (p * R).trace • (p * X), p * R - (p * R).trace • (p * Y)⟫ + (p * R).trace ^ 2 * (⟪X, Y⟫ - ⟪p * X, p * Y⟫)
    simp only [inner_sub_left, inner_sub_right, real_inner_smul_left, real_inner_smul_right, real_inner_self_eq_norm_sq, h.norm_pR,
      real_inner_comm (p * R) (p * X)]
    --> ⊢ (p * R).trace ^ 2 * ⟪X, Y⟫ - 1 = … + (1 ^ 2 - (p * R).trace * ⟪p * R, p * X⟫ - ((p * R).trace * ⟪p * R, p * Y⟫ - (p * R).trace * ((p * R).trace * ⟪p * X, p * Y⟫))) + …
    ring
  grw [this, abs_add_le, abs_add_three, h.cross, k.cross, abs_mul, abs_sq, abs_real_inner_le_norm, abs_real_inner_le_norm, norm_mul_le, norm_mul_le]
  --> ⊢ ‖tilt p R‖ ^ 2 * ‖X - p * X‖ + ‖tilt p R‖ ^ 2 * ‖Y - p * Y‖ + ‖tilt p R‖ * ‖X - p * X‖ * (‖tilt p R‖ * ‖Y - p * Y‖) + (p * R).trace ^ 2 * (‖X - p * X‖ * ‖Y - p * Y‖) ≤ …
  linear_combination ‖X - p * X‖ * ‖Y - p * Y‖ * h.tilt_sq
keep_only … (263 numbers)  in
lemma gram (l : ‖X - p * X‖ ≤ d) (m : ‖Y - p * Y‖ ≤ d ^ 2) (d1 : d < 1) :
    ∃ c : ℝ, ‖X - c • Y‖ ^ 2 ≤ (1 + ‖tilt p R‖ ^ 2) * (d / (1 - d)) ^ 2 := by
  have d0 := (norm_nonneg _).trans l
  --> d0 : 0 ≤ d
  have d2 := sub_pos.2 (pow_lt_one₀ d0 d1 two_ne_zero)
  --> d2 : 0 < 1 - d ^ 2
  replace d1 := sub_pos.2 d1
  --> d1 : 0 < 1 - d
  have f {X d} (h : Fix p R X) (l : ‖X - p * X‖ ≤ d) : |trace (p * R) * trace (p * (X * R)) - 1| ≤ d := by
    have := h.cross
    --> this : |(p * R).trace * ⟪p * R, p * X⟫ - 1| ≤ ‖tilt p R‖ ^ 2 * ‖X - p * X‖
    grw [h.tilt_sq, sub_le_self 1 (sq_nonneg _), one_mul, l, inner_tr, transpose_mul, h.pt, h.Rt, mul_assoc, h.pp, trace_mul_comm R, mul_assoc] at this
    --> this : |(p * R).trace * (p * (X * R)).trace - 1| ≤ d
    exact this
  obtain ⟨c, c0, c1, e⟩ : ∃ c ≥ 0, c ≤ 1 / (1 - d) ∧ trace (p * (X * R)) = c * trace (p * (Y * R)) := by
    have a := abs_le.1 (f h l)
    --> a : -d ≤ (p * R).trace * (p * (X * R)).trace - 1 ∧ (p * R).trace * (p * (X * R)).trace - 1 ≤ d
    have b := abs_le.1 (f k m)
    --> b : -d ^ 2 ≤ (p * R).trace * (p * (Y * R)).trace - 1 ∧ (p * R).trace * (p * (Y * R)).trace - 1 ≤ d ^ 2
    have q : 0 < trace (p * R) * trace (p * (Y * R)) := by linarith
    refine ⟨trace (p * R) * trace (p * (X * R)) / _, div_nonneg (by linarith) q.le, (div_le_div_iff₀ q d1).2 ?_, ?_⟩
    --> ⊢ (p * R).trace * (p * (X * R)).trace * (1 - d) ≤ 1 * ((p * R).trace * (p * (Y * R)).trace)
    · linear_combination (1 - d) * a.2 + b.1
    --> ⊢ (p * (X * R)).trace = (p * R).trace * (p * (X * R)).trace / ((p * R).trace * (p * (Y * R)).trace) * (p * (Y * R)).trace
    · rw [mul_div_mul_left _ _ (left_ne_zero_of_mul q.ne'), div_mul_cancel₀ _ (right_ne_zero_of_mul q.ne')]
  have a : ‖X - c • Y - p * (X - c • Y)‖ ≤ d / (1 - d) := by
    grw [mul_sub, sub_sub_sub_comm, mul_smul_comm, ← smul_sub, norm_sub_le, norm_smul_of_nonneg c0, l, m, c1]
    --> ⊢ d + 1 / (1 - d) * d ^ 2 ≤ d / (1 - d)
    exact le_of_eq (by field)
  have b : (p * (X - c • Y))ᵀ = R * ((X - c • Y - p * (X - c • Y)) * (tilt p R)ᵀ) := by
    have : (X - c • Y - p * (X - c • Y)) * p = 0 := by simp [sub_mul, mul_assoc, mul_sub, h.Xp, k.Xp, h.sq]
    rw [tilt, transpose_sub, mul_sub _ _ᵀ, transpose_smul, h.pt, mul_smul_comm, this, smul_zero, sub_zero, transpose_mul p R, h.pt, h.Rt, sub_mul, ← mul_assoc (p * _), mul_assoc p, h.sand]
    --> ⊢ (p * (X - c • Y))ᵀ = R * ((X - c • Y) * (R * p) - (p * ((X - c • Y) * R)).trace • p)
    simp [mul_sub, sub_mul, e, h.pt, h.Xt, k.Xt, mul_assoc]
  use c
  --> ⊢ ‖X - c • Y‖ ^ 2 ≤ (1 + ‖tilt p R‖ ^ 2) * (d / (1 - d)) ^ 2
  grw [pyth h.H h.sq (X - c • Y), ← frobenius_norm_transpose (p * _), b, h.normR, norm_mul_le, frobenius_norm_transpose, a]
  --> ⊢ (d / (1 - d) * ‖tilt p R‖) ^ 2 + (d / (1 - d)) ^ 2 ≤ (1 + ‖tilt p R‖ ^ 2) * (d / (1 - d)) ^ 2
  linarith only
end Fix
keep_only … (246 numbers)  in
theorem flatten {v} {Λ L : ℝ} (t : Rᵀ = R) (e : R * R = 1) (s : Yᵀ = Y) (v1 : v ⬝ᵥ v = 1) (hv : (Y * R) *ᵥ v = Λ • v) (L0 : 0 < L) (L1 : L ≤ 1)
    (hL : L ≤ Λ) (l : Mir.bulk Y ≤ L ^ 2 + 2 * L ^ 4 * d ^ 2) (d0 : 0 ≤ d) (d1 : d < 1) :
    ∃ a : ℝ, Mir.hs2 ((Y - a • vecMulVec v v) * R) ≤ max 1 (2 * (d / (1 - d)) ^ 2) * d ^ 2 := by
  have l0 := L0.trans_le hL
  --> l0 : 0 < Λ
  have f : Fix (vecMulVec v v) R (Λ⁻¹ • (Y * R)) := ⟨⟨by simp, by simpa, fun X => by simp [vecMulVec_mul _ _ X, vecMulVec_mul_vecMulVec, dotProduct_comm v]⟩,
    e, t, by simp [t, s, mul_assoc, e], by rw [mul_vecMulVec, smul_mulVec, hv, inv_smul_smul₀ l0.ne']⟩
  rw [show Y = Λ • Λ⁻¹ • (Y * R) * R by rw [smul_inv_smul₀ l0.ne', mul_assoc, e, mul_one], bulk_eq t e] at l
  --> l : Λ ^ 2 * ‖Λ⁻¹ • (Y * R)‖ ^ 2 + Λ ^ 4 * ‖wedge (Λ⁻¹ • (Y * R))‖ ^ 2 ≤ L ^ 2 + 2 * L ^ 4 * d ^ 2
  have y := smul_inv_smul₀ l0.ne' (Y * R)
  --> y : Λ • Λ⁻¹ • (Y * R) = Y * R
  generalize Λ⁻¹ • (Y * R) = X at f l y
  --> X : Matrix ι ι ℝ;  f : Fix (vecMulVec v v) R X
  --> l : Λ ^ 2 * ‖X‖ ^ 2 + Λ ^ 4 * ‖wedge X‖ ^ 2 ≤ L ^ 2 + 2 * L ^ 4 * d ^ 2;  y : Λ • X = Y * R
  have : 0 ≤ ‖X‖ ^ 2 - 1 := (sq_nonneg _).trans f.tilt_le
  replace hL := pow_le_pow_left₀ L0.le hL 2
  --> hL : L ^ 2 ≤ Λ ^ 2
  replace l : Λ ^ 2 * (‖X‖ ^ 2 + ‖wedge X‖ ^ 2 - 1) ≤ 2 * L ^ 2 * d ^ 2 := le_of_mul_le_mul_left
    (by linear_combination l + (1 + Λ ^ 2 * ‖wedge X‖ ^ 2) * hL + Λ ^ 2 * (‖X‖ ^ 2 - 1) * (1 + L) * L1) (pow_pos L0 2)
  obtain ⟨a, k⟩ := f.flat_le (le_of_mul_le_mul_left (by linear_combination l + 2 * d ^ 2 * hL) (pow_pos l0 2)) d0 d1
  --> a : ℝ
  --> k : 2 * ‖X - a • (vecMulVec v v * R)‖ ^ 2 ≤ max 1 (2 * (d / (1 - d)) ^ 2) * (‖X‖ ^ 2 + ‖wedge X‖ ^ 2 - 1)
  use Λ * a
  --> ⊢ Mir.hs2 ((Y - (Λ * a) • vecMulVec v v) * R) ≤ max 1 (2 * (d / (1 - d)) ^ 2) * d ^ 2
  grw [L1] at l
  --> l : Λ ^ 2 * (‖X‖ ^ 2 + ‖wedge X‖ ^ 2 - 1) ≤ 2 * 1 ^ 2 * d ^ 2
  rw [Mir.hs2, ← norm_hs2, sub_mul, ← y, smul_mul_assoc, mul_smul, ← smul_sub, norm_smul_of_nonneg l0.le]
  --> ⊢ (Λ * ‖X - a • (vecMulVec v v * R)‖) ^ 2 ≤ max 1 (2 * (d / (1 - d)) ^ 2) * d ^ 2
  linear_combination (Λ ^ 2 * k + max 1 (2 * (d / (1 - d)) ^ 2) * l) / 2
/-- Any other eigenvalue is at most the error. -/
lemma Fix.other (h : Fix p R X) (l : ‖X - p * X‖ < d) (e : X * Y = d • Y) : Y = p * Y := by
  have := norm_mul_le (X - p * X) (Y - p * Y)
  --> this : ‖(X - p * X) * (Y - p * Y)‖ ≤ ‖X - p * X‖ * ‖Y - p * Y‖
  rw [← h.mul h.eig, e, mul_smul_comm, ← smul_sub, norm_smul_of_nonneg ((norm_nonneg _).trans l.le)] at this
  --> this : d * ‖Y - p * Y‖ ≤ ‖X - p * X‖ * ‖Y - p * Y‖
  exact by_contra fun n => this.not_gt (mul_lt_mul_of_pos_right l (norm_sub_pos_iff.2 n))
end
end Boot
end

section -- Z.G.Link
keep_only … (557 numbers) 
/-! The abstract argument, applied to the rings of `Mir.M`. -/
namespace Glue
open Numerics Mir Matrix
open Real (exp)
open scoped RealInnerProductSpace Matrix.Norms.L2Operator
set_option maxHeartbeats 400000
attribute [local irreducible] Gg Gt Gslope Ge Gd GX
variable {w : Trio → Trio → ℝ} {κ l s t ρ m4 m N X Y : ℝ} {W a b : ℕ} [NeZero W] {τ : Z3}
theorem sum_swap (ω : CT.Two W) : ∑ i, (CT.swap ω).1 i = ∑ i, ω.1 i := by
  simp [CT.swap, Finset.sum_add_distrib, show ∑ i, ω.2 (i + 1) = _ from Equiv.sum_comp (.addRight 1) ω.2]
omit [NeZero W] in
theorem swap_neg (ω : CT.Two W) : CT.swap (-ω) = -CT.swap ω := by ext <;> simp [CT.swap]; /-> x✝ : ZMod W  ⊢ -ω.1 x✝ + -ω.2 (x✝ + 1) + ω.2 x✝ = ω.2 x✝ - (ω.1 x✝ + ω.2 (x✝ + 1)) -/ ring
theorem J_tr : (J W)ᵀ = J W := by
  ext ω ω'
  --> ω ω' : CT.Two W  ⊢ (Mir.J W)ᵀ ω ω' = Mir.J W ω ω'
  exact if_congr (by constructor <;> rintro rfl <;> simp) rfl rfl
theorem J_sq : J W * J W = 1 := ext_iff_mulVec.2 fun ψ => by simp [← mulVec_mulVec, J_mulVec, Function.comp_def]
keep_only … (57 numbers)  in
theorem M_tr : (M w κ W τ)ᵀ * J W = J W * M w κ W τ := by
  have (d u v : CT.Row W) (h : CT.Fits d u v) : CT.Fits d v u := ⟨h.2.1, h.1, fun i => ⟨mt And.symm (h.2.2 i).1, (h.2.2 i).2.symm⟩⟩
  rw [M, transpose_mul, J_tr, mul_assoc]
  --> ⊢ Mir.J W * ((of fun ω ω' => if ω'.1 = ω.1 ∧ ∑ i, ω.1 i = τ ∧ CT.Fits ω.1 ω'.2 ω.2 then weight w W ω * weight w W ω' / κ ^ W else 0)ᵀ * Mir.J W) = Mir.J W * ((of fun ω ω' => if ω'.1 = ω.1 ∧ ∑ i, ω.1 i = τ ∧ CT.Fits ω.1 ω'.2 ω.2 then weight w W ω * weight w W ω' / κ ^ W else 0) * Mir.J W)
  congr 2
  --> ⊢ (of fun ω ω' => if ω'.1 = ω.1 ∧ ∑ i, ω.1 i = τ ∧ CT.Fits ω.1 ω'.2 ω.2 then weight w W ω * weight w W ω' / κ ^ W else 0)ᵀ = of fun ω ω' => if ω'.1 = ω.1 ∧ ∑ i, ω.1 i = τ ∧ CT.Fits ω.1 ω'.2 ω.2 then weight w W ω * weight w W ω' / κ ^ W else 0
  ext ω ω'
  --> ω ω' : CT.Two W  ⊢ … ω ω' = of (fun ω ω' => …) ω ω'
  classical exact if_congr (by constructor <;> exact fun ⟨e, h, k⟩ => ⟨e.symm, e ▸ h, this _ _ _ (e ▸ k)⟩) (by rw [mul_comm]) rfl
omit [NeZero W] in
theorem fits_neg (d u v : CT.Row W) : CT.Fits (-d) (-u) (-v) ↔ CT.Fits d u v := by
  simp only [CT.Fits, CT.Valid, ← Prod.neg_mk, swap_neg, Prod.fst_neg, Pi.neg_apply, ← neg_add, neg_eq_zero, neg_inj]
theorem M_neg (hw : ∀ p q, w (-p) (-q) = w p q) (ψ : CT.Two W → ℝ) :
    M w κ W (-τ) *ᵥ ψ ∘ Neg.neg = (M w κ W τ *ᵥ ψ) ∘ Neg.neg := by
  have (ω : CT.Two W) : weight w W (-ω) = weight w W ω := Finset.prod_congr rfl fun i _ => by rw [← hw]; /-> ω : CT.Two W;  i : ZMod W;  x✝ : i ∈ Finset.univ  ⊢ √(w (-(0, (-ω).1 i, (-ω).1 i + (-ω).1 (i + 1))) (-((-ω).2 i, (-ω).1 i + (-ω).2 (i + 1), (-ω).1 i + (-ω).1 (i + 1) + (-ω).2 (i + 1 + 1)))) = √(w (0, ω.1 i, ω.1 i + ω.1 (i + 1)) (ω.2 i, ω.1 i + ω.2 (i + 1), ω.1 i + ω.1 (i + 1) + ω.2 (i + 1 + 1))) -/ simp [-neg_add_rev, neg_add]
  ext ω
  --> ω : CT.Two W  ⊢ (M w κ W (-τ) *ᵥ ψ ∘ Neg.neg) ω = ((M w κ W τ *ᵥ ψ) ∘ Neg.neg) ω
  rw [Function.comp_apply, M_mulVec, M_mulVec]
  --> ⊢ (if ∑ i, ω.1 i = -τ then ∑ u, if CT.Fits ω.1 u ω.2 then weight w W ω * weight w W (ω.1, u) / κ ^ W * (ψ ∘ Neg.neg) (CT.swap (ω.1, u)) else 0 else 0) = if ∑ i, (-ω).1 i = τ then ∑ u, if CT.Fits (-ω).1 u (-ω).2 then weight w W (-ω) * weight w W ((-ω).1, u) / κ ^ W * ψ (CT.swap ((-ω).1, u)) else 0 else 0
  refine if_congr (by simp [neg_eq_iff_eq_neg]) (Fintype.sum_equiv (.neg _) _ _ fun u => ?_) rfl
  --> u : CT.Row W
  --> ⊢ (if CT.Fits ω.1 u ω.2 then … else 0) = if CT.Fits (-ω).1 ((Equiv.neg (CT.Row W)) u) (-ω).2 then weight w W (-ω) * weight w W ((-ω).1, (Equiv.neg (CT.Row W)) u) / κ ^ W * ψ (CT.swap ((-ω).1, (Equiv.neg (CT.Row W)) u)) else 0
  classical refine if_congr (fits_neg ..).symm ?_ rfl
  --> ⊢ weight w W ω * weight w W (ω.1, u) / κ ^ W * (ψ ∘ Neg.neg) (CT.swap (ω.1, u)) = weight w W (-ω) * weight w W ((-ω).1, (Equiv.neg (CT.Row W)) u) / κ ^ W * ψ (CT.swap ((-ω).1, (Equiv.neg (CT.Row W)) u))
  simp only [Equiv.neg_apply, Prod.fst_neg, ← Prod.neg_mk, this, swap_neg, Function.comp_apply]
theorem Evens_mulVec (ψ ω) : (Evens W *ᵥ ψ) ω = 1 / 2 * (ψ ω + ψ (roll W (halfway W) ω)) := by
  rw [Evens, smul_mulVec, add_mulVec, one_mulVec]; /-> ⊢ ((1 / 2) • (ψ + (of fun ω ω' => ind (roll W (halfway W) ω = ω')) *ᵥ ψ)) ω = … -/ simp [mulVec, dotProduct]
def Eig (A : Matrix (CT.Two W) (CT.Two W) ℝ) (l : ℝ) : Prop := ∃ u ≠ 0, A *ᵥ u = l • u
def Trial (A : Matrix (CT.Two W) (CT.Two W) ℝ) (s t ρ : ℝ) : Prop :=
  ∃ ψ r, r = A *ᵥ ψ - ψ ∧ s = ψ ∘ CT.swap ⬝ᵥ ψ ∧ t = ψ ∘ CT.swap ⬝ᵥ r ∧ ρ = r ⬝ᵥ r
theorem Trial.neg (hw : ∀ p q, w (-p) (-q) = w p q) (h : Trial (M w κ W τ * Evens W) s t ρ) : Trial (M w κ W (-τ) * Evens W) s t ρ := by
  obtain ⟨ψ, r, hr, h⟩ := h
  --> ψ r : CT.Two W → ℝ;  hr : r = (M w κ W τ * Evens W) *ᵥ ψ - ψ
  --> h : s = ψ ∘ CT.swap ⬝ᵥ ψ ∧ t = ψ ∘ CT.swap ⬝ᵥ r ∧ ρ = r ⬝ᵥ r
  have e (f g : CT.Two W → ℝ) : f ∘ Neg.neg ⬝ᵥ g ∘ Neg.neg = f ⬝ᵥ g := comp_equiv_dotProduct_comp_equiv f g (.neg _)
  refine ⟨ψ ∘ Neg.neg, r ∘ Neg.neg, ?_, ?_⟩
  --> ⊢ r ∘ Neg.neg = (M w κ W (-τ) * Evens W) *ᵥ ψ ∘ Neg.neg - ψ ∘ Neg.neg
  · rw [← mulVec_mulVec, show Evens W *ᵥ ψ ∘ Neg.neg = (Evens W *ᵥ ψ) ∘ Neg.neg from funext fun ω => (Evens_mulVec ..).trans (Evens_mulVec ψ (-ω)).symm,
      M_neg hw, hr, mulVec_mulVec]; /-> ⊢ ((M w κ W τ * Evens W) *ᵥ ψ - ψ) ∘ Neg.neg = ((M w κ W τ * Evens W) *ᵥ ψ) ∘ Neg.neg - ψ ∘ Neg.neg -/ rfl
  --> ⊢ s = (ψ ∘ Neg.neg) ∘ CT.swap ⬝ᵥ ψ ∘ Neg.neg ∧ t = (ψ ∘ Neg.neg) ∘ CT.swap ⬝ᵥ r ∘ Neg.neg ∧ ρ = r ∘ Neg.neg ⬝ᵥ r ∘ Neg.neg
  rwa [show (ψ ∘ Neg.neg) ∘ CT.swap = (ψ ∘ CT.swap) ∘ Neg.neg by ext; simp [swap_neg], e, e, e]
noncomputable def op : Matrix (CT.Two W) (CT.Two W) ℝ ≃⋆ₐ[ℝ] EuclideanSpace ℝ (CT.Two W) →L[ℝ] EuclideanSpace ℝ (CT.Two W) :=
  toEuclideanCLM
theorem op_eq (A : Matrix (CT.Two W) (CT.Two W) ℝ) (x) : (op A x).ofLp = A *ᵥ x.ofLp := rfl
theorem inner_eq {ι : Type} [Fintype ι] (x y : EuclideanSpace ℝ ι) : ⟪x, y⟫ = x.ofLp ⬝ᵥ y.ofLp := dotProduct_comm y.ofLp x.ofLp
keep_only … (156 numbers)  in
theorem eig_op (A : Matrix (CT.Two W) (CT.Two W) ℝ) : Eig A = fun l => ∃ u ≠ 0, op A u = l • u :=
  funext fun _ => propext ⟨fun ⟨u, u0, h⟩ => ⟨.toLp 2 u, by simpa using u0, congrArg (WithLp.toLp 2) h⟩,
    fun ⟨u, u0, h⟩ => ⟨u, by simpa using u0, congrArg WithLp.ofLp h⟩⟩
keep_only … (127 numbers)  in
theorem Trial.lp {A : Matrix (CT.Two W) (CT.Two W) ℝ} : Trial A s t ρ →
    ∃ ψ r, r = op A ψ - ψ ∧ s = ⟪op (J W) ψ, ψ⟫ ∧ t = ⟪op (J W) ψ, r⟫ ∧ ρ = ‖r‖ ^ 2
  | ⟨ψ, r, hr, h⟩ => ⟨.toLp 2 ψ, .toLp 2 r, congrArg (WithLp.toLp 2) hr,
    by simpa only [← real_inner_self_eq_norm_sq, inner_eq, op_eq, J_mulVec]⟩
theorem hs2_trace {ι : Type} [Fintype ι] (A : Matrix ι ι ℝ) : hs2 A = trace (A * Aᵀ) := by simp [hs2, trace, mul_apply, sq]
keep_only … (150 numbers)  in
theorem frob {ι : Type} [Fintype ι] [DecidableEq ι] {C R : Matrix ι ι ℝ} {F : EuclideanSpace ℝ ι → EuclideanSpace ℝ ι → ℝ} (h : hs2 C ≤ X)
    (hR : ∀ x y, R *ᵥ x ⬝ᵥ R *ᵥ y = x ⬝ᵥ y) (e : ∀ x y, F x y = R *ᵥ x.ofLp ⬝ᵥ C *ᵥ R *ᵥ y.ofLp) : Frob F X := fun n x y => by
  --> ⊢ 2 * ∑ i, F (x i) (y i) ≤ X + ∑ i, ∑ j, ⟪x i, x j⟫ * ⟪y i, y j⟫
  have : 0 ≤ hs2 (C - ∑ i, vecMulVec (R *ᵥ (x i).ofLp) (R *ᵥ (y i).ofLp)) := by unfold hs2; /-> ⊢ 0 ≤ ∑ i, ∑ j, (C - ∑ i, vecMulVec (R *ᵥ (x i).ofLp) (R *ᵥ (y i).ofLp)) i j ^ 2 -/ positivity
  rw [hs2_trace, transpose_sub, sub_mul, mul_sub, mul_sub, trace_sub, trace_sub, trace_sub, ← hs2_trace,
    ← trace_transpose (_ * Cᵀ), transpose_mul, transpose_transpose, Finset.sum_mul] at this
  --> this : 0 ≤ hs2 C - (C * (∑ i, …)ᵀ).trace - ((C * (∑ i, vecMulVec (R *ᵥ (x i).ofLp) (R *ᵥ (y i).ofLp))ᵀ).trace - (∑ i, vecMulVec (R *ᵥ (x i).ofLp) (R *ᵥ (y i).ofLp) * (∑ i, vecMulVec (R *ᵥ (x i).ofLp) (R *ᵥ (y i).ofLp))ᵀ).trace)
  simp only [transpose_sum, transpose_vecMulVec, Finset.mul_sum, trace_sum, mul_vecMulVec, trace_vecMulVec, vecMulVec_mulVec,
    dotProduct_comm (C *ᵥ _), ← e, smul_dotProduct, hR, op_smul_eq_mul, inner_eq] at this ⊢
  --> this : 0 ≤ hs2 C - ∑ x_1, F (x x_1) (y x_1) - (∑ x_1, F (x x_1) (y x_1) - ∑ x_1, ∑ x_2, (x x_1).ofLp ⬝ᵥ (x x_2).ofLp * (y x_1).ofLp ⬝ᵥ (y x_2).ofLp)
  --> ⊢ ∑ i, 2 * F (x i) (y i) ≤ X + ∑ x_1, ∑ x_2, (x x_1).ofLp ⬝ᵥ (x x_2).ofLp * (y x_1).ofLp ⬝ᵥ (y x_2).ofLp
  rw [← Finset.mul_sum]
  --> ⊢ 2 * ∑ i, F (x i) (y i) ≤ X + ∑ x_1, ∑ x_2, (x x_1).ofLp ⬝ᵥ (x x_2).ofLp * (y x_1).ofLp ⬝ᵥ (y x_2).ofLp
  linarith only [this, h]
keep_only … (367 numbers)  in
theorem setup (h : Factor w κ W τ m4 N Y) (hm : √√m4 ≤ m) (hX : N ≤ X) :
    ∃ (ι : Type) (_ : Fintype ι) (R I O : _), Setup (H := EuclideanSpace ℝ ι) (op (J W)) (op (M w κ W τ * Evens W)) R I O X m ∧
      ∀ {v Λ L θ d}, ‖v‖ = 1 → I (O v) = Λ • v → Gapped X Λ L θ → Y ≤ L ^ 2 + 2 * L ^ 4 * d ^ 2 → 0 ≤ d → d < 1 →
      Deflates R (I ∘ₗ O) v (max 1 (2 * (d / (1 - d)) ^ 2) * d ^ 2) := by
  obtain ⟨c, ι, fin, _, R, I, Rt, RR, e, hI, hs, hY⟩ := h
  --> c : Commute (Evens W) (M w κ W τ);  ι : Type;  fin : Fintype ι;  w✝ : DecidableEq ι;  R : Matrix ι ι ℝ
  --> I : Matrix ι (CT.Two W) ℝ;  Rt : Rᵀ = R;  RR : R * R = 1
  --> e : Iᵀ * R * I = Mir.J W * (M w κ W τ * Evens W) ^ 8;  hI : hs2 (I * Iᵀ) ≤ m4
  --> hs : hs2 (I * Mir.J W * Iᵀ) ≤ N;  hY : bulk (I * Mir.J W * Iᵀ) ≤ Y
  have M_tr : (M w κ W τ * Evens W)ᵀ * J W = J W * (M w κ W τ * Evens W) := by
    rw [transpose_mul, Evens_proj.1, mul_assoc, M_tr, Evens_proj.2.2.left_comm, c]
  generalize M w κ W τ * Evens W = A at e M_tr
  --> A : Matrix (CT.Two W) (CT.Two W) ℝ;  e : Iᵀ * R * I = Mir.J W * A ^ 8
  --> M_tr : Aᵀ * Mir.J W = Mir.J W * A  ⊢ ∃ ι x R I O, Setup (op (Mir.J W)) (op A) R I O X m ∧ …
  have dot {α β : Type} [Fintype α] [Fintype β] (A : Matrix α β ℝ) (x y) : A *ᵥ x ⬝ᵥ y = x ⬝ᵥ Aᵀ *ᵥ y := by
    rw [dotProduct_mulVec, vecMul_transpose]
  have lin {α β : Type} [Fintype β] [DecidableEq β] (A : Matrix α β ℝ) (x) : (toEuclideanLin A x).ofLp = A *ᵥ x.ofLp := rfl
  obtain ⟨m0, -, hm⟩ := Real.sqrt_le_iff.1 hm |>.imp_right Real.sqrt_le_iff.1
  --> m0 : 0 ≤ m;  hm : m4 ≤ (m ^ 2) ^ 2
  rw [← pow_mul] at hm
  --> hm : m4 ≤ m ^ (2 * 2)
  have iso (x y) : R *ᵥ x ⬝ᵥ R *ᵥ y = x ⬝ᵥ y := by rw [dot, mulVec_mulVec, Rt, RR, one_mulVec]
  refine ⟨ι, fin, toEuclideanLin R, toEuclideanLin I, toEuclideanLin (J W * Iᵀ * R), ⟨?_, fun x => WithLp.ofLp_injective 2 ?_,
    fun x y => (real_inner_comm ..).trans ?_, ?_, fun x => WithLp.ofLp_injective 2 ?_, fun x y => (real_inner_comm ..).trans ?_, ?_, ?_,
    fun x => ?pow, m0, .of_basis (EuclideanSpace.basisFun ι ℝ) (le_of_eq_of_le ?hs (hs.trans hX)), frob (hs.trans hX) iso ?_,
    frob (hI.trans hm) iso ?_⟩, fun {v Λ L θ d} v1 hv g l d0 d1 => ?flat⟩
  case flat =>
    --> v : EuclideanSpace ℝ ι;  Λ L θ d : ℝ;  v1 : ‖v‖ = 1
    --> hv : (toEuclideanLin I) ((toEuclideanLin (Mir.J W * Iᵀ * R)) v) = Λ • v;  g : Gapped X Λ L θ
    --> l : Y ≤ L ^ 2 + 2 * L ^ 4 * d ^ 2;  d0 : 0 ≤ d;  d1 : d < 1
    --> ⊢ Deflates (toEuclideanLin R) (toEuclideanLin I ∘ₗ toEuclideanLin (Mir.J W * Iᵀ * R)) v …
    obtain ⟨α, k⟩ := Boot.flatten (v := v) Rt RR (by simp [J_tr, Matrix.mul_assoc]) (by simp [← inner_eq, v1])
      (by simpa [lin, Matrix.mul_assoc] using congrArg WithLp.ofLp hv) g.1 g.2.1 g.2.2.1 (hY.trans l) d0 d1
    --> α : ℝ
    --> k : hs2 ((I * Mir.J W * Iᵀ - α • vecMulVec v.ofLp v.ofLp) * R) ≤ max 1 (2 * (d / (1 - d)) ^ 2) * d ^ 2
    generalize hB : (I * J W * Iᵀ - _) * R = B at k
    --> B : Matrix ι ι ℝ;  hB : (I * Mir.J W * Iᵀ - α • vecMulVec v.ofLp v.ofLp) * R = B
    --> k : hs2 B ≤ max 1 (2 * (d / (1 - d)) ^ 2) * d ^ 2
    refine ⟨α, toEuclideanLin B, fun x => WithLp.ofLp_injective 2 ?_, fun x y p => ?_⟩
    --> x : EuclideanSpace ℝ ι
    --> ⊢ ((toEuclideanLin B) x).ofLp = (… x - (α * ⟪(toEuclideanLin R) v, x⟫) • v).ofLp
    · simp only [← hB, WithLp.ofLp_sub, WithLp.ofLp_smul, LinearMap.comp_apply, lin, inner_eq, dot, Rt, ← mulVec_mulVec, sub_mulVec, smul_mulVec,
        vecMulVec_mulVec, op_smul_eq_smul, mul_smul]
    --> x y : EuclideanSpace ℝ ι;  p : Pair x y
    --> ⊢ ‖(toEuclideanLin B) x‖ ^ 2 + ‖(toEuclideanLin B) y‖ ^ 2 ≤ max 1 (2 * (d / (1 - d)) ^ 2) * d ^ 2
    have := frob (R := 1) (F := (⟪·, toEuclideanLin B ·⟫)) k (by simp) (by simp [inner_eq]) _ ![toEuclideanLin B x, toEuclideanLin B y] ![x, y]
    --> this : 2 * ∑ i, (fun x1 x2 => ⟪x1, (toEuclideanLin B) x2⟫) (![(toEuclideanLin B) x, (toEuclideanLin B) y] i) (![x, y] i) ≤ max 1 (2 * (d / (1 - d)) ^ 2) * d ^ 2 + ∑ i, ∑ j, ⟪![(toEuclideanLin B) x, (toEuclideanLin B) y] i, ![(toEuclideanLin B) x, (toEuclideanLin B) y] j⟫ * ⟪![x, y] i, ![x, y] j⟫
    simp only [Fin.sum_univ_two, Matrix.cons_val, p.2.2, real_inner_self_eq_norm_sq] at this
    --> this : 2 * (‖(toEuclideanLin B) x‖ ^ 2 + ‖(toEuclideanLin B) y‖ ^ 2) ≤ … + (‖(toEuclideanLin B) x‖ ^ 2 * ‖x‖ ^ 2 + ⟪(toEuclideanLin B) x, (toEuclideanLin B) y⟫ * 0 + (⟪(toEuclideanLin B) y, (toEuclideanLin B) x⟫ * 0 + ‖(toEuclideanLin B) y‖ ^ 2 * ‖y‖ ^ 2))
    grw [p.1, p.2.1] at this
    --> this : … ≤ … + (‖(toEuclideanLin B) x‖ ^ 2 * 1 ^ 2 + … + (… + ‖(toEuclideanLin B) y‖ ^ 2 * 1 ^ 2))
    linear_combination this
  case hs =>
    --> ⊢ ∑ i, ‖(toEuclideanLin I ∘ₗ toEuclideanLin (Mir.J W * Iᵀ * R)) ((EuclideanSpace.basisFun ι ℝ) i)‖ ^ 2 = hs2 (I * Mir.J W * Iᵀ)
    trans hs2 (I * J W * Iᵀ * R)
    --> ⊢ … = hs2 (I * Mir.J W * Iᵀ * R)
    · rw [hs2, Finset.sum_comm]
      --> ⊢ … = ∑ y, ∑ x, (I * Mir.J W * Iᵀ * R) x y ^ 2
      simp only [EuclideanSpace.norm_sq_eq, LinearMap.comp_apply, lin, mulVec_mulVec, ← Matrix.mul_assoc]
      --> ⊢ ∑ x, ∑ x_1, ‖((I * Mir.J W * Iᵀ * R) *ᵥ ((EuclideanSpace.basisFun ι ℝ) x).ofLp) x_1‖ ^ 2 = …
      simp
    --> ⊢ hs2 (I * Mir.J W * Iᵀ * R) = hs2 (I * Mir.J W * Iᵀ)
    · rw [hs2_trace, hs2_trace, transpose_mul, Rt, mul_assoc, ← mul_assoc R, RR, one_mul]
  case pow => rw [← map_pow, Matrix.mul_assoc, ← (WithLp.ofLp_injective 2).eq_iff, lin, lin, mulVec_mulVec, Matrix.mul_assoc, e,
    ← mul_assoc, J_sq, one_mul, op_eq]
  --> ⊢ ∀ (x : EuclideanSpace ℝ (CT.Two W)), ‖(op (Mir.J W)) x‖ ≤ ‖x‖
  all_goals simp only [norm_eq_sqrt_real_inner, inner_eq, op_eq, lin, dot, mulVec_mulVec, transpose_mul, J_tr, M_tr, Rt, RR, transpose_transpose,
    Matrix.mul_assoc, J_sq, ← Matrix.mul_assoc (J W) (J W), Matrix.one_mul, one_mulVec, le_rfl, implies_true]
def Schatten (S : Matrix (CT.Two W) (CT.Two W) ℝ) (P : ℕ) (ν : ℝ) : Prop := (P = 2 ∨ P = 4 ∨ P = 8) ∧
  ∀ x y, (∀ z, (x ⬝ᵥ z) ^ 2 + (y ⬝ᵥ z) ^ 2 ≤ z ⬝ᵥ z) → (x ⬝ᵥ S *ᵥ x) ^ P + (y ⬝ᵥ S *ᵥ y) ^ P ≤ ν ^ P
/-- What part T gives. -/
def Norms (A : Matrix (CT.Two W) (CT.Two W) ℝ) (n s : ℝ) (P : ℕ → ℕ → ℝ) : Prop :=
  ‖A‖ ≤ n ∧ ‖A ^ 2‖ + ‖A ^ 3‖ + ‖A ^ 4‖ + ‖A ^ 5‖ + ‖A ^ 6‖ + ‖A ^ 7‖ + ‖A ^ 9‖ ≤ s ∧
  ∃ o : ℕ → ℝ, (∀ j ∈ Finset.range 7, 0 ≤ o j) ∧ ∑ j ∈ .range 7, o j ≤ 1 ∧ ∀ j < 7, Schatten (J W * A ^ Tk j) (Tp j 0) (P j 0 + P j 1 * o j)
keep_only … (237 numbers)  in
theorem Norms.scale {μ c : ℝ} {p} (h : Norms (M w κ W τ) t s p) (κ0 : 0 < κ) (μ0 : 0 < μ) (hc : c = max ((κ / μ) ^ W) 1 ^ 9) :
    Norms (M w μ W τ) (c * t) (c * s) (c * p · ·) := by
  have e : M w μ W τ = (κ / μ) ^ W • M w κ W τ := by
    rw [M, M, ← Matrix.smul_mul, div_pow]
    --> ⊢ (of fun ω ω' => if ω'.1 = ω.1 ∧ ∑ i, ω.1 i = τ ∧ CT.Fits ω.1 ω'.2 ω.2 then weight w W ω * weight w W ω' / μ ^ W else 0) * Mir.J W = ((κ ^ W / μ ^ W) • of fun ω ω' => if ω'.1 = ω.1 ∧ ∑ i, ω.1 i = τ ∧ CT.Fits ω.1 ω'.2 ω.2 then weight w W ω * weight w W ω' / κ ^ W else 0) * Mir.J W
    congr 1
    --> ⊢ … = (κ ^ W / μ ^ W) • …
    ext
    --> i✝ j✝ : CT.Two W  ⊢ of (fun ω ω' => …) i✝ j✝ = ((κ ^ W / μ ^ W) • …) i✝ j✝
    simp only [Matrix.smul_apply, of_apply, smul_eq_mul]
    --> ⊢ (if j✝.1 = i✝.1 ∧ ∑ i, i✝.1 i = τ ∧ CT.Fits i✝.1 j✝.2 i✝.2 then weight w W i✝ * weight w W j✝ / μ ^ W else 0) = κ ^ W / μ ^ W * if j✝.1 = i✝.1 ∧ ∑ i, i✝.1 i = τ ∧ CT.Fits i✝.1 j✝.2 i✝.2 then weight w W i✝ * weight w W j✝ / κ ^ W else 0
    split_ifs <;> field
  have le (k) (hk : k ≤ 9) : ((κ / μ) ^ W) ^ k ≤ c := by grw [hc, ← pow_le_pow_right₀ (le_max_right ..) hk, ← le_max_left]
  have (k) (hk : k ≤ 9) : ‖M w μ W τ ^ k‖ ≤ c * ‖M w κ W τ ^ k‖ := by grw [← le k hk, e, smul_pow, norm_smul_of_nonneg (by positivity)]
  have c0 : 0 ≤ c := by rw [hc]; /-> ⊢ 0 ≤ max ((κ / μ) ^ W) 1 ^ 9 -/ positivity
  obtain ⟨h1, h2, o, o0, sum, k⟩ := h
  --> h1 : ‖M w κ W τ‖ ≤ t
  --> h2 : ‖M w κ W τ ^ 2‖ + ‖M w κ W τ ^ 3‖ + ‖M w κ W τ ^ 4‖ + ‖M w κ W τ ^ 5‖ + ‖M w κ W τ ^ 6‖ + ‖M w κ W τ ^ 7‖ + ‖M w κ W τ ^ 9‖ ≤ s
  --> o : ℕ → ℝ;  o0 : ∀ j ∈ Finset.range 7, 0 ≤ o j;  sum : ∑ j ∈ Finset.range 7, o j ≤ 1
  --> k : ∀ j < 7, Schatten (Mir.J W * M w κ W τ ^ Tk j) (Tp j 0) (p j 0 + p j 1 * o j)
  refine ⟨?_, ?_, o, o0, sum, fun j hj => ⟨(k j hj).1, fun x y h => ?_⟩⟩
  --> ⊢ ‖M w μ W τ‖ ≤ c * t
  · grw [← h1]; /-> ⊢ ‖M w μ W τ‖ ≤ c * ‖M w κ W τ‖ -/ simpa only [pow_one] using this 1 (by omega)
  --> ⊢ ‖M w μ W τ ^ 2‖ + ‖M w μ W τ ^ 3‖ + ‖M w μ W τ ^ 4‖ + ‖M w μ W τ ^ 5‖ + ‖M w μ W τ ^ 6‖ + ‖M w μ W τ ^ 7‖ + ‖M w μ W τ ^ 9‖ ≤ c * s
  · grw [← h2]
    --> ⊢ … ≤ c * (‖M w κ W τ ^ 2‖ + ‖M w κ W τ ^ 3‖ + ‖M w κ W τ ^ 4‖ + ‖M w κ W τ ^ 5‖ + ‖M w κ W τ ^ 6‖ + ‖M w κ W τ ^ 7‖ + ‖M w κ W τ ^ 9‖)
    simp only [mul_add]
    --> ⊢ … ≤ c * ‖M w κ W τ ^ 2‖ + c * ‖M w κ W τ ^ 3‖ + c * ‖M w κ W τ ^ 4‖ + c * ‖M w κ W τ ^ 5‖ + c * ‖M w κ W τ ^ 6‖ + c * ‖M w κ W τ ^ 7‖ + c * ‖M w κ W τ ^ 9‖
    gcongr <;> exact this _ (by omega)
  --> j : ℕ;  hj : j < 7;  x y : CT.Two W → ℝ
  --> h : ∀ (z : CT.Two W → ℝ), (x ⬝ᵥ z) ^ 2 + (y ⬝ᵥ z) ^ 2 ≤ z ⬝ᵥ z
  --> ⊢ (x ⬝ᵥ (Mir.J W * M w μ W τ ^ Tk j) *ᵥ x) ^ Tp j 0 + (y ⬝ᵥ (Mir.J W * M w μ W τ ^ Tk j) *ᵥ y) ^ Tp j 0 ≤ ((fun x1 x2 => c * p x1 x2) j 0 + (fun x1 x2 => c * p x1 x2) j 1 * o j) ^ Tp j 0
  obtain ⟨hP, k⟩ := k j hj
  --> hP : Tp j 0 = 2 ∨ Tp j 0 = 4 ∨ Tp j 0 = 8
  --> k : ∀ (x y : CT.Two W → ℝ), (∀ (z : CT.Two W → ℝ), (x ⬝ᵥ z) ^ 2 + (y ⬝ᵥ z) ^ 2 ≤ z ⬝ᵥ z) → (x ⬝ᵥ (Mir.J W * M w κ W τ ^ Tk j) *ᵥ x) ^ Tp j 0 + (y ⬝ᵥ (Mir.J W * M w κ W τ ^ Tk j) *ᵥ y) ^ Tp j 0 ≤ (p j 0 + p j 1 * o j) ^ Tp j 0
  have := Even.pow_nonneg (n := Tp j 0) ⟨Tp j 0 / 2, by omega⟩ (p j 0 + p j 1 * o j)
  --> this : 0 ≤ (p j 0 + p j 1 * o j) ^ Tp j 0
  simp only [e, smul_pow, Matrix.mul_smul, smul_mulVec, dotProduct_smul, smul_eq_mul, mul_assoc c, mul_pow, ← mul_add]
  --> ⊢ (((κ / μ) ^ W) ^ Tk j) ^ Tp j 0 * ((x ⬝ᵥ (Mir.J W * M w κ W τ ^ Tk j) *ᵥ x) ^ Tp j 0 + (y ⬝ᵥ (Mir.J W * M w κ W τ ^ Tk j) *ᵥ y) ^ Tp j 0) ≤ c ^ Tp j 0 * (p j 0 + p j 1 * o j) ^ Tp j 0
  grw [k x y h, le (Tk j) (by unfold Tk; /-> ⊢ (if j = 0 then 9 else 8 - j) ≤ 9 -/ split <;> omega)]
keep_only … (177 numbers)  in
theorem Norms.even {A p} (h : Norms A t s p) (c : Commute (Evens W) A) : Norms (A * Evens W) t s p := by
  obtain ⟨e1, e2, e3⟩ := @Evens_proj W _
  --> e1 : (Evens W)ᵀ = Evens W;  e2 : Evens W * Evens W = Evens W;  e3 : Commute (Evens W) (Mir.J W)
  have n : ‖Evens W‖ ≤ 1 := by have := Mir.norm_sq (Evens W); rw [e1, e2] at this; /-> this : ‖Evens W‖ = ‖Evens W‖ ^ 2 -/ linear_combination sq_nonneg (‖Evens W‖ - 1) - this
  replace n (A) : ‖A * Evens W‖ ≤ ‖(A : Matrix (CT.Two W) (CT.Two W) ℝ)‖ := by grw [l2_opNorm_mul, n, mul_one]
  have d (x y) : Evens W *ᵥ x ⬝ᵥ y = x ⬝ᵥ Evens W *ᵥ y := by rw [dotProduct_mulVec, ← vecMul_transpose, e1]
  obtain ⟨h1, h2, o, o0, sum, k⟩ := h
  --> h1 : ‖A‖ ≤ t;  h2 : ‖A ^ 2‖ + ‖A ^ 3‖ + ‖A ^ 4‖ + ‖A ^ 5‖ + ‖A ^ 6‖ + ‖A ^ 7‖ + ‖A ^ 9‖ ≤ s
  --> o : ℕ → ℝ;  o0 : ∀ j ∈ Finset.range 7, 0 ≤ o j;  sum : ∑ j ∈ Finset.range 7, o j ≤ 1
  --> k : ∀ j < 7, Schatten (Mir.J W * A ^ Tk j) (Tp j 0) (p j 0 + p j 1 * o j)
  refine ⟨(n _).trans h1, h2.trans' ?_, o, o0, sum, fun j hj => ⟨(k j hj).1, fun x y h => ((k j hj).2 (Evens W *ᵥ x) (Evens W *ᵥ y) fun z => ?_).trans_eq' ?_⟩⟩
  --> ⊢ ‖(A * Evens W) ^ 2‖ + ‖(A * Evens W) ^ 3‖ + ‖(A * Evens W) ^ 4‖ + ‖(A * Evens W) ^ 5‖ + ‖(A * Evens W) ^ 6‖ + ‖(A * Evens W) ^ 7‖ + ‖(A * Evens W) ^ 9‖ ≤ ‖A ^ 2‖ + ‖A ^ 3‖ + ‖A ^ 4‖ + ‖A ^ 5‖ + ‖A ^ 6‖ + ‖A ^ 7‖ + ‖A ^ 9‖
  · simp (disch := decide) only [Evens_pow c]
    --> ⊢ ‖A ^ 2 * Evens W‖ + ‖A ^ 3 * Evens W‖ + ‖A ^ 4 * Evens W‖ + ‖A ^ 5 * Evens W‖ + ‖A ^ 6 * Evens W‖ + ‖A ^ 7 * Evens W‖ + ‖A ^ 9 * Evens W‖ ≤ …
    iterate 7 grw [n]
  --> j : ℕ;  hj : j < 7;  x y : CT.Two W → ℝ
  --> h : ∀ (z : CT.Two W → ℝ), (x ⬝ᵥ z) ^ 2 + (y ⬝ᵥ z) ^ 2 ≤ z ⬝ᵥ z;  z : CT.Two W → ℝ
  --> ⊢ (Evens W *ᵥ x ⬝ᵥ z) ^ 2 + (Evens W *ᵥ y ⬝ᵥ z) ^ 2 ≤ z ⬝ᵥ z
  · have := dotProduct_self_star_nonneg (z - Evens W *ᵥ z)
    --> this : 0 ≤ (z - Evens W *ᵥ z) ⬝ᵥ star (z - Evens W *ᵥ z)
    grw [d, d, h]
    --> ⊢ Evens W *ᵥ z ⬝ᵥ Evens W *ᵥ z ≤ z ⬝ᵥ z
    simpa [d, e2] using this
  --> j : ℕ;  hj : j < 7;  x y : CT.Two W → ℝ
  --> h : ∀ (z : CT.Two W → ℝ), (x ⬝ᵥ z) ^ 2 + (y ⬝ᵥ z) ^ 2 ≤ z ⬝ᵥ z
  --> ⊢ (Evens W *ᵥ x ⬝ᵥ (Mir.J W * A ^ Tk j) *ᵥ Evens W *ᵥ x) ^ Tp j 0 + (Evens W *ᵥ y ⬝ᵥ (Mir.J W * A ^ Tk j) *ᵥ Evens W *ᵥ y) ^ Tp j 0 = (x ⬝ᵥ (Mir.J W * (A * Evens W) ^ Tk j) *ᵥ x) ^ Tp j 0 + (y ⬝ᵥ (Mir.J W * (A * Evens W) ^ Tk j) *ᵥ y) ^ Tp j 0
  rw [Evens_pow c (by unfold Tk; /-> ⊢ (if j = 0 then 9 else 8 - j) ≠ 0 -/ split <;> omega)]
  --> ⊢ … = (x ⬝ᵥ (Mir.J W * (A ^ Tk j * Evens W)) *ᵥ x) ^ Tp j 0 + (y ⬝ᵥ (Mir.J W * (A ^ Tk j * Evens W)) *ᵥ y) ^ Tp j 0
  simp only [d, mulVec_mulVec, mul_assoc, e3.left_comm, (c.pow_right _).left_comm, e2]
/-- As a `structure`, this would take the kernel 15 s. -/
def Input (w : Trio → Trio → ℝ) (κ : ℝ) (W : ℕ) [NeZero W] (a : ℕ) (τ : Z3) (m4 N Y : ℝ) : Prop :=
  Gok a = 1 ∧ Factor w κ W τ m4 N Y ∧ √√m4 ≤ Gm a ∧ Norms (M w κ W τ * Evens W) (G1 a) (Gs a) (Gpeak a)
theorem norm_op (A : Matrix (CT.Two W) (CT.Two W) ℝ) : ‖op A‖ = ‖A‖ := l2_opNorm_toEuclideanCLM A
namespace Input
variable (h : Input w κ W a τ m4 N Y)
include h
theorem one : ‖op (M w κ W τ * Evens W)‖ ≤ G1 a := (norm_op _).trans_le h.2.2.2.1
keep_only … (181 numbers)  in
theorem nine : let ν (k : ℕ) := ‖op (M w κ W τ * Evens W) ^ k‖; ν 2 + ν 3 + ν 4 + ν 5 + ν 6 + ν 7 + ν 9 ≤ Gs a := by
  simp only [← map_pow, norm_op]
  --> ⊢ ‖(M w κ W τ * Evens W) ^ 2‖ + ‖(M w κ W τ * Evens W) ^ 3‖ + ‖(M w κ W τ * Evens W) ^ 4‖ + ‖(M w κ W τ * Evens W) ^ 5‖ + ‖(M w κ W τ * Evens W) ^ 6‖ + ‖(M w κ W τ * Evens W) ^ 7‖ + ‖(M w κ W τ * Evens W) ^ 9‖ ≤ Gs a
  exact h.2.2.2.2.1
keep_only … (310 numbers)  in
theorem twist (hN : N ≤ GX a) (hY : min Y 2 ≤ Gaim (Gn a) 2) : Twist a (Eig (M w κ W τ * Evens W)) (Trial (M w κ W τ * Evens W)) := …  -- left out, as it's much like another proof
keep_only … (282 numbers)  in
theorem crude (k : Trial (M w κ W τ * Evens W) s t ρ) (hs : Gshare a ≤ s) (hρ : ρ ≤ Gr a 0) : (1 - 1 / Gg a) ^ 2 ≤ N := by
  obtain ⟨_, _, _, I, O, S, flat⟩ := setup h.2.1 h.2.2.1 le_rfl
  --> w✝² : Type;  w✝¹ : Fintype w✝²;  w✝ : EuclideanSpace ℝ w✝² →ₗ[ℝ] EuclideanSpace ℝ w✝²
  --> I : EuclideanSpace ℝ (CT.Two W) →ₗ[ℝ] EuclideanSpace ℝ w✝²
  --> O : EuclideanSpace ℝ w✝² →ₗ[ℝ] EuclideanSpace ℝ (CT.Two W)
  --> S : Setup (op (Mir.J W)) (op (M w κ W τ * Evens W)) w✝ I O N (Gm a)
  --> flat : ∀ {v : EuclideanSpace ℝ w✝²} {Λ L θ d : ℝ}, ‖v‖ = 1 → I (O v) = Λ • v → Gapped N Λ L θ → Y ≤ L ^ 2 + 2 * L ^ 4 * d ^ 2 → 0 ≤ d → d < 1 → Deflates w✝ (I ∘ₗ O) v (max 1 (2 * (d / (1 - d)) ^ 2) * d ^ 2)
  obtain ⟨ψ, r, hr, rfl, rfl, rfl⟩ := k.lp
  --> ψ r : EuclideanSpace ℝ (CT.Two W);  hr : r = (op (M w κ W τ * Evens W)) ψ - ψ
  --> hs : Gshare a ≤ ⟪(op (Mir.J W)) ψ, ψ⟫;  hρ : ‖r‖ ^ 2 ≤ Gr a 0
  --> k : Trial (M w κ W τ * Evens W) ⟪(op (Mir.J W)) ψ, ψ⟫ ⟪(op (Mir.J W)) ψ, r⟫ (‖r‖ ^ 2)
  obtain ⟨g1, U0, U1, -⟩ := (flag h.1).1
  --> g1 : 1 ≤ Gg a;  U0 : 0 < GU a (Gg a);  U1 : GU a (Gg a) * Gr a 0 < Gshare a
  obtain ⟨v, v1, hv⟩ := S.approx hr g1 (by grw [(S.sums (by positivity) h.nine).2, h.one, ← GU, hρ, ← hs]; exact U1)
  --> v : EuclideanSpace ℝ w✝²;  v1 : ‖v‖ = 1;  hv : ‖v - I (O v)‖ ≤ 1 / Gg a
  exact (pow_le_pow_left₀ (b := ‖I (O v)‖) (sub_nonneg.2 (div_le_self zero_le_one g1))
    (by linarith only [v1, hv, norm_sub_norm_le v (I (O v))]) 2).trans (S.hs.le v1)
keep_only … (176 numbers)  in
theorem fine {x y : ℝ} (k : Eig (M w κ W τ * Evens W) (exp x)) (hx : |x| ≤ y) : exp (-y) ^ 16 ≤ N := by
  obtain ⟨_, _, _, _, _, S, flat⟩ := setup h.2.1 h.2.2.1 le_rfl
  --> w✝⁴ : Type;  w✝³ : Fintype w✝⁴;  w✝² : EuclideanSpace ℝ w✝⁴ →ₗ[ℝ] EuclideanSpace ℝ w✝⁴
  --> w✝¹ : EuclideanSpace ℝ (CT.Two W) →ₗ[ℝ] EuclideanSpace ℝ w✝⁴
  --> w✝ : EuclideanSpace ℝ w✝⁴ →ₗ[ℝ] EuclideanSpace ℝ (CT.Two W)
  --> S : Setup (op (Mir.J W)) (op (M w κ W τ * Evens W)) w✝² w✝¹ w✝ N (Gm a)
  --> flat : ∀ {v : EuclideanSpace ℝ w✝⁴} {Λ L θ d : ℝ}, ‖v‖ = 1 → w✝¹ (w✝ v) = Λ • v → Gapped N Λ L θ → Y ≤ L ^ 2 + 2 * L ^ 4 * d ^ 2 → 0 ≤ d → d < 1 → Deflates w✝² (w✝¹ ∘ₗ w✝) v (max 1 (2 * (d / (1 - d)) ^ 2) * d ^ 2)
  obtain ⟨u, u0, hu⟩ := (congrFun (eig_op (M w κ W τ * Evens W)) _).mp k
  --> u : EuclideanSpace ℝ (CT.Two W);  u0 : u ≠ 0;  hu : (op (M w κ W τ * Evens W)) u = exp x • u
  grw [(abs_le.1 hx).1, S.eigen_le u0 hu (Real.exp_ne_zero _)]
end Input
/-- What part C gives. -/
def Trials (w : Trio → Trio → ℝ) (κ : ℝ) (W : ℕ) [NeZero W] (r : ℕ → ℝ) : Prop := ∃ s t ρ : Z3 → ℝ,
  (∀ τ, Trial (M w κ W τ * Evens W) (s τ) (t τ) (ρ τ)) ∧ ∑ τ, ρ τ ≤ r 0 ∧ |∑ τ, t τ| ≤ r 1 ∧ |∑ τ, s τ - 1| ≤ r 2 ∧ |3 * s 0 - 1| ≤ r 3
def only (τ : Z3) (ψ : CT.Two W → ℝ) (ω : CT.Two W) : ℝ := if ∑ i, ω.1 i = τ then ψ ω else 0
keep_only … (119 numbers)  in
theorem trials_of {ψ r : CT.Two W → ℝ} {c : ℕ → ℝ} (hr : ∀ τ, M w κ W τ *ᵥ ψ = only τ (r + ψ)) (hψ : ∀ k ω, ψ (roll W k ω) = ψ ω) (h : r ⬝ᵥ r ≤ c 0 ∧
    |ψ ∘ CT.swap ⬝ᵥ r| ≤ c 1 ∧ |ψ ∘ CT.swap ⬝ᵥ ψ - 1| ≤ c 2 ∧ |3 * ψ ∘ CT.swap ⬝ᵥ only 0 ψ - 1| ≤ c 3) : Trials w κ W c := by
  have e1 (f : CT.Two W → ℝ) : ∑ τ, only τ f = f := by ext; /-> x✝ : CT.Two W  ⊢ (∑ τ, only τ f) x✝ = f x✝ -/ simp [only]
  have e2 (τ) (f g : CT.Two W → ℝ) : only τ f ⬝ᵥ only τ g = f ⬝ᵥ only τ g := Finset.sum_congr rfl fun _ _ => by
    --> τ : Z3;  f g : CT.Two W → ℝ;  x✝¹ : CT.Two W;  x✝ : x✝¹ ∈ Finset.univ
    --> ⊢ only τ f x✝¹ * only τ g x✝¹ = f x✝¹ * only τ g x✝¹
    unfold only; /-> ⊢ ((if ∑ i, x✝¹.1 i = τ then f x✝¹ else 0) * if ∑ i, x✝¹.1 i = τ then g x✝¹ else 0) = f x✝¹ * if ∑ i, x✝¹.1 i = τ then g x✝¹ else 0 -/ split_ifs <;> simp only [mul_zero]
  have e3 (τ) : only τ ψ ∘ CT.swap = only τ (ψ ∘ CT.swap) := by ext; /-> x✝ : CT.Two W  ⊢ (only τ ψ ∘ CT.swap) x✝ = only τ (ψ ∘ CT.swap) x✝ -/ simp [only, sum_swap]
  refine ⟨(ψ ∘ CT.swap ⬝ᵥ only · ψ), (ψ ∘ CT.swap ⬝ᵥ only · r), (r ⬝ᵥ only · r),
    fun τ => ⟨only τ ψ, only τ r, ?_, by simp only [e3, e2, and_self]⟩, by simpa only [← dotProduct_sum, e1]⟩
  --> τ : Z3  ⊢ only τ r = (M w κ W τ * Evens W) *ᵥ only τ ψ - only τ ψ
  have e4 (k ω) : ∑ i, (roll W k ω).1 i = ∑ i, ω.1 i := Equiv.sum_comp (.addRight k) ω.1
  rw [← mulVec_mulVec, show Evens W *ᵥ only τ ψ = only τ ψ by ext; simp only [Evens_mulVec, only, hψ, e4]; /-> x✝ : CT.Two W  ⊢ 1 / 2 * ((if ∑ i, x✝.1 i = τ then ψ x✝ else 0) + if ∑ i, x✝.1 i = τ then ψ x✝ else 0) = if ∑ i, x✝.1 i = τ then ψ x✝ else 0 -/ ring,
    show M w κ W τ *ᵥ only τ ψ = M w κ W τ *ᵥ ψ by ext ω; by_cases e : ∑ i, ω.1 i = τ <;> simp [M_mulVec, only, sum_swap, e], hr]
  --> ⊢ only τ r = only τ (r + ψ) - only τ ψ
  ext
  --> x✝ : CT.Two W  ⊢ only τ r x✝ = (only τ (r + ψ) - only τ ψ) x✝
  simp [only, ite_sub_ite]
def Anchor (P : Z3 → ℝ → Prop) (e0 e δ : ℝ) : Prop :=
  ∃ x y, P 0 (exp x) ∧ P 1 (exp y) ∧ |x| ≤ e0 ∧ |y| ≤ e0 ∧ |(x + 2 * y) / 3| ≤ e + δ * |x - y|
keep_only … (221 numbers)  in
/-- `a` and `b` are two passes over the same ring. -/
theorem anchor (hw : ∀ p q, w (-p) (-q) = w p q) {N Y : Z3 → ℝ} (cert : Cert b) (hY : ∀ τ ≠ 2, min (Y τ) 2 ≤ Gaim (Gn b) 2) (e : Gn a = Gn b)
    (ha : Trials w κ W (Gr a) ∧ ∀ τ, Input w κ W a τ m4 (N τ) (Y τ)) (hb : Trials w κ W (Gr b) ∧ ∀ τ, Input w κ W b τ m4 (N τ) (Y τ))
    (ca : 3 * (1 - 1 / Gg a) ^ 2 ≤ N 0 + 2 * N 1 → ∀ τ, N τ ≤ GX a)
    (cb : 3 * exp (-Gy a 2) ^ 16 ≤ N 0 + 2 * N 1 → ∀ τ, N τ ≤ GX b) : Anchor (fun τ => Eig (M w κ W τ * Evens W)) (Gy b 2) (Ge b) (Gd b) := by
  have step {a} (e : Gn a = Gn b) (h : Trials w κ W (Gr a) ∧ ∀ τ, Input w κ W a τ m4 (N τ) (Y τ)) (hN : ∀ τ, N τ ≤ GX a) : ∃ x y, Eig (M w κ W 0 * Evens W) (exp x) ∧
      Eig (M w κ W 1 * Evens W) (exp y) ∧ |x| ≤ Gy a 2 ∧ |y| ≤ Gy a 2 ∧ (Cert a → |(x + 2 * y) / 3| ≤ Ge a + Gd a * |x - y|) :=
    let ⟨⟨s, t, ρ, k, r0, r1, r2, r3⟩, h⟩ := h
    have this (τ k) := (h τ).twist (hN τ) (e ▸ hY τ k)
    combine (h 0).1 (P := fun τ => Eig (M w κ W τ * Evens W)) (T := fun τ => Trial (M w κ W τ * Evens W)) (this 0 (by decide)) (this 1 (by decide)) k ((show (-2 : Z3) = 1 from rfl) ▸ (k 2).neg hw) r0 r1 r2 r3
  obtain ⟨x, y, P0, P1, hx, hy, -⟩ := step e ha <| ca <| by
    --> ⊢ 3 * (1 - 1 / Gg a) ^ 2 ≤ N 0 + 2 * N 1
    obtain ⟨⟨s, t, ρ, k, r0, -, r2, r3⟩, h⟩ := ha
    --> h : ∀ (τ : Z3), Input w κ W a τ m4 (N τ) (Y τ);  s t ρ : Z3 → ℝ
    --> k : ∀ (τ : Z3), Trial (M w κ W τ * Evens W) (s τ) (t τ) (ρ τ);  r0 : ∑ τ, ρ τ ≤ Gr a 0
    --> r2 : |∑ τ, s τ - 1| ≤ Gr a 2;  r3 : |3 * s 0 - 1| ≤ Gr a 3
    have p (τ) : 0 ≤ ρ τ := let ⟨_, _, e⟩ := (k τ).lp; e.2.2.2 ▸ sq_nonneg _
    have le (τ) := (Finset.single_le_sum (fun τ _ => p τ) (Finset.mem_univ τ)).trans r0
    --> le : ∀ (τ : Z3), ρ τ ≤ Gr a 0
    rw [show ∑ τ, s τ = s 0 + s 1 + s 2 from Fin.sum_univ_three s] at r2
    --> r2 : |s 0 + s 1 + s 2 - 1| ≤ Gr a 2
    obtain ⟨s0, s1⟩ : Gshare a ≤ s 0 ∧ Gshare a + Gshare a ≤ s 1 + s 2 := by
      unfold Gshare; /-> ⊢ (1 - Gr a 3) / 3 - Gr a 2 / 2 ≤ s 0 ∧ (1 - Gr a 3) / 3 - Gr a 2 / 2 + ((1 - Gr a 3) / 3 - Gr a 2 / 2) ≤ s 1 + s 2 -/ constructor <;> linarith only [abs_le.1 r2, abs_le.1 r3]
    have k2 := (k 2).neg hw
    --> k2 : Trial (M w κ W (-2) * Evens W) (s 2) (t 2) (ρ 2)
    rw [show (-2 : Z3) = 1 from rfl] at k2
    --> k2 : Trial (M w κ W 1 * Evens W) (s 2) (t 2) (ρ 2)
    linarith only [(h 0).crude (k 0) s0 (le 0),
      (le_or_le_of_add_le_add s1).elim ((h 1).crude (k 1) · (le 1)) ((h 1).crude k2 · (le 2))]
  --> x y : ℝ;  P0 : Eig (M w κ W 0 * Evens W) (exp x);  P1 : Eig (M w κ W 1 * Evens W) (exp y)
  --> hx : |x| ≤ Gy a 2;  hy : |y| ≤ Gy a 2
  obtain ⟨x, y, P0, P1, hx, hy, k⟩ := step rfl hb (cb (by linarith only [(ha.2 0).fine P0 hx, (ha.2 1).fine P1 hy]))
  --> P0✝ : Eig (M w κ W 0 * Evens W) (exp x✝);  P1✝ : Eig (M w κ W 1 * Evens W) (exp y✝)
  --> hx✝ : |x✝| ≤ Gy a 2;  hy✝ : |y✝| ≤ Gy a 2;  hx : |x| ≤ Gy b 2;  hy : |y| ≤ Gy b 2
  --> k : Cert b → |(x + 2 * y) / 3| ≤ Ge b + Gd b * |x - y|
  exact ⟨x, y, P0, P1, hx, hy, k cert⟩
keep_only … (150 numbers)  in
theorem Anchor.pow {A : Z3 → Matrix (CT.Two W) (CT.Two W) ℝ} {P : Z3 → ℝ → Prop} {e0 e δ : ℝ} (h : Anchor (fun τ => Eig (A τ)) e0 e δ)
    (k : ∀ τ, ∀ lam ≠ 0, ∀ u ≠ 0, A τ ^ 8 *ᵥ u = lam • u → P τ lam) : Anchor P (8 * e0) (8 * e) δ := by
  have {τ x} : Eig (A τ) (exp x) → P τ (exp (8 * x)) := fun ⟨u, u0, h⟩ => k τ _ (Real.exp_ne_zero _) u u0 <| by
    --> τ : Z3;  x : ℝ;  x✝ : Eig (A τ) (exp x);  u : CT.Two W → ℝ;  u0 : u ≠ 0;  h : A τ *ᵥ u = exp x • u
    --> ⊢ A τ ^ 8 *ᵥ u = exp (8 * x) • u
    simp only [show exp (8 * x) = _ from Real.exp_nat_mul x 8, pow_succ, ← mulVec_mulVec, h, mulVec_smul, pow_zero, one_mulVec,
      mul_smul, one_smul]
  obtain ⟨x, y, P0, P1, h⟩ := h
  --> x y : ℝ;  P0 : Eig (A 0) (exp x);  P1 : Eig (A 1) (exp y)
  --> h : |x| ≤ e0 ∧ |y| ≤ e0 ∧ |(x + 2 * y) / 3| ≤ e + δ * |x - y|
  exact ⟨_, _, this P0, this P1, by
    --> ⊢ |8 * x| ≤ 8 * e0 ∧ |8 * y| ≤ 8 * e0 ∧ |(8 * x + 2 * (8 * y)) / 3| ≤ 8 * e + δ * |8 * x - 8 * y|
    rw [mul_left_comm, ← mul_add, ← mul_sub, mul_div_assoc]
    --> ⊢ |8 * x| ≤ 8 * e0 ∧ |8 * y| ≤ 8 * e0 ∧ |8 * ((x + 2 * y) / 3)| ≤ 8 * e + δ * |8 * (x - y)|
    simp only [abs_mul, Nat.abs_ofNat]
    --> ⊢ 8 * |x| ≤ 8 * e0 ∧ 8 * |y| ≤ 8 * e0 ∧ 8 * |(x + 2 * y) / 3| ≤ 8 * e + δ * (8 * |x - y|)
    and_intros <;> linarith only [h]⟩
end Glue
end

section -- C2.Spec
keep_only … (40 numbers) 
/-! What the matrix machine computes: a straight-line program over real matrices, all padded with zeros to `D × D`. -/
namespace CM
open Matrix Finset
variable {D : ℕ}
end CM
end

section -- Prob.Sample
keep_only … (351 numbers) 
/-! The laws of samplers: coins, weighted choices, paths, and repeating until success. -/
namespace Prob
open Chance Finset
variable {α ι : Type*} {n : ℕ} {f g : ℕ → ℝ}
theorem avg_eq (h : 0 < n) : avg n f = (∑ k ∈ range n, f k) / n := by rw [avg, max_eq_left h]
@[simp] theorem avg_zero : avg 0 f = f 0 := by simp [avg]
theorem mul_avg : n * avg n f = ∑ k ∈ range n, f k := by
  rcases n.eq_zero_or_pos with rfl | h
  --> ⊢ ↑0 * avg 0 f = ∑ k ∈ range 0, f k
  · simp
  --> h : n > 0
  · rw [avg_eq h, mul_div_cancel₀ _ (by positivity)]
@[simp] theorem avg_const (c : ℝ) : avg n (fun _ => c) = c := by
  rw [avg, sum_const, card_range, nsmul_eq_mul, mul_div_cancel_left₀ _ (by positivity)]
theorem avg_mono (h : ∀ k < max n 1, f k ≤ g k) : avg n f ≤ avg n g :=
  div_le_div_of_nonneg_right (sum_le_sum fun k hk => h k (mem_range.1 hk)) (Nat.cast_nonneg _)
theorem avg_nonneg (h : ∀ k < max n 1, 0 ≤ f k) : 0 ≤ avg n f := (avg_const 0).ge.trans (avg_mono h)
keep_only … (79 numbers)  in
theorem avg_coin {k : ℕ} (hn : 0 < n) (h : k ≤ n) (a b : ℝ) :
    avg n (fun r => if r < k then a else b) = (k * a + (n - k) * b) / n := by
  obtain ⟨l, rfl⟩ := Nat.exists_eq_add_of_le h
  --> l : ℕ;  hn : 0 < k + l;  h : k ≤ k + l
  --> ⊢ (avg (k + l) fun r => if r < k then a else b) = (↑k * a + (↑(k + l) - ↑k) * b) / ↑(k + l)
  rw [avg_eq hn, sum_range_add, sum_ite_of_true (by simp)]
  --> ⊢ (∑ x ∈ range k, a + ∑ x ∈ range l, if k + x < k then a else b) / ↑(k + l) = …
  simp
theorem sum_digits [AddCommMonoid α] (m n : ℕ) (F : ℕ → ℕ → α) :
    ∑ r ∈ range (m * n), F (r % m) (r / m) = ∑ a ∈ range m, ∑ b ∈ range n, F a b := by
  induction n with
  --> ⊢ ∑ r ∈ range (m * 0), F (r % m) (r / m) = ∑ a ∈ range m, ∑ b ∈ range 0, F a b
  | zero => simp
  | succ n ih =>
    --> ih : ∑ r ∈ range (m * n), F (r % m) (r / m) = ∑ a ∈ range m, ∑ b ∈ range n, F a b
    --> ⊢ ∑ r ∈ range (m * (n + 1)), F (r % m) (r / m) = ∑ a ∈ range m, ∑ b ∈ range (n + 1), F a b
    rw [mul_add_one, sum_range_add, ih, ← sum_add_distrib]
    --> ⊢ ∑ x ∈ range m, (∑ b ∈ range n, F x b + F ((m * n + x) % m) ((m * n + x) / m)) = …
    refine sum_congr rfl fun a ha => ?_
    --> a : ℕ;  ha : a ∈ range m
    --> ⊢ ∑ b ∈ range n, F a b + F ((m * n + a) % m) ((m * n + a) / m) = ∑ b ∈ range (n + 1), F a b
    rw [mem_range] at ha
    --> ha : a < m
    rw [sum_range_succ, Nat.mul_add_mod, Nat.mul_add_div (by omega), Nat.mod_eq_of_lt ha, Nat.div_eq_of_lt ha, add_zero]
theorem Pr_randint (j : ℕ) (hn : 0 < n) (p : ℕ → Prop) [DecidablePred p] :
    Pr (fun d => p (randint d j n)) = #{k ∈ range n | p k} / n := by
  rw [← mul_one (Pr _), ← @Ex_ite _ (fun _ => inferInstance) _ (by uses), Ex_randint j n (if p · then 1 else 0), avg_eq hn, sum_boole]
keep_only … (182 numbers)  in
/-- An event that holds for `w` consecutive values of a `randint`. -/
theorem le_Pr_randint (j a w : ℕ) (hn : a + w ≤ n) {p : Draw → Prop}
    (h : ∀ d, a ≤ randint d j n → randint d j n < a + w → p d) : w / n ≤ Pr p := by
  rcases n.eq_zero_or_pos with rfl | h0
  --> hn : a + w ≤ 0;  h : ∀ (d : Draw), a ≤ randint d j 0 → randint d j 0 < a + w → p d  ⊢ ↑w / ↑0 ≤ Pr p
  · simpa using Pr_nonneg
  --> h0 : n > 0
  refine le_trans ?_ (Pr_mono (p := (randint · j n ∈ Ico a (a + w))) (by simpa))
  --> ⊢ ↑w / ↑n ≤ Pr fun x => randint x j n ∈ Ico a (a + w)
  rw [Pr_randint j h0 (· ∈ Ico a (a + w)), filter_mem_eq_inter, inter_eq_right.2 (by grind)]
  --> ⊢ ↑w / ↑n ≤ ↑(#(Ico a (a + w))) / ↑n
  simp
/-- From the chances of disjoint events, such as paths, to a mean. -/
theorem sum_Pr_le_Ex (s : Finset ι) (A : ι → Draw → Prop) (c : ι → ℝ) (f : Draw → ℝ) (h0 : ∀ d, 0 ≤ f d)
    (hd : ∀ d, ∀ a ∈ s, ∀ b ∈ s, A a d → A b d → a = b) (hc : ∀ d, ∀ a ∈ s, A a d → c a ≤ f d)
    (hA : autoParam (∀ a, Simple (A a)) _root_.cfc_id._auto_1) (hf : autoParam (Simple f) _root_.cfc_id._auto_1) : ∑ a ∈ s, Pr (A a) * c a ≤ Ex f := by
  classical
  rw [← sum_congr rfl fun a _ => @Ex_ite (A a) inferInstance (c a) (hA a), ← Ex_sum]
  --> ⊢ (Ex fun d => ∑ i ∈ s, if A i d then c i else 0) ≤ Ex f
  refine Ex_mono fun d => ?_
  --> d : Draw  ⊢ (∑ i ∈ s, if A i d then c i else 0) ≤ f d
  by_cases h : ∃ a ∈ s, A a d
  --> h : ∃ a ∈ s, A a d
  · obtain ⟨a, ha, h⟩ := h
    --> a : ι;  ha : a ∈ s;  h : A a d
    rw [sum_eq_single_of_mem a ha fun b hb e => if_neg fun h' => e (hd d b hb a ha h' h), if_pos h]
    --> ⊢ c a ≤ f d
    exact hc d a ha h
  --> h : ¬∃ a ∈ s, A a d
  · exact (sum_eq_zero fun a ha => if_neg fun h' => h ⟨a, ha, h'⟩).trans_le (h0 d)
end Prob
end

section -- Prob.Probe
keep_only … (410 numbers) 
/-! Random probes: an upper bound on a Frobenius norm, and a test that a linear form vanishes. -/
namespace Prob
open Chance Finset Matrix
open Real (exp log cos sin)
open scoped Real
noncomputable def lap₀ (x : ℝ) : ℝ := √x + 1 / 20000 + 2 * exp (-(720000 * x))
namespace Gauss
keep_only … (140 numbers)  in
theorem abs_cos_le {y : ℝ} (h0 : 0 ≤ y) (h : y ≤ π / 2) : |cos y| ≤ exp (-y ^ 2 / 2) := by
  obtain ⟨u, rfl⟩ : ∃ u, y = 2 * u := ⟨y / 2, by ring⟩
  --> ⊢ |cos (2 * u)| ≤ rexp (-(2 * u) ^ 2 / 2)
  have u0 : 0 ≤ u := by linarith
  have u1 : u ≤ 1 := by linarith [Real.pi_le_four]
  have u2 : u ^ 2 ≤ 1 := pow_le_one₀ u0 u1
  have h1 := pow_le_pow_left₀ (by nlinarith only [u0, u2]) (le_sin u0 u1) 2
  --> h1 : (u - u ^ 3 / 4) ^ 2 ≤ sin u ^ 2
  have h2 := pow_le_pow_left₀ (by linarith) (Real.add_one_le_exp (-u ^ 2)) 2
  --> h2 : (-u ^ 2 + 1) ^ 2 ≤ rexp (-u ^ 2) ^ 2
  rw [abs_of_nonneg (Real.cos_nonneg_of_neg_pi_div_two_le_of_le (by linarith) h), Real.cos_two_mul_eq_one_sub,
    show -(2 * u) ^ 2 / 2 = (2 : ℕ) * -u ^ 2 by push_cast; ring, Real.exp_nat_mul]
  --> ⊢ 1 - 2 * sin u ^ 2 ≤ rexp (-u ^ 2) ^ 2
  linarith [pow_nonneg u0 4, pow_nonneg u0 6]
noncomputable def C (b : ℕ) (y : ℝ) : ℝ := ∏ j ∈ range b, cos (2 ^ j * y)
theorem C_succ (b : ℕ) (y : ℝ) : C (b + 1) y = C b y * cos (2 ^ b * y) := prod_range_succ ..
theorem C_le_one (b : ℕ) (y : ℝ) : |C b y| ≤ 1 :=
  (abs_prod ..).trans_le (prod_le_one (fun _ _ => abs_nonneg _) fun _ _ => Real.abs_cos_le_one _)
theorem sin_mul_C (b : ℕ) (y : ℝ) : 2 ^ b * sin y * C b y = sin (2 ^ b * y) := by
  induction b with
  --> ⊢ 2 ^ 0 * sin y * C 0 y = sin (2 ^ 0 * y)
  | zero => simp [C]
  --> ih : 2 ^ b * sin y * C b y = sin (2 ^ b * y)
  --> ⊢ 2 ^ (b + 1) * sin y * C (b + 1) y = sin (2 ^ (b + 1) * y)
  | succ b ih => rw [C_succ, pow_succ', mul_assoc 2 _ y, Real.sin_two_mul, ← ih]; /-> ⊢ 2 * 2 ^ b * sin y * (C b y * cos (2 ^ b * y)) = 2 * (2 ^ b * sin y * C b y) * cos (2 ^ b * y) -/ ring
keep_only … (171 numbers)  in
theorem first_lobe (b : ℕ) {y : ℝ} (h0 : 0 ≤ y) (h : 2 ^ b * y ≤ π) : |C b y| ≤ exp ((y ^ 2 - (2 ^ b * y) ^ 2) / 6) := by
  induction b with
  --> h : 2 ^ 0 * y ≤ π  ⊢ |C 0 y| ≤ rexp ((y ^ 2 - (2 ^ 0 * y) ^ 2) / 6)
  | zero => simp [C]
  | succ b ih =>
    --> ih : 2 ^ b * y ≤ π → |C b y| ≤ rexp ((y ^ 2 - (2 ^ b * y) ^ 2) / 6);  h : 2 ^ (b + 1) * y ≤ π
    --> ⊢ |C (b + 1) y| ≤ rexp ((y ^ 2 - (2 ^ (b + 1) * y) ^ 2) / 6)
    rw [pow_succ] at h
    --> h : 2 ^ b * 2 * y ≤ π
    grw [C_succ, abs_mul, ih (by linarith [Real.pi_pos]), abs_cos_le (by positivity) (by linarith), ← Real.exp_add]
    --> ⊢ rexp ((y ^ 2 - (2 ^ b * y) ^ 2) / 6 + -(2 ^ b * y) ^ 2 / 2) ≤ rexp ((y ^ 2 - (2 ^ (b + 1) * y) ^ 2) / 6)
    exact Real.exp_le_exp.2 (le_of_eq (by ring))
keep_only … (159 numbers)  in
theorem side_lobe {y : ℝ} (h0 : π ≤ 2 ^ 9 * y) (h : y ≤ π / 2) : |C 9 y| ≤ 100 / 412 := by
  have := Real.pi_gt_d2
  --> this : 3.14 < π
  have pos : 0 < 2 ^ 9 * sin y := mul_pos (by positivity) (Real.sin_pos_of_pos_of_lt_pi (by linarith) (by linarith))
  rw [← mul_le_mul_iff_right₀ (abs_pos_of_pos pos), ← abs_mul, sin_mul_C, abs_of_pos pos]
  --> ⊢ |sin (2 ^ 9 * y)| ≤ 2 ^ 9 * sin y * (100 / 412)
  rcases le_total (413 / 51200) y with k | k
  --> k : 413 / 51200 ≤ y
  · grw [Real.abs_sin_le_one, ← Real.sin_le_sin_of_le_of_le_pi_div_two (by linarith) h k, ← le_sin] <;> norm_num
  --> k : y ≤ 413 / 51200
  · grw [← abs_neg, ← Real.sin_sub_pi, Real.abs_sin_le_abs, abs_of_nonneg (sub_nonneg.2 h0)]
    --> ⊢ 2 ^ 9 * y - π ≤ 2 ^ 9 * sin y * (100 / 412)
    linarith [le_sin (u := y) (by linarith) (by linarith), pow_le_pow_left₀ (by linarith) k 3]
/-- The characteristic function of `gauss`. -/
noncomputable def ψ (θ : ℝ) : ℝ := C 9 (128 * θ) ^ 7
keep_only … (162 numbers)  in
theorem ψ_le {θ : ℝ} (h : var * θ ^ 2 ≤ 1200 ^ 2) : |ψ θ| ≤ 1 / 20000 ∨ |ψ θ| ≤ exp (-(var * θ ^ 2) / 2) := by
  wlog h0 : 0 ≤ θ
  --> this : ∀ {θ : ℝ}, var * θ ^ 2 ≤ 1200 ^ 2 → 0 ≤ θ → |ψ θ| ≤ 1 / 20000 ∨ |ψ θ| ≤ rexp (-(var * θ ^ 2) / 2)
  --> h0 : ¬0 ≤ θ
  · simpa only [ψ, C, mul_neg, Real.cos_neg, neg_sq] using @this (-θ) (by rwa [neg_sq]) (by linarith)
  --> h0 : 0 ≤ θ
  rw [var] at h
  --> h : 10021552128 * θ ^ 2 ≤ 1200 ^ 2
  rw [ψ, abs_pow]
  --> ⊢ |C 9 (128 * θ)| ^ 7 ≤ 1 / 20000 ∨ |C 9 (128 * θ)| ^ 7 ≤ rexp (-(var * θ ^ 2) / 2)
  refine (le_total π (2 ^ 9 * (128 * θ))).imp (fun h1 => ?_) fun h1 => ?_
  --> h1 : π ≤ 2 ^ 9 * (128 * θ)  ⊢ |C 9 (128 * θ)| ^ 7 ≤ 1 / 20000
  · have : θ ≤ 0.012 := le_of_sq_le_sq (by linarith) (by norm_num)
    grw [side_lobe h1 (by linarith [Real.pi_gt_d2])]
    --> ⊢ (100 / 412) ^ 7 ≤ 1 / 20000
    norm_num
  --> h1 : 2 ^ 9 * (128 * θ) ≤ π  ⊢ |C 9 (128 * θ)| ^ 7 ≤ rexp (-(var * θ ^ 2) / 2)
  · grw [first_lobe 9 (by positivity) h1, ← Real.exp_nat_mul, var]
    --> ⊢ rexp (↑7 * (((128 * θ) ^ 2 - (2 ^ 9 * (128 * θ)) ^ 2) / 6)) ≤ rexp (-(10021552128 * θ ^ 2) / 2)
    exact Real.exp_le_exp.2 (le_of_eq (by push_cast; /-> ⊢ 7 * (((128 * θ) ^ 2 - (2 ^ 9 * (128 * θ)) ^ 2) / 6) = -(10021552128 * θ ^ 2) / 2 -/ ring))
keep_only … (138 numbers)  in
theorem sum_cos (b : ℕ) (y φ : ℝ) :
    ∑ k ∈ range (2 ^ b), cos (φ + 2 * y * k) = 2 ^ b * C b y * cos (φ + (2 ^ b - 1) * y) := by
  induction b generalizing φ with
  --> ⊢ ∑ k ∈ range (2 ^ 0), cos (φ + 2 * y * ↑k) = 2 ^ 0 * C 0 y * cos (φ + (2 ^ 0 - 1) * y)
  | zero => simp [C]
  | succ b ih =>
    --> ih : ∀ (φ : ℝ), ∑ k ∈ range (2 ^ b), cos (φ + 2 * y * ↑k) = 2 ^ b * C b y * cos (φ + (2 ^ b - 1) * y)
    --> ⊢ ∑ k ∈ range (2 ^ (b + 1)), cos (φ + 2 * y * ↑k) = 2 ^ (b + 1) * C (b + 1) y * cos (φ + (2 ^ (b + 1) - 1) * y)
    rw [Nat.two_pow_succ, sum_range_add, C_succ]
    --> ⊢ ∑ x ∈ range (2 ^ b), cos (φ + 2 * y * ↑x) + ∑ x ∈ range (2 ^ b), cos (φ + 2 * y * ↑(2 ^ b + x)) = 2 ^ (b + 1) * (C b y * cos (2 ^ b * y)) * cos (φ + (2 ^ (b + 1) - 1) * y)
    simp only [Nat.cast_add, mul_add (2 * y), ← add_assoc, ih]
    --> ⊢ 2 ^ b * C b y * cos (φ + (2 ^ b - 1) * y) + 2 ^ b * C b y * cos (φ + 2 * y * ↑(2 ^ b) + (2 ^ b - 1) * y) = …
    rw [← mul_add, add_comm, Real.cos_add_cos]
    --> ⊢ 2 ^ b * C b y * (2 * cos ((φ + 2 * y * ↑(2 ^ b) + (2 ^ b - 1) * y + (φ + (2 ^ b - 1) * y)) / 2) * cos ((φ + 2 * y * ↑(2 ^ b) + (2 ^ b - 1) * y - (φ + (2 ^ b - 1) * y)) / 2)) = …
    push_cast
    --> ⊢ 2 ^ b * C b y * (2 * cos ((φ + 2 * y * 2 ^ b + (2 ^ b - 1) * y + (φ + (2 ^ b - 1) * y)) / 2) * cos ((φ + 2 * y * 2 ^ b + (2 ^ b - 1) * y - (φ + (2 ^ b - 1) * y)) / 2)) = …
    ring_nf
def dsum : ℕ → ℕ → ℕ
  | 0, _ => 0
  | m + 1, r => r % 2 ^ 9 + dsum m (r / 2 ^ 9)
keep_only … (122 numbers)  in
theorem sum_cos_dsum (m : ℕ) (y φ : ℝ) :
    ∑ r ∈ range ((2 ^ 9) ^ m), cos (φ + 2 * y * dsum m r) = (2 ^ 9 * C 9 y) ^ m * cos (φ + 511 * m * y) := by
  induction m generalizing φ with
  --> ⊢ ∑ r ∈ range ((2 ^ 9) ^ 0), cos (φ + 2 * y * ↑(dsum 0 r)) = (2 ^ 9 * C 9 y) ^ 0 * cos (φ + 511 * ↑0 * y)
  | zero => simp [dsum]
  | succ m ih =>
    --> ih : ∀ (φ : ℝ), ∑ r ∈ range ((2 ^ 9) ^ m), cos (φ + 2 * y * ↑(dsum m r)) = (2 ^ 9 * C 9 y) ^ m * cos (φ + 511 * ↑m * y)
    --> ⊢ ∑ r ∈ range ((2 ^ 9) ^ (m + 1)), cos (φ + 2 * y * ↑(dsum (m + 1) r)) = (2 ^ 9 * C 9 y) ^ (m + 1) * cos (φ + 511 * ↑(m + 1) * y)
    simp only [dsum, Nat.cast_add, mul_add (2 * y), ← add_assoc]
    --> ⊢ ∑ x ∈ range ((2 ^ 9) ^ (m + 1)), cos (φ + 2 * y * ↑(x % 2 ^ 9) + 2 * y * ↑(dsum m (x / 2 ^ 9))) = (2 ^ 9 * C 9 y) ^ (m + 1) * cos (φ + 511 * (↑m + ↑1) * y)
    rw [pow_succ' _ m, sum_digits _ _ fun a r => cos (φ + 2 * y * a + 2 * y * dsum m r), sum_congr rfl fun _ _ => ih _]
    --> ⊢ ∑ x ∈ range (2 ^ 9), (2 ^ 9 * C 9 y) ^ m * cos (φ + 2 * y * ↑x + 511 * ↑m * y) = …
    simp only [add_right_comm φ _ (511 * m * y)]
    --> ⊢ ∑ x ∈ range (2 ^ 9), (2 ^ 9 * C 9 y) ^ m * cos (φ + 511 * ↑m * y + 2 * y * ↑x) = …
    rw [← mul_sum, sum_cos, Nat.cast_one]
    --> ⊢ (2 ^ 9 * C 9 y) ^ m * (2 ^ 9 * C 9 y * cos (φ + 511 * ↑m * y + (2 ^ 9 - 1) * y)) = (2 ^ 9 * C 9 y) ^ (m + 1) * cos (φ + 511 * (↑m + 1) * y)
    ring_nf
theorem Ex_cos (q : ℕ) (θ φ : ℝ) : Ex (fun d => cos (θ * gauss d q + φ)) = ψ θ * cos φ := by
  have e (d) : gaussN d q = 66432 + 256 * dsum 7 (randint d q ((2 ^ 9) ^ 7)) := by
    simp only [gaussN, dsum, Nat.div_div_eq_div_mul, Nat.reducePow, Nat.reduceMul, add_assoc, add_zero]
  have := Ex_randint q ((2 ^ 9) ^ 7) fun r => cos (φ - 457856 * θ + 2 * (128 * θ) * dsum 7 r)
  --> this : (Ex fun d => cos (φ - 457856 * θ + 2 * (128 * θ) * ↑(dsum 7 (randint d q ((2 ^ 9) ^ 7))))) = avg ((2 ^ 9) ^ 7) fun r => cos (φ - 457856 * θ + 2 * (128 * θ) * ↑(dsum 7 r))
  rw [avg_eq (by norm_num), sum_cos_dsum] at this
  --> this : … = (2 ^ 9 * C 9 (128 * θ)) ^ 7 * cos (φ - 457856 * θ + 511 * ↑7 * (128 * θ)) / ↑((2 ^ 9) ^ 7)
  refine (Ex_congr fun d => ?_).trans (this.trans ?_) <;> push_cast [gauss, e, ψ] <;> ring_nf
variable {ι : Type*} {e : ι → ℕ}
theorem Ex_cos_sum (he : e.Injective) (a : ι → ℝ) (s : Finset ι) :
    Ex (fun d => cos (∑ q ∈ s, a q * gauss d (e q))) = ∏ q ∈ s, ψ (a q) := by
  induction s using Finset.cons_induction with
  --> ⊢ (Ex fun d => cos (∑ q ∈ ∅, a q * gauss d (e q))) = ∏ q ∈ ∅, ψ (a q)
  | empty => simp
  | cons p s hp ih =>
    --> p : ι;  hp : p ∉ s;  ih : (Ex fun d => cos (∑ q ∈ s, a q * gauss d (e q))) = ∏ q ∈ s, ψ (a q)
    --> ⊢ (Ex fun d => cos (∑ q ∈ cons p s hp, a q * gauss d (e q))) = ∏ q ∈ cons p s hp, ψ (a q)
    simp only [sum_cons, prod_cons]
    --> ⊢ (Ex fun d => cos (a p * gauss d (e p) + ∑ q ∈ s, a q * gauss d (e q))) = ψ (a p) * ∏ q ∈ s, ψ (a q)
    rw [Ex_split (· ≠ e p) (fun _ => True) (fun d d' => cos (a p * gauss d' (e p) + ∑ q ∈ s, a q * gauss d (e q))) (by uses; /-> e✝¹ e✝ : Draw;  a✝ : i✝ ∈ s  ⊢ e i✝ ≠ e p -/ grind)]
    --> ⊢ (Ex fun d => Ex fun d' => cos (a p * gauss d' (e p) + ∑ q ∈ s, a q * gauss d (e q))) = ψ (a p) * ∏ q ∈ s, ψ (a q)
    simp only [Ex_cos, Ex_const_mul, ih]
keep_only … (156 numbers)  in
theorem prod_ψ_le [Fintype ι] (a : ι → ℝ) (h : ∑ q, var * a q ^ 2 ≤ 1200 ^ 2) :
    ∏ q, ψ (a q) ≤ exp (-(∑ q, var * a q ^ 2) / 2) + 1 / 20000 := by
  have := var_pos
  --> this : 0 < var
  grw [le_abs_self (∏ q, _), abs_prod]
  --> ⊢ ∏ x, |ψ (a x)| ≤ rexp ((-∑ q, var * a q ^ 2) / 2) + 1 / 20000
  by_cases hq : ∃ q, |ψ (a q)| ≤ 1 / 20000
  --> hq : ∃ q, |ψ (a q)| ≤ 1 / 20000
  · obtain ⟨q, hq⟩ := hq
    --> q : ι;  hq : |ψ (a q)| ≤ 1 / 20000
    refine le_add_of_nonneg_of_le (Real.exp_nonneg _) ((prod_le_prod_of_subset_of_le_one (subset_univ {q})
      (fun _ _ => abs_nonneg _) fun _ _ _ => ?_).trans (by rwa [prod_singleton]))
    --> x✝¹ : x✝² ∈ univ;  x✝ : x✝² ∉ {q}  ⊢ |ψ (a x✝²)| ≤ 1
    grw [ψ, abs_pow, C_le_one, one_pow]
  --> hq : ¬∃ q, |ψ (a q)| ≤ 1 / 20000
  · rw [← sum_neg_distrib, sum_div, Real.exp_sum]
    --> ⊢ ∏ x, |ψ (a x)| ≤ ∏ x, rexp (-(var * a x ^ 2) / 2) + 1 / 20000
    refine le_add_of_le_of_nonneg (prod_le_prod (fun _ _ => abs_nonneg _) fun q hm => ?_) (by norm_num)
    --> q : ι;  hm : q ∈ univ  ⊢ |ψ (a q)| ≤ rexp (-(var * a q ^ 2) / 2)
    exact (ψ_le ((single_le_sum (f := (var * a · ^ 2)) (fun _ _ => by positivity) hm).trans h)).resolve_left fun h => hq ⟨q, h⟩
theorem Ex_w {Y : Draw → ℝ} (hY : Simple Y) {G : ℝ → ℝ} {m : ℝ} (hG : Mean G m)
    (h : ∀ z, Ex (fun d => cos (Y d * z)) ≤ G z) : Ex (fun d => w (Y d)) ≤ m := by
  obtain ⟨s, hs⟩ := hY.finset
  --> s : Finset ℝ;  hs : ∀ (d : Draw), Y d ∈ s
  have e (F) := (Ex_eq_sum Y F s fun d _ => hs d).trans (sum_congr rfl fun _ _ => mul_comm ..)
  --> e : ∀ (F : ℝ → ℝ), (Ex fun d => F (Y d)) = ∑ x ∈ s, F x * Pr fun x_1 => Y x_1 = x
  rw [e]
  --> ⊢ (∑ x ∈ s, w x * Pr fun x_1 => Y x_1 = x) ≤ m
  exact (sum_le_sum fun y _ => mul_le_mul_of_nonneg_right (w_le_φ y) Pr_nonneg).trans
    ((mean_sum s fun y => (mean_cos y).mul _).le hG fun z => (e fun y => cos (y * z)).ge.trans (h z))
keep_only … (200 numbers)  in
theorem le_lap [Fintype ι] (he : e.Injective) (a : ι → ℝ) {x : ℝ} (h0 : 0 < x) (h1 : x < 1)
    (ha : ∑ q, var * a q ^ 2 = (1 - x) / x) : Ex (fun d => exp (-(∑ q, a q * gauss d (e q)) ^ 2 / 2)) ≤ lap₀ x := by
  obtain ⟨r, hr⟩ : ∃ r : ℝ, r ^ 2 = (1 - x) / x := ⟨_, Real.sq_sqrt (div_nonneg (by linarith) h0.le)⟩
  let T (r z : ℝ) := exp (1200 * x * r * z) * exp (-(1200 ^ 2 * x))
  have m (r) : Mean (T r) _ := (mean_lin _).mul _
  --> m : ∀ (r : ℝ), Mean (T r) (rexp ((1200 * x * r) ^ 2 / 2) * rexp (-(1200 ^ 2 * x)))
  have m0 := mean_exp h0 0 0 (fun z => -((1 - x) / x * z ^ 2) / 2) fun z => by field
  --> m0 : Mean (fun z => rexp (-((1 - x) / x * z ^ 2) / 2)) (√x * rexp 0)
  have T0 (r z) : 0 ≤ T r z := by positivity
  have T1 (r z) (h : 1200 ≤ r * z) : 1 ≤ T r z := (Real.one_le_exp (by nlinarith only [h, h0])).trans_eq (Real.exp_add ..)
  have T2 (r) (hr : r ^ 2 = (1 - x) / x) : exp ((1200 * x * r) ^ 2 / 2) * exp (-(1200 ^ 2 * x)) ≤ exp (-(720000 * x)) := by
    rw [eq_div_iff h0.ne'] at hr
    --> hr : r ^ 2 * x = 1 - x
    rw [← Real.exp_add, Real.exp_le_exp]
    --> ⊢ (1200 * x * r) ^ 2 / 2 + -(1200 ^ 2 * x) ≤ -(720000 * x)
    linear_combination 720000 * x * hr + 720000 * sq_nonneg x
  refine (Ex_w (by uses) ((m0.add (mean_const (1 / 20000))).add ((m r).add (m (-r)))) fun z => ?_).trans ?_
  --> z : ℝ
  --> ⊢ (Ex fun d => cos ((∑ q, a q * gauss d (e q)) * z)) ≤ rexp (-((1 - x) / x * z ^ 2) / 2) + 1 / 20000 + (T r z + T (-r) z)
  · rcases le_total |r * z| 1200 with h | h
    --> h : |r * z| ≤ 1200
    · have s : ∑ q, var * (a q * z) ^ 2 = (1 - x) / x * z ^ 2 := by simp only [← ha, sum_mul, mul_pow, mul_assoc]
      simp only [sum_mul, mul_right_comm (a _) _ z]
      --> ⊢ (Ex fun d => cos (∑ x, a x * z * gauss d (e x))) ≤ …
      grw [Ex_cos_sum he, prod_ψ_le _ (by grw [s, ← hr, ← mul_pow, ← sq_abs, h]), s]
      --> ⊢ … ≤ rexp (-((1 - x) / x * z ^ 2) / 2) + 1 / 20000 + (T r z + T (-r) z)
      linarith [T0 r z, T0 (-r) z]
    --> h : 1200 ≤ |r * z|
    · refine le_add_of_nonneg_of_le (by positivity) ((Ex_le fun _ => Real.cos_le_one _).trans ?_)
      --> ⊢ 1 ≤ T r z + T (-r) z
      rcases le_abs.1 h with h | h
      --> h : 1200 ≤ r * z
      exacts [le_add_of_le_of_nonneg (T1 _ _ h) (T0 ..), le_add_of_nonneg_of_le (T0 ..) (T1 _ _ (by linarith))]
  --> ⊢ √x * rexp 0 + 1 / 20000 + (rexp ((1200 * x * r) ^ 2 / 2) * rexp (-(1200 ^ 2 * x)) + rexp ((1200 * x * -r) ^ 2 / 2) * rexp (-(1200 ^ 2 * x))) ≤ lap₀ x
  · grw [T2 r hr, T2 (-r) (by rwa [neg_sq])]
    --> ⊢ √x * rexp 0 + 1 / 20000 + (rexp (-(720000 * x)) + rexp (-(720000 * x))) ≤ lap₀ x
    simp [lap₀, two_mul]
end Gauss
variable {ι κ : Type*} [Fintype ι] [Fintype κ]
theorem lap_pos (x : ℝ) : 0 < lap x := by unfold lap; /-> ⊢ 0 < √x + 1 / 3000 + 2 * rexp (-(720000 * x)) -/ positivity
keep_only … (223 numbers)  in
/-- If the Frobenius norm is large, betting on a small probe is at best fair. -/
theorem fair_lap (K : Matrix κ ι ℝ) {e : ι → ℕ} (he : e.Injective) {x H l : ℝ} (h0 : 0 < x) (h1 : x < 1) (hH : 0 < H)
    (hK : H ≤ ∑ p, ∑ q, K p q ^ 2) (hl : lap₀ x ≤ exp l) :
    Fair fun d => -l - (∑ p, (K *ᵥ fun q => gauss d (e q)) p ^ 2) / (H * (var * (2 * x / (1 - x)))) := by
  have := var_pos
  --> this : 0 < var
  have := sub_pos.2 h1
  --> this : 0 < 1 - x
  let R (p) := ∑ q, K p q ^ 2
  have hR : 0 < ∑ p, R p := hH.trans_le hK
  have w : ∑ p, R p / ∑ p, R p = 1 := by rw [← sum_div, div_self hR.ne']
  let c (p) := √((1 - x) / x / var / R p)
  have hc (p) : c p ^ 2 = _ := Real.sq_sqrt (by positivity)
  --> hc : ∀ (p : κ), c p ^ 2 = (1 - x) / x / var / R p
  let Y (p d) := -(∑ q, c p * K p q * gauss d (e q)) ^ 2 / 2
  refine Fair.mono (f := fun d => ∑ p, R p / (∑ p, R p) * Y p d - l) ⟨by uses, ?_⟩ fun d => ?_
  --> ⊢ (Ex fun d => rexp (∑ p, (R p / ∑ p, R p) * Y p d - l)) ≤ 1
  · simp only [Real.exp_sub, Ex_div, div_le_one (Real.exp_pos l)]
    --> ⊢ (Ex fun d => rexp (∑ p, (R p / ∑ p, R p) * Y p d)) ≤ rexp l
    refine (Ex_mono (g := fun d => ∑ p, R p / (∑ p, R p) * exp (Y p d)) fun d =>
      convexOn_exp.map_sum_le (fun _ _ => by positivity) w fun _ _ => trivial).trans ?_
    --> ⊢ (Ex fun d => ∑ p, (R p / ∑ p, R p) * rexp (Y p d)) ≤ rexp l
    rw [Ex_sum, ← one_mul (exp l), ← w, sum_mul]
    --> ⊢ (∑ i, Ex fun d => (R i / ∑ p, R p) * rexp (Y i d)) ≤ ∑ i, (R i / ∑ p, R p) * rexp l
    refine sum_le_sum fun p _ => ?_
    --> p : κ;  x✝ : p ∈ univ  ⊢ (Ex fun d => (R p / ∑ p, R p) * rexp (Y p d)) ≤ (R p / ∑ p, R p) * rexp l
    by_cases h : R p = 0
    --> h : R p = 0
    · simp [h]
    --> h : ¬R p = 0
    rw [Ex_const_mul]
    --> ⊢ ((R p / ∑ p, R p) * Ex fun d => rexp (Y p d)) ≤ (R p / ∑ p, R p) * rexp l
    refine mul_le_mul_of_nonneg_left ((Gauss.le_lap he _ h0 h1 ?_).trans hl) (by positivity)
    --> ⊢ ∑ q, var * (c p * K p q) ^ 2 = (1 - x) / x
    simp only [mul_pow, ← mul_sum, hc]
    --> ⊢ var * ((1 - x) / x / var / R p * ∑ i, K p i ^ 2) = (1 - x) / x
    change _ * (_ * R p) = _
    --> ⊢ var * ((1 - x) / x / var / R p * R p) = (1 - x) / x
    field
  --> d : Draw  ⊢ … ≤ ∑ p, (R p / ∑ p, R p) * Y p d - l
  · rw [neg_sub_comm, sum_div, ← sum_neg_distrib]
    --> ⊢ ∑ x_1, -((K *ᵥ fun q => gauss d (e q)) x_1 ^ 2 / (H * (var * (2 * x / (1 - x))))) - l ≤ ∑ p, (R p / ∑ p, R p) * Y p d - l
    refine sub_le_sub_right (sum_le_sum fun p _ => ?_) _
    --> p : κ;  x✝ : p ∈ univ
    --> ⊢ -((K *ᵥ fun q => gauss d (e q)) p ^ 2 / (H * (var * (2 * x / (1 - x))))) ≤ (R p / ∑ p, R p) * Y p d
    by_cases h : R p = 0
    --> h : R p = 0
    · rw [h, zero_div, zero_mul, neg_nonpos]
      --> ⊢ 0 ≤ (K *ᵥ fun q => gauss d (e q)) p ^ 2 / (H * (var * (2 * x / (1 - x))))
      positivity
    --> h : ¬R p = 0
    grw [(hK : H ≤ ∑ p, R p)]
    --> ⊢ -((K *ᵥ fun q => gauss d (e q)) p ^ 2 / ((∑ p, ∑ q, K p q ^ 2) * (var * (2 * x / (1 - x))))) ≤ (R p / ∑ p, R p) * Y p d
    simp only [Y, mul_assoc (c p), ← mul_sum, mul_pow, hc, mulVec, dotProduct]
    --> ⊢ -((∑ x, K p x * gauss d (e x)) ^ 2 / …) ≤ (R p / ∑ p, R p) * (-((1 - x) / x / var / R p * (∑ i, K p i * gauss d (e i)) ^ 2) / 2)
    change -(_ / ((∑ p, R p) * _)) ≤ _
    --> ⊢ -((∑ x, K p x * gauss d (e x)) ^ 2 / ((∑ p, R p) * (var * (2 * x / (1 - x))))) ≤ …
    exact le_of_eq (by field)
theorem fair_probe (K : Matrix κ ι ℝ) {e : ι → ℕ} (he : e.Injective) {x H : ℝ} (h0 : 0 < x) (h1 : x < 1) (hH : 0 < H)
    (hK : H ≤ ∑ p, ∑ q, K p q ^ 2) :
    Fair fun d => -log (lap x) - (∑ p, (K *ᵥ fun q => gauss d (e q)) p ^ 2) / (H * (var * (2 * x / (1 - x)))) :=
  fair_lap K he h0 h1 hH hK (by rw [Real.exp_log (lap_pos x), lap, lap₀]; /-> ⊢ √x + 1 / 20000 + 2 * rexp (-(720000 * x)) ≤ √x + 1 / 3000 + 2 * rexp (-(720000 * x)) -/ linarith only)
keep_only … (233 numbers)  in
theorem identity_test (f : (ℕ → ℝ) → ℝ) (hf : f ∈ Submodule.span ℝ (Set.range fun (q : ℕ) (v : ℕ → ℝ) => v q))
    (h : (1 : ℝ) / 10 ^ 9 < law.real {d | f (fun q => randint d q 4294967296) = 0}) : f = 0 := by
  obtain ⟨c, rfl⟩ := Finsupp.mem_span_range_iff_exists_finsupp.1 hf
  --> c : ℕ →₀ ℝ;  hf : (c.sum fun i a => a • fun v => v i) ∈ Submodule.span ℝ (Set.range fun q v => v q)
  --> h : 1 / 10 ^ 9 < law.real {d | (c.sum (fun i a => a • fun v => v i) fun q => ↑(randint d q 4294967296)) = 0}
  --> ⊢ (c.sum fun i a => a • fun v => v i) = 0
  refine sum_eq_zero fun p hp => absurd h (not_lt.2 ?_)
  --> p : ℕ;  hp : p ∈ c.support
  --> ⊢ law.real {d | (c.sum (fun i a => a • fun v => v i) fun q => ↑(randint d q 4294967296)) = 0} ≤ 1 / 10 ^ 9
  obtain ⟨n, e, hn⟩ : ∃ n, 4294967296 = n ∧ 10 ^ 9 ≤ n := ⟨_, rfl, by norm_num⟩
  let B (d : Draw) (k : ℕ) := c p * k + ∑ q ∈ c.support.erase p, c q * randint d q n = 0
  have u (k) : Uses (· ≠ p) (fun _ => True) (B · k) := by uses; /-> e✝ : Draw;  a✝ : i✝ ∈ c.support.erase p  ⊢ i✝ ≠ p -/ grind
  --> u : ∀ (k : ℕ), Uses (fun x => x ≠ p) (fun x => True) fun x => B x k
  calc _ = Ex fun d => if B d (randint d p n) then 1 else 0 := by
        rw [Ex_ite 1, mul_one, e, Finsupp.sum, ← add_sum_erase _ _ hp]
        --> ⊢ law.real {d | (((c p • fun v => v p) + ∑ x ∈ c.support.erase p, c x • fun v => v x) fun q => ↑(randint d q n)) = 0} = Pr fun d => B d (randint d p n)
        simp only [Pr, B, Pi.add_apply, Finset.sum_apply, Pi.smul_apply, smul_eq_mul]
    _ ≤ _ := by
      refine (Ex_tail_randint p (fun _ => n) fun d k => if B d k then 1 else 0).trans_le (Ex_le fun d => ?_)
      --> d : Draw  ⊢ (avg n fun k => if B d k then 1 else 0) ≤ 1 / 10 ^ 9
      rw [avg_eq (by omega), sum_boole]
      --> ⊢ ↑(#({x ∈ range n | B d x})) / ↑n ≤ 1 / 10 ^ 9
      refine div_le_div₀ zero_le_one (Nat.cast_le_one.2 (card_le_one.2 fun a ha b hb => ?_)) (by norm_num) (mod_cast hn)
      --> a : ℕ;  ha : a ∈ {x ∈ range n | B d x};  b : ℕ;  hb : b ∈ {x ∈ range n | B d x}  ⊢ a = b
      simpa [Finsupp.mem_support_iff.1 hp] using (mem_filter.1 ha).2.trans (mem_filter.1 hb).2.symm
end Prob
end

section -- Z.C2.Defs
keep_only … (165 numbers) 
/-! The tensors in the tables, and what the machine proves. -/
namespace CT
open Matrix Finset Numerics Chance
open CM (key ref Blk)
set_option maxHeartbeats 200000
noncomputable section
lemma Likely.mono {P Q : Draw → Prop} (h : Likely P) (k : ∀ d, P d → Q d) : Likely Q :=
  lt_of_lt_of_le h (MeasureTheory.measureReal_mono k)
lemma Likely.ex {P : Draw → Prop} (h : Likely P) : ∃ d, P d := by
  by_contra! k; norm_num [Likely, k] at h
lemma flag {p : Prop} {_ : Decidable p} : (if p then 1 else 0 : ℕ) = 1 ↔ p := by by_cases h : p <;> simp [h]
def cod (m : ℕ → ℕ → ℕ → ℝ) (c : ℕ) : Blk CD := Csg c • key m (c / 3)
def wgt (T s t : ℕ) : ℝ := √(Cwt T s t / Cwd T s t)
def rten (m : ℕ → ℕ → ℕ → ℝ) (T : ℕ) : Tn := of fun s t => of fun p q => wgt T s t * cod m (Ctc T s t p.1 q.1) p.2 q.2
def ten (T : ℕ) : Tn := rten Cm T
/-- The inner product on class `c`, or on all classes if `27 ≤ c`. -/
def meas (M N : State) (c : ℕ) : ℝ := ∑ s : Fin 27, if c < 27 ∧ c ≠ s then 0 else ∑ p, ∑ q, M (s, p, q) * N (s, p, q)
def gram (N : State) : Blk CD := of fun i j => ∑ s, ∑ p, ∑ b, N (s, p, b, i) * N (s, p, b, j)
def Edges (X : Tn) (W : ℕ) : Prop := ∀ s t : Fin 27, Cwt W s t = 0 → X s t = 0
def Supp (X : Tn) (G : ℕ) : Prop := ∀ s (t : Fin 27) p (q : Ix), Cwid G t q.1 ≤ q.2 → X s t p q = 0
lemma sg1 {c : ℕ} (h : c % 3 = 1) : Csg c = 0 := by simp [Csg, h]
lemma sg2 {c : ℕ} (h : c % 3 = 2) : Csg c = 1 := by norm_num [Csg, h]
lemma cod0 {m c} (h : c % 3 = 1) : cod m c = 0 := by simp [cod, sg1 h]
lemma Cm_zero {g i j : ℕ} (h : ¬(i < Cmr g ∧ j < Cmc g ∧ (Cmd g = 0 ∨ i = j))) : Cm g i j = 0 := by
  rw [Cm, Craw, if_neg h]; /-> ⊢ (↑4294967296 - 4294967296) * Cunit g = 0 -/ simp
keep_only … (60 numbers)  in
lemma sel_ent {W : ℕ} (h : Csel W = 1) (s t : Fin 27) (p q : Ix) :
    ten W s t p q = if p.2 = q.2 then wgt W s t * Csg (Ctc W s t p.1 q.1) else 0 := by
  replace h := flag.1 h
  --> h : Cto W = 0 ∧ (∑ s ∈ range 27, ∑ t ∈ range 27, ∑ a ∈ range 18, if Cti W s t a = 0 then 0 else ∑ b ∈ range 18, Ctc W s t a b / 3) = 0
  simp only [sum_eq_zero_iff, mem_range, ite_eq_left_iff] at h
  --> h : Cto W = 0 ∧ ∀ i < 27, ∀ i_1 < 27, ∀ i_2 < 18, ¬Cti W i i_1 i_2 = 0 → ∀ i_3 < 18, Ctc W i i_1 i_2 i_3 / 3 = 0
  have : Ctc W s t p.1 q.1 / 3 = 0 := by
    by_cases e : Cti W s t p.1 = 0
    --> e : Cti W ↑s ↑t ↑p.1 = 0
    exacts [by simp [Ctc, e], h.2 s s.2 t t.2 _ p.1.2 e _ q.1.2]
  simp [ten, rten, cod, this, key, Matrix.one_apply, -Nat.div_eq_zero_iff]
end
end CT
end

section -- Z.C2.MCode
keep_only … (244 numbers) 
/-! A readable copy of the machine (gen/C2/machine.src) and of its checks. -/
namespace CX
open Finset Numerics Chance
set_option maxHeartbeats 200000
noncomputable section
def blk' (e : ℕ) : Desc := .of (e / 20) fun k => Cxb (e - (19 - k))
def Desc.null (B : Desc) := Cxbd 7 B.id
variable (d : Draw) (T rd : ℕ → ℕ) (inp : ℕ → ℕ → ℕ) (p : ℕ) (B B' : Desc) (x : Term)
keep_only … (90 numbers)  in
lemma blk_eq (b : ℕ) : blk' (20 * Cxat b + 19) = blk b := by simp [blk, blk', Desc.of]; /-> ⊢ (20 * Cxat b + 19) / 20 = Cxat b -/ omega
lemma Cmax_eq : Cmax = max := by ext a c; rw [Cmax]; /-> a c : ℕ  ⊢ (if c ≤ a then a else c + 0 * (4294967296 * 4294967296)) = max a c -/ split_ifs <;> omega
section
variable [Max ℕ]
end
def guard (i : ℕ) := if i < p ∨ i < p / 3 ∨ i < p / 5 then T i else if i = zzG then zzspin i i i i i i i i i i i i i i i i i i 0 i else 0
attribute [local irreducible] CxS Cxu Cxcnt CxNT Cxnp Cxb Cxt CxM Cxat CxNB Cxsize Cxpo
keep_only 245028 362404 425184 437282 459283 483477 492082 646949 663010 690737 693401 719236 726750 855613 88251 970318 in
lemma table (o : ℕ) {e k : ℕ} (he : max (Cxpg (o + p / 128 - 0) % cP) 19 = e) (hk : Cxpg (o + p / 128 - 0) / cP % 1048576 = k) :
    Cxrun.T d o p = if p ≤ 639 then cZM else if k ≠ 0 then Cxword d (k * 128 + p % 128) else
      go (guard (Cxrun.T d o) p) (Cxraw d (blk' (max (e + 0) 19 + 0)).fv) p (blk' e) (blk' (max (e + 0) 19)) (p - (blk' e).base) := by
  subst he hk
  rw [show Nat.instMax = ⟨Cmax⟩ by rw [Cmax_eq]]
  kernel_exact Cxrun.T.eq_def d o p
lemma Cxword_eq {q g : ℕ} (h : Cxmp (q / 128) = g) : Cxword d q = kword d g (q - 128 * Cxmd 0 g) := by
  have e i o k : Cxmcorr g i o k = corr (fun j => Craw g i (o + j)) k ∧ Cxrcorr d g i o k = corr (fun j => Cxraw d g i (o + j)) k := by
    induction k <;> rw [Cxmcorr, Cxrcorr] <;> simp [corr, *]
  change (if Cxmp (q / 128) < CNG then CxM q else Cxrword d _ _ _ _) = _
  simp only [CxM, h, Cxmword, Cxrword, e]
  split_ifs with u <;> simp only [kword, krow, funext₂ (Cxraw.eq_1 d g), if_true, if_false, *]
lemma flag {p : Prop} {_ : Decidable p} (h : (if p then 1 else 0 : ℕ) = 1) : p := by by_contra k; simp [k] at h
lemma addr_lt {v n k s : ℕ} (hv : v < n) (hk : k < s) : v * s + k < n * s := by nlinarith
lemma addr_eq {k s : ℕ} (hk : k < s) (v : ℕ) : (v * s + k) / s = v ∧ (v * s + k) % s = k :=
  (Nat.div_mod_unique (by omega)).2 ⟨by ring, hk⟩
/-- The machine's one assertion. -/
def Checked : Prop := (0 < CNG ∧ CNG ≤ CxNG) ∧ (∀ b < CxNB, ∀ t < Cxn b, Cxr b t / 2 < b) ∧
  (∀ j < CNJ, Cxjobok j (Cxpo j) = 1) ∧ ∀ g < CxNG, Cxkeyok g = 1
def InJob (j b : ℕ) := Cxjd 0 j ≤ b ∧ b < Cxjd 0 (j + 1)
variable {j b : ℕ} (h : Checked) (hj : j < CNJ) (hb : InJob j b)
include h hj hb
lemma Checked.place : (b < CxNB ∧ Cxcum 2 b = j ∧ 639 < (blk b).base) ∧ (blk b).base + (blk b).words ≤ Cxsize j ∧ Cxblockok j b = 1 ∧ Cxopok b = 1 :=
  have ⟨h1, h2, _⟩ := ((flag (h.2.2.1 j hj)).1 b hb.2).resolve_left hb.1.not_gt
  ⟨(flag h1).1, (flag h1).2.2.1, h1, h2⟩
keep_only … (61 numbers)  in
lemma Checked.ok (hT : ∀ p < Cxsize j, Cxrun.T d (Cxpo j) p ≠ 0) : Ok d (Cxrun.T d (Cxpo j)) (blk b) := by
  obtain ⟨h1, h2, -, (h4 : ∀ u < ((blk b).words + 127) / 128, Cxpg (_ + ((blk b).base / 128 + u)) % _ = _ ∧ _)⟩ :=
    ((flag (h.2.2.1 j hj)).1 b hb.2).resolve_left hb.1.not_gt
  --> h1 : Cxblockok j b = 1;  h2 : Cxopok b = 1
  --> h4 : ∀ u < ((blk b).words + 127) / 128, Cxpg (Cxpo j + ((blk b).base / 128 + u)) % 70368744177664 = 20 * Cxat b + 19 ∧ Cxat b < 3000000
  obtain ⟨⟨-, -, a0⟩, _, -⟩ := h.place hj hb
  --> a0 : 639 < (blk b).base;  left✝ : (blk b).base + (blk b).words ≤ Cxsize j
  obtain ⟨-, (a : (blk b).base % 128 = 0), -, a1, a2, a3, a4, a5⟩ := flag h1
  --> a : (blk b).base % 128 = 0
  --> a1 : (Cxb (20 * Cxat b + 5) ≤ Cxb (20 * Cxat b + 18) ∧ Cxb (20 * Cxat b + 18) = Cxnp (Cxat b) * Cxb (20 * Cxat b + 4) ∧ Cxb (20 * Cxat b + 18) ≤ 4000) ∧ Cxb (20 * Cxat b + 4) ≤ CD ∧ Cxb (20 * Cxat b + 6) ≤ CD ∧ Cxb (20 * Cxat b + 6) % 2 = 0 ∧ Cxb (20 * Cxat b + 7) ≤ 3
  --> a2 : 0 < Cxb (20 * Cxat b + 10);  a3 : 0 < Cxs (Cxat b)
  --> a4 : Cxb (20 * Cxat b + 10) ≤ 1152921504606846976 ∧ CD ≤ 1000 ∧ Cxb (20 * Cxat b + 8) < 268435456 ∧ Cxb (20 * Cxat b + 9) ≤ 1000 ∧ Cxb (20 * Cxat b + 2) = 4294967296 / Cxb (20 * Cxat b + 1) + 1
  --> a5 : Cxb (20 * Cxat b + 7) = 3 ∨ Cxb (20 * Cxat b + 1) = Cxb (20 * Cxat b + 6) ∧ Cxb (20 * Cxat b + 3) % 2 = 0 ∧ Cxb (20 * Cxat b + 3) ≤ Cxb (20 * Cxat b + 4) * Cxb (20 * Cxat b + 6) ∧ (Cxb (20 * Cxat b + 19) ≤ 1 ∨ Cxb (20 * Cxat b + 3) = Cxb (20 * Cxat b + 4) * Cxb (20 * Cxat b + 6) ∧ 1152921506754330624 % Cxb (20 * Cxat b + 19) = 0)
  obtain ⟨b1, b2, b3, -⟩ := flag h2
  --> b1 : 2 ≤ Cxb (20 * Cxat b + 7) ∨ Cxb (20 * Cxat b + 19) + Cxb (20 * Cxat b + 12) = 0 ∧ Cxb (20 * Cxat b + 17) ≠ 0 ∧ Cmr (Cxb (20 * Cxat b + 17)) ≤ Cxb (20 * Cxat b + 4) ∧ Cmc (Cxb (20 * Cxat b + 17)) ≤ Cxb (20 * Cxat b + 6) ∧ Cxb (20 * Cxat b + 11) = 4294967296 * Cxb (20 * Cxat b + 10) ∧ Cxs (Cxat b) * ↑(Cxb (20 * Cxat b + 10)) = Cunit (Cxb (20 * Cxat b + 17))
  refine ⟨fun p k => (table d p _ rfl rfl).trans (if_pos k), a1, a2, a3, a4, a5, b1, b2, b3, fun q hq => ?_⟩
  --> q : ℕ;  hq : q < (blk b).words
  --> ⊢ ∃ rd, (∀ i < (blk b).base + q, rd i = Cxrun.T d (Cxpo j) i) ∧ Cxrun.T d (Cxpo j) ((blk b).base + q) = go rd (Cxraw d (blk b).fv) ((blk b).base + q) (blk b) (blk b) q ∧ Cxrun.T d (Cxpo j) ((blk b).base + q) ≠ 0
  clear a1 a2 a3 a4 a5 b1 b2 b3
  refine ⟨guard (Cxrun.T d (Cxpo j)) _, fun i hi => if_pos (.inl hi), ?_, hT _ (by omega)⟩
  --> ⊢ … = go (guard (Cxrun.T d (Cxpo j)) ((blk b).base + q)) (Cxraw d (blk b).fv) ((blk b).base + q) (blk b) (blk b) q
  replace h4 := h4 (q / 128) (by omega)
  --> h4 : Cxpg (Cxpo j + ((blk b).base / 128 + q / 128)) % 70368744177664 = 20 * Cxat b + 19 ∧ Cxat b < 3000000
  rw [show Cxpo j + _ = Cxpo j + ((blk b).base + q) / 128 - 0 by omega] at h4
  --> h4 : Cxpg (Cxpo j + ((blk b).base + q) / 128 - 0) % 70368744177664 = 20 * Cxat b + 19 ∧ Cxat b < 3000000
  rw [table (e := 20 * Cxat b + 19) (k := 0) d _ _ (by rw [← Nat.mod_mul_right_mod _ _ 1048576, h4.1]; lia) (by rw [← Nat.mod_mul_right_div_self, h4.1]; /-> ⊢ (20 * Cxat b + 19) / 67108864 = 0 -/ lia),
    if_neg, if_neg, max_eq_left, add_zero, blk_eq, Nat.add_sub_cancel_left] <;> lia
lemma Checked.term {t : ℕ} (ht : t < Cxn b) : InJob j (Cxr b t / 2) ∧ Cxr b t / 2 < b ∧ ((blk b).nt ≤ t ∨ Cxtermok j b ((blk b).t0 + 4 * t) = 1) :=
  have a := (((flag (h.2.2.1 j hj)).1 b hb.2).resolve_left hb.1.not_gt).2.2.1 t ht
  have l := h.2.1 b (h.place hj hb).1.1 t ht
  ⟨⟨a.1, l.trans hb.2⟩, l, a.2⟩
lemma Checked.null : (blk b).null = 0 ∨ (blk b).op = 3 ∧ (blk b).nv = 0 ∧ Cxn b = 2 ∧ Cxc b 1 = -Cxc b 0 ∧
    Cxr b 1 % 2 = Cxr b 0 % 2 ∧ Cxat (Cxr b 1 / 2) = Cxat (Cxr b 0 / 2) := (flag (h.place hj hb).2.2.2).2.2.2
keep_only … (63 numbers)  in
lemma Checked.good (hT : ∀ p < Cxsize j, Cxrun.T d (Cxpo j) p ≠ 0) : Good d (Cxrun.T d (Cxpo j)) (blk b) := by
  refine ⟨h.ok d hj hb hT, fun t ht => ?_⟩
  --> t : ℕ;  ht : t ∈ range (blk b).nt  ⊢ Link d (Cxrun.T d (Cxpo j)) (blk b) ((blk b).x t) t
  rw [mem_range] at ht
  --> ht : t < (blk b).nt
  obtain ⟨s, -, a⟩ := h.term hj hb (Nat.lt_add_right _ ht)
  --> s : InJob j (Cxr b t / 2);  a : (blk b).nt ≤ t ∨ Cxtermok j b ((blk b).t0 + 4 * t) = 1
  obtain ⟨a1, a2, a3, a4⟩ := flag (a.resolve_left ht.not_ge)
  --> a1 : Cxt ((blk b).t0 + 4 * t) % 4294967296 = Cxb (20 * Cxat (Cxt ((blk b).t0 + 4 * t + 3) % 4294967296 / 2)) + Cxt ((blk b).t0 + 4 * t + 1) / 4294967296
  --> a2 : Cxb (20 * Cxat (Cxt ((blk b).t0 + 4 * t + 3) % 4294967296 / 2)) + Cxwords (Cxt ((blk b).t0 + 4 * t + 3) % 4294967296 / 2) ≤ Cxb (20 * Cxat b)
  --> a3 : Cxb (20 * Cxat b + 7) ≠ 3 ∨ Cxlinok b ((blk b).t0 + 4 * t) (Cxt ((blk b).t0 + 4 * t + 3) % 4294967296 / 2) (Cxreal (Cxt ((blk b).t0 + 4 * t + 3) / 4294967296 + 1024)) = 1
  refine ⟨h.ok d hj s hT, a1, a2, fun k => ((flag (a4.neg_resolve_left k).1).1 :),
    fun k => ((flag (a4.neg_resolve_left k).1).2.imp flag flag :), fun k m => ?_, fun k m => ?_, fun k => (flag (a3.neg_resolve_left k) :)⟩
  --> k : (blk b).op = 2;  m : (blk b).h = 2
  --> ⊢ ((blk b).x t).c = Cxmd 8 ((blk b).x t).f ∧ Cxthin ((blk b).x t).f (Cxmd 1 ((blk b).x t).f) = 1
  · obtain ⟨a, -, -, b, -⟩ := a4.neg_resolve_left k
    --> hb : InJob j b✝;  ht : t < (blk b✝).nt;  s : InJob j (Cxr b✝ t / 2)
    --> a✝ : (blk b✝).nt ≤ t ∨ Cxtermok j b✝ ((blk b✝).t0 + 4 * t) = 1
    --> a1 : Cxt ((blk b✝).t0 + 4 * t) % 4294967296 = Cxb (20 * Cxat (Cxt ((blk b✝).t0 + 4 * t + 3) % 4294967296 / 2)) + Cxt ((blk b✝).t0 + 4 * t + 1) / 4294967296
    --> a2 : Cxb (20 * Cxat (Cxt ((blk b✝).t0 + 4 * t + 3) % 4294967296 / 2)) + Cxwords (Cxt ((blk b✝).t0 + 4 * t + 3) % 4294967296 / 2) ≤ Cxb (20 * Cxat b✝)
    --> a3 : Cxb (20 * Cxat b✝ + 7) ≠ 3 ∨ Cxlinok b✝ ((blk b✝).t0 + 4 * t) (Cxt ((blk b✝).t0 + 4 * t + 3) % 4294967296 / 2) (Cxreal (Cxt ((blk b✝).t0 + 4 * t + 3) / 4294967296 + 1024)) = 1
    --> k : (blk b✝).op = 2;  m : (blk b✝).h = 2
    --> a : Cxmulok b✝ ((blk b✝).t0 + 4 * t) (Cxt ((blk b✝).t0 + 4 * t + 3) % 4294967296 / 2) (Cxt ((blk b✝).t0 + 4 * t + 3) / 4294967296) = 1
    --> b : Cxb (20 * Cxat b✝ + 5) ≠ 2 ∨ Cxmd 8 (Cxt ((blk b✝).t0 + 4 * t + 3) / 4294967296) ≠ 0 ∧ Cxt ((blk b✝).t0 + 4 * t + 1) % 4294967296 = Cxmd 8 (Cxt ((blk b✝).t0 + 4 * t + 3) / 4294967296)
    --> ⊢ ((blk b✝).x t).c = Cxmd 8 ((blk b✝).x t).f ∧ Cxthin ((blk b✝).x t).f (Cxmd 1 ((blk b✝).x t).f) = 1
    replace b := b.neg_resolve_left m
    --> b : Cxmd 8 (Cxt ((blk b✝).t0 + 4 * t + 3) / 4294967296) ≠ 0 ∧ Cxt ((blk b✝).t0 + 4 * t + 1) % 4294967296 = Cxmd 8 (Cxt ((blk b✝).t0 + 4 * t + 3) / 4294967296)
    exact ⟨b.2, (flag (h.2.2.2 _ (flag a).1.2.2.2.2.2.2.1.2)).2.1.resolve_left b.1⟩
  --> k : (blk b).op = 2;  m : (blk b).h ≠ 2
  --> ⊢ ∃ a, (639 < a ∧ ((blk b).x t).c = a + ((blk b).x t).w ∧ a + Cxkw ((blk b).x t).f ≤ (blk b).base ∧ Cxmd 8 ((blk b).x t).f = 0 ∧ Cxmd 7 ((blk b).x t).f = Cxmd 4 ((blk b).x t).f * ((blk b).x t).src.st) ∧ ∀ q < Cxkw ((blk b).x t).f, Cxrun.T d (Cxpo j) (a + q) = kword d ((blk b).x t).f q ∧ Cxrun.T d (Cxpo j) (a + q) ≠ 0
  obtain ⟨-, b1, b2, -, b3⟩ := a4.neg_resolve_left k
  --> b1 : Cxt ((blk b).t0 + 4 * t + 2) < Cxjd 5 (j + 1) - Cxjd 5 j
  --> b2 : Cxkey j (Cxt ((blk b).t0 + 4 * t + 2)) = Cxt ((blk b).t0 + 4 * t + 3) / 4294967296
  replace b3 := b3.resolve_left m
  have le := (h.place hj hb).2.1
  --> le : (blk b).base + (blk b).words ≤ Cxsize j
  suffices ∀ g a, Cxslotok (Cxpo j) g a = 1 → 128 * a + Cxkw g ≤ (blk b).base → 639 < 128 * a ∧ ∀ q < Cxkw g,
      let w := Cxrun.T d (Cxpo j) (128 * a + q); w = kword d g q ∧ w ≠ 0 from
    have := this _ _ (b2 ▸ (flag (h.2.2.1 j hj)).2.1 _ b1 :) b3.2.1
    ⟨_, ⟨this.1, b3⟩, this.2⟩
  --> ⊢ ∀ (g a : ℕ), Cxslotok (Cxpo j) g a = 1 → 128 * a + Cxkw g ≤ (blk b).base → 639 < 128 * a ∧ ∀ q < Cxkw g, let w := Cxrun.T d (Cxpo j) (128 * a + q); w = kword d g q ∧ w ≠ 0
  clear * - le hT
  intro g a e _
  --> g a : ℕ;  e : Cxslotok (Cxpo j) g a = 1;  a✝ : 128 * a + Cxkw g ≤ (blk b).base
  obtain ⟨_, _, e⟩ := flag e
  --> left✝¹ : 5 ≤ a;  left✝ : Cxmd 0 g ≠ 0
  --> e : ∀ u < (Cxkw g + 127) / 128, Cxpg (Cxpo j + (a + u)) / 67108864 % 1048576 = Cxmd 0 g + u ∧ Cxmp (Cxmd 0 g + u) = g
  refine ⟨by omega, fun q hq => ⟨?_, hT _ (by omega)⟩⟩
  --> q : ℕ;  hq : q < Cxkw g  ⊢ Cxrun.T d (Cxpo j) (128 * a + q) = kword d g q
  obtain ⟨e1, e2⟩ := e (q / 128) (by omega)
  --> e1 : Cxpg (Cxpo j + (a + q / 128)) / 67108864 % 1048576 = Cxmd 0 g + q / 128
  --> e2 : Cxmp (Cxmd 0 g + q / 128) = g
  rw [table d _ _ rfl (.trans (by congr! 3; omega) e1), if_neg, if_pos, Cxword_eq d (.trans (by congr! 1; omega) e2)]
  --> ⊢ kword d g ((Cxmd 0 g + q / 128) * 128 + (128 * a + q) % 128 - 128 * Cxmd 0 g) = kword d g q
  congr! 1
  --> ⊢ (Cxmd 0 g + q / 128) * 128 + (128 * a + q) % 128 - 128 * Cxmd 0 g = q
  all_goals omega
lemma Checked.usable {t : ℕ} (ht : t < Cxn b) (ho : 2 ≤ (blk b).op) : Cxf b t < CxNG := by
  change (if (blk b).op = 3 then 0 else _) < _
  --> ⊢ (if (blk b).op = 3 then 0 else Cxt (Cxb (20 * Cxat b + 8) + 4 * t + 3) / 4294967296) < CxNG
  split_ifs with k
  --> k : (blk b).op = 3  ⊢ 0 < CxNG
  · exact h.1.1.trans_le h.1.2
  --> k : ¬(blk b).op = 3  ⊢ Cxt (Cxb (20 * Cxat b + 8) + 4 * t + 3) / 4294967296 < CxNG
  have : (blk b).op ≤ 3 := (flag (h.place hj hb).2.2.1).2.2.2.1.2.2.2.2
  have := (h.null hj hb).resolve_right (k ·.1)
  --> this : (blk b).null = 0
  have : t < (blk b).nt + (blk b).null := ht
  have := (flag ((h.term hj hb ht).2.2.resolve_left (by omega))).2.2.2.neg_resolve_left (show (blk b).op = 2 by omega)
  exact (flag this.1).1.2.2.2.2.2.2.1.2
end
end CX
end

section -- Z.C2.MKey
keep_only … (578 numbers) 
/-! The keys: their words, and their norms. -/
namespace CX
open Finset Numerics Matrix
open CM (key Blk)
open scoped Matrix.Norms.L2Operator
set_option maxHeartbeats 200000
noncomputable section
attribute [local irreducible] Cxme Cxsmall Cxsquare
open CT (hs)
def mu (d : Chance.Draw) (g i j : ℕ) : ℤ := Cxraw d g i j - cH
variable {d : Chance.Draw} {a b g i j k m n p q r w : ℕ}
lemma Cm_eq (i j : Fin CD) : Cmx d g i j = Cunit g * mu d g i j := by
  simp only [Cmx, Cm, mu, Cxraw, Fin.is_lt, and_true]; /-> ⊢ (if g < CNG then (↑(Craw g ↑i ↑j) - 4294967296) * Cunit g else if ↑i < Cmr g ∧ ↑j < Cmc g then (↑(Pgauss d ((g * CD + ↑i) * CD + ↑j)) - 524288) * Cunit g else 0) = Cunit g * ↑(↑(if g < CNG then Craw g ↑i ↑j else if ↑i < Cmr g ∧ ↑j < Cmc g then Pgauss d ((g * CD + ↑i) * CD + ↑j) + 4294443008 else 4294967296) - 4294967296) -/ split_ifs <;> push_cast <;> ring
lemma mu_zero (h : Cmr g ≤ i ∨ Cmc g ≤ j) : mu d g i j = 0 := by
  obtain h | h := h <;> simp [mu, Cxraw, Craw, h.not_gt]
lemma me_eq (a : ℕ) : Cxme a = a + cP - cH := by kernel_exact Eq.refl (Cxme a)
section
variable {M : ℕ → ℕ} (h : ∀ k < w + 1, M k = krow (fun j => Cxraw d g i (n + j)) w k ∧ M k ≠ 0)
include h
keep_only … (37 numbers)  in
lemma row_pair (hk : k ∈ range w) : (mu d g i (n + 2 * k)).natAbs < cP ∧ (mu d g i (n + (2 * k + 1))).natAbs < cP ∧
    M k = mu d g i (n + (2 * k + 1)) + cP + cSH * (mu d g i (n + 2 * k) + cP) := by
  rw [mem_range] at hk
  --> hk : k < w
  have := h k (by omega)
  --> this : M k = krow (fun j => Cxraw d g i (n + j)) w k ∧ M k ≠ 0
  simp only [krow, if_pos hk, Cxpack] at this
  --> this : (M k = if 0 < Cxme (Cxraw d g i (n + 2 * k)) ∧ Cxme (Cxraw d g i (n + 2 * k)) < 2 * 67108864 ∧ 0 < Cxme (Cxraw d g i (n + (2 * k + 1))) ∧ Cxme (Cxraw d g i (n + (2 * k + 1))) < 2 * 67108864 then Cxme (Cxraw d g i (n + (2 * k + 1))) + 17179869184 * Cxme (Cxraw d g i (n + 2 * k)) else 0) ∧ M k ≠ 0
  have e0 := me_eq (Cxraw d g i (n + 2 * k)); have e1 := me_eq (Cxraw d g i (n + (2 * k + 1)))
  --> e0 : Cxme (Cxraw d g i (n + 2 * k)) = Cxraw d g i (n + 2 * k) + 67108864 - 4294967296
  --> e1 : Cxme (Cxraw d g i (n + (2 * k + 1))) = Cxraw d g i (n + (2 * k + 1)) + 67108864 - 4294967296
  unfold mu
  --> ⊢ (↑(Cxraw d g i (n + 2 * k)) - 4294967296).natAbs < 67108864 ∧ (↑(Cxraw d g i (n + (2 * k + 1))) - 4294967296).natAbs < 67108864 ∧ ↑(M k) = ↑(Cxraw d g i (n + (2 * k + 1))) - 4294967296 + 67108864 + 17179869184 * (↑(Cxraw d g i (n + 2 * k)) - 4294967296 + 67108864)
  split_ifs at this <;> omega
keep_only … (159 numbers)  in
lemma row_corr : M w = (cZM + cC : ℤ) + ∑ k ∈ range w, (cGG - (mu d g i (n + 2 * k) + cS) * (mu d g i (n + (2 * k + 1)) + cS)) := by
  obtain ⟨e, z⟩ := h w (by omega)
  --> e : M w = krow (fun j => Cxraw d g i (n + j)) w w;  z : M w ≠ 0
  simp only [e, krow, lt_irrefl, if_false] at z ⊢
  --> z : corr (fun j => Cxraw d g i (n + j)) w ≠ 0  ⊢ ↑(corr (fun j => Cxraw d g i (n + j)) w) = …
  have r k hk := (row_pair (k := k) h hk).imp_right (·.1)
  --> r : ∀ k ∈ range w, (mu d g i (n + 2 * k)).natAbs < 67108864 ∧ (mu d g i (n + (2 * k + 1))).natAbs < 67108864
  clear e h
  induction w with
  --> z : corr (fun j => Cxraw d g i (n + j)) 0 ≠ 0
  --> r : ∀ k ∈ range 0, (mu d g i (n + 2 * k)).natAbs < 67108864 ∧ (mu d g i (n + (2 * k + 1))).natAbs < 67108864
  --> ⊢ ↑(corr (fun j => Cxraw d g i (n + j)) 0) = … + ∑ k ∈ range 0, …
  | zero => simp [corr]
  | succ w ih =>
    --> ih : corr (fun j => Cxraw d g i (n + j)) w ≠ 0 → (∀ k ∈ range w, (mu d g i (n + 2 * k)).natAbs < 67108864 ∧ (mu d g i (n + (2 * k + 1))).natAbs < 67108864) → ↑(corr (fun j => Cxraw d g i (n + j)) w) = 1152921504673955840 + 288230376151711744 + ∑ k ∈ range w, (148900262679937024 - (mu d g i (n + 2 * k) + 385875968) * (mu d g i (n + (2 * k + 1)) + 385875968))
    --> z : corr (fun j => Cxraw d g i (n + j)) (w + 1) ≠ 0
    --> r : ∀ k ∈ range (w + 1), (mu d g i (n + 2 * k)).natAbs < 67108864 ∧ (mu d g i (n + (2 * k + 1))).natAbs < 67108864
    --> ⊢ ↑(corr (fun j => Cxraw d g i (n + j)) (w + 1)) = … + ∑ k ∈ range (w + 1), …
    have (j) (_ : (mu d g i j).natAbs < cP) : mu d g i j + cS = (Cxme (Cxraw d g i j) + cO : ℕ) := by rw [me_eq]; unfold mu at *; omega
    obtain ⟨a, b⟩ := r w (by simp)
    --> a : (mu d g i (n + 2 * w)).natAbs < 67108864;  b : (mu d g i (n + (2 * w + 1))).natAbs < 67108864
    rw [corr, Cxadd] at z ⊢
    have u : corr (fun j => Cxraw d g i (n + j)) w ≠ 0 := fun k => z ((if_pos (.inr k)).trans k)
    rw [sum_range_succ, ← Int.add_assoc, ← ih u fun k hk => r k (by grind), this _ a, this _ b, ← Nat.cast_mul]
    rw [if_neg (not_or.2 ⟨mul_ne_zero (by omega) (by omega), u⟩)] at z ⊢
    --> z : corr (fun j => Cxraw d g i (n + j)) w + (148900262679937024 - (Cxme (Cxraw d g i (n + 2 * w)) + 318767104) * (Cxme (Cxraw d g i (n + (2 * w + 1))) + 318767104)) - ((Cxme (Cxraw d g i (n + 2 * w)) + 318767104) * (Cxme (Cxraw d g i (n + (2 * w + 1))) + 318767104) - 148900262679937024) ≠ 0
    --> ⊢ (long)
    omega
end
lemma mul_ge {x y : ℤ} (hx : x.natAbs ≤ a) (hy : y.natAbs ≤ b) : -(a * b : ℕ) ≤ x * y := by
  have := Int.natAbs_mul x y ▸ Nat.mul_le_mul hx hy; /-> this : (x * y).natAbs ≤ a * b -/ omega
lemma sub_eq {y : ℤ} (h : 0 ≤ y) (e : a - b = y) : (a - b : ℕ) = y := by omega
lemma floor_near (a : ℕ) (h : 0 < b) : ∃ e < b, (b * (a / b : ℕ) : ℤ) + e = a :=
  ⟨_, a.mod_lt h, mod_cast a.div_add_mod b⟩
lemma sum_chunks (f : ℕ → ℤ) (m n : ℕ) : ∑ k ∈ range (m * n), f k = ∑ l ∈ range n, ∑ t ∈ range m, f (m * l + t) := by
  induction n <;> simp [Nat.mul_succ, sum_range_add, *]
lemma sum_fin_le (f : ℕ → ℝ) (h : ∀ i, 0 ≤ f i) (z : ∀ i ≥ n, f i = 0) : ∑ i : Fin m, f i ≤ ∑ i ∈ range n, f i := by
  rw [← sum_range, ← eventually_constant_sum z (le_max_left n m)]
  --> ⊢ ∑ i ∈ range m, f i ≤ ∑ k ∈ range (max n m), f k
  exact sum_le_sum_of_subset_of_nonneg (by simp) fun _ _ _ => h _
keep_only … (88 numbers)  in
lemma sum_fin_le₂ (f : ℕ → ℕ → ℝ) (z : ∀ i j, n ≤ i ∨ m ≤ j → f i j = 0) :
    ∑ i : Fin CD, ∑ j : Fin CD, f i j ^ 2 ≤ ∑ i ∈ range n, ∑ j ∈ range m, f i j ^ 2 := by
  refine (sum_le_sum fun i _ => sum_fin_le (f i.1 · ^ 2) ?_ ?_).trans (sum_fin_le (fun i => ∑ j ∈ range m, f i j ^ 2) ?_ ?_) <;>
    simp +contextual [z, sum_nonneg, sq_nonneg]
keep_only … (170 numbers)  in
lemma hs_box {M : Blk CD} {s : ℝ} {e : ℕ} (h0 : 0 ≤ s) (f : ℕ → ℕ → ℝ) (h2 : ∀ i j, i < n ∧ j < m → |f i j| ≤ e)
    (h3 : ∀ i j, ¬(i < n ∧ j < m) → f i j = 0) (h1 : ∀ i j, M i j = s * f i j) : hs M ≤ √(n * m : ℕ) * (s * e) := by
  rw [CT.hs_eq, Real.sqrt_le_left (by positivity), mul_pow, Real.sq_sqrt (by positivity)]
  --> ⊢ ∑ i, ∑ j, M i j ^ 2 ≤ ↑(n * m) * (s * ↑e) ^ 2
  simp only [h1, mul_pow, ← mul_sum]
  --> ⊢ s ^ 2 * ∑ i, ∑ i_1, f ↑i ↑i_1 ^ 2 ≤ ↑(n * m) * (s ^ 2 * ↑e ^ 2)
  grw [sum_fin_le₂ (n := n) (m := m) f fun i j _ => h3 i j (by omega), ← sum_product',
    sum_le_card_nsmul _ _ (e ^ 2 : ℝ) fun _ h => sq_le_sq.2 (by simpa using h2 _ _ (by simpa using h))]
  --> ⊢ s ^ 2 * #(range n ×ˢ range m) • ↑e ^ 2 ≤ ↑(n * m) * (s ^ 2 * ↑e ^ 2)
  simp; /-> ⊢ s ^ 2 * (↑n * ↑m * ↑e ^ 2) ≤ ↑n * ↑m * (s ^ 2 * ↑e ^ 2) -/ linarith
keep_only … (141 numbers)  in
lemma hs_max {M : Blk CD} {c : ℝ} (h0 : 0 ≤ c) (h : ∀ i j, |M i j| ≤ c) : hs M ≤ c * CD := by
  rw [CT.hs_eq, Real.sqrt_le_left (by positivity)]
  --> ⊢ ∑ i, ∑ j, M i j ^ 2 ≤ (c * ↑CD) ^ 2
  simp +singlePass only [← sq_abs (M _ _)]
  --> ⊢ ∑ x, ∑ x_1, |M x x_1| ^ 2 ≤ (c * ↑CD) ^ 2
  grw [h]; simp; /-> ⊢ ↑CD * (↑CD * c ^ 2) ≤ (c * ↑CD) ^ 2 -/ linarith
keep_only … (243 numbers)  in
lemma gersh {D m w : ℕ} (E : Fin D → ℕ → ℝ) {r : ℝ} (hr : 0 ≤ r) (hm : m ≤ w)
    (h : ∀ i j, j ≤ i → |∑ k ∈ range w, E i k * E j k| ≤ r + if i = j then (r - D) * r else 0) :
    ‖of fun k i : Fin D => if k < m then E i k else 0‖ ≤ r := by
  replace h (i j) : |∑ k ∈ range w, E i k * E j k| ≤ r + if i = j then (r - D) * r else 0 :=
    (le_total j i).elim (h i j) fun k => by simpa only [mul_comm, eq_comm] using h j i k
  refine CT.norm_le_of hr fun v => ?_
  --> v : Fin D → ℝ  ⊢ CT.nv ((of fun k i => if ↑k < m then E i ↑k else 0) *ᵥ v) ^ 2 ≤ r ^ 2 * CT.nv v ^ 2
  rw [CT.nv_sq, CT.nv_sq]
  --> ⊢ ∑ i, ((of fun k i => if ↑k < m then E i ↑k else 0) *ᵥ v) i ^ 2 ≤ r ^ 2 * ∑ i, v i ^ 2
  calc _ = ∑ k ∈ range D with k < m, (∑ i, E i k * v i) ^ 2 := by simp [sum_filter, sum_range, mulVec, dotProduct]
    _ ≤ ∑ k ∈ range w, (∑ i, E i k * v i) ^ 2 := sum_le_sum_of_subset_of_nonneg (fun k => by simp; omega) fun _ _ _ => sq_nonneg _
    _ = ∑ i, ∑ j, v i * v j * ∑ k ∈ range w, E i k * E j k := by
      simp only [sq, sum_mul_sum, sum_comm (s := range w)]; simp only [mul_sum]; congr! 3; /-> x✝² : Fin D;  a✝² : x✝² ∈ univ;  x✝¹ : Fin D;  a✝¹ : x✝¹ ∈ univ;  a✝ : x✝ ∈ range w  ⊢ E x✝² x✝ * v x✝² * (E x✝¹ x✝ * v x✝¹) = v x✝² * v x✝¹ * (E x✝² x✝ * E x✝¹ x✝) -/ ring
    _ ≤ ∑ i, ∑ j, |v i| * |v j| * (r + if i = j then (r - D) * r else 0) :=
      sum_le_sum fun i _ => sum_le_sum fun j _ => by grw [← h, ← abs_mul, ← abs_mul, ← le_abs_self]
    _ ≤ _ := by
      have := sq_sum_le_card_mul_sum_sq (s := univ) (f := fun i => |v i|)
      --> this : (∑ i, |v i|) ^ 2 ≤ ↑(#univ) * ∑ i, |v i| ^ 2
      simp [mul_add, sum_add_distrib, ← sum_mul, ← mul_sum, sq] at this ⊢
      --> this : (∑ i, |v i|) * ∑ i, |v i| ≤ ↑D * ∑ x, v x * v x
      --> ⊢ ((∑ i, |v i|) * ∑ i, |v i|) * r + (∑ i, v i * v i) * ((r - ↑D) * r) ≤ r * r * ∑ x, v x * v x
      nlinarith
def gram (N : ℕ → ℕ) (p a b w : ℕ) :=
  let x l c t := if Cmax (a + 7 + 8 * l) 7 < p ∧ Cmax (b + 7 + 8 * l) 7 < p then guard N p (Cmax (c + 7 + 8 * l) 7 - t) % cP else 0
  let S (f : ℕ → ℕ) := f 0 + f 1 + f 2 + f 3 + f 4 + f 5 + f 6 + f 7
  ∑ l ∈ range (w / 8), (S (fun t => x l a t * x l b t) + 18014398509481984 - cQ * S fun t => x l a t + x l b t) +
    ∑ l ∈ range (w % 8), if max a b + (8 * (w / 8) + l) < p then Cxone (N (a + (8 * (w / 8) + l))) (N (b + (8 * (w / 8) + l))) else 0
def centre (x : ℕ) : ℤ := (x % cP : ℕ) - cQ
lemma centre_pos (a b : ℕ) : 0 ≤ cQ * cQ + centre a * centre b := by
  have (a : ℕ) : (centre a).natAbs ≤ cQ := by unfold centre; /-> ⊢ (↑(a % 67108864) - 33554432).natAbs ≤ 33554432 -/ omega
  have := mul_ge (this a) (this b); /-> this : -↑(33554432 * 33554432) ≤ centre a * centre b -/ omega
lemma one_eq : Cxone a b = cQ * cQ + centre a * centre b := by
  delta Cxone; /-> ⊢ ↑(a % 67108864 * (b % 67108864) + 2251799813685248 - 33554432 * (a % 67108864 + b % 67108864)) = … -/ exact sub_eq (centre_pos a b) (by unfold centre; push_cast; /-> ⊢ ↑a % 67108864 * (↑b % 67108864) + 2251799813685248 - 33554432 * (↑a % 67108864 + ↑b % 67108864) = 1125899906842624 + (↑a % 67108864 - 33554432) * (↑b % 67108864 - 33554432) -/ ring)
keep_only … (147 numbers)  in
lemma gram_eq (N : ℕ → ℕ) (h : a + w ≤ p ∧ b + w ≤ p) : gram N p a b w = ∑ l ∈ range w, (cQ * cQ + centre (N (a + l)) * centre (N (b + l))) := by
  conv_rhs => rw [← w.div_add_mod 8, sum_range_add, sum_chunks]
  --> ⊢ ↑(gram N p a b w) = ∑ l ∈ range (w / 8), ∑ t ∈ range 8, (33554432 * 33554432 + centre (N (a + (8 * l + t))) * centre (N (b + (8 * l + t)))) + ∑ x ∈ range (w % 8), (33554432 * 33554432 + centre (N (a + (8 * (w / 8) + x))) * centre (N (b + (8 * (w / 8) + x))))
  simp only [gram, Nat.cast_add, Nat.cast_sum]
  congr! 2 with l hl l hl <;> rw [mem_range] at hl
  --> l : ℕ;  hl : l < w / 8  ⊢ (long)
  · refine sub_eq (sum_nonneg fun _ _ => centre_pos ..) ?_
    have e c : Cmax (c + 7 + 8 * l) 7 = c + 8 * l + 7 := by rw [Cmax_eq]; /-> ⊢ max (c + 7 + 8 * l) 7 = c + 8 * l + 7 -/ omega
    have k : a + 8 * l + 7 < p ∧ b + 8 * l + 7 < p := by omega
    have g {c} t (h : c < p) : guard N p (c - t) = N (c - t) := if_pos (by omega)
    simp only [e, if_pos k, g _ k.1, g _ k.2]
    simp [sum_range_succ, centre, ← add_assoc]; ring
  --> l : ℕ;  hl : l < w % 8
  --> ⊢ ↑(if max a b + (8 * (w / 8) + l) < p then Cxone (N (a + (8 * (w / 8) + l))) (N (b + (8 * (w / 8) + l))) else 0) = 33554432 * 33554432 + centre (N (a + (8 * (w / 8) + l))) * centre (N (b + (8 * (w / 8) + l)))
  · rw [if_pos (by omega), one_eq]
keep_only … (71 numbers)  in
lemma small_eq (hq : 0 < q) (e : a = Cxsmall b q) (z : a ≠ 0) : |b - cH - q * centre a| ≤ q := by
  have : Cxsmall = fun b q => if (b + cQ * q - cH) / q < cP then (b + cQ * q - cH) / q else 0 := by kernel_exact Eq.refl Cxsmall
  replace e := e.trans (congrFun₂ this b q)
  --> e : a = if (b + 33554432 * q - 4294967296) / q < 67108864 then (b + 33554432 * q - 4294967296) / q else 0
  obtain ⟨_, _, _⟩ := floor_near (b + cQ * q - cH) hq
  --> left✝ : w✝ < q
  --> right✝ : ↑q * ↑((b + 33554432 * q - 4294967296) / q) + ↑w✝ = ↑(b + 33554432 * q - 4294967296)
  replace := (b + cQ * q - cH).div_le_self q
  --> this : (b + 33554432 * q - 4294967296) / q ≤ b + 33554432 * q - 4294967296
  generalize _ / q = y at *
  --> y : ℕ;  e : a = if y < 67108864 then y else 0
  --> right✝ : ↑q * ↑y + ↑w✝ = ↑(b + 33554432 * q - 4294967296);  this : y ≤ b + 33554432 * q - 4294967296
  rw [show centre a = y - cQ by unfold centre; split_ifs at e <;> omega, mul_sub, abs_le]
  --> ⊢ -↑q ≤ ↑b - 4294967296 - (↑q * ↑y - ↑q * 33554432) ∧ ↑b - 4294967296 - (↑q * ↑y - ↑q * 33554432) ≤ ↑q
  split_ifs at e <;> omega
keep_only … (358 numbers)  in
lemma normok (hr : CD ≤ r) (hq : 0 < q) (h : Cxnormok g n m q r = 0) (M : ℕ → ℕ → ℤ) (h0 : ∀ i k, n ≤ i ∨ m ≤ k → M i k = 0)
    (hM : ∀ i k, (if n = Cmr g then Craw g i k else Craw g k i : ℕ) - cH = M i k) : ‖of fun k i : Fin CD => (M i k : ℝ)‖ ≤ q * r + q * CD := by
  obtain ⟨N, h, e⟩ : ∃ N : ℕ → ℕ, ∑ i ∈ range (n * (m + n)), (1 - N i) = 0 ∧ ∀ p, N p =
      let i := p / (m + n); let k := p % (m + n); let o := (k - m) * (m + n)
      if k < m then Cxsmall (if n = Cmr g then Craw g i k else Craw g k i) q else if m + i < k then cQ else Cxsolve (gram N p (p - k) o k)
        (1125899906842624 * k + if m + i = k then (r - CD) * r else 0) r (if o + k < p then N (o + k) else 0) (m + i - k) := by
    refine ⟨Cxnormok.N g n m q r, h, ?_⟩; /-> ⊢ ∀ (p : ℕ), Cxnormok.N g n m q r p = let i := p / (m + n); let k := p % (m + n); let o := (k - m) * (m + n); if k < m then … else if m + i < k then 33554432 else Cxsolve (gram (Cxnormok.N g n m q r) p (p - k) o k) … r (if o + k < p then Cxnormok.N g n m q r (o + k) else 0) (m + i - k) -/ kernel_exact Cxnormok.N.eq_def g n m q r
  replace h {i k} (hi : i < n) (hk : k < m + n) : N (i * (m + n) + k) ≠ 0 := by
    have := sum_eq_zero_iff.1 h _ (mem_range.2 (addr_lt hi hk)); /-> this : 1 - N (i * (m + n) + k) = 0 -/ omega
  replace e i k (hk : k < m + n) := (e (i * (m + n) + k)).trans (by simp only [addr_eq hk, Nat.add_sub_cancel]; /-> i k : ℕ;  hk : k < m + n  ⊢ (if k < m then Cxsmall (if n = Cmr g then Craw g i k else Craw g k i) q else if m + i < k then 33554432 else Cxsolve (gram N (i * (m + n) + k) (i * (m + n)) ((k - m) * (m + n)) k) (1125899906842624 * k + if m + i = k then (r - CD) * r else 0) r (if (k - m) * (m + n) + k < i * (m + n) + k then N ((k - m) * (m + n) + k) else 0) (m + i - k)) = ?m.288 i k hk -/ rfl)
  --> e : ∀ (i k : ℕ), k < m + n → N (i * (m + n) + k) = if k < m then … else if m + i < k then 33554432 else Cxsolve (gram N (i * (m + n) + k) (i * (m + n)) ((k - m) * (m + n)) k) … r (if (k - m) * (m + n) + k < i * (m + n) + k then N ((k - m) * (m + n) + k) else 0) (m + i - k)
  let E (i k : ℕ) : ℤ := if i < n then centre (N (i * (m + n) + k)) else 0
  grw [norm_le_insert' _ ((q : ℝ) • of fun k i : Fin CD => if k < m then (E i k : ℝ) else 0), norm_smul, Real.norm_natCast,
    gersh (E · ·) r.cast_nonneg (m.le_add_right n) ?_, CT.norm_le_hs, hs_max q.cast_nonneg ?_]
  --> ⊢ ∀ (i j : Fin CD), |((of fun k i => ↑(M ↑i ↑k)) - ↑q • of fun k i => if ↑k < m then ↑(E ↑i ↑k) else 0) i j| ≤ ↑q
  · intro ⟨k, _⟩ ⟨i, _⟩
    --> k : ℕ;  isLt✝¹ : k < CD;  i : ℕ;  isLt✝ : i < CD  ⊢ |… ⟨k, isLt✝¹⟩ ⟨i, isLt✝⟩| ≤ ↑q
    by_cases u : i < n ∧ k < m; swap
    --> u : ¬(i < n ∧ k < m)
    · obtain u | u := not_and_or.1 u <;> simp [E, u, h0 i k (by omega)]
    --> u : i < n ∧ k < m
    replace e := (e i k (by omega)).trans (if_pos u.2)
    --> e : N (i * (m + n) + k) = Cxsmall (if n = Cmr g then Craw g i k else Craw g k i) q
    have := small_eq hq e (h u.1 (by omega))
    --> this : |↑(if n = Cmr g then Craw g i k else Craw g k i) - 4294967296 - ↑q * centre (N (i * (m + n) + k))| ≤ ↑q
    rw [hM] at this
    --> this : |M i k - ↑q * centre (N (i * (m + n) + k))| ≤ ↑q
    simpa [E, u] using (Int.cast_le (R := ℝ)).2 this
  --> ⊢ ∀ (i j : Fin CD), j ≤ i → |∑ k ∈ range (m + n), ↑(E (↑i) k) * ↑(E (↑j) k)| ≤ ↑r + if i = j then (↑r - ↑CD) * ↑r else 0
  rintro ⟨i, _⟩ ⟨j, _⟩ (hij : j ≤ i)
  --> i : ℕ;  isLt✝¹ : i < CD;  j : ℕ;  isLt✝ : j < CD;  hij : j ≤ i
  --> ⊢ |∑ k ∈ range (m + n), ↑(E (↑⟨i, isLt✝¹⟩) k) * ↑(E (↑⟨j, isLt✝⟩) k)| ≤ ↑r + if ⟨i, isLt✝¹⟩ = ⟨j, isLt✝⟩ then (↑r - ↑CD) * ↑r else 0
  have : 0 ≤ if i = j then (r - CD : ℝ) * r else 0 := by rw [← Nat.cast_sub hr]; /-> ⊢ 0 ≤ if i = j then ↑(r - CD) * ↑r else 0 -/ positivity
  by_cases hi : i < n; swap
  --> hi : ¬i < n
  · simp [E, hi]; /-> ⊢ 0 ≤ ↑r + if i = j then (↑r - ↑CD) * ↑r else 0 -/ positivity
  --> hi : i < n
  have hj : j < n := by omega
  have le := Nat.mul_le_mul_right (m + n) hij
  --> le : j * (m + n) ≤ i * (m + n)
  have g := gram_eq (p := i * (m + n) + (m + j)) N ⟨le_rfl, Nat.add_le_add_right le (m + j)⟩
  --> h✝ : Cxnormok g✝ n m q r = 0
  --> hM : ∀ (i k : ℕ), ↑(if n = Cmr g✝ then Craw g✝ i k else Craw g✝ k i) - 4294967296 = M i k
  --> e : ∀ (i k : ℕ), k < m + n → N (i * (m + n) + k) = if k < m then Cxsmall (if n = Cmr g✝ then Craw g✝ i k else Craw g✝ k i) q else …
  --> g : ↑(gram N (i * (m + n) + (m + j)) (i * (m + n)) (j * (m + n)) (m + j)) = ∑ l ∈ range (m + j), (33554432 * 33554432 + centre (N (i * (m + n) + l)) * centre (N (j * (m + n) + l)))
  have k {s t y o z} (e : z = Cxsolve s t r y o) (h : z ≠ 0) : |s + centre z * centre (if o ≠ 0 then y else z) - t| ≤ r := by
    obtain ⟨z', e⟩ : ∃ z', z = Cxnear (s + Cxone z' (if o ≠ 0 then y else z')) (t + 1125899906842624) r z' := ⟨_, e⟩
    have := one_eq (a := z') (b := if o ≠ 0 then y else z')
    --> this : ↑(Cxone z' (if o ≠ 0 then y else z')) = 33554432 * 33554432 + centre z' * centre (if o ≠ 0 then y else z')
    obtain ⟨u, -⟩ := ite_ne_right_iff.1 (e ▸ h)
    --> u : s + Cxone z' (if o ≠ 0 then y else z') ≤ t + 1125899906842624 + r ∧ t + 1125899906842624 ≤ s + Cxone z' (if o ≠ 0 then y else z') + r
    rw [e.trans (if_pos u), abs_le]; /-> ⊢ -↑r ≤ ↑s + centre z' * centre (if o ≠ 0 then y else z') - ↑t ∧ ↑s + centre z' * centre (if o ≠ 0 then y else z') - ↑t ≤ ↑r -/ omega
  replace k := k (by simpa [hij.not_gt] using e i (m + j) (by omega)) (h hi (Nat.add_lt_add_left hj m))
  --> k : |↑(gram N (i * (m + n) + (m + j)) (i * (m + n)) (j * (m + n)) (m + j)) + centre (N (i * (m + n) + (m + j))) * centre (if m + i - (m + j) ≠ 0 then if j * (m + n) < i * (m + n) then N (j * (m + n) + (m + j)) else 0 else N (i * (m + n) + (m + j))) - ↑(1125899906842624 * (m + j) + if i = j then (r - CD) * r else 0)| ≤ ↑r
  rw [show ite (_ ≠ 0) _ _ = N (j * (m + n) + (m + j)) by obtain rfl | u := hij.eq_or_lt; simp; rw [if_pos (by omega), if_pos (by gcongr; omega)], g] at k
  --> k : |∑ l ∈ range (m + j), (33554432 * 33554432 + centre (N (i * (m + n) + l)) * centre (N (j * (m + n) + l))) + centre (N (i * (m + n) + (m + j))) * centre (N (j * (m + n) + (m + j))) - …| ≤ ↑r
  rw [← sum_subset (range_mono (show m + j + 1 ≤ m + n by omega)) fun k a b => ?_, sum_range_succ]
  --> ⊢ |∑ x ∈ range (m + j), ↑(E (↑⟨i, isLt✝¹⟩) x) * ↑(E (↑⟨j, isLt✝⟩) x) + ↑(E (↑⟨i, isLt✝¹⟩) (m + j)) * ↑(E (↑⟨j, isLt✝⟩) (m + j))| ≤ …
  · replace k := (Int.cast_le (R := ℝ)).2 k
    --> k : ↑|∑ l ∈ range (m + j), (33554432 * 33554432 + centre (N (i * (m + n) + l)) * centre (N (j * (m + n) + l))) + centre (N (i * (m + n) + (m + j))) * centre (N (j * (m + n) + (m + j))) - ↑(1125899906842624 * (m + j) + if i = j then (r - CD) * r else 0)| ≤ ↑↑r
    simp [hi, hj, abs_le, E, hr, sum_add_distrib] at k ⊢
    constructor <;> linarith [k.1, k.2]
  --> k : ℕ;  a : k ∈ range (m + n);  b : k ∉ range (m + j + 1)
  --> ⊢ ↑(E (↑⟨i, isLt✝¹⟩) k) * ↑(E (↑⟨j, isLt✝⟩) k) = 0
  · rw [mem_range] at a b
    --> a : k < m + n;  b : ¬k < m + j + 1
    simp [E, e j k a, show ¬k < m by omega, show m + j < k by omega, centre]
keep_only … (260 numbers)  in
lemma frob (e : ∀ i j, mu d g i j = Craw g i j - cH)
    (h : ∑ i ∈ range (Cmr g), ((∑ j ∈ range (Cmc g), Cxsquare (Craw g i j) (if i = j then a else 0) : ℕ) : ℝ) ≤ r ^ 2) :
    ‖of fun i j : Fin CD => (mu d g i j : ℝ)‖ ≤ a + r := by
  let clip (x c : ℤ) := max (-c) (min x c)
  have s (x c : ℕ) : Cxsquare x c = (x - cH - clip (x - cH) c : ℝ) ^ 2 := by
    delta Cxsquare; rw [show x - cH + (cH - x) - c = (x - cH - clip (x - cH) c).natAbs by unfold clip; omega]; /-> ⊢ ↑((↑x - 4294967296 - clip (↑x - 4294967296) ↑c).natAbs * (↑x - 4294967296 - clip (↑x - 4294967296) ↑c).natAbs) = … -/ simp [Nat.cast_natAbs, sq]
  refine (norm_le_insert' _ (diagonal fun i : Fin CD => (clip (mu d g i i) a : ℝ))).trans (add_le_add ?_ ?_)
  --> ⊢ ‖diagonal fun i => ↑(clip (mu d g ↑i ↑i) ↑a)‖ ≤ ↑a
  · rw [l2_opNorm_diagonal, pi_norm_le_iff_of_nonneg a.cast_nonneg]
    --> ⊢ ∀ (i : Fin CD), ‖↑(clip (mu d g ↑i ↑i) ↑a)‖ ≤ ↑a
    simp [clip, abs_le]
  --> ⊢ ‖(of fun i j => ↑(mu d g ↑i ↑j)) - diagonal fun i => ↑(clip (mu d g ↑i ↑i) ↑a)‖ ≤ ↑r
  grw [CT.norm_le_hs, CT.hs_eq, Real.sqrt_le_left (by simp), ← h]
  --> ⊢ ∑ i, ∑ j, ((of fun i j => ↑(mu d g ↑i ↑j)) - …) i j ^ 2 ≤ ∑ i ∈ range (Cmr g), ↑(∑ j ∈ range (Cmc g), Cxsquare (Craw g i j) (if i = j then a else 0))
  refine ((sum_fin_le₂ (n := Cmr g) (m := Cmc g) (fun i j => mu d g i j - clip (mu d g i j) (if i = j then a else 0 : ℕ))
    fun i j h => by simp [mu_zero h, clip, -Nat.cast_ite]).trans_eq' ?_).trans_eq ?_
  --> ⊢ ∑ i, ∑ j, (↑(mu d g ↑i ↑j) - ↑(clip (mu d g ↑i ↑j) ↑(if ↑i = ↑j then a else 0))) ^ 2 = …
  · congr! 3 with i _ j
    --> i : Fin CD;  a✝¹ : i ∈ univ;  j : Fin CD;  a✝ : j ∈ univ  ⊢ ↑(mu d g ↑i ↑j) - … = …
    by_cases u : i = j <;> simp [u, Fin.val_inj, clip]
  --> ⊢ ∑ i ∈ range (Cmr g), ∑ j ∈ range (Cmc g), (↑(mu d g i j) - ↑(clip (mu d g i j) ↑(if i = j then a else 0))) ^ 2 = …
  · simp [s, e, -Nat.cast_ite]
keep_only … (219 numbers)  in
lemma mirror (hg : g < CNG) (h : Cxmirror g a = 1) : ‖of fun i j : Fin CD => (mu d g i j : ℝ)‖ ≤ ‖of fun i j : Fin CD => (mu d a i j : ℝ)‖ := by
  obtain ⟨l, _, -, e⟩ := flag h
  --> l : 0 < a ∧ a < g;  left✝ : Cmr g = Cmc a ∧ Cmc g = Cmr a
  --> e : ∀ i < Cmr g, ∀ j < Cmc g, (fun x y s => if s % 2 = 0 ∧ x = y ∨ s % 2 = 1 ∧ x + y = 2 * 4294967296 then 1 else 0) (Craw g i j) (Craw a j i) (Cdsign g a i + Cdsign a g j) = 1
  let S g a : Blk CD := diagonal fun i => (-1) ^ Cdsign g a i
  have s g a : ‖S g a‖ ≤ 1 := by simp [S, l2_opNorm_diagonal, pi_norm_le_iff_of_nonneg]
  have e i j : mu d g i j = (-1) ^ (Cdsign g a i + Cdsign a g j) * mu d a j i := by
    by_cases u : i < Cmr g ∧ j < Cmc g
    --> u : i < Cmr g ∧ j < Cmc g
    · rw [neg_one_pow_eq_pow_mod_two, mu, mu, Cxraw, Cxraw, if_pos hg, if_pos (l.2.trans hg)]
      --> ⊢ ↑(Craw g i j) - 4294967296 = (-1) ^ ((Cdsign g a i + Cdsign a g j) % 2) * (↑(Craw a j i) - 4294967296)
      obtain k | k := flag (e i u.1 j u.2) <;> rw [k.1] <;> omega
    --> u : ¬(i < Cmr g ∧ j < Cmc g)
    · rw [mu_zero, mu_zero, mul_zero] <;> omega
  trans ‖S g a * (of fun i j : Fin CD => (mu d a i j : ℝ))ᵀ * S a g‖
  --> ⊢ ‖of fun i j => ↑(mu d g ↑i ↑j)‖ ≤ ‖S g a * (of fun i j => ↑(mu d a ↑i ↑j))ᵀ * S a g‖
  · refine (congrArg _ ?_).le; ext; simp [S, e]; /-> i✝ j✝ : Fin CD  ⊢ (-1) ^ (Cdsign g a ↑i✝ + Cdsign a g ↑j✝) * ↑(mu d a ↑j✝ ↑i✝) = (-1) ^ Cdsign g a ↑i✝ * ↑(mu d a ↑j✝ ↑i✝) * (-1) ^ Cdsign a g ↑j✝ -/ ring
  --> ⊢ ‖S g a * (of fun i j => ↑(mu d a ↑i ↑j))ᵀ * S a g‖ ≤ ‖of fun i j => ↑(mu d a ↑i ↑j)‖
  · grw [l2_opNorm_mul, l2_opNorm_mul, s, s, CT.norm_tr]; /-> ⊢ 1 * ‖of fun i j => ↑(mu d a ↑i ↑j)‖ * 1 ≤ ‖of fun i j => ↑(mu d a ↑i ↑j)‖ -/ simp
lemma key_norm (z : g ≠ 0) (h : 0 < Cunit g) : ‖(key (Cmx d) g : Blk CD)‖ ≤ Cxnrm g ↔ ‖of fun i j : Fin CD => (mu d g i j : ℝ)‖ ≤ Cxmd 3 g := by
  rw [show key (Cmx d) g = Cunit g • of fun i j : Fin CD => (mu d g i j : ℝ) by ext; simp [key, z, Cm_eq], norm_smul, Real.norm_of_nonneg h.le]
  --> ⊢ Cunit g * ‖of fun i j => ↑(mu d g ↑i ↑j)‖ ≤ Cxnrm g ↔ ‖of fun i j => ↑(mu d g ↑i ↑j)‖ ≤ ↑(Cxmd 3 g)
  exact mul_le_mul_iff_right₀ h
keep_only … (185 numbers)  in
lemma Checked.norm (h : Checked) (hg : g < CxNG) : ‖(key (Cmx d) g : Blk CD)‖ ≤ Cxnrm g := by
  induction g using Nat.strong_induction_on with | _ g ih => ?_
  --> ih : ∀ m < g, m < CxNG → ‖key (Cmx d) m‖ ≤ Cxnrm m
  obtain ⟨hu, -, k⟩ := flag (h.2.2.2 g hg)
  --> hu : 0 < Cunit g
  by_cases z : g = 0
  --> z : g = 0
  · rw [if_neg (z ▸ h.1.1.not_ge), if_pos z] at k; rw [Cxnrm, k, key, if_pos z]; /-> k : Cunit g * ↑(Cxmd 3 g) = 1  ⊢ ‖1‖ ≤ 1 -/ exact CT.norm_id
  --> z : ¬g = 0
  rw [key_norm z hu]
  --> ⊢ ‖of fun i j => ↑(mu d g ↑i ↑j)‖ ≤ ↑(Cxmd 3 g)
  by_cases u : g < CNG; swap
  --> u : ¬g < CNG
  · grw [← (if_pos (not_lt.1 u)).mp k, CT.norm_le_hs, Nat.cast_mul]
    --> ⊢ hs (of fun i j => ↑(mu d g ↑i ↑j)) ≤ ↑524288 * ↑CD
    refine hs_max (by simp) fun i j => ?_
    --> i j : Fin CD  ⊢ |of (fun i j => ↑(mu d g ↑i ↑j)) i j| ≤ ↑524288
    rw [of_apply, ← Int.cast_abs, ← Nat.cast_natAbs, Nat.cast_le]
    --> ⊢ (mu d g ↑i ↑j).natAbs ≤ 524288
    simp only [mu, Cxraw, if_neg u, Pgauss]; split_ifs <;> omega
  --> u : g < CNG
  have e i j : mu d g i j = Craw g i j - cH := by rw [mu, Cxraw, if_pos u]
  rw [if_neg u.not_ge, if_neg z] at k
  --> k : if Cxmd 9 g ≠ 0 then Cxmirror g (Cxmd 9 g) = 1 else if Cxmd 2 g = 0 then ∑ i ∈ range (Cmr g), ↑(∑ j ∈ range (Cmc g), Cxsquare (Craw g i j) (if i = j then min (Cxmd 5 g) (Cxmd 3 g) else 0)) ≤ ↑(Cxmd 3 g - min (Cxmd 5 g) (Cxmd 3 g)) ^ 2 else CD < Cxmd 3 g / Cxmd 2 g - CD ∧ Cxnormok g (min (Cmr g) (Cmc g)) (max (Cmr g) (Cmc g)) (Cxmd 2 g) (Cxmd 3 g / Cxmd 2 g - CD) = 0
  split_ifs at k with _ q
  --> _ : Cxmd 9 g ≠ 0;  k : Cxmirror g (Cxmd 9 g) = 1
  · obtain ⟨⟨z, l⟩, -, e, -⟩ := flag k
    --> z : 0 < Cxmd 9 g;  l : Cxmd 9 g < g;  e : Cxmd 3 g = Cxmd 3 (Cxmd 9 g)
    grw [mirror u k, e, ← key_norm z.ne' (flag (h.2.2.2 _ (l.trans hg))).1, ih _ l (l.trans hg)]
  --> _ : ¬Cxmd 9 g ≠ 0;  q : Cxmd 2 g = 0
  --> k : ∑ i ∈ range (Cmr g), ↑(∑ j ∈ range (Cmc g), Cxsquare (Craw g i j) (if i = j then min (Cxmd 5 g) (Cxmd 3 g) else 0)) ≤ ↑(Cxmd 3 g - min (Cxmd 5 g) (Cxmd 3 g)) ^ 2
  · simpa using frob (d := d) e k
  --> _ : ¬Cxmd 9 g ≠ 0;  q : ¬Cxmd 2 g = 0
  --> k : CD < Cxmd 3 g / Cxmd 2 g - CD ∧ Cxnormok g (min (Cmr g) (Cmc g)) (max (Cmr g) (Cmc g)) (Cxmd 2 g) (Cxmd 3 g / Cxmd 2 g - CD) = 0
  refine le_trans (b := (Cxmd 2 g * (Cxmd 3 g / Cxmd 2 g - CD : ℕ) + Cxmd 2 g * CD : ℝ)) ?_ (by
    --> ⊢ ↑(Cxmd 2 g) * ↑(Cxmd 3 g / Cxmd 2 g - CD) + ↑(Cxmd 2 g) * ↑CD ≤ ↑(Cxmd 3 g)
    norm_cast; rw [← mul_add, Nat.sub_add_cancel (by omega)]; /-> ⊢ Cxmd 2 g * (Cxmd 3 g / Cxmd 2 g) ≤ Cxmd 3 g -/ apply Nat.mul_div_le)
  --> ⊢ ‖of fun i j => ↑(mu d g ↑i ↑j)‖ ≤ ↑(Cxmd 2 g) * ↑(Cxmd 3 g / Cxmd 2 g - CD) + ↑(Cxmd 2 g) * ↑CD
  by_cases m : min (Cmr g) (Cmc g) = Cmr g
  --> m : min (Cmr g) (Cmc g) = Cmr g
  · rw [← CT.norm_tr]
    --> ⊢ ‖(of fun i j => ↑(mu d g ↑i ↑j))ᵀ‖ ≤ ↑(Cxmd 2 g) * ↑(Cxmd 3 g / Cxmd 2 g - CD) + ↑(Cxmd 2 g) * ↑CD
    exact normok k.1.le (by omega) k.2 (mu d g) (fun i k _ => mu_zero (by omega)) fun i k => by rw [if_pos m, e]
  --> m : ¬min (Cmr g) (Cmc g) = Cmr g
  · exact normok k.1.le (by omega) k.2 (fun i k => mu d g k i) (fun i k _ => mu_zero (by omega)) fun i k => by rw [if_neg m, e]
end
end CX
end

section -- Z.C2.MWord
keep_only … (373 numbers) 
/-! What the words of a job's table mean, as integers. -/
namespace CX
open Finset Numerics Chance
set_option maxHeartbeats 200000
noncomputable section
open scoped Quick239
variable {d : Draw} {T rd : ℕ → ℕ} {B : Desc} {x : Term} {p a b i j k l n s t v w : ℕ}
keep_only … (77 numbers)  in
lemma more_eq (f : ℕ → ℕ) (h : k ≤ w ∧ k % 4 = w % 4) (e : k < w → a = ∑ i ∈ Ico (k + 4) w, f i) : more w k (four f k + a) = ∑ i ∈ Ico k w, f i := by
  obtain rfl | u := h.1.eq_or_lt; /-> h : k ≤ k ∧ k % 4 = k % 4;  e : k < k → a = ∑ i ∈ Ico (k + 4) k, f i  ⊢ more k k (four f k + a) = ∑ i ∈ Ico k k, f i -/ · simp [more, zzzero]
  --> u : k < w
  rw [more, if_pos (.inl u.ne'), e u, ← sum_Ico_consecutive _ (k.le_add_right 4) (by omega : _ ≤ w), sum_Ico_eq_sum_range f k]
  --> ⊢ four f k + ∑ i ∈ Ico (k + 4) w, f i = ∑ k_1 ∈ range (k + 4 - k), f (k + k_1) + ∑ i ∈ Ico (k + 4) w, f i
  simp [four, sum_range_succ, add_assoc]
keep_only … (37 numbers)  in
lemma chain_eq (f : ℕ → ℕ) (h : k ≤ w ∧ k % 4 = w % 4 ∧ w ≤ k + 16 * n) : chain (four f) w n k = ∑ i ∈ Ico k w, f i := by
  induction n generalizing k with rw [chain]
  --> h : k ≤ w ∧ k % 4 = w % 4 ∧ w ≤ k + 16 * 0  ⊢ 0 = ∑ i ∈ Ico k w, f i
  | zero => rw [Ico_eq_empty (by omega), sum_empty]
  | succ n ih =>
    --> ih : ∀ {k : ℕ}, k ≤ w ∧ k % 4 = w % 4 ∧ w ≤ k + 16 * n → chain (four f) w n k = ∑ i ∈ Ico k w, f i
    --> h : k ≤ w ∧ k % 4 = w % 4 ∧ w ≤ k + 16 * (n + 1)
    --> ⊢ more w k (sixteen (four f) w k (chain (four f) w n (k + 16))) = ∑ i ∈ Ico k w, f i
    rw [sixteen, add_comm (more ..)]
    --> ⊢ more w k (four f k + more w (k + 4) (four f (k + 4) + more w (k + 8) (four f (k + 8) + more w (k + 12) (four f (k + 12) + chain (four f) w n (k + 16))))) = ∑ i ∈ Ico k w, f i
    iterate 4 refine more_eq f (by omega) fun _ => ?_
    --> x✝³ : k < w;  x✝² : k + 4 < w;  x✝¹ : k + 8 < w;  x✝ : k + 12 < w
    --> ⊢ chain (four f) w n (k + 16) = ∑ i ∈ Ico (k + 12 + 4) w, f i
    exact ih (by omega)
keep_only … (142 numbers)  in
lemma sum_pieces {M} [AddCommMonoid M] (f : ℕ → M) (w : ℕ) (h : s = n + 1) :
    ∑ k ∈ range w, f k = ∑ u ∈ range ((w + n) / s), ∑ i ∈ range (min (w - s * u) s), f (s * u + i) := by
  have := Nat.lt_mul_div_succ (w + n) (show 0 < s by omega)
  --> this : w + n < s * ((w + n) / s + 1)
  rw [sum_range_induction _ (fun n => ∑ k ∈ range (min w (s * n)), f k) (by simp) (_ / _), min_eq_left (by linarith)]
  --> ⊢ ∀ k < (w + n) / s, ∑ k ∈ range (min w (s * (k + 1))), f k = ∑ k ∈ range (min w (s * k)), f k + ∑ i ∈ range (min (w - s * k) s), f (s * k + i)
  intro u hu
  --> u : ℕ;  hu : u < (w + n) / s
  --> ⊢ ∑ k ∈ range (min w (s * (u + 1))), f k = ∑ k ∈ range (min w (s * u)), f k + ∑ i ∈ range (min (w - s * u) s), f (s * u + i)
  replace := (Nat.mul_le_mul_left s hu).trans (Nat.mul_div_le ..)
  --> this : s * u.succ ≤ w + n
  rw [Nat.mul_succ] at this ⊢
  --> this : s * u + s ≤ w + n  ⊢ ∑ k ∈ range (min w (s * u + s)), f k = …
  rw [min_eq_right (b := s * u) (by omega), ← sum_range_add]; congr! 2; /-> ⊢ min w (s * u + s) = s * u + min (w - s * u) s -/ omega
lemma nz_eq (h : Cxnz a < cH ^ 7) : a ≠ 0 ∧ Cxnz a = a := by unfold Cxnz Cxhuge at *; /-> h : (if a ≠ 0 then a else 4294967296 ^ 7) < 4294967296 ^ 7  ⊢ a ≠ 0 ∧ (if a ≠ 0 then a else 4294967296 ^ 7) = a -/ split_ifs at h ⊢ <;> omega
keep_only … (61 numbers)  in
lemma kern_eq (hr : ∀ i < p, rd i = T i) (e : kern rd p (a + w) (b + w - 1) w = s) (z : s < cH ^ 7)
    (h : w % 4 = 0 ∧ 0 < w ∧ w ≤ cW ∧ cW < a ∧ cW < b ∧ a + w < p ∧ b + w ≤ p) :
    (s + (if b + w < p then T (b + w) else 0 : ℕ) : ℤ) = T (a + w) + ∑ k ∈ range w, (halves (T (a + k) + T (b + k)) : ℤ) := by
  have c (f) := (if_pos (.inl h.2.1.ne')).symm.trans (chain_eq (w := w) (n := 6) (k := 0) f (by omega))
  --> c : ∀ (f : ℕ → ℕ), sixteen (four f) w 0 (chain (four f) w 5 (0 + 16)) = ∑ i ∈ Ico 0 w, f i
  rw [kern, max_eq_left (by omega), max_eq_left (by omega), if_pos (by omega), c, ← range_eq_Ico, ← sum_range_reflect,
    sum_congr rfl (g := fun k => halves (T (a + k) + T (b + k))), Nat.sub_add_cancel (by omega), Nat.sub_zero (a + w), hr (a + w) (by omega), ite_congr rfl (hr _) fun _ => rfl] at e
  --> e : Cxnz (∑ k ∈ range w, halves (T (a + k) + T (b + k)) + 0 * rd (b + w - 1 - 0) + T (a + w) - if b + w < p then T (b + w) else 0) = s
  · have := nz_eq (e ▸ z)
    --> this : (∑ k ∈ range w, halves (T (a + k) + T (b + k)) + 0 * rd (b + w - 1 - 0) + T (a + w) - if b + w < p then T (b + w) else 0) ≠ 0 ∧ Cxnz (∑ k ∈ range w, halves (T (a + k) + T (b + k)) + 0 * rd (b + w - 1 - 0) + T (a + w) - if b + w < p then T (b + w) else 0) = ∑ k ∈ range w, halves (T (a + k) + T (b + k)) + 0 * rd (b + w - 1 - 0) + T (a + w) - if b + w < p then T (b + w) else 0
    rw [← Nat.cast_sum]; clear c; generalize ite (b + w < p) _ _ = y at *; /-> y : ℕ;  e : Cxnz (∑ k ∈ range w, halves (T (a + k) + T (b + k)) + 0 * rd (b + w - 1 - 0) + T (a + w) - y) = s;  this : … - y ≠ 0 ∧ Cxnz (… - y) = … - y  ⊢ ↑s + ↑y = ↑(T (a + w)) + ↑(∑ x ∈ range w, halves (T (a + x) + T (b + x))) -/ omega
  --> e : Cxnz (∑ j ∈ range w, halves (rd (a + w - (w - 1 - j + 1)) + rd (b + w - 1 - (w - 1 - j))) + 0 * rd (b + w - 1 - 0) + rd (a + w - 0) - if b + w - 1 + 1 < p then rd (b + w - 1 + 1) else 0) = s
  --> ⊢ ∀ x ∈ range w, halves (rd (a + w - (w - 1 - x + 1)) + rd (b + w - 1 - (w - 1 - x))) = halves (T (a + x) + T (b + x))
  · intro k hk
    --> k : ℕ;  hk : k ∈ range w
    --> ⊢ halves (rd (a + w - (w - 1 - k + 1)) + rd (b + w - 1 - (w - 1 - k))) = halves (T (a + k) + T (b + k))
    rw [mem_range] at hk
    --> hk : k < w
    rw [hr _ (by omega), hr _ (by omega)]; /-> ⊢ halves (T (a + w - (w - 1 - k + 1)) + T (b + w - 1 - (w - 1 - k))) = halves (T (a + k) + T (b + k)) -/ congr! 3 <;> omega
keep_only … (86 numbers)  in
lemma recip (hv : v * s + k < 2000000) (hk : k < s) (h : 1 < s ∧ s ≤ 1000) (e : a = (v * s + k) % cH * ((cH / s + 1) % cH)) :
    a / cH = v ∧ a % cH * (s % cH) / cH = k := by
  have : cH / s ≤ cH / 2 := Nat.div_le_div_left h.1 two_pos
  rw [Nat.mod_eq_of_lt (by omega), Nat.mod_eq_of_lt (by omega)] at e
  --> e : a = (v * s + k) * (4294967296 / s + 1)
  obtain ⟨u, hu, e1⟩ : ∃ u ≤ 1000, s * (cH / s + 1) = cH + u := ⟨s - cH % s, by omega, by
    --> ⊢ s * (4294967296 / s + 1) = 4294967296 + (s - 4294967296 % s)
    have := Nat.div_add_mod cH s; have := Nat.mod_lt cH (show 0 < s by omega); rw [mul_add]; /-> this✝ : s * (4294967296 / s) + 4294967296 % s = 4294967296;  this : 4294967296 % s < s  ⊢ s * (4294967296 / s) + s * 1 = 4294967296 + (s - 4294967296 % s) -/ omega⟩
  generalize cH / s + 1 = r at *
  --> r : ℕ;  e : a = (v * s + k) * r;  e1 : s * r = 4294967296 + u
  have e2 : a = v * cH + (v * u + k * r) := by linear_combination e + v * e1
  have e3 : (v * u + k * r) * s = k * cH + u * (v * s + k) := by linear_combination k * e1
  have := Nat.mul_le_mul_right (v * s + k) hu
  --> this : u * (v * s + k) ≤ 1000 * (v * s + k)
  have : v * u + k * r < cH := Nat.lt_of_mul_lt_mul_right (a := s) (by omega)
  rw [show a % cH = v * u + k * r by omega, Nat.mod_eq_of_lt (by omega)]; /-> ⊢ a / 4294967296 = v ∧ (v * u + k * r) * s / 4294967296 = k -/ omega
keep_only … (35 numbers)  in
lemma Ok.cell (h : Ok d T B) (hq : n < B.words) (hv : v * B.st + k < 2000000) (hk : k < B.st) (e : n + (n - B.hw) = v * B.st + k) :
    ∃ rd, (∀ i < B.base + n, rd i = T i) ∧ T (B.base + n) = cell rd (Cxraw d B.fv) (B.base + n) B B (if n < B.hw then 0 else 1) v k ∧ T (B.base + n) ≠ 0 := by
  have := h.dims; have s := h.small; have := h.st.imp_right (·.1); have := h.lin.imp_right (·.1)
  --> this✝¹ : (B.h ≤ B.pv ∧ B.pv = Cxnp B.id * B.nv ∧ B.pv ≤ 4000) ∧ B.nv ≤ CD ∧ B.len ≤ CD ∧ B.len % 2 = 0 ∧ B.op ≤ 3
  --> s : B.dv ≤ 1152921504606846976 ∧ CD ≤ 1000 ∧ B.t0 < 268435456 ∧ B.nt ≤ 1000 ∧ B.inv = 4294967296 / B.st + 1
  --> this✝ : B.op = 3 ∨ B.st = B.len
  --> this : B.op ≠ 3 ∨ B.st % 4 = 1 ∧ 1 < B.st ∧ B.len ≤ Cxnp B.id * (2 * (B.st - 1)) ∧ B.st ≤ 97 ∧ 639 < B.base ∧ B.hw = 268435456
  have r := recip hv hk (by omega) rfl
  --> r : (v * B.st + k) % 4294967296 * ((4294967296 / B.st + 1) % 4294967296) / 4294967296 = v ∧ (v * B.st + k) % 4294967296 * ((4294967296 / B.st + 1) % 4294967296) % 4294967296 * (B.st % 4294967296) / 4294967296 = k
  simpa only [CX.go, s.2.2.2, show (if n < B.hw then n else n + (n - B.hw)) = v * B.st + k by split_ifs <;> omega, r] using h.go n hq
keep_only … (48 numbers)  in
lemma Ok.lin_cell (h : Ok d T B) (o : B.op = 3) (hv : v < B.pv + B.h) (hk : k < B.st) (e : p = B.base + v * B.st + k) :
    ∃ rd, (∀ i < p, rd i = T i) ∧ T p ≠ 0 ∧ T p =
      if k + 1 = B.st then Cxfits (kern rd p 639 (p - 1) k) else let j := 2 * (B.low v / B.nv * (B.st - 1) + k)
      if j < B.len then CX.lin rd B (B.low v % B.nv % cG) (j % cG) (if v < B.h then 1 else if v < B.pv then 0 else 2) else 5476377147201290240 := by
  have := h.dims; have := h.small; have := (h.lin.neg_resolve_left o).1; have := addr_lt (show v < 8000 by omega) hk
  --> this✝² : (B.h ≤ B.pv ∧ B.pv = Cxnp B.id * B.nv ∧ B.pv ≤ 4000) ∧ B.nv ≤ CD ∧ B.len ≤ CD ∧ B.len % 2 = 0 ∧ B.op ≤ 3
  --> this✝¹ : B.dv ≤ 1152921504606846976 ∧ CD ≤ 1000 ∧ B.t0 < 268435456 ∧ B.nt ≤ 1000 ∧ B.inv = 4294967296 / B.st + 1
  --> this✝ : B.st % 4 = 1 ∧ 1 < B.st ∧ B.len ≤ Cxnp B.id * (2 * (B.st - 1)) ∧ B.st ≤ 97 ∧ 639 < B.base ∧ B.hw = 268435456
  --> this : v * B.st + k < 8000 * B.st
  obtain ⟨rd, a, b, c⟩ := h.cell (v := v) ((addr_lt hv hk).trans_eq (if_pos o).symm) (by omega) hk (by omega)
  --> rd : ℕ → ℕ;  a : ∀ i < B.base + (v * B.st + k), rd i = T i
  --> b : T (B.base + (v * B.st + k)) = CX.cell rd (Cxraw d B.fv) (B.base + (v * B.st + k)) B B (if v * B.st + k < B.hw then 0 else 1) v k
  --> c : T (B.base + (v * B.st + k)) ≠ 0
  rw [← add_assoc, ← e] at a b c
  --> a : ∀ i < p, rd i = T i
  --> b : T p = CX.cell rd (Cxraw d B.fv) p B B (if v * B.st + k < B.hw then 0 else 1) v k;  c : T p ≠ 0
  refine ⟨rd, a, c, ?_⟩
  --> ⊢ T p = if k + 1 = B.st then Cxfits (kern rd p 639 (p - 1) k) else let j := 2 * (B.low v / B.nv * (B.st - 1) + k); if j < B.len then CX.lin rd B (B.low v % B.nv % 268435456) (j % 268435456) (if v < B.h then 1 else if v < B.pv then 0 else 2) else 5476377147201290240
  rw [b, CX.cell, if_neg (by omega), if_neg hv.not_ge, B.st.mod_eq_of_lt (by omega), add_zero]
keep_only … (52 numbers)  in
lemma halves_eq {m0 m1 x0 x1 : ℤ} (h : m0.natAbs < cP ∧ m1.natAbs < cP ∧ a = m1 + cP + cSH * (m0 + cP))
    (k : x0.natAbs ≤ cO ∧ x1.natAbs ≤ cO ∧ b = x0 + cO + cSH * (x1 + cO)) : halves (a + b) = (m1 + x0 + cS) * (m0 + x1 + cS) := by
  rw [halves, mul_comm, Nat.cast_mul]; /-> ⊢ ↑((a + b) % 4294967296) * ↑((a + b) / 17179869184) = (m1 + x0 + 385875968) * (m0 + x1 + 385875968) -/ congr! 1 <;> omega
lemma Ok.sum (h : Ok d T B) (o : B.op = 3) (f : ℕ → ℤ) (z : ∀ l, B.len ≤ l → f l = 0) : ∑ l ∈ range CD, f l =
    ∑ s ∈ range (Cxnp B.id), ∑ k ∈ range (B.st - 1), (f (2 * (s * (B.st - 1)) + 2 * k) + f (2 * (s * (B.st - 1)) + (2 * k + 1))) := by
  rw [eventually_constant_sum z h.dims.2.2.1, ← eventually_constant_sum z (h.lin.neg_resolve_left o).1.2.2.1, mul_comm, sum_chunks]
  --> ⊢ ∑ l ∈ range (Cxnp B.id), ∑ t ∈ range (2 * (B.st - 1)), f (2 * (B.st - 1) * l + t) = …
  simp [sum_chunks, sum_range_succ, mul_assoc, mul_comm (B.st - 1)]
keep_only … (91 numbers)  in
lemma shift {y c : ℕ} (h : y + c * (a - b) - c * (b - a) ≠ 0) : (y + c * (a - b) - c * (b - a) : ℕ) = y + c * (a - b : ℤ) := by
  rw [Nat.cast_sub (by omega), show (a - b : ℤ) = (a - b : ℕ) - (b - a : ℕ) by omega]; push_cast; /-> ⊢ ↑y + ↑c * ↑(a - b) - ↑c * ↑(b - a) = ↑y + ↑c * (↑(a - b) - ↑(b - a)) -/ ring
/-- Entry `j` of vector `v` of a lin block. -/
def dig (T : ℕ → ℕ) (B : Desc) (v j : ℕ) : ℤ :=
  let w := T (B.base + v * B.st + j / 2)
  if v < B.pv + B.h ∧ 2 * (B.low v / B.nv * (B.st - 1)) + j < B.len then (if j % 2 = 0 then w % cSH else w / cSH : ℕ) - cO else 0
/-- Its low limbs if `v = 0`, and its high limbs if `v = B.pv`. -/
def lay (T : ℕ → ℕ) (B : Desc) (v i j : ℕ) := if i < B.nv ∧ j < B.len then dig T B (v + (j / (2 * (B.st - 1)) * B.nv + i)) (j % (2 * (B.st - 1))) else 0
/-- The integer matrices of lin blocks and of the others. -/
def SL (T : ℕ → ℕ) (B : Desc) (i j : ℕ) : ℤ := lay T B 0 i j + cG * lay T B B.pv i j
def SM (T : ℕ → ℕ) (B : Desc) (i j : ℕ) : ℤ := if i < B.nv ∧ j < B.len then raw T B.base B.hw (i * B.len + j) - cZ else 0
lemma dig_zero (h : B.pv + B.h ≤ v) : dig T B v j = 0 := if_neg (by omega)
lemma lay_zero (h : B.nv ≤ i ∨ B.len ≤ j) : lay T B v i j = 0 := if_neg (by omega)
lemma low_eq (hv : v = 0 ∨ v = B.pv) (h : i < B.pv) : B.low (v + i) = i := by unfold Desc.low; /-> ⊢ (if v + i < B.pv then v + i else v + i - B.pv) = i -/ split_ifs <;> omega
lemma lay_eq (hv : v = 0 ∨ v = B.pv) (hi : i < B.nv) (h : s * B.nv + i < B.pv) (hl : l < 2 * (B.st - 1)) :
    lay T B v i (2 * (s * (B.st - 1)) + l) = dig T B (v + (s * B.nv + i)) l := by
  rw [lay]; split_ifs with u
  --> u : i < B.nv ∧ 2 * (s * (B.st - 1)) + l < B.len
  --> ⊢ dig T B (v + ((2 * (s * (B.st - 1)) + l) / (2 * (B.st - 1)) * B.nv + i)) ((2 * (s * (B.st - 1)) + l) % (2 * (B.st - 1))) = dig T B (v + (s * B.nv + i)) l
  · simp only [mul_left_comm 2, addr_eq hl]
  --> u : ¬(i < B.nv ∧ 2 * (s * (B.st - 1)) + l < B.len)  ⊢ 0 = dig T B (v + (s * B.nv + i)) l
  · exact (if_neg (by rw [low_eq hv h, (addr_eq hi _).1]; omega)).symm
lemma Ok.place (h : Ok d T B) (o : B.op = 3) (hi : i < B.nv) (hj : j < B.len) :
    ∃ s l, s * B.nv + i < B.pv ∧ l < 2 * (B.st - 1) ∧ j = 2 * (s * (B.st - 1)) + l := by
  obtain ⟨-, _, e, -⟩ := (h.lin.neg_resolve_left o).1
  --> left✝ : 1 < B.st;  e : B.len ≤ Cxnp B.id * (2 * (B.st - 1))
  exact ⟨_, _, h.dims.1.2.1 ▸ addr_lt (Nat.div_lt_of_lt_mul (hj.trans_le (e.trans_eq (mul_comm ..)))) hi, j.mod_lt (by omega), by rw [mul_left_comm, Nat.div_add_mod']⟩
lemma digits_le : digits B l a b % cSH ≤ cB ∧ digits B l a b / cSH ≤ cB := by
  unfold digits; generalize limb l a = x, limb' l b = y; /-> x y : ℕ  ⊢ (if a ≠ B.add ∧ b ≠ B.add ∧ 0 < x ∧ x ≤ 637534208 ∧ 0 < y ∧ y ≤ 637534208 then x + 17179869184 * y else 0) % 17179869184 ≤ 637534208 ∧ (if a ≠ B.add ∧ b ≠ B.add ∧ 0 < x ∧ x ≤ 637534208 ∧ 0 < y ∧ y ≤ 637534208 then x + 17179869184 * y else 0) / 17179869184 ≤ 637534208 -/ split_ifs <;> omega
keep_only … (60 numbers)  in
lemma Ok.word (h : Ok d T B) (o : B.op = 3) (hv : v < B.pv + B.h) (hk : k + 1 < B.st) :
    (dig T B v (2 * k)).natAbs ≤ cO ∧ (dig T B v (2 * k + 1)).natAbs ≤ cO ∧
    T (B.base + v * B.st + k) = dig T B v (2 * k) + cO + cSH * (dig T B v (2 * k + 1) + cO) := by
  obtain ⟨rd, -, -, e⟩ := h.lin_cell o hv (Nat.lt_of_succ_lt hk) rfl
  --> rd : ℕ → ℕ
  --> e : T (B.base + v * B.st + k) = if k + 1 = B.st then Cxfits (kern rd (B.base + v * B.st + k) 639 (B.base + v * B.st + k - 1) k) else have j := 2 * (B.low v / B.nv * (B.st - 1) + k); if j < B.len then CX.lin rd B (B.low v % B.nv % 268435456) (j % 268435456) (if v < B.h then 1 else if v < B.pv then 0 else 2) else 5476377147201290240
  have := h.dims
  --> this : (B.h ≤ B.pv ∧ B.pv = Cxnp B.id * B.nv ∧ B.pv ≤ 4000) ∧ B.nv ≤ CD ∧ B.len ≤ CD ∧ B.len % 2 = 0 ∧ B.op ≤ 3
  rw [if_neg hk.ne] at e
  --> e : T (B.base + v * B.st + k) = …
  simp only [dig, show 2 * k / 2 = k by omega, show (2 * k + 1) / 2 = k by omega]
  generalize T _ = w at e ⊢
  --> w : ℕ
  --> e : w = have j := 2 * (B.low v / B.nv * (B.st - 1) + k); if j < B.len then CX.lin rd B (B.low v % B.nv % 268435456) (j % 268435456) (if v < B.h then 1 else if v < B.pv then 0 else 2) else 5476377147201290240
  --> ⊢ (long)
  have : w % cSH ≤ cB ∧ w / cSH ≤ cB := by rw [e]; dsimp only; split; /-> h✝ : 2 * (B.low v / B.nv * (B.st - 1) + k) < B.len  ⊢ CX.lin rd B (B.low v % B.nv % 268435456) (2 * (B.low v / B.nv * (B.st - 1) + k) % 268435456) (if v < B.h then 1 else if v < B.pv then 0 else 2) % 17179869184 ≤ 637534208 ∧ CX.lin rd B (B.low v % B.nv % 268435456) (2 * (B.low v / B.nv * (B.st - 1) + k) % 268435456) (if v < B.h then 1 else if v < B.pv then 0 else 2) / 17179869184 ≤ 637534208 -/ exacts [digits_le, by norm_num]
  replace e (a) := e.trans (if_neg a)
  --> e : ¬2 * (B.low v / B.nv * (B.st - 1) + k) < B.len → w = 5476377147201290240  ⊢ (long)
  split_ifs <;> omega
keep_only … (85 numbers)  in
lemma Ok.corr (h : Ok d T B) (o : B.op = 3) (hv : v < B.pv + B.h) (hw : w + 1 = B.st) :
    T (B.base + v * B.st + w) = cZM + ∑ k ∈ range w, (0 + dig T B v (2 * k) + cS) * (0 + dig T B v (2 * k + 1) + cS) := by
  obtain ⟨rd, hr, z, e⟩ := h.lin_cell o hv hw.le rfl
  --> rd : ℕ → ℕ;  hr : ∀ i < B.base + v * B.st + w, rd i = T i;  z : T (B.base + v * B.st + w) ≠ 0
  --> e : T (B.base + v * B.st + w) = if w + 1 = B.st then Cxfits (kern rd (B.base + v * B.st + w) 639 (B.base + v * B.st + w - 1) w) else have j := 2 * (B.low v / B.nv * (B.st - 1) + w); if j < B.len then CX.lin rd B (B.low v % B.nv % 268435456) (j % 268435456) (if v < B.h then 1 else if v < B.pv then 0 else 2) else 5476377147201290240
  have := (h.lin.neg_resolve_left o).1
  --> this : B.st % 4 = 1 ∧ 1 < B.st ∧ B.len ≤ Cxnp B.id * (2 * (B.st - 1)) ∧ B.st ≤ 97 ∧ 639 < B.base ∧ B.hw = 268435456
  rw [if_pos hw, show 639 = 639 - w + w by omega, Cxfits] at e
  --> e : T (B.base + v * B.st + w) = if kern rd (B.base + v * B.st + w) (639 - w + w) (B.base + v * B.st + w - 1) w ≤ 18446744073709551615 then kern rd (B.base + v * B.st + w) (639 - w + w) (B.base + v * B.st + w - 1) w else 0
  obtain ⟨u, -⟩ := ite_ne_right_iff.1 (e ▸ z)
  --> u : kern rd (B.base + v * B.st + w) (639 - w + w) (B.base + v * B.st + w - 1) w ≤ 18446744073709551615
  rw [if_pos u] at e
  --> e : T (B.base + v * B.st + w) = kern rd (B.base + v * B.st + w) (639 - w + w) (B.base + v * B.st + w - 1) w
  have k := kern_eq hr e.symm (by omega) (by omega)
  --> k : ↑(T (B.base + v * B.st + w)) + ↑(if B.base + v * B.st + w < B.base + v * B.st + w then T (B.base + v * B.st + w) else 0) = ↑(T (639 - w + w)) + ∑ k ∈ range w, ↑(halves (T (639 - w + k) + T (B.base + v * B.st + k)))
  rw [if_neg (lt_irrefl _), h.zero (639 - w + w) (by omega), Nat.cast_zero, add_zero] at k
  --> k : ↑(T (B.base + v * B.st + w)) = ↑1152921504673955840 + …
  rw [k, Nat.cast_ofNat]
  --> ⊢ 1152921504673955840 + ∑ k ∈ range w, ↑(halves (T (639 - w + k) + T (B.base + v * B.st + k))) = …
  congr! 2 with k hk
  --> k : ℕ;  hk : k ∈ range w
  --> ⊢ ↑(halves (T (639 - w + k) + T (B.base + v * B.st + k))) = (0 + dig T B v (2 * k) + 385875968) * (0 + dig T B v (2 * k + 1) + 385875968)
  rw [mem_range] at hk
  --> hk : k < w
  rw [h.zero _ (by omega)]
  --> ⊢ ↑(halves (1152921504673955840 + T (B.base + v * B.st + k))) = …
  exact halves_eq (by norm_num) (h.word o hv (by omega))
keep_only … (88 numbers)  in
lemma Link.dot (h : Link d T B x t) (o : B.op = 2) (m : B.h ≠ 2) (hr : ∀ i < p, rd i = T i) (hp : B.base ≤ p) (hi : i < B.nv) (hs : s < Cxmd 6 x.f)
    (hv : v < x.src.pv + x.src.h) (z : kern rd p a b x.w < cH ^ 7) (ha : a = x.c + s * Cxmd 7 x.f + i * (x.w + 1)) (hb : b + 1 = x.b + v * x.src.st) :
    kern rd p a b x.w = cC + ∑ k ∈ range x.w, let f l := mu d x.f i (2 * (s * x.w) + l) * dig T x.src v l; f (2 * k) + f (2 * k + 1) := by
  obtain ⟨c, u, f⟩ := h.key o m
  --> c : ℕ
  --> u : 639 < c ∧ x.c = c + x.w ∧ c + Cxkw x.f ≤ B.base ∧ Cxmd 8 x.f = 0 ∧ Cxmd 7 x.f = Cxmd 4 x.f * x.src.st
  --> f : ∀ q < Cxkw x.f, T (c + q) = kword d x.f q ∧ T (c + q) ≠ 0
  obtain ⟨-, o, -, -, -, xw, -, -, le, hw, -⟩ := h.mul o
  --> o : x.src.op = 3;  xw : x.w = Cxmd 1 x.f;  le : B.nv ≤ Cxmd 4 x.f;  hw : Cxmd 1 x.f + 1 = x.src.st
  have := (h.ok.lin.neg_resolve_left o).1
  --> this : x.src.st % 4 = 1 ∧ 1 < x.src.st ∧ x.src.len ≤ Cxnp x.src.id * (2 * (x.src.st - 1)) ∧ x.src.st ≤ 97 ∧ 639 < x.src.base ∧ x.src.hw = 268435456
  have := h.le
  --> this : x.src.base + x.src.words ≤ B.base
  rw [Desc.words, if_pos o] at this
  --> this : x.src.base + (x.src.pv + x.src.h) * x.src.st ≤ B.base
  replace ha : a = x.c + (s * Cxmd 4 x.f + i) * (x.w + 1) := by rw [ha, u.2.2.2.2, xw, hw]; /-> ⊢ x.c + s * (Cxmd 4 x.f * x.src.st) + i * x.src.st = x.c + (s * Cxmd 4 x.f + i) * x.src.st -/ ring
  rw [Cxkw, if_pos u.2.2.2.1] at u f
  --> u : 639 < c ∧ x.c = c + x.w ∧ c + Cxmd 6 x.f * Cxmd 4 x.f * (Cxmd 1 x.f + 1) ≤ B.base ∧ …
  --> f : ∀ q < Cxmd 6 x.f * Cxmd 4 x.f * (Cxmd 1 x.f + 1), T (c + q) = kword d x.f q ∧ T (c + q) ≠ 0
  simp only [kword, ← xw] at u f hw
  --> u : 639 < c ∧ x.c = c + x.w ∧ c + Cxmd 6 x.f * Cxmd 4 x.f * (x.w + 1) ≤ B.base ∧ …
  --> f : ∀ q < Cxmd 6 x.f * Cxmd 4 x.f * (x.w + 1), T (c + q) = krow (fun j => Cxraw d x.f (q / (x.w + 1) % Cxmd 4 x.f) (2 * (q / (x.w + 1) / Cxmd 4 x.f * x.w) + j)) x.w (q % (x.w + 1)) ∧ T (c + q) ≠ 0
  --> hw : x.w + 1 = x.src.st
  replace hi := hi.trans_le le
  --> hi : i < Cxmd 4 x.f
  replace hs := addr_lt hs hi
  --> hs : s * Cxmd 4 x.f + i < Cxmd 6 x.f * Cxmd 4 x.f
  have := h.b; have := addr_lt hv hw.le; have := addr_lt hs x.w.lt_add_one
  --> this✝¹ : x.b = x.src.base + x.w;  this✝ : v * x.src.st + x.w < (x.src.pv + x.src.h) * x.src.st
  --> this : (s * Cxmd 4 x.f + i) * (x.w + 1) + x.w < Cxmd 6 x.f * Cxmd 4 x.f * (x.w + 1)
  replace f k hk := f (_ + k) (addr_lt hs hk)
  --> f : ∀ k < x.w + 1, T (c + ((s * Cxmd 4 x.f + i) * (x.w + 1) + k)) = krow (fun j => Cxraw d x.f (((s * Cxmd 4 x.f + i) * (x.w + 1) + k) / (x.w + 1) % Cxmd 4 x.f) (2 * (((s * Cxmd 4 x.f + i) * (x.w + 1) + k) / (x.w + 1) / Cxmd 4 x.f * x.w) + j)) x.w (((s * Cxmd 4 x.f + i) * (x.w + 1) + k) % (x.w + 1)) ∧ T (c + ((s * Cxmd 4 x.f + i) * (x.w + 1) + k)) ≠ 0
  simp +contextual only [addr_eq, hi, ← add_assoc] at f
  --> f : ∀ k < x.w + 1, T (c + (s * Cxmd 4 x.f + i) * (x.w + 1) + k) = krow (fun j => Cxraw d x.f i (2 * (s * x.w) + j)) x.w k ∧ T (c + (s * Cxmd 4 x.f + i) * (x.w + 1) + k) ≠ 0
  generalize s * _ + i = r at *
  --> r : ℕ;  ha : a = x.c + r * (x.w + 1);  hs : r < Cxmd 6 x.f * Cxmd 4 x.f
  --> this : r * (x.w + 1) + x.w < Cxmd 6 x.f * Cxmd 4 x.f * (x.w + 1)
  --> f : ∀ k < x.w + 1, T (c + r * (x.w + 1) + k) = … ∧ T (c + r * (x.w + 1) + k) ≠ 0
  obtain ⟨rfl, rfl⟩ : a = c + r * (x.w + 1) + x.w ∧ b = x.src.base + v * x.src.st + x.w - 1 := by omega
  --> ⊢ ↑(kern rd p (c + r * (x.w + 1) + x.w) (x.src.base + v * x.src.st + x.w - 1) x.w) = …
  have e := kern_eq hr rfl z (by omega)
  --> e : ↑(kern rd p (c + r * (x.w + 1) + x.w) (x.src.base + v * x.src.st + x.w - 1) x.w) + ↑(if x.src.base + v * x.src.st + x.w < p then T (x.src.base + v * x.src.st + x.w) else 0) = ↑(T (c + r * (x.w + 1) + x.w)) + ∑ k ∈ range x.w, ↑(halves (T (c + r * (x.w + 1) + k) + T (x.src.base + v * x.src.st + k)))
  rw [if_pos (by omega), row_corr f, h.ok.corr o hv hw] at e
  --> e : … + (1152921504673955840 + ∑ k ∈ range x.w, (0 + dig T x.src v (2 * k) + 385875968) * (0 + dig T x.src v (2 * k + 1) + 385875968)) = 1152921504673955840 + 288230376151711744 + ∑ k ∈ range x.w, (148900262679937024 - (mu d x.f i (2 * (s * x.w) + 2 * k) + 385875968) * (mu d x.f i (2 * (s * x.w) + (2 * k + 1)) + 385875968)) + …
  refine (show ∀ {y a b c s : ℤ}, y + (cZM + a) = cZM + cC + b + c → s + a = b + c → y = cC + s by omega) e ?_
  --> ⊢ (∑ k ∈ range x.w, …) + ∑ k ∈ range x.w, (0 + dig T x.src v (2 * k) + 385875968) * (0 + dig T x.src v (2 * k + 1) + 385875968) = ∑ k ∈ range x.w, (148900262679937024 - (mu d x.f i (2 * (s * x.w) + 2 * k) + 385875968) * (mu d x.f i (2 * (s * x.w) + (2 * k + 1)) + 385875968)) + ∑ k ∈ range x.w, ↑(halves (T (c + r * (x.w + 1) + k) + T (x.src.base + v * x.src.st + k)))
  rw [← sum_add_distrib, ← sum_add_distrib]
  --> ⊢ ∑ x_1 ∈ range x.w, ((let f := …; f (2 * x_1) + f (2 * x_1 + 1)) + (0 + dig T x.src v (2 * x_1) + 385875968) * (0 + dig T x.src v (2 * x_1 + 1) + 385875968)) = ∑ x_1 ∈ range x.w, (148900262679937024 - (mu d x.f i (2 * (s * x.w) + 2 * x_1) + 385875968) * (mu d x.f i (2 * (s * x.w) + (2 * x_1 + 1)) + 385875968) + ↑(halves (T (c + r * (x.w + 1) + x_1) + T (x.src.base + v * x.src.st + x_1))))
  congr! 1 with k hk
  --> k : ℕ;  hk : k ∈ range x.w
  --> ⊢ (let f := …; f (2 * k) + f (2 * k + 1)) + (0 + dig T x.src v (2 * k) + 385875968) * (0 + dig T x.src v (2 * k + 1) + 385875968) = 148900262679937024 - (mu d x.f i (2 * (s * x.w) + 2 * k) + 385875968) * (mu d x.f i (2 * (s * x.w) + (2 * k + 1)) + 385875968) + ↑(halves (T (c + r * (x.w + 1) + k) + T (x.src.base + v * x.src.st + k)))
  rw [halves_eq (row_pair f hk) (h.ok.word o hv (by rw [mem_range] at hk; omega))]; /-> ⊢ … = … + (mu d x.f i (2 * (s * x.w) + (2 * k + 1)) + dig T x.src v (2 * k) + 385875968) * (mu d x.f i (2 * (s * x.w) + 2 * k) + dig T x.src v (2 * k + 1) + 385875968) -/ ring
keep_only … (89 numbers)  in
lemma pick_eq {f : ℕ → ℤ} (h : let k := a / cH / 2; (f (2 * k)).natAbs ≤ cO ∧ (f (2 * k + 1)).natAbs ≤ cO ∧ w = f (2 * k) + cO + cSH * (f (2 * k + 1) + cO))
    (ha : a % cH < 2 * cP) : Cxpick a w = cC + ((a % cH : ℕ) - cP) * f (a / cH) := by
  delta Cxpick
  --> ⊢ ↑(have x := if a / 4294967296 % 2 = 0 then w % 4294967296 else w / 17179869184; a % 4294967296 * x + 309622474381721600 - (67108864 * x + 318767104 * (a % 4294967296))) = …
  generalize a / cH = l, a % cH = m at *
  --> l m : ℕ;  h : let k := l / 2; …;  ha : m < 2 * 67108864
  --> ⊢ ↑(have x := if l % 2 = 0 then w % 4294967296 else w / 17179869184; m * x + 309622474381721600 - (67108864 * x + 318767104 * m)) = 288230376151711744 + (↑m - 67108864) * f l
  extract_lets x
  --> x : ℕ
  --> ⊢ ↑(m * x + 309622474381721600 - (67108864 * x + 318767104 * m)) = 288230376151711744 + (↑m - 67108864) * f l
  have e : (f l).natAbs ≤ cO ∧ f l = x - cO := by
    dsimp only [x] at h ⊢; /-> h : (f (2 * (l / 2))).natAbs ≤ 318767104 ∧ (f (2 * (l / 2) + 1)).natAbs ≤ 318767104 ∧ ↑w = f (2 * (l / 2)) + 318767104 + 17179869184 * (f (2 * (l / 2) + 1) + 318767104)  ⊢ (f l).natAbs ≤ 318767104 ∧ f l = ↑(if l % 2 = 0 then w % 4294967296 else w / 17179869184) - 318767104 -/ split_ifs <;> [rw [show 2 * (l / 2) = l by omega] at h; rw [show 2 * (l / 2) + 1 = l by omega] at h] <;> omega
  have := mul_ge (show (m - cP : ℤ).natAbs ≤ cP by omega) e.1
  --> this : -↑(67108864 * 318767104) ≤ (↑m - 67108864) * f l
  exact sub_eq (by omega) (by rw [e.2]; push_cast; /-> ⊢ ↑m * ↑x + 309622474381721600 - (67108864 * ↑x + 318767104 * ↑m) = 288230376151711744 + (↑m - 67108864) * (↑x - 318767104) -/ ring)
keep_only … (68 numbers)  in
lemma Link.pick (h : Link d T B x t) (o : B.op = 2) (m : B.h = 2) (hr : ∀ i < p, rd i = T i) (hp : B.base ≤ p) (hi : i < B.nv) (hs : s < Cxmd 6 x.f)
    (hv : v < x.src.pv + x.src.h) (ha : a = CxS (x.c + s * Cxmd 7 x.f + i)) (hb : b = x.b + v * x.src.st) :
    Cxpick a (rd (b + a / cH / 2 - x.w)) = cC + ∑ k ∈ range x.w, let f l := mu d x.f i (2 * (s * x.w) + l) * dig T x.src v l; f (2 * k) + f (2 * k + 1) := by
  obtain ⟨c, g, k⟩ := (h.thin o m).imp_right flag
  --> c : x.c = Cxmd 8 x.f;  g : x.f < CNG
  --> k : ∀ s < Cxmd 6 x.f, ∀ i < Cxmd 4 x.f, (fun s i y => if y / 4294967296 < 2 * Cxmd 1 x.f ∧ y % 4294967296 < 134217728 ∧ ∀ l < 2 * Cxmd 1 x.f, Craw x.f i (2 * (s * Cxmd 1 x.f) + l) + 67108864 = 4294967296 + if l = y / 4294967296 then y % 4294967296 else 67108864 then 1 else 0) s i (CxS (Cxmd 8 x.f + s * Cxmd 7 x.f + i)) = 1
  obtain ⟨-, o, -, -, -, xw, -, -, le, hw, -⟩ := h.mul o
  --> o : x.src.op = 3;  xw : x.w = Cxmd 1 x.f;  le : B.nv ≤ Cxmd 4 x.f;  hw : Cxmd 1 x.f + 1 = x.src.st
  replace k := flag (k s hs i (hi.trans_le le))
  --> k : CxS (Cxmd 8 x.f + s * Cxmd 7 x.f + i) / 4294967296 < 2 * Cxmd 1 x.f ∧ CxS (Cxmd 8 x.f + s * Cxmd 7 x.f + i) % 4294967296 < 134217728 ∧ ∀ l < 2 * Cxmd 1 x.f, … = 4294967296 + if l = CxS (Cxmd 8 x.f + s * Cxmd 7 x.f + i) / 4294967296 then CxS (Cxmd 8 x.f + s * Cxmd 7 x.f + i) % 4294967296 else 67108864
  simp only [← c, ← ha, ← xw] at k hw
  --> k : a / 4294967296 < 2 * x.w ∧ a % 4294967296 < 134217728 ∧ ∀ l < 2 * x.w, Craw x.f i (2 * (s * x.w) + l) + 67108864 = 4294967296 + if l = a / 4294967296 then a % 4294967296 else 67108864
  --> hw : x.w + 1 = x.src.st
  have := h.b; have := addr_lt hv hw.le; have := h.le
  --> this✝¹ : x.b = x.src.base + x.w;  this✝ : v * x.src.st + x.w < (x.src.pv + x.src.h) * x.src.st
  --> this : x.src.base + x.src.words ≤ B.base
  rw [Desc.words, if_pos o] at this
  --> this : x.src.base + (x.src.pv + x.src.h) * x.src.st ≤ B.base
  have e l (hl : l ∈ range (2 * x.w)) : mu d x.f i (2 * (s * x.w) + l) = if l = a / cH then (a % cH : ℕ) - (cP : ℤ) else 0 := by
    have := k.2.2 l (mem_range.1 hl); rw [mu, Cxraw, if_pos g]; /-> this : Craw x.f i (2 * (s * x.w) + l) + 67108864 = 4294967296 + if l = a / 4294967296 then a % 4294967296 else 67108864  ⊢ ↑(Craw x.f i (2 * (s * x.w) + l)) - 4294967296 = … -/ split_ifs at this ⊢ <;> omega
  have S := sum_chunks (fun l => mu d x.f i (2 * (s * x.w) + l) * dig T x.src v l) 2 x.w
  --> S : ∑ k ∈ range (2 * x.w), mu d x.f i (2 * (s * x.w) + k) * dig T x.src v k = ∑ l ∈ range x.w, ∑ t ∈ range 2, mu d x.f i (2 * (s * x.w) + (2 * l + t)) * dig T x.src v (2 * l + t)
  rw [sum_congr rfl fun l hl => by rw [e l hl, ite_mul, zero_mul], sum_ite_eq', if_pos (mem_range.2 k.1)] at S
  --> S : (↑(a % 4294967296) - 67108864) * dig T x.src v (a / 4294967296) = …
  rw [show b + _ - _ = x.src.base + v * x.src.st + a / cH / 2 by omega, hr _ (by omega), pick_eq (h.ok.word o hv (by omega)) k.2.1, S]
  --> ⊢ 288230376151711744 + ∑ l ∈ range x.w, ∑ t ∈ range 2, mu d x.f i (2 * (s * x.w) + (2 * l + t)) * dig T x.src v (2 * l + t) = …
  simp [sum_range_succ]
keep_only … (118 numbers)  in
lemma Link.dots {y : ℕ} (h : Link d T B x t) (o : B.op = 2) (hr : ∀ i < p, rd i = T i) (hp : B.base ≤ p) (hi : i < B.nv ∧ i < cH) (hj : j < B.len ∧ j < cH)
    (P : Parts x y v n) (hv : v = 0 ∧ n = x.src.pv ∨ v = x.src.pv ∧ n = x.src.h) : let S := ∑ s ∈ range (Cxcnt y), part (if B.h = 2 then CX.pick rd else CX.dot rd p) (2 * (Cxpre y + s) + 1) i j
    S < cH ^ 7 → S = Cxcnt y * cC + ∑ l ∈ range CD, mu d x.f i l * lay T x.src v j l := by
  obtain ⟨-, o3, nv, -, np, xw, -, -, -, hw, -⟩ := h.mul o
  --> o3 : x.src.op = 3;  nv : x.src.nv = B.len;  np : Cxmd 6 x.f = Cxnp x.src.id;  xw : x.w = Cxmd 1 x.f
  --> hw : Cxmd 1 x.f + 1 = x.src.st
  obtain ⟨_, le, P⟩ := P
  --> left✝ : n ≤ Cxcnt y * x.src.nv;  le : Cxcnt y ≤ Cxmd 6 x.f
  --> P : ∀ k < Cxcnt y, have u := 2 * (Cxpre y + k); (if Cxu u % 4294967296 + 1 = x.b + (v + k * x.src.nv) * x.src.st ∧ Cxu u / 4294967296 = n - k * x.src.nv ∧ Cxu (u + 1) % 4294967296 = x.c + k * Cxmd 7 x.f ∧ Cxu (u + 1) / 4294967296 = x.w then 1 else 0) = 1
  have pv := h.ok.dims.1
  --> pv : x.src.h ≤ x.src.pv ∧ x.src.pv = Cxnp x.src.id * x.src.nv ∧ x.src.pv ≤ 4000
  rw [← nv] at hj; rw [← xw] at hw
  --> hj : j < x.src.nv ∧ j < 4294967296;  hw : x.w + 1 = x.src.st
  have lt {s} (hs : s < Cxnp x.src.id) := (addr_lt hs hj.1).trans_eq pv.2.1.symm
  --> lt : ∀ {s : ℕ}, s < Cxnp x.src.id → s * x.src.nv + j < x.src.pv
  have e {s l} hs := lay_eq (T := T) (s := s) (l := l) (hv.imp (·.1) (·.1)) hj.1 (lt hs)
  --> e : ∀ {s l : ℕ}, s < Cxnp x.src.id → l < 2 * (x.src.st - 1) → lay T x.src v j (2 * (s * (x.src.st - 1)) + l) = dig T x.src (v + (s * x.src.nv + j)) l
  dsimp only; intro z
  --> z : ∑ s ∈ range (Cxcnt y), part (if B.h = 2 then CX.pick rd else CX.dot rd p) (2 * (Cxpre y + s) + 1) i j < 4294967296 ^ 7
  --> ⊢ ↑(∑ s ∈ range (Cxcnt y), …) = …
  rw [h.ok.sum o3 _ fun l k => by rw [lay_zero (.inr k), mul_zero], ← sum_subset (range_mono (le.trans_eq np)), show (Cxcnt y * cC : ℤ) = ∑ _ ∈ range (Cxcnt y), cC by simp,
    ← sum_add_distrib, Nat.cast_sum]; swap
  --> ⊢ ∀ x_1 ∈ range (Cxnp x.src.id), x_1 ∉ range (Cxcnt y) → ∑ k ∈ range (x.src.st - 1), (mu d x.f i (2 * (x_1 * (x.src.st - 1)) + 2 * k) * lay T x.src v j (2 * (x_1 * (x.src.st - 1)) + 2 * k) + mu d x.f i (2 * (x_1 * (x.src.st - 1)) + (2 * k + 1)) * lay T x.src v j (2 * (x_1 * (x.src.st - 1)) + (2 * k + 1))) = 0
  · refine fun s a b => sum_eq_zero fun k c => ?_
    --> s : ℕ;  a : s ∈ range (Cxnp x.src.id);  b : s ∉ range (Cxcnt y);  k : ℕ;  c : k ∈ range (x.src.st - 1)
    --> ⊢ mu d x.f i (2 * (s * (x.src.st - 1)) + 2 * k) * lay T x.src v j (2 * (s * (x.src.st - 1)) + 2 * k) + mu d x.f i (2 * (s * (x.src.st - 1)) + (2 * k + 1)) * lay T x.src v j (2 * (s * (x.src.st - 1)) + (2 * k + 1)) = 0
    rw [mem_range] at a b c
    --> a : s < Cxnp x.src.id;  b : ¬s < Cxcnt y;  c : k < x.src.st - 1
    have := Nat.mul_le_mul_right x.src.nv (not_lt.1 b); have := lt a
    --> this✝ : Cxcnt y * x.src.nv ≤ s * x.src.nv;  this : s * x.src.nv + j < x.src.pv
    rw [e a, e a, dig_zero, dig_zero, mul_zero, mul_zero] <;> omega
  --> ⊢ ∑ x ∈ range (Cxcnt y), ↑(part … (2 * (Cxpre y + x) + 1) i j) = ∑ x_1 ∈ range (Cxcnt y), (288230376151711744 + ∑ k ∈ range (x.src.st - 1), (mu d x.f i (2 * (x_1 * (x.src.st - 1)) + 2 * k) * lay T x.src v j (2 * (x_1 * (x.src.st - 1)) + 2 * k) + mu d x.f i (2 * (x_1 * (x.src.st - 1)) + (2 * k + 1)) * lay T x.src v j (2 * (x_1 * (x.src.st - 1)) + (2 * k + 1))))
  congr! 1 with s hs
  --> s : ℕ;  hs : s ∈ range (Cxcnt y)
  --> ⊢ ↑(part … (2 * (Cxpre y + s) + 1) i j) = 288230376151711744 + ∑ k ∈ range (x.src.st - 1), (mu d x.f i (2 * (s * (x.src.st - 1)) + 2 * k) * lay T x.src v j (2 * (s * (x.src.st - 1)) + 2 * k) + mu d x.f i (2 * (s * (x.src.st - 1)) + (2 * k + 1)) * lay T x.src v j (2 * (s * (x.src.st - 1)) + (2 * k + 1)))
  replace z := (single_le_sum_of_canonicallyOrdered hs).trans_lt z
  --> z : part (if B.h = 2 then CX.pick rd else CX.dot rd p) (2 * (Cxpre y + s) + 1) i j < 4294967296 ^ 7
  rw [mem_range] at hs
  --> hs : s < Cxcnt y
  obtain ⟨p1, p2, p3, p4⟩ := flag (P s hs)
  --> p1 : Cxu (2 * (Cxpre y + s)) % 4294967296 + 1 = x.b + (v + s * x.src.nv) * x.src.st
  --> p2 : Cxu (2 * (Cxpre y + s)) / 4294967296 = n - s * x.src.nv
  --> p3 : Cxu (2 * (Cxpre y + s) + 1) % 4294967296 = x.c + s * Cxmd 7 x.f
  --> p4 : Cxu (2 * (Cxpre y + s) + 1) / 4294967296 = x.w
  clear P
  replace hs := hs.trans_le le
  --> hs : s < Cxmd 6 x.f
  replace lt := lt (np ▸ hs)
  --> lt : s * x.src.nv + j < x.src.pv
  have m k (_ : k < x.w) := And.intro (e (l := 2 * k) (np ▸ hs) (by omega)) (e (l := 2 * k + 1) (np ▸ hs) (by omega))
  --> m : ∀ k < x.w, lay T x.src v j (2 * (s * (x.src.st - 1)) + 2 * k) = dig T x.src (v + (s * x.src.nv + j)) (2 * k) ∧ lay T x.src v j (2 * (s * (x.src.st - 1)) + (2 * k + 1)) = dig T x.src (v + (s * x.src.nv + j)) (2 * k + 1)
  rw [← hw, Nat.add_sub_cancel] at m ⊢
  --> m : ∀ k < x.w, lay T x.src v j (2 * (s * x.w) + 2 * k) = … ∧ lay T x.src v j (2 * (s * x.w) + (2 * k + 1)) = …
  --> ⊢ … = 288230376151711744 + ∑ k ∈ range x.w, (mu d x.f i (2 * (s * x.w) + 2 * k) * lay T x.src v j (2 * (s * x.w) + 2 * k) + mu d x.f i (2 * (s * x.w) + (2 * k + 1)) * lay T x.src v j (2 * (s * x.w) + (2 * k + 1)))
  simp only [← mem_range] at m
  --> m : ∀ k ∈ range x.w, …
  simp +contextual only [m]
  --> ⊢ … = 288230376151711744 + ∑ x_1 ∈ range x.w, (mu d x.f i (2 * (s * x.w) + 2 * x_1) * dig T x.src (v + (s * x.src.nv + j)) (2 * x_1) + mu d x.f i (2 * (s * x.w) + (2 * x_1 + 1)) * dig T x.src (v + (s * x.src.nv + j)) (2 * x_1 + 1))
  rw [part, Nat.add_sub_cancel, p2, Nat.mod_eq_of_lt hi.2, Nat.mod_eq_of_lt hj.2] at z ⊢
  --> z : (if j < n - s * x.src.nv then … (2 * (Cxpre y + s) + 1) i j else 288230376151711744) < 4294967296 ^ 7
  --> ⊢ ↑(if j < n - s * x.src.nv then … (2 * (Cxpre y + s) + 1) i j else 288230376151711744) = …
  split_ifs at z ⊢ with _ m
  --> _ : j < n - s * x.src.nv;  m : B.h = 2;  z : CX.pick rd (2 * (Cxpre y + s) + 1) i j < 4294967296 ^ 7
  --> ⊢ ↑(CX.pick rd (2 * (Cxpre y + s) + 1) i j) = …
  · simp only [CX.pick, Nat.sub_zero, Nat.add_sub_cancel, p3, p4]
    --> ⊢ ↑(Cxpick (CxS (x.c + s * Cxmd 7 x.f + i)) (rd (Cxu (2 * (Cxpre y + s)) % 4294967296 + 1 + j * (x.w + 1) + CxS (x.c + s * Cxmd 7 x.f + i) / 4294967296 / 2 - x.w))) = …
    exact h.pick o m hr hp hi.1 hs (by omega) rfl (by rw [hw]; /-> ⊢ Cxu (2 * (Cxpre y + s)) % 4294967296 + 1 + j * x.src.st = x.b + (v + (s * x.src.nv + j)) * x.src.st -/ linear_combination p1)
  --> _ : j < n - s * x.src.nv;  m : ¬B.h = 2;  z : CX.dot rd p (2 * (Cxpre y + s) + 1) i j < 4294967296 ^ 7
  --> ⊢ ↑(CX.dot rd p (2 * (Cxpre y + s) + 1) i j) = …
  · rw [CX.dot, Nat.sub_zero, Nat.add_sub_cancel, p3, p4] at z ⊢
    --> z : kern rd p (x.c + s * Cxmd 7 x.f + i * (x.w + 1)) (Cxu (2 * (Cxpre y + s)) % 4294967296 + j * (x.w + 1)) x.w < 4294967296 ^ 7
    --> ⊢ ↑(kern rd p (x.c + s * Cxmd 7 x.f + i * (x.w + 1)) (Cxu (2 * (Cxpre y + s)) % 4294967296 + j * (x.w + 1)) x.w) = …
    exact h.dot o m hr hp hi.1 hs (by omega) z rfl (by rw [hw]; /-> ⊢ Cxu (2 * (Cxpre y + s)) % 4294967296 + j * x.src.st + 1 = x.b + (v + (s * x.src.nv + j)) * x.src.st -/ linear_combination p1)
  --> _ : ¬j < n - s * x.src.nv;  z : 288230376151711744 < 4294967296 ^ 7  ⊢ ↑288230376151711744 = …
  · simp (disch := omega) [dig_zero]
def Desc.dot (d : Draw) (T : ℕ → ℕ) (B : Desc) (e : Bool) (i j : ℕ) :=
  ∑ t ∈ range B.nt, ∑ l ∈ range CD, mu d (B.x t).f i l * lay T (B.x t).src (cond e (B.x t).src.pv 0) j l
keep_only … (50 numbers)  in
lemma sum_parts (f : ℕ → ℕ) (y n : ℕ) : ∃ m, Cxpre y + m = Cxpre (y + n) ∧ m = ∑ t ∈ range n, Cxcnt (y + t) ∧
    ∑ u ∈ range m, f (Cxpre y + u) = ∑ t ∈ range n, ∑ s ∈ range (Cxcnt (y + t)), f (Cxpre (y + t) + s) := by
  induction n with
  --> ⊢ ∃ m, Cxpre y + m = Cxpre (y + 0) ∧ m = ∑ t ∈ range 0, Cxcnt (y + t) ∧ ∑ u ∈ range m, f (Cxpre y + u) = ∑ t ∈ range 0, …
  | zero => exact ⟨0, rfl, rfl, rfl⟩
  | succ n ih =>
    --> ih : ∃ m, Cxpre y + m = Cxpre (y + n) ∧ m = ∑ t ∈ range n, Cxcnt (y + t) ∧ ∑ u ∈ range m, f (Cxpre y + u) = ∑ t ∈ range n, ∑ s ∈ range (Cxcnt (y + t)), f (Cxpre (y + t) + s)
    --> ⊢ ∃ m, Cxpre y + m = Cxpre (y + (n + 1)) ∧ m = ∑ t ∈ range (n + 1), Cxcnt (y + t) ∧ ∑ u ∈ range m, f (Cxpre y + u) = ∑ t ∈ range (n + 1), …
    obtain ⟨m, a, b, c⟩ := ih
    --> m : ℕ;  a : Cxpre y + m = Cxpre (y + n);  b : m = ∑ t ∈ range n, Cxcnt (y + t)
    --> c : ∑ u ∈ range m, f (Cxpre y + u) = ∑ t ∈ range n, ∑ s ∈ range (Cxcnt (y + t)), f (Cxpre (y + t) + s)
    rw [← add_assoc, Cxpre.eq_1 (_ + 1)]
    --> ⊢ ∃ m, (Cxpre y + m = if y + n + 1 = 0 then 0 else Cxpre (y + n + 1 - 1) + Cxcnt (y + n + 1 - 1)) ∧ …
    simp [sum_range_succ, sum_range_add _ m, ← a, ← b, ← c, add_assoc]
lemma parts_eq {f} (h : l / cH ≤ 49) : parts f l i j = ∑ t ∈ range (l / cH), part f (max (l % cH % cH + 2 * (t % cH)) 1) i j := by
  rw [sum_pieces (s := 7) (n := 6) _ _ rfl, parts]
  --> ⊢ ∑ s ∈ range (((l + 0) / 4294967296 + 6) / 7 % 8), ∑ t ∈ range (min ((l + 0) / 4294967296 - 7 * s) 7 % 8), part f (max ((l + 0) % 4294967296 % 4294967296 + 2 * ((7 * s + t) % 4294967296)) 1) (i + 0) j = ∑ u ∈ range ((l / 4294967296 + 6) / 7), ∑ i_1 ∈ range (min (l / 4294967296 - 7 * u) 7), part f (max (l % 4294967296 % 4294967296 + 2 * ((7 * u + i_1) % 4294967296)) 1) i j
  exact sum_congr (congrArg _ (by omega)) fun _ _ => sum_congr (congrArg _ (by omega)) fun _ _ => rfl
keep_only … (88 numbers)  in
lemma Good.dots (h : Good d T B) (o : B.op = 2) (hr : ∀ i < p, rd i = T i) (hp : B.base ≤ p) (hi : i < B.nv) (hj : j < B.len) (e : Bool)
    (hl : Cxlistok l (cond e (CxNT + B.t0 / 4) (B.t0 / 4)) B.nt = 1) : dots rd p B l i j < cH ^ 7 → dots rd p B l i j = (l / cH * cC : ℕ) + B.dot d T e i j := by
  have m : i < cH ∧ j < cH := by have := h.dims; have := h.small; /-> this✝ : (B.h ≤ B.pv ∧ B.pv = Cxnp B.id * B.nv ∧ B.pv ≤ 4000) ∧ B.nv ≤ CD ∧ B.len ≤ CD ∧ B.len % 2 = 0 ∧ B.op ≤ 3;  this : B.dv ≤ 1152921504606846976 ∧ CD ≤ 1000 ∧ B.t0 < 268435456 ∧ B.nt ≤ 1000 ∧ B.inv = 4294967296 / B.st + 1 -/ omega
  generalize hy : cond e _ (B.t0 / 4) = y at hl
  --> y : ℕ;  hy : (bif e then CxNT + B.t0 / 4 else B.t0 / 4) = y;  hl : Cxlistok l y B.nt = 1
  replace hl := flag hl
  --> hl : l % 4294967296 = 2 * Cxpre y + 1 ∧ Cxpre y + l / 4294967296 = Cxpre (y + B.nt) ∧ l / 4294967296 ≤ 49
  obtain ⟨n, a, b, c⟩ := sum_parts (fun u => part (if B.h = 2 then CX.pick rd else CX.dot rd p) (2 * u + 1) i j) y B.nt
  --> n : ℕ;  a : Cxpre y + n = Cxpre (y + B.nt);  b : n = ∑ t ∈ range B.nt, Cxcnt (y + t)
  --> c : ∑ u ∈ range n, part (if B.h = 2 then pick rd else dot rd p) (2 * (Cxpre y + u) + 1) i j = ∑ t ∈ range B.nt, ∑ s ∈ range (Cxcnt (y + t)), part (if B.h = 2 then pick rd else dot rd p) (2 * (Cxpre (y + t) + s) + 1) i j
  obtain rfl : n = l / cH := by omega
  rw [CX.dots, ← apply_ite (parts · l i j), parts_eq hl.2.2, Eq.trans (sum_congr rfl fun t ht => by rw [mem_range] at ht; congr! 1; omega) c, b, sum_mul, Nat.cast_sum, Nat.cast_sum, Desc.dot, ← sum_add_distrib]
  refine fun z => sum_congr rfl fun t ht => ?_
  --> z : ∑ t ∈ range B.nt, ∑ s ∈ range (Cxcnt (y + t)), part (if B.h = 2 then pick rd else dot rd p) (2 * (Cxpre (y + t) + s) + 1) i j < 4294967296 ^ 7
  --> t : ℕ;  ht : t ∈ range B.nt
  --> ⊢ ↑(∑ s ∈ range (Cxcnt (y + t)), part (if B.h = 2 then pick rd else dot rd p) (2 * (Cxpre (y + t) + s) + 1) i j) = ↑(Cxcnt (y + t) * 288230376151711744) + ∑ l ∈ range CD, mu d (B.x t).f i l * lay T (B.x t).src (bif e then (B.x t).src.pv else 0) j l
  have l := h.link t ht
  --> hl : l✝ % 4294967296 = 2 * Cxpre y + 1 ∧ Cxpre y + l✝ / 4294967296 = Cxpre (y + B.nt) ∧ l✝ / 4294967296 ≤ 49
  --> a : Cxpre y + l✝ / 4294967296 = Cxpre (y + B.nt)
  --> b : l✝ / 4294967296 = ∑ t ∈ range B.nt, Cxcnt (y + t);  c : ∑ u ∈ range (l✝ / 4294967296), … = …
  --> l : Link d T B (B.x t) t
  have P := l.parts o
  --> P : Parts (B.x t) ((B.t0 + 4 * t) / 4) 0 (B.x t).src.pv ∧ Parts (B.x t) (CxNT + (B.t0 + 4 * t) / 4) (B.x t).src.pv (B.x t).src.h
  rw [Nat.add_mul_div_left _ _ four_pos, ← add_assoc] at P
  --> P : Parts (B.x t) (B.t0 / 4 + t) 0 (B.x t).src.pv ∧ Parts (B.x t) (CxNT + B.t0 / 4 + t) (B.x t).src.pv (B.x t).src.h
  rw [Nat.cast_mul]
  --> ⊢ … = ↑(Cxcnt (y + t)) * ↑288230376151711744 + …
  refine l.dots (n := cond e (B.x t).src.h (B.x t).src.pv) o hr hp ⟨hi, m.1⟩ ⟨hj, m.2⟩ ?_ ?_ ((single_le_sum_of_canonicallyOrdered ht).trans_lt z :) <;>
    cases e <;> simp [← hy, P]
keep_only … (193 numbers)  in
lemma Good.val (h : Good d T B) (o : B.op = 2) (hr : ∀ i < p, rd i = T i) (hp : B.base ≤ p) (hi : i < B.nv) (hj : j < B.len)
    (ha : a = val rd (Cxraw d B.fv) p B (·) i j) (h0 : a ≠ 0) (h1 : a ≤ cZ2) :
    |B.dv * (a - cZ) - ∑ t ∈ range B.nt, ∑ l ∈ range CD, mu d (B.x t).f i l * SL T (B.x t).src j l| ≤ (B.dv / 2 : ℕ) := by
  obtain ⟨a2, a1, a3, l0, l1, l2, _⟩ := h.mul.neg_resolve_left o
  --> a2 : B.add * B.dv = B.up / 4294967296 * 288230376151711744
  --> a1 : B.sc = B.down / 4294967296 * 288230376151711744;  a3 : B.hm = 0 ∨ B.mh * B.dv = 268435456
  --> l0 : Cxlistok B.up (B.t0 / 4) B.nt = 1;  l1 : Cxlistok B.down (CxNT + B.t0 / 4) B.nt = 1
  --> l2 : B.h ≠ 0 ∨ B.up / 4294967296 = 1;  right✝ : B.len ≤ Cxu (B.up % 4294967296 ⊔ 1 - 1) / 4294967296
  have e0 := h.dots o hr hp hi hj false l0
  --> e0 : CX.dots rd p B B.up i j < 4294967296 ^ 7 → ↑(CX.dots rd p B B.up i j) = ↑(B.up / 4294967296 * 288230376151711744) + Desc.dot d T B false i j
  have e := h.dots o hr hp hi hj true l1
  --> e : CX.dots rd p B B.down i j < 4294967296 ^ 7 → ↑(CX.dots rd p B B.down i j) = ↑(B.down / 4294967296 * 288230376151711744) + Desc.dot d T B true i j
  replace l0 := flag l0; replace l1 := (flag l1).2.2
  --> l0 : B.up % 4294967296 = 2 * Cxpre (B.t0 / 4) + 1 ∧ Cxpre (B.t0 / 4) + B.up / 4294967296 = Cxpre (B.t0 / 4 + B.nt) ∧ B.up / 4294967296 ≤ 49
  --> l1 : B.down / 4294967296 ≤ 49
  have := h.dims; have s := h.small
  --> this : (B.h ≤ B.pv ∧ B.pv = Cxnp B.id * B.nv ∧ B.pv ≤ 4000) ∧ B.nv ≤ CD ∧ B.len ≤ CD ∧ B.len % 2 = 0 ∧ B.op ≤ 3
  --> s : B.dv ≤ 1152921504606846976 ∧ CD ≤ 1000 ∧ B.t0 < 268435456 ∧ B.nt ≤ 1000 ∧ B.inv = 4294967296 / B.st + 1
  rw [← a1] at e
  --> e : CX.dots rd p B B.down i j < 4294967296 ^ 7 → ↑(CX.dots rd p B B.down i j) = ↑B.sc + Desc.dot d T B true i j
  rw [← a2, show CX.dots rd p B B.up i j = dots' rd p B i j from .symm <| ite_eq_right_iff.2 fun u => by
    --> e0 : … → ↑(CX.dots rd p B B.up i j) = ↑(B.add * B.dv) + Desc.dot d T B false i j;  u : B.h = 0
    --> ⊢ dot rd p (B.up % 4294967296 ⊔ 1) i j = CX.dots rd p B B.up i j
    simp only [CX.dots, u, Nat.reduceEqDiff, if_false, parts_eq l0.2.2, add_zero, l2.neg_resolve_left u, sum_range_one, Nat.mod_mod, Nat.zero_mod, mul_zero]
    --> ⊢ dot rd p (B.up % 4294967296 ⊔ 1) i j = part (dot rd p) (B.up % 4294967296 ⊔ 1) i j
    rw [part, if_pos (by omega), i.mod_eq_of_lt (by omega), j.mod_eq_of_lt (by omega)]] at e0
  --> e0 : dots' rd p B i j < 4294967296 ^ 7 → ↑(dots' rd p B i j) = ↑(B.add * B.dv) + Desc.dot d T B false i j
  obtain ⟨r, _, e1⟩ := floor_near (dots' rd p B i j + B.dv / 2) h.dv
  --> r : ℕ;  left✝ : r < B.dv
  --> e1 : ↑B.dv * ↑((dots' rd p B i j + B.dv / 2) / B.dv) + ↑r = ↑(dots' rd p B i j + B.dv / 2)
  suffices B.dv * (a - cZ) = B.dot d T false i j + cG * B.dot d T true i j + (B.dv / 2 : ℕ) - r ∧
    ∑ t ∈ range B.nt, ∑ l ∈ range CD, mu d (B.x t).f i l * SL T (B.x t).src j l = B.dot d T false i j + cG * B.dot d T true i j by rw [abs_le]; /-> this : ↑B.dv * (↑a - 1152921506754330624) = Desc.dot d T B false i j + 268435456 * Desc.dot d T B true i j + ↑(B.dv / 2) - ↑r ∧ ∑ t ∈ range B.nt, ∑ l ∈ range CD, mu d (B.x t).f i l * SL T (B.x t).src j l = Desc.dot d T B false i j + 268435456 * Desc.dot d T B true i j  ⊢ -↑(B.dv / 2) ≤ … ∧ ↑B.dv * (↑a - 1152921506754330624) - ∑ t ∈ range B.nt, ∑ l ∈ range CD, mu d (B.x t).f i l * SL T (B.x t).src j l ≤ ↑(B.dv / 2) -/ omega
  constructor
  --> ⊢ ↑B.dv * (↑a - 1152921506754330624) = Desc.dot d T B false i j + 268435456 * Desc.dot d T B true i j + ↑(B.dv / 2) - ↑r
  · have := Nat.le_mul_of_pos_right B.add h.dv
    --> this : B.add ≤ B.add * B.dv
    simp only [CX.val, o, if_true] at ha
    --> ha : a = (if j < B.hm then (dots' rd p B i j + B.dv / 2) / B.dv + 1152921506754330624 + B.mh * ((if j < B.hm then CX.dots rd p B B.down i j else 0) - B.sc) - B.mh * (B.sc - if j < B.hm then CX.dots rd p B B.down i j else 0) else (dots' rd p B i j + B.dv / 2) / B.dv + 1152921506754330624) - B.add
    generalize (dots' rd p B i j + B.dv / 2) / B.dv = y, CX.dots rd p B B.down i _ = u at ha e1 e
    --> y u : ℕ
    --> ha : a = (if j < B.hm then y + 1152921506754330624 + B.mh * ((if j < B.hm then u else 0) - B.sc) - B.mh * (B.sc - if j < B.hm then u else 0) else y + 1152921506754330624) - B.add
    --> e1 : ↑B.dv * ↑y + ↑r = ↑(dots' rd p B i j + B.dv / 2)
    --> e : u < 4294967296 ^ 7 → ↑u = ↑B.sc + Desc.dot d T B true i j
    rw [Nat.cast_add] at e1
    --> e1 : ↑B.dv * ↑y + ↑r = ↑(dots' rd p B i j) + ↑(B.dv / 2)
    replace e0 (k : y ≤ cH ^ 4) := e0 (by have := Nat.mul_le_mul s.1 k; /-> k : y ≤ 4294967296 ^ 4;  this : B.dv * y ≤ 1152921504606846976 * 4294967296 ^ 4  ⊢ dots' rd p B i j < 4294967296 ^ 7 -/ omega)
    --> e0 : y ≤ 4294967296 ^ 4 → ↑(dots' rd p B i j) = ↑(B.add * B.dv) + Desc.dot d T B false i j
    rw [Nat.cast_mul] at e0
    --> e0 : y ≤ 4294967296 ^ 4 → ↑(dots' rd p B i j) = ↑B.add * ↑B.dv + Desc.dot d T B false i j
    rw [ha, Nat.cast_sub (by omega)]
    --> ⊢ ↑B.dv * (↑(if j < B.hm then y + 1152921506754330624 + B.mh * ((if j < B.hm then u else 0) - B.sc) - B.mh * (B.sc - if j < B.hm then u else 0) else y + 1152921506754330624) - ↑B.add - 1152921506754330624) = …
    split_ifs at ha ⊢ with k
    --> k : j < B.hm;  ha : a = y + 1152921506754330624 + B.mh * (u - B.sc) - B.mh * (B.sc - u) - B.add
    --> ⊢ ↑B.dv * (↑(y + 1152921506754330624 + B.mh * (u - B.sc) - B.mh * (B.sc - u)) - ↑B.add - 1152921506754330624) = …
    · have a3 : B.mh * B.dv = cG := by omega
      have := Nat.mul_le_mul (a3 ▸ Nat.le_mul_of_pos_right B.mh h.dv) (show B.sc - u ≤ 1000 * cC by omega)
      --> this : B.mh * (B.sc - u) ≤ 268435456 * (1000 * 288230376151711744)
      have := Nat.le_mul_of_pos_left (u - B.sc) (Nat.pos_of_mul_pos_right (a := B.mh) (b := B.dv) (by omega))
      --> this : u - B.sc ≤ B.mh * (u - B.sc)
      rw [shift (by omega), e (by omega), Nat.cast_add]
      --> ⊢ ↑B.dv * (↑y + ↑1152921506754330624 + ↑B.mh * (↑B.sc + Desc.dot d T B true i j - ↑B.sc) - ↑B.add - 1152921506754330624) = …
      zify at a3
      --> a3 : ↑B.mh * ↑B.dv = 268435456
      linear_combination e1 + e0 (by omega) + B.dot d T true i j * a3
    --> k : ¬j < B.hm;  ha : a = y + 1152921506754330624 - B.add
    --> ⊢ ↑B.dv * (↑(y + 1152921506754330624) - ↑B.add - 1152921506754330624) = …
    · have : B.dot d T true i j = 0 := sum_eq_zero fun t ht => sum_eq_zero fun l _ => by
        --> t : ℕ;  ht : t ∈ range B.nt;  l : ℕ;  x✝ : l ∈ range CD
        --> ⊢ mu d (B.x t).f i l * lay T (B.x t).src (bif true then (B.x t).src.pv else 0) j l = 0
        have := (h.link t ht).mul o
        --> this : (B.x t).r % 2 = 0 ∧ (B.x t).src.op = 3 ∧ (B.x t).src.nv = B.len ∧ (B.x t).src.h ≤ B.hm ∧ Cxmd 6 (B.x t).f = Cxnp (B.x t).src.id ∧ (B.x t).w = Cxmd 1 (B.x t).f ∧ ((B.x t).f ≠ 0 ∧ (B.x t).f < CxNG) ∧ Cmr (B.x t).f ≤ B.nv ∧ B.nv ≤ Cxmd 4 (B.x t).f ∧ Cxmd 1 (B.x t).f + 1 = (B.x t).src.st ∧ Cxs B.id = Cunit (B.x t).f * Cxs (B.x t).src.id * ↑B.dv
        rw [cond_true, lay, dig_zero (by omega), ite_self, mul_zero]
      rw [Nat.cast_add]
      --> ⊢ ↑B.dv * (↑y + ↑1152921506754330624 - ↑B.add - 1152921506754330624) = …
      linear_combination e1 + e0 (by omega) - cG * this
  --> ⊢ ∑ t ∈ range B.nt, ∑ l ∈ range CD, mu d (B.x t).f i l * SL T (B.x t).src j l = Desc.dot d T B false i j + 268435456 * Desc.dot d T B true i j
  · simp only [Desc.dot, mul_sum, ← sum_add_distrib, SL, cond]
    --> ⊢ ∑ t ∈ range B.nt, ∑ l ∈ range CD, mu d (B.x t).f i l * (lay T (B.x t).src 0 j l + 268435456 * lay T (B.x t).src (B.x t).src.pv j l) = ∑ x ∈ range B.nt, ∑ x_1 ∈ range CD, (mu d (B.x x).f i x_1 * lay T (B.x x).src 0 j x_1 + 268435456 * (mu d (B.x x).f i x_1 * lay T (B.x x).src (B.x x).src.pv j x_1))
    congr! 2; /-> a✝¹ : x✝¹ ∈ range B.nt;  a✝ : x✝ ∈ range CD  ⊢ mu d (B.x x✝¹).f i x✝ * (lay T (B.x x✝¹).src 0 j x✝ + 268435456 * lay T (B.x x✝¹).src (B.x x✝¹).src.pv j x✝) = mu d (B.x x✝¹).f i x✝ * lay T (B.x x✝¹).src 0 j x✝ + 268435456 * (mu d (B.x x✝¹).f i x✝ * lay T (B.x x✝¹).src (B.x x✝¹).src.pv j x✝) -/ ring
keep_only … (95 numbers)  in
lemma Ok.raw (h : Ok d T B) (o : B.op ≠ 3) (hi : i < B.nv) (hj : j < B.len) : ∃ rd p, B.base ≤ p ∧ (∀ i < p, rd i = T i) ∧
    ∃ a, a = val rd (Cxraw d B.fv) p B (·) i j ∧ a ≠ 0 ∧ a + B.free ≤ cZ2 ∧ raw T B.base B.hw (i * B.len + j) = grain B a := by
  obtain ⟨s, _, _, f⟩ := h.st.resolve_left o
  --> s : B.st = B.len;  left✝¹ : B.hw % 2 = 0;  left✝ : B.hw ≤ B.nv * B.len
  --> f : B.free ≤ 1 ∨ B.hw = B.nv * B.len ∧ 1152921506754330624 % B.free = 0
  have := h.dims; have := h.small; have := addr_lt hi hj
  --> this✝¹ : (B.h ≤ B.pv ∧ B.pv = Cxnp B.id * B.nv ∧ B.pv ≤ 4000) ∧ B.nv ≤ CD ∧ B.len ≤ CD ∧ B.len % 2 = 0 ∧ B.op ≤ 3
  --> this✝ : B.dv ≤ 1152921504606846976 ∧ CD ≤ 1000 ∧ B.t0 < 268435456 ∧ B.nt ≤ 1000 ∧ B.inv = 4294967296 / B.st + 1
  --> this : i * B.len + j < B.nv * B.len
  have ev (i) : i * B.len % 2 = 0 := by simp [Nat.mul_mod, h.dims]
  have := ev i; have := ev B.nv
  --> this✝ : i * B.len % 2 = 0;  this : B.nv * B.len % 2 = 0
  have c (n k : ℕ) (a : n < (B.nv * B.len + B.hw) / 2) (hk : k < B.len) (e : n + (n - B.hw) = i * B.len + k) :
      ∃ rd, (∀ i < B.base + n, rd i = T i) ∧ T (B.base + n) = full rd (Cxraw d B.fv) (B.base + n) B i k (if n < B.hw then 0 else 1) ∧ T (B.base + n) ≠ 0 := by
    have m : i < cG ∧ k < cG := by omega
    have := addr_lt (show i < 1000 by omega) (s ▸ hk)
    --> this : i * B.st + k < 1000 * B.st
    have := h.cell (v := i) (k := k) (a.trans_eq (if_neg o).symm) (by omega) (s ▸ hk) (s ▸ e)
    --> this : ∃ rd, (∀ i < B.base + n, rd i = T i) ∧ T (B.base + n) = CX.cell rd (Cxraw d B.fv) (B.base + n) B B (if n < B.hw then 0 else 1) i k ∧ T (B.base + n) ≠ 0
    simp only [CX.cell, if_pos o, if_pos hi, add_zero] at this
    --> this : ∃ rd, (∀ i < B.base + n, rd i = T i) ∧ T (B.base + n) = full rd (Cxraw d B.fv) (B.base + n) B (i % 268435456) (k % 268435456) (if n < B.hw then 0 else 1) ∧ T (B.base + n) ≠ 0
    rwa [Nat.mod_eq_of_lt m.1, Nat.mod_eq_of_lt m.2] at this
  by_cases u : i * B.len + j < B.hw <;> simp only [CX.raw, u, if_true, if_false, exists_eq_left]
  --> u : i * B.len + j < B.hw
  --> ⊢ ∃ rd p, B.base ≤ p ∧ (∀ i < p, rd i = T i) ∧ … ≠ 0 ∧ val rd (Cxraw d B.fv) p B (fun x => x) i j + B.free ≤ 2305843013508661248 ∧ T (B.base + (i * B.len + j)) = grain B (val rd (Cxraw d B.fv) p B (fun x => x) i j)
  · obtain ⟨rd, hr, e, z⟩ := c (i * B.len + j) j (by omega) hj (by omega)
    --> rd : ℕ → ℕ;  hr : ∀ i_1 < B.base + (i * B.len + j), rd i_1 = T i_1
    --> e : T (B.base + (i * B.len + j)) = full rd (Cxraw d B.fv) (B.base + (i * B.len + j)) B i j (if i * B.len + j < B.hw then 0 else 1)
    --> z : T (B.base + (i * B.len + j)) ≠ 0
    refine ⟨rd, _, by omega, hr, ?_⟩
    --> ⊢ val rd (Cxraw d B.fv) (B.base + (i * B.len + j)) B (fun x => x) i j ≠ 0 ∧ val rd (Cxraw d B.fv) (B.base + (i * B.len + j)) B (fun x => x) i j + B.free ≤ 2305843013508661248 ∧ T (B.base + (i * B.len + j)) = grain B (val rd (Cxraw d B.fv) (B.base + (i * B.len + j)) B (fun x => x) i j)
    simp only [e, full, u, if_true, add_zero, ite_ne_left_iff] at z ⊢
    --> z : ¬val rd (Cxraw d B.fv) (B.base + (i * B.len + j)) B (fun x => x) i j + B.free > 2305843013508661248 ∧ 0 ≠ grain B (val rd (Cxraw d B.fv) (B.base + (i * B.len + j)) B (fun x => x) i j)
    --> ⊢ … ∧ … ∧ (if val rd (Cxraw d B.fv) (B.base + (i * B.len + j)) B (fun x => x) i j + B.free > 2305843013508661248 then 0 else …) = grain B (val rd (Cxraw d B.fv) (B.base + (i * B.len + j)) B (fun x => x) i j)
    exact ⟨fun k => z.2 (by simp [k, grain]; omega), not_lt.1 z.1, if_neg z.1⟩
  --> u : ¬i * B.len + j < B.hw
  --> ⊢ ∃ rd p, B.base ≤ p ∧ (∀ i < p, rd i = T i) ∧ … ≠ 0 ∧ val rd (Cxraw d B.fv) p B (fun x => x) i j + B.free ≤ 2305843013508661248 ∧ (1152921504606846976 + if (i * B.len + j) % 2 = 0 then T (B.base + (i * B.len + j + B.hw) / 2) % 4294967296 else T (B.base + (i * B.len + j + B.hw) / 2) / 4294967296) = grain B (val rd (Cxraw d B.fv) p B (fun x => x) i j)
  · obtain ⟨rd, hr, e, z⟩ := c ((i * B.len + j + B.hw) / 2) (j - j % 2) (by omega) (by omega) (by omega)
    --> rd : ℕ → ℕ;  hr : ∀ i_1 < B.base + (i * B.len + j + B.hw) / 2, rd i_1 = T i_1
    --> e : T (B.base + (i * B.len + j + B.hw) / 2) = full rd (Cxraw d B.fv) (B.base + (i * B.len + j + B.hw) / 2) B i (j - j % 2) (if (i * B.len + j + B.hw) / 2 < B.hw then 0 else 1)
    --> z : T (B.base + (i * B.len + j + B.hw) / 2) ≠ 0
    refine ⟨rd, _, by omega, hr, ?_⟩
    --> ⊢ val rd (Cxraw d B.fv) … B (fun x => x) i j ≠ 0 ∧ val rd (Cxraw d B.fv) … B (fun x => x) i j + B.free ≤ 2305843013508661248 ∧ (1152921504606846976 + if (i * B.len + j) % 2 = 0 then T (B.base + (i * B.len + j + B.hw) / 2) % 4294967296 else T (B.base + (i * B.len + j + B.hw) / 2) / 4294967296) = grain B (val rd (Cxraw d B.fv) (B.base + (i * B.len + j + B.hw) / 2) B (fun x => x) i j)
    rw [if_neg (by omega)] at e
    --> e : … = full rd (Cxraw d B.fv) … B i (j - j % 2) 1
    simp only [full, one_ne_zero, if_false, add_zero] at e
    rw [grain, if_pos (show B.free ≤ 1 by omega), show (i * B.len + j) % 2 = j % 2 by omega]
    --> ⊢ … ∧ … ∧ (1152921504606846976 + if j % 2 = 0 then … else …) = val rd (Cxraw d B.fv) … B (fun x => x) i j
    generalize val rd _ _ B _ i = g at e ⊢
    --> g : ℕ → ℕ
    --> e : … = if g (j - j % 2) / 4294967296 = 268435456 ∧ g (j - j % 2 + 1) / 4294967296 = 268435456 then g (j - j % 2) % 4294967296 + 4294967296 * (g (j - j % 2 + 1) % 4294967296) else 0
    --> ⊢ g j ≠ 0 ∧ g j + B.free ≤ 2305843013508661248 ∧ … = g j
    split_ifs <;> [rw [show j - j % 2 = j by omega] at e; rw [show j - j % 2 + 1 = j by omega] at e] <;> split_ifs at e <;> omega
keep_only … (113 numbers)  in
lemma Ok.val (h : Ok d T B) (o : B.op < 2) (e : a = val rd (Cxraw d B.fv) p B (·) i j) (h0 : a ≠ 0) :
    (a - cZ : ℤ) = B.dv * mu d B.fv i j := by
  have := h.const
  --> this : 2 ≤ B.op ∨ B.free + B.hm = 0 ∧ B.fv ≠ 0 ∧ Cmr B.fv ≤ B.nv ∧ Cmc B.fv ≤ B.len ∧ B.add = 4294967296 * B.dv ∧ Cxs B.id * ↑B.dv = Cunit B.fv
  simp only [CX.val, show B.hm = 0 by omega, o.ne, Nat.not_lt_zero, if_false, add_zero] at e
  --> e : a = Cxraw d B.fv i j * B.dv + 1152921506754330624 - B.add
  rw [mul_comm, mu, sub_mul]; /-> ⊢ ↑a - 1152921506754330624 = ↑(Cxraw d B.fv i j) * ↑B.dv - 4294967296 * ↑B.dv -/ omega
keep_only … (160 numbers)  in
lemma Ok.grain (h : Ok d T B) (o : B.op ≠ 3) (hi : i < B.nv) (hj : j < B.len) : CX.raw T B.base B.hw (i * B.len + j) ≤ cZ2 ∧
    ((if B.op < 2 then B.dv else max B.free 1 : ℕ) : ℤ) ∣ CX.raw T B.base B.hw (i * B.len + j) - cZ := by
  obtain ⟨rd, p, -, -, a, e, z, le, r⟩ := h.raw o hi hj
  --> rd : ℕ → ℕ;  p a : ℕ;  e : a = CX.val rd (Cxraw d B.fv) p B (fun x => x) i j;  z : a ≠ 0
  --> le : a + B.free ≤ 2305843013508661248;  r : CX.raw T B.base B.hw (i * B.len + j) = CX.grain B a
  have := Nat.div_mul_le_self (a + B.free / 2) B.free
  --> this : (a + B.free / 2) / B.free * B.free ≤ a + B.free / 2
  rw [r, CX.grain]
  --> ⊢ (if B.free ≤ 1 then a else (a + B.free / 2) / B.free * B.free) ≤ 2305843013508661248 ∧ … ∣ ↑(if B.free ≤ 1 then a else (a + B.free / 2) / B.free * B.free) - 1152921506754330624
  split_ifs with f k <;> refine ⟨by omega, ?_⟩
  --> f : B.free ≤ 1;  k : B.op < 2  ⊢ ↑B.dv ∣ ↑a - 1152921506754330624
  · exact ⟨_, h.val k e z⟩
  --> f : B.free ≤ 1;  k : ¬B.op < 2  ⊢ ↑(max B.free 1) ∣ ↑a - 1152921506754330624
  · simp [f]
  --> f : ¬B.free ≤ 1;  h✝ : B.op < 2
  --> ⊢ ↑B.dv ∣ ↑((a + B.free / 2) / B.free * B.free) - 1152921506754330624
  · have := h.const; /-> this : 2 ≤ B.op ∨ B.free + B.hm = 0 ∧ B.fv ≠ 0 ∧ Cmr B.fv ≤ B.nv ∧ Cmc B.fv ≤ B.len ∧ B.add = 4294967296 * B.dv ∧ Cxs B.id * ↑B.dv = Cunit B.fv -/ omega
  --> f : ¬B.free ≤ 1;  h✝ : ¬B.op < 2
  --> ⊢ ↑(max B.free 1) ∣ ↑((a + B.free / 2) / B.free * B.free) - 1152921506754330624
  · rw [max_eq_left (by omega)]
    --> ⊢ ↑B.free ∣ ↑((a + B.free / 2) / B.free * B.free) - 1152921506754330624
    exact dvd_sub (by simp) (mod_cast Nat.dvd_of_mod_eq_zero ((h.st.resolve_left o).2.2.2.resolve_left f).2)
lemma Link.inside (h : Link d T B x t) (o : B.op = 3) : x.row i j < x.src.nv ∧ x.row j i < x.src.len ↔ i < B.nv ∧ j < B.len := by
  have := (h.lin o).2.2.2.1
  --> this : x.r % 2 = 1 ∧ x.src.nv = B.nv ∧ x.src.len = B.len ∨ x.r % 2 = 0 ∧ x.src.nv = B.len ∧ x.src.len = B.nv
  unfold Term.row; /-> ⊢ (if x.r % 2 = 1 then i else j) < x.src.nv ∧ (if x.r % 2 = 1 then j else i) < x.src.len ↔ i < B.nv ∧ j < B.len -/ split_ifs <;> omega
def Term.at (T : ℕ → ℕ) (x : Term) (i j : ℕ) := term T x (x.row i j * x.src.len + x.row j i)
lemma term_eq : term T x n = x.c * (if x.d % 2 = 0 then raw T x.b x.h n else cZ2 - raw T x.b x.h n) / (cG * (x.d / 2)) := by
  have (y : ℕ) : times x.c y = x.c * y / cG := by
    have := congrArg (x.c * ·) (y.div_add_mod' cH)
    --> this : x.c * (y / 4294967296 * 4294967296 + y % 4294967296) = x.c * y
    simp only [mul_add, ← mul_assoc] at this; unfold times; /-> this : x.c * (y / 4294967296) * 4294967296 + x.c * (y % 4294967296) = x.c * y  ⊢ 16 * (x.c * (y / 4294967296)) + x.c * (y % 4294967296) / 268435456 = x.c * y / 268435456 -/ omega
  simp +contextual only [term, this, ← Nat.div_div_eq_div_mul, ite_eq_right_iff, Nat.div_one, implies_true]
keep_only … (73 numbers)  in
lemma sc_eq (n : ℕ) : Cxsc B.t0 n = ∑ t ∈ range n, (B.x t).c * cZG / ((B.x t).d / 2) := by
  induction n <;> rw [Cxsc] <;> simp [sum_range_succ, Desc.x, Term.of, *]
keep_only … (123 numbers)  in
lemma acc_eq (e : Bool) (hn : n % 2 = 0) (h : ∀ t < B.hm, (B.x t).d = 2 ∧ (B.x t).h % 2 = 0) (hk : k ≤ 6) :
    acc rd B n e k = ∑ t ∈ range (min k B.hm), term rd (B.x t) (n + cond e 1 0) := by
  induction k with rw [acc]
  --> hk : 0 ≤ 6  ⊢ 0 = ∑ t ∈ range (min 0 B.hm), term rd (B.x t) (n + bif e then 1 else 0)
  | zero => simp
  | succ k ih =>
    --> ih : k ≤ 6 → acc rd B n e k = ∑ t ∈ range (min k B.hm), term rd (B.x t) (n + bif e then 1 else 0)
    --> hk : k + 1 ≤ 6  ⊢ (long)
    by_cases u : k < B.hm <;> simp only [u, if_true, if_false, ih (by omega)]; swap; congr! 2; /-> u : ¬k < B.hm  ⊢ min k B.hm = min (k + 1) B.hm -/ omega
    --> u : k < B.hm  ⊢ (long)
    obtain ⟨d, _⟩ := h k u
    --> d : (B.x k).d = 2;  right✝ : (B.x k).h % 2 = 0  ⊢ (long)
    have f : Cxt (B.t0 + 4 * k + 1) % cH = (B.x k).c ∧ Cxt (B.t0 + 4 * k) % cH = (B.x k).b ∧ Cxt (B.t0 + 4 * k) / cH = (B.x k).h := by
      simp [Desc.x, Term.of]
    rw [min_eq_left (a := k + 1) u, min_eq_left u.le, sum_range_succ, add_right_inj]
    simp only [f, show max (B.t0 + 23) 23 - (22 - 4 * k) = B.t0 + 4 * k + 1 ∧ max (B.t0 + 23) 23 - (23 - 4 * k) = B.t0 + 4 * k by omega]
    generalize B.x k = x at *
    --> x : Term;  d : x.d = 2;  right✝ : x.h % 2 = 0
    --> f : Cxt (B.t0 + 4 * k + 1) % 4294967296 = x.c ∧ Cxt (B.t0 + 4 * k) % 4294967296 = x.b ∧ Cxt (B.t0 + 4 * k) / 4294967296 = x.h
    --> ⊢ (if n < x.h then times x.c (bif e then rd (x.b + if n < x.h then n + 1 else (n + x.h) / 2) else rd (x.b + n)) else x.c * 4294967296 + (x.c * bif e then rd (x.b + if n < x.h then n + 1 else (n + x.h) / 2) / 4294967296 else rd (x.b + if n < x.h then n + 1 else (n + x.h) / 2) % 4294967296) / 268435456) = term rd x (n + bif e then 1 else 0)
    have : (n + 1 < x.h ↔ n < x.h) ∧ (n + 1) % 2 = 1 ∧ (n + 1 + x.h) / 2 = (n + x.h) / 2 := by omega
    split_ifs with w <;> [rw [term]; rw [term_eq]] <;> cases e <;> simp [raw, this, w, d, hn, mul_add] <;> omega
keep_only … (145 numbers)  in
lemma Good.terms (h : Good d T B) (o : B.op = 3) (hr : ∀ i < B.base, rd i = T i) (hi : i < B.nv) (hj : j < B.len ∧ j % 2 = 0) (e : Bool) :
    terms rd B (acc rd B (i * B.len + j) e 6) (i * B.len + j + cond e 1 0) (j * B.nv + i + cond e B.nv 0) =
      ∑ t ∈ range B.nt, (B.x t).at T i (j + cond e 1 0) := by
  obtain ⟨-, -, -, h6, le⟩ := h.lin.neg_resolve_left o
  --> h6 : B.hm ≤ 6;  le : B.hm ≤ B.nt
  have := h.dims; have := h.small
  --> this✝ : (B.h ≤ B.pv ∧ B.pv = Cxnp B.id * B.nv ∧ B.pv ≤ 4000) ∧ B.nv ≤ CD ∧ B.len ≤ CD ∧ B.len % 2 = 0 ∧ B.op ≤ 3
  --> this : B.dv ≤ 1152921504606846976 ∧ CD ≤ 1000 ∧ B.t0 < 268435456 ∧ B.nt ≤ 1000 ∧ B.inv = 4294967296 / B.st + 1
  have ez t (ht : t < B.hm) : (B.x t).r % 2 = 1 ∧ (B.x t).d = 2 ∧ (B.x t).h % 2 = 0 := by
    have l := h.link t (mem_range.2 (by omega))
    --> l : Link d T B (B.x t) t
    obtain ⟨s, _, -, -, -, _, -⟩ := l.lin o
    --> s : (B.x t).src.op ≠ 3;  left✝¹ : (B.x t).h = (B.x t).src.hw ∧ (B.x t).w = 0
    --> left✝ : B.t0 + 4 * B.hm ≤ B.t0 + 4 * t ∨ (B.x t).r % 2 = 1 ∧ (B.x t).d = 2
    have := l.ok.st.resolve_left s; /-> this : (B.x t).src.st = (B.x t).src.len ∧ (B.x t).src.hw % 2 = 0 ∧ (B.x t).src.hw ≤ (B.x t).src.nv * (B.x t).src.len ∧ ((B.x t).src.free ≤ 1 ∨ (B.x t).src.hw = (B.x t).src.nv * (B.x t).src.len ∧ 1152921506754330624 % (B.x t).src.free = 0) -/ omega
  rw [acc_eq e (by simp [Nat.add_mod, Nat.mul_mod, h.dims, hj]) (fun t ht => (ez t ht).2) le_rfl, min_eq_right h6, add_assoc (i * _),
    show j * B.nv + i + cond e B.nv 0 = (j + cond e 1 0) * B.nv + i by cases e <;> simp; /-> ⊢ j * B.nv + i + B.nv = (j + 1) * B.nv + i -/ ring]
  --> ⊢ CX.terms rd B (∑ t ∈ range B.hm, term rd (B.x t) (i * B.len + (j + bif e then 1 else 0))) (i * B.len + (j + bif e then 1 else 0)) ((j + bif e then 1 else 0) * B.nv + i) = …
  replace hi : i < B.nv ∧ j + cond e 1 0 < B.len := by cases e <;> simp <;> omega
  generalize j + cond e 1 0 = j at hi
  --> hj : j✝ < B.len ∧ j✝ % 2 = 0;  hi : i < B.nv ∧ j < B.len
  --> ⊢ CX.terms rd B (∑ t ∈ range B.hm, term rd (B.x t) (i * B.len + j)) (i * B.len + j) (j * B.nv + i) = ∑ t ∈ range B.nt, Term.at T (B.x t) i j
  trans ∑ t ∈ range B.nt, term rd (B.x t) ((B.x t).row (i * B.len + j) (j * B.nv + i) % cH)
  --> ⊢ … = ∑ t ∈ range B.nt, term rd (B.x t) ((B.x t).row (i * B.len + j) (j * B.nv + i) % 4294967296)
  · have := addr_lt (show i < 1000 by omega) hi.2
    --> this : i * B.len + j < 1000 * B.len
    have x t : trm (B.t0 % cH + 4 * (B.hm % cH) + 0 + (4 * t + 3)) = B.x (B.hm + t) := by
      rw [show B.t0 % cH + _ + _ + _ = B.t0 + 4 * (B.hm + t) + 3 by omega]; /-> ⊢ trm (B.t0 + 4 * (B.hm + t) + 3) = B.x (B.hm + t) -/ simp [trm, Desc.x, Term.of]
    rw [← Nat.add_sub_of_le le, sum_range_add, eq_comm, sum_congr rfl fun t ht => by
      --> t : ℕ;  ht : t ∈ range B.hm
      --> ⊢ term rd (B.x t) ((B.x t).row (i * B.len + j) (j * B.nv + i) % 4294967296) = ?m.563 t
      rw [Term.row, if_pos (ez t (mem_range.1 ht)).1, Nat.mod_eq_of_lt (by omega)], CX.terms]
    split_ifs with u
    --> u : B.hm < B.nt
    --> ⊢ ∑ t ∈ range B.hm, term rd (B.x t) (i * B.len + j) + ∑ x ∈ range (B.nt - B.hm), term rd (B.x (B.hm + x)) ((B.x (B.hm + x)).row (i * B.len + j) (j * B.nv + i) % 4294967296) = ∑ t ∈ range B.hm, term rd (B.x t) (i * B.len + j) + ∑ t ∈ range ((B.nt - B.hm) % 4294967296), have x := trm (B.t0 % 4294967296 + 4 * (B.hm % 4294967296) + 0 + (4 * t + 3)); term rd x (x.row (i * B.len + j) (j * B.nv + i) % 4294967296)
    · simp only [x]; /-> ⊢ … = … + ∑ x ∈ range ((B.nt - B.hm) % 4294967296), term rd (B.x (B.hm + x)) ((B.x (B.hm + x)).row (i * B.len + j) (j * B.nv + i) % 4294967296) -/ rw [Nat.mod_eq_of_lt (by omega)]
    --> u : ¬B.hm < B.nt
    --> ⊢ ∑ t ∈ range B.hm, term rd (B.x t) (i * B.len + j) + ∑ x ∈ range (B.nt - B.hm), term rd (B.x (B.hm + x)) ((B.x (B.hm + x)).row (i * B.len + j) (j * B.nv + i) % 4294967296) = ∑ t ∈ range B.hm, term rd (B.x t) (i * B.len + j)
    · simp [Nat.sub_eq_zero_of_le (not_lt.1 u)]
  --> ⊢ ∑ t ∈ range B.nt, term rd (B.x t) ((B.x t).row (i * B.len + j) (j * B.nv + i) % 4294967296) = …
  refine sum_congr rfl fun t ht => ?_
  --> t : ℕ;  ht : t ∈ range B.nt
  --> ⊢ term rd (B.x t) ((B.x t).row (i * B.len + j) (j * B.nv + i) % 4294967296) = Term.at T (B.x t) i j
  have l := h.link t ht
  --> l : Link d T B (B.x t) t
  generalize B.x t = x at l
  --> x : Term;  l : Link d T B x t
  --> ⊢ term rd x (x.row (i * B.len + j) (j * B.nv + i) % 4294967296) = Term.at T x i j
  obtain ⟨s, _, -, r, -⟩ := l.lin o
  --> s : x.src.op ≠ 3;  left✝ : x.h = x.src.hw ∧ x.w = 0
  --> r : x.r % 2 = 1 ∧ x.src.nv = B.nv ∧ x.src.len = B.len ∨ x.r % 2 = 0 ∧ x.src.nv = B.len ∧ x.src.len = B.nv
  rw [← l.inside o] at hi
  --> hi : x.row i j < x.src.nv ∧ x.row j i < x.src.len
  have := l.ok.dims; have := addr_lt hi.1 hi.2; have := addr_lt (show x.row i j < 1000 by omega) hi.2
  --> this✝¹ : (x.src.h ≤ x.src.pv ∧ x.src.pv = Cxnp x.src.id * x.src.nv ∧ x.src.pv ≤ 4000) ∧ x.src.nv ≤ CD ∧ x.src.len ≤ CD ∧ x.src.len % 2 = 0 ∧ x.src.op ≤ 3
  --> this✝ : x.row i j * x.src.len + x.row j i < x.src.nv * x.src.len
  --> this : x.row i j * x.src.len + x.row j i < 1000 * x.src.len
  have : x.src.nv * x.src.len % 2 = 0 := by simp [Nat.mul_mod, l.ok.dims]
  have := l.ok.st.resolve_left s; have := l.b; have := l.le
  --> this✝¹ : x.src.st = x.src.len ∧ x.src.hw % 2 = 0 ∧ x.src.hw ≤ x.src.nv * x.src.len ∧ (x.src.free ≤ 1 ∨ x.src.hw = x.src.nv * x.src.len ∧ 1152921506754330624 % x.src.free = 0)
  --> this✝ : x.b = x.src.base + x.w;  this : x.src.base + x.src.words ≤ B.base
  rw [Desc.words, if_neg s] at this
  --> this : x.src.base + (x.src.nv * x.src.len + x.src.hw) / 2 ≤ B.base
  rw [show x.row (i * B.len + j) (j * B.nv + i) = x.row i j * x.src.len + x.row j i by obtain r | r := r <;> simp [Term.row, r],
    Nat.mod_eq_of_lt (by omega), Term.at, term, term, raw, raw, hr]
  --> ⊢ (x.b + if x.row i j * x.src.len + x.row j i < x.h then x.row i j * x.src.len + x.row j i else (x.row i j * x.src.len + x.row j i + x.h) / 2) < B.base
  split_ifs <;> omega
def entry (T : ℕ → ℕ) (B : Desc) (i j : ℕ) := (∑ t ∈ range B.nt, (B.x t).at T i j + B.up - B.down) / B.dv + B.add
keep_only … (48 numbers)  in
lemma Good.dig (h : Good d T B) (o : B.op = 3) (hi : i < B.nv) (hj : j < B.len) (hl : l < 2 * (B.st - 1) ∧ j = 2 * (s * (B.st - 1)) + l)
    (u : B.low v = s * B.nv + i) (hv : v < B.pv + B.h) :
    let y := (if j % 2 = 0 then limb else limb') (if v < B.h then 1 else if v < B.pv then 0 else 2) (entry T B i j); entry T B i j ≠ B.add ∧ 0 < y ∧ dig T B v l = y - cO := by
  have := h.dims; have := h.small
  --> this✝ : (B.h ≤ B.pv ∧ B.pv = Cxnp B.id * B.nv ∧ B.pv ≤ 4000) ∧ B.nv ≤ CD ∧ B.len ≤ CD ∧ B.len % 2 = 0 ∧ B.op ≤ 3
  --> this : B.dv ≤ 1152921504606846976 ∧ CD ≤ 1000 ∧ B.t0 < 268435456 ∧ B.nt ≤ 1000 ∧ B.inv = 4294967296 / B.st + 1
  obtain ⟨rd, hr, z, e⟩ := h.lin_cell (k := l / 2) o hv (by omega) rfl
  --> rd : ℕ → ℕ;  hr : ∀ i < B.base + v * B.st + l / 2, rd i = T i;  z : T (B.base + v * B.st + l / 2) ≠ 0
  --> e : T (B.base + v * B.st + l / 2) = if l / 2 + 1 = B.st then Cxfits (kern rd (B.base + v * B.st + l / 2) 639 (B.base + v * B.st + l / 2 - 1) (l / 2)) else have j := 2 * (B.low v / B.nv * (B.st - 1) + l / 2); if j < B.len then lin rd B (B.low v % B.nv % 268435456) (j % 268435456) (if v < B.h then 1 else if v < B.pv then 0 else 2) else 5476377147201290240
  have t := h.terms (j := 2 * (j / 2)) o (fun i _ => hr i (by omega)) hi (by omega)
  --> t : ∀ (e : Bool), CX.terms rd B (acc rd B (i * B.len + 2 * (j / 2)) e 6) (i * B.len + 2 * (j / 2) + bif e then 1 else 0) (2 * (j / 2) * B.nv + i + bif e then B.nv else 0) = ∑ t ∈ range B.nt, Term.at T (B.x t) i (2 * (j / 2) + bif e then 1 else 0)
  simp only [u, addr_eq hi, if_pos (show 2 * (j / 2) < B.len by omega), lin, t,
    show s * (B.st - 1) + l / 2 = j / 2 ∧ i % cG = i ∧ 2 * (j / 2) % cG = 2 * (j / 2) ∧ B.len % cH = B.len ∧ B.nv % cH = B.nv by omega] at e
  --> e : T (B.base + v * B.st + l / 2) = if l / 2 + 1 = B.st then … else digits B … ((∑ t ∈ range B.nt, Term.at T (B.x t) i (2 * (j / 2) + bif false then 1 else 0) + B.up - B.down) / B.dv + B.add) ((∑ t ∈ range B.nt, Term.at T (B.x t) i (2 * (j / 2) + bif true then 1 else 0) + B.up - B.down) / B.dv + B.add)
  rw [← entry, ← entry, digits, cond_true, cond_false] at e
  simp only [CX.dig, u, addr_eq hi, ← hl.2, show l % 2 = j % 2 by omega, hv, hj, and_self, if_true]
  --> ⊢ entry T B i j ≠ B.add ∧ 0 < … ∧ ↑(if j % 2 = 0 then T (B.base + v * B.st + l / 2) % 17179869184 else T (B.base + v * B.st + l / 2) / 17179869184) - 318767104 = ↑((if j % 2 = 0 then limb else limb') (if v < B.h then 1 else if v < B.pv then 0 else 2) (entry T B i j)) - 318767104
  generalize ite (v < B.h) _ _ = l, limb = f, limb' = f', entry T B i = g at e ⊢
  --> hl : l✝ < 2 * (B.st - 1) ∧ j = 2 * (s * (B.st - 1)) + l✝
  --> hr : ∀ i < B.base + v * B.st + l✝ / 2, rd i = T i;  z : T (B.base + v * B.st + l✝ / 2) ≠ 0
  --> f f' : ℕ → ℕ → ℕ;  g : ℕ → ℕ
  --> ⊢ g j ≠ B.add ∧ 0 < (if j % 2 = 0 then f else f') l (g j) ∧ ↑(if j % 2 = 0 then T (B.base + v * B.st + l✝ / 2) % 17179869184 else T (B.base + v * B.st + l✝ / 2) / 17179869184) - 318767104 = ↑((if j % 2 = 0 then f else f') l (g j)) - 318767104
  split_ifs <;> [rw [show 2 * (j / 2) + 0 = j by omega] at e; rw [show 2 * (j / 2) + 1 = j by omega] at e] <;> split_ifs at e <;> omega
keep_only … (84 numbers)  in
lemma Good.entry (h : Good d T B) (o : B.op = 3) (hi : i < B.nv) (hj : j < B.len) :
    entry T B i j ≠ B.add ∧ SL T B i j = entry T B i j - cZX := by
  have := h.dims.1.1
  --> this : B.h ≤ B.pv
  obtain ⟨s, l, u, hl⟩ := h.place o hi hj
  --> s l : ℕ;  u : s * B.nv + i < B.pv;  hl : l < 2 * (B.st - 1) ∧ j = 2 * (s * (B.st - 1)) + l
  have a := h.dig o hi hj hl (low_eq (.inl rfl) u) (by omega)
  --> a : have y := (if j % 2 = 0 then limb else limb') (if 0 + (s * B.nv + i) < B.h then 1 else if 0 + (s * B.nv + i) < B.pv then 0 else 2) (CX.entry T B i j); CX.entry T B i j ≠ B.add ∧ 0 < y ∧ CX.dig T B (0 + (s * B.nv + i)) l = ↑y - 318767104
  have b := h.dig o hi hj hl (low_eq (.inr rfl) u)
  --> b : B.pv + (s * B.nv + i) < B.pv + B.h → have y := (if j % 2 = 0 then limb else limb') (if B.pv + (s * B.nv + i) < B.h then 1 else if B.pv + (s * B.nv + i) < B.pv then 0 else 2) (CX.entry T B i j); CX.entry T B i j ≠ B.add ∧ 0 < y ∧ CX.dig T B (B.pv + (s * B.nv + i)) l = ↑y - 318767104
  rw [SL, hl.2, lay_eq (.inl rfl) hi u hl.1, lay_eq (.inr rfl) hi u hl.1, ← hl.2]
  --> ⊢ CX.entry T B i j ≠ B.add ∧ CX.dig T B (0 + (s * B.nv + i)) l + 268435456 * CX.dig T B (B.pv + (s * B.nv + i)) l = …
  generalize s * B.nv + i = v at *
  --> v : ℕ;  u : v < B.pv
  --> a : have y := (if j % 2 = 0 then limb else limb') (if 0 + v < B.h then 1 else if 0 + v < B.pv then 0 else 2) (CX.entry T B i j); CX.entry T B i j ≠ B.add ∧ 0 < y ∧ CX.dig T B (0 + v) l = ↑y - 318767104
  --> b : B.pv + v < B.pv + B.h → have y := (if j % 2 = 0 then limb else limb') (if B.pv + v < B.h then 1 else if B.pv + v < B.pv then 0 else 2) (CX.entry T B i j); CX.entry T B i j ≠ B.add ∧ 0 < y ∧ CX.dig T B (B.pv + v) l = ↑y - 318767104
  --> ⊢ CX.entry T B i j ≠ B.add ∧ CX.dig T B (0 + v) l + 268435456 * CX.dig T B (B.pv + v) l = …
  have : B.add ≤ CX.entry T B i j := le_add_self
  generalize CX.entry T B i j = y at a b this
  --> y : ℕ
  --> a : have y_1 := (if j % 2 = 0 then limb else limb') … y; y ≠ B.add ∧ 0 < y_1 ∧ CX.dig T B (0 + v) l = ↑y_1 - 318767104
  --> b : B.pv + v < B.pv + B.h → have y_1 := (if j % 2 = 0 then limb else limb') … y; y ≠ B.add ∧ 0 < y_1 ∧ CX.dig T B (B.pv + v) l = ↑y_1 - 318767104
  --> this : B.add ≤ y
  --> ⊢ y ≠ B.add ∧ CX.dig T B (0 + v) l + 268435456 * CX.dig T B (B.pv + v) l = ↑y - 85568393054257152
  generalize e : ite (j % 2 = 0) limb limb' = f at a b
  --> f : ℕ → ℕ → ℕ;  e : (if j % 2 = 0 then limb else limb') = f;  a : have y_1 := f … y; …
  --> b : B.pv + v < B.pv + B.h → have y_1 := f … y; …
  have l : f 0 y = y - 85568392735490048 ∧ (y ≠ 0 → f 1 y + cG * f 2 y = y + 184549376) := by
    rw [← e]; clear * -; /-> ⊢ (if j % 2 = 0 then limb else limb') 0 y = y - 85568392735490048 ∧ (y ≠ 0 → (if j % 2 = 0 then limb else limb') 1 y + 268435456 * (if j % 2 = 0 then limb else limb') 2 y = y + 184549376) -/ split <;> [delta limb; delta limb'] <;> simp <;> omega
  --> ⊢ y ≠ B.add ∧ CX.dig T B (0 + v) l✝ + 268435456 * CX.dig T B (B.pv + v) l✝ = ↑y - 85568393054257152
  simp only [zero_add, u, if_true, if_false, show ¬B.pv + v < B.h ∧ ¬B.pv + v < B.pv by omega] at a b ⊢
  --> a : y ≠ B.add ∧ 0 < f (if v < B.h then 1 else 0) y ∧ CX.dig T B v l✝ = ↑(f (if v < B.h then 1 else 0) y) - 318767104
  --> b : B.pv + v < B.pv + B.h → y ≠ B.add ∧ 0 < f 2 y ∧ CX.dig T B (B.pv + v) l✝ = ↑(f 2 y) - 318767104
  --> ⊢ y ≠ B.add ∧ CX.dig T B v l✝ + 268435456 * CX.dig T B (B.pv + v) l✝ = ↑y - 85568393054257152
  split_ifs at a <;> [skip; rw [dig_zero (v := B.pv + v) (by omega)]] <;> omega
end
end CX
end

section -- Z.C2.MRun
keep_only … (587 numbers) 
/-! The stored blocks are close to the exact ones, so `Cxrun` bounds the forms: `CX.Checked.machine`. -/
namespace CX
open Finset Numerics Chance Matrix
open CM (key ref Blk)
open CT (hs)
open scoped Matrix.Norms.L2Operator
set_option maxHeartbeats 200000
noncomputable section
attribute [local irreducible] Cxu Cxcnt CxNT Cxnp Cxb Cxt CxM Cxat CxNB Cxsize Cxpo
variable {d : Draw} {T : ℕ → ℕ} {A B : Desc} {x : Term} {a b i j m n : ℕ} {y z : ℕ → Blk CD}
def ent (T : ℕ → ℕ) (B : Desc) (i j : ℕ) : ℝ := Cxs B.id * (if B.op = 3 then SL T B j i else SM T B i j : ℤ)
def sto (T : ℕ → ℕ) (b : ℕ) : Blk CD := of fun i j => ent T (blk b) i j
def mix (d : Draw) (y : ℕ → Blk CD) (b : ℕ) : Blk CD := ∑ t ∈ range (Cxn b), Cxc b t • (key (Cmx d) (Cxf b t) * ref y (Cxr b t))
def Term.ideal (T : ℕ → ℕ) (x : Term) (i j : ℕ) : ℝ :=
  ((-1) ^ (x.d % 2) * (x.c * SM T x.src (x.row i j) (x.row j i)) : ℤ) / (cG * (x.d / 2) : ℕ)
def Term.got (T : ℕ → ℕ) (x : Term) (i j : ℕ) : ℤ := x.at T i j - (x.c * cZG / (x.d / 2) : ℕ)
keep_only … (126 numbers)  in
lemma floor_sub (a b : ℕ) : |((a / m : ℕ) - (b / m : ℕ) : ℤ) - ((a - b : ℤ) / m : ℝ)| < 1 := by
  have (a : ℕ) := (Nat.floor_eq_iff (by positivity)).1 (Nat.floor_div_eq_div (K := ℝ) a m)
  --> this : ∀ (a : ℕ), ↑(a / m) ≤ ↑a / ↑m ∧ ↑a / ↑m < ↑(a / m) + 1
  simp only [Int.cast_sub, Int.cast_natCast, sub_div, abs_lt]
  --> ⊢ -1 < ↑(a / m) - ↑(b / m) - (↑a / ↑m - ↑b / ↑m) ∧ ↑(a / m) - ↑(b / m) - (↑a / ↑m - ↑b / ↑m) < 1
  constructor <;> linarith [this a, this b]
keep_only … (213 numbers)  in
lemma Link.term (h : Link d T B x n) (o : B.op = 3) (hi : i < B.nv ∧ j < B.len) :
    |x.got T i j - x.ideal T i j| < 1 ∧ (Cxbd 10 B.id ≠ 0 → x.ideal T i j = x.got T i j ∧ (B.dv : ℤ) ∣ x.got T i j) := by
  obtain ⟨s, w, _, -, -, -, e⟩ := h.lin o
  --> s : x.src.op ≠ 3;  w : x.h = x.src.hw ∧ x.w = 0;  left✝ : 2 ≤ x.d
  --> e : Cxbd 10 B.id = 0 ∨ (x.c * if x.src.op < 2 then x.src.dv else x.src.free ⊔ 1) % (268435456 * (x.d / 2) * B.dv) = 0
  rw [← h.inside o] at hi
  --> hi : x.row i j < x.src.nv ∧ x.row j i < x.src.len
  obtain ⟨le, dv⟩ := h.ok.grain s hi.1 hi.2
  --> le : raw T x.src.base x.src.hw (x.row i j * x.src.len + x.row j i) ≤ 2305843013508661248
  --> dv : ↑(if x.src.op < 2 then x.src.dv else x.src.free ⊔ 1) ∣ ↑(raw T x.src.base x.src.hw (x.row i j * x.src.len + x.row j i)) - 1152921506754330624
  have : |x.got T i j - x.ideal T i j| < 1 := by
    rw [Term.got, Term.at, term_eq, h.b, w.1, w.2, add_zero, Term.ideal, SM, if_pos hi, ← Nat.mul_div_mul_left _ (x.d / 2) (show 0 < cG by norm_num)]
    generalize raw _ _ _ _ = u at le
    --> u : ℕ;  le : u ≤ 2305843013508661248
    --> ⊢ |↑(↑((x.c * if x.d % 2 = 0 then u else 2305843013508661248 - u) / (268435456 * (x.d / 2))) - ↑(268435456 * (x.c * 4294967304) / (268435456 * (x.d / 2)))) - ↑((-1) ^ (x.d % 2) * (↑x.c * (↑u - 1152921506754330624))) / ↑(268435456 * (x.d / 2))| < 1
    rw [show (-1) ^ (x.d % 2) * (x.c * (u - cZ) : ℤ) = (x.c * if x.d % 2 = 0 then u else cZ2 - u : ℕ) - (cG * (x.c * cZG) : ℕ) by
      obtain k | k := x.d.mod_two_eq_zero_or_one <;> simp [k, le] <;> ring]
    --> ⊢ |… - ↑(↑(x.c * if x.d % 2 = 0 then u else 2305843013508661248 - u) - ↑(268435456 * (x.c * 4294967304))) / ↑(268435456 * (x.d / 2))| < 1
    exact floor_sub _ _
  refine ⟨this, fun k => ?_⟩
  --> k : Cxbd 10 B.id ≠ 0  ⊢ Term.ideal T x i j = ↑(Term.got T x i j) ∧ ↑B.dv ∣ Term.got T x i j
  obtain ⟨q, e⟩ := (Int.natCast_dvd_natCast.2 (Nat.dvd_of_mod_eq_zero (e.resolve_left k))).trans (mul_dvd_mul_left (x.c : ℤ) dv)
  --> q : ℤ
  --> e : ↑x.c * (↑(raw T x.src.base x.src.hw (x.row i j * x.src.len + x.row j i)) - 1152921506754330624) = ↑(268435456 * (x.d / 2) * B.dv) * q
  replace e : x.ideal T i j = (B.dv * ((-1) ^ (x.d % 2) * q) : ℤ) := by
    rw [Term.ideal, SM, if_pos hi, e, div_eq_iff (Nat.cast_ne_zero.2 (by omega))]
    --> ⊢ ↑((-1) ^ (x.d % 2) * (↑(268435456 * (x.d / 2) * B.dv) * q)) = ↑(↑B.dv * ((-1) ^ (x.d % 2) * q)) * ↑(268435456 * (x.d / 2))
    generalize x.d / 2 = u; push_cast; /-> u : ℕ  ⊢ (-1) ^ (x.d % 2) * (268435456 * ↑u * ↑B.dv * ↑q) = ↑B.dv * ((-1) ^ (x.d % 2) * ↑q) * (268435456 * ↑u) -/ ring
  rw [e, ← Int.cast_sub, ← Int.cast_abs, ← Int.cast_one (R := ℝ), Int.cast_lt, Int.abs_lt_one_iff, sub_eq_zero] at this
  --> this : Term.got T x i j = ↑B.dv * ((-1) ^ (x.d % 2) * q)
  rw [this]; /-> ⊢ Term.ideal T x i j = ↑(↑B.dv * ((-1) ^ (x.d % 2) * q)) ∧ ↑B.dv ∣ ↑B.dv * ((-1) ^ (x.d % 2) * q) -/ exact ⟨e, _, rfl⟩
keep_only … (260 numbers)  in
lemma Good.lin_ent (h : Good d T B) (o : B.op = 3) (hi : i < B.nv ∧ j < B.len) :
    |B.dv * SL T B i j - ∑ t ∈ range B.nt, (B.x t).ideal T i j| ≤ (if Cxbd 10 B.id ≠ 0 then 0 else B.dv / 2 + B.nt : ℕ) := by
  obtain ⟨-, ⟨le, mh, sc⟩, _, -⟩ := h.lin.neg_resolve_left o
  --> le : B.add ≤ 85568393054257152;  mh : B.mh = (85568393054257152 - B.add) * B.dv + B.dv / 2
  --> sc : B.sc = Cxsc B.t0 B.nt;  left✝ : B.up + B.sc = B.down + B.mh
  obtain ⟨z, e⟩ := h.entry o hi.1 hi.2
  --> z : CX.entry T B i j ≠ B.add;  e : SL T B i j = ↑(CX.entry T B i j) - 85568393054257152
  unfold CX.entry at z e
  --> z : (∑ t ∈ range B.nt, Term.at T (B.x t) i j + B.up - B.down) / B.dv + B.add ≠ B.add
  --> e : SL T B i j = ↑((∑ t ∈ range B.nt, Term.at T (B.x t) i j + B.up - B.down) / B.dv + B.add) - 85568393054257152
  generalize e1 : _ + B.up - B.down = y at z e
  --> y : ℕ;  e1 : ∑ t ∈ range B.nt, Term.at T (B.x t) i j + B.up - B.down = y
  --> z : y / B.dv + B.add ≠ B.add;  e : SL T B i j = ↑(y / B.dv + B.add) - 85568393054257152
  have : y ≠ 0 := by rintro rfl; /-> e1 : ∑ t ∈ range B.nt, Term.at T (B.x t) i j + B.up - B.down = 0;  z : 0 / B.dv + B.add ≠ B.add;  e : SL T B i j = ↑(0 / B.dv + B.add) - 85568393054257152  ⊢ False -/ simp at z
  have e2 : y = B.mh + ((∑ t ∈ range B.nt, (B.x t).at T i j : ℕ) - B.sc : ℤ) := by omega
  obtain ⟨r, _, e3⟩ := floor_near y h.dv
  --> r : ℕ;  left✝ : r < B.dv;  e3 : ↑B.dv * ↑(y / B.dv) + ↑r = ↑y
  have l t ht := (h.link t ht).term o hi
  --> l : ∀ t ∈ range B.nt, |↑(Term.got T (B.x t) i j) - Term.ideal T (B.x t) i j| < 1 ∧ (Cxbd 10 B.id ≠ 0 → Term.ideal T (B.x t) i j = ↑(Term.got T (B.x t) i j) ∧ ↑B.dv ∣ Term.got T (B.x t) i j)
  have e4 : (∑ t ∈ range B.nt, (B.x t).at T i j : ℕ) - B.sc = ∑ t ∈ range B.nt, (B.x t).got T i j := by
    simp only [sc, sc_eq, Term.got, sum_sub_distrib, Nat.cast_sum]
  rw [Nat.cast_add] at e
  --> e : SL T B i j = ↑(y / B.dv) + ↑B.add - 85568393054257152
  simp only [e4, mh, Nat.cast_add, Nat.cast_mul, Nat.cast_sub le] at e2
  --> e2 : ↑y = (↑85568393054257152 - ↑B.add) * ↑B.dv + ↑(B.dv / 2) + ∑ t ∈ range B.nt, Term.got T (B.x t) i j
  obtain ⟨u, hu, e⟩ : ∃ u : ℤ, u.natAbs ≤ B.dv / 2 ∧ B.dv * SL T B i j = u + ∑ t ∈ range B.nt, (B.x t).got T i j :=
    ⟨(B.dv / 2 : ℕ) - r, by omega, by linear_combination B.dv * e + e2 + e3⟩
  have e' := e
  --> e' : ↑B.dv * SL T B i j = u + ∑ t ∈ range B.nt, Term.got T (B.x t) i j
  rify at e'
  --> e' : ↑B.dv * ↑(SL T B i j) = ↑u + ∑ x ∈ range B.nt, ↑(Term.got T (B.x x) i j)
  rw [e', add_sub_assoc, ← sum_sub_distrib]
  --> ⊢ |↑u + ∑ x ∈ range B.nt, (↑(Term.got T (B.x x) i j) - Term.ideal T (B.x x) i j)| ≤ …
  split_ifs with k
  --> k : Cxbd 10 B.id ≠ 0
  --> ⊢ |↑u + ∑ x ∈ range B.nt, (↑(Term.got T (B.x x) i j) - Term.ideal T (B.x x) i j)| ≤ ↑0
  · have : u = 0 := Int.eq_zero_of_dvd_of_natAbs_lt_natAbs
      ((dvd_add_left (dvd_sum fun t ht => ((l t ht).2 k).2)).1 ⟨_, e.symm⟩) (by omega)
    rw [sum_eq_zero fun t ht => by rw [((l t ht).2 k).1, sub_self]]; /-> ⊢ |↑u + 0| ≤ ↑0 -/ simp [this]
  --> k : ¬Cxbd 10 B.id ≠ 0
  --> ⊢ |↑u + ∑ x ∈ range B.nt, (↑(Term.got T (B.x x) i j) - Term.ideal T (B.x x) i j)| ≤ ↑(B.dv / 2 + B.nt)
  · grw [abs_add_le, abs_sum_le_sum_abs, sum_le_sum fun t ht => (l t ht).1.le, ← hu]
    --> ⊢ |↑u| + ∑ i ∈ range B.nt, 1 ≤ ↑(u.natAbs + B.nt)
    simp [Nat.cast_natAbs]
lemma fields (b : ℕ) : let B := blk b; B.id = Cxat b ∧ Cxn b = B.nt + B.null ∧ Cxarg b = B.fv ∧
    Cxkind b = (if b < CxNB ∧ Cxbd 11 b = 0 ∧ B.free = 0 then if B.op < 2 then 1 else 3 else 0) ∧
    Cxulp b = (if B.op ≠ 3 then B.dv / 2 else if Cxbd 10 B.id ≠ 0 then 0 else B.dv / 2 + B.nt) ∧ ∀ t,
    Cxc b t = (if B.op = 3 then Cxreal ((B.x t).f + 1024) else 1) ∧ Cxf b t = (if B.op = 3 then 0 else (B.x t).f) ∧
    Cxr b t = (B.x t).r := ⟨rfl, rfl, rfl, rfl, rfl, fun _ => ⟨rfl, rfl, rfl⟩⟩
lemma kind (h : Cxkind b ≠ 0) : b < CxNB ∧ (blk b).free = 0 ∧ (Cxkind b = 1 ∧ (blk b).op < 2 ∨ Cxkind b = 3 ∧ 2 ≤ (blk b).op) := by
  have := (fields b).2.2.2.1; /-> this : Cxkind b = if b < CxNB ∧ Cxbd 11 b = 0 ∧ (blk b).free = 0 then if (blk b).op < 2 then 1 else 3 else 0 -/ split_ifs at this <;> omega
lemma ref_sto (i j : Fin CD) : ref (sto T) x.r i j = ent T x.src (x.row j i) (x.row i j) := by
  obtain k | k := x.r.mod_two_eq_zero_or_one <;> simp [ref, Term.row, k, sto, Term.src]
keep_only … (301 numbers)  in
lemma Good.step (h : Good d T (blk b)) (n : (blk b).null = 0) (k : Cxkind b = 3) :
    hs (sto T b - mix d (sto T) b) ≤ √((blk b).nv * (blk b).len : ℕ) * (Cxs (blk b).id / (blk b).dv * Cxulp b) := …  -- left out, as it's much like another proof
lemma Ok.input (h : Ok d T (blk b)) (k : Cxkind b = 1) : sto T b = key (Cmx d) (Cxarg b) := by
  have o : (blk b).op < 2 := by have := kind (b := b); /-> this : Cxkind b ≠ 0 → b < CxNB ∧ (blk b).free = 0 ∧ (Cxkind b = 1 ∧ (blk b).op < 2 ∨ Cxkind b = 3 ∧ 2 ≤ (blk b).op) -/ omega
  obtain ⟨_, fv, _, _, -, s⟩ := h.const.resolve_left o.not_ge
  --> left✝² : (blk b).free + (blk b).hm = 0;  fv : (blk b).fv ≠ 0;  left✝¹ : Cmr (blk b).fv ≤ (blk b).nv
  --> left✝ : Cmc (blk b).fv ≤ (blk b).len;  s : Cxs (blk b).id * ↑(blk b).dv = Cunit (blk b).fv
  ext i j
  --> i j : Fin CD  ⊢ sto T b i j = key (Cmx d) (Cxarg b) i j
  rw [sto, (fields b).2.2.1, key, if_neg fv, of_apply, of_apply, ent, if_neg (by omega), Cm_eq, ← s, SM]
  --> ⊢ Cxs (blk b).id * ↑(if ↑i < (blk b).nv ∧ ↑j < (blk b).len then ↑(CX.raw T (blk b).base (blk b).hw (↑i * (blk b).len + ↑j)) - 1152921506754330624 else 0) = Cxs (blk b).id * ↑(blk b).dv * ↑(mu d (blk b).fv ↑i ↑j)
  split_ifs with hi
  --> hi : ↑i < (blk b).nv ∧ ↑j < (blk b).len  ⊢ Cxs (blk b).id * ↑(… - 1152921506754330624) = …
  · obtain ⟨rd, p, -, -, a, ha, z, -, e⟩ := h.raw (by omega) hi.1 hi.2
    --> rd : ℕ → ℕ;  p a : ℕ;  ha : a = CX.val rd (Cxraw d (blk b).fv) p (blk b) (fun x => x) ↑i ↑j
    --> z : a ≠ 0;  e : CX.raw T (blk b).base (blk b).hw (↑i * (blk b).len + ↑j) = CX.grain (blk b) a
    rw [e, CX.grain, if_pos (by omega), h.val o ha z]; /-> ⊢ Cxs (blk b).id * ↑(↑(blk b).dv * mu d (blk b).fv ↑i ↑j) = … -/ simp [mul_assoc]
  --> hi : ¬(↑i < (blk b).nv ∧ ↑j < (blk b).len)
  --> ⊢ Cxs (blk b).id * ↑0 = Cxs (blk b).id * ↑(blk b).dv * ↑(mu d (blk b).fv ↑i ↑j)
  · rw [mu_zero (by omega)]; /-> ⊢ Cxs (blk b).id * ↑0 = Cxs (blk b).id * ↑(blk b).dv * ↑0 -/ simp
keep_only … (159 numbers)  in
lemma Ok.size (h : Ok d T (blk b)) : hs (sto T b) ≤ |Cxs (Cxat b)| * cZ * CD := by
  refine hs_max (by positivity) fun j i => ?_
  --> j i : Fin CD  ⊢ |sto T b j i| ≤ |Cxs (Cxat b)| * 1152921506754330624
  rw [sto, of_apply, ent, abs_mul, (fields b).1, ← Int.cast_abs, ← Nat.cast_natAbs]
  --> ⊢ |Cxs (Cxat b)| * ↑(if (blk b).op = 3 then SL T (blk b) ↑i ↑j else SM T (blk b) ↑j ↑i).natAbs ≤ …
  refine mul_le_mul_of_nonneg_left (Nat.cast_le_ofNat.2 ?_) (abs_nonneg _)
  --> ⊢ (if (blk b).op = 3 then SL T (blk b) ↑i ↑j else SM T (blk b) ↑j ↑i).natAbs ≤ 1152921506754330624
  generalize blk b = B at h
  --> B : Desc;  h : Ok d T B
  --> ⊢ (if B.op = 3 then SL T B ↑i ↑j else SM T B ↑j ↑i).natAbs ≤ 1152921506754330624
  split_ifs with o
  --> o : B.op = 3  ⊢ (SL T B ↑i ↑j).natAbs ≤ 1152921506754330624
  · have {v} (hv : v = 0 ∨ v = B.pv) : (lay T B v i j).natAbs ≤ cO := by
      by_cases u : i < B.nv ∧ j < B.len; swap; /-> u : ¬(↑i < B.nv ∧ ↑j < B.len) -/ simp [lay, u]
      --> u : ↑i < B.nv ∧ ↑j < B.len
      obtain ⟨s, l, a, hl, e⟩ := h.place o u.1 u.2
      --> s l : ℕ;  a : s * B.nv + ↑i < B.pv;  hl : l < 2 * (B.st - 1);  e : ↑j = 2 * (s * (B.st - 1)) + l
      rw [e, lay_eq hv u.1 a hl]
      --> ⊢ (dig T B (v + (s * B.nv + ↑i)) l).natAbs ≤ 318767104
      generalize v + _ = v
      --> hv : v✝ = 0 ∨ v✝ = B.pv  ⊢ (dig T B v l).natAbs ≤ 318767104
      by_cases u : v < B.pv + B.h; swap; /-> u : ¬v < B.pv + B.h -/ simp [dig, u]
      --> u : v < B.pv + B.h
      obtain ⟨a, b, -⟩ := h.word (k := l / 2) o u (by omega)
      --> a : (dig T B v (2 * (l / 2))).natAbs ≤ 318767104
      --> b : (dig T B v (2 * (l / 2) + 1)).natAbs ≤ 318767104
      obtain e | e : l = 2 * (l / 2) ∨ l = 2 * (l / 2) + 1 := by omega
      all_goals rwa [e]
    have := And.intro (this (.inl rfl)) (this (.inr rfl))
    --> this : (lay T B 0 ↑i ↑j).natAbs ≤ 318767104 ∧ (lay T B B.pv ↑i ↑j).natAbs ≤ 318767104
    unfold SL; /-> ⊢ (lay T B 0 ↑i ↑j + 268435456 * lay T B B.pv ↑i ↑j).natAbs ≤ 1152921506754330624 -/ omega
  --> o : ¬B.op = 3  ⊢ (SM T B ↑j ↑i).natAbs ≤ 1152921506754330624
  · unfold SM; split_ifs with u; have := (h.grain o u.1 u.2).1
    --> u : ↑j < B.nv ∧ ↑i < B.len;  this : CX.raw T B.base B.hw (↑j * B.len + ↑i) ≤ 2305843013508661248
    --> ⊢ (↑(CX.raw T B.base B.hw (↑j * B.len + ↑i)) - 1152921506754330624).natAbs ≤ 1152921506754330624
    all_goals omega
keep_only … (116 numbers)  in
lemma Checked.table_congr (c : Checked) (hj : j < CNJ) {d' : Draw} (hn : n < Cxsize j)
    (e : ∀ q < Cxpg (Cxpo j + n / 128) / 70368744177664 * CD * CD, Pgauss d q = Pgauss d' q) : ∀ i ≤ n, Cxrun.T d (Cxpo j) i = Cxrun.T d' (Cxpo j) i := by
  induction n using Nat.strong_induction_on with | _ n ih => ?_
  --> ih : ∀ m < n, m < Cxsize j → (∀ q < Cxpg (Cxpo j + m / 128) / 70368744177664 * CD * CD, Pgauss d q = Pgauss d' q) → ∀ i ≤ m, Cxrun.T d (Cxpo j) i = Cxrun.T d' (Cxpo j) i
  obtain ⟨a, b, k⟩ := flag ((flag (c.2.2.1 j hj)).2.2.1 (n / 128) (by omega))
  --> a : Cxpg (Cxpo j + (n / 128 - 1)) / 70368744177664 ≤ Cxpg (Cxpo j + n / 128) / 70368744177664
  --> b : Cxmp (Cxpg (Cxpo j + n / 128) / 67108864 % 1048576) < Cxpg (Cxpo j + n / 128) / 70368744177664
  --> k : Cxb (Cxpg (Cxpo j + n / 128) % 67108864 ⊔ 19 - 2) < Cxpg (Cxpo j + n / 128) / 70368744177664
  replace ih i (hi : i < n) := ih (n - 1) (by omega) (by omega) (fun q h => e q <| h.trans_le <| by
    --> i : ℕ;  hi : i < n;  q : ℕ;  h : q < Cxpg (Cxpo j + (n - 1) / 128) / 70368744177664 * CD * CD
    --> ⊢ Cxpg (Cxpo j + (n - 1) / 128) / 70368744177664 * CD * CD ≤ Cxpg (Cxpo j + n / 128) / 70368744177664 * CD * CD
    obtain u | u : (n - 1) / 128 = n / 128 ∨ (n - 1) / 128 = n / 128 - 1 := by omega
    rw [u]; grw [u, a]) i (by omega)
  --> ih : ∀ i < n, Cxrun.T d (Cxpo j) i = Cxrun.T d' (Cxpo j) i
  have r {g} (h : g < Cxpg (Cxpo j + n / 128) / 70368744177664) : Cxraw d g = Cxraw d' g := by
    ext i l; unfold Cxraw; /-> i l : ℕ  ⊢ (if g < CNG then Craw g i l else if i < Cmr g ∧ l < Cmc g ∧ i < CD ∧ l < CD then Pgauss d ((g * CD + i) * CD + l) + 4294443008 else 4294967296) = if g < CNG then Craw g i l else if i < Cmr g ∧ l < Cmc g ∧ i < CD ∧ l < CD then Pgauss d' ((g * CD + i) * CD + l) + 4294443008 else 4294967296 -/ split_ifs with _ u <;> first | rw [e _ (addr_lt (addr_lt h u.2.2.1) u.2.2.2)] | rfl
  have g : guard (Cxrun.T d (Cxpo j)) n = guard (Cxrun.T d' (Cxpo j)) n := funext fun i => ite_congr rfl (fun _ => ih i (by omega)) fun _ => rfl
  intro i hi
  --> i : ℕ;  hi : i ≤ n
  obtain hi | hi := hi.lt_or_eq; /-> hi : i < n -/ exact ih i hi
  --> hi : i = n
  rw [hi, table d _ _ rfl rfl, table d' _ _ rfl rfl, g, Cxword_eq d rfl, Cxword_eq d' rfl, kword, kword, r, r]
  --> ⊢ (blk' ((Cxpg (Cxpo j + n / 128 - 0) % 67108864 ⊔ 19 + 0) ⊔ 19 + 0)).fv < Cxpg (Cxpo j + n / 128) / 70368744177664
  · simpa [blk', Desc.of] using k
  --> ⊢ Cxmp ((Cxpg (Cxpo j + n / 128 - 0) / 67108864 % 1048576 * 128 + n % 128) / 128) < Cxpg (Cxpo j + n / 128) / 70368744177664
  · rwa [Nat.sub_zero, (addr_eq (n.mod_lt (by omega)) _).1]
keep_only … (55 numbers)  in
lemma Checked.sto_congr (c : Checked) (hj : j < CNJ) (hb : InJob j b) {T' : ℕ → ℕ} (e : ∀ i ≤ (blk b).base + (blk b).words - 1, T i = T' i) : sto T b = sto T' b := by
  obtain ⟨-, -, h1, h2⟩ := c.place hj hb
  --> h1 : Cxblockok j b = 1;  h2 : Cxopok b = 1
  have ev : (blk b).len % 2 = 0 := (flag h1).2.2.2.1.2.2.2.1
  have a (o : (blk b).op ≠ 3) : (blk b).hw % 2 = 0 ∧ (blk b).hw ≤ (blk b).nv * (blk b).len := ((flag h1).2.2.2.2.2.2.2.resolve_left o).2.imp_right (·.1)
  have l (o : (blk b).op = 3) : 1 < (blk b).st := ((flag h2).2.2.1.neg_resolve_left o).1.2.1
  ext i j
  --> hj : j✝ < CNJ;  hb : InJob j✝ b;  h1 : Cxblockok j✝ b = 1;  i j : Fin CD
  --> ⊢ sto T b i j = sto T' b i j
  simp only [sto, of_apply, ent, Desc.words] at e ⊢
  --> e : ∀ i ≤ ((blk b).base + if (blk b).op = 3 then ((blk b).pv + (blk b).h) * (blk b).st else ((blk b).nv * (blk b).len + (blk b).hw) / 2) - 1, T i = T' i
  --> ⊢ Cxs (blk b).id * ↑(if (blk b).op = 3 then SL T (blk b) ↑j ↑i else SM T (blk b) ↑i ↑j) = Cxs (blk b).id * ↑(if (blk b).op = 3 then SL T' (blk b) ↑j ↑i else SM T' (blk b) ↑i ↑j)
  generalize blk b = B at *
  --> B : Desc
  --> e : ∀ i ≤ (B.base + if B.op = 3 then (B.pv + B.h) * B.st else (B.nv * B.len + B.hw) / 2) - 1, T i = T' i
  --> ev : B.len % 2 = 0;  a : B.op ≠ 3 → B.hw % 2 = 0 ∧ B.hw ≤ B.nv * B.len;  l : B.op = 3 → 1 < B.st
  --> ⊢ Cxs B.id * ↑(if B.op = 3 then SL T B ↑j ↑i else SM T B ↑i ↑j) = Cxs B.id * ↑(if B.op = 3 then SL T' B ↑j ↑i else SM T' B ↑i ↑j)
  congr! 2
  --> ⊢ (if B.op = 3 then SL T B ↑j ↑i else SM T B ↑i ↑j) = if B.op = 3 then SL T' B ↑j ↑i else SM T' B ↑i ↑j
  split_ifs at e ⊢ with o
  --> o : B.op = 3;  e : ∀ i ≤ B.base + (B.pv + B.h) * B.st - 1, T i = T' i  ⊢ SL T B ↑j ↑i = SL T' B ↑j ↑i
  · have (v) {i} (_ : i < 2 * (B.st - 1)) : dig T B v i = dig T' B v i := ite_congr rfl (fun u => by
      --> v i : ℕ;  x✝ : i < 2 * (B.st - 1);  u : v < B.pv + B.h ∧ 2 * (B.low v / B.nv * (B.st - 1)) + i < B.len
      --> ⊢ ↑(if i % 2 = 0 then T (B.base + v * B.st + i / 2) % 17179869184 else T (B.base + v * B.st + i / 2) / 17179869184) - 318767104 = ↑(if i % 2 = 0 then T' (B.base + v * B.st + i / 2) % 17179869184 else T' (B.base + v * B.st + i / 2) / 17179869184) - 318767104
      have := addr_lt u.1 (show i / 2 < B.st by omega); rw [e _ (by omega)]) fun _ => rfl
    simp only [SL, lay, this _ (i.1.mod_lt (by omega))]
  --> o : ¬B.op = 3;  e : ∀ i ≤ B.base + (B.nv * B.len + B.hw) / 2 - 1, T i = T' i
  --> ⊢ SM T B ↑i ↑j = SM T' B ↑i ↑j
  · refine ite_congr rfl (fun u => ?_) fun _ => rfl
    --> u : ↑i < B.nv ∧ ↑j < B.len
    --> ⊢ ↑(raw T B.base B.hw (↑i * B.len + ↑j)) - 1152921506754330624 = ↑(raw T' B.base B.hw (↑i * B.len + ↑j)) - 1152921506754330624
    have := addr_lt u.1 u.2
    --> this : ↑i * B.len + ↑j < B.nv * B.len
    have : B.nv * B.len % 2 = 0 := by simp [Nat.mul_mod, ev]
    rw [raw, raw, e]; /-> ⊢ (B.base + if ↑i * B.len + ↑j < B.hw then ↑i * B.len + ↑j else (↑i * B.len + ↑j + B.hw) / 2) ≤ B.base + (B.nv * B.len + B.hw) / 2 - 1 -/ split_ifs <;> omega
open Classical in
/-- The value of a free block. The bound matters only after an overflow. -/
def own (d : Draw) (b : ℕ) : Blk CD :=
  let M := sto (Cxrun.T d (Cxpo (Cxcum 2 b))) b
  if (Cxcum 2 b < CNJ ∧ InJob (Cxcum 2 b) b) ∧ hs M ≤ |Cxs (Cxat b)| * cZ * CD then M else 0
def sol (d : Draw) (b : ℕ) : Blk CD :=
  if Cxkind b = 3 then mix d (fun a => if a < b then sol d a else 0) b else if Cxkind b = 1 then key (Cmx d) (Cxarg b) else own d b
lemma Checked.free (c : Checked) (b : ℕ) (k : Cxkind b = 0) : Prob.Uses (· < Cxseen b * CD * CD) (fun _ => False) (sol · b) := by
  refine ⟨(range (Cxseen b * CD * CD)).image fun q => (([], q), 9223372036854775808), forall_mem_image.2 fun _ => mem_range.1, fun d d' e => ?_⟩
  --> d d' : Draw
  --> e : ∀ q ∈ image (fun q => (([], q), 9223372036854775808)) (range (Cxseen b * CD * CD)), Prob.ask d q = Prob.ask d' q
  --> ⊢ sol d b = sol d' b
  rw [sol, sol, k, if_neg, if_neg, if_neg, if_neg, own, own] <;> try omega
  --> ⊢ (if (Cxcum 2 b < CNJ ∧ InJob (Cxcum 2 b) b) ∧ hs (sto (Cxrun.T d (Cxpo (Cxcum 2 b))) b) ≤ |Cxs (Cxat b)| * 1152921506754330624 * ↑CD then sto (Cxrun.T d (Cxpo (Cxcum 2 b))) b else 0) = if (Cxcum 2 b < CNJ ∧ InJob (Cxcum 2 b) b) ∧ hs (sto (Cxrun.T d' (Cxpo (Cxcum 2 b))) b) ≤ |Cxs (Cxat b)| * 1152921506754330624 * ↑CD then sto (Cxrun.T d' (Cxpo (Cxcum 2 b))) b else 0
  by_cases u : Cxcum 2 b < CNJ ∧ InJob (Cxcum 2 b) b; swap; /-> u : ¬(Cxcum 2 b < CNJ ∧ InJob (Cxcum 2 b) b) -/ simp only [u, false_and, if_false]
  --> u : Cxcum 2 b < CNJ ∧ InJob (Cxcum 2 b) b
  obtain ⟨_, _, -⟩ := c.place u.1 u.2
  --> left✝¹ : b < CxNB ∧ Cxcum 2 b = Cxcum 2 b ∧ 639 < (blk b).base
  --> left✝ : (blk b).base + (blk b).words ≤ Cxsize (Cxcum 2 b)
  rw [c.sto_congr u.1 u.2 (c.table_congr u.1 (by omega) fun q hq => ?_)]
  --> q : ℕ
  --> hq : q < Cxpg (Cxpo (Cxcum 2 b) + ((blk b).base + (blk b).words - 1) / 128) / 70368744177664 * CD * CD
  --> ⊢ Pgauss d q = Pgauss d' q
  have : randint d q _ = randint d' q _ := forall_mem_image.1 e (mem_range.2 hq)
  --> this : randint d q (([], q), 9223372036854775808).2 = randint d' q (([], q), 9223372036854775808).2
  simp only [Pgauss, this]
lemma Checked.sol_eq (c : Checked) (k : Cxkind b = 3) : sol d b = mix d (sol d) b := by
  rw [sol, if_pos k]
  --> ⊢ mix d (fun a => if a < b then sol d a else 0) b = mix d (sol d) b
  exact sum_congr rfl fun t ht => by simp only [ref, c.2.1 b (kind (by omega)).1 t (mem_range.1 ht), if_true]
keep_only … (115 numbers)  in
lemma Checked.mix (c : Checked) (hj : j < CNJ) (hb : InJob j b) (k : Cxkind b = 3) {ρ : ℕ → ℝ} (h : ∀ a < b, InJob j a → hs (y a) ≤ ρ a) :
    hs (mix d y b) ≤ ∑ t ∈ range (Cxn b), if Cxr b t / 2 < b then |Cxc b t| * (Cxnrm (Cxf b t) * ρ (Cxr b t / 2)) else 0 := by
  refine (CT.hs_sum _ _).trans (sum_le_sum fun t ht => ?_)
  --> t : ℕ;  ht : t ∈ range (Cxn b)  ⊢ hs (Cxc b t • (key (Cmx d) (Cxf b t) * ref y (Cxr b t))) ≤ …
  rw [mem_range] at ht
  --> ht : t < Cxn b
  obtain ⟨s, l, -⟩ := c.term hj hb ht
  --> s : InJob j (Cxr b t / 2);  l : Cxr b t / 2 < b
  have e (r) : hs (ref y r) = hs (y (r / 2)) := by simp [ref, apply_ite hs, CT.hs_tr]
  grw [if_pos l, CT.hs_smul, CT.mul_bd (CT.mul_hs ..) (c.norm (c.usable hj hb ht (by have := kind (b := b); omega))) ((e _).trans_le (h _ l s))]
keep_only … (220 numbers)  in
lemma Checked.close (c : Checked) (hj : j < CNJ) (hT : T = Cxrun.T d (Cxpo j)) (h : ∀ b, InJob j b → Good d T (blk b)) (hb : InJob j b) :
    hs ((sto T - sol d) b) ≤ Cxrad b := by
  induction b using Nat.strong_induction_on with | _ b ih => ?_
  --> ih : ∀ m < b, InJob j m → hs ((sto T - sol d) m) ≤ Cxrad m
  rw [Cxrad, Pi.sub_apply]
  --> ⊢ hs (sto T b - sol d b) ≤ if Cxkind b = 3 then √↑(Cxb (20 * Cxat b + 4) * Cxb (20 * Cxat b + 6)) * (Cxs (Cxat b) / ↑(Cxb (20 * Cxat b + 10)) * ↑(Cxulp b)) + ∑ s ∈ range ((Cxn b + 6) / 7), ∑ t ∈ range ((Cxn b - 7 * s) ⊓ 7), (fun t => have r := Cxr b t / 2; if r < b then |Cxc b t| * (Cxnrm (Cxf b t) * Cxrad r) else 0) (7 * s + t) else 0
  dsimp only
  --> ⊢ hs (sto T b - sol d b) ≤ if Cxkind b = 3 then … + ∑ s ∈ range ((Cxn b + 6) / 7), ∑ t ∈ range ((Cxn b - 7 * s) ⊓ 7), if Cxr b (7 * s + t) / 2 < b then |Cxc b (7 * s + t)| * (Cxnrm (Cxf b (7 * s + t)) * Cxrad (Cxr b (7 * s + t) / 2)) else 0 else 0
  rw [← sum_pieces (s := 7) (n := 6) (fun t => if Cxr b t / 2 < b then |Cxc b t| * (Cxnrm (Cxf b t) * Cxrad (Cxr b t / 2)) else 0) _ rfl]
  --> ⊢ hs (sto T b - sol d b) ≤ if Cxkind b = 3 then … + ∑ k ∈ range (Cxn b), if Cxr b k / 2 < b then |Cxc b k| * (Cxnrm (Cxf b k) * Cxrad (Cxr b k / 2)) else 0 else 0
  split_ifs with k
  --> k : Cxkind b = 3  ⊢ hs (sto T b - sol d b) ≤ …
  · have (y z : ℕ → Blk CD) : CX.mix d (y - z) b = CX.mix d y b - CX.mix d z b := by
      have (r : ℕ) : ref (y - z) r = ref y r - ref z r := by unfold ref; /-> ⊢ (if r % 2 = 0 then (y - z) (r / 2) else ((y - z) (r / 2))ᵀ) = (if r % 2 = 0 then y (r / 2) else (y (r / 2))ᵀ) - if r % 2 = 0 then z (r / 2) else (z (r / 2))ᵀ -/ split_ifs <;> rfl
      simp only [CX.mix, this, mul_sub, smul_sub, sum_sub_distrib]
    rw [c.sol_eq k, ← sub_add_sub_cancel _ (CX.mix d (sto T) b), ← this]
    --> ⊢ hs (sto T b - CX.mix d (sto T) b + CX.mix d (sto T - sol d) b) ≤ …
    refine (CT.hs_add _ _).trans (add_le_add ((c.null hj hb).elim ((h b hb).step · k) fun n => ?_) (c.mix hj hb k ih))
    --> n : (blk b).op = 3 ∧ (blk b).nv = 0 ∧ Cxn b = 2 ∧ Cxc b 1 = -Cxc b 0 ∧ Cxr b 1 % 2 = Cxr b 0 % 2 ∧ Cxat (Cxr b 1 / 2) = Cxat (Cxr b 0 / 2)
    --> ⊢ hs (sto T b - CX.mix d (sto T) b) ≤ …
    have : 0 < Cxs (Cxat b) := (h b hb).s
    have e : sto T (Cxr b 1 / 2) = sto T (Cxr b 0 / 2) := by simp only [sto, blk, n]
    rw [show sto T b = 0 by ext; /-> i✝ j✝ : Fin CD  ⊢ sto T b i✝ j✝ = 0 i✝ j✝ -/ simp [sto, ent, SL, lay, n]]
    --> ⊢ hs (0 - CX.mix d (sto T) b) ≤ …
    have f t : Cxf b t = 0 := if_pos n.1
    simp only [CX.mix, n, f, sum_range_succ, ref, e, sum_range_zero, zero_add, neg_smul, add_neg_cancel]
    --> ⊢ hs (0 - 0) ≤ …
    simp [CT.hs_eq]; /-> ⊢ 0 ≤ √↑(Cxb (20 * Cxat b + 4)) * √↑(Cxb (20 * Cxat b + 6)) * … -/ positivity
  --> k : ¬Cxkind b = 3  ⊢ hs (sto T b - sol d b) ≤ 0
  · rw [sol, if_neg k]
    --> ⊢ hs (sto T b - if Cxkind b = 1 then key (Cmx d) (Cxarg b) else own d b) ≤ 0
    split_ifs with k1; rw [(h b hb).input k1]; swap
    --> k1 : ¬Cxkind b = 1  ⊢ hs (sto T b - own d b) ≤ 0
    rw [own, (c.place hj hb).1.2.1, ← hT, if_pos ⟨⟨hj, hb⟩, (h b hb).size⟩]
    --> ⊢ hs (sto T b - sto T b) ≤ 0
    all_goals simp [CT.hs_eq]
keep_only … (148 numbers)  in
lemma Checked.big (c : Checked) (hj : j < CNJ) (hb : InJob j b) : hs (sol d b) ≤ Cxbig d b := by
  induction b using Nat.strong_induction_on with | _ b ih => ?_
  --> ih : ∀ m < b, InJob j m → hs (sol d m) ≤ Cxbig d m
  rw [Cxbig]
  --> ⊢ hs (sol d b) ≤ if Cxkind b = 3 then ∑ t ∈ range (Cxn b), if Cxr b t / 2 < b then |Cxc b t| * (Cxnrm (Cxf b t) * Cxbig d (Cxr b t / 2)) else 0 else |Cxs (Cxat b)| * 1152921506754330624 * ↑CD + √(∑ i ∈ range CD, ∑ j ∈ range CD, (Cmx d (Cxarg b) i j ^ 2 + 1))
  split_ifs with k
  --> k : Cxkind b = 3  ⊢ hs (sol d b) ≤ …
  · rw [c.sol_eq k]; /-> ⊢ hs (CX.mix d (sol d) b) ≤ … -/ exact c.mix hj hb k ih
  --> k : ¬Cxkind b = 3  ⊢ hs (sol d b) ≤ …
  rw [sol, if_neg k, own]
  --> ⊢ hs (if Cxkind b = 1 then key (Cmx d) (Cxarg b) else if (Cxcum 2 b < CNJ ∧ InJob (Cxcum 2 b) b) ∧ hs (sto (Cxrun.T d (Cxpo (Cxcum 2 b))) b) ≤ … then sto (Cxrun.T d (Cxpo (Cxcum 2 b))) b else 0) ≤ |Cxs (Cxat b)| * 1152921506754330624 * ↑CD + …
  split_ifs with _ u
  --> _ : Cxkind b = 1  ⊢ hs (key (Cmx d) (Cxarg b)) ≤ …
  · refine le_add_of_nonneg_of_le (by positivity) ?_
    --> ⊢ hs (key (Cmx d) (Cxarg b)) ≤ √(∑ i ∈ range CD, ∑ j ∈ range CD, (Cmx d (Cxarg b) i j ^ 2 + 1))
    simp only [sum_range, CT.hs_eq, key]
    --> ⊢ √(∑ i, ∑ j, (if Cxarg b = 0 then 1 else of fun i j => Cmx d (Cxarg b) ↑i ↑j) i j ^ 2) ≤ √(∑ i, ∑ i_1, (Cmx d (Cxarg b) ↑i ↑i_1 ^ 2 + 1))
    gcongr with i _ j
    --> hj : j✝ < CNJ;  ih : ∀ m < b, InJob j✝ m → hs (sol d m) ≤ Cxbig d m;  hb : InJob j✝ b;  i : Fin CD
    --> a✝¹ : i ∈ univ;  j : Fin CD;  a✝ : j ∈ univ
    --> ⊢ (if Cxarg b = 0 then 1 else of fun i j => Cmx d (Cxarg b) ↑i ↑j) i j ^ 2 ≤ Cmx d (Cxarg b) ↑i ↑j ^ 2 + 1
    split_ifs <;> simp [one_apply]; /-> h✝ : Cxarg b = 0  ⊢ (if i = j then 1 else 0) ≤ Cmx d (Cxarg b) ↑i ↑j ^ 2 + 1 -/ split_ifs <;> simp [sq_nonneg, add_nonneg]
  --> _ : ¬Cxkind b = 1
  --> u : (Cxcum 2 b < CNJ ∧ InJob (Cxcum 2 b) b) ∧ hs (sto (Cxrun.T d (Cxpo (Cxcum 2 b))) b) ≤ |Cxs (Cxat b)| * 1152921506754330624 * ↑CD
  --> ⊢ hs (sto (Cxrun.T d (Cxpo (Cxcum 2 b))) b) ≤ |Cxs (Cxat b)| * 1152921506754330624 * ↑CD + √(∑ i ∈ range CD, ∑ j ∈ range CD, (Cmx d (Cxarg b) i j ^ 2 + 1))
  · exact le_add_of_le_of_nonneg u.2 (by positivity)
  --> _ : ¬Cxkind b = 1
  --> u : ¬((Cxcum 2 b < CNJ ∧ InJob (Cxcum 2 b) b) ∧ hs (sto (Cxrun.T d (Cxpo (Cxcum 2 b))) b) ≤ |Cxs (Cxat b)| * 1152921506754330624 * ↑CD)
  --> ⊢ hs 0 ≤ |Cxs (Cxat b)| * 1152921506754330624 * ↑CD + √(∑ i ∈ range CD, ∑ j ∈ range CD, (Cmx d (Cxarg b) i j ^ 2 + 1))
  · simp [CT.hs_eq]; /-> ⊢ 0 ≤ |Cxs (Cxat b)| * 1152921506754330624 * ↑CD + √(∑ i ∈ range CD, ∑ j ∈ range CD, (Cmx d (Cxarg b) i j ^ 2 + 1)) -/ positivity
def run (T : ℕ → ℕ) (x y n : ℕ) := ∑ k ∈ range n,
  let r a t := T (max (a + 3 + 4 * k) 3 - t)
  let S (f : ℕ → ℕ → ℕ) :=
    let lo t := f (r x t % cH) (r y t % cH); let hi t := f (r x t / cSH) (r y t / cSH)
    lo 0 + hi 0 + lo 1 + hi 1 + lo 2 + hi 2 + lo 3 + hi 3
  S (· * ·) + 1625799465480749056 - cO * S (· + ·)
def piece (s c : ℕ) : ℝ := if c ≤ s then (s - c : ℕ) else -(c - s : ℕ)
def vectors (T : ℕ → ℕ) (A B : Desc) (i j : ℕ) := ∑ u ∈ range ((A.st / 4 + 11) / 12), let n := min (A.st / 4 - 12 * u) 12
  piece (run T (A.base + i * A.st + 48 * u) (B.base + j * A.st + 48 * u) n) (cOO * n)
def limbs (B : Desc) (i : ℕ) (f : ℕ → ℝ) := if i < B.h then f i + cG * f (B.pv + i) else f i
def columns (T : ℕ → ℕ) (a b i j : ℕ) := ∑ s ∈ range (Cxnp (blk a).id),
  limbs (blk a) (s * (blk a).nv + i) fun i => limbs (blk b) (s * (blk a).nv + j) (vectors T (blk a) (blk b) i)
def inr (T : ℕ → ℕ) (a b : ℕ) := Cxs (Cxat a) * Cxs (Cxat b) * ∑ i ∈ range (blk a).nv, columns T a b i i
def ip (M N : Blk CD) := ∑ i, ∑ j, M i j * N i j
abbrev Alike (A B : Desc) := A.op = 3 ∧ B.op = 3 ∧ A.nv = B.nv ∧ A.st = B.st ∧ A.pv = B.pv
keep_only … (151 numbers)  in
lemma run_eq {f g : ℕ → ℤ} (h : ∀ k < 4 * n, let P a (f : ℕ → ℤ) :=
      (f (2 * k)).natAbs ≤ cO ∧ (f (2 * k + 1)).natAbs ≤ cO ∧ T (a + k) = f (2 * k) + cO + cSH * (f (2 * k + 1) + cO); P a f ∧ P b g) :
    run T a b n = ∑ k ∈ range (4 * n), (2 * cO * cO + (f (2 * k) * g (2 * k) + f (2 * k + 1) * g (2 * k + 1))) := by
  rw [run, sum_chunks, Nat.cast_sum]
  congr! 1 with k hk
  --> k : ℕ;  hk : k ∈ range n  ⊢ (long)
  replace h t (ht : t ∈ range 4) := h (4 * k + t) (by rw [mem_range] at *; /-> hk : k < n;  t : ℕ;  ht : t < 4  ⊢ 4 * k + t < 4 * n -/ omega)
  --> h : ∀ t ∈ range 4, let P := fun a f => (f (2 * (4 * k + t))).natAbs ≤ 318767104 ∧ (f (2 * (4 * k + t) + 1)).natAbs ≤ 318767104 ∧ ↑(T (a + (4 * k + t))) = f (2 * (4 * k + t)) + 318767104 + 17179869184 * (f (2 * (4 * k + t) + 1) + 318767104); P a f ∧ P b g
  --> ⊢ (long)
  refine sub_eq (sum_nonneg fun t ht => ?_) ?_
  --> t : ℕ;  ht : t ∈ range 4
  --> ⊢ 0 ≤ 2 * 318767104 * 318767104 + (f (2 * (4 * k + t)) * g (2 * (4 * k + t)) + f (2 * (4 * k + t) + 1) * g (2 * (4 * k + t) + 1))
  · obtain ⟨h, k⟩ := h t ht
    --> hk : k✝ ∈ range n
    --> h✝ : ∀ t ∈ range 4, let P := fun a f => (f (2 * (4 * k✝ + t))).natAbs ≤ 318767104 ∧ (f (2 * (4 * k✝ + t) + 1)).natAbs ≤ 318767104 ∧ ↑(T (a + (4 * k✝ + t))) = f (2 * (4 * k✝ + t)) + 318767104 + 17179869184 * (f (2 * (4 * k✝ + t) + 1) + 318767104); P a f ∧ P b g
    --> h : (f (2 * (4 * k✝ + t))).natAbs ≤ 318767104 ∧ (f (2 * (4 * k✝ + t) + 1)).natAbs ≤ 318767104 ∧ ↑(T (a + (4 * k✝ + t))) = f (2 * (4 * k✝ + t)) + 318767104 + 17179869184 * (f (2 * (4 * k✝ + t) + 1) + 318767104)
    --> k : (g (2 * (4 * k✝ + t))).natAbs ≤ 318767104 ∧ (g (2 * (4 * k✝ + t) + 1)).natAbs ≤ 318767104 ∧ ↑(T (b + (4 * k✝ + t))) = g (2 * (4 * k✝ + t)) + 318767104 + 17179869184 * (g (2 * (4 * k✝ + t) + 1) + 318767104)
    --> ⊢ 0 ≤ 2 * 318767104 * 318767104 + (f (2 * (4 * k✝ + t)) * g (2 * (4 * k✝ + t)) + f (2 * (4 * k✝ + t) + 1) * g (2 * (4 * k✝ + t) + 1))
    have := mul_ge h.1 k.1; have := mul_ge h.2.1 k.2.1; /-> this✝ : -↑(318767104 * 318767104) ≤ f (2 * (4 * k✝ + t)) * g (2 * (4 * k✝ + t));  this : -↑(318767104 * 318767104) ≤ f (2 * (4 * k✝ + t) + 1) * g (2 * (4 * k✝ + t) + 1) -/ omega
  have e {x y : ℤ} {a : ℕ} (h : x.natAbs ≤ cO ∧ y.natAbs ≤ cO ∧ a = x + cO + cSH * (y + cO)) : x = (a % cH : ℕ) - cO ∧ y = (a / cSH : ℕ) - cO := by omega
  rw [sum_congr rfl fun t ht => by rw [(e (h t ht).1).1, (e (h t ht).1).2, (e (h t ht).2).1, (e (h t ht).2).2]]
  simp [show ∀ a, max (a + 3 + 4 * k) 3 = a + 4 * k + 3 by omega, sum_range_succ, ← add_assoc]; ring
keep_only … (106 numbers)  in
lemma vectors_eq (h : Ok d T A) (k : Ok d T B) (e : Alike A B) (hi : i < A.pv + A.h) (hj : j < B.pv + B.h) :
    vectors T A B i j = (∑ k ∈ range (A.st - 1), (dig T A i (2 * k) * dig T B j (2 * k) + dig T A i (2 * k + 1) * dig T B j (2 * k + 1)) : ℤ) := by
  obtain ⟨_, -⟩ := h.lin.neg_resolve_left e.1
  --> left✝ : A.st % 4 = 1 ∧ 1 < A.st ∧ A.len ≤ Cxnp A.id * (2 * (A.st - 1)) ∧ A.st ≤ 97 ∧ 639 < A.base ∧ A.hw = 268435456
  have := e.2.2.2
  --> this : A.st = B.st ∧ A.pv = B.pv
  have p (s c) : piece s c = (s - c : ℤ) := by unfold piece; /-> ⊢ (if c ≤ s then ↑(s - c) else -↑(c - s)) = ↑(↑s - ↑c) -/ split_ifs with u <;> [simp [u]; simp [le_of_not_ge u]]
  rw [sum_pieces (s := 48) (n := 47) _ _ rfl, Int.cast_sum]
  --> ⊢ vectors T A B i j = ∑ x ∈ range ((A.st - 1 + 47) / 48), ↑(∑ i_1 ∈ range (min (A.st - 1 - 48 * x) 48), (dig T A i (2 * (48 * x + i_1)) * dig T B j (2 * (48 * x + i_1)) + dig T A i (2 * (48 * x + i_1) + 1) * dig T B j (2 * (48 * x + i_1) + 1)))
  refine sum_congr (by congr! 1; omega) fun u _ => (p ..).trans (congrArg _ ?_)
  --> u : ℕ;  x✝ : u ∈ range ((A.st - 1 + 47) / 48)
  --> ⊢ ↑(run T (A.base + i * A.st + 48 * u) (B.base + j * A.st + 48 * u) (min (A.st / 4 - 12 * u) 12)) - ↑(812899732740374528 * min (A.st / 4 - 12 * u) 12) = ∑ i_1 ∈ range (min (A.st - 1 - 48 * u) 48), (dig T A i (2 * (48 * u + i_1)) * dig T B j (2 * (48 * u + i_1)) + dig T A i (2 * (48 * u + i_1) + 1) * dig T B j (2 * (48 * u + i_1) + 1))
  rw [run_eq (f := (dig T A i <| 2 * (48 * u) + ·)) (g := (dig T B j <| 2 * (48 * u) + ·)) fun l _ => ?_,
    show min _ 48 = 4 * min (A.st / 4 - 12 * u) 12 by omega, sum_add_distrib]
  --> ⊢ ∑ x ∈ range (4 * min (A.st / 4 - 12 * u) 12), 2 * 318767104 * 318767104 + ∑ x ∈ range (4 * min (A.st / 4 - 12 * u) 12), (dig T A i (2 * (48 * u) + 2 * x) * dig T B j (2 * (48 * u) + 2 * x) + dig T A i (2 * (48 * u) + (2 * x + 1)) * dig T B j (2 * (48 * u) + (2 * x + 1))) - … = ∑ i_1 ∈ range (4 * min (A.st / 4 - 12 * u) 12), …
  · simp only [mul_add, add_assoc, sum_const, card_range, nsmul_eq_mul]; /-> ⊢ ↑(4 * min (A.st / 4 - 12 * u) 12) * (2 * 318767104 * 318767104) + … - … = ∑ x ∈ …, (dig T A i (2 * (48 * u) + 2 * x) * dig T B j (2 * (48 * u) + 2 * x) + dig T A i (2 * (48 * u) + (2 * x + 1)) * dig T B j (2 * (48 * u) + (2 * x + 1))) -/ omega
  --> l : ℕ;  x✝ : l < 4 * min (A.st / 4 - 12 * u) 12
  --> ⊢ have P := fun a f => (f (2 * l)).natAbs ≤ 318767104 ∧ (f (2 * l + 1)).natAbs ≤ 318767104 ∧ ↑(T (a + l)) = f (2 * l) + 318767104 + 17179869184 * (f (2 * l + 1) + 318767104); (P (A.base + i * A.st + 48 * u) fun x => dig T A i (2 * (48 * u) + x)) ∧ P (B.base + j * A.st + 48 * u) fun x => dig T B j (2 * (48 * u) + x)
  · have := And.intro (h.word (k := 48 * u + l) e.1 hi (by omega)) (k.word (k := 48 * u + l) e.2.1 hj (by omega))
    simpa only [mul_add 2, add_assoc, e.2.2.2] using this
keep_only … (129 numbers)  in
lemma columns_eq (h : Ok d T (blk a)) (k : Ok d T (blk b)) (e : Alike (blk a) (blk b)) (hi : i < (blk a).nv) (hj : j < (blk a).nv) :
    Cxs (Cxat a) * Cxs (Cxat b) * columns T a b i j = ∑ l ∈ range CD, ent T (blk a) l i * ent T (blk b) l j := by
  suffices columns T a b i j = (∑ l ∈ range CD, SL T (blk a) i l * SL T (blk b) j l : ℤ) by
    --> this : columns T a b i j = ↑(∑ l ∈ range CD, SL T (blk a) i l * SL T (blk b) j l)
    simp [this, ent, e.1, e.2.1, (fields _).1, mul_sum, mul_mul_mul_comm _ (Cxs _)]
  unfold columns
  --> ⊢ (∑ s ∈ range (Cxnp (blk a).id), limbs (blk a) (s * (blk a).nv + i) fun i => limbs (blk b) (s * (blk a).nv + j) (vectors T (blk a) (blk b) i)) = …
  generalize blk a = A, blk b = B at *
  --> A B : Desc;  h : Ok d T A;  k : Ok d T B;  e : Alike A B;  hi : i < A.nv;  hj : j < A.nv
  --> ⊢ (∑ s ∈ range (Cxnp A.id), limbs A (s * A.nv + i) fun i => limbs B (s * A.nv + j) (vectors T A B i)) = ↑(∑ l ∈ range CD, SL T A i l * SL T B j l)
  rw [h.sum e.1 _ fun l k => by simp [SL, lay_zero (.inr k)], Int.cast_sum]
  --> ⊢ … = ∑ x ∈ range (Cxnp A.id), ↑(∑ k ∈ range (A.st - 1), (SL T A i (2 * (x * (A.st - 1)) + 2 * k) * SL T B j (2 * (x * (A.st - 1)) + 2 * k) + SL T A i (2 * (x * (A.st - 1)) + (2 * k + 1)) * SL T B j (2 * (x * (A.st - 1)) + (2 * k + 1))))
  congr! 1 with s hs
  --> s : ℕ;  hs : s ∈ range (Cxnp A.id)
  --> ⊢ (limbs A (s * A.nv + i) …) = ↑(∑ k ∈ range (A.st - 1), (SL T A i (2 * (s * (A.st - 1)) + 2 * k) * SL T B j (2 * (s * (A.st - 1)) + 2 * k) + SL T A i (2 * (s * (A.st - 1)) + (2 * k + 1)) * SL T B j (2 * (s * (A.st - 1)) + (2 * k + 1))))
  have lt {i} (hi : i < A.nv) := (addr_lt (mem_range.1 hs) hi).trans_eq h.dims.1.2.1.symm
  --> lt : ∀ {i : ℕ}, i < A.nv → s * A.nv + i < A.pv
  have := And.intro (lt hi) (lt hj)
  --> this : s * A.nv + i < A.pv ∧ s * A.nv + j < A.pv
  have ⟨_, _, nv, st, pv⟩ := e
  --> left✝¹ : A.op = 3;  left✝ : B.op = 3;  nv : A.nv = B.nv;  st : A.st = B.st;  pv : A.pv = B.pv
  have r {v l} := @lay_eq T B j l s v
  --> r : ∀ {v l : ℕ}, v = 0 ∨ v = B.pv → j < B.nv → s * B.nv + j < B.pv → l < 2 * (B.st - 1) → lay T B v j (2 * (s * (B.st - 1)) + l) = dig T B (v + (s * B.nv + j)) l
  rw [← nv, ← st] at r
  --> r : ∀ {v l : ℕ}, v = 0 ∨ v = B.pv → j < A.nv → s * A.nv + j < B.pv → l < 2 * (A.st - 1) → lay T B v j (2 * (s * (A.st - 1)) + l) = dig T B (v + (s * A.nv + j)) l
  unfold limbs
  split_ifs <;> simp (disch := omega) only [vectors_eq h k e, Int.cast_sum, mul_sum, ← sum_add_distrib] <;> congr! 1 with l hl <;> rw [mem_range] at hl <;>
    simp (disch := omega) only [SL, lay_eq, r, zero_add, dig_zero] <;> push_cast <;> ring
lemma inr_eq (h : Ok d T (blk a)) (k : Ok d T (blk b)) (e : Alike (blk a) (blk b)) : inr T a b = ip (sto T a) (sto T b) := by
  rw [inr, mul_sum, sum_congr rfl fun i hi => columns_eq h k e (mem_range.1 hi) (mem_range.1 hi),
    ← eventually_constant_sum (fun i k => by simp [ent, e.1, SL, lay, not_lt.2 k]) h.dims.2.1, sum_comm]
  --> ⊢ ∑ y ∈ range CD, ∑ x ∈ range CD, ent T (blk a) y x * ent T (blk b) y x = ip (sto T a) (sto T b)
  simp only [sum_range, ip, sto, of_apply]
/-- Bounds both the trace and the norm. -/
def Small (M : Blk CD) (r : ℝ) := |trace M| ≤ r ∧ hs M ≤ r
section
variable {M N X Y : Blk CD} {r s : ℝ}
lemma ip_eq : ip M N = trace (Mᵀ * N) := sum_comm
lemma small_mul (h : hs M ≤ r) (k : hs N ≤ s) : Small (Mᵀ * N) (r * s) := by
  rw [← CT.hs_tr] at h
  --> h : hs Mᵀ ≤ r
  exact ⟨CT.mul_bd (CT.abs_trace ..) h k, CT.mul_bd (CT.hs_mul ..) h ((CT.norm_le_hs _).trans k)⟩
lemma Small.sub (h : Small M r) (k : Small N s) : Small (M - N) (r + s) :=
  ⟨by grw [trace_sub, abs_sub, h.1, k.1], (CT.nv_sub ..).trans (add_le_add h.2 k.2)⟩
lemma small_near (h : hs (M - X) ≤ r) (k : hs (N - Y) ≤ s) : Small (Xᵀ * Y - Mᵀ * N) (r * √(ip N N) + s * √(ip M M) + r * s) := by
  have e (M) : hs M ≤ √(ip M M) := by simp [CT.hs_eq, ip, sq]
  convert ((small_mul h k).sub (small_mul h (e N))).sub (small_mul (e M) k) using 1
  --> ⊢ Xᵀ * Y - Mᵀ * N = (M - X)ᵀ * (N - Y) - (M - X)ᵀ * N - Mᵀ * (N - Y)
  · simp only [transpose_sub, mul_sub, sub_mul]; /-> ⊢ Xᵀ * Y - Mᵀ * N = Mᵀ * N - Xᵀ * N - (Mᵀ * Y - Xᵀ * Y) - (Mᵀ * N - Xᵀ * N) - (Mᵀ * N - Mᵀ * Y) -/ abel
  --> ⊢ r * √(ip N N) + s * √(ip M M) + r * s = r * s + r * √(ip N N) + √(ip M M) * s
  · ring
end
def bad (T : ℕ → ℕ) (j : ℕ) := ∑ i ∈ range ((Cxsize j + 7) / 8), let f k := T (max (8 * i + 7) 7 - k)
  1 - min (min (min (f 0) (f 1)) (min (f 2) (f 3))) (min (min (f 4) (f 5)) (min (f 6) (f 7)))
def err (d : Draw) (T : ℕ → ℕ) (j q : ℕ) :=
  let a := Cxpa j q; let b := Cxpb j q
  if bad T j = 0 then (if a = b then 2 * (Cxrad a * √(inr T a b)) else if a = b then 0 else Cxrad a * √(inr T b b) + Cxrad b * √(inr T a a)) + Cxrad a * Cxrad b
  else Cxbig d a * Cxbig d b + |inr T a b|
def upper (d : Draw) (T : ℕ → ℕ) (j c : ℕ) (s : ℝ) :=
  ∑ q ∈ range (Cxnq j), if Cxwt j c q = 0 then 0 else s * Cxwt j c q * inr T (Cxpa j q) (Cxpb j q) + |s * Cxwt j c q| * err d T j q
def corner (d : Draw) (T : ℕ → ℕ) (j : ℕ) := √(∑ i ∈ range (Cxhalf j), ∑ k ∈ range (Cxhalf j), (∑ q ∈ range (Cxnq j), if Cxwt j 0 q = 0 then 0 else
  Cxwt j 0 q * (Cxs (Cxat (Cxpa j q)) * Cxs (Cxat (Cxpb j q))) * columns T (Cxpa j q) (Cxpb j q) i (Cxhalf j + k)) ^ 2) + ∑ q ∈ range (Cxnq j), |Cxwt j 0 q| * err d T j q
keep_only … (117 numbers)  in
lemma run_ge (h : T = Cxrun.T d (Cxpo j)) : let u := upper d T j
    (if Cxhalf j = 0 then 0 else bad T j + max 0 (corner d T j - Cxcross j)) ≤ Cxrun d j ∧ ∑ c ∈ range (Cxnc j),
    max 0 (u c 1 - (if c = 0 then ∑ k ∈ range (Cxns j), min 0 (min (u (Cxnc j + k) 1) (u (Cxnc j + k) (-1))) ^ 2 else 0) - Cxhi j c) ≤ Cxrun d j := by
  subst h
  --> ⊢ let u := upper d (Cxrun.T d (Cxpo j)) j; (if Cxhalf j = 0 then 0 else ↑(bad (Cxrun.T d (Cxpo j)) j) + max 0 (corner d (Cxrun.T d (Cxpo j)) j - Cxcross j)) ≤ Cxrun d j ∧ …
  refine (show ∀ {a b c : ℝ}, c = a + b → 0 ≤ a → 0 ≤ b → a ≤ c ∧ b ≤ c by grind) ?_ (by positivity) (by positivity)
  --> ⊢ Cxrun d j = … + ∑ c ∈ range (Cxnc j), max 0 ((upper d (Cxrun.T d (Cxpo j)) j c 1 - if c = 0 then ∑ k ∈ range (Cxns j), min 0 (min (upper d (Cxrun.T d (Cxpo j)) j (Cxnc j + k) 1) (upper d (Cxrun.T d (Cxpo j)) j (Cxnc j + k) (-1))) ^ 2 else 0) - Cxhi j c)
  kernel_exact Eq.refl (Cxrun d j)
section
variable (c : Checked) (hj : j < CNJ) (h : T = Cxrun.T d (Cxpo j)) {q : ℕ}
include c hj h
keep_only … (65 numbers)  in
lemma Checked.fine (z : bad T j = 0) (b : ℕ) (hb : InJob j b) : Good d T (blk b) := h ▸ c.good d hj hb (h ▸ fun p hp => by
  --> ⊢ T p ≠ 0
  have := sum_eq_zero_iff.1 z (p / 8) (mem_range.2 (by omega))
  --> this : (have f := fun k => T (max (8 * (p / 8) + 7) 7 - k); 1 - min (min (min (f 0) (f 1)) (min (f 2) (f 3))) (min (min (f 4) (f 5)) (min (f 6) (f 7)))) = 0
  simp only [Nat.sub_eq_zero_iff_le, le_min_iff] at this
  --> this : ((1 ≤ T (max (8 * (p / 8) + 7) 7 - 0) ∧ 1 ≤ T (max (8 * (p / 8) + 7) 7 - 1)) ∧ 1 ≤ T (max (8 * (p / 8) + 7) 7 - 2) ∧ 1 ≤ T (max (8 * (p / 8) + 7) 7 - 3)) ∧ (1 ≤ T (max (8 * (p / 8) + 7) 7 - 4) ∧ 1 ≤ T (max (8 * (p / 8) + 7) 7 - 5)) ∧ 1 ≤ T (max (8 * (p / 8) + 7) 7 - 6) ∧ 1 ≤ T (max (8 * (p / 8) + 7) 7 - 7)
  obtain ⟨k, _, e⟩ : ∃ k < 8, p = max (8 * (p / 8) + 7) 7 - k := ⟨7 - p % 8, by omega⟩
  rw [e]; clear e; /-> ⊢ T (max (8 * (p / 8) + 7) 7 - k) ≠ 0 -/ interval_cases k <;> omega)
lemma Checked.near (z : bad T j = 0) (hq : q < Cxnq j) :
    Small ((sol d (Cxpa j q))ᵀ * sol d (Cxpb j q) - (sto T (Cxpa j q))ᵀ * sto T (Cxpb j q)) (err d T j q) := by
  obtain ⟨ha, hb, e⟩ := flag ((flag (c.2.2.1 j hj)).2.2.2 q hq).1
  --> ha : Cxjd 0 j ≤ Cxpa j q ∧ Cxpa j q < Cxjd 0 (j + 1)
  --> hb : Cxjd 0 j ≤ Cxpb j q ∧ Cxpb j q < Cxjd 0 (j + 1)
  --> e : Cxb (20 * Cxat (Cxpa j q) + 7) = 3 ∧ Cxb (20 * Cxat (Cxpb j q) + 7) = 3 ∧ Cxb (20 * Cxat (Cxpa j q) + 4) = Cxb (20 * Cxat (Cxpb j q) + 4) ∧ Cxb (20 * Cxat (Cxpa j q) + 1) = Cxb (20 * Cxat (Cxpb j q) + 1) ∧ Cxb (20 * Cxat (Cxpa j q) + 18) = Cxb (20 * Cxat (Cxpb j q) + 18)
  have g := c.fine hj h z
  --> g : ∀ (b : ℕ), InJob j b → Good d T (blk b)
  have i {a} ha o := inr_eq (g a ha).toOk (g a ha).toOk ⟨o, o, rfl, rfl, rfl⟩
  --> i : ∀ {a : ℕ}, InJob j a → (blk a).op = 3 → inr T a a = ip (sto T a) (sto T a)
  convert small_near (c.close hj h g ha) (c.close hj h g hb) using 1
  --> ⊢ err d T j q = Cxrad (Cxpa j q) * √(ip (sto T (Cxpb j q)) (sto T (Cxpb j q))) + Cxrad (Cxpb j q) * √(ip (sto T (Cxpa j q)) (sto T (Cxpa j q))) + Cxrad (Cxpa j q) * Cxrad (Cxpb j q)
  rw [← i ha e.1, ← i hb e.2.1, err, if_pos z]
  --> ⊢ (if Cxpa j q = Cxpb j q then 2 * (Cxrad (Cxpa j q) * √(inr T (Cxpa j q) (Cxpb j q))) else if Cxpa j q = Cxpb j q then 0 else Cxrad (Cxpa j q) * √(inr T (Cxpb j q) (Cxpb j q)) + Cxrad (Cxpb j q) * √(inr T (Cxpa j q) (Cxpa j q))) + Cxrad (Cxpa j q) * Cxrad (Cxpb j q) = Cxrad (Cxpa j q) * √(inr T (Cxpb j q) (Cxpb j q)) + Cxrad (Cxpb j q) * √(inr T (Cxpa j q) (Cxpa j q)) + Cxrad (Cxpa j q) * Cxrad (Cxpb j q)
  split_ifs with u <;> [rw [u, two_mul]; rfl]
keep_only … (169 numbers)  in
lemma Checked.upper (k : ℕ) (s : ℝ) : s * CM.form (sol d) (Cxnq j) (Cxpa j) (Cxpb j) (Cxwt j k) ≤ upper d T j k s := by
  rw [CM.form, mul_sum]
  --> ⊢ ∑ i ∈ range (Cxnq j), s * (Cxwt j k i * ∑ i_1, ∑ j_1, sol d (Cxpa j i) i_1 j_1 * sol d (Cxpb j i) i_1 j_1) ≤ CX.upper d T j k s
  refine sum_le_sum fun q hq => ?_
  --> q : ℕ;  hq : q ∈ range (Cxnq j)
  --> ⊢ s * (Cxwt j k q * ∑ i, ∑ j_1, sol d (Cxpa j q) i j_1 * sol d (Cxpb j q) i j_1) ≤ if Cxwt j k q = 0 then 0 else s * Cxwt j k q * inr T (Cxpa j q) (Cxpb j q) + |s * Cxwt j k q| * err d T j q
  rw [mem_range] at hq
  --> hq : q < Cxnq j
  split_ifs with k; /-> k : Cxwt j k✝ q = 0  ⊢ s * (Cxwt j k✝ q * ∑ i, ∑ j_1, sol d (Cxpa j q) i j_1 * sol d (Cxpb j q) i j_1) ≤ 0 -/ · simp [k]
  --> k : ¬Cxwt j k✝ q = 0
  --> ⊢ s * (Cxwt j k✝ q * …) ≤ s * Cxwt j k✝ q * inr T (Cxpa j q) (Cxpb j q) + |s * Cxwt j k✝ q| * err d T j q
  suffices |ip (sol d (Cxpa j q)) (sol d (Cxpb j q)) - inr T (Cxpa j q) (Cxpb j q)| ≤ err d T j q by
    --> this : |ip (sol d (Cxpa j q)) (sol d (Cxpb j q)) - inr T (Cxpa j q) (Cxpb j q)| ≤ err d T j q
    grw [← this, ← abs_mul, ← le_abs_self, ip]; /-> ⊢ … ≤ … + s * Cxwt j k✝ q * (∑ i, ∑ j_1, sol d (Cxpa j q) i j_1 * sol d (Cxpb j q) i j_1 - inr T (Cxpa j q) (Cxpb j q)) -/ linarith
  obtain ⟨ha, hb, e⟩ := flag ((flag (c.2.2.1 j hj)).2.2.2 q hq).1
  --> ha : Cxjd 0 j ≤ Cxpa j q ∧ Cxpa j q < Cxjd 0 (j + 1)
  --> hb : Cxjd 0 j ≤ Cxpb j q ∧ Cxpb j q < Cxjd 0 (j + 1)
  --> e : Cxb (20 * Cxat (Cxpa j q) + 7) = 3 ∧ Cxb (20 * Cxat (Cxpb j q) + 7) = 3 ∧ Cxb (20 * Cxat (Cxpa j q) + 4) = Cxb (20 * Cxat (Cxpb j q) + 4) ∧ Cxb (20 * Cxat (Cxpa j q) + 1) = Cxb (20 * Cxat (Cxpb j q) + 1) ∧ Cxb (20 * Cxat (Cxpa j q) + 18) = Cxb (20 * Cxat (Cxpb j q) + 18)
  by_cases z : bad T j = 0
  --> z : bad T j = 0
  · rw [inr_eq (c.fine hj h z _ ha).toOk (c.fine hj h z _ hb).toOk e, ip_eq, ip_eq, ← trace_sub]
    --> ⊢ |((sol d (Cxpa j q))ᵀ * sol d (Cxpb j q) - (sto T (Cxpa j q))ᵀ * sto T (Cxpb j q)).trace| ≤ err d T j q
    exact (c.near hj h z hq).1
  --> z : ¬bad T j = 0
  · grw [err, if_neg z, abs_sub, ip_eq, (small_mul (c.big hj ha) (c.big hj hb)).1]
keep_only … (229 numbers)  in
lemma Checked.cross (n : Cxhalf j ≠ 0) (le : Cxrun d j ≤ 0) :
    √(CM.cross (Cxhalf j) (∑ q ∈ range (Cxnq j), Cxwt j 0 q • ((sol d (Cxpa j q))ᵀ * sol d (Cxpb j q)))) ≤ Cxcross j := by
  replace le := (run_ge h).1.trans le
  --> le : (if Cxhalf j = 0 then 0 else ↑(bad T j) + max 0 (corner d T j - Cxcross j)) ≤ 0
  rw [if_neg n] at le
  --> le : ↑(bad T j) + max 0 (corner d T j - Cxcross j) ≤ 0
  obtain ⟨z, le⟩ : bad T j = 0 ∧ corner d T j ≤ Cxcross j := by simpa [add_eq_zero_iff_of_nonneg] using le.antisymm (by positivity)
  have e (G : Blk CD) : √(CM.cross (Cxhalf j) G) = hs (of fun i k : Fin CD => (if i < Cxhalf j ∧ Cxhalf j ≤ k ∧ k < 2 * Cxhalf j then 1 else 0) * G i k) := by
    simp [CT.hs_eq, CM.cross]
  have tri (G H : Blk CD) : √(CM.cross (Cxhalf j) G) ≤ √(CM.cross (Cxhalf j) H) + hs (G - H) := by
    trans √(CM.cross (Cxhalf j) H) + √(CM.cross (Cxhalf j) (G - H))
    --> ⊢ √(CM.cross (Cxhalf j) G) ≤ √(CM.cross (Cxhalf j) H) + √(CM.cross (Cxhalf j) (G - H))
    · grw [e, e, e, ← CT.hs_add]; /-> ⊢ hs (of fun i k => (if ↑i < Cxhalf j ∧ Cxhalf j ≤ ↑k ∧ ↑k < 2 * Cxhalf j then 1 else 0) * G i k) ≤ hs ((of fun i k => (if ↑i < Cxhalf j ∧ Cxhalf j ≤ ↑k ∧ ↑k < 2 * Cxhalf j then 1 else 0) * H i k) + of fun i k => (if ↑i < Cxhalf j ∧ Cxhalf j ≤ ↑k ∧ ↑k < 2 * Cxhalf j then 1 else 0) * (G - H) i k) -/ simp only [of_add_of, Pi.add_def, ← mul_add, Matrix.sub_apply, add_sub_cancel, le_refl]
    --> ⊢ √(CM.cross (Cxhalf j) H) + √(CM.cross (Cxhalf j) (G - H)) ≤ √(CM.cross (Cxhalf j) H) + hs (G - H)
    · rw [CT.hs_eq, CM.cross.eq_1 _ (G - H)]; gcongr; split_ifs <;> simp [sq_nonneg]
  refine (tri _ (∑ q ∈ range (Cxnq j), Cxwt j 0 q • ((sto T (Cxpa j q))ᵀ * sto T (Cxpb j q)))).trans (le.trans' (add_le_add (Real.sqrt_le_sqrt ?_) ?_))
  --> ⊢ CM.cross (Cxhalf j) (∑ q ∈ range (Cxnq j), Cxwt j 0 q • ((sto T (Cxpa j q))ᵀ * sto T (Cxpb j q))) ≤ ∑ i ∈ range (Cxhalf j), ∑ k ∈ range (Cxhalf j), (∑ q ∈ range (Cxnq j), if Cxwt j 0 q = 0 then 0 else Cxwt j 0 q * (Cxs (Cxat (Cxpa j q)) * Cxs (Cxat (Cxpb j q))) * columns T (Cxpa j q) (Cxpb j q) i (Cxhalf j + k)) ^ 2
  · let G (i k : ℕ) := ∑ q ∈ range (Cxnq j), Cxwt j 0 q * ∑ l : Fin CD, ent T (blk (Cxpa j q)) l i * ent T (blk (Cxpb j q)) l k
    convert sum_fin_le₂ (n := Cxhalf j) (m := Cxhalf j + Cxhalf j) (fun i k => if i < Cxhalf j ∧ Cxhalf j ≤ k ∧ k < 2 * Cxhalf j then G i k else 0)
      fun _ _ _ => if_neg (by omega) using 1
    --> ⊢ … = ∑ i, ∑ j_1, (if ↑i < Cxhalf j ∧ Cxhalf j ≤ ↑j_1 ∧ ↑j_1 < 2 * Cxhalf j then G ↑i ↑j_1 else 0) ^ 2
    · simp [CM.cross, G, Matrix.sum_apply, mul_apply, sto]
    --> ⊢ … = ∑ i ∈ range (Cxhalf j), ∑ j_1 ∈ range (Cxhalf j + Cxhalf j), (if i < Cxhalf j ∧ Cxhalf j ≤ j_1 ∧ j_1 < 2 * Cxhalf j then G i j_1 else 0) ^ 2
    congr! 1 with i hi
    --> i : ℕ;  hi : i ∈ range (Cxhalf j)
    --> ⊢ ∑ k ∈ range (Cxhalf j), (∑ q ∈ range (Cxnq j), if Cxwt j 0 q = 0 then 0 else Cxwt j 0 q * (Cxs (Cxat (Cxpa j q)) * Cxs (Cxat (Cxpb j q))) * columns T (Cxpa j q) (Cxpb j q) i (Cxhalf j + k)) ^ 2 = ∑ j_1 ∈ range (Cxhalf j + Cxhalf j), (if i < Cxhalf j ∧ Cxhalf j ≤ j_1 ∧ j_1 < 2 * Cxhalf j then G i j_1 else 0) ^ 2
    rw [sum_range_add, sum_eq_zero (f := fun k => ite (_ ∧ _ ≤ k ∧ _) _ _ ^ 2) fun k hk => by simp [(mem_range.1 hk).not_ge], zero_add]
    --> ⊢ … = ∑ x ∈ range (Cxhalf j), (if i < Cxhalf j ∧ Cxhalf j ≤ Cxhalf j + x ∧ Cxhalf j + x < 2 * Cxhalf j then G i (Cxhalf j + x) else 0) ^ 2
    congr! 2 with k hk
    --> k : ℕ;  hk : k ∈ range (Cxhalf j)
    --> ⊢ … = if i < Cxhalf j ∧ Cxhalf j ≤ Cxhalf j + k ∧ Cxhalf j + k < 2 * Cxhalf j then G i (Cxhalf j + k) else 0
    rw [mem_range] at hi hk
    --> hi : i < Cxhalf j;  hk : k < Cxhalf j
    refine (sum_congr rfl fun q hq => ?_).trans (if_pos (by omega)).symm
    --> q : ℕ;  hq : q ∈ range (Cxnq j)
    --> ⊢ (if Cxwt j 0 q = 0 then 0 else …) = Cxwt j 0 q * ∑ l, ent T (blk (Cxpa j q)) (↑l) i * ent T (blk (Cxpb j q)) (↑l) (Cxhalf j + k)
    split_ifs with w; /-> w : Cxwt j 0 q = 0  ⊢ 0 = Cxwt j 0 q * ∑ l, ent T (blk (Cxpa j q)) (↑l) i * ent T (blk (Cxpb j q)) (↑l) (Cxhalf j + k) -/ · simp [w]
    --> w : ¬Cxwt j 0 q = 0
    --> ⊢ Cxwt j 0 q * (Cxs (Cxat (Cxpa j q)) * Cxs (Cxat (Cxpb j q))) * columns T (Cxpa j q) (Cxpb j q) i (Cxhalf j + k) = Cxwt j 0 q * ∑ l, ent T (blk (Cxpa j q)) (↑l) i * ent T (blk (Cxpb j q)) (↑l) (Cxhalf j + k)
    obtain ⟨p, (u : _ ≤ (blk _).nv) | u⟩ := (flag (c.2.2.1 j hj)).2.2.2 q (mem_range.1 hq); swap; /-> p : Cxpairok j (Cxpa j q) (Cxpb j q) = 1;  u : Cxwt j 0 q = 0 -/ exact (w u).elim
    --> p : Cxpairok j (Cxpa j q) (Cxpb j q) = 1;  u : 2 * Cxhalf j ≤ (blk (Cxpa j q)).nv
    obtain ⟨ha, hb, e⟩ := flag p
    --> ha : Cxjd 0 j ≤ Cxpa j q ∧ Cxpa j q < Cxjd 0 (j + 1)
    --> hb : Cxjd 0 j ≤ Cxpb j q ∧ Cxpb j q < Cxjd 0 (j + 1)
    --> e : Cxb (20 * Cxat (Cxpa j q) + 7) = 3 ∧ Cxb (20 * Cxat (Cxpb j q) + 7) = 3 ∧ Cxb (20 * Cxat (Cxpa j q) + 4) = Cxb (20 * Cxat (Cxpb j q) + 4) ∧ Cxb (20 * Cxat (Cxpa j q) + 1) = Cxb (20 * Cxat (Cxpb j q) + 1) ∧ Cxb (20 * Cxat (Cxpa j q) + 18) = Cxb (20 * Cxat (Cxpb j q) + 18)
    rw [mul_assoc, columns_eq (c.fine hj h z _ ha).toOk (c.fine hj h z _ hb).toOk e, sum_range] <;> omega
  --> ⊢ hs (∑ q ∈ range (Cxnq j), … - ∑ q ∈ range (Cxnq j), Cxwt j 0 q • ((sto T (Cxpa j q))ᵀ * sto T (Cxpb j q))) ≤ ∑ q ∈ range (Cxnq j), |Cxwt j 0 q| * err d T j q
  · grw [← sum_sub_distrib, CT.hs_sum]
    --> ⊢ ∑ i ∈ range (Cxnq j), hs (Cxwt j 0 i • ((sol d (Cxpa j i))ᵀ * sol d (Cxpb j i)) - Cxwt j 0 i • ((sto T (Cxpa j i))ᵀ * sto T (Cxpb j i))) ≤ …
    gcongr with q hq
    --> q : ℕ;  hq : q ∈ range (Cxnq j)
    --> ⊢ hs (Cxwt j 0 q • ((sol d (Cxpa j q))ᵀ * sol d (Cxpb j q)) - Cxwt j 0 q • ((sto T (Cxpa j q))ᵀ * sto T (Cxpb j q))) ≤ |Cxwt j 0 q| * err d T j q
    grw [← smul_sub, CT.hs_smul, (c.near hj h z (mem_range.1 hq)).2]
end
keep_only … (191 numbers)  in
theorem Checked.machine (h : Checked) : CT.Machine sol := by
  refine ⟨fun g hg _ => ?_, h.free, fun d => ⟨fun b k => ?_, fun b k => ?_⟩, fun d j hj c hc => ?_, fun d j hj => h.cross hj rfl⟩
  --> g : ℕ;  hg : g < CNG;  x✝ : Cxmd 4 g ≠ 0  ⊢ ‖key Cm g‖ ≤ Cxnrm g
  · simpa only [key, Cmx, if_pos hg] using h.norm (d := 0) (hg.trans_le h.1.2)
  --> d : Draw;  b : ℕ;  k : Cxkind b = 1  ⊢ sol d b = key (Cmx d) (Cxarg b)
  · rw [sol]; /-> ⊢ (if Cxkind b = 3 then CX.mix d (fun a => if a < b then sol d a else 0) b else if Cxkind b = 1 then key (Cmx d) (Cxarg b) else own d b) = key (Cmx d) (Cxarg b) -/ simp [k]
  --> d : Draw;  b : ℕ;  k : Cxkind b = 3
  --> ⊢ sol d b = ∑ t ∈ range (Cxn b), Cxc b t • (key (Cmx d) (Cxf b t) * ref (sol d) (Cxr b t) * (key (Cmx d) (Cxg b t))ᵀ)
  · simp [h.sol_eq k, CX.mix, Cxg, show key (Cmx d) 0 = (1 : Blk CD) from rfl]
  --> d : Draw;  j : ℕ;  hj : j < CNJ;  c : ℕ;  hc : c < Cxnc j
  --> ⊢ (CM.form (sol d) (Cxnq j) (Cxpa j) (Cxpb j) (Cxwt j c) - if c = 0 then ∑ k ∈ range (Cxns j), CM.form (sol d) (Cxnq j) (Cxpa j) (Cxpb j) (Cxwt j (Cxnc j + k)) ^ 2 else 0) - Cxhi j c ≤ Cxrun d j
  have e := h.upper (d := d) hj rfl
  --> e : ∀ (k : ℕ) (s : ℝ), s * CM.form (sol d) (Cxnq j) (Cxpa j) (Cxpb j) (Cxwt j k) ≤ CX.upper d (Cxrun.T d (Cxpo j)) j k s
  refine le_trans ?_ (run_ge rfl).2
  --> ⊢ … ≤ ∑ c ∈ range (Cxnc j), max 0 ((CX.upper d (Cxrun.T d (Cxpo j)) j c 1 - if c = 0 then ∑ k ∈ range (Cxns j), min 0 (min (CX.upper d (Cxrun.T d (Cxpo j)) j (Cxnc j + k) 1) (CX.upper d (Cxrun.T d (Cxpo j)) j (Cxnc j + k) (-1))) ^ 2 else 0) - Cxhi j c)
  generalize CX.upper d _ j = u at e
  --> u : ℕ → ℝ → ℝ
  --> e : ∀ (k : ℕ) (s : ℝ), s * CM.form (sol d) (Cxnq j) (Cxpa j) (Cxpb j) (Cxwt j k) ≤ u k s
  --> ⊢ … ≤ ∑ c ∈ range (Cxnc j), max 0 ((u c 1 - if c = 0 then ∑ k ∈ range (Cxns j), min 0 (min (u (Cxnc j + k) 1) (u (Cxnc j + k) (-1))) ^ 2 else 0) - Cxhi j c)
  refine le_trans (le_max_of_le_right ?_) (single_le_sum (fun _ _ => le_max_left _ _) (mem_range.2 hc))
  --> ⊢ … ≤ … - Cxhi j c
  gcongr ?_ - ?_ - _
  --> ⊢ CM.form (sol d) (Cxnq j) (Cxpa j) (Cxpb j) (Cxwt j c) ≤ u c 1
  · simpa using e c 1
  --> ⊢ (if c = 0 then … else 0) ≤ if c = 0 then ∑ k ∈ range (Cxns j), CM.form (sol d) (Cxnq j) (Cxpa j) (Cxpb j) (Cxwt j (Cxnc j + k)) ^ 2 else 0
  split_ifs; swap; /-> h✝ : ¬c = 0  ⊢ 0 ≤ 0 -/ rfl
  --> h✝ : c = 0
  --> ⊢ ∑ k ∈ range (Cxns j), min 0 (min (u (Cxnc j + k) 1) (u (Cxnc j + k) (-1))) ^ 2 ≤ ∑ k ∈ range (Cxns j), CM.form (sol d) (Cxnq j) (Cxpa j) (Cxpb j) (Cxwt j (Cxnc j + k)) ^ 2
  refine sum_le_sum fun k _ => sq_le_sq.2 ?_
  --> k : ℕ;  x✝ : k ∈ range (Cxns j)
  --> ⊢ |min 0 (min (u (Cxnc j + k) 1) (u (Cxnc j + k) (-1)))| ≤ |CM.form (sol d) (Cxnq j) (Cxpa j) (Cxpb j) (Cxwt j (Cxnc j + k))|
  have := e (Cxnc j + k) 1; have := e (Cxnc j + k) (-1)
  --> this✝ : 1 * CM.form (sol d) (Cxnq j) (Cxpa j) (Cxpb j) (Cxwt j (Cxnc j + k)) ≤ u (Cxnc j + k) 1
  --> this : -1 * CM.form (sol d) (Cxnq j) (Cxpa j) (Cxpb j) (Cxwt j (Cxnc j + k)) ≤ u (Cxnc j + k) (-1)
  clear e; grind
end
end CX
end

section -- Prob.Sketch
keep_only … (391 numbers) 
/-! Chains of Gaussian sketches: a squared norm rarely shrinks much, because its negative moments grow slowly. -/
namespace Prob
open Chance Finset Matrix Filter
open Real (exp log)
open scoped Topology
set_option maxHeartbeats 200000
keep_only … (231 numbers)  in
/-- Integrates `-F' s ≤ κ / s ^ (n + 1)`. The fundamental theorem of calculus would cost the kernels a minute. -/
theorem descend {F : ℝ → ℝ} {κ s : ℝ} {n : ℕ} (κ0 : 0 < κ) (n0 : 0 < n) (lim : Tendsto F atTop (𝓝 0)) (s1 : 1 ≤ s)
    (h : ∀ s ≥ 1, ∀ δ > 0, F s ≤ F (s * (1 + δ)) + s * δ * (κ / s ^ (n + 1))) : F s ≤ κ / n / s ^ n := by
  refine le_of_forall_pos_le_add fun ε ε0 => ?_
  --> ε : ℝ;  ε0 : 0 < ε  ⊢ F s ≤ κ / ↑n / s ^ n + ε
  obtain ⟨δ, δ0, rfl⟩ : ∃ δ > 0, ε = δ * κ / s ^ n := ⟨ε * s ^ n / κ, by positivity, by field⟩
  --> ⊢ F s ≤ κ / ↑n / s ^ n + δ * κ / s ^ n
  refine (ge_of_tendsto' ((lim.comp ((tendsto_pow_atTop_atTop_of_one_lt (lt_add_of_pos_right 1 δ0)).const_mul_atTop
    (one_pos.trans_le s1))).add_const _) fun j => ?_).trans_eq (zero_add _)
  --> j : ℕ  ⊢ F s ≤ (F ∘ fun x => s * (1 + δ) ^ x) j + (κ / ↑n / s ^ n + δ * κ / s ^ n)
  clear ε0
  induction j generalizing s with
  --> ⊢ F s ≤ (F ∘ fun x => s * (1 + δ) ^ x) 0 + (κ / ↑n / s ^ n + δ * κ / s ^ n)
  | zero => simp; /-> ⊢ 0 ≤ κ / ↑n / s ^ n + δ * κ / s ^ n -/ positivity
  | succ j ih =>
    --> ih : ∀ {s : ℝ}, 1 ≤ s → F s ≤ (F ∘ fun x => s * (1 + δ) ^ x) j + (κ / ↑n / s ^ n + δ * κ / s ^ n)
    --> ⊢ F s ≤ (F ∘ fun x => s * (1 + δ) ^ x) (j + 1) + (κ / ↑n / s ^ n + δ * κ / s ^ n)
    grw [h s s1 δ δ0, ih (one_le_mul_of_one_le_of_one_le s1 (by linarith)), mul_pow, ← one_add_mul_le_pow (by linarith) n]
    --> ⊢ (F ∘ fun x => s * (1 + δ) * (1 + δ) ^ x) j + (κ / ↑n / (s ^ n * (1 + ↑n * δ)) + δ * κ / (s ^ n * (1 + ↑n * δ))) + s * δ * (κ / s ^ (n + 1)) ≤ …
    simp only [Function.comp, pow_succ', mul_assoc]
    --> ⊢ F (s * ((1 + δ) * (1 + δ) ^ j)) + … + s * (δ * (κ / (s * s ^ n))) ≤ F (s * ((1 + δ) * (1 + δ) ^ j)) + (κ / ↑n / s ^ n + δ * κ / s ^ n)
    exact le_of_eq (by field)
keep_only … (253 numbers)  in
theorem neg_moment (hZ : Simple Z) (Z0 : ∀ d, 0 < Z d) {κ : ℝ} (κ0 : 0 < κ) {r p : ℕ} (pr : p < r)
    (h : ∀ s ≥ 1, Ex (fun d => exp (-((s - 1) * Z d))) ≤ κ / s ^ r) :
    ∀ s ≥ 1, Ex (fun d => exp (-((s - 1) * Z d)) / Z d ^ p) ≤ κ / (r ^ p * exp (∑ j ∈ range p, log (1 - (j + 1 : ℕ) / r))) / s ^ (r - p) := by
  have r0 := pr.pos
  --> r0 : 0 < r
  induction p with
  --> pr : 0 < r
  --> ⊢ ∀ s ≥ 1, (Ex fun d => exp (-((s - 1) * Z d)) / Z d ^ 0) ≤ κ / (↑r ^ 0 * exp (∑ j ∈ range 0, log (1 - ↑(j + 1) / ↑r))) / s ^ (r - 0)
  | zero => simpa using h
  | succ p ih =>
    --> ih : p < r → ∀ s ≥ 1, (Ex fun d => exp (-((s - 1) * Z d)) / Z d ^ p) ≤ κ / (↑r ^ p * exp (∑ j ∈ range p, log (1 - ↑(j + 1) / ↑r))) / s ^ (r - p)
    --> pr : p + 1 < r
    --> ⊢ ∀ s ≥ 1, (Ex fun d => exp (-((s - 1) * Z d)) / Z d ^ (p + 1)) ≤ κ / (↑r ^ (p + 1) * exp (∑ j ∈ range (p + 1), log (1 - ↑(j + 1) / ↑r))) / s ^ (r - (p + 1))
    have n0 := Nat.sub_pos_of_lt pr
    --> n0 : 0 < r - (p + 1)
    rw [sum_range_succ, one_sub_div (by positivity), ← Nat.cast_sub pr.le, Real.exp_add, Real.exp_log (by positivity)]
    --> ⊢ ∀ s ≥ 1, … ≤ κ / (↑r ^ (p + 1) * (exp (∑ x ∈ range p, log (1 - ↑(x + 1) / ↑r)) * (↑(r - (p + 1)) / ↑r))) / s ^ (r - (p + 1))
    rw [show r - p = r - (p + 1) + 1 by omega] at ih
    --> ih : p < r → ∀ s ≥ 1, … ≤ … / s ^ (r - (p + 1) + 1)
    intro s s1
    --> s : ℝ;  s1 : s ≥ 1
    refine (descend (F := fun s => Ex fun d => exp (-((s - 1) * Z d)) / Z d ^ (p + 1)) ?_ n0 ?_ s1 fun s s1 δ δ0 =>
      le_trans ?_ (add_le_add le_rfl (mul_le_mul_of_nonneg_left (ih (by omega) s s1) (by positivity)))).trans_eq (by field)
    --> ⊢ 0 < κ / (↑r ^ p * exp (∑ j ∈ range p, log (1 - ↑(j + 1) / ↑r)))
    · positivity
    --> ⊢ Tendsto (fun s => Ex fun d => exp (-((s - 1) * Z d)) / Z d ^ (p + 1)) atTop (𝓝 0)
    · simp only [fun s => Ex_eq_sum Z (fun z => exp (-((s - 1) * z)) / z ^ (p + 1)) hZ.finite.toFinset (by simp)]
      --> ⊢ Tendsto (fun s => ∑ a ∈ ⋯.toFinset, (Pr fun x => Z x = a) * (exp (-((s - 1) * a)) / a ^ (p + 1))) atTop (𝓝 0)
      refine (tendsto_finsetSum _ fun z hz => ((Real.tendsto_exp_neg_atTop_nhds_zero.comp
        ((tendsto_atTop_add_const_right _ _ tendsto_id).atTop_mul_const ?_)).div_const _).const_mul _).trans (by simp)
      --> z : ℝ;  hz : z ∈ ⋯.toFinset  ⊢ 0 < z
      obtain ⟨d, rfl⟩ := hZ.finite.mem_toFinset.1 hz
      --> d : Draw;  hz : Z d ∈ ⋯.toFinset  ⊢ 0 < Z d
      exact Z0 d
    --> s1✝ : s✝ ≥ 1;  δ : ℝ;  δ0 : δ > 0
    --> ⊢ … ≤ (Ex fun d => exp (-((s * (1 + δ) - 1) * Z d)) / Z d ^ (p + 1)) + s * δ * Ex fun d => exp (-((s - 1) * Z d)) / Z d ^ p
    · rw [← Ex_const_mul, ← Ex_add]
      --> ⊢ … ≤ Ex fun d => … + s * δ * (exp (-((s - 1) * Z d)) / Z d ^ p)
      refine Ex_mono fun d => ?_
      --> d : Draw
      --> ⊢ exp (-((s - 1) * Z d)) / Z d ^ (p + 1) ≤ exp (-((s * (1 + δ) - 1) * Z d)) / Z d ^ (p + 1) + s * δ * (exp (-((s - 1) * Z d)) / Z d ^ p)
      have := Z0 d
      --> this : 0 < Z d
      grw [show -((s * (1 + δ) - 1) * Z d) = -((s - 1) * Z d) + -(s * δ * Z d) by ring, Real.exp_add, ← Real.add_one_le_exp (-(s * δ * Z d))]
      --> ⊢ … ≤ exp (-((s - 1) * Z d)) * (-(s * δ * Z d) + 1) / Z d ^ (p + 1) + …
      exact le_of_eq (by field)
keep_only … (177 numbers)  in
theorem lap₀_le {s : ℝ} (s1 : 1 ≤ s) : lap₀ s⁻¹ ≤ exp (s / 20000 - log s / 2) := by
  obtain ⟨u, u1, rfl⟩ : ∃ u, 1 ≤ u ∧ u ^ 2 = s := ⟨√s, Real.one_le_sqrt.2 s1, Real.sq_sqrt (by positivity)⟩
  --> ⊢ lap₀ (u ^ 2)⁻¹ ≤ exp (u ^ 2 / 20000 - log (u ^ 2) / 2)
  have u0 : 0 < u := by positivity
  grw [lap₀, Real.sqrt_inv, ← Real.log_sqrt (sq_nonneg u), Real.sqrt_sq u0.le, Real.exp_sub, Real.exp_log u0, Real.exp_neg,
    ← Real.pow_div_factorial_le_exp (720000 * _) (by positivity) 2, ← Real.sum_le_exp_of_nonneg (by positivity) 4]
  --> ⊢ u⁻¹ + 1 / 20000 + 2 * ((720000 * (u ^ 2)⁻¹) ^ 2 / ↑(Nat.factorial 2))⁻¹ ≤ (∑ i ∈ range 4, (u ^ 2 / 20000) ^ i / ↑i.factorial) / u
  norm_num [sum_range_succ, Nat.factorial]
  --> ⊢ u⁻¹ + 1 / 20000 + 2 * (2 / (720000 * (u ^ 2)⁻¹) ^ 2) ≤ (1 + u ^ 2 / 20000 + (u ^ 2 / 20000) ^ 2 / 2 + (u ^ 2 / 20000) ^ 3 / 6) / u
  field_simp
  --> ⊢ 20000 ^ 2 * 2 * ((20000 + u) * 720000 ^ 2 + u ^ 5 * 20000 * 2 ^ 2) * 6 ≤ 720000 ^ 2 * (20000 * (20000 * 2 * (20000 + u ^ 2) + u ^ 4) * 6 + u ^ 6 * 2)
  linarith [mul_nonneg u0.le (sub_nonneg.2 u1), sq_nonneg (u ^ 2 * (u - 240)), pow_pos u0 4, pow_pos u0 5]
variable {ι κ β : Type*} [Fintype ι] [Fintype κ] {e : β × ι → ℕ} {S : Finset β} {p r n : ℕ} {z w V : ℝ} {A : Draw → Prop} {v Z : Draw → ℝ} {N N' : ℕ → Prop}
noncomputable def column (d : Draw) (e : β × ι → ℕ) (c : β) (q : ι) : ℝ := gauss d (e (c, q))
keep_only … (44 numbers)  in
theorem fair_columns (he : e.Injective) (S : Finset β) (f : (ι → ℝ) → ℝ) (h : ∀ e : ι → ℕ, e.Injective → Fair fun d => f fun q => gauss d (e q)) :
    Fair fun d => ∑ c ∈ S, f (column d e c) := by
  induction S using Finset.cons_induction with
  --> ⊢ Fair fun d => ∑ c ∈ ∅, f (column d e c)
  | empty => exact ⟨uses_const _ _ 0, by simp⟩
  | cons c S hc ih =>
    --> c : β;  hc : c ∉ S;  ih : Fair fun d => ∑ c ∈ S, f (column d e c)
    --> ⊢ Fair fun d => ∑ c ∈ cons c S hc, f (column d e c)
    simp only [sum_cons]
    --> ⊢ Fair fun d => f (column d e c) + ∑ c ∈ S, f (column d e c)
    exact ih.add (h _ (he.comp (Prod.mk_right_injective c))) (∀ q, · ≠ e (c, q)) (fun _ => True) (by uses; grind) (by uses; /-> i✝ : ι  ⊢ ¬∀ (q : ι), (e ∘ Prod.mk c) i✝ ≠ e (c, q) -/ exact fun h => h _ rfl)
      |>.mono fun _ => (add_comm ..).le
keep_only … (78 numbers)  in
theorem pot_le (z0 : 0 < z) (h : z ≤ max 1 w) : pot p w ≤ 1 / z ^ p := by grw [pot, h]
theorem pot_one (h : w ≤ 1) : pot p w = 1 := by simp [pot, h]
theorem pot_le_one : pot p w ≤ 1 := by simpa using pot_le one_pos (le_max_left 1 w)
theorem pot_nonneg : 0 ≤ pot p w := by unfold pot; /-> ⊢ 0 ≤ 1 / max 1 w ^ p -/ positivity
@[gcongr] theorem pot_anti (h : z ≤ w) : pot p w ≤ pot p z := pot_le (by positivity) (max_le_max le_rfl h)
noncomputable def proot (x : ℝ) (p : ℕ) : ℝ := exp (log x / p)
theorem exp_root (p0 : 0 < p) (x : ℝ) : exp (x / p) ^ p = exp x := by rw [← Real.exp_nat_mul, mul_div_cancel₀ _ (by positivity)]
theorem proot_pow (p0 : 0 < p) (z0 : 0 < z) : proot z p ^ p = z := (exp_root p0 _).trans (Real.exp_log z0)
/-- What `2 * r` columns keep of a squared Frobenius norm, in the mean of order `-p`. -/
noncomputable def keep (p r : ℕ) : ℝ :=
  2 * var * (1 - exp 1 * proot 1000000000000 r / 10000) * (r * exp ((∑ j ∈ range p, log (1 - (j + 1 : ℕ) / r) - r / 10000) / p))
keep_only … (191 numbers)  in
theorem cutoff_pos (r4 : 4 ≤ r) : 0 < 1 - exp 1 * proot 1000000000000 r / 10000 := by
  have : proot 1000000000000 r ≤ 1000 := le_of_pow_le_pow_left₀ (n := r) (by omega) (by norm_num) <| by
    --> ⊢ proot 1000000000000 r ^ r ≤ 1000 ^ r
    grw [proot_pow (by omega), ← r4] <;> norm_num
  grw [this]
  --> ⊢ 0 < 1 - exp 1 * 1000 / 10000
  linarith [Real.exp_one_lt_d9]
theorem keep_pos (r4 : 4 ≤ r) : 0 < keep p r := mul_pos (mul_pos (mul_pos two_pos var_pos) (cutoff_pos r4)) (by positivity)
keep_only … (199 numbers)  in
theorem Ex_pot_of (hZ : Simple Z) (Z0 : ∀ d, 0 < Z d) (r4 : 4 ≤ r) (p0 : 0 < p) (pr : p < r) (z0 : 0 < z)
    (L : ∀ s ≥ 1, Ex (fun d => exp (-((s - 1) * Z d))) ≤ exp (r / 10000) / s ^ r) :
    Ex (fun d => pot p (z * (2 * var * (Z d - r / 10000)))) ≤ 1 / (z * keep p r) ^ p + 1 / 10 ^ 12 := by
  have := var_pos
  --> this : 0 < var
  have h := neg_moment hZ Z0 (Real.exp_pos _) pr L 1 le_rfl
  --> h : (Ex fun d => exp (-((1 - 1) * Z d)) / Z d ^ p) ≤ exp (↑r / 10000) / (↑r ^ p * exp (∑ j ∈ range p, log (1 - ↑(j + 1) / ↑r))) / 1 ^ (r - p)
  have t0 := cutoff_pos r4
  --> t0 : 0 < 1 - exp 1 * proot 1000000000000 r / 10000
  have s1 : 1 ≤ exp 1 * proot 1000000000000 r := (Real.one_le_exp (by positivity)).trans_eq (Real.exp_add ..)
  have sr : (exp 1 * proot 1000000000000 r) ^ r = exp r * 10 ^ 12 := by rw [mul_pow, proot_pow pr.pos] <;> norm_num
  unfold keep
  --> ⊢ … ≤ 1 / (z * (2 * var * (1 - exp 1 * proot 1000000000000 r / 10000) * (↑r * exp ((∑ j ∈ range p, log (1 - ↑(j + 1) / ↑r) - ↑r / 10000) / ↑p)))) ^ p + 1 / 10 ^ 12
  generalize exp 1 * proot _ r = s at t0 s1 sr ⊢
  --> s : ℝ;  t0 : 0 < 1 - s / 10000;  s1 : 1 ≤ s;  sr : s ^ r = exp ↑r * 10 ^ 12
  --> ⊢ … ≤ 1 / (z * (2 * var * (1 - s / 10000) * …)) ^ p + 1 / 10 ^ 12
  generalize ∑ j ∈ range p, log (1 - (j + 1 : ℕ) / r) = x at h ⊢
  --> x : ℝ
  --> h : (Ex fun d => exp (-((1 - 1) * Z d)) / Z d ^ p) ≤ exp (↑r / 10000) / (↑r ^ p * exp x) / 1 ^ (r - p)
  --> ⊢ … ≤ 1 / (z * (2 * var * (1 - s / 10000) * (↑r * exp ((x - ↑r / 10000) / ↑p)))) ^ p + 1 / 10 ^ 12
  refine (Ex_mono (g := fun d => 1 / (z * (2 * var * (1 - s / 10000))) ^ p * (exp (-((1 - 1) * Z d)) / Z d ^ p)
    + exp (r - r / s) * exp (-((s - 1) * Z d))) fun d => ?_).trans ?_
  --> d : Draw
  --> ⊢ … ≤ 1 / (z * (2 * var * (1 - s / 10000))) ^ p * (exp (-((1 - 1) * Z d)) / Z d ^ p) + exp (↑r - ↑r / s) * exp (-((s - 1) * Z d))
  · have := Z0 d
    --> this : 0 < Z d
    obtain k | k := le_total (r / s) (Z d)
    --> k : ↑r / s ≤ Z d
    · rw [div_le_iff₀ (by positivity)] at k
      --> k : ↑r ≤ Z d * s
      refine le_add_of_le_of_nonneg ((pot_le (z := z * (2 * var * (1 - s / 10000)) * Z d) (by positivity)
        (le_max_of_le_right (by linear_combination z * 2 * var / 10000 * k))).trans_eq ?_) (by positivity)
      --> ⊢ 1 / (z * (2 * var * (1 - s / 10000)) * Z d) ^ p = …
      rw [mul_pow, sub_self, zero_mul, neg_zero, Real.exp_zero, one_div_mul_one_div]
    --> k : Z d ≤ ↑r / s
    · refine le_add_of_nonneg_of_le (by positivity) (pot_le_one.trans ((Real.one_le_exp ?_).trans_eq (Real.exp_add ..)))
      --> ⊢ 0 ≤ ↑r - ↑r / s + -((s - 1) * Z d)
      grw [mul_le_mul_of_nonneg_left k (sub_nonneg.2 s1)]
      --> ⊢ 0 ≤ ↑r - ↑r / s + -((s - 1) * (↑r / s))
      exact le_of_eq (by field)
  --> ⊢ (Ex fun d => 1 / (z * (2 * var * (1 - s / 10000))) ^ p * (exp (-((1 - 1) * Z d)) / Z d ^ p) + exp (↑r - ↑r / s) * exp (-((s - 1) * Z d))) ≤ …
  · rw [Ex_add, Ex_const_mul, Ex_const_mul]
    --> ⊢ ((… * Ex fun d => exp (-((1 - 1) * Z d)) / Z d ^ p) + exp (↑r - ↑r / s) * Ex fun d => exp (-((s - 1) * Z d))) ≤ …
    refine add_le_add ?_ ?_
    --> ⊢ (1 / (z * (2 * var * (1 - s / 10000))) ^ p * Ex fun d => exp (-((1 - 1) * Z d)) / Z d ^ p) ≤ 1 / (z * (2 * var * (1 - s / 10000) * (↑r * exp ((x - ↑r / 10000) / ↑p)))) ^ p
    · generalize 1 - s / 10000 = t at t0
      --> t : ℝ;  t0 : 0 < t
      --> ⊢ (1 / (z * (2 * var * t)) ^ p * …) ≤ 1 / (z * (2 * var * t * (↑r * exp ((x - ↑r / 10000) / ↑p)))) ^ p
      grw [h]
      --> ⊢ 1 / (z * (2 * var * t)) ^ p * (exp (↑r / 10000) / (↑r ^ p * exp x) / 1 ^ (r - p)) ≤ …
      simp only [mul_pow, exp_root p0, Real.exp_sub]
      --> ⊢ 1 / (z ^ p * (2 ^ p * var ^ p * t ^ p)) * … ≤ 1 / (z ^ p * (2 ^ p * var ^ p * t ^ p * (↑r ^ p * (exp x / exp (↑r / 10000)))))
      exact le_of_eq (by field)
    --> ⊢ (exp (↑r - ↑r / s) * Ex fun d => exp (-((s - 1) * Z d))) ≤ 1 / 10 ^ 12
    · grw [L s s1, sr, show s ≤ 10000 by linarith only [t0], Real.exp_sub]
      --> ⊢ exp ↑r / exp (↑r / 10000) * (exp (↑r / 10000) / (exp ↑r * 10 ^ 12)) ≤ 1 / 10 ^ 12
      exact le_of_eq (by field)
keep_only … (230 numbers)  in
theorem Ex_pot (K : Matrix κ ι ℝ) (he : e.Injective) (hS : 2 * r ≤ #S) (r4 : 4 ≤ r) (p0 : 0 < p) (pr : p < r) (z0 : 0 < z) :
    Ex (fun d => pot p (z * ∑ c ∈ S, ∑ a, (K *ᵥ column d e c) a ^ 2)) ≤ pot p (z * (∑ a, ∑ q, K a q ^ 2) * keep p r) + 1 / 10 ^ 12 := by
  have := var_pos
  --> this : 0 < var
  generalize hH : ∑ a, ∑ q, K a q ^ 2 = H
  --> H : ℝ;  hH : ∑ a, ∑ q, K a q ^ 2 = H
  --> ⊢ (Ex fun d => pot p (z * ∑ c ∈ S, ∑ a, (K *ᵥ column d e c) a ^ 2)) ≤ pot p (z * H * keep p r) + 1 / 10 ^ 12
  obtain w1 | w1 := le_total (z * H * keep p r) 1
  --> w1 : z * H * keep p r ≤ 1
  · exact Ex_le fun d => by grw [pot_one w1, pot_le_one]; /-> d : Draw  ⊢ 1 ≤ 1 + 1 / 10 ^ 12 -/ norm_num
  --> w1 : 1 ≤ z * H * keep p r
  have zH := pos_of_mul_pos_left (one_pos.trans_le w1) (keep_pos r4).le
  --> zH : 0 < z * H
  have H0 := pos_of_mul_pos_right zH z0.le
  --> H0 : 0 < H
  obtain ⟨S, sub, hS⟩ := exists_subset_card_eq hS
  --> hS✝ : 2 * r ≤ #S✝;  sub : S ≤ S✝;  hS : #S = 2 * r
  --> ⊢ (Ex fun d => pot p (z * ∑ c ∈ S✝, ∑ a, (K *ᵥ column d e c) a ^ 2)) ≤ pot p (z * H * keep p r) + 1 / 10 ^ 12
  rw [pot, max_eq_right w1]
  --> ⊢ (Ex fun d => pot p (z * ∑ c ∈ S✝, ∑ a, (K *ᵥ column d e c) a ^ 2)) ≤ 1 / (z * H * keep p r) ^ p + 1 / 10 ^ 12
  refine (Ex_mono (fun d => pot_anti ?_) (by uses) ?_).trans (Ex_pot_of
    (Z := fun d => (∑ c ∈ S, ∑ a, (K *ᵥ column d e c) a ^ 2) / (2 * var * H) + r / 10000) (by uses) (fun _ => by positivity) r4 p0 pr zH fun s s1 => ?_)
  --> d : Draw
  --> ⊢ z * H * (2 * var * ((∑ c ∈ S, ∑ a, (K *ᵥ column d e c) a ^ 2) / (2 * var * H) + ↑r / 10000 - ↑r / 10000)) ≤ z * …
  · grw [← sum_le_sum_of_subset_of_nonneg sub fun _ _ _ => sum_nonneg fun _ _ => sq_nonneg _]
    --> ⊢ … ≤ z * ∑ i ∈ S, ∑ i_1, (K *ᵥ column d e i) i_1 ^ 2
    exact le_of_eq (by field)
  --> ⊢ Simple fun d => pot p (z * H * (2 * var * ((∑ c ∈ S, ∑ a, (K *ᵥ column d e c) a ^ 2) / (2 * var * H) + ↑r / 10000 - ↑r / 10000)))
  · uses
  --> s : ℝ;  s1 : s ≥ 1
  --> ⊢ (Ex fun d => exp (-((s - 1) * ((∑ c ∈ S, ∑ a, (K *ᵥ column d e c) a ^ 2) / (2 * var * H) + ↑r / 10000)))) ≤ exp (↑r / 10000) / s ^ r
  obtain rfl | s2 := s1.eq_or_lt
  --> s1 : 1 ≥ 1  ⊢ (Ex fun d => exp (-((1 - 1) * …))) ≤ exp (↑r / 10000) / 1 ^ r
  · simp; /-> ⊢ 0 ≤ ↑r / 10000 -/ positivity
  --> s2 : 1 < s
  have f := fair_columns he S (fun γ => -_ - (∑ a, (K *ᵥ γ) a ^ 2) / _) fun e he =>
    fair_lap K he (by positivity) (inv_lt_one_of_one_lt₀ s2) H0 hH.ge (lap₀_le s1)
  --> f : Fair fun d => ∑ c ∈ S, (-(s / 20000 - log s / 2) - (∑ a, (K *ᵥ column d e c) a ^ 2) / (H * (var * (2 * s⁻¹ / (1 - s⁻¹)))))
  rw [← div_le_one (by positivity), ← Ex_div]
  --> ⊢ (Ex fun d => … / (exp (↑r / 10000) / s ^ r)) ≤ 1
  refine (Ex_congr fun d => ?_).trans_le f.le
  --> d : Draw
  --> ⊢ … = exp (∑ c ∈ S, (-(s / 20000 - log s / 2) - (∑ a, (K *ᵥ column d e c) a ^ 2) / (H * (var * (2 * s⁻¹ / (1 - s⁻¹))))))
  rw [← Real.exp_log (pow_pos (one_pos.trans s2) r), ← Real.exp_sub, ← Real.exp_sub, sum_sub_distrib, ← sum_div, sum_const, hS, Real.log_pow]
  --> ⊢ exp (-… - (↑r / 10000 - ↑r * log s)) = exp ((2 * r) • -(s / 20000 - log s / 2) - (∑ i ∈ S, ∑ a, (K *ᵥ column d e i) a ^ 2) / (H * (var * (2 * s⁻¹ / (1 - s⁻¹)))))
  have := sub_pos.2 s2
  --> this : 0 < s - 1
  simp [field]
  --> ⊢ (-((s - 1) * (… * 10000 + 2 * var * H * ↑r)) - 2 * var * H * ↑r * (1 - 10000 * log s)) * 20000 = 10000 * (2 * var * H * ↑r * (log s * 20000 - s * 2) - ((s - 1) * ∑ c ∈ S, ∑ a, (K *ᵥ column d e c) a ^ 2) * 20000)
  ring
theorem Chain.const (N : ℕ → Prop) (V : ℝ) : Chain A N p 0 V fun _ => V :=
  fun _ _ => ⟨_, uses_const .., fun _ => pot_nonneg, fun _ _ => le_rfl, by simp⟩
keep_only … (159 numbers)  in
theorem Chain.step {v' : Draw → ℝ} (h : Chain A N p n V v) (K : Draw → Matrix κ ι ℝ) (he : e.Injective) (hS : 2 * r ≤ #S)
    (r4 : 4 ≤ r) (p0 : 0 < p) (pr : p < r) (w0 : 0 < w) (hK : Uses N (fun _ => False) K) (hN : ∀ j, N j → N' j)
    (new : ∀ c ∈ S, ∀ q, ¬N (e (c, q)) ∧ N' (e (c, q))) (hv : ∀ d, A d → w * v d ≤ ∑ a, ∑ q, K d a q ^ 2)
    (hv' : ∀ d, v' d = ∑ c ∈ S, ∑ a, (K d *ᵥ column d e c) a ^ 2) : Chain A N' p (n + 1) (w * keep p r * V) v' := fun z z0 => by
  --> ⊢ ∃ f, Uses N' (fun x => False) f ∧ (∀ (d : Draw), 0 ≤ f d) ∧ (∀ (d : Draw), A d → pot p (z * v' d) ≤ f d) ∧ Ex f ≤ pot p (z * (w * keep p r * V)) + ↑(n + 1) / 10 ^ 12
  have := keep_pos (p := p) r4
  --> this : 0 < keep p r
  obtain ⟨f, hf, f0, le, m⟩ := h (z * (w * keep p r)) (by positivity)
  --> f : Draw → ℝ;  hf : Uses N (fun x => False) f;  f0 : ∀ (d : Draw), 0 ≤ f d
  --> le : ∀ (d : Draw), A d → pot p (z * (w * keep p r) * v d) ≤ f d
  --> m : Ex f ≤ pot p (z * (w * keep p r) * V) + ↑n / 10 ^ 12
  have hK' (a q) : Uses N _ (K · a q) := hK.map (· a q)
  --> hK' : ∀ (a : κ) (q : ι), Uses N (fun x => False) fun x => K x a q
  have old (c q hc) := (new c hc q).1
  --> old : ∀ (c : β) (q : ι), c ∈ S → ¬N (e (c, q))
  replace new (c q hc) := (new c hc q).2
  --> new : ∀ (c : β) (q : ι), c ∈ S → N' (e (c, q))
  let F (d d') := if pot p (z * (∑ a, ∑ q, K d a q ^ 2) * keep p r) ≤ f d then pot p (z * ∑ c ∈ S, ∑ a, (K d *ᵥ column d' e c) a ^ 2) else 0
  refine ⟨fun d => F d d, by uses <;> first | exact hN _ ‹_› | exact new _ _ ‹_›, fun _ => ite_nonneg pot_nonneg le_rfl,
    fun d a => hv' d ▸ (if_pos ((pot_anti (by linear_combination z * keep p r * hv d a)).trans (le d a))).ge, ?_⟩
  --> ⊢ (Ex fun d => F d d) ≤ pot p (z * (w * keep p r * V)) + ↑(n + 1) / 10 ^ 12
  grw [Ex_split N (fun _ => False) F (by uses) (by uses; exact old _ _ ‹_›), Ex_mono (g := fun d => f d + 1 / 10 ^ 12) (f := fun d => Ex (F d)) fun d => ?_]
  --> ⊢ (Ex fun d => f d + 1 / 10 ^ 12) ≤ pot p (z * (w * keep p r * V)) + ↑(n + 1) / 10 ^ 12
  · grw [Ex_add, Ex_const, m, mul_assoc z, Nat.cast_succ, add_div, add_assoc]
  --> d : Draw  ⊢ Ex (F d) ≤ f d + 1 / 10 ^ 12
  unfold F
  --> ⊢ (Ex fun d' => if pot p ((z * ∑ a, ∑ q, K d a q ^ 2) * keep p r) ≤ f d then pot p (z * ∑ c ∈ S, ∑ a, (K d *ᵥ column d' e c) a ^ 2) else 0) ≤ f d + 1 / 10 ^ 12
  split_ifs with g
  --> g : pot p ((z * ∑ a, ∑ q, K d a q ^ 2) * keep p r) ≤ f d
  --> ⊢ (Ex fun d' => pot p (z * ∑ c ∈ S, ∑ a, (K d *ᵥ column d' e c) a ^ 2)) ≤ f d + 1 / 10 ^ 12
  · grw [Ex_pot _ he hS r4 p0 pr z0, g]
  --> g : ¬pot p ((z * ∑ a, ∑ q, K d a q ^ 2) * keep p r) ≤ f d  ⊢ (Ex fun d' => 0) ≤ f d + 1 / 10 ^ 12
  · grw [← f0]; /-> ⊢ (Ex fun d' => 0) ≤ 0 + 1 / 10 ^ 12 -/ norm_num
variable {ε : ℝ}
theorem Often.pos (h : Often ε A) : 0 < ε := lt_of_lt_of_le (by norm_num) h.1
theorem Often.ex (h : Often ε A) : ∃ d, A d := by
  by_contra! k
  --> k : ∀ (d : Draw), ¬A d  ⊢ False
  exact h.pos.not_gt (by simpa [Pr, k] using h.2)
theorem Often.test (h : Often ε A) : ¬Pr A ≤ exp (- -log ε) := by simpa [Real.exp_log h.pos] using h.2
keep_only … (117 numbers)  in
theorem Often.level (h : Often ε A) : 0 < -log ε ∧ -log ε ≤ 22 := by
  refine ⟨neg_pos.2 (Real.log_neg h.pos (h.2.trans_le Pr_le_one)), ?_⟩
  --> ⊢ -log ε ≤ 22
  have := Real.log_le_log (y := 2 * ε) (Real.exp_pos _) (exp_level.trans (by linarith only [h.1]))
  --> this : log (exp (-20.724)) ≤ log (2 * ε)
  rw [Real.log_exp, Real.log_mul two_ne_zero h.pos.ne'] at this
  --> this : -20.724 ≤ log 2 + log ε
  linarith only [this, Real.log_le_sub_one_of_pos two_pos]
keep_only … (164 numbers)  in
theorem Chain.test (h : Chain A N p n V v) (p0 : 0 < p) (hn : n < 500) (hA : Often ε A)
    (w0 : 0 ≤ w) (hw : ∀ d, A d → v d ≤ w) : V ≤ proot (1 / (ε - n / 1000000000000)) p * w := le_of_not_gt fun k => by
  --> ⊢ False
  replace hn : (n : ℝ) < 500 := mod_cast hn
  have e := proot_pow p0 (z := 1 / (ε - n / 1000000000000)) (one_div_pos.2 (by linarith only [hA.1, hn]))
  --> e : proot (1 / (ε - ↑n / 1000000000000)) p ^ p = 1 / (ε - ↑n / 1000000000000)
  generalize hF : proot _ p = F at e k
  --> F : ℝ;  hF : proot (1 / (ε - ↑n / 1000000000000)) p = F;  e : F ^ p = 1 / (ε - ↑n / 1000000000000)
  --> k : F * w < V
  have F0 : 0 < F := hF ▸ Real.exp_pos _
  have V0 : 0 < V := k.trans_le' (by positivity)
  obtain ⟨f, hf, f0, le, m⟩ := h (F / V) (by positivity)
  --> f : Draw → ℝ;  hf : Uses N (fun x => False) f;  f0 : ∀ (d : Draw), 0 ≤ f d
  --> le : ∀ (d : Draw), A d → pot p (F / V * v d) ≤ f d;  m : Ex f ≤ pot p (F / V * V) + ↑n / 10 ^ 12
  have := markov f0 (fun d a => (pot_one (by grw [hw d a, div_mul_eq_mul_div, k, div_self_le_one])).ge.trans (le d a)) hf.simple
  --> this : 1 * Pr A ≤ Ex f
  grw [m, div_mul_cancel₀ _ V0.ne', pot_le F0 (le_max_right ..), e, one_div_one_div] at this
  --> this : 1 * Pr A ≤ ε - ↑n / 1000000000000 + ↑n / 10 ^ 12
  linarith only [this, hA.2]
keep_only … (166 numbers)  in
/-- The Frobenius norm of a matrix from a sketch on both sides. -/
theorem corner_test (M : Matrix ι ι ℝ) {S' : Finset β} (he : e.Injective) (hd : ∀ c ∈ S, c ∉ S') (hS : 2 * r ≤ #S) (hS' : 2 * r ≤ #S')
    (r4 : 4 ≤ r) (p0 : 0 < p) (pr : p < r) (hA : Often ε A)
    (h : ∀ d, A d → ∑ i ∈ S, ∑ j ∈ S', (M *ᵥ column d e j ⬝ᵥ column d e i) ^ 2 ≤ w ^ 2) :
    ∑ a, ∑ q, M a q ^ 2 ≤ (√(proot (1 / (ε - 2 / 1000000000000)) p) * w / keep p r) ^ 2 := by
  have ne (j q) (hj : j ∈ S') (c hc q') : e (j, q) ≠ e (c, q') := fun h => hd c hc ((Prod.mk.inj (he h)).1 ▸ hj)
  have c : Chain A (∀ c ∈ S, ∀ q, · ≠ e (c, q)) .. := (Chain.const (fun _ => False) _).step (fun _ => M) he hS' r4 p0 pr one_pos (uses_const ..)
    nofun (fun j hj q => ⟨id, ne j q hj⟩) (fun _ _ => (one_mul _).le) fun _ => rfl
  replace c := (c.step (N' := fun _ => True) (fun d (j : S') => M *ᵥ column d e j) he hS r4 p0 pr one_pos 
    (uses_pi fun j : S' => by uses; exact ne _ _ j.2 _ ‹_› _) (by simp) (fun c hc q => ⟨fun h => h c hc q rfl, trivial⟩)
    (fun d _ => by rw [one_mul, ← sum_coe_sort]) fun d => sum_congr rfl fun _ _ => (sum_coe_sort ..).symm).test p0 (by omega) hA (sq_nonneg w) h
  --> c : 1 * keep p r * (1 * keep p r * ∑ a, ∑ q, M a q ^ 2) ≤ proot (1 / (ε - ↑(0 + 1 + 1) / 1000000000000)) p * w ^ 2
  rw [div_pow, mul_pow, Real.sq_sqrt (x := proot _ _) (Real.exp_nonneg _), le_div_iff₀ (pow_pos (keep_pos r4) 2)]
  --> ⊢ (∑ a, ∑ q, M a q ^ 2) * keep p r ^ 2 ≤ proot (1 / (ε - 2 / 1000000000000)) p * w ^ 2
  norm_num at c ⊢
  --> c : keep p r * (keep p r * ∑ a, ∑ q, M a q ^ 2) ≤ proot (ε - 1 / 500000000000)⁻¹ p * w ^ 2
  --> ⊢ (∑ a, ∑ q, M a q ^ 2) * keep p r ^ 2 ≤ proot (ε - 1 / 500000000000)⁻¹ p * w ^ 2
  linarith only [c]
end Prob
end

section -- Z.C2.Luck
keep_only … (239 numbers) 
/-! Groups of jobs have independent draws, so at most one of them can need much luck to pass. -/
namespace CT
open Matrix Finset Numerics Chance MeasureTheory
open Prob (Pr Pr_mono Pr_nonneg Often)
set_option maxHeartbeats 200000
lemma odds (g : ℕ) : 1 / 1000000000 ≤ Codds g := div_le_div_of_nonneg_right (one_le_pow₀ (by norm_num)) (by norm_num)
lemma luck_lt (q j : ℕ) : Cluck q j < 32 := by unfold Cluck; /-> ⊢ (if Cwho j % 12 = q / 16 then q % 16 else 31 - q % 16) < 32 -/ split <;> omega
lemma Pr_parts {a b : ℕ} (h : a ≠ b) (P Q : Draw → Prop) : Pr (fun d => P (part d a) ∧ Q (part d b)) ≤ Pr P * Pr Q := by
  have m := measurableSet_toMeasurable law
  --> m : ∀ (s : Set Draw), MeasurableSet (toMeasurable law s)
  have e := (indep_part.indepFun h).measure_inter_preimage_eq_mul _ _ (m {d | P d}) (m {d | Q d})
  --> e : law ((fun d => part d a) ⁻¹' toMeasurable law {d | P d} ∩ (fun d => part d b) ⁻¹' toMeasurable law {d | Q d}) = law ((fun d => part d a) ⁻¹' toMeasurable law {d | P d}) * law ((fun d => part d b) ⁻¹' toMeasurable law {d | Q d})
  simp only [(law_part _).measure_preimage (m _).nullMeasurableSet, measure_toMeasurable] at e
  --> e : … = law {d | P d} * law {d | Q d}
  refine le_of_le_of_eq (measureReal_mono ?_) ((congrArg ENNReal.toReal e).trans ENNReal.toReal_mul)
  --> ⊢ {d | (fun d => P (part d a) ∧ Q (part d b)) d} ≤ (fun d => part d a) ⁻¹' toMeasurable law {d | P d} ∩ (fun d => part d b) ⁻¹' toMeasurable law {d | Q d}
  exact fun d k => ⟨subset_toMeasurable _ {d | P d} k.1, subset_toMeasurable _ {d | Q d} k.2⟩
keep_only … (130 numbers)  in
lemma share {P : ℕ → ℝ} (h0 : ∀ a, 1 / 10 ^ 9 < P a) (h : ∀ a b, a ≠ b → 1 / 10 ^ 9 < P a * P b) :
    ∃ a < 12, ∃ i < 16, Codds i < P a ∧ ∀ b < 12, b ≠ a → Codds (31 - i) < P b := by
  by_contra! k
  --> k : ∀ a < 12, ∀ i < 16, Codds i < P a → ∃ b < 12, b ≠ a ∧ P b ≤ Codds (31 - i)  ⊢ False
  have f (i) (hi : i < 17) : ∀ a < 12, Codds i < P a := by
    induction i with intro a ha
    --> hi : 0 < 17;  a : ℕ;  ha : a < 12  ⊢ Codds 0 < P a
    | zero => exact lt_of_eq_of_lt (by norm_num [Codds]) (h0 a)
    | succ i ih =>
      --> ih : i < 17 → ∀ a < 12, Codds i < P a;  hi : i + 1 < 17;  a : ℕ;  ha : a < 12  ⊢ Codds (i + 1) < P a
      obtain ⟨b, -, ne, hb⟩ := k a ha i (by omega) (ih (by omega) a ha)
      --> b : ℕ;  ne : b ≠ a;  hb : P b ≤ Codds (31 - i)
      refine lt_of_not_ge fun e => (h b a ne).not_ge ((mul_le_mul hb e (by linarith only [h0 a]) (by linarith only [h0 b, hb])).trans ?_)
      --> e : P a ≤ Codds (i + 1)  ⊢ Codds (31 - i) * Codds (i + 1) ≤ 1 / 10 ^ 9
      rw [Codds, Codds, div_mul_div_comm, ← pow_add, show 31 - i + (i + 1) = 32 by omega]
      --> ⊢ 1.91 ^ 32 / (1000000000 * 1000000000) ≤ 1 / 10 ^ 9
      norm_num
  obtain ⟨b, hb, -, e⟩ := k 0 (by omega) 15 (by omega) (f _ (by omega) _ (by omega))
  --> b : ℕ;  hb : b < 12;  e : P b ≤ Codds (31 - 15)
  exact e.not_gt (f 16 (by omega) b hb)
keep_only … (86 numbers)  in
theorem Likely.lucky (h : Likely fun d => ∀ j < CNJ, Cjob (part d (Cwho j % 12)) j = 1) : ∃ q, Lucky q := by
  let A a d := ∀ j < CNJ, Cwho j % 12 = a → Cjob d j = 1
  replace h := h.mono (Q := fun d => ∀ a, A a (part d a)) fun d h a j hj e => e ▸ h j hj
  --> h : Likely fun d => ∀ (a : ℕ), A a (part d a)
  obtain ⟨a, ha, i, hi, h1, h2⟩ := share (P := fun a => Pr (A a)) (fun a => Prob.pass_part a _ (h.mono fun _ h => h a))
    fun a b e => lt_of_lt_of_le (h.mono fun _ h => ⟨h a, h b⟩) (Pr_parts e ..)
  --> a : ℕ;  ha : a < 12;  i : ℕ;  hi : i < 16;  h1 : Codds i < Pr (A a)
  --> h2 : ∀ b < 12, b ≠ a → Codds (31 - i) < Pr (A b)
  refine ⟨16 * a + i, by omega, fun j hj => ⟨le_trans (by norm_num) (odds _), lt_of_lt_of_le ?_ (Pr_mono (p := A (Cwho j % 12)) fun _ h => h j hj rfl)⟩⟩
  --> j : ℕ;  hj : j < CNJ  ⊢ Codds (Cluck (16 * a + i) j) < Pr (A (Cwho j % 12))
  rw [Cluck, show (16 * a + i) / 16 = a by omega, Nat.mul_add_mod_self_left, Nat.mod_eq_of_lt hi]
  --> ⊢ Codds (if Cwho j % 12 = a then i else 31 - i) < Pr (A (Cwho j % 12))
  split_ifs with e
  --> e : Cwho j % 12 = a  ⊢ Codds i < Pr (A (Cwho j % 12))
  exacts [e ▸ h1, h2 _ (by omega) e]
keep_only … (143 numbers)  in
theorem probe_test {ι κ : Type} [Fintype ι] [Fintype κ] (K : Matrix κ ι ℝ) {e : ι → ℕ} (he : e.Injective) {x H ε : ℝ} (h : 0 < x ∧ x < 1) (hH : 0 < H)
    {A : Draw → Prop} (hA : Often ε A) (k : ∀ d, A d → ∃ k, ∑ i ∈ range k, ∑ p, (K *ᵥ fun q => Prob.gauss (part d i) (e q)) p ^ 2 ≤ H * Climit k x ε) :
    ∑ p, ∑ q, K p q ^ 2 ≤ H := by
  have := Prob.var_pos
  --> this : 0 < Prob.var
  have x0 := h.1
  --> x0 : 0 < x
  have := sub_pos.2 h.2
  --> this : 0 < 1 - x
  refine le_of_not_ge fun hK => hA.test (Prob.ville (fun _ => Prob.fair_probe K he x0 h.2 hH hK) _ fun d hd => (k d hd).imp fun k hk => ?_)
  --> hK : H ≤ ∑ p, ∑ q, K p q ^ 2;  d : Draw;  hd : A d;  k : ℕ
  --> hk : ∑ i ∈ range k, ∑ p, (K *ᵥ fun q => Prob.gauss (part d i) (e q)) p ^ 2 ≤ H * Climit k x ε
  --> ⊢ -Real.log ε ≤ ∑ i ∈ range k, (-Real.log (Prob.lap x) - (∑ p, (K *ᵥ fun q => Prob.gauss (part d i) (e q)) p ^ 2) / (H * (Prob.var * (2 * x / (1 - x)))))
  grw [sum_sub_distrib, ← sum_div, hk, sum_const, card_range, nsmul_eq_mul, Climit, show Pvar = Prob.var from rfl, show Plap = Prob.lap from rfl]
  --> ⊢ -Real.log ε ≤ ↑k * -Real.log (Prob.lap x) - H * (Prob.var * (2 * x / (1 - x)) * (↑k * -Real.log (Prob.lap x) + Real.log ε)) / …
  exact le_of_eq (by field)
keep_only … (75 numbers)  in
lemma more {d : Draw} {j n k g : ℕ} (hg : g < 32) (h : Cmore n d j k (∑ i ∈ range k, Cstat j (Cxrun (part d i) j)) = 1) :
    ∃ k, ∑ i ∈ range k, Cstat j (Cxrun (part d i) j) ≤ CpH j g * Climit k (Cpx j g) (Codds g) := by
  induction n using Nat.strong_induction_on generalizing k with | _ n ih
  --> ih : ∀ m < n, ∀ {k : ℕ}, Cmore m d j k (∑ i ∈ range k, Cstat j (Cxrun (part d i) j)) = 1 → ∃ k, ∑ i ∈ range k, Cstat j (Cxrun (part d i) j) ≤ CpH j g * Climit k (Cpx j g) (Codds g)
  rw [Cmore] at h
  --> h : (if (∑ g ∈ range 32, if ∑ i ∈ range k, Cstat j (Cxrun (part d i) j) ≤ CpH j g * Climit k (Cpx j g) (Codds g) then 0 else 1) = 0 ∧ 0 ≤ ↑j + ↑k / 1000 then 1 else if n = 0 then 0 else Cmore (n - 1) d j (k + 1) (∑ i ∈ range k, Cstat j (Cxrun (part d i) j) + Cstat j (Cxrun (part d k) j))) = 1
  split_ifs at h with h1 h2
  --> h1 : (∑ g ∈ range 32, if ∑ i ∈ range k, Cstat j (Cxrun (part d i) j) ≤ CpH j g * Climit k (Cpx j g) (Codds g) then 0 else 1) = 0 ∧ 0 ≤ ↑j + ↑k / 1000
  --> h : 1 = 1
  · exact ⟨k, by simpa using sum_eq_zero_iff.1 h1.1 g (mem_range.2 hg)⟩
  --> h1 : ¬((∑ g ∈ range 32, if ∑ i ∈ range k, Cstat j (Cxrun (part d i) j) ≤ CpH j g * Climit k (Cpx j g) (Codds g) then 0 else 1) = 0 ∧ 0 ≤ ↑j + ↑k / 1000)
  --> h2 : ¬n = 0
  --> h : Cmore (n - 1) d j (k + 1) (∑ i ∈ range k, Cstat j (Cxrun (part d i) j) + Cstat j (Cxrun (part d k) j)) = 1
  exact ih (n - 1) (by omega) (k := k + 1) (by rwa [sum_range_succ])
lemma factor (q j l : ℕ) : Cfactor q j l = Csafe (Cj j 1) l (Codds (Cluck q j) / 2) := ite_eq_left_iff.2 fun h => if_neg h
end CT
end

section -- C2.Schatten
keep_only … (295 numbers) 
/-! Schatten norms: `sp p` is the `2 ^ (p + 1)`-norm. Reflections and mirror images in a star ring. -/
namespace CT
open Matrix Finset
open scoped Matrix.Norms.L2Operator
variable {σ : Type} [Fintype σ] [DecidableEq σ] {p : ℕ} (M N : Matrix σ σ ℝ)
noncomputable def sp : ℕ → Matrix σ σ ℝ → ℝ
  | 0, M => hs M
  | p + 1, M => |√(sp p (Mᵀ * M))|
lemma sp_nonneg : 0 ≤ sp p M := by cases p; /-> ⊢ 0 ≤ sp 0 M -/ exacts [hs_nonneg _, abs_nonneg _]
lemma sp_sq : sp (p + 1) M ^ 2 = sp p (Mᵀ * M) := by simp [sp, sp_nonneg]
keep_only … (36 numbers)  in
lemma sp_pow : (sp p M ^ 2) ^ 2 ^ p = trace ((Mᵀ * M) ^ 2 ^ p) := by
  induction p generalizing M with
  --> ⊢ (sp 0 M ^ 2) ^ 2 ^ 0 = ((Mᵀ * M) ^ 2 ^ 0).trace
  | zero => simp [sp, hs_trace, trace_mul_comm M]
  --> ih : ∀ (M : Matrix σ σ ℝ), (sp p M ^ 2) ^ 2 ^ p = ((Mᵀ * M) ^ 2 ^ p).trace
  --> ⊢ (sp (p + 1) M ^ 2) ^ 2 ^ (p + 1) = ((Mᵀ * M) ^ 2 ^ (p + 1)).trace
  | succ p ih => rw [sp_sq, pow_succ', pow_mul, pow_mul, ih]; /-> ⊢ (((Mᵀ * M)ᵀ * (Mᵀ * M)) ^ 2 ^ p).trace = (((Mᵀ * M) ^ 2) ^ 2 ^ p).trace -/ simp [sq]
keep_only … (82 numbers)  in
lemma sp_tr : sp p Mᵀ = sp p M := by
  rw [← sq_eq_sq₀ (sp_nonneg _) (sp_nonneg _), ← pow_left_inj₀ (sq_nonneg _) (sq_nonneg _) p.two_pow_pos.ne', sp_pow, sp_pow,
    ← Nat.sub_add_cancel p.two_pow_pos, pow_succ, pow_succ', ← mul_assoc, mul_pow_mul, trace_mul_comm]
  --> ⊢ (Mᵀ * (Mᵀᵀ * (Mᵀ * Mᵀᵀ) ^ (2 ^ p - Nat.succ 0))).trace = (Mᵀ * M * (Mᵀ * M) ^ (2 ^ p - Nat.succ 0)).trace
  simp [mul_assoc]
lemma holder (hp : p < 2) : sp p (M * N) ≤ sp (p + 1) M * sp (p + 1) N := by
  interval_cases p
  --> hp : 0 < 2  ⊢ sp 0 (M * N) ≤ sp (0 + 1) M * sp (0 + 1) N
  · exact hs_mul4 M N
  --> hp : 1 < 2  ⊢ sp 1 (M * N) ≤ sp (1 + 1) M * sp (1 + 1) N
  refine le_of_sq_le_sq ?_ (mul_nonneg (sp_nonneg _) (sp_nonneg _))
  --> ⊢ sp 1 (M * N) ^ 2 ≤ (sp (1 + 1) M * sp (1 + 1) N) ^ 2
  rw [mul_pow, ← sp_tr N, sp_sq, sp_sq, sp_sq, sp]
  --> ⊢ hs ((M * N)ᵀ * (M * N)) ≤ sp 1 (Mᵀ * M) * sp 1 (Nᵀᵀ * Nᵀ)
  refine (le_of_sq_le_sq ?_ (hs_nonneg _)).trans (hs_mul4 ..)
  --> ⊢ hs ((M * N)ᵀ * (M * N)) ^ 2 ≤ hs (Mᵀ * M * (Nᵀᵀ * Nᵀ)) ^ 2
  grw [hs_trace, sq, ← abs_trace, ← le_abs_self]
  --> ⊢ ((M * N)ᵀ * (M * N) * ((M * N)ᵀ * (M * N))ᵀ).trace ≤ (Mᵀ * M * (Nᵀᵀ * Nᵀ) * (Mᵀ * M * (Nᵀᵀ * Nᵀ))).trace
  simp only [transpose_mul, transpose_transpose, mul_assoc]
  --> ⊢ (Nᵀ * (Mᵀ * (M * (N * (Nᵀ * (Mᵀ * (M * N))))))).trace ≤ (Mᵀ * (M * (N * (Nᵀ * (Mᵀ * (M * (N * Nᵀ))))))).trace
  rw [trace_mul_comm]; /-> ⊢ (Mᵀ * (M * (N * (Nᵀ * (Mᵀ * (M * N))))) * Nᵀ).trace ≤ (Mᵀ * (M * (N * (Nᵀ * (Mᵀ * (M * (N * Nᵀ))))))).trace -/ simp [mul_assoc]
lemma norm_le_sp : ‖M‖ ≤ sp p M := by
  induction p generalizing M with
  --> ⊢ ‖M‖ ≤ sp 0 M
  | zero => exact norm_le_hs M
  --> ih : ∀ (M : Matrix σ σ ℝ), ‖M‖ ≤ sp p M  ⊢ ‖M‖ ≤ sp (p + 1) M
  | succ p ih => exact le_of_sq_le_sq (by rw [sp_sq, sq, ← l2_opNorm_conjTranspose_mul_self]; exact ih _) (sp_nonneg _)
keep_only … (116 numbers)  in
lemma sp_mul : sp p (M * N) ≤ sp p M * ‖N‖ := by
  induction p generalizing M with
  --> ⊢ sp 0 (M * N) ≤ sp 0 M * ‖N‖
  | zero => exact hs_mul ..
  | succ p ih =>
    --> ih : ∀ (M : Matrix σ σ ℝ), sp p (M * N) ≤ sp p M * ‖N‖  ⊢ sp (p + 1) (M * N) ≤ sp (p + 1) M * ‖N‖
    refine le_of_sq_le_sq ?_ (mul_nonneg (sp_nonneg _) (norm_nonneg _))
    --> ⊢ sp (p + 1) (M * N) ^ 2 ≤ (sp (p + 1) M * ‖N‖) ^ 2
    grw [sp_sq, ← mul_assoc, ih, ← sp_tr, transpose_mul, transpose_transpose, ← mul_assoc, ih, ← sp_sq]
    --> ⊢ sp (p + 1) M ^ 2 * ‖N‖ * ‖N‖ ≤ (sp (p + 1) M * ‖N‖) ^ 2
    linarith
lemma mul_sp : sp p (M * N) ≤ ‖M‖ * sp p N := by
  simpa only [← transpose_mul, sp_tr, norm_tr, mul_comm] using sp_mul Nᵀ Mᵀ
lemma sp_anti : Antitone (sp · M) := antitone_nat_of_succ_le fun p =>
  le_of_sq_le_sq (by rw [sp_sq, sq]; exact mul_bd (sp_mul ..) (sp_tr M).le (norm_le_sp M) (sp_nonneg _)) (sp_nonneg _)
variable {M N} {a b : ℝ}
keep_only … (153 numbers)  in
lemma sp_add (hp : p < 3) (h : sp p M ≤ a) (k : sp p N ≤ b) : sp p (M + N) ≤ a + b := by
  induction p generalizing M N a b with
  --> hp : 0 < 3;  h : sp 0 M ≤ a;  k : sp 0 N ≤ b  ⊢ sp 0 (M + N) ≤ a + b
  | zero => exact (hs_add ..).trans (add_le_add h k)
  | succ p ih =>
    --> ih : ∀ {M N : Matrix σ σ ℝ} {a b : ℝ}, p < 3 → sp p M ≤ a → sp p N ≤ b → sp p (M + N) ≤ a + b
    --> hp : p + 1 < 3;  h : sp (p + 1) M ≤ a;  k : sp (p + 1) N ≤ b  ⊢ sp (p + 1) (M + N) ≤ a + b
    have f {M N : Matrix σ σ ℝ} {a b} (h : sp (p + 1) M ≤ a) (k : _ ≤ b) := mul_bd (holder Mᵀ N (by omega)) ((sp_tr M).trans_le h) k
    --> f : ∀ {M N : Matrix σ σ ℝ} {a b : ℝ}, sp (p + 1) M ≤ a → sp (p + 1) N ≤ b → sp p (Mᵀ * N) ≤ a * b
    refine le_of_sq_le_sq ?_ (add_nonneg ((sp_nonneg _).trans h) ((sp_nonneg _).trans k))
    --> ⊢ sp (p + 1) (M + N) ^ 2 ≤ (a + b) ^ 2
    have : p < 3 := by omega
    grw [sp_sq, transpose_add, add_mul, mul_add, mul_add, ih this (ih this (f h h) (f h k)) (ih this (f k h) (f k k))]
    --> ⊢ a * a + a * b + (b * a + b * b) ≤ (a + b) ^ 2
    linarith
lemma sp_conj {A B : Matrix σ σ ℝ} (h : sp p M ≤ b) (hA : ‖A‖ ≤ a) (hB : ‖B‖ ≤ a) : sp p (A * M * B) ≤ a ^ 2 * b :=
  (mul_bd (sp_mul ..) (mul_bd (mul_sp ..) hA h (y0 := sp_nonneg _)) hB (sp_nonneg _)).trans_eq (by ring)
lemma norm_partial (h : M * (Mᵀ * M) = M) : ‖M‖ ≤ 1 := by
  have e (M : Matrix σ σ ℝ) : ‖Mᵀ * M‖ = ‖M‖ * ‖M‖ := l2_opNorm_conjTranspose_mul_self M
  have := e (Mᵀ * M)
  --> this : ‖(Mᵀ * M)ᵀ * (Mᵀ * M)‖ = ‖Mᵀ * M‖ * ‖Mᵀ * M‖
  rw [transpose_mul, transpose_transpose, mul_assoc, h, e] at this
  --> this : ‖M‖ * ‖M‖ = ‖M‖ * ‖M‖ * (‖M‖ * ‖M‖)
  by_contra! k
  --> k : 1 < ‖M‖  ⊢ False
  have k : 1 < ‖M‖ * ‖M‖ := one_lt_mul_of_le_of_lt k.le k
  nlinarith only [k, this]
keep_only … (99 numbers)  in
lemma sum_rows (w : ℕ → σ → ℝ) (s : Finset ℕ) :
    ∑ k ∈ s, nv (M *ᵥ w k) ^ 2 ≤ sp 1 M ^ 2 * √(∑ k ∈ s, ∑ l ∈ s, |w k ⬝ᵥ w l| ^ 2) := by
  refine le_of_eq_of_le ?_ (le_of_abs_le (mul_bd (abs_trace _ (∑ k ∈ s, vecMulVec (w k) (w k))) (s4_sq M).ge (Real.le_sqrt_of_sq_le ?_)))
  --> ⊢ ∑ k ∈ s, nv (M *ᵥ w k) ^ 2 = (Mᵀ * M * ∑ k ∈ s, vecMulVec (w k) (w k)).trace
  · simp only [Finset.mul_sum, trace_sum, mul_vecMulVec, trace_vecMulVec, ← dot_self, ← mulVec_mulVec, mulVec_transpose, dotProduct_mulVec]
  --> ⊢ hs (∑ k ∈ s, vecMulVec (w k) (w k)) ^ 2 ≤ ∑ k ∈ s, ∑ l ∈ s, |w k ⬝ᵥ w l| ^ 2
  · rw [hs_trace]
    --> ⊢ ((∑ k ∈ s, vecMulVec (w k) (w k)) * (∑ k ∈ s, vecMulVec (w k) (w k))ᵀ).trace ≤ ∑ k ∈ s, ∑ l ∈ s, |w k ⬝ᵥ w l| ^ 2
    simp [transpose_sum, sum_mul_sum, vecMulVec_mul_vecMulVec, sq]
variable {R : Type} [Ring R] [StarRing R] {U V W X X' Y Y' : R}
keep_only … (29 numbers)  in
lemma Twin.symm (h : Twin U X V X') : Twin V X' U X :=
  ⟨h.2, h.1, by simpa [h.1.1, h.2.1] using congrArg star h.3.symm, by simpa [h.1.1, h.2.1] using congrArg star h.4.symm⟩
lemma Twin.conj (h : Twin U X V X') (k : Mir V Y V Y) : Mir U (X * Y * X') U (X * Y * X') := by
  refine (fun e => ⟨h.1, h.1, e, e⟩) ?_
  --> ⊢ X * Y * X' = U * star (X * Y * X') * U
  nth_rw 1 [k.3]
  --> ⊢ X * (V * star Y * V) * X' = U * star (X * Y * X') * U
  simp only [star_mul, mul_assoc, h.symm.3]
  --> ⊢ X * (V * (star Y * (star X * U))) = U * (star X' * (star Y * (star X * U)))
  rw [← mul_assoc, h.4, mul_assoc]
namespace Mir
variable (h : Mir U X V X')
include h
lemma symm : Mir V X' U X := ⟨h.2, h.1, h.4, h.3⟩
lemma keep : U * (U * X) = X := by simp only [h.3, ← mul_assoc, h.1.2]
lemma keep' : X * (V * V) = X := by rw [h.3, mul_assoc, ← mul_assoc V, h.2.2]
lemma adj : star X = V * X' * U := by simp [h.3, h.1.1, h.2.1, mul_assoc]
lemma comm : U * X = star X' * V := by rw [h.symm.adj, mul_assoc, mul_assoc, h.keep']
lemma twin : Twin U X V X' := ⟨h.1, h.2, h.comm, by rw [h.symm.adj, ← mul_assoc, h.keep]⟩
keep_only … (31 numbers)  in
lemma mul (k : Mir V Y W Y') : Mir U (X * Y) W (Y' * X') := by
  have f {U X X' Y Y' W} (h : Mir U X V X') (k : Mir V Y W Y') : X * Y = U * star (Y' * X') * W := by
    rw [← h.symm.keep, h.3, k.3]; /-> ⊢ U * star X' * V * (V * star Y' * W) = U * star (Y' * (V * (V * X'))) * W -/ simp [h.2.1, mul_assoc]
  exact ⟨h.1, k.2, f h k, f k.symm h.symm⟩
keep_only … (47 numbers)  in
lemma sub [Algebra ℝ R] [StarModule ℝ R] (c : ℝ) (k : Mir U Y V Y') : Mir U (X - c • Y) V (X' - c • Y') :=
  ⟨h.1, h.2, by simp [h.3, k.3, mul_sub, sub_mul], by simp [h.4, k.4, mul_sub, sub_mul]⟩
end Mir
variable {U V : Matrix σ σ ℝ} {x y : σ → ℝ}
lemma Refl.tr (h : Refl U) : Uᵀ = U := h.1
lemma Refl.norm (h : Refl U) : ‖U‖ ≤ 1 := norm_partial (by rw [h.tr, ← mul_assoc, h.2])
lemma Refl.len (h : Refl U) (k : nv x ≤ a) : nv (U *ᵥ x) ≤ a := (mul_bd (nv_mulVec ..) h.norm k).trans_eq (one_mul a)
lemma Refl.dot (h : Refl U) (k : nv x ≤ a) (l : nv y ≤ b) : |U *ᵥ x ⬝ᵥ y| ≤ a * b := mul_bd (abs_dot ..) (h.len k) l
lemma Refl.swap (h : Refl U) (x y : σ → ℝ) : U *ᵥ x ⬝ᵥ y = U *ᵥ y ⬝ᵥ x := by
  rw [dotProduct_comm, dotProduct_mulVec, ← mulVec_transpose, h.tr]
lemma Twin.move (h : Twin U M V N) (x y : σ → ℝ) : U *ᵥ M *ᵥ x ⬝ᵥ y = V *ᵥ x ⬝ᵥ N *ᵥ y := by
  rw [dotProduct_mulVec, ← mulVec_transpose, mulVec_mulVec, mulVec_mulVec, h.3]; /-> ⊢ (star N * V) *ᵥ x ⬝ᵥ y = (Nᵀ * V) *ᵥ x ⬝ᵥ y -/ rfl
keep_only … (52 numbers)  in
lemma Mir.smul (h : Mir U M V N) (c : ℝ) : Mir U (c • M) V (c • N) := ⟨h.1, h.2, by simp [h.3], by simp [h.4]⟩
lemma Mir.pow (h : Mir U M U M) : ∀ n, Mir U (M ^ (n + 1)) U (M ^ (n + 1))
  | 0 => by simpa
  | n + 1 => by simpa only [← pow_succ, ← pow_succ'] using h.mul (h.pow n)
end CT
end

section -- C2.Kraus
keep_only … (322 numbers) 
/-! Cauchy-Schwarz for families of channels, mirror images of tensors, and the Schur test by blocks. -/
namespace CT
open Matrix Finset
open scoped Matrix.Norms.L2Operator
variable {C ι J J' : Type} [Fintype C] [DecidableEq C] [Fintype ι] [DecidableEq ι]
  {X Y X' Y' U V W U' V' : Ten C ι} {N : St C ι} {r : C → C} {a a' : ℝ}
def Kraus (M : J → J → Op C ι) : Prop :=
  ∃ (Λ : Type) (_ : Fintype Λ) (X : J → Λ → Ten C ι), ∀ i j, M i j = ∑ l, chan (X i l) (X j l)
variable {M M' : J → J → Op C ι} {i j : J}
lemma kraus (X : J → Ten C ι) : Kraus fun i j => chan (X i) (X j) := ⟨Unit, inferInstance, fun i _ => X i, by simp⟩
lemma Kraus.mul : Kraus M → Kraus M' → Kraus fun i j => M i j * M' i j
  | ⟨Λ, _, X, h⟩, ⟨Λ', _, Y, h'⟩ => ⟨Λ × Λ' × C, inferInstance, fun i l => of fun s t => X i l.1 s l.2.2 * Y i l.2.1 l.2.2 t,
    fun i j => by simp only [h, h', sum_mul_sum, chan_mul, Fintype.sum_prod_type]⟩
lemma Kraus.tr : Kraus M → Kraus fun i j => (M i j)ᵀ
  | ⟨Λ, I, X, h⟩ => ⟨Λ, I, fun i l => (X i l)ᴴ, by simp [h, transpose_sum, chan_tr]⟩
lemma Kraus.pow (h : Kraus M) : ∀ n, Kraus fun i j => M i j ^ n
  | 0 => by simpa using kraus fun _ : J => (1 : Ten C ι)
  | n + 1 => by simpa only [pow_succ] using (h.pow n).mul h
keep_only … (135 numbers)  in
lemma Kraus.diff (p q : J' → J) (c : J' → ℝ) : Kraus M →
    Kraus fun i j => M (p i) (p j) - c j • M (p i) (q j) - c i • (M (q i) (p j) - c j • M (q i) (q j))
  | ⟨Λ, I, X, h⟩ => ⟨Λ, I, fun i => X (p i) - c i • X (q i), fun i j => by
    --> ⊢ (fun i j => M (p i) (p j) - c j • M (p i) (q j) - c i • (M (q i) (p j) - c j • M (q i) (q j))) i j = ∑ l, chan ((fun i => X (p i) - c i • X (q i)) i l) ((fun i => X (p i) - c i • X (q i)) j l)
    simp only [h, ← sum_sub_distrib, Finset.smul_sum]
    --> ⊢ ∑ x, (chan (X (p i) x) (X (p j) x) - c j • chan (X (p i) x) (X (q j) x) - c i • (chan (X (q i) x) (X (p j) x) - c j • chan (X (q i) x) (X (q j) x))) = ∑ x, chan ((X (p i) - c i • X (q i)) x) ((X (p j) - c j • X (q j)) x)
    congr! 1; ext; simp [chan]; /-> x✝ : Λ;  a✝ : x✝ ∈ univ;  i✝ j✝ : C × ι × ι  ⊢ (long) -/ ring⟩
keep_only … (92 numbers)  in
lemma Kraus.schatten (h : Kraus M) (p : ℕ) (i j : J) : sp p (M i j) = sp p (M j i) ∧ sp p (M i j) ≤ √(sp p (M i i) * sp p (M j j)) := by
  induction p generalizing M with
  | zero =>
    --> ⊢ sp 0 (M i j) = sp 0 (M j i) ∧ sp 0 (M i j) ≤ √(sp 0 (M i i) * sp 0 (M j j))
    obtain ⟨Λ, _, X, h⟩ := h.mul h.tr
    --> Λ : Type;  w✝ : Fintype Λ;  X : J → Λ → Ten C ι
    --> h : ∀ (i j : J), (fun i j => M i j * (M i j)ᵀ) i j = ∑ l, chan (X i l) (X j l)
    have e (i j) : hs (M i j) ^ 2 = ∑ l : Λ × C, trace (X i l.1 l.2 l.2) * trace (X j l.1 l.2 l.2) := by
      simp only [hs_trace, h, trace_sum]; /-> ⊢ ∑ i_1, trace (chan (X i i_1) (X j i_1)) = ∑ l, (X i l.1 l.2 l.2).trace * (X j l.1 l.2 l.2).trace -/ simp [trace, chan, Fintype.sum_prod_type, sum_mul_sum]
    refine ⟨(sq_eq_sq₀ (hs_nonneg _) (hs_nonneg _)).1 (by simp only [e, mul_comm]),
      Real.le_sqrt_of_sq_le (le_of_sq_le_sq ?_ (mul_nonneg (hs_nonneg _) (hs_nonneg _)))⟩
    --> ⊢ (sp 0 (M i j) ^ 2) ^ 2 ≤ (sp 0 (M i i) * sp 0 (M j j)) ^ 2
    simpa only [sp, mul_pow, e, ← sq] using sum_mul_sq_le_sq_mul_sq ..
  | succ p ih =>
    --> ih : ∀ {M : J → J → Op C ι}, Kraus M → sp p (M i j) = sp p (M j i) ∧ sp p (M i j) ≤ √(sp p (M i i) * sp p (M j j))
    --> ⊢ sp (p + 1) (M i j) = sp (p + 1) (M j i) ∧ sp (p + 1) (M i j) ≤ √(sp (p + 1) (M i i) * sp (p + 1) (M j j))
    obtain ⟨h1, h2⟩ := ih (h.tr.mul h)
    --> h1 : sp p ((M i j)ᵀ * M i j) = sp p ((M j i)ᵀ * M j i)
    --> h2 : sp p ((M i j)ᵀ * M i j) ≤ √(sp p ((M i i)ᵀ * M i i) * sp p ((M j j)ᵀ * M j j))
    simp only [sp, abs_of_nonneg (Real.sqrt_nonneg _), ← Real.sqrt_mul (sp_nonneg _)]
    --> ⊢ √(sp p ((M i j)ᵀ * M i j)) = √(sp p ((M j i)ᵀ * M j i)) ∧ √(sp p ((M i j)ᵀ * M i j)) ≤ √√(sp p ((M i i)ᵀ * M i i) * sp p ((M j j)ᵀ * M j j))
    exact ⟨congrArg _ h1, Real.sqrt_le_sqrt h2⟩
@[simp] lemma blk_cst (s) : blk (cst X) s = (X s s)ᵀ := rfl
lemma blk_ext {N N' : St C ι} (h : ∀ s, blk N s = blk N' s) : N = N' := funext fun p => congrFun₂ (h p.1) p.2.1 p.2.2
keep_only … (44 numbers)  in
lemma mulVec_eye (A : Op C ι) (p) : (A *ᵥ cst 1) p = ∑ t, ∑ k, A p (t, k, k) := by
  simp [mulVec, dotProduct, cst, Fintype.sum_prod_type, one_apply]
keep_only … (37 numbers)  in
lemma dot_eye : N ⬝ᵥ cst 1 = ∑ s, trace (blk N s) := by simp [dotProduct, cst, Fintype.sum_prod_type, one_apply]; /-> ⊢ ∑ x, ∑ x_1, N (x, x_1, x_1) = ∑ s, (blk N s).trace -/ rfl
def trc (A : Op C ι) (s : C) : ℝ := trace (blk (A *ᵥ cst 1) s)
keep_only … (89 numbers)  in
lemma Kraus.block (h : Kraus M) (i j : J) (s) : 0 ≤ trc (M i i) s ∧ hs (blk (M i j *ᵥ cst 1) s) ^ 2 ≤ trc (M i i) s * trc (M j j) s := by
  obtain ⟨Λ, _, X, h⟩ := h
  --> Λ : Type;  w✝ : Fintype Λ;  X : J → Λ → Ten C ι;  h : ∀ (i j : J), M i j = ∑ l, chan (X i l) (X j l)
  have e (i j p q) : blk (M i j *ᵥ cst 1) s p q = ∑ l : C × ι × Λ, X i l.2.2 s l.1 p l.2.1 * X j l.2.2 s l.1 q l.2.1 := by
    simp [blk, mulVec_eye, h, Matrix.sum_apply, chan, Fintype.sum_prod_type]
  rw [hs_sq, trc, trc, trace, trace, sum_mul_sum]
  --> ⊢ 0 ≤ ∑ i_1, (blk (M i i *ᵥ cst 1) s).diag i_1 ∧ ∑ i_1, ∑ j_1, blk (M i j *ᵥ cst 1) s i_1 j_1 ^ 2 ≤ ∑ i_1, ∑ j_1, (blk (M i i *ᵥ cst 1) s).diag i_1 * (blk (M j j *ᵥ cst 1) s).diag j_1
  simp only [diag_apply, e, ← sq]
  --> ⊢ 0 ≤ ∑ i_1, ∑ x, X i x.2.2 s x.1 i_1 x.2.1 ^ 2 ∧ ∑ x, ∑ x_1, (∑ l, X i l.2.2 s l.1 x l.2.1 * X j l.2.2 s l.1 x_1 l.2.1) ^ 2 ≤ ∑ x, ∑ x_1, (∑ x_2, X i x_2.2.2 s x_2.1 x x_2.2.1 ^ 2) * ∑ x, X j x.2.2 s x.1 x_1 x.2.1 ^ 2
  exact ⟨by positivity, by gcongr; /-> x✝ : ι;  a✝¹ : x✝ ∈ univ;  x : ι;  a✝ : x ∈ univ  ⊢ (∑ l, X i l.2.2 s l.1 x✝ l.2.1 * X j l.2.2 s l.1 x l.2.1) ^ 2 ≤ (∑ x, X i x.2.2 s x.1 x✝ x.2.1 ^ 2) * ∑ x_1, X j x_1.2.2 s x_1.1 x x_1.2.1 ^ 2 -/ apply sum_mul_sq_le_sq_mul_sq⟩
lemma Kraus.len {τ τ' : C → ℝ} (h : Kraus M) (i j : J) (h1 : ∀ s, trc (M i i) s ≤ τ s) (h2 : ∀ s, trc (M j j) s ≤ τ' s) :
    nv (M i j *ᵥ cst 1) ≤ √(∑ s, τ s * τ' s) :=
  Real.le_sqrt_of_sq_le <| (nv_blk _).trans_le <| sum_le_sum fun s _ => mul_bd (h.block i j s).2 (h1 s) (h2 s) (h.block i j s).1 (h.block j i s).1
keep_only … (85 numbers)  in
lemma Kraus.frob {τ : C → ℝ} (h : Kraus M) (i : J) (h1 : ∀ s, trc (M i i) s ≤ τ s) : hs (M i i) ≤ √(∑ s, τ s * τ s) := by
  refine Real.le_sqrt_of_sq_le ?_
  --> ⊢ hs (M i i) ^ 2 ≤ ∑ s, τ s * τ s
  simp only [hs_sq, Fintype.sum_prod_type]
  --> ⊢ ∑ x, ∑ x_1, ∑ y, ∑ x_2, ∑ x_3, ∑ y_1, M i i (x, x_1, y) (x_2, x_3, y_1) ^ 2 ≤ ∑ s, τ s * τ s
  refine sum_le_sum fun s _ => mul_bd ?_ (h1 s) (h1 s) (h.block i i s).1 (h.block i i s).1
  --> s : C;  x✝ : s ∈ univ
  --> ⊢ ∑ x, ∑ y, ∑ x_1, ∑ x_2, ∑ y_1, M i i (s, x, y) (x_1, x_2, y_1) ^ 2 ≤ trc (M i i) s * trc (M i i) s
  obtain ⟨Λ, _, X, h⟩ := h
  --> Λ : Type;  w✝ : Fintype Λ;  X : J → Λ → Ten C ι;  h : ∀ (i j : J), M i j = ∑ l, chan (X i l) (X j l)
  rw [trc, trace, sum_mul_sum]
  --> ⊢ … ≤ ∑ i_1, ∑ j, (blk (M i i *ᵥ cst 1) s).diag i_1 * (blk (M i i *ᵥ cst 1) s).diag j
  refine sum_le_sum fun p _ => sum_le_sum fun q _ => ?_
  --> p : ι;  x✝¹ : p ∈ univ;  q : ι;  x✝ : q ∈ univ
  --> ⊢ ∑ x, ∑ x_1, ∑ y, M i i (s, p, q) (x, x_1, y) ^ 2 ≤ (blk (M i i *ᵥ cst 1) s).diag p * (blk (M i i *ᵥ cst 1) s).diag q
  simp only [diag_apply, blk, of_apply, mulVec_eye, h, Matrix.sum_apply, chan, ← sq]
  --> ⊢ ∑ x, ∑ x_1, ∑ x_2, (∑ c, X i c s x p x_1 * X i c s x q x_2) ^ 2 ≤ (∑ x, ∑ x_1, ∑ x_2, X i x_2 s x p x_1 ^ 2) * ∑ x, ∑ x_1, ∑ x_2, X i x_2 s x q x_1 ^ 2
  rw [sum_mul_sum]
  --> ⊢ … ≤ ∑ i_1, ∑ j, (∑ x, ∑ x_1, X i x_1 s i_1 p x ^ 2) * ∑ x, ∑ x_1, X i x_1 s j q x ^ 2
  refine sum_le_sum fun t ht => le_trans ?_ (single_le_sum (fun u _ => by positivity) ht)
  --> t : C;  ht : t ∈ univ
  --> ⊢ ∑ x, ∑ x_1, (∑ c, X i c s t p x * X i c s t q x_1) ^ 2 ≤ (∑ x, ∑ x_1, X i x_1 s t p x ^ 2) * ∑ x, ∑ x_1, X i x_1 s t q x ^ 2
  rw [sum_mul_sum]
  --> ⊢ … ≤ ∑ i_1, ∑ j, (∑ x, X i x s t p i_1 ^ 2) * ∑ x, X i x s t q j ^ 2
  gcongr; /-> a✝¹ : x✝ ∈ univ;  x : ι;  a✝ : x ∈ univ  ⊢ (∑ c, X i c s t p x✝ * X i c s t q x) ^ 2 ≤ (∑ x, X i x s t p x✝ ^ 2) * ∑ x_1, X i x_1 s t q x ^ 2 -/ apply sum_mul_sq_le_sq_mul_sq
lemma On.comp (hX : On id X) (hY : On r Y) : On r (X * Y) := fun s t h => by simp [hX.apply, hY s t h]
lemma On.adj (h : On id X) : On id (star X) := fun s t e => by simp [h t s e.symm]
def pr (X Y : Ten C ι) : St C ι := chan X Y *ᵥ cst 1
lemma blk_pr (s) : blk (pr X Y) s = (X * star Y) s s := (blk_chan s).trans (by simp; /-> ⊢ ∑ x, X s x * (Y s x)ᵀ = (X * star Y) s s -/ rfl)
lemma pr_one : pr 1 X = cst X := blk_ext fun s => by rw [blk_pr, one_mul]; /-> ⊢ star X s s = blk (cst X) s -/ rfl
lemma On.pr' (hX : On id X') (hY : On id Y') : chan X Y *ᵥ pr X' Y' = pr (X * X') (Y * Y') := by simp [pr, hX.mul' hY]
protected lemma On.pr (hX : On r X) (hY : On r Y) : chan X Y *ᵥ pr X' Y' = pr (X * X') (Y * Y') := by simp [pr, hX.mul hY]
keep_only … (107 numbers)  in
@[simp] lemma chan_sub (c : ℝ) : chan (X - c • X') Y = chan X Y - c • chan X' Y := by ext; simp [chan]; /-> i✝ j✝ : C × ι × ι  ⊢ (X i✝.1 j✝.1 i✝.2.1 j✝.2.1 - c * X' i✝.1 j✝.1 i✝.2.1 j✝.2.1) * Y i✝.1 j✝.1 i✝.2.2 j✝.2.2 = X i✝.1 j✝.1 i✝.2.1 j✝.2.1 * Y i✝.1 j✝.1 i✝.2.2 j✝.2.2 - c * (X' i✝.1 j✝.1 i✝.2.1 j✝.2.1 * Y i✝.1 j✝.1 i✝.2.2 j✝.2.2) -/ ring
keep_only … (107 numbers)  in
@[simp] lemma chan_sub' (c : ℝ) : chan X (Y - c • Y') = chan X Y - c • chan X Y' := by ext; simp [chan]; /-> i✝ j✝ : C × ι × ι  ⊢ X i✝.1 j✝.1 i✝.2.1 j✝.2.1 * (Y i✝.1 j✝.1 i✝.2.2 j✝.2.2 - c * Y' i✝.1 j✝.1 i✝.2.2 j✝.2.2) = X i✝.1 j✝.1 i✝.2.1 j✝.2.1 * Y i✝.1 j✝.1 i✝.2.2 j✝.2.2 - c * (X i✝.1 j✝.1 i✝.2.1 j✝.2.1 * Y' i✝.1 j✝.1 i✝.2.2 j✝.2.2) -/ ring
lemma On.left (h : On id X) : chan X 1 *ᵥ chan X' Y *ᵥ N = chan (X * X') Y *ᵥ N := by simp [h.mul .one]
lemma On.right (h : On id X) : chan X' Y *ᵥ chan X 1 *ᵥ N = chan (X' * X) Y *ᵥ N := by simp [h.mul' .one]
lemma On.left' (h : On id Y) : chan 1 Y *ᵥ chan X Y' *ᵥ N = chan X (Y * Y') *ᵥ N := by simp [On.one.mul h]
def tp : St C ι →ₗ[ℝ] St C ι := .funLeft ℝ ℝ ((Equiv.refl C).prodCongr (.prodComm ι ι))
lemma tp_dot (N N' : St C ι) : tp N ⬝ᵥ tp N' = N ⬝ᵥ N' := comp_equiv_dotProduct_comp_equiv ..
lemma nv_tp (N : St C ι) : nv (tp N) = nv N := by rw [← sq_eq_sq₀ (nv_nonneg _) (nv_nonneg _), ← dot_self, tp_dot, dot_self]
lemma tp_one : tp (cst (1 : Ten C ι)) = cst 1 := blk_ext fun s => show (blk (cst (1 : Ten C ι)) s)ᵀ = _ by simp
lemma tp_chan : tp (chan X Y *ᵥ N) = chan Y X *ᵥ tp N :=
  funext fun _ => (tp_dot ..).symm.trans (congrArg (· ⬝ᵥ _) (funext fun _ => mul_comm ..))
lemma tp_pr : tp (pr X Y) = pr Y X := by rw [pr, tp_chan, tp_one, pr]
lemma TMir.symm (h : TMir r U X V X') : TMir r V X' U X := ⟨h.1.symm, h.3, h.2⟩
lemma TMir.mul (h : TMir r U X V X') (k : TMir r V Y W Y') : TMir r U (X * Y) W (Y' * X') := ⟨h.1.mul k.1, h.2, k.3⟩
lemma TMir.sub (h : TMir r U X V X') (c : ℝ) (k : TMir r U Y V Y') : TMir r U (X - c • Y) V (X' - c • Y') := ⟨h.1.sub c k.1, h.2, h.3⟩
lemma Refl.op (h : Refl U) (k : Refl V) (o : On r U) (o' : On r V) : Refl (chan U V) :=
  ⟨congrArg₂ chan h.1 k.1, by rw [mul_assoc, o.mul o', o.mul o', ← mul_assoc, ← mul_assoc, h.2, k.2]⟩
lemma TMir.one (h : TMir r U X V X') : Ends r U 1 U 1 := ⟨⟨h.1.1, h.1.1, by simp, by simp⟩, h.2, h.2, .one, .one⟩
lemma Ends.op (h : Ends r U X V X') (k : Ends r U' Y V' Y') : Twin (chan U U') (chan X Y) (chan V V') (chan X' Y') :=
  ⟨h.1.1.op k.1.1 h.2 k.2, h.1.2.op k.1.2 h.3 k.3, by rw [h.2.mul k.2, h.1.3, k.1.3, ← h.5.adj.mul k.5.adj]; /-> ⊢ chan (star X') (star Y') * chan V V' = star (chan X' Y') * chan V V' -/ rfl,
    by rw [h.4.mul k.4, h.1.4, k.1.4, ← h.2.mul k.2]; /-> ⊢ chan U U' * chan (star X') (star Y') = chan U U' * star (chan X' Y') -/ rfl⟩
keep_only … (43 numbers)  in
lemma TMir.op (h : TMir r U X V X') (k : TMir r U' Y V' Y') : Mir (chan U U') (chan X Y) (chan V V') (chan X' Y') := by
  suffices f : ∀ {U X V X' U' Y V' Y' : Ten C ι}, TMir r U X V X' → TMir r U' Y V' Y' → Refl (chan U U') ∧ chan X Y = chan U U' * (chan X' Y')ᵀ * chan V V' from
    ⟨(f h k).1, (f h.symm k.symm).1, (f h k).2, (f h.symm k.symm).2⟩
  refine fun h k => ⟨h.1.1.op k.1.1 h.2 k.2, ?_⟩
  --> h : TMir r U✝ X✝ V✝ X'✝;  k : TMir r U'✝ Y✝ V'✝ Y'✝
  --> ⊢ chan X✝ Y✝ = chan U✝ U'✝ * (chan X'✝ Y'✝)ᵀ * chan V✝ V'✝
  · rw [← show (chan _ _)ᵀ = _ from congrArg₂ chan h.1.2.1 k.1.2.1, mul_assoc, ← transpose_mul, h.3.mul k.3, chan_tr, h.2.mul k.2]
    --> ⊢ chan X✝ Y✝ = chan (U✝ * (V✝ * X'✝)ᴴ) (U'✝ * (V'✝ * Y'✝)ᴴ)
    simp only [← star_eq_conjTranspose, star_mul, h.1.2.1, k.1.2.1, h.1.3, k.1.3, mul_assoc]
lemma TMir.entry (h : TMir r U X V X') (s t) : (X s t)ᵀ = V t (r t) * X' (r t) (r s) * U (r s) s ∧ U (r s) s = (U s (r s))ᵀ := by
  have e (u) : U u s = (U s u)ᵀ := (congrFun₂ h.1.1.1 u s).symm
  refine ⟨(congrFun₂ h.1.adj t s).trans ?_, e _⟩
  --> ⊢ (V * X' * U) t s = V t (r t) * X' (r t) (r s) * U (r s) s
  rw [← h.3.apply]
  --> ⊢ (V * X' * U) t s = (V * X') t (r s) * U (r s) s
  exact Fintype.sum_eq_single _ fun u hu => by simp [e, h.2 s u hu]
lemma TMir.loc (h : TMir r U X V X') (hr : ∀ s, r (r s) = s) (o : On id X) (k : Loc X' a) : Loc X a := by
  have f {U X V X' : Ten C ι} (h : TMir r U X V X') (s) : ‖U s (r s)‖ ≤ 1 := norm_partial <| by
    --> h✝ : TMir r U✝ X✝ V✝ X'✝;  o : On id X✝;  k : Loc X'✝ a;  s : C
    --> ⊢ U s (r s) * ((U s (r s))ᵀ * U s (r s)) = U s (r s)
    simpa only [mul_assoc, h.2.apply, hr, (h.entry s s).2] using congrFun₂ h.1.1.2 s (r s)
  refine ⟨o, k.2.1, fun s => ?_⟩
  --> s : C  ⊢ ‖X s s‖ ≤ a
  rw [← norm_tr, (h.entry s s).1, (h.entry s s).2]
  --> ⊢ ‖V s (r s) * X' (r s) (r s) * (U s (r s))ᵀ‖ ≤ a
  simpa using norm_mul_le_of_le (norm_mul_le_of_le (f h.symm s) (k.2.2 _)) ((norm_tr _).trans_le (f h s))
keep_only … (117 numbers)  in
lemma schur {σ : Type} [Fintype σ] {A : Matrix σ σ ℝ} {u v : σ → ℝ} (a0 : 0 ≤ a) (h0 : ∀ p q, 0 ≤ A p q)
    (h : ∀ p, 0 < u p ∧ ∑ q, A p q * v q ≤ a * u p) (k : ∀ q, 0 < v q ∧ ∑ p, A p q * u p ≤ a * v q) (x : σ → ℝ) :
    ∑ p, (∑ q, A p q * x q) ^ 2 ≤ a ^ 2 * ∑ q, x q ^ 2 := by
  have x0 (q) := div_nonneg (sq_nonneg (x q)) (k q).1.le
  --> x0 : ∀ (q : σ), 0 ≤ x q ^ 2 / v q
  have f1 (p q) (_ : q ∈ univ) := mul_nonneg (h0 p q) (k q).1.le
  --> f1 : ∀ (p q : σ), q ∈ univ → 0 ≤ A p q * v q
  have f2 (p q) (_ : q ∈ univ) := mul_nonneg (h0 p q) (x0 q)
  --> f2 : ∀ (p q : σ), q ∈ univ → 0 ≤ A p q * (x q ^ 2 / v q)
  refine (sum_le_sum fun p _ => mul_bd (sum_sq_le_sum_mul_sum_of_sq_le_mul _ (f1 p) (f2 p) fun q _ => le_of_eq (by field [(k q).1.ne']))
    (h p).2 le_rfl (sum_nonneg (f1 p)) (sum_nonneg (f2 p))).trans ?_
  --> ⊢ ∑ i, a * u i * ∑ i_1, A i i_1 * (x i_1 ^ 2 / v i_1) ≤ a ^ 2 * ∑ q, x q ^ 2
  simp only [Finset.mul_sum]
  --> ⊢ ∑ x_1, ∑ i, a * u x_1 * (A x_1 i * (x i ^ 2 / v i)) ≤ ∑ i, a ^ 2 * x i ^ 2
  refine sum_comm.trans_le (sum_le_sum fun q _ => le_of_eq_of_le ?_
    ((mul_le_mul_of_nonneg_left (k q).2 (mul_nonneg a0 (x0 q))).trans_eq (by field [(k q).1.ne'])))
  --> q : σ;  x✝ : q ∈ univ
  --> ⊢ ∑ x_1, a * u x_1 * (A x_1 q * (x q ^ 2 / v q)) = a * (x q ^ 2 / v q) * ∑ p, A p q * u p
  rw [Finset.mul_sum]; congr! 1; /-> a✝ : x✝ ∈ univ  ⊢ a * u x✝ * (A x✝ q * (x q ^ 2 / v q)) = a * (x q ^ 2 / v q) * (A x✝ q * u x✝) -/ ring
variable {α : Type} [Fintype α] [DecidableEq α]
def Rows (n : Ten C α) (u v : C → α → ℝ) (k : ℝ) : Prop := ∀ s a, 0 < u s a ∧ ∑ t, (∑ b, n s t a b * v t b) ^ 2 ≤ (k * u s a) ^ 2
def tile (M : Matrix (α × ι) (α × ι) ℝ) (a b : α) : Matrix ι ι ℝ := of fun i j => M (a, i) (b, j)
def Bd (X : Ten C (α × ι)) (k : ℝ) : Prop := 0 ≤ k ∧ ∃ n u v, Rows n u v k ∧ Rows nᴴ v u k ∧ ∀ s t a b, ‖tile (X s t) a b‖ ≤ n s t a b
lemma sum_ix (f : α × ι → α × ι → ℝ) : ∑ p, ∑ q, f p q = ∑ a, ∑ b, ∑ i, ∑ j, f (a, i) (b, j) := by
  simp only [Fintype.sum_prod_type]
  --> ⊢ ∑ x, ∑ y, ∑ x_1, ∑ y_1, f (x, y) (x_1, y_1) = ∑ a, ∑ b, ∑ i, ∑ j, f (a, i) (b, j)
  exact sum_congr rfl fun _ _ => sum_comm
keep_only … (52 numbers)  in
lemma tile_chan (X Y : Ten C (α × ι)) (N s a b) :
    tile (blk (chan X Y *ᵥ N) s) a b = ∑ t, ∑ p, ∑ q, tile (X s t) a p * tile (blk N t) p q * (tile (Y s t) b q)ᵀ := by
  ext i j
  --> i j : ι  ⊢ tile (blk (chan X Y *ᵥ N) s) a b i j = (∑ t, …) i j
  simp only [Matrix.sum_apply, Matrix.mul_assoc, mul_apply, Finset.mul_sum]
  --> ⊢ … = ∑ x, ∑ x_1, ∑ x_2, ∑ x_3, ∑ i_1, tile (X s x) a x_1 i x_3 * (tile (blk N x) x_1 x_2 x_3 i_1 * (tile (Y s x) b x_2)ᵀ i_1 j)
  refine (Fintype.sum_prod_type _).trans (sum_congr rfl fun t _ => ?_)
  --> t : C;  x✝ : t ∈ univ
  --> ⊢ ∑ y, (fun j_1 => chan X Y (s, (a, i), b, j) j_1) (t, y) * N (t, y) = ∑ x, ∑ x_1, ∑ x_2, ∑ i_1, tile (X s t) a x i x_2 * (tile (blk N t) x x_1 x_2 i_1 * (tile (Y s t) b x_1)ᵀ i_1 j)
  rw [Fintype.sum_prod_type, sum_ix]
  --> ⊢ ∑ a_1, ∑ b_1, ∑ i_1, ∑ j_1, (fun j_2 => chan X Y (s, (a, i), b, j) j_2) (t, (a_1, i_1), b_1, j_1) * N (t, (a_1, i_1), b_1, j_1) = …
  congr! 4
  --> a✝³ : x✝³ ∈ univ;  a✝² : x✝² ∈ univ;  a✝¹ : x✝¹ ∈ univ;  a✝ : x✝ ∈ univ
  --> ⊢ (fun j_1 => chan X Y (s, (a, i), b, j) j_1) (t, (x✝³, x✝¹), x✝², x✝) * N (t, (x✝³, x✝¹), x✝², x✝) = tile (X s t) a x✝³ i x✝¹ * (tile (blk N t) x✝³ x✝² x✝¹ x✝ * (tile (Y s t) b x✝²)ᵀ x✝ j)
  simp [chan, tile, blk]; /-> ⊢ X s t (a, i) (x✝³, x✝¹) * Y s t (b, j) (x✝², x✝) * N (t, (x✝³, x✝¹), x✝², x✝) = X s t (a, i) (x✝³, x✝¹) * (N (t, (x✝³, x✝¹), x✝², x✝) * Y s t (b, j) (x✝², x✝)) -/ ring
keep_only … (122 numbers)  in
lemma Bd.norm {X Y : Ten C (α × ι)} : Bd X a → Bd Y a' → ‖chan X Y‖ ≤ a * a' := by
  rintro ⟨a0, n, u, v, h1, h2, h3⟩ ⟨a1, m, u', v', k1, k2, k3⟩
  --> a0 : 0 ≤ a;  n : Ten C α;  u v : C → α → ℝ;  h1 : Rows n u v a;  h2 : Rows nᴴ v u a
  --> h3 : ∀ (s t : C) (a b : α), ‖tile (X s t) a b‖ ≤ n s t a b;  a1 : 0 ≤ a';  m : Ten C α
  --> u' v' : C → α → ℝ;  k1 : Rows m u' v' a';  k2 : Rows mᴴ v' u' a'
  --> k3 : ∀ (s t : C) (a b : α), ‖tile (Y s t) a b‖ ≤ m s t a b
  have f {n m : Ten C α} {u v u' v'} (h : Rows n u v a) (k : Rows m u' v' a') (p : C × α × α) :
      0 < u p.1 p.2.1 * u' p.1 p.2.2 ∧ ∑ q, chan n m p q * (v q.1 q.2.1 * v' q.1 q.2.2) ≤ a * a' * (u p.1 p.2.1 * u' p.1 p.2.2) := by
    have := mul_pos (h p.1 p.2.1).1 (k p.1 p.2.2).1
    --> this : 0 < u p.1 p.2.1 * u' p.1 p.2.2
    refine ⟨this, le_of_sq_le_sq ?_ (by positivity)⟩
    --> ⊢ (∑ q, chan n m p q * (v q.1 q.2.1 * v' q.1 q.2.2)) ^ 2 ≤ (a * a' * (u p.1 p.2.1 * u' p.1 p.2.2)) ^ 2
    rw [mul_mul_mul_comm, mul_pow]
    --> ⊢ (∑ q, chan n m p q * (v q.1 q.2.1 * v' q.1 q.2.2)) ^ 2 ≤ (a * u p.1 p.2.1) ^ 2 * (a' * u' p.1 p.2.2) ^ 2
    refine mul_bd (le_of_eq_of_le ?_ (sum_mul_sq_le_sq_mul_sq ..)) (h ..).2 (k ..).2 (by positivity) (by positivity)
    --> ⊢ … = (∑ i, (∑ b, n p.1 i p.2.1 b * v i b) * ∑ b, m p.1 i p.2.2 b * v' i b) ^ 2
    simp only [Fintype.sum_prod_type, sum_mul_sum, chan, of_apply, mul_mul_mul_comm]
  have e (N : St C (α × ι)) : nv N ^ 2 = ∑ p : C × α × α, hs (tile (blk N p.1) p.2.1 p.2.2) ^ 2 := by
    simp only [nv_blk, hs_sq, sum_ix]; simp only [Fintype.sum_prod_type]; /-> ⊢ ∑ x, ∑ a, ∑ b, ∑ i, ∑ j, blk N x (a, i) (b, j) ^ 2 = ∑ x, ∑ x_1, ∑ x_2, ∑ x_3, ∑ x_4, tile (blk N x) x_1 x_2 x_3 x_4 ^ 2 -/ rfl
  refine norm_le_of (by positivity) fun N => ?_
  --> N : C × (α × ι) × α × ι → ℝ  ⊢ nv (chan X Y *ᵥ N) ^ 2 ≤ (a * a') ^ 2 * nv N ^ 2
  grw [e, e, ← schur (A := chan n m) (by positivity) (fun _ _ => mul_nonneg ((norm_nonneg _).trans (h3 ..)) ((norm_nonneg _).trans (k3 ..))) (f h1 k1) (f h2 k2)]
  --> ⊢ ∑ p, hs (tile (blk (chan X Y *ᵥ N) p.1) p.2.1 p.2.2) ^ 2 ≤ ∑ p, (∑ q, chan n m p q * hs (tile (blk N q.1) q.2.1 q.2.2)) ^ 2
  refine sum_le_sum fun p _ => pow_le_pow_left₀ (hs_nonneg _) ?_ 2
  --> p : C × α × α;  x✝ : p ∈ univ
  --> ⊢ hs (tile (blk (chan X Y *ᵥ N) p.1) p.2.1 p.2.2) ≤ ∑ q, chan n m p q * hs (tile (blk N q.1) q.2.1 q.2.2)
  simp only [tile_chan, Fintype.sum_prod_type]
  --> ⊢ hs (∑ t, ∑ p_1, ∑ q, tile (X p.1 t) p.2.1 p_1 * tile (blk N t) p_1 q * (tile (Y p.1 t) p.2.2 q)ᵀ) ≤ ∑ x, ∑ x_1, ∑ x_2, chan n m p (x, x_1, x_2) * hs (tile (blk N x) x_1 x_2)
  iterate 3 refine (hs_sum ..).trans (sum_le_sum fun _ _ => ?_)
  --> x✝⁵ : C;  x✝⁴ : x✝⁵ ∈ univ;  x✝³ : α;  x✝² : x✝³ ∈ univ;  x✝¹ : α;  x✝ : x✝¹ ∈ univ
  --> ⊢ hs (tile (X p.1 x✝⁵) p.2.1 x✝³ * tile (blk N x✝⁵) x✝³ x✝¹ * (tile (Y p.1 x✝⁵) p.2.2 x✝¹)ᵀ) ≤ chan n m p (x✝⁵, x✝³, x✝¹) * hs (tile (blk N x✝⁵) x✝³ x✝¹)
  exact (hs_mul3 (h3 ..) le_rfl ((norm_tr _).trans_le (k3 ..))).trans_eq (mul_right_comm ..)
keep_only … (88 numbers)  in
lemma norm_tiles {M : Matrix (α × ι) (α × ι) ℝ} (a0 : 0 ≤ a) (h : ∀ b, ‖tile M b b‖ ≤ a) (k : ∀ p q, q.1 ≠ p.1 → M p q = 0) : ‖M‖ ≤ a := by
  refine norm_le_of a0 fun v => ?_
  --> v : α × ι → ℝ  ⊢ nv (M *ᵥ v) ^ 2 ≤ a ^ 2 * nv v ^ 2
  rw [nv_sq, nv_sq, Fintype.sum_prod_type, Fintype.sum_prod_type, Finset.mul_sum]
  --> ⊢ ∑ x, ∑ y, (M *ᵥ v) (x, y) ^ 2 ≤ ∑ i, a ^ 2 * ∑ y, v (i, y) ^ 2
  refine sum_le_sum fun b _ => ?_
  --> b : α;  x✝ : b ∈ univ  ⊢ ∑ y, (M *ᵥ v) (b, y) ^ 2 ≤ a ^ 2 * ∑ y, v (b, y) ^ 2
  have e (i) : (M *ᵥ v) (b, i) = (tile M b b *ᵥ fun j => v (b, j)) i :=
    (Fintype.sum_prod_type _).trans (Fintype.sum_eq_single b fun c hc => by simp [k, hc])
  simpa only [e, mul_pow, nv_sq] using pow_le_pow_left₀ (nv_nonneg _) (mul_bd (nv_mulVec (fun j => v (b, j)) _) (h b) le_rfl) 2
end CT
end

section -- Z.C2.World
keep_only … (404 numbers) 
/-! From the machine's blocks to channels. The plans are checked as formal sums, by giving each monomial a random value. -/
namespace CT
open Matrix Finset Numerics Chance
open CM (key ref Blk)
set_option maxHeartbeats 200000
noncomputable section
/-- `F d` is a linear combination of `d`'s numbers, and `y` is the same combination of the values of `φ`. -/
def Fml (φ : ℕ → ℕ → ℝ) (F : Draw → ℝ) (y : ℝ) : Prop :=
  ∃ f ∈ Submodule.span ℝ (Set.range fun (q : ℕ) (v : ℕ → ℝ) => v q),
    (∀ d, F d = f fun q => randint d q 4294967296) ∧ y = f (Nat.unpaired φ)
section
variable {φ : ℕ → ℕ → ℝ} {F G : Draw → ℝ} {y z : ℝ}
lemma Fml.leaf {a b : ℕ} (h : y = φ a b) : Fml φ (Crand · a b) y :=
  ⟨_, Submodule.subset_span ⟨Nat.pair a b, rfl⟩, fun _ => rfl, by simpa⟩
lemma Fml.zero : Fml φ (fun _ => 0) 0 := ⟨0, zero_mem _, by simp⟩
lemma Fml.add : Fml φ F y → Fml φ G z → Fml φ (fun d => F d + G d) (y + z)
  | ⟨_, h, h1, h2⟩, ⟨_, k, k1, k2⟩ => ⟨_, add_mem h k, by simp [*]⟩
lemma Fml.mul {c : ℝ} : Fml φ F y → Fml φ (fun d => c * F d) (c * y)
  | ⟨_, h, h1, h2⟩ => ⟨_, Submodule.smul_mem _ c h, by simp [*]⟩
lemma Fml.sub (h : Fml φ F y) (k : Fml φ G z) : Fml φ (fun d => F d - G d) (y - z) := by
  simpa [sub_eq_add_neg] using h.add (k.mul (c := -1))
keep_only … (57 numbers)  in
lemma Fml.sum {n : ℕ} {F : ℕ → Draw → ℝ} {y : Fin n → ℝ} (h : ∀ i : Fin n, Fml φ (F i) (y i)) :
    Fml φ (fun d => ∑ i ∈ range n, F i d) (∑ i, y i) := by
  choose f h h1 h2 using h
  --> f : Fin n → (ℕ → ℝ) → ℝ;  h : ∀ (i : Fin n), f i ∈ Submodule.span ℝ (Set.range fun q v => v q)
  --> h1 : ∀ (i : Fin n) (d : Draw), F (↑i) d = f i fun q => ↑(randint d q 4294967296)
  --> h2 : ∀ (i : Fin n), y i = f i (Nat.unpaired φ)
  exact ⟨∑ i, f i, sum_mem fun i _ => h i, by simp [sum_range, *]⟩
lemma Fml.guard {p : Prop} {_ : Decidable p} (h : p → y = 0) (k : Fml φ F y) : Fml φ (fun d => if p then 0 else F d) y := by
  by_cases hp : p <;> simp [*, Fml.zero]
keep_only … (44 numbers)  in
lemma Fml.upto {n m : ℕ} {F : ℕ → Draw → ℝ} {y : Fin n → ℝ} (k : ∀ i : Fin n, m ≤ i → y i = 0) (h : ∀ i : Fin n, Fml φ (F i) (y i)) :
    Fml φ (fun d => ∑ i ∈ range (min m n), F i d) (∑ i, y i) := by
  simp only [show range (min m n) = {i ∈ range n | ¬m ≤ i} by ext; simp [and_comm], sum_filter, ite_not]
  --> ⊢ Fml φ (fun d => ∑ x ∈ range n, if m ≤ x then 0 else F x d) (∑ i, y i)
  exact .sum fun i => .guard (k i) (h i)
lemma Fml.cast (h : Fml φ F y) (e : z = y) : Fml φ F z := e ▸ h
lemma Fml.eq : Fml φ F (y - z) → Likely (F · = 0) → y = z
  | ⟨f, h, h1, h2⟩, k => by rw [← sub_eq_zero, h2, Prob.identity_test f h (k.mono fun d e => (h1 d).symm.trans e)]; /-> ⊢ 0 (Nat.unpaired φ) = 0 -/ rfl
end
def sol : Draw → ℕ → Blk CD := Classical.epsilon Machine
def luck : ℕ := Classical.epsilon Lucky
section
variable (x : ℕ → Blk CD)
def vw (c : ℕ) : Blk CD := Csg c • ref x (c / 3)
def val (d : Draw) (v : ℕ) : State := fun p => vw (sol d) (Cvw v p.1 p.2.1.1 p.2.2.1) p.2.1.2 p.2.2.2
def mon (d : Draw) (f r g : ℕ) : Blk CD := key (Cmx d) f * ref (sol d) r * (key (Cmx d) g)ᵀ
def monAt (d : Draw) (i j : Fin CD) (k r : ℕ) : ℝ := mon d k.unpair.1 r k.unpair.2 i j
keep_only … (35 numbers)  in
lemma ref_xor (q r : ℕ) : ref x (q / 2 * 2 + (q + r) % 2) = if r % 2 = 0 then ref x q else (ref x q)ᵀ := by
  unfold ref
  --> ⊢ (if (q / 2 * 2 + (q + r) % 2) % 2 = 0 then x ((q / 2 * 2 + (q + r) % 2) / 2) else (x ((q / 2 * 2 + (q + r) % 2) / 2))ᵀ) = if r % 2 = 0 then if q % 2 = 0 then x (q / 2) else (x (q / 2))ᵀ else (if q % 2 = 0 then x (q / 2) else (x (q / 2))ᵀ)ᵀ
  rw [show (q / 2 * 2 + (q + r) % 2) / 2 = q / 2 by omega]
  --> ⊢ (if (q / 2 * 2 + (q + r) % 2) % 2 = 0 then x (q / 2) else (x (q / 2))ᵀ) = …
  split_ifs <;> first | rfl | omega
lemma vw0 {c : ℕ} (h : c % 3 = 1) : vw x c = 0 := by simp [vw, sg1 h]
keep_only 142233 245028 272861 371708 410286 425184 444698 459283 481165 531956 606748 621649 646949 647676 661087 690737 693401 719236 782 847934 88251 970318 970816 in
lemma unused {v s a b : ℕ} (h : v = 0 ∨ Cv v 4 ≤ a ∨ Cv v 5 ≤ b) : Cvw v s a b = 1 := if_pos (by unfold Cused; /-> ⊢ v ⊓ ((Cv v 4 - a) ⊓ (Cv v 5 - b)) = 0 ∨ Cvi v s a = 0 -/ omega)
lemma wgt_mul (X Y s t u v : ℕ) : √((Cwt X s t * Cwt Y u v : ℕ) / (Cwd X s t * Cwd Y u v : ℕ)) = wgt X s t * wgt Y u v := by
  rw [wgt, wgt, ← Real.sqrt_mul (by positivity), div_mul_div_comm]; /-> ⊢ … = √(↑(Cwt X s t) * ↑(Cwt Y u v) / (↑(Cwd X s t) * ↑(Cwd Y u v))) -/ norm_cast
lemma tile_ten (m T) (s t : Fin 27) (a b : Fin 18) : tile (rten m T s t) a b = wgt T s t • cod m (Ctc T s t a b) := rfl
end
variable [H : Checked] {d : Draw} {j c u v X Y s : ℕ} {f : ℝ} {M N : State}
lemma machine : Machine sol := Classical.epsilon_spec H.1
keep_only … (61 numbers)  in
lemma form_eq (hj : j < CNJ) (hc : c < Cxnc j + Cxns j) (φ : ℕ → ℕ → ℝ) (ψ : ℕ → ℕ → ℕ → ℝ)
    (h : ∀ (s : Fin 27) (a b : Fin 18), let x := Cvw (Cfm j c 0) s a b; let y := Cvw (Cfm j c 1) s a b
      ψ s a b = Csg x * Csg y * φ (x / 3 / 2) (y / 3 / 2 * 2 + (y / 3 + x / 3) % 2)) :
    ∑ q ∈ range (Cxnq j), Cxwt j c q * φ (Cxpa j q) (Cxpb j q * 2) =
      Cfs j c * ∑ s : Fin 27, if Cfm j c 2 < 27 ∧ Cfm j c 2 ≠ s then 0 else ∑ a : Fin 18, ∑ b : Fin 18, ψ s a b := by
  rw [sum_range]
  --> ⊢ ∑ i, Cxwt j c ↑i * φ (Cxpa j ↑i) (Cxpb j ↑i * 2) = …
  refine Fml.eq (φ := φ) (.sub (.sum fun q => .guard (by simp +contextual) (.mul (.leaf rfl))) (.mul (.sum fun s => ?_)))
    (H.3.mono fun d h => (flag.1 h).2 j hj c hc)
  --> s : Fin 27
  --> ⊢ Fml φ (fun d => if Cfm j c 2 < 27 ∧ Cfm j c 2 ≠ ↑s then 0 else ∑ a ∈ range (Cv (Cfm j c 0) 4 ⊓ 18), ∑ b ∈ range (Cv (Cfm j c 0) 5 ⊓ 18), Cevp d (Cvw (Cfm j c 0) (↑s) a b) (Cvw (Cfm j c 1) (↑s) a b)) (if Cfm j c 2 < 27 ∧ Cfm j c 2 ≠ ↑s then 0 else ∑ a, ∑ b, ψ ↑s ↑a ↑b)
  split
  --> h✝ : Cfm j c 2 < 27 ∧ Cfm j c 2 ≠ ↑s  ⊢ Fml φ (fun d => 0) 0
  · exact .zero
  --> h✝ : ¬(Cfm j c 2 < 27 ∧ Cfm j c 2 ≠ ↑s)  ⊢ Fml φ (fun d => …) (∑ a, ∑ b, ψ ↑s ↑a ↑b)
  refine .upto ?_ fun a => .upto ?_ fun b => (Fml.leaf rfl).mul.cast (h ..) <;> simp +contextual [h, unused, sg1]
section
variable (i j : Fin CD)
keep_only … (143 numbers)  in
lemma lin_ev (o n f r g : ℕ) : Fml (monAt d i j) (Cev · o n f r g) (mon d f r g i j) := by
  induction n using Nat.strong_induction_on generalizing f r g with | _ n ih
  --> ih : ∀ m < n, ∀ (f r g : ℕ), Fml (monAt d i j) (fun x => Cev x o m f r g) (mon d f r g i j)
  conv => arg 2; ext; rw [Cev]
  --> ⊢ Fml (monAt d i j) (fun x => if n = 0 then Crand x (Cpair f g) r else if Cxkind (r / 2) = 3 ∧ ∑ t ∈ range (Cxn (r / 2)), ((f + o) * Cfac r t 0 + (g + o) * Cfac r t 1) = 0 then ∑ t ∈ range (Cxn (r / 2)), Cxc (r / 2) t * Cev x o (n - 1) (f + Cfac r t 0) (Cref r t) (g + Cfac r t 1) else Crand x (Cpair f g) r) (mon d f r g i j)
  split_ifs with h0 h
  --> h0 : n = 0  ⊢ Fml (monAt d i j) (fun x => Crand x (Cpair f g) r) (mon d f r g i j)
  any_goals exact .leaf (by simp [monAt, show Cpair = Nat.pair from rfl])
  --> h0 : ¬n = 0
  --> h : Cxkind (r / 2) = 3 ∧ ∑ t ∈ range (Cxn (r / 2)), ((f + o) * Cfac r t 0 + (g + o) * Cfac r t 1) = 0
  --> ⊢ Fml (monAt d i j) (fun x => …) (mon d f r g i j)
  · refine (Fml.sum fun t => .mul (ih _ (by omega) ..)).cast ?_
    --> ⊢ mon d f r g i j = ∑ i_1, Cxc (r / 2) ↑i_1 * mon d (f + Cfac r (↑i_1) 0) (Cref r ↑i_1) (g + Cfac r (↑i_1) 1) i j
    have k {f g} (h : (f + o) * g = 0) : (key (Cmx d) (f + g) : Blk CD) = key (Cmx d) f * key (Cmx d) g := by
      rcases (mul_eq_zero.1 h).imp_left Nat.eq_zero_of_add_eq_zero_right with rfl | rfl <;> simp [key]
    have k1 (t : Fin _) := Nat.add_eq_zero_iff.1 (sum_eq_zero_iff.1 h.2 t (mem_range.2 t.2))
    --> k1 : ∀ (t : Fin (Cxn (r / 2))), (f + o) * Cfac r (↑t) 0 = 0 ∧ (g + o) * Cfac r (↑t) 1 = 0
    simp only [mon, k (k1 _).1, k (k1 _).2, Cref, ref_xor]
    --> ⊢ (key (Cmx d) f * ref (sol d) r * (key (Cmx d) g)ᵀ) i j = ∑ x, Cxc (r / 2) ↑x * ((key (Cmx d) f * key (Cmx d) (Cfac r (↑x) 0) * if r % 2 = 0 then ref (sol d) (Cxr (r / 2) ↑x) else (ref (sol d) (Cxr (r / 2) ↑x))ᵀ) * (key (Cmx d) g * key (Cmx d) (Cfac r (↑x) 1))ᵀ) i j
    rw [ref, (machine.sem d).sum _ h.1, sum_range]
    --> ⊢ ((key (Cmx d) f * if r % 2 = 0 then ∑ i, Cxc (r / 2) ↑i • (key (Cmx d) (Cxf (r / 2) ↑i) * ref (sol d) (Cxr (r / 2) ↑i) * (key (Cmx d) (Cxg (r / 2) ↑i))ᵀ) else (∑ i, Cxc (r / 2) ↑i • (key (Cmx d) (Cxf (r / 2) ↑i) * ref (sol d) (Cxr (r / 2) ↑i) * (key (Cmx d) (Cxg (r / 2) ↑i))ᵀ))ᵀ) * (key (Cmx d) g)ᵀ) i j = …
    rcases Nat.mod_two_eq_zero_or_one r with e | e <;>
      simp [Cfac, e, transpose_sum, Finset.mul_sum, Finset.sum_mul, Matrix.sum_apply, mul_assoc]
keep_only … (74 numbers)  in
lemma lin_evv (o f c g : ℕ) : Fml (monAt d i j) (Cevv · o f c g) ((cod (Cmx d) f * vw (sol d) c * (cod (Cmx d) g)ᵀ) i j) :=
  .guard (by rintro (h | h) <;> simp [cod0, vw0, h]) <| (lin_ev ..).mul.cast (by simp [cod, vw, mon]; /-> ⊢ Csg g * (Csg c * (Csg f * (key (Cmx d) (f / 3) * ref (sol d) (c / 3) * (key (Cmx d) (g / 3))ᵀ) i j)) = Csg f * Csg c * Csg g * (key (Cmx d) (f / 3) * ref (sol d) (c / 3) * (key (Cmx d) (g / 3))ᵀ) i j -/ ring)
lemma lin_val (o v : ℕ) (s : Fin 27) (a b : Fin 18) : Fml (monAt d i j) (Cevv · o 2 (Cvw v s a b) 2) (val d v (s, (a, i), b, j)) :=
  (lin_evv ..).cast (by simp [cod, key, sg2, val])
keep_only … (168 numbers)  in
lemma lin_evc (X Y u : ℕ) (s : Fin 27) (a b : Fin 18) : let y := (chan (rten (Cmx d) X) (rten (Cmx d) Y) *ᵥ val d u) (s, (a, i), b, j)
    Fml (monAt d i j) (Cevc · X Y u s a b) y ∧ (Cused u (Clow X a) (Clow Y b) = 0 → y = 0) := by
  intro y
  --> y : ℝ
  --> ⊢ Fml (monAt d i j) (fun x => Cevc x X Y u ↑s ↑a ↑b) y ∧ (Cused u (Clow X ↑a) (Clow Y ↑b) = 0 → y = 0)
  rw [show y = ∑ t : Fin 27, wgt X s t * wgt Y s t * ∑ p : Fin 18, ∑ q : Fin 18,
    (cod (Cmx d) (Ctc X s t a p) * tile (blk (val d u) t) p q * (cod (Cmx d) (Ctc Y s t b q))ᵀ) i j from
    (congrFun₂ (tile_chan ..) i j).trans (by simp [Matrix.sum_apply, tile_ten, ← Finset.mul_sum, mul_assoc, mul_left_comm])]
  --> ⊢ Fml (monAt d i j) (fun x => Cevc x X Y u ↑s ↑a ↑b) (∑ t, wgt X ↑s ↑t * wgt Y ↑s ↑t * ∑ p, ∑ q, (cod (Cmx d) (Ctc X ↑s ↑t ↑a ↑p) * tile (blk (val d u) t) p q * (cod (Cmx d) (Ctc Y ↑s ↑t ↑b ↑q))ᵀ) i j) ∧ (Cused u (Clow X ↑a) (Clow Y ↑b) = 0 → ∑ t, wgt X ↑s ↑t * wgt Y ↑s ↑t * ∑ p, ∑ q, (cod (Cmx d) (Ctc X ↑s ↑t ↑a ↑p) * tile (blk (val d u) t) p q * (cod (Cmx d) (Ctc Y ↑s ↑t ↑b ↑q))ᵀ) i j = 0)
  simp only [← wgt_mul, show ∀ t p q, tile (blk (val d u) t) p q = vw (sol d) (Cvw u t p q) from fun _ _ _ => rfl]
  refine ⟨.sum fun t => .guard ?_ <| .mul <| .upto ?_ fun p => .guard ?_ <| .upto ?_ fun q => lin_evv .., fun h => sum_eq_zero fun t _ =>
    mul_eq_zero_of_right _ <| sum_eq_zero fun p _ => sum_eq_zero fun q _ => ?_⟩
  --> t : Fin 27
  --> ⊢ Cti X ↑s ↑t ↑a = 0 ∨ Cti Y ↑s ↑t ↑b = 0 → √(↑(Cwt X ↑s ↑t * Cwt Y ↑s ↑t) / ↑(Cwd X ↑s ↑t * Cwd Y ↑s ↑t)) * ∑ x, ∑ x_1, (cod (Cmx d) (Ctc X ↑s ↑t ↑a ↑x) * vw (sol d) (Cvw u ↑t ↑x ↑x_1) * (cod (Cmx d) (Ctc Y ↑s ↑t ↑b ↑x_1))ᵀ) i j = 0
  · rintro (h | h) <;> simp [h, Ctc, cod0]
  --> t : Fin 27
  --> ⊢ ∀ (i_1 : Fin 18), Cv u 4 ≤ ↑i_1 → ∑ x, (cod (Cmx d) (Ctc X ↑s ↑t ↑a ↑i_1) * vw (sol d) (Cvw u ↑t ↑i_1 ↑x) * (cod (Cmx d) (Ctc Y ↑s ↑t ↑b ↑x))ᵀ) i j = 0
  iterate 3 simp +contextual [unused, vw0, cod0]
  --> h : Cused u (Clow X ↑a) (Clow Y ↑b) = 0;  t : Fin 27;  x✝² : t ∈ univ;  p : Fin 18;  x✝¹ : p ∈ univ
  --> q : Fin 18;  x✝ : q ∈ univ
  --> ⊢ (cod (Cmx d) (Ctc X ↑s ↑t ↑a ↑p) * vw (sol d) (Cvw u ↑t ↑p ↑q) * (cod (Cmx d) (Ctc Y ↑s ↑t ↑b ↑q))ᵀ) i j = 0
  obtain h | h | h : p < Clow X a ∨ q < Clow Y b ∨ u = 0 ∨ Cv u 4 ≤ p ∨ Cv u 5 ≤ q := by unfold Cused at h; /-> h : min u (min (Cv u 4 - Clow X ↑a) (Cv u 5 - Clow Y ↑b)) = 0 -/ omega
  exacts [by simp [h, Ctc, cod0], by simp [h, Ctc, cod0], by simp [unused h, vw0]]
end
keep_only … (138 numbers)  in
lemma world (hv : v < CNV) : (Cv v 0 = 1 → val d v = cst (rten (Cmx d) (Cv v 1))) ∧
    (Cv v 0 = 2 → val d v = chan (rten (Cmx d) (Cv v 1)) (rten (Cmx d) (Cv v 2)) *ᵥ val d (Cv v 3)) ∧
    (Cv v 0 = 3 → val d v = val d (Cv v 3) - Cvc v • val d (Cv v 1)) := by
  have hr (a b : Fin 18) := H.3.mono fun _ h => flag.1 ((flag.1 h).1 v hv a a.2 b b.2)
  have z {v s} {p q : Ix} (h : Cused v p.1 q.1 = 0) : val d v (s, p, q) = 0 := by simp [val, Cvw, h, vw0]
  and_intros <;> intro k <;> ext ⟨s, ⟨a, i⟩, b, j⟩
  --> k : Cv v 0 = 1;  s : Fin 27;  a : Fin 18;  i : Fin CD;  b : Fin 18;  j : Fin CD
  --> ⊢ val d v (s, (a, i), b, j) = cst (rten (Cmx d) (Cv v 1)) (s, (a, i), b, j)
  · obtain ⟨w, h⟩ := (hr a b).ex.choose_spec.1.neg_resolve_left k
    --> w : Ctw (Cv v 1) = 0;  h : ∀ s < 27, Cinput (Cvw v s ↑a ↑b) (Ctc (Cv v 1) s s ↑b ↑a) = 1
    obtain ⟨e, h | h⟩ := flag.1 (h s s.2)
    --> e : Cvw v ↑s ↑a ↑b % 3 = Ctc (Cv v 1) ↑s ↑s ↑b ↑a % 3;  h : Ctc (Cv v 1) ↑s ↑s ↑b ↑a % 3 = 1
    · simp [val, cst, rten, cod0, vw0, h, e]
    --> e : Cvw v ↑s ↑a ↑b % 3 = Ctc (Cv v 1) ↑s ↑s ↑b ↑a % 3
    --> h : Cvw v ↑s ↑a ↑b / 3 % 2 = 1 ∧ Cxkind (Cvw v ↑s ↑a ↑b / 3 / 2) = 1 ∧ Cxarg (Cvw v ↑s ↑a ↑b / 3 / 2) = Ctc (Cv v 1) ↑s ↑s ↑b ↑a / 3
    · rw [val, vw, ref, if_neg (by simp [h.1]), (machine.sem d).const _ h.2.1, Csg, e, h.2.2]
      --> ⊢ ((↑(Ctc (Cv v 1) ↑s ↑s ↑b ↑a % 3) - 1) • (key (Cmx d) (Ctc (Cv v 1) ↑s ↑s ↑b ↑a / 3))ᵀ) (s, (a, i), b, j).2.1.2 (s, (a, i), b, j).2.2.2 = …
      simp [cst, rten, wgt, Cwt, Cwd, w, cod, Csg]
  --> k : Cv v 0 = 2;  s : Fin 27;  a : Fin 18;  i : Fin CD;  b : Fin 18;  j : Fin CD
  --> ⊢ val d v (s, (a, i), b, j) = (… *ᵥ val d (Cv v 3)) (s, (a, i), b, j)
  · by_cases e : Cused v a b = 0 ∧ Cused (Cv v 3) (Clow (Cv v 1) a) (Clow (Cv v 2) b) = 0
    --> e : Cused v ↑a ↑b = 0 ∧ Cused (Cv v 3) (Clow (Cv v 1) ↑a) (Clow (Cv v 2) ↑b) = 0
    · rw [z e.1, (lin_evc ..).2 e.2]
    --> e : ¬(Cused v ↑a ↑b = 0 ∧ Cused (Cv v 3) (Clow (Cv v 1) ↑a) (Clow (Cv v 2) ↑b) = 0)
    exact ((lin_val ..).sub (lin_evc ..).1).eq <| (hr a b).mono fun d h => (h.2.1.neg_resolve_left k).resolve_left (by omega) s s.2
  --> k : Cv v 0 = 3;  s : Fin 27;  a : Fin 18;  i : Fin CD;  b : Fin 18;  j : Fin CD
  --> ⊢ val d v (s, (a, i), b, j) = (val d (Cv v 3) - Cvc v • val d (Cv v 1)) (s, (a, i), b, j)
  · by_cases e : Cused v a b = 0 ∧ Cused (Cv v 3) a b = 0 ∧ Cused (Cv v 1) a b = 0
    --> e : Cused v ↑a ↑b = 0 ∧ Cused (Cv v 3) ↑a ↑b = 0 ∧ Cused (Cv v 1) ↑a ↑b = 0
    · simp [z, e]
    --> e : ¬(Cused v ↑a ↑b = 0 ∧ Cused (Cv v 3) ↑a ↑b = 0 ∧ Cused (Cv v 1) ↑a ↑b = 0)
    exact ((lin_val ..).sub ((lin_val ..).sub (lin_val ..).mul)).eq <| (hr a b).mono fun d h => (h.2.2.neg_resolve_left k).resolve_left (by omega) s s.2
/-- View `v` has the value `N`, if it was found. -/
def Is (d : Draw) (v : ℕ) (N : State) : Prop := v < CNV → val d v = N
keep_only 142233 240976 272861 38598 410286 424555 425184 459283 481165 531956 606748 646949 647676 661087 693401 713261 719236 782 847934 970318 in
lemma find {n k : ℕ} (h : Cfind n k X Y u f < CNV) : let v := Cfind n k X Y u f
    n ≠ 0 ∧ Cv v 3 = u ∧ Cv v 0 = k ∧ Cv v 1 = X ∧ Cv v 2 = Y ∧ Cvc v = f := by
  induction n using Nat.strong_induction_on with | _ n ih
  --> ih : ∀ m < n, Cfind m k X Y u f < CNV → let v := Cfind m k X Y u f; m ≠ 0 ∧ Cv v 3 = u ∧ Cv v 0 = k ∧ Cv v 1 = X ∧ Cv v 2 = Y ∧ Cvc v = f
  rw [Cfind] at h ⊢
  --> h : (if n = 0 then CNV else if Cv (CNV - n) 3 = u ∧ Cv (CNV - n) 0 = k ∧ Cv (CNV - n) 1 = X ∧ Cv (CNV - n) 2 = Y ∧ Cvc (CNV - n) = f then CNV - n else Cfind (n - 1) k X Y u f) < CNV
  --> ⊢ let v := if n = 0 then CNV else if Cv (CNV - n) 3 = u ∧ Cv (CNV - n) 0 = k ∧ Cv (CNV - n) 1 = X ∧ Cv (CNV - n) 2 = Y ∧ Cvc (CNV - n) = f then CNV - n else Cfind (n - 1) k X Y u f; …
  split_ifs at h ⊢ with h1 h2
  --> h1 : n = 0;  h : CNV < CNV
  --> ⊢ have v := CNV; n ≠ 0 ∧ Cv v 3 = u ∧ Cv v 0 = k ∧ Cv v 1 = X ∧ Cv v 2 = Y ∧ Cvc v = f
  exacts [h.false.elim, ⟨h1, h2⟩, ⟨h1, (ih _ (by omega) h).2⟩]
lemma Is.self : Is d v (val d v) := fun _ => rfl
lemma Is.cast (h : Is d v M) (e : M = N) : Is d v N := e ▸ h
lemma Is.guard {p : Prop} {_ : Decidable p} (h : p → Is d v N) : Is d (if p then v else CNV) N := by
  split; /-> h✝ : p  ⊢ Is d v N -/ exacts [h ‹_›, fun h => h.false.elim]
lemma Is.rand : Is d (Cget j X) (cst (rten (Cmx d) X)) := fun h => ((world h).1 (find h).2.2.1).trans (by simp only [Cget, find h])
lemma Is.mul (k : Is d u N) : Is d (Cmul X Y u) (chan (rten (Cmx d) X) (rten (Cmx d) Y) *ᵥ N) := fun h =>
  ((world h).2.1 (find h).2.2.1).trans (by simp only [Cmul, find h, k (Nat.lt_of_sub_ne_zero (find h).1)])
lemma sub_lt (h : Csub u f v < CNV) : u < CNV ∧ v < CNV := by have := (find h).1; /-> this : CNV - max u v ≠ 0 -/ omega
lemma do_lt (h : Cby X Y u < CNV) : u < CNV := by
  rw [Cby] at h; split at h; /-> h✝ : Cto X = 0 ∧ Cto Y = 0;  h : Cmul X Y u < CNV -/ exacts [Nat.lt_of_sub_ne_zero (find h).1, h.false.elim]
lemma Is.sub (k : Is d u M) (l : Is d v N) : Is d (Csub u f v) (M - f • N) := fun h =>
  ((world h).2.2 (find h).2.2.1).trans (by simp only [Csub, find h, k (sub_lt h).1, l (sub_lt h).2])
keep_only … (61 numbers)  in
lemma rten_eq (h : Cto X = 0) : rten (Cmx d) X = ten X := by
  ext s t p q : 2
  --> s t : Fin 27;  p q : Ix  ⊢ rten (Cmx d) X s t p q = ten X s t p q
  have : Ctc X s t p.1 q.1 / 3 = 0 ∨ Ctc X s t p.1 q.1 / 3 < CNG := by unfold Ctc; /-> ⊢ (if ↑q.1 < Clow X ↑p.1 ∨ Cti X ↑s ↑t ↑p.1 = 0 then 1 else Ctr (Cti X ↑s ↑t ↑p.1) ↑q.1 ⊓ (3 * CNG - 1) + 3 * Cto X) / 3 = 0 ∨ (if ↑q.1 < Clow X ↑p.1 ∨ Cti X ↑s ↑t ↑p.1 = 0 then 1 else Ctr (Cti X ↑s ↑t ↑p.1) ↑q.1 ⊓ (3 * CNG - 1) + 3 * Cto X) / 3 < CNG -/ split <;> omega
  rcases this with h | h <;> simp only [ten, rten, of_apply, cod, key, Cmx, h, if_true]
lemma Is.get (h : Cto X = 0) : Is d (Cget j X) (cst (ten X)) := rten_eq (d := d) h ▸ .rand
lemma Is.step (k : Is d u N) : Is d (Cby X Y u) (chan (ten X) (ten Y) *ᵥ N) := .guard fun h => k.mul.cast (by rw [rten_eq h.1, rten_eq h.2])
lemma Is.out (k : Is d u N) (e : v = Csub u 0 0) (h : v < CNV) : val d v = N := by simpa [e] using k.sub (v := 0) (f := 0) .self (e ▸ h)
abbrev form (d : Draw) (j c : ℕ) : ℝ := CM.form (sol d) (Cxnq j) (Cxpa j) (Cxpb j) (Cxwt j c)
keep_only … (81 numbers)  in
lemma Is.value (k : Is d u M) (l : Is d v N) (h : Cform j c u v s f = 1) (hc : c < Cxnc j + Cxns j) : form d j c = f * meas M N s := by
  obtain ⟨hj, h1, h2, h3, h4, rfl, rfl⟩ := flag.1 h
  --> hj : j < CNJ;  h1 : Cfm j c 0 = Csub u 0 0;  h2 : Cfm j c 1 = Csub v 0 0;  h3 : Cfm j c 0 < CNV
  --> h4 : Cfm j c 1 < CNV;  h : Cform j c u v (Cfm j c 2) (Cfs j c) = 1
  --> ⊢ form d j c = Cfs j c * meas M N (Cfm j c 2)
  simp only [← k.out h1 h3, ← l.out h2 h4, meas, sum_ix]
  --> ⊢ form d j c = Cfs j c * ∑ x, if Cfm j c 2 < 27 ∧ Cfm j c 2 ≠ ↑x then 0 else ∑ a, ∑ b, ∑ i, ∑ j_1, val d (Cfm j c 0) (x, (a, i), b, j_1) * val d (Cfm j c 1) (x, (a, i), b, j_1)
  refine .trans (by simp [form, CM.form, ref]) (form_eq hj hc (fun a r => ∑ i, ∑ j, sol d a i j * ref (sol d) r i j)
    (fun s a b => ∑ i, ∑ k, vw (sol d) (Cvw (Cfm j c 0) s a b) i k * vw (sol d) (Cvw (Cfm j c 1) s a b) i k) fun s a b => ?_)
  --> s : Fin 27;  a b : Fin 18
  --> ⊢ have x := Cvw (Cfm j c 0) ↑s ↑a ↑b; have y := Cvw (Cfm j c 1) ↑s ↑a ↑b; ∑ i, ∑ k, vw (sol d) (Cvw (Cfm j c 0) ↑s ↑a ↑b) i k * vw (sol d) (Cvw (Cfm j c 1) ↑s ↑a ↑b) i k = Csg x * Csg y * ∑ i, ∑ j, sol d (x / 3 / 2) i j * ref (sol d) (y / 3 / 2 * 2 + (y / 3 + x / 3) % 2) i j
  simp only [vw, ref_xor, Matrix.smul_apply, smul_eq_mul, mul_mul_mul_comm, ← Finset.mul_sum]
  rw [ref]
  split_ifs
  --> h✝ : Cvw (Cfm j c 0) ↑s ↑a ↑b / 3 % 2 = 0
  --> ⊢ Csg (Cvw (Cfm j c 0) ↑s ↑a ↑b) * Csg (Cvw (Cfm j c 1) ↑s ↑a ↑b) * ∑ x, ∑ x_1, sol d (Cvw (Cfm j c 0) ↑s ↑a ↑b / 3 / 2) x x_1 * ref (sol d) (Cvw (Cfm j c 1) ↑s ↑a ↑b / 3) x x_1 = Csg (Cvw (Cfm j c 0) ↑s ↑a ↑b) * Csg (Cvw (Cfm j c 1) ↑s ↑a ↑b) * ∑ x, ∑ x_1, sol d (Cvw (Cfm j c 0) ↑s ↑a ↑b / 3 / 2) x x_1 * ref (sol d) (Cvw (Cfm j c 1) ↑s ↑a ↑b / 3) x x_1
  · rfl
  --> h✝ : ¬Cvw (Cfm j c 0) ↑s ↑a ↑b / 3 % 2 = 0
  --> ⊢ Csg (Cvw (Cfm j c 0) ↑s ↑a ↑b) * Csg (Cvw (Cfm j c 1) ↑s ↑a ↑b) * ∑ x, ∑ x_1, (sol d (Cvw (Cfm j c 0) ↑s ↑a ↑b / 3 / 2))ᵀ x x_1 * ref (sol d) (Cvw (Cfm j c 1) ↑s ↑a ↑b / 3) x x_1 = Csg (Cvw (Cfm j c 0) ↑s ↑a ↑b) * Csg (Cvw (Cfm j c 1) ↑s ↑a ↑b) * ∑ x, ∑ x_1, sol d (Cvw (Cfm j c 0) ↑s ↑a ↑b / 3 / 2) x x_1 * (ref (sol d) (Cvw (Cfm j c 1) ↑s ↑a ↑b / 3))ᵀ x x_1
  · rw [sum_comm]; /-> ⊢ … * ∑ y, ∑ x, … x y * ref (sol d) (Cvw (Cfm j c 1) ↑s ↑a ↑b / 3) x y = … -/ rfl
keep_only … (150 numbers)  in
lemma Is.cross (k : Is d u N) (h : Cnorm j 0 u = 1) (hu : Cupright (Cfm j 0 0) = 1) (h0 : Cxhalf j ≠ 0) (hd : Cxrun d j ≤ 0) :
    √(CM.cross (Cxhalf j) (gram N)) ≤ Cxcross j := by
  obtain ⟨hc, h⟩ := flag.1 h
  --> hc : 0 < Cxnc j;  h : Cform j 0 u u 27 1 = 1
  obtain ⟨hj, h1, h2, h3, -, h4, h5⟩ := flag.1 h
  --> hj : j < CNJ;  h1 : Cfm j 0 0 = Csub u 0 0;  h2 : Cfm j 0 1 = Csub u 0 0;  h3 : Cfm j 0 0 < CNV
  --> h4 : Cfm j 0 2 = 27;  h5 : Cfs j 0 = 1
  convert machine.cross d j hj h0 hd using 3
  --> ⊢ gram N = ∑ q ∈ range (Cxnq j), Cxwt j 0 q • ((sol d (Cxpa j q))ᵀ * sol d (Cxpb j q))
  ext i i'
  --> i i' : Fin CD
  --> ⊢ gram N i i' = (∑ q ∈ range (Cxnq j), Cxwt j 0 q • ((sol d (Cxpa j q))ᵀ * sol d (Cxpb j q))) i i'
  have := form_eq hj (c := 0) (by omega) (fun a r => ((sol d a)ᵀ * ref (sol d) r) i i')
    (fun s a b => ∑ k, vw (sol d) (Cvw (Cfm j 0 0) s a b) k i * vw (sol d) (Cvw (Cfm j 0 0) s a b) k i') fun s a b => by
      --> s : Fin 27;  a b : Fin 18
      --> ⊢ have x := Cvw (Cfm j 0 0) ↑s ↑a ↑b; have y := Cvw (Cfm j 0 1) ↑s ↑a ↑b; ∑ k, vw (sol d) (Cvw (Cfm j 0 0) ↑s ↑a ↑b) k i * vw (sol d) (Cvw (Cfm j 0 0) ↑s ↑a ↑b) k i' = Csg x * Csg y * ((sol d (x / 3 / 2))ᵀ * ref (sol d) (y / 3 / 2 * 2 + (y / 3 + x / 3) % 2)) i i'
      simp only [h2, ← h1, ref_xor]
      --> ⊢ … = Csg (Cvw (Cfm j 0 0) ↑s ↑a ↑b) * Csg (Cvw (Cfm j 0 0) ↑s ↑a ↑b) * ((sol d (Cvw (Cfm j 0 0) ↑s ↑a ↑b / 3 / 2))ᵀ * if Cvw (Cfm j 0 0) ↑s ↑a ↑b / 3 % 2 = 0 then ref (sol d) (Cvw (Cfm j 0 0) ↑s ↑a ↑b / 3) else (ref (sol d) (Cvw (Cfm j 0 0) ↑s ↑a ↑b / 3))ᵀ) i i'
      simp [vw, ref, flag.1 hu s s.2 a a.2 b b.2, mul_apply, Finset.mul_sum, mul_mul_mul_comm]
  --> this : ∑ q ∈ range (Cxnq j), Cxwt j 0 q * ((sol d (Cxpa j q))ᵀ * ref (sol d) (Cxpb j q * 2)) i i' = Cfs j 0 * ∑ s, if Cfm j 0 2 < 27 ∧ Cfm j 0 2 ≠ ↑s then 0 else ∑ a, ∑ b, ∑ k, vw (sol d) (Cvw (Cfm j 0 0) ↑s ↑a ↑b) k i * vw (sol d) (Cvw (Cfm j 0 0) ↑s ↑a ↑b) k i'
  simp [ref, h4, h5, sum_comm (t := (univ : Finset (Fin CD)))] at this
  --> this : ∑ x ∈ range (Cxnq j), Cxwt j 0 x * ((sol d (Cxpa j x))ᵀ * sol d (Cxpb j x)) i i' = ∑ y, ∑ x, ∑ x_1, ∑ x_2, vw (sol d) (Cvw (Cfm j 0 0) ↑x ↑x_1 ↑x_2) y i * vw (sol d) (Cvw (Cfm j 0 0) ↑x ↑x_1 ↑x_2) y i'
  simp [Matrix.sum_apply, this, ← k.out h1 h3, gram, val, Fintype.sum_prod_type, sum_comm (t := (univ : Finset (Fin CD)))]
lemma Is.claim (k : Is d u M) (l : Is d v N) (h : Cclaim j c u v s f = 1) :
    f * meas M N s - (if c = 0 then ∑ k ∈ range (Cxns j), form d j (Cxnc j + k) ^ 2 else 0) ≤ Cxhi j c + Cxrun d j := by
  obtain ⟨hc, h⟩ := flag.1 h
  --> hc : c < Cxnc j;  h : Cform j c u v s f = 1
  rw [← k.value l h (by omega)]
  --> ⊢ (form d j c - if c = 0 then ∑ k ∈ range (Cxns j), form d j (Cxnc j + k) ^ 2 else 0) ≤ Cxhi j c + Cxrun d j
  exact sub_le_iff_le_add'.1 (machine.claim d j (flag.1 h).1 c hc)
keep_only … (89 numbers)  in
@[simp] lemma meas_all : meas M N 27 = M ⬝ᵥ N := by simp [meas, dotProduct, Fintype.sum_prod_type]
/-- Job `j` has no deflation, and its claims hold on draw `d`. -/
def Pass (j : ℕ) (d : Draw) : Prop := Cxns j = 0 ∧ Cxrun d j ≤ 0
lemma lucky : Lucky luck := Classical.epsilon_spec H.jobs
keep_only … (93 numbers)  in
lemma plain (h : Cplain j = 1) : Prob.Often (Codds (Cluck luck j) / 2) (Pass j) := by
  obtain ⟨hj, h0, h1⟩ := flag.1 h
  --> hj : j < CNJ;  h0 : Cxns j = 0;  h1 : Cpb j = 0
  have k (d) (h : Cjob d j = 1) : Pass j d ∨ Pass j (part d 0) := by
    rw [Cjob, flag, if_neg h1.not_gt] at h
    --> h : Cxrun d j ≤ 0 ∨ ↑j < ↑CNJ ∧ Cxrun (part d 0) j ≤ 0
    exact h.imp (⟨h0, ·⟩) (⟨h0, ·.2⟩)
  constructor <;> linarith only [(Prob.Pr_mono k).trans Prob.Pr_or_le, odds (Cluck luck j), (lucky.2 j hj).2, Prob.Pr_part_le 0 (Pass j)]
variable (P : Pass j d)
include P
lemma Pass.claim (h : Cclaim j c u v s f = 1) (k : Is d u M) (l : Is d v N) : f * meas M N s ≤ Cxhi j c := by
  simpa [P.1] using (k.claim l h).trans (add_le_of_nonpos_right P.2)
keep_only … (86 numbers)  in
lemma Pass.norm (h : Cnorm j c u = 1) (k : Is d u N) : nv N ^ 2 ≤ Cxhi j c := by simpa [dot_self] using P.claim h k k
lemma Pass.len (h : Cnorm j c u = 1) (k : Is d u N) : nv N ≤ √(Cxhi j c) := Real.le_sqrt_of_sq_le (P.norm h k)
keep_only … (103 numbers)  in
lemma Pass.both (h : Cboth j c u v = 1) (k : Is d u M) (l : Is d v N) : |M ⬝ᵥ N| ≤ Cabs j c :=
  max_le_max (by simpa using P.claim (flag.1 h).1 k l) (by simpa using P.claim (flag.1 h).2 k l)
end
end CT
end

section -- Z.C2.Tens
keep_only … (525 numbers) 
/-! What the checks on the tensor tables mean. -/
namespace CT
open Matrix Finset Numerics
open CM (key Blk)
open scoped Matrix.Norms.L2Operator
set_option maxHeartbeats 200000
noncomputable section
variable {T U V W X Y c e k l x : ℕ} {L M N : Tn} {z : ℝ}
def rs (s : Fin 27) : Fin 27 := ⟨Crs s, Nat.mod_lt _ (by decide)⟩
def pi (U : ℕ) (s : Fin 27) (p : Ix) : Ix := (⟨Cpi U s p.1, Nat.mod_lt _ (by decide)⟩, p.2)
def sgv (c i : ℕ) : ℝ := Csg c * if i < Cmr (c / 3) then (-1) ^ Cneg (c / 3) i else 0
def mvec (U : ℕ) (s : Fin 27) (p : Ix) : ℝ := sgv (Cuc U s p.1) p.2
def idx (T : ℕ) (p : Fin 27 × Ix × Ix) : ℕ := (Cslot T p.1 p.2.1.1 p.2.2.1 * CD + p.2.2.2) * CD + p.2.1.2
abbrev st (x k : ℕ) : Tn := ten (Cs x k)
abbrev ch (x y k : ℕ) := chan (st x k) (st y k)
abbrev rnd (T : ℕ) (d : Chance.Draw) := cst (rten (Cmx d) T)
lemma rs_rs : ∀ s, rs (rs s) = s := by decide
attribute [local irreducible] Cpi Cm Ctc Csg Crs
lemma ten_ent (s t p q) : ten T s t p q = wgt T s t * cod Cm (Ctc T s t p.1 q.1) p.2 q.2 := rfl
lemma Edges.self : Edges (ten T) T := fun s t h => by ext; /-> i✝ j✝ : Ix  ⊢ ten T s t i✝ j✝ = 0 i✝ j✝ -/ simp [ten_ent, wgt, h]
lemma Edges.mono (h : Edges M V) (k : Cedges V W = 1) : Edges M W := fun s t e => h s t ((flag.1 k s s.2 t t.2).neg_resolve_left e)
lemma Edges.sub (h : Edges M W) (k : Edges N W) : Edges (M - z • N) W := fun s t e => by simp [h s t e, k s t e]
lemma Edges.left (h : Edges M W) (o : On id L) : Edges (L * M) W := fun s t e => by simp [o.apply, h s t e]
lemma Edges.right (h : Edges M W) (o : On id L) : Edges (M * L) W := fun s t e =>
  mul_apply.trans (sum_eq_zero fun u _ => by by_cases k : t = u; /-> k : t = u  ⊢ M s u * L u t = 0 -/ exacts [by simp [← k, h s t e], by simp [o u t k]])
lemma Supp.sub (h : Supp M T) (k : Supp N T) : Supp (M - z • N) T := fun s t p q e => by simp [h s t p q e, k s t p q e]
keep_only … (85 numbers)  in
lemma Supp.mul (h : Supp M T) : Supp (L * M) T := fun s t p q e => by simp [mul_apply, Matrix.sum_apply, h _ t _ q e]
lemma on0 (h : Ctw T = 0) : On id (ten T) := fun s t e => Edges.self s t ((if_pos h).trans (if_neg (Fin.val_ne_of_ne e)))
lemma on1 (h : Ctw T = 1) : On rs (ten T) := fun s t e => Edges.self s t (by simpa [Cwt, h, rs] using Fin.val_ne_of_ne e)
lemma supp_of (h : Csupp X T = 1) : Supp (ten X) T := by
  intro s t p q hq
  --> s t : Fin 27;  p q : Ix;  hq : Cwid T ↑t ↑q.1 ≤ ↑q.2  ⊢ ten X s t p q = 0
  obtain h | h | ⟨e, h⟩ := (flag.1 h s s.2 t t.2 p.1 p.1.2).imp_right (· q.1 q.1.2)
  --> h : Cti X ↑s ↑t ↑p.1 = 0
  iterate 2 simp [ten_ent, cod0 (show Ctc X s t p.1 q.1 % 3 = 1 by first | exact h | simp [Ctc, h])]
  --> e : Ctc X ↑s ↑t ↑p.1 ↑q.1 / 3 ≠ 0;  h : Cmc (Ctc X ↑s ↑t ↑p.1 ↑q.1 / 3) ≤ Cwid T ↑t ↑q.1
  rw [ten_ent, cod, key, if_neg e, Matrix.smul_apply, of_apply, Cm_zero (by omega)]; /-> ⊢ wgt X ↑s ↑t * Csg (Ctc X ↑s ↑t ↑p.1 ↑q.1) • 0 = 0 -/ simp
keep_only … (79 numbers)  in
lemma signs (h : Csigns c = 1) (i j) : cod Cm c i j = if j.1 = i then sgv c i else 0 := by
  obtain h | ⟨h0, h1, h2⟩ := flag.1 h
  --> h : c % 3 = 1
  · simp [cod0 h, sgv, sg1 h]
  --> h0 : c / 3 ≠ 0;  h1 : Cmd (c / 3) ≠ 0;  h2 : ∀ i < Cmr (c / 3), Cm (c / 3) i i = (-1) ^ Cneg (c / 3) i
  rw [cod, key, if_neg h0, sgv, Matrix.smul_apply, of_apply]
  --> ⊢ Csg c • Cm (c / 3) ↑i ↑j = if ↑j = ↑i then Csg c * if ↑i < Cmr (c / 3) then (-1) ^ Cneg (c / 3) ↑i else 0 else 0
  split_ifs with e k
  --> e : ↑j = ↑i;  k : ↑i < Cmr (c / 3)  ⊢ Csg c • Cm (c / 3) ↑i ↑j = Csg c * (-1) ^ Cneg (c / 3) ↑i
  · simp [e, h2 i k]
  --> e : ↑j = ↑i;  k : ¬↑i < Cmr (c / 3)  ⊢ Csg c • Cm (c / 3) ↑i ↑j = Csg c * 0
  all_goals rw [Cm_zero (by omega)]; simp
keep_only … (125 numbers)  in
lemma sgv_ne (h : sgv c k ≠ 0) : c % 3 ≠ 1 ∧ k < Cmr (c / 3) ∧ sgv c k ^ 2 = 1 := by
  obtain ⟨h1, h2⟩ := (mul_ne_zero_iff.1 h).imp (mt sg1) ite_ne_right_iff.1
  --> h1 : ¬c % 3 = 1;  h2 : k < Cmr (c / 3) ∧ (-1) ^ Cneg (c / 3) k ≠ 0
  obtain e | e : c % 3 = 0 ∨ c % 3 = 2 := by omega
  all_goals norm_num [sgv, Csg, e, h2, pow_right_comm _ _ 2]
keep_only … (133 numbers)  in
lemma mono_ent (h : Crefl U = 1) (s t p q) : ten U s t p q = if t = rs s then if q = pi U s p then mvec U s p else 0 else 0 := by
  obtain ⟨h0, h1⟩ := flag.1 h
  --> h0 : Ctw U = 1
  --> h1 : ∀ s < 27, ∀ a < 18, ∀ b < 18, Cpi U (Crs s) (Cpi U s a) = a ∧ Cuc U (Crs s) (Cpi U s a) = Cuc U s a ∧ b = Cpi U s a ∧ Csigns (Cuc U s a) = 1 ∨ Ctc U s (Crs s) a b % 3 = 1
  simp only [Fin.ext_iff, Prod.ext_iff, rs, pi]
  --> ⊢ ten U s t p q = if ↑t = Crs ↑s then if ↑q.1 = Cpi U ↑s ↑p.1 ∧ ↑q.2 = ↑p.2 then mvec U s p else 0 else 0
  by_cases e : t = Crs s <;> simp [ten_ent, wgt, Cwt, Cwd, h0, e, mvec]
  --> e : ↑t = Crs ↑s
  --> ⊢ cod Cm (Ctc U (↑s) (Crs ↑s) ↑p.1 ↑q.1) p.2 q.2 = if ↑q.1 = Cpi U ↑s ↑p.1 ∧ ↑q.2 = ↑p.2 then sgv (Cuc U ↑s ↑p.1) ↑p.2 else 0
  obtain ⟨-, -, e, k⟩ | k := h1 s s.2 p.1 p.1.2 q.1 q.1.2
  --> e : ↑q.1 = Cpi U ↑s ↑p.1;  k : Csigns (Cuc U ↑s ↑p.1) = 1
  · simp [e, ← signs k, ← Cuc.eq_1]
  --> k : Ctc U (↑s) (Crs ↑s) ↑p.1 ↑q.1 % 3 = 1
  · rw [cod0 k]; /-> ⊢ 0 p.2 q.2 = if ↑q.1 = Cpi U ↑s ↑p.1 ∧ ↑q.2 = ↑p.2 then sgv (Cuc U ↑s ↑p.1) ↑p.2 else 0 -/ exact (ite_eq_right_iff.2 fun e => by simp [sgv, Cuc, ← e.1, sg1 k]).symm
keep_only … (91 numbers)  in
lemma mono_mul (h : Crefl U = 1) (s t p q) : (ten U * M) s t p q = mvec U s p * M (rs s) t (pi U s p) q := by
  simp [mul_apply, Matrix.sum_apply, mono_ent h]
keep_only … (169 numbers)  in
lemma refl_of (h : Crefl U = 1) : Refl (ten U) := by
  have f (s p) (e : mvec U s p ≠ 0) : pi U (rs s) (pi U s p) = p ∧ mvec U (rs s) (pi U s p) = mvec U s p ∧ mvec U s p ^ 2 = 1 :=
    have k := ((flag.1 h).2 s s.2 p.1 p.1.2 _ (pi U s p).1.2).resolve_right (sgv_ne e).1
    ⟨Prod.ext (Fin.ext k.1) rfl, congrArg (sgv · _) k.2.1, (sgv_ne e).2.2⟩
  constructor <;> ext s t p q : 2 <;> simp only [star_apply, star_trivial, mul_assoc, mono_mul h, mono_ent h] <;>
    have := And.intro (f s p) (And.intro (f t q) rs_rs) <;> clear f <;> grind
variable [H : Checked]
keep_only … (221 numbers)  in
lemma mirc (h : Cmirc k c l e = 1) (i j) : cod Cm c i j = sgv k i * sgv l j * cod Cm e j i := by
  obtain ⟨h, k | k | k⟩ | ⟨h1, h2, e0, e1, e2, h3⟩ := flag.1 h
  --> h✝ : Cmirc k✝ c l e = 1;  h : c % 3 = 1;  k : k✝ % 3 = 1
  --> ⊢ cod Cm c i j = sgv k✝ ↑i * sgv l ↑j * cod Cm e j i
  iterate 3 simp [cod, sgv, sg1 h, sg1 k]
  --> h1 : c / 3 < CNG;  h2 : Ck (c / 3) 2 ≠ 0;  e0 : k / 3 = Ck (c / 3) 0;  e1 : l / 3 = Ck (c / 3) 1
  --> e2 : e / 3 = Ck (c / 3) 2;  h3 : Csg k * Csg l * Csg e = Csg c * (-1) ^ Ck (c / 3) 3
  obtain ⟨h4, h5, h6, h7⟩ := (flag.1 ((flag.1 H.2).2.1 _ h1)).resolve_left h2
  --> h4 : c / 3 ≠ 0;  h5 : Cunit (c / 3) = Cunit (Ck (c / 3) 2)
  --> h6 : Cmr (Ck (c / 3) 2) = Cmc (c / 3) ∧ Cmc (Ck (c / 3) 2) = Cmr (c / 3) ∧ Cmr (Ck (c / 3) 0) = Cmr (c / 3) ∧ Cmr (Ck (c / 3) 1) = Cmc (c / 3)
  --> h7 : ∀ i < Cmr (c / 3), ∀ j < Cmc (c / 3), Craw (c / 3) i j + (Cneg (Ck (c / 3) 0) i + Cneg (Ck (c / 3) 1) j + Ck (c / 3) 3) % 2 * (2 * Craw (Ck (c / 3) 2) j i) = Craw (Ck (c / 3) 2) j i + (Cneg (Ck (c / 3) 0) i + Cneg (Ck (c / 3) 1) j + Ck (c / 3) 3) % 2 * 8589934592
  simp only [cod, key, sgv, e0, e1, e2, if_neg h2, if_neg h4, Matrix.smul_apply, of_apply, smul_eq_mul, h6]
  --> ⊢ Csg c * Cm (c / 3) ↑i ↑j = (Csg k * if ↑i < Cmr (c / 3) then (-1) ^ Cneg (Ck (c / 3) 0) ↑i else 0) * (Csg l * if ↑j < Cmc (c / 3) then (-1) ^ Cneg (Ck (c / 3) 1) ↑j else 0) * (Csg e * Cm (Ck (c / 3) 2) ↑j ↑i)
  by_cases b : i < Cmr (c / 3) ∧ j < Cmc (c / 3)
  --> b : ↑i < Cmr (c / 3) ∧ ↑j < Cmc (c / 3)
  · have f {x y n : ℕ} (h : x + n % 2 * (2 * y) = y + n % 2 * 8589934592) : (x - 4294967296 : ℝ) = (-1) ^ n * (y - 4294967296) := by
      rw [neg_one_pow_eq_pow_mod_two]
      --> ⊢ ↑x - 4294967296 = (-1) ^ (n % 2) * (↑y - 4294967296)
      rcases n.mod_two_eq_zero_or_one with e | e <;> rw [e] at h ⊢ <;> rify at h <;> linarith only [h]
    rw [if_pos b.1, if_pos b.2, Cm, Cm, f (h7 i b.1 j b.2), h5]
    --> ⊢ Csg c * ((-1) ^ (Cneg (Ck (c / 3) 0) ↑i + Cneg (Ck (c / 3) 1) ↑j + Ck (c / 3) 3) * (↑(Craw (Ck (c / 3) 2) ↑j ↑i) - 4294967296) * Cunit (Ck (c / 3) 2)) = Csg k * (-1) ^ Cneg (Ck (c / 3) 0) ↑i * (Csg l * (-1) ^ Cneg (Ck (c / 3) 1) ↑j) * (Csg e * ((↑(Craw (Ck (c / 3) 2) ↑j ↑i) - 4294967296) * Cunit (Ck (c / 3) 2)))
    linear_combination (-1) ^ (Cneg (Ck (c / 3) 0) i + Cneg (Ck (c / 3) 1) j) * (Craw (Ck (c / 3) 2) j i - 4294967296) * Cunit (Ck (c / 3) 2) * h3.symm
  --> b : ¬(↑i < Cmr (c / 3) ∧ ↑j < Cmc (c / 3))
  · rw [Cm_zero, Cm_zero] <;> first | omega | simp
lemma half (h : Chalf U X V Y = 1) (k : Chalf V Y U X = 1) : ten X = ten U * star (ten Y) * ten V := by
  obtain ⟨hU, hX, h⟩ := flag.1 h
  --> hU : Crefl U = 1;  hX : Ctw X < 4
  --> h : ∀ s < 27, ∀ t < 27, Cwt Y (Crs t) (Crs s) = Cwt X s t ∧ (Cwt X s t = 0 ∨ ∀ a < 18, ∀ b < 18, Cmirc (Cuc U s a) (Ctc X s t a b) (Cuc V t b) (Ctc Y (Crs t) (Crs s) (Cpi V t b) (Cpi U s a)) = 1)
  obtain ⟨hV, hY, -⟩ := flag.1 k
  --> hV : Crefl V = 1;  hY : Ctw Y < 4
  ext s t p q : 2
  --> s t : Fin 27;  p q : Ix  ⊢ ten X s t p q = (ten U * star (ten Y) * ten V) s t p q
  rw [mul_assoc, mono_mul hU, ← (refl_of hV).1, ← star_mul, star_apply, star_apply, star_trivial, mono_mul hV]
  --> ⊢ ten X s t p q = mvec U s p * (mvec V t q * ten Y (rs t) (rs s) (pi V t q) (pi U s p))
  obtain ⟨h1, h2⟩ := h s s.2 t t.2
  --> h1 : Cwt Y (Crs ↑t) (Crs ↑s) = Cwt X ↑s ↑t
  --> h2 : Cwt X ↑s ↑t = 0 ∨ ∀ a < 18, ∀ b < 18, Cmirc (Cuc U (↑s) a) (Ctc X (↑s) (↑t) a b) (Cuc V (↑t) b) (Ctc Y (Crs ↑t) (Crs ↑s) (Cpi V (↑t) b) (Cpi U (↑s) a)) = 1
  simp only [ten_ent, wgt, Cwd, hX, hY, rs, pi, mvec, h1, if_true]
  --> ⊢ √(↑(Cwt X ↑s ↑t) / ↑1) * cod Cm (Ctc X ↑s ↑t ↑p.1 ↑q.1) p.2 q.2 = sgv (Cuc U ↑s ↑p.1) ↑p.2 * (sgv (Cuc V ↑t ↑q.1) ↑q.2 * (√(↑(Cwt X ↑s ↑t) / ↑1) * cod Cm (Ctc Y (Crs ↑t) (Crs ↑s) (Cpi V ↑t ↑q.1) (Cpi U ↑s ↑p.1)) q.2 p.2))
  rcases h2 with h2 | h2
  --> h2 : Cwt X ↑s ↑t = 0
  · simp [h2]
  --> h2 : ∀ a < 18, ∀ b < 18, Cmirc (Cuc U (↑s) a) (Ctc X (↑s) (↑t) a b) (Cuc V (↑t) b) (Ctc Y (Crs ↑t) (Crs ↑s) (Cpi V (↑t) b) (Cpi U (↑s) a)) = 1
  · rw [mirc (h2 p.1 p.1.2 q.1 q.1.2)]; /-> ⊢ √(↑(Cwt X ↑s ↑t) / ↑1) * (sgv (Cuc U ↑s ↑p.1) ↑p.2 * sgv (Cuc V ↑t ↑q.1) ↑q.2 * …) = sgv (Cuc U ↑s ↑p.1) ↑p.2 * (sgv (Cuc V ↑t ↑q.1) ↑q.2 * (√(↑(Cwt X ↑s ↑t) / ↑1) * cod Cm (Ctc Y (Crs ↑t) (Crs ↑s) (Cpi V ↑t ↑q.1) (Cpi U ↑s ↑p.1)) q.2 p.2)) -/ ring
lemma mir_of (h : Cmir U X V Y = 1) : TMir rs (ten U) (ten X) (ten V) (ten Y) :=
  have ⟨h, k⟩ := flag.1 h
  ⟨⟨refl_of (flag.1 h).1, refl_of (flag.1 k).1, half h k, half k h⟩, on1 (flag.1 (flag.1 h).1).1, on1 (flag.1 (flag.1 k).1).1⟩
lemma ends_of (h : Cends U X V Y = 1) : Ends rs (ten U) (ten X) (ten V) (ten Y) ∧ TMir rs (ten U) (ten X) (ten V) (ten Y) :=
  have k := mir_of (flag.1 h).2.2
  ⟨⟨k.1.twin, k.2, k.3, on0 (flag.1 h).1, on0 (flag.1 h).2.1⟩, k⟩
keep_only … (124 numbers)  in
lemma ten_unit (hT : T < 2) (s) : Ctw T = T ∧ ten T s (if T = 0 then s else rs s) = 1 := by
  obtain ⟨h0, h1, h2⟩ := (flag.1 H.2).1 T hT
  --> h0 : Ctw T = T;  h1 : Csel T = 1
  --> h2 : ∀ s < 27, ∀ a < 18, ∀ b < 18, Ctc T s (if T = 0 then s else Crs s) a b = if a = b then 2 else 1
  refine ⟨h0, Matrix.ext fun ⟨a, i⟩ ⟨b, j⟩ => ?_⟩
  --> x✝¹ x✝ : Ix;  a : Fin 18;  i : Fin CD;  b : Fin 18;  j : Fin CD
  --> ⊢ ten T s (if T = 0 then s else rs s) (a, i) (b, j) = 1 (a, i) (b, j)
  simp only [sel_ent h1, apply_ite Fin.val, rs, h2 s s.2 a a.2 b b.2]
  --> ⊢ (if i = j then wgt T (↑s) (if T = 0 then ↑s else Crs ↑s) * Csg (if ↑a = ↑b then 2 else 1) else 0) = 1 (a, i) (b, j)
  interval_cases T <;> by_cases e : a = b <;> simp [wgt, Cwt, Cwd, h0, Fin.val_inj, e, sg1, sg2, Matrix.one_apply]
keep_only … (106 numbers)  in
@[simp] lemma ten_zero : ten 0 = 1 := Matrix.ext fun s t => by
  --> ⊢ ten 0 s t = 1 s t
  obtain rfl | e := eq_or_ne t s
  --> ⊢ ten 0 t t = 1 t t
  · simpa using (ten_unit two_pos t).2
  --> e : t ≠ s
  · rw [on0 (ten_unit two_pos t).1 s t e, one_apply_ne' e]
lemma flip_on : On rs (ten 1) := on1 (ten_unit one_lt_two 0).1
lemma flip_ent (s t) : ten 1 s t = if t = rs s then 1 else 0 := by
  split_ifs with e
  --> e : t = rs s  ⊢ ten 1 s t = 1
  exacts [e ▸ (ten_unit one_lt_two s).2, flip_on s t e]
lemma flip_conj (s t) : (ten 1 * (M * ten 1)) s t = M (rs s) (rs t) := by
  rw [flip_on.apply]; /-> ⊢ ten 1 s (rs s) * (M * ten 1) (rs s) t = M (rs s) (rs t) -/ simp [mul_apply, flip_ent, ← Function.Involutive.eq_iff rs_rs (x := t)]
keep_only … (170 numbers)  in
lemma dual (h : Cdual V W = 1) (e : Edges M V) (G : State) (s p) (q : Ix) (hq : q.1.1 < 2) :
    (chan M (ten V) *ᵥ chan (star N) (ten 1 * (ten W * ten 1)) *ᵥ G) (s, p, q) = (blk (pr M N) s * blk G s) p q := by
  obtain ⟨hV, hW, h⟩ := flag.1 h
  --> hV : Csel V = 1;  hW : Csel W = 1
  --> h : ∀ s < 27, ∀ t < 27, Cwt V s t = 0 ∨ ∀ u < 27, Cwt W (Crs t) u = 0 ∧ u ≠ Crs s ∨ Cundo V W s t u = 1
  have f (t u a b) : (M s t * star N t u) p a * (ten V s t * ten W (rs t) (rs u)) q b = if b = q then if u = s then (M s t * star N t u) p a else 0 else 0 := by
    obtain h | h | h := (h s s.2 t t.2).imp_right (· _ (rs u).2)
    --> h : Cwt V ↑s ↑t = 0
    · simp [e s t h]
    --> h : Cwt W (Crs ↑t) ↑(rs u) = 0 ∧ ↑(rs u) ≠ Crs ↑s
    · simp [Edges.self (rs t) _ h.1, show u ≠ s by rintro rfl; /-> h : Cwt W (Crs ↑t) ↑(rs u) = 0 ∧ ↑(rs u) ≠ Crs ↑u  ⊢ False -/ exact h.2 rfl]
    --> h : Cundo V W ↑s ↑t ↑(rs u) = 1
    have k := flag.1 h _ hq _ b.1.2
    --> k : (√(↑(Cwt V ↑s ↑t * Cwt W (Crs ↑t) ↑(rs u)) / ↑(Cwd V ↑s ↑t * Cwd W (Crs ↑t) ↑(rs u))) * ∑ c ∈ range 18, if Ctc V (↑s) (↑t) (↑q.1) c % 3 = 1 then 0 else Csg (Ctc V (↑s) (↑t) (↑q.1) c) * Csg (Ctc W (Crs ↑t) (↑(rs u)) c ↑b.1)) = ↑(if ↑(rs u) = Crs ↑s ∧ ↑b.1 = ↑q.1 then 1 else 0)
    rw [wgt_mul, sum_congr rfl fun _ _ => ite_eq_right_iff.2 fun e => by simp [sg1 e], sum_range] at k
    --> k : wgt V ↑s ↑t * wgt W (Crs ↑t) ↑(rs u) * ∑ i, Csg (Ctc V ↑s ↑t ↑q.1 ↑i) * Csg (Ctc W (Crs ↑t) ↑(rs u) ↑i ↑b.1) = …
    rw [mul_apply (M := ten V s t), Fintype.sum_prod_type]
    --> ⊢ (M s t * star N t u) p a * ∑ x, ∑ y, ten V s t q (x, y) * ten W (rs t) (rs u) (x, y) b = …
    simp only [sel_ent hV, ite_mul, zero_mul, Fintype.sum_ite_eq]
    --> ⊢ (M s t * star N t u) p a * ∑ x, wgt V ↑s ↑t * Csg (Ctc V ↑s ↑t ↑q.1 ↑x) * ten W (rs t) (rs u) (x, q.2) b = …
    simp only [sel_ent hW, mul_ite, mul_zero, sum_ite_irrel, sum_const_zero, mul_mul_mul_comm _ (Csg _), ← Finset.mul_sum]
    --> ⊢ (if q.2 = b.2 then (M s t * star N t u) p a * (wgt V ↑s ↑t * wgt W ↑(rs t) ↑(rs u) * ∑ i, Csg (Ctc V ↑s ↑t ↑q.1 ↑i) * Csg (Ctc W ↑(rs t) ↑(rs u) ↑i ↑b.1)) else 0) = …
    erw [k]
    --> ⊢ (if q.2 = b.2 then (M s t * star N t u) p a * ↑(if ↑(rs u) = Crs ↑s ∧ ↑b.1 = ↑q.1 then 1 else 0) else 0) = …
    have : (rs u).1 = Crs s ↔ u = s := (Fin.val_inj (b := rs s)).trans (Function.Involutive.injective rs_rs).eq_iff
    simp only [this, Fin.val_inj, Prod.ext_iff, eq_comm (a := q.2)]
    --> ⊢ (if b.2 = q.2 then (M s t * star N t u) p a * ↑(if u = s ∧ b.1 = q.1 then 1 else 0) else 0) = if b.1 = q.1 ∧ b.2 = q.2 then … else 0
    by_cases e : u = s <;> simp [e, ← ite_and, and_comm]
  rw [mulVec_mulVec, chan_mul, blk_pr]
  --> ⊢ ((∑ c, chan (of fun s t => M s c * star N c t) (of fun s t => ten V s c * (ten 1 * (ten W * ten 1)) c t)) *ᵥ G) (s, p, q) = ((M * star N) s s * blk G s) p q
  simp only [mulVec, dotProduct, Matrix.sum_apply, chan, of_apply, flip_conj, f]
  --> ⊢ ∑ x, (∑ c, if x.2.2 = q then if x.1 = s then (M s c * star N c x.1) p x.2.1 else 0 else 0) * G x = ((M * star N) s s * blk G s) p q
  simp [Fintype.sum_prod_type (α₂ := Ix), Fintype.sum_prod_type (α₁ := Fin 27), mul_apply (M := M), mul_apply (N := blk G s), Matrix.sum_apply]
  --> ⊢ ∑ x, (∑ x_1, (M s x_1 * star (N s x_1)) p x) * G (s, x, q) = ∑ x, (∑ c, (M s c * star (N s c)) p x) * blk G s x q
  rfl
omit H in
lemma idx_inj (h : Cwhite T U V = 1) : (idx T).Injective := by
  have k {n a b : ℕ} {i j : Fin n} (h : a * n + i = b * n + j) : a = b ∧ i = j :=
    have := i.neZero
    Prod.ext_iff.1 (@Equiv.injective _ _ (Nat.divModEquiv n).symm (a, i) (b, j) h)
  have f (p : Fin 27 × Ix × Ix) := ((flag.1 h).2 _ p.1.2 _ p.2.1.1.2 _ p.2.2.1.2).1
  --> f : ∀ (p : Fin 27 × Ix × Ix), Cunslot (Cslot T ↑p.1 ↑p.2.1.1 ↑p.2.2.1) = (↑p.1 * 18 + ↑p.2.1.1) * 18 + ↑p.2.2.1
  intro p q h
  --> p q : Fin 27 × Ix × Ix;  h : idx T p = idx T q  ⊢ p = q
  have e := k ((f p).symm.trans ((k (k h).1).1 ▸ f q))
  --> e : ↑p.1 * 18 + ↑p.2.1.1 = ↑q.1 * 18 + ↑q.2.1.1 ∧ p.2.2.1 = q.2.2.1
  simp only [Prod.ext_iff, k h, k (k h).1, e, k e.1, Fin.ext_iff, and_self]
keep_only … (152 numbers)  in
omit H in
lemma white (h : Cwhite T U V = 1) (hU : Crefl U = 1) (hV : Crefl V = 1) (d) :
    chan (ten U) (ten V) *ᵥ rnd T d = chan (ten U) (ten V) *ᵥ fun q => Prob.gauss d (idx T q) := by
  rw [← (refl_of hU).1, ← (refl_of hV).1]
  --> ⊢ chan (star (ten U)) (star (ten V)) *ᵥ rnd T d = chan (star (ten U)) (star (ten V)) *ᵥ fun q => Prob.gauss d (idx T q)
  refine funext fun r => sum_congr rfl fun ⟨s, p, q⟩ _ => mul_eq_mul_left_iff.2 (or_iff_not_imp_right.2 fun e => ?_)
  --> r x✝¹ : Fin 27 × Ix × Ix;  s : Fin 27;  p q : Ix;  x✝ : (s, p, q) ∈ univ
  --> e : ¬(fun j => chan (star (ten U)) (star (ten V)) r j) (s, p, q) = 0
  --> ⊢ rnd T d (s, p, q) = (fun q => Prob.gauss d (idx T q)) (s, p, q)
  have f {U t p q} (h : Crefl U = 1) (e : ten U s t p q ≠ 0) := sgv_ne (show mvec U s p ≠ 0 from fun k => by simp [mono_ent h, k] at e)
  --> f : ∀ {U : ℕ} {t : Fin 27} {p q : Ix}, Crefl U = 1 → ten U s t p q ≠ 0 → Cuc U ↑s ↑p.1 % 3 ≠ 1 ∧ ↑p.2 < Cmr (Cuc U ↑s ↑p.1 / 3) ∧ sgv (Cuc U ↑s ↑p.1) ↑p.2 ^ 2 = 1
  obtain ⟨a, b⟩ := (mul_ne_zero_iff.1 e).imp (f hU) (f hV)
  --> a : Cuc U ↑s ↑(s, p, q).2.1.1 % 3 ≠ 1 ∧ ↑(s, p, q).2.1.2 < Cmr (Cuc U ↑s ↑(s, p, q).2.1.1 / 3) ∧ sgv (Cuc U ↑s ↑(s, p, q).2.1.1) ↑(s, p, q).2.1.2 ^ 2 = 1
  --> b : Cuc V ↑s ↑(s, p, q).2.2.1 % 3 ≠ 1 ∧ ↑(s, p, q).2.2.2 < Cmr (Cuc V ↑s ↑(s, p, q).2.2.1 / 3) ∧ sgv (Cuc V ↑s ↑(s, p, q).2.2.1) ↑(s, p, q).2.2.2 ^ 2 = 1
  obtain ⟨h0, h⟩ := flag.1 h
  --> h0 : Ctw T = 0
  --> h : ∀ s < 27, ∀ a < 18, ∀ b < 18, Cunslot (Cslot T s a b) = (s * 18 + a) * 18 + b ∧ (fun c k l => if k % 3 = 1 ∨ l % 3 = 1 ∨ c % 3 = 2 ∧ c / 3 ≠ 0 ∧ CNG ≤ c / 3 ∧ Cunit (c / 3) = 1 ∧ Cmc (c / 3) = Cmr (k / 3) ∧ Cmr (c / 3) = Cmr (l / 3) then 1 else 0) (Ctc T s s b a) (Cuc U s a) (Cuc V s b) = 1
  obtain ⟨h1, h2, h3, h4⟩ := ((flag.1 (h _ s.2 _ p.1.2 _ q.1.2).2).resolve_left a.1).resolve_left b.1
  --> h1 : Ctc T ↑s ↑s ↑q.1 ↑p.1 % 3 = 2;  h2 : Ctc T ↑s ↑s ↑q.1 ↑p.1 / 3 ≠ 0
  --> h3 : CNG ≤ Ctc T ↑s ↑s ↑q.1 ↑p.1 / 3
  --> h4 : Cunit (Ctc T ↑s ↑s ↑q.1 ↑p.1 / 3) = 1 ∧ Cmc (Ctc T ↑s ↑s ↑q.1 ↑p.1 / 3) = Cmr (Cuc U ↑s ↑p.1 / 3) ∧ Cmr (Ctc T ↑s ↑s ↑q.1 ↑p.1 / 3) = Cmr (Cuc V ↑s ↑q.1 / 3)
  simp [cst, rten, wgt, Cwt, Cwd, h0, cod, sg2, key, Cmx, idx, Cslot, h1, h2, h3.not_gt, h4, a, b, Prob.gauss, -Nat.div_eq_zero_iff]
  --> ⊢ Pgauss d ((Ctc T ↑s ↑s ↑q.1 ↑p.1 / 3 * CD + ↑q.2) * CD + ↑p.2) = Prob.gaussN d ((Ctc T ↑s ↑s ↑q.1 ↑p.1 / 3 * CD + ↑q.2) * CD + ↑p.2)
  rfl
keep_only … (174 numbers)  in
lemma normed (h : Cnormed X = 1) (s t : Fin 27) (a b : Fin 18) : ‖tile (ten X s t) a b‖ ≤ wgt X s t * Cbn (Ctc X s t a b) := by
  refine mul_bd (norm_smul_le (wgt X s t) (cod Cm (Ctc X s t a b))) (abs_of_nonneg (Real.sqrt_nonneg _)).le ?_
  --> ⊢ ‖cod Cm (Ctc X ↑s ↑t ↑a ↑b)‖ ≤ Cbn (Ctc X ↑s ↑t ↑a ↑b)
  rw [Cbn]
  --> ⊢ ‖cod Cm (Ctc X ↑s ↑t ↑a ↑b)‖ ≤ if Ctc X ↑s ↑t ↑a ↑b % 3 = 1 then 0 else Cxnrm (Ctc X ↑s ↑t ↑a ↑b / 3)
  split_ifs with e
  --> e : Ctc X ↑s ↑t ↑a ↑b % 3 = 1  ⊢ ‖cod Cm (Ctc X ↑s ↑t ↑a ↑b)‖ ≤ 0
  · simp [cod0 e]
  --> e : ¬Ctc X ↑s ↑t ↑a ↑b % 3 = 1  ⊢ ‖cod Cm (Ctc X ↑s ↑t ↑a ↑b)‖ ≤ Cxnrm (Ctc X ↑s ↑t ↑a ↑b / 3)
  obtain ⟨h1, h2⟩ := (flag.1 h s s.2 t t.2 a a.2 b b.2).resolve_left e
  --> h1 : Ctc X ↑s ↑t ↑a ↑b / 3 < CNG;  h2 : Cxmd 4 (Ctc X ↑s ↑t ↑a ↑b / 3) ≠ 0
  refine (mul_bd (norm_smul_le ..) (abs_le.2 ?_) (machine.norm _ h1 h2)).trans_eq (one_mul _)
  --> ⊢ -1 ≤ Csg (Ctc X ↑s ↑t ↑a ↑b) ∧ Csg (Ctc X ↑s ↑t ↑a ↑b) ≤ 1
  norm_num [Csg]; /-> ⊢ Ctc X ↑s ↑t ↑a ↑b % 3 ≤ 2 -/ omega
keep_only … (132 numbers)  in
lemma bd_of (h : Cnormed (Cs x 10) = 1) (b : 0 < Cbd x) (h0 : Cschur x 0 = 1) (h1 : Cschur x 1 = 1) : Bd (st x 10) (Cbd x) := by
  have this (z c) : (if c % 3 = 1 then 0 else z * Cbn c) = z * Cbn c := by simp +contextual [Cbn]
  refine ⟨b.le, of fun s t => of fun a b => wgt _ s t * Cbn (Ctc _ s t a b), (Cbw x 0 · ·), (Cbw x 1 · ·), fun s a => ?_, fun s a => ?_, normed h⟩
  --> s : Fin 27;  a : Fin 18
  --> ⊢ 0 < (fun x1 x2 => ↑(Cbw x 0 ↑x1 ↑x2)) s a ∧ ∑ t, (∑ b, of (fun s t => of fun a b => wgt (Cs x 10) ↑s ↑t * Cbn (Ctc (Cs x 10) ↑s ↑t ↑a ↑b)) s t a b * (fun x1 x2 => ↑(Cbw x 1 ↑x1 ↑x2)) t b) ^ 2 ≤ (Cbd x * (fun x1 x2 => ↑(Cbw x 0 ↑x1 ↑x2)) s a) ^ 2
  · simpa [sum_range, this, wgt] using flag.1 h0 s s.2 a a.2
  --> s : Fin 27;  a : Fin 18
  --> ⊢ 0 < (fun x1 x2 => ↑(Cbw x 1 ↑x1 ↑x2)) s a ∧ ∑ t, (∑ b, (of fun s t => of fun a b => wgt (Cs x 10) ↑s ↑t * Cbn (Ctc (Cs x 10) ↑s ↑t ↑a ↑b))ᴴ s t a b * (fun x1 x2 => ↑(Cbw x 0 ↑x1 ↑x2)) t b) ^ 2 ≤ (Cbd x * (fun x1 x2 => ↑(Cbw x 1 ↑x1 ↑x2)) s a) ^ 2
  · simpa [sum_range, this, wgt] using flag.1 h1 s s.2 a a.2
lemma diag_of (h : Cdiag T z = 1) (s) : ‖ten T s s‖ ≤ z := by
  obtain ⟨h0, -, h1, h2⟩ := flag.1 h
  --> h0 : Ctw T = 0;  h1 : Cnormed T = 1
  --> h2 : ∀ s < 27, ∀ a < 18, Cbn (Ctc T s s a a) ≤ z ∧ ∀ b < 18, a = b ∨ Ctc T s s a b % 3 = 1
  have k (a) : _ ≤ z := (normed h1 s s a a).trans (by simpa [wgt, Cwt, Cwd, h0] using (h2 s s.2 a a.2).1)
  --> k : ∀ (a : Fin 18), ‖tile (ten T s s) a a‖ ≤ z
  refine norm_tiles ((norm_nonneg _).trans (k 0)) k fun p q e => ?_
  --> p q : Fin 18 × Fin CD;  e : q.1 ≠ p.1  ⊢ ten T s s p q = 0
  simp [ten_ent, cod0 (((h2 s s.2 _ p.1.2).2 _ q.1.2).resolve_left (by omega))]
keep_only … (152 numbers)  in
lemma loc_of (h : Cside x = 1) : Loc (st x 8) (Czz x) ∧ Loc (st x 9) (Czz x) := by
  obtain ⟨-, -, e, h0, h1, h2, h3⟩ := flag.1 h
  --> e : Cends (Cs x 11) (Cs x 8) (Cs (Cs x 12) 11) (Cs x 9) = 1;  h0 : Cto (Cs x 9) = 0
  --> h1 : Cdiag (Cs x 13) (Cz x) = 1;  h2 : Cplain (Cs x 14) = 1
  --> h3 : Cnorm (Cs x 14) x (Csub (Cby (Cs x 9) 0 (Cget (Cs x 14) (Cs x 9))) 1 (Cget (Cs x 14) (Cs x 13))) = 1
  obtain ⟨e, m⟩ := ends_of e
  --> e : Ends rs (ten (Cs x 11)) (ten (Cs x 8)) (ten (Cs (Cs x 12) 11)) (ten (Cs x 9))
  --> m : TMir rs (ten (Cs x 11)) (ten (Cs x 8)) (ten (Cs (Cs x 12) 11)) (ten (Cs x 9))
  obtain ⟨d, P⟩ := (plain h2).ex
  --> d : Chance.Draw;  P : Pass (Cs x 14) d
  refine (and_iff_right_of_imp (m.loc rs_rs e.4)).2 ⟨e.5, Real.sqrt_nonneg _, fun s => Real.le_sqrt_of_sq_le ?_⟩
  --> s : Fin 27  ⊢ ‖ten (Cs x 9) s s‖ ^ 2 ≤ Cz x + √(Cxhi (Cs x 14) x)
  have k := (nv_blk _).ge.trans (P.norm h3 ((Is.get h0).step.sub (.get (flag.1 h1).2.1)))
  --> k : ∑ s, hs (blk (chan (ten (Cs x 9)) (ten 0) *ᵥ cst (ten (Cs x 9)) - 1 • cst (ten (Cs x 13))) s) ^ 2 ≤ Cxhi (Cs x 14) x
  grw [← diag_of h1 s, ← Real.le_sqrt_of_sq_le ((single_le_sum (fun _ _ => sq_nonneg _) (mem_univ s)).trans k), ← norm_le_hs, ← norm_tr,
    ← norm_tr (st x 13 s s), ← norm_add_le, sq, ← l2_opNorm_conjTranspose_mul_self]
  --> ⊢ ‖(ten (Cs x 9) s s)ᵀᴴ * (ten (Cs x 9) s s)ᵀ‖ ≤ ‖(st x 13 s s)ᵀ + blk (chan (ten (Cs x 9)) (ten 0) *ᵥ cst (ten (Cs x 9)) - 1 • cst (ten (Cs x 13))) s‖
  simp [show ∀ M N : State, blk (M - N) s = blk M s - blk N s from fun _ _ => rfl, e.5.blk, Matrix.one_apply]
end
end CT
end

section -- Prob.Flat
keep_only … (290 numbers) 
/-! A quadratic form with a flat spectrum is rarely much below its trace. The variables are averaged out one at a time. -/
namespace Prob
open Chance Finset Matrix
open Real (exp log)
set_option maxHeartbeats 200000
def signs : List ℝ → ℕ → ℝ
  | [], _ => 0
  | c :: l, r => c * (2 * (r % 2 : ℕ) - 1) + signs l (r / 2)
keep_only … (211 numbers)  in
theorem sum_signs (l : List ℝ) {v a : ℝ} (hv : (l.map (· ^ 2)).sum = v) (a0 : 0 ≤ a) (av : 2 * v * a ≤ 1) (b : ℝ) :
    ∑ r ∈ range (2 ^ l.length), exp (b * signs l r - a * signs l r ^ 2) ≤ 2 ^ l.length * exp ((v * a) ^ 2 - v * a + v * b ^ 2 / 2) := by
  induction l generalizing v a b with
  --> hv : (List.map (fun x => x ^ 2) []).sum = v
  --> ⊢ ∑ r ∈ range (2 ^ [].length), exp (b * signs [] r - a * signs [] r ^ 2) ≤ 2 ^ [].length * …
  | nil => simp [signs, ← hv]
  | cons c l ih =>
    --> c : ℝ
    --> ih : ∀ {v a : ℝ}, (List.map (fun x => x ^ 2) l).sum = v → 0 ≤ a → 2 * v * a ≤ 1 → ∀ (b : ℝ), ∑ r ∈ range (2 ^ l.length), exp (b * signs l r - a * signs l r ^ 2) ≤ 2 ^ l.length * exp ((v * a) ^ 2 - v * a + v * b ^ 2 / 2)
    --> hv : (List.map (fun x => x ^ 2) (c :: l)).sum = v
    --> ⊢ ∑ r ∈ range (2 ^ (c :: l).length), exp (b * signs (c :: l) r - a * signs (c :: l) r ^ 2) ≤ 2 ^ (c :: l).length * …
    obtain ⟨u, u0, hu, rfl⟩ : ∃ u ≥ 0, (l.map (· ^ 2)).sum = u ∧ c ^ 2 + u = v := ⟨_, List.sum_nonneg (by simp [sq_nonneg]), rfl, hv⟩
    --> ⊢ … ≤ 2 ^ (c :: l).length * exp (((c ^ 2 + u) * a) ^ 2 - (c ^ 2 + u) * a + (c ^ 2 + u) * b ^ 2 / 2)
    have t0 : 0 ≤ 1 - 2 * a * c ^ 2 := by linarith only [av, mul_nonneg u0 a0]
    have h := ih hu (mul_nonneg a0 t0) (by linear_combination av + 4 * u * sq_nonneg (a * c) + 2 * a * sq_nonneg c) (b * (1 - 2 * a * c ^ 2))
    --> h : ∑ r ∈ range (2 ^ l.length), exp (b * (1 - 2 * a * c ^ 2) * signs l r - a * (1 - 2 * a * c ^ 2) * signs l r ^ 2) ≤ 2 ^ l.length * exp ((u * (a * (1 - 2 * a * c ^ 2))) ^ 2 - u * (a * (1 - 2 * a * c ^ 2)) + u * (b * (1 - 2 * a * c ^ 2)) ^ 2 / 2)
    simp only [signs, List.length, pow_succ' _ l.length]
    --> ⊢ ∑ r ∈ range (2 * 2 ^ l.length), exp (b * (c * (2 * ↑(r % 2) - 1) + signs l (r / 2)) - a * (c * (2 * ↑(r % 2) - 1) + signs l (r / 2)) ^ 2) ≤ 2 * 2 ^ l.length * …
    rw [sum_digits _ _ fun i r => exp (b * (c * (2 * i - 1) + signs l r) - a * (c * (2 * i - 1) + signs l r) ^ 2), sum_comm]
    --> ⊢ ∑ y ∈ range (2 ^ l.length), ∑ x ∈ range 2, exp (b * (c * (2 * ↑x - 1) + signs l y) - a * (c * (2 * ↑x - 1) + signs l y) ^ 2) ≤ …
    refine (sum_le_sum fun r _ => ?_).trans ((mul_sum ..).ge.trans ((mul_le_mul_of_nonneg_left h
      (a := 2 * exp (c ^ 2 * (b ^ 2 / 2 - a))) (by positivity)).trans ?_))
    --> r : ℕ;  x✝ : r ∈ range (2 ^ l.length)
    --> ⊢ ∑ x ∈ range 2, exp (b * (c * (2 * ↑x - 1) + signs l r) - a * (c * (2 * ↑x - 1) + signs l r) ^ 2) ≤ 2 * exp (c ^ 2 * (b ^ 2 / 2 - a)) * exp (b * (1 - 2 * a * c ^ 2) * signs l r - a * (1 - 2 * a * c ^ 2) * signs l r ^ 2)
    · generalize signs l r = x
      --> x : ℝ
      --> ⊢ ∑ x_1 ∈ range 2, exp (b * (c * (2 * ↑x_1 - 1) + x) - a * (c * (2 * ↑x_1 - 1) + x) ^ 2) ≤ 2 * exp (c ^ 2 * (b ^ 2 / 2 - a)) * exp (b * (1 - 2 * a * c ^ 2) * x - a * (1 - 2 * a * c ^ 2) * x ^ 2)
      have := mul_le_mul_of_nonneg_left (Real.cosh_le_exp_half_sq (c * (b - 2 * a * x))) (Real.exp_nonneg (b * x - a * x ^ 2 - a * c ^ 2))
      --> this : exp (b * x - a * x ^ 2 - a * c ^ 2) * Real.cosh (c * (b - 2 * a * x)) ≤ exp (b * x - a * x ^ 2 - a * c ^ 2) * exp ((c * (b - 2 * a * x)) ^ 2 / 2)
      rw [Real.cosh_eq, mul_div, mul_add, div_le_iff₀' two_pos] at this
      --> this : exp (b * x - a * x ^ 2 - a * c ^ 2) * exp (c * (b - 2 * a * x)) + exp (b * x - a * x ^ 2 - a * c ^ 2) * exp (-(c * (b - 2 * a * x))) ≤ 2 * (exp (b * x - a * x ^ 2 - a * c ^ 2) * exp ((c * (b - 2 * a * x)) ^ 2 / 2))
      simp only [sum_range_succ, sum_range_zero, mul_assoc, ← Real.exp_add, zero_add] at this ⊢
      --> this : exp (b * x - a * x ^ 2 - a * c ^ 2 + c * (b - 2 * (a * x))) + exp (b * x - a * x ^ 2 - a * c ^ 2 + -(c * (b - 2 * (a * x)))) ≤ 2 * exp (b * x - a * x ^ 2 - a * c ^ 2 + (c * (b - 2 * (a * x))) ^ 2 / 2)
      --> ⊢ exp (b * (c * (2 * ↑0 - 1) + x) - a * (c * (2 * ↑0 - 1) + x) ^ 2) + exp (b * (c * (2 * ↑1 - 1) + x) - a * (c * (2 * ↑1 - 1) + x) ^ 2) ≤ 2 * exp (c ^ 2 * (b ^ 2 / 2 - a) + (b * ((1 - 2 * (a * c ^ 2)) * x) - a * ((1 - 2 * (a * c ^ 2)) * x ^ 2)))
      rw [add_comm]
      --> ⊢ … + exp (b * (c * (2 * ↑0 - 1) + x) - a * (c * (2 * ↑0 - 1) + x) ^ 2) ≤ …
      convert this using 3 <;> ring
    --> ⊢ 2 * exp (c ^ 2 * (b ^ 2 / 2 - a)) * (2 ^ l.length * exp ((u * (a * (1 - 2 * a * c ^ 2))) ^ 2 - u * (a * (1 - 2 * a * c ^ 2)) + u * (b * (1 - 2 * a * c ^ 2)) ^ 2 / 2)) ≤ …
    · rw [mul_mul_mul_comm, ← Real.exp_add]
      --> ⊢ 2 * 2 ^ l.length * exp (c ^ 2 * (b ^ 2 / 2 - a) + …) ≤ …
      refine mul_le_mul_of_nonneg_left (Real.exp_le_exp.2 ?_) (by positivity)
      --> ⊢ c ^ 2 * (b ^ 2 / 2 - a) + … ≤ … + (c ^ 2 + u) * b ^ 2 / 2
      linear_combination sq_nonneg (a * c ^ 2) + (u ^ 2 * a ^ 2 + u * b ^ 2 / 2) * pow_le_one₀ (n := 2) t0 (sub_le_self _ (by positivity))
keep_only … (117 numbers)  in
theorem Ex_exp_gauss (q : ℕ) {a : ℝ} (a0 : 0 ≤ a) (av : 2 * var * a ≤ 1) (b : ℝ) :
    Ex (fun d => exp (b * gauss d q - a * gauss d q ^ 2)) ≤ exp ((var * a) ^ 2 - var * a + var * b ^ 2 / 2) := by
  let D (l : List ℝ) := 128 :: 256 :: 512 :: 1024 :: 2048 :: 4096 :: 8192 :: 16384 :: 32768 :: l
  have hD (l r) : signs (D l) r = 256 * (r % 512 : ℕ) - 65408 + signs l (r / 512) := by
    simp only [show 512 = 2 * 2 * 2 * 2 * 2 * 2 * 2 * 2 * 2 from rfl, D, signs, Nat.div_div_eq_div_mul, Nat.mod_mul]
    push_cast
    ring
  have h := sum_signs (D (D (D (D (D (D (D []))))))) (by norm_num [D, var]) a0 av b
  --> h : ∑ r ∈ range (2 ^ (D (D (D (D (D (D (D []))))))).length), exp (b * signs (D (D (D (D (D (D (D []))))))) r - a * signs (D (D (D (D (D (D (D []))))))) r ^ 2) ≤ 2 ^ (D (D (D (D (D (D (D []))))))).length * exp ((var * a) ^ 2 - var * a + var * b ^ 2 / 2)
  rw [← div_le_iff₀' (by positivity), show List.length _ = 63 from rfl] at h
  --> h : (∑ r ∈ range (2 ^ 63), …) / 2 ^ 63 ≤ …
  generalize hF : signs _ = F at h
  --> F : ℕ → ℝ;  hF : signs (D (D (D (D (D (D (D []))))))) = F
  --> h : (∑ r ∈ range (2 ^ 63), exp (b * F r - a * F r ^ 2)) / 2 ^ 63 ≤ exp ((var * a) ^ 2 - var * a + var * b ^ 2 / 2)
  have e (d) : gauss d q = F (randint d q (2 ^ 63)) := by
    simp only [← hF, hD, Nat.div_div_eq_div_mul, signs.eq_1]
    push_cast [gauss, gaussN]
    ring
  simp only [e]
  --> ⊢ (Ex fun d => exp (b * F (randint d q (2 ^ 63)) - a * F (randint d q (2 ^ 63)) ^ 2)) ≤ …
  rwa [Ex_randint q _ fun r => exp (b * F r - a * F r ^ 2), avg_eq (by norm_num), Nat.cast_pow, Nat.cast_two]
variable {ι κ β : Type*}
def qform (s : Finset ι) (M : ι → ι → ℝ) (x : ι → ℝ) : ℝ := ∑ i ∈ s, ∑ j ∈ s, M i j * x i * x j
keep_only … (192 numbers)  in
theorem Ex_exp_form {e : ι → ℕ} (he : e.Injective) (s : Finset ι) (M : ι → ι → ℝ) (sym : ∀ i j, M i j = M j i)
    (psd : ∀ x, 0 ≤ qform s M x) (hM : ∀ i, 2 * var * M i i ≤ 1) :
    Ex (fun d => exp (-qform s M fun i => gauss d (e i))) ≤ exp (var ^ 2 * ∑ i ∈ s, ∑ j ∈ s, M i j ^ 2 - var * ∑ i ∈ s, M i i) := by
  classical
  have := var_pos
  --> this : 0 < var
  induction s using Finset.cons_induction generalizing M with
  --> psd : ∀ (x : ι → ℝ), 0 ≤ qform ∅ M x
  --> ⊢ (Ex fun d => exp (-qform ∅ M fun i => gauss d (e i))) ≤ exp (var ^ 2 * ∑ i ∈ ∅, ∑ j ∈ ∅, M i j ^ 2 - var * ∑ i ∈ ∅, M i i)
  | empty => simp [qform]
  | cons k s hk ih =>
    --> k : ι;  hk : k ∉ s
    --> ih : ∀ (M : ι → ι → ℝ), (∀ (i j : ι), M i j = M j i) → (∀ (x : ι → ℝ), 0 ≤ qform s M x) → (∀ (i : ι), 2 * var * M i i ≤ 1) → (Ex fun d => exp (-qform s M fun i => gauss d (e i))) ≤ exp (var ^ 2 * ∑ i ∈ s, ∑ j ∈ s, M i j ^ 2 - var * ∑ i ∈ s, M i i)
    --> psd : ∀ (x : ι → ℝ), 0 ≤ qform (cons k s hk) M x
    --> ⊢ (Ex fun d => exp (-qform (cons k s hk) M fun i => gauss d (e i))) ≤ exp (var ^ 2 * ∑ i ∈ cons k s hk, ∑ j ∈ cons k s hk, M i j ^ 2 - var * ∑ i ∈ cons k s hk, M i i)
    have E (x) : qform (cons k s hk) M x = M k k * x k ^ 2 + 2 * (∑ i ∈ s, M k i * x i) * x k + qform s M x := by
      simp only [qform, sum_cons, sum_add_distrib, mul_right_comm _ (x k), ← sum_mul]
      --> ⊢ (M k k * x k + ∑ i ∈ s, M i k * x i) * x k + ((∑ i ∈ s, M k i * x i) * x k + ∑ x_1 ∈ s, ∑ j ∈ s, M x_1 j * x x_1 * x j) = … + ∑ x_1 ∈ s, ∑ j ∈ s, M x_1 j * x x_1 * x j
      rw [sum_congr rfl fun i _ => congrArg (· * x i) (sym i k)]
      --> ⊢ (M k k * x k + ∑ i ∈ s, M k i * x i) * x k + … = …
      ring
    have P (x : ι → ℝ) (y) : 0 ≤ M k k * y ^ 2 + 2 * (∑ i ∈ s, M k i * x i) * y + qform s M x := by
      have := (psd fun i => if i ∈ s then x i else y).trans_eq (E _)
      --> this : 0 ≤ (M k k * (if k ∈ s then x k else y) ^ 2 + (2 * ∑ i ∈ s, M k i * if i ∈ s then x i else y) * if k ∈ s then x k else y) + qform s M fun i => if i ∈ s then x i else y
      simpa +contextual only [qform, hk, if_true, if_false] using this
    let M' (i j) := M i j - 2 * var * (M k i * M k j)
    have E' (x) : qform s M' x = qform s M x - 2 * var * (∑ i ∈ s, M k i * x i) ^ 2 := by
      rw [sq, sum_mul_sum]
      --> ⊢ qform s M' x = qform s M x - 2 * var * ∑ i ∈ s, ∑ j ∈ s, M k i * x i * (M k j * x j)
      simp only [qform, mul_sum, ← sum_sub_distrib, M']
      --> ⊢ ∑ x_1 ∈ s, ∑ x_2 ∈ s, (M x_1 x_2 - 2 * var * (M k x_1 * M k x_2)) * x x_1 * x x_2 = ∑ x_1 ∈ s, ∑ x_2 ∈ s, (M x_1 x_2 * x x_1 * x x_2 - 2 * var * (M k x_1 * x x_1 * (M k x_2 * x x_2)))
      congr! 2; /-> a✝¹ : x✝¹ ∈ s;  a✝ : x✝ ∈ s  ⊢ (M x✝¹ x✝ - 2 * var * (M k x✝¹ * M k x✝)) * x x✝¹ * x x✝ = M x✝¹ x✝ * x x✝¹ * x x✝ - 2 * var * (M k x✝¹ * x x✝¹ * (M k x✝ * x x✝)) -/ ring
    have P' (x) : 0 ≤ qform s M' x := by
      linear_combination P x (-2 * var * ∑ i ∈ s, M k i * x i) + 2 * var * (∑ i ∈ s, M k i * x i) ^ 2 * hM k - E' x
    have h := ih M' (fun i j => by simp only [M']; rw [sym, mul_comm (M k i)]) P' fun i => by linear_combination hM i + sq_nonneg (2 * var * M k i)
    --> h : (Ex fun d => exp (-qform s M' fun i => gauss d (e i))) ≤ exp (var ^ 2 * ∑ i ∈ s, ∑ j ∈ s, M' i j ^ 2 - var * ∑ i ∈ s, M' i i)
    have F : ∑ i ∈ s, ∑ j ∈ s, M' i j ^ 2 + 4 * var * qform s M' (M k) ≤ ∑ i ∈ s, ∑ j ∈ s, M i j ^ 2 := by
      simp only [qform, mul_sum, ← sum_add_distrib]
      --> ⊢ ∑ x ∈ s, ∑ x_1 ∈ s, (M' x x_1 ^ 2 + 4 * var * (M' x x_1 * M k x * M k x_1)) ≤ ∑ i ∈ s, ∑ j ∈ s, M i j ^ 2
      exact sum_le_sum fun i _ => sum_le_sum fun j _ => by linear_combination sq_nonneg (2 * var * M k i * M k j)
    refine ((Ex_congr fun d => ?_).trans (Ex_split (· ≠ e k) (fun _ => True) (fun d d' => exp (-qform s M fun i => gauss d (e i)) *
      exp (-2 * (∑ i ∈ s, M k i * gauss d (e i)) * gauss d' (e k) - M k k * gauss d' (e k) ^ 2)) (by clear * - he hk; uses <;> grind))).trans_le ?_
    --> d : Draw
    --> ⊢ … = exp (-qform s M fun i => gauss d (e i)) * exp ((-2 * ∑ i ∈ s, M k i * gauss d (e i)) * gauss d (e k) - M k k * gauss d (e k) ^ 2)
    · rw [E, ← Real.exp_add]
      --> ⊢ exp (-(M k k * gauss d (e k) ^ 2 + (2 * ∑ i ∈ s, M k i * gauss d (e i)) * gauss d (e k) + qform s M fun i => gauss d (e i))) = exp ((-qform s M fun i => gauss d (e i)) + …)
      exact congrArg exp (by ring)
    --> ⊢ (Ex fun d => Ex fun d' => exp (-qform s M fun i => gauss d (e i)) * exp ((-2 * ∑ i ∈ s, M k i * gauss d (e i)) * gauss d' (e k) - M k k * gauss d' (e k) ^ 2)) ≤ …
    refine (Ex_mono (fun d => ?_) (by uses) ?_).trans ((Ex_const_mul _).trans_le ((mul_le_mul_of_nonneg_left h
      (Real.exp_nonneg ((var * M k k) ^ 2 - var * M k k))).trans ?_))
    --> d : Draw  ⊢ (Ex …) ≤ exp ((var * M k k) ^ 2 - var * M k k) * exp (-qform s M' fun i => gauss d (e i))
    · grw [Ex_const_mul, Ex_exp_gauss _ (by simpa [qform] using P 0 1) (hM k), E', ← Real.exp_add, ← Real.exp_add]
      --> ⊢ exp ((-qform s M fun i => gauss d (e i)) + ((var * M k k) ^ 2 - var * M k k + var * … ^ 2 / 2)) ≤ exp ((var * M k k) ^ 2 - var * M k k + -((qform s M fun i => gauss d (e i)) - 2 * var * (∑ i ∈ s, M k i * gauss d (e i)) ^ 2))
      exact (congrArg exp (by ring)).le
    --> ⊢ Simple fun d => exp ((var * M k k) ^ 2 - var * M k k) * exp (-qform s M' fun i => gauss d (e i))
    · uses
    --> ⊢ exp ((var * M k k) ^ 2 - var * M k k) * exp (var ^ 2 * ∑ i ∈ s, ∑ j ∈ s, M' i j ^ 2 - var * ∑ i ∈ s, M' i i) ≤ …
    · simp only [← Real.exp_add, Real.exp_le_exp, sum_cons, sum_add_distrib, M', sum_sub_distrib, ← mul_sum, ← sq]
      --> ⊢ (var * M k k) ^ 2 - var * M k k + (var ^ 2 * ∑ x ∈ s, ∑ x_1 ∈ s, (M x x_1 - 2 * var * (M k x * M k x_1)) ^ 2 - var * (∑ x ∈ s, M x x - 2 * var * ∑ i ∈ s, M k i ^ 2)) ≤ var ^ 2 * (M k k ^ 2 + ∑ x ∈ s, M x k ^ 2 + (∑ i ∈ s, M k i ^ 2 + ∑ x ∈ s, ∑ j ∈ s, M x j ^ 2)) - var * (M k k + ∑ x ∈ s, M x x)
      rw [sum_congr rfl fun i _ => congrArg (· ^ 2) (sym i k)]
      --> ⊢ … ≤ var ^ 2 * (M k k ^ 2 + ∑ i ∈ s, M k i ^ 2 + …) - var * (M k k + ∑ x ∈ s, M x x)
      linear_combination var ^ 2 * F + 4 * var ^ 3 * P' (M k)
keep_only … (211 numbers)  in
theorem flat_test [Fintype ι] [Fintype κ] (K : Matrix κ ι ℝ) {e : β × ι → ℕ} {S : Finset β} {A : Draw → Prop} {H h ε : ℝ} (he : e.Injective)
    (hS : 88 ≤ #S) (H0 : 0 ≤ H) (hH : ∑ i, ∑ j, (Kᵀ * K) i j ^ 2 ≤ H ^ 2) (hA : Often ε A)
    (hh : ∀ d, A d → ∑ c ∈ S, ∑ a, (K *ᵥ column d e c) a ^ 2 ≤ h) : ∑ a, ∑ q, K a q ^ 2 ≤ h / #S / var + 2 * √(-Real.log ε / #S) * H := by
  have := var_pos
  --> this : 0 < var
  obtain ⟨test, L0, L1⟩ := And.intro hA.test hA.level
  --> test : ¬Pr A ≤ exp (- -log ε);  L0 : 0 < -log ε;  L1 : -log ε ≤ 22
  generalize -Real.log ε = L at test L0 L1 ⊢
  --> L : ℝ;  test : ¬Pr A ≤ exp (-L);  L0 : 0 < L;  L1 : L ≤ 22
  --> ⊢ ∑ a, ∑ q, K a q ^ 2 ≤ h / ↑(#S) / var + 2 * √(L / ↑(#S)) * H
  obtain ⟨c, hc, c0, c2⟩ : ∃ c, √(L / #S) = c ∧ 0 < c ∧ c ^ 2 = L / #S := ⟨_, rfl, by positivity, Real.sq_sqrt (by positivity)⟩
  have c1 : 2 * c ≤ 1 := le_of_sq_le_sq (by grw [mul_pow, c2, L1, ← hS]; norm_num) zero_le_one
  rw [hc, ← sub_le_iff_le_add', ← div_le_iff₀' (by positivity)]
  --> ⊢ (∑ a, ∑ q, K a q ^ 2 - h / ↑(#S) / var) / (2 * c) ≤ H
  refine le_of_not_gt fun k => ?_
  --> k : H < (∑ a, ∑ q, K a q ^ 2 - h / ↑(#S) / var) / (2 * c)  ⊢ False
  obtain ⟨G, lt, rfl⟩ : ∃ G > H, h = #S * var * (∑ a, ∑ q, K a q ^ 2 - 2 * c * G) := ⟨_, k, by field⟩
  have G0 := H0.trans_lt lt
  --> G0 : 0 < G
  replace hH := hH.trans (pow_le_pow_left₀ H0 lt.le 2)
  --> hH : ∑ i, ∑ j, (Kᵀ * K) i j ^ 2 ≤ G ^ 2
  have Q (t x) : qform univ (fun i j => t * (Kᵀ * K) i j) x = t * ∑ a, (K *ᵥ x) a ^ 2 := by
    simp only [qform, mulVec, dotProduct, sq, mul_apply, transpose_apply, Finset.sum_mul, Finset.mul_sum]
    --> ⊢ ∑ x_1, ∑ x_2, ∑ i, t * (K i x_1 * K i x_2) * x x_1 * x x_2 = ∑ x_1, ∑ x_2, ∑ i, t * (K x_1 i * x i * (K x_1 x_2 * x x_2))
    rw [sum_comm_cycle]
    --> ⊢ ∑ z, ∑ x_1, ∑ y, t * (K z x_1 * K z y) * x x_1 * x y = …
    congr! 3; /-> x✝² : κ;  a✝² : x✝² ∈ univ;  x✝¹ : ι;  a✝¹ : x✝¹ ∈ univ;  x✝ : ι;  a✝ : x✝ ∈ univ  ⊢ t * (K x✝² x✝¹ * K x✝² x✝) * x x✝¹ * x x✝ = t * (K x✝² x✝ * x x✝ * (K x✝² x✝¹ * x x✝¹)) -/ ring
  refine test <| (fair_columns he S (fun γ => c / G * ∑ a, ∑ q, K a q ^ 2 - c ^ 2 + -(c / G / var * ∑ a, (K *ᵥ γ) a ^ 2))
    fun e he => ⟨by uses, ?_⟩).tail _ fun d a => ?_
  --> he✝ : Function.Injective e✝
  --> hh : ∀ (d : Draw), A d → ∑ c ∈ S, ∑ a, (K *ᵥ column d e✝ c) a ^ 2 ≤ ↑(#S) * var * (∑ a, ∑ q, K a q ^ 2 - 2 * c * G)
  --> e : ι → ℕ
  --> ⊢ (Ex fun d => exp (c / G * ∑ a, ∑ q, K a q ^ 2 - c ^ 2 + -(c / G / var * ∑ a, (K *ᵥ fun q => gauss d (e q)) a ^ 2))) ≤ 1
  · simp only [Real.exp_add, Ex_const_mul, ← Q]
    --> ⊢ (exp (c / G * ∑ a, ∑ q, K a q ^ 2 - c ^ 2) * Ex fun d => exp (-qform univ (fun i j => c / G / var * (Kᵀ * K) i j) fun q => gauss d (e q))) ≤ 1
    grw [Ex_exp_form he _ _ (by simp [mul_apply, mul_comm]) (fun _ => by rw [Q]; positivity) fun i => ?_, ← Real.exp_add, Real.exp_le_one_iff]
    --> ⊢ c / G * ∑ a, ∑ q, K a q ^ 2 - c ^ 2 + (var ^ 2 * ∑ i, ∑ j, (c / G / var * (Kᵀ * K) i j) ^ 2 - var * ∑ i, c / G / var * (Kᵀ * K) i i) ≤ 0
    · simp only [mul_pow, ← Finset.mul_sum]
      --> ⊢ c / G * ∑ a, ∑ q, K a q ^ 2 - c ^ 2 + (var ^ 2 * ((c / G / var) ^ 2 * ∑ i, ∑ i_1, (Kᵀ * K) i i_1 ^ 2) - var * (c / G / var * ∑ i, (Kᵀ * K) i i)) ≤ 0
      grw [hH, sum_comm]
      --> ⊢ c / G * ∑ y, ∑ x, K x y ^ 2 - c ^ 2 + (var ^ 2 * ((c / G / var) ^ 2 * G ^ 2) - …) ≤ 0
      simp only [mul_apply, transpose_apply, ← sq]
      --> ⊢ c / G * ∑ y, ∑ x, K x y ^ 2 - c ^ 2 + (… - var * (c / G / var * ∑ y, ∑ x, K x y ^ 2)) ≤ 0
      exact le_of_eq (by field)
    --> i : ι  ⊢ 2 * var * (c / G / var * (Kᵀ * K) i i) ≤ 1
    rw [← Fintype.sum_prod_type'] at hH
    --> hH : ∑ x, (Kᵀ * K) x.1 x.2 ^ 2 ≤ G ^ 2
    grw [le_of_sq_le_sq (hH.trans' (single_le_sum (f := fun x : ι × ι => (Kᵀ * K) x.1 x.2 ^ 2) (fun _ _ => sq_nonneg _) (mem_univ (i, i)))) G0.le, ← c1]
    --> ⊢ 2 * var * (c / G / var * G) ≤ 2 * c
    exact le_of_eq (by field)
  --> d : Draw;  a : A d
  --> ⊢ L ≤ ∑ c_1 ∈ S, (c / G * ∑ a, ∑ q, K a q ^ 2 - c ^ 2 + -(c / G / var * ∑ a, (K *ᵥ column d e c_1) a ^ 2))
  · grw [sum_add_distrib, sum_neg_distrib, ← Finset.mul_sum, hh d a, sum_const, nsmul_eq_mul, ← (eq_div_iff (by positivity)).1 c2]
    --> ⊢ c ^ 2 * ↑(#S) ≤ ↑(#S) * (c / G * ∑ a, ∑ q, K a q ^ 2 - c ^ 2) + -(c / G / var * (↑(#S) * var * (∑ a, ∑ q, K a q ^ 2 - 2 * c * G)))
    exact le_of_eq (by field)
end Prob
end

section -- Z.C2.Lin
keep_only … (380 numbers) 
/-! A state is seen through row vectors `w x` in the classes `s x`. A channel pulls them back along the edges. -/
namespace CT.Sk
open Matrix Finset Numerics Chance Prob
set_option maxHeartbeats 200000
noncomputable section
variable {κ σ : Type} {T W₀ W R a b c : ℕ} {s : κ → Fin 27} {w w' : κ → Ix → ℝ} {Z Z' : Tn} {X : State} {v v' : ℝ}
abbrev Out (W : ℕ) (s : Fin 27) := {t : Fin 27 // Cwt W s t ≠ 0}
abbrev Next (W : ℕ) (s : κ → Fin 27) := Σ x, Out W (s x)
abbrev tip (W : ℕ) (s : κ → Fin 27) (x : Next W s) : Fin 27 := x.2
def pull (W : ℕ) (s : κ → Fin 27) (w : κ → Ix → ℝ) (Z : Tn) (x : Next W s) : Ix → ℝ := w x.1 ᵥ* Z (s x.1) x.2
def clip (T t : ℕ) (u : Ix → ℝ) (q : Ix) : ℝ := if q.2 < Cwid T t q.1 then Cyu T * u q else 0
def sgk (x k : ℕ) : ℝ := if x / 3 = k then Csg x else 0
def mix (W : ℕ) (s : κ → Fin 27) : (Next W s × Fin 18 → ℝ) →ₗ[ℝ] κ × Fin 18 → ℝ where
  toFun y x := ∑ t : Out W (s x.1), ∑ g : Fin 18, wgt W (s x.1) t * Csg (Ctc W (s x.1) t x.2 g) * y (⟨x.1, t⟩, g)
  map_add' _ _ := by ext; /-> x✝ : κ × Fin 18  ⊢ ∑ t, ∑ g, wgt W ↑(s x✝.1) ↑↑t * Csg (Ctc W ↑(s x✝.1) ↑↑t ↑x✝.2 ↑g) * (x✝² + x✝¹) (⟨x✝.1, t⟩, g) = ((fun x => ∑ t, ∑ g, wgt W ↑(s x.1) ↑↑t * Csg (Ctc W ↑(s x.1) ↑↑t ↑x.2 ↑g) * x✝² (⟨x.1, t⟩, g)) + fun x => ∑ t, ∑ g, wgt W ↑(s x.1) ↑↑t * Csg (Ctc W ↑(s x.1) ↑↑t ↑x.2 ↑g) * x✝¹ (⟨x.1, t⟩, g)) x✝ -/ simp only [Pi.add_apply, mul_add, sum_add_distrib]
  map_smul' c _ := by ext; /-> x✝ : κ × Fin 18  ⊢ ∑ t, ∑ g, wgt W ↑(s x✝.1) ↑↑t * Csg (Ctc W ↑(s x✝.1) ↑↑t ↑x✝.2 ↑g) * (c • x✝¹) (⟨x✝.1, t⟩, g) = ((RingHom.id ℝ) c • fun x => ∑ t, ∑ g, wgt W ↑(s x.1) ↑↑t * Csg (Ctc W ↑(s x.1) ↑↑t ↑x.2 ↑g) * x✝¹ (⟨x.1, t⟩, g)) x✝ -/ simp only [Pi.smul_apply, smul_eq_mul, Finset.mul_sum, RingHom.id_apply, mul_left_comm c]
lemma mem_rows {r : Fin CD} : r ∈ rows a b ↔ a ≤ r ∧ r < b := mem_filter_univ r
lemma card_rows (h : b ≤ CD) : #(rows a b) = b - a := by
  rw [← Nat.card_Ico, ← card_attachFin _ fun _ k => (mem_Ico.1 k).2.trans_le h]
  --> ⊢ #(rows a b) = #((Ico a b).attachFin ⋯)
  exact congrArg _ (by ext; /-> a✝ : Fin CD  ⊢ a✝ ∈ rows a b ↔ a✝ ∈ (Ico a b).attachFin ⋯ -/ rw [mem_rows, mem_attachFin, mem_Ico])
lemma sum_out {s : Fin 27} (f : Fin 27 → ℝ) (h : ∀ t : Fin 27, Cwt W s t = 0 → f t = 0) : ∑ t, f t = ∑ t : Out W s, f t :=
  (sum_filter_of_ne fun t _ => mt (h t)).symm.trans (sum_subtype _ mem_filter_univ f)
lemma view_chan (h : Csel W = 1) (e : Edges Z W) (r) :
    slice r (view s w (chan Z (ten W) *ᵥ X)) = mix W s (slice r (view (tip W s) (pull W s w Z) X)) := by
  ext x
  --> x : κ × Fin 18
  --> ⊢ (slice r) (view s w (chan Z (ten W) *ᵥ X)) x = (mix W s) ((slice r) (view (tip W s) (pull W s w Z) X)) x
  dsimp only [mix, LinearMap.coe_mk, AddHom.coe_mk]
  --> ⊢ … = ∑ t, ∑ g, wgt W ↑(s x.1) ↑↑t * Csg (Ctc W ↑(s x.1) ↑↑t ↑x.2 ↑g) * (slice r) (view (tip W s) (pull W s w Z) X) (⟨x.1, t⟩, g)
  change (w x.1 ᵥ* _) _ = _
  --> ⊢ (w x.1 ᵥ* blk (chan Z (ten W) *ᵥ X) (s x.1)) (x.2, r) = …
  rw [blk_chan, vecMul_sum, Finset.sum_apply, sum_out _ fun t k => by simp [e (s x.1) t k]]
  --> ⊢ ∑ t, (w x.1 ᵥ* (Z (s x.1) ↑t * blk X ↑t * (ten W (s x.1) ↑t)ᵀ)) (x.2, r) = …
  refine sum_congr rfl fun t _ => ?_
  --> t : Out W (s x.1);  x✝ : t ∈ univ
  --> ⊢ (w x.1 ᵥ* (Z (s x.1) ↑t * blk X ↑t * (ten W (s x.1) ↑t)ᵀ)) (x.2, r) = ∑ g, wgt W ↑(s x.1) ↑↑t * Csg (Ctc W ↑(s x.1) ↑↑t ↑x.2 ↑g) * (slice r) (view (tip W s) (pull W s w Z) X) (⟨x.1, t⟩, g)
  rw [← vecMul_vecMul, ← vecMul_vecMul, vecMul_transpose]
  --> ⊢ (ten W (s x.1) ↑t *ᵥ w x.1 ᵥ* Z (s x.1) ↑t ᵥ* blk X ↑t) (x.2, r) = …
  simp only [mulVec, dotProduct, sel_ent h, Fintype.sum_prod_type, ite_mul, zero_mul, Fintype.sum_ite_eq]
  --> ⊢ ∑ x_1, wgt W ↑(s x.1) ↑↑t * Csg (Ctc W ↑(s x.1) ↑↑t ↑x.2 ↑x_1) * (w x.1 ᵥ* Z (s x.1) ↑t ᵥ* blk X ↑t) (x_1, r) = …
  rfl
lemma view_local : view s w (chan 1 Z *ᵥ X) = view s (view s w X) (cst Z) := funext fun x => by
  --> ⊢ view s w (chan 1 Z *ᵥ X) x = view s (view s w X) (cst Z) x
  rw [view, On.one.blk, id, one_apply_eq, Matrix.one_mul, ← vecMul_vecMul]; /-> ⊢ w x ᵥ* blk X (s x) ᵥ* (Z (s x) (s x))ᵀ = view s (view s w X) (cst Z) x -/ rfl
lemma wgt_sq : wgt W a b ^ 2 = Cwt W a b / Cwd W a b := Real.sq_sqrt (by positivity)
lemma heavy (h : Cyheavy a b v = 1) : 1 ≤ a / b * v := by
  rw [div_mul_eq_mul_div, one_le_div (Nat.cast_pos.2 (flag.1 h).1)]
  --> ⊢ ↑b ≤ ↑a * v
  exact (flag.1 h).2
keep_only … (58 numbers)  in
lemma cast_prod : Cymul a b = Csg a * Csg b + 1 := by
  rw [Cymul, Nat.add_mod, Nat.mul_mod, Nat.add_mod a, Nat.add_mod b, Csg, Csg]
  --> ⊢ ↑(((a % 3 + 2 % 3) % 3 * ((b % 3 + 2 % 3) % 3) % 3 + 1 % 3) % 3) = (↑(a % 3) - 1) * (↑(b % 3) - 1) + 1
  have := a.mod_lt three_pos
  --> this : a % 3 < 3
  have := b.mod_lt three_pos
  --> this : b % 3 < 3
  interval_cases a % 3 <;> interval_cases b % 3 <;> norm_num
lemma sg_prod : Csg (Cymul a b) = Csg a * Csg b := by
  rw [Csg, show Cymul a b % 3 = Cymul a b from Nat.mod_mod .., cast_prod, add_sub_cancel_right]
def route (W₀ W s v t a g : ℕ) : ℕ := Cymul (Ctc W s v a (Cyin W s v a)) (Ctc W₀ v t (Cyin W s v a) g)
keep_only … (106 numbers)  in
lemma mix_mix (h : Cyfit W₀ W = 1) (y x a) : top (mix W s (mix W₀ (tip W s) y)) (x, a) = ∑ v : Out W (s x), ∑ t : Out W₀ v,
    ∑ g : Fin 18, wgt W (s x) v * wgt W₀ v t * Csg (route W₀ W (s x) v t a g) * y (⟨⟨x, v⟩, t⟩, g) := by
  dsimp only [top, LinearMap.funLeft_apply, mix, LinearMap.coe_mk, AddHom.coe_mk]
  --> ⊢ ∑ t, ∑ g, wgt W ↑(s x) ↑↑t * Csg (Ctc W ↑(s x) ↑↑t ↑(low a) ↑g) * ∑ t_1, ∑ g_1, wgt W₀ ↑(tip W s ⟨x, t⟩) ↑↑t_1 * Csg (Ctc W₀ ↑(tip W s ⟨x, t⟩) ↑↑t_1 ↑g ↑g_1) * y (⟨⟨x, t⟩, t_1⟩, g_1) = …
  refine sum_congr rfl fun v _ => (Fintype.sum_eq_single (low ⟨Cyin W (s x) v a, Nat.mod_lt _ two_pos⟩) fun i ne => ?_).trans
    ((Finset.mul_sum ..).trans (sum_congr rfl fun t _ => (Finset.mul_sum ..).trans (sum_congr rfl fun g _ => ?_)))
  --> v : Out W (s x);  x✝ : v ∈ univ;  i : Fin 18;  ne : i ≠ low ⟨Cyin W ↑(s x) ↑↑v ↑a, ⋯⟩
  --> ⊢ wgt W ↑(s x) ↑↑v * Csg (Ctc W ↑(s x) ↑↑v ↑(low a) ↑i) * ∑ t, ∑ g, wgt W₀ ↑(tip W s ⟨x, v⟩) ↑↑t * Csg (Ctc W₀ ↑(tip W s ⟨x, v⟩) ↑↑t ↑i ↑g) * y (⟨⟨x, v⟩, t⟩, g) = 0
  · simp [sg1 ((((flag.1 h).2.2 _ (s x).2 v v.1.2).resolve_left v.2 a a.2 i i.2).resolve_left (Fin.val_ne_of_ne ne))]
  --> v : Out W (s x);  x✝² : v ∈ univ;  t : Out W₀ (tip W s ⟨x, v⟩);  x✝¹ : t ∈ univ;  g : Fin 18
  --> x✝ : g ∈ univ
  --> ⊢ wgt W ↑(s x) ↑↑v * Csg (Ctc W ↑(s x) ↑↑v ↑(low a) ↑(low ⟨Cyin W ↑(s x) ↑↑v ↑a, ⋯⟩)) * (wgt W₀ ↑(tip W s ⟨x, v⟩) ↑↑t * Csg (Ctc W₀ ↑(tip W s ⟨x, v⟩) ↑↑t ↑(low ⟨Cyin W ↑(s x) ↑↑v ↑a, ⋯⟩) ↑g) * y (⟨⟨x, v⟩, t⟩, g)) = …
  · simp only [route, sg_prod, Fin.val_castAdd]
    --> ⊢ wgt W ↑(s x) ↑↑v * Csg (Ctc W (↑(s x)) (↑↑v) (↑a) (Cyin W ↑(s x) ↑↑v ↑a)) * (wgt W₀ ↑(tip W s ⟨x, v⟩) ↑↑t * Csg (Ctc W₀ (↑(tip W s ⟨x, v⟩)) (↑↑t) (Cyin W ↑(s x) ↑↑v ↑a) ↑g) * y (⟨⟨x, v⟩, t⟩, g)) = wgt W ↑(s x) ↑↑v * wgt W₀ ↑↑v ↑↑t * (Csg (Ctc W (↑(s x)) (↑↑v) (↑a) (Cyin W ↑(s x) ↑↑v ↑a)) * Csg (Ctc W₀ (↑↑v) (↑↑t) (Cyin W ↑(s x) ↑↑v ↑a) ↑g)) * y (⟨⟨x, v⟩, t⟩, g)
    ring
def Keys (T R : ℕ) : Prop := ∀ (t : Fin 27) (b : Fin 18), ∀ g < 18,
  Ctc T t t g b % 3 = 1 ∨ g < Cyslots T ∧ Cykey T R (Cwid T t b) (Ctc T t t g b / 3) = 1
keep_only … (140 numbers)  in
lemma Keys.entry (h : Keys T R) (loc : Ctw T = 0) (d t g u q) {r : Fin CD} (hr : r < R) : u q * rten (Cmx d) T t t (g, r) q =
    ∑ k ∈ Ico (Cto T) (Cto (T + 1)), gauss d ((k * CD + r) * CD + q.2) * (clip T t u q * sgk (Ctc T t t g q.1) k) := by
  simp only [rten, of_apply, sgk, mul_ite, mul_zero, sum_ite_eq]
  --> ⊢ u q * (wgt T ↑t ↑t * cod (Cmx d) (Ctc T ↑t ↑t ↑g ↑q.1) r q.2) = if Ctc T ↑t ↑t ↑g ↑q.1 / 3 ∈ Ico (Cto T) (Cto (T + 1)) then gauss d ((Ctc T ↑t ↑t ↑g ↑q.1 / 3 * CD + ↑r) * CD + ↑q.2) * (clip T (↑t) u q * Csg (Ctc T ↑t ↑t ↑g ↑q.1)) else 0
  obtain h | ⟨-, h⟩ := h t q.1 g g.2
  --> h : Ctc T ↑t ↑t ↑g ↑q.1 % 3 = 1
  · simp [cod0 h, sg1 h]
  --> h : Cykey T R (Cwid T ↑t ↑q.1) (Ctc T ↑t ↑t ↑g ↑q.1 / 3) = 1
  obtain ⟨h1, h2, h3, h4, h5, h6, h7⟩ := flag.1 h
  --> h1 : Cto T ≤ Ctc T ↑t ↑t ↑g ↑q.1 / 3;  h2 : Ctc T ↑t ↑t ↑g ↑q.1 / 3 < Cto (T + 1)
  --> h3 : 0 < Ctc T ↑t ↑t ↑g ↑q.1 / 3;  h4 : CNG ≤ Ctc T ↑t ↑t ↑g ↑q.1 / 3
  --> h5 : R ≤ Cmr (Ctc T ↑t ↑t ↑g ↑q.1 / 3);  h6 : Cmc (Ctc T ↑t ↑t ↑g ↑q.1 / 3) = Cwid T ↑t ↑q.1
  --> h7 : Cunit (Ctc T ↑t ↑t ↑g ↑q.1 / 3) = Cyu T
  rw [if_pos (mem_Ico.2 ⟨h1, h2⟩), cod, CM.key, if_neg h3.ne', Matrix.smul_apply, of_apply, Cmx, if_neg h4.not_gt, h6, h7, clip,
    show wgt T t t = 1 by simp [wgt, Cwt, Cwd, loc], gauss, show gaussN = Pgauss from rfl]
  --> ⊢ u q * (1 * Csg (Ctc T ↑t ↑t ↑g ↑q.1) • if ↑r < Cmr (Ctc T ↑t ↑t ↑g ↑q.1 / 3) ∧ ↑q.2 < Cwid T ↑t ↑q.1 then (↑(Pgauss d …) - 524288) * Cyu T else 0) = (↑(Pgauss d ((Ctc T ↑t ↑t ↑g ↑q.1 / 3 * CD + ↑r) * CD + ↑q.2)) - 524288) * ((if ↑q.2 < Cwid T ↑t ↑q.1 then Cyu T * u q else 0) * Csg (Ctc T ↑t ↑t ↑g ↑q.1))
  simp only [hr.trans_le h5, true_and, smul_eq_mul]
  --> ⊢ u q * (1 * (Csg (Ctc T ↑t ↑t ↑g ↑q.1) * if ↑q.2 < Cwid T ↑t ↑q.1 then … else 0)) = …
  split_ifs <;> ring
def coef (T : ℕ) (f : ℕ → ℕ) (t b k : ℕ) : ℝ := ∑ g : Fin 18, Csg (f g) * sgk (Ctc T t t g b) k
keep_only … (162 numbers)  in
lemma Keys.gram (h : Keys T R) (f f' : ℕ → ℕ → ℕ) (t u : Fin 27) (b e : Fin 18) :
    let term (a g h) := Cymul (Cymul (f a g) (f' a h)) (Cymul (Ctc T t t g b) (Ctc T u u h e))
    ∑ k ∈ Ico (Cto T) (Cto (T + 1)), ∑ a : Fin 2, coef T (f a) t b k * coef T (f' a) u e k = (∑ g ∈ range (Cyslots T), ∑ h ∈ range (Cyslots T),
      if Cysame (Ctc T t t g b) (Ctc T u u h e) = 0 then 2 else term 0 g h + term 1 g h : ℕ) - (Cyslots T * (Cyslots T * 2) : ℕ) := by
  have m : range (Cyslots T) ⊆ range 18 := range_mono (min_le_left ..)
  have E (t : Fin 27) (b : Fin 18) (f k) : coef T f t b k = ∑ g ∈ range (Cyslots T), Csg (f g) * sgk (Ctc T t t g b) k := by
    rw [sum_subset m fun g p q => ?_, sum_range, coef]
    --> g : ℕ;  p : g ∈ range 18;  q : g ∉ range (Cyslots T)  ⊢ Csg (f g) * sgk (Ctc T (↑t) (↑t) g ↑b) k = 0
    simp [sgk, sg1 ((h t b g (mem_range.1 p)).resolve_right fun k => q (mem_range.2 k.1))]
  have F (n) : Cyslots T * n = ∑ _ ∈ range (Cyslots T), n := by simp
  --> F : ∀ (n : ℕ), Cyslots T * n = ∑ x ∈ range (Cyslots T), n
  simp only [E, F, sum_mul_sum, Fin.sum_univ_two, ← sum_add_distrib, sum_comm (s := Ico (Cto T) _), Nat.cast_sum, ← sum_sub_distrib]
  refine sum_congr rfl fun g hg => sum_congr rfl fun g' _ => ?_
  --> g : ℕ;  hg : g ∈ range (Cyslots T);  g' : ℕ;  x✝ : g' ∈ range (Cyslots T)  ⊢ (long)
  replace h := (h t b g (mem_range.1 (m hg))).imp_right fun h => mem_Ico.2 ((flag.1 h.2).imp_right (·.1))
  --> h : Ctc T (↑t) (↑t) g ↑b % 3 = 1 ∨ Ctc T (↑t) (↑t) g ↑b / 3 ∈ Ico (Cto T) (Cto (T + 1))  ⊢ (long)
  generalize Ctc T t t g b = x at h ⊢
  --> x : ℕ;  h : x % 3 = 1 ∨ x / 3 ∈ Ico (Cto T) (Cto (T + 1))
  --> ⊢ ∑ x_1 ∈ Ico (Cto T) (Cto (T + 1)), (Csg (f (↑0) g) * sgk x x_1 * (Csg (f' (↑0) g') * sgk (Ctc T (↑u) (↑u) g' ↑e) x_1) + Csg (f (↑1) g) * sgk x x_1 * (Csg (f' (↑1) g') * sgk (Ctc T (↑u) (↑u) g' ↑e) x_1)) = ↑(if Cysame x (Ctc T (↑u) (↑u) g' ↑e) = 0 then 2 else Cymul (Cymul (f 0 g) (f' 0 g')) (Cymul x (Ctc T (↑u) (↑u) g' ↑e)) + Cymul (Cymul (f 1 g) (f' 1 g')) (Cymul x (Ctc T (↑u) (↑u) g' ↑e))) - ↑2
  generalize Ctc T u u g' e = y
  --> y : ℕ
  --> ⊢ ∑ x_1 ∈ Ico (Cto T) (Cto (T + 1)), (Csg (f (↑0) g) * sgk x x_1 * (Csg (f' (↑0) g') * sgk y x_1) + Csg (f (↑1) g) * sgk x x_1 * (Csg (f' (↑1) g') * sgk y x_1)) = ↑(if Cysame x y = 0 then 2 else Cymul (Cymul (f 0 g) (f' 0 g')) (Cymul x y) + Cymul (Cymul (f 1 g) (f' 1 g')) (Cymul x y)) - ↑2
  by_cases hx : x % 3 = 1
  --> hx : x % 3 = 1
  · simp [Cysame, sgk, hx, sg1]
  --> hx : ¬x % 3 = 1
  by_cases hy : y % 3 = 1
  --> hy : y % 3 = 1
  · simp [Cysame, sgk, hy, sg1]
  --> hy : ¬y % 3 = 1
  rw [sum_eq_single_of_mem _ (h.resolve_left hx) fun k _ ne => by simp [sgk, ne.symm]]
  --> ⊢ Csg (f (↑0) g) * sgk x (x / 3) * (Csg (f' (↑0) g') * sgk y (x / 3)) + Csg (f (↑1) g) * sgk x (x / 3) * (Csg (f' (↑1) g') * sgk y (x / 3)) = …
  by_cases k : y / 3 = x / 3 <;> simp [Cysame, sgk, hx, hy, k, cast_prod, sg_prod]
  --> k : y / 3 = x / 3
  --> ⊢ Csg (f 0 g) * Csg x * (Csg (f' 0 g') * Csg y) + Csg (f 1 g) * Csg x * (Csg (f' 1 g') * Csg y) = Csg (f 0 g) * Csg (f' 0 g') * (Csg x * Csg y) + 1 + (Csg (f 1 g) * Csg (f' 1 g') * (Csg x * Csg y) + 1) - 2
  ring
keep_only … (128 numbers)  in
lemma le_sum_sq [Fintype σ] {Q : Finset κ} (f c : σ → ℝ) (M : σ → κ → ℝ)
    (h : ∀ i, f i ≠ 0 → 1 ≤ c i ^ 2 * ∑ q ∈ Q, M i q * M i q ∧ ∀ j ≠ i, f j ≠ 0 → ∑ q ∈ Q, M i q * M j q = 0) :
    ∑ i, f i ^ 2 ≤ ∑ q ∈ Q, (∑ i, f i * c i * M i q) ^ 2 := by
  simp only [sq, sum_mul_sum, sum_comm (s := Q), fun i j q => mul_mul_mul_comm (f i * c i) (M i q) (f j * c j) (M j q), ← Finset.mul_sum]
  --> ⊢ ∑ x, f x * f x ≤ ∑ x, ∑ x_1, f x * c x * (f x_1 * c x_1) * ∑ i ∈ Q, M x i * M x_1 i
  refine sum_le_sum fun i _ => ?_
  --> i : σ;  x✝ : i ∈ univ  ⊢ f i * f i ≤ ∑ x, f i * c i * (f x * c x) * ∑ i_1 ∈ Q, M i i_1 * M x i_1
  by_cases k : f i = 0
  --> k : f i = 0
  · simp [k]
  --> k : ¬f i = 0
  rw [Fintype.sum_eq_single i fun j ne => by by_cases l : f j = 0 <;> simp [l, (h i k).2 j ne]]
  --> ⊢ f i * f i ≤ f i * c i * (f i * c i) * ∑ i_1 ∈ Q, M i i_1 * M i i_1
  linear_combination f i ^ 2 * (h i k).1
lemma sum_inj [Fintype σ] {S : Finset κ} {f : κ → ℝ} {g : σ → ℝ} (e : κ → σ) (he : e.Injective) (g0 : ∀ b, 0 ≤ g b)
    (h : ∀ a ∈ S, f a ≤ g (e a)) : ∑ a ∈ S, f a ≤ ∑ b, g b :=
  (sum_le_sum h).trans ((sum_map S ⟨e, he⟩ g).ge.trans (sum_le_univ_sum_of_nonneg g0))
variable [Fintype κ] [Fintype σ] {y y' : Draw → Fin CD → κ × Fin 18 → ℝ}
keep_only … (116 numbers)  in
lemma spread (h : Cspread W = 1) (y) : ∑ x, top y x ^ 2 ≤ ∑ x, mix W s y x ^ 2 := by
  have k (s) (t : Out W s) (g : Fin 2) : ∃ a : Fin 18, 1 ≤ (wgt W s t * Csg (Ctc W s t a g)) ^ 2 ∧
      ∀ q ≠ (t, low g), Csg (Ctc W s q.1 a q.2) = 0 := by
    obtain ⟨h1, h2, h3⟩ := flag.1 (((flag.1 h).2 s s.2 t t.1.2 g g.2).resolve_left t.2)
    --> h1 : Cyfind W (↑s) (↑↑t) (↑g) 17 < 18
    --> h2 : Cyheavy (Cwt W ↑s ↑↑t) (Cwd W ↑s ↑↑t) (Csg (Ctc W (↑s) (↑↑t) (Cyfind W (↑s) (↑↑t) (↑g) 17) ↑g) ^ 2) = 1
    --> h3 : ∀ u < 27, Cwt W (↑s) u = 0 ∨ ∀ h < 18, Ctc W (↑s) u (Cyfind W (↑s) (↑↑t) (↑g) 17) h % 3 = 1 ∨ u = ↑↑t ∧ h = ↑g
    exact ⟨⟨_, h1⟩, (heavy h2).trans_eq (by rw [mul_pow, wgt_sq]), fun q ne => sg1 (((h3 q.1 q.1.1.2).resolve_left q.1.2 q.2 q.2.2).resolve_right
      fun e => ne (by ext; /-> q : Out W s × Fin 18;  ne : q ≠ (t, low g);  e : ↑↑q.1 = ↑↑t ∧ ↑q.2 = ↑g  ⊢ ↑↑q.1 = ↑↑(t, low g).1 -/ exacts [e.1, e.2]))⟩
  choose a h1 h0 using k
  --> a : (s : Fin 27) → Out W s → Fin 2 → Fin 18
  --> h1 : ∀ (s : Fin 27) (t : Out W s) (g : Fin 2), 1 ≤ (wgt W ↑s ↑↑t * Csg (Ctc W ↑s ↑↑t ↑(a s t g) ↑g)) ^ 2
  --> h0 : ∀ (s : Fin 27) (t : Out W s) (g : Fin 2) (q : Out W s × Fin 18), q ≠ (t, low g) → Csg (Ctc W ↑s ↑↑q.1 ↑(a s t g) ↑q.2) = 0
  refine sum_inj (fun x => (x.1.1, a _ x.1.2 x.2)) ?_ (fun _ => sq_nonneg _) fun ⟨⟨x, t⟩, g⟩ _ => ?_
  --> ⊢ Function.Injective fun x => (x.1.fst, a (s x.1.fst) x.1.snd x.2)
  · rintro ⟨⟨x, t⟩, g⟩ ⟨⟨x', u⟩, g'⟩ e
    --> g : Fin 2;  x : κ;  t : Out W (s x);  g' : Fin 2;  x' : κ;  u : Out W (s x')
    --> e : (fun x => (x.1.fst, a (s x.1.fst) x.1.snd x.2)) (⟨x, t⟩, g) = (fun x => (x.1.fst, a (s x.1.fst) x.1.snd x.2)) (⟨x', u⟩, g')
    --> ⊢ (⟨x, t⟩, g) = (⟨x', u⟩, g')
    obtain ⟨rfl, e⟩ : x = x' ∧ a (s x) t g = a (s x') u g' := Prod.mk.inj e
    --> ⊢ (⟨x, t⟩, g) = (⟨x, u⟩, g')
    have : (t, low g) = (u, low g') := by_contra fun ne => (h1 _ t g).not_gt (by rw [e]; erw [h0 _ _ _ _ ne]; /-> ne : ¬(t, low g) = (u, low g')  ⊢ (wgt W ↑(s x) ↑↑t * 0) ^ 2 < 1 -/ norm_num)
    rw [(Prod.mk.inj this).1, Fin.castAdd_injective _ _ (Prod.mk.inj this).2]
  --> x✝¹ : Next W s × Fin 2;  x : κ;  t : Out W (s x);  g : Fin 2;  x✝ : (⟨x, t⟩, g) ∈ univ
  --> ⊢ top y (⟨x, t⟩, g) ^ 2 ≤ (mix W s) y ((⟨x, t⟩, g).1.fst, a (s (⟨x, t⟩, g).1.fst) (⟨x, t⟩, g).1.snd (⟨x, t⟩, g).2) ^ 2
  · dsimp only [mix, LinearMap.coe_mk, AddHom.coe_mk]
    --> ⊢ top y (⟨x, t⟩, g) ^ 2 ≤ (∑ t_1, ∑ g_1, wgt W ↑(s x) ↑↑t_1 * Csg (Ctc W ↑(s x) ↑↑t_1 ↑(a (s x) t g) ↑g_1) * y (⟨x, t_1⟩, g_1)) ^ 2
    rw [← Fintype.sum_prod_type', Fintype.sum_eq_single (t, low g) fun q ne => by simp only [h0 _ _ _ q ne, mul_zero, zero_mul], mul_pow]
    --> ⊢ top y (⟨x, t⟩, g) ^ 2 ≤ (wgt W ↑(s x) ↑↑(t, low g).1 * Csg (Ctc W ↑(s x) ↑↑(t, low g).1 ↑(a (s x) t g) ↑(t, low g).2)) ^ 2 * y (⟨x, (t, low g).1⟩, (t, low g).2) ^ 2
    exact le_mul_of_one_le_left (sq_nonneg _) (h1 _ t g)
/-- `y · r` is one linear map, of squared Frobenius norm at least `v` in slots 0 and 1, of row `r` of the keys in `[a, b)`. -/
def Lin (a b R : ℕ) (y : Draw → Fin CD → κ × Fin 18 → ℝ) (v : ℝ) : Prop :=
  a ≤ b ∧ ∃ K : ℕ → Fin CD → κ × Fin 18 → ℝ, v ≤ ∑ k ∈ Ico a b, ∑ j, ∑ x, top (K k j) x ^ 2 ∧
    ∀ d (r : Fin CD), r < R → y d r = ∑ k ∈ Ico a b, ∑ j : Fin CD, gauss d ((k * CD + r) * CD + j) • K k j
keep_only … (144 numbers)  in
lemma iso (h : Cyiso T W₀ W R = 1) (fit : Cyfit W₀ W = 1) (u : Next W₀ (tip W s) → Ix → ℝ) : Lin (Cto T) (Cto (T + 1)) R
    (fun d r => mix W s (mix W₀ _ (slice r (view (tip W₀ _) u (cst (rten (Cmx d) T)))))) (∑ x, ∑ q, clip T (tip W₀ _ x) (u x) q ^ 2) := by
  obtain ⟨loc, le, h⟩ := flag.1 h
  --> loc : Ctw T = 0;  le : Cto T ≤ Cto (T + 1)
  have hk : Keys T R := fun t b => flag.1 (h t t.2 b b.2).1
  refine ⟨le, fun k j => mix W s <| mix W₀ (tip W s) fun x => ∑ b, clip T x.1.2 (u x.1) (b, j) * sgk (Ctc T x.1.2 x.1.2 x.2 b) k, ?_, fun d r hr => ?_⟩
  --> ⊢ ∑ x, … ≤ ∑ k ∈ Ico (Cto T) (Cto (T + 1)), ∑ j, ∑ x, top ((fun k j => (mix W s) ((mix W₀ (tip W s)) fun x => ∑ b, clip T (↑↑x.1.snd) (u x.1) (b, j) * sgk (Ctc T ↑↑x.1.snd ↑↑x.1.snd ↑x.2 ↑b) k)) k j) x ^ 2
  · simp only [Fintype.sum_prod_type, sum_comm (t := (univ : Finset (Fin CD)))]
    --> ⊢ ∑ y, ∑ x, ∑ x_1, clip T (↑(tip W₀ (tip W s) x)) (u x) (x_1, y) ^ 2 ≤ ∑ y, ∑ x ∈ Ico (Cto T) (Cto (T + 1)), ∑ x_1, ∑ y_1, top ((mix W s) ((mix W₀ (tip W s)) fun x_2 => ∑ b, clip T (↑↑x_2.1.snd) (u x_2.1) (b, y) * sgk (Ctc T ↑↑x_2.1.snd ↑↑x_2.1.snd ↑x_2.2 ↑b) x)) (x_1, y_1) ^ 2
    refine sum_le_sum fun j _ => ?_
    --> j : Fin CD;  x✝ : j ∈ univ
    --> ⊢ ∑ x, ∑ x_1, clip T (↑(tip W₀ (tip W s) x)) (u x) (x_1, j) ^ 2 ≤ ∑ x ∈ Ico (Cto T) (Cto (T + 1)), ∑ x_1, ∑ y, top ((mix W s) ((mix W₀ (tip W s)) fun x_2 => ∑ b, clip T (↑↑x_2.1.snd) (u x_2.1) (b, j) * …)) (x_1, y) ^ 2
    rw [Fintype.sum_sigma, Fintype.sum_sigma, sum_comm (s := Ico _ _)]
    --> ⊢ ∑ x, ∑ y, ∑ y_1, ∑ x_1, clip T (↑(tip W₀ (tip W s) ⟨⟨x, y⟩, y_1⟩)) (u ⟨⟨x, y⟩, y_1⟩) (x_1, j) ^ 2 ≤ ∑ y, ∑ x ∈ Ico (Cto T) (Cto (T + 1)), ∑ y_1, top ((mix W s) ((mix W₀ (tip W s)) fun x_1 => ∑ b, clip T (↑↑x_1.1.snd) (u x_1.1) (b, j) * sgk (Ctc T ↑↑x_1.1.snd ↑↑x_1.1.snd ↑x_1.2 ↑b) x)) (y, y_1) ^ 2
    refine sum_le_sum fun x _ => ?_
    --> x : κ;  x✝ : x ∈ univ
    --> ⊢ … ≤ ∑ x_1 ∈ Ico (Cto T) (Cto (T + 1)), ∑ y, top ((mix W s) ((mix W₀ (tip W s)) fun x => ∑ b, clip T (↑↑x.1.snd) (u x.1) (b, j) * sgk (Ctc T ↑↑x.1.snd ↑↑x.1.snd ↑x.2 ↑b) x_1)) (x, y) ^ 2
    have wid {t u q} (h : clip T t u q ≠ 0) : Cwid T t q.1 ≠ 0 := (ite_ne_right_iff.1 h).1.ne_bot
    rw [← sum_product' (Ico _ _)]
    --> ⊢ … ≤ ∑ x_1 ∈ Ico (Cto T) (Cto (T + 1)) ×ˢ univ, top ((mix W s) ((mix W₀ (tip W s)) fun x => ∑ b, clip T (↑↑x.1.snd) (u x.1) (b, j) * sgk (Ctc T ↑↑x.1.snd ↑↑x.1.snd ↑x.2 ↑b) x_1.1)) (x, x_1.2) ^ 2
    refine le_of_eq_of_le (by simp only [Fintype.sum_prod_type, Fintype.sum_sigma]) <|
      (le_sum_sq (fun i : (Σ v : Out W (s x), Out W₀ v) × Fin 18 => clip T i.1.2 (u ⟨⟨x, i.1.1⟩, i.1.2⟩) (i.2, j))
      (fun i => wgt W (s x) i.1.1 * wgt W₀ i.1.1 i.1.2) (fun i (q : ℕ × Fin 2) => coef T (route W₀ W (s x) i.1.1 i.1.2 q.2) i.1.2 i.2 q.1)
      fun ⟨⟨⟨v, hv⟩, t, ht⟩, b⟩ k => ?_).trans_eq (sum_congr rfl fun q _ => congrArg (· ^ 2) ?_)
    --> x✝ : ((v : Out W (s x)) × Out W₀ ↑v) × Fin 18;  v : Fin 27;  hv : Cwt W ↑(s x) ↑v ≠ 0;  t : Fin 27
    --> ht : Cwt W₀ ↑↑⟨v, hv⟩ ↑t ≠ 0;  b : Fin 18
    --> k : clip T (↑↑(⟨⟨v, hv⟩, ⟨t, ht⟩⟩, b).1.snd) (u ⟨⟨x, (⟨⟨v, hv⟩, ⟨t, ht⟩⟩, b).1.fst⟩, (⟨⟨v, hv⟩, ⟨t, ht⟩⟩, b).1.snd⟩) ((⟨⟨v, hv⟩, ⟨t, ht⟩⟩, b).2, j) ≠ 0
    --> ⊢ (long)
    · simp only [sum_product, hk.gram]
      replace h := flag.1 ((h t t.2 b b.2).2.resolve_left (wid k))
      constructor
      · have e := flag.1 (((h t t.2 b b.2).resolve_left (wid k)).resolve_left (·.1 ⟨rfl, rfl⟩)) v v.2
        replace e := (((e.resolve_left ht _ (s x).2).resolve_left hv v v.2).resolve_left ht).resolve_left hv
        rw [mul_pow, wgt_sq, wgt_sq, div_mul_div_comm, ← Nat.cast_mul, ← Nat.cast_mul]
        exact heavy ((if_pos ⟨rfl, rfl, rfl⟩).symm.trans e)
      rintro ⟨⟨⟨r, hr⟩, t', ht'⟩, b'⟩ ne k
      --> b' : Fin 18;  r : Fin 27;  hr : Cwt W ↑(s x) ↑r ≠ 0;  t' : Fin 27;  ht' : Cwt W₀ ↑↑⟨r, hr⟩ ↑t' ≠ 0
      --> ne : (⟨⟨r, hr⟩, ⟨t', ht'⟩⟩, b') ≠ (⟨⟨v, hv⟩, ⟨t, ht⟩⟩, b)
      --> k : clip T (↑↑(⟨⟨r, hr⟩, ⟨t', ht'⟩⟩, b').1.snd) (u ⟨⟨x, (⟨⟨r, hr⟩, ⟨t', ht'⟩⟩, b').1.fst⟩, (⟨⟨r, hr⟩, ⟨t', ht'⟩⟩, b').1.snd⟩) ((⟨⟨r, hr⟩, ⟨t', ht'⟩⟩, b').2, j) ≠ 0
      --> ⊢ (long)
      refine sub_eq_zero.2 (congrArg Nat.cast ?_)
      obtain ⟨-, e⟩ | e := (h t' t'.2 b' b'.2).resolve_left (wid k)
      --> e : ∑ g ∈ range (Cyslots T), ∑ h ∈ range (Cyslots T), Cysame ((fun t b g => Ctc T t t g b) (↑t) (↑b) g) ((fun t b g => Ctc T t t g b) (↑t') (↑b') h) = 0
      --> ⊢ (long)
      · exact (sum_congr rfl fun g hg => sum_congr rfl fun g' hg' => if_pos (sum_eq_zero_iff.1 (sum_eq_zero_iff.1 e g hg) g' hg')).trans (by simp)
      replace e := ((((flag.1 e v v.2).resolve_left ht _ (s x).2).resolve_left hv r r.2).resolve_left ht').resolve_left hr
      refine flag.1 ((if_neg ?_).symm.trans e)
      --> ⊢ ¬(↑v = ↑r ∧ ↑t = ↑t' ∧ ↑b = ↑b')
      simp only [Fin.val_inj]
      --> ⊢ ¬(v = r ∧ t = t' ∧ b = b')
      rintro ⟨rfl, rfl, rfl⟩
      --> hr : Cwt W ↑(s x) ↑v ≠ 0;  ht' : Cwt W₀ ↑↑⟨v, hr⟩ ↑t ≠ 0
      --> ne : (⟨⟨v, hr⟩, ⟨t, ht'⟩⟩, b) ≠ (⟨⟨v, hv⟩, ⟨t, ht⟩⟩, b)
      --> k : clip T (↑↑(⟨⟨v, hr⟩, ⟨t, ht'⟩⟩, b).1.snd) (u ⟨⟨x, (⟨⟨v, hr⟩, ⟨t, ht'⟩⟩, b).1.fst⟩, (⟨⟨v, hr⟩, ⟨t, ht'⟩⟩, b).1.snd⟩) ((⟨⟨v, hr⟩, ⟨t, ht'⟩⟩, b).2, j) ≠ 0
      --> ⊢ False
      exact ne rfl
    --> q : ℕ × Fin 2;  x✝ : q ∈ Ico (Cto T) (Cto (T + 1)) ×ˢ univ
    --> ⊢ ∑ i, clip T (↑↑i.1.snd) (u ⟨⟨x, i.1.fst⟩, i.1.snd⟩) (i.2, j) * (wgt W ↑(s x) ↑↑i.1.fst * wgt W₀ ↑↑i.1.fst ↑↑i.1.snd) * coef T (route W₀ W ↑(s x) ↑↑i.1.fst ↑↑i.1.snd ↑q.2) (↑↑i.1.snd) (↑i.2) q.1 = top ((mix W s) ((mix W₀ (tip W s)) fun x => ∑ b, clip T (↑↑x.1.snd) (u x.1) (b, j) * sgk (Ctc T ↑↑x.1.snd ↑↑x.1.snd ↑x.2 ↑b) q.1)) (x, q.2)
    · simp only [mix_mix fit, Fintype.sum_prod_type, Fintype.sum_sigma, coef, Finset.mul_sum]
      --> ⊢ ∑ x_1, ∑ x_2, ∑ x_3, ∑ x_4, clip T (↑↑x_2) (u ⟨⟨x, x_1⟩, x_2⟩) (x_3, j) * (wgt W ↑(s x) ↑↑x_1 * wgt W₀ ↑↑x_1 ↑↑x_2) * (Csg (route W₀ W ↑(s x) ↑↑x_1 ↑↑x_2 ↑q.2 ↑x_4) * sgk (Ctc T ↑↑x_2 ↑↑x_2 ↑x_4 ↑x_3) q.1) = ∑ x_1, ∑ x_2, ∑ x_3, ∑ i, wgt W ↑(s x) ↑↑x_1 * wgt W₀ ↑↑x_1 ↑↑x_2 * Csg (route W₀ W ↑(s x) ↑↑x_1 ↑↑x_2 ↑q.2 ↑x_3) * (clip T (↑↑x_2) (u ⟨⟨x, x_1⟩, x_2⟩) (i, j) * sgk (Ctc T ↑↑x_2 ↑↑x_2 ↑x_3 ↑i) q.1)
      exact sum_congr rfl fun _ _ => sum_congr rfl fun _ _ => sum_comm.trans <| sum_congr rfl fun _ _ => sum_congr rfl fun _ _ => by ring
  --> d : Draw;  r : Fin CD;  hr : ↑r < R
  --> ⊢ … d r = ∑ k ∈ Ico (Cto T) (Cto (T + 1)), ∑ j, gauss d ((k * CD + ↑r) * CD + ↑j) • (fun k j => (mix W s) ((mix W₀ (tip W s)) fun x => ∑ b, clip T (↑↑x.1.snd) (u x.1) (b, j) * sgk (Ctc T ↑↑x.1.snd ↑↑x.1.snd ↑x.2 ↑b) k)) k j
  · simp only [← map_smul, ← map_sum]
    --> ⊢ … = (mix W s) ((mix W₀ (tip W s)) (∑ x ∈ Ico (Cto T) (Cto (T + 1)), ∑ x_1, gauss d ((x * CD + ↑r) * CD + ↑x_1) • fun x_2 => ∑ b, clip T (↑↑x_2.1.snd) (u x_2.1) (b, x_1) * sgk (Ctc T ↑↑x_2.1.snd ↑↑x_2.1.snd ↑x_2.2 ↑b) x))
    refine congrArg _ (congrArg _ <| funext fun x => (Fintype.sum_congr _ _ fun q => hk.entry loc d x.1.2 x.2 (u x.1) q hr).trans ?_)
    --> x : Next W₀ (tip W s) × Fin 18
    --> ⊢ ∑ a, ∑ k ∈ Ico (Cto T) (Cto (T + 1)), gauss d ((k * CD + ↑r) * CD + ↑a.2) * (clip T (↑↑x.1.snd) (u x.1) a * sgk (Ctc T ↑↑x.1.snd ↑↑x.1.snd ↑x.2 ↑a.1) k) = … x
    rw [sum_comm]
    --> ⊢ ∑ y ∈ Ico (Cto T) (Cto (T + 1)), ∑ x_1, gauss d ((y * CD + ↑r) * CD + ↑x_1.2) * (clip T (↑↑x.1.snd) (u x.1) x_1 * sgk (Ctc T ↑↑x.1.snd ↑↑x.1.snd ↑x.2 ↑x_1.1) y) = …
    simp only [Finset.sum_apply, Pi.smul_apply, smul_eq_mul, Finset.mul_sum, Fintype.sum_prod_type_right]
lemma Lin.add (h : Lin a b R y v) (h' : Lin b c R y' v') : Lin a c R (y + y') (v + v') := by
  obtain ⟨ab, K, hv, hy⟩ := h
  --> ab : a ≤ b;  K : ℕ → Fin CD → κ × Fin 18 → ℝ;  hv : v ≤ ∑ k ∈ Ico a b, ∑ j, ∑ x, top (K k j) x ^ 2
  --> hy : ∀ (d : Draw) (r : Fin CD), ↑r < R → y d r = ∑ k ∈ Ico a b, ∑ j, gauss d ((k * CD + ↑r) * CD + ↑j) • K k j
  obtain ⟨bc, K', hv', hy'⟩ := h'
  --> bc : b ≤ c;  K' : ℕ → Fin CD → κ × Fin 18 → ℝ;  hv' : v' ≤ ∑ k ∈ Ico b c, ∑ j, ∑ x, top (K' k j) x ^ 2
  --> hy' : ∀ (d : Draw) (r : Fin CD), ↑r < R → y' d r = ∑ k ∈ Ico b c, ∑ j, gauss d ((k * CD + ↑r) * CD + ↑j) • K' k j
  refine ⟨ab.trans bc, fun k => if k < b then K k else K' k, (add_le_add hv hv').trans_eq ?_,
    fun d r k => (congrArg₂ (· + ·) (hy d r k) (hy' d r k)).trans ?_⟩ <;> rw [← sum_Ico_consecutive _ ab bc] <;>
  exact congrArg₂ _ (sum_congr rfl fun k m => by simp only [(mem_Ico.1 m).2, if_true]) (sum_congr rfl fun k m => by simp only [(mem_Ico.1 m).1.not_gt, if_false])
def spot (a b : ℕ) (x : Fin CD × Ico a b × Fin CD) : ℕ := (x.2.1 * CD + x.1) * CD + x.2.2
lemma spot_inj : (spot a b).Injective := fun x y h => by
  --> ⊢ x = y
  have := x.1.neZero
  --> this : NeZero CD
  have e {x y} := (Nat.divModEquiv CD).symm.injective.eq_iff (a := x) (b := y) |>.trans Prod.ext_iff
  --> e : ∀ {x y : ℕ × Fin CD}, CD.divModEquiv.symm x = CD.divModEquiv.symm y ↔ x.1 = y.1 ∧ x.2 = y.2
  obtain ⟨h, h1⟩ := (@e (_, _) (_, _)).1 h
  --> h : (↑x.2.1 * CD + ↑x.1, x.2.2).1 = (↑y.2.1 * CD + ↑y.1, y.2.2).1
  --> h1 : (↑x.2.1 * CD + ↑x.1, x.2.2).2 = (↑y.2.1 * CD + ↑y.1, y.2.2).2
  obtain ⟨h, h2⟩ := (@e (_, _) (_, _)).1 h
  --> h : (x.2.1.1, x.1).1 = (y.2.1.1, y.1).1;  h2 : (x.2.1.1, x.1).2 = (y.2.1.1, y.1).2
  exact Prod.ext h2 (Prod.ext (Subtype.ext h) h1)
lemma spot_lt (x) : spot a b x < c * CD * CD ↔ x.2.1 < c := by
  simp only [spot, ← Nat.div_lt_iff_lt_mul x.1.pos, Nat.add_comm (_ * CD), Nat.add_mul_div_right _ _ x.1.pos, Nat.div_eq_of_lt (Fin.is_lt _), zero_add]
keep_only … (94 numbers)  in
lemma Lin.matrix (h : Lin a b R y v) (f : (κ × Fin 18 → ℝ) →ₗ[ℝ] σ → ℝ) (hf : ∀ y, ∑ x, top y x ^ 2 ≤ ∑ x, f y x ^ 2) :
    ∃ K : Matrix σ _ ℝ, v ≤ ∑ x, ∑ q, K x q ^ 2 ∧ ∀ d (r : Fin CD), r < R → f (y d r) = K *ᵥ column d (spot a b) r := by
  obtain ⟨-, K, hv, hy⟩ := h
  --> K : ℕ → Fin CD → κ × Fin 18 → ℝ;  hv : v ≤ ∑ k ∈ Ico a b, ∑ j, ∑ x, top (K k j) x ^ 2
  --> hy : ∀ (d : Draw) (r : Fin CD), ↑r < R → y d r = ∑ k ∈ Ico a b, ∑ j, gauss d ((k * CD + ↑r) * CD + ↑j) • K k j
  simp only [← sum_coe_sort (Ico a b)] at hv hy
  --> hv : v ≤ ∑ i, ∑ j, ∑ x, top (K (↑i) j) x ^ 2
  --> hy : ∀ (d : Draw) (r : Fin CD), ↑r < R → y d r = ∑ i, ∑ j, gauss d ((↑i * CD + ↑r) * CD + ↑j) • K (↑i) j
  refine ⟨fun x q => f (K q.1 q.2) x, ?_, fun d r k => funext fun x => ?_⟩
  --> ⊢ v ≤ ∑ x, ∑ q, (fun x q => f (K (↑q.1) q.2) x) x q ^ 2
  · grw [sum_comm, Fintype.sum_prod_type, ← hf, hv]
  --> d : Draw;  r : Fin CD;  k : ↑r < R;  x : σ
  --> ⊢ f (y d r) x = ((fun x q => f (K (↑q.1) q.2) x) *ᵥ column d (spot a b) r) x
  · simp only [hy d r k, map_sum, map_smul, Finset.sum_apply, ← Fintype.sum_prod_type']
    --> ⊢ ∑ c, (gauss d ((↑c.1 * CD + ↑r) * CD + ↑c.2) • f (K (↑c.1) c.2)) x = …
    exact sum_congr rfl fun _ _ => mul_comm ..
lemma mass_le {F : κ → Ix → ℝ} (F0 : ∀ x q, 0 ≤ F x q) (h : ∀ x (q : Ix), q.1.1 < 2 → q.2 < R → v * w x q ^ 2 ≤ F x q) :
    v * mass R w ≤ ∑ x, ∑ q, F x q := by
  rw [mass, ← sum_product', Finset.mul_sum, ← Fintype.sum_prod_type']
  --> ⊢ ∑ i ∈ rows 0 R ×ˢ univ, v * top ((slice i.1) w) i.2 ^ 2 ≤ ∑ x, F x.1 x.2
  refine sum_inj (fun x => (x.2.1, low x.2.2, x.1)) (fun x y => ?_) (fun _ => F0 ..) fun x k => h _ _ x.2.2.2 (mem_rows.1 (mem_product.1 k).1).2
  --> x y : Fin CD × κ × Fin 2
  --> ⊢ (fun x => (x.2.1, low x.2.2, x.1)) x = (fun x => (x.2.1, low x.2.2, x.1)) y → x = y
  simp +contextual [Prod.ext_iff, Fin.ext_iff]
keep_only … (96 numbers)  in
lemma quad_chan (e : Edges Z W) : quad s w w' (chan Z Z' *ᵥ X) = quad (tip W s) (pull W s w Z) (pull W s w' Z') X := by
  simp only [quad, Fintype.sum_sigma, blk_chan, sum_mulVec, dotProduct_sum, quad_conj]
  --> ⊢ ∑ x, ∑ x_1, w x ᵥ* Z (s x) x_1 ⬝ᵥ blk X x_1 *ᵥ w' x ᵥ* Z' (s x) x_1 = ∑ x, ∑ y, pull W s w Z ⟨x, y⟩ ⬝ᵥ blk X (tip W s ⟨x, y⟩) *ᵥ pull W s w' Z' ⟨x, y⟩
  exact sum_congr rfl fun x _ => sum_out (fun t => w x ᵥ* Z (s x) t ⬝ᵥ blk X t *ᵥ (w' x ᵥ* Z' (s x) t)) fun t k => by simp [e _ t k]
end
end CT.Sk
end

section -- Z.C2.Sketch
keep_only … (427 numbers) 
/-! Chains of sketches. Level `l` of the chain `T` has the local random tensors `T + 3 l` (Ω) and the next two (noise). -/
namespace CT
open Matrix Finset Numerics Chance
open Prob
open Sk
set_option maxHeartbeats 200000
noncomputable section
namespace Sk
variable {κ : Type} [Fintype κ] {T W₀ W R a b c n p l B : ℕ} {s : κ → Fin 27} {w : κ → Ix → ℝ} {Z₀ Z : Tn} {X Y : State} {v V V' : ℝ}
lemma slack_pos : 0 < Cyslack := by norm_num [Cyslack]
keep_only … (124 numbers)  in
lemma Lin.sum {y : Draw → Fin CD → κ × Fin 18 → ℝ} {y' : Fin n → _} {v' : Fin n → ℝ} (h : Lin a (Cto T) R y v)
    (k : ∀ i : Fin n, Lin (Cto (T + i)) (Cto (T + i + 1)) R (y' i) (v' i)) : Lin a (Cto (T + n)) R (y + ∑ i, -y' i) (v + ∑ i, v' i) := by
  induction n with
  --> y' : Fin 0 → Draw → Fin CD → κ × Fin 18 → ℝ;  v' : Fin 0 → ℝ
  --> k : ∀ (i : Fin 0), Lin (Cto (T + ↑i)) (Cto (T + ↑i + 1)) R (y' i) (v' i)
  --> ⊢ Lin a (Cto (T + 0)) R (y + ∑ i, -y' i) (v + ∑ i, v' i)
  | zero => simpa
  | succ n ih =>
    --> ih : ∀ {y' : Fin n → Draw → Fin CD → κ × Fin 18 → ℝ} {v' : Fin n → ℝ}, (∀ (i : Fin n), Lin (Cto (T + ↑i)) (Cto (T + ↑i + 1)) R (y' i) (v' i)) → Lin a (Cto (T + n)) R (y + ∑ i, -y' i) (v + ∑ i, v' i)
    --> y' : Fin (n + 1) → Draw → Fin CD → κ × Fin 18 → ℝ;  v' : Fin (n + 1) → ℝ
    --> k : ∀ (i : Fin (n + 1)), Lin (Cto (T + ↑i)) (Cto (T + ↑i + 1)) R (y' i) (v' i)
    --> ⊢ Lin a (Cto (T + (n + 1))) R (y + ∑ i, -y' i) (v + ∑ i, v' i)
    obtain ⟨le, K, h1, h2⟩ := k (.last n)
    --> le : Cto (T + ↑(Fin.last n)) ≤ Cto (T + ↑(Fin.last n) + 1);  K : ℕ → Fin CD → κ × Fin 18 → ℝ
    --> h1 : v' (Fin.last n) ≤ ∑ k ∈ Ico (Cto (T + ↑(Fin.last n))) (Cto (T + ↑(Fin.last n) + 1)), ∑ j, ∑ x, top (K k j) x ^ 2
    --> h2 : ∀ (d : Draw) (r : Fin CD), ↑r < R → y' (Fin.last n) d r = ∑ k ∈ Ico (Cto (T + ↑(Fin.last n))) (Cto (T + ↑(Fin.last n) + 1)), ∑ j, gauss d ((k * CD + ↑r) * CD + ↑j) • K k j
    simp only [Fin.sum_univ_castSucc, ← add_assoc]
    --> ⊢ Lin a (Cto (T + n + 1)) R (y + ∑ i, -y' i.castSucc + -y' (Fin.last n)) (v + ∑ i, v' i.castSucc + v' (Fin.last n))
    exact (ih fun i => k i.castSucc).add ⟨le, -K, by simpa only [Pi.neg_apply, map_neg, neg_sq], fun d r k => by simp [h2 d r k]⟩
abbrev pull₂ (W₀ W : ℕ) (s : κ → Fin 27) (w : κ → Ix → ℝ) (Z₀ Z : Tn) := pull W₀ (tip W s) (pull W s w Z) Z₀
lemma source (h : Cyiso T W₀ W R = 1) (sel : Cyfit W₀ W = 1) (e₀ : Edges Z₀ W₀) (e : Edges Z W) (k : Supp Z₀ T) : Lin (Cto T) (Cto (T + 1)) R
    (fun d r => slice r (view s w (chan Z (ten W) *ᵥ chan Z₀ (ten W₀) *ᵥ cst (rten (Cmx d) T)))) (Cyu T ^ 2 * ∑ x, nv (pull₂ W₀ W s w Z₀ Z x) ^ 2) := by
  have this (s : Next W s → _) (w x q) : clip T (tip W₀ s x) (pull W₀ s w Z₀ x) q = Cyu T * pull W₀ s w Z₀ x q := ite_eq_left_iff.2 fun l =>
    (mul_eq_zero_of_right _ (Fintype.sum_eq_zero _ fun p => mul_eq_zero_of_right (w x.1 p) (k (s x.1) _ p q (not_lt.1 l)))).symm
  simpa only [view_chan (flag.1 sel).2.1 e, view_chan (flag.1 sel).1 e₀, this, nv_sq, Finset.mul_sum, mul_pow] using iso h sel (pull₂ W₀ W s w Z₀ Z)
keep_only … (117 numbers)  in
lemma Lin.chain {α : Type} {A S} {y : α → Draw → Fin CD → κ × Fin 18 → ℝ} {f : α → ℝ} {u : Draw → κ → Ix → ℝ} {Y : Draw → α}
    (h : ∀ x, Lin a b (Cyr T) (y x) (f x)) (C : Chain A (· < a * CD * CD) p l V S) (hY : Uses (· < a * CD * CD) (fun _ => False) Y)
    (ok : Clevel T W₀ W = 1) (p0 : 0 < p) (pr : p < Cyr T / 2) (le : b ≤ B) (v0 : 0 < v) (hS : ∀ d, A d → v * S d ≤ f (Y d))
    (hV : V' = v * Cykeep p (Cyr T / 2) * V) (hu : ∀ d r, slice r (u d) = y (Y d) d r) :
    Chain A (· < B * CD * CD) p (l + 1) V' fun d => mass (Cyr T) (u d) := by
  choose K h1 h2 using fun x => (h x).matrix top fun _ => le_rfl
  --> K : α → Matrix (κ × Fin 2) (↥(Ico a b) × Fin CD) ℝ;  h1 : ∀ (x : α), f x ≤ ∑ x_1, ∑ q, K x x_1 q ^ 2
  --> h2 : ∀ (x : α) (d : Draw) (r : Fin CD), ↑r < Cyr T → top (y x d r) = K x *ᵥ column d (spot a b) r
  obtain ⟨r8, rD, -⟩ := flag.1 ok
  --> r8 : 8 ≤ Cyr T;  rD : Cyr T ≤ CD
  refine hV ▸ C.step (S := rows 0 (Cyr T)) _ spot_inj (by rw [card_rows rD]; omega) (by omega) p0 pr v0 (hY.map K)
    (fun j k => by grw [← le, ← (h (Y 0)).1]; exact k) (fun _ _ q => ?_) (fun d k => (hS d k).trans (h1 _))
    fun d => sum_congr rfl fun r k => by rw [hu, h2 _ _ _ (mem_rows.1 k).2]
  --> x✝¹ : Fin CD;  x✝ : x✝¹ ∈ rows 0 (Cyr T);  q : ↥(Ico a b) × Fin CD
  --> ⊢ ¬spot a b (x✝¹, q) < a * CD * CD ∧ spot a b (x✝¹, q) < B * CD * CD
  have := mem_Ico.1 q.1.2
  --> this : a ≤ ↑q.1 ∧ ↑q.1 < b
  simp only [spot_lt]
  --> ⊢ ¬↑q.1 < a ∧ ↑q.1 < B
  omega
omit [Fintype κ] in
lemma view_sub : view s w (X - Y) = view s w X - view s w Y := funext fun _ => vecMul_sub (blk X _) (blk Y _) _
keep_only … (221 numbers)  in
open scoped Matrix.Norms.L2Operator in
lemma rounding (hn : n ≤ 2) (u : Fin n → κ → Ix → ℝ) {X Y : Fin n → State} (u0 : 0 < Cyu T) (cov : ∀ b < 2, ∀ t < 27, R ≤ Cwid T t b)
    (h : ∀ i, nv (X i - Y i) ^ 2 ≤ Ctol T i) : Cyu T ^ 2 / (1 + Cyslack) * mass R (∑ i, view s (u i) (X i)) ≤
      ∑ x, ∑ q, clip T (s x) ((∑ i, view s (u i) (Y i)) x) q ^ 2 + ∑ i : Fin n, Cyu (T + 1 + i) ^ 2 * ∑ x, nv (u i x) ^ 2 := by
  have := slack_pos
  --> this : 0 < Cyslack
  refine (mass_le (F := fun x q => clip T (s x) ((∑ i, view s (u i) (Y i)) x) q ^ 2 +
    2 * Cyu T ^ 2 / Cyslack * ∑ i, view s (u i) (X i - Y i) x q ^ 2) (fun _ _ => by positivity) fun x q h1 h2 => ?_).trans ?_
  --> x : κ;  q : Ix;  h1 : ↑q.1 < 2;  h2 : ↑q.2 < R
  --> ⊢ Cyu T ^ 2 / (1 + Cyslack) * (∑ i, view s (u i) (X i)) x q ^ 2 ≤ … + 2 * Cyu T ^ 2 / Cyslack * ∑ i, view s (u i) (X i - Y i) x q ^ 2
  · have cs (e : Fin n → ℝ) : (∑ i, e i) ^ 2 / 2 ≤ ∑ i, e i ^ 2 := by
      grw [sq_sum_le_card_mul_sum_sq, (card_fin n).trans_le hn]; /-> ⊢ (↑2 * ∑ i, e i ^ 2) / 2 ≤ ∑ i, e i ^ 2 -/ simp
    grw [← cs, clip, if_pos (h2.trans_le (cov _ h1 _ (s x).2))]
    --> ⊢ … ≤ (Cyu T * (∑ i, view s (u i) (Y i)) x q) ^ 2 + 2 * Cyu T ^ 2 / Cyslack * ((∑ i, view s (u i) (X i - Y i) x q) ^ 2 / 2)
    simp only [view_sub, Pi.sub_apply, sum_sub_distrib, Finset.sum_apply]
    --> ⊢ Cyu T ^ 2 / (1 + Cyslack) * (∑ c, view s (u c) (X c) x q) ^ 2 ≤ (Cyu T * ∑ c, view s (u c) (Y c) x q) ^ 2 + 2 * Cyu T ^ 2 / Cyslack * ((∑ c, view s (u c) (X c) x q - ∑ c, view s (u c) (Y c) x q) ^ 2 / 2)
    generalize ∑ i, view s (u i) (X i) x q = a, ∑ i, view s (u i) (Y i) x q = b
    --> a b : ℝ
    --> ⊢ Cyu T ^ 2 / (1 + Cyslack) * a ^ 2 ≤ (Cyu T * b) ^ 2 + 2 * Cyu T ^ 2 / Cyslack * ((a - b) ^ 2 / 2)
    exact (le_add_of_nonneg_right (b := (Cyu T * (a - (1 + Cyslack) * b)) ^ 2 / Cyslack / (1 + Cyslack)) (by positivity)).trans_eq (by field)
  --> ⊢ ∑ x, ∑ q, (… + 2 * Cyu T ^ 2 / Cyslack * ∑ i, view s (u i) (X i - Y i) x q ^ 2) ≤ ∑ x, ∑ q, clip T (↑(s x)) ((∑ i, view s (u i) (Y i)) x) q ^ 2 + …
  simp only [sum_add_distrib, Finset.mul_sum, sum_comm (t := (univ : Finset (Fin n)))]
  --> ⊢ ∑ x, ∑ x_1, clip T (↑(s x)) ((∑ i, view s (u i) (Y i)) x) x_1 ^ 2 + ∑ y, ∑ x, ∑ x_1, 2 * Cyu T ^ 2 / Cyslack * view s (u y) (X y - Y y) x x_1 ^ 2 ≤ ∑ x, ∑ x_1, clip T (↑(s x)) ((∑ i, view s (u i) (Y i)) x) x_1 ^ 2 + ∑ x, ∑ i, Cyu (T + 1 + ↑x) ^ 2 * nv (u x i) ^ 2
  refine add_le_add le_rfl (sum_le_sum fun i _ => sum_le_sum fun x _ => ?_)
  --> i : Fin n;  x✝¹ : i ∈ univ;  x : κ;  x✝ : x ∈ univ
  --> ⊢ ∑ x_1, 2 * Cyu T ^ 2 / Cyslack * view s (u i) (X i - Y i) x x_1 ^ 2 ≤ Cyu (T + 1 + ↑i) ^ 2 * nv (u i x) ^ 2
  have k := (single_le_sum (fun _ _ => sq_nonneg _) (mem_univ (s x))).trans ((nv_blk _).ge.trans (h i))
  --> k : hs (blk (X i - Y i) (s x)) ^ 2 ≤ Ctol T ↑i
  grw [← Finset.mul_sum, ← nv_sq, view, pow_le_pow_left₀ (nv_nonneg _) (nv_vecMul ..) 2, mul_pow, pow_le_pow_left₀ (norm_nonneg _) (norm_le_hs _) 2, k, Ctol]
  --> ⊢ 2 * Cyu T ^ 2 / Cyslack * (nv (u i x) ^ 2 * (Cyu (T + 1 + ↑i) ^ 2 / (2 * Cyu T ^ 2 / Cyslack))) ≤ …
  exact le_of_eq (by field)
def probe (c : ℕ) (x : Fin 27 × Ix) : Ix → ℝ := Pi.single x.2 (if c < 27 ∧ c ≠ x.1 then 0 else 1)
lemma quad_one : quad s w w (cst 1) = ∑ x, nv (w x) ^ 2 := sum_congr rfl fun x _ => by
  --> ⊢ w x ⬝ᵥ blk (cst 1) (s x) *ᵥ w x = nv (w x) ^ 2
  rw [show blk (cst 1) (s x) = ((1 : Tn) (s x) (s x))ᵀ from rfl, one_apply_eq, transpose_one, one_mulVec, dot_self]
keep_only … (128 numbers)  in
lemma meas_one : meas X (cst 1) c = quad (·.1) (probe c) (probe c) X := by
  rw [quad, Fintype.sum_prod_type]
  --> ⊢ meas X (cst 1) c = ∑ x, ∑ y, probe c (x, y) ⬝ᵥ blk X (x, y).1 *ᵥ probe c (x, y)
  refine sum_congr rfl fun s _ => ?_
  --> s : Fin 27;  x✝ : s ∈ univ
  --> ⊢ (if c < 27 ∧ c ≠ ↑s then 0 else ∑ p, ∑ q, X (s, p, q) * cst 1 (s, p, q)) = ∑ y, probe c (s, y) ⬝ᵥ blk X (s, y).1 *ᵥ probe c (s, y)
  simp only [probe]
  --> ⊢ … = ∑ y, Pi.single y (if c < 27 ∧ c ≠ ↑s then 0 else 1) ⬝ᵥ blk X s *ᵥ Pi.single y (if c < 27 ∧ c ≠ ↑s then 0 else 1)
  split_ifs <;> simp [cst, blk, one_apply]
lemma slice_probe (r x) : slice r (view (·.1) (probe c) X) x = (if c < 27 ∧ c ≠ x.1.1 then 0 else 1) * X (x.1.1, x.1.2, x.2, r) :=
  single_dotProduct (fun p => X (x.1.1, p, x.2, r)) _ x.1.2
keep_only … (80 numbers)  in
lemma le_meas (S) : ∑ r ∈ S, ∑ x, slice r (view (·.1) (probe c) X) x ^ 2 ≤ meas X X c := by
  refine (sum_le_univ_sum_of_nonneg fun _ => by positivity).trans_eq ?_
  --> ⊢ ∑ x, ∑ x_1, (slice x) (view (fun x => x.1) (probe c) X) x_1 ^ 2 = meas X X c
  rw [sum_comm, Fintype.sum_prod_type, Fintype.sum_prod_type]
  --> ⊢ ∑ x, ∑ y, ∑ y_1, ∑ x_1, (slice x_1) (view (fun x => x.1) (probe c) X) ((x, y), y_1) ^ 2 = meas X X c
  refine sum_congr rfl fun s _ => ?_
  --> s : Fin 27;  x✝ : s ∈ univ
  --> ⊢ ∑ y, ∑ y_1, ∑ x, (slice x) (view (fun x => x.1) (probe c) X) ((s, y), y_1) ^ 2 = if c < 27 ∧ c ≠ ↑s then 0 else ∑ p, ∑ q, X (s, p, q) * X (s, p, q)
  simp only [slice_probe]
  --> ⊢ ∑ x, ∑ x_1, ∑ x_2, ((if c < 27 ∧ c ≠ ↑s then 0 else 1) * X (s, x, x_1, x_2)) ^ 2 = …
  split_ifs <;> simp only [sq, zero_mul, one_mul, sum_const_zero, Fintype.sum_prod_type]
keep_only … (49 numbers)  in
lemma cross_eq : ∑ i ∈ rows 0 n, ∑ j ∈ rows n (2 * n), (slice i (view (·.1) (probe 27) X) ⬝ᵥ slice j (view (·.1) (probe 27) X)) ^ 2 =
    CM.cross n (gram X) := by
  simp only [CM.cross, gram, rows, sum_filter, dotProduct, slice_probe, Fintype.sum_prod_type, of_apply, ite_and, lt_irrefl, Nat.zero_le,
    if_true, if_false, one_mul, sum_ite_irrel, sum_const_zero]
end Sk
variable {A : Draw → Prop} {T l W₀ W W' n c : ℕ} {X Y : Draw → Fin n → State} {N : Fin n → Fin n → State} {Z₀ Z Z' : Tn} {h g ε : ℝ}
keep_only … (127 numbers)  in
theorem Sketch.start (h1 : Clevel T W₀ W = 1) (h0 : Edges Z₀ W₀) (h2 : Edges Z W) (h3 : Supp Z₀ T) :
    Sketch (n := 1) A T 0 (fun d _ => chan Z (ten W) *ᵥ chan Z₀ (ten W₀) *ᵥ cst (rten (Cmx d) T)) fun _ _ => chan Z Z *ᵥ chan Z₀ Z₀ *ᵥ cst 1 := by
  refine ⟨by omega, Nat.forall_lt_succ_right.2 ⟨nofun, W₀, W, h1⟩, fun p hp B hB κ _ s w => ?_⟩
  --> p : ℕ;  hp : 0 < p ∧ ∀ k < 0 + 1, p < Cyr (T + 3 * k) / 2;  B : ℕ
  --> hB : max (Cto (T + 3 * 0 + 1)) (Cto (T + 3 * 0 + 3)) ≤ B;  κ : Type;  x✝ : Fintype κ;  s : κ → Fin 27
  --> w : Fin 1 → κ → Ix → ℝ
  --> ⊢ Chain A (fun x => x < B * CD * CD) p (0 + 1) (Cykept T 0 p * ∑ i, ∑ k, quad s (w i) (w k) (chan Z Z *ᵥ chan Z₀ Z₀ *ᵥ cst 1)) fun d => mass (Cyr (T + 3 * 0)) (∑ i, view s (w i) (chan Z (ten W) *ᵥ …))
  obtain ⟨-, -, u0, sel, k⟩ := flag.1 h1
  --> u0 : 0 < Cyu T;  sel : Cyfit W₀ W = 1;  k : Cyiso T W₀ W (Cyr T) = 1
  exact Lin.chain (fun _ : Unit => source (s := s) (w := w 0) k sel h0 h2 h3) (.const _ _) (uses_const _ _ ()) h1 hp.1 (hp.2 0 one_pos)
    (le_of_max_le_left hB) (pow_pos u0 2) (fun _ _ => le_rfl) (by simp [-mulVec_mulVec, Cykept, quad_chan h2, quad_chan h0, quad_one]) fun _ _ => by rw [Fin.sum_univ_one]
keep_only … (214 numbers)  in
theorem Sketch.level (S : Sketch A T l X N) (hn : n ≤ 2) {Z₀ Z : Fin n → Tn} (h1 : Cnext (T + 3 * (l + 1)) W₀ W = 1)
    (h0 : ∀ i, Edges (Z₀ i) W₀) (h2 : ∀ i, Edges (Z i) W) (h3 : ∀ i, Supp (Z₀ i) (T + 3 * (l + 1) + 1 + i))
    (h4 : ∀ i p, Prob.Uses (· < Cto (T + 3 * (l + 1)) * CD * CD) (fun _ => False) (Y · i p))
    (h5 : ∀ i d, A d → nv (X d i - Y d i) ^ 2 ≤ Ctol (T + 3 * (l + 1)) i) :
    Sketch A T (l + 1) (fun d i => chan (Z i) (ten W) *ᵥ chan (Z₀ i) (ten W₀) *ᵥ
      (chan 1 (rten (Cmx d) (T + 3 * (l + 1))) *ᵥ Y d i - cst (rten (Cmx d) (T + 3 * (l + 1) + 1 + i))))
      fun i k => chan (Z i) (Z k) *ᵥ chan (Z₀ i) (Z₀ k) *ᵥ N i k := by
  obtain ⟨small, ord, ok, k⟩ := flag.1 h1
  --> small : T + 3 * (l + 1) < 1400;  ord : Cto (T + 3 * (l + 1) - 2) ≤ Cto (T + 3 * (l + 1))
  --> ok : Clevel (T + 3 * (l + 1)) W₀ W = 1
  --> k : ∀ i < 2, Cyiso (T + 3 * (l + 1) + 1 + i) W₀ W (Cyr (T + 3 * (l + 1))) = 1 ∧ ∀ t < 27, Cyr (T + 3 * (l + 1) - 3) ≤ Cwid (T + 3 * (l + 1)) t i
  obtain ⟨-, -, u0, sel, i0⟩ := flag.1 ok
  --> u0 : 0 < Cyu (T + 3 * (l + 1));  sel : Cyfit W₀ W = 1
  --> i0 : Cyiso (T + 3 * (l + 1)) W₀ W (Cyr (T + 3 * (l + 1))) = 1
  refine ⟨by omega, Nat.forall_lt_succ_right.2 ⟨S.ok, W₀, W, ok⟩, fun p ⟨p0, hp⟩ B hB κ _ s w => ?_⟩
  --> p : ℕ;  x✝¹ : 0 < p ∧ ∀ k < l + 1 + 1, p < Cyr (T + 3 * k) / 2;  B : ℕ
  --> hB : max (Cto (T + 3 * (l + 1) + 1)) (Cto (T + 3 * (l + 1) + 3)) ≤ B;  κ : Type;  x✝ : Fintype κ
  --> s : κ → Fin 27;  w : Fin n → κ → Ix → ℝ;  p0 : 0 < p;  hp : ∀ k < l + 1 + 1, p < Cyr (T + 3 * k) / 2
  --> ⊢ Chain A (fun x => x < B * CD * CD) p (l + 1 + 1) (Cykept T (l + 1) p * ∑ i, ∑ k, quad s (w i) (w k) (chan (Z i) (Z k) *ᵥ chan (Z₀ i) (Z₀ k) *ᵥ N i k)) fun d => mass (Cyr (T + 3 * (l + 1))) (∑ i, view s (w i) (chan (Z i) (ten W) *ᵥ …))
  rw [Nat.forall_lt_succ_right] at hp
  --> hp : (∀ m < l + 1, p < Cyr (T + 3 * m) / 2) ∧ p < Cyr (T + 3 * (l + 1)) / 2
  have le (i hi) := (flag.1 (k i hi).1).2.1
  --> le : ∀ i < 2, Cto (T + 3 * (l + 1) + 1 + i) ≤ Cto (T + 3 * (l + 1) + 1 + i + 1)
  refine Lin.chain (fun Y : Fin n → State => (iso i0 sel (∑ i, view (tip W₀ _) (pull₂ W₀ W s (w i) (Z₀ i) (Z i)) (Y i))).sum
    fun i : Fin n => source (s := s) (w := w i) (k i (by omega)).1 sel (h0 i) (h2 i) (h3 i))
    (S.chain p ⟨p0, hp.1⟩ _ (max_le ord le_rfl) _ inferInstance (tip W₀ (tip W s)) fun i => pull₂ W₀ W s (w i) (Z₀ i) (Z i))
    (uses_pi fun i => uses_pi (h4 i)) ok p0 hp.2 (le_trans ?_ (le_of_max_le_right hB)) (div_pos (pow_pos u0 2) (add_pos one_pos slack_pos))
    (fun d a => rounding hn _ u0 (fun b hb => (k b hb).2) (h5 · d a)) ?_ fun d r => ?_
  --> ⊢ Cto (T + 3 * (l + 1) + 1 + n) ≤ Cto (T + 3 * (l + 1) + 3)
  · interval_cases n
    --> X Y : Draw → Fin 0 → State;  N : Fin 0 → Fin 0 → State;  hn : 0 ≤ 2;  Z₀ Z : Fin 0 → Tn
    --> h0 : ∀ (i : Fin 0), Edges (Z₀ i) W₀;  h2 : ∀ (i : Fin 0), Edges (Z i) W
    --> h3 : ∀ (i : Fin 0), Supp (Z₀ i) (T + 3 * (l + 1) + 1 + ↑i)
    --> h4 : ∀ (i : Fin 0) (p : Fin 27 × Ix × Ix), …
    --> h5 : ∀ (i : Fin 0) (d : Draw), A d → nv (X d i - Y d i) ^ 2 ≤ Ctol (T + 3 * (l + 1)) ↑i
    --> w : Fin 0 → κ → Ix → ℝ  ⊢ Cto (T + 3 * (l + 1) + 1 + 0) ≤ Cto (T + 3 * (l + 1) + 3)
    exacts [(le 0 two_pos).trans (le 1 one_lt_two), le 1 one_lt_two, le_rfl]
  --> ⊢ Cykept T (l + 1) p * … = Cyu (T + 3 * (l + 1)) ^ 2 / (1 + Cyslack) * Cykeep p (Cyr (T + 3 * (l + 1)) / 2) * (Cykept T l p * ∑ i, ∑ k, quad (tip W₀ (tip W s)) (pull₂ W₀ W s (w i) (Z₀ i) (Z i)) (pull₂ W₀ W s (w k) (Z₀ k) (Z k)) (N i k))
  · simp only [quad_chan (h2 _), quad_chan (h0 _), Cykept, prod_range_succ _ (l + 1), pow_succ _ l, ← div_div]
    ring
  --> d : Draw;  r : Fin CD
  --> ⊢ (Sk.slice r) … = ((fun d_1 r => (mix W s) ((mix W₀ (tip W s)) ((Sk.slice r) (view (tip W₀ (tip W s)) (∑ i, view (tip W₀ (tip W s)) (pull₂ W₀ W s (w i) (Z₀ i) (Z i)) (Y d i)) (cst (rten (Cmx d_1) (T + 3 * (l + 1)))))))) + ∑ i, -fun d r => (Sk.slice r) (view s (w i) (chan (Z i) (ten W) *ᵥ chan (Z₀ i) (ten W₀) *ᵥ cst (rten (Cmx d) (T + 3 * (l + 1) + 1 + ↑i))))) d r
  · simp only [mulVec_sub, view_sub, map_sum, map_sub, sum_sub_distrib, sum_neg_distrib, ← sub_eq_add_neg, Pi.sub_apply, Finset.sum_apply, sub_left_inj]
    --> ⊢ ∑ x, (Sk.slice r) (view s (w x) (chan (Z x) (ten W) *ᵥ chan (Z₀ x) (ten W₀) *ᵥ … *ᵥ Y d x)) = (mix W s) ((mix W₀ (tip W s)) ((Sk.slice r) (view (tip W₀ (tip W s)) … (cst (rten (Cmx d) (T + 3 * (l + 1)))))))
    simp only [view_chan (flag.1 sel).2.1 (h2 _), view_chan (flag.1 sel).1 (h0 _), view_local]
    --> ⊢ ∑ x, (mix W s) ((mix W₀ (tip W s)) ((Sk.slice r) (view (tip W₀ (tip W s)) (view (tip W₀ (tip W s)) (pull W₀ (tip W s) (pull W s (w x) (Z x)) (Z₀ x)) (Y d x)) …))) = (mix W s) ((mix W₀ (tip W s)) ((Sk.slice r) (view (tip W₀ (tip W s)) (∑ i, view (tip W₀ (tip W s)) (pull₂ W₀ W s (w i) (Z₀ i) (Z i)) (Y d i)) (cst (rten (Cmx d) (T + 3 * (l + 1)))))))
    rw [← map_sum, ← map_sum, ← map_sum]
    --> ⊢ (mix W s) ((mix W₀ (tip W s)) ((Sk.slice r) (∑ x, view (tip W₀ (tip W s)) … …))) = …
    exact congrArg _ (congrArg _ <| congrArg _ (funext fun x => by simp only [view, Finset.sum_apply, sum_vecMul]))
keep_only … (157 numbers)  in
theorem Sketch.test {X : Draw → State} {N : State} (S : Sketch (n := 1) A T l (fun d _ => X d) fun _ _ => N) (hA : Often ε A)
    (h3 : ∀ d, A d → meas (X d) (X d) c ≤ h) : meas N (cst 1) c ≤ Csafe T l ε * h := by
  have ok (k hk) := (S.ok k hk).elim fun _ h => h.elim fun _ h => (flag.1 h).imp_right (·.2.1)
  --> ok : ∀ k < l + 1, 8 ≤ Cyr (T + 3 * k) ∧ 0 < Cyu (T + 3 * k)
  obtain ⟨d, a⟩ := hA.ex
  --> d : Draw;  a : A d
  unfold Csafe
  --> ⊢ meas N (cst 1) c ≤ (have q := Cyorder T l 100 ε; have p := if 0 < q ∧ ∀ k < l + 1, q < Cyr (T + 3 * k) / 2 then q else 1; Cyroot (1 / (ε - ↑(l + 1) / 1000000000000)) p / Cykept T l p) * h
  extract_lets q p
  --> q p : ℕ  ⊢ meas N (cst 1) c ≤ Cyroot (1 / (ε - ↑(l + 1) / 1000000000000)) p / Cykept T l p * h
  have hp : 0 < p ∧ ∀ k < l + 1, p < Cyr (T + 3 * k) / 2 := by
    unfold p
    --> ⊢ (0 < if 0 < q ∧ ∀ k < l + 1, q < Cyr (T + 3 * k) / 2 then q else 1) ∧ ∀ k < l + 1, (if 0 < q ∧ ∀ k < l + 1, q < Cyr (T + 3 * k) / 2 then q else 1) < Cyr (T + 3 * k) / 2
    split_ifs with e
    --> e : 0 < q ∧ ∀ k < l + 1, q < Cyr (T + 3 * k) / 2  ⊢ 0 < q ∧ ∀ k < l + 1, q < Cyr (T + 3 * k) / 2
    exacts [e, ⟨one_pos, fun k hk => by have := ok k hk; /-> e : ¬(0 < q ∧ ∀ k < l + 1, q < Cyr (T + 3 * k) / 2);  k : ℕ;  hk : k < l + 1;  this : 8 ≤ Cyr (T + 3 * k) ∧ 0 < Cyu (T + 3 * k)  ⊢ 1 < Cyr (T + 3 * k) / 2 -/ omega⟩]
  rw [div_mul_eq_mul_div, le_div_iff₀', meas_one]
  --> ⊢ Cykept T l p * quad (fun x => x.1) (probe c) (probe c) N ≤ Cyroot (1 / (ε - ↑(l + 1) / 1000000000000)) p * h
  · refine le_of_eq_of_le (by simp only [Fin.sum_univ_one]) ((S.chain p hp _ le_rfl _ inferInstance Prod.fst fun _ => probe c).test
      hp.1 S.short hA ((le_meas ∅).trans (h3 d a)) fun d a => le_trans (sum_le_sum fun r _ => ?_) ((le_meas _).trans (h3 d a)))
    --> a✝ : A d✝;  r : Fin CD;  x✝ : r ∈ rows 0 (Cyr (T + 3 * l))
    --> ⊢ ∑ x, top ((Sk.slice r) (∑ i, view Prod.fst (probe c) (X d))) x ^ 2 ≤ ∑ x, (Sk.slice r) (view (fun x => x.1) (probe c) (X d)) x ^ 2
    rw [Fin.sum_univ_one]
    --> ⊢ ∑ x, top ((Sk.slice r) (view Prod.fst (probe c) (X d))) x ^ 2 ≤ …
    exact sum_inj _ (Function.injective_id.prodMap (Fin.castAdd_injective 2 16)) (fun _ => sq_nonneg _) fun _ _ => le_rfl
  --> ⊢ 0 < Cykept T l p
  · refine div_pos (prod_pos fun k hk => ?_) (pow_pos (add_pos one_pos slack_pos) _)
    --> k : ℕ;  hk : k ∈ range (l + 1)  ⊢ 0 < Cyu (T + 3 * k) ^ 2 * Cykeep p (Cyr (T + 3 * k) / 2)
    have := ok k (mem_range.1 hk)
    --> this : 8 ≤ Cyr (T + 3 * k) ∧ 0 < Cyu (T + 3 * k)
    exact mul_pos (pow_pos this.2 2) (keep_pos (by omega))
keep_only … (133 numbers)  in
theorem Sketch.flat {y : Draw → State} (hA : Often ε A) (h1 : Clevel T W₀ W = 1) (h0 : Edges Z₀ W₀) (h2 : Edges Z W) (h3 : Supp Z₀ T)
    (h4 : Cspread W' = 1) (h5 : Edges Z' W') (hn : 44 ≤ n ∧ 2 * n ≤ Cmr (Cto T))
    (hy : ∀ d, y d = chan Z' (ten W') *ᵥ chan Z (ten W) *ᵥ chan Z₀ (ten W₀) *ᵥ cst (rten (Cmx d) T))
    (h6 : ∀ d, A d → meas (y d) (y d) 27 ≤ h ∧ √(CM.cross n (gram (y d))) ≤ g) :
    meas (chan Z' Z' *ᵥ chan Z Z *ᵥ chan Z₀ Z₀ *ᵥ cst 1) (cst 1) 27 ≤ Cflat T n h g ε := by
  obtain ⟨-, rD, u0, sel, k⟩ := flag.1 h1
  --> rD : Cyr T ≤ CD;  u0 : 0 < Cyu T;  sel : Cyfit W₀ W = 1;  k : Cyiso T W₀ W (Cyr T) = 1
  obtain ⟨K, le, e⟩ := (source (w := pull W' (·.1) (probe 27) Z') k sel h0 h2 h3).matrix (mix W' _) (spread h4)
  --> K : Matrix ((Fin 27 × Ix) × Fin 18) (↥(Ico (Cto T) (Cto (T + 1))) × Fin CD) ℝ
  --> le : Cyu T ^ 2 * ∑ x, nv (pull₂ W₀ W ?m.128 (pull W' (fun x => x.1) (probe 27) Z') Z₀ Z x) ^ 2 ≤ ∑ x, ∑ q, K x q ^ 2
  --> e : ∀ (d : Draw) (r : Fin CD), ↑r < Cyr T → (mix W' fun x => x.1) ((Sk.slice r) (view ?m.128 (pull W' (fun x => x.1) (probe 27) Z') (chan Z (ten W) *ᵥ chan Z₀ (ten W₀) *ᵥ cst (rten (Cmx d) T)))) = K *ᵥ column d (spot (Cto T) (Cto (T + 1))) r
  replace e (d) (r : Fin CD) (k : r < Cyr T) := hy d ▸ (view_chan (flag.1 h4).1 h5 r).trans (e d r k)
  --> le : Cyu T ^ 2 * ∑ x, nv (pull₂ W₀ W (tip W' fun x => x.1) … Z₀ Z x) ^ 2 ≤ ∑ x, ∑ q, K x q ^ 2
  --> e : ∀ (d : Draw) (r : Fin CD), ↑r < Cyr T → (Sk.slice r) (view (fun x => x.1) (probe 27) (y d)) = …
  replace hn : _ ∧ _ ≤ Cyr T := hn
  --> hn : 44 ≤ n ∧ 2 * n ≤ Cyr T
  have r4 : 4 ≤ n / 2 := by omega
  simp only [Real.sqrt_le_iff] at h6
  --> h6 : ∀ (d : Draw), A d → meas (y d) (y d) 27 ≤ h ∧ 0 ≤ g ∧ CM.cross n (gram (y d)) ≤ g ^ 2
  obtain ⟨d, a⟩ := hA.ex
  --> d : Draw;  a : A d
  have C := corner_test (Kᵀ * K) (S := rows 0 n) (S' := rows n (2 * n)) (p := 5 + 2 * n / 9) spot_inj
    (fun _ h k => (mem_rows.1 h).2.not_ge (mem_rows.1 k).1) (by rw [card_rows] <;> omega) (by rw [card_rows] <;> omega) r4 (by omega) (by omega) hA
    fun d a => le_of_eq_of_le (sum_congr rfl fun i hi => sum_congr rfl fun j hj => by
      --> a✝ : A d✝;  i : Fin CD;  hi : i ∈ rows 0 n;  j : Fin CD;  hj : j ∈ rows n (2 * n)
      --> ⊢ ((Kᵀ * K) *ᵥ column d (spot (Cto T) (Cto (T + 1))) j ⬝ᵥ column d (spot (Cto T) (Cto (T + 1))) i) ^ 2 = ((Sk.slice i) (view (fun x => x.1) (probe 27) (y d)) ⬝ᵥ (Sk.slice j) (view (fun x => x.1) (probe 27) (y d))) ^ 2
      rw [mem_rows] at hi hj
      --> hi : 0 ≤ ↑i ∧ ↑i < n;  hj : n ≤ ↑j ∧ ↑j < 2 * n
      rw [e d i (by omega), e d j (by omega), ← mulVec_mulVec, mulVec_transpose, ← dotProduct_mulVec, dotProduct_comm]) (cross_eq.trans_le (h6 d a).2.2)
  --> C : ∑ a, ∑ q, (Kᵀ * K) a q ^ 2 ≤ (√(proot (1 / (ε - 2 / 1000000000000)) (5 + 2 * n / 9)) * g / keep (5 + 2 * n / 9) (n / 2)) ^ 2
  have F := flat_test K (S := rows 0 (Cyr T)) spot_inj (by rw [card_rows rD]; /-> ⊢ 88 ≤ Cyr T - 0 -/ omega)
    (div_nonneg (mul_nonneg (Real.sqrt_nonneg _) (h6 d a).2.1) (keep_pos r4).le) C hA
    fun d a => le_of_eq_of_le (sum_congr rfl fun r k => by rw [e d r (mem_rows.1 k).2]) ((le_meas _).trans (h6 d a).1)
  --> F : ∑ a, ∑ q, K a q ^ 2 ≤ h / ↑(#(rows 0 (Cyr T))) / var + 2 * √(-Real.log ε / ↑(#(rows 0 (Cyr T)))) * (√(proot (1 / (ε - 2 / 1000000000000)) (5 + 2 * n / 9)) * g / keep (5 + 2 * n / 9) (n / 2))
  rw [card_rows rD] at F
  --> F : ∑ a, ∑ q, K a q ^ 2 ≤ h / ↑(Cyr T - 0) / var + 2 * √(-Real.log ε / ↑(Cyr T - 0)) * …
  rw [meas_one, quad_chan h5, quad_chan h2, quad_chan h0, quad_one]
  --> ⊢ ∑ x, nv (pull W₀ (tip W (tip W' fun x => x.1)) (pull W (tip W' fun x => x.1) (pull W' (fun x => x.1) (probe 27) Z') Z) Z₀ x) ^ 2 ≤ Cflat T n h g ε
  exact (le_div_iff₀' (pow_pos u0 2)).2 (le.trans F)
end
end CT
end

section -- Z.C2.Est
keep_only … (282 numbers) 
/-! Views that are sketches of a state, and what their norms say about it. -/
namespace CT
open Matrix Finset Numerics Chance
set_option maxHeartbeats 200000
noncomputable section
variable {j l c n m T V W u : ℕ} {N : Fin n → Fin n → State} {X X' : Draw → State} {M M' : State} {Y Z : Tn}
keep_only … (76 numbers)  in
lemma Sketch.map {A X X' N' r} (S : Sketch A T l X N) {E : Tn} (hE : ∀ s, E s (r s) = 1) (L : Fin m → Fin n → Tn) (hL : ∀ i k, On r (L i k))
    (hX : ∀ d i, X' d i = ∑ k, chan (L i k) E *ᵥ X d k) (hN : ∀ i j, N' i j = ∑ k, ∑ k', chan (L i k) (L j k') *ᵥ N k k') : Sketch A T l X' N' := by
  refine ⟨S.1, S.2, fun p hp B hB κ I s w => ?_⟩
  --> p : ℕ;  hp : 0 < p ∧ ∀ k < l + 1, p < Cyr (T + 3 * k) / 2;  B : ℕ
  --> hB : Cto (T + 3 * l + 1) ⊔ Cto (T + 3 * l + 3) ≤ B;  κ : Type;  I : Fintype κ;  s : κ → Fin 27
  --> w : Fin m → κ → Ix → ℝ
  --> ⊢ Prob.Chain A (fun x => x < B * CD * CD) p (l + 1) (Cykept T l p * ∑ i, ∑ k, Sk.quad s (w i) (w k) (N' i k)) fun d => Sk.mass (Cyr (T + 3 * l)) (∑ i, Sk.view s (w i) (X' d i))
  have e (f : Fin n → State) (s) : blk (∑ k, f k) s = ∑ k, blk (f k) s := by ext; /-> i✝ j✝ : Ix  ⊢ blk (∑ k, f k) s i✝ j✝ = (∑ k, blk (f k) s) i✝ j✝ -/ simp [blk, Matrix.sum_apply]
  refine (congrArg₂ (fun a (f : Draw → _) => Prob.Chain _ _ _ _ (_ * a) fun d => Sk.mass _ (f d)) ?_ ?_).mp
    (S.3 p hp B hB κ I (r ∘ s) fun k x => ∑ i, w i x ᵥ* L i k (s x) (r (s x)))
  --> ⊢ ∑ i, ∑ k, Sk.quad (r ∘ s) (fun x => ∑ i_1, w i_1 x ᵥ* L i_1 i (s x) (r (s x))) (fun x => ∑ i, w i x ᵥ* L i k (s x) (r (s x))) (N i k) = …
  · simp only [hN, Sk.quad, e, (hL _ _).blk, sum_mulVec, sum_dotProduct, mulVec_sum, sum_comm (t := (univ : Finset κ))]
    --> ⊢ ∑ y, ∑ x, ∑ x_1, ∑ i, w i y ᵥ* L i x (s y) (r (s y)) ⬝ᵥ ∑ i, blk (N x x_1) ((r ∘ s) y) *ᵥ w i y ᵥ* L i x_1 (s y) (r (s y)) = ∑ y, ∑ x, ∑ x_1, w x y ⬝ᵥ ∑ x_2, ∑ i, (L x x_2 (s y) (r (s y)) * blk (N x_2 i) (r (s y)) * (L x_1 i (s y) (r (s y)))ᵀ) *ᵥ w x_1 y
    simp only [dotProduct_sum, quad_conj, sum_comm (s := (univ : Finset (Fin m))) (t := (univ : Finset (Fin n)))]; /-> ⊢ ∑ x, ∑ x_1, ∑ x_2, ∑ x_3, ∑ i, w x_3 x ᵥ* L x_3 x_1 (s x) (r (s x)) ⬝ᵥ blk (N x_1 x_2) ((r ∘ s) x) *ᵥ w i x ᵥ* L i x_2 (s x) (r (s x)) = ∑ x, ∑ x_1, ∑ y, ∑ x_2, ∑ x_3, w x_2 x ᵥ* L x_2 x_1 (s x) (r (s x)) ⬝ᵥ blk (N x_1 y) (r (s x)) *ᵥ w x_3 x ᵥ* L x_3 y (s x) (r (s x)) -/ rfl
  --> ⊢ (fun d => ∑ i, Sk.view (r ∘ s) (fun x => ∑ i_1, w i_1 x ᵥ* L i_1 i (s x) (r (s x))) (X d i)) = fun d => ∑ i, Sk.view s (w i) (X' d i)
  · ext d x : 2
    --> d : Draw;  x : κ  ⊢ (∑ i, …) x = (∑ i, Sk.view s (w i) (X' d i)) x
    simpa only [hX, Sk.view, e, (hL _ _).blk, hE, Finset.sum_apply, transpose_one, mul_one, vecMul_sum, sum_vecMul, vecMul_vecMul] using! sum_comm
variable [H : Checked]
lemma claim_lt {v s f} (h : Cclaim j c u v s f = 1) : u < CNV :=
  have ⟨_, e, _, k, _⟩ := flag.1 (flag.1 h).2
  (sub_lt (e ▸ k)).1
lemma guarded {p : Prop} {_ : Decidable p} (h : (if p then u else CNV) < CNV) : p ∧ u < CNV := by
  split at h; /-> h✝ : p;  h : u < CNV -/ exacts [⟨‹_›, h⟩, h.false.elim]
keep_only … (71 numbers)  in
lemma free_of (h : Cfree u c = 1) : ∀ p, Prob.Uses (· < c * CD * CD) (fun _ => False) (val · u p) := by
  rintro ⟨s, ⟨a, i⟩, b, j⟩
  --> s : Fin 27;  a : Fin 18;  i : Fin CD;  b : Fin 18;  j : Fin CD
  --> ⊢ Prob.Uses (fun x => x < c * CD * CD) (fun x => False) fun x => val x u (s, (a, i), b, j)
  obtain h | h | ⟨h, k⟩ := (flag.1 h a a.2 b b.2).imp_right (· s s.2)
  --> h : Cused u ↑a ↑b = 0
  iterate 2 simpa [val, vw0 _ (show Cvw u s a b % 3 = 1 by first | exact h | simp [Cvw, h])] using Prob.uses_const ..
  --> h : Cxkind (Cvw u ↑s ↑a ↑b / 3 / 2) = 0;  k : Cxseen (Cvw u ↑s ↑a ↑b / 3 / 2) ≤ c
  exact ((machine.free _ h).mono (fun _ h => by grw [← k]; exact h) fun _ => id).map fun x => vw (fun _ => x) (Cvw u s a b) i j
def Seen (j l : ℕ) (u : Fin n → ℕ) (N : Fin n → Fin n → State) : Prop :=
  (∀ i, u i < CNV) → Sketch (Pass j) (Cj j 1) l (fun d i => val d (u i)) N
abbrev Est (j l : ℕ) (X : Draw → State) (M : State) := Sketch (n := 1) (Pass j) (Cj j 1) l (fun d _ => X d) fun _ _ => M
keep_only … (78 numbers)  in
lemma Seen.mix {u X : Fin n → ℕ} (S : Seen j l u N) (hn : n ≤ 2) (h : ∀ i : Fin n, Cmix j (l + 1) i (X i) (u i) < CNV) {Y Z : Fin n → Tn}
    (h1 : Cnext (Cj j 1 + 3 * (l + 1)) V W = 1) (h0 : ∀ i, Edges (Y i) V) (h2 : ∀ i, Edges (Z i) W) (h3 : ∀ i, Supp (Y i) (Cj j 1 + 3 * (l + 1) + 1 + i)) :
    Sketch (Pass j) (Cj j 1) (l + 1) (fun d i => chan (Z i) (ten W) *ᵥ chan (Y i) (ten V) *ᵥ val d (Cmix j (l + 1) i (X i) (u i)))
      fun i k => chan (Z i) (Z k) *ᵥ chan (Y i) (Y k) *ᵥ N i k := by
  choose _ _ _ k1 k2 k3 using fun i => (guarded (h i)).1
  --> h✝² : ∀ (i : Fin n), Cready j = 1;  h✝¹ : ∀ (i : Fin n), l + 1 ≤ Cj j 4
  --> h✝ : ∀ (i : Fin n), Csupp (X i) (Cj j 1 + 3 * (l + 1) + 1 + ↑i) = 1
  --> k1 : ∀ (i : Fin n), Cfree (Ccopy (u i) 1) (Cto (Cj j 1 + 3 * (l + 1))) = 1
  --> k2 : ∀ (i : Fin n), Cnorm j (2 * (l + 1) + ↑i) (Csub (u i) 1 (Ccopy (u i) 1)) = 1
  --> k3 : ∀ (i : Fin n), Cxhi j (2 * (l + 1) + ↑i) ≤ Ctol (Cj j 1 + 3 * (l + 1)) ↑i
  have k (i) := sub_lt (claim_lt (k2 i))
  --> k : ∀ (i : Fin n), u i < CNV ∧ Ccopy (u i) 1 < CNV
  have e (d) (i : Fin n) : val d (Cmix j (l + 1) i (X i) (u i)) = _ := Is.guard (fun _ => Is.self.mul.sub .rand) (h i)
  --> e : ∀ (d : Draw) (i : Fin n), val d (Cmix j (l + 1) (↑i) (X i) (u i)) = chan (rten (Cmx d) 0) (rten (Cmx d) (Cj j 1 + 3 * (l + 1))) *ᵥ val d (Ccopy (u i) 1) - 1 • cst (rten (Cmx d) (Cj j 1 + 3 * (l + 1) + 1 + ↑i))
  simpa only [e, one_smul, rten_eq (flag.1 ((flag.1 H.2).1 0 two_pos).2.1).1, ten_zero] using (S (k · |>.1)).level hn h1 h0 h2 h3 (fun i => free_of (k1 i))
    fun i d P => by simpa using (P.norm (k2 i) (.sub .self .self)).trans (k3 i)
def run (x y : ℕ) : ℕ → Op (Fin 27) Ix
  | 0 => 1
  | k + 1 => run x y k * ch x y k
keep_only … (57 numbers)  in
lemma Seen.walk {u : Fin n → ℕ} (S : Seen j l u N) (hn : n ≤ 2) (z : Fin n) (x : Fin n → ℕ) (k : ℕ) :
    Seen j (k + l) (fun i => Cwalk k j l i (x i) (u i)) fun i i' => run (x i) (x i') (2 * k) *ᵥ N i i' := by
  induction k generalizing l u N with conv => arg 3; ext; rw [Cwalk]
  --> ⊢ Seen j (0 + l) (fun x_1 => if 0 = 0 then u x_1 else Cwalk (0 - 1) j (l + 1) (↑x_1) (x x_1) (Cgo (Cs (x x_1) (2 * (0 - 1))) (Cj j 3) (Cgo (Cs (x x_1) (2 * (0 - 1) + 1)) (Cj j 2) (Cmix j (l + 1) (↑x_1) (Cs (x x_1) (2 * (0 - 1) + 1)) (u x_1))))) fun i i' => run (x i) (x i') (2 * 0) *ᵥ N i i'
  | zero => simpa [run]
  | succ k ih =>
    --> ih : ∀ {l : ℕ} {N : Fin n → Fin n → State} {u : Fin n → ℕ}, Seen j l u N → Seen j (k + l) (fun i => Cwalk k j l (↑i) (x i) (u i)) fun i i' => run (x i) (x i') (2 * k) *ᵥ N i i'
    --> ⊢ Seen j (k + 1 + l) (fun x_1 => if k + 1 = 0 then u x_1 else Cwalk (k + 1 - 1) j (l + 1) (↑x_1) (x x_1) (Cgo (Cs (x x_1) (2 * (k + 1 - 1))) (Cj j 3) (Cgo (Cs (x x_1) (2 * (k + 1 - 1) + 1)) (Cj j 2) (Cmix j (l + 1) (↑x_1) (Cs (x x_1) (2 * (k + 1 - 1) + 1)) (u x_1))))) fun i i' => run (x i) (x i') (2 * (k + 1)) *ᵥ N i i'
    simp only [Nat.mul_succ, run, ← mulVec_mulVec, Nat.succ_add_eq_add_succ k]
    --> ⊢ Seen j (k + l.succ) … fun i i' => run (x i) (x i') (2 * k) *ᵥ ch (x i) (x i') (2 * k) *ᵥ ch (x i) (x i') (2 * k + 1) *ᵥ N i i'
    refine ih fun h => ?_
    --> h : ∀ (i : Fin n), Cgo (Cs (x i) (2 * (k + 1 - 1))) (Cj j 3) (Cgo (Cs (x i) (2 * (k + 1 - 1) + 1)) (Cj j 2) (Cmix j (l + 1) (↑i) (Cs (x i) (2 * (k + 1 - 1) + 1)) (u i))) < CNV
    --> ⊢ Sketch (Pass j) (Cj j 1) l.succ (fun d i => val d (Cgo (Cs (x i) (2 * (k + 1 - 1))) (Cj j 3) (Cgo (Cs (x i) (2 * (k + 1 - 1) + 1)) (Cj j 2) (Cmix j (l + 1) (↑i) (Cs (x i) (2 * (k + 1 - 1) + 1)) (u i))))) fun i i' => …
    have h1 (i) := guarded (do_lt (guarded (h i)).2)
    --> h1 : ∀ (i : Fin n), Cedges (Cs (x i) (2 * (k + 1 - 1) + 1)) (Cj j 2) = 1 ∧ Cby (Cs (x i) (2 * (k + 1 - 1) + 1)) (Cj j 2) (Cmix j (l + 1) (↑i) (Cs (x i) (2 * (k + 1 - 1) + 1)) (u i)) < CNV
    have h2 (i) := (guarded (do_lt (h1 i).2)).1
    --> h2 : ∀ (i : Fin n), Cready j = 1 ∧ l + 1 ≤ Cj j 4 ∧ Csupp (Cs (x i) (2 * (k + 1 - 1) + 1)) (Cj j 1 + 3 * (l + 1) + 1 + ↑i) = 1 ∧ Cfree (Ccopy (u i) 1) (Cto (Cj j 1 + 3 * (l + 1))) = 1 ∧ Cnorm j (2 * (l + 1) + ↑i) (Csub (u i) 1 (Ccopy (u i) 1)) = 1 ∧ Cxhi j (2 * (l + 1) + ↑i) ≤ Ctol (Cj j 1 + 3 * (l + 1)) ↑i
    convert! S.mix hn (fun i => do_lt (h1 i).2) ((flag.1 (h2 z).1).2 l (h2 z).2.1) (fun i => .mono .self (h1 i).1)
      (fun i => .mono .self (guarded (h i)).1) fun i => supp_of (h2 i).2.2.1 using 3 with d i
    --> d : Draw;  i : Fin n
    --> ⊢ … = chan (ten (Cs (x i) (2 * (k + 1 - 1)))) (ten (Cj j 3)) *ᵥ chan (ten (Cs (x i) (2 * (k + 1 - 1) + 1))) (ten (Cj j 2)) *ᵥ val d (Cmix j (l + 1) (↑i) (Cs (x i) (2 * (k + 1 - 1) + 1)) (u i))
    exact Is.guard (fun _ => .step (.guard fun _ => .step .self)) (h i)
keep_only … (119 numbers)  in
lemma Sketch.each (S : Est j l X M) (hj : Cplain j = 1) (h : Ceach j c u = 1) (k : ∀ d, Is d u (X d)) (s : Fin 27) : trace (blk M s) ≤ Cest luck j l (c + s) := by
  rw [Cest, factor]
  --> ⊢ (blk M s).trace ≤ Csafe (Cj j 1) l (Codds (Cluck luck j) / 2) * Cxhi j (c + ↑s)
  exact le_of_eq_of_le (by simp [meas, Fin.val_inj, cst, Matrix.one_apply]; /-> ⊢ (blk M s).trace = ∑ x, M (s, x, x) -/ rfl)
    (S.test (c := s) (plain hj) fun d P => by simpa using P.claim (flag.1 h s s.2) (k d) (k d))
keep_only … (91 numbers)  in
lemma Sketch.all (S : Est j l X M) (hj : Cplain j = 1) (h : Cnorm j c u = 1) (k : ∀ d, Is d u (X d)) : M ⬝ᵥ cst 1 ≤ Cest luck j l c := by
  rw [Cest, factor]
  --> ⊢ M ⬝ᵥ cst 1 ≤ Csafe (Cj j 1) l (Codds (Cluck luck j) / 2) * Cxhi j c
  exact meas_all.ge.trans (S.test (plain hj) fun d P => by simpa using P.claim h (k d) (k d))
/-- In slots 0 and 1, `X` is `M` times the random tensor `T`. -/
def Lazy (T : ℕ) (X : Draw → State) (M : State) : Prop :=
  Supp (diagonal (blk M)) T ∧ ∀ d s p (q : Ix), q.1.1 < 2 → X d (s, p, q) = (blk M s * blk (rnd T d) s) p q
keep_only … (76 numbers)  in
lemma Lazy.sub (h : Lazy T X M) (c : ℝ) (k : Lazy T X' M') : Lazy T (fun d => X d - c • X' d) (M - c • M') := by
  rw [Lazy, show blk (M - c • M') = blk M - c • blk M' from rfl]
  --> ⊢ Supp (diagonal (blk M - c • blk M')) T ∧ ∀ (d : Draw) (s : Fin 27) (p q : Ix), ↑q.1 < 2 → (X d - c • X' d) (s, p, q) = ((blk M - c • blk M') s * blk (rnd T d) s) p q
  exact ⟨by simpa [← diagonal_smul] using! h.1.sub (z := c) k.1, fun d s p q e => by simp [h.2 _ _ _ _ e, k.2 _ _ _ _ e, sub_mul]⟩
lemma Supp.diag (h : Supp (star Z) T) : Supp (diagonal (blk (pr Y Z))) T := fun s t p q e => by
  --> ⊢ diagonal (blk (pr Y Z)) s t p q = 0
  by_cases k : s = t <;> simp [k, blk_pr, h.mul _ t p q e]
lemma Lazy.dual (h : Cdual V W = 1) (e : Edges Y V) (k : Supp (star Z) T) :
    Lazy T (chan Y (ten V) *ᵥ chan (star Z) (ten 1 * (ten W * ten 1)) *ᵥ rnd T ·) (pr Y Z) := ⟨k.diag, fun _ => CT.dual h e _⟩
lemma On.edges (h : On id Y) : Edges Y 0 := by simpa using (@Edges.self 0).left h
keep_only … (67 numbers)  in
lemma Lazy.len (h : Lazy (Cj j 1) X M) (hj : Cplain j = 1) (h1 : Clevel (Cj j 1) 0 0 = 1) (h2 : Cnorm j c u = 1) (k : ∀ d, Is d u (X d)) :
    nv M ≤ √(Cest luck j 0 c) := by
  have o : On id (diagonal (blk M)) := fun _ _ => diagonal_apply_ne' _
  have S := Sketch.start (A := Pass j) h1 o.edges .self h.1
  --> S : Sketch (Pass j) (Cj j 1) 0 (fun d x => chan (ten 0) (ten 0) *ᵥ chan (diagonal (blk M)) (ten 0) *ᵥ cst (rten (Cmx d) (Cj j 1))) fun x x_1 => chan (ten 0) (ten 0) *ᵥ chan (diagonal (blk M)) (diagonal (blk M)) *ᵥ cst 1
  simp only [ten_zero, chan_one, one_mulVec] at S
  --> S : Sketch (Pass j) (Cj j 1) 0 (fun d x => chan (diagonal (blk M)) 1 *ᵥ cst (rten (Cmx d) (Cj j 1))) fun x x_1 => …
  refine nv_le (le_of_eq_of_le ?_ (Sketch.all (M := pr (diagonal (blk M)) (diagonal (blk M))) ⟨S.1, S.2, fun p hp B hB κ I s w => ?_⟩ hj h2 k))
  --> ⊢ M ⬝ᵥ M = pr (diagonal (blk M)) (diagonal (blk M)) ⬝ᵥ cst 1
  · rw [dot_eye]
    --> ⊢ M ⬝ᵥ M = ∑ s, (blk (pr (diagonal (blk M)) (diagonal (blk M))) s).trace
    simp only [o.blk, pr, id, diagonal_apply_eq, blk_cst, one_apply_eq, transpose_one, mul_one, ← hs_trace, dot_self, nv_blk]
  --> p : ℕ;  hp : 0 < p ∧ ∀ k < 0 + 1, p < Cyr (Cj j 1 + 3 * k) / 2;  B : ℕ
  --> hB : Cto (Cj j 1 + 3 * 0 + 1) ⊔ Cto (Cj j 1 + 3 * 0 + 3) ≤ B;  κ : Type;  I : Fintype κ
  --> s : κ → Fin 27;  w : Fin 1 → κ → Ix → ℝ
  --> ⊢ Prob.Chain (Pass j) (fun x => x < B * CD * CD) p (0 + 1) (Cykept (Cj j 1) 0 p * ∑ i, ∑ k, Sk.quad s (w i) (w k) (pr (diagonal (blk M)) (diagonal (blk M)))) fun d => Sk.mass (Cyr (Cj j 1 + 3 * 0)) (∑ i, Sk.view s (w i) (X d))
  · convert! S.3 p hp B hB κ I s w using 2 with d
    --> d : Draw
    --> ⊢ … = Sk.mass (Cyr (Cj j 1 + 3 * 0)) (∑ i, Sk.view s (w i) (chan (diagonal (blk M)) 1 *ᵥ cst (rten (Cmx d) (Cj j 1))))
    simp only [Fin.sum_univ_one]
    --> ⊢ Sk.mass (Cyr (Cj j 1 + 3 * 0)) (Sk.view s (w 0) (X d)) = Sk.mass (Cyr (Cj j 1 + 3 * 0)) (Sk.view s (w 0) …)
    refine sum_congr rfl fun r _ => sum_congr rfl fun x _ => congrArg (· ^ 2) (show ∑ p, _ * X d (_, p, Sk.low x.2, r) = _ from ?_)
    --> r : Fin CD;  x✝¹ : r ∈ Sk.rows 0 (Cyr (Cj j 1 + 3 * 0));  x : κ × Fin 2;  x✝ : x ∈ univ
    --> ⊢ ∑ p, w 0 ((fun x => (x.1, Sk.low x.2)) x).1 p * X d (s ((fun x => (x.1, Sk.low x.2)) x).1, p, Sk.low x.2, r) = Sk.top ((Sk.slice r) …) x
    simp only [h.2 d _ _ (Sk.low x.2, r) x.2.2]
    --> ⊢ ∑ x_1, w 0 x.1 x_1 * (blk M (s x.1) * blk (rnd (Cj j 1) d) (s x.1)) x_1 (Sk.low x.2, r) = …
    exact congrArg (fun M => (w 0 x.1 ᵥ* M) (Sk.low x.2, r)) (show blk M (s x.1) * blk (rnd (Cj j 1) d) (s x.1) = _ by simp [o.blk, Matrix.one_apply])
end
end CT
end

section -- C2.Trace
keep_only … (490 numbers) 
/-! The leading eigenvalue of a matrix whose eighth power is nearly of rank one, and the traces of its powers. -/
namespace CT
open Matrix Finset
open scoped Matrix.Norms.L2Operator
variable {σ : Type} [Fintype σ] [DecidableEq σ] {E M N U V : Matrix σ σ ℝ} {R r u ℓ x y : σ → ℝ} {t b e q l p Q n f Λ : ℝ}
def Small (N : Matrix σ σ ℝ) (t b : ℝ) : Prop := sp 2 N ≤ t ∧ sp 1 N ≤ t + b
def tail (t b : ℝ) (j : ℕ) : ℝ := if j = 0 then (t + b) * (t + b) else if j = 1 then (t + b) * (t * t) else t ^ (j + 2)
lemma Small.norm (h : Small N t b) : ‖N‖ ≤ t := (norm_le_sp _).trans h.1
lemma Small.add (h : Small N t b) (hx : nv x ≤ e) (hy : nv y ≤ l) : Small (N + vecMulVec x y) (t + e * l) b := by
  have k (p : ℕ) := (sp_anti _ p.zero_le).trans (mul_bd (hs_outer ..) hx hy)
  --> k : ∀ (p : ℕ), (fun x_1 => sp x_1 (vecMulVec x y)) p ≤ e * l
  exact ⟨sp_add (by omega) h.1 (k 2), (sp_add (by omega) h.2 (k 1)).trans_eq (add_right_comm ..)⟩
lemma Small.move (h : Small (M - vecMulVec u ℓ) t b) (hx : nv (u - R) ≤ e) (hy : nv ℓ ≤ l) : Small (M - vecMulVec R ℓ) (t + e * l) b := by
  simpa [sub_vecMulVec] using h.add hx hy
keep_only … (132 numbers)  in
lemma Small.pow (h : Small N t b) (j : ℕ) : hs (N ^ (j + 2)) ≤ tail t b j := by
  have k := mul_bd (holder N N one_lt_two) h.1 h.1
  --> k : sp 1 (N * N) ≤ t * t
  obtain _ | _ | j := j
  --> ⊢ hs (N ^ (0 + 2)) ≤ tail t b 0
  · rw [sq]; /-> ⊢ hs (N * N) ≤ tail t b 0 -/ exact mul_bd (hs_mul4 ..) h.2 h.2
  --> ⊢ hs (N ^ (0 + 1 + 2)) ≤ tail t b (0 + 1)
  · rw [pow_three]; /-> ⊢ hs (N * (N * N)) ≤ tail t b (0 + 1) -/ exact mul_bd (hs_mul4 ..) h.2 k
  --> ⊢ hs (N ^ (j + 1 + 1 + 2)) ≤ tail t b (j + 1 + 1)
  · rw [show j + 1 + 1 + 2 = 2 + 2 + j by omega, pow_add, pow_add, sq]
    --> ⊢ hs (N * N * (N * N) * N ^ j) ≤ tail t b (j + 1 + 1)
    exact (mul_bd (hs_mul ..) (mul_bd (hs_mul4 ..) k k) (norm_pow_bd h.norm j)).trans_eq (by simp [tail]; /-> ⊢ t * t * (t * t) * t ^ j = t ^ (j + 1 + 1 + 2) -/ ring)
keep_only … (225 numbers)  in
lemma Small.kill (h : Small (M - vecMulVec R ℓ) t b) (h0 : 0 < nv R) (hR : nv (M *ᵥ R - Λ • R) ≤ q * nv R) :
    ∃ ℓ, Small (M - vecMulVec R ℓ) (t + q) b ∧ ℓ ⬝ᵥ R = Λ := by
  set r := (nv R)⁻¹ • R with hr
  have h2 : r ⬝ᵥ r = 1 := by simp [hr, dot_self R]; /-> ⊢ (nv R)⁻¹ * ((nv R)⁻¹ * nv R ^ 2) = 1 -/ field_simp
  have h3 : ‖1 - vecMulVec r r‖ ≤ 1 := norm_le_of zero_le_one fun v => (proj_sq h2.le v).trans (by simp [dot_self, sq_nonneg])
  have k {p N t} (h : sp p N ≤ t) := (mul_bd (sp_mul ..) h h3 (sp_nonneg _)).trans_eq (mul_one t)
  --> k : ∀ {p : ℕ} {N : Matrix σ σ ℝ} {t : ℝ}, sp p N ≤ t → sp p (N * (1 - vecMulVec r r)) ≤ t
  refine ⟨ℓ + ((Λ - ℓ ⬝ᵥ R) / nv R ^ 2) • R, ?_, by simp [dot_self R, h0.ne']⟩
  --> ⊢ Small (M - vecMulVec R (ℓ + ((Λ - ℓ ⬝ᵥ R) / nv R ^ 2) • R)) (t + q) b
  convert Small.add (h.imp k k) hR (nv_smul R (nv R ^ 2)⁻¹).le using 1
  --> ⊢ M - … = (M - vecMulVec R ℓ) * (1 - vecMulVec r r) + vecMulVec (M *ᵥ R - Λ • R) ((nv R ^ 2)⁻¹ • R)
  · simp only [mul_sub, mul_one, mul_vecMulVec, hr, mulVec_smul, sub_mulVec, outer_mulVec]
    --> ⊢ … = M - vecMulVec R ℓ - vecMulVec ((nv R)⁻¹ • (M *ᵥ R - (ℓ ⬝ᵥ R) • R)) ((nv R)⁻¹ • R) + …
    ext; simp [vecMulVec_apply]; /-> i✝ j✝ : σ  ⊢ M i✝ j✝ - R i✝ * (ℓ j✝ + (Λ - ℓ ⬝ᵥ R) / nv R ^ 2 * R j✝) = M i✝ j✝ - R i✝ * ℓ j✝ - (nv R)⁻¹ * ((nv R)⁻¹ * (((M *ᵥ R) i✝ - ℓ ⬝ᵥ R * R i✝) * R j✝)) + (nv R ^ 2)⁻¹ * (((M *ᵥ R) i✝ - Λ * R i✝) * R j✝) -/ ring
  --> ⊢ t + q = t + q * nv R * (|(nv R ^ 2)⁻¹| * nv R)
  · simp; /-> ⊢ q = q * nv R * ((nv R ^ 2)⁻¹ * nv R) -/ field_simp
keep_only … (294 numbers)  in
lemma newton (hN : ‖N‖ ≤ 0.4) (hy : nv y ≤ q) (hℓ : nv ℓ ≤ l) (h : l * q ≤ 0.02) :
    ∃ w, nv w ≤ 2 * q ∧ y + N *ᵥ w - (ℓ ⬝ᵥ w) • w = w := …  -- left out, as it's much like another proof
keep_only … (274 numbers)  in
lemma Small.eigen (h : Small (M - vecMulVec u ℓ) t b) (m : Mir U M U M) (hn : 1 ≤ U *ᵥ R ⬝ᵥ R) (hl : nv R ≤ l) (he : nv (u - R) ≤ e)
    (hq : nv (M *ᵥ R - R) ≤ q) (g1 : t + l * (1.5 * e + 4 * q) ≤ 0.4) (g2 : l * (e + q) ≤ 0.01) : ∃ r ℓ,
    Small (M - vecMulVec r ℓ) (t + l * (1.5 * e + 4 * q)) b ∧ M *ᵥ r = (ℓ ⬝ᵥ r) • r ∧ 0.9 ≤ ℓ ⬝ᵥ r ∧ 0.95 ≤ U *ᵥ r ⬝ᵥ r ∧ nv r ≤ 1.02 * l := by
  have r1 : 1 ≤ nv R := by nlinarith only [hn.trans (le_of_abs_le (m.1.dot le_rfl le_rfl)), nv_nonneg R]
  have l1 := r1.trans hl
  --> l1 : 1 ≤ l
  have q0 := (nv_nonneg _).trans hq
  --> q0 : 0 ≤ q
  have e0 := (nv_nonneg _).trans he
  --> e0 : 0 ≤ e
  have q1 := le_mul_of_one_le_left q0 l1
  --> q1 : q ≤ l * q
  have e1 := le_mul_of_one_le_left e0 l1
  --> e1 : e ≤ l * e
  have len {u ℓ t} (h : Small (M - vecMulVec u ℓ) t b) (he : nv (u - R) ≤ e) (ht : t ≤ 0.4) : nv ℓ ≤ 1.5 * l := by
    have k1 : (U *ᵥ R ⬝ᵥ u) • ℓ = U *ᵥ (M *ᵥ R - R + R) - (U *ᵥ R) ᵥ* (M - vecMulVec u ℓ) := by
      rw [vecMul_sub, vecMul_vecMulVec]; /-> ⊢ (U *ᵥ R ⬝ᵥ u) • ℓ = U *ᵥ (M *ᵥ R - R + R) - ((U *ᵥ R) ᵥ* M - (U *ᵥ R ⬝ᵥ u) • ℓ) -/ simp [← mulVec_transpose, show U * M = Mᵀ * U from m.comm]
    have k2 := neg_le_of_abs_le (m.1.dot hl he)
    --> k2 : -(l * e) ≤ U *ᵥ R ⬝ᵥ (u - R)
    rw [dotProduct_sub] at k2
    --> k2 : -(l * e) ≤ U *ᵥ R ⬝ᵥ u - U *ᵥ R ⬝ᵥ R
    have k3 : 0.99 ≤ |U *ᵥ R ⬝ᵥ u| := le_trans (by linarith) (le_abs_self _)
    have k4 := (congrArg nv k1).trans_le (nv_sub ..)
    --> k4 : nv ((U *ᵥ R ⬝ᵥ u) • ℓ) ≤ nv (U *ᵥ (M *ᵥ R - R + R)) + nv ((U *ᵥ R) ᵥ* (M - vecMulVec u ℓ))
    have := nv_nonneg ℓ
    --> this : 0 ≤ nv ℓ
    grw [nv_smul, ← k3, m.1.len (nv_add ..), hq, hl, mul_bd (nv_vecMul ..) (m.1.len hl) (h.norm.trans ht)] at k4
    --> k4 : 0.99 * nv ℓ ≤ q + l + l * 0.4
    linarith
  obtain ⟨ℓ, h, h1⟩ := (h.move he (len h he (by linarith))).kill (Λ := 1) (q := l * q) (by linarith) (by grw [← q1, ← r1]; /-> ⊢ nv (M *ᵥ R - 1 • R) ≤ q * 1 -/ simpa)
  --> h✝ : Small (M - vecMulVec u ℓ✝) t b;  h : Small (M - vecMulVec R ℓ) (t + e * (1.5 * l) + l * q) b
  --> h1 : ℓ ⬝ᵥ R = 1
  have hℓ := len h (by simpa [nv]) (by linarith)
  --> hℓ : nv ℓ ≤ 1.5 * l
  obtain ⟨w, hw, k⟩ := newton (h.norm.trans (by linarith)) hq hℓ (by linarith)
  --> w : σ → ℝ;  hw : nv w ≤ 2 * q;  k : M *ᵥ R - R + (M - vecMulVec R ℓ) *ᵥ w - (ℓ ⬝ᵥ w) • w = w
  have h2 : 0.95 ≤ U *ᵥ (R + w) ⬝ᵥ (R + w) := by
    simp only [mulVec_add, add_dotProduct, dotProduct_add, m.1.swap w R]
    --> ⊢ 0.95 ≤ U *ᵥ R ⬝ᵥ R + U *ᵥ R ⬝ᵥ w + (U *ᵥ R ⬝ᵥ w + U *ᵥ w ⬝ᵥ w)
    linarith [neg_le_of_abs_le (m.1.dot hl hw), neg_le_of_abs_le (m.1.dot hw (b := 0.02) (y := w) (by linarith))]
  have h3 : M *ᵥ (R + w) = (1 + ℓ ⬝ᵥ w) • (R + w) := by
    rw [sub_mulVec, outer_mulVec] at k
    --> k : M *ᵥ R - R + (M *ᵥ w - (ℓ ⬝ᵥ w) • R) - (ℓ ⬝ᵥ w) • w = w
    rw [mulVec_add]; /-> ⊢ M *ᵥ R + M *ᵥ w = (1 + ℓ ⬝ᵥ w) • (R + w) -/ linear_combination (norm := module) k
  obtain ⟨ℓ', h, h4⟩ := (h.move (R := R + w) (e := 2 * q) (by simpa [nv] using hw) hℓ).kill (Λ := 1 + ℓ ⬝ᵥ w) (q := 0)
    (not_le.1 fun k => by linarith [le_of_abs_le (m.1.dot k k)]) (by rw [h3, sub_self]; /-> ⊢ nv 0 ≤ 0 * nv (R + w) -/ simp [nv])
  --> ℓ' : σ → ℝ
  --> h : Small (M - vecMulVec (R + w) ℓ') (t + e * (1.5 * l) + l * q + 2 * q * (1.5 * l) + 0) b
  --> h4 : ℓ' ⬝ᵥ (R + w) = 1 + ℓ ⬝ᵥ w
  refine ⟨R + w, ℓ', by convert h using 1; ring, h4 ▸ h3, ?_, h2, by linarith [nv_add R w]⟩
  --> ⊢ 0.9 ≤ ℓ' ⬝ᵥ (R + w)
  linarith [neg_le_of_abs_le (mul_bd (abs_dot ..) hℓ hw)]
keep_only … (194 numbers)  in
lemma near_line (h : ‖M - vecMulVec r ℓ‖ ≤ t) (hr : M *ᵥ r = l • r) (ht : t < Λ) (hx : nv (M *ᵥ x - Λ • x) ≤ q) :
    ∃ (c : ℝ) (y : σ → ℝ), x = y + c • r ∧ nv y ≤ q / (Λ - t) := by
  obtain ⟨c, y, rfl, k⟩ : ∃ (c : ℝ) (y : σ → ℝ), x = y + c • r ∧ y ⬝ᵥ r = 0 :=
    ⟨x ⬝ᵥ r / r ⬝ᵥ r, _, (sub_add_cancel ..).symm, by by_cases h : r = 0 <;> simp [h]⟩
  --> ⊢ ∃ c_1 y_1, y + c • r = y_1 + c_1 • r ∧ nv y_1 ≤ q / (Λ - t)
  have k1 := neg_le_of_abs_le (mul_bd (abs_dot y _) le_rfl hx)
  --> k1 : -(nv y * q) ≤ y ⬝ᵥ (M *ᵥ (y + c • r) - Λ • (y + c • r))
  have k2 := le_of_abs_le (mul_bd (abs_dot y _) le_rfl (mul_bd (nv_mulVec y _) h le_rfl))
  --> k2 : y ⬝ᵥ (M - vecMulVec r ℓ) *ᵥ y ≤ nv y * (t * nv y)
  simp only [mulVec_add, mulVec_smul, hr, sub_mulVec, outer_mulVec, dotProduct_add, dotProduct_sub, dotProduct_smul, k, dot_self, smul_eq_mul] at k1 k2
  --> k1 : -(nv y * q) ≤ y ⬝ᵥ M *ᵥ y + c * (l * 0) - Λ * (nv y ^ 2 + c * 0)
  --> k2 : y ⬝ᵥ M *ᵥ y - ℓ ⬝ᵥ y * 0 ≤ nv y * (t * nv y)
  refine ⟨c, y, rfl, (le_div_iff₀ (sub_pos.2 ht)).2 ?_⟩
  --> ⊢ nv y * (Λ - t) ≤ q
  obtain e | e := (nv_nonneg y).eq_or_lt
  --> e : 0 = nv y
  · simpa [← e] using (nv_nonneg _).trans hx
  --> e : 0 < nv y
  · exact le_of_mul_le_mul_left (by linarith) e
lemma pow_eig (h : M *ᵥ r = l • r) : ∀ m, M ^ m *ᵥ r = l ^ m • r
  | 0 => by simp
  | m + 1 => by rw [pow_succ, ← mulVec_mulVec, h, mulVec_smul, pow_eig h m, smul_smul, pow_succ']
keep_only … (115 numbers)  in
lemma trace_split (h : M *ᵥ r = (ℓ ⬝ᵥ r) • r) (m : ℕ) : trace (M ^ (m + 1)) - (ℓ ⬝ᵥ r) ^ (m + 1) = trace ((M - vecMulVec r ℓ) ^ (m + 1)) := by
  obtain ⟨k, h1, h2⟩ : ∃ k, M ^ (m + 1) = vecMulVec r k + (M - vecMulVec r ℓ) ^ (m + 1) ∧ k ⬝ᵥ r = (ℓ ⬝ᵥ r) ^ (m + 1) := by
    induction m with
    --> ⊢ ∃ k, M ^ (0 + 1) = vecMulVec r k + (M - vecMulVec r ℓ) ^ (0 + 1) ∧ k ⬝ᵥ r = (ℓ ⬝ᵥ r) ^ (0 + 1)
    | zero => exact ⟨ℓ, by simp⟩
    | succ m ih =>
      --> ih : ∃ k, M ^ (m + 1) = vecMulVec r k + (M - vecMulVec r ℓ) ^ (m + 1) ∧ k ⬝ᵥ r = (ℓ ⬝ᵥ r) ^ (m + 1)
      --> ⊢ ∃ k, M ^ (m + 1 + 1) = vecMulVec r k + (M - vecMulVec r ℓ) ^ (m + 1 + 1) ∧ k ⬝ᵥ r = (ℓ ⬝ᵥ r) ^ (m + 1 + 1)
      obtain ⟨k, h1, h2⟩ := ih
      --> k : σ → ℝ;  h1 : M ^ (m + 1) = vecMulVec r k + (M - vecMulVec r ℓ) ^ (m + 1)
      --> h2 : k ⬝ᵥ r = (ℓ ⬝ᵥ r) ^ (m + 1)
      refine ⟨(ℓ ⬝ᵥ r) • k + ℓ ᵥ* (M - vecMulVec r ℓ) ^ (m + 1), ?_, ?_⟩
      --> ⊢ M ^ (m + 1 + 1) = vecMulVec r ((ℓ ⬝ᵥ r) • k + ℓ ᵥ* (M - vecMulVec r ℓ) ^ (m + 1)) + (M - vecMulVec r ℓ) ^ (m + 1 + 1)
      · rw [pow_succ', pow_succ' _ (m + 1), h1, mul_add, mul_vecMulVec, h, sub_mul, vecMulVec_mul, vecMulVec_add, smul_vecMulVec, vecMulVec_smul]
        --> ⊢ (ℓ ⬝ᵥ r) • vecMulVec r k + M * (M - vecMulVec r ℓ) ^ (m + 1) = (ℓ ⬝ᵥ r) • vecMulVec r k + vecMulVec r (ℓ ᵥ* (M - vecMulVec r ℓ) ^ (m + 1)) + (M * (M - vecMulVec r ℓ) ^ (m + 1) - vecMulVec r (ℓ ᵥ* (M - vecMulVec r ℓ) ^ (m + 1)))
        abel
      --> ⊢ ((ℓ ⬝ᵥ r) • k + ℓ ᵥ* (M - vecMulVec r ℓ) ^ (m + 1)) ⬝ᵥ r = (ℓ ⬝ᵥ r) ^ (m + 1 + 1)
      · rw [add_dotProduct, ← dotProduct_mulVec, pow_succ, ← mulVec_mulVec, sub_mulVec, outer_mulVec, h]; /-> ⊢ (ℓ ⬝ᵥ r) • k ⬝ᵥ r + ℓ ⬝ᵥ (M - vecMulVec r ℓ) ^ m *ᵥ ((ℓ ⬝ᵥ r) • r - (ℓ ⬝ᵥ r) • r) = (ℓ ⬝ᵥ r) ^ (m + 1 + 1) -/ simp [h2, pow_succ']
  simp [h1, ← h2, dotProduct_comm r]
lemma pow_sub_one (k : ℕ) : E ^ k *ᵥ x - x = (∑ i ∈ range k, E ^ i) *ᵥ (E *ᵥ x - x) := by
  simpa [-mulVec_mulVec, ← mulVec_mulVec, sub_mulVec] using congrArg (· *ᵥ x) (geom_sum_mul E k).symm
/-- Two trial vectors, which suggest the eigenvalue `1 + f / n`. -/
def Trial (U E : Matrix σ σ ℝ) (u : σ → ℝ) (n f e q p w z : ℝ) : Prop := ∃ R R', nv (u - R) ≤ e ∧ nv (E ^ 8 *ᵥ R - R) ≤ q ∧
  nv (E *ᵥ R' - R') ≤ p ∧ |U *ᵥ R ⬝ᵥ (E *ᵥ R' - R') - f| ≤ w ∧ |U *ᵥ R ⬝ᵥ R - n| ≤ z ∧ |U *ᵥ R ⬝ᵥ R' - n| ≤ z
keep_only … (318 numbers)  in
theorem Trial.spectrum {w z F θ s w' z' : ℝ} (T : Trial U E u n f e q p w z) (m : Mir U E U E) (hQ : ‖∑ i ∈ range 8, E ^ i‖ ≤ Q)
    (h : Small (E ^ 8 - vecMulVec u ℓ) t b) (hu : nv u ≤ l) (hf : |f| ≤ F) (hn : -n ≤ Λ) (hθ : θ = t + (l + e) * (1.5 * e + 4 * q))
    (hs : s = (1 + 1.1 * (l + e) ^ 2) / (1 - θ)) (hw : w' = w + s * q * p) (hz : z' = z + s * q * (s * (Q * p)))
    (g : max (θ - 0.4) (max ((l + e) * (e + q) - 0.01) (1 + z' + Λ)) < 0) : ∃ δ, |δ| ≤ F + w' ∧ |δ * n - f| ≤ w' + (F + w') * z' ∧ 1 ≤ n ∧
    ∀ i j, |trace (E ^ (8 * (i + 2 + (j + 2)))) - (1 + δ) ^ (8 * (i + 2 + (j + 2)))| ≤ tail θ b i * tail θ b j := by
  obtain ⟨R, R', he, hq, hp, t1, t2, t3⟩ := T
  --> R R' : σ → ℝ;  he : nv (u - R) ≤ e;  hq : nv (E ^ 8 *ᵥ R - R) ≤ q;  hp : nv (E *ᵥ R' - R') ≤ p
  --> t1 : |U *ᵥ R ⬝ᵥ (E *ᵥ R' - R') - f| ≤ w;  t2 : |U *ᵥ R ⬝ᵥ R - n| ≤ z;  t3 : |U *ᵥ R ⬝ᵥ R' - n| ≤ z
  simp only [max_lt_iff, sub_neg] at g
  --> g : θ < 0.4 ∧ (l + e) * (e + q) < 1e-2 ∧ 1 + z' + Λ < 0
  have hq' := pow_sub_one (x := R') 8 ▸ mul_bd (nv_mulVec ..) hQ hp
  --> hq' : nv (E ^ 8 *ᵥ R' - R') ≤ Q * p
  have θ1 : θ < 1 := by linarith
  have z0 : 0 ≤ s * q * (s * (Q * p)) := by
    have := (nv_nonneg _).trans hq; have := (nv_nonneg _).trans hq'; have := sub_pos.2 θ1
    --> this✝¹ : 0 ≤ q;  this✝ : 0 ≤ Q * p;  this : 0 < 1 - θ
    rw [hs]; /-> ⊢ 0 ≤ (1 + 1.1 * (l + e) ^ 2) / (1 - θ) * q * ((1 + 1.1 * (l + e) ^ 2) / (1 - θ) * (Q * p)) -/ positivity
  have n1 := abs_le.1 t2
  --> n1 : -z ≤ U *ᵥ R ⬝ᵥ R - n ∧ U *ᵥ R ⬝ᵥ R - n ≤ z
  obtain ⟨r, ℓ, h, h1, h2, h3, h4⟩ := h.eigen (l := l + e) (m.pow 7) (by linarith) (by grw [← hu, ← he, ← nv_sub]; simp) he hq (hθ ▸ g.1.le) g.2.1.le
  --> h✝ : Small (E ^ 8 - vecMulVec u ℓ✝) t b;  r : σ → ℝ
  --> h : Small (E ^ 8 - vecMulVec r ℓ) (t + (l + e) * (1.5 * e + 4 * q)) b;  h1 : E ^ 8 *ᵥ r = (ℓ ⬝ᵥ r) • r
  --> h2 : 0.9 ≤ ℓ ⬝ᵥ r;  h3 : 0.95 ≤ U *ᵥ r ⬝ᵥ r;  h4 : nv r ≤ 1.02 * (l + e)
  rw [← hθ] at h
  --> h : Small (E ^ 8 - vecMulVec r ℓ) θ b
  obtain ⟨c, y, hc, hy⟩ := near_line (x := E *ᵥ r) (q := 0) h.norm h1 (show θ < ℓ ⬝ᵥ r by linarith)
    (by rw [mulVec_mulVec, pow_mul_comm', ← mulVec_mulVec, h1, mulVec_smul]; /-> ⊢ nv ((ℓ ⬝ᵥ r) • E *ᵥ r - (ℓ ⬝ᵥ r) • E *ᵥ r) ≤ 0 -/ simp [nv])
  --> c : ℝ;  y : σ → ℝ;  hc : E *ᵥ r = y + c • r;  hy : nv y ≤ 0 / (ℓ ⬝ᵥ r - θ)
  rw [show y = 0 by simpa [nv] using hy, zero_add] at hc
  --> hc : E *ᵥ r = c • r
  have r0 : 0 < U *ᵥ r ⬝ᵥ r := by linarith
  have key {x q} (k : nv (E ^ 8 *ᵥ x - x) ≤ q) : ∃ (c : ℝ) (y : σ → ℝ), x = y + c • r ∧ U *ᵥ r ⬝ᵥ y = 0 ∧ nv y ≤ s * q := by
    obtain ⟨c, y, rfl, hy⟩ := near_line (x := x) (q := q) h.norm h1 θ1 (by simpa)
    --> hc : E *ᵥ r = c✝ • r;  hy✝ : nv y✝ ≤ 0 / (ℓ ⬝ᵥ r - θ);  hy : nv y ≤ q / (1 - θ)
    --> k : nv (E ^ 8 *ᵥ (y + c • r) - (y + c • r)) ≤ q
    --> ⊢ ∃ c_1 y_1, y + c • r = y_1 + c_1 • r ∧ U *ᵥ r ⬝ᵥ y_1 = 0 ∧ nv y_1 ≤ s * q
    refine ⟨c + U *ᵥ r ⬝ᵥ y / U *ᵥ r ⬝ᵥ r, y - (U *ᵥ r ⬝ᵥ y / U *ᵥ r ⬝ᵥ r) • r, by module, by simp [r0.ne'], ?_⟩
    --> ⊢ nv (y - (U *ᵥ r ⬝ᵥ y / U *ᵥ r ⬝ᵥ r) • r) ≤ s * q
    have k := m.1.dot h4 hy
    --> k : |U *ᵥ r ⬝ᵥ y| ≤ 1.02 * (l + e) * (q / (1 - θ))
    grw [nv_sub, hy, mul_bd (nv_smul ..).le ((abs_div ..).trans_le (div_le_div₀ ((abs_nonneg _).trans k) k (by norm_num) (h3.trans (le_abs_self _)))) h4, hs]
    --> ⊢ q / (1 - θ) + 1.02 * (l + e) * (q / (1 - θ)) / 0.95 * (1.02 * (l + e)) ≤ (1 + 1.1 * (l + e) ^ 2) / (1 - θ) * q
    linear_combination (1.1 - 1.02 ^ 2 / 0.95) * mul_nonneg (sq_nonneg (l + e)) ((nv_nonneg _).trans hy)
  obtain ⟨a, x, rfl, x0, hx⟩ := key hq
  --> a : ℝ;  x : σ → ℝ;  he : nv (u - (x + a • r)) ≤ e;  hq : nv (E ^ 8 *ᵥ (x + a • r) - (x + a • r)) ≤ q
  --> t1 : |U *ᵥ (x + a • r) ⬝ᵥ (E *ᵥ R' - R') - f| ≤ w;  t2 : |U *ᵥ (x + a • r) ⬝ᵥ (x + a • r) - n| ≤ z
  --> t3 : |U *ᵥ (x + a • r) ⬝ᵥ R' - n| ≤ z
  --> n1 : -z ≤ U *ᵥ (x + a • r) ⬝ᵥ (x + a • r) - n ∧ U *ᵥ (x + a • r) ⬝ᵥ (x + a • r) - n ≤ z
  --> x0 : U *ᵥ r ⬝ᵥ x = 0;  hx : nv x ≤ s * q
  obtain ⟨a', y, rfl, y0, hy⟩ := key hq'
  --> hy✝ : nv y✝ ≤ 0 / (ℓ ⬝ᵥ r - θ);  a' : ℝ;  hp : nv (E *ᵥ (y + a' • r) - (y + a' • r)) ≤ p
  --> hq' : nv (E ^ 8 *ᵥ (y + a' • r) - (y + a' • r)) ≤ Q * p
  --> t1 : |U *ᵥ (x + a • r) ⬝ᵥ (E *ᵥ (y + a' • r) - (y + a' • r)) - f| ≤ w
  --> t3 : |U *ᵥ (x + a • r) ⬝ᵥ (y + a' • r) - n| ≤ z;  y0 : U *ᵥ r ⬝ᵥ y = 0;  hy : nv y ≤ s * (Q * p)
  have k1 := m.1.dot hx hy
  --> k1 : |U *ᵥ x ⬝ᵥ y| ≤ s * q * (s * (Q * p))
  have k2 := m.1.dot hx hp
  --> k2 : |U *ᵥ x ⬝ᵥ (E *ᵥ (y + a' • r) - (y + a' • r))| ≤ s * q * p
  simp only [mulVec_add, mulVec_smul, hc, add_dotProduct, smul_dotProduct, dotProduct_add, dotProduct_sub, dotProduct_smul, ← m.twin.move r,
    m.1.swap x r, x0, y0, smul_eq_mul, abs_le] at t1 t3 k1 k2 hf
  --> t1 : -w ≤ U *ᵥ x ⬝ᵥ E *ᵥ y + a * (c * 0) + a' * (c * (0 + a * U *ᵥ r ⬝ᵥ r)) - (U *ᵥ x ⬝ᵥ y + a * 0 + a' * (0 + a * U *ᵥ r ⬝ᵥ r)) - f ∧ U *ᵥ x ⬝ᵥ E *ᵥ y + a * (c * 0) + a' * (c * (0 + a * U *ᵥ r ⬝ᵥ r)) - (U *ᵥ x ⬝ᵥ y + a * 0 + a' * (0 + a * U *ᵥ r ⬝ᵥ r)) - f ≤ w
  --> t3 : -z ≤ U *ᵥ x ⬝ᵥ y + a * 0 + a' * (0 + a * U *ᵥ r ⬝ᵥ r) - n ∧ U *ᵥ x ⬝ᵥ y + a * 0 + a' * (0 + a * U *ᵥ r ⬝ᵥ r) - n ≤ z
  --> k1 : -(s * q * (s * (Q * p))) ≤ U *ᵥ x ⬝ᵥ y ∧ U *ᵥ x ⬝ᵥ y ≤ s * q * (s * (Q * p))
  --> k2 : -(s * q * p) ≤ U *ᵥ x ⬝ᵥ E *ᵥ y + a' * (c * 0) - (U *ᵥ x ⬝ᵥ y + a' * 0) ∧ U *ᵥ x ⬝ᵥ E *ᵥ y + a' * (c * 0) - (U *ᵥ x ⬝ᵥ y + a' * 0) ≤ s * q * p
  --> hf : -F ≤ f ∧ f ≤ F
  obtain ⟨d, d1, d2, d3, d4⟩ : ∃ d, 1 ≤ d ∧ |(c - 1) * d| ≤ F + w' ∧ |(c - 1) * d - f| ≤ w' ∧ |n - d| ≤ z' := by
    use a * a' * U *ᵥ r ⬝ᵥ r
    --> ⊢ 1 ≤ a * a' * U *ᵥ r ⬝ᵥ r ∧ |(c - 1) * (a * a' * U *ᵥ r ⬝ᵥ r)| ≤ F + w' ∧ |(c - 1) * (a * a' * U *ᵥ r ⬝ᵥ r) - f| ≤ w' ∧ |n - a * a' * U *ᵥ r ⬝ᵥ r| ≤ z'
    simp only [abs_le]
    --> ⊢ 1 ≤ a * a' * U *ᵥ r ⬝ᵥ r ∧ (-(F + w') ≤ (c - 1) * (a * a' * U *ᵥ r ⬝ᵥ r) ∧ (c - 1) * (a * a' * U *ᵥ r ⬝ᵥ r) ≤ F + w') ∧ (-w' ≤ … ∧ (c - 1) * (a * a' * U *ᵥ r ⬝ᵥ r) - f ≤ w') ∧ -z' ≤ n - a * a' * U *ᵥ r ⬝ᵥ r ∧ n - a * a' * U *ᵥ r ⬝ᵥ r ≤ z'
    and_intros <;> linarith only [t1, t3, k1, k2, hf, hw, hz, hn, g.2.2]
  replace d2 : |c - 1| ≤ F + w' := by grw [← d2, abs_mul, ← le_abs_self d, ← d1, mul_one]
  refine ⟨c - 1, d2, ?_, by linarith only [n1, hz, z0, hn, g.2.2], fun i j => ?_⟩
  --> ⊢ |(c - 1) * n - f| ≤ w' + (F + w') * z'
  · grw [← mul_bd (abs_mul ..).le d2 d4, ← d3, ← abs_add_le]; /-> ⊢ |(c - 1) * n - f| ≤ |(c - 1) * d - f + (c - 1) * (n - d)| -/ exact le_of_eq (by ring_nf)
  --> i j : ℕ
  --> ⊢ |(E ^ (8 * (i + 2 + (j + 2)))).trace - (1 + (c - 1)) ^ (8 * (i + 2 + (j + 2)))| ≤ tail θ b i * tail θ b j
  have : c ^ 8 = ℓ ⬝ᵥ r := smul_left_injective ℝ (by rintro rfl; simp at r0) ((pow_eig hc 8).symm.trans h1)
  rw [add_sub_cancel, pow_mul, pow_mul, this]
  --> ⊢ |((E ^ 8) ^ (i + 2 + (j + 2))).trace - (ℓ ⬝ᵥ r) ^ (i + 2 + (j + 2))| ≤ tail θ b i * tail θ b j
  erw [trace_split h1 (i + 2 + (j + 1)), add_assoc, pow_add]
  --> ⊢ |((E ^ 8 - vecMulVec r ℓ) ^ (i + 2) * (E ^ 8 - vecMulVec r ℓ) ^ (j + 1 + 1)).trace| ≤ tail θ b i * tail θ b j
  exact mul_bd (abs_trace ..) (h.pow i) (h.pow j)
keep_only … (77 numbers)  in
lemma Trial.one {z : ℝ} (hQ : ‖∑ i ∈ range 8, E ^ i‖ ≤ Q) (he : nv (u - R) ≤ e) (hy : E *ᵥ R - R = y) (hp : nv y ≤ p) (hn : |U *ᵥ R ⬝ᵥ R - n| ≤ z) :
    Trial U E u n (U *ᵥ R ⬝ᵥ y) (0 + e) (0 + Q * p) (0 + p) (0 + 0) (0 + z) :=
  ⟨R, R, by simp [pow_sub_one, mul_bd (nv_mulVec ..) hQ hp, *]⟩
keep_only … (193 numbers)  in
/-- If the residual is `D 0` plus something tiny, add `D k = E ^ k (D 0)` to the trial vector. -/
lemma Trial.two {D : ℕ → σ → ℝ} {τ c t : ℕ → ℝ} {s h w z : ℝ} (m : Mir U E U E) (hQ : ‖∑ i ∈ range 8, E ^ i‖ ≤ Q) (he : nv (u - R) ≤ e)
    (hy : E *ᵥ R - R = y + D 0) (hp : nv y ≤ p) (hn : |U *ᵥ R ⬝ᵥ R - n| ≤ z) (hD : ∀ k, E *ᵥ D k = D (k + 1)) (hτ : ∀ k < 11, nv (D k) ≤ τ k)
    (hc : ∀ k < 7, |U *ᵥ y ⬝ᵥ D k| ≤ h * c k) (ht : ∀ k < 8, |U *ᵥ D 0 ⬝ᵥ D (2 + k)| ≤ t k) (hs : |U *ᵥ R ⬝ᵥ D 2| ≤ s)
    (hw : w = s + ∑ k ∈ range 8, t k + h * (∑ k ∈ range 3, c (0 + k) + ∑ k ∈ range 5, c (2 + k))) :
    Trial U E u n (U *ᵥ R ⬝ᵥ y) (∑ k ∈ range 3, τ (0 + k) + e) (∑ k ∈ range 8, τ (3 + k) + Q * p) (τ 7 + p) (w + 0)
      (10 * w + 5 * (∑ k ∈ range 7, τ (0 + k)) ^ 2 + z) := by
  have k1 (a) : E *ᵥ (R + ∑ k ∈ range a, D k) - (R + ∑ k ∈ range a, D k) = D a + y := by
    simp only [mulVec_add, mulVec_sum, hD, add_sub_add_comm, ← sum_sub_distrib, sum_range_sub, hy]; /-> ⊢ y + D 0 + (D a - D 0) = D a + y -/ abel
  have k2 (a b) (h : a + b < 12) : nv (∑ k ∈ range b, D (a + k)) ≤ ∑ k ∈ range b, τ (a + k) :=
    (le_sum_of_subadditive nv (by simp [nv]) nv_add ..).trans (sum_le_sum fun k hk => hτ _ (by simp at hk; /-> hc : ∀ k < 7, |U *ᵥ y ⬝ᵥ D k| ≤ h✝ * c k;  hw : w = s + ∑ k ∈ range 8, t k + h✝ * (∑ k ∈ range 3, c (0 + k) + ∑ k ∈ range 5, c (2 + k));  a b : ℕ;  h : a + b < 12;  k : ℕ;  hk : k < b  ⊢ a + k < 11 -/ omega))
  have k3 (k) : E ^ k *ᵥ D 3 = D (3 + k) := by
    induction k with
    --> ⊢ E ^ 0 *ᵥ D 3 = D (3 + 0)
    | zero => simp
    --> ih : E ^ k *ᵥ D 3 = D (3 + k)  ⊢ E ^ (k + 1) *ᵥ D 3 = D (3 + (k + 1))
    | succ k ih => rw [pow_succ', ← mulVec_mulVec, ih, hD]; /-> ⊢ D (3 + k + 1) = D (3 + (k + 1)) -/ rfl
  have k4 (S : Finset ℕ) (h : autoParam (S ⊆ range 7) _root_.SimpleGraph.symm._autoParam) : nv (∑ k ∈ S, D k) ≤ ∑ k ∈ range 7, τ (0 + k) :=
    ((le_sum_of_subadditive nv (by simp [nv]) nv_add ..).trans (sum_le_sum_of_subset_of_nonneg h fun _ _ _ => nv_nonneg _)).trans
      (sum_le_sum fun k hk => by simpa using hτ k (by simp at hk; /-> hc : ∀ k < 7, |U *ᵥ y ⬝ᵥ D k| ≤ h✝ * c k;  hw : w = s + ∑ k ∈ range 8, t k + h✝ * (∑ k ∈ range 3, c (0 + k) + ∑ k ∈ range 5, c (2 + k));  S : Finset ℕ;  h : S ⊆ range 7;  k : ℕ;  hk : k < 7  ⊢ k < 11 -/ omega))
  refine ⟨R + ∑ k ∈ range 3, D k, R + ∑ k ∈ range 7, D k, ?_, ?_, by grw [k1, nv_add, hp, hτ 7 (by omega)], ?_⟩
  --> ⊢ nv (u - (R + ∑ k ∈ range 3, D k)) ≤ ∑ k ∈ range 3, τ (0 + k) + e
  · grw [← k2 0 3 (by omega), ← sub_sub, nv_sub, he, add_comm]; /-> ⊢ nv (∑ k ∈ range 3, D k) + e ≤ nv (∑ k ∈ range 3, D (0 + k)) + e -/ simp
  --> ⊢ nv (E ^ 8 *ᵥ (R + ∑ k ∈ range 3, D k) - (R + ∑ k ∈ range 3, D k)) ≤ ∑ k ∈ range 8, τ (3 + k) + Q * p
  · grw [pow_sub_one, k1, mulVec_add, nv_add, mul_bd (nv_mulVec ..) hQ hp, ← k2 3 8 (by omega)]; /-> ⊢ nv ((∑ i ∈ range 8, E ^ i) *ᵥ D 3) + Q * p ≤ nv (∑ k ∈ range 8, D (3 + k)) + Q * p -/ simp [sum_mulVec, k3]
  --> ⊢ |U *ᵥ (R + ∑ k ∈ range 3, D k) ⬝ᵥ (E *ᵥ (R + ∑ k ∈ range 7, D k) - (R + ∑ k ∈ range 7, D k)) - U *ᵥ R ⬝ᵥ y| ≤ w + 0 ∧ |U *ᵥ (R + ∑ k ∈ range 3, D k) ⬝ᵥ (R + ∑ k ∈ range 3, D k) - n| ≤ … + z ∧ |U *ᵥ (R + ∑ k ∈ range 3, D k) ⬝ᵥ (R + ∑ k ∈ range 7, D k) - n| ≤ 10 * w + 5 * (∑ k ∈ range 7, τ (0 + k)) ^ 2 + z
  have k5 (k) : U *ᵥ R ⬝ᵥ D (k + 1) = U *ᵥ (y + D 0 + R) ⬝ᵥ D k := by rw [← hy, sub_add_cancel, m.twin.move, hD]
  have k6 (i j) : U *ᵥ D (i + 1) ⬝ᵥ D j = U *ᵥ D i ⬝ᵥ D (j + 1) := by rw [← hD, m.twin.move, hD]
  have b1 := m.1.dot (k4 (range 3)) (k4 (range 3))
  --> b1 : |(U *ᵥ ∑ k ∈ range 3, D k) ⬝ᵥ ∑ k ∈ range 3, D k| ≤ (∑ k ∈ range 7, τ (0 + k)) * ∑ k ∈ range 7, τ (0 + k)
  have b2 := m.1.dot (k4 (range 3)) (k4 (range 7))
  --> b2 : |(U *ᵥ ∑ k ∈ range 3, D k) ⬝ᵥ ∑ k ∈ range 7, D k| ≤ (∑ k ∈ range 7, τ (0 + k)) * ∑ k ∈ range 7, τ (0 + k)
  have b3 := m.1.dot (k4 {0}) (k4 (range 2))
  --> b3 : |(U *ᵥ ∑ k ∈ {0}, D k) ⬝ᵥ ∑ k ∈ range 2, D k| ≤ (∑ k ∈ range 7, τ (0 + k)) * ∑ k ∈ range 7, τ (0 + k)
  have b4 := m.1.dot (k4 {0}) (k4 {1})
  --> b4 : |(U *ᵥ ∑ k ∈ {0}, D k) ⬝ᵥ ∑ k ∈ {1}, D k| ≤ (∑ k ∈ range 7, τ (0 + k)) * ∑ k ∈ range 7, τ (0 + k)
  rw [k1]
  --> ⊢ |U *ᵥ (R + ∑ k ∈ range 3, D k) ⬝ᵥ (D 7 + y) - U *ᵥ R ⬝ᵥ y| ≤ w + 0 ∧ …
  generalize ∑ k ∈ range 7, τ (0 + k) = T at b1 b2 b3 b4 ⊢
  --> T : ℝ;  b1 : |(U *ᵥ ∑ k ∈ range 3, D k) ⬝ᵥ ∑ k ∈ range 3, D k| ≤ T * T
  --> b2 : |(U *ᵥ ∑ k ∈ range 3, D k) ⬝ᵥ ∑ k ∈ range 7, D k| ≤ T * T
  --> b3 : |(U *ᵥ ∑ k ∈ {0}, D k) ⬝ᵥ ∑ k ∈ range 2, D k| ≤ T * T
  --> b4 : |(U *ᵥ ∑ k ∈ {0}, D k) ⬝ᵥ ∑ k ∈ {1}, D k| ≤ T * T
  --> ⊢ … ∧ … ≤ 10 * w + 5 * T ^ 2 + z ∧ … ≤ 10 * w + 5 * T ^ 2 + z
  simp only [Nat.forall_lt_succ_right, sum_range_succ, sum_range_zero, sum_singleton, zero_add, Nat.reduceAdd, mulVec_add, add_dotProduct, dotProduct_add,
    m.1.swap (D _) R, m.1.swap (D _) y, k5, k6, abs_le] at hc ht hs hw hn b1 b2 b3 b4 ⊢
  --> hs : -s ≤ U *ᵥ y ⬝ᵥ D 1 + U *ᵥ D 0 ⬝ᵥ D 1 + (U *ᵥ y ⬝ᵥ D 0 + U *ᵥ D 0 ⬝ᵥ D 0 + U *ᵥ R ⬝ᵥ D 0) ∧ U *ᵥ y ⬝ᵥ D 1 + U *ᵥ D 0 ⬝ᵥ D 1 + (U *ᵥ y ⬝ᵥ D 0 + U *ᵥ D 0 ⬝ᵥ D 0 + U *ᵥ R ⬝ᵥ D 0) ≤ s
  --> hw : w = s + (t 0 + t 1 + t 2 + t 3 + t 4 + t 5 + t 6 + t 7) + h * (c 0 + c 1 + c 2 + (c 2 + c 3 + c 4 + c 5 + c 6))
  --> hn : -z ≤ U *ᵥ R ⬝ᵥ R - n ∧ U *ᵥ R ⬝ᵥ R - n ≤ z
  --> b1 : -(T * T) ≤ U *ᵥ D 0 ⬝ᵥ D 0 + U *ᵥ D 0 ⬝ᵥ D 1 + U *ᵥ D 0 ⬝ᵥ D 2 + (U *ᵥ D 0 ⬝ᵥ D 1 + U *ᵥ D 0 ⬝ᵥ D 2 + U *ᵥ D 0 ⬝ᵥ D 3) + (U *ᵥ D 0 ⬝ᵥ D 2 + U *ᵥ D 0 ⬝ᵥ D 3 + U *ᵥ D 0 ⬝ᵥ D 4) ∧ U *ᵥ D 0 ⬝ᵥ D 0 + U *ᵥ D 0 ⬝ᵥ D 1 + U *ᵥ D 0 ⬝ᵥ D 2 + (U *ᵥ D 0 ⬝ᵥ D 1 + U *ᵥ D 0 ⬝ᵥ D 2 + U *ᵥ D 0 ⬝ᵥ D 3) + (U *ᵥ D 0 ⬝ᵥ D 2 + U *ᵥ D 0 ⬝ᵥ D 3 + U *ᵥ D 0 ⬝ᵥ D 4) ≤ T * T
  --> b3 : -(T * T) ≤ U *ᵥ D 0 ⬝ᵥ D 0 + U *ᵥ D 0 ⬝ᵥ D 1 ∧ U *ᵥ D 0 ⬝ᵥ D 0 + U *ᵥ D 0 ⬝ᵥ D 1 ≤ T * T
  --> b4 : -(T * T) ≤ U *ᵥ D 0 ⬝ᵥ D 1 ∧ U *ᵥ D 0 ⬝ᵥ D 1 ≤ T * T  ⊢ (long)
  and_intros <;> linarith only [hc, ht, hs, hw, hn, b1, b2, b3, b4]
end CT
end

section -- Z.C2.Gap
keep_only … (461 numbers) 
/-! The eighth power of each channel is nearly of rank one: `CT.gap`. -/
namespace CT
open Matrix Finset Numerics Chance
open scoped Matrix.Norms.L2Operator
set_option maxHeartbeats 200000
noncomputable section
variable {x y m n o j u p : ℕ}
section
variable {σ : Type} [Fintype σ] [DecidableEq σ] {ρ : ℕ → σ → ℝ} {D K : Matrix σ σ ℝ} {b c H : ℝ}
def Defl (ρ : ℕ → σ → ℝ) (n : ℕ) (D : Matrix σ σ ℝ) : Prop := ∀ v, nv (D *ᵥ v) ^ 2 = v ⬝ᵥ v - ∑ k ∈ range n, (v ⬝ᵥ ρ k) ^ 2
keep_only … (105 numbers)  in
lemma Defl.le (h : Defl ρ n D) (k : Defl ρ o K) (e : o ≤ n) (M) : ‖D * M‖ ≤ ‖K * M‖ := norm_le_of (norm_nonneg _) fun v => by
  --> ⊢ nv ((D * M) *ᵥ v) ^ 2 ≤ ‖K * M‖ ^ 2 * nv v ^ 2
  grw [← mul_pow, ← pow_le_pow_left₀ (nv_nonneg _) (nv_mulVec ..), ← mulVec_mulVec, ← mulVec_mulVec, h _, k _]
  --> ⊢ M *ᵥ v ⬝ᵥ M *ᵥ v - ∑ k ∈ range n, (M *ᵥ v ⬝ᵥ ρ k) ^ 2 ≤ M *ᵥ v ⬝ᵥ M *ᵥ v - ∑ k ∈ range o, (M *ᵥ v ⬝ᵥ ρ k) ^ 2
  gcongr
keep_only … (74 numbers)  in
lemma Defl.norm (h : Defl ρ n D) : ‖D‖ ≤ 1 := le_trans (by simpa using h.le (K := 1) (by simp [Defl, dot_self]) n.zero_le 1) (norm_id (σ := σ))
keep_only … (131 numbers)  in
lemma Defl.eq (h : Defl ρ n D) : Dᵀ * D = 1 - ∑ k ∈ range n, vecMulVec (ρ k) (ρ k) := by
  have e (u v) : D *ᵥ u ⬝ᵥ D *ᵥ v = v ⬝ᵥ u - ∑ k ∈ range n, u ⬝ᵥ ρ k * v ⬝ᵥ ρ k := by
    have k := And.intro (h (u + v)) (And.intro (h u) (h v))
    --> k : nv (D *ᵥ (u + v)) ^ 2 = (u + v) ⬝ᵥ (u + v) - ∑ k ∈ range n, ((u + v) ⬝ᵥ ρ k) ^ 2 ∧ nv (D *ᵥ u) ^ 2 = u ⬝ᵥ u - ∑ k ∈ range n, (u ⬝ᵥ ρ k) ^ 2 ∧ nv (D *ᵥ v) ^ 2 = v ⬝ᵥ v - ∑ k ∈ range n, (v ⬝ᵥ ρ k) ^ 2
    simp only [← dot_self, mulVec_add, add_dotProduct, dotProduct_add, add_sq, sum_add_distrib, mul_assoc, ← Finset.mul_sum] at k
    --> k : D *ᵥ u ⬝ᵥ D *ᵥ u + D *ᵥ v ⬝ᵥ D *ᵥ u + (D *ᵥ u ⬝ᵥ D *ᵥ v + D *ᵥ v ⬝ᵥ D *ᵥ v) = u ⬝ᵥ u + v ⬝ᵥ u + (u ⬝ᵥ v + v ⬝ᵥ v) - (∑ x ∈ range n, (u ⬝ᵥ ρ x) ^ 2 + 2 * ∑ i ∈ range n, u ⬝ᵥ ρ i * v ⬝ᵥ ρ i + ∑ x ∈ range n, (v ⬝ᵥ ρ x) ^ 2) ∧ D *ᵥ u ⬝ᵥ D *ᵥ u = … ∧ D *ᵥ v ⬝ᵥ D *ᵥ v = …
    linarith [dotProduct_comm u v, dotProduct_comm (D *ᵥ u) (D *ᵥ v)]
  ext i j
  --> i j : σ  ⊢ (Dᵀ * D) i j = (1 - ∑ k ∈ range n, vecMulVec (ρ k) (ρ k)) i j
  simpa [Matrix.sum_apply, Pi.single_apply, Matrix.one_apply] using! e (Pi.single i 1) (Pi.single j 1)
keep_only … (214 numbers)  in
lemma square {g : ℕ → ℕ → ℝ} (hK : Kᵀ = K) (ho : o ≤ n) (h : ∀ k ∈ range n, ∑ l ∈ range n, |ρ k ⬝ᵥ ρ l| ≤ 1) (b0 : 0 < b) (H0 : 0 < H)
    (hg : ∀ k < n, ∀ l < n, |K *ᵥ ρ k ⬝ᵥ K *ᵥ ρ l| ≤ g k l) (hc : c = (H / b + √(∑ k ∈ range (n - o), ∑ l ∈ range (n - o), g (o + k) (o + l) ^ 2)) / 2)
    (test : ∀ D, Defl ρ n D → hs (D * K * K) ^ 2 ≤ (1 + ‖D * K‖ ^ 2 / b) * H) :
    sp 1 ((1 - ∑ k ∈ range o, vecMulVec (ρ k) (ρ k)) * K) ≤ √(c + √(c * c + H)) := by
  obtain ⟨D, hD : Defl ρ n D⟩ := deflate h
  --> D : Matrix σ σ ℝ;  hD : Defl ρ n D
  obtain ⟨P, hP⟩ : ∃ P, Defl ρ o P := deflate fun k hk => le_trans (by gcongr) (h k (range_mono ho hk))
  grw [← hP.eq, mul_assoc, mul_bd (mul_sp ..) ((norm_tr P).trans_le hP.norm) le_rfl (y0 := sp_nonneg _), one_mul]
  --> ⊢ sp 1 (P * K) ≤ √(c + √(c * c + H))
  refine Real.le_sqrt_of_sq_le (sub_le_iff_le_add'.1 (Real.le_sqrt_of_sq_le ?_))
  --> ⊢ (sp 1 (P * K) ^ 2 - c) ^ 2 ≤ c * c + H
  have f {n D} (h : Defl ρ n D) (N) : hs (D * N) ^ 2 = _ := (hs_col ..).trans ((sum_congr rfl fun _ _ => h _).trans (sum_col ..))
  --> f : ∀ {n : ℕ} {D : Matrix σ σ ℝ}, Defl ρ n D → ∀ (N : Matrix σ σ ℝ), hs (D * N) ^ 2 = hs N ^ 2 - ∑ k ∈ range n, nv (Nᵀ *ᵥ ρ k) ^ 2
  have e1 := f hP (K * (P * K)ᵀ)
  --> e1 : hs (P * (K * (P * K)ᵀ)) ^ 2 = hs (K * (P * K)ᵀ) ^ 2 - ∑ k ∈ range o, nv ((K * (P * K)ᵀ)ᵀ *ᵥ ρ k) ^ 2
  have e2 := (f hD _).ge.trans (pow_le_pow_left₀ (hs_nonneg _) (show hs (D * (K * (P * K)ᵀ)) ≤ hs (D * K * K) by
    simpa [hK, mul_assoc] using mul_bd (hs_mul (D * K * K) _) le_rfl ((norm_tr P).trans_le hP.norm)) 2)
  --> e2 : hs (K * (P * K)ᵀ) ^ 2 - ∑ k ∈ range n, nv ((K * (P * K)ᵀ)ᵀ *ᵥ ρ k) ^ 2 ≤ hs (D * K * K) ^ 2
  rw [← mul_assoc, ← show _ = hs (P * K * (P * K)ᵀ) from sp_sq (p := 0) (P * K)ᵀ, sp_tr] at e1
  --> e1 : (sp (0 + 1) (P * K) ^ 2) ^ 2 = hs (K * (P * K)ᵀ) ^ 2 - ∑ k ∈ range o, nv ((K * (P * K)ᵀ)ᵀ *ᵥ ρ k) ^ 2
  have e3 := sum_rows (M := P * K) (fun k => K *ᵥ ρ (o + k)) (range (n - o))
  --> e3 : ∑ k ∈ range (n - o), nv ((P * K) *ᵥ K *ᵥ ρ (o + k)) ^ 2 ≤ sp 1 (P * K) ^ 2 * √(∑ k ∈ range (n - o), ∑ l ∈ range (n - o), |K *ᵥ ρ (o + k) ⬝ᵥ K *ᵥ ρ (o + l)| ^ 2)
  grw [test D hD, hD.le hP ho, norm_le_sp (p := 1), ← Nat.add_sub_cancel' ho, sum_range_add] at e2
  --> e2 : hs (K * (P * K)ᵀ) ^ 2 - (∑ x ∈ range o, nv ((K * (P * K)ᵀ)ᵀ *ᵥ ρ x) ^ 2 + ∑ x ∈ range (n - o), nv ((K * (P * K)ᵀ)ᵀ *ᵥ ρ (o + x)) ^ 2) ≤ (1 + sp 1 (P * K) ^ 2 / b) * H
  grw [sum_le_sum fun k hk => sum_le_sum fun l hl => pow_le_pow_left₀ (abs_nonneg _)
    (hg _ (Nat.add_lt_of_lt_sub' (mem_range.1 hk)) _ (Nat.add_lt_of_lt_sub' (mem_range.1 hl))) 2] at e3
  --> e3 : … ≤ sp 1 (P * K) ^ 2 * √(∑ i ∈ range (n - o), ∑ i_1 ∈ range (n - o), g (o + i) (o + i_1) ^ 2)
  simp only [transpose_mul K, transpose_transpose, hK, mulVec_mulVec] at e1 e2 e3
  --> e1 : (sp (0 + 1) (P * K) ^ 2) ^ 2 = hs (K * (P * K)ᵀ) ^ 2 - ∑ x ∈ range o, nv ((P * K * K) *ᵥ ρ x) ^ 2
  --> e2 : hs (K * (P * K)ᵀ) ^ 2 - (∑ x ∈ range o, nv ((P * K * K) *ᵥ ρ x) ^ 2 + ∑ x ∈ range (n - o), nv ((P * K * K) *ᵥ ρ (o + x)) ^ 2) ≤ (1 + sp 1 (P * K) ^ 2 / b) * H
  --> e3 : ∑ x ∈ range (n - o), nv ((P * K * K) *ᵥ ρ (o + x)) ^ 2 ≤ …
  subst hc
  --> ⊢ (sp 1 (P * K) ^ 2 - (H / b + √(∑ k ∈ range (n - o), ∑ l ∈ range (n - o), g (o + k) (o + l) ^ 2)) / 2) ^ 2 ≤ (H / b + √(∑ k ∈ range (n - o), ∑ l ∈ range (n - o), g (o + k) (o + l) ^ 2)) / 2 * ((H / b + √(∑ k ∈ range (n - o), ∑ l ∈ range (n - o), g (o + k) (o + l) ^ 2)) / 2) + H
  linear_combination e1 + e2 + e3
end
def op (x m y n : ℕ) := chan (ten (m * Cs x 8)) (ten (n * Cs y 8)) * run (Cthin x m) (Cthin y n) 8 * chan (ten (m * Cs x 9)) (ten (n * Cs y 9))
def ker (x m y n : ℕ) := op x 0 y 0 - (n : ℝ) • op x 0 y 1 - (m : ℝ) • (op x 1 y 0 - (n : ℝ) • op x 1 y 1)
lemma kraus_ker : Kraus fun a b : ℕ × ℕ => ker a.1 a.2 b.1 b.2 := by
  have f (k) : Kraus fun a b : ℕ × ℕ => run (Cthin a.1 a.2) (Cthin b.1 b.2) k := by
    induction k with
    --> ⊢ Kraus fun a b => run (Cthin a.1 a.2) (Cthin b.1 b.2) 0
    | zero => simpa [run] using kraus fun _ : ℕ × ℕ => (1 : Tn)
    --> ih : Kraus fun a b => run (Cthin a.1 a.2) (Cthin b.1 b.2) k
    --> ⊢ Kraus fun a b => run (Cthin a.1 a.2) (Cthin b.1 b.2) (k + 1)
    | succ k ih => simpa only [run] using ih.mul (kraus fun a : ℕ × ℕ => st (Cthin a.1 a.2) k)
  have g (k) := kraus fun a : ℕ × ℕ => ten (a.2 * Cs a.1 k)
  --> g : ∀ (k : ℕ), Kraus fun i j => chan (ten (i.2 * Cs i.1 k)) (ten (j.2 * Cs j.1 k))
  simpa only [ker, op] using (((g 8).mul (f 8)).mul (g 9)).diff (J' := ℕ × ℕ) (·.1, 0) (·.1, 1) (·.2)
def Ok (x m : ℕ) : Prop := Csymm x = 1 ∧ (m = 0 ∨ m = 1 ∧ Cside x = 1)
lemma ok0 (h : Csymm x = 1) : Ok x 0 := ⟨h, .inl rfl⟩
lemma ok1 (h : Cside x = 1) : Ok x 1 := ⟨(flag.1 h).1, .inr ⟨rfl, h⟩⟩
variable [H : Checked] {d : Draw} {N : State}
lemma symm_of (h : Csymm x = 1) : Crefl (Cs x 11) = 1 ∧ Cs x 16 = Cs x 11 ∧ ∀ k < 4, TMir rs (st x (16 + k)) (st x k) (st x (17 + k)) (st x (7 - k)) :=
  have ⟨h, e⟩ := flag.1 h
  ⟨e ▸ (flag.1 (flag.1 (h 0 four_pos)).1).1, e, fun k hk => mir_of (h k hk)⟩
keep_only … (62 numbers)  in
lemma Ok.ends (h : Ok x m) : Csymm (Cthin x m) = 1 ∧ Ends rs (st x 11) (ten (m * Cs x 8)) (st (Cthin x m) 11) (ten (m * Cs x 9)) := by
  obtain ⟨h, rfl | ⟨rfl, k⟩⟩ := h
  --> h : Csymm x = 1
  --> ⊢ Csymm (Cthin x 0) = 1 ∧ Ends rs (st x 11) (ten (0 * Cs x 8)) (st (Cthin x 0) 11) (ten (0 * Cs x 9))
  · simpa [Cthin, h, st, symm_of h] using ((symm_of h).2.2 0 four_pos).one
  --> h : Csymm x = 1;  k : Cside x = 1
  --> ⊢ Csymm (Cthin x 1) = 1 ∧ Ends rs (st x 11) (ten (1 * Cs x 8)) (st (Cthin x 1) 11) (ten (1 * Cs x 9))
  · simpa [Cthin, (flag.1 k).2.1] using (ends_of (flag.1 k).2.2.1).1
keep_only … (133 numbers)  in
lemma Ok.mir (h : Ok x m) (k : Ok y n) : Mir (ch x y 11) (ker x m y n) (ch x y 11) (ker x m y n) := by
  have f {m n} (h : Ok x m) (k : Ok y n) : Mir (ch x y 11) (op x m y n) (ch x y 11) (op x m y n) := by
    obtain ⟨-, a, a'⟩ := symm_of h.ends.1
    --> a : Cs (Cthin x m) 16 = Cs (Cthin x m) 11
    --> a' : ∀ k < 4, TMir rs (st (Cthin x m) (16 + k)) (st (Cthin x m) k) (st (Cthin x m) (17 + k)) (st (Cthin x m) (7 - k))
    obtain ⟨-, b, b'⟩ := symm_of k.ends.1
    --> b : Cs (Cthin y n) 16 = Cs (Cthin y n) 11
    --> b' : ∀ k < 4, TMir rs (st (Cthin y n) (16 + k)) (st (Cthin y n) k) (st (Cthin y n) (17 + k)) (st (Cthin y n) (7 - k))
    have f (k) (hk : autoParam (k < 4) _root_.Matroid.eRk_map._auto_1) := (a' k hk).op (b' k hk)
    --> f : ∀ (k : ℕ), autoParam (k < 4) Matroid.eRk_map._auto_1 → Mir (chan (st (Cthin x m) (16 + k)) (st (Cthin y n) (16 + k))) (chan (st (Cthin x m) k) (st (Cthin y n) k)) (chan (st (Cthin x m) (17 + k)) (st (Cthin y n) (17 + k))) (chan (st (Cthin x m) (7 - k)) (st (Cthin y n) (7 - k)))
    have e := (((f 0).mul (f 1)).mul (f 2)).mul (f 3)
    exact (h.ends.2.op k.ends.2).conj (by simpa [run, mul_assoc, ch, st, a, b] using e.mul e.symm)
  have g {m} (h : Ok x m) : (fun M => Mir (ch x y 11) M (ch x y 11) M) (op x m y 0 - (n : ℝ) • op x m y 1) := by
    obtain rfl | ⟨rfl, -⟩ := k.2
    --> k : Ok y 0
    --> ⊢ Mir (ch x y 11) (op x m y 0 - ↑0 • op x m y 1) (ch x y 11) (op x m y 0 - ↑0 • op x m y 1)
    exacts [by simpa using f h k, (f h (ok0 k.1)).sub _ (f h k)]
  obtain rfl | ⟨rfl, -⟩ := h.2
  --> h : Ok x 0  ⊢ Mir (ch x y 11) (ker x 0 y n) (ch x y 11) (ker x 0 y n)
  exacts [by simpa [ker] using g h, (g (ok0 h.1)).sub _ (g h)]
lemma Is.op (h : Is d u N) : Is d (Cop x m y n u) (op x m y n *ᵥ N) := by
  suffices ∀ {x y u N} k, Is d u N → Is d (Crun x y k u) (run x y k *ᵥ N) by simpa only [CT.op, ← mulVec_mulVec] using! (this 8 h.step).step
  intro x y u N k h
  --> h✝ : Is d u✝ N✝;  k : ℕ
  induction k generalizing u N with rw [Crun, run]
  --> ⊢ Is d (if 0 = 0 then u else Crun x y (0 - 1) (Cby (Cs x (0 - 1)) (Cs y (0 - 1)) u)) (1 *ᵥ N)
  | zero => simpa
  --> ih : ∀ {u : ℕ} {N : State}, Is d u N → Is d (Crun x y k u) (run x y k *ᵥ N)
  --> ⊢ Is d (if k + 1 = 0 then u else Crun x y (k + 1 - 1) (Cby (Cs x (k + 1 - 1)) (Cs y (k + 1 - 1)) u)) ((run x y k * ch x y k) *ᵥ N)
  | succ k ih => rw [← mulVec_mulVec]; /-> ⊢ Is d … (run x y k *ᵥ ch x y k *ᵥ N) -/ exact ih h.step
keep_only … (79 numbers)  in
lemma Is.app (h : Is d u N) (hx : Ok x m) (hy : Ok y n) : Is d (Capp x m y n u) ((ker x m y n * ch x y 11) *ᵥ N) := by
  have f {u N} (m) (h : Is d u N) : Is d (Cdif x m y n u) (CT.op x m y 0 *ᵥ N - (n : ℝ) • CT.op x m y 1 *ᵥ N) := by
    obtain rfl | ⟨rfl, -⟩ := hy.2
    --> hy : Ok y 0  ⊢ Is d (Cdif x m y 0 u) (CT.op x m y 0 *ᵥ N - ↑0 • CT.op x m y 1 *ᵥ N)
    exacts [by simpa using! h.op, by rw [Nat.cast_one]; /-> hy : Ok y 1  ⊢ Is d (Cdif x m y 1 u) (CT.op x m y 0 *ᵥ N - 1 • CT.op x m y 1 *ᵥ N) -/ exact h.op.sub h.op]
  simp only [← mulVec_mulVec, ker, sub_mulVec, smul_mulVec]
  --> ⊢ Is d (Capp x m y n u) (CT.op x 0 y 0 *ᵥ ch x y 11 *ᵥ N - ↑n • CT.op x 0 y 1 *ᵥ ch x y 11 *ᵥ N - ↑m • (CT.op x 1 y 0 *ᵥ ch x y 11 *ᵥ N - ↑n • CT.op x 1 y 1 *ᵥ ch x y 11 *ᵥ N))
  obtain rfl | ⟨rfl, -⟩ := hx.2
  --> hx : Ok x 0  ⊢ Is d (Capp x 0 y n u) (… - ↑0 • …)
  exacts [by rw [Nat.cast_zero, zero_smul, sub_zero]; exact f 0 h.step, by rw [Nat.cast_one]; /-> hx : Ok x 1  ⊢ Is d (Capp x 1 y n u) (… - 1 • …) -/ exact (f 0 h.step).sub (f 1 h.step)]
keep_only … (260 numbers)  in
lemma probe (hx : Ok x m) (hy : Ok y n) (h : Cprobe x m y n = 1) (hp : 1 ≤ p) (o1 : autoParam (o ≤ 1 - n) _root_.Matroid.eRk_map._auto_1) : let ρ k := cst (ten (Cj (Cpj x m y n) (3 + k)))
    sp p ((1 - ∑ k ∈ range o, vecMulVec (ρ k) (ρ k)) * ker x m y n) ≤ Cgam luck x m y n o := by
  intro ρ
  --> ρ : ℕ → St (Fin 27) Ix
  --> ⊢ sp p ((1 - ∑ k ∈ range o, vecMulVec (ρ k) (ρ k)) * ker x m y n) ≤ Cgam luck x m y n o
  obtain ⟨w, h0, b0, x0, ho, c0, c1, c2, h⟩ := flag.1 h
  --> w : Cwhite (Cj (Cpj x m y n) 1) (Cs x 11) (Cs y 11) = 1;  h0 : Cxhi (Cpj x m y n) 0 = 0
  --> b0 : 0 < Cpb (Cpj x m y n)
  --> x0 : ∀ g < 32, 0 < Cpx (Cpj x m y n) g ∧ Cpx (Cpj x m y n) g < 1 ∧ 0 < CpH (Cpj x m y n) g
  --> ho : 1 - n ≤ Cxns (Cpj x m y n)
  --> c0 : Cnorm (Cpj x m y n) 0 (Ccopy (Capp x m y n (Ccopy (Capp x m y n (Cget (Cpj x m y n) (Cj (Cpj x m y n) 1))) 0)) 0) = 1
  --> c1 : Cnorm (Cpj x m y n) 1 (Csub (Capp x m y n (Cget (Cpj x m y n) (Cj (Cpj x m y n) 1))) 1 (Ccopy (Capp x m y n (Cget (Cpj x m y n) (Cj (Cpj x m y n) 1))) 0)) = 1
  --> c2 : Cclaim (Cpj x m y n) 2 (Csub (Capp x m y n (Ccopy (Capp x m y n (Cget (Cpj x m y n) (Cj (Cpj x m y n) 1))) 0)) 1 (Ccopy (Capp x m y n (Ccopy (Capp x m y n (Cget (Cpj x m y n) (Cj (Cpj x m y n) 1))) 0)) 0)) (Csub (Capp x m y n (Ccopy (Capp x m y n (Cget (Cpj x m y n) (Cj (Cpj x m y n) 1))) 0)) 1 (Ccopy (Capp x m y n (Ccopy (Capp x m y n (Cget (Cpj x m y n) (Cj (Cpj x m y n) 1))) 0)) 0)) 27 10000 = 1
  --> h : ∀ k < Cxns (Cpj x m y n), Cform (Cpj x m y n) (Cxnc (Cpj x m y n) + k) (Ccopy (Capp x m y n (Ccopy (Capp x m y n (Cget (Cpj x m y n) (Cj (Cpj x m y n) 1))) 0)) 0) (Cget (Cpj x m y n) (Cj (Cpj x m y n) (3 + k))) 27 1 = 1 ∧ Cdefl x m y n (Cpj x m y n) (Cj (Cpj x m y n) 2) k = 1
  obtain ⟨x0, x1, H0⟩ := x0 _ (luck_lt luck (Cpj x m y n))
  --> x0 : 0 < Cpx (Cpj x m y n) (Cluck luck (Cpj x m y n))
  --> x1 : Cpx (Cpj x m y n) (Cluck luck (Cpj x m y n)) < 1
  --> H0 : 0 < CpH (Cpj x m y n) (Cluck luck (Cpj x m y n))
  have M := hx.mir hy
  --> M : Mir (ch x y 11) (ker x m y n) (ch x y 11) (ker x m y n)
  refine (sp_anti _ hp).trans (?_ : sp 1 _ ≤ _)
  --> ⊢ sp 1 ((1 - ∑ k ∈ range o, vecMulVec (ρ k) (ρ k)) * ker x m y n) ≤ Cgam luck x m y n o
  grw [← M.keep', ← mul_assoc (ker x m y n), ← mul_assoc, mul_bd (sp_mul ..) le_rfl M.1.norm (sp_nonneg _), mul_one, Cgam]
  choose k1 k2 k3 k4 using fun k hk => flag.1 (h k hk).2
  --> k1 : ∀ k < Cxns (Cpj x m y n), Cplain (Cj (Cpj x m y n) 2) = 1
  --> k2 : ∀ k < Cxns (Cpj x m y n), Cto (Cj (Cpj x m y n) (3 + k)) = 0
  --> k3 : ∀ k < Cxns (Cpj x m y n), ∑ l ∈ range (Cxns (Cpj x m y n)), Cabs (Cj (Cpj x m y n) 2) (4 * Cpair k l) ≤ 1
  --> ⊢ (long)
  choose d P using fun k hk => (plain (k1 k hk)).ex
  --> d : (k : ℕ) → k < Cxns (Cpj x m y n) → Draw
  --> P : ∀ (k : ℕ) (hk : k < Cxns (Cpj x m y n)), Pass (Cj (Cpj x m y n) 2) (d k hk)  ⊢ (long)
  have g {d j} (k hk) : Is d (Cget j _) (ρ k) := .get (k2 k hk)
  --> g : ∀ {d : Draw} {j : ℕ}, ∀ k < Cxns (Cpj x m y n), Is d (Cget j (Cj (Cpj x m y n) (3 + k))) (ρ k)
  --> ⊢ (long)
  refine square (by rw [transpose_mul, M.1.tr]; exact M.twin.4.symm) (o1.trans ho) (fun k hk => ?_) b0 H0
    (fun k hk l hl => (P k hk).both (k4 k hk l hl).2 ((g k hk).app hx hy) ((g l hl).app hx hy)) rfl fun D hD => ?_
  --> k : ℕ;  hk : k ∈ range (Cxns (Cpj x m y n))  ⊢ ∑ l ∈ range (Cxns (Cpj x m y n)), |ρ k ⬝ᵥ ρ l| ≤ 1
  · rw [mem_range] at hk
    --> hk : k < Cxns (Cpj x m y n)
    exact (sum_le_sum fun l hl => (P k hk).both (k4 k hk l (mem_range.1 hl)).1 (g k hk) (g l (mem_range.1 hl))).trans (k3 k hk)
  --> D : Matrix (Fin 27 × Ix × Ix) (Fin 27 × Ix × Ix) ℝ;  hD : Defl ρ (Cxns (Cpj x m y n)) D
  --> ⊢ hs (D * (ker x m y n * ch x y 11) * (ker x m y n * ch x y 11)) ^ 2 ≤ (1 + ‖D * (ker x m y n * ch x y 11)‖ ^ 2 / Cpb (Cpj x m y n)) * CpH (Cpj x m y n) (Cluck luck (Cpj x m y n))
  rw [hs_sq]
  --> ⊢ ∑ i, ∑ j, … i j ^ 2 ≤ …
  refine probe_test _ (idx_inj w) ⟨x0, x1⟩ (by positivity) (lucky.2 _ (flag.1 (flag.1 c0).2).1) fun d hd => ?_
  --> P : ∀ (k : ℕ) (hk : k < Cxns (Cpj x m y n)), Pass (Cj (Cpj x m y n) 2) (d✝ k hk);  d : Draw
  --> hd : Cjob d (Cpj x m y n) = 1
  --> ⊢ ∃ k, ∑ i ∈ range k, ∑ p, (… *ᵥ fun q => Prob.gauss (part d i) (idx (Cj (Cpj x m y n) 1) q)) p ^ 2 ≤ … * Climit k (Cpx (Cpj x m y n) (Cluck luck (Cpj x m y n))) (Codds (Cluck luck (Cpj x m y n)))
  rw [Cjob, flag, if_pos b0] at hd
  --> hd : Cmore 999 d (Cpj x m y n) 0 0 = 1
  refine (more (k := 0) (luck_lt luck (Cpj x m y n)) hd).imp fun k hk => ?_
  --> k : ℕ
  --> hk : ∑ i ∈ range k, Cstat (Cpj x m y n) (Cxrun (part d i) (Cpj x m y n)) ≤ CpH (Cpj x m y n) (Cluck luck (Cpj x m y n)) * Climit k (Cpx (Cpj x m y n) (Cluck luck (Cpj x m y n))) (Codds (Cluck luck (Cpj x m y n)))
  grw [mul_assoc (1 + _), ← hk, Finset.mul_sum]
  --> ⊢ … ≤ ∑ i ∈ range k, … * Cstat (Cpj x m y n) (Cxrun (part d i) (Cpj x m y n))
  refine sum_le_sum fun i _ => ?_
  --> i : ℕ;  x✝ : i ∈ range k
  --> ⊢ ∑ p, ((D * (ker x m y n * ch x y 11) * (ker x m y n * ch x y 11)) *ᵥ fun q => Prob.gauss (part d i) (idx (Cj (Cpj x m y n) 1) q)) p ^ 2 ≤ (1 + ‖D * (ker x m y n * ch x y 11)‖ ^ 2 / Cpb (Cpj x m y n)) * Cstat (Cpj x m y n) (Cxrun (part d i) (Cpj x m y n))
  generalize part d i = d
  --> P : ∀ (k : ℕ) (hk : k < Cxns (Cpj x m y n)), Pass (Cj (Cpj x m y n) 2) (d✝¹ k hk)
  --> hd : Cmore 999 d✝ (Cpj x m y n) 0 0 = 1
  --> hk : ∑ i ∈ range k, Cstat (Cpj x m y n) (Cxrun (part d✝ i) (Cpj x m y n)) ≤ …
  --> ⊢ ∑ p, (… *ᵥ fun q => Prob.gauss d (idx (Cj (Cpj x m y n) 1) q)) p ^ 2 ≤ … * Cstat (Cpj x m y n) (Cxrun d (Cpj x m y n))
  have a := (@Is.rand _ d (Cpj x m y n) (Cj (Cpj x m y n) 1)).app hx hy
  --> a : Is d (Capp x m y n (Cget (Cpj x m y n) (Cj (Cpj x m y n) 1))) ((ker x m y n * ch x y 11) *ᵥ cst (rten (Cmx d) (Cj (Cpj x m y n) 1)))
  rw [← mulVec_mulVec, white w (symm_of hx.1).1 (symm_of hy.1).1, mulVec_mulVec] at a
  --> a : Is d … ((ker x m y n * chan (ten (Cs x 11)) (ten (Cs y 11))) *ᵥ fun q => Prob.gauss d (idx (Cj (Cpj x m y n) 1) q))
  replace c0 := Is.claim (d := d) .self .self c0
  --> c0 : (1 * meas (val d …) (val d (Ccopy (Capp x m y n (Ccopy (Capp x m y n (Cget (Cpj x m y n) (Cj (Cpj x m y n) 1))) 0)) 0)) 27 - if 0 = 0 then ∑ k ∈ range (Cxns (Cpj x m y n)), form d (Cpj x m y n) (Cxnc (Cpj x m y n) + k) ^ 2 else 0) ≤ Cxhi (Cpj x m y n) 0 + Cxrun d (Cpj x m y n)
  replace c1 := (a.sub .self).claim (a.sub .self) c1
  replace c2 := Is.claim (d := d) ((Is.self.app hx hy).sub .self) ((Is.self.app hx hy).sub .self) c2
  --> c2 : (10000 * meas ((ker x m y n * ch x y 11) *ᵥ val d … - 1 • val d …) ((ker x m y n * ch x y 11) *ᵥ val d … - 1 • val d …) 27 - if 2 = 0 then ∑ k ∈ range (Cxns (Cpj x m y n)), form d (Cpj x m y n) (Cxnc (Cpj x m y n) + k) ^ 2 else 0) ≤ Cxhi (Cpj x m y n) 2 + Cxrun d (Cpj x m y n)
  rw [if_pos rfl, sum_congr rfl fun k hk => congrArg (· ^ 2) (Is.self.value (g k (mem_range.1 hk)) (h k (mem_range.1 hk)).1 (by simpa using hk))] at c0
  --> c0 : … - ∑ k ∈ range (Cxns (Cpj x m y n)), (1 * meas (val d (Ccopy (Capp x m y n (Ccopy (Capp x m y n (Cget (Cpj x m y n) (Cj (Cpj x m y n) 1))) 0)) 0)) (ρ k) 27) ^ 2 ≤ …
  simp only [meas_all, one_mul, ← hD _, h0, zero_add] at c0
  --> c0 : nv (D *ᵥ val d …) ^ 2 ≤ Cxrun d (Cpj x m y n)
  simp only [meas_all, one_mul, one_smul, dot_self, Nat.reduceEqDiff, one_ne_zero, if_false, sub_zero] at c1 c2
  --> c1 : nv (((ker x m y n * chan (ten (Cs x 11)) (ten (Cs y 11))) *ᵥ fun q => Prob.gauss d (idx (Cj (Cpj x m y n) 1) q)) - val d …) ^ 2 ≤ Cxhi (Cpj x m y n) 1 + Cxrun d (Cpj x m y n)
  --> c2 : 10000 * nv (… - …) ^ 2 ≤ …
  rw [← le_div_iff₀' (by norm_num)] at c2
  --> c2 : … ≤ (Cxhi (Cpj x m y n) 2 + Cxrun d (Cpj x m y n)) / 10000
  replace c0 := pow_le_pow_left₀ (add_nonneg (nv_nonneg _) (nv_nonneg _)) (add_le_add (Real.le_sqrt_of_sq_le c0) (Real.le_sqrt_of_sq_le c2)) 2
  --> c0 : (… + nv ((ker x m y n * ch x y 11) *ᵥ val d (Ccopy (Capp x m y n (Cget (Cpj x m y n) (Cj (Cpj x m y n) 1))) 0) - val d (Ccopy (Capp x m y n (Ccopy (Capp x m y n (Cget (Cpj x m y n) (Cj (Cpj x m y n) 1))) 0)) 0))) ^ 2 ≤ (√(Cxrun d (Cpj x m y n)) + √((Cxhi (Cpj x m y n) 2 + Cxrun d (Cpj x m y n)) / 10000)) ^ 2
  grw [← nv_sq, Cstat, ← c1, ← c0]
  generalize val d (Ccopy (Capp _ _ _ _ (Ccopy _ 0)) 0) = w
  --> w : State
  --> ⊢ nv … ^ 2 ≤ … * ((nv (D *ᵥ w) + nv ((ker x m y n * ch x y 11) *ᵥ val d (Ccopy (Capp x m y n (Cget (Cpj x m y n) (Cj (Cpj x m y n) 1))) 0) - w)) ^ 2 + Cpb (Cpj x m y n) * nv (((ker x m y n * chan (ten (Cs x 11)) (ten (Cs y 11))) *ᵥ fun q => Prob.gauss d (idx (Cj (Cpj x m y n) 1) q)) - val d (Ccopy (Capp x m y n (Cget (Cpj x m y n) (Cj (Cpj x m y n) 1))) 0)) ^ 2)
  generalize val d _ = v, ker x m y n * ch x y 11 = K, (fun q => Prob.gauss d _) = g
  --> v : State;  K : Matrix (Fin 27 × Ix × Ix) (Fin 27 × Ix × Ix) ℝ;  g : Fin 27 × Ix × Ix → ℝ
  --> ⊢ nv ((D * K * K) *ᵥ g) ^ 2 ≤ (1 + ‖D * K‖ ^ 2 / Cpb (Cpj x m y n)) * ((nv (D *ᵥ w) + nv (K *ᵥ v - w)) ^ 2 + Cpb (Cpj x m y n) * nv (K *ᵥ g - v) ^ 2)
  have e : (D * K * K) *ᵥ g = D *ᵥ w + D *ᵥ (K *ᵥ v - w) + (D * K) *ᵥ (K *ᵥ g - v) := by simp [mulVec_sub]
  replace e := (congrArg nv e).le
  --> e : nv ((D * K * K) *ᵥ g) ≤ nv (D *ᵥ w + D *ᵥ (K *ᵥ v - w) + (D * K) *ᵥ (K *ᵥ g - v))
  grw [nv_add, nv_add, nv_mulVec (_ - v), mul_bd (nv_mulVec (_ - w) _) hD.norm le_rfl] at e
  --> e : nv ((D * K * K) *ᵥ g) ≤ nv (D *ᵥ w) + 1 * nv (K *ᵥ v - w) + ‖D * K‖ * nv (K *ᵥ g - v)
  grw [pow_le_pow_left₀ (nv_nonneg _) e]
  --> ⊢ (nv (D *ᵥ w) + 1 * nv (K *ᵥ v - w) + ‖D * K‖ * nv (K *ᵥ g - v)) ^ 2 ≤ …
  clear * - b0
  field_simp
  --> ⊢ (nv (D *ᵥ w) + nv (K *ᵥ v - w) + ‖D * K‖ * nv (K *ᵥ g - v)) ^ 2 * Cpb (Cpj x m y n) ≤ (Cpb (Cpj x m y n) + ‖D * K‖ ^ 2) * ((nv (D *ᵥ w) + nv (K *ᵥ v - w)) ^ 2 + nv (K *ᵥ g - v) ^ 2 * Cpb (Cpj x m y n))
  linarith [sq_nonneg (‖D * K‖ * (nv (D *ᵥ w) + nv (K *ᵥ v - w)) - Cpb (Cpj x m y n) * nv (K *ᵥ g - v))]
keep_only … (222 numbers)  in
lemma sweep (hx : Cside x = 1) (h1 : Clevel (Cj j 1) 1 0 = 1) (h2 : Csupp (Cs x 11) (Cj j 1) = 1) (h : Csweep x j n < CNV) :
    Est j (4 * n) (val · (Csweep x j n)) (((ch x x 11 * ker x 1 x 1) ^ n * ch x x 11) *ᵥ cst 1) := by
  have e := (ends_of (flag.1 hx).2.2.1).1
  --> e : Ends rs (ten (Cs x 11)) (ten (Cs x 8)) (ten (Cs (Cs x 12) 11)) (ten (Cs x 9))
  induction n with (rw [Csweep] at h ⊢; simp only [Nat.add_one_ne_zero, if_true, if_false, Nat.add_sub_cancel] at h ⊢)
  | zero =>
    --> h : Cby (Cs x 11) 1 (Cget j (Cj j 1)) < CNV
    --> ⊢ Est j (4 * 0) (fun x_1 => val x_1 (Cby (Cs x 11) 1 (Cget j (Cj j 1)))) (((ch x x 11 * ker x 1 x 1) ^ 0 * ch x x 11) *ᵥ cst 1)
    simpa [Is.rand.step h] using Sketch.start (A := Pass j) h1 (fun s t k => Edges.self s t
      (by simpa [Cwt, (ten_unit one_lt_two 0).1, (flag.1 (symm_of (flag.1 hx).1).1).1] using k)) .self (supp_of h2)
  | succ n ih =>
    --> ih : Csweep x j n < CNV → Est j (4 * n) (fun x_1 => val x_1 (Csweep x j n)) (((ch x x 11 * ker x 1 x 1) ^ n * ch x x 11) *ᵥ cst 1)
    --> h : Cby (Cs x 11) 1 (Csub (Cwalk 4 j (4 * n) 0 x (Csweep x j n)) 1 (Cby (Cs x 8) 0 (Cwalk 4 j (4 * n) 1 (Cs x 12) (Cby (Cs x 9) 0 (Csweep x j n))))) < CNV
    --> ⊢ Est j (4 * (n + 1)) (fun x_1 => val x_1 (Cby (Cs x 11) 1 (Csub (Cwalk 4 j (4 * n) 0 x (Csweep x j n)) 1 (Cby (Cs x 8) 0 (Cwalk 4 j (4 * n) 1 (Cs x 12) (Cby (Cs x 9) 0 (Csweep x j n))))))) (((ch x x 11 * ker x 1 x 1) ^ (n + 1) * ch x x 11) *ᵥ cst 1)
    have k := (sub_lt (do_lt h)).imp_right do_lt
    --> k : Cwalk 4 j (4 * n) 0 x (Csweep x j n) < CNV ∧ Cwalk 4 j (4 * n) 1 (Cs x 12) (Cby (Cs x 9) 0 (Csweep x j n)) < CNV
    rw [pow_succ', mul_assoc, ← mulVec_mulVec, mul_add_one, add_comm _ 4]
    --> ⊢ Est j (4 + 4 * n) … ((ch x x 11 * ker x 1 x 1) *ᵥ ((ch x x 11 * ker x 1 x 1) ^ n * ch x x 11) *ᵥ cst 1)
    generalize ((ch x x 11 * ker x 1 x 1) ^ n * ch x x 11) *ᵥ cst 1 = N at ih ⊢
    --> N : Fin 27 × Ix × Ix → ℝ
    --> ih : Csweep x j n < CNV → Est j (4 * n) (fun x_1 => val x_1 (Csweep x j n)) N
    --> ⊢ Est j (4 + 4 * n) … ((ch x x 11 * ker x 1 x 1) *ᵥ N)
    have S : Seen j (4 * n) ![Csweep x j n, Cby (Cs x 9) 0 (Csweep x j n)] fun i k => chan (![1, st x 9] i : Tn) (![1, st x 9] k) *ᵥ N := fun h =>
      (ih (h 0)).map (r := id) one_apply_eq (fun i _ => ![1, st x 9] i) (fun i _ => by fin_cases i; exacts [.one, e.5]) (fun d => by simpa using Is.self.step (h 1)) (by simp)
    have n1 (X Y : Tn) : chan (-X) Y = -chan X Y ∧ chan X (-Y) = -chan X Y := by constructor <;> ext <;> simp [chan]
    refine ((S.walk le_rfl 0 ![x, Cs x 12] 4 (Fin.forall_fin_two.2 k)).map (r := id) one_apply_eq (fun _ : Fin 1 => ![1, -st x 8])
      (fun _ => Fin.forall_fin_two.2 ⟨.one, by simpa [On] using e.4⟩) (fun _ _ => rfl) fun _ _ => rfl).map (r := rs) (ten_unit one_lt_two · |>.2)
      (fun _ _ => st x 11) (fun _ _ => e.2) (fun d _ => ((Is.self.sub Is.self.step).step h).trans ?_) ?_ <;>
      simp only [Fin.sum_univ_one, Fin.sum_univ_two, cons_val_zero, cons_val_one, n1, ← mulVec_mulVec, forall_const] <;>
      refine congrArg _ ?_ <;> simp [ker, op, Cthin, neg_mulVec, sub_mulVec, mul_assoc] <;> abel
keep_only … (129 numbers)  in
lemma phi (h : Crest x = 1) (hp : p = 1 ∨ p = 2) : sp p (ker x 1 x 1) ≤ Cphi luck p x := by
  obtain ⟨hx, h⟩ := flag.1 h
  --> hx : Cside x = 1
  --> h : if Cs x 15 = 999 then Cprobe x 1 x 1 = 1 else Cplain (Cs x 15) = 1 ∧ Clevel (Cj (Cs x 15) 1) 1 0 = 1 ∧ Csupp (Cs x 11) (Cj (Cs x 15) 1) = 1 ∧ Ceach (Cs x 15) 34 (Csweep x (Cs x 15) 2) = 1 ∧ Ceach (Cs x 15) 61 (Csweep x (Cs x 15) 4) = 1
  by_cases e : Cs x 15 = 999 <;> simp only [Cphi, e, if_true, if_false] at h ⊢
  --> e : Cs x 15 = 999;  h : Cprobe x 1 x 1 = 1  ⊢ sp p (ker x 1 x 1) ≤ Cgam luck x 1 x 1 0
  · simpa using probe (p := p) (o := 0) (ok1 hx) (ok1 hx) h (by omega)
  --> e : ¬Cs x 15 = 999
  --> h : Cplain (Cs x 15) = 1 ∧ Clevel (Cj (Cs x 15) 1) 1 0 = 1 ∧ Csupp (Cs x 11) (Cj (Cs x 15) 1) = 1 ∧ Ceach (Cs x 15) 34 (Csweep x (Cs x 15) 2) = 1 ∧ Ceach (Cs x 15) 61 (Csweep x (Cs x 15) 4) = 1
  --> ⊢ sp p (ker x 1 x 1) ≤ if p = 1 then √(Cfro luck (Cs x 15) 8 34 34) else √√(Cfro luck (Cs x 15) 16 61 61)
  obtain ⟨hj, h1, h2, h3, h4⟩ := h
  --> h : Crest x = 1;  hj : Cplain (Cs x 15) = 1;  h1 : Clevel (Cj (Cs x 15) 1) 1 0 = 1
  --> h2 : Csupp (Cs x 11) (Cj (Cs x 15) 1) = 1;  h3 : Ceach (Cs x 15) 34 (Csweep x (Cs x 15) 2) = 1
  --> h4 : Ceach (Cs x 15) 61 (Csweep x (Cs x 15) 4) = 1
  have M := (ok1 hx).mir (ok1 hx)
  --> M : Mir (ch x x 11) (ker x 1 x 1) (ch x x 11) (ker x 1 x 1)
  have K := kraus fun a : ℕ × ℕ => st a.1 11
  --> K : Kraus fun i j => chan (st i.1 11) (st j.1 11)
  have f {c j} (hj h1 h2 n) (h : Ceach j c (Csweep x j n) = 1) : hs ((ch x x 11 * ker x 1 x 1) ^ n * ch x x 11) ≤ Cfro luck j (4 * n) c c :=
    (((K.mul kraus_ker).pow n).mul K).frob (x, 1) ((sweep hx h1 h2 (claim_lt (flag.1 h 0 (by omega)))).each hj h fun _ => .self)
  replace f {c} (n h) := (mul_bd (hs_mul ..) (@f c _ hj h1 h2 n h) M.1.norm).trans_eq (mul_one _)
  --> f : ∀ {c : ℕ} (n : ℕ), Ceach (Cs x 15) c (Csweep x (Cs x 15) n) = 1 → hs ((ch x x 11 * ker x 1 x 1) ^ n * ch x x 11 * ch x x 11) ≤ Cfro luck (Cs x 15) (4 * n) c c
  have e : (ker x 1 x 1)ᵀ * ker x 1 x 1 = (ch x x 11 * ker x 1 x 1) ^ 2 := by rw [sq, ← mul_assoc, ← M.adj]; /-> ⊢ (ker x 1 x 1)ᵀ * ker x 1 x 1 = star (ker x 1 x 1) * ker x 1 x 1 -/ rfl
  obtain rfl | rfl := hp
  --> ⊢ sp 1 (ker x 1 x 1) ≤ if 1 = 1 then √(Cfro luck (Cs x 15) 8 34 34) else √√(Cfro luck (Cs x 15) 16 61 61)
  · refine Real.le_sqrt_of_sq_le (le_of_eq_of_le ?_ (f 2 h3))
    --> ⊢ sp 1 (ker x 1 x 1) ^ 2 = hs ((ch x x 11 * ker x 1 x 1) ^ 2 * ch x x 11 * ch x x 11)
    rw [sp_sq, e]; /-> ⊢ sp 0 ((ch x x 11 * ker x 1 x 1) ^ 2) = hs ((ch x x 11 * ker x 1 x 1) ^ 2 * ch x x 11 * ch x x 11) -/ simp only [sp, pow_succ, mul_assoc, M.keep']
  --> ⊢ sp 2 (ker x 1 x 1) ≤ if 2 = 1 then √(Cfro luck (Cs x 15) 8 34 34) else √√(Cfro luck (Cs x 15) 16 61 61)
  · refine Real.le_sqrt_of_sq_le (Real.le_sqrt_of_sq_le (le_of_eq_of_le ?_ (f 4 h4)))
    --> ⊢ (sp 2 (ker x 1 x 1) ^ 2) ^ 2 = hs ((ch x x 11 * ker x 1 x 1) ^ 4 * ch x x 11 * ch x x 11)
    rw [sp_sq, sp_sq, transpose_mul, transpose_transpose, e, ← pow_add]; /-> ⊢ sp 0 ((ch x x 11 * ker x 1 x 1) ^ (2 + 2)) = hs ((ch x x 11 * ker x 1 x 1) ^ 4 * ch x x 11 * ch x x 11) -/ simp only [sp, pow_succ, mul_assoc, M.keep']
keep_only … (190 numbers)  in
lemma peel (h : Cside x = 1) : ker x 0 y n = ker x 1 y n + chan (st x 8) 1 * ker (Cs x 12) 0 y n * chan (st x 9) 1 ∧
    ker y n x 0 = ker y n x 1 + chan 1 (st x 8) * ker y n (Cs x 12) 0 * chan 1 (st x 9) := by
  obtain ⟨⟨a, -⟩, b, -⟩ := loc_of h
  --> a : On id (st x 8);  b : On id (st x 9)
  have e (n) : chan (st x 8) 1 * op (Cs x 12) 0 y n * chan (st x 9) 1 = op x 1 y n ∧ chan 1 (st x 8) * op y n (Cs x 12) 0 * chan 1 (st x 9) = op y n x 1 := by
    simp only [op, ← mul_assoc, a.mul .one, On.one.mul a]
    simp [mul_assoc, b.mul' .one, On.one.mul' b, Cthin]
  simp only [ker, Nat.cast_zero, Nat.cast_one, zero_smul, one_smul, sub_zero, mul_sub, sub_mul, mul_smul_comm, smul_mul_assoc, e]
  --> ⊢ op x 0 y 0 - ↑n • op x 0 y 1 = op x 0 y 0 - ↑n • op x 0 y 1 - (op x 1 y 0 - ↑n • op x 1 y 1) + (op x 1 y 0 - ↑n • op x 1 y 1) ∧ op y 0 x 0 - ↑n • op y 1 x 0 = op y 0 x 0 - op y 0 x 1 - ↑n • (op y 1 x 0 - op y 1 x 1) + (op y 0 x 1 - ↑n • op y 1 x 1)
  constructor <;> module
keep_only … (194 numbers)  in
theorem gap (hx : Crest x = 1 ∧ Crest (Cs x 12) = 1) (hy : Crest y = 1 ∧ Crest (Cs y 12) = 1) (h : Cpart j x y = 1) :
    ∃ ℓ, nv (cst (ten (Crho x y))) ≤ 1 ∧ ∀ p, p = 1 ∨ p = 2 → sp p (run x y 8 - vecMulVec (ch x y 8 *ᵥ cst (ten (Crho x y))) ℓ) ≤ Cgap luck p x y := by
  obtain ⟨h1, h2, h3, -⟩ := flag.1 h
  --> h1 : Cprobe (Cs x 12) 0 (Cs y 12) 0 = 1;  h2 : Ceither (Cs (Cs x 12) 12) y = 1
  --> h3 : Ceither (Cs (Cs y 12) 12) x = 1
  have S {x} (h : Crest x = 1) := (flag.1 h).1
  --> S : ∀ {x : ℕ}, Crest x = 1 → Cside x = 1
  have T {x} (h : Crest x = 1) := ok0 (flag.1 (S h)).2.1
  --> T : ∀ {x : ℕ}, Crest x = 1 → Ok (Cs x 12) 0
  refine ⟨cst (ten (Crho x y)) ᵥ* (ker (Cs x 12) 0 (Cs y 12) 0 * chan 1 (st y 9) * chan (st x 9) 1), ?_, fun p hp => ?_⟩
  --> ⊢ nv (cst (ten (Crho x y))) ≤ 1
  · obtain ⟨-, -, -, -, o, -, -, -, h⟩ := flag.1 h1
    --> o : 1 - 0 ≤ Cxns (Cpj (Cs x 12) 0 (Cs y 12) 0)
    obtain ⟨k1, k2, k3, k4⟩ := flag.1 (h 0 o).2
    --> k1 : Cplain (Cj (Cpj (Cs x 12) 0 (Cs y 12) 0) 2) = 1
    --> k2 : Cto (Cj (Cpj (Cs x 12) 0 (Cs y 12) 0) (3 + 0)) = 0
    --> k3 : ∑ l ∈ range (Cxns (Cpj (Cs x 12) 0 (Cs y 12) 0)), Cabs (Cj (Cpj (Cs x 12) 0 (Cs y 12) 0) 2) (4 * Cpair 0 l) ≤ 1
    obtain ⟨d, P⟩ := (plain k1).ex
    --> d : Draw;  P : Pass (Cj (Cpj (Cs x 12) 0 (Cs y 12) 0) 2) d
    have k (l) (hl : l ∈ range _) := P.both (k4 l (mem_range.1 hl)).1 (.get k2) (.get (flag.1 (h l (mem_range.1 hl)).2).2.1)
    --> k : ∀ l ∈ range (Cxns (Cpj (Cs x 12) 0 (Cs y 12) 0)), |cst (ten (Cj (Cpj (Cs x 12) 0 (Cs y 12) 0) (3 + 0))) ⬝ᵥ cst (ten (Cj (Cpj (Cs x 12) 0 (Cs y 12) 0) (3 + l)))| ≤ Cabs (Cj (Cpj (Cs x 12) 0 (Cs y 12) 0) 2) (4 * Cpair 0 l)
    refine le_of_sq_le_sq ?_ zero_le_one
    --> ⊢ nv (cst (ten (Crho x y))) ^ 2 ≤ 1 ^ 2
    grw [← dot_self, one_pow, ← k3, ← sum_le_sum k, ← single_le_sum (fun _ _ => abs_nonneg _) (mem_range.2 o)]
    --> ⊢ cst (ten (Crho x y)) ⬝ᵥ cst (ten (Crho x y)) ≤ |cst (ten (Cj (Cpj (Cs x 12) 0 (Cs y 12) 0) (3 + 0))) ⬝ᵥ cst (ten (Cj (Cpj (Cs x 12) 0 (Cs y 12) 0) (3 + 0)))|
    exact le_abs_self _
  --> p : ℕ;  hp : p = 1 ∨ p = 2
  --> ⊢ sp p (run x y 8 - vecMulVec (ch x y 8 *ᵥ cst (ten (Crho x y))) (cst (ten (Crho x y)) ᵥ* (ker (Cs x 12) 0 (Cs y 12) 0 * chan 1 (st y 9) * chan (st x 9) 1))) ≤ Cgap luck p x y
  have p3 : p < 3 := by omega
  have L {x M b} (h : Crest x = 1) (k : sp p M ≤ b) := have l := loc_of (S h)
    sp_conj k ((l.1.norm .one).trans_eq (mul_one _)) ((l.2.norm .one).trans_eq (mul_one _))
  --> L : ∀ {x : ℕ} {M : Matrix (Fin 27 × Ix × Ix) (Fin 27 × Ix × Ix) ℝ} {b : ℝ}, Crest x = 1 → sp p M ≤ b → sp p (chan (st x 8) 1 * M * chan (st x 9) 1) ≤ Czz x ^ 2 * b
  have R {M b} (k : sp p M ≤ b) := have l := loc_of (S hy.1)
    sp_conj k ((Loc.one.norm l.1).trans_eq (one_mul _)) ((Loc.one.norm l.2).trans_eq (one_mul _))
  --> R : ∀ {M : Matrix (Fin 27 × Ix × Ix) (Fin 27 × Ix × Ix) ℝ} {b : ℝ}, sp p M ≤ b → sp p (chan 1 (st y 8) * M * chan 1 (st y 9)) ≤ Czz y ^ 2 * b
  have cs {x y} (h : Crest x = 1) (k : Crest y = 1) : sp p (ker x 1 y 1) ≤ _ :=
    (kraus_ker.schatten p (x, 1) (y, 1)).2.trans (Real.sqrt_le_sqrt (mul_bd le_rfl (phi h hp) (phi k hp) (sp_nonneg _) (sp_nonneg _)))
  --> cs : ∀ {x y : ℕ}, Crest x = 1 → Crest y = 1 → sp p (ker x 1 y 1) ≤ √(Cphi luck p (x, 1).1 * Cphi luck p (y, 1).1)
  have mix {x y} (h : Crest x = 1) (k : Crest y = 1) (e : Ceither (Cs x 12) y = 1) : sp p (ker x 0 y 1) ≤ Cmixed luck p x y := by
    rw [(peel (S h)).1]
    --> ⊢ sp p (ker x 1 y 1 + chan (st x 8) 1 * ker (Cs x 12) 0 y 1 * chan (st x 9) 1) ≤ Cmixed luck p x y
    refine sp_add p3 (cs h k) (L h ?_)
    --> ⊢ sp p (ker (Cs x 12) 0 y 1) ≤ Cthird luck p (Cs x 12) y
    have f {y n} (k : Ok y n) (e : Cprobe (Cs x 12) 0 y n = 1) : sp p (ker (Cs x 12) 0 y n) ≤ Cgam luck (Cs x 12) 0 y n 0 := by
      simpa using probe (p := p) (o := 0) (T h) k e (by omega)
    by_cases c : Cpj (Cs x 12) 0 y 1 = 999 <;> simp only [Ceither, Cthird, c, if_true, if_false] at e ⊢
    --> c : Cpj (Cs x 12) 0 y 1 = 999;  e : Cprobe (Cs x 12) 0 (Cs x 12) 0 = 1
    --> ⊢ sp p (ker (Cs x 12) 0 y 1) ≤ √(Cgam luck (Cs x 12) 0 (Cs x 12) 0 0 * Cphi luck p y)
    · exact (kraus_ker.schatten p (Cs x 12, 0) (y, 1)).2.trans (Real.sqrt_le_sqrt (mul_bd le_rfl (f (T h) e) (phi k hp) (sp_nonneg _) (sp_nonneg _)))
    --> c : ¬Cpj (Cs x 12) 0 y 1 = 999;  e : Cprobe (Cs x 12) 0 y 1 = 1
    --> ⊢ sp p (ker (Cs x 12) 0 y 1) ≤ Cgam luck (Cs x 12) 0 y 1 0
    · exact f (ok1 (S k)) e
  refine le_of_eq_of_le (congrArg _ ?_) (sp_add p3 (sp_add p3 (cs hx.1 hy.1) (R ((kraus_ker.schatten p (x, 1) (Cs y 12, 0)).1.trans_le (mix hy.2 hx.1 h3))))
    (L hx.1 (sp_add p3 (mix hx.2 hy.1 h2) (R (probe (T hx.1) (T hy.1) h1 (by omega))))))
  --> ⊢ run x y 8 - … = ker x 1 y 1 + chan 1 (st y 8) * ker (x, 1).1 (x, 1).2 (Cs y 12, 0).1 (Cs y 12, 0).2 * chan 1 (st y 9) + chan (st x 8) 1 * (ker (Cs x 12) 0 y 1 + chan 1 (st y 8) * ((1 - ∑ k ∈ range 1, vecMulVec ((fun k => cst (ten (Cj (Cpj (Cs x 12) 0 (Cs y 12) 0) (3 + k)))) k) ((fun k => cst (ten (Cj (Cpj (Cs x 12) 0 (Cs y 12) 0) (3 + k)))) k)) * ker (Cs x 12) 0 (Cs y 12) 0) * chan 1 (st y 9)) * chan (st x 9) 1
  rw [show run x y 8 = ker x 0 y 0 by simp [ker, op, Cthin], (peel (S hx.1)).1, (peel (S hy.1)).2,
    (peel (S hy.1)).2, ← mul_vecMulVec, ← vecMulVec_mul, show ch x y 8 = chan (st x 8) 1 * chan 1 (st y 8) by simp [(loc_of (S hx.1)).1.1.mul .one]]
  --> ⊢ ker x 1 y 1 + chan 1 (st y 8) * ker x 1 (Cs y 12) 0 * chan 1 (st y 9) + chan (st x 8) 1 * (ker (Cs x 12) 0 y 1 + chan 1 (st y 8) * ker (Cs x 12) 0 (Cs y 12) 0 * chan 1 (st y 9)) * chan (st x 9) 1 - chan (st x 8) 1 * chan 1 (st y 8) * (vecMulVec (cst (ten (Crho x y))) (cst (ten (Crho x y))) * …) = …
  simp [mul_add, add_mul, mul_sub, sub_mul, mul_assoc, add_sub_assoc, Crho]
end
end CT
end

section -- Z.C2.Lazy
keep_only … (381 numbers) 
/-! The trial vectors `tri x y` of the three large channels are never formed. Their residuals are made of `hh` and `DD 0`, which are sketched. -/
namespace CT
open Matrix Finset Numerics Chance
set_option maxHeartbeats 200000
noncomputable section
def two (k : ℕ) : Tn := ten (Cq k) * ten (Cq (k + 1))
def may (x k : ℕ) : Tn := if x = 0 then 1 else two k
def tri (x y : ℕ) : State := chan (may x 12) (may y 12) *ᵥ pr (two 8) (two 8)
def hh (x y : ℕ) : State := (Cnu (2 - x))⁻¹ • chan 1 (may y 12) *ᵥ (pr (st x 10 * may x 12 * two 8) (st 0 10 * two 8) -
  (Cqr 1 ^ x / 2) • (pr (may x 12 * st 0 10 * two 8) (st 0 10 * two 8) - (-Cqr 2) • pr (may x 12 * two 8) (two 8)))
def gam (x : ℕ) : Tn := st x 10 * (may x 12 * two 8) - Cqr 1 ^ x • (may x 12 * (st 0 10 * two 8))
def gam' : Tn := two 10 * two 14 * st 1 10 - Cqr 1 ^ 1 • (two 10 * st 0 10 * two 14)
def leak : ℕ → State
  | 0 => pr (gam 1) (gam 1)
  | k + 1 => ch 1 1 10 *ᵥ leak k
def DD (k : ℕ) : State := (Cnu 0 ^ (k + 1))⁻¹ • leak k
variable {i x y k u W : ℕ} {d : Draw} {N : State} {a c : ℝ}
keep_only … (104 numbers)  in
lemma nv_div (hc : 0 < c) (h : nv N ≤ a) : nv (c⁻¹ • N) ≤ a / c := by grw [nv_smul, h, abs_inv, abs_of_pos hc, inv_mul_eq_div]
keep_only … (35 numbers)  in
lemma leak_kraus (k : ℕ) : tp (leak k) = leak k ∧ ∃ M, Kraus (fun _ _ : Tn => M) ∧ leak k = M *ᵥ cst 1 := by
  induction k with
  --> ⊢ tp (leak 0) = leak 0 ∧ ∃ M, (Kraus fun x x_1 => M) ∧ leak 0 = M *ᵥ cst 1
  | zero => exact ⟨tp_pr, _, kraus _, rfl⟩
  | succ k ih =>
    --> ih : tp (leak k) = leak k ∧ ∃ M, (Kraus fun x x_1 => M) ∧ leak k = M *ᵥ cst 1
    --> ⊢ tp (leak (k + 1)) = leak (k + 1) ∧ ∃ M, (Kraus fun x x_1 => M) ∧ leak (k + 1) = M *ᵥ cst 1
    obtain ⟨e, M, h, h'⟩ := ih
    --> e : tp (leak k) = leak k;  M : Op (Fin 27) Ix;  h : Kraus fun x x_1 => M;  h' : leak k = M *ᵥ cst 1
    exact ⟨by rw [leak, tp_chan, e], _, (kraus fun _ => st 1 10).mul h, by simp [leak, h']⟩
variable [H : Checked]
lemma part_ok (hi : i < 8) : Cpart i (Cin i 0) (Cin i 1) = 1 := ((flag.1 H.2).2.2 i hi).1
lemma top_ok (hx : x < 5) : Ctop x = 1 := (flag.1 (part_ok (by omega))).2.2.2.2.2.2.1.resolve_left (by omega)
lemma last_ok : Ctrial (Cq 2) = 1 ∧ Cfirst (Cq 18) = 1 ∧ Cchain (Cq 17) = 1 := ((flag.1 H.2).2.2 7 (by omega)).2.2.resolve_left (by omega)
lemma pos (i) (hi : autoParam (i < 8) _root_.Matroid.eRk_map._auto_1) : 0 < Cqr i ∧ 0 < Cqr (8 + i) := (flag.1 (part_ok hi)).2.2.2.imp_right (·.1)
lemma nu_pos (i) (hi : autoParam (i < 8) _root_.Matroid.eRk_map._auto_1) : 0 < Cnu i := by
  have := (pos 1).1; have := (pos 2).1; have := (pos i).1
  --> this✝¹ : 0 < Cqr 1;  this✝ : 0 < Cqr 2;  this : 0 < Cqr i
  unfold Cnu; /-> ⊢ 0 < if i < 3 then Cqr 1 ^ (2 - i) * Cqr 2 else Cqr i -/ positivity
keep_only … (69 numbers)  in
lemma top_mir (x) (hx : autoParam (x < 5) _root_.Matroid.eRk_map._auto_1) : TMir rs (st x 11) (st x 10) (st x 11) (st x 10) := by
  obtain ⟨e, -, -, -, -, h, -, k⟩ := flag.1 (top_ok hx)
  --> e : ∀ k < 8, Cs x k = Cs x 10;  h : Crest x = 1;  k : Cs x 17 = Cs x 11
  have h := flag.1 (flag.1 (flag.1 h).1).1
  --> h : (∀ k < 4, Cmir (Cs x (16 + k)) (Cs x k) (Cs x (17 + k)) (Cs x (7 - k)) = 1) ∧ Cs x 16 = Cs x 11
  simpa [e 0, e 7, k, h.2] using mir_of (h.1 0 four_pos)
keep_only … (37 numbers)  in
lemma fac (x) (hx : autoParam (x < 2) _root_.Matroid.eRk_map._auto_1) : let F := two (8 + 4 * x); let Z := two (10 + 4 * x)
    Ends rs (st x 11) F (st 0 11) Z ∧ TMir rs (st x 11) F (st 0 11) Z ∧ Edges (st x 10) 2 ∧ Cdual (3 * x) (4 * x) = 1 := by
  obtain ⟨h, k, e, e'⟩ := ((flag.1 last_ok.1).1 x hx).imp ends_of (And.imp_left ends_of)
  --> h : Ends rs (ten (Cs x 11)) (ten (Cq (8 + 4 * x))) (ten (Cq 16)) (ten (Cq (11 + 4 * x))) ∧ TMir rs (ten (Cs x 11)) (ten (Cq (8 + 4 * x))) (ten (Cq 16)) (ten (Cq (11 + 4 * x)))
  --> k : Ends rs (ten (Cq 16)) (ten (Cq (9 + 4 * x))) (ten (Cs 0 11)) (ten (Cq (10 + 4 * x))) ∧ TMir rs (ten (Cq 16)) (ten (Cq (9 + 4 * x))) (ten (Cs 0 11)) (ten (Cq (10 + 4 * x)))
  --> e : Cedges (Cs x 10) 2 = 1;  e' : Cdual (3 * x) (4 * x) = 1
  have m := h.2.mul k.2
  --> m : TMir rs (ten (Cs x 11)) (ten (Cq (8 + 4 * x)) * ten (Cq (9 + 4 * x))) (ten (Cs 0 11)) (ten (Cq (10 + 4 * x)) * ten (Cq (11 + 4 * x)))
  simp only [two, add_right_comm _ _ 1]
  --> ⊢ Ends rs (st x 11) (ten (Cq (8 + 4 * x)) * ten (Cq (8 + 1 + 4 * x))) (st 0 11) (ten (Cq (10 + 4 * x)) * ten (Cq (10 + 1 + 4 * x))) ∧ TMir rs (st x 11) (ten (Cq (8 + 4 * x)) * ten (Cq (8 + 1 + 4 * x))) (st 0 11) (ten (Cq (10 + 4 * x)) * ten (Cq (10 + 1 + 4 * x))) ∧ …
  exact ⟨⟨m.1.twin, m.2, m.3, h.1.4.comp k.1.4, k.1.5.comp h.1.5⟩, m, .mono .self e, e'⟩
lemma o8 : On id (two 8) := (fac 0).1.4
lemma o10 : On id (two 10) := (fac 0).1.5
lemma o12 : On id (two 12) := (fac 1).1.4
lemma o14 : On id (two 14) := (fac 1).1.5
lemma ends_may (x) (hx : autoParam (x < 2) _root_.Matroid.eRk_map._auto_1) : Ends rs (st x 11) (may x 12) (st 0 11) (may x 14) := by
  interval_cases x; /-> hx : 0 < 2  ⊢ Ends rs (st 0 11) (may 0 12) (st 0 11) (may 0 14) -/ exacts [(top_mir 0).one, (fac 1).1]
lemma Is.two (h : Is d u N) (hk : autoParam (k ∈ [8, 10, 12, 14]) _root_.SimpleGraph.symm._autoParam) : Is d (Ctwo k u) (chan (two k) 1 *ᵥ N) := by
  suffices o : On id (ten (Cq k)) from h.step.step.cast (by rw [ten_zero, o.left]; /-> o : On id (ten (Cq k))  ⊢ chan (ten (Cq k) * ten (Cq (k + 1))) 1 *ᵥ N = chan (CT.two k) 1 *ᵥ N -/ rfl)
  have e (x) (hx : autoParam (x < 2) _root_.Matroid.eRk_map._auto_1) := ((flag.1 last_ok.1).1 x hx).imp (ends_of · |>.1) (ends_of ·.1 |>.1)
  --> e : ∀ (x : ℕ), autoParam (x < 2) Matroid.eRk_map._auto_1 → Ends rs (ten (Cs x 11)) (ten (Cq (8 + 4 * x))) (ten (Cq 16)) (ten (Cq (11 + 4 * x))) ∧ Ends rs (ten (Cq 16)) (ten (Cq (9 + 4 * x))) (ten (Cs 0 11)) (ten (Cq (10 + 4 * x)))
  fin_cases hk; /-> ⊢ On id (ten (Cq 8)) -/ exacts [(e 0).1.4, (e 0).2.5, (e 1).1.4, (e 1).2.5]
lemma Is.may (h : Is d u N) (hk : autoParam (k ∈ [8, 10, 12, 14]) _root_.SimpleGraph.symm._autoParam) : Is d (Cmay x k u) (chan (may x k) 1 *ᵥ N) := by
  unfold Cmay CT.may; split; /-> h✝ : x = 0  ⊢ Is d u (chan 1 1 *ᵥ N) -/ exacts [by simpa, h.two hk]
keep_only … (170 numbers)  in
lemma lazy (x y) (hx : autoParam (x < 2) _root_.Matroid.eRk_map._auto_1) (hy : autoParam (y < 2) _root_.Matroid.eRk_map._auto_1) :
    nv (hh x y) ≤ Ch luck x y ∧ nv (ch y x 8 *ᵥ cst (ten (Crho y x)) - Cqr (8 + (2 - y - x)) • tri y x) ≤ Clz luck y (2 + x) := by
  obtain ⟨hj, h1, h2, h3, c1, c2⟩ := flag.1 (show Clazy (Cq y) x y = 1 by
    obtain ⟨i, hi, rfl, rfl⟩ : ∃ i < 4, i % 2 = x ∧ i / 2 = y := ⟨x + 2 * y, by omega⟩
    --> ⊢ Clazy (Cq (i / 2)) (i % 2) (i / 2) = 1
    exact (flag.1 (part_ok (by omega))).2.2.2.2.2.2.2.resolve_left (by omega))
  --> hj : Cplain (Cq y) = 1;  h1 : Clevel (Cj (Cq y) 1) 0 0 = 1;  h2 : Csupp (Cs y 11) (Cj (Cq y) 1) = 1
  --> h3 : Ctw (Crho y x) = 0
  --> c2 : Cnorm (Cq y) (2 + x) (Csub (Cby (Cs x 8) 0 (Cby (Crho y x) 0 (Cby (Cs (Cs y 12) 11) 1 (Cby (Cs y 9) 0 (Cby (Cs y 11) 1 (Cget (Cq y) (Cj (Cq y) 1))))))) (Cqr (8 + (2 - y - x))) (Cmay x 12 ((fun u => Ctwo 8 (Cby (Cs 0 11) 1 (Ctwo 10 u))) (Cmay y 14 (Cby (Cs y 11) 1 (Cget (Cq y) (Cj (Cq y) 1))))))) = 1
  have e := ends_may y
  --> e : Ends rs (st y 11) (may y 12) (st 0 11) (may y 14)
  have o := (ends_may x).4
  --> o : On id (may x 12)
  have f {U F Z X X' Y V W} (e : Ends rs (st y 11) F U Z) (a : star (F * X) = U * (X' * (Z * st y 11))) (h : Cdual V W = 1) (k : Edges Y V) :
      Lazy (Cj (Cq y) 1) (chan Y (ten V) *ᵥ chan U (ten 1) *ᵥ chan X' (ten W) *ᵥ chan Z 1 *ᵥ chan (st y 11) (ten 1) *ᵥ rnd (Cj (Cq y) 1) ·) (chan 1 F *ᵥ pr Y X) := by
    rw [On.one.pr e.4, one_mul]
    --> ⊢ Lazy (Cj (Cq y) 1) … (pr Y (F * X))
    convert Lazy.dual h k (a ▸ (supp_of h2).mul.mul.mul) using 3
    --> x✝ : Draw
    --> ⊢ chan U (ten 1) *ᵥ chan X' (ten W) *ᵥ chan Z 1 *ᵥ chan (st y 11) (ten 1) *ᵥ rnd (Cj (Cq y) 1) x✝ = chan (star (F * X)) (ten 1 * (ten W * ten 1)) *ᵥ rnd (Cj (Cq y) 1) x✝
    rw [e.5.left, mulVec_mulVec _ (chan X' _), chan_single fun _ t => ⟨rs t, fun s k => ?_⟩, mulVec_mulVec, e.3.mul flip_on, a]
    --> x✝ t s : Fin 27;  k : s ≠ rs t  ⊢ X' x✝ s * (Z * st y 11) s t = 0 ∧ ten W x✝ s * ten 1 s t = 0
    replace k : t ≠ rs s := by rintro rfl; /-> k : s ≠ rs (rs s)  ⊢ False -/ simp [rs_rs] at k
    simp [e.5.comp e.2 s t k, flip_on s t k]
  have g {X X' Y V W} (m : TMir rs (st 0 11) X (st 0 11) X') (h : Cdual V W = 1) (k : Edges Y V) :=
    f (X := X) (X' := X') e (by simp only [star_mul, m.1.adj, e.1.symm.4, mul_assoc]) h (k.right o8)
  --> g : ∀ {X X' : Ten (Fin 27) Ix} {Y : Tn} {V W : ℕ}, TMir rs (st 0 11) X (st 0 11) X' → Cdual V W = 1 → Edges Y V → Lazy (Cj (Cq y) 1) (fun x => chan (Y * two 8) (ten V) *ᵥ chan (st 0 11) (ten 1) *ᵥ chan X' (ten W) *ᵥ chan (may y 14) 1 *ᵥ chan (st y 11) (ten 1) *ᵥ rnd (Cj (Cq y) 1) x) (chan 1 (may y 12) *ᵥ pr (Y * two 8) X)
  have g0 := @g (two 8) (two 10) _ 0 0 (fac 0).2.1 (fac 0).2.2.2 o.edges
  --> g0 : Lazy (Cj (Cq y) 1) (fun x_1 => chan (may x 12 * two 8) (ten 0) *ᵥ chan (st 0 11) (ten 1) *ᵥ chan (two 10) (ten 0) *ᵥ chan (may y 14) 1 *ᵥ chan (st y 11) (ten 1) *ᵥ rnd (Cj (Cq y) 1) x_1) (chan 1 (may y 12) *ᵥ pr (may x 12 * two 8) (two 8))
  have g1 {Y} (k : Edges Y 2) := @g (_ * two 8) (two 10 * _) _ 3 4 ((top_mir 0).mul (fac 0).2.1) (fac 1).2.2.2 (k.mono (flag.1 last_ok.1).2.1)
  --> g1 : ∀ {Y : Tn}, Edges Y 2 → Lazy (Cj (Cq y) 1) (fun x => chan (Y * two 8) (ten 3) *ᵥ chan (st 0 11) (ten 1) *ᵥ chan (two 10 * st 0 10) (ten 4) *ᵥ chan (may y 14) 1 *ᵥ chan (st y 11) (ten 1) *ᵥ rnd (Cj (Cq y) 1) x) (chan 1 (may y 12) *ᵥ pr (Y * two 8) (st 0 10 * two 8))
  have back {d u N} (h : Is d u N) := ((h.two (k := 10)).step (X := Cs 0 11) (Y := 1)).two (k := 8)
  --> back : ∀ {d : Draw} {u : ℕ} {N : State}, Is d u N → Is d (Ctwo 8 (Cby (Cs 0 11) 1 (Ctwo 10 u))) (chan (two 8) 1 *ᵥ chan (ten (Cs 0 11)) (ten 1) *ᵥ chan (two 10) 1 *ᵥ N)
  constructor
  --> ⊢ nv (hh x y) ≤ Ch luck x y
  · refine nv_div (nu_pos _) ?_
    --> ⊢ nv (chan 1 (may y 12) *ᵥ (pr (st x 10 * may x 12 * two 8) (st 0 10 * two 8) - (Cqr 1 ^ x / 2) • (pr (may x 12 * st 0 10 * two 8) (st 0 10 * two 8) - -Cqr 2 • pr (may x 12 * two 8) (two 8)))) ≤ Clz luck y x
    simp only [mulVec_sub, mulVec_smul]
    --> ⊢ nv (chan 1 (may y 12) *ᵥ … - (Cqr 1 ^ x / 2) • (chan 1 (may y 12) *ᵥ … - -Cqr 2 • chan 1 (may y 12) *ᵥ pr (may x 12 * two 8) (two 8))) ≤ Clz luck y x
    exact ((g1 ((fac x).2.2.1.right o)).sub _ ((g1 ((fac 0).2.2.1.left o)).sub _ g0)).len hj h1 c1 fun d => .cast
      (.sub (.step (.may (back (.step (.may (.step .rand)))))) (.may (.sub (.step (back (.step (.may (.step .rand))))) (back (.may (.step .rand))))))
      (by simp only [← o10.left, ← o.left, ← o.right, ← o8.right, mulVec_sub, mulVec_smul, ten_zero])
  --> ⊢ nv (ch y x 8 *ᵥ cst (ten (Crho y x)) - Cqr (8 + (2 - y - x)) • tri y x) ≤ Clz luck y (2 + x)
  have S {x} (hx : x < 2) := ends_of (flag.1 (flag.1 (flag.1 (top_ok (x := x) (by omega))).2.2.2.2.2.1).1).2.2.1
  --> S : ∀ {x : ℕ}, x < 2 → Ends rs (ten (Cs x 11)) (ten (Cs x 8)) (ten (Cs (Cs x 12) 11)) (ten (Cs x 9)) ∧ TMir rs (ten (Cs x 11)) (ten (Cs x 8)) (ten (Cs (Cs x 12) 11)) (ten (Cs x 9))
  refine le_of_eq_of_le ((nv_tp _).symm.trans (congrArg nv ?_)) (((f (X := 1) (X' := 1) (V := 0) (W := 0) (S hy).1 (by simp [(S hy).2.1.adj, mul_assoc])
    (fac 0).2.2.2 ((S hx).1.4.comp (on0 h3)).edges).sub (Cqr (8 + (2 - y - x))) g0).len hj h1 c2 fun d =>
    .cast (.sub Is.rand.step.step.step.step.step (.may (back (.may (.step .rand))))) (by simp only [← (S hx).1.4.left, ← o.left, ten_zero, chan_one, one_mulVec]))
  --> ⊢ tp … = chan 1 (ten (Cs y 8)) *ᵥ pr (ten (Cs x 8) * ten (Crho y x)) 1 - Cqr (8 + (2 - y - x)) • chan 1 (may y 12) *ᵥ pr (may x 12 * two 8) (two 8)
  simp [tri, ← pr_one, tp_pr, (S hy).1.4.pr (S hx).1.4, e.4.pr o, On.one.pr e.4, On.one.pr (S hy).1.4]
keep_only … (233 numbers)  in
lemma resid (x y) (hx : autoParam (x < 2) _root_.Matroid.eRk_map._auto_1) (hy : autoParam (y < 2) _root_.Matroid.eRk_map._auto_1) :
    ((Cnu (2 - x - y))⁻¹ • ch x y 10) *ᵥ tri x y - tri x y = hh x y + tp (hh y x) + (Cnu (2 - x - y))⁻¹ • pr (gam x) (gam y) := by
  have e (x) (h : autoParam (x ≤ 2) _root_.Matroid.eRk_map._auto_1) : Cnu (2 - x) = Cqr 1 ^ x * Cqr 2 := by rw [Cnu, if_pos (by omega), Nat.sub_sub_self h]
  have a := (ends_may x).4; have b := (ends_may y).4
  --> a : On id (may x 12);  b : On id (may y 12)
  have := (pos 1).1; have := (pos 2).1
  --> this✝ : 0 < Cqr 1;  this : 0 < Cqr 2
  simp only [tri, hh, Nat.sub_sub, e x, e y, e (x + y), mulVec_sub, mulVec_smul, smul_mulVec, a.pr b, (a.comp o8).pr' (b.comp o8), On.one.pr a, On.one.pr b,
    map_sub, map_smul, tp_pr, mul_assoc, one_mul]
  simp only [pr, gam, chan_sub, chan_sub', sub_mulVec, smul_mulVec]
  match_scalars <;> field
keep_only … (100 numbers)  in
lemma gam_ok (h : Cstart u = 1) (hW : Cedges 2 W = 1) : Edges (gam 1) W ∧ Edges gam' W ∧ Supp (gam 1) (Cj u 1) ∧
    ∀ d, Is d (Ceven u 0) (chan (gam 1) (ten (Cj u 2)) *ᵥ rnd (Cj u 1) d) := by
  have e (x) (hx : autoParam (x < 2) _root_.Matroid.eRk_map._auto_1) := (fac x).2.2.1.mono hW
  --> e : ∀ (x : ℕ), autoParam (x < 2) Matroid.eRk_map._auto_1 → Edges (st x 10) W
  have s : Supp (two 8) _ := (supp_of (flag.1 h).2.2.2.2).mul
  --> s : Supp (two 8) (Cj u 1)
  refine ⟨((e 1).right (o12.comp o8)).sub (((e 0).right o8).left o12), ((e 1).left (o10.comp o14)).sub (((e 0).left o10).right o14), s.mul.mul.sub s.mul.mul, fun d => ?_⟩
  --> d : Draw
  rw [Ceven]
  --> ⊢ Is d (if 0 = 0 then Csub (Cby (Cs 1 10) (Cj u 2) (Ctwo 12 (Ctwo 8 (Cget u (Cj u 1))))) (Cqr 1) (Ctwo 12 (Cby (Cs 0 10) (Cj u 2) (Ctwo 8 (Cget u (Cj u 1))))) else Cby (Cs 1 10) (Cj u 2) (Cmix u 0 0 (Cs 1 10) (Cby (Cs 1 10) (Cj u 3) (Ceven u (0 - 1))))) …
  exact .cast (.sub (.step (.two (.two .rand))) (.two (.step (.two .rand))))
    (by simp only [o8.right, (o12.comp o8).right]; /-> ⊢ chan (ten (Cs 1 10) * (two 12 * two 8)) (ten (Cj u 2)) *ᵥ cst (rten (Cmx d) (Cj u 1)) - Cqr 1 • chan (two 12) 1 *ᵥ chan (ten (Cs 0 10) * two 8) (ten (Cj u 2)) *ᵥ cst (rten (Cmx d) (Cj u 1)) = chan (gam 1) (ten (Cj u 2)) *ᵥ rnd (Cj u 1) d -/ simp [gam, may, o12.mul .one, sub_mulVec, smul_mulVec])
keep_only … (189 numbers)  in
lemma chain : (∀ k < 11, nv (DD k) ≤ Ctau luck k 20 ∧ nv (chan (two 14) 1 *ᵥ DD k) ≤ Ctau luck k 47) ∧
    ∀ k < 10, 2 ≤ k → chan gam' gam' *ᵥ leak k ⬝ᵥ cst 1 ≤ Cest luck (Cq 17) ((k + 1) / 2) (74 + 55 * k) := by
  obtain ⟨h0, h1, h2, h⟩ := flag.1 last_ok.2.2
  --> h0 : Cstart (Cq 17) = 1;  h1 : Clevel (Cj (Cq 17) 1) (Cj (Cq 17) 2) 0 = 1
  --> h2 : Ctraces (Cq 17) 0 (Ceven (Cq 17) 0) = 1;  h : ∀ l < 5, Cstep (Cq 17) l = 1
  unfold Ctau
  --> ⊢ (∀ k < 11, nv (DD k) ≤ Cfro luck (Cq 17) (k / 2) (20 + 55 * k) (20 + 55 * k) / Cnu 0 ^ (k + 1) ∧ nv (chan (two 14) 1 *ᵥ DD k) ≤ Cfro luck (Cq 17) (k / 2) (47 + 55 * k) (20 + 55 * k) / Cnu 0 ^ (k + 1)) ∧ …
  generalize Cq 17 = j at *
  --> j : ℕ;  h0 : Cstart j = 1;  h1 : Clevel (Cj j 1) (Cj j 2) 0 = 1;  h2 : Ctraces j 0 (Ceven j 0) = 1
  --> h : ∀ l < 5, Cstep j l = 1
  --> ⊢ (∀ k < 11, nv (DD k) ≤ Cfro luck j (k / 2) (20 + 55 * k) (20 + 55 * k) / Cnu 0 ^ (k + 1) ∧ nv (chan (two 14) 1 *ᵥ DD k) ≤ Cfro luck j (k / 2) (47 + 55 * k) (20 + 55 * k) / Cnu 0 ^ (k + 1)) ∧ ∀ k < 10, 2 ≤ k → chan gam' gam' *ᵥ leak k ⬝ᵥ cst 1 ≤ Cest luck j ((k + 1) / 2) (74 + 55 * k)
  obtain ⟨hj, h3, e2, e3, -⟩ := flag.1 h0
  --> hj : Cplain j = 1;  h3 : Clevel (Cj j 1) (Cj j 2) (Cj j 3) = 1;  e2 : Cedges 2 (Cj j 2) = 1
  --> e3 : Cedges 2 (Cj j 3) = 1
  obtain ⟨g1, g2, g3, g4⟩ := gam_ok h0 e2
  --> g1 : Edges (gam 1) (Cj j 2);  g2 : Edges gam' (Cj j 2);  g3 : Supp (gam 1) (Cj j 1)
  --> g4 : ∀ (d : Draw), Is d (Ceven j 0) (chan (gam 1) (ten (Cj j 2)) *ᵥ rnd (Cj j 1) d)
  choose k1 k2 k3 k4 k5 using fun l hl => flag.1 (h l hl)
  --> k1 : ∀ l < 5, Cnext (Cj j 1 + 3 * (l + 1)) (Cj j 2) 0 = 1
  --> k2 : ∀ l < 5, Csupp (Cq 15) (Cj j 1 + 3 * (l + 1) + 1) = 1
  --> k3 : ∀ l < 5, Ctraces j (2 * l + 1) (Cby (Cs 1 10) (Cj j 3) (Ceven j l)) = 1
  --> k4 : ∀ l < 5, Ctraces j (2 * (l + 1)) (Cby (Cs 1 10) (Cj j 2) (Cmix j (l + 1) 0 (Cs 1 10) (Cby (Cs 1 10) (Cj j 3) (Ceven j l)))) = 1
  --> k5 : ∀ l < 5, l = 0 ∨ Cleak j (2 * l) (Cj j 3) (Ceven j l) = 1 ∧ Cleak j (2 * l + 1) (Cj j 2) (Cmix j (l + 1) 0 (Cs 1 10) (Cby (Cs 1 10) (Cj j 3) (Ceven j l))) = 1
  have e {W} := (fac 1).2.2.1.mono (W := W)
  --> e : ∀ {W : ℕ}, Cedges 2 W = 1 → Edges (st 1 10) W
  let Ev l := Ceven j l < CNV → ∀ {W Z}, W = Cj j 3 ∨ W = 0 → Edges Z W → Est j l (chan Z (ten W) *ᵥ val · (Ceven j l)) (chan Z Z *ᵥ leak (2 * l))
  have next {l W Y Z} (S : Ev l) (hl : l < 5) (h : Cmix j (l + 1) 0 (Cs 1 10) (Cby (Cs 1 10) (Cj j 3) (Ceven j l)) < CNV) (hW : W = Cj j 3 ∨ W = 0)
      (hY : Edges Y (Cj j 2)) (hZ : Edges Z W) (hs : Supp Y (Cj j 1 + 3 * (l + 1) + 1)) :=
    Seen.mix (n := 1) (N := fun _ _ => leak (2 * l + 1)) (u := fun _ => Cby (Cs 1 10) (Cj j 3) (Ceven j l)) (X := fun _ => Cs 1 10)
      (fun h => by simpa only [Is.self.step (h 0)] using! S (do_lt (h 0)) (.inl rfl) (e e3)) one_le_two (Fin.forall_fin_one.2 h)
      (by obtain rfl | rfl := hW; exacts [(flag.1 (guarded h).1.1).2 l (guarded h).1.2.1, k1 l hl]) (fun _ => hY) (fun _ => hZ) (Fin.forall_fin_one.2 hs)
  --> next : ∀ {l W : ℕ} {Y Z : Tn}, Ev l → l < 5 → Cmix j (l + 1) 0 (Cs 1 10) (Cby (Cs 1 10) (Cj j 3) (Ceven j l)) < CNV → W = Cj j 3 ∨ W = 0 → Edges Y (Cj j 2) → Edges Z W → Supp Y (Cj j 1 + 3 * (l + 1) + 1) → Sketch (Pass j) (Cj j 1) (l + 1) (fun d i => chan Z (ten W) *ᵥ chan Y (ten (Cj j 2)) *ᵥ val d (Cmix j (l + 1) (↑i) (Cs 1 10) (Cby (Cs 1 10) (Cj j 3) (Ceven j l)))) fun i k => chan Z Z *ᵥ chan Y Y *ᵥ leak (2 * l + 1)
  simp only [Fin.val_eq_zero] at next
  --> next : ∀ {l W : ℕ} {Y Z : Tn}, Ev l → l < 5 → … → W = Cj j 3 ∨ W = 0 → Edges Y (Cj j 2) → Edges Z W → Supp Y (Cj j 1 + 3 * (l + 1) + 1) → Sketch (Pass j) (Cj j 1) (l + 1) (fun d i => chan Z (ten W) *ᵥ chan Y (ten (Cj j 2)) *ᵥ val d (Cmix j (l + 1) 0 (Cs 1 10) …)) …
  have ev (l) (hl : autoParam (l ≤ 5) _root_.Matroid.eRk_map._auto_1) : Ev l := by
    induction l with intro h W Z hW hZ
    --> hl : 0 ≤ 5;  h : Ceven j 0 < CNV;  W : ℕ;  Z : Tn;  hW : W = Cj j 3 ∨ W = 0;  hZ : Edges Z W
    --> ⊢ Est j 0 (fun x => chan Z (ten W) *ᵥ val x (Ceven j 0)) (chan Z Z *ᵥ leak (2 * 0))
    | zero => simpa only [g4 _ h] using! Sketch.start (by obtain rfl | rfl := hW <;> assumption) g1 hZ g3
    | succ l ih =>
      --> ih : l ≤ 5 → Ev l;  hl : l + 1 ≤ 5;  h : Ceven j (l + 1) < CNV;  W : ℕ;  Z : Tn
      --> hW : W = Cj j 3 ∨ W = 0;  hZ : Edges Z W
      --> ⊢ Est j (l + 1) (fun x => chan Z (ten W) *ᵥ val x (Ceven j (l + 1))) (chan Z Z *ᵥ leak (2 * (l + 1)))
      rw [Ceven] at h ⊢
      --> h : (if l + 1 = 0 then Csub (Cby (Cs 1 10) (Cj j 2) (Ctwo 12 (Ctwo 8 (Cget j (Cj j 1))))) (Cqr 1) (Ctwo 12 (Cby (Cs 0 10) (Cj j 2) (Ctwo 8 (Cget j (Cj j 1))))) else Cby (Cs 1 10) (Cj j 2) (Cmix j (l + 1) 0 (Cs 1 10) (Cby (Cs 1 10) (Cj j 3) (Ceven j (l + 1 - 1))))) < CNV
      --> ⊢ Est j (l + 1) (fun x => chan Z (ten W) *ᵥ val x (if l + 1 = 0 then Csub (Cby (Cs 1 10) (Cj j 2) (Ctwo 12 (Ctwo 8 (Cget j (Cj j 1))))) (Cqr 1) (Ctwo 12 (Cby (Cs 0 10) (Cj j 2) (Ctwo 8 (Cget j (Cj j 1))))) else Cby (Cs 1 10) (Cj j 2) (Cmix j (l + 1) 0 (Cs 1 10) (Cby (Cs 1 10) (Cj j 3) (Ceven j (l + 1 - 1)))))) (chan Z Z *ᵥ leak (2 * (l + 1)))
      simp only [l.add_one_ne_zero, if_false, Nat.add_sub_cancel] at h ⊢
      --> h : Cby (Cs 1 10) (Cj j 2) (Cmix j (l + 1) 0 (Cs 1 10) (Cby (Cs 1 10) (Cj j 3) (Ceven j l))) < CNV
      --> ⊢ Est j (l + 1) (fun x => chan Z (ten W) *ᵥ val x (Cby (Cs 1 10) (Cj j 2) (Cmix j (l + 1) 0 (Cs 1 10) (Cby (Cs 1 10) (Cj j 3) (Ceven j l))))) (chan Z Z *ᵥ leak (2 * (l + 1)))
      simpa only [Is.self.step h] using! next (ih (by omega)) hl (do_lt h) hW (e e2) hZ (supp_of (guarded (do_lt h)).1.2.2.1)
  constructor <;> intro k hk
  --> k : ℕ;  hk : k < 11
  --> ⊢ nv (DD k) ≤ Cfro luck j (k / 2) (20 + 55 * k) (20 + 55 * k) / Cnu 0 ^ (k + 1) ∧ nv (chan (two 14) 1 *ᵥ DD k) ≤ Cfro luck j (k / 2) (47 + 55 * k) (20 + 55 * k) / Cnu 0 ^ (k + 1)
  · obtain ⟨u, h, S⟩ : ∃ u, Ctraces j k u = 1 ∧ (u < CNV → ∀ Z, On id Z → Est j (k / 2) (chan Z 1 *ᵥ val · u) (chan Z Z *ᵥ leak k)) := by
      obtain ⟨l, rfl | rfl⟩ := k.even_or_odd'
      --> l : ℕ;  hk : 2 * l < 11
      --> ⊢ ∃ u, Ctraces j (2 * l) u = 1 ∧ (u < CNV → ∀ (Z : Ten (Fin 27) Ix), On id Z → Est j (2 * l / 2) (fun x => chan Z 1 *ᵥ val x u) (chan Z Z *ᵥ leak (2 * l)))
      · exact ⟨Ceven j l, by obtain _ | l := l; exacts [h2, by rw [Ceven]; exact k4 l (by omega)], fun h Z o => by simpa using (ev l) h (.inr rfl) o.edges⟩
      --> l : ℕ;  hk : 2 * l + 1 < 11
      --> ⊢ ∃ u, Ctraces j (2 * l + 1) u = 1 ∧ (u < CNV → ∀ (Z : Ten (Fin 27) Ix), On id Z → Est j ((2 * l + 1) / 2) (fun x => chan Z 1 *ᵥ val x u) (chan Z Z *ᵥ leak (2 * l + 1)))
      · exact ⟨_, k3 l (by omega), fun h Z o => by
          --> h : Cby (Cs 1 10) (Cj j 3) (Ceven j l) < CNV;  Z : Ten (Fin 27) Ix;  o : On id Z
          --> ⊢ Est j ((2 * l + 1) / 2) (fun x => chan Z 1 *ᵥ val x (Cby (Cs 1 10) (Cj j 3) (Ceven j l))) (chan Z Z *ᵥ leak (2 * l + 1))
          simpa [Is.self.step h, leak, o.mul .one, o.mul o, Nat.mul_add_div] using (ev l) (do_lt h) (.inl rfl) ((e e3).left o)⟩
    replace S := S (claim_lt (flag.1 (flag.1 h).1 0 (by omega)))
    --> S : ∀ (Z : Ten (Fin 27) Ix), On id Z → Est j (k / 2) (fun x => chan Z 1 *ᵥ val x u) (chan Z Z *ᵥ leak k)
    have a := (S 1 .one).each hj (flag.1 h).1 fun _ => by simpa using Is.self
    --> a : ∀ (s : Fin 27), (blk (chan 1 1 *ᵥ leak k) s).trace ≤ Cest luck j (k / 2) (20 + 55 * k + ↑s)
    have b := (S _ o14).each hj (flag.1 h).2 fun _ => .two .self
    --> b : ∀ (s : Fin 27), (blk (chan (two 14) (two 14) *ᵥ leak k) s).trace ≤ Cest luck j (k / 2) (47 + 55 * k + ↑s)
    obtain ⟨M, K, e⟩ := (leak_kraus k).2
    --> M : Op (Fin 27) Ix;  K : Kraus fun x x_1 => M;  e : leak k = M *ᵥ cst 1
    rw [e, mulVec_mulVec] at a b
    --> b : ∀ (s : Fin 27), (blk ((chan (two 14) (two 14) * M) *ᵥ cst 1) s).trace ≤ Cest luck j (k / 2) (47 + 55 * k + ↑s)
    --> a : ∀ (s : Fin 27), (blk ((chan 1 1 * M) *ᵥ cst 1) s).trace ≤ Cest luck j (k / 2) (20 + 55 * k + ↑s)
    rw [DD, mulVec_smul, e, mulVec_mulVec]
    --> ⊢ nv ((Cnu 0 ^ (k + 1))⁻¹ • M *ᵥ cst 1) ≤ … ∧ nv ((Cnu 0 ^ (k + 1))⁻¹ • (chan (two 14) 1 * M) *ᵥ cst 1) ≤ …
    constructor <;> apply nv_div (pow_pos (nu_pos 0) _)
    --> ⊢ nv (M *ᵥ cst 1) ≤ Cfro luck j (k / 2) (20 + 55 * k) (20 + 55 * k)
    exacts [by simpa using! ((kraus id).mul K).len 1 1 a a, ((kraus id).mul K).len _ 1 b a]
  --> k : ℕ;  hk : k < 10
  have f {k W u l M} (h : Cleak j k W u = 1) (S : u < CNV → Est j l (chan gam' (ten W) *ᵥ val · u) M) :=
    (S (do_lt (do_lt (do_lt (sub_lt (do_lt (do_lt (claim_lt h)))).1)))).all hj h fun d => .cast (.two (.sub (.two (.step .self)) (.step (.two .self))))
      (by simp only [mulVec_sub, mulVec_smul, o14.left, o14.right, o10.left, gam', chan_sub, sub_mulVec, smul_mulVec, mul_assoc, pow_one])
  --> f : ∀ {k W u l : ℕ} {M : State}, Cleak j k W u = 1 → (u < CNV → Est j l (fun x => chan gam' (ten W) *ᵥ val x u) M) → M ⬝ᵥ cst 1 ≤ Cest luck j l (74 + 55 * k)
  intro k0
  --> k0 : 2 ≤ k
  obtain ⟨l, rfl | rfl⟩ := k.even_or_odd' <;> have h := (k5 l (by omega)).resolve_left (by omega)
  --> l : ℕ;  hk : 2 * l < 10;  k0 : 2 ≤ 2 * l
  --> h : Cleak j (2 * l) (Cj j 3) (Ceven j l) = 1 ∧ Cleak j (2 * l + 1) (Cj j 2) (Cmix j (l + 1) 0 (Cs 1 10) (Cby (Cs 1 10) (Cj j 3) (Ceven j l))) = 1
  --> ⊢ chan gam' gam' *ᵥ leak (2 * l) ⬝ᵥ cst 1 ≤ Cest luck j ((2 * l + 1) / 2) (74 + 55 * (2 * l))
  · rw [show (2 * l + 1) / 2 = l by omega]
    --> ⊢ chan gam' gam' *ᵥ leak (2 * l) ⬝ᵥ cst 1 ≤ Cest luck j l (74 + 55 * (2 * l))
    exact f h.1 fun h => (ev l) h (.inl rfl) (gam_ok h0 e3).2.1
  --> l : ℕ;  hk : 2 * l + 1 < 10;  k0 : 2 ≤ 2 * l + 1
  --> h : Cleak j (2 * l) (Cj j 3) (Ceven j l) = 1 ∧ Cleak j (2 * l + 1) (Cj j 2) (Cmix j (l + 1) 0 (Cs 1 10) (Cby (Cs 1 10) (Cj j 3) (Ceven j l))) = 1
  --> ⊢ chan gam' gam' *ᵥ leak (2 * l + 1) ⬝ᵥ cst 1 ≤ Cest luck j ((2 * l + 1 + 1) / 2) (74 + 55 * (2 * l + 1))
  · rw [show (2 * l + 1 + 1) / 2 = l + 1 by omega]
    --> ⊢ chan gam' gam' *ᵥ leak (2 * l + 1) ⬝ᵥ cst 1 ≤ Cest luck j (l + 1) (74 + 55 * (2 * l + 1))
    exact f h.2 fun h => by simpa only [ten_zero, chan_one, one_mulVec] using
      (next (ev l) (by omega) h (.inr rfl) g2 .self ((supp_of (guarded h).1.2.2.1).mul.sub (supp_of (k2 l (by omega))).mul.mul))
keep_only … (147 numbers)  in
lemma leak_dot {X X'} (m : TMir rs (st 1 11) X (st 0 11) X') (h : chan X' X' *ᵥ leak k ⬝ᵥ cst 1 ≤ a) :
    |ch 1 1 11 *ᵥ pr X X ⬝ᵥ DD k| ≤ a / Cnu 0 ^ (k + 1) := by
  have := nu_pos 0
  --> this : 0 < Cnu 0
  have e : ch 1 1 11 *ᵥ pr X X = (chan X' X')ᵀ *ᵥ cst 1 := blk_ext fun s => by
    --> s : Fin 27  ⊢ blk (ch 1 1 11 *ᵥ pr X X) s = blk ((chan X' X')ᵀ *ᵥ cst 1) s
    rw [m.2.pr m.2, chan_tr, ← pr, blk_pr, blk_pr, m.1.comm, star_mul, m.1.2.1, mul_assoc, star_star, m.1.symm.keep]; /-> ⊢ (star X' * X') s s = (X'ᴴ * star X'ᴴ) s s -/ rfl
  rw [DD, dotProduct_smul, e, mulVec_transpose, ← dotProduct_mulVec, dotProduct_comm, smul_eq_mul, inv_mul_eq_div, abs_of_nonneg]
  --> ⊢ chan X' X' *ᵥ leak k ⬝ᵥ cst 1 / Cnu 0 ^ (k + 1) ≤ a / Cnu 0 ^ (k + 1)
  · gcongr
  --> ⊢ 0 ≤ chan X' X' *ᵥ leak k ⬝ᵥ cst 1 / Cnu 0 ^ (k + 1)
  obtain ⟨M, K, e⟩ := (leak_kraus k).2
  --> M : Op (Fin 27) Ix;  K : Kraus fun x x_1 => M;  e : leak k = M *ᵥ cst 1
  rw [e, mulVec_mulVec, dot_eye]
  --> ⊢ 0 ≤ (∑ s, (blk ((chan X' X' * M) *ᵥ cst 1) s).trace) / Cnu 0 ^ (k + 1)
  exact div_nonneg (sum_nonneg fun s _ => (((kraus id).mul K).block X' X' s).1) (by positivity)
keep_only … (69 numbers)  in
lemma first : |ch 1 1 11 *ᵥ tri 1 1 ⬝ᵥ DD 2| ≤ Cflat (Cj (Cq 18) 1) (Cxhalf (Cq 18)) (Cxhi (Cq 18) 0) (Cxcross (Cq 18)) (Codds (Cluck luck (Cq 18)) / 2) / Cnu 0 ^ 3 := by
  obtain ⟨h0, h1, h2, h⟩ := flag.1 last_ok.2.1
  --> h0 : Cstart (Cq 18) = 1
  --> h1 : Cnorm (Cq 18) 0 (Ctwo 10 (Ctwo 14 (Cby (Cs 1 10) 2 (Cby (Cs 1 10) (Cj (Cq 18) 3) (Ceven (Cq 18) 0))))) = 1
  --> h2 : Cupright (Cfm (Cq 18) 0 0) = 1
  --> h : 44 ≤ Cxhalf (Cq 18) ∧ 2 * Cxhalf (Cq 18) ≤ Cmr (Cto (Cj (Cq 18) 1))
  obtain ⟨hj, h3, e2, e3, -⟩ := flag.1 h0
  --> hj : Cplain (Cq 18) = 1;  h3 : Clevel (Cj (Cq 18) 1) (Cj (Cq 18) 2) (Cj (Cq 18) 3) = 1
  --> e2 : Cedges 2 (Cj (Cq 18) 2) = 1;  e3 : Cedges 2 (Cj (Cq 18) 3) = 1
  obtain ⟨g1, -, g3, g4⟩ := gam_ok h0 e2
  --> g1 : Edges (gam 1) (Cj (Cq 18) 2);  g3 : Supp (gam 1) (Cj (Cq 18) 1)
  --> g4 : ∀ (d : Draw), Is d (Ceven (Cq 18) 0) (chan (gam 1) (ten (Cj (Cq 18) 2)) *ᵥ rnd (Cj (Cq 18) 1) d)
  have e := (fac 1).2.2.1
  --> e : Edges (st 1 10) 2
  rw [show tri 1 1 = _ from o12.pr o12]
  --> ⊢ |ch 1 1 11 *ᵥ pr (two 12 * two 8) (may 1 12 * two 8) ⬝ᵥ DD 2| ≤ …
  refine leak_dot (X' := two 10 * two 14) ((fac 1).2.1.mul (fac 0).2.1) ?_
  --> ⊢ chan (two 10 * two 14) (two 10 * two 14) *ᵥ leak 2 ⬝ᵥ cst 1 ≤ …
  rw [leak, mulVec_mulVec, (o10.comp o14).mul (o10.comp o14), ← meas_all]
  --> ⊢ meas (chan (two 10 * two 14 * st 1 10) (two 10 * two 14 * st 1 10) *ᵥ leak 1) (cst 1) 27 ≤ …
  refine Sketch.flat (plain hj) h3 g1 (e.mono e3) g3 (flag.1 last_ok.1).2.2.1 (e.left (o10.comp o14)) h (fun _ => rfl) fun d P => ?_
  --> d : Draw;  P : Pass (Cq 18) d  ⊢ (long)
  rw [mul_assoc, ← o10.left, ← o14.left, meas_all, dot_self]
  exact ⟨P.norm h1 (.two (.two (g4 d).step.step)), Is.cross (.two (.two (g4 d).step.step)) h1 h2 (by omega) P.2⟩
end
end CT
end

section -- Z.C2.Eig
keep_only … (455 numbers) 
/-! The certificate: `CT.traces` bounds the trace of every power of each instance's channel, and the second difference of the first three. -/
namespace CT
open Matrix Finset Numerics
open scoped Matrix.Norms.L2Operator
set_option maxHeartbeats 200000
noncomputable section
variable {i j x y m : ℕ} {n f δ a : ℝ} {R M N : State}
def Good (i x y : ℕ) (n f : ℝ) : Prop := Trial (ch x y 11) ((Cnu i)⁻¹ • ch x y 10) ((Cqr (8 + i))⁻¹ • ch x y 8 *ᵥ cst (ten (Crho x y))) n f
  (Cdata luck i 0) (Cdata luck i 1) (Cdata luck i 2) (Cdata luck i 3) (Cdata luck i 4) ∧ |f| ≤ Cdata luck i 5 ∧ -n ≤ Cxhi (Cq (max i 2)) 3
def dev (i m : ℕ) : ℝ := trace (((Cnu i)⁻¹ • ch (Cin i 0) (Cin i 1) 10) ^ (8 * m)) - 1
lemma in_lt : ∀ i < 8, Cin i 0 < 5 ∧ Cin i 1 < 5 := by decide
keep_only … (126 numbers)  in
lemma pow_lin (h : |δ| ≤ a) : ∀ m : ℕ, |(1 + δ) ^ m - 1 - m * δ| ≤ (1 + a) ^ m - 1 - m * a
  | 0 => by simp
  | m + 1 => by
    --> ⊢ |(1 + δ) ^ (m + 1) - 1 - ↑(m + 1) * δ| ≤ (1 + a) ^ (m + 1) - 1 - ↑(m + 1) * a
    have k := (abs_add_le ..).trans (add_le_add (mul_bd (abs_mul ..).le ((abs_add_le 1 δ).trans (add_le_add abs_one.le h)) (pow_lin h m))
      (mul_bd (abs_mul ..).le (Nat.abs_cast m).le (mul_bd (abs_mul ..).le h h)))
    --> k : |(1 + δ) * ((1 + δ) ^ m - 1 - ↑m * δ) + ↑m * (δ * δ)| ≤ (1 + a) * ((1 + a) ^ m - 1 - ↑m * a) + ↑m * (a * a)
    convert! k using 1 <;> push_cast <;> ring_nf
lemma dot_tp : ch x y 11 *ᵥ M ⬝ᵥ tp N = ch y x 11 *ᵥ tp M ⬝ᵥ N := by rw [← tp_dot, tp_chan]; /-> ⊢ chan (st y 11) (st x 11) *ᵥ tp M ⬝ᵥ tp (tp N) = ch y x 11 *ᵥ tp M ⬝ᵥ N -/ rfl
variable [H : Checked]
keep_only … (106 numbers)  in
lemma five {r u v : ℕ} (h : Cfive j x y r u v = 1) : ∃ d, ∀ {R M N}, Is d r R → Is d u M → Is d v N →
    nv M ^ 2 ≤ Cxhi j 0 ∧ |ch x y 11 *ᵥ R ⬝ᵥ M| ≤ Cabs j 1 ∧ -(ch x y 11 *ᵥ R ⬝ᵥ R) ≤ Cxhi j 3 ∧ nv N ≤ √(Cxhi j 4) :=
  have ⟨h, h0, h1, h3, h4⟩ := flag.1 h
  (plain h).ex.imp fun _ P _ _ _ r u v => ⟨P.norm h0 u, P.both h1 r.step u, by simpa using P.claim h3 r.step r, P.len h4 v⟩
keep_only … (118 numbers)  in
lemma pows (i) (hi : autoParam (i < 8) _root_.Matroid.eRk_map._auto_1) : ‖∑ k ∈ range 8, ((Cnu i)⁻¹ • ch (Cin i 0) (Cin i 1) 10) ^ k‖ ≤ Cpows i := by
  have b {x} (h : x < 5) := have h := (flag.1 (top_ok h)).2; bd_of h.2.1 h.1 h.2.2.1 h.2.2.2.1
  --> b : ∀ {x : ℕ}, x < 5 → Bd (st x 10) (Cbd x)
  refine norm_sum_le_of_le _ fun k _ => norm_pow_bd ?_ k
  --> k : ℕ;  x✝ : k ∈ range 8
  --> ⊢ ‖(Cnu i)⁻¹ • ch (Cin i 0) (Cin i 1) 10‖ ≤ Cbd (Cin i 0) * Cbd (Cin i 1) / Cnu i
  grw [norm_smul, (b (in_lt i hi).1).norm (b (in_lt i hi).2), norm_inv, Real.norm_of_nonneg (nu_pos i).le, inv_mul_eq_div]
keep_only … (228 numbers)  in
lemma small (i) (hi : autoParam (i < 8) _root_.Matroid.eRk_map._auto_1) (hx : autoParam (Cin i 0 = x) _root_.cfcₙ_sum._auto_3) (hy : autoParam (Cin i 1 = y) _root_.cfcₙ_sum._auto_3) :
    let u := (Cqr (8 + i))⁻¹ • ch x y 8 *ᵥ cst (ten (Crho x y))
    nv u ≤ Czz x * Czz y / Cqr (8 + i) ∧ ∃ ℓ, Small (((Cnu i)⁻¹ • ch x y 10) ^ 8 - vecMulVec u ℓ) (Cgap luck 2 x y / Cnu i ^ 8) (Cnum luck i 4) := by
  subst hx hy
  --> ⊢ let u := (Cqr (8 + i))⁻¹ • ch (Cin i 0) (Cin i 1) 8 *ᵥ cst (ten (Crho (Cin i 0) (Cin i 1))); nv u ≤ Czz (Cin i 0) * Czz (Cin i 1) / Cqr (8 + i) ∧ ∃ ℓ, Small (((Cnu i)⁻¹ • ch (Cin i 0) (Cin i 1) 10) ^ 8 - vecMulVec u ℓ) (Cgap luck 2 (Cin i 0) (Cin i 1) / Cnu i ^ 8) (Cnum luck i 4)
  obtain ⟨a, -, -, -, -, a1, a2, -⟩ := flag.1 (top_ok (in_lt i hi).1)
  --> a : ∀ k < 8, Cs (Cin i 0) k = Cs (Cin i 0) 10;  a1 : Crest (Cin i 0) = 1
  --> a2 : Crest (Cs (Cin i 0) 12) = 1
  obtain ⟨b, -, -, -, -, b1, b2, -⟩ := flag.1 (top_ok (in_lt i hi).2)
  --> b : ∀ k < 8, Cs (Cin i 1) k = Cs (Cin i 1) 10;  b1 : Crest (Cin i 1) = 1
  --> b2 : Crest (Cs (Cin i 1) 12) = 1
  obtain ⟨ℓ, h1, h2⟩ := gap ⟨a1, a2⟩ ⟨b1, b2⟩ (part_ok hi)
  --> ℓ : Fin 27 × Ix × Ix → ℝ;  h1 : nv (cst (ten (Crho (Cin i 0) (Cin i 1)))) ≤ 1
  --> h2 : ∀ (p : ℕ), p = 1 ∨ p = 2 → sp p (run (Cin i 0) (Cin i 1) 8 - vecMulVec (ch (Cin i 0) (Cin i 1) 8 *ᵥ cst (ten (Crho (Cin i 0) (Cin i 1)))) ℓ) ≤ Cgap luck p (Cin i 0) (Cin i 1)
  have c0 := (pos i).2
  --> c0 : 0 < Cqr (8 + i)
  refine ⟨nv_div c0 ((mul_bd (nv_mulVec ..) ((loc_of (flag.1 a1).1).1.norm (loc_of (flag.1 b1).1).1) h1).trans_eq (mul_one _)),
    (Cnu i ^ 8)⁻¹ • Cqr (8 + i) • ℓ, ?_⟩
  --> ⊢ Small (… - vecMulVec ((Cqr (8 + i))⁻¹ • ch (Cin i 0) (Cin i 1) 8 *ᵥ cst (ten (Crho (Cin i 0) (Cin i 1)))) ((Cnu i ^ 8)⁻¹ • Cqr (8 + i) • ℓ)) … (Cnum luck i 4)
  have f (p hp) := mul_bd (mul_sp ((Cnu i ^ 8)⁻¹ • 1) _) (mul_bd (norm_smul_le ..) (abs_of_nonneg (by positivity)).le norm_id) (h2 p hp) (y0 := sp_nonneg _)
  --> f : ∀ (p : ℕ), p = 1 ∨ p = 2 → sp p ((Cnu i ^ 8)⁻¹ • 1 * (run (Cin i 0) (Cin i 1) 8 - vecMulVec (ch (Cin i 0) (Cin i 1) 8 *ᵥ cst (ten (Crho (Cin i 0) (Cin i 1)))) ℓ)) ≤ (Cnu i ^ 8)⁻¹ * 1 * Cgap luck p (Cin i 0) (Cin i 1)
  rw [show run (Cin i 0) (Cin i 1) 8 = ch (Cin i 0) (Cin i 1) 10 ^ 8 by simp [run, ch, st, a, b, pow_succ]] at f
  --> f : ∀ (p : ℕ), p = 1 ∨ p = 2 → sp p ((Cnu i ^ 8)⁻¹ • 1 * (ch (Cin i 0) (Cin i 1) 10 ^ 8 - …)) ≤ …
  simpa [Small, Cnum, smul_pow, c0.ne', ← smul_sub, inv_mul_eq_div, and_comm] using f
lemma off (hi : i < 8) (h : nv (M - Cqr (8 + i) • R) ≤ a) : nv ((Cqr (8 + i))⁻¹ • M - R) ≤ a / Cqr (8 + i) := by
  simpa [smul_sub, (pos i).2.ne'] using nv_div (pos i).2 h
keep_only … (219 numbers)  in
lemma good_fix (hi : i < 8) (h : ¬i < 3) : ∃ n f, Good i (Cin i 0) (Cin i 1) n f := by
  obtain ⟨k, -, -, -, -, e, -⟩ := flag.1 (part_ok hi)
  --> k : Cprobe (Cs (Cin i 0) 12) 0 (Cs (Cin i 1) 12) 0 = 1
  --> e : i < 3 ∨ Cfix i (Cin i 0) (Cin i 1) (Cq i) = 1
  obtain ⟨-, -, -, -, o, -, -, -, k⟩ := flag.1 k
  --> o : 1 - 0 ≤ Cxns (Cpj (Cs (Cin i 0) 12) 0 (Cs (Cin i 1) 12) 0)
  obtain ⟨d, e⟩ := five (e.resolve_left h)
  --> d : Chance.Draw
  obtain ⟨h0, h1, h3, h4⟩ := e .self (.sub (.step .self) .self) (.sub (.step (.get (flag.1 (k 0 o).2).2.1)) .self)
  --> h0 : nv (chan (ten (Cs (Cin i 0) 10)) (ten (Cs (Cin i 1) 10)) *ᵥ val d (Cj (Cq i) 2) - Cnu i • val d (Cj (Cq i) 2)) ^ 2 ≤ Cxhi (Cq i) 0
  --> h1 : |ch (Cin i 0) (Cin i 1) 11 *ᵥ val d (Cj (Cq i) 2) ⬝ᵥ (chan (ten (Cs (Cin i 0) 10)) (ten (Cs (Cin i 1) 10)) *ᵥ val d (Cj (Cq i) 2) - Cnu i • val d (Cj (Cq i) 2))| ≤ Cabs (Cq i) 1
  --> h3 : -(ch (Cin i 0) (Cin i 1) 11 *ᵥ val d (Cj (Cq i) 2) ⬝ᵥ val d (Cj (Cq i) 2)) ≤ Cxhi (Cq i) 3
  --> h4 : nv (chan (ten (Cs (Cin i 0) 8)) (ten (Cs (Cin i 1) 8)) *ᵥ cst (ten (Crho (Cin i 0) (Cin i 1))) - Cqr (8 + i) • val d (Cj (Cq i) 2)) ≤ √(Cxhi (Cq i) 4)
  simp only [Good, Cdata, Coff, h, show i ≠ 0 ∧ max i 2 = i by omega, Nat.reduceEqDiff, if_true, if_false, and_false, one_ne_zero]
  --> ⊢ ∃ n f, Trial (ch (Cin i 0) (Cin i 1) 11) ((Cnu i)⁻¹ • ch (Cin i 0) (Cin i 1) 10) ((Cqr (8 + i))⁻¹ • ch (Cin i 0) (Cin i 1) 8 *ᵥ cst (ten (Crho (Cin i 0) (Cin i 1)))) n f (0 + √(Cxhi (Cq i) 4) / Cqr (8 + i)) (0 + Cpows i * (√(Cxhi (Cq i) 0) / Cnu i)) (0 + √(Cxhi (Cq i) 0) / Cnu i) (0 + 0) (0 + 0) ∧ |f| ≤ Cabs (Cq i) 1 / Cnu i ∧ -n ≤ Cxhi (Cq i) 3
  refine ⟨_, _, .one (pows i) (off hi h4) ?_ (nv_div (nu_pos i) (Real.le_sqrt_of_sq_le h0)) ?_, ?_, h3⟩
  --> ⊢ … *ᵥ val d (Cj (Cq i) 2) - val d (Cj (Cq i) 2) = (Cnu i)⁻¹ • (chan (ten (Cs (Cin i 0) 10)) (ten (Cs (Cin i 1) 10)) *ᵥ val d (Cj (Cq i) 2) - Cnu i • val d (Cj (Cq i) 2))
  · simp [smul_sub, smul_mulVec, (nu_pos i).ne']
  --> ⊢ |ch (Cin i 0) (Cin i 1) 11 *ᵥ val d (Cj (Cq i) 2) ⬝ᵥ val d (Cj (Cq i) 2) - ch (Cin i 0) (Cin i 1) 11 *ᵥ val d (Cj (Cq i) 2) ⬝ᵥ val d (Cj (Cq i) 2)| ≤ 0
  · simp
  --> ⊢ |ch (Cin i 0) (Cin i 1) 11 *ᵥ val d (Cj (Cq i) 2) ⬝ᵥ (Cnu i)⁻¹ • (chan (ten (Cs (Cin i 0) 10)) (ten (Cs (Cin i 1) 10)) *ᵥ val d (Cj (Cq i) 2) - Cnu i • val d (Cj (Cq i) 2))| ≤ Cabs (Cq i) 1 / Cnu i
  · have := nu_pos i
    --> this : 0 < Cnu i
    grw [dotProduct_smul, smul_eq_mul, inv_mul_eq_div, abs_div, abs_of_pos this, h1]
keep_only … (332 numbers)  in
lemma good_lazy : ∃ n f g h, Good 0 1 1 n f ∧ Good 1 0 1 n g ∧ Good 2 0 0 n h ∧ |f - 2 * g + h| ≤ 2 * (√(Cxhi (Cq 2) 0) * Ch luck 0 0 + √(Cxhi (Cq 2) 4) * Ch luck 1 0) := …  -- left out, as it's much like another proof
keep_only … (153 numbers)  in
lemma Good.traces (h : Good i (Cin i 0) (Cin i 1) n f) (hi : i < 8) (hm : 4 ≤ m) :
    |dev i m| ≤ Cerr luck i m ∧ 1 ≤ n ∧ ∃ δ, |δ * n - f| ≤ Cnum luck i 2 ∧ |dev i m - (8 * m : ℕ) * δ| ≤ Ctail luck i m := by
  obtain ⟨hu, ℓ, k⟩ := small i hi rfl rfl
  --> hu : nv ((Cqr (8 + i))⁻¹ • ch (Cin i 0) (Cin i 1) 8 *ᵥ cst (ten (Crho (Cin i 0) (Cin i 1)))) ≤ Czz (Cin i 0) * Czz (Cin i 1) / Cqr (8 + i)
  --> ℓ : Fin 27 × Ix × Ix → ℝ
  --> k : Small (((Cnu i)⁻¹ • ch (Cin i 0) (Cin i 1) 10) ^ 8 - vecMulVec ((Cqr (8 + i))⁻¹ • ch (Cin i 0) (Cin i 1) 8 *ᵥ cst (ten (Crho (Cin i 0) (Cin i 1)))) ℓ) (Cgap luck 2 (Cin i 0) (Cin i 1) / Cnu i ^ 8) (Cnum luck i 4)
  obtain ⟨δ, h1 : _ ≤ Cnum luck i 1, h2, h3, h4⟩ := h.1.spectrum (((top_mir _ (in_lt i hi).1).op (top_mir _ (in_lt i hi).2)).smul _) (pows i) k hu h.2.1 h.2.2
    rfl rfl rfl rfl (((flag.1 H.2).2.2 i hi).2.1 _ lucky.1)
  --> δ : ℝ;  h1 : |δ| ≤ Cnum luck i 1;  h3 : 1 ≤ n
  replace h4 : _ ≤ Chs luck i _ * Chs luck i _ := h4 (m / 2 - 2) ((m - 3) / 2)
  --> h4 : |(((Cnu i)⁻¹ • ch (Cin i 0) (Cin i 1) 10) ^ (8 * (m / 2 - 2 + 2 + ((m - 3) / 2 + 2)))).trace - (1 + δ) ^ (8 * (m / 2 - 2 + 2 + ((m - 3) / 2 + 2)))| ≤ Chs luck i (m / 2 - 2) * Chs luck i ((m - 3) / 2)
  rw [show m / 2 - 2 + 2 + ((m - 3) / 2 + 2) = m by omega] at h4
  --> h4 : |(… ^ (8 * m)).trace - (1 + δ) ^ (8 * m)| ≤ …
  have b := And.intro (pow_lin h1 (8 * m)) (mul_bd (abs_mul ..).le (Nat.abs_cast (8 * m)).le h1)
  --> b : |(1 + δ) ^ (8 * m) - 1 - ↑(8 * m) * δ| ≤ (1 + Cnum luck i 1) ^ (8 * m) - 1 - ↑(8 * m) * Cnum luck i 1 ∧ |↑(8 * m) * δ| ≤ ↑(8 * m) * Cnum luck i 1
  refine ⟨?_, h3, δ, h2, ?_⟩ <;> simp only [abs_le, Ctail, Cerr, dev] at h4 b ⊢ <;> constructor <;> linarith only [h4, b]
keep_only … (122 numbers)  in
theorem traces (hm : 4 ≤ m) : (∀ i < 8, |dev i m| ≤ Cerr luck i m) ∧ dev 0 m - 2 * dev 1 m + dev 2 m ≤ (8 * m : ℕ) * Ceps luck + Ctail luck 0 m + 2 * Ctail luck 1 m + Ctail luck 2 m := by
  obtain ⟨n, f, g, h, a, b, c, e⟩ := good_lazy
  --> n f g h : ℝ;  a : Good 0 1 1 n f;  b : Good 1 0 1 n g;  c : Good 2 0 0 n h
  --> e : |f - 2 * g + h| ≤ 2 * (√(Cxhi (Cq 2) 0) * Ch luck 0 0 + √(Cxhi (Cq 2) 4) * Ch luck 1 0)
  obtain ⟨a, n1, α, a1, a2⟩ := Good.traces (i := 0) a (by omega) hm
  --> a : |dev 0 m| ≤ Cerr luck 0 m;  n1 : 1 ≤ n;  α : ℝ;  a1 : |α * n - f| ≤ Cnum luck 0 2
  --> a2 : |dev 0 m - ↑(8 * m) * α| ≤ Ctail luck 0 m
  obtain ⟨b, -, β, b1, b2⟩ := Good.traces (i := 1) b (by omega) hm
  --> b : |dev 1 m| ≤ Cerr luck 1 m;  β : ℝ;  b1 : |β * n - g| ≤ Cnum luck 1 2
  --> b2 : |dev 1 m - ↑(8 * m) * β| ≤ Ctail luck 1 m
  obtain ⟨c, -, γ, c1, c2⟩ := Good.traces (i := 2) c (by omega) hm
  --> c : |dev 2 m| ≤ Cerr luck 2 m;  γ : ℝ;  c1 : |γ * n - h| ≤ Cnum luck 2 2
  --> c2 : |dev 2 m - ↑(8 * m) * γ| ≤ Ctail luck 2 m
  refine ⟨fun i hi => ?_, ?_⟩
  --> i : ℕ;  hi : i < 8  ⊢ |dev i m| ≤ Cerr luck i m
  · by_cases h : i < 3
    --> c✝ : Good 2 0 0 n h✝
    --> e : |f - 2 * g + h✝| ≤ 2 * (√(Cxhi (Cq 2) 0) * Ch luck 0 0 + √(Cxhi (Cq 2) 4) * Ch luck 1 0)
    --> c1 : |γ * n - h✝| ≤ Cnum luck 2 2;  h : i < 3
    · interval_cases i; /-> hi : 0 < 8;  h : 0 < 3  ⊢ |dev 0 m| ≤ Cerr luck 0 m -/ exacts [a, b, c]
    --> c✝ : Good 2 0 0 n h✝
    --> e : |f - 2 * g + h✝| ≤ 2 * (√(Cxhi (Cq 2) 0) * Ch luck 0 0 + √(Cxhi (Cq 2) 4) * Ch luck 1 0)
    --> c1 : |γ * n - h✝| ≤ Cnum luck 2 2;  h : ¬i < 3
    · obtain ⟨_, _, h⟩ := good_fix hi h
      --> c✝ : Good 2 0 0 n h✝¹
      --> e : |f - 2 * g + h✝¹| ≤ 2 * (√(Cxhi (Cq 2) 0) * Ch luck 0 0 + √(Cxhi (Cq 2) 4) * Ch luck 1 0)
      --> c1 : |γ * n - h✝¹| ≤ Cnum luck 2 2;  h : Good i (Cin i 0) (Cin i 1) w✝¹ w✝
      exact (h.traces hi hm).1
  --> ⊢ dev 0 m - 2 * dev 1 m + dev 2 m ≤ ↑(8 * m) * Ceps luck + Ctail luck 0 m + 2 * Ctail luck 1 m + Ctail luck 2 m
  simp only [abs_le] at a1 a2 b1 b2 c1 c2 e
  --> a1 : -Cnum luck 0 2 ≤ α * n - f ∧ α * n - f ≤ Cnum luck 0 2
  --> a2 : -Ctail luck 0 m ≤ dev 0 m - ↑(8 * m) * α ∧ dev 0 m - ↑(8 * m) * α ≤ Ctail luck 0 m
  --> b1 : -Cnum luck 1 2 ≤ β * n - g ∧ β * n - g ≤ Cnum luck 1 2
  --> b2 : -Ctail luck 1 m ≤ dev 1 m - ↑(8 * m) * β ∧ dev 1 m - ↑(8 * m) * β ≤ Ctail luck 1 m
  --> c1 : -Cnum luck 2 2 ≤ γ * n - h ∧ γ * n - h ≤ Cnum luck 2 2
  --> c2 : -Ctail luck 2 m ≤ dev 2 m - ↑(8 * m) * γ ∧ dev 2 m - ↑(8 * m) * γ ≤ Ctail luck 2 m
  --> e : -(2 * …) ≤ f - 2 * g + h ∧ f - 2 * g + h ≤ 2 * (√(Cxhi (Cq 2) 0) * Ch luck 0 0 + √(Cxhi (Cq 2) 4) * Ch luck 1 0)
  have : α - 2 * β + γ ≤ Ceps luck := by
    rw [Ceps]
    --> ⊢ α - 2 * β + γ ≤ 2 * (√(Cxhi (Cq 2) 0) * Ch luck 0 0 + √(Cxhi (Cq 2) 4) * Ch luck 1 0) + Cnum luck 0 2 + 2 * Cnum luck 1 2 + Cnum luck 2 2
    obtain h | h := le_total 0 (α - 2 * β + γ) <;> nlinarith only [h, n1, a1, b1, c1, e]
  linarith only [a2, b2, c2, mul_le_mul_of_nonneg_left this (8 * m).cast_nonneg]
end
end CT
end

section -- Z.C2.Ring
keep_only … (478 numbers) 
/-! The result of part C is `CT.ring`: an approximate eigenvector of the transfer matrix, on every ring of length `8 m`. -/
namespace CT
open Matrix Finset Numerics
set_option maxHeartbeats 200000
noncomputable section
lemma le_worst {q k m n : ℕ} (h : q < k) : Ccase q m n ≤ Cworst k m n := by
  induction h with rw [Cworst, if_neg (by omega)]
  --> ⊢ Ccase q m n ≤ max (Ccase (q.succ - 1) m n) (Cworst (q.succ - 1) m n)
  | refl => exact le_max_left ..
  --> a✝ : q.succ.le m✝;  ih : Ccase q m n ≤ Cworst m✝ m n
  --> ⊢ Ccase q m n ≤ max (Ccase (m✝.succ - 1) m n) (Cworst (m✝.succ - 1) m n)
  | step _ ih => exact le_max_of_le_right ih
variable {W : ℕ} [NeZero W]
def enc (d v w : ZMod 3) : Fin 27 := .ofNat 27 (9 * d.val + 3 * v.val + (d + w).val)
def path (ω : Two W) (i : ZMod W) : Fin 27 := enc (ω.1 i) (ω.2 i) (ω.2 (i + 1))
def unpath (s : ZMod W → Fin 27) : Two W := (fun i => (s i / 9 : ℕ), fun i => (s i / 3 : ℕ))
def hid (k s x : ℕ) : Fin 27 := ⟨Chid k s x, Nat.mod_lt _ (by decide)⟩
def slot (s : Fin 27) : Fin 9 := .ofNat 9 s
lemma enc_facts : ∀ d v w, let s := (enc d v w).1
    (s / 9 : ℕ) = d ∧ (s / 3 : ℕ) = v ∧ (s / 9 = 0 ↔ d = 0) ∧ Cflip s = enc (d + w - v) (-v) (-w) := by kernel_decide
lemma enc_tests : ∀ d v w, let s := (enc d v w).1
    (s / 3 % 3 = 0 ↔ v = 0) ∧ (s / 3 % 3 = s / 9 ↔ v = d) ∧ (s % 3 = 0 ↔ d + w = 0) ∧ (s % 3 = s / 9 ↔ w = 0) := by kernel_decide
lemma enc_next : ∀ d v w e x, ((enc d v w).1 / 9 + enc e w x / 3) % 3 = enc d v w % 3 ∧
    (enc d v w).1 / 9 * 9 + slot (enc d e x) = enc d e x := by kernel_decide
lemma enc_dec : ∀ s t : Fin 27, (s.1 / 9 + t / 3) % 3 = s % 3 → enc (s / 9 : ℕ) (s / 3 : ℕ) (t / 3 : ℕ) = s := by kernel_decide
lemma path_inj : (path (W := W)).Injective := Function.LeftInverse.injective (g := unpath) fun ω => by
  --> ⊢ unpath (path ω) = ω
  simp only [unpath, path, enc_facts]
lemma path_unpath {s : ZMod W → Fin 27} (h : ∀ i, Cvalid (s i) (s (i + 1)) = 1) : path (unpath s) = s :=
  funext fun i => enc_dec _ _ (flag.1 (h i)).1
lemma flip_path (ω : Two W) (i) : Cflip (path ω i) = path (swap ω) i := (enc_facts ..).2.2.2
lemma valid_iff (ω : Two W) : (∀ i, Cvalid (path ω i) (path ω (i + 1)) = 1) ↔ Valid ω := by
  simp only [Cvalid, flag, path, enc_next, enc_facts, true_and]; /-> ⊢ (∀ (i : ZMod W), ¬(ω.1 i = 0 ∧ ω.1 (i + 1) = 0) ∧ ¬(ω.1 i + ω.2 (i + 1) - ω.2 i = 0 ∧ ω.1 (i + 1) + ω.2 (i + 1 + 1) - ω.2 (i + 1) = 0)) ↔ Valid ω -/ rfl
def gauge (ω : Two W) : ℝ := ∏ i, √(Cw 2 (path ω i) (path ω (i + 1)))
open Classical in
/-- The transfer matrix in the metric `Cw 2`. On valid rows, `gauge ω * gauge (swap ω) = CN ^ W`. -/
def transfer (ψ : Two W → ℝ) (ω : Two W) : ℝ :=
  ∑ u, if Fits ω.1 u ω.2 then gauge ω * gauge (ω.1, u) / CN ^ W * ψ (swap (ω.1, u)) else 0
def core (k : ℕ) : Ten (Fin 27) (Fin 2 × Fin CD) := of fun s t => of fun p q => cod Cm (Ctc (Cs k 10) s t p.1 q.1) p.2 q.2
def wave (k : ℕ) (ω : Two W) : ℝ := amp (ten (Cs k 10)) (path ω)
lemma wave_roll (k) (ω : Two W) : wave 0 (fun i => ω.1 (i + k), fun i => ω.2 (i + k)) = wave 0 ω :=
  .symm <| Fintype.sum_bijective _ (Equiv.addRight k).bijective.comp_right _ _ fun p => .symm <| Fintype.prod_equiv (.addRight k) _ _ fun i => by
    --> ⊢ ten (Cs 0 10) (path (fun i => ω.1 (i + k), fun i => ω.2 (i + k)) i) (path (fun i => ω.1 (i + k), fun i => ω.2 (i + k)) (i + 1)) ((p ∘ ⇑(Equiv.addRight k)) i) ((p ∘ ⇑(Equiv.addRight k)) (i + 1)) = ten (Cs 0 10) (path ω ((Equiv.addRight k) i)) (path ω ((Equiv.addRight k) i + 1)) (p ((Equiv.addRight k) i)) (p ((Equiv.addRight k) i + 1))
    simp only [path, Function.comp, Equiv.coe_addRight, add_right_comm _ k]
instance (ω : Two W) : Decidable (Valid ω) := by unfold Valid; /-> ⊢ Decidable (∀ (i : ZMod W), ¬(ω.1 i = 0 ∧ ω.1 (i + 1) = 0) ∧ ¬((swap ω).1 i = 0 ∧ (swap ω).1 (i + 1) = 0)) -/ infer_instance
attribute [local irreducible] Ctc Cm Cerr luck Cnu
variable (hl : Clink = 1)
include hl
lemma gauge_swap {ω : Two W} (h : Valid ω) : gauge ω * gauge (swap ω) = CN ^ W := by
  have this (i) := (flag.1 ((flag.1 hl).1 _ (path ω i).2 _ (path ω (i + 1)).2)).2.neg_resolve_left ((valid_iff ω).2 h i)
  --> this : ∀ (i : ZMod W), Cw 2 ↑(path ω i) ↑(path ω (i + 1)) * Cw 2 (Cflip ↑(path ω i)) (Cflip ↑(path ω (i + 1))) = CN * CN
  simp only [gauge, ← prod_mul_distrib, ← flip_path, ← Real.sqrt_mul (Nat.cast_nonneg _), ← Nat.cast_mul, this]
  --> ⊢ ∏ x, √↑(CN * CN) = ↑CN ^ W
  simp
keep_only … (92 numbers)  in
lemma amp_mpo {k : ℕ} (hk : k < 5) (s : ZMod W → Fin 27) : amp (ten (Cs k 10)) s =
    (∏ i, √(if k = 3 then Cw 2 (Cflip (s i)) (Cflip (s (i + 1))) else Cw 2 (s i) (s (i + 1)) : ℕ)) *
    ∑ x : ZMod W → Fin 9, if (∀ i, Cvalid (s i) (s (i + 1)) = 1) ∧ ∀ i, Cok k (s i) (s (i + 1)) (x i) (x (i + 1)) = 1
      then amp (core (if k < 2 then 0 else 2)) fun i => hid k (s i) (x i) else 0 := by
  have h (s t : Fin 27) := flag.1 ((flag.1 ((flag.1 hl).1 s s.2 t t.2)).1 k hk)
  --> h : ∀ (s t : Fin 27), Ctw (Cs k 10) < 4 ∧ (Cwt (Cs k 10) ↑s ↑t = if k = 3 then Cw 2 (Cflip ↑s) (Cflip ↑t) else Cw 2 ↑s ↑t) ∧ ∀ x < 9, ∀ y < 9, ∀ p < 2, ∀ q < 2, Ctc (Cs k 10) (↑s) (↑t) (p + 2 * x) (q + 2 * y) = if Cvalid ↑s ↑t = 1 ∧ Cok k (↑s) (↑t) x y = 1 then Ctc (Cs (if k < 2 then 0 else 2) 10) (Chid k (↑s) x) (Chid k (↑t) y) p q else 1
  let e : Fin 9 × Fin 2 × Fin CD ≃ Ix := (Equiv.prodAssoc ..).symm.trans (finProdFinEquiv.prodCongr (.refl _))
  have h1 (s t : Fin 27) (x y p q) : cod Cm (Ctc (Cs k 10) s t (e (x, p)).1 (e (y, q)).1) (e (x, p)).2 (e (y, q)).2 =
      if Cvalid s t = 1 ∧ Cok k s t x y = 1 then core (if k < 2 then 0 else 2) (hid k s x) (hid k t y) p q else 0 := by
    refine (congrArg (cod Cm · p.2 q.2) ((h s t).2.2 x x.2 y y.2 p.1 p.1.2 q.1 q.1.2)).trans ?_
    --> ⊢ cod Cm (if … then Ctc (Cs (if k < 2 then 0 else 2) 10) (Chid k ↑s ↑x) (Chid k ↑t ↑y) ↑p.1 ↑q.1 else 1) p.2 q.2 = if Cvalid ↑s ↑t = 1 ∧ Cok k ↑s ↑t ↑x ↑y = 1 then … else 0
    rw [apply_ite (cod Cm · p.2 q.2), cod0 (c := 1) rfl]; /-> ⊢ (if … then cod Cm (Ctc (Cs (if k < 2 then 0 else 2) 10) (Chid k ↑s ↑x) (Chid k ↑t ↑y) ↑p.1 ↑q.1) p.2 q.2 else 0 p.2 q.2) = … -/ rfl
  rw [amp, ← (Equiv.piCongrRight fun _ => e).sum_comp, sum_pair, Finset.mul_sum]
  --> ⊢ ∑ a, ∑ b, ∏ i, ten (Cs k 10) (s i) (s (i + 1)) ((Equiv.piCongrRight fun x => e) (fun i => (a i, b i)) i) ((Equiv.piCongrRight fun x => e) (fun i => (a i, b i)) (i + 1)) = ∑ i, … * if … ∧ ∀ (i_1 : ZMod W), Cok k ↑(s i_1) ↑(s (i_1 + 1)) ↑(i i_1) ↑(i (i_1 + 1)) = 1 then amp (core (if k < 2 then 0 else 2)) fun i_1 => hid k ↑(s i_1) ↑(i i_1) else 0
  simp only [ten_ent, wgt, Cwd, if_pos (h 0 0).1, Nat.cast_one, div_one, prod_mul_distrib, (h _ _).2.1, Equiv.piCongrRight_apply, Pi.map_apply,
    h1, Fintype.prod_ite_zero, forall_and, ← Finset.mul_sum, sum_ite_irrel, sum_const_zero, amp]
lemma trace_wave {k : ℕ} (hk : k < 5) (l : ℕ) : trace (chan (ten (Cs k 10)) (ten (Cs l 10)) ^ W) = wave (W := W) k ⬝ᵥ wave l := by
  refine (trace_chan ..).trans (Fintype.sum_of_injective path path_inj _ _ (fun s hs => ?_) fun _ => rfl).symm
  --> s : ZMod W → Fin 27;  hs : s ∉ Set.range path  ⊢ amp (ten (Cs k 10)) s * amp (ten (Cs l 10)) s = 0
  simp only [amp_mpo hl hk, mt path_unpath fun h => hs ⟨_, h⟩]
  --> ⊢ ((∏ i, √↑(if k = 3 then Cw 2 (Cflip ↑(s i)) (Cflip ↑(s (i + 1))) else Cw 2 ↑(s i) ↑(s (i + 1)))) * ∑ x, if False ∧ ∀ (i : ZMod W), Cok k ↑(s i) ↑(s (i + 1)) ↑(x i) ↑(x (i + 1)) = 1 then amp (core (if k < 2 then 0 else 2)) fun i => hid k ↑(s i) ↑(x i) else 0) * amp (ten (Cs l 10)) s = 0
  simp
keep_only … (123 numbers)  in
lemma wave_plain (k : ℕ) (hk : k < 5 ∧ k ≠ 1 ∧ k ≠ 4) (ω : Two W) : wave k ω = (fun ω' =>
    if Valid ω' then gauge ω' * amp (core (if k < 2 then 0 else 2)) (path ω') else 0) (if k = 3 then swap ω else ω) := by
  have (x : ZMod W → Fin 9) : (∀ i, (x i).1 = 0 ∧ (x (i + 1)).1 = 0) ↔ x = 0 :=
    ⟨fun h => funext fun i => Fin.ext (h i).1, by simp +contextual⟩
  have e : Valid (swap ω) ↔ Valid ω := forall_congr' fun i => by rw [swap_swap, and_comm]
  simp only [wave, amp_mpo hl hk.1, valid_iff, Cok, hk, if_false, flag, this, hid, Chid, flip_path]
  by_cases h : k = 3 <;> simp [h, ite_and, e, Nat.mod_eq_of_lt, gauge]
lemma wave_3 : wave (W := W) 3 = wave 2 ∘ swap := by
  ext; /-> x✝ : Two W  ⊢ wave 3 x✝ = (wave 2 ∘ swap) x✝ -/ simp [wave_plain hl 3, wave_plain hl 2]
keep_only … (161 numbers)  in
lemma wave_4 (ω : Two W) : wave 4 ω = 3 * if ∑ i, ω.1 i = 0 then wave 2 ω else 0 := by
  let f (x : ZMod 3) : Fin 9 := .ofNat 9 x.val
  have h1 : ∀ d v w x y, (f x).1 < 3 ∧ f y = ((f x).1 + enc d v w / 9) % 3 ↔ y = x + d := by decide +kernel +revert
  have h2 : f.Injective ∧ ∀ x : Fin 9, x.1 < 3 → f x.1 = x := by decide +kernel +revert
  rw [wave, amp_mpo hl (by omega), ← Fintype.sum_of_injective (f ∘ ·) h2.1.comp_left _ _
    (fun x hx => if_neg fun h => hx ⟨_, funext fun i => h2.2 _ (flag.1 (h.2 i)).1⟩) fun _ => rfl]
  --> ⊢ ((∏ i, √↑(if 4 = 3 then Cw 2 (Cflip ↑(path ω i)) (Cflip ↑(path ω (i + 1))) else Cw 2 ↑(path ω i) ↑(path ω (i + 1)))) * ∑ i, if (∀ (i : ZMod W), Cvalid ↑(path ω i) ↑(path ω (i + 1)) = 1) ∧ ∀ (i_1 : ZMod W), Cok 4 ↑(path ω i_1) ↑(path ω (i_1 + 1)) ↑((f ∘ i) i_1) ↑((f ∘ i) (i_1 + 1)) = 1 then amp (core (if 4 < 2 then 0 else 2)) fun i_1 => hid 4 ↑(path ω i_1) ↑((f ∘ i) i_1) else 0) = …
  have h3 (i t x y) : Cok 4 (path ω i) t (f x) (f y) = 1 ↔ y = x + ω.1 i := flag.trans (h1 ..)
  by_cases h : Valid ω <;> simp [wave_plain hl 2, valid_iff, h, h3, hid, Chid, Nat.mod_eq_of_lt, ← sum_filter, count_lifts, mul_left_comm, gauge]
keep_only … (244 numbers)  in
lemma wave_1 : wave (W := W) 1 = transfer (wave 0) := by
  ext ⟨d, v⟩
  --> d v : Row W  ⊢ wave 1 (d, v) = transfer (wave 0) (d, v)
  have e (u v i) : (path (d, v) i).1 / 9 * 9 + slot (path (d, u) i) = path (d, u) i := (enc_next ..).2
  rw [wave, amp_mpo hl (by omega), Finset.mul_sum]
  refine (Fintype.sum_of_injective (fun u i => slot (path (d, u) i)) (fun u u' h => ?_) _ _ (fun x hx => ?_) fun u => ?_).symm
  --> u u' : Row W;  h : (fun u i => slot (path (d, u) i)) u = (fun u i => slot (path (d, u) i)) u'
  --> ⊢ u = u'
  · exact congrArg Prod.snd (@path_inj _ _ (d, u) (d, u') (by ext i; rw [← e u v, ← e u' v]; /-> i : ZMod W  ⊢ ↑(path (d, v) i) / 9 * 9 + ↑(slot (path (d, u) i)) = ↑(path (d, v) i) / 9 * 9 + ↑(slot (path (d, u') i)) -/ exact congrArg (_ + ·.1) (congrFun h i)))
  --> x : ZMod W → Fin 9;  hx : x ∉ Set.range fun u i => slot (path (d, u) i)
  --> ⊢ ((∏ i, √↑(if 1 = 3 then Cw 2 (Cflip ↑(path (d, v) i)) (Cflip ↑(path (d, v) (i + 1))) else Cw 2 ↑(path (d, v) i) ↑(path (d, v) (i + 1)))) * if (∀ (i : ZMod W), Cvalid ↑(path (d, v) i) ↑(path (d, v) (i + 1)) = 1) ∧ ∀ (i : ZMod W), Cok 1 ↑(path (d, v) i) ↑(path (d, v) (i + 1)) ↑(x i) ↑(x (i + 1)) = 1 then amp (core (if 1 < 2 then 0 else 2)) fun i => hid 1 ↑(path (d, v) i) ↑(x i) else 0) = 0
  · refine mul_eq_zero_of_right _ (if_neg fun h => hx ?_)
    --> h : (∀ (i : ZMod W), Cvalid ↑(path (d, v) i) ↑(path (d, v) (i + 1)) = 1) ∧ ∀ (i : ZMod W), Cok 1 ↑(path (d, v) i) ↑(path (d, v) (i + 1)) ↑(x i) ↑(x (i + 1)) = 1
    --> ⊢ x ∈ Set.range fun u i => slot (path (d, u) i)
    let s (i) : Fin 27 := ⟨path (d, v) i / 9 * 9 + x i, by omega⟩
    have h1 : (unpath s).1 = d := funext fun i => .trans (congrArg Nat.cast (by simp only [s]; /-> i : ZMod W  ⊢ (↑(path (d, v) i) / 9 * 9 + ↑(x i)) / 9 = ↑(path (d, v) i) / 9 -/ omega))
      (show (path (d, v) i / 9 : ℕ) = d i from (enc_facts ..).1)
    refine ⟨(unpath s).2, funext fun i => Fin.ext ?_⟩
    --> i : ZMod W  ⊢ ↑((fun u i => slot (path (d, u) i)) (unpath s).2 i) = ↑(x i)
    beta_reduce
    --> ⊢ ↑(slot (path (d, (unpath s).2) i)) = ↑(x i)
    rw [← h1, path_unpath (s := s) fun i => (flag.1 (h.2 i)).1]
    --> ⊢ ↑(slot (s i)) = ↑(x i)
    simp [slot, s]
  --> u : Row W  ⊢ (long)
  have : (Valid (d, v) ∧ ∀ i, Cok 1 (path (d, v) i) (path (d, v) (i + 1)) (slot (path (d, u) i)) (slot (path (d, u) (i + 1))) = 1)
      ↔ Fits d u v := by
    simp only [Cok, if_true, e, Cface, flag, forall_and, valid_iff, Fits]
    simp only [path, enc_tests]
    exact and_congr_right' (and_congr_right' (and_congr_right fun h => by simp only [h]; /-> h : ∀ (x : ZMod W), ¬(u x = 0 ∧ v x = 0)  ⊢ ((∀ (x : ZMod W), ¬(u x = d x ∧ d (x + 1) + v (x + 1 + 1) = 0)) ∧ (∀ (x : ZMod W), ¬(v x = d x ∧ d (x + 1) + u (x + 1 + 1) = 0)) ∧ (∀ (x : ZMod W), ¬False) ∧ ∀ (x : ZMod W), ¬False) ↔ (∀ (x : ZMod W), ¬(u x = d x ∧ d (x + 1) + v (x + 1 + 1) = 0)) ∧ ∀ (x : ZMod W), ¬(v x = d x ∧ d (x + 1) + u (x + 1 + 1) = 0) -/ simp))
  rw [← valid_iff] at this
  --> this : ((∀ (i : ZMod W), Cvalid ↑(path (d, v) i) ↑(path (d, v) (i + 1)) = 1) ∧ …) ↔ Fits d u v
  --> ⊢ (long)
  by_cases h : Fits d u v
  swap; /-> h : ¬Fits d u v  ⊢ (long) -/ rw [if_neg h, if_neg (this.not.2 h), mul_zero]
  --> h : Fits d u v  ⊢ (long)
  rw [if_pos h, if_pos (this.2 h)]
  --> ⊢ gauge (d, v) * gauge ((d, v).1, u) / ↑CN ^ W * wave 0 (swap ((d, v).1, u)) = (∏ i, √↑(if 1 = 3 then Cw 2 (Cflip ↑(path (d, v) i)) (Cflip ↑(path (d, v) (i + 1))) else Cw 2 ↑(path (d, v) i) ↑(path (d, v) (i + 1)))) * amp (core (if 1 < 2 then 0 else 2)) fun i => hid 1 ↑(path (d, v) i) ↑((fun i => slot (path (d, u) i)) i)
  have h1 : Valid (swap (d, u)) := fun i => by rw [swap_swap]; /-> i : ZMod W  ⊢ ¬((swap (d, u)).1 i = 0 ∧ (swap (d, u)).1 (i + 1) = 0) ∧ ¬((d, u).1 i = 0 ∧ (d, u).1 (i + 1) = 0) -/ exact (h.2.1 i).symm
  have h2 := (flag.1 hl).2
  --> h2 : CN ≠ 0
  simp [wave_plain hl 0, h1, hid, Chid, e, flip_path, Nat.mod_eq_of_lt]
  --> ⊢ gauge (d, v) * gauge (d, u) / ↑CN ^ W * (gauge (swap (d, u)) * amp (core 0) (path (swap (d, u)))) = (∏ x, √↑(Cw 2 ↑(path (d, v) x) ↑(path (d, v) (x + 1)))) * amp (core 0) fun i => path (swap (d, u)) i
  rw [← gauge]; field_simp; rw [← gauge_swap hl h.2.1]; /-> ⊢ gauge (d, v) * gauge (d, u) * gauge (swap (d, u)) * amp (core 0) (path (swap (d, u))) = gauge (d, v) * (gauge (d, u) * gauge (swap (d, u))) * amp (core 0) (path (swap (d, u))) -/ ring
variable (H : Checked) {m : ℕ} (hm : 4 ≤ m) (hW : 8 * m = W)
include H hm hW
keep_only … (159 numbers)  in
omit hm in
lemma wave_eq (i x y : ℕ) (h : autoParam (i < 8 ∧ Cin i 0 = x ∧ Cin i 1 = y) _root_.SimpleGraph.symm._autoParam) : wave (W := W) x ⬝ᵥ wave y = Cnu i ^ W * (1 + dev i m) := by
  obtain ⟨h, rfl, rfl⟩ := h
  --> h : i < 8  ⊢ wave (Cin i 0) ⬝ᵥ wave (Cin i 1) = Cnu i ^ W * (1 + dev i m)
  simp [dev, smul_pow, hW, (nu_pos i).ne', ← trace_wave hl (in_lt i h).1]
keep_only … (115 numbers)  in
lemma wave_dot (i x y : ℕ) {c : ℝ} (hc : 0 ≤ c) (h : autoParam (i < 8 ∧ Cin i 0 = x ∧ Cin i 1 = y) _root_.SimpleGraph.symm._autoParam) :
    |c * wave (W := W) x ⬝ᵥ wave y - c * Cnu i ^ W| ≤ c * Cnu i ^ W * Cerr luck i m := by
  have := nu_pos i
  --> this : 0 < Cnu i
  grw [wave_eq hl H hW i x y h, ← mul_assoc, mul_one_add, add_sub_cancel_left, abs_mul, abs_of_nonneg (by positivity), (traces hm).1 i h.1]
keep_only … (169 numbers)  in
lemma wave_dist {c : ℝ} (hc : 0 ≤ c) : nv (c • wave (W := W) 2 - wave 0) ≤ Cdist luck 6 5 m c := by
  refine nv_le ?_
  --> ⊢ (c • wave 2 - wave 0) ⬝ᵥ (c • wave 2 - wave 0) ≤ c * c * Cup luck 6 m 1 - 2 * c * Cup luck 5 m (-1) + Cup luck 2 m 1
  simp only [sub_dotProduct, dotProduct_sub, smul_dotProduct, dotProduct_smul, smul_eq_mul, Cup, hW, dotProduct_comm _ (wave 2)]
  --> ⊢ c * (c * wave 2 ⬝ᵥ wave 2 - wave 2 ⬝ᵥ wave 0) - (c * wave 2 ⬝ᵥ wave 0 - wave 0 ⬝ᵥ wave 0) ≤ c * c * (Cnu 6 ^ W * (1 + 1 * Cerr luck 6 m)) - 2 * c * (Cnu 5 ^ W * (1 + -1 * Cerr luck 5 m)) + Cnu 2 ^ W * (1 + 1 * Cerr luck 2 m)
  linarith [abs_le.1 (wave_dot hl H hm hW 5 2 0 hc), abs_le.1 (wave_dot hl H hm hW 6 2 2 (sq_nonneg c)), abs_le.1 (wave_dot hl H hm hW 2 0 0 zero_le_one)]
keep_only … (182 numbers)  in
lemma wave_res {x : ℝ} (hx : x = (Cqr 1 / Cmu) ^ W) (x0 : 0 ≤ x) : nv ((1 / Cmu ^ W) • wave (W := W) 1 - wave 0) ≤
    √(Cnu 2 ^ W * (x * (W * Ceps luck + Ctail luck 0 m + 2 * Ctail luck 1 m + Ctail luck 2 m) + |x - 1| * (|x - 1| + x * Cerr luck 0 m + Cerr luck 2 m))) := by
  obtain ⟨h, k⟩ := hW ▸ traces hm
  --> h : ∀ i < 8, |dev i m| ≤ Cerr luck i m
  --> k : dev 0 m - 2 * dev 1 m + dev 2 m ≤ ↑W * Ceps luck + Ctail luck 0 m + 2 * Ctail luck 1 m + Ctail luck 2 m
  have := nu_pos 2
  --> this : 0 < Cnu 2
  have e : |x - 1 + x * dev 0 m - dev 2 m| ≤ |x - 1| + x * Cerr luck 0 m + Cerr luck 2 m := by
    grw [abs_sub, abs_add_le, abs_mul, abs_of_nonneg x0, h 0 (by omega), h 2 (by omega)]
  refine nv_le ?_
  --> ⊢ ((1 / Cmu ^ W) • wave 1 - wave 0) ⬝ᵥ ((1 / Cmu ^ W) • wave 1 - wave 0) ≤ Cnu 2 ^ W * …
  grw [← k, ← le_of_abs_le (mul_bd (abs_mul ..).le le_rfl e)]
  --> ⊢ … ≤ Cnu 2 ^ W * (x * (dev 0 m - 2 * dev 1 m + dev 2 m) + (x - 1) * (x - 1 + x * dev 0 m - dev 2 m))
  simp only [sub_dotProduct, dotProduct_sub, smul_dotProduct, dotProduct_smul, smul_eq_mul, dotProduct_comm (wave 1) (wave 0),
    wave_eq hl H hW 0 1 1, wave_eq hl H hW 1 0 1, wave_eq hl H hW 2 0 0, hx, Cnu, Nat.reduceLT, if_true]
  exact le_of_eq (by ring)
keep_only … (279 numbers)  in
theorem ring : ∃ ψ r : Two W → ℝ, r = (1 / Cmu ^ W) • transfer ψ - ψ ∧ (∀ k (ω : Two W), ψ (fun i => ω.1 (i + k), fun i => ω.2 (i + k)) = ψ ω) ∧
    r ⬝ᵥ r ≤ Cres m 0 ∧ |ψ ∘ swap ⬝ᵥ r| ≤ Cres m 1 ∧ |ψ ∘ swap ⬝ᵥ ψ - 1| ≤ Cres m 2 ∧
    |3 * ψ ∘ swap ⬝ᵥ (fun ω => if ∑ i, ω.1 i = 0 then ψ ω else 0) - 1| ≤ Cres m 3 := by
  unfold Cres
  --> ⊢ ∃ ψ r, r = (1 / Cmu ^ W) • transfer ψ - ψ ∧ … ∧ r ⬝ᵥ r ≤ Cworst 192 m 0 ∧ |ψ ∘ swap ⬝ᵥ r| ≤ Cworst 192 m 1 ∧ |ψ ∘ swap ⬝ᵥ ψ - 1| ≤ Cworst 192 m 2 ∧ … ≤ Cworst 192 m 3
  iterate 4 grw [← le_worst lucky.1]
  --> ⊢ ∃ ψ r, r = (1 / Cmu ^ W) • transfer ψ - ψ ∧ … ∧ r ⬝ᵥ r ≤ Ccase luck m 0 ∧ |ψ ∘ swap ⬝ᵥ r| ≤ Ccase luck m 1 ∧ |ψ ∘ swap ⬝ᵥ ψ - 1| ≤ Ccase luck m 2 ∧ … ≤ Ccase luck m 3
  have := (pos 1).1; have := nu_pos 2; have := nu_pos 3; have := nu_pos 4; have := nu_pos 5
  --> this✝³ : 0 < Cqr 1;  this✝² : 0 < Cnu 2;  this✝¹ : 0 < Cnu 3;  this✝ : 0 < Cnu 4;  this : 0 < Cnu 5
  have c0 : 0 < Cal ^ W := by unfold Cal; /-> ⊢ 0 < (Cnu 2 / Cnu 5) ^ W -/ positivity
  have μ0 : 0 < 1 / Cmu ^ W := by unfold Cmu; /-> ⊢ 0 < 1 / (Cnu 3 / Cnu 4) ^ W -/ positivity
  have hr := wave_res hl H hm hW rfl (by unfold Cmu; /-> ⊢ 0 ≤ (Cqr 1 / (Cnu 3 / Cnu 4)) ^ W -/ positivity)
  --> hr : nv ((1 / Cmu ^ W) • wave 1 - wave 0) ≤ √(Cnu 2 ^ W * ((Cqr 1 / Cmu) ^ W * (↑W * Ceps luck + Ctail luck 0 m + 2 * Ctail luck 1 m + Ctail luck 2 m) + |(Cqr 1 / Cmu) ^ W - 1| * (|(Cqr 1 / Cmu) ^ W - 1| + (Cqr 1 / Cmu) ^ W * Cerr luck 0 m + Cerr luck 2 m)))
  have hd := wave_dist hl H hm hW c0.le
  --> hd : nv (Cal ^ W • wave 2 - wave 0) ≤ Cdist luck 6 5 m (Cal ^ W)
  have hψ : nv (wave (W := W) 0) ≤ √(Cup luck 2 m 1) := by simpa [Cdist, nv] using wave_dist hl H hm hW le_rfl
  have e3 := wave_dot hl H hm hW 3 3 1 (mul_pos c0 μ0).le
  --> e3 : |Cal ^ W * (1 / Cmu ^ W) * wave 3 ⬝ᵥ wave 1 - Cal ^ W * (1 / Cmu ^ W) * Cnu 3 ^ W| ≤ Cal ^ W * (1 / Cmu ^ W) * Cnu 3 ^ W * Cerr luck 3 m
  have e4 := wave_dot hl H hm hW 4 3 0 c0.le
  --> e4 : |Cal ^ W * wave 3 ⬝ᵥ wave 0 - Cal ^ W * Cnu 4 ^ W| ≤ Cal ^ W * Cnu 4 ^ W * Cerr luck 4 m
  have e7 := wave_dot hl H hm hW 7 3 4 (mul_pos c0 c0).le
  --> e7 : |Cal ^ W * Cal ^ W * wave 3 ⬝ᵥ wave 4 - Cal ^ W * Cal ^ W * Cnu 7 ^ W| ≤ Cal ^ W * Cal ^ W * Cnu 7 ^ W * Cerr luck 7 m
  rw [show Cal ^ W * (1 / Cmu ^ W) * Cnu 3 ^ W = Cal ^ W * Cnu 4 ^ W by rw [Cmu, div_pow]; field_simp] at e3
  --> e3 : |Cal ^ W * (1 / Cmu ^ W) * wave 3 ⬝ᵥ wave 1 - Cal ^ W * Cnu 4 ^ W| ≤ Cal ^ W * Cnu 4 ^ W * Cerr luck 3 m
  have k0 : 0 < Cal ^ W * Cnu 4 ^ W := by positivity
  let D : Matrix (Two W) (Two W) ℝ := diagonal fun ω => if ∑ i, ω.1 i = 0 then 1 else 0
  have hD (f : Two W → ℝ) : (fun ω => if ∑ i, ω.1 i = 0 then f ω else 0) = D *ᵥ f := by ext; /-> x✝ : Two W  ⊢ (if ∑ i, x✝.1 i = 0 then f x✝ else 0) = (D *ᵥ f) x✝ -/ simp [D, mulVec_diagonal]
  have nD {f c} (h : nv f ≤ c) : nv (D *ᵥ f) ≤ c := by
    refine (le_of_sq_le_sq ?_ (nv_nonneg _)).trans h
    --> ⊢ nv (D *ᵥ f) ^ 2 ≤ nv f ^ 2
    rw [← hD, nv_sq, nv_sq]
    --> ⊢ ∑ i, (if ∑ i_1, i.1 i_1 = 0 then f i else 0) ^ 2 ≤ ∑ i, f i ^ 2
    exact sum_le_sum fun _ _ => by split_ifs <;> simp [sq_nonneg]
  have B {f g : Two W → ℝ} {a b} (h : nv f ≤ a) (k : nv g ≤ b) : |f ∘ swap ⬝ᵥ g| ≤ a * b := by
    refine mul_bd (abs_dot ..) ((le_of_sq_le_sq (le_of_eq ?_) (nv_nonneg _)).trans h) k
    --> ⊢ nv (f ∘ swap) ^ 2 = nv f ^ 2
    rw [nv_sq, nv_sq]
    --> ⊢ ∑ i, (f ∘ swap) i ^ 2 = ∑ i, f i ^ 2
    exact (Function.Involutive.bijective swap_swap).sum_comp (f · ^ 2)
  rw [show wave 4 = (3 : ℝ) • D *ᵥ wave 2 from hD _ ▸ funext (wave_4 hl)] at e7
  --> e7 : |Cal ^ W * Cal ^ W * wave 3 ⬝ᵥ 3 • D *ᵥ wave 2 - Cal ^ W * Cal ^ W * Cnu 7 ^ W| ≤ …
  have b := And.intro (B hd hr) <| And.intro (B hd hψ) <| And.intro (B hd (nD hd)) <| And.intro (B hd (nD hψ)) (B hψ (nD hd))
  have b0 := le_of_abs_le (mul_bd (abs_dot ..) hr hr)
  have b1 := abs_le.1 (le_refl |Cal ^ W * Cal ^ W * Cnu 7 ^ W - Cal ^ W * Cnu 4 ^ W|)
  --> b1 : -|Cal ^ W * Cal ^ W * Cnu 7 ^ W - Cal ^ W * Cnu 4 ^ W| ≤ Cal ^ W * Cal ^ W * Cnu 7 ^ W - Cal ^ W * Cnu 4 ^ W ∧ Cal ^ W * Cal ^ W * Cnu 7 ^ W - Cal ^ W * Cnu 4 ^ W ≤ |Cal ^ W * Cal ^ W * Cnu 7 ^ W - Cal ^ W * Cnu 4 ^ W|
  refine ⟨√(Cal ^ W * Cnu 4 ^ W)⁻¹ • wave 0, √(Cal ^ W * Cnu 4 ^ W)⁻¹ • ((1 / Cmu ^ W) • wave 1 - wave 0), ?_, fun k ω => congrArg (_ * ·) (wave_roll k ω), ?_⟩
  --> ⊢ √(Cal ^ W * Cnu 4 ^ W)⁻¹ • ((1 / Cmu ^ W) • wave 1 - wave 0) = (1 / Cmu ^ W) • transfer (√(Cal ^ W * Cnu 4 ^ W)⁻¹ • wave 0) - √(Cal ^ W * Cnu 4 ^ W)⁻¹ • wave 0
  · rw [smul_sub, smul_comm, wave_1 hl]
    --> ⊢ (1 / Cmu ^ W) • √(Cal ^ W * Cnu 4 ^ W)⁻¹ • transfer (wave 0) - √(Cal ^ W * Cnu 4 ^ W)⁻¹ • wave 0 = …
    congr 2; ext; /-> x✝ : Two W  ⊢ (√(Cal ^ W * Cnu 4 ^ W)⁻¹ • transfer (wave 0)) x✝ = transfer (√(Cal ^ W * Cnu 4 ^ W)⁻¹ • wave 0) x✝ -/ simp only [transfer, Pi.smul_apply, Finset.smul_sum, smul_ite, smul_zero, mul_smul_comm]
  simp only [hD, Pi.smul_comp, mulVec_smul, smul_dotProduct, dotProduct_smul, smul_smul, Real.mul_self_sqrt (inv_pos.2 k0).le]
  --> ⊢ (Cal ^ W * Cnu 4 ^ W)⁻¹ • (((1 / Cmu ^ W) • wave 1 - wave 0) ⬝ᵥ ((1 / Cmu ^ W) • wave 1 - wave 0)) ≤ Ccase luck m 0 ∧ |(Cal ^ W * Cnu 4 ^ W)⁻¹ • (wave 0 ∘ swap ⬝ᵥ ((1 / Cmu ^ W) • wave 1 - wave 0))| ≤ Ccase luck m 1 ∧ |(Cal ^ W * Cnu 4 ^ W)⁻¹ • (wave 0 ∘ swap ⬝ᵥ wave 0) - 1| ≤ Ccase luck m 2 ∧ |3 * (Cal ^ W * Cnu 4 ^ W)⁻¹ • (wave 0 ∘ swap ⬝ᵥ D *ᵥ wave 0) - 1| ≤ Ccase luck m 3
  simp only [smul_eq_mul, inv_mul_eq_div, ← mul_div_assoc, div_sub_one k0.ne', abs_div, abs_of_pos k0, Ccase, hW,
    div_le_div_iff_of_pos_right k0, if_true, if_false, Nat.reduceEqDiff]
  refine ⟨b0, ?_⟩
  simp only [wave_3 hl, Pi.sub_comp, Pi.smul_comp, mulVec_sub, mulVec_smul, sub_dotProduct, dotProduct_sub, smul_dotProduct,
    dotProduct_smul, smul_eq_mul, abs_le] at b e3 e4 e7 ⊢
  --> e3 : -(Cal ^ W * Cnu 4 ^ W * Cerr luck 3 m) ≤ Cal ^ W * (1 / Cmu ^ W) * wave 2 ∘ swap ⬝ᵥ wave 1 - Cal ^ W * Cnu 4 ^ W ∧ Cal ^ W * (1 / Cmu ^ W) * wave 2 ∘ swap ⬝ᵥ wave 1 - Cal ^ W * Cnu 4 ^ W ≤ Cal ^ W * Cnu 4 ^ W * Cerr luck 3 m
  --> e4 : -(Cal ^ W * Cnu 4 ^ W * Cerr luck 4 m) ≤ Cal ^ W * wave 2 ∘ swap ⬝ᵥ wave 0 - Cal ^ W * Cnu 4 ^ W ∧ Cal ^ W * wave 2 ∘ swap ⬝ᵥ wave 0 - Cal ^ W * Cnu 4 ^ W ≤ Cal ^ W * Cnu 4 ^ W * Cerr luck 4 m
  --> e7 : -(Cal ^ W * Cal ^ W * Cnu 7 ^ W * Cerr luck 7 m) ≤ Cal ^ W * Cal ^ W * (3 * wave 2 ∘ swap ⬝ᵥ D *ᵥ wave 2) - Cal ^ W * Cal ^ W * Cnu 7 ^ W ∧ Cal ^ W * Cal ^ W * (3 * wave 2 ∘ swap ⬝ᵥ D *ᵥ wave 2) - Cal ^ W * Cal ^ W * Cnu 7 ^ W ≤ …
  --> ⊢ (long)
  clear * - b b1 e3 e4 e7
  casesm* _ ∧ _
  --> left✝⁸ : -|Cal ^ W * Cal ^ W * Cnu 7 ^ W - Cal ^ W * Cnu 4 ^ W| ≤ Cal ^ W * Cal ^ W * Cnu 7 ^ W - Cal ^ W * Cnu 4 ^ W
  --> right✝⁸ : Cal ^ W * Cal ^ W * Cnu 7 ^ W - Cal ^ W * Cnu 4 ^ W ≤ |Cal ^ W * Cal ^ W * Cnu 7 ^ W - Cal ^ W * Cnu 4 ^ W|
  --> left✝⁷ : -(Cal ^ W * Cnu 4 ^ W * Cerr luck 3 m) ≤ Cal ^ W * (1 / Cmu ^ W) * wave 2 ∘ swap ⬝ᵥ wave 1 - Cal ^ W * Cnu 4 ^ W
  --> right✝⁷ : Cal ^ W * (1 / Cmu ^ W) * wave 2 ∘ swap ⬝ᵥ wave 1 - Cal ^ W * Cnu 4 ^ W ≤ Cal ^ W * Cnu 4 ^ W * Cerr luck 3 m
  --> left✝⁶ : -(Cal ^ W * Cnu 4 ^ W * Cerr luck 4 m) ≤ Cal ^ W * wave 2 ∘ swap ⬝ᵥ wave 0 - Cal ^ W * Cnu 4 ^ W
  --> right✝⁶ : Cal ^ W * wave 2 ∘ swap ⬝ᵥ wave 0 - Cal ^ W * Cnu 4 ^ W ≤ Cal ^ W * Cnu 4 ^ W * Cerr luck 4 m
  --> left✝⁵ : -(Cal ^ W * Cal ^ W * Cnu 7 ^ W * Cerr luck 7 m) ≤ Cal ^ W * Cal ^ W * (3 * wave 2 ∘ swap ⬝ᵥ D *ᵥ wave 2) - Cal ^ W * Cal ^ W * Cnu 7 ^ W
  --> right✝⁵ : Cal ^ W * Cal ^ W * (3 * wave 2 ∘ swap ⬝ᵥ D *ᵥ wave 2) - Cal ^ W * Cal ^ W * Cnu 7 ^ W ≤ Cal ^ W * Cal ^ W * Cnu 7 ^ W * Cerr luck 7 m
  --> left✝⁴ : -(Cdist luck 6 5 m (Cal ^ W) * √(Cnu 2 ^ W * ((Cqr 1 / Cmu) ^ W * (↑W * Ceps luck + Ctail luck 0 m + 2 * Ctail luck 1 m + Ctail luck 2 m) + |(Cqr 1 / Cmu) ^ W - 1| * (|(Cqr 1 / Cmu) ^ W - 1| + (Cqr 1 / Cmu) ^ W * Cerr luck 0 m + Cerr luck 2 m)))) ≤ 1 / Cmu ^ W * (Cal ^ W * wave 2 ∘ swap ⬝ᵥ wave 1 - wave 0 ∘ swap ⬝ᵥ wave 1) - (Cal ^ W * wave 2 ∘ swap ⬝ᵥ wave 0 - wave 0 ∘ swap ⬝ᵥ wave 0)
  --> right✝⁴ : 1 / Cmu ^ W * (Cal ^ W * wave 2 ∘ swap ⬝ᵥ wave 1 - wave 0 ∘ swap ⬝ᵥ wave 1) - (Cal ^ W * wave 2 ∘ swap ⬝ᵥ wave 0 - wave 0 ∘ swap ⬝ᵥ wave 0) ≤ Cdist luck 6 5 m (Cal ^ W) * √(Cnu 2 ^ W * ((Cqr 1 / Cmu) ^ W * (↑W * Ceps luck + Ctail luck 0 m + 2 * Ctail luck 1 m + Ctail luck 2 m) + |(Cqr 1 / Cmu) ^ W - 1| * (|(Cqr 1 / Cmu) ^ W - 1| + (Cqr 1 / Cmu) ^ W * Cerr luck 0 m + Cerr luck 2 m)))
  --> left✝³ : -(Cdist luck 6 5 m (Cal ^ W) * √(Cup luck 2 m 1)) ≤ Cal ^ W * wave 2 ∘ swap ⬝ᵥ wave 0 - wave 0 ∘ swap ⬝ᵥ wave 0
  --> right✝³ : Cal ^ W * wave 2 ∘ swap ⬝ᵥ wave 0 - wave 0 ∘ swap ⬝ᵥ wave 0 ≤ Cdist luck 6 5 m (Cal ^ W) * √(Cup luck 2 m 1)
  --> left✝² : -(Cdist luck 6 5 m (Cal ^ W) * Cdist luck 6 5 m (Cal ^ W)) ≤ Cal ^ W * (Cal ^ W * wave 2 ∘ swap ⬝ᵥ D *ᵥ wave 2 - wave 0 ∘ swap ⬝ᵥ D *ᵥ wave 2) - (Cal ^ W * wave 2 ∘ swap ⬝ᵥ D *ᵥ wave 0 - wave 0 ∘ swap ⬝ᵥ D *ᵥ wave 0)
  --> right✝² : Cal ^ W * (Cal ^ W * wave 2 ∘ swap ⬝ᵥ D *ᵥ wave 2 - wave 0 ∘ swap ⬝ᵥ D *ᵥ wave 2) - (Cal ^ W * wave 2 ∘ swap ⬝ᵥ D *ᵥ wave 0 - wave 0 ∘ swap ⬝ᵥ D *ᵥ wave 0) ≤ Cdist luck 6 5 m (Cal ^ W) * Cdist luck 6 5 m (Cal ^ W)
  --> left✝¹ : -(Cdist luck 6 5 m (Cal ^ W) * √(Cup luck 2 m 1)) ≤ Cal ^ W * wave 2 ∘ swap ⬝ᵥ D *ᵥ wave 0 - wave 0 ∘ swap ⬝ᵥ D *ᵥ wave 0
  --> right✝¹ : Cal ^ W * wave 2 ∘ swap ⬝ᵥ D *ᵥ wave 0 - wave 0 ∘ swap ⬝ᵥ D *ᵥ wave 0 ≤ Cdist luck 6 5 m (Cal ^ W) * √(Cup luck 2 m 1)
  --> left✝ : -(√(Cup luck 2 m 1) * Cdist luck 6 5 m (Cal ^ W)) ≤ Cal ^ W * wave 0 ∘ swap ⬝ᵥ D *ᵥ wave 2 - wave 0 ∘ swap ⬝ᵥ D *ᵥ wave 0
  --> right✝ : Cal ^ W * wave 0 ∘ swap ⬝ᵥ D *ᵥ wave 2 - wave 0 ∘ swap ⬝ᵥ D *ᵥ wave 0 ≤ √(Cup luck 2 m 1) * Cdist luck 6 5 m (Cal ^ W)
  --> ⊢ (long)
  and_intros <;> linarith
end
end CT
end

section -- Z.C2.Main
keep_only 481165 492082 693401 855613
open Numerics in
/-- The hypotheses are the four assertions of C2/src.py. With `h1.2`, this gives `CT.ring`. -/
theorem CT.checked (h0 : CX.Checked) (h1 : Ctables = 1 ∧ Clink = 1) (h2 : Likely (Crandom · = 1))
    (h3 : Likely fun d => ∀ j < CNJ, Cjob (Chance.part d (Cwho j % 12)) j = 1) : Checked :=
  ⟨⟨_, h0.machine⟩, h1.1, h2, h3.lucky⟩
end

section -- Z.G.Rings
keep_only … (267 numbers) 
/-! The anchors, from the results of C, T and M. Build with tools/assemble.py. -/
namespace Glue
open Numerics Mir Matrix
set_option maxHeartbeats 400000
def code (p : Trio) : ℕ := 9 * p.1.val + 3 * p.2.1.val + p.2.2.val
noncomputable def metric (p q : Trio) : ℝ := Gw (code p) (code q) / CN
theorem code_facts : ∀ p : Trio, code p < 27 ∧ code p / 9 = p.1.val ∧ code p / 3 % 3 = p.2.1.val ∧ code p % 3 = p.2.2.val ∧
    code (-p) = Gneg (code p) ∧ (Tri p.1 p.2.1 p.2.2 ↔ code p % 13 ≠ 0) := by kernel_decide
theorem metric_eq (p q : Trio) : metric p q =
    Cw 2 (CT.enc (p.2.1 - p.1) (q.1 - p.1) (q.2.1 - p.2.1)) (CT.enc (p.2.2 - p.2.1) (q.2.1 - p.2.1) (q.2.2 - p.2.2)) / CN := by
  have : ∀ a b c d : Z3, Gcls a.val b.val c.val d.val = CT.enc (b - a) (c - a) (d - b) := by kernel_decide
  simp only [metric, Gw, code_facts, this]
variable (h : Facts) {W : ℕ} [NeZero W]
include h
theorem metric_neg (p q : Trio) : metric (-p) (-q) = metric p q := by
  simp only [metric, code_facts, (h.In1 _ (code_facts p).1 _ (code_facts q).1).1]
theorem isMetric : IsMetric metric := by
  refine ⟨fun _ _ => by unfold metric; positivity, fun _ _ _ => by simp [metric_eq], fun p q hp hq => ?_⟩
  --> p q : Trio;  hp : Tri p.1 p.2.1 p.2.2;  hq : Tri q.1 q.2.1 q.2.2  ⊢ metric p q * metric q p = 1
  simp only [code_facts] at hp hq
  --> hp : code p % 13 ≠ 0;  hq : code q % 13 ≠ 0
  rw [metric, metric, div_mul_div_comm, ← Nat.cast_mul, ((h.In1 _ (code_facts p).1 _ (code_facts q).1).2.resolve_left hp).resolve_left hq]
  --> ⊢ ↑(CN * CN) / (↑CN * ↑CN) = 1
  norm_num [h.In0.2.2]
keep_only … (138 numbers)  in
theorem trials {n : ℕ} (hn : 4 < n) (hW : 8 * n = W) : Trials metric Cmu W (Cres n) := by
  obtain ⟨ψ, r, hr, hψ, k⟩ := CT.ring h.C1.2 (CT.checked h.C0 h.C1 h.C2 h.C3) hn.le hW
  --> ψ r : CT.Two W → ℝ;  hr : r = (1 / Cmu ^ W) • CT.transfer ψ - ψ
  --> hψ : ∀ (k : ZMod W) (ω : CT.Two W), ψ (fun i => ω.1 (i + k), fun i => ω.2 (i + k)) = ψ ω
  --> k : r ⬝ᵥ r ≤ Cres n 0 ∧ |ψ ∘ CT.swap ⬝ᵥ r| ≤ Cres n 1 ∧ |ψ ∘ CT.swap ⬝ᵥ ψ - 1| ≤ Cres n 2 ∧ |(3 * ψ ∘ CT.swap ⬝ᵥ fun ω => if ∑ i, ω.1 i = 0 then ψ ω else 0) - 1| ≤ Cres n 3
  have e (ω : CT.Two W) : weight metric W ω = CT.gauge ω / √CN ^ W := by
    simp [weight, metric_eq, CT.gauge, CT.path]
  refine trials_of (fun τ => funext fun ω => ?_) hψ k
  --> τ : Z3;  ω : CT.Two W  ⊢ (M metric Cmu W τ *ᵥ ψ) ω = only τ (r + ψ) ω
  rw [M_mulVec, hr, sub_add_cancel]
  --> ⊢ (if ∑ i, ω.1 i = τ then ∑ u, if CT.Fits ω.1 u ω.2 then weight metric W ω * weight metric W (ω.1, u) / Cmu ^ W * ψ (CT.swap (ω.1, u)) else 0 else 0) = only τ ((1 / Cmu ^ W) • CT.transfer ψ) ω
  refine if_congr .rfl (.trans (Finset.sum_congr rfl fun u _ => ?_) (Finset.mul_sum ..).symm) rfl
  --> u : CT.Row W;  x✝ : u ∈ Finset.univ
  --> ⊢ (if CT.Fits ω.1 u ω.2 then … else 0) = 1 / Cmu ^ W * if CT.Fits ω.1 u ω.2 then CT.gauge ω * CT.gauge (ω.1, u) / ↑CN ^ W * ψ (CT.swap (ω.1, u)) else 0
  rw [e, e, div_mul_div_comm, ← mul_pow, Real.mul_self_sqrt (Nat.cast_nonneg _)]
  --> ⊢ (if CT.Fits ω.1 u ω.2 then … / Cmu ^ W * ψ (CT.swap (ω.1, u)) else 0) = 1 / Cmu ^ W * if CT.Fits ω.1 u ω.2 then CT.gauge ω * CT.gauge (ω.1, u) / ↑CN ^ W * ψ (CT.swap (ω.1, u)) else 0
  split_ifs <;> ring
keep_only … (89 numbers)  in
theorem anchors {n Z} (lo : Gn1 ≤ n) (hi : n ≤ Gn0) (hW : 8 * n = W) (hF : Factors metric Cmu W n (Gseed 0) (Gseed 1) (Gseed 2) (Gseed 4) (Gseed 5) Z)
    (hZ : ∀ τ ≠ 2, min (Z τ) 2 ≤ BJ n 9) (hT : ∀ τ, Norms (M metric Tkappa W τ) (T1 n) (Ts n) fun j i => if i = 0 then Tpeak j n else Tprice j n * Tq 7 1) :
    let a := 2 * (Gn 0 - n) + 1; Anchor (fun τ => Eig (M metric Cmu W τ * Evens W)) (Gy a 2) (Ge a) (Gd a) := by
  obtain ⟨N, hN⟩ := hF
  --> N : Z3 → ℝ
  --> hN : ∀ (τ : Z3), (∃ y, Factor metric Cmu W τ (mix (Gseed 4) (Gseed 5) n) (N τ) y ∧ (n % 2 = 0 → y = Z τ)) ∧ ∀ (s t : ℝ), (√(Gseed 0) ^ (n - 2) + 2 * √s ^ (n - 2)) * Gseed 2 < N 0 + 2 * N 1 → √(Gseed 0) ^ n + 2 * √t ^ n + 3 * √(Gseed 2 - s) ^ n < N 0 + 2 * N 1 → N τ ≤ mix (Gseed 0) (Gseed 1) n + 5 / 3 * √(Gseed 2 - t) ^ n
  choose Y hF hY using fun τ => (hN τ).1
  --> Y : Z3 → ℝ;  hF : ∀ (τ : Z3), Factor metric Cmu W τ (mix (Gseed 4) (Gseed 5) n) (N τ) (Y τ)
  --> hY : ∀ (τ : Z3), n % 2 = 0 → Y τ = Z τ
  have input (a) (ha : a / 2 = Gn0 - n) : (Trials metric Cmu W (Gr a) ∧ ∀ τ, Input metric Cmu W a τ (mix (Gseed 4) (Gseed 5) n) (N τ) (Y τ)) ∧
      ((if a % 2 = 0 then 3 * (1 - 1 / Gg a) ^ 2 else 3 * Real.exp (-Gy (a - 1) 2) ^ 16) ≤ N 0 + 2 * N 1 → ∀ τ, N τ ≤ GX a) := by
    obtain ⟨ok, n5, cap, le⟩ := h.G0 a (by unfold GA; /-> ⊢ a < 2 * (Gn0 - Gn1 + 1) -/ omega)
    --> ok : Gok a = 1;  n5 : 5 ≤ Gn a;  cap : Gcapped (Gn a) (Gv a) = 1
    --> le : Gv a ≤ if a % 2 = 0 then 3 * (1 - 1 / Gg a) ^ 2 else 3 * Real.exp (-Gy (a - 1) 2) ^ 16
    obtain rfl : Gn a = n := by unfold Gn; /-> ⊢ Gn0 - a / 2 = n -/ omega
    --> ⊢ (Trials metric Cmu W (Gr a) ∧ ∀ (τ : Z3), Input metric Cmu W a τ (mix (Gseed 4) (Gseed 5) (Gn a)) (N τ) (Y τ)) ∧ …
    exact ⟨⟨trials h n5 hW, fun τ => ⟨ok, hF τ, le_rfl, ((hT τ).scale h.In0.2.1 h.In0.1 (c := Gscale a) (by rw [Gscale, hW])).even (hF τ).1⟩⟩,
      fun k τ => (hN τ).2 _ _ ((flag cap).1.trans_le (le.trans k)) ((flag cap).2.trans_le (le.trans k))⟩
  have a := input (2 * (Gn0 - n)) (by omega)
  --> a : (Trials metric Cmu W (Gr (2 * (Gn0 - n))) ∧ ∀ (τ : Z3), Input metric Cmu W (2 * (Gn0 - n)) τ (mix (Gseed 4) (Gseed 5) n) (N τ) (Y τ)) ∧ ((if 2 * (Gn0 - n) % 2 = 0 then 3 * (1 - 1 / Gg (2 * (Gn0 - n))) ^ 2 else 3 * Real.exp (-Gy (2 * (Gn0 - n) - 1) 2) ^ 16) ≤ N 0 + 2 * N 1 → ∀ (τ : Z3), N τ ≤ GX (2 * (Gn0 - n)))
  have b := input (2 * (Gn0 - n) + 1) (by omega)
  --> b : (Trials metric Cmu W (Gr (2 * (Gn0 - n) + 1)) ∧ ∀ (τ : Z3), Input metric Cmu W (2 * (Gn0 - n) + 1) τ (mix (Gseed 4) (Gseed 5) n) (N τ) (Y τ)) ∧ ((if (2 * (Gn0 - n) + 1) % 2 = 0 then 3 * (1 - 1 / Gg (2 * (Gn0 - n) + 1)) ^ 2 else 3 * Real.exp (-Gy (2 * (Gn0 - n) + 1 - 1) 2) ^ 16) ≤ N 0 + 2 * N 1 → ∀ (τ : Z3), N τ ≤ GX (2 * (Gn0 - n) + 1))
  rw [if_pos (by omega)] at a
  --> a : … ∧ (… ≤ N 0 + 2 * N 1 → …)
  rw [if_neg (by omega)] at b
  --> b : … ∧ (… ≤ N 0 + 2 * N 1 → …)
  refine anchor (metric_neg h) (fun j hj => ⟨_, _, fun i hi => (h.G1 _ (by unfold GA Gn; omega) j hj i hi).resolve_left (by omega)⟩)
    (fun τ t => ?_) (by unfold Gn; omega) a.1 b.1 a.2 b.2
  --> τ : Z3;  t : τ ≠ 2  ⊢ min (Y τ) 2 ≤ Gaim (Gn (2 * (Gn 0 - n) + 1)) 2
  rw [show Gn (2 * (Gn 0 - n) + 1) = n by unfold Gn; /-> ⊢ Gn0 - (2 * (Gn0 - 0 / 2 - n) + 1) / 2 = n -/ omega]
  --> ⊢ min (Y τ) 2 ≤ Gaim n 2
  obtain e | ⟨e, l⟩ := h.End3 n (by omega)
  --> e : Gaim n 2 = 2
  exacts [min_le_of_right_le e.ge, hY τ e ▸ (hZ τ t).trans l]
theorem five_le {n} (lo : Gn1 ≤ n) : 5 ≤ n := (h.G0 (2 * (Gn0 - Gn1)) (by unfold GA; omega)).2.1.trans (by unfold Gn; /-> ⊢ Gn0 - 2 * (Gn0 - Gn1) / 2 ≤ n -/ omega)
keep_only … (133 numbers)  in
omit h in
theorem seed_mono {w : Trio → Trio → ℝ} {κ μ : ℝ} {f g : ℕ → ℝ} (h : Seed w κ (f 0) (f 1) (f 2) (f 3) (f 4) (f 5)) (hμ : 0 < μ)
    (le : ∀ k < 6, (κ / μ) ^ 256 * f k ≤ g k) : Seed w μ (g 0) (g 1) (g 2) (g 3) (g 4) (g 5) := by
  simp only [div_pow, div_mul_eq_mul_div, div_le_iff₀' (pow_pos hμ _)] at le
  --> le : ∀ k < 6, κ ^ 256 * f k ≤ μ ^ 256 * g k
  have {F c} (k) (h : Both F (c * κ ^ 256) (f k) (f (k + 1))) (hk : k < 5 ∧ 0 ≤ c) : Both F (c * μ ^ 256) (g k) (g (k + 1)) :=
    ⟨by linear_combination h.1 + mul_le_mul_of_nonneg_left (le k (by omega)) hk.2,
      by linear_combination h.2 + 3 * mul_le_mul_of_nonneg_left (le (k + 1) (by omega)) hk.2⟩
  obtain ⟨a, b, c, d, h⟩ := h
  --> a : Half → Half → ℝ;  b : Four → ℝ;  c : Four → Four → ℝ;  d : Four → ℝ
  --> h : SeedBy w a b c d κ (f 0) (f 1) (f 2) (f 3) (f 4) (f 5)
  exact ⟨a, b, c, d, { h with slope := this 0 h.slope (by norm_num), hs := this 2 h.hs (by norm_num), flip := this 4 h.flip (by norm_num) }⟩
theorem seeds {u0} (k : Seeds u0 (Gseed 0) (Gseed 1) (Gseed 2) (Gseed 3)) : Seeds u0 (BI 0) (BI 1) (BI 2) (BI 3) := by
  have {f} (i) (k : Bound f (Gseed i) (Gseed (i + 1))) (hi : i < 3) : Bound f (BI i) (BI (i + 1)) :=
    ⟨k.1.trans (h.End1 _ (by omega)), by linarith only [k.2, h.End1 (i + 1) (by omega)]⟩
  exact ⟨this 2 k.hs (by omega), k.slope.imp fun _ => .imp_left (this 0 · three_pos)⟩
keep_only … (99 numbers)  in
omit h in
theorem loosen {P} {f g : ℕ → ℝ} (le : ∀ i < 3, f i ≤ g i) (k : Anchor P (f 0) (f 1) (f 2)) : Anchor P (g 0) (g 1) (g 2) := by
  obtain ⟨x, y, P0, P1, hx, hy, k⟩ := k
  --> x y : ℝ;  P0 : P 0 (Real.exp x);  P1 : P 1 (Real.exp y);  hx : |x| ≤ f 0;  hy : |y| ≤ f 0
  --> k : |(x + 2 * y) / 3| ≤ f 1 + f 2 * |x - y|
  exact ⟨x, y, P0, P1, hx.trans (le 0 three_pos), hy.trans (le 0 three_pos), by grw [k, le 1 (by omega), le 2 (by omega)]⟩
end Glue
end

section -- Z.M.Count
keep_only … (553 numbers) 
/-! The links with `Problem.count`. -/
namespace Mir
open Matrix Finset Filter Topology Problem
noncomputable section
variable {L n : ℕ} {c : Conf} {b : ℝ}
lemma mem_square {x y : ℤ} : (x, y) ∈ square L ↔ (0 ≤ x ∧ x < L) ∧ 0 ≤ y ∧ y < L := by simp only [square, mem_product, mem_Ico]
keep_only … (47 numbers)  in
lemma allowed_iff (hL : 3 ≤ L) : Allowed (cut c : Pat (square L)) ↔ Okay c 0 (L - 1) 0 (L - 1) := by
  refine ⟨fun h x y _ => ?_, ?_⟩
  --> h : Allowed (cut c);  x y : ℤ;  x✝ : 0 ≤ x ∧ x + 2 ≤ ↑L - 1 ∧ 0 ≤ y ∧ y + 2 ≤ ↑L - 1
  --> ⊢ Nine (trio c x y) (trio c x (y + 1)) (trio c x (y + 2))
  · have k (i j u v : ℤ) (e : (u, v) ∈ steps ∧ 0 ≤ i ∧ 0 ≤ u ∧ i + 2 * u ≤ 2 ∧ 0 ≤ j ∧ j ≤ 2 ∧ 0 ≤ j + 2 * v ∧ j + 2 * v ≤ 2) :
        Tri (c (x + i) (y + j)) (c (x + (i + u)) (y + (j + v))) (c (x + (i + u + u)) (y + (j + v + v))) := by
      simp only [← add_assoc]
      --> ⊢ Tri (c (x + i) (y + j)) (c (x + i + u) (y + j + v)) (c (x + i + u + u) (y + j + v + v))
      exact h ⟨(_, _), mem_square.2 (by omega)⟩ ⟨(_, _), mem_square.2 (by omega)⟩ ⟨(_, _), mem_square.2 (by omega)⟩ _ e.1 rfl rfl
    and_intros
    --> ⊢ Tri (trio c x y).1 (trio c x y).2.1 (trio c x y).2.2
    map_tacs [specialize k 0 0 1 0; specialize k 0 1 1 0; specialize k 0 2 1 0; specialize k 0 0 0 1; specialize k 1 0 0 1;
      specialize k 2 0 0 1; specialize k 0 0 1 1; specialize k 0 2 1 (-1)]
    --> k : (1, 0) ∈ steps ∧ 0 ≤ 0 ∧ 0 ≤ 1 ∧ 0 + 2 * 1 ≤ 2 ∧ 0 ≤ 0 ∧ 0 ≤ 2 ∧ 0 ≤ 0 + 2 * 0 ∧ 0 + 2 * 0 ≤ 2 → Tri (c (x + 0) (y + 0)) (c (x + (0 + 1)) (y + (0 + 0))) (c (x + (0 + 1 + 1)) (y + (0 + 0 + 0)))
    iterate 7 simpa only [add_zero] using! k (by decide)
    --> k : (1, -1) ∈ steps ∧ 0 ≤ 0 ∧ 0 ≤ 1 ∧ 0 + 2 * 1 ≤ 2 ∧ 0 ≤ 2 ∧ 2 ≤ 2 ∧ 0 ≤ 2 + 2 * -1 ∧ 2 + 2 * -1 ≤ 2 → Tri (c (x + 0) (y + 2)) (c (x + (0 + 1)) (y + (2 + -1))) (c (x + (0 + 1 + 1)) (y + (2 + -1 + -1)))
    --> ⊢ Tri (trio c x y).2.2 (trio c x (y + 1)).2.1 (trio c x (y + 2)).1
    simpa only [add_zero, Int.reduceAdd] using! (k (by decide)).symm
  --> ⊢ Okay c 0 (↑L - 1) 0 (↑L - 1) → Allowed (cut c)
  rintro h ⟨⟨x, y⟩, p⟩ ⟨_, _⟩ ⟨_, q⟩ d e rfl rfl
  --> h : Okay c 0 (↑L - 1) 0 (↑L - 1);  x y : ℤ;  p : (x, y) ∈ square L;  d : Site;  e : d ∈ steps
  --> property✝ : ↑⟨(x, y), p⟩ + d ∈ square L;  q : ↑⟨↑⟨(x, y), p⟩ + d, property✝⟩ + d ∈ square L
  --> ⊢ ¬(cut c ⟨(x, y), p⟩ = cut c ⟨↑⟨(x, y), p⟩ + d, property✝⟩ ∧ cut c ⟨↑⟨(x, y), p⟩ + d, property✝⟩ = cut c ⟨↑⟨↑⟨(x, y), p⟩ + d, property✝⟩ + d, q⟩)
  change Tri (c x y) (c (x + d.1) (y + d.2)) (c (x + d.1 + d.1) (y + d.2 + d.2))
  simp only [steps, mem_insert, mem_singleton] at e
  --> e : d = (1, 0) ∨ d = (0, 1) ∨ d = (1, 1) ∨ d = (1, -1)
  rcases e with rfl | rfl | rfl | rfl <;> simp only [Prod.mk_add_mk, mem_square, add_zero, add_assoc] at p q ⊢
  --> property✝ : ↑⟨(x, y), p✝⟩ + (1, 0) ∈ square L;  p : (0 ≤ x ∧ x < ↑L) ∧ 0 ≤ y ∧ y < ↑L
  --> q : (0 ≤ x + (1 + 1) ∧ x + (1 + 1) < ↑L) ∧ 0 ≤ y ∧ y < ↑L
  --> ⊢ Tri (c x y) (c (x + 1) y) (c (x + (1 + 1)) y)
  · obtain rfl | rfl | _ : y = 0 ∨ y = 1 ∨ 2 ≤ y := by omega
    --> ⊢ Tri (c x 0) (c (x + 1) 0) (c (x + (1 + 1)) 0)
    exacts [(h x 0 (by omega)).1, (h x 0 (by omega)).2.1, sub_add_cancel y 2 ▸ (h x (y - 2) (by omega)).2.2.1]
  --> property✝ : ↑⟨(x, y), p✝⟩ + (0, 1) ∈ square L;  p : (0 ≤ x ∧ x < ↑L) ∧ 0 ≤ y ∧ y < ↑L
  --> q : (0 ≤ x ∧ x < ↑L) ∧ 0 ≤ y + (1 + 1) ∧ y + (1 + 1) < ↑L
  --> ⊢ Tri (c x y) (c x (y + 1)) (c x (y + (1 + 1)))
  · obtain rfl | rfl | _ : x = 0 ∨ x = 1 ∨ 2 ≤ x := by omega
    --> ⊢ Tri (c 0 y) (c 0 (y + 1)) (c 0 (y + (1 + 1)))
    exacts [(h.tp y 0 (by omega)).1, (h.tp y 0 (by omega)).2.1, sub_add_cancel x 2 ▸ (h.tp y (x - 2) (by omega)).2.2.1]
  --> property✝ : ↑⟨(x, y), p✝⟩ + (1, 1) ∈ square L;  p : (0 ≤ x ∧ x < ↑L) ∧ 0 ≤ y ∧ y < ↑L
  --> q : (0 ≤ x + (1 + 1) ∧ x + (1 + 1) < ↑L) ∧ 0 ≤ y + (1 + 1) ∧ y + (1 + 1) < ↑L
  --> ⊢ Tri (c x y) (c (x + 1) (y + 1)) (c (x + (1 + 1)) (y + (1 + 1)))
  · exact (h x y (by omega)).2.2.2.2.2.2.1
  --> property✝ : ↑⟨(x, y), p✝⟩ + (1, -1) ∈ square L;  p : (0 ≤ x ∧ x < ↑L) ∧ 0 ≤ y ∧ y < ↑L
  --> q : (0 ≤ x + (1 + 1) ∧ x + (1 + 1) < ↑L) ∧ 0 ≤ y + (-1 + -1) ∧ y + (-1 + -1) < ↑L
  --> ⊢ Tri (c x y) (c (x + 1) (y + -1)) (c (x + (1 + 1)) (y + (-1 + -1)))
  · simpa only [trio, add_assoc, Int.reduceAdd, add_zero] using (h x (y + -2) (by omega)).2.2.2.2.2.2.2.symm
lemma okay_fill : Okay (fill (cut c : Pat (square L))) 0 (L - 1) 0 (L - 1) ↔ Okay c 0 (L - 1) 0 (L - 1) :=
  okay_congr fun _ _ _ => (fill_cut (mem_square.2 (by omega))).trans (zero_add _).symm
lemma count_eq (hL : 3 ≤ L) : count L = ∑ a : Pat (square L), ind (Okay (fill a) 0 (L - 1) 0 (L - 1)) := by
  classical
  simp only [← allowed_iff hL, cut_fill, count, Nat.card_eq_fintype_card, Fintype.card_subtype, ← sum_boole]
  --> ⊢ (∑ x, if Allowed x then 1 else 0) = ∑ x, ind (Allowed x)
  exact sum_congr rfl fun _ _ => (ind_eq _).symm
keep_only … (50 numbers)  in
lemma count_pos (hL : 3 ≤ L) : 0 < count L := by
  refine @Nat.card_pos _ ⟨_, (allowed_iff (c := fun x y => ((x / 2 + y) % 2 : ℤ)) hL).2 fun x y _ => ?_⟩ _
  --> x y : ℤ;  x✝ : 0 ≤ x ∧ x + 2 ≤ ↑L - 1 ∧ 0 ≤ y ∧ y + 2 ≤ ↑L - 1
  --> ⊢ Nine (trio (fun x y => ↑((x / 2 + y) % 2)) x y) (trio (fun x y => ↑((x / 2 + y) % 2)) x (y + 1)) (trio (fun x y => ↑((x / 2 + y) % 2)) x (y + 2))
  simp only [Nine, Tri, trio, ZMod.intCast_eq_intCast_iff', show ∀ z : ℤ, z % 2 % (3 : ℕ) = z % 2 by omega]
  and_intros <;> omega
keep_only … (327 numbers)  in
lemma value_le {C : ℝ} (n0 : 0 < n) (h : ∀ m > 0, ∀ L, n * m + 4 ≤ L →
    Real.log (count L) ≤ (L ^ 2 - (n * m : ℕ) ^ 2) * Real.log 3 + b * (n * m : ℕ) ^ 2 + C * (n * m : ℕ)) : value ≤ b := …  -- left out, as it's much like another proof
keep_only … (314 numbers)  in
lemma count_le (h : 64 * value < b) : ∀ᶠ n : ℕ in atTop, count (8 * n + 2) ≤ Real.exp (b * n ^ 2) := …  -- left out, as it's much like another proof
keep_only … (186 numbers)  in
lemma eigen_count {W τ} [NeZero W] (h : Eigen (step W τ ^ W) b) : b ≤ count (W + 2) := by
  have p : Pos (step W τ ^ W) := .pow (fun _ _ => mul_nonneg ind_nonneg ind_nonneg) _
  refine le_of_abs_le (Super.le ⟨1, by simp, fun i => le_trans (b := trace (step W τ ^ W * of 1))
    (single_le_sum (fun i _ => p.mul (B := of 1) (fun _ _ => zero_le_one) i i) (mem_univ i)) ?_⟩ p h)
  --> i : Two W τ  ⊢ (step W τ ^ W * of 1).trace ≤ ↑(count (W + 2)) * 1 i
  simp only [CT.trace_path, count_eq (Nat.add_le_add_right (NeZero.pos W) 2), step, of_apply, Pi.one_apply, mul_one, ← ind_and, prod_ind]
  --> ⊢ ∑ p, ind (∀ (i : Fin W), (p i.castSucc).2 = (p i.succ).1 ∧ Fit (p i.castSucc).1 (p i.castSucc).2 (p i.succ).2) ≤ ∑ a, ind (Okay (fill a) 0 (↑(W + 2) - 1) 0 (↑(W + 2) - 1))
  refine sum_rel (fun p a => ∀ i (x : ℤ), 0 ≤ x → x < W → (p i).1.f x = fill a x i ∧ (p i).2.f x = fill a x (i + 1)) (by simp)
    (fun p q a h k => funext fun i => ?_) fun p h => ?_
  --> p q : Fin (W + 1) → Two W τ;  a : Pat (square (W + 2))
  --> h : ∀ (i : Fin (W + 1)) (x : ℤ), 0 ≤ x → x < ↑W → (p i).1.f x = fill a x ↑↑i ∧ (p i).2.f x = fill a x (↑↑i + 1)
  --> k : ∀ (i : Fin (W + 1)) (x : ℤ), 0 ≤ x → x < ↑W → (q i).1.f x = fill a x ↑↑i ∧ (q i).2.f x = fill a x (↑↑i + 1)
  --> i : Fin (W + 1)  ⊢ p i = q i
  · apply Prod.ext <;> exact win_ext (mul_one W) fun j => by simp +contextual [Per.win, Subsingleton.elim j 0, h, k]
  --> p : Fin (W + 1) → Two W τ
  --> h : ind (∀ (i : Fin W), (p i.castSucc).2 = (p i.succ).1 ∧ Fit (p i.castSucc).1 (p i.castSucc).2 (p i.succ).2) ≠ 0
  --> ⊢ ∃ y, (∀ (i : Fin (W + 1)) (x : ℤ), 0 ≤ x → x < ↑W → (p i).1.f x = fill y x ↑↑i ∧ (p i).2.f x = fill y x (↑↑i + 1)) ∧ … ≤ ind (Okay (fill y) 0 (↑(W + 2) - 1) 0 (↑(W + 2) - 1))
  rw [ne_eq, ind_eq_zero, not_not] at h
  --> h : ∀ (i : Fin W), (p i.castSucc).2 = (p i.succ).1 ∧ Fit (p i.castSucc).1 (p i.castSucc).2 (p i.succ).2
  obtain ⟨r, e⟩ : ∃ r : ℤ → Per W τ, ∀ i, (p i).1 = r i ∧ (p i).2 = r (i + 1) :=
    ⟨fun y => if y = 0 then (p 0).1 else (p (.ofNat _ (y - 1).toNat)).2, fun i =>
      ⟨by cases i using Fin.cases <;> simp [Nat.cast_add_one_ne_zero, (h _).1], by simp [Nat.cast_add_one_ne_zero]⟩⟩
  refine ⟨cut fun x y => (r y).f x, fun i x _ _ => ?_, ind_mono fun _ => okay_fill.2 fun x y k => ?_⟩
  --> i : Fin (W + 1);  x : ℤ;  x✝¹ : 0 ≤ x;  x✝ : x < ↑W
  --> ⊢ (p i).1.f x = fill (cut fun x y => (r y).f x) x ↑↑i ∧ (p i).2.f x = fill (cut fun x y => (r y).f x) x (↑↑i + 1)
  · rw [fill_cut (mem_square.2 (by omega)), fill_cut (mem_square.2 (by omega))]; /-> ⊢ (p i).1.f x = (r ↑↑i).f x ∧ (p i).2.f x = (r (↑↑i + 1)).f x -/ simp [e]
  --> x y : ℤ;  k : 0 ≤ x ∧ x + 2 ≤ ↑(W + 2) - 1 ∧ 0 ≤ y ∧ y + 2 ≤ ↑(W + 2) - 1
  --> ⊢ Nine (trio (fun x y => (r y).f x) x y) (trio (fun x y => (r y).f x) x (y + 1)) (trio (fun x y => (r y).f x) x (y + 2))
  lift y to ℕ using k.2.2.1
  --> y : ℕ;  k : 0 ≤ x ∧ x + 2 ≤ ↑(W + 2) - 1 ∧ 0 ≤ ↑y ∧ ↑y + 2 ≤ ↑(W + 2) - 1
  --> ⊢ Nine (trio (fun x y => (r y).f x) x ↑y) (trio (fun x y => (r y).f x) x (↑y + 1)) (trio (fun x y => (r y).f x) x (↑y + 2))
  simpa [e, add_assoc] using! (h ⟨y, by omega⟩).2 x
namespace Kind
variable (K : Kind) (h : K.ρ = false ∧ K.v = K.g)
include h
keep_only … (208 numbers)  in
theorem lower (b) (hb : b > 64 * value + Real.log K.c) : ∀ᶠ n in atTop, ∀ k > 0, ∀ j,
    z K.ring (P (2 * k + j)) 0 (P n) 0 ≤ Real.exp (b * n * j) * z K.ring (T k k) 0 (P n) 0 := by
  filter_upwards [count_le (lt_sub_iff_add_lt.2 hb), eventually_ne_atTop 0] with n hn n0 k k0 j
  --> n : ℕ;  hn : ↑(count (8 * n + 2)) ≤ Real.exp ((b - Real.log K.c) * ↑n ^ 2);  n0 : n ≠ 0;  k : ℕ
  --> k0 : k > 0;  j : ℕ
  have : NeZero n := ⟨n0⟩
  have p : Pos (K.ring (P n) 0).B := fun _ _ => (Loop.nonneg ..).1
  obtain ⟨l, l0, e, -, w⟩ := p.perron
  --> l : ℝ;  l0 : l ≥ 0;  e : 0 < l → Eigen (K.ring (P n) 0).B l
  --> w : ∀ (A : Matrix (K.ring (P n) 0).ι (K.ring (P n) 0).ι ℝ), Pos A → Commute A (K.ring (P n) 0).B → ∀ (j : ℕ), (A * A * (K.ring (P n) 0).B ^ j).trace ≤ l ^ j * hs2 A
  simp only [z, ZMod.val_zero, pow_zero, one_mul, Sector.word_P, Sector.word_T _ k0, ← hs2_eq, two_mul, pow_add]
  --> ⊢ ((K.ring (P n) 0).B ^ k * (K.ring (P n) 0).B ^ k * (K.ring (P n) 0).B ^ j).trace ≤ Real.exp (b * ↑n * ↑j) * hs2 ((K.ring (P n) 0).B ^ k)
  grw [w _ (p.pow k) (.pow_self ..), mul_comm _ (j : ℝ), Real.exp_nat_mul]
  --> ⊢ l ^ j * hs2 ((K.ring (P n) 0).B ^ k) ≤ Real.exp (b * ↑n) ^ j * hs2 ((K.ring (P n) 0).B ^ k)
  gcongr; /-> ⊢ 0 ≤ hs2 ((K.ring (P n) 0).B ^ k) -/ exact hs2_nonneg _
  --> ⊢ l ≤ Real.exp (b * ↑n)
  obtain rfl | l0 := l0.eq_or_lt; /-> l0 : 0 ≥ 0;  e : 0 < 0 → Eigen (K.ring (P n) 0).B 0;  w : ∀ (A : …), Pos A → Commute A (K.ring (P n) 0).B → ∀ (j : ℕ), … ≤ 0 ^ j * hs2 A  ⊢ 0 ≤ Real.exp (b * ↑n) -/ positivity
  --> l0 : 0 < l
  rw [K.ring_eq (v := P n) List.length_replicate] at e
  --> e : 0 < l → Eigen (K.loop ⋯ n (P n)).B l
  obtain ⟨v, v0, e⟩ := K.eigen_step rfl h.1 l0.ne' (e l0)
  --> v : Two (8 * n) 0 → ℝ;  v0 : v ≠ 0;  e : (K.c ^ n • step (8 * n) 0 ^ 8) *ᵥ v = l • v
  have := K.c0
  --> this : 0 < K.c
  rw [smul_mulVec, ← eq_inv_smul_iff₀ (by positivity), smul_smul] at e
  --> e : step (8 * n) 0 ^ 8 *ᵥ v = ((K.c ^ n)⁻¹ * l) • v
  have f (m : ℕ) : (step (8 * n) 0 ^ 8) ^ m *ᵥ v = ((K.c ^ n)⁻¹ * l) ^ m • v := by
    induction m with
    --> ⊢ (step (8 * n) 0 ^ 8) ^ 0 *ᵥ v = ((K.c ^ n)⁻¹ * l) ^ 0 • v
    | zero => simp
    --> ih : (step (8 * n) 0 ^ 8) ^ m *ᵥ v = ((K.c ^ n)⁻¹ * l) ^ m • v
    --> ⊢ (step (8 * n) 0 ^ 8) ^ (m + 1) *ᵥ v = ((K.c ^ n)⁻¹ * l) ^ (m + 1) • v
    | succ m ih => rw [pow_succ, ← mulVec_mulVec, e, mulVec_smul, ih, smul_smul, pow_succ']
  grw [← eigen_count (b := _ ^ n) ⟨v, v0, pow_mul (step (8 * n) 0) 8 n ▸ f n⟩, mul_comm _ (_ ^ 2), sq, mul_assoc, Real.exp_nat_mul, Real.exp_nat_mul,
    pow_le_pow_iff_left₀ (by positivity) (by positivity) n0, Real.exp_sub, Real.exp_log this, div_pow, ← Real.exp_nat_mul] at hn
  --> hn : (K.c ^ n)⁻¹ * l ≤ Real.exp (↑n * b) / K.c ^ n
  field_simp at hn; /-> hn : l ≤ Real.exp (↑n * b) -/ rwa [mul_comm]
def free : Matrix Edge Edge ℝ := of fun _ _ => (∑ e, (K.g e)⁻¹) ^ 2
omit h in
lemma sound_free : Sound K.free := ⟨fun _ _ => sq_nonneg _, fun _ _ _ => rfl, fun _ _ _ => rfl⟩
def grid (c : Conf) (i j : ZMod n) : Tile := cut fun x y => c (8 * j.val + 1 + x) (8 * i.val + 1 + y)
keep_only … (143 numbers)  in
omit h in
lemma grid_line [NeZero n] (o : Okay c 0 (L - 1) 0 (L - 1)) (hL : 8 * n + 4 ≤ L) (j : ZMod n) : 1 ≤ ∏ i, K.g (south (grid c i j)) *
    (K.g (north (grid c i j)) * bond (P n) K.free i (north (grid c i j)) (south (grid c (i + 1) j))) := by
  let e (i : ℕ) : Edge := cut fun x y => c (8 * j.val + 1 + x) (8 * i + 1 + y)
  have := j.val_lt
  --> this : j.val < n
  have g (i) (_ : i ≤ n) : K.g (e i) * K.g (rev (e i)) = 1 := K.hg.inv' (o.map 0 _ _ (by omega) fun _ _ _ => (zero_add _).symm)
  have k (i) : south (grid c i j) = e i.val ∧ north (grid c i j) = rev (e (i.val + 1)) := by
    simp only [grid, south_cut, north_cut, e, rev_cut, true_and]; congr! 4; /-> x✝¹ x✝ : ℤ  ⊢ 8 * ↑i.val + 1 + (9 - x✝) = 8 * ↑(i.val + 1) + 1 + (1 - x✝) -/ omega
  have s {e} (h : K.g e ≠ 0) : 1 ≤ K.g e * ∑ e, (K.g e)⁻¹ := (mul_inv_cancel₀ h).ge.trans
    (mul_le_mul_of_nonneg_left (single_le_sum (fun e _ => inv_nonneg.2 (K.hg.1 e)) (mem_univ e)) (K.hg.1 e))
  rw [prod_mul_distrib, ← prod_next, ← prod_mul_distrib]
  --> ⊢ 1 ≤ ∏ x, K.g (south (grid c (x + 1) j)) * (K.g (north (grid c x j)) * bond (P n) K.free x (north (grid c x j)) (south (grid c (x + 1) j)))
  refine one_le_prod fun i _ => ?_
  --> i : ZMod n;  x✝ : i ∈ univ
  --> ⊢ 1 ≤ K.g (south (grid c (i + 1) j)) * (K.g (north (grid c i j)) * bond (P n) K.free i (north (grid c i j)) (south (grid c (i + 1) j)))
  simp only [k, val_next, bond, pm_mul, P, List.getD_replicate _ i.val_lt, cond_false, rev_rev]
  --> ⊢ 1 ≤ K.g (e (if i.val + 1 = n then 0 else i.val + 1)) * (K.g (rev (e (i.val + 1))) * (if i.val + 1 = n then K.free else 1) (e (i.val + 1)) (e (if i.val + 1 = n then 0 else i.val + 1)))
  split_ifs
  --> h✝ : i.val + 1 = n  ⊢ 1 ≤ K.g (e 0) * (K.g (rev (e (i.val + 1))) * K.free (e (i.val + 1)) (e 0))
  · exact (one_le_mul_of_one_le_of_one_le (s (left_ne_zero_of_mul_eq_one (g 0 n.zero_le)))
      (s (right_ne_zero_of_mul_eq_one (g (_ + 1) i.val_lt)))).trans_eq (by rw [free, of_apply]; /-> ⊢ (K.g (e 0) * ∑ e, (K.g e)⁻¹) * (K.g (rev (e (i.val + 1))) * ∑ e, (K.g e)⁻¹) = K.g (e 0) * (K.g (rev (e (i.val + 1))) * (∑ e, (K.g e)⁻¹) ^ 2) -/ ring)
  --> h✝ : ¬i.val + 1 = n
  --> ⊢ 1 ≤ K.g (e (i.val + 1)) * (K.g (rev (e (i.val + 1))) * 1 (e (i.val + 1)) (e (i.val + 1)))
  · rw [one_apply_eq, mul_one, g _ i.val_lt]
keep_only … (233 numbers)  in
lemma count_free [NeZero n] (hL : 8 * n + 4 ≤ L) :
    count L * (K.c ^ n) ^ n ≤ 3 ^ (L * L - 8 * n * (8 * n)) * trace ((K.loop K.sound_free n (P n)).word (P n) * tpow K.free) := by
  have e (x : ℝ) : 3 ^ (L * L - 8 * n * (8 * n)) * x = ∑ _ : Pat (square L \ box 1 (8 * n : ℕ) 1 (8 * n : ℕ)), x := by
    rw [sum_const, card_univ, Fintype.card_fun, Fintype.card_coe, card_sdiff_of_subset fun (_, _) => by rw [mem_box, mem_square]; /-> x✝ : ℤ × ℤ;  fst✝ snd✝ : ℤ  ⊢ 1 ≤ fst✝ ∧ fst✝ ≤ ↑(8 * n) ∧ 1 ≤ snd✝ ∧ snd✝ ≤ ↑(8 * n) → (0 ≤ fst✝ ∧ fst✝ < ↑L) ∧ 0 ≤ snd✝ ∧ snd✝ < ↑L -/ omega]
    --> ⊢ 3 ^ (L * L - 8 * n * (8 * n)) * x = Fintype.card Z3 ^ (#(square L) - #(box 1 (↑(8 * n)) 1 ↑(8 * n))) • x
    generalize 8 * n = m; /-> m : ℕ  ⊢ 3 ^ (L * L - m * m) * x = Fintype.card Z3 ^ (#(square L) - #(box 1 (↑m) 1 ↑m)) • x -/ simp [square, box_def]
  --> e : ∀ (x : ℝ), 3 ^ (L * L - 8 * n * (8 * n)) * x = ∑ x_1, x
  rw [K.trace_word (v := P n) _ List.length_replicate, row, cyc_row, count_eq (by omega), Finset.sum_mul, e, ← Fintype.sum_prod_type']
  --> ⊢ ∑ i, ind (Okay (fill i) 0 (↑L - 1) 0 (↑L - 1)) * (K.c ^ n) ^ n ≤ ∑ x, ∏ i, ∏ j, K.wt (x.2 i j) * bond (P n) K.free j (est (x.2 i j)) (wst (x.2 i (j + 1))) * bond (P n) K.free i (north (x.2 i j)) (south (x.2 (i + 1) j))
  have p (j : ZMod n) := (K.sound_free.bond (u := P n) j).1
  --> p : ∀ (j : ZMod n), Pos (bond (P n) K.free j)
  refine sum_inj (fun a => (cut (fill a), grid (fill a)))
    (fun _ => prod_nonneg fun _ _ => prod_nonneg fun _ _ => mul_nonneg (mul_nonneg (K.wt_nonneg _) (p _ _ _)) (p _ _ _))
    (fun a b e => ?_) fun a o => ?_
  --> a b : Pat (square L)
  --> e : (fun a => (cut (fill a), grid (fill a))) a = (fun a => (cut (fill a), grid (fill a))) b  ⊢ a = b
  · rw [← cut_fill a, ← cut_fill b, cut_eq]
    --> ⊢ ∀ (x y : ℤ), (x, y) ∈ square L → fill a x y = fill b x y
    intro x y m
    --> x y : ℤ;  m : (x, y) ∈ square L
    by_cases k : (x, y) ∈ box 1 (8 * n : ℕ) 1 (8 * n : ℕ)
    swap; /-> k : (x, y) ∉ box 1 (↑(8 * n)) 1 ↑(8 * n) -/ exact cut_eq.1 (congrArg Prod.fst e) x y (mem_sdiff.2 ⟨m, k⟩)
    --> k : (x, y) ∈ box 1 (↑(8 * n)) 1 ↑(8 * n)
    rw [mem_box] at k
    --> k : 1 ≤ x ∧ x ≤ ↑(8 * n) ∧ 1 ≤ y ∧ y ≤ ↑(8 * n)
    have f {x : ℤ} (_ : 1 ≤ x ∧ x ≤ (8 * n : ℕ)) : 8 * (((x - 1) / 8 : ℤ) : ZMod n).val + 1 + (x - 1) % 8 = x := by
      rw [ZMod.val_intCast, Int.emod_eq_of_lt] <;> omega
    simpa only [f, k, and_self] using cut_eq.1 (congrFun₂ (Prod.mk.inj e).2 ((y - 1) / 8 : ℤ) ((x - 1) / 8 : ℤ))
      ((x - 1) % 8) ((y - 1) % 8) (mem_union_right _ (mem_box.2 (by omega)))
  --> a : Pat (square L);  o : ind (Okay (fill a) 0 (↑L - 1) 0 (↑L - 1)) * (K.c ^ n) ^ n ≠ 0
  --> ⊢ ind (Okay (fill a) 0 (↑L - 1) 0 (↑L - 1)) * (K.c ^ n) ^ n ≤ ∏ i, ∏ j, K.wt ((cut (fill a), grid (fill a)).2 i j) * bond (P n) K.free j (est ((cut (fill a), grid (fill a)).2 i j)) (wst ((cut (fill a), grid (fill a)).2 i (j + 1))) * bond (P n) K.free i (north ((cut (fill a), grid (fill a)).2 i j)) (south ((cut (fill a), grid (fill a)).2 (i + 1) j))
  replace o := not_not.1 (ind_eq_zero.not.1 (left_ne_zero_of_mul o))
  --> o : Okay (fill a) 0 (↑L - 1) 0 (↑L - 1)
  rw [ind_pos o]
  --> ⊢ 1 * (K.c ^ n) ^ n ≤ …
  generalize fill a = c at o ⊢
  --> c : Conf;  o : Okay c 0 (↑L - 1) 0 (↑L - 1)
  --> ⊢ 1 * (K.c ^ n) ^ n ≤ ∏ i, ∏ j, K.wt ((cut c, grid c).2 i j) * bond (P n) K.free j (est ((cut c, grid c).2 i j)) (wst ((cut c, grid c).2 i (j + 1))) * bond (P n) K.free i (north ((cut c, grid c).2 i j)) (south ((cut c, grid c).2 (i + 1) j))
  grw [one_le_mul_of_one_le_of_one_le (one_le_prod fun j (_ : j ∈ univ) => K.grid_line o hL j)
    (one_le_prod fun j (_ : j ∈ univ) => K.grid_line o.tp hL j), Finset.prod_comm,
    show (K.c ^ n) ^ n = ∏ _ : ZMod n, ∏ _ : ZMod n, K.c by simp]
  swap; /-> ⊢ 0 ≤ (K.c ^ n) ^ n -/ positivity [K.c0]
  --> ⊢ ((∏ y, ∏ x, K.g (south (grid c y x)) * (K.g (north (grid c y x)) * bond (P n) K.free y (north (grid c y x)) (south (grid c (y + 1) x)))) * ∏ i, ∏ i_1, K.g (south (grid (fun x y => c y x) i_1 i)) * (K.g (north (grid (fun x y => c y x) i_1 i)) * bond (P n) K.free i_1 (north (grid (fun x y => c y x) i_1 i)) (south (grid (fun x y => c y x) (i_1 + 1) i)))) * ∏ x, ∏ x, K.c ≤ …
  simp only [← prod_mul_distrib]
  refine le_of_eq (prod_congr rfl fun i _ => prod_congr rfl fun j _ => ?_)
  --> i : ZMod n;  x✝¹ : i ∈ univ;  j : ZMod n;  x✝ : j ∈ univ  ⊢ (long)
  have := i.val_lt; have := j.val_lt
  --> this✝ : i.val < n;  this : j.val < n  ⊢ (long)
  simp only [grid, K.wt_cut h, south_cut, north_cut, wst_cut, est_cut]
  rw [ind_pos (o.map 0 _ _ (by omega) fun _ _ _ => (zero_add _).symm)]; ring
keep_only … (253 numbers)  in
theorem upper (k : ℕ) (k0 : k > 0) (l : ℕ) (l0 : l > 0) :
    Real.exp (4 * k * l * (64 * value + Real.log K.c)) ≤ z K.ring (T k k) 0 (T l l) 0 := by
  have e {k} (k0 : 0 < k) (v) : z K.ring (T k k) 0 v 0 = hs2 ((K.ring v 0).B ^ k) := by simp [z, Sector.word_T _ k0, hs2_eq]
  have z0 {k} (k0 : 0 < k) (v) : 0 ≤ z K.ring (T k k) 0 v 0 := e k0 v ▸ hs2_nonneg _
  have d (k l) := K.z_dual h (T k k) 0 (T l l) 0 (by simp [T, Q]) (by simp [T, Q])
  --> d : ∀ (k l : ℕ), z K.ring (T k k) 0 (T l l) 0 = z K.ring (T l l) 0 (T k k) 0
  have sub {k m} (k0 : 0 < k) (m0 : 0 < m) (v) : z K.ring (T (k * m) (k * m)) 0 v 0 ≤ z K.ring (T k k) 0 v 0 ^ m := by
    grw [e k0, e (mul_pos k0 m0), pow_mul, hs2_pow _ m0]
  have o := hs2_nonneg K.free
  --> o : 0 ≤ hs2 K.free
  have cs (n) [NeZero n] : trace ((K.loop K.sound_free n (P n)).word (P n) * tpow K.free) ≤
      √(√(z K.ring (T n n) 0 (T n n) 0) * √(hs2 K.free ^ (2 * n))) * √(hs2 K.free ^ n) := by
    have n0 := NeZero.pos n
    --> n0 : 0 < n
    have s {X} (hX : Sound X) (m) [NeZero m] (u) : trace ((K.loop hX m u).word (P n) * tpow K.free) ≤
        √(trace ((K.loop hX m u).word (T n n) * tpow (sh 0))) * √(hs2 K.free ^ m) := by
      grw [Sector.word_P, Sector.word_T _ n0, sh_zero, tpow_one, mul_one, ← hs2_eq, ← hs2_tpow, trace_mul_le]
    have : (T n n).length = 2 * n := by simp [T, Q, P]; /-> ⊢ n - 1 + (n - 1 + 1 + 1) = 2 * n -/ omega
    grw [s, K.dual _ (.sh 0) h (u := P n) List.length_replicate this, s, K.z_eq this]
  have := z0 k0 (T l l)
  --> this : 0 ≤ z K.ring (T k k) 0 (T l l) 0
  generalize hz : z K.ring (T k k) 0 (T l l) 0 = Z at this
  --> Z : ℝ;  hz : z K.ring (T k k) 0 (T l l) 0 = Z;  this : 0 ≤ Z
  --> ⊢ Real.exp (4 * ↑k * ↑l * (64 * value + Real.log K.c)) ≤ Z
  have key (m) (m0 : 0 < m) (L n) (hn : l * (k * m) = n) (hL : 8 * n + 4 ≤ L) : count L * (K.c ^ n) ^ n ≤ 3 ^ (L * L - 8 * n * (8 * n)) *
      (√(√((Z ^ (l * m)) ^ (k * m)) * √((hs2 K.free + 1) ^ (2 * n))) * √((hs2 K.free + 1) ^ n)) := by
    have : NeZero n := ⟨hn ▸ by positivity⟩
    have : z K.ring (T n n) 0 (T n n) 0 ≤ (Z ^ (l * m)) ^ (k * m) := by
      refine hn ▸ (sub l0 (mul_pos k0 m0) _).trans (pow_le_pow_left₀ (z0 l0 _) ?_ _)
      --> ⊢ z K.ring (T l l) 0 (T (l * (k * m)) (l * (k * m))) 0 ≤ Z ^ (l * m)
      rw [d, mul_left_comm l, ← hz]; /-> ⊢ z K.ring (T (k * (l * m)) (k * (l * m))) 0 (T l l) 0 ≤ z K.ring (T k k) 0 (T l l) 0 ^ (l * m) -/ exact sub k0 (mul_pos l0 m0) _
    refine (K.count_free h hL).trans (mul_le_mul_of_nonneg_left ((cs n).trans ?_) (by positivity))
    --> ⊢ √(√(z K.ring (T n n) 0 (T n n) 0) * √(hs2 K.free ^ (2 * n))) * √(hs2 K.free ^ n) ≤ … * √((hs2 K.free + 1) ^ n)
    generalize z K.ring (T n n) 0 (T n n) 0 = x, hs2 K.free = y at this o ⊢
    --> x y : ℝ;  this : x ≤ (Z ^ (l * m)) ^ (k * m);  o : 0 ≤ y
    --> ⊢ √(√x * √(y ^ (2 * n))) * √(y ^ n) ≤ √(√((Z ^ (l * m)) ^ (k * m)) * √((y + 1) ^ (2 * n))) * √((y + 1) ^ n)
    clear * - this o
    gcongr <;> exact (lt_add_one _).le
  have c0 := K.c0
  --> c0 : 0 < K.c
  clear e z0 d sub cs hz
  generalize hs2 K.free = y at o key
  --> y : ℝ;  o : 0 ≤ y
  --> key : ∀ (m : ℕ), 0 < m → ∀ (L n : ℕ), l * (k * m) = n → 8 * n + 4 ≤ L → ↑(count L) * (K.c ^ n) ^ n ≤ 3 ^ (L * L - 8 * n * (8 * n)) * (√(√((Z ^ (l * m)) ^ (k * m)) * √((y + 1) ^ (2 * n))) * √((y + 1) ^ n))
  obtain rfl | Z0 := this.eq_or_lt
  --> this : 0 ≤ 0
  --> key : ∀ (m : ℕ), 0 < m → ∀ (L n : ℕ), l * (k * m) = n → 8 * n + 4 ≤ L → ↑(count L) * (K.c ^ n) ^ n ≤ 3 ^ (L * L - 8 * n * (8 * n)) * (√(√((0 ^ (l * m)) ^ (k * m)) * √((y + 1) ^ (2 * n))) * √((y + 1) ^ n))
  --> ⊢ Real.exp (4 * ↑k * ↑l * (64 * value + Real.log K.c)) ≤ 0
  · refine absurd (key 1 one_pos _ _ rfl le_rfl) (not_le.2 (lt_of_eq_of_lt ?_ (mul_pos (mod_cast count_pos (by omega)) (by positivity))))
    --> ⊢ 3 ^ ((8 * (l * (k * 1)) + 4) * (8 * (l * (k * 1)) + 4) - 8 * (l * (k * 1)) * (8 * (l * (k * 1)))) * (√(√((0 ^ (l * 1)) ^ (k * 1)) * √((y + 1) ^ (2 * (l * (k * 1))))) * √((y + 1) ^ (l * (k * 1)))) = 0
    simp [k0.ne', l0.ne']
  --> Z0 : 0 < Z
  rw [← Real.le_log_iff_exp_le Z0]
  --> ⊢ 4 * ↑k * ↑l * (64 * value + Real.log K.c) ≤ Real.log Z
  grw [value_le (n := 8 * (l * k)) (b := (Real.log Z / (4 * k * l) - Real.log K.c) / 64) (C := Real.log (y + 1) / 8)
    (by positivity) fun m m0 L hL => ?_]
  --> ⊢ 4 * ↑k * ↑l * (64 * ((Real.log Z / (4 * ↑k * ↑l) - Real.log K.c) / 64) + Real.log K.c) ≤ Real.log Z
  · exact le_of_eq (by field)
  --> m : ℕ;  m0 : m > 0;  L : ℕ;  hL : 8 * (l * k) * m + 4 ≤ L
  --> ⊢ Real.log ↑(count L) ≤ (↑L ^ 2 - ↑(8 * (l * k) * m) ^ 2) * Real.log 3 + (Real.log Z / (4 * ↑k * ↑l) - Real.log K.c) / 64 * ↑(8 * (l * k) * m) ^ 2 + Real.log (y + 1) / 8 * ↑(8 * (l * k) * m)
  simp only [mul_assoc] at hL
  --> hL : 8 * (l * (k * m)) + 4 ≤ L
  have := count_pos (L := L) (by omega)
  --> this : 0 < count L
  have t := Real.log_le_log (by positivity) (key m m0 L _ rfl hL)
  --> t : Real.log (↑(count L) * (K.c ^ (l * (k * m))) ^ (l * (k * m))) ≤ Real.log (3 ^ (L * L - 8 * (l * (k * m)) * (8 * (l * (k * m)))) * (√(√((Z ^ (l * m)) ^ (k * m)) * √((y + 1) ^ (2 * (l * (k * m))))) * √((y + 1) ^ (l * (k * m)))))
  simp (disch := positivity) only [Real.log_mul, Real.log_pow, Real.log_sqrt] at t
  --> t : Real.log ↑(count L) + ↑(l * (k * m)) * (↑(l * (k * m)) * Real.log K.c) ≤ ↑… * Real.log 3 + ((↑(k * m) * (↑(l * m) * Real.log Z) / 2 + ↑(2 * (l * (k * m))) * Real.log (y + 1) / 2) / 2 + ↑(l * (k * m)) * Real.log (y + 1) / 2)
  push_cast [Nat.mul_self_le_mul_self (Nat.le_of_add_right_le hL)] at t ⊢
  --> t : Real.log ↑(count L) + ↑l * (↑k * ↑m) * (↑l * (↑k * ↑m) * Real.log K.c) ≤ (↑L * ↑L - 8 * (↑l * (↑k * ↑m)) * (8 * (↑l * (↑k * ↑m)))) * Real.log 3 + ((↑k * ↑m * (↑l * ↑m * Real.log Z) / 2 + 2 * (↑l * (↑k * ↑m)) * Real.log (y + 1) / 2) / 2 + ↑l * (↑k * ↑m) * Real.log (y + 1) / 2)
  --> ⊢ Real.log ↑(count L) ≤ (↑L ^ 2 - (8 * (↑l * ↑k) * ↑m) ^ 2) * Real.log 3 + … * (8 * (↑l * ↑k) * ↑m) ^ 2 + Real.log (y + 1) / 8 * (8 * (↑l * ↑k) * ↑m)
  exact (le_sub_iff_add_le.2 t).trans_eq (by field)
theorem model {H} (t : Turns K.ring H) : Model K.ring H (64 * value + Real.log K.c) := ⟨K.z_dual h, K.upper h, K.lower h, t⟩
end Kind
end
end Mir
end

section -- Z.M.Fold
keep_only … (373 numbers) 
/-! Two tiles folded into a ring of two seams, and the comparison with A's sums. -/
namespace Mir
open Matrix Finset
noncomputable section
lemma sum_cover {α β : Type} [Fintype α] {f : α → ℝ} (s : Finset β) (t : β → α → ℝ) (t0 : ∀ y x, 0 ≤ t y x)
    (h : ∀ x, f x ≠ 0 → ∃ y ∈ s, f x = t y x) : ∑ x, f x ≤ ∑ y ∈ s, ∑ x, t y x := by
  rw [sum_comm]
  --> ⊢ ∑ x, f x ≤ ∑ y, ∑ x ∈ s, t x y
  gcongr with x
  --> x : α;  a✝ : x ∈ univ  ⊢ f x ≤ ∑ x_1 ∈ s, t x_1 x
  by_cases k : f x = 0
  --> k : f x = 0
  · exact k ▸ sum_nonneg fun _ _ => t0 ..
  --> k : ¬f x = 0
  obtain ⟨y, h, k⟩ := h x k
  --> y : β;  h : y ∈ s;  k : f x = t y x
  exact k ▸ single_le_sum (fun y _ => t0 y x) h
variable {a b : Z3} {ρ : Bool} {n : ℕ} [NeZero n]
def knob (h : Tile) : Knob := (cut (fill h), cut (fill h))
def obs (h : Tile) : Edge × Mid × Knob := (south h, mid h, knob h)
def fr (o : Edge × Mid × Knob) : Conf := frame o.1 o.2.1 o.2.2
def core (h : Tile) : Pat (box 2 7 2 3) := cut (fill h)
keep_only … (57 numbers)  in
@[simp] lemma knob_cut (c) : knob (cut c) = (cut c, cut c) := by simp only [knob, Prod.mk.injEq, cut_eq]; /-> ⊢ (∀ (x y : ℤ), (x, y) ∈ box 0 1 3 3 → fill (cut c) x y = c x y) ∧ ∀ (x y : ℤ), (x, y) ∈ box 8 9 3 3 → fill (cut c) x y = c x y -/ grind
lemma obs_vadd : ∀ h, a +ᵥ obs h = obs (a +ᵥ h) := by simp [cut_surj.forall, obs]
keep_only … (196 numbers)  in
lemma fr_obs (h x y) (k : (x, y) ∈ box (-1) 10 0 1 ∪ box 0 1 (-1) 2 ∪ box 8 9 (-1) 2 ∪ box 0 9 0 5) :
    fr (obs h) x y + fill (core h) x y = fill h x y := by
  simp only [fr, obs, frame, south, mid, knob, core, Pi.add_apply, fill_cut_eq, mem_union, mem_box] at k ⊢
  --> k : ((-1 ≤ x ∧ x ≤ 10 ∧ 0 ≤ y ∧ y ≤ 1 ∨ 0 ≤ x ∧ x ≤ 1 ∧ -1 ≤ y ∧ y ≤ 2) ∨ 8 ≤ x ∧ x ≤ 9 ∧ -1 ≤ y ∧ y ≤ 2) ∨ 0 ≤ x ∧ x ≤ 9 ∧ 0 ≤ y ∧ y ≤ 5
  --> ⊢ (((((if (-1 ≤ x ∧ x ≤ 10 ∧ 0 ≤ y ∧ y ≤ 1 ∨ 0 ≤ x ∧ x ≤ 1 ∧ -1 ≤ y ∧ y ≤ 2) ∨ 8 ≤ x ∧ x ≤ 9 ∧ -1 ≤ y ∧ y ≤ 2 then fill h x y else 0) + if 0 ≤ x ∧ x ≤ 9 ∧ 4 ≤ y ∧ y ≤ 5 then fill h x y else 0) + if 0 ≤ x ∧ x ≤ 1 ∧ 3 ≤ y ∧ y ≤ 3 then fill h x y else 0) + if 8 ≤ x ∧ x ≤ 9 ∧ 3 ≤ y ∧ y ≤ 3 then fill h x y else 0) + if 2 ≤ x ∧ x ≤ 7 ∧ 2 ≤ y ∧ y ≤ 3 then fill h x y else 0) = fill h x y
  obtain ⟨_, _⟩ : -1 ≤ y ∧ y ≤ 5 := by omega
  interval_cases y <;> simp at k ⊢ <;> grind
keep_only … (78 numbers)  in
lemma west_fr {h o} (e : a +ᵥ obs h = o) : west (fr o) = a +ᵥ low (wst h) ∧ east (fr o) = a +ᵥ low (est h) := by
  suffices ∀ h, west (fr (obs h)) = low (wst h) ∧ east (fr (obs h)) = low (est h) by simp [← e, obs_vadd, this]
  simp only [wst, est, west, east, low_cut, cut_eq]
  --> ⊢ ∀ (h : Tile), (∀ (x y : ℤ), (x, y) ∈ box (-1) 5 0 1 ∪ box 0 1 (-1) 2 → fr (obs h) y x = fill h y x) ∧ ∀ (x y : ℤ), (x, y) ∈ box (-1) 5 0 1 ∪ box 0 1 (-1) 2 → fr (obs h) (9 - y) x = fill h (9 - y) x
  refine fun h => ⟨fun x y k => ?_, fun x y k => ?_⟩ <;> clear e <;>
    rw [← fr_obs _ _ _ (by grind), core, fill_cut_eq, if_neg (by grind), add_zero]
lemma mem_glued {S} {e : Pat S × Pat S} : e ∈ glued a ↔ ∀ x y, (x, y) ∈ S →
    (x ≤ 1 ∨ x = 2 ∧ y ≤ 1 → fill e.2 x y = fill e.1 x y) ∧ (8 ≤ x ∨ x = 7 ∧ y ≤ 1 → fill e.2 x y = a + fill e.1 x y) := by
  simp only [glued, mem_filter, mem_univ, true_and]
keep_only … (75 numbers)  in
lemma obs_glued : ∀ h k, wst k = wst h ∧ est k = a +ᵥ est h → knob k = ((knob h).1, a +ᵥ (knob h).2) ∧
    ∀ b : Z3, (b +ᵥ south h, b +ᵥ south k) ∈ glued a ∧ (b +ᵥ mid h, b +ᵥ mid k) ∈ glued a := by
  simp +contextual only [cut_surj.forall, wst_cut, est_cut, knob_cut, south_cut, mid_cut, vadd_cut, mem_glued, fill_cut]
  simp only [cut_eq, Prod.mk.injEq, add_left_comm a, add_right_inj]
  intro c d h
  --> c d : Conf
  --> h : (∀ (x y : ℤ), (x, y) ∈ box (-1) 10 0 1 ∪ box 0 1 (-1) 2 ∪ box 8 9 (-1) 2 → d y x = c y x) ∧ ∀ (x y : ℤ), (x, y) ∈ box (-1) 10 0 1 ∪ box 0 1 (-1) 2 ∪ box 8 9 (-1) 2 → d (9 - y) x = a + c (9 - y) x
  --> ⊢ ((∀ (x y : ℤ), (x, y) ∈ box 0 1 3 3 → d x y = c x y) ∧ ∀ (x y : ℤ), (x, y) ∈ box 8 9 3 3 → d x y = a + c x y) ∧ ∀ (b : Z3), (∀ (x y : ℤ), (x, y) ∈ box (-1) 10 0 1 ∪ box 0 1 (-1) 2 ∪ box 8 9 (-1) 2 → (x ≤ 1 ∨ x = 2 ∧ y ≤ 1 → d x y = c x y) ∧ (8 ≤ x ∨ x = 7 ∧ y ≤ 1 → d x y = a + c x y)) ∧ ∀ (x y : ℤ), (x, y) ∈ box 0 9 4 5 → (x ≤ 1 ∨ x = 2 ∧ y ≤ 1 → d x y = c x y) ∧ (8 ≤ x ∨ x = 7 ∧ y ≤ 1 → d x y = a + c x y)
  have k (x y) := h.2 y (9 - x)
  --> k : ∀ (x y : ℤ), (y, 9 - x) ∈ box (-1) 10 0 1 ∪ box 0 1 (-1) 2 ∪ box 8 9 (-1) 2 → d (9 - (9 - x)) y = a + c (9 - (9 - x)) y
  simp only [sub_sub_cancel] at k
  --> k : ∀ (x y : ℤ), (y, 9 - x) ∈ box (-1) 10 0 1 ∪ box 0 1 (-1) 2 ∪ box 8 9 (-1) 2 → d x y = a + c x y
  refine ⟨⟨fun x y _ => h.1 y x ?_, fun x y _ => k x y ?_⟩, fun b => ⟨fun x y _ => ⟨fun _ => h.1 y x ?_, fun _ => k x y ?_⟩,
    fun x y _ => ⟨fun _ => h.1 y x ?_, fun _ => k x y ?_⟩⟩⟩ <;> clear h k <;> grind
def Sees (ρ : Bool) (a : Z3) (p q : Edge × Mid × Knob) (h : Tile) : Prop :=
  (a +ᵥ obs h = p ∧ (0 : Z3) +ᵥ obs (up ρ h) = q) ∧ Good h ∧ Good (up ρ h)
keep_only … (168 numbers)  in
lemma sum_sees (p q) : ∑ h, ind (Sees ρ a p q h) ≤ thin (fr p) * thin (fr q) := by
  have e (c) : thin c = ∑ u : Pat (box 2 7 2 3), ind (Okay (c + fill u) 0 9 0 5) := by
    classical simp only [thin, ind_eq, sum_boole, Nat.card_eq_fintype_card, Fintype.card_subtype]
  have g (h) : Okay (fr (obs h) + fill (core h)) 0 9 0 5 ↔ Good h :=
    okay_congr fun x y k => (fr_obs h x y (by simp [k])).trans (zero_add _).symm
  rw [e, e, sum_mul_sum, ← Fintype.sum_prod_type']
  --> ⊢ ∑ h, ind (Sees ρ a p q h) ≤ ∑ x, ind (Okay (fr p + fill x.1) 0 9 0 5) * ind (Okay (fr q + fill x.2) 0 9 0 5)
  simp only [Sees, zero_vadd]
  --> ⊢ ∑ x, ind ((a +ᵥ obs x = p ∧ obs (up ρ x) = q) ∧ Good x ∧ Good (up ρ x)) ≤ …
  simp only [obs_vadd]
  --> ⊢ ∑ x, ind ((obs (a +ᵥ x) = p ∧ obs (up ρ x) = q) ∧ Good x ∧ Good (up ρ x)) ≤ …
  refine sum_rel (fun h u => (obs (a +ᵥ h) = p ∧ core (a +ᵥ h) = u.1) ∧ obs (up ρ h) = q ∧ core (up ρ h) = u.2)
    (fun _ => mul_nonneg ind_nonneg ind_nonneg) (fun h k u i j => ?_) fun h k => ?_
  --> h k : Tile;  u : Pat (box 2 7 2 3) × Pat (box 2 7 2 3)
  --> i : (obs (a +ᵥ h) = p ∧ core (a +ᵥ h) = u.1) ∧ obs (up ρ h) = q ∧ core (up ρ h) = u.2
  --> j : (obs (a +ᵥ k) = p ∧ core (a +ᵥ k) = u.1) ∧ obs (up ρ k) = q ∧ core (up ρ k) = u.2  ⊢ h = k
  · have this {h k p u} (i : obs h = p ∧ core h = u) (j : obs k = p ∧ core k = u) (x y m) :=
      (fr_obs h x y m).symm.trans (.trans (by simp only [i, j]) (fr_obs k x y m))
    --> this : ∀ {h k : Tile} {p : Edge × Mid × Knob} {u : Pat (box 2 7 2 3)}, obs h = p ∧ core h = u → obs k = p ∧ core k = u → ∀ (x y : ℤ), (x, y) ∈ box (-1) 10 0 1 ∪ box 0 1 (-1) 2 ∪ box 8 9 (-1) 2 ∪ box 0 9 0 5 → fill h x y = fill k x y
    have h1 := this i.1 j.1; have h2 := this i.2 j.2
    --> h1 : ∀ (x y : ℤ), (x, y) ∈ box (-1) 10 0 1 ∪ box 0 1 (-1) 2 ∪ box 8 9 (-1) 2 ∪ box 0 9 0 5 → fill (a +ᵥ h) x y = fill (a +ᵥ k) x y
    --> h2 : ∀ (x y : ℤ), (x, y) ∈ box (-1) 10 0 1 ∪ box 0 1 (-1) 2 ∪ box 8 9 (-1) 2 ∪ box 0 9 0 5 → fill (up ρ h) x y = fill (up ρ k) x y
    obtain ⟨⟨c, rfl⟩, d, rfl⟩ := cut_surj h, cut_surj k
    --> c : Conf
    --> i : (obs (a +ᵥ cut c) = p ∧ core (a +ᵥ cut c) = u.1) ∧ obs (up ρ (cut c)) = q ∧ core (up ρ (cut c)) = u.2
    --> d : Conf
    --> j : (obs (a +ᵥ cut d) = p ∧ core (a +ᵥ cut d) = u.1) ∧ obs (up ρ (cut d)) = q ∧ core (up ρ (cut d)) = u.2
    --> h1 : ∀ (x y : ℤ), … → fill (a +ᵥ cut c) x y = fill (a +ᵥ cut d) x y
    --> h2 : ∀ (x y : ℤ), … → fill (up ρ (cut c)) x y = fill (up ρ (cut d)) x y  ⊢ cut c = cut d
    refine cut_eq.2 fun x y m => ?_
    --> x y : ℤ
    --> m : (x, y) ∈ box (-1) 10 0 1 ∪ box (-1) 10 8 9 ∪ box 0 1 (-1) 10 ∪ box 8 9 (-1) 10 ∪ box 0 9 0 9
    --> ⊢ c x y = d x y
    by_cases l : y ≤ 5
    --> l : y ≤ 5
    · simpa (disch := clear * - m; exact m) only [vadd_cut, fill_cut, add_right_inj] using h1 x y (by clear * - m l; /-> ⊢ (x, y) ∈ box (-1) 10 0 1 ∪ box 0 1 (-1) 2 ∪ box 8 9 (-1) 2 ∪ box 0 9 0 5 -/ grind)
    --> l : ¬y ≤ 5
    have := h2 x (9 - y) (by clear * - m l; /-> ⊢ (x, 9 - y) ∈ box (-1) 10 0 1 ∪ box 0 1 (-1) 2 ∪ box 8 9 (-1) 2 ∪ box 0 9 0 5 -/ grind)
    --> this : fill (up ρ (cut c)) x (9 - y) = fill (up ρ (cut d)) x (9 - y)
    rw [up_cut, up_cut] at this
    --> this : fill (cut fun x y => c x (mir ρ y)) x (9 - y) = fill (cut fun x y => d x (mir ρ y)) x (9 - y)
    clear * - m l this; grind (splits := 30)
  --> h : Tile;  k : ind ((obs (a +ᵥ h) = p ∧ obs (up ρ h) = q) ∧ Good h ∧ Good (up ρ h)) ≠ 0
  --> ⊢ ∃ y, ((obs (a +ᵥ h) = p ∧ core (a +ᵥ h) = y.1) ∧ obs (up ρ h) = q ∧ core (up ρ h) = y.2) ∧ ind ((obs (a +ᵥ h) = p ∧ obs (up ρ h) = q) ∧ Good h ∧ Good (up ρ h)) ≤ ind (Okay (fr p + fill y.1) 0 9 0 5) * ind (Okay (fr q + fill y.2) 0 9 0 5)
  rw [ne_eq, ind_eq_zero, not_not] at k
  --> k : (obs (a +ᵥ h) = p ∧ obs (up ρ h) = q) ∧ Good h ∧ Good (up ρ h)
  exact ⟨(core _, core _), ⟨⟨k.1.1, rfl⟩, k.1.2, rfl⟩, by simp [← k.1.1, ← k.1.2, g, k.2]⟩
def fold (f : Tile → ℝ) (b : Z3) : Matrix (Edge × Edge) (Edge × Edge) ℝ :=
  span (fun p : Tile × Tile => ind (south p.2 = b +ᵥ south p.1 ∧ north p.2 = north p.1) * (f p.1 * f p.2))
    (.map wst wst) (.map est est)
def four (ρ : Bool) (s : Edge × Edge) : Four := ![low s.1, low (fl ρ s.1), low s.2, low (fl ρ s.2)]
keep_only … (36 numbers)  in
lemma four_vadd (s) : four ρ (a +ᵥ s) = fun k => a +ᵥ four ρ s k := by ext1 k; /-> k : Fin 4  ⊢ four ρ (a +ᵥ s) k = a +ᵥ four ρ s k -/ fin_cases k <;> simp [four]
keep_only … (34 numbers)  in
lemma four_rev (s : Edge × Edge) : four ρ (s.map rev rev) = fun k => rev (four ρ s k) := by
  have : ∀ e, low (rev e) = rev (low e) := by simp [cut_surj.forall]
  ext1 k; /-> k : Fin 4  ⊢ four ρ (Prod.map rev rev s) k = rev (four ρ s k) -/ fin_cases k <;> simp [four, ← rev_fl, this]
def Blind (F : Four → Four → ℝ) : Prop :=
  (∀ s t, 0 ≤ F s t) ∧ ∀ (a b : Fin 4 → Z3) (s t : Four), F (fun k => a k +ᵥ s k) (fun k => b k +ᵥ t k) = F s t
namespace Kind
variable (K : Kind) {lg : Half → Half → ℝ} {F : Four → Four → ℝ} {χ : Z3 → ℝ}
def corr (F : Four → Four → ℝ) (b a : Z3) : ℝ :=
  ∑ s, ∑ t, fold K.base b s t * (fold K.base b s (a +ᵥ t) * F (four K.ρ s) (four K.ρ t))
keep_only … (193 numbers)  in
theorem corr_le (hg : ∀ e, gsq lg e = K.g e ^ 2) (hF : Blind F) (χ0 : ∀ b, 0 ≤ χ b) (a) :
    27 * ∑ b, χ b * K.corr F b a ≤ total lg (up K.ρ) (midW K.w) F χ a := by
  have e (f : Z3 → ℝ) : 27 * ∑ b, f b = ∑ s : Z3 × Trio, f (s.1 - s.2.1 + s.2.2.1 - s.2.2.2) := by
    have this (x) : ∑ y, f (x - y) = _ := Equiv.sum_comp (.subLeft x) f
    --> this : ∀ (x : Z3), ∑ y, f (x - y) = ∑ i, f i
    simp [Fintype.sum_prod_type, this]; /-> ⊢ 27 * ∑ b, f b = 3 * (3 * (3 * ∑ b, f b)) -/ ring
  let r (Y : Mid × Mid) := Y.map (up K.ρ) (up K.ρ)
  let S (X Z : Edge × Edge) (Y V : Mid × Mid) (i j : Z3 × Knob) := (Sees K.ρ (i.1 - j.1) (X.1, i.1 +ᵥ Y.1, i.2) (Z.1, j.1 +ᵥ V.1, j.2),
    Sees K.ρ (i.1 - j.1) (X.2, i.1 +ᵥ Y.2, i.2.1, a +ᵥ i.2.2) (Z.2, j.1 +ᵥ V.2, j.2.1, a +ᵥ j.2.2))
  let G (X Z Y V i j k l) := let c := ![front X Y i, front Z (r Y) j, front X (r V) l, front Z V k]
    (K.g X.1 * K.g X.2 * K.g Z.1 * K.g Z.2) ^ 2 * midW K.w Y.1 * midW K.w Y.2 * midW K.w V.1 * midW K.w V.2 *
      χ (i.1 - j.1 + k.1 - l.1) * F (fun k => west (c k)) fun k => east (c k)
  have G0 (X Z Y V i j k l) : 0 ≤ G X Z Y V i j k l := by
    refine mul_nonneg (mul_nonneg ?_ (χ0 _)) (hF.1 ..)
    --> ⊢ 0 ≤ (K.g X.1 * K.g X.2 * K.g Z.1 * K.g Z.2) ^ 2 * midW K.w Y.1 * midW K.w Y.2 * midW K.w V.1 * midW K.w V.2
    iterate 4 refine mul_nonneg ?_ (K.mid_nonneg _)
    --> ⊢ 0 ≤ (K.g X.1 * K.g X.2 * K.g Z.1 * K.g Z.2) ^ 2
    exact sq_nonneg _
  simp only [e, corr, fold, sum_span]
  simp only [span, of_apply, Finset.sum_mul, Finset.mul_sum, ← Fintype.sum_prod_type']
  refine (sum_cover (glued a ×ˢ glued a ×ˢ glued a ×ˢ glued a ×ˢ univ ×ˢ univ ×ˢ univ ×ˢ univ)
    (fun (X, Z, Y, V, i, j, k, l) (s, p, q) => ind (s = (i.1, j.1, k.1, l.1)) * (G X Z Y V i j k l *
      (ind ((S X Z Y (r Y) i j).1 p.1) * ind ((S X Z (r V) V l k).1 p.2) *
      (ind ((S X Z Y (r Y) i j).2 q.1) * ind ((S X Z (r V) V l k).2 q.2))))) (fun _ _ => ?_) ?_).trans ?_
  --> x✝¹ : (Pat (box (-1) 10 0 1 ∪ box 0 1 (-1) 2 ∪ box 8 9 (-1) 2) × Pat (box (-1) 10 0 1 ∪ box 0 1 (-1) 2 ∪ box 8 9 (-1) 2)) × (Pat (box (-1) 10 0 1 ∪ box 0 1 (-1) 2 ∪ box 8 9 (-1) 2) × Pat (box (-1) 10 0 1 ∪ box 0 1 (-1) 2 ∪ box 8 9 (-1) 2)) × (Pat (box 0 9 4 5) × Pat (box 0 9 4 5)) × (Pat (box 0 9 4 5) × Pat (box 0 9 4 5)) × (Z3 × Knob) × (Z3 × Knob) × (Z3 × Knob) × Z3 × Knob
  --> x✝ : (Z3 × Trio) × (Tile × Tile) × Tile × Tile
  --> ⊢ 0 ≤ match x✝¹ with | (X, Z, Y, V, i, j, k, l) => match x✝ with | (s, p, q) => ind (s = (i.1, j.1, k.1, l.1)) * (G X Z Y V i j k l * (ind ((S X Z Y (r Y) i j).1 p.1) * ind ((S X Z (r V) V l k).1 p.2) * (ind ((S X Z Y (r Y) i j).2 q.1) * ind ((S X Z (r V) V l k).2 q.2))))
  · exact mul_nonneg ind_nonneg (mul_nonneg (G0 ..) (by simp only [← ind_and, ind_nonneg]))
  swap
  --> ⊢ (∑ y ∈ glued a ×ˢ glued a ×ˢ glued a ×ˢ glued a ×ˢ univ ×ˢ univ ×ˢ univ ×ˢ univ, ∑ x, match y with | (X, Z, Y, V, i, j, k, l) => match x with | (s, p, q) => ind (s = (i.1, j.1, k.1, l.1)) * (G X Z Y V i j k l * (ind ((S X Z Y (r Y) i j).1 p.1) * ind ((S X Z (r V) V l k).1 p.2) * (ind ((S X Z Y (r Y) i j).2 q.1) * ind ((S X Z (r V) V l k).2 q.2))))) ≤ total lg (up K.ρ) (midW K.w) F χ a
  · simp only [total, sum_product]
    iterate 8 refine sum_le_sum fun _ _ => ?_
    --> x✝¹⁵ : Pat (box (-1) 10 0 1 ∪ box 0 1 (-1) 2 ∪ box 8 9 (-1) 2) × Pat (box (-1) 10 0 1 ∪ box 0 1 (-1) 2 ∪ box 8 9 (-1) 2)
    --> x✝¹⁴ : x✝¹⁵ ∈ glued a
    --> x✝¹³ : Pat (box (-1) 10 0 1 ∪ box 0 1 (-1) 2 ∪ box 8 9 (-1) 2) × Pat (box (-1) 10 0 1 ∪ box 0 1 (-1) 2 ∪ box 8 9 (-1) 2)
    --> x✝¹² : x✝¹³ ∈ glued a;  x✝¹¹ : Pat (box 0 9 4 5) × Pat (box 0 9 4 5);  x✝¹⁰ : x✝¹¹ ∈ glued a
    --> x✝⁹ : Pat (box 0 9 4 5) × Pat (box 0 9 4 5);  x✝⁸ : x✝⁹ ∈ glued a;  x✝⁷ : Z3 × Knob;  x✝⁶ : x✝⁷ ∈ univ
    --> x✝⁵ : Z3 × Knob;  x✝⁴ : x✝⁵ ∈ univ;  x✝³ : Z3 × Knob;  x✝² : x✝³ ∈ univ;  x✝¹ : Z3 × Knob
    --> x✝ : x✝¹ ∈ univ  ⊢ (long)
    simp only [Fintype.sum_prod_type (α₁ := Z3 × Trio), ← Finset.mul_sum, sum_ind_mul']
    simp only [Fintype.sum_prod_type, ← Finset.mul_sum, ← Finset.sum_mul, S]
    have this {x y u v : ℝ} (h : x ∈ Set.Icc 0 u) (k : y ∈ Set.Icc 0 v) : x * y ∈ Set.Icc 0 (u * v) :=
      ⟨mul_nonneg h.1 k.1, mul_le_mul h.2 k.2 k.1 (h.1.trans h.2)⟩
    have s {a p q} : ∑ h, ind (Sees K.ρ a p q h) ∈ Set.Icc 0 _ := ⟨sum_nonneg fun _ _ => ind_nonneg, sum_sees p q⟩
    --> s : ∀ {a : Z3} {p q : Edge × Mid × Knob}, ∑ h, ind (Sees K.ρ a p q h) ∈ Set.Icc 0 (thin (fr p) * thin (fr q))
    --> ⊢ (long)
    refine (mul_le_mul_of_nonneg_left (this (this s s) (this s s)).2 (G0 ..)).trans_eq ?_
    simp only [G, hg, block, front, fr, r]; ring
  rintro ⟨⟨s1, s2, s3, s4⟩, ⟨h, h'⟩, k, k'⟩ H
  --> s1 s2 s3 s4 : Z3;  h h' k k' : Tile  ⊢ (long)
  simp only [ne_eq, mul_eq_zero, ind_eq_zero, not_or, not_not, base, Prod.map, Prod.vadd_mk, Prod.mk.injEq] at H
  obtain ⟨-, ⟨e1, ⟨g1, -⟩, g2, -⟩, ⟨e2, e3, ⟨g3, -⟩, g4, -⟩, -⟩ := H
  --> e1 : south h' = (s1 - s2 + s3 - s4) +ᵥ south h ∧ north h' = north h;  g1 : Good h ∧ Good (up K.ρ h)
  --> g2 : Good h' ∧ Good (up K.ρ h')
  --> e2 : (wst k = wst h ∧ wst k' = wst h') ∧ est k = a +ᵥ est h ∧ est k' = a +ᵥ est h'
  --> e3 : south k' = (s1 - s2 + s3 - s4) +ᵥ south k ∧ north k' = north k;  g3 : Good k ∧ Good (up K.ρ k)
  --> g4 : Good k' ∧ Good (up K.ρ k')  ⊢ (long)
  have o1 := obs_glued h k ⟨e2.1.1, e2.2.1⟩
  --> o1 : knob k = ((knob h).1, a +ᵥ (knob h).2) ∧ ∀ (b : Z3), (b +ᵥ south h, b +ᵥ south k) ∈ glued a ∧ (b +ᵥ mid h, b +ᵥ mid k) ∈ glued a
  --> ⊢ (long)
  have o2 := obs_glued (a := a) (up K.ρ h) (up K.ρ k) (by simp [e2])
  --> o2 : knob (up K.ρ k) = ((knob (up K.ρ h)).1, a +ᵥ (knob (up K.ρ h)).2) ∧ ∀ (b : Z3), (b +ᵥ south (up K.ρ h), b +ᵥ south (up K.ρ k)) ∈ glued a ∧ (b +ᵥ mid (up K.ρ h), b +ᵥ mid (up K.ρ k)) ∈ glued a
  --> ⊢ (long)
  have o3 := obs_glued (a := a) (up K.ρ h') (up K.ρ k') (by simp [e2])
  --> o3 : knob (up K.ρ k') = ((knob (up K.ρ h')).1, a +ᵥ (knob (up K.ρ h')).2) ∧ ∀ (b : Z3), (b +ᵥ south (up K.ρ h'), b +ᵥ south (up K.ρ k')) ∈ glued a ∧ (b +ᵥ mid (up K.ρ h'), b +ᵥ mid (up K.ρ k')) ∈ glued a
  --> ⊢ (long)
  have o4 := obs_glued h' k' ⟨e2.1.2, e2.2.2⟩
  --> o4 : knob k' = ((knob h').1, a +ᵥ (knob h').2) ∧ ∀ (b : Z3), (b +ᵥ south h', b +ᵥ south k') ∈ glued a ∧ (b +ᵥ mid h', b +ᵥ mid k') ∈ glued a
  --> ⊢ (long)
  refine ⟨(_, _, _, _, (s1, (s1 - s2) +ᵥ knob h), (s2, knob (up K.ρ h)), (s3, knob (up K.ρ h')), (s4, (s4 - s3) +ᵥ knob h')),
    mk_mem_product (o1.2 (s1 - s2)).1 <| mk_mem_product (o2.2 0).1 <| mk_mem_product (o1.2 (-s2)).2 <|
    mk_mem_product (o3.2 (-s3)).2 (by simp), ?_⟩
  have u : ∀ (y : Mid) (b : Z3), up K.ρ (b +ᵥ y) = b +ᵥ up K.ρ y := by simp [cut_surj.forall]
  have v : ∀ y : Mid, up K.ρ (up K.ρ y) = y := by simp [cut_surj.forall]
  have t : s4 - s3 + (s1 - s2 + s3 - s4) = s1 - s2 := by ring
  have w (a h) := @west_fr a h _ rfl
  --> w : ∀ (a : Z3) (h : Tile), west (fr (a +ᵥ obs h)) = a +ᵥ low (wst h) ∧ east (fr (a +ᵥ obs h)) = a +ᵥ low (est h)
  --> ⊢ (long)
  replace w := And.intro (w (s1 - s2) h) <| And.intro (w 0 (up K.ρ h)) <| And.intro (w (s4 - s3) h') (w 0 (up K.ρ h'))
  simp only [fr, obs, Prod.vadd_mk, zero_vadd, tile_up, e1, vadd_vadd, t] at w
  simp only [S, r, Sees, obs, g1, g2, g3, g4, e1, e2, e3, o1.1, o2.1, o3.1, o4.1, Prod.map, Prod.vadd_mk, Prod.vadd_fst,
    Prod.vadd_snd, zero_vadd, u, v, vadd_vadd, t, tile_up, ← sub_eq_add_neg, sub_self, add_comm a, and_self, ind_true,
    G, base, K.hg.2, mid_vadd, mid_up]
  rw [← hF.2 ![s1 - s2, 0, s4 - s3, 0] ![s1 - s2, 0, s4 - s3, 0]]
  have f (s : Four) : (fun k => s k) = ![s 0, s 1, s 2, s 3] := (FinVec.etaExpand_eq s).symm
  rw [f fun _ => west _, f fun _ => east _, f fun _ => _ +ᵥ _, f fun _ => _ +ᵥ _]
  simp only [four, Matrix.cons_val, front, vadd_vadd, ← sub_eq_add_neg, sub_self, zero_vadd, w]
  ring
lemma fold_wt (s t) : fold K.wt b s t = K.c ^ 2 * (K.v s.1 * K.v s.2) * (K.v t.1 * K.v t.2) * fold K.base b s t := by
  refine (sum_congr rfl fun p _ => ?_).trans (Finset.mul_sum ..).symm
  --> p : Tile × Tile;  x✝ : p ∈ univ
  --> ⊢ ind (Prod.map wst wst p = s ∧ Prod.map est est p = t) * (fun p => ind (south p.2 = b +ᵥ south p.1 ∧ north p.2 = north p.1) * (K.wt p.1 * K.wt p.2)) p = … * (ind (Prod.map wst wst p = s ∧ Prod.map est est p = t) * (fun p => ind (south p.2 = b +ᵥ south p.1 ∧ north p.2 = north p.1) * (K.base p.1 * K.base p.2)) p)
  by_cases h : p.map wst wst = s ∧ p.map est est = t
  --> h : Prod.map wst wst p = s ∧ Prod.map est est p = t
  · simp only [← h.1, ← h.2, wt, Prod.map]; /-> ⊢ ind (True ∧ True) * (… * (K.base p.1 * (K.c * (K.v (wst p.1) * K.v (est p.1))) * (K.base p.2 * (K.c * (K.v (wst p.2) * K.v (est p.2)))))) = K.c ^ 2 * (K.v (wst p.1) * K.v (wst p.2)) * (K.v (est p.1) * K.v (est p.2)) * (ind (True ∧ True) * (… * (K.base p.1 * K.base p.2))) -/ ring
  --> h : ¬(Prod.map wst wst p = s ∧ Prod.map est est p = t)
  · simp [h]
keep_only … (114 numbers)  in
lemma row_row {τ} {δ : Edge × Edge → ℝ} (h1 : ∀ (a : Z3) s, δ (a +ᵥ s) = δ s) (h2 : ∀ s, δ (.map rev rev s) = -δ s) (hn : 2 ≤ n) :
    ∑ x, ∑ z, K.row n (P n) (sh τ) x z * K.row n (P n) (sh τ) (b +ᵥ x) z ≤
      √(∑ s, ∑ t, Real.exp (δ s) * Real.exp (δ t) * fold K.wt b s t ^ 2) ^ n := by
  have r : (Prod.map rev rev : Edge × Edge → _).Involutive := .prodMap rev_rev rev_rev
  --> r : Function.Involutive (Prod.map rev rev)
  refine le_of_eq_of_le ?_ (cyc_le_gauge (A := fun j => fold K.wt b * (pm (.map rev rev) * sh (tw τ j)))
    (fun _ s => Real.exp (δ s)) (fun _ _ => Real.exp_pos _) hn fun j => le_of_eq (sum_congr rfl fun s _ => ?_))
  --> ⊢ … = cyc fun j => fold K.wt b * (pm (Prod.map rev rev) * sh (tw τ j))
  · simp only [row, Mir.row, sum_span, fold, cyc_span, CT.sum_pair (α := Tile), bond_plain, pm_mul, sh_apply]
    simp only [span, of_apply, Finset.mul_sum, @funext_iff (ZMod n), Prod.ext_iff, ind_and, ← prod_ind, ← prod_mul_distrib]
    refine sum_congr rfl fun _ _ => sum_congr rfl fun _ _ => prod_congr rfl fun _ _ => ?_
    --> x✝⁵ : ZMod n → Tile;  x✝⁴ : x✝⁵ ∈ univ;  x✝³ : ZMod n → Tile;  x✝² : x✝³ ∈ univ;  x✝¹ : ZMod n
    --> x✝ : x✝¹ ∈ univ  ⊢ (long)
    dsimp; ring
  --> j : ZMod n;  s : Edge × Edge;  x✝ : s ∈ univ
  --> ⊢ ∑ y, Real.exp (δ s) / Real.exp (δ y) * (fold K.wt b * (pm (Prod.map rev rev) * sh (tw τ j))) s y ^ 2 = …
  refine Fintype.sum_bijective _ (r.bijective.comp (AddAction.bijective (tw τ j))) _ _ fun t => ?_
  --> t : Edge × Edge
  --> ⊢ Real.exp (δ s) / Real.exp (δ t) * … s t ^ 2 = Real.exp (δ s) * Real.exp (δ ((Prod.map rev rev ∘ fun x => tw τ j +ᵥ x) t)) * fold K.wt b s ((Prod.map rev rev ∘ fun x => tw τ j +ᵥ x) t) ^ 2
  simp only [← mul_assoc, mul_sh, mul_pm r, Function.comp, h1, h2, Real.exp_neg, div_eq_mul_inv]
def pair (x : ZMod 2 → Edge) : Edge × Edge := (x 0, fl false (x 1))
lemma pair_bij : pair.Bijective :=
  (Function.bijective_id.prodMap (Function.Involutive.bijective (@fl_fl false))).comp (finTwoArrowEquiv Edge).bijective
keep_only … (103 numbers)  in
lemma row_two (h : K.ρ = false ∧ K.v = K.g) (x z) : K.row 2 (T 1 1) (sh b) x z = fold K.wt b (pair x) (pair z) := by
  refine (span_equiv (e := fun h : ZMod 2 → Tile => (tp (h 0), up K.ρ (tp (h 1))))
    ((tp_bij.prodMap (up_up.bijective.comp tp_bij)).comp (finTwoArrowEquiv Tile).bijective) (fun t => ?_) fun t => ?_).symm
  --> t : ZMod 2 → Tile
  --> ⊢ ind (south (tp (t 0), up K.ρ (tp (t 1))).2 = b +ᵥ south (tp (t 0), up K.ρ (tp (t 1))).1 ∧ north (tp (t 0), up K.ρ (tp (t 1))).2 = north (tp (t 0), up K.ρ (tp (t 1))).1) * (K.wt (tp (t 0), up K.ρ (tp (t 1))).1 * K.wt (tp (t 0), up K.ρ (tp (t 1))).2) = ∏ j, K.wt (t j) * bond (T 1 1) (sh b) j (est (t j)) (wst (t (j + 1)))
  · have : bond (T 1 1) (sh b) (0 : ZMod 2) = pm id * 1 ∧ bond (T 1 1) (sh b) (1 : ZMod 2) = pm id * sh b := ⟨rfl, rfl⟩
    rw [Fintype.prod_eq_mul 0 1 (by decide) fun x h => absurd h (by clear h; revert x; decide), zero_add, show (1 + 1 : ZMod 2) = 0 from rfl]
    --> ⊢ … = K.wt (t 0) * bond (T 1 1) (sh b) 0 (est (t 0)) (wst (t 1)) * (K.wt (t 1) * bond (T 1 1) (sh b) 1 (est (t 1)) (wst (t 0)))
    simp [wt_up, K.wt_tp h, this, ind_and]
    --> ⊢ ind (est (t 1) = b +ᵥ wst (t 0)) * ind (wst (t 1) = est (t 0)) * (K.wt (t 0) * K.wt (t 1)) = K.wt (t 0) * 1 (id (est (t 0))) (wst (t 1)) * (K.wt (t 1) * pm id (est (t 1)) (b +ᵥ wst (t 0)))
    simp only [← pm_id, pm, of_apply, id, eq_comm (a := wst _)]; /-> ⊢ ind (est (t 1) = b +ᵥ wst (t 0)) * ind (est (t 0) = wst (t 1)) * (K.wt (t 0) * K.wt (t 1)) = K.wt (t 0) * ind (est (t 0) = wst (t 1)) * (K.wt (t 1) * ind (est (t 1) = b +ᵥ wst (t 0))) -/ ring
  --> t : ZMod 2 → Tile
  --> ⊢ Prod.map wst wst (tp (t 0), up K.ρ (tp (t 1))) = pair x ∧ Prod.map est est (tp (t 0), up K.ρ (tp (t 1))) = pair z ↔ south ∘ t = x ∧ north ∘ t = z
  rw [← pair_bij.1.eq_iff, ← pair_bij.1.eq_iff]
  --> ⊢ … ↔ pair (south ∘ t) = pair x ∧ pair (north ∘ t) = pair z
  simp [pair, h]
end Kind
end
end Mir
end

section -- Z.M.Main
keep_only … (397 numbers) 
/-! The model given by A's gauge: `SeedBridge`. -/
namespace Mir
open Matrix Finset
noncomputable section
variable {w : Trio → Trio → ℝ} {lg : Half → Half → ℝ} {lam ha : Four → ℝ} {V F : Four → Four → ℝ} {κ L0 L H0 H Z0 Z : ℝ}
  {ρ : Bool} {e : Edge} {n : ℕ} [NeZero n]
def Viable (ρ : Bool) (e : Edge) : Prop :=
  ∃ c : Conf, (Okay c (-1) 2 (-1) 5 ∧ Okay (fun x y => c x (mir ρ y)) (-1) 2 (-1) 5) ∧ west c = e
lemma alive_gauge (ρ) : IsGauge ρ fun e => ind (Viable ρ e) where
  nonneg _ := ind_nonneg
  shift a _ := congrArg ind <| propext <| (AddAction.surjective a).exists.trans <| exists_congr fun c =>
    (okay_vadd.and okay_vadd).and (vadd_left_cancel_iff a (x := west c))
  flip _ := congrArg ind <| propext <| (Function.Involutive.surjective (f := fun (c : Conf) x y => c x (mir ρ y))
    fun _ => by simp).exists.trans <| exists_congr fun c => by simp [← Function.Involutive.eq_iff fl_fl, west, and_comm (a := Okay c ..)]
  inv c h := by
    --> ⊢ ind (Viable ρ (west c)) * ind (Viable ρ (rev (west c))) = 1
    rw [ind_pos ⟨c, h, rfl⟩, one_mul]
    --> ⊢ ind (Viable ρ (rev (west c))) = 1
    exact ind_pos ⟨_, ⟨(h.1.tp.flip 1 (by decide)).tp, (h.2.tp.flip 1 (by decide)).tp⟩, by simp [west]⟩
lemma alive_iff : Viable false e ↔ ∃ c, Okay c (-1) 10 (-1) 2 ∧ cut c = e :=
  ⟨fun ⟨_, h, k⟩ => ⟨_, ((okay_halves (by decide)).1 h).tp, k⟩, fun ⟨_, h, k⟩ => ⟨_, (okay_halves (by decide)).2 h.tp, k⟩⟩
lemma Viable.live (h : Viable false e) : Live (low e) (low (fl false e)) := by
  obtain ⟨c, k, rfl⟩ := alive_iff.1 h
  --> c : Conf;  k : Okay c (-1) 10 (-1) 2;  h : Viable false (cut c)
  --> ⊢ Live (low (cut c)) (low (fl false (cut c)))
  exact ⟨c, 0, k, by simp⟩
lemma Viable.halves : Viable ρ e → ∀ h ∈ [low e, low (fl ρ e)], ∃ c, Okay c (-1) 5 (-1) 2 ∧ cut c = h := by
  rintro ⟨c, h, rfl⟩
  --> c : Conf;  h : Okay c (-1) 2 (-1) 5 ∧ Okay (fun x y => c x (mir ρ y)) (-1) 2 (-1) 5
  --> ⊢ ∀ h ∈ [low (west c), low (fl ρ (west c))], ∃ c, Okay c (-1) 5 (-1) 2 ∧ cut c = h
  simp [west]
  --> ⊢ (∃ c_1, Okay c_1 (-1) 5 (-1) 2 ∧ cut c_1 = cut fun x y => c y x) ∧ ∃ c_1, Okay c_1 (-1) 5 (-1) 2 ∧ cut c_1 = cut fun x y => c y (mir ρ x)
  exact ⟨⟨_, h.1.tp, rfl⟩, _, h.2.tp, rfl⟩
keep_only … (122 numbers)  in
lemma Both.bound {F c} {f g : Z3 → ℝ} (h : Both F c L0 L) (c0 : 0 < c) (k : ∀ χ, (∀ b, 0 ≤ χ b) → 27 * ∑ b, χ b * g b ≤ F χ)
    (l : ∀ b, c * f b ≤ 27 * g b) : Bound f L0 L := by
  have h1 := (k _ fun _ => by positivity).trans h.1
  --> h1 : 27 * ∑ b, (if b = 0 then 1 else 0) * g b ≤ c * L0
  have h2 := (k _ (by simp)).trans h.2
  --> h2 : 27 * ∑ b, 1 b * g b ≤ 3 * c * L
  rw [sum_three] at h2
  --> h2 : 27 * (1 0 * g 0 + 1 1 * g 1 + 1 2 * g 2) ≤ 3 * c * L
  simp at h1 h2
  --> h1 : 27 * g 0 ≤ c * L0;  h2 : 27 * (g 0 + g 1 + g 2) ≤ 3 * c * L
  constructor <;> exact le_of_mul_le_mul_left (by linarith [l 0, l 1, l 2]) c0
namespace Kind
variable (K : Kind) (hg : ∀ e, gsq lg e = K.g e ^ 2) (κ0 : 0 < κ) (hc : K.c = 1 / κ ^ 64)
keep_only … (145 numbers)  in
lemma corr_eq (hF : Blind F) (b : Z3) : K.corr F b 2 = K.corr F b 1 ∧ K.corr F b 0 + 2 * K.corr F b 1 =
    (∑ s, ∑ t : Edge × Edge, (∑ a : Z3, fold K.base b s (a +ᵥ t)) ^ 2 * F (four K.ρ s) (four K.ρ t) : ℝ) / 3 := by
  have e (a c : Z3) : ∑ s, ∑ t : Edge × Edge, fold K.base b s (a +ᵥ t) * (fold K.base b s (c +ᵥ t) * F (four K.ρ s) (four K.ρ t)) = K.corr F b (c - a) := by
    have := hF.2 0 fun _ => a
    --> this : ∀ (s t : Four), (F (fun k => 0 k +ᵥ s k) fun k => a +ᵥ t k) = F s t
    simp only [Pi.zero_apply, zero_vadd] at this
    --> this : ∀ (s t : Four), (F (fun k => s k) fun k => a +ᵥ t k) = F s t
    exact sum_congr rfl fun s _ => .trans (by simp [vadd_vadd, four_vadd, this]) (sum_vadd a _)
  have : K.corr F b 2 = K.corr F b 1 := (e 1 0).symm.trans (.trans (by congr! 2; ring) (e 0 1))
  simp only [sq, mul_assoc, sum_three, add_mul, mul_add, sum_add_distrib, e]
  --> ⊢ K.corr F b 2 = K.corr F b 1 ∧ K.corr F b 0 + 2 * K.corr F b 1 = (K.corr F b (0 - 0) + K.corr F b (0 - 1) + K.corr F b (0 - 2) + (K.corr F b (1 - 0) + K.corr F b (1 - 1) + K.corr F b (1 - 2)) + (K.corr F b (2 - 0) + K.corr F b (2 - 1) + K.corr F b (2 - 2))) / 3
  let f := K.corr F b
  change _ ∧ _ = (f 0 + f 2 + f 1 + (f 1 + f 0 + f 2) + (f 2 + f 1 + f 0)) / 3
  --> ⊢ K.corr F b 2 = K.corr F b 1 ∧ K.corr F b 0 + 2 * K.corr F b 1 = (f 0 + f 2 + f 1 + (f 1 + f 0 + f 2) + (f 2 + f 1 + f 0)) / 3
  exact ⟨this, by unfold f; /-> ⊢ K.corr F b 0 + 2 * K.corr F b 1 = (K.corr F b 0 + K.corr F b 2 + K.corr F b 1 + (K.corr F b 1 + K.corr F b 0 + K.corr F b 2) + (K.corr F b 2 + K.corr F b 1 + K.corr F b 0)) / 3 -/ linarith⟩
def tilt (lg : Half → Half → ℝ) (lam : Four → ℝ) (s : Four) : ℝ := lam s - (lg (s 0) (s 1) + lg (s 2) (s 3))
def line (x : ZMod 2 → Edge) : Four := four false (pair x)
lemma line_rev (x) : line (rev ∘ x) = fun k => rev (line x k) := by simp [line, ← four_rev, pair, rev_fl]
include hg κ0 hc
keep_only … (274 numbers)  in
lemma seed_bound (h : K.ρ = false ∧ K.v = K.g) (hl : ∀ (a : Fin 4 → Z3) (s : Four), lam (fun k => a k +ᵥ s k) = lam s) (hV : Blind V)
    (k : Both (neutral lg fun s t => lineW lam s * lineW lam t * V s t) (81 * κ ^ 256) L0 L) :
    Bound (fun b => ∑ x, ∑ z, (Nn 2 * (K.row 2 (T 1 1) (sh b) * pm (rev ∘ ·)) : Matrix (ZMod 2 → Edge) (ZMod 2 → Edge) ℝ) x z ^ 2 *
      (Real.exp (tilt lg lam (line x)) * Real.exp (tilt lg lam (line (rev ∘ z))) * V (line x) (line (rev ∘ z)))) L0 L := by
  have l0 (s) : 0 ≤ lineW lam s := mul_nonneg ind_nonneg (Real.exp_nonneg _)
  have live (a b : Z3) (L R) : Live L R → Live (a +ᵥ L) (b +ᵥ R) := by
    rintro ⟨c, d, h, rfl, rfl⟩
    --> L : ℝ;  k : Both (neutral lg fun s t => lineW lam s * lineW lam t * V s t) (81 * κ ^ 256) L0 L
    --> c : Conf;  d : Z3;  h : Okay c (-1) 10 (-1) 2
    --> ⊢ Live (a +ᵥ cut c) (b +ᵥ cut fun x y => d + c (9 - x) y)
    exact ⟨_, b + d - a, (okay_vadd (a := a)).2 h, rfl, by simp [← add_assoc]⟩
  replace live (a b L R) := Iff.intro (fun h => by simpa using live (-a) (-b) _ _ h) (live a b L R)
  --> live : ∀ (a b : Z3) (L R : Half), Live (a +ᵥ L) (b +ᵥ R) ↔ Live L R
  set F := fun s t => lineW lam s * lineW lam t * V s t
  have hF : Blind F := ⟨fun s t => mul_nonneg (mul_nonneg (l0 s) (l0 t)) (hV.1 s t), by simp [F, lineW, live, hl, hV.2]⟩
  refine k.bound (g := fun b => K.corr F b 0 + 2 * K.corr F b 1) (by positivity) (fun χ χ0 => ?_) fun b => ?_
  --> χ : Z3 → ℝ;  χ0 : ∀ (b : Z3), 0 ≤ χ b
  --> ⊢ 27 * ∑ b, χ b * (K.corr F b 0 + 2 * K.corr F b 1) ≤ neutral lg F χ
  · have this (a) : _ ≤ total lg turn 1 F χ a := (K.corr_le hg hF χ0 a).trans_eq (by rw [h.1, K.plain h.1]; congr; ext; /-> a : Z3;  x✝ : Mid  ⊢ midW 1 x✝ = 1 x✝ -/ simp [midW])
    --> this : ∀ (a : Z3), 27 * ∑ b, χ b * K.corr F b a ≤ total lg turn 1 F χ a
    grw [neutral, ← this, ← this, ← this]
    --> ⊢ … ≤ 27 * ∑ b, χ b * K.corr F b 0 + 2 * min (27 * ∑ b, χ b * K.corr F b 1) (27 * ∑ b, χ b * K.corr F b 2)
    simp only [(K.corr_eq hF _).1, min_self, sum_three]; /-> ⊢ 27 * (χ 0 * (K.corr F 0 0 + 2 * K.corr F 0 1) + χ 1 * (K.corr F 1 0 + 2 * K.corr F 1 1) + χ 2 * (K.corr F 2 0 + 2 * K.corr F 2 1)) ≤ 27 * (χ 0 * K.corr F 0 0 + χ 1 * K.corr F 1 0 + χ 2 * K.corr F 2 0) + 2 * (27 * (χ 0 * K.corr F 0 1 + χ 1 * K.corr F 1 1 + χ 2 * K.corr F 2 1)) -/ linarith only []
  --> b : Z3  ⊢ 81 * κ ^ 256 * … ≤ 27 * (K.corr F b 0 + 2 * K.corr F b 1)
  have l (x) : (K.g (pair x).1 * K.g (pair x).2) ^ 2 * Real.exp (tilt lg lam (line x)) ≤ lineW lam (line x) := by
    have this (e) : high e = low (fl false e) := low_cut.symm
    refine le_of_eq_of_le ?_ (mul_le_mul_of_nonneg_right (ind_mono (And.imp (@Viable.live (pair x).1) (@Viable.live (pair x).2))) (Real.exp_nonneg _))
    --> ⊢ … = ind (Viable false (pair x).1 ∧ Viable false (pair x).2) * Real.exp (lam (line x))
    simp only [mul_pow, ← hg, gsq, alive_iff, ind_and, tilt, line, four, Matrix.cons_val, Real.exp_sub, Real.exp_add, this]; field
  rw [(K.corr_eq hF b).2, ← pair_bij.sum_comp]
  --> ⊢ … ≤ 27 * ((∑ i, ∑ t, (∑ a, fold K.base b (pair i) (a +ᵥ t)) ^ 2 * F (four K.ρ (pair i)) (four K.ρ t)) / 3)
  simp only [sum_div, Finset.mul_sum]
  --> ⊢ ∑ x, ∑ i, 81 * κ ^ 256 * (… x i ^ 2 * (Real.exp (tilt lg lam (line x)) * Real.exp (tilt lg lam (line (rev ∘ i))) * V (line x) (line (rev ∘ i)))) ≤ ∑ x, ∑ i, 27 * ((∑ a, fold K.base b (pair x) (a +ᵥ i)) ^ 2 * F (four K.ρ (pair x)) (four K.ρ i) / 3)
  refine sum_le_sum fun x _ => ?_
  --> x : ZMod 2 → Edge;  x✝ : x ∈ univ
  --> ⊢ ∑ i, 81 * κ ^ 256 * ((Nn 2 * (K.row 2 (T 1 1) (sh b) * pm fun x => rev ∘ x)) x i ^ 2 * (Real.exp (tilt lg lam (line x)) * Real.exp (tilt lg lam (line (rev ∘ i))) * V (line x) (line (rev ∘ i)))) ≤ ∑ i, 27 * ((∑ a, fold K.base b (pair x) (a +ᵥ i)) ^ 2 * F (four K.ρ (pair x)) (four K.ρ i) / 3)
  rw [← pair_bij.sum_comp, ← revs.bijective.sum_comp]
  --> ⊢ ∑ i, 81 * κ ^ 256 * (… x (rev ∘ i) ^ 2 * (Real.exp (tilt lg lam (line x)) * Real.exp (tilt lg lam (line (rev ∘ rev ∘ i))) * V (line x) (line (rev ∘ rev ∘ i)))) ≤ ∑ i, 27 * ((∑ a, fold K.base b (pair x) (a +ᵥ pair i)) ^ 2 * F (four K.ρ (pair x)) (four K.ρ (pair i)) / 3)
  refine sum_le_sum fun z _ => ?_
  --> z : ZMod 2 → Edge;  x✝ : z ∈ univ
  --> ⊢ 81 * κ ^ 256 * (… x (rev ∘ z) ^ 2 * (Real.exp (tilt lg lam (line x)) * Real.exp (tilt lg lam (line (rev ∘ rev ∘ z))) * V (line x) (line (rev ∘ rev ∘ z)))) ≤ 27 * ((∑ a, fold K.base b (pair x) (a +ᵥ pair z)) ^ 2 * F (four K.ρ (pair x)) (four K.ρ (pair z)) / 3)
  rw [h.1]
  --> ⊢ … ≤ 27 * (… * F (four false (pair x)) (four false (pair z)) / 3)
  have : _ ≤ F (line x) (line z) := mul_le_mul_of_nonneg_right (mul_le_mul (l x) (l z) (by positivity) (l0 _)) (hV.1 ..)
  --> this : (K.g (pair x).1 * K.g (pair x).2) ^ 2 * Real.exp (tilt lg lam (line x)) * ((K.g (pair z).1 * K.g (pair z).2) ^ 2 * Real.exp (tilt lg lam (line z))) * V (line x) (line z) ≤ F (line x) (line z)
  grw [← line, ← line, ← this]
  --> ⊢ … ≤ 27 * (… * ((K.g (pair x).1 * K.g (pair x).2) ^ 2 * Real.exp (tilt lg lam (line x)) * ((K.g (pair z).1 * K.g (pair z).2) ^ 2 * Real.exp (tilt lg lam (line z))) * V (line x) (line z)) / 3)
  have p (a : Z3) : pair (a +ᵥ z) = a +ᵥ pair z := by simp [pair]
  rw [← Matrix.mul_assoc, mul_pm revs, show Nn 2 * _ = _ * Nn 2 from Sector.comm (K.loop (.sh b) 2 []) ((K.row_inv (.sh b)).comm 1)]
  --> ⊢ 81 * κ ^ 256 * ((K.row 2 (T 1 1) (sh b) * Nn 2) x (rev ∘ rev ∘ z) ^ 2 * …) ≤ …
  apply le_of_eq
  simp [revs z, Nn, mul_add, sh_pow, K.row_two h, fold_wt, p, K.hg.2, h, hc, sum_three]; field
keep_only … (236 numbers)  in
lemma flip_bound (h : K.ρ = true ∧ K.v = fun e => ind (Viable true e))
    (h1 : ∀ (a : Fin 4 → Z3) (s : Four), ha (fun k => a k +ᵥ s k) = ha s) (h2 : ∀ s : Four, ha (fun k => rev (s k)) = -ha s)
    (k : Both (total lg id (midW K.w) (fun s t => flipW ha s * flipW ha t) · 0) (27 * κ ^ 256) Z0 Z) (hn : 2 ≤ n) (τ) :
    Sector.avg (K.loop (.sh τ) n (P n)) (T 1 1) ≤ mix Z0 Z n := by
  have l0 (s) : 0 ≤ flipW ha s := mul_nonneg ind_nonneg (Real.exp_nonneg _)
  have live (a : Z3) (h : Half) : (∃ c, Okay c (-1) 5 (-1) 2 ∧ cut c = a +ᵥ h) ↔ ∃ c, Okay c (-1) 5 (-1) 2 ∧ cut c = h :=
    (AddAction.surjective a).exists.trans (exists_congr fun c => okay_vadd.and (vadd_left_cancel_iff a (x := cut c)))
  rw [← show up K.ρ = @id Mid from h.1 ▸ funext up_true] at k
  --> k : Both (fun x => total lg (up K.ρ) (midW K.w) (fun s t => flipW ha s * flipW ha t) x 0) (27 * κ ^ 256) Z0 Z
  refine (div_le_iff₀' three_pos).2 (le_mix (k.bound (by positivity) (fun χ χ0 => K.corr_le hg
    ⟨fun s t => mul_nonneg (l0 s) (l0 t), by simp only [flipW, live, h1, implies_true]⟩ χ0 0) fun b => ?_) (fun b => ⟨?_, le_of_eq_of_le ?_
    (K.row_row (b := b) (τ := τ) (δ := (ha <| four K.ρ ·)) (by simp [four_vadd, h1]) (by simp [four_rev, h2]) hn), ?_⟩) hn)
  --> b : Z3
  --> ⊢ 27 * κ ^ 256 * ∑ s, ∑ t, Real.exp (ha (four K.ρ s)) * Real.exp (ha (four K.ρ t)) * fold K.wt b s t ^ 2 ≤ 27 * K.corr (fun s t => flipW ha s * flipW ha t) b 0
  · have l (s) : (K.v s.1 * K.v s.2) ^ 2 * Real.exp (ha (four K.ρ s)) ≤ flipW ha (four K.ρ s) := by
      simp only [h, sq, ← ind_and, and_self]
      --> ⊢ ind (Viable true s.1 ∧ Viable true s.2) * Real.exp (ha (four true s)) ≤ flipW ha (four true s)
      refine mul_le_mul_of_nonneg_right (ind_mono fun h k => ?_) (Real.exp_nonneg _)
      --> h : Viable true s.1 ∧ Viable true s.2;  k : Fin 4
      --> ⊢ ∃ c, Okay c (-1) 5 (-1) 2 ∧ cut c = four true s k
      exact Or.elim (by fin_cases k <;> simp [four]) (h.1.halves _) (h.2.halves _)
    simp only [corr, Finset.mul_sum, zero_vadd]
    --> ⊢ ∑ x, ∑ i, 27 * κ ^ 256 * (Real.exp (ha (four K.ρ x)) * Real.exp (ha (four K.ρ i)) * fold K.wt b x i ^ 2) ≤ ∑ x, ∑ i, 27 * (fold K.base b x i * (fold K.base b x i * (flipW ha (four K.ρ x) * flipW ha (four K.ρ i))))
    refine sum_le_sum fun s _ => sum_le_sum fun t _ => ?_
    --> s : Edge × Edge;  x✝¹ : s ∈ univ;  t : Edge × Edge;  x✝ : t ∈ univ
    --> ⊢ 27 * κ ^ 256 * (Real.exp (ha (four K.ρ s)) * Real.exp (ha (four K.ρ t)) * fold K.wt b s t ^ 2) ≤ 27 * (fold K.base b s t * (fold K.base b s t * (flipW ha (four K.ρ s) * flipW ha (four K.ρ t))))
    linear_combination (norm := skip) 27 * fold K.base b s t ^ 2 * mul_le_mul (l s) (l t) (by positivity) (l0 _)
    --> ⊢ … + 27 * fold K.base b s t ^ 2 * … - (27 * (fold K.base b s t * (fold K.base b s t * (flipW ha (four K.ρ s) * flipW ha (four K.ρ t)))) + 27 * fold K.base b s t ^ 2 * ((K.v s.1 * K.v s.2) ^ 2 * Real.exp (ha (four K.ρ s)) * ((K.v t.1 * K.v t.2) ^ 2 * Real.exp (ha (four K.ρ t))))) ≤ 0
    rw [fold_wt, hc]; /-> ⊢ 27 * κ ^ 256 * (… * ((1 / κ ^ 64) ^ 2 * (K.v s.1 * K.v s.2) * (K.v t.1 * K.v t.2) * fold K.base b s t) ^ 2) + … - … ≤ 0 -/ exact le_of_eq (by field)
  --> b : Z3  ⊢ 0 ≤ ∑ s, ∑ t, Real.exp (ha (four K.ρ s)) * Real.exp (ha (four K.ρ t)) * fold K.wt b s t ^ 2
  · positivity
  --> b : Z3
  --> ⊢ Sector.t (K.loop ⋯ n (P n)) (T 1 1) b = ∑ x, ∑ z, K.row n (P n) (sh τ) x z * K.row n (P n) (sh τ) (b +ᵥ x) z
  · simp [Sector.t, Sector.word_T, sh_pow, pm_tr revs, ← mul_assoc, mul_assoc _ (pm _) (pm _), pm_sq revs]
    --> ⊢ (sh b * K.row n (P n) (sh τ) * (K.row n (P n) (sh τ))ᵀ).trace = …
    rw [trace, ← sum_vadd b]
    --> ⊢ ∑ x, ….diag (b +ᵥ x) = …
    exact sum_congr rfl fun x _ => sum_congr rfl fun z _ => by simp [sh]
  --> b : Z3  ⊢ Sector.t (K.loop ⋯ n (P n)) (T 1 1) 1 ≤ Sector.t (K.loop ⋯ n (P n)) (T 1 1) b
  · revert b; /-> ⊢ ∀ (b : Z3), Sector.t (K.loop ⋯ n (P n)) (T 1 1) 1 ≤ Sector.t (K.loop ⋯ n (P n)) (T 1 1) b -/ simp [all_three, Sector.one_le_zero, (Sector.even _ (n := 0) (.inr rfl)).1]
end Kind
keep_only … (229 numbers)  in
open Kind in
theorem IsMetric.seed (hw : IsMetric w) (κ0 : 0 < κ) : SeedBridge w κ (64 * (value - Real.log κ)) := by
  rintro L0 L H0 H Z0 Z ⟨lg, lam, V, ha, A⟩
  --> L0 L H0 H Z0 Z : ℝ;  lg : Half → Half → ℝ;  lam : Four → ℝ;  V : Four → Four → ℝ;  ha : Four → ℝ
  --> A : SeedBy w lg lam V ha κ L0 L H0 H Z0 Z
  --> ⊢ ∃ ring S, Model ring S (64 * (value - Real.log κ)) ∧ Seeds (ring (T 1 1)) L0 L H0 H ∧ ∀ n ≥ 2, ∀ (W : ℕ) [inst : NeZero W], 8 * n = W → (Factors w κ W n L0 L H0 Z0 Z fun τ => (ring (P n) τ).evenBulk (S (P n) τ)) ∧ ∀ (τ : Z3) (lam : ℝ), lam ≠ 0 → ∀ (u : CT.Two W → ℝ), u ≠ 0 → (M w κ W τ * Evens W) ^ 8 *ᵥ u = lam • u → (ring (P n) τ).Eig lam
  have lgs (a b : Z3) (h k) : lg (a +ᵥ h) (b +ᵥ k) = lg h k := by rw [A.lg_shift, A.lg_symm, A.lg_shift, A.lg_symm]
  let g (e) := ind (Viable false e) * Real.exp (lg (low e) (low (fl false e)) / 2)
  have hg : IsGauge false g := by
    have a := alive_gauge false
    --> a : IsGauge false fun e => ind (Viable false e)
    have r : ∀ e, low (rev e) = rev (low e) := by simp [cut_surj.forall]
    refine ⟨fun _ => mul_nonneg ind_nonneg (Real.exp_nonneg _), by simp [g, a.2, lgs], fun e => by simp [g, a.3, A.lg_symm (low e)], fun c h => ?_⟩
    --> c : Conf;  h : Okay c (-1) 2 (-1) 5 ∧ Okay (fun x y => c x (mir false y)) (-1) 2 (-1) 5
    --> ⊢ g (west c) * g (rev (west c)) = 1
    rw [mul_mul_mul_comm, a.4 c h, ← rev_fl, r, r, A.lg_odd, ← Real.exp_add, ← add_div]; /-> ⊢ 1 * Real.exp ((lg (low (west c)) (low (fl false (west c))) + -lg (low (west c)) (low (fl false (west c)))) / 2) = 1 -/ simp
  have g2 (e) : gsq lg e = g e ^ 2 := by
    rw [sq, mul_mul_mul_comm, ← ind_and, ← Real.exp_add, and_self, alive_iff, add_halves, fl, low_cut]; /-> ⊢ gsq lg e = ind (∃ c, Okay c (-1) 10 (-1) 2 ∧ cut c = e) * Real.exp (lg (low e) (cut fun x y => fill e (mir false x) y)) -/ rfl
  obtain ⟨K, h, rfl', hc⟩ : ∃ K : Kind, (K.ρ = false ∧ K.v = K.g) ∧ g = K.g ∧ K.c = 1 / κ ^ 64 :=
    ⟨⟨false, 1, g, g, 1 / κ ^ 64, hw.ite False, fun _ => rfl, hg, hg, by positivity⟩, ⟨rfl, rfl⟩, rfl, rfl⟩
  rw [rfl'] at hg g2
  --> g2 : ∀ (e : Edge), gsq lg e = K.g e ^ 2;  hg : IsGauge false K.g
  let F : Kind := ⟨true, w, K.g, _, K.c, hw, nofun, hg, alive_gauge _, K.c0⟩
  have hH : Bound (fun a => hs2 ((K.ring (T 1 1) a).N * (K.ring (T 1 1) a).B)) H0 H := by
    convert K.seed_bound (lam := fun s => lg (s 0) (s 1) + lg (s 2) (s 3)) (V := 1) (L0 := H0) (L := H) g2 κ0 hc h (by simp [lgs])
      (by simp [Blind]) (by simpa [blockW] using A.hs) using 2
    --> x✝ : Z3
    --> ⊢ hs2 ((K.ring (T 1 1) x✝).N * (K.ring (T 1 1) x✝).B) = ∑ x, ∑ z, (Nn 2 * (K.row 2 (T 1 1) (sh x✝) * pm fun x => rev ∘ x)) x z ^ 2 * (Real.exp (tilt lg (fun s => lg (s 0) (s 1) + lg (s 2) (s 3)) (line x)) * Real.exp (tilt lg (fun s => lg (s 0) (s 1) + lg (s 2) (s 3)) (line (rev ∘ z))) * 1 (line x) (line (rev ∘ z)))
    rw [K.ring_eq (n := 2) rfl]
    --> ⊢ hs2 ((K.loop ⋯ 2 (T 1 1)).N * (K.loop ⋯ 2 (T 1 1)).B) = …
    simp only [tilt, sub_self, Real.exp_zero, Pi.one_apply, mul_one]; /-> ⊢ hs2 ((K.loop ⋯ 2 (T 1 1)).N * …) = ∑ x, ∑ x_1, (Nn 2 * (K.row 2 (T 1 1) (sh x✝) * pm fun x => rev ∘ x)) x x_1 ^ 2 -/ rfl
  obtain ⟨s, hL, hs⟩ : ∃ s, Bound s L0 L ∧ ∀ a, 0 ≤ s a ∧ ∀ l, (K.ring (T 1 1) a).Eig l → l ^ 2 ≤ s a := by
    refine ⟨_, K.seed_bound g2 κ0 hc h A.lam_shift ⟨fun s t => (A.W_inv s t).1.le, A.W_shift⟩ A.slope, fun a =>
      (and_iff_left_of_imp fun p l e => ?_).2 (sum_nonneg fun _ _ => sum_nonneg fun _ _ =>
        mul_nonneg (sq_nonneg _) (mul_nonneg (by positivity) (A.W_inv ..).1.le))⟩
    --> a : Z3
    --> p : 0 ≤ ∑ x, ∑ z, (Nn 2 * (K.row 2 (T 1 1) (sh a) * pm fun x => rev ∘ x)) x z ^ 2 * (Real.exp (tilt lg lam (line x)) * Real.exp (tilt lg lam (line (rev ∘ z))) * V (line x) (line (rev ∘ z)))
    --> l : ℝ;  e : (K.ring (T 1 1) a).Eig l
    --> ⊢ l ^ 2 ≤ ∑ x, ∑ z, (Nn 2 * (K.row 2 (T 1 1) (sh a) * pm fun x => rev ∘ x)) x z ^ 2 * (Real.exp (tilt lg lam (line x)) * Real.exp (tilt lg lam (line (rev ∘ z))) * V (line x) (line (rev ∘ z)))
    obtain rfl | l0 := eq_or_ne l 0
    --> e : (K.ring (T 1 1) a).Eig 0
    --> ⊢ 0 ^ 2 ≤ ∑ x, ∑ z, (Nn 2 * (K.row 2 (T 1 1) (sh a) * pm fun x => rev ∘ x)) x z ^ 2 * (Real.exp (tilt lg lam (line x)) * Real.exp (tilt lg lam (line (rev ∘ z))) * V (line x) (line (rev ∘ z)))
    · rwa [zero_pow two_ne_zero]
    --> l0 : l ≠ 0
    rw [K.ring_eq (n := 2) rfl, ← Sector.eig_iff _ l0] at e
    --> e : Eigen ((K.loop ⋯ 2 (T 1 1)).N * (K.loop ⋯ 2 (T 1 1)).B) l
    have t (x) : tilt lg lam (line (rev ∘ x)) = -tilt lg lam (line x) := by simp only [line_rev, tilt, A.lam_odd, A.lg_odd]; /-> ⊢ -lam (line x) - (-lg (line x 0) (line x 1) + -lg (line x 2) (line x 3)) = -(lam (line x) - (lg (line x 0) (line x 1) + lg (line x 2) (line x 3))) -/ ring
    simp only [t]
    --> ⊢ l ^ 2 ≤ ∑ x, ∑ x_1, … x x_1 ^ 2 * (Real.exp (tilt lg lam (line x)) * Real.exp (-tilt lg lam (line x_1)) * V (line x) (line (rev ∘ x_1)))
    refine e.sq_le (W := fun x z => V (line x) (line (rev ∘ z))) (tilt lg lam <| line ·) fun x z => ?_
    --> x z : ZMod 2 → Edge
    --> ⊢ 0 < V (line x) (line (rev ∘ z)) ∧ 1 / V (line x) (line (rev ∘ z)) + 1 / V (line z) (line (rev ∘ x)) ≤ 2
    simpa only [← line_rev, revs z, A.W_symm (line z)] using A.W_inv (line x) (line (rev ∘ z))
  obtain ⟨S, t, hS⟩ := K.turns h
  --> S : (w : List Bool) → (b : Z3) → Matrix (K.ring w b).ι (K.ring w b).ι ℝ;  t : Turns K.ring S
  --> hS : ∀ (k : ℕ) [inst : NeZero k] (b : Z3), (K.ring (P (2 * k)) b).evenBulk (S (P (2 * k)) b) = (K.loop ⋯ (2 * k) (P (2 * k))).evenBulk (pm (hop b k))
  refine ⟨K.ring, S, by simpa [hc, mul_sub, ← sub_eq_add_neg] using K.model h t, ⟨hH, s, hL, fun a => (hs a).2⟩, fun n hn W _ hW => ?_⟩
  --> n : ℕ;  hn : n ≥ 2;  W : ℕ;  x✝ : NeZero W;  hW : 8 * n = W
  --> ⊢ (Factors w κ W n L0 L H0 Z0 Z fun τ => (K.ring (P n) τ).evenBulk (S (P n) τ)) ∧ ∀ (τ : Z3) (lam : ℝ), lam ≠ 0 → ∀ (u : CT.Two W → ℝ), u ≠ 0 → … → (K.ring (P n) τ).Eig lam
  have : NeZero n := ⟨by omega⟩
  choose h3 h4 using fun τ => K.halved hW h.1 F ⟨rfl, rfl, rfl⟩ hc (F.flip_bound g2 κ0 hc ⟨rfl, rfl⟩ A.ha_shift A.ha_odd A.flip hn τ)
  --> h3 : ∀ (τ : Z3), Factor F.w κ W τ (mix Z0 Z n) (Sector.avg (K.ring (P n) τ) (T 1 1)) ((K.loop ⋯ n (P n)).evenBulk (pm (hop τ (if 16 ∣ W then W / 16 else 0))))
  --> h4 : ∀ (τ : Z3) (l : ℝ), l ≠ 0 → Eigen ((M F.w κ W τ * Evens W) ^ 8) l → (K.ring (P n) τ).Eig l
  have d (a b) := K.z_dual h (T 1 1) a (T 1 1) b nofun nofun
  --> d : ∀ (a b : Z3), z K.ring (T 1 1) a (T 1 1) b = z K.ring (T 1 1) b (T 1 1) a
  refine ⟨⟨_, fun τ => ⟨⟨_, h3 τ, fun e => ?_⟩, fun _ _ a b => ?_⟩⟩, fun τ l l0 u u0 e => h4 τ l l0 ⟨u, u0, e⟩⟩
  --> τ : Z3;  e : n % 2 = 0
  --> ⊢ (K.loop ⋯ n (P n)).evenBulk (pm (hop τ (if 16 ∣ W then W / 16 else 0))) = (fun τ => …) τ
  · obtain ⟨k, rfl⟩ := Nat.dvd_of_mod_eq_zero e
    --> k : ℕ;  hn : 2 * k ≥ 2;  hW : 8 * (2 * k) = W;  this : NeZero (2 * k)
    --> h3 : ∀ (τ : Z3), Factor F.w κ W τ (mix Z0 Z (2 * k)) (Sector.avg (K.ring (P (2 * k)) τ) (T 1 1)) ((K.loop ⋯ (2 * k) (P (2 * k))).evenBulk …)
    --> h4 : ∀ (τ : Z3) (l : ℝ), l ≠ 0 → Eigen ((M F.w κ W τ * Evens W) ^ 8) l → (K.ring (P (2 * k)) τ).Eig l
    --> e : 2 * k % 2 = 0
    --> ⊢ (K.loop ⋯ (2 * k) (P (2 * k))).evenBulk … = (fun τ => (K.ring (P (2 * k)) τ).evenBulk (S (P (2 * k)) τ)) τ
    rw [if_pos (by omega), show W / 16 = k by omega]
    --> ⊢ … (pm (hop τ k)) = …
    exact (@hS k ⟨by omega⟩ τ).symm
  --> τ : Z3
  --> a : (√L0 ^ (n - 2) + 2 * √x✝¹ ^ (n - 2)) * H0 < Sector.avg (K.ring (P n) 0) (T 1 1) + 2 * Sector.avg (K.ring (P n) 1) (T 1 1)
  --> b : √L0 ^ n + 2 * √x✝ ^ n + 3 * √(H0 - x✝¹) ^ n < Sector.avg (K.ring (P n) 0) (T 1 1) + 2 * Sector.avg (K.ring (P n) 1) (T 1 1)
  --> ⊢ Sector.avg (K.ring (P n) τ) (T 1 1) ≤ mix L0 L n + 5 / 3 * √(H0 - x✝) ^ n
  exact Sector.plain_le (u := K.ring (T 1 1)) (p := K.ring (P n)) hn (d 1 0)
    (fun a => (d a 2).trans ((Sector.even _ (n := 0) (.inr rfl)).1.trans (d 1 a)))
    (fun a b => K.z_dual h _ b _ a (by simp [P, this.1]) nofun) ((Sector.hs2_N _).1 ▸ hH.1) hL hs a b τ
end
end Mir
end

section -- Z.A.OkBase
keep_only 12366 129837 245028 271753 283441 329073 362404 425184 437282 459283 470469 481165 492082 512425 626211 646949 690737 693401 80083 804210 855613 88251 963477
end

section -- Z.A.OkTrial
keep_only … (27 numbers) 
end

section -- Z.A.OkJoin
keep_only … (32 numbers) 
end

section -- Z.A.OkPlay
keep_only 107640 166085 197288 213702 271753 309072 314986 324550 329073 334933 34916 356805 391476 405344 437282 481165 512425 692195 693401 80083 880429 88161 943583 971999
end

section -- Z.A.Facts
keep_only
theorem Facts.okBase (h : Facts) : Sw.OkBase := ⟨h.A0, h.A1, h.A2, h.A3, h.A4⟩
theorem Facts.okTrial (h : Facts) : Sw.OkTrial := ⟨h.A5, h.A6, h.A7, h.A8, h.A9, h.A10⟩
theorem Facts.okJoin (h : Facts) : Sw.OkJoin := ⟨h.A11, h.A12, h.A13, h.A14, h.A15⟩
theorem Facts.okPlay (h : Facts) : Sw.OkPlay := ⟨h.A16, h.A17, h.A18⟩
end

section -- Z.A.Code
keep_only … (491 numbers) 
/-! Words are chains `a ::₃ b ::₃ 0`, and the tactic `trits [f, ..]` runs digit code on them. Then exponentials and coins. -/
namespace Sw
open Numerics Mir Finset Chance Prob
noncomputable section
def dom (p : ℕ) : Col := fun i => ((p / 9 ^ i : ℕ), (p / 9 ^ i / 3 : ℕ))
variable {a b : Z3} {k m n : ℕ} {f g : Col} {x y : ℝ}
lemma trit_eta (n : ℕ) : n ::₃ n / 3 = n := by rw [trit_def, ZMod.val_natCast, Nat.mod_add_div]
lemma Atri_eq (a b c : ℕ) : Atri a b c = if Tri a b c then 1 else 0 := by simp only [Atri, ite_not, ZMod.natCast_eq_natCast_iff']
lemma forall_trit {P : ℕ → Prop} (h : k % 3 = 0) : (∀ i < k, P i) ↔ ∀ a, ∀ i < k / 3, P (a ::₃ i) :=
  ⟨fun H _ _ l => H _ ((trit_lt h).2 l), fun H i _ => trit_eta i ▸ H _ _ (by omega)⟩
lemma sum_trit {M} [AddCommMonoid M] (f : ℕ → M) (h : k % 3 = 0) : ∑ i ∈ range k, f i = ∑ a, ∑ i ∈ range (k / 3), f (a ::₃ i) := by
  have := sum_digits 3 (k / 3) fun a i => f (a + 3 * i)
  --> this : ∑ r ∈ range (3 * (k / 3)), f (r % 3 + 3 * (r / 3)) = ∑ a ∈ range 3, ∑ b ∈ range (k / 3), f (a + 3 * b)
  simp only [Nat.mod_add_div, Nat.mul_div_cancel' (Nat.dvd_of_mod_eq_zero h)] at this
  --> this : ∑ x ∈ range k, f x = ∑ a ∈ range 3, ∑ b ∈ range (k / 3), f (a + 3 * b)
  simp only [trit_def]
  --> ⊢ ∑ i ∈ range k, f i = ∑ x, ∑ x_1 ∈ range (k / 3), f (ZMod.val x + 3 * x_1)
  exact this.trans (sum_range _)
keep_only … (48 numbers)  in
lemma word_lt (n f) : word n f < 9 ^ n := by
  induction n generalizing f with
  --> ⊢ word 0 f < 9 ^ 0
  | zero => exact one_pos
  --> ih : ∀ (f : Col), word n f < 9 ^ n  ⊢ word (n + 1) f < 9 ^ (n + 1)
  | succ n ih => have := ih (f <| · + 1); /-> this : (word n fun x => f (x + 1)) < 9 ^ n -/ rw [word, trit_lt, trit_lt] <;> omega
lemma word_eq : word n f = word n g ↔ ∀ i < n, f i = g i := by
  induction n generalizing f g with
  --> ⊢ word 0 f = word 0 g ↔ ∀ i < 0, f i = g i
  | zero => simp [word]
  --> ih : ∀ {f g : Col}, word n f = word n g ↔ ∀ i < n, f i = g i
  --> ⊢ word (n + 1) f = word (n + 1) g ↔ ∀ i < n + 1, f i = g i
  | succ n ih => simp only [word, trit_inj, ih, Nat.forall_lt_succ_left, Prod.ext_iff, and_assoc]
lemma word_add (m n f) : word (m + n) f = word m f + 9 ^ m * word n fun i => f (i + m) := by
  induction m generalizing f with
  --> ⊢ word (0 + n) f = word 0 f + 9 ^ 0 * word n fun i => f (i + 0)
  | zero => simp [word]
  --> ih : ∀ (f : Col), word (m + n) f = word m f + 9 ^ m * word n fun i => f (i + m)
  --> ⊢ word (m + 1 + n) f = word (m + 1) f + 9 ^ (m + 1) * word n fun i => f (i + (m + 1))
  | succ m ih => rw [add_right_comm, word, ih]; simp only [word, trit_def, add_assoc]; /-> ⊢ ZMod.val (f 0).1 + 3 * (ZMod.val (f 0).2 + 3 * ((word m fun i => f (i + 1)) + 9 ^ m * word n fun i => f (i + (m + 1)))) = ZMod.val (f 0).1 + (3 * (ZMod.val (f 0).2 + 3 * word m fun i => f (i + 1)) + …) -/ ring
lemma word_split (h : m ≤ n) : word n f / 9 ^ m = word (n - m) (fun i => f (i + m)) ∧ word n f % 9 ^ m = word m f :=
  (Nat.div_mod_unique (by positivity)).2 ⟨by rw [← word_add, Nat.add_sub_cancel' h], word_lt ..⟩
keep_only … (51 numbers)  in
lemma word_dom (n p) : word n (dom p) = p % 9 ^ n := by
  induction n with
  --> ⊢ word 0 (dom p) = p % 9 ^ 0
  | zero => exact (Nat.mod_one _).symm
  --> ih : word n (dom p) = p % 9 ^ n  ⊢ word (n + 1) (dom p) = p % 9 ^ (n + 1)
  | succ n ih => rw [word_add, Nat.mod_pow_succ, ih]; simp only [word, dom, trit_def, ZMod.val_natCast, zero_add]; congr 2; /-> ⊢ p / 9 ^ n % 3 + 3 * (p / 9 ^ n / 3 % 3 + 3 * 0) = p / 9 ^ n % 9 -/ omega
lemma dom_word : ∀ i < n, dom (word n f) i = f i := word_eq.1 ((word_dom ..).trans (word_split le_rfl).2)
lemma AB_eq (i : ℕ) : AB i = if Nine (i, ↑(i / 3), ↑(i / 9)) (↑(i / 27), ↑(i / 81), ↑(i / 243)) (↑(i / 729), ↑(i / 2187), ↑(i / 6561)) then 1 else 0 := by
  simp only [AB, Atri_eq, ite_zero_mul_ite_zero, and_assoc]; /-> ⊢ (if Tri ↑i ↑(i / 3) ↑(i / 9) ∧ Tri ↑(i / 27) ↑(i / 81) ↑(i / 243) ∧ Tri ↑(i / 729) ↑(i / 2187) ↑(i / 6561) ∧ Tri ↑i ↑(i / 27) ↑(i / 729) ∧ Tri ↑(i / 3) ↑(i / 81) ↑(i / 2187) ∧ Tri ↑(i / 9) ↑(i / 243) ↑(i / 6561) ∧ Tri ↑i ↑(i / 81) ↑(i / 6561) ∧ Tri ↑(i / 9) ↑(i / 81) ↑(i / 729) then 1 * 1 * 1 * 1 * 1 * 1 * 1 * 1 else 0) = … -/ rfl
lemma nine_tp {a b c} : Nine a b c → Nine (a.1, b.1, c.1) (a.2.1, b.2.1, c.2.1) (a.2.2, b.2.2, c.2.2)
  | ⟨a, b, c, d, e, f, g, h⟩ => ⟨d, e, f, a, b, c, g, h.symm⟩
keep_only … (34 numbers)  in
lemma AO_eq (p q r s t u : Dom) : AO (s ::₉ t ::₉ u ::₉ p ::₉ q ::₉ r ::₉ 0) = if Link (p, q, r) (s, t, u) then 1 else 0 := by
  trits [AO, AB_eq, ite_zero_mul_ite_zero]
  --> ⊢ (if Nine (p.1, q.1, r.1) (p.2, q.2, r.2) (s.1, t.1, u.1) ∧ Nine (p.2, q.2, r.2) (s.1, t.1, u.1) (s.2, t.2, u.2) then 1 else 0) = …
  exact if_congr ⟨.imp nine_tp nine_tp, .imp nine_tp nine_tp⟩ rfl rfl
keep_only … (67 numbers)  in
lemma Apick_eq (w : ℕ → ℕ) (h : k < 9) (l : n < w k) :
    Apick (∑ i ∈ range k, w i + n) (w 0) (w 1) (w 2) (w 3) (w 4) (w 5) (w 6) (w 7) (w 8) = k + 16 * n := by
  interval_cases k <;> simp [Apick, sum_range_succ, add_assoc, l, Nat.add_sub_add_left]
lemma flag {p : Prop} {_ : Decidable p} (h : (if p then 1 else 0 : ℕ) = 1) : p := by_contra fun k => by simp [k] at h
@[simp] lemma ex_zero : ex 0 = 1 := by simp [ex]
lemma ex_add : ex (x + y) = ex x * ex y := by simp only [ex, add_div, Real.exp_add]
lemma ex_sub : ex (x - y) = ex x / ex y := by simp only [ex, sub_div, Real.exp_sub]
@[gcongr] lemma ex_le (h : x ≤ y) : ex x ≤ ex y := Real.exp_le_exp.2 (by linarith)
lemma ex_le_one (h : x ≤ 0) : ex x ≤ 1 := ex_zero ▸ ex_le h
lemma AX_eq : AX k = ex k := rfl
keep_only … (56 numbers)  in
lemma Aexp_eq : Aexp m n = ex (m - n) := by
  rcases le_total m n with h | h <;> simp [Aexp, AX_eq, h, ex_sub]
lemma Aup_le : Aup n y ≤ n := by induction n generalizing y <;> rw [Aup] <;> grind
lemma Aup_neg (h : y < 0) : Aup n y = 0 := by rw [Aup, if_pos (.inr h)]
keep_only … (116 numbers)  in
lemma Aup_succ : Aup (n + 1) y = Aup n (y - 1) + if 0 ≤ y then 1 else 0 := by
  split_ifs with h
  --> h : 0 ≤ y  ⊢ Aup (n + 1) y = Aup n (y - 1) + 1
  · rw [Aup]; /-> ⊢ (if n + 1 = 0 ∨ y < 0 then 0 else Aup (n + 1 - 1) (y - 1) + 1) = Aup n (y - 1) + 1 -/ simp [h]
  --> h : ¬0 ≤ y  ⊢ Aup (n + 1) y = Aup n (y - 1) + 0
  · rw [Aup_neg, Aup_neg] <;> linarith
keep_only … (150 numbers)  in
lemma Aup_near (h : -1 ≤ y) (l : y < n) : y < Aup n y ∧ Aup n y ≤ y + 1 := by
  induction n generalizing y <;> rcases lt_or_ge y 0 with e | e
  case succ.inr n ih => push_cast [Aup_succ, if_pos e] at l ⊢; /-> ih : ∀ {y : ℝ}, -1 ≤ y → y < ↑n → y < ↑(Aup n y) ∧ ↑(Aup n y) ≤ y + 1;  e : 0 ≤ y;  l : y < ↑n + 1  ⊢ y < ↑(Aup n (y - 1)) + 1 ∧ ↑(Aup n (y - 1)) + 1 ≤ y + 1 -/ constructor <;> linarith [@ih (y - 1) (by linarith) (by linarith)]
  --> l : y < ↑0;  e : y < 0  ⊢ y < ↑(Aup 0 y) ∧ ↑(Aup 0 y) ≤ y + 1
  all_goals rw [Aup_neg, Nat.cast_zero] <;> grind
lemma Adither_le : Adither n x k ≤ n := Aup_le
keep_only … (233 numbers)  in
lemma le_Adither (j) (h : x ≤ 1) : n * x ≤ Ex fun d => Adither n x (randint d j 1073741824) := by
  suffices ∀ x y : ℝ, x ≤ n → x ≤ y → x ≤ Ex fun d => Aup n (y - randint d j 1073741824 / 1073741824) from
    this _ _ (mul_le_of_le_one_right n.cast_nonneg h) (by norm_num)
  --> ⊢ ∀ (x y : ℝ), x ≤ ↑n → x ≤ y → x ≤ Ex fun d => ↑(Aup n (y - ↑(randint d j 1073741824) / 1073741824))
  induction n <;> intro x y h l
  --> h✝ : x✝ ≤ 1;  y : ℝ;  h : x ≤ ↑0;  l : x ≤ y
  --> ⊢ x ≤ Ex fun d => ↑(Aup 0 (y - ↑(randint d j 1073741824) / 1073741824))
  · exact h.trans (le_Ex (by simp))
  --> h✝ : x✝ ≤ 1
  --> a✝ : ∀ (x y : ℝ), x ≤ ↑n✝ → x ≤ y → x ≤ Ex fun d => ↑(Aup n✝ (y - ↑(randint d j 1073741824) / 1073741824))
  --> y : ℝ;  h : x ≤ ↑(n✝ + 1);  l : x ≤ y
  --> ⊢ x ≤ Ex fun d => ↑(Aup (n✝ + 1) (y - ↑(randint d j 1073741824) / 1073741824))
  rename_i n ih
  --> ih : ∀ (x y : ℝ), x ≤ ↑n → x ≤ y → x ≤ Ex fun d => ↑(Aup n (y - ↑(randint d j 1073741824) / 1073741824))
  --> h : x ≤ ↑(n + 1)  ⊢ x ≤ Ex fun d => ↑(Aup (n + 1) (y - ↑(randint d j 1073741824) / 1073741824))
  have k : min x 1 ≤ Pr fun d => 0 ≤ y - randint d j 1073741824 / 1073741824 := by
    grw [← le_Pr_randint (n := 1073741824) j 0 ⌈min x 1 * 1073741824⌉₊ (by simp) fun d _ => by
      --> h✝ : x✝¹ ≤ 1;  d : Draw;  x✝ : 0 ≤ randint d j 1073741824
      --> ⊢ randint d j 1073741824 < 0 + ⌈min x 1 * 1073741824⌉₊ → 0 ≤ y - ↑(randint d j 1073741824) / 1073741824
      rw [zero_add, Nat.lt_ceil]; intro; linarith [min_le_left x 1], ← Nat.le_ceil]
    --> ⊢ min x 1 ≤ min x 1 * 1073741824 / ↑1073741824
    simp
  push_cast [Aup_succ] at h ⊢
  --> h : x ≤ ↑n + 1
  --> ⊢ x ≤ Ex fun d => ↑(Aup n (y - … - 1)) + if 0 ≤ y - ↑(randint d j 1073741824) / 1073741824 then 1 else 0
  grw [Ex_add, Ex_ite 1, ← k]
  --> ⊢ x ≤ (Ex fun d => ↑(Aup n (y - ↑(randint d j 1073741824) / 1073741824 - 1))) + min x 1 * 1
  rcases le_total x 1 with e | e
  --> e : x ≤ 1
  · simpa [e] using Ex_nonneg (by simp)
  --> e : 1 ≤ x
  · simp only [sub_right_comm y _ 1]; /-> ⊢ x ≤ (Ex fun d => ↑(Aup n (y - 1 - ↑(randint d j 1073741824) / 1073741824))) + min x 1 * 1 -/ linarith [ih (x - 1) (y - 1) (by linarith) (by linarith), min_eq_right e]
variable [OkBase]
keep_only … (161 numbers)  in
lemma AE_near (k : ℕ) : ex k < AE k ∧ AE k < 1.00000001 * ex k + 1 := by
  simp only [AE]
  --> ⊢ ex ↑k < ↑(if k < 88064 then AET (k - 0) else Abig k) ∧ ↑(if k < 88064 then AET (k - 0) else Abig k) < 1.00000001 * ex ↑k + 1
  split_ifs with h
  --> h : k < 88064  ⊢ ex ↑k < ↑(AET (k - 0)) ∧ ↑(AET (k - 0)) < 1.00000001 * ex ↑k + 1
  · exact OkBase.exp.2 k h
  --> h : ¬k < 88064  ⊢ ex ↑k < ↑(Abig k) ∧ ↑(Abig k) < 1.00000001 * ex ↑k + 1
  have : ex k ≤ 2 ^ k := by
    rw [ex, div_eq_mul_inv, Real.exp_nat_mul]
    --> ⊢ Real.exp 2048⁻¹ ^ k ≤ 2 ^ k
    exact pow_le_pow_left₀ (Real.exp_nonneg _) ((Real.exp_bound_div_one_sub_of_interval (by norm_num) (by norm_num)).trans (by norm_num)) _
  have := @ex_pos k
  --> this : 0 < ex ↑k
  have : ex k < Abig k ∧ Abig k ≤ ex k + 1 := @Aup_near (2 ^ k + 1) _ (by linarith) (by push_cast; /-> ⊢ ex ↑k < 2 ^ k + 1 -/ linarith)
  exact ⟨this.1, by linarith⟩
keep_only … (225 numbers)  in
lemma Acoin_near (j) (h : m ≤ n) : ex (m - n) ≤ Pr (Acoin · j m n ≠ 0) ∧ Pr (Acoin · j m n ≠ 0) ≤ ex (m - n) + 1.1e-8 := by
  have e := abs_lt.1 OkBase.exp.1
  --> e : -0.5 < AX 45056 - 3584912846.5 ∧ AX 45056 - 3584912846.5 < 0.5
  have l := @ex_le_one (m - n) (by simpa)
  --> l : ex (↑m - ↑n) ≤ 1
  have p := @ex_pos (m - n)
  --> p : 0 < ex (↑m - ↑n)
  have k := AE_near (45056 - (n - m))
  --> k : ex ↑(45056 - (n - m)) < ↑(AE (45056 - (n - m))) ∧ ↑(AE (45056 - (n - m))) < 1.00000001 * ex ↑(45056 - (n - m)) + 1
  have this (a b : ℕ) : ex ↑(a - b) = max 1 (ex a * ex (-b)) := by
    rw [← ex_add, ← ex_zero, ← Monotone.map_max @ex_le, ← sub_eq_add_neg]
    --> ⊢ ex ↑(a - b) = ex (max 0 (↑a - ↑b))
    rcases le_total a b with h | h <;> simp [h]
  rw [this, Nat.cast_sub h, neg_sub, ← AX_eq] at k
  --> k : max 1 (AX 45056 * ex (↑m - ↑n)) < ↑(AE (45056 - (n - m))) ∧ ↑(AE (45056 - (n - m))) < 1.00000001 * max 1 (AX 45056 * ex (↑m - ↑n)) + 1
  unfold Acoin
  --> ⊢ (ex (↑m - ↑n) ≤ Pr fun x => (if randint x j 3584912846 < AE (45056 - (n - m)) then 1 else 0) ≠ 0) ∧ (Pr fun x => (if randint x j 3584912846 < AE (45056 - (n - m)) then 1 else 0) ≠ 0) ≤ ex (↑m - ↑n) + 11e-9
  generalize AE _ = N at k ⊢
  --> N : ℕ
  --> k : max 1 (AX 45056 * ex (↑m - ↑n)) < ↑N ∧ ↑N < 1.00000001 * max 1 (AX 45056 * ex (↑m - ↑n)) + 1
  --> ⊢ (ex (↑m - ↑n) ≤ Pr fun x => (if randint x j 3584912846 < N then 1 else 0) ≠ 0) ∧ (Pr fun x => (if randint x j 3584912846 < N then 1 else 0) ≠ 0) ≤ ex (↑m - ↑n) + 11e-9
  have this (M) : {r ∈ range M | r < N} = range (min M N) := by ext; /-> ⊢ a✝ ∈ {r ∈ range M | r < N} ↔ a✝ ∈ range (min M N) -/ simp
  simp only [ne_eq, ite_eq_right_iff, one_ne_zero, imp_false, not_not]
  --> ⊢ (ex (↑m - ↑n) ≤ Pr fun x => randint x j 3584912846 < N) ∧ (Pr fun x => randint x j 3584912846 < N) ≤ ex (↑m - ↑n) + 11e-9
  rw [Pr_randint j (by omega) (· < N), this, card_range]
  --> ⊢ ex (↑m - ↑n) ≤ ↑(min 3584912846 N) / ↑3584912846 ∧ ↑(min 3584912846 N) / ↑3584912846 ≤ ex (↑m - ↑n) + 11e-9
  have := mul_lt_mul_of_pos_right e.1 p
  --> this : -0.5 * ex (↑m - ↑n) < (AX 45056 - 3584912846.5) * ex (↑m - ↑n)
  have := mul_lt_mul_of_pos_right e.2 p
  --> this : (AX 45056 - 3584912846.5) * ex (↑m - ↑n) < 0.5 * ex (↑m - ↑n)
  push_cast
  --> ⊢ ex (↑m - ↑n) ≤ min 3584912846 ↑N / 3584912846 ∧ min 3584912846 ↑N / 3584912846 ≤ ex (↑m - ↑n) + 11e-9
  grind
end
end Sw
end

section -- Z.A.Defs
keep_only … (71 numbers) 
/-! The tori that A samples, and their weights. See docs/A.md. -/
namespace Sw
open Numerics Mir Finset
noncomputable section
lemma edge_nonneg {E} : 0 ≤ edge E := mul_nonneg ind_nonneg ex_pos.le
lemma leg_nonneg {c t} : 0 ≤ leg c t := mul_nonneg ind_nonneg ex_pos.le
lemma seam_nonneg {a x} : 0 ≤ seam a x := mul_nonneg ind_nonneg (mul_nonneg edge_nonneg edge_nonneg)
lemma sheet_nonneg {a x u y} : 0 ≤ sheet a x u y := mul_nonneg ind_nonneg (mul_nonneg leg_nonneg leg_nonneg)
lemma torus_nonneg {a b x y u v} : 0 ≤ torus a b x y u v := mul_nonneg (mul_nonneg seam_nonneg ex_pos.le) (mul_nonneg sheet_nonneg sheet_nonneg)
end
end Sw
end

section -- Z.A.Half
keep_only … (370 numbers) 
/-! The gauge on halves and edges: its symmetries, and that its masks miss no allowed pattern. -/
namespace Sw.Ga
open Numerics Mir Finset
noncomputable section
attribute [local irreducible] lo Anz Ash As Ar Atr Ad AD Afs Afm AC Aleg Aclip Am Arel Aamp Ajun Ameet Ago AB Alg Auh odd
variable {E F : Col} {c : Conf} {a b e : Z3} {g h k m n : ℕ}
def rv (E : Col) : Col := fun i => if i = 1 then E 2 else if i = 2 then E 1 else ((E i).2, (E i).1)
def tp (E : Col) : Col := [E 1, E 0, E 5, ((E 3).1, (E 4).1), ((E 3).2, (E 4).2), E 2, E 6, E 7, E 8].getI
def tint (E : Col) : Z3 := 2 * ((E 7).1 + (E 7).2 + (E 8).1 + (E 8).2)
def dye (g : ℕ) (E : Col) : Col := fun i => (act g (E i).1, act g (E i).2)
lemma Ash_eq : Ash g h = As g h + 729 * As g (h / 729) + 531441 * As g (h / 531441) := by simp only [Ash, As]
keep_only … (57 numbers)  in
lemma lo_eq : lo E = word 9 (tint E +ᵥ E) := by trits [lo, Anz, ↓Ash_eq, tint, Nat.cast_mul, Nat.cast_add, Nat.cast_ofNat]
keep_only … (108 numbers)  in
lemma lo_vadd : lo (a +ᵥ E) = lo E := by rw [lo_eq, lo_eq, vadd_vadd]; congr 2; trits [tint]; /-> ⊢ 2 * (a + (E 7).1 + (a + (E 7).2) + (a + (E 8).1) + (a + (E 8).2)) + a = 2 * ((E 7).1 + (E 7).2 + (E 8).1 + (E 8).2) -/ grind
lemma Ar_word : Ar (word 9 E) = word 9 (rv E) := by trits [rv]
keep_only … (56 numbers)  in
lemma Ar_lo : Ar (lo E) = lo (rv E) := by rw [lo_eq, lo_eq, Ar_word, show tint (rv E) = tint E by trits [tint, rv]; ring]; /-> ⊢ word 9 (rv (tint E +ᵥ E)) = word 9 (tint E +ᵥ rv E) -/ trits [rv]
lemma rv_rv : word 9 (rv (rv E)) = word 9 E := by trits [rv]
lemma Ar_Ar : Ar (Ar (lo E)) = lo E := by rw [lo_eq, Ar_word, Ar_word, rv_rv]
lemma word_cross : word 9 E % 531441 = word 6 E := by trits []
keep_only … (29 numbers)  in
lemma Atr_word : Atr (word 9 E) = word 9 (tp E) ∧ Atr (word 6 E) = word 6 (tp E) := by trits [tp]
lemma dye_val : dye a.val E = a +ᵥ E := by ext <;> simp [dye]
lemma tint_opp : tint (opp E) = tint E := by trits [tint, opp]; /-> ⊢ 2 * ((E 8).1 + (E 8).2 + (E 7).1 + (E 7).2) = 2 * ((E 7).1 + (E 7).2 + (E 8).1 + (E 8).2) -/ ring
keep_only … (85 numbers)  in
lemma bit (f : ℕ → ℕ) (n) : ∀ k < n, (∑ j ∈ range n, 2 ^ j * min 1 (f j)) / 2 ^ k % 2 = min 1 (f k) := by
  induction n generalizing f with
  --> ⊢ ∀ k < 0, (∑ j ∈ range 0, 2 ^ j * (1 ⊓ f j)) / 2 ^ k % 2 = 1 ⊓ f k
  | zero => simp
  | succ n ih =>
    --> ih : ∀ (f : ℕ → ℕ), ∀ k < n, (∑ j ∈ range n, 2 ^ j * (1 ⊓ f j)) / 2 ^ k % 2 = 1 ⊓ f k
    --> ⊢ ∀ k < n + 1, (∑ j ∈ range (n + 1), 2 ^ j * (1 ⊓ f j)) / 2 ^ k % 2 = 1 ⊓ f k
    simp only [Nat.forall_lt_succ_left, sum_range_succ', pow_succ', mul_assoc, ← mul_sum, ← Nat.div_div_eq_div_mul]
    --> ⊢ (2 * ∑ i ∈ range n, 2 ^ i * (1 ⊓ f (i + 1)) + 2 ^ 0 * (1 ⊓ f 0)) / 2 ^ 0 % 2 = 1 ⊓ f 0 ∧ ∀ m < n, (2 * ∑ i ∈ range n, 2 ^ i * (1 ⊓ f (i + 1)) + 2 ^ 0 * (1 ⊓ f 0)) / 2 / 2 ^ m % 2 = 1 ⊓ f (m + 1)
    exact ⟨by omega, fun k l => .trans (by congr 2; omega) (ih (f <| · + 1) k l)⟩
def Mem (m : ℕ) (a b : Z3) : Prop := m / 2 ^ (a ::₃ b ::₃ 0) % 2 = 1
lemma lt_nine (a b) : a ::₃ b ::₃ 0 < 9 := by trits []
keep_only … (26 numbers)  in
lemma Amem_eq : Amem m (a ::₃ b ::₃ 0) = m / 2 ^ (a ::₃ b ::₃ 0) % 2 := by
  have := lt_nine a b
  --> this : a ::₃ b ::₃ 0 < 9
  interval_cases a ::₃ b ::₃ 0 <;> trits [Amem, Abit, Nat.div_div_eq_div_mul]
lemma Mem.ne (h : Mem m a b) : m ≠ 0 := fun e => by simp [Mem, e] at h
keep_only … (102 numbers)  in
lemma Mem.step {p q r s t u} (h : Mem m a b) (k : Nine (p, r, t) (q, s, u) (a, b, e)) : Mem (Afs m (p ::₃ q ::₃ r ::₃ s ::₃ t ::₃ u ::₃ n)) b e := by
  have le (w j) : Ago m w j ≤ 1 := by
    have this (i j) : Amem m i * AB j ≤ 1 := by rw [AB_eq, Amem, Abit]; /-> ⊢ ((if i % 3 = 0 then if i < 3 then m else if i < 6 then m / 8 else m / 64 else if i % 3 = 1 then (if i < 3 then m else if i < 6 then m / 8 else m / 64) / 2 else (if i < 3 then m else if i < 6 then m / 8 else m / 64) / 4) % 2 * if Nine (↑j, ↑(j / 3), ↑(j / 9)) (↑(j / 27), ↑(j / 81), ↑(j / 243)) (↑(j / 729), ↑(j / 2187), ↑(j / 6561)) then 1 else 0) ≤ 1 -/ split_ifs <;> omega
    simp only [Ago, max_le_iff, this, and_self]
  have : Ago m (p ::₃ r ::₃ t ::₃ q ::₃ s ::₃ u ::₃ 0) (b ::₃ e ::₃ 0) = 1 := by
    have one : Amem m (0 ::₃ b ::₃ 0 + a.val) * AB (p ::₃ r ::₃ t ::₃ q ::₃ s ::₃ u ::₃ 0 ::₃ b ::₃ e ::₃ 0 + 729 * a.val) = 1 := by
      trits [val_eq, AB_eq, k, Amem_eq]; /-> ⊢ m / 2 ^ (a ::₃ b ::₃ 0) % 2 = 1 -/ exact h
    refine (le ..).antisymm (one.ge.trans ?_)
    --> ⊢ Amem m (0 ::₃ b ::₃ 0 + ZMod.val a) * AB (p ::₃ r ::₃ t ::₃ q ::₃ s ::₃ u ::₃ 0 ::₃ b ::₃ e ::₃ 0 + 729 * ZMod.val a) ≤ …
    have := a.val_lt
    --> this : ZMod.val a < 3
    interval_cases a.val <;> trits [Ago, le_max_iff, le_refl, true_or, or_true]
  trits [Mem, Afs]
  --> ⊢ AFS (729 * m + p ::₃ q ::₃ r ::₃ s ::₃ t ::₃ u ::₃ 0) / 2 ^ (b ::₃ e ::₃ 0) % 2 = 1
  rw [show 729 * m + _ = p ::₃ q ::₃ r ::₃ s ::₃ t ::₃ u ::₃ m by simp only [trit_def]; /-> ⊢ 729 * m + (ZMod.val p + 3 * (ZMod.val q + 3 * (ZMod.val r + 3 * (ZMod.val s + 3 * (ZMod.val t + 3 * (ZMod.val u + 3 * 0)))))) = ZMod.val p + 3 * (ZMod.val q + 3 * (ZMod.val r + 3 * (ZMod.val s + 3 * (ZMod.val t + 3 * (ZMod.val u + 3 * m))))) -/ ring]
  --> ⊢ AFS (p ::₃ q ::₃ r ::₃ s ::₃ t ::₃ u ::₃ m) / 2 ^ (b ::₃ e ::₃ 0) % 2 = 1
  trits [AFS]
  replace le := le (p ::₃ r ::₃ t ::₃ q ::₃ s ::₃ u ::₃ 0)
  --> le : ∀ (j : ℕ), Ago m (p ::₃ r ::₃ t ::₃ q ::₃ s ::₃ u ::₃ 0) j ≤ 1  ⊢ (long)
  generalize Ago m _ = f at le this
  --> f : ℕ → ℕ;  le : ∀ (j : ℕ), f j ≤ 1;  this : f (b ::₃ e ::₃ 0) = 1
  --> ⊢ (f 0 + 2 * f 1 + 4 * f 2 + 8 * f 3 + 16 * f 4 + 32 * f 5 + 64 * f 6 + 128 * f 7 + 256 * f 8) / 2 ^ (b ::₃ e ::₃ 0) % 2 = 1
  have e := bit f 9 _ (lt_nine b e)
  --> k : Nine (p, r, t) (q, s, u) (a, b, e✝);  this : f (b ::₃ e✝ ::₃ 0) = 1
  --> e : (∑ j ∈ range 9, 2 ^ j * min 1 (f j)) / 2 ^ (b ::₃ e✝ ::₃ 0) % 2 = min 1 (f (b ::₃ e✝ ::₃ 0))
  --> ⊢ … / 2 ^ (b ::₃ e✝ ::₃ 0) % 2 = 1
  trits [min_eq_right (le _), sum_range_succ, sum_range_zero] at e
  --> e : (f 0 + 2 * f 1 + 4 * f 2 + 8 * f 3 + 16 * f 4 + 32 * f 5 + 64 * f 6 + 128 * f 7 + 256 * f 8) / 2 ^ (b ::₃ e✝ ::₃ 0) % 2 = f (b ::₃ e✝ ::₃ 0)
  rw [e, this]
keep_only … (49 numbers)  in
lemma Mem.meet (h : Mem m a b) (k : Mem n b a) : Ameet m n ≠ 0 := by
  have e : Ameet m n = ∑ j ∈ range 9, m / 2 ^ j % 2 * (n / 2 ^ (j % 3 * 3 + j / 3) % 2) := by trits [Ameet, sum_range_succ, sum_range_zero]
  refine fun z => absurd (sum_eq_zero_iff.1 (e ▸ z) _ (mem_range.2 (lt_nine a b))) ?_
  --> z : Ameet m n = 0
  --> ⊢ ¬m / 2 ^ (a ::₃ b ::₃ 0) % 2 * (n / 2 ^ ((a ::₃ b ::₃ 0) % 3 * 3 + (a ::₃ b ::₃ 0) / 3) % 2) = 0
  unfold Mem at h k
  --> h : m / 2 ^ (a ::₃ b ::₃ 0) % 2 = 1;  k : n / 2 ^ (b ::₃ a ::₃ 0) % 2 = 1
  trits [h, k]; /-> ⊢ ¬False -/ decide
keep_only … (26 numbers)  in
lemma edge_vadd : word 9 (a +ᵥ edgeOf c) = word 9 (edgeOf fun x y => a + c x y) := by trits [edgeOf]
keep_only … (202 numbers)  in
lemma mask (h : Okay c (-1) 5 (-1) 2) : Mem (Ad (lo (edgeOf c)) 0) (tint (edgeOf c) + c 4 2) (tint (edgeOf c) + c 5 2) := by
  suffices ∀ c, Okay c (-1) 5 (-1) 2 → 2 * (c 4 0 + c 4 1 + c 5 0) = c 5 1 → Mem (Ad (word 9 (edgeOf c)) 0) (c 4 2) (c 5 2) by
    --> this : ∀ (c : Conf), Okay c (-1) 5 (-1) 2 → 2 * (c 4 0 + c 4 1 + c 5 0) = c 5 1 → Mem (Ad (word 9 (edgeOf c)) 0) (c 4 2) (c 5 2)
    rw [lo_eq, edge_vadd]
    --> ⊢ Mem (Ad (word 9 (edgeOf fun x y => tint (edgeOf c) + c x y)) 0) (tint (edgeOf c) + c 4 2) (tint (edgeOf c) + c 5 2)
    exact this _ (okay_vadd.2 h) (by trits [tint, edgeOf]; /-> ⊢ 2 * (2 * (c 4 0 + c 4 1 + c 5 0 + c 5 1) + c 4 0 + (2 * (c 4 0 + c 4 1 + c 5 0 + c 5 1) + c 4 1) + (2 * (c 4 0 + c 4 1 + c 5 0 + c 5 1) + c 5 0)) = 2 * (c 4 0 + c 4 1 + c 5 0 + c 5 1) + c 5 1 -/ grind only)
  intro c h e
  --> h✝ : Okay c✝ (-1) 5 (-1) 2;  e : 2 * (c 4 0 + c 4 1 + c 5 0) = c 5 1
  have top {q p a b} (e : q + ↑(2 * (q / 531441 + q / 1594323 + q / 4782969)) % 3 * 14348907 = p) (h : Mem (Afm p) a b) : Mem (AD (2 * q + 0)) a b := by
    have this (k) (h : k % 2 = 0) : 2 * q / k = q / (k / 2) := by rw [← Nat.mul_div_mul_left q (k / 2) two_pos]; congr; /-> ⊢ k = 2 * (k / 2) -/ omega
    trits [AD, this, e, h.ne, Nat.mul_mod_right]
    --> ⊢ Mem (Afm p + 1024 * Adesc p 0) a b
    obtain ⟨k, e⟩ := (by decide : ∀ j < 9, 2 ^ j * 2 ∣ 1024) _ (lt_nine a b)
    --> k : ℕ;  e : 1024 = 2 ^ (a ::₃ b ::₃ 0) * 2 * k
    rwa [Mem, ← Nat.mod_mul_right_div_self, e, mul_assoc, Nat.add_mul_mod_self_left, Nat.mod_mul_right_div_self]
  rw [Ad]
  --> ⊢ Mem (AD (2 * (word 9 (edgeOf c) % 9 + word 9 (edgeOf c) / 81 % 1594323 * 9) + 0)) (c 4 2) (c 5 2)
  refine top rfl ?_
  --> ⊢ Mem (Afm (word 9 (edgeOf c) % 9 + … + 2 * ((word 9 (edgeOf c) % 9 + word 9 (edgeOf c) / 81 % 1594323 * 9) / 531441 + (word 9 (edgeOf c) % 9 + word 9 (edgeOf c) / 81 % 1594323 * 9) / 1594323 + (word 9 (edgeOf c) % 9 + word 9 (edgeOf c) / 81 % 1594323 * 9) / 4782969) % 3 * 14348907)) (c 4 2) (c 5 2)
  rw [mod_eq]
  --> ⊢ Mem (Afm (… + (↑(2 * …) ::₃ 0) * 14348907)) (c 4 2) (c 5 2)
  have first : Mem 511 (c (-1) 2) (c 0 2) := (by decide : ∀ j < 9, 511 / 2 ^ j % 2 = 1) _ (lt_nine ..)
  have := @first.step (k := h (-1) 0 (by omega))
  --> this : ∀ (n : ℕ), Mem (Afs 511 (c (-1) 0 ::₃ c (-1) (0 + 1) ::₃ c (-1 + 1) 0 ::₃ c (-1 + 1) (0 + 1) ::₃ c (-1 + 2) 0 ::₃ c (-1 + 2) (0 + 1) ::₃ n)) (c 0 2) (c (-1 + 2) (0 + 2))
  norm_num only [Mem] at this
  --> this : ∀ (n : ℕ), Afs 511 (c (-1) 0 ::₃ c (-1) 1 ::₃ c 0 0 ::₃ c 0 1 ::₃ c 1 0 ::₃ c 1 1 ::₃ n) / 2 ^ (c 0 2 ::₃ c 1 2 ::₃ 0) % 2 = 1
  trits [edgeOf, Nat.cast_mul, Nat.cast_add, Nat.cast_ofNat, e, Afm, Amem_eq, this]
  exact .step (.step (.step (.step (by simp [Mem]) (h 0 0 (by omega))) (h 1 0 (by omega))) (h 2 0 (by omega))) (h 3 0 (by omega))
lemma okay_rev {n} (h : Okay c (-1) n (-1) 2) : Okay (fun x y => c x (1 - y)) (-1) n (-1) 2 := h.flip 1 (by omega)
lemma okay_far (h : Okay c (-1) 10 (-1) 2) : Okay (far c) (-1) 5 (-1) 2 := (h.tp.flip 9 (by omega)).tp
keep_only 125169 130656 133041 142233 245028 272861 331436 334957 425184 565166 606748 646949 693401 715096 779075 858874 970318 985758 in
lemma Ar_edge : Ar (lo (edgeOf c)) = lo (edgeOf fun x y => c x (1 - y)) := by rw [Ar_lo]; /-> ⊢ lo (rv (edgeOf c)) = lo (edgeOf fun x y => c x (1 - y)) -/ trits [lo, rv, edgeOf, Int.reduceSub]
keep_only 125169 130656 142233 245028 272861 331436 425184 606748 646949 693401 715096 719236 779075 858874 in
lemma opp_edge : lo (opp (edgeOf c)) = lo (edgeOf (far c)) := by trits [lo, opp, far, edgeOf, Int.reduceSub]
keep_only … (71 numbers)  in
lemma alive (h : Okay c (-1) 10 (-1) 2) : Alive (lo (edgeOf c)) (lo (edgeOf (far c))) ≠ 0 := by
  simp only [Alive, Ar_edge]
  --> ⊢ Ameet (Ad (lo (edgeOf c)) 0) (Ad (lo (edgeOf (far c))) 0) * Ameet (Ad (lo (edgeOf fun x y => c x (1 - y))) 0) (Ad (lo (edgeOf fun x y => far c x (1 - y))) 0) ≠ 0
  have {c} (h : Okay c (-1) 10 (-1) 2) : Ameet (Ad (lo (edgeOf c)) 0) (Ad (lo (edgeOf (far c))) 0) ≠ 0 := by
    refine (mask fun x y _ => h x y (by omega)).meet ?_
    --> ⊢ Mem (Ad (lo (edgeOf (far c))) 0) (tint (edgeOf c) + c 5 2) (tint (edgeOf c) + c 4 2)
    rw [show tint (edgeOf c) = tint (edgeOf (far c)) by trits [tint, edgeOf, far, Int.reduceSub]; /-> ⊢ 2 * (c 4 0 + c 4 1 + c 5 0 + c 5 1) = 2 * (c 5 0 + c 5 1 + c 4 0 + c 4 1) -/ ring]
    --> ⊢ Mem (Ad (lo (edgeOf (far c))) 0) (tint (edgeOf (far c)) + c 5 2) (tint (edgeOf (far c)) + c 4 2)
    exact mask (okay_far h)
  exact mul_ne_zero (this h) (this (okay_rev h))
keep_only … (40 numbers)  in
lemma clip {o x y u v} (h : 2 * o ≤ u + v) : Aclip o x y u v + Aclip o y x v u = 2 * o ∧ Aclip o x y u v ≤ u ∧ Aclip o y x v u ≤ v := by
  unfold Aclip
  --> ⊢ max (2 * o - v) (min (min (2 * o) u) (o + y - x)) + max (2 * o - u) (min (min (2 * o) v) (o + x - y)) = 2 * o ∧ max (2 * o - v) (min (min (2 * o) u) (o + y - x)) ≤ u ∧ max (2 * o - u) (min (min (2 * o) v) (o + x - y)) ≤ v
  have k : min (2 * o) (o + y - x) + min (2 * o) (o + x - y) = 2 * o := by omega
  rw [min_right_comm, min_right_comm _ v]
  --> ⊢ max (2 * o - v) (min (min (2 * o) (o + y - x)) u) + max (2 * o - u) (min (min (2 * o) (o + x - y)) v) = 2 * o ∧ max (2 * o - v) (min (min (2 * o) (o + y - x)) u) ≤ u ∧ max (2 * o - u) (min (min (2 * o) (o + x - y)) v) ≤ v
  generalize min (2 * o) (o + y - x) = p, min (2 * o) (o + x - y) = q at k
  --> p q : ℕ;  k : p + q = 2 * o
  --> ⊢ max (2 * o - v) (min p u) + max (2 * o - u) (min q v) = 2 * o ∧ max (2 * o - v) (min p u) ≤ u ∧ max (2 * o - u) (min q v) ≤ v
  rcases le_total p u with a | a <;> rcases le_total q v with b | b <;> simp only [min_eq_left, min_eq_right, a, b] <;> omega
def foot (h : ℕ) : ℕ := if Ad h 0 = 0 ∨ Ad (Ar h) 0 = 0 then 0 else Arel h + 1
keep_only … (202 numbers)  in
lemma Aleg_eq : Aleg (word 6 E) (E 6 ::₉ E 7 ::₉ E 8 ::₉ 0) = foot (lo (tp E)) := by
  have lt (i) : Aleg0 i < 2097152 := by
    simp only [Aleg0, Arel, Aclip]; split_ifs; decide; grw [min_le_left, min_le_left, Nat.sub_le]; /-> h✝ : ¬(Ad (Afoot i) 0 = 0 ∨ Ad (Ar (Afoot i)) 0 = 0)  ⊢ max (2 * 8192) (2 * 8192) + 1 < 2097152 -/ decide
  have lane (i a) : Alane (AM i) (a ::₃ 0) = if Ad (Afoot (0 ::₃ i)) 0 = 0 then 0 else Aleg0 (a ::₃ i) := by
    have := lt (3 * i); have := lt (3 * i + 1); have := lt (3 * i + 2); have := a.val_lt
    --> this✝² : Aleg0 (3 * i) < 2097152;  this✝¹ : Aleg0 (3 * i + 1) < 2097152
    --> this✝ : Aleg0 (3 * i + 2) < 2097152;  this : ZMod.val a < 3
    rw [← val_eq, trit_def, trit_def, add_comm a.val, ZMod.val_zero]
    --> ⊢ Alane (AM i) (ZMod.val a) = if Ad (Afoot (0 + 3 * i)) 0 = 0 then 0 else Aleg0 (3 * i + ZMod.val a)
    interval_cases a.val <;> trits [Alane, AM] <;> split <;> omega
  simp only [Aleg]
  generalize e : ite (_ = 0) _ (Ash ..) = h
  --> h : ℕ
  --> e : (if word 6 E / 19683 % 3 = 0 then word 6 E + 531441 * ((E 6).1 ::₃ (E 6).2 ::₃ (E 7).1 ::₃ (E 7).2 ::₃ (E 8).1 ::₃ (E 8).2 ::₃ 0) else Ash (2 * (word 6 E / 19683) % 3) (word 6 E + 531441 * ((E 6).1 ::₃ (E 6).2 ::₃ (E 7).1 ::₃ (E 7).2 ::₃ (E 8).1 ::₃ (E 8).2 ::₃ 0))) = h
  --> ⊢ Alane (AM (h % 27 / 3 + h / 531441 * 9 + h / 27 % 729 * 6561 + h / 59049 % 9 * 4782969)) (h % 3) = foot (lo (tp E))
  obtain rfl : h = word 9 (2 * (E 4).2 +ᵥ E) := by
    rw [← e]; trits [↓Ash_eq, Nat.cast_mul, Nat.cast_ofNat]; split_ifs with h <;> simp only [h, mul_zero, zero_add]
  --> ⊢ Alane (AM (word 9 (2 * (E 4).2 +ᵥ E) % 27 / 3 + word 9 (2 * (E 4).2 +ᵥ E) / 531441 * 9 + word 9 (2 * (E 4).2 +ᵥ E) / 27 % 729 * 6561 + word 9 (2 * (E 4).2 +ᵥ E) / 59049 % 9 * 4782969)) (word 9 (2 * (E 4).2 +ᵥ E) % 3) = foot (lo (tp E))
  rw [← @lo_vadd _ (2 * (E 4).2)]
  --> ⊢ … = foot (lo (2 * (E 4).2 +ᵥ tp E))
  trits [lane, Aleg0, Afoot, foot, lo, tp, -Ar, show 2 * (E 4).2 + (E 4).2 = 0 by grind]
  refine ite_eq_right_iff.2 fun h => (if_pos (.inl ?_)).symm
  trits [Anz, ↓Ash_eq, Ad] at h ⊢
  exact h
variable [OkBase]
lemma AC_dye (l : g < 6) : AC (word 6 (dye g E)) = AC (word 6 E) := by
  rw [← (OkBase.cross _ (word_lt 6 E)).2.2 g l]; /-> ⊢ AC (word 6 (dye g E)) = AC (Ash g (word 6 E) % 531441) -/ trits [↓Ash_eq, dye]
keep_only … (41 numbers)  in
lemma Auh_dye (l : g < 6) : Auh (word 9 (dye g E)) = Auh (word 9 E) := by
  have a := (OkBase.colour g l ((E 1).2 ::₃ E 4 ::₉ E 5 ::₉ E 6 ::₉ 0) (by trits [])).1
  --> a : AW1 (Ash g ((E 1).2 ::₃ (E 4).1 ::₃ (E 4).2 ::₃ (E 5).1 ::₃ (E 5).2 ::₃ (E 6).1 ::₃ (E 6).2 ::₃ 0) % 2187) = AW1 (((E 1).2 ::₃ (E 4).1 ::₃ (E 4).2 ::₃ (E 5).1 ::₃ (E 5).2 ::₃ (E 6).1 ::₃ (E 6).2 ::₃ 0) % 2187)
  have b (i j k) := (OkBase.colour g l (E i ::₉ E j ::₉ E k ::₉ 0) (by trits [])).2.2
  trits [↓Ash_eq] at a b
  --> a : AW1 (act g (E 1).2 ::₃ act g (E 4).1 ::₃ act g (E 4).2 ::₃ act g (E 5).1 ::₃ act g (E 5).2 ::₃ act g (E 6).1 ::₃ act g (E 6).2 ::₃ 0) = AW1 …
  simp only [Auh, word_cross, AC_dye l]
  --> ⊢ AC (word 6 E) / 65536 % 65536 + AW1 (word 9 (dye g E) / 27 % 3 + word 9 (dye g E) / 6561 % 729 * 3) + AW2 (word 9 (dye g E) / 59049 % 729) + AW3 (word 9 (dye g E) / 531441) = AC (word 6 E) / 65536 % 65536 + AW1 (word 9 E / 27 % 3 + word 9 E / 6561 % 729 * 3) + AW2 (word 9 E / 59049 % 729) + AW3 (word 9 E / 531441)
  trits [dye, a, b]
keep_only … (56 numbers)  in
lemma Am_lo (h : tint F = tint E) : Am (lo E) (lo F) = Am (word 9 E) (word 9 F) := by
  have := (OkBase.colour _ ((tint E).val_lt.trans (by omega)) (E 6 ::₉ E 7 ::₉ E 8 ::₉ F 6 ::₉ 0) (by trits [])).2.1
  --> this : AW4 (Ash (ZMod.val (tint E)) ((E 6).1 ::₃ (E 6).2 ::₃ (E 7).1 ::₃ (E 7).2 ::₃ (E 8).1 ::₃ (E 8).2 ::₃ (F 6).1 ::₃ (F 6).2 ::₃ 0) % 6561) = AW4 ((E 6).1 ::₃ (E 6).2 ::₃ (E 7).1 ::₃ (E 7).2 ::₃ (E 8).1 ::₃ (E 8).2 ::₃ (F 6).1 ::₃ (F 6).2 ::₃ 0)
  simp only [lo_eq, h, ← dye_val, Am, Auh_dye ((tint E).val_lt.trans (by omega))]
  --> ⊢ Auh (word 9 E) + Auh (word 9 F) + AW4 (word 9 (dye (ZMod.val (tint E)) E) / 531441 + word 9 (dye (ZMod.val (tint E)) F) / 531441 % 9 * 729) = Auh (word 9 E) + Auh (word 9 F) + AW4 (word 9 E / 531441 + word 9 F / 531441 % 9 * 729)
  trits [↓Ash_eq, dye] at this ⊢
  --> this : AW4 ((tint E + (E 6).1) ::₃ (tint E + (E 6).2) ::₃ (tint E + (E 7).1) ::₃ (tint E + (E 7).2) ::₃ (tint E + (E 8).1) ::₃ (tint E + (E 8).2) ::₃ (tint E + (F 6).1) ::₃ (tint E + (F 6).2) ::₃ 0) = …
  --> ⊢ (long)
  rw [this]
keep_only … (65 numbers)  in
lemma Arel_rv (E) : Arel (lo E) + Arel (Ar (lo E)) = 16384 ∧ Arel (lo E) ≤ Auh (lo E) ∧ Arel (Ar (lo E)) ≤ Auh (Ar (lo E)) := by
  simp only [Arel, Ar_Ar]
  --> ⊢ Aclip 8192 (Aamp (lo E)) (Aamp (Ar (lo E))) (Auh (lo E)) (Auh (Ar (lo E))) + Aclip 8192 (Aamp (Ar (lo E))) (Aamp (lo E)) (Auh (Ar (lo E))) (Auh (lo E)) = 16384 ∧ Aclip 8192 (Aamp (lo E)) (Aamp (Ar (lo E))) (Auh (lo E)) (Auh (Ar (lo E))) ≤ Auh (lo E) ∧ Aclip 8192 (Aamp (Ar (lo E))) (Aamp (lo E)) (Auh (Ar (lo E))) (Auh (lo E)) ≤ Auh (Ar (lo E))
  refine clip ?_
  --> ⊢ 2 * 8192 ≤ Auh (lo E) + Auh (Ar (lo E))
  rw [lo_eq, Ar_word]
  --> ⊢ 2 * 8192 ≤ Auh (word 9 (tint E +ᵥ E)) + Auh (word 9 (rv (tint E +ᵥ E)))
  generalize tint E +ᵥ E = E
  --> ⊢ 2 * 8192 ≤ Auh (word 9 E) + Auh (word 9 (rv E))
  have h (i j k) := OkBase.mirror ((E 1).2 ::₃ (E 2).2 ::₃ E i ::₉ E j ::₉ E k ::₉ 0) (by trits [])
  trits [Auh, rv] at h ⊢
  have := (h 4 5 6).1; have := (h 5 6 7).2.1; have := (h 6 7 8).2.2.1
  --> this✝¹ : AW1 ((E 1).2 ::₃ (E 4).1 ::₃ (E 4).2 ::₃ (E 5).1 ::₃ (E 5).2 ::₃ (E 6).1 ::₃ (E 6).2 ::₃ 0) + AW1 ((E 2).2 ::₃ (E 4).2 ::₃ (E 4).1 ::₃ (E 5).2 ::₃ (E 5).1 ::₃ (E 6).2 ::₃ (E 6).1 ::₃ 0) ≥ 8192
  --> this✝ : AW2 ((E 5).1 ::₃ (E 5).2 ::₃ (E 6).1 ::₃ (E 6).2 ::₃ (E 7).1 ::₃ (E 7).2 ::₃ 0) + AW2 ((E 5).2 ::₃ (E 5).1 ::₃ (E 6).2 ::₃ (E 6).1 ::₃ (E 7).2 ::₃ (E 7).1 ::₃ 0) ≥ 4096
  --> this : AW3 ((E 6).1 ::₃ (E 6).2 ::₃ (E 7).1 ::₃ (E 7).2 ::₃ (E 8).1 ::₃ (E 8).2 ::₃ 0) + AW3 ((E 6).2 ::₃ (E 6).1 ::₃ (E 7).2 ::₃ (E 7).1 ::₃ (E 8).2 ::₃ (E 8).1 ::₃ 0) ≥ 4096
  --> ⊢ (long)
  omega
keep_only … (64 numbers)  in
lemma Alg_rv (E F) : let h := lo E; let k := lo F
    Alg h k + Alg (Ar h) (Ar k) = 2 * (16384 + Ace) ∧ Alg h k ≤ Am h k ∧ Arel h + Arel k ≤ Alg h k ∧ Alg h k ≤ Arel h + Arel k + 2 * Ace := by
  have : 2 * Ace ≤ AW4 (lo E / 531441 + lo F / 531441 % 9 * 729) + AW4 (Ar (lo E) / 531441 + Ar (lo F) / 531441 % 9 * 729) := by
    simp only [lo_eq, Ar_word]
    --> ⊢ 2 * Ace ≤ AW4 (word 9 (tint E +ᵥ E) / 531441 + word 9 (tint F +ᵥ F) / 531441 % 9 * 729) + AW4 (word 9 (rv (tint E +ᵥ E)) / 531441 + word 9 (rv (tint F +ᵥ F)) / 531441 % 9 * 729)
    generalize tint E +ᵥ E = E, tint F +ᵥ F = F
    --> ⊢ 2 * Ace ≤ AW4 (word 9 E / 531441 + word 9 F / 531441 % 9 * 729) + AW4 (word 9 (rv E) / 531441 + word 9 (rv F) / 531441 % 9 * 729)
    refine (OkBase.mirror (E 6 ::₉ E 7 ::₉ E 8 ::₉ F 6 ::₉ 0) (by trits [])).2.2.2.1.le.trans_eq ?_
    --> ⊢ AW4 ((E 6).1 ::₃ (E 6).2 ::₃ (E 7).1 ::₃ (E 7).2 ::₃ (E 8).1 ::₃ (E 8).2 ::₃ (F 6).1 ::₃ (F 6).2 ::₃ 0) + AW4 (Arf ((E 6).1 ::₃ (E 6).2 ::₃ (E 7).1 ::₃ (E 7).2 ::₃ (E 8).1 ::₃ (E 8).2 ::₃ (F 6).1 ::₃ (F 6).2 ::₃ 0)) = …
    trits [rv]
  have := Arel_rv E; have := Arel_rv F
  --> this✝ : Arel (lo E) + Arel (Ar (lo E)) = 16384 ∧ Arel (lo E) ≤ Auh (lo E) ∧ Arel (Ar (lo E)) ≤ Auh (Ar (lo E))
  --> this : Arel (lo F) + Arel (Ar (lo F)) = 16384 ∧ Arel (lo F) ≤ Auh (lo F) ∧ Arel (Ar (lo F)) ≤ Auh (Ar (lo F))
  simp only [Alg, Ar_Ar, Am]
  rw [show 32768 - (Arel (lo E) + _) = Arel (Ar (lo E)) + Arel (Ar (lo F)) by omega, show 32768 - _ = Arel (lo E) + Arel (lo F) by omega]
  generalize hu : min _ (Arel (lo E) + _ + _) = u, hv : min _ (Arel (Ar _) + _ + _) = v, Aamp (lo E) + _ + _ = x, Aamp (Ar _) + _ + _ = y
  --> u v x y : ℕ
  --> hu : (Auh (lo E) + Auh (lo F) + AW4 (lo E / 531441 + lo F / 531441 % 9 * 729)) ⊓ (Arel (lo E) + Arel (lo F) + 2 * Ace) = u
  --> hv : (Auh (Ar (lo E)) + Auh (Ar (lo F)) + AW4 (Ar (lo E) / 531441 + Ar (lo F) / 531441 % 9 * 729)) ⊓ (Arel (Ar (lo E)) + Arel (Ar (lo F)) + 2 * Ace) = v
  --> ⊢ Aclip (16384 + Ace) x y u v + Aclip (16384 + Ace) y x v u = 2 * (16384 + Ace) ∧ Aclip (16384 + Ace) x y u v ≤ Auh (lo E) + Auh (lo F) + AW4 (lo E / 531441 + lo F / 531441 % 9 * 729) ∧ Arel (lo E) + Arel (lo F) ≤ Aclip (16384 + Ace) x y u v ∧ Aclip (16384 + Ace) x y u v ≤ Arel (lo E) + Arel (lo F) + 2 * Ace
  have := @clip (16384 + Ace) x y u v (by omega)
  --> this : Aclip (16384 + Ace) x y u v + Aclip (16384 + Ace) y x v u = 2 * (16384 + Ace) ∧ Aclip (16384 + Ace) x y u v ≤ u ∧ Aclip (16384 + Ace) y x v u ≤ v
  omega
keep_only … (66 numbers)  in
lemma Alg_comm : Alg (lo (opp E)) (lo E) = Alg (lo E) (lo (opp E)) := by
  have {E F : Col} (a : F 7 = E 8) (b : F 8 = E 7) : Am (lo F) (lo E) = Am (lo E) (lo F) := by
    have e : tint F = tint E := by rw [tint, tint, a, b]; ring
    have := (OkBase.mirror (E 6 ::₉ E 7 ::₉ E 8 ::₉ F 6 ::₉ 0) (by trits [])).2.2.2.2.1
    --> this : AW4 (Arv (((E 6).1 ::₃ (E 6).2 ::₃ (E 7).1 ::₃ (E 7).2 ::₃ (E 8).1 ::₃ (E 8).2 ::₃ (F 6).1 ::₃ (F 6).2 ::₃ 0) / 9) + ((E 6).1 ::₃ (E 6).2 ::₃ (E 7).1 ::₃ (E 7).2 ::₃ (E 8).1 ::₃ (E 8).2 ::₃ (F 6).1 ::₃ (F 6).2 ::₃ 0) % 9 * 729) = AW4 ((E 6).1 ::₃ (E 6).2 ::₃ (E 7).1 ::₃ (E 7).2 ::₃ (E 8).1 ::₃ (E 8).2 ::₃ (F 6).1 ::₃ (F 6).2 ::₃ 0)
    rw [Am_lo e, Am_lo e.symm, Am, Am, add_comm (Auh _)]
    --> ⊢ Auh (word 9 E) + Auh (word 9 F) + AW4 (word 9 F / 531441 + word 9 E / 531441 % 9 * 729) = Auh (word 9 E) + Auh (word 9 F) + AW4 (word 9 E / 531441 + word 9 F / 531441 % 9 * 729)
    trits [a, b] at this ⊢
    --> this : AW4 ((F 6).1 ::₃ (F 6).2 ::₃ (E 8).1 ::₃ (E 8).2 ::₃ (E 7).1 ::₃ (E 7).2 ::₃ (E 6).1 ::₃ (E 6).2 ::₃ 0) = …
    --> ⊢ (long)
    rw [this]
  simp only [Alg, Ar_lo, @this E (opp E) rfl rfl, @this (rv E) (rv (opp E)) rfl rfl, Aj,
    @min_comm ℕ, @max_comm ℕ, fun h k => add_comm (Arel h) (Arel k), fun h k => add_comm (Aamp h) (Aamp k)]
keep_only … (78 numbers)  in
lemma foot_neg : foot (word 9 (dye 3 E)) = foot (word 9 E) := by
  have back : ∀ x, act 3 (act 3 x) = x := by decide
  have h (E) : Ad (word 9 E) 0 = 0 ∨ 0 < Ad (word 9 (dye 3 E)) 0 ∧ Ad (word 9 (dye 3 E)) 1 % 1024 = Ad (word 9 E) 1 % 1024 := by
    have := OkBase.neg (word 9 E % 9 + word 9 E / 81 % 1594323 * 9) (by omega)
    --> this : AD (2 * (word 9 E % 9 + word 9 E / 81 % 1594323 * 9)) = 0 ∨ AD (Ash 3 (word 9 E % 9 + word 9 E / 81 % 1594323 * 9) * 2) > 0 ∧ AD (Ash 3 (word 9 E % 9 + word 9 E / 81 % 1594323 * 9) * 2 + 1) % 1024 = AD (2 * (word 9 E % 9 + word 9 E / 81 % 1594323 * 9) + 1) % 1024
    rw [mul_comm _ 2] at this
    --> this : … ∨ AD (2 * …) > 0 ∧ AD (2 * … + 1) % 1024 = …
    trits [Ad, dye, ↓Ash_eq, show act 3 0 = 0 from rfl] at this ⊢
    exact this
  have k (E) : (Ad (word 9 (dye 3 E)) 0 = 0 ↔ Ad (word 9 E) 0 = 0) ∧ (Ad (word 9 E) 0 ≠ 0 → Aamp (word 9 (dye 3 E)) = Aamp (word 9 E)) := by
    have := h E; have k := h (dye 3 E)
    --> this : Ad (word 9 E) 0 = 0 ∨ 0 < Ad (word 9 (dye 3 E)) 0 ∧ Ad (word 9 (dye 3 E)) 1 % 1024 = Ad (word 9 E) 1 % 1024
    --> k : Ad (word 9 (dye 3 E)) 0 = 0 ∨ 0 < Ad (word 9 (dye 3 (dye 3 E))) 0 ∧ Ad (word 9 (dye 3 (dye 3 E))) 1 % 1024 = Ad (word 9 (dye 3 E)) 1 % 1024
    rw [show dye 3 (dye 3 E) = E by ext <;> exact back _] at k
    --> k : Ad (word 9 (dye 3 E)) 0 = 0 ∨ 0 < Ad (word 9 E) 0 ∧ Ad (word 9 E) 1 % 1024 = Ad (word 9 (dye 3 E)) 1 % 1024
    simp only [Aamp, word_cross, AC_dye (show 3 < 6 by omega)]
    --> ⊢ … ∧ (Ad (word 9 E) 0 ≠ 0 → 16 * (Ad (word 9 (dye 3 E)) 1 % 1024) + AC (word 6 E) / 4294967296 % 65536 = 16 * (Ad (word 9 E) 1 % 1024) + AC (word 6 E) / 4294967296 % 65536)
    omega
  simp only [foot, Arel, Ar_word, show word 9 (rv (dye 3 E)) = word 9 (dye 3 (rv E)) by trits [rv, dye], (k _).1, Auh_dye (show 3 < 6 by omega)]
  --> ⊢ (if Ad (word 9 E) 0 = 0 ∨ Ad (word 9 (rv E)) 0 = 0 then 0 else Aclip 8192 (Aamp (word 9 (dye 3 E))) (Aamp (word 9 (dye 3 (rv E)))) (Auh (word 9 E)) (Auh (word 9 (rv E))) + 1) = if Ad (word 9 E) 0 = 0 ∨ Ad (word 9 (rv E)) 0 = 0 then 0 else Aclip 8192 (Aamp (word 9 E)) (Aamp (word 9 (rv E))) (Auh (word 9 E)) (Auh (word 9 (rv E))) + 1
  exact if_ctx_congr .rfl (fun _ => rfl) fun h => by rw [(k _).2 (not_or.1 h).1, (k _).2 (not_or.1 h).2]
keep_only … (152 numbers)  in
lemma Aleg_dye (l : g < 6) (hm : m < 531441) (hn : n < 729) : Aleg (Ash g m % 531441) (As g n) = Aleg m n := by
  obtain ⟨E, e⟩ : ∃ E, word 9 E = _ := ⟨_, word_dom 9 (m + 531441 * n)⟩
  --> E : Col;  e : word 9 E = (m + 531441 * n) % 9 ^ 9
  have : foot (lo (tp (dye g E))) = foot (lo (tp E)) := by
    obtain ⟨a, h | h⟩ := (by decide : ∀ g < 6, ∃ a, (∀ x, act g x = a + x) ∨ ∀ x, act g x = a + -x) g l
    --> a : Z3;  h : ∀ (x : Z3), act g x = a + x
    · rw [← @lo_vadd (tp E) a]; /-> ⊢ foot (lo (tp (dye g E))) = foot (lo (a +ᵥ tp E)) -/ trits [lo, tp, dye, h]
    --> a : Z3;  h : ∀ (x : Z3), act g x = a + -x
    rw [lo_eq, lo_eq, ← @foot_neg (_ +ᵥ tp E)]
    --> ⊢ foot (word 9 (tint (tp (dye g E)) +ᵥ tp (dye g E))) = foot (word 9 (dye 3 (tint (tp E) +ᵥ tp E)))
    refine congrArg foot ?_
    --> ⊢ word 9 (tint (tp (dye g E)) +ᵥ tp (dye g E)) = word 9 (dye 3 (tint (tp E) +ᵥ tp E))
    trits [tint, tp, dye, h, show ∀ x, act 3 x = -x by decide,
      show ∀ p q r s x, 2 * (a + -p + (a + -q) + (a + -r) + (a + -s)) + (a + -x) = -(2 * (p + q + r + s) + x) by clear * -; grind only]
  rw [show m = word 9 E % 531441 by omega, show n = word 9 E / 531441 by omega]
  --> ⊢ Aleg (Ash g (word 9 E % 531441) % 531441) (As g (word 9 E / 531441)) = Aleg (word 9 E % 531441) (word 9 E / 531441)
  rw [← Aleg_eq, ← Aleg_eq] at this
  --> this : Aleg (word 6 (dye g E)) ((dye g E 6).1 ::₃ (dye g E 6).2 ::₃ (dye g E 7).1 ::₃ (dye g E 7).2 ::₃ (dye g E 8).1 ::₃ (dye g E 8).2 ::₃ 0) = Aleg (word 6 E) ((E 6).1 ::₃ (E 6).2 ::₃ (E 7).1 ::₃ (E 7).2 ::₃ (E 8).1 ::₃ (E 8).2 ::₃ 0)
  trits [↓Ash_eq, dye] at this ⊢
  exact this
/-- The logarithms of the gauge. -/
def hg (h : ℕ) : ℝ := Arel h - 8192 + odd (h % 531441)
def eg (h k : ℕ) : ℝ := Alg h k - 16384 - Ace + odd (h % 531441) + odd (k % 531441)
lemma odd_lo : odd (lo E % 531441) = odd (word 6 E) := by rw [lo_eq, word_cross, ← dye_val, odd, AC_dye ((ZMod.val_lt _).trans (by omega)), odd]
keep_only … (106 numbers)  in
lemma odd_rv : odd (Ar (lo E) % 531441) = -odd (lo E % 531441) := by
  have := congrArg (Nat.cast (R := ℝ)) (OkBase.cross _ (word_lt 6 E)).1
  --> this : ↑(AC (word 6 E) % 65536 + AC (Ar (word 6 E)) % 65536) = ↑65536
  rw [Ar_lo, odd_lo, odd_lo, odd, odd, show word 6 (rv E) = Ar (word 6 E) by trits [rv]]
  --> ⊢ ↑(AC (Ar (word 6 E)) % 65536) - 32768 = -(↑(AC (word 6 E) % 65536) - 32768)
  push_cast at this
  --> this : ↑(AC (word 6 E) % 65536) + ↑(AC (Ar (word 6 E)) % 65536) = 65536
  linarith
keep_only … (111 numbers)  in
lemma hg_rv : hg (Ar (lo E)) = -hg (lo E) := by
  have := (Arel_rv E).1
  --> this : Arel (lo E) + Arel (Ar (lo E)) = 16384
  rify at this
  --> this : ↑(Arel (lo E)) + ↑(Arel (Ar (lo E))) = 16384
  rw [hg, hg, odd_rv]; /-> ⊢ ↑(Arel (Ar (lo E))) - 8192 + -odd (lo E % 531441) = -(↑(Arel (lo E)) - 8192 + odd (lo E % 531441)) -/ linarith
keep_only … (127 numbers)  in
lemma eg_rv : eg (Ar (lo E)) (Ar (lo F)) = -eg (lo E) (lo F) := by
  have := (Alg_rv E F).1
  --> this : Alg (lo E) (lo F) + Alg (Ar (lo E)) (Ar (lo F)) = 2 * (16384 + Ace)
  rify at this
  --> this : ↑(Alg (lo E) (lo F)) + ↑(Alg (Ar (lo E)) (Ar (lo F))) = 2 * (16384 + ↑Ace)
  rw [eg, eg, odd_rv, odd_rv]; /-> ⊢ ↑(Alg (Ar (lo E)) (Ar (lo F))) - 16384 - ↑Ace + -odd (lo E % 531441) + -odd (lo F % 531441) = -(↑(Alg (lo E) (lo F)) - 16384 - ↑Ace + odd (lo E % 531441) + odd (lo F % 531441)) -/ linarith
keep_only … (61 numbers)  in
lemma edge_turn (h : ∀ i < 16, F i = a +ᵥ E (15 - i)) : edge F = edge E := by
  have e : lo F = lo (opp E) ∧ lo (opp F) = lo E := by rw [← @lo_vadd E a, ← @lo_vadd (opp E) a]; /-> ⊢ lo F = lo (a +ᵥ opp E) ∧ lo (opp F) = lo (a +ᵥ E) -/ trits [lo, opp, h]
  have meet (m n) : Ameet m n = Ameet n m := by unfold Ameet; ring
  simp only [edge, ← odd_lo, e, Alg_comm, Alive, meet (Ad (lo E) 0), meet (Ad (Ar (lo E)) 0)]
  rw [add_right_comm, and_comm (a := Tri ..)]
  trits [h, Tri, add_right_inj, -Ar]
keep_only … (29 numbers)  in
lemma side_eq : Anz (Atr (sideOf c)) = lo (edgeOf fun x y => c y x) := by trits [lo, sideOf, edgeOf, tailOf]
keep_only … (92 numbers)  in
lemma legOf_eq {d} (o : Okay d (-1) 5 (-1) 2) (e : lo (edgeOf d) = lo (edgeOf fun x y => c y x)) : legOf c = ex (hg (lo (edgeOf d))) := by
  have : Aleg (word 6 (edgeOf c)) (tailOf c) = foot (lo (edgeOf d)) := by
    have := @Aleg_eq (tp (edgeOf fun x y => c y x))
    --> this : Aleg (word 6 (tp (edgeOf fun x y => c y x))) ((tp (edgeOf fun x y => c y x) 6).1 ::₃ (tp (edgeOf fun x y => c y x) 6).2 ::₃ (tp (edgeOf fun x y => c y x) 7).1 ::₃ (tp (edgeOf fun x y => c y x) 7).2 ::₃ (tp (edgeOf fun x y => c y x) 8).1 ::₃ (tp (edgeOf fun x y => c y x) 8).2 ::₃ 0) = foot (lo (tp (tp (edgeOf fun x y => c y x))))
    rw [e]; trits [lo, tp, edgeOf, tailOf] at this ⊢; exact this
  rw [foot, Ar_edge, if_neg (not_or.2 ⟨(mask o).ne, (mask (okay_rev o)).ne⟩)] at this
  --> this : Aleg (word 6 (edgeOf c)) (tailOf c) = Arel (lo (edgeOf d)) + 1
  rw [legOf, leg, this, ind_pos (Nat.succ_ne_zero _), one_mul, hg, e, odd_lo, Atr_word.2]
  --> ⊢ ex (↑(Arel (lo (edgeOf fun x y => c y x)) + 1) - 8193 + odd (word 6 (tp (edgeOf c)))) = ex (↑(Arel (lo (edgeOf fun x y => c y x))) - 8192 + odd (word 6 (edgeOf fun x y => c y x)))
  trits [tp, edgeOf]
  exact congrArg ex (by push_cast; ring)
end
end Sw.Ga
end

section -- Z.A.Join
keep_only … (59 numbers) 
/-! helper1 proves `theorem joins [OkBase] [OkJoin] : IsMetric w → Covers w → Gauge lg F → Join (tot w lg F)`. -/
namespace Sw
open Numerics Mir Chance Prob
noncomputable section
def Covers (w : Trio → Trio → ℝ) : Prop := ∀ p q, w p q ≤ Aw (p.1 ::₃ p.2.1 ::₃ p.2.2 ::₃ 0) (q.1 ::₃ q.2.1 ::₃ q.2.2 ::₃ 0)
def tot (w : Trio → Trio → ℝ) (lg : Half → Half → ℝ) (F : ℕ → Four → Four → ℝ) (k : ℕ) (a : Z3) : ℝ :=
  if k < 4 then total lg turn 1 (F k) (chi k) a else total lg id (midW w) (F k) (chi k) a
end
end Sw
end

section -- Z.A.Share
keep_only … (34 numbers) 
/-! helper7 proves `theorem share [OkBase] [OkTrial] : Edges → Share`. -/
namespace Sw
open Numerics Mir Prob
end Sw
end

section -- Z.A.Gauge
keep_only … (402 numbers) 
/-! The statistics, their symmetries, and the score of one evaluation. -/
namespace Sw.Ga
open Numerics Mir Finset Chance Prob
noncomputable section
attribute [local irreducible] lo Anz Ar Atr Alive Aclip Arel Alg Aj Akink Acor Abox odd hg Adither sideOf
variable {c : Conf} {a : Z3} {f k : ℕ} {L R : Half} {s t : Four}
def key (s : Half) : ℕ := lo (edgeOf (fill s))
def lg (L R : Half) : ℝ := (eg (key L) (key R) + eg (key R) (key L)) / 4096
def line (f : ℕ) (s : Four) : ℕ := Aline f (key (s 0)) (key (s 1)) (key (s 2)) (key (s 3))
def rest (s : Four) : ℕ := Aex (key (s 0)) (key (s 1)) + Aex (key (s 2)) (key (s 3))
def lin (f : ℕ) (s : Four) : ℝ := (∑ i, hg (key (s i)) + (line f s - AP (1 + f))) / 2048
def den (x : ℕ) : ℝ := max 1 (Aexp x (2 * AP 1 + Acj)) + 1 - AX (2 * AP 1 - (x + Acj))
def both (s t : Four) : ℝ := (den (line 0 s + line 0 t))⁻¹
def one (k : ℕ) (s : Four) : ℝ := if k < 2 then lineW (lin 0) s else if k < 4 then blockW lg s else flipW (lin 1) s
def stat (k : ℕ) (s t : Four) : ℝ := one k s * one k t * if k < 2 then both s t else 1
keep_only … (43 numbers)  in
lemma key_cut : key (cut c) = lo (edgeOf c) := by trits [key, lo, edgeOf, fill_cut_eq, mem_union, mem_box, Int.reduceLE, true_or, or_true]
lemma key_rev : key (rev L) = Ar (key L) := by rw [rev, key_cut, key, Ar_edge]
lemma key_vadd : ∀ s, key (a +ᵥ s) = key s := cut_surj.forall.2 fun c => by
  --> ⊢ key (a +ᵥ cut c) = key (cut c)
  rw [vadd_cut, key_cut, key_cut, ← @lo_vadd (edgeOf c) a, lo, lo, edge_vadd]
lemma line_rev (f s) : line f s + line f (fun i => rev (s i)) = 2 * AP (1 + f) := by
  simp only [line, Aline, ↓key_rev, key, Ar_Ar]
  exact (clip (by omega)).1
variable [OkBase] [OkJoin]
keep_only … (66 numbers)  in
lemma lg_cut : lg (cut c) (cut (far c)) = eg (lo (edgeOf c)) (lo (edgeOf (far c))) / 2048 := by
  simp only [lg, key_cut, ← opp_edge, eg, Alg_comm]; /-> ⊢ (↑(Alg (lo (edgeOf c)) (lo (opp (edgeOf c)))) - 16384 - ↑Ace + odd (lo (edgeOf c) % 531441) + odd (lo (opp (edgeOf c)) % 531441) + (↑(Alg (lo (edgeOf c)) (lo (opp (edgeOf c)))) - 16384 - ↑Ace + odd (lo (opp (edgeOf c)) % 531441) + odd (lo (edgeOf c) % 531441))) / 4096 = (↑(Alg (lo (edgeOf c)) (lo (opp (edgeOf c)))) - 16384 - ↑Ace + odd (lo (edgeOf c) % 531441) + odd (lo (opp (edgeOf c)) % 531441)) / 2048 -/ ring
lemma lg_comm (L R) : lg L R = lg R L := by rw [lg, lg, add_comm]
lemma lg_vadd (a : Z3) (L R) : lg (a +ᵥ L) R = lg L R := by simp only [lg, key_vadd]
def Fine (L : Half) : Prop := ∃ c, Okay c (-1) 5 (-1) 2 ∧ cut c = L
keep_only … (93 numbers)  in
lemma live (h : Live L R) : Fine L ∧ Fine R ∧ Alive (key L) (key R) ≠ 0 ∧
    lg L R = (hg (key L) + hg (key R) + Aex (key L) (key R) - Ace) / 2048 := by
  obtain ⟨c, a, o, rfl, rfl : a +ᵥ cut (far c) = R⟩ := h
  --> c : Conf;  a : Z3;  o : Okay c (-1) 10 (-1) 2
  --> ⊢ Fine (cut c) ∧ Fine (a +ᵥ cut (far c)) ∧ Alive (key (cut c)) (key (a +ᵥ cut (far c))) ≠ 0 ∧ lg (cut c) (a +ᵥ cut (far c)) = (hg (key (cut c)) + hg (key (a +ᵥ cut (far c))) + ↑(Aex (key (cut c)) (key (a +ᵥ cut (far c)))) - ↑Ace) / 2048
  refine ⟨⟨c, fun x y _ => o x y (by omega), rfl⟩, ⟨_, okay_vadd.2 (okay_far o), vadd_cut.symm⟩, ?_⟩
  --> ⊢ Alive (key (cut c)) (key (a +ᵥ cut (far c))) ≠ 0 ∧ lg (cut c) (a +ᵥ cut (far c)) = (hg (key (cut c)) + hg (key (a +ᵥ cut (far c))) + ↑(Aex (key (cut c)) (key (a +ᵥ cut (far c)))) - ↑Ace) / 2048
  rw [lg_comm, lg_vadd, lg_comm, lg_cut, key_vadd, key_cut, key_cut, eg, hg, hg, Aex, Nat.cast_sub (Alg_rv ..).2.2.1, Nat.cast_add]
  exact ⟨alive o, by ring⟩
keep_only … (51 numbers)  in
lemma gsq_le (c) : gsq lg (cut c) ≤ edge (edgeOf c) := by
  by_cases h : ∃ d, Okay d (-1) 10 (-1) 2 ∧ (cut d : Edge) = cut c
  swap; rw [gsq, ind_eq_zero.2 h, zero_mul]; /-> h : ¬∃ d, Okay d (-1) 10 (-1) 2 ∧ cut d = cut c  ⊢ 0 ≤ edge (edgeOf c) -/ exact edge_nonneg
  --> h : ∃ d, Okay d (-1) 10 (-1) 2 ∧ cut d = cut c
  rw [gsq, ind_pos h]
  --> ⊢ 1 * Real.exp (lg (low (cut c)) (high (cut c))) ≤ edge (edgeOf c)
  obtain ⟨d, o, e⟩ := h
  --> d : Conf;  o : Okay d (-1) 10 (-1) 2;  e : cut d = cut c
  rw [← e, ← show edgeOf d = edgeOf c by trits [edgeOf, cut_eq.1 e, mem_union, mem_box, Int.reduceLE, true_or, or_true], low_cut,
    show high (cut d) = cut (far d) from cut_eq.2 fun x y h => fill_cut (by simp only [mem_union, mem_box] at h ⊢; /-> x y : ℤ;  h : -1 ≤ x ∧ x ≤ 5 ∧ 0 ≤ y ∧ y ≤ 1 ∨ 0 ≤ x ∧ x ≤ 1 ∧ -1 ≤ y ∧ y ≤ 2  ⊢ (-1 ≤ 9 - x ∧ 9 - x ≤ 10 ∧ 0 ≤ y ∧ y ≤ 1 ∨ 0 ≤ 9 - x ∧ 9 - x ≤ 1 ∧ -1 ≤ y ∧ y ≤ 2) ∨ 8 ≤ 9 - x ∧ 9 - x ≤ 9 ∧ -1 ≤ y ∧ y ≤ 2 -/ omega),
    lg_cut, edge, ← odd_lo, ← odd_lo, opp_edge, ind_pos, eg, ex]
  --> ⊢ Alive (lo (edgeOf d)) (lo (edgeOf (far d))) ≠ 0 ∧ Tri (edgeOf d 1).2 (edgeOf d 5).1 (edgeOf d 6).2 ∧ Tri (edgeOf d 14).2 (edgeOf d 10).1 (edgeOf d 9).2
  exact ⟨alive o, (o 1 (-1) (by omega)).2.2.2.2.2.2.1, (o 6 (-1) (by omega)).2.2.2.2.2.2.2⟩
def level (k : ℕ) (s : Four) : ℝ := if k < 2 then line 0 s - AP 1 else if k < 4 then rest s - 2 * Ace else line 1 s - AP 2
def Good (k : ℕ) (s : Four) : Prop := k < 4 → Alive (key (s 0)) (key (s 1)) ≠ 0 ∧ Alive (key (s 2)) (key (s 3)) ≠ 0
keep_only … (91 numbers)  in
lemma one_eq (h : one k s ≠ 0) : (∀ i, Fine (s i)) ∧ Good k s ∧ one k s = (∏ i, ex (hg (key (s i)))) * ex (level k s) := by
  simp only [one, level, blockW, lineW, flipW, lin, Fin.sum_univ_four, Fin.prod_univ_four, ← ex_add] at h ⊢
  split_ifs at h ⊢ <;> replace h := not_not.1 (mt ind_eq_zero.2 (left_ne_zero_of_mul h)) <;> rw [ind_pos h, one_mul, ex]
  pick_goal 3; /-> h✝¹ : ¬k < 2;  h✝ : ¬k < 4;  h : ∀ (k : Fin 4), ∃ c, Okay c (-1) 5 (-1) 2 ∧ cut c = s k  ⊢ (∀ (i : Fin 4), Fine (s i)) ∧ Good k s ∧ Real.exp ((hg (key (s 0)) + hg (key (s 1)) + hg (key (s 2)) + hg (key (s 3)) + (↑(line 1 s) - ↑(AP (1 + 1)))) / 2048) = Real.exp ((hg (key (s 0)) + hg (key (s 1)) + hg (key (s 2)) + hg (key (s 3)) + (↑(line 1 s) - ↑(AP 2))) / 2048) -/ exact ⟨h, (absurd · ‹_›), rfl⟩
  --> h✝ : k < 2;  h : Live (s 0) (s 1) ∧ Live (s 2) (s 3)
  --> ⊢ (∀ (i : Fin 4), Fine (s i)) ∧ Good k s ∧ Real.exp ((hg (key (s 0)) + hg (key (s 1)) + hg (key (s 2)) + hg (key (s 3)) + (↑(line 0 s) - ↑(AP (1 + 0)))) / 2048) = Real.exp ((hg (key (s 0)) + hg (key (s 1)) + hg (key (s 2)) + hg (key (s 3)) + (↑(line 0 s) - ↑(AP 1))) / 2048)
  all_goals
    obtain ⟨⟨a, b, c, d⟩, e, f, g, h⟩ := h.imp live live
    refine ⟨fun | 0 => a | 1 => b | 2 => e | 3 => f, fun _ => ⟨c, g⟩, congrArg _ ?_⟩
    simp only [d, h, rest, Nat.cast_add] <;> ring
keep_only … (258 numbers)  in
lemma den_facts (s t) : let x := line 0 s + line 0 t
    den x + den (line 0 (fun i => rev (s i)) + line 0 fun i => rev (t i)) = 2 ∧ 0 < den x ∧ Aexp x (2 * AP 1 + Acj) ≤ den x := by
  suffices ∀ x y, x + y = 4 * AP 1 → den x + den y = 2 ∧ 0 < den x ∧ Aexp x (2 * AP 1 + Acj) ≤ den x from
    this _ _ (by linear_combination line_rev 0 s + line_rev 0 t)
  --> ⊢ ∀ (x y : ℕ), x + y = 4 * AP 1 → den x + den y = 2 ∧ 0 < den x ∧ Aexp x (2 * AP 1 + Acj) ≤ den x
  have e (x y) (h : x + y = 4 * AP 1) : AX (2 * AP 1 - (x + Acj)) = max 1 (Aexp y (2 * AP 1 + Acj)) := by
    rw [Aexp_eq, AX_eq, ← ex_zero, ← Monotone.map_max @ex_le, show 2 * AP 1 - _ = y - (2 * AP 1 + Acj) by omega]
    --> ⊢ ex ↑(y - (2 * AP 1 + Acj)) = ex (max 0 (↑y - ↑(2 * AP 1 + Acj)))
    generalize _ + Acj = z
    --> z : ℕ  ⊢ ex ↑(y - z) = ex (max 0 (↑y - ↑z))
    rcases le_total y z with h | h <;> simp [h]
  intro x y h
  --> x y : ℕ;  h : x + y = 4 * AP 1
  rw [den, den, e x y h, e y x (by omega), Aexp_eq, Aexp_eq]
  --> ⊢ max 1 (ex (↑x - ↑(2 * AP 1 + Acj))) + 1 - max 1 (ex (↑y - ↑(2 * AP 1 + Acj))) + (max 1 (ex (↑y - ↑(2 * AP 1 + Acj))) + 1 - max 1 (ex (↑x - ↑(2 * AP 1 + Acj)))) = 2 ∧ 0 < max 1 (ex (↑x - ↑(2 * AP 1 + Acj))) + 1 - max 1 (ex (↑y - ↑(2 * AP 1 + Acj))) ∧ ex (↑x - ↑(2 * AP 1 + Acj)) ≤ max 1 (ex (↑x - ↑(2 * AP 1 + Acj))) + 1 - max 1 (ex (↑y - ↑(2 * AP 1 + Acj)))
  refine ⟨by ring, and_iff_right_of_imp ex_pos.trans_le |>.2 ?_⟩
  --> ⊢ ex (↑x - ↑(2 * AP 1 + Acj)) ≤ max 1 (ex (↑x - ↑(2 * AP 1 + Acj))) + 1 - max 1 (ex (↑y - ↑(2 * AP 1 + Acj)))
  rify at h ⊢
  --> h : ↑x + ↑y = 4 * ↑(AP 1)
  --> ⊢ ex (↑x - (2 * ↑(AP 1) + ↑Acj)) ≤ max 1 (ex (↑x - (2 * ↑(AP 1) + ↑Acj))) + 1 - max 1 (ex (↑y - (2 * ↑(AP 1) + ↑Acj)))
  have k : ex (-(2 * Acj : ℕ)) + (ex (2 * AP 1 - Acj : ℕ) - 1) ^ 2 ≤ 1 := OkJoin.slope
  have l := @ex_le (y - (2 * AP 1 + Acj)) (2 * AP 1 - Acj : ℕ) (by
    --> ⊢ ↑y - (2 * ↑(AP 1) + ↑Acj) ≤ ↑(2 * AP 1 - Acj)
    have := @le_tsub_add ℕ _ _ _ _ Acj (2 * AP 1); rify at this; /-> this : 2 * ↑(AP 1) ≤ ↑(2 * AP 1 - Acj) + ↑Acj -/ linarith [x.cast_nonneg (α := ℝ)])
  --> l : ex (↑y - (2 * ↑(AP 1) + ↑Acj)) ≤ ex ↑(2 * AP 1 - Acj)
  rw [show (-(2 * Acj : ℕ) : ℝ) = x - (2 * AP 1 + Acj) + (y - (2 * AP 1 + Acj)) by push_cast; linarith, ex_add] at k
  --> k : ex (↑x - (2 * ↑(AP 1) + ↑Acj)) * ex (↑y - (2 * ↑(AP 1) + ↑Acj)) + (ex ↑(2 * AP 1 - Acj) - 1) ^ 2 ≤ 1
  generalize ex (y - _) = q, ex (x - _) = p at k l ⊢
  --> q p : ℝ;  k : p * q + (ex ↑(2 * AP 1 - Acj) - 1) ^ 2 ≤ 1;  l : q ≤ ex ↑(2 * AP 1 - Acj)
  --> ⊢ p ≤ max 1 p + 1 - max 1 q
  rcases le_total q 1 with e | e
  --> e : q ≤ 1
  · rw [max_eq_left e]; /-> ⊢ p ≤ max 1 p + 1 - 1 -/ linarith [le_max_right 1 p]
  --> e : 1 ≤ q
  · grw [← l] at k
    --> k : p * q + (q - 1) ^ 2 ≤ 1
    rw [max_eq_right e]; /-> ⊢ p ≤ max 1 p + 1 - q -/ exact le_of_mul_le_mul_right (by linarith [mul_le_mul_of_nonneg_right (le_max_left 1 p) (zero_le_one.trans e)]) (one_pos.trans_le e)
def val (k : ℕ) (s t : Four) : ℝ :=
  if k < 2 then Aslope (line 0 s + line 0 t) else if k < 4 then Aexp (rest s + rest t) (8 * Ace) else Aexp (line 1 s + line 1 t) (4 * AP 2)
keep_only … (156 numbers)  in
lemma val_facts (k s t) : val k s t ≤ 1 ∧ Aspan k * val k s t = ex (level k s) * ex (level k t) * if k < 2 then both s t else 1 := by
  have {m n} (h : m ≤ n) : Aexp m n ≤ 1 := Aexp_eq ▸ ex_le_one (by simpa)
  have l (L R) : Aex (key L) (key R) ≤ 2 * Ace := Nat.sub_le_iff_le_add'.2 (Alg_rv ..).2.2.2
  rw [Aspan, ← ex, val, level, level]
  split_ifs
  --> h✝ : k < 2
  --> ⊢ Aslope (line 0 s + line 0 t) ≤ 1 ∧ ex ↑Acj * Aslope (line 0 s + line 0 t) = ex (↑(line 0 s) - ↑(AP 1)) * ex (↑(line 0 t) - ↑(AP 1)) * both s t
  · refine ⟨div_le_one_of_le₀ (den_facts ..).2.2 (den_facts ..).2.1.le, (mul_div_assoc' ..).trans (congrArg (· / _) ?_)⟩
    --> ⊢ ex ↑Acj * Aexp (line 0 s + line 0 t) (2 * AP 1 + Acj) = …
    simp only [Aexp_eq, ← ex_add]; /-> ⊢ ex (↑Acj + (↑(line 0 s + line 0 t) - ↑(2 * AP 1 + Acj))) = ex (↑(line 0 s) - ↑(AP 1) + (↑(line 0 t) - ↑(AP 1))) -/ exact congrArg ex (by push_cast; /-> ⊢ ↑Acj + (↑(line 0 s) + ↑(line 0 t) - (2 * ↑(AP 1) + ↑Acj)) = ↑(line 0 s) - ↑(AP 1) + (↑(line 0 t) - ↑(AP 1)) -/ ring)
  --> h✝¹ : ¬k < 2;  h✝ : k < 4
  --> ⊢ Aexp (rest s + rest t) (8 * Ace) ≤ 1 ∧ ex ↑(4 * Ace) * Aexp (rest s + rest t) (8 * Ace) = ex (↑(rest s) - 2 * ↑Ace) * ex (↑(rest t) - 2 * ↑Ace) * 1
  all_goals refine ⟨this ?_, by simp only [Aexp_eq, ← ex_add, mul_one]; exact congrArg ex (by push_cast; ring)⟩
  --> ⊢ rest s + rest t ≤ 8 * Ace
  · exact (add_le_add (add_le_add (l ..) (l ..)) (add_le_add (l ..) (l ..))).trans (by omega)
  --> h✝ : ¬k < 4  ⊢ line 1 s + line 1 t ≤ 4 * AP 2
  · have : _ = 2 * AP 2 := line_rev 1 s; have : _ = 2 * AP 2 := line_rev 1 t; /-> this✝ : (line 1 s + line 1 fun i => rev (s i)) = 2 * AP 2;  this : (line 1 t + line 1 fun i => rev (t i)) = 2 * AP 2 -/ omega
keep_only … (136 numbers)  in
lemma lane_pack (b x y z k : ℕ) (hx : x < 1024) (hy : y < 1024) (hz : z < 1024) :
    lane k ((if b % 3 = 0 then 1025 else 1024) * (x + 1048576 * y + 1099511627776 * z)) =
    if k % 2 = 1 ∨ b % 3 = 0 then [x, y, z].getI (k / 2) else 0 := by
  have h {x} (l : x < 1024) (k n) : lane 0 (x + 1024 * n) = x ∧ lane (k + 1) (x + 1024 * n) = lane k n := by
    simp [lane, pow_succ', ← Nat.div_div_eq_div_mul, Nat.add_mul_div_left, Nat.div_eq_of_lt l, l]
  have e (a) : (1024 + a) * (x + 1048576 * y + 1099511627776 * z) =
    a * x + 1024 * (x + 1024 * (a * y + 1024 * (y + 1024 * (a * z + 1024 * (z + 1024 * 0))))) := by ring
  rw [show (if b % 3 = 0 then 1025 else 1024) = 1024 + if b % 3 = 0 then 1 else 0 by split <;> rfl, e]
  --> ⊢ lane k ((if b % 3 = 0 then 1 else 0) * x + 1024 * (x + 1024 * ((if b % 3 = 0 then 1 else 0) * y + 1024 * (y + 1024 * ((if b % 3 = 0 then 1 else 0) * z + 1024 * (z + 1024 * 0)))))) = …
  have l {x} (h : x < 1024) : (if b % 3 = 0 then x else 0) < 1024 := by split <;> omega
  rcases k with _ | _ | _ | _ | _ | _ | k <;> simp only [boole_mul, h, l, hx, hy, hz]
  pick_goal 7
  --> ⊢ lane k 0 = if (k + 1 + 1 + 1 + 1 + 1 + 1) % 2 = 1 ∨ b % 3 = 0 then [x, y, z].getI ((k + 1 + 1 + 1 + 1 + 1 + 1) / 2) else 0
  · rw [List.getI_eq_default _ (show 3 ≤ _ by omega), lane, Nat.zero_div]
    --> ⊢ 0 % 1024 = if (k + 1 + 1 + 1 + 1 + 1 + 1) % 2 = 1 ∨ b % 3 = 0 then default else 0
    exact (ite_self _).symm
  --> ⊢ lane 0 ((if b % 3 = 0 then x else 0) + 1024 * (x + 1024 * ((if b % 3 = 0 then y else 0) + 1024 * (y + 1024 * ((if b % 3 = 0 then z else 0) + 1024 * (z + 1024 * 0)))))) = if 0 % 2 = 1 ∨ b % 3 = 0 then [x, y, z].getI (0 / 2) else 0
  all_goals by_cases e : b % 3 = 0 <;> simp [e, lane, hx, hy, hz]
keep_only … (62 numbers)  in
lemma lane_stats {b phi r x y} (hf : f < 2) : lane k ((if b % 3 = 0 then 1025 else 1024) * Astats f phi r x y) =
    if (k % 2 = 1 ∨ b % 3 = 0) ∧ k / 4 = f ∧ k < 6 then
      Adither An (phi * if k < 2 then Aslope x else if k < 4 then Aexp y (8 * Ace) else Aexp x (4 * AP 2)) r else 0 := by
  have l (x) : Adither An x r < 1024 := (Adither_le.trans (Nat.le_of_dvd OkJoin.sizes.1 (Dvd.intro_left _ rfl))).trans_lt OkJoin.sizes.2.1
  simp only [ite_and, Astats]
  --> ⊢ lane k ((if b % 3 = 0 then 1025 else 1024) * if f = 1 then 1099511627776 * Adither An (phi * Aexp x (4 * AP 2)) r else Adither An (phi * Aslope x) r + 1048576 * Adither An (phi * Aexp y (8 * Ace)) r) = if k % 2 = 1 ∨ b % 3 = 0 then if k / 4 = f then if k < 6 then … else 0 else 0 else 0
  interval_cases f
  --> hf : 0 < 2
  --> ⊢ lane k ((if b % 3 = 0 then 1025 else 1024) * if 0 = 1 then … else …) = if k % 2 = 1 ∨ b % 3 = 0 then if k / 4 = 0 then … else 0 else 0
  on_goal 1 => refine (lane_pack b _ _ 0 k (l _) (l _) (by omega)).trans ?_
  on_goal 2 => rw [if_pos rfl, ← zero_add (1099511627776 * _)]; refine (lane_pack b 0 0 _ k (by omega) (by omega) (l _)).trans ?_
  --> ⊢ (if k % 2 = 1 ∨ b % 3 = 0 then [Adither An (phi * Aslope x) r, …, 0].getI (k / 2) else 0) = …
  all_goals
    refine if_congr .rfl ?_ rfl
    rcases lt_or_ge k 6 with l | l
    · interval_cases k <;> trits []
    · rw [List.getI_eq_default _ (show 3 ≤ _ by omega), if_neg l.not_gt, ite_self]; rfl
lemma lane_zero : lane k 0 = 0 := by simp [lane]
keep_only … (110 numbers)  in
lemma dither_zero {n : ℕ} {p v : ℝ} {r} (h : Adither 1 (n * p) r = 0) (p0 : 0 ≤ p) (l : v ≤ 1) : Adither n (p * v) r = 0 := by
  rw [Adither, Aup_succ, Nat.add_eq_zero_iff, ite_eq_right_iff] at h
  --> h : Aup 0 (↑1 * (↑n * p) + 1e-15 - ↑r / 1073741824 - 1) = 0 ∧ (0 ≤ ↑1 * (↑n * p) + 1e-15 - ↑r / 1073741824 → 1 = 0)
  rw [Adither, Aup_neg (not_le.1 fun k => one_ne_zero (h.2 (by linear_combination k + n * p * l)))]
keep_only … (59 numbers)  in
lemma lane_score {d b l w0 w1 w2 w3 p} {u v : Fin 4 → ℕ} (hk : k < 6) (hb : k % 2 = 1 ∨ b % 3 = 0) (gs : Good k s) (gt : Good k t)
    (hu : ∀ i, Anz (Atr (u i)) = key (s i)) (hv : ∀ i, Anz (Atr (v i)) = key (t i))
    (hp : Asech ((w1 : ℕ) * (w2 : ℕ)) ((w0 : ℕ) * (w3 : ℕ) * Aexp l 38400) = p) (p0 : 0 ≤ p) :
    lane k (Ascore d (k / 4) b l w0 w1 w2 w3 (u 0) (u 1) (u 2) (u 3) (v 0) (v 1) (v 2) (v 3)) = Adither An (p * val k s t) (randint d 0 1073741824) := by
  simp only [Ascore, hu, hv, hp]
  --> ⊢ lane k (if Adither 1 (↑An * p) (randint d 0 1073741824) = 0 then 0 else (if b % 3 = 0 then 1025 else 1024) * Alines (k / 4) p (randint d 0 1073741824) (key (s 0)) (key (s 1)) (key (s 2)) (key (s 3)) (key (t 0)) (key (t 1)) (key (t 2)) (key (t 3))) = …
  split
  --> h✝ : Adither 1 (↑An * p) (randint d 0 1073741824) = 0
  --> ⊢ lane k 0 = Adither An (p * val k s t) (randint d 0 1073741824)
  · rw [lane_zero, dither_zero ‹_› p0 (val_facts ..).1]
  --> h✝ : ¬Adither 1 (↑An * p) (randint d 0 1073741824) = 0
  --> ⊢ lane k ((if b % 3 = 0 then 1025 else 1024) * …) = …
  rw [Alines, if_neg (c := _ ∧ _) fun ⟨e, h⟩ => by simp only [gs (by omega), gt (by omega), or_self] at h,
    lane_stats (by omega), if_pos ⟨hb, rfl, hk⟩, add_assoc]
  interval_cases k <;> trits [val, line, rest]
lemma legs {c : Conf} (h : Fine (west c)) : legOf c = ex (hg (key (west c))) := by
  obtain ⟨d, o, e⟩ := h
  --> d : Conf;  o : Okay d (-1) 5 (-1) 2;  e : cut d = west c
  rw [← e, key_cut, legOf_eq o (by rw [← key_cut, e, west, key_cut])]
keep_only … (62 numbers)  in
lemma stat_nonneg (k s t) : 0 ≤ stat k s t := by
  have h (s) : 0 ≤ one k s := (eq_or_ne (one k s) 0).elim (·.ge) fun h => by rw [(one_eq h).2.2]; /-> h : one k s ≠ 0  ⊢ 0 ≤ (∏ i, ex (hg (key (s i)))) * ex (level k s) -/ positivity
  exact mul_nonneg (mul_nonneg (h s) (h t)) (ite_nonneg (inv_nonneg.2 (den_facts ..).2.1.le) zero_le_one)
keep_only … (226 numbers)  in
theorem _root_.Sw.gauge : Gauge lg stat where
  gsq := gsq_le
  nonneg := stat_nonneg
  simple := by
    --> ⊢ Simple Ascore
    have {α} (F : ℕ → α) (G) (h : ∀ d r, randint d 0 1073741824 = r → G d = F r) : Simple G := by rw [funext fun d => h d _ rfl]; /-> ⊢ Simple fun d => F (randint d 0 1073741824) -/ uses
    apply this; intro d r h; unfold Ascore; rw [h]
  swap k s t := by
    --> ⊢ (stat k (fun i => s (i + 2)) fun i => t (i + 2)) = stat k s t
    have h (f a b c e) : Ahalf f c e a b = Ahalf f a b c e := by
      rw [Ahalf, Ahalf, min_comm, max_comm, min_comm e, max_comm e]; /-> ⊢ (if f = 0 then Aj c e + Aj a b else Akink c e + Akink a b) + Acor (min a c) (max a c) + Acor (min b e) (max b e) + Abox c + Abox e + Abox a + Abox b = (if f = 0 then Aj a b + Aj c e else Akink a b + Akink c e) + Acor (min a c) (max a c) + Acor (min b e) (max b e) + Abox a + Abox b + Abox c + Abox e -/ split_ifs <;> ring
    have l (f) (s : Four) : line f (fun i => s (i + 2)) = line f s := congrArg₂ (Aclip _ · · _ _) (h ..) (h ..)
    have this (s : Four) : one k (fun i => s (i + 2)) = one k s := by
      simp only [one, blockW, lineW, flipW, lin, l, Fin.reduceAdd, and_comm (a := Live (s 2) _), add_comm (lg (s 2) _),
        ← (add_right_surjective 2).forall (p := fun k => ∃ c, Okay c (-1) 5 (-1) 2 ∧ cut c = s k), (AddGroup.addRight_bijective 2).sum_comp fun i => hg (key (s i))]
    simp only [stat, this, both, l]
  le hf := by
    --> ⊢ lane k✝ (Ascore d✝ f✝ b✝ l✝ w0✝ w1✝ w2✝ w3✝ h0✝ h1✝ h2✝ h3✝ h4✝ h5✝ h6✝ h7✝) ≤ if k✝ / 4 = f✝ then An else 0
    simp only [Ascore, Alines, mul_ite, apply_ite (lane _), mul_zero, lane_zero, lane_stats hf]
    split_ifs <;> first | exact Nat.zero_le _ | exact Adither_le | omega
  mean k hk b l w0 w1 w2 w3 c := by
    --> ⊢ ↑An * Asech (↑w1 * ↑w2) (↑w0 * ↑w3 * ex (↑l - 38400)) * (chi k ↑b * stat k (fun i => west (c i)) fun i => east (c i)) ≤ (Aspan k * ∏ i, legOf (c i) * legOf (far (c i))) * Ex fun d => ↑(lane k (Ascore d (k / 4) b l w0 w1 w2 w3 (sideOf (c 0)) (sideOf (c 1)) (sideOf (c 2)) (sideOf (c 3)) (sideOf (far (c 0))) (sideOf (far (c 1))) (sideOf (far (c 2))) (sideOf (far (c 3)))))
    rw [← Nat.cast_ofNat, ← Aexp_eq]
    --> ⊢ ↑An * Asech (↑w1 * ↑w2) (↑w0 * ↑w3 * Aexp l 38400) * … ≤ …
    generalize hp : Asech _ _ = p
    --> p : ℝ;  hp : Asech (↑w1 * ↑w2) (↑w0 * ↑w3 * Aexp l 38400) = p  ⊢ ↑An * p * … ≤ …
    obtain ⟨p0, p1⟩ : 0 ≤ p ∧ p ≤ 1 := by
      rw [← hp, Asech, Aexp_eq, ← sq, ← sq]
      --> ⊢ 0 ≤ 2 * (↑w1 * ↑w2) * (↑w0 * ↑w3 * ex (↑l - ↑38400)) / ((↑w1 * ↑w2) ^ 2 + (↑w0 * ↑w3 * ex (↑l - ↑38400)) ^ 2) ∧ 2 * (↑w1 * ↑w2) * (↑w0 * ↑w3 * ex (↑l - ↑38400)) / ((↑w1 * ↑w2) ^ 2 + (↑w0 * ↑w3 * ex (↑l - ↑38400)) ^ 2) ≤ 1
      exact ⟨by positivity, div_le_one_of_le₀ (two_mul_le_add_sq ..) (by positivity)⟩
    generalize e : chi k b * _ = z
    --> z : ℝ;  e : (chi k ↑b * stat k (fun i => west (c i)) fun i => east (c i)) = z  ⊢ ↑An * p * z ≤ …
    obtain rfl | h := eq_or_ne z 0
    --> e : (chi k ↑b * stat k (fun i => west (c i)) fun i => east (c i)) = 0  ⊢ ↑An * p * 0 ≤ …
    · exact (mul_zero _).trans_le (mul_nonneg (mul_nonneg (Real.exp_nonneg _) (prod_nonneg fun _ _ => mul_nonneg leg_nonneg leg_nonneg)) (Ex_nonneg fun _ => Nat.cast_nonneg _))
    --> h : z ≠ 0
    simp only [← e, stat, mul_ne_zero_iff, chi, ite_ne_right_iff] at h ⊢
    --> h : ((k % 2 = 1 ∨ ↑b = 0) ∧ 1 ≠ 0) ∧ ((one k fun i => west (c i)) ≠ 0 ∧ (one k fun i => east (c i)) ≠ 0) ∧ (if k < 2 then both (fun i => west (c i)) fun i => east (c i) else 1) ≠ 0
    --> ⊢ ↑An * p * ((if k % 2 = 1 ∨ ↑b = 0 then 1 else 0) * (((one k fun i => west (c i)) * one k fun i => east (c i)) * if k < 2 then both (fun i => west (c i)) fun i => east (c i) else 1)) ≤ …
    obtain ⟨⟨fs, gs, es⟩, ft, gt, et⟩ := h.2.1.imp one_eq one_eq
    --> fs : ∀ (i : Fin 4), Fine (west (c i));  gs : Good k fun i => west (c i)
    --> es : (one k fun i => west (c i)) = (∏ i, ex (hg (key (west (c i))))) * ex (level k fun i => west (c i))
    --> ft : ∀ (i : Fin 4), Fine (east (c i));  gt : Good k fun i => east (c i)
    --> et : (one k fun i => east (c i)) = (∏ i, ex (hg (key (east (c i))))) * ex (level k fun i => east (c i))
    have side (c) : Anz (Atr (sideOf c)) = key (west c) := side_eq.trans key_cut.symm
    have far (c) : (east c : Half) = west (far c) := rfl
    simp only [far] at ft gt et
    --> ft : ∀ (i : Fin 4), Fine (west (Sw.far (c i)));  gt : Good k fun i => west (Sw.far (c i))
    --> et : (one k fun i => west (Sw.far (c i))) = (∏ x, ex (hg (key (west (Sw.far (c x)))))) * ex (level k fun i => west (Sw.far (c i)))
    simp only [far, if_pos h.1.1, es, et, fun i => legs (fs i), fun i => legs (ft i), prod_mul_distrib,
      lane_score hk (h.1.1.imp id (ZMod.natCast_eq_natCast_iff' b 0 3).1) gs gt (fun _ => side _) (fun _ => side _) hp p0]
    grw [← le_Adither 0 ((mul_le_of_le_one_right p0 (val_facts ..).1).trans p1)]
    --> ⊢ ↑An * p * (1 * ((∏ i, ex (hg (key (west (c i))))) * ex (level k fun i => west (c i)) * ((∏ x, ex (hg (key (west (Sw.far (c x)))))) * ex (level k fun i => west (Sw.far (c i)))) * if k < 2 then both (fun i => west (c i)) fun i => west (Sw.far (c i)) else 1)) ≤ Aspan k * ((∏ i, ex (hg (key (west (c i))))) * ∏ x, ex (hg (key (west (Sw.far (c x)))))) * (↑An * (p * val k (fun i => west (c i)) fun i => west (Sw.far (c i))))
    · have {n p a b x y w s v : ℝ} (h : s * v = x * y * w) : n * p * (1 * (a * x * (b * y) * w)) ≤ s * (a * b) * (n * (p * v)) := by
        linear_combination -n * p * a * b * h
      exact this (val_facts ..).2
    --> ⊢ 0 ≤ Aspan k * ((∏ i, ex (hg (key (west (c i))))) * ∏ x, ex (hg (key (west (Sw.far (c x))))))
    · unfold Aspan; /-> ⊢ 0 ≤ Real.exp (↑(if k < 2 then Acj else if k < 4 then 4 * Ace else 2 * AP 2) / 2048) * … -/ positivity
theorem _root_.Sw.edges : Edges := ⟨fun _ _ _ => edge_turn, fun _ => (Alg_rv ..).2.1, fun _ => Am_lo tint_opp, fun _ a _ b _ => Aleg_dye a b⟩
keep_only … (211 numbers)  in
theorem _root_.Sw.seed {w κ} {B : ℕ → ℝ} (h : ∀ k < 6, tot w lg stat k 0 + (if k < 4 then 2 * min (tot w lg stat k 1) (tot w lg stat k 2) else 0) ≤
    3 ^ (4 + k % 2 - k / 4) * κ ^ 256 * B k) : Seed w κ (B 0) (B 1) (B 2) (B 3) (B 4) (B 5) := by
  have l (f) (a : Fin 4 → Z3) (s : Four) : line f (fun i => a i +ᵥ s i) = line f s := by simp only [line, key_vadd]
  have shift (f) (a : Fin 4 → Z3) (s : Four) : lin f (fun i => a i +ᵥ s i) = lin f s := by simp only [lin, l, key_vadd]
  have odd (f) (s : Four) : lin f (fun i => rev (s i)) = -lin f s := by
    have := line_rev f s
    --> this : (line f s + line f fun i => rev (s i)) = 2 * AP (1 + f)
    rify at this
    --> this : ↑(line f s) + ↑(line f fun i => rev (s i)) = 2 * ↑(AP (1 + f))
    simp only [lin, ↓key_rev, key, hg_rv, sum_neg_distrib]; /-> ⊢ (-∑ x, hg (lo (edgeOf (fill (s x)))) + (↑(line f fun i => rev (s i)) - ↑(AP (1 + f)))) / 2048 = -((∑ x, hg (lo (edgeOf (fill (s x)))) + (↑(line f s) - ↑(AP (1 + f)))) / 2048) -/ linarith
  unfold tot stat one chi at h
  trits [Nat.forall_lt_succ_right, Nat.not_lt_zero, false_imp_iff, implies_true, true_or, false_or, mul_one, add_zero] at h
  obtain ⟨⟨⟨⟨⟨a, b⟩, c⟩, d⟩, e⟩, f⟩ := h
  --> f : total lg id (midW w) (fun s t => flipW (lin 1) s * flipW (lin 1) t) (fun b => 1) 0 ≤ 3 ^ 4 * κ ^ 256 * B 5
  --> e : total lg id (midW w) (fun s t => flipW (lin 1) s * flipW (lin 1) t) (fun b => if b = 0 then 1 else 0) 0 ≤ 3 ^ 3 * κ ^ 256 * B 4
  --> d : total lg turn 1 (fun s t => blockW lg s * blockW lg t) (fun b => 1) 0 + 2 * min (total lg turn 1 (fun s t => blockW lg s * blockW lg t) (fun b => 1) 1) (total lg turn 1 (fun s t => blockW lg s * blockW lg t) (fun b => 1) 2) ≤ 3 ^ 5 * κ ^ 256 * B 3
  --> c : total lg turn 1 (fun s t => blockW lg s * blockW lg t) (fun b => if b = 0 then 1 else 0) 0 + 2 * min (total lg turn 1 (fun s t => blockW lg s * blockW lg t) (fun b => if b = 0 then 1 else 0) 1) (total lg turn 1 (fun s t => blockW lg s * blockW lg t) (fun b => if b = 0 then 1 else 0) 2) ≤ 3 ^ 4 * κ ^ 256 * B 2
  --> a : total lg turn 1 (fun s t => lineW (lin 0) s * lineW (lin 0) t * both s t) (fun b => if b = 0 then 1 else 0) 0 + 2 * min (total lg turn 1 (fun s t => lineW (lin 0) s * lineW (lin 0) t * both s t) (fun b => if b = 0 then 1 else 0) 1) (total lg turn 1 (fun s t => lineW (lin 0) s * lineW (lin 0) t * both s t) (fun b => if b = 0 then 1 else 0) 2) ≤ 3 ^ 4 * κ ^ 256 * B 0
  --> b : total lg turn 1 (fun s t => lineW (lin 0) s * lineW (lin 0) t * both s t) (fun b => 1) 0 + 2 * min (total lg turn 1 (fun s t => lineW (lin 0) s * lineW (lin 0) t * both s t) (fun b => 1) 1) (total lg turn 1 (fun s t => lineW (lin 0) s * lineW (lin 0) t * both s t) (fun b => 1) 2) ≤ 3 ^ 5 * κ ^ 256 * B 1
  refine ⟨lg, lin 0, both, lin 1, lg_comm, lg_vadd, fun _ _ => ?_, shift 0, odd 0, by simp only [both, l, implies_true],
    fun s t => ⟨inv_pos.2 (den_facts ..).2.1, ?_⟩, fun _ _ => by rw [both, both, add_comm], shift 1, odd 1,
    ⟨a.trans_eq (by ring), b.trans_eq (by ring)⟩, ⟨c.trans_eq (by ring), d.trans_eq (by ring)⟩, e.trans_eq (by ring), f.trans_eq (by ring)⟩
  --> x✝¹ x✝ : Pat (Mir.box (-1) 5 0 1 ∪ Mir.box 0 1 (-1) 2)  ⊢ lg (rev x✝¹) (rev x✝) = -lg x✝¹ x✝
  · simp only [lg, ↓key_rev, key, eg_rv]; /-> ⊢ (-eg (lo (edgeOf (fill x✝¹))) (lo (edgeOf (fill x✝))) + -eg (lo (edgeOf (fill x✝))) (lo (edgeOf (fill x✝¹)))) / 4096 = -((eg (lo (edgeOf (fill x✝¹))) (lo (edgeOf (fill x✝))) + eg (lo (edgeOf (fill x✝))) (lo (edgeOf (fill x✝¹)))) / 4096) -/ ring
  --> s t : Four  ⊢ (1 / both s t + 1 / both (fun k => rev (s k)) fun k => rev (t k)) ≤ 2
  · simp only [both, one_div, inv_inv, (den_facts ..).1, le_refl]
end
end Sw.Ga
end

section -- Z.A.SHas
keep_only … (240 numbers) 
/-! Lower bounds on the logarithm of a chance, and choices by cumulative weights. -/
namespace Sw.S
open Numerics Mir Finset Chance Prob
noncomputable section
irreducible_def ln (x : ℝ) : ℝ := 2048 * Real.log x
variable {l k : List ℕ} {x y : ℝ} {A B : Draw → Prop} {n w : ℕ} {P Q : ℕ → Prop}
lemma ex_ln (h : 0 < x) : ex (ln x) = x := by simp [ex, ln_def, Real.exp_log h]
lemma ln_ex : ln (ex x) = x := by simp [ex, ln_def, mul_div_cancel₀]
lemma ln_mul (h : 0 < x) (k : 0 < y) : ln (x * y) = ln x + ln y := by simp only [ln_def, Real.log_mul h.ne' k.ne', mul_add]
lemma ln_pow (n) : ln (x ^ n) = (n : ℕ) * ln x := by simp only [ln_def, Real.log_pow, mul_left_comm]
lemma ln_le (h : 0 < x) (k : x ≤ y) : ln x ≤ ln y := by simp only [ln_def]; /-> ⊢ 2048 * Real.log x ≤ 2048 * Real.log y -/ gcongr
def Has (l : List ℕ) (x : ℝ) (A : Draw → Prop) : Prop := ∃ B, Uses (· ∈ l) (fun _ => False) B ∧ ex x ≤ Pr B ∧ ∀ d, B d → A d
lemma Has.mono (h : Has l x A) (i : ∀ d, A d → B d) (e : autoParam (y ≤ x) _root_.cfcₙ_sum._auto_3) (s : autoParam (l ⊆ k) _root_.Action.mkIso._auto_1) : Has k y B :=
  h.imp fun _ h => ⟨h.1.mono s fun _ => id, (ex_le e).trans h.2.1, fun d => i d ∘ h.2.2 d⟩
lemma Has.and (a : Has l x A) (b : Has k y B) (e : autoParam (∀ i ∈ k, i ∉ l) _root_.SimpleGraph.symm._autoParam) : Has (l ++ k) (x + y) fun d => A d ∧ B d := by
  obtain ⟨⟨A, u, p, a⟩, B, v, q, b⟩ := a, b
  --> u : Uses (fun x => x ∈ l) (fun x => False) A;  p : ex x ≤ Pr A;  a : ∀ (d : Draw), A d → A✝ d
  --> v : Uses (fun x => x ∈ k) (fun x => False) B;  q : ex y ≤ Pr B;  b : ∀ (d : Draw), B d → B✝ d
  --> ⊢ Has (l ++ k) (x + y) fun d => A✝ d ∧ B✝ d
  refine ⟨fun d => A d ∧ B d, uses_and (u.mono (fun _ => List.mem_append_left _) fun _ => id) fun _ _ =>
    v.mono (fun _ => List.mem_append_right _) fun _ => id, ?_, fun d => .imp (a d) (b d)⟩
  --> ⊢ ex (x + y) ≤ Pr fun d => A d ∧ B d
  rw [Pr_and_of u (v.mono e nofun), ex_add]
  --> ⊢ ex x * ex y ≤ Pr A * Pr B
  exact mul_le_mul p q ex_pos.le Pr_nonneg
lemma Has.sum {ι} {s : Finset ι} {x : ι → ℝ} {A : ι → Draw → Prop} (h : ∀ i ∈ s, Has l (x i) (A i))
    (e : ∀ d i j, A i d → A j d → i = j) (le : ex y ≤ ∑ i ∈ s, ex (x i)) : Has l y fun d => ∃ i ∈ s, A i d := by
  choose B u p b using fun i : s => h i i.2
  --> B : ↥s → Draw → Prop;  u : ∀ (i : ↥s), Uses (fun x => x ∈ l) (fun x => False) (B i)
  --> p : ∀ (i : ↥s), ex (x ↑i) ≤ Pr (B i);  b : ∀ (i : ↥s) (d : Draw), B i d → A (↑i) d
  refine ⟨fun d => ∃ i, B i d, (uses_pi u).map Exists, ?_, fun d ⟨i, h⟩ => ⟨i, i.2, b i d h⟩⟩
  --> ⊢ ex y ≤ Pr fun d => ∃ i, B i d
  classical
  have := (uses_pi u).map Exists
  --> this : Uses (fun x => x ∈ l) (fun x => False) fun d => ∃ i, B i d
  grw [le, ← mul_one (Pr _), ← Ex_ite 1 this.simple, ← sum_Pr_le_Ex univ B 1 _ (fun _ => by positivity)
    (fun d i _ j _ h k => Subtype.ext (e d _ _ (b i d h) (b j d k))) (fun d i _ h => (if_pos ⟨i, h⟩).ge) (u · |>.simple), ← sum_coe_sort]
  --> ⊢ ∑ i, ex (x ↑i) ≤ ∑ a, Pr (B a) * 1 a
  exact sum_le_sum fun i _ => (p i).trans (mul_one _).ge
lemma Has.mean (h : Has l x A) (f g : Draw → ℝ) (f0 : ∀ d, 0 ≤ f d) (g0 : ∀ d, 0 ≤ g d) (le : ∀ d, A d → g d ≤ f d)
    (hg : Uses (· ∉ l) (fun _ => ¬False) g) (hf : autoParam (Simple f) _root_.cfc_id._auto_1) : ex x * Ex g ≤ Ex f := by
  obtain ⟨B, u, p, b⟩ := h
  --> B : Draw → Prop;  u : Uses (fun x => x ∈ l) (fun x => False) B;  p : ex x ≤ Pr B
  --> b : ∀ (d : Draw), B d → A d
  classical
  have := Ex_nonneg g0
  --> this : 0 ≤ Ex g
  grw [p, ← mul_one (Pr _), ← Ex_ite (p := B) 1 u.simple, ← Ex_mul _ _ (u.map (if · then 1 else 0)) hg]
  --> ⊢ (Ex fun d => (if B d then 1 else 0) * g d) ≤ Ex f
  exact Ex_mono fun d => by split <;> simp [*]
def Hit (n w : ℕ) (P : ℕ → Prop) : Prop := ∃ o, o + w ≤ n ∧ ∀ r < w, P (o + r)
lemma Hit.has (h : Hit n w P) (j) (e : ex x ≤ w) : 0 < n ∧ Has [j] (x - ln n) fun d => P (randint d j n) := by
  obtain ⟨o, le, h⟩ := h
  --> o : ℕ;  le : o + w ≤ n;  h : ∀ r < w, P (o + r)
  have := Nat.cast_pos.1 (ex_pos.trans_le e)
  --> this : ⟪⟫ < w
  have : 0 < n := by omega
  refine ⟨this, _, (uses_randint _ _ j n (by simp)).map P, ?_, fun _ => id⟩
  --> ⊢ ex (x - ln ↑n) ≤ Pr fun d => P (randint d j n)
  grw [ex_sub, ex_ln (Nat.cast_pos.2 this), e]
  --> ⊢ ↑w / ↑n ≤ Pr fun d => P (randint d j n)
  exact le_Pr_randint j o w le fun d a b => Nat.add_sub_cancel' a ▸ h _ (by omega)
lemma scan (f : ℕ → ℕ → ℕ → ℕ) (w : ℕ → ℕ) (K n) (h0 : ∀ s, f 0 s 0 = s + K)
    (h : ∀ j < n, ∀ s r, f (j + 1) s r = if 0 < r ∧ r ≤ s + w j then j else f j (s + w j) r) (s) :
    f n s 0 = s + ∑ i ∈ range n, w i + K ∧ ∀ i < n, Hit (∑ i ∈ range n, w i) (w i) fun r => f n s (s + r + 1) = i := by
  induction n generalizing s with
  --> h : ∀ j < ⟪⟫, ∀ (s r : ℕ), f (j + 1) s r = if ⟪⟫ < r ∧ r ≤ s + w j then j else f j (s + w j) r
  --> ⊢ f ⟪⟫ s ⟪⟫ = s + ∑ i ∈ range ⟪⟫, w i + K ∧ ∀ i < ⟪⟫, Hit (∑ i ∈ range ⟪⟫, w i) (w i) fun r => f ⟪⟫ s (s + r + 1) = i
  | zero => simp [h0]
  | succ n ih =>
    --> ih : (∀ j < n, ∀ (s r : ℕ), f (j + 1) s r = if ⟪⟫ < r ∧ r ≤ s + w j then j else f j (s + w j) r) → ∀ (s : ℕ), f n s ⟪⟫ = s + ∑ i ∈ range n, w i + K ∧ ∀ i < n, Hit (∑ i ∈ range n, w i) (w i) fun r => f n s (s + r + 1) = i
    --> h : ∀ j < n + 1, ∀ (s r : ℕ), f (j + 1) s r = if ⟪⟫ < r ∧ r ≤ s + w j then j else f j (s + w j) r
    --> ⊢ f (n + 1) s ⟪⟫ = s + ∑ i ∈ range (n + 1), w i + K ∧ ∀ i < n + 1, Hit (∑ i ∈ range (n + 1), w i) (w i) fun r => f (n + 1) s (s + r + 1) = i
    obtain ⟨e, ih⟩ := ih (fun j _ => h j (by omega)) (s + w n)
    --> e : f n (s + w n) ⟪⟫ = s + w n + ∑ i ∈ range n, w i + K
    --> ih : ∀ i < n, Hit (∑ i ∈ range n, w i) (w i) fun r => f n (s + w n) (s + w n + r + 1) = i
    simp only [h n n.lt_add_one, sum_range_succ, Nat.forall_lt_succ_right]
    --> ⊢ (if ⟪⟫ < ⟪⟫ ∧ ⟪⟫ ≤ s + w n then n else f n (s + w n) ⟪⟫) = s + (∑ i ∈ range n, w i + w n) + K ∧ (∀ m < n, Hit (∑ i ∈ range n, w i + w n) (w m) fun r => (if ⟪⟫ < s + r + 1 ∧ s + r + 1 ≤ s + w n then n else f n (s + w n) (s + r + 1)) = m) ∧ Hit (∑ i ∈ range n, w i + w n) (w n) fun r => (if ⟪⟫ < s + r + 1 ∧ s + r + 1 ≤ s + w n then n else f n (s + w n) (s + r + 1)) = n
    refine ⟨by simp [e]; omega, fun i hi => ?_, 0, by omega, fun _ _ => if_pos (by omega)⟩
    --> i : ℕ;  hi : i < n  ⊢ Hit (∑ i ∈ range n, w i + w n) (w i) fun r => … = i
    obtain ⟨o, le, k⟩ := ih i hi
    --> o : ℕ;  le : o + w i ≤ ∑ i ∈ range n, w i
    --> k : ∀ r < w i, (fun r => f n (s + w n) (s + w n + r + 1) = i) (o + r)
    exact ⟨w n + o, by omega, fun r hr => (if_neg (by omega)).trans (by simpa only [add_assoc] using k r hr)⟩
def Cnt (n : ℕ) (x : ℝ) (P : ℕ → Prop) : Prop := ∃ s ⊆ range (2 ^ n), ex x ≤ #s ∧ ∀ i ∈ s, P i
lemma Cnt.of {ι} (s : Finset ι) (f : ι → ℕ) (g : ℕ → ι) (le : ex x ≤ #s) (h : ∀ i ∈ s, f i < 2 ^ n ∧ g (f i) = i ∧ P (f i)) : Cnt n x P :=
  ⟨s.image f, image_subset_iff.2 fun i k => mem_range.2 (h i k).1,
    by rwa [card_image_of_injOn (Set.LeftInvOn.injOn (f₁' := g) fun i k => (h i k).2.1)], forall_mem_image.2 fun i k => (h i k).2.2⟩
lemma digits {a m : ℕ} (h : a < m) (b) : (a + m * b) / m = b ∧ (a + m * b) % m = a := (Nat.div_mod_unique (by omega)).2 ⟨rfl, h⟩
keep_only … (98 numbers)  in
lemma Cnt.and : Cnt n x P → Cnt w y Q → Cnt (n + w) (x + y) fun r => P (r % 2 ^ n) ∧ Q (r / 2 ^ n)
  | ⟨s, a, p, h⟩, ⟨t, b, q, k⟩ => .of (s ×ˢ t) (fun i => i.1 + 2 ^ n * i.2) (fun r => (r % 2 ^ n, r / 2 ^ n)) (by grw [ex_add, p, q]; simp) fun i e => by
    --> ⊢ i.1 + 2 ^ n * i.2 < 2 ^ (n + w) ∧ ((i.1 + 2 ^ n * i.2) % 2 ^ n, (i.1 + 2 ^ n * i.2) / 2 ^ n) = i ∧ P ((i.1 + 2 ^ n * i.2) % 2 ^ n) ∧ Q ((i.1 + 2 ^ n * i.2) / 2 ^ n)
    rw [mem_product] at e
    --> e : i.1 ∈ s ∧ i.2 ∈ t
    simp only [pow_add, mul_comm _ (2 ^ w), ← Nat.div_lt_iff_lt_mul n.two_pow_pos, digits (mem_range.1 (a e.1)), true_and]
    --> ⊢ i.2 < 2 ^ w ∧ P i.1 ∧ Q i.2
    exact ⟨mem_range.1 (b e.2), h _ e.1, k _ e.2⟩
lemma Cnt.nil : Cnt 0 0 fun _ => True := ⟨{0}, by simp⟩
lemma Cnt.has (j) : Cnt n x P → Has [j] (x - n * ln 2) fun d => P (randint d j (2 ^ n))
  | ⟨s, a, p, h⟩ => ⟨_, (uses_randint _ _ j (2 ^ n) (by simp)).map (· ∈ s), by
    --> ⊢ ex (x - ↑n * ln 2) ≤ Pr fun d => randint d j (2 ^ n) ∈ s
    grw [Pr_randint j n.two_pow_pos (· ∈ s), filter_mem_eq_of_subset a, ← ln_pow, ex_sub, ex_ln (by positivity), p]; simp, fun _ => h _⟩
end
end Sw.S
end

section -- Z.A.SRow
keep_only … (330 numbers) 
/-! Rows of ring 8, their symmetries, and the masks of open colours. A column of ring 6 is a row with site 3 left out. -/
namespace Sw.S
open Numerics Mir Finset
noncomputable section
def Good (n : ℕ) (a b c : Row) : Prop := a.b = b.b ∧ c.b = b.b ∧ ∀ k < 2, ∀ i < 4 - n,
  let f (i) := (a.c n k i, b.c n k i, c.c n k i); Nine (f i) (f (i + 1)) (f (i + 2))
variable {a b c : Row} {g h k m n : ℕ} {z : Z3} {p : Dom}
lemma code_lt : (a : ℕ) < 19683 := by rows []
keep_only 130656 185182 263869 376833 393902 693401 756728 80285 842583 879853 962300 in
lemma code_inj (h : (a : ℕ) = b) : a = b := by cases a; cases b; /-> u✝¹ v✝¹ y✝¹ x✝¹ : Dom;  b✝¹ : Z3;  u✝ v✝ y✝ x✝ : Dom;  b✝ : Z3;  h : ↑{ u := u✝¹, v := v✝¹, y := y✝¹, x := x✝¹, b := b✝¹ } = ↑{ u := u✝, v := v✝, y := y✝, x := x✝, b := b✝ }  ⊢ { u := u✝¹, v := v✝¹, y := y✝¹, x := x✝¹, b := b✝¹ } = { u := u✝, v := v✝, y := y✝, x := x✝, b := b✝ } -/ simpa [Row.code, Prod.ext_iff, and_assoc] using h
keep_only 130656 185182 263869 362404 376833 437282 481165 492082 693401 718298 80285 842583 855613 962300 997236 in
lemma decode : ∀ n < (19683 : ℕ), ∃ r : Row, n = r := by
  trits [forall_trit, Nat.lt_one_iff, forall_eq]
  --> ⊢ ∀ (a a_1 a_2 a_3 a_4 a_5 a_6 a_7 a_8 : Z3), ∃ r, ⟪a, a_1, a_2, a_3, a_4, a_5, a_6, a_7, a_8⟫ = ↑r
  exact fun a b c d e f g h i => ⟨⟨(a, b), (c, d), (e, f), (g, h), i⟩, rfl⟩
keep_only … (90 numbers)  in
lemma Aact_eq : Aact g a = g ⋆ a := by
  have : 81 * g = 0 ::₃ 0 ::₃ 0 ::₃ 0 ::₃ g ∧ 243 * g = 0 ::₃ 0 ::₃ 0 ::₃ 0 ::₃ 0 ::₃ g := by simp [trit_def, ← mul_assoc]
  by_cases e : g < 6 <;> rows [Aact, this, AG1, AG2, e, ↓Nat.reduceMod, mod_eq, sgn, mul_assoc (_ : Z3)]
keep_only … (26 numbers)  in
lemma group : ∀ g < 12, Ainv g < 12 ∧ AMUL (12 * g + Ainv g) = 0 ∧ AMUL (12 * Ainv g + g) = 0 ∧ ∀ h < 12, let k := AMUL (12 * g + h)
    k < 12 ∧ Amul g h = k ∧ (k < 6 ↔ (g < 6 ↔ h < 6)) ∧ sgn k = sgn h * sgn g ∧ ∀ z, act (k % 6) z = act (g % 6) (act (h % 6) z) := by kernel_decide
keep_only … (30 numbers)  in
lemma map_mul (hg : g < 12) (hh : h < 12) : let k := AMUL (12 * g + h); k < 12 ∧ Amul g h = k ∧ ∀ a, k ⋆ a = g ⋆ h ⋆ a := by
  have e := (group g hg).2.2.2 h hh
  --> e : have k := AMUL (12 * g + h); k < 12 ∧ Amul g h = k ∧ (k < 6 ↔ (g < 6 ↔ h < 6)) ∧ sgn k = sgn h * sgn g ∧ ∀ (z : Z3), act (k % 6) z = act (g % 6) (act (h % 6) z)
  by_cases i : g < 6 <;> by_cases j : h < 6 <;> simp [map, pd, e.1, e.2, i, j, mul_assoc]
keep_only … (57 numbers)  in
lemma map_zero : 0 ⋆ a = a := by simp [map, pd, sgn, act]
lemma map_inv (hg : g < 12) : Ainv g < 12 ∧ ∀ a, g ⋆ Ainv g ⋆ a = a ∧ Ainv g ⋆ g ⋆ a = a := by
  obtain ⟨l, e, f, -⟩ := group g hg
  --> l : Ainv g < 12;  e : AMUL (12 * g + Ainv g) = ⟪⟫;  f : AMUL (12 * Ainv g + g) = ⟪⟫
  simp [← (map_mul hg l).2.2, ← (map_mul l hg).2.2, l, e, f, map_zero]
keep_only … (31 numbers)  in
lemma map_add (y : Z3) : y.val ⋆ z.val ⋆ a = (y + z).val ⋆ a := by rows [add_assoc]
keep_only … (94 numbers)  in
lemma map_s (hg : g < 12) (i) : (g ⋆ a).s k i = act (g % 6) (a.s (if g < 6 then k else 1 - k) i) := by
  have : ∀ b y, b * sgn g + act (g % 6) y = act (g % 6) ((if g < 6 then b else 2 * b) + y) ∧
    2 * (b * sgn g) + act (g % 6) y = act (g % 6) ((if g < 6 then 2 * b else b) + y) := by revert g; /-> ⊢ ∀ {g : ℕ}, g < 12 → … -/ kernel_decide
  by_cases e : g < 6 <;> cases k <;> simp [Row.s, map, pd, this, e, ← apply_ite (act _)]
keep_only … (37 numbers)  in
lemma act_inj {y} : act (g % 6) y = act (g % 6) z ↔ y = z :=
  (by kernel_decide : ∀ g < 6, ∀ y z, act g y = act g z ↔ y = z) _ (by omega) ..
keep_only … (47 numbers)  in
lemma Ok.map (h : Ok n a) (hg : g < 12) : Ok n (g ⋆ a) := fun k _ => by
  --> ⊢ ∀ i < 4 - n, Tri ((g ⋆ a).c n k i) ((g ⋆ a).c n k (i + 1)) ((g ⋆ a).c n k (i + 2))
  simp only [Row.c, map_s hg, Tri, act_inj]; /-> ⊢ ∀ i < 4 - n, ¬(a.s (if g < 6 then k else 1 - k) (if i < 3 then i else i + n) = a.s (if g < 6 then k else 1 - k) (if i + 1 < 3 then i + 1 else i + 1 + n) ∧ a.s (if g < 6 then k else 1 - k) (if i + 1 < 3 then i + 1 else i + 1 + n) = a.s (if g < 6 then k else 1 - k) (if i + 2 < 3 then i + 2 else i + 2 + n)) -/ exact h _ (by grind)
keep_only … (53 numbers)  in
lemma Good.map (h : Good n a b c) (hg : g < 12) : Good n (g ⋆ a) (g ⋆ b) (g ⋆ c) :=
  ⟨congrArg (· * _) h.1, congrArg (· * _) h.2.1, fun k _ => by simp only [Row.c, map_s hg, Nine, Tri, act_inj]; exact h.2.2 _ (by grind)⟩
keep_only 245028 425184 481165 646949 693401 719236 in
lemma Good.symm (h : Good n a b c) : Good n c b a := ⟨h.2.1, h.1, fun k a i b => nine_tp (nine_tp (h.2.2 k a i b)).symm⟩
keep_only 245028 425184 481165 646949 693401 719236 in
lemma Good.ok (h : Good n a b c) : Ok n a ∧ Ok n b ∧ Ok n c := by
  have this (k a i b) := nine_tp (h.2.2 k a i b)
  exact ⟨(this · · · · |>.1), (this · · · · |>.2.1), (this · · · · |>.2.2.1)⟩
keep_only … (67 numbers)  in
lemma Asheet_eq (h : k < 2) : Asheet a k = ⟪a.s k 0, a.s k 1, a.s k 2, a.s k 3, a.s k 4, a.s k 5⟫ := by interval_cases k <;> rows [Asheet]
keep_only … (49 numbers)  in
lemma Ok.pos (h : Ok 0 a) : AOK a = 1 := by
  rows [Ok, Tri] at h
  --> h : (((¬(a.x.1 = a.x.2 ∧ a.x.2 = a.u.1) ∧ ¬(a.x.2 = a.u.1 ∧ a.u.1 = a.u.2)) ∧ ¬(a.u.1 = a.u.2 ∧ a.u.2 = a.b + a.y.1)) ∧ ¬(a.u.2 = a.b + a.y.1 ∧ a.b + a.y.1 = a.b + a.y.2)) ∧ ((¬(a.x.1 = a.x.2 ∧ a.x.2 = a.v.1) ∧ ¬(a.x.2 = a.v.1 ∧ a.v.1 = a.v.2)) ∧ ¬(a.v.1 = a.v.2 ∧ a.v.2 = 2 * a.b + a.y.1)) ∧ ¬(a.v.2 = 2 * a.b + a.y.1 ∧ 2 * a.b + a.y.1 = 2 * a.b + a.y.2)
  trits [AOK, Asheet_eq, Aline5, Atri_eq, Row.s, Tri, h, not_false_eq_true]
abbrev Bit (m : ℕ) (z : Z3) : Prop := m / 2 ^ z.val % 2 = 1
abbrev Two (m : ℕ) (p : Dom) : Prop := Bit m p.1 ∧ Bit (m / 8) p.2
abbrev Open (m : ℕ) (c : Row) : Prop := Two m c.x ∧ Two (m / 64) c.y ∧ Two (m / 4096) c.u ∧ Two (m / 262144) c.v
keep_only … (43 numbers)  in
lemma bit_congr (n) (h : autoParam (m % 8 = n % 8) _root_.Matroid.eRk_map._auto_1) : Bit m z ↔ Bit n z := by
  have := z.val_lt; unfold Bit; /-> this : ZMod.val z < 3  ⊢ m / 2 ^ ZMod.val z % 2 = 1 ↔ n / 2 ^ ZMod.val z % 2 = 1 -/ interval_cases z.val <;> omega
keep_only … (30 numbers)  in
lemma two_congr (n) (h : autoParam (m % 64 = n % 64) _root_.Matroid.eRk_map._auto_1) : Two m p ↔ Two n p := and_congr (bit_congr _) (bit_congr _)
keep_only … (125 numbers)  in
lemma ASM_eq (i : ℕ) : ASM i < 8 ∧ ∀ z, Bit (ASM i) z ↔ Tri i ↑(i / 27) z ∧ Tri ↑(i / 3) ↑(i / 81) z ∧ Tri ↑(i / 9) ↑(i / 243) z := by
  simp only [ASM, Aopen, Atri_eq, ite_zero_mul_ite_zero, and_assoc]
  have this (P : Z3 → Prop) [DecidablePred P] : let f (k : ℕ) := if P k then 1 else 0; let m := f 0 + 2 * f 1 + 4 * f 2; m < 8 ∧ ∀ z, Bit m z ↔ P z := by
    refine ⟨by grind, fun z => ?_⟩
    --> z : Z3
    --> ⊢ Bit ((fun k => if P ↑k then 1 else ⟪⟫) ⟪⟫ + 2 * (fun k => if P ↑k then 1 else ⟪⟫) 1 + 4 * (fun k => if P ↑k then 1 else ⟪⟫) 2) z ↔ P z
    have := z.val_lt
    --> this : ZMod.val z < 3
    rw [Bit, ← congrArg P z.natCast_zmod_val]; /-> ⊢ … / 2 ^ ZMod.val z % 2 = 1 ↔ P ↑(ZMod.val z) -/ interval_cases z.val <;> grind
  exact this fun z => Tri _ _ z ∧ Tri _ _ z ∧ Tri _ _ z
keep_only … (42 numbers)  in
lemma AND_eq [OkTrial] (h : n < 4096) : AND n < 64 ∧ ∀ z, (Bit (AND n) z ↔ Bit (n / 64) z ∧ Bit n z) ∧ (Bit (AND n / 8) z ↔ Bit (n / 64 / 8) z ∧ Bit (n / 8) z) := by
  obtain ⟨l, e⟩ := OkTrial.meet.2 n h
  --> l : AND n < 64;  e : ∀ k < 6, AND n / 2 ^ k % 2 = n / 64 / 2 ^ k % 2 * (n / 2 ^ k % 2)
  refine ⟨l, fun z => ?_⟩
  --> z : Z3
  have k (j) (h : j < 6) := (congrArg (· = 1) (e j h)).to_iff.trans mul_eq_one
  --> k : ∀ j < 6, AND n / 2 ^ j % 2 = 1 ↔ n / 64 / 2 ^ j % 2 = 1 ∧ n / 2 ^ j % 2 = 1
  have := z.val_lt
  --> this : ZMod.val z < 3
  exact ⟨k _ (by omega), by simpa only [pow_add, ← Nat.div_div_eq_div_mul, Nat.reducePow] using k (3 + z.val) (by omega)⟩
keep_only … (37 numbers)  in
lemma open_and [OkTrial] : Open (Aand m n) c ↔ Open m c ∧ Open n c := by
  have k (m n) := @AND_eq (m % 64 * 64 + n % 64) _ (by omega)
  --> k : ∀ (m n : ℕ), AND (m % 64 * 64 + n % 64) < 64 ∧ ∀ (z : Z3), (Bit (AND (m % 64 * 64 + n % 64)) z ↔ Bit ((m % 64 * 64 + n % 64) / 64) z ∧ Bit (m % 64 * 64 + n % 64) z) ∧ (Bit (AND (m % 64 * 64 + n % 64) / 8) z ↔ Bit ((m % 64 * 64 + n % 64) / 64 / 8) z ∧ Bit ((m % 64 * 64 + n % 64) / 8) z)
  have e (m n) {p x} (h : x % 64 = AND (m % 64 * 64 + n % 64) % 64) : Two x p ↔ Two m p ∧ Two n p := 
    (two_congr _ h).trans <| (and_congr ((k ..).2 _).1 ((k ..).2 _).2).trans <| and_and_and_comm.trans <| and_congr (two_congr _) (two_congr _)
  have := (k m n).1; have := (k (m / 64) (n / 64)).1; have := (k (m / 4096) (n / 4096)).1
  --> this✝¹ : AND (m % 64 * 64 + n % 64) < 64;  this✝ : AND (m / 64 % 64 * 64 + n / 64 % 64) < 64
  --> this : AND (m / 4096 % 64 * 64 + n / 4096 % 64) < 64
  rw [Open, e m n, e (m / 64) (n / 64) (p := c.y), e (m / 4096) (n / 4096) (p := c.u), e (m / 262144) (n / 262144) (p := c.v)]
  --> ⊢ (Two m c.x ∧ Two n c.x) ∧ (Two (m / 64) c.y ∧ Two (n / 64) c.y) ∧ (Two (m / 4096) c.u ∧ Two (n / 4096) c.u) ∧ Two (m / 262144) c.v ∧ Two (n / 262144) c.v ↔ Open m c ∧ Open n c
  · unfold Open; generalize Two = T; /-> T : ℕ → Dom → Prop  ⊢ (T m c.x ∧ T n c.x) ∧ (T (m / 64) c.y ∧ T (n / 64) c.y) ∧ (T (m / 4096) c.u ∧ T (n / 4096) c.u) ∧ T (m / 262144) c.v ∧ T (n / 262144) c.v ↔ (T m c.x ∧ T (m / 64) c.y ∧ T (m / 4096) c.u ∧ T (m / 262144) c.v) ∧ T n c.x ∧ T (n / 64) c.y ∧ T (n / 4096) c.u ∧ T (n / 262144) c.v -/ ac_iff
  --> ⊢ Aand m n / 262144 % 64 = AND (m / 262144 % 64 * 64 + n / 262144 % 64) % 64
  all_goals simp only [Aand]; omega
keep_only … (39 numbers)  in
lemma open_oct {a b d e f g h i} : Open (ASM a + 8 * ASM b + 64 * ASM d + 512 * ASM e + 4096 * ASM f + 32768 * ASM g + 262144 * ASM h + 2097152 * ASM i) c ↔
    let B (a b) (p : Dom) := Bit (ASM a) p.1 ∧ Bit (ASM b) p.2; B a b c.x ∧ B d e c.y ∧ B f g c.u ∧ B h i c.v := by
  have k (i) := (ASM_eq i).1
  --> k : ∀ (i : ℕ), ASM i < 8
  have := k a; have := k b; have := k d; have := k e; have := k f; have := k g; have := k h
  --> this✝⁵ : ASM a < 8;  this✝⁴ : ASM b < 8;  this✝³ : ASM d < 8;  this✝² : ASM e < 8;  this✝¹ : ASM f < 8
  --> this✝ : ASM g < 8;  this : ASM h < 8
  repeat' apply and_congr
  --> ⊢ Bit … c.x.1 ↔ Bit (ASM a) c.x.1
  all_goals exact bit_congr _
keep_only … (43 numbers)  in
lemma fields {a b c d e f g h x : ℕ} (H : a + 1024 * b + 1048576 * c + 1073741824 * d + 27 * (e + 1024 * f + 1048576 * g + 1073741824 * h) = x)
    (l : autoParam (∀ x ∈ [a, b, c, d, e, f, g, h], x < 27) _root_.CategoryTheory.MonoOver.homMk._auto_1) :
    x % 1024 = a + 27 * e ∧ x / 1024 % 1024 = b + 27 * f ∧ x / 1048576 % 1024 = c + 27 * g ∧ x / 1073741824 % 1024 = d + 27 * h := by
  simp at l
  --> l : a < 27 ∧ b < 27 ∧ c < 27 ∧ d < 27 ∧ e < 27 ∧ f < 27 ∧ g < 27 ∧ h < 27
  obtain rfl : x = a + 27 * e + 1024 * (b + 27 * f + 1024 * (c + 27 * g + 1024 * (d + 27 * h + 1024 * 0))) := by omega
  have this (x) : x / 1048576 = x / 1024 / 1024 ∧ x / 1073741824 = x / 1024 / 1024 / 1024 := by omega
  simp (disch := omega) only [this, digits, and_self]
keep_only … (178 numbers)  in
lemma good_iff (e : a.b = c.b) (f : b.b = c.b) (ha : Ok 0 a) (hb : Ok 0 b) :
    (Good 0 a b c ↔ Ok 0 c ∧ Open (Amask 0 a b) c) ∧ (Good 0 a c b ↔ Ok 0 c ∧ Open (Amask 1 a b) c ∧ Open (Amask 2 a b) c) := by
  have i (a : Row) (k j : ℕ) (h : j % 39366 < 2) : let i := 78732 * k + 2 * a.code + j; i / 2 % 19683 = a.code ∧ i / 39366 * 2 + i % 2 = 4 * k + j / 19683 + j % 2 := by
    have := @code_lt a; /-> this : ↑a < 19683 -/ omega
  have t (s t) (h : t = 2 * s ∨ s = 2 * t) (x y) : ∀ z, (Tri (s + x) (s + y) z ↔ Tri x y (t + z)) ∧
    (Tri (s + x) y (s + z) ↔ Tri x (t + y) z) ∧ (Tri x (s + y) (s + z) ↔ Tri (t + x) y z) := by decide +kernel +revert
  have u : ∀ t x : Z3, t + (2 * t + x) = x ∧ 2 * t + (t + x) = x ∧ ∀ y, (Tri t x y ↔ Tri x t y) ∧ (Tri t x y ↔ Tri t y x) := by kernel_decide
  replace t := And.intro (t c.b _ (.inl rfl)) (t _ c.b (.inr rfl))
  --> t : (∀ (x y z : Z3), (Tri (c.b + x) (c.b + y) z ↔ Tri x y (2 * c.b + z)) ∧ (Tri (c.b + x) y (c.b + z) ↔ Tri x (2 * c.b + y) z) ∧ (Tri x (c.b + y) (c.b + z) ↔ Tri (2 * c.b + x) y z)) ∧ ∀ (x y z : Z3), (Tri (2 * c.b + x) (2 * c.b + y) z ↔ Tri x y (c.b + z)) ∧ (Tri (2 * c.b + x) y (2 * c.b + z) ↔ Tri x (c.b + y) z) ∧ (Tri x (2 * c.b + y) (2 * c.b + z) ↔ Tri (c.b + x) y z)
  simp only [Amask, open_oct]
  repeat
    generalize e : ARM _ + 27 * ARM _ = x
    simp only [ARM, i, Nat.reduceMod, Nat.reduceLT] at e
    simp only [Nat.reduceMod, Nat.reduceDiv, Nat.reduceMul, Nat.reduceAdd, Nat.reduceEqDiff, ↓reduceIte, mod_eq] at e
    rows [] at e
    simp only [fields e]; clear e
  --> x✝⁴ x✝³ x✝² x✝¹ x✝ x : ℕ  ⊢ (long)
  rows [Ok, Good, ASM_eq, Nine, e, f, add_comm _ c.b, add_comm _ (2 * c.b)] at ha hb ⊢
  --> ha : (((Tri a.x.1 a.x.2 a.u.1 ∧ Tri a.x.2 a.u.1 a.u.2) ∧ Tri a.u.1 a.u.2 (c.b + a.y.1)) ∧ Tri a.u.2 (c.b + a.y.1) (c.b + a.y.2)) ∧ ((Tri a.x.1 a.x.2 a.v.1 ∧ Tri a.x.2 a.v.1 a.v.2) ∧ Tri a.v.1 a.v.2 (2 * c.b + a.y.1)) ∧ Tri a.v.2 (2 * c.b + a.y.1) (2 * c.b + a.y.2)
  --> hb : (((Tri b.x.1 b.x.2 b.u.1 ∧ Tri b.x.2 b.u.1 b.u.2) ∧ Tri b.u.1 b.u.2 (c.b + b.y.1)) ∧ Tri b.u.2 (c.b + b.y.1) (c.b + b.y.2)) ∧ ((Tri b.x.1 b.x.2 b.v.1 ∧ Tri b.x.2 b.v.1 b.v.2) ∧ Tri b.v.1 b.v.2 (2 * c.b + b.y.1)) ∧ Tri b.v.2 (2 * c.b + b.y.1) (2 * c.b + b.y.2)
  --> ⊢ (long)
  generalize Tri = T at t u ha hb ⊢
  --> T : Z3 → Z3 → Z3 → Prop
  --> t : (∀ (x y z : Z3), (T (c.b + x) (c.b + y) z ↔ T x y (2 * c.b + z)) ∧ (T (c.b + x) y (c.b + z) ↔ T x (2 * c.b + y) z) ∧ (T x (c.b + y) (c.b + z) ↔ T (2 * c.b + x) y z)) ∧ ∀ (x y z : Z3), (T (2 * c.b + x) (2 * c.b + y) z ↔ T x y (c.b + z)) ∧ (T (2 * c.b + x) y (2 * c.b + z) ↔ T x (c.b + y) z) ∧ (T x (2 * c.b + y) (2 * c.b + z) ↔ T (c.b + x) y z)
  --> u : ∀ (t x : Z3), t + (2 * t + x) = x ∧ 2 * t + (t + x) = x ∧ ∀ (y : Z3), (T t x y ↔ T x t y) ∧ (T t x y ↔ T t y x)
  --> ha : (((T a.x.1 a.x.2 a.u.1 ∧ T a.x.2 a.u.1 a.u.2) ∧ T a.u.1 a.u.2 (c.b + a.y.1)) ∧ T a.u.2 (c.b + a.y.1) (c.b + a.y.2)) ∧ ((T a.x.1 a.x.2 a.v.1 ∧ T a.x.2 a.v.1 a.v.2) ∧ T a.v.1 a.v.2 (2 * c.b + a.y.1)) ∧ T a.v.2 (2 * c.b + a.y.1) (2 * c.b + a.y.2)
  --> hb : (((T b.x.1 b.x.2 b.u.1 ∧ T b.x.2 b.u.1 b.u.2) ∧ T b.u.1 b.u.2 (c.b + b.y.1)) ∧ T b.u.2 (c.b + b.y.1) (c.b + b.y.2)) ∧ ((T b.x.1 b.x.2 b.v.1 ∧ T b.x.2 b.v.1 b.v.2) ∧ T b.v.1 b.v.2 (2 * c.b + b.y.1)) ∧ T b.v.2 (2 * c.b + b.y.1) (2 * c.b + b.y.2)
  --> ⊢ (long)
  simp only [t, u] at ha hb ⊢
  --> ha : (((T a.u.1 a.x.1 a.x.2 ∧ T a.u.1 a.u.2 a.x.2) ∧ T a.u.1 a.u.2 (c.b + a.y.1)) ∧ T a.y.1 a.y.2 (2 * c.b + a.u.2)) ∧ ((T a.v.1 a.x.1 a.x.2 ∧ T a.v.1 a.v.2 a.x.2) ∧ T a.v.1 a.v.2 (2 * c.b + a.y.1)) ∧ T a.y.1 a.y.2 (c.b + a.v.2)
  --> hb : (((T b.u.1 b.x.1 b.x.2 ∧ T b.u.1 b.u.2 b.x.2) ∧ T b.u.1 b.u.2 (c.b + b.y.1)) ∧ T b.y.1 b.y.2 (2 * c.b + b.u.2)) ∧ ((T b.v.1 b.x.1 b.x.2 ∧ T b.v.1 b.v.2 b.x.2) ∧ T b.v.1 b.v.2 (2 * c.b + b.y.1)) ∧ T b.y.1 b.y.2 (c.b + b.v.2)
  --> ⊢ (long)
  simp only [ha, hb, true_and]
  constructor <;> ac_iff
keep_only … (49 numbers)  in
lemma Open.full (h : Open m c) : Afull m ≠ 0 := by
  have k {m z} (h : Bit m z) : m % 8 ≠ 0 := fun e => by simpa [Bit] using (bit_congr 0).1 h
  simp only [Open, Two, Nat.div_div_eq_div_mul, ← and_assoc] at h
  --> h : ((((((Bit m c.x.1 ∧ Bit (m / 8) c.x.2) ∧ Bit (m / 64) c.y.1) ∧ Bit (m / (64 * 8)) c.y.2) ∧ Bit (m / 4096) c.u.1) ∧ Bit (m / (4096 * 8)) c.u.2) ∧ Bit (m / 262144) c.v.1) ∧ Bit (m / (262144 * 8)) c.v.2
  repeat refine mul_ne_zero ?_ (k h.2); replace h := h.1
  --> h : Bit m c.x.1  ⊢ m % 8 ≠ ⟪⟫
  exact k h
keep_only … (83 numbers)  in
lemma inv [OkBase] (g a b c d e f) : let π := act (g % 6); let p := ⟪π a, π b, π c, π d, π e, π f⟫; let q := ⟪a, b, c, d, e, f⟫
    AW2 p = AW2 q ∧ AW3 p = AW3 q ∧ AWY p = AWY q ∧ AWG p = AWG q ∧ (∀ o, o % 729 = 0 ∧ o < 2916 → AWG (o + p) = AWG (o + q)) ∧
    ∀ x, AW1 (π x ::₃ p) = AW1 (x ::₃ q) ∧ ∀ y, AW4 (π y ::₃ π x ::₃ p) = AW4 (y ::₃ x ::₃ q) := by
  intro π p q
  --> π : Z3 → Z3;  p q : ℕ
  --> ⊢ AW2 p = AW2 q ∧ AW3 p = AW3 q ∧ AWY p = AWY q ∧ AWG p = AWG q ∧ (∀ (o : ℕ), o % 729 = ⟪⟫ ∧ o < 2916 → AWG (o + p) = AWG (o + q)) ∧ ∀ (x : Z3), AW1 (π x ::₃ p) = AW1 (x ::₃ q) ∧ ∀ (y : Z3), AW4 (π y ::₃ π x ::₃ p) = AW4 (y ::₃ x ::₃ q)
  have h := OkBase.colour (g % 6) (by omega)
  --> h : ∀ w < 6561, AW1 (Ash (g % 6) w % 2187) = AW1 (w % 2187) ∧ AW4 (Ash (g % 6) w % 6561) = AW4 w ∧ AW2 (As (g % 6) w) = AW2 (w % 729) ∧ AW3 (As (g % 6) w) = AW3 (w % 729) ∧ AWY (As (g % 6) w) = AWY (w % 729) ∧ AWG (w / 729 % 4 * 729 + As (g % 6) w) = AWG (w % 2916)
  have l : q < 729 := by trits [q]
  have k (o) (_ : o % 729 = 0 ∧ o < 2916) := (show As (g % 6) (o + q) = p by
    rw [show As (g % 6) (o + q) = As (g % 6) q by simp only [As]; congr 2; omega]; trits [q]; rfl) ▸ (h (o + q) (by omega)).2.2
  --> k : ∀ (o : ℕ), o % 729 = ⟪⟫ ∧ o < 2916 → AW2 p = AW2 ((o + q) % 729) ∧ AW3 p = AW3 ((o + q) % 729) ∧ AWY p = AWY ((o + q) % 729) ∧ AWG ((o + q) / 729 % 4 * 729 + p) = AWG ((o + q) % 2916)
  have k0 := k 0 (by decide)
  --> k0 : AW2 p = AW2 ((⟪⟫ + q) % 729) ∧ AW3 p = AW3 ((⟪⟫ + q) % 729) ∧ AWY p = AWY ((⟪⟫ + q) % 729) ∧ AWG ((⟪⟫ + q) / 729 % 4 * 729 + p) = AWG ((⟪⟫ + q) % 2916)
  simp only [zero_add, Nat.mod_eq_of_lt l] at k0
  --> k0 : AW2 p = AW2 q ∧ AW3 p = AW3 q ∧ AWY p = AWY q ∧ AWG (q / 729 % 4 * 729 + p) = AWG (q % 2916)
  have G (o) (e : o % 729 = 0 ∧ o < 2916) : AWG (o + p) = AWG (o + q) := by convert (k o e).2.2.2 using 2 <;> omega
  refine ⟨k0.1, k0.2.1, k0.2.2.1, by simpa using G 0, G, fun x => ⟨?_, fun y => ?_⟩⟩
  --> x : Z3  ⊢ AW1 (π x ::₃ p) = AW1 (x ::₃ q)
  · have := h (x ::₃ q) (by trits [q]); rows [q] at this; exact this.1
  --> x y : Z3
  · have := h (y ::₃ x ::₃ q) (by trits [q]); rows [q] at this; exact this.2.1
end
end Sw.S
end

section -- Z.A.SLink
keep_only … (415 numbers) 
/-! The middle row of a link: its total weight, and how `Aclose` picks it. -/
namespace Sw.S
open Numerics Mir Finset Chance Classical
set_option maxHeartbeats 200000
noncomputable section
def rowEquiv : Z3 × Dom × Dom × Dom × Dom ≃ Row := ⟨fun (b, x, y, u, v) => ⟨u, v, y, x, b⟩, fun r => (r.b, r.x, r.y, r.u, r.v), fun _ => rfl, fun _ => rfl⟩
instance : Fintype Row := @Fintype.ofFinite _ (.of_equiv _ rowEquiv)
def lw (a b c e f : Row) : ℕ := Alx (a.x ::₉ b.x ::₉ c.x ::₉ e.x ::₉ f.x ::₉ 0) + Aly (a.y ::₉ b.y ::₉ c.y ::₉ e.y ::₉ f.y ::₉ 0)
def win (f : Row → Dom) (a b c : Row) : ℕ := f a ::₉ f b ::₉ f c ::₉ 0
def gg (n : ℕ) (a b : Row) : ℕ := Ag1 n (Apairs a b 0) + Ag1 n (Apairs a b 1)
def Five (a b c e f : Row) : Prop := Good 0 a b c ∧ Good 0 b c e ∧ Good 0 c e f
def br (a b e f : Row) : ℕ := ∑ c, if Five a b c e f then AE (lw a b c e f + 24576) else 0
def brs (a b e f : Row) : ℕ := ∑ z : Z3, br a b (z.val ⋆ e) (z.val ⋆ f)
variable {a b c e f : Row} {g l m : ℕ} {z : Z3} {P : Dom → Prop}
lemma Five.map (h : Five a b c e f) (hg : g < 12) : Five (g ⋆ a) (g ⋆ b) (g ⋆ c) (g ⋆ e) (g ⋆ f) := ⟨h.1.map hg, h.2.1.map hg, h.2.2.map hg⟩
lemma brs_right : brs a b (z.val ⋆ e) (z.val ⋆ f) = brs a b e f :=
  Fintype.sum_equiv (.addRight z) _ _ fun _ => by rw [map_add, map_add]; /-> ⊢ br a b (ZMod.val (x✝ + z) ⋆ e) (ZMod.val (x✝ + z) ⋆ f) = br a b (ZMod.val ((Equiv.addRight z) x✝) ⋆ e) (ZMod.val ((Equiv.addRight z) x✝) ⋆ f) -/ rfl
keep_only … (45 numbers)  in
lemma brs_left [OkBase] : brs (z.val ⋆ a) (z.val ⋆ b) e f = brs a b e f := by
  have l := (@shift z).2.2.1
  --> l : ZMod.val z < 12
  obtain ⟨k, i⟩ := map_inv l
  --> k : Ainv (ZMod.val z) < 12
  --> i : ∀ (a : Row), ZMod.val z ⋆ Ainv (ZMod.val z) ⋆ a = a ∧ Ainv (ZMod.val z) ⋆ ZMod.val z ⋆ a = a
  refine (Fintype.sum_equiv (.addLeft z) _ _ fun y => Fintype.sum_equiv ⟨map z.val, map _, (i · |>.2), (i · |>.1)⟩ _ _ fun c => ?_).symm
  --> y : Z3;  c : Row  ⊢ (long)
  simp only [Equiv.coe_addLeft, Equiv.coe_fn_mk, ← map_add]
  --> ⊢ (if Five a b c (ZMod.val y ⋆ e) (ZMod.val y ⋆ f) then AE (lw a b c (ZMod.val y ⋆ e) (ZMod.val y ⋆ f) + 24576) else ⟪⟫) = if Five (ZMod.val z ⋆ a) (ZMod.val z ⋆ b) (ZMod.val z ⋆ c) (ZMod.val z ⋆ ZMod.val y ⋆ e) (ZMod.val z ⋆ ZMod.val y ⋆ f) then AE (lw (ZMod.val z ⋆ a) (ZMod.val z ⋆ b) (ZMod.val z ⋆ c) (ZMod.val z ⋆ ZMod.val y ⋆ e) (ZMod.val z ⋆ ZMod.val y ⋆ f) + 24576) else ⟪⟫
  generalize z.val = g at *; generalize y.val ⋆ e = e, y.val ⋆ f = f
  --> g : ℕ;  l : g < 12;  k : Ainv g < 12;  i : ∀ (a : Row), g ⋆ Ainv g ⋆ a = a ∧ Ainv g ⋆ g ⋆ a = a
  --> ⊢ (if Five a b c e f then AE (lw a b c e f + 24576) else ⟪⟫) = if Five (g ⋆ a) (g ⋆ b) (g ⋆ c) (g ⋆ e) (g ⋆ f) then AE (lw (g ⋆ a) (g ⋆ b) (g ⋆ c) (g ⋆ e) (g ⋆ f) + 24576) else ⟪⟫
  exact if_congr ⟨(·.map l), fun h => by simpa only [i] using h.map k⟩ (by rows [lw, Alx, Aly, inv]) rfl
keep_only … (58 numbers)  in
lemma le_AE [OkBase] : ex (l - m) ≤ AE (l - m) := (ex_le (sub_le_iff_le_add.2 (mod_cast le_tsub_add))).trans (AE_near _).1.le
def Lists (l : ℕ) (P : Dom → Prop) : Prop := ∀ f : ℕ → ℕ, ∑ i ∈ range (l % 16), f (Anib l (i + 1)) = ∑ p, if P p then f (p ::₉ 0) else 0
keep_only … (57 numbers)  in
lemma Lists.mem (h : Lists l P) {p} (k : P p) : ∃ i < l % 16, Anib l (i + 1) = p ::₉ 0 := by
  simpa using exists_ne_zero_of_sum_ne_zero ((h (if · = p ::₉ 0 then 1 else 0)).trans_ne fun e => by simpa [k] using sum_eq_zero_iff.1 e p)
def Btw (x y : Dom) (t : Z3) (u : Dom) : Prop := Tri x.1 x.2 u.1 ∧ Tri x.2 u.1 u.2 ∧ Tri u.1 u.2 (t + y.1) ∧ Tri u.2 (t + y.1) (t + y.2)
keep_only … (118 numbers)  in
lemma Ahas_eq (p : Dom) : Ahas m (p ::₉ 0) = if Two m p then 1 else 0 := by
  have this (m z) : Abit m ⟪z⟫ = if Bit m z then 1 else 0 := by
    have := z.val_lt; simp only [← val_eq, Bit, Abit]; /-> this : ZMod.val z < 3  ⊢ (if ZMod.val z = ⟪⟫ then m else if ZMod.val z = 1 then m / 2 else m / 4) % 2 = if m / 2 ^ ZMod.val z % 2 = 1 then 1 else ⟪⟫ -/ interval_cases z.val <;> grind
  trits [Ahas, this, ite_zero_mul_ite_zero]
variable [OkTrial]
seal AE Aqw Alx Aly
keep_only … (156 numbers)  in
lemma lists (h : m < 5248) (e : ∀ p, P p ↔ (63 < m → Abetween (m / 64 - 1) (p ::₉ 0) ≠ 0) ∧ Two m p) : Lists (ALS m) P := fun f => by
  --> ⊢ ∑ i ∈ range (ALS m % 16), f (Anib (ALS m) (i + 1)) = ∑ p, if P p then f ⟪p.1, p.2⟫ else ⟪⟫
  rw [← sum_fiberwise_of_maps_to' (t := range 16) fun _ _ => by simp only [Anib, mem_range]; /-> x✝ : x✝¹ ∈ range (ALS m % 16)  ⊢ ALS m / APW (40 + (x✝¹ + 1)) % 16 < 16 -/ omega]
  --> ⊢ ∑ j ∈ range 16, ∑ i ∈ range (ALS m % 16) with Anib (ALS m) (i + 1) = j, f j = …
  simp only [sum_const, card_filter]
  --> ⊢ ∑ x ∈ range 16, (∑ i ∈ range (ALS m % 16), if Anib (ALS m) (i + 1) = x then 1 else ⟪⟫) • f x = …
  rw [sum_congr rfl fun j k => by rw [(OkTrial.lists m h j (mem_range.1 k)).2], sum_range_add _ 9 7,
    sum_eq_zero (s := range 7) fun _ _ => by rw [if_pos (.inl (by omega)), zero_smul], Fintype.sum_prod_type]
  --> ⊢ ∑ x ∈ range 9, (if x > 8 ∨ m > 63 ∧ Abetween (m / 64 - 1) x = ⟪⟫ then ⟪⟫ else Ahas m x) • f x + ⟪⟫ = ∑ x, ∑ y, if P (x, y) then f ⟪(x, y).1, (x, y).2⟫ else ⟪⟫
  trits [sum_trit, sum_range_one]
  --> ⊢ ∑ x, ∑ x_1, (if ⟪x, x_1⟫ > 8 ∨ m > 63 ∧ Abetween (m / 64 - 1) ⟪x, x_1⟫ = ⟪⟫ then ⟪⟫ else Ahas m ⟪x, x_1⟫) • f ⟪x, x_1⟫ = ∑ x, ∑ x_1, if P (x, x_1) then f ⟪x, x_1⟫ else ⟪⟫
  congr! 2 with x _ y _
  --> x : Z3;  a✝¹ : x ∈ univ;  y : Z3;  a✝ : y ∈ univ
  --> ⊢ (if ⟪x, y⟫ > 8 ∨ m > 63 ∧ Abetween (m / 64 - 1) ⟪x, y⟫ = ⟪⟫ then ⟪⟫ else Ahas m ⟪x, y⟫) • f ⟪x, y⟫ = if P (x, y) then f ⟪x, y⟫ else ⟪⟫
  have : ¬⟪x, y⟫ > 8 := by simp [← Nat.lt_add_one_iff]
  rw [Ahas_eq (x, y), smul_eq_mul]; /-> ⊢ (if … then ⟪⟫ else if Two m (x, y) then 1 else ⟪⟫) * f ⟪x, y⟫ = if P (x, y) then f ⟪x, y⟫ else ⟪⟫ -/ grind only
keep_only … (32 numbers)  in
lemma lists_mask (m) : Lists (ALS (m % 64)) (Two m) := lists (by omega) fun _ => by rw [two_congr (m := m % 64) m, and_iff_right (by omega)]
keep_only … (126 numbers)  in
lemma lists_btw (m x y t) : Lists (Alist m (y ::₉ x ::₉ 0) t) fun u => Btw x y t u ∧ Two m u := by
  have l : x ::₉ ⟪t + y.1, t + y.2⟫ < 81 := by simp
  trits [Alist, add_assoc 1]
  --> ⊢ Lists (ALS (m % 64 + 64 * (1 + ⟪x.1, x.2, ↑t + y.1, ↑t + y.2⟫))) fun u => Btw x y (↑t) u ∧ Two m u
  refine lists (by omega) fun u => and_congr ?_ (two_congr _)
  --> u : Dom
  --> ⊢ Btw x y (↑t) u ↔ 63 < m % 64 + … → Abetween ((m % 64 + 64 * (1 + ⟪x.1, x.2, ↑t + y.1, ↑t + y.2⟫)) / 64 - 1) ⟪u.1, u.2⟫ ≠ ⟪⟫
  rw [(digits (by omega) _).1, Nat.add_sub_cancel_left, imp_iff_right (by omega)]
  --> ⊢ Btw x y (↑t) u ↔ Abetween ⟪x.1, x.2, ↑t + y.1, ↑t + y.2⟫ ⟪u.1, u.2⟫ ≠ ⟪⟫
  trits [Abetween, Aline5, Atri_eq, ite_zero_mul_ite_zero, ite_ne_right_iff, Btw]; /-> ⊢ Tri x.1 x.2 u.1 ∧ Tri x.2 u.1 u.2 ∧ Tri u.1 u.2 (↑t + y.1) ∧ Tri u.2 (↑t + y.1) (↑t + y.2) ↔ (((Tri x.1 x.2 u.1 ∧ Tri x.2 u.1 u.2) ∧ Tri u.1 u.2 (↑t + y.1)) ∧ (Tri x.2 u.1 u.2 ∧ Tri u.1 u.2 (↑t + y.1)) ∧ Tri u.2 (↑t + y.1) (↑t + y.2)) ∧ 1 ≠ ⟪⟫ -/ tauto
keep_only … (283 numbers)  in
lemma query (h : ∀ r ∈ [a, b, e, f], Ok 0 r ∧ r.b = z) : Aquery 0 (Aqmask a b e f) a b e f - 81 = br a b e f ∧ ∀ c, Five a b c e f →
    ∃ (A : _) (n : ℕ), 0 < n ∧ Has [41, 42] (-ln n) A ∧ Hit (br a b e f) (n * AE (lw a b c e f + 24576)) fun r => ∀ d, A d → Amiddle d (r + 1) a b e f = c := by
  simp at h
  --> h : (Ok ⟪⟫ a ∧ a.b = z) ∧ (Ok ⟪⟫ b ∧ b.b = z) ∧ (Ok ⟪⟫ e ∧ e.b = z) ∧ Ok ⟪⟫ f ∧ f.b = z
  have five (c : Row) (k : c.b = z) : Five a b c e f ↔ Ok 0 c ∧ Open (Aqmask a b e f) c := by
    have this (m n) : Open (if Afull m = 0 then 0 else Aand m n) c ↔ Open m c ∧ Open n c := by
      split; /-> h✝ : Afull m = ⟪⟫  ⊢ Open ⟪⟫ c ↔ Open m c ∧ Open n c -/ exacts [iff_of_false (by simp [Open, Two, Bit]) (·.1.full ‹_›), open_and]
    rw [Five, show Good 0 c e f ↔ Good 0 f e c from ⟨.symm, .symm⟩, (@good_iff a b c ..).1, (@good_iff b e c ..).2, (@good_iff f e c ..).1]
    --> ⊢ (Ok ⟪⟫ c ∧ Open (Amask ⟪⟫ ↑a ↑b) c) ∧ (Ok ⟪⟫ c ∧ Open (Amask 1 ↑b ↑e) c ∧ Open (Amask 2 ↑b ↑e) c) ∧ Ok ⟪⟫ c ∧ Open (Amask ⟪⟫ ↑f ↑e) c ↔ …
    · simp only [Aqmask, this, open_and]; /-> ⊢ … ↔ Ok ⟪⟫ c ∧ (Open (Amask ⟪⟫ ↑a ↑b) c ∧ Open (Amask ⟪⟫ ↑f ↑e) c) ∧ Open (Amask 1 ↑b ↑e) c ∧ Open (Amask 2 ↑b ↑e) c -/ ac_iff
    --> ⊢ f.b = c.b
    all_goals simp only [h, k]
  simp only [Amiddle, Aquery]
  generalize Aqmask _ _ _ _ = m at five ⊢
  --> m : ℕ;  five : ∀ (c : Row), c.b = z → (Five a b c e f ↔ Ok ⟪⟫ c ∧ Open m c)  ⊢ (long)
  have t : ((a / 6561 : ℕ) : Z3) = z := by rows [h]
  have U (x y) := lists_btw (m / 4096) x y (a / 6561)
  --> U : ∀ (x y : Z3 × Z3), Lists (Alist (m / 4096) ⟪y.1, y.2, x.1, x.2⟫ (↑a / 6561)) fun u => Btw x y (↑(↑a / 6561)) u ∧ Two (m / 4096) u
  --> ⊢ (long)
  have V (x y) := lists_btw (m / 262144) x y (2 * (a / 6561))
  --> V : ∀ (x y : Z3 × Z3), Lists (Alist (m / 262144) ⟪y.1, y.2, x.1, x.2⟫ (2 * (↑a / 6561))) fun u => Btw x y (↑(2 * (↑a / 6561))) u ∧ Two (m / 262144) u
  --> ⊢ (long)
  push_cast only [t, Nat.cast_mul, Nat.cast_ofNat] at U V
  --> U : ∀ (x y : Z3 × Z3), Lists … fun u => Btw x y z u ∧ Two (m / 4096) u
  --> V : ∀ (x y : Z3 × Z3), Lists … fun u => Btw x y (2 * z) u ∧ Two (m / 262144) u  ⊢ (long)
  have iff (u v y x) : Five a b ⟨u, v, y, x, z⟩ e f ↔ Two m x ∧ Two (m / 64) y ∧ (Btw x y z u ∧ Two (m / 4096) u) ∧ Btw x y (2 * z) v ∧ Two (m / 262144) v := by
    rows [five, Ok, Btw, Open]; ac_iff
  have P := lists_mask m
  --> P : Lists (ALS (m % 64)) (Two m)  ⊢ (long)
  have Q := lists_mask (m / 64)
  --> Q : Lists (ALS (m / 64 % 64)) (Two (m / 64))  ⊢ (long)
  generalize ALS (m % 64) = p, ALS (m / 64 % 64) = q at P Q ⊢
  --> p q : ℕ;  P : Lists p (Two m);  Q : Lists q (Two (m / 64))  ⊢ (long)
  let W (c) := Aqw c m (a / 6561) (Acolumn 729 a b 0 e f) (Acolumn 81 a b 0 e f)
  have w (x y) : W (y ::₉ x ::₉ 0) = Alist (m / 4096) (y ::₉ x ::₉ 0) (a / 6561) % 16 * (Alist (m / 262144) (y ::₉ x ::₉ 0) (2 * (a / 6561)) % 16) *
      AE (lw a b ⟨0, 0, y, x, z⟩ e f + 24576) := by
    rows [W, Aqw, Acolumn, lw, ite_eq_right_iff]; intro e; rw [e, zero_mul]
  obtain ⟨s, hit⟩ := scan (Aqscan · · · p q m _ _ _) (W <| Axy p q ·) 81 (p % 16 * (q % 16)) (fun _ => Aqscan.eq_1 ..) (fun _ _ _ _ => Aqscan.eq_1 ..) 0
  --> s : Aqscan (p % 16 * (q % 16)) ⟪⟫ ⟪⟫ p q m (↑a / 6561) (Acolumn 729 ↑a ↑b ⟪⟫ ↑e ↑f) (Acolumn 81 ↑a ↑b ⟪⟫ ↑e ↑f) = ⟪⟫ + ∑ i ∈ range (p % 16 * (q % 16)), W (Axy p q i) + 81
  --> hit : ∀ i < p % 16 * (q % 16), Hit (∑ i ∈ range (p % 16 * (q % 16)), W (Axy p q i)) (W (Axy p q i)) fun r => Aqscan (p % 16 * (q % 16)) ⟪⟫ (⟪⟫ + r + 1) p q m (↑a / 6561) (Acolumn 729 ↑a ↑b ⟪⟫ ↑e ↑f) (Acolumn 81 ↑a ↑b ⟪⟫ ↑e ↑f) = i
  --> ⊢ (long)
  have sum : ∑ i ∈ range (p % 16 * (q % 16)), W (Axy p q i) = br a b e f := by
    refine (Prob.sum_digits _ _ fun i j => W (Anib q (j + 1) + 9 * Anib p (i + 1))).trans ((P fun x => ∑ j ∈ range (q % 16), W (Anib q (j + 1) + 9 * x)).trans ?_)
    --> ⊢ (∑ p, if Two m p then ∑ j ∈ range (q % 16), W (Anib q (j + 1) + 9 * ⟪p.1, p.2⟫) else ⟪⟫) = br a b e f
    rw [br, ← rowEquiv.sum_comp, Fintype.sum_prod_type (α₁ := Z3) (α₂ := _ × _),
      Fintype.sum_eq_single z fun _ n => sum_eq_zero fun _ _ => if_neg fun k => n (k.1.2.1.trans h.2.1.2)]
    --> ⊢ … = ∑ x, if Five a b (rowEquiv (z, x)) e f then AE (lw a b (rowEquiv (z, x)) e f + 24576) else ⟪⟫
    simp only [Fintype.sum_prod_type (α₁ := Dom), fun x => Q (W <| · + x)]
    --> ⊢ (∑ x, if Two m x then ∑ p, if Two (m / 64) p then W (⟪p.1, p.2⟫ + 9 * ⟪x.1, x.2⟫) else ⟪⟫ else ⟪⟫) = ∑ x, ∑ x_1, ∑ x_2, ∑ y, if Five a b (rowEquiv (z, x, x_1, x_2, y)) e f then AE (lw a b (rowEquiv (z, x, x_1, x_2, y)) e f + 24576) else ⟪⟫
    trits [w, rowEquiv, Equiv.coe_fn_mk, iff, ite_and (Two _ _), sum_ite_irrel, sum_const_zero]
    have this {l P} (h : Lists l P) := (card_range _).symm.trans ((card_eq_sum_ones _).trans (h 1))
    --> this : ∀ {l : ℕ} {P : Dom → Prop}, Lists l P → l % 16 = ∑ p, if P p then 1 ⟪p.1, p.2⟫ else ⟪⟫
    --> ⊢ (long)
    simp only [this (U _ _), this (V _ _), sum_mul_sum, sum_mul _ _ (AE _), ite_zero_mul_ite_zero, Pi.one_apply, one_mul, boole_mul _ (AE _), lw]
  simp only [sum, zero_add] at s hit
  --> s : … = br a b e f + 81
  --> hit : ∀ i < p % 16 * (q % 16), Hit (br a b e f) (W (Axy p q i)) fun r => Aqscan (p % 16 * (q % 16)) ⟪⟫ (r + 1) p q m (↑a / 6561) (Acolumn 729 ↑a ↑b ⟪⟫ ↑e ↑f) (Acolumn 81 ↑a ↑b ⟪⟫ ↑e ↑f) = i
  --> ⊢ (long)
  have full (c) (k : Five a b c e f) := ((five c (k.1.2.1.trans h.2.1.2)).1 k).2.full
  --> full : ∀ (c : Row), Five a b c e f → Afull m ≠ ⟪⟫  ⊢ (long)
  refine ⟨?_, fun ⟨u, v, y, x, o⟩ k => ?_⟩
  --> ⊢ (if Afull m = ⟪⟫ then 81 else Aqscan (p % 16 * (q % 16)) ⟪⟫ ⟪⟫ p q m (↑a / 6561) (Acolumn 729 ↑a ↑b ⟪⟫ ↑e ↑f) (Acolumn 81 ↑a ↑b ⟪⟫ ↑e ↑f)) - 81 = br a b e f
  · split; /-> h✝ : Afull m = ⟪⟫  ⊢ 81 - 81 = br a b e f -/ exacts [(sum_eq_zero fun c _ => if_neg (full c · ‹_›)).symm, by omega]
  --> u v y x : Dom;  o : Z3;  k : Five a b { u := u, v := v, y := y, x := x, b := o } e f  ⊢ (long)
  obtain rfl : o = z := k.1.2.1.trans h.2.1.2
  obtain ⟨⟨i, hi, ei⟩, ⟨j, hj, ej⟩, hu, hv⟩ := ((iff ..).1 k).imp P.mem (And.imp_left Q.mem)
  --> i : ℕ;  hi : i < p % 16;  ei : Anib p (i + 1) = ⟪x.1, x.2⟫;  j : ℕ;  hj : j < q % 16
  --> ej : Anib q (j + 1) = ⟪y.1, y.2⟫;  hu : Btw x y o u ∧ Two (m / 4096) u
  --> hv : Btw x y (2 * o) v ∧ Two (m / 262144) v  ⊢ (long)
  have pick {l P p} (h : Lists l P) (k : P p) (j) := Hit.has (n := l % 16) (w := 1) (x := 0) (P := fun i => Anib l (i + 1) = p ::₉ 0) (by simpa [Hit] using h.mem k) j (by simp)
  --> pick : ∀ {l : ℕ} {P : Dom → Prop} {p : Dom}, Lists l P → P p → ∀ (j : ℕ), ⟪⟫ < l % 16 ∧ Has [j] (0 - ln ↑(l % 16)) fun d => Anib l (randint d j (l % 16) + 1) = ⟪p.1, p.2⟫
  --> ⊢ (long)
  obtain ⟨⟨u0, hu⟩, v0, hv⟩ := pick (U x y) hu 41, pick (V x y) hv 42
  --> u0 : ⟪⟫ < Alist (m / 4096) ⟪y.1, y.2, x.1, x.2⟫ (↑a / 6561) % 16
  --> hu : Has [41] (0 - ln ↑(Alist (m / 4096) ⟪y.1, y.2, x.1, x.2⟫ (↑a / 6561) % 16)) fun d => Anib (Alist (m / 4096) ⟪y.1, y.2, x.1, x.2⟫ (↑a / 6561)) (randint d 41 (Alist (m / 4096) ⟪y.1, y.2, x.1, x.2⟫ (↑a / 6561) % 16) + 1) = ⟪u.1, u.2⟫
  --> v0 : ⟪⟫ < Alist (m / 262144) ⟪y.1, y.2, x.1, x.2⟫ (2 * (↑a / 6561)) % 16
  --> hv : Has [42] (0 - ln ↑(Alist (m / 262144) ⟪y.1, y.2, x.1, x.2⟫ (2 * (↑a / 6561)) % 16)) fun d => Anib (Alist (m / 262144) ⟪y.1, y.2, x.1, x.2⟫ (2 * (↑a / 6561))) (randint d 42 (Alist (m / 262144) ⟪y.1, y.2, x.1, x.2⟫ (2 * (↑a / 6561)) % 16) + 1) = ⟪v.1, v.2⟫
  --> ⊢ (long)
  have xy : Axy p q (i + p % 16 * j) = y ::₉ x ::₉ 0 := by trits [Axy, digits hi, ei, ej]
  obtain ⟨r, le, hit⟩ := hit (i + p % 16 * j) (by nlinarith only [hi, hj])
  --> r : ℕ;  le : r + W (Axy p q (i + p % 16 * j)) ≤ br a b e f
  --> hit : ∀ r_1 < W (Axy p q (i + p % 16 * j)), (fun r => … = i + p % 16 * j) (r + r_1)  ⊢ (long)
  rw [xy, w] at le hit
  --> le : r + Alist (m / 4096) ⟪y.1, y.2, x.1, x.2⟫ (↑a / 6561) % 16 * (Alist (m / 262144) ⟪y.1, y.2, x.1, x.2⟫ (2 * (↑a / 6561)) % 16) * AE (lw a b { u := 0, v := 0, y := y, x := x, b := o } e f + 24576) ≤ br a b e f
  --> hit : ∀ r_1 < Alist (m / 4096) ⟪y.1, y.2, x.1, x.2⟫ (↑a / 6561) % 16 * (Alist (m / 262144) ⟪y.1, y.2, x.1, x.2⟫ (2 * (↑a / 6561)) % 16) * AE (lw a b { u := 0, v := 0, y := y, x := x, b := o } e f + 24576), …
  --> ⊢ (long)
  refine ⟨_, _, Nat.mul_pos u0 v0, (hu.and hv).mono (fun _ => id) ?_, r, le, fun r l d n => ?_⟩
  --> ⊢ -ln ↑(Alist (m / 4096) ⟪y.1, y.2, x.1, x.2⟫ (↑a / 6561) % 16 * (Alist (m / 262144) ⟪y.1, y.2, x.1, x.2⟫ (2 * (↑a / 6561)) % 16)) ≤ 0 - ln ↑(Alist (m / 4096) ⟪y.1, y.2, x.1, x.2⟫ (↑a / 6561) % 16) + (0 - ln ↑(Alist (m / 262144) ⟪y.1, y.2, x.1, x.2⟫ (2 * (↑a / 6561)) % 16))
  · rw [Nat.cast_mul, ln_mul (Nat.cast_pos.2 u0) (Nat.cast_pos.2 v0)]; /-> ⊢ -(… + …) ≤ 0 - ln ↑(Alist (m / 4096) ⟪y.1, y.2, x.1, x.2⟫ (↑a / 6561) % 16) + (0 - ln ↑(Alist (m / 262144) ⟪y.1, y.2, x.1, x.2⟫ (2 * (↑a / 6561)) % 16)) -/ linarith only []
  --> le : r✝ + … ≤ br a b e f;  hit : ∀ r < …, … (r✝ + r)
  --> l : r < Alist (m / 4096) ⟪y.1, y.2, x.1, x.2⟫ (↑a / 6561) % 16 * (Alist (m / 262144) ⟪y.1, y.2, x.1, x.2⟫ (2 * (↑a / 6561)) % 16) * AE (lw a b { u := u, v := v, y := y, x := x, b := o } e f + 24576)
  --> d : Draw
  --> n : Anib (Alist (m / 4096) ⟪y.1, y.2, x.1, x.2⟫ (↑a / 6561)) (randint d 41 (Alist (m / 4096) ⟪y.1, y.2, x.1, x.2⟫ (↑a / 6561) % 16) + 1) = ⟪u.1, u.2⟫ ∧ Anib (Alist (m / 262144) ⟪y.1, y.2, x.1, x.2⟫ (2 * (↑a / 6561))) (randint d 42 (Alist (m / 262144) ⟪y.1, y.2, x.1, x.2⟫ (2 * (↑a / 6561)) % 16) + 1) = ⟪v.1, v.2⟫
  --> ⊢ (long)
  simp only [full _ k, if_false, hit r l, xy, n]
  --> ⊢ ⟪u.1, u.2⟫ + 9 * ⟪v.1, v.2⟫ + 81 * ⟪y.1, y.2, x.1, x.2⟫ + ↑a / 6561 * 6561 = ↑{ u := u, v := v, y := y, x := x, b := o }
  rows [h]
keep_only … (42 numbers)  in
lemma Five.all (h : Five a b c e f) (z : Z3) : ∀ r ∈ [a, b, z.val ⋆ e, z.val ⋆ f], Ok 0 r ∧ r.b = c.b := by
  simp [h.1.ok, h.2.2.ok, Ok.map, shift]
  --> ⊢ a.b = c.b ∧ b.b = c.b ∧ (ZMod.val z ⋆ e).b = c.b ∧ (ZMod.val z ⋆ f).b = c.b
  rows [h.1.1, h.2.1.1, h.2.1.2.1, h.2.2.2.1]
keep_only … (37 numbers)  in
lemma Five.bridge (h : Five a b c (z.val ⋆ e) (z.val ⋆ f)) : (∀ z : Z3, Abridge z.val a b e f = br a b (z.val ⋆ e) (z.val ⋆ f)) ∧
    Abridge 0 a b e f + Abridge 1 a b e f + Abridge 2 a b e f = brs a b e f := by
  have this (y) := (query (h.all (y - z))).1
  --> this : ∀ (y : Z3), Aquery ⟪⟫ (Aqmask ↑a ↑b ↑(ZMod.val (y - z) ⋆ ZMod.val z ⋆ e) ↑(ZMod.val (y - z) ⋆ ZMod.val z ⋆ f)) ↑a ↑b ↑(ZMod.val (y - z) ⋆ ZMod.val z ⋆ e) ↑(ZMod.val (y - z) ⋆ ZMod.val z ⋆ f) - 81 = br a b (ZMod.val (y - z) ⋆ ZMod.val z ⋆ e) (ZMod.val (y - z) ⋆ ZMod.val z ⋆ f)
  simp only [map_add, sub_add_cancel] at this
  --> this : ∀ (y : Z3), Aquery ⟪⟫ (Aqmask ↑a ↑b ↑(ZMod.val y ⋆ e) ↑(ZMod.val y ⋆ f)) ↑a ↑b ↑(ZMod.val y ⋆ e) ↑(ZMod.val y ⋆ f) - 81 = br a b (ZMod.val y ⋆ e) (ZMod.val y ⋆ f)
  simp only [brs, Abridge, Aact_eq, ← this, implies_true, true_and]
  --> ⊢ Aquery ⟪⟫ (Aqmask ↑a ↑b ↑(⟪⟫ ⋆ e) ↑(⟪⟫ ⋆ f)) ↑a ↑b ↑(⟪⟫ ⋆ e) ↑(⟪⟫ ⋆ f) - 81 + (Aquery ⟪⟫ (Aqmask ↑a ↑b ↑(1 ⋆ e) ↑(1 ⋆ f)) ↑a ↑b ↑(1 ⋆ e) ↑(1 ⋆ f) - 81) + (Aquery ⟪⟫ (Aqmask ↑a ↑b ↑(2 ⋆ e) ↑(2 ⋆ f)) ↑a ↑b ↑(2 ⋆ e) ↑(2 ⋆ f) - 81) = ∑ x, (Aquery ⟪⟫ (Aqmask ↑a ↑b ↑(ZMod.val x ⋆ e) ↑(ZMod.val x ⋆ f)) ↑a ↑b ↑(ZMod.val x ⋆ e) ↑(ZMod.val x ⋆ f) - 81)
  exact .symm (Fin.sum_univ_three _)
keep_only … (193 numbers)  in
lemma Five.close [OkBase] (h : Five a b c (z.val ⋆ e) (z.val ⋆ f)) : 0 < brs a b e f ∧
    Has [35, 41, 42] (lw a b c (z.val ⋆ e) (z.val ⋆ f) + 24576 - ln (brs a b e f)) fun d => ∀ m x y r0 r1 r2 r3 r4 r5 r6 r7 r8 r9 v,
    let g := z.val; Aclose d m x y r0 r1 r2 r3 r4 r5 r6 r7 r8 r9 a b e f v =
      if m > 0 then Aout d m g x y r0 r1 r2 r3 r4 r5 r6 r7 r8 r9 a b c (g ⋆ e) (g ⋆ f) (Aact g v)
      else Aweigh d g (Ahalf3 x b c (g ⋆ e)) (Ahalf3 (Ash g y % 531441) (g ⋆ f) (g ⋆ e) c) (brs a b e f) (Au 0 b a + Au 1 e f) r3 r4 r5 r6 r7 := by
  obtain ⟨A, n, n0, has, o, le, hit⟩ := (query (by simpa only [ZMod.val_zero, map_zero] using h.all 0)).2 c h
  --> A : Draw → Prop;  n : ℕ;  n0 : ⟪⟫ < n;  has : Has [41, 42] (-ln ↑n) A;  o : ℕ
  --> le : o + n * AE (lw a b c (ZMod.val z ⋆ e) (ZMod.val z ⋆ f) + 24576) ≤ br a b (ZMod.val z ⋆ e) (ZMod.val z ⋆ f)
  --> hit : ∀ r < n * AE (lw a b c (ZMod.val z ⋆ e) (ZMod.val z ⋆ f) + 24576), (fun r => ∀ (d : Draw), A d → Amiddle d (r + 1) ↑a ↑b ↑(ZMod.val z ⋆ e) ↑(ZMod.val z ⋆ f) = ↑c) (o + r)
  obtain ⟨w, hw⟩ : ∃ w : ℕ → ℕ, ∀ g, Abridge g a b e f = w g := ⟨_, fun _ => rfl⟩
  obtain ⟨t, s⟩ := h.bridge
  --> t : ∀ (z : Z3), Abridge (ZMod.val z) ↑a ↑b ↑e ↑f = br a b (ZMod.val z ⋆ e) (ZMod.val z ⋆ f)
  --> s : Abridge ⟪⟫ ↑a ↑b ↑e ↑f + Abridge 1 ↑a ↑b ↑e ↑f + Abridge 2 ↑a ↑b ↑e ↑f = brs a b e f
  simp only [hw] at s t
  --> s : w ⟪⟫ + w 1 + w 2 = brs a b e f
  --> t : ∀ (z : Z3), w (ZMod.val z) = br a b (ZMod.val z ⋆ e) (ZMod.val z ⋆ f)
  have : Hit (brs a b e f) (n * AE (lw a b c (z.val ⋆ e) (z.val ⋆ f) + 24576)) fun r => (if r < w 0 then 0 else if r < w 0 + w 1 then 1 else 2) = z.val ∧
      ∀ d, A d → Amiddle d (r + 1 - if r < w 0 then 0 else if r < w 0 + w 1 then w 0 else w 0 + w 1) a b (z.val ⋆ e) (z.val ⋆ f) = c := by
    replace le : _ ≤ w z.val := le.trans (t z).ge
    --> le : o + n * AE (lw a b c (ZMod.val z ⋆ e) (ZMod.val z ⋆ f) + 24576) ≤ w (ZMod.val z)
    obtain ⟨i, e⟩ : ∃ i, i + w z.val ≤ w 0 + w 1 + w 2 ∧ ∀ r < w z.val, ∀ x y v : ℕ, (if i + r < w 0 then x else if i + r < w 0 + w 1 then y else v) = [x, y, v].getI z.val ∧
        [0, w 0, w 0 + w 1].getI z.val = i ∧ [0, 1, 2].getI z.val = z.val := by
      use [0, w 0, w 0 + w 1].getI z.val; have := z.val_lt; generalize z.val = g at this; /-> g : ℕ;  this : g < 3  ⊢ [⟪⟫, w ⟪⟫, w ⟪⟫ + w 1].getI g + w g ≤ w ⟪⟫ + w 1 + w 2 ∧ ∀ r < w g, ∀ (x y v : ℕ), (if [⟪⟫, w ⟪⟫, w ⟪⟫ + w 1].getI g + r < w ⟪⟫ then x else if [⟪⟫, w ⟪⟫, w ⟪⟫ + w 1].getI g + r < w ⟪⟫ + w 1 then y else v) = [x, y, v].getI g ∧ [⟪⟫, w ⟪⟫, w ⟪⟫ + w 1].getI g = [⟪⟫, w ⟪⟫, w ⟪⟫ + w 1].getI g ∧ [⟪⟫, 1, 2].getI g = g -/ interval_cases g <;> simp +contextual [add_assoc]
    --> ⊢ Hit (brs a b e✝ f) (n * AE (lw a b c (ZMod.val z ⋆ e✝) (ZMod.val z ⋆ f) + 24576)) fun r => … ∧ ∀ (d : Draw), A d → Amiddle d … ↑a ↑b ↑(ZMod.val z ⋆ e✝) ↑(ZMod.val z ⋆ f) = ↑c
    refine ⟨i + o, by omega, fun r l => ?_⟩
    --> r : ℕ;  l : r < n * AE (lw a b c (ZMod.val z ⋆ e✝) (ZMod.val z ⋆ f) + 24576)
    --> ⊢ (fun r => …) (i + o + r)
    simp only [add_assoc i, fun x y v => (e.2 (o + r) (by omega) x y v).1, e.2 (o + r) (by omega) 0 0 0, Nat.add_sub_cancel_left, true_and]
    --> ⊢ ∀ (d : Draw), A d → Amiddle d (o + r + 1) ↑a ↑b ↑(ZMod.val z ⋆ e✝) ↑(ZMod.val z ⋆ f) = ↑c
    exact hit r l
  obtain ⟨p, k⟩ := this.has (x := ln n + (lw a b c (z.val ⋆ e) (z.val ⋆ f) + 24576 : ℕ)) 35 (by grw [ex_add, ex_ln (by positivity), Nat.cast_mul, (AE_near _).1.le])
  --> p : ⟪⟫ < brs a b e f
  refine ⟨p, (k.and has).mono (fun d ⟨⟨i, j⟩, k⟩ => ?_) (by push_cast; /-> ⊢ … - ln ↑(brs a b e f) ≤ ln ↑n + (↑(lw a b c (ZMod.val z ⋆ e) (ZMod.val z ⋆ f)) + 24576) - ln ↑(brs a b e f) + -ln ↑n -/ linarith only [])⟩
  --> d : Draw
  --> x✝ : ((if randint d 35 (brs a b e f) < w ⟪⟫ then ⟪⟫ else if randint d 35 (brs a b e f) < w ⟪⟫ + w 1 then 1 else 2) = ZMod.val z ∧ ∀ (d_1 : Draw), A d_1 → Amiddle d_1 (randint d 35 (brs a b e f) + 1 - if randint d 35 (brs a b e f) < w ⟪⟫ then ⟪⟫ else if randint d 35 (brs a b e f) < w ⟪⟫ + w 1 then w ⟪⟫ else w ⟪⟫ + w 1) ↑a ↑b ↑(ZMod.val z ⋆ e) ↑(ZMod.val z ⋆ f) = ↑c) ∧ A d
  --> i : (if randint d 35 (brs a b e f) < w ⟪⟫ then ⟪⟫ else if randint d 35 (brs a b e f) < w ⟪⟫ + w 1 then 1 else 2) = ZMod.val z
  --> j : ∀ (d_1 : Draw), A d_1 → Amiddle d_1 (randint d 35 (brs a b e f) + 1 - if randint d 35 (brs a b e f) < w ⟪⟫ then ⟪⟫ else if randint d 35 (brs a b e f) < w ⟪⟫ + w 1 then w ⟪⟫ else w ⟪⟫ + w 1) ↑a ↑b ↑(ZMod.val z ⋆ e) ↑(ZMod.val z ⋆ f) = ↑c
  --> k : A d
  --> ⊢ ∀ (m x y r0 r1 r2 r3 r4 r5 r6 r7 r8 r9 v : ℕ), let g := ZMod.val z; Aclose d m x y r0 r1 r2 r3 r4 r5 r6 r7 r8 r9 (↑a) (↑b) (↑e) (↑f) v = if m > ⟪⟫ then Aout d m g x y r0 r1 r2 r3 r4 r5 r6 r7 r8 r9 (↑a) (↑b) (↑c) (↑(g ⋆ e)) (↑(g ⋆ f)) (Aact g v) else Aweigh d g (Ahalf3 x ↑b ↑c ↑(g ⋆ e)) (Ahalf3 (Ash g y % 531441) ↑(g ⋆ f) ↑(g ⋆ e) ↑c) (brs a b e f) (Au ⟪⟫ ↑b ↑a + Au 1 ↑e ↑f) r3 r4 r5 r6 r7
  simp only [Aclose, hw, s, i, Aact_eq, j d k, p.ne', if_false, implies_true]
end
end Sw.S
end

section -- Z.A.SSix
keep_only … (377 numbers) 
/-! The walk on ring 6 gives a link its weight times the total weight of its copies. -/
namespace Sw.S
open Numerics Mir Finset Chance
set_option maxHeartbeats 200000
noncomputable section
variable {a b c e f o : Row} {g i k n s t : ℕ} {z : Z3} {x : ℝ}
seal ALH ASL Atarget
keep_only … (238 numbers)  in
lemma slot {o w} (h : Acover (o + Aat (s / 16)) (ANO (s / 16) % 4096) (2 ^ n / (ANO (s / 16) % 4096)) i w = 0) (e : ex x ≤ w) (hn : 2 ^ n ≤ 4294967296) :
    Cnt n x fun u => Astep s (Aslot o s u) = AMUL (12 * (s % 16) + i % 16) + 16 * (i / 16) := by
  obtain ⟨T, t⟩ : ∃ T, ASL = T := ⟨_, rfl⟩
  simp only [Acover, Aslot, ← Aat.eq_1 (s / 16), t, Nat.sub_eq_zero_iff_le] at h ⊢
  --> h : w ≤ ∑ x ∈ range (ANO (s / 16) % 4096), if T (o + Aat (s / 16) + x) % 1048576 = i ∨ T (o + Aat (s / 16) + x) / 1048576 % 1048576 = i then Ashare (T (o + Aat (s / 16) + x)) (2 ^ n / (ANO (s / 16) % 4096)) i else ⟪⟫
  --> ⊢ Cnt n x fun u => Astep s (u / (ANO (s / 16) % 4096) + 4294967296 * (o + Aat (s / 16) + u % (ANO (s / 16) % 4096))) = …
  generalize ANO _ % 4096 = l, o + Aat _ = o at h ⊢
  --> l : ℕ
  --> h : w ≤ ∑ x ∈ range l, if T (o + x) % 1048576 = i ∨ T (o + x) / 1048576 % 1048576 = i then Ashare (T (o + x)) (2 ^ n / l) i else ⟪⟫
  --> ⊢ Cnt n x fun u => Astep s (u / l + 4294967296 * (o + u % l)) = AMUL (12 * (s % 16) + i % 16) + 16 * (i / 16)
  let P (w z : ℕ) := w / 1099511627776 ≤ 4294967296 ∧ (if z < w / 1099511627776 then w else w / 1048576) % 1048576 = i
  refine .of {p ∈ range l ×ˢ range (2 ^ n / l) | P (T (o + p.1)) p.2} (fun p => p.1 + l * p.2) (fun u => (u % l, u / l))
    (e.trans <| Nat.cast_le.2 <| h.trans ?_) fun (k, z) m => ?_
  --> ⊢ (∑ x ∈ range l, if T (o + x) % 1048576 = i ∨ T (o + x) / 1048576 % 1048576 = i then Ashare (T (o + x)) (2 ^ n / l) i else ⟪⟫) ≤ #({p ∈ range l ×ˢ range (2 ^ n / l) | P (T (o + p.1)) p.2})
  · rw [card_filter, sum_product]
    --> ⊢ … ≤ ∑ x ∈ range l, ∑ y ∈ range (2 ^ n / l), if P (T (o + (x, y).1)) (x, y).2 then 1 else ⟪⟫
    refine sum_le_sum fun k _ => (ite_le_sup ..).trans (max_le ?_ (Nat.zero_le _))
    --> k : ℕ;  x✝ : k ∈ range l
    --> ⊢ Ashare (T (o + k)) (2 ^ n / l) i ≤ ∑ y ∈ range (2 ^ n / l), if P (T (o + (k, y).1)) (k, y).2 then 1 else ⟪⟫
    suffices ∀ w h, Ashare w h i ≤ ∑ y ∈ range h, if P w y then 1 else 0 by simp only [this]
    intro w h
    --> e : ex x ≤ ↑w✝
    --> h✝ : w✝ ≤ ∑ x ∈ range l, if T (o + x) % 1048576 = i ∨ T (o + x) / 1048576 % 1048576 = i then Ashare (T (o + x)) (2 ^ n / l) i else ⟪⟫
    --> h : ℕ
    induction h with
    --> h : w✝ ≤ ∑ x ∈ range l, if T (o + x) % 1048576 = i ∨ T (o + x) / 1048576 % 1048576 = i then Ashare (T (o + x)) (2 ^ n / l) i else ⟪⟫
    --> ⊢ Ashare w ⟪⟫ i ≤ ∑ y ∈ range ⟪⟫, if P w y then 1 else ⟪⟫
    | zero => simp [Ashare]
    --> ih : Ashare w h i ≤ ∑ y ∈ range h, if P w y then 1 else ⟪⟫
    --> ⊢ Ashare w (h + 1) i ≤ ∑ y ∈ range (h + 1), if P w y then 1 else ⟪⟫
    | succ h ih => grw [sum_range_succ, ← ih]; clear * -; simp only [Ashare, P]; grind only [Nat.min_def]
  --> x✝ : ℕ × ℕ;  k z : ℕ;  m : (k, z) ∈ {p ∈ range l ×ˢ range (2 ^ n / l) | P (T (o + p.1)) p.2}
  --> ⊢ (k, z).1 + l * (k, z).2 < 2 ^ n ∧ (((k, z).1 + l * (k, z).2) % l, ((k, z).1 + l * (k, z).2) / l) = (k, z) ∧ Astep s (((k, z).1 + l * (k, z).2) / l + 4294967296 * (o + ((k, z).1 + l * (k, z).2) % l)) = …
  simp only [mem_filter, mem_product, mem_range, P] at m
  --> m : (k < l ∧ z < 2 ^ n / l) ∧ T (o + k) / 1099511627776 ≤ 4294967296 ∧ (if z < T (o + k) / 1099511627776 then T (o + k) else T (o + k) / 1048576) % 1048576 = i
  have le := Nat.mul_le_of_le_div _ (z + 1) _ m.1.2
  --> le : (z + 1) * l ≤ 2 ^ n
  have lt := m.1.2.trans_le ((Nat.div_le_self ..).trans hn)
  --> lt : z < 4294967296
  simp only [Astep, t, digits m.1.1, true_and, digits lt]
  refine ⟨by linarith only [le, m.1.1], ?_⟩
  obtain ⟨-, w, rfl⟩ := m
  --> e : ex x ≤ ↑w✝;  w : T (o + k) / 1099511627776 ≤ 4294967296
  --> h : w✝ ≤ ∑ x ∈ range l, if T (o + x) % 1048576 = (if z < T (o + k) / 1099511627776 then T (o + k) else T (o + k) / 1048576) % 1048576 ∨ T (o + x) / 1048576 % 1048576 = (if z < T (o + k) / 1099511627776 then T (o + k) else T (o + k) / 1048576) % 1048576 then Ashare (T (o + x)) (2 ^ n / l) ((if z < T (o + k) / 1099511627776 then T (o + k) else T (o + k) / 1048576) % 1048576) else ⟪⟫
  --> ⊢ (long)
  generalize _ / 1099511627776 = v at w ⊢
  --> v : ℕ;  w : v ≤ 4294967296  ⊢ (long)
  rw [show (4294967295 + v - z) / 4294967296 = if z < v then 1 else 0 by clear * - w lt; split <;> omega]
  split <;> trits [] <;> ring
lemma Acopy_eq (h : k < 2) : Acopy a k = ⟪a.s k 0, a.s k 1, a.s k 2, a.s k 4, a.s k 5⟫ := by trits [Acopy, Asheet_eq h]
keep_only … (52 numbers)  in
lemma Ok.six (h : Ok 1 a) : Agood a = 1 := by
  rows [Ok, Tri] at h
  --> h : ((¬(a.x.1 = a.x.2 ∧ a.x.2 = a.u.1) ∧ ¬(a.x.2 = a.u.1 ∧ a.u.1 = a.b + a.y.1)) ∧ ¬(a.u.1 = a.b + a.y.1 ∧ a.b + a.y.1 = a.b + a.y.2)) ∧ (¬(a.x.1 = a.x.2 ∧ a.x.2 = a.v.1) ∧ ¬(a.x.2 = a.v.1 ∧ a.v.1 = 2 * a.b + a.y.1)) ∧ ¬(a.v.1 = 2 * a.b + a.y.1 ∧ 2 * a.b + a.y.1 = 2 * a.b + a.y.2)
  trits [Agood, Acopy_eq, Aline5, Atri_eq, Row.s, Tri, h, not_false_eq_true]
keep_only … (86 numbers)  in
lemma Good.six (h : Good 1 a b c) : Afit a b c = 1 := by
  have this (k a i b) := nine_tp (h.2.2 k a i b)
  have e (a) : 2 * a / 2 = a ∧ 2 * a % 2 = 0 ∧ (2 * a + 1) / 2 = a ∧ (2 * a + 1) % 2 = 1 := by omega
  have l (i) : Acopy (i / 2) (i % 2) < 243 := by
    simp only [Acopy, Asheet]; /-> ⊢ (i / 2 / 729 % 9 + (if i % 2 = ⟪⟫ then i / 2 else i / 2 / 9) % 9 * 9 + As ((1 + i % 2) * (i / 2 / 6561) % 3) (i / 2 / 81) % 9 * 81) % 27 + (i / 2 / 729 % 9 + (if i % 2 = ⟪⟫ then i / 2 else i / 2 / 9) % 9 * 9 + As ((1 + i % 2) * (i / 2 / 6561) % 3) (i / 2 / 81) % 9 * 81) / 81 * 27 < 243 -/ omega
  have k (a b c) : let w := ACL a + 27 * ACL b + 729 * ACL c; let v (i) := Acopy (i / 2) (i % 2); let F (f : ℕ → ℕ) := f (v a) + 27 * f (v b) + 729 * f (v c)
      w % 32768 = F (· % 27) ∧ w / 32768 % 32768 = F (· / 3 % 27) ∧ w / (32768 * 32768) % 32768 = F (· / 9) := by
    intro w v F
    --> w : ℕ;  v : ℕ → ℕ;  F : (ℕ → ℕ) → ℕ
    --> ⊢ (w % 32768 = F fun x => x % 27) ∧ (w / 32768 % 32768 = F fun x => x / 3 % 27) ∧ w / (32768 * 32768) % 32768 = F fun x => x / 9
    have := l a; have := l b; have := l c
    --> this✝¹ : Acopy (a / 2) (a % 2) < 243;  this✝ : Acopy (b / 2) (b % 2) < 243
    --> this : Acopy (c / 2) (c % 2) < 243
    rw [show w = F (· % 27) + 32768 * (F (· / 3 % 27) + 32768 * (F (· / 9) + 32768 * 0)) by simp only [w, F, v, ACL]; ring, ← Nat.div_div_eq_div_mul]
    simp (disch := simp only [F, v]; omega) only [digits, and_self]
  rows [] at this
  trits [Afit, k, e, Acopy_eq, AB_eq, Row.s, this]
variable [OkBase] [OkTrial]
keep_only … (58 numbers)  in
lemma Alw_map (hg : g < 12) : Alw t (g ⋆ a) (g ⋆ b) (g ⋆ c) = Alw t a b c := by
  have k (a b c : Row) : ∀ o ∈ [0, 729], Agw o (g ⋆ a) (g ⋆ b) (g ⋆ c) = Agw o a b c := by rows [List.forall_mem_cons, List.not_mem_nil, Agw, Acolumn, inv]
  by_cases e : g < 6 <;> trits [Alw, k, List.mem_cons, true_or, or_true, Aseam, Acopy_eq, map_s hg, e, Alx, Aly, inv]
  --> e : ¬g < 6  ⊢ (long)
  exact if_congr .rfl (by omega) (congrArg _ (if_congr .rfl (by omega) rfl))
keep_only … (32 numbers)  in
lemma At.rep (h : At t s a b) : ∃ A B : Row, ANC (s / 16) % 19683 = A.code ∧ ANC (s / 16) / 19683 = B.code ∧ (1 < t → (s % 16) ⋆ A = a) ∧ (0 < t → (s % 16) ⋆ B = b) := by
  have := (OkTrial.slots.2 _ h.lt.2.1).1
  --> this : ANC (s / 16) < 387420489
  obtain ⟨⟨A, i⟩, B, j⟩ := decode (ANC (s / 16) % 19683) (by omega), decode (ANC (s / 16) / 19683) (by omega)
  --> A : Row;  i : ANC (s / 16) % 19683 = ↑A;  B : Row;  j : ANC (s / 16) / 19683 = ↑B
  exact ⟨A, B, i, j, fun k => code_inj (by rw [← h.old k, Acolumn0, i, Aact_eq]), fun k => code_inj (by rw [← h.new k, Acolumn1, j, Aact_eq])⟩
keep_only … (45 numbers)  in
lemma At.get (h : At (t + 2) s a b) : Acolumn0 (s % 16) s = a ∧ Acolumn1 (s % 16) s = b ∧ ∀ z : Z3, let g := AMUL (12 * z.val + s % 16)
    Amul ⟪z⟫ (s % 16) = g ∧ Acolumn0 g s = z.val ⋆ a ∧ Acolumn1 g s = z.val ⋆ b := by
  obtain ⟨A, B, i, j, k, l⟩ := h.rep
  --> A B : Row;  i : ANC (s / 16) % 19683 = ↑A;  j : ANC (s / 16) / 19683 = ↑B
  --> k : 1 < t + 2 → (s % 16) ⋆ A = a;  l : ⟪⟫ < t + 2 → (s % 16) ⋆ B = b
  simp only [Acolumn0, Acolumn1, i, j, Aact_eq, ← val_eq, map_mul shift.2.2.1 h.lt.1, k (by omega), l (by omega), and_self, implies_true]
def bits (t : ℕ) : ℕ := if t < 2 then 31 else 24
keep_only … (194 numbers)  in
lemma At.step (h : At t s a b) (ok : if t < 2 then Ok 1 c ∧ (t = 1 → Ok 1 b ∧ c.b = b.b) else Good 1 a b c) (ht : autoParam (t < 8) _root_.SimpleGraph.symm._autoParam)
    (two : autoParam (c.u.2 = c.u.1 ∧ c.v.2 = c.v.1) _root_.TopCat.Presheaf.restrictOpen._auto_1) : ∃ r, At (t + 1) r (if t % 4 = 2 then c else b) (if t % 4 = 2 then b else c) ∧
    Cnt (bits t) (Alw t a b c + ALH (51248 * (7 - t) + r / 16) - ALH (51248 * (8 - t) + s / 16)) fun u => Astep s (Aslot (2424178 * (t - 2)) s u) = r := by
  obtain ⟨⟨A, B, eA, eB, ha, hb⟩, hg, hn, lay⟩ := h.rep, h.lt
  --> A B : Row;  eA : ANC (s / 16) % 19683 = ↑A;  eB : ANC (s / 16) / 19683 = ↑B
  --> ha : 1 < t → (s % 16) ⋆ A = a;  hb : ⟪⟫ < t → (s % 16) ⋆ B = b;  hg : s % 16 < 12
  --> hn : s / 16 < 51248;  lay : Alayer (s / 16) = min t 2
  obtain ⟨hi, i⟩ := map_inv hg
  --> hi : Ainv (s % 16) < 12
  --> i : ∀ (a : Row), (s % 16) ⋆ Ainv (s % 16) ⋆ a = a ∧ Ainv (s % 16) ⋆ (s % 16) ⋆ a = a
  obtain ⟨C, rfl⟩ : ∃ C, (s % 16) ⋆ C = c := ⟨_, (i c).1⟩
  --> ⊢ ∃ r, At (t + 1) r (if t % 4 = 2 then (s % 16) ⋆ C else b) (if t % 4 = 2 then b else (s % 16) ⋆ C) ∧ Cnt (bits t) (↑(Alw t ↑a ↑b ↑((s % 16) ⋆ C)) + ↑(ALH (51248 * (7 - t) + r / 16)) - ↑(ALH (51248 * (8 - t) + s / 16))) …
  replace two : C.u.2 = C.u.1 ∧ C.v.2 = C.v.1 := by
    simp only [map, pd, act_inj] at two; split_ifs at two; /-> h✝ : s % 16 < 6;  two : C.u.2 = C.u.1 ∧ C.v.2 = C.v.1 -/ exacts [two, two.symm]
  have back {a} (h : Ok 1 ((s % 16) ⋆ a)) := ((i a).2 ▸ h.map hi).six
  --> back : ∀ {a : Row}, Ok 1 ((s % 16) ⋆ a) → Agood ↑a = 1
  have L : (s / 16 = 1 ↔ t = 0) ∧ (s / 16 < 128 ↔ t < 2) := by rw [Alayer] at lay; /-> lay : (if s / 16 = 1 then ⟪⟫ else if s / 16 < 128 then 1 else 2) = min t 2 -/ split_ifs at lay <;> omega
  obtain ⟨al, tw, lw⟩ : Aallow (s / 16) C = 1 ∧ (0 < t → B.b = C.b) ∧ Alw t a b ((s % 16) ⋆ C) = Alw t A B C := by
    simp only [Aallow, ← not_lt, L, eA, eB]
    --> ⊢ (if ¬t < 2 then Afit ↑A ↑B ↑C else Agood ↑C * if t = ⟪⟫ then 1 else Agood ↑B) = 1 ∧ …
    rcases t with _ | _ | t <;> simp at ok ha hb <;> subst_vars
    --> h : At ⟪⟫ s a b;  ht : ⟪⟫ < 8;  lay : Alayer (s / 16) = min ⟪⟫ 2
    --> L : (s / 16 = 1 ↔ ⟪⟫ = ⟪⟫) ∧ (s / 16 < 128 ↔ ⟪⟫ < 2);  ok : Ok 1 ((s % 16) ⋆ C);  ha hb : True
    --> ⊢ (if ¬⟪⟫ < 2 then Afit ↑A ↑B ↑C else Agood ↑C * if ⟪⟫ = ⟪⟫ then 1 else Agood ↑B) = 1 ∧ (⟪⟫ < ⟪⟫ → B.b = C.b) ∧ Alw ⟪⟫ ↑a ↑b ↑((s % 16) ⋆ C) = Alw ⟪⟫ ↑A ↑B ↑C
    · simp [back ok, Alw]
    --> ht : ⟪⟫ + 1 < 8;  lay : Alayer (s / 16) = min (⟪⟫ + 1) 2
    --> L : (s / 16 = 1 ↔ ⟪⟫ + 1 = ⟪⟫) ∧ (s / 16 < 128 ↔ ⟪⟫ + 1 < 2);  ha : True
    --> h : At (⟪⟫ + 1) s a ((s % 16) ⋆ B)
    --> ok : Ok 1 ((s % 16) ⋆ C) ∧ Ok 1 ((s % 16) ⋆ B) ∧ ((s % 16) ⋆ C).b = ((s % 16) ⋆ B).b
    --> ⊢ (if ¬⟪⟫ + 1 < 2 then Afit ↑A ↑B ↑C else Agood ↑C * if ⟪⟫ + 1 = ⟪⟫ then 1 else Agood ↑B) = 1 ∧ (⟪⟫ < ⟪⟫ + 1 → B.b = C.b) ∧ Alw (⟪⟫ + 1) ↑a ↑((s % 16) ⋆ B) ↑((s % 16) ⋆ C) = Alw (⟪⟫ + 1) ↑A ↑B ↑C
    · exact ⟨by simp [back ok.1, back ok.2.1], fun _ => by rw [← (i B).2, ← (i C).2]; exact congrArg (· * _) ok.2.2.symm, by trits [Alw]⟩
    --> ht : t + 1 + 1 < 8;  lay : Alayer (s / 16) = min (t + 1 + 1) 2
    --> L : (s / 16 = 1 ↔ t + 1 + 1 = ⟪⟫) ∧ (s / 16 < 128 ↔ t + 1 + 1 < 2)
    --> h : At (t + 1 + 1) s ((s % 16) ⋆ A) ((s % 16) ⋆ B)
    --> ok : Good 1 ((s % 16) ⋆ A) ((s % 16) ⋆ B) ((s % 16) ⋆ C)
    --> ⊢ (if ¬t + 1 + 1 < 2 then Afit ↑A ↑B ↑C else Agood ↑C * if t + 1 + 1 = ⟪⟫ then 1 else Agood ↑B) = 1 ∧ (⟪⟫ < t + 1 + 1 → B.b = C.b) ∧ Alw (t + 1 + 1) ↑((s % 16) ⋆ A) ↑((s % 16) ⋆ B) ↑((s % 16) ⋆ C) = Alw (t + 1 + 1) ↑A ↑B ↑C
    replace ok := ok.map hi
    --> ok : Good 1 (Ainv (s % 16) ⋆ (s % 16) ⋆ A) (Ainv (s % 16) ⋆ (s % 16) ⋆ B) (Ainv (s % 16) ⋆ (s % 16) ⋆ C)
    simp only [i] at ok
    --> ok : Good 1 A B C
    exact ⟨(if_pos (by omega)).trans ok.six, fun _ => ok.2.1.symm, Alw_map hg⟩
  have k := (OkTrial.slots.2 _ hn).2 (C.u.1 ::₃ C.v.1 ::₃ C.y ::₉ C.x ::₉ if t = 0 then ⟪C.b⟫ else 0) (by simp only [L]; /-> ⊢ (C.u.1 ::₃ C.v.1 ::₃ C.y.1 ::₃ C.y.2 ::₃ C.x.1 ::₃ C.x.2 ::₃ if t = ⟪⟫ then ⟪C.b⟫ else ⟪⟫) < if t = ⟪⟫ then 2187 else 729 -/ split <;> trits [])
  --> k : Achecks (s / 16) (Aitem (s / 16) (C.u.1 ::₃ C.v.1 ::₃ C.y.1 ::₃ C.y.2 ::₃ C.x.1 ::₃ C.x.2 ::₃ if t = ⟪⟫ then ⟪C.b⟫ else ⟪⟫)) = 1
  have cand (x y n) : Acand (x ::₃ y ::₃ n) = x ::₃ x ::₃ y ::₃ y ::₃ n := by trits [Acand, and_false, false_and]; simp only [trit_def]; /-> ⊢ (ZMod.val x + 3 * ⟪⟫) * 4 + (ZMod.val y + 3 * ⟪⟫) * 36 + n * 81 = ZMod.val x + 3 * (ZMod.val x + 3 * (ZMod.val y + 3 * (ZMod.val y + 3 * n))) -/ omega
  rw [show Aitem _ _ = C.code by
    rw [Aitem, ← Nat.div_div_eq_div_mul _ 19683 6561]
    --> ⊢ Acand (… + ANC (s / 16) / 19683 / 6561 * 729) = ↑C
    rcases t.eq_zero_or_pos with e | e
    --> e : t = ⟪⟫
    · rows [L.1.2 e, e, OkTrial.slots.1, cand, two]
    --> e : t > ⟪⟫
    rows [eB, cand, two, tw e, e.ne']] at k
  --> k : Achecks (s / 16) ↑C = 1
  replace k : Acheck t (s / 16) C = 1 := by
    have := flag ((Achecks.eq_1 ..).symm.trans k)
    --> this : Aallow (s / 16) ↑C = ⟪⟫ ∨ (if s / 16 < 128 then Acheck (Alayer (s / 16)) (s / 16) ↑C else Acheck 2 (s / 16) ↑C * Acheck 3 (s / 16) ↑C * Acheck 4 (s / 16) ↑C * Acheck 5 (s / 16) ↑C * Acheck 6 (s / 16) ↑C * Acheck 7 (s / 16) ↑C) = 1
    simp only [al, L, lay] at this; clear * - this ht
    --> this : 1 = ⟪⟫ ∨ (if t < 2 then Acheck (min t 2) (s / 16) ↑C else …) = 1
    interval_cases t <;> simp at this <;> simp only [this]
  obtain ⟨l, m, n, p, q, k⟩ := flag ((Acheck.eq_1 ..).symm.trans k)
  --> l : Atarget t (s / 16) ↑C % 16 < 12;  m : Atarget t (s / 16) ↑C / 16 < 51248
  --> n : Alayer (Atarget t (s / 16) ↑C / 16) = min (t + 1) 2
  --> p : Acolumn1 (Atarget t (s / 16) ↑C % 16) (Atarget t (s / 16) ↑C) = if t % 4 = 2 then ANC (s / 16) / 19683 else ↑C
  --> q : t = ⟪⟫ ∨ Acolumn0 (Atarget t (s / 16) ↑C % 16) (Atarget t (s / 16) ↑C) = if t % 4 = 2 then ↑C else ANC (s / 16) / 19683
  --> k : Acover (2424178 * (t - 2) + Aat (s / 16)) (ANO (s / 16) % 4096) (Arange t / (ANO (s / 16) % 4096)) (Atarget t (s / 16) ↑C) (AE (Alw t (ANC (s / 16) % 19683) (ANC (s / 16) / 19683) ↑C + ALH (51248 * (7 - t) + Atarget t (s / 16) ↑C / 16) - ALH (51248 * (8 - t) + s / 16))) = ⟪⟫
  generalize Atarget _ _ _ = j at *
  --> j : ℕ;  l : j % 16 < 12;  m : j / 16 < 51248;  n : Alayer (j / 16) = min (t + 1) 2
  --> p : Acolumn1 (j % 16) j = if t % 4 = 2 then ANC (s / 16) / 19683 else ↑C
  --> q : t = ⟪⟫ ∨ Acolumn0 (j % 16) j = if t % 4 = 2 then ↑C else ANC (s / 16) / 19683
  --> k : Acover (2424178 * (t - 2) + Aat (s / 16)) (ANO (s / 16) % 4096) (Arange t / (ANO (s / 16) % 4096)) j (AE (… + ALH (51248 * (7 - t) + j / 16) - ALH (51248 * (8 - t) + s / 16))) = ⟪⟫
  obtain ⟨l, -, mul⟩ := map_mul hg l
  --> l : AMUL (12 * (s % 16) + j % 16) < 12
  --> mul : ∀ (a : Row), AMUL (12 * (s % 16) + j % 16) ⋆ a = (s % 16) ⋆ (j % 16) ⋆ a
  obtain ⟨⟨P, eP⟩, Q, eQ⟩ := decode (ANC (j / 16) % 19683) (by omega), decode _ (@Nat.div_lt_of_lt_mul _ 19683 19683 (OkTrial.slots.2 _ m).1)
  --> P : Row;  eP : ANC (j / 16) % 19683 = ↑P;  Q : Row;  eQ : ANC (j / 16) / 19683 = ↑Q
  rw [eA, eB, ← lw, show Arange t = 2 ^ bits t by rw [Arange, bits]; split <;> rfl] at k
  --> k : Acover (2424178 * (t - 2) + Aat (s / 16)) (ANO (s / 16) % 4096) (2 ^ bits t / (ANO (s / 16) % 4096)) j (AE (Alw t ↑a ↑b ↑((s % 16) ⋆ C) + ALH (51248 * (7 - t) + j / 16) - ALH (51248 * (8 - t) + s / 16))) = ⟪⟫
  have e := digits (l.trans (by decide : 12 < 16))
  --> e : ∀ (b : ℕ), (AMUL (12 * (s % 16) + j % 16) + 16 * b) / 16 = b ∧ (AMUL (12 * (s % 16) + j % 16) + 16 * b) % 16 = AMUL (12 * (s % 16) + j % 16)
  refine ⟨_, ⟨?_, fun _ => ?_, fun _ => ?_⟩, slot k (by simp only [e, ← Nat.cast_add, le_AE]) (by rw [bits]; split <;> decide)⟩ <;>
    simp only [Acolumn0, Acolumn1, e, eP, eQ, eB, Aact_eq, mul, ← apply_ite Row.code, ← apply_ite (map _)] at p q ⊢
  --> p : ↑((j % 16) ⋆ Q) = ↑(if t % 4 = 2 then B else C)
  --> q : t = ⟪⟫ ∨ ↑((j % 16) ⋆ P) = ↑(if t % 4 = 2 then C else B)
  --> ⊢ AMUL (12 * (s % 16) + j % 16) < 12 ∧ j / 16 < 51248 ∧ Alayer (j / 16) = min (t + 1) 2
  exacts [⟨l, m, n⟩, by rw [code_inj (q.resolve_left (by omega)), ← hb (by omega), apply_ite (map _)], by rw [code_inj p]; split; rw [hb (by omega)]; /-> x✝ : ⟪⟫ < t + 1;  h✝ : ¬t % 4 = 2  ⊢ ↑((s % 16) ⋆ C) = ↑((s % 16) ⋆ C) -/ rfl]
def walk (d : Draw) : ℕ → ℕ
  | 0 => 16
  | t + 1 => let r := randint d (t / 2) (2 ^ [62, 48, 48, 60].getI (t / 2))
    Astep (walk d t) (Aslot (2424178 * (t - 2)) (walk d t) ((if t % 2 = 0 then r else r / 2 ^ bits t) % 2 ^ bits t))
def Ring (z : Z3) (C : ℕ → ℕ → Row) (d : Draw) : Prop := Atwist (randint d 3 1152921504606846976) = z.val ∧ At 2 (walk d 2) ((2 * z).val ⋆ C 1 3) (C 0 4) ∧
  At 3 (walk d 3) (C 0 5) (C 0 4) ∧ At 5 (walk d 5) (C 0 3) (C 0 2) ∧ At 7 (walk d 7) (C 0 0) (C 0 1) ∧ At 8 (walk d 8) (C 0 1) (C 1 2)
def Twist (x : ℝ) (z : Z3) : Prop := 2 * Ab1 ≤ 4096 ∧ ex x ≤ (if z.val = 0 then 4096 - 2 * Ab1 else Ab1 : ℕ)
keep_only … (190 numbers)  in
lemma Twist.ring (tw : Twist x z) {C : ℕ → ℕ → Row} (h : ∀ k i, k < 2 ∧ i < 4 → Good 1 (C k i) (C k (i + 1)) (C k (i + 2)))
    (w : ∀ k i, (C k i).u.2 = (C k i).u.1 ∧ (C k i).v.2 = (C k i).v.1)
    (e : C 1 0 = C 0 0 ∧ C 1 1 = C 0 1 ∧ (2 * z).val ⋆ C 1 4 = C 0 4 ∧ (2 * z).val ⋆ C 1 5 = C 0 5) :
    Has [0, 1, 2, 3] (x + (Alw 2 ((2 * z).val ⋆ C 1 3) (C 0 4) (C 0 5) + Alw 3 (C 0 5) (C 0 4) (C 0 3) + Alw 6 (C 0 2) (C 0 1) (C 0 0) +
      Alw 7 (C 0 0) (C 0 1) (C 1 2) + 148000 : ℕ) - ALH 409985 - 218 * ln 2) (Ring z C) := by
  replace h (k i) (l : autoParam (k < 2 ∧ i < 4) _root_.SimpleGraph.symm._autoParam) := h k i l
  --> h : ∀ (k i : ℕ), autoParam (k < 2 ∧ i < 4) SimpleGraph.symm._autoParam → …
  have v := And.intro ((h 1 3).map (@shift (2 * z)).2.2.1) (h 1 0)
  --> v : Good 1 (ZMod.val (2 * z) ⋆ C 1 3) (ZMod.val (2 * z) ⋆ C 1 (3 + 1)) (ZMod.val (2 * z) ⋆ C 1 (3 + 2)) ∧ Good 1 (C 1 ⟪⟫) (C 1 (⟪⟫ + 1)) (C 1 (⟪⟫ + 2))
  simp only [e] at v
  --> v : Good 1 (ZMod.val (2 * z) ⋆ C 1 3) (C ⟪⟫ 4) (C ⟪⟫ 5) ∧ Good 1 (C ⟪⟫ ⟪⟫) (C ⟪⟫ 1) (C 1 (⟪⟫ + 2))
  obtain ⟨s1, a1, c1⟩ := At.step (t := 0) (s := 16) (a := C 0 0) (b := C 0 0) ⟨by decide, by omega, nofun⟩ ⟨v.1.ok.1, nofun⟩ (two := by rows [w])
  --> s1 : ℕ
  --> a1 : At (⟪⟫ + 1) s1 (if ⟪⟫ % 4 = 2 then ZMod.val (2 * z) ⋆ C 1 3 else C ⟪⟫ ⟪⟫) (if ⟪⟫ % 4 = 2 then C ⟪⟫ ⟪⟫ else ZMod.val (2 * z) ⋆ C 1 3)
  --> c1 : Cnt (bits ⟪⟫) (↑(Alw ⟪⟫ ↑(C ⟪⟫ ⟪⟫) ↑(C ⟪⟫ ⟪⟫) ↑(ZMod.val (2 * z) ⋆ C 1 3)) + ↑(ALH (51248 * (7 - ⟪⟫) + s1 / 16)) - ↑(ALH (51248 * (8 - ⟪⟫) + 16 / 16))) fun u => Astep 16 (Aslot (2424178 * (⟪⟫ - 2)) 16 u) = s1
  obtain ⟨s2, a2, c2⟩ := a1.step ⟨v.1.ok.2.1, fun _ => ⟨v.1.ok.1, v.1.1.symm⟩⟩ (two := w ..)
  --> s2 : ℕ
  --> a2 : At (⟪⟫ + 1 + 1) s2 (if (⟪⟫ + 1) % 4 = 2 then C ⟪⟫ 4 else if ⟪⟫ % 4 = 2 then C ⟪⟫ ⟪⟫ else ZMod.val (2 * z) ⋆ C 1 3) (if (⟪⟫ + 1) % 4 = 2 then if ⟪⟫ % 4 = 2 then C ⟪⟫ ⟪⟫ else ZMod.val (2 * z) ⋆ C 1 3 else C ⟪⟫ 4)
  --> c2 : Cnt (bits (⟪⟫ + 1)) (↑(Alw (⟪⟫ + 1) ↑(if ⟪⟫ % 4 = 2 then ZMod.val (2 * z) ⋆ C 1 3 else C ⟪⟫ ⟪⟫) ↑(if ⟪⟫ % 4 = 2 then C ⟪⟫ ⟪⟫ else ZMod.val (2 * z) ⋆ C 1 3) ↑(C ⟪⟫ 4)) + ↑(ALH (51248 * (7 - (⟪⟫ + 1)) + s2 / 16)) - ↑(ALH (51248 * (8 - (⟪⟫ + 1)) + s1 / 16))) fun u => Astep s1 (Aslot (2424178 * (⟪⟫ + 1 - 2)) s1 u) = s2
  obtain ⟨s3, a3, c3⟩ := a2.step v.1 (two := w ..)
  --> s3 : ℕ
  --> a3 : At (⟪⟫ + 1 + 1 + 1) s3 (if (⟪⟫ + 1 + 1) % 4 = 2 then C ⟪⟫ 5 else if (⟪⟫ + 1) % 4 = 2 then if ⟪⟫ % 4 = 2 then C ⟪⟫ ⟪⟫ else ZMod.val (2 * z) ⋆ C 1 3 else C ⟪⟫ 4) (if (⟪⟫ + 1 + 1) % 4 = 2 then if (⟪⟫ + 1) % 4 = 2 then if ⟪⟫ % 4 = 2 then C ⟪⟫ ⟪⟫ else ZMod.val (2 * z) ⋆ C 1 3 else C ⟪⟫ 4 else C ⟪⟫ 5)
  --> c3 : Cnt (bits (⟪⟫ + 1 + 1)) (↑(Alw (⟪⟫ + 1 + 1) ↑(if (⟪⟫ + 1) % 4 = 2 then C ⟪⟫ 4 else if ⟪⟫ % 4 = 2 then C ⟪⟫ ⟪⟫ else ZMod.val (2 * z) ⋆ C 1 3) ↑(if (⟪⟫ + 1) % 4 = 2 then if ⟪⟫ % 4 = 2 then C ⟪⟫ ⟪⟫ else ZMod.val (2 * z) ⋆ C 1 3 else C ⟪⟫ 4) ↑(C ⟪⟫ 5)) + ↑(ALH (51248 * (7 - (⟪⟫ + 1 + 1)) + s3 / 16)) - ↑(ALH (51248 * (8 - (⟪⟫ + 1 + 1)) + s2 / 16))) fun u => Astep s2 (Aslot (2424178 * (⟪⟫ + 1 + 1 - 2)) s2 u) = s3
  obtain ⟨s4, a4, c4⟩ := a3.step (h 0 3).symm (two := w ..)
  --> s4 : ℕ
  --> a4 : At (⟪⟫ + 1 + 1 + 1 + 1) s4 (if (⟪⟫ + 1 + 1 + 1) % 4 = 2 then C ⟪⟫ 3 else if (⟪⟫ + 1 + 1) % 4 = 2 then if (⟪⟫ + 1) % 4 = 2 then if ⟪⟫ % 4 = 2 then C ⟪⟫ ⟪⟫ else ZMod.val (2 * z) ⋆ C 1 3 else C ⟪⟫ 4 else C ⟪⟫ 5) (if (⟪⟫ + 1 + 1 + 1) % 4 = 2 then if (⟪⟫ + 1 + 1) % 4 = 2 then if (⟪⟫ + 1) % 4 = 2 then if ⟪⟫ % 4 = 2 then C ⟪⟫ ⟪⟫ else ZMod.val (2 * z) ⋆ C 1 3 else C ⟪⟫ 4 else C ⟪⟫ 5 else C ⟪⟫ 3)
  obtain ⟨s5, a5, c5⟩ := a4.step (h 0 2).symm (two := w ..)
  --> s5 : ℕ
  obtain ⟨s6, a6, c6⟩ := a5.step (h 0 1).symm (two := w ..)
  --> s6 : ℕ
  obtain ⟨s7, a7, c7⟩ := a6.step (h 0 0).symm (two := w ..)
  --> s7 : ℕ
  obtain ⟨s8, a8, c8⟩ := a7.step v.2 (two := w ..)
  --> s8 : ℕ
  have c9 : Cnt 12 x fun r => (if r < Ab1 then 1 else if r < 2 * Ab1 then 2 else 0) = z.val := by
    refine .of (range _) (· + (z.val + 2) % 3 * Ab1) (· - (z.val + 2) % 3 * Ab1) (by rw [card_range]; exact tw.2) ?_
    --> ⊢ ∀ i ∈ range (if ZMod.val z = ⟪⟫ then 4096 - 2 * Ab1 else Ab1), i + (ZMod.val z + 2) % 3 * Ab1 < 2 ^ 12 ∧ i + (ZMod.val z + 2) % 3 * Ab1 - (ZMod.val z + 2) % 3 * Ab1 = i ∧ (if i + (ZMod.val z + 2) % 3 * Ab1 < Ab1 then 1 else if i + (ZMod.val z + 2) % 3 * Ab1 < 2 * Ab1 then 2 else ⟪⟫) = ZMod.val z
    have := z.val_lt; have k := tw.1; clear * - this k; /-> this : ZMod.val z < 3;  k : 2 * Ab1 ≤ 4096 -/ interval_cases z.val <;> grind
  refine (((c1.and (c2.and .nil)).has 0).and <| ((c3.and (c4.and .nil)).has 1).and <| ((c5.and (c6.and .nil)).has 2).and ((c7.and (c8.and c9)).has 3)).mono (fun d k => ?_) ?_
  --> d : Draw  ⊢ Ring z C d
  · trits [bits, Nat.div_div_eq_div_mul] at k
    trits [Ring, Atwist, walk, bits, k]
    --> ⊢ At 2 s2 (ZMod.val (2 * z) ⋆ C 1 3) (C ⟪⟫ 4) ∧ At 3 s3 (C ⟪⟫ 5) (C ⟪⟫ 4) ∧ At 5 s5 (C ⟪⟫ 3) (C ⟪⟫ 2) ∧ At 7 s7 (C ⟪⟫ ⟪⟫) (C ⟪⟫ 1) ∧ At 8 s8 (C ⟪⟫ 1) (C 1 2)
    exact ⟨a2, a3, a5, a7, a8⟩
  have this (t a b c) (h : t % 4 < 2) : Alw t a b c = 22000 := by simp (disch := omega) only [Alw, if_neg]
  trits [bits, this, show ALH (s8 / 16) = 60000 by rw [ALH, if_pos a8.lt.2.1]]
  push_cast; linarith only []
def col (a b c e f o : Row) (z : Z3) (k i : ℕ) : Row := ⟨(c.s k i, c.s k i), (o.s k i, o.s k i), (2 * z + e.s k i, 2 * z + f.s k i), (a.s k i, b.s k i), z⟩
keep_only … (26 numbers)  in
omit [OkBase] [OkTrial] in
lemma cancel : ∀ t x : Z3, t + (2 * t + x) = x ∧ 2 * t + (t + x) = x ∧ 2 * t + (2 * t + x) = t + x ∧ t + (t + x) = 2 * t + x ∧ 2 * (2 * t) + x = t + x := by decide
keep_only … (154 numbers)  in
lemma Five.pair (h : Five a b c e f) (k : Five a b o (z.val ⋆ e) (z.val ⋆ f)) (tw : Twist x c.b) :
    Has [0, 1, 2, 3] ((lw a b o (z.val ⋆ e) (z.val ⋆ f) + 24576 : ℕ) + (x + lw a b c e f + gg 0 b a + gg 1 e f + 158424 - ALH 409985 - 218 * ln 2))
      fun d => Ring c.b (col a b c e f o z) d ∧ ∀ m, Atrial d m = Afront d m a b c e f := by
  have B : a.b = c.b ∧ b.b = c.b ∧ e.b = c.b ∧ f.b = c.b ∧ o.b = c.b := by simp only [h.1.1, h.2.1.1, h.2.1.2.1, h.2.2.2.1, k.1.2.1, and_self]
  set C := col a b c e f o z
  --> ⊢ Has [⟪⟫, 1, 2, 3] … fun d => Ring c.b C d ∧ …
  have G (j i) (l : j < 2 ∧ i < 4) : Good 1 (C j i) (C j (i + 1)) (C j (i + 2)) := by
    have n {a b c} (h : Good 0 a b c) := nine_tp (h.2.2 j l.1 i l.2)
    have := And.intro (h.imp n (And.imp n n)) (k.imp n (And.imp n n))
    simp only [Row.c, add_zero, ite_self, map_s shift.2.2.1, shift, if_true, act_val, C, col] at this ⊢
    generalize Row.s = S at this ⊢
    --> S : Row → ℕ → ℕ → Z3  ⊢ (long)
    rows [Good, cancel, this]
  have E : (C 1 0 = C 0 0 ∧ C 1 1 = C 0 1 ∧ (2 * c.b).val ⋆ C 1 4 = C 0 4 ∧ (2 * c.b).val ⋆ C 1 5 = C 0 5) ∧ c.b.val ⋆ C 0 4 = C 1 4 ∧ ∀ r, c.b.val ⋆ (2 * c.b).val ⋆ r = r := by
    rows [C, col, B, cancel, add_left_comm _ (2 * z)]
  refine (tw.ring G (fun _ _ => ⟨rfl, rfl⟩) E.1).mono (fun d r => ⟨r, fun m => ?_⟩) ?_
  --> d : Draw;  r : Ring c.b C d;  m : ℕ
  · obtain ⟨t, a2, a3, a5, a7, a8⟩ := r
    --> t : Atwist (randint d 3 1152921504606846976) = ZMod.val c.b
    --> a2 : At 2 (walk d 2) (ZMod.val (2 * c.b) ⋆ C 1 3) (C ⟪⟫ 4);  a3 : At 3 (walk d 3) (C ⟪⟫ 5) (C ⟪⟫ 4)
    --> a5 : At 5 (walk d 5) (C ⟪⟫ 3) (C ⟪⟫ 2);  a7 : At 7 (walk d 7) (C ⟪⟫ ⟪⟫) (C ⟪⟫ 1)
    --> a8 : At 8 (walk d 8) (C ⟪⟫ 1) (C 1 2)
    refine (if_neg (?_ : ¬Ashut _ (walk d 2) (walk d 8) = 0)).trans (?_ : Alink d m _ (walk d 2) (walk d 3) (walk d 5) (walk d 7) (walk d 8) = _)
    --> ⊢ ¬Ashut (Atwist (randint d 3 1152921504606846976)) (walk d 2) (walk d 8) = ⟪⟫
    · simp [Ashut, t, a2.get, a8.get, E, (E.1.2.1 ▸ G 1 1 (by decide)).six, (G 1 2 (by decide)).six]
    --> ⊢ Alink d m (Atwist (randint d 3 1152921504606846976)) (walk d 2) (walk d 3) (walk d 5) (walk d 7) (walk d 8) = Afront d m ↑a ↑b ↑c ↑e ↑f
    trits [Alink, t, ↓Nat.reduceMod, mod_eq, a2.get, a3.get, a5.get, a7.get, a8.get, Acopy_eq]
    rows [Aacross, C, col, B, cancel, add_left_comm _ (2 * z)]; trits [val_eq, cancel]
  --> ⊢ … + … ≤ x + ↑(Alw 2 ↑(ZMod.val (2 * c.b) ⋆ C 1 3) ↑(C ⟪⟫ 4) ↑(C ⟪⟫ 5) + Alw 3 ↑(C ⟪⟫ 5) ↑(C ⟪⟫ 4) ↑(C ⟪⟫ 3) + Alw 6 ↑(C ⟪⟫ 2) ↑(C ⟪⟫ 1) ↑(C ⟪⟫ ⟪⟫) + Alw 7 ↑(C ⟪⟫ ⟪⟫) ↑(C ⟪⟫ 1) ↑(C 1 2) + 148000) - ↑(ALH 409985) - 218 * ln 2
  generalize w : _ + 148000 = n
  --> n : ℕ
  --> w : Alw 2 ↑(ZMod.val (2 * c.b) ⋆ C 1 3) ↑(C ⟪⟫ 4) ↑(C ⟪⟫ 5) + Alw 3 ↑(C ⟪⟫ 5) ↑(C ⟪⟫ 4) ↑(C ⟪⟫ 3) + Alw 6 ↑(C ⟪⟫ 2) ↑(C ⟪⟫ 1) ↑(C ⟪⟫ ⟪⟫) + Alw 7 ↑(C ⟪⟫ ⟪⟫) ↑(C ⟪⟫ 1) ↑(C 1 2) + 148000 = n
  --> ⊢ … ≤ x + ↑n - ↑(ALH 409985) - 218 * ln 2
  obtain rfl : n = lw a b o (z.val ⋆ e) (z.val ⋆ f) + lw a b c e f + gg 0 b a + gg 1 e f + 183000 := by
    have i (z : Z3) := inv z.val
    --> i : ∀ (z a b c d e f : Z3), have π := act (ZMod.val z % 6); have p := ⟪π a, π b, π c, π d, π e, π f⟫; have q := ⟪a, b, c, d, e, f⟫; AW2 p = AW2 q ∧ AW3 p = AW3 q ∧ AWY p = AWY q ∧ AWG p = AWG q ∧ (∀ (o : ℕ), o % 729 = ⟪⟫ ∧ o < 2916 → AWG (o + p) = AWG (o + q)) ∧ ∀ (x : Z3), AW1 (π x ::₃ p) = AW1 (x ::₃ q) ∧ ∀ (y : Z3), AW4 (π y ::₃ π x ::₃ p) = AW4 (y ::₃ x ::₃ q)
    simp only [shift, act_val] at i
    have j (x y u v p q) := (i c.b (c.b + x) (c.b + y) (c.b + u) (c.b + v) (2 * c.b + p) (2 * c.b + q)).2.2.2.2.1
    --> j : ∀ (x y u v p q : Z3) (o : ℕ), o % 729 = ⟪⟫ ∧ o < 2916 → AWG (o + ⟪c.b + (c.b + x), c.b + (c.b + y), c.b + (c.b + u), c.b + (c.b + v), c.b + (2 * c.b + p), c.b + (2 * c.b + q)⟫) = AWG (o + ⟪c.b + x, c.b + y, c.b + u, c.b + v, 2 * c.b + p, 2 * c.b + q⟫)
    simp only [cancel] at j
    --> j : ∀ (x y u v p q : Z3) (o : ℕ), o % 729 = ⟪⟫ ∧ o < 2916 → AWG (o + ⟪2 * c.b + x, 2 * c.b + y, 2 * c.b + u, 2 * c.b + v, p, q⟫) = …
    trits [← w, Alw, Aseam, Acopy_eq, gg, Apairs, Asheet_eq]
    rows [Agw, Ag1, Acolumn, lw, Aly, C, col, B, cancel, add_left_comm z c.b, i]
    trits [add_left_comm _ (2 * z), i, j]; ring1
  --> ⊢ … ≤ x + ↑(lw a b o (ZMod.val z ⋆ e) (ZMod.val z ⋆ f) + lw a b c e f + gg ⟪⟫ b a + gg 1 e f + 183000) - ↑(ALH 409985) - 218 * ln 2
  push_cast; /-> ⊢ ↑(lw a b o (ZMod.val z ⋆ e) (ZMod.val z ⋆ f)) + 24576 + … ≤ x + (↑(lw a b o (ZMod.val z ⋆ e) (ZMod.val z ⋆ f)) + ↑(lw a b c e f) + ↑(gg ⟪⟫ b a) + ↑(gg 1 e f) + 183000) - ↑(ALH 409985) - 218 * ln 2 -/ linarith only []
keep_only … (163 numbers)  in
lemma Five.six (h : Five a b c e f) (tw : Twist x c.b) (p : 0 < brs a b e f) :
    Has [0, 1, 2, 3] (ln 0.99999 + ln (brs a b e f) + (x + lw a b c e f + gg 0 b a + gg 1 e f + 158424 - ALH 409985 - 218 * ln 2))
      fun d => ∀ m, Atrial d m = Afront d m a b c e f := by
  classical
  refine (Has.sum (s := {p : Z3 × Row | Five a b p.2 (p.1.val ⋆ e) (p.1.val ⋆ f)}) (fun p k => (h.pair (mem_filter.1 k).2 tw).mono
    fun _ => And.intro (mem_filter.1 k).2.1.2.1) ?_ ?_).mono fun _ ⟨_, k⟩ => k.2.2.2
  --> ⊢ ∀ (d : Draw) (i j : Z3 × Row), (i.2.b = b.b ∧ Ring c.b (col a b c e f i.2 i.1) d ∧ …) → (j.2.b = b.b ∧ Ring c.b (col a b c e f j.2 j.1) d ∧ ∀ (m : ℕ), Atrial d m = Afront d m ↑a ↑b ↑c ↑e ↑f) → i = j
  · rintro d ⟨z, u, v, y, x, t⟩ ⟨z', u', v', y', x', t'⟩ ⟨rfl : t = _, ⟨-, a2, a3, a5, a7, a8⟩, -⟩ ⟨rfl : t' = _, ⟨-, b2, b3, b5, b7, b8⟩, -⟩
    --> tw : Twist x✝ c.b;  d : Draw;  z : Z3;  u v y x : Dom;  z' : Z3;  u' v' y' x' : Dom
    --> a2 : At 2 (walk d 2) (ZMod.val (2 * c.b) ⋆ col a b c e f (z, { u := u, v := v, y := y, x := x, b := b.b }).2 (z, { u := u, v := v, y := y, x := x, b := b.b }).1 1 3) (col a b c e f (z, { u := u, v := v, y := y, x := x, b := b.b }).2 (z, { u := u, v := v, y := y, x := x, b := b.b }).1 ⟪⟫ 4)
    --> a3 : At 3 (walk d 3) (col a b c e f (z, { u := u, v := v, y := y, x := x, b := b.b }).2 (z, { u := u, v := v, y := y, x := x, b := b.b }).1 ⟪⟫ 5) (col a b c e f (z, { u := u, v := v, y := y, x := x, b := b.b }).2 (z, { u := u, v := v, y := y, x := x, b := b.b }).1 ⟪⟫ 4)
    --> a5 : At 5 (walk d 5) (col a b c e f (z, { u := u, v := v, y := y, x := x, b := b.b }).2 (z, { u := u, v := v, y := y, x := x, b := b.b }).1 ⟪⟫ 3) (col a b c e f (z, { u := u, v := v, y := y, x := x, b := b.b }).2 (z, { u := u, v := v, y := y, x := x, b := b.b }).1 ⟪⟫ 2)
    --> a7 : At 7 (walk d 7) (col a b c e f (z, { u := u, v := v, y := y, x := x, b := b.b }).2 (z, { u := u, v := v, y := y, x := x, b := b.b }).1 ⟪⟫ ⟪⟫) (col a b c e f (z, { u := u, v := v, y := y, x := x, b := b.b }).2 (z, { u := u, v := v, y := y, x := x, b := b.b }).1 ⟪⟫ 1)
    --> a8 : At 8 (walk d 8) (col a b c e f (z, { u := u, v := v, y := y, x := x, b := b.b }).2 (z, { u := u, v := v, y := y, x := x, b := b.b }).1 ⟪⟫ 1) (col a b c e f (z, { u := u, v := v, y := y, x := x, b := b.b }).2 (z, { u := u, v := v, y := y, x := x, b := b.b }).1 1 2)
    --> b2 : At 2 (walk d 2) (ZMod.val (2 * c.b) ⋆ col a b c e f (z', { u := u', v := v', y := y', x := x', b := b.b }).2 (z', { u := u', v := v', y := y', x := x', b := b.b }).1 1 3) (col a b c e f (z', { u := u', v := v', y := y', x := x', b := b.b }).2 (z', { u := u', v := v', y := y', x := x', b := b.b }).1 ⟪⟫ 4)
    --> b3 : At 3 (walk d 3) (col a b c e f (z', { u := u', v := v', y := y', x := x', b := b.b }).2 (z', { u := u', v := v', y := y', x := x', b := b.b }).1 ⟪⟫ 5) (col a b c e f (z', { u := u', v := v', y := y', x := x', b := b.b }).2 (z', { u := u', v := v', y := y', x := x', b := b.b }).1 ⟪⟫ 4)
    --> b5 : At 5 (walk d 5) (col a b c e f (z', { u := u', v := v', y := y', x := x', b := b.b }).2 (z', { u := u', v := v', y := y', x := x', b := b.b }).1 ⟪⟫ 3) (col a b c e f (z', { u := u', v := v', y := y', x := x', b := b.b }).2 (z', { u := u', v := v', y := y', x := x', b := b.b }).1 ⟪⟫ 2)
    --> b7 : At 7 (walk d 7) (col a b c e f (z', { u := u', v := v', y := y', x := x', b := b.b }).2 (z', { u := u', v := v', y := y', x := x', b := b.b }).1 ⟪⟫ ⟪⟫) (col a b c e f (z', { u := u', v := v', y := y', x := x', b := b.b }).2 (z', { u := u', v := v', y := y', x := x', b := b.b }).1 ⟪⟫ 1)
    --> b8 : At 8 (walk d 8) (col a b c e f (z', { u := u', v := v', y := y', x := x', b := b.b }).2 (z', { u := u', v := v', y := y', x := x', b := b.b }).1 ⟪⟫ 1) (col a b c e f (z', { u := u', v := v', y := y', x := x', b := b.b }).2 (z', { u := u', v := v', y := y', x := x', b := b.b }).1 1 2)
    --> ⊢ (z, { u := u, v := v, y := y, x := x, b := b.b }) = (z', { u := u', v := v', y := y', x := x', b := b.b })
    have k {t s a b c d} (h : At (t + 2) s a b) (k : At (t + 2) s c d) : a.b = c.b ∧ a.v.1 = c.v.1 ∧ b.v.1 = d.v.1 := by
      simp only [code_inj (h.get.1.symm.trans k.get.1), code_inj (h.get.2.1.symm.trans k.get.2.1), and_self]
    have : _ ∧ _ ∧ _ ∧ _ ∧ _ := ⟨k a2 b2, k a3 b3, k a5 b5, k a7 b7, k a8 b8⟩
    rows [col, add_right_inj] at this
    --> this : (z = z' ∧ v.2 = v'.2 ∧ y.1 = y'.1) ∧ (z = z' ∧ y.2 = y'.2 ∧ y.1 = y'.1) ∧ (z = z' ∧ u.2 = u'.2 ∧ u.1 = u'.1) ∧ (z = z' ∧ x.1 = x'.1 ∧ x.2 = x'.2) ∧ z = z' ∧ x.2 = x'.2 ∧ v.1 = v'.1
    simp only [Prod.ext_iff, Row.mk.injEq, this, and_self]
  --> ⊢ ex … ≤ ∑ i with Five a b i.2 (ZMod.val i.1 ⋆ e) (ZMod.val i.1 ⋆ f), ex (↑(lw a b i.2 (ZMod.val i.1 ⋆ e) (ZMod.val i.1 ⋆ f) + 24576) + (x + ↑(lw a b c e f) + ↑(gg ⟪⟫ b a) + ↑(gg 1 e f) + 158424 - ↑(ALH 409985) - 218 * ln 2))
  simp only [ex_add (y := _ - _), ← sum_mul]
  --> ⊢ ex (ln 0.99999 + ln ↑(brs a b e f)) * ex … ≤ (∑ i with …, ex …) * ex …
  refine mul_le_mul_of_nonneg_right ?_ ex_pos.le
  --> ⊢ ex (ln 0.99999 + ln ↑(brs a b e f)) ≤ ∑ i with …, …
  rw [ex_add, ex_ln (by norm_num), ex_ln (Nat.cast_pos.2 p), brs]
  --> ⊢ 0.99999 * ↑(∑ z, br a b (ZMod.val z ⋆ e) (ZMod.val z ⋆ f)) ≤ …
  simp only [br]
  --> ⊢ 0.99999 * ↑(∑ z, ∑ c, if Five a b c (ZMod.val z ⋆ e) (ZMod.val z ⋆ f) then AE (lw a b c (ZMod.val z ⋆ e) (ZMod.val z ⋆ f) + 24576) else ⟪⟫) ≤ …
  rw [← Fintype.sum_prod_type', ← sum_filter, Nat.cast_sum, mul_sum]
  --> ⊢ ∑ i with …, 0.99999 * ↑(AE …) ≤ ∑ i with Five a b i.2 (ZMod.val i.1 ⋆ e) (ZMod.val i.1 ⋆ f), ex ↑(lw a b i.2 (ZMod.val i.1 ⋆ e) (ZMod.val i.1 ⋆ f) + 24576)
  have this {m n : ℕ} (h : 160000 < AX m) (l : m ≤ n) : 0.99999 * AE n ≤ ex n := by
    grw [AX_eq, l] at h; /-> h : 160000 < ex ↑n -/ linarith only [(AE_near n).2, h]
  exact sum_le_sum fun _ _ => this OkTrial.meet.1 (Nat.le_add_left ..)
end
end Sw.S
end

section -- Z.A.SFace
keep_only … (188 numbers) 
/-! A face is ten rows and the outer sites at both ends. Its weight is split among the steps that make it. -/
namespace Sw.S
open Numerics Mir Finset
set_option maxHeartbeats 200000
noncomputable section
namespace Face
variable (F G : Face)
def rev : Face := ⟨fun i => F.r (9 - i), F.e, F.w⟩
def move (g : ℕ) : Face := ⟨(g ⋆ F.r ·), (pd g F.w.1, pd g F.w.2), (pd g F.e.1, pd g F.e.2)⟩
def cross : ℕ := F.w.1 ::₉ F.w.2 ::₉ (F.r 0).u.1 ::₃ (F.r 1).u.1 ::₃ win Row.x (F.r 0) (F.r 1) (F.r 2)
def arm (k : ℕ) : ℕ := Aleg F.cross (Amt (F.r 0) (F.r 1) k)
def half : ℕ := Ahalf3 F.cross (F.r 3) (F.r 4) (F.r 5)
def line : Col := let x (i) := (F.r i).x; let u (i j) := ((F.r i).u.1, (F.r j).u.1)
  [F.w.1, F.w.2, u 0 1, x 0, x 1, x 2, x 3, x 4, x 5, x 6, x 7, x 8, x 9, u 9 8, F.e.2, F.e.1].getI
def Fine : Prop := (∀ i < 8, Good 0 (F.r i) (F.r (i + 1)) (F.r (i + 2))) ∧ edge F.line ≠ 0
def End : Prop := (F.r 0).v.1 = (F.r 0).u.1 ∧ (F.r 1).v.1 = (F.r 1).u.1 ∧ F.arm 0 ≠ 0 ∧ F.arm 1 ≠ 0
def Glue : Prop := F.w = G.w ∧ F.r 0 = G.r 0 ∧ F.r 1 = G.r 1 ∧ (F.r 2).x = (G.r 2).x
def wt : ℝ := ln (edge F.line) + ly (F.r · |>.y)
def tip : ℝ := F.arm 0 + F.arm 1 + 2 * odd (Atr F.cross)
def hub : ℝ := odd F.cross + (AC F.cross / 65536 % 65536 : ℕ)
def near : ℕ := AW1 (F.w.2.2 ::₃ win Row.x (F.r 1) (F.r 2) (F.r 3)) + AWY (win Row.y (F.r 1) (F.r 2) (F.r 3)) + AWY (win Row.y (F.r 0) (F.r 1) (F.r 2))
def next : ℕ := AW2 (win Row.x (F.r 2) (F.r 3) (F.r 4)) + AWY (win Row.y (F.r 2) (F.r 3) (F.r 4))
def sum : ℕ := brs (F.r 2) (F.r 3) (F.r 5) (F.r 6)
def level : ℕ := Au 0 (F.r 3) (F.r 2) + Au 1 (F.r 5) (F.r 6)
variable {F G} {g : ℕ} {z : Z3}
keep_only … (28 numbers)  in
lemma Glue.move (h : Glue F G) : Glue (F.move g) (G.move g) := by unfold Glue at *; /-> h : F.w = G.w ∧ F.r ⟪⟫ = G.r ⟪⟫ ∧ F.r 1 = G.r 1 ∧ (F.r 2).x = (G.r 2).x  ⊢ (F.move g).w = (G.move g).w ∧ (F.move g).r ⟪⟫ = (G.move g).r ⟪⟫ ∧ (F.move g).r 1 = (G.move g).r 1 ∧ ((F.move g).r 2).x = ((G.move g).r 2).x -/ rows [Face.move, h]
lemma Glue.eq (h : Glue F G) : Glue G F ∧ F.cross = G.cross ∧ F.tip = G.tip ∧ F.hub = G.hub ∧ (F.End ↔ G.End) := by
  unfold Glue at *; /-> h : F.w = G.w ∧ F.r ⟪⟫ = G.r ⟪⟫ ∧ F.r 1 = G.r 1 ∧ (F.r 2).x = (G.r 2).x  ⊢ (G.w = F.w ∧ G.r ⟪⟫ = F.r ⟪⟫ ∧ G.r 1 = F.r 1 ∧ (G.r 2).x = (F.r 2).x) ∧ … -/ simp only [tip, hub, End, arm, cross, win, h, and_self]
keep_only … (33 numbers)  in
lemma move_move : (F.move (2 * z).val).move z.val = F := by rows [move, cancel]
lemma Fine.good (h : F.Fine) (i) (l : autoParam (i < 8) _root_.SimpleGraph.symm._autoParam) : type_of% (h.1 i l) := h.1 i l
lemma Fine.five (h : F.Fine) : Five (F.r 2) (F.r 3) (F.r 4) (F.r 5) (F.r 6) := ⟨h.good 2, h.good 3, h.good 4⟩
seal Anz Alive Alg AC Aleg
keep_only … (33 numbers)  in
lemma words_eq : word 6 F.line = F.cross ∧ word 6 (opp F.line) = F.rev.cross ∧ lo F.line = F.half ∧ lo (opp F.line) = F.rev.half := by
  rows [lo, half, Ahalf3, Acolumn, cross, win, line, opp, rev]
lemma Fine.live (h : F.Fine) : Alive F.half F.rev.half ≠ 0 ∧ Tri F.w.2.2 (F.r 2).x.1 (F.r 3).x.2 := by
  have := not_not.1 (ind_eq_zero.not.1 (left_ne_zero_of_mul h.2))
  --> this : Alive (lo F.line) (lo (opp F.line)) ≠ ⟪⟫ ∧ Tri (F.line 1).2 (F.line 5).1 (F.line 6).2 ∧ Tri (F.line 14).2 (F.line 10).1 (F.line 9).2
  simp only [words_eq] at this
  --> this : Alive F.half F.rev.half ≠ ⟪⟫ ∧ …
  exact ⟨this.1, this.2.1⟩
lemma Fine.ln (h : F.Fine) : ln (edge F.line) = Alg F.half F.rev.half - 16384 - Ace + odd F.cross + odd F.rev.cross := by
  rw [edge, ind_pos (not_not.1 (ind_eq_zero.not.1 (left_ne_zero_of_mul h.2)))]; /-> ⊢ S.ln (1 * ex (↑(Alg (lo F.line) (lo (opp F.line))) - 16384 - ↑Ace + odd (word 6 F.line) + odd (word 6 (opp F.line)))) = … -/ simp only [one_mul, ln_ex, words_eq]
variable [OkBase] (H : Edges)
keep_only … (42 numbers)  in
lemma AWY_rev (p q r : Dom) : AWY (p ::₉ q ::₉ r ::₉ 0) = AWY (r ::₉ q ::₉ p ::₉ 0) := by
  have := (OkBase.mirror (r ::₉ q ::₉ p ::₉ 0) (by simp)).2.2.2.2.2.2
  --> this : AWY (Arv ⟪r.1, r.2, q.1, q.2, p.1, p.2⟫) = AWY (⟪r.1, r.2, q.1, q.2, p.1, p.2⟫ % 729)
  trits [] at this; /-> this : AWY ⟪p.1, p.2, q.1, q.2, r.1, r.2⟫ = AWY ⟪r.1, r.2, q.1, q.2, p.1, p.2⟫ -/ exact this
include H
keep_only … (43 numbers)  in
lemma wt_rev : edge F.rev.line = edge F.line ∧ F.rev.wt = F.wt := by
  have e := H.turn 0 F.line F.rev.line (by rows [line, rev, zero_vadd])
  --> e : edge F.rev.line = edge F.line
  refine ⟨e, congrArg₂ (ln · + Nat.cast ·) e ((sum_range_reflect _ 8).symm.trans (sum_congr rfl ?_))⟩
  rows [mem_range, rev]; and_intros <;> apply AWY_rev
keep_only 142233 197288 245028 272861 309072 38598 410286 425184 459283 481165 531956 606748 646949 647676 661087 693401 719236 782 847934 970318 in
lemma Fine.rev (h : F.Fine) : F.rev.Fine := by
  refine ⟨fun i l => ?_, (wt_rev H).1.trans_ne h.2⟩
  --> i : ℕ;  l : i < 8  ⊢ Good ⟪⟫ (F.rev.r i) (F.rev.r (i + 1)) (F.rev.r (i + 2))
  convert (h.1 (7 - i) (by omega)).symm using 1 <;> exact congrArg F.r (by omega)
keep_only … (93 numbers)  in
lemma Fine.symm (h : F.Fine) : Alive F.rev.half F.half ≠ 0 ∧ Alg F.rev.half F.half = Alg F.half F.rev.half ∧ Am F.rev.half F.half = Am F.half F.rev.half := by
  have : _ ∧ _ ∧ _ ∧ _ := ⟨(h.rev H).live.1, (h.rev H).ln, H.am F.rev.line, H.am F.line⟩
  --> this : Alive F.rev.half F.rev.rev.half ≠ ⟪⟫ ∧ S.ln (edge F.rev.line) = ↑(Alg F.rev.half F.rev.rev.half) - 16384 - ↑Ace + odd F.rev.cross + odd F.rev.rev.cross ∧ Am (lo F.rev.line) (lo (opp F.rev.line)) = Am (word 9 F.rev.line) (word 9 (opp F.rev.line)) ∧ Am (lo F.line) (lo (opp F.line)) = Am (word 9 F.line) (word 9 (opp F.line))
  simp only [words_eq, wt_rev H, h.ln, show F.rev.rev.cross = F.cross ∧ F.rev.rev.half = F.half by trits [half, cross, Face.rev]] at this
  --> this : Alive F.rev.half F.half ≠ ⟪⟫ ∧ ↑(Alg F.half F.rev.half) - 16384 - ↑Ace + odd F.cross + odd F.rev.cross = ↑(Alg F.rev.half F.half) - 16384 - ↑Ace + odd F.rev.cross + odd F.cross ∧ Am F.rev.half F.half = … ∧ Am F.half F.rev.half = …
  refine ⟨this.1, Nat.cast_injective (R := ℝ) (by linarith only [this.2.1]), ?_⟩
  --> ⊢ Am F.rev.half F.half = Am F.half F.rev.half
  have e := (OkBase.mirror _ (word_lt 4 fun i => (F.r (i + 3)).x)).2.2.2.2.1
  --> e : AW4 (Arv ((word 4 fun i => (F.r (i + 3)).x) / 9) + (word 4 fun i => (F.r (i + 3)).x) % 9 * 729) = AW4 (word 4 fun i => (F.r (i + 3)).x)
  simp only [this.2.2]
  --> ⊢ Am (word 9 F.rev.line) (word 9 (opp F.rev.line)) = Am (word 9 F.line) (word 9 (opp F.line))
  rw [Am, Am, add_comm (Auh _)]
  --> ⊢ Auh (word 9 (opp F.rev.line)) + Auh (word 9 F.rev.line) + AW4 (word 9 F.rev.line / 531441 + word 9 (opp F.rev.line) / 531441 % 9 * 729) = Auh (word 9 F.line) + Auh (word 9 (opp F.line)) + AW4 (word 9 F.line / 531441 + word 9 (opp F.line) / 531441 % 9 * 729)
  trits [] at e; /-> e : AW4 ⟪(F.r 6).x.1, (F.r 6).x.2, (F.r 5).x.1, (F.r 5).x.2, (F.r 4).x.1, (F.r 4).x.2, (F.r 3).x.1, (F.r 3).x.2⟫ = AW4 ⟪(F.r 3).x.1, (F.r 3).x.2, (F.r 4).x.1, (F.r 4).x.2, (F.r 5).x.1, (F.r 5).x.2, (F.r 6).x.1, (F.r 6).x.2⟫ -/ trits [line, opp, Face.rev, e]
keep_only … (51 numbers)  in
lemma Fine.move (h : F.Fine) (z : Z3) : (F.move z.val).Fine ∧ (F.move z.val).wt = F.wt := by
  have := (H.turn z F.rev.line (F.move z.val).line (by rows [line, Face.rev, Face.move, Prod.ext_iff])).trans (wt_rev H).1
  --> this : edge (F.move (ZMod.val z)).line = edge F.line
  exact ⟨⟨(h.1 · · |>.map shift.2.2.1), this.trans_ne h.2⟩, by rw [wt, this]; /-> ⊢ S.ln (edge F.line) + ↑(ly fun x => ((F.move (ZMod.val z)).r x).y) = F.wt -/ simp only [wt, ly, Face.move, map, pd, inv]⟩
keep_only … (83 numbers)  in
lemma End.move (h : F.End) (hg : g < 12) : (F.move g).End ∧ Ash (g % 6) F.cross % 531441 = (F.move g).cross ∧ (F.move g).tip = F.tip ∧ (F.move g).hub = F.hub := by
  have l : F.cross < 531441 ∧ Atr F.cross < 531441 := by trits [cross, win]
  have c : (F.move g).cross = Ash (g % 6) F.cross % 531441 := by rows [cross, win, Face.move, apply_ite Prod.fst, h.1, h.2.1, ite_self]
  have t : Atr (Ash (g % 6) F.cross % 531441) = Ash (g % 6) (Atr F.cross) % 531441 := by rows [cross, win]
  have a (k) (hk : k < 2) : (F.move g).arm k = F.arm (if g < 6 then k else 1 - k) := by
    have : (if g < 6 then k else 1 - k) < 2 := by split <;> omega
    rw [arm, c, arm, ← H.leg (g % 6) (by omega) _ l.1] <;> trits [Amt, Asheet_eq hk, Asheet_eq this, Face.move, map_s hg]
  have k (c l) := (OkBase.cross c l).2.2 (g % 6) (by omega)
  --> k : ∀ c < 531441, AC (Ash (g % 6) c % 531441) = AC c
  simp only [End, tip, hub, a, c, Nat.reduceLT] at h ⊢
  --> h : (F.r ⟪⟫).v.1 = (F.r ⟪⟫).u.1 ∧ (F.r 1).v.1 = (F.r 1).u.1 ∧ F.arm ⟪⟫ ≠ ⟪⟫ ∧ F.arm 1 ≠ ⟪⟫  ⊢ (long)
  by_cases e : g < 6 <;> simp only [odd, t, k, l, e] <;> rows [Face.move, h, e, ne_eq, not_false_eq_true, add_comm (F.arm 1 : ℝ)]
keep_only … (108 numbers)  in
lemma Fine.split (h : F.Fine) : Alg F.half F.rev.half ≤ Am F.half F.rev.half ∧ F.wt + 16384 + Ace = Alg F.half F.rev.half - Am F.half F.rev.half +
    F.hub + F.rev.hub + lw (F.r 2) (F.r 3) (F.r 4) (F.r 5) (F.r 6) + F.near + F.rev.near + F.rev.next := by
  have e := @words_eq F
  --> e : word 6 F.line = F.cross ∧ word 6 (opp F.line) = F.rev.cross ∧ lo F.line = F.half ∧ lo (opp F.line) = F.rev.half
  have r (i j k) := AWY_rev (F.r i).y (F.r j).y (F.r k).y
  --> r : ∀ (i j k : ℕ), AWY ⟪(F.r i).y.1, (F.r i).y.2, (F.r j).y.1, (F.r j).y.2, (F.r k).y.1, (F.r k).y.2⟫ = AWY ⟪(F.r k).y.1, (F.r k).y.2, (F.r j).y.1, (F.r j).y.2, (F.r i).y.1, (F.r i).y.2⟫
  rw [wt, h.ln, ← e.2.2.1, ← e.2.2.2, hub, hub, ← e.1, ← e.2.1]
  refine ⟨H.le _, ?_⟩
  --> ⊢ ↑(Alg (lo F.line) (lo (opp F.line))) - 16384 - ↑Ace + odd (word 6 F.line) + odd (word 6 (opp F.line)) + ↑(ly fun x => (F.r x).y) + 16384 + ↑Ace = ↑(Alg (lo F.line) (lo (opp F.line))) - ↑(Am (lo F.line) (lo (opp F.line))) + (odd (word 6 F.line) + ↑(AC (word 6 F.line) / 65536 % 65536)) + (odd (word 6 (opp F.line)) + ↑(AC (word 6 (opp F.line)) / 65536 % 65536)) + … + ↑F.near + ↑F.rev.near + ↑F.rev.next
  rw [H.am]
  --> ⊢ … = … - ↑(Am (word 9 F.line) (word 9 (opp F.line))) + … + … + … + ↑F.near + ↑F.rev.near + ↑F.rev.next
  trits [Am, Auh, ly, sum_range_succ, sum_range_zero, lw, Alx, Aly, near, next, win, line, opp, Face.rev, r 9, r 8, r 7 6]
  simp only [Nat.cast_add]; linarith only []
end Face
end
end Sw.S
end

section -- Z.A.STab
keep_only … (426 numbers) 
/-! The tables of one step on ring 8, and the chance of a new row. -/
namespace Sw.S
open Numerics Mir Finset Chance
set_option maxHeartbeats 200000
noncomputable section
def bit (m i : ℕ) : ℕ := m / 2 ^ (i % 3) % 2 * (m / (8 * 2 ^ (i / 3)) % 2)
def msum (m : ℕ) (f : ℕ → ℕ) : ℕ := ∑ i ∈ range 9, bit m i * f i
def pick (m : ℕ) (f : ℕ → ℕ) (r : ℕ) : ℕ := let w (i) := bit m i * f i; Apick r (w 0) (w 1) (w 2) (w 3) (w 4) (w 5) (w 6) (w 7) (w 8)
def pack (f : ℕ → ℕ) : ℕ := f 0 + 2097152 * f 1 + 4398046511104 * f 2
variable {a b g i k l m n o r s t w x y : ℕ} {f h : ℕ → ℕ} {P : ℕ → Prop} {C : Row}
lemma bit_le : bit m i ≤ 1 := mul_le_one' (by omega) (by omega)
lemma Two.bit {p} (h : Two m p) : bit m (p ::₉ 0) = 1 := by simp only [S.bit, trit_parts]; /-> ⊢ m / 2 ^ ZMod.val p.1 % 2 * (m / (8 * 2 ^ ⟪p.2⟫) % 2) = 1 -/ simp only [← val_eq, ← Nat.div_div_eq_div_mul, h.1, h.2]
lemma gate : (if x % 2 = 0 then 0 else y) = x % 2 * y ∧ ∀ z, (if x % 2 * (z % 2) = 0 then 0 else y) = x % 2 * (z % 2) * y := by
  rcases x.mod_two_eq_zero_or_one with e | e <;> simp only [e] <;> grind
lemma gate_lane : x % 2 * y % k = x % 2 * (y % k) ∧ x % 2 * y / k = x % 2 * (y / k) := by
  rcases x.mod_two_eq_zero_or_one with e | e <;> trits [e]
lemma max_plus : max (y + n) n = y + n := max_eq_left le_add_self
lemma Hit.pick (h : Hit (f k) w P) (l : k < 9) (e : bit m k = 1) : Hit (msum m f) w fun r => pick m f r % 16 = k ∧ P (pick m f r / 16) := by
  obtain ⟨o, le, h⟩ := h
  --> o : ℕ;  le : o + w ≤ f k;  h : ∀ r < w, P (o + r)
  have := sum_le_sum_of_subset (f := fun i => bit m i * f i) (range_mono l)
  --> this : ∑ x ∈ range k.succ, bit m x * f x ≤ ∑ x ∈ range 9, bit m x * f x
  rw [sum_range_succ, e, ← msum] at this
  --> this : ∑ x ∈ range k, bit m x * f x + 1 * f k ≤ msum m f
  refine ⟨∑ i ∈ range k, bit m i * f i + o, by omega, fun r hr => ?_⟩
  --> r : ℕ;  hr : r < w
  --> ⊢ (fun r => S.pick m f r % 16 = k ∧ P (S.pick m f r / 16)) (∑ i ∈ range k, bit m i * f i + o + r)
  simp only [S.pick, add_assoc, Apick_eq (n := o + r) (fun i => bit m i * f i) l (by simp only [e]; omega), digits (show k < 16 by omega), h r hr, and_self]
keep_only … (109 numbers)  in
lemma Hit.div (G) : Hit n w P → Hit (n * G) (w * G) (P <| · / G)
  | ⟨o, le, h⟩ => ⟨G * o, by grw [← le]; linarith, fun r l => by
    --> ⊢ (fun x => P (x / G)) (G * o + r)
    simpa only [Nat.mul_add_div (Nat.pos_of_lt_mul_left l)] using h _ (Nat.div_lt_of_lt_mul (mul_comm w G ▸ l))⟩
lemma msum_congr (e : ∀ i < 9, f i = h i) : msum m f = msum m h ∧ pick m f = pick m h :=
  ⟨sum_congr rfl fun i l => by rw [e i (mem_range.1 l)], funext fun _ => by trits [pick, e]⟩
lemma msum_pack (F : ℕ → ℕ → ℕ) : msum m (pack <| F ·) = pack fun l => msum m (F · l) := by
  simp only [msum, pack, mul_add, sum_add_distrib, mul_sum, mul_left_comm]
keep_only … (42 numbers)  in
lemma lane_pack (h : ∀ l < 3, f l < 2097152) (e : l < 3) : Alane (pack f) l = f l := by
  have := h 0; have := h 1; have := h 2
  --> this✝¹ : ⟪⟫ < 3 → f ⟪⟫ < 2097152;  this✝ : 1 < 3 → f 1 < 2097152;  this : 2 < 3 → f 2 < 2097152
  interval_cases l <;> trits [Alane, pack] <;> omega
lemma Asite_eq : Asite t r m l o n = pick m (fun k => Alane (Aread t (o + k * n)) l) r := by trits [Asite, pick, bit, gate]
keep_only … (46 numbers)  in
lemma Acomb_eq (w : ℕ → ℕ) : let f (q) := Alane (w (q / 3)) (q % 3) * AGY (y + q)
    Acomb m y 0 (w 0) (w 1) (w 2) = msum (m / 64) f ∧ ∀ r, Acomb m y (r + 1) (w 0) (w 1) (w 2) = pick (m / 64) f r := by
  trits [Acomb, pick, msum, bit, Alane, sum_range_succ, sum_range_zero, Nat.div_div_eq_div_mul, mul_assoc, Nat.add_sub_cancel, implies_true, gate_lane, max_plus, Nat.reduceSubDiff, Nat.sub_zero]
lemma le_ceil (h : 0 < n) : Aceil x n ≤ y → x ≤ n * y := (ceilDiv_le_iff_le_mul h).1
keep_only … (180 numbers)  in
lemma scale (f : ℕ → ℕ) (l : m ≤ 729) (e : Aceil (∑ j ∈ range m, f j) 2096000 = n) : ∑ j ∈ range m, Aceil (f j) n < 2097152 ∧ ∀ j < m, f j ≤ Aceil (f j) n * n := by
  have le := le_ceil (by decide) e.le
  --> le : ∑ j ∈ range m, f j ≤ 2096000 * n
  obtain rfl | p := n.eq_zero_or_pos
  --> e : Aceil (∑ j ∈ range m, f j) 2096000 = ⟪⟫;  le : ∑ j ∈ range m, f j ≤ 2096000 * ⟪⟫
  --> ⊢ ∑ j ∈ range m, Aceil (f j) ⟪⟫ < 2097152 ∧ ∀ j < m, f j ≤ Aceil (f j) ⟪⟫ * ⟪⟫
  · simpa [Aceil] using le
  --> p : n > ⟪⟫
  refine ⟨Nat.lt_of_mul_lt_mul_right (a := n) ?_, fun _ _ => mul_comm n _ ▸ le_ceil p le_rfl⟩
  --> ⊢ (∑ j ∈ range m, Aceil (f j) n) * n < 2097152 * n
  grw [sum_mul, sum_le_sum fun j _ => show Aceil (f j) n * n ≤ f j + n from (Nat.div_mul_le_self ..).trans (Nat.sub_le ..), sum_add_distrib, le, sum_const, card_range, smul_eq_mul, l]
  --> ⊢ 2096000 * n + 729 * n < 2097152 * n
  linarith only [p]
def raw (t c j : ℕ) : ℕ := if Acell t c j = 0 then 0 else worth t (ADS (243 * c + j)) (Acell t c j - 1)
keep_only … (120 numbers)  in
lemma tables (ht : 5 ≤ t ∧ t < 15) : let v := 9 - 6 * Ares (Akind t); let M := 49 - 42 * Ares (Akind t); let S (c) := Aceil (∑ j ∈ range (81 * v), raw t c j) 2096000
    ∀ i, (Aread (t + 10) i = pack fun l => Aceil (raw t (i / (27 * v)) (i / v % 27 * 3 + i % v * 81 + l)) (S (i / (27 * v)))) ∧
    (let c := i / (252 * M) * 9 + i / 28 % 9; Aread t i = if i % 28 = 27 then S c else
      msum (i / 252 % 7 + i / 1764 % (M / 7) * 8 + 9) fun k => Aread (t + 10) ((27 * c + i % 28) * v + k)) ∧ ∀ m, Acol t m i = msum m fun k => Aread t (i + k * 3) := by
  have R : Araw5 = raw 5 ∧ Araw6 = raw 6 ∧ Araw7 = raw 7 ∧ Araw8 = raw 8 ∧ Araw9 = raw 9 ∧ Araw10 = raw 10 ∧ Araw11 = raw 11 ∧ Araw12 = raw 12 ∧ Araw13 = raw 13 ∧ Araw14 = raw 14 := by
    have e (t) (l : t < 15 ∧ 5 < t ∧ t ≠ 9) : Acell t = Acell (Akind t) := by
      unfold Acell Anext
      simp only [(by decide : ∀ t < 15, 5 < t ∧ t ≠ 9 → Akind (Akind t) = Akind t ∧ (Akind t % 5 = 0 ↔ t % 5 = 0)) t l.1 l.2]
    delta Araw5 Araw6 Araw7 Araw8 Araw9 Araw10 Araw11 Araw12 Araw13 Araw14 ACE0 ACE1 ACE2 ACE3 ACE4
    and_intros <;> ext c j <;> trits [e 6, e 7, e 8, e 10, e 11, e 12, e 13, e 14, ne_eq, not_false_eq_true, raw, worth, Akind, den_eq]
    --> c j : ℕ
    --> ⊢ (if Acell 9 c j = ⟪⟫ then ⟪⟫ else den 8 (Acell 9 c j - 1) + den 8 (Acell 9 c j) + den 8 (Acell 9 c j + 1)) = if Acell 9 c j = ⟪⟫ then ⟪⟫ else den 8 (Acell 9 c j - 1) + den 8 (Acell 9 c j - 1 + 1) + den 8 (Acell 9 c j - 1 + 2)
    cases Acell 9 c j <;> simp
  have M (m f) : msum m f = let g (k x) := if m / k % 2 = 0 then 0 else x; let h (k) := g 1 (f k) + g 2 (f (k + 1)) + g 4 (f (k + 2)); g 8 (h 0) + g 16 (h 3) + g 32 (h 6) := by
    trits [msum, bit, sum_range_succ, sum_range_zero, gate]; ring
  have P (f : ℕ → ℕ) (n) : pack (fun l => Aceil (f l) n) = if n = 0 then 0 else Aceil (f 0) n + 2097152 * Aceil (f 1) n + 4398046511104 * Aceil (f 2) n := by
    cases n <;> simp [pack, Aceil]
  obtain ⟨a, b⟩ := ht
  --> a : 5 ≤ t;  b : t < 15
  interval_cases t <;> trits [Akind, Ares, Acol, Aread, or_false, or_true] <;> refine fun i => ⟨?_, ?_⟩ <;>
    first | trits [M, gate.1, max_plus, Nat.reduceSubDiff, Nat.sub_zero, Nat.add_sub_cancel, AV5, AV6, AV7, AV8, AV9, AV10, AV11, AV12, AV13, AV14, Acol5, Acol6, Acol7, Acol8, Acol9, Acol10, Acol11, Acol12, Acol13, Acol14, implies_true]; simp only [R, AS5, AS6, AS7, AS8, AS9, AS10, AS11, AS12, AS13, AS14] | trits [P, R, AH5, AH6, AH7, AH8, AH9, AH10, AH11, AH12, AH13, AH14, AS5, AS6, AS7, AS8, AS9, AS10, AS11, AS12, AS13, AS14]
keep_only … (134 numbers)  in
lemma total (ht : 5 ≤ t ∧ t < 15) (l : i < 9) (e : if Akind t = 2 then s % 27 / 3 = i else bit m i = 1) : let b := Abase (Akind t) s m + 28 * i
    Hit (Atot t 0 s m - 9) ((262143 + Acomb m (Awin s 81) 0 (Acol t (m / 4096) b) (Acol t (m / 4096) (b + 1)) (Acol t (m / 4096) (b + 2))) / 262144 *
      Aread t (b + 27) * AOP (Aopt t s + i)) fun r => Atot t (r + 1) s m = i := by
  obtain ⟨E, e, k⟩ : ∃ E, (if Akind t = 2 then 2 ^ (s % 27 / 3) else m % 8 * (m / 8 % 2 + m / 16 % 2 * 8 + m / 32 % 2 * 64)) = E ∧ E / 2 ^ i % 2 = 1 := by
    refine ⟨_, rfl, ?_⟩
    --> ⊢ … / 2 ^ i % 2 = 1
    split_ifs at e ⊢; /-> h✝ : Akind t = 2;  e : s % 27 / 3 = i  ⊢ 2 ^ (s % 27 / 3) / 2 ^ i % 2 = 1 -/ simp [e]
    --> h✝ : ¬Akind t = 2;  e : bit m i = 1
    --> ⊢ m % 8 * (m / 8 % 2 + m / 16 % 2 * 8 + m / 32 % 2 * 64) / 2 ^ i % 2 = 1
    rw [← e]
    --> ⊢ m % 8 * (m / 8 % 2 + m / 16 % 2 * 8 + m / 32 % 2 * 64) / 2 ^ i % 2 = bit m i
    have := (by kernel_decide : ∀ m < 64, ∀ i < 9, m % 8 * (m / 8 % 2 + m / 16 % 2 * 8 + m / 32 % 2 * 64) / 2 ^ i % 2 = bit m i) (m % 64) (by omega) i l
    --> this : m % 64 % 8 * (m % 64 / 8 % 2 + m % 64 / 16 % 2 * 8 + m % 64 / 32 % 2 * 64) / 2 ^ i % 2 = bit (m % 64) i
    have k (n) (h : n * 2 ∣ 64) : m % 64 / n % 2 = m / n % 2 := by simp only [← Nat.mod_mul_right_div_self, Nat.mod_mod_of_dvd _ h]
    have d : 2 ^ (i % 3) * 2 ∣ 64 ∧ 8 * 2 ^ (i / 3) * 2 ∣ 64 := by clear * - l; revert i; /-> ⊢ ∀ {i : ℕ}, i < 9 → 2 ^ (i % 3) * 2 ∣ 64 ∧ 8 * 2 ^ (i / 3) * 2 ∣ 64 -/ decide
    simpa only [bit, k, d, Nat.mod_mod_of_dvd, Nat.reduceMul, Nat.reduceDvd] using this
  have key (F : ℕ → ℕ → ℕ → ℕ → ℕ → ℕ → ℕ → ℕ → ℕ) (W : ℕ → ℕ → ℕ → ℕ → ℕ) {b x y w} (h : ∀ j s r m b x y e, F j s r m b x y e =
      let w := if j = 0 ∨ e / 256 % 2 = 0 then s else s + W (AOP (x + (j - 1))) m (b + 28 * (j - 1)) y
      if j = 0 then s + 9 else if 0 < r ∧ r ≤ w then j - 1 else F (j - 1) w r m b x y (2 * e)) (hw : ∀ l, W l m (b + 28 * i) y = if l = 0 then 0 else w * l) :
      Hit (F 9 0 0 m b x y E - 9) (w * AOP (x + i)) fun r => F 9 0 (r + 1) m b x y E = i := by
    obtain ⟨e, h⟩ := scan (fun j s r => F j s r m b x y (2 ^ (9 - j) * E)) (fun j => E / 2 ^ j % 2 * W (AOP (x + j)) m (b + 28 * j) y) 9 9 (fun _ => h ..) (fun j l s r => by
      --> e✝ : if Akind t = 2 then s✝ % 27 / 3 = i else bit m i = 1
      --> e : (if Akind t = 2 then 2 ^ (s✝ % 27 / 3) else m % 8 * (m / 8 % 2 + m / 16 % 2 * 8 + m / 32 % 2 * 64)) = E
      --> j : ℕ;  l : j < 9;  r : ℕ
      --> ⊢ F (j + 1) s r m b x y (2 ^ (9 - (j + 1)) * E) = if ⟪⟫ < r ∧ r ≤ s + E / 2 ^ j % 2 * W (AOP (x + j)) m (b + 28 * j) y then j else F j (s + E / 2 ^ j % 2 * W (AOP (x + j)) m (b + 28 * j) y) r m b x y (2 ^ (9 - j) * E)
      have : 2 ^ (9 - (j + 1)) * E / 256 = E / 2 ^ j ∧ 2 * (2 ^ (9 - (j + 1)) * E) = 2 ^ (9 - j) * E := by clear * - l; interval_cases j <;> omega
      simp only [h (j + 1), this]
      --> ⊢ (if j + 1 = ⟪⟫ then s + 9 else if ⟪⟫ < r ∧ r ≤ if j + 1 = ⟪⟫ ∨ E / 2 ^ j % 2 = ⟪⟫ then s else s + W (AOP (x + (j + 1 - 1))) m (b + 28 * (j + 1 - 1)) y then j + 1 - 1 else F (j + 1 - 1) (if j + 1 = ⟪⟫ ∨ E / 2 ^ j % 2 = ⟪⟫ then s else s + W (AOP (x + (j + 1 - 1))) m (b + 28 * (j + 1 - 1)) y) r m b x y (2 ^ (9 - j) * E)) = …
      rcases (E / 2 ^ j).mod_two_eq_zero_or_one with e | e <;> simp [e]) 0
    --> e : F 9 ⟪⟫ ⟪⟫ m b x y (2 ^ (9 - 9) * E) = ⟪⟫ + ∑ i ∈ range 9, E / 2 ^ i % 2 * W (AOP (x + i)) m (b + 28 * i) y + 9
    --> h : ∀ i < 9, Hit (∑ i ∈ range 9, E / 2 ^ i % 2 * W (AOP (x + i)) m (b + 28 * i) y) (E / 2 ^ i % 2 * W (AOP (x + i)) m (b + 28 * i) y) fun r => F 9 ⟪⟫ (⟪⟫ + r + 1) m b x y (2 ^ (9 - 9) * E) = i
    specialize h i l
    --> h : Hit (∑ i ∈ range 9, E / 2 ^ i % 2 * W (AOP (x + i)) m (b + 28 * i) y) (E / 2 ^ i % 2 * W (AOP (x + i)) m (b + 28 * i) y) fun r => F 9 ⟪⟫ (⟪⟫ + r + 1) m b x y (2 ^ (9 - 9) * E) = i
    trits [k, hw, ite_eq_right_iff.2 fun e : AOP (x + i) = 0 => (mul_eq_zero_of_right w e).symm] at e h
    --> e : F 9 ⟪⟫ ⟪⟫ m b x y E = ∑ i ∈ range 9, E / 2 ^ i % 2 * W (AOP (x + i)) m (b + 28 * i) y + 9
    --> h : Hit … (w * AOP (x + i)) fun r => F 9 ⟪⟫ (r + 1) m b x y E = i
    rwa [e, Nat.add_sub_cancel]
  obtain ⟨a, b⟩ := ht
  --> a : 5 ≤ t;  b : t < 15
  interval_cases t <;> trits [Akind, Acol, Aread, Atot, Atot5, Atot6, Atot7, Atot8, Atot9, Atot10, Atot11, Atot12, Atot13, Atot14] at e ⊢ <;> rw [e]
  --> e✝ : if Akind 5 = 2 then s % 27 / 3 = i else bit m i = 1;  a : 5 ≤ 5;  b : 5 < 15
  --> e : m % 8 * (m / 8 % 2 + m / 16 % 2 * 8 + m / 32 % 2 * 64) = E
  --> ⊢ Hit (Ascan5 9 ⟪⟫ ⟪⟫ m (Abase 1 s m) (Aopt 5 s) (Awin s 81) E - 9) ((262143 + Acomb m (Awin s 81) ⟪⟫ (Acol5 (m / 4096) (Abase 1 s m + 28 * i)) (Acol5 (m / 4096) (Abase 1 s m + 28 * i + 1)) (Acol5 (m / 4096) (Abase 1 s m + 28 * i + 2))) / 262144 * AV5 (Abase 1 s m + 28 * i + 27) * AOP (Aopt 5 s + i)) fun r => Ascan5 9 ⟪⟫ (r + 1) m (Abase 1 s m) (Aopt 5 s) (Awin s 81) E = i
  exacts [key _ _ Ascan5.eq_1 (Aw5.eq_1 · ..), key _ _ Ascan6.eq_1 (Aw6.eq_1 · ..), key _ _ Ascan7.eq_1 (Aw7.eq_1 · ..), key _ _ Ascan8.eq_1 (Aw8.eq_1 · ..), key _ _ Ascan9.eq_1 (Aw9.eq_1 · ..), key _ _ Ascan10.eq_1 (Aw10.eq_1 · ..), key _ _ Ascan11.eq_1 (Aw11.eq_1 · ..), key _ _ Ascan12.eq_1 (Aw12.eq_1 · ..), key _ _ Ascan13.eq_1 (Aw13.eq_1 · ..), key _ _ Ascan14.eq_1 (Aw14.eq_1 · ..)]
def finish (d : Draw) (t g s m p : ℕ) : ℕ := let b := Abase (Akind t) s m + 28 * p; let w := Acol t (m / 4096)
  Arest d t g (Arowb s) (Ablock (Akind t) s) m p b (Awin s 81) (Aread t (b + 27)) (Acomb m (Awin s 81) 0 (w b) (w (b + 1)) (w (b + 2))) (w b) (w (b + 1)) (w (b + 2))
keep_only … (58 numbers)  in
lemma enter {d} (ht : 5 ≤ t ∧ t < 15) (l : i < 9) : Atot t (randint d (2 * t) (268435456 * (g / 1743126480)) + 1) s m = i → Aenter d t g s m = finish d t (g % 12) s m i := by
  have key (F : ℕ → ℕ → ℕ → ℕ → ℕ → ℕ → ℕ → ℕ → ℕ) (W : ℕ → ℕ → ℕ → ℕ → ℕ) {j n r f g x} (h : ∀ j s r m b x y e, F j s r m b x y e =
      let w := if j = 0 ∨ e / 256 % 2 = 0 then s else s + W (AOP (x + (j - 1))) m (b + 28 * (j - 1)) y
      if j = 0 then s + 9 else if 0 < r ∧ r ≤ w then j - 1 else F (j - 1) w r m b x y (2 * e))
      (hw : ∀ l m b y, W l m b y = let w := Acol t (m / 4096); if l = 0 then 0 else (262143 + Acomb m y 0 (w b) (w (b + 1)) (w (b + 2))) / 262144 * Aread t (b + 27) * l) (z : n ≤ r) :
      F j n (r + 1) m (Abase (Akind t) s m) x (Awin s 81) f = i →
      Apath d t j n r f g (Arowb s) (Ablock (Akind t) s) m (Abase (Akind t) s m) x (Awin s 81) = finish d t g s m i := by
    induction j generalizing n f with
    --> ⊢ F ⟪⟫ n (r + 1) m (Abase (Akind t) s m) x (Awin s 81) f = i → Apath d t ⟪⟫ n r f g (Arowb s) (Ablock (Akind t) s) m (Abase (Akind t) s m) x (Awin s 81) = finish d t g s m i
    | zero => rw [h]; simp only [if_true]; clear * - l; /-> ⊢ n + 9 = i → … -/ omega
    | succ j ih =>
      --> ih : ∀ {n f : ℕ}, n ≤ r → F j n (r + 1) m (Abase (Akind t) s m) x (Awin s 81) f = i → Apath d t j n r f g (Arowb s) (Ablock (Akind t) s) m (Abase (Akind t) s m) x (Awin s 81) = finish d t g s m i
      --> ⊢ F (j + 1) n (r + 1) m (Abase (Akind t) s m) x (Awin s 81) f = i → Apath d t (j + 1) n r f g (Arowb s) (Ablock (Akind t) s) m (Abase (Akind t) s m) x (Awin s 81) = finish d t g s m i
      rw [h, Apath]
      by_cases a : f / 256 % 2 = 0 <;> by_cases b : AOP (x + j) = 0 <;>
        simp only [hw, a, b, Nat.add_sub_cancel, Nat.succ_ne_zero, false_or, if_true, if_false, mul_zero, add_zero, Nat.succ_pos, true_and, Nat.add_one_le_iff, z.not_gt]
      --> a : f / 256 % 2 = ⟪⟫;  b : AOP (x + j) = ⟪⟫
      --> ⊢ F j n (r + 1) m (Abase (Akind t) s m) x (Awin s 81) (2 * f) = i → Apath d t j n r (2 * f) g (Arowb s) (Ablock (Akind t) s) m (Abase (Akind t) s m) x (Awin s 81) = finish d t g s m i
      iterate 3 exact ih z
      --> a : ¬f / 256 % 2 = ⟪⟫;  b : ¬AOP (x + j) = ⟪⟫  ⊢ (long)
      split_ifs with c
      --> c : r < n + (262143 + Acomb m (Awin s 81) ⟪⟫ (Acol t (m / 4096) (Abase (Akind t) s m + 28 * j)) (Acol t (m / 4096) (Abase (Akind t) s m + 28 * j + 1)) (Acol t (m / 4096) (Abase (Akind t) s m + 28 * j + 2))) / 262144 * Aread t (Abase (Akind t) s m + 28 * j + 27) * AOP (x + j)
      --> ⊢ (long)
      exacts [by rintro rfl; simp only [finish], ih (not_lt.1 c)]
  simp only [Aenter, ← Awin.eq_1, ← Aopt.eq_1]
  --> ⊢ … → Apath d t 9 ⟪⟫ (randint d (2 * t) (268435456 * (g / 1743126480))) (if Akind t = 2 then 2 ^ (s % 27 / 3) else m % 8 * (m / 8 % 2 + m / 16 % 2 * 8 + m / 32 % 2 * 64)) (g % 12) (Arowb s) (Ablock (Akind t) s) m (Abase (Akind t) s m) (Aopt t s) (Awin s 81) = finish d t (g % 12) s m i
  obtain ⟨a, b⟩ := ht
  --> a : 5 ≤ t;  b : t < 15
  interval_cases t <;> trits [Akind, Acol, Aread, Atot, Atot5, Atot6, Atot7, Atot8, Atot9, Atot10, Atot11, Atot12, Atot13, Atot14] at key ⊢
  --> a : 5 ≤ 5;  b : 5 < 15
  --> ⊢ Ascan5 9 ⟪⟫ (randint d 10 (268435456 * (g / 1743126480)) + 1) m (Abase 1 s m) (Aopt 5 s) (Awin s 81) (m % 8 * …) = i → Apath d 5 9 ⟪⟫ (randint d 10 (268435456 * (g / 1743126480))) (m % 8 * (m / 8 % 2 + m / 16 % 2 * 8 + m / 32 % 2 * 64)) (g % 12) (Arowb s) (Ablock 1 s) m (Abase 1 s m) (Aopt 5 s) (Awin s 81) = finish d 5 (g % 12) s m i
  exacts [key _ _ Ascan5.eq_1 Aw5.eq_1 zero_le, key _ _ Ascan6.eq_1 Aw6.eq_1 zero_le, key _ _ Ascan7.eq_1 Aw7.eq_1 zero_le, key _ _ Ascan8.eq_1 Aw8.eq_1 zero_le, key _ _ Ascan9.eq_1 Aw9.eq_1 zero_le, key _ _ Ascan10.eq_1 Aw10.eq_1 zero_le, key _ _ Ascan11.eq_1 Aw11.eq_1 zero_le, key _ _ Ascan12.eq_1 Aw12.eq_1 zero_le, key _ _ Ascan13.eq_1 Aw13.eq_1 zero_le, key _ _ Ascan14.eq_1 Aw14.eq_1 zero_le]
keep_only … (197 numbers)  in
lemma rest (ht : 5 ≤ t ∧ t < 15) (hm : m < 16777216) (op : Open m C) : let k := Akind t; let j := C.y ::₉ C.u ::₉ ⟪C.v.2, if Ares k = 0 then C.v.1 else 0⟫
    let p := C.x ::₉ 0; let b := Abase k s m + 28 * p; let N := Acomb m (Awin s 81) 0 (Acol t (m / 4096) b) (Acol t (m / 4096) (b + 1)) (Acol t (m / 4096) (b + 2))
    let n := Anext k t (Arowb s) (Ablock k s % Ank k) (Anew k (Arowb s) p j)
    ∃ h, raw t (p + 9 * Ablock k s) j ≤ h * Aread t (b + 27) ∧ Hit N (h * AGY (Awin s 81 + C.y ::₉ 0)) fun r => ∀ d g, randint d (2 * t + 1) N = r →
      finish d t g s m p = AMUL (12 * g + n % 12) + n / 12 * 12 + 1743126480 * (h * Aread t (b + 27)) := by
  have T := tables ht
  have F := op.full
  --> F : Afull m ≠ ⟪⟫
  obtain ⟨v, ev, bv, lv⟩ : ∃ v, ⟪C.v.2, if Ares (Akind t) = 0 then C.v.1 else 0⟫ = v ∧
      bit (m / 2097152 + 8 * if Ares (Akind t) = 0 then m / 262144 % 8 else 1) v = 1 ∧ v < 9 - 6 * Ares (Akind t) := by
    refine ⟨_, rfl, Two.bit (p := (C.v.2, if Ares (Akind t) = 0 then C.v.1 else 0)) ⟨(bit_congr _).1 op.2.2.2.2, ?_⟩, by rw [Ares]; /-> ⊢ ⟪C.v.2, if (if Akind t = 3 ∨ Akind t = 4 then 1 else ⟪⟫) = ⟪⟫ then C.v.1 else 0⟫ < 9 - 6 * if Akind t = 3 ∨ Akind t = 4 then 1 else ⟪⟫ -/ split <;> trits []⟩
    --> ⊢ Bit (… / 8) (C.v.2, if Ares (Akind t) = ⟪⟫ then C.v.1 else 0).2
    rw [(digits (by omega) _).1]; split; /-> h✝ : Ares (Akind t) = ⟪⟫  ⊢ Bit (m / 262144 % 8) (C.v.2, C.v.1).2 -/ exacts [(bit_congr _).1 op.2.2.2.1, by simp [Bit]]
  have J : C.y ::₉ C.u ::₉ v = C.y ::₉ 0 + (C.u ::₉ 0) * 9 + 81 * v := by trits [← ev]
  have L (p : Dom) : p ::₉ 0 < 9 := by trits []
  obtain ⟨lp, lq, lu, bq, bu⟩ := L C.x, L C.y, L C.u, op.2.1.bit, op.2.2.1.bit
  --> lp : ⟪C.x.1, C.x.2⟫ < 9;  lq : ⟪C.y.1, C.y.2⟫ < 9;  lu : ⟪C.u.1, C.u.2⟫ < 9
  --> bq : bit (m / 64) ⟪C.y.1, C.y.2⟫ = 1;  bu : bit (m / 4096) ⟪C.u.1, C.u.2⟫ = 1
  have ρ1 : Ares (Akind t) ≤ 1 := ite_le_one le_rfl zero_le_one
  simp only [Afull, mul_ne_zero_iff] at F
  --> F : ((((((m % 8 ≠ ⟪⟫ ∧ m / 8 % 8 ≠ ⟪⟫) ∧ m / 64 % 8 ≠ ⟪⟫) ∧ m / 512 % 8 ≠ ⟪⟫) ∧ m / 4096 % 8 ≠ ⟪⟫) ∧ m / 32768 % 8 ≠ ⟪⟫) ∧ m / 262144 % 8 ≠ ⟪⟫) ∧ m / 2097152 % 8 ≠ ⟪⟫
  replace F := And.intro F.1.2 F.2
  --> F : m / 262144 % 8 ≠ ⟪⟫ ∧ m / 2097152 % 8 ≠ ⟪⟫
  have E (b y) := @Acomb_eq m y (Acol t (m / 4096) <| b + ·)
  --> E : ∀ (b y : ℕ), have f := fun q => Alane (Acol t (m / 4096) (b + q / 3)) (q % 3) * AGY (y + q); Acomb m y ⟪⟫ (Acol t (m / 4096) (b + ⟪⟫)) (Acol t (m / 4096) (b + 1)) (Acol t (m / 4096) (b + 2)) = msum (m / 64) f ∧ ∀ (r : ℕ), Acomb m y (r + 1) (Acol t (m / 4096) (b + ⟪⟫)) (Acol t (m / 4096) (b + 1)) (Acol t (m / 4096) (b + 2)) = pick (m / 64) f r
  simp only [add_zero] at E T
  --> E : ∀ (b y : ℕ), (Acomb m y ⟪⟫ (Acol t (m / 4096) b) (Acol t (m / 4096) (b + 1)) (Acol t (m / 4096) (b + 2)) = msum (m / 64) …) ∧ ∀ (r : ℕ), Acomb m y (r + 1) (Acol t (m / 4096) b) (Acol t (m / 4096) (b + 1)) (Acol t (m / 4096) (b + 2)) = pick (m / 64) (fun q => Alane (Acol t (m / 4096) (b + q / 3)) (q % 3) * AGY (y + q)) r
  simp only [finish, Arest, ev, J, add_zero, E, Asite_eq]
  have hb := Abase.eq_1 (Akind t) s m
  --> hb : Abase (Akind t) s m = 252 * (Ablock (Akind t) s * (49 - 42 * Ares (Akind t)) + (m / 2097152 - 1) + 7 * (1 - Ares (Akind t)) * (m / 262144 % 8 - 1))
  --> ⊢ (long)
  clear ev J op L E ht
  generalize C.x ::₉ 0 = p, C.y ::₉ 0 = q, C.u ::₉ 0 = u, Ares _ = ρ, Ablock _ s = B, Abase _ s m = b, Awin s 81 = y at *
  --> p q u ρ B b y : ℕ;  bv : bit (m / 2097152 + 8 * if ρ = ⟪⟫ then m / 262144 % 8 else 1) v = 1
  --> lv : v < 9 - 6 * ρ;  lp : p < 9;  lq : q < 9;  lu : u < 9;  bq : bit (m / 64) q = 1
  --> bu : bit (m / 4096) u = 1;  ρ1 : ρ ≤ 1
  --> hb : b = 252 * (B * (49 - 42 * ρ) + (m / 2097152 - 1) + 7 * (1 - ρ) * (m / 262144 % 8 - 1))  ⊢ (long)
  obtain ⟨n, hn⟩ : ∃ n, Aceil (∑ j ∈ range (81 * (9 - 6 * ρ)), raw t (p + 9 * B) j) 2096000 = n := ⟨_, rfl⟩
  obtain ⟨sum, le⟩ := scale _ (by omega) hn
  --> sum : ∑ j ∈ range (81 * (9 - 6 * ρ)), Aceil (raw t (p + 9 * B) j) n < 2097152
  --> le : ∀ j < 81 * (9 - 6 * ρ), raw t (p + 9 * B) j ≤ Aceil (raw t (p + 9 * B) j) n * n  ⊢ (long)
  obtain ⟨h, hh⟩ : ∃ h : ℕ → ℕ, ∀ j, Aceil (raw t (p + 9 * B) j) n = h j := ⟨_, fun _ => rfl⟩
  generalize hw : m / 2097152 + _ = w at bv ⊢
  --> w : ℕ;  hw : (m / 2097152 + 8 * if ρ = ⟪⟫ then m / 262144 % 8 else 1) = w;  bv : bit w v = 1
  --> ⊢ (long)
  have V (z) (l : z < 28) := (T (b + 28 * p + z)).2.1
  have I (z) (l : z < 28) : let i := b + 28 * p + z; i % 28 = z ∧ i / (252 * (49 - 42 * ρ)) * 9 + i / 28 % 9 = p + 9 * B ∧ i / 252 % 7 + i / 1764 % ((49 - 42 * ρ) / 7) * 8 + 9 = w := by
    obtain ⟨x, _, e⟩ : ∃ x < 7, m / 2097152 = x + 1 := ⟨m / 2097152 - 1, by clear * - F hm; /-> ⊢ m / 2097152 - 1 < 7 ∧ m / 2097152 = m / 2097152 - 1 + 1 -/ omega⟩
    obtain ⟨y, _, f⟩ : ∃ x < 7, m / 262144 % 8 = x + 1 := ⟨m / 262144 % 8 - 1, by clear * - F; /-> ⊢ m / 262144 % 8 - 1 < 7 ∧ m / 262144 % 8 = m / 262144 % 8 - 1 + 1 -/ omega⟩
    simp only [hb, ← hw, e, f, Nat.add_sub_cancel]; clear e f F hb hw hm sum
    interval_cases ρ <;> trits [] <;> omega
  simp +contextual only [I, hn, Nat.reduceLT] at V
  --> V : ∀ z < 28, Aread t (b + 28 * p + z) = if z = 27 then n else msum w fun k => Aread (t + 10) ((27 * (p + 9 * B) + z) * (9 - 6 * ρ) + k)
  --> ⊢ (long)
  have W (f) : msum w f = ∑ v ∈ range (9 - 6 * ρ), bit w v * f v := by
    clear * - hw hm ρ1; interval_cases ρ; /-> ρ1 : ⟪⟫ ≤ 1;  hw : (m / 2097152 + 8 * if ⟪⟫ = ⟪⟫ then m / 262144 % 8 else 1) = w  ⊢ msum w f = ∑ v ∈ range (9 - 6 * ⟪⟫), bit w v * f v -/ rfl
    --> ρ1 : 1 ≤ 1;  hw : (m / 2097152 + 8 * if 1 = ⟪⟫ then m / 262144 % 8 else 1) = w
    --> ⊢ msum w f = ∑ v ∈ range (9 - 6 * 1), bit w v * f v
    simp at hw; /-> hw : m / 2097152 + 8 = w -/ simp [msum, sum_range_succ, bit, show w / 16 = 0 ∧ w / 32 = 0 by omega]
  have N9 := Nat.sub_le 9 (6 * ρ)
  --> N9 : 9 - 6 * ρ ≤ 9  ⊢ (long)
  generalize 9 - 6 * ρ = N at *
  --> N : ℕ;  lv : v < N;  hn : Aceil (∑ j ∈ range (81 * N), raw t (p + 9 * B) j) 2096000 = n
  --> sum : ∑ j ∈ range (81 * N), Aceil (raw t (p + 9 * B) j) n < 2097152
  --> le : ∀ j < 81 * N, raw t (p + 9 * B) j ≤ Aceil (raw t (p + 9 * B) j) n * n
  --> V : ∀ z < 28, Aread t (b + 28 * p + z) = if z = 27 then n else msum w fun k => Aread (t + 10) ((27 * (p + 9 * B) + z) * N + k)
  --> W : ∀ (f : ℕ → ℕ), msum w f = ∑ v ∈ range N, bit w v * f v;  N9 : N ≤ 9  ⊢ (long)
  have H (a u v) (l : a < 3 ∧ u < 9 ∧ v < N) : Aread (t + 10) ((243 * B + 27 * p + u * 3 + a) * N + v) = pack fun l => h (l + 3 * a + u * 9 + 81 * v) := by
    simp only [(T _).1, mul_comm _ N, ← Nat.div_div_eq_div_mul, add_comm _ v, digits l.2.2]
    --> ⊢ (pack fun l => Aceil (raw t ((243 * B + 27 * p + u * 3 + a) / 27) ((243 * B + 27 * p + u * 3 + a) % 27 * 3 + v * 81 + l)) (Aceil (∑ x ∈ range (N * 81), raw t ((243 * B + 27 * p + u * 3 + a) / 27) x) 2096000)) = …
    simp only [show (243 * B + 27 * p + u * 3 + a) / 27 = p + 9 * B by clear * - l; omega, mul_comm N, hn, hh]
    --> ⊢ (pack fun l => h …) = …
    congr! 3; clear * - l; /-> ⊢ (243 * B + 27 * p + u * 3 + a) % 27 * 3 + v * 81 + x✝ = x✝ + 3 * a + u * 9 + 81 * v -/ omega
  have U (a u) (l : a < 3 ∧ u < 9) : Aread t (b + 28 * p + a + u * 3) = pack fun l => msum w fun v => h (l + 3 * a + u * 9 + 81 * v) := by
    clear * - V W H l
    rw [add_assoc, V _ (by omega), if_neg (by omega), ← msum_pack, W, W]
    --> ⊢ ∑ v ∈ range N, bit w v * Aread (t + 10) ((27 * (p + 9 * B) + (a + u * 3)) * N + v) = ∑ v ∈ range N, bit w v * pack fun l => h (l + 3 * a + u * 9 + 81 * v)
    exact sum_congr rfl fun v k => by rw [← H a u v ⟨l.1, l.2, mem_range.1 k⟩]; congr 4; /-> k : v ∈ range N  ⊢ 27 * (p + 9 * B) + (a + u * 3) = 243 * B + 27 * p + u * 3 + a -/ ring
  have S (q) (l : q < 9) : ∑ u ∈ range 9, ∑ v ∈ range N, h (q + u * 9 + 81 * v) < 2097152 := by
    simp only [hh] at sum; clear * - sum l
    --> sum : ∑ x ∈ range (81 * N), h x < 2097152
    rw [← sum_product', ← sum_image (f := h) fun _ => by simp [Prod.ext_iff]; /-> x✝ : ℕ × ℕ  ⊢ x✝.1 < 9 → x✝.2 < N → ∀ (a b : ℕ), a < 9 → b < N → q + x✝.1 * 9 + 81 * x✝.2 = q + a * 9 + 81 * b → x✝.1 = a ∧ x✝.2 = b -/ omega]
    --> ⊢ ∑ x ∈ image (fun x => q + x.1 * 9 + 81 * x.2) (range 9 ×ˢ range N), h x < 2097152
    exact (sum_le_sum_of_subset (image_subset_iff.2 (by simp; omega))).trans_lt sum
  have M (m n) (f : ℕ → ℕ) : ∑ i ∈ range n, bit m i * f i ≤ ∑ i ∈ range n, f i := sum_le_sum fun _ _ => mul_le_of_le_one_left' bit_le
  have O {i n} (l : i < n) (f : ℕ → ℕ) := single_le_sum_of_canonicallyOrdered (f := f) (mem_range.2 l)
  --> O : ∀ {i n : ℕ}, i < n → ∀ (f : ℕ → ℕ), f i ≤ ∑ j ∈ range n, f j  ⊢ (long)
  have P {q x} (l : q < 9) (f : ℕ → ℕ) (e : x = pack (f <| · + 3 * (q / 3))) (k : ∀ q, f q ≤ ∑ u ∈ range 9, ∑ v ∈ range N, h (q + u * 9 + 81 * v)) : Alane x (q % 3) = f q := by
    clear * - l e k S; rw [e, lane_pack (fun _ _ => (k _).trans_lt (S _ (by omega))) (by omega), Nat.mod_add_div]
  have a {q} (l : q < 9) : q / 3 < 3 := Nat.div_lt_of_lt_mul l
  have e1 (v l) := P lq (h <| · + u * 9 + 81 * v) (H _ u v ⟨a lq, lu, l⟩) fun q => by grw [← O lu, ← O l]
  --> e1 : ∀ v < N, Alane (Aread (t + 10) ((243 * B + 27 * p + u * 3 + q / 3) * N + v)) (q % 3) = h (q + u * 9 + 81 * v)
  --> ⊢ (long)
  have e2 (u l) := P lq (fun q => msum w (h <| q + u * 9 + 81 * ·)) (U _ u ⟨a lq, l⟩) fun q => by grw [← O l, W, M]
  --> e2 : ∀ u < 9, Alane (Aread t (b + 28 * p + q / 3 + u * 3)) (q % 3) = msum w fun x => h (q + u * 9 + 81 * x)
  --> ⊢ (long)
  have e3 := P lq (fun q => msum (m / 4096) fun u => msum w (h <| q + u * 9 + 81 * ·))
    (((T _).2.2 _).trans ((msum_congr fun u l => U _ u ⟨a lq, l⟩).1.trans (msum_pack _))) fun q => (M ..).trans (sum_le_sum fun _ _ => by grw [W, M])
  --> e3 : Alane (Acol t (m / 4096) (b + 28 * p + q / 3)) (q % 3) = msum (m / 4096) fun u => msum w fun x => h (q + u * 9 + 81 * x)
  --> ⊢ (long)
  have hit := Hit.pick (f := fun v => Alane (Aread (t + 10) ((243 * B + 27 * p + u * 3 + q / 3) * N + v)) (q % 3)) (P := fun _ => True)
    ⟨0, (zero_add _).trans_le (e1 v lv).ge, by simp⟩ (by omega) bv
  --> hit : Hit (msum w fun v => Alane (Aread (t + 10) ((243 * B + 27 * p + u * 3 + q / 3) * N + v)) (q % 3)) (h (q + u * 9 + 81 * v)) fun r => pick w (fun v => Alane (Aread (t + 10) ((243 * B + 27 * p + u * 3 + q / 3) * N + v)) (q % 3)) r % 16 = v ∧ True
  --> ⊢ (long)
  rw [W, sum_congr rfl fun v l => by rw [e1 v (mem_range.1 l)], ← W, ← e2 u lu] at hit
  --> hit : Hit (Alane (Aread t (b + 28 * p + q / 3 + u * 3)) (q % 3)) (h (q + u * 9 + 81 * v)) …  ⊢ (long)
  replace hit := Hit.pick (f := fun u => Alane (Aread t (b + 28 * p + q / 3 + u * 3)) (q % 3)) hit lu bu
  --> hit : Hit (msum (m / 4096) fun u => Alane … (q % 3)) (h (q + u * 9 + 81 * v)) fun r => pick (m / 4096) (fun u => Alane (Aread t (b + 28 * p + q / 3 + u * 3)) (q % 3)) r % 16 = u ∧ pick w … (pick (m / 4096) (fun u => Alane (Aread t (b + 28 * p + q / 3 + u * 3)) (q % 3)) r / 16) % 16 = v ∧ True
  --> ⊢ (long)
  rw [(msum_congr e2).1, ← e3] at hit
  --> hit : Hit (Alane (Acol t (m / 4096) (b + 28 * p + q / 3)) (q % 3)) (h (q + u * 9 + 81 * v)) …
  --> ⊢ (long)
  obtain ⟨o, l, hit⟩ := Hit.pick (f := fun q => Alane (Acol t (m / 4096) (b + 28 * p + q / 3)) (q % 3) * AGY (y + q)) (hit.div _) lq bq
  --> o : ℕ
  --> l : o + h (q + u * 9 + 81 * v) * AGY (y + q) ≤ msum (m / 64) fun q => Alane (Acol t (m / 4096) (b + 28 * p + q / 3)) (q % 3) * AGY (y + q)
  --> ⊢ (long)
  refine ⟨_, ?_, o, l, fun r l d g e => by simp only [e, mul_one, hit r l, e1 v lv]⟩
  --> ⊢ raw t (p + 9 * B) (q + u * 9 + 81 * v) ≤ h (q + u * 9 + 81 * v) * Aread t (b + 28 * p + 27)
  rw [V 27 (by decide), if_pos rfl, ← hh]
  --> ⊢ raw t (p + 9 * B) (q + u * 9 + 81 * v) ≤ Aceil (raw t (p + 9 * B) (q + u * 9 + 81 * v)) n * n
  exact le (q + u * 9 + 81 * v) (by clear * - lq lu lv; /-> ⊢ q + u * 9 + 81 * v < 81 * N -/ omega)
def Go (l : List ℕ) (x : ℝ) (D E : ℕ) (A : Draw → Prop) : Prop := 0 < E → 0 < D ∧ Has l (x + ln E - ln D) A
lemma Go.and {l k x y A B} (p : Go l x a b A) (q : Go k y b n B) (e : autoParam (∀ i ∈ k, i ∉ l) _root_.SimpleGraph.symm._autoParam) : Go (l ++ k) (x + y) a n fun d => A d ∧ B d :=
  fun h => (p (q h).1).imp_right fun p => (p.and (q h).2 e).mono (fun _ => id) (by linarith only [])
lemma Hit.go {x} (h : Hit n w P) (j) (D E k : ℕ) (l : n ≤ 2 ^ k * D) (e : ex x * E ≤ w) : Go [j] (x - k * ln 2) D E fun d => P (randint d j (2 ^ k * D)) := fun p => by
  --> ⊢ ⟪⟫ < D ∧ Has [j] (x - ↑k * ln 2 + ln ↑E - ln ↑D) fun d => P (randint d j (2 ^ k * D))
  obtain ⟨p, h⟩ := Hit.has (x := x + ln E) (h.imp fun _ => .imp_left l.trans') j (by rwa [ex_add, ex_ln (by positivity)])
  --> p : ⟪⟫ < 2 ^ k * D;  h : Has [j] (x + ln ↑E - ln ↑(2 ^ k * D)) fun d => P (randint d j (2 ^ k * D))
  replace p := Nat.pos_of_mul_pos_left p
  --> p : ⟪⟫ < D
  exact ⟨p, h.mono (fun _ => id) (by push_cast; rw [ln_mul (by positivity) (by positivity), ln_pow]; /-> ⊢ x - ↑k * ln 2 + ln ↑E - ln ↑D ≤ x + ln ↑E - (↑k * ln 2 + ln ↑D) -/ linarith only [])⟩
keep_only … (242 numbers)  in
lemma row [OkBase] (ht : 5 ≤ t ∧ t < 15) (hm : Actx (Akind t) s < 16777216 ∧ Open (Actx (Akind t) s) C) (hg : g < 12) (hs : g + 12 * s < 1743126480)
    (hi : Axi (Akind t) i = s) (hD : den t i ≤ a) (hl : AOP (Aopt t s + C.x ::₉ 0) = AE l) (h2 : Akind t = 2 → s % 27 / 3 = C.x ::₉ 0) :
    let k := Akind t; let j := C.y ::₉ C.u ::₉ ⟪C.v.2, if Ares k = 0 then C.v.1 else 0⟫; let n := Anext k t (Arowb s) (Ablock k s % Ank k) (Anew k (Arowb s) (C.x ::₉ 0) j)
    ∃ E, raw t (C.x ::₉ 0 + 9 * Ablock k s) j ≤ E ∧ Go [2 * t, 2 * t + 1] (l + AWY (Awin s 81 + C.y ::₉ 0) + 25000 - 46 * ln 2) a E
      (Arow · t (g + 12 * s + 1743126480 * a) = AMUL (12 * g + n % 12) + n / 12 * 12 + 1743126480 * E) := by
  have m0 : Actx (Akind t) s ≠ 0 := fun e => hm.2.full (by rw [e]; /-> e : Actx (Akind t) s = ⟪⟫  ⊢ Afull ⟪⟫ = ⟪⟫ -/ rfl)
  obtain ⟨h, le, R⟩ := rest (s := s) ht hm.1 hm.2
  --> h : ℕ
  --> le : raw t (⟪C.x.1, C.x.2⟫ + 9 * Ablock (Akind t) s) ⟪C.y.1, C.y.2, C.u.1, C.u.2, C.v.2, if Ares (Akind t) = ⟪⟫ then C.v.1 else 0⟫ ≤ h * Aread t (Abase (Akind t) s (Actx (Akind t) s) + 28 * ⟪C.x.1, C.x.2⟫ + 27)
  have lp : C.x ::₉ 0 < 9 := by trits []
  have T := total (s := s) (m := Actx (Akind t) s) ht lp (by split; /-> h✝ : Akind t = 2  ⊢ s % 27 / 3 = ⟪C.x.1, C.x.2⟫ -/ exacts [h2 ‹_›, hm.2.1.bit])
  --> T : have b := Abase (Akind t) s (Actx (Akind t) s) + 28 * ⟪C.x.1, C.x.2⟫; Hit (Atot t ⟪⟫ s (Actx (Akind t) s) - 9) ((262143 + Acomb (Actx (Akind t) s) (Awin s 81) ⟪⟫ (Acol t (Actx (Akind t) s / 4096) b) (Acol t (Actx (Akind t) s / 4096) (b + 1)) (Acol t (Actx (Akind t) s / 4096) (b + 2))) / 262144 * Aread t (b + 27) * AOP (Aopt t s + ⟪C.x.1, C.x.2⟫)) fun r => Atot t (r + 1) s (Actx (Akind t) s) = ⟪C.x.1, C.x.2⟫
  simp only [den, hi, m0, if_false, hl] at hD T
  --> hD : Aceil (Atot t ⟪⟫ s (Actx (Akind t) s) - 9) 268435456 ≤ a
  generalize Acomb _ _ _ _ _ _ = N, Aread _ _ = n at T R le
  --> N n : ℕ;  T : Hit … ((262143 + N) / 262144 * n * AE l) …
  --> le : raw t (⟪C.x.1, C.x.2⟫ + 9 * Ablock (Akind t) s) ⟪C.y.1, C.y.2, C.u.1, C.u.2, C.v.2, if Ares (Akind t) = ⟪⟫ then C.v.1 else 0⟫ ≤ h * n
  refine ⟨_, le, fun p => ?_⟩
  --> p : ⟪⟫ < h * n  ⊢ (long)
  obtain ⟨h0, n0⟩ := CanonicallyOrderedAdd.mul_pos.1 p
  --> h0 : ⟪⟫ < h;  n0 : ⟪⟫ < n  ⊢ (long)
  replace T := T.go (x := l + ln n - ln (2 ^ 18)) (2 * t) a N 28 (le_ceil (by decide) hD) (by
    --> ⊢ ex (↑l + ln ↑n - ln (2 ^ 18)) * ↑N ≤ ↑((262143 + N) / 262144 * n * AE l)
    have : (N : ℝ) ≤ ((262143 + N) / 262144 : ℕ) * 262144 := by norm_cast; clear * -; /-> ⊢ N ≤ (262143 + N) / 262144 * 262144 -/ omega
    grw [ex_sub, ex_add, ex_ln (by positivity), ex_ln (by positivity), this, (AE_near l).1.le]; simp only [Nat.cast_mul]; /-> ⊢ ↑(AE l) * ↑n / 2 ^ 18 * (↑((262143 + N) / 262144) * 262144) ≤ ↑((262143 + N) / 262144) * ↑n * ↑(AE l) -/ linarith only [])
  --> T : Go [2 * t] (↑l + ln ↑n - ln (2 ^ 18) - ↑28 * ln 2) a N fun d => Atot t (randint d (2 * t) (2 ^ 28 * a) + 1) s (Actx (Akind t) s) = ⟪C.x.1, C.x.2⟫
  --> ⊢ (long)
  replace R := R.go (x := (AWY (Awin s 81 + C.y ::₉ 0) + 25000 : ℕ)) (2 * t + 1) N h 0 (one_mul _).ge (by grw [(AE_near _).1.le, Nat.cast_mul, AGY, mul_comm])
  refine (T.and R (by simp) h0).imp_right (·.mono (fun d k => ?_) ?_)
  --> d : Draw  ⊢ (long)
  · trits [] at k
    simp only [Arow, enter (d := d) (g := g + 12 * s + 1743126480 * a) ht lp (by rw [(digits hs _).1]; exact k.1), show (g + 12 * s + 1743126480 * a) % 12 = g by clear * - hg; omega, digits hs, digits hg, m0, k.2 d g rfl, if_false,
      Nat.not_lt.2 (le_add_left (Nat.le_mul_of_pos_right 1743126480 (T.and R (by simp) h0).1))]
  --> ⊢ … - 46 * ln 2 + ln ↑(h * n) - ln ↑a ≤ ↑l + ln ↑n - ln (2 ^ 18) - ↑28 * ln 2 + (↑(AWY (Awin s 81 + ⟪C.y.1, C.y.2⟫) + 25000) - ↑⟪⟫ * ln 2) + ln ↑h - ln ↑a
  rw [Nat.cast_mul, ln_mul (by positivity) (by positivity), ln_pow]; push_cast; /-> ⊢ … + (ln ↑h + ln ↑n) - ln ↑a ≤ ↑l + ln ↑n - 18 * ln 2 - 28 * ln 2 + (↑(AWY (Awin s 81 + ⟪C.y.1, C.y.2⟫)) + 25000 - 0 * ln 2) + ln ↑h - ln ↑a -/ linarith only []
end
end Sw.S
end

section -- Z.A.SStep
keep_only … (299 numbers) 
/-! A position of the walk on ring 8 is a canonical state and a symmetry. A state may remember the outer arm `w.y` and the domino `w.x` of row 2. -/
namespace Sw.S
open Numerics Mir Finset Chance
set_option maxHeartbeats 200000
noncomputable section
def opt (t k : ℕ) (w a b c : Row) : ℕ := let p := if k < 2 then win Row.x a b c else win Row.x c b a
  AXO t + if k % 5 = 0 then AW2 p else if k % 3 = 1 then AW1 (w.y.2 ::₃ p) else 0
def Ends (s : ℕ) (a b : Row) : Prop := s ≠ 0 ∧ Aa s = a ∧ Ab s = b
variable {a b c w : Row} {D N g i k n p t : ℕ}
lemma zeros (i) (h : k % 3 = 0 ∧ 984770902183611232881 % k = 0) : k * i = 0 ::₃ k / 3 * i := trit_eta i ▸ mul_trit h
lemma ee_lt : ee (Ane k) w < Ane k := by rw [Ane]; /-> ⊢ ee (if k = 2 then 27 else if k = ⟪⟫ ∨ k = 5 then 1 else 3) w < if k = 2 then 27 else if k = ⟪⟫ ∨ k = 5 then 1 else 3 -/ split_ifs <;> trits [ee]
lemma ee_zero : ee (Ane 0) w = 0 := by trits [ee, Ane, or_false]
lemma Rep.get (r : Rep i a b) (N w) : let s := st N w a i; s / 177147 = i ∧ Arowb s = b ∧ Arowa s = a ∧ s % 27 = ee N w := by
  rows [st, ee, Arowa, Arowb, r.2]
lemma Rep.lt (r : Rep i a b) (hg : g < 12) : g + 12 * st N w a i < 1743126480 := by have := (r.get N w).1; have := r.1; /-> this✝ : st N w a i / 177147 = i;  this : i < 820 -/ omega
keep_only … (35 numbers)  in
lemma Pos.split (h : Pos N p w a b) (D) : let s := p + 1743126480 * D
    s / 1743126480 = D ∧ s % 1743126480 = p ∧ s % 12 = p % 12 ∧ s % 6 = p % 12 % 6 ∧ (0 < D → ¬s < 1743126480) := by
  have : p < 1743126480 := by obtain ⟨hg, r⟩ := h; /-> hg : g✝ < 12;  r : Rep i✝ a✝ b✝  ⊢ g✝ + 12 * st N w✝ a✝ i✝ < 1743126480 -/ exact r.lt hg
  omega
lemma Pos.ends (h : Pos N p w a b) (l : 0 < D) : Ends (p + 1743126480 * D) a b := by
  refine ⟨by omega, ?_⟩
  --> ⊢ Aa (p + 1743126480 * D) = ↑a ∧ Numerics.Ab (p + 1743126480 * D) = ↑b
  simp only [Aa, Numerics.Ab, h.split]
  --> ⊢ Aact (p % 12) (Arowa (p / 12)) = ↑a ∧ Aact (p % 12) (Arowb (p / 12)) = ↑b
  obtain ⟨hg, r⟩ := h
  --> hg : g✝ < 12;  r : Rep i✝ a✝ b✝
  --> ⊢ Aact ((g✝ + 12 * st N w✝ a✝ i✝) % 12) (Arowa ((g✝ + 12 * st N w✝ a✝ i✝) / 12)) = ↑(g✝ ⋆ a✝) ∧ Aact ((g✝ + 12 * st N w✝ a✝ i✝) % 12) (Arowb ((g✝ + 12 * st N w✝ a✝ i✝) / 12)) = ↑(g✝ ⋆ b✝)
  simp only [digits hg, r.get, Aact_eq, and_self]
lemma Pos.map (h : Pos N p w a b) (hg : g < 12) : let q := AMUL (12 * g + p % 12) + p / 12 * 12; q / 12 = p / 12 ∧ Pos N q (g ⋆ w) (g ⋆ a) (g ⋆ b) := by
  obtain ⟨l, r⟩ := h
  --> l : g✝ < 12;  r : Rep i✝ a✝ b✝
  --> ⊢ let q := AMUL (12 * g + (g✝ + 12 * st N w✝ a✝ i✝) % 12) + (g✝ + 12 * st N w✝ a✝ i✝) / 12 * 12; q / 12 = (g✝ + 12 * st N w✝ a✝ i✝) / 12 ∧ Pos N q (g ⋆ g✝ ⋆ w✝) (g ⋆ g✝ ⋆ a✝) (g ⋆ g✝ ⋆ b✝)
  obtain ⟨k, -, e⟩ := map_mul hg l
  --> k : AMUL (12 * g + g✝) < 12;  e : ∀ (a : Row), AMUL (12 * g + g✝) ⋆ a = g ⋆ g✝ ⋆ a
  simp only [digits l, mul_comm _ 12, digits k, ← e, Pos.mk k r, and_self]
lemma Pos.succ (h : Pos 1 p w a b) (j) (l : j < 3) : Aix 4 (p / 12 + j) = Aix 4 (p / 12) + j := by
  have : p / 12 % 27 = 0 := by obtain ⟨hg, r⟩ := h; /-> hg : g✝ < 12;  r : Rep i✝ a✝ b✝  ⊢ (g✝ + 12 * st 1 w✝ a✝ i✝) / 12 % 27 = ⟪⟫ -/ trits [digits hg, r.get, ee]
  generalize p / 12 = s at this
  --> s : ℕ;  this : s % 27 = ⟪⟫  ⊢ Aix 4 (s + j) = Aix 4 s + j
  simp only [Aix, Arowa, Arowb, add_assoc, show (s + j) / 177147 = s / 177147 ∧ (s + j) / 27 = s / 27 ∧ (s + j) % 27 = s % 27 + j by omega]
lemma Legal.unmap (h : Legal k (g ⋆ w) (g ⋆ a) (g ⋆ b) (g ⋆ c)) : Legal k w a b c := by
  have this (a : Row) : (g ⋆ a).v.1 = (g ⋆ a).u.1 ↔ a.v.1 = a.u.1 := act_inj.trans (by split; /-> h : Legal k (g ⋆ w) (g ⋆ a✝) (g ⋆ b) (g ⋆ c);  h✝ : g < 6  ⊢ a.v.1 = a.u.1 ↔ a.v.1 = a.u.1 -/ exacts [.rfl, eq_comm])
  simp only [Legal, this, ← apply_ite (map g)] at h ⊢
  --> h : (k = 1 ∨ k = 2 → a.v.1 = a.u.1) ∧ (k = 3 ∨ k = 4 → c.v.1 = c.u.1) ∧ (k = 2 → (g ⋆ w).x = (g ⋆ c).x) ∧ (k = 3 → (g ⋆ w).x = (g ⋆ a).x) ∧ (k % 3 = 1 → Tri (g ⋆ w).y.2 (g ⋆ b).x.1 (g ⋆ if k < 2 then c else a).x.2)
  --> ⊢ (k = 1 ∨ k = 2 → a.v.1 = a.u.1) ∧ (k = 3 ∨ k = 4 → c.v.1 = c.u.1) ∧ (k = 2 → w.x = c.x) ∧ (k = 3 → w.x = a.x) ∧ (k % 3 = 1 → Tri w.y.2 b.x.1 (if k < 2 then c else a).x.2)
  simpa only [map, pd, Prod.ext_iff, Tri, act_inj] using h
variable [OkTrial]
lemma Ok.listed (h : Ok 0 a) : (∃ g < 12, ∃ i < 820, ∃ b, g ⋆ b = a ∧ ACAN a = g + 12 * i ∧ AREP i = b) ∧
    AROW (a / 6561 * 3120 + AIDX a) = a % 6561 ∧ ∀ k, (k = 1 ∨ k = 2 → a.v.1 = a.u.1) → AIDX a < Ana k := by
  obtain ⟨l, m, e, i, r⟩ := flag ((Alisted.eq_1 ..).symm.trans ((OkTrial.rows.1 a code_lt).resolve_left (by simp [h.pos])))
  --> l : ACAN ↑a / 12 < if (↑a + ↑a / 9 * 2) % 3 = ⟪⟫ then 331 else 820;  m : AREP (ACAN ↑a / 12) < 19683
  --> e : Aact (ACAN ↑a % 12) (AREP (ACAN ↑a / 12)) = ↑a
  --> i : AIDX ↑a < if (↑a + ↑a / 9 * 2) % 3 = ⟪⟫ then 1188 else 3120
  --> r : AROW (↑a / 6561 * 3120 + AIDX ↑a) = ↑a % 6561
  obtain ⟨b, k⟩ := decode _ m
  --> b : Row;  k : AREP (ACAN ↑a / 12) = ↑b
  rw [k, Aact_eq] at e
  --> e : ↑((ACAN ↑a % 12) ⋆ b) = ↑a
  refine ⟨⟨_, Nat.mod_lt _ (by decide), _, l.trans_le (ite_le_sup ..), b, code_inj e, (Nat.mod_add_div ..).symm, k⟩, r, fun k h => i.trans_le ?_⟩
  --> k : ℕ;  h : k = 1 ∨ k = 2 → a.v.1 = a.u.1
  --> ⊢ (if (↑a + ↑a / 9 * 2) % 3 = ⟪⟫ then 1188 else 3120) ≤ Ana k
  by_cases e : k = 1 ∨ k = 2
  --> e : k = 1 ∨ k = 2
  · rw [mod_eq]; /-> ⊢ (if ⟪↑(↑a + ↑a / 9 * 2)⟫ = ⟪⟫ then 1188 else 3120) ≤ Ana k -/ rows [Ana, e, h e, (by decide : ∀ z : Z3, z + z * 2 = 0), le_refl]
  --> e : ¬(k = 1 ∨ k = 2)
  exact (ite_le_sup ..).trans (if_neg e).ge
lemma Rep.ix (r : Rep i a b) (res : k = 1 ∨ k = 2 → a.v.1 = a.u.1) : Axi k (Aix k (st (Ane k) w a i)) = st (Ane k) w a i := by
  have d {a m : ℕ} (h : a < m) (b) : (b * m + a) / m = b ∧ (b * m + a) % m = a := by rw [add_comm, mul_comm]; /-> ⊢ (a + m * b) / m = b ∧ (a + m * b) % m = a -/ exact digits h b
  have l := r.2.2.2.listed.2
  --> l : AROW (↑a / 6561 * 3120 + AIDX ↑a) = ↑a % 6561 ∧ ∀ (k : ℕ), (k = 1 ∨ k = 2 → a.v.1 = a.u.1) → AIDX ↑a < Ana k
  simp only [Axi, Aix, r.get, d ee_lt, d (l.2 k res), r.2.1, show b.code / 6561 = a / 6561 by rows [r.2], l.1]
  --> ⊢ ee (Ane k) w + 27 * (↑a % 6561 + 6561 * i) = st (Ane k) w a i
  rows [st, zeros i]
keep_only … (53 numbers)  in
lemma can (hg : g < 12) (e : ACAN (g ⋆ b) = g + 12 * i) (k w a) : Acan k (g ⋆ a) (g ⋆ b) (ee (Ane k) (g ⋆ w)) = g + 12 * st (Ane k) w a i := by
  have this (g w) : As (g % 6) (ee (Ane k) w) % Ane k = ee (Ane k) (g ⋆ w) := by rw [Ane]; /-> ⊢ (As (g % 6) (ee (if k = 2 then 27 else if k = ⟪⟫ ∨ k = 5 then 1 else 3) w) % if k = 2 then 27 else if k = ⟪⟫ ∨ k = 5 then 1 else 3) = ee (if k = 2 then 27 else if k = ⟪⟫ ∨ k = 5 then 1 else 3) (g ⋆ w) -/ split_ifs <;> rows [ee]
  simp only [Acan, e, digits hg, this, Aact_eq, map_inv hg]
  --> ⊢ g + 12 * (ee (Ane k) w + 27 * (↑a % 6561 + i * 6561)) = g + 12 * st (Ane k) w a i
  rows [st, mul_comm i, zeros i]
lemma Pos.can (ha : Ok 0 a) (hb : Ok 0 b) (e : a.b = b.b) (k w) : Pos (Ane k) (Acan k a b (ee (Ane k) w)) w a b := by
  obtain ⟨g, hg, i, l, b, rfl, c, r⟩ := hb.listed.1
  --> g : ℕ;  hg : g < 12;  i : ℕ;  l : i < 820;  hb : Ok ⟪⟫ (g ⋆ b);  e : a.b = (g ⋆ b).b
  --> c : ACAN ↑(g ⋆ b) = g + 12 * i;  r : AREP i = ↑b
  --> ⊢ Pos (Ane k) (Acan k (↑a) (↑(g ⋆ b)) (ee (Ane k) w)) w a (g ⋆ b)
  obtain ⟨hi, k⟩ := map_inv hg
  --> hi : Ainv g < 12;  k : ∀ (a : Row), g ⋆ Ainv g ⋆ a = a ∧ Ainv g ⋆ g ⋆ a = a
  --> ⊢ Pos (Ane k✝) (Acan k✝ (↑a) (↑(g ⋆ b)) (ee (Ane k✝) w)) w a (g ⋆ b)
  rw [← (k a).1, ← (k w).1, S.can hg c]
  --> ⊢ Pos (Ane k✝) (g + 12 * st (Ane k✝) (Ainv g ⋆ w) (Ainv g ⋆ a) i) (g ⋆ Ainv g ⋆ w) (g ⋆ Ainv g ⋆ a) (g ⋆ b)
  exact ⟨hg, l, r, by rw [← (k b).2]; exact congrArg (· * _) e, ha.map hi⟩
seal Amask AND
keep_only … (145 numbers)  in
lemma Rep.ctx (r : Rep i a b) (h : Good 0 a b c) (ok : Legal k w a b c) : let s := st (Ane k) w a i
    (k = 2 → s % 27 / 3 = c.x ::₉ 0) ∧ Actx k s < 16777216 ∧ Open (Actx k s) c := by
  have o := ((good_iff (h.1.trans h.2.1.symm) h.2.1.symm h.ok.1 h.ok.2.1).1.1 h).2
  --> o : Open (Amask ⟪⟫ ↑a ↑b) c
  have l : Amask 0 a b < 16777216 := by
    have k {x n i} (h : x < n) : x + n * ASM i < n * 8 := by grw [Nat.le_of_lt_succ (ASM_eq i).1]; /-> ⊢ x + n * 7 < n * 8 -/ omega
    simp only [Amask]; exact k <| k <| k <| k <| k <| k <| k (ASM_eq _).1
  have x (e : k = 2) : ee (Ane k) w / 3 = c.x ::₉ 0 := by trits [e, Ane, ee, ok.2.2.1 e]
  simp only [Actx, ↓← Arowa.eq_1, r.get]
  generalize Amask 0 a b = m at o l ⊢
  --> m : ℕ;  o : Open m c;  l : m < 16777216  ⊢ (long)
  generalize e : ite (Ares k = 0) m _ = n
  --> n : ℕ
  --> e : (if Ares k = ⟪⟫ then m else m % 4096 + 4096 * AND (m / 4096 % 8 * 64 + m / 262144 % 8) + m / 32768 * 32768) = n
  --> ⊢ (k = 2 → ee (Ane k) w / 3 = ⟪c.x.1, c.x.2⟫) ∧ (if k = 2 ∧ Ahas m (ee (Ane k) w / 3) = ⟪⟫ ∨ Afull n = ⟪⟫ then ⟪⟫ else n) < 16777216 ∧ Open (if k = 2 ∧ Ahas m (ee (Ane k) w / 3) = ⟪⟫ ∨ Afull n = ⟪⟫ then ⟪⟫ else n) c
  suffices n < 16777216 ∧ Open n c from ⟨x, by rwa [if_neg (not_or_intro (fun e => by simpa [x e.1, Ahas_eq, o.1] using e.2) this.2.full)]⟩
  subst e; split; /-> h✝ : Ares k = ⟪⟫  ⊢ m < 16777216 ∧ Open m c -/ exact ⟨l, o⟩
  --> h✝ : ¬Ares k = ⟪⟫
  --> ⊢ m % 4096 + 4096 * AND (m / 4096 % 8 * 64 + m / 262144 % 8) + m / 32768 * 32768 < 16777216 ∧ Open (m % 4096 + 4096 * AND (m / 4096 % 8 * 64 + m / 262144 % 8) + m / 32768 * 32768) c
  obtain ⟨u, k⟩ := (by kernel_decide : ∀ x < 8, ∀ y < 8, AND (x * 64 + y) < 8 ∧ ∀ z, Bit x z → Bit y z → Bit (AND (x * 64 + y)) z) (m / 4096 % 8) (by omega) (m / 262144 % 8) (by omega)
  --> ok : Legal k✝ w a b c;  x : k✝ = 2 → ee (Ane k✝) w / 3 = ⟪c.x.1, c.x.2⟫;  h✝ : ¬Ares k✝ = ⟪⟫
  --> u : AND (m / 4096 % 8 * 64 + m / 262144 % 8) < 8
  --> k : ∀ (z : Z3), Bit (m / 4096 % 8) z → Bit (m / 262144 % 8) z → Bit (AND (m / 4096 % 8 * 64 + m / 262144 % 8)) z
  generalize AND _ = n at u k ⊢
  --> u : n < 8;  k : ∀ (z : Z3), Bit (m / 4096 % 8) z → Bit (m / 262144 % 8) z → Bit n z
  --> ⊢ m % 4096 + 4096 * n + m / 32768 * 32768 < 16777216 ∧ Open (m % 4096 + 4096 * n + m / 32768 * 32768) c
  have e := ok.2.1 (ite_ne_right_iff.1 ‹_›).1
  --> e : c.v.1 = c.u.1
  have v (m z) := (@bit_congr _ z m (Nat.mod_mod ..)).2
  --> v : ∀ (m : ℕ) (z : Z3), Bit m z → Bit (m % 8) z
  replace k := k _ (v _ _ o.2.2.1.1) (v _ _ (e ▸ o.2.2.2.1))
  --> k : Bit n c.u.1
  clear * - u k o l
  exact ⟨by omega, (two_congr _).1 o.1, (two_congr _).1 o.2.1, ⟨(bit_congr _).1 k, (bit_congr _).1 o.2.2.1.2⟩, (two_congr _).1 o.2.2.2⟩
keep_only … (82 numbers)  in
lemma Rep.opt (r : Rep i a b) (ok : Legal k w a b c) (e : Akind t = k) : let s := st (Ane k) w a i; let N := Ane ((k - 1) % 4)
    AOP (Aopt t s + c.x ::₉ 0) = AE (opt t k w a b c) ∧ Awin s 81 + c.y ::₉ 0 = win Row.y c b a ∧ Ank k = N ∧ Ablock k s = ee N w + N * i := by
  have l : k < 6 := by rw [← e, Akind]; /-> ⊢ t % 5 + t / 5 % 2 < 6 -/ omega
  have x := ok.2.2.2.1
  --> x : k = 3 → w.x = a.x
  have y := ok.2.2.2.2
  --> y : k % 3 = 1 → Tri w.y.2 b.x.1 (if k < 2 then c else a).x.2
  have this (N) : let s := st N w a i; Awin s 729 = 0 ::₃ 0 ::₃ b.x ::₉ a.x ::₉ 0 ∧ Awin s 81 = 0 ::₃ 0 ::₃ b.y ::₉ a.y ::₉ 0 ∧ s % 3 = ee N w % 3 ∧ s / 19683 % 9 = a.x ::₉ 0 := by
    rows [st, ee, Awin, Arowb, r.2.1]
  interval_cases k <;> trits [Tri, true_imp_iff] at y <;>
    trits [Aopt, AOP, e, Ane, Ank, Ablock, r.get, this, ee, zeros t, zeros i, mul_comm i, S.opt, win, Atri_eq, Tri, x, y, or_false, or_true, not_false_eq_true]
seal Adang
keep_only … (67 numbers)  in
lemma Rep.next (r : Rep i a b) (h : Good 0 a b c) (ok : Legal k w a b c) (e : Akind t = k) : let N := Ane ((k - 1) % 4)
    let j := c.y ::₉ c.u ::₉ ⟪c.v.2, if Ares k = 0 then c.v.1 else 0⟫; let q := Anext k t b (ee N w) c
    (∀ n, Anew k b (c.x ::₉ n) j = c) ∧ Pos N q w (if k = 3 ∨ t % 5 = 0 then c else b) (if k = 3 ∨ t % 5 = 0 then b else c) ∧
    raw t (c.x ::₉ 0 + 9 * (ee N w + N * i)) j = worth t (dang (q / 12)) (Aix (if t % 5 = 0 then 0 else k - 1) (q / 12)) := by
  have new (n) : Anew k b (c.x ::₉ n) (c.y ::₉ c.u ::₉ ⟪c.v.2, if Ares k = 0 then c.v.1 else 0⟫) = c := by
    by_cases e : k = 3 ∨ k = 4 <;> rows [Anew, Ares, e, h.2.1, ok.2.1]
  refine ⟨new, ?_, ?_⟩
  --> ⊢ Pos (Ane ((k - 1) % 4)) (Anext k t (↑b) (ee (Ane ((k - 1) % 4)) w) ↑c) w … …
  · have p := (Pos.can h.ok.2.2 h.ok.2.1 h.2.1 · w)
    --> p : ∀ (x : ℕ), Pos (Ane x) (Acan x (↑c) (↑b) (ee (Ane x) w)) w c b
    simp only [Anext, ite_or]; split_ifs with i j
    --> r : Rep i✝ a b;  i : k = 3
    --> ⊢ Pos (Ane ((k - 1) % 4)) (Acan 2 (↑c) (↑b) (ee (Ane ((k - 1) % 4)) w)) w c b
    exacts [i ▸ p 2, by simpa only [show k - 1 = 0 by rw [← e, Akind]; omega, ee_zero] using p 0, .can h.ok.2.1 h.ok.2.2 h.2.1.symm ..]
  --> ⊢ raw t (⟪c.x.1, c.x.2⟫ + 9 * (ee (Ane ((k - 1) % 4)) w + Ane ((k - 1) % 4) * i)) … = worth t (dang (Anext k t (↑b) (ee (Ane ((k - 1) % 4)) w) ↑c / 12)) (Aix (if t % 5 = ⟪⟫ then ⟪⟫ else k - 1) (Anext k t (↑b) (ee (Ane ((k - 1) % 4)) w) ↑c / 12))
  trits [raw, Acell, e, r.opt ok e, zeros (_ + _), digits ee_lt, r.2.1, new, h.ok.2.2.pos, Nat.succ_ne_zero, Nat.add_sub_cancel]
  --> ⊢ worth t (ADS (c.y.1 ::₃ c.y.2 ::₃ c.u.1 ::₃ c.u.2 ::₃ c.v.2 ::₃ (c.x.1 ::₃ c.x.2 ::₃ … + ⟪if Ares k = ⟪⟫ then c.v.1 else 0⟫))) … = worth t (dang (Anext k t (↑b) (ee (Ane ((k - 1) % 4)) w) ↑c / 12)) (Aix (if t % 5 = ⟪⟫ then ⟪⟫ else k - 1) (Anext k t (↑b) (ee (Ane ((k - 1) % 4)) w) ↑c / 12))
  obtain rfl | n := eq_or_ne k 3; swap; /-> n : k ≠ 3 -/ simp only [worth, e, n, if_false]
  --> ok : Legal 3 w a b c;  e : Akind t = 3
  --> new : ∀ (n : ℕ), Anew 3 (↑b) (c.x.1 ::₃ c.x.2 ::₃ n) ⟪c.y.1, c.y.2, c.u.1, c.u.2, c.v.2, if Ares 3 = ⟪⟫ then c.v.1 else 0⟫ = ↑c
  --> ⊢ (long)
  have := @can b 0 i _ (by decide) (by rw [map_zero, ← r.2.1, OkTrial.rows.2 i r.1, zero_add]) 2 w c
  --> this : Acan 2 (↑(⟪⟫ ⋆ c)) (↑(⟪⟫ ⋆ b)) (ee (Ane 2) (⟪⟫ ⋆ w)) = ⟪⟫ + 12 * st (Ane 2) w c i  ⊢ (long)
  trits [map_zero, Ane, Ares, or_false] at this new
  --> this : Acan 2 (↑c) (↑b) (ee 27 w) = 12 * st 27 w c i
  --> new : ∀ (n : ℕ), Anew 3 (↑b) (c.x.1 ::₃ c.x.2 ::₃ n) ⟪c.y.1, c.y.2, c.u.1, c.u.2, c.v.2⟫ = ↑c
  --> ⊢ (long)
  trits [Anext, Ane, this, Nat.mul_div_cancel_left, dang, Rep.get ⟨r.1, r.2.1, h.2.1, h.ok.2.2⟩]
  --> ⊢ worth t (ADS (c.y.1 ::₃ c.y.2 ::₃ c.u.1 ::₃ c.u.2 ::₃ c.v.2 ::₃ (c.x.1 ::₃ c.x.2 ::₃ (ee 27 w + 27 * i) + ⟪if Ares 3 = ⟪⟫ then c.v.1 else 0⟫))) (Aix (if t % 5 = ⟪⟫ then ⟪⟫ else 2) (st 27 w c i)) = worth t (Adang ⟪⟫ (↑c) (↑b) (ee 27 w) - 27) (Aix (if t % 5 = ⟪⟫ then ⟪⟫ else 2) (st 27 w c i))
  trits [ADS, Ares, or_false, ee, zeros i, r.2.1, new, h.ok.2.2.pos]
variable [OkBase]
lemma Good.step (h : Good 0 a b c) (t k) (P : Pos (Ane k) p w a b) (ok : Legal k w a b c) (hD : den t (Aix k (p / 12)) ≤ D) (ht : autoParam ((5 ≤ t ∧ t < 15) ∧ Akind t = k) _root_.SimpleGraph.symm._autoParam) :
    ∃ q E, Pos (Ane ((k - 1) % 4)) q w (if k = 3 ∨ t % 5 = 0 then c else b) (if k = 3 ∨ t % 5 = 0 then b else c) ∧
    worth t (dang (q / 12)) (Aix (if t % 5 = 0 then 0 else k - 1) (q / 12)) ≤ E ∧
    Go [2 * t, 2 * t + 1] (opt t k w a b c + AWY (win Row.y c b a) + 25000 - 46 * ln 2) D E (Arow · t (p + 1743126480 * D) = q + 1743126480 * E) := by
  obtain @⟨g, i, w, a, b, hg, r⟩ := P
  --> g i : ℕ;  hg : g < 12;  r : Rep i a b;  hD : den t (Aix k ((g + 12 * st (Ane k) w a i) / 12)) ≤ D
  --> h : Good ⟪⟫ (g ⋆ a) (g ⋆ b) c;  ok : Legal k (g ⋆ w) (g ⋆ a) (g ⋆ b) c
  --> ⊢ ∃ q E, Pos (Ane ((k - 1) % 4)) q (g ⋆ w) (if k = 3 ∨ t % 5 = ⟪⟫ then c else g ⋆ b) (if k = 3 ∨ t % 5 = ⟪⟫ then g ⋆ b else c) ∧ … ∧ Go [2 * t, 2 * t + 1] (↑(opt t k (g ⋆ w) (g ⋆ a) (g ⋆ b) c) + ↑(AWY (win Row.y c (g ⋆ b) (g ⋆ a))) + 25000 - 46 * ln 2) D E fun x => Arow x t (g + 12 * st (Ane k) w a i + 1743126480 * D) = q + 1743126480 * E
  obtain ⟨⟨hi, I⟩, ht, rfl⟩ := map_inv hg, ht
  --> hi : Ainv g < 12;  I : ∀ (a : Row), g ⋆ Ainv g ⋆ a = a ∧ Ainv g ⋆ g ⋆ a = a;  ht : 5 ≤ t ∧ t < 15
  --> hD : den t (Aix (Akind t) ((g + 12 * st (Ane (Akind t)) w a i) / 12)) ≤ D
  --> ok : Legal (Akind t) (g ⋆ w) (g ⋆ a) (g ⋆ b) c
  --> ⊢ ∃ q E, Pos (Ane ((Akind t - 1) % 4)) q (g ⋆ w) (if Akind t = 3 ∨ t % 5 = ⟪⟫ then c else g ⋆ b) (if Akind t = 3 ∨ t % 5 = ⟪⟫ then g ⋆ b else c) ∧ worth t (dang (q / 12)) (Aix (if t % 5 = ⟪⟫ then ⟪⟫ else Akind t - 1) (q / 12)) ≤ E ∧ Go [2 * t, 2 * t + 1] (↑(opt t (Akind t) (g ⋆ w) (g ⋆ a) (g ⋆ b) c) + … + 25000 - 46 * ln 2) D E fun x => Arow x t (g + 12 * st (Ane (Akind t)) w a i + 1743126480 * D) = q + 1743126480 * E
  obtain ⟨c, rfl⟩ : ∃ C, g ⋆ C = c := ⟨_, (I c).1⟩
  --> ⊢ ∃ q E, Pos (Ane ((Akind t - 1) % 4)) q (g ⋆ w) (if Akind t = 3 ∨ t % 5 = ⟪⟫ then g ⋆ c else g ⋆ b) (if Akind t = 3 ∨ t % 5 = ⟪⟫ then g ⋆ b else g ⋆ c) ∧ … ∧ Go [2 * t, 2 * t + 1] (↑(opt t (Akind t) (g ⋆ w) (g ⋆ a) (g ⋆ b) (g ⋆ c)) + ↑(AWY (win Row.y (g ⋆ c) (g ⋆ b) (g ⋆ a))) + 25000 - 46 * ln 2) D E …
  replace h := h.map hi; replace ok := ok.unmap
  --> h : Good ⟪⟫ (Ainv g ⋆ g ⋆ a) (Ainv g ⋆ g ⋆ b) (Ainv g ⋆ g ⋆ c);  ok : Legal (Akind t) w a b c
  simp only [I, digits hg] at h hD
  --> h : Good ⟪⟫ a b c;  hD : den t (Aix (Akind t) (st (Ane (Akind t)) w a i)) ≤ D
  obtain ⟨⟨x, m⟩, ⟨o, e⟩, n, P, v⟩ := r.ctx h ok, r.opt ok rfl, r.next h ok rfl
  --> x : Akind t = 2 → st (Ane (Akind t)) w a i % 27 / 3 = ⟪c.x.1, c.x.2⟫
  --> m : Actx (Akind t) (st (Ane (Akind t)) w a i) < 16777216 ∧ Open (Actx (Akind t) (st (Ane (Akind t)) w a i)) c
  --> o : AOP (Aopt t (st (Ane (Akind t)) w a i) + ⟪c.x.1, c.x.2⟫) = AE (opt t (Akind t) w a b c)
  --> e : Awin (st (Ane (Akind t)) w a i) 81 + ⟪c.y.1, c.y.2⟫ = win Row.y c b a ∧ Ank (Akind t) = Ane ((Akind t - 1) % 4) ∧ Ablock (Akind t) (st (Ane (Akind t)) w a i) = ee (Ane ((Akind t - 1) % 4)) w + Ane ((Akind t - 1) % 4) * i
  --> n : ∀ (n : ℕ), Anew (Akind t) (↑b) (c.x.1 ::₃ c.x.2 ::₃ n) ⟪c.y.1, c.y.2, c.u.1, c.u.2, c.v.2, if Ares (Akind t) = ⟪⟫ then c.v.1 else 0⟫ = ↑c
  --> P : Pos (Ane ((Akind t - 1) % 4)) (Anext (Akind t) t (↑b) (ee (Ane ((Akind t - 1) % 4)) w) ↑c) w (if Akind t = 3 ∨ t % 5 = ⟪⟫ then c else b) (if Akind t = 3 ∨ t % 5 = ⟪⟫ then b else c)
  --> v : raw t (⟪c.x.1, c.x.2⟫ + 9 * (ee (Ane ((Akind t - 1) % 4)) w + Ane ((Akind t - 1) % 4) * i)) ⟪c.y.1, c.y.2, c.u.1, c.u.2, c.v.2, if Ares (Akind t) = ⟪⟫ then c.v.1 else 0⟫ = worth t (dang (Anext (Akind t) t (↑b) (ee (Ane ((Akind t - 1) % 4)) w) ↑c / 12)) (Aix (if t % 5 = ⟪⟫ then ⟪⟫ else Akind t - 1) (Anext (Akind t) t (↑b) (ee (Ane ((Akind t - 1) % 4)) w) ↑c / 12))
  obtain ⟨E, le, go⟩ := row ht m hg (r.lt hg) (r.ix ok.1) hD o x
  --> E : ℕ
  --> le : raw t (⟪c.x.1, c.x.2⟫ + 9 * Ablock (Akind t) (st (Ane (Akind t)) w a i)) ⟪c.y.1, c.y.2, c.u.1, c.u.2, c.v.2, if Ares (Akind t) = ⟪⟫ then c.v.1 else 0⟫ ≤ E
  simp only [e, r.get, n, v, digits ee_lt] at le go
  --> le : worth t (dang (Anext (Akind t) t (↑b) (ee (Ane ((Akind t - 1) % 4)) w) ↑c / 12)) (Aix (if t % 5 = ⟪⟫ then ⟪⟫ else Akind t - 1) (Anext (Akind t) t (↑b) (ee (Ane ((Akind t - 1) % 4)) w) ↑c / 12)) ≤ E
  --> go : Go [2 * t, 2 * t + 1] (↑(opt t (Akind t) w a b c) + ↑(AWY (win Row.y c b a)) + 25000 - 46 * ln 2) D E fun x => Arow x t (g + 12 * st (Ane (Akind t)) w a i + 1743126480 * D) = AMUL (12 * g + Anext (Akind t) t (↑b) (ee (Ane ((Akind t - 1) % 4)) w) ↑c % 12) + Anext (Akind t) t (↑b) (ee (Ane ((Akind t - 1) % 4)) w) ↑c / 12 * 12 + 1743126480 * E
  obtain ⟨e, P⟩ := P.map hg
  --> e : (AMUL (12 * g + Anext (Akind t) t (↑b) (ee (Ane ((Akind t - 1) % 4)) w) ↑c % 12) + Anext (Akind t) t (↑b) (ee (Ane ((Akind t - 1) % 4)) w) ↑c / 12 * 12) / 12 = Anext (Akind t) t (↑b) (ee (Ane ((Akind t - 1) % 4)) w) ↑c / 12
  --> P : Pos (Ane ((Akind t - 1) % 4)) (AMUL (12 * g + Anext (Akind t) t (↑b) (ee (Ane ((Akind t - 1) % 4)) w) ↑c % 12) + Anext (Akind t) t (↑b) (ee (Ane ((Akind t - 1) % 4)) w) ↑c / 12 * 12) (g ⋆ w) (g ⋆ if Akind t = 3 ∨ t % 5 = ⟪⟫ then c else b) (g ⋆ if Akind t = 3 ∨ t % 5 = ⟪⟫ then b else c)
  simp only [apply_ite (S.map g)] at P
  --> P : Pos (Ane ((Akind t - 1) % 4)) … (g ⋆ w) (if Akind t = 3 ∨ t % 5 = ⟪⟫ then g ⋆ c else g ⋆ b) (if Akind t = 3 ∨ t % 5 = ⟪⟫ then g ⋆ b else g ⋆ c)
  exact ⟨_, E, P, by rwa [e], by simpa only [opt, win, S.map, pd, apply_ite AW2, apply_ite (trit _), apply_ite AW1, inv] using go⟩
seal Ax4 Alv AE Ag1
keep_only … (117 numbers)  in
lemma Pos.mirror (P : Pos 1 p w a b) (n) (hD : Ax4 n (p / 12) + Ax4 n (p / 12 + 1) + Ax4 n (p / 12 + 2) ≤ D) : ∃ q, Pos 3 q w a b ∧
    Go [30 + n] 0 D (Ax4 n (q / 12)) fun d => Amirror d n (p + 1743126480 * D) = Arow d (13 - 6 * n) (Arow d (14 - 6 * n) (q + 1743126480 * Ax4 n (q / 12))) := by
  obtain ⟨o, l, Q⟩ : ∃ o < 3, Pos 3 (p + 12 * o) w a b := by
    obtain @⟨g, i, w, a, b, hg, r⟩ := P
    --> g i : ℕ;  hg : g < 12;  r : Rep i a b
    --> hD : Ax4 n ((g + 12 * st 1 w a i) / 12) + Ax4 n ((g + 12 * st 1 w a i) / 12 + 1) + Ax4 n ((g + 12 * st 1 w a i) / 12 + 2) ≤ D
    --> ⊢ ∃ o < 3, Pos 3 (g + 12 * st 1 w a i + 12 * o) (g ⋆ w) (g ⋆ a) (g ⋆ b)
    refine ⟨_, w.y.2.val_lt, ?_⟩
    --> ⊢ Pos 3 (g + 12 * st 1 w a i + 12 * ZMod.val w.y.2) (g ⋆ w) (g ⋆ a) (g ⋆ b)
    rw [add_assoc, ← mul_add, show st 1 w a i + _ = st 3 w a i by trits [st, ee, val_eq]]; /-> ⊢ Pos 3 (g + 12 * st 3 w a i) (g ⋆ w) (g ⋆ a) (g ⋆ b) -/ exact ⟨hg, r⟩
  refine ⟨_, Q, fun z => ?_⟩
  --> z : ⟪⟫ < Ax4 n ((p + 12 * o) / 12)
  --> ⊢ ⟪⟫ < D ∧ Has [30 + n] (0 + ln ↑(Ax4 n ((p + 12 * o) / 12)) - ln ↑D) fun d => Amirror d n (p + 1743126480 * D) = Arow d (13 - 6 * n) (Arow d (14 - 6 * n) (p + 12 * o + 1743126480 * Ax4 n ((p + 12 * o) / 12)))
  rw [Nat.add_mul_div_left _ _ (by decide)] at z ⊢
  --> z : ⟪⟫ < Ax4 n (p / 12 + o)
  --> ⊢ ⟪⟫ < D ∧ Has [30 + n] (0 + ln ↑(Ax4 n (p / 12 + o)) - ln ↑D) fun d => Amirror d n (p + 1743126480 * D) = Arow d (13 - 6 * n) (Arow d (14 - 6 * n) (p + 12 * o + 1743126480 * Ax4 n (p / 12 + o)))
  have := Hit.pick (m := 15) (f := (Ax4 n <| p / 12 + ·)) (k := o) (P := fun _ => True) ⟨0, (zero_add _).le, by simp⟩ (by omega) (by interval_cases o <;> rfl)
  --> this : Hit (msum 15 fun x => Ax4 n (p / 12 + x)) (Ax4 n (p / 12 + o)) fun r => pick 15 (fun x => Ax4 n (p / 12 + x)) r % 16 = o ∧ True
  trits [msum, pick, bit, sum_range_succ, sum_range_zero] at this
  --> this : Hit (Ax4 n (p / 12) + Ax4 n (p / 12 + 1) + Ax4 n (p / 12 + 2)) (Ax4 n (p / 12 + o)) fun r => Apick r (Ax4 n (p / 12)) (Ax4 n (p / 12 + 1)) (Ax4 n (p / 12 + 2)) ⟪⟫ ⟪⟫ ⟪⟫ ⟪⟫ ⟪⟫ ⟪⟫ % 16 = o
  obtain ⟨z, h⟩ := this.go (x := 0) (30 + n) D _ 0 (by omega) (by simp) z
  --> z : ⟪⟫ < D
  --> h : Has [30 + n] (0 - ↑⟪⟫ * ln 2 + ln ↑(Ax4 n (p / 12 + o)) - ln ↑D) fun d => Apick (randint d (30 + n) (2 ^ ⟪⟫ * D)) (Ax4 n (p / 12)) (Ax4 n (p / 12 + 1)) (Ax4 n (p / 12 + 2)) ⟪⟫ ⟪⟫ ⟪⟫ ⟪⟫ ⟪⟫ ⟪⟫ % 16 = o
  refine ⟨z, h.mono (fun d k => ?_) (by simp)⟩
  --> d : Draw
  --> k : Apick (randint d (30 + n) (2 ^ ⟪⟫ * D)) (Ax4 n (p / 12)) (Ax4 n (p / 12 + 1)) (Ax4 n (p / 12 + 2)) ⟪⟫ ⟪⟫ ⟪⟫ ⟪⟫ ⟪⟫ ⟪⟫ % 16 = o
  --> ⊢ Amirror d n (p + 1743126480 * D) = Arow d (13 - 6 * n) (Arow d (14 - 6 * n) (p + 12 * o + 1743126480 * Ax4 n (p / 12 + o)))
  trits [] at k
  --> k : Apick (randint d (30 + n) D) (Ax4 n (p / 12)) (Ax4 n (p / 12 + 1)) (Ax4 n (p / 12 + 2)) ⟪⟫ ⟪⟫ ⟪⟫ ⟪⟫ ⟪⟫ ⟪⟫ % 16 = o
  simp only [Amirror, P.split, z, k, (Nat.le_of_lt_succ l).not_gt, or_self, if_false]
lemma Rep.index (r : Rep i a b) (hn : n < 2) (w) : ∃ j < 6240, j % 2 = n ∧ Axi 0 (i * 3120 + j / 2) = st 1 w a i := by
  have l : _ < 3120 := r.2.2.2.listed.2.2 0 (by simp)
  --> l : AIDX ↑a < 3120
  have := r.ix (k := 0) (w := w) (by simp)
  --> this : Axi ⟪⟫ (Aix ⟪⟫ (st (Ane ⟪⟫) w a i)) = st (Ane ⟪⟫) w a i
  simp only [Aix, r.get, ee_zero] at this
  --> this : Axi ⟪⟫ ((i * Ana ⟪⟫ + AIDX ↑a) * Ane ⟪⟫ + ⟪⟫) = st (Ane ⟪⟫) w a i
  simp only [show Ane 0 = 1 ∧ Ana 0 = 3120 by decide, mul_one, add_zero] at this
  --> this : Axi ⟪⟫ (i * 3120 + AIDX ↑a) = st 1 w a i
  exact ⟨n + 2 * AIDX a, by omega, by simp only [digits hn, this, and_self]⟩
lemma Pos.au (P : Pos 1 p w a b) (hn : n < 2) : Au n a b = Alv n (p / 12) := by
  obtain @⟨g, i, w, a, b, hg, r⟩ := P
  --> g i : ℕ;  hg : g < 12;  r : Rep i a b  ⊢ Au n ↑(g ⋆ a) ↑(g ⋆ b) = Alv n ((g + 12 * st 1 w a i) / 12)
  obtain ⟨j, l, e⟩ := r.index hn w
  --> j : ℕ;  l : j < 6240;  e : j % 2 = n ∧ Axi ⟪⟫ (i * 3120 + j / 2) = st 1 w a i
  have := (OkTrial.same (g + 12 * i) (by have := r.1; omega)).imp_right fun h => flag ((Asame.eq_1 ..).symm.trans (h j l))
  --> this : ACAN (Aact ((g + 12 * i) % 12) (AREP ((g + 12 * i) / 12))) = g + 12 * i ∨ Au (j % 2) (Aact ((g + 12 * i) % 12) (Arowa (Axi ⟪⟫ ((g + 12 * i) / 12 * 3120 + j / 2)))) (Aact ((g + 12 * i) % 12) (Arowb (Axi ⟪⟫ ((g + 12 * i) / 12 * 3120 + j / 2)))) = Alv (j % 2) (Axi ⟪⟫ ((g + 12 * i) / 12 * 3120 + j / 2))
  simp only [digits hg, e, r.2.1, r.get, Aact_eq] at this ⊢
  --> this : ACAN ↑(g ⋆ b) = g + 12 * i ∨ Au n ↑(g ⋆ a) ↑(g ⋆ b) = Alv n (st 1 w a i)
  --> ⊢ Au n ↑(g ⋆ a) ↑(g ⋆ b) = Alv n (st 1 w a i)
  refine this.elim (fun e => ?_) id
  --> e : ACAN ↑(g ⋆ b) = g + 12 * i
  have := S.can hg e 0 w a
  --> this : Acan ⟪⟫ (↑(g ⋆ a)) (↑(g ⋆ b)) (ee (Ane ⟪⟫) (g ⋆ w)) = g + 12 * st (Ane ⟪⟫) w a i
  trits [Ane, ee, or_false] at this
  --> this : Acan ⟪⟫ ↑(g ⋆ a) ↑(g ⋆ b) ⟪⟫ = g + 12 * st 1 w a i
  simp only [Au, this, digits hg]
lemma Pos.start (ha : Ok 0 a) (hb : Ok 0 b) (e : a.b = b.b) (w) : Pos 1 (Acan 0 a b 0) w a b := by
  have := Pos.can ha hb e 0 w
  --> this : Pos (Ane ⟪⟫) (Acan ⟪⟫ (↑a) (↑b) (ee (Ane ⟪⟫) w)) w a b
  rwa [ee_zero] at this
lemma Au_map (ha : Ok 0 a) (hb : Ok 0 b) (e : a.b = b.b) (hg : g < 12) (hn : n < 2) : Au n (g ⋆ a) (g ⋆ b) = Au n a b := by
  have P := Pos.start ha hb e a
  --> P : Pos 1 (Acan ⟪⟫ ↑a ↑b ⟪⟫) a a b
  rw [(P.map hg).2.au hn, (P.map hg).1, P.au hn]
keep_only … (209 numbers)  in
lemma Pos.schur (P : Pos 1 p w a b) (hn : n < 2) : let s := p / 12
    (if n = 0 then Ax4 0 s + Ax4 0 (s + 1) + Ax4 0 (s + 2) else AX9 (Aix 5 s)) ≤ Aden n s ∧
    Aden n s ≤ ex (Au n a b + gg n a b + AOFF (if n = 1 then 2 else min 1 b.b.val) - 65536 + 0.0001) := by
  simp only [P.au hn]
  --> ⊢ (if n = ⟪⟫ then Ax4 ⟪⟫ (p / 12) + Ax4 ⟪⟫ (p / 12 + 1) + Ax4 ⟪⟫ (p / 12 + 2) else AX9 (Aix 5 (p / 12))) ≤ Aden n (p / 12) ∧ ↑(Aden n (p / 12)) ≤ ex (↑(Alv n (p / 12)) + ↑(gg n a b) + … - 65536 + 1e-4)
  obtain @⟨g, i, w, a, b, hg, r⟩ := P
  --> g i : ℕ;  hg : g < 12;  r : Rep i a b
  --> ⊢ (if n = ⟪⟫ then Ax4 ⟪⟫ ((g + 12 * st 1 w a i) / 12) + Ax4 ⟪⟫ ((g + 12 * st 1 w a i) / 12 + 1) + Ax4 ⟪⟫ ((g + 12 * st 1 w a i) / 12 + 2) else AX9 (Aix 5 ((g + 12 * st 1 w a i) / 12))) ≤ Aden n ((g + 12 * st 1 w a i) / 12) ∧ ↑(Aden n ((g + 12 * st 1 w a i) / 12)) ≤ ex (↑(Alv n ((g + 12 * st 1 w a i) / 12)) + ↑(gg n (g ⋆ a) (g ⋆ b)) + ↑(AOFF (if n = 1 then 2 else 1 ⊓ ZMod.val (g ⋆ b).b)) - 65536 + 1e-4)
  obtain ⟨j, l, e, k⟩ := r.index hn w
  --> j : ℕ;  l : j < 6240;  e : j % 2 = n;  k : Axi ⟪⟫ (i * 3120 + j / 2) = st 1 w a i
  have := flag ((Aschur.eq_1 ..).symm.trans (OkTrial.schur (2 * (3120 * i) + j) (by have := r.1; /-> this : i < 820  ⊢ 2 * (3120 * i) + j < 5116800 -/ omega)))
  --> this : Alevel ((2 * (3120 * i) + j) % 2) (Axi ⟪⟫ ((2 * (3120 * i) + j) / 2)) > ⟪⟫ ∧ AE (Alevel ((2 * (3120 * i) + j) % 2) (Axi ⟪⟫ ((2 * (3120 * i) + j) / 2))) > if (2 * (3120 * i) + j) % 2 = ⟪⟫ then Ax4 ⟪⟫ (Axi ⟪⟫ ((2 * (3120 * i) + j) / 2)) + Ax4 ⟪⟫ (Axi ⟪⟫ ((2 * (3120 * i) + j) / 2) + 1) + Ax4 ⟪⟫ (Axi ⟪⟫ ((2 * (3120 * i) + j) / 2) + 2) else AX9 (Aix 5 (Axi ⟪⟫ ((2 * (3120 * i) + j) / 2)))
  simp only [Nat.mul_add_mod, Nat.mul_add_div two_pos, mul_comm 3120, e, k, digits hg, Aden] at this ⊢
  --> this : Alevel n (st 1 w a i) > ⟪⟫ ∧ AE (Alevel n (st 1 w a i)) > if n = ⟪⟫ then Ax4 ⟪⟫ (st 1 w a i) + Ax4 ⟪⟫ (st 1 w a i + 1) + Ax4 ⟪⟫ (st 1 w a i + 2) else AX9 (Aix 5 (st 1 w a i))
  --> ⊢ (if n = ⟪⟫ then Ax4 ⟪⟫ (st 1 w a i) + Ax4 ⟪⟫ (st 1 w a i + 1) + Ax4 ⟪⟫ (st 1 w a i + 2) else AX9 (Aix 5 (st 1 w a i))) ≤ AE (Alevel n (st 1 w a i)) - 1 ∧ ↑(AE (Alevel n (st 1 w a i)) - 1) ≤ ex (↑(Alv n (st 1 w a i)) + ↑(gg n (g ⋆ a) (g ⋆ b)) + … - 65536 + 1e-4)
  refine ⟨Nat.le_sub_one_of_lt this.2, ?_⟩
  --> ⊢ ↑(AE (Alevel n (st 1 w a i)) - 1) ≤ ex (↑(Alv n (st 1 w a i)) + ↑(gg n (g ⋆ a) (g ⋆ b)) + ↑(AOFF (if n = 1 then 2 else 1 ⊓ ZMod.val (g ⋆ b).b)) - 65536 + 1e-4)
  have e : gg n (g ⋆ a) (g ⋆ b) = gg n a b := by
    have o : 1458 * n % 729 = 0 ∧ (1458 * n + 729) % 729 = 0 ∧ 1458 * n < 2916 ∧ 1458 * n + 729 < 2916 := by
      clear * - hn; revert n; /-> ⊢ ∀ {n : ℕ}, n < 2 → 1458 * n % 729 = ⟪⟫ ∧ (1458 * n + 729) % 729 = ⟪⟫ ∧ 1458 * n < 2916 ∧ 1458 * n + 729 < 2916 -/ decide
    by_cases e : g < 6 <;> trits [gg, Apairs, Asheet_eq, map_s hg, e, Ag1, inv, o]
    --> e : ¬g < 6  ⊢ (long)
    exact add_comm ..
  have s : ∀ z : Z3, min 1 (z * sgn g).val = min 1 z.val := by clear * - hg; revert g; /-> ⊢ ∀ {g : ℕ}, g < 12 → ∀ (z : Z3), 1 ⊓ ZMod.val (z * sgn g) = 1 ⊓ ZMod.val z -/ kernel_decide
  have c {l m n : ℕ} (h : l > 0) (e : l = m - n) : (AE l - 1 : ℕ) ≤ ex (m - n + 0.0001) := by
    have x : 1.00000001 ≤ ex 0.0001 := le_trans (by norm_num) (Real.add_one_le_exp _)
    grw [Nat.cast_pred (Nat.cast_pos.1 (ex_pos.trans (AE_near l).1)), ex_add, ← x, ← Nat.cast_sub (by clear * - e h; omega), ← e]
    --> ⊢ ↑(AE l) - 1 ≤ ex ↑l * 1.00000001
    linarith only [(AE_near l).2]
  refine (c this.1 (congrFun₂ (rfl : Alevel = delta% Alevel) ..)).trans (ex_le ?_)
  --> ⊢ ↑(Alv n (st 1 w a i) + Ag n (st 1 w a i) + AOFF (if n = 1 then 2 else 1 ⊓ Arowb (st 1 w a i) / 6561)) - ↑65536 + 1e-4 ≤ … + 1e-4
  rw [e]; simp only [Ag, r.get, gg, S.map, s, show b.code / 6561 = b.b.val by trits [Row.code, val_eq]]
  --> ⊢ ↑(Alv n (st 1 w a i) + (Ag1 n (Apairs ↑a ↑b ⟪⟫) + Ag1 n (Apairs (↑a) (↑b) 1)) + AOFF (if n = 1 then 2 else 1 ⊓ ZMod.val b.b)) - ↑65536 + 1e-4 ≤ ↑(Alv n (st 1 w a i)) + ↑(Ag1 n (Apairs ↑a ↑b ⟪⟫) + Ag1 n (Apairs (↑a) (↑b) 1)) + ↑(AOFF (if n = 1 then 2 else 1 ⊓ ZMod.val b.b)) - 65536 + 1e-4
  push_cast; /-> ⊢ ↑(Alv n (st 1 w a i)) + (↑(Ag1 n (Apairs ↑a ↑b ⟪⟫)) + ↑(Ag1 n (Apairs (↑a) (↑b) 1))) + … - 65536 + 1e-4 ≤ ↑(Alv n (st 1 w a i)) + (↑(Ag1 n (Apairs ↑a ↑b ⟪⟫)) + ↑(Ag1 n (Apairs (↑a) (↑b) 1))) + ↑(AOFF (if n = 1 then 2 else 1 ⊓ ZMod.val b.b)) - 65536 + 1e-4 -/ linarith only []
end
end Sw.S
end

section -- Z.A.SSide
keep_only … (302 numbers) 
/-! The two walks round a mirror. -/
namespace Sw.S
open Numerics Mir Finset Chance
set_option maxHeartbeats 200000
seal Aleg AC Ax2 Ax4 den dang worth Arow Amirror Aarms Aden Acan Au Aix Alv AE
variable [OkBase] [OkTrial] (H : Edges) {F G : Face} {a b w : Row} {D E p : ℕ}
lemma Go.has {l x y A} (h : Go l x D E A) (P : Pos 1 p w a b) (n) (i : D ≤ ex y) (j : AE (Alv n (p / 12)) ≤ E) (hn : autoParam (n < 2) _root_.SimpleGraph.symm._autoParam) :
    0 < E ∧ Has l (x + Au n a b - y) A := by
  rw [P.au hn]; generalize Alv _ _ = z at j
  --> z : ℕ;  j : AE z ≤ E  ⊢ ⟪⟫ < E ∧ Has l (x + ↑z - y) A
  have b := (AE_near z).1.trans_le (Nat.cast_le.2 j)
  --> P : Pos 1 p w a b✝;  b : ex ↑z < ↑E
  have p := Nat.cast_pos.1 (ex_pos.trans b)
  --> P : Pos 1 p✝ w a b✝;  p : ⟪⟫ < E
  refine ⟨p, (h p).2.mono (fun _ => id) ?_⟩
  --> ⊢ x + ↑z - y ≤ x + ln ↑E - ln ↑D
  linarith only [ln_le (Nat.cast_pos.2 (h p).1) i, ln_le ex_pos b.le, @ln_ex y, @ln_ex z]
noncomputable def leg9 (c j t : ℕ) : ℕ := let g := 2 * (c / 19683) % 3; Alane (AM (As g (j / 3) % 9 + t)) ((g + j % 3) % 3)
noncomputable def dw (c t u j : ℕ) : ℕ := if leg9 c j t * leg9 c j u = 0 then 0 else AE (2 * (AC (c + j) / 281474976710656) + leg9 c j t + leg9 c j u - 61000)
keep_only … (95 numbers)  in
lemma dscan (c t u j n s) : let N := ∑ i ∈ range (3 * n), dw c t u i
    Adscan n s 0 c t u = s + N + 27 ∧ (j < 3 * n → Hit N (dw c t u j) fun r => Adscan n s (s + r + 1) c t u = j) := by
  have e (n s r) : Adscan (n + 1) s r c t u = let a := s + dw c t u (3 * n + 2); let b := a + dw c t u (3 * n + 1); let w := b + dw c t u (3 * n)
      if 0 < r ∧ r ≤ w then 3 * n + (if r ≤ a then 2 else if r ≤ b then 1 else 0) else Adscan n w r c t u := by
    rw [Adscan]
    simp only [dw, leg9, As, Nat.mul_add_div three_pos, Nat.mul_add_mod, Nat.mul_div_cancel_left _ three_pos, Nat.mul_mod_right, Nat.succ_ne_zero, if_false, dite_false, dite_eq_ite,
      Nat.add_sub_cancel, Nat.reduceDiv, Nat.reduceMod, add_zero]
  generalize dw c t u = w at e ⊢
  --> w : ℕ → ℕ
  --> e : ∀ (n s r : ℕ), Adscan (n + 1) s r c t u = let a := s + w (3 * n + 2); let b := a + w (3 * n + 1); let w := b + w (3 * n); …
  --> ⊢ let N := ∑ i ∈ range (3 * n), w i; Adscan n s ⟪⟫ c t u = s + N + 27 ∧ (j < 3 * n → Hit N (w j) …)
  induction n generalizing s with
  --> ⊢ let N := ∑ i ∈ range (3 * ⟪⟫), w i; Adscan ⟪⟫ s ⟪⟫ c t u = s + N + 27 ∧ (j < 3 * ⟪⟫ → Hit N (w j) fun r => Adscan ⟪⟫ s (s + r + 1) c t u = j)
  | zero => rw [Adscan]; exact ⟨rfl, nofun⟩
  | succ n ih =>
    --> ih : ∀ (s : ℕ), let N := ∑ i ∈ range (3 * n), w i; Adscan n s ⟪⟫ c t u = s + N + 27 ∧ (j < 3 * n → Hit N (w j) fun r => Adscan n s (s + r + 1) c t u = j)
    --> ⊢ let N := ∑ i ∈ range (3 * (n + 1)), w i; Adscan (n + 1) s ⟪⟫ c t u = s + N + 27 ∧ (j < 3 * (n + 1) → Hit N (w j) fun r => Adscan (n + 1) s (s + r + 1) c t u = j)
    obtain ⟨a, b⟩ := ih (s + w (3 * n + 2) + w (3 * n + 1) + w (3 * n))
    --> a : Adscan n (s + w (3 * n + 2) + w (3 * n + 1) + w (3 * n)) ⟪⟫ c t u = s + w (3 * n + 2) + w (3 * n + 1) + w (3 * n) + ∑ i ∈ range (3 * n), w i + 27
    --> b : j < 3 * n → Hit (∑ i ∈ range (3 * n), w i) (w j) fun r => Adscan n (s + w (3 * n + 2) + w (3 * n + 1) + w (3 * n)) (s + w (3 * n + 2) + w (3 * n + 1) + w (3 * n) + r + 1) c t u = j
    simp only [e, Nat.mul_succ, sum_range_succ, lt_irrefl, false_and, if_false, a]
    clear ih e a
    refine ⟨by omega, fun l => ?_⟩
    --> l : j < 3 * n + 3
    --> ⊢ Hit (∑ i ∈ range (3 * n), w i + w (3 * n) + w (3 * n + 1) + w (3 * n + 2)) (w j) fun r => (if ⟪⟫ < s + r + 1 ∧ s + r + 1 ≤ s + w (3 * n + 2) + w (3 * n + 1) + w (3 * n) then 3 * n + if s + r + 1 ≤ s + w (3 * n + 2) then 2 else if s + r + 1 ≤ s + w (3 * n + 2) + w (3 * n + 1) then 1 else ⟪⟫ else Adscan n (s + w (3 * n + 2) + w (3 * n + 1) + w (3 * n)) (s + r + 1) c t u) = j
    obtain l | rfl | rfl | rfl : j < 3 * n ∨ j = 3 * n ∨ j = 3 * n + 1 ∨ j = 3 * n + 2 := by omega
    · obtain ⟨o, l, h⟩ := b l
      --> o : ℕ;  l : o + w j ≤ ∑ i ∈ range (3 * n), w i
      --> h : ∀ r < w j, (fun r => Adscan n (s + w (3 * n + 2) + w (3 * n + 1) + w (3 * n)) (s + w (3 * n + 2) + w (3 * n + 1) + w (3 * n) + r + 1) c t u = j) (o + r)
      exact ⟨w (3 * n + 2) + w (3 * n + 1) + w (3 * n) + o, by omega, fun r l => (if_neg (by omega)).trans (by simpa only [add_assoc] using h r l)⟩
    --> ⊢ Hit … (w (3 * n)) fun r => … = 3 * n
    exacts [⟨w (3 * n + 2) + w (3 * n + 1), by grind⟩, ⟨w (3 * n + 2), by grind⟩, ⟨0, by grind⟩]
keep_only … (104 numbers)  in
lemma Face.nine (F : Face) : let c := Across (F.r 0) (F.r 1) (ee 27 F.rim); ∃ j < 27, c + j = F.cross ∧ ∀ k < 2, leg9 c j (Anine c (Amt (F.r 0) (F.r 1) k)) = F.arm k := by
  have e (a b c d e f g h i j k l : Z3) (t) (ht : t < 729) : let n := d ::₃ e ::₃ f ::₃ g ::₃ h ::₃ i ::₃ ⟪j, k, l⟫
      leg9 (0 ::₃ 0 ::₃ 0 ::₃ n) ⟪a, b, c⟫ (Anine (0 ::₃ 0 ::₃ 0 ::₃ n) t) = Aleg (a ::₃ b ::₃ c ::₃ n) t := by
    have g (n) : 2 * (j ::₃ n) % 3 = 2 * j.val % 3 := by rw [trit_def]; /-> ⊢ 2 * (ZMod.val j + 3 * n) % 3 = 2 * ZMod.val j % 3 -/ omega
    --> ⊢ let n := ⟪d, e, f, g✝, h, i, j, k, l⟫; …
    have z : ∀ j a : Z3, (2 * j.val % 3 + ⟪a⟫) % 3 = ⟪act (2 * j.val % 3) a⟫ := by simp only [trit_def]; /-> ⊢ ∀ (j a : Z3), (2 * ZMod.val j % 3 + (ZMod.val a + 3 * ⟪⟫)) % 3 = ZMod.val (act (2 * ZMod.val j % 3) a) + 3 * ⟪⟫ -/ decide
    rw [← Nat.mod_eq_of_lt ht, ← trit_eta t, ← trit_eta (t / 3), ← trit_eta (t / 3 / 3), ← trit_eta (t / 3 / 3 / 3), ← trit_eta (t / 3 / 3 / 3 / 3), ← trit_eta (t / 3 / 3 / 3 / 3 / 3)]
    simp only [Aleg]
    split_ifs with h <;> rows [leg9, Anine, g, z] at h ⊢
    --> h : j = 0  ⊢ (long)
    simp only [h, ZMod.val_zero, Nat.cast_zero, mul_zero, zero_add]
  refine ⟨F.w.1 ::₉ ⟪F.w.2.1⟫, by trits [], by rows [Across, ee, Face.rim, Face.cross, win], fun k l => ?_⟩
  --> k : ℕ;  l : k < 2
  --> ⊢ leg9 (Across (↑(F.r ⟪⟫)) (↑(F.r 1)) (ee 27 F.rim)) ⟪F.w.1.1, F.w.1.2, F.w.2.1⟫ (Anine (Across (↑(F.r ⟪⟫)) (↑(F.r 1)) (ee 27 F.rim)) (Amt (↑(F.r ⟪⟫)) (↑(F.r 1)) k)) = F.arm k
  have : Amt (F.r 0) (F.r 1) k < 729 := by interval_cases k <;> rows [Amt, Asheet]
  rw [Face.arm]; generalize Amt _ _ k = t at this
  --> t : ℕ;  this : t < 729  ⊢ leg9 … ⟪F.w.1.1, F.w.1.2, F.w.2.1⟫ (Anine … t) = Aleg F.cross t
  rows [Across, ee, Face.rim, Face.cross, win, e, this]
include H
keep_only … (172 numbers)  in
lemma Pos.arms (P : Pos 27 p w a b) (f : F.End) (n) (k : w = F.rim ∧ a = F.r 0 ∧ b = F.r 1) (hD : Aceil (dang (p / 12) * Ax2 n (p / 12)) 4194304 ≤ D) :
    Go [32 + n] (F.tip + 2 * F.hub + 4536 - 22 * ln 2) D (Ax2 n (p / 12)) (Aarms · n (p + 1743126480 * D) = F.cross) := fun z => by
  --> ⊢ ⟪⟫ < D ∧ Has [32 + n] (F.tip + 2 * F.hub + 4536 - 22 * ln 2 + ln ↑(Ax2 n (p / 12)) - ln ↑D) fun x => Aarms x n (p + 1743126480 * D) = F.cross
  have S := P.split D
  --> S : have s := p + 1743126480 * D; s / 1743126480 = D ∧ s % 1743126480 = p ∧ s % 12 = p % 12 ∧ s % 6 = p % 12 % 6 ∧ (⟪⟫ < D → ¬s < 1743126480)
  obtain @⟨g, i, w, a, b, hg, r⟩ := P
  --> g i : ℕ;  hg : g < 12;  r : Rep i a b
  --> hD : Aceil (dang ((g + 12 * st 27 w a i) / 12) * Ax2 n ((g + 12 * st 27 w a i) / 12)) 4194304 ≤ D
  --> z : ⟪⟫ < Ax2 n ((g + 12 * st 27 w a i) / 12)
  --> S : have s := g + 12 * st 27 w a i + 1743126480 * D; s / 1743126480 = D ∧ s % 1743126480 = g + 12 * st 27 w a i ∧ s % 12 = (g + 12 * st 27 w a i) % 12 ∧ s % 6 = (g + 12 * st 27 w a i) % 12 % 6 ∧ (⟪⟫ < D → ¬s < 1743126480)
  --> k : g ⋆ w = F.rim ∧ g ⋆ a = F.r ⟪⟫ ∧ g ⋆ b = F.r 1
  --> ⊢ ⟪⟫ < D ∧ Has [32 + n] (… + ln ↑(Ax2 n ((g + 12 * st 27 w a i) / 12)) - ln ↑D) fun x => Aarms x n (g + 12 * st 27 w a i + 1743126480 * D) = F.cross
  obtain ⟨hi, I⟩ := map_inv hg
  --> hi : Ainv g < 12;  I : ∀ (a : Row), g ⋆ Ainv g ⋆ a = a ∧ Ainv g ⋆ g ⋆ a = a
  obtain ⟨F, e, rfl⟩ : ∃ G : Face, G.End ∧ G.move g = F := ⟨_, (f.move H hi).1, by
    --> ⊢ (F.move (Ainv g)).move g = F
    simp only [Face.move, I, show ∀ p, pd g (pd (Ainv g) p) = p from fun p => congrArg Row.x (I ⟨p, p, p, p, 0⟩).1]⟩
  --> ⊢ ⟪⟫ < D ∧ Has [32 + n] ((F.move g).tip + 2 * (F.move g).hub + 4536 - 22 * ln 2 + … - ln ↑D) fun x => … = (F.move g).cross
  rw [show (F.move g).rim = g ⋆ F.rim by simp only [Face.rim, Face.move, Sw.S.map, ite_self, zero_mul]] at k
  --> k : g ⋆ w = g ⋆ F.rim ∧ g ⋆ a = (F.move g).r ⟪⟫ ∧ g ⋆ b = (F.move g).r 1
  simp only [Face.move, (Function.LeftInverse.injective (I · |>.2)).eq_iff] at k
  --> k : w = F.rim ∧ a = F.r ⟪⟫ ∧ b = F.r 1
  obtain ⟨⟨rfl, rfl, rfl⟩, -, c, t⟩ := k, e.move H hg
  --> hD : Aceil (dang ((g + 12 * st 27 F.rim (F.r ⟪⟫) i) / 12) * Ax2 n ((g + 12 * st 27 F.rim (F.r ⟪⟫) i) / 12)) 4194304 ≤ D
  --> z : ⟪⟫ < Ax2 n ((g + 12 * st 27 F.rim (F.r ⟪⟫) i) / 12)
  --> S : have s := g + 12 * st 27 F.rim (F.r ⟪⟫) i + 1743126480 * D; s / 1743126480 = D ∧ s % 1743126480 = g + 12 * st 27 F.rim (F.r ⟪⟫) i ∧ s % 12 = (g + 12 * st 27 F.rim (F.r ⟪⟫) i) % 12 ∧ s % 6 = (g + 12 * st 27 F.rim (F.r ⟪⟫) i) % 12 % 6 ∧ (⟪⟫ < D → ¬s < 1743126480)
  --> r : Rep i (F.r ⟪⟫) (F.r 1);  c : Ash (g % 6) F.cross % 531441 = (F.move g).cross
  --> t : (F.move g).tip = F.tip ∧ (F.move g).hub = F.hub
  --> ⊢ ⟪⟫ < D ∧ Has [32 + n] (… + ln ↑(Ax2 n ((g + 12 * st 27 F.rim (F.r ⟪⟫) i) / 12)) - ln ↑D) fun x => Aarms x n (g + 12 * st 27 F.rim (F.r ⟪⟫) i + 1743126480 * D) = (F.move g).cross
  simp only [digits hg, dang, r.get, t, Adang] at hD z ⊢
  --> hD : Aceil ((Adscan 9 ⟪⟫ ⟪⟫ (Across (↑(F.r ⟪⟫)) (↑(F.r 1)) (ee 27 F.rim)) (Anine (Across (↑(F.r ⟪⟫)) (↑(F.r 1)) (ee 27 F.rim)) (Amt ↑(F.r ⟪⟫) ↑(F.r 1) ⟪⟫)) (Anine (Across (↑(F.r ⟪⟫)) (↑(F.r 1)) (ee 27 F.rim)) (Amt (↑(F.r ⟪⟫)) (↑(F.r 1)) 1)) - 27) * Ax2 n (st 27 F.rim (F.r ⟪⟫) i)) 4194304 ≤ D
  --> z : ⟪⟫ < Ax2 n (st 27 F.rim (F.r ⟪⟫) i)
  --> ⊢ ⟪⟫ < D ∧ Has [32 + n] (F.tip + 2 * F.hub + 4536 - 22 * ln 2 + ln ↑(Ax2 n (st 27 F.rim (F.r ⟪⟫) i)) - ln ↑D) …
  obtain ⟨j, l, k, m⟩ := F.nine
  --> j : ℕ;  l : j < 27;  k : Across (↑(F.r ⟪⟫)) (↑(F.r 1)) (ee 27 F.rim) + j = F.cross
  --> m : ∀ k < 2, leg9 (Across (↑(F.r ⟪⟫)) (↑(F.r 1)) (ee 27 F.rim)) j (Anine (Across (↑(F.r ⟪⟫)) (↑(F.r 1)) (ee 27 F.rim)) (Amt (↑(F.r ⟪⟫)) (↑(F.r 1)) k)) = F.arm k
  have this (c t u) : Hit (Adscan 9 0 0 c t u - 27) (dw c t u j) fun r => Adscan 9 0 (r + 1) c t u = j := by
    obtain ⟨s, h⟩ := dscan c t u j 9 0
    --> s : Adscan 9 ⟪⟫ ⟪⟫ c t u = ⟪⟫ + ∑ i ∈ range (3 * 9), dw c t u i + 27
    --> h : j < 3 * 9 → Hit (∑ i ∈ range (3 * 9), dw c t u i) (dw c t u j) fun r => Adscan 9 ⟪⟫ (⟪⟫ + r + 1) c t u = j
    simpa only [s, zero_add, Nat.add_sub_cancel] using h l
  refine (((this ..).div _).go (x := F.tip + 2 * F.hub + 4536) (32 + n) D _ 22 (le_ceil (by decide) hD) ?_ z).elim
    fun z h => ⟨z, h.mono (fun d h => ?_) (by simp)⟩
  --> ⊢ ex (F.tip + 2 * F.hub + 4536) * ↑(Ax2 n (st 27 F.rim (F.r ⟪⟫) i)) ≤ ↑(dw (Across (↑(F.r ⟪⟫)) (↑(F.r 1)) (ee 27 F.rim)) (Anine (Across (↑(F.r ⟪⟫)) (↑(F.r 1)) (ee 27 F.rim)) (Amt ↑(F.r ⟪⟫) ↑(F.r 1) ⟪⟫)) (Anine (Across (↑(F.r ⟪⟫)) (↑(F.r 1)) (ee 27 F.rim)) (Amt (↑(F.r ⟪⟫)) (↑(F.r 1)) 1)) j * Ax2 n (st 27 F.rim (F.r ⟪⟫) i))
  · have := congrArg (Nat.cast (R := ℝ)) (OkBase.cross F.cross (by trits [Face.cross, win])).2.1
    --> this : ↑(AC F.cross / 281474976710656 + 32768) = ↑(AC F.cross % 65536 + AC F.cross / 65536 % 65536 + AC (Atr F.cross) % 65536)
    simp only [k, dw, m, Nat.reduceLT, mul_eq_zero, or_self, e.2.2, if_false]
    --> ⊢ … ≤ ↑(AE (2 * (AC F.cross / 281474976710656) + F.arm ⟪⟫ + F.arm 1 - 61000) * Ax2 n (st 27 F.rim (F.r ⟪⟫) i))
    grw [Nat.cast_mul, ← le_AE]; gcongr
    --> ⊢ F.tip + 2 * F.hub + 4536 ≤ ↑(2 * (AC F.cross / 281474976710656) + F.arm ⟪⟫ + F.arm 1) - ↑61000
    push_cast [Face.tip, Face.hub, odd] at this ⊢; /-> this : ↑(AC F.cross / 281474976710656) + 32768 = ↑(AC F.cross % 65536) + ↑(AC F.cross / 65536 % 65536) + ↑(AC (Atr F.cross) % 65536)  ⊢ ↑(F.arm ⟪⟫) + ↑(F.arm 1) + 2 * (↑(AC (Atr F.cross) % 65536) - 32768) + 2 * (↑(AC F.cross % 65536) - 32768 + ↑(AC F.cross / 65536 % 65536)) + 4536 ≤ 2 * ↑(AC F.cross / 281474976710656) + ↑(F.arm ⟪⟫) + ↑(F.arm 1) - 61000 -/ linarith only [this]
  --> z : ⟪⟫ < D
  --> h✝ : Has [32 + n] (F.tip + 2 * F.hub + 4536 - ↑22 * ln 2 + ln ↑(Ax2 n (st 27 F.rim (F.r ⟪⟫) i)) - ln ↑D) fun d => Adscan 9 ⟪⟫ (randint d (32 + n) (2 ^ 22 * D) / Ax2 n (st 27 F.rim (F.r ⟪⟫) i) + 1) (Across (↑(F.r ⟪⟫)) (↑(F.r 1)) (ee 27 F.rim)) (Anine (Across (↑(F.r ⟪⟫)) (↑(F.r 1)) (ee 27 F.rim)) (Amt ↑(F.r ⟪⟫) ↑(F.r 1) ⟪⟫)) (Anine (Across (↑(F.r ⟪⟫)) (↑(F.r 1)) (ee 27 F.rim)) (Amt (↑(F.r ⟪⟫)) (↑(F.r 1)) 1)) = j
  --> d : Draw
  --> h : Adscan 9 ⟪⟫ (randint d (32 + n) (2 ^ 22 * D) / Ax2 n (st 27 F.rim (F.r ⟪⟫) i) + 1) (Across (↑(F.r ⟪⟫)) (↑(F.r 1)) (ee 27 F.rim)) (Anine (Across (↑(F.r ⟪⟫)) (↑(F.r 1)) (ee 27 F.rim)) (Amt ↑(F.r ⟪⟫) ↑(F.r 1) ⟪⟫)) (Anine (Across (↑(F.r ⟪⟫)) (↑(F.r 1)) (ee 27 F.rim)) (Amt (↑(F.r ⟪⟫)) (↑(F.r 1)) 1)) = j
  --> ⊢ Aarms d n (g + 12 * st 27 F.rim (F.r ⟪⟫) i + 1743126480 * D) = (F.move g).cross
  simp only [Nat.reducePow] at h
  --> h : Adscan 9 ⟪⟫ (randint d (32 + n) (4194304 * D) / Ax2 n (st 27 F.rim (F.r ⟪⟫) i) + 1) … … … = j
  simp only [Aarms, S, z, digits hg, r.get, if_false, h, (Nat.le_of_lt_succ l).not_gt, add_comm j, k, c]
omit [OkBase] [OkTrial] H in
lemma rules (f : F.Fine) (e : F.End) : type_of% (And.intro e.1 (And.intro e.2.1 f.live.2)) := ⟨e.1, e.2.1, f.live.2⟩
omit [OkBase] [OkTrial] H in
lemma Face.Glue.pos (k : F.Glue G) (h : Pos 27 p F.rim (F.r 0) (F.r 1)) : Pos 27 p G.rim (G.r 0) (G.r 1) := by
  unfold Glue at k; /-> k : F.w = G.w ∧ F.r ⟪⟫ = G.r ⟪⟫ ∧ F.r 1 = G.r 1 ∧ (F.r 2).x = (G.r 2).x -/ simpa only [rim, k] using h
keep_only … (156 numbers)  in
lemma east (f : F.Fine) (g : G.Fine) (k : F.Glue G) (e : G.End) : ∃ s t u, Ends s (G.r 0) (G.r 1) ∧ Ends t (G.r 2) (G.r 3) ∧ Ends u (G.r 4) (G.r 3) ∧
    Has [30, 28, 29, 26, 27, 32, 24, 25, 22, 23, 20, 21] (AXO 10 + AXO 11 + AXO 12 + AXO 13 + AXO 14 + F.near + G.near + G.next + G.tip + 2 * G.hub + 195072 +
      Au 1 (G.r 4) (G.r 3) - Au 0 (F.r 3) (F.r 2) - gg 0 (F.r 3) (F.r 2) - AOFF (min 1 (F.r 2).b.val) - 252 * ln 2 - 0.0001) fun d =>
    let p := Acan 0 (F.r 3) (F.r 2) 0
    Amirror d 0 (p + 1743126480 * Aden 0 (p / 12)) = s ∧ Aarms d 0 s = G.cross ∧ Arow d 11 (Aleave d 0 s) = t ∧ Arow d 10 t = u := by
  have u := rules f (k.eq.2.2.2.2.2 e); have v := rules g e
  --> u : (F.r ⟪⟫).v.1 = (F.r ⟪⟫).u.1 ∧ (F.r 1).v.1 = (F.r 1).u.1 ∧ Tri F.w.2.2 (F.r 2).x.1 (F.r 3).x.2
  --> v : (G.r ⟪⟫).v.1 = (G.r ⟪⟫).u.1 ∧ (G.r 1).v.1 = (G.r 1).u.1 ∧ Tri G.w.2.2 (G.r 2).x.1 (G.r 3).x.2
  have p0 := Pos.start f.five.1.ok.2.1 f.five.1.ok.1 f.five.1.1.symm F.rim
  --> p0 : Pos 1 (Acan ⟪⟫ ↑(F.r 3) ↑(F.r 2) ⟪⟫) F.rim (F.r 3) (F.r 2)
  obtain ⟨l0, L⟩ := p0.schur two_pos
  --> l0 : (if ⟪⟫ = ⟪⟫ then Ax4 ⟪⟫ (Acan ⟪⟫ ↑(F.r 3) ↑(F.r 2) ⟪⟫ / 12) + Ax4 ⟪⟫ (Acan ⟪⟫ ↑(F.r 3) ↑(F.r 2) ⟪⟫ / 12 + 1) + Ax4 ⟪⟫ (Acan ⟪⟫ ↑(F.r 3) ↑(F.r 2) ⟪⟫ / 12 + 2) else AX9 (Aix 5 (Acan ⟪⟫ ↑(F.r 3) ↑(F.r 2) ⟪⟫ / 12))) ≤ Aden ⟪⟫ (Acan ⟪⟫ ↑(F.r 3) ↑(F.r 2) ⟪⟫ / 12)
  --> L : ↑(Aden ⟪⟫ (Acan ⟪⟫ ↑(F.r 3) ↑(F.r 2) ⟪⟫ / 12)) ≤ ex (↑(Au ⟪⟫ ↑(F.r 3) ↑(F.r 2)) + ↑(gg ⟪⟫ (F.r 3) (F.r 2)) + ↑(AOFF (if ⟪⟫ = 1 then 2 else 1 ⊓ ZMod.val (F.r 2).b)) - 65536 + 1e-4)
  obtain ⟨s1, p1, g1⟩ := p0.mirror 0 ((if_pos rfl).ge.trans l0)
  --> s1 : ℕ;  p1 : Pos 3 s1 F.rim (F.r 3) (F.r 2)
  --> g1 : Go [30 + ⟪⟫] 0 (Aden ⟪⟫ (Acan ⟪⟫ ↑(F.r 3) ↑(F.r 2) ⟪⟫ / 12)) (Ax4 ⟪⟫ (s1 / 12)) fun d => Amirror d ⟪⟫ (Acan ⟪⟫ ↑(F.r 3) ↑(F.r 2) ⟪⟫ + 1743126480 * Aden ⟪⟫ (Acan ⟪⟫ ↑(F.r 3) ↑(F.r 2) ⟪⟫ / 12)) = Arow d (13 - 6 * ⟪⟫) (Arow d (14 - 6 * ⟪⟫) (s1 + 1743126480 * Ax4 ⟪⟫ (s1 / 12)))
  obtain ⟨_, _, p2, l2, g2⟩ := step (f.good 1).symm 14 4 p1 u (le_refl (Ax4 0 (s1 / 12)))
  --> p2 : Pos (Ane ((4 - 1) % 4)) w✝¹ F.rim (if 4 = 3 ∨ 14 % 5 = ⟪⟫ then F.r 1 else F.r (1 + 1)) (if 4 = 3 ∨ 14 % 5 = ⟪⟫ then F.r (1 + 1) else F.r 1)
  --> l2 : worth 14 (dang (w✝¹ / 12)) (Aix (if 14 % 5 = ⟪⟫ then ⟪⟫ else 4 - 1) (w✝¹ / 12)) ≤ w✝
  --> g2 : Go [2 * 14, 2 * 14 + 1] (↑(opt 14 4 F.rim (F.r (1 + 2)) (F.r (1 + 1)) (F.r 1)) + ↑(AWY (win Row.y (F.r 1) (F.r (1 + 1)) (F.r (1 + 2)))) + 25000 - 46 * ln 2) (Ax4 ⟪⟫ (s1 / 12)) w✝ fun x => Arow x 14 (s1 + 1743126480 * Ax4 ⟪⟫ (s1 / 12)) = w✝¹ + 1743126480 * w✝
  obtain ⟨s3, _, p3, l3, g3⟩ := step (f.good 0).symm 13 3 p2 u l2
  --> p2 : Pos (Ane ((4 - 1) % 4)) w✝² F.rim … …
  --> l2 : worth 14 (dang (w✝² / 12)) (Aix (if 14 % 5 = ⟪⟫ then ⟪⟫ else 4 - 1) (w✝² / 12)) ≤ w✝¹
  --> g2 : Go [2 * 14, 2 * 14 + 1] … (Ax4 ⟪⟫ (s1 / 12)) w✝¹ fun x => … = w✝² + 1743126480 * w✝¹;  s3 : ℕ
  --> p3 : Pos (Ane ((3 - 1) % 4)) s3 F.rim (if 3 = 3 ∨ 13 % 5 = ⟪⟫ then F.r ⟪⟫ else F.r (⟪⟫ + 1)) (if 3 = 3 ∨ 13 % 5 = ⟪⟫ then F.r (⟪⟫ + 1) else F.r ⟪⟫)
  --> l3 : worth 13 (dang (s3 / 12)) (Aix (if 13 % 5 = ⟪⟫ then ⟪⟫ else 3 - 1) (s3 / 12)) ≤ w✝
  --> g3 : Go [2 * 13, 2 * 13 + 1] (↑(opt 13 3 F.rim (F.r (⟪⟫ + 2)) (F.r (⟪⟫ + 1)) (F.r ⟪⟫)) + ↑(AWY (win Row.y (F.r ⟪⟫) (F.r (⟪⟫ + 1)) (F.r (⟪⟫ + 2)))) + 25000 - 46 * ln 2) w✝¹ w✝ fun x => Arow x 13 (w✝² + 1743126480 * w✝¹) = s3 + 1743126480 * w✝
  replace p3 := k.pos p3
  --> p3 : Pos 27 s3 G.rim (G.r ⟪⟫) (G.r 1)
  obtain ⟨_, _, p5, l5, g5⟩ := step (g.good 0) 12 2 p3 v (le_refl (Ax2 0 (s3 / 12)))
  --> p2 : Pos (Ane ((4 - 1) % 4)) w✝⁴ F.rim … …
  --> l2 : worth 14 (dang (w✝⁴ / 12)) (Aix (if 14 % 5 = ⟪⟫ then ⟪⟫ else 4 - 1) (w✝⁴ / 12)) ≤ w✝³
  --> g2 : Go [2 * 14, 2 * 14 + 1] … (Ax4 ⟪⟫ (s1 / 12)) w✝³ fun x => … = w✝⁴ + 1743126480 * w✝³
  --> l3 : worth 13 (dang (s3 / 12)) (Aix (if 13 % 5 = ⟪⟫ then ⟪⟫ else 3 - 1) (s3 / 12)) ≤ w✝²
  --> g3 : Go [2 * 13, 2 * 13 + 1] … w✝³ w✝² fun x => Arow x 13 (w✝⁴ + 1743126480 * w✝³) = s3 + 1743126480 * w✝²
  --> p5 : Pos (Ane ((2 - 1) % 4)) w✝¹ G.rim (if 2 = 3 ∨ 12 % 5 = ⟪⟫ then G.r (⟪⟫ + 2) else G.r (⟪⟫ + 1)) (if 2 = 3 ∨ 12 % 5 = ⟪⟫ then G.r (⟪⟫ + 1) else G.r (⟪⟫ + 2))
  --> l5 : worth 12 (dang (w✝¹ / 12)) (Aix (if 12 % 5 = ⟪⟫ then ⟪⟫ else 2 - 1) (w✝¹ / 12)) ≤ w✝
  --> g5 : Go [2 * 12, 2 * 12 + 1] (↑(opt 12 2 G.rim (G.r ⟪⟫) (G.r (⟪⟫ + 1)) (G.r (⟪⟫ + 2))) + ↑(AWY (win Row.y (G.r (⟪⟫ + 2)) (G.r (⟪⟫ + 1)) (G.r ⟪⟫))) + 25000 - 46 * ln 2) (Ax2 ⟪⟫ (s3 / 12)) w✝ fun x => Arow x 12 (s3 + 1743126480 * Ax2 ⟪⟫ (s3 / 12)) = w✝¹ + 1743126480 * w✝
  obtain ⟨_, _, p6, l6, g6⟩ := step (g.good 1) 11 1 p5 v l5
  --> p2 : Pos (Ane ((4 - 1) % 4)) w✝⁶ F.rim … …
  --> l2 : worth 14 (dang (w✝⁶ / 12)) (Aix (if 14 % 5 = ⟪⟫ then ⟪⟫ else 4 - 1) (w✝⁶ / 12)) ≤ w✝⁵
  --> g2 : Go [2 * 14, 2 * 14 + 1] … (Ax4 ⟪⟫ (s1 / 12)) w✝⁵ fun x => … = w✝⁶ + 1743126480 * w✝⁵
  --> l3 : worth 13 (dang (s3 / 12)) (Aix (if 13 % 5 = ⟪⟫ then ⟪⟫ else 3 - 1) (s3 / 12)) ≤ w✝⁴
  --> g3 : Go [2 * 13, 2 * 13 + 1] … w✝⁵ w✝⁴ fun x => Arow x 13 (w✝⁶ + 1743126480 * w✝⁵) = s3 + 1743126480 * w✝⁴
  --> p5 : Pos (Ane ((2 - 1) % 4)) w✝³ G.rim … …
  --> l5 : worth 12 (dang (w✝³ / 12)) (Aix (if 12 % 5 = ⟪⟫ then ⟪⟫ else 2 - 1) (w✝³ / 12)) ≤ w✝²
  --> g5 : Go [2 * 12, 2 * 12 + 1] … (Ax2 ⟪⟫ (s3 / 12)) w✝² fun x => … = w✝³ + 1743126480 * w✝²
  --> p6 : Pos (Ane ((1 - 1) % 4)) w✝¹ G.rim (if 1 = 3 ∨ 11 % 5 = ⟪⟫ then G.r (1 + 2) else G.r (1 + 1)) (if 1 = 3 ∨ 11 % 5 = ⟪⟫ then G.r (1 + 1) else G.r (1 + 2))
  --> l6 : worth 11 (dang (w✝¹ / 12)) (Aix (if 11 % 5 = ⟪⟫ then ⟪⟫ else 1 - 1) (w✝¹ / 12)) ≤ w✝
  --> g6 : Go [2 * 11, 2 * 11 + 1] (↑(opt 11 1 G.rim (G.r 1) (G.r (1 + 1)) (G.r (1 + 2))) + ↑(AWY (win Row.y (G.r (1 + 2)) (G.r (1 + 1)) (G.r 1))) + 25000 - 46 * ln 2) w✝² w✝ fun x => Arow x 11 (w✝³ + 1743126480 * w✝²) = w✝¹ + 1743126480 * w✝
  obtain ⟨_, _, p7, l7, g7⟩ := step (g.good 2) 10 0 p6 v l6
  --> p2 : Pos (Ane ((4 - 1) % 4)) w✝⁸ F.rim … …
  --> l2 : worth 14 (dang (w✝⁸ / 12)) (Aix (if 14 % 5 = ⟪⟫ then ⟪⟫ else 4 - 1) (w✝⁸ / 12)) ≤ w✝⁷
  --> g2 : Go [2 * 14, 2 * 14 + 1] … (Ax4 ⟪⟫ (s1 / 12)) w✝⁷ fun x => … = w✝⁸ + 1743126480 * w✝⁷
  --> l3 : worth 13 (dang (s3 / 12)) (Aix (if 13 % 5 = ⟪⟫ then ⟪⟫ else 3 - 1) (s3 / 12)) ≤ w✝⁶
  --> g3 : Go [2 * 13, 2 * 13 + 1] … w✝⁷ w✝⁶ fun x => Arow x 13 (w✝⁸ + 1743126480 * w✝⁷) = s3 + 1743126480 * w✝⁶
  --> p5 : Pos (Ane ((2 - 1) % 4)) w✝⁵ G.rim … …
  --> l5 : worth 12 (dang (w✝⁵ / 12)) (Aix (if 12 % 5 = ⟪⟫ then ⟪⟫ else 2 - 1) (w✝⁵ / 12)) ≤ w✝⁴
  --> g5 : Go [2 * 12, 2 * 12 + 1] … (Ax2 ⟪⟫ (s3 / 12)) w✝⁴ fun x => … = w✝⁵ + 1743126480 * w✝⁴
  --> p6 : Pos (Ane ((1 - 1) % 4)) w✝³ G.rim … …
  --> l6 : worth 11 (dang (w✝³ / 12)) (Aix (if 11 % 5 = ⟪⟫ then ⟪⟫ else 1 - 1) (w✝³ / 12)) ≤ w✝²
  --> g6 : Go [2 * 11, 2 * 11 + 1] … w✝⁴ w✝² fun x => Arow x 11 (w✝⁵ + 1743126480 * w✝⁴) = w✝³ + 1743126480 * w✝²
  --> p7 : Pos (Ane ((⟪⟫ - 1) % 4)) w✝¹ G.rim (if ⟪⟫ = 3 ∨ 10 % 5 = ⟪⟫ then G.r (2 + 2) else G.r (2 + 1)) (if ⟪⟫ = 3 ∨ 10 % 5 = ⟪⟫ then G.r (2 + 1) else G.r (2 + 2))
  --> l7 : worth 10 (dang (w✝¹ / 12)) (Aix (if 10 % 5 = ⟪⟫ then ⟪⟫ else ⟪⟫ - 1) (w✝¹ / 12)) ≤ w✝
  --> g7 : Go [2 * 10, 2 * 10 + 1] (↑(opt 10 ⟪⟫ G.rim (G.r 2) (G.r (2 + 1)) (G.r (2 + 2))) + ↑(AWY (win Row.y (G.r (2 + 2)) (G.r (2 + 1)) (G.r 2))) + 25000 - 46 * ln 2) w✝² w✝ fun x => Arow x 10 (w✝³ + 1743126480 * w✝²) = w✝¹ + 1743126480 * w✝
  have g4 := (p3.arms H e 0 ⟨rfl, rfl, rfl⟩ (dens l3)).and <| g5.and <| g6.and g7
  obtain ⟨z, h⟩ := (g1.and <| g2.and <| g3.and g4).has p7 1 L (dens l7)
  --> z : ⟪⟫ < w✝
  refine ⟨_, _, _, p3.ends (g4 z).1, p6.ends (g7 z).1, p7.ends z, h.mono (fun d h => ?_) ?_ (by decide)⟩
  --> d : Draw
  --> ⊢ let p := Acan ⟪⟫ ↑(F.r 3) ↑(F.r 2) ⟪⟫; … = s3 + 1743126480 * w✝⁶ ∧ Aarms d ⟪⟫ (s3 + 1743126480 * w✝⁶) = G.cross ∧ Arow d 11 (Aleave d ⟪⟫ (s3 + 1743126480 * w✝⁶)) = w✝³ + 1743126480 * w✝² ∧ Arow d 10 (w✝³ + 1743126480 * w✝²) = w✝¹ + 1743126480 * w✝
  · trits [] at h; trits [Aleave, p3.split, h]
  have r (i j) := Face.AWY_rev (G.r i).y (G.r j).y
  --> r : ∀ (i j : ℕ) (r : Dom), AWY ⟪(G.r i).y.1, (G.r i).y.2, (G.r j).y.1, (G.r j).y.2, r.1, r.2⟫ = AWY ⟪r.1, r.2, (G.r j).y.1, (G.r j).y.2, (G.r i).y.1, (G.r i).y.2⟫
  --> ⊢ (long)
  trits [opt, Face.near, Face.next, Face.rim, win, r 2 1, r 3 2, r 4 3, or_true]
  push_cast; linarith only []
keep_only … (159 numbers)  in
lemma west (f : F.Fine) (g : G.Fine) (k : F.Glue G) (e : G.End) : ∃ r s t, Ends r (F.r 3) (F.r 2) ∧ Ends s (G.r 0) (G.r 1) ∧ Ends t (G.r 3) (G.r 2) ∧
    Has [18, 19, 31, 16, 17, 14, 15, 33, 12, 13, 10, 11] (AXO 5 + AXO 6 + AXO 7 + AXO 8 + AXO 9 + F.near + G.near + F.next + G.tip + 2 * G.hub + 195072 +
      Au 0 (G.r 3) (G.r 2) - Au 1 (F.r 4) (F.r 3) - gg 1 (F.r 4) (F.r 3) - AOFF 2 - 252 * ln 2 - 0.0001) fun d =>
    let p := Acan 0 (F.r 4) (F.r 3) 0
    Arow d 9 (p + 1743126480 * Aden 1 (p / 12)) = r ∧ Amirror d 1 r = s ∧ Aarms d 1 s = G.cross ∧ Arow d 5 (Aleave d 1 s) = t := by
  have u := rules f (k.eq.2.2.2.2.2 e); have v := rules g e
  --> u : (F.r ⟪⟫).v.1 = (F.r ⟪⟫).u.1 ∧ (F.r 1).v.1 = (F.r 1).u.1 ∧ Tri F.w.2.2 (F.r 2).x.1 (F.r 3).x.2
  --> v : (G.r ⟪⟫).v.1 = (G.r ⟪⟫).u.1 ∧ (G.r 1).v.1 = (G.r 1).u.1 ∧ Tri G.w.2.2 (G.r 2).x.1 (G.r 3).x.2
  have p := Pos.start f.five.1.ok.2.2 f.five.1.ok.2.1 f.five.1.2.1 F.rim
  --> p : Pos 1 (Acan ⟪⟫ ↑(F.r 4) ↑(F.r 3) ⟪⟫) F.rim (F.r 4) (F.r 3)
  obtain ⟨l, L⟩ := p.schur one_lt_two
  --> l : (if 1 = ⟪⟫ then Ax4 ⟪⟫ (Acan ⟪⟫ ↑(F.r 4) ↑(F.r 3) ⟪⟫ / 12) + Ax4 ⟪⟫ (Acan ⟪⟫ ↑(F.r 4) ↑(F.r 3) ⟪⟫ / 12 + 1) + Ax4 ⟪⟫ (Acan ⟪⟫ ↑(F.r 4) ↑(F.r 3) ⟪⟫ / 12 + 2) else AX9 (Aix 5 (Acan ⟪⟫ ↑(F.r 4) ↑(F.r 3) ⟪⟫ / 12))) ≤ Aden 1 (Acan ⟪⟫ ↑(F.r 4) ↑(F.r 3) ⟪⟫ / 12)
  --> L : ↑(Aden 1 (Acan ⟪⟫ ↑(F.r 4) ↑(F.r 3) ⟪⟫ / 12)) ≤ ex (↑(Au 1 ↑(F.r 4) ↑(F.r 3)) + ↑(gg 1 (F.r 4) (F.r 3)) + ↑(AOFF (if 1 = 1 then 2 else 1 ⊓ ZMod.val (F.r 3).b)) - 65536 + 1e-4)
  obtain ⟨s, D, p0, l0, g0⟩ := step (f.good 2).symm 9 5 p u l
  --> s D : ℕ
  --> p0 : Pos (Ane ((5 - 1) % 4)) s F.rim (if 5 = 3 ∨ 9 % 5 = ⟪⟫ then F.r 2 else F.r (2 + 1)) (if 5 = 3 ∨ 9 % 5 = ⟪⟫ then F.r (2 + 1) else F.r 2)
  --> l0 : worth 9 (dang (s / 12)) (Aix (if 9 % 5 = ⟪⟫ then ⟪⟫ else 5 - 1) (s / 12)) ≤ D
  --> g0 : Go [2 * 9, 2 * 9 + 1] (↑(opt 9 5 F.rim (F.r (2 + 2)) (F.r (2 + 1)) (F.r 2)) + ↑(AWY (win Row.y (F.r 2) (F.r (2 + 1)) (F.r (2 + 2)))) + 25000 - 46 * ln 2) (Aden 1 (Acan ⟪⟫ ↑(F.r 4) ↑(F.r 3) ⟪⟫ / 12)) D fun x => Arow x 9 (Acan ⟪⟫ ↑(F.r 4) ↑(F.r 3) ⟪⟫ + 1743126480 * Aden 1 (Acan ⟪⟫ ↑(F.r 4) ↑(F.r 3) ⟪⟫ / 12)) = s + 1743126480 * D
  obtain ⟨s1, p1, g1⟩ := p0.mirror (D := D) 1 (by trits [Ax4, p0.succ]; /-> ⊢ AX8 (Aix 4 (s / 12)) + AX8 (Aix 4 (s / 12) + 1) + AX8 (Aix 4 (s / 12) + 2) ≤ D -/ exact dens l0)
  --> s1 : ℕ
  --> p1 : Pos 3 s1 F.rim (if 5 = 3 ∨ 9 % 5 = ⟪⟫ then F.r 2 else F.r (2 + 1)) (if 5 = 3 ∨ 9 % 5 = ⟪⟫ then F.r (2 + 1) else F.r 2)
  --> g1 : Go [30 + 1] 0 D (Ax4 1 (s1 / 12)) fun d => Amirror d 1 (s + 1743126480 * D) = Arow d (13 - 6 * 1) (Arow d (14 - 6 * 1) (s1 + 1743126480 * Ax4 1 (s1 / 12)))
  obtain ⟨_, _, p2, l2, g2⟩ := step (f.good 1).symm 8 4 p1 u (le_refl (Ax4 1 (s1 / 12)))
  --> p2 : Pos (Ane ((4 - 1) % 4)) w✝¹ F.rim (if 4 = 3 ∨ 8 % 5 = ⟪⟫ then F.r 1 else F.r (1 + 1)) (if 4 = 3 ∨ 8 % 5 = ⟪⟫ then F.r (1 + 1) else F.r 1)
  --> l2 : worth 8 (dang (w✝¹ / 12)) (Aix (if 8 % 5 = ⟪⟫ then ⟪⟫ else 4 - 1) (w✝¹ / 12)) ≤ w✝
  --> g2 : Go [2 * 8, 2 * 8 + 1] (↑(opt 8 4 F.rim (F.r (1 + 2)) (F.r (1 + 1)) (F.r 1)) + ↑(AWY (win Row.y (F.r 1) (F.r (1 + 1)) (F.r (1 + 2)))) + 25000 - 46 * ln 2) (Ax4 1 (s1 / 12)) w✝ fun x => Arow x 8 (s1 + 1743126480 * Ax4 1 (s1 / 12)) = w✝¹ + 1743126480 * w✝
  obtain ⟨s3, _, p3, l3, g3⟩ := step (f.good 0).symm 7 3 p2 u l2
  --> p2 : Pos (Ane ((4 - 1) % 4)) w✝² F.rim … …
  --> l2 : worth 8 (dang (w✝² / 12)) (Aix (if 8 % 5 = ⟪⟫ then ⟪⟫ else 4 - 1) (w✝² / 12)) ≤ w✝¹
  --> g2 : Go [2 * 8, 2 * 8 + 1] … (Ax4 1 (s1 / 12)) w✝¹ fun x => … = w✝² + 1743126480 * w✝¹;  s3 : ℕ
  --> p3 : Pos (Ane ((3 - 1) % 4)) s3 F.rim (if 3 = 3 ∨ 7 % 5 = ⟪⟫ then F.r ⟪⟫ else F.r (⟪⟫ + 1)) (if 3 = 3 ∨ 7 % 5 = ⟪⟫ then F.r (⟪⟫ + 1) else F.r ⟪⟫)
  --> l3 : worth 7 (dang (s3 / 12)) (Aix (if 7 % 5 = ⟪⟫ then ⟪⟫ else 3 - 1) (s3 / 12)) ≤ w✝
  --> g3 : Go [2 * 7, 2 * 7 + 1] (↑(opt 7 3 F.rim (F.r (⟪⟫ + 2)) (F.r (⟪⟫ + 1)) (F.r ⟪⟫)) + ↑(AWY (win Row.y (F.r ⟪⟫) (F.r (⟪⟫ + 1)) (F.r (⟪⟫ + 2)))) + 25000 - 46 * ln 2) w✝¹ w✝ fun x => Arow x 7 (w✝² + 1743126480 * w✝¹) = s3 + 1743126480 * w✝
  replace p3 := k.pos p3
  --> p3 : Pos 27 s3 G.rim (G.r ⟪⟫) (G.r 1)
  obtain ⟨_, _, p5, l5, g5⟩ := step (g.good 0) 6 2 p3 v (le_refl (Ax2 1 (s3 / 12)))
  --> p2 : Pos (Ane ((4 - 1) % 4)) w✝⁴ F.rim … …
  --> l2 : worth 8 (dang (w✝⁴ / 12)) (Aix (if 8 % 5 = ⟪⟫ then ⟪⟫ else 4 - 1) (w✝⁴ / 12)) ≤ w✝³
  --> g2 : Go [2 * 8, 2 * 8 + 1] … (Ax4 1 (s1 / 12)) w✝³ fun x => … = w✝⁴ + 1743126480 * w✝³
  --> l3 : worth 7 (dang (s3 / 12)) (Aix (if 7 % 5 = ⟪⟫ then ⟪⟫ else 3 - 1) (s3 / 12)) ≤ w✝²
  --> g3 : Go [2 * 7, 2 * 7 + 1] … w✝³ w✝² fun x => Arow x 7 (w✝⁴ + 1743126480 * w✝³) = s3 + 1743126480 * w✝²
  --> p5 : Pos (Ane ((2 - 1) % 4)) w✝¹ G.rim (if 2 = 3 ∨ 6 % 5 = ⟪⟫ then G.r (⟪⟫ + 2) else G.r (⟪⟫ + 1)) (if 2 = 3 ∨ 6 % 5 = ⟪⟫ then G.r (⟪⟫ + 1) else G.r (⟪⟫ + 2))
  --> l5 : worth 6 (dang (w✝¹ / 12)) (Aix (if 6 % 5 = ⟪⟫ then ⟪⟫ else 2 - 1) (w✝¹ / 12)) ≤ w✝
  --> g5 : Go [2 * 6, 2 * 6 + 1] (↑(opt 6 2 G.rim (G.r ⟪⟫) (G.r (⟪⟫ + 1)) (G.r (⟪⟫ + 2))) + ↑(AWY (win Row.y (G.r (⟪⟫ + 2)) (G.r (⟪⟫ + 1)) (G.r ⟪⟫))) + 25000 - 46 * ln 2) (Ax2 1 (s3 / 12)) w✝ fun x => Arow x 6 (s3 + 1743126480 * Ax2 1 (s3 / 12)) = w✝¹ + 1743126480 * w✝
  obtain ⟨_, _, p6, l6, g6⟩ := step (g.good 1) 5 1 p5 v l5
  --> p2 : Pos (Ane ((4 - 1) % 4)) w✝⁶ F.rim … …
  --> l2 : worth 8 (dang (w✝⁶ / 12)) (Aix (if 8 % 5 = ⟪⟫ then ⟪⟫ else 4 - 1) (w✝⁶ / 12)) ≤ w✝⁵
  --> g2 : Go [2 * 8, 2 * 8 + 1] … (Ax4 1 (s1 / 12)) w✝⁵ fun x => … = w✝⁶ + 1743126480 * w✝⁵
  --> l3 : worth 7 (dang (s3 / 12)) (Aix (if 7 % 5 = ⟪⟫ then ⟪⟫ else 3 - 1) (s3 / 12)) ≤ w✝⁴
  --> g3 : Go [2 * 7, 2 * 7 + 1] … w✝⁵ w✝⁴ fun x => Arow x 7 (w✝⁶ + 1743126480 * w✝⁵) = s3 + 1743126480 * w✝⁴
  --> p5 : Pos (Ane ((2 - 1) % 4)) w✝³ G.rim … …
  --> l5 : worth 6 (dang (w✝³ / 12)) (Aix (if 6 % 5 = ⟪⟫ then ⟪⟫ else 2 - 1) (w✝³ / 12)) ≤ w✝²
  --> g5 : Go [2 * 6, 2 * 6 + 1] … (Ax2 1 (s3 / 12)) w✝² fun x => … = w✝³ + 1743126480 * w✝²
  --> p6 : Pos (Ane ((1 - 1) % 4)) w✝¹ G.rim (if 1 = 3 ∨ 5 % 5 = ⟪⟫ then G.r (1 + 2) else G.r (1 + 1)) (if 1 = 3 ∨ 5 % 5 = ⟪⟫ then G.r (1 + 1) else G.r (1 + 2))
  --> l6 : worth 5 (dang (w✝¹ / 12)) (Aix (if 5 % 5 = ⟪⟫ then ⟪⟫ else 1 - 1) (w✝¹ / 12)) ≤ w✝
  --> g6 : Go [2 * 5, 2 * 5 + 1] (↑(opt 5 1 G.rim (G.r 1) (G.r (1 + 1)) (G.r (1 + 2))) + ↑(AWY (win Row.y (G.r (1 + 2)) (G.r (1 + 1)) (G.r 1))) + 25000 - 46 * ln 2) w✝² w✝ fun x => Arow x 5 (w✝³ + 1743126480 * w✝²) = w✝¹ + 1743126480 * w✝
  have g4 := (p3.arms H e 1 ⟨rfl, rfl, rfl⟩ (dens l3)).and <| g5.and g6
  have g1 := g1.and <| g2.and <| g3.and g4
  obtain ⟨z, h⟩ := (g0.and g1).has p6 0 L (dens l6)
  --> z : ⟪⟫ < w✝
  refine ⟨_, _, _, p0.ends (g1 z).1, p3.ends (g4 z).1, p6.ends z, h.mono (fun d h => ?_) ?_ (by decide)⟩
  --> d : Draw
  --> ⊢ let p := Acan ⟪⟫ ↑(F.r 4) ↑(F.r 3) ⟪⟫; … = s + 1743126480 * D ∧ Amirror d 1 (s + 1743126480 * D) = s3 + 1743126480 * w✝⁴ ∧ Aarms d 1 (s3 + 1743126480 * w✝⁴) = G.cross ∧ Arow d 5 (Aleave d 1 (s3 + 1743126480 * w✝⁴)) = w✝¹ + 1743126480 * w✝
  · trits [] at h; trits [Aleave, p3.split, h]
  have r (i j) := Face.AWY_rev (G.r i).y (G.r j).y
  --> r : ∀ (i j : ℕ) (r : Dom), AWY ⟪(G.r i).y.1, (G.r i).y.2, (G.r j).y.1, (G.r j).y.2, r.1, r.2⟫ = AWY ⟪r.1, r.2, (G.r j).y.1, (G.r j).y.2, (G.r i).y.1, (G.r i).y.2⟫
  --> ⊢ (long)
  trits [opt, Face.near, Face.next, Face.rim, win, r 2 1, r 3 2, or_true]
  push_cast; linarith only []
end Sw.S
end

section -- Z.A.SMain
keep_only … (400 numbers) 
/-! A trial gives each torus at least `Arate` times its weight. -/
namespace Sw.S
open Numerics Mir Finset Chance Prob Face
set_option maxHeartbeats 200000
noncomputable section
/-- `E` is the front face from the east, and `B` the back face from the west. -/
def Tor (z : Z3) (E B : Face) : Prop := E.Fine ∧ B.Fine ∧ E.rev.Glue B ∧ (B.rev.move (2 * z).val).Glue E ∧ E.End ∧ B.End
def out (E B : Face) (m : ℕ) : ℕ := let e := E.r; let b := B.r
  Aword m B.cross E.cross (b 0) (b 1) (e 7) (e 6) (e 5) (e 4) (e 3) (e 2) (e 1) (e 0) (b 2) (b 3) (b 4) (b 5) (b 6) (b 7)
def four (f : ℕ → ℕ) : Words := (f 729, f 81, f 1, f 9)
def gain (z : Z3) (p : Words) (d : Draw) : ℝ := if Atrial d 0 / 32 = z.val ∧ four (Atrial d) = p then (Atrial d 0 % 32 : ℕ) / 31 else 0
def ratio (F : Face) : ℝ := ln F.sum - F.level
variable {z : Z3} {E B : Face} {p : Words} {d : Draw}
lemma gain_nonneg : 0 ≤ gain z p d := ite_nonneg (by positivity) le_rfl
keep_only … (44 numbers)  in
lemma reads (m) : Uses (fun _ => True) (fun _ => False) (Atrial · m) := by
  have this (t s) : Uses (fun _ => True) (fun _ => False) (Arow · t s) := by uses
  --> this : ∀ (t s : ℕ), Uses (fun x => True) (fun x => False) fun x => Arow x t s
  uses
keep_only … (210 numbers)  in
lemma rate (h : 0 < Arate) (z : Z3) : Twist (ln Arate + 722 * ln 2 - ln 0.99999 + 0.001 - ln Aexponent + AOFF (min 1 z.val)) z := by
  have e : 0 < Aexponent := Real.exp_pos _
  have k := Arate.eq_1
  --> k : Arate = 0.99998 * Aexponent * min (↑(4096 - 2 * Ab1) / Real.exp (↑(AOFF ⟪⟫) / 2048)) (↑Ab1 / Real.exp (↑(AOFF 1) / 2048)) / 2 ^ 722
  generalize l : (min _ _ : ℝ) = m at k
  --> m : ℝ
  --> l : min (↑(4096 - 2 * Ab1) / Real.exp (↑(AOFF ⟪⟫) / 2048)) (↑Ab1 / Real.exp (↑(AOFF 1) / 2048)) = m
  --> k : Arate = 0.99998 * Aexponent * m / 2 ^ 722
  replace l := l.ge
  --> l : m ≤ min (↑(4096 - 2 * Ab1) / Real.exp (↑(AOFF ⟪⟫) / 2048)) (↑Ab1 / Real.exp (↑(AOFF 1) / 2048))
  have m0 : 0 < m := pos_of_mul_pos_right (pos_of_mul_pos_left (h.trans_eq k) (by positivity)) (by positivity)
  have n := (m0.trans_le l).trans_le (min_le_left ..)
  --> n : 0 < ↑(4096 - 2 * Ab1) / Real.exp (↑(AOFF ⟪⟫) / 2048)
  refine ⟨by_contra fun _ => by simp [show 4096 - 2 * Ab1 = 0 by omega] at n, ?_⟩
  --> ⊢ ex … ≤ ↑(if ZMod.val z = ⟪⟫ then 4096 - 2 * Ab1 else Ab1)
  have s : ex 0.001 ≤ 1.000001 := (Real.exp_bound_div_one_sub_of_interval (by norm_num) (by norm_num)).trans (by norm_num)
  refine le_trans (b := m * ex (AOFF (min 1 z.val))) ?_ ((le_div_iff₀ ex_pos).1 (l.trans ?_))
  --> ⊢ … ≤ m * ex ↑(AOFF (min 1 (ZMod.val z)))
  · rw [ex_add, ← Nat.cast_ofNat (n := 722), ← ln_pow]
    --> ⊢ ex (ln Arate + ln (2 ^ OfNat.ofNat 722) - ln 0.99999 + 1e-3 - ln Aexponent) * ex ↑(AOFF (min 1 (ZMod.val z))) ≤ m * ex ↑(AOFF (min 1 (ZMod.val z)))
    generalize t : (2 : ℝ) ^ 722 = T at k
    --> T : ℝ;  t : 2 ^ 722 = T;  k : Arate = 0.99998 * Aexponent * m / T
    --> ⊢ ex (ln Arate + ln T - ln 0.99999 + 1e-3 - ln Aexponent) * ex ↑(AOFF (min 1 (ZMod.val z))) ≤ m * ex ↑(AOFF (min 1 (ZMod.val z)))
    have : 0 < T := t ▸ pow_pos two_pos _
    gcongr
    --> ⊢ ex (ln Arate + ln T - ln 0.99999 + 1e-3 - ln Aexponent) ≤ m
    simp (disch := positivity) only [ex_sub, ex_add, ex_ln]
    --> ⊢ Arate * T / 0.99999 * ex 1e-3 / Aexponent ≤ m
    grw [s, k]; field_simp; /-> ⊢ 0.99998 * 1.000001 ≤ 0.99999 -/ norm_num
  --> ⊢ min (↑(4096 - 2 * Ab1) / Real.exp (↑(AOFF ⟪⟫) / 2048)) (↑Ab1 / Real.exp (↑(AOFF 1) / 2048)) ≤ … / ex ↑(AOFF (min 1 (ZMod.val z)))
  cases z.val; /-> ⊢ … ≤ ↑(if ⟪⟫ = ⟪⟫ then 4096 - 2 * Ab1 else Ab1) / ex ↑(AOFF (min 1 ⟪⟫)) -/ exacts [min_le_left .., (min_le_right ..).trans (by simp [ex])]
seal Anz Alive Alg Am AC Aleg Au Arow Amirror Aarms Aleave Atrial Ahalf3 Abridge brs Acoin Adither Arate edge
variable [OkBase] [OkTrial] (H : Edges)
include H
lemma level_move (h : B.Fine) (z : Z3) : Au 0 (z.val ⋆ B.r 3) (z.val ⋆ B.r 2) = Au 0 (B.r 3) (B.r 2) ∧ Au 1 (z.val ⋆ B.r 5) (z.val ⋆ B.r 6) = Au 1 (B.r 5) (B.r 6) :=
  have ⟨a, _, b⟩ := h.five
  ⟨Au_map a.ok.2.1 a.ok.1 a.1.symm shift.2.2.1 two_pos, Au_map b.ok.2.1 b.ok.2.2 b.2.1.symm shift.2.2.1 one_lt_two⟩
keep_only … (159 numbers)  in
lemma Tor.path (h : Tor z E B) (r : 0 < Arate) :
    Has (List.range' 0 37 ++ [41, 42]) (ln Arate + (E.wt + B.wt + E.tip + B.tip - 51972) + ratio E - ratio B - (Alg B.half B.rev.half - Am B.half B.rev.half)) fun d =>
    ∀ m, Atrial d m = if m > 0 then if randint d 40 2 = 0 then out E B m else out B (E.move z.val) m
      else Abyte d z.val B.half B.rev.half E.sum B.sum (Aexp E.level B.level) := by
  obtain ⟨e, b, gw, ge, ee, eb⟩ := h
  --> e : E.Fine;  b : B.Fine;  gw : E.rev.Glue B;  ge : (B.rev.move (ZMod.val (2 * z))).Glue E;  ee : E.End
  --> eb : B.End
  obtain ⟨s, t, u, hs, ht, hu, P1⟩ := east H e ((b.rev H).move H _).1 ge.eq.1 (ge.eq.2.2.2.2.2 ee)
  --> s t u : ℕ;  hs : Ends s ((B.rev.move (ZMod.val (2 * z))).r ⟪⟫) ((B.rev.move (ZMod.val (2 * z))).r 1)
  --> ht : Ends t ((B.rev.move (ZMod.val (2 * z))).r 2) ((B.rev.move (ZMod.val (2 * z))).r 3)
  --> hu : Ends u ((B.rev.move (ZMod.val (2 * z))).r 4) ((B.rev.move (ZMod.val (2 * z))).r 3)
  obtain ⟨v, w, x, hv, hw, hx, P2⟩ := west H (e.rev H) b gw eb
  --> v w x : ℕ;  hv : Ends v (E.rev.r 3) (E.rev.r 2);  hw : Ends w (B.r ⟪⟫) (B.r 1)
  --> hx : Ends x (B.r 3) (B.r 2)
  have i (r) : z.val ⋆ (2 * z).val ⋆ r = r := by rows [cancel]
  have f : Five (E.r 2) (E.r 3) (E.r 4) ((0 : Z3).val ⋆ E.r 5) ((0 : Z3).val ⋆ E.r 6) := by simpa only [ZMod.val_zero, map_zero] using e.five
  have P0 := e.five.six (rate r _) f.close.1
  --> P0 : Has [⟪⟫, 1, 2, 3] (ln 0.99999 + ln ↑(brs (E.r 2) (E.r 3) (E.r 5) (E.r 6)) + (ln Arate + 722 * ln 2 - ln 0.99999 + 1e-3 - ln Aexponent + ↑(AOFF (1 ⊓ ZMod.val (E.r 4).b)) + ↑(lw (E.r 2) (E.r 3) (E.r 4) (E.r 5) (E.r 6)) + ↑(gg ⟪⟫ (E.r 3) (E.r 2)) + ↑(gg 1 (E.r 5) (E.r 6)) + 158424 - ↑(ALH 409985) - 218 * ln 2)) fun d => ∀ (m : ℕ), Atrial d m = Afront d m ↑(E.r 2) ↑(E.r 3) ↑(E.r 4) ↑(E.r 5) ↑(E.r 6)
  have P3 := (@Five.close _ _ _ ((2 * z).val ⋆ B.r 5) ((2 * z).val ⋆ B.r 6) z _ _ (by rw [i, i]; exact b.five)).2
  have P4 : Has [36] _ (Acoin · 36 _ _ ≠ 0) := ⟨_, by unfold Acoin; uses; simp, (Acoin_near 36 (e.split H).1).1, fun _ => id⟩
  --> P4 : Has [36] (↑(Alg E.half E.rev.half) - ↑(Am E.half E.rev.half)) fun x => Acoin x 36 (Alg E.half E.rev.half) (Am E.half E.rev.half) ≠ ⟪⟫
  simp only [i, brs_right, level_move H b] at P3
  refine (P0.and <| P1.and <| P2.and <| P3.and P4).mono (fun d ⟨p0, p1, p2, p3, p4⟩ m => ?_) ?_ (by kernel_decide)
  --> d : Draw;  m : ℕ
  --> p0 : ∀ (m : ℕ), Atrial d m = Afront d m ↑(E.r 2) ↑(E.r 3) ↑(E.r 4) ↑(E.r 5) ↑(E.r 6)
  --> p1 : have p := Acan ⟪⟫ ↑(E.r 3) ↑(E.r 2) ⟪⟫; Amirror d ⟪⟫ (p + 1743126480 * Aden ⟪⟫ (p / 12)) = s ∧ Aarms d ⟪⟫ s = (B.rev.move (ZMod.val (2 * z))).cross ∧ Arow d 11 (Aleave d ⟪⟫ s) = t ∧ Arow d 10 t = u
  --> p2 : have p := Acan ⟪⟫ ↑(E.rev.r 4) ↑(E.rev.r 3) ⟪⟫; Arow d 9 (p + 1743126480 * Aden 1 (p / 12)) = v ∧ Amirror d 1 v = w ∧ Aarms d 1 w = B.cross ∧ Arow d 5 (Aleave d 1 w) = x
  --> p4 : Acoin d 36 (Alg E.half E.rev.half) (Am E.half E.rev.half) ≠ ⟪⟫
  · have c (F : Face) : F.cross ≠ 531441 := ne_of_lt (by trits [cross, win])
    have k : Ash z.val E.cross % 531441 = B.rev.cross := by rw [← ge.eq.2.1]; /-> ⊢ Ash (ZMod.val z) (B.rev.move (ZMod.val (2 * z))).cross % 531441 = B.rev.cross -/ rows [cross, win, move, cancel]
    have o : As z.val E.cross % 81 = (E.move z.val).cross % 81 := by rows [cross, win, move]
    have l := And.intro (e.symm H) b.live.1
    --> l : (Alive E.rev.half E.half ≠ ⟪⟫ ∧ Alg E.rev.half E.half = Alg E.half E.rev.half ∧ Am E.rev.half E.half = Am E.half E.rev.half) ∧ Alive B.half B.rev.half ≠ ⟪⟫
    have R (F : Face) (i) : F.rev.r i = F.r (9 - i) ∧ ∀ g, (F.move g).r i = g ⋆ F.r i := ⟨rfl, fun _ => rfl⟩
    rw [ge.2.1, ge.2.2.1] at hs
    --> hs : Ends s (E.r ⟪⟫) (E.r 1)
    simp only [Ends, half, R, ge.eq, gw.eq, Nat.reduceSub] at hs ht hu hv hw hx p1 p2 p4 l ⊢
    --> hs : s ≠ ⟪⟫ ∧ Aa s = ↑(E.r ⟪⟫) ∧ Numerics.Ab s = ↑(E.r 1)
    --> hw : w ≠ ⟪⟫ ∧ Aa w = ↑(B.r ⟪⟫) ∧ Numerics.Ab w = ↑(B.r 1)
    --> hx : x ≠ ⟪⟫ ∧ Aa x = ↑(B.r 3) ∧ Numerics.Ab x = ↑(B.r 2)
    --> ht : t ≠ ⟪⟫ ∧ Aa t = ↑(ZMod.val (2 * z) ⋆ B.r 7) ∧ Numerics.Ab t = ↑(ZMod.val (2 * z) ⋆ B.r 6)
    --> hu : u ≠ ⟪⟫ ∧ Aa u = ↑(ZMod.val (2 * z) ⋆ B.r 5) ∧ Numerics.Ab u = ↑(ZMod.val (2 * z) ⋆ B.r 6)
    --> hv : v ≠ ⟪⟫ ∧ Aa v = ↑(E.r 6) ∧ Numerics.Ab v = ↑(E.r 7)
    --> p1 : Amirror d ⟪⟫ (Acan ⟪⟫ ↑(E.r 3) ↑(E.r 2) ⟪⟫ + 1743126480 * Aden ⟪⟫ (Acan ⟪⟫ ↑(E.r 3) ↑(E.r 2) ⟪⟫ / 12)) = s ∧ Aarms d ⟪⟫ s = E.cross ∧ …
    --> p2 : Arow d 9 (Acan ⟪⟫ ↑(E.r 5) ↑(E.r 6) ⟪⟫ + 1743126480 * Aden 1 (Acan ⟪⟫ ↑(E.r 5) ↑(E.r 6) ⟪⟫ / 12)) = v ∧ …
    --> p4 : Acoin d 36 (Alg (Ahalf3 E.cross ↑(E.r 3) ↑(E.r 4) ↑(E.r 5)) (Ahalf3 B.cross ↑(E.r 6) ↑(E.r 5) ↑(E.r 4))) (Am (Ahalf3 E.cross ↑(E.r 3) ↑(E.r 4) ↑(E.r 5)) (Ahalf3 B.cross ↑(E.r 6) ↑(E.r 5) ↑(E.r 4))) ≠ ⟪⟫
    --> ⊢ Atrial d m = if m > ⟪⟫ then … else Abyte d (ZMod.val z) (Ahalf3 B.cross ↑(B.r 3) ↑(B.r 4) ↑(B.r 5)) (Ahalf3 B.rev.cross ↑(B.r 6) ↑(B.r 5) ↑(B.r 4)) E.sum B.sum (Aexp E.level B.level)
    simp only [p0, Afront, p1, p2, c, if_false, Aedge, Aready, l, p4, or_self, Aback, hs, ht, hu, hv, hw, hx, p3, k, Aweigh, f.bridge, Aout, Aact_eq, i]
    simp only [out, Aword, o, R, Face.sum, level]
  have n : (B.rev.move (2 * z).val).near = B.rev.near ∧ (B.rev.move (2 * z).val).next = B.rev.next := by
    simp only [near, next, win, move, map, pd, inv, and_self]
  have a : ln Aexponent = _ := ln_ex
  --> a : ln Aexponent = ↑(AXO 5 + AXO 6 + AXO 7 + AXO 8 + AXO 9 + AXO 10 + AXO 11 + AXO 12 + AXO 13 + AXO 14 + 2 * Ace + 657884) - ↑(ALH 409985 + AOFF 2)
  --> ⊢ (long)
  simp only [n, ge.eq, a, ratio, Face.sum, level, e.five.1.1, e.five.1.2.1]
  have k := congrArg₂ (· + ·) (e.split H).2 (b.split H).2
  --> k : E.wt + 16384 + ↑Ace + (B.wt + 16384 + ↑Ace) = ↑(Alg E.half E.rev.half) - ↑(Am E.half E.rev.half) + E.hub + E.rev.hub + ↑(lw (E.r 2) (E.r 3) (E.r 4) (E.r 5) (E.r 6)) + ↑E.near + ↑E.rev.near + ↑E.rev.next + (↑(Alg B.half B.rev.half) - ↑(Am B.half B.rev.half) + B.hub + B.rev.hub + ↑(lw (B.r 2) (B.r 3) (B.r 4) (B.r 5) (B.r 6)) + ↑B.near + ↑B.rev.near + ↑B.rev.next)
  --> ⊢ (long)
  have : B.rev.hub = E.hub := by
    have := (OkBase.cross B.rev.cross (by trits [cross, win])).2.2 _ (@shift (2 * z)).1
    --> this : AC (Ash (ZMod.val (2 * z)) B.rev.cross % 531441) = AC B.rev.cross
    simp only [hub, odd, ← ge.eq.2.1, ← this]; /-> ⊢ ↑(AC (Ash (ZMod.val (2 * z)) B.rev.cross % 531441) % 65536) - 32768 + ↑(AC (Ash (ZMod.val (2 * z)) B.rev.cross % 531441) / 65536 % 65536) = ↑(AC (B.rev.move (ZMod.val (2 * z))).cross % 65536) - 32768 + ↑(AC (B.rev.move (ZMod.val (2 * z))).cross / 65536 % 65536) -/ rows [cross, win, move]
  rw [this, gw.eq.2.2.2.1] at k
  --> k : … = … + B.hub + … + ↑E.near + ↑E.rev.near + ↑E.rev.next + (… + E.hub + … + ↑B.near + ↑B.rev.near + ↑B.rev.next)
  --> ⊢ (long)
  simp only [move, Face.rev, Nat.reduceSub, level_move H b] at k ⊢
  push_cast; linarith only [k]
keep_only … (215 numbers)  in
lemma Tor.mean (h : Tor z E B) (r : 0 < Arate) {j} (l : j < 2) :
    Arate * ex (E.wt + B.wt + E.tip + B.tip - 51972) * ex (ratio E) ^ 2 / (ex (ratio E) ^ 2 + ex (ratio B) ^ 2) ≤
    Ex fun d => if randint d 40 2 = j then gain z (four (if j = 0 then out E B else out B (E.move z.val))) d else 0 := by
  have c := (Hit.has (n := 2) (w := 1) (x := 0) (P := (· = j)) ⟨j, l, by simp⟩ 40 (by simp)).2
  --> c : Has [40] (0 - ln ↑2) fun d => randint d 40 2 = j
  have s {F : Face} (h : F.Fine) : F.sum = ex (ratio F) * ex F.level := by
    rw [ratio, ← ex_add, sub_add_cancel, Face.sum, ex_ln (Nat.cast_pos.2 (Five.close (z := 0) (c := F.r 4) (by simpa only [ZMod.val_zero, map_zero] using h.five)).1)]
  have P := (h.path H r).and c
  --> P : Has (List.range' ⟪⟫ 37 ++ [41, 42] ++ [40]) (ln Arate + (E.wt + B.wt + E.tip + B.tip - 51972) + ratio E - ratio B - (↑(Alg B.half B.rev.half) - ↑(Am B.half B.rev.half)) + (0 - ln ↑2)) fun d => (∀ (m : ℕ), Atrial d m = if m > ⟪⟫ then if randint d 40 2 = ⟪⟫ then out E B m else out B (E.move (ZMod.val z)) m else Abyte d (ZMod.val z) B.half B.rev.half E.sum B.sum (Aexp E.level B.level)) ∧ randint d 40 2 = j
  have e : Asech E.sum (B.sum * Aexp E.level B.level) = 2 * ex (ratio E) * ex (ratio B) / (ex (ratio E) ^ 2 + ex (ratio B) ^ 2) := by
    rw [s h.1, s h.2.1, Asech, Aexp_eq, ex_sub]; /-> ⊢ 2 * (ex (ratio E) * ex ↑E.level) * (ex (ratio B) * ex ↑B.level * (ex ↑E.level / ex ↑B.level)) / (ex (ratio E) * ex ↑E.level * (ex (ratio E) * ex ↑E.level) + ex (ratio B) * ex ↑B.level * (ex ↑E.level / ex ↑B.level) * (ex (ratio B) * ex ↑B.level * (ex ↑E.level / ex ↑B.level))) = … -/ field
  simp only [Abyte, e, Aexp_eq (m := Alg ..)] at P
  --> P : Has … … fun d => (∀ (m : ℕ), Atrial d m = if m > ⟪⟫ then … else Adither 31 (2 * ex (ratio E) * ex (ratio B) / (ex (ratio E) ^ 2 + ex (ratio B) ^ 2) * ex (↑(Alg B.half B.rev.half) - ↑(Am B.half B.rev.half))) (randint d 38 1073741824) + 32 * ZMod.val z) ∧ randint d 40 2 = j
  have le := sub_nonpos.2 ((Nat.cast_le (α := ℝ)).2 (h.2.1.split H).1)
  --> le : ↑(Alg B.half B.rev.half) - ↑(Am B.half B.rev.half) ≤ 0
  generalize (Alg _ _ - Am _ _ : ℝ) = y, E.wt + B.wt + E.tip + B.tip - 51972 = w at P le ⊢
  --> y w : ℝ
  --> P : Has … (ln Arate + w + ratio E - ratio B - y + (0 - ln ↑2)) fun d => (∀ (m : ℕ), Atrial d m = if m > ⟪⟫ then … else Adither 31 (… * ex y) (randint d 38 1073741824) + 32 * ZMod.val z) ∧ randint d 40 2 = j
  --> le : y ≤ 0  ⊢ Arate * ex w * ex (ratio E) ^ 2 / … ≤ …
  generalize k : _ * ex y = x at P
  --> x : ℝ;  k : 2 * ex (ratio E) * ex (ratio B) / (ex (ratio E) ^ 2 + ex (ratio B) ^ 2) * ex y = x
  --> P : Has … … fun d => (∀ (m : ℕ), Atrial d m = if m > ⟪⟫ then … else Adither 31 x (randint d 38 1073741824) + 32 * ZMod.val z) ∧ randint d 40 2 = j
  have m := le_Adither (n := 31) (x := x) 38 (k ▸ mul_le_one₀ (div_le_one_of_le₀ (two_mul_le_add_sq ..) (by positivity)) ex_pos.le (ex_le_one le))
  --> m : ↑31 * x ≤ Ex fun d => ↑(Adither 31 x (randint d 38 1073741824))
  refine le_trans ?_ (P.mean _ (fun d => Adither 31 x (randint d 38 1073741824) / 31) (fun _ => ite_nonneg gain_nonneg le_rfl)
    (fun _ => by positivity) (fun d ⟨p, q⟩ => ?_) (by uses; decide) (by uses [reads]))
  --> ⊢ … ≤ ex (ln Arate + w + ratio E - ratio B - y + (0 - ln ↑2)) * Ex fun d => ↑(Adither 31 x (randint d 38 1073741824)) / 31
  · grw [Ex_div, ← m, ← k]
    --> ⊢ … ≤ … * (↑31 * (2 * ex (ratio E) * ex (ratio B) / (ex (ratio E) ^ 2 + ex (ratio B) ^ 2) * ex y) / 31)
    simp only [ex_add, ex_sub, ex_ln r, Nat.cast_ofNat, ex_ln two_pos, ex_zero]
    --> ⊢ … ≤ Arate * ex w * ex (ratio E) / ex (ratio B) / ex y * (1 / 2) * (31 * … / 31)
    exact le_of_eq (by field)
  --> d : Draw
  --> x✝ : (∀ (m : ℕ), Atrial d m = if m > ⟪⟫ then if randint d 40 2 = ⟪⟫ then out E B m else out B (E.move (ZMod.val z)) m else Adither 31 x (randint d 38 1073741824) + 32 * ZMod.val z) ∧ randint d 40 2 = j
  --> p : ∀ (m : ℕ), Atrial d m = if m > ⟪⟫ then if randint d 40 2 = ⟪⟫ then out E B m else out B (E.move (ZMod.val z)) m else Adither 31 x (randint d 38 1073741824) + 32 * ZMod.val z
  --> q : randint d 40 2 = j  ⊢ ↑(Adither 31 x (randint d 38 1073741824)) / 31 ≤ …
  simp only [gain, four, p, q, Nat.reduceGT, if_true, if_false, ite_apply, digits (m := 32) (Nat.lt_succ_of_le Adither_le), and_self, le_refl]
keep_only … (147 numbers)  in
lemma Tor.le (h : Tor z E B) (r : 0 < Arate) : Arate * ex (E.wt + B.wt + E.tip + B.tip - 51972) ≤ Ex (gain z (four (out E B))) := by
  have ⟨e, b, gw, ge, ee, eb⟩ := h
  --> e : E.Fine;  b : B.Fine;  gw : E.rev.Glue B;  ge : (B.rev.move (ZMod.val (2 * z))).Glue E;  ee : E.End
  --> eb : B.End
  have m := eb.move H (@shift (2 * z)).2.2.1
  --> m : (B.move (ZMod.val (2 * z))).End ∧ Ash (ZMod.val (2 * z) % 6) B.cross % 531441 = (B.move (ZMod.val (2 * z))).cross ∧ (B.move (ZMod.val (2 * z))).tip = B.tip ∧ (B.move (ZMod.val (2 * z))).hub = B.hub
  have k := add_le_add (h.mean H r two_pos) (Tor.mean H ⟨(b.move H _).1, e, ge, gw.move, m.1, ee⟩ r one_lt_two)
  have t : ratio (B.move (2 * z).val) = ratio B := by simp only [ratio, Face.sum, level, move, brs_left, brs_right, level_move H b]
  have := reads
  --> this : ∀ (m : ℕ), Uses (fun x => True) (fun x => False) fun x => Atrial x m
  rw [t, m.2.2.1, (b.move H _).2, move_move, ← Ex_add, add_right_comm _ B.tip, add_comm B.wt] at k
  refine le_trans (le_of_eq (by field)) (k.trans (Ex_mono fun d => ?_))
  --> d : Draw
  --> ⊢ ((if randint d 40 2 = ⟪⟫ then gain z (four (if ⟪⟫ = ⟪⟫ then out E B else out B (E.move (ZMod.val z)))) d else 0) + if randint d 40 2 = 1 then gain z (four (if 1 = ⟪⟫ then out (B.move (ZMod.val (2 * z))) E else out E B)) d else 0) ≤ gain z (four (out E B)) d
  simp only [ite_self]
  --> ⊢ ((if randint d 40 2 = ⟪⟫ then gain z (four (if True then out E B else out B (E.move (ZMod.val z)))) d else 0) + …) ≤ gain z (four (out E B)) d
  obtain _ | _ | _ := randint d 40 2 <;> simp [gain_nonneg]
omit H in
lemma arms {b x y u v} (h : torus z b x y u v ≠ 0) : type_of% (not_not.1 (ind_eq_zero.not.1 (left_ne_zero_of_mul (left_ne_zero_of_mul (right_ne_zero_of_mul h))))) :=
  not_not.1 (ind_eq_zero.not.1 (left_ne_zero_of_mul (left_ne_zero_of_mul (right_ne_zero_of_mul h))))
keep_only … (165 numbers)  in
lemma torus_le {b x y u v} (h : torus z b x y u v ≠ 0) : Arate * torus z b x y u v ≤ Ex (gain z (words b x y u v)) := by
  obtain r | r := le_or_gt Arate 0
  --> r : Arate ≤ 0
  · exact (mul_nonpos_of_nonpos_of_nonneg r torus_nonneg).trans (Ex_nonneg fun _ => gain_nonneg)
  --> r : 0 < Arate
  have n : -b = 2 * b := by clear * -; decide +revert
  simp only [torus, seam, sheet, leg, mul_ne_zero_iff, ind_eq_zero.not, not_not, n] at h ⊢
  obtain ⟨⟨⟨k, e1, e2⟩, -⟩, ⟨⟨u0, u1, fu⟩, lu⟩, ⟨v0, v1, fv⟩, lv⟩ := id h
  --> k : x 10 = x 2 ∧ x 15 = z +ᵥ x 7
  --> e1 : edge [x 16, x 17, x 20, x ⟪⟫, x 1, x 2, x 3, x 4, x 5, x 6, x 7, x 8, x 9, x 21, x 19, x 18].getI ≠ 0
  --> e2 : edge [x 16, x 17, x 20, x ⟪⟫, x 1, x 2, x 11, x 12, x 13, x 14, z +ᵥ x 7, z +ᵥ x 8, z +ᵥ x 9, z +ᵥ x 21, z +ᵥ x 19, z +ᵥ x 18].getI ≠ 0
  --> lu : (¬Aleg (crossW x) (tail u (b +ᵥ y) ⟪⟫ 1) = ⟪⟫ ∧ ex (↑(Aleg (crossW x) (tail u (b +ᵥ y) ⟪⟫ 1)) - 8193 + odd (Atr (crossW x))) ≠ 0) ∧ ¬Aleg (crossE x) (tail u (b +ᵥ y) 9 8) = ⟪⟫ ∧ ex (↑(Aleg (crossE x) (tail u (b +ᵥ y) 9 8)) - 8193 + odd (Atr (crossE x))) ≠ 0
  --> u0 : x 20 = ((u ⟪⟫).1, (u 1).1);  u1 : x 21 = ((u 9).1, (u 8).1)
  --> fu : Fits x u ∧ Fits u (b +ᵥ y) ∧ Fits (aft z x) (aft z u) ∧ Fits (aft z u) (aft z (b +ᵥ y))
  --> lv : (¬Aleg (crossW x) (tail v (2 * b +ᵥ y) ⟪⟫ 1) = ⟪⟫ ∧ ex (↑(Aleg (crossW x) (tail v (2 * b +ᵥ y) ⟪⟫ 1)) - 8193 + odd (Atr (crossW x))) ≠ 0) ∧ ¬Aleg (crossE x) (tail v (2 * b +ᵥ y) 9 8) = ⟪⟫ ∧ ex (↑(Aleg (crossE x) (tail v (2 * b +ᵥ y) 9 8)) - 8193 + odd (Atr (crossE x))) ≠ 0
  --> v0 : x 20 = ((v ⟪⟫).1, (v 1).1);  v1 : x 21 = ((v 9).1, (v 8).1)
  --> fv : Fits x v ∧ Fits v (2 * b +ᵥ y) ∧ Fits (aft z x) (aft z v) ∧ Fits (aft z v) (aft z (2 * b +ᵥ y))
  --> ⊢ (long)
  have good {x y u v : Col} (p : Fits x u) (q : Fits u (b +ᵥ y)) (r : Fits x v) (s : Fits v (2 * b +ᵥ y)) (i) (l : i < 8) :
      let R (i) : Row := ⟨u i, v i, y i, x i, b⟩; Good 0 (R i) (R (i + 1)) (R (i + 2)) := by
    have n {p q} (h : Fits p q) := (h i l).imp nine_tp nine_tp
    have : _ ∧ _ ∧ _ ∧ _ := ⟨n p, n q, n r, n s⟩
    trits [lft, rgt] at this
    rows [Good, this]
  have c (b : Z3) : aft z (b +ᵥ y) = b +ᵥ aft z y := funext fun i => by simp only [aft, Pi.vadd_apply, vadd_ite, vadd_comm z]
  rw [c] at fu fv
  --> fu : Fits x u ∧ Fits u (b +ᵥ y) ∧ Fits (aft z x) (aft z u) ∧ Fits (aft z u) (b +ᵥ aft z y)
  --> fv : Fits x v ∧ Fits v (2 * b +ᵥ y) ∧ Fits (aft z x) (aft z v) ∧ Fits (aft z v) (2 * b +ᵥ aft z y)
  --> ⊢ (long)
  let E : Face := ⟨fun i => let i := 9 - i; ⟨u i, v i, y i, x i, b⟩, (x 18, x 19), (x 16, x 17)⟩
  let B : Face := ⟨fun i => ⟨aft z u i, aft z v i, aft z y i, aft z x i, b⟩, (x 16, x 17), (z +ᵥ x 18, z +ᵥ x 19)⟩
  have uv := And.intro (v0.symm.trans u0) (v1.symm.trans u1)
  --> uv : ((v ⟪⟫).1, (v 1).1) = ((u ⟪⟫).1, (u 1).1) ∧ ((v 9).1, (v 8).1) = ((u 9).1, (u 8).1)  ⊢ (long)
  simp only [Prod.mk_inj] at uv
  --> uv : ((v ⟪⟫).1 = (u ⟪⟫).1 ∧ (v 1).1 = (u 1).1) ∧ (v 9).1 = (u 9).1 ∧ (v 8).1 = (u 8).1  ⊢ (long)
  have C : E.cross = crossE x ∧ B.cross = crossW x := by trits [cross, crossE, crossW, win, E, B, aft, u0, u1, k]
  have A : ∀ k < 2, let t := tail (if k = 0 then u else v) ((if k = 0 then b else 2 * b) +ᵥ y); Amt (E.r 0) (E.r 1) k = t 9 8 ∧ Amt (B.r 0) (B.r 1) k = t 0 1 := by
    intro k l; simp only [Amt, Asheet_eq l]; /-> k : ℕ;  l : k < 2  ⊢ (long) -/ rows [tail, E, B, aft, ite_apply]
  trits [all_lt] at A
  generalize i : edge _ = p, j : edge (List.getI (_ :: _ :: _ :: _ :: _ :: _ :: x 11 :: _)) = q at e1 e2 ⊢
  --> p q : ℝ
  --> i : edge [x 16, x 17, x 20, x ⟪⟫, x 1, x 2, x 3, x 4, x 5, x 6, x 7, x 8, x 9, x 21, x 19, x 18].getI = p
  --> j : edge [x 16, x 17, x 20, x ⟪⟫, x 1, x 2, x 11, x 12, x 13, x 14, z +ᵥ x 7, z +ᵥ x 8, z +ᵥ x 9, z +ᵥ x 21, z +ᵥ x 19, z +ᵥ x 18].getI = q
  --> e1 : p ≠ 0;  e2 : q ≠ 0  ⊢ (long)
  obtain rfl : edge E.line = p := (H.turn 0 _ _ (by rows [line, E, zero_vadd, u0, u1])).trans i
  obtain rfl : edge B.line = q := by trits [← j, line, B, aft, u0, u1, k, Prod.vadd_mk]
  have T : Tor z E B := by
    refine ⟨⟨fun i l => ?_, e1⟩, ⟨good fu.2.2.1 fu.2.2.2 fv.2.2.1 fv.2.2.2, e2⟩, ?_⟩
    --> i : ℕ;  l : i < 8  ⊢ Good ⟪⟫ (E.r i) (E.r (i + 1)) (E.r (i + 2))
    · simpa only [E, show 9 - i = 7 - i + 2 ∧ 9 - (i + 1) = 7 - i + 1 ∧ 9 - (i + 2) = 7 - i by clear * - l; omega] using (good fu.1 fu.2.1 fv.1 fv.2.1 _ (Nat.sub_lt_succ 7 i)).symm
    --> ⊢ E.rev.Glue B ∧ (B.rev.move (ZMod.val (2 * z))).Glue E ∧ E.End ∧ B.End
    simp only [End, Face.arm, C, A, lu, lv, ne_eq, not_false_eq_true]
    --> ⊢ E.rev.Glue B ∧ … ∧ ((E.r ⟪⟫).v.1 = (E.r ⟪⟫).u.1 ∧ (E.r 1).v.1 = (E.r 1).u.1 ∧ True ∧ True) ∧ (B.r ⟪⟫).v.1 = (B.r ⟪⟫).u.1 ∧ (B.r 1).v.1 = (B.r 1).u.1 ∧ True ∧ True
    rows [Glue, move, Face.rev, E, B, aft, k, uv, cancel, Row.mk.injEq, Prod.ext_iff]
  refine le_of_eq_of_le (congrArg _ ?_) ((T.le H r).trans_eq (congrArg (Ex <| gain z ·) ?_))
  · rw [← (wt_rev H).2]
    simp only [ind_pos k, ind_pos h.2.1.1, ind_pos h.2.2.1, lu, lv, ne_eq, not_false_eq_true, ind_true, one_mul, wt, tip, Face.arm, C, A, mu, wt_rev H]
    rw [← ex_ln (edge_nonneg.lt_of_ne' e1), ← ex_ln (edge_nonneg.lt_of_ne' e2), show ly (E.rev.r · |>.y) = ly y by trits [ly, sum_range_succ, sum_range_zero, Face.rev, E]]
    simp only [← ex_add, ln_ex, B]
    exact congrArg ex (by ring)
  --> ⊢ four (out E B) = words b x y u v
  rows [four, out, Aword, words, cross, E, B, aft]
keep_only … (206 numbers)  in
theorem _root_.Sw.share : Share := by
  refine ⟨reads, fun d => ?_, fun z f f0 => ?_⟩
  --> d : Draw  ⊢ Atrial d ⟪⟫ < 96
  · have k {p} {_ : Decidable p} {a b n : ℕ} (h : b < n) (k : autoParam (a < n) _root_.SimpleGraph.symm._autoParam) : (if p then a else b) < n := by split <;> assumption
    have b {a h i x y l} (_ : a < 3) : Abyte d a h i x y l < 96 := by grw [Abyte, Adither_le]; /-> ⊢ 31 + 32 * a < 96 -/ omega
    have f {a h c e f} : Afront d 0 a h c e f < 96 := by
      simp only [Afront, Aback, Aclose, Aweigh, Nat.reduceGT, ↓reduceIte]; exact k <| k <| k <| k <| b <| k <| k (by decide)
    unfold Atrial Alink; exact k f
  --> z : Z3;  f : Words → ℝ;  f0 : ∀ (p : Words), 0 ≤ f p
  --> ⊢ Arate * mass z f ≤ Ex fun d => if Atrial d ⟪⟫ / 32 = ZMod.val z then ↑(Atrial d ⟪⟫ % 32) / 31 * f (Atrial d 729, Atrial d 81, Atrial d 1, Atrial d 9) else 0
  simp only [mass, ← Fintype.sum_prod_type', mul_sum _ _ Arate]
  --> ⊢ ∑ i, Arate * (torus z i.2.1 (pad i.1) (pad i.2.2.1) (pad i.2.2.2.1) (pad i.2.2.2.2) * f (words i.2.1 (pad i.1) (pad i.2.2.1) (pad i.2.2.2.1) (pad i.2.2.2.2))) ≤ …
  suffices ∀ {ι : Type} [Fintype ι] (T : ι → ℝ) (w : ι → Words), (∀ i, T i ≠ 0 → Arate * T i ≤ Ex (gain z (w i))) → (∀ i j, T i ≠ 0 → T j ≠ 0 → w i = w j → i = j) →
      ∑ i, Arate * (T i * f (w i)) ≤ Ex fun d => if Atrial d 0 / 32 = z.val then (Atrial d 0 % 32 : ℕ) / 31 * f (four (Atrial d)) else 0 by
    --> this : ∀ {ι : Type} [inst : Fintype ι] (T : ι → ℝ) (w : ι → Words), (∀ (i : ι), T i ≠ 0 → Arate * T i ≤ Ex (gain z (w i))) → (∀ (i j : ι), T i ≠ 0 → T j ≠ 0 → w i = w j → i = j) → ∑ i, Arate * (T i * f (w i)) ≤ Ex fun d => if Atrial d ⟪⟫ / 32 = ZMod.val z then ↑(Atrial d ⟪⟫ % 32) / 31 * f (four (Atrial d)) else 0
    refine this _ _ (fun _ => torus_le H) fun i j p q e => ?_
    --> i j : (Fin 22 → Dom) × Z3 × Strip × Strip × Strip
    --> p : torus z i.2.1 (pad i.1) (pad i.2.2.1) (pad i.2.2.2.1) (pad i.2.2.2.2) ≠ 0
    --> q : torus z j.2.1 (pad j.1) (pad j.2.2.1) (pad j.2.2.2.1) (pad j.2.2.2.2) ≠ 0
    --> e : words i.2.1 (pad i.1) (pad i.2.2.1) (pad i.2.2.2.1) (pad i.2.2.2.2) = words j.2.1 (pad j.1) (pad j.2.2.1) (pad j.2.2.2.1) (pad j.2.2.2.2)
    --> ⊢ i = j
    have k {n} {s t : Fin n → Dom} (h : ∀ i < n, pad s i = pad t i) : s = t := funext fun i => by simpa [pad] using h i i.2
    simp only [words, Prod.mk_inj, Nat.ext_div_mod_iff (9 ^ 16) (_ + _), digits (word_lt ..), word_eq, trit_inj] at e
    --> e : (∀ i_1 < 20, pad i.1 i_1 = pad j.1 i_1) ∧ ((i.2.1 = j.2.1 ∧ True) ∧ ∀ i_1 < 16, pad i.2.2.1 i_1 = pad j.2.2.1 i_1) ∧ (∀ i_1 < 16, pad i.2.2.2.1 i_1 = pad j.2.2.2.1 i_1) ∧ ∀ i_1 < 16, pad i.2.2.2.2 i_1 = pad j.2.2.2.2 i_1
    refine Prod.ext (k ?_) (Prod.ext e.2.1.1.1 (Prod.ext (k e.2.1.2) (Prod.ext (k e.2.2.1) (k e.2.2.2))))
    --> ⊢ ∀ i_1 < 22, pad i.1 i_1 = pad j.1 i_1
    rw [Nat.forall_lt_succ_right, Nat.forall_lt_succ_right]
    --> ⊢ ((∀ m < 20, pad i.1 m = pad j.1 m) ∧ pad i.1 20 = pad j.1 20) ∧ pad i.1 21 = pad j.1 21
    simpa only [arms p, arms q, k e.2.2.1, and_true] using e.1
  intro ι _ T w le inj
  --> ι : Type;  T : ι → ℝ;  w : ι → Words;  le : ∀ (i : ι), T i ≠ 0 → Arate * T i ≤ Ex (gain z (w i))
  --> inj : ∀ (i j : ι), T i ≠ 0 → T j ≠ 0 → w i = w j → i = j
  have := reads
  --> this : ∀ (m : ℕ), Uses (fun x => True) (fun x => False) fun x => Atrial x m
  refine le_trans (b := Ex fun d => ∑ i with T i ≠ 0, gain z (w i) d * f (w i)) ?_ (Ex_mono fun d => ?_)
  --> ⊢ ∑ i, Arate * (T i * f (w i)) ≤ Ex fun d => ∑ i with T i ≠ 0, gain z (w i) d * f (w i)
  · rw [Ex_sum, sum_filter]
    --> ⊢ ∑ i, Arate * (T i * f (w i)) ≤ ∑ a, if T a ≠ 0 then Ex fun d => gain z (w a) d * f (w a) else 0
    refine sum_le_sum fun i _ => ?_
    --> i : ι;  x✝ : i ∈ univ
    --> ⊢ Arate * (T i * f (w i)) ≤ if T i ≠ 0 then Ex fun d => gain z (w i) d * f (w i) else 0
    by_cases e : T i = 0; /-> e : T i = 0 -/ simp [e]
    --> e : ¬T i = 0
    grw [if_pos e, Ex_mul_const, ← le i e, mul_assoc]; /-> ⊢ 0 ≤ f (w i) -/ exact f0 _
  --> d : Draw  ⊢ ∑ i with T i ≠ 0, gain z (w i) d * f (w i) ≤ …
  by_cases! e : ∃ i, T i ≠ 0 ∧ four (Atrial d) = w i
  --> e : ∃ i, T i ≠ 0 ∧ four (Atrial d) = w i
  · obtain ⟨i, k, e⟩ := e
    --> i : ι;  k : T i ≠ 0;  e : four (Atrial d) = w i
    rw [sum_eq_single_of_mem i (by simpa) fun j l n => by simp [gain, e, mt (inj i j k (mem_filter.1 l).2) n.symm]]
    --> ⊢ gain z (w i) d * f (w i) ≤ …
    simp [gain, e]
  --> e : ∀ (i : ι), T i ≠ 0 → four (Atrial d) ≠ w i
  exact (sum_eq_zero fun i l => by simp [gain, e i (mem_filter.1 l).2]).trans_le (ite_nonneg (mul_nonneg (by positivity) (f0 _)) le_rfl)
end
end Sw.S
end

section -- Z.A.JWord
keep_only … (331 numbers) 
/-! What the small functions of Join.src do to words. -/
namespace Sw.J
open Numerics Mir Finset
noncomputable section
variable {a b t : Z3} {x y u : Col} {c n m : ℕ}
def code (x : Col) (b : Z3) : ℕ := x 16 ::₉ x 17 ::₉ x 20 ::₉ x 0 ::₉ x 1 ::₉ x 2 ::₉ x 18 ::₉ x 19 ::₉ x 21 ::₉ x 9 ::₉ x 8 ::₉ x 7 ::₉ b ::₃ 0
def tl (m p q : Dom) : ℕ := m ::₉ p.1 ::₃ q.1 ::₃ p.2 ::₃ q.2 ::₃ 0
def Arms (x u : Col) : Prop := x 20 = ((u 0).1, (u 1).1) ∧ x 21 = ((u 9).1, (u 8).1)
def lw (n : ℕ) : ℝ := if n = 0 then 0 else ex n
def arm (x : Col) : ℝ := ex (odd (Atr (crossW x)) - 8193) * ex (odd (Atr (crossE x)) - 8193)
lemma arm_pos : 0 < arm x := mul_pos ex_pos ex_pos
lemma legs_eq : leg (crossW x) m * leg (crossE x) n = arm x * (lw (Aleg (crossW x) m) * lw (Aleg (crossE x) n)) := by
  have this (c n) : leg c n = ex (odd (Atr c) - 8193) * lw (Aleg c n) := by
    rw [leg, lw, sub_add_comm, ex_add]; /-> ⊢ ind (Aleg c n ≠ 0) * (ex (odd (Atr c) - 8193) * ex ↑(Aleg c n)) = ex (odd (Atr c) - 8193) * if Aleg c n = 0 then 0 else ex ↑(Aleg c n) -/ split <;> simp [*]
  rw [this, this, arm]; /-> ⊢ ex (odd (Atr (crossW x)) - 8193) * lw (Aleg (crossW x) m) * (ex (odd (Atr (crossE x)) - 8193) * lw (Aleg (crossE x) n)) = ex (odd (Atr (crossW x)) - 8193) * ex (odd (Atr (crossE x)) - 8193) * … -/ ring
lemma code_parts : code x b % 531441 = crossW x ∧ code x b / 531441 % 531441 = crossE x ∧ code x b / 282429536481 = b.val := by
  trits [code, crossW, crossE, val_eq]
keep_only … (60 numbers)  in
lemma Ash16_eq : Ash16 t.val (word 16 y) = word 16 (t +ᵥ y) := by
  by_cases h : t = 0
  --> h : t = 0
  · simp [Ash16, h]
  --> h : ¬t = 0
  · rw [Ash16, if_neg (by simpa)]; /-> ⊢ Ash (ZMod.val t) (word 16 y) + Ash (ZMod.val t) (word 16 y / 387420489) % 4782969 * 387420489 = word 16 (t +ᵥ y) -/ trits [↓show ∀ g n, Ash g n = As g n + 729 * As g (n / 729) + 531441 * As g (n / 531441) from fun _ _ => rfl]
lemma twice : ∀ b : Z3, b.val * 2 % 3 = (-b).val ∧ 2 * b.val % 3 = (-b).val ∧ b.val % 3 = b.val := by decide
lemma Aface_eq : Aface a.val (word 16 y) = word 10 (aft a y) := by trits [Aface, aft]
lemma Afar_eq : Afar (word 16 y) = y 9 ::₉ y 8 ::₉ 0 := by trits [Afar]
keep_only … (29 numbers)  in
lemma Aturn_eq : Aturn 0 (word 16 y) = word 16 fun i => (y i).swap := by trits [Aturn, Prod.swap]
keep_only 125169 130656 245028 309072 326958 362404 437282 492082 615049 646949 6501 692595 693401 716171 733327 755983 855613 914688 931799 in
lemma Aly16_eq : Aly16 a.val (word 16 y) = ly y + ly (aft a y) := by
  rw [Aly16, Aface_eq]; /-> ⊢ Aly10 (word 16 y) + Aly10 (word 10 (aft a y)) = ly y + ly (aft a y) -/ trits [Aly10, Aly, ly, sum_range_succ, sum_range_zero, add_assoc]
keep_only … (30 numbers)  in
lemma words_eq (h : Arms x u) {v} : let p := words b x y u v
    Acrosses p.1 p.2.1 p.2.2.1 = code x b ∧ p.1 % 9 ^ 16 = word 16 x ∧ p.2.1 % 9 ^ 16 = word 16 y := by
  trits [words, Acrosses, Afar, code, h.1, h.2]
lemma word_vadd (s : Strip) : word 16 (t +ᵥ pad s) = word 16 (pad (t +ᵥ s)) := word_eq.2 fun _ h => by simp [pad_lt h]
lemma sum_word (f : ℕ → ℝ) : ∑ s : Fin n → Dom, f (word n (pad s)) = ∑ w ∈ range (9 ^ n), f w := by
  refine sum_nbij' (word n <| pad ·) (dom · ·) (fun _ _ => mem_range.2 (word_lt ..)) (by simp)
    (fun s _ => funext fun i => (dom_word _ i.2).trans (pad_lt i.2)) (fun w h => ?_) fun _ _ => rfl
  --> w : ℕ;  h : w ∈ range (9 ^ n)  ⊢ word n (pad fun x2 => dom w ↑x2) = w
  exact (word_eq.2 fun _ => pad_lt).trans ((word_dom ..).trans (Nat.mod_eq_of_lt (mem_range.1 h)))
def frac (p : ℕ) : ℕ → ℕ
  | 0 => (p % 3486784401 * 5290474533 / 2048 + 1) % 9007199254740992
  | k + 1 => 9 * frac p k % 9007199254740992
keep_only … (139 numbers)  in
lemma frac_eq (p) : ∀ k < 8, frac p k * 729 / 9007199254740992 = p / 9 ^ (7 - k) % 729 := fun k h => by
  --> ⊢ frac p k * 729 / 9007199254740992 = p / 9 ^ (7 - k) % 729
  obtain ⟨f, e⟩ : ∃ f, p % 3486784401 * 5290474533 / 2048 + 1 = f := ⟨_, rfl⟩
  have a k : frac p k = 9 ^ k * f % 9007199254740992 := by
    induction k <;> simp only [frac, *, pow_zero, one_mul, Nat.mul_mod_mod, pow_succ', mul_assoc]
  have b : 9 ^ k * 729 * 9 ^ (7 - k) = 3486784401 := by interval_cases k <;> rfl
  have c q (l : q < 3486784401) : (q * 5290474533 / 2048 + 1) * 3486784401 / 9007199254740992 = q := by
    apply Nat.div_eq_of_lt_le <;> linarith only [l, Nat.div_add_mod (q * 5290474533) 2048, Nat.mod_lt (q * 5290474533) (show 0 < 2048 by decide),
      (q * 5290474533 % 2048).zero_le, q.zero_le]
  rw [a, ← Nat.mul_mod_mul_right, Nat.mod_mul_right_div_self, ← Nat.mul_div_mul_right _ _ (show 0 < 9 ^ (7 - k) by positivity),
    ← Nat.div_div_eq_div_mul, show _ * _ = f * 3486784401 by rw [← b]; ring, ← e, c _ (Nat.mod_lt _ (by decide)),
    ← Nat.mod_mul_right_div_self, Nat.mod_mod_of_dvd _ ⟨9 ^ k, by rw [← b]; ring⟩, Nat.mod_mul_right_div_self]
section
variable [OkJoin]
lemma Aok10_eq : Aok10 m n = ∏ k ∈ range 8, AO (m / 9 ^ k % 729 * 729 + n / 9 ^ k % 729) := by
  trans ∏ k ∈ range 8, (fun i => AOB (i / 32) * AUP (i % 32) / 2147483648 % 2)
    (frac m (7 - k) * 729 / 9007199254740992 * 729 + frac n (7 - k) * 729 / 9007199254740992)
  --> ⊢ Aok10 m n = ∏ k ∈ range 8, (fun i => AOB (i / 32) * AUP (i % 32) / 2147483648 % 2) (frac m (7 - k) * 729 / 9007199254740992 * 729 + frac n (7 - k) * 729 / 9007199254740992)
  · simp only [Aok10, prod_range_succ, prod_range_zero, one_mul, Nat.reduceSub, frac]
  --> ⊢ ∏ k ∈ range 8, (fun i => AOB (i / 32) * AUP (i % 32) / 2147483648 % 2) (frac m (7 - k) * 729 / 9007199254740992 * 729 + frac n (7 - k) * 729 / 9007199254740992) = …
  refine prod_congr rfl fun k h => ?_
  --> k : ℕ;  h : k ∈ range 8
  --> ⊢ (fun i => AOB (i / 32) * AUP (i % 32) / 2147483648 % 2) (frac m (7 - k) * 729 / 9007199254740992 * 729 + frac n (7 - k) * 729 / 9007199254740992) = AO (m / 9 ^ k % 729 * 729 + n / 9 ^ k % 729)
  simp only [frac_eq _ _ (Nat.sub_lt_succ 7 k), Nat.sub_sub_self (mem_range_succ_iff.1 h)]
  --> ⊢ AOB (… / 32) * AUP ((m / 9 ^ k % 729 * 729 + n / 9 ^ k % 729) % 32) / 2147483648 % 2 = AO (m / 9 ^ k % 729 * 729 + n / 9 ^ k % 729)
  exact OkJoin.packed _ (by omega)
keep_only … (46 numbers)  in
open Classical in
lemma Aok16_eq : Aok16 a.val (word 16 x) (word 16 u) = if Fits x u ∧ Fits (aft a x) (aft a u) then 1 else 0 := by
  have this (x u) : Aok10 (word 16 x) (word 16 u) = Aok10 (word 10 x) (word 10 u) ∧ Aok10 (word 10 x) (word 10 u) = if Fits x u then 1 else 0 := by
    trits [Aok10_eq, prod_range_succ, prod_range_zero, AO_eq, Fits, ite_zero_mul_ite_zero, Nat.forall_lt_succ_right, Nat.not_lt_zero, false_imp_iff, implies_true]
  simp only [Aok16, Aface_eq, this, ite_zero_mul_ite_zero, mul_one]
keep_only … (125 numbers)  in
lemma sheet_eq (b) : sheet a x u y = ind (Arms x u) * Aok16 a.val (word 16 x) (word 16 u) * arm x *
    lw (Alegs a.val (code x b) (word 16 u) (word 16 y)) := by
  have : Atail (Alo (word 16 u / 3)) (word 16 y) = tail u y 0 1 ∧ Atail (Alo (Afar (word 16 u) / 3)) (Afar (word 16 y)) = tail u y 9 8 := by
    trits [Afar, tail]
  simp only [sheet, Alegs, this, code_parts, legs_eq, Aok16_eq, Arms, ind_and]
  generalize Aleg _ _ = p, Aleg _ _ = q
  --> p q : ℕ  ⊢ (long)
  by_cases h : Fits x u <;> by_cases i : Fits (aft a x) (aft a u) <;> simp [h, i]
  --> h : Fits x u;  i : Fits (aft a x) (aft a u)
  --> ⊢ ind (x 20 = ((u 0).1, (u 1).1)) * (ind (x 21 = ((u 9).1, (u 8).1)) * (ind (Fits u y) * ind (Fits (aft a u) (aft a y)))) * (arm x * (lw q * lw p)) = ind (x 20 = ((u 0).1, (u 1).1)) * ind (x 21 = ((u 9).1, (u 8).1)) * arm x * lw (if (q * p * if Fits u y ∧ Fits (aft a u) (aft a y) then 1 else 0) = 0 then 0 else q + p)
  by_cases h : Fits u y <;> by_cases i : Fits (aft a u) (aft a y) <;> simp [h, i, lw]
  --> h : Fits u y;  i : Fits (aft a u) (aft a y)
  --> ⊢ (if p = 0 then 0 else if q = 0 then 0 else … * (arm x * (ex ↑q * ex ↑p))) = if ¬q = 0 → ¬p = 0 → q = 0 ∧ p = 0 then 0 else ind (x 20 = ((u 0).1, (u 1).1)) * ind (x 21 = ((u 9).1, (u 8).1)) * arm x * ex (if q = 0 ∨ p = 0 then 0 else ↑q + ↑p)
  by_cases h : p = 0 <;> by_cases i : q = 0 <;> simp [h, i, ex_add, mul_assoc]
lemma sheet_vadd (s : Strip) : sheet a x u (t +ᵥ pad s) = sheet a x u (pad (t +ᵥ s)) := by simp only [sheet_eq 0, word_vadd]
end
variable [OkBase]
lemma ly_vadd (h : ∀ i < 10, x i = t +ᵥ y i) : ly x = ly y := sum_congr rfl fun i k => by
  --> ⊢ AWY ((x i).1 ::₃ (x i).2 ::₃ (x (i + 1)).1 ::₃ (x (i + 1)).2 ::₃ (x (i + 2)).1 ::₃ (x (i + 2)).2 ::₃ 0) = AWY ((y i).1 ::₃ (y i).2 ::₃ (y (i + 1)).1 ::₃ (y (i + 1)).2 ::₃ (y (i + 2)).1 ::₃ (y (i + 2)).2 ::₃ 0)
  rw [mem_range] at k
  --> k : i < 8
  have := (OkBase.colour t.val (by grind [t.val_lt]) (y i ::₉ y (i + 1) ::₉ y (i + 2) ::₉ 0) (by simp)).2.2.2.2.1
  --> this : AWY (As (ZMod.val t) ((y i).1 ::₃ (y i).2 ::₃ (y (i + 1)).1 ::₃ (y (i + 1)).2 ::₃ (y (i + 2)).1 ::₃ (y (i + 2)).2 ::₃ 0)) = AWY (((y i).1 ::₃ (y i).2 ::₃ (y (i + 1)).1 ::₃ (y (i + 1)).2 ::₃ (y (i + 2)).1 ::₃ (y (i + 2)).2 ::₃ 0) % 729)
  rw [h i, h (i + 1), h (i + 2)]
  --> ⊢ AWY ((t +ᵥ y i).1 ::₃ (t +ᵥ y i).2 ::₃ (t +ᵥ y (i + 1)).1 ::₃ (t +ᵥ y (i + 1)).2 ::₃ (t +ᵥ y (i + 2)).1 ::₃ (t +ᵥ y (i + 2)).2 ::₃ 0) = …
  · trits [] at this ⊢; /-> this : AWY ((t + (y i).1) ::₃ (t + (y i).2) ::₃ (t + (y (i + 1)).1) ::₃ (t + (y (i + 1)).2) ::₃ (t + (y (i + 2)).1) ::₃ (t + (y (i + 2)).2) ::₃ 0) = AWY …  ⊢ AWY ((t + (y i).1) ::₃ (t + (y i).2) ::₃ (t + (y (i + 1)).1) ::₃ (t + (y (i + 1)).2) ::₃ (t + (y (i + 2)).1) ::₃ (t + (y (i + 2)).2) ::₃ 0) = … -/ exact this
  --> ⊢ i + 2 < 10
  all_goals omega
lemma ly_swap (h : ∀ i < 10, x i = (y i).swap) : ly y + ly x = 19200 := by
  refine sum_add_distrib.symm.trans (sum_const_nat (m := 2400) fun i k => ?_)
  --> i : ℕ;  k : i ∈ range 8
  --> ⊢ AWY ((y i).1 ::₃ (y i).2 ::₃ (y (i + 1)).1 ::₃ (y (i + 1)).2 ::₃ (y (i + 2)).1 ::₃ (y (i + 2)).2 ::₃ 0) + AWY ((x i).1 ::₃ (x i).2 ::₃ (x (i + 1)).1 ::₃ (x (i + 1)).2 ::₃ (x (i + 2)).1 ::₃ (x (i + 2)).2 ::₃ 0) = 2400
  rw [mem_range] at k
  --> k : i < 8
  have := (OkBase.mirror (y i ::₉ y i ::₉ y (i + 1) ::₉ y (i + 2) ::₉ 0) (by simp)).2.2.2.2.2.1
  --> this : AWY (((y i).1 ::₃ (y i).2 ::₃ (y i).1 ::₃ (y i).2 ::₃ (y (i + 1)).1 ::₃ (y (i + 1)).2 ::₃ (y (i + 2)).1 ::₃ (y (i + 2)).2 ::₃ 0) / 9) + AWY (ARF (((y i).1 ::₃ (y i).2 ::₃ (y i).1 ::₃ (y i).2 ::₃ (y (i + 1)).1 ::₃ (y (i + 1)).2 ::₃ (y (i + 2)).1 ::₃ (y (i + 2)).2 ::₃ 0) / 9)) = 2400
  rw [h i, h (i + 1), h (i + 2)]
  --> ⊢ … + AWY ((Prod.swap (y i)).1 ::₃ (Prod.swap (y i)).2 ::₃ (Prod.swap (y (i + 1))).1 ::₃ (Prod.swap (y (i + 1))).2 ::₃ (Prod.swap (y (i + 2))).1 ::₃ (Prod.swap (y (i + 2))).2 ::₃ 0) = 2400
  · trits [] at this; /-> this : AWY ((y i).1 ::₃ …) + AWY ((y i).2 ::₃ (y i).1 ::₃ (y (i + 1)).2 ::₃ (y (i + 1)).1 ::₃ (y (i + 2)).2 ::₃ (y (i + 2)).1 ::₃ 0) = 2400 -/ exact this
  --> ⊢ i + 2 < 10
  all_goals omega
end
end Sw.J
end

section -- Z.A.JWalk
keep_only … (438 numbers) 
/-! The Metropolis moves lose almost none of the measure on tori. -/
namespace Sw.J
open Numerics Mir Finset Chance Prob
noncomputable section
def site (S : ℕ → ℕ → ℕ) (i w : ℕ) : ℕ := let m := APW i; let c := w / m % 3; let s := S i (w - c * m)
  if s > 2 then w else w - c * m + (s + 2 * c) % 3 * m
keep_only … (151 numbers)  in
lemma site_spec (S w) {i} (h : i < 32) : site S i (site S i w) = w ∧ site S i w / 9 ^ 16 = w / 9 ^ 16 ∧
    ∀ j, (∀ w, S j w = 3) → site S i w / 3 ^ j % 3 = w / 3 ^ j % 3 := by
  obtain ⟨a, b, c, l, lc, rfl⟩ : ∃ a b c, a < 3 ^ i ∧ c < 3 ∧ a + b * 3 * 3 ^ i + c * 3 ^ i = w :=
    ⟨w % 3 ^ i, w / 3 ^ i / 3, w / 3 ^ i % 3, Nat.mod_lt _ (by positivity), by omega, by rw [add_assoc, ← add_mul, Nat.div_add_mod', Nat.mod_add_div']⟩
  --> ⊢ site S i (site S i (a + b * 3 * 3 ^ i + c * 3 ^ i)) = a + b * 3 * 3 ^ i + c * 3 ^ i ∧ site S i (a + b * 3 * 3 ^ i + c * 3 ^ i) / 9 ^ 16 = (a + b * 3 * 3 ^ i + c * 3 ^ i) / 9 ^ 16 ∧ ∀ (j : ℕ), (∀ (w : ℕ), S j w = 3) → site S i (a + b * 3 * 3 ^ i + c * 3 ^ i) / 3 ^ j % 3 = (a + b * 3 * 3 ^ i + c * 3 ^ i) / 3 ^ j % 3
  have D c : (a + b * 3 * 3 ^ i + c * 3 ^ i) / 3 ^ i = b * 3 + c := by simp [Nat.add_mul_div_right, l]
  have hi j c (l : c < 3) (e : i < j) : (a + b * 3 * 3 ^ i + c * 3 ^ i) / 3 ^ j = b / 3 ^ (j - (i + 1)) := by
    rw [← pow_mul_pow_sub 3 e, pow_succ, ← Nat.div_div_eq_div_mul, ← Nat.div_div_eq_div_mul, D]; congr; /-> ⊢ (b * 3 + c) / 3 = b -/ omega
  have lo j a c (e : j < i) : (a + c * 3 ^ i) / 3 ^ j % 3 = a / 3 ^ j % 3 := by
    rw [← pow_sub_mul_pow 3 e, pow_succ']; /-> ⊢ (a + c * (3 ^ (i - j.succ) * (3 * 3 ^ j))) / 3 ^ j % 3 = a / 3 ^ j % 3 -/ simp [← mul_assoc, Nat.add_mul_div_right]
  obtain ⟨s, e⟩ : ∃ s, S i (a + b * 3 * 3 ^ i) = s := ⟨_, rfl⟩
  have E c (l : c < 3) : site S i (a + b * 3 * 3 ^ i + c * 3 ^ i) = a + b * 3 * 3 ^ i + (if s > 2 then c else (s + 2 * c) % 3) * 3 ^ i := by
    simp only [site, show APW i = 3 ^ i from if_pos (by omega), D, Nat.mul_add_mod_of_lt l, Nat.add_sub_cancel, e]; /-> ⊢ (if s > 2 then a + b * 3 * 3 ^ i + c * 3 ^ i else a + b * 3 * 3 ^ i + (s + 2 * c) % 3 * 3 ^ i) = … -/ split <;> rfl
  by_cases k : s > 2
  --> k : s > 2
  · simp only [E c lc, k, if_true, implies_true, and_self]
  --> k : ¬s > 2
  simp (disch := omega) only [E, k, if_false, show 9 ^ 16 = 3 ^ 32 from rfl, hi, true_and]
  --> ⊢ a + b * 3 * 3 ^ i + (s + 2 * ((s + 2 * c) % 3)) % 3 * 3 ^ i = a + b * 3 * 3 ^ i + c * 3 ^ i ∧ ∀ (j : ℕ), (∀ (w : ℕ), S j w = 3) → (a + b * 3 * 3 ^ i + (s + 2 * c) % 3 * 3 ^ i) / 3 ^ j % 3 = …
  refine ⟨by congr; omega, fun j f => ?_⟩
  --> j : ℕ;  f : ∀ (w : ℕ), S j w = 3
  have : j < i ∨ i < j := by grind only
  cases this <;> simp (disch := omega) only [hi, lo]
def Same (k v w : ℕ) : Prop := v / 9 ^ 16 = w / 9 ^ 16 ∧ ∀ j, k = 0 ∧ j % 16 < 4 ∧ j % 2 = 0 → v / 3 ^ j % 3 = w / 3 ^ j % 3
keep_only … (80 numbers)  in
lemma sweep_spec (k b a p q r w) : let σ r w := Asweep (AP (6 + k)) r k b a p w q
    σ (r + 1 - 2 * (r % 2)) (σ r w) = w ∧ Same k (σ r w) w := by
  let f r j := site (fun i w => if k = 0 ∧ i % 16 < 4 ∧ i % 2 = 0 then 3 else Ahint k a i r p w q) (Aorder k b j % 32)
  have fold n r w : Asweep n r k b a p w q = ((List.range n).map fun j => if r % 2 = 0 then j else AP (6 + k) - 1 - j).foldr (f (r / 2)) w := by
    induction n generalizing w <;> rw [Asweep]
    · rfl
    --> a✝ : ∀ (w : ℕ), Asweep n✝ r k b a p w q = List.foldr (f (r / 2)) w (List.map (fun j => if r % 2 = 0 then j else AP (6 + k) - 1 - j) (List.range n✝))
    --> ⊢ (long)
    · rename_i n ih
      --> ih : ∀ (w : ℕ), Asweep n r k b a p w q = List.foldr (f (r / 2)) w (List.map (fun j => if r % 2 = 0 then j else AP (6 + k) - 1 - j) (List.range n))
      --> ⊢ (long)
      simp only [List.range_succ, List.map_append, List.foldr_append, ← ih, n.add_one_ne_zero, false_or, if_false, Nat.add_sub_cancel]
      rw [add_comm n, ← Nat.sub_sub]; rfl
  have H (l : List ℕ) r : l.reverse.foldr (f r) (l.foldr (f r) w) = w ∧ Same k (l.foldr (f r) w) w := by
    induction l with
    --> ⊢ List.foldr (f r) (List.foldr (f r) w []) [].reverse = w ∧ Same k (List.foldr (f r) w []) w
    | nil => simp [Same]
    | cons j l ih =>
      --> j : ℕ;  ih : List.foldr (f r) (List.foldr (f r) w l) l.reverse = w ∧ Same k (List.foldr (f r) w l) w
      --> ⊢ List.foldr (f r) (List.foldr (f r) w (j :: l)) (j :: l).reverse = w ∧ Same k (List.foldr (f r) w (j :: l)) w
      have s S w := site_spec S w (Nat.mod_lt (Aorder k b j) (by decide))
      --> s : ∀ (S : ℕ → ℕ → ℕ) (w : ℕ), site S (Aorder k b j % 32) (site S (Aorder k b j % 32) w) = w ∧ site S (Aorder k b j % 32) w / 9 ^ 16 = w / 9 ^ 16 ∧ ∀ (j_1 : ℕ), (∀ (w : ℕ), S j_1 w = 3) → site S (Aorder k b j % 32) w / 3 ^ j_1 % 3 = w / 3 ^ j_1 % 3
      simp only [List.reverse_cons, List.foldr_append, List.foldr, f, s, Same]
      exact ⟨ih.1, ih.2.1, fun j h => ((s ..).2.2 j fun _ => by exact if_pos h).trans (ih.2.2 j h)⟩
  simp only [fold, show (r + 1 - 2 * (r % 2)) / 2 = r / 2 by omega, show (r + 1 - 2 * (r % 2)) % 2 = 0 ↔ ¬r % 2 = 0 by omega]
  --> ⊢ List.foldr (f (r / 2)) (List.foldr (f (r / 2)) w (List.map (fun j => if r % 2 = 0 then j else AP (6 + k) - 1 - j) (List.range (AP (6 + k))))) (List.map (fun j => if ¬r % 2 = 0 then j else AP (6 + k) - 1 - j) (List.range (AP (6 + k)))) = w ∧ Same k (List.foldr (f (r / 2)) w (List.map (fun j => if r % 2 = 0 then j else AP (6 + k) - 1 - j) (List.range (AP (6 + k))))) w
  refine (H ..).imp_left (Eq.trans (congrArg _ ?_))
  --> ⊢ List.map … (List.range (AP (6 + k))) = ….reverse
  have this n : (List.range n).map (n - 1 - ·) = (List.range n).reverse := by simp [List.range_eq_range', List.reverse_range']
  by_cases h : r % 2 = 0 <;> simp [h, this]
abbrev Take (j old new : ℕ) (d : Draw) : Prop := new ≠ 0 ∧ (old ≤ new ∨ Acoin d j new old ≠ 0)
def keep : ℝ := 1 - 1.1e-8
lemma keep_pos : 0 < keep := by norm_num [keep]
variable [OkBase]
keep_only … (198 numbers)  in
lemma balance (j m n) : lw m * Pr (Take j m n) ≤ lw n * Pr (Take j n m) + (1 - keep) * lw m := by
  unfold Take keep
  --> ⊢ (lw m * Pr fun d => n ≠ 0 ∧ (m ≤ n ∨ Acoin d j n m ≠ 0)) ≤ (lw n * Pr fun d => m ≠ 0 ∧ (n ≤ m ∨ Acoin d j m n ≠ 0)) + (1 - (1 - 11e-9)) * lw m
  have p := @ex_pos m
  --> p : 0 < ex ↑m
  have q := @ex_pos n
  --> q : 0 < ex ↑n
  by_cases a : m = 0 <;> by_cases b : n = 0 <;> simp [a, b, lw]
  --> a : ¬m = 0;  b : n = 0  ⊢ 0 ≤ 11e-9
  · norm_num
  --> a : ¬m = 0;  b : ¬n = 0
  --> ⊢ (ex ↑m * Pr fun d => m ≤ n ∨ ¬Acoin d j n m = 0) ≤ (ex ↑n * Pr fun d => n ≤ m ∨ ¬Acoin d j m n = 0) + 11e-9 * ex ↑m
  obtain h | rfl | h := lt_trichotomy m n
  --> h : m < n
  · simp only [h.le, h.not_ge, true_or, false_or, Pr_true]
    --> ⊢ ex ↑m * 1 ≤ (ex ↑n * Pr fun d => ¬Acoin d j m n = 0) + 11e-9 * ex ↑m
    grw [← (Acoin_near j h.le).1, ex_sub, mul_div_cancel₀ _ q.ne']; /-> ⊢ ex ↑m * 1 ≤ ex ↑m + 11e-9 * ex ↑m -/ linarith
  --> q : 0 < ex ↑m;  b : ¬m = 0
  --> ⊢ (ex ↑m * Pr fun d => m ≤ m ∨ ¬Acoin d j m m = 0) ≤ (ex ↑m * Pr fun d => m ≤ m ∨ ¬Acoin d j m m = 0) + 11e-9 * ex ↑m
  · linarith
  --> h : n < m
  · simp only [h.le, h.not_ge, true_or, false_or, Pr_true]
    --> ⊢ (ex ↑m * Pr fun d => ¬Acoin d j n m = 0) ≤ ex ↑n * 1 + 11e-9 * ex ↑m
    grw [(Acoin_near j h.le).2, ex_sub, mul_add, mul_div_cancel₀ _ p.ne']; /-> ⊢ ex ↑n + ex ↑m * 11e-9 ≤ ex ↑n * 1 + 11e-9 * ex ↑m -/ linarith
keep_only … (179 numbers)  in
lemma metro (j M) (σ : ℕ → ℕ → ℕ) (A : ℕ → ℕ) {C φ : ℕ → ℝ} (C0 : ∀ w, 0 ≤ C w) (φ0 : ∀ w, 0 ≤ φ w)
    (h : ∀ r w, σ (r + 1 - 2 * (r % 2)) (σ r w) = w ∧ (w < M → σ r w < M) ∧ C (σ r w) = C w) :
    keep * ∑ w ∈ range M, C w * lw (A w) * φ w ≤ ∑ w ∈ range M, C w * lw (A w) * Ex fun d =>
      φ (let v := σ (randint d j 9223372036854775808) w; if Take (j + 1) (A w) (A v) d then v else w) := by
  generalize hN : 9223372036854775808 = N
  --> N : ℕ;  hN : 9223372036854775808 = N
  --> ⊢ … ≤ ∑ w ∈ range M, C w * lw (A w) * Ex fun d => φ (let v := σ (randint d j N) w; …)
  have N0 : 0 < N := by omega
  have coin w v : (Ex fun d => φ (if Take (j + 1) (A w) (A v) d then v else w)) = φ w + Pr (Take (j + 1) (A w) (A v)) * (φ v - φ w) := by
    rw [← @Ex_ite _ inferInstance _ (by uses)]
    --> ⊢ … = φ w + Ex fun d => if Take (j + 1) (A w) (A v) d then φ v - φ w else 0
    nth_rw 1 [← Ex_const (φ w)]
    --> ⊢ … = (Ex fun x => φ w) + …
    rw [← Ex_add]
    --> ⊢ … = Ex fun d => φ w + …
    exact Ex_congr fun d => by split <;> ring
  simp only [fun w => Ex_head_randint j N fun r d => φ (if Take (j + 1) (A w) (A (σ r w)) d then σ r w else w), coin, avg_eq N0, ← mul_div_assoc]
  --> ⊢ … ≤ ∑ x ∈ range M, (C x * lw (A x) * ∑ k ∈ range N, (φ x + Pr (Take (j + 1) (A x) (A (σ k x))) * (φ (σ k x) - φ x))) / ↑N
  let g w v := C w * φ w * (lw (A v) * Pr (Take (j + 1) (A v) (A w)))
  have e : ∑ z ∈ range M ×ˢ range N, g z.1 (σ z.2 z.1) = ∑ z ∈ range M ×ˢ range N, g (σ z.2 z.1) z.1 := by
    let τ (z : ℕ × ℕ) := (σ z.2 z.1, z.2 + 1 - 2 * (z.2 % 2))
    apply sum_nbij' τ τ <;> simp +contextual [τ, h] <;> omega
  rw [← sum_div, le_div_iff₀' (by simpa), ← nsmul_eq_mul, ← card_range N, ← sum_const, card_range]
  --> ⊢ ∑ _x ∈ range N, … ≤ ∑ i ∈ range M, C i * lw (A i) * ∑ k ∈ range N, (φ i + Pr (Take (j + 1) (A i) (A (σ k i))) * (φ (σ k i) - φ i))
  simp only [mul_sum]
  --> ⊢ ∑ x ∈ range N, ∑ i ∈ range M, keep * (C i * lw (A i) * φ i) ≤ ∑ x ∈ range M, ∑ i ∈ range N, C x * lw (A x) * (φ x + Pr (Take (j + 1) (A x) (A (σ i x))) * (φ (σ i x) - φ x))
  rw [sum_comm, ← sum_product', ← sum_product']
  --> ⊢ ∑ x ∈ range M ×ˢ range N, keep * (C x.1 * lw (A x.1) * φ x.1) ≤ ∑ x ∈ range M ×ˢ range N, C x.1 * lw (A x.1) * (φ x.1 + Pr (Take (j + 1) (A x.1) (A (σ x.2 x.1))) * (φ (σ x.2 x.1) - φ x.1))
  refine le_of_add_le_add_right (le_of_le_of_eq ?_ (congrArg _ e))
  --> ⊢ … + ∑ z ∈ range M ×ˢ range N, g (σ z.2 z.1) z.1 ≤ … + ∑ z ∈ range M ×ˢ range N, g z.1 (σ z.2 z.1)
  rw [← sum_add_distrib, ← sum_add_distrib]
  --> ⊢ ∑ x ∈ range M ×ˢ range N, (keep * (C x.1 * lw (A x.1) * φ x.1) + g (σ x.2 x.1) x.1) ≤ ∑ x ∈ range M ×ˢ range N, (… + g x.1 (σ x.2 x.1))
  refine sum_le_sum fun (w, r) _ => ?_
  --> x✝¹ : ℕ × ℕ;  w r : ℕ;  x✝ : (w, r) ∈ range M ×ˢ range N
  --> ⊢ keep * (C (w, r).1 * lw (A (w, r).1) * φ (w, r).1) + g (σ (w, r).2 (w, r).1) (w, r).1 ≤ C (w, r).1 * lw (A (w, r).1) * (φ (w, r).1 + Pr (Take (j + 1) (A (w, r).1) (A (σ (w, r).2 (w, r).1))) * (φ (σ (w, r).2 (w, r).1) - φ (w, r).1)) + g (w, r).1 (σ (w, r).2 (w, r).1)
  simp only [g, h]
  --> ⊢ keep * (C w * lw (A w) * φ w) + C w * φ (σ r w) * (lw (A w) * Pr (Take (j + 1) (A w) (A (σ r w)))) ≤ C w * lw (A w) * (φ w + Pr (Take (j + 1) (A w) (A (σ r w))) * (φ (σ r w) - φ w)) + C w * φ w * (lw (A (σ r w)) * Pr (Take (j + 1) (A (σ r w)) (A w)))
  linear_combination mul_le_mul_of_nonneg_left (balance (j + 1) (A w) (A (σ r w))) (mul_nonneg (C0 w) (φ0 w))
keep_only … (219 numbers)  in
lemma walk (k a c p q) {π : Strip → ℝ} (C φ : ℕ → ℝ) (C0 : ∀ w, 0 ≤ C w) (φ0 : ∀ w, 0 ≤ φ w) (hC : ∀ v w, Same k v w → C v = C w)
    (h : ∀ s, π s = C (word 16 (pad s)) * lw (Aweight k a c p (word 16 (pad s)) q)) :
    keep ^ AP (8 + k) * ∑ s, π s * φ (word 16 (pad s)) ≤ ∑ s, π s * Ex fun d => φ (Awalk d k a c p (word 16 (pad s)) q) := by
  obtain ⟨A, e⟩ : ∃ A : ℕ → ℕ, ∀ w, Aweight k a c p w q = A w := ⟨_, fun _ => rfl⟩
  simp only [h, Awalk, e]
  --> ⊢ keep ^ AP (8 + k) * ∑ x, C (word 16 (pad x)) * lw (A (word 16 (pad x))) * φ (word 16 (pad x)) ≤ ∑ x, C (word 16 (pad x)) * lw (A (word 16 (pad x))) * Ex fun d => φ (Amoves d (AP (8 + k)) (A (word 16 (pad x))) k a c p (word 16 (pad x)) q)
  generalize AP _ = n
  --> n : ℕ
  --> ⊢ keep ^ n * … ≤ ∑ x, … * Ex fun d => φ (Amoves d n (A (word 16 (pad x))) k a c p (word 16 (pad x)) q)
  rw [sum_word fun w => C w * lw (A w) * φ w, sum_word fun w => C w * lw (A w) * Ex fun d => φ (Amoves d n (A w) k a c p w q)]
  --> ⊢ keep ^ n * ∑ w ∈ range (9 ^ 16), C w * lw (A w) * φ w ≤ ∑ w ∈ range (9 ^ 16), C w * lw (A w) * Ex fun d => φ (Amoves d n (A w) k a c p w q)
  induction n with
  --> ⊢ keep ^ 0 * … ≤ ∑ w ∈ range (9 ^ 16), C w * lw (A w) * Ex fun d => φ (Amoves d 0 (A w) k a c p w q)
  | zero => simp [Amoves]
  | succ n ih =>
    --> ih : keep ^ n * ∑ w ∈ range (9 ^ 16), C w * lw (A w) * φ w ≤ ∑ w ∈ range (9 ^ 16), C w * lw (A w) * Ex fun d => φ (Amoves d n (A w) k a c p w q)
    --> ⊢ keep ^ (n + 1) * … ≤ ∑ w ∈ range (9 ^ 16), C w * lw (A w) * Ex fun d => φ (Amoves d (n + 1) (A w) k a c p w q)
    obtain ⟨σ, s⟩ : ∃ σ : ℕ → ℕ → ℕ, ∀ r w, Asweep (AP (6 + k)) r k n a (Ash16 (k * (c / 282429536481) * 2 % 3) p) w
      (Ash16 (k * (c / 282429536481)) q) = σ r w := ⟨_, fun _ _ => rfl⟩
    have := keep_pos
    --> this : 0 < keep
    grw [pow_succ', mul_assoc, ih, metro (2 * (n + 1)) _ σ A C0 fun _ => Ex_nonneg fun _ => φ0 _]
    --> ⊢ (∑ w ∈ range (9 ^ 16), C w * lw (A w) * Ex fun d => Ex fun x => φ (Amoves x n (A (have v := σ (randint d (2 * (n + 1)) 9223372036854775808) w; if Take (2 * (n + 1) + 1) (A w) (A v) d then v else w)) k a c p (have v := σ (randint d (2 * (n + 1)) 9223372036854775808) w; if Take (2 * (n + 1) + 1) (A w) (A v) d then v else w) q)) ≤ …
    · refine (sum_congr rfl fun w _ => congrArg _ ?_).le
      --> w : ℕ;  x✝ : w ∈ range (9 ^ 16)
      --> ⊢ (Ex fun d => Ex fun x => φ (Amoves x n (A (have v := σ (randint d (2 * (n + 1)) 9223372036854775808) w; if Take (2 * (n + 1) + 1) (A w) (A v) d then v else w)) k a c p (have v := σ (randint d (2 * (n + 1)) 9223372036854775808) w; if Take (2 * (n + 1) + 1) (A w) (A v) d then v else w) q)) = Ex fun d => φ (Amoves d (n + 1) (A w) k a c p w q)
      refine (Ex_split (2 * n + 1 < ·) (fun _ => False) _).symm.trans (Ex_congr fun d => ?_)
      --> d : Draw  ⊢ φ (Amoves d n … k a c p … q) = …
      rw [Amoves.eq_1 d (n + 1)]
      simp only [n.add_one_ne_zero, if_false, Nat.add_sub_cancel, e, s]
      grind only
    --> ⊢ ∀ (r w : ℕ), σ (r + 1 - 2 * (r % 2)) (σ r w) = w ∧ (w < 9 ^ 16 → σ r w < 9 ^ 16) ∧ C (σ r w) = C w
    · intro r w
      --> r w : ℕ
      simp only [← s]
      exact (sweep_spec ..).imp id fun h => ⟨by have := h.1; omega, hC _ _ h⟩
abbrev Three := ℕ × ℕ × ℕ
def move (e : Draw) (i a c x : ℕ) (s : Three) : Three := (s.2.1, s.2.2, Amove e (i % 3) a c x s.1 s.2.1 s.2.2)
def state (e : Draw) (a c x : ℕ) (s : Three) : ℕ → Three
  | 0 => s
  | i + 1 => move (part e (i + 3)) i a c x (state e a c x s i)
omit [OkBase] in
lemma simple_move (k a c x p q r) : Simple (Amove · k a c x p q r) := by uses
omit [OkBase] in
lemma uses_state (a c x s i) : Uses (fun _ => False) (· < i + 3) (state · a c x s i) := by
  induction i <;> simp only [state] <;> uses [simple_move]
def tori (a b : Z3) (x : Col) (i : ℕ) (φ : Three → ℝ) : ℝ := ∑ y : Strip, ∑ u : Strip, ∑ v : Strip, torus a b x (pad y) (pad u) (pad v) *
  φ ((fun s => (s.2.1, s.2.2, s.1))^[i % 3] (word 16 (pad u), word 16 (pad v), word 16 (pad y)))
variable {a b : Z3} {x : Col} {φ : Three → ℝ} [OkJoin]
keep_only … (208 numbers)  in
lemma tori_move (φ0 : ∀ s, 0 ≤ φ s) (i) : keep ^ AP (8 + i % 3 / 2) * tori a b x (i + 1) φ ≤
    tori a b x i fun s => Ex fun e => φ (move e i a.val (code x b) (word 16 x) s) := by
  have := @arm_pos x
  --> this : 0 < arm x
  have := @seam_nonneg a x
  --> this : 0 ≤ seam a x
  have side y z v t (φ : ℕ → ℝ) φ0 := walk 0 a.val (code x b) (word 16 x) (word 16 y) (π := fun u => seam a x * mu a z * (sheet a x v t * sheet a x (pad u) y))
    (fun w => seam a x * mu a z * sheet a x v t * arm x * ind (Arms x (dom w))) φ
    (fun _ => mul_nonneg (by unfold mu; positivity [@sheet_nonneg a x v t]) ind_nonneg) φ0
    (fun v w h => by
      --> φ0✝ : ∀ (s : Three), 0 ≤ φ✝ s;  y z t : Col;  φ : ℕ → ℝ;  φ0 : ∀ (w : ℕ), 0 ≤ φ w;  v w : ℕ
      --> h : Same 0 v w
      --> ⊢ seam a x * mu a z * sheet a x v✝ t * arm x * ind (Arms x (dom v)) = seam a x * mu a z * sheet a x v✝ t * arm x * ind (Arms x (dom w))
      have e j l := (ZMod.natCast_eq_natCast_iff' ..).2 (h.2 j l)
      --> e : ∀ (j : ℕ), 0 = 0 ∧ j % 16 < 4 ∧ j % 2 = 0 → ↑(v / 3 ^ j) = ↑(w / 3 ^ j)
      simp only [Arms, dom, show ∀ j : ℕ, 9 ^ j = 3 ^ (2 * j) from fun j => (pow_mul 3 2 j).symm, Nat.reduceMul, e, Nat.reduceMod, Nat.reduceLT, and_self])
    fun u => by
      --> φ0✝ : ∀ (s : Three), 0 ≤ φ✝ s;  y z v t : Col;  φ : ℕ → ℝ;  φ0 : ∀ (w : ℕ), 0 ≤ φ w;  u : Strip
      --> ⊢ seam a x * mu a z * (sheet a x v t * sheet a x (pad u) y) = seam a x * mu a z * sheet a x v t * arm x * ind (Arms x (dom (word 16 (pad u)))) * lw (Aweight 0 (ZMod.val a) (code x b) (word 16 x) (word 16 (pad u)) (word 16 y))
      rw [@sheet_eq a x y (pad u) _ b]
      --> ⊢ seam a x * mu a z * (sheet a x v t * (ind (Arms x (pad u)) * ↑(Aok16 (ZMod.val a) (word 16 x) (word 16 (pad u))) * arm x * lw (Alegs (ZMod.val a) (code x b) (word 16 (pad u)) (word 16 y)))) = …
      simp only [Aweight, Aok16_eq, Arms, dom_word, Nat.reduceLT, if_true]
      by_cases h : Alegs a.val (code x b) (word 16 (pad u)) (word 16 y) = 0 <;> split <;> simp [h, lw]
      --> h : ¬Alegs (ZMod.val a) (code x b) (word 16 (pad u)) (word 16 y) = 0
      --> h✝ : Fits x (pad u) ∧ Fits (aft a x) (aft a (pad u))
      --> ⊢ seam a x * mu a z * (sheet a x v t * (ind (x 20 = ((pad u 0).1, (pad u 1).1) ∧ x 21 = ((pad u 9).1, (pad u 8).1)) * arm x * ex ↑…)) = … * ind (x 20 = ((pad u 0).1, (pad u 1).1) ∧ x 21 = ((pad u 9).1, (pad u 8).1)) * ex ↑(Alegs (ZMod.val a) (code x b) (word 16 (pad u)) (word 16 y))
      ring
  --> side : ∀ (y z v t : Col) (φ : ℕ → ℝ), (∀ (w : ℕ), 0 ≤ φ w) → keep ^ AP (8 + 0) * ∑ s, seam a x * mu a z * (sheet a x v t * sheet a x (pad s) y) * φ (word 16 (pad s)) ≤ ∑ s, seam a x * mu a z * (sheet a x v t * sheet a x (pad s) y) * Ex fun d => φ (Awalk d 0 (ZMod.val a) (code x b) (word 16 x) (word 16 (pad s)) (word 16 y))
  obtain h | h | h : i % 3 = 0 ∨ i % 3 = 1 ∨ i % 3 = 2 := by omega
  all_goals simp only [tori, Nat.add_mod i, h, move, Amove, Nat.reduceMod, Nat.reduceAdd, Nat.reduceDiv, Nat.iterate, Nat.reduceEqDiff, if_true, if_false,
    code_parts, one_mul, twice, Ash16_eq]
  --> ⊢ keep ^ AP 8 * ∑ x_1, ∑ x_2, ∑ x_3, torus a b x (pad x_1) (pad x_2) (pad x_3) * φ (word 16 (pad x_3), word 16 (pad x_1), word 16 (pad x_2)) ≤ ∑ x_1, ∑ x_2, ∑ x_3, torus a b x (pad x_1) (pad x_2) (pad x_3) * Ex fun e => φ (word 16 (pad x_3), word 16 (pad x_1), Awalk e 0 (ZMod.val a) (code x b) (word 16 x) (word 16 (pad x_2)) (word 16 (b +ᵥ pad x_1)))
  · rw [mul_sum]; gcongr 1 with y
    --> y : Strip;  a✝ : y ∈ univ
    --> ⊢ keep ^ AP 8 * ∑ x_1, ∑ x_2, torus a b x (pad y) (pad x_1) (pad x_2) * φ (word 16 (pad x_2), word 16 (pad y), word 16 (pad x_1)) ≤ ∑ x_1, ∑ x_2, torus a b x (pad y) (pad x_1) (pad x_2) * Ex fun e => φ (word 16 (pad x_2), word 16 (pad y), Awalk e 0 (ZMod.val a) (code x b) (word 16 x) (word 16 (pad x_1)) (word 16 (b +ᵥ pad y)))
    rw [sum_comm, mul_sum]; conv_rhs => rw [sum_comm]
    --> ⊢ ∑ i, keep ^ AP 8 * ∑ x_1, torus a b x (pad y) (pad x_1) (pad i) * φ (word 16 (pad i), word 16 (pad y), word 16 (pad x_1)) ≤ ∑ y_1, ∑ x_1, torus a b x (pad y) (pad x_1) (pad y_1) * Ex fun e => φ (word 16 (pad y_1), word 16 (pad y), …)
    gcongr 1 with v
    --> v : Strip;  a✝ : v ∈ univ
    --> ⊢ keep ^ AP 8 * ∑ x_1, torus a b x (pad y) (pad x_1) (pad v) * φ (word 16 (pad v), word 16 (pad y), word 16 (pad x_1)) ≤ ∑ x_1, torus a b x (pad y) (pad x_1) (pad v) * Ex fun e => φ (word 16 (pad v), word 16 (pad y), …)
    simp only [torus, mul_comm _ (sheet a x (pad v) _)]
    --> ⊢ keep ^ AP 8 * ∑ x_1, seam a x * mu a (pad y) * (sheet a x (pad v) (-b +ᵥ pad y) * sheet a x (pad x_1) (b +ᵥ pad y)) * … ≤ ∑ x_1, seam a x * mu a (pad y) * (sheet a x (pad v) (-b +ᵥ pad y) * sheet a x (pad x_1) (b +ᵥ pad y)) * …
    exact side _ _ _ _ (fun w => φ (_, _, w)) fun _ => φ0 _
  --> h : i % 3 = 1
  --> ⊢ keep ^ AP 8 * ∑ x_1, ∑ x_2, ∑ x_3, torus a b x (pad x_1) (pad x_2) (pad x_3) * φ (word 16 (pad x_1), word 16 (pad x_2), word 16 (pad x_3)) ≤ ∑ x_1, ∑ x_2, ∑ x_3, torus a b x (pad x_1) (pad x_2) (pad x_3) * Ex fun e => φ (word 16 (pad x_1), word 16 (pad x_2), Awalk e 0 (ZMod.val a) (code x b) (word 16 x) (word 16 (pad x_3)) (word 16 (-b +ᵥ pad x_1)))
  · iterate 2 rw [mul_sum]; gcongr 1
    --> h : i✝¹ % 3 = 1;  i✝ : Strip;  a✝¹ : i✝ ∈ univ;  i : Strip;  a✝ : i ∈ univ
    --> ⊢ keep ^ AP 8 * ∑ x_1, torus a b x (pad i✝) (pad i) (pad x_1) * φ (word 16 (pad i✝), word 16 (pad i), word 16 (pad x_1)) ≤ ∑ x_1, torus a b x (pad i✝) (pad i) (pad x_1) * Ex fun e => φ (word 16 (pad i✝), word 16 (pad i), Awalk e 0 (ZMod.val a) (code x b) (word 16 x) (word 16 (pad x_1)) (word 16 (-b +ᵥ pad i✝)))
    exact side _ _ _ _ (fun w => φ (_, _, w)) fun _ => φ0 _
  --> h : i % 3 = 2
  --> ⊢ keep ^ AP 9 * ∑ x_1, ∑ x_2, ∑ x_3, torus a b x (pad x_1) (pad x_2) (pad x_3) * φ (word 16 (pad x_2), word 16 (pad x_3), word 16 (pad x_1)) ≤ ∑ x_1, ∑ x_2, ∑ x_3, torus a b x (pad x_1) (pad x_2) (pad x_3) * Ex fun e => φ (word 16 (pad x_2), word 16 (pad x_3), Awalk e 1 (ZMod.val a) (code x b) (word 16 (pad x_2)) (word 16 (pad x_1)) (word 16 (pad x_3)))
  rw [← sum_comm_cycle]; conv_rhs => rw [← sum_comm_cycle]
  --> ⊢ keep ^ AP 9 * ∑ x_1, ∑ y, ∑ z, torus a b x (pad z) (pad x_1) (pad y) * φ (word 16 (pad x_1), word 16 (pad y), word 16 (pad z)) ≤ ∑ x_1, ∑ y, ∑ z, torus a b x (pad z) (pad x_1) (pad y) * Ex fun e => φ (word 16 (pad x_1), word 16 (pad y), Awalk e 1 (ZMod.val a) (code x b) (word 16 (pad x_1)) (word 16 (pad z)) (word 16 (pad y)))
  rw [mul_sum]; gcongr 1 with u
  --> u : Strip;  a✝ : u ∈ univ
  --> ⊢ keep ^ AP 9 * ∑ y, ∑ z, torus a b x (pad z) (pad u) (pad y) * φ (word 16 (pad u), word 16 (pad y), word 16 (pad z)) ≤ ∑ y, ∑ z, torus a b x (pad z) (pad u) (pad y) * Ex fun e => φ (word 16 (pad u), word 16 (pad y), Awalk e 1 (ZMod.val a) (code x b) (word 16 (pad u)) (word 16 (pad z)) (word 16 (pad y)))
  rw [mul_sum]; gcongr 1 with v
  --> v : Strip;  a✝ : v ∈ univ
  --> ⊢ keep ^ AP 9 * ∑ z, torus a b x (pad z) (pad u) (pad v) * φ (word 16 (pad u), word 16 (pad v), word 16 (pad z)) ≤ ∑ z, torus a b x (pad z) (pad u) (pad v) * Ex fun e => φ (word 16 (pad u), word 16 (pad v), Awalk e 1 (ZMod.val a) (code x b) (word 16 (pad u)) (word 16 (pad z)) (word 16 (pad v)))
  let K u := ind (Arms x u) * Aok16 a.val (word 16 x) (word 16 u) * arm x
  refine walk 1 _ _ _ _ (fun _ => seam a x * K (pad u) * K (pad v) / ex 19200) (fun w => φ (_, _, w)) (fun _ => by unfold K ind; /-> ⊢ 0 ≤ seam a x * ((if Arms x (pad u) then 1 else 0) * ↑(Aok16 (ZMod.val a) (word 16 x) (word 16 (pad u))) * arm x) * ((if Arms x (pad v) then 1 else 0) * ↑(Aok16 (ZMod.val a) (word 16 x) (word 16 (pad v))) * arm x) / ex 19200 -/ positivity)
    (fun _ => φ0 _) (fun _ _ _ => rfl) fun y => ?_
  --> y : Strip
  --> ⊢ torus a b x (pad y) (pad u) (pad v) = seam a x * K (pad u) * K (pad v) / ex 19200 * lw (Aweight 1 (ZMod.val a) (code x b) (word 16 (pad u)) (word 16 (pad y)) (word 16 (pad v)))
  simp only [torus, sheet_eq b, mu, Aweight, one_ne_zero, if_false, code_parts, twice, Ash16_eq, Aly16_eq, K]
  generalize Alegs _ _ (word 16 (pad u)) _ = m, Alegs _ _ (word 16 (pad v)) (word 16 (-b +ᵥ _)) = n
  --> m n : ℕ  ⊢ (long)
  by_cases h : m = 0 <;> by_cases k : n = 0 <;> simp [h, k, lw, ex_add, ex_sub]
  --> h : ¬m = 0;  k : ¬n = 0  ⊢ (long)
  ring
keep_only … (257 numbers)  in
lemma tori_state (φ0 : ∀ s, 0 ≤ φ s) {j} (h : j < AJ) : 0.9999956 * tori a b x 0 φ ≤
    tori a b x 0 fun s => Ex fun e => φ (state e a.val (code x b) (word 16 x) s (j * 3)) := by
  have := keep_pos
  --> this : 0 < keep
  have H n : keep ^ (∑ i ∈ range n, AP (8 + i % 3 / 2)) * tori a b x n φ ≤ tori a b x 0 fun s => Ex fun e => φ (state e a.val (code x b) (word 16 x) s n) := by
    induction n generalizing φ with
    --> ⊢ (keep ^ ∑ i ∈ range 0, AP (8 + i % 3 / 2)) * tori a b x 0 φ ≤ tori a b x 0 fun s => Ex fun e => φ (state e (ZMod.val a) (code x b) (word 16 x) s 0)
    | zero => simp [state]
    | succ n ih =>
      --> ih : ∀ {φ : Three → ℝ}, (∀ (s : Three), 0 ≤ φ s) → (keep ^ ∑ i ∈ range n, AP (8 + i % 3 / 2)) * tori a b x n φ ≤ tori a b x 0 fun s => Ex fun e => φ (state e (ZMod.val a) (code x b) (word 16 x) s n)
      --> ⊢ (keep ^ ∑ i ∈ range (n + 1), AP (8 + i % 3 / 2)) * tori a b x (n + 1) φ ≤ tori a b x 0 fun s => Ex fun e => φ (state e (ZMod.val a) (code x b) (word 16 x) s (n + 1))
      grw [sum_range_succ, pow_add, mul_assoc, tori_move φ0, ih fun _ => Ex_nonneg fun _ => φ0 _]
      --> ⊢ (tori a b x 0 fun s => Ex fun e => Ex fun x_1 => φ (move x_1 n (ZMod.val a) (code x b) (word 16 x) (state e (ZMod.val a) (code x b) (word 16 x) s n))) ≤ …
      have := uses_state; have := simple_move
      --> this✝ : ∀ (a c x : ℕ) (s : Three) (i : ℕ), Uses (fun x => False) (fun x => x < i + 3) fun x_1 => state x_1 a c x s i
      --> this : ∀ (k a c x p q r : ℕ), Simple fun x_1 => Amove x_1 k a c x p q r
      exact (congrArg _ (funext fun s => Ex_tail_part (n + 3) fun d e => φ (move e n _ _ _ (state d _ _ _ s n)))).ge
  have e : ∑ i ∈ range (j * 3), AP (8 + i % 3 / 2) ≤ 2 * (j * (AP 8 + AP 9 + 1)) := by
    clear * - j; induction j <;> simp [add_mul, sum_range_succ]; /-> a✝ : ∑ i ∈ range (n✝ * 3), AP (8 + i % 3 / 2) ≤ 2 * (n✝ * (AP 8 + AP 9 + 1))  ⊢ ∑ x ∈ range (n✝ * 3), AP (8 + x % 3 / 2) + AP 8 + AP 8 + AP 9 ≤ 2 * (n✝ * (AP 8 + AP 9 + 1) + (AP 8 + AP 9 + 1)) -/ omega
  grw [h, OkJoin.sizes.2.2.2] at e
  --> e : ∑ i ∈ range (j * 3), AP (8 + i % 3 / 2) < 2 * 200
  grw [← H, show tori a b x (j * 3) φ = tori a b x 0 φ by simp only [tori, Nat.mul_mod_left, Nat.zero_mod]]
  --> ⊢ 0.9999956 * tori a b x 0 φ ≤ (keep ^ ∑ i ∈ range (j * 3), AP (8 + i % 3 / 2)) * tori a b x 0 φ
  gcongr
  --> ⊢ 0 ≤ tori a b x 0 φ
  · exact sum_nonneg fun _ _ => sum_nonneg fun _ _ => sum_nonneg fun _ _ => mul_nonneg torus_nonneg (φ0 _)
  --> ⊢ 0.9999956 ≤ keep ^ ∑ i ∈ range (j * 3), AP (8 + i % 3 / 2)
  · grw [← pow_le_pow_of_le_one this.le (by norm_num [keep]) e.le, ← one_add_mul_sub_le_pow (by linarith)]; /-> ⊢ 0.9999956 ≤ 1 + ↑(2 * 200) * (keep - 1) -/ norm_num [keep]
end
end Sw.J
end

section -- M.Unfold
keep_only … (44 numbers) 
end

section -- Z.A.JRow
keep_only … (230 numbers) 
/-! Bans, and single steps of `Adp`. -/
namespace Sw.J
open Numerics Mir Finset
noncomputable section
def cd (p : Dom) : ℕ := p.1.val + 3 * p.2.val
def hex (d : ℕ → ℕ) (n : ℕ) : ℕ := ∑ k ∈ range n, 16 ^ k * d k
def Nib (m w : ℕ) : Prop := (∀ k < 15, Anib w k ≤ m) ∧ hex (Anib w) 15 = w
def pass (w : ℕ) (p q : Dom) : ℕ := Apass w (cd p) (cd q)
def vert (p q r : Dom) : ℕ := if Tri p.1 q.1 r.1 ∧ Tri p.2 q.2 r.2 then 1 else 0
lemma cd_eq (p) : cd p = p ::₉ 0 := by simp [cd, trit_def]
lemma sum3 {M} [AddCommMonoid M] (f : Z3 → M) : ∑ i, f i = f 0 + f 1 + f 2 := Fin.sum_univ_three f
section
variable {d : ℕ → ℕ} {i k m n v w : ℕ}
keep_only … (72 numbers)  in
lemma hex_digit (h : ∀ k < n, d k < 16) : ∀ k < n, hex d n / 16 ^ k % 16 = d k := by
  induction n generalizing d with
  --> h : ∀ k < 0, d k < 16  ⊢ ∀ k < 0, hex d 0 / 16 ^ k % 16 = d k
  | zero => simp
  | succ n ih =>
    --> ih : ∀ {d : ℕ → ℕ}, (∀ k < n, d k < 16) → ∀ k < n, hex d n / 16 ^ k % 16 = d k
    --> h : ∀ k < n + 1, d k < 16  ⊢ ∀ k < n + 1, hex d (n + 1) / 16 ^ k % 16 = d k
    rw [Nat.forall_lt_succ_left] at h ⊢
    --> h : d 0 < 16 ∧ ∀ m < n, d (m + 1) < 16
    --> ⊢ hex d (n + 1) / 16 ^ 0 % 16 = d 0 ∧ ∀ m < n, hex d (n + 1) / 16 ^ (m + 1) % 16 = d (m + 1)
    have : hex d (n + 1) = 16 * hex (d <| · + 1) n + d 0 := by simp [hex, sum_range_succ', mul_sum, pow_succ', mul_assoc]
    refine ⟨by omega, fun k hk => ?_⟩
    --> k : ℕ;  hk : k < n  ⊢ hex d (n + 1) / 16 ^ (k + 1) % 16 = d (k + 1)
    rw [← ih h.2 k hk, pow_succ', ← Nat.div_div_eq_div_mul]; congr 2; /-> ⊢ hex d (n + 1) / 16 = hex (fun k => d (k + 1)) n -/ omega
lemma Anib_eq (h : k < 15) : Anib w k = w / 16 ^ k % 16 := by simp [Anib, APW, Nat.mod_eq_of_lt (Nat.lt_succ_of_lt h)]
lemma nib_hex (h : ∀ k < 15, d k ≤ m) (l : m < 16) (e : hex d 15 = w) : Nib m w ∧ ∀ k < 15, Anib w k = d k := by
  have this k (hk : k < 15) : Anib w k = d k := e ▸ (Anib_eq hk).trans (hex_digit (fun k i => (h k i).trans_lt l) k hk)
  exact ⟨⟨fun k i => this k i ▸ h k i, (sum_congr rfl fun k i => by rw [this k (mem_range.1 i)]).trans e⟩, this⟩
keep_only … (141 numbers)  in
lemma Nib.add (a : Nib m v) (b : Nib n w) (l : m + n < 16) : Nib (m + n) (v + w) ∧ ∀ p q, pass (v + w) p q = pass v p q * pass w p q := by
  refine (nib_hex (fun k h => add_le_add (a.1 k h) (b.1 k h)) l (.trans ?_ (congrArg₂ (· + ·) a.2 b.2))).imp id fun h p q => ?_
  --> ⊢ hex (fun k => Anib v k + Anib w k) 15 = hex (Anib v) 15 + hex (Anib w) 15
  · simp only [hex, mul_add, sum_add_distrib]
  --> h : ∀ k < 15, Anib (v + w) k = Anib v k + Anib w k;  p q : Dom
  have this k (i : k < 15) : Afree (v + w) k = Afree v k * Afree w k := by
    simp only [Afree, h k i]; /-> ⊢ 1 - (Anib v k + Anib w k) = (1 - Anib v k) * (1 - Anib w k) -/ cases Anib v k <;> simp [← Nat.sub_sub _ (_ + 1)]
  have l : cd q < 9 := by simp [cd_eq]
  simp (disch := omega) only [pass, Apass, this]
  split_ifs <;> ring
keep_only … (51 numbers)  in
lemma Nib.bits (a : Nib 6 w) : ∀ k < 15, (614891469123651720 - w) / (16 ^ k * 8) % 2 = Afree w k := fun k h => by
  --> ⊢ (614891469123651720 - w) / (16 ^ k * 8) % 2 = Afree w k
  have : hex (8 - Anib w ·) 15 + hex (Anib w) 15 = hex (fun _ => 8) 15 := sum_add_distrib.symm.trans <| sum_congr rfl fun k h => by
    --> h✝ : k✝ < 15;  h : k ∈ range 15
    --> ⊢ 16 ^ k * (fun x => 8 - Anib w x) k + 16 ^ k * Anib w k = 16 ^ k * (fun x => 8) k
    rw [← mul_add, Nat.sub_add_cancel ((a.1 k (mem_range.1 h)).trans (by decide))]
  --> this : hex (fun x => 8 - Anib w x) 15 + hex (Anib w) 15 = hex (fun x => 8) 15
  rw [a.2] at this
  --> this : hex (fun x => 8 - Anib w x) 15 + w = hex (fun x => 8) 15
  have e := hex_digit (d := (8 - Anib w ·)) (by omega) k h
  --> e : hex (fun x => 8 - Anib w x) 15 / 16 ^ k % 16 = 8 - Anib w k
  rw [show 614891469123651720 = _ from this.symm, Nat.add_sub_cancel, ← Nat.div_div_eq_div_mul, Afree]
  --> ⊢ hex (fun x => 8 - Anib w x) 15 / 16 ^ k / 8 % 2 = 1 - Anib w k
  omega
variable [OkJoin]
keep_only … (51 numbers)  in
lemma nib_ATM (h : i < 4374) : Nib 1 (ATM i) ∧ (i % 3 = 0 → ∀ p q, pass (ATM i) p q = Afree (ATM i) (cd q)) := by
  have H k (l : k < 15) := OkJoin.nibs (15 * i + k) (by omega)
  --> H : ∀ k < 15, (ATM ((15 * i + k) / 15) < if (15 * i + k) / 15 % 3 = 0 then 68719476736 else 1152921504606846976) ∧ ATM ((15 * i + k) / 15) / 16 ^ ((15 * i + k) % 15) % 16 < 2
  simp +contextual only [Nat.mul_add_div (m := 15) (by decide), Nat.mul_add_mod, Nat.div_eq_of_lt, Nat.mod_eq_of_lt, add_zero, ← Anib_eq] at H
  --> H : ∀ k < 15, (ATM i < if i % 3 = 0 then 68719476736 else 1152921504606846976) ∧ Anib (ATM i) k < 2
  have l := (H 0 (by decide)).1
  --> l : ATM i < if i % 3 = 0 then 68719476736 else 1152921504606846976
  generalize ATM i = w at *
  --> w : ℕ;  H : ∀ k < 15, (w < if i % 3 = 0 then 68719476736 else 1152921504606846976) ∧ Anib w k < 2
  --> l : w < if i % 3 = 0 then 68719476736 else 1152921504606846976
  --> ⊢ Nib 1 w ∧ (i % 3 = 0 → ∀ (p q : Dom), pass w p q = Afree w (cd q))
  have this n (l : n ≤ 15) : hex (Anib w) n = w % 16 ^ n := by
    induction n with
    --> l : 0 ≤ 15  ⊢ hex (Anib w) 0 = w % 16 ^ 0
    | zero => exact (Nat.mod_one _).symm
    --> ih : n ≤ 15 → hex (Anib w) n = w % 16 ^ n;  l : n + 1 ≤ 15  ⊢ hex (Anib w) (n + 1) = w % 16 ^ (n + 1)
    | succ n ih => rw [Nat.mod_pow_succ, ← ih (by omega), ← Anib_eq l]; /-> ⊢ hex (Anib w) (n + 1) = hex (Anib w) n + 16 ^ n * Anib w n -/ exact sum_range_succ ..
  refine ⟨⟨fun k l => Nat.le_of_lt_succ (H k l).2, by rw [this _ le_rfl]; split at l <;> omega⟩, fun e p q => ?_⟩
  --> e : i % 3 = 0;  p q : Dom  ⊢ pass w p q = Afree w (cd q)
  have this k (a : 9 ≤ k) (b : k < 15) : Afree w k = 1 := by
    rw [if_pos e] at l
    --> l : w < 68719476736
    rw [Afree, Anib_eq b, Nat.div_eq_of_lt (l.trans_le (Nat.pow_le_pow_right (n := 16) (by decide) a))]
  simp (disch := omega) only [pass, Apass, this, ite_self, mul_one]
def ban (x y i j : ℕ) : ℕ := ATM ((if i < 8 then x / 9 ^ i % 729 * 3 else 0) + j) + ATM ((if i < 8 then y / 9 ^ i % 729 * 3 + 2187 else 0) + j)
lemma ban_nib (x y i j) (h : j < 3) : Nib 2 (ban x y i j) ∧ ∀ p q, pass (ban x y i j) p q =
    pass (ATM ((if i < 8 then x / 9 ^ i % 729 * 3 else 0) + j)) p q * pass (ATM ((if i < 8 then y / 9 ^ i % 729 * 3 + 2187 else 0) + j)) p q :=
  (nib_ATM (by split <;> omega)).1.add (nib_ATM (by split <;> omega)).1 (by decide)
def free (x y i : ℕ) (q : Dom) : ℕ := pass (ban x y i 0) 0 q
keep_only … (66 numbers)  in
lemma ban_zero (x y i p q) : pass (ban x y i 0) p q = free x y i q := by
  simp (disch := split <;> omega) only [free, ban_nib x y i 0 three_pos, (nib_ATM _).2]
lemma ban_last (x y p q) : free x y 8 p = 1 ∧ pass (ban x y 8 1) p q = 1 := by
  simp [free, ban, Nat.add_eq_zero_iff.1 OkJoin.bans.1, pass, Apass, Afree, Anib]
abbrev Ok (x y : Col) (i : ℕ) (u : Trip) : Prop := Link (x i, x (i + 1), x (i + 2)) u ∧ Link u (y i, y (i + 1), y (i + 2))
keep_only … (131 numbers)  in
lemma ok_eq (x y p q r) (h : i < 8) (l : 10 ≤ n) : (if Ok x y i (p, q, r) then 1 else 0) =
    vert p q r * free (word n x) (word n y) i p * pass (ban (word n x) (word n y) i 1) p q * pass (ban (word n x) (word n y) i 2) q r := by
  have w x : word n x / 9 ^ i % 729 = x i ::₉ x (i + 1) ::₉ x (i + 2) ::₉ 0 := by
    rw [(word_split (by omega)).1]; /-> ⊢ (word (n - i) fun i_1 => x (i_1 + i)) % 729 = … -/ exact (word_split (m := 3) (by omega)).2.trans (by simp [word, add_comm])
  have H (p q r s t u : Dom) := OkJoin.bans.2 (s ::₉ t ::₉ u ::₉ p ::₉ q ::₉ r ::₉ 0) (by simp)
  simp only [AO_eq, Afits, trit_div, trit_mod, Nat.reduceMod, Nat.reduceDiv, Nat.div_one, Nat.mod_one, Atri_eq, trit_cast, ite_zero_mul_ite_zero] at H
  simp only [← cd_eq, ← pass.eq_1, mul_one, ← vert.eq_1] at H w
  --> w : ∀ (x : Col), word n x / 9 ^ i % 729 = (x i).1 ::₃ (x i).2 ::₃ (x (i + 1)).1 ::₃ (x (i + 1)).2 ::₃ cd (x (i + 2))
  refine (ite_zero_mul_ite_zero _ _ 1 1).symm.trans ?_
  --> ⊢ ((if Link (x i, x (i + 1), x (i + 2)) (p, q, r) then 1 else 0) * if Link (p, q, r) (y i, y (i + 1), y (i + 2)) then 1 else 0) = …
  rw [(H ..).1, (H ..).2, ← w, ← w]
  --> ⊢ vert p q r * Afree (ATM (word n x / 9 ^ i % 729 * 3)) (cd p) * pass (ATM (word n x / 9 ^ i % 729 * 3 + 1)) p q * pass (ATM (word n x / 9 ^ i % 729 * 3 + 2)) q r * (vert p q r * Afree (ATM (word n y / 9 ^ i % 729 * 3 + 2187)) (cd p) * pass (ATM (word n y / 9 ^ i % 729 * 3 + 2187 + 1)) p q * pass (ATM (word n y / 9 ^ i % 729 * 3 + 2187 + 2)) q r) = …
  simp (disch := omega) only [free, (ban_nib ..).2, if_pos h, add_zero, (nib_ATM _).2, vert]
  split <;> ring
end
abbrev State := Dom → Bool → Bool → ℕ
def State.at (n : State) (p q : Dom) : ℕ := n p (p.1 = q.1) (p.2 = q.2)
def four {α} (n : Bool → Bool → ℕ) (K : ℕ → ℕ → ℕ → ℕ → α) : α := K (n false false) (n true false) (n false true) (n true true)
def six {α} (f : Z3 → Bool → ℕ) (K : ℕ → ℕ → ℕ → ℕ → ℕ → ℕ → α) : α := K (f 0 false) (f 0 true) (f 1 false) (f 1 true) (f 2 false) (f 2 true)
def State.out (n : State) (h : ℕ) (k : Z3) (g : Bool) : ℕ := six (fun j f => n (j, k) f g) (Asel h)
def State.next (n : State) (w : ℕ) : State := fun z f g => ∑ b, if ¬(b.1 = z.1 ∧ f) ∧ ¬(b.2 = z.2 ∧ g) then n.at b z * pass w b z else 0
def dp (t r a i c x y p q v w u : ℕ) (f : Z3 → Bool → ℕ) (n : State) : ℕ := six f (Adp t r a i c x y p q v w u) |> four (n (0, 0)) |> four (n (1, 0))
  |> four (n (2, 0)) |> four (n (0, 1)) |> four (n (1, 1)) |> four (n (2, 1)) |> four (n (0, 2)) |> four (n (1, 2)) |> four (n (2, 2))
def start (l : ℕ → ℕ) (c i : ℕ) : State := fun b f g => if c / 243 % 3 + 3 * i = cd b then if f ∧ c / 81 % 9 % 4 = 0 then 0 else
  if g then if i = 0 then l 1 + l 2 else if i = 1 then l 0 + l 2 else l 0 + l 1 else l 0 + l 1 + l 2 else 0
lemma Adp_eq : type_of% @Adp.eq_def := eq_def% Adp
lemma three : ((0 : Z3) ≠ 1 ∧ (0 : Z3) ≠ 2 ∧ (1 : Z3) ≠ 2 ∧ (1 : Z3) ≠ 0 ∧ (2 : Z3) ≠ 0 ∧ (2 : Z3) ≠ 1) ∧
  (0 : Z3).val = 0 ∧ (1 : Z3).val = 1 ∧ (2 : Z3).val = 2 := by decide
variable {t r a i c x y p q v w u : ℕ} {f : Z3 → Bool → ℕ} {n : State}
def init (x y c i k : ℕ) : ℕ := Ainit (ban x y 0 0) (ban x y 0 1 + ban x y 1 0) (c / 81) i k
def first (x y c i k : ℕ) : ℕ := 2097152 ^ k * init x y c i k
keep_only … (100 numbers)  in
lemma unbanned : (64 - (p + q)) / 64 = (1 - p) * ((64 - q) / 64) := by cases p <;> simp
keep_only … (45 numbers)  in
lemma pass_eq : (64 - (w / APW (40 + (q % 3 + 3 * i)) % 16 + w / APW (40 + (9 + p % 3)) % 16 * AEQ (p % 3 + 3 * i) +
    w / APW (40 + (12 + q % 3)) % 16 * AEQ (q % 3 + 3 * r))) / 64 = Apass w (p % 3 + 3 * r) (q % 3 + 3 * i) := by
  have this a b : (a % 3 + 3 * b) % 3 = a % 3 ∧ (a % 3 + 3 * b) / 3 = b := by omega
  rw [add_assoc, unbanned, unbanned, show ∀ n, (64 - n) / 64 = 1 - n by omega]
  --> ⊢ (1 - w / APW (40 + (q % 3 + 3 * i)) % 16) * ((1 - …) * (1 - …)) = …
  simp only [Apass, Afree, Anib, AEQ, this, Nat.sub_zero, mul_boole, apply_ite (1 - ·), mul_assoc, @eq_comm _ r]
lemma Aexit_eq : Aexit w c i = Apass w (c / 3 % 3 + i / 3 * 3) (c % 3 + i % 3 * 3) := by simp only [Aexit, pass_eq, mul_comm _ 3]
keep_only … (44 numbers)  in
lemma pass_le : Apass w p q ≤ 1 := by
  simp only [Apass, Afree]
  --> ⊢ (((1 - Anib w q) * if p % 3 = q / 3 then 1 - Anib w (9 + p % 3) else 1) * if p / 3 = q % 3 then 1 - Anib w (12 + q % 3) else 1) ≤ 1
  split_ifs <;> grw [Nat.sub_le] <;> repeat grw [Nat.sub_le]
keep_only … (53 numbers)  in
lemma Astart_eq : let l := first x y c i; Astart x y c i = l 0 + l 1 + l 2 ∧ (∀ k < 3, Alane (l 0 + l 1 + l 2) k = init x y c i k) ∧
    Adrop (l 0 + l 1 + l 2) i = if i = 0 then l 1 + l 2 else if i = 1 then l 0 + l 2 else l 0 + l 1 := by
  constructor
  --> ⊢ Astart x y c i = first x y c i 0 + first x y c i 1 + first x y c i 2
  · simp only [first, init, Ainit, ← pass_eq, Afree, ← unbanned]
    simp only [Astart, Anib, ban, Nat.reduceLT, Nat.reducePow, Nat.reduceMul, Nat.div_one, one_mul, add_comm 2187, if_true]
  --> ⊢ (∀ k < 3, Alane (first x y c i 0 + first x y c i 1 + first x y c i 2) k = init x y c i k) ∧ Adrop (first x y c i 0 + first x y c i 1 + first x y c i 2) i = if i = 0 then first x y c i 1 + first x y c i 2 else if i = 1 then first x y c i 0 + first x y c i 2 else first x y c i 0 + first x y c i 1
  have l k : init x y c i k ≤ 1 := Nat.mul_le_mul (Nat.sub_le 1 _) pass_le
  have := l 0; have := l 1; have := l 2
  --> this✝¹ : init x y c i 0 ≤ 1;  this✝ : init x y c i 1 ≤ 1;  this : init x y c i 2 ≤ 1
  unfold first
  generalize init x y c i = f at *
  --> f : ℕ → ℕ;  l : ∀ (k : ℕ), f k ≤ 1;  this✝¹ : f 0 ≤ 1;  this✝ : f 1 ≤ 1;  this : f 2 ≤ 1
  --> ⊢ (∀ k < 3, Alane (2097152 ^ 0 * f 0 + 2097152 ^ 1 * f 1 + 2097152 ^ 2 * f 2) k = f k) ∧ Adrop (2097152 ^ 0 * f 0 + 2097152 ^ 1 * f 1 + 2097152 ^ 2 * f 2) i = if i = 0 then 2097152 ^ 1 * f 1 + 2097152 ^ 2 * f 2 else if i = 1 then 2097152 ^ 0 * f 0 + 2097152 ^ 2 * f 2 else 2097152 ^ 0 * f 0 + 2097152 ^ 1 * f 1
  unfold Alane Adrop
  refine ⟨fun k _ => ?_, by split_ifs <;> omega⟩
  --> k : ℕ;  x✝ : k < 3
  --> ⊢ (if k = 0 then … + 2097152 ^ 2 * f 2 else if k = 1 then … / 2097152 else (… + 2097152 ^ 2 * f 2) / 4398046511104) % 2097152 = f k
  interval_cases k <;> simp only [Nat.reduceEqDiff, ↓reduceIte] <;> omega
def enter (t r a i c x y X Y u : ℕ) (f : Z3 → Bool → ℕ) : ℕ :=
  dp t r a i c x y (X / 81) (Y / 81) (ban X Y 0 2 + ban X Y 1 1) (ban X Y 1 2) u f (start (first X Y c i) c i)
def after (t r a i c x y p q v w u : ℕ) (f : Z3 → Bool → ℕ) (n : State) : ℕ := let g := n.out (As (a * (2 - t)) (c / 43046721) % 9)
  if t % 8 > 1 then dp (t - 1) r a i c x y p q v w u f n else
  if t < 2 then six g (six f (Afscan 9 0 r a i c y u v)) else enter (t - 2) r a i c x y (Aface a x) (Aface a y) v g
lemma Abegin_eq : Abegin (Astart x y c i) r a i c x y = enter 15 r a i c x y x y 0 fun _ _ => 0 := by
  obtain ⟨K, e⟩ : ∃ K, Adp = K := ⟨_, rfl⟩  -- The kernels hang if they can unfold Adp.
  rw [Abegin, enter, dp, e, Astart_eq.1, Astart_eq.2.2]
  obtain ⟨l, e⟩ : ∃ l, first x y c i = l := ⟨_, rfl⟩
  rw [e]
  simp only [four, six, ↓reduceIte, start, cd, three, Bool.false_eq_true, false_and, true_and,
    Atm, ban, Nat.reduceLT, Nat.reducePow, Nat.reduceAdd, Nat.reduceMul, Nat.div_one, add_comm 2187]
keep_only … (99 numbers)  in
lemma dp_row {P Q} (hp : (if t % 8 > 1 then p % 729 * 3 else 0) = P) (hq : (if t % 8 > 1 then q % 729 * 3 + 2187 else 0) = Q)
    (H : Nib 6 (v + (ATM P + ATM Q))) : let o := n.next (v + (ATM P + ATM Q))
    dp t r a i c x y p q v w u f n = if ∑ z, o z false false = 0 then 27 else
      after t r a i c x y (p / 9) (q / 9) (w + (ATM (P + 1) + ATM (Q + 1))) (ATM (P + 2) + ATM (Q + 2)) u f o := by
  replace H := H.bits
  --> H : ∀ k < 15, (614891469123651720 - (v + (ATM P + ATM Q))) / (16 ^ k * 8) % 2 = Afree (v + (ATM P + ATM Q)) k
  simp only [Nat.forall_lt_succ_right, Nat.reducePow, Nat.reduceMul] at H
  simp only [dp, four, six]
  rw [Adp_eq]
  simp only [hp, hq, Nat.sub_zero, add_assoc v, add_assoc w, H, after, enter, dp, four, six, State.out]
  generalize Adp = K, Afscan = F
  --> K : ℕ → ℕ → ℕ → ℕ → ℕ → ℕ → ℕ → ℕ → ℕ → ℕ → ℕ → ℕ → ℕ → ℕ → ℕ → ℕ → ℕ → ℕ → ℕ → ℕ → ℕ → ℕ → ℕ → ℕ → ℕ → ℕ → ℕ → ℕ → ℕ → ℕ → ℕ → ℕ → ℕ → ℕ → ℕ → ℕ → ℕ → ℕ → ℕ → ℕ → ℕ → ℕ → ℕ → ℕ → ℕ → ℕ → ℕ → ℕ → ℕ → ℕ → ℕ → ℕ → ℕ → ℕ → ℕ
  --> F : ℕ → ℕ → ℕ → ℕ → ℕ → ℕ → ℕ → ℕ → ℕ → ℕ → ℕ → ℕ → ℕ → ℕ → ℕ → ℕ → ℕ → ℕ → ℕ → ℕ → ℕ → ℕ  ⊢ (long)
  generalize v + _ = m
  --> m : ℕ  ⊢ (long)
  simp only [State.next, State.at, Fintype.sum_prod_type, sum3, three, pass, Apass, cd, Bool.false_eq_true, and_false, and_true, not_true, not_false_iff,
    ↓reduceIte, decide_true, decide_false, Nat.reduceAdd, Nat.reduceMul, Nat.reduceMod, Nat.reduceDiv, Nat.reduceEqDiff, add_zero, zero_add, mul_one]
  refine if_congr (Eq.congr_left (by ring1)) rfl ?_
  by_cases h : t % 8 > 1
  --> h : t % 8 > 1  ⊢ (long)
  · simp only [h, show ¬t < 2 by omega, ↓reduceIte]
    iterate 36 refine congr ?_ (by ring1)
    --> ⊢ K (t - 1) r a i c x y (p / 9) (q / 9) (w + (ATM (P + 1) + ATM (Q + 1))) (ATM (P + 2) + ATM (Q + 2)) u (f 0 false) (f 0 true) (f 1 false) (f 1 true) (f 2 false) (f 2 true) = K (t - 1) r a i c x y (p / 9) (q / 9) (w + (ATM (P + 1) + ATM (Q + 1))) (ATM (P + 2) + ATM (Q + 2)) u (f 0 false) (f 0 true) (f 1 false) (f 1 true) (f 2 false) (f 2 true)
    with_reducible rfl
  --> h : ¬t % 8 > 1  ⊢ (long)
  simp only [h, false_or, ↓reduceIte]
  refine if_ctx_congr .rfl (fun _ => ?_) fun l => ?_
  on_goal 2 =>
    --> l : ¬t < 2  ⊢ (long)
    simp only [l, Astart_eq, ↓reduceIte, start, cd, three, Bool.false_eq_true, false_and, true_and,
      Atm, ban, Nat.reduceLT, Nat.reducePow, Nat.reduceAdd, Nat.reduceMul, Nat.div_one, add_comm 2187]
    iterate 36 refine congrFun ?_ _
  --> x✝ : t < 2  ⊢ (long)
  all_goals
    iterate 6 refine congr ?_ (by (iterate 6 refine congr ?_ (by ring1)); with_reducible rfl)
    with_reducible rfl
lemma Asel_eq (e : Dom) : six f (Asel (e ::₉ 0)) = f e.2 (e.2 = e.1) := by
  rw [← cd_eq]; /-> ⊢ six f (Asel (cd e)) = f e.2 (decide (e.2 = e.1)) -/ fin_cases e <;> rfl
end
end Sw.J
end

section -- Z.A.JDp
keep_only … (313 numbers) 
/-! `Arun` counts the bridges with given ends, and `pick` draws the ends in proportion. -/
namespace Sw.J
open Numerics Mir Finset
noncomputable section
def paths (x y : Col) (m n : Dom) : ℕ → Dom → Dom → ℕ
  | 0, p, q => if p = m ∧ q = n then 1 else 0
  | i + 1, q, r => ∑ p, paths x y m n i p q * if Ok x y i (p, q, r) then 1 else 0
abbrev Six := Dom × Dom × Dom × Dom × Dom × Dom
def line (m n p q : Dom) (v : Six) : Col := [m, n, v.2.2.2.2.2, v.2.2.2.2.1, v.2.2.2.1, v.2.2.1, v.2.1, v.1, p, q].getI
variable {x y : Col} {d : Dom} {j : Z3} {i v N : ℕ} {n : State}
lemma paths_two {m n q r} : paths x y m n 2 q r = (if Ok x y 0 (m, n, q) then 1 else 0) * if Ok x y 1 (n, q, r) then 1 else 0 := by
  simp only [paths, ite_and (_ = m), ite_zero_mul (_ = _), Fintype.sum_ite_eq', one_mul]
keep_only … (73 numbers)  in
lemma paths_eq {m n p q} : paths x y m n 8 p q = ∑ v, ind (Fits x (line m n p q v) ∧ Fits (line m n p q v) y) := by
  simp only [↓paths_two, paths, sum_mul, ite_zero_mul_ite_zero, mul_one]
  --> ⊢ ↑(∑ x_1, ∑ x_2, ∑ x_3, ∑ x_4, ∑ x_5, ∑ x_6, if ((((((Ok x y 0 (m, n, x_6) ∧ Ok x y 1 (n, x_6, x_5)) ∧ Ok x y 2 (x_6, x_5, x_4)) ∧ Ok x y 3 (x_5, x_4, x_3)) ∧ Ok x y 4 (x_4, x_3, x_2)) ∧ Ok x y 5 (x_3, x_2, x_1)) ∧ Ok x y 6 (x_2, x_1, p)) ∧ Ok x y 7 (x_1, p, q) then 1 else 0) = …
  simp only [Nat.cast_sum, Nat.cast_ite, Nat.cast_one, Nat.cast_zero, ← ind_eq, Fintype.sum_prod_type (α₁ := Dom), Fits, ↓← forall₂_and]
  trits [Nat.forall_lt_succ_right, Nat.not_lt_zero, false_imp_iff, implies_true, line, Ok]
lemma paths_le {m n p q} : paths x y m n 8 p q ≤ 531441 := by
  rw [← Nat.cast_le (α := ℝ), paths_eq]
  --> ⊢ ∑ v, ind (Fits x (line m n p q v) ∧ Fits (line m n p q v) y) ≤ ↑531441
  exact (sum_le_sum fun _ _ => ind_mono fun _ => trivial).trans (by simp)
def lanes (x y : Col) (d : Dom) (j : Z3) (i : ℕ) (p q : Dom) : ℕ := ∑ k : Z3, 2097152 ^ k.val * paths x y (d.1, k) (d.2, j) i p q
keep_only … (70 numbers)  in
lemma Alane_lanes (k : Z3) (p q) : Alane (lanes x y d j 8 p q) (k ::₃ 0) = paths x y (d.1, k) (d.2, j) 8 p q := by
  have this (f : Z3 → ℕ) (h : ∀ k, f k ≤ 531441) : Alane (∑ k, 2097152 ^ k.val * f k) k.val = f k := by
    have := h 0; have := h 1; have := h 2
    --> this✝¹ : f 0 ≤ 531441;  this✝ : f 1 ≤ 531441;  this : f 2 ≤ 531441
    obtain rfl | rfl | rfl : k = 0 ∨ k = 1 ∨ k = 2 := by revert k; /-> ⊢ ∀ (k : Z3), k = 0 ∨ k = 1 ∨ k = 2 -/ decide
    --> ⊢ Alane (∑ k, 2097152 ^ ZMod.val k * f k) (ZMod.val 0) = f 0
    all_goals trits [Alane, sum3, three]; omega
  exact val_eq ▸ this _ fun _ => paths_le
def At (x y : Col) (d : Dom) (j : Z3) (N i v : ℕ) (n : State) : Prop := Nib 4 v ∧ ∀ p q, n.at p q * pass v p q =
  lanes x y d j i p q * free (word N x) (word N y) i p * pass (ban (word N x) (word N y) i 1) p q
def scan (w : ℕ → ℕ) (r : ℕ) : ℕ → ℕ → ℕ
  | 0, s => s + 27
  | j + 1, s => if 0 < r ∧ r ≤ s + w j then j else scan w r j (s + w j)
lemma scan_zero (w n s) : scan w 0 n s = s + ∑ i ∈ range n, w i + 27 := by
  induction n generalizing s <;> simp [scan, *, sum_range_succ_comm, add_assoc]
keep_only … (117 numbers)  in
lemma sum_scan (f : ℕ → ℝ) (w n s) : ∑ r ∈ range (∑ i ∈ range n, w i), f (scan w (s + r + 1) n s) = ∑ i ∈ range n, w i * f i := by
  induction n generalizing s with
  --> ⊢ ∑ r ∈ range (∑ i ∈ range 0, w i), f (scan w (s + r + 1) 0 s) = ∑ i ∈ range 0, ↑(w i) * f i
  | zero => rfl
  | succ n ih =>
    --> ih : ∀ (s : ℕ), ∑ r ∈ range (∑ i ∈ range n, w i), f (scan w (s + r + 1) n s) = ∑ i ∈ range n, ↑(w i) * f i
    --> ⊢ ∑ r ∈ range (∑ i ∈ range (n + 1), w i), f (scan w (s + r + 1) (n + 1) s) = ∑ i ∈ range (n + 1), ↑(w i) * f i
    rw [sum_range_succ_comm, sum_range_add, sum_range_succ_comm, ← ih (s + w n)]
    --> ⊢ ∑ x ∈ range (w n), f (scan w (s + x + 1) (n + 1) s) + ∑ x ∈ range (∑ x ∈ range n, w x), f (scan w (s + (w n + x) + 1) (n + 1) s) = ↑(w n) * f n + ∑ r ∈ range (∑ i ∈ range n, w i), f (scan w (s + w n + r + 1) n (s + w n))
    simpa [scan, add_assoc] using sum_eq_card_nsmul fun r h => congrArg f (if_pos ((@mem_range (w n) r).1 h))
keep_only … (101 numbers)  in
lemma Afscan_eq (j s r a i c y v w f g) : six g (six f (Afscan j s r a i c y v w)) = scan (fun k =>
    Aterm (Alane (six f (Asel (k / 3)) * Aexit v (c / 43046721) (k / 3)) (k % 3) *
      Alane (six g (Asel (As a (k / 3) % 9)) * Aexit w (As a (c / 43046721)) (As a (k / 3) % 9)) (k % 3))
    (Aleg (c / 531441 % 531441) (Atail (k / 3) (Afar y))) (c % 531441) (Atail (k % 3 + 3 * i) y)) r (3 * j) s := by
  have bit w b c : Aexit w b c = 0 ∨ Aexit w b c = 1 := Nat.le_one_iff_eq_zero_or_eq_one.1 (Aexit_eq ▸ pass_le)
  have guard F G v w b e j j' l k c t : let g := if F = 0 then 0 else G; let m := if g = 0 ∨ Aexit v b j * Aexit w e j' = 0 then 0 else l
      (if m = 0 then 0 else Aterm (Alane F k * Alane g k) m c t) = Aterm (Alane (F * Aexit v b j) k * Alane (G * Aexit w e j') k) l c t := by
    have z n : Alane 0 n = 0 ∧ Aterm 0 n c t = 0 ∧ Aterm n 0 c t = 0 := by simp [Alane, Aterm]
    rcases bit v b j with h | h <;> rcases bit w e j' with i | i <;> by_cases f : F = 0 <;> by_cases g : G = 0 <;> simp +contextual [h, i, f, g, z]
  simp only [six] at guard ⊢
  --> guard : ∀ (F G v w b e j j' l k c t : ℕ), (if (if (if F = 0 then 0 else G) = 0 ∨ Aexit v b j * Aexit w e j' = 0 then 0 else l) = 0 then 0 else Aterm (Alane F k * Alane (if F = 0 then 0 else G) k) (if (if F = 0 then 0 else G) = 0 ∨ Aexit v b j * Aexit w e j' = 0 then 0 else l) c t) = …
  --> ⊢ (long)
  induction j generalizing s with
  | zero => rw [Afscan]; rfl
  | succ j ih =>
    rw [Afscan]
    trits [ih, Nat.mul_add_one 3, scan, Nat.add_sub_cancel, false_or, guard, Nat.mul_add_div three_pos, Nat.mul_add_mod, Nat.mul_mod_right,
      Nat.mul_div_cancel_left _ three_pos, -Atail]
    generalize Aterm .. = A, Aterm (Alane _ 1 * _) .. = B, Aterm (Alane _ 0 * _) .. = C, scan _ _ _ _ = D
    --> A B C D : ℕ
    --> ⊢ (if 0 < r ∧ r ≤ s + A + B + C then 3 * j + 3 - if r ≤ s + A then 1 else if r ≤ s + A + B then 2 else 3 else D) = if 0 < r ∧ r ≤ s + A then 3 * j + 2 else if 0 < r ∧ r ≤ s + A + B then 3 * j + 1 else if 0 < r ∧ r ≤ s + A + B + C then 3 * j else D
    split_ifs <;> omega
variable [OkJoin]
lemma free_eq (x y i q) : Afree (ban x y i 0) (cd q) = free x y i q := by
  have : ∀ q, ∃ p, cd p % 3 ≠ cd q / 3 ∧ cd p / 3 ≠ cd q % 3 := by decide
  obtain ⟨p, h⟩ := this q
  --> p : Dom;  h : cd p % 3 ≠ cd q / 3 ∧ cd p / 3 ≠ cd q % 3
  simp [← ban_zero _ _ _ p, pass, Apass, h]
lemma advance (h : i < 8) (l : 10 ≤ N) (q r) : lanes x y d j (i + 1) q r = (∑ p, vert p q r * (lanes x y d j i p q *
    free (word N x) (word N y) i p * pass (ban (word N x) (word N y) i 1) p q)) * pass (ban (word N x) (word N y) i 2) q r := by
  simp only [lanes, paths, ok_eq _ _ _ _ _ h l, sum_mul, mul_sum]
  --> ⊢ ∑ x_1, ∑ i_1, 2097152 ^ ZMod.val x_1 * (paths x y (d.1, x_1) (d.2, j) i i_1 q * (vert i_1 q r * free (word N x) (word N y) i i_1 * pass (ban (word N x) (word N y) i 1) i_1 q * …)) = ∑ x_1, ∑ i_1, vert x_1 q r * (2097152 ^ ZMod.val i_1 * paths x y (d.1, i_1) (d.2, j) i x_1 q * free (word N x) (word N y) i x_1 * pass (ban (word N x) (word N y) i 1) x_1 q) * pass (ban (word N x) (word N y) i 2) q r
  exact sum_comm.trans (sum_congr rfl fun _ _ => sum_congr rfl fun _ _ => by ring)
lemma At.of (h : i < 8) (l : 10 ≤ N) (e : ∀ q r, n.at q r = ∑ p, vert p q r * (lanes x y d j i p q *
    free (word N x) (word N y) i p * pass (ban (word N x) (word N y) i 1) p q) * free (word N x) (word N y) (i + 1) q) :
    At x y d j N (i + 1) (ban (word N x) (word N y) i 2 + ban (word N x) (word N y) (i + 1) 1) n :=
  ((ban_nib _ _ _ 2 (by decide)).1.add (ban_nib _ _ _ 1 (by decide)).1 (by decide)).imp id fun k p q => by
    --> ⊢ n.at p q * pass (ban (word N x) (word N y) i 2 + ban (word N x) (word N y) (i + 1) 1) p q = lanes x y d j (i + 1) p q * free (word N x) (word N y) (i + 1) p * pass (ban (word N x) (word N y) (i + 1) 1) p q
    rw [k, e, advance h l, ← sum_mul]; ring
lemma At.dead (a : At x y d j N i v n) (h : i ≤ 8) (l : 10 ≤ N) (e : ∀ z f g, n z f g = 0) (p q) : lanes x y d j 8 p q = 0 := by
  have this k (h : i ≤ k) : k ≤ 8 → At x y d j N k v n := by
    induction k, h using Nat.le_induction with
    --> h : i ≤ 8  ⊢ i ≤ 8 → At x y d j N i v n
    | base => exact fun _ => a
    --> h : i ≤ 8;  ih : k ≤ 8 → At x y d j N k v n  ⊢ k + 1 ≤ 8 → At x y d j N (k + 1) v n
    | succ k _ ih => exact fun h => ⟨a.1, by simp [advance h l, ← (ih (by omega)).2, State.at, e]⟩
  simpa [ban_last _ _ p q, State.at, e] using ((this 8 h le_rfl).2 p q).symm
lemma init_eq {c m} (hc : c / 81 = d ::₉ m) (x y) (k : Z3) :
    init x y c j.val k.val = free x y 0 (d.1, k) * (pass (ban x y 0 1) (d.1, k) (d.2, j) * free x y 1 (d.2, j)) := by
  have this v w : Ainit v w (d ::₉ m) j.val k.val = Afree v (cd (d.1, k)) * pass w (d.1, k) (d.2, j) := by
    simp only [Ainit, trit_parts]; /-> ⊢ Afree v (ZMod.val d.1 + 3 * ZMod.val k) * Apass w (ZMod.val d.1 + 3 * ZMod.val k) (ZMod.val d.2 + 3 * ZMod.val j) = … -/ rfl
  simp only [init, hc, this, ((ban_nib x y 0 1 (by decide)).1.add (ban_nib x y 1 0 three_pos).1 (by decide)).2, ban_zero, free_eq]
lemma paths_zero {c m} {k : Z3} (hc : c / 81 = d ::₉ m) (h : Alane (Astart (word N x) (word N y) c j.val) k.val = 0) (l : 10 ≤ N) (p q) :
    paths x y (d.1, k) (d.2, j) 8 p q = 0 := by
  rw [Astart_eq.1, Astart_eq.2.1 _ k.val_lt, init_eq hc, mul_eq_zero, mul_eq_zero] at h
  --> h : free (word N x) (word N y) 0 (d.1, k) = 0 ∨ pass (ban (word N x) (word N y) 0 1) (d.1, k) (d.2, j) = 0 ∨ free (word N x) (word N y) 1 (d.2, j) = 0
  have two q r : paths x y (d.1, k) (d.2, j) 2 q r = 0 := by
    rw [paths_two, ok_eq _ _ _ _ _ (by decide) l, ok_eq _ _ _ _ _ (by decide) l]
    --> ⊢ vert (d.1, k) (d.2, j) q * free (word N x) (word N y) 0 (d.1, k) * pass (ban (word N x) (word N y) 0 1) (d.1, k) (d.2, j) * pass (ban (word N x) (word N y) 0 2) (d.2, j) q * (vert (d.2, j) q r * free (word N x) (word N y) 1 (d.2, j) * pass (ban (word N x) (word N y) 1 1) (d.2, j) q * pass (ban (word N x) (word N y) 1 2) q r) = 0
    rcases h with h | h | h <;> simp only [h, mul_zero, zero_mul]
  simp only [↓two, paths, zero_mul, sum_const_zero]
keep_only … (176 numbers)  in
lemma face {t r a c X Y f z m} (s) (ht : t = s + 6) (hs : s % 8 = 1) (l : 10 ≤ N) (hc : c / 81 = d ::₉ m)
    (h0 : (∀ p q, lanes x y d j 8 p q = 0) → 27 = z)
    (h : ∀ p q e w o, At x y d j N 8 e o → after s r a j.val c X Y p q e w v f o = z) :
    enter t r a j.val c X Y (word N x) (word N y) v f = z := by
  subst ht
  --> ⊢ enter (s + 6) r a (ZMod.val j) c X Y (word N x) (word N y) v f = z
  have nib := ban_nib (word N x) (word N y)
  --> nib : ∀ (i j : ℕ), j < 3 → Nib 2 (ban (word N x) (word N y) i j) ∧ ∀ (p q : Dom), pass (ban (word N x) (word N y) i j) p q = pass (ATM ((if i < 8 then word N x / 9 ^ i % 729 * 3 else 0) + j)) p q * pass (ATM ((if i < 8 then word N y / 9 ^ i % 729 * 3 + 2187 else 0) + j)) p q
  have exit {p} {_ : Decidable p} {k : ℕ} (a : p → 27 = z) (b : k = z) : (if p then 27 else k) = z := by split; /-> h✝ : p  ⊢ 27 = z -/ exacts [a ‹_›, b]
  have rows k i (e : i + k = 6) b o (H : At x y d j N (i + 1) b o) : dp (s + k) r a j.val c X Y (word N x / 9 ^ (i + 2)) (word N y / 9 ^ (i + 2))
      b (ban (word N x) (word N y) (i + 1) 2) v f o = z := by
    induction k using Nat.strong_induction_on generalizing i b o with
    | _ k ih =>
      --> ih : ∀ m < k, ∀ (i : ℕ), i + m = 6 → ∀ (b : ℕ) (o : State), At x y d j N (i + 1) b o → dp (s + m) r a (ZMod.val j) c X Y (word N x / 9 ^ (i + 2)) (word N y / 9 ^ (i + 2)) b (ban (word N x) (word N y) (i + 1) 2) v f o = z
      have t : (s + k) % 8 > 1 ↔ i + 2 < 8 := by omega
      have add := H.1.add (nib (i + 2) 0 three_pos).1 (by decide)
      --> add : Nib (4 + 2) (b + ban (word N x) (word N y) (i + 2) 0) ∧ ∀ (p q : Dom), pass (b + ban (word N x) (word N y) (i + 2) 0) p q = pass b p q * pass (ban (word N x) (word N y) (i + 2) 0) p q
      have A : At x y d j N (i + 2) _ (o.next (b + ban (word N x) (word N y) (i + 2) 0)) := .of (by omega) l fun q r => by
        --> h : ∀ (p q e w : ℕ) (o : State), At x y d j N 8 e o → after s r✝ a (ZMod.val j) c X Y p q e w v f o = z
        --> ih : ∀ m < k, ∀ (i : ℕ), i + m = 6 → ∀ (b : ℕ) (o : State), At x y d j N (i + 1) b o → dp (s + m) r✝ a (ZMod.val j) c X Y (word N x / 9 ^ (i + 2)) (word N y / 9 ^ (i + 2)) b … v f o = z
        --> q r : Dom
        --> ⊢ (o.next (b + ban (word N x) (word N y) (i + 2) 0)).at q r = ∑ p, vert p q r * (lanes x y d j (i + 1) p q * free (word N x) (word N y) (i + 1) p * pass (ban (word N x) (word N y) (i + 1) 1) p q) * free (word N x) (word N y) (i + 1 + 1) q
        rw [State.at, State.next]
        --> ⊢ (∑ b_1, if ¬(b_1.1 = q.1 ∧ decide (q.1 = r.1) = true) ∧ ¬(b_1.2 = q.2 ∧ decide (q.2 = r.2) = true) then o.at b_1 q * pass … b_1 q else 0) = …
        refine sum_congr rfl fun p _ => ?_
        --> p : Dom;  x✝ : p ∈ univ
        --> ⊢ (if ¬(p.1 = q.1 ∧ decide (q.1 = r.1) = true) ∧ ¬(p.2 = q.2 ∧ decide (q.2 = r.2) = true) then o.at p q * pass … p q else 0) = …
        simp only [← H.2, add.2, ban_zero, vert, decide_eq_true_eq]; /-> ⊢ (if ¬(p.1 = q.1 ∧ q.1 = r.1) ∧ ¬(p.2 = q.2 ∧ q.2 = r.2) then o.at p q * (pass b p q * free (word N x) (word N y) (i + 2) q) else 0) = (if Tri p.1 q.1 r.1 ∧ Tri p.2 q.2 r.2 then 1 else 0) * (o.at p q * pass b p q) * … -/ split <;> ring
      --> A : At x y d j N (i + 2) (ban (word N x) (word N y) (i + 1) 2 + ban (word N x) (word N y) (i + 1 + 1) 1) (o.next (b + ban (word N x) (word N y) (i + 2) 0))
      rw [dp_row (if_congr t rfl rfl) (if_congr t rfl rfl) add.1]
      refine exit (fun e => h0 (A.dead (by omega) l fun z f g => sum_eq_zero fun p m => ?_)) ?_
      --> hc : c / 81 = d.1 ::₃ d.2 ::₃ m✝;  h0 : (∀ (p q : Dom), lanes x y d j 8 p q = 0) → 27 = z✝
      --> h : ∀ (p q e w : ℕ) (o : State), At x y d j N 8 e o → after s r a (ZMod.val j) c X Y p q e w v f✝ o = z✝
      --> exit : ∀ {p : Prop} {x : Decidable p} {k : ℕ}, (p → 27 = z✝) → k = z✝ → (if p then 27 else k) = z✝
      --> ih : ∀ m < k, ∀ (i : ℕ), i + m = 6 → ∀ (b : ℕ) (o : State), At x y d j N (i + 1) b o → dp (s + m) r a (ZMod.val j) c X Y (word N x / 9 ^ (i + 2)) (word N y / 9 ^ (i + 2)) b … v f✝ o = z✝
      --> e : ∑ z, o.next (b + (ATM (if i + 2 < 8 then word N x / 9 ^ (i + 2) % 729 * 3 else 0) + ATM (if i + 2 < 8 then word N y / 9 ^ (i + 2) % 729 * 3 + 2187 else 0))) z false false = 0
      --> z : Dom;  f g : Bool;  p : Dom;  m : p ∈ univ
      --> ⊢ (if ¬(p.1 = z.1 ∧ f = true) ∧ ¬(p.2 = z.2 ∧ g = true) then o.at p z * pass (b + ban (word N x) (word N y) (i + 2) 0) p z else 0) = 0
      · exact ite_eq_right_iff.2 fun _ => (if_pos (by simp)).symm.trans (sum_eq_zero_iff.1 (sum_eq_zero_iff.1 e z (mem_univ _)) p m)
      rcases k with _ | k
      --> ih : ∀ m < 0, ∀ (i : ℕ), i + m = 6 → ∀ (b : ℕ) (o : State), At x y d j N (i + 1) b o → dp (s + m) r a (ZMod.val j) c X Y (word N x / 9 ^ (i + 2)) (word N y / 9 ^ (i + 2)) b (ban (word N x) (word N y) (i + 1) 2) v f o = z
      --> e : i + 0 = 6;  t : (s + 0) % 8 > 1 ↔ i + 2 < 8  ⊢ (long)
      · cases e; exact h _ _ _ _ _ A
      --> ih : ∀ m < k + 1, …;  e : i + (k + 1) = 6;  t : (s + (k + 1)) % 8 > 1 ↔ i + 2 < 8  ⊢ (long)
      rw [after, if_pos (by omega)]
      simp only [Nat.div_div_eq_div_mul]; exact ih k (by omega) (i + 1) (by omega) _ _ A
  obtain ⟨L, e⟩ : ∃ L, first (word N x) (word N y) c j.val = L := ⟨_, rfl⟩
  rw [enter, e]
  --> ⊢ dp (s + 6) r a (ZMod.val j) c X Y (word N x / 81) (word N y / 81) (ban (word N x) (word N y) 0 2 + ban (word N x) (word N y) 1 1) (ban (word N x) (word N y) 1 2) v f (start L c (ZMod.val j)) = z
  have A : At x y d j N 1 _ (start L c j.val) := .of (by decide) l fun q r => by
    --> h : ∀ (p q e w : ℕ) (o : State), At x y d j N 8 e o → after s r✝ a (ZMod.val j) c X Y p q e w v f o = z
    --> rows : ∀ (k i : ℕ), i + k = 6 → ∀ (b : ℕ) (o : State), At x y d j N (i + 1) b o → dp (s + k) r✝ a (ZMod.val j) c X Y (word N x / 9 ^ (i + 2)) (word N y / 9 ^ (i + 2)) b … v f o = z
    --> q r : Dom
    --> ⊢ (start L c (ZMod.val j)).at q r = ∑ p, vert p q r * (lanes x y d j 0 p q * free (word N x) (word N y) 0 p * pass (ban (word N x) (word N y) 0 1) p q) * free (word N x) (word N y) (0 + 1) q
    trans if q = (d.2, j) then ∑ k, vert (d.1, k) (d.2, j) r * L k.val else 0
    --> ⊢ (start L c (ZMod.val j)).at q r = if q = (d.2, j) then ∑ k, vert (d.1, k) (d.2, j) r * L (ZMod.val k) else 0
    · have : ∀ d : Dom, cd d % 4 = 0 ↔ d.1 = d.2 := by decide
      simp only [cd_eq] at this
      --> this : ∀ (d : Dom), (d.1 ::₃ d.2 ::₃ 0) % 4 = 0 ↔ d.1 = d.2
      trits [State.at, start, ← Nat.div_div_eq_div_mul c 81 3, hc, cd_eq, congrArg (3 * ·) (@val_eq j), this]
      --> ⊢ (if d.2 = q.1 ∧ j = q.2 then if decide (q.1 = r.1) = true ∧ d.1 = d.2 then 0 else if decide (q.2 = r.2) = true then if ZMod.val j = 0 then L 1 + L 2 else if ZMod.val j = 1 then L 0 + L 2 else L 0 + L 1 else L 0 + L 1 + L 2 else 0) = …
      refine if_ctx_congr (Prod.ext_iff (x := (d.2, j)) |>.symm.trans eq_comm) ?_ fun _ => rfl
      --> ⊢ q = (d.2, j) → (if … then 0 else …) = …
      rintro rfl
      --> ⊢ (if decide ((d.2, j).1 = r.1) = true ∧ d.1 = d.2 then 0 else if decide ((d.2, j).2 = r.2) = true then … else L 0 + L 1 + L 2) = …
      have cs : ∀ k : Z3, k = 0 ∨ k = 1 ∨ k = 2 := by decide
      simp only [vert, decide_eq_true_eq, @and_comm (d.2 = _)]
      --> ⊢ (if d.1 = d.2 ∧ d.2 = r.1 then 0 else if j = r.2 then … else L 0 + L 1 + L 2) = ∑ k, (if Tri d.1 d.2 r.1 ∧ Tri k j r.2 then 1 else 0) * L (ZMod.val k)
      split
      --> h✝ : d.1 = d.2 ∧ d.2 = r.1
      --> ⊢ 0 = ∑ k, (if Tri d.1 d.2 r.1 ∧ Tri k j r.2 then 1 else 0) * L (ZMod.val k)
      · simp [‹_ ∧ _›]
      --> h✝ : ¬(d.1 = d.2 ∧ d.2 = r.1)  ⊢ (if j = r.2 then … else L 0 + L 1 + L 2) = …
      · rcases cs j with h | h | h <;> rcases cs r.2 with i | i | i <;> simp [-not_and, Tri, ‹¬_›, h, i, sum3, three]
    --> ⊢ (if q = (d.2, j) then ∑ k, vert (d.1, k) (d.2, j) r * L (ZMod.val k) else 0) = …
    · simp only [lanes, paths, ← e, first, init_eq hc, sum_mul, mul_sum]
      rw [sum_comm]
      split <;> rename_i h <;> simp [h, mul_assoc]
  --> A : At x y d j N 1 (ban (word N x) (word N y) 0 2 + ban (word N x) (word N y) (0 + 1) 1) (start L c (ZMod.val j))
  exact rows 6 0 rfl _ _ A
def cnt (a : Z3) (x y : Col) (m e : Dom) : ℕ := paths x y ((x 20).1, m.1) ((x 20).2, m.2) 8 ((x 21).2, e.2) ((x 21).1, e.1) *
  paths (aft a x) (aft a y) ((x 20).1, m.1) ((x 20).2, m.2) 8 (a + (x 21).2, a + e.2) (a + (x 21).1, a + e.1)
def wt (a : Z3) (x y : Col) (m e : Dom) : ℕ := Aterm (cnt a x y m e) (Aleg (crossE x) (tl e (y 9) (y 8))) (crossW x) (tl m (y 0) (y 1))
keep_only … (155 numbers)  in
lemma Arun_eq (r) (a t b : Z3) : Arun r a.val (j ::₃ t ::₃ 0) (code x b) (word 16 x) (word 16 y) =
    scan (fun k => wt a x (t +ᵥ y) (k, j) (↑(k / 3), ↑(k / 9))) r 27 0 := by
  rw [Arun, trit_parts.1, trit_parts.2, ← val_eq, Ash16_eq]
  generalize t +ᵥ y = y
  have congr {w w'} n (h : ∀ k < n, w k = w' k) s : scan w r n s = scan w' r n s := by
    induction n generalizing s <;> simp_all only [scan, Nat.forall_lt_succ_right, implies_true]
  generalize e : scan .. = z
  --> z : ℕ;  e : scan (fun k => wt a x y (↑k, j) (↑(k / 3), ↑(k / 9))) r 27 0 = z  ⊢ (long)
  replace e w n (l : n = 27) h : scan w r n 0 = z := ((congrArg (scan w r · 0) l).trans (congr _ h _)).trans e
  have zero n : scan (fun _ => 0) r n 0 = 27 := by induction n <;> simp +contextual [scan, *, ne_of_gt]
  --> zero : ∀ (n : ℕ), scan (fun x => 0) r n 0 = 27  ⊢ (long)
  obtain ⟨m, hc⟩ : ∃ m, code x b / 81 = x 20 ::₉ m := by trits [code, exists_eq']
  obtain ⟨m', he⟩ : ∃ m, code x b / 43046721 = x 21 ::₉ m := by trits [code, exists_eq']
  have out {x y d N v n} (h : At x y d j N 8 v n) (a b e f m) : six (n.out (a ::₃ b ::₃ 0)) (Asel (e ::₃ f ::₃ 0)) *
      Aexit v (a ::₃ b ::₃ m) (e ::₃ f ::₃ 0) = lanes x y d j 8 (b, f) (a, e) := by
    rw [Asel_eq (e, f), State.out, Asel_eq (a, b)]
    --> ⊢ n ((a, b).2, (e, f).2) (decide ((a, b).2 = (a, b).1)) (decide ((e, f).2 = (e, f).1)) * … = lanes x y d j 8 (b, f) (a, e)
    simpa only [Aexit_eq, trit_parts, ← val_eq, ↓ban_last _ _ (b, f) (a, e), mul_one, pass, cd, State.at, mul_comm 3] using h.2 (b, f) (a, e)
  refine ite_eq_iff'.2 ⟨fun h => (zero _).symm.trans (e _ _ rfl fun n _ => ?_), fun _ => ?_⟩
  --> n : ℕ;  x✝ : n < 27  ⊢ 0 = wt a x y (↑n, j) (↑(n / 3), ↑(n / 9))
  · have this (k : Z3) : Alane (Astart (word 16 x) (word 16 y) (code x b) j.val) k.val * Alane (if Astart (word 16 x) (word 16 y) (code x b) j.val = 0
        then 0 else Astart (Aface a.val (word 16 x)) (Aface a.val (word 16 y)) (code x b) j.val) k.val = 0 ∨
        Aleg (code x b % 531441) (Atail (k.val + 3 * j.val) (word 16 y)) = 0 := by
      have := k.val_lt
      --> this : ZMod.val k < 3
      interval_cases k.val; /-> this : 0 < 3  ⊢ Alane … 0 * Alane … 0 = 0 ∨ Aleg (code x b % 531441) (Atail (0 + 3 * ZMod.val j) (word 16 y)) = 0 -/ exacts [h.1, h.2.1, h.2.2]
    rcases this n with h | h
    --> h : Alane (Astart (word 16 x) (word 16 y) (code x b) (ZMod.val j)) (ZMod.val ↑n) * Alane (if Astart (word 16 x) (word 16 y) (code x b) (ZMod.val j) = 0 then 0 else Astart (Aface (ZMod.val a) (word 16 x)) (Aface (ZMod.val a) (word 16 y)) (code x b) (ZMod.val j)) (ZMod.val ↑n) = 0
    · have z k : Alane 0 k = 0 := by simp [Alane]
      suffices cnt a x y (n, j) (↑(n / 3), ↑(n / 9)) = 0 by simp [wt, this, Aterm]
      rw [cnt, mul_eq_zero]
      --> ⊢ paths x y ((x 20).1, (↑n, j).1) ((x 20).2, (↑n, j).2) 8 ((x 21).2, (↑(n / 3), ↑(n / 9)).2) ((x 21).1, (↑(n / 3), ↑(n / 9)).1) = 0 ∨ paths (aft a x) (aft a y) ((x 20).1, (↑n, j).1) ((x 20).2, (↑n, j).2) 8 (a + (x 21).2, a + (↑(n / 3), ↑(n / 9)).2) (a + (x 21).1, a + (↑(n / 3), ↑(n / 9)).1) = 0
      refine Or.imp (paths_zero (N := 16) hc · (by decide) _ _) (paths_zero hc · le_rfl _ _) ?_
      --> ⊢ Alane (Astart (word 16 x) (word 16 y) (code x b) (ZMod.val (↑n, j).2)) (ZMod.val (↑n, j).1) = 0 ∨ Alane (Astart (word 10 (aft a x)) (word 10 (aft a y)) (code x b) (ZMod.val (↑n, j).2)) (ZMod.val (↑n, j).1) = 0
      split_ifs at h with e
      --> e : Astart (word 16 x) (word 16 y) (code x b) (ZMod.val j) = 0
      --> h : Alane (Astart (word 16 x) (word 16 y) (code x b) (ZMod.val j)) (ZMod.val ↑n) * Alane 0 (ZMod.val ↑n) = 0
      · exact .inl (by rw [e, z])
      --> e : ¬Astart (word 16 x) (word 16 y) (code x b) (ZMod.val j) = 0
      --> h : … * Alane (Astart (Aface (ZMod.val a) (word 16 x)) (Aface (ZMod.val a) (word 16 y)) (code x b) (ZMod.val j)) (ZMod.val ↑n) = 0
      · rwa [mul_eq_zero, Aface_eq, Aface_eq] at h
    --> h : Aleg (code x b % 531441) (Atail (ZMod.val ↑n + 3 * ZMod.val j) (word 16 y)) = 0
    · rw [← cd.eq_1 (_, _)] at h
      --> h : Aleg (code x b % 531441) (Atail (cd (↑n, j)) (word 16 y)) = 0
      trits [cd_eq, code_parts] at h
      --> h : Aleg (crossW x) (↑n ::₃ j ::₃ (y 0).1 ::₃ (y 1).1 ::₃ (y 0).2 ::₃ (y 1).2 ::₃ 0) = 0
      simp [wt, Aterm, tl, h]
  --> ⊢ Abegin (Astart (word 16 x) (word 16 y) (code x b) (ZMod.val j)) r (ZMod.val a) (ZMod.val j) (code x b) (word 16 x) (word 16 y) = z
  rw [Abegin_eq]
  --> ⊢ (enter 15 r (ZMod.val a) (ZMod.val j) (code x b) (word 16 x) (word 16 y) (word 16 x) (word 16 y) 0 fun x x_1 => 0) = z
  refine face 9 rfl rfl (by decide) hc (fun h => ?_) fun _ _ _ _ _ A => ?_
  on_goal 2 =>
    --> x✝ : State;  A : At x y (x 20) j 16 8 x✝² x✝
    --> ⊢ after 9 r (ZMod.val a) (ZMod.val j) (code x b) (word 16 x) (word 16 y) x✝⁴ x✝³ x✝² x✝¹ 0 (fun x x_1 => 0) x✝ = z
    rw [after, if_neg (by decide), if_neg (by decide), Aface_eq, Aface_eq]
    --> ⊢ enter (9 - 2) r (ZMod.val a) (ZMod.val j) (code x b) (word 16 x) (word 16 y) (word 10 (aft a x)) (word 10 (aft a y)) x✝² (x✝.out (As (ZMod.val a * (2 - 9)) (code x b / 43046721) % 9)) = z
    refine face 1 rfl rfl le_rfl hc (fun h => ?_) fun _ _ _ _ _ B => ?_
  --> h : ∀ (p q : Dom), lanes x y (x 20) j 8 p q = 0  ⊢ 27 = z
  iterate 2 exact (zero _).symm.trans (e _ _ rfl (by simp [wt, cnt, ← Alane_lanes, h, show ∀ n, Alane 0 n = 0 by simp [Alane], Aterm]))
  --> A : At x y (x 20) j 16 8 x✝⁷ x✝⁵;  B : At (aft a x) (aft a y) (x 20) j 10 8 x✝² x✝
  --> ⊢ after 1 r (ZMod.val a) (ZMod.val j) (code x b) (word 16 x) (word 16 y) x✝⁴ x✝³ x✝² x✝¹ x✝⁷ (x✝⁵.out …) x✝ = z
  rw [after, if_neg (by decide), if_pos (by decide), Afscan_eq]
  refine e _ _ rfl ?_
  trits [↓forall_trit, Nat.lt_one_iff, forall_eq, he, code_parts, Afar, act_lt three_pos, zero_add, out A, out B, Alane_lanes, wt, cnt, tl,
    implies_true, congrArg (3 * ·) (@val_eq j)]
abbrev Knb := Z3 × Dom × Dom
def Knb.code (i : Knb) : ℕ := i.2.1.1 ::₃ i.2.2 ::₉ i.2.1.2 ::₃ i.1 ::₃ 0
def size (a c x y : ℕ) : ℕ := ∑ j ∈ range 9, (Arun 0 a j c x y - 27)
def pick (a c x y r : ℕ) : ℕ :=
  let w j := Arun 0 a j c x y - 27
  let s := Apick r (w 0) (w 1) (w 2) (w 3) (w 4) (w 5) (w 6) (w 7) (w 8)
  s % 16 * 27 + Arun (s / 16 + 1) a (s % 16) c x y
keep_only … (85 numbers)  in
lemma sum_picks (a b : Z3) (f : ℕ → ℝ) : ∑ r ∈ range (size a.val (code x b) (word 16 x) (word 16 y)), f (pick a.val (code x b) (word 16 x) (word 16 y) r) =
    ∑ i : Knb, wt a x (i.1 +ᵥ y) i.2.1 i.2.2 * f i.code := by
  have this a c x y : ∑ r ∈ range (size a c x y), f (pick a c x y r) =
      ∑ j ∈ range 9, ∑ r ∈ range (Arun 0 a j c x y - 27), f (j * 27 + Arun (0 + r + 1) a j c x y) := by
    have this (f : ℕ → ℝ) (w : ℕ → ℕ) n : ∑ r ∈ range (∑ j ∈ range n, w j), f r = ∑ j ∈ range n, ∑ r ∈ range (w j), f (∑ i ∈ range j, w i + r) := by
      induction n <;> simp [*, ↓sum_range_succ, sum_range_add]
    refine (this ..).trans (sum_congr rfl fun j h => sum_congr rfl fun r l => ?_)
    --> j : ℕ;  h : j ∈ range 9;  r : ℕ;  l : r ∈ range (Arun 0 a j c x y - 27)
    --> ⊢ f (pick a c x y (∑ i ∈ range j, (Arun 0 a i c x y - 27) + r)) = f (j * 27 + Arun (0 + r + 1) a j c x y)
    rw [mem_range] at h l
    --> h : j < 9;  l : r < Arun 0 a j c x y - 27
    simp only [pick, Apick_eq (Arun 0 a · c x y - 27) h l]
    --> ⊢ f ((j + 16 * r) % 16 * 27 + Arun ((j + 16 * r) / 16 + 1) a ((j + 16 * r) % 16) c x y) = …
    congr 3 <;> omega
  have nine (f : ℕ → ℝ) : ∑ j ∈ range 9, f j = ∑ j, ∑ t, f (j ::₃ t ::₃ 0) := by trits [sum_trit, sum_range_one]
  simp only [this, nine, Arun_eq, scan_zero, Nat.add_sub_cancel, zero_add (Finset.sum ..), fun j => sum_scan (f <| j + ·)]
  --> ⊢ ∑ x_1, ∑ x_2, ∑ i ∈ range 27, ↑(wt a x (x_2 +ᵥ y) (↑i, x_1) (↑(i / 3), ↑(i / 9))) * f ((x_1 ::₃ x_2 ::₃ 0) * 27 + i) = …
  trits [↓sum_trit, sum_range_one, Knb.code]
  --> ⊢ ∑ x_1, ∑ x_2, ∑ x_3, ∑ x_4, ∑ x_5, ↑(wt a x (x_2 +ᵥ y) (x_3, x_1) (x_4, x_5)) * f (x_3 ::₃ x_4 ::₃ x_5 ::₃ x_1 ::₃ x_2 ::₃ 0) = ∑ i, ↑(wt a x (i.1 +ᵥ y) i.2.1 i.2.2) * f (i.2.1.1 ::₃ i.2.2.1 ::₃ i.2.2.2 ::₃ i.2.1.2 ::₃ i.1 ::₃ 0)
  simp only [← Fintype.sum_prod_type']
  --> ⊢ ∑ x_1, ↑(wt a x (x_1.2.1 +ᵥ y) (x_1.2.2.1, x_1.1) (x_1.2.2.2.1, x_1.2.2.2.2)) * f (x_1.2.2.1 ::₃ x_1.2.2.2.1 ::₃ x_1.2.2.2.2 ::₃ x_1.1 ::₃ x_1.2.1 ::₃ 0) = …
  exact Fintype.sum_equiv ⟨fun (j, t, k, e) => (t, (k, j), e), fun (t, (k, j), e) => (j, t, k, e), fun _ => rfl, fun _ => rfl⟩ _ _ fun _ => by
    --> x✝ : Z3 × Z3 × Z3 × Z3 × Z3  ⊢ (long)
    simp only [Equiv.coe_fn_mk]
end
end Sw.J
end

section -- T.Lift
keep_only … (44 numbers) 
/-! `lift_lets f N` makes a definition `N.g` of each inner function `g` of `f`, with the outer parameters that it uses,
and proves `N.eq : f = fun .. => ..` by `rfl`. Local values are substituted. -/
namespace Tr
open Lean Meta
end Tr
end

section -- Z.A.JMean
keep_only … (196 numbers) 
/-! The mean of `Ajoin`, as an iterated mean over the two chains and the four knobs. -/
namespace Sw.J
open Numerics Mir Finset Chance Prob
noncomputable section
lift_lets Ajoin L
variable (d e : Draw) (k n i j a f c0 x0 y c1 x1 v : ℕ) (p q : Words)
def score (r0 r1 r2 r3 : ℕ) : ℕ :=
  if size a c0 x0 y = 0 ∨ size a c1 x1 (Aturn f y) = 0 ∨ size a c0 x0 (Aturn f v) = 0 ∨ size a c1 x1 v = 0 then 0 else
  Aeval e a f c0 y c1 v (size a c0 x0 y) r0 (size a c1 x1 (Aturn f y)) r1
    (size a c0 x0 (Aturn f v)) r2 (size a c1 x1 v) r3
def once (r0 r1 r2 r3 : ℕ) : ℕ :=
  score e a f c0 x0 y c1 x1 v (pick a c0 x0 y r0) (pick a c1 x1 (Aturn f y) r1) (pick a c0 x0 (Aturn f v) r2) (pick a c1 x1 v r3)
def draw : ℕ := once (part d (n + 2)) a f c0 x0 y c1 x1 v (randint d (i * 12 + 4 + 1) (size a c0 x0 y))
  (randint d (i * 12 + 2 * f + 1) (size a c1 x1 (Aturn f y))) (randint d (j * 12 + (6 + 2 * f) + 1) (size a c0 x0 (Aturn f v)))
  (randint d (j * 12 + 10 + 1) (size a c1 x1 v))
def mean : ℝ := avg (size a c0 x0 y) fun r0 => avg (size a c1 x1 (Aturn f y)) fun r1 => avg (size a c1 x1 v) fun r3 =>
  avg (size a c0 x0 (Aturn f v)) fun r2 => Ex fun e => lane k (once e a f c0 x0 y c1 x1 v r0 r1 r2 r3)
def later {α} (ψ : ℕ → ℕ → ℕ → α) : α := let c := Acrosses p.1 p.2.1 p.2.2.1
  ψ c (p.1 % 9 ^ 16) (state e a c (p.1 % 9 ^ 16) (p.2.2.1, p.2.2.2, p.2.1 % 9 ^ 16) (j * 3)).2.2
def term : ℕ := let j := (n + n / AJ * AP 11) % AJ
  if f = 1 ∧ a > 0 then 0 else later (part d 0) (n % AJ) a p fun c x y => later (part d 1) j a q (draw d n (n % AJ) j a f c x y)
keep_only … (161 numbers)  in
lemma join_eq : join d a p q = ∑ n ∈ range (AP 10), ∑ f ∈ range 2, term d n a f p q := by
  have chain {e c x y u v} (f : ℕ → ℕ) (h : ∀ i, f i = if i = 0 then u else if i = 1 then v else if i = 2 then y else
      Amove (part e i) (i % 3) a c x (f (i - 3)) (f (i - 2)) (f (i - 1))) i : state e a c x (u, v, y) i = (f i, f (i + 1), f (i + 2)) := by
    induction i with
    --> ⊢ state e a c x (u, v, y) 0 = (f 0, f (0 + 1), f (0 + 2))
    | zero => simp [state, h 0, h 1, h 2]
    --> ih : state e a c x (u, v, y) i = (f i, f (i + 1), f (i + 2))
    --> ⊢ state e a c x (u, v, y) (i + 1) = (f (i + 1), f (i + 1 + 1), f (i + 1 + 2))
    | succ i ih => simp [state, ih, move, h (i + 3)]
  have br {c0 x0 y0 u0 v0 c1 x1 y1 u1 v1} i m (h : m < 12 ∧ m % 2 = 0) :
      let B := L.br d a c0 x0 y0 u0 v0 c1 x1 y1 u1 v1
      let s c e := if (m / 6 + m / 2 % 3 / 2) % 2 = 1 then c else e
      let y := Aturn (min (m / 2 % 3) 1) (if m / 2 < 3 then Ajoin.chain0 d a c0 x0 y0 u0 v0 (i * 3 + 2) else Ajoin.chain1 d a c1 x1 y1 u1 v1 (i * 3 + 2))
      let n := if m / 2 % 3 = 1 ∧ a > 0 then 0 else size a (s c0 c1) (s x0 x1) y
      B (i * 12 + m) = n ∧ B (i * 12 + m + 1) = if n = 0 then n else pick a (s c0 c1) (s x0 x1) y (randint d (i * 12 + m + 1) n) := by
    obtain ⟨q, e⟩ : ∃ q, (i * 12 + m) / 2 = q := ⟨_, rfl⟩
    have : (i * 12 + m + 1) / 2 = q ∧ (i * 12 + m) % 2 = 0 ∧ (i * 12 + m + 1) % 2 = 1 ∧ q / 6 = i ∧ q % 6 = m / 2 ∧ q % 3 = m / 2 % 3 ∧
      (q / 3 + m / 2 % 3 / 2) % 2 = (m / 6 + m / 2 % 3 / 2) % 2 := by and_intros <;> omega
    have nine k (h : k < 9) : (q * 9 + k) / 9 = q ∧ (q * 9 + k) % 9 = k := by omega
    simp only [L.br, L.piece, L.run, e, this, nine, Nat.reduceLT, true_or, if_true, one_ne_zero, false_or]
    by_cases h : m / 2 % 3 = 1 ∧ a > 0
    --> h : m / 2 % 3 = 1 ∧ a > 0  ⊢ (long)
    · simp only [eq_true h, ↓reduceIte, add_zero, and_self]
    --> h : ¬(m / 2 % 3 = 1 ∧ a > 0)  ⊢ (long)
    · simp only [h, ↓reduceIte, size, pick, sum_range_succ, sum_range_zero, zero_add, and_self]
  rw [join, L.eq]
  --> ⊢ (fun d a c0 x0 y0 u0 v0 c1 x1 y1 u1 v1 => ∑ i ∈ range (AP 10), L.both d a c0 x0 y0 u0 v0 c1 x1 y1 u1 v1 (part d (i + 2)) (i % AJ * 12) ((i + i / AJ * AP 11) % AJ * 12)) d a (Acrosses p.1 p.2.1 p.2.2.1) (p.1 % 9 ^ 16) (p.2.1 % 9 ^ 16) p.2.2.1 p.2.2.2 (Acrosses q.1 q.2.1 q.2.2.1) (q.1 % 9 ^ 16) (q.2.1 % 9 ^ 16) q.2.2.1 q.2.2.2 = …
  refine sum_congr rfl fun n _ => ?_
  --> n : ℕ;  x✝ : n ∈ range (AP 10)
  --> ⊢ L.both d a (Acrosses p.1 p.2.1 p.2.2.1) (p.1 % 9 ^ 16) (p.2.1 % 9 ^ 16) p.2.2.1 p.2.2.2 (Acrosses q.1 q.2.1 q.2.2.1) (q.1 % 9 ^ 16) (q.2.1 % 9 ^ 16) q.2.2.1 q.2.2.2 (part d (n + 2)) (n % AJ * 12) ((n + n / AJ * AP 11) % AJ * 12) = ∑ f ∈ range 2, term d n a f p q
  have e i m (h : m < 12) : (i * 12 + m) / 12 = i := by omega
  simp (disch := decide) only [L.both, L.one, br, e, (br _ 0 _).2]
  simp only [sum_range_succ, sum_range_zero, term, later, draw, once, score, chain _ (Ajoin.chain0.eq_1 d a _ _ _ _ _), chain _ (Ajoin.chain1.eq_1 d a _ _ _ _ _)]
  by_cases h : a > 0 <;> simp +contextual [h, ite_or, show ∀ y, Aturn 1 y = y from fun _ => if_pos rfl]
keep_only … (38 numbers)  in
lemma lane_sum {ι} (s : Finset ι) (z : ι → ℕ) (h : ∀ k, ∑ i ∈ s, lane k (z i) < 1024) : lane k (∑ i ∈ s, z i) = ∑ i ∈ s, lane k (z i) := by
  induction k generalizing z <;> have := (@Nat.div_mod_unique 1024 (∑ i ∈ s, z i) (∑ i ∈ s, z i / 1024) _ (by decide)).2
    ⟨by simp [lane, mul_sum, ← sum_add_distrib, Nat.mod_add_div], h 0⟩
  --> this : (∑ i ∈ s, z i) / 1024 = ∑ i ∈ s, z i / 1024 ∧ (∑ i ∈ s, z i) % 1024 = ∑ i ∈ s, lane 0 (z i)
  --> ⊢ lane 0 (∑ i ∈ s, z i) = ∑ i ∈ s, lane 0 (z i)
  · rw [← this.2, lane, pow_zero, Nat.div_one]
  --> a✝ : ∀ (z : ι → ℕ), (∀ (k : ℕ), ∑ i ∈ s, lane k (z i) < 1024) → lane n✝ (∑ i ∈ s, z i) = ∑ i ∈ s, lane n✝ (z i)
  --> this : (∑ i ∈ s, z i) / 1024 = ∑ i ∈ s, z i / 1024 ∧ (∑ i ∈ s, z i) % 1024 = ∑ i ∈ s, lane 0 (z i)
  --> ⊢ lane (n✝ + 1) (∑ i ∈ s, z i) = ∑ i ∈ s, lane (n✝ + 1) (z i)
  rename_i k ih
  --> ih : ∀ (z : ι → ℕ), (∀ (k : ℕ), ∑ i ∈ s, lane k (z i) < 1024) → lane k (∑ i ∈ s, z i) = ∑ i ∈ s, lane k (z i)
  --> ⊢ lane (k + 1) (∑ i ∈ s, z i) = ∑ i ∈ s, lane (k + 1) (z i)
  have e k n : lane (k + 1) n = lane k (n / 1024) := by rw [lane, pow_succ', ← Nat.div_div_eq_div_mul, lane]
  simp only [e, this]
  --> ⊢ lane k (∑ i ∈ s, z i / 1024) = ∑ x ∈ s, lane k (z x / 1024)
  exact ih _ fun k => by simpa only [e] using h (k + 1)
variable {lg F} (G : Gauge lg F)
include G
lemma lane_term (h : f < 2) : lane k (term d n a f p q) ≤ if k / 4 = f then An else 0 := by
  have this {p} {_ : Decidable p} {m n} (h : lane k m ≤ n) : lane k (if p then 0 else m) ≤ n := by split; simp [lane]; /-> h✝ : ¬p  ⊢ lane k m ≤ n -/ exact h
  simp only [term, later, draw, once, score, Aeval]
  exact this (this (G.le h))
lemma simple_once (r0 r1 r2 r3) : Simple (once · a f c0 x0 y c1 x1 v r0 r1 r2 r3) := by
  have this f b l w0 w1 w2 w3 h0 h1 h2 h3 h4 h5 h6 h7 := G.simple.map (· f b l w0 w1 w2 w3 h0 h1 h2 h3 h4 h5 h6 h7)
  --> this : ∀ (f b l w0 w1 w2 w3 h0 h1 h2 h3 h4 h5 h6 h7 : ℕ), Uses (fun x => True) (fun x => True) fun d => Ascore d f b l w0 w1 w2 w3 h0 h1 h2 h3 h4 h5 h6 h7
  uses
lemma uses_draw : Uses (fun _ => True) (2 ≤ ·) (draw · n i j a f c0 x0 y c1 x1 v) := by uses [(simple_once (G := G))]
lemma simple_term : Simple (term · n a f p q) := by simp only [term, later]; uses [(uses_draw (G := G)), uses_state]
keep_only … (32 numbers)  in
lemma Ex_draw (h : f < 2) : (Ex fun d => lane k (draw d n i j a f c0 x0 y c1 x1 v)) = mean k a f c0 x0 y c1 x1 v := by
  obtain ⟨g, e, s⟩ : ∃ g : Draw → ℕ → ℕ → ℕ → ℕ → ℝ, (∀ e p q r s, lane k (once e a f c0 x0 y c1 x1 v p q r s) = g e p q r s) ∧
    ∀ p q r s, Simple (g · p q r s) := ⟨_, fun _ _ _ _ _ => rfl, by uses [(simple_once (G := G))]⟩
  simp only [draw, mean, e]
  generalize size a c1 x1 v = D, size a c1 x1 _ = B, size a c0 x0 (Aturn f v) = C
  --> D B C : ℕ
  --> ⊢ (Ex fun d => g (part d (n + 2)) (randint d (i * 12 + 4 + 1) (size a c0 x0 y)) (randint d (i * 12 + 2 * f + 1) B) (randint d (j * 12 + (6 + 2 * f) + 1) C) (randint d (j * 12 + 10 + 1) D)) = avg (size a c0 x0 y) fun r0 => avg B fun r1 => avg D fun r3 => avg C fun r2 => Ex fun e => g e r0 r1 r2 r3
  refine (Ex_head_randint (i * 12 + 4 + 1) _ fun p d => g (part d (n + 2)) p (randint d (i * 12 + 2 * f + 1) B) (randint d (j * 12 + (6 + 2 * f) + 1) C)
    (randint d (j * 12 + 10 + 1) D)).trans (avg_congr fun p _ => ?_)
  --> p : ℕ;  x✝ : p < size a c0 x0 y ⊔ 1
  --> ⊢ (Ex fun d => g (part d (n + 2)) p (randint d (i * 12 + 2 * f + 1) B) … (randint d (j * 12 + 10 + 1) D)) = avg B fun r1 => avg D fun r3 => avg C fun r2 => Ex fun e => g e p r1 r2 r3
  refine (Ex_head_randint (i * 12 + 2 * f + 1) _ fun q d => g (part d (n + 2)) p q (randint d (j * 12 + (6 + 2 * f) + 1) C)
    (randint d (j * 12 + 10 + 1) D)).trans (avg_congr fun q _ => ?_)
  --> q : ℕ;  x✝ : q < B ⊔ 1
  --> ⊢ (Ex fun d => g (part d (n + 2)) p q … (randint d (j * 12 + 10 + 1) D)) = avg D fun r3 => avg C fun r2 => Ex fun e => g e p q r2 r3
  refine (Ex_head_randint (j * 12 + 10 + 1) _ fun s d => g (part d (n + 2)) p q (randint d (j * 12 + (6 + 2 * f) + 1) C) s).trans (avg_congr fun s _ => ?_)
  --> s : ℕ;  x✝ : s < D ⊔ 1
  --> ⊢ (Ex fun d => g (part d (n + 2)) p q … s) = avg C fun r2 => Ex fun e => g e p q r2 s
  exact (Ex_head_randint _ _ fun r d => g (part d (n + 2)) p q r s).trans (avg_congr fun r _ => Ex_part _ (g · p q r s))
variable [OkJoin]
keep_only … (66 numbers)  in
lemma lane_join : lane k (join d a p q) ≤ AN ∧ (k < 6 → lane k (join d a p q) = ∑ n ∈ range (AP 10), lane k (term d n a (k / 4) p q)) := by
  have this k : ∑ n ∈ range (AP 10) ×ˢ range 2, lane k (term d n.1 a n.2 p q) ≤ AN := by
    rw [sum_product, AN]
    --> ⊢ ∑ x ∈ range (AP 10), ∑ y ∈ range 2, lane k (term d (x, y).1 a (x, y).2 p q) ≤ AP 10 * An
    refine (sum_le_card_nsmul _ _ An fun n _ => (sum_le_sum fun f h => lane_term d k n a f p q G (mem_range.1 h)).trans ?_).trans (by simp)
    --> n : ℕ;  x✝ : n ∈ range (AP 10)  ⊢ (∑ i ∈ range 2, if k / 4 = i then An else 0) ≤ An
    rw [sum_ite_eq]; /-> ⊢ (if k / 4 ∈ range 2 then An else 0) ≤ An -/ split <;> simp
  rw [join_eq, ← sum_product', lane_sum _ _ _ fun k => (this k).trans_lt OkJoin.sizes.2.1]
  --> ⊢ ∑ i ∈ range (AP 10) ×ˢ range 2, lane k (term d i.1 a i.2 p q) ≤ AN ∧ (k < 6 → ∑ i ∈ range (AP 10) ×ˢ range 2, lane k (term d i.1 a i.2 p q) = …)
  refine ⟨this k, fun h => (sum_product ..).trans (sum_congr rfl fun n _ => sum_eq_single_of_mem _ (mem_range.2 (by omega)) fun f l e => ?_)⟩
  --> h : k < 6;  n : ℕ;  x✝ : n ∈ range (AP 10);  f : ℕ;  l : f ∈ range 2;  e : f ≠ k / 4
  --> ⊢ lane k (term d (n, f).1 a (n, f).2 p q) = 0
  simpa [e.symm] using lane_term d k n a f p q G (mem_range.1 l)
keep_only … (54 numbers)  in
lemma Ex_join (h : k < 6) (l : k < 4 ∨ a = 0) : (Ex fun d => lane k (join d a p q)) = ∑ n ∈ range (AP 10), Ex fun d =>
    later d (n % AJ) a p fun c x y => Ex fun e => later e ((n + n / AJ * AP 11) % AJ) a q (mean k a (k / 4) c x y) := by
  have := simple_term (G := G); have := uses_draw (G := G); have := uses_state
  --> this✝¹ : ∀ (n a f : ℕ) (p q : Words), Simple fun x => term x n a f p q
  --> this✝ : ∀ (n i j a f c0 x0 y c1 x1 v : ℕ), Uses (fun x => True) (fun x => 2 ≤ x) fun x => draw x n i j a f c0 x0 y c1 x1 v
  --> this : ∀ (a c x : ℕ) (s : Three) (i : ℕ), Uses (fun x => False) (fun x => x < i + 3) fun x_1 => state x_1 a c x s i
  simp only [(lane_join _ k a p q G).2 h, Nat.cast_sum]
  --> ⊢ (Ex fun d => ∑ x ∈ range (AP 10), ↑(lane k (term d x a (k / 4) p q))) = …
  rw [Ex_sum]
  --> ⊢ (∑ i ∈ range (AP 10), Ex fun d => ↑(lane k (term d i a (k / 4) p q))) = …
  refine sum_congr rfl fun n _ => ?_
  --> n : ℕ;  x✝ : n ∈ range (AP 10)  ⊢ (Ex fun d => ↑(lane k (term d n a (k / 4) p q))) = …
  simp only [term, later, show ¬(k / 4 = 1 ∧ a > 0) by omega, if_false, ← Ex_draw k n (n % AJ) ((n + n / AJ * AP 11) % AJ) a (k / 4) _ _ _ _ _ _ G (by omega)]
  have two (Y V : Draw → ℕ) (g : Draw → ℕ → ℕ → ℝ) (_ : Simple Y) (_ : Simple V) (_ : ∀ y v, Uses (fun _ => True) (2 ≤ ·) (g · y v)) :
      (Ex fun d => g d (Y (part d 0)) (V (part d 1))) = Ex fun d => Ex fun e => Ex (g · (Y d) (V e)) :=
    (Ex_head_part 0 fun e d => g d (Y e) (V (part d 1))).trans (Ex_congr fun y => Ex_head_part 1 fun e d => g d (Y y) (V e))
  refine two (fun d => (state d _ _ _ _ _).2.2) (fun d => (state d _ _ _ _ _).2.2) (fun d y v => lane k (draw d _ _ _ _ _ _ _ y _ _ v)) ?_ ?_ ?_ <;> uses
end
end Sw.J
end

section -- Z.A.JTile
keep_only … (429 numbers) 
/-! The patterns of `Mir.total` as columns. -/
namespace Sw.J
open Numerics Mir Finset
noncomputable section
variable {a t : Z3} {c d : Conf} {x y : Col} {f : ℕ} (X : Seam a) (Y : Belt a)
def knb (i : Z3 × Knob) : Knb := (i.1, (fill i.2.1 0 3, fill i.2.1 1 3), fill i.2.2 9 3, fill i.2.2 8 3)
lemma glue {S} (e : (glued a : Finset (Pat S × Pat S))) (i j) (h : (i, j) ∈ S) : type_of% (mem_glued.1 e.2 i j h) := mem_glued.1 e.2 i j h
lemma pat_ext {S} {p q : Pat S} (h : ∀ i j, (i, j) ∈ S → fill p i j = fill q i j) : p = q := by simpa using cut_eq.2 h
open scoped Quick1320
keep_only … (154 numbers)  in
lemma knb_bij : knb.Bijective := by
  refine (Fintype.bijective_iff_surjective_and_card _).2 ⟨fun (t, m, e) =>
    ⟨(t, cut fun i _ => if i = 0 then m.1 else m.2, cut fun i _ => if i = 9 then e.1 else e.2), by simp [knb, fill_cut]⟩, by simp [box_def]⟩
keep_only … (74 numbers)  in
lemma yOf_eq : ∀ i < 10, pad (yOf Y) i = rows (fill Y.1.1) 4 i ∧ aft a (pad (yOf Y)) i = rows (fill Y.1.2) 4 i := by
  sites [glue Y]
keep_only … (70 numbers)  in
lemma xOf_eq : ∀ i < 10, pad (xOf X) i = rows (fill X.1.1) 0 i ∧ aft a (pad (xOf X)) i = rows (fill X.1.2) 0 i := by
  sites [glue X]
keep_only … (51 numbers)  in
lemma yOf_inj : (@yOf a).Injective := fun Y V h => by
  --> ⊢ Y = V
  have this {p q : Mid} (h : ∀ i < 10, rows (fill p) 4 i = rows (fill q) 4 i) : p = q := pat_ext fun i j k => by
    --> p q : Mid;  h : ∀ i < 10, rows (fill p) 4 i = rows (fill q) 4 i;  i j : ℤ
    --> k : (i, j) ∈ Mir.box 0 9 4 5  ⊢ fill p i j = fill q i j
    obtain ⟨a, b, c, d⟩ := mem_box.1 k
    --> Y V : Belt a✝;  a : 0 ≤ i;  b : i ≤ 9;  c : 4 ≤ j;  d : j ≤ 5
    lift i to ℕ using a
    --> a : Z3;  Y V : Belt a;  i : ℕ;  k : (↑i, j) ∈ Mir.box 0 9 4 5;  b : ↑i ≤ 9
    --> ⊢ fill p (↑i) j = fill q (↑i) j
    have := Prod.mk.inj (h i (by omega))
    --> this : fill p (↑i) 4 = fill q (↑i) 4 ∧ fill p (↑i) (4 + 1) = fill q (↑i) (4 + 1)
    interval_cases j; /-> c : 4 ≤ 4;  d : 4 ≤ 5;  k : (↑i, 4) ∈ Mir.box 0 9 4 5  ⊢ fill p (↑i) 4 = fill q (↑i) 4 -/ exacts [this.1, this.2]
  refine Subtype.ext (Prod.ext (this ?_) (this ?_)) <;> intro i l <;> grind only [yOf_eq Y i l, yOf_eq V i l]
keep_only … (78 numbers)  in
lemma xOf_edges : ∃ p q : Col → Col, ∀ X : Seam a, let x := pad (xOf X)
    p x = edgeOf (fill X.1.1) ∧ q x = edgeOf (fill X.1.2) ∧ seam a x = edge (p x) * edge (q x) := by
  refine ⟨fun x => [x 16, x 17, x 20, x 0, x 1, x 2, x 3, x 4, x 5, x 6, x 7, x 8, x 9, x 21, x 19, x 18].getI,
    fun x => [x 16, x 17, x 20, x 0, x 1, x 2, x 11, x 12, x 13, x 14, a +ᵥ x 7, a +ᵥ x 8, a +ᵥ x 9, a +ᵥ x 21, a +ᵥ x 19, a +ᵥ x 18].getI, fun X => ?_⟩
  --> X : Seam a  ⊢ (long)
  sites [seam, ind_true, one_mul, glue X]
keep_only … (40 numbers)  in
lemma xOf_inj : (@xOf a).Injective := fun X Z h => by
  --> ⊢ X = Z
  have this {p q : Edge} (h : edgeOf (fill p) = edgeOf (fill q)) : p = q := pat_ext <| by
    --> p q : Edge;  h : edgeOf (fill p) = edgeOf (fill q)
    --> ⊢ ∀ (i j : ℤ), (i, j) ∈ Mir.box (-1) 10 0 1 ∪ Mir.box 0 1 (-1) 2 ∪ Mir.box 8 9 (-1) 2 → fill p i j = fill q i j
    replace h := congrArg (word 16) h
    --> h : word 16 (edgeOf (fill p)) = word 16 (edgeOf (fill q))
    trits [edgeOf] at h
    simp only [mem_union, mem_box]
    --> ⊢ ∀ (i j : ℤ), (-1 ≤ i ∧ i ≤ 10 ∧ 0 ≤ j ∧ j ≤ 1 ∨ 0 ≤ i ∧ i ≤ 1 ∧ -1 ≤ j ∧ j ≤ 2) ∨ 8 ≤ i ∧ i ≤ 9 ∧ -1 ≤ j ∧ j ≤ 2 → fill p i j = fill q i j
    rintro i j ((⟨_, _, _, _⟩ | ⟨_, _, _, _⟩) | ⟨_, _, _, _⟩) <;> interval_cases i <;> interval_cases j <;> simp only [h]
  obtain ⟨p, q, e⟩ := @xOf_edges a
  --> p q : Col → Col
  --> e : ∀ (X : Seam a), have x := pad (xOf X); p x = edgeOf (fill (↑X).1) ∧ q x = edgeOf (fill (↑X).2) ∧ seam a x = edge (p x) * edge (q x)
  refine Subtype.ext (Prod.ext (this ?_) (this ?_)) <;> simp only [← (e _).1, ← (e _).2.1, h]
lemma seam_xOf : seam a (pad (xOf X)) = edge (edgeOf (fill X.1.1)) * edge (edgeOf (fill X.1.2)) := by
  obtain ⟨p, q, e⟩ := @xOf_edges a
  --> p q : Col → Col
  --> e : ∀ (X : Seam a), have x := pad (xOf X); p x = edgeOf (fill (↑X).1) ∧ q x = edgeOf (fill (↑X).2) ∧ seam a x = edge (p x) * edge (q x)
  simp only [e X]
keep_only … (48 numbers)  in
lemma turn_turn : ∀ y, turn (turn y) = y ∧ turn (t +ᵥ y) = t +ᵥ turn y := fun y => by
  --> ⊢ turn (turn y) = y ∧ turn (t +ᵥ y) = t +ᵥ turn y
  constructor <;> refine pat_ext fun i j h => ?_ <;> have k : (i, 9 - j) ∈ box 0 9 4 5 := (by grind) <;> simp only [turn, fill_cut, fill_vadd, h, k, sub_sub_cancel]
instance beltAction : AddAction Z3 (Belt a) where
  vadd t Y := ⟨t +ᵥ Y.1, mem_glued.2 fun i j h => by simpa [fill_vadd _ h, add_left_comm a] using glue Y i j h⟩
  zero_vadd _ := Subtype.ext (zero_vadd ..)
  add_vadd _ _ _ := Subtype.ext (add_vadd ..)
def spin (f : ℕ) : Mid → Mid := if f = 1 then id else turn
def rot (f : ℕ) (Y : Belt a) : Belt a := ⟨Y.1.map (spin f) (spin f), by
  --> ⊢ Prod.map (spin f) (spin f) ↑Y ∈ glued a
  unfold spin; split
  --> h✝ : f = 1  ⊢ Prod.map id id ↑Y ∈ glued a
  · exact Y.2
  --> h✝ : ¬f = 1  ⊢ Prod.map turn turn ↑Y ∈ glued a
  refine mem_glued.2 fun i j h => ?_
  --> i j : ℤ;  h : (i, j) ∈ Mir.box 0 9 4 5
  --> ⊢ (i ≤ 1 ∨ i = 2 ∧ j ≤ 1 → fill (Prod.map turn turn ↑Y).2 i j = fill (Prod.map turn turn ↑Y).1 i j) ∧ (8 ≤ i ∨ i = 7 ∧ j ≤ 1 → fill (Prod.map turn turn ↑Y).2 i j = a + fill (Prod.map turn turn ↑Y).1 i j)
  simp only [Prod.map, turn, fill_cut h]
  --> ⊢ (i ≤ 1 ∨ i = 2 ∧ j ≤ 1 → fill Y.1.2 i (9 - j) = fill Y.1.1 i (9 - j)) ∧ (8 ≤ i ∨ i = 7 ∧ j ≤ 1 → fill Y.1.2 i (9 - j) = a + fill Y.1.1 i (9 - j))
  grind [glue Y i (9 - j)]⟩
lemma val_vadd : (t +ᵥ Y).1 = t +ᵥ Y.1 := rfl
keep_only … (38 numbers)  in
lemma rot_rot : rot f (rot f Y) = Y ∧ ∀ t : Z3, rot f (t +ᵥ Y) = t +ᵥ rot f Y := by
  by_cases h : f = 1 <;> simp [Subtype.ext_iff, Prod.ext_iff, val_vadd, rot, spin, h, (@turn_turn 0 _).1, (turn_turn _).2]
keep_only … (87 numbers)  in
lemma yOf_vadd : yOf (t +ᵥ Y) = t +ᵥ yOf Y := funext fun i => by
  --> ⊢ yOf (t +ᵥ Y) i = (t +ᵥ yOf Y) i
  simp only [yOf, strip, Pi.vadd_apply]; /-> ⊢ (if ↑i < 10 then rows (fill (↑(t +ᵥ Y)).1) 4 ↑i else rows (fill (↑(t +ᵥ Y)).2) 4 (↑i - 8)) = t +ᵥ if ↑i < 10 then rows (fill (↑Y).1) 4 ↑i else rows (fill (↑Y).2) 4 (↑i - 8) -/ split <;> simp (disch := grind) [rows, val_vadd, fill_vadd]
lemma rows_turn (y) : ∀ i < 10, rows (fill (turn y)) 4 i = (rows (fill y) 4 i).swap := fun i h => by simp (disch := grind) [rows, turn, fill_cut]
lemma Aturn_yOf (h : f < 2) : Aturn f (word 16 (pad (yOf Y))) = word 16 (pad (yOf (rot f Y))) := by
  interval_cases f
  --> h : 0 < 2  ⊢ Aturn 0 (word 16 (pad (yOf Y))) = word 16 (pad (yOf (rot 0 Y)))
  · refine Aturn_eq.trans (word_eq.2 fun i h => ?_)
    --> i : ℕ;  h : i < 16  ⊢ Prod.swap (pad (yOf Y) i) = pad (yOf (rot 0 Y)) i
    simp only [pad_lt h, yOf, strip]; /-> ⊢ Prod.swap (if i < 10 then rows (fill (↑Y).1) 4 i else rows (fill (↑Y).2) 4 (i - 8)) = if i < 10 then rows (fill (↑(rot 0 Y)).1) 4 i else rows (fill (↑(rot 0 Y)).2) 4 (i - 8) -/ split <;> exact (rows_turn _ _ (by omega)).symm
  --> h : 1 < 2  ⊢ Aturn 1 (word 16 (pad (yOf Y))) = word 16 (pad (yOf (rot 1 Y)))
  · exact if_pos rfl
keep_only … (117 numbers)  in
lemma thin_le {e m k} (hx : ∀ i < 10, x i = rows (fill e) 0 i) (hy : ∀ i < 10, y i = rows (fill m) 4 i) :
    thin (frame e (t +ᵥ m) k) ≤ paths x (t +ᵥ y) (fill e 0 2, fill k.1 0 3) (fill e 1 2, fill k.1 1 3) 8 (fill e 8 2, fill k.2 8 3) (fill e 9 2, fill k.2 9 3) := by
  classical
  rw [paths_eq, thin, Nat.card_eq_fintype_card, Fintype.card_subtype, natCast_card_filter]
  --> ⊢ (∑ a, if Okay (frame e (t +ᵥ m) k + fill a) 0 9 0 5 then 1 else 0) ≤ ∑ v, ind (Fits x (line (fill e 0 2, fill k.1 0 3) (fill e 1 2, fill k.1 1 3) (fill e 8 2, fill k.2 8 3) (fill e 9 2, fill k.2 9 3) v) ∧ Fits (line (fill e 0 2, fill k.1 0 3) (fill e 1 2, fill k.1 1 3) (fill e 8 2, fill k.2 8 3) (fill e 9 2, fill k.2 9 3) v) (t +ᵥ y))
  refine sum_inj (fun u => let r := rows (fill u) 2; (r 7, r 6, r 5, r 4, r 3, r 2)) (fun _ => ind_nonneg) (fun u v h => pat_ext fun i j l => ?_) fun u h => ?_
  --> u v : Pat (Mir.box 2 7 2 3)
  --> h : (fun u => let r := rows (fill u) 2; (r 7, r 6, r 5, r 4, r 3, r 2)) u = (fun u => let r := rows (fill u) 2; (r 7, r 6, r 5, r 4, r 3, r 2)) v
  --> i j : ℤ;  l : (i, j) ∈ Mir.box 2 7 2 3  ⊢ fill u i j = fill v i j
  · simp [rows] at h
    --> h : (fill u 7 2 = fill v 7 2 ∧ fill u 7 3 = fill v 7 3) ∧ (fill u 6 2 = fill v 6 2 ∧ fill u 6 3 = fill v 6 3) ∧ (fill u 5 2 = fill v 5 2 ∧ fill u 5 3 = fill v 5 3) ∧ (fill u 4 2 = fill v 4 2 ∧ fill u 4 3 = fill v 4 3) ∧ (fill u 3 2 = fill v 3 2 ∧ fill u 3 3 = fill v 3 3) ∧ fill u 2 2 = fill v 2 2 ∧ fill u 2 3 = fill v 2 3
    obtain ⟨_, _, _, _⟩ := mem_box.1 l
    --> left✝² : 2 ≤ i;  left✝¹ : i ≤ 7;  left✝ : 2 ≤ j;  right✝ : j ≤ 3
    interval_cases i <;> interval_cases j <;> simp only [h]
  --> u : Pat (Mir.box 2 7 2 3);  h : (if Okay (frame e (t +ᵥ m) k + fill u) 0 9 0 5 then 1 else 0) ≠ 0
  --> ⊢ (long)
  have fits {c} (h : Okay c 0 9 0 5) j (l : j = 0 ∨ j = 2) {p q : Col} (e : ∀ i < 10, p i = rows c j i ∧ q i = rows c (j + 2) i) : Fits p q := fun i k => by
    --> hx : ∀ i < 10, x i = rows (fill e✝) 0 i
    --> h✝ : (if Okay (frame e✝ (t +ᵥ m) k✝ + fill u) 0 9 0 5 then 1 else 0) ≠ 0;  c : Conf
    --> h : Okay c 0 9 0 5;  j : ℤ;  l : j = 0 ∨ j = 2;  p q : Col
    --> e : ∀ i < 10, p i = rows c j i ∧ q i = rows c (j + 2) i;  i : ℕ;  k : i < 8
    --> ⊢ Link (p i, p (i + 1), p (i + 2)) (q i, q (i + 1), q (i + 2))
    have := And.intro (h.tp j i (by omega)) (h.tp (j + 1) i (by omega))
    --> this : Nine (trio (fun x y => c y x) j ↑i) (trio (fun x y => c y x) j (↑i + 1)) (trio (fun x y => c y x) j (↑i + 2)) ∧ Nine (trio (fun x y => c y x) (j + 1) ↑i) (trio (fun x y => c y x) (j + 1) (↑i + 1)) (trio (fun x y => c y x) (j + 1) (↑i + 2))
    simpa [e i (by omega), e (i + 1) (by omega), e (i + 2) (by omega), Link, rows, lft, rgt, trio, add_assoc] using this
  replace h := (ite_ne_right_iff.1 h).1
  --> h : Okay (frame e (t +ᵥ m) k + fill u) 0 9 0 5  ⊢ (long)
  refine (if_pos h).trans_le (ind_pos ⟨fits h 0 (.inl rfl) ?_, fits h 2 (.inr rfl) ?_⟩).ge
  --> ⊢ ∀ i < 10, x i = rows (frame e (t +ᵥ m) k + fill u) 0 i ∧ line (fill e 0 2, fill k.1 0 3) (fill e 1 2, fill k.1 1 3) (fill e 8 2, fill k.2 8 3) (fill e 9 2, fill k.2 9 3) (let r := rows (fill u) 2; (r 7, r 6, r 5, r 4, r 3, r 2)) i = rows (frame e (t +ᵥ m) k + fill u) (0 + 2) i
  all_goals sites [hx, hy, line]
lemma aft_vadd : aft a (t +ᵥ y) = t +ᵥ aft a y := funext fun i => by
  --> ⊢ aft a (t +ᵥ y) i = (t +ᵥ aft a y) i
  simp only [aft, Pi.vadd_apply, vadd_ite, vadd_comm a]
keep_only … (67 numbers)  in
lemma block_le (i) : block a X Y i ≤ cnt a (pad (xOf X)) (i.1 +ᵥ pad (yOf Y)) (knb i).2.1 (knb i).2.2 :=
  (mul_le_mul (thin_le (xOf_eq X · · |>.1) (yOf_eq Y · · |>.1)) (thin_le (xOf_eq X · · |>.2) (yOf_eq Y · · |>.2))
    (Nat.cast_nonneg _) (Nat.cast_nonneg _)).trans_eq (by sites [cnt, aft_vadd, knb, glue X, Nat.cast_mul])
keep_only … (89 numbers)  in
lemma front_eq (i) : let c := front X Y i; let y := i.1 +ᵥ pad (yOf Y)
    word 6 (edgeOf c) = crossW (pad (xOf X)) ∧ word 6 (edgeOf (far c)) = crossE (pad (xOf X)) ∧
    tailOf c = tl (knb i).2.1 (y 0) (y 1) ∧ tailOf (far c) = tl (knb i).2.2 (y 9) (y 8) := by
  sites [tailOf, far, crossW, crossE, tl, knb, front]
keep_only … (82 numbers)  in
lemma sum_cnt : ∑ m : Dom × Dom, cnt a x y m.1 m.2 * (leg (crossW x) (tl m.1 (y 0) (y 1)) * leg (crossE x) (tl m.2 (y 9) (y 8))) ≤
    ∑ u : Strip, sheet a x (pad u) y := by
  simp only [cnt, Nat.cast_mul, paths_eq, sum_mul_sum]
  simp only [sum_mul, ← Fintype.sum_prod_type']
  refine sum_inj (fun ((m, e), v, w) => let l := line ((x 20).1, m.1) ((x 20).2, m.2) ((x 21).2, e.2) ((x 21).1, e.1); strip (l v) (l w))
    (fun _ => sheet_nonneg) (fun p q h => ?_) fun ((m, e), v, w) _ => ?_
  --> p q : (Dom × Dom) × Six × Six
  --> h : (fun x_1 => match x_1 with | ((m, e), v, w) => let l := line ((x 20).1, m.1) ((x 20).2, m.2) ((x 21).2, e.2) ((x 21).1, e.1); strip (l v) (l w)) p = (fun x_1 => match x_1 with | ((m, e), v, w) => let l := line ((x 20).1, m.1) ((x 20).2, m.2) ((x 21).2, e.2) ((x 21).1, e.1); strip (l v) (l w)) q
  --> ⊢ p = q
  · replace h := congrArg (word 16 <| pad ·) h
    --> h : word 16 (pad (… p)) = word 16 (pad (… q))
    trits [pad_lt, strip, line] at h
    simp only [Prod.ext_iff, h, and_self]
  --> x✝¹ : (Dom × Dom) × Six × Six;  m e : Dom;  v w : Six  ⊢ (long)
  · rw [← ind_and]
    refine mul_le_mul_of_nonneg_right (ind_mono ?_) (mul_nonneg leg_nonneg leg_nonneg)
    rw [and_assoc]
    trits [Fits, Nat.forall_lt_succ_right, Nat.not_lt_zero, false_imp_iff, aft, pad_lt, strip, line, Prod.vadd_mk, imp_self]
def mid : ℝ := mu a (pad (yOf Y))
variable [OkBase]
keep_only … (79 numbers)  in
lemma mid_eq : mid Y = ex (ly (rows (fill Y.1.1) 4) - 9600) * ex (ly (rows (fill Y.1.2) 4) - 9600) := by
  have this {x y} (h : ∀ i < 10, x i = y i) : ly x = ly y := ly_vadd (t := 0) (by simpa)
  rw [mid, mu, this (yOf_eq Y · · |>.1), this (yOf_eq Y · · |>.2), ← ex_add]; congr 1; /-> ⊢ ↑(ly (rows (fill (↑Y).1) 4)) + ↑(ly (rows (fill (↑Y).2) 4)) - 19200 = ↑(ly (rows (fill (↑Y).1) 4)) - 9600 + … -/ ring
keep_only … (81 numbers)  in
lemma mid_shift : mid (t +ᵥ Y) = mid Y := by
  have this (y : Mid) : ly (rows (fill (t +ᵥ y)) 4) = ly (rows (fill y) 4) := ly_vadd (t := t) fun i h => by simp (disch := grind) [rows, fill_vadd]
  simp [mid_eq, val_vadd, this]
keep_only … (91 numbers)  in
lemma mid_rot : mid (rot 0 Y) = (mid Y)⁻¹ := by
  have this y : (ly (rows (fill y) 4) + ly (rows (fill (spin 0 y)) 4) : ℝ) = 19200 := by exact_mod_cast ly_swap (rows_turn y)
  refine eq_inv_of_mul_eq_one_left (.trans ?_ ex_zero)
  --> ⊢ mid (rot 0 Y) * mid Y = ex 0
  simp only [mid_eq, ← ex_add, rot, Prod.map]; congr 1; /-> ⊢ ↑(ly (rows (fill (spin 0 Y.1.1)) 4)) - 9600 + (↑(ly (rows (fill (spin 0 Y.1.2)) 4)) - 9600) + (↑(ly (rows (fill (↑Y).1) 4)) - 9600 + (↑(ly (rows (fill (↑Y).2) 4)) - 9600)) = 0 -/ linarith [this Y.1.1, this Y.1.2]
keep_only … (149 numbers)  in
lemma midW_le {w} (hw : IsMetric w) (h : Covers w) : 0 ≤ midW w Y.1.1 * midW w Y.1.2 ∧ midW w Y.1.1 * midW w Y.1.2 ≤ ex 8 * mid Y := by
  have pos y : 0 ≤ midW w y := prod_nonneg fun _ _ => hw.nonneg ..
  have this y : midW w y ≤ ex 4 * ex (ly (rows (fill y) 4) - 9600) := (prod_le_prod (fun _ _ => hw.nonneg ..) fun _ _ => h ..).trans_eq <| by
    --> y : Mid
    --> ⊢ ∏ i ∈ range 8, Aw ((trio (fill y) (↑i) 4).1 ::₃ (trio (fill y) (↑i) 4).2.1 ::₃ (trio (fill y) (↑i) 4).2.2 ::₃ 0) ((trio (fill y) (↑i) 5).1 ::₃ (trio (fill y) (↑i) 5).2.1 ::₃ (trio (fill y) (↑i) 5).2.2 ::₃ 0) = ex 4 * ex (↑(ly (rows (fill y) 4)) - 9600)
    trits [Aw, ← Real.exp_sum, ← sum_div, ← ex_add, ly, trio, rows]
    --> ⊢ Real.exp ((∑ i ∈ range 8, (↑(AWY (fill y (↑i) 4 ::₃ fill y (↑i) 5 ::₃ fill y (↑i + 1) 4 ::₃ fill y (↑i + 1) 5 ::₃ fill y (↑i + 2) 4 ::₃ fill y (↑i + 2) 5 ::₃ 0)) - 1199.5)) / 2048) = ex (4 + (↑(∑ i ∈ range 8, AWY (fill y (↑i) 4 ::₃ fill y (↑i) (4 + 1) ::₃ fill y (↑(i + 1)) 4 ::₃ fill y (↑(i + 1)) (4 + 1) ::₃ fill y (↑(i + 2)) 4 ::₃ fill y (↑(i + 2)) (4 + 1) ::₃ 0)) - 9600))
    refine congrArg ex ?_
    --> ⊢ ∑ i ∈ range 8, … = 4 + …
    simp; /-> ⊢ ∑ x ∈ range 8, ↑(AWY (fill y (↑x) 4 ::₃ fill y (↑x) 5 ::₃ fill y (↑x + 1) 4 ::₃ fill y (↑x + 1) 5 ::₃ fill y (↑x + 2) 4 ::₃ fill y (↑x + 2) 5 ::₃ 0)) - 8 * 1199.5 = 4 + (∑ x ∈ range 8, ↑(AWY (fill y (↑x) 4 ::₃ fill y (↑x) 5 ::₃ fill y (↑x + 1) 4 ::₃ fill y (↑x + 1) 5 ::₃ fill y (↑x + 2) 4 ::₃ fill y (↑x + 2) 5 ::₃ 0)) - 9600) -/ ring
  refine ⟨mul_nonneg (pos _) (pos _), (mul_le_mul (this _) (this _) (pos _) (by positivity)).trans_eq ?_⟩
  --> ⊢ ex 4 * ex (↑(ly (rows (fill (↑Y).1) 4)) - 9600) * (ex 4 * ex (↑(ly (rows (fill (↑Y).2) 4)) - 9600)) = ex 8 * mid Y
  rw [mid_eq, mul_mul_mul_comm, ← ex_add]; /-> ⊢ ex (4 + 4) * (… * …) = ex 8 * (ex (↑(ly (rows (fill (↑Y).1) 4)) - 9600) * ex (↑(ly (rows (fill (↑Y).2) 4)) - 9600)) -/ norm_num
end
end Sw.J
end

section -- Z.A.JMain
keep_only … (456 numbers) 
/-! `joins`: two tori estimate `Mir.total`. See docs/A.md. -/
namespace Sw.J
open Numerics Mir Finset Chance Prob
noncomputable section
seal Finset.sum size pick wt avg Ex
variable {a t : Z3} {x y : Col} {k : ℕ} (X Z : Seam a) (Y V : Belt a) {lg : Half → Half → ℝ} {F : ℕ → Four → Four → ℝ}
def legs (c : Conf) : ℝ := legOf c * legOf (far c)
def num (a : Z3) (x y : Col) : ℝ := ∑ i : Knb, wt a x (i.1 +ᵥ y) i.2.1 i.2.2
def om : ℝ := arm (pad (xOf X)) / ex 24576 * num a (pad (xOf X)) (pad (yOf Y))
def blocks (h : Z3 → Conf → ℝ) : ℝ := ∑ i, block a X Y i * h i.1 (front X Y i)
def stat (F : ℕ → Four → Four → ℝ) (k : ℕ) (b : Z3) (c : Fin 4 → Conf) : ℝ := chi k b * F k (fun i => west (c i)) fun i => east (c i)
def corr (F : ℕ → Four → Four → ℝ) (k : ℕ) : ℝ := blocks X Y fun s c => blocks Z (rot (k / 4) Y) fun t d => blocks Z V fun u f => blocks X (rot (k / 4) V) fun v e =>
  stat F k (s - t + u - v) ![c, d, e, f]
def sech (f : ℕ) : ℝ := Asech (om Z (rot f Y) * om X (rot f V)) (om X Y * om Z V * if f = 1 then 1 else mid Y * mid V)
def gain (F : ℕ → Four → Four → ℝ) (k : ℕ) : ℝ := An * sech X Z Y V (k / 4) * corr X Z Y V F k / (Aspan k * om X (rot (k / 4) V) * om Z V * om Z (rot (k / 4) Y) * om X Y)
lemma om_nonneg : 0 ≤ om X Y := mul_nonneg (div_pos arm_pos ex_pos).le (sum_nonneg fun _ _ => Nat.cast_nonneg _)
lemma block_nonneg {X Y i} : 0 ≤ block a X Y i := mul_nonneg (Nat.cast_nonneg _) (Nat.cast_nonneg _)
lemma blocks_nonneg {h} (l : ∀ t c, 0 ≤ h t c) : 0 ≤ blocks X Y h := sum_nonneg fun _ _ => mul_nonneg block_nonneg (l ..)
lemma span_pos (k) : 0 < Aspan k := Real.exp_pos _
lemma stat_nonneg (G : Gauge lg F) (b c) : 0 ≤ stat F k b c := mul_nonneg (by unfold chi; positivity) (G.nonneg ..)
lemma legs_nonneg {c} : 0 ≤ legs c := mul_nonneg leg_nonneg leg_nonneg
lemma mid_pos : 0 < mid Y := ex_pos
lemma corr_nonneg (k) (G : Gauge lg F) : 0 ≤ corr X Z Y V F k := by
  iterate 4 refine blocks_nonneg _ _ fun _ _ => ?_
  --> x✝⁶ x✝⁴ x✝² x✝ : Conf  ⊢ 0 ≤ stat F k (x✝⁷ - x✝⁵ + x✝³ - x✝¹) ![x✝⁶, x✝⁴, x✝, x✝²]
  exact stat_nonneg G ..
keep_only … (61 numbers)  in
lemma blocks_vadd (h) : blocks X (t +ᵥ Y) h = blocks X Y fun s => h (s - t) :=
  Fintype.sum_equiv ((Equiv.addRight t).prodCongr (.refl _)) _ _ fun i => by simp [block, front, val_vadd, add_vadd]
keep_only … (140 numbers)  in
lemma corr_swap (G : Gauge lg F) : corr X Z (rot (k / 4) V) (rot (k / 4) Y) F k = corr X Z Y V F k := by
  simp only [corr, rot_rot, blocks, mul_sum, ← Fintype.sum_prod_type']
  refine Fintype.sum_bijective (fun i => (i.2.2.2, i.2.2.1, i.2.1, i.1)) (Function.Involutive.bijective fun _ => rfl) _ _ fun (i, j, m, n) => ?_
  --> x✝ : (Z3 × Knob) × (Z3 × Knob) × (Z3 × Knob) × Z3 × Knob;  i j m n : Z3 × Knob  ⊢ (long)
  have this b c d e f : stat F k b ![c, d, e, f] = stat F k (-b) ![e, f, c, d] := by
    rw [stat, ← G.swap, stat, show chi k (-b) = chi k b by simp [chi]]; /-> ⊢ (chi k b * F k (fun i => west (![c, d, e, f] (i + 2))) fun i => east (![c, d, e, f] (i + 2))) = chi k b * F k (fun i => west (![e, f, c, d] i)) fun i => east (![e, f, c, d] i) -/ exact congrArg (stat F k b) (funext fun i => by fin_cases i <;> rfl)
  rw [this]; dsimp only; ring_nf
lemma mass_eq (a) : ∃ (ι : Type) (_ : Fintype ι) (w : ι → ℝ) (p : ι → Words), (∀ i, 0 ≤ w i) ∧ ∀ f, mass a f = ∑ i, w i * f (p i) := by
  simp only [mass, ← Fintype.sum_prod_type']
  --> ⊢ ∃ ι x w p, (∀ (i : ι), 0 ≤ w i) ∧ ∀ (f : Words → ℝ), ∑ x, torus a x.2.1 (pad x.1) (pad x.2.2.1) (pad x.2.2.2.1) (pad x.2.2.2.2) * f (words x.2.1 (pad x.1) (pad x.2.2.1) (pad x.2.2.2.1) (pad x.2.2.2.2)) = ∑ i, w i * f (p i)
  exact ⟨_, _, _, _, by exact fun _ => torus_nonneg, fun _ => rfl⟩
variable [OkBase]
keep_only … (219 numbers)  in
lemma wt_near (a x y m e) : let w := cnt a x y m e * (leg (crossW x) (tl m (y 0) (y 1)) * leg (crossE x) (tl e (y 9) (y 8)))
    w ≤ arm x / ex 24576 * wt a x y m e ∧ arm x / ex 24576 * wt a x y m e ≤ 1.0000084 * w := by
  simp only [legs_eq, wt, Aterm, lw]
  generalize Aleg (crossW x) _ = k, Aleg (crossE x) _ = l, cnt .. = n
  --> k l n : ℕ  ⊢ (long)
  by_cases h : n = 0 <;> by_cases i : k = 0 <;> by_cases j : l = 0 <;>
    simp only [h, i, j, or_false, or_true, if_true, if_false, ite_self, Nat.cast_zero, mul_zero, zero_mul, le_refl, and_self]
  --> h : ¬n = 0;  i : ¬k = 0;  j : ¬l = 0
  --> ⊢ ↑n * (arm x * (ex ↑k * ex ↑l)) ≤ arm x / ex 24576 * ↑(n * AE (k + l + 24576)) ∧ arm x / ex 24576 * ↑(n * AE (k + l + 24576)) ≤ 1.0000084 * (↑n * (arm x * (ex ↑k * ex ↑l)))
  have big : (8 / 3) ^ 12 ≤ ex 24576 := by
    grw [show ex 24576 = Real.exp 1 ^ 12 by norm_num [ex], ← Real.sum_le_exp_of_nonneg zero_le_one 4]
    --> ⊢ (8 / 3) ^ 12 ≤ (∑ i ∈ range 4, 1 ^ i / ↑i.factorial) ^ 12
    norm_num [sum_range_succ, Nat.factorial]
  have ⟨p, q⟩ := AE_near (k + l + 24576)
  --> p : ex ↑(k + l + 24576) < ↑(AE (k + l + 24576))
  --> q : ↑(AE (k + l + 24576)) < 1.00000001 * ex ↑(k + l + 24576) + 1
  have : ex 24576 ≤ ex ↑(k + l + 24576) := ex_le (by norm_cast; /-> ⊢ 24576 ≤ k + l + 24576 -/ omega)
  replace q := q.le.trans (by linarith : _ ≤ 1.0000084 * ex ↑(k + l + 24576))
  --> q : ↑(AE (k + l + 24576)) ≤ 1.0000084 * ex ↑(k + l + 24576)
  have := @arm_pos x
  --> this : 0 < arm x
  rw [Nat.cast_mul]
  --> ⊢ ↑n * (arm x * (ex ↑k * ex ↑l)) ≤ arm x / ex 24576 * (↑n * ↑(AE (k + l + 24576))) ∧ arm x / ex 24576 * (↑n * ↑(AE (k + l + 24576))) ≤ …
  constructor <;> [grw [← p]; grw [q]] <;> push_cast [ex_add] <;> apply le_of_eq <;> field_simp
lemma block_wt (i) : block a X Y i * legs (front X Y i) ≤ arm (pad (xOf X)) / ex 24576 * wt a (pad (xOf X)) (i.1 +ᵥ pad (yOf Y)) (knb i).2.1 (knb i).2.2 := by
  simp only [legs, legOf, front_eq X Y i]
  --> ⊢ block a (↑X) (↑Y) i * (leg (crossW (pad (xOf X))) (tl (knb i).2.1 ((i.1 +ᵥ pad (yOf Y)) 0) ((i.1 +ᵥ pad (yOf Y)) 1)) * leg (crossE (pad (xOf X))) (tl (knb i).2.2 ((i.1 +ᵥ pad (yOf Y)) 9) ((i.1 +ᵥ pad (yOf Y)) 8))) ≤ …
  exact (mul_le_mul_of_nonneg_right (block_le ..) (mul_nonneg leg_nonneg leg_nonneg)).trans (wt_near ..).1
variable [OkJoin]
keep_only … (64 numbers)  in
lemma size_eq (b) : size a.val (code x b) (word 16 x) (word 16 y) = num a x y := by simpa [num] using @sum_picks x y _ a b 1
lemma om_vadd : om X (t +ᵥ Y) = om X Y := by
  rw [om, ← size_eq 0, yOf_vadd, ← word_vadd, size_eq]
  --> ⊢ arm (pad (xOf X)) / ex 24576 * num a (pad (xOf X)) (t +ᵥ pad (yOf Y)) = om X Y
  exact congrArg _ (Fintype.sum_equiv ((Equiv.addRight t).prodCongr (.refl _)) _ _ fun i => by simp [add_vadd])
keep_only … (126 numbers)  in
lemma knob_mean {K L : ℝ} {h : Z3 → Conf → ℝ} {g : ℕ → ℝ} {b} (L0 : 0 ≤ L) (g0 : ∀ r, 0 ≤ g r)
    (H : let c := code (pad (xOf X)) b; let y := word 16 (pad (yOf Y)); ∀ j (t : Z3) d,
      (j / 81 : ℕ) = t ∧ Awest c y j = sideOf d ∧ Aeast c y j = sideOf (far d) → K * h t d ≤ legs d * L * g j) :
    K * blocks X Y h ≤ L * om X Y * avg (size a.val (code (pad (xOf X)) b) (word 16 (pad (xOf X))) (word 16 (pad (yOf Y))))
      fun r => g (pick a.val (code (pad (xOf X)) b) (word 16 (pad (xOf X))) (word 16 (pad (yOf Y))) r) := by
  rw [om, ← size_eq b, mul_assoc, mul_assoc, mul_avg, sum_picks, ← knb_bij.sum_comp]
  --> ⊢ K * blocks X Y h ≤ L * (arm (pad (xOf X)) / ex 24576 * ∑ i, ↑(wt a (pad (xOf X)) ((knb i).1 +ᵥ pad (yOf Y)) (knb i).2.1 (knb i).2.2) * g (knb i).code)
  simp only [blocks, mul_sum]
  --> ⊢ ∑ i, K * (block a (↑X) (↑Y) i * h i.1 (front (↑X) (↑Y) i)) ≤ ∑ i, L * (arm (pad (xOf X)) / ex 24576 * (… * g (knb i).code))
  refine sum_le_sum fun i _ => ?_
  --> i : Z3 × Knob;  x✝ : i ∈ univ
  --> ⊢ K * (block a (↑X) (↑Y) i * h i.1 (front (↑X) (↑Y) i)) ≤ L * (arm (pad (xOf X)) / ex 24576 * (↑(wt a (pad (xOf X)) ((knb i).1 +ᵥ pad (yOf Y)) (knb i).2.1 (knb i).2.2) * g (knb i).code))
  grw [← mul_assoc (_ / _), show (knb i).1 = i.1 from rfl, ← block_wt, mul_left_comm, H (knb i).code]
  --> ⊢ block a (↑X) (↑Y) i * (legs (front (↑X) (↑Y) i) * L * g (knb i).code) ≤ L * (block a (↑X) (↑Y) i * legs (front (↑X) (↑Y) i) * g (knb i).code)
  · exact le_of_eq (by ring)
  --> ⊢ 0 ≤ block a (↑X) (↑Y) i
  · exact block_nonneg
  --> ⊢ ↑((knb i).code / 81) = i.1 ∧ Awest (code (pad (xOf X)) b) (word 16 (pad (yOf Y))) (knb i).code = sideOf (front (↑X) (↑Y) i) ∧ Aeast (code (pad (xOf X)) b) (word 16 (pad (yOf Y))) (knb i).code = sideOf (far (front (↑X) (↑Y) i))
  · simp only [sideOf, front_eq X Y i, Awest, Aeast, code_parts, Afar_eq]
    trits [Knb.code, tl, knb]
  --> ⊢ 0 ≤ g (knb i).code
  · exact g0 _
keep_only … (99 numbers)  in
lemma blocks_zero {h : Z3 → Conf → ℝ} (H : ∀ t c, (om X Y = 0 → legs c = 0) → h t c = 0) : blocks X Y h = 0 :=
  sum_eq_zero fun i _ => mul_eq_zero_of_ne_zero_imp_eq_zero fun n => H _ _ fun e => by
    --> ⊢ legs (front (↑X) (↑Y) i) = 0
    refine (mul_eq_zero_iff_left n).1 (le_antisymm ((block_wt ..).trans (e ▸ ?_)) (mul_nonneg block_nonneg (mul_nonneg leg_nonneg leg_nonneg)))
    --> ⊢ arm (pad (xOf X)) / ex 24576 * ↑(wt a (pad (xOf X)) (i.1 +ᵥ pad (yOf Y)) (knb i).2.1 (knb i).2.2) ≤ om X Y
    rw [om, num]
    --> ⊢ … ≤ arm (pad (xOf X)) / ex 24576 * ∑ i, ↑(wt a (pad (xOf X)) (i.1 +ᵥ pad (yOf Y)) i.2.1 i.2.2)
    exact mul_le_mul_of_nonneg_left ((single_le_sum (by simp) (mem_univ (knb i))).trans' (by rfl)) (div_pos arm_pos ex_pos).le
keep_only … (157 numbers)  in
lemma corr_zero (G : Gauge lg F) (h : k < 6) (e : om X Y = 0 ∨ om Z (rot (k / 4) Y) = 0 ∨ om Z V = 0 ∨ om X (rot (k / 4) V) = 0) : corr X Z Y V F k = 0 := by
  have this b c (e : ∏ i, legs (c i) = 0) : stat F k b c = 0 := by
    have := G.mean k h b.val 38400 1 1 1 1 c
    --> this : ↑An * Asech (↑1 * ↑1) (↑1 * ↑1 * ex (↑38400 - 38400)) * (chi k ↑(ZMod.val b) * F k (fun i => west (c i)) fun i => east (c i)) ≤ (Aspan k * ∏ i, legOf (c i) * legOf (far (c i))) * Ex fun d => ↑(lane k (Ascore d (k / 4) (ZMod.val b) 38400 1 1 1 1 (sideOf (c 0)) (sideOf (c 1)) (sideOf (c 2)) (sideOf (c 3)) (sideOf (far (c 0))) (sideOf (far (c 1))) (sideOf (far (c 2))) (sideOf (far (c 3)))))
    simp only [← legs.eq_1, e, mul_zero, zero_mul, ZMod.natCast_zmod_val] at this
    --> this : … * (chi k b * …) ≤ 0
    exact (nonpos_of_mul_nonpos_right this (by simpa [Asech] using Nat.pos_of_mul_pos_left OkJoin.sizes.1)).antisymm (stat_nonneg G ..)
  iterate 4 refine blocks_zero _ _ fun _ _ _ => ?_
  --> x✝¹⁰ : Conf;  x✝⁹ : om X Y = 0 → legs x✝¹⁰ = 0;  x✝⁷ : Conf
  --> x✝⁶ : om Z (rot (k / 4) Y) = 0 → legs x✝⁷ = 0;  x✝⁴ : Conf;  x✝³ : om Z V = 0 → legs x✝⁴ = 0
  --> x✝¹ : Conf;  x✝ : om X (rot (k / 4) V) = 0 → legs x✝¹ = 0
  --> ⊢ stat F k (x✝¹¹ - x✝⁸ + x✝⁵ - x✝²) ![x✝¹⁰, x✝⁷, x✝¹, x✝⁴] = 0
  refine this _ _ ?_
  --> ⊢ ∏ i, legs (![x✝¹⁰, x✝⁷, x✝¹, x✝⁴] i) = 0
  rcases e with e | e | e | e <;> simp_all [Fin.prod_univ_four]
lemma mean_nonneg {k a f c x y d z v} : 0 ≤ mean k a f c x y d z v := by
  iterate 4 refine avg_nonneg fun _ _ => ?_
  --> x✝⁶ : x✝⁷ < size a c x y ⊔ 1;  x✝⁴ : x✝⁵ < size a d z (Aturn f y) ⊔ 1;  x✝² : x✝³ < size a d z v ⊔ 1
  --> x✝ : x✝¹ < size a c x (Aturn f v) ⊔ 1
  --> ⊢ 0 ≤ Ex fun e => ↑(lane k (once e a f c x y d z v x✝⁷ x✝⁵ x✝¹ x✝³))
  exact Ex_nonneg (by simp)
keep_only … (282 numbers)  in
lemma gain_le (G : Gauge lg F) (h : k < 6) (b c) : gain X Z Y V F k ≤ mean k a.val (k / 4)
    (code (pad (xOf X)) b) (word 16 (pad (xOf X))) (word 16 (pad (yOf Y))) (code (pad (xOf Z)) c) (word 16 (pad (xOf Z))) (word 16 (pad (yOf V))) := by
  by_cases e : om X Y = 0 ∨ om Z (rot (k / 4) Y) = 0 ∨ om Z V = 0 ∨ om X (rot (k / 4) V) = 0
  --> e : om X Y = 0 ∨ om Z (rot (k / 4) Y) = 0 ∨ om Z V = 0 ∨ om X (rot (k / 4) V) = 0
  · simp [gain, corr_zero X Z Y V G h e, mean_nonneg]
  --> e : ¬(om X Y = 0 ∨ om Z (rot (k / 4) Y) = 0 ∨ om Z V = 0 ∨ om X (rot (k / 4) V) = 0)
  have l : k / 4 < 2 := by omega
  have := (span_pos k).le
  --> this : 0 ≤ Aspan k
  simp only [mean, once, Aturn_yOf _ l]
  generalize hs : (fun p q r s => Ex fun e => lane k (score e a.val (k / 4) (code (pad (xOf X)) b) (word 16 (pad (xOf X))) (word 16 (pad (yOf Y)))
    (code (pad (xOf Z)) c) (word 16 (pad (xOf Z))) (word 16 (pad (yOf V))) p q r s)) = g
  --> g : ℕ → ℕ → ℕ → ℕ → ℝ
  --> hs : (fun p q r s => Ex fun e => ↑(lane k (score e (ZMod.val a) (k / 4) (code (pad (xOf X)) b) (word 16 (pad (xOf X))) (word 16 (pad (yOf Y))) (code (pad (xOf Z)) c) (word 16 (pad (xOf Z))) (word 16 (pad (yOf V))) p q r s))) = g
  --> ⊢ (long)
  simp only [funext_iff] at hs
  --> hs : ∀ (x x_1 x_2 x_3 : ℕ), (Ex fun e => ↑(lane k (score e (ZMod.val a) (k / 4) (code (pad (xOf X)) b) (word 16 (pad (xOf X))) (word 16 (pad (yOf Y))) (code (pad (xOf Z)) c) (word 16 (pad (xOf Z))) (word 16 (pad (yOf V))) x x_1 x_2 x_3))) = g x x_1 x_2 x_3
  --> ⊢ (long)
  have g0 p q r s : 0 ≤ g p q r s := hs .. ▸ Ex_nonneg (by simp)
  simp only [hs]
  refine div_le_of_le_mul₀ ?_ ?_ (le_of_le_of_eq (knob_mean X Y (g := fun p => avg _ fun q => avg _ fun s => avg _ fun r => g p (pick _ _ _ _ q) (pick _ _ _ _ r) (pick _ _ _ _ s)) ?_ ?_
    fun p t0 c0 h0 => ?a) (mul_comm ..))
  case' a => simp only [← mul_assoc (legs _)]; refine knob_mean (g := fun q => avg _ fun s => avg _ fun r => g p q (pick _ _ _ _ r) (pick _ _ _ _ s)) _ _ ?_ ?_ fun q t1 c1 h1 => ?two
  case' two => simp only [← mul_assoc (legs _)]; refine knob_mean (g := fun s => avg _ fun r => g p q (pick _ _ _ _ r) s) _ _ ?_ ?_ fun s t3 c3 h3 => ?three
  case' three => simp only [← mul_assoc _ (Aspan _), ← mul_assoc (legs _)]; refine knob_mean (g := (g p q · s)) _ _ ?_ ?_ fun r t2 c2 h2 => ?d
  case d =>
    --> p : ℕ;  t0 : Z3;  c0 : Conf
    --> h0 : ↑(p / 81) = t0 ∧ Awest (code (pad (xOf X)) b) (word 16 (pad (yOf Y))) p = sideOf c0 ∧ Aeast (code (pad (xOf X)) b) (word 16 (pad (yOf Y))) p = sideOf (far c0)
    --> q : ℕ;  t1 : Z3;  c1 : Conf
    --> h1 : ↑(q / 81) = t1 ∧ Awest (code (pad (xOf Z)) c) (word 16 (pad (yOf (rot (k / 4) Y)))) q = sideOf c1 ∧ Aeast (code (pad (xOf Z)) c) (word 16 (pad (yOf (rot (k / 4) Y)))) q = sideOf (far c1)
    --> s : ℕ;  t3 : Z3;  c3 : Conf
    --> h3 : ↑(s / 81) = t3 ∧ Awest (code (pad (xOf Z)) c) (word 16 (pad (yOf V))) s = sideOf c3 ∧ Aeast (code (pad (xOf Z)) c) (word 16 (pad (yOf V))) s = sideOf (far c3)
    --> r : ℕ;  t2 : Z3;  c2 : Conf
    --> h2 : ↑(r / 81) = t2 ∧ Awest (code (pad (xOf X)) b) (word 16 (pad (yOf (rot (k / 4) V)))) r = sideOf c2 ∧ Aeast (code (pad (xOf X)) b) (word 16 (pad (yOf (rot (k / 4) V)))) r = sideOf (far c2)
    --> ⊢ ↑An * sech X Z Y V (k / 4) * stat F k (t0 - t1 + t3 - t2) ![c0, c1, c2, c3] ≤ legs c2 * (legs c3 * legs c1 * legs c0 * Aspan k) * g p q r s
    simp only [om, not_or, mul_eq_zero] at e
    --> e : (¬arm (pad (xOf X)) / ex 24576 = 0 ∧ ¬num a (pad (xOf X)) (pad (yOf Y)) = 0) ∧ (¬arm (pad (xOf Z)) / ex 24576 = 0 ∧ ¬num a (pad (xOf Z)) (pad (yOf (rot (k / 4) Y))) = 0) ∧ (¬arm (pad (xOf Z)) / ex 24576 = 0 ∧ ¬num a (pad (xOf Z)) (pad (yOf V)) = 0) ∧ ¬arm (pad (xOf X)) / ex 24576 = 0 ∧ ¬num a (pad (xOf X)) (pad (yOf (rot (k / 4) V))) = 0
    simp only [← hs, score, Aeval, Aturn_yOf _ l, ↓← Nat.cast_eq_zero (R := ℝ), size_eq, e, or_self, if_false, h0, h1, h2, h3]
    refine le_of_eq_of_le ?_ ((G.mean k h _ _ _ _ _ _ ![c0, c1, c2, c3]).trans_eq (congrArg (· * _) ?_))
    · have this (c x y : ℝ) (h : c ≠ 0) : Asech x y = Asech (c * x) (c * y) := by unfold Asech; /-> ⊢ 2 * x * y / (x * x + y * y) = 2 * (c * x) * (c * y) / (c * x * (c * x) + c * y * (c * y)) -/ field_simp
      rw [this _ _ _ (mul_ne_zero e.1.1 e.2.1.1), sech, stat]
      congr 3
      --> ⊢ om Z (rot (k / 4) Y) * om X (rot (k / 4) V) = arm (pad (xOf X)) / ex 24576 * (arm (pad (xOf Z)) / ex 24576) * (↑(size (ZMod.val a) (code (pad (xOf Z)) c) (word 16 (pad (xOf Z))) (word 16 (pad (yOf (rot (k / 4) Y))))) * ↑(size (ZMod.val a) (code (pad (xOf X)) b) (word 16 (pad (xOf X))) (word 16 (pad (yOf (rot (k / 4) V))))))
      · simp only [size_eq, om]; /-> ⊢ arm (pad (xOf Z)) / ex 24576 * num a (pad (xOf Z)) (pad (yOf (rot (k / 4) Y))) * (arm (pad (xOf X)) / ex 24576 * num a (pad (xOf X)) (pad (yOf (rot (k / 4) V)))) = … * (num a (pad (xOf Z)) (pad (yOf (rot (k / 4) Y))) * num a (pad (xOf X)) (pad (yOf (rot (k / 4) V)))) -/ ring
      · trans om X Y * om Z V * ex (↑(if k / 4 = 1 then 38400 else Aly16 a.val (word 16 (pad (yOf Y))) + Aly16 a.val (word 16 (pad (yOf V)))) - 38400)
        --> ⊢ (om X Y * om Z V * if k / 4 = 1 then 1 else mid Y * mid V) = om X Y * om Z V * ex (↑(if k / 4 = 1 then 38400 else Aly16 (ZMod.val a) (word 16 (pad (yOf Y))) + Aly16 (ZMod.val a) (word 16 (pad (yOf V)))) - 38400)
        · split <;> push_cast [Aly16_eq, mid, mu, ← ex_add] <;> ring_nf; /-> h✝ : k / 4 = 1  ⊢ om X Y * om Z V = om X Y * om Z V * ex 0 -/ simp
        · simp only [size_eq, om]; ring
      --> ⊢ t0 - t1 + t3 - t2 = ↑(p / 81 + 2 * (q / 81 + r / 81) + s / 81)
      · simp only [Nat.cast_add, Nat.cast_mul, h0, h1, h2, h3]; clear * -; /-> ⊢ t0 - t1 + t3 - t2 = t0 + ↑2 * (t1 + t2) + t3 -/ grind
    --> ⊢ Aspan k * ∏ i, legOf (![c0, c1, c2, c3] i) * legOf (far (![c0, c1, c2, c3] i)) = …
    · simp [← legs.eq_1, Fin.prod_univ_four]; /-> ⊢ Aspan k * (legs c0 * legs c1 * legs c2 * legs c3) = legs c2 * (legs c3 * legs c1 * legs c0 * Aspan k) -/ ring
  --> p : ℕ;  t0 : Z3;  c0 : Conf
  --> h0 : ↑(p / 81) = t0 ∧ Awest (code (pad (xOf X)) b) (word 16 (pad (yOf Y))) p = sideOf c0 ∧ Aeast (code (pad (xOf X)) b) (word 16 (pad (yOf Y))) p = sideOf (far c0)
  --> q : ℕ;  t1 : Z3;  c1 : Conf
  --> h1 : ↑(q / 81) = t1 ∧ Awest (code (pad (xOf Z)) c) (word 16 (pad (yOf (rot (k / 4) Y)))) q = sideOf c1 ∧ Aeast (code (pad (xOf Z)) c) (word 16 (pad (yOf (rot (k / 4) Y)))) q = sideOf (far c1)
  --> s : ℕ;  t3 : Z3;  c3 : Conf
  --> h3 : ↑(s / 81) = t3 ∧ Awest (code (pad (xOf Z)) c) (word 16 (pad (yOf V))) s = sideOf c3 ∧ Aeast (code (pad (xOf Z)) c) (word 16 (pad (yOf V))) s = sideOf (far c3)
  --> ⊢ 0 ≤ legs c3 * legs c1 * legs c0 * Aspan k
  all_goals repeat first | intro _ | with_reducible first | apply om_nonneg | apply mul_nonneg | apply avg_nonneg | apply g0 | exact this | apply legs_nonneg
keep_only … (127 numbers)  in
lemma om_le : om X Y ≤ 1.0000084 * ∑ t : Z3, ∑ u : Strip, sheet a (pad (xOf X)) (pad u) (pad (yOf (t +ᵥ Y))) := by
  rw [om, num, Fintype.sum_prod_type, mul_sum, mul_sum]
  --> ⊢ ∑ i, arm (pad (xOf X)) / ex 24576 * ∑ y, ↑(wt a (pad (xOf X)) ((i, y).1 +ᵥ pad (yOf Y)) (i, y).2.1 (i, y).2.2) ≤ ∑ i, 1.0000084 * ∑ u, sheet a (pad (xOf X)) (pad u) (pad (yOf (i +ᵥ Y)))
  refine sum_le_sum fun t _ => ?_
  --> t : Z3;  x✝ : t ∈ univ
  --> ⊢ arm (pad (xOf X)) / ex 24576 * ∑ y, ↑(wt a (pad (xOf X)) ((t, y).1 +ᵥ pad (yOf Y)) (t, y).2.1 (t, y).2.2) ≤ 1.0000084 * ∑ u, sheet a (pad (xOf X)) (pad u) (pad (yOf (t +ᵥ Y)))
  simp only [yOf_vadd, ← sheet_vadd]
  --> ⊢ arm (pad (xOf X)) / ex 24576 * ∑ x, ↑(wt a (pad (xOf X)) (t +ᵥ pad (yOf Y)) x.1 x.2) ≤ 1.0000084 * ∑ x, sheet a (pad (xOf X)) (pad x) (t +ᵥ pad (yOf Y))
  grw [← sum_cnt, mul_sum, mul_sum]
  --> ⊢ ∑ i, arm (pad (xOf X)) / ex 24576 * ↑(wt a (pad (xOf X)) (t +ᵥ pad (yOf Y)) i.1 i.2) ≤ ∑ i, 1.0000084 * (↑(cnt a (pad (xOf X)) (t +ᵥ pad (yOf Y)) i.1 i.2) * (leg (crossW (pad (xOf X))) (tl i.1 ((t +ᵥ pad (yOf Y)) 0) ((t +ᵥ pad (yOf Y)) 1)) * leg (crossE (pad (xOf X))) (tl i.2 ((t +ᵥ pad (yOf Y)) 9) ((t +ᵥ pad (yOf Y)) 8))))
  exact sum_le_sum fun _ _ => (wt_near ..).2
keep_only … (197 numbers)  in
lemma spread {φ : Seam a → Belt a → ℝ} {ψ : ℕ → ℕ → ℕ → ℝ} {j} (hj : j < AJ) (φ0 : ∀ X Y, 0 ≤ φ X Y) (ψ0 : ∀ c x y, 0 ≤ ψ c x y)
    (inv : ∀ X Y (t : Z3), φ X (t +ᵥ Y) = φ X Y) (le : ∀ X Y b, φ X Y ≤ ψ (code (pad (xOf X)) b) (word 16 (pad (xOf X))) (word 16 (pad (yOf Y)))) :
    ∑ X, ∑ Y, seam a (pad (xOf X)) * mid Y * om X Y ^ 2 * φ X Y ≤ 3.000065 * mass a fun p => Ex fun e => later e j a.val p ψ := by
  let W x (y : Strip) := ∑ u : Strip, sheet a x (pad u) (pad y)
  let g x (b : Z3) (y : Strip) := seam a x * mu a (pad y) * (W x (b +ᵥ y) * W x (-b +ᵥ y))
  have g_eq x b y : g x b y = ∑ u : Strip, ∑ v : Strip, torus a b x (pad y) (pad u) (pad v) := by
    simp only [g, W, sum_mul_sum]; /-> ⊢ seam a x * mu a (pad y) * ∑ i, ∑ j, sheet a x (pad i) (pad (b +ᵥ y)) * sheet a x (pad j) (pad (-b +ᵥ y)) = … -/ simp only [mul_sum, torus, sheet_vadd]
  have g0 x b y : 0 ≤ g x b y := g_eq .. ▸ sum_nonneg fun _ _ => sum_nonneg fun _ _ => torus_nonneg
  have pos x b y := mul_nonneg (g0 x b y) (ψ0 (code x b) (word 16 x) (word 16 (pad y)))
  --> pos : ∀ (x : Col) (b : Z3) (y : Strip), 0 ≤ g x b y * ψ (code x b) (word 16 x) (word 16 (pad y))
  have one X : ∑ Y, seam a (pad (xOf X)) * mid Y * om X Y ^ 2 * φ X Y ≤ 3.000065 * 0.9999956 * ∑ b, ∑ Y, g (pad (xOf X)) b (yOf Y) * φ X Y := by
    trans ∑ t : Z3, 3.000065 * 0.9999956 / 3 * ∑ b, ∑ Y : Belt a, g (pad (xOf X)) b (yOf (t +ᵥ Y)) * φ X (t +ᵥ Y)
    --> ⊢ … ≤ ∑ t, 3.000065 * 0.9999956 / 3 * ∑ b, ∑ Y, g (pad (xOf X)) b (yOf (t +ᵥ Y)) * φ X (t +ᵥ Y)
    · simp only [mul_sum]
      --> ⊢ … ≤ ∑ x, ∑ x_1, ∑ i, 3.000065 * 0.9999956 / 3 * (g (pad (xOf X)) x_1 (yOf (x +ᵥ i)) * φ X (x +ᵥ i))
      rw [sum_comm_cycle]
      --> ⊢ … ≤ ∑ z, ∑ x, ∑ y, 3.000065 * 0.9999956 / 3 * (g (pad (xOf X)) y (yOf (x +ᵥ z)) * φ X (x +ᵥ z))
      refine sum_le_sum fun Y _ => ?_
      --> Y : Belt a;  x✝ : Y ∈ univ
      --> ⊢ … ≤ ∑ x, ∑ y, 3.000065 * 0.9999956 / 3 * (g (pad (xOf X)) y (yOf (x +ᵥ Y)) * φ X (x +ᵥ Y))
      have p := mul_nonneg (mul_nonneg (@seam_nonneg a (pad (xOf X))) (mid_pos Y).le) (φ0 X Y)
      --> p : 0 ≤ seam a (pad (xOf X)) * mid Y * φ X Y
      have q := pow_le_pow_left₀ (om_nonneg X Y) (om_le X Y) 2
      --> q : om X Y ^ 2 ≤ (1.0000084 * ∑ t, ∑ u, sheet a (pad (xOf X)) (pad u) (pad (yOf (t +ᵥ Y)))) ^ 2
      grw [mul_pow, show 1.0000084 ^ 2 ≤ (3.000065 * 0.9999956 / 3 : ℝ) by norm_num] at q
      --> q : om X Y ^ 2 ≤ 3.000065 * 0.9999956 / 3 * (∑ t, ∑ u, sheet a (pad (xOf X)) (pad u) (pad (yOf (t +ᵥ Y)))) ^ 2
      simp only [g, W, ← mid.eq_1, mid_shift, inv, ← yOf_vadd, vadd_vadd, sum3] at q ⊢
      --> q : om X Y ^ 2 ≤ 3.000065 * 0.9999956 / 3 * (∑ u, sheet a (pad (xOf X)) (pad u) (pad (yOf (0 +ᵥ Y))) + ∑ u, sheet a (pad (xOf X)) (pad u) (pad (yOf (1 +ᵥ Y))) + ∑ u, sheet a (pad (xOf X)) (pad u) (pad (yOf (2 +ᵥ Y)))) ^ 2
      --> ⊢ (long)
      simp only [show ∀ b : Z3, -b = b + b by decide, add_zero, zero_add,
        show (1 + 1 : Z3) = 2 ∧ (1 + 2 : Z3) = 0 ∧ (2 + 1 : Z3) = 0 ∧ (2 + 2 : Z3) = 1 by decide]
      linear_combination mul_le_mul_of_nonneg_left q p
    --> ⊢ ∑ t, 3.000065 * 0.9999956 / 3 * ∑ b, ∑ Y, g (pad (xOf X)) b (yOf (t +ᵥ Y)) * φ X (t +ᵥ Y) ≤ …
    · simp only [fun t b => sum_vadd t fun Y => g (pad (xOf X)) b (yOf Y) * φ X Y]
      --> ⊢ ∑ x, 3.000065 * 0.9999956 / 3 * ∑ x, ∑ x_1, g (pad (xOf X)) x (yOf x_1) * φ X x_1 ≤ 3.000065 * 0.9999956 * ∑ x, ∑ x_1, g (pad (xOf X)) x (yOf x_1) * φ X x_1
      rw [sum3]; /-> ⊢ … + 3.000065 * 0.9999956 / 3 * … + 3.000065 * 0.9999956 / 3 * ∑ x, ∑ x_1, g (pad (xOf X)) x (yOf x_1) * φ X x_1 ≤ 3.000065 * 0.9999956 * ∑ x, ∑ x_1, g (pad (xOf X)) x (yOf x_1) * φ X x_1 -/ linarith only
  have two x b : 0.9999956 * ∑ y, g x b y * ψ (code x b) (word 16 x) (word 16 (pad y)) ≤ ∑ y : Strip, ∑ u : Strip, ∑ v : Strip,
      torus a b x (pad y) (pad u) (pad v) * Ex fun e => later e j a.val (words b x (pad y) (pad u) (pad v)) ψ := by
    simp only [g_eq, sum_mul]
    --> ⊢ 0.9999956 * ∑ x_1, ∑ x_2, ∑ i, torus a b x (pad x_1) (pad x_2) (pad i) * ψ (code x b) (word 16 x) (word 16 (pad x_1)) ≤ …
    refine (tori_state (φ := fun s => ψ _ _ s.2.2) (fun _ => ψ0 ..) hj).trans_eq
      (sum_congr rfl fun y _ => sum_congr rfl fun u _ => sum_congr rfl fun v _ => ?_)
    --> y : Strip;  x✝² : y ∈ univ;  u : Strip;  x✝¹ : u ∈ univ;  v : Strip;  x✝ : v ∈ univ
    --> ⊢ torus a b x (pad y) (pad u) (pad v) * (fun s => Ex fun e => ψ (code x b) (word 16 x) (state e (ZMod.val a) (code x b) (word 16 x) s (j * 3)).2.2) ((fun s => (s.2.1, s.2.2, s.1))^[0 % 3] (word 16 (pad u), word 16 (pad v), word 16 (pad y))) = …
    by_cases h : Arms x (pad u)
    --> h : Arms x (pad u)
    · simp only [later, words_eq h]; /-> ⊢ (torus a b x (pad y) (pad u) (pad v) * Ex fun e => ψ (code x b) (word 16 x) (state e (ZMod.val a) (code x b) (word 16 x) … (j * 3)).2.2) = torus a b x (pad y) (pad u) (pad v) * Ex fun e => ψ (code x b) (word 16 x) (state e (ZMod.val a) (code x b) (word 16 x) ((words b x (pad y) (pad u) (pad v)).2.2.1, (words b x (pad y) (pad u) (pad v)).2.2.2, word 16 (pad y)) (j * 3)).2.2 -/ rfl
    --> h : ¬Arms x (pad u)
    · simp [torus, sheet_eq b, h]
  grw [sum_le_sum fun X _ => one X, ← mul_sum, mul_assoc, mul_sum]
  --> ⊢ 3.000065 * ∑ i, 0.9999956 * ∑ b, ∑ Y, g (pad (xOf i)) b (yOf Y) * φ i Y ≤ …
  gcongr
  --> ⊢ ∑ i, 0.9999956 * ∑ b, ∑ Y, g (pad (xOf i)) b (yOf Y) * φ i Y ≤ mass a fun p => Ex fun e => later e j (ZMod.val a) p ψ
  refine sum_inj xOf (fun x => sum_nonneg fun b _ => (two ..).trans' (mul_nonneg (by norm_num) (sum_nonneg fun _ _ => pos ..))) xOf_inj fun X _ => ?_
  --> X : Seam a;  x✝ : 0.9999956 * ∑ b, ∑ Y, g (pad (xOf X)) b (yOf Y) * φ X Y ≠ 0
  --> ⊢ 0.9999956 * ∑ b, ∑ Y, g (pad (xOf X)) b (yOf Y) * φ X Y ≤ ∑ b, ∑ y, ∑ u, ∑ v, torus a b (pad (xOf X)) (pad y) (pad u) (pad v) * (fun p => …) (words b (pad (xOf X)) (pad y) (pad u) (pad v))
  rw [mul_sum]
  --> ⊢ ∑ i, 0.9999956 * ∑ Y, g (pad (xOf X)) i (yOf Y) * φ X Y ≤ …
  refine sum_le_sum fun b _ => (two ..).trans' (mul_le_mul_of_nonneg_left ?_ (by norm_num))
  --> b : Z3;  x✝ : b ∈ univ
  --> ⊢ ∑ Y, g (pad (xOf X)) b (yOf Y) * φ X Y ≤ ∑ y, g (pad (xOf X)) b y * ψ (code (pad (xOf X)) b) (word 16 (pad (xOf X))) (word 16 (pad y))
  exact sum_inj yOf (pos _ _) yOf_inj fun Y _ => mul_le_mul_of_nonneg_left (le ..) (g0 ..)
def nu (f : ℕ) : ℝ := if f = 1 then mid Y else 1
keep_only … (216 numbers)  in
lemma swapped (G : Gauge lg F) (h : k < 6) : ∑ Y, ∑ V, An / Aspan k * (nu Y (k / 4) * nu V (k / 4) * corr X Z Y V F k) =
    ∑ Y, ∑ V, mid Y * om X Y ^ 2 * (mid V * om Z V ^ 2 * gain X Z Y V F k) := by
  have this (f g : Belt a → Belt a → ℝ) (h : ∀ Y V, f Y V + f (rot (k / 4) V) (rot (k / 4) Y) = g Y V + g (rot (k / 4) V) (rot (k / 4) Y)) :
      ∑ Y, ∑ V, f Y V = ∑ Y, ∑ V, g Y V := by
    have b := Function.Involutive.bijective fun Y => (@rot_rot a (k / 4) Y).1
    --> b : Function.Bijective fun Y => rot (k / 4) Y
    have e (f : Belt a → Belt a → ℝ) : ∑ Y, ∑ V, f (rot (k / 4) V) (rot (k / 4) Y) = ∑ Y, ∑ V, f Y V :=
      sum_comm.trans (Fintype.sum_bijective _ b _ _ fun _ => b.sum_comp _)
    replace h := congr(∑ Y, ∑ V, $(h Y V))
    --> h : ∑ Y, ∑ V, (f Y V + f (rot (k / 4) V) (rot (k / 4) Y)) = ∑ Y, ∑ V, (g Y V + g (rot (k / 4) V) (rot (k / 4) Y))
    simp only [sum_add_distrib, e] at h
    --> h : ∑ x, ∑ x_1, f x x_1 + ∑ x, ∑ x_1, f x x_1 = ∑ x, ∑ x_1, g x x_1 + ∑ x, ∑ x_1, g x x_1
    linarith
  refine this _ _ fun Y V => ?_
  --> Y V : Belt a
  --> ⊢ … + ↑An / Aspan k * (nu (rot (k / 4) V) (k / 4) * nu (rot (k / 4) Y) (k / 4) * corr X Z (rot (k / 4) V) (rot (k / 4) Y) F k) = … + mid (rot (k / 4) V) * om X (rot (k / 4) V) ^ 2 * (mid (rot (k / 4) Y) * om Z (rot (k / 4) Y) ^ 2 * gain X Z (rot (k / 4) V) (rot (k / 4) Y) F k)
  simp only [gain, corr_swap X Z Y V G, sech, rot_rot, nu, Asech]
  by_cases! e : om X Y = 0 ∨ om Z (rot (k / 4) Y) = 0 ∨ om Z V = 0 ∨ om X (rot (k / 4) V) = 0
  --> e : om X Y = 0 ∨ om Z (rot (k / 4) Y) = 0 ∨ om Z V = 0 ∨ om X (rot (k / 4) V) = 0  ⊢ (long)
  · simp [corr_zero X Z Y V G h e]
  --> e : om X Y ≠ 0 ∧ om Z (rot (k / 4) Y) ≠ 0 ∧ om Z V ≠ 0 ∧ om X (rot (k / 4) V) ≠ 0  ⊢ (long)
  have := mid_pos Y; have := mid_pos V; have := span_pos k
  --> this✝¹ : 0 < mid Y;  this✝ : 0 < mid V;  this : 0 < Aspan k  ⊢ (long)
  obtain l | l : k / 4 = 0 ∨ k / 4 = 1 := by omega
  all_goals
    simp only [l, mid_rot, zero_ne_one, if_true, if_false, show ∀ Y : Belt a, rot 1 Y = Y from fun _ => rfl] at e ⊢
    obtain ⟨_, _, _, _⟩ := e
    field
seal om mid seam edge block corr gain mean state mass
keep_only … (153 numbers)  in
lemma both_tori (G : Gauge lg F) (h : k < 6) {i j} (hi : i < AJ) (hj : j < AJ) :
    An / Aspan k * ∑ X : Seam a, ∑ Z, ∑ Y, ∑ V, seam a (pad (xOf X)) * seam a (pad (xOf Z)) * (nu Y (k / 4) * nu V (k / 4) * corr X Z Y V F k) ≤
    3.000065 * 3.000065 * mass a fun p => mass a fun q => Ex fun d => later d i a.val p fun c x y => Ex fun e => later e j a.val q (mean k a.val (k / 4) c x y) := by
  have pos X Z Y (V : Belt a) : 0 ≤ gain X Z Y V F k := by
    have := corr_nonneg X Z Y V k G
    --> this : 0 ≤ corr X Z Y V F k
    unfold gain sech Asech
    positivity [om_nonneg X Y, om_nonneg Z V, om_nonneg X (rot (k / 4) V), om_nonneg Z (rot (k / 4) Y), mid_pos Y, mid_pos V, span_pos k]
  have inv X Z (Y V : Belt a) (t : Z3) : gain X Z (t +ᵥ Y) V F k = gain X Z Y V F k ∧ gain X Z Y (t +ᵥ V) F k = gain X Z Y V F k := by
    simp only [gain, sech, corr, rot_rot, om_vadd, mid_shift, blocks_vadd, ← add_sub_assoc, sub_sub_sub_cancel_right, and_self]
  obtain ⟨ι, _, w, p, w0, e⟩ := mass_eq a
  --> ι : Type;  w✝ : Fintype ι;  w : ι → ℝ;  p : ι → Words;  w0 : ∀ (i : ι), 0 ≤ w i
  --> e : ∀ (f : Words → ℝ), mass a f = ∑ i, w i * f (p i)
  have H := spread hi (ψ := fun c x y => 3.000065 * mass a fun q => Ex fun e => later e j a.val q (mean k a.val (k / 4) c x y))
    (φ := fun X Y => ∑ Z, ∑ V, seam a (pad (xOf Z)) * mid V * om Z V ^ 2 * gain X Z Y V F k)
    (fun X Y => sum_nonneg fun Z _ => sum_nonneg fun V _ => mul_nonneg (mul_nonneg (mul_nonneg seam_nonneg (mid_pos _).le) (sq_nonneg _)) (pos ..))
    (fun _ _ _ => mul_nonneg (by norm_num) (e _ ▸ sum_nonneg fun _ _ => mul_nonneg (w0 _) (Ex_nonneg fun _ => mean_nonneg)))
    (by simp only [inv, implies_true])
    fun X Y b => spread (φ := (gain X · Y · F k)) hj (pos X · Y) (fun _ _ _ => mean_nonneg) (fun _ _ _ => (inv ..).2) fun Z V => gain_le X Z Y V G h b
  --> H : ∑ X, ∑ Y, seam a (pad (xOf X)) * mid Y * om X Y ^ 2 * ∑ Z, ∑ V, seam a (pad (xOf Z)) * mid V * om Z V ^ 2 * gain X Z Y V F k ≤ 3.000065 * mass a fun p => Ex fun e => later e i (ZMod.val a) p fun c x y => 3.000065 * mass a fun q => Ex fun e => later e j (ZMod.val a) q (mean k (ZMod.val a) (k / 4) c x y)
  refine le_of_eq_of_le ?_ (H.trans_eq ?_)
  --> ⊢ … = ∑ X, ∑ Y, seam a (pad (xOf X)) * mid Y * om X Y ^ 2 * ∑ Z, ∑ V, seam a (pad (xOf Z)) * mid V * om Z V ^ 2 * gain X Z Y V F k
  · simp only [mul_sum]
    --> ⊢ ∑ x, ∑ x_1, ∑ x_2, ∑ i, ↑An / Aspan k * (seam a (pad (xOf x)) * seam a (pad (xOf x_1)) * (nu x_2 (k / 4) * nu i (k / 4) * corr x x_1 x_2 i F k)) = ∑ x, ∑ x_1, ∑ x_2, ∑ i, seam a (pad (xOf x)) * mid x_1 * om x x_1 ^ 2 * (seam a (pad (xOf x_2)) * mid i * om x_2 i ^ 2 * gain x x_2 x_1 i F k)
    refine sum_congr rfl fun X _ => .trans (sum_congr rfl fun Z _ => ?_) sum_comm
    --> X : Seam a;  x✝¹ : X ∈ univ;  Z : Seam a;  x✝ : Z ∈ univ
    --> ⊢ ∑ x, ∑ i, ↑An / Aspan k * (seam a (pad (xOf X)) * seam a (pad (xOf Z)) * (nu x (k / 4) * nu i (k / 4) * corr X Z x i F k)) = ∑ y, ∑ i, seam a (pad (xOf X)) * mid y * om X y ^ 2 * (seam a (pad (xOf Z)) * mid i * om Z i ^ 2 * gain X Z y i F k)
    have := congrArg (seam a (pad (xOf X)) * seam a (pad (xOf Z)) * ·) (swapped X Z G h)
    --> this : seam a (pad (xOf X)) * seam a (pad (xOf Z)) * ∑ Y, ∑ V, ↑An / Aspan k * (nu Y (k / 4) * nu V (k / 4) * corr X Z Y V F k) = seam a (pad (xOf X)) * seam a (pad (xOf Z)) * ∑ Y, ∑ V, mid Y * om X Y ^ 2 * (mid V * om Z V ^ 2 * gain X Z Y V F k)
    simp only [mul_sum] at this
    --> this : ∑ x, ∑ i, … * (↑An / Aspan k * (nu x (k / 4) * nu i (k / 4) * corr X Z x i F k)) = ∑ x, ∑ i, … * (mid x * om X x ^ 2 * (mid i * om Z i ^ 2 * gain X Z x i F k))
    convert this using 3 <;> ring
  --> ⊢ (3.000065 * mass a fun p => Ex fun e => later e i (ZMod.val a) p fun c x y => 3.000065 * mass a fun q => …) = 3.000065 * 3.000065 * mass a fun p => mass a fun q => Ex fun d => later d i (ZMod.val a) p fun c x y => Ex fun e => later e j (ZMod.val a) q (mean k (ZMod.val a) (k / 4) c x y)
  · have := uses_state
    --> this : ∀ (a c x : ℕ) (s : Three) (i : ℕ), Uses (fun x => False) (fun x => x < i + 3) fun x_1 => state x_1 a c x s i
    have this (g : ι → Draw → ℝ) (h : ∀ i, Simple (g i)) : (Ex fun d => ∑ i, w i * g i d) = ∑ i, w i * Ex (g i) := by
      rw [Ex_sum]; /-> ⊢ (∑ i, Ex fun d => w i * g i d) = ∑ i, w i * Ex (g i) -/ simp only [Ex_const_mul]
    simp only [e, later, Ex_const_mul, mul_left_comm _ (3.000065 : ℝ), ← mul_sum, mul_assoc]
    congr! 4
    --> x✝ : ι;  a✝ : x✝ ∈ univ  ⊢ (long)
    exact this _ fun _ => (uses_state ..).simple.map fun s => Ex fun e => mean _ _ _ _ _ s.2.2 _ _ (state e _ _ _ _ _).2.2
keep_only … (142 numbers)  in
lemma tot_le {w} (hw : IsMetric w) (hc : Covers w) (G : Gauge lg F) (h : k < 6) : tot w lg F k a ≤ (if k < 4 then 1 else AX 16) *
    ∑ X : Seam a, ∑ Z, ∑ Y, ∑ V, seam a (pad (xOf X)) * seam a (pad (xOf Z)) * (nu Y (k / 4) * nu V (k / 4) * corr X Z Y V F k) := by
  suffices H : ∀ μ (c : ℝ), (∀ Y : Belt a, 0 ≤ μ Y.1.1 * μ Y.1.2 ∧ μ Y.1.1 * μ Y.1.2 ≤ c * nu Y (k / 4)) → total lg (spin (k / 4)) μ (F k) (chi k) a ≤ c * c *
      ∑ X : Seam a, ∑ Z, ∑ Y, ∑ V, seam a (pad (xOf X)) * seam a (pad (xOf Z)) * (nu Y (k / 4) * nu V (k / 4) * corr X Z Y V F k) by
    --> H : ∀ (μ : Mid → ℝ) (c : ℝ), (∀ (Y : Belt a), 0 ≤ μ (↑Y).1 * μ (↑Y).2 ∧ μ (↑Y).1 * μ (↑Y).2 ≤ c * nu Y (k / 4)) → total lg (spin (k / 4)) μ (F k) (chi k) a ≤ c * c * ∑ X, ∑ Z, ∑ Y, ∑ V, seam a (pad (xOf X)) * seam a (pad (xOf Z)) * (nu Y (k / 4) * nu V (k / 4) * corr X Z Y V F k)
    unfold tot; split
    --> h✝ : k < 4  ⊢ total lg turn 1 (F k) (chi k) a ≤ 1 * …
    · have e : k / 4 = 0 := by omega
      simpa only [e, mul_one] using! H 1 1 (by simp [nu, e])
    --> h✝ : ¬k < 4  ⊢ total lg id (midW w) (F k) (chi k) a ≤ AX 16 * …
    · have e : k / 4 = 1 := by omega
      simpa only [e, ← ex_add, show (8 + 8 : ℝ) = (16 : ℕ) by norm_num] using! H _ (ex 8) (e ▸ (midW_le · hw hc))
  intro μ c m
  --> μ : Mid → ℝ;  c : ℝ
  --> m : ∀ (Y : Belt a), 0 ≤ μ (↑Y).1 * μ (↑Y).2 ∧ μ (↑Y).1 * μ (↑Y).2 ≤ c * nu Y (k / 4)
  have g0 e : 0 ≤ gsq lg e := mul_nonneg ind_nonneg (Real.exp_nonneg _)
  have mul {a b c d : ℝ} (h : 0 ≤ a ∧ a ≤ b) (k : 0 ≤ c ∧ c ≤ d) := And.intro (mul_nonneg h.1 k.1) (mul_le_mul h.2 k.2 k.1 (h.1.trans h.2))
  --> mul : ∀ {a b c d : ℝ}, 0 ≤ a ∧ a ≤ b → 0 ≤ c ∧ c ≤ d → 0 ≤ a * c ∧ a * c ≤ b * d
  have g e := And.intro (g0 e) (by simpa using G.gsq (fill e) : gsq lg e ≤ edge (edgeOf (fill e)))
  --> g : ∀ (e : Edge), 0 ≤ gsq lg e ∧ gsq lg e ≤ edge (edgeOf (fill e))
  simp only [total, ← sum_coe_sort (glued a), mul_sum]
  refine sum_le_sum fun X _ => sum_le_sum fun Z _ => sum_le_sum fun Y _ => sum_le_sum fun V _ => ?_
  --> X : ↥(glued a);  x✝³ : X ∈ univ;  Z : ↥(glued a);  x✝² : Z ∈ univ;  Y : ↥(glued a);  x✝¹ : Y ∈ univ
  --> V : ↥(glued a);  x✝ : V ∈ univ  ⊢ (long)
  refine le_of_eq_of_le ?_ ((mul_le_mul_of_nonneg_right (mul (mul (mul (g X.1.1) (g X.1.2)) (mul (g Z.1.1) (g Z.1.2))) (mul (m Y) (m V))).2
    (corr_nonneg X Z Y V k G)).trans_eq (by simp only [seam_xOf]; /-> ⊢ edge (edgeOf (fill (↑X).1)) * edge (edgeOf (fill (↑X).2)) * (edge (edgeOf (fill (↑Z).1)) * edge (edgeOf (fill (↑Z).2))) * (c * nu Y (k / 4) * (c * nu V (k / 4))) * corr X Z Y V F k = c * c * (edge (edgeOf (fill (↑X).1)) * edge (edgeOf (fill (↑X).2)) * (edge (edgeOf (fill (↑Z).1)) * edge (edgeOf (fill (↑Z).2))) * …) -/ ring))
  simp only [corr, blocks, mul_sum, stat, rot]
  iterate 4 refine sum_congr rfl fun _ _ => ?_
  --> x✝⁷ : Z3 × Knob;  x✝⁶ : x✝⁷ ∈ univ;  x✝⁵ : Z3 × Knob;  x✝⁴ : x✝⁵ ∈ univ;  x✝³ : Z3 × Knob
  --> x✝² : x✝³ ∈ univ;  x✝¹ : Z3 × Knob;  x✝ : x✝¹ ∈ univ  ⊢ (long)
  ring
end
end Sw.J
keep_only … (181 numbers)  in
open Sw.J Numerics Mir Finset Prob in
theorem Sw.joins [OkBase] [OkJoin] {w lg F} (hw : IsMetric w) (hc : Covers w) (G : Gauge lg F) : Join (tot w lg F) where
  simple a p q := by simp only [join_eq]; /-> ⊢ Simple fun x => ∑ n ∈ range (AP 10), ∑ f ∈ range 2, term x n a f p q -/ uses [(simple_term (G := G))]
  le k d a p q := (lane_join d k a p q G).1
  mean a k h l := by
    --> ⊢ tot w lg F k a ≤ Aunit k * mass a fun p => mass a fun q => Ex fun d => ↑(lane k (join d (ZMod.val a) p q))
    have ⟨N0, _, J0, _⟩ := OkJoin.sizes
    --> N0 : 0 < AN;  left✝ : AN < 1024;  J0 : 0 < AJ;  right✝ : AJ * (AP 8 + AP 9 + 1) ≤ 200
    have H := sum_le_sum (s := range (AP 10)) fun n _ => @both_tori a k _ _ _ _ G h _ _ (Nat.mod_lt n J0) (Nat.mod_lt (n + n / AJ * AP 11) J0)
    --> H : ∑ i ∈ range (AP 10), ↑An / Aspan k * ∑ X, ∑ Z, ∑ Y, ∑ V, seam a (pad (xOf X)) * seam a (pad (xOf Z)) * (nu Y (k / 4) * nu V (k / 4) * corr X Z Y V F k) ≤ ∑ i ∈ range (AP 10), 3.000065 * 3.000065 * mass a fun p => mass a fun q => Ex fun d => later d (i % AJ) (ZMod.val a) p fun c x y => Ex fun e => later e ((i + i / AJ * AP 11) % AJ) (ZMod.val a) q (mean k (ZMod.val a) (k / 4) c x y)
    obtain ⟨ι, _, v, p, v0, e⟩ := mass_eq a
    --> ι : Type;  w✝ : Fintype ι;  v : ι → ℝ;  p : ι → Words;  v0 : ∀ (i : ι), 0 ≤ v i
    --> e : ∀ (f : Words → ℝ), mass a f = ∑ i, v i * f (p i)
    have sum (s : Finset ℕ) (g : ℕ → Words → ℝ) : ∑ n ∈ s, mass a (g n) = mass a (∑ n ∈ s, g n ·) := by simp only [e, mul_sum]; /-> ⊢ ∑ x ∈ s, ∑ i, v i * g x (p i) = ∑ x, ∑ i ∈ s, v x * g i (p x) -/ exact sum_comm
    rw [sum_const] at H
    --> H : #(range (AP 10)) • (↑An / Aspan k * …) ≤ …
    simp only [← mul_sum (range _), sum, ← Ex_join k a.val _ _ G h (by simpa using l), card_range, nsmul_eq_mul, ← mul_assoc (AP 10 : ℝ),
      ← mul_div_assoc, ← Nat.cast_mul, ← AN.eq_1] at H
    --> H : ↑AN / Aspan k * … ≤ 3.000065 * 3.000065 * mass a fun x => mass a fun x_1 => Ex fun d => ↑(lane k (join d (ZMod.val a) x x_1))
    have pos {f} (h : ∀ p, 0 ≤ f p) : 0 ≤ mass a f := e f ▸ sum_nonneg fun _ _ => mul_nonneg (v0 _) (h _)
    have : 0 ≤ mass a fun p => mass a fun q => Ex fun d => lane k (join d a.val p q) := pos fun _ => pos fun _ => Ex_nonneg (by simp)
    have := span_pos k
    --> this : 0 < Aspan k
    have : 0 < AX 16 := ex_pos
    grw [show (3.000065 * 3.000065 : ℝ) ≤ 9.0004 by norm_num, ← le_div_iff₀' (by positivity)] at H
    --> H : … ≤ (9.0004 * …) / (↑AN / Aspan k)
    grw [tot_le hw hc G h, H, Aunit]
    --> ⊢ (if k < 4 then 1 else AX 16) * ((9.0004 * mass a fun x => mass a fun x_1 => Ex fun d => ↑(lane k (join d (ZMod.val a) x x_1))) / (↑AN / Aspan k)) ≤ (9.0004 * Aspan k * if k < 4 then 1 else AX 16) / ↑AN * …
    exact le_of_eq (by field_simp)
end

section -- Z.A.Slots
keep_only … (47 numbers) 
/-! A.Stages proves `Slots`. `Play.f` is the inner function `f` of `Aplay`. -/
namespace Sw
open Numerics Chance
end Sw
end

section -- Z.A.Stages
keep_only … (215 numbers) 
/-! The stages of `Aplay` compute `Atrial`, and the trials between its slots fail. -/
namespace Sw.Stages
open Numerics Chance Finset
noncomputable section
keep_only … (61 numbers)  in
lemma gap (n w) : Agap n w ≤ n ∧ ∀ i < Agap n w, w / 2 ^ i % 2 = 0 := by
  fun_induction Agap
  --> h✝ : n✝ = 0 ∨ w✝ % 2 = 1  ⊢ 0 ≤ n✝ ∧ ∀ i < 0, w✝ / 2 ^ i % 2 = 0
  · simp
  --> h✝ : ¬(n✝ = 0 ∨ w✝ % 2 = 1)
  --> ih1✝ : Agap (n✝ - 1) (w✝ / 2) ≤ n✝ - 1 ∧ ∀ i < Agap (n✝ - 1) (w✝ / 2), w✝ / 2 / 2 ^ i % 2 = 0
  --> ⊢ Agap (n✝ - 1) (w✝ / 2) + 1 ≤ n✝ ∧ ∀ i < Agap (n✝ - 1) (w✝ / 2) + 1, w✝ / 2 ^ i % 2 = 0
  rename_i h ih
  --> h : ¬(n✝ = 0 ∨ w✝ % 2 = 1)
  --> ih : Agap (n✝ - 1) (w✝ / 2) ≤ n✝ - 1 ∧ ∀ i < Agap (n✝ - 1) (w✝ / 2), w✝ / 2 / 2 ^ i % 2 = 0
  refine ⟨by omega, Nat.forall_lt_succ_left.2 ⟨by omega, fun i l => ?_⟩⟩
  --> i : ℕ;  l : i < Agap (n✝ - 1) (w✝ / 2)  ⊢ w✝ / 2 ^ (i + 1) % 2 = 0
  rw [pow_succ', ← Nat.div_div_eq_div_mul, ih.2 i l]
keep_only … (80 numbers)  in
lemma maybe (b s t) : Amaybe b s t = min 1 (Ashut b s t) := by
  have {a b c d e f x y z u v w : ℕ} (h : a * b * c * d * e * f = 0) :
      0 = min 1 (if a * b * c * x * y * z = 0 then 0 else d * e * f * u * v * w) := by
    simp only [Nat.mul_eq_zero, or_assoc] at h
    --> h : a = 0 ∨ b = 0 ∨ c = 0 ∨ d = 0 ∨ e = 0 ∨ f = 0
    rcases h with h | h | h | h | h | h <;> simp [h]
  simp only [Amaybe, Ashut, Afit, Acolumn0, Acolumn1, ANC, Aact, Nat.add_zero]
  exact ite_eq_right_iff.2 this
lemma row_zero (d t) : Arow d t 0 = 0 := by simp [Arow]
lemma mirror (d n s) : Amirror d n s = Arow d (13 - 6 * n) (Arow d (14 - 6 * n) (Aouter d n s)) := by
  simp only [Amirror, Aouter, apply_ite (Arow d _), row_zero]
keep_only … (62 numbers)  in
lemma across {w b c0 c1 c2 c3 c4 c5 c6 c7} : 
    let f (m b) := Aacross m b (Acopy c0 0) (Acopy c1 0) (Acopy c2 0) (Acopy c3 0) (Acopy c4 0) (Acopy c5 0) (Acopy c6 0) (Acopy c7 0)
    w = 1 * ASR c0 + 3 * ASR c1 + 9 * ASR c2 + 27 * ASR c3 + 81 * ASR c4 + 243 * ASR c5 + 729 * ASR c6 + 2187 * ASR c7 → f 1 b = Arowof w b 1 ∧
    f 3 b = Arowof w b 6561 ∧ f 9 b = Arowof w b 43046721 ∧ f 27 b = Arowof w b 282429536481 ∧ f 81 b = Arowof w b 1853020188851841 := by
  intro f e
  --> f : ℕ → ℕ → ℕ
  --> e : w = 1 * ASR c0 + 3 * ASR c1 + 9 * ASR c2 + 27 * ASR c3 + 81 * ASR c4 + 243 * ASR c5 + 729 * ASR c6 + 2187 * ASR c7
  replace e : w = f 1 0 + 6561 * f 3 0 + 43046721 * f 9 0 + 282429536481 * f 27 0 + 1853020188851841 * f 81 0 := by simp only [e, f, ASR, Aacross]; grind only
  have h (m) : f m 0 < 6561 ∧ f m b = f m 0 + 6561 * b := by simp only [f, Aacross]; omega
  have := h 1; have := h 3; have := h 9; have := h 27; have := h 81
  --> this✝³ : f 1 0 < 6561 ∧ f 1 b = f 1 0 + 6561 * b;  this✝² : f 3 0 < 6561 ∧ f 3 b = f 3 0 + 6561 * b
  --> this✝¹ : f 9 0 < 6561 ∧ f 9 b = f 9 0 + 6561 * b;  this✝ : f 27 0 < 6561 ∧ f 27 b = f 27 0 + 6561 * b
  --> this : f 81 0 < 6561 ∧ f 81 b = f 81 0 + 6561 * b
  clear_value f
  unfold Arowof
  --> ⊢ f 1 b = w / 1 % 6561 + 6561 * b ∧ f 3 b = w / 6561 % 6561 + 6561 * b ∧ f 9 b = w / 43046721 % 6561 + 6561 * b ∧ f 27 b = w / 282429536481 % 6561 + 6561 * b ∧ f 81 b = w / 1853020188851841 % 6561 + 6561 * b
  omega
seal Amaybe Atwist AMUL ASL
def hop (o s x : ℕ) : ℕ :=
  let n := ANO (s / 16)
  let w := ASL (o + n / 4096 % 4194304 + x % (n % 4096))
  let f := (4294967295 + w / 1099511627776 - x / (n % 4096)) / 4294967296 % 2
  let i := f * (w % 1048576) + (f + 1) % 2 * (w / 1048576 % 1048576)
  AMUL (12 * (s % 16) + i % 16) + 16 * (i / 16)
lemma hop_eq (o s x n) (h : 0 < n ∧ n < 4294967296) : hop o s (x % n) = Astep s (Aslot o s (x % n)) := by
  have l := (Nat.div_le_self _ (ANO (s / 16) % 4096)).trans_lt ((x.mod_lt h.1).trans h.2)
  --> l : x % n / (ANO (s / 16) % 4096) < 4294967296
  simp only [hop, Astep, Aslot, Nat.add_mul_div_left _ _ l.pos, Nat.add_mul_mod_self_left, Nat.div_eq_of_lt l, Nat.mod_eq_of_lt l, Nat.zero_add]
open scoped Quick2654
def walks (t) (d : ℕ → Draw) (r s p : ℕ → ℕ) := feed% (feed% (Aring t 1) d) r s p
keep_only … (31 numbers)  in
lemma walks_eq (t d r s p) : walks t d r s p =
    let q (k) := if t % 2 = 0 then randint (d k) (4 - t / 2) (if t = 8 then 2 ^ 62 else if t = 2 then 2 ^ 60 else 2 ^ 48) else if t = 7 then r k / 2 ^ 31 else r k / 2 ^ 24
    let v (k) := hop ((6 - t) * 2424178) (s k) (if 6 < t then q k % 2 ^ 31 else q k % 2 ^ 24)
    if t ≤ 1 then ∑ k ∈ range 16, 2 ^ k * Amaybe (Atwist (r k)) (p k) (v k) else if t = 7 then walks (t - 1) d q v v else walks (t - 1) d q v p := by
  simp only [sum_range_succ, sum_range_zero, Nat.zero_add, Nat.reducePow]
  rw [walks, eq_def% Aring]
  rfl
attribute [local irreducible] walks hop Astep Aslot Ashut Afront Aacross Arow Aarms Aedge Aclose Acan Aden Aouter
noncomputable def node (d : Draw) : ℕ → ℕ
  | 0 => 16
  | t + 1 => let n := 2 ^ if t < 2 then 31 else 24
    Astep (node d t) (Aslot ((t - 2) * 2424178) (node d t) (randint d (t / 2) (if t < 6 then n * n else 2 ^ 60) / n ^ (t % 2) % n))
irreducible_def shut : {f : Draw → ℕ // ∀ d, f d = Ashut (Atwist (randint d 3 1152921504606846976)) (node d 2) (node d 8)} := ⟨_, fun _ => rfl⟩
keep_only … (54 numbers)  in
lemma bits (e i k) (l : k < 64) : Ahits64 e i / 2 ^ k % 2 = min 1 (shut.1 (part e (64 * i + k))) := by
  have this (i) : Ahits 1 e (i + 0) (i + 1) (i + 2) (i + 3) (i + 4) (i + 5) (i + 6) (i + 7) (i + 8) (i + 9) (i + 10) (i + 11) (i + 12) (i + 13) (i + 14) (i + 15) =
      ∑ k ∈ range 16, 2 ^ k * min 1 (shut.1 (part e (i + k))) := by
    refine (walks.eq_1 8 (fun k => part e (i + k)) (fun _ => 16) (fun _ => 16) fun _ => 16).symm.trans ?_
    --> ⊢ (walks 8 (fun k => part e (i + k)) (fun x => 16) (fun x => 16) fun x => 16) = …
    iterate 8 rw [walks_eq]; trits [Nat.reduceLeDiff, hop_eq]
    trits [maybe, shut.2, node]
  rw [← Ga.bit (fun k => shut.1 (part e (64 * i + k))) 64 k l, Ahits64]
  have e := Prob.sum_digits 16 4 fun a b => 2 ^ (16 * b + a) * min 1 (shut.1 (part e (64 * i + (16 * b + a))))
  --> this : ∀ (i : ℕ), Ahits 1 e✝ (i + 0) (i + 1) (i + 2) (i + 3) (i + 4) (i + 5) (i + 6) (i + 7) (i + 8) (i + 9) (i + 10) (i + 11) (i + 12) (i + 13) (i + 14) (i + 15) = ∑ k ∈ range 16, 2 ^ k * (1 ⊓ ↑shut (part e✝ (i + k)))
  --> e : ∑ r ∈ range (16 * 4), 2 ^ (16 * (r / 16) + r % 16) * (1 ⊓ ↑shut (part e✝ (64 * i + (16 * (r / 16) + r % 16)))) = ∑ a ∈ range 16, ∑ b ∈ range 4, 2 ^ (16 * b + a) * (1 ⊓ ↑shut (part e✝ (64 * i + (16 * b + a))))
  --> ⊢ (long)
  simp only [Nat.div_add_mod] at e
  --> e : ∑ x ∈ range (16 * 4), 2 ^ x * (1 ⊓ ↑shut (part e✝ (64 * i + x))) = …  ⊢ (long)
  rw [e, sum_comm]
  simp only [this, mul_sum, pow_add, pow_mul, mul_assoc, ← add_assoc, Nat.reducePow]
lemma trial (d m f) : let b := Atwist (randint d 3 1152921504606846976)
    let r := Arowof (Arows d b f) b
    b ≠ 3 ∧ Atrial d m = if shut.1 d = 0 then 0 else Afront d m (r 1) (r 6561) (r 43046721) (r 282429536481) (r 1853020188851841) := by
  have ne (r) : Atwist r ≠ 3 := by rw [Atwist]; /-> ⊢ (if r / 281474976710656 < Ab1 then 1 else if r / 281474976710656 < 2 * Ab1 then 2 else 0) ≠ 3 -/ split_ifs <;> decide
  dsimp only
  generalize e : Arows .. = w
  --> w : ℕ;  e : Arows d (Atwist (randint d 3 1152921504606846976)) f = w
  --> ⊢ … ≠ 3 ∧ Atrial d m = if ↑shut d = 0 then 0 else Afront d m (Arowof w (Atwist (randint d 3 1152921504606846976)) 1) (Arowof w (Atwist (randint d 3 1152921504606846976)) 6561) (Arowof w (Atwist (randint d 3 1152921504606846976)) 43046721) (Arowof w (Atwist (randint d 3 1152921504606846976)) 282429536481) (Arowof w (Atwist (randint d 3 1152921504606846976)) 1853020188851841)
  simp only [Arows, if_neg (ne _)] at e
  trits [← across e.symm, eq_true (ne _), Atrial, Alink, shut.2, node]
keep_only … (91 numbers)  in
open Play in
theorem _root_.Sw.slots : Slots := by
  have le (d k i) : i ≤ skip d k i := Nat.le_add_right ..
  have succ (d k j) : pos d k (j + 1) = skip d k (skip d k (pos d k j + 1)) := by rw [pos, Aplay.slot]; /-> ⊢ (if j + 1 = 0 then 0 else skip d k (skip d k (Aplay.slot (skip d k) (j + 1 - 1) + 1))) = skip d k (skip d k (pos d k j + 1)) -/ exact if_neg j.succ_ne_zero
  have miss {d k i j} (a : i ≤ j) (b : j < skip d k i) (c : j < Atrials) : shut.1 (part (part d k) j) = 0 := by
    obtain ⟨j, rfl⟩ := Nat.exists_eq_add_of_le a
    --> a : i ≤ i + j;  b : i + j < skip d k i;  c : i + j < Atrials  ⊢ ↑shut (part (part d k) (i + j)) = 0
    rw [skip, hit, ATWO, min_eq_left (by omega), Nat.add_lt_add_iff_left] at b
    --> b : j < Agap (64 - i % 64) (Ahits64 (part d k) (i / 64) / 2 ^ (i % 64))
    have l := b.trans_le (gap ..).1
    --> l : j < 64 - i % 64
    have := (gap ..).2 _ b
    --> this : Ahits64 (part d k) (i / 64) / 2 ^ (i % 64) / 2 ^ j % 2 = 0
    rw [Nat.div_div_eq_div_mul, ← pow_add, bits _ _ _ (by omega), ← add_assoc, Nat.div_add_mod] at this
    --> this : min 1 (↑shut (part (part d k) (i + j))) = 0
    omega
  refine ⟨fun d k => by rw [pos, Aplay.slot, if_pos rfl], fun d k j => (le ..).trans ((le ..).trans (succ ..).ge), fun d k j l m => ?_,
    fun d k j i a b c => (trial _ 0 0).2.trans (if_pos ((lt_or_ge ..).elim (miss a · c) (miss · (succ .. ▸ b) c)))⟩
  --> d : Draw;  k j : ℕ;  l : pos d k j < Atrials;  m : ℕ
  --> ⊢ raw d k m j = Atrial (part (part d k) (pos d k j)) m
  have arms (d n) : Aarms d n 0 = 531441 := by simp [Aarms]
  have outer (d n) : Aouter d n 0 = 0 := by simp [Aouter]
  rw [raw, t5, t4, s5, ok, cw, s4, s3, s2, s1, ce, t3, t2, t1, rows]
  generalize Awarm .. = f
  --> f : ℕ  ⊢ (long)
  obtain ⟨ne, e⟩ := trial (part (part d k) (pos d k j)) m f
  --> ne : Atwist (randint (part (part d k) (pos d k j)) 3 1152921504606846976) ≠ 3  ⊢ (long)
  rw [e, twist, ← pos, Astage0]
  generalize pos d k j = i at l ne
  --> i : ℕ;  l : i < Atrials;  ne : Atwist (randint (part (part d k) i) 3 1152921504606846976) ≠ 3
  --> ⊢ (long)
  clear e
  by_cases h : skip d k i = i
  swap
  --> h : ¬skip d k i = i  ⊢ (long)
  · simp only [ne_eq, h, not_false_eq_true, or_true, ↓reduceIte, Astage1, Astage2, Astage3, Astage4, Astage5, row_zero, arms, outer,
      miss le_rfl ((le ..).lt_of_ne' h) l]
  --> h : skip d k i = i  ⊢ (long)
  have := bits (part d k) (i / 64) (i % 64) (by omega)
  --> this : Ahits64 (part d k) (i / 64) / 2 ^ (i % 64) % 2 = min 1 (↑shut (part (part d k) (64 * (i / 64) + i % 64)))
  --> ⊢ (long)
  rw [Nat.div_add_mod] at this
  --> this : Ahits64 (part d k) (i / 64) / 2 ^ (i % 64) % 2 = min 1 (↑shut (part (part d k) i))  ⊢ (long)
  rw [if_neg (by omega), if_neg fun z => by rw [skip, hit, ATWO, min_eq_left l.le, Agap, if_neg (by omega)] at h; /-> h : i + (Agap (64 - i % 64 - 1) (Ahits64 (part d k) (i / 64) / 2 ^ (i % 64) / 2) + 1) = i;  z : ↑shut (part (part d k) i) = 0  ⊢ False -/ omega]
  generalize Arows .. = w
  --> w : ℕ  ⊢ (long)
  generalize part (part d k) i = d at ne
  --> h : skip d✝ k i = i
  --> this : Ahits64 (part d✝ k) (i / 64) / 2 ^ (i % 64) % 2 = min 1 (↑shut (part (part d✝ k) i))
  --> ne : Atwist (randint d 3 1152921504606846976) ≠ 3  ⊢ (long)
  generalize Atwist _ = b at ne
  --> b : ℕ;  ne : b ≠ 3  ⊢ (long)
  trits [Afront, Aback, mirror, Astage1, if_neg ne, Astage2, Atip]
  generalize Arow d 13 _ = t
  --> t : ℕ  ⊢ (long)
  generalize Arow d 7 _ = s
  --> s : ℕ  ⊢ (long)
  trits [Astage3, Astage4, Astage5, ite_eq_left_iff, ← or_iff_not_imp_left]
  refine (ite_eq_iff'.2 ⟨fun h => ?_, fun h => ?_⟩).symm <;> trits [h, row_zero, true_or]
  --> h : ¬(Aarms d 1 s = 531441 ∨ Aedge d 36 (Ahalf3 (Aarms d 1 s) (Arowof w b 1853020188851841) (Arowof w b 282429536481) (Arowof w b 43046721)) (Ahalf3 (Aarms d 0 t) (Arowof w b 6561) (Arowof w b 43046721) (Arowof w b 282429536481)) = 0)
  --> ⊢ (long)
  by_cases e : Arow d 5 (Aleave d 1 s) = 0 <;> trits [e, row_zero, true_or, false_or, or_true]
end
end Sw.Stages
end

section -- Z.A.PGame
keep_only … (267 numbers) 
/-! One test, as a game that sees every trial. If its hypothesis is true, `worth` is a supermartingale. -/
namespace Sw.Play
open Numerics Mir Finset Chance Prob
set_option maxHeartbeats 200000
noncomputable section
attribute [local irreducible] Atrial Ajoin Arate mass
variable {X : Type} {tot : ℕ → Z3 → ℝ} {t a k m n v w : ℕ} {p : Words} {d : Draw} {f g : Draw → ℝ}
def loop (F : ℕ → X → X) (x : X) : ℕ → X
  | 0 => x
  | n + 1 => F n (loop F x n)
def Drift (F : X → Draw → X) (Φ Ψ : X → ℝ) : Prop := ∀ x, Simple (F x) ∧ Ex (fun d => Ψ (F x d)) ≤ Φ x
lemma drift_loop {F : ℕ → X → Draw → X} (Φ : ℕ → X → ℝ) (h : ∀ n, Drift (F n) (Φ n) (Φ (n + 1))) (n) :
    Drift (fun x d => loop (fun i x => F i x (part d i)) x n) (Φ 0) (Φ n) := fun x => by
  --> ⊢ Simple ((fun x d => loop (fun i x => F i x (part d i)) x n) x) ∧ (Ex fun d => Φ n ((fun x d => loop (fun i x => F i x (part d i)) x n) x d)) ≤ Φ 0 x
  have u (n) : Uses (fun _ => True) (· < n) fun d => loop (fun i x => F i x (part d i)) x n := n.rec (uses_const _ _ x) fun n ih =>
    uses_bind _ _ _ (fun x d => F n x (part d n)) (ih.mono (fun _ => id) fun _ => Nat.lt_succ_of_lt) fun x => uses_part _ _ n _ n.lt_succ_self (h n x).1
  --> u : ∀ (n : ℕ), Uses (fun x => True) (fun x => x < n) fun d => loop (fun i x => F i x (part d i)) x n
  refine ⟨(u n).simple, n.rec (Ex_const (Φ 0 x)).le fun n ih => ?_⟩
  --> ih : (Ex fun d => Φ n ((fun x d => loop (fun i x => F i x (part d i)) x n) x d)) ≤ Φ 0 x
  --> ⊢ (Ex fun d => Φ n.succ ((fun x d => loop (fun i x => F i x (part d i)) x n.succ) x d)) ≤ Φ 0 x
  let G (x e) := Φ (n + 1) (F n x e)
  exact (Ex_tail_part n _ (((u n).mono (fun _ => id) fun _ => ne_of_lt).map G) fun _ => (h n _).1.map _).trans_le
    ((Ex_mono (fun _ => (h n _).2) ((u n).simple.map (Ex <| G ·)) ((u n).simple.map _)).trans ih)
def found (d : Draw) : Words := (Atrial d 729, Atrial d 81, Atrial d 1, Atrial d 9)
def ifKept (a : ℕ) (d : Draw) (x : ℝ) : ℝ := if Atrial d 0 / 32 = a then Akeep d (Atrial d 0) * x else 0
def EK (a : ℕ) (f : Draw → ℝ) : ℝ := Ex fun d => ifKept a d (f d)
def points (k a : ℕ) (p : Words) (d : Draw) : ℕ := lane k (join (part d 0) a p (found d))
def pairs (k a : ℕ) : ℝ := EK a fun d => EK a (points k a (found d) ·)
def flow (t a : ℕ) : ℝ := EK a fun d => AFEE t 1 a (Atrial d 0 % 32)
def pay (t a v : ℕ) (p : Words) (d : Draw) : ℝ := (1 - ABET t a 1 ^ 2) * Anet t a (v % 32) (Atrial d 0 % 32) (points (Astat t) a p d)
def speed (t a : ℕ) : ℝ := flow t a - Aprice t a * √(pairs (Astat t) a)
def owed (t a v : ℕ) (p : Words) : ℝ := EK a (pay t a v p) / speed t a
def stake (t a v : ℕ) (p : Words) : ℝ := if v = 0 then 1 else owed t a v p
lemma EK_mul (c : ℝ) : EK a (fun d => c * f d) = c * EK a f := by simp only [EK, ifKept, ← Ex_const_mul, mul_ite, mul_zero, mul_left_comm]
lemma EK_mul' (c : ℝ) : EK a (fun d => f d * c) = EK a f * c := by simp only [mul_comm _ c, EK_mul]
lemma EK_nonneg (h : ∀ d, 0 ≤ f d) : 0 ≤ EK a f := Ex_nonneg fun d => ite_nonneg (mul_nonneg (Nat.cast_nonneg _) (h d)) le_rfl
lemma pairs_nonneg : 0 ≤ pairs k a := EK_nonneg fun _ => EK_nonneg fun _ => Nat.cast_nonneg _
/-- The event that waits in each class, and the wealth. -/
abbrev Purse := (ℕ → ℕ) × ℝ
abbrev Board := Purse × (ℕ → Words)
irreducible_def book (t x s : ℕ) (y : Purse) : Purse :=
  let w (a) := Await (y.1 a) x a
  (w, Awon t (y.2 * Afactor t x (y.1 (x / 32 % 4)) s) x (w 0 + w 1 + w 2))
def react (t : ℕ) (y : Board) (x s : ℕ) (p : Words) : Board := (book t x s y.1, fun a => if y.1.1 a = 0 then p else y.2 a)
def tick (t m : ℕ) (y : Board) (d : Draw) : Board :=
  let x := Aevent d (Atrial d 0) m
  react t y x (join (part d 0) (x / 32 % 4) (y.2 (x / 32 % 4)) (found d)) (found d)
def factor (t : ℕ) (y : Board) (d : Draw) : ℝ := let a := Atrial d 0 / 32
  if Akeep d (Atrial d 0) = 0 then AFEE t 0 a (Atrial d 0 % 32) else if y.1.1 a = 0 then 1 else pay t a (y.1.1 a) (y.2 a) d
def stakes (t : ℕ) (y : Board) : ℝ := ∏ a ∈ range 3, stake t a (y.1.1 a) (y.2 a)
def worth (t m : ℕ) (y : Board) : ℝ := if y.1.2 ≤ 0 then 1000000000 else y.1.2 * Real.exp (m * AEPS t) * stakes t y
def game (t : ℕ) (d : Draw) : ℕ → Board := loop (fun k y => loop (fun i y => tick t (Atrials * k + i) y (part (part d k) i)) y Atrials) ((0, 1), 0)
variable (S : Share)
include S
keep_only … (35 numbers)  in
lemma event_facts (d m) : let x := Aevent d (Atrial d 0) m; x % 32 = Atrial d 0 % 32 ∧ x / 32 % 4 = Atrial d 0 / 32 ∧ Atrial d 0 / 32 < 3 ∧
    (Akeep d (Atrial d 0) = 0 ∧ x / 32 % 8 < 4 ∨ Akeep d (Atrial d 0) = 1 ∧ x / 32 % 8 = 4 + Atrial d 0 / 32 ∧ x / 256 = m) := by
  have := S.lt d
  --> this : Atrial d 0 < 96
  simp only [Aevent, Akeep]
  split_ifs <;> omega
keep_only … (98 numbers)  in
lemma Ex_keep (hf : Uses (fun _ => True) (· ≠ 1) f) : Ex (fun d => Akeep d (Atrial d 0) * f d) = Ex fun d => (Atrial d 0 % 32 : ℕ) / 31 * f d := by
  have := S.reads
  --> this : ∀ (m : ℕ), Uses (fun x => True) (fun x => False) fun x => Atrial x m
  refine (Ex_tail_part 1 fun d e => (if randint e 0 31 < Atrial d 0 % 32 then 1 else 0 : ℕ) * f d).trans (Ex_congr fun d => ?_)
  --> d : Draw
  --> ⊢ (Ex fun e => ↑(if randint e 0 31 < Atrial d 0 % 32 then 1 else 0) * f d) = ↑(Atrial d 0 % 32) / 31 * f d
  rw [Ex_mul_const, Ex_randint 0 31 fun r => (if r < Atrial d 0 % 32 then 1 else 0 : ℕ)]
  --> ⊢ (avg 31 fun r => ↑(if r < Atrial d 0 % 32 then 1 else 0)) * f d = ↑(Atrial d 0 % 32) / 31 * f d
  simp [avg_coin (n := 31) (k := Atrial d 0 % 32) (by omega) (by omega)]
lemma le_EK (a) {f : Words → ℝ} (h : ∀ p, 0 ≤ f p) : Arate * mass a f ≤ EK a.val fun d => f (found d) := by
  have e := Ex_keep S (f := fun d => if Atrial d 0 / 32 = a.val then f (found d) else 0) (by uses [S.reads])
  --> e : (Ex fun d => ↑(Akeep d (Atrial d 0)) * if Atrial d 0 / 32 = ZMod.val a then f (found d) else 0) = Ex fun d => ↑(Atrial d 0 % 32) / 31 * if Atrial d 0 / 32 = ZMod.val a then f (found d) else 0
  simp only [mul_ite_zero] at e
  --> e : (Ex fun d => if Atrial d 0 / 32 = ZMod.val a then ↑(Akeep d (Atrial d 0)) * f (found d) else 0) = Ex fun d => if Atrial d 0 / 32 = ZMod.val a then ↑(Atrial d 0 % 32) / 31 * f (found d) else 0
  exact (S.le a f h).trans e.ge
keep_only … (63 numbers)  in
lemma Ex_fee : Ex (fun d => AFEE t (Akeep d (Atrial d 0)) (Atrial d 0 / 32) (Atrial d 0 % 32)) = 1 := by
  have := S.reads
  --> this : ∀ (m : ℕ), Uses (fun x => True) (fun x => False) fun x => Atrial x m
  simp only [AFEE, mul_comm (ABET ..), sub_mul]
  --> ⊢ (Ex fun d => 1 + (↑(Akeep d (Atrial d 0)) * ABET t (Atrial d 0 / 32) 0 - ↑(Atrial d 0 % 32) / 31 * ABET t (Atrial d 0 / 32) 0)) = 1
  rw [Ex_add, Ex_sub, Ex_keep S (by uses)]
  --> ⊢ (Ex fun d => 1) + ((Ex fun d => …) - Ex fun d => ↑(Atrial d 0 % 32) / 31 * ABET t (Atrial d 0 / 32) 0) = 1
  simp
keep_only … (59 numbers)  in
lemma tick_cash (t m y d) : let z := tick t m y d; let g := y.1.2 * factor t y d
    z.1.2 = g ∨ z.1.2 = 0 ∧ stakes t z = 1 ∧ 1000000000 ≤ g * Real.exp ((m + 1 : ℕ) * AEPS t) := by
  obtain ⟨hw, ha, -, h⟩ := event_facts S d m
  --> hw : Aevent d (Atrial d 0) m % 32 = Atrial d 0 % 32
  --> ha : Aevent d (Atrial d 0) m / 32 % 4 = Atrial d 0 / 32
  --> h : Akeep d (Atrial d 0) = 0 ∧ Aevent d (Atrial d 0) m / 32 % 8 < 4 ∨ Akeep d (Atrial d 0) = 1 ∧ Aevent d (Atrial d 0) m / 32 % 8 = 4 + Atrial d 0 / 32 ∧ Aevent d (Atrial d 0) m / 256 = m
  simp only [tick, react, book_def, ha, Awon]
  generalize Aevent d (Atrial d 0) m = x at hw ha h
  --> x : ℕ;  hw : x % 32 = Atrial d 0 % 32;  ha : x / 32 % 4 = Atrial d 0 / 32
  --> h : Akeep d (Atrial d 0) = 0 ∧ x / 32 % 8 < 4 ∨ Akeep d (Atrial d 0) = 1 ∧ x / 32 % 8 = 4 + Atrial d 0 / 32 ∧ x / 256 = m
  --> ⊢ (long)
  rw [show Afactor t x _ _ = factor t y d by
    simp only [Afactor, hw, ha, show x / 32 % 8 < 4 ↔ Akeep d (Atrial d 0) = 0 by omega]; /-> ⊢ (if Akeep d (Atrial d 0) = 0 then AFEE t 0 (Atrial d 0 / 32) (Atrial d 0 % 32) else if y.1.1 (Atrial d 0 / 32) = 0 then 1 else (1 - ABET t (Atrial d 0 / 32) 1 ^ 2) * Anet t (Atrial d 0 / 32) (y.1.1 (Atrial d 0 / 32) % 32) (Atrial d 0 % 32) (join (part d 0) (Atrial d 0 / 32) (y.2 (Atrial d 0 / 32)) (found d) / 1024 ^ Astat t % 1024)) = factor t y d -/ rfl]
  split_ifs with k
  --> k : x / 32 % 8 ≥ 4 ∧ Await (y.1.1 0) x 0 + Await (y.1.1 1) x 1 + Await (y.1.1 2) x 2 = 0 ∧ 1000000000 ≤ y.1.2 * factor t y d * Real.exp (↑(x / 256 + 1) * AEPS t)
  --> ⊢ 0 = y.1.2 * factor t y d ∨ 0 = 0 ∧ stakes t ((fun a => Await (y.1.1 a) x a, 0), fun a => if y.1.1 a = 0 then found d else y.2 a) = 1 ∧ 1000000000 ≤ y.1.2 * factor t y d * Real.exp (↑(m + 1) * AEPS t)
  · refine .inr ⟨rfl, prod_eq_one fun a l => if_pos ?_, (show x / 256 = m by omega) ▸ k.2.2⟩
    --> a : ℕ;  l : a ∈ range 3
    --> ⊢ ((fun a => Await (y.1.1 a) x a, 0), fun a => if y.1.1 a = 0 then found d else y.2 a).1.1 a = 0
    obtain rfl | rfl | rfl : a = 0 ∨ a = 1 ∨ a = 2 := by rw [mem_range] at l; /-> l : a < 3 -/ omega
    --> ⊢ ((fun a => Await (y.1.1 a) x a, 0), fun a => if y.1.1 a = 0 then found d else y.2 a).1.1 0 = 0
    all_goals dsimp only; omega
  --> k : ¬(x / 32 % 8 ≥ 4 ∧ Await (y.1.1 0) x 0 + Await (y.1.1 1) x 1 + Await (y.1.1 2) x 2 = 0 ∧ 1000000000 ≤ y.1.2 * factor t y d * Real.exp (↑(x / 256 + 1) * AEPS t))
  --> ⊢ y.1.2 * factor t y d = y.1.2 * factor t y d ∨ y.1.2 * factor t y d = 0 ∧ stakes t ((fun a => Await (y.1.1 a) x a, y.1.2 * factor t y d), fun a => if y.1.1 a = 0 then found d else y.2 a) = 1 ∧ 1000000000 ≤ y.1.2 * factor t y d * Real.exp (↑(m + 1) * AEPS t)
  · exact .inl rfl
keep_only … (131 numbers)  in
lemma tick_stakes (y d) : factor t y d * stakes t (tick t m y d) = stakes t y * AFEE t (Akeep d (Atrial d 0)) (Atrial d 0 / 32) (Atrial d 0 % 32) +
    ∑ a ∈ range 3, ifKept a d ((∏ b ∈ (range 3).erase a, stake t b (y.1.1 b) (y.2 b)) *
      (if y.1.1 a = 0 then owed t a (Atrial d 0) (found d) else pay t a (y.1.1 a) (y.2 a) d) - stakes t y * AFEE t 1 a (Atrial d 0 % 32)) := by
  obtain ⟨hw, -, ha, h⟩ := event_facts S d m
  --> hw : Aevent d (Atrial d 0) m % 32 = Atrial d 0 % 32;  ha : Atrial d 0 / 32 < 3
  --> h : Akeep d (Atrial d 0) = 0 ∧ Aevent d (Atrial d 0) m / 32 % 8 < 4 ∨ Akeep d (Atrial d 0) = 1 ∧ Aevent d (Atrial d 0) m / 32 % 8 = 4 + Atrial d 0 / 32 ∧ Aevent d (Atrial d 0) m / 256 = m
  rw [← mem_range] at ha
  --> ha : Atrial d 0 / 32 ∈ range 3
  simp only [factor, stakes, tick, react, book_def, ifKept, sum_ite_eq, if_pos ha]
  generalize Aevent d (Atrial d 0) m = x at hw h
  --> x : ℕ;  hw : x % 32 = Atrial d 0 % 32
  --> h : Akeep d (Atrial d 0) = 0 ∧ x / 32 % 8 < 4 ∨ Akeep d (Atrial d 0) = 1 ∧ x / 32 % 8 = 4 + Atrial d 0 / 32 ∧ x / 256 = m
  --> ⊢ (long)
  generalize Atrial d 0 / 32 = a at ha h
  --> a : ℕ;  ha : a ∈ range 3
  --> h : Akeep d (Atrial d 0) = 0 ∧ x / 32 % 8 < 4 ∨ Akeep d (Atrial d 0) = 1 ∧ x / 32 % 8 = 4 + a ∧ x / 256 = m
  --> ⊢ (long)
  have same (b) (k : x / 32 % 8 ≠ 4 + b) (v q p) : stake t b (Await v x b) (if v = 0 then q else p) = stake t b v p := by
    by_cases v = 0 <;> simp only [Await, if_pos k, stake, *, if_true, if_false]
  obtain ⟨k, h⟩ | ⟨k, h, -⟩ := h
  --> k : Akeep d (Atrial d 0) = 0;  h : x / 32 % 8 < 4  ⊢ (long)
  · rw [prod_congr rfl fun b _ => same b (by omega) .., k]
    --> ⊢ (if 0 = 0 then AFEE t 0 a (Atrial d 0 % 32) else if y.1.1 a = 0 then 1 else pay t a (y.1.1 a) (y.2 a) d) * ∏ b ∈ range 3, stake t b (y.1.1 b) (y.2 b) = (∏ a ∈ range 3, stake t a (y.1.1 a) (y.2 a)) * AFEE t 0 a (Atrial d 0 % 32) + ↑0 * (((∏ a ∈ (range 3).erase a, stake t a (y.1.1 a) (y.2 a)) * …) - (∏ a ∈ range 3, stake t a (y.1.1 a) (y.2 a)) * AFEE t 1 a (Atrial d 0 % 32))
    simp [mul_comm]
  --> k : Akeep d (Atrial d 0) = 1;  h : x / 32 % 8 = 4 + a  ⊢ (long)
  simp only [← mul_prod_erase _ _ ha, k, one_ne_zero, if_false, Nat.cast_one]
  rw [prod_congr rfl fun b l => same b (by have := ne_of_mem_erase l; omega) .., Await, if_neg (not_not.2 h)]
  generalize ∏ b ∈ (range 3).erase a, stake t b (y.1.1 b) (y.2 b) = P
  --> P : ℝ
  --> ⊢ (if y.1.1 a = 0 then 1 else pay t a (y.1.1 a) (y.2 a) d) * (stake t a (if y.1.1 a = 0 then x else 0) (if y.1.1 a = 0 then found d else y.2 a) * P) = stake t a (y.1.1 a) (y.2 a) * P * AFEE t 1 a (Atrial d 0 % 32) + 1 * ((P * …) - stake t a (y.1.1 a) (y.2 a) * P * AFEE t 1 a (Atrial d 0 % 32))
  split_ifs with e <;> simp only [stake, e, show x ≠ 0 by omega, if_true, if_false]
  --> e : y.1.1 a = 0
  --> ⊢ 1 * (owed t a x (found d) * P) = 1 * P * AFEE t 1 a (Atrial d 0 % 32) + 1 * (P * owed t a (Atrial d 0) (found d) - 1 * P * AFEE t 1 a (Atrial d 0 % 32))
  · unfold owed pay
    --> ⊢ 1 * ((EK a fun d_1 => (1 - ABET t a 1 ^ 2) * Anet t a (x % 32) (Atrial d_1 0 % 32) (points (Astat t) a (found d) d_1)) / speed t a * P) = … + 1 * (P * ((EK a fun d_1 => (1 - ABET t a 1 ^ 2) * Anet t a (Atrial d 0 % 32) (Atrial d_1 0 % 32) (points (Astat t) a (found d) d_1)) / speed t a) - …)
    rw [hw]
    --> ⊢ 1 * (… / speed t a * P) = … + 1 * (P * ((EK a fun d_1 => (1 - ABET t a 1 ^ 2) * Anet t a (Atrial d 0 % 32) (Atrial d_1 0 % 32) (points (Astat t) a (found d) d_1)) / speed t a) - 1 * P * AFEE t 1 a (Atrial d 0 % 32))
    ring
  --> e : ¬y.1.1 a = 0
  --> ⊢ pay t a (y.1.1 a) (y.2 a) d * (1 * P) = owed t a (y.1.1 a) (y.2 a) * P * AFEE t 1 a (Atrial d 0 % 32) + 1 * (P * pay t a (y.1.1 a) (y.2 a) d - owed t a (y.1.1 a) (y.2 a) * P * AFEE t 1 a (Atrial d 0 % 32))
  · ring
lemma EK_sub (hf : autoParam (Simple f) _root_.cfc_id._auto_1) (hg : autoParam (Simple g) _root_.cfc_id._auto_1) : EK a (fun d => f d - g d) = EK a f - EK a g := by
  have := S.reads
  --> this : ∀ (m : ℕ), Uses (fun x => True) (fun x => False) fun x => Atrial x m
  rw [EK, EK, EK, ← Ex_sub]
  --> ⊢ (Ex fun d => ifKept a d (f d - g d)) = Ex fun d => ifKept a d (f d) - ifKept a d (g d)
  simp only [ifKept, ite_sub_ite, mul_sub, sub_self]
variable (J : Join tot) [OkPlay]
include J
keep_only … (96 numbers)  in
lemma le_pairs (a) : Arate ^ 2 * (mass a fun p => mass a fun q => Ex fun d => lane k (join d a.val p q)) ≤ pairs k a.val := by
  have := S.reads
  --> this : ∀ (m : ℕ), Uses (fun x => True) (fun x => False) fun x => Atrial x m
  have := J.simple
  --> this : ∀ (a : ℕ) (p q : Words), Simple fun x => join x a p q
  have r := OkPlay.enough.1.le
  --> r : 0 ≤ Arate
  have lin (f) : Arate * mass a f = mass a fun p => Arate * f p := by simp only [mass, mul_sum, mul_left_comm Arate]
  have pos (f : Words → ℝ) (h : ∀ p, 0 ≤ f p) : 0 ≤ mass a f := by
    unfold mass
    --> ⊢ 0 ≤ ∑ x, ∑ b, ∑ y, ∑ u, ∑ v, torus a b (pad x) (pad y) (pad u) (pad v) * f (words b (pad x) (pad y) (pad u) (pad v))
    iterate 5 refine Fintype.sum_nonneg (Pi.le_def.2 fun _ => ?_)
    --> x✝⁴ : Fin 22 → Dom;  x✝² x✝¹ x✝ : Strip
    --> ⊢ 0 x✝ ≤ torus a x✝³ (pad x✝⁴) (pad x✝²) (pad x✝¹) (pad x✝) * f (words x✝³ (pad x✝⁴) (pad x✝²) (pad x✝¹) (pad x✝))
    exact mul_nonneg torus_nonneg (h _)
  have u (f : Words → ℝ) : Simple fun d => ifKept a.val d (f (found d)) := by uses
  rw [sq, mul_assoc, lin]
  --> ⊢ (Arate * mass a fun p => Arate * …) ≤ pairs k (ZMod.val a)
  refine (le_EK S a fun p => mul_nonneg r (pos _ fun _ => Ex_nonneg fun _ => Nat.cast_nonneg _)).trans ?_
  --> ⊢ (EK (ZMod.val a) fun d => Arate * mass a fun x => Ex fun x_1 => ↑(lane k (join x_1 (ZMod.val a) (found d) x))) ≤ pairs k (ZMod.val a)
  unfold pairs EK
  --> ⊢ (Ex fun d => ifKept (ZMod.val a) d ((fun d => …) d)) ≤ Ex fun d => ifKept (ZMod.val a) d ((fun d => Ex fun d_1 => ifKept (ZMod.val a) d_1 ((fun x => ↑(points k (ZMod.val a) (found d) x)) d_1)) d)
  refine Ex_mono (fun d => ?_) (u fun p => Arate * mass a fun q => Ex fun d => lane k (join d a.val p q)) (u fun p => Ex fun d => ifKept a.val d (points k a.val p d))
  --> d : Draw
  --> ⊢ ifKept (ZMod.val a) d ((fun d => Arate * mass a fun x => Ex fun x_1 => ↑(lane k (join x_1 (ZMod.val a) (found d) x))) d) ≤ ifKept (ZMod.val a) d ((fun d => Ex fun d_1 => ifKept (ZMod.val a) d_1 ((fun x => ↑(points k (ZMod.val a) (found d) x)) d_1)) d)
  beta_reduce
  --> ⊢ ifKept (ZMod.val a) d (Arate * …) ≤ ifKept (ZMod.val a) d (Ex fun d_1 => ifKept (ZMod.val a) d_1 ↑(points k (ZMod.val a) (found d) d_1))
  generalize found d = p
  --> p : Words
  --> ⊢ ifKept (ZMod.val a) d (Arate * mass a fun x => Ex fun x_1 => ↑(lane k (join x_1 (ZMod.val a) p x))) ≤ ifKept (ZMod.val a) d (Ex fun d => ifKept (ZMod.val a) d ↑(points k (ZMod.val a) p d))
  rw [ifKept, ifKept, ← ite_zero_mul, ← ite_zero_mul]
  --> ⊢ (if Atrial d 0 / 32 = ZMod.val a then ↑(Akeep d (Atrial d 0)) else 0) * … ≤ (if Atrial d 0 / 32 = ZMod.val a then ↑(Akeep d (Atrial d 0)) else 0) * Ex …
  refine mul_le_mul_of_nonneg_left ((le_EK S a fun _ => Ex_nonneg fun _ => Nat.cast_nonneg _).trans_eq ?_) (by positivity)
  --> ⊢ (EK (ZMod.val a) fun d => Ex fun x => ↑(lane k (join x (ZMod.val a) p (found d)))) = …
  refine (Ex_congr fun d => ?_).trans (Ex_tail_part 0 fun d e => ifKept a.val d (lane k (join e a.val p (found d)))).symm
  --> ⊢ ifKept (ZMod.val a) d ((fun d => …) d) = Ex fun e => ifKept (ZMod.val a) d ↑(lane k (join e (ZMod.val a) p (found d)))
  simp only [ifKept, ← ite_zero_mul, Ex_const_mul]
variable (ht : t < 14)
include ht
omit S in
lemma pay_pos (ha : a < 3) {v p d} : 0 < pay t a v p d := by
  obtain ⟨s0, s1, -, h⟩ := OkPlay.bets t ht a ha
  --> s0 : 0 ≤ ABET t a 1;  s1 : ABET t a 1 < 1
  --> h : ∀ v < 32, ∀ w < 32, 0 < AFEE t 0 a v ∧ 0 < AFEE t 1 a v ∧ 0 < Anet t a v w AN
  refine mul_pos (sub_pos.2 (pow_lt_one₀ s0 s1 two_ne_zero)) ((h (v % 32) (by omega) (Atrial d 0 % 32) (by omega)).2.2.trans_le ?_)
  --> ⊢ Anet t a (v % 32) (Atrial d 0 % 32) AN ≤ Anet t a (v % 32) (Atrial d 0 % 32) (points (Astat t) a p d)
  exact sub_le_sub_left (mul_le_mul_of_nonneg_left (Nat.cast_le.2 (J.le ..)) (sq_nonneg _)) _
keep_only … (160 numbers)  in
lemma speed_facts (ha : a < 3) : 0 ≤ speed t a ∧
    ∀ v p, EK a (fun d => if v = 0 then owed t a (Atrial d 0) (found d) else pay t a v p d) ≤ speed t a * stake t a v p := by
  have := S.reads
  --> this : ∀ (m : ℕ), Uses (fun x => True) (fun x => False) fun x => Atrial x m
  have := J.simple
  --> this : ∀ (a : ℕ) (p q : Words), Simple fun x => join x a p q
  obtain ⟨s0, s1, k0, h⟩ := OkPlay.bets t ht a ha
  --> s0 : 0 ≤ ABET t a 1;  s1 : ABET t a 1 < 1;  k0 : 0 ≤ ABET t a 2
  --> h : ∀ v < 32, ∀ w < 32, 0 < AFEE t 0 a v ∧ 0 < AFEE t 1 a v ∧ 0 < Anet t a v w AN
  have G0 : 0 ≤ flow t a := EK_nonneg fun _ => (h _ (by omega) 0 (by omega)).2.1.le
  have c0 := sub_pos.2 (pow_lt_one₀ s0 s1 two_ne_zero)
  --> c0 : 0 < 1 - ABET t a 1 ^ 2
  have e (v p) : EK a (pay t a v p) = (1 - ABET t a 1 ^ 2) * (AFEE t 1 a (v % 32) * flow t a - ABET t a 2 ^ 2 * EK a (points (Astat t) a p ·)) := by
    unfold pay Anet
    --> ⊢ (EK a fun d => (1 - ABET t a 1 ^ 2) * have zzkAnet := zzcold zzG zzG zzG zzG zzG zzG zzG zzG zzG zzG zzG zzG zzG zzG zzG zzG zzG zzG zzG zzG zzG zzG zzG zzG zzG zzG zzG zzG zzG zzG zzG zzG zzG zzG zzG zzG zzG zzG; AFEE t 1 a (v % 32) * AFEE t 1 a (Atrial d 0 % 32) - ABET t a 2 ^ 2 * ↑(points (Astat t) a p d)) = …
    rw [EK_mul, EK_sub S, EK_mul, EK_mul, flow]
  obtain ⟨y, y0, hr, hy⟩ : ∃ y ≥ 0, speed t a = flow t a - ABET t a 1 * y ∧
      EK a (fun d => EK a (pay t a (Atrial d 0) (found d))) = (1 - ABET t a 1 ^ 2) * (flow t a ^ 2 - y ^ 2) := by
    refine ⟨_, mul_nonneg k0 (Real.sqrt_nonneg _), congrArg _ (mul_assoc ..), ?_⟩
    --> ⊢ … = (1 - ABET t a 1 ^ 2) * (flow t a ^ 2 - (ABET t a 2 * √(pairs (Astat t) a)) ^ 2)
    simp only [e]
    --> ⊢ (EK a fun d => (1 - ABET t a 1 ^ 2) * (AFEE t 1 a (Atrial d 0 % 32) * flow t a - ABET t a 2 ^ 2 * EK a fun x => ↑(points (Astat t) a (found d) x))) = …
    rw [EK_mul, EK_sub S, EK_mul', EK_mul, mul_pow, Real.sq_sqrt pairs_nonneg, sq (flow t a)]
    --> ⊢ (1 - ABET t a 1 ^ 2) * ((EK a fun d => AFEE t 1 a (Atrial d 0 % 32)) * flow t a - ABET t a 2 ^ 2 * EK a fun d => …) = (1 - ABET t a 1 ^ 2) * (flow t a * flow t a - ABET t a 2 ^ 2 * pairs (Astat t) a)
    rfl
  have le := le_of_sq_le_sq (sub_nonneg.1 (nonneg_of_mul_nonneg_right (hy ▸ EK_nonneg fun _ => EK_nonneg fun _ => (pay_pos J ht ha).le) c0)) G0
  --> le : y ≤ flow t a
  have r0 : (1 - ABET t a 1) * flow t a ≤ speed t a := by linear_combination ABET t a 1 * le - hr
  have r1 := (mul_nonneg (sub_pos.2 s1).le G0).trans r0
  --> r1 : 0 ≤ speed t a
  refine ⟨r1, fun v p => ?_⟩
  --> v : ℕ;  p : Words
  unfold stake owed
  --> ⊢ (EK a fun d => if v = 0 then EK a (pay t a (Atrial d 0) (found d)) / speed t a else pay t a v p d) ≤ speed t a * if v = 0 then 1 else EK a (pay t a v p) / speed t a
  split_ifs
  --> h✝ : v = 0  ⊢ (EK a fun d => EK a (pay t a (Atrial d 0) (found d)) / speed t a) ≤ speed t a * 1
  · simp only [div_eq_mul_inv, EK_mul', hy]
    --> ⊢ (1 - ABET t a 1 ^ 2) * (flow t a ^ 2 - y ^ 2) * (speed t a)⁻¹ ≤ speed t a * 1
    exact mul_inv_le_of_le_mul₀ r1 (by rwa [mul_one]) (by rw [hr]; /-> ⊢ (1 - ABET t a 1 ^ 2) * (flow t a ^ 2 - y ^ 2) ≤ (flow t a - ABET t a 1 * y) * 1 * (flow t a - ABET t a 1 * y) -/ linear_combination sq_nonneg (ABET t a 1 * flow t a - y))
  --> h✝ : ¬v = 0  ⊢ (EK a fun d => pay t a v p d) ≤ speed t a * (EK a (pay t a v p) / speed t a)
  refine (mul_div_cancel_of_imp' fun z => le_antisymm ?_ (EK_nonneg fun _ => (pay_pos J ht ha).le)).ge
  --> z : speed t a = 0  ⊢ (EK a fun x => pay t a v p x) ≤ 0
  rw [e, (nonpos_of_mul_nonpos_right (z ▸ r0) (sub_pos.2 s1)).antisymm G0, mul_zero]
  --> ⊢ (1 - ABET t a 1 ^ 2) * (0 - ABET t a 2 ^ 2 * EK a fun x => ↑(points (Astat t) a p x)) ≤ 0
  exact mul_nonpos_of_nonneg_of_nonpos c0.le (sub_nonpos.2 (mul_nonneg (sq_nonneg _) (EK_nonneg fun _ => Nat.cast_nonneg _)))
lemma stake_nonneg (ha : a ∈ range 3) : 0 ≤ stake t a v p :=
  ite_nonneg zero_le_one (div_nonneg (EK_nonneg fun _ => (pay_pos J ht (mem_range.1 ha)).le) (speed_facts S J ht (mem_range.1 ha)).1)
variable (null : AEPS t ≤ ∑ a ∈ range 3, Aprice t a * √(pairs (Astat t) a))
include null
keep_only … (109 numbers)  in
lemma Ex_stakes (y) : Ex (fun d => factor t y d * stakes t (tick t m y d)) ≤ stakes t y * Real.exp (-AEPS t) := by
  have := S.reads
  --> this : ∀ (m : ℕ), Uses (fun x => True) (fun x => False) fun x => Atrial x m
  have := J.simple
  --> this : ∀ (a : ℕ) (p q : Words), Simple fun x => join x a p q
  refine le_trans ?_ (mul_le_mul_of_nonneg_left ((sub_le_sub_left null 1).trans (Real.one_sub_le_exp_neg _)) (prod_nonneg fun _ => stake_nonneg S J ht))
  --> ⊢ … ≤ stakes t y * (1 - ∑ a ∈ range 3, Aprice t a * √(pairs (Astat t) a))
  simp only [tick_stakes S]
  --> ⊢ (Ex fun d => stakes t y * AFEE t (Akeep d (Atrial d 0)) (Atrial d 0 / 32) (Atrial d 0 % 32) + ∑ a ∈ range 3, ifKept a d (((∏ b ∈ (range 3).erase a, stake t b (y.1.1 b) (y.2 b)) * if y.1.1 a = 0 then owed t a (Atrial d 0) (found d) else pay t a (y.1.1 a) (y.2 a) d) - stakes t y * AFEE t 1 a (Atrial d 0 % 32))) ≤ …
  rw [Ex_add, Ex_sum, Ex_const_mul, Ex_fee S, sub_eq_add_neg 1, ← sum_neg_distrib, mul_add, mul_sum]
  --> ⊢ (stakes t y * 1 + ∑ i ∈ range 3, Ex fun d => ifKept i d (((∏ b ∈ (range 3).erase i, stake t b (y.1.1 b) (y.2 b)) * if y.1.1 i = 0 then owed t i (Atrial d 0) (found d) else pay t i (y.1.1 i) (y.2 i) d) - stakes t y * AFEE t 1 i (Atrial d 0 % 32))) ≤ stakes t y * 1 + ∑ i ∈ range 3, stakes t y * -(Aprice t i * √(pairs (Astat t) i))
  refine add_le_add le_rfl (sum_le_sum fun a ha => (EK_sub S).trans_le ?_)
  --> a : ℕ;  ha : a ∈ range 3
  --> ⊢ ((EK a fun d => (∏ b ∈ (range 3).erase a, stake t b (y.1.1 b) (y.2 b)) * if y.1.1 a = 0 then owed t a (Atrial d 0) (found d) else pay t a (y.1.1 a) (y.2 a) d) - EK a fun d => stakes t y * AFEE t 1 a (Atrial d 0 % 32)) ≤ stakes t y * -(Aprice t a * √(pairs (Astat t) a))
  rw [EK_mul, EK_mul, ← flow, stakes, ← mul_prod_erase _ _ ha]
  --> ⊢ (… * EK a fun d => …) - (stake t a (y.1.1 a) (y.2 a) * ∏ x ∈ (range 3).erase a, stake t x (y.1.1 x) (y.2 x)) * flow t a ≤ (stake t a (y.1.1 a) (y.2 a) * ∏ x ∈ (range 3).erase a, stake t x (y.1.1 x) (y.2 x)) * …
  have k := mul_le_mul_of_nonneg_left ((speed_facts S J ht (mem_range.1 ha)).2 (y.1.1 a) (y.2 a))
    (a := ∏ b ∈ (range 3).erase a, stake t b (y.1.1 b) (y.2 b)) (prod_nonneg fun _ k => stake_nonneg S J ht (mem_of_mem_erase k))
  --> k : ((∏ b ∈ (range 3).erase a, stake t b (y.1.1 b) (y.2 b)) * EK a fun d => if y.1.1 a = 0 then owed t a (Atrial d 0) (found d) else pay t a (y.1.1 a) (y.2 a) d) ≤ (∏ b ∈ (range 3).erase a, stake t b (y.1.1 b) (y.2 b)) * (speed t a * stake t a (y.1.1 a) (y.2 a))
  rw [speed] at k
  --> k : … ≤ … * ((flow t a - Aprice t a * √(pairs (Astat t) a)) * stake t a (y.1.1 a) (y.2 a))
  linear_combination k
keep_only … (133 numbers)  in
lemma drift_tick (m) : Drift (tick t m) (worth t m) (worth t (m + 1)) := fun y => by
  --> ⊢ Simple (tick t m y) ∧ (Ex fun d => worth t (m + 1) (tick t m y d)) ≤ worth t m y
  have := S.reads
  --> this : ∀ (m : ℕ), Uses (fun x => True) (fun x => False) fun x => Atrial x m
  have := J.simple
  --> this : ∀ (a : ℕ) (p q : Words), Simple fun x => join x a p q
  have u : Simple (tick t m y) := by uses
  have pos (d) : 0 < factor t y d := by
    have ha := (event_facts S d 0).2.2.1
    --> ha : Atrial d 0 / 32 < 3
    exact ite_pos ((OkPlay.bets t ht _ ha).2.2.2 _ (by omega) 0 (by omega)).1 (ite_pos one_pos (pay_pos J ht ha))
  refine ⟨u, ?_⟩
  --> ⊢ (Ex fun d => worth t (m + 1) (tick t m y d)) ≤ worth t m y
  obtain g | g := le_or_gt y.1.2 0
  --> g : y.1.2 ≤ 0
  · refine Ex_le (fun d => ((if_pos ?_).trans (if_pos g).symm).le) (u.map _)
    --> d : Draw  ⊢ (tick t m y d).1.2 ≤ 0
    exact (tick_cash S t m y d).elim (·.trans_le (mul_nonpos_of_nonpos_of_nonneg g (pos d).le)) (·.1.le)
  --> g : 0 < y.1.2
  refine (Ex_mono (fun d => ?_) (u.map _) ?_).trans ((Ex_const_mul (y.1.2 * Real.exp ((m + 1 : ℕ) * AEPS t))).trans_le
    ((mul_le_mul_of_nonneg_left (Ex_stakes (m := m) S J ht null y) (by positivity)).trans_eq ?_))
  --> d : Draw
  --> ⊢ worth t (m + 1) (tick t m y d) ≤ y.1.2 * Real.exp (↑(m + 1) * AEPS t) * (factor t y d * stakes t (tick t m y d))
  · obtain e | ⟨e, k, l⟩ := tick_cash S t m y d <;> rw [worth, e]
    --> e : (tick t m y d).1.2 = y.1.2 * factor t y d
    --> ⊢ (if y.1.2 * factor t y d ≤ 0 then 1000000000 else y.1.2 * factor t y d * Real.exp (↑(m + 1) * AEPS t) * stakes t (tick t m y d)) ≤ …
    · exact (if_neg (mul_pos g (pos d)).not_ge).trans_le (le_of_eq (by ring))
    --> e : (tick t m y d).1.2 = 0;  k : stakes t (tick t m y d) = 1
    --> l : 1000000000 ≤ y.1.2 * factor t y d * Real.exp (↑(m + 1) * AEPS t)
    --> ⊢ (if 0 ≤ 0 then 1000000000 else 0 * Real.exp (↑(m + 1) * AEPS t) * stakes t (tick t m y d)) ≤ …
    · rwa [if_pos le_rfl, k, mul_one, mul_right_comm]
  --> ⊢ Simple fun d => y.1.2 * Real.exp (↑(m + 1) * AEPS t) * (factor t y d * stakes t (tick t m y d))
  · uses
  --> ⊢ y.1.2 * Real.exp (↑(m + 1) * AEPS t) * (stakes t y * Real.exp (-AEPS t)) = worth t m y
  · rw [worth, if_neg g.not_ge, Nat.cast_succ, add_one_mul, Real.exp_add, Real.exp_neg]
    --> ⊢ y.1.2 * (Real.exp (↑m * AEPS t) * Real.exp (AEPS t)) * (stakes t y * (Real.exp (AEPS t))⁻¹) = y.1.2 * Real.exp (↑m * AEPS t) * stakes t y
    field
keep_only … (75 numbers)  in
lemma rare (n) : 1000000000 * Pr (fun d => (game t d n).1.2 ≤ 0) ≤ 1 := by
  obtain ⟨u, le⟩ := drift_loop (fun k => worth t (Atrials * k))
    (fun k => drift_loop (fun i => worth t (Atrials * k + i)) (fun i => drift_tick S J ht null _) Atrials) n ((0, 1), 0)
  --> u : Simple ((fun x d => loop (fun i x => loop (fun i_1 x => tick t (Atrials * i + i_1) x (part (part d i) i_1)) x Atrials) x n) ((0, 1), 0))
  --> le : (Ex fun d => worth t (Atrials * n) ((fun x d => loop (fun i x => loop (fun i_1 x => tick t (Atrials * i + i_1) x (part (part d i) i_1)) x Atrials) x n) ((0, 1), 0) d)) ≤ worth t (Atrials * 0) ((0, 1), 0)
  refine (markov (fun d => ?_) (fun d h => (if_pos h).ge) (u.map (worth t _))).trans (le.trans (by simp [worth, stakes, stake, zero_lt_one.not_ge]))
  --> d : Draw  ⊢ (long)
  split_ifs with h
  --> h : ((fun x d => loop (fun i x => loop (fun i_1 x => tick t (Atrials * i + i_1) x (part (part d i) i_1)) x Atrials) x n) ((0, 1), 0) d).1.2 ≤ 0
  --> ⊢ 0 ≤ 1000000000
  exacts [by norm_num, mul_nonneg (mul_nonneg (le_of_not_ge h) (Real.exp_nonneg _)) (prod_nonneg fun _ => stake_nonneg S J ht)]
end
end Sw.Play
end

section -- Z.A.Play
keep_only … (319 numbers) 
/-! `Aplay` plays the 14 games, skipping the trials that fail. Winning them all gives the bounds. -/
namespace Sw.Play
open Numerics Mir Finset Chance Prob
set_option maxHeartbeats 400000
noncomputable section
attribute [local irreducible] Atrial Ajoin Arate mass
variable {tot : ℕ → Z3 → ℝ} {t k m n : ℕ} {d : Draw} {f s w : ℕ → ℕ} {g : ℕ → ℝ} {y : Board} {z : Purse}
irreducible_def post (d : Draw) (t x : ℕ) (z : Purse) : Purse := book t x (Amatch d x (z.1 (x / 32 % 4))) z
def posts (d : Draw) (t : ℕ) (f : ℕ → ℕ) : Purse → ℕ → Purse := loop fun i => post d t (f i)
def ev (d : Draw) (k i : ℕ) : ℕ := if i ≥ Atrials then 0 else Aevent (part (part d k) i) (Atrial (part (part d k) i) 0) (Atrials * k + i)
def drawOf (d : Draw) (x : ℕ) : Draw := part (part d (x / 256 / Atrials)) (x / 256 % Atrials)
lemma post_zero : post d t 0 z = z := by
  simp only [post_def, book_def]
  --> ⊢ (fun a => Await (z.1 a) 0 a, Awon t (z.2 * Afactor t 0 (z.1 (0 / 32 % 4)) (Amatch d 0 (z.1 (0 / 32 % 4)))) 0 (Await (z.1 0) 0 0 + Await (z.1 1) 0 1 + Await (z.1 2) 0 2)) = z
  refine Prod.ext (funext fun _ => if_pos (by omega)) ?_
  --> ⊢ ….2 = z.2
  rw [Awon, if_neg fun h => absurd h.1 (by omega), Afactor, if_pos (by omega), AFEE]
  --> ⊢ (fun a => Await (z.1 a) 0 a, z.2 * (1 + ABET t (0 / 32 % 4) 0 * (↑0 - ↑(0 % 32) / 31))).2 = z.2
  norm_num
lemma posts_gap (le : m ≤ n) (h : ∀ i ≥ m, i < n → f i = 0) : posts d t f z n = posts d t f z m := by
  induction le with
  --> h : ∀ i ≥ m, i < m → f i = 0  ⊢ posts d t f z m = posts d t f z m
  | refl => rfl
  --> le : m.le m✝;  ih : (∀ i ≥ m, i < m✝ → f i = 0) → posts d t f z m✝ = posts d t f z m
  --> h : ∀ i ≥ m, i < m✝.succ → f i = 0  ⊢ posts d t f z m✝.succ = posts d t f z m
  | step le ih => rw [posts, loop, h _ le (by omega), post_zero]; /-> ⊢ loop (fun i => post d t (f i)) z m✝ = loop (fun i => post d t (f i)) z m -/ exact ih fun i a b => h i a (by omega)
lemma posts_thin (s0 : s 0 = 0) (h : ∀ j, (s j < s (j + 1) ∨ s j = s (j + 1) ∧ f (s j) = 0) ∧ ∀ i > s j, i < s (j + 1) → f i = 0) (j) :
    posts d t (fun j => f (s j)) z j = posts d t f z (s j) := by
  induction j with
  --> ⊢ posts d t (fun j => f (s j)) z 0 = posts d t f z (s 0)
  | zero => rw [s0]; /-> ⊢ posts d t (fun j => f (s j)) z 0 = posts d t f z 0 -/ rfl
  | succ j ih =>
    --> ih : posts d t (fun j => f (s j)) z j = posts d t f z (s j)
    --> ⊢ posts d t (fun j => f (s j)) z (j + 1) = posts d t f z (s (j + 1))
    rw [posts, loop, ← posts, ih]
    --> ⊢ post d t (f (s j)) (posts d t f z (s j)) = posts d t f z (s (j + 1))
    obtain ⟨lt | ⟨e, k⟩, gap⟩ := h j
    --> gap : ∀ i > s j, i < s (j + 1) → f i = 0;  lt : s j < s (j + 1)
    exacts [(posts_gap lt gap).symm, by rw [k, post_zero, e]]
lemma seek_facts (f r) : Aplay.seek f r ≤ r ∧ ∀ i ≤ r, Aplay.seek f r < i → f i = 0 := by
  induction r <;> rw [Aplay.seek] <;> grind
keep_only … (27 numbers)  in
lemma posts_out (L : Slots) (all : Atrials ≤ pos d k Aslots) (done : Aplay.left (event d k) n = 0) :
    posts d t (out d k) z n = posts d t (ev d k) z Atrials := by
  have e (r) : event d k r = ev d k (pos d k (Aslots - r)) := if_ctx_congr .rfl (fun _ => rfl) fun h => by rw [L.raw _ _ _ (not_le.1 h)]
  unfold out
  --> ⊢ posts d t (fun i => event d k (Aplay.left (event d k) i)) z n = posts d t (ev d k) z Atrials
  generalize event d k = f at e done
  --> f : ℕ → ℕ;  e : ∀ (r : ℕ), f r = ev d k (pos d k (Aslots - r));  done : Aplay.left f n = 0
  --> ⊢ posts d t (fun i => f (Aplay.left f i)) z n = posts d t (ev d k) z Atrials
  have zero : Aplay.left f 0 = Aslots := Aplay.left.eq_1 ..
  have succ (i) : Aplay.left f (i + 1) = Aplay.seek f (Aplay.left f i - 1) := Aplay.left.eq_1 ..
  generalize Aplay.left f = l at zero succ done
  --> l : ℕ → ℕ;  zero : l 0 = Aslots;  succ : ∀ (i : ℕ), l (i + 1) = Aplay.seek f (l i - 1)
  --> done : l n = 0  ⊢ posts d t (fun i => f (l i)) z n = posts d t (ev d k) z Atrials
  have seek (i) := succ i ▸ seek_facts f (l i - 1)
  --> seek : ∀ (i : ℕ), l (i + 1) ≤ l i - 1 ∧ ∀ i_1 ≤ l i - 1, l (i + 1) < i_1 → f i_1 = 0
  have le (i) : l i ≤ Aslots := i.rec zero.le fun i h => (seek i).1.trans (by omega)
  simp only [e]
  --> ⊢ posts d t (fun i => ev d k (pos d k (Aslots - l i))) z n = posts d t (ev d k) z Atrials
  rw [posts_thin (f := fun j => ev d k (pos d k j)) (by omega) fun j => ⟨?_, fun i a b => ?_⟩, done,
    posts_thin (f := ev d k) (L.zero d k) fun j => ⟨.inl (L.lt ..), fun i a b => ite_eq_left_iff.2 fun c => if_pos (L.gap d k j i a b (by omega))⟩]
  --> ⊢ posts d t (ev d k) z (pos d k (Aslots - 0)) = posts d t (ev d k) z Atrials
  · exact posts_gap all fun _ h _ => if_pos h
  --> j : ℕ
  --> ⊢ Aslots - l j < Aslots - l (j + 1) ∨ Aslots - l j = Aslots - l (j + 1) ∧ ev d k (pos d k (Aslots - l j)) = 0
  · obtain h | h := (l j).eq_zero_or_pos <;> have := (seek j).1
    --> h : l j = 0;  this : l (j + 1) ≤ l j - 1
    exacts [.inr ⟨by omega, if_pos (by rwa [h])⟩, .inl (by have := le j; /-> h : l j > 0;  this : l j ≤ Aslots  ⊢ Aslots - l j < Aslots - l (j + 1) -/ omega)]
  --> j i : ℕ;  a : i > Aslots - l j;  b : i < Aslots - l (j + 1)  ⊢ ev d k (pos d k i) = 0
  · rw [← (seek j).2 (Aslots - i) (by omega) (by omega), e, Nat.sub_sub_self (by omega)]
def Tracks (d : Draw) (y : Board) (z : Purse) : Prop := y.1.2 = z.2 ∧ ∀ a < 3, y.1.1 a = z.1 a ∧ (z.1 a ≠ 0 → y.2 a = found (drawOf d (z.1 a)))
lemma Tracks.react (h : Tracks d y z) {x e} (c : x / 32 % 4 < 3) (k : ¬x / 32 % 8 < 4 → drawOf d x = e) :
    Tracks d (react t y x (join (part e 0) (x / 32 % 4) (y.2 (x / 32 % 4)) (found e)) (found e)) (post d t x z) := by
  obtain ⟨g, h⟩ := h
  --> g : y.1.2 = z.2;  h : ∀ a < 3, y.1.1 a = z.1 a ∧ (z.1 a ≠ 0 → y.2 a = found (drawOf d (z.1 a)))
  simp +contextual only [Tracks, Play.react, post_def, book_def, g, fun a l => (h a l).1, c, Nat.reduceLT, true_and]
  --> ⊢ Awon t (z.2 * Afactor t x (z.1 (x / 32 % 4)) …) x (Await (z.1 0) x 0 + Await (z.1 1) x 1 + Await (z.1 2) x 2) = Awon t (z.2 * Afactor t x (z.1 (x / 32 % 4)) (Amatch d x (z.1 (x / 32 % 4)))) x (Await (z.1 0) x 0 + Await (z.1 1) x 1 + Await (z.1 2) x 2) ∧ ∀ a < 3, Await (z.1 a) x a ≠ 0 → (if z.1 a = 0 then found e else y.2 a) = found (drawOf d (Await (z.1 a) x a))
  refine ⟨congrArg (Awon t · _ _) (congrArg _ (if_ctx_congr .rfl (fun _ => rfl) fun a => if_ctx_congr .rfl (fun _ => rfl) fun b => ?_)), fun a l => ?_⟩
  --> a : ¬x / 32 % 8 < 4;  b : ¬z.1 (x / 32 % 4) = 0
  --> ⊢ (1 - ABET t (x / 32 % 4) 1 ^ 2) * Anet t (x / 32 % 4) (z.1 (x / 32 % 4) % 32) (x % 32) (join (part e 0) (x / 32 % 4) (y.2 (x / 32 % 4)) (found e) / 1024 ^ Astat t % 1024) = (1 - ABET t (x / 32 % 4) 1 ^ 2) * Anet t (x / 32 % 4) (z.1 (x / 32 % 4) % 32) (x % 32) (Amatch d x (z.1 (x / 32 % 4)) / 1024 ^ Astat t % 1024)
  · rw [Amatch, if_neg (not_or.2 ⟨a, b⟩), (h _ c).2 b, ← k a]
    rfl
  --> a : ℕ;  l : a < 3
  · replace h := (h a l).2
    --> h : z.1 a ≠ 0 → y.2 a = found (drawOf d (z.1 a))
    unfold Await
    --> ⊢ (if x / 32 % 8 ≠ 4 + a then z.1 a else if z.1 a = 0 then x else 0) ≠ 0 → … = found (drawOf d (if x / 32 % 8 ≠ 4 + a then z.1 a else if z.1 a = 0 then x else 0))
    split_ifs <;> first | contradiction | exact h | exact absurd ‹_› | exact absurd rfl | exact fun _ => by rw [k (by omega)]
lemma Tracks.round (S : Share) (h : Tracks d (game t d k) z) : Tracks d (game t d (k + 1)) (posts d t (ev d k) z Atrials) := by
  suffices ∀ n ≤ Atrials, Tracks d (loop (fun i y => tick t (Atrials * k + i) y (part (part d k) i)) (game t d k) n) (posts d t (ev d k) z n) from this _ le_rfl
  --> ⊢ ∀ n ≤ Atrials, Tracks d (loop (fun i y => tick t (Atrials * k + i) y (part (part d k) i)) (game t d k) n) (posts d t (ev d k) z n)
  refine Nat.rec (fun _ => h) fun n ih (l : n < _) => ?_
  --> n : ℕ
  --> ih : n ≤ Atrials → Tracks d (loop (fun i y => tick t (Atrials * k + i) y (part (part d k) i)) (game t d k) n) (posts d t (ev d k) z n)
  --> l : n < Atrials  ⊢ Tracks d (loop … (game t d k) n.succ) (posts d t (ev d k) z n.succ)
  obtain ⟨-, a, b, c⟩ := event_facts S (part (part d k) n) (Atrials * k + n)
  --> a : Aevent (part (part d k) n) (Atrial (part (part d k) n) 0) (Atrials * k + n) / 32 % 4 = Atrial (part (part d k) n) 0 / 32
  --> b : Atrial (part (part d k) n) 0 / 32 < 3
  rw [posts, loop, loop, ev, if_neg l.not_ge]
  --> ⊢ Tracks d (tick t (Atrials * k + n) (loop … (game t d k) n) (part (part d k) n)) (post d t (Aevent (part (part d k) n) (Atrial (part (part d k) n) 0) (Atrials * k + n)) (loop (fun i => post d t (ev d k i)) z n))
  refine (ih l.le).react (a.trans_lt b) fun e => ?_
  --> e : ¬Aevent (part (part d k) n) (Atrial (part (part d k) n) 0) (Atrials * k + n) / 32 % 8 < 4
  --> ⊢ drawOf d (Aevent (part (part d k) n) (Atrial (part (part d k) n) 0) (Atrials * k + n)) = part (part d k) n
  rw [drawOf, (c.resolve_left (e ·.2)).2.2, Nat.mul_add_div l.pos, Nat.mul_add_mod, Nat.div_eq_of_lt l, Nat.mod_eq_of_lt l, add_zero]
lemma game_won (S : Share) (le : m ≤ n) (h : (game t d m).1.2 = 0) : (game t d n).1.2 = 0 := by
  induction le with
  --> ⊢ (game t d m).1.2 = 0
  | refl => exact h
  | step _ ih =>
    --> a✝ : m.le m✝;  ih : (game t d m✝).1.2 = 0  ⊢ (game t d m✝.succ).1.2 = 0
    have keep (F : ℕ → Board → Board) (y : Board) (n : ℕ) (h : y.1.2 = 0) (k : ∀ i (y : Board), y.1.2 = 0 → (F i y).1.2 = 0) : (@loop Board F y n).1.2 = 0 := n.rec h fun _ => k _ _
    rw [game, loop]
    --> ⊢ (loop (fun i y => tick t (Atrials * m✝ + i) y (part (part d m✝) i)) (loop (fun k y => loop (fun i y => tick t (Atrials * k + i) y (part (part d k) i)) y Atrials) ((0, 1), 0) m✝) Atrials).1.2 = 0
    exact keep _ _ _ ih fun _ _ h => (tick_cash S ..).elim (·.trans (mul_eq_zero_of_left h _)) (·.1)
abbrev fan {α : Type} (F : ℝ → ℝ → ℝ → ℝ → ℝ → ℝ → ℝ → ℝ → ℝ → ℝ → ℝ → ℝ → ℝ → ℝ → α) (g : ℕ → ℝ) : α :=
  F (g 0) (g 1) (g 2) (g 3) (g 4) (g 5) (g 6) (g 7) (g 8) (g 9) (g 10) (g 11) (g 12) (g 13)
lemma play_eq (L : Slots) (x y i j) : play d k x y i j = Amatch d x y := by
  rw [play, Aplay.word, if_neg (by decide)]
  refine ite_eq_iff'.2 ⟨fun _ => if_neg (by decide), fun h => ?_⟩
  --> h : ¬Aplay.word d k (part d k) (raw d k) (pos d k) x y i j 0 ≠ 1  ⊢ (long)
  have a := flag ((Aplay.word.eq_1 ..).symm.trans (not_not.1 h))
  --> a : ¬(x / 32 % 8 < 4 ∨ y = 0) ∧ y / 256 / Atrials = k ∧ y / 256 % Atrials = pos d k i ∧ pos d k i < Atrials ∧ x / 256 / Atrials = k ∧ x / 256 % Atrials = pos d k j ∧ pos d k j < Atrials
  --> ⊢ (long)
  simp only [fun a b c e f g i j p n (_ : 0 < n) => Aplay.word.eq_1 a b c e f g i j p n, if_neg h, Nat.reduceLT, Nat.reduceEqDiff, ↓reduceIte,
    Nat.reduceMod, Nat.reducePow]
  --> ⊢ Ajoin (part (part (part d k) (pos d k j)) 0) (x / 32 % 4) (Acrosses (raw d k 729 i) (raw d k 81 i) (raw d k 1 i)) (raw d k 729 i % 1853020188851841) (raw d k 81 i % 1853020188851841) (raw d k 1 i) (raw d k 9 i) (Acrosses (raw d k 729 j) (raw d k 81 j) (raw d k 1 j)) (raw d k 729 j % 1853020188851841) (raw d k 81 j % 1853020188851841) (raw d k 1 j) (raw d k 9 j) = Amatch d x y
  simp only [Amatch, Apair, a, L.raw, if_false]
lemma posts_eq (L : Slots) (ht : t < 14) (a b c i) :
    posts d t (out d k) (Aplay.wait a b c (out d k) 0, g t) i = (Aplay.wait a b c (out d k) i, fan Aplay.cash g (out d k) (pair d k a b c) t i) := by
  induction i with
  --> ⊢ posts d t (out d k) (Aplay.wait a b c (out d k) 0, g t) 0 = (Aplay.wait a b c (out d k) 0, fan Aplay.cash g (out d k) (pair d k a b c) t 0)
  | zero => rw [fan, Aplay.cash]; interval_cases t <;> rfl
  | succ i ih =>
    --> ih : posts d t (out d k) (Aplay.wait a b c (out d k) 0, g t) i = (Aplay.wait a b c (out d k) i, fan Aplay.cash g (out d k) (pair d k a b c) t i)
    --> ⊢ posts d t (out d k) (Aplay.wait a b c (out d k) 0, g t) (i + 1) = (Aplay.wait a b c (out d k) (i + 1), fan Aplay.cash g (out d k) (pair d k a b c) t (i + 1))
    have e (x) : Aplay.wait a b c (out d k) (i + 1) x = Await (Aplay.wait a b c (out d k) i x) (out d k i) x := Aplay.wait.eq_1 ..
    rw [posts, loop, ← posts, ih, post_def, book_def]
    refine (congrArg₂ _ (funext e) ((Aplay.cash.eq_1 ..).trans ?_)).symm
    simp only [pair, play_eq L, e, Nat.add_sub_cancel, i.succ_ne_zero, Nat.reduceEqDiff, if_true, if_false]
lemma wins (L : Slots) (S : Share) (ht : t < 14) (n) (h : fan (Aplay d n k (w 0) (w 1) (w 2)) g = 1) (T : Tracks d (game t d k) (w, g t)) :
    (game t d (k + n)).1.2 = 0 := by
  induction n generalizing k w g <;> rw [fan, Play.eq] at h
  --> ⊢ (game t d (k + 0)).1.2 = 0
  · cases h.symm.trans (if_pos (.inl rfl))
  --> a✝ : ∀ {k : ℕ} {w : ℕ → ℕ} {g : ℕ → ℝ}, fan (Aplay d n✝ k (w 0) (w 1) (w 2)) g = 1 → Tracks d (game t d k) (w, g t) → (game t d (k + n✝)).1.2 = 0
  --> ⊢ (game t d (k + (n✝ + 1))).1.2 = 0
  · rename_i n ih
    --> ih : ∀ {k : ℕ} {w : ℕ → ℕ} {g : ℕ → ℝ}, fan (Aplay d n k (w 0) (w 1) (w 2)) g = 1 → Tracks d (game t d k) (w, g t) → (game t d (k + n)).1.2 = 0
    --> ⊢ (game t d (k + (n + 1))).1.2 = 0
    obtain ⟨ok, h⟩ := (ite_eq_iff.1 h).resolve_left (zero_ne_one ·.2)
    --> ok : ¬(n + 1 = 0 ∨ pos d k Aslots < Atrials ∨ Aplay.left (event d k) (∑ r ∈ range Aslots, min 1 (event d k r) + 1) ≠ 0)
    simp only [not_or, not_not, not_lt] at ok
    --> ok : ¬n + 1 = 0 ∧ Atrials ≤ pos d k Aslots ∧ … = 0
    let W := Aplay.wait (w 0) (w 1) (w 2) (out d k)
    have T := Tracks.round (z := (W 0, g t)) S ⟨T.1, fun a l => by
      --> a : ℕ;  l : a < 3
      --> ⊢ (game t d k).1.1 a = (W 0, g t).1 a ∧ ((W 0, g t).1 a ≠ 0 → (game t d k).2 a = found (drawOf d ((W 0, g t).1 a)))
      simpa only [show W 0 a = w a from (Aplay.wait.eq_1 ..).trans (by interval_cases a <;> rfl)] using T.2 a l⟩
    --> T : Tracks d (game t d (k + 1)) (posts d t (ev d k) (W 0, g t) Atrials)
    rw [← posts_out L ok.2.1 ok.2.2, posts_eq L ht] at T
    --> T : Tracks d (game t d (k + 1)) (Aplay.wait (w 0) (w 1) (w 2) (out d k) (∑ r ∈ range Aslots, min 1 (event d k r) + 1), fan Aplay.cash g (out d k) (pair d k (w 0) (w 1) (w 2)) t (∑ r ∈ range Aslots, min 1 (event d k r) + 1))
    obtain ⟨e, -⟩ | ⟨-, h⟩ := ite_eq_iff.1 h
    --> e : ↑(∑ t ∈ range 14, if gain d k (w 0) (w 1) (w 2) (g 0) (g 1) (g 2) (g 3) (g 4) (g 5) (g 6) (g 7) (g 8) (g 9) (g 10) (g 11) (g 12) (g 13) t = 0 then 0 else 10 ^ t) = 0
    · rw [Nat.cast_eq_zero, sum_eq_zero_iff] at e
      --> e : ∀ i ∈ range 14, (if gain d k (w 0) (w 1) (w 2) (g 0) (g 1) (g 2) (g 3) (g 4) (g 5) (g 6) (g 7) (g 8) (g 9) (g 10) (g 11) (g 12) (g 13) i = 0 then 0 else 10 ^ i) = 0
      exact game_won S (by omega) (T.1.trans ((ite_eq_iff.1 (e t (mem_range.2 ht))).resolve_right (pow_ne_zero t (Nat.succ_ne_zero 9) ·.2)).1)
    · exact k.succ_add_eq_add_succ n ▸ ih h T
keep_only … (148 numbers)  in
lemma polygon {u v x y p q e l : ℝ} (u0 : 0 ≤ u) (v0 : 0 ≤ v) (p0 : 0 < p) (q0 : 0 < q) (ux : u ≤ x) (vy : v ≤ y) (h : p * u + q * v ≤ e)
    (k : max (x ^ 2 + 2 * ((e - p * x) / q) ^ 2) (((e - q * y) / p) ^ 2 + 2 * y ^ 2) ≤ l) : u ^ 2 + 2 * v ^ 2 ≤ l := by
  obtain ⟨a, rfl⟩ : ∃ a, e = p * a + q * y := ⟨(e - q * y) / p, by field⟩
  have e (u) : (p * a + q * y - p * u) / q = y - p / q * (u - a) := by field
  rw [← le_sub_iff_add_le', ← le_div_iff₀' q0, e] at h
  --> h : v ≤ y - p / q * (u - a)
  rw [e, add_sub_cancel_right, mul_div_cancel_left₀ _ p0.ne', max_le_iff] at k
  --> k : x ^ 2 + 2 * (y - p / q * (x - a)) ^ 2 ≤ l ∧ a ^ 2 + 2 * y ^ 2 ≤ l
  obtain ua | au := le_or_gt u a
  --> ua : u ≤ a
  · linear_combination k.2 + pow_le_pow_left₀ u0 ua 2 + 2 * pow_le_pow_left₀ v0 vy 2
  --> au : a < u
  refine le_of_mul_le_mul_left ?_ (sub_pos.2 (au.trans_le ux))
  --> ⊢ (x - a) * (u ^ 2 + 2 * v ^ 2) ≤ (x - a) * l
  rw [← sub_nonneg] at ux
  --> ux : 0 ≤ x - u
  rw [← sub_pos] at au
  --> au : 0 < u - a
  linear_combination (u - a) * k.1 + (x - u) * k.2 + (x - u + (u - a)) * (2 * pow_le_pow_left₀ v0 h 2 + (1 + 2 * (p / q) ^ 2) * mul_nonneg ux au.le)
variable [OkPlay] (L : Slots) (S : Share) (J : Join tot)
include L S J
keep_only … (119 numbers)  in
lemma tests (t) (ht : t < 14) (e : Astat t = k) :
    ∃ x ≥ 0, ∃ y ≥ 0, x + y ≤ AEPS t ∧ Aprice t 0 * √(pairs k 0) = x ∧ (Aprice t 1 + Aprice t 2) * √(min (pairs k 1) (pairs k 2)) = y := by
  have p (a ha) : 0 ≤ Aprice t a := mul_nonneg (OkPlay.bets t ht a ha).1 (OkPlay.bets t ht a ha).2.2.1
  simp only [Nat.forall_lt_succ_right] at p
  --> p : (((∀ m < 0, 0 ≤ Aprice t m) ∧ 0 ≤ Aprice t 0) ∧ 0 ≤ Aprice t 1) ∧ 0 ≤ Aprice t 2
  obtain ⟨⟨⟨-, p0⟩, p1⟩, p2⟩ := p
  --> p2 : 0 ≤ Aprice t 2;  p1 : 0 ≤ Aprice t 1;  p0 : 0 ≤ Aprice t 0
  refine ⟨_, by positivity, _, by positivity, le_of_not_ge fun null => ?_, rfl, rfl⟩
  --> null : AEPS t ≤ Aprice t 0 * √(pairs k 0) + (Aprice t 1 + Aprice t 2) * √(min (pairs k 1) (pairs k 2))
  --> ⊢ False
  have := pass_mono OkPlay.play fun d h => (wins (w := 0) (g := 1) L S ht 1000 h ⟨rfl, fun _ _ => ⟨rfl, absurd rfl⟩⟩).le
  --> this : 1 / 10 ^ 9 < law.real {d | (game t d (0 + 1000)).1.2 ≤ 0}
  refine (rare S J ht (null.trans ?_) (0 + 1000)).not_gt (by rw [Pr]; /-> ⊢ 1 < 1000000000 * law.real {d | (game t d (0 + 1000)).1.2 ≤ 0} -/ linarith only [this])
  --> ⊢ Aprice t 0 * √(pairs k 0) + (Aprice t 1 + Aprice t 2) * √(min (pairs k 1) (pairs k 2)) ≤ ∑ a ∈ range 3, Aprice t a * √(pairs (Astat t) a)
  simp only [e, sum_range_succ, sum_range_zero]
  --> ⊢ … ≤ 0 + Aprice t 0 * √(pairs k 0) + Aprice t 1 * √(pairs k 1) + Aprice t 2 * √(pairs k 2)
  linear_combination Aprice t 1 * Real.sqrt_le_sqrt (min_le_left (pairs k 1) (pairs k 2)) + Aprice t 2 * Real.sqrt_le_sqrt (min_le_right (pairs k 1) (pairs k 2))
keep_only … (173 numbers)  in
lemma pairs_le (hk : k < 6) : pairs k 0 + (if k < 4 then 2 * min (pairs k 1) (pairs k 2) else 0) ≤ Alimit k := by
  have side {p u e x y : ℝ} (x0 : 0 ≤ x) (y0 : 0 ≤ y) (h : x + y ≤ e) (k : p * u = x) (l : 0 < e / p) : u ≤ e / p :=
    (le_div_iff₀' (inv_pos.1 (pos_of_mul_pos_right l (by linarith)))).2 (by linarith)
  rw [← Real.sq_sqrt (@pairs_nonneg 0 k), ← Real.sq_sqrt (le_min pairs_nonneg pairs_nonneg)]
  --> ⊢ (√(pairs k 0) ^ 2 + if k < 4 then 2 * √(min (pairs k 1) (pairs k 2)) ^ 2 else 0) ≤ Alimit k
  split_ifs with l
  --> l : k < 4  ⊢ √(pairs k 0) ^ 2 + 2 * √(min (pairs k 1) (pairs k 2)) ^ 2 ≤ Alimit k
  · obtain ⟨pos, le, -⟩ := flag (OkPlay.enough.2 k l)
    --> pos : 0 < min (min (AEPS (4 + k) / Aprice (4 + k) 0) (AEPS (8 + k) / (Aprice (8 + k) 1 + Aprice (8 + k) 2))) (min (AEPS (12 + k % 2) / Aprice (12 + k % 2) 0) (min (Aprice k 0) (Aprice k 1 + Aprice k 2)))
    --> le : max ((AEPS (4 + k) / Aprice (4 + k) 0) ^ 2 + 2 * ((AEPS k - Aprice k 0 * (AEPS (4 + k) / Aprice (4 + k) 0)) / (Aprice k 1 + Aprice k 2)) ^ 2) (((AEPS k - (Aprice k 1 + Aprice k 2) * (AEPS (8 + k) / (Aprice (8 + k) 1 + Aprice (8 + k) 2))) / Aprice k 0) ^ 2 + 2 * (AEPS (8 + k) / (Aprice (8 + k) 1 + Aprice (8 + k) 2)) ^ 2) ≤ Alimit k
    simp only [lt_min_iff] at pos
    --> pos : (0 < AEPS (4 + k) / Aprice (4 + k) 0 ∧ 0 < AEPS (8 + k) / …) ∧ 0 < AEPS (12 + k % 2) / Aprice (12 + k % 2) 0 ∧ 0 < Aprice k 0 ∧ 0 < Aprice k 1 + Aprice k 2
    have T (t) (h : t < 12 ∧ t % 4 = k) := tests L S J t (by omega) ((if_pos h.1).trans h.2)
    --> T : ∀ (t : ℕ), t < 12 ∧ t % 4 = k → ∃ x ≥ 0, ∃ y ≥ 0, x + y ≤ AEPS t ∧ Aprice t 0 * √(pairs k 0) = x ∧ (Aprice t 1 + Aprice t 2) * √(min (pairs k 1) (pairs k 2)) = y
    obtain ⟨_, -, _, -, h, rfl, rfl⟩ := T k (by omega)
    --> h : Aprice k 0 * √(pairs k 0) + (Aprice k 1 + Aprice k 2) * √(min (pairs k 1) (pairs k 2)) ≤ AEPS k
    refine polygon (Real.sqrt_nonneg _) (Real.sqrt_nonneg _) pos.2.2.1 pos.2.2.2 ?_ ?_ h le
    --> ⊢ √(pairs k 0) ≤ AEPS (4 + k) / Aprice (4 + k) 0
    · obtain ⟨x, x0, y, y0, h, e, -⟩ := T (4 + k) (by omega)
      --> x : ℝ;  x0 : x ≥ 0;  y : ℝ;  y0 : y ≥ 0;  h : x + y ≤ AEPS (4 + k)
      --> e : Aprice (4 + k) 0 * √(pairs k 0) = x
      exact side x0 y0 h e pos.1.1
    --> ⊢ √(min (pairs k 1) (pairs k 2)) ≤ AEPS (8 + k) / (Aprice (8 + k) 1 + Aprice (8 + k) 2)
    · obtain ⟨x, x0, y, y0, h, -, e⟩ := T (8 + k) (by omega)
      --> x : ℝ;  x0 : x ≥ 0;  y : ℝ;  y0 : y ≥ 0;  h : x + y ≤ AEPS (8 + k)
      --> e : (Aprice (8 + k) 1 + Aprice (8 + k) 2) * √(min (pairs k 1) (pairs k 2)) = y
      exact side y0 x0 (by rwa [add_comm]) e pos.1.2
  --> l : ¬k < 4  ⊢ √(pairs k 0) ^ 2 + 0 ≤ Alimit k
  obtain ⟨pos, -, le⟩ := flag (OkPlay.enough.2 (k - 4) (by omega))
  --> pos : 0 < min (min (AEPS (4 + (k - 4)) / Aprice (4 + (k - 4)) 0) (AEPS (8 + (k - 4)) / (Aprice (8 + (k - 4)) 1 + Aprice (8 + (k - 4)) 2))) (min (AEPS (12 + (k - 4) % 2) / Aprice (12 + (k - 4) % 2) 0) (min (Aprice (k - 4) 0) (Aprice (k - 4) 1 + Aprice (k - 4) 2)))
  --> le : (AEPS (12 + (k - 4) % 2) / Aprice (12 + (k - 4) % 2) 0) ^ 2 ≤ Alimit (4 + (k - 4) % 2)
  simp only [lt_min_iff] at pos
  --> pos : (0 < AEPS (4 + (k - 4)) / Aprice (4 + (k - 4)) 0 ∧ 0 < AEPS (8 + (k - 4)) / …) ∧ 0 < AEPS (12 + (k - 4) % 2) / Aprice (12 + (k - 4) % 2) 0 ∧ 0 < Aprice (k - 4) 0 ∧ 0 < Aprice (k - 4) 1 + Aprice (k - 4) 2
  obtain ⟨x, x0, y, y0, h, e, -⟩ := tests (k := k) L S J (12 + (k - 4) % 2) (by omega) ((if_neg (by omega)).trans (by omega))
  --> x : ℝ;  x0 : x ≥ 0;  y : ℝ;  y0 : y ≥ 0;  h : x + y ≤ AEPS (12 + (k - 4) % 2)
  --> e : Aprice (12 + (k - 4) % 2) 0 * √(pairs k 0) = x
  rw [show 4 + (k - 4) % 2 = k by omega] at le
  --> le : (AEPS (12 + (k - 4) % 2) / Aprice (12 + (k - 4) % 2) 0) ^ 2 ≤ Alimit k
  linear_combination le + pow_le_pow_left₀ (Real.sqrt_nonneg _) (side x0 y0 h e pos.2.1) 2
keep_only … (181 numbers)  in
theorem _root_.Sw.bounds [OkJoin] (k) (hk : k < 6) :
    tot k 0 + (if k < 4 then 2 * min (tot k 1) (tot k 2) else 0) ≤ 3 ^ (4 + k % 2 - k / 4) * Akappa ^ 256 * Abound k := by
  have r := OkPlay.enough.1
  --> r : 0 < Arate
  have u : 0 < Aunit k := by have := OkJoin.sizes.1; unfold Aunit Aspan AX; /-> this : 0 < AN  ⊢ 0 < (9.0004 * Real.exp (↑(if k < 2 then Acj else if k < 4 then 4 * Ace else 2 * AP 2) / 2048) * if k < 4 then 1 else Real.exp (↑16 / 2048)) / ↑AN -/ positivity
  have le (a : Z3) (h : k < 4 ∨ a = 0) : tot k a ≤ Aunit k / Arate ^ 2 * pairs k a.val := by
    grw [J.mean a k hk h, ← le_pairs S J]
    --> ⊢ (Aunit k * mass a fun p => mass a fun q => Ex fun d => ↑(lane k (join d (ZMod.val a) p q))) ≤ Aunit k / Arate ^ 2 * (Arate ^ 2 * mass a fun p => mass a fun q => Ex fun d => ↑(lane k (join d (ZMod.val a) p q)))
    exact le_of_eq (by field)
  have c : 0 ≤ Aunit k / Arate ^ 2 := by positivity
  refine le_trans ?_ ((mul_le_mul_of_nonneg_left (pairs_le L S J hk) c).trans_eq (by push_cast [Alimit]; /-> ⊢ Aunit k / Arate ^ 2 * (Arate ^ 2 * Akappa ^ 256 * Abound k * 3 ^ (4 + k % 2 - k / 4) / Aunit k) = … -/ field))
  --> ⊢ … ≤ Aunit k / Arate ^ 2 * (pairs k 0 + if k < 4 then 2 * min (pairs k 1) (pairs k 2) else 0)
  refine (add_le_add (le 0 (.inr rfl)) ?_).trans (mul_add ..).ge
  --> ⊢ (if k < 4 then 2 * min (tot k 1) (tot k 2) else 0) ≤ Aunit k / Arate ^ 2 * …
  split_ifs with h
  --> h : k < 4  ⊢ 2 * min (tot k 1) (tot k 2) ≤ Aunit k / Arate ^ 2 * (2 * min (pairs k 1) (pairs k 2))
  · rw [mul_left_comm, mul_min_of_nonneg _ _ c]
    --> ⊢ 2 * min (tot k 1) (tot k 2) ≤ 2 * min (Aunit k / Arate ^ 2 * pairs k 1) (Aunit k / Arate ^ 2 * pairs k 2)
    exact mul_le_mul_of_nonneg_left (min_le_min (le 1 (.inl h)) (le 2 (.inl h))) zero_le_two
  --> h : ¬k < 4  ⊢ 0 ≤ Aunit k / Arate ^ 2 * 0
  · rw [mul_zero]
end
end Sw.Play
end

section -- Z.A.Main
keep_only 34358 693401 70088
open Numerics Mir Sw in
theorem Facts.seed (h : Facts) {w} (m : IsMetric w) (c : Covers w) :
    Seed w Akappa (Abound 0) (Abound 1) (Abound 2) (Abound 3) (Abound 4) (Abound 5) :=
  have := h.okBase; have := h.okTrial; have := h.okJoin; have := h.okPlay
  Sw.seed (bounds slots (share edges) (joins m c gauge))
end

section -- B2.Word
keep_only … (488 numbers) 
/-! Words, and their traces on the neutral and charged sectors of a ring. Twist 2 is equivalent to twist 1, so a twist is a `Bool`. -/
namespace Boot
open Matrix Finset
open Mir (Loop)
open scoped Matrix.Norms.Frobenius
noncomputable section
@[simp] def W.mul (k : ℕ) (u : W) : W := ⟨u.s, k * u.a, k * u.b⟩
def W.list (u : W) := if u.s = 0 then Mir.P u.a else if u.s = 1 then Mir.Q u.a else
  if u.s = 2 then Mir.T u.a u.b else Mir.T u.a u.a ++ Mir.T u.a u.a
variable {L : Loop} {u v : W} {k n : ℕ} {U V H : Matrix L.ι L.ι ℝ} {x : ℝ}
lemma Fits.pos (h : Fits k u) : 0 < k := Nat.pos_of_dvd_of_pos h.a (by cases h.ok <;> assumption)
keep_only … (139 numbers)  in
lemma Fits.eq (h : Fits k u) : ∃ v : W, v.Ok ∧ 2 ≤ v.n ∧ u = v.mul k := by
  have k0 := h.pos
  --> k0 : 0 < k
  obtain ⟨ok, ⟨a, ha⟩, ⟨b, hb⟩, l⟩ := h
  --> ok : u.Ok;  l : 2 * k ≤ u.n;  a : ℕ;  ha : u.a = k * a;  b : ℕ;  hb : u.b = k * b
  refine ⟨⟨u.s, a, b⟩, ?_, Nat.le_of_mul_le_mul_left (by simp only [W.n] at l ⊢; linarith) k0, by simp [← ha, ← hb]⟩
  --> ⊢ { s := u.s, a := a, b := b }.Ok
  cases ok with simp only [zero_eq_mul, k0.ne', false_or] at ha hb
  --> h : 0 < a✝;  l : 2 * k ≤ (wP a✝).n;  ha : a✝ = k * a;  hb : b = 0
  --> ⊢ { s := (wP a✝).s, a := a, b := b }.Ok
  | P h => exact hb ▸ .P (by grind)
  --> h : 0 < a✝;  l : 2 * k ≤ { s := 1, a := a✝, b := 0 }.n;  ha : a✝ = k * a;  hb : b = 0
  --> ⊢ { s := { s := 1, a := a✝, b := 0 }.s, a := a, b := b }.Ok
  | Q h => subst hb; /-> ⊢ { s := { s := 1, a := a✝, b := 0 }.s, a := a, b := 0 }.Ok -/ exact .Q (by grind)
  --> h : 0 < a✝¹;  a✝ : 0 < b✝;  l : 2 * k ≤ (wT a✝¹ b✝).n;  ha : a✝¹ = k * a;  hb : b✝ = k * b
  --> ⊢ { s := (wT a✝¹ b✝).s, a := a, b := b }.Ok
  | T h => exact .T (by grind) (by grind)
  --> h : 0 < a✝;  l : 2 * k ≤ (wF a✝).n;  ha : a✝ = k * a;  hb : 3 * a✝ = k * b
  --> ⊢ { s := (wF a✝).s, a := a, b := b }.Ok
  | F h => exact (Nat.eq_of_mul_eq_mul_left k0 (by rw [← hb, ha]; ring) : 3 * a = b) ▸ .F (by grind)
keep_only … (79 numbers)  in
lemma W.Ok.word (h : u.Ok) : L.word u.list = u.mat L.B L.R := by
  have e (u v) : L.word (u ++ v) = L.word u * L.word v := by simp [Loop.word]
  have p (n) : L.word (Mir.P n) = L.B ^ n := by simp [Loop.word, Mir.P]
  have q (n) (h : 0 < n) : L.word (Mir.Q n) = L.B ^ n * L.R := by rw [Mir.Q, e, p]; /-> ⊢ L.B ^ (n - 1) * L.word [true] = L.B ^ n * L.R -/ simp [Loop.word, ← mul_assoc, pow_sub_one_mul h.ne']
  cases h <;> simp [W.list, Mir.T, mul_assoc, *]
keep_only … (100 numbers)  in
lemma W.Ok.ne (h : u.Ok) : u.list ≠ [] := by cases h <;> simp [W.list, Mir.T, Mir.Q, Mir.P, ne_of_gt, *]
keep_only … (97 numbers)  in
lemma W.Dbl.ok {u v} (h : Dbl u v) : u.Ok ∧ v.Ok ∧ v.list = u.list ++ u.list ∧ v.n = u.n * 2 ∧ (v.s ≠ 2 ∨ v.a = v.b) := by
  cases h <;> exact ⟨by constructor <;> omega, by constructor <;> omega, by simp [list, Mir.P, Mir.T, two_mul, mul_two] <;> ring⟩
lemma W.Dbl.mul (h : Dbl u v) (k0 : 0 < k) : Dbl (u.mul k) (v.mul k) := by
  cases h <;> simp only [W.mul, mul_left_comm k] <;> constructor <;> positivity
variable (L)
def Sy2 (Z : Matrix L.ι L.ι ℝ) := ∃ U V, Sy L U ∧ Sy L V ∧ Z = U * V
variable {L}
lemma syR : Sy L L.R := ⟨L.Rt, L.CR, fun i j => (L.nonneg i j).2.1⟩
keep_only … (41 numbers)  in
lemma syS (n : ℕ) : Sy L (L.B ^ n * L.R) := ⟨by
  --> ⊢ (L.B ^ n * L.R)ᵀ = L.B ^ n * L.R
  rw [transpose_mul, transpose_pow, L.Rt]
  --> ⊢ L.R * L.Bᵀ ^ n = L.B ^ n * L.R
  exact SemiconjBy.pow_right (by simp [SemiconjBy, L.Bt, ← mul_assoc, L.RR]) n, (L.CB.pow_right n).mul_right L.CR, (posB.pow n).mul syR.p⟩
lemma Sy.mul (h : Sy L U) (k : Sy L V) (c : V * U = U * V) : Sy L (U * V) := ⟨by simpa [h.t, k.t], h.c.mul_right k.c, h.p.mul k.p⟩
keep_only … (43 numbers)  in
lemma sy_mat : Sy2 L (u.mat L.B L.R) := by
  have := (syS (L := L) u.a).mul (syS u.a) rfl
  --> this : Sy L (L.B ^ u.a * L.R * (L.B ^ u.a * L.R))
  unfold W.mat
  --> ⊢ Sy2 L (if u.s = 0 then L.B ^ u.a else if u.s = 1 then L.B ^ u.a * L.R else if u.s = 2 then L.B ^ u.a * L.R * (L.B ^ u.b * L.R) else L.B ^ u.a * L.R * (L.B ^ u.a * L.R) * (L.B ^ u.a * L.R * (L.B ^ u.a * L.R)))
  split_ifs
  --> h✝ : u.s = 0  ⊢ Sy2 L (L.B ^ u.a)
  exacts [⟨_, _, syS u.a, syR, by simp [mul_assoc, L.RR]⟩, ⟨_, 1, syS u.a, ⟨by simp, by simp, .one⟩, by simp⟩,
    ⟨_, _, syS _, syS _, rfl⟩, ⟨_, _, this, this, rfl⟩]
lemma sy_turn (h : L.Turn H) : Sy2 L (H * L.B ^ n) := ⟨_, _, syS n, syR.mul ⟨h.Ht, h.HC.symm, h.nonneg⟩ h.HR, by
  --> ⊢ H * L.B ^ n = L.B ^ n * L.R * (L.R * H)
  rw [mul_assoc, ← mul_assoc L.R, L.RR, one_mul, h.HB.pow_right n]⟩
keep_only … (30 numbers)  in
lemma sy_word (h : L.Turn H) : Sy2 L (H * u.mat L.B L.R) := by
  have s : Sy L H := ⟨h.Ht, h.HC.symm, h.nonneg⟩
  have c := ((h.HB.pow_right u.a).mul_right h.HR).symm
  --> c : Commute (L.B ^ u.a * L.R) H
  have := (syS (L := L) u.a).mul (syS u.a) rfl
  --> this : Sy L (L.B ^ u.a * L.R * (L.B ^ u.a * L.R))
  unfold W.mat
  --> ⊢ Sy2 L (H * if u.s = 0 then L.B ^ u.a else if u.s = 1 then L.B ^ u.a * L.R else if u.s = 2 then L.B ^ u.a * L.R * (L.B ^ u.b * L.R) else L.B ^ u.a * L.R * (L.B ^ u.a * L.R) * (L.B ^ u.a * L.R * (L.B ^ u.a * L.R)))
  split_ifs
  --> h✝ : u.s = 0  ⊢ Sy2 L (H * L.B ^ u.a)
  exacts [sy_turn h, ⟨_, _, s, syS _, rfl⟩, ⟨_, _, s.mul (syS _) c, syS _, (mul_assoc ..).symm⟩, ⟨_, _, s.mul this (c.mul_left c), this, (mul_assoc ..).symm⟩]
lemma Sy2.nonneg (h : Sy2 L U) (a) : 0 ≤ tw L U a := let ⟨_, _, u, v, e⟩ := h; ((posC.pow _).mul (e ▸ u.p.mul v.p)).trace
keep_only … (148 numbers)  in
lemma Sy2.split (h : Sy2 L U) : av (tw L U) = trace (L.N * U) ∧ dv (tw L U) = trace ((1 - L.N) * U) / 2 := by
  have : trace (L.C ^ 2 * U) = trace (L.C * U) := by
    obtain ⟨U, V, u, v, rfl⟩ := h
    --> V : Matrix L.ι L.ι ℝ;  u : Sy L U;  v : Sy L V  ⊢ (L.C ^ 2 * (U * V)).trace = (L.C * (U * V)).trace
    rw [← L.Ct, ← trace_transpose, transpose_mul, transpose_mul, u.t, v.t, transpose_transpose, ← trace_mul_cycle, ← u.c, mul_assoc]
  simp [av, dv, tw, Loop.N, sub_mul, add_mul, this]
  --> ⊢ (U.trace + 2 * (L.C * U).trace) / 3 = 3⁻¹ * U.trace + 3⁻¹ * (L.C * U).trace + 3⁻¹ * (L.C * U).trace ∧ (U.trace - (L.C * U).trace) / 3 = (U.trace - (3⁻¹ * U.trace + 3⁻¹ * (L.C * U).trace + 3⁻¹ * (L.C * U).trace)) / 2
  constructor <;> ring
keep_only … (120 numbers)  in
lemma CN : L.C * L.N = L.N := by simp only [Loop.N, mul_smul_comm, mul_add, ← pow_succ', L.CCC, ← sq, mul_one]; module
lemma commN (h : Commute L.C U) : Commute L.N U := (((Commute.one_left U).add_left h).add_left (h.pow_left 2)).smul_left _
keep_only … (134 numbers)  in
lemma NN : L.N * L.N = L.N := by nth_rw 1 [Loop.N]; simp only [smul_mul_assoc, add_mul, sq, mul_assoc, CN, one_mul]; module
lemma C2t : (L.C ^ 2)ᵀ = L.C := by rw [← L.Ct, transpose_transpose]
keep_only … (108 numbers)  in
lemma Nt : L.Nᵀ = L.N := by simp only [Loop.N, transpose_smul, transpose_add, C2t, L.Ct, transpose_one]; module
lemma commK (h : Commute L.C U) : Commute (1 - L.N) U := (Commute.one_left U).sub_left (commN h)
lemma idem_mul {q : Matrix L.ι L.ι ℝ} (e : q * q = q) (h : Commute q U) : q * (U * V) = q * U * (q * V) := by
  rw [h.symm.mul_mul_mul_comm, e]
lemma N_pow (h : 0 < n) : L.N * L.B ^ n = (L.N * L.B) ^ n := by rw [(commN L.CB).mul_pow, IsIdempotentElem.pow_eq NN h.ne']
keep_only … (53 numbers)  in
lemma W.Ok.neutral (h : u.Ok) : L.N * u.mat L.B L.R = u.mat (L.N * L.B) L.R := by
  have this (n : ℕ) (U) : L.N * (L.B ^ n * L.R * U) = L.N * L.B ^ n * L.R * (L.N * U) := by rw [idem_mul NN (commN (syS n).c), ← mul_assoc L.N]
  cases h <;> simp [mul_assoc (_ ^ _ * L.R), ← mul_assoc L.N (_ ^ _), N_pow, *]
lemma nq_nonneg : 0 ≤ nq L U := by unfold nq; /-> ⊢ 0 ≤ ‖(1 - L.N) * U‖ / √2 -/ positivity
keep_only … (283 numbers)  in
lemma nq_mul (h : Commute L.C U) : nq L (U * V) ≤ nq L U * nq L V := by
  have KK : (1 - L.N) * (1 - L.N) = 1 - L.N := IsIdempotentElem.one_sub NN
  obtain ⟨J, Jt, JJ, c⟩ : ∃ J : Matrix L.ι L.ι ℝ, Jᵀ = -J ∧ Jᵀ * J = (3 : ℝ) • (1 - L.N) ∧ ∀ {U}, Commute L.C U → Commute J U :=
    ⟨L.C - L.C ^ 2, by rw [transpose_sub, C2t, L.Ct, neg_sub], by
      --> ⊢ (L.C - L.C ^ 2)ᵀ * (L.C - L.C ^ 2) = 3 • (1 - L.N)
      simp only [transpose_sub, C2t, L.Ct, mul_sub, sub_mul, ← pow_succ, ← pow_succ', ← pow_add, pow_succ _ 3, L.CCC, Loop.N, one_mul, ← sq L.C]
      --> ⊢ 1 - L.C ^ 2 - (L.C - 1) = 3 • (1 - (1 / 3) • (1 + L.C + L.C ^ 2))
      module, fun h => h.sub_left (h.pow_left 2)⟩
  have e (V : Matrix L.ι L.ι ℝ) : (J * ((1 - L.N) * V))ᵀ * (J * ((1 - L.N) * V)) = (3 : ℝ) • (((1 - L.N) * V)ᵀ * ((1 - L.N) * V)) := by
    rw [transpose_mul, mul_assoc, ← mul_assoc Jᵀ, JJ, smul_mul_assoc, ← mul_assoc (1 - L.N), KK, mul_smul_comm]
  have f : ‖(1 - L.N) * U * (J * ((1 - L.N) * V))‖ ^ 2 = 3 * ‖(1 - L.N) * U * ((1 - L.N) * V)‖ ^ 2 := by
    rw [← (c ((commK rfl).symm.mul_right h)).left_comm, norm_tr, norm_tr, mul_assoc, e, trace_smul, smul_eq_mul]
  specialize e V
  --> e : (J * ((1 - L.N) * V))ᵀ * (J * ((1 - L.N) * V)) = 3 • (((1 - L.N) * V)ᵀ * ((1 - L.N) * V))
  simp only [nq, idem_mul KK (commK h)]
  --> ⊢ ‖(1 - L.N) * U * ((1 - L.N) * V)‖ / √2 ≤ ‖(1 - L.N) * U‖ / √2 * (‖(1 - L.N) * V‖ / √2)
  generalize (1 - L.N) * U = X, (1 - L.N) * V = Y at e f
  --> X Y : Matrix L.ι L.ι ℝ;  e : (J * Y)ᵀ * (J * Y) = 3 • (Yᵀ * Y)
  --> f : ‖X * (J * Y)‖ ^ 2 = 3 * ‖X * Y‖ ^ 2  ⊢ ‖X * Y‖ / √2 ≤ ‖X‖ / √2 * (‖Y‖ / √2)
  have this (i j) : 3 * (X * Y) i j ^ 2 + (X * (J * Y)) i j ^ 2 ≤ 3 * ((X * Xᵀ) i i * (Yᵀ * Y) j j) := by
    have a : (J * Y)ᵀ j ⬝ᵥ (J * Y)ᵀ j = 3 * Yᵀ j ⬝ᵥ Yᵀ j := congrFun₂ e j j
    have b : (J * Y)ᵀ j ⬝ᵥ Yᵀ j = -(Yᵀ j ⬝ᵥ (J * Y)ᵀ j) := congrFun₂ (show (J * Y)ᵀ * Y = -(Yᵀ * (J * Y)) by simp [Jt, mul_assoc]) j j
    change 3 * (X i ⬝ᵥ Yᵀ j) ^ 2 + (X i ⬝ᵥ (J * Y)ᵀ j) ^ 2 ≤ 3 * (X i ⬝ᵥ X i * Yᵀ j ⬝ᵥ Yᵀ j)
    generalize X i = x, Yᵀ j = y, (J * Y)ᵀ j = z at a b
    --> x y z : L.ι → ℝ;  a : z ⬝ᵥ z = 3 * y ⬝ᵥ y;  b : z ⬝ᵥ y = -(y ⬝ᵥ z)
    --> ⊢ 3 * (x ⬝ᵥ y) ^ 2 + (x ⬝ᵥ z) ^ 2 ≤ 3 * (x ⬝ᵥ x * y ⬝ᵥ y)
    have cs (v) : (x ⬝ᵥ v) ^ 2 ≤ x ⬝ᵥ x * v ⬝ᵥ v := by simpa only [sq, dotProduct] using sum_mul_sq_le_sq_mul_sq univ x v
    have p (v : L.ι → ℝ) : 0 ≤ v ⬝ᵥ v := sum_nonneg fun _ _ => mul_self_nonneg _
    specialize cs ((3 * x ⬝ᵥ y) • y + (x ⬝ᵥ z) • z)
    --> cs : (x ⬝ᵥ ((3 * x ⬝ᵥ y) • y + (x ⬝ᵥ z) • z)) ^ 2 ≤ x ⬝ᵥ x * ((3 * x ⬝ᵥ y) • y + (x ⬝ᵥ z) • z) ⬝ᵥ ((3 * x ⬝ᵥ y) • y + (x ⬝ᵥ z) • z)
    rw [dotProduct_comm, self_eq_neg] at b
    --> b : y ⬝ᵥ z = 0
    simp only [dotProduct_add, add_dotProduct, dotProduct_smul, smul_dotProduct, a, dotProduct_comm z y, b, smul_eq_mul] at cs
    --> cs : (3 * x ⬝ᵥ y * x ⬝ᵥ y + x ⬝ᵥ z * x ⬝ᵥ z) ^ 2 ≤ x ⬝ᵥ x * (3 * x ⬝ᵥ y * (3 * x ⬝ᵥ y * y ⬝ᵥ y + x ⬝ᵥ z * 0) + x ⬝ᵥ z * (3 * x ⬝ᵥ y * 0 + x ⬝ᵥ z * (3 * y ⬝ᵥ y)))
    refine not_lt.1 fun l => ?_
    --> l : 3 * (x ⬝ᵥ x * y ⬝ᵥ y) < 3 * (x ⬝ᵥ y) ^ 2 + (x ⬝ᵥ z) ^ 2  ⊢ False
    linarith only [cs, mul_lt_mul_of_pos_left l ((mul_nonneg zero_le_three (mul_nonneg (p x) (p y))).trans_lt l)]
  replace := sum_le_sum (s := univ) fun i _ => sum_le_sum (s := univ) fun j _ => this i j
  --> this : ∑ i, ∑ i_1, (3 * (X * Y) i i_1 ^ 2 + (X * (J * Y)) i i_1 ^ 2) ≤ ∑ i, ∑ i_1, 3 * ((X * Xᵀ) i i * (Yᵀ * Y) i_1 i_1)
  simp only [sum_add_distrib, ← Finset.mul_sum, ← Finset.sum_mul, ← norm_hs2, f] at this
  --> this : 3 * ‖X * Y‖ ^ 2 + 3 * ‖X * Y‖ ^ 2 ≤ 3 * ((∑ i, (X * Xᵀ) i i) * ∑ i, (Yᵀ * Y) i i)
  change _ ≤ 3 * (trace (X * Xᵀ) * trace (Yᵀ * Y)) at this
  --> this : 3 * ‖X * Y‖ ^ 2 + 3 * ‖X * Y‖ ^ 2 ≤ 3 * ((X * Xᵀ).trace * (Yᵀ * Y).trace)
  rw [trace_mul_comm, ← norm_tr, ← norm_tr] at this
  --> this : 3 * ‖X * Y‖ ^ 2 + 3 * ‖X * Y‖ ^ 2 ≤ 3 * (‖X‖ ^ 2 * ‖Y‖ ^ 2)
  refine le_of_pow_le_pow_left₀ two_ne_zero (by positivity) ?_
  --> ⊢ (‖X * Y‖ / √2) ^ 2 ≤ (‖X‖ / √2 * (‖Y‖ / √2)) ^ 2
  simp only [mul_pow, div_pow, Real.sq_sqrt zero_le_two]
  --> ⊢ ‖X * Y‖ ^ 2 / 2 ≤ ‖X‖ ^ 2 / 2 * (‖Y‖ ^ 2 / 2)
  linarith only [this]
keep_only … (80 numbers)  in
lemma nq_orth (t : Hᵀ = H) (e : H * H = 1) : nq L (U * H) = nq L U := by
  rw [nq, nq, ← mul_assoc]
  --> ⊢ ‖(1 - L.N) * U * H‖ / √2 = ‖(1 - L.N) * U‖ / √2
  rw [div_left_inj' (by positivity), ← sq_eq_sq₀ (norm_nonneg _) (norm_nonneg _), norm_tr, norm_tr, trace_mul_comm, transpose_mul, t, mul_assoc, ← mul_assoc H, e, one_mul,
    trace_mul_comm]
lemma Sm.mul (h : Sm x U n) (l : Sm x V k) : Sm x (U * V) (n + k) :=
  ⟨h.c.mul_right l.c, (nq_mul h.c).trans (pow_add x n k ▸ mul_le_mul h.le l.le nq_nonneg (nq_nonneg.trans h.le))⟩
lemma Sm.orth (h : Sm x U n) (t : Hᵀ = H) (e : H * H = 1) (c : Commute L.C H) : Sm x (U * H) n :=
  ⟨h.c.mul_right c, (nq_orth t e).trans_le h.le⟩
keep_only … (135 numbers)  in
lemma Sm.trace (h : Sm x U n) (l : Sm x V k) : |trace ((1 - L.N) * (U * V)) / 2| ≤ x ^ (n + k) := by
  grw [pow_add, ← mul_le_mul h.le l.le nq_nonneg (nq_nonneg.trans h.le), idem_mul (IsIdempotentElem.one_sub NN) (commK h.c), abs_div,
    ← Real.norm_eq_abs, norm_trace]
  --> ⊢ ‖(1 - L.N) * U‖ * ‖(1 - L.N) * V‖ / |2| ≤ nq L U * nq L V
  simp [nq, div_mul_div_comm]
lemma sm_pow (h : nq L (L.B ^ k) ≤ x) (n0 : 0 < n) : Sm x (L.B ^ (k * n)) n := by
  have : Sm x (L.B ^ k) 1 := ⟨L.CB.pow_right k, by simpa⟩
  induction n, n0 using Nat.le_induction with
  --> ⊢ Sm x (L.B ^ (k * Nat.succ 0)) (Nat.succ 0)
  | base => simpa
  --> hmn✝ : Nat.succ 0 ≤ n;  ih : Sm x (L.B ^ (k * n)) n  ⊢ Sm x (L.B ^ (k * (n + 1))) (n + 1)
  | succ n _ ih => exact pow_add L.B (k * n) k ▸ ih.mul this
keep_only … (73 numbers)  in
lemma charged_orth (h : nq L (L.B ^ k) ≤ x) (n2 : 2 ≤ n) (t : Hᵀ = H) (e : H * H = 1) (c : Commute L.C H) :
    |trace ((1 - L.N) * (L.B ^ (k * n) * H)) / 2| ≤ x ^ n := by
  obtain _ | n := n; /-> n2 : 2 ≤ 0  ⊢ |((1 - L.N) * (L.B ^ (k * 0) * H)).trace / 2| ≤ x ^ 0 -/ omega
  --> n2 : 2 ≤ n + 1  ⊢ |((1 - L.N) * (L.B ^ (k * (n + 1)) * H)).trace / 2| ≤ x ^ (n + 1)
  rw [mul_add, pow_add, mul_assoc]
  --> ⊢ |((1 - L.N) * (L.B ^ (k * n) * (L.B ^ (k * 1) * H))).trace / 2| ≤ x ^ (n + 1)
  exact (sm_pow h (by omega)).trace ((sm_pow h one_pos).orth t e c)
keep_only … (143 numbers)  in
lemma W.Ok.charged (ok : u.Ok) (h : nq L (L.B ^ k) ≤ x) (n2 : 2 ≤ u.n) (t : L.Turn H) :
    |trace ((1 - L.N) * ((u.mul k).mat L.B L.R * H)) / 2| ≤ x ^ u.n := by
  have s {n} (n0 : 0 < n) := (sm_pow h n0).orth L.Rt L.RR L.CR
  --> s : ∀ {n : ℕ}, 0 < n → Sm x (L.B ^ (k * n) * L.R) n
  have e {U V n m} (a : Sm x U n) (b : Sm x V m) := a.trace (b.orth t.Ht t.HH t.HC.symm)
  --> e : ∀ {U V : Matrix L.ι L.ι ℝ} {n m : ℕ}, Sm x U n → Sm x V m → |((1 - L.N) * (U * (V * H))).trace / 2| ≤ x ^ (n + m)
  simp only [← mul_assoc _ _ H] at e
  --> e : ∀ {U V : Matrix L.ι L.ι ℝ} {n m : ℕ}, Sm x U n → Sm x V m → |((1 - L.N) * (U * V) * H).trace / 2| ≤ x ^ (n + m)
  cases ok with
  --> a✝ : 0 < a✝¹;  n2 : 2 ≤ (wP a✝¹).n
  --> ⊢ |((1 - L.N) * ((mul k (wP a✝¹)).mat L.B L.R * H)).trace / 2| ≤ x ^ (wP a✝¹).n
  | P => exact charged_orth h n2 t.Ht t.HH t.HC.symm
  | Q =>
    --> a✝ : 0 < a✝¹;  n2 : 2 ≤ { s := 1, a := a✝¹, b := 0 }.n
    --> ⊢ |((1 - L.N) * ((mul k { s := 1, a := a✝¹, b := 0 }).mat L.B L.R * H)).trace / 2| ≤ x ^ { s := 1, a := a✝¹, b := 0 }.n
    simpa [mul_assoc] using charged_orth (H := L.R * H) h n2 (by rw [transpose_mul, t.Ht, L.Rt, t.HR])
      (by rw [t.HR.mul_mul_mul_comm, L.RR, t.HH, one_mul]) (L.CR.mul_right t.HC.symm)
  --> a : 0 < a✝;  b : 0 < b✝;  n2 : 2 ≤ (wT a✝ b✝).n
  --> ⊢ |((1 - L.N) * ((mul k (wT a✝ b✝)).mat L.B L.R * H)).trace / 2| ≤ x ^ (wT a✝ b✝).n
  | T a b => rw [← mul_assoc]; /-> ⊢ |((1 - L.N) * (mul k (wT a✝ b✝)).mat L.B L.R * H).trace / 2| ≤ x ^ (wT a✝ b✝).n -/ exact e (s a) (s b)
  --> a : 0 < a✝;  n2 : 2 ≤ (wF a✝).n
  --> ⊢ |((1 - L.N) * ((mul k (wF a✝)).mat L.B L.R * H)).trace / 2| ≤ x ^ (wF a✝).n
  | F a => rw [← mul_assoc]; /-> ⊢ |((1 - L.N) * (mul k (wF a✝)).mat L.B L.R * H).trace / 2| ≤ x ^ (wF a✝).n -/ exact (e ((s a).mul (s a)) ((s a).mul (s a))).trans_eq (by simp; /-> ⊢ x ^ (a✝ + a✝ + (a✝ + a✝)) = x ^ (a✝ + 3 * a✝) -/ ring)
lemma turn_one : L.Turn 1 := ⟨Mir.Pos.one, mul_one 1, transpose_one, .one_left _, .one_left _, .one_left _⟩
keep_only … (29 numbers)  in
lemma comm_mat (b : Commute H U) (r : Commute H V) : Commute H (u.mat U V) := by
  have s (n) := (b.pow_right n).mul_right r
  --> s : ∀ (n : ℕ), Commute H (U ^ n * V)
  have t (n m) := (s n).mul_right (s m)
  --> t : ∀ (n m : ℕ), Commute H (U ^ n * V * (U ^ m * V))
  unfold W.mat
  --> ⊢ Commute H (if u.s = 0 then U ^ u.a else if u.s = 1 then U ^ u.a * V else if u.s = 2 then U ^ u.a * V * (U ^ u.b * V) else U ^ u.a * V * (U ^ u.a * V) * (U ^ u.a * V * (U ^ u.a * V)))
  split_ifs
  --> h✝ : u.s = 0  ⊢ Commute H (U ^ u.a)
  exacts [b.pow_right _, s _, t _ _, (t _ _).mul_right (t _ _)]
lemma W.Ok.dv (ok : u.Ok) (h : nq L (L.B ^ k) ≤ x) (n2 : 2 ≤ u.n) : |dv (zz L (u.mul k))| ≤ x ^ u.n := by
  simpa only [zz, sy_mat.split.2, mul_one] using ok.charged h n2 turn_one
keep_only … (68 numbers)  in
lemma Sy.dv (h : Sy L U) : dv (tw L (U * U)) = nq L U ^ 2 := by
  rw [nq, div_pow, norm_tr, transpose_mul, h.t, transpose_sub, transpose_one, Nt, ← commK h.c,
    ← idem_mul (IsIdempotentElem.one_sub NN) (commK h.c), Real.sq_sqrt zero_le_two]
  --> ⊢ Boot.dv (tw L (U * U)) = ((1 - L.N) * (U * U)).trace / 2
  exact (Sy2.split ⟨_, _, h, h, rfl⟩).2
lemma dv_two : dv (zz L (wT k k)) = nq L (L.B ^ k) ^ 2 := nq_orth L.Rt L.RR ▸ (syS k).dv
end
end Boot
end

section -- B2.Scalar
keep_only … (239 numbers) 
/-! Inequalities between real numbers. `f false` and `f true` are a torus without and with a twist. -/
namespace Boot
open Real
noncomputable section
variable {f f' f'' : Bool → ℝ} {x y z m c d t w g θ A C D : ℝ}
def fr (x : ℝ) := x * (1 - x / 2) / (1 - x)
lemma eq_av (f) : f false = av f + 2 * dv f ∧ f true = av f - dv f := by unfold av dv; /-> ⊢ f false = (f false + 2 * f true) / 3 + 2 * ((f false - f true) / 3) ∧ f true = (f false + 2 * f true) / 3 - (f false - f true) / 3 -/ constructor <;> ring
keep_only … (74 numbers)  in
lemma av_mono (h : ∀ a, f a ≤ f' a) : av f ≤ av f' := by unfold av; /-> ⊢ (f false + 2 * f true) / 3 ≤ (f' false + 2 * f' true) / 3 -/ grw [h, h]
lemma av_le (h : ∀ a, f a ≤ x) : av f ≤ x := by unfold av; /-> ⊢ (f false + 2 * f true) / 3 ≤ x -/ linarith [h false, h true]
keep_only … (84 numbers)  in
lemma le_av (h : ∀ a, x ≤ f a) : x ≤ av f := by unfold av; /-> ⊢ x ≤ (f false + 2 * f true) / 3 -/ linarith [h false, h true]
lemma av_pos (h : ∀ a, 0 < f a) : 0 < av f := by unfold av; /-> ⊢ 0 < (f false + 2 * f true) / 3 -/ linarith [h false, h true]
keep_only … (93 numbers)  in
lemma av_near (h : ∀ a, |f a - f' a| ≤ x) : |av f - av f'| ≤ x := by
  simp only [abs_sub_le_iff, av] at h ⊢
  --> h : ∀ (a : Bool), f a - f' a ≤ x ∧ f' a - f a ≤ x
  --> ⊢ (f false + 2 * f true) / 3 - (f' false + 2 * f' true) / 3 ≤ x ∧ (f' false + 2 * f' true) / 3 - (f false + 2 * f true) / 3 ≤ x
  constructor <;> linarith [h false, h true]
lemma tangent (x0 : 0 < x) (y0 : 0 < y) : log x - log y ≤ x / y - 1 := log_div x0.ne' y0.ne' ▸ log_le_sub_one_of_pos (div_pos x0 y0)
lemma jensen (h : ∀ a, 0 < f a) : lg f ≤ log (av f) := by
  have (a : Bool) := tangent (h a) (av_pos h)
  --> this : ∀ (a : Bool), log (f a) - log (av f) ≤ f a / av f - 1
  have e := div_self (av_pos h).ne'
  --> e : av f / av f = 1
  nth_rw 1 [av] at e
  --> e : (f false + 2 * f true) / 3 / av f = 1
  rw [lg, av]
  --> ⊢ (log (f false) + 2 * log (f true)) / 3 ≤ log (av f)
  linear_combination (this false + 2 * this true) / 3 + e
lemma exp_lg (h : ∀ a, 0 < f a) : exp (lg f) ≤ av f := (le_log_iff_exp_le (av_pos h)).1 (jensen h)
lemma exp_av (f) : exp (av f) ≤ av fun a => exp (f a) := by simpa [lg] using exp_lg fun a => exp_pos (f a)
lemma pade (h : 0 ≤ x) : (2 - x) * exp x ≤ 2 + x := by
  obtain l | l := lt_or_ge x 2
  --> l : x < 2
  · exact (le_div_iff₀' (sub_pos.2 l)).1 (exp_le_two_add_div_two_sub h l)
  --> l : 2 ≤ x
  · linear_combination exp x * l + h
keep_only … (127 numbers)  in
lemma le_fr (h : x < 1) : x ≤ fr x := (le_div_iff₀ (sub_pos.2 h)).2 (by linarith [sq_nonneg x])
keep_only … (149 numbers)  in
lemma fr_log (x0 : 0 ≤ x) (x1 : x < 1) : -fr x ≤ log (1 - x) := by
  have p := sub_pos.2 x1
  --> p : 0 < 1 - x
  grw [neg_le, ← log_inv, log_le_iff_le_exp (inv_pos.2 p), ← quadratic_le_exp_of_nonneg (x0.trans (le_fr x1)), ← sub_nonneg, fr]
  --> ⊢ 0 ≤ 1 + x * (1 - x / 2) / (1 - x) + (x * (1 - x / 2) / (1 - x)) ^ 2 / 2 - (1 - x)⁻¹
  exact (by positivity : 0 ≤ x ^ 4 / 8 / (1 - x) ^ 2).trans_eq (by field)
keep_only … (159 numbers)  in
lemma fr_div (x0 : 0 ≤ x) (x1 : x < 1) (t1 : 1 ≤ t) : log t - fr x / t ≤ log (t - x) := by
  have t0 : 0 < t := by positivity
  have l := div_le_self x0 t1
  --> l : x / t ≤ x
  have p := sub_pos.2 (l.trans_lt x1)
  --> p : 0 < 1 - x / t
  have := sub_pos.2 x1
  --> this : 0 < 1 - x
  have e {x} (h : 0 < 1 - x) : fr x = x * (1 + (1 - x)⁻¹) / 2 := by rw [fr]; /-> ⊢ x * (1 - x / 2) / (1 - x) = x * (1 + (1 - x)⁻¹) / 2 -/ field
  grw [show t - x = t * (1 - x / t) by field, log_mul t0.ne' p.ne', ← fr_log (by positivity) (l.trans_lt x1), e p, e this,
    inv_anti₀ this (sub_le_sub_left l 1)]
  --> ⊢ log t - x * (1 + (1 - x)⁻¹) / 2 / t ≤ log t + -(x / t * (1 + (1 - x)⁻¹) / 2)
  exact le_of_eq (by ring)
lemma abs_log (h : |z - 1| ≤ x) (x1 : x < 1) : |log z| ≤ fr x := by
  have := abs_le.1 h
  --> this : -x ≤ z - 1 ∧ z - 1 ≤ x
  exact abs_le.2 ⟨(fr_log (by linarith) x1).trans (log_le_log (by linarith) (by linarith)),
    (log_le_sub_one_of_pos (by linarith)).trans (this.2.trans (le_fr x1))⟩
lemma Err.av (h : Err f m D y c) : |lg f - m| ≤ D + c ^ 2 := abs_sub_le_iff.2 ⟨le_add_of_le_of_nonneg h.up (sq_nonneg c), h.lo⟩
lemma log_exp_mul (h : 0 < y) : log (exp x * y) = x + log y := by rw [log_mul (exp_ne_zero _) h.ne', log_exp]
keep_only … (92 numbers)  in
lemma Err.shift (h : Err f m D y c) (e : ∀ a, f' a = exp (z - m) * f a) : Err f' z D y c := by
  have l (a) : log (f' a) = z - m + log (f a) := e a ▸ log_exp_mul (h.pos a)
  have : lg f' = z - m + lg f := by simp only [lg, Boot.av, l]; /-> ⊢ (z - m + log (f false) + 2 * (z - m + log (f true))) / 3 = z - m + (log (f false) + 2 * log (f true)) / 3 -/ ring
  exact ⟨fun a => e a ▸ mul_pos (exp_pos _) (h.pos a), fun a => by rw [l]; convert h.one a using 2; ring, by linarith [h.up],
    by linarith [h.lo], by simpa [gp, l] using h.sp⟩
keep_only … (183 numbers)  in
theorem err (h : |av f - 1| ≤ D) (k : |dv f| ≤ C) (y1 : D + 2 * C < 1) : Err f 0 (fr D) (fr (D + 2 * C)) (C / (1 - (D + 2 * C))) := by
  have C0 := (abs_nonneg _).trans k
  --> C0 : 0 ≤ C
  have n (a) : |f a - 1| ≤ D + 2 * C := by rw [abs_le] at *; /-> h : -D ≤ av f - 1 ∧ av f - 1 ≤ D;  k : -C ≤ dv f ∧ dv f ≤ C  ⊢ -(D + 2 * C) ≤ f a - 1 ∧ f a - 1 ≤ D + 2 * C -/ cases a <;> constructor <;> linarith [eq_av f]
  have l (a) := sub_le_of_abs_sub_le_left (n a)
  --> l : ∀ (a : Bool), 1 - (D + 2 * C) ≤ f a
  have m0 := sub_pos.2 y1
  --> m0 : 0 < 1 - (D + 2 * C)
  generalize 1 - (D + 2 * C) = m at *
  --> m : ℝ;  l : ∀ (a : Bool), m ≤ f a;  m0 : 0 < m  ⊢ Err f 0 (fr D) (fr (D + 2 * C)) (C / m)
  have p (a) := m0.trans_le (l a)
  --> p : ∀ (a : Bool), 0 < f a
  have p0 := p false; have p1 := p true
  --> p0 : 0 < f false;  p1 : 0 < f true
  have e := abs_le.1 (abs_log h (by linarith))
  --> e : -fr D ≤ log (av f) ∧ log (av f) ≤ fr D
  have s (a b) (h : f a - f b ≤ 3 * C) : log (f a) - log (f b) ≤ 3 * (C / m) := by
    grw [tangent (p a) (p b), div_sub_one (p b).ne', ← mul_div_assoc]
    --> ⊢ (f a - f b) / f b ≤ 3 * C / m
    exact div_le_div₀ (by positivity) h m0 (l b)
  have k' := abs_le.1 k
  --> k' : -C ≤ dv f ∧ dv f ≤ C
  rw [dv] at k'
  --> k' : -C ≤ (f false - f true) / 3 ∧ (f false - f true) / 3 ≤ C
  refine ⟨p, fun a => by simpa using abs_log (n a) y1, by linarith [jensen p], ?_, abs_sub_le_iff.2 ⟨s _ _ (by linarith), s _ _ (by linarith)⟩⟩
  --> ⊢ 0 - lg f ≤ fr D + (C / m) ^ 2
  have n0 := av_pos p
  --> n0 : 0 < av f
  have t := tangent (pow_pos n0 3) (mul_pos p0 (pow_pos p1 2))
  --> t : log (av f ^ 3) - log (f false * f true ^ 2) ≤ av f ^ 3 / (f false * f true ^ 2) - 1
  rw [log_mul p0.ne' (by positivity), log_pow, log_pow, show av f ^ 3 / (f false * f true ^ 2) - 1 =
    |dv f| ^ 2 / f true * (1 / f true + 8 / f false) / 3 by rw [sq_abs, av, dv]; field] at t
  --> t : ↑3 * log (av f) - (log (f false) + ↑2 * log (f true)) ≤ |dv f| ^ 2 / f true * (1 / f true + 8 / f false) / 3
  replace t := t.trans (c := C ^ 2 / m * (1 / m + 8 / m) / 3) (by gcongr <;> apply l)
  --> t : ↑3 * log (av f) - (log (f false) + ↑2 * log (f true)) ≤ C ^ 2 / m * (1 / m + 8 / m) / 3
  rw [lg, av]
  --> ⊢ 0 - (log (f false) + 2 * log (f true)) / 3 ≤ fr D + (C / m) ^ 2
  linear_combination t / 3 + e.1
keep_only … (141 numbers)  in
lemma geo (h : ∀ a, 0 ≤ f a) (m0 : 0 < m) (l : m ≤ av f ^ 2 - 4 * dv f ^ 2) : log m ≤ 2 * lg f := by
  have := abs_lt_of_sq_lt_sq' (a := 2 * dv f) (by linarith) (le_av h)
  --> this : -av f < 2 * dv f ∧ 2 * dv f < av f
  obtain ⟨e0, e1⟩ := eq_av f
  --> e0 : f false = av f + 2 * dv f;  e1 : f true = av f - dv f
  have p0 : 0 < f false := by linarith
  have p1 : 0 < f true := by linarith
  have p2 := sub_pos.2 this.2
  --> p2 : 0 < av f - 2 * dv f
  grw [show m ≤ f false * (av f - 2 * dv f) by rw [e0]; linarith, log_mul p0.ne' p2.ne', lg, av.eq_1 fun a => log _]
  --> ⊢ log (f false) + log (av f - 2 * dv f) ≤ 2 * ((log (f false) + 2 * log (f true)) / 3)
  linear_combination tangent p0 p1 / 3 + tangent p2 p1 + (e0 - 4 * e1) / 3 / f true + 4 / 3 * div_self p1.ne'
keep_only … (138 numbers)  in
lemma geo_sharp (p : ∀ a, 0 < f a) (h : 0 ≤ dv f) : av f ^ 2 - 2 * dv f ^ 2 ≤ exp (lg f) ^ 2 := by
  have e (a) : exp (log (f a) / 3) ^ 3 = f a := by simp [← exp_nat_mul, mul_div_cancel₀, exp_log (p a)]
  have l : exp (log (f true) / 3) ≤ exp (log (f false) / 3) := by gcongr; /-> ⊢ 0 < f true -/ exacts [p _, by linarith [eq_av f]]
  rw [show lg f = log (f false) / 3 + log (f true) / 3 + log (f true) / 3 by rw [lg, av]; ring, exp_add, exp_add]
  --> ⊢ av f ^ 2 - 2 * dv f ^ 2 ≤ (rexp (log (f false) / 3) * rexp (log (f true) / 3) * rexp (log (f true) / 3)) ^ 2
  conv_lhs => rw [av, dv, ← e false, ← e true]
  --> ⊢ ((rexp (log (f false) / 3) ^ 3 + 2 * rexp (log (f true) / 3) ^ 3) / 3) ^ 2 - 2 * ((rexp (log (f false) / 3) ^ 3 - rexp (log (f true) / 3) ^ 3) / 3) ^ 2 ≤ …
  have y0 := exp_pos (log (f true) / 3)
  --> y0 : 0 < rexp (log (f true) / 3)
  generalize exp (log (f true) / 3) = y, exp (log (f false) / 3) = x at *
  --> y x : ℝ;  l : y ≤ x;  y0 : 0 < y
  --> ⊢ ((x ^ 3 + 2 * y ^ 3) / 3) ^ 2 - 2 * ((x ^ 3 - y ^ 3) / 3) ^ 2 ≤ (x * y * y) ^ 2
  have := y0.trans_le l
  --> this : 0 < x
  linear_combination (x ^ 3 + 3 * x ^ 2 * y + 6 * x * y ^ 2 + 2 * y ^ 3) / 9 * pow_nonneg (sub_nonneg.2 l) 3
keep_only … (156 numbers)  in
lemma gp_le (t1 : 1 ≤ av f) (h : 0 ≤ dv f) (k : 3 * dv f ≤ 1) : gp f ≤ 3 * dv f / av f := by
  obtain ⟨e0, e1⟩ := eq_av f
  --> e0 : f false = av f + 2 * dv f;  e1 : f true = av f - dv f
  have p : 0 < av f - dv f := by linarith
  have := sub_nonneg.2 (k.trans t1)
  --> this : 0 ≤ av f - 3 * dv f
  grw [gp, e0, e1, ← log_div (by positivity) p.ne', log_le_iff_le_exp (by positivity), ← quadratic_le_exp_of_nonneg (by positivity),
    div_le_iff₀ p, ← sub_nonneg]
  --> ⊢ 0 ≤ (1 + 3 * dv f / av f + (3 * dv f / av f) ^ 2 / 2) * (av f - dv f) - (av f + 2 * dv f)
  exact (by positivity : 0 ≤ 3 / 2 * (dv f / av f) ^ 2 * (av f - 3 * dv f)).trans_eq (by field)
keep_only … (168 numbers)  in
lemma dv_le (p : ∀ a, 0 < f a) (h : 0 ≤ dv f) (l : gp f ≤ D) (k : D ≤ 3 / 2) :
    dv f ≤ av f * (gp f / (3 - D / 2)) ∧ 0 ≤ gp f ∧ 0 < √(1 - 2 * (D / (3 - D / 2)) ^ 2) ∧
      av f ≤ exp (lg f) / √(1 - 2 * (D / (3 - D / 2)) ^ 2) := by
  obtain ⟨e0, e1⟩ := eq_av f
  --> e0 : f false = av f + 2 * dv f;  e1 : f true = av f - dv f
  have g0 : 0 ≤ gp f := sub_nonneg.2 (log_le_log (p _) (by linarith))
  have q : 0 < 3 - D / 2 := by linarith
  have := g0.trans l
  --> this : 0 ≤ D
  have := av_pos p
  --> this : 0 < av f
  have c : dv f ≤ av f * (gp f / (3 - D / 2)) := by
    have := pade g0
    --> this : (2 - gp f) * rexp (gp f) ≤ 2 + gp f
    rw [show exp (gp f) = _ from exp_sub .., exp_log (p _), exp_log (p _), ← mul_div_assoc, div_le_iff₀ (p _), e0, e1] at this
    --> this : (2 - gp f) * (av f + 2 * dv f) ≤ (2 + gp f) * (av f - dv f)
    grw [← mul_div_assoc, le_div_iff₀ q, ← l]
    --> ⊢ dv f * (3 - gp f / 2) ≤ av f * gp f
    linarith
  have w : 0 < 1 - 2 * (D / (3 - D / 2)) ^ 2 := by grw [(div_le_iff₀ q).2 (by linarith : D ≤ 2 / 3 * (3 - D / 2))]; /-> ⊢ 0 < 1 - 2 * (2 / 3) ^ 2 -/ norm_num
  refine ⟨c, g0, sqrt_pos.2 w, (le_div_iff₀ (sqrt_pos.2 w)).2 (le_of_pow_le_pow_left₀ two_ne_zero (exp_nonneg _) ?_)⟩
  --> ⊢ (av f * √(1 - 2 * (D / (3 - D / 2)) ^ 2)) ^ 2 ≤ rexp (lg f) ^ 2
  grw [← geo_sharp p h, mul_pow, sq_sqrt w.le, c, l]
  --> ⊢ av f ^ 2 * (1 - 2 * (D / (3 - D / 2)) ^ 2) ≤ av f ^ 2 - 2 * (av f * (D / (3 - D / 2))) ^ 2
  linarith
keep_only … (146 numbers)  in
lemma schatten_le (p : ∀ a, 0 < f a) (h : 0 ≤ dv f) (p' : ∀ a, 0 < f' a) (t0 : 0 < θ) (t1 : θ ≤ 1) (A0 : 0 ≤ A) (l : exp (lg f) ≤ θ * g)
    (k : θ ^ 2 * (2 * lg f - lg f') ≤ A) : (av f ^ 2 - av f') / 2 ≤ g ^ 2 * (A / (2 + A)) + dv f ^ 2 := by
  rw [← le_div_iff₀' (by positivity), sub_le_comm] at k
  --> k : 2 * lg f - A / θ ^ 2 ≤ lg f'
  have a : 1 - (exp (A / θ ^ 2))⁻¹ ≤ 2 * A / (2 * θ ^ 2 + A) := by
    have := pade (x := A / θ ^ 2) (by positivity)
    --> this : (2 - A / θ ^ 2) * rexp (A / θ ^ 2) ≤ 2 + A / θ ^ 2
    field_simp at this ⊢
    --> this : (2 * θ ^ 2 - A) * rexp (A / θ ^ 2) ≤ 2 * θ ^ 2 + A
    --> ⊢ (2 * θ ^ 2 + A) * (rexp (A / θ ^ 2) - 1) ≤ 2 * A * rexp (A / θ ^ 2)
    linarith
  have b : θ ^ 2 / (2 * θ ^ 2 + A) ≤ 1 / (2 + A) := by field_simp; /-> ⊢ θ ^ 2 * (2 + A) ≤ θ ^ 2 * 2 + A -/ linear_combination A * pow_le_one₀ (n := 2) t0.le t1
  have c := exp_lg p'
  --> c : rexp (lg f') ≤ av f'
  grw [← k, exp_sub, two_mul, exp_add] at c
  --> c : rexp (lg f) * rexp (lg f) / rexp (A / θ ^ 2) ≤ av f'
  linear_combination (geo_sharp p h + c + exp (lg f) ^ 2 * a) / 2 + g ^ 2 * A * b + A / (2 * θ ^ 2 + A) * pow_le_pow_left₀ (exp_nonneg _) l 2
keep_only … (155 numbers)  in
lemma gram_le (p : ∀ a, 0 < f a) (h : 0 ≤ dv f) (p' : ∀ a, 0 < f' a) (h' : 0 ≤ dv f') (q : ∀ a, 0 < f'' a) (A0 : 0 ≤ A)
    (k : lg f + lg f' - 2 * lg f'' ≤ A) : av f - av f'' ^ 2 / av f' ≤ av f * A + 2 * dv f * (dv f / av f) + av f / av f' * dv f' := by
  have n := av_pos p; have n' := av_pos p'
  --> n : 0 < av f;  n' : 0 < av f'
  have a : av f - 2 * dv f * (dv f / av f) ≤ exp (lg f) := by field_simp; /-> ⊢ av f ^ 2 - 2 * dv f ^ 2 ≤ av f * rexp (lg f) -/ linear_combination geo_sharp p h + exp (lg f) * exp_lg p
  have b : av f' - dv f' ≤ exp (lg f') := by
    rw [← (eq_av f').2, ← log_le_iff_le_exp (p' _)]
    --> ⊢ log (f' true) ≤ lg f'
    exact le_av fun a => log_le_log (p' _) (by cases a <;> linarith [eq_av f'])
  have c : exp (lg f) * exp (lg f') * (-A + 1) ≤ av f'' ^ 2 := by
    grw [← exp_lg q, add_one_le_exp]
    --> ⊢ rexp (lg f) * rexp (lg f') * rexp (-A) ≤ rexp (lg f'') ^ 2
    simp only [sq, ← exp_add, exp_le_exp]
    --> ⊢ lg f + lg f' + -A ≤ lg f'' + lg f''
    linarith
  refine le_of_mul_le_mul_right ?_ n'
  --> ⊢ (av f - av f'' ^ 2 / av f') * av f' ≤ (av f * A + 2 * dv f * (dv f / av f) + av f / av f' * dv f') * av f'
  linear_combination c + av f' * a + exp (lg f) * b + (dv f' + A * av f') * exp_lg p + A * exp (lg f) * exp_lg p' -
    (av f'' ^ 2 + av f * dv f') * div_self n'.ne'
def cubic (t x : ℝ) := 1 + (t - 1 - x ^ 2) * (1 + x) ^ 2 + x ^ 4
def peak (y : ℝ) := (y - 1 + √((1 - y) ^ 2 + 12 * y)) / 6
keep_only … (121 numbers)  in
lemma cubic_mono (t1 : 1 ≤ t) : 0 ≤ peak (t - 1) ∧ ∀ {x y}, 0 ≤ x → 0 ≤ y → 0 ≤ (y - x) * (peak (t - 1) - y) → cubic t x ≤ cubic t y := by
  replace t1 := sub_nonneg.2 t1
  --> t1 : 0 ≤ t - 1
  have e := sq_sqrt (by positivity : 0 ≤ (1 - (t - 1)) ^ 2 + 12 * (t - 1))
  --> e : √((1 - (t - 1)) ^ 2 + 12 * (t - 1)) ^ 2 = (1 - (t - 1)) ^ 2 + 12 * (t - 1)
  have l := abs_le_of_sq_le_sq' (a := 1 - (t - 1)) (e.ge.trans' (by linarith)) (sqrt_nonneg _)
  --> l : -√((1 - (t - 1)) ^ 2 + 12 * (t - 1)) ≤ 1 - (t - 1) ∧ 1 - (t - 1) ≤ √((1 - (t - 1)) ^ 2 + 12 * (t - 1))
  unfold peak cubic
  --> ⊢ 0 ≤ (t - 1 - 1 + √((1 - (t - 1)) ^ 2 + 12 * (t - 1))) / 6 ∧ ∀ {x y : ℝ}, 0 ≤ x → 0 ≤ y → 0 ≤ (y - x) * ((t - 1 - 1 + √((1 - (t - 1)) ^ 2 + 12 * (t - 1))) / 6 - y) → 1 + (t - 1 - x ^ 2) * (1 + x) ^ 2 + x ^ 4 ≤ 1 + (t - 1 - y ^ 2) * (1 + y) ^ 2 + y ^ 4
  generalize √_ = s at *
  --> s : ℝ;  e : s ^ 2 = (1 - (t - 1)) ^ 2 + 12 * (t - 1);  l : -s ≤ 1 - (t - 1) ∧ 1 - (t - 1) ≤ s
  --> ⊢ 0 ≤ (t - 1 - 1 + s) / 6 ∧ ∀ {x y : ℝ}, 0 ≤ x → 0 ≤ y → 0 ≤ (y - x) * ((t - 1 - 1 + s) / 6 - y) → …
  refine ⟨by linarith, fun {x y} x0 y0 h => ?_⟩
  --> x y : ℝ;  x0 : 0 ≤ x;  y0 : 0 ≤ y;  h : 0 ≤ (y - x) * ((t - 1 - 1 + s) / 6 - y)
  have : 0 ≤ s + 2 - t := by linarith
  have k : 0 ≤ (y - x) ^ 2 * ((s + 2 - t) / 2 + y + 2 * x) := by positivity
  linear_combination (s + 2 - t + 3 * (x + y)) * h + k + (y - x) / 6 * e
keep_only … (73 numbers)  in
lemma min_between (h : x ≤ d) (y) : 0 ≤ (min d y - x) * (y - min d y) := by
  obtain l | l := le_total d y <;> simp [l, mul_nonneg, h]
def kap (t d : ℝ) := (t - 2 * min d (t - 1)) / (1 - min d (t - 1)) ^ 2
keep_only … (138 numbers)  in
lemma le_kap (x0 : 0 ≤ x) (l : x ≤ d) (d1 : d < 1) (h : 1 + (c * (1 - x)) ^ 2 + x ^ 2 ≤ t) (y0 : 0 ≤ y) (k : y ≤ x) :
    1 + (c * (1 - y)) ^ 2 + y ^ 2 ≤ kap t d := by
  have t1 : 0 ≤ t - 1 := by linarith [sq_nonneg x, sq_nonneg (c * (1 - x))]
  have z0 := le_min (x0.trans l) t1
  --> z0 : 0 ≤ min d (t - 1)
  have z1 := sub_pos.2 ((min_le_left d (t - 1)).trans_lt d1)
  --> z1 : 0 < 1 - min d (t - 1)
  have z2 := sub_nonneg.2 (min_le_right d (t - 1))
  --> z2 : 0 ≤ t - 1 - min d (t - 1)
  have z3 := min_between l (t - 1)
  --> z3 : 0 ≤ (min d (t - 1) - x) * (t - 1 - min d (t - 1))
  rw [kap, le_div_iff₀ (by positivity)]
  --> ⊢ (1 + (c * (1 - y)) ^ 2 + y ^ 2) * (1 - min d (t - 1)) ^ 2 ≤ t - 2 * min d (t - 1)
  generalize min d _ = z at *
  --> z : ℝ;  z0 : 0 ≤ z;  z1 : 0 < 1 - z;  z2 : 0 ≤ t - 1 - z;  z3 : 0 ≤ (z - x) * (t - 1 - z)
  --> ⊢ (1 + (c * (1 - y)) ^ 2 + y ^ 2) * (1 - z) ^ 2 ≤ t - 2 * z
  obtain e | e := le_total ((c ^ 2 + 1) * y) (2 * c ^ 2)
  --> e : (c ^ 2 + 1) * y ≤ 2 * c ^ 2
  · refine le_of_mul_le_mul_right ?_ (pow_pos (sub_pos.2 (l.trans_lt d1)) 2)
    --> ⊢ (1 + (c * (1 - y)) ^ 2 + y ^ 2) * (1 - z) ^ 2 * (1 - x) ^ 2 ≤ (t - 2 * z) * (1 - x) ^ 2
    linear_combination (1 - z) ^ 2 * ((1 - x) ^ 2 * y * e + h) + 2 * (1 - z) * z3 + (z - x) ^ 2 * (z1.le + z2)
  --> e : 2 * c ^ 2 ≤ (c ^ 2 + 1) * y
  · have := sub_nonneg.2 k
    --> this : 0 ≤ x - y
    linear_combination (1 - z) ^ 2 * ((x - y) * (e + (c ^ 2 + 1) * x0) + h) + z * (z2 + (t - 1) * z1.le)
open Filter in
lemma rate (h : ∀ᶠ m : ℕ in atTop, exp (m * x) ≤ exp (m * y) * C) : x ≤ y := not_lt.1 fun l => by
  --> ⊢ False
  obtain ⟨m, a, b⟩ := (h.and ((tendsto_exp_atTop.comp (tendsto_natCast_atTop_atTop.atTop_mul_const (sub_pos.2 l))).eventually_gt_atTop C)).exists
  --> m : ℕ;  a : rexp (↑m * x) ≤ rexp (↑m * y) * C;  b : C < (rexp ∘ fun x_1 => ↑x_1 * (x - y)) m
  exact b.not_ge (by rwa [Function.comp, mul_sub, exp_sub, div_le_iff₀' (exp_pos _)])
keep_only … (117 numbers)  in
lemma cube_mono (m0 : 0 < m) (c0 : 0 < c) (l : c ≤ m) (h : 3 * t ≤ 4 * c) : c ^ 3 / (2 * c - t) ≤ m ^ 3 / (2 * m - t) := by
  rw [div_le_div_iff₀ (by linarith) (by linarith)]
  --> ⊢ c ^ 3 * (2 * m - t) ≤ m ^ 3 * (2 * c - t)
  have := sub_nonneg.2 l
  --> this : 0 ≤ m - c
  linear_combination (m - c) / 3 * ((m ^ 2 + m * c + c ^ 2) * h + 2 * c * (m + 2 * c) * l)
end
end Boot
end

section -- B2.Ring
keep_only … (511 numbers) 
/-! One ring: what a gap says about its tori, and how tori give a gap. -/
namespace Boot
open Matrix Filter Topology
open Real
open Mir (Loop)
open scoped Matrix.Norms.Frobenius RealInnerProductSpace
noncomputable section
variable {u : W} {k m n : ℕ} {d q r t x c ℓ : ℝ}
def dev (u : W) (d r t : ℝ) :=
  let a := if u.s = 2 then u.a else u.n / 2
  (if u.s = 2 then (1 - 1 / kap t d) * (gapAt d r a + gapAt d r (u.n - a)) else 0) + gapAt d r a * gapAt d r (u.n - a)
def few (u : W) (x : ℝ) := if u.s < 2 then x else 0
namespace Fix
variable {ι : Type} [Fintype ι] [DecidableEq ι] {p R X H : Matrix ι ι ℝ} (h : Fix p R X) (l : ‖X - p * X‖ ≤ d) (d1 : d < 1)
include h
lemma le_norm : 1 + ‖X - p * X‖ ^ 2 ≤ ‖X‖ ^ 2 := by linarith [h.split, sq_nonneg ‖p * X - p‖]
lemma one_le : 1 ≤ ‖X‖ ^ 2 := le_of_add_le_of_nonneg_left h.le_norm (sq_nonneg _)
keep_only … (146 numbers)  in
lemma double (ht : ‖X‖ ^ 2 ≤ t) : ‖X ^ 2‖ ^ 2 ≤ cubic t ‖X - p * X‖ := by
  grw [(h.power 2).split, h.pow_le le_rfl two_pos, pow_two X, sub_le_iff_le_add.1 (le_of_abs_le (h.step (Y := X))), cubic, ← ht, h.split]
  --> ⊢ 1 + (‖p * X - p‖ * ‖X - p * X‖ + ‖p * X - p‖) ^ 2 + (‖X - p * X‖ ^ 2) ^ 2 ≤ 1 + (1 + ‖p * X - p‖ ^ 2 + ‖X - p * X‖ ^ 2 - 1 - ‖X - p * X‖ ^ 2) * (1 + ‖X - p * X‖) ^ 2 + ‖X - p * X‖ ^ 4
  generalize ‖X - p * X‖ = x, ‖p * X - p‖ = y
  --> x y : ℝ
  --> ⊢ 1 + (y * x + y) ^ 2 + (x ^ 2) ^ 2 ≤ 1 + (1 + y ^ 2 + x ^ 2 - 1 - x ^ 2) * (1 + x) ^ 2 + x ^ 4
  linarith only
keep_only … (166 numbers)  in
lemma wedge_le : ‖wedge X‖ ^ 2 ≤ ‖X - p * X‖ ^ 2 * ‖X‖ ^ 2 := by
  grw [wedge_norm, ← h.le_four, h.split]
  --> ⊢ ((1 + ‖p * X - p‖ ^ 2 + ‖X - p * X‖ ^ 2) ^ 2 - (1 + ‖p * X - p‖ ^ 2) ^ 2) / 2 ≤ ‖X - p * X‖ ^ 2 * (1 + ‖p * X - p‖ ^ 2 + ‖X - p * X‖ ^ 2)
  linarith [sq_nonneg (‖X - p * X‖ ^ 2)]
include l
keep_only … (156 numbers)  in
lemma wedge_add (ht : ‖X‖ ^ 2 ≤ t) (a : d ≤ 1 / 2) (b : 1 + d ^ 2 ≤ t) : ‖X ^ 2‖ ^ 2 + 2 * ‖wedge X‖ ^ 2 ≤ cubic t d + 2 * d ^ 2 := by
  grw [h.aligned (l.trans a), cubic]
  --> ⊢ (1 + ‖X - p * X‖ ^ 2) ^ 2 + ‖p * X - p‖ ^ 2 * (1 + ‖X - p * X‖) ^ 2 ≤ 1 + (t - 1 - d ^ 2) * (1 + d) ^ 2 + d ^ 4 + 2 * d ^ 2
  rw [h.split] at ht
  --> ht : 1 + ‖p * X - p‖ ^ 2 + ‖X - p * X‖ ^ 2 ≤ t
  have x0 := norm_nonneg (X - p * X)
  --> x0 : 0 ≤ ‖X - p * X‖
  generalize ‖X - p * X‖ = x at *
  --> x : ℝ;  l : x ≤ d;  ht : 1 + ‖p * X - p‖ ^ 2 + x ^ 2 ≤ t;  x0 : 0 ≤ x
  --> ⊢ (1 + x ^ 2) ^ 2 + ‖p * X - p‖ ^ 2 * (1 + x) ^ 2 ≤ 1 + (t - 1 - d ^ 2) * (1 + d) ^ 2 + d ^ 4 + 2 * d ^ 2
  have := x0.trans l; have := sub_nonneg.2 l
  --> this✝ : 0 ≤ d;  this : 0 ≤ d - x
  linear_combination (1 + x) ^ 2 * ht + (d - x) * ((2 + d + x) * b + (d + x) * (2 * l + 2 * a + sq_nonneg d))
include d1
keep_only … (184 numbers)  in
lemma norm_pow (ht : ‖X‖ ^ 2 ≤ t) : 1 ≤ trace (p * R) ^ 2 * kap t d ∧ ∀ n > 0, ‖X ^ n‖ ^ 2 ≤ kap t d := by
  have q := sub_pos.2 (l.trans_lt d1)
  --> q : 0 < 1 - ‖X - p * X‖
  obtain ⟨c, c0, e⟩ : ∃ c ≥ 0, ‖p * X - p‖ = c * (1 - ‖X - p * X‖) := ⟨_, by positivity, (div_mul_cancel₀ _ q.ne').symm⟩
  rw [h.split, e] at ht
  --> ht : 1 + (c * (1 - ‖X - p * X‖)) ^ 2 + ‖X - p * X‖ ^ 2 ≤ t
  have k (y) := le_kap (y := y) (norm_nonneg _) l d1 ht
  --> k : ∀ (y : ℝ), 0 ≤ y → y ≤ ‖X - p * X‖ → 1 + (c * (1 - y)) ^ 2 + y ^ 2 ≤ kap t d
  refine ⟨?_, fun n n0 => ?_⟩
  --> ⊢ 1 ≤ (p * R).trace ^ 2 * kap t d
  · have : ‖tilt p R‖ ≤ |trace (p * R)| * c := le_of_mul_le_mul_right (by linarith only [e ▸ le_of_abs_le h.tilt_near]) q
    grw [← k 0 le_rfl (norm_nonneg _)]
    --> ⊢ 1 ≤ (p * R).trace ^ 2 * (1 + (c * (1 - 0)) ^ 2 + 0 ^ 2)
    linear_combination pow_le_pow_left₀ (norm_nonneg _) this 2 - h.tilt_sq + c ^ 2 * sq_abs (trace (p * R))
  --> n : ℕ;  n0 : n > 0
  have : ‖p * X ^ n - p‖ ≤ c * (1 - ‖X - p * X‖ ^ n) := by
    induction n, n0 using Nat.le_induction with
    --> ⊢ ‖p * X ^ Nat.succ 0 - p‖ ≤ c * (1 - ‖X - p * X‖ ^ Nat.succ 0)
    | base => simp [e]
    --> n0 : Nat.succ 0 ≤ n;  ih : ‖p * X ^ n - p‖ ≤ c * (1 - ‖X - p * X‖ ^ n)
    --> ⊢ ‖p * X ^ (n + 1) - p‖ ≤ c * (1 - ‖X - p * X‖ ^ (n + 1))
    | succ n n0 ih => grw [pow_succ', sub_le_iff_le_add.1 (le_of_abs_le h.step), ih, h.pow_le le_rfl n0, e, pow_succ]; /-> ⊢ c * (1 - ‖X - p * X‖) * ‖X - p * X‖ ^ n + c * (1 - ‖X - p * X‖ ^ n) ≤ c * (1 - ‖X - p * X‖ ^ n * ‖X - p * X‖) -/ linarith only
  grw [(h.power n).split, this, h.pow_le le_rfl n0]
  --> ⊢ 1 + (c * (1 - ‖X - p * X‖ ^ n)) ^ 2 + (‖X - p * X‖ ^ n) ^ 2 ≤ kap t d
  exact k _ (by positivity) (pow_le_of_le_one (norm_nonneg _) (l.trans d1.le) n0.ne')
keep_only … (109 numbers)  in
lemma tilt_kap (ht : ‖X‖ ^ 2 ≤ t) : ‖tilt p R‖ ^ 2 ≤ 1 - 1 / kap t d := by
  obtain ⟨a, b⟩ := h.norm_pow l d1 ht
  --> a : 1 ≤ (p * R).trace ^ 2 * kap t d;  b : ∀ n > 0, ‖X ^ n‖ ^ 2 ≤ kap t d
  grw [h.tilt_sq, div_le_of_le_mul₀ ((sq_nonneg _).trans (b 1 one_pos)) (sq_nonneg _) a]
keep_only … (214 numbers)  in
lemma near (hr : Split (X - p * X) r) (ht : ‖X‖ ^ 2 ≤ t) (ok : u.Ok) (s4 : u.s ≠ 4) (n2 : 2 ≤ u.n) :
    |trace (p * R) ^ u.s * trace (u.mat X R) - 1| ≤ dev u d r t := by
  have k {a b} (a0 : 0 < a) (b0 : 0 < b) := mul_le_mul (hr.le l a0) (hr.le l b0) (norm_nonneg _) ((norm_nonneg _).trans (hr.le l a0))
  --> k : ∀ {a b : ℕ}, 0 < a → 0 < b → ‖(X - p * X) ^ a‖ * ‖(X - p * X) ^ b‖ ≤ gapAt d r a * gapAt d r b
  have e := @k (u.n / 2) (u.n - u.n / 2) (by omega) (by omega)
  --> e : ‖(X - p * X) ^ (u.n / 2)‖ * ‖(X - p * X) ^ (u.n - u.n / 2)‖ ≤ gapAt d r (u.n / 2) * gapAt d r (u.n - u.n / 2)
  cases ok with
  --> a✝¹ : ℕ;  a✝ : 0 < a✝¹;  s4 : (wP a✝¹).s ≠ 4;  n2 : 2 ≤ (wP a✝¹).n
  --> e : ‖(X - p * X) ^ ((wP a✝¹).n / 2)‖ * ‖(X - p * X) ^ ((wP a✝¹).n - (wP a✝¹).n / 2)‖ ≤ gapAt d r ((wP a✝¹).n / 2) * gapAt d r ((wP a✝¹).n - (wP a✝¹).n / 2)
  --> ⊢ |(p * R).trace ^ (wP a✝¹).s * ((wP a✝¹).mat X R).trace - 1| ≤ dev (wP a✝¹) d r t
  | P => simpa [dev] using h.plain e n2
  --> a✝¹ : ℕ;  a✝ : 0 < a✝¹;  s4 : { s := 1, a := a✝¹, b := 0 }.s ≠ 4
  --> n2 : 2 ≤ { s := 1, a := a✝¹, b := 0 }.n
  --> e : ‖(X - p * X) ^ ({ s := 1, a := a✝¹, b := 0 }.n / 2)‖ * ‖(X - p * X) ^ ({ s := 1, a := a✝¹, b := 0 }.n - { s := 1, a := a✝¹, b := 0 }.n / 2)‖ ≤ gapAt d r ({ s := 1, a := a✝¹, b := 0 }.n / 2) * gapAt d r ({ s := 1, a := a✝¹, b := 0 }.n - { s := 1, a := a✝¹, b := 0 }.n / 2)
  --> ⊢ |(p * R).trace ^ { s := 1, a := a✝¹, b := 0 }.s * ({ s := 1, a := a✝¹, b := 0 }.mat X R).trace - 1| ≤ dev { s := 1, a := a✝¹, b := 0 } d r t
  | Q => simpa [dev] using h.one e n2
  --> a✝¹ : ℕ;  a✝ : 0 < a✝¹;  s4 : (wF a✝¹).s ≠ 4;  n2 : 2 ≤ (wF a✝¹).n
  --> e : ‖(X - p * X) ^ ((wF a✝¹).n / 2)‖ * ‖(X - p * X) ^ ((wF a✝¹).n - (wF a✝¹).n / 2)‖ ≤ gapAt d r ((wF a✝¹).n / 2) * gapAt d r ((wF a✝¹).n - (wF a✝¹).n / 2)
  --> ⊢ |(p * R).trace ^ (wF a✝¹).s * ((wF a✝¹).mat X R).trace - 1| ≤ dev (wF a✝¹) d r t
  | F => exact absurd rfl s4
  | @T a b a0 b0 =>
    --> a b : ℕ;  a0 : 0 < a;  b0 : 0 < b;  s4 : (wT a b).s ≠ 4;  n2 : 2 ≤ (wT a b).n
    --> e : ‖(X - p * X) ^ ((wT a b).n / 2)‖ * ‖(X - p * X) ^ ((wT a b).n - (wT a b).n / 2)‖ ≤ gapAt d r ((wT a b).n / 2) * gapAt d r ((wT a b).n - (wT a b).n / 2)
    --> ⊢ |(p * R).trace ^ (wT a b).s * ((wT a b).mat X R).trace - 1| ≤ dev (wT a b) d r t
    have e := (h.power a).two (h.power b)
    --> e : |(p * R).trace ^ 2 * ⟪X ^ a, X ^ b⟫ - 1| ≤ ‖tilt p R‖ ^ 2 * (‖X ^ a - p * X ^ a‖ + ‖X ^ b - p * X ^ b‖) + ‖X ^ a - p * X ^ a‖ * ‖X ^ b - p * X ^ b‖
    grw [h.tilt_kap l d1 ht, h.pow h.eig a0, h.pow h.eig b0, k a0 b0] at e
    --> e : … ≤ (1 - 1 / kap t d) * (‖(X - p * X) ^ a‖ + ‖(X - p * X) ^ b‖) + gapAt d r a * gapAt d r b
    have := (sq_nonneg _).trans (h.tilt_kap l d1 ht)
    --> this : 0 ≤ 1 - 1 / kap t d
    grw [hr.le l a0, hr.le l b0] at e
    --> e : … ≤ (1 - 1 / kap t d) * (gapAt d r a + gapAt d r b) + gapAt d r a * gapAt d r b
    simpa [dev, (h.power b).trace_two] using e
keep_only … (212 numbers)  in
lemma above (r0 : 0 < trace (p * R)) (ht : ‖X‖ ^ 2 ≤ t) (ok : u.Ok) (e : u.s ≠ 2 ∨ u.a = u.b) (n2 : 2 ≤ u.n) :
    trace (u.mat X R) ≤ √(kap t d) ^ u.s * (1 + few u (d ^ u.n)) := by
  obtain ⟨a, b⟩ := h.norm_pow l d1 ht
  --> a : 1 ≤ (p * R).trace ^ 2 * kap t d;  b : ∀ n > 0, ‖X ^ n‖ ^ 2 ≤ kap t d
  have k := (sq_nonneg _).trans (b 1 one_pos)
  --> k : 0 ≤ kap t d
  have := (norm_nonneg _).trans l
  --> this : 0 ≤ d
  cases ok with
  --> a✝ : ℕ;  a0 : 0 < a✝;  e : (wP a✝).s ≠ 2 ∨ (wP a✝).a = (wP a✝).b;  n2 : 2 ≤ (wP a✝).n
  --> ⊢ ((wP a✝).mat X R).trace ≤ √(kap t d) ^ (wP a✝).s * (1 + few (wP a✝) (d ^ (wP a✝).n))
  | P a0 => simpa [few, add_comm] using le_of_abs_le (h.plain (h.halves_le l n2) n2)
  | Q =>
    --> a✝¹ : ℕ;  a✝ : 0 < a✝¹
    --> e : { s := 1, a := a✝¹, b := 0 }.s ≠ 2 ∨ { s := 1, a := a✝¹, b := 0 }.a = { s := 1, a := a✝¹, b := 0 }.b
    --> n2 : 2 ≤ { s := 1, a := a✝¹, b := 0 }.n
    --> ⊢ ({ s := 1, a := a✝¹, b := 0 }.mat X R).trace ≤ √(kap t d) ^ { s := 1, a := a✝¹, b := 0 }.s * (1 + few { s := 1, a := a✝¹, b := 0 } (d ^ { s := 1, a := a✝¹, b := 0 }.n))
    rw [← one_le_sqrt, sqrt_mul' _ k, sqrt_sq r0.le] at a
    --> a : 1 ≤ (p * R).trace * √(kap t d)
    refine le_of_mul_le_mul_left ?_ r0
    --> ⊢ (p * R).trace * … ≤ (p * R).trace * (… * …)
    grw [pow_one, ← mul_assoc, few, if_pos one_lt_two, ← a, one_mul]
    --> ⊢ (p * R).trace * ({ s := 1, a := a✝¹, b := 0 }.mat X R).trace ≤ 1 + d ^ { s := 1, a := a✝¹, b := 0 }.n
    exact sub_le_iff_le_add'.1 (le_of_abs_le (h.one (h.halves_le l n2) n2))
  --> a✝¹ b✝ : ℕ;  a0 : 0 < a✝¹;  a✝ : 0 < b✝;  e : (wT a✝¹ b✝).s ≠ 2 ∨ (wT a✝¹ b✝).a = (wT a✝¹ b✝).b
  --> n2 : 2 ≤ (wT a✝¹ b✝).n
  --> ⊢ ((wT a✝¹ b✝).mat X R).trace ≤ √(kap t d) ^ (wT a✝¹ b✝).s * (1 + few (wT a✝¹ b✝) (d ^ (wT a✝¹ b✝).n))
  | T a0 => simpa [few, (h.power _).trace_two, k, ← show _ = _ by simpa using e] using b _ a0
  | @F a a0 =>
    --> a : ℕ;  a0 : 0 < a;  e : (wF a).s ≠ 2 ∨ (wF a).a = (wF a).b;  n2 : 2 ≤ (wF a).n
    --> ⊢ ((wF a).mat X R).trace ≤ √(kap t d) ^ (wF a).s * (1 + few (wF a) (d ^ (wF a).n))
    have := (h.power a).trace_four.le
    --> this : (X ^ a * R * (X ^ a * R) * (X ^ a * R * (X ^ a * R))).trace ≤ ‖X ^ a * (X ^ a)ᵀ‖ ^ 2
    grw [norm_mul_le, frobenius_norm_transpose, ← pow_two ‖_‖, b a a0, ← sq_sqrt k, ← pow_mul] at this
    --> this : (X ^ a * R * (X ^ a * R) * (X ^ a * R * (X ^ a * R))).trace ≤ √(kap t d) ^ (2 * 2)
    simpa [few]
keep_only … (256 numbers)  in
lemma below (r0 : 0 < trace (p * R)) (ht : t ≤ ‖X‖ ^ 2) (ok : u.Ok) (e : u.s ≠ 2 ∨ u.a = u.b) (n2 : 2 ≤ u.n) :
    √(1 + (√(t - 1 - d ^ 2) * if u.a = 1 then 1 else 1 - d) ^ 2) ^ u.s * (1 - few u (d ^ u.n)) ≤ trace (u.mat X R) := by
  have d0 := (norm_nonneg _).trans l
  --> d0 : 0 ≤ d
  have := sub_pos.2 d1
  --> this : 0 < 1 - d
  have s (x : ℝ) := sq_sqrt (by positivity : 0 ≤ 1 + x ^ 2)
  --> s : ∀ (x : ℝ), √(1 + x ^ 2) ^ 2 = 1 + x ^ 2
  have b : √(t - 1 - d ^ 2) ≤ ‖p * X - p‖ := sqrt_le_iff.2 ⟨norm_nonneg _, by grw [ht, h.split, l]; /-> ⊢ 1 + ‖p * X - p‖ ^ 2 + d ^ 2 - 1 - d ^ 2 ≤ ‖p * X - p‖ ^ 2 -/ linarith only⟩
  have k (a) (a0 : 0 < a) : 1 + (√(t - 1 - d ^ 2) * if a = 1 then 1 else 1 - d) ^ 2 ≤ 1 + ‖p * X ^ a - p‖ ^ 2 := by
    grw [b]
    --> ⊢ 1 + (‖p * X - p‖ * if a = 1 then 1 else 1 - d) ^ 2 ≤ 1 + ‖p * X ^ a - p‖ ^ 2
    gcongr
    --> ⊢ (‖p * X - p‖ * if a = 1 then 1 else 1 - d) ≤ ‖p * X ^ a - p‖
    obtain _ | _ | a := a; omega; /-> a0 : 0 < 0 + 1  ⊢ (‖p * X - p‖ * if 0 + 1 = 1 then 1 else 1 - d) ≤ ‖p * X ^ (0 + 1) - p‖ -/ simp
    --> a0 : 0 < a + 1 + 1  ⊢ (‖p * X - p‖ * if a + 1 + 1 = 1 then 1 else 1 - d) ≤ ‖p * X ^ (a + 1 + 1) - p‖
    have x := sub_le_of_abs_sub_le_left ((h.power (a + 1)).step (Y := X))
    --> x : ‖p * X - p‖ - ‖p * X ^ (a + 1) - p‖ * ‖X - p * X‖ ≤ ‖p * (X ^ (a + 1) * X) - p‖
    have y := sub_le_of_abs_sub_le_left (h.step (Y := X ^ (a + 1)))
    --> y : ‖p * X ^ (a + 1) - p‖ - ‖p * X - p‖ * ‖X ^ (a + 1) - p * X ^ (a + 1)‖ ≤ ‖p * (X * X ^ (a + 1)) - p‖
    grw [← pow_succ, l] at x
    --> x : ‖p * X - p‖ - ‖p * X ^ (a + 1) - p‖ * d ≤ ‖p * X ^ (a + 1 + 1) - p‖
    grw [← pow_succ', h.pow_le l a.succ_pos, pow_le_of_le_one d0 d1.le a.succ_ne_zero] at y
    --> y : ‖p * X ^ (a + 1) - p‖ - ‖p * X - p‖ * d ≤ ‖p * X ^ (a + 1 + 1) - p‖
    rw [if_neg (by omega)]
    --> ⊢ ‖p * X - p‖ * (1 - d) ≤ ‖p * X ^ (a + 1 + 1) - p‖
    exact le_of_mul_le_mul_right (a := 1 + d) (by linear_combination x + d * y) (by linarith only [d0])
  cases ok with
  --> a✝ : ℕ;  a0 : 0 < a✝;  e : (wP a✝).s ≠ 2 ∨ (wP a✝).a = (wP a✝).b;  n2 : 2 ≤ (wP a✝).n
  --> ⊢ √(1 + (√(t - 1 - d ^ 2) * if (wP a✝).a = 1 then 1 else 1 - d) ^ 2) ^ (wP a✝).s * (1 - few (wP a✝) (d ^ (wP a✝).n)) ≤ ((wP a✝).mat X R).trace
  | P a0 => simpa [few] using sub_le_of_abs_sub_le_left (h.plain (h.halves_le l n2) n2)
  | @Q a =>
    --> a : ℕ;  a✝ : 0 < a
    --> e : { s := 1, a := a, b := 0 }.s ≠ 2 ∨ { s := 1, a := a, b := 0 }.a = { s := 1, a := a, b := 0 }.b
    --> n2 : 2 ≤ { s := 1, a := a, b := 0 }.n
    --> ⊢ √(1 + (√(t - 1 - d ^ 2) * if { s := 1, a := a, b := 0 }.a = 1 then 1 else 1 - d) ^ 2) ^ { s := 1, a := a, b := 0 }.s * (1 - few { s := 1, a := a, b := 0 } (d ^ { s := 1, a := a, b := 0 }.n)) ≤ ({ s := 1, a := a, b := 0 }.mat X R).trace
    have x := sub_le_of_abs_sub_le_left h.tilt_near
    --> x : |(p * R).trace| * ‖p * X - p‖ - ‖tilt p R‖ * ‖X - p * X‖ ≤ ‖tilt p R‖
    grw [l, abs_of_pos r0, ← b] at x
    --> x : (p * R).trace * √(t - 1 - d ^ 2) - ‖tilt p R‖ * d ≤ ‖tilt p R‖
    replace x : trace (p * R) * (√(t - 1 - d ^ 2) * (1 - d)) ≤ ‖tilt p R‖ := by linear_combination (1 - d) * x + ‖tilt p R‖ * sq_nonneg d
    refine le_of_mul_le_mul_left (le_trans ?_ (sub_le_of_abs_sub_le_left (h.one (h.halves_le l n2) n2))) r0
    --> ⊢ (p * R).trace * (… * …) ≤ 1 - d ^ { s := 1, a := a, b := 0 }.a
    rw [if_neg (Nat.ne_of_gt (a := a) n2), pow_one, ← mul_assoc]
    --> ⊢ (p * R).trace * √(1 + (√(t - 1 - d ^ 2) * (1 - d)) ^ 2) * … ≤ …
    refine mul_le_of_le_one_left (sub_nonneg.2 (pow_le_one₀ d0 d1.le)) ?_
    --> ⊢ (p * R).trace * √(1 + (√(t - 1 - d ^ 2) * (1 - d)) ^ 2) ≤ 1
    rw [← sq_le_one_iff₀ (mul_nonneg r0.le (sqrt_nonneg _)), mul_pow, s]
    --> ⊢ (p * R).trace ^ 2 * (1 + (√(t - 1 - d ^ 2) * (1 - d)) ^ 2) ≤ 1
    linarith only [pow_le_pow_left₀ (mul_nonneg r0.le (mul_nonneg (sqrt_nonneg _) this.le)) x 2, h.tilt_sq]
  | @T a b a0 =>
    --> a b : ℕ;  a0 : 0 < a;  a✝ : 0 < b;  e : (wT a b).s ≠ 2 ∨ (wT a b).a = (wT a b).b;  n2 : 2 ≤ (wT a b).n
    --> ⊢ √(1 + (√(t - 1 - d ^ 2) * if (wT a b).a = 1 then 1 else 1 - d) ^ 2) ^ (wT a b).s * (1 - few (wT a b) (d ^ (wT a b).n)) ≤ ((wT a b).mat X R).trace
    obtain rfl : a = b := by simpa using e
    --> ⊢ √(1 + (√(t - 1 - d ^ 2) * if (wT a a).a = 1 then 1 else 1 - d) ^ 2) ^ (wT a a).s * (1 - few (wT a a) (d ^ (wT a a).n)) ≤ ((wT a a).mat X R).trace
    rw [s]
    --> ⊢ … * (1 - few (wT a a) (d ^ (wT a a).n)) ≤ ((wT a a).mat X R).trace
    simpa [few, (h.power a).trace_two, (h.power a).split] using le_add_of_le_of_nonneg (k a a0) (sq_nonneg _)
  | @F a a0 =>
    --> a : ℕ;  a0 : 0 < a;  e : (wF a).s ≠ 2 ∨ (wF a).a = (wF a).b;  n2 : 2 ≤ (wF a).n
    --> ⊢ √(1 + (√(t - 1 - d ^ 2) * if (wF a).a = 1 then 1 else 1 - d) ^ 2) ^ (wF a).s * (1 - few (wF a) (d ^ (wF a).n)) ≤ ((wF a).mat X R).trace
    rw [pow_mul _ 2 2, s]
    --> ⊢ … ^ 2 * (1 - few (wF a) (d ^ (wF a).n)) ≤ ((wF a).mat X R).trace
    simpa [few, (h.power a).trace_four] using pow_le_pow_left₀ ((sq_nonneg _).trans_eq (s _)) ((k a a0).trans (h.power a).le_four) 2
keep_only … (215 numbers)  in
lemma turn (Ht : Hᵀ = H) (HH : H * H = 1) (c : Commute H X) (t0 : 0 ≤ trace (H * X ^ n)) (n2 : 2 ≤ n) :
    H * p = p ∧ Commute H (X - p * X) ∧ trace (H * (X - p * X) ^ n) = trace (H * X ^ n) - 1 := by
  have e := h.other (Y := H * p) (l.trans_lt d1) (by rw [← c.left_comm, h.Xp, one_smul])
  --> e : H * p = p * (H * p)
  rw [← mul_assoc, h.sand] at e
  --> e : H * p = (p * H).trace • p
  have f : trace (H * (X ^ n - p * X ^ n)) = trace (H * X ^ n) - trace (p * H) := by
    simp [mul_sub, ← mul_assoc, e, trace_mul_comm p (X ^ n), (h.power n).Xp, h.tr]
  have a := h.trace_le (Y := H) (h.halves_le l n2) n2 (fun _ _ => by
    --> x✝ : Fix p R x✝¹  ⊢ ‖H * (x✝¹ - p * x✝¹)‖ ≤ ‖x✝¹ - p * x✝¹‖
    simp only [norm_eq_sqrt_real_inner, inner_tr, transpose_mul H, Ht, mul_assoc, ← mul_assoc H H, HH, one_mul, le_refl])
  --> a : |(H * (X ^ n - p * X ^ n)).trace| ≤ d ^ n
  have b := congrArg (trace <| H * ·) e
  --> b : (H * (H * p)).trace = (H * (p * H).trace • p).trace
  simp only [← mul_assoc, HH, one_mul, h.tr, mul_smul_comm, trace_smul, trace_mul_comm H p] at b
  --> b : 1 = (p * H).trace • (p * H).trace
  replace b := (mul_self_eq_one_iff.1 b.symm).resolve_right fun b => by
    --> b : (p * H).trace = -1  ⊢ False
    linarith [le_of_abs_le a, pow_lt_one₀ ((norm_nonneg _).trans l) d1 (n := n) (by omega)]
  --> b : (p * H).trace = 1
  rw [b, one_smul] at e
  --> e : H * p = p
  exact ⟨e, c.sub_right (.mul_right (e.trans (by simpa [Ht, h.pt] using congrArg transpose e.symm)) c), by rw [← h.pow h.eig (by omega), f, b]⟩
end Fix
variable (L : Loop)
def ten := -log (trace (pr L * L.R))
lemma lam_spec : 0 ≤ lam L ∧ (0 < lam L → Mir.Eigen (L.N * L.B) (lam L)) ∧ (∀ ρ > lam L, Mir.Super (L.N * L.B) ρ) ∧
    ∀ A, Mir.Pos A → Commute A (L.N * L.B) → ∀ j : ℕ, (A * A * (L.N * L.B) ^ j).trace ≤ lam L ^ j * Mir.hs2 A := by
  unfold lam; /-> ⊢ 0 ≤ ⋯.choose ∧ (0 < ⋯.choose → Mir.Eigen (L.N * L.B) ⋯.choose) ∧ (∀ ρ > ⋯.choose, Mir.Super (L.N * L.B) ρ) ∧ ∀ (A : Matrix L.ι L.ι ℝ), Mir.Pos A → Commute A (L.N * L.B) → ∀ (j : ℕ), (A * A * (L.N * L.B) ^ j).trace ≤ ⋯.choose ^ j * Mir.hs2 A -/ exact (posA L).perron.choose_spec
variable {L}
keep_only … (76 numbers)  in
lemma fix (h : 0 < lam L) : ∀ k, Fix (pr L) L.R (X L k) := by
  obtain ⟨v, v0, e⟩ := (lam_spec L).2.1 h
  --> v : L.ι → ℝ;  v0 : v ≠ 0;  e : (L.N * L.B) *ᵥ v = lam L • v
  obtain ⟨p, a, b⟩ := exists_line v0
  --> p : Matrix L.ι L.ι ℝ;  a : Line p
  --> b : ∀ (X : Matrix L.ι L.ι ℝ) (a : ℝ), X *ᵥ v = a • v → X * p = a • p
  unfold pr
  --> ⊢ ∀ (k : ℕ), Fix (Classical.epsilon fun p => ∀ (k : ℕ), Fix p L.R (X L k)) L.R (X L k)
  refine Classical.epsilon_spec (p := fun p => ∀ k, Fix p L.R (X L k)) ⟨p, Fix.power ⟨a, L.RR, L.Rt, ?_, ?_⟩⟩
  --> ⊢ (rexp (-ell L) • (L.N * L.B))ᵀ = L.R * rexp (-ell L) • (L.N * L.B) * L.R
  · simp [Nt, L.Bt, mul_assoc, (commN L.CB).left_comm, (commN L.CR).eq]
  --> ⊢ rexp (-ell L) • (L.N * L.B) * p = p
  · simp [b _ _ e, ell, Real.exp_neg, exp_log h, h.ne']
lemma Y_mul : Y L ℓ (k * m) = Y L ℓ k ^ m := pow_mul ..
keep_only … (89 numbers)  in
lemma Y_eq (x) : Y L ℓ k = exp (x - ℓ) ^ k • Y L x k := by rw [Y, Y, ← smul_pow, smul_smul, ← exp_add]; /-> ⊢ (rexp (-ℓ) • (L.N * L.B)) ^ k = (rexp (x - ℓ + -x) • (L.N * L.B)) ^ k -/ ring_nf
lemma Y_pos : Mir.Pos (Y L ℓ k) := .pow (fun i j => mul_nonneg (exp_nonneg _) (posA L i j)) k
lemma Z_nonneg (a) : 0 ≤ Z L ℓ u a := mul_nonneg (by positivity) (sy_mat.nonneg a)
lemma Z_zero : Z L 0 u = zz L u := by ext; /-> x✝ : Bool  ⊢ Z L 0 u x✝ = zz L u x✝ -/ simp [Z]
lemma Z_eq (a) : Z L ℓ u a = exp (-(u.n * ℓ)) * zz L u a := by rw [Z, ← Real.exp_nat_mul, mul_neg]
lemma qq_nonneg : 0 ≤ qq L ℓ k := mul_nonneg nq_nonneg (by positivity)
lemma av_scale : av (Z L ℓ u) = exp (-ℓ) ^ u.n * av (zz L u) := by unfold av Z; /-> ⊢ (rexp (-ℓ) ^ u.n * zz L u false + 2 * (rexp (-ℓ) ^ u.n * zz L u true)) / 3 = rexp (-ℓ) ^ u.n * ((zz L u false + 2 * zz L u true) / 3) -/ ring
lemma dv_scale : dv (Z L ℓ u) = exp (-ℓ) ^ u.n * dv (zz L u) := by unfold dv Z; /-> ⊢ (rexp (-ℓ) ^ u.n * zz L u false - rexp (-ℓ) ^ u.n * zz L u true) / 3 = rexp (-ℓ) ^ u.n * ((zz L u false - zz L u true) / 3) -/ ring
lemma n_mul : (u.mul k).n = k * u.n := (mul_add ..).symm
lemma W.Ok.mul (ok : u.Ok) (k0 : 0 < k) : (u.mul k).Ok := by
  cases ok <;> simp only [W.mul, mul_left_comm k 3] <;> constructor <;> positivity
keep_only … (120 numbers)  in
lemma av_word {H} (t : L.Turn H) (ok : u.Ok) (k0 : 0 < k) :
    exp (-ℓ) ^ (u.mul k).n * av (tw L (H * (u.mul k).mat L.B L.R)) = trace (H * u.mat (Y L ℓ k) L.R) := by
  rw [(sy_word t).split.1, (commN t.HC.symm).left_comm, (ok.mul k0).neutral, Y]
  --> ⊢ rexp (-ℓ) ^ (W.mul k u).n * (H * (W.mul k u).mat (L.N * L.B) L.R).trace = (H * u.mat ((rexp (-ℓ) • (L.N * L.B)) ^ k) L.R).trace
  cases ok <;> simp [smul_pow, ← pow_mul] <;> ring
lemma av_Z (ok : u.Ok) (k0 : 0 < k) : av (Z L ℓ (u.mul k)) = trace (u.mat (Y L ℓ k) L.R) := by
  simpa only [av_scale, zz, one_mul] using av_word (L := L) turn_one ok k0
keep_only … (68 numbers)  in
lemma qq_mul (h : qq L ℓ k ≤ q) (m0 : 0 < m) : qq L ℓ (k * m) ≤ q ^ m := by
  grw [qq, (sm_pow le_rfl m0).le, pow_mul, ← mul_pow]; /-> ⊢ (nq L (L.B ^ k) * rexp (-ℓ) ^ k) ^ m ≤ q ^ m -/ exact pow_le_pow_left₀ qq_nonneg h m
keep_only … (91 numbers)  in
lemma dv_Z (ok : u.Ok) (h : qq L ℓ k ≤ q) (n2 : 2 ≤ u.n) : |dv (Z L ℓ (u.mul k))| ≤ q ^ u.n := by
  grw [dv_scale, abs_mul, ok.dv le_rfl n2, abs_pow, abs_exp, n_mul, pow_mul, ← mul_pow, mul_comm]; /-> ⊢ (nq L (L.B ^ k) * rexp (-ℓ) ^ k) ^ u.n ≤ q ^ u.n -/ exact pow_le_pow_left₀ qq_nonneg h _
keep_only … (133 numbers)  in
lemma av_T (k0 : 0 < k) (m0 : 0 < m) : av (Z L ℓ (wT k m)) = ⟪Y L ℓ k, Y L ℓ m⟫ := by
  have : (L.N * L.B ^ m)ᵀ = L.R * (L.N * L.B ^ m * L.R) := by
    rw [mul_assoc, (commN (syS m).c).eq, ← (syS m).t]; /-> ⊢ (L.N * L.B ^ m)ᵀ = L.R * ((L.B ^ m * L.R)ᵀ * L.N) -/ simp [← mul_assoc, L.Rt, L.RR, Nt]
  rw [av_scale, zz, sy_mat.split.1, (W.Ok.T k0 m0).neutral,
    real_inner_comm, inner_tr, trace_mul_comm _ᵀ, Y, Y, smul_pow, smul_pow, transpose_smul, ← N_pow m0, this]
  --> ⊢ rexp (-ℓ) ^ (wT k m).n * ((wT k m).mat (L.N * L.B) L.R).trace = (rexp (-ℓ) ^ k • (L.N * L.B) ^ k * rexp (-ℓ) ^ m • (L.R * (L.N * L.B ^ m * L.R))).trace
  simp [← N_pow m0, mul_assoc]; /-> ⊢ rexp (-ℓ) ^ (k + m) * ((L.N * L.B) ^ k * (L.R * (L.N * (L.B ^ m * L.R)))).trace = rexp (-ℓ) ^ m * (rexp (-ℓ) ^ k * ((L.N * L.B) ^ k * (L.R * (L.N * (L.B ^ m * L.R)))).trace) -/ ring
lemma av_two (k0 : 0 < k) : av (Z L ℓ (wT k k)) = ‖Y L ℓ k‖ ^ 2 := (av_T k0 k0).trans (real_inner_self_eq_norm_sq _)
lemma dv_T : dv (Z L ℓ (wT k k)) = qq L ℓ k ^ 2 := by rw [dv_scale, dv_two, qq, W.n]; /-> ⊢ rexp (-ℓ) ^ ((wT k k).a + (wT k k).b) * nq L (L.B ^ k) ^ 2 = (nq L (L.B ^ k) * rexp (-ℓ) ^ k) ^ 2 -/ ring
lemma dv_F : 0 ≤ dv (Z L ℓ ⟨4, k, m⟩) := dv_scale ▸ mul_nonneg (by positivity) ((sq_nonneg _).trans ((syS _).mul (syS _) rfl).dv.ge)
keep_only … (117 numbers)  in
lemma Y_le (h : lam L < exp ℓ) : ∃ U : Matrix L.ι L.ι ℝ, (∀ i, U i i = 1) ∧ ∀ k i j, Y L ℓ k i j ≤ U i j := by
  obtain ⟨v, v0, h⟩ := (lam_spec L).2.2.1 _ h
  --> v : L.ι → ℝ;  v0 : ∀ (i : L.ι), 0 < v i;  h : ∀ (i : L.ι), ((L.N * L.B) *ᵥ v) i ≤ rexp ℓ * v i
  refine ⟨fun i j => v i / v j, fun i => div_self (v0 i).ne', fun k i j => (le_div_iff₀ (v0 j)).2 ?_⟩
  --> k : ℕ;  i j : L.ι  ⊢ Y L ℓ k i j * v j ≤ v i
  refine (Finset.single_le_sum (fun j _ => mul_nonneg (Y_pos i j) (v0 j).le) (Finset.mem_univ j)).trans (?_ : (Y L ℓ k *ᵥ v) i ≤ _)
  --> ⊢ (Y L ℓ k *ᵥ v) i ≤ v i
  induction k generalizing i with
  --> ⊢ (Y L ℓ 0 *ᵥ v) i ≤ v i
  | zero => simp [Y]
  | succ k ih =>
    --> ih : ∀ (i : L.ι), (Y L ℓ k *ᵥ v) i ≤ v i  ⊢ (Y L ℓ (k + 1) *ᵥ v) i ≤ v i
    rw [Y, pow_succ, ← mulVec_mulVec]
    --> ⊢ ((rexp (-ℓ) • (L.N * L.B)) ^ k *ᵥ (rexp (-ℓ) • (L.N * L.B)) *ᵥ v) i ≤ v i
    exact (Y_pos.mono (ρ := 1) (v := v) (by simpa [smul_mulVec, Real.exp_neg, inv_mul_le_iff₀ (exp_pos ℓ)]) i).trans (by simpa using ih i)
keep_only … (162 numbers)  in
lemma live (h : 0 < trace (Y L ℓ k)) (k0 : 0 < k) : 0 < lam L := not_le.1 fun l => by
  --> ⊢ False
  obtain ⟨x, x0, e⟩ := ((((continuous_pow k).mul_const (Fintype.card L.ι : ℝ)).tendsto' 0 0 (by simp [k0.ne'])).eventually_lt_const h).exists_gt
  --> x : ℝ;  x0 : 0 < x;  e : x ^ k * ↑(Fintype.card L.ι) < (Y L ℓ k).trace
  obtain ⟨U, a, b⟩ := Y_le (l.trans_lt (exp_pos (ℓ + log x)))
  --> U : Matrix L.ι L.ι ℝ;  a : ∀ (i : L.ι), U i i = 1
  --> b : ∀ (k : ℕ) (i j : L.ι), Y L (ℓ + log x) k i j ≤ U i j
  grw [Y_eq (ℓ + log x), trace_smul, smul_eq_mul, trace, Finset.sum_le_sum (f := diag (Y L _ k)) fun i _ => b k i i] at e
  --> e : x ^ k * ↑(Fintype.card L.ι) < rexp (ℓ + log x - ℓ) ^ k * ∑ i, U i i
  simp [a, exp_log x0] at e
keep_only … (148 numbers)  in
lemma decays (h : 0 < lam L) (l : exp (ell L - ℓ) ^ k < r) (k0 : 0 < k) : Decays (Y L ℓ k) r := by
  have r0 := l.trans' (by positivity : (0 : ℝ) < _)
  --> r0 : 0 < r
  have e : exp (log r / k) ^ k = r := by rw [← Real.exp_nat_mul, mul_div_cancel₀ _ (by positivity), exp_log r0]
  obtain ⟨U, -, b⟩ := Y_le (L := L) (ℓ := ℓ + log r / k) (by
    --> ⊢ lam L < rexp (ℓ + log r / ↑k)
    rwa [← e, pow_lt_pow_iff_left₀ (exp_nonneg _) (exp_nonneg _) k0.ne', exp_lt_exp, sub_lt_iff_lt_add', ell, log_lt_iff_lt_exp h] at l)
  --> U : Matrix L.ι L.ι ℝ;  b : ∀ (k_1 : ℕ) (i j : L.ι), Y L (ℓ + log r / ↑k) k_1 i j ≤ U i j
  refine ⟨r * ‖U‖, fun m => ?_⟩
  --> m : ℕ  ⊢ ‖Y L ℓ k ^ (m + 1)‖ ≤ r * ‖U‖ * r ^ m
  rw [← Y_mul, Y_eq (ℓ + log r / k), add_sub_cancel_left, pow_mul, e, norm_smul_of_nonneg (by positivity), mul_right_comm, pow_succ']
  --> ⊢ r * r ^ m * ‖Y L (ℓ + log r / ↑k) (k * (m + 1))‖ ≤ r * r ^ m * ‖U‖
  gcongr _ * ?_
  --> ⊢ ‖Y L (ℓ + log r / ↑k) (k * (m + 1))‖ ≤ ‖U‖
  rw [← sq_le_sq₀ (norm_nonneg _) (norm_nonneg _), norm_hs2, norm_hs2]
  --> ⊢ ∑ i, ∑ j, Y L (ℓ + log r / ↑k) (k * (m + 1)) i j ^ 2 ≤ ∑ i, ∑ j, U i j ^ 2
  gcongr
  --> i : L.ι;  a✝¹ : i ∈ Finset.univ;  j : L.ι;  a✝ : j ∈ Finset.univ
  --> ⊢ 0 ≤ Y L (ℓ + log r / ↑k) (k * (m + 1)) i j
  exacts [Y_pos .., b ..]
lemma lam_eig (h : 0 < lam L) : L.Eig (lam L) := by
  obtain ⟨v, v0, e⟩ := (lam_spec L).2.1 h
  --> v : L.ι → ℝ;  v0 : v ≠ 0;  e : (L.N * L.B) *ᵥ v = lam L • v
  have (U) (k : U * L.N = L.N) : U *ᵥ v = v := smul_right_injective _ h.ne' (by simp only [← mulVec_smul, ← e, mulVec_mulVec, ← mul_assoc, k])
  exact ⟨v, v0, this _ CN, by rw [← e, commN L.CB, ← mulVec_mulVec, this _ NN]⟩
keep_only … (240 numbers)  in
lemma eig_le (h : L.Eig (exp x)) : 0 < lam L ∧ x ≤ ell L ∧ (‖Y L x 1‖ ^ 2 < 2 → ell L = x) := by
  obtain ⟨v, v0, c, e⟩ := h
  --> v : L.ι → ℝ;  v0 : v ≠ 0;  c : L.C *ᵥ v = v;  e : L.B *ᵥ v = rexp x • v
  replace e : (L.N * L.B) *ᵥ v = exp x • v := by
    simp only [← mulVec_mulVec, e, mulVec_smul, Loop.N, smul_mulVec, add_mulVec, sq, c, one_mulVec]; /-> ⊢ rexp x • (1 / 3) • (v + v + v) = rexp x • v -/ module
  have l : exp x ≤ lam L := le_of_forall_gt_imp_ge_of_dense fun r h => le_of_abs_le (((lam_spec L).2.2.1 r h).le (posA L) ⟨v, v0, e⟩)
  have h := (exp_pos x).trans_le l
  --> h : 0 < lam L
  replace l : x ≤ ell L := (le_log_iff_exp_le h).2 l
  refine ⟨h, l, fun t => ?_⟩
  --> t : ‖Y L x 1‖ ^ 2 < 2  ⊢ ell L = x
  obtain ⟨p, a, b⟩ := exists_line v0
  --> p : Matrix L.ι L.ι ℝ;  a : Line p
  --> b : ∀ (X : Matrix L.ι L.ι ℝ) (a : ℝ), X *ᵥ v = a • v → X * p = a • p
  replace b : X L 1 * p = exp (x - ell L) • p := by simp [Y, b _ _ e, smul_smul, ← exp_add, neg_add_eq_sub]
  have f := fix h 1
  --> f : Fix (pr L) L.R (X L 1)
  have := f.other (lt_of_pow_lt_pow_left₀ 2 (exp_nonneg _) ?_) b
  --> this : p = pr L * p
  · conv_lhs at b => rw [this, ← mul_assoc, f.Xp, ← this]
    --> b : p = rexp (x - ell L) • p
    simpa [a.tr, sub_eq_zero, eq_comm (a := x)] using congrArg trace b.symm
  --> ⊢ ‖X L 1 - pr L * X L 1‖ ^ 2 < rexp (x - ell L) ^ 2
  have := f.le_norm
  --> this : 1 + ‖X L 1 - pr L * X L 1‖ ^ 2 ≤ ‖X L 1‖ ^ 2
  conv_rhs at this => rw [X, Y_eq x, pow_one, norm_smul_of_nonneg (exp_nonneg _)]
  --> this : 1 + ‖X L 1 - pr L * X L 1‖ ^ 2 ≤ (rexp (x - ell L) * ‖Y L x 1‖) ^ 2
  linear_combination this + exp (x - ell L) ^ 2 * t + pow_le_one₀ (n := 2) (exp_nonneg _) (exp_le_one_iff.2 (sub_nonpos.2 l))
keep_only … (124 numbers)  in
lemma renorm (l : ℓ ≤ ell L) (k) : tt L k ≤ ‖Y L ℓ k‖ ^ 2 ∧ qq L (ell L) k ≤ qq L ℓ k := by
  refine ⟨?_, mul_le_mul_of_nonneg_left (by gcongr) nq_nonneg⟩
  --> ⊢ tt L k ≤ ‖Y L ℓ k‖ ^ 2
  grw [Y_eq (ell L), norm_smul_of_nonneg (by positivity), ← one_le_exp (sub_nonneg.2 l), one_pow, one_mul]
keep_only … (125 numbers)  in
lemma wedge_Y : ‖wedge (Y L ℓ k)‖ ^ 2 = (exp (ell L - ℓ) ^ k) ^ 4 * ‖wedge (X L k)‖ ^ 2 := by
  rw [Y_eq (ell L)]; simp [wedge_norm, norm_smul]; /-> ⊢ (((rexp (ell L - ℓ) ^ k * ‖Y L (ell L) k‖) ^ 2) ^ 2 - (rexp (ell L - ℓ) ^ k * (rexp (ell L - ℓ) ^ k * ‖Y L (ell L) k * (Y L (ell L) k)ᵀ‖)) ^ 2) / 2 = (rexp (ell L - ℓ) ^ k) ^ 4 * (((‖X L k‖ ^ 2) ^ 2 - ‖X L k * (X L k)ᵀ‖ ^ 2) / 2) -/ ring
keep_only … (153 numbers)  in
lemma weyl (h : 0 < lam L) (m2 : 2 ≤ m) : trace (Y L ℓ k ^ m) ≤ (exp (ell L - ℓ) ^ k) ^ (m - 2) * ‖Y L ℓ k‖ ^ 2 := by
  obtain ⟨m, rfl⟩ := Nat.exists_eq_add_of_le m2
  --> m2 : 2 ≤ 2 + m  ⊢ (Y L ℓ k ^ (2 + m)).trace ≤ (rexp (ell L - ℓ) ^ k) ^ (2 + m - 2) * ‖Y L ℓ k‖ ^ 2
  grw [pow_add, ← Y_mul (m := m), Y.eq_1 _ _ (k * m), smul_pow, mul_smul_comm, trace_smul, smul_eq_mul, sq,
    (lam_spec L).2.2.2 _ Y_pos (.pow_left (.smul_left rfl _) k)]
  --> ⊢ rexp (-ℓ) ^ (k * m) * (lam L ^ (k * m) * Mir.hs2 (Y L ℓ k)) ≤ …
  simp [norm_hs2, Mir.hs2, sub_eq_neg_add, exp_add, ell, exp_log h, mul_pow, pow_mul, mul_assoc]
lemma rest_Y : Y L ℓ k - pr L * Y L ℓ k = exp (ell L - ℓ) ^ k • rest L k := by rw [Y_eq (ell L), mul_smul_comm, smul_sub]
namespace Low
variable (h : Low L ℓ k m d)
include h
lemma live : 0 < lam L := let ⟨_, _, _, l⟩ := h; Boot.live (Y_mul ▸ l.trans_lt' (by positivity)) (by positivity)
keep_only … (115 numbers)  in
lemma sum : trace (Y L ℓ k ^ m) ≤ (exp (ell L - ℓ) ^ k) ^ m + (exp (ell L - ℓ) ^ k * ‖rest L k‖) ^ m := by
  have f := fix h.live k
  --> f : Fix (pr L) L.R (X L k)
  have := le_of_abs_le (f.plain (f.halves_le le_rfl h.m2) h.m2)
  --> this : (X L k ^ m).trace - 1 ≤ ‖X L k - pr L * X L k‖ ^ m
  rw [Y_eq (ell L), smul_pow, trace_smul, smul_eq_mul]
  --> ⊢ (rexp (ell L - ℓ) ^ k) ^ m * (Y L (ell L) k ^ m).trace ≤ …
  linear_combination (exp (ell L - ℓ) ^ k) ^ m * this
lemma iff : ℓ ≤ ell L ↔ 1 ≤ exp (ell L - ℓ) ^ k := by simp [one_le_pow_iff_of_nonneg (exp_nonneg _) h.k0.ne']
keep_only … (141 numbers)  in
lemma key (l : exp (ell L - ℓ) ^ k < 1 → exp (ell L - ℓ) ^ k * ‖rest L k‖ ≤ d) : ℓ ≤ ell L := h.iff.2 <| not_lt.1 fun e => by
  --> ⊢ False
  have := h.le.trans h.sum
  --> this : 1 + d ^ m ≤ (rexp (ell L - ℓ) ^ k) ^ m + (rexp (ell L - ℓ) ^ k * ‖rest L k‖) ^ m
  grw [l e] at this
  --> this : 1 + d ^ m ≤ (rexp (ell L - ℓ) ^ k) ^ m + d ^ m
  linarith [pow_lt_one₀ (by positivity) e (Nat.ne_zero_of_lt h.m2)]
keep_only … (73 numbers)  in
lemma norm (l : ‖rest L k‖ ≤ d) : ℓ ≤ ell L := h.key fun e => by grw [e, l, one_mul]
keep_only … (173 numbers)  in
lemma seed (s : 1 + d ^ m < trace (Y L ℓ k ^ m)) (d1 : d ≤ 1) (t : ‖Y L ℓ k‖ ^ 2 ≤ 1 + d ^ 2) : ℓ ≤ ell L := h.iff.2 <| not_lt.1 fun e => by
  --> ⊢ False
  obtain ⟨m, rfl⟩ := Nat.exists_eq_add_of_le' h.m2
  --> h : Low L ℓ k (m + 2) d;  s : 1 + d ^ (m + 2) < (Y L ℓ k ^ (m + 2)).trace
  refine s.not_ge (one_pow (M := ℝ) (m + 2) ▸ two_point (by positivity) (by positivity) h.d0 d1 e.le ?_ h.sum ?_)
  --> ⊢ (rexp (ell L - ℓ) ^ k) ^ 2 + (rexp (ell L - ℓ) ^ k * ‖rest L k‖) ^ 2 ≤ 1 ^ 2 + d ^ 2
  · rw [Y_eq (ell L), norm_smul_of_nonneg (by positivity)] at t
    --> t : (rexp (ell L - ℓ) ^ k * ‖Y L (ell L) k‖) ^ 2 ≤ 1 + d ^ 2
    linear_combination t + (exp (ell L - ℓ) ^ k) ^ 2 * (fix h.live k).le_norm
  --> ⊢ (Y L ℓ k ^ (m + 2)).trace ≤ (rexp (ell L - ℓ) ^ k) ^ m * (1 ^ 2 + d ^ 2)
  · grw [weyl h.live h.m2, t]; /-> ⊢ (rexp (ell L - ℓ) ^ k) ^ (m + 2 - 2) * (1 + d ^ 2) ≤ (rexp (ell L - ℓ) ^ k) ^ m * (1 ^ 2 + d ^ 2) -/ simp
keep_only … (169 numbers)  in
lemma schatten (e : ‖wedge (Y L ℓ k)‖ ^ 2 ≤ d ^ 2) (t : d ^ (m - 2) * ‖Y L ℓ k‖ ^ 2 < 1) : ‖wedge (X L k)‖ ^ 2 ≤ d ^ 2 := by
  rw [wedge_Y] at e
  --> e : (rexp (ell L - ℓ) ^ k) ^ 4 * ‖wedge (X L k)‖ ^ 2 ≤ d ^ 2
  refine e.trans' (le_mul_of_one_le_left (sq_nonneg _) (one_le_pow₀ (not_lt.1 fun l => ?_)))
  --> l : rexp (ell L - ℓ) ^ k < 1  ⊢ False
  have a := h.le.trans h.sum
  --> a : 1 + d ^ m ≤ (rexp (ell L - ℓ) ^ k) ^ m + (rexp (ell L - ℓ) ^ k * ‖rest L k‖) ^ m
  have b := h.le.trans (weyl h.live h.m2)
  --> b : 1 + d ^ m ≤ (rexp (ell L - ℓ) ^ k) ^ (m - 2) * ‖Y L ℓ k‖ ^ 2
  have x0 := pow_pos (exp_pos (ell L - ℓ)) k
  --> x0 : 0 < rexp (ell L - ℓ) ^ k
  generalize exp (ell L - ℓ) ^ k = x at *
  --> x : ℝ;  e : x ^ 4 * ‖wedge (X L k)‖ ^ 2 ≤ d ^ 2;  l : x < 1
  --> a : 1 + d ^ m ≤ x ^ m + (x * ‖rest L k‖) ^ m;  b : 1 + d ^ m ≤ x ^ (m - 2) * ‖Y L ℓ k‖ ^ 2
  --> x0 : 0 < x
  have c : d < x := not_le.1 fun c => by grw [c] at b; /-> b : 1 + d ^ m ≤ d ^ (m - 2) * ‖Y L ℓ k‖ ^ 2;  c : x ≤ d -/ linarith [pow_nonneg h.d0 m]
  grw [← (fix h.live k).le_wedge] at e
  --> e : x ^ 4 * ‖X L k - pr L * X L k‖ ^ 2 ≤ d ^ 2
  replace e : x * (x * ‖rest L k‖) ≤ d := le_of_pow_le_pow_left₀ two_ne_zero h.d0 (by linarith)
  have m0 := Nat.ne_zero_of_lt h.m2
  --> m0 : m ≠ 0
  apply lt_irrefl (0 : ℝ)
  --> ⊢ 0 < 0
  linear_combination x ^ m * a + pow_le_pow_left₀ (by positivity) e m +
    mul_pos (sub_pos.2 (pow_lt_one₀ x0.le l m0)) (sub_pos.2 (pow_lt_pow_left₀ c h.d0 m0))
keep_only … (217 numbers)  in
lemma gram (c0 : 0 < c) (l : c ≤ x) (g : 0 < 1 - x * d) (e : ‖Y L ℓ k - c • Y L ℓ k ^ 2‖ ≤ d * (1 - x * d))
    (t : x ^ 2 * (trace (Y L ℓ k ^ 2) + 2 * d ^ 2) < 2 * (1 - x * d) ^ 2) : ‖rest L k‖ ≤ d := by
  have d0 := h.d0
  --> d0 : 0 ≤ d
  have f := fix h.live k
  --> f : Fix (pr L) L.R (X L k)
  have := ((Y_pos (L := L) (ℓ := ℓ) (k := k)).pow 2).trace
  --> this : 0 ≤ (Y L ℓ k ^ 2).trace
  replace t : c ^ 2 * (trace (Y L ℓ k ^ 2) + 2 * d ^ 2) < 2 * (1 - c * d) ^ 2 := (t.trans_le' (by gcongr)).trans_le (by gcongr)
  grw [← l] at e g
  --> g : 0 < 1 - c * d;  e : ‖Y L ℓ k - c • Y L ℓ k ^ 2‖ ≤ d * (1 - c * d)
  have p (U) : ‖U - pr L * U‖ ≤ ‖U‖ := le_of_pow_le_pow_left₀ two_ne_zero (norm_nonneg _) (by simp [pyth f.H f.sq U])
  suffices s : ‖Y L ℓ k - pr L * Y L ℓ k‖ ≤ d by
    --> s : ‖Y L ℓ k - pr L * Y L ℓ k‖ ≤ d
    rw [rest_Y, norm_smul_of_nonneg (by positivity)] at s
    --> s : rexp (ell L - ℓ) ^ k * ‖rest L k‖ ≤ d
    exact s.trans' (le_mul_of_one_le_left (norm_nonneg _) (h.iff.1 (h.key fun _ => s)))
  obtain a | a := lt_or_ge (c * exp (ell L - ℓ) ^ k) (1 - c * d)
  --> a : c * rexp (ell L - ℓ) ^ k < 1 - c * d
  · obtain ⟨r, a, b⟩ := exists_between ((lt_div_iff₀' c0).2 a)
    --> r : ℝ;  a : rexp (ell L - ℓ) ^ k < r;  b : r < (1 - c * d) / c
    exact (p _).trans ((decays h.live a h.k0).le (a.le.trans' (by positivity)) c0.le d0 ((lt_div_iff₀' c0).1 b) e)
  --> a : 1 - c * d ≤ c * rexp (ell L - ℓ) ^ k
  have b : Y L ℓ k * pr L = exp (ell L - ℓ) ^ k • pr L := by rw [Y_eq (ell L), smul_mul_assoc, f.Xp]
  refine small_of_trace c0 d0 (sub_pos.1 g) (((p _).trans e).trans_eq' ?_) ?_ <;> rw [← f.pow b two_pos]
  --> ⊢ ‖Y L ℓ k - c • Y L ℓ k ^ 2 - pr L * (Y L ℓ k - c • Y L ℓ k ^ 2)‖ = ‖Y L ℓ k - pr L * Y L ℓ k - c • (Y L ℓ k ^ 2 - pr L * Y L ℓ k ^ 2)‖
  · rw [mul_sub, mul_smul_comm, smul_sub, sub_sub_sub_comm]
  --> ⊢ c ^ 2 * ((Y L ℓ k ^ 2 - pr L * Y L ℓ k ^ 2).trace + 2 * d ^ 2) < (1 - c * d) ^ 2
  · rw [f.1.trace (eig_pow b 2)]
    --> ⊢ c ^ 2 * ((Y L ℓ k ^ 2).trace - (rexp (ell L - ℓ) ^ k) ^ 2 + 2 * d ^ 2) < (1 - c * d) ^ 2
    linarith [pow_le_pow_left₀ g.le a 2]
keep_only … (176 numbers)  in
lemma flat (c0 : 0 < c) (l : c ≤ x) (g : 0 < 1 - x * d) (e : ‖Y L ℓ k - c • Y L ℓ k ^ 2‖ ≤ d * (1 - x * d))
    (t : x ^ 2 * (trace (Y L ℓ k ^ 2) + 2 * d ^ 2) < 2 * (1 - x * d) ^ 2) : ‖rest L k‖ ≤ d ∧ Flat (pr L) L.R (X L k) (d + (2 + 2 * d - x) * d ^ 2) := by
  replace t := h.gram c0 l g e t
  --> t : ‖rest L k‖ ≤ d
  have := c0.trans_le l; have := h.d0
  --> this✝ : 0 < x;  this : 0 ≤ d
  grw [Y_eq (ell L), smul_pow, sq (_ ^ k), mul_smul, smul_comm c, ← smul_sub, norm_smul_of_nonneg (by positivity), smul_smul,
    ← le_mul_of_one_le_left (norm_nonneg _) (h.iff.1 (h.norm t))] at e
  --> e : ‖Y L (ell L) k - (c * rexp (ell L - ℓ) ^ k) • Y L (ell L) k ^ 2‖ ≤ d * (1 - x * d)
  exact ⟨t, ((fix h.live k).flat_gram t e (mul_le_of_le_one_right h.d0 (sub_le_self _ (by positivity)))).imp fun _ h => h.trans_eq (by ring)⟩
end Low
namespace Gap
variable (h : Gap L k d q t)
include h
lemma f : Fix (pr L) L.R (X L k) := fix h.live k
lemma d0 : 0 ≤ d := (norm_nonneg _).trans h.hd
lemma q0 : 0 ≤ q := qq_nonneg.trans h.hq
lemma r0 : 0 < trace (pr L * L.R) := pos_of_mul_pos_left
  ((sub_pos.2 (pow_lt_one₀ h.d0 h.d1 two_ne_zero)).trans_le (sub_le_of_abs_sub_le_left (h.f.one (h.f.halves_le h.hd le_rfl) le_rfl)))
  ((Y_pos.pow 2).mul syR.p).trace
keep_only … (168 numbers)  in
theorem err (hr : Split (rest L k) r) (ok : u.Ok) (s4 : u.s ≠ 4) (n2 : 2 ≤ u.n)
    (y : dev u d r t + 2 * q ^ u.n < 1) : Err (ζ L (u.mul k)) (u.s * ten L) (fr (dev u d r t)) (fr (dev u d r t + 2 * q ^ u.n))
      (q ^ u.n / (1 - (dev u d r t + 2 * q ^ u.n))) := by
  refine (Boot.err (f := fun a => trace (pr L * L.R) ^ u.s * ζ L (u.mul k) a) ?_ ?_ y).shift fun a => ?_
  --> ⊢ |(av fun a => (pr L * L.R).trace ^ u.s * ζ L (W.mul k u) a) - 1| ≤ dev u d r t
  · convert h.f.near h.hd h.d1 hr h.ht ok s4 n2 using 3
    --> ⊢ … = (pr L * L.R).trace ^ u.s * (u.mat (X L k) L.R).trace
    rw [← av_Z ok h.k0, av, av]; /-> ⊢ ((pr L * L.R).trace ^ u.s * ζ L (W.mul k u) false + 2 * ((pr L * L.R).trace ^ u.s * ζ L (W.mul k u) true)) / 3 = (pr L * L.R).trace ^ u.s * ((Z L (ell L) (W.mul k u) false + 2 * Z L (ell L) (W.mul k u) true) / 3) -/ ring
  --> ⊢ |dv fun a => (pr L * L.R).trace ^ u.s * ζ L (W.mul k u) a| ≤ q ^ u.n
  · have : |trace (pr L * L.R)| ≤ 1 := (sq_le_one_iff_abs_le_one _).1 (sub_nonneg.1 (h.f.tilt_sq ▸ sq_nonneg _))
    grw [dv, ← mul_sub, mul_div_assoc, abs_mul, abs_pow, this, one_pow, one_mul]
    --> ⊢ |(ζ L (W.mul k u) false - ζ L (W.mul k u) true) / 3| ≤ q ^ u.n
    exact dv_Z ok h.hq n2
  --> a : Bool
  --> ⊢ ζ L (W.mul k u) a = rexp (↑u.s * ten L - 0) * ((pr L * L.R).trace ^ u.s * ζ L (W.mul k u) a)
  · simp [ten, Real.exp_neg, Real.exp_nat_mul, exp_log h.r0, h.r0.ne']
keep_only … (132 numbers)  in
lemma lg_T (q1 : q < 1) (m0 : 0 < m) : lg (ζ L (wT (k * m) (k * m))) ≤ log (tt L (k * m)) := by
  have e := av_two (L := L) (ℓ := ell L) (mul_pos h.k0 m0)
  --> e : av (Z L (ell L) (wT (k * m) (k * m))) = ‖Y L (ell L) (k * m)‖ ^ 2
  refine (jensen fun a => ?_).trans_eq (congrArg _ e)
  --> a : Bool  ⊢ 0 < ζ L (wT (k * m) (k * m)) a
  have := eq_av (ζ L (wT (k * m) (k * m)))
  --> this : ζ L (wT (k * m) (k * m)) false = av (ζ L (wT (k * m) (k * m))) + 2 * dv (ζ L (wT (k * m) (k * m))) ∧ ζ L (wT (k * m) (k * m)) true = av (ζ L (wT (k * m) (k * m))) - dv (ζ L (wT (k * m) (k * m)))
  rw [e, dv_T] at this
  --> this : ζ L (wT (k * m) (k * m)) false = ‖Y L (ell L) (k * m)‖ ^ 2 + 2 * qq L (ell L) (k * m) ^ 2 ∧ ζ L (wT (k * m) (k * m)) true = ‖Y L (ell L) (k * m)‖ ^ 2 - qq L (ell L) (k * m) ^ 2
  cases a <;> linarith [(fix h.live (k * m)).one_le, sq_nonneg (qq L (ell L) (k * m)),
    pow_lt_one₀ qq_nonneg ((qq_mul h.hq m0).trans_lt (pow_lt_one₀ h.q0 q1 m0.ne')) two_ne_zero]
lemma lg_one (q1 : q < 1) : lg (ζ L (wT k k)) ≤ log (tt L k) := by simpa only [mul_one] using h.lg_T q1 one_pos
keep_only … (124 numbers)  in
lemma gp (l : 3 * q ^ 2 ≤ 1) : gp (ζ L (wT k k)) ≤ 3 * q ^ 2 / tt L k := by
  have c := dv_T.trans_le (pow_le_pow_left₀ qq_nonneg h.hq 2)
  --> c : dv (Z L (ell L) (wT k k)) ≤ q ^ 2
  grw [gp_le (av_two h.k0 ▸ h.f.one_le) (dv_T ▸ sq_nonneg _) (by grw [c, l]), av_two h.k0, c]
keep_only … (184 numbers)  in
lemma four (q1 : q < 1) (e : ‖wedge (X L k)‖ ^ 2 ≤ x) (l : 2 * x + q ^ 4 < 1) :
    2 * lg (ζ L (wT k k)) - lg (ζ L ((wF 1).mul k)) ≤ fr (2 * x + q ^ 4) / tt L k ^ 2 := by
  have := (sq_nonneg _).trans e
  --> this : 0 ≤ x
  have t1 := one_le_pow₀ (n := 2) h.f.one_le
  --> t1 : 1 ≤ (‖X L k‖ ^ 2) ^ 2
  have a : av (ζ L ((wF 1).mul k)) = ‖X L k * (X L k)ᵀ‖ ^ 2 := by rw [av_Z (.F one_pos) h.k0]; /-> ⊢ ((wF 1).mat (Y L (ell L) k) L.R).trace = ‖X L k * (X L k)ᵀ‖ ^ 2 -/ simp [h.f.trace_four]
  have b : dv (ζ L ((wF 1).mul k)) ≤ q ^ 4 := le_of_abs_le (dv_Z (.F one_pos) h.hq (by decide))
  have c : 0 ≤ dv (ζ L ((wF 1).mul k)) := dv_F
  have : log (tt L k ^ 2 - (2 * x + q ^ 4)) ≤ lg (ζ L ((wF 1).mul k)) := le_av fun a => log_le_log (by linarith)
    (by cases a <;> linarith [eq_av (ζ L ((wF 1).mul k)), wedge_norm (X L k)])
  grw [← this, ← fr_div (by positivity) l t1, h.lg_one q1, log_pow (tt L k)]
  --> ⊢ 2 * log (tt L k) - (↑2 * log (tt L k) - fr (2 * x + q ^ 4) / (‖X L k‖ ^ 2) ^ 2) ≤ fr (2 * x + q ^ 4) / tt L k ^ 2
  simp
keep_only … (213 numbers)  in
lemma gram (q1 : q < 1) (e : ‖X L k - c • X L k ^ 2‖ ^ 2 + 4 * q ^ 6 ≤ x) (l : x < 1) :
    0 ≤ x ∧ lg (ζ L (wT k k)) + lg (ζ L (wT (k * 2) (k * 2))) - 2 * lg (ζ L (wT k (k * 2))) ≤ fr x / tt L k := by
  have t1 := h.f.one_le
  --> t1 : 1 ≤ ‖X L k‖ ^ 2
  have t2 := (fix h.live (k * 2)).one_le
  --> t2 : 1 ≤ ‖X L (k * 2)‖ ^ 2
  have x0 : 0 ≤ x := e.trans' (by clear * -; /-> ⊢ 0 ≤ ‖X L k - c • X L k ^ 2‖ ^ 2 + 4 * q ^ 6 -/ positivity)
  rw [← Y_mul, norm_sub_sq_real, real_inner_smul_right, norm_smul, mul_pow, Real.norm_eq_abs, sq_abs, ← av_T h.k0 (mul_pos h.k0 two_pos)] at e
  --> e : ‖X L k‖ ^ 2 - 2 * (c * av (Z L (ell L) (wT k (k * 2)))) + c ^ 2 * ‖Y L (ell L) (k * 2)‖ ^ 2 + 4 * q ^ 6 ≤ x
  have a := sq_nonneg (av (ζ L (wT k (k * 2))) - c * tt L (k * 2))
  --> a : 0 ≤ (av (ζ L (wT k (k * 2))) - c * tt L (k * 2)) ^ 2
  have b := pow_le_pow_left₀ (abs_nonneg _) (dv_Z (.T one_pos two_pos) h.hq (by decide)) 2
  --> b : |dv (Z L (ell L) (W.mul k (wT 1 2)))| ^ 2 ≤ (q ^ (wT 1 2).n) ^ 2
  simp only [sq_abs, W.mul, W.n, mul_one] at b
  --> b : dv (Z L (ell L) { s := 2, a := k, b := k * 2 }) ^ 2 ≤ (q ^ (1 + 2)) ^ 2
  have p := sub_pos.2 (l.trans_le t1)
  --> p : 0 < ‖X L k‖ ^ 2 - x
  have p' := one_pos.trans_le t2
  --> p' : 0 < ‖X L (k * 2)‖ ^ 2
  have := geo (f := ζ L (wT k (k * 2))) Z_nonneg (mul_pos p p') (by linear_combination a + 4 * b + ‖X L (k * 2)‖ ^ 2 * e + 4 * q ^ 6 * t2)
  --> this : log ((‖X L k‖ ^ 2 - x) * ‖X L (k * 2)‖ ^ 2) ≤ 2 * lg (ζ L (wT k (k * 2)))
  rw [log_mul p.ne' p'.ne'] at this
  --> this : log (‖X L k‖ ^ 2 - x) + log (‖X L (k * 2)‖ ^ 2) ≤ 2 * lg (ζ L (wT k (k * 2)))
  exact ⟨x0, by linarith only [this, h.lg_one q1, h.lg_T q1 two_pos, fr_div x0 l t1]⟩
keep_only … (158 numbers)  in
lemma tendsto (q1 : q < 1) : Tendsto (fun m => ζ L (wP (k * m)) false) atTop (𝓝 1) := by
  have := (tendsto_pow_atTop_nhds_zero_of_lt_one h.d0 h.d1).add ((tendsto_pow_atTop_nhds_zero_of_lt_one h.q0 q1).const_mul 2)
  --> this : Tendsto (fun x => d ^ x + 2 * q ^ x) atTop (𝓝 (0 + 2 * 0))
  rw [mul_zero, add_zero] at this
  --> this : Tendsto (fun x => d ^ x + 2 * q ^ x) atTop (𝓝 0)
  refine tendsto_sub_nhds_zero_iff.1 (squeeze_zero_norm' ((eventually_ge_atTop 2).mono fun m m2 => ?_) this)
  --> m : ℕ;  m2 : 2 ≤ m  ⊢ ‖ζ L (wP (k * m)) false - 1‖ ≤ d ^ m + 2 * q ^ m
  have m0 : 0 < m := by omega
  have a := h.f.plain (h.f.halves_le h.hd m2) m2
  --> a : |(X L k ^ m).trace - 1| ≤ d ^ m
  grw [(eq_av (ζ _ _)).1, add_sub_right_comm, Real.norm_eq_abs, abs_add_le, abs_mul, abs_two, ← a]
  --> ⊢ |av (ζ L (wP (k * m))) - 1| + 2 * |dv (ζ L (wP (k * m)))| ≤ |(X L k ^ m).trace - 1| + 2 * q ^ m
  have b := av_Z (L := L) (ℓ := ell L) (.P m0) h.k0
  --> b : av (Z L (ell L) (W.mul k (wP m))) = ((wP m).mat (Y L (ell L) k) L.R).trace
  have c := dv_Z (.P m0) h.hq m2
  --> c : |dv (Z L (ell L) (W.mul k (wP m)))| ≤ q ^ (wP m).n
  simp only [W.mul, W.n, W.mat, mul_zero, add_zero, if_true] at b c
  --> b : av (Z L (ell L) { s := 0, a := k * m, b := 0 }) = (Y L (ell L) k ^ m).trace
  --> c : |dv (Z L (ell L) { s := 0, a := k * m, b := 0 })| ≤ q ^ m
  grw [b, c]
keep_only … (87 numbers)  in
lemma bounded (q1 : q < 1) (m0 : 0 < m) : ζ L (wT (k * m) (k * m)) false ≤ kap t d + 2 := by
  grw [(eq_av (ζ _ _)).1, av_two (mul_pos h.k0 m0), Y_mul, (h.f.norm_pow h.hd h.d1 h.ht).2 m m0, dv_T,
    pow_le_one₀ qq_nonneg ((qq_mul h.hq m0).trans (pow_le_one₀ h.q0 q1.le)), mul_one]
end Gap
variable {H : Matrix L.ι L.ι ℝ}
lemma comm_Y (t : L.Turn H) : Commute H (Y L ℓ k) := (((commN t.HC.symm).symm.mul_right t.HB).smul_right _).pow_right k
keep_only … (100 numbers)  in
lemma av_turn (t : L.Turn H) (h : 0 < lam L) (l : ‖rest L k‖ < 1) (k0 : 0 < k) (m2 : 2 ≤ m) :
    H * pr L = pr L ∧ Commute H (rest L k) ∧ trace (H * rest L k ^ m) = exp (-ell L) ^ (k * m) * av (tw L (H * L.B ^ (k * m))) - 1 := by
  convert (fix h k).turn le_rfl l t.Ht t.HH (comm_Y t) (Mir.Pos.mul t.nonneg (Y_pos.pow m)).trace m2
  --> ⊢ rexp (-ell L) ^ (k * m) * av (tw L (H * L.B ^ (k * m))) = (H * X L k ^ m).trace
  rw [(sy_turn t).split.1, ← Y_mul, Y, smul_pow, ← N_pow (by positivity), (commN t.HC.symm).left_comm, mul_smul_comm, trace_smul, smul_eq_mul]
end
end Boot
end

section -- B2.World
keep_only … (434 numbers) 
/-! All rings together: duality, the seeds and the two limits. -/
namespace Boot
open Matrix Filter Topology Real
open Mir (Loop Z3)
open scoped Matrix.Norms.Frobenius
noncomputable section
variable {M : World} {L : Loop} {u : W} {j k k' m m' n n' K : ℕ} {c d d' e e' h l q q' r t t' x y z : ℝ} {I : ℕ → ℝ}
lemma ok0 : (wT 1 1).Ok := .T one_pos one_pos
lemma av_z0 : av (z0 L) = ‖Y L 0 1‖ ^ 2 := by rw [← av_two one_pos, Z_zero]
keep_only … (222 numbers)  in
theorem exists_world {R J η} (h : Mir.Model R J η) (s : Mir.Seeds (R (Mir.T 1 1)) (I 0) (I 1) (I 2) (I 3))
    (a : ∃ x y, (R (Mir.P n) 0).Eig (exp x) ∧ (R (Mir.P n) 1).Eig (exp y) ∧ |x| ≤ I 4 ∧ |y| ≤ I 4 ∧ |(x + 2 * y) / 3| ≤ I 5 + I 6 * |x - y|) :
    ∃ M : World, M.η = η ∧ (∀ m b, M.ring (wP m) b = R (Mir.P m) (bif b then 1 else 0)) ∧
      (∀ m b, Loop.evenBulk _ (M.H (wP m) b) = Loop.evenBulk _ (J (Mir.P m) (bif b then 1 else 0))) ∧ Start M n I := by
  obtain ⟨x, y, a0, a1, a2, a3, a4⟩ := a
  --> x y : ℝ;  a0 : (R (Mir.P n) 0).Eig (rexp x);  a1 : (R (Mir.P n) 1).Eig (rexp y);  a2 : |x| ≤ I 4
  --> a3 : |y| ≤ I 4;  a4 : |(x + 2 * y) / 3| ≤ I 5 + I 6 * |x - y|
  obtain ⟨⟨H0, H⟩, s, ⟨L0, L1⟩, hs⟩ := s
  --> H0 : (fun a => Mir.hs2 ((R (Mir.T 1 1) a).N * (R (Mir.T 1 1) a).B)) 0 ≤ I 2
  --> H : (fun a => Mir.hs2 ((R (Mir.T 1 1) a).N * (R (Mir.T 1 1) a).B)) 0 + (fun a => Mir.hs2 ((R (Mir.T 1 1) a).N * (R (Mir.T 1 1) a).B)) 1 + (fun a => Mir.hs2 ((R (Mir.T 1 1) a).N * (R (Mir.T 1 1) a).B)) 2 ≤ 3 * I 3
  --> s : Z3 → ℝ;  hs : ∀ (a : Z3) (lam : ℝ), (R (Mir.T 1 1) a).Eig lam → lam ^ 2 ≤ s a;  L0 : s 0 ≤ I 0
  --> L1 : s 0 + s 1 + s 2 ≤ 3 * I 1
  replace hs (a p) := hs a _ (lam_eig p)
  --> hs : ∀ (a : Z3), 0 < lam (R (Mir.T 1 1) a) → lam (R (Mir.T 1 1) a) ^ 2 ≤ s a
  obtain ⟨τ, t0, ht⟩ : ∃ τ, (τ = 1 ∨ τ = 2) ∧ 2 * s τ ≤ s 1 + s 2 :=
    (le_total (s 1) (s 2)).elim (fun _ => ⟨1, .inl rfl, by linarith⟩) fun _ => ⟨2, .inr rfl, by linarith⟩
  let t (w : W) (b : Bool) : Z3 := bif b then if w.s = 0 then 1 else τ else 0
  have two {L U} (h : Sy2 L U) : trace (L.C ^ 2 * U) = tw L U true := by
    have := h.split.1
    --> this : av (tw L U) = (L.N * U).trace
    simp [av, tw, Loop.N, add_mul] at this ⊢
    --> this : (U.trace + 2 * (L.C * U).trace) / 3 = 3⁻¹ * U.trace + 3⁻¹ * (L.C * U).trace + 3⁻¹ * (L.C ^ 2 * U).trace
    --> ⊢ (L.C ^ 2 * U).trace = (L.C * U).trace
    linarith only [this]
  have e {L U} (h : Sy2 L U) (w b) : trace (L.C ^ (t w b).val * U) = tw L U b := by
    cases b; /-> ⊢ (L.C ^ ZMod.val (t w false) * U).trace = tw L U false -/ rfl
    --> ⊢ (L.C ^ ZMod.val (t w true) * U).trace = tw L U true
    obtain e | e : t w true = 1 ∨ t w true = 2 := by by_cases h : w.s = 0 <;> simp [t, h, t0]
    exacts [e ▸ rfl, e ▸ two h]
  have f {u : W} (ok : u.Ok) (a v b) : Mir.z R u.list (t u a) v b = zz (R v b) u a := by rw [Mir.z, ok.word]; /-> ⊢ ((R v b).C ^ ZMod.val (t u a) * u.mat (R v b).B (R v b).R).trace = zz (R v b) u a -/ exact e sy_mat ..
  have g {L U} (h : Sy2 L U) (w b) : trace (L.C ^ (-t w b).val * U) = tw L U b := by
    rw [← e h w]
    --> ⊢ (L.C ^ ZMod.val (-t w b) * U).trace = (L.C ^ ZMod.val (t w b) * U).trace
    exact match t w b with | 0 => rfl | 1 => (two h).trans rfl | 2 => (two h).symm
  obtain ⟨T, S, hJ⟩ := h.half
  --> T : ∀ (w : List Bool) (b : Z3), (R w b).Turn (J w b)
  --> S : ∀ k > 0, ∀ (b : Z3), (R (Mir.P (4 * k)) b).Square (J (Mir.P (4 * k)) b)
  --> hJ : ∀ (u : List Bool) (a : Z3) (v : List Bool) (b : Z3), u ≠ [] → v ≠ [] → ((R (v ++ v) b).C ^ ZMod.val (-a) * (J (v ++ v) b * (R (v ++ v) b).word u)).trace = ((R (u ++ u) a).C ^ ZMod.val (-b) * (J (u ++ u) a * (R (u ++ u) a).word v)).trace
  refine ⟨⟨fun w b => R w.list (t w b), η, fun u v a b => by rw [← f u, ← f v, h.dual _ _ _ _ u.ne v.ne],
    fun k k0 l l0 => (h.upper k k0 l l0).trans_eq (f (.T k0 k0) false ..), fun b l => (h.lower b l).mono fun n h k k0 j => ?_,
    fun w b => J _ _, fun w b => T _ _, fun k l _ => S k l _, fun {_ U _ V} u v a b => ?_⟩, rfl, fun _ _ => rfl, fun _ _ => rfl, fun p => (hs 0 p).trans L0, fun p => ?_, ?_, ?_,
    (bif · then y else x), Bool.forall_bool.2 ⟨⟨a0, a2⟩, a1, a3⟩, a4⟩
  --> a0 : (R (Mir.P n✝) 0).Eig (rexp x);  a1 : (R (Mir.P n✝) 1).Eig (rexp y);  b : ℝ;  l : b > η
  --> h : ∀ k > 0, ∀ (j : ℕ), Mir.z R (Mir.P (2 * k + j)) 0 (Mir.P n) 0 ≤ rexp (b * ↑n * ↑j) * Mir.z R (Mir.T k k) 0 (Mir.P n) 0
  --> k : ℕ;  k0 : k > 0;  j : ℕ
  --> ⊢ zz (R (wP n).list (t (wP n) false)) (wP (2 * k + j)) false ≤ rexp (b * ↑n * ↑j) * zz (R (wP n).list (t (wP n) false)) (wT k k) false
  · rw [← f (.T k0 k0), ← f (.P (by positivity))]; /-> ⊢ Mir.z R (wP (2 * k + j)).list (t (wP (2 * k + j)) false) (wP n).list (t (wP n) false) ≤ rexp (b * ↑n * ↑j) * Mir.z R (wT k k).list (t (wT k k) false) (wP n).list (t (wP n) false) -/ exact h k k0 j
  --> x✝¹ U x✝ V : W;  u : x✝¹.Dbl U;  v : x✝.Dbl V;  a b : Bool
  --> ⊢ tw (R V.list (t V b)) (J V.list (t V b) * x✝¹.mat (R V.list (t V b)).B (R V.list (t V b)).R) a = tw (R U.list (t U a)) (J U.list (t U a) * x✝.mat (R U.list (t U a)).B (R U.list (t U a)).R) b
  · have := hJ _ (t U a) _ (t V b) u.ok.1.ne v.ok.1.ne
    --> this : ((R (x✝.list ++ x✝.list) (t V b)).C ^ ZMod.val (-t U a) * (J (x✝.list ++ x✝.list) (t V b) * (R (x✝.list ++ x✝.list) (t V b)).word x✝¹.list)).trace = ((R (x✝¹.list ++ x✝¹.list) (t U a)).C ^ ZMod.val (-t V b) * (J (x✝¹.list ++ x✝¹.list) (t U a) * (R (x✝¹.list ++ x✝¹.list) (t U a)).word x✝.list)).trace
    rwa [← u.ok.2.2.1, ← v.ok.2.2.1, u.ok.1.word, v.ok.1.word, g (sy_word (T ..)), g (sy_word (T ..))] at this
  --> p : ∀ (a : Bool), 0 < lam ({ ring := fun w b => R w.list (t w b), η := η, dual := ⋯, upper := ⋯, lower := ⋯, H := fun w b => J w.list (t w b), turn := ⋯, square := ⋯, turned := ⋯ }.ring (wT 1 1) a)
  --> ⊢ (av fun a => lam ({ ring := fun w b => R w.list (t w b), η := η, dual := ⋯, upper := ⋯, lower := ⋯, H := fun w b => J w.list (t w b), turn := ⋯, square := ⋯, turned := ⋯ }.ring (wT 1 1) a) ^ 2) ≤ I 1
  · exact (div_le_div_of_nonneg_right (add_le_add (hs 0 (p false)) (mul_le_mul_of_nonneg_left (hs τ (p true)) zero_le_two))
      zero_le_three).trans (by linarith)
  --> ⊢ av (z0 ({ ring := fun w b => R w.list (t w b), η := η, dual := ⋯, upper := ⋯, lower := ⋯, H := fun w b => J w.list (t w b), turn := ⋯, square := ⋯, turned := ⋯ }.ring (wT 1 1) false)) ≤ I 2
  all_goals simp only [av_z0, Y, neg_zero, Real.exp_zero, one_smul, pow_one]
  --> ⊢ ‖(R (wT 1 1).list (t (wT 1 1) false)).N * (R (wT 1 1).list (t (wT 1 1) false)).B‖ ^ 2 ≤ I 2
  · exact (norm_hs2 _).trans_le H0
  --> ⊢ (av fun a => ‖(R (wT 1 1).list (t (wT 1 1) a)).N * (R (wT 1 1).list (t (wT 1 1) a)).B‖ ^ 2) ≤ I 3
  have g (a) : Mir.hs2 ((R (Mir.T 1 1) a).N * (R (Mir.T 1 1) a).B) = av (z0 (R (wT 1 1).list a)) := by simp [av_z0, Y, norm_hs2]; /-> ⊢ … = ∑ i, ∑ j, ((R (wT 1 1).list a).N * (R (wT 1 1).list a).B) i j ^ 2 -/ rfl
  have : z0 (R (wT 1 1).list 2) = z0 (R (wT 1 1).list 1) := funext fun b => by
    --> b : Bool  ⊢ z0 (R (wT 1 1).list 2) b = z0 (R (wT 1 1).list 1) b
    simp only [← f ok0, h.dual _ (t _ _) _ _ ok0.ne ok0.ne]
    --> ⊢ Mir.z R (wT 1 1).list 2 (wT 1 1).list (t (wT 1 1) b) = Mir.z R (wT 1 1).list 1 (wT 1 1).list (t (wT 1 1) b)
    simp only [Mir.z, ok0.word]
    --> ⊢ ((R (wT 1 1).list (t (wT 1 1) b)).C ^ ZMod.val 2 * (wT 1 1).mat (R (wT 1 1).list (t (wT 1 1) b)).B (R (wT 1 1).list (t (wT 1 1) b)).R).trace = ((R (wT 1 1).list (t (wT 1 1) b)).C ^ ZMod.val 1 * (wT 1 1).mat (R (wT 1 1).list (t (wT 1 1) b)).B (R (wT 1 1).list (t (wT 1 1) b)).R).trace
    exact two sy_mat
  simp only [norm_hs2]
  --> ⊢ (av fun a => ∑ i, ∑ j, ((R (wT 1 1).list (t (wT 1 1) a)).N * (R (wT 1 1).list (t (wT 1 1) a)).B) i j ^ 2) ≤ I 3
  change (Mir.hs2 ((R (Mir.T 1 1) 0).N * (R (Mir.T 1 1) 0).B) + 2 * Mir.hs2 ((R (Mir.T 1 1) τ).N * (R (Mir.T 1 1) τ).B)) / 3 ≤ _
  --> ⊢ (Mir.hs2 ((R (Mir.T 1 1) 0).N * (R (Mir.T 1 1) 0).B) + 2 * Mir.hs2 ((R (Mir.T 1 1) τ).N * (R (Mir.T 1 1) τ).B)) / 3 ≤ I 3
  clear * - t0 g this H
  obtain rfl | rfl := t0 <;> simp only [g, this] at H ⊢ <;> linarith
lemma lam_pow (h : 0 < lam L) : lam L ^ n * (exp (-ell L) ^ n * x) = x := by simp [Real.exp_neg, ell, exp_log h, h.ne']
lemma lam_tt (h : 0 < lam L) : av (z0 L) = lam L ^ 2 * tt L 1 := by rw [tt, ← av_two one_pos, av_scale]; /-> ⊢ av (z0 L) = lam L ^ 2 * (rexp (-ell L) ^ (wT 1 1).n * av (zz L (wT 1 1))) -/ exact (lam_pow h).symm
lemma lam_qq (h : 0 < lam L) : dv (z0 L) = lam L ^ 2 * qq L (ell L) 1 ^ 2 := by rw [← dv_T, dv_scale]; /-> ⊢ dv (z0 L) = lam L ^ 2 * (rexp (-ell L) ^ (wT 1 1).n * dv (zz L (wT 1 1))) -/ exact (lam_pow h).symm
lemma lam_le (h : 0 < lam L) : lam L ^ 2 ≤ av (z0 L) := lam_tt h ▸ le_mul_of_one_le_right (sq_nonneg _) (fix h 1).one_le
lemma lam_pos (l0 : 0 < l) (h : l ≤ lam L ^ 2) : 0 < lam L := lt_of_pow_lt_pow_left₀ 2 (lam_spec L).1 (by linarith)
lemma dv_z0 (L) : 0 ≤ dv (z0 L) := (sq_nonneg _).trans dv_two.ge
lemma zz_eq (a) : zz L u a = exp (u.n * ell L) * ζ L u a := by simp [Z_eq, Real.exp_neg]
lemma Err.zz (h : Err (ζ L u) x d y c) : Err (zz L u) (u.n * ell L + x) d y c := h.shift fun a => by rw [zz_eq, add_sub_cancel_right]
keep_only … (92 numbers)  in
lemma seed (l0 : 0 < l) (d0 : 0 ≤ d) (d1 : d ≤ 1) (m2 : 2 ≤ m) (h : av (z0 L) ≤ l * (1 + d ^ 2)) (k : √l ^ m * (1 + d ^ m) < av (zz L (wP m))) :
    l ≤ lam L ^ 2 := by
  have p := sqrt_pos.2 l0
  --> p : 0 < √l
  have e : exp (-log √l) = (√l)⁻¹ := by rw [Real.exp_neg, exp_log p]
  replace k : 1 + d ^ m < trace (Y L (log √l) 1 ^ m) := lt_of_lt_of_eq
    (by simpa [av_scale, e, lt_inv_mul_iff₀ (pow_pos p m)]) (av_Z (.P (a := m) (by omega)) one_pos)
  have low : Low _ _ _ _ _ := ⟨one_pos, m2, d0, k.le⟩
  --> low : Low L (log √l) 1 m d
  refine (sqrt_le_iff.1 ((log_le_log_iff p low.live).1 (low.seed k d1 ?_))).2
  --> ⊢ ‖Y L (log √l) 1‖ ^ 2 ≤ 1 + d ^ 2
  simpa [← av_two one_pos, av_scale, e, l0.le, inv_mul_le_iff₀ l0]
keep_only … (153 numbers)  in
lemma seed_gap (l0 : 0 < l) (k : l ≤ lam L ^ 2) (d0 : 0 ≤ d) (h : av (z0 L) ≤ l * (1 + d ^ 2)) : tt L 1 ≤ 1 + d ^ 2 ∧ ‖rest L 1‖ ≤ d := by
  grw [lam_tt (lam_pos l0 k), ← k, mul_le_mul_iff_right₀ l0] at h
  --> h : tt L 1 ≤ 1 + d ^ 2
  exact ⟨h, le_of_pow_le_pow_left₀ two_ne_zero d0 (by linarith [(fix (lam_pos l0 k) 1).le_norm])⟩
lemma le_ratio (l0 : 0 < l) : h ≤ l * (1 + √(h / l - 1) ^ 2) := by grw [sq_sqrt', ← le_max_left]; /-> ⊢ h ≤ l * (1 + (h / l - 1)) -/ exact le_of_eq (by field)
lemma ratio_lt (l0 : 0 < l) (k : 3 * h ≤ 4 * l) : √(h / l - 1) < 1 := by rw [sqrt_lt' one_pos, sub_lt_iff_lt_add, div_lt_iff₀ l0]; /-> ⊢ h < (1 ^ 2 + 1) * l -/ linarith
keep_only … (327 numbers)  in
theorem absolute (l0 : 0 < l) (hl : l ≤ lam L ^ 2) (hx : lam L ^ 2 ≤ x) (hh : av (z0 L) ≤ h) (k : 3 * h ≤ 4 * l) (hc : dv (z0 L) ≤ c)
    (ok : u.Ok) (e : (u.s ≠ 2 ∨ u.a = u.b) ∧ 2 < u.n) (b) :
    zz L u b ≤ (if u.n < 2 * u.s then h ^ 2 else √x ^ (u.n - 2 * u.s) * √(x ^ 3 / (2 * x - h)) ^ u.s) * (1 + few u (√(h / l - 1) ^ u.n)) + 2 * √c ^ u.n ∧
    √l ^ u.n * (1 - few u (√(h / l - 1) ^ u.n)) - 2 * √c ^ u.n ≤ zz L u b := …  -- left out, as it's much like another proof
namespace Start
variable (s : Start M n I)
lemma twists : av (z0 (M.ring (wT 1 1) false)) - av (z0 (M.ring (wT 1 1) true)) =
    dv (z0 (M.ring (wT 1 1) false)) + 2 * dv (z0 (M.ring (wT 1 1) true)) := by simp only [av, dv, z0, M.dual ok0 ok0 true false]; /-> ⊢ (zz (M.ring (wT 1 1) false) (wT 1 1) false + 2 * zz (M.ring (wT 1 1) true) (wT 1 1) false) / 3 - (zz (M.ring (wT 1 1) true) (wT 1 1) false + 2 * zz (M.ring (wT 1 1) true) (wT 1 1) true) / 3 = (zz (M.ring (wT 1 1) false) (wT 1 1) false - zz (M.ring (wT 1 1) true) (wT 1 1) false) / 3 + 2 * ((zz (M.ring (wT 1 1) true) (wT 1 1) false - zz (M.ring (wT 1 1) true) (wT 1 1) true) / 3) -/ ring
include s
lemma H1 : av (z0 (M.ring (wT 1 1) true)) ≤ I 3 :=
  s.H.trans' (le_av fun a => by cases a <;> linarith [twists (M := M), dv_z0 (M.ring (wT 1 1) false), dv_z0 (M.ring (wT 1 1) true)])
lemma tau (b) : exp (-(2 * I 4)) ≤ lam (M.ring (wP n) b) ^ 2 := by
  obtain ⟨x, h, -⟩ := s.anchor
  --> x : Bool → ℝ;  h : ∀ (b : Bool), (M.ring (wP n) b).Eig (rexp (x b)) ∧ |x b| ≤ I 4
  obtain ⟨p, l, -⟩ := eig_le (h b).1
  --> p : 0 < lam (M.ring (wP n) b);  l : x b ≤ ell (M.ring (wP n) b)
  rw [← le_log_iff_exp_le (by positivity), log_pow, ← ell]
  --> ⊢ -(2 * I 4) ≤ ↑2 * ell (M.ring (wP n) b)
  linear_combination 2 * (l + neg_le_of_abs_le (h b).2)
keep_only … (189 numbers)  in
lemma power (n2 : 2 ≤ n) : exp (-(2 * I 4)) ≤ av (zz (M.ring (wT 1 1) false) (wP n)) ∧ (0 < lam (M.ring (wT 1 1) false) →
    (3 * exp (-(2 * I 4)) - √(I 0) ^ (n - 2) * I 2) / 2 ≤ av (zz (M.ring (wT 1 1) true) (wP n))) := by
  have ok : (wP n).Ok := .P (by omega)
  have a (b) := And.intro ((s.tau b).trans (lam_le (lam_pos (exp_pos _) (s.tau b)))) (dv_z0 (M.ring (wP n) b))
  --> a : ∀ (b : Bool), rexp (-(2 * I 4)) ≤ av (z0 (M.ring (wP n) b)) ∧ 0 ≤ dv (z0 (M.ring (wP n) b))
  simp only [av, dv, z0, M.dual ok0 ok] at a
  --> a : ∀ (b : Bool), rexp (-(2 * I 4)) ≤ (zz (M.ring (wT 1 1) false) (wP n) b + 2 * zz (M.ring (wT 1 1) true) (wP n) b) / 3 ∧ 0 ≤ (zz (M.ring (wT 1 1) false) (wP n) b - zz (M.ring (wT 1 1) true) (wP n) b) / 3
  refine ⟨by rw [av]; linarith [a false, a true], fun p => ?_⟩
  --> p : 0 < lam (M.ring (wT 1 1) false)
  --> ⊢ (3 * rexp (-(2 * I 4)) - √(I 0) ^ (n - 2) * I 2) / 2 ≤ av (zz (M.ring (wT 1 1) true) (wP n))
  have := (av_Z ok one_pos).trans_le (weyl (ℓ := 0) p n2)
  --> this : av (Z (M.ring (wT 1 1) false) 0 (W.mul 1 (wP n))) ≤ (rexp (ell (M.ring (wT 1 1) false) - 0) ^ 1) ^ ((wP n).a - 2) * ‖Y (M.ring (wT 1 1) false) 0 1‖ ^ 2
  have h0 := (sq_nonneg _).trans (lam_le p)
  --> h0 : 0 ≤ av (z0 (M.ring (wT 1 1) false))
  grw [Z_zero, sub_zero, pow_one, ell, exp_log p, ← av_z0, le_sqrt_of_sq_le (s.L0 p), s.H0] at this
  --> this : av (zz (M.ring (wT 1 1) false) (W.mul 1 (wP n))) ≤ √(I 0) ^ ((wP n).a - 2) * I 2
  simp only [W.mul, one_mul, av] at this ⊢
  --> this : (zz (M.ring (wT 1 1) false) { s := 0, a := n, b := 0 } false + 2 * zz (M.ring (wT 1 1) false) { s := 0, a := n, b := 0 } true) / 3 ≤ √(I 0) ^ (n - 2) * I 2
  --> ⊢ … ≤ (zz (M.ring (wT 1 1) true) (wP n) false + 2 * zz (M.ring (wT 1 1) true) (wP n) true) / 3
  linarith [a false, a true]
keep_only … (124 numbers)  in
lemma slope (h : ∀ b, av (z0 (M.ring (wP n) b)) < 2 * exp (-(2 * I 4))) :
    |av fun b => ell (M.ring (wP n) b)| ≤ I 5 + |I 6| * min |ell (M.ring (wP n) false) - ell (M.ring (wP n) true)| (2 * I 4) := by
  obtain ⟨x, k, l⟩ := s.anchor
  --> x : Bool → ℝ;  k : ∀ (b : Bool), (M.ring (wP n) b).Eig (rexp (x b)) ∧ |x b| ≤ I 4
  --> l : |av x| ≤ I 5 + I 6 * |x false - x true|
  have e (b) := (eig_le (k b).1).2.2 (by
    --> b : Bool  ⊢ ‖Y (M.ring (wP n) b) (x b) 1‖ ^ 2 < 2
    grw [← av_two one_pos, av_scale]
    --> ⊢ rexp (-x b) ^ (wT 1 1).n * av (zz (M.ring (wP n) b) (wT 1 1)) < 2
    refine (mul_lt_mul_of_pos_left (h b) (by positivity)).trans_le ?_
    --> ⊢ rexp (-x b) ^ (wT 1 1).n * (2 * rexp (-(2 * I 4))) ≤ 2
    grw [neg_le_abs (x b), (k b).2, ← Real.exp_nat_mul, mul_left_comm, ← exp_add]
    --> ⊢ 2 * rexp (↑(wT 1 1).n * I 4 + -(2 * I 4)) ≤ 2
    simp)
  --> e : ∀ (b : Bool), ell (M.ring (wP n) b) = x b
  simp only [e]
  --> ⊢ |av fun b => x b| ≤ I 5 + |I 6| * min |x false - x true| (2 * I 4)
  grw [l, min_eq_left (by grw [abs_sub, (k _).2, (k _).2, two_mul]), ← le_abs_self (I 6)]
end Start
namespace World
keep_only … (145 numbers)  in
theorem le_ell (K0 : 0 < K) (g : Gap (M.ring (wT K K) false) k d q t) (q1 : q < 1) : 2 * K * M.η ≤ ell (M.ring (wT K K) false) := by
  have k0 := g.k0
  --> k0 : 0 < k
  refine le_of_mul_le_mul_left (a := (2 * k : ℝ)) (rate (C := kap t d + 2) ((eventually_gt_atTop 0).mono fun m m0 => ?_)) (by positivity)
  --> m : ℕ;  m0 : 0 < m
  --> ⊢ rexp (↑m * (2 * ↑k * (2 * ↑K * M.η))) ≤ rexp (↑m * (2 * ↑k * ell (M.ring (wT K K) false))) * (kap t d + 2)
  have := M.upper (k * m) (by positivity) K K0
  --> this : rexp (4 * ↑(k * m) * ↑K * M.η) ≤ zz (M.ring (wT K K) false) (wT (k * m) (k * m)) false
  grw [zz_eq, g.bounded q1 m0] at this
  --> this : rexp (4 * ↑(k * m) * ↑K * M.η) ≤ rexp (↑(wT (k * m) (k * m)).n * ell (M.ring (wT K K) false)) * (kap t d + 2)
  push_cast [W.n] at this
  --> this : rexp (4 * (↑k * ↑m) * ↑K * M.η) ≤ rexp ((↑k * ↑m + ↑k * ↑m) * ell (M.ring (wT K K) false)) * (kap t d + 2)
  ring_nf at this ⊢
  --> this : rexp (↑k * ↑m * ↑K * M.η * 4) ≤ rexp (↑k * ↑m * ell (M.ring (wT K K) false) * 2) * 2 + rexp (↑k * ↑m * ell (M.ring (wT K K) false) * 2) * kap t d
  --> ⊢ rexp (↑k * ↑m * ↑K * M.η * 4) ≤ rexp (↑k * ↑m * ell (M.ring (wT K K) false) * 2) * 2 + rexp (↑k * ↑m * ell (M.ring (wT K K) false) * 2) * kap t d
  exact this
keep_only … (216 numbers)  in
theorem ell_le (K0 : 0 < K) (g : Gap (M.ring (wT K K) false) k d q t) (q1 : q < 1) (h : Gap (M.ring (wP (2 * K + j)) false) k' d' q' t')
    (q2 : q' < 1) : ell (M.ring (wP (2 * K + j)) false) ≤ M.η * j + ell (M.ring (wT K K) false) := by
  refine ge_of_tendsto (((continuous_mul_const _).add_const _).continuousWithinAt (s := .Ioi M.η)) (eventually_nhdsWithin_of_forall fun b l => ?_)
  --> b : ℝ;  l : b ∈ Set.Ioi M.η
  --> ⊢ ell (M.ring (wP (2 * K + j)) false) ≤ b * ↑j + ell (M.ring (wT K K) false)
  have T {k : ℕ} (h : 0 < k) : Tendsto (k * ·) atTop atTop := tendsto_id.const_mul_atTop' h
  have k0 := g.k0; have k1 := h.k0
  --> k0 : 0 < k;  k1 : 0 < k'
  refine le_of_mul_le_mul_left (a := (k * k' : ℝ)) (rate (C := 4) ?_) (by positivity)
  --> ⊢ ∀ᶠ (m : ℕ) in atTop, rexp (↑m * (↑k * ↑k' * ell (M.ring (wP (2 * K + j)) false))) ≤ rexp (↑m * (↑k * ↑k' * (b * ↑j + ell (M.ring (wT K K) false)))) * 4
  filter_upwards [((T k0).comp (T k1)).eventually (M.lower b l), ((g.tendsto q1).comp (T k1)).eventually_le_const one_lt_two,
    ((h.tendsto q2).comp (T k0)).eventually_const_le one_half_lt_one, eventually_gt_atTop 0] with m a x y m0
  --> m : ℕ
  --> a : ∀ k_1 > 0, ∀ (j : ℕ), zz (M.ring (wP (((fun x => k * x) ∘ fun x => k' * x) m)) false) (wP (2 * k_1 + j)) false ≤ rexp (b * ↑(((fun x => k * x) ∘ fun x => k' * x) m) * ↑j) * zz (M.ring (wP (((fun x => k * x) ∘ fun x => k' * x) m)) false) (wT k_1 k_1) false
  --> x : ((fun m => ζ (M.ring (wT K K) false) (wP (k * m)) false) ∘ fun x => k' * x) m ≤ 2
  --> y : 1 / 2 ≤ ((fun m => ζ (M.ring (wP (2 * K + j)) false) (wP (k' * m)) false) ∘ fun x => k * x) m
  --> m0 : 0 < m
  have ok : (wP (k * (k' * m))).Ok := .P (by positivity)
  specialize a K K0 j
  --> a : zz … (wP (2 * K + j)) false ≤ … * zz … (wT K K) false
  simp only [Function.comp, mul_left_comm k'] at a x y
  --> a : zz (M.ring (wP (k * (k' * m))) false) (wP (2 * K + j)) false ≤ rexp (b * ↑(k * (k' * m)) * ↑j) * zz (M.ring (wP (k * (k' * m))) false) (wT K K) false
  --> x : ζ (M.ring (wT K K) false) (wP (k * (k' * m))) false ≤ 2
  --> y : 1 / 2 ≤ ζ (M.ring (wP (2 * K + j)) false) (wP (k * (k' * m))) false
  grw [M.dual (.T K0 K0) ok, M.dual (.P (by positivity)) ok, zz_eq, zz_eq, x, ← y, ← mul_assoc (exp _), ← exp_add] at a
  --> a : rexp (↑(wP (k * (k' * m))).n * ell (M.ring (wP (2 * K + j)) false)) * (1 / 2) ≤ rexp (b * ↑(k * (k' * m)) * ↑j + ↑(wP (k * (k' * m))).n * ell (M.ring (wT K K) false)) * 2
  push_cast [W.n] at a
  --> a : rexp ((↑k * (↑k' * ↑m) + 0) * ell (M.ring (wP (2 * K + j)) false)) * (1 / 2) ≤ rexp (b * (↑k * (↑k' * ↑m)) * ↑j + (↑k * (↑k' * ↑m) + 0) * ell (M.ring (wT K K) false)) * 2
  ring_nf at a ⊢
  --> a : rexp (↑k * ↑k' * ↑m * ell (M.ring (wP (K * 2 + j)) false)) * (1 / 2) ≤ rexp (↑k * ↑k' * ↑m * b * ↑j + ↑k * ↑k' * ↑m * ell (M.ring (wT K K) false)) * 2
  --> ⊢ rexp (↑k * ↑k' * ↑m * ell (M.ring (wP (K * 2 + j)) false)) ≤ rexp (↑k * ↑k' * ↑m * b * ↑j + ↑k * ↑k' * ↑m * ell (M.ring (wT K K) false)) * 4
  linarith only [a]
end World
end
end Boot
end

section -- B2.Parity
keep_only … (386 numbers) 
/-! The half turn `H` splits a ring into two parities. On the dual ring `tr (H U) ^ 2 ≈ tr (U ^ 2)`, so they share the errors about equally. -/
namespace Boot
open Matrix Real
open Mir (Loop)
open scoped Matrix.Norms.Frobenius
noncomputable section
variable {L : Loop} {H A : Matrix L.ι L.ι ℝ} {u v : W} {k m : ℕ} {ε d q r t c x y E : ℝ}
lemma Near.mul (h : Near ε x y) (c) : Near ε (c * x) (c ^ 2 * y) :=
  ⟨h.1, h.2, by linear_combination c ^ 2 * h.3, by linear_combination c ^ 2 * h.4⟩
keep_only … (145 numbers)  in
lemma near_of {a z n m : ℝ} (ha : |a - n| ≤ 2 * q) (hz : |z - m| ≤ 2 * q ^ 2) (hn : |n ^ 2 - m| ≤ 2 * d) (n0 : 0 ≤ n) (a0 : 0 ≤ a)
    (lo : 1 - d ^ 2 ≤ m) (hy : y = d + q * (2 + q)) (e : ε = y + 6 / 5 * y ^ 3) (e1 : ε ≤ 2 / 5) : Near ε a z := by
  rw [abs_le] at ha hz hn
  --> ha : -(2 * q) ≤ a - n ∧ a - n ≤ 2 * q;  hz : -(2 * q ^ 2) ≤ z - m ∧ z - m ≤ 2 * q ^ 2
  --> hn : -(2 * d) ≤ n ^ 2 - m ∧ n ^ 2 - m ≤ 2 * d
  have q0 : 0 ≤ q := by linarith only [ha]
  have d0 : 0 ≤ d := by linarith only [hn]
  have y0 : 0 ≤ y := by rw [hy]; /-> ⊢ 0 ≤ d + q * (2 + q) -/ positivity
  have ye : y ≤ ε := by linarith only [e, pow_nonneg y0 3]
  have y2 := pow_le_pow_left₀ y0 (ye.trans e1) 2
  --> y2 : y ^ 2 ≤ (2 / 5) ^ 2
  have e0 := y0.trans ye
  --> e0 : 0 ≤ ε
  replace lo : 1 - y ^ 2 ≤ z := by subst y; /-> e : ε = d + q * (2 + q) + 6 / 5 * (d + q * (2 + q)) ^ 3;  y0 : 0 ≤ d + q * (2 + q);  ye : d + q * (2 + q) ≤ ε;  y2 : (d + q * (2 + q)) ^ 2 ≤ (2 / 5) ^ 2  ⊢ 1 - (d + q * (2 + q)) ^ 2 ≤ z -/ linear_combination lo + hz.1 + (2 * d * (2 + q) + q * (2 + 4 * q + q ^ 2)) * q0
  obtain ⟨s, s0, rfl⟩ : ∃ s > 0, s ^ 2 = z := have p : 0 < z := (by linarith only [lo, y2]); ⟨_, sqrt_pos.2 p, sq_sqrt p.le⟩
  --> ⊢ Near ε a (s ^ 2)
  have k : d + q ^ 2 + 2 * q * s ≤ ε * s ^ 2 := by
    obtain l | l := le_total s 1
    --> l : s ≤ 1
    · linear_combination 2 * q * l - hy + ε * lo - (1 - y ^ 2) * e + 6 / 5 * y ^ 3 * y2 + y ^ 2 * y0 / 125
    --> l : 1 ≤ s
    · linear_combination s ^ 2 * (ye - hy) + (2 * q * s + (d + q ^ 2) * (1 + s)) * l
  refine ⟨e0, e1, (le_total n s).elim (fun l => ?_) fun l => ?_, mul_pow (1 + ε) s 2 ▸ pow_le_pow_left₀ a0 (le_of_mul_le_mul_left ?_ s0) 2⟩
  --> l : n ≤ s  ⊢ (1 - 2 * ε) * s ^ 2 ≤ a ^ 2
  · linear_combination 2 * k + sq_nonneg (a - n) + 2 * n * ha.1 + 4 * q * l + hn.1 + hz.2
  --> l : s ≤ n  ⊢ (1 - 2 * ε) * s ^ 2 ≤ a ^ 2
  · linear_combination 2 * (k + d0 + sq_nonneg q) + sq_nonneg (a - s) + 2 * s * (ha.1 + l)
  --> ⊢ s * a ≤ s * ((1 + ε) * s)
  · linear_combination k + s * ha.2 + (sq_nonneg (n - s) + hn.2 + hz.1) / 2
lemma av_ξ (T : L.Turn H) (ok : u.Ok) (k0 : 0 < k) : av (ξ L H (u.mul k)) = trace (H * u.mat (X L k) L.R) := by
  rw [← av_word T ok k0]; unfold av ξ; /-> ⊢ (rexp (-ell L) ^ (W.mul k u).n * tw L (H * (W.mul k u).mat L.B L.R) false + 2 * (rexp (-ell L) ^ (W.mul k u).n * tw L (H * (W.mul k u).mat L.B L.R) true)) / 3 = rexp (-ell L) ^ (W.mul k u).n * ((tw L (H * (W.mul k u).mat L.B L.R) false + 2 * tw L (H * (W.mul k u).mat L.B L.R) true) / 3) -/ ring
lemma dv_ξ (T : L.Turn H) : dv (ξ L H u) = exp (-ell L) ^ u.n * (trace ((1 - L.N) * (H * u.mat L.B L.R)) / 2) := by
  rw [← (sy_word T).split.2]; unfold dv ξ; /-> ⊢ (rexp (-ell L) ^ u.n * tw L (H * u.mat L.B L.R) false - rexp (-ell L) ^ u.n * tw L (H * u.mat L.B L.R) true) / 3 = rexp (-ell L) ^ u.n * ((tw L (H * u.mat L.B L.R) false - tw L (H * u.mat L.B L.R) true) / 3) -/ ring
lemma sub_av {f} (h : |dv f| ≤ x) (a) : |f a - av f| ≤ 2 * x := by
  rw [abs_le] at *; /-> h : -x ≤ dv f ∧ dv f ≤ x  ⊢ -(2 * x) ≤ f a - av f ∧ f a - av f ≤ 2 * x -/ cases a <;> constructor <;> linarith [eq_av f]
keep_only … (174 numbers)  in
lemma Gap.turned (g : Gap L k d q t) (T : L.Turn H) (w : u.Dbl v) (n2 : 2 ≤ u.n) :
    |trace (H * u.mat (X L k) L.R) ^ 2 - trace (v.mat (X L k) L.R)| ≤ 2 * (kap t d * d ^ u.n) := by
  have κ := (g.f.norm_pow g.hd g.d1 g.ht).2
  --> κ : ∀ n > 0, ‖X L k ^ n‖ ^ 2 ≤ kap t d
  have κ0 := (sq_nonneg _).trans (κ 1 one_pos)
  --> κ0 : 0 ≤ kap t d
  have := g.d0
  --> this : 0 ≤ d
  have e {m} (m0 : 0 < m) : ‖wedge (X L k ^ m)‖ ≤ d ^ m * √(kap t d) := le_of_pow_le_pow_left₀ two_ne_zero (by positivity)
    (by grw [(g.f.power m).wedge_le, g.f.pow_le g.hd m0, κ m m0, mul_pow, sq_sqrt κ0])
  have f {m} (m0 : 0 < m) := (wedge_orth L.Rt L.RR).trans_le (e m0)
  --> f : ∀ {m : ℕ}, 0 < m → ‖wedge (X L k ^ m * L.R)‖ ≤ d ^ m * √(kap t d)
  obtain ⟨U, V, a, b, x, y, n, h⟩ : ∃ U V a b, ‖wedge U‖ ≤ d ^ a * √(kap t d) ∧ ‖wedge V‖ ≤ d ^ b * √(kap t d) ∧ u.n = a + b ∧
      u.mat (X L k) L.R = U * V := by
    cases w with
    --> a : 0 < a✝;  n2 : 2 ≤ (wP a✝).n
    --> ⊢ ∃ U V a b, ‖wedge U‖ ≤ d ^ a * √(kap t d) ∧ ‖wedge V‖ ≤ d ^ b * √(kap t d) ∧ (wP a✝).n = a + b ∧ (wP a✝).mat (X L k) L.R = U * V
    | P a => exact ⟨_, _, _, _, e (Nat.sub_pos_of_lt n2), e one_pos, by omega, (pow_sub_mul_pow _ a).symm⟩
    --> a : 0 < a✝;  n2 : 2 ≤ { s := 1, a := a✝, b := 0 }.n
    --> ⊢ ∃ U V a b, ‖wedge U‖ ≤ d ^ a * √(kap t d) ∧ ‖wedge V‖ ≤ d ^ b * √(kap t d) ∧ { s := 1, a := a✝, b := 0 }.n = a + b ∧ { s := 1, a := a✝, b := 0 }.mat (X L k) L.R = U * V
    | Q a => exact ⟨_, _, _, _, e (Nat.sub_pos_of_lt n2), f one_pos, by omega, by rw [← mul_assoc, pow_sub_mul_pow _ (by omega)]; /-> ⊢ { s := 1, a := a✝, b := 0 }.mat (X L k) L.R = X L k ^ { s := 1, a := a✝, b := 0 }.n * L.R -/ rfl⟩
    --> a : 0 < a✝;  n2 : 2 ≤ (wT a✝ a✝).n
    --> ⊢ ∃ U V a b, ‖wedge U‖ ≤ d ^ a * √(kap t d) ∧ ‖wedge V‖ ≤ d ^ b * √(kap t d) ∧ (wT a✝ a✝).n = a + b ∧ (wT a✝ a✝).mat (X L k) L.R = U * V
    | T a => exact ⟨_, _, _, _, f a, f a, rfl, rfl⟩
  have c : Commute H (u.mat (X L k) L.R) := comm_mat (comm_Y T) T.HR
  have := trace_sq U (V * H)
  --> this : |(U * (V * H)).trace ^ 2 - (U * (V * H) * (U * (V * H))).trace| ≤ 2 * (‖wedge U‖ * ‖wedge (V * H)‖)
  grw [wedge_orth T.Ht T.HH, x, y, mul_mul_mul_comm (d ^ a), mul_self_sqrt κ0, ← pow_add, ← n, ← mul_assoc U, ← h, c.mul_mul_mul_comm, T.HH, mul_one, ← c.eq] at this
  --> this : |(H * u.mat (X L k) L.R).trace ^ 2 - (u.mat (X L k) L.R * u.mat (X L k) L.R).trace| ≤ 2 * (d ^ u.n * kap t d)
  rwa [mul_comm (kap ..), show v.mat (X L k) L.R = u.mat (X L k) L.R * u.mat (X L k) L.R by cases w <;> simp [two_mul, pow_add]]
keep_only … (168 numbers)  in
theorem Gap.near (g : Gap L k d q t) (T : L.Turn H) (w : u.Dbl v) (n2 : 2 ≤ u.n) (a) (hy : y = kap t d * d ^ u.n + q ^ u.n * (2 + q ^ u.n)) :
    ε = y + 6 / 5 * y ^ 3 → ε ≤ 2 / 5 → Near ε (ξ L H (u.mul k) a) (ζ L (v.mul k) a) := by
  obtain ⟨ou, ov, -, n, e⟩ := w.ok
  --> ou : u.Ok;  ov : v.Ok;  n : v.n = u.n * 2;  e : v.s ≠ 2 ∨ v.a = v.b
  have p (a) : 0 ≤ ξ L H (u.mul k) a := mul_nonneg (by positivity) ((sy_word T).nonneg a)
  have v2 : 2 ≤ v.n := by omega
  refine near_of (sub_av ?_ a) (sub_av ((dv_Z ov g.hq v2).trans_eq (n ▸ pow_mul ..)) a) ?_ (le_av p) (p a) ?_ hy
  --> ⊢ |dv (ξ L H (W.mul k u))| ≤ q ^ u.n
  · grw [dv_ξ T, abs_mul, (comm_mat T.HB T.HR).eq, ou.charged le_rfl n2 T, abs_pow, abs_exp, n_mul, pow_mul, ← mul_pow, mul_comm]
    --> ⊢ (nq L (L.B ^ k) * rexp (-ell L) ^ k) ^ u.n ≤ q ^ u.n
    exact pow_le_pow_left₀ qq_nonneg g.hq _
  --> ⊢ |av (ξ L H (W.mul k u)) ^ 2 - av (Z L (ell L) (W.mul k v))| ≤ 2 * (kap t d * d ^ u.n)
  · rw [av_ξ T ou g.k0, av_Z ov g.k0]; /-> ⊢ |(H * u.mat (X L k) L.R).trace ^ 2 - (v.mat (Y L (ell L) k) L.R).trace| ≤ 2 * (kap t d * d ^ u.n) -/ exact g.turned T w n2
  --> ⊢ 1 - (kap t d * d ^ u.n) ^ 2 ≤ av (Z L (ell L) (W.mul k v))
  have := g.d0
  --> this : 0 ≤ d
  have f : few v (d ^ v.n) ≤ d ^ v.n := ite_le_sup .. |>.trans (max_le le_rfl (by positivity))
  have := sub_nonneg.2 (pow_le_one₀ (n := v.n) g.d0 g.d1.le)
  --> this : 0 ≤ 1 - d ^ v.n
  grw [av_Z ov g.k0, ← g.f.below g.hd g.d1 g.r0 le_rfl ov e v2, f, ← one_le_sqrt.2 (le_add_of_nonneg_right (sq_nonneg _)), one_pow,
    ← (g.f.power 1).one_le.trans ((g.f.norm_pow g.hd g.d1 g.ht).2 1 one_pos), one_mul, one_mul, n, pow_mul]
lemma World.balanced (M : World) {b} (k0 : 0 < k) (w : u.Dbl v) (h : ∀ a, Near ε (ξ _ (M.H (wF k) a) u b) (ζ (M.ring (wF k) a) v b)) :
    Balanced _ (M.H v b) k ε := ⟨M.turn v b, fun a => by
  --> ⊢ Near ε (ξ (M.ring v b) (M.H v b) (wT k k) a) (ζ (M.ring v b) (wF k) a)
  have e := W.Dbl.T k0
  --> e : (wT k k).Dbl (wF k)
  have := ((h a).mul (exp (-ell (M.ring (wF k) a)) ^ u.n)⁻¹).mul (exp (-ell (M.ring v b)) ^ (wT k k).n)
  --> this : Near ε (rexp (-ell (M.ring v b)) ^ (wT k k).n * ((rexp (-ell (M.ring (wF k) a)) ^ u.n)⁻¹ * ξ (M.ring (wF k) a) (M.H (wF k) a) u b)) ((rexp (-ell (M.ring v b)) ^ (wT k k).n) ^ 2 * ((rexp (-ell (M.ring (wF k) a)) ^ u.n)⁻¹ ^ 2 * ζ (M.ring (wF k) a) v b))
  simpa (disch := positivity) only [ξ, Z, M.turned e w, M.dual e.ok.2.1 w.ok.2.1, e.ok.2.2.2.1, w.ok.2.2.2.1, pow_mul, inv_pow,
    inv_mul_cancel_left₀] using this⟩
def part (H A : Matrix L.ι L.ι ℝ) := (1 / 2 : ℝ) • (A + H * A)
namespace Graded
variable (h : Graded H A)
include h
lemma neg : Graded (-H) A := ⟨congrArg (-·) h.t, (neg_mul_neg ..).trans h.e, h.c.neg_left⟩
lemma pow (m : ℕ) : Graded H (A ^ m) := ⟨h.t, h.e, h.c.pow_right m⟩
lemma tr : Commute H Aᵀ := show _ = _ by simpa only [transpose_mul, h.t] using congrArg transpose h.c.symm
lemma mul (B) : part H A * part H B = part H (A * B) := by
  simp only [part, smul_mul_smul_comm, add_mul, mul_add, mul_assoc, ← h.c.left_comm, ← mul_assoc H H, h.e, one_mul]; /-> ⊢ (1 / 2 * (1 / 2)) • (A * B + H * (A * B) + (H * (A * B) + A * B)) = (1 / 2) • (A * B + H * (A * B)) -/ module
lemma part_pow (m0 : 0 < m) : part H A ^ m = part H (A ^ m) := by
  induction m, m0 using Nat.le_induction <;> simp [pow_succ', h.mul, *]
lemma gram : part H A * (part H A)ᵀ = part H (A * Aᵀ) := by rw [← h.mul]; /-> ⊢ part H A * (part H A)ᵀ = part H A * part H Aᵀ -/ simp [part, h.t, h.tr.eq]
lemma norms : ‖A‖ ^ 2 = ‖part H A‖ ^ 2 + ‖part (-H) A‖ ^ 2 ∧ trace (H * (A * Aᵀ)) = ‖part H A‖ ^ 2 - ‖part (-H) A‖ ^ 2 := by
  simp only [norm_tr, trace_mul_comm _ᵀ, h.gram, h.neg.gram]
  --> ⊢ (A * Aᵀ).trace = (part H (A * Aᵀ)).trace + (part (-H) (A * Aᵀ)).trace ∧ (H * (A * Aᵀ)).trace = (part H (A * Aᵀ)).trace - (part (-H) (A * Aᵀ)).trace
  simp only [part, trace_smul, trace_add, neg_mul, trace_neg, smul_eq_mul]
  --> ⊢ (A * Aᵀ).trace = 1 / 2 * ((A * Aᵀ).trace + (H * (A * Aᵀ)).trace) + 1 / 2 * ((A * Aᵀ).trace + -(H * (A * Aᵀ)).trace) ∧ (H * (A * Aᵀ)).trace = 1 / 2 * ((A * Aᵀ).trace + (H * (A * Aᵀ)).trace) - 1 / 2 * ((A * Aᵀ).trace + -(H * (A * Aᵀ)).trace)
  constructor <;> ring
lemma power (m) (m0 : 0 < m) : ‖A ^ m‖ ^ 2 = ‖part H A ^ m‖ ^ 2 + ‖part (-H) A ^ m‖ ^ 2 := by
  rw [h.part_pow m0, h.neg.part_pow m0, (h.pow m).norms.1]
lemma wedges : ‖wedge A‖ ^ 2 = ‖wedge (part H A)‖ ^ 2 + ‖wedge (part (-H) A)‖ ^ 2 + ‖part H A‖ ^ 2 * ‖part (-H) A‖ ^ 2 := by
  simp only [wedge_norm, h.gram, h.neg.gram, h.norms.1, (mk h.t h.e (h.c.mul_right h.tr)).norms.1]; /-> ⊢ ((‖part H A‖ ^ 2 + ‖part (-H) A‖ ^ 2) ^ 2 - (‖part H (A * Aᵀ)‖ ^ 2 + ‖part (-H) (A * Aᵀ)‖ ^ 2)) / 2 = ((‖part H A‖ ^ 2) ^ 2 - ‖part H (A * Aᵀ)‖ ^ 2) / 2 + ((‖part (-H) A‖ ^ 2) ^ 2 - ‖part (-H) (A * Aᵀ)‖ ^ 2) / 2 + ‖part H A‖ ^ 2 * ‖part (-H) A‖ ^ 2 -/ ring
end Graded
keep_only … (190 numbers)  in
lemma charged_parts (T : L.Turn H) (k) :
    dv (ξ L H (wT k k)) ^ 2 ≤ qq L (ell L) k ^ 4 ∧ 2 * qq L (ell L) (k * 2) ^ 2 ≤ qq L (ell L) k ^ 4 + dv (ξ L H (wT k k)) ^ 2 := by
  have c := L.CB.pow_right k
  --> c : Commute L.C (L.B ^ k)
  have h := Graded.mk T.Ht T.HH ((commK T.HC.symm).symm.mul_right (T.HB.pow_right k))
  --> h : Graded H ((1 - L.N) * L.B ^ k)
  have KK := IsIdempotentElem.one_sub (NN (L := L))
  --> KK : IsIdempotentElem (1 - L.N)
  have n (U) : nq L U ^ 2 = ‖(1 - L.N) * U‖ ^ 2 / 2 := by rw [nq, div_pow, sq_sqrt zero_le_two]
  have s {U} (c : Commute L.C U) : nq L (U ^ 2) ^ 2 = ‖((1 - L.N) * U) ^ 2‖ ^ 2 / 2 := by rw [n, sq U, idem_mul KK (commK c), ← sq]
  have p {H} (h : Commute L.C H) : ‖part H ((1 - L.N) * L.B ^ k) ^ 2‖ ^ 2 / 2 ≤ (‖part H ((1 - L.N) * L.B ^ k)‖ ^ 2 / 2) ^ 2 := by
    replace c := (c.add_right (h.mul_right c)).smul_right (1 / 2 : ℝ)
    --> c : Commute L.C ((1 / 2) • (L.B ^ k + H * L.B ^ k))
    rw [part, ← (commK h).left_comm, ← mul_add, ← mul_smul_comm, ← s c, ← n]
    --> ⊢ nq L (((1 / 2) • (L.B ^ k + H * L.B ^ k)) ^ 2) ^ 2 ≤ (nq L ((1 / 2) • (L.B ^ k + H * L.B ^ k)) ^ 2) ^ 2
    exact pow_le_pow_left₀ nq_nonneg (by rw [sq, sq]; exact nq_mul c) 2
  have e : (wT k k).mat L.B L.R = L.B ^ k * L.R * (L.B ^ k * L.R)ᵀ := by rw [(syS k).t]; /-> ⊢ (wT k k).mat L.B L.R = L.B ^ k * L.R * (L.B ^ k * L.R) -/ rfl
  replace e : (1 - L.N) * (wT k k).mat L.B L.R = (1 - L.N) * L.B ^ k * (L.B ^ k * (1 - L.N))ᵀ := by
    rw [e, transpose_mul, L.Rt, mul_assoc (_ ^ k), ← mul_assoc L.R, L.RR, one_mul, idem_mul KK (commK c), transpose_mul, transpose_sub, transpose_one, Nt]
  rw [dv_ξ T, (commK T.HC.symm).left_comm, e, ← commK c, h.norms.2, pow_mul _ 2 2, qq, qq, pow_mul L.B, mul_pow (nq ..), mul_pow (nq ..), s c, n,
    h.power 2 two_pos, h.norms.1, W.n, ← mul_two, pow_mul (exp _)]
  replace p := add_le_add (p T.HC.symm) (p T.HC.symm.neg_right)
  --> p : … + ‖part (-H) ((1 - L.N) * L.B ^ k) ^ 2‖ ^ 2 / 2 ≤ … + (‖part (-H) ((1 - L.N) * L.B ^ k)‖ ^ 2 / 2) ^ 2
  --> ⊢ (long)
  generalize part H _ = U, part (-H) _ = V, exp _ ^ _ = x at p
  --> U V : Matrix L.ι L.ι ℝ;  x : ℝ
  --> p : ‖U ^ 2‖ ^ 2 / 2 + ‖V ^ 2‖ ^ 2 / 2 ≤ (‖U‖ ^ 2 / 2) ^ 2 + (‖V‖ ^ 2 / 2) ^ 2
  --> ⊢ (x ^ 2 * ((‖U‖ ^ 2 - ‖V‖ ^ 2) / 2)) ^ 2 ≤ ((‖U‖ ^ 2 + ‖V‖ ^ 2) / 2 * x ^ 2) ^ 2 ∧ 2 * ((‖U ^ 2‖ ^ 2 + ‖V ^ 2‖ ^ 2) / 2 * (x ^ 2) ^ 2) ≤ ((‖U‖ ^ 2 + ‖V‖ ^ 2) / 2 * x ^ 2) ^ 2 + (x ^ 2 * ((‖U‖ ^ 2 - ‖V‖ ^ 2) / 2)) ^ 2
  exact ⟨by linear_combination sq_nonneg (x ^ 2 * ‖U‖ * ‖V‖), by linear_combination 2 * x ^ 4 * p⟩
keep_only … (283 numbers)  in
lemma Gap.parts (g : Gap L k d q t) (T : L.Turn H) : ∃ u w P, Parts L H k u w P := by
  obtain ⟨p, c, -⟩ := g.f.turn g.hd g.d1 T.Ht T.HH (comm_Y T) (Mir.Pos.mul T.nonneg (Y_pos.pow 2)).trace le_rfl
  --> p : H * pr L = pr L;  c : Commute H (X L k - pr L * X L k)
  replace c := Graded.mk T.Ht T.HH c
  --> c : Graded H (X L k - pr L * X L k)
  have x : Graded H (X L k) := ⟨T.Ht, T.HH, comm_Y T⟩
  have e := sub_eq_of_eq_add x.norms.1
  --> e : ‖X L k‖ ^ 2 - ‖part (-H) (X L k)‖ ^ 2 = ‖part H (X L k)‖ ^ 2
  have o : part (-H) (rest L k) = part (-H) (X L k) := by simp only [part, rest, neg_mul, mul_sub, ← mul_assoc, p]; /-> ⊢ (1 / 2) • (X L k - pr L * X L k + (-(H * X L k) - -(pr L * X L k))) = (1 / 2) • (X L k + -(H * X L k)) -/ module
  refine ⟨_, ‖part (-H) (X L k)‖ ^ 2, _, sq_nonneg _, sq_nonneg _, o ▸ c.norms.1, fun r r0 a b => ⟨_, _, le_of_pow_le_pow_left₀ two_ne_zero r0 a,
    le_of_pow_le_pow_left₀ two_ne_zero r0 b, o ▸ c.power⟩, x.wedges.trans congr(_ + $e.symm * _), ?_, ?_, ?_⟩
  --> ⊢ ‖wedge (X L (k * 2))‖ ^ 2 ≤ (‖wedge (part H (X L k))‖ ^ 2 + ‖wedge (part (-H) (X L k))‖ ^ 2) ^ 2 + ((tt L k - ‖part (-H) (X L k)‖ ^ 2) * ‖part (-H) (X L k)‖ ^ 2) ^ 2
  · rw [e, X, Y_mul, (x.pow 2).wedges, sq (X L k), ← x.mul, ← x.neg.mul, wedge_mul, wedge_mul]
    --> ⊢ ‖wedge (part H (X L k)) * wedge (part H (X L k))‖ ^ 2 + ‖wedge (part (-H) (X L k)) * wedge (part (-H) (X L k))‖ ^ 2 + ‖part H (X L k) * part H (X L k)‖ ^ 2 * ‖part (-H) (X L k) * part (-H) (X L k)‖ ^ 2 ≤ (‖wedge (part H (Y L (ell L) k))‖ ^ 2 + ‖wedge (part (-H) (Y L (ell L) k))‖ ^ 2) ^ 2 + (‖part H (Y L (ell L) k)‖ ^ 2 * ‖part (-H) (Y L (ell L) k)‖ ^ 2) ^ 2
    generalize part H _ = U, part (-H) _ = V
    --> U V : Matrix L.ι L.ι ℝ
    --> ⊢ ‖wedge U * wedge U‖ ^ 2 + ‖wedge V * wedge V‖ ^ 2 + ‖U * U‖ ^ 2 * ‖V * V‖ ^ 2 ≤ (‖wedge U‖ ^ 2 + ‖wedge V‖ ^ 2) ^ 2 + (‖U‖ ^ 2 * ‖V‖ ^ 2) ^ 2
    grw [norm_mul_le, norm_mul_le, norm_mul_le, norm_mul_le]
    --> ⊢ (‖wedge U‖ * ‖wedge U‖) ^ 2 + (‖wedge V‖ * ‖wedge V‖) ^ 2 + (‖U‖ * ‖U‖) ^ 2 * (‖V‖ * ‖V‖) ^ 2 ≤ …
    linear_combination 2 * sq_nonneg (‖wedge U‖ * ‖wedge V‖)
  --> ⊢ av (ξ L H (wT k k)) = tt L k - 2 * ‖part (-H) (X L k)‖ ^ 2
  · rw [two_mul, ← sub_sub, e, ← x.norms.2, g.f.Xt]
    --> ⊢ av (ξ L H (wT k k)) = (H * (X L k * (L.R * X L k * L.R))).trace
    simpa [mul_assoc] using av_ξ T (.T one_pos one_pos) g.k0
  --> ⊢ ‖part H (X L k - pr L * X L k)‖ ^ 2 ≤ ‖wedge (part H (X L k))‖ ^ 2 + ‖wedge (part (-H) (X L k))‖ ^ 2
  have f : Fix (pr L) L.R (part H (X L k)) := ⟨g.f.1, L.RR, L.Rt, by
    --> ⊢ (part H (X L k))ᵀ = L.R * part H (X L k) * L.R
    simp [part, T.Ht, ← x.tr.eq]; simp [g.f.Xt, mul_add, add_mul, mul_assoc, T.HR.left_comm], by simp [part, add_mul, mul_assoc, g.f.Xp, p]; /-> ⊢ 2⁻¹ • pr L + 2⁻¹ • pr L = pr L -/ module⟩
  have : pr L * H = pr L := by simpa [T.Ht, g.f.pt] using congrArg transpose p
  refine le_add_of_le_of_nonneg (f.le_wedge.trans_eq' (congrArg (‖·‖ ^ 2) ?_)) (sq_nonneg _)
  --> ⊢ part H (X L k) - pr L * part H (X L k) = part H (X L k - pr L * X L k)
  simp only [part, mul_smul_comm, mul_add, mul_sub, ← mul_assoc, p, this]; /-> ⊢ (1 / 2) • (X L k + H * X L k) - (1 / 2) • (pr L * X L k + pr L * X L k) = (1 / 2) • (X L k - pr L * X L k + (H * X L k - pr L * X L k)) -/ module
namespace Balanced
variable (h : Balanced L H k ε) (g : Gap L k d q t)
include h g
keep_only … (198 numbers)  in
lemma bounds : let x := av (ξ L H (wT k k)); let y := dv (ξ L H (wT k k)); let z := ‖X L k * (X L k)ᵀ‖ ^ 2
    (1 - 2 * ε) * z ≤ x ^ 2 + 2 * q ^ 4 ∧ x ^ 2 ≤ (1 + ε) ^ 2 * z ∧ |(x ^ 2 - z) / 2| ≤ ε * (2 + ε) * t ^ 2 / 2 + q ^ 4 ∧
    |y * (2 * x + y)| ≤ q ^ 4 + ε * (2 + ε) * (2 * t ^ 2 + q ^ 4) / 3 := by
  intro x y z
  --> x y z : ℝ
  --> ⊢ (1 - 2 * ε) * z ≤ x ^ 2 + 2 * q ^ 4 ∧ x ^ 2 ≤ (1 + ε) ^ 2 * z ∧ |(x ^ 2 - z) / 2| ≤ ε * (2 + ε) * t ^ 2 / 2 + q ^ 4 ∧ |y * (2 * x + y)| ≤ q ^ 4 + ε * (2 + ε) * (2 * t ^ 2 + q ^ 4) / 3
  have N : av (ζ L (wF k)) = z := by simpa [g.f.trace_four, mul_comm k] using av_Z (L := L) (ℓ := ell L) (.F one_pos) g.k0
  have C : dv (ζ L (wF k)) ≤ q ^ 4 := by simpa [mul_comm k] using le_of_abs_le (dv_Z (.F one_pos) g.hq (by decide))
  have C0 : 0 ≤ dv (ζ L (wF k)) := dv_F
  have c : y ^ 2 ≤ _ := (charged_parts h.1 k).1.trans (pow_le_pow_left₀ qq_nonneg g.hq 4)
  --> c : y ^ 2 ≤ q ^ 4
  have z0 : 0 ≤ z := sq_nonneg _
  have l : z ≤ t ^ 2 := pow_le_pow_left₀ (norm_nonneg _) (by grw [norm_mul_le, frobenius_norm_transpose, ← sq]; exact g.ht) 2
  obtain ⟨e0, -, a0, b0⟩ := h.near false
  --> e0 : 0 ≤ ε;  a0 : (1 - 2 * ε) * ζ L (wF k) false ≤ ξ L H (wT k k) false ^ 2
  --> b0 : ξ L H (wT k k) false ^ 2 ≤ (1 + ε) ^ 2 * ζ L (wF k) false
  obtain ⟨-, -, a1, b1⟩ := h.near true
  --> a1 : (1 - 2 * ε) * ζ L (wF k) true ≤ ξ L H (wT k k) true ^ 2
  --> b1 : ξ L H (wT k k) true ^ 2 ≤ (1 + ε) ^ 2 * ζ L (wF k) true
  have p : 0 ≤ ζ L (wF k) true := Z_nonneg _
  simp only [eq_av (ξ L H _), eq_av (ζ L _), N] at a0 b0 a1 b1 p
  --> a0 : (1 - 2 * ε) * (z + 2 * dv (ζ L (wF k))) ≤ (av (ξ L H (wT k k)) + 2 * dv (ξ L H (wT k k))) ^ 2
  --> b0 : (av (ξ L H (wT k k)) + 2 * dv (ξ L H (wT k k))) ^ 2 ≤ (1 + ε) ^ 2 * (z + 2 * dv (ζ L (wF k)))
  --> a1 : (1 - 2 * ε) * (z - dv (ζ L (wF k))) ≤ (av (ξ L H (wT k k)) - dv (ξ L H (wT k k))) ^ 2
  --> b1 : (av (ξ L H (wT k k)) - dv (ξ L H (wT k k))) ^ 2 ≤ (1 + ε) ^ 2 * (z - dv (ζ L (wF k)))
  --> p : 0 ≤ z - dv (ζ L (wF k))
  refold_let x y at a0 b0 a1 b1
  --> a0 : (1 - 2 * ε) * (z + 2 * dv (ζ L (wF k))) ≤ (x + 2 * y) ^ 2
  --> b0 : (x + 2 * y) ^ 2 ≤ (1 + ε) ^ 2 * (z + 2 * dv (ζ L (wF k)))
  --> a1 : (1 - 2 * ε) * (z - dv (ζ L (wF k))) ≤ (x - y) ^ 2
  --> b1 : (x - y) ^ 2 ≤ (1 + ε) ^ 2 * (z - dv (ζ L (wF k)))
  have a : (1 - 2 * ε) * z ≤ x ^ 2 + 2 * q ^ 4 := by linear_combination (a0 + 2 * a1) / 3 + 2 * c
  have b : x ^ 2 ≤ (1 + ε) ^ 2 * z := by linear_combination (b0 + 2 * b1) / 3 + 2 * sq_nonneg y
  grw [← l]
  --> ⊢ (1 - 2 * ε) * z ≤ x ^ 2 + 2 * q ^ 4 ∧ x ^ 2 ≤ (1 + ε) ^ 2 * z ∧ |(x ^ 2 - z) / 2| ≤ ε * (2 + ε) * z / 2 + q ^ 4 ∧ |y * (2 * x + y)| ≤ q ^ 4 + ε * (2 + ε) * (2 * z + q ^ 4) / 3
  refine ⟨a, b, abs_le.2 ⟨?_, ?_⟩, abs_le.2 ⟨?_, ?_⟩⟩
  --> ⊢ -(ε * (2 + ε) * z / 2 + q ^ 4) ≤ (x ^ 2 - z) / 2
  · linear_combination (a + ε ^ 2 * z0) / 2
  --> ⊢ (x ^ 2 - z) / 2 ≤ ε * (2 + ε) * z / 2 + q ^ 4
  · linear_combination b / 2 + C + C0
  --> ⊢ -(q ^ 4 + ε * (2 + ε) * (2 * z + q ^ 4) / 3) ≤ y * (2 * x + y)
  · linear_combination C + 2 * C0 + (a0 + b1 + ε * (2 + ε) * C + ε ^ 2 * (z0 + 2 * C0)) / 3
  --> ⊢ y * (2 * x + y) ≤ q ^ 4 + ε * (2 + ε) * (2 * z + q ^ 4) / 3
  · linear_combination C + (a1 + b0 + ε * (2 + ε) * C + ε ^ 2 * p) / 3
keep_only … (169 numbers)  in
theorem charged (e : y = 2 - 2 * d ^ 2 - q ^ 2) (y0 : 0 < y) :
    2 * qq L (ell L) (k * 2) ^ 2 ≤ q ^ 4 + ((q ^ 4 + ε * (2 + ε) * (2 * t ^ 2 + q ^ 4) / 3) / y) ^ 2 := by
  obtain ⟨a, b⟩ := charged_parts h.1 k
  --> a : dv (ξ L H (wT k k)) ^ 2 ≤ qq L (ell L) k ^ 4
  --> b : 2 * qq L (ell L) (k * 2) ^ 2 ≤ qq L (ell L) k ^ 4 + dv (ξ L H (wT k k)) ^ 2
  grw [pow_le_pow_left₀ qq_nonneg g.hq] at a b
  --> a : dv (ξ L H (wT k k)) ^ 2 ≤ q ^ 4
  --> b : 2 * qq L (ell L) (k * 2) ^ 2 ≤ q ^ 4 + dv (ξ L H (wT k k)) ^ 2
  obtain ⟨u, w, P, p⟩ := g.parts h.1
  --> u w P : ℝ;  p : Parts L H k u w P
  grw [b, ← sq_abs (dv _)]
  --> ⊢ q ^ 4 + |dv (ξ L H (wT k k))| ^ 2 ≤ q ^ 4 + ((q ^ 4 + ε * (2 + ε) * (2 * t ^ 2 + q ^ 4) / 3) / y) ^ 2
  gcongr
  --> ⊢ |dv (ξ L H (wT k k))| ≤ (q ^ 4 + ε * (2 + ε) * (2 * t ^ 2 + q ^ 4) / 3) / y
  grw [le_div_iff₀ y0, ← (h.bounds g).2.2.2, abs_mul, ← le_abs_self (_ + _)]
  --> ⊢ |dv (ξ L H (wT k k))| * y ≤ |dv (ξ L H (wT k k))| * (2 * av (ξ L H (wT k k)) + dv (ξ L H (wT k k)))
  gcongr
  --> ⊢ y ≤ 2 * av (ξ L H (wT k k)) + dv (ξ L H (wT k k))
  linear_combination e - 2 * p.tr + 2 * (g.f.le_norm + pow_le_pow_left₀ (norm_nonneg _) g.hd 2) + 4 * (p.u0 - p.gap) +
    (abs_le_of_sq_le_sq' (a.trans_eq (pow_mul q 2 2)) (sq_nonneg q)).1
keep_only … (134 numbers)  in
theorem wedges (l : ‖wedge (X L k)‖ ^ 2 ≤ E) (e : x = ε * (2 + ε) * t ^ 2 / 2 + q ^ 4) :
    2 * ‖wedge (X L (k * 2))‖ ^ 2 ≤ E ^ 2 + x ^ 2 ∧ ∀ r ≥ 0, E + x ≤ 2 * r ^ 2 → Split (rest L k) r := by
  obtain ⟨u, w, P, p⟩ := g.parts h.1
  --> u w P : ℝ;  p : Parts L H k u w P
  replace e : |P - (tt L k - w) * w| ≤ x := e ▸ (h.bounds g).2.2.1.trans_eq' (congrArg _ (by rw [p.tr]; /-> ⊢ ((tt L k - 2 * w) ^ 2 - ‖X L k * (X L k)ᵀ‖ ^ 2) / 2 = P - (tt L k - w) * w -/ linear_combination p.one - wedge_norm (X L k)))
  rw [p.one] at l
  --> l : P + (tt L k - w) * w ≤ E
  refine ⟨?_, fun r r0 k => p.split r r0 ?_ ?_⟩
  --> ⊢ 2 * ‖wedge (X L (k * 2))‖ ^ 2 ≤ E ^ 2 + x ^ 2
  · linear_combination 2 * p.two + pow_le_pow_left₀ (p.one ▸ sq_nonneg _) l 2 + sq_le_sq' (neg_le_of_abs_le e) (le_of_abs_le e)
  --> h : Balanced L H k✝ ε;  g : Gap L k✝ d q t;  l : P + (tt L k✝ - w) * w ≤ E;  p : Parts L H k✝ u w P
  --> e : |P - (tt L k✝ - w) * w| ≤ x;  r : ℝ;  r0 : r ≥ 0;  k : E + x ≤ 2 * r ^ 2  ⊢ u ≤ r ^ 2
  · linear_combination p.le + (k + l + le_of_abs_le e) / 2
  --> h : Balanced L H k✝ ε;  g : Gap L k✝ d q t;  l : P + (tt L k✝ - w) * w ≤ E;  p : Parts L H k✝ u w P
  --> e : |P - (tt L k✝ - w) * w| ≤ x;  r : ℝ;  r0 : r ≥ 0;  k : E + x ≤ 2 * r ^ 2  ⊢ w ≤ r ^ 2
  · have := p.w0
    --> this : 0 ≤ w
    linear_combination w * (g.f.le_norm - p.gap + p.u0) + (k + l + neg_le_of_abs_le e) / 2
keep_only … (192 numbers)  in
theorem split (r0 : 0 ≤ r) (hc : c = (1 - 1 / (1 + ε) ^ 2) / 2) (hx : x = d ^ 2 - r ^ 2) (l : x ≤ r ^ 2)
    (a : c * t ^ 2 + (1 - 4 * c) * ((t - x) * x) ≤ r ^ 2) (b : t - √(1 - 2 * ε - 2 * q ^ 4) * (t - d ^ 2) ≤ 2 * r ^ 2) : Split (rest L k) r := by
  obtain ⟨u, w, P, u0, w0, gap, split, one, -, tr, le⟩ := g.parts h.1
  --> u w P : ℝ;  u0 : 0 ≤ u;  w0 : 0 ≤ w;  gap : ‖rest L k‖ ^ 2 = u + w
  --> split : ∀ r ≥ 0, u ≤ r ^ 2 → w ≤ r ^ 2 → Split (rest L k) r
  --> one : ‖wedge (X L k)‖ ^ 2 = P + (tt L k - w) * w;  tr : av (ξ L H (wT k k)) = tt L k - 2 * w
  --> le : u ≤ P
  obtain ⟨lo, hi, -⟩ := h.bounds g
  --> lo : (1 - 2 * ε) * ‖X L k * (X L k)ᵀ‖ ^ 2 ≤ av (ξ L H (wT k k)) ^ 2 + 2 * q ^ 4
  --> hi : av (ξ L H (wT k k)) ^ 2 ≤ (1 + ε) ^ 2 * ‖X L k * (X L k)ᵀ‖ ^ 2
  obtain ⟨e0, e1, -⟩ := h.near true
  --> e0 : 0 ≤ ε;  e1 : ε ≤ 2 / 5;  hi✝ : ξ L H (wT k k) true ^ 2 ≤ (1 + ε) ^ 2 * ζ L (wF k) true
  have D := gap ▸ pow_le_pow_left₀ (norm_nonneg _) g.hd 2
  --> D : u + w ≤ d ^ 2
  have d1 := pow_le_one₀ (n := 2) g.d0 g.d1.le
  --> d1 : d ^ 2 ≤ 1
  have t1 : _ ≤ tt L k := gap ▸ g.f.le_norm
  --> t1 : 1 + (u + w) ≤ tt L k
  have f : tt L k - (u + w) ≤ _ := g.f.le_four.trans_eq' (by linear_combination -g.f.split - gap)
  --> f : tt L k - (u + w) ≤ ‖X L k * (X L k)ᵀ‖
  have ht := g.ht
  --> ht : tt L k ≤ t
  rw [tr] at lo hi
  --> lo : (1 - 2 * ε) * ‖X L k * (X L k)ᵀ‖ ^ 2 ≤ (tt L k - 2 * w) ^ 2 + 2 * q ^ 4
  --> hi : (tt L k - 2 * w) ^ 2 ≤ (1 + ε) ^ 2 * ‖X L k * (X L k)ᵀ‖ ^ 2
  rw [wedge_norm, ← tt] at one
  --> one : (tt L k ^ 2 - ‖X L k * (X L k)ᵀ‖ ^ 2) / 2 = P + (tt L k - w) * w
  generalize tt L k = s, ‖X L k * _ᵀ‖ = z at *
  --> s z : ℝ;  one : (s ^ 2 - z ^ 2) / 2 = P + (s - w) * w;  tr : av (ξ L H (wT k k)) = s - 2 * w
  --> lo : (1 - 2 * ε) * z ^ 2 ≤ (s - 2 * w) ^ 2 + 2 * q ^ 4;  hi : (s - 2 * w) ^ 2 ≤ (1 + ε) ^ 2 * z ^ 2
  --> t1 : 1 + (u + w) ≤ s;  f : s - (u + w) ≤ z;  ht : s ≤ t
  have s1 : 1 ≤ s - (u + w) := le_sub_iff_add_le.2 t1
  refine split r r0 (not_lt.1 fun k => ?_) (le_of_mul_le_mul_left ?_ two_pos)
  --> h : Balanced L H k✝ ε;  g : Gap L k✝ d q t;  gap : ‖rest L k✝‖ ^ 2 = u + w
  --> split : ∀ r ≥ 0, u ≤ r ^ 2 → w ≤ r ^ 2 → Split (rest L k✝) r
  --> hi✝ : ξ L H (wT k✝ k✝) true ^ 2 ≤ (1 + ε) ^ 2 * ζ L (wF k✝) true
  --> tr : av (ξ L H (wT k✝ k✝)) = s - 2 * w;  k : r ^ 2 < u  ⊢ False
  · have c0 : 0 ≤ c := by grw [hc, ← e0]; /-> ⊢ 0 ≤ (1 - 1 / (1 + 0) ^ 2) / 2 -/ norm_num
    have c1 : 0 ≤ 1 - 4 * c := by grw [hc, e1]; /-> ⊢ 0 ≤ 1 - 4 * ((1 - 1 / (1 + 2 / 5) ^ 2) / 2) -/ norm_num
    have : 0 ≤ t - x - w := by linarith only [hx, l, D, k, d1, t1, ht, u0, w0]
    have : 0 ≤ t + s := by linarith only [t1, ht, u0, w0]
    apply lt_irrefl u
    --> ⊢ u < u
    linear_combination k + le - one + (div_le_iff₀' (by positivity)).2 hi / 2 - (s - 2 * w) ^ 2 * hc + a + c * (t + s) * ht +
      (1 - 4 * c) * (w * ht + (t - x - w) * (D + k.le - hx))
  --> ⊢ 2 * w ≤ 2 * r ^ 2
  have σ1 : √(1 - 2 * ε - 2 * q ^ 4) ≤ 1 := sqrt_le_one.2 (by linarith only [e0, pow_nonneg g.q0 4])
  replace s1 := s1.trans f
  --> s1 : 1 ≤ z
  have : √(1 - 2 * ε - 2 * q ^ 4) * z ≤ s - 2 * w := by
    rw [← sqrt_sq (zero_le_one.trans s1), ← sqrt_mul' _ (sq_nonneg z)]
    --> ⊢ √((1 - 2 * ε - 2 * q ^ 4) * z ^ 2) ≤ s - 2 * w
    exact sqrt_le_iff.2 ⟨by linarith only [t1, D, d1, u0], by linear_combination lo + 2 * q ^ 4 * one_le_pow₀ (n := 2) s1⟩
  linear_combination b + this + √(1 - 2 * ε - 2 * q ^ 4) * (f + D) + mul_nonneg (sub_nonneg.2 σ1) (sub_nonneg.2 ht)
keep_only … (247 numbers)  in
theorem bulk (k1 : k = 1) (l : av (z0 L) ≤ x) (hc : c = 2 / (1 + ε) ^ 2 - 1) : L.evenBulk H ≤ x + ((1 - c) * x ^ 2 + max (c * x - 1) 0 ^ 2 / c) / 4 := by
  obtain ⟨e0, e1, -⟩ := h.near true
  --> e0 : 0 ≤ ε;  e1 : ε ≤ 2 / 5;  hi✝ : ξ L H (wT k k) true ^ 2 ≤ (1 + ε) ^ 2 * ζ L (wF k) true
  have hi := (div_le_iff₀' (by positivity)).2 (h.bounds g).2.1
  --> hi : av (ξ L H (wT k k)) ^ 2 / (1 + ε) ^ 2 ≤ ‖X L k * (X L k)ᵀ‖ ^ 2
  rw [show av (ξ L H (wT k k)) = trace (H * (X L k * (X L k)ᵀ)) by
    rw [g.f.Xt]; simpa [mul_assoc] using av_ξ h.1 (.T one_pos one_pos) g.k0, k1, X, Y, pow_one] at hi
  --> hi : (H * (rexp (-ell L) • (L.N * L.B) * (rexp (-ell L) • (L.N * L.B))ᵀ)).trace ^ 2 / (1 + ε) ^ 2 ≤ ‖rexp (-ell L) • (L.N * L.B) * (rexp (-ell L) • (L.N * L.B))ᵀ‖ ^ 2
  have a := Graded.mk h.Ht h.HH ((commN h.HC.symm).symm.mul_right h.HB)
  --> a : Graded H (L.N * L.B)
  rw [Loop.evenBulk, smul_mul_assoc _ (1 + H), one_add_mul, ← part, ← one_smul ℝ (part H _), bulk_eq L.Rt L.RR]
  --> ⊢ 1 ^ 2 * ‖part H (L.N * L.B)‖ ^ 2 + 1 ^ 4 * ‖wedge (part H (L.N * L.B))‖ ^ 2 ≤ …
  rw [av_z0, Y, neg_zero, Real.exp_zero, one_smul, pow_one] at l
  --> l : ‖L.N * L.B‖ ^ 2 ≤ x
  generalize L.N * L.B = A at hi a l
  --> A : Matrix L.ι L.ι ℝ
  --> hi : (H * (rexp (-ell L) • A * (rexp (-ell L) • A)ᵀ)).trace ^ 2 / (1 + ε) ^ 2 ≤ ‖rexp (-ell L) • A * (rexp (-ell L) • A)ᵀ‖ ^ 2
  --> a : Graded H A;  l : ‖A‖ ^ 2 ≤ x  ⊢ 1 ^ 2 * ‖part H A‖ ^ 2 + 1 ^ 4 * ‖wedge (part H A)‖ ^ 2 ≤ …
  simp only [transpose_smul, smul_mul_assoc, mul_smul_comm, trace_smul, smul_eq_mul, norm_smul_of_nonneg (exp_nonneg _)] at hi
  --> hi : (rexp (-ell L) * (rexp (-ell L) * (H * (A * Aᵀ)).trace)) ^ 2 / (1 + ε) ^ 2 ≤ (rexp (-ell L) * (rexp (-ell L) * ‖A * Aᵀ‖)) ^ 2
  replace hi : trace (H * (A * Aᵀ)) ^ 2 * (1 + c) ≤ 2 * ‖A * Aᵀ‖ ^ 2 :=
    le_of_mul_le_mul_left (by rw [hc]; linear_combination 2 * hi) (pow_pos (exp_pos (-ell L)) 4)
  have c0 : 0 < c := by grw [hc, e1]; /-> ⊢ 0 < 2 / (1 + 2 / 5) ^ 2 - 1 -/ norm_num
  have c1 : 0 ≤ 1 - c := by grw [hc, ← e0]; /-> ⊢ 0 ≤ 1 - (2 / (1 + 0) ^ 2 - 1) -/ norm_num
  have w := a.wedges.symm.trans (wedge_norm A)
  --> w : ‖wedge (part H A)‖ ^ 2 + ‖wedge (part (-H) A)‖ ^ 2 + ‖part H A‖ ^ 2 * ‖part (-H) A‖ ^ 2 = ((‖A‖ ^ 2) ^ 2 - ‖A * Aᵀ‖ ^ 2) / 2
  simp only [a.norms] at w hi l
  --> w : … = ((‖part H A‖ ^ 2 + ‖part (-H) A‖ ^ 2) ^ 2 - ‖A * Aᵀ‖ ^ 2) / 2
  --> hi : (‖part H A‖ ^ 2 - ‖part (-H) A‖ ^ 2) ^ 2 * (1 + c) ≤ 2 * ‖A * Aᵀ‖ ^ 2
  --> l : ‖part H A‖ ^ 2 + ‖part (-H) A‖ ^ 2 ≤ x
  have m := le_max_left (c * x - 1) 0
  --> m : c * x - 1 ≤ max (c * x - 1) 0
  generalize part H A = U, part (-H) A = V, max (c * x - 1) 0 = y at w hi l m
  --> U V : Matrix L.ι L.ι ℝ;  y : ℝ
  --> w : ‖wedge U‖ ^ 2 + ‖wedge V‖ ^ 2 + ‖U‖ ^ 2 * ‖V‖ ^ 2 = ((‖U‖ ^ 2 + ‖V‖ ^ 2) ^ 2 - ‖A * Aᵀ‖ ^ 2) / 2
  --> hi : (‖U‖ ^ 2 - ‖V‖ ^ 2) ^ 2 * (1 + c) ≤ 2 * ‖A * Aᵀ‖ ^ 2;  l : ‖U‖ ^ 2 + ‖V‖ ^ 2 ≤ x
  --> m : c * x - 1 ≤ y  ⊢ 1 ^ 2 * ‖U‖ ^ 2 + 1 ^ 4 * ‖wedge U‖ ^ 2 ≤ x + ((1 - c) * x ^ 2 + y ^ 2 / c) / 4
  linear_combination (norm := exact le_of_eq (by field)) w + sq_nonneg ‖wedge V‖ + hi / 4 + (1 - c) * pow_le_pow_left₀ (by positivity) l 2 / 4 +
    (1 + c * ‖V‖ ^ 2) * l + ‖V‖ ^ 2 * m + sq_nonneg (y - 2 * c * ‖V‖ ^ 2) / c / 4
end Balanced
end
end Boot
end

section -- Z.B2.Transfer
keep_only … (360 numbers) 
/-! What a record claims, and the rules that transfer bounds from two source rings to a third. -/
namespace Boot
open Matrix Real Numerics
open Mir (Loop)
open scoped Matrix.Norms.Frobenius
noncomputable section
attribute [local irreducible] BR BV Bbox
set_option maxHeartbeats 400000
lemma flag {p : Prop} {_ : Decidable p} (h : (if p then 1 else 0 : ℕ) = 1) : p := by simpa using h
variable {M : World} {i j k a b c s m n : ℕ} {u : W} {e x y : ℝ} {f : Loop → ℝ}
lemma W.Ok.a0 (h : u.Ok) : 0 < u.a := by cases h <;> assumption
lemma W.Ok.pos (h : u.Ok) : 0 < u.n := Nat.add_pos_left h.a0 _
lemma is (h : Bis i s a b = 1) : wd i = ⟨s, a, b⟩ := by obtain ⟨rfl, rfl, rfl⟩ := flag h; /-> h : Bis i (Bs i) (Ba i) (Bb i) = 1  ⊢ wd i = { s := Bs i, a := Ba i, b := Bb i } -/ rfl
lemma same (h : Bsame i j = 1) : wd i = wd j := is h
lemma plain (h : Bplain i = 1) : wd i = wP (Bn i) := is h
lemma wd_n : (wd i).n = Bn i := rfl
lemma fits (ok : u.Ok) (h : Bfits k u.a u.b = 1) : ∃ v : W, v.Ok ∧ 2 ≤ v.n ∧ u = v.mul k ∧ u.s = v.s ∧ u.a / k = v.a ∧ u.b / k = v.b ∧ u.n / k = v.n := by
  obtain ⟨a, b, c⟩ := flag h
  --> a : u.a % k = 0;  b : u.b % k = 0;  c : 2 * k ≤ u.a + u.b
  have f : Fits k u := ⟨ok, Nat.dvd_of_mod_eq_zero a, Nat.dvd_of_mod_eq_zero b, c⟩
  obtain ⟨v, o, n2, rfl⟩ := f.eq
  --> v : W;  o : v.Ok;  n2 : 2 ≤ v.n;  ok : (W.mul k v).Ok;  h : Bfits k (W.mul k v).a (W.mul k v).b = 1
  --> a : (W.mul k v).a % k = 0;  b : (W.mul k v).b % k = 0;  c : 2 * k ≤ (W.mul k v).a + (W.mul k v).b
  --> f : Fits k (W.mul k v)
  --> ⊢ ∃ v_1, v_1.Ok ∧ 2 ≤ v_1.n ∧ W.mul k v = W.mul k v_1 ∧ (W.mul k v).s = v_1.s ∧ (W.mul k v).a / k = v_1.a ∧ (W.mul k v).b / k = v_1.b ∧ (W.mul k v).n / k = v_1.n
  exact ⟨v, o, n2, by simp [f.pos, ← mul_add]⟩
lemma Has.gap (h : Has M i (n + 11)) (b) : Gap (M.rg i b) (Bk i) (BV i 0) (BV i 3) (exp (BV i 2)) :=
  have k (f) (l : autoParam (f < 11) _root_.SimpleGraph.symm._autoParam) := h.get f (Nat.lt_add_left n l)
  ⟨h.k0, ((k 0) b).1, h.d1, ((k 0) b).2, (k 3) b, (k 2) b⟩
keep_only … (43 numbers)  in
lemma Has.err (h : Has M i (m + 11)) (g : Has M j n) (on : Bon i j = 1) (b) :
    Err (ζ (M.rg i b) (wd j)) (Bs j * ten (M.rg i b)) (Bfr (BD i j)) (Bfr (By i j)) (Bc i j) := by
  obtain ⟨f, s4, y⟩ := flag on
  --> f : Bfits (Bk i) (Ba j) (Bb j) = 1;  s4 : Bs j ≠ 4;  y : By i j < 1
  obtain ⟨v, ok, n2, e, f⟩ := fits g.ok f
  --> v : W;  ok : v.Ok;  n2 : 2 ≤ v.n;  e : wd j = W.mul (Bk i) v
  --> f : (wd j).s = v.s ∧ (wd j).a / Bk i = v.a ∧ (wd j).b / Bk i = v.b ∧ (wd j).n / Bk i = v.n
  rw [wd_n] at f
  --> f : (wd j).s = v.s ∧ (wd j).a / Bk i = v.a ∧ (wd j).b / Bk i = v.b ∧ Bn j / Bk i = v.n
  simp only [wd] at f
  --> f : Bs j = v.s ∧ Ba j / Bk i = v.a ∧ Bb j / Bk i = v.b ∧ Bn j / Bk i = v.n
  simp only [Bc, By, BD, Bpow, f, e] at y s4 ⊢
  --> y : (if v.s = 2 then (1 - 1 / Bkap i) * (Bgap i (if v.s = 2 then v.a else v.n / 2) + Bgap i (v.n - if v.s = 2 then v.a else v.n / 2)) else 0) + Bgap i (if v.s = 2 then v.a else v.n / 2) * Bgap i (v.n - if v.s = 2 then v.a else v.n / 2) + 2 * BV i 3 ^ v.n < 1
  --> s4 : v.s ≠ 4  ⊢ (long)
  exact (h.gap b).err (h.get 1 (by omega) b) ok s4 n2 y
/-- The same torus, seen from ring `j`. -/
lemma Has.dual (h : Has M i (m + 11)) (g : Has M j n) (on : Bon i j = 1) (a) :
    Err (fun b => zz (M.rg j b) (wd i) a) (Bn j * ell (M.rg i a) + Bs j * ten (M.rg i a)) (Bfr (BD i j)) (Bfr (By i j)) (Bc i j) := by
  simp only [M.dual h.ok g.ok]; /-> ⊢ Err (fun b => zz (M.ring (wd i) a) (wd j) b) … (Bfr (BD i j)) (Bfr (By i j)) (Bc i j) -/ exact (h.err g on a).zz
keep_only … (223 numbers)  in
lemma Gap.square {L d q t} (h : Gap L k d q t) (m0 : 0 < m) (e : y = 2 * (d ^ m) ^ 2 + 6 * (q ^ m) ^ 4) (y1 : y < 1) (b) :
    0 < zz L (wT (k * m) (k * m)) b ∧ 0 < zz L (wF (k * m)) b ∧ |log (zz L (wF (k * m)) b) - 2 * lg (zz L (wT (k * m) (k * m)))| ≤ fr y := by
  have k0 := mul_pos h.k0 m0
  --> k0 : 0 < k * m
  have hd := h.f.pow_le h.hd m0
  --> hd : ‖X L k ^ m - pr L * X L k ^ m‖ ≤ d ^ m
  have hq := qq_mul h.hq m0
  --> hq : qq L (ell L) (k * m) ≤ q ^ m
  rw [← Y_mul] at hd
  --> hd : ‖Y L (ell L) (k * m) - pr L * Y L (ell L) (k * m)‖ ≤ d ^ m
  replace h := h.live
  --> h : 0 < lam L
  generalize k * m = k, d ^ m = d, q ^ m = q at *
  --> e : y = 2 * d ^ 2 + 6 * q ^ 4;  k0 : 0 < k;  hd : ‖Y L (ell L) k - pr L * Y L (ell L) k‖ ≤ d
  --> hq : qq L (ell L) k ≤ q
  --> ⊢ 0 < zz L (wT k k) b ∧ 0 < zz L (wF k) b ∧ |log (zz L (wF k) b) - 2 * lg (zz L (wT k k))| ≤ fr y
  have t1 := (fix h k).one_le
  --> t1 : 1 ≤ ‖X L k‖ ^ 2
  have t2 := one_le_pow₀ (n := 2) t1
  --> t2 : 1 ≤ (‖X L k‖ ^ 2) ^ 2
  have q4 := pow_le_pow_left₀ qq_nonneg hq 4
  --> q4 : qq L (ell L) k ^ 4 ≤ q ^ 4
  have d2 := sq_nonneg d
  --> d2 : 0 ≤ d ^ 2
  have q0 : 0 ≤ q ^ 4 := by positivity
  have p (b) : 0 < ζ L (wT k k) b := by
    have := eq_av (ζ L (wT k k))
    --> this : ζ L (wT k k) false = av (ζ L (wT k k)) + 2 * dv (ζ L (wT k k)) ∧ ζ L (wT k k) true = av (ζ L (wT k k)) - dv (ζ L (wT k k))
    rw [av_two k0, dv_T] at this
    --> this : ζ L (wT k k) false = ‖Y L (ell L) k‖ ^ 2 + 2 * qq L (ell L) k ^ 2 ∧ ζ L (wT k k) true = ‖Y L (ell L) k‖ ^ 2 - qq L (ell L) k ^ 2
    cases b <;> linarith only [this, t1, q4, d2, e, y1, sq_nonneg (qq L (ell L) k), sq_nonneg (qq L (ell L) k ^ 2 - 1)]
  have g1 := geo_sharp p (dv_T ▸ sq_nonneg _)
  --> g1 : av (ζ L (wT k k)) ^ 2 - 2 * dv (ζ L (wT k k)) ^ 2 ≤ rexp (lg (ζ L (wT k k))) ^ 2
  have g2 := pow_le_pow_left₀ (exp_nonneg _) (exp_lg p) 2
  --> g2 : rexp (lg (ζ L (wT k k))) ^ 2 ≤ av (ζ L (wT k k)) ^ 2
  simp only [av_two k0, dv_T] at g1 g2
  --> g1 : (‖Y L (ell L) k‖ ^ 2) ^ 2 - 2 * (qq L (ell L) k ^ 2) ^ 2 ≤ rexp (lg (ζ L (wT k k))) ^ 2
  --> g2 : rexp (lg (ζ L (wT k k))) ^ 2 ≤ (‖Y L (ell L) k‖ ^ 2) ^ 2
  have N := av_Z (L := L) (ℓ := ell L) (.F one_pos) k0
  --> N : av (Z L (ell L) (W.mul k (wF 1))) = ((wF 1).mat (Y L (ell L) k) L.R).trace
  have C : _ ≤ q ^ 4 := le_of_abs_le (dv_Z (.F one_pos) hq (by decide))
  --> C : dv (Z L (ell L) (W.mul k (wF 1))) ≤ q ^ 4
  have C0 : 0 ≤ dv (ζ L (wF k)) := dv_F
  simp [(fix h k).trace_four, mul_comm k] at N C
  --> N : av (Z L (ell L) { s := 4, a := k, b := 3 * k }) = ‖X L k * (X L k)ᵀ‖ ^ 2
  --> C : dv (Z L (ell L) { s := 4, a := k, b := 3 * k }) ≤ q ^ 4
  have E := (fix h k).wedge_le
  --> E : ‖wedge (X L k)‖ ^ 2 ≤ ‖X L k - pr L * X L k‖ ^ 2 * ‖X L k‖ ^ 2
  grw [hd, le_self_pow₀ t1 two_ne_zero] at E
  --> E : ‖wedge (X L k)‖ ^ 2 ≤ d ^ 2 * (‖X L k‖ ^ 2) ^ 2
  have E0 := sq_nonneg ‖wedge (X L k)‖
  --> E0 : 0 ≤ ‖wedge (X L k)‖ ^ 2
  rw [wedge_norm] at E E0
  --> E : ((‖X L k‖ ^ 2) ^ 2 - ‖X L k * (X L k)ᵀ‖ ^ 2) / 2 ≤ d ^ 2 * (‖X L k‖ ^ 2) ^ 2
  --> E0 : 0 ≤ ((‖X L k‖ ^ 2) ^ 2 - ‖X L k * (X L k)ᵀ‖ ^ 2) / 2
  have l : |ζ L (wF k) b / exp (lg (ζ L (wT k k))) ^ 2 - 1| ≤ y := by
    have z : |ζ L (wF k) b - av (ζ L (wF k)) - q ^ 4 / 2| ≤ 3 / 2 * q ^ 4 := by
      cases b <;> exact abs_le.2 (by constructor <;> linarith only [eq_av (ζ L (wF k)), C, C0])
    rw [N, abs_le] at z
    --> z : -(3 / 2 * q ^ 4) ≤ ζ L (wF k) b - ‖X L k * (X L k)ᵀ‖ ^ 2 - q ^ 4 / 2 ∧ ζ L (wF k) b - ‖X L k * (X L k)ᵀ‖ ^ 2 - q ^ 4 / 2 ≤ 3 / 2 * q ^ 4
    have := sub_pos.2 y1
    --> this : 0 < 1 - y
    rw [abs_sub_le_iff, sub_le_iff_le_add, sub_le_comm, div_le_iff₀ (by positivity), le_div_iff₀ (by positivity)]
    --> ⊢ ζ L (wF k) b ≤ (y + 1) * rexp (lg (ζ L (wT k k))) ^ 2 ∧ (1 - y) * rexp (lg (ζ L (wT k k))) ^ 2 ≤ ζ L (wF k) b
    subst e
    --> y1 : 2 * d ^ 2 + 6 * q ^ 4 < 1;  this : 0 < 1 - (2 * d ^ 2 + 6 * q ^ 4)
    --> ⊢ ζ L (wF k) b ≤ (2 * d ^ 2 + 6 * q ^ 4 + 1) * rexp (lg (ζ L (wT k k))) ^ 2 ∧ (1 - (2 * d ^ 2 + 6 * q ^ 4)) * rexp (lg (ζ L (wT k k))) ^ 2 ≤ ζ L (wF k) b
    constructor
    --> ⊢ ζ L (wF k) b ≤ (2 * d ^ 2 + 6 * q ^ 4 + 1) * rexp (lg (ζ L (wT k k))) ^ 2
    · linear_combination z.2 + 2 * E0 + g1 + 2 * q4 + (2 * d ^ 2 + 6 * q ^ 4) * (g1 + 2 * q4 + t2) + 2 * q ^ 4 * y1.le + 2 * d2
    --> ⊢ (1 - (2 * d ^ 2 + 6 * q ^ 4)) * rexp (lg (ζ L (wT k k))) ^ 2 ≤ ζ L (wF k) b
    · linear_combination z.1 + 2 * E + (1 - (2 * d ^ 2 + 6 * q ^ 4)) * g2 + 6 * q ^ 4 * t2 + 5 * q0
  have p' : 0 < ζ L (wF k) b := (div_pos_iff_of_pos_right (by positivity)).1 ((sub_pos.2 y1).trans_le (sub_le_of_abs_sub_le_left l))
  simp only [lg, av, zz_eq, log_exp_mul (p _), log_exp_mul p']
  --> ⊢ 0 < rexp (↑(wT k k).n * ell L) * ζ L (wT k k) b ∧ 0 < rexp (↑(wF k).n * ell L) * ζ L (wF k) b ∧ |↑(wF k).n * ell L + log (ζ L (wF k) b) - 2 * ((↑(wT k k).n * ell L + log (ζ L (wT k k) false) + 2 * (↑(wT k k).n * ell L + log (ζ L (wT k k) true))) / 3)| ≤ fr y
  refine ⟨mul_pos (exp_pos _) (p b), mul_pos (exp_pos _) p', (abs_log l y1).trans_eq' (congrArg _ ?_)⟩
  --> ⊢ log (ζ L (wF k) b / rexp (lg (ζ L (wT k k))) ^ 2) = …
  rw [log_div p'.ne' (by positivity), log_pow, log_exp, lg, av]
  --> ⊢ log (ζ L (wF k) b) - ↑2 * ((log (ζ L (wT k k) false) + 2 * log (ζ L (wT k k) true)) / 3) = …
  push_cast [W.n]; /-> ⊢ log (ζ L (wF k) b) - 2 * … = (↑k + 3 * ↑k) * ell L + log (ζ L (wF k) b) - 2 * (((↑k + ↑k) * ell L + log (ζ L (wT k k) false) + 2 * ((↑k + ↑k) * ell L + log (ζ L (wT k k) true))) / 3) -/ ring
keep_only … (160 numbers)  in
lemma Has.defect (h : Good M j) (b) : ∃ c : ℝ, ‖X (M.rg j b) (Bk j) - c • X (M.rg j b) (Bk j) ^ 2‖ ^ 2 + 4 * BV j 3 ^ 6 ≤ Bphi j := by
  have g := h.gap b
  --> g : Gap (M.rg j b) (Bk j) (BV j 0) (BV j 3) (rexp (BV j 2))
  simp only [Bphi, add_le_add_iff_right]
  --> ⊢ ∃ c, … ≤ if BV j 10 < 1 then (BV j 10 / (1 - BV j 10)) ^ 2 else (2 - 1 / Bkap j) * (BV j 0 / (1 - BV j 0)) ^ 2
  split_ifs with l
  --> l : BV j 10 < 1
  --> ⊢ ∃ c, ‖X (M.rg j b) (Bk j) - c • X (M.rg j b) (Bk j) ^ 2‖ ^ 2 ≤ (BV j 10 / (1 - BV j 10)) ^ 2
  · exact (g.f.gram_flat ((h.get 10) (l.trans (by norm_num)) b) l).imp fun _ h => pow_le_pow_left₀ (norm_nonneg _) h 2
  --> l : ¬BV j 10 < 1
  --> ⊢ ∃ c, ‖X (M.rg j b) (Bk j) - c • X (M.rg j b) (Bk j) ^ 2‖ ^ 2 ≤ (2 - 1 / Bkap j) * (BV j 0 / (1 - BV j 0)) ^ 2
  refine (g.f.gram (g.f.power 2) g.hd (g.f.pow_le g.hd two_pos) g.d1).imp fun _ h => h.trans (mul_le_mul_of_nonneg_right ?_ (sq_nonneg _))
  --> x✝ : ℝ
  --> h : ‖X (M.rg j b) (Bk j) - x✝ • X (M.rg j b) (Bk j) ^ 2‖ ^ 2 ≤ (1 + ‖tilt (pr (M.rg j b)) (M.rg j b).R‖ ^ 2) * (BV j 0 / (1 - BV j 0)) ^ 2
  --> ⊢ 1 + ‖tilt (pr (M.rg j b)) (M.rg j b).R‖ ^ 2 ≤ 2 - 1 / Bkap j
  exact show _ ≤ 2 - 1 / kap _ _ by linarith only [g.f.tilt_kap g.hd g.d1 g.ht]
def slack (M i) := exp (S M i (fun L => log (tt L (Bk i))) - Bsum i 0 0)
lemma log_Z {L ℓ a} (h : 0 < zz L u a) : log (Z L ℓ u a) = log (zz L u a) - u.n * ℓ := by rw [Z_eq, log_exp_mul h]; /-> ⊢ -(↑u.n * ℓ) + log (zz L u a) = log (zz L u a) - ↑u.n * ℓ -/ ring
lemma Tr.av {b} (h : Tr M i b u x e) : -e ≤ lg (ZZ M i b u) - (x * Bsh i + S M i fun L => lg (ζ L u)) ∧
    lg (ZZ M i b u) - (x * Bsh i + S M i fun L => lg (ζ L u)) ≤ e :=
  abs_le.1 ((av_near h.one).trans_eq' (congrArg _ (by simp only [S, lg, Boot.av]; ring)))
lemma both (h : Bboth i m = 1) : ∀ c < 2, Bsource i (BR i c) m = 1 | 0, _ => (flag h).1 | 1, _ => (flag h).2
namespace Norm
variable (h : Norm M i)
include h
lemma x0 : ∀ c < 2, 0 ≤ Bx i c | 0, _ => (flag h.ok).1 | 1, _ => (flag h.ok).2.1
lemma src (c) (l : c < 2) : Bk (BR i c) = Bk i ∧ BV (BR i c) 6 < 1000000000 ∧ 3 * BV (BR i c) 3 ^ 2 ≤ 1 ∧ Bon (BR i c) (BR i 3) = 1 :=
  flag (both (flag h.ok).2.2.2.2.2.2.1 c l)
lemma gap (c) (l : c < 2) (b) : Gap (M.rg (BR i c) b) (Bk i) (BV (BR i c) 0) (BV (BR i c) 3) (exp (BV (BR i c) 2)) :=
  (h.src c l).1 ▸ (h.refs c).gap b
lemma q1 (c) (l : c < 2) : BV (BR i c) 3 < 1 := lt_of_pow_lt_pow_left₀ 2 zero_le_one (by linarith only [(h.src c l).2.2.1])
keep_only … (199 numbers)  in
theorem tr (via : Bvia i c s m n = 1) (b) (l : autoParam (c < 8) _root_.SimpleGraph.symm._autoParam) : Tr M i b (.mul (Bk i) ⟨s, m, n⟩) (m + n : ℕ) (Btr i c) := by
  obtain ⟨w, via⟩ := flag via
  --> w : Bis (BR i c) s (Bk i * m) (Bk i * n) = 1
  --> via : Bon (BR i c) i = 1 ∧ Bon (BR i c) (BR i 0) = 1 ∧ Bon (BR i c) (BR i 1) = 1 ∨ Bis i 4 (Ba i) (3 * Ba i) = 1 ∧ Bis (BR i 1) 2 (Ba i) (Ba i) = 1 ∧ Bx i 0 = 0 ∧ Bx i 1 = 2 ∧ Ba i % Bk (BR i c) = 0 ∧ Bfour (BR i c) i < 1
  replace w : wd (BR i c) = .mul (Bk i) ⟨s, m, n⟩ := is w
  have u := h.refs c l
  --> u : Good M (BR i c)
  suffices k : ∀ a, 0 < zz (M.rg i b) (wd (BR i c)) a ∧ (Bx i 0 = 0 ∨ ∀ b, 0 < zz (M.rg (BR i 0) b) (wd (BR i c)) a) ∧
      (∀ b, 0 < zz (M.rg (BR i 1) b) (wd (BR i c)) a) ∧
      |log (zz (M.rg i b) (wd (BR i c)) a) - S M i fun L => log (zz L (wd (BR i c)) a)| ≤ Btr i c by
    --> k : ∀ (a : Bool), 0 < zz (M.rg i b) (wd (BR i c)) a ∧ (Bx i 0 = 0 ∨ ∀ (b : Bool), 0 < zz (M.rg (BR i 0) b) (wd (BR i c)) a) ∧ (∀ (b : Bool), 0 < zz (M.rg (BR i 1) b) (wd (BR i c)) a) ∧ |log (zz (M.rg i b) (wd (BR i c)) a) - S M i fun L => log (zz L (wd (BR i c)) a)| ≤ Btr i c
    rw [w] at k
    --> k : ∀ (a : Bool), 0 < zz (M.rg i b) (W.mul (Bk i) { s := s, a := m, b := n }) a ∧ (Bx i 0 = 0 ∨ ∀ (b : Bool), 0 < zz (M.rg (BR i 0) b) (W.mul (Bk i) { s := s, a := m, b := n }) a) ∧ (∀ (b : Bool), 0 < zz (M.rg (BR i 1) b) (W.mul (Bk i) { s := s, a := m, b := n }) a) ∧ |log (zz (M.rg i b) (W.mul (Bk i) { s := s, a := m, b := n }) a) - S M i fun L => log (zz L (W.mul (Bk i) { s := s, a := m, b := n }) a)| ≤ Btr i c
    refine ⟨fun a => mul_pos (by positivity) (k a).1, fun a => ?_⟩
    --> a : Bool
    --> ⊢ |log (ZZ M i b … a) - (↑(m + n) * Bsh i + S M i fun L => log (ζ L (W.mul (Bk i) { s := s, a := m, b := n }) a))| ≤ Btr i c
    obtain ⟨x, y, z, k⟩ := k a
    --> x : 0 < zz (M.rg i b) (W.mul (Bk i) { s := s, a := m, b := n }) a
    --> y : Bx i 0 = 0 ∨ ∀ (b : Bool), 0 < zz (M.rg (BR i 0) b) (W.mul (Bk i) { s := s, a := m, b := n }) a
    --> z : ∀ (b : Bool), 0 < zz (M.rg (BR i 1) b) (W.mul (Bk i) { s := s, a := m, b := n }) a
    --> k : |log (zz (M.rg i b) (W.mul (Bk i) { s := s, a := m, b := n }) a) - S M i fun L => log (zz L (W.mul (Bk i) { s := s, a := m, b := n }) a)| ≤ Btr i c
    have := h.has.k0
    --> this : 0 < Bk i
    refine k.trans_eq' (congrArg _ ?_)
    --> ⊢ (log (zz (M.rg i b) … a) - S M i fun L => log (zz L … a)) = log (ZZ M i b (W.mul (Bk i) { s := s, a := m, b := n }) a) - (↑(m + n) * Bsh i + S M i fun L => log (ζ L (W.mul (Bk i) { s := s, a := m, b := n }) a))
    obtain y | y := y <;> simp only [S, av, log_Z, x, y, z, base, n_mul] <;> push_cast [W.n] <;> field
  intro a
  --> a : Bool
  obtain ⟨x, y, z⟩ | ⟨w, v, x, y, d, y1⟩ := via
  --> via : Bvia i c s m n = 1;  x : Bon (BR i c) i = 1;  y : Bon (BR i c) (BR i 0) = 1
  --> z : Bon (BR i c) (BR i 1) = 1
  · rw [Btr, if_neg (flag x).2.1]
    --> ⊢ 0 < zz (M.rg i b) (wd (BR i c)) a ∧ … ∧ … ∧ … ≤ Bfr (By (BR i c) i) + Bmix i (Be (BR i c) (BR i 0)) (Be (BR i c) (BR i 1))
    replace x := u.dual h.has x a
    --> x : Err (fun b => zz (M.rg i b) (wd (BR i c)) a) (↑(Bn i) * ell (M.rg (BR i c) a) + ↑(Bs i) * ten (M.rg (BR i c) a)) (Bfr (BD (BR i c) i)) (Bfr (By (BR i c) i)) (Bc (BR i c) i)
    replace y := u.dual (h.refs 0) y a
    --> y : Err (fun b => zz (M.rg (BR i 0) b) (wd (BR i c)) a) (↑(Bn (BR i 0)) * ell (M.rg (BR i c) a) + ↑(Bs (BR i 0)) * ten (M.rg (BR i c) a)) (Bfr (BD (BR i c) (BR i 0))) (Bfr (By (BR i c) (BR i 0))) (Bc (BR i c) (BR i 0))
    replace z := u.dual (h.refs 1) z a
    --> z : Err (fun b => zz (M.rg (BR i 1) b) (wd (BR i c)) a) (↑(Bn (BR i 1)) * ell (M.rg (BR i c) a) + ↑(Bs (BR i 1)) * ten (M.rg (BR i c) a)) (Bfr (BD (BR i c) (BR i 1))) (Bfr (By (BR i c) (BR i 1))) (Bc (BR i c) (BR i 1))
    refine ⟨x.pos b, .inr y.pos, z.pos, ?_⟩
    --> ⊢ |log (zz (M.rg i b) (wd (BR i c)) a) - S M i fun L => log (zz L (wd (BR i c)) a)| ≤ Bfr (By (BR i c) i) + Bmix i (Be (BR i c) (BR i 0)) (Be (BR i c) (BR i 1))
    obtain ⟨x0, y0, es, -⟩ := flag h.ok
    --> x0 : 0 ≤ Bx i 0;  y0 : 0 ≤ Bx i 1;  es : Bmix i ↑(Bs (BR i 0)) ↑(Bs (BR i 1)) = ↑(Bs i)
    have en : Bx i 0 * Bn (BR i 0) = Bn i - Bx i 1 * Bn (BR i 1) := div_mul_cancel₀ _ (Nat.cast_ne_zero.2 (h.refs 0).ok.pos.ne')
    simp only [Bmix, Be] at es ⊢
    --> es : Bx i 0 * ↑(Bs (BR i 0)) + Bx i 1 * ↑(Bs (BR i 1)) = ↑(Bs i)
    --> ⊢ … ≤ Bfr (By (BR i c) i) + (Bx i 0 * (Bfr (BD (BR i c) (BR i 0)) + Bc (BR i c) (BR i 0) ^ 2) + Bx i 1 * (Bfr (BD (BR i c) (BR i 1)) + Bc (BR i c) (BR i 1) ^ 2))
    grw [← x.one b, ← y.av, ← z.av, ← abs_of_nonneg x0, ← abs_of_nonneg y0, ← abs_mul, ← abs_mul, ← abs_add_le, ← abs_sub, S, lg, lg]
    exact (congrArg _ (by linear_combination -ell (M.rg (BR i c) a) * en - ten (M.rg (BR i c) a) * es)).le
  --> via : Bvia i c s m n = 1;  w : Bis i 4 (Ba i) (3 * Ba i) = 1;  v : Bis (BR i 1) 2 (Ba i) (Ba i) = 1
  --> x : Bx i 0 = 0;  y : Bx i 1 = 2;  d : Ba i % Bk (BR i c) = 0;  y1 : Bfour (BR i c) i < 1
  have e := Nat.mul_div_cancel' (Nat.dvd_of_mod_eq_zero d)
  --> e : Bk (BR i c) * (Ba i / Bk (BR i c)) = Ba i
  have := (u.gap a).square (Nat.pos_of_mul_pos_left (h.has.ok.a0.trans_eq e.symm)) rfl y1
  simp only [Btr, if_pos (flag w).1, S, x, y, zero_mul, zero_add, M.dual u.ok h.has.ok, M.dual u.ok (h.refs 1).ok]
  --> ⊢ 0 < zz (M.ring (wd (BR i c)) a) (wd i) b ∧ (True ∨ …) ∧ (∀ (b : Bool), 0 < zz (M.ring (wd (BR i c)) a) (wd (BR i 1)) b) ∧ |log (zz (M.ring (wd (BR i c)) a) (wd i) b) - 2 * av fun b => log (zz (M.ring (wd (BR i c)) a) (wd (BR i 1)) b)| ≤ Bfr (Bfour (BR i c) i)
  rw [e] at this
  --> this : ∀ (b : Bool), 0 < zz (M.rg (BR i c) a) (wT (Ba i) (Ba i)) b ∧ 0 < zz (M.rg (BR i c) a) (wF (Ba i)) b ∧ |log (zz (M.rg (BR i c) a) (wF (Ba i)) b) - 2 * lg (zz (M.rg (BR i c) a) (wT (Ba i) (Ba i)))| ≤ fr (2 * (BV (BR i c) 0 ^ (Ba i / Bk (BR i c))) ^ 2 + 6 * (BV (BR i c) 3 ^ (Ba i / Bk (BR i c))) ^ 4)
  rw [is w, is v]
  --> ⊢ 0 < zz (M.ring (wd (BR i c)) a) { s := 4, a := Ba i, b := 3 * Ba i } b ∧ … ∧ (∀ (b : Bool), 0 < zz (M.ring (wd (BR i c)) a) { s := 2, a := Ba i, b := Ba i } b) ∧ |log (zz (M.ring (wd (BR i c)) a) { s := 4, a := Ba i, b := 3 * Ba i } b) - 2 * av fun b => log (zz (M.ring (wd (BR i c)) a) { s := 2, a := Ba i, b := Ba i } b)| ≤ Bfr (Bfour (BR i c) i)
  exact ⟨(this b).2.1, .inl trivial, fun b => (this b).1, (this b).2.2⟩
lemma sum (m) (l : ∀ c < 2, ∀ b, f (M.rg (BR i c) b) ≤ Bterm i (BR i c) m) : S M i f ≤ Bsum i m 0 := by
  simp only [Bsum, Bom, Nat.cast_zero, zero_mul, Real.exp_zero, mul_one]
  --> ⊢ S M i f ≤ Bmix i (Bterm i (BR i 0) m) (Bterm i (BR i 1) m)
  have this (c k) := mul_le_mul_of_nonneg_left (av_le (l c k)) (h.x0 c k)
  --> this : ∀ c < 2, (Bx i c * av fun a => f (M.rg (BR i c) a)) ≤ Bx i c * Bterm i (BR i c) m
  exact add_le_add (this 0 two_pos) (this 1 one_lt_two)
keep_only … (205 numbers)  in
lemma slack_le (c) (l : c < 2) : slack M i ≤ 1 ∧ ∀ b, slack M i / tt (M.rg (BR i c) b) (Bk i) ≤
    exp (min (Bx i c) 1 * (2 / 3 * BV (BR i c) 6 - BV (BR i c) 2)) := by
  have p (c l b) := one_pos.trans_le (h.gap c l b).f.one_le
  --> p : ∀ c < 2, ∀ (b : Bool), 0 < ‖X (M.rg (BR i c) b) (Bk i)‖ ^ 2
  have t (c l) := sub_nonpos.2 (av_le fun b => (log_le_iff_le_exp (p c l b)).2 (h.gap c l b).ht)
  --> t : ∀ c < 2, (av fun b => log (‖X (M.rg (BR i c) b) (Bk i)‖ ^ 2)) - BV (BR i c) 2 ≤ 0
  have x0 := le_min (h.x0 c l) zero_le_one
  --> x0 : 0 ≤ min (Bx i c) 1
  have s : slack M i ≤ exp (min (Bx i c) 1 * (av (fun b => log (tt (M.rg (BR i c) b) (Bk i))) - BV (BR i c) 2)) := by
    refine exp_le_exp.2 (le_trans ?_ (mul_le_mul_of_nonpos_right (min_le_left ..) (t c l)))
    --> ⊢ (S M i fun L => log (tt L (Bk i))) - Bsum i 0 0 ≤ Bx i c * …
    have this (c l) := mul_nonpos_of_nonneg_of_nonpos (h.x0 c l) (t c l)
    --> this : ∀ c < 2, Bx i c * ((av fun b => log (‖X (M.rg (BR i c) b) (Bk i)‖ ^ 2)) - BV (BR i c) 2) ≤ 0
    simp only [S, Bsum, Bom, Nat.cast_zero, zero_mul, Real.exp_zero, Bmix, Bterm, if_true]
    --> ⊢ ((Bx i 0 * av fun b => log (tt (M.rg (BR i 0) b) (Bk i))) + Bx i 1 * av fun b => log (tt (M.rg (BR i 1) b) (Bk i))) - (Bx i 0 * (BV (BR i 0) 2 * 1) + Bx i 1 * (BV (BR i 1) 2 * 1)) ≤ …
    interval_cases c <;> linarith only [this 0 two_pos, this 1 one_lt_two]
  refine ⟨s.trans (exp_le_one_iff.2 (mul_nonpos_of_nonneg_of_nonpos x0 (t c l))), fun b => ?_⟩
  --> b : Bool
  have d := abs_le.1 (((h.refs c).get 6) (h.src c l).2.1)
  --> d : (-BV (BR i c) 6 ≤ gp fun b => tt (M.rg (BR i c) b) (Bk (BR i c))) ∧ (gp fun b => tt (M.rg (BR i c) b) (Bk (BR i c))) ≤ BV (BR i c) 6
  rw [(h.src c l).1, gp] at d
  --> d : -BV (BR i c) 6 ≤ log (tt (M.rg (BR i c) false) (Bk i)) - log (tt (M.rg (BR i c) true) (Bk i)) ∧ log (tt (M.rg (BR i c) false) (Bk i)) - log (tt (M.rg (BR i c) true) (Bk i)) ≤ BV (BR i c) 6
  replace d : av (fun b => log (tt (M.rg (BR i c) b) (Bk i))) ≤ 2 / 3 * BV (BR i c) 6 + log (tt (M.rg (BR i c) b) (Bk i)) := by
    rw [av]; /-> ⊢ (log (tt (M.rg (BR i c) false) (Bk i)) + 2 * log (tt (M.rg (BR i c) true) (Bk i))) / 3 ≤ … -/ cases b <;> linarith only [d]
  grw [s, ← exp_log (x := tt ..) (p c l b), ← exp_sub, exp_le_exp, d]
  --> ⊢ min (Bx i c) 1 * (2 / 3 * BV (BR i c) 6 + log (tt (M.rg (BR i c) b) (Bk i)) - BV (BR i c) 2) - log (tt (M.rg (BR i c) b) (Bk i)) ≤ min (Bx i c) 1 * …
  linarith only [mul_le_of_le_one_left (log_nonneg (h.gap c l b).f.one_le) (min_le_right (Bx i c) 1)]
keep_only … (153 numbers)  in
lemma mix (m n) (l : ∀ c < 2, ∀ b, 0 ≤ Bterm i (BR i c) m ∧ f (M.rg (BR i c) b) ≤ Bterm i (BR i c) m / tt (M.rg (BR i c) b) (Bk i) ^ n) :
    0 ≤ Bsum i m n ∧ slack M i ^ n * S M i f ≤ Bsum i m n := by
  have s : 0 < slack M i := exp_pos _
  have p (c k) : 0 ≤ _ * (_ * Bom i c n) := mul_nonneg (h.x0 c k) (mul_nonneg (l c k true).1 (exp_nonneg _))
  --> p : ∀ c < 2, 0 ≤ Bx i c * (Bterm i (BR i c) m * Bom i c n)
  have q (c) (k : c < 2) : slack M i ^ n * (Bx i c * av fun b => f (M.rg (BR i c) b)) ≤ Bx i c * (Bterm i (BR i c) m * Bom i c n) := by
    refine (mul_left_comm ..).trans_le (mul_le_mul_of_nonneg_left ((le_div_iff₀' (pow_pos s n)).1 (av_le fun b => ?_)) (h.x0 c k))
    --> b : Bool  ⊢ f (M.rg (BR i c) b) ≤ Bterm i (BR i c) m * Bom i c n / slack M i ^ n
    obtain ⟨p, q⟩ := l c k b
    --> p : 0 ≤ Bterm i (BR i c) m
    --> q : f (M.rg (BR i c) b) ≤ Bterm i (BR i c) m / tt (M.rg (BR i c) b) (Bk i) ^ n
    grw [le_div_iff₀ (pow_pos s n), q, Bom, Real.exp_nat_mul, ← (h.slack_le c k).2 b, div_pow, mul_comm_div]
  exact ⟨add_nonneg (p 0 two_pos) (p 1 one_lt_two), (mul_add ..).trans_le (add_le_add (q 0 two_pos) (q 1 one_lt_two))⟩
keep_only … (160 numbers)  in
theorem low (b) : Low (M.rg i b) (base M i) (Bk i) (Bm i) (BV i 0) := by
  obtain ⟨-, -, -, m2, -, via, -⟩ := flag h.ok
  --> m2 : 2 ≤ Bm i;  via : Bvia i 3 0 (Bm i) 0 = 1
  have d0 := h.has.v0 0
  --> d0 : 0 ≤ BV i 0
  have t := h.tr via b
  --> t : Tr M i b (W.mul (Bk i) { s := 0, a := Bm i, b := 0 }) (↑(Bm i + 0)) (Btr i 3)
  have w : wd (BR i 3) = (wP (Bm i)).mul (Bk i) := is (flag via).1
  have s := h.sum (f := fun L => -lg (ζ L (wd (BR i 3)))) 2 fun c l b =>
    ((h.refs c).err (h.refs 3) (h.src c l).2.2.2 b).lo.trans_eq' (by simp [(flag (flag via).1).1])
  --> s : (S M i fun L => -lg (ζ L (wd (BR i 3)))) ≤ Bsum i 2 0
  have e : Bm i * Bsh i = _ := mul_div_cancel₀ _ (by positivity)
  --> e : ↑(Bm i) * Bsh i = Btr i 3 + Bsum i 2 0 + log (1 + BV i 0 ^ Bm i)
  refine ⟨h.has.k0, m2, d0, (((log_le_iff_le_exp (by positivity)).1 ?_).trans (exp_lg t.pos)).trans_eq (av_Z (.P (by positivity)) h.has.k0)⟩
  --> ⊢ log (1 + BV i 0 ^ Bm i) ≤ lg (ZZ M i b (W.mul (Bk i) { s := 0, a := Bm i, b := 0 }))
  have := t.av.1
  --> this : -Btr i 3 ≤ lg (ZZ M i b (W.mul (Bk i) { s := 0, a := Bm i, b := 0 })) - (↑(Bm i + 0) * Bsh i + S M i fun L => lg (ζ L (W.mul (Bk i) { s := 0, a := Bm i, b := 0 })))
  simp only [w, S, av] at s this
  --> this : -Btr i 3 ≤ … - (↑(Bm i + 0) * Bsh i + (Bx i 0 * ((lg (ζ (M.rg (BR i 0) false) …) + 2 * lg (ζ (M.rg (BR i 0) true) (W.mul (Bk i) { s := 0, a := Bm i, b := 0 }))) / 3) + Bx i 1 * ((lg (ζ (M.rg (BR i 1) false) (W.mul (Bk i) { s := 0, a := Bm i, b := 0 })) + 2 * lg (ζ (M.rg (BR i 1) true) (W.mul (Bk i) { s := 0, a := Bm i, b := 0 }))) / 3)))
  --> s : Bx i 0 * ((-lg (ζ (M.rg (BR i 0) false) (W.mul (Bk i) (wP (Bm i)))) + 2 * -lg (ζ (M.rg (BR i 0) true) (W.mul (Bk i) (wP (Bm i))))) / 3) + Bx i 1 * ((-lg (ζ (M.rg (BR i 1) false) (W.mul (Bk i) (wP (Bm i)))) + 2 * -lg (ζ (M.rg (BR i 1) true) (W.mul (Bk i) (wP (Bm i))))) / 3) ≤ Bsum i 2 0
  linear_combination s + this - e
lemma two (b) : Tr M i b (wT (Bk i) (Bk i)) 2 (Btr i 2) := by simpa using h.tr (flag h.ok).2.2.2.2.1 b
keep_only … (185 numbers)  in
theorem norm (b) : let f := ZZ M i b (wT (Bk i) (Bk i))
    exp (lg f) ≤ slack M i * Bg i ∧ 0 < Bw i ∧ av f ≤ exp (lg f) / Bw i ∧ av f ≤ slack M i * Bt i ∧ av f ≤ Bt i ∧
    dv f ≤ av f * Bcc i 0 ∧ dv f ≤ Bt i * Bcc i 1 := by
  have t := h.two b
  --> t : Tr M i b (wT (Bk i) (Bk i)) 2 (Btr i 2)
  have s : 0 < slack M i := exp_pos _
  have s1 := (h.slack_le 0 two_pos).1
  --> s1 : slack M i ≤ 1
  have g : exp (lg (ZZ M i b (wT (Bk i) (Bk i)))) ≤ slack M i * Bg i := by
    have this (c l) := mul_le_mul_of_nonneg_left (av_mono fun b => (h.gap c l b).lg_one (h.q1 c l)) (h.x0 c l)
    --> this : ∀ c < 2, (Bx i c * av fun b => lg (ζ (M.rg (BR i c) b) (wT (Bk i) (Bk i)))) ≤ Bx i c * av fun b => log (tt (M.rg (BR i c) b) (Bk i))
    have a := t.av.2
    --> a : lg (ZZ M i b (wT (Bk i) (Bk i))) - (2 * Bsh i + S M i fun L => lg (ζ L (wT (Bk i) (Bk i)))) ≤ Btr i 2
    simp only [slack, Bg, ← exp_add, exp_le_exp, S] at a ⊢
    --> a : lg (ZZ M i b (wT (Bk i) (Bk i))) - (2 * Bsh i + ((Bx i 0 * av fun b => lg (ζ (M.rg (BR i 0) b) (wT (Bk i) (Bk i)))) + Bx i 1 * av fun b => lg (ζ (M.rg (BR i 1) b) (wT (Bk i) (Bk i))))) ≤ Btr i 2
    --> ⊢ lg (ZZ M i b (wT (Bk i) (Bk i))) ≤ ((Bx i 0 * av fun b => log (tt (M.rg (BR i 0) b) (Bk i))) + Bx i 1 * av fun b => log (tt (M.rg (BR i 1) b) (Bk i))) - Bsum i 0 0 + (Btr i 2 + Bsum i 0 0 + 2 * Bsh i)
    linear_combination a + this 0 two_pos + this 1 one_lt_two
  have d : gp (ZZ M i b (wT (Bk i) (Bk i))) ≤ 2 * Btr i 2 + S M i fun L => gp (ζ L (wT (Bk i) (Bk i))) := by
    have := add_le_add (le_of_abs_le (t.one false)) (neg_le_of_abs_le (t.one true))
    --> this : log (ZZ M i b (wT (Bk i) (Bk i)) false) - (2 * Bsh i + S M i fun L => log (ζ L (wT (Bk i) (Bk i)) false)) + -Btr i 2 ≤ Btr i 2 + (log (ZZ M i b (wT (Bk i) (Bk i)) true) - (2 * Bsh i + S M i fun L => log (ζ L (wT (Bk i) (Bk i)) true)))
    simp only [S, av, gp] at this ⊢
    linear_combination this
  have q (c l b) := (h.gap c l b).gp (h.src c l).2.2.1
  --> q : ∀ c < 2, ∀ (b : Bool), gp (ζ (M.rg (BR i c) b) (wT (Bk i) (Bk i))) ≤ 3 * BV (BR i c) 3 ^ 2 / tt (M.rg (BR i c) b) (Bk i)
  have d0 : _ ≤ Bdel i 0 := d.trans (add_le_add le_rfl (h.sum 1 fun c l b =>
    (q c l b).trans (div_le_self (a := 3 * _) (by positivity) (h.gap c l b).f.one_le)))
  --> d0 : gp (ZZ M i b (wT (Bk i) (Bk i))) ≤ Bdel i 0
  have d1 : slack M i * gp (ZZ M i b (wT (Bk i) (Bk i))) ≤ Bdel i 1 := by
    have := (abs_nonneg _).trans (t.one b)
    --> this : 0 ≤ Btr i 2
    rw [Bdel]
    --> ⊢ slack M i * gp (ZZ M i b (wT (Bk i) (Bk i))) ≤ 2 * Btr i 2 + Bsum i 1 1
    linear_combination slack M i * d + 2 * Btr i 2 * s1 + (h.mix (f := fun L => gp (ζ L (wT (Bk i) (Bk i)))) 1 1 fun c l b =>
      ⟨mul_nonneg zero_le_three (sq_nonneg _), by rw [pow_one]; exact q c l b⟩).2
  have l := (flag h.ok).2.2.2.2.2.2.2
  --> l : Bdel i 0 ≤ 3 / 2
  obtain ⟨c, c0, w : 0 < Bw i, n : _ ≤ _ / Bw i⟩ := dv_le t.pos (dv_T ▸ sq_nonneg _) d0 l
  --> c : dv (ZZ M i b (wT (Bk i) (Bk i))) ≤ av (ZZ M i b (wT (Bk i) (Bk i))) * (gp (ZZ M i b (wT (Bk i) (Bk i))) / (3 - Bdel i 0 / 2))
  --> c0 : 0 ≤ gp (ZZ M i b (wT (Bk i) (Bk i)));  w : 0 < Bw i
  --> n : av (ZZ M i b (wT (Bk i) (Bk i))) ≤ rexp (lg (ZZ M i b (wT (Bk i) (Bk i)))) / Bw i
  have t0 : 0 < Bt i := div_pos (exp_pos _) w
  have : 0 < 3 - Bdel i 0 / 2 := by linarith only [l]
  have m : _ ≤ slack M i * Bt i := n.trans (by grw [g, mul_div_assoc]; /-> ⊢ slack M i * (Bg i / Bw i) ≤ slack M i * Bt i -/ rfl)
  --> m : av (ZZ M i b (wT (Bk i) (Bk i))) ≤ slack M i * Bt i
  refine ⟨g, w, n, m, m.trans (mul_le_of_le_one_left t0.le s1), c.trans ?_, c.trans ?_⟩ <;> rw [Bcc]
  --> ⊢ av (ZZ M i b (wT (Bk i) (Bk i))) * (gp (ZZ M i b (wT (Bk i) (Bk i))) / (3 - Bdel i 0 / 2)) ≤ av (ZZ M i b (wT (Bk i) (Bk i))) * (Bdel i 0 / (3 - Bdel i 0 / 2))
  · have := av_pos t.pos; /-> this : 0 < av (ZZ M i b (wT (Bk i) (Bk i))) -/ grw [d0]
  --> ⊢ av (ZZ M i b (wT (Bk i) (Bk i))) * (gp (ZZ M i b (wT (Bk i) (Bk i))) / (3 - Bdel i 0 / 2)) ≤ Bt i * (Bdel i 1 / (3 - Bdel i 0 / 2))
  · grw [m, ← d1]; /-> ⊢ slack M i * Bt i * … ≤ Bt i * (slack M i * gp (ZZ M i b (wT (Bk i) (Bk i))) / (3 - Bdel i 0 / 2)) -/ exact le_of_eq (by ring)
theorem fields (d : M.Says i 0) (b) : tt (M.rg i b) (Bk i) ≤ Bt i ∧ qq (M.rg i b) (ell (M.rg i b)) (Bk i) ^ 2 ≤ Bt i * Bcc i 1 := by
  obtain ⟨x, y⟩ := renorm ((h.low b).norm (d b).2) (Bk i)
  --> x : tt (M.rg i b) (Bk i) ≤ ‖Y (M.rg i b) (base M i) (Bk i)‖ ^ 2
  --> y : qq (M.rg i b) (ell (M.rg i b)) (Bk i) ≤ qq (M.rg i b) (base M i) (Bk i)
  obtain ⟨-, -, -, -, t, -, c⟩ := h.norm b
  --> t : av (ZZ M i b (wT (Bk i) (Bk i))) ≤ Bt i;  c : dv (ZZ M i b (wT (Bk i) (Bk i))) ≤ Bt i * Bcc i 1
  exact ⟨x.trans (av_two h.has.k0 ▸ t), (pow_le_pow_left₀ qq_nonneg y 2).trans (dv_T ▸ c)⟩
keep_only … (247 numbers)  in
theorem schatten (ok : Bschatten i = 1) (b) : ‖wedge (X (M.rg i b) (Bk i))‖ ^ 2 ≤ BV i 0 ^ 2 := by
  obtain ⟨-, via, src, e, l⟩ := flag ok
  --> via : Bvia i 4 4 1 3 = 1;  src : Bboth i 1 = 1
  --> e : Bg i ^ 2 * ((2 * Btr i 2 + Btr i 4 + Bsum i 3 2) / (2 + (2 * Btr i 2 + Btr i 4 + Bsum i 3 2))) + (Bt i * Bcc i 1) ^ 2 ≤ BV i 0 ^ 2
  --> l : BV i 0 ^ (Bm i - 2) * Bt i < 1
  obtain ⟨g, -, -, -, t, -, c⟩ := h.norm b
  --> g : rexp (lg (ZZ M i b (wT (Bk i) (Bk i)))) ≤ slack M i * Bg i
  --> t : av (ZZ M i b (wT (Bk i) (Bk i))) ≤ Bt i;  c : dv (ZZ M i b (wT (Bk i) (Bk i))) ≤ Bt i * Bcc i 1
  have d0 := h.has.v0 0
  --> d0 : 0 ≤ BV i 0
  have f : Tr M i b ((wF 1).mul (Bk i)) 4 _ := h.tr via b
  --> f : Tr M i b (W.mul (Bk i) (wF 1)) 4 (Btr i 4)
  obtain ⟨s0, s⟩ := h.mix (f := fun L => 2 * lg (ζ L (wT (Bk i) (Bk i))) - lg (ζ L ((wF 1).mul (Bk i)))) 3 2 fun c l b => by
    --> g : rexp (lg (ZZ M i b✝ (wT (Bk i) (Bk i)))) ≤ slack M i * Bg i
    --> t : av (ZZ M i b✝ (wT (Bk i) (Bk i))) ≤ Bt i;  c✝ : dv (ZZ M i b✝ (wT (Bk i) (Bk i))) ≤ Bt i * Bcc i 1
    --> f : Tr M i b✝ (W.mul (Bk i) (wF 1)) 4 (Btr i 4);  c : ℕ;  l : c < 2
    --> ⊢ 0 ≤ Bterm i (BR i c) 3 ∧ 2 * lg (ζ (M.rg (BR i c) b) (wT (Bk i) (Bk i))) - lg (ζ (M.rg (BR i c) b) (W.mul (Bk i) (wF 1))) ≤ Bterm i (BR i c) 3 / tt (M.rg (BR i c) b) (Bk i) ^ 2
    have p : 2 * BV (BR i c) 4 + BV (BR i c) 3 ^ 4 < 1 := flag (both src c l)
    have := (h.refs c).v0 4
    --> this : 0 ≤ BV (BR i c) 4
    exact ⟨(le_fr p).trans' (by positivity), (h.gap c l b).four (h.q1 c l)
      ((h.src c l).1 ▸ ((h.refs c).get 4) (by linarith only [p, sq_nonneg (BV (BR i c) 3 ^ 2)]) b) p⟩
  --> s0 : 0 ≤ Bsum i 3 2
  --> s : (slack M i ^ 2 * S M i fun L => 2 * lg (ζ L (wT (Bk i) (Bk i))) - lg (ζ L (W.mul (Bk i) (wF 1)))) ≤ Bsum i 3 2
  have u := h.two b
  --> u : Tr M i b (wT (Bk i) (Bk i)) 2 (Btr i 2)
  have e2 := (abs_nonneg _).trans (u.one b)
  --> e2 : 0 ≤ Btr i 2
  have e4 := (abs_nonneg _).trans (f.one b)
  --> e4 : 0 ≤ Btr i 4
  have c0 : 0 ≤ dv (ZZ M i b (wT (Bk i) (Bk i))) := dv_T ▸ sq_nonneg _
  refine (h.low b).schatten ?_ (by grw [← av_two h.has.k0, t]; /-> ⊢ BV i 0 ^ (Bm i - 2) * Bt i < 1 -/ exact l)
  --> ⊢ ‖wedge (Y (M.rg i b) (base M i) (Bk i))‖ ^ 2 ≤ BV i 0 ^ 2
  grw [← e, ← c, ← schatten_le u.pos c0 f.pos (exp_pos _) (h.slack_le 0 two_pos).1 (by positivity) g, wedge_norm, av_two h.has.k0,
    av_Z (.F one_pos) h.has.k0]
  --> ⊢ ((‖Y (M.rg i b) (base M i) (Bk i)‖ ^ 2) ^ 2 - ‖Y (M.rg i b) (base M i) (Bk i) * (Y (M.rg i b) (base M i) (Bk i))ᵀ‖ ^ 2) / 2 ≤ ((‖Y (M.rg i b) (base M i) (Bk i)‖ ^ 2) ^ 2 - ((wF 1).mat (Y (M.rg i b) (base M i) (Bk i)) (M.rg i b).R).trace) / 2
  · rw [Y_eq (ell (M.rg i b))]
    simp [(fix (h.low b).live _).trace_four, norm_smul]
    linarith only
  --> ⊢ rexp ((S M i fun L => log (tt L (Bk i))) - Bsum i 0 0) ^ 2 * (2 * lg (ZZ M i b (wT (Bk i) (Bk i))) - lg (ZZ M i b (W.mul (Bk i) (wF 1)))) ≤ 2 * Btr i 2 + Btr i 4 + Bsum i 3 2
  have x := u.av.2; have y := f.av.1
  --> x : lg (ZZ M i b (wT (Bk i) (Bk i))) - (2 * Bsh i + S M i fun L => lg (ζ L (wT (Bk i) (Bk i)))) ≤ Btr i 2
  --> y : -Btr i 4 ≤ lg (ZZ M i b (W.mul (Bk i) (wF 1))) - (4 * Bsh i + S M i fun L => lg (ζ L (W.mul (Bk i) (wF 1))))
  rw [← slack]
  --> ⊢ slack M i ^ 2 * … ≤ 2 * Btr i 2 + Btr i 4 + Bsum i 3 2
  simp only [S, av] at s x y
  --> x : lg (ZZ M i b (wT (Bk i) (Bk i))) - (2 * Bsh i + (Bx i 0 * ((lg (ζ (M.rg (BR i 0) false) (wT (Bk i) (Bk i))) + 2 * lg (ζ (M.rg (BR i 0) true) (wT (Bk i) (Bk i)))) / 3) + Bx i 1 * ((lg (ζ (M.rg (BR i 1) false) (wT (Bk i) (Bk i))) + 2 * lg (ζ (M.rg (BR i 1) true) (wT (Bk i) (Bk i)))) / 3))) ≤ Btr i 2
  --> y : -Btr i 4 ≤ lg (ZZ M i b (W.mul (Bk i) (wF 1))) - (4 * Bsh i + (Bx i 0 * ((lg (ζ (M.rg (BR i 0) false) (W.mul (Bk i) (wF 1))) + 2 * lg (ζ (M.rg (BR i 0) true) (W.mul (Bk i) (wF 1)))) / 3) + Bx i 1 * ((lg (ζ (M.rg (BR i 1) false) (W.mul (Bk i) (wF 1))) + 2 * lg (ζ (M.rg (BR i 1) true) (W.mul (Bk i) (wF 1)))) / 3)))
  linear_combination s + slack M i ^ 2 * (2 * x + y) + (2 * Btr i 2 + Btr i 4) * pow_le_one₀ (a := slack M i) (n := 2) (exp_nonneg _) (h.slack_le 0 two_pos).1
keep_only … (241 numbers)  in
theorem gram (ok : Bgram i = 1) (b) : ‖rest (M.rg i b) (Bk i)‖ ≤ BV i 0 ∧
    Flat (pr _) (Loop.R _) (X (M.rg i b) (Bk i)) (BV i 0 + (2 + 2 * BV i 0 - √(Brho i)) * BV i 0 ^ 2) := by
  obtain ⟨-, v4, v5, v6, src, g, e, l⟩ := flag ok
  --> v4 : Bvia i 4 2 1 2 = 1;  v5 : Bvia i 5 2 2 2 = 1;  v6 : Bvia i 6 0 2 0 = 1;  src : Bboth i 2 = 1
  --> g : 0 < 1 - √(Brho i) * BV i 0
  --> e : Bt i * (Btr i 2 + Btr i 5 + 2 * Btr i 4 + Bsum i 4 1) + 2 * (Bt i * Bcc i 1) * Bcc i 0 + Brho i * (Bt i * Bcc i 1) ^ 2 ≤ (BV i 0 * (1 - √(Brho i) * BV i 0)) ^ 2
  --> l : Brho i * (rexp (Btr i 6 + Bsum i 6 0 + 2 * Bsh i) + 2 * BV i 0 ^ 2) < 2 * (1 - √(Brho i) * BV i 0) ^ 2
  obtain ⟨-, w0, n1, n2, n3, c1, c2⟩ := h.norm b
  --> w0 : 0 < Bw i;  n1 : av (ZZ M i b (wT (Bk i) (Bk i))) ≤ rexp (lg (ZZ M i b (wT (Bk i) (Bk i)))) / Bw i
  --> n2 : av (ZZ M i b (wT (Bk i) (Bk i))) ≤ slack M i * Bt i
  --> n3 : av (ZZ M i b (wT (Bk i) (Bk i))) ≤ Bt i
  --> c1 : dv (ZZ M i b (wT (Bk i) (Bk i))) ≤ av (ZZ M i b (wT (Bk i) (Bk i))) * Bcc i 0
  --> c2 : dv (ZZ M i b (wT (Bk i) (Bk i))) ≤ Bt i * Bcc i 1
  have k0 := h.has.k0
  --> k0 : 0 < Bk i
  have k2 := mul_pos k0 two_pos
  --> k2 : 0 < Bk i * 2
  have u := h.two b
  --> u : Tr M i b (wT (Bk i) (Bk i)) 2 (Btr i 2)
  have t4 : Tr M i b (wT (Bk i) (Bk i * 2)) 3 (Btr i 4) := by simpa using h.tr v4 b
  have t5 : Tr M i b (wT (Bk i * 2) (Bk i * 2)) 4 _ := h.tr v5 b
  --> t5 : Tr M i b (wT (Bk i * 2) (Bk i * 2)) 4 (Btr i 5)
  have t6 : Tr M i b (wP (Bk i * 2)) 2 _ := h.tr v6 b
  --> t6 : Tr M i b (wP (Bk i * 2)) 2 (Btr i 6)
  replace src (c l) : Bphi (BR i c) < 1 ∧ _ := flag (both src c l)
  --> src : ∀ c < 2, Bphi (BR i c) < 1 ∧ Bon (BR i c) (BR i 2) = 1 ∧ Bon (BR i c) (BR i 5) = 1 ∧ Bon (BR i c) (BR i 6) = 1
  obtain ⟨s0, s4⟩ := h.mix (f := fun L => lg (ζ L (wT (Bk i) (Bk i))) + lg (ζ L (wT (Bk i * 2) (Bk i * 2))) - 2 * lg (ζ L (wT (Bk i) (Bk i * 2))))
    4 1 fun c l b => ((h.refs c).defect b).elim fun _ e => by
      --> n1 : av (ZZ M i b✝ (wT (Bk i) (Bk i))) ≤ rexp (lg (ZZ M i b✝ (wT (Bk i) (Bk i)))) / Bw i
      --> n2 : av (ZZ M i b✝ (wT (Bk i) (Bk i))) ≤ slack M i * Bt i
      --> n3 : av (ZZ M i b✝ (wT (Bk i) (Bk i))) ≤ Bt i
      --> c1 : dv (ZZ M i b✝ (wT (Bk i) (Bk i))) ≤ av (ZZ M i b✝ (wT (Bk i) (Bk i))) * Bcc i 0
      --> c2 : dv (ZZ M i b✝ (wT (Bk i) (Bk i))) ≤ Bt i * Bcc i 1;  u : Tr M i b✝ (wT (Bk i) (Bk i)) 2 (Btr i 2)
      --> t4 : Tr M i b✝ (wT (Bk i) (Bk i * 2)) 3 (Btr i 4)
      --> t5 : Tr M i b✝ (wT (Bk i * 2) (Bk i * 2)) 4 (Btr i 5);  t6 : Tr M i b✝ (wP (Bk i * 2)) 2 (Btr i 6)
      --> c : ℕ;  l : c < 2;  x✝ : ℝ
      --> e : ‖X (M.rg (BR i c) b) (Bk (BR i c)) - x✝ • X (M.rg (BR i c) b) (Bk (BR i c)) ^ 2‖ ^ 2 + 4 * BV (BR i c) 3 ^ 6 ≤ Bphi (BR i c)
      --> ⊢ 0 ≤ Bterm i (BR i c) 4 ∧ lg (ζ (M.rg (BR i c) b) (wT (Bk i) (Bk i))) + lg (ζ (M.rg (BR i c) b) (wT (Bk i * 2) (Bk i * 2))) - 2 * lg (ζ (M.rg (BR i c) b) (wT (Bk i) (Bk i * 2))) ≤ Bterm i (BR i c) 4 / tt (M.rg (BR i c) b) (Bk i) ^ 1
      rw [pow_one]; /-> ⊢ 0 ≤ Bterm i (BR i c) 4 ∧ … ≤ Bterm i (BR i c) 4 / tt (M.rg (BR i c) b) (Bk i) -/ exact ((h.gap c l b).gram (h.q1 c l) ((h.src c l).1 ▸ e) (src c l).1).imp_left (le_fr (src c l).1).trans'
  --> s0 : 0 ≤ Bsum i 4 1
  --> s4 : (slack M i ^ 1 * S M i fun L => lg (ζ L (wT (Bk i) (Bk i))) + lg (ζ L (wT (Bk i * 2) (Bk i * 2))) - 2 * lg (ζ L (wT (Bk i) (Bk i * 2)))) ≤ Bsum i 4 1
  have s5 := h.sum (f := fun L => lg (ζ L (wT (Bk i) (Bk i))) - lg (ζ L (wT (Bk i * 2) (Bk i * 2)))) 5 fun c l b => by
    --> n1 : av (ZZ M i b✝ (wT (Bk i) (Bk i))) ≤ rexp (lg (ZZ M i b✝ (wT (Bk i) (Bk i)))) / Bw i
    --> n2 : av (ZZ M i b✝ (wT (Bk i) (Bk i))) ≤ slack M i * Bt i
    --> n3 : av (ZZ M i b✝ (wT (Bk i) (Bk i))) ≤ Bt i
    --> c1 : dv (ZZ M i b✝ (wT (Bk i) (Bk i))) ≤ av (ZZ M i b✝ (wT (Bk i) (Bk i))) * Bcc i 0
    --> c2 : dv (ZZ M i b✝ (wT (Bk i) (Bk i))) ≤ Bt i * Bcc i 1;  u : Tr M i b✝ (wT (Bk i) (Bk i)) 2 (Btr i 2)
    --> t4 : Tr M i b✝ (wT (Bk i) (Bk i * 2)) 3 (Btr i 4)
    --> t5 : Tr M i b✝ (wT (Bk i * 2) (Bk i * 2)) 4 (Btr i 5);  t6 : Tr M i b✝ (wP (Bk i * 2)) 2 (Btr i 6)
    --> c : ℕ;  l : c < 2
    --> ⊢ lg (ζ (M.rg (BR i c) b) (wT (Bk i) (Bk i))) - lg (ζ (M.rg (BR i c) b) (wT (Bk i * 2) (Bk i * 2))) ≤ Bterm i (BR i c) 5
    have v := (flag (flag h.ok).2.2.2.2.1).1
    --> v : Bis (BR i 2) 2 (Bk i * 1) (Bk i * 1) = 1
    refine (add_le_add (le_of_abs_le ((h.refs c).err (h.refs 2) (src c l).2.1 b).av) ((h.refs c).err (h.refs 5) (src c l).2.2.1 b).lo).trans_eq' ?_
    --> ⊢ lg (ζ (M.rg (BR i c) b) (wd (BR i 2))) - ↑(Bs (BR i 2)) * ten (M.rg (BR i c) b) + (↑(Bs (BR i 5)) * ten (M.rg (BR i c) b) - lg (ζ (M.rg (BR i c) b) (wd (BR i 5)))) = …
    simp only [is v, is (flag v5).1, (flag v).1, (flag (flag v5).1).1, mul_one, sub_add_sub_cancel]
  --> s5 : (S M i fun L => lg (ζ L (wT (Bk i) (Bk i))) - lg (ζ L (wT (Bk i * 2) (Bk i * 2)))) ≤ Bsum i 5 0
  have s6 (a) := h.sum (f := fun L => log (ζ L (wP (Bk i * 2)) a)) 6 fun c l b =>
    (le_of_abs_le (((h.refs c).err (h.refs 6) (src c l).2.2.2 b).one a)).trans_eq' (by simp [is (flag v6).1, (flag (flag v6).1).1])
  --> s6 : ∀ (a : Bool), (S M i fun L => log (ζ L (wP (Bk i * 2)) a)) ≤ Bsum i 6 0
  have z := (av_Z (.P two_pos) k0).ge.trans (av_le fun a => (log_le_iff_le_exp (y := Btr i 6 + Bsum i 6 0 + 2 * Bsh i) (t6.pos a)).1
    (by linear_combination s6 a + le_of_abs_le (t6.one a)))
  --> z : ((wP 2).mat (Y (M.rg i b) (base M i) (Bk i)) (M.rg i b).R).trace ≤ rexp (Btr i 6 + Bsum i 6 0 + 2 * Bsh i)
  have p2 := av_pos u.pos; have p4 := av_pos t4.pos; have p5 := av_pos t5.pos
  --> p2 : 0 < av (ZZ M i b (wT (Bk i) (Bk i)));  p4 : 0 < av (ZZ M i b (wT (Bk i) (Bk i * 2)))
  --> p5 : 0 < av (ZZ M i b (wT (Bk i * 2) (Bk i * 2)))
  have a2 := u.av.2; have a4 := t4.av.1; have a5 := t5.av
  --> a2 : lg (ZZ M i b (wT (Bk i) (Bk i))) - (2 * Bsh i + S M i fun L => lg (ζ L (wT (Bk i) (Bk i)))) ≤ Btr i 2
  --> a4 : -Btr i 4 ≤ lg (ZZ M i b (wT (Bk i) (Bk i * 2))) - (3 * Bsh i + S M i fun L => lg (ζ L (wT (Bk i) (Bk i * 2))))
  --> a5 : -Btr i 5 ≤ lg (ZZ M i b (wT (Bk i * 2) (Bk i * 2))) - (4 * Bsh i + S M i fun L => lg (ζ L (wT (Bk i * 2) (Bk i * 2)))) ∧ lg (ZZ M i b (wT (Bk i * 2) (Bk i * 2))) - (4 * Bsh i + S M i fun L => lg (ζ L (wT (Bk i * 2) (Bk i * 2)))) ≤ Btr i 5
  simp only [S, av, pow_one] at a2 a4 a5 s4 s5
  --> a2 : lg (ZZ M i b (wT (Bk i) (Bk i))) - (2 * Bsh i + (Bx i 0 * ((lg (ζ (M.rg (BR i 0) false) (wT (Bk i) (Bk i))) + 2 * lg (ζ (M.rg (BR i 0) true) (wT (Bk i) (Bk i)))) / 3) + Bx i 1 * ((lg (ζ (M.rg (BR i 1) false) (wT (Bk i) (Bk i))) + 2 * lg (ζ (M.rg (BR i 1) true) (wT (Bk i) (Bk i)))) / 3))) ≤ Btr i 2
  --> a4 : -Btr i 4 ≤ … - (3 * Bsh i + (Bx i 0 * ((lg (ζ (M.rg (BR i 0) false) (wT (Bk i) (Bk i * 2))) + 2 * lg (ζ (M.rg (BR i 0) true) (wT (Bk i) (Bk i * 2)))) / 3) + Bx i 1 * ((lg (ζ (M.rg (BR i 1) false) (wT (Bk i) (Bk i * 2))) + 2 * lg (ζ (M.rg (BR i 1) true) (wT (Bk i) (Bk i * 2)))) / 3)))
  have r : av (ZZ M i b (wT (Bk i) (Bk i))) / av (ZZ M i b (wT (Bk i * 2) (Bk i * 2))) ≤ Brho i := by
    grw [n1, ← exp_lg t5.pos, div_right_comm, ← exp_sub, Brho]
    --> ⊢ rexp (lg (ZZ M i b (wT (Bk i) (Bk i))) - lg …) / Bw i ≤ rexp (Btr i 2 + Btr i 5 + Bsum i 5 0 - 2 * Bsh i) / Bw i
    gcongr exp ?_ / _
    --> ⊢ lg (ZZ M i b (wT (Bk i) (Bk i))) - … ≤ Btr i 2 + Btr i 5 + Bsum i 5 0 - 2 * Bsh i
    linear_combination a2 + a5.1 + s5
  have r0 := (div_pos p2 p5).le.trans r
  --> r0 : 0 ≤ Brho i
  have e2 := (abs_nonneg _).trans (u.one b); have e4 := (abs_nonneg _).trans (t4.one b); have e5 := (abs_nonneg _).trans (t5.one b)
  --> e2 : 0 ≤ Btr i 2;  e4 : 0 ≤ Btr i 4;  e5 : 0 ≤ Btr i 5
  have s : 0 < slack M i := exp_pos _
  have c0 (k) : 0 ≤ dv (ZZ M i b (wT k k)) := dv_T ▸ sq_nonneg _
  have E := gram_le (A := Btr i 2 + Btr i 5 + 2 * Btr i 4 + Bsum i 4 1 / slack M i) u.pos (c0 _) t5.pos (c0 _) t4.pos (by positivity)
    (by linear_combination a2 + 2 * a4 + a5.2 + (le_div_iff₀' s).2 s4)
  have c3 := (dv_T.trans_le (pow_le_pow_left₀ qq_nonneg ((qq_mul le_rfl two_pos).trans (dv_T.ge.trans c2)) 2))
  --> c3 : dv (Z (M.rg i b) (base M i) (wT (Bk i * 2) (Bk i * 2))) ≤ (Bt i * Bcc i 1) ^ 2
  replace E := E.trans (e.trans' (add_le_add_three ?_ ?_ (mul_le_mul r c3 (c0 _) r0)))
  rotate_left
  --> ⊢ av (ZZ M i b (wT (Bk i) (Bk i))) * (Btr i 2 + Btr i 5 + 2 * Btr i 4 + Bsum i 4 1 / slack M i) ≤ Bt i * (Btr i 2 + Btr i 5 + 2 * Btr i 4 + Bsum i 4 1)
  · linear_combination (Btr i 2 + Btr i 5 + 2 * Btr i 4) * n3 + Bsum i 4 1 * (div_le_iff₀' s).2 n2
  --> ⊢ 2 * dv (ZZ M i b (wT (Bk i) (Bk i))) * (dv (ZZ M i b (wT (Bk i) (Bk i))) / av (ZZ M i b (wT (Bk i) (Bk i)))) ≤ 2 * (Bt i * Bcc i 1) * Bcc i 0
  · linear_combination 2 * mul_le_mul c2 ((div_le_iff₀' p2).2 c1) (div_nonneg (c0 _) p2.le) ((c0 _).trans c2)
  --> E : av (ZZ M i b (wT (Bk i) (Bk i))) - av (ZZ M i b (wT (Bk i) (Bk i * 2))) ^ 2 / av (ZZ M i b (wT (Bk i * 2) (Bk i * 2))) ≤ (BV i 0 * (1 - √(Brho i) * BV i 0)) ^ 2
  simp only [av_two k0, av_two k2, av_T k0 k2, Y_mul] at E r p4 p5
  --> E : ‖Y (M.rg i b) (base M i) (Bk i)‖ ^ 2 - inner ℝ (Y (M.rg i b) (base M i) (Bk i)) (Y (M.rg i b) (base M i) (Bk i) ^ 2) ^ 2 / ‖Y (M.rg i b) (base M i) (Bk i) ^ 2‖ ^ 2 ≤ …
  --> r : ‖Y (M.rg i b) (base M i) (Bk i)‖ ^ 2 / ‖Y (M.rg i b) (base M i) (Bk i) ^ 2‖ ^ 2 ≤ Brho i
  --> p4 : 0 < inner ℝ (Y (M.rg i b) (base M i) (Bk i)) (Y (M.rg i b) (base M i) (Bk i) ^ 2)
  --> p5 : 0 < ‖Y (M.rg i b) (base M i) (Bk i) ^ 2‖ ^ 2
  refine (h.low b).flat (div_pos p4 p5) (le_sqrt_of_sq_le (r.trans' ?_)) g
    (le_of_pow_le_pow_left₀ two_ne_zero (mul_nonneg (h.has.v0 0) g.le) (E.trans_eq' ?_)) (l.trans_le' ?_)
  --> ⊢ (inner ℝ (Y (M.rg i b) (base M i) (Bk i)) (Y (M.rg i b) (base M i) (Bk i) ^ 2) / ‖Y (M.rg i b) (base M i) (Bk i) ^ 2‖ ^ 2) ^ 2 ≤ ‖Y (M.rg i b) (base M i) (Bk i)‖ ^ 2 / ‖Y (M.rg i b) (base M i) (Bk i) ^ 2‖ ^ 2
  · grw [real_inner_le_norm, div_pow, mul_pow, pow_two (_ ^ 2), mul_div_mul_right _ _ p5.ne']
  --> ⊢ ‖Y (M.rg i b) (base M i) (Bk i)‖ ^ 2 - inner ℝ (Y (M.rg i b) (base M i) (Bk i)) (Y (M.rg i b) (base M i) (Bk i) ^ 2) ^ 2 / ‖Y (M.rg i b) (base M i) (Bk i) ^ 2‖ ^ 2 = ‖Y (M.rg i b) (base M i) (Bk i) - (inner ℝ (Y (M.rg i b) (base M i) (Bk i)) (Y (M.rg i b) (base M i) (Bk i) ^ 2) / ‖Y (M.rg i b) (base M i) (Bk i) ^ 2‖ ^ 2) • Y (M.rg i b) (base M i) (Bk i) ^ 2‖ ^ 2
  · rw [norm_sub_sq_real, real_inner_smul_right, norm_smul_of_nonneg (div_pos p4 p5).le, mul_pow]
    --> ⊢ … = ‖Y (M.rg i b) (base M i) (Bk i)‖ ^ 2 - 2 * (… / … * inner ℝ (Y (M.rg i b) (base M i) (Bk i)) (Y (M.rg i b) (base M i) (Bk i) ^ 2)) + (inner ℝ (Y (M.rg i b) (base M i) (Bk i)) (Y (M.rg i b) (base M i) (Bk i) ^ 2) / ‖Y (M.rg i b) (base M i) (Bk i) ^ 2‖ ^ 2) ^ 2 * ‖Y (M.rg i b) (base M i) (Bk i) ^ 2‖ ^ 2
    generalize ‖Y _ _ _ ^ 2‖ ^ 2 = x at p5
    --> x : ℝ;  p5 : 0 < x  ⊢ … - … / x = … - 2 * (… / x * …) + (… / x) ^ 2 * x
    field
  --> ⊢ √(Brho i) ^ 2 * ((Y (M.rg i b) (base M i) (Bk i) ^ 2).trace + 2 * BV i 0 ^ 2) ≤ Brho i * (rexp (Btr i 6 + Bsum i 6 0 + 2 * Bsh i) + 2 * BV i 0 ^ 2)
  · rw [sq_sqrt r0]; gcongr _ * (?_ + _); /-> ⊢ (Y (M.rg i b) (base M i) (Bk i) ^ 2).trace ≤ rexp (Btr i 6 + Bsum i 6 0 + 2 * Bsh i) -/ exact z
end Norm
end
end Boot
end

section -- Z.B2.Seed
keep_only … (247 numbers) 
/-! Boxes, and the first gaps. -/
namespace Boot
open Matrix Real Numerics
open scoped Matrix.Norms.Frobenius
noncomputable section
attribute [local irreducible] BR BV Bbox
set_option maxHeartbeats 400000
abbrev Fact0 := 2 ≤ Bn0 ∧ Bstart (BI 7) (BI 2) Btau = 1 ∧ Bstart (BI 8) (BI 3) ((3 * Btau - √(BI 0) ^ (Bn0 - 2) * BI 2) / 2) = 1
variable {M : World} {i j m : ℕ} {x0 x1 h0 h1 : ℝ}
lemma var_nonneg : 0 ≤ Var M j := by unfold Var av; /-> ⊢ 0 ≤ if j = 0 then ((fun a => lam (M.ring (wT 1 1) a) ^ 2) false + 2 * (fun a => lam (M.ring (wT 1 1) a) ^ 2) true) / 3 else max |log (tt (M.rg j false) (Bk j))| |log (tt (M.rg j true) (Bk j))| -/ positivity
theorem Start.init (s : Start M Bn0 BI) : Fact0 → Init M := fun ⟨n2, a, b⟩ => by
  --> ⊢ Init M
  have k {L l h t} (ok : Bstart l h t = 1) (x : av (z0 L) ≤ h) (y : t ≤ av (zz L (wP Bn0))) : 0 < l ∧ 3 * h ≤ 4 * l ∧ l ≤ lam L ^ 2 :=
    let ⟨l0, _, a, b⟩ := flag ok
    ⟨l0, a, seed l0 (sqrt_nonneg _) (ratio_lt l0 a).le n2 (x.trans (le_ratio l0)) (b.trans_le y)⟩
  replace a := k a s.H0 (s.power n2).1
  --> a : 0 < BI 7 ∧ 3 * BI 2 ≤ 4 * BI 7 ∧ BI 7 ≤ lam (M.ring (wT 1 1) false) ^ 2
  exact ⟨s, a, k b s.H1 ((s.power n2).2 (lam_pos a.1 a.2.2))⟩
lemma valid (h : Bvalid i = 1) : (wd i).Ok := by
  obtain ⟨a, ⟨s, b⟩ | ⟨s, b⟩ | ⟨s, b⟩⟩ := flag h <;> rw [wd]
  --> a : 0 < Ba i;  s : Bs i < 2;  b : Bb i = 0  ⊢ { s := Bs i, a := Ba i, b := Bb i }.Ok
  · rw [b]; interval_cases Bs i; /-> s : 0 < 2  ⊢ { s := 0, a := Ba i, b := 0 }.Ok -/ exacts [.P a, .Q a]
  --> a : 0 < Ba i;  s : Bs i = 2;  b : 0 < Bb i  ⊢ { s := Bs i, a := Ba i, b := Bb i }.Ok
  exacts [s ▸ .T a b, s ▸ b ▸ .F a]
lemma unit (h : Bunit i j m = 1) : M.rg i = M.rg j ∧ Bk i * m = Bk j := (flag h).imp_left fun h => congrArg M.ring (same h)
keep_only … (196 numbers)  in
theorem Init.leaf (s : Init M) (box : In M i) (X0 : 0 < BX) (ok : Bitem i = 1) (h : Bleaf i x0 x1 h0 h1 = 1) (l : BI 7 ≤ x0 ∧ h1 ≤ BI 2)
    (a : x0 ≤ lam (M.ring (wT 1 1) false) ^ 2) (b : lam (M.ring (wT 1 1) false) ^ 2 ≤ x1)
    (c : h0 ≤ av (z0 (M.ring (wT 1 1) false))) (d : av (z0 (M.ring (wT 1 1) false)) ≤ h1) : Abs M i := by
  obtain ⟨ok, e1, e2, -⟩ := flag ok
  --> ok : Bvalid i = 1;  e1 : Bs i ≠ 2 ∨ Ba i = Bb i;  e2 : 2 < Bn i
  replace ok := valid ok
  --> ok : (wd i).Ok
  obtain ⟨p0, k0, l0⟩ := s.l0
  --> p0 : 0 < BI 7;  k0 : 3 * BI 2 ≤ 4 * BI 7;  l0 : BI 7 ≤ lam (M.ring (wT 1 1) false) ^ 2
  obtain ⟨p1, k1, l1⟩ := s.l1
  --> p1 : 0 < BI 8;  k1 : 3 * BI 3 ≤ 4 * BI 8;  l1 : BI 8 ≤ lam (M.ring (wT 1 1) true) ^ 2
  have p := Bool.forall_bool (p := fun a => 0 < lam (M.ring _ a)).2 ⟨lam_pos p0 l0, lam_pos p1 l1⟩
  --> p : ∀ (b : Bool), 0 < lam (M.ring (wT 1 1) b)
  obtain ⟨lo, hi⟩ := box 0 X0
  --> lo : Bbox i (2 * 0) ≤ Var M 0;  hi : Bbox i (2 * 0 + 1) * Var M 0 ≤ 1
  simp only [Var, if_true, mul_zero, zero_add] at lo hi
  --> lo : Bbox i 0 ≤ av fun a => lam (M.ring (wT 1 1) a) ^ 2
  --> hi : (Bbox i 1 * av fun a => lam (M.ring (wT 1 1) a) ^ 2) ≤ 1
  have L0 := av_pos fun a => pow_pos (p a) 2
  --> L0 : 0 < av fun a => lam (M.ring (wT 1 1) a) ^ 2
  have L1 := L0.trans_le (s.L p)
  --> L1 : 0 < BI 1
  replace hi := (max_mul_of_nonneg _ (1 / BI 1) L0.le).trans_le (max_le hi (by grw [s.L p, one_div_mul_cancel L1.ne']))
  --> hi : (max (Bbox i 1) (1 / BI 1) * av fun a => lam (M.ring (wT 1 1) a) ^ 2) ≤ 1
  rw [← le_div_iff₀' (by positivity)] at hi
  --> hi : (av fun a => lam (M.ring (wT 1 1) a) ^ 2) ≤ 1 / max (Bbox i 1) (1 / BI 1)
  have H := s.H
  --> H : (av fun a => av (z0 (M.ring (wT 1 1) a))) ≤ BI 3
  rw [av] at H lo hi
  --> lo : Bbox i 0 ≤ (lam (M.ring (wT 1 1) false) ^ 2 + 2 * lam (M.ring (wT 1 1) true) ^ 2) / 3
  --> hi : (lam (M.ring (wT 1 1) false) ^ 2 + 2 * lam (M.ring (wT 1 1) true) ^ 2) / 3 ≤ 1 / max (Bbox i 1) (1 / BI 1)
  --> H : (av (z0 (M.ring (wT 1 1) false)) + 2 * av (z0 (M.ring (wT 1 1) true))) / 3 ≤ BI 3
  have hl := max_le (b := (3 * Bbox i 0 - x1) / 2) l1 (by linarith only [lo, b])
  --> hl : max (BI 8) ((3 * Bbox i 0 - x1) / 2) ≤ lam (M.ring (wT 1 1) true) ^ 2
  have hh := le_min (b := (3 * BI 3 - h0) / 2) s.H1 (by linarith only [H, c])
  --> hh : av (z0 (M.ring (wT 1 1) true)) ≤ min (BI 3) ((3 * BI 3 - h0) / 2)
  have hm := le_min (b := (3 / max (Bbox i 1) (1 / BI 1) - x0) / 2) ((lam_le (p _)).trans hh) (by linear_combination (3 * hi + a) / 2)
  --> hm : lam (M.ring (wT 1 1) true) ^ 2 ≤ min (min (BI 3) ((3 * BI 3 - h0) / 2)) ((3 / max (Bbox i 1) (1 / BI 1) - x0) / 2)
  have t := Start.twists.ge.trans (sub_le_sub d (hl.trans (lam_le (p _))))
  --> t : dv (z0 (M.ring (wT 1 1) false)) + 2 * dv (z0 (M.ring (wT 1 1) true)) ≤ h1 - max (BI 8) ((3 * Bbox i 0 - x1) / 2)
  have u := absolute (p0.trans_le l.1) a b d (by grw [l.2, k0, l.1]) (t.trans' (by simpa using dv_z0 _)) ok ⟨e1, e2⟩
  have v := absolute (lt_max_of_lt_left p1) hl hm hh (by grw [min_le_left, k1, ← le_max_left])
    ((le_div_iff₀' two_pos).2 (t.trans' (by simpa using dv_z0 _))) ok ⟨e1, e2⟩
  obtain ⟨x, y, z⟩ := ((flag h).resolve_left (a.trans ((lam_le (p _)).trans d)).not_gt).resolve_left (hl.trans hm).not_gt
  --> x : Bup i x0 x1 h1 √(h1 - max (BI 8) ((3 * Bbox i 0 - x1) / 2)) ≤ BV i 2
  --> y : Bup i x0 x1 h1 √(h1 - max (BI 8) ((3 * Bbox i 0 - x1) / 2)) + 2 * Bup i (max (BI 8) ((3 * Bbox i 0 - x1) / 2)) (min (min (BI 3) ((3 * BI 3 - h0) / 2)) ((3 / max (Bbox i 1) (1 / BI 1) - x0) / 2)) (min (BI 3) ((3 * BI 3 - h0) / 2)) √((h1 - max (BI 8) ((3 * Bbox i 0 - x1) / 2)) / 2) ≤ 3 * BV i 0
  --> z : Bup i x0 x1 h1 √(h1 - max (BI 8) ((3 * Bbox i 0 - x1) / 2)) - (√(max (BI 8) ((3 * Bbox i 0 - x1) / 2)) ^ Bn i * (1 - Bdd i (√(min (BI 3) ((3 * BI 3 - h0) / 2) / max (BI 8) ((3 * Bbox i 0 - x1) / 2) - 1) ^ Bn i)) - 2 * √((h1 - max (BI 8) ((3 * Bbox i 0 - x1) / 2)) / 2) ^ Bn i) ≤ 3 * BV i 1
  refine ⟨e1, fun b => ?_⟩
  --> b : Bool  ⊢ av (z0 (M.rg i b)) ≤ BV i 0 ∧ dv (z0 (M.rg i b)) ≤ BV i 1 ∧ z0 (M.rg i b) false ≤ BV i 2
  simp only [av, dv, z0, M.dual ok0 ok, div_le_iff₀' (three_pos (α := ℝ))]
  --> ⊢ zz (M.ring (wT 1 1) false) (wd i) b + 2 * zz (M.ring (wT 1 1) true) (wd i) b ≤ 3 * BV i 0 ∧ zz (M.ring (wT 1 1) false) (wd i) b - zz (M.ring (wT 1 1) true) (wd i) b ≤ 3 * BV i 1 ∧ zz (M.ring (wT 1 1) false) (wd i) b ≤ BV i 2
  exact ⟨(add_le_add (u b).1 (mul_le_mul_of_nonneg_left (v b).1 zero_le_two)).trans y, (sub_le_sub (u b).1 (v b).2).trans z, (u b).1.trans x⟩
keep_only … (116 numbers)  in
theorem Init.item (s : Init M) (box : In M i) (X0 : 0 < BX) (ok : Bitem i = 1) : Abs M i := by
  have leaf {x0 x1 h0 h1} := @s.leaf _ _ x0 x1 h0 h1 box X0 ok
  --> leaf : ∀ {x0 x1 h0 h1 : ℝ}, Bleaf i x0 x1 h0 h1 = 1 → BI 7 ≤ x0 ∧ h1 ≤ BI 2 → x0 ≤ lam (M.ring (wT 1 1) false) ^ 2 → lam (M.ring (wT 1 1) false) ^ 2 ≤ x1 → h0 ≤ av (z0 (M.ring (wT 1 1) false)) → av (z0 (M.ring (wT 1 1) false)) ≤ h1 → Abs M i
  obtain ⟨p, -, a⟩ := s.l0
  --> p : 0 < BI 7;  a : BI 7 ≤ lam (M.ring (wT 1 1) false) ^ 2
  have b := s.L0 (lam_pos p a)
  --> b : lam (M.ring (wT 1 1) false) ^ 2 ≤ BI 0
  have c := a.trans (lam_le (lam_pos p a))
  --> c : BI 7 ≤ av (z0 (M.ring (wT 1 1) false))
  have d := s.H0
  --> d : av (z0 (M.ring (wT 1 1) false)) ≤ BI 2
  generalize lam _ ^ 2 = x, av _ = y at leaf a b c d
  --> x y : ℝ
  --> leaf : ∀ {x0 x1 h0 h1 : ℝ}, Bleaf i x0 x1 h0 h1 = 1 → BI 7 ≤ x0 ∧ h1 ≤ BI 2 → x0 ≤ x → x ≤ x1 → h0 ≤ y → y ≤ h1 → Abs M i
  --> a : BI 7 ≤ x;  b : x ≤ BI 0;  c : BI 7 ≤ y;  d : y ≤ BI 2
  suffices ∀ n {x0 x1 h0 h1}, Bcell i n x0 x1 h0 h1 = 1 → BI 7 ≤ x0 ∧ h1 ≤ BI 2 → x0 ≤ x → x ≤ x1 → h0 ≤ y → y ≤ h1 → Abs M i from
    this _ (flag ok).2.2.2 ⟨le_rfl, le_rfl⟩ a b c d
  --> ⊢ ∀ (n : ℕ) {x0 x1 h0 h1 : ℝ}, Bcell i n x0 x1 h0 h1 = 1 → BI 7 ≤ x0 ∧ h1 ≤ BI 2 → x0 ≤ x → x ≤ x1 → h0 ≤ y → y ≤ h1 → Abs M i
  intro n
  --> n : ℕ  ⊢ ∀ {x0 x1 h0 h1 : ℝ}, …
  induction n with (intro x0 x1 h0 h1 h l a b c d; rw [Bcell] at h)
  --> x0 x1 h0 h1 : ℝ
  --> h : (if 0 = 0 then 0 else if Bleaf i x0 x1 h0 h1 = 1 then 1 else if BR i 15 < 0 ∨ 0 % 2 = 0 then Bcell i (0 - 1) x0 ((x0 + x1) / 2) h0 h1 * Bcell i (0 - 1) ((x0 + x1) / 2) x1 h0 h1 else Bcell i (0 - 1) x0 x1 h0 ((h0 + h1) / 2) * Bcell i (0 - 1) x0 x1 ((h0 + h1) / 2) h1) = 1
  --> l : BI 7 ≤ x0 ∧ h1 ≤ BI 2;  a : x0 ≤ x;  b : x ≤ x1;  c : h0 ≤ y;  d : y ≤ h1
  | zero => simp at h
  | succ n ih =>
    --> ih : ∀ {x0 x1 h0 h1 : ℝ}, Bcell i n x0 x1 h0 h1 = 1 → BI 7 ≤ x0 ∧ h1 ≤ BI 2 → x0 ≤ x → x ≤ x1 → h0 ≤ y → y ≤ h1 → Abs M i
    --> x0 x1 h0 h1 : ℝ
    --> h : (if n + 1 = 0 then 0 else if Bleaf i x0 x1 h0 h1 = 1 then 1 else if BR i 15 < n + 1 ∨ (n + 1) % 2 = 0 then Bcell i (n + 1 - 1) x0 ((x0 + x1) / 2) h0 h1 * Bcell i (n + 1 - 1) ((x0 + x1) / 2) x1 h0 h1 else Bcell i (n + 1 - 1) x0 x1 h0 ((h0 + h1) / 2) * Bcell i (n + 1 - 1) x0 x1 ((h0 + h1) / 2) h1) = 1
    --> l : BI 7 ≤ x0 ∧ h1 ≤ BI 2;  a : x0 ≤ x;  b : x ≤ x1;  c : h0 ≤ y;  d : y ≤ h1
    rw [if_neg n.succ_ne_zero] at h
    --> h : (if Bleaf i x0 x1 h0 h1 = 1 then 1 else …) = 1
    split_ifs at h with k
    --> k : Bleaf i x0 x1 h0 h1 = 1;  h : 1 = 1
    · exact leaf k l a b c d
    --> k : ¬Bleaf i x0 x1 h0 h1 = 1;  h✝ : BR i 15 < n + 1 ∨ (n + 1) % 2 = 0
    --> h : Bcell i (n + 1 - 1) x0 ((x0 + x1) / 2) h0 h1 * Bcell i (n + 1 - 1) ((x0 + x1) / 2) x1 h0 h1 = 1
    all_goals rw [mul_eq_one] at h
    --> h : Bcell i (n + 1 - 1) x0 ((x0 + x1) / 2) h0 h1 = 1 ∧ Bcell i (n + 1 - 1) ((x0 + x1) / 2) x1 h0 h1 = 1
    · exact (le_total x _).elim (ih h.1 l a · c d) (ih h.2 ⟨by linarith only [l, a, b], l.2⟩ · b c d)
    --> h✝ : ¬(BR i 15 < n + 1 ∨ (n + 1) % 2 = 0)
    --> h : Bcell i (n + 1 - 1) x0 x1 h0 ((h0 + h1) / 2) = 1 ∧ Bcell i (n + 1 - 1) x0 x1 ((h0 + h1) / 2) h1 = 1
    · exact (le_total y _).elim (ih h.1 ⟨l.1, by linarith only [l, c, d]⟩ a b c) (ih h.2 l a b · d)
lemma Has.slope (h : Good M j) (k : Bhas j i 7 = 1) : |(av fun b => ell (M.rg i b)) - Bn i * Bcentre| ≤ BV j 7 := by
  rw [World.rg, ← wd_n, ← same (flag k).1]; /-> ⊢ |(av fun b => ell (M.ring (wd j) b)) - ↑(wd j).n * Bcentre| ≤ BV j 7 -/ exact (h.get 7) (flag k).2
keep_only … (100 numbers)  in
lemma Has.twists (h : Good M j) (k : Bslope j i = 1) (b) : |ell (M.rg i b) - Bn i * Bcentre| ≤ BV j 7 + BV j 5 := by
  obtain ⟨a, k⟩ := flag k
  --> a : Bhas j i 7 = 1;  k : Bhas j i 5 = 1
  replace a := h.slope a
  --> a : |(av fun b => ell (M.rg i b)) - ↑(Bn i) * Bcentre| ≤ BV j 7
  have s := (h.get 5) (flag k).2
  --> s : |ell (M.rg j false) - ell (M.rg j true)| ≤ BV j 5
  rw [World.rg, same (flag k).1] at s
  --> s : |ell (M.ring (wd i) false) - ell (M.ring (wd i) true)| ≤ BV j 5
  simp only [abs_le, av] at a s ⊢
  --> a : -BV j 7 ≤ (ell (M.rg i false) + 2 * ell (M.rg i true)) / 3 - ↑(Bn i) * Bcentre ∧ (ell (M.rg i false) + 2 * ell (M.rg i true)) / 3 - ↑(Bn i) * Bcentre ≤ BV j 7
  --> s : -BV j 5 ≤ … ∧ ell (M.ring (wd i) false) - ell (M.ring (wd i) true) ≤ BV j 5
  --> ⊢ -(BV j 7 + BV j 5) ≤ ell (M.rg i b) - ↑(Bn i) * Bcentre ∧ ell (M.rg i b) - ↑(Bn i) * Bcentre ≤ BV j 7 + BV j 5
  cases b <;> constructor <;> linarith only [a, s]
lemma Has.lo (h : Good M j) (b) : Blo j ≤ tt (M.rg j b) (Bk j) := have t := (h.gap b).f.one_le
  max_le ((lt_or_ge _ _).elim ((h.get 11) · b) fun l => t.trans' (by linarith only [l])) t
lemma Has.below (h : Good M j) (ok : (wd i).Ok) (f : Bfits (Bk j) (Ba i) (Bb i) = 1) (w : Bs i ≠ 2 ∨ Ba i = Bb i) (a b) :
    Bbelow i j ≤ ζ (M.rg j a) (wd i) b := by
  obtain ⟨v, ok, n2, e, f⟩ := fits ok f
  --> v : W;  ok : v.Ok;  n2 : 2 ≤ v.n;  e : wd i = W.mul (Bk j) v
  --> f : (wd i).s = v.s ∧ (wd i).a / Bk j = v.a ∧ (wd i).b / Bk j = v.b ∧ (wd i).n / Bk j = v.n
  rw [wd_n] at f
  --> f : (wd i).s = v.s ∧ (wd i).a / Bk j = v.a ∧ (wd i).b / Bk j = v.b ∧ Bn i / Bk j = v.n
  simp only [wd] at f
  --> f : Bs i = v.s ∧ Ba i / Bk j = v.a ∧ Bb i / Bk j = v.b ∧ Bn i / Bk j = v.n
  have q := h.gap a
  --> q : Gap (M.rg j a) (Bk j) (BV j 0) (BV j 3) (rexp (BV j 2))
  have x := q.f.below q.hd q.d1 q.r0 (h.lo a) ok (w.imp (by simp only [f, imp_self]) (by simp +contextual only [← f.2.1, ← f.2.2.1, implies_true])) n2
  --> x : √(1 + (√(Blo j - 1 - BV j 0 ^ 2) * if v.a = 1 then 1 else 1 - BV j 0) ^ 2) ^ v.s * (1 - few v (BV j 0 ^ v.n)) ≤ (v.mat (X (M.rg j a) (Bk j)) (M.rg j a).R).trace
  simp only [Bbelow, Bdd, Bpow, f, e]
  --> ⊢ √(1 + (√(Blo j - 1 - BV j 0 ^ 2) * if v.a = 1 then 1 else 1 - BV j 0) ^ 2) ^ v.s * (1 - if v.s < 2 then BV j 0 ^ v.n else 0) - 2 * BV j 3 ^ v.n ≤ ζ (M.rg j a) (W.mul (Bk j) v) b
  exact (sub_le_sub_right (x.trans (av_Z ok q.k0).ge) _).trans (sub_le_of_abs_sub_le_left (sub_av (dv_Z ok q.hq n2) b))
namespace Ctx
variable (h : Ctx M i)
include h
lemma range (k : Bvar i = 1) : let x := max |log (tt (M.rg i false) (Bk i))| |log (tt (M.rg i true) (Bk i))|
    Bbox i (2 * BR i 15) ≤ x ∧ Bbox i (2 * BR i 15 + 1) * x ≤ 1 := by
  obtain ⟨a, b⟩ := unit (flag k).2
  --> a : World.rg ?m.46 (BR i 15) = World.rg ?m.46 i;  b : Bk (BR i 15) * 1 = Bk i
  have := h.box _ h.var
  --> this : Bbox i (2 * BR i 15) ≤ Var M (BR i 15) ∧ Bbox i (2 * BR i 15 + 1) * Var M (BR i 15) ≤ 1
  rwa [Var, if_neg (flag k).1, a, ← mul_one (Bk _), b] at this
keep_only … (99 numbers)  in
lemma lo (g : Has M i 11) (k : Bvar i = 1) (l : BV i 6 < 1000000000) (b) : exp (Bbox i (2 * BR i 15) - BV i 6) ≤ tt (M.rg i b) (Bk i) := by
  have t (b) := (g.gap b).f.one_le
  --> t : ∀ (b : Bool), 1 ≤ ‖X (M.rg i b) (Bk i)‖ ^ 2
  have a := (h.range k).1
  --> a : Bbox i (2 * BR i 15) ≤ max |log (tt (M.rg i false) (Bk i))| |log (tt (M.rg i true) (Bk i))|
  have d := abs_le.1 ((g.get 6) l)
  --> d : (-BV i 6 ≤ gp fun b => tt (M.rg i b) (Bk i)) ∧ (gp fun b => tt (M.rg i b) (Bk i)) ≤ BV i 6
  simp only [abs_of_nonneg (log_nonneg (t _)), le_max_iff, gp] at a d
  --> d : -BV i 6 ≤ log (tt (M.rg i false) (Bk i)) - log (tt (M.rg i true) (Bk i)) ∧ log (tt (M.rg i false) (Bk i)) - log (tt (M.rg i true) (Bk i)) ≤ BV i 6
  --> a : Bbox i (2 * BR i 15) ≤ log (‖X (M.rg i false) (Bk i)‖ ^ 2) ∨ Bbox i (2 * BR i 15) ≤ log (‖X (M.rg i true) (Bk i)‖ ^ 2)
  rw [← le_log_iff_exp_le (one_pos.trans_le (t b))]
  --> ⊢ Bbox i (2 * BR i 15) - BV i 6 ≤ log (‖X (M.rg i b) (Bk i)‖ ^ 2)
  cases b <;> obtain a | a := a <;> linarith only [a, d]
lemma item (k : Bsame (BR i 8) i = 1) (b) : av (z0 (M.rg i b)) ≤ BV (BR i 8) 0 ∧ dv (z0 (M.rg i b)) ≤ BV (BR i 8) 1 ∧
    z0 (M.rg i b) false ≤ BV (BR i 8) 2 := by rw [World.rg, ← same k]; /-> ⊢ av (z0 (M.ring (wd (BR i 8)) b)) ≤ BV (BR i 8) 0 ∧ dv (z0 (M.ring (wd (BR i 8)) b)) ≤ BV (BR i 8) 1 ∧ z0 (M.ring (wd (BR i 8)) b) false ≤ BV (BR i 8) 2 -/ exact h.abs.2 b
keep_only … (190 numbers)  in
theorem seed (g : Has M i m) (ok : Bseed i = 1) (b) : (0 < lam (M.rg i b) ∧ ‖rest (M.rg i b) (Bk i)‖ ≤ BV i 0) ∧
    tt (M.rg i b) (Bk i) ≤ 1 + BV i 0 ^ 2 ∧
    qq (M.rg i b) (ell (M.rg i b)) (Bk i) ^ 2 * Bl i ≤ min (BV (BR i 8) 1) ((BV (BR i 8) 2 - Bl i) / 2) := by
  obtain ⟨k, w, l0, ok⟩ := flag ok
  --> k : Bk i = 1;  w : Bsame (BR i 8) i = 1;  l0 : 0 < Bl i
  --> ok : i = BA ∧ Bis i 0 Bn0 0 = 1 ∧ Bl i ≤ Btau ∨ i ≠ BA ∧ Bplain (BR i 0) = 1 ∧ 2 ≤ Bn (BR i 0) ∧ Bfits (Bk (BR i 0)) (Ba i) (Bb i) = 1 ∧ Bhas (BR i 1) (BR i 0) 7 = 1 ∧ √(Bl i) ^ Bn (BR i 0) * (1 + BV i 0 ^ Bn (BR i 0)) * rexp (↑(Bn i) * (BV (BR i 1) 7 - ↑(Bn (BR i 0)) * Bcentre)) < Bbelow i (BR i 0)
  obtain ⟨N, C, Z⟩ := h.item w b
  --> N : av (z0 (M.rg i b)) ≤ BV (BR i 8) 0;  C : dv (z0 (M.rg i b)) ≤ BV (BR i 8) 1
  --> Z : z0 (M.rg i b) false ≤ BV (BR i 8) 2
  replace N : _ ≤ Bl i * (1 + BV i 0 ^ 2) := N.trans (div_mul_cancel₀ _ (by positivity)).ge
  --> N : av (z0 (M.rg i b)) ≤ Bl i * (1 + BV i 0 ^ 2)
  suffices l : Bl i ≤ lam (M.rg i b) ^ 2 by
    --> l : Bl i ≤ lam (M.rg i b) ^ 2
    obtain ⟨t, d⟩ := seed_gap l0 l (g.v0 0) N
    --> t : tt (M.rg i b) 1 ≤ 1 + BV i 0 ^ 2;  d : ‖rest (M.rg i b) 1‖ ≤ BV i 0
    have p := lam_pos l0 l
    --> p : 0 < lam (M.rg i b)
    rw [k]
    --> ⊢ (0 < lam (M.rg i b) ∧ ‖rest (M.rg i b) 1‖ ≤ BV i 0) ∧ tt (M.rg i b) 1 ≤ 1 + BV i 0 ^ 2 ∧ qq (M.rg i b) (ell (M.rg i b)) 1 ^ 2 * Bl i ≤ …
    refine ⟨⟨p, d⟩, t, le_trans ?_ (le_min C (by linarith only [Z, l, lam_le p, eq_av (z0 (M.rg i b))]))⟩
    --> ⊢ qq (M.rg i b) (ell (M.rg i b)) 1 ^ 2 * Bl i ≤ dv (z0 (M.rg i b))
    grw [l, lam_qq p, mul_comm]
  obtain ⟨-, w, l⟩ | ⟨n, P, n2, f, e, l⟩ := ok
  --> ok : Bseed i = 1;  w : Bis i 0 Bn0 0 = 1;  l : Bl i ≤ Btau
  · rw [World.rg, is w]; /-> ⊢ Bl i ≤ lam (M.ring { s := 0, a := Bn0, b := 0 } b) ^ 2 -/ exact l.trans (h.tau b)
  --> ok : Bseed i = 1;  n : i ≠ BA;  P : Bplain (BR i 0) = 1;  n2 : 2 ≤ Bn (BR i 0)
  --> f : Bfits (Bk (BR i 0)) (Ba i) (Bb i) = 1;  e : Bhas (BR i 1) (BR i 0) 7 = 1
  --> l : √(Bl i) ^ Bn (BR i 0) * (1 + BV i 0 ^ Bn (BR i 0)) * rexp (↑(Bn i) * (BV (BR i 1) 7 - ↑(Bn (BR i 0)) * Bcentre)) < Bbelow i (BR i 0)
  have p := h.refs n 0
  --> p : Good M (BR i 0)
  replace e := neg_le_of_abs_le ((h.refs n 1).slope e)
  --> e : -BV (BR i 1) 7 ≤ (av fun b => ell (M.rg (BR i 0) b)) - ↑(Bn (BR i 0)) * Bcentre
  have d0 := g.v0 0
  --> d0 : 0 ≤ BV i 0
  have β0 : 0 < Bbelow i (BR i 0) := l.trans_le' (by positivity)
  have β := p.below g.ok f (by simpa only [flag w] using h.abs.1)
  --> β : ∀ (a b : Bool), Bbelow i (BR i 0) ≤ ζ (M.rg (BR i 0) a) (wd i) b
  refine Boot.seed l0 d0 g.d1.le n2 N (((lt_div_iff₀ (exp_pos _)).2 l).trans_le ?_)
  --> ⊢ Bbelow i (BR i 0) / rexp (↑(Bn i) * (BV (BR i 1) 7 - ↑(Bn (BR i 0)) * Bcentre)) ≤ av (zz (M.rg i b) (wP (Bn (BR i 0))))
  replace e := (exp_le_exp (x := -(Bn i * (BV (BR i 1) 7 - Bn (BR i 0) * Bcentre))).2 ?_).trans (exp_av fun a => Bn i * ell (M.rg (BR i 0) a))
  swap; rw [av] at e ⊢; /-> e : -BV (BR i 1) 7 ≤ (ell (M.rg (BR i 0) false) + 2 * ell (M.rg (BR i 0) true)) / 3 - ↑(Bn (BR i 0)) * Bcentre  ⊢ -… ≤ (↑(Bn i) * ell (M.rg (BR i 0) false) + 2 * (↑(Bn i) * ell (M.rg (BR i 0) true))) / 3 -/ linear_combination (Bn i : ℝ) * e
  --> e : rexp (-(↑(Bn i) * (BV (BR i 1) 7 - ↑(Bn (BR i 0)) * Bcentre))) ≤ av fun a => rexp (↑(Bn i) * ell (M.rg (BR i 0) a))
  grw [← plain P, av, M.dual p.ok g.ok, M.dual p.ok g.ok, zz_eq, zz_eq, ← β, ← β, wd_n, div_eq_mul_inv, ← Real.exp_neg, e, av]
  --> ⊢ Bbelow i (BR i 0) * ((rexp (↑(Bn i) * ell (M.rg (BR i 0) false)) + 2 * rexp (↑(Bn i) * ell (M.rg (BR i 0) true))) / 3) ≤ (rexp (↑(Bn i) * ell (M.ring (wd (BR i 0)) false)) * Bbelow i (BR i 0) + 2 * (rexp (↑(Bn i) * ell (M.ring (wd (BR i 0)) true)) * Bbelow i (BR i 0))) / 3
  linarith only
end Ctx
end
end Boot
end

section -- B2.Modes
keep_only … (695 numbers) 
/-! Real power sums come from a sorted sequence of real eigenvalues and conjugate pairs, each with a parity. -/
namespace Boot
open Matrix Finset
open Mir (Loop)
open scoped Matrix.Norms.Frobenius ComplexConjugate
noncomputable section
def Spec (d : ℕ) (v : ℝ) (p : ℕ → ℕ → ℝ) := ∃ q x N, Modes d q x N ∧ ∀ h j, q h j = p h j / v ^ j ∨ h + j % 2 ≠ 0 ∧ q h j = -p h j / v ^ j
/-- The spectrum of `A` is `d + 1` copies of another. -/
def Copies {ι : Type} [Fintype ι] [DecidableEq ι] (d : ℕ) (A : Matrix ι ι ℂ) :=
  d < 2 ∧ ∃ B : Matrix ι ι ℂ, ‖A‖ ^ 2 = (d + 1) * ‖B‖ ^ 2 ∧ ∀ j > 0, trace (A ^ j : Matrix ι ι ℂ) = (d + 1) * trace (B ^ j : Matrix ι ι ℂ)
variable {κ : Type} {s : Finset κ} {v r t : ℝ} {p : ℕ → ℕ → ℝ} {d h j n N : ℕ} {x : ℕ → Mode}
keep_only … (179 numbers)  in
lemma partner {μ : κ → ℂ} (h : ∀ j ≥ 2, ∑ i ∈ s, (μ i ^ j).im = 0) {i} (hi : i ∈ s) (n : μ i ≠ 0) : ∃ k ∈ s, μ k = conj (μ i) := by
  have (T : Finset ℂ) : ∀ j ≥ 2, ∑ k ∈ s, conj (μ k) ^ j * ∏ z ∈ T, (conj (μ k) - z) = ∑ k ∈ s, μ k ^ j * ∏ z ∈ T, (μ k - z) := by
    induction T using Finset.induction with intro j l
    --> j : ℕ;  l : j ≥ 2
    --> ⊢ ∑ k ∈ s, (starRingEnd ℂ) (μ k) ^ j * ∏ z ∈ ∅, ((starRingEnd ℂ) (μ k) - z) = ∑ k ∈ s, μ k ^ j * ∏ z ∈ ∅, (μ k - z)
    | empty => simpa using Complex.conj_eq_iff_im.2 ((Complex.im_sum ..).trans (h j l))
    | insert z T n ih =>
      --> z : ℂ;  n : z ∉ T
      --> ih : ∀ j ≥ 2, ∑ k ∈ s, (starRingEnd ℂ) (μ k) ^ j * ∏ z ∈ T, ((starRingEnd ℂ) (μ k) - z) = ∑ k ∈ s, μ k ^ j * ∏ z ∈ T, (μ k - z)
      --> j : ℕ;  l : j ≥ 2
      --> ⊢ ∑ k ∈ s, (starRingEnd ℂ) (μ k) ^ j * ∏ z ∈ insert z T, ((starRingEnd ℂ) (μ k) - z) = ∑ k ∈ s, μ k ^ j * ∏ z ∈ insert z T, (μ k - z)
      have := congr($(ih (j + 1) (by omega)) - z * $(ih j l))
      --> this : ∑ k ∈ s, (starRingEnd ℂ) (μ k) ^ (j + 1) * ∏ z ∈ T, ((starRingEnd ℂ) (μ k) - z) - z * ∑ k ∈ s, (starRingEnd ℂ) (μ k) ^ j * ∏ z ∈ T, ((starRingEnd ℂ) (μ k) - z) = ∑ k ∈ s, μ k ^ (j + 1) * ∏ z ∈ T, (μ k - z) - z * ∑ k ∈ s, μ k ^ j * ∏ z ∈ T, (μ k - z)
      simp only [prod_insert n, Finset.mul_sum, ← sum_sub_distrib] at this ⊢
      --> this : ∑ x ∈ s, ((starRingEnd ℂ) (μ x) ^ (j + 1) * ∏ z ∈ T, ((starRingEnd ℂ) (μ x) - z) - z * ((starRingEnd ℂ) (μ x) ^ j * ∏ z ∈ T, ((starRingEnd ℂ) (μ x) - z))) = ∑ x ∈ s, (μ x ^ (j + 1) * ∏ z ∈ T, (μ x - z) - z * (μ x ^ j * ∏ z ∈ T, (μ x - z)))
      --> ⊢ ∑ x ∈ s, (starRingEnd ℂ) (μ x) ^ j * (((starRingEnd ℂ) (μ x) - z) * ∏ z ∈ T, ((starRingEnd ℂ) (μ x) - z)) = ∑ x ∈ s, μ x ^ j * ((μ x - z) * ∏ z ∈ T, (μ x - z))
      convert this using 2 <;> ring
  by_contra! c
  --> c : ∀ k ∈ s, μ k ≠ (starRingEnd ℂ) (μ i)  ⊢ False
  obtain ⟨U, hU⟩ : ∃ U : Finset ℂ, ∀ k ∈ s, μ k ∈ U ∧ conj (μ k) ∈ U :=
    ⟨_ ∪ _, fun k l => ⟨mem_union_left _ (mem_image_of_mem μ l), mem_union_right _ (mem_image_of_mem (conj ∘ μ) l)⟩⟩
  specialize this (U.erase (conj (μ i))) 2 le_rfl
  --> this : ∑ k ∈ s, (starRingEnd ℂ) (μ k) ^ 2 * ∏ z ∈ U.erase ((starRingEnd ℂ) (μ i)), ((starRingEnd ℂ) (μ k) - z) = ∑ k ∈ s, μ k ^ 2 * ∏ z ∈ U.erase ((starRingEnd ℂ) (μ i)), (μ k - z)
  have z {y} (a : y ∈ U) (b : y ≠ conj (μ i)) := mul_eq_zero_of_right (y ^ 2) (prod_eq_zero (f := (y - ·)) (mem_erase.2 ⟨b, a⟩) (sub_self y))
  --> z : ∀ {y : ℂ}, y ∈ U → y ≠ (starRingEnd ℂ) (μ i) → y ^ 2 * ∏ j ∈ U.erase ((starRingEnd ℂ) (μ i)), (y - j) = 0
  rw [sum_eq_zero fun k l => z (hU k l).1 (c k l), ← sum_filter_of_ne fun k l => not_imp_comm.1 (z (hU k l).2),
    sum_congr rfl fun k l => by rw [(mem_filter.1 l).2]] at this
  --> this : ∑ k ∈ s with (starRingEnd ℂ) (μ k) = (starRingEnd ℂ) (μ i), (starRingEnd ℂ) (μ i) ^ 2 * ∏ j ∈ U.erase ((starRingEnd ℂ) (μ i)), ((starRingEnd ℂ) (μ i) - j) = 0
  simp [prod_eq_zero_iff, sub_eq_zero, n] at this
  --> this : ∀ ⦃x : κ⦄, x ∈ s → ¬(starRingEnd ℂ) (μ x) = (starRingEnd ℂ) (μ i)
  exact this hi rfl
keep_only … (181 numbers)  in
lemma sorted (μ : κ → Mode) (s : Finset κ) (h : ∀ e, ∀ j ≥ 2, ∑ i ∈ s with (μ i).e = e, ((μ i).z ^ j).im = 0) :
    ∃ x : ℕ → Mode, ∃ N ≥ 7, (∀ r ≥ 0, (∀ i ∈ s, ‖(μ i).z‖ ≤ r) → ‖(x 0).z‖ ≤ r) ∧ (∀ k, ‖(x (k + 1)).z‖ ≤ ‖(x k).z‖) ∧
      ∀ f : Mode → ℝ, (f ⟨0, 0⟩ = 0 ∧ ∀ x, f ⟨conj x.z, x.e⟩ = f x) → ∑ k ∈ range N, (x k).pair * f (x k) = ∑ i ∈ s, f (μ i) := by
  classical
  induction s using Finset.strongInduction with | H s ih
  --> ih : ∀ t ⊂ s, (∀ (e j : ℕ), j ≥ 2 → ∑ i ∈ t with (μ i).e = e, ((μ i).z ^ j).im = 0) → ∃ x, ∃ N ≥ 7, (∀ r ≥ 0, (∀ i ∈ t, ‖(μ i).z‖ ≤ r) → ‖(x 0).z‖ ≤ r) ∧ (∀ (k : ℕ), ‖(x (k + 1)).z‖ ≤ ‖(x k).z‖) ∧ ∀ (f : Mode → ℝ), (f { z := 0, e := 0 } = 0 ∧ ∀ (x : Mode), f { z := (starRingEnd ℂ) x.z, e := x.e } = f x) → ∑ k ∈ range N, ↑(x k).pair * f (x k) = ∑ i ∈ t, f (μ i)
  obtain rfl | n := s.eq_empty_or_nonempty
  --> ih : ∀ t ⊂ ∅, (∀ (e j : ℕ), j ≥ 2 → ∑ i ∈ t with (μ i).e = e, ((μ i).z ^ j).im = 0) → ∃ x, ∃ N ≥ 7, (∀ r ≥ 0, (∀ i ∈ t, ‖(μ i).z‖ ≤ r) → ‖(x 0).z‖ ≤ r) ∧ (∀ (k : ℕ), ‖(x (k + 1)).z‖ ≤ ‖(x k).z‖) ∧ ∀ (f : Mode → ℝ), (f { z := 0, e := 0 } = 0 ∧ ∀ (x : Mode), f { z := (starRingEnd ℂ) x.z, e := x.e } = f x) → ∑ k ∈ range N, ↑(x k).pair * f (x k) = ∑ i ∈ t, f (μ i)
  --> h : ∀ (e j : ℕ), j ≥ 2 → ∑ i ∈ ∅ with (μ i).e = e, ((μ i).z ^ j).im = 0
  --> ⊢ ∃ x, ∃ N ≥ 7, (∀ r ≥ 0, (∀ i ∈ ∅, ‖(μ i).z‖ ≤ r) → ‖(x 0).z‖ ≤ r) ∧ … ∧ ∀ (f : Mode → ℝ), … → … = ∑ i ∈ ∅, f (μ i)
  · exact ⟨fun _ => ⟨0, 0⟩, 7, by simp +contextual⟩
  --> n : s.Nonempty
  obtain ⟨i, hi, top⟩ := exists_max_image s (fun i => ‖(μ i).z‖) n
  --> i : κ;  hi : i ∈ s;  top : ∀ x' ∈ s, ‖(μ x').z‖ ≤ ‖(μ i).z‖
  obtain ⟨t, l, n, e⟩ : ∃ t ⊆ s, t.Nonempty ∧ ∀ f : Mode → ℝ, ∑ k ∈ t, f (μ k) = (μ i).pair * ((f (μ i) + f ⟨conj (μ i).z, (μ i).e⟩) / 2) := by
    by_cases c : (μ i).z.im = 0
    --> c : (μ i).z.im = 0
    · exact ⟨{i}, by simp [hi, Mode.pair, c, Complex.conj_eq_iff_im.2 c]⟩
    --> c : ¬(μ i).z.im = 0
    obtain ⟨k, hk, e⟩ := partner (h _) (mem_filter.2 ⟨hi, rfl⟩) fun e => c (e ▸ rfl)
    --> k : κ;  hk : k ∈ {i_1 ∈ s | (μ i_1).e = (μ i).e};  e : (μ k).z = (starRingEnd ℂ) (μ i).z
    rw [mem_filter] at hk
    --> hk : k ∈ s ∧ (μ k).e = (μ i).e
    have : i ≠ k := fun h => c (Complex.conj_eq_iff_im.1 (by rw [← e, h]))
    exact ⟨{i, k}, by simp [insert_subset_iff, hi, hk.1, ← hk.2, ← e, Mode.pair, c, this, mul_div_cancel₀]⟩
  obtain ⟨x, N, N7, a, b, c⟩ := ih _ (sdiff_ssubset l n) fun b j k => by
    --> b j : ℕ;  k : j ≥ 2  ⊢ ∑ i ∈ s \ t with (μ i).e = b, ((μ i).z ^ j).im = 0
    rw [sum_filter, sum_sdiff_eq_sub l, ← sum_filter, h b j k, e fun x => if x.e = b then (x.z ^ j).im else 0]
    --> ⊢ 0 - ↑(μ i).pair * (((if (μ i).e = b then ((μ i).z ^ j).im else 0) + if { z := (starRingEnd ℂ) (μ i).z, e := (μ i).e }.e = b then ({ z := (starRingEnd ℂ) (μ i).z, e := (μ i).e }.z ^ j).im else 0) / 2) = 0
    split_ifs <;> simp [-map_pow, ← map_pow]
  --> x : ℕ → Mode;  N : ℕ;  N7 : N ≥ 7;  a : ∀ r ≥ 0, (∀ i ∈ s \ t, ‖(μ i).z‖ ≤ r) → ‖(x 0).z‖ ≤ r
  --> b : ∀ (k : ℕ), ‖(x (k + 1)).z‖ ≤ ‖(x k).z‖
  --> c : ∀ (f : Mode → ℝ), (f { z := 0, e := 0 } = 0 ∧ ∀ (x : Mode), f { z := (starRingEnd ℂ) x.z, e := x.e } = f x) → ∑ k ∈ range N, ↑(x k).pair * f (x k) = ∑ i ∈ s \ t, f (μ i)
  refine ⟨(Nat.casesOn · (μ i) x), N + 1, by omega, fun _ _ h => h i hi,
    fun k => k.casesOn (a _ (norm_nonneg _) fun k h => top k (sdiff_subset h)) b, fun f k => ?_⟩
  --> f : Mode → ℝ
  --> k : f { z := 0, e := 0 } = 0 ∧ ∀ (x : Mode), f { z := (starRingEnd ℂ) x.z, e := x.e } = f x
  --> ⊢ ∑ k ∈ range (N + 1), ↑((fun x_1 => Nat.casesOn x_1 (μ i) x) k).pair * f ((fun x_1 => Nat.casesOn x_1 (μ i) x) k) = ∑ i ∈ s, f (μ i)
  rw [sum_range_succ', ← sum_sdiff l, ← c f k, e, k.2, add_self_div_two]
  --> ⊢ ∑ k ∈ range N, ↑(… (k + 1)).pair * f (… (k + 1)) + ↑((fun x_1 => Nat.casesOn x_1 (μ i) x) 0).pair * f ((fun x_1 => Nat.casesOn x_1 (μ i) x) 0) = ∑ k ∈ range N, ↑(x k).pair * f (x k) + ↑(μ i).pair * f (μ i)
  rfl
keep_only … (487 numbers)  in
theorem spec {ι : Type} [Fintype ι] [DecidableEq ι] {A H : Matrix ι ι ℂ} (Ht : Hᴴ = H) (HH : H * H = 1) (c : Commute H A) (v0 : 0 < v) (l : ‖A‖ ≤ v)
    (e : ∀ h, ∀ j ≥ 2, trace (H ^ h * A ^ j) = p h j) (K : Copies d ((1 / 2 : ℂ) • (1 - H) * A)) : Spec d v p := …  -- left out, as it's much like another proof
keep_only … (166 numbers)  in
lemma fill {x : κ → ℝ} (x0 : ∀ i, 0 ≤ x i) (top : ∀ i ∈ s, x i ≤ t) (r0 : 0 ≤ r) (l : r ≤ t) (h : ∑ i ∈ s, x i ^ 2 ≤ n * t ^ 2 + r ^ 2) (j : ℕ) :
    ∑ i ∈ s, x i ^ (j + 2) ≤ n * t ^ (j + 2) + r ^ (j + 2) := by
  have two {x r t : ℝ} (r0 : 0 ≤ r) (a : r ≤ x) (b : x ≤ t) :
      ∃ y ≥ 0, y ≤ t ∧ y ^ 2 = t ^ 2 - x ^ 2 + r ^ 2 ∧ x ^ (j + 2) + y ^ (j + 2) ≤ t ^ (j + 2) + r ^ (j + 2) := by
    have x0 := r0.trans a
    --> x0 : 0 ≤ x
    obtain ⟨y, y0, e⟩ : ∃ y ≥ 0, y ^ 2 = t ^ 2 - x ^ 2 + r ^ 2 := ⟨_, Real.sqrt_nonneg _, Real.sq_sqrt (by grw [b]; /-> ⊢ 0 ≤ t ^ 2 - t ^ 2 + r ^ 2 -/ simp [r0])⟩
    have c : y ≤ t := le_of_pow_le_pow_left₀ two_ne_zero (x0.trans b) (by grw [e, a]; /-> ⊢ t ^ 2 - x ^ 2 + x ^ 2 ≤ t ^ 2 -/ simp)
    refine ⟨y, y0, c, e, (le_total y x).elim (fun l => two_point x0 y0 r0 (a.trans b) b (by linarith only [e]) le_rfl ?_)
      fun l => two_point y0 x0 r0 (a.trans b) c (by linarith only [e]) (add_comm ..).le ?_⟩
    --> l : y ≤ x  ⊢ x ^ (j + 2) + y ^ (j + 2) ≤ x ^ j * (t ^ 2 + r ^ 2)
    · linear_combination x ^ j * e + y ^ 2 * pow_le_pow_left₀ y0 l j
    --> l : x ≤ y  ⊢ x ^ (j + 2) + y ^ (j + 2) ≤ y ^ j * (t ^ 2 + r ^ 2)
    · linear_combination y ^ j * e + x ^ 2 * pow_le_pow_left₀ x0 l j
  have := r0.trans l
  --> this : 0 ≤ t
  induction s using Finset.cons_induction generalizing n r with
  --> top : ∀ i ∈ ∅, x i ≤ t;  h : ∑ i ∈ ∅, x i ^ 2 ≤ ↑n * t ^ 2 + r ^ 2
  --> ⊢ ∑ i ∈ ∅, x i ^ (j + 2) ≤ ↑n * t ^ (j + 2) + r ^ (j + 2)
  | empty => rw [sum_empty]; /-> ⊢ 0 ≤ ↑n * t ^ (j + 2) + r ^ (j + 2) -/ positivity
  | cons i s _ ih =>
    --> i : κ;  h✝ : i ∉ s
    --> ih : ∀ {r : ℝ} {n : ℕ}, (∀ i ∈ s, x i ≤ t) → 0 ≤ r → r ≤ t → ∑ i ∈ s, x i ^ 2 ≤ ↑n * t ^ 2 + r ^ 2 → ∑ i ∈ s, x i ^ (j + 2) ≤ ↑n * t ^ (j + 2) + r ^ (j + 2)
    --> top : ∀ i_1 ∈ cons i s h✝, x i_1 ≤ t;  h : ∑ i ∈ cons i s h✝, x i ^ 2 ≤ ↑n * t ^ 2 + r ^ 2
    --> ⊢ ∑ i ∈ cons i s h✝, x i ^ (j + 2) ≤ ↑n * t ^ (j + 2) + r ^ (j + 2)
    rw [sum_cons] at h ⊢
    --> h : x i ^ 2 + ∑ x_1 ∈ s, x x_1 ^ 2 ≤ ↑n * t ^ 2 + r ^ 2
    --> ⊢ x i ^ (j + 2) + ∑ x_1 ∈ s, x x_1 ^ (j + 2) ≤ ↑n * t ^ (j + 2) + r ^ (j + 2)
    rw [forall_mem_cons] at top
    --> top : x i ≤ t ∧ ∀ x_1 ∈ s, x x_1 ≤ t
    obtain c | c := le_or_gt (x i) r
    --> c : x i ≤ r
    · obtain ⟨y, y0, a, b, c⟩ := two le_rfl (x0 i) c
      --> y : ℝ;  y0 : y ≥ 0;  a : y ≤ r;  b : y ^ 2 = r ^ 2 - x i ^ 2 + 0 ^ 2
      --> c : x i ^ (j + 2) + y ^ (j + 2) ≤ r ^ (j + 2) + 0 ^ (j + 2)
      linear_combination c + ih (n := n) top.2 y0 (a.trans l) (by linarith only [h, b])
    --> c : r < x i
    obtain ⟨y, y0, a, b, d⟩ := two r0 c.le top.1
    --> y : ℝ;  y0 : y ≥ 0;  a : y ≤ t;  b : y ^ 2 = t ^ 2 - x i ^ 2 + r ^ 2
    --> d : x i ^ (j + 2) + y ^ (j + 2) ≤ t ^ (j + 2) + r ^ (j + 2)
    obtain _ | n := n <;> push_cast at h ⊢
    --> h : x i ^ 2 + ∑ x_1 ∈ s, x x_1 ^ 2 ≤ 0 * t ^ 2 + r ^ 2
    --> ⊢ x i ^ (j + 2) + ∑ x_1 ∈ s, x x_1 ^ (j + 2) ≤ 0 * t ^ (j + 2) + r ^ (j + 2)
    · linarith only [h, pow_lt_pow_left₀ c r0 two_ne_zero, sum_nonneg (s := s) fun i _ => sq_nonneg (x i)]
    --> h : x i ^ 2 + ∑ x_1 ∈ s, x x_1 ^ 2 ≤ (↑n + 1) * t ^ 2 + r ^ 2
    --> ⊢ x i ^ (j + 2) + ∑ x_1 ∈ s, x x_1 ^ (j + 2) ≤ (↑n + 1) * t ^ (j + 2) + r ^ (j + 2)
    linear_combination d + ih (n := n) top.2 y0 a (by linarith only [h, b])
lemma Mode.pair_le (x : Mode) : 1 ≤ x.pair ∧ x.pair ≤ 2 := by unfold pair; /-> ⊢ (1 ≤ if x.z.im = 0 then 1 else 2) ∧ (if x.z.im = 0 then 1 else 2) ≤ 2 -/ split <;> decide
keep_only … (36 numbers)  in
lemma Mode.one_le (x : Mode) : 1 ≤ x.mul ∧ x.mul ≤ 4 := by unfold mul pair; /-> ⊢ 1 ≤ (if x.z.im = 0 then 1 else 2) * (x.e / 2 % 2 + 1) ∧ (if x.z.im = 0 then 1 else 2) * (x.e / 2 % 2 + 1) ≤ 4 -/ split <;> omega
keep_only … (112 numbers)  in
lemma Modes.le_one (m : Modes d p x N) (k) : ‖(x k).z‖ ^ 2 ≤ 1 := by
  grw [← m.mass, ← single_le_sum (fun _ _ => by positivity) (mem_range.2 (Nat.zero_lt_of_lt m.N7)), ← (x 0).one_le.1, Nat.cast_one, one_mul]
  --> ⊢ ‖(x k).z‖ ^ 2 ≤ ‖(x 0).z‖ ^ 2
  exact pow_le_pow_left₀ (norm_nonneg _) (m.anti k.zero_le) 2
keep_only … (192 numbers)  in
lemma tail {x : κ → Mode} (top : ∀ i ∈ s, ‖(x i).z‖ ^ 2 ≤ t) (r0 : 0 ≤ r) (l : r ≤ t) (k : ∑ i ∈ s, (x i).mul * ‖(x i).z‖ ^ 2 ≤ n * t + r) (j2 : 2 ≤ j) :
    |∑ i ∈ s, (x i).mul * (x i).wave h j| ≤ n * √t ^ j + √r ^ j := by
  obtain ⟨j, rfl⟩ := Nat.exists_eq_add_of_le' j2
  --> j2 : 2 ≤ j + 2  ⊢ |∑ i ∈ s, ↑(x i).mul * (x i).wave h (j + 2)| ≤ ↑n * √t ^ (j + 2) + √r ^ (j + 2)
  grw [← fill (s := s.sigma fun i => range (x i).mul) (fun i => norm_nonneg (x i.1).z) (fun i l => Real.le_sqrt_of_sq_le (top _ (mem_sigma.1 l).1))
    (Real.sqrt_nonneg r) (Real.sqrt_le_sqrt l) (by simpa [sum_sigma, r0, r0.trans l]), sum_sigma, abs_sum_le_sum_abs]
  --> ⊢ ∑ i ∈ s, |↑(x i).mul * (x i).wave h (j + 2)| ≤ ∑ a ∈ s, ∑ s ∈ range (x a).mul, ‖(x ⟨a, s⟩.fst).z‖ ^ (j + 2)
  gcongr
  --> i : κ;  a✝ : i ∈ s
  --> ⊢ |↑(x i).mul * (x i).wave h (j + 2)| ≤ ∑ s ∈ range (x i).mul, ‖(x ⟨i, s⟩.fst).z‖ ^ (j + 2)
  grw [Mode.wave, abs_mul, abs_mul, Complex.abs_re_le_norm]
  --> ⊢ |↑(x i).mul| * (|(-1) ^ (h * (x i).e)| * ‖(x i).z ^ (j + 2)‖) ≤ …
  simp
keep_only … (110 numbers)  in
lemma Spec.le (k : Spec d v p) (v0 : 0 < v) (h2 : h < 2) (j2 : 2 ≤ j) : |p h j| ≤ v ^ j := by
  obtain ⟨q, x, N, m, e⟩ := k
  --> q : ℕ → ℕ → ℝ;  x : ℕ → Mode;  N : ℕ;  m : Modes d q x N
  --> e : ∀ (h j : ℕ), q h j = p h j / v ^ j ∨ h + j % 2 ≠ 0 ∧ q h j = -p h j / v ^ j
  have : |p h j| / v ^ j = |q h j| := by obtain e | ⟨-, e⟩ := e h j <;> simp [e, abs_div, abs_of_pos v0]
  rw [← div_le_one (pow_pos v0 j), this, ← m.eq h h2 j j2]
  --> ⊢ |∑ k ∈ range N, ↑(x k).mul * (x k).wave h j| ≤ 1
  simpa using tail (n := 0) (s := range N) (fun k _ => m.le_one k) zero_le_one le_rfl (by simpa using m.mass) j2
variable {L : Loop} {H : Matrix L.ι L.ι ℝ}
def excess (L : Loop) (H : Matrix L.ι L.ι ℝ) (j : ℕ) (b) := Real.exp (-ell L) ^ j * tw L (H * L.B ^ j) b - 1
lemma turn_pow (t : L.Turn H) (h : ℕ) : L.Turn (H ^ h) :=
  ⟨Mir.Pos.pow t.nonneg h, pow_mul_pow_eq_one h t.HH, by rw [transpose_pow, t.Ht], t.HB.pow_left h, t.HC.pow_left h, t.HR.pow_left h⟩
keep_only … (56 numbers)  in
lemma complexify (L : Loop) : ∃ f : Matrix L.ι L.ι ℝ →+* Matrix L.ι L.ι ℂ, ∀ X, ‖f X‖ = ‖X‖ ∧ trace (f X) = (trace X : ℝ) ∧ (f X)ᴴ = f Xᵀ ∧
    ∀ i j, f X i j = X i j :=
  ⟨Complex.ofRealHom.mapMatrix, fun X => ⟨frobenius_norm_map_eq X _ Complex.norm_real, by simp [trace], ext fun _ _ => Complex.conj_ofReal _, fun _ _ => rfl⟩⟩
lemma Copies.zero {A : Matrix L.ι L.ι ℂ} : Copies 0 A := ⟨two_pos, A, by simp⟩
keep_only … (356 numbers)  in
/-- `Q = i` and `Q = -i` have the same spectrum, since `R` conjugates `Y` to its transpose. -/
lemma Copies.one {Q Y : Matrix L.ι L.ι ℝ} (QQ : Q * (Q * Y) = -Y) (Qt : Qᵀ * Q = 1) (c : Commute Q Y) (r : Commute Q L.R)
    (Yt : SemiconjBy L.R Y Yᵀ) : Copies 1 (Y.map (↑)) := …  -- left out, as it's much like another proof
keep_only … (225 numbers)  in
theorem spec_neutral (t : L.Turn H) (p : 0 < lam L) (l : ‖rest L 1‖ ≤ v) (v0 : 0 < v) (v1 : v < 1) {s : Prop} [Decidable s] (S : s → L.Square H) :
    Spec (if s then 1 else 0) v fun h j => av (excess L (H ^ h) j) := by
  obtain ⟨f, e⟩ := complexify L
  --> f : Matrix L.ι L.ι ℝ →+* Matrix L.ι L.ι ℂ
  --> e : ∀ (X : Matrix L.ι L.ι ℝ), ‖f X‖ = ‖X‖ ∧ (f X).trace = ↑X.trace ∧ (f X)ᴴ = f Xᵀ ∧ ∀ (i j : L.ι), f X i j = ↑(X i j)
  have k {H j} (t) := av_turn (H := H) (m := j) t p (l.trans_lt v1) one_pos
  --> k : ∀ {H : Matrix L.ι L.ι ℝ} {j : ℕ}, L.Turn H → 2 ≤ j → H * pr L = pr L ∧ Commute H (rest L 1) ∧ (H * rest L 1 ^ j).trace = Real.exp (-ell L) ^ (1 * j) * av (tw L (H * L.B ^ (1 * j))) - 1
  refine spec (by simp only [e, t.Ht]) (map_mul_eq_one f t.HH) ((k t le_rfl).2.1.map f) v0 ((e _).1.trans_le l) (fun h j j2 => ?_) ?_
  --> h j : ℕ;  j2 : j ≥ 2  ⊢ (f H ^ h * f (rest L 1) ^ j).trace = ↑(av (excess L (H ^ h) j))
  · rw [← map_pow, ← map_pow, ← map_mul, (e _).2.1, (k (turn_pow t h) j2).2.2, one_mul]
    --> ⊢ ↑(Real.exp (-ell L) ^ j * av (tw L (H ^ h * L.B ^ j)) - 1) = ↑(av (excess L (H ^ h) j))
    exact congrArg _ (by unfold av excess; /-> ⊢ Real.exp (-ell L) ^ j * ((tw L (H ^ h * L.B ^ j) false + 2 * tw L (H ^ h * L.B ^ j) true) / 3) - 1 = (Real.exp (-ell L) ^ j * tw L (H ^ h * L.B ^ j) false - 1 + 2 * (Real.exp (-ell L) ^ j * tw L (H ^ h * L.B ^ j) true - 1)) / 3 -/ ring)
  --> ⊢ Copies (if s then 1 else 0) ((1 / 2) • (1 - f H) * f (rest L 1))
  split_ifs with h
  swap; /-> h : ¬s  ⊢ Copies 0 ((1 / 2) • (1 - f H) * f (rest L 1)) -/ exact .zero
  --> h : s  ⊢ Copies 1 ((1 / 2) • (1 - f H) * f (rest L 1))
  obtain ⟨Q, QQ, Qt, b, c, r⟩ := S h
  --> Q : Matrix L.ι L.ι ℝ;  QQ : Q * Q = H;  Qt : Q * Qᵀ = 1;  b : Commute Q L.B;  c : Commute Q L.C
  --> r : Commute Q L.R
  have o {U} (c : Commute U H) := ((Commute.one_right U).sub_right c).smul_right (1 / 2 : ℝ)
  --> o : ∀ {U : Matrix L.ι L.ι ℝ}, Commute U H → Commute U ((1 / 2) • (1 - H))
  convert Copies.one (Y := (1 / 2 : ℝ) • (1 - H) * X L 1) ?_ (mul_eq_one_comm.1 Qt)
    ((o (QQ ▸ .mul_right rfl rfl)).mul_right ((((commN c.symm).symm.mul_right b).smul_right _).pow_right 1)) r ?_
  --> ⊢ (1 / 2) • (1 - f H) * f (rest L 1) = ((1 / 2) • (1 - H) * X L 1).map Complex.ofReal
  · rw [smul_mul_assoc, ← f.map_one, ← map_sub, ← map_mul, mul_sub, ← mul_assoc, sub_mul 1 H (pr L), (k t le_rfl).1]
    --> ⊢ (1 / 2) • f ((1 - H) * X L 1 - (1 * pr L - pr L) * X L 1) = ((1 / 2) • (1 - H) * X L 1).map Complex.ofReal
    ext; /-> i✝ j✝ : L.ι  ⊢ ((1 / 2) • …) i✝ j✝ = ((1 / 2) • (1 - H) * X L 1).map Complex.ofReal i✝ j✝ -/ simp [-map_mul, e]
  --> ⊢ Q * (Q * ((1 / 2) • (1 - H) * X L 1)) = -((1 / 2) • (1 - H) * X L 1)
  · simp only [← mul_assoc, QQ, mul_smul_comm, mul_sub, t.HH, mul_one, ← neg_mul, ← smul_neg, neg_sub]
  --> ⊢ SemiconjBy L.R ((1 / 2) • (1 - H) * X L 1) ((1 / 2) • (1 - H) * X L 1)ᵀ
  nth_rw 2 [← o (comm_Y t).symm]
  --> ⊢ SemiconjBy L.R ((1 / 2) • (1 - H) * X L 1) (Y L (ell L) 1 * (1 / 2) • (1 - H))ᵀ
  rw [transpose_mul, transpose_smul, transpose_sub, transpose_one, t.Ht, (fix p 1).Xt]
  --> ⊢ SemiconjBy L.R ((1 / 2) • (1 - H) * X L 1) ((1 / 2) • (1 - H) * (L.R * X L 1 * L.R))
  exact .mul_right (o t.HR.symm) (by rw [SemiconjBy, mul_assoc, L.RR, mul_one])
keep_only … (372 numbers)  in
theorem spec_charged (t : L.Turn H) (l : qq L (ell L) 1 ≤ v) (v0 : 0 < v) : Spec 0 v fun h j => dv (excess L (H ^ h) j) := by
  obtain ⟨f, e⟩ := complexify L
  --> f : Matrix L.ι L.ι ℝ →+* Matrix L.ι L.ι ℂ
  --> e : ∀ (X : Matrix L.ι L.ι ℝ), ‖f X‖ = ‖X‖ ∧ (f X).trace = ↑X.trace ∧ (f X)ᴴ = f Xᵀ ∧ ∀ (i j : L.ι), f X i j = ↑(X i j)
  obtain ⟨q, qH, qq, c, tr⟩ : ∃ q, qᴴ = q ∧ IsIdempotentElem q ∧ (∀ {U}, Commute L.C U → Commute q (f U)) ∧
      ∀ {U}, Sy2 L U → ∀ c : ℝ, trace (q * f (c • U)) = (c * dv (tw L U) : ℝ) := by
    obtain ⟨w, w1, w2⟩ : ∃ w : ℂ, conj w = -1 - w ∧ w ^ 2 = -1 - w := ⟨⟨-1 / 2, √(3 / 4)⟩, by norm_num [Complex.ext_iff, sq, -Real.sqrt_div, -Real.sqrt_div']; /-> ⊢ -(1 / 2 * √(3 / 4)) + -(√(3 / 4) * (1 / 2)) = -√(3 / 4) -/ ring⟩
    have a : f L.C * f L.C = f L.Cᵀ ∧ f L.C * f L.Cᵀ = 1 ∧ f L.Cᵀ * f L.C = 1 ∧ f L.Cᵀ * f L.Cᵀ = f L.C := by
      simp only [← map_mul, L.Ct, sq, ← mul_assoc, ← pow_three', L.CCC, map_one, one_mul, and_self]
    refine ⟨(1 / 3 : ℂ) • (1 + w • f L.C + conj w • f L.Cᵀ), by simp [e, add_right_comm], ?_,
      fun c => (((Commute.one_left _).add_left ((c.map f).smul_left _)).add_left (((L.Ct ▸ c.pow_left 2).map f).smul_left _)).smul_left _, fun {U} s c => ?_⟩
    --> ⊢ IsIdempotentElem ((1 / 3) • (1 + w • f L.C + (starRingEnd ℂ) w • f L.Cᵀ))
    · simp only [IsIdempotentElem, smul_mul_assoc, mul_smul_comm, add_mul, mul_add, a, one_mul, mul_one, w1]
      --> ⊢ (1 / 3) • ((1 / 3) • (1 + w • f L.C + (-1 - w) • f L.Cᵀ) + w • (1 / 3) • (f L.C + w • f L.Cᵀ + (-1 - w) • 1) + (-1 - w) • (1 / 3) • (f L.Cᵀ + w • 1 + (-1 - w) • f L.C)) = (1 / 3) • (1 + w • f L.C + (-1 - w) • f L.Cᵀ)
      linear_combination (norm := module) w2 • (1 / 9 : ℂ) • (f L.C + f L.Cᵀ - 1 - 1)
    --> U : Matrix L.ι L.ι ℝ;  s : Sy2 L U;  c : ℝ
    --> ⊢ ((1 / 3) • (1 + w • f L.C + (starRingEnd ℂ) w • f L.Cᵀ) * f (c • U)).trace = ↑(c * dv (tw L U))
    have : trace (L.Cᵀ * U) = trace (L.C * U) := by
      have := s.split.1
      --> this : av (tw L U) = (L.N * U).trace
      simp [av, tw, Loop.N, add_mul, ← L.Ct] at this
      --> this : (U.trace + 2 * (L.C * U).trace) / 3 = 3⁻¹ * U.trace + 3⁻¹ * (L.C * U).trace + 3⁻¹ * (L.Cᵀ * U).trace
      linarith only [this]
    simp [-map_mul, add_mul, ← map_mul f, e, this, w1, dv, tw]
    --> ⊢ 3⁻¹ * (↑c * ↑U.trace) + 3⁻¹ * (w * (↑c * ↑(L.C * U).trace)) + 3⁻¹ * ((-1 - w) * (↑c * ↑(L.C * U).trace)) = ↑c * ((↑U.trace - ↑(L.C * U).trace) / 3)
    ring
  have b := c (L.CB.smul_right (Real.exp (-ell L)))
  --> b : Commute q (f (Real.exp (-ell L) • L.B))
  refine spec (by simp only [e, t.Ht]) (map_mul_eq_one f t.HH) ((c t.HC.symm).symm.mul_right ((t.HB.smul_right (Real.exp (-ell L))).map f)) v0
    (l.trans_eq' ?_) (fun h j j2 => ?_) .zero
  --> ⊢ Boot.qq L (ell L) 1 = ‖q * f (Real.exp (-ell L) • L.B)‖
  · rw [norm_eq_sqrt_re_inner (𝕜 := ℂ), inner_eq, conjTranspose_mul, qH, mul_assoc, ← mul_assoc q, qq, trace_mul_comm, mul_assoc, (e _).2.2.1, ← map_mul,
      transpose_smul, smul_mul_smul_comm, show L.B * L.Bᵀ = (wT 1 1).mat L.B L.R by simp [L.Bt, mul_assoc], tr sy_mat, ← sq,
      ← Real.sqrt_sq qq_nonneg, ← dv_T, dv_scale]
    --> ⊢ √(Real.exp (-ell L) ^ (wT 1 1).n * dv (zz L (wT 1 1))) = √(RCLike.re ↑(Real.exp (-ell L) ^ 2 * dv (tw L ((wT 1 1).mat L.B L.R))))
    rfl
  --> h j : ℕ;  j2 : j ≥ 2
  --> ⊢ (f H ^ h * (q * f (Real.exp (-ell L) • L.B)) ^ j).trace = ↑(dv (excess L (H ^ h) j))
  rw [b.mul_pow, qq.pow_eq (by omega), ← ((c t.HC.symm).pow_right h).left_comm, ← map_pow, ← map_pow, ← map_mul, smul_pow, mul_smul_comm,
    tr (sy_turn (turn_pow t h))]
  --> ⊢ ↑(Real.exp (-ell L) ^ j * dv (tw L (H ^ h * L.B ^ j))) = ↑(dv (excess L (H ^ h) j))
  exact congrArg _ (by unfold dv excess; /-> ⊢ Real.exp (-ell L) ^ j * ((tw L (H ^ h * L.B ^ j) false - tw L (H ^ h * L.B ^ j) true) / 3) = (Real.exp (-ell L) ^ j * tw L (H ^ h * L.B ^ j) false - 1 - (Real.exp (-ell L) ^ j * tw L (H ^ h * L.B ^ j) true - 1)) / 3 -/ ring)
end
end Boot
end

section -- Z.B2.Turan
keep_only … (415 numbers) 
/-! The branch and bound over the largest eigenvalues. -/
namespace Boot
open Finset Real Numerics
noncomputable section
variable {y : ℝ} {a b c d j k n r lo hi N : ℕ} {u v : Mode} {x : ℕ → Mode} {f : ℕ → ℕ} {p : ℕ → ℕ → ℝ}
keep_only … (150 numbers)  in
lemma floor_spec (y0 : 0 ≤ y) (l : y < 2 ^ n * 2) : Sfloor n y ≤ y ∧ y < Sfloor n y + 1 := by
  have k {y : ℝ} {f : ℕ} (h : f ≤ y ∧ y < f + 2) : let g := if (f + 1 : ℕ) ≤ y then f + 1 else f; g ≤ y ∧ y < g + 1 := by
    split_ifs with k <;> push_cast at k ⊢ <;> constructor <;> linarith only [h, k]
  induction n generalizing y with (rw [Sfloor]; apply k)
  --> l : y < 2 ^ 0 * 2
  --> ⊢ ↑(if 0 = 0 then 0 else 2 * Sfloor (0 - 1) (y / 2)) ≤ y ∧ y < ↑(if 0 = 0 then 0 else 2 * Sfloor (0 - 1) (y / 2)) + 2
  | zero => simpa [y0] using l
  | succ n ih =>
    --> ih : ∀ {y : ℝ}, 0 ≤ y → y < 2 ^ n * 2 → ↑(Sfloor n y) ≤ y ∧ y < ↑(Sfloor n y) + 1
    --> l : y < 2 ^ (n + 1) * 2
    --> ⊢ ↑(if n + 1 = 0 then 0 else 2 * Sfloor (n + 1 - 1) (y / 2)) ≤ y ∧ y < ↑(if n + 1 = 0 then 0 else 2 * Sfloor (n + 1 - 1) (y / 2)) + 2
    have := ih (y := y / 2) (by positivity) (by linear_combination l / 2)
    --> this : ↑(Sfloor n (y / 2)) ≤ y / 2 ∧ y / 2 < ↑(Sfloor n (y / 2)) + 1
    push_cast [n.succ_ne_zero, if_false, Nat.add_sub_cancel]
    --> ⊢ 2 * ↑(Sfloor n (y / 2)) ≤ y ∧ y < 2 * ↑(Sfloor n (y / 2)) + 2
    exact ⟨by linear_combination 2 * this.1, by linear_combination 2 * this.2⟩
keep_only … (102 numbers)  in
lemma round_spec (y0 : 0 ≤ y) (l : y ≤ 1099511627776) : Sround y ≤ y + 1 ∧ y ≤ Sround y + 1 := by
  have := floor_spec (y := y + 0.3) (n := 42) (by linarith) (by linarith)
  --> this : ↑(Sfloor 42 (y + 0.3)) ≤ y + 0.3 ∧ y + 0.3 < ↑(Sfloor 42 (y + 0.3)) + 1
  rw [Sround]
  --> ⊢ ↑(Sfloor 42 (y + 0.3)) ≤ y + 1 ∧ y ≤ ↑(Sfloor 42 (y + 0.3)) + 1
  constructor <;> linarith
lemma round_unit (y0 : 0 ≤ y) (l : y ≤ 1) : let y := 1099511627776 * y; Sround y ≤ y + 1 ∧ y ≤ Sround y + 1 :=
  round_spec (by positivity) (by linarith)
keep_only … (75 numbers)  in
lemma SP_spec (j w : ℕ) : SP j w ≤ 1099511627776 * √(min (w / 1024) 1) ^ j + 1 ∧ 1099511627776 * √(min (w / 1024) 1) ^ j ≤ SP j w + 1 :=
  round_unit (by positivity) (pow_le_one₀ (sqrt_nonneg _) (sqrt_le_one.2 (min_le_right ..)))
keep_only … (162 numbers)  in
lemma SC_spec (l : n = 0 ∨ n ≤ y ∧ n + y ≤ 2048) : (SC n : ℝ) ≤ 131074 ∧ 65536 * (1 + cos (π * (y / 1024))) ≤ SC n := by
  have a := abs_le.1 (abs_cos_le_one (π * (n / 1024)))
  --> a : -1 ≤ cos (π * (↑n / 1024)) ∧ cos (π * (↑n / 1024)) ≤ 1
  have b := round_spec (y := 65536 * (1 + cos (π * (n / 1024)))) (by linarith) (by linarith)
  --> b : ↑(Sround (65536 * (1 + cos (π * (↑n / 1024))))) ≤ 65536 * (1 + cos (π * (↑n / 1024))) + 1 ∧ 65536 * (1 + cos (π * (↑n / 1024))) ≤ ↑(Sround (65536 * (1 + cos (π * (↑n / 1024))))) + 1
  suffices cos (π * (y / 1024)) ≤ cos (π * (n / 1024)) by rw [SC, Nat.cast_succ]; /-> this : cos (π * (y / 1024)) ≤ cos (π * (↑n / 1024))  ⊢ ↑(Sround (65536 * (1 + cos (π * (↑n / 1024))))) + 1 ≤ 131074 ∧ 65536 * (1 + cos (π * (y / 1024))) ≤ ↑(Sround (65536 * (1 + cos (π * (↑n / 1024))))) + 1 -/ constructor <;> linarith
  obtain rfl | ⟨a, b⟩ := l
  --> a : -1 ≤ cos (π * (↑0 / 1024)) ∧ cos (π * (↑0 / 1024)) ≤ 1
  --> b : ↑(Sround (65536 * (1 + cos (π * (↑0 / 1024))))) ≤ 65536 * (1 + cos (π * (↑0 / 1024))) + 1 ∧ 65536 * (1 + cos (π * (↑0 / 1024))) ≤ ↑(Sround (65536 * (1 + cos (π * (↑0 / 1024))))) + 1
  --> ⊢ cos (π * (y / 1024)) ≤ cos (π * (↑0 / 1024))
  · simp [cos_le_one]
  --> a : ↑n ≤ y;  b : ↑n + y ≤ 2048
  have k {y : ℝ} (a : n ≤ y) (b : y ≤ 1024) : cos (π * (y / 1024)) ≤ cos (π * (n / 1024)) :=
    cos_le_cos_of_nonneg_of_le_pi (by positivity) (mul_le_of_le_one_right pi_nonneg (by linarith)) (by gcongr)
  refine (le_total y 1024).elim (k a) fun l => (k (le_sub_iff_add_le.2 b) (by linarith)).trans_eq' ?_
  --> l : 1024 ≤ y  ⊢ cos (π * ((2048 - y) / 1024)) = cos (π * (y / 1024))
  rw [← cos_two_pi_sub]; /-> ⊢ cos (2 * π - π * ((2048 - y) / 1024)) = cos (π * (y / 1024)) -/ ring_nf
lemma le_w : n ≤ u.w ↔ n / 1024 ≤ ‖u.z‖ ^ 2 := (Nat.le_floor_iff (by positivity)).trans (div_le_iff₀' (by norm_num)).symm
keep_only … (83 numbers)  in
lemma w_mono (h : ‖u.z‖ ≤ ‖v.z‖) : u.w ≤ v.w := Nat.floor_mono (by grw [h])
lemma w_lt (h : u.w < n) : ‖u.z‖ ^ 2 ≤ n / 1024 := le_of_not_ge (mt le_w.2 h.not_ge)
keep_only … (72 numbers)  in
lemma mem_cell (h : lo ≤ u.w ∧ u.w < hi ∧ hi < 2048 ∧ b < 2048 ∧ k = u.kind) (l : a ≤ u.θ) (m : u.θ ≤ b) : Mem u (Scell lo hi a b k) := by
  have d {a b : ℕ} (h : a < 2048) : (a + 2048 * b) % 2048 = a ∧ (a + 2048 * b) / 2048 = b := by omega
  have := Nat.cast_le.1 (l.trans m)
  --> this : a ≤ b
  have := u.pair_le
  --> this : 1 ≤ u.pair ∧ u.pair ≤ 2
  have : lo < 2048 ∧ a < 2048 ∧ u.kind % 2048 = u.kind := by unfold Mode.kind; /-> ⊢ lo < 2048 ∧ a < 2048 ∧ (u.e % 4 + 4 * (u.pair - 1)) % 2048 = u.e % 4 + 4 * (u.pair - 1) -/ omega
  constructor <;> simp only [Skind, Sb, Sa, Shi, Slo, Scell, d, h, l, m, this]
keep_only … (163 numbers)  in
lemma Mode.angle (u : Mode) : 0 ≤ u.θ ∧ u.θ ≤ 1024 ∧ (0 ≤ u.z.re → u.θ ≤ 512) ∧ (u.z.im = 0 → u.θ = if 0 ≤ u.z.re then 0 else 1024) := by
  simp only [θ, div_le_iff₀ pi_pos]
  --> ⊢ 0 ≤ 1024 * |u.z.arg| / π ∧ 1024 * |u.z.arg| ≤ 1024 * π ∧ (0 ≤ u.z.re → 1024 * |u.z.arg| ≤ 512 * π) ∧ (u.z.im = 0 → 1024 * |u.z.arg| / π = if 0 ≤ u.z.re then 0 else 1024)
  exact ⟨by positivity, by grw [Complex.abs_arg_le_pi], fun h => by linarith [Complex.abs_arg_le_pi_div_two_iff.2 h],
    fun h => by split <;> simp [Complex.arg, abs_of_pos pi_pos, *]⟩
keep_only … (37 numbers)  in
lemma new_kind (o : u.e / 2 = min (u.e % 2) d) (h : b % 2 = u.e % 2 ∧ b / 2 % 2 = u.pair - 1) : b % 2 + 2 * min (b % 2) d + 4 * (b / 2 % 2) = u.kind := by
  rw [h.1, h.2, Mode.kind]; clear h; /-> ⊢ u.e % 2 + 2 * (u.e % 2 ⊓ d) + 4 * (u.pair - 1) = u.e % 4 + 4 * (u.pair - 1) -/ omega
keep_only … (139 numbers)  in
lemma mem_new (w : u.w < 1025) (o : u.e / 2 = min (u.e % 2) d) : ∃ b < 6, Mem u (Snew b d 1024) := by
  obtain ⟨a, b, -, c⟩ := u.angle
  --> a : 0 ≤ u.θ;  b : u.θ ≤ 1024;  c : u.z.im = 0 → u.θ = if 0 ≤ u.z.re then 0 else 1024
  obtain ⟨k, l, e, a, b⟩ : ∃ k < 3, k % 2 + 1 = u.pair ∧ (if k < 2 then 0 else 1024 : ℕ) ≤ u.θ ∧ u.θ ≤ (if k < 1 then 0 else 1024 : ℕ) := by
    use if u.z.im = 0 then if 0 ≤ u.z.re then 0 else 2 else 1
    --> ⊢ (if u.z.im = 0 then if 0 ≤ u.z.re then 0 else 2 else 1) < 3 ∧ (if u.z.im = 0 then if 0 ≤ u.z.re then 0 else 2 else 1) % 2 + 1 = u.pair ∧ ↑(if (if u.z.im = 0 then if 0 ≤ u.z.re then 0 else 2 else 1) < 2 then 0 else 1024) ≤ u.θ ∧ u.θ ≤ ↑(if (if u.z.im = 0 then if 0 ≤ u.z.re then 0 else 2 else 1) < 1 then 0 else 1024)
    by_cases u.z.im = 0 <;> by_cases 0 ≤ u.z.re <;> simp [Mode.pair, *]
  exact ⟨u.e % 2 + 2 * k, by omega, mem_cell ⟨by omega, w, by omega, by split <;> decide, new_kind o (by omega)⟩ (by convert a using 3; omega) (by convert b using 3; /-> ⊢ u.e % 2 + 2 * k < 2 ↔ k < 1 -/ omega)⟩
namespace Mem
variable (m : Mem u c)
include m
lemma nat : Slo c ≤ u.w ∧ u.w < Shi c ∧ Shi c < 2048 ∧ Sb c < 2048 ∧ Skind c = u.kind :=
  ⟨m.lo, m.hi, Nat.mod_lt _ (by decide), Nat.mod_lt _ (by decide), m.kind⟩
keep_only … (34 numbers)  in
lemma mul : Smul c = u.mul := by have := u.pair_le; rw [Smul, m.kind, Mode.kind]; /-> this : 1 ≤ u.pair ∧ u.pair ≤ 2  ⊢ ((u.e % 4 + 4 * (u.pair - 1)) / 4 + 1) * ((u.e % 4 + 4 * (u.pair - 1)) / 2 % 2 + 1) = u.mul -/ apply congrArg₂ <;> omega
keep_only … (76 numbers)  in
lemma half (k) : ∃ b < 2, Mem u (Shalf c (2 * (k % 2) + b)) := by
  have := Nat.cast_le.1 (m.a.trans m.b)
  --> this : Sa c ≤ Sb c
  have := m.nat
  --> this : Slo c ≤ u.w ∧ u.w < Shi c ∧ Shi c < 2048 ∧ Sb c < 2048 ∧ Skind c = u.kind
  obtain e | e := k.mod_two_eq_zero_or_one <;> simp only [e, Nat.exists_lt_succ_right, Nat.not_lt_zero, false_and, exists_false, false_or, Shalf,
    Nat.reduceMul, Nat.reduceAdd, Nat.reduceEqDiff, if_true, if_false]
  --> e : k % 2 = 0
  --> ⊢ Mem u (Scell ((Slo c + Shi c) / 2) (Shi c) (Sa c) (Sb c) (Skind c)) ∨ Mem u (Scell (Slo c) ((Slo c + Shi c) / 2) (Sa c) (Sb c) (Skind c))
  · exact (le_or_gt ((Slo c + Shi c) / 2) u.w).imp (fun _ => mem_cell (by omega) m.a m.b) fun _ => mem_cell (by omega) m.a m.b
  --> e : k % 2 = 1
  --> ⊢ Mem u (Scell (Slo c) (Shi c) ((Sa c + Sb c) / 2) (Sb c) (Skind c)) ∨ Mem u (Scell (Slo c) (Shi c) (Sa c) ((Sa c + Sb c) / 2) (Skind c))
  · exact (le_total _ u.θ).imp (mem_cell this · m.b) (mem_cell (by omega) m.a)
keep_only … (296 numbers)  in
lemma term (l : ‖u.z‖ ^ 2 ≤ 1) (h j s) : 2 ^ 57 + u.mul * u.wave h j * (2 ^ 56 * (-1) ^ s) ≤ Sterm c h j s := …  -- left out, as it's much like another proof
end Mem
namespace Modes
variable (m : Modes d p x N)
include m
lemma w_le (k) : (x k).w < 1025 := not_le.1 fun h => absurd ((le_w.1 h).trans (m.le_one k)) (by norm_num)
keep_only … (244 numbers)  in
lemma used (n7 : n ≤ 7) (l : ∀ k < n, f k ≤ (x k).mul * (x k).w) :
    ∑ k ∈ range n, f k ≤ 1024 ∧ ∑ k ∈ Ico n N, (x k).mul * ‖(x k).z‖ ^ 2 ≤ (1024 - ∑ k ∈ range n, f k : ℕ) / 1024 := by
  have a := m.mass
  --> a : ∑ k ∈ range N, ↑(x k).mul * ‖(x k).z‖ ^ 2 ≤ 1
  grw [← sum_range_add_sum_Ico _ (n7.trans m.N7), ← sum_le_sum (s := range n) (f := fun k => (f k / 1024 : ℝ)) (g := fun k => (x k).mul * ‖(x k).z‖ ^ 2)
    fun k h => by grw [l k (mem_range.1 h), ← le_w.1 le_rfl, Nat.cast_mul, mul_div_assoc], ← sum_div] at a
  --> a : (∑ i ∈ range n, ↑(f i)) / 1024 + ∑ k ∈ Ico n N, ↑(x k).mul * ‖(x k).z‖ ^ 2 ≤ 1
  have b : 0 ≤ ∑ k ∈ Ico n N, (x k).mul * ‖(x k).z‖ ^ 2 := by positivity
  have : ∑ k ∈ range n, f k ≤ 1024 := by rify; /-> ⊢ ∑ x ∈ range n, ↑(f x) ≤ 1024 -/ linarith only [a, b]
  exact ⟨this, by push_cast [this]; /-> ⊢ ∑ k ∈ Ico n N, ↑(x k).mul * ‖(x k).z‖ ^ 2 ≤ (1024 - ∑ x ∈ range n, ↑(f x)) / 1024 -/ linarith only [a]⟩
keep_only … (157 numbers)  in
lemma clip (n7 : n ≤ 7) (h : ∀ k < n, Mem (x k) (f k)) (k) (l : k < n) :
    Mem (x k) (Sclip (f k) (f (k - 1)) (f (min (k + 1) (n - 1))) (∑ k ∈ range n, Smul (f k) * Slo (f k))) := by
  have a := (h (k - 1) (by omega)).hi.trans_le' (w_mono (m.anti (k.sub_le 1)))
  --> a : (x k).w < Shi (f (k - 1))
  have b := (h (min (k + 1) (n - 1)) (by omega)).lo.trans (w_mono (m.anti (a := k) (by omega)))
  --> b : Slo (f (min (k + 1) (n - 1))) ≤ (x k).w
  have c := (h k l).nat
  --> c : Slo (f k) ≤ (x k).w ∧ (x k).w < Shi (f k) ∧ Shi (f k) < 2048 ∧ Sb (f k) < 2048 ∧ Skind (f k) = (x k).kind
  suffices (x k).w + 1 ≤ (1024 + Smul (f k) * (Slo (f k) + 1) - ∑ k ∈ range n, Smul (f k) * Slo (f k)) / Smul (f k) from
    mem_cell (by omega) (h k l).a (h k l).b
  refine (Nat.le_div_iff_mul_le (k := Smul _) (Nat.mul_pos (Nat.succ_pos _) (Nat.succ_pos _))).2 (Nat.le_sub_of_add_le ?_)
  --> ⊢ ((x k).w + 1) * Smul (f k) + ∑ k ∈ range n, Smul (f k) * Slo (f k) ≤ 1024 + Smul (f k) * (Slo (f k) + 1)
  grw [← (m.used n7 fun _ _ => le_rfl).1, ← add_sum_erase _ _ (mem_range.2 l), ← add_sum_erase _ _ (mem_range.2 l)]
  --> ⊢ ((x k).w + 1) * Smul (f k) + (Smul (f k) * Slo (f k) + ∑ x ∈ (range n).erase k, Smul (f x) * Slo (f x)) ≤ (x k).mul * (x k).w + ∑ x_1 ∈ (range n).erase k, (x x_1).mul * (x x_1).w + Smul (f k) * (Slo (f k) + 1)
  have := sum_le_sum (s := (range n).erase k) fun i l => have := h i (mem_range.1 (mem_of_mem_erase l)); Nat.mul_le_mul this.mul.le this.lo
  --> this : ∑ i ∈ (range n).erase k, Smul (f i) * Slo (f i) ≤ ∑ i ∈ (range n).erase k, (x i).mul * (x i).w
  rw [(h k l).mul]
  --> ⊢ ((x k).w + 1) * (x k).mul + ((x k).mul * Slo (f k) + …) ≤ … + (x k).mul * (Slo (f k) + 1)
  linarith only [this]
keep_only … (240 numbers)  in
lemma up (n0 : 0 < n) (n7 : n ≤ 7) (mem : ∀ k < n, Mem (x k) (f k)) (j2 : 2 ≤ j) (h s) (ha : a = 1024 - ∑ k ∈ range n, Smul (f k) * Slo (f k))
    (hb : b = min (max (Shi (f (n - 1))) 1) 1024) : 2 ^ 41 * n + 2 ^ 40 * (-1) ^ s * ∑ k ∈ range N, (x k).mul * (x k).wave h j + 1 ≤
      (1027 + (a / b * SP j b + SP j (a % b) + (∑ k ∈ range n, Sterm (f k) h j s) / 65536) : ℕ) := by
  have rest := ha ▸ (m.used n7 fun k l => Nat.mul_le_mul (mem k l).mul.le (mem k l).lo).2
  --> rest : ∑ k ∈ Ico n N, ↑(x k).mul * ‖(x k).z‖ ^ 2 ≤ ↑a / 1024
  have head := sum_le_sum fun k l => (mem k (mem_range.1 l)).term (m.le_one k) h j s
  --> head : ∑ i ∈ range n, (2 ^ 57 + ↑(x i).mul * (x i).wave h j * (2 ^ 56 * (-1) ^ s)) ≤ ∑ i ∈ range n, ↑(Sterm (f i) h j s)
  rw [sum_add_distrib, ← Finset.sum_mul, ← Nat.cast_sum, sum_const, card_range, nsmul_eq_mul] at head
  --> head : ↑n * 2 ^ 57 + (∑ i ∈ range n, ↑(x i).mul * (x i).wave h j) * (2 ^ 56 * (-1) ^ s) ≤ ↑(∑ x ∈ range n, Sterm (f x) h j s)
  generalize ∑ k ∈ range n, Sterm _ _ _ _ = S at head
  --> S : ℕ;  head : ↑n * 2 ^ 57 + (∑ i ∈ range n, ↑(x i).mul * (x i).wave h j) * (2 ^ 56 * (-1) ^ s) ≤ ↑S
  --> ⊢ … ≤ ↑(1027 + (a / b * SP j b + SP j (a % b) + S / 65536))
  have e : a = b * (a / b) + a % b ∧ a % b ≤ b ∧ a / b ≤ 1024 ∧ b ≤ 1024 ∧ S ≤ 65536 * (S / 65536 + 1) :=
    ⟨(a.div_add_mod b).symm, (a.mod_lt (by omega)).le, (a.div_le_self b).trans (by omega), by omega⟩
  generalize a / b = q, a % b = r, S / 65536 = T at e
  --> q r T : ℕ;  e : a = b * q + r ∧ r ≤ b ∧ q ≤ 1024 ∧ b ≤ 1024 ∧ S ≤ 65536 * (T + 1)
  --> ⊢ … ≤ ↑(1027 + (q * SP j b + SP j r + T))
  rify at e ⊢
  --> e : ↑a = ↑b * ↑q + ↑r ∧ ↑r ≤ ↑b ∧ ↑q ≤ 1024 ∧ ↑b ≤ 1024 ∧ ↑S ≤ 65536 * (↑T + 1)
  --> ⊢ … ≤ 1027 + (↑q * ↑(SP j b) + ↑(SP j r) + ↑T)
  obtain ⟨e1, e2, e3, e4, e5⟩ := e
  --> e1 : ↑a = ↑b * ↑q + ↑r;  e2 : ↑r ≤ ↑b;  e3 : ↑q ≤ 1024;  e4 : ↑b ≤ 1024;  e5 : ↑S ≤ 65536 * (↑T + 1)
  have k {w : ℕ} (l : (w : ℝ) ≤ 1024) := min_eq_left (div_le_one_of_le₀ l (by norm_num)) ▸ (SP_spec j w).2
  --> k : ∀ {w : ℕ}, ↑w ≤ 1024 → 1099511627776 * √(↑w / 1024) ^ j ≤ ↑(SP j w) + 1
  have t := tail (s := Ico n N) (x := x) (t := b / 1024) (r := r / 1024) (n := q) (h := h) (fun k l => ?_) (by positivity) (by gcongr)
    (by linarith only [rest, e1]) j2
  --> t : |∑ i ∈ Ico n N, ↑(x i).mul * (x i).wave h j| ≤ ↑q * √(↑b / 1024) ^ j + √(↑r / 1024) ^ j
  · rw [← one_mul |_|, ← abs_neg_one_pow s, ← abs_mul] at t
    --> t : |(-1) ^ s * ∑ i ∈ Ico n N, ↑(x i).mul * (x i).wave h j| ≤ ↑q * √(↑b / 1024) ^ j + √(↑r / 1024) ^ j
    rw [← sum_range_add_sum_Ico _ (n7.trans m.N7)]
    --> ⊢ 2 ^ 41 * ↑n + 2 ^ 40 * (-1) ^ s * (∑ k ∈ range n, ↑(x k).mul * (x k).wave h j + ∑ k ∈ Ico n N, ↑(x k).mul * (x k).wave h j) + 1 ≤ …
    linear_combination (head + e5) / 65536 + 2 ^ 40 * le_of_abs_le t + (q : ℝ) * k e4 + k (e2.trans e4) + e3
  --> k : ℕ;  l : k ∈ Ico n N  ⊢ ‖(x k).z‖ ^ 2 ≤ ↑b / 1024
  have := (mem (n - 1) (by omega)).hi.trans_le' (w_mono (m.anti ((n.sub_le 1).trans (mem_Ico.1 l).1)))
  --> this : (x k).w < Shi (f (n - 1))
  obtain rfl | l : b = 1024 ∨ (x k).w < b := by omega
  --> ⊢ ‖(x k).z‖ ^ 2 ≤ ↑1024 / 1024
  exacts [(m.le_one k).trans (by norm_num), w_lt l]
keep_only … (189 numbers)  in
omit m in
theorem go (m : Modes (Sdeg r) p x N) (h2 : Sdata 1 r < 2) (j2 : 2 ≤ Sdata 3 r) (lim : ∀ k < 24, ∀ s < 2, SX r k s ≠ 0 → 2 ^ 40 * ((-1) ^ s * p (k % 2) (k / 2 + 2)) ≤ SX r k s)
    (goal : SX r 24 0 ≤ 2 ^ 40 * (if Sdata 5 r = 2 then -p (Sdata 1 r) (Sdata 3 r) else |p (Sdata 1 r) (Sdata 3 r)|) + 1)
    {fuel c0 c1 c2 c3 c4 c5 c6} (n0 : 0 < n) (n7 : n ≤ 7)
    (ok : Sgo r fuel n c0 c1 c2 c3 c4 c5 c6 = 1) (mem : ∀ k < n, Mem (x k) (if k = 0 then c0 else if k = 1 then c1 else if k = 2 then c2 else
      if k = 3 then c3 else if k = 4 then c4 else if k = 5 then c5 else c6)) : False := by
  induction fuel using Nat.strongRec generalizing n c0 c1 c2 c3 c4 c5 c6 with | ind fuel ih
  --> ih : ∀ m < fuel, ∀ {n c0 c1 c2 c3 c4 c5 c6 : ℕ}, 0 < n → n ≤ 7 → Sgo r m n c0 c1 c2 c3 c4 c5 c6 = 1 → (∀ k < n, Mem (x k) (if k = 0 then c0 else if k = 1 then c1 else if k = 2 then c2 else if k = 3 then c3 else if k = 4 then c4 else if k = 5 then c5 else c6)) → False
  rw [Sgo.eq_def] at ok
  extract_lets -underBinder old used cell left top full part origin up broken score pick child more at ok
  --> old : ℕ → ℕ;  used : ℕ;  cell : ℕ → ℕ;  left top full part origin : ℕ;  up : ℕ → ℕ → ℕ → ℕ
  --> broken : ℕ → ℕ → ℕ → ℕ → ℕ;  score : ℕ → ℕ;  pick : ℕ;  child : ℕ → ℕ → ℕ;  more : ℕ
  replace mem : ∀ k < n, Mem (x k) (cell k) := m.clip n7 mem
  have k {h j} (h2 : h < 2) (j2 : 2 ≤ j) : origin + 2 ^ 40 * p h j + 1 ≤ up h j 0 ∧ origin - 2 ^ 40 * p h j + 1 ≤ up h j 1 := by
    constructor <;> exact (m.up n0 n7 mem j2 h _ rfl rfl).trans_eq' (by push_cast [origin, m.eq h h2 j j2]; ring)
  clear_value up origin pick
  rw [ite_eq_iff', ite_eq_iff'] at ok
  have f0 := mt ok.1 zero_ne_one
  --> f0 : ¬fuel = 0
  replace ok := prod_eq_one_iff.1 ((ok.2 f0).2 ?_)
  --> ok : ∀ i ∈ range (2 + 4 * more), Sgo r (fuel - 1) (n + more) (child 0 i) (child 1 i) (child 2 i) (child 3 i) (child 4 i) (child 5 i) (child 6 i) = 1
  · suffices n + more ≤ 7 ∧ ∃ b < 2 + 4 * more, ∀ k < n + more, Mem (x k) (child k b) by
      --> this : n + more ≤ 7 ∧ ∃ b < 2 + 4 * more, ∀ k < n + more, Mem (x k) (child k b)
      obtain ⟨n7, b, l, h⟩ := this
      --> n7 : n + more ≤ 7;  b : ℕ;  l : b < 2 + 4 * more;  h : ∀ k < n + more, Mem (x k) (child k b)
      refine ih _ (Nat.sub_one_lt f0) (Nat.add_pos_left n0 _) n7 (ok b (mem_range.2 l)) fun k l => ?_
      --> k : ℕ;  l : k < n + more
      --> ⊢ Mem (x k) (if k = 0 then child 0 b else if k = 1 then child 1 b else if k = 2 then child 2 b else if k = 3 then child 3 b else if k = 4 then child 4 b else if k = 5 then child 5 b else child 6 b)
      have := l.trans_le n7
      --> this : k < 7
      interval_cases k <;> exact h _ l
    simp only [more, child]
    --> ⊢ (n + if n < 7 ∧ pick = 2 * n then 1 else 0) ≤ 7 ∧ ∃ b < 2 + 4 * if n < 7 ∧ pick = 2 * n then 1 else 0, ∀ k < n + if n < 7 ∧ pick = 2 * n then 1 else 0, Mem (x k) (if n ≤ k then Snew b (Sdeg r) 1024 else if k = pick / 2 then Shalf (cell k) (2 * (pick % 2) + b) else cell k)
    clear * - mem m n0 n7
    clear_value cell
    split_ifs with h
    --> h : n < 7 ∧ pick = 2 * n  ⊢ n + 1 ≤ 7 ∧ ∃ b < 2 + 4 * 1, ∀ k < n + 1, …
    · obtain ⟨b, l, e⟩ := mem_new (m.w_le n) (m.odd n)
      --> b : ℕ;  l : b < 6;  e : Mem (x n) (Snew b (Sdeg r) 1024)
      refine ⟨h.1, b, l, fun k l => ?_⟩
      --> k : ℕ;  l : k < n + 1
      split_ifs
      --> h✝ : n ≤ k  ⊢ Mem (x k) (Snew b (Sdeg r) 1024)
      exacts [(by omega : n = k) ▸ e, by omega, mem k (by omega)]
    --> h : ¬(n < 7 ∧ pick = 2 * n)  ⊢ n + 0 ≤ 7 ∧ ∃ b < 2 + 4 * 0, ∀ k < n + 0, …
    obtain ⟨b, l, e⟩ := (mem (min (pick / 2) (n - 1)) (by omega)).half pick
    --> b : ℕ;  l : b < 2
    --> e : Mem (x (min (pick / 2) (n - 1))) (Shalf (cell (min (pick / 2) (n - 1))) (2 * (pick % 2) + b))
    refine ⟨n7, b, l, fun k l => ?_⟩
    --> k : ℕ;  l : k < n + 0
    split_ifs
    --> h✝ : n ≤ k  ⊢ Mem (x k) (Snew b (Sdeg r) 1024)
    exacts [by omega, (by omega : min (pick / 2) (n - 1) = k) ▸ e, mem k l]
  --> ⊢ ¬(∑ k ∈ range n, (Slo (cell k) + 1 - Shi (cell k)) ≠ 0 ∨ (Sdata 5 r = 2 ∨ up (Sdata 1 r) (Sdata 3 r) 0 < origin + SX r 24 0) ∧ up (Sdata 1 r) (Sdata 3 r) 1 < origin + SX r 24 0 ∨ (∑ k ∈ range 24, if SX r k 0 = 0 then 0 else broken (k % 2) (k / 2 + 2) (SX r k 0) (SX r k 1)) ≠ 0)
  clear ok ih
  rintro (h | h | h)
  --> h : ∑ k ∈ range n, (Slo (cell k) + 1 - Shi (cell k)) ≠ 0  ⊢ False
  · exact h (sum_eq_zero fun k l => have := mem k (mem_range.1 l); Nat.sub_eq_zero_of_le (this.lo.trans_lt this.hi))
  --> h : (Sdata 5 r = 2 ∨ up (Sdata 1 r) (Sdata 3 r) 0 < origin + SX r 24 0) ∧ up (Sdata 1 r) (Sdata 3 r) 1 < origin + SX r 24 0
  --> ⊢ False
  · split_ifs at goal with c <;> simp only [c, false_or] at h <;> rify at h <;> obtain a | a := abs_choice (p (Sdata 1 r) (Sdata 3 r)) <;>
      linarith only [a, k h2 j2, h, goal]
  --> h : (∑ k ∈ range 24, if SX r k 0 = 0 then 0 else broken (k % 2) (k / 2 + 2) (SX r k 0) (SX r k 1)) ≠ 0
  --> ⊢ False
  refine h (sum_eq_zero fun i l => ite_eq_left_iff.2 fun n => if_neg fun h => ?_)
  --> n0 : 0 < n✝;  n7 : n✝ ≤ 7;  mem : ∀ k < n✝, Mem (x k) (cell k);  i : ℕ;  l : i ∈ range 24
  --> n : ¬SX r i 0 = 0
  --> h : up (i % 2) (i / 2 + 2) 0 + SX r i 1 < origin ∧ SX r i 1 ≠ 0 ∨ origin + SX r i 0 < up (i % 2) (i / 2 + 2) 0 ∧ up (i % 2) (i / 2 + 2) 1 + SX r i 0 < origin
  have e := k (i.mod_lt two_pos) (Nat.le_add_left 2 (i / 2))
  --> e : ↑origin + 2 ^ 40 * p (i % 2) (i / 2 + 2) + 1 ≤ ↑(up (i % 2) (i / 2 + 2) 0) ∧ ↑origin - 2 ^ 40 * p (i % 2) (i / 2 + 2) + 1 ≤ ↑(up (i % 2) (i / 2 + 2) 1)
  specialize lim i (mem_range.1 l)
  --> lim : ∀ s < 2, SX r i s ≠ 0 → 2 ^ 40 * ((-1) ^ s * p (i % 2) (i / 2 + 2)) ≤ ↑(SX r i s)
  obtain ⟨h, n⟩ | ⟨-, h⟩ := h <;> rify at h
  --> n0 : 0 < n✝¹;  n7 : n✝¹ ≤ 7;  mem : ∀ k < n✝¹, Mem (x k) (cell k);  n : SX r i 1 ≠ 0
  --> h : ↑(up (i % 2) (i / 2 + 2) 0) + ↑(SX r i 1) < ↑origin
  exacts [by linarith only [lim 1 one_lt_two n, e, h], by linarith only [lim 0 two_pos n, e, h]]
keep_only … (117 numbers)  in
theorem root : ∃ b < 4, b % 2 ≤ d ∧ Mem (x 0) (Snew b d 512) := by
  obtain ⟨a, -, b, c⟩ := (x 0).angle
  --> a : 0 ≤ (x 0).θ;  b : 0 ≤ (x 0).z.re → (x 0).θ ≤ 512
  --> c : (x 0).z.im = 0 → (x 0).θ = if 0 ≤ (x 0).z.re then 0 else 1024
  have := (x 0).pair_le; have := m.first.2
  --> this✝ : 1 ≤ (x 0).pair ∧ (x 0).pair ≤ 2;  this : (x 0).e % 2 ≤ d
  refine ⟨(x 0).e % 2 + 2 * ((x 0).pair - 1), by omega, by omega,
    mem_cell ⟨by omega, m.w_le 0, by omega, by split <;> decide, new_kind (m.odd 0) (by omega)⟩ (by rwa [if_pos (by omega), Nat.cast_zero]) ?_⟩
  --> ⊢ (x 0).θ ≤ ↑(if (x 0).e % 2 + 2 * ((x 0).pair - 1) < 2 then 0 else 512)
  by_cases h : (x 0).z.im = 0 <;> simp [Mode.pair, m.first, h, b, c, Nat.le_of_lt_succ ((x 0).e.mod_lt two_pos)]
end Modes
end
end Boot
end

section -- B2.Dual
keep_only … (282 numbers) 
/-! Duality between plain rings, to first order. -/
namespace Boot
open Matrix Real
open Mir (Loop)
noncomputable section
variable {f g x : Bool → ℝ} {p q e y z : ℝ} {h j m n u : ℕ}
/-- The part of charge `c`. -/
def mx (c : Bool) (f : Bool → ℝ) := bif c then dv f else av f
keep_only … (148 numbers)  in
lemma mx_le (h : ∀ b, |f b| ≤ g b) (c) : |mx c f| ≤ (g false + (2 - c.toNat : ℕ) * g true) / 3 := by
  grw [← h, ← h]
  --> ⊢ |mx c f| ≤ (|f false| + ↑(2 - c.toNat) * |f true|) / 3
  cases c
  --> ⊢ |mx false f| ≤ (|f false| + ↑(2 - false.toNat) * |f true|) / 3
  · simpa [mx, av, abs_div, div_le_div_iff_of_pos_right] using abs_add_le (f false) (2 * f true)
  --> ⊢ |mx true f| ≤ (|f false| + ↑(2 - true.toNat) * |f true|) / 3
  · simpa [mx, dv, abs_div, div_le_div_iff_of_pos_right] using abs_sub (f false) (f true)
keep_only … (78 numbers)  in
lemma le_two (h : |av f| ≤ p) (k : |dv f| ≤ q) (a) : |f a| ≤ p + 2 * q := by
  rw [abs_le] at *
  --> h : -p ≤ av f ∧ av f ≤ p;  k : -q ≤ dv f ∧ dv f ≤ q  ⊢ -(p + 2 * q) ≤ f a ∧ f a ≤ p + 2 * q
  cases a <;> constructor <;> linarith [eq_av f]
keep_only … (133 numbers)  in
lemma mx_const (h : ∀ b, |f b| ≤ y) (c) : |mx c f| ≤ y := by
  have := (abs_nonneg _).trans (h c)
  --> this : 0 ≤ y
  grw [mx_le h, Nat.sub_le]
  --> ⊢ (y + ↑2 * y) / 3 ≤ y
  push_cast; /-> ⊢ (y + 2 * y) / 3 ≤ y -/ linarith
keep_only … (186 numbers)  in
lemma exp_near (e : 1 + p = exp z * (1 + q)) {w} (hz : |z| ≤ w) (hq : |q| ≤ y) : |p - q - z| ≤ (exp w - 1) * (1 + y) - w := by
  have a := add_one_le_exp z
  --> a : z + 1 ≤ rexp z
  have b : |exp z - (1 + z)| ≤ exp |z| - (1 + |z|) := by
    simpa [Finset.sum_range_succ, ← norm_eq_abs (_ - _), ← Complex.norm_real (_ - _)] using Complex.norm_exp_sub_sum_le_exp_norm_sub_sum z 2
  replace b := le_of_abs_le b
  --> b : rexp z - (1 + z) ≤ rexp |z| - (1 + |z|)
  have c : |exp z - 1| ≤ exp w - 1 := by grw [← hz, abs_le]; /-> ⊢ -(rexp |z| - 1) ≤ rexp z - 1 ∧ rexp z - 1 ≤ rexp |z| - 1 -/ constructor <;> linarith [abs_le.1 (le_refl |z|), add_one_le_exp |z|]
  have d := add_one_le_exp (w - |z|)
  --> d : w - |z| + 1 ≤ rexp (w - |z|)
  rw [exp_sub, le_div_iff₀ (exp_pos _)] at d
  --> d : (w - |z| + 1) * rexp |z| ≤ rexp w
  grw [show p - q - z = exp z - (z + 1) + (exp z - 1) * q by linarith only [e], abs_add_le, abs_of_nonneg (sub_nonneg.2 a), abs_mul,
    mul_le_mul c hq (abs_nonneg _) ((abs_nonneg _).trans c)]
  --> ⊢ rexp z - (z + 1) + (rexp w - 1) * y ≤ (rexp w - 1) * (1 + y) - w
  linarith only [b, d, le_mul_of_one_le_right (sub_nonneg.2 hz) (one_le_exp (abs_nonneg z))]
keep_only … (174 numbers)  in
lemma log_near (e : 1 + p = exp z * (1 + q)) (hp : |p| ≤ y) (hq : |q| ≤ y) (y1 : y < 1) : |p - q - z| ≤ fr y - y := by
  have k {x} (h : |x| ≤ y) : 0 < 1 + x ∧ log (1 + x) ≤ x ∧ x - log (1 + x) ≤ fr y - y := by
    have y0 := (abs_nonneg _).trans h
    --> y0 : 0 ≤ y
    have y2 := sub_pos.2 y1
    --> y2 : 0 < 1 - y
    obtain ⟨a, b⟩ := abs_le'.1 h
    --> a : x ≤ y;  b : -x ≤ y
    have p : 0 < 1 + x := by linarith only [b, y1]
    have l := (log_le_sub_one_of_pos p).trans_eq (add_sub_cancel_left ..)
    --> l : log (1 + x) ≤ x
    have e {x} (h : x < 1) : fr x - x = x ^ 2 / 2 / (1 - x) := by rw [fr]; /-> ⊢ x * (1 - x / 2) / (1 - x) - x = x ^ 2 / 2 / (1 - x) -/ field [(sub_pos.2 h).ne']
    refine ⟨p, l, e y1 ▸ (le_total 0 x).elim (fun x0 => ?_) fun x0 => ?_⟩
    --> x0 : 0 ≤ x  ⊢ x - log (1 + x) ≤ y ^ 2 / 2 / (1 - y)
    · have := pade (log_nonneg (le_add_of_nonneg_right x0))
      --> this : (2 - log (1 + x)) * rexp (log (1 + x)) ≤ 2 + log (1 + x)
      grw [← le_div_self (by positivity) y2 (sub_le_self _ y0), ← a]
      --> ⊢ x - log (1 + x) ≤ x ^ 2 / 2
      rw [exp_log p] at this
      --> this : (2 - log (1 + x)) * (1 + x) ≤ 2 + log (1 + x)
      linear_combination this / 2 + x / 2 * l
    --> x0 : x ≤ 0  ⊢ x - log (1 + x) ≤ y ^ 2 / 2 / (1 - y)
    · rw [← neg_nonneg] at x0
      --> x0 : 0 ≤ -x
      refine le_trans (b := (-x) ^ 2 / 2 / (1 - -x)) ?_ (by gcongr)
      --> ⊢ x - log (1 + x) ≤ (-x) ^ 2 / 2 / (1 - -x)
      linarith only [e (b.trans_lt y1), sub_neg_eq_add 1 x ▸ fr_log x0 (b.trans_lt y1)]
  have := e ▸ log_exp_mul (x := z) (k hq).1
  --> this : log (1 + p) = z + log (1 + q)
  exact abs_le.2 (by constructor <;> linarith only [k hp, k hq, this])
namespace World
variable (M : World)
def ℓ (m a) := ell (M.ring (wP m) a)
def ent (m) := av (M.ℓ m) / m
def ex (h m j : ℕ) (a) := excess _ (M.H (wP m) a ^ h) j
keep_only … (89 numbers)  in
lemma zz_ex (a b) : zz (M.ring (wP m) a) (wP j) b = exp (j * M.ℓ m a) * (1 + M.ex 0 m j a b) := by
  simp [ex, excess, zz, ℓ, exp_nat_mul, exp_neg]
keep_only … (80 numbers)  in
lemma ex_dual (h2 : h < 2) (n0 : 0 < n) (j0 : 0 < j) (hm : m = (h + 1) * n) (hu : u = (h + 1) * j) (a b) :
    1 + M.ex h m j a b = exp (n * M.ℓ u b - j * M.ℓ m a) * (1 + M.ex h u n b a) := by
  simp only [ex, excess, add_sub_cancel, ← mul_assoc, ← exp_nat_mul, ← exp_add, ℓ]
  --> ⊢ rexp (↑j * -ell (M.ring (wP m) a)) * tw (M.ring (wP m) a) (M.H (wP m) a ^ h * (M.ring (wP m) a).B ^ j) b = rexp (↑n * ell (M.ring (wP u) b) - ↑j * ell (M.ring (wP m) a) + ↑n * -ell (M.ring (wP u) b)) * tw (M.ring (wP u) b) (M.H (wP u) b ^ h * (M.ring (wP u) b).B ^ n) a
  refine congrArg₂ (exp · * ·) (by ring) ?_
  --> ⊢ tw (M.ring (wP m) a) (M.H (wP m) a ^ h * (M.ring (wP m) a).B ^ j) b = tw (M.ring (wP u) b) (M.H (wP u) b ^ h * (M.ring (wP u) b).B ^ n) a
  interval_cases h <;> simp only [Nat.reduceAdd, one_mul, pow_zero, pow_one] at hm hu ⊢ <;> subst m u
  --> h2 : 0 < 2
  --> ⊢ tw (M.ring (wP n) a) ((M.ring (wP n) a).B ^ j) b = tw (M.ring (wP j) b) ((M.ring (wP j) b).B ^ n) a
  exacts [M.dual (.P j0) (.P n0) b a, M.turned (.P j0) (.P n0) b a]
end World
end
end Boot
end

section -- Z.B2.Steps
keep_only … (331 numbers) 
/-! The steps that carry the anchors to the plain rings. -/
namespace Boot
open Matrix Real Numerics
noncomputable section
attribute [local irreducible] BR BV Bbox
def Holds (M : World) (m j a c : ℕ) (v : ℝ) : ℕ → Prop
  | 2 => ∀ b, Spec (Stwice m c) v fun h j => mx (c != 0) (M.ex h m j b)
  | 3 => M.ent m - M.ent j ≤ v
  | 4 => |dv (M.ℓ m)| ≤ v
  | h => (if c = 2 then -av (M.ex h m j (a != 0)) else |mx (c != 0) (M.ex h m j (a != 0))|) ≤ v
def Known (M t) := ∀ ⦃h m j a c⦄, Sget t h m j a c < 2 → Holds M m j a c (Sget t h m j a c) h
variable {M : World} {t h k m j n u r : ℕ} {l v : ℝ}
lemma get_pos {a c} : 0 < Sget t h m j a c := by simp only [Sget]; split; /-> ⊢ 0 < SV (Sfind (Scode t h m j a c) 17 0 65536) -/ exacts [exp_pos _, two_pos]
keep_only … (74 numbers)  in
lemma abs_times (n : ℕ) (h : |l| ≤ v) : |n * l| ≤ n * v := by grw [abs_mul, Nat.abs_cast, h]
lemma pos2 (h : 2 ≤ n) : 0 < n := by omega
keep_only … (37 numbers)  in
lemma In.wider {i} (h : In M i) (ok : Swider j i m = 1) (v) (l : v < BX) (k : m ≤ 2 * v) : Bbox j (2 * v) ≤ Var M v ∧ Bbox j (2 * v + 1) * Var M v ≤ 1 :=
  have z (n x) := (flag ok n x).resolve_left
  (h v l).imp (z _ (by omega) (by omega)).trans (mul_le_mul_of_nonneg_right (z _ (by omega) (by omega)) var_nonneg).trans
lemma Piece.mem {i} (P : Piece M k) (ok : Sring k m i = 1) : In M i := fun v l => P.box.wider (flag ok).2 v l (Nat.zero_le _)
lemma Piece.item (P : Piece M k) (ok : Sfor k m = 1) (b) :
    av (z0 (M.ring (wP m) b)) ≤ BV (Sitem k m) 0 ∧ dv (z0 (M.ring (wP m) b)) ≤ BV (Sitem k m) 1 := by
  obtain ⟨l, r⟩ := flag ok
  --> l : Sitem k m < BA;  r : Sring k m (Sitem k m) = 1
  rw [wP, ← is (flag r).1]
  --> ⊢ av (z0 (M.ring (wd (Sitem k m)) b)) ≤ BV (Sitem k m) 0 ∧ dv (z0 (M.ring (wd (Sitem k m)) b)) ≤ BV (Sitem k m) 1
  exact ((P.abs _ l (P.mem r)).2 b).imp_right (·.1)
namespace Known
variable (K : Known M t)
include K
lemma spec (ok : Slive t m = 1) (a) : ∀ c, Spec (Stwice m (Bool.toNat c)) (Snorm t m c.toNat) fun h j => mx c (M.ex h m j a)
  | false => K (flag ok).2.1 a
  | true => K (flag ok).2.2 a
lemma dist (l : Sdist t m u < 2) : |M.ent m - M.ent u| ≤ Sdist t m u :=
  abs_sub_le_iff.2 ⟨le_max_of_le_left (K (max_lt_iff.1 l).1), le_max_of_le_right (K (max_lt_iff.1 l).2)⟩
lemma split (l : Ssplit t m < 2) : |dv (M.ℓ m)| ≤ Ssplit t m := K l
keep_only … (85 numbers)  in
lemma ent (u0 : 0 < u) (l : Sdist t 0 u < 2) : |av (M.ℓ u)| ≤ u * Sdist t 0 u := by
  simpa [World.ent, abs_div, div_le_iff₀', u0] using K.dist l
lemma own (ok : Slive t m = 1) (h2 : h < 2) (j2 : 2 ≤ j) (a c) : |mx c (M.ex h m j a)| ≤ Sown t h m j a.toNat c.toNat := by
  simp only [Sown]
  --> ⊢ |mx c (M.ex h m j a)| ≤ if Sget t h m j a.toNat c.toNat < 2 then Sget t h m j a.toNat c.toNat else Snorm t m c.toNat ^ j
  split_ifs with l
  --> l : Sget t h m j a.toNat c.toNat < 2  ⊢ |mx c (M.ex h m j a)| ≤ Sget t h m j a.toNat c.toNat
  · interval_cases h <;> cases a <;> cases c <;> exact K l
  --> l : ¬Sget t h m j a.toNat c.toNat < 2  ⊢ |mx c (M.ex h m j a)| ≤ Snorm t m c.toNat ^ j
  exact (K.spec ok a c).le get_pos h2 j2
lemma most (ok : Slive t m = 1) (h2 : h < 2) (j2 : 2 ≤ j) (a b) : |M.ex h m j a b| ≤ Smax t h m j :=
  (le_two (K.own ok h2 j2 a false) (K.own ok h2 j2 a true) b).trans (by cases a; /-> ⊢ Sown t h m j false.toNat false.toNat + 2 * Sown t h m j false.toNat true.toNat ≤ Smax t h m j -/ exacts [le_max_left .., le_max_right ..])
keep_only … (106 numbers)  in
lemma drop (ok : Slive t m = 1) (j2 : 2 ≤ j) : -av (fun a => av (M.ex 0 m j a)) ≤ Sdrop t m j := by
  have this (a) : -av (M.ex 0 m j a) ≤ Sneg t m j a.toNat := by
    have k := (abs_le'.1 (K.own ok two_pos j2 a false)).2
    --> k : -mx false (M.ex 0 m j a) ≤ Sown t 0 m j a.toNat false.toNat
    simp only [Sneg]
    --> ⊢ -av (M.ex 0 m j a) ≤ if Sget t 0 m j a.toNat 2 < 2 then min (Sget t 0 m j a.toNat 2) (Sown t 0 m j a.toNat 0) else Sown t 0 m j a.toNat 0
    split_ifs with l
    --> l : Sget t 0 m j a.toNat 2 < 2
    --> ⊢ -av (M.ex 0 m j a) ≤ min (Sget t 0 m j a.toNat 2) (Sown t 0 m j a.toNat 0)
    exacts [le_min (by cases a <;> exact K l) k, k]
  change _ ≤ av fun a => Sneg t m j a.toNat
  --> ⊢ (-av fun a => av (M.ex 0 m j a)) ≤ av fun a => Sneg t m j a.toNat
  simp only [av] at this ⊢
  --> this : ∀ (a : Bool), -((M.ex 0 m j a false + 2 * M.ex 0 m j a true) / 3) ≤ Sneg t m j a.toNat
  --> ⊢ -(((M.ex 0 m j false false + 2 * M.ex 0 m j false true) / 3 + 2 * ((M.ex 0 m j true false + 2 * M.ex 0 m j true true) / 3)) / 3) ≤ (Sneg t m j false.toNat + 2 * Sneg t m j true.toNat) / 3
  linarith only [this false, this true]
keep_only … (218 numbers)  in
theorem near (h2 : h < 2) (n2 : 2 ≤ n) (j2 : 2 ≤ j) (hm : m = (h + 1) * n) (hu : u = (h + 1) * j) (ok : Sknown t m u = 1) (p : Ssplit t m < 2) (a c) :
    |mx c (M.ex h m j a) - ((1 - c.toNat) * (j * m) : ℕ) * (M.ent u - M.ent m) - mx c fun b => av (M.ex h u n b)| ≤ Srest t h m j u n a.toNat c.toNat := by
  obtain ⟨ok, e, q⟩ := flag ok
  --> ok : Slive t u = 1;  e : Sdist t m u < 2;  q : Ssplit t u < 2
  replace e := abs_times (j * m) (K.dist e)
  --> e : |↑(j * m) * (M.ent m - M.ent u)| ≤ ↑(j * m) * Sdist t m u
  replace p := abs_times j (K.split p)
  --> p : |↑j * dv (M.ℓ m)| ≤ ↑j * Ssplit t m
  replace q := abs_times n (K.split q)
  --> q : |↑n * dv (M.ℓ u)| ≤ ↑n * Ssplit t u
  have f : (j * m : ℕ) * (M.ent m - M.ent u) = j * av (M.ℓ m) - n * av (M.ℓ u) := by clear * - hm hu n2 j2; push_cast [World.ent, hm, hu]; /-> ⊢ ↑j * ((↑h + 1) * ↑n) * (av (M.ℓ ((h + 1) * n)) / ((↑h + 1) * ↑n) - av (M.ℓ ((h + 1) * j)) / ((↑h + 1) * ↑j)) = ↑j * av (M.ℓ ((h + 1) * n)) - ↑n * av (M.ℓ ((h + 1) * j)) -/ field
  rw [f] at e
  --> e : |↑j * av (M.ℓ m) - ↑n * av (M.ℓ u)| ≤ ↑(j * m) * Sdist t m u
  unfold Srest
  --> ⊢ … ≤ have p := ↑j * Ssplit t m; have q := ↑n * Ssplit t u; have x := ↑(j * m) * Sdist t m u + 2 * (p + q); (if c.toNat = 0 then ↑(2 - a.toNat) * p else q) + ↑(2 - a.toNat) * Smix t h u n 1 c.toNat + ((rexp x - 1) * (1 + Smax t h u n) - x)
  set E := _ * Sdist t m u
  --> ⊢ … ≤ have p := ↑j * Ssplit t m; have q := ↑n * Ssplit t u; have x := E + 2 * (p + q); …
  extract_lets P Q X
  --> P Q X : ℝ
  --> ⊢ … ≤ (if c.toNat = 0 then ↑(2 - a.toNat) * P else Q) + … + ((rexp X - 1) * (1 + Smax t h u n) - X)
  have k (b) : |n * M.ℓ u b - j * M.ℓ m a| ≤ X := by
    have x : |av fun a => n * av (M.ℓ u) - j * M.ℓ m a| ≤ E := e.trans_eq' (abs_eq_abs.2 (.inr (by unfold av; /-> ⊢ ↑j * ((M.ℓ m false + 2 * M.ℓ m true) / 3) - ↑n * ((M.ℓ u false + 2 * M.ℓ u true) / 3) = -(((fun a => ↑n * ((M.ℓ u false + 2 * M.ℓ u true) / 3) - ↑j * M.ℓ m a) false + 2 * (fun a => ↑n * ((M.ℓ u false + 2 * M.ℓ u true) / 3) - ↑j * M.ℓ m a) true) / 3) -/ ring)))
    have y : |dv fun a => n * av (M.ℓ u) - j * M.ℓ m a| ≤ P := p.trans_eq' (abs_eq_abs.2 (.inr (by unfold dv; /-> ⊢ ↑j * ((M.ℓ m false - M.ℓ m true) / 3) = -(((fun a => ↑n * av (M.ℓ u) - ↑j * M.ℓ m a) false - (fun a => ↑n * av (M.ℓ u) - ↑j * M.ℓ m a) true) / 3) -/ ring)))
    have z : |dv fun b => n * M.ℓ u b - j * M.ℓ m a| ≤ Q := q.trans_eq' (congrArg _ (by unfold dv; /-> ⊢ ↑n * ((M.ℓ u false - M.ℓ u true) / 3) = ((fun b => ↑n * M.ℓ u b - ↑j * M.ℓ m a) false - (fun b => ↑n * M.ℓ u b - ↑j * M.ℓ m a) true) / 3 -/ ring))
    have w : (av fun b => n * M.ℓ u b - j * M.ℓ m a) = n * av (M.ℓ u) - j * M.ℓ m a := by unfold av; /-> ⊢ ((fun b => ↑n * M.ℓ u b - ↑j * M.ℓ m a) false + 2 * (fun b => ↑n * M.ℓ u b - ↑j * M.ℓ m a) true) / 3 = ↑n * ((M.ℓ u false + 2 * M.ℓ u true) / 3) - ↑j * M.ℓ m a -/ ring
    exact (le_two (w ▸ le_two x y a) z b).trans_eq (by unfold X; /-> ⊢ E + 2 * P + 2 * Q = E + 2 * (P + Q) -/ ring)
  have r := mx_const (fun b => exp_near (M.ex_dual h2 (pos2 n2) (pos2 j2) hm hu a b) (k b) (K.most ok h2 n2 b a)) c
  --> r : |mx c fun b => M.ex h m j a b - M.ex h u n b a - (↑n * M.ℓ u b - ↑j * M.ℓ m a)| ≤ (rexp X - 1) * (1 + Smax t h u n) - X
  have s := abs_times (2 - a.toNat) (mx_le (K.own ok h2 n2 · true) c)
  --> s : |↑(2 - a.toNat) * mx c fun x => mx true (M.ex h u n x)| ≤ ↑(2 - a.toNat) * ((Sown t h u n false.toNat true.toNat + ↑(2 - c.toNat) * Sown t h u n true.toNat true.toNat) / 3)
  replace k : |(mx c fun b => n * M.ℓ u b - j * M.ℓ m a) + (1 - c.toNat : ℕ) * (j * av (M.ℓ m) - n * av (M.ℓ u))| ≤
      if c.toNat = 0 then (2 - a.toNat : ℕ) * P else Q := by
    refine c.rec ((abs_times _ p).trans_eq' (abs_eq_abs.2 (a.rec (.inr ?_) (.inl ?_)))) (q.trans_eq' (congrArg _ ?_)) <;> simp [mx, av, dv] <;> ring
  rw [← f] at k
  --> k : |… + ↑(1 - c.toNat) * (↑(j * m) * (M.ent m - M.ent u))| ≤ …
  rw [← one_mul |_|, ← abs_neg_one_pow a.toNat, ← abs_mul] at s
  --> s : |(-1) ^ a.toNat * (↑(2 - a.toNat) * …)| ≤ …
  refine ((abs_add_three ..).trans (add_le_add_three k s r)).trans_eq' (congrArg _ ?_)
  --> ⊢ ((mx c fun b => ↑n * M.ℓ u b - ↑j * M.ℓ m a) + ↑(1 - c.toNat) * (↑(j * m) * (M.ent m - M.ent u)) + (-1) ^ a.toNat * (↑(2 - a.toNat) * mx c fun x => mx true (M.ex h u n x)) + mx c fun b => M.ex h m j a b - M.ex h u n b a - (↑n * M.ℓ u b - ↑j * M.ℓ m a)) = …
  cases a <;> cases c <;> simp [mx, av, dv] <;> ring
keep_only … (135 numbers)  in
theorem dual (h2 : h < 2) (n2 : 2 ≤ n) (j2 : 2 ≤ j) (hm : m = (h + 1) * n) (hu : u = (h + 1) * j) (ok : Sknown t m u = 1) (p : Ssplit t m < 2) {a c s}
    (s2 : s < 2) (e : l = mx c (M.ex h m j a) ∨ h + j % 2 ≠ 0 ∧ l = -mx c (M.ex h m j a)) : (-1) ^ s * l ≤ Sdual t h m j u n a.toNat c.toNat s := by
  have x := abs_le'.1 (K.near h2 n2 j2 hm hu ok p a c)
  --> x : (mx c (M.ex h m j a) - ↑((1 - c.toNat) * (j * m)) * (M.ent u - M.ent m) - mx c fun b => av (M.ex h u n b)) ≤ Srest t h m j u n a.toNat c.toNat ∧ -(mx c (M.ex h m j a) - ↑((1 - c.toNat) * (j * m)) * (M.ent u - M.ent m) - mx c fun b => av (M.ex h u n b)) ≤ Srest t h m j u n a.toNat c.toNat
  obtain ⟨ok, d, -⟩ := flag ok
  --> ok : Slive t u = 1;  d : Sdist t m u < 2
  have y : |mx c fun b => av (M.ex h u n b)| ≤ Smix t h u n 0 c.toNat := mx_le (K.own ok h2 n2 · false) c
  rw [Sdual]
  --> ⊢ (-1) ^ s * l ≤ Srest t h m j u n a.toNat c.toNat + if s = 1 ∧ h + j % 2 + c.toNat = 0 then ↑(j * m) * Sover t m u + Sdrop t u n else (↑((1 - c.toNat) * (j * m)) * if h + j % 2 + c.toNat = 0 then Sover t u m else Sdist t m u) + Smix t h u n 0 c.toNat
  by_cases z : h + j % 2 + c.toNat = 0 <;> simp only [z, and_true, and_false, if_true, if_false]
  swap
  --> z : ¬h + j % 2 + c.toNat = 0
  --> ⊢ (-1) ^ s * l ≤ Srest t h m j u n a.toNat c.toNat + (↑((1 - c.toNat) * (j * m)) * Sdist t m u + Smix t h u n 0 c.toNat)
  · obtain rfl | ⟨-, rfl⟩ := e <;> interval_cases s <;> linarith only [x, abs_le'.1 y, abs_le'.1 (abs_times ((1 - c.toNat) * (j * m)) (K.dist d))]
  --> z : h + j % 2 + c.toNat = 0
  --> ⊢ (-1) ^ s * l ≤ Srest t h m j u n a.toNat c.toNat + if s = 1 then … else ↑((1 - c.toNat) * (j * m)) * Sover t u m + Smix t h u n 0 c.toNat
  obtain rfl := e.resolve_right (·.1 (by omega))
  --> e : mx c (M.ex h m j a) = mx c (M.ex h m j a) ∨ h + j % 2 ≠ 0 ∧ mx c (M.ex h m j a) = -mx c (M.ex h m j a)
  --> ⊢ (-1) ^ s * mx c (M.ex h m j a) ≤ …
  obtain ⟨⟨rfl, -⟩, rfl⟩ : (h = 0 ∧ j % 2 = 0) ∧ c = false := by simpa using z
  --> ⊢ (-1) ^ s * mx false (M.ex 0 m j a) ≤ Srest t 0 m j u n a.toNat false.toNat + if s = 1 then … else ↑((1 - false.toNat) * (j * m)) * Sover t u m + Smix t 0 u n 0 false.toNat
  simp only [Bool.toNat_false, Nat.sub_zero, one_mul, mx, cond] at x y ⊢
  --> y : |av fun b => av (M.ex 0 u n b)| ≤ Smix t 0 u n 0 0
  --> x : (av (M.ex 0 m j a) - ↑(j * m) * (M.ent u - M.ent m) - av fun b => av (M.ex 0 u n b)) ≤ Srest t 0 m j u n a.toNat 0 ∧ -(av (M.ex 0 m j a) - ↑(j * m) * (M.ent u - M.ent m) - av fun b => av (M.ex 0 u n b)) ≤ Srest t 0 m j u n a.toNat 0
  --> ⊢ (-1) ^ s * av (M.ex 0 m j a) ≤ Srest t 0 m j u n a.toNat 0 + if s = 1 then … else ↑(j * m) * Sover t u m + Smix t 0 u n 0 0
  obtain ⟨d, f⟩ := max_lt_iff.1 d
  --> d : Sover t m u < 2;  f : Sover t u m < 2
  have k {a b} (l : Sover t a b < 2) := mul_le_mul_of_nonneg_left (c := Sover t a b) (K l) (j * m).cast_nonneg
  --> k : ∀ {a b : ℕ}, Sover t a b < 2 → ↑(j * m) * (M.ent a - M.ent b) ≤ ↑(j * m) * Sover t a b
  interval_cases s <;> simp only [zero_ne_one, if_true, if_false] <;> linarith only [x, le_of_abs_le y, K.drop ok n2, k d, k f]
keep_only … (102 numbers)  in
theorem link (ok : Slink t m u v = 1) (c) :
    |(mx c fun b => m * M.ℓ u b - u * av (M.ℓ m)) - av (fun a => mx c (M.ex 0 m u a)) + mx c fun b => av (M.ex 0 u m b)| ≤ v := by
  obtain ⟨p, q, y, l⟩ := flag ok
  --> p : Slive t m = 1;  q : Slive t u = 1;  y : max (Smax t 0 m u) (Smax t 0 u m) < 1
  --> l : Bfr (max (Smax t 0 m u) (Smax t 0 u m)) - max (Smax t 0 m u) (Smax t 0 u m) ≤ v
  have m2 := (flag p).1; have u2 := (flag q).1
  --> m2 : 2 ≤ m;  u2 : 2 ≤ u
  have r := mx_const (fun b => mx_const (fun a => log_near (M.ex_dual two_pos (pos2 m2) (pos2 u2) (one_mul m).symm (one_mul u).symm a b)
    (le_max_of_le_left (K.most p two_pos u2 a b)) (le_max_of_le_right (K.most q two_pos m2 b a)) y) false) c
  --> r : |mx c fun b => mx false fun a => M.ex 0 m u a b - M.ex 0 u m b a - (↑m * M.ℓ u b - ↑u * M.ℓ m a)| ≤ fr (max (Smax t 0 m u) (Smax t 0 u m)) - max (Smax t 0 m u) (Smax t 0 u m)
  exact (r.trans l).trans_eq' (abs_eq_abs.2 (.inr (by cases c <;> simp only [mx, cond, av, dv] <;> ring)))
keep_only … (182 numbers)  in
theorem seed (P : Piece M (t / 4096)) (ok : Sseed t m u l = 1) (b) : l ≤ lam (M.ring (wP m) b) ^ 2 := by
  obtain ⟨i, m2, l0, x, ⟨a, k⟩ | ⟨ok, k⟩⟩ := flag ok
  --> i : Sfor (t / 4096) m = 1;  m2 : 2 ≤ m;  l0 : 0 < l;  x : BV (Sitem (t / 4096) m) 0 < 2 * l
  --> a : Banchor m = 1;  k : l ≤ rexp (-(2 * BJ m 4))
  · exact k.trans ((P.start m a).tau b)
  --> i : Sfor (t / 4096) m = 1;  m2 : 2 ≤ m;  l0 : 0 < l;  x : BV (Sitem (t / 4096) m) 0 < 2 * l
  --> ok : Sknown t 0 u = 1
  --> k : √l ^ u * (1 + √(BV (Sitem (t / 4096) m) 0 / l - 1) ^ u) * rexp (↑m * (↑u * Sdist t 0 u + 2 * Ssplit t u)) < 1 - Smax t 0 u m
  obtain ⟨ok, e, q⟩ := flag ok
  --> ok : Slive t u = 1;  e : Sdist t 0 u < 2;  q : Ssplit t u < 2
  have u0 := pos2 (flag ok).1
  --> u0 : 0 < u
  have p : 0 < 1 - Smax t 0 u m := k.trans_le' (by positivity)
  refine Boot.seed l0 (sqrt_nonneg _) (sqrt_le_one.2 (by linarith only [(div_lt_iff₀ l0).2 x])) (flag ok).1 ((P.item i b).1.trans (le_ratio l0))
    (((lt_div_iff₀ (exp_pos _)).2 k).trans_le (le_av fun a => ?_))
  --> a : Bool
  --> ⊢ (1 - Smax t 0 u m) / rexp (↑m * (↑u * Sdist t 0 u + 2 * Ssplit t u)) ≤ zz (M.ring (wP m) b) (wP u) a
  grw [M.dual (.P u0) (.P (pos2 m2)), M.zz_ex, ← neg_le_of_abs_le (K.most ok two_pos m2 a b), ← sub_eq_add_neg,
    ← neg_le_of_abs_le (le_two (K.ent u0 e) (K.split q) a), mul_neg, Real.exp_neg, div_eq_inv_mul]
keep_only … (205 numbers)  in
theorem turan {a c : Bool} (ha : Sdata 4 r = a.toNat) (hc : Sdata 5 r % 2 = c.toNat) (ht : Sdata 0 r = t) (h2 : Sdata 1 r < 2) (j2 : 2 ≤ Sdata 3 r)
    (c2 : Sdata 5 r = 2 → Sdata 1 r + Sdata 3 r % 2 = 0) (ok : Slive t (Sdata 2 r) = 1)
    (go : ∀ b < 4, Sdeg r < b % 2 ∨ Sgo r 200 1 (Snew b (Sdeg r) 512) 0 0 0 0 0 0 = 1) (hv : v = mx c (M.ex (Sdata 1 r) (Sdata 2 r) (Sdata 3 r) a)) :
    (if Sdata 5 r = 2 then -v else |v|) ≤ SV r := not_lt.1 fun l => by
  --> ⊢ False
  obtain ⟨q, x, N, m, e⟩ := K.spec ok a c
  --> q : ℕ → ℕ → ℝ;  x : ℕ → Mode;  N : ℕ;  m : Modes (Stwice (Sdata 2 r) c.toNat) q x N
  --> e : ∀ (h j : ℕ), q h j = (fun h j => mx c (M.ex h (Sdata 2 r) j a)) h j / Snorm t (Sdata 2 r) c.toNat ^ j ∨ h + j % 2 ≠ 0 ∧ q h j = -(fun h j => mx c (M.ex h (Sdata 2 r) j a)) h j / Snorm t (Sdata 2 r) c.toNat ^ j
  rw [← hc] at m
  --> m : Modes (Stwice (Sdata 2 r) (Sdata 5 r % 2)) q x N
  obtain ⟨b, b4, b2, mem⟩ := m.root
  --> b : ℕ;  b4 : b < 4;  b2 : b % 2 ≤ Stwice (Sdata 2 r) (Sdata 5 r % 2)
  --> mem : Mem (x 0) (Snew b (Stwice (Sdata 2 r) (Sdata 5 r % 2)) 512)
  have p (j : ℕ) : 0 < Snorm t (Sdata 2 r) c.toNat ^ j := pow_pos get_pos j
  simp only [eq_div_iff (p _).ne'] at e
  --> e : ∀ (h j : ℕ), q h j * Snorm t (Sdata 2 r) c.toNat ^ j = mx c (M.ex h (Sdata 2 r) j a) ∨ h + j % 2 ≠ 0 ∧ q h j * Snorm t (Sdata 2 r) c.toNat ^ j = -mx c (M.ex h (Sdata 2 r) j a)
  refine m.go h2 j2 (fun k l s s2 => ?_) ?_ one_pos (by decide) ((go b b4).resolve_left b2.not_gt) (fun | 0, _ => mem) <;> rw [SX, if_neg (by omega)]
  --> k : ℕ;  l : k < 24;  s : ℕ;  s2 : s < 2  ⊢ (long)
  · simp only [if_neg l.ne, Slimit, ha, hc, ht]
    split_ifs with _ h <;> try exact absurd rfl
    --> _ : ¬Sdata 6 r / 2 ^ k % 2 = 0  ⊢ (long)
    obtain ⟨f, n2, ok, z, x, y⟩ := h
    --> m : Modes (Stwice (Sdata 2 r) (Sdata 5 r % 2)) q x✝ N
    --> mem : Mem (x✝ 0) (Snew b (Stwice (Sdata 2 r) (Sdata 5 r % 2)) 512)
    --> f : Sdata 2 r = (k % 2 + 1) * (Sdata 2 r / (k % 2 + 1));  n2 : 2 ≤ Sdata 2 r / (k % 2 + 1)
    --> ok : Sknown t (Sdata 2 r) ((k % 2 + 1) * (k / 2 + 2)) = 1;  z : Ssplit t (Sdata 2 r) < 2
    --> x : 0 < Sdual t (k % 2) (Sdata 2 r) (k / 2 + 2) ((k % 2 + 1) * (k / 2 + 2)) (Sdata 2 r / (k % 2 + 1)) a.toNat c.toNat s / Snorm t (Sdata 2 r) c.toNat ^ (k / 2 + 2)
    --> y : Sdual t (k % 2) (Sdata 2 r) (k / 2 + 2) ((k % 2 + 1) * (k / 2 + 2)) (Sdata 2 r / (k % 2 + 1)) a.toNat c.toNat s / Snorm t (Sdata 2 r) c.toNat ^ (k / 2 + 2) < 1
    --> ⊢ (long)
    have := K.dual (k.mod_lt two_pos) n2 (by omega) f rfl ok z s2 (e ..)
    --> this : (-1) ^ s * (q (k % 2) (k / 2 + 2) * Snorm t (Sdata 2 r) c.toNat ^ (k / 2 + 2)) ≤ Sdual t (k % 2) (Sdata 2 r) (k / 2 + 2) ((k % 2 + 1) * (k / 2 + 2)) (Sdata 2 r / (k % 2 + 1)) a.toNat c.toNat s
    --> ⊢ (long)
    rw [← mul_assoc, ← le_div_iff₀ (p _)] at this
    --> this : (-1) ^ s * q (k % 2) (k / 2 + 2) ≤ … / Snorm t (Sdata 2 r) c.toNat ^ (k / 2 + 2)  ⊢ (long)
    rw [Nat.cast_succ]
    exact fun _ => by linarith only [this, (round_unit x.le y.le).2]
  --> ⊢ ↑(if 24 = 24 then Sround (1099511627776 * min (Sgoal r) 1) else if Sdata 6 r / 2 ^ 24 % 2 = 0 then 0 else Slimit (Sdata 0 r) (24 % 2) (Sdata 2 r) (24 / 2 + 2) (Sdata 4 r) (Sdata 5 r % 2) 0) ≤ (2 ^ 40 * if Sdata 5 r = 2 then -q (Sdata 1 r) (Sdata 3 r) else |q (Sdata 1 r) (Sdata 3 r)|) + 1
  grw [if_pos rfl, Sgoal, ht, hc, (round_unit (le_min (div_nonneg (a := SV r) (exp_nonneg _) (p _).le) zero_le_one) (min_le_right ..)).1, min_le_left,
    div_le_div_of_nonneg_right l.le (p _).le, div_eq_of_eq_mul (p _).ne' (c := if Sdata 5 r = 2 then -q (Sdata 1 r) (Sdata 3 r) else |q (Sdata 1 r) (Sdata 3 r)|)]
  --> ⊢ (1099511627776 * …) + 1 ≤ (2 ^ 40 * if Sdata 5 r = 2 then -q (Sdata 1 r) (Sdata 3 r) else |q (Sdata 1 r) (Sdata 3 r)|) + 1
  · norm_num
  --> ⊢ (if Sdata 5 r = 2 then -v else |v|) = (if Sdata 5 r = 2 then -q (Sdata 1 r) (Sdata 3 r) else |q (Sdata 1 r) (Sdata 3 r)|) * Snorm t (Sdata 2 r) c.toNat ^ Sdata 3 r
  rw [ite_mul, neg_mul, ← abs_of_pos (p _), ← abs_mul, abs_of_pos (p _), hv]
  --> ⊢ (if Sdata 5 r = 2 then -mx c (M.ex (Sdata 1 r) (Sdata 2 r) (Sdata 3 r) a) else |mx c (M.ex (Sdata 1 r) (Sdata 2 r) (Sdata 3 r) a)|) = if Sdata 5 r = 2 then -(q (Sdata 1 r) (Sdata 3 r) * …) else |q (Sdata 1 r) (Sdata 3 r) * Snorm t (Sdata 2 r) c.toNat ^ Sdata 3 r|
  obtain e | ⟨n, e⟩ := e (Sdata 1 r) (Sdata 3 r) <;> rw [e]
  --> n : Sdata 1 r + Sdata 3 r % 2 ≠ 0
  --> e : q (Sdata 1 r) (Sdata 3 r) * Snorm t (Sdata 2 r) c.toNat ^ Sdata 3 r = -mx c (M.ex (Sdata 1 r) (Sdata 2 r) (Sdata 3 r) a)
  --> ⊢ … = if Sdata 5 r = 2 then - -mx c (M.ex (Sdata 1 r) (Sdata 2 r) (Sdata 3 r) a) else |(-mx c (M.ex (Sdata 1 r) (Sdata 2 r) (Sdata 3 r) a))|
  simp only [mt c2 n, if_false, abs_neg]
keep_only … (266 numbers)  in
theorem step (P : Piece M (t / 4096)) (ht : Sdata 0 r = t) (ok : Sstep r t (Sdata 1 r) (Sdata 2 r) (Sdata 3 r) (Sdata 4 r) (Sdata 5 r) u = 1)
    (v2 : SV r < 2) : Holds M (Sdata 2 r) (Sdata 3 r) (Sdata 4 r) (Sdata 5 r) (SV r) (Sdata 1 r) := by
  obtain ⟨h2, a, c, j2, ok, go⟩ | h := flag ok
  --> h2 : Sdata 1 r < 2;  a : Sdata 4 r < 2
  --> c : Sdata 5 r < 2 ∨ Sdata 5 r = 2 ∧ Sdata 1 r + Sdata 3 r % 2 = 0;  j2 : 2 ≤ Sdata 3 r
  --> ok : Slive t (Sdata 2 r) = 1
  --> go : ∀ b < 4, Sdeg r < b % 2 ∨ Sgo r 200 1 (Snew b (Sdeg r) 512) 0 0 0 0 0 0 = 1
  · have k : ∀ a < 2, a = (a != 0).toNat := by decide
    have := K.turan (k _ a) (k _ (Nat.mod_lt _ two_pos)) ht h2 j2 (by omega) ok go rfl
    --> this : (if Sdata 5 r = 2 then -mx (Sdata 5 r % 2 != 0) (M.ex (Sdata 1 r) (Sdata 2 r) (Sdata 3 r) (Sdata 4 r != 0)) else |mx (Sdata 5 r % 2 != 0) (M.ex (Sdata 1 r) (Sdata 2 r) (Sdata 3 r) (Sdata 4 r != 0))|) ≤ SV r
    have c3 : Sdata 5 r < 3 := by omega
    clear * - this h2 c3
    interval_cases Sdata 1 r <;> interval_cases Sdata 5 r <;> exact this
  clear ok
  have v0 : 0 < SV r := exp_pos _
  generalize Sdata 1 r = k, Sdata 2 r = m, Sdata 3 r = j, Sdata 5 r = c, SV r = v at *
  --> k m j c : ℕ;  v : ℝ;  v2 : v < 2;  v0 : 0 < v  ⊢ Holds M m j (Sdata 4 r) c v k
  have S (b) (h : 0 = 0 ∧ 0 < m ∧ m % 4 = 0) : Mir.Loop.Square _ (M.H (wP m) b) :=
    Nat.mul_div_cancel' (Nat.dvd_of_mod_eq_zero h.2.2) ▸ M.square (m / 4) (by omega) b
  --> S : ∀ (b : Bool), 0 = 0 ∧ 0 < m ∧ m % 4 = 0 → (M.ring (wP m) b).Square (M.H (wP m) b)
  obtain ⟨rfl, ⟨rfl, ok⟩ | ok⟩ | ⟨rfl, l | ok | ⟨z, f, a, i, x, s, l⟩⟩ | ⟨rfl, ok⟩ := h
  --> ok : Sgap (t / 4096) m (Sitem (t / 4096) (32 + m)) v = 1  ⊢ Holds M m j (Sdata 4 r) 0 v 2
  · obtain ⟨x, y, r, k, l, v1⟩ := flag ok
    --> ht : Sdata 0 r✝ = t;  x : Sitem (t / 4096) (32 + m) ≤ Sitem (t / 4096) 0
    --> y : BA ≤ Sitem (t / 4096) (32 + m);  r : Sring (t / 4096) m (Sitem (t / 4096) (32 + m)) = 1
    --> k : Bk (Sitem (t / 4096) (32 + m)) = 1;  l : BV (Sitem (t / 4096) (32 + m)) 0 ≤ v;  v1 : v < 1
    --> ⊢ Holds M m j (Sdata 4 r✝) 0 v 2
    have g := (P.good _ x y (P.mem r)).get 0
    --> g : M.Says (Sitem (t / 4096) (32 + m)) 0
    rw [World.Says, World.rg, is (flag r).1, k] at g
    --> g : Claim (if 0 = 7 then ↑(Bn (Sitem (t / 4096) (32 + m))) * Bcentre else M.η) (M.ring { s := 0, a := m, b := 0 }) 1 (BV (Sitem (t / 4096) (32 + m)) 0) 0
    exact fun b => spec_neutral (M.turn _ b) (g b).1 ((g b).2.trans l) v0 v1 (S b)
  --> ok : Sseed t m u (if c = 0 then BV (Sitem (t / 4096) m) 0 / (1 + v ^ 2) else BV (Sitem (t / 4096) m) 1 / v ^ 2) = 1
  --> ⊢ Holds M m j (Sdata 4 r) c v 2
  · intro b
    --> b : Bool  ⊢ Spec (Stwice m c) v fun h j => mx (c != 0) (M.ex h m j b)
    obtain ⟨i, -, l0, x, -⟩ := flag ok
    --> i : Sfor (t / 4096) m = 1
    --> l0 : 0 < if c = 0 then BV (Sitem (t / 4096) m) 0 / (1 + v ^ 2) else BV (Sitem (t / 4096) m) 1 / v ^ 2
    --> x : BV (Sitem (t / 4096) m) 0 < 2 * if c = 0 then BV (Sitem (t / 4096) m) 0 / (1 + v ^ 2) else BV (Sitem (t / 4096) m) 1 / v ^ 2
    have l := K.seed P ok b
    --> l : (if c = 0 then BV (Sitem (t / 4096) m) 0 / (1 + v ^ 2) else BV (Sitem (t / 4096) m) 1 / v ^ 2) ≤ lam (M.ring (wP m) b) ^ 2
    have p := lam_pos l0 l
    --> p : 0 < lam (M.ring (wP m) b)
    obtain _ | c := c <;> simp only [if_true, Nat.succ_ne_zero, if_false] at l0 x l
    --> ok : Sseed t m u (if 0 = 0 then BV (Sitem (t / 4096) m) 0 / (1 + v ^ 2) else BV (Sitem (t / 4096) m) 1 / v ^ 2) = 1
    --> l0 : 0 < BV (Sitem (t / 4096) m) 0 / (1 + v ^ 2)
    --> x : BV (Sitem (t / 4096) m) 0 < 2 * (BV (Sitem (t / 4096) m) 0 / (1 + v ^ 2))
    --> l : BV (Sitem (t / 4096) m) 0 / (1 + v ^ 2) ≤ lam (M.ring (wP m) b) ^ 2
    --> ⊢ Spec (Stwice m 0) v fun h j => mx (0 != 0) (M.ex h m j b)
    · have e := div_mul_cancel₀ (b := 1 + v ^ 2) (BV (Sitem (t / 4096) m) 0) (by positivity)
      --> e : BV (Sitem (t / 4096) m) 0 / (1 + v ^ 2) * (1 + v ^ 2) = BV (Sitem (t / 4096) m) 0
      exact spec_neutral (M.turn _ b) p (seed_gap l0 l v0.le ((P.item i b).1.trans e.ge)).2 v0
        (lt_of_pow_lt_pow_left₀ 2 zero_le_one (lt_of_mul_lt_mul_left (by linarith only [e, x]) l0.le)) (S b)
    --> ok : Sseed t m u (if c + 1 = 0 then … else BV (Sitem (t / 4096) m) 1 / v ^ 2) = 1
    --> l0 : 0 < BV (Sitem (t / 4096) m) 1 / v ^ 2
    --> x : BV (Sitem (t / 4096) m) 0 < 2 * (BV (Sitem (t / 4096) m) 1 / v ^ 2)
    --> l : BV (Sitem (t / 4096) m) 1 / v ^ 2 ≤ lam (M.ring (wP m) b) ^ 2
    --> ⊢ Spec (Stwice m (c + 1)) v fun h j => mx (c + 1 != 0) (M.ex h m j b)
    refine spec_charged (M.turn _ b) (le_of_pow_le_pow_left₀ two_ne_zero v0.le (le_of_mul_le_mul_left ?_ (pow_pos p 2))) v0
    --> ⊢ lam (M.ring (wP m) b) ^ 2 * qq (M.ring (wP m) b) (ell (M.ring (wP m) b)) 1 ^ 2 ≤ lam (M.ring (wP m) b) ^ 2 * v ^ 2
    exact lam_qq p ▸ (P.item i b).2.trans ((div_le_iff₀ (pow_pos v0 2)).1 l)
  --> l : Sover t m u + Sover t u j ≤ v  ⊢ Holds M m j (Sdata 4 r) c v 3
  · exact le_trans (sub_add_sub_cancel ..).ge ((add_le_add (K ((le_of_add_le_of_nonneg_left l get_pos.le).trans_lt v2))
      (K ((le_of_add_le_of_nonneg_right l get_pos.le).trans_lt v2))).trans l)
  --> ok : Slink t m j (↑(j * m) * v - Sdrop t m j - Smix t 0 j m 0 0) = 1  ⊢ Holds M m j (Sdata 4 r) c v 3
  · obtain ⟨p, q, -⟩ := flag ok
    --> p : Slive t m = 1;  q : Slive t j = 1
    have m2 := (flag p).1; have j2 := (flag q).1
    --> m2 : 2 ≤ m;  j2 : 2 ≤ j
    have x : _ ≤ Smix t 0 j m 0 0 := le_of_abs_le (mx_le (K.own q two_pos m2 · false) false)
    --> x : (mx false fun x => mx false (M.ex 0 j m x)) ≤ Smix t 0 j m 0 0
    refine le_of_mul_le_mul_left (a := (j * m : ℝ)) (le_of_eq_of_le ?_ ((add_le_add_three x (K.drop p j2) (abs_le'.1 (K.link ok false)).2).trans_eq
      (by push_cast; ring))) (by positivity)
    --> ⊢ ↑j * ↑m * (M.ent m - M.ent j) = ((mx false fun x => mx false (M.ex 0 j m x)) + -av fun a => av (M.ex 0 m j a)) + -(((mx false fun b => ↑m * M.ℓ j b - ↑j * av (M.ℓ m)) - av fun a => mx false (M.ex 0 m j a)) + mx false fun b => av (M.ex 0 j m b))
    simp only [mx, cond, World.ent, av]; field
  --> z : m * j = 0;  f : m + j = u;  a : Banchor u = 1;  i : Sfor (t / 4096) u = 1
  --> x : BV (Sitem (t / 4096) u) 0 < 2 * rexp (-(2 * BJ u 4));  s : Ssplit t u < 2
  --> l : BJ u 5 + |BJ u 6| * (3 * Ssplit t u) ≤ ↑u * v  ⊢ Holds M m j (Sdata 4 r) c v 3
  · have e := (P.start u a).slope fun b => (P.item i b).1.trans_lt x
    --> e : |av fun b => ell (M.ring (wP u) b)| ≤ BJ u 5 + |BJ u 6| * min |ell (M.ring (wP u) false) - ell (M.ring (wP u) true)| (2 * BJ u 4)
    grw [← K.split s, dv, abs_div, Nat.abs_ofNat, mul_div_cancel₀ _ three_ne_zero] at l
    --> l : BJ u 5 + |BJ u 6| * |M.ℓ u false - M.ℓ u true| ≤ ↑u * v
    grw [min_le_left] at e
    --> e : |av fun b => ell (M.ring (wP u) b)| ≤ BJ u 5 + |BJ u 6| * …
    have : |M.ent u| ≤ v := by rw [World.ent, abs_div, Nat.abs_cast]; /-> ⊢ |av (M.ℓ u)| / ↑u ≤ v -/ exact div_le_of_le_mul₀ u.cast_nonneg v0.le (mul_comm v u ▸ e.trans l)
    obtain rfl | rfl := mul_eq_zero.1 z <;> simp only [zero_add, add_zero] at f <;> simp [Holds, f, World.ent.eq_1 M 0, abs_le'.1 this]
  --> ok : Slink t u m (↑u * v - Smix t 0 u m 1 0 - Smix t 0 m u 0 1) = 1  ⊢ Holds M m j (Sdata 4 r) c v 4
  · obtain ⟨p, q, -⟩ := flag ok
    --> p : Slive t u = 1;  q : Slive t m = 1
    have x : _ ≤ Smix t 0 u m 1 0 := mx_le (K.own p two_pos (flag q).1 · true) false
    --> x : |mx false fun x => mx true (M.ex 0 u m x)| ≤ Smix t 0 u m 1 0
    have y : _ ≤ Smix t 0 m u 0 1 := mx_le (K.own q two_pos (flag p).1 · false) true
    --> y : |mx true fun x => mx false (M.ex 0 m u x)| ≤ Smix t 0 m u 0 1
    have l := K.link ok true
    --> l : |((mx true fun b => ↑u * M.ℓ m b - ↑m * av (M.ℓ u)) - av fun a => mx true (M.ex 0 u m a)) + mx true fun b => av (M.ex 0 m u b)| ≤ ↑u * v - Smix t 0 u m 1 0 - Smix t 0 m u 0 1
    grw [← x, ← y, le_sub_iff_add_le, le_sub_iff_add_le, ← abs_sub, ← abs_add_le] at l
    --> l : |((… + mx true fun b => av (M.ex 0 m u b)) - mx true fun x => mx false (M.ex 0 m u x)) + mx false fun x => mx true (M.ex 0 u m x)| ≤ ↑u * v
    refine le_of_mul_le_mul_left (l.trans_eq' ?_) (Nat.cast_pos.2 (pos2 (flag p).1))
    --> ⊢ |((((mx true fun b => ↑u * M.ℓ m b - ↑m * av (M.ℓ u)) - av fun a => mx true (M.ex 0 u m a)) + mx true fun b => av (M.ex 0 m u b)) - mx true fun x => mx false (M.ex 0 m u x)) + mx false fun x => mx true (M.ex 0 u m x)| = ↑u * |dv (M.ℓ m)|
    rw [← nsmul_eq_mul u |_|, ← abs_nsmul]
    --> ⊢ … = |u • dv (M.ℓ m)|
    exact congrArg _ (by simp only [mx, cond, av, dv]; ring)
end Known
abbrev Fact2 := Banchor Bn0 = 1 ∧ 0 < BX ∧
  ∀ r < SN, Sstep r (Sdata 0 r) (Sdata 1 r) (Sdata 2 r) (Sdata 3 r) (Sdata 4 r) (Sdata 5 r) (Sdata 6 r) = 1
theorem Piece.known (P : Piece M (t / 4096)) (f : Fact2) : Known M t := by
  induction t using Nat.strongRec with | ind t ih
  --> ih : ∀ m < t, Piece M (m / 4096) → Known M m
  intro h m j a c
  --> h m j a c : ℕ  ⊢ Sget t h m j a c < 2 → Holds M m j a c (Sget t h m j a c) h
  simp only [Sget]
  generalize Sfind _ _ _ _ = r
  --> r : ℕ
  --> ⊢ (if r < SN ∧ Sdata 0 r < t ∧ Sdata 0 r / 4096 = t / 4096 ∧ Sdata 1 r = h ∧ Sdata 2 r = m ∧ Sdata 3 r = j ∧ Sdata 4 r = a ∧ Sdata 5 r = c then SV r else 2) < 2 → Holds M m j a c (if r < SN ∧ Sdata 0 r < t ∧ Sdata 0 r / 4096 = t / 4096 ∧ Sdata 1 r = h ∧ Sdata 2 r = m ∧ Sdata 3 r = j ∧ Sdata 4 r = a ∧ Sdata 5 r = c then SV r else 2) h
  split_ifs with k
  swap; /-> k : ¬(r < SN ∧ Sdata 0 r < t ∧ Sdata 0 r / 4096 = t / 4096 ∧ Sdata 1 r = h ∧ Sdata 2 r = m ∧ Sdata 3 r = j ∧ Sdata 4 r = a ∧ Sdata 5 r = c)  ⊢ 2 < 2 → Holds M m j a c 2 h -/ simp
  --> k : r < SN ∧ Sdata 0 r < t ∧ Sdata 0 r / 4096 = t / 4096 ∧ Sdata 1 r = h ∧ Sdata 2 r = m ∧ Sdata 3 r = j ∧ Sdata 4 r = a ∧ Sdata 5 r = c
  --> ⊢ SV r < 2 → Holds M m j a c (SV r) h
  obtain ⟨l, k, e, rfl, rfl, rfl, rfl, rfl⟩ := k
  --> l : r < SN;  k : Sdata 0 r < t;  e : Sdata 0 r / 4096 = t / 4096
  --> ⊢ SV r < 2 → Holds M (Sdata 2 r) (Sdata 3 r) (Sdata 4 r) (Sdata 5 r) (SV r) (Sdata 1 r)
  exact (ih _ k (e ▸ P)).step (e ▸ P) rfl (f.2.2 r l)
def Outs (M : World) (i) := ∀ {v n k}, 0 < Bn i → Bplain i = 1 ∧ Sout i v n k (Bbox i 0) = 1 → Claim (Bn i * Bcentre) (M.rg i) 0 v 7
keep_only … (201 numbers)  in
theorem Init.outs {i} (s : Init M) (f : Fact2) (start : ∀ n, Banchor n = 1 → Start M n (BJ n)) (abs : ∀ i < BA, In M i → Abs M i)
    (box : In M i) (ih : ∀ j < i, BA ≤ j → In M j → Good M j) : Outs M i := by
  intro v n k n0 ⟨p, ok⟩ _
  --> v : ℝ;  n k : ℕ;  n0 : 0 < Bn i;  p : Bplain i = 1;  ok : Sout i v n k (Bbox i 0) = 1
  --> a✝ : v < 1000000000  ⊢ |(av fun b => ell (M.rg i b)) - ↑(Bn i) * Bcentre| ≤ v
  obtain ⟨lo, hi⟩ : Bbox i 0 ≤ _ ∧ _ := box 0 f.2.1
  --> lo : Bbox i 0 ≤ Var M 0;  hi : Bbox i (2 * 0 + 1) * Var M 0 ≤ 1
  generalize Bbox i 0 = x at lo ok
  --> x : ℝ;  lo : x ≤ Var M 0;  ok : Sout i v n k x = 1
  induction n generalizing k x with rw [Sout] at ok
  | zero => simp at ok
  | succ n more => ?_
  --> more : ∀ {k : ℕ}, ∀ x ≤ Var M 0, Sout i v n k x = 1 → |(av fun b => ell (M.rg i b)) - ↑(Bn i) * Bcentre| ≤ v
  simp only [if_neg n.succ_ne_zero] at ok
  obtain ⟨-, ok⟩ | ⟨-, ok⟩ := ite_eq_iff.1 ok
  --> ok : Sout i v (n + 1 - 1) (k + 1) x = 1
  · exact more _ lo ok
  --> ok : (if Sitem k 0 < i ∧ Bbox (Sitem k 0) 0 ≤ x ∧ Swider (Sitem k 0) i 2 = 1 ∧ Sdist (4095 + 4096 * k) 0 (Bn i) < 2 ∧ ↑(Bn i) * max (Sover (4095 + 4096 * k) 0 (Bn i) + Bcentre) (Sover (4095 + 4096 * k) (Bn i) 0 - Bcentre) ≤ v ∧ (Bbox (Sitem k 0) 1 ≤ Bbox i 1 ∨ |Bbox (Sitem k 0) 1| * Bbox (Sitem (k + 1) 0) 0 ≤ 1 ∧ Sout i v (n + 1 - 1) (k + 1) (Bbox (Sitem (k + 1) 0) 0) = 1) then 1 else 0) = 1
  obtain ⟨l, a, w, d, h, b⟩ := flag ok
  --> l : Sitem k 0 < i;  a : Bbox (Sitem k 0) 0 ≤ x;  w : Swider (Sitem k 0) i 2 = 1
  --> d : Sdist (4095 + 4096 * k) 0 (Bn i) < 2
  --> h : ↑(Bn i) * max (Sover (4095 + 4096 * k) 0 (Bn i) + Bcentre) (Sover (4095 + 4096 * k) (Bn i) 0 - Bcentre) ≤ v
  --> b : Bbox (Sitem k 0) 1 ≤ Bbox i 1 ∨ |Bbox (Sitem k 0) 1| * Bbox (Sitem (k + 1) 0) 0 ≤ 1 ∧ Sout i v (n + 1 - 1) (k + 1) (Bbox (Sitem (k + 1) 0) 0) = 1
  by_cases c : Bbox (Sitem k 0) 1 * Var M 0 ≤ 1
  swap
  --> c : ¬Bbox (Sitem k 0) 1 * Var M 0 ≤ 1
  · obtain ⟨x, y⟩ := b.resolve_left fun b => c ((mul_le_mul_of_nonneg_right b var_nonneg).trans hi)
    --> lo : x✝ ≤ Var M 0;  ok : (if Sitem k 0 < i ∧ Bbox (Sitem k 0) 0 ≤ x✝ ∧ … then 1 else 0) = 1
    --> a : Bbox (Sitem k 0) 0 ≤ x✝;  x : |Bbox (Sitem k 0) 1| * Bbox (Sitem (k + 1) 0) 0 ≤ 1
    --> y : Sout i v (n + 1 - 1) (k + 1) (Bbox (Sitem (k + 1) 0) 0) = 1
    exact more _ (le_of_not_ge fun b => c ((mul_le_mul (le_abs_self _) b var_nonneg (abs_nonneg _)).trans x)) y
  --> c : Bbox (Sitem k 0) 1 * Var M 0 ≤ 1
  have P : Piece M k := ⟨start, abs, fun j k => ih j (k.trans_lt l), fun | 0, _ => ⟨a.trans lo, c⟩ | _ + 1, l => box.wider w _ l (by omega)⟩
  rw [show k = (4095 + 4096 * k) / 4096 by omega] at P
  --> P : Piece M ((4095 + 4096 * k) / 4096)
  rw [World.rg, plain p]
  --> ⊢ |(av fun b => ell (M.ring (wP (Bn i)) b)) - ↑(Bn i) * Bcentre| ≤ v
  obtain ⟨x, y⟩ : _ ≤ Sover .. ∧ _ ≤ Sover .. := (max_lt_iff.1 d).imp (P.known f ·) (P.known f ·)
  --> lo : x✝ ≤ Var M 0;  ok : (if Sitem k 0 < i ∧ Bbox (Sitem k 0) 0 ≤ x✝ ∧ … then 1 else 0) = 1
  --> a : Bbox (Sitem k 0) 0 ≤ x✝;  x : M.ent 0 - M.ent (Bn i) ≤ Sover (4095 + 4096 * k) 0 (Bn i)
  --> y : M.ent (Bn i) - M.ent 0 ≤ Sover (4095 + 4096 * k) (Bn i) 0
  grw [← h, ← x, ← y, mul_max_of_nonneg _ _ (Nat.cast_nonneg _), max_comm]
  --> ⊢ … ≤ max (↑(Bn i) * (M.ent (Bn i) - M.ent 0 - Bcentre)) (↑(Bn i) * (M.ent 0 - M.ent (Bn i) + Bcentre))
  exact (congrArg₂ max (by unfold World.ent World.ℓ; field) (by unfold World.ent World.ℓ; field)).le
end
end Boot
end

section -- Z.B2.Main
keep_only … (295 numbers) 
/-! The remaining rules, and the induction over records. -/
namespace Boot
open Matrix Real Numerics
open scoped Matrix.Norms.Frobenius
attribute [local irreducible] BR BV Bbox
set_option maxHeartbeats 400000
variable {M : World} {i j k m n p r : ℕ} {v w η : ℝ}
lemma Claim.mono {L} (l : v ≤ w) : ∀ {f}, Claim η L k v f → Claim η L k w f
  | 0, h => fun b => ⟨(h b).1, (h b).2.trans l⟩
  | 1, h => fun b => (h b).mono l
  | 2, h => fun b => (h b).trans (exp_le_exp.2 l)
  | 3, h => fun b => (h b).trans l
  | 4, h => fun k b => (h (l.trans_lt k) b).trans l
  | 5, h | 6, h | 7, h | 8, h | 9, h => fun k => (h (l.trans_lt k)).trans l
  | 10, h => fun k b => (h (l.trans_lt k) b).imp fun _ => l.trans'
  | _ + 11, h => fun k b => (sub_le_sub_left l 2).trans (h (l.trans_lt k) b)
lemma Has.norm (h : Has M i n) (r : Refs M i) (ok : Bnorm i = 1) : Norm M i := ⟨{ h with get := nofun }, @r, ok⟩
keep_only … (108 numbers)  in
lemma split_rule (h : Good M r) (g : Good M p) (ok : Bpair i r p = 1) (l : 3 * Bc p r + Be r p + Bfr (BD r p) ≤ Bn p * v) :
    |ell (M.rg i false) - ell (M.rg i true)| ≤ v := by
  obtain ⟨w, P, x, y⟩ := flag ok
  --> w : Bsame r i = 1;  P : Bplain p = 1;  x : Bon r p = 1;  y : Bon p r = 1
  replace x (b) := And.intro (h.err g x b).zz.up (h.err g x b).zz.lo
  --> x : ∀ (b : Bool), lg (zz (M.rg r b) (wd p)) - (↑(wd p).n * ell (M.rg r b) + ↑(Bs p) * ten (M.rg r b)) ≤ Bfr (BD r p) ∧ ↑(wd p).n * ell (M.rg r b) + ↑(Bs p) * ten (M.rg r b) - lg (zz (M.rg r b) (wd p)) ≤ Bfr (BD r p) + Bc r p ^ 2
  replace y (a) := abs_le.1 (g.dual h y a).sp
  --> y : ∀ (a : Bool), (-(3 * Bc p r) ≤ gp fun b => zz (M.rg r b) (wd p) a) ∧ (gp fun b => zz (M.rg r b) (wd p) a) ≤ 3 * Bc p r
  simp only [lg, av, gp, wd_n, (flag P).1, Nat.cast_zero, Be] at x y l
  --> l : 3 * Bc p r + (Bfr (BD r p) + Bc r p ^ 2) + Bfr (BD r p) ≤ ↑(Bn p) * v
  --> y : ∀ (a : Bool), -(3 * Bc p r) ≤ log (zz (M.rg r false) (wd p) a) - log (zz (M.rg r true) (wd p) a) ∧ log (zz (M.rg r false) (wd p) a) - log (zz (M.rg r true) (wd p) a) ≤ 3 * Bc p r
  --> x : ∀ (b : Bool), (log (zz (M.rg r b) (wd p) false) + 2 * log (zz (M.rg r b) (wd p) true)) / 3 - (↑(Bn p) * ell (M.rg r b) + 0 * ten (M.rg r b)) ≤ Bfr (BD r p) ∧ ↑(Bn p) * ell (M.rg r b) + 0 * ten (M.rg r b) - (log (zz (M.rg r b) (wd p) false) + 2 * log (zz (M.rg r b) (wd p) true)) / 3 ≤ Bfr (BD r p) + Bc r p ^ 2
  rw [World.rg, ← same w, abs_sub_le_iff]
  --> ⊢ ell (M.ring (wd r) false) - ell (M.ring (wd r) true) ≤ v ∧ ell (M.ring (wd r) true) - ell (M.ring (wd r) false) ≤ v
  constructor <;> exact le_of_mul_le_mul_left (a := (Bn p : ℝ)) (by linarith only [l, x false, x true, y false, y true]) (Nat.cast_pos.2 g.ok.pos)
keep_only … (156 numbers)  in
lemma link_rule (h : Good M r) (g : Good M p) (ok : Bpair i r p = 1) (R : Bplain r = 1) (e : |(av fun b => ell (M.rg p b)) - Bn p * Bcentre| ≤ w)
    (l : Bn r * w + Be r p + Be p r ≤ Bn p * v) : |(av fun b => ell (M.rg i b)) - Bn i * Bcentre| ≤ v := by
  obtain ⟨w, P, x, y⟩ := flag ok
  --> e : |(av fun b => ell (M.rg p b)) - ↑(Bn p) * Bcentre| ≤ w✝
  --> l : ↑(Bn r) * w✝ + Be r p + Be p r ≤ ↑(Bn p) * v;  w : Bsame r i = 1;  P : Bplain p = 1
  --> x : Bon r p = 1;  y : Bon p r = 1
  replace x := av_near fun b => (h.err g x b).zz.av
  --> x : |(av fun b => lg (zz (M.rg r b) (wd p))) - av fun b => ↑(wd p).n * ell (M.rg r b) + ↑(Bs p) * ten (M.rg r b)| ≤ Bfr (BD r p) + Bc r p ^ 2
  replace y := av_near fun a => (g.dual h y a).av
  --> y : |(av fun a => lg fun b => zz (M.rg r b) (wd p) a) - av fun a => ↑(Bn r) * ell (M.rg p a) + ↑(Bs r) * ten (M.rg p a)| ≤ Bfr (BD p r) + Bc p r ^ 2
  refine le_of_mul_le_mul_left (l.trans' ?_) (Nat.cast_pos.2 g.ok.pos)
  --> ⊢ ↑(Bn p) * |(av fun b => ell (M.rg i b)) - ↑(Bn i) * Bcentre| ≤ ↑(Bn r) * w✝ + Be r p + Be p r
  grw [Be, Be, ← x, ← y, ← e, ← nsmul_eq_mul, ← nsmul_eq_mul (Bn r) |_|, ← abs_nsmul, ← abs_nsmul, ← abs_sub, ← abs_add_le]
  --> ⊢ |Bn p • ((av fun b => ell (M.rg i b)) - ↑(Bn i) * Bcentre)| ≤ |Bn r • ((av fun b => ell (M.rg p b)) - ↑(Bn p) * Bcentre) - ((av fun b => lg (zz (M.rg r b) (wd p))) - av fun b => ↑(wd p).n * ell (M.rg r b) + ↑(Bs p) * ten (M.rg r b)) + ((av fun a => lg fun b => zz (M.rg r b) (wd p) a) - av fun a => ↑(Bn r) * ell (M.rg p a) + ↑(Bs r) * ten (M.rg p a))|
  refine (congrArg _ ?_).le
  --> ⊢ Bn p • ((av fun b => ell (M.rg i b)) - ↑(Bn i) * Bcentre) = Bn r • ((av fun b => ell (M.rg p b)) - ↑(Bn p) * Bcentre) - ((av fun b => lg (zz (M.rg r b) (wd p))) - av fun b => ↑(wd p).n * ell (M.rg r b) + ↑(Bs p) * ten (M.rg r b)) + ((av fun a => lg fun b => zz (M.rg r b) (wd p) a) - av fun a => ↑(Bn r) * ell (M.rg p a) + ↑(Bs r) * ten (M.rg p a))
  simp only [lg, av, wd_n, (flag P).1, (flag R).1, World.rg, ← same w, show Bn i = Bn r from congrArg W.n (same w).symm]
  ring
keep_only … (153 numbers)  in
lemma twist_rule (h : Has M i 6) (u : Good M j) (w : Bis j 2 (Bk i) (Bk i) = 1) (on : Bon j i = 1) (l : BV i 5 < 1000000000) :
    |gp fun b => tt (M.rg i b) (Bk i)| ≤ 3 * Bc j i + 2 * (Bk i * BV i 5) := by
  have e := is w ▸ u.dual h on
  --> e : ∀ (a : Bool), Err (fun b => zz (M.rg i b) { s := 2, a := Bk i, b := Bk i } a) (↑(Bn i) * ell (M.rg j a) + ↑(Bs i) * ten (M.rg j a)) (Bfr (BD j i)) (Bfr (By j i)) (Bc j i)
  have k (a) : |gp fun b => ζ (M.rg i b) (wT (Bk i) (Bk i)) a| ≤ 3 * Bc j i + 2 * (Bk i * BV i 5) := by
    grw [← (e a).sp, ← (h.get 5) l, ← nsmul_eq_mul, ← abs_nsmul, two_mul, ← abs_add_le (_ • _), ← abs_sub]
    --> ⊢ … ≤ |(gp fun b => zz (M.rg i b) { s := 2, a := Bk i, b := Bk i } a) - (Bk i • (ell (M.rg i false) - ell (M.rg i true)) + Bk i • (ell (M.rg i false) - ell (M.rg i true)))|
    simp only [gp, log_Z ((e a).pos _), W.n, Nat.cast_add]
    --> ⊢ |log (zz (M.rg i false) { s := 2, a := Bk i, b := Bk i } a) - (↑(Bk i) + ↑(Bk i)) * ell (M.rg i false) - (log (zz (M.rg i true) { s := 2, a := Bk i, b := Bk i } a) - (↑(Bk i) + ↑(Bk i)) * ell (M.rg i true))| ≤ |log (zz (M.rg i false) { s := 2, a := Bk i, b := Bk i } a) - log (zz (M.rg i true) { s := 2, a := Bk i, b := Bk i } a) - …|
    exact (congrArg _ (by ring)).le
  have p (b a) : 0 < ζ (M.rg i b) (wT (Bk i) (Bk i)) a := mul_pos (by positivity) ((e a).pos b)
  simp only [gp, tt, ← av_two h.k0, abs_sub_le_iff, sub_le_iff_le_add, ← log_exp_mul (p _ _), ← log_exp_mul (av_pos (p _)),
    log_le_log_iff, mul_pos, exp_pos, p, av_pos (p _)] at k ⊢
  --> k : ∀ (a : Bool), ζ (M.rg i false) (wT (Bk i) (Bk i)) a ≤ rexp (3 * Bc j i + 2 * (↑(Bk i) * BV i 5)) * ζ (M.rg i true) (wT (Bk i) (Bk i)) a ∧ ζ (M.rg i true) (wT (Bk i) (Bk i)) a ≤ rexp (3 * Bc j i + 2 * (↑(Bk i) * BV i 5)) * ζ (M.rg i false) (wT (Bk i) (Bk i)) a
  --> ⊢ av (Z (M.rg i false) (ell (M.rg i false)) (wT (Bk i) (Bk i))) ≤ rexp (3 * Bc j i + 2 * (↑(Bk i) * BV i 5)) * av (ζ (M.rg i true) (wT (Bk i) (Bk i))) ∧ av (Z (M.rg i true) (ell (M.rg i true)) (wT (Bk i) (Bk i))) ≤ rexp (3 * Bc j i + 2 * (↑(Bk i) * BV i 5)) * av (ζ (M.rg i false) (wT (Bk i) (Bk i)))
  unfold av
  constructor <;> linarith only [k false, k true]
lemma turn_rule (R : Refs M i) (t : Bturn i = 1) (b) : Balanced (M.rg (BR i 7) b) (M.H _ b) (Bk (BR i 7)) (Beps i) := by
  obtain ⟨F, n2, e, w⟩ := flag t
  --> F : Bis (BR i 3) 4 (Bk (BR i 7)) (3 * Bk (BR i 7)) = 1;  n2 : 2 ≤ Bhalf i;  e : Beps i ≤ 2 / 5
  --> w : Bis (BR i 7) 0 (Bk (BR i 3) * (2 * Bhalf i)) 0 = 1 ∨ Bis (BR i 7) 2 (Bk (BR i 3) * Bhalf i) (Bk (BR i 3) * Bhalf i) = 1 ∨ Bhalf i % 2 = 0 ∧ Bis (BR i 7) 4 (Bk (BR i 3) * (Bhalf i / 2)) (Bk (BR i 3) * (3 * (Bhalf i / 2))) = 1
  obtain ⟨u, U, d, n, w⟩ : ∃ u U : W, u.Dbl U ∧ u.n = Bhalf i ∧ wd (BR i 7) = U.mul (Bk (BR i 3)) := by
    obtain w | w | ⟨k, w⟩ := w
    --> w : Bis (BR i 7) 0 (Bk (BR i 3) * (2 * Bhalf i)) 0 = 1
    exacts [⟨_, _, .P (pos2 n2), rfl, is w⟩, ⟨_, _, .Q (pos2 n2), rfl, is w⟩, ⟨_, _, .T (a := Bhalf i / 2) (by omega), by dsimp; omega, is w⟩]
  exact M.balanced (R 7).k0 (w ▸ d.mul (R 3).k0) fun a => by
    --> a : Bool
    --> ⊢ Near (Beps i) (ξ (M.ring (wF (Bk (BR i 7))) a) (M.H (wF (Bk (BR i 7))) a) (W.mul (Bk (BR i 3)) u) b) (ζ (M.ring (wF (Bk (BR i 7))) a) (wd (BR i 7)) b)
    rw [w, wF, ← is F]
    --> ⊢ Near (Beps i) (ξ (M.ring (wd (BR i 3)) a) (M.H (wd (BR i 3)) a) (W.mul (Bk (BR i 3)) u) b) (ζ (M.ring (wd (BR i 3)) a) (W.mul (Bk (BR i 3)) U) b)
    exact ((R 3).gap a).near (M.turn ..) d (n ▸ n2) b rfl (by rw [n]; rfl) e
lemma parity_rule (R : Refs M i) (t : Bturn i = 1) (v0 : 0 ≤ v) (ok : Bparity i r (BR i 7) v = 1) : Claim η (M.rg i) (Bk i) v (r % 100) := by
  have g := (R 7).gap
  --> g : ∀ (b : Bool), Gap (M.rg (BR i 7) b) (Bk (BR i 7)) (BV (BR i 7) 0) (BV (BR i 7) 3) (rexp (BV (BR i 7) 2))
  have h := turn_rule @R t
  --> h : ∀ (b : Bool), Balanced (M.rg (BR i 7) b) (M.H (wd (BR i 7)) b) (Bk (BR i 7)) (Beps i)
  have E (l b) := (h b).wedges (g b) (((R 7).get 4) l b) rfl
  --> E : BV (BR i 7) 4 < 1000000000 → ∀ (b : Bool), 2 * ‖wedge (X (M.rg (BR i 7) b) (Bk (BR i 7) * 2))‖ ^ 2 ≤ BV (BR i 7) 4 ^ 2 + (Beps i * (2 + Beps i) * rexp (BV (BR i 7) 2) ^ 2 / 2 + BV (BR i 7) 3 ^ 4) ^ 2 ∧ ∀ r ≥ 0, BV (BR i 7) 4 + (Beps i * (2 + Beps i) * rexp (BV (BR i 7) 2) ^ 2 / 2 + BV (BR i 7) 3 ^ 4) ≤ 2 * r ^ 2 → Split (rest (M.rg (BR i 7) b) (Bk (BR i 7))) r
  obtain ⟨rfl, u, ⟨x, y⟩ | ⟨x, y, z⟩⟩ | ⟨u, ⟨rfl, x, y⟩ | ⟨rfl, x, y⟩⟩ := flag ok <;> rw [← (unit u).1, ← (flag u).2] <;> try rw [mul_one]
  --> ok : Bparity i 401 (BR i 7) v = 1;  u : Bunit (BR i 7) i 1 = 1;  x : BV (BR i 7) 4 < 1000000000
  --> y : BV (BR i 7) 4 + (Beps i * (2 + Beps i) * rexp (BV (BR i 7) 2) ^ 2 / 2 + BV (BR i 7) 3 ^ 4) ≤ 2 * v ^ 2
  --> ⊢ Claim η (M.rg (BR i 7)) (Bk (BR i 7)) v (401 % 100)
  · exact fun b => (E x b).2 v v0 y
  --> ok : Bparity i 401 (BR i 7) v = 1;  u : Bunit (BR i 7) i 1 = 1;  x : BV (BR i 7) 0 ^ 2 - v ^ 2 ≤ v ^ 2
  --> y : (1 - 1 / (1 + Beps i) ^ 2) / 2 * rexp (BV (BR i 7) 2) ^ 2 + (1 - 4 * ((1 - 1 / (1 + Beps i) ^ 2) / 2)) * ((rexp (BV (BR i 7) 2) - (BV (BR i 7) 0 ^ 2 - v ^ 2)) * (BV (BR i 7) 0 ^ 2 - v ^ 2)) ≤ v ^ 2
  --> z : rexp (BV (BR i 7) 2) - √(1 - 2 * Beps i - 2 * BV (BR i 7) 3 ^ 4) * (rexp (BV (BR i 7) 2) - BV (BR i 7) 0 ^ 2) ≤ 2 * v ^ 2
  --> ⊢ Claim η (M.rg (BR i 7)) (Bk (BR i 7)) v (401 % 100)
  · exact fun b => (h b).split (g b) v0 rfl rfl x y z
  --> u : Bunit (BR i 7) i 2 = 1;  ok : Bparity i 404 (BR i 7) v = 1;  x : BV (BR i 7) 4 < 1000000000
  --> y : BV (BR i 7) 4 ^ 2 + (Beps i * (2 + Beps i) * rexp (BV (BR i 7) 2) ^ 2 / 2 + BV (BR i 7) 3 ^ 4) ^ 2 ≤ 2 * v
  --> ⊢ Claim η (M.rg (BR i 7)) (Bk (BR i 7) * 2) v (404 % 100)
  · exact fun _ b => le_of_mul_le_mul_left ((E x b).1.trans y) two_pos
  --> u : Bunit (BR i 7) i 2 = 1;  ok : Bparity i 403 (BR i 7) v = 1
  --> x : 0 < 2 - 2 * BV (BR i 7) 0 ^ 2 - BV (BR i 7) 3 ^ 2
  --> y : BV (BR i 7) 3 ^ 4 + ((BV (BR i 7) 3 ^ 4 + Beps i * (2 + Beps i) * (2 * rexp (BV (BR i 7) 2) ^ 2 + BV (BR i 7) 3 ^ 4) / 3) / (2 - 2 * BV (BR i 7) 0 ^ 2 - BV (BR i 7) 3 ^ 2)) ^ 2 ≤ 2 * v ^ 2
  --> ⊢ Claim η (M.rg (BR i 7)) (Bk (BR i 7) * 2) v (403 % 100)
  · exact fun b => le_of_pow_le_pow_left₀ two_ne_zero v0 (le_of_mul_le_mul_left (((h b).charged (g b) rfl x).trans y) two_pos)
keep_only … (187 numbers)  in
/-- Seams cannot lower a torus, and raise `ell` by at most the tension of the plain ring. -/
lemma under_rule (h : Has M i 11) (u : Good M j) (r : Good M k) (g : Good M p) (ok : Bunder i j k p v = 1) (b) : v ≤ tt (M.rg i b) (Bk i) := by
  obtain ⟨P, K, s, T, w, ui, up, ri, ip, x0, β, l⟩ := flag ok
  --> P : Bplain p = 1;  K : Bk p = Bk i;  s : Bsame k p = 1;  T : Bis j 2 (Bk i) (Bk i) = 1
  --> w : Bs i ≠ 2 ∨ Ba i = Bb i;  ui : Bfits (Bk j) (Ba i) (Bb i) = 1;  up : Bon j p = 1;  ri : Bon k i = 1
  --> ip : Bon i p = 1;  x0 : 0 < Blo p ^ 2 - 4 * BV p 3 ^ 4;  β : 0 < Bbelow i j
  --> l : ↑(Bn p) * (log v - log (Bbelow i j)) + ↑(2 * Bk i) * (↑(Bs i) * (log (Bkap k) / 2) + Bfr (By k i) + Be i p) ≤ ↑(Bn i) * (log (Blo p ^ 2 - 4 * BV p 3 ^ 4) / 2 - Bfr (By j p))
  obtain ⟨c, hc⟩ := Finite.exists_max fun a => ell (M.rg k a)
  --> c : Bool;  hc : ∀ (x : Bool), ell (M.rg k x) ≤ ell (M.rg k c)
  have t (a) : ten (M.rg k a) ≤ log (Bkap k) / 2 := by
    have q := r.gap a
    --> q : Gap (M.rg k a) (Bk k) (BV k 0) (BV k 3) (rexp (BV k 2))
    have : 1 ≤ _ * Bkap k := (q.f.norm_pow q.hd q.d1 q.ht).1
    --> this : 1 ≤ (pr (M.rg k a) * (M.rg k a).R).trace ^ 2 * Bkap k
    have l := log_le_log (inv_pos.2 (pow_pos q.r0 2)) ((inv_le_iff_one_le_mul₀' (pow_pos q.r0 2)).2 this)
    --> l : log ((pr (M.rg k a) * (M.rg k a).R).trace ^ 2)⁻¹ ≤ log (Bkap k)
    rw [log_inv, log_pow] at l
    --> l : -(↑2 * log (pr (M.rg k a) * (M.rg k a).R).trace) ≤ log (Bkap k)
    rw [ten]; /-> ⊢ -log (pr (M.rg k a) * (M.rg k a).R).trace ≤ log (Bkap k) / 2 -/ linear_combination l / 2
  have y := (h.err g ip b).zz.lo
  --> y : ↑(wd p).n * ell (M.rg i b) + ↑(Bs p) * ten (M.rg i b) - lg (zz (M.rg i b) (wd p)) ≤ Bfr (BD i p) + Bc i p ^ 2
  have z := av_le fun a => (sub_le_iff_le_add.1 (le_of_abs_le ((r.dual h ri a).one b))).trans
    (c := Bfr (By k i) + (Bn i * ell (M.rg k c) + Bs i * (log (Bkap k) / 2))) (by grw [hc, t])
  --> z : (av fun a => log (zz (M.rg i b) (wd k) a)) ≤ Bfr (By k i) + (↑(Bn i) * ell (M.rg k c) + ↑(Bs i) * (log (Bkap k) / 2))
  have x := geo (f := ζ (M.rg p c) (wd j)) Z_nonneg x0 (by
    --> ⊢ Blo p ^ 2 - 4 * BV p 3 ^ 4 ≤ av (ζ (M.rg p c) (wd j)) ^ 2 - 4 * dv (ζ (M.rg p c) (wd j)) ^ 2
    grw [is T, ← K, av_two g.k0, dv_T, pow_le_pow_left₀ qq_nonneg (g.gap c).hq, ← pow_mul (BV ..)]
    --> ⊢ Blo p ^ 2 - 4 * BV p 3 ^ 4 ≤ (‖Y (M.rg p c) (ell (M.rg p c)) (Bk p)‖ ^ 2) ^ 2 - 4 * BV p 3 ^ (2 * 2)
    exact sub_le_sub_right (pow_le_pow_left₀ (le_max_of_le_right zero_le_one) (g.lo c) 2) _)
  --> x : log (Blo p ^ 2 - 4 * BV p 3 ^ 4) ≤ 2 * lg (ζ (M.rg p c) (wd j))
  have e := le_of_abs_le (av_near fun a => (u.dual g up a).one c)
  --> e : ((av fun a => log (zz (M.rg p c) (wd j) a)) - av fun a => ↑(Bn p) * ell (M.rg j a) + ↑(Bs p) * ten (M.rg j a)) ≤ Bfr (By j p)
  have B (a) := u.below h.ok ui w a b
  --> B : ∀ (a : Bool), Bbelow i j ≤ ζ (M.rg j a) (wd i) b
  have z0 (a) : 0 < zz (M.rg i b) (wd j) a := by rw [M.dual u.ok h.ok, zz_eq]; /-> ⊢ 0 < rexp (↑(wd i).n * ell (M.ring (wd j) a)) * ζ (M.ring (wd j) a) (wd i) b -/ exact mul_pos (exp_pos _) (β.trans_le (B a))
  have q (a) : 0 < ζ (M.rg i b) (wd j) a := mul_pos (by positivity) (z0 a)
  replace B := le_av fun a => log_le_log β (B a)
  --> B : log (Bbelow i j) ≤ av fun a => log (ζ (M.rg j a) (wd i) b)
  rw [tt, ← av_two h.k0, wT, ← is T]
  --> ⊢ v ≤ av (Z (M.rg i b) (ell (M.rg i b)) (wd j))
  refine (le_exp_of_log_le (le_of_mul_le_mul_left ?_ (Nat.cast_pos.2 g.ok.pos))).trans (exp_lg q)
  --> ⊢ ↑(wd p).n * log v ≤ ↑(wd p).n * lg (Z (M.rg i b) (ell (M.rg i b)) (wd j))
  simp only [lg, av, log_Z, z0, (u.dual g up _).pos, M.dual h.ok u.ok, wd_n, (flag P).1, World.rg, same s, Be,
    show Bn j = Bk i + Bk i from congrArg W.n (is T), Nat.cast_add, Nat.cast_mul] at x y z e B l ⊢
  --> x : log (Blo p ^ 2 - 4 * BV p 3 ^ 4) ≤ 2 * ((log (zz (M.ring (wd p) c) (wd j) false) - (↑(Bk i) + ↑(Bk i)) * ell (M.ring (wd p) c) + 2 * (log (zz (M.ring (wd p) c) (wd j) true) - (↑(Bk i) + ↑(Bk i)) * ell (M.ring (wd p) c))) / 3)
  --> y : ↑(Bn p) * ell (M.ring (wd i) b) + ↑0 * ten (M.ring (wd i) b) - (log (zz (M.ring (wd i) b) (wd p) false) + 2 * log (zz (M.ring (wd i) b) (wd p) true)) / 3 ≤ Bfr (BD i p) + Bc i p ^ 2
  --> z : (log (zz (M.ring (wd i) b) (wd p) false) + 2 * log (zz (M.ring (wd i) b) (wd p) true)) / 3 ≤ Bfr (By k i) + (↑(Bn i) * ell (M.ring (wd p) c) + ↑(Bs i) * (log (Bkap k) / 2))
  --> e : (log (zz (M.ring (wd p) c) (wd j) false) + 2 * log (zz (M.ring (wd p) c) (wd j) true)) / 3 - (↑(Bn p) * ell (M.ring (wd j) false) + ↑0 * ten (M.ring (wd j) false) + 2 * (↑(Bn p) * ell (M.ring (wd j) true) + ↑0 * ten (M.ring (wd j) true))) / 3 ≤ Bfr (By j p)
  --> B : log (Bbelow i j) ≤ (log (zz (M.ring (wd i) b) (wd j) false) - ↑(Bn i) * ell (M.ring (wd j) false) + 2 * (log (zz (M.ring (wd i) b) (wd j) true) - ↑(Bn i) * ell (M.ring (wd j) true))) / 3
  --> l : … + ↑2 * ↑(Bk i) * (… + (Bfr (BD i p) + Bc i p ^ 2)) ≤ …
  --> ⊢ ↑(Bn p) * log v ≤ ↑(Bn p) * ((log (zz (M.ring (wd i) b) (wd j) false) - (↑(Bk i) + ↑(Bk i)) * ell (M.ring (wd i) b) + 2 * (log (zz (M.ring (wd i) b) (wd j) true) - (↑(Bk i) + ↑(Bk i)) * ell (M.ring (wd i) b))) / 3)
  linear_combination l + 2 * (Bk i : ℝ) * (y + z) + (Bn i : ℝ) * (x / 2 + e) + (Bn p : ℝ) * B
keep_only … (193 numbers)  in
lemma end_rule (r : Refs M i) (h : Good M p) (ok : Bend i p m v = 1) : (m = Bn p - 2 * Bk p → -M.η + Bcentre ≤ v) ∧ (m = 2 * Bk p → M.η - Bcentre ≤ v) := by
  obtain ⟨P, w, on, e, m0, q1, q2, l⟩ := flag ok
  --> P : Bplain p = 1;  w : Bis (BR i 2) 2 (Bk p) (Bk p) = 1;  on : Bon (BR i 2) p = 1
  --> e : Bslope (BR i 0) p = 1;  m0 : 0 < m;  q1 : BV p 3 < 1;  q2 : BV (BR i 2) 3 < 1
  --> l : BV (BR i 0) 7 + BV (BR i 0) 5 + (BV p 2 + 2 * BV p 3 ^ 2 + Bfr (By (BR i 2) p)) / ↑m ≤ ↑(Bn p) * v
  replace e := abs_le.1 ((r 0).twists e false)
  --> e : -(BV (BR i 0) 7 + BV (BR i 0) 5) ≤ ell (M.rg p false) - ↑(Bn p) * Bcentre ∧ ell (M.rg p false) - ↑(Bn p) * Bcentre ≤ BV (BR i 0) 7 + BV (BR i 0) 5
  have n0 : (0 : ℝ) < Bn p := Nat.cast_pos.2 h.ok.pos
  have m1 : (0 : ℝ) < m := by positivity
  have g := h.gap false
  --> g : Gap (M.rg p false) (Bk p) (BV p 0) (BV p 3) (rexp (BV p 2))
  have u := (r 2).gap false
  --> u : Gap (M.rg (BR i 2) false) (Bk (BR i 2)) (BV (BR i 2) 0) (BV (BR i 2) 3) (rexp (BV (BR i 2) 2))
  obtain ⟨p0, x, -⟩ := is w ▸ (r 2).dual h on false
  --> p0 : ∀ (a : Bool), 0 < zz (M.rg p a) { s := 2, a := Bk p, b := Bk p } false
  --> x : ∀ (a : Bool), |log (zz (M.rg p a) { s := 2, a := Bk p, b := Bk p } false) - (↑(Bn p) * ell (M.rg (BR i 2) false) + ↑(Bs p) * ten (M.rg (BR i 2) false))| ≤ Bfr (By (BR i 2) p)
  --> lo✝ : (↑(Bn p) * ell (M.rg (BR i 2) false) + ↑(Bs p) * ten (M.rg (BR i 2) false) - lg fun b => zz (M.rg p b) { s := 2, a := Bk p, b := Bk p } false) ≤ Bfr (BD (BR i 2) p) + Bc (BR i 2) p ^ 2
  --> sp✝ : |gp fun b => zz (M.rg p b) { s := 2, a := Bk p, b := Bk p } false| ≤ 3 * Bc (BR i 2) p
  replace p0 := pos_of_mul_pos_right ((p0 false).trans_eq (zz_eq _)) (exp_nonneg _)
  --> p0 : 0 < ζ (M.rg p false) { s := 2, a := Bk p, b := Bk p } false
  replace x := neg_le_of_abs_le (x false)
  --> x : -Bfr (By (BR i 2) p) ≤ log (zz (M.rg p false) { s := 2, a := Bk p, b := Bk p } false) - …
  rw [zz_eq, log_exp_mul p0, (flag P).1, World.rg.eq_1 M (BR i 2), is w] at x
  --> x : -Bfr (By (BR i 2) p) ≤ ↑{ s := 2, a := Bk p, b := Bk p }.n * ell (M.rg p false) + log (ζ (M.rg p false) { s := 2, a := Bk p, b := Bk p } false) - (↑(Bn p) * ell (M.ring { s := 2, a := Bk p, b := Bk p } false) + ↑0 * ten (M.ring { s := 2, a := Bk p, b := Bk p } false))
  have t := (log_le_iff_le_exp (y := BV p 2 + 2 * BV p 3 ^ 2) p0).2 (by
    --> ⊢ ζ (M.rg p false) { s := 2, a := Bk p, b := Bk p } false ≤ rexp (BV p 2 + 2 * BV p 3 ^ 2)
    grw [(eq_av (ζ _ _)).1, av_two h.k0, dv_T, pow_le_pow_left₀ qq_nonneg g.hq, Real.exp_add, ← add_one_le_exp (2 * _)]
    --> ⊢ ‖Y (M.rg p false) (ell (M.rg p false)) (Bk p)‖ ^ 2 + 2 * BV p 3 ^ 2 ≤ rexp (BV p 2) * (2 * BV p 3 ^ 2 + 1)
    linear_combination g.ht + 2 * BV p 3 ^ 2 * one_le_exp (h.v0 2))
  --> t : log (ζ (M.rg p false) { s := 2, a := Bk p, b := Bk p } false) ≤ BV p 2 + 2 * BV p 3 ^ 2
  rw [← le_sub_iff_add_le', div_le_iff₀ m1] at l
  --> l : BV p 2 + 2 * BV p 3 ^ 2 + Bfr (By (BR i 2) p) ≤ (↑(Bn p) * v - (BV (BR i 0) 7 + BV (BR i 0) 5)) * ↑m
  rw [World.rg, is w] at u
  --> u : Gap (M.ring { s := 2, a := Bk p, b := Bk p } false) (Bk (BR i 2)) (BV (BR i 2) 0) (BV (BR i 2) 3) (rexp (BV (BR i 2) 2))
  push_cast [W.n] at x
  --> x : -Bfr (By (BR i 2) p) ≤ (↑(Bk p) + ↑(Bk p)) * ell (M.rg p false) + … - (… + 0 * …)
  constructor <;> refine fun hm => le_of_mul_le_mul_left ?_ (mul_pos n0 m1)
  --> hm : m = Bn p - 2 * Bk p  ⊢ ↑(Bn p) * ↑m * (-M.η + Bcentre) ≤ ↑(Bn p) * ↑m * v
  · replace hm : Bn p = 2 * Bk p + m := by omega
    have f : M.rg p = M.ring (wP (2 * Bk p + m)) := congrArg M.ring (hm ▸ plain P)
    have := f ▸ M.ell_le h.k0 u q2 (f ▸ g) q1
    --> this : ell (M.rg p false) ≤ M.η * ↑m + ell (M.ring (wT (Bk p) (Bk p)) false)
    push_cast [hm] at x l e ⊢
    --> x : -Bfr (By (BR i 2) p) ≤ … - ((2 * ↑(Bk p) + ↑m) * … + …)
    --> l : … ≤ ((2 * ↑(Bk p) + ↑m) * v - (BV (BR i 0) 7 + BV (BR i 0) 5)) * ↑m
    --> e : -(BV (BR i 0) 7 + BV (BR i 0) 5) ≤ ell (M.rg p false) - (2 * ↑(Bk p) + ↑m) * Bcentre ∧ ell (M.rg p false) - (2 * ↑(Bk p) + ↑m) * Bcentre ≤ BV (BR i 0) 7 + BV (BR i 0) 5
    --> ⊢ (2 * ↑(Bk p) + ↑m) * ↑m * (-M.η + Bcentre) ≤ (2 * ↑(Bk p) + ↑m) * ↑m * v
    linear_combination (2 * Bk p + m : ℝ) * this + x + t + l + (m : ℝ) * e.1
  --> hm : m = 2 * Bk p  ⊢ ↑(Bn p) * ↑m * (M.η - Bcentre) ≤ ↑(Bn p) * ↑m * v
  · push_cast [hm] at l ⊢
    --> l : … ≤ … * (2 * ↑(Bk p))  ⊢ ↑(Bn p) * (2 * ↑(Bk p)) * (M.η - Bcentre) ≤ ↑(Bn p) * (2 * ↑(Bk p)) * v
    linear_combination (Bn p : ℝ) * M.le_ell h.k0 u q2 + x + t + l + (2 * Bk p : ℝ) * e.2
keep_only … (174 numbers)  in
lemma power_rule (h : Good M j) (ok : Bunit j i m = 1) (k0 : 0 < Bk i) : Claim M.η (M.rg i) (Bk i) (Bgap j m) 0 ∧ Claim M.η (M.rg i) (Bk i) (BV j 10 ^ m) 10 ∧
    Claim M.η (M.rg i) (Bk i) (BV j 3 ^ m) 3 ∧ Claim M.η (M.rg i) (Bk i) (BV j 4 ^ m) 4 ∧ ∀ b, tt (M.rg i b) (Bk i) ≤ Bkap j := by
  obtain ⟨w, k⟩ := unit ok
  --> w : World.rg ?m.38 j = World.rg ?m.38 i;  k : Bk j * m = Bk i
  have m0 := Nat.pos_of_mul_pos_left (k ▸ k0)
  --> m0 : 0 < m
  have g := h.gap
  --> g : ∀ (b : Bool), Gap (M.rg j b) (Bk j) (BV j 0) (BV j 3) (rexp (BV j 2))
  rw [← w, ← k]
  --> w : M.rg j = M.rg i
  --> ⊢ Claim M.η (M.rg j) (Bk j * m) (Bgap j m) 0 ∧ Claim M.η (M.rg j) (Bk j * m) (BV j 10 ^ m) 10 ∧ Claim M.η (M.rg j) (Bk j * m) (BV j 3 ^ m) 3 ∧ Claim M.η (M.rg j) (Bk j * m) (BV j 4 ^ m) 4 ∧ ∀ (b : Bool), tt (M.rg j b) (Bk j * m) ≤ Bkap j
  simp only [Claim, tt, rest, X, Y_mul]
  have lt {x : ℝ} (l : x ^ m < 1000000000) := not_le.1 fun e : _ ≤ x => l.not_ge (e.trans (le_self_pow₀ (by linarith only [e]) m0.ne'))
  --> lt : ∀ {x : ℝ}, x ^ m < 1000000000 → x < 1000000000  ⊢ (long)
  refine ⟨fun b => ⟨(g b).live, (g b).f.pow (g b).f.eig m0 ▸ ((h.get 1) b).le (g b).hd m0⟩,
    fun l b => (g b).f.flat_pow ((h.get 10) (lt l) b) m0, fun b => qq_mul (g b).hq m0, fun l b => ?_,
    fun b => ((g b).f.norm_pow (g b).hd h.d1 (g b).ht).2 m m0⟩
  --> l : BV j 4 ^ m < 1000000000;  b : Bool
  --> ⊢ ‖wedge (Y (M.rg j b) (ell (M.rg j b)) (Bk j) ^ m)‖ ^ 2 ≤ BV j 4 ^ m
  have e := (h.get 4) (lt l) b
  --> e : ‖wedge (X (M.rg j b) (Bk j))‖ ^ 2 ≤ BV j 4
  have := h.v0 4
  --> this : 0 ≤ BV j 4
  clear * - e m0 this
  induction m, m0 using Nat.le_induction with
  --> ⊢ ‖wedge (Y (M.rg j b) (ell (M.rg j b)) (Bk j) ^ Nat.succ 0)‖ ^ 2 ≤ BV j 4 ^ Nat.succ 0
  | base => simpa
  --> hmn✝ : Nat.succ 0 ≤ m;  ih : ‖wedge (Y (M.rg j b) (ell (M.rg j b)) (Bk j) ^ m)‖ ^ 2 ≤ BV j 4 ^ m
  --> ⊢ ‖wedge (Y (M.rg j b) (ell (M.rg j b)) (Bk j) ^ (m + 1))‖ ^ 2 ≤ BV j 4 ^ (m + 1)
  | succ m _ ih => grw [pow_succ _ m, wedge_mul, norm_mul_le, mul_pow, ih, e, pow_succ]
lemma double_rule (h : Good M j) (b) : tt (M.rg j b) (Bk j * 2) ≤ Bcubic j (min (BV j 0) (Bpeak j)) ∧
    ∀ v ≥ Bpeak j, Bcubic j v < tt (M.rg j b) (Bk j * 2) → 0 < lam (M.rg j b) ∧ ‖rest (M.rg j b) (Bk j)‖ ≤ v := by
  have g := h.gap b
  --> g : Gap (M.rg j b) (Bk j) (BV j 0) (BV j 3) (rexp (BV j 2))
  obtain ⟨p, m⟩ := cubic_mono (one_le_exp (h.v0 2))
  --> p : 0 ≤ peak (rexp (BV j 2) - 1)
  --> m : ∀ {x y : ℝ}, 0 ≤ x → 0 ≤ y → 0 ≤ (y - x) * (peak (rexp (BV j 2) - 1) - y) → cubic (rexp (BV j 2)) x ≤ cubic (rexp (BV j 2)) y
  replace m {y} (a : 0 ≤ y) (b) := (g.f.double g.ht).trans (m (norm_nonneg _) a b)
  --> m : ∀ {y : ℝ}, 0 ≤ y → 0 ≤ (y - ‖X (M.rg j b) (Bk j) - pr (M.rg j b) * X (M.rg j b) (Bk j)‖) * (peak (rexp (BV j 2) - 1) - y) → ‖X (M.rg j b) (Bk j) ^ 2‖ ^ 2 ≤ cubic (rexp (BV j 2)) y
  rw [tt, X, Y_mul]
  --> ⊢ ‖Y (M.rg j b) (ell (M.rg j b)) (Bk j) ^ 2‖ ^ 2 ≤ Bcubic j (min (BV j 0) (Bpeak j)) ∧ ∀ v ≥ Bpeak j, Bcubic j v < ‖Y (M.rg j b) (ell (M.rg j b)) (Bk j) ^ 2‖ ^ 2 → …
  exact ⟨m (le_min g.d0 p) (min_between g.hd _), fun v a c => ⟨g.live, not_lt.1 fun l => c.not_ge
    (m (p.trans a) (mul_nonneg_of_nonpos_of_nonpos (sub_nonpos.2 l.le) (sub_nonpos.2 a)))⟩⟩
keep_only … (165 numbers)  in
theorem Ctx.base (c : Ctx M i) (h : Has M i (r % 100)) (ok : Bbase i r = 1) : M.Says i (r % 100) := by
  obtain ⟨a, b, l⟩ | ⟨rfl, l⟩ | ⟨rfl, l⟩ | ⟨rfl, l⟩ | ⟨rfl, w, a, t, l⟩ | ⟨rfl | ⟨rfl, l⟩ | ⟨rfl, l⟩, s⟩ := flag ok
  --> a : 4 ≤ r;  b : r < 12;  l : 1000000000 ≤ BV i (r % 100)
  · interval_cases r <;> exact fun k => (l.not_gt k).elim
  --> h : Has M i (1 % 100);  ok : Bbase i 1 = 1;  l : BV i 0 ≤ BV i (1 % 100)  ⊢ M.Says i (1 % 100)
  · exact fun b => split_norm.mono (((h.get 0) b).2.trans l)
  --> h : Has M i (104 % 100);  ok : Bbase i 104 = 1;  l : BV i 0 ^ 2 * rexp (BV i 2) ≤ BV i (104 % 100)
  --> ⊢ M.Says i (104 % 100)
  · refine fun _ b => (fix ((h.get 0) b).1 _).wedge_le.trans (l.trans' ?_)
    --> x✝ : BV i (104 % 100) < 1000000000;  b : Bool
    --> ⊢ ‖X (M.rg i b) (Bk i) - pr (M.rg i b) * X (M.rg i b) (Bk i)‖ ^ 2 * ‖X (M.rg i b) (Bk i)‖ ^ 2 ≤ BV i 0 ^ 2 * rexp (BV i 2)
    gcongr
    --> ⊢ ‖X (M.rg i b) (Bk i) - pr (M.rg i b) * X (M.rg i b) (Bk i)‖ ≤ BV i 0
    exacts [((h.get 0) b).2, (h.get 2) b]
  --> h : Has M i (106 % 100);  ok : Bbase i 106 = 1;  l : BV i 2 ≤ BV i (106 % 100)
  --> ⊢ M.Says i (106 % 100)
  · have t (b) := (fix ((h.get 0) b).1 (Bk i)).one_le
    --> t : ∀ (b : Bool), 1 ≤ ‖X (M.rg i b) (Bk i)‖ ^ 2
    have k (b) := ((log_le_iff_le_exp (one_pos.trans_le (t b))).2 ((h.get 2) b)).trans l
    --> k : ∀ (b : Bool), log (‖X (M.rg i b) (Bk i)‖ ^ 2) ≤ BV i (106 % 100)
    exact fun _ => abs_sub_le_of_nonneg_of_le (log_nonneg (t _)) (k _) (log_nonneg (t _)) (k _)
  --> h : Has M i (107 % 100);  ok : Bbase i 107 = 1;  w : Bis i 0 Bn0 0 = 1;  a : Bsame (BR i 8) i = 1
  --> t : BV (BR i 8) 0 < 2 * Btau
  --> l : BI 5 + |BI 6| * min (BV i 5) (2 * BI 4) + |↑(Bn i) * Bcentre| ≤ BV i (107 % 100)
  --> ⊢ M.Says i (107 % 100)
  · have k := fun b => (c.item a b).1.trans_lt t
    --> k : ∀ (b : Bool), av (z0 (M.rg i b)) < 2 * Btau
    have s := h.get 5
    --> s : M.Says i 5
    rw [World.Says] at s ⊢
    --> s : Claim (if 5 = 7 then ↑(Bn i) * Bcentre else M.η) (M.rg i) (Bk i) (BV i 5) 5
    --> ⊢ Claim (if 107 % 100 = 7 then ↑(Bn i) * Bcentre else M.η) (M.rg i) (Bk i) (BV i (107 % 100)) (107 % 100)
    rw [World.rg, is w] at k s ⊢
    --> k : ∀ (b : Bool), av (z0 (M.ring { s := 0, a := Bn0, b := 0 } b)) < 2 * Btau
    --> s : Claim (if 5 = 7 then ↑(Bn i) * Bcentre else M.η) (M.ring { s := 0, a := Bn0, b := 0 }) (Bk i) (BV i 5) 5
    --> ⊢ Claim … (M.ring { s := 0, a := Bn0, b := 0 }) (Bk i) (BV i (107 % 100)) (107 % 100)
    refine fun _ => (abs_sub ..).trans (l.trans' (add_le_add_left ((c.slope k).trans ?_) _))
    --> x✝ : BV i (107 % 100) < 1000000000
    --> ⊢ BI 5 + |BI 6| * min |ell (M.ring (wP Bn0) false) - ell (M.ring (wP Bn0) true)| (2 * BI 4) ≤ BI 5 + |BI 6| * min (BV i 5) (2 * BI 4)
    gcongr _ + _ * ?_
    --> ⊢ min |ell (M.ring (wP Bn0) false) - ell (M.ring (wP Bn0) true)| (2 * BI 4) ≤ min (BV i 5) (2 * BI 4)
    exact le_min (min_le_iff.2 ((lt_or_ge _ _).imp s fun l => by linarith only [l, c.e0])) (min_le_right ..)
  --> s : Bseed i = 1;  h : Has M i (100 % 100);  ok : Bbase i 100 = 1  ⊢ M.Says i (100 % 100)
  · exact fun b => (c.seed h s b).1
  --> s : Bseed i = 1;  h : Has M i (102 % 100);  ok : Bbase i 102 = 1
  --> l : 1 + BV i 0 ^ 2 ≤ rexp (BV i (102 % 100))  ⊢ M.Says i (102 % 100)
  · exact fun b => (c.seed h s b).2.1.trans l
  --> s : Bseed i = 1;  h : Has M i (103 % 100);  ok : Bbase i 103 = 1
  --> l : min (BV (BR i 8) 1) ((BV (BR i 8) 2 - Bl i) / 2) ≤ BV i (103 % 100) ^ 2 * Bl i
  --> ⊢ M.Says i (103 % 100)
  · exact fun b => le_of_pow_le_pow_left₀ two_ne_zero (h.v0 3) (le_of_mul_le_mul_right ((c.seed h s b).2.2.trans l) (flag s).2.2.1)
keep_only … (162 numbers)  in
theorem Ctx.step (c : Ctx M i) (O : Bsize 7 < i → Outs M i) (h : Has M i (r % 100)) (R : Refs M i) (J : Good M (BR i 9) ∨ Good M (BR i 10)) (ok : Bstep i r = 1)
    (f : r % 100 < 12) : M.Says i (r % 100) := by
  obtain ⟨-, a, b, x, y⟩ | ⟨⟨e, l⟩ | ⟨rfl, l⟩ | ⟨rfl, l⟩, u⟩ | ⟨e, u⟩ | ⟨rfl, l, u⟩ | ⟨-, t, p⟩ | ⟨e, v⟩ |
    ⟨⟨rfl, l⟩ | ⟨rfl, l⟩, n⟩ | ⟨e, s⟩ | ⟨rfl | ⟨rfl, l⟩, g⟩ | ⟨rfl, g⟩ | ⟨rfl, p, l⟩ | ⟨rfl, w, on, s, l⟩ | ⟨rfl, p, P, e, l⟩ | ⟨rfl, e⟩ | ⟨rfl, e⟩ | ⟨rfl, e⟩ := flag ok
  --> a : Bunit (BR i 9) i 1 = 1;  b : Bunit (BR i 10) i 1 = 1;  x : BV (BR i 9) (r % 100) ≤ BV i (r % 100)
  --> y : BV (BR i 10) (r % 100) ≤ BV i (r % 100)
  all_goals clear ok
  · have k {j} (g : Good M j) (u : Bunit j i 1 = 1) (l : BV j (r % 100) ≤ BV i (r % 100)) : M.Says i (r % 100) := by
      rw [World.Says, ← (unit u).1, ← (flag u).2, mul_one, ← wd_n, ← same (flag u).1]; /-> ⊢ Claim (if r % 100 = 7 then ↑(wd j).n * Bcentre else M.η) (M.rg j) (Bk j) (BV i (r % 100)) (r % 100) -/ exact .mono l (g.get _ f)
    exact J.elim (k · a x) (k · b y)
  --> u : Bunit (BR i 7) i (Bk i / Bk (BR i 7)) = 1;  e : r = 303 ∨ r = 304 ∨ r = 310
  --> l : Bpow (BR i 7) (r % 100) (Bk i) ≤ BV i (r % 100)
  · obtain ⟨-, x, y, z, -⟩ := power_rule (R 7) u h.k0
    --> x : Claim M.η (M.rg i) (Bk i) (BV (BR i 7) 10 ^ (Bk i / Bk (BR i 7))) 10
    --> y : Claim M.η (M.rg i) (Bk i) (BV (BR i 7) 3 ^ (Bk i / Bk (BR i 7))) 3
    --> z : Claim M.η (M.rg i) (Bk i) (BV (BR i 7) 4 ^ (Bk i / Bk (BR i 7))) 4
    obtain rfl | rfl | rfl := e <;> exact Claim.mono l ‹_›
  --> u : Bunit (BR i 7) i (Bk i / Bk (BR i 7)) = 1;  h : Has M i (300 % 100);  f : 300 % 100 < 12
  --> l : Bgap (BR i 7) (Bk i / Bk (BR i 7)) ≤ BV i (300 % 100)  ⊢ M.Says i (300 % 100)
  · exact (power_rule (R 7) u h.k0).1.mono l
  --> u : Bunit (BR i 7) i (Bk i / Bk (BR i 7)) = 1;  h : Has M i (302 % 100);  f : 302 % 100 < 12
  --> l : Bkap (BR i 7) ≤ rexp (BV i (302 % 100))  ⊢ M.Says i (302 % 100)
  · exact fun b => ((power_rule (R 7) u h.k0).2.2.2.2 b).trans l
  --> e : Bsharp i r (BR i 7) (BR i 4) (BV i (r % 100)) = 1;  u : Bunit i (BR i 4) 2 = 1
  · have t := (R 4).lo
    --> t : ∀ (b : Bool), Blo (BR i 4) ≤ tt (M.rg (BR i 4) b) (Bk (BR i 4))
    rw [← (unit u).1, ← (flag u).2] at t
    --> t : ∀ (b : Bool), Blo (BR i 4) ≤ tt (M.rg i b) (Bk i * 2)
    obtain ⟨rfl, w, a, l⟩ | ⟨rfl, x, y, l⟩ := flag e
    --> h : Has M i (400 % 100);  f : 400 % 100 < 12
    --> e : Bsharp i 400 (BR i 7) (BR i 4) (BV i (400 % 100)) = 1;  w : Bunit (BR i 7) i 1 = 1
    --> a : Bpeak (BR i 7) ≤ BV i (400 % 100);  l : Bcubic (BR i 7) (BV i (400 % 100)) < Blo (BR i 4)
    --> ⊢ M.Says i (400 % 100)
    · rw [World.Says]
      --> ⊢ Claim (if 400 % 100 = 7 then ↑(Bn i) * Bcentre else M.η) (M.rg i) (Bk i) (BV i (400 % 100)) (400 % 100)
      rw [← (unit w).1, ← (flag w).2, mul_one] at t ⊢
      --> t : ∀ (b : Bool), Blo (BR i 4) ≤ tt (M.rg (BR i 7) b) (Bk (BR i 7) * 2)
      --> ⊢ Claim … (M.rg (BR i 7)) (Bk (BR i 7)) (BV i (400 % 100)) (400 % 100)
      exact fun b => (double_rule (R 7) b).2 _ a (l.trans_le (t b))
    --> h : Has M i (504 % 100);  f : 504 % 100 < 12
    --> e : Bsharp i 504 (BR i 7) (BR i 4) (BV i (504 % 100)) = 1;  x : BV i 0 ≤ 1 / 2
    --> y : 1 + BV i 0 ^ 2 ≤ rexp (BV i 2)
    --> l : Bcubic i (BV i 0) + 2 * BV i 0 ^ 2 ≤ Blo (BR i 4) + 2 * BV i (504 % 100)  ⊢ M.Says i (504 % 100)
    refine fun _ b => ?_
    --> x✝ : BV i (504 % 100) < 1000000000;  b : Bool  ⊢ ‖wedge (X (M.rg i b) (Bk i))‖ ^ 2 ≤ BV i (504 % 100)
    have := ((fix ((h.get 0) b).1 _).wedge_add ((h.get 0) b).2 ((h.get 2) b) x y).trans l
    --> this : ‖X (M.rg i b) (Bk i) ^ 2‖ ^ 2 + 2 * ‖wedge (X (M.rg i b) (Bk i))‖ ^ 2 ≤ Blo (BR i 4) + 2 * BV i (504 % 100)
    rw [← Y_mul] at this
    --> this : ‖Y (M.rg i b) (ell (M.rg i b)) (Bk i * 2)‖ ^ 2 + … ≤ Blo (BR i 4) + 2 * BV i (504 % 100)
    linarith only [this, t b]
  --> h : Has M i (402 % 100);  f : 402 % 100 < 12
  --> l : Bcubic (BR i 7) (min (BV (BR i 7) 0) (Bpeak (BR i 7))) ≤ rexp (BV i (402 % 100))
  --> u : Bunit (BR i 7) i 2 = 1  ⊢ M.Says i (402 % 100)
  · rw [World.Says, ← (unit u).1, ← (flag u).2]
    --> ⊢ Claim (if 402 % 100 = 7 then ↑(Bn i) * Bcentre else M.η) (M.rg (BR i 7)) (Bk (BR i 7) * 2) (BV i (402 % 100)) (402 % 100)
    exact fun b => (double_rule (R 7) b).1.trans l
  --> t : Bturn i = 1;  p : Bparity i r (BR i 7) (BV i (r % 100)) = 1
  · exact parity_rule @R t (h.v0 _ f) p
  --> e : Brange i r (BV i (r % 100)) = 1;  v : Bvar i = 1
  · obtain ⟨rfl, l⟩ | ⟨rfl, k, l⟩ := flag e
    swap; /-> h : Has M i (511 % 100);  f : 511 % 100 < 12;  e : Brange i 511 (BV i (511 % 100)) = 1;  k : BV i 6 < 1000000000;  l : 2 - BV i (511 % 100) ≤ rexp (Bbox i (2 * BR i 15) - BV i 6)  ⊢ M.Says i (511 % 100) -/ exact fun _ b => l.trans (c.lo h v k b)
    --> h : Has M i (502 % 100);  f : 502 % 100 < 12;  e : Brange i 502 (BV i (502 % 100)) = 1
    --> l : 1 ≤ Bbox i (2 * BR i 15 + 1) * BV i (502 % 100)  ⊢ M.Says i (502 % 100)
    have p := pos_of_mul_pos_left (one_pos.trans_le l) (h.v0 2)
    --> p : 0 < Bbox i (2 * BR i 15 + 1)
    obtain ⟨x, y⟩ := max_le_iff.1 (le_of_mul_le_mul_left ((c.range v).2.trans l) p)
    --> x : |log (tt (M.rg i false) (Bk i))| ≤ BV i (502 % 100)
    --> y : |log (tt (M.rg i true) (Bk i))| ≤ BV i (502 % 100)
    exact fun b => le_exp_of_log_le (le_of_abs_le (b.rec x y))
  --> n : Bnorm i = 1;  h : Has M i (602 % 100);  f : 602 % 100 < 12;  l : Bt i ≤ rexp (BV i (602 % 100))
  --> ⊢ M.Says i (602 % 100)
  · exact fun b => ((h.norm @R n).fields (h.get 0) b).1.trans l
  --> n : Bnorm i = 1;  h : Has M i (603 % 100);  f : 603 % 100 < 12
  --> l : Bt i * Bcc i 1 ≤ BV i (603 % 100) ^ 2  ⊢ M.Says i (603 % 100)
  · exact fun b => le_of_pow_le_pow_left₀ two_ne_zero (h.v0 3) (((h.norm @R n).fields (h.get 0) b).2.trans l)
  --> e : r = 600 ∨ r = 604 ∧ BV i 0 ^ 2 ≤ BV i (r % 100);  s : Bschatten i = 1
  · have n := h.norm @R (flag s).1
    --> n : Norm M i
    obtain rfl | ⟨rfl, l⟩ := e
    --> h : Has M i (600 % 100);  f : 600 % 100 < 12  ⊢ M.Says i (600 % 100)
    · exact fun b => ⟨(n.low b).live, le_of_pow_le_pow_left₀ two_ne_zero (h.v0 0) ((fix (n.low b).live _).le_wedge.trans (n.schatten s b))⟩
    --> h : Has M i (604 % 100);  f : 604 % 100 < 12;  l : BV i 0 ^ 2 ≤ BV i (604 % 100)
    --> ⊢ M.Says i (604 % 100)
    · exact fun _ b => (n.schatten s b).trans l
  --> g : Bgram i = 1;  h : Has M i (700 % 100);  f : 700 % 100 < 12  ⊢ M.Says i (700 % 100)
  · exact fun b => ⟨((h.norm @R (flag g).1).low b).live, ((h.norm @R (flag g).1).gram g b).1⟩
  --> g : Bgram i = 1;  h : Has M i (710 % 100);  f : 710 % 100 < 12
  --> l : BV i 0 + (2 + 2 * BV i 0 - √(Brho i)) * BV i 0 ^ 2 ≤ BV i (710 % 100)  ⊢ M.Says i (710 % 100)
  · exact Claim.mono l fun _ b => ((h.norm @R (flag g).1).gram g b).2
  --> h : Has M i (711 % 100);  f : 711 % 100 < 12
  --> g : Bunder i (BR i 2) (BR i 0) (BR i 4) (2 - BV i (711 % 100)) = 1  ⊢ M.Says i (711 % 100)
  · exact fun _ => under_rule h (R 2) (R 0) (R 4) g
  --> h : Has M i (705 % 100);  f : 705 % 100 < 12;  p : Bpair i (BR i 5) (BR i 6) = 1
  --> l : 3 * Bc (BR i 6) (BR i 5) + Be (BR i 5) (BR i 6) + Bfr (BD (BR i 5) (BR i 6)) ≤ ↑(Bn (BR i 6)) * BV i (705 % 100)
  --> ⊢ M.Says i (705 % 100)
  · exact fun _ => split_rule (R 5) (R 6) p l
  --> h : Has M i (706 % 100);  f : 706 % 100 < 12;  w : Bis (BR i 2) 2 (Bk i) (Bk i) = 1
  --> on : Bon (BR i 2) i = 1;  s : BV i 5 < 1000000000
  --> l : 3 * Bc (BR i 2) i + 2 * (↑(Bk i) * BV i 5) ≤ BV i (706 % 100)  ⊢ M.Says i (706 % 100)
  · exact fun _ => (twist_rule h (R 2) w on s).trans l
  --> h : Has M i (707 % 100);  f : 707 % 100 < 12;  p : Bpair i (BR i 3) (BR i 4) = 1
  --> P : Bplain (BR i 3) = 1;  e : Bhas (BR i 1) (BR i 4) 7 = 1
  --> l : ↑(Bn (BR i 3)) * BV (BR i 1) 7 + Be (BR i 3) (BR i 4) + Be (BR i 4) (BR i 3) ≤ ↑(Bn (BR i 4)) * BV i (707 % 100)
  --> ⊢ M.Says i (707 % 100)
  · exact fun _ => link_rule (R 3) (R 4) p P ((R 1).slope e) l
  --> h : Has M i (807 % 100);  f : 807 % 100 < 12
  --> e : Bsize 7 < i ∧ Bplain i = 1 ∧ Sout i (BV i (807 % 100)) 16 (16 * BR i 15) (Bbox i 0) = 1
  --> ⊢ M.Says i (807 % 100)
  · exact O e.1 h.ok.pos e.2
  --> h : Has M i (708 % 100);  f : 708 % 100 < 12
  --> e : Bend i (BR i 3) (Bn (BR i 3) - 2 * Bk (BR i 3)) (BV i (708 % 100) + Bcentre) = 1
  --> ⊢ M.Says i (708 % 100)
  · exact fun _ => le_of_add_le_add_right ((end_rule @R (R 3) e).1 rfl)
  --> h : Has M i (709 % 100);  f : 709 % 100 < 12
  --> e : Bend i (BR i 3) (2 * Bk (BR i 3)) (BV i (709 % 100) - Bcentre) = 1  ⊢ M.Says i (709 % 100)
  · exact fun _ => (sub_le_sub_iff_right _).1 ((end_rule @R (R 3) e).2 rfl)
keep_only … (40 numbers)  in
lemma In.ref {c} (h : In M i) (ok : Bref i c = 1) (l : c < 11) (a : c = 9 → Bbox (BR i c) (2 * BR i 15) ≤ Var M (BR i 15))
    (b : c = 10 → Bbox (BR i c) (2 * BR i 15 + 1) * Var M (BR i 15) ≤ 1) : In M (BR i c) := fun v k => by
  --> ⊢ Bbox (BR i c) (2 * v) ≤ Var M v ∧ Bbox (BR i c) (2 * v + 1) * Var M v ≤ 1
  constructor
  --> ⊢ Bbox (BR i c) (2 * v) ≤ Var M v
  · obtain e | e := (flag ok).2.2 (2 * v) (by omega)
    --> e : 9 ≤ c ∧ 2 * v + 9 = 2 * BR i 15 + c
    exacts [(by omega : BR i 15 = v) ▸ a (by omega), e.trans (h v k).1]
  --> ⊢ Bbox (BR i c) (2 * v + 1) * Var M v ≤ 1
  · obtain e | e := (flag ok).2.2 (2 * v + 1) (by omega)
    --> e : 9 ≤ c ∧ 2 * v + 1 + 9 = 2 * BR i 15 + c
    exacts [(by omega : BR i 15 = v) ▸ b (by omega), (mul_le_mul_of_nonneg_right e var_nonneg).trans (h v k).2]
theorem Init.record (s : Init M) (O : Bsize 7 < i → Outs M i) (e0 : BI 4 < 1) (box : In M i) (ok : Brecord i = 1) (abs : ∀ j < BA, In M j → Abs M j)
    (ih : ∀ j < i, BA ≤ j → In M j → Good M j) : Ctx M i ∧ Good M i := by
  obtain ⟨⟨w, k0, d1⟩, v, ⟨x0, x⟩, all, fields⟩ := flag ok
  --> w : Bvalid i = 1;  k0 : 0 < Bk i;  d1 : BV i 0 < 1;  v : BR i 15 < BX
  --> x0 : 0 ≤ Bbox (BR i 10) (2 * BR i 15 + 1)
  --> x : Bbox (BR i 10) (2 * BR i 15 + 1) * Bbox (BR i 9) (2 * BR i 15) ≤ 1;  all : ∀ c < 11, Bref i c = 1
  --> fields : ∀ f < 12, 0 ≤ BV i f ∧ (Bbase i (100 * BR i (16 + f) + f) = 1 ∨ i ≠ BA ∧ Bstep i (100 * BR i (16 + f) + f) = 1)
  have ref (c l a b) (c8 : c ≠ 8) (n : i ≠ BA) :=
    ih _ (flag (all c l)).1 (((if_neg c8).mp (flag (all c l)).2.1).resolve_right n) (box.ref (all c l) l a b)
  --> ref : ∀ c < 11, (c = 9 → Bbox (BR i c) (2 * BR i 15) ≤ Var M (BR i 15)) → (c = 10 → Bbox (BR i c) (2 * BR i 15 + 1) * Var M (BR i 15) ≤ 1) → c ≠ 8 → i ≠ BA → Good M (BR i c)
  have a := all 8 (by decide)
  --> a : Bref i 8 = 1
  have c : Ctx M i := ⟨s, e0, box, v, abs _ (flag a).2.1 (box.ref a (by decide) nofun nofun),
    fun n c l => ref c (by omega) (by omega) (by omega) (by omega) n⟩
  have J (n) := (le_total _ _).imp (fun l => ref 9 (by decide) (fun _ => l) nofun (by decide) n)
    fun l => ref 10 (by decide) nofun (fun _ => (mul_le_mul_of_nonneg_left l x0).trans x) (by decide) n
  --> J : i ≠ BA → Good M (BR i 9) ∨ Good M (BR i 10)
  have has {n} := Has.mk (M := M) (n := n) (valid w) k0 d1 fun f l => (fields f l).1
  --> has : ∀ {n : ℕ}, (∀ (f : ℕ), autoParam (f < n) SimpleGraph.symm._autoParam → M.Says i f) → Has M i n
  refine ⟨c, has fun f => f.strongRec fun f ih l => ?_⟩
  --> f : ℕ;  ih : ∀ m < f, autoParam (m < 12) SimpleGraph.symm._autoParam → M.Says i m;  l : f < 12
  --> ⊢ M.Says i f
  have e : (100 * BR i (16 + f) + f) % 100 = f := by omega
  have h := has fun g k => ih g k (Nat.lt_trans k l)
  --> h : Has M i f
  obtain k | ⟨n, k⟩ := (fields f l).2
  --> k : Bbase i (100 * BR i (16 + f) + f) = 1
  exacts [e ▸ c.base (by rwa [e]) k, e ▸ c.step O (by rwa [e]) (@c.refs n) (J n) k (e.trans_lt l)]
keep_only … (99 numbers)  in
lemma even_rule (ih : ∀ i ≤ Bsize 7, BA ≤ i → In M i → Ctx M i) (ok : Beven n k v = 1) (l : v ≤ Var M 0) (b) : Mir.Loop.evenBulk _ (M.H (wP n) b) ≤ BJ n 9 := by
  induction k generalizing v with rw [Beven] at ok
  --> ok : (if 0 = 0 then 0 else if Bbulk (Sitem (80 + n) 0) n = 1 ∧ Bbox (Sitem (80 + n) 0) 0 ≤ v ∧ (Bbox (Sitem (80 + n) 0) 1 = 0 ∨ 0 < Bbox (Sitem (80 + n) 0) 1 ∧ Beven n (0 - 1) (1 / Bbox (Sitem (80 + n) 0) 1) = 1) then 1 else 0) = 1
  | zero => simp at ok
  | succ k next =>
  --> next : ∀ {v : ℝ}, Beven n k v = 1 → v ≤ Var M 0 → (M.ring (wP n) b).evenBulk (M.H (wP n) b) ≤ BJ n 9
  --> ok : (if k + 1 = 0 then 0 else if Bbulk (Sitem (80 + n) (k + 1)) n = 1 ∧ Bbox (Sitem (80 + n) (k + 1)) 0 ≤ v ∧ (Bbox (Sitem (80 + n) (k + 1)) 1 = 0 ∨ 0 < Bbox (Sitem (80 + n) (k + 1)) 1 ∧ Beven n (k + 1 - 1) (1 / Bbox (Sitem (80 + n) (k + 1)) 1) = 1) then 1 else 0) = 1
  rw [if_neg k.succ_ne_zero] at ok
  --> ok : (if … then 1 else 0) = 1
  obtain ⟨ok, lo, hi⟩ := flag ok
  --> ok : Bbulk (Sitem (80 + n) (k + 1)) n = 1;  lo : Bbox (Sitem (80 + n) (k + 1)) 0 ≤ v
  --> hi : Bbox (Sitem (80 + n) (k + 1)) 1 = 0 ∨ 0 < Bbox (Sitem (80 + n) (k + 1)) 1 ∧ Beven n (k + 1 - 1) (1 / Bbox (Sitem (80 + n) (k + 1)) 1) = 1
  generalize Sitem _ _ = i at ok lo hi
  --> i : ℕ;  ok : Bbulk i n = 1;  lo : Bbox i 0 ≤ v
  --> hi : Bbox i 1 = 0 ∨ 0 < Bbox i 1 ∧ Beven n (k + 1 - 1) (1 / Bbox i 1) = 1
  obtain up | up := lt_or_ge 1 (Bbox i 1 * Var M 0)
  --> up : 1 < Bbox i 1 * Var M 0
  · obtain e | ⟨p, e⟩ := hi
    --> e : Bbox i 1 = 0
    exacts [by norm_num [e] at up, next e ((div_le_iff₀' p).2 up.le)]
  --> up : Bbox i 1 * Var M 0 ≤ 1
  obtain ⟨i0, i1, z, t, w, k1, a, e⟩ := flag ok
  --> i0 : BA < i;  i1 : i ≤ Bsize 7;  z : ∀ m < 2 * BX, m < 2 ∨ Bbox i m = 0;  t : Bturn i = 1
  --> w : Bis (BR i 7) 0 n 0 = 1;  k1 : Bk (BR i 7) = 1;  a : Bsame (BR i 8) (BR i 7) = 1
  --> e : BV (BR i 8) 0 + ((1 - (2 / (1 + Beps i) ^ 2 - 1)) * BV (BR i 8) 0 ^ 2 + max ((2 / (1 + Beps i) ^ 2 - 1) * BV (BR i 8) 0 - 1) 0 ^ 2 / (2 / (1 + Beps i) ^ 2 - 1)) / 4 ≤ BJ n 9
  replace z (m l k) := (z m l).resolve_left k
  --> z : ∀ m < 2 * BX, ¬m < 2 → Bbox i m = 0
  have c := ih i i1 i0.le fun
    | 0, _ => ⟨lo.trans l, up⟩
    | _ + 1, _ => by rw [z _ (by omega) (by omega), z _ (by omega) (by omega), zero_mul]; /-> x✝ : n✝ + 1 < BX  ⊢ 0 ≤ Var M (n✝ + 1) ∧ 0 ≤ 1 -/ exact ⟨var_nonneg, zero_le_one⟩
  --> c : Ctx M i
  rw [wP, ← is w]
  --> ⊢ (M.ring (wd (BR i 7)) b).evenBulk (M.H (wd (BR i 7)) b) ≤ BJ n 9
  exact ((turn_rule (@c.refs i0.ne') t b).bulk ((c.refs i0.ne' 7).gap b) k1 (by rw [World.rg, ← same a]; exact (c.abs.2 b).1) rfl).trans e
abbrev Fact1 := BA ≤ BN ∧ Blow < 1 ∧ Bhigh < 1 ∧ BI 4 < 1 ∧ 2 * BX ≤ BN ∧
  ∀ i < BN + 1, (if i < BA then Bitem i else Brecord i) = 1 ∧ (2 * BX ≤ i ∨ Bbox BN i = 0)
keep_only … (107 numbers)  in
theorem bracket (f0 : Fact0) (f1 : Fact1) (f2 : Fact2) (f3 : BJ Bn0 9 = 2 ∧ ∀ n < Bsize 5 + 1, BJ n 9 = 2 ∨ Beven n 8 0 = 1)
    {ring H} (h : Mir.Model ring H η) (s : Mir.Seeds (ring (Mir.T 1 1)) (BI 0) (BI 1) (BI 2) (BI 3))
    (a : ∀ n, Bsize 4 ≤ n → n ≤ Bsize 5 → (∀ τ ≠ 2, min (Mir.Loop.evenBulk _ (H (Mir.P n) τ)) 2 ≤ BJ n 9) →
      ∃ x y, (ring (Mir.P n) 0).Eig (exp x) ∧ (ring (Mir.P n) 1).Eig (exp y) ∧ |x| ≤ BJ n 4 ∧ |y| ≤ BJ n 4 ∧
      |(x + 2 * y) / 3| ≤ BJ n 5 + BJ n 6 * |x - y|) : -Blow ≤ η ∧ η ≤ Bhigh := by
  replace a (n) (k : Banchor n = 1) := a n (flag k).1 (flag k).2
  --> a : ∀ (n : ℕ), Banchor n = 1 → …
  obtain ⟨M, rfl, e, eH, s⟩ := exists_world h s (a _ f2.1 fun _ _ => min_le_of_right_le f3.1.ge)
  --> M : World;  h : Mir.Model ring H M.η
  --> e : ∀ (m : ℕ) (b : Bool), M.ring (wP m) b = ring (Mir.P m) (bif b then 1 else 0)
  --> eH : ∀ (m : ℕ) (b : Bool), (M.ring (wP m) b).evenBulk (M.H (wP m) b) = (ring (Mir.P m) (bif b then 1 else 0)).evenBulk (H (Mir.P m) (bif b then 1 else 0))
  --> s : Start M Bn0 BI  ⊢ -Blow ≤ M.η ∧ M.η ≤ Bhigh
  replace s := s.init f0
  --> s : Init M
  obtain ⟨n, lo, hi, e0, x, all⟩ := f1
  --> n : BA ≤ BN;  lo : Blow < 1;  hi : Bhigh < 1;  e0 : BI 4 < 1;  x : 2 * BX ≤ BN
  --> all : ∀ i < BN + 1, (if i < BA then Bitem i else Brecord i) = 1 ∧ (2 * BX ≤ i ∨ Bbox BN i = 0)
  have abs (j) (l : j < BA) (box) := s.item box f2.2.1 ((if_pos l).symm.trans (all j (by omega)).1)
  --> abs : ∀ j < BA, In M j → Abs M j
  have y (ih) (n) (k : Banchor n = 1) (b) := min_le_iff.2 ((f3.2 n (Nat.lt_succ_of_le (flag k).2)).symm.imp
    (fun k => (eH n b).ge.trans (even_rule ih k var_nonneg b)) Eq.ge)
  --> y : (∀ i ≤ Bsize 7, BA ≤ i → In M i → Ctx M i) → ∀ (n : ℕ), Banchor n = 1 → ∀ (b : Bool), min ((ring (Mir.P n) (bif b then 1 else 0)).evenBulk (H (Mir.P n) (bif b then 1 else 0))) 2 ≤ BJ n 9
  have O {i} (ih) := s.outs (i := i) f2 (fun n k => let ⟨x, y, a0, a1, a2, a3, a4⟩ := a n k fun | 0, _ => y ih n k false | 1, _ => y ih n k true | 2, h => (h rfl).elim;
    ⟨s.L0, s.L, s.H0, s.H, (bif · then y else x), fun b => e n b ▸ b.rec ⟨a0, a2⟩ ⟨a1, a3⟩, a4⟩) abs
  --> O : ∀ {i : ℕ}, (∀ i ≤ Bsize 7, BA ≤ i → In M i → Ctx M i) → In M i → (∀ j < i, BA ≤ j → In M j → Good M j) → Outs M i
  have k (i) : i ≤ BN → BA ≤ i → In M i → Ctx M i ∧ Good M i := i.strongRec fun i c l k box =>
    have ih (j k a b) := (c j k (by omega) a b).2
    s.record (fun _ => O (fun j _ a b => (c j (by omega) (by omega) a b).1) box ih) e0 box ((if_neg k.not_gt).symm.trans (all i (by omega)).1) abs ih
  have z (i) (l : i < 2 * BX) := (all i (by omega)).2.resolve_left l.not_ge
  --> z : ∀ i < 2 * BX, Bbox BN i = 0
  obtain ⟨-, g⟩ := k BN le_rfl n fun v l => by rw [z _ (by omega), z _ (by omega), zero_mul]; /-> v : ℕ;  l : v < BX  ⊢ 0 ≤ Var M v ∧ 0 ≤ 1 -/ exact ⟨var_nonneg, zero_le_one⟩
  --> g : Good M BN
  exact ⟨neg_le.1 ((g.get 8) (lo.trans (by norm_num))), (g.get 9) (hi.trans (by norm_num))⟩
end Boot
end

section -- Z.T.Code
keep_only … (195 numbers) 
/-! The deterministic assertions, the codes of dominoes, and the lists of successors. -/
namespace Tr
open Numerics Mir Finset
set_option maxHeartbeats 200000
lemma flag {p : Prop} {_ : Decidable p} (h : (if p then 1 else 0 : ℕ) = 1) : p := by_contra fun k => by simp [k] at h
lemma digits {b x y : ℕ} (h : y < b) : (b * x + y) / b = x ∧ (b * x + y) % b = y := (Nat.div_mod_unique h.pos).2 ⟨add_comm .., h⟩
lemma digits_lt {a b x y : ℕ} (k : x < a) (h : y < b) : b * x + y < b * a := mul_comm a b ▸ Nat.mul_add_lt_mul_of_lt_of_lt k h
def dc (p : Dom) : ℕ := p.1.val + 3 * p.2.val
def pc (p : Dom × Dom) : ℕ := 9 * dc p.1 + dc p.2
def tc (p : Trip) : ℕ := 81 * dc p.1 + pc p.2
def back (p : Trip) : Trip := (p.2.2, p.2.1, p.1)
def turn (p : Trip) : Trip := (p.1.swap, p.2.1.swap, p.2.2.swap)
lemma dc_lt : ∀ p, dc p < 9 := by kernel_decide
lemma pc_lt (p) : pc p < 81 := digits_lt (dc_lt _) (dc_lt _)
lemma tc_lt (p) : tc p < 729 := digits_lt (dc_lt _) (pc_lt _)
lemma dc_eq : ∀ p, dc p % 3 = p.1.val ∧ dc p / 3 = p.2.val ∧ Tswap (dc p) = dc p.swap ∧ dc p = p.1 := by kernel_decide
lemma pc_eq (p) : pc p / 9 = dc p.1 ∧ pc p % 9 = dc p.2 := digits (dc_lt _)
lemma tc_eq (p) : tc p / 81 = dc p.1 ∧ tc p % 81 = pc p.2 := digits (pc_lt _)
lemma pc_mk (p q) : 9 * dc p + dc q = pc (p, q) := rfl
lemma tc_mk (p q) : 81 * dc p + pc q = tc (p, q) := rfl
lemma pair_eq (p : Trip) : Tpair (pc p.2) = pc (turn p).2 := by simp only [Tpair, pc_eq, dc_eq, pc_mk, turn]
lemma flip_eq (p) : Tflip (tc p) = tc (turn p) := by simp only [Tflip, tc_eq, dc_eq, pair_eq]; /-> ⊢ 81 * dc (Prod.swap p.1) + pc (turn p).2 = tc (turn p) -/ rfl
lemma back_eq (p) : Tback (tc p) = tc (back p) := by simp only [Tback, tc_eq, pc_eq]; /-> ⊢ 81 * dc p.2.2 + (9 * dc p.2.1 + dc p.1) = tc (back p) -/ rfl
lemma add_eq (a : Z3) (p) : Tadd a.val (pc p) = pc (a +ᵥ p) := by
  simp only [Tadd, pc_eq, (by kernel_decide : ∀ (a : Z3) p, Tboth (4 * a.val) (dc p) = dc (a +ᵥ p))]; /-> ⊢ 9 * dc (a +ᵥ p.1) + dc (a +ᵥ p.2) = pc (a +ᵥ p) -/ rfl
lemma pc_inj : pc.Injective := fun p q h => by
  --> ⊢ p = q
  have : dc.Injective := by kernel_decide
  refine Prod.ext (this ?_) (this ?_) <;> simp only [← (pc_eq _).1, ← (pc_eq _).2, h]
lemma sum_pc (f : ℕ → ℕ) : ∑ x ∈ range 81, f x = ∑ p, f (pc p) := by
  rw [← eq_of_subset_of_card_le (s := univ.map ⟨_, pc_inj⟩) (t := range 81) (forall_mem_map.2 fun p _ => mem_range.2 (pc_lt p)) (by simp), sum_map]; /-> ⊢ ∑ x, f ({ toFun := pc, inj' := pc_inj } x) = ∑ p, f (pc p) -/ rfl
keep_only … (56 numbers)  in
lemma tri_eq (a b c) : Ttri a b c = 0 ↔ Tri a b c := by simp [Ttri, Tri, ZMod.natCast_eq_natCast_iff']
keep_only … (31 numbers)  in
lemma link_eq (p q) : Tlink (tc p) (tc q) = if Link p q then 1 else 0 := by
  let f (a : ℕ) : Trio := (a, (a / 3 : ℕ), (a / 9 : ℕ))
  have k (a b c) : Tnine a b c = 0 ↔ Nine (f a) (f b) (f c) := by simp only [Tnine, Nat.add_eq_zero_iff, tri_eq, and_assoc]; /-> ⊢ Tri ↑a ↑(a / 3) ↑(a / 9) ∧ Tri ↑b ↑(b / 3) ↑(b / 9) ∧ Tri ↑c ↑(c / 3) ↑(c / 9) ∧ Tri ↑a ↑b ↑c ∧ Tri ↑(a / 3) ↑(b / 3) ↑(c / 3) ∧ Tri ↑(a / 9) ↑(b / 9) ↑(c / 9) ∧ Tri ↑a ↑(b / 3) ↑(c / 9) ∧ Tri ↑(a / 9) ↑(b / 3) ↑c ↔ Nine (f a) (f b) (f c) -/ rfl
  have : ∀ p q, f (dc p + 9 * dc q) = lft p q ∧ f ((dc p + 9 * dc q) / 3) = rgt p q := by unfold f; /-> ⊢ ∀ (p q : Dom), (↑(dc p + 9 * dc q), ↑((dc p + 9 * dc q) / 3), ↑((dc p + 9 * dc q) / 9)) = lft p q ∧ (↑((dc p + 9 * dc q) / 3), ↑((dc p + 9 * dc q) / 3 / 3), ↑((dc p + 9 * dc q) / 3 / 9)) = rgt p q -/ kernel_decide
  simp only [Tlink, tc_eq, pc_eq, k, this]
abbrev Mid (p u q : Trip) : Prop := Link p u ∧ Link u q
lemma link_back {p q} (h : Link p q) : Link (back p) (back q) := h.imp .symm .symm
lemma link_turn {p q} : Link (turn q) (turn p) ↔ Link p q := by
  have {a b c} : Nine a b c → Nine (a.2.2, a.2.1, a.1) (b.2.2, b.2.1, b.1) (c.2.2, c.2.1, c.1) :=
    fun ⟨a, b, c, d, e, f, g, h⟩ => ⟨a.symm, b.symm, c.symm, f, e, d, h, g⟩
  constructor <;> exact fun h => ⟨this h.2, this h.1⟩
/-- The metric, in terms of the data. -/
def Metric (w : Trio → Trio → ℝ) : Prop :=
  ∀ p q, w p q = Tw (27 * (9 * p.1.val + 3 * p.2.1.val + p.2.2.val) + (9 * q.1.val + 3 * q.2.1.val + q.2.2.val)) / 840
lemma Metric.link {w} (h : Metric w) (p q) : link w p q = ind (Link p q) * (TH (dc p.2.1) (dc q.2.1) (dc p.2.2) (dc q.2.2) / 705600) := by
  have this (p q : Dom) : 3 * dc p.swap + q.1.val = 9 * p.1.val + 3 * p.2.val + q.1.val ∧ p.2.val * 9 + dc q.swap = 9 * p.2.val + 3 * q.1.val + q.2.val := by
    decide +kernel +revert
  simp only [Mir.link, h _ _, TH, dc_eq, this, lft, rgt, ind_eq, boole_mul, Nat.cast_mul]
  exact if_congr .rfl (by ring) rfl
keep_only … (108 numbers)  in
lemma Checked.suc (h : Checked) (p q s) {x} (e : Tsuc (tc p) (tc q) (pc s) = x) : x < 512 ∧ (x = 0 → ∀ c, ¬Mid p (s.1, s.2, c) q) ∧
    ∀ f : ℕ → ℕ, ∑ i ∈ range (Titem (x * 10 + 9)), f (Titem (x * 10 + i) % 9) = ∑ c with Mid p (s.1, s.2, c) q, f (dc c) := by
  have z := (flag (h.sane 0 (by decide))).2.2.2.2.1
  --> z : Titem 9 = 0
  have l (p c) := flag (h.side _ (digits_lt (digits_lt (tc_lt p) (pc_lt s)) (dc_lt c)))
  have this (c) : 9 * pc s + dc c = tc (s.1, s.2, c) := by simp only [tc, pc]; /-> ⊢ 9 * (9 * dc s.1 + dc s.2) + dc c = 81 * dc s.1 + (9 * dc s.2 + dc c) -/ omega
  simp only [↓digits, digits, dc_lt, pc_lt, this, link_eq] at l
  --> l : ∀ (p : Trip) (c : Dom), TL (162 * tc p + pc s) < 512 ∧ TL (162 * tc p + 81 + pc s) < 512 ∧ (Tmem (9 * TL (162 * tc p + pc s) + dc c) = if Link p (s.1, s.2, c) then 1 else 0) ∧ Tmem (9 * TL (162 * tc p + 81 + pc s) + dc c) = if Link (s.1, s.2, c) p then 1 else 0
  have m (c) := flag (h.meet _ (digits_lt (digits_lt (l p 0).1 (l q 0).2.1) (dc_lt c)))
  simp only [digits, dc_lt, (l q 0).2.1, (l _ _).2.2, ite_zero_mul_ite_zero] at m
  --> m : ∀ (c : Dom), Tand (521 * TL (162 * tc p + pc s) + TL (162 * tc q + 81 + pc s)) < 512 ∧ Tmem (9 * Tand (521 * TL (162 * tc p + pc s) + TL (162 * tc q + 81 + pc s)) + dc c) = if Link p (s.1, s.2, c) ∧ Link (s.1, s.2, c) q then 1 * 1 else 0
  have k : x < 512 ∧ ∀ c, Tmem (9 * x + dc c) = if Mid p (s.1, s.2, c) q then 1 else 0 := by
    simp only [Tsuc] at e
    --> e : (if TL (162 * tc p + pc s) = 0 then 0 else Tand (521 * TL (162 * tc p + pc s) + TL (162 * tc q + 81 + pc s))) = x
    split_ifs at e with k <;> subst e
    --> k : TL (162 * tc p + pc s) = 0
    --> ⊢ 0 < 512 ∧ ∀ (c : Dom), Tmem (9 * 0 + dc c) = if Mid p (s.1, s.2, c) q then 1 else 0
    · refine ⟨by decide, fun c => ?_⟩
      --> c : Dom
      have := (l p c).2.2.1
      --> this : Tmem (9 * TL (162 * tc p + pc s) + dc c) = if Link p (s.1, s.2, c) then 1 else 0
      simp only [k, Tmem, ↓digits (dc_lt c), z, sum_range_zero] at this ⊢
      --> this : 0 = if Link p (s.1, s.2, c) then 1 else 0  ⊢ 0 = if Mid p (s.1, s.2, c) q then 1 else 0
      exact (if_neg fun h => by simp [h.1] at this).symm
    --> k : ¬TL (162 * tc p + pc s) = 0
    --> ⊢ Tand (521 * TL (162 * tc p + pc s) + TL (162 * tc q + 81 + pc s)) < 512 ∧ ∀ (c : Dom), Tmem (9 * Tand (521 * TL (162 * tc p + pc s) + TL (162 * tc q + 81 + pc s)) + dc c) = …
    exact ⟨(m 0).1, fun c => (m c).2⟩
  simp only [Tmem, digits, dc_lt] at k
  --> k : x < 512 ∧ ∀ (c : Dom), (∑ x_1 ∈ range (Titem (x * 10 + 9)), if Titem (x * 10 + x_1) % 9 = dc c then 1 else 0) = …
  refine ⟨k.1, fun e c m => by simpa [e, z, m] using k.2 c, fun f => ?_⟩
  --> f : ℕ → ℕ
  simp only [sum_filter, ← boole_mul _ (f _), ← k.2, sum_mul]
  --> ⊢ … = ∑ x_1, ∑ i ∈ range (Titem (x * 10 + 9)), (if Titem (x * 10 + i) % 9 = dc x_1 then 1 else 0) * f (dc x_1)
  refine .trans (sum_congr rfl fun i _ => ?_) sum_comm
  --> i : ℕ;  x✝ : i ∈ range (Titem (x * 10 + 9))
  --> ⊢ f (Titem (x * 10 + i) % 9) = ∑ y, (if Titem (x * 10 + i) % 9 = dc y then 1 else 0) * f (dc y)
  obtain ⟨c, e, k⟩ := (by kernel_decide : ∀ x < 9, ∃ c, x = dc c ∧ ∀ d, dc c = dc d ↔ c = d) (Titem (x * 10 + i) % 9) (by omega)
  --> c : Dom;  e : Titem (x * 10 + i) % 9 = dc c;  k : ∀ (d : Dom), dc c = dc d ↔ c = d
  simp only [e, k, boole_mul, Fintype.sum_ite_eq]
end Tr
end

section -- Z.T.Ring
keep_only … (226 numbers) 
/-! Rows of ring (4,4), their symmetries, and the states of a walk. -/
namespace Tr
open Numerics Mir Finset
set_option maxHeartbeats 200000
variable {τ a b c e f g r s : ℕ}
seal TA Tbad TF TW TX Tface
lemma Good.clash (h : Good τ a b c) (he : e < 2) : Tclash b e (Tpart a e) (Tpart c e) = 0 := sum_eq_zero fun i hi => by
  --> ⊢ Ttri (Thalf (Tpart a e) (b / 6561) (i % 2) ((i + 2) / 6)) (Tsite b (i % 2) ((i + 2) / 6 + (i / 2 + i / 6) % 2 + i / 6 + e)) (Thalf (Tpart c e) (b / 6561) (i % 2) ((i / 2 + i / 6) % 2 + i / 6)) = 0
  have this {r f m} (k : Row τ r) : Thalf (Tpart r e) τ f m = Tsite r f (2 * m + e) := by simp only [Tsite, digits he, k.2.1]
  rw [h.2.2.1, this h.1, this h.3, tri_eq]
  --> ⊢ Tri ↑(Tsite a (i % 2) (2 * ((i + 2) / 6) + e)) ↑… ↑(Tsite c (i % 2) (2 * ((i / 2 + i / 6) % 2 + i / 6) + e))
  exact h.tri _ _ _ _ (by clear this; revert i; revert e; /-> ⊢ ∀ {e : ℕ}, e < 2 → ∀ i ∈ range 14, i % 2 < 2 ∧ 2 * ((i + 2) / 6) + e < 6 ∧ 2 * ((i / 2 + i / 6) % 2 + i / 6) + e < 6 ∧ 2 * ((i + 2) / 6) + e + … = 2 * ((i + 2) / 6 + (i / 2 + i / 6) % 2 + i / 6 + e) ∧ 2 * ((i + 2) / 6) + e ≤ 2 * ((i / 2 + i / 6) % 2 + i / 6) + e + 2 ∧ 2 * ((i / 2 + i / 6) % 2 + i / 6) + e ≤ 2 * ((i + 2) / 6) + e + 2 -/ kernel_decide)
lemma Good.fit (h : Good τ a b c) : Tfit a b c = 1 := if_pos ⟨h.clash two_pos, h.clash one_lt_two⟩
section
variable (h : Checked)
include h
lemma Row.group {k} (hr : Row τ r) (hg : g < 24) (hk : k < 24) : Tgroup r g k = 1 := by
  simpa only [digits, hg, hk] using h.group _ (digits_lt (digits_lt hr.1 hg) hk)
lemma Row.act (hr : Row τ r) (hg : g < 24) : Row (TA (τ * 157464 + g) / 6561) (g ⋆ r) :=
  let ⟨a, b, c, _⟩ := flag (hr.group h hg hg)
  ⟨a, hr.2.1 ▸ b, c.trans hr.2.2⟩
lemma Row.can (hr : Row τ r) : r % 6561 ≠ 0 ∧ Tcan r / 32 < TN ∧ Tcan r % 32 < 24 ∧ (Tcan r % 32) ⋆ r = Trep (Tcan r / 32) :=
  (flag (hr.group h (Nat.succ_pos _) (Nat.succ_pos _))).2.2.2.2.2.2.2.2.neg_resolve_left hr.2.2
keep_only … (95 numbers)  in
lemma Good.act (k : Good τ a b c) (hg : g < 24) : Good (TA (τ * 157464 + g) / 6561) (g ⋆ a) (g ⋆ b) (g ⋆ c) := by
  refine ⟨k.1.act h hg, k.2.act h hg, k.3.act h hg, fun f i m l p => ?_⟩
  --> f i m l : ℕ;  p : f < 2 ∧ i < 6 ∧ l < 6 ∧ i + l = 2 * m ∧ i ≤ l + 2 ∧ l ≤ i + 2
  --> ⊢ Tri ↑(Tsite (g ⋆ a) f i) ↑(Tsite (g ⋆ b) f m) ↑(Tsite (g ⋆ c) f l)
  have e {r} (k : Row τ r) (i) (hi : i < 6) : Tsite (g ⋆ r) f i = Tmap g r f i := by
    simpa only [show (4 * i + f) % 2 = f ∧ (4 * i + f) / 4 = i by omega] using (flag (k.group h hg (k := 4 * i + f) (by omega))).2.2.2.1
  have this (x y c) : (Tperm g (x + c) : Z3) = Tperm g (y + c) ↔ (x : Z3) = y := by
    simp only [Tperm, ZMod.natCast_mod, Nat.cast_add, Nat.cast_mul, add_left_inj,
      (by kernel_decide : ∀ g < 2, ∀ x y : Z3, ((1 : ℕ) + (g : ℕ)) * x = ((1 : ℕ) + g) * y ↔ x = y) _ (g.mod_lt two_pos)]
  simp only [e k.1 i p.2.1, e k.2 m (by omega), e k.3 l p.2.2.1, Tmap, Tri, k.1.2.1, k.2.2.1, k.3.2.1, this]
  --> ⊢ ¬(↑(Tsite a ((f + g / 6) % 2) (if g < 12 then i else 5 - i)) = ↑(Tsite b ((f + g / 6) % 2) (if g < 12 then m else 5 - m)) ∧ ↑(Tsite b ((f + g / 6) % 2) (if g < 12 then m else 5 - m)) = ↑(Tsite c ((f + g / 6) % 2) (if g < 12 then l else 5 - l)))
  split <;> exact k.tri _ _ _ _ (by omega)
omit h in
lemma St.make (hb : Row τ b) (hc : Row τ c) (h : r < TN ∧ g < 24 ∧ g ⋆ b = Trep r) : St τ (32 * (6561 * r + g ⋆ c % 6561) + g) b c := by
  have : g < 32 ∧ g ⋆ c % 6561 < 6561 := by omega
  constructor <;> simp only [digits, this, h, hb, hc]
namespace St
variable (k : St τ s b c)
include k
lemma row : Trow (s / 32) = (s % 32) ⋆ c := by
  rw [Trow, ← k.rep, ← k.low, (k.1.act h k.3).2.1, ← (k.2.act h k.3).2.1, Nat.div_add_mod']
lemma get (x) : Tget s x = if x = 0 then b else c := by
  rw [Tget, k.row h, ← k.rep]
  --> ⊢ (Tmul (576 + s % 32)) ⋆ (if x = 0 then (s % 32) ⋆ b else (s % 32) ⋆ c) = if x = 0 then b else c
  split
  --> h✝ : x = 0  ⊢ (Tmul (576 + s % 32)) ⋆ (s % 32) ⋆ b = b
  exacts [(flag (k.1.group h k.3 k.3)).2.2.2.2.2.2.2.1, (flag (k.2.group h k.3 k.3)).2.2.2.2.2.2.2.1]
keep_only … (45 numbers)  in
lemma size : s ≠ 0 ∧ s < 4294967296 := by
  have := k.low ▸ ((k.2.act h k.3).can h).1
  --> this : s / 32 % 6561 ≠ 0
  have := k.blk.trans (flag (h.sane 0 (by decide))).2.2.2.1
  --> this : s / 32 / 6561 < 800
  omega
keep_only … (38 numbers)  in
lemma weight (he : e < 2) : Twt e b c ≤ TF (2 * (s / 32) + e) := by
  have g := (flag (k.1.group h k.3 k.3)).2.2.2.2.2.2.1
  --> g : Tmul (576 + s % 32) < 24
  have := (flag (h.block (24 * (s / 32) + Tmul (576 + s % 32)) (by have := k.blk; omega))).2
  simp only [digits g] at this
  --> this : Tbad (Trow (s / 32)) ≠ 0 ∨ Twt 0 ((Tmul (576 + s % 32)) ⋆ (Trep (s / 32 / 6561))) (Tmul (576 + s % 32)) ⋆ (Trow (s / 32)) ≤ TF (2 * (s / 32)) ∧ Twt 1 ((Tmul (576 + s % 32)) ⋆ (Trep (s / 32 / 6561))) (Tmul (576 + s % 32)) ⋆ (Trow (s / 32)) ≤ TF (2 * (s / 32) + 1)
  replace this : Twt 0 (Tget s 0) (Tget s 1) ≤ _ ∧ Twt 1 (Tget s 0) (Tget s 1) ≤ _ := this.neg_resolve_left (k.row h ▸ (k.2.act h k.3).2.2)
  --> this : Twt 0 (Tget s 0) (Tget s 1) ≤ TF (2 * (s / 32)) ∧ Twt 1 (Tget s 0) (Tget s 1) ≤ TF (2 * (s / 32) + 1)
  rw [k.get h, k.get h] at this
  --> this : Twt 0 (if 0 = 0 then b else c) (if 1 = 0 then b else c) ≤ TF (2 * (s / 32)) ∧ Twt 1 (if 0 = 0 then b else c) (if 1 = 0 then b else c) ≤ TF (2 * (s / 32) + 1)
  interval_cases e
  --> he : 0 < 2  ⊢ Twt 0 b c ≤ TF (2 * (s / 32) + 0)
  exacts [this.1, this.2]
lemma turn : St τ (Tturn 0 s) c b := by
  obtain ⟨-, lt, g, e⟩ := (k.2.act h k.3).can h
  --> lt : Tcan (s % 32) ⋆ c / 32 < TN;  g : Tcan (s % 32) ⋆ c % 32 < 24
  --> e : (Tcan (s % 32) ⋆ c % 32) ⋆ (s % 32) ⋆ c = Trep (Tcan (s % 32) ⋆ c / 32)
  obtain ⟨m, eb, -⟩ := (flag (k.1.group h k.3 g)).2.2.2.2
  --> m : Tmul (Tcan (s % 32) ⋆ c % 32 * 24 + s % 32) < 24
  --> eb : (Tmul (Tcan (s % 32) ⋆ c % 32 * 24 + s % 32)) ⋆ b = (Tcan (s % 32) ⋆ c % 32) ⋆ (s % 32) ⋆ b
  simp only [Tturn, if_true, k.row h, ← k.rep, ← eb, Nat.mod_eq_of_lt (m.trans (by decide : 24 < 32))]
  --> ⊢ St τ (32 * (6561 * (Tcan (s % 32) ⋆ c / 32) + (Tmul (Tcan (s % 32) ⋆ c % 32 * 24 + s % 32)) ⋆ b % 6561) + Tmul (Tcan (s % 32) ⋆ c % 32 * 24 + s % 32)) c b
  exact .make k.2 k.1 ⟨lt, m, (flag (k.2.group h k.3 g)).2.2.2.2.2.1.trans e⟩
end St
keep_only … (35 numbers)  in
lemma Good.isOpen (k : Good τ a b c) (hs : St τ s b a) (he : e < 2) :
    Topen (TM (2 * (81 * (s / 32 / 6561) + Tpart ((s % 32) ⋆ a) e) + e)) (Tpart ((s % 32) ⋆ c) e) = 1 := by
  refine (?_ : ∀ r < TN, ∀ x < 81, ∀ y < 81, Tclash (Trep r) e x y = 0 → Topen (TM (2 * (81 * r + x) + e)) y = 1)
    _ hs.blk _ (Nat.mod_lt _ (by decide)) _ (Nat.mod_lt _ (by decide)) (hs.rep ▸ (k.act h hs.3).clash he)
  --> ⊢ ∀ r < TN, ∀ x < 81, ∀ y < 81, Tclash (Trep r) e x y = 0 → Topen (TM (2 * (81 * r + x) + e)) y = 1
  intro r hr x hx y hy k
  --> r : ℕ;  hr : r < TN;  x : ℕ;  hx : x < 81;  y : ℕ;  hy : y < 81;  k : Tclash (Trep r) e x y = 0
  have := (flag (h.block (24 * (81 * (81 * r + x) + y) + e) (by omega))).1
  --> this : 1 < (24 * (81 * (81 * r + x) + y) + e) % 24 ∨ Topen (TM (2 * ((24 * (81 * (81 * r + x) + y) + e) / 24 / 81) + (24 * (81 * (81 * r + x) + y) + e) % 24)) ((24 * (81 * (81 * r + x) + y) + e) / 24 % 81) = 1 ∨ Tclash (Trep ((24 * (81 * (81 * r + x) + y) + e) / 24 / 6561)) ((24 * (81 * (81 * r + x) + y) + e) % 24) ((24 * (81 * (81 * r + x) + y) + e) / 24 / 81 % 81) ((24 * (81 * (81 * r + x) + y) + e) / 24 % 81) ≠ 0
  simp only [digits, hx, hy, show e < 24 ∧ (81 * (81 * r + x) + y) / 6561 = r by omega] at this
  --> this : 1 < e ∨ Topen (TM (2 * (81 * r + x) + e)) y = 1 ∨ Tclash (Trep r) e x y ≠ 0
  exact (this.resolve_left (by omega)).neg_resolve_right k
end
def cons (a : Z3) (x : ℕ) : ℕ := 3 * x + a.val
def row (τ : Z3) (p u q v : Dom) : ℕ := [p.1, u.1, q.1, v.1, p.2, u.2, q.2, v.2].foldr cons τ.val
def Face (r f : ℕ) (p u q : Dom) : Prop := ∀ i < 6, Tsite r f i = ([p.1, p.2, u.1, u.2, q.1].getD i q.2).val
lemma cons_eq (a x) : cons a x / 3 = x ∧ cons a x % 3 = a.val := digits a.val_lt
lemma row_inj {τ p u q v τ' p' u' q' v'} (h : row τ p u q v = row τ' p' u' q' v') : τ = τ' ∧ p = p' ∧ u = u' ∧ q = q' ∧ v = v' := by
  have this (a x b y) : cons a x = cons b y ↔ x = y ∧ a.val = b.val := by rw [Nat.ext_div_mod_iff 3]; /-> ⊢ cons a x / 3 = cons b y / 3 ∧ cons a x % 3 = cons b y % 3 ↔ x = y ∧ ZMod.val a = ZMod.val b -/ simp only [cons_eq]
  simp only [row, List.foldr, this, (ZMod.val_injective 3).eq_iff] at h
  --> h : (((((((τ = τ' ∧ v.2 = v'.2) ∧ q.2 = q'.2) ∧ u.2 = u'.2) ∧ p.2 = p'.2) ∧ v.1 = v'.1) ∧ q.1 = q'.1) ∧ u.1 = u'.1) ∧ p.1 = p'.1
  simp only [Prod.ext_iff, h, and_self]
keep_only … (146 numbers)  in
lemma row_eq (τ p u q v) : let r := row τ p u q v; r / 6561 = τ.val ∧ Face r 0 p u q ∧ Face r 1 p v (τ +ᵥ q) := by
  have e (x) : x / 6561 = x / 81 / 81 ∧ x / 81 = x / 3 / 3 / 3 / 3 := by omega
  have this (x t f m) : Thalf (x % 81) t f m =
      if m = 0 then x % 3 else if m = 2 then (f * t + x / 3 / 3 % 3) % 3 else if f = 0 then x / 3 % 3 else x / 3 / 3 / 3 % 3 := by
    unfold Thalf; /-> ⊢ (if m = 0 then x % 81 else if m = 2 then x % 81 / 9 + f * t else if f = 0 then x % 81 / 3 else x % 81 / 27) % 3 = … -/ split_ifs <;> omega
  simp only [Face, Tsite, Tpart, this]
  refine ⟨?_, fun i _ => ?_, fun i _ => ?_⟩ <;> (try interval_cases i) <;> simp [e, row, cons_eq, ZMod.val_add, ZMod.val_lt]
keep_only … (96 numbers)  in
lemma Face.dom {p u q} (h : Face r f p u q) (s : ℕ) :
    Tdom r f 0 s = dc ((s : Z3) +ᵥ p) ∧ Tdom r f 2 s = dc ((s : Z3) +ᵥ u) ∧ Tdom r f 4 s = dc ((s : Z3) +ᵥ q) := by
  simp [Tdom, h _, dc, ZMod.val_add]
lemma row_weight (τ) (p u q v : Dom × Dom) (he : e < 2) : Twt e (row τ p.1 u.1 q.1 v.1) (row τ p.2 u.2 q.2 v.2) =
    TW e (pc p) (pc u) (pc q) * TW e (pc p) (pc v) (pc (τ +ᵥ q)) := by
  have this {b c f} (p u q : Dom × Dom) (hf : f < 2) (hb : Face b f p.1 u.1 q.1) (hc : Face c f p.2 u.2 q.2) :
      TX (2 * (9 * Tface (2 * b + f) + Tface (2 * c + f)) + e) = TW e (pc p) (pc u) (pc q) := by
    suffices 9 * Tface (2 * b + f) + Tface (2 * c + f) = 81 * (81 * pc p + pc u) + pc q by simp only [this, TX, digits, he, pc_lt]
    simp only [Tface, digits hf, hb.dom, hc.dom, Nat.cast_zero, zero_vadd, pc]; /-> ⊢ 9 * (81 * (81 * dc p.1 + dc u.1) + dc q.1) + (81 * (81 * dc p.2 + dc u.2) + dc q.2) = 81 * (81 * (9 * dc p.1 + dc p.2) + (9 * dc u.1 + dc u.2)) + (9 * dc q.1 + dc q.2) -/ ring
  rw [← this p u q two_pos (row_eq τ _ _ _ v.1).2.1 (row_eq τ _ _ _ v.2).2.1, ← this p v (τ +ᵥ q) one_lt_two (row_eq τ _ u.1 q.1 _).2.2
    (row_eq τ _ u.2 q.2 _).2.2, Twt, add_zero, add_zero]
keep_only … (63 numbers)  in
lemma row_good {τ : Z3} {p u q v} (h : Mid p u q) (k : Mid p v (τ +ᵥ q)) :
    Good τ.val (row τ p.1 u.1 q.1 v.1) (row τ p.2.1 u.2.1 q.2.1 v.2.1) (row τ p.2.2 u.2.2 q.2.2 v.2.2) := by
  let T (g : Trip → Dom) (f i) : Trio := let r := Tsite (row τ (g p) (g u) (g q) (g v)) f; (r i, r (i + 1), r (i + 2))
  have n (f i) (_ : autoParam (f < 2) _root_.Matroid.eRk_map._auto_1) (_ : autoParam (i < 4) _root_.Matroid.eRk_map._auto_1) : Nine (T (·.1) f i) (T (·.2.1) f i) (T (·.2.2) f i) := by
    have : i < 6 ∧ i + 1 < 6 ∧ i + 2 < 6 := by omega
    interval_cases f <;> simp only [T, (row_eq ..).2.1 _, (row_eq ..).2.2 _, this, ZMod.natCast_zmod_val] <;> interval_cases i
    --> x✝¹ : 0 < 2;  x✝ : 0 < 4;  this : 0 < 6 ∧ 0 + 1 < 6 ∧ 0 + 2 < 6  ⊢ (long)
    exacts [h.1.1, h.1.2, h.2.1, h.2.2, k.1.1, k.1.2, k.2.1, k.2.2]
  have this {r} (e : r / 6561 = τ.val) (h : ∀ f < 2, ∀ i < 4, Tri (Tsite r f i) (Tsite r f (i + 1)) (Tsite r f (i + 2))) : Row τ.val r :=
    ⟨by have := τ.val_lt; omega, e, by unfold Tbad; /-> r : ℕ;  e : r / 6561 = ZMod.val τ;  h : ∀ f < 2, ∀ i < 4, Tri ↑(Tsite r f i) ↑(Tsite r f (i + 1)) ↑(Tsite r f (i + 2))  ⊢ ∑ i ∈ range 8, Ttri (Tsite r (i % 2) (i / 2)) (Tsite r (i % 2) (i / 2 + 1)) (Tsite r (i % 2) (i / 2 + 2)) = 0 -/ exact sum_eq_zero fun i k => (tri_eq ..).2 (h _ (by omega) _ (by rw [mem_range] at k; /-> i : ℕ;  k : i < 8  ⊢ i / 2 < 4 -/ omega))⟩
  refine ⟨this (row_eq ..).1 fun f _ i _ => (n f i).1, this (row_eq ..).1 fun f _ i _ => (n f i).2.1,
    this (row_eq ..).1 fun f _ i _ => (n f i).2.2.1, fun f i m l _ => ?_⟩
  --> f i m l : ℕ;  x✝ : f < 2 ∧ i < 6 ∧ l < 6 ∧ i + l = 2 * m ∧ i ≤ l + 2 ∧ l ≤ i + 2
  --> ⊢ Tri ↑(Tsite (row τ p.1 u.1 q.1 v.1) f i) ↑(Tsite (row τ p.2.1 u.2.1 q.2.1 v.2.1) f m) ↑(Tsite (row τ p.2.2 u.2.2 q.2.2 v.2.2) f l)
  obtain ⟨rfl, rfl⟩ | ⟨rfl, rfl⟩ | ⟨rfl, rfl, e | e⟩ :
    m = i + 1 ∧ l = i + 2 ∨ m = l + 1 ∧ i = l + 2 ∨ i = m ∧ i = l ∧ (i < 4 ∨ i - 2 + 2 = i) := by omega
  --> ⊢ Tri … ↑(Tsite (row τ p.2.1 u.2.1 q.2.1 v.2.1) f (i + 1)) ↑(Tsite (row τ p.2.2 u.2.2 q.2.2 v.2.2) f (i + 2))
  exacts [(n f i).2.2.2.2.2.2.1, (n f l).2.2.2.2.2.2.2, (n f i).2.2.2.1, e ▸ (n f (i - 2)).2.2.2.2.2.1]
end Tr
end

section -- Z.T.Job
keep_only … (45 numbers) 
namespace Tr
open Numerics
lift_lets Tjob.tab J
end Tr
end

section -- Z.T.Pick
keep_only … (208 numbers) 
/-! The tables, and the numbers that lead a walk to a given next row. -/
namespace Tr
open Numerics Chance Finset
set_option maxHeartbeats 200000
def mx (m : ℕ) (f : ℕ → ℕ) : ℕ := m % 2 * f 0 + m / 2 % 2 * f 1 + m / 4 % 2 * f 2
def sel (m : ℕ) (f : ℕ → ℕ) (K : ℕ → ℕ → ℕ → ℕ) (r : ℕ) : ℕ :=
  let p := m % 2 * f 0
  let q := p + m / 2 % 2 * f 1
  let u := if p ≤ r then 1 else 0
  let v := if q ≤ r then 1 else 0
  K (u + v) (1 + 2097151 * u + 4398044413952 * v) (r - max (u * p) (v * q))
section
variable (T : ℕ → ℕ) (m o : ℕ)
def w1 : ℕ := mx (m / 8) (T <| o + ·)
def w2 : ℕ := mx (m / 64) (w1 T m <| o + 3 * ·)
def w3 : ℕ := mx (m / 512) (w2 T m <| o + 9 * ·)
noncomputable def tot : ℕ := mx m (Tlane (w3 T m o))
noncomputable def pick : ℕ → ℕ :=
  sel m (Tlane (w3 T m o)) fun a h => sel (m / 512) (fun x => w2 T m (o + 9 * x) / h % 2097152) fun b _ =>
  sel (m / 64) (fun x => w1 T m (o + 9 * b + 3 * x) / h % 2097152) fun c _ =>
  sel (m / 8) (fun x => T (o + 9 * b + 3 * c + x) / h % 2097152) fun e _ r => 81 * r + (27 * b + 9 * c + 3 * e + a)
end
variable {j t τ m o n a b c e i s w x : ℕ} {f : ℕ → ℕ} {d : Draw}
keep_only 130656 245028 311644 362404 425184 437282 459283 492082 646949 663010 690737 693401 719236 726750 734521 855613 88251 970318 in
lemma pick_eq : J.pick d j o m i t s = pick (TAB j) m o (if t = 0 then s else randint (part d i) t (tot (TAB j) m o)) := by
  simp only [J.pick, J.zzrtab, pick, sel, tot, w3, w2, w1, mx, Tlane, ↓reduceIte, Nat.reduceEqDiff, Nat.max_eq_left (Nat.le_add_left 26 o),
    Nat.reduceSubDiff, Nat.reduceMul, Nat.reduceAdd, Nat.add_zero, Nat.sub_zero, Nat.add_assoc]
def Hit (f : ℕ → ℕ) (n c w : ℕ) : Prop := ∃ o, o + w ≤ n ∧ ∀ r < w, f (o + r) = 81 * r + c
keep_only … (69 numbers)  in
lemma Hit.sel {K} (hi : i < 3) (hm : Tbit m i = 1) (h : Hit (K i (2097152 ^ i)) (f i) c w) : Hit (sel m f K) (mx m f) c w := by
  obtain ⟨o, le, h⟩ := h
  --> o : ℕ;  le : o + w ≤ f i;  h : ∀ r < w, K i (2097152 ^ i) (o + r) = 81 * r + c
  simp only [Hit, Tr.sel, mx]
  interval_cases i <;> [use o; use m % 2 * f 0 + o; use m % 2 * f 0 + m / 2 % 2 * f 1 + o] <;> simp [Tbit] at hm <;>
    simp only [hm, one_mul] <;> refine ⟨by omega, fun r hr => .trans ?_ (h r hr)⟩ <;>
    simp (disch := omega) only [if_pos, if_neg] <;> exact congrArg _ (by omega)
def Small (n x : ℕ) : Prop := ∀ i, Tlane x i ≤ n
keep_only … (64 numbers)  in
lemma lane_mx (m) (h : ∀ x < 3, Small n (f x)) (hn : autoParam (3 * n < 2097152) _root_.SimpleGraph.symm._autoParam) :
    Small (3 * n) (mx m f) ∧ ∀ i, Tlane (mx m f) i = mx m fun x => Tlane (f x) i := by
  have add {a x y} (m) (hx : Small a x) (hy : Small n y) (h : autoParam (a + n < 2097152) _root_.Matroid.eRk_map._auto_1) :
      Small (a + n) (x + m % 2 * y) ∧ ∀ i, Tlane (x + m % 2 * y) i = Tlane x i + m % 2 * Tlane y i := forall_and.1 fun i => by
    --> a x y : ℕ;  hx : Small a x;  hy : Small n y;  h : a + n < 2097152;  i : ℕ
    --> ⊢ Tlane (x + m % 2 * y) i ≤ a + n ∧ Tlane (x + m % 2 * y) i = Tlane x i + m % 2 * Tlane y i
    have h0 : x % _ + y % _ ≤ _ := add_le_add (hx 0) (hy 0)
    --> h0 : x % 2097152 + y % 2097152 ≤ a + n
    have h1 : x / _ % _ + y / _ % _ ≤ _ := add_le_add (hx 1) (hy 1)
    --> h1 : x / 2097152 % 2097152 + y / 2097152 % 2097152 ≤ a + n
    have : Tlane (x + y) i = Tlane x i + Tlane y i := by
      have := add_le_add (hx i) (hy i)
      --> this : Tlane x i + Tlane y i ≤ a + n
      unfold Tlane at this ⊢; split_ifs at this ⊢ <;> omega
    specialize hx i; specialize hy i
    --> hy : Tlane y i ≤ n;  hx : Tlane x i ≤ a
    obtain e | e := m.mod_two_eq_zero_or_one <;> simp only [e, zero_mul, add_zero, one_mul, this, and_true] <;> omega
  obtain ⟨a, e0⟩ := @add 0 0 _ m (by simp [Small, Tlane]) (h 0 (by decide)) (by omega)
  --> a : Small (0 + n) (0 + m % 2 * f 0)
  --> e0 : ∀ (i : ℕ), Tlane (0 + m % 2 * f 0) i = Tlane 0 i + m % 2 * Tlane (f 0) i
  obtain ⟨a, e1⟩ := add (m / 2) a (h 1 (by decide))
  --> a : Small (0 + n + n) (0 + m % 2 * f 0 + m / 2 % 2 * f 1)
  --> e1 : ∀ (i : ℕ), Tlane (0 + m % 2 * f 0 + m / 2 % 2 * f 1) i = Tlane (0 + m % 2 * f 0) i + m / 2 % 2 * Tlane (f 1) i
  obtain ⟨a, e2⟩ := add (m / 4) a (h 2 (by decide))
  --> a : Small (0 + n + n + n) (0 + m % 2 * f 0 + m / 2 % 2 * f 1 + m / 4 % 2 * f 2)
  --> e2 : ∀ (i : ℕ), Tlane (0 + m % 2 * f 0 + m / 2 % 2 * f 1 + m / 4 % 2 * f 2) i = Tlane (0 + m % 2 * f 0 + m / 2 % 2 * f 1) i + m / 4 % 2 * Tlane (f 2) i
  simp only [e1, e0, show ∀ i, Tlane 0 i = 0 by simp [Tlane]] at e2
  --> e2 : ∀ (i : ℕ), … = 0 + m % 2 * Tlane (f 0) i + m / 2 % 2 * Tlane (f 1) i + m / 4 % 2 * Tlane (f 2) i
  simpa only [mx, Nat.succ_mul, zero_mul, zero_add] using And.intro a e2
keep_only … (97 numbers)  in
lemma pick_hit (h : ∀ x < 27, Small 77672 (f (o + x))) (hc : c < 81) (hm : Topen m c = 1) :
    Hit (pick f m o) (tot f m o) c (Tlane (f (o + c / 3)) (c % 3)) := by
  simp only [Topen, mul_eq_one] at hm
  --> hm : ((Tbit m (c % 3) = 1 ∧ Tbit (m / 8) (c / 3 % 3) = 1) ∧ Tbit (m / 64) (c / 9 % 3) = 1) ∧ Tbit (m / 512) (c / 27) = 1
  have l1 (b) (_ : b < 3) (c) (_ : c < 3) := lane_mx (f := (f <| o + 9 * b + 3 * c + ·)) (m / 8) (n := 77672) fun _ _ => by
    --> hc : c✝ < 81
    --> hm : ((Tbit m (c✝ % 3) = 1 ∧ Tbit (m / 8) (c✝ / 3 % 3) = 1) ∧ Tbit (m / 64) (c✝ / 9 % 3) = 1) ∧ Tbit (m / 512) (c✝ / 27) = 1
    --> b : ℕ;  x✝³ : b < 3;  x✝² : c < 3;  x✝ : x✝¹ < 3  ⊢ Small 77672 (f (o + 9 * b + 3 * c + x✝¹))
    simp only [add_assoc]; /-> ⊢ Small 77672 (f (o + (9 * b + (3 * c + x✝¹)))) -/ exact h _ (by omega)
  --> l1 : ∀ b < 3, ∀ c < 3, Small (3 * 77672) (mx (m / 8) fun x => f (o + 9 * b + 3 * c + x)) ∧ ∀ (i : ℕ), Tlane (mx (m / 8) fun x => f (o + 9 * b + 3 * c + x)) i = mx (m / 8) fun x => Tlane (f (o + 9 * b + 3 * c + x)) i
  have l2 (b k) := lane_mx (f := (w1 f m <| o + 9 * b + 3 * ·)) (m / 64) (l1 b k · · |>.1)
  --> l2 : ∀ b < 3, Small (3 * (3 * 77672)) (mx (m / 64) fun x => w1 f m (o + 9 * b + 3 * x)) ∧ ∀ (i : ℕ), Tlane (mx (m / 64) fun x => w1 f m (o + 9 * b + 3 * x)) i = mx (m / 64) fun x => Tlane (w1 f m (o + 9 * b + 3 * x)) i
  have l3 := lane_mx (f := (w2 f m <| o + 9 * ·)) (m / 512) (l2 · · |>.1)
  --> l3 : Small (3 * (3 * (3 * 77672))) (mx (m / 512) fun x => w2 f m (o + 9 * x)) ∧ ∀ (i : ℕ), Tlane (mx (m / 512) fun x => w2 f m (o + 9 * x)) i = mx (m / 512) fun x => Tlane (w2 f m (o + 9 * x)) i
  have lt (x : ℕ) := x.mod_lt three_pos
  --> lt : ∀ (x : ℕ), x % 3 < 3
  have k : c / 27 < 3 := by omega
  have this (x) : x / 2097152 ^ (c % 3) % 2097152 = Tlane x (c % 3) := by have := lt c; /-> this : c % 3 < 3 -/ interval_cases c % 3 <;> simp [Tlane]
  refine .sel (lt _) hm.1.1.1 ?_
  --> ⊢ Hit (sel (m / 512) (fun x => w2 f m (o + 9 * x) / 2097152 ^ (c % 3) % 2097152) fun b x => sel (m / 64) (fun x => w1 f m (o + 9 * b + 3 * x) / 2097152 ^ (c % 3) % 2097152) fun c_1 x => sel (m / 8) (fun x => f (o + 9 * b + 3 * c_1 + x) / 2097152 ^ (c % 3) % 2097152) fun e x r => 81 * r + (27 * b + 9 * c_1 + 3 * e + c % 3)) (Tlane (w3 f m o) (c % 3)) c (Tlane (f (o + c / 3)) (c % 3))
  simp only [this, w3, l3.2]; refine .sel k hm.2 ?_
  --> ⊢ Hit (sel (m / 64) (fun x => Tlane (w1 f m (o + 9 * (c / 27) + 3 * x)) (c % 3)) fun c_1 x => sel (m / 8) (fun x => Tlane (f (o + 9 * (c / 27) + 3 * c_1 + x)) (c % 3)) fun e x r => 81 * r + (27 * (c / 27) + 9 * c_1 + 3 * e + c % 3)) (Tlane (w2 f m (o + 9 * (c / 27))) (c % 3)) c (Tlane (f (o + c / 3)) (c % 3))
  rw [w2, (l2 _ k).2]; refine .sel (lt _) hm.1.2 ?_
  --> ⊢ Hit (sel (m / 8) (fun x => Tlane (f (o + 9 * (c / 27) + 3 * (c / 9 % 3) + x)) (c % 3)) fun e x r => 81 * r + (27 * (c / 27) + 9 * (c / 9 % 3) + 3 * e + c % 3)) (Tlane (w1 f m (o + 9 * (c / 27) + 3 * (c / 9 % 3))) (c % 3)) c (Tlane (f (o + c / 3)) (c % 3))
  rw [w1, (l1 _ k _ (lt _)).2]; refine .sel (lt _) hm.1.1.2 ⟨0, ?_, by beta_reduce; /-> ⊢ ∀ r < Tlane (f (o + c / 3)) (c % 3), 81 * (0 + r) + (27 * (c / 27) + 9 * (c / 9 % 3) + 3 * (c / 3 % 3) + c % 3) = 81 * r + c -/ omega⟩
  --> ⊢ 0 + Tlane (f (o + c / 3)) (c % 3) ≤ Tlane (f (o + 9 * (c / 27) + 3 * (c / 9 % 3) + c / 3 % 3)) (c % 3)
  rw [zero_add, show o + 9 * (c / 27) + 3 * (c / 9 % 3) + c / 3 % 3 = o + c / 3 by omega]
noncomputable def ahead (j t s : ℕ) : ℕ := if t + 2 = Tn j then Tp j 4 else J.get j (t + 1) 4374 (Tturn (Tmir (Tk j) t) s / 32)
seal TA TF pick tot J.pick J.get Tlane Tn
namespace Fine
variable (h : Fine j)
include h
lemma two_le : 2 ≤ Tn j := by
  have := (by kernel_decide : ∀ j < 7, 2 ≤ Tk j) j h.lt
  --> this : 2 ≤ Tk j
  obtain e | e | e := (flag (h.sane j h.lt)).1 <;> rw [Tn, e] <;> omega
keep_only … (57 numbers)  in
lemma small (t) (hb : b < TN) (hx : x < 6561) : Small (if x < 4374 then 77672 else 2097150) ((TAB j) (BLK j t b + x)) := fun i => by
  --> ⊢ Tlane (Tjob.tab (Tk j) (Tn j) TN (Tp j 4) (Tp j 1) (Tp j 2) (6561 * (TN * (Tn j - 2 - t) + b) + x)) i ≤ if x < 4374 then 77672 else 2097150
  have := digits_lt (x := Tn j - 2 - t) (a := Tn j - 1) (by have := h.two_le; omega) hb
  --> this : TN * (Tn j - 2 - t) + b < TN * (Tn j - 1)
  have := sum_eq_zero_iff.1 h.room (BLK j t b + x) (by rw [mem_range, mul_assoc]; /-> ⊢ 6561 * (TN * (Tn j - 2 - t) + b) + x < 6561 * (TN * (Tn j - 1)) -/ omega)
  --> this : J.over j (6561 * (TN * (Tn j - 2 - t) + b) + x) = 0
  simp only [J.over, digits hx, Nat.sub_eq_zero_iff_le, max_le_iff, Tlane] at this ⊢
  --> ⊢ (if i = 0 then Tjob.tab (Tk j) (Tn j) TN (Tp j 4) (Tp j 1) (Tp j 2) … else if i = 1 then Tjob.tab (Tk j) (Tn j) TN (Tp j 4) (Tp j 1) (Tp j 2) (6561 * (TN * (Tn j - 2 - t) + b) + x) / 2097152 else Tjob.tab (Tk j) (Tn j) TN (Tp j 4) (Tp j 1) (Tp j 2) (6561 * (TN * (Tn j - 2 - t) + b) + x) / 4398046511104) % 2097152 ≤ if x < 4374 then 77672 else 2097150
  obtain _ | _ | i := i
  --> ⊢ (if 0 = 0 then … else if 0 = 1 then … else …) % 2097152 ≤ if x < 4374 then 77672 else 2097150
  exacts [this.1, this.2.1, this.2.2]
keep_only … (93 numbers)  in
lemma get_eq (t e) (he : e < 3) (hb : b < TN) (hc : c < 6561) (k : e ≠ 1 → TF (2 * (6561 * b + c)) ≠ 0) : J.get j t (2187 * e) (6561 * b + c) =
    if e = 0 then J.val (Tk j) (Tn j) TN (Tp j 4) (Tp j 1) (Tp j 2) (BLK j t b + (2187 * e + c / 3)) (6561 * b + c)
    else tot (TAB j) (TM (2 * (81 * b + c / 81) + (e - 1))) (BLK j t b + (2187 * (e - 1) + 27 * (c % 81))) := by
  have s := (h.small t hb (x := 2187 * e + c / 3) (by omega) (c % 3)).trans (ite_le_sup ..)
  --> s : Tlane (Tjob.tab (Tk j) (Tn j) TN (Tp j 4) (Tp j 1) (Tp j 2) (6561 * (TN * (Tn j - 2 - t) + b) + (2187 * e + c / 3))) (c % 3) ≤ max 77672 2097150
  rw [J.get, (digits hc).1, (digits hc).2, add_assoc, show (6561 * b + c) % 3 = c % 3 by omega]
  --> ⊢ Tlane (Tjob.tab (Tk j) (Tn j) TN (Tp j 4) (Tp j 1) (Tp j 2) …) (c % 3) = if e = 0 then J.val (Tk j) (Tn j) TN (Tp j 4) (Tp j 1) (Tp j 2) (6561 * (TN * (Tn j - 2 - t) + b) + (2187 * e + c / 3)) (6561 * b + c) else …
  generalize hi : BLK j t b + (2187 * e + c / 3) = i at s ⊢
  --> i : ℕ;  hi : 6561 * (TN * (Tn j - 2 - t) + b) + (2187 * e + c / 3) = i
  --> s : Tlane (Tjob.tab (Tk j) (Tn j) TN (Tp j 4) (Tp j 1) (Tp j 2) i) (c % 3) ≤ max 77672 2097150
  --> ⊢ Tlane (Tjob.tab (Tk j) (Tn j) TN (Tp j 4) (Tp j 1) (Tp j 2) i) (c % 3) = if e = 0 then J.val (Tk j) (Tn j) TN (Tp j 4) (Tp j 1) (Tp j 2) i (6561 * b + c) else …
  let C := J.cell (Tk j) (Tn j) TN (Tp j 4) (Tp j 1) (Tp j 2) i
  have : Tlane ((TAB j) i) (c % 3) = C (i % 2187 * 3 + c % 3) := by
    have l (x) : C (i % 2187 * 3 + x) ≤ 2097151 := (ite_le_sup ..).trans (max_le (by decide) (min_le_left ..))
    rw [show (TAB j) i = C (i % 2187 * 3 + 0) + 2097152 * C (_ + 1) + 4398046511104 * C (_ + 2) from Tjob.tab.eq_1 .., Tlane]
    --> ⊢ (if c % 3 = 0 then C (i % 2187 * 3 + 0) + 2097152 * C (i % 2187 * 3 + 1) + 4398046511104 * C (i % 2187 * 3 + 2) else if c % 3 = 1 then (C (i % 2187 * 3 + 0) + 2097152 * C (i % 2187 * 3 + 1) + 4398046511104 * C (i % 2187 * 3 + 2)) / 2097152 else (C (i % 2187 * 3 + 0) + 2097152 * C (i % 2187 * 3 + 1) + 4398046511104 * C (i % 2187 * 3 + 2)) / 4398046511104) % 2097152 = C (i % 2187 * 3 + c % 3)
    have := l 0; have := l 1; have := l 2; have := c.mod_lt three_pos
    --> this✝² : C (i % 2187 * 3 + 0) ≤ 2097151;  this✝¹ : C (i % 2187 * 3 + 1) ≤ 2097151
    --> this✝ : C (i % 2187 * 3 + 2) ≤ 2097151;  this : c % 3 < 3
    clear_value C; clear s hi k
    interval_cases c % 3 <;> simp only [↓reduceIte, Nat.reduceEqDiff] <;> omega
  have p : i % 2187 * 3 + c % 3 = c ∧ i / 2187 % 3 = e ∧ i / 6561 = TN * (Tn j - 2 - t) + b := by clear s this k; omega
  simp only [C, J.cell, p, digits hb, if_neg (not_and.2 k)] at this
  --> this : … = min 2097151 (if e = 0 then J.val (Tk j) (Tn j) TN (Tp j 4) (Tp j 1) (Tp j 2) i (6561 * b + c) else J.tot (Tk j) (Tn j) TN (Tp j 4) (Tp j 1) (Tp j 2) i (2187 * (i / 2187 - 1) + 27 * (c % 81)) (TM (2 * (81 * b + c / 81) + (e - 1))))
  rw [this] at s ⊢
  --> s : min 2097151 (if e = 0 then J.val (Tk j) (Tn j) TN (Tp j 4) (Tp j 1) (Tp j 2) i (6561 * b + c) else J.tot (Tk j) (Tn j) TN (Tp j 4) (Tp j 1) (Tp j 2) i (2187 * (i / 2187 - 1) + 27 * (c % 81)) (TM (2 * (81 * b + c / 81) + (e - 1)))) ≤ max 77672 2097150
  --> ⊢ min 2097151 (if e = 0 then … else J.tot (Tk j) (Tn j) TN (Tp j 4) (Tp j 1) (Tp j 2) i (2187 * (i / 2187 - 1) + 27 * (c % 81)) …) = if e = 0 then J.val (Tk j) (Tn j) TN (Tp j 4) (Tp j 1) (Tp j 2) i (6561 * b + c) else tot (Tjob.tab (Tk j) (Tn j) TN (Tp j 4) (Tp j 1) (Tp j 2)) (TM (2 * (81 * b + c / 81) + (e - 1))) …
  rw [min_eq_right ((min_le_iff.1 s).resolve_left (by decide) |>.trans (by decide))]
  refine ite_congr rfl (fun _ => rfl) fun _ => ?_
  --> x✝ : ¬e = 0
  --> ⊢ J.tot (Tk j) (Tn j) TN (Tp j 4) (Tp j 1) (Tp j 2) i (2187 * (i / 2187 - 1) + 27 * (c % 81)) (TM (2 * (81 * b + c / 81) + (e - 1))) = tot (Tjob.tab (Tk j) (Tn j) TN (Tp j 4) (Tp j 1) (Tp j 2)) (TM (2 * (81 * b + c / 81) + (e - 1))) (6561 * (TN * (Tn j - 2 - t) + b) + (2187 * (e - 1) + 27 * (c % 81)))
  clear s this k p
  rw [show 2187 * (i / 2187 - 1) = BLK j t b + 2187 * (e - 1) by omega, add_assoc]
  --> ⊢ J.tot (Tk j) (Tn j) TN (Tp j 4) (Tp j 1) (Tp j 2) i … (TM (2 * (81 * b + c / 81) + (e - 1))) = tot (Tjob.tab (Tk j) (Tn j) TN (Tp j 4) (Tp j 1) (Tp j 2)) (TM (2 * (81 * b + c / 81) + (e - 1))) (6561 * (TN * (Tn j - 2 - t) + b) + (2187 * (e - 1) + 27 * (c % 81)))
  generalize ho : BLK j t b + _ = o
  --> o : ℕ;  ho : 6561 * (TN * (Tn j - 2 - t) + b) + (2187 * (e - 1) + 27 * (c % 81)) = o
  --> ⊢ J.tot (Tk j) (Tn j) TN (Tp j 4) (Tp j 1) (Tp j 2) i o … = tot … … o
  have r (x) (_ : x < 27) : J.rd (Tk j) (Tn j) TN (Tp j 4) (Tp j 1) (Tp j 2) i (o + x) = (TAB j) (o + x) := if_pos (by omega)
  have this (m x) : (if m % 2 = 0 then 0 else x) = m % 2 * x := by obtain e | e := m.mod_two_eq_zero_or_one <;> simp [e]
  simp only [J.tot, J.s2, J.s1, this, add_assoc o, Nat.reduceAdd, Nat.reduceLT, r, add_zero o ▸ r 0, tot]; rfl
keep_only … (36 numbers)  in
lemma pick_get (t e) (he : e < 2) (hb : b < TN) (hx : x < 81) (hc : c < 81) (hm : Topen m c = 1) : let o := BLK j t b + (2187 * e + 27 * x)
    Hit (pick (TAB j) m o) (tot (TAB j) m o) c (J.get j t (2187 * e) (6561 * b + (81 * x + c))) := by
  refine Eq.subst (motive := Hit _ _ _) ?_ (pick_hit (fun y _ => ?_) hc hm)
  --> ⊢ Tlane (Tjob.tab (Tk j) (Tn j) TN (Tp j 4) (Tp j 1) (Tp j 2) (… + c / 3)) (c % 3) = J.get j t (2187 * e) (6561 * b + (81 * x + c))
  · rw [J.get]; /-> ⊢ … = Tlane (Tjob.tab (Tk j) (Tn j) TN (Tp j 4) (Tp j 1) (Tp j 2) (6561 * (TN * (Tn j - 2 - t) + (6561 * b + (81 * x + c)) / 6561) + 2187 * e + (6561 * b + (81 * x + c)) % 6561 / 3)) ((6561 * b + (81 * x + c)) % 3) -/ exact congrArg₂ Tlane (congrArg _ (by omega)) (by omega)
  --> y : ℕ;  x✝ : y < 27  ⊢ Small 77672 (Tjob.tab (Tk j) (Tn j) TN (Tp j 4) (Tp j 1) (Tp j 2) (… + y))
  · have := h.small t hb (x := 2187 * e + 27 * x + y) (by omega)
    --> this : Small (if 2187 * e + 27 * x + y < 4374 then 77672 else 2097150) (Tjob.tab (Tk j) (Tn j) TN (Tp j 4) (Tp j 1) (Tp j 2) (6561 * (TN * (Tn j - 2 - t) + b) + (2187 * e + 27 * x + y)))
    rwa [if_pos (by omega), ← add_assoc] at this
lemma live (k : St τ s b c) : TF (2 * (6561 * (s / 32 / 6561) + s / 32 % 6561)) ≠ 0 := by
  rw [Nat.div_add_mod]; /-> ⊢ TF (2 * (s / 32)) ≠ 0 -/ exact (lt_of_lt_of_le (Nat.mul_pos (Nat.succ_pos _) (Nat.succ_pos _)) (k.weight h.1 two_pos)).ne'
keep_only … (63 numbers)  in
lemma le_get (ht : t + 2 ≤ Tn j) (k : St τ s b c) (l : Tturn (Tmir (Tk j) t) s / 32 / 6561 < TN) :
    ahead j t s * TF (2 * (s / 32) + Tmir (Tk j) t) ≤ (Tp j (1 + Tmir (Tk j) t) + 1) * J.get j t 0 (s / 32) := by
  have := h.get_eq t 0 three_pos k.blk (Nat.mod_lt _ (by decide)) fun _ => h.live k
  have e (m) : Tturn m (32 * (s / 32)) / 32 = Tturn m s / 32 := by
    simp only [Tturn, apply_ite (· / 32), Nat.mul_div_cancel_left, digits, Nat.mod_lt, Nat.reduceLT, gt_iff_lt]
  have p : 0 + s / 32 % 6561 / 3 < 6561 ∧ Tn j - 2 - (Tn j - 2 - t) = t ∧ (Tn j - 2 - t = 0 ↔ t + 2 = Tn j) := by clear this; omega
  have q : (if Tmir (Tk j) t = 0 then Tp j 1 else Tp j 2) = Tp j (1 + Tmir (Tk j) t) := by unfold Tmir; /-> ⊢ (if (if t % Tk j = 0 then 1 else 0) = 0 then Tp j 1 else Tp j 2) = Tp j (1 + if t % Tk j = 0 then 1 else 0) -/ split <;> rfl
  simp only [Nat.div_add_mod, mul_zero, if_true, J.val, TU, digits, p, k.blk, e, q] at this
  rw [this]
  refine le_of_eq_of_le (congrArg (· * _) (ite_congr rfl (fun _ => rfl) fun _ => ?_)) (Nat.le_of_add_le_add_right (Nat.le_of_lt_succ (Nat.lt_mul_div_succ _ (Nat.succ_pos _))))
  --> x✝ : ¬t + 2 = Tn j
  --> ⊢ J.get j (t + 1) 4374 (Tturn (Tmir (Tk j) t) s / 32) = Tlane (J.rd (Tk j) (Tn j) TN (Tp j 4) (Tp j 1) (Tp j 2) (6561 * (TN * (Tn j - 2 - t) + s / 32 / 6561) + (0 + s / 32 % 6561 / 3)) (6561 * (TN * (Tn j - 2 - t - 1) + Tturn (Tmir (Tk j) t) s / 32 / 6561) + 4374 + Tturn (Tmir (Tk j) t) s / 32 % 6561 / 3)) (Tturn (Tmir (Tk j) t) s / 32 % 3)
  clear this q p
  have := digits_lt (x := Tn j - 2 - t - 1) (a := Tn j - 2 - t) (by omega) l
  --> this : TN * (Tn j - 2 - t - 1) + Tturn (Tmir (Tk j) t) s / 32 / 6561 < TN * (Tn j - 2 - t)
  rw [J.rd, if_pos (by omega), J.get]; /-> ⊢ Tlane (Tjob.tab (Tk j) (Tn j) TN (Tp j 4) (Tp j 1) (Tp j 2) (6561 * (TN * (Tn j - 2 - (t + 1)) + Tturn (Tmir (Tk j) t) s / 32 / 6561) + 4374 + …)) (Tturn (Tmir (Tk j) t) s / 32 % 3) = Tlane (Tjob.tab (Tk j) (Tn j) TN (Tp j 4) (Tp j 1) (Tp j 2) (6561 * (TN * (Tn j - 2 - t - 1) + Tturn (Tmir (Tk j) t) s / 32 / 6561) + 4374 + Tturn (Tmir (Tk j) t) s / 32 % 6561 / 3)) (Tturn (Tmir (Tk j) t) s / 32 % 3) -/ rfl
keep_only … (87 numbers)  in
lemma step (t) (g : Good τ a b c) (k : St τ s b a) : ∃ x o, St τ x b c ∧ o + J.get j (t + 1) 0 (x / 32) ≤ J.get j (t + 1) 4374 (s / 32) ∧
    ∀ d i z, ∀ r < J.get j (t + 1) 0 (x / 32), randint (part d i) (t + 1) (J.get j (t + 1) 4374 (s / 32)) = o + r →
      J.move d j i (2 * t + 2) (J.move d j i (2 * t + 1) (4294967296 * z + s)) = J.both j (t + 1) x := by
  have lt (x e) : Tpart x e < 81 := Nat.mod_lt _ (by decide)
  have p (x) : x % 6561 = 81 * Tpart x 1 + Tpart x 0 := (Nat.mod_mul (a := 81) (b := 81)).trans (add_comm ..)
  obtain ⟨o0, l0, p0⟩ := h.pick_get (t + 1) 0 two_pos k.blk (lt ((s % 32) ⋆ c) 1) (lt ..) (g.isOpen h.1 k two_pos)
  --> o0 : ℕ
  --> l0 : o0 + J.get j (t + 1) (2187 * 0) (6561 * (s / 32 / 6561) + (81 * Tpart ((s % 32) ⋆ c) 1 + Tpart ((s % 32) ⋆ c) 0)) ≤ tot (Tjob.tab (Tk j) (Tn j) TN (Tp j 4) (Tp j 1) (Tp j 2)) (TM (2 * (81 * (s / 32 / 6561) + Tpart ((s % 32) ⋆ a) 0) + 0)) (6561 * (TN * (Tn j - 2 - (t + 1)) + s / 32 / 6561) + (2187 * 0 + 27 * Tpart ((s % 32) ⋆ c) 1))
  --> p0 : ∀ r < J.get j (t + 1) (2187 * 0) (6561 * (s / 32 / 6561) + (81 * Tpart ((s % 32) ⋆ c) 1 + Tpart ((s % 32) ⋆ c) 0)), pick (Tjob.tab (Tk j) (Tn j) TN (Tp j 4) (Tp j 1) (Tp j 2)) (TM (2 * (81 * (s / 32 / 6561) + Tpart ((s % 32) ⋆ a) 0) + 0)) (6561 * (TN * (Tn j - 2 - (t + 1)) + s / 32 / 6561) + (2187 * 0 + 27 * Tpart ((s % 32) ⋆ c) 1)) (o0 + r) = 81 * r + Tpart ((s % 32) ⋆ c) 0
  obtain ⟨o1, l1, p1⟩ := h.pick_get (t + 1) 1 one_lt_two k.blk (lt ((s % 32) ⋆ a) 0) (lt ..) (g.isOpen h.1 k one_lt_two)
  --> o1 : ℕ
  --> l1 : o1 + J.get j (t + 1) (2187 * 1) (6561 * (s / 32 / 6561) + (81 * Tpart ((s % 32) ⋆ a) 0 + Tpart ((s % 32) ⋆ c) 1)) ≤ tot (Tjob.tab (Tk j) (Tn j) TN (Tp j 4) (Tp j 1) (Tp j 2)) (TM (2 * (81 * (s / 32 / 6561) + Tpart ((s % 32) ⋆ a) 1) + 1)) (6561 * (TN * (Tn j - 2 - (t + 1)) + s / 32 / 6561) + (2187 * 1 + 27 * Tpart ((s % 32) ⋆ a) 0))
  --> p1 : ∀ r < J.get j (t + 1) (2187 * 1) (6561 * (s / 32 / 6561) + (81 * Tpart ((s % 32) ⋆ a) 0 + Tpart ((s % 32) ⋆ c) 1)), pick (Tjob.tab (Tk j) (Tn j) TN (Tp j 4) (Tp j 1) (Tp j 2)) (TM (2 * (81 * (s / 32 / 6561) + Tpart ((s % 32) ⋆ a) 1) + 1)) (6561 * (TN * (Tn j - 2 - (t + 1)) + s / 32 / 6561) + (2187 * 1 + 27 * Tpart ((s % 32) ⋆ a) 0)) (o1 + r) = 81 * r + Tpart ((s % 32) ⋆ c) 1
  have e2 := h.get_eq (t + 1) 2 (by decide) k.blk (Nat.mod_lt _ (by decide)) fun _ => h.live k
  rw [Nat.div_add_mod, ← k.low, p] at e2
  rw [h.get_eq _ 1 (by decide) k.blk (digits_lt (lt ..) (lt ..)) (absurd rfl)] at l1 p1
  simp only [digits, lt, ↓reduceIte, Nat.reduceEqDiff, Nat.reduceSub, Nat.reduceMul, zero_add, add_zero] at l0 l1 p0 p1 e2
  --> l0 : o0 + J.get j (t + 1) 0 … ≤ tot … (TM (2 * …)) (… + 27 * Tpart ((s % 32) ⋆ c) 1)
  --> l1 : o1 + tot … (TM (2 * (81 * (s / 32 / 6561) + Tpart ((s % 32) ⋆ a) 0))) (… + 27 * Tpart ((s % 32) ⋆ c) 1) ≤ tot (Tjob.tab (Tk j) (Tn j) TN (Tp j 4) (Tp j 1) (Tp j 2)) (TM (2 * (81 * (s / 32 / 6561) + Tpart ((s % 32) ⋆ a) 1) + 1)) (6561 * (TN * (Tn j - 2 - (t + 1)) + s / 32 / 6561) + (2187 + 27 * Tpart ((s % 32) ⋆ a) 0))
  --> p0 : ∀ r < J.get j (t + 1) 0 …, pick … (TM (2 * …)) (… + 27 * Tpart ((s % 32) ⋆ c) 1) (o0 + r) = 81 * r + Tpart ((s % 32) ⋆ c) 0
  --> p1 : ∀ r < tot … (TM (2 * (81 * (s / 32 / 6561) + Tpart ((s % 32) ⋆ a) 0))) (… + 27 * Tpart ((s % 32) ⋆ c) 1), pick (Tjob.tab (Tk j) (Tn j) TN (Tp j 4) (Tp j 1) (Tp j 2)) (TM (2 * (81 * (s / 32 / 6561) + Tpart ((s % 32) ⋆ a) 1) + 1)) (6561 * (TN * (Tn j - 2 - (t + 1)) + s / 32 / 6561) + (2187 + 27 * Tpart ((s % 32) ⋆ a) 0)) (o1 + r) = 81 * r + Tpart ((s % 32) ⋆ c) 1
  --> e2 : J.get j (t + 1) 4374 (s / 32) = tot (Tjob.tab (Tk j) (Tn j) TN (Tp j 4) (Tp j 1) (Tp j 2)) (TM (2 * (81 * (s / 32 / 6561) + Tpart ((s % 32) ⋆ a) 1) + 1)) (6561 * (TN * (Tn j - 2 - (t + 1)) + s / 32 / 6561) + (2187 + 27 * Tpart ((s % 32) ⋆ a) 0))
  have q : s / 32 % 81 = Tpart ((s % 32) ⋆ a) 0 ∧ s / 32 / 81 = 81 * (s / 32 / 6561) + Tpart ((s % 32) ⋆ a) 1 ∧ s % 32 < 32 ∧
      (2 * t + 2) % 2 = 0 ∧ ¬(2 * t + 1) % 2 = 0 ∧ (2 * t + 2) / 2 = t + 1 ∧ (2 * t + 1 + 1) / 2 = t + 1 ∧ (2 * t + 2 + 1) / 2 = t + 1 := by
    have := And.intro (k.low.symm.trans (p _)) (lt ((s % 32) ⋆ a) 0)
    --> this : s / 32 % 6561 = 81 * Tpart ((s % 32) ⋆ a) 1 + Tpart ((s % 32) ⋆ a) 0 ∧ Tpart ((s % 32) ⋆ a) 0 < 81
    clear * - this; omega
  refine ⟨_, o1 + o0, .make g.2 g.3 ⟨k.blk, k.3, k.rep⟩, ?_⟩
  --> ⊢ o1 + o0 + J.get j (t + 1) 0 ((32 * (6561 * (s / 32 / 6561) + (s % 32) ⋆ c % 6561) + s % 32) / 32) ≤ J.get j (t + 1) 4374 (s / 32) ∧ ∀ (d : Draw) (i z r : ℕ), r < J.get j (t + 1) 0 ((32 * (6561 * (s / 32 / 6561) + (s % 32) ⋆ c % 6561) + s % 32) / 32) → … = o1 + o0 + r → … = J.both j (t + 1) (32 * (6561 * (s / 32 / 6561) + (s % 32) ⋆ c % 6561) + s % 32)
  rw [(digits q.2.2.1).1, p, e2, add_assoc]
  refine ⟨by grw [l0, l1], fun d i z r hr e => ?_⟩
  --> d : Draw;  i z r : ℕ
  --> hr : r < J.get j (t + 1) 0 (6561 * (s / 32 / 6561) + (81 * Tpart ((s % 32) ⋆ c) 1 + Tpart ((s % 32) ⋆ c) 0))
  --> e : randint (part d i) (t + 1) (tot (Tjob.tab (Tk j) (Tn j) TN (Tp j 4) (Tp j 1) (Tp j 2)) (TM (2 * (81 * (s / 32 / 6561) + Tpart ((s % 32) ⋆ a) 1) + 1)) (6561 * (TN * (Tn j - 2 - (t + 1)) + s / 32 / 6561) + (2187 + 27 * Tpart ((s % 32) ⋆ a) 0))) = o1 + o0 + r
  --> ⊢ … = J.both j (t + 1) (32 * (6561 * (s / 32 / 6561) + (81 * Tpart ((s % 32) ⋆ c) 1 + Tpart ((s % 32) ⋆ c) 0)) + s % 32)
  simp only [J.move, J.base, pick_eq, digits, k.size h.1, lt, q, Nat.add_eq_zero_iff, one_ne_zero, and_false, ↓reduceIte, e, add_assoc o1,
    p1 (o0 + r) (by grw [← l0]; gcongr), p0 r hr]
keep_only … (114 numbers)  in
lemma start (hb : Row τ b) (hc : Row τ c) : ∃ x o, St τ x b c ∧ o + J.get j 0 0 (x / 32) ≤ 24 * Tp j 5 ∧
    ∀ d, ∀ r < J.get j 0 0 (x / 32), J.start d j (o + r) = x := by
  obtain ⟨-, k⟩ := hb.can h.1
  --> k : Tcan b / 32 < TN ∧ Tcan b % 32 < 24 ∧ (Tcan b % 32) ⋆ b = Trep (Tcan b / 32)
  have st := St.make hb hc k
  --> st : St τ (32 * (6561 * (Tcan b / 32) + (Tcan b % 32) ⋆ c % 6561) + Tcan b % 32) b c
  rw [Nat.mod_mul (a := 81) (b := 81), add_comm (_ % 81)] at st
  --> st : St τ (32 * (6561 * (Tcan b / 32) + (81 * ((Tcan b % 32) ⋆ c / 81 % 81) + (Tcan b % 32) ⋆ c % 81)) + Tcan b % 32) b c
  have lt (x) : x % 81 < 81 := Nat.mod_lt _ (by decide)
  obtain ⟨B, hB, g, hg, eg, x, hx, y, hy, st⟩ : ∃ B < TN, ∃ g < 24, Tcan b % 32 = g ∧ ∃ x < 81, ∃ y < 81, St τ (32 * (6561 * B + (81 * x + y)) + g) b c :=
    ⟨_, k.1, _, k.2.1, rfl, _, lt _, _, lt _, st⟩
  clear k
  obtain ⟨o, l, p⟩ := h.pick_get 0 0 two_pos hB hx hy ((by kernel_decide : ∀ y < 81, Topen 4095 y = 1) y hy)
  --> o : ℕ
  --> l : o + J.get j 0 (2187 * 0) (6561 * B + (81 * x + y)) ≤ tot (Tjob.tab (Tk j) (Tn j) TN (Tp j 4) (Tp j 1) (Tp j 2)) 4095 (6561 * (TN * (Tn j - 2 - 0) + B) + (2187 * 0 + 27 * x))
  --> p : ∀ r < J.get j 0 (2187 * 0) (6561 * B + (81 * x + y)), pick (Tjob.tab (Tk j) (Tn j) TN (Tp j 4) (Tp j 1) (Tp j 2)) 4095 (6561 * (TN * (Tn j - 2 - 0) + B) + (2187 * 0 + 27 * x)) (o + r) = 81 * r + y
  simp only [mul_zero, zero_add, Nat.sub_zero] at l p
  --> l : o + J.get j 0 0 (6561 * B + (81 * x + y)) ≤ tot … 4095 (6561 * (TN * (Tn j - 2) + B) + 27 * x)
  --> p : ∀ r < J.get j 0 0 (6561 * B + (81 * x + y)), pick … 4095 (6561 * (TN * (Tn j - 2) + B) + 27 * x) (o + r) = 81 * r + y
  have m : Monotone (CUM j) := monotone_nat_of_le_succ fun i => by rw [Tjob.cum.eq_1 _ _ _ (i + 1)]; /-> i : ℕ  ⊢ Tjob.cum (Tn j) TN (J.whole j) i ≤ if i + 1 = 0 then 0 else Tjob.cum (Tn j) TN (J.whole j) (i + 1 - 1) + if (i + 1 - 1) / 81 < TN then J.whole j (6561 * (TN * (Tn j - 2) + (i + 1 - 1) / 81) + 27 * ((i + 1 - 1) % 81)) else 0 -/ exact Nat.le_add_right ..
  obtain ⟨i, hi⟩ : ∃ i, 81 * B + x = i := ⟨_, rfl⟩
  have q := hi ▸ digits (x := B) hx
  --> q : i / 81 = B ∧ i % 81 = x
  replace l : (CUM j) i + o + J.get j 0 0 (6561 * B + (81 * x + y)) ≤ (CUM j) (i + 1) := by
    grw [add_assoc, l, Tjob.cum.eq_1 _ _ _ (i + 1), Nat.add_sub_cancel, q.1, q.2, if_pos hB, tot]; /-> ⊢ Tjob.cum (Tn j) TN (J.whole j) i + mx 4095 (Tlane (w3 (Tjob.tab (Tk j) (Tn j) TN (Tp j 4) (Tp j 1) (Tp j 2)) 4095 (6561 * (TN * (Tn j - 2) + B) + 27 * x))) ≤ if i + 1 = 0 then 0 else Tjob.cum (Tn j) TN (J.whole j) i + J.whole j (6561 * (TN * (Tn j - 2) + B) + 27 * x) -/ rfl
  have i1 : i + 1 ≤ 65535 := by have := (flag (h.sane j h.lt)).2.2.2.1; /-> this : TN < 800 -/ omega
  have top := h.cum ▸ m i1
  --> top : Tjob.cum (Tn j) TN (J.whole j) (i + 1) ≤ Tp j 5
  have g1 : g < 32 := by omega
  refine ⟨_, Tp j 5 * g + ((CUM j) i + o), st, ?_⟩
  --> ⊢ Tp j 5 * g + (Tjob.cum (Tn j) TN (J.whole j) i + o) + J.get j 0 0 ((32 * (6561 * B + (81 * x + y)) + g) / 32) ≤ 24 * Tp j 5 ∧ ∀ (d : Draw), ∀ r < J.get j 0 0 ((32 * (6561 * B + (81 * x + y)) + g) / 32), J.start d j (Tp j 5 * g + (Tjob.cum (Tn j) TN (J.whole j) i + o) + r) = 32 * (6561 * B + (81 * x + y)) + g
  rw [(digits g1).1]
  --> ⊢ … + J.get j 0 0 (6561 * B + (81 * x + y)) ≤ 24 * Tp j 5 ∧ ∀ (d : Draw), ∀ r < J.get j 0 0 (6561 * B + (81 * x + y)), …
  refine ⟨by linear_combination l + top + Tp j 5 * Nat.le_of_lt_succ hg, fun d r hr => ?_⟩
  --> d : Draw;  r : ℕ;  hr : r < J.get j 0 0 (6561 * B + (81 * x + y))
  have e := digits (b := Tp j 5) (x := g) (y := (CUM j) i + (o + r)) (by omega)
  --> e : (Tp j 5 * g + (Tjob.cum (Tn j) TN (J.whole j) i + (o + r))) / Tp j 5 = g ∧ (Tp j 5 * g + (Tjob.cum (Tn j) TN (J.whole j) i + (o + r))) % Tp j 5 = Tjob.cum (Tn j) TN (J.whole j) i + (o + r)
  rw [add_assoc, add_assoc]
  --> ⊢ J.start d j (Tp j 5 * g + (Tjob.cum (Tn j) TN (J.whole j) i + (o + r))) = 32 * (6561 * B + (81 * x + y)) + g
  generalize Tp j 5 * g + _ = R at e ⊢
  --> R : ℕ;  e : R / Tp j 5 = g ∧ R % Tp j 5 = Tjob.cum (Tn j) TN (J.whole j) i + (o + r)
  --> ⊢ J.start d j R = 32 * (6561 * B + (81 * x + y)) + g
  have cum := h.cum
  --> cum : Tjob.cum (Tn j) TN (J.whole j) 65535 = Tp j 5
  have down {h x} (k : x ≤ i ∧ i < x + 2 * h) : J.down j R h x ≤ i ∧ i < J.down j R h x + h := by
    rw [J.down, cum, e.2]; clear e q eg
    --> ⊢ x + h * min 1 (Tjob.cum (Tn j) TN (J.whole j) i + (o + r) + 1 - Tjob.cum (Tn j) TN (J.whole j) (x + h)) ≤ i ∧ i < x + h * min 1 (Tjob.cum (Tn j) TN (J.whole j) i + (o + r) + 1 - Tjob.cum (Tn j) TN (J.whole j) (x + h)) + h
    obtain c | c := le_or_gt (x + h) i <;> have := m c <;> [rw [min_eq_left]; rw [Nat.sub_eq_zero_of_le, Nat.min_zero]] <;>
      simp -failIfUnchanged only [Nat.succ_eq_add_one] at this <;> omega
  have four (h) {x} (k : x ≤ i ∧ i < x + 2 * (2 * (2 * (2 * h)))) : J.four j R h x ≤ i ∧ i < J.four j R h x + h := by
    simpa only [J.four, ← mul_assoc] using! down (down (down (down k)))
  have f := four 1 (four 16 (four 256 (@four 4096 0 (by omega))))
  --> f : J.four j R 1 (J.four j R 16 (J.four j R 256 (J.four j R 4096 0))) ≤ i ∧ i < J.four j R 1 (J.four j R 16 (J.four j R 256 (J.four j R 4096 0))) + 1
  simp only [J.start, cum, Nat.eq_of_le_of_lt_succ f.1 f.2 |>.symm, q, e, pick_eq, if_true, Nat.add_sub_cancel_left, p r hr, digits hy,
    show 81 * i + y = 6561 * B + (81 * x + y) by rw [← hi]; ring, st.get h.1, eg, digits g1]
end Fine
end Tr
end

section -- Z.T.Swap
keep_only … (341 numbers) 
/-! The swap of two tori of ring (4,4) bounds the traces of a long ring. -/
namespace Tr
open Mir Matrix Finset
set_option maxHeartbeats 200000
noncomputable section
keep_only … (88 numbers)  in
lemma sqrt_convex {a b p q : ℝ} {n : ℕ} (hn : 2 ≤ n) (ab : a + b = 1) (a0 : 0 ≤ a) (b0 : 0 ≤ b) (p0 : 0 ≤ p) (q0 : 0 ≤ q) :
    √(a * p + b * q) ^ n ≤ a * √p ^ n + b * √q ^ n := by
  have := (convexOn_rpow (p := n / 2) ((one_le_div two_pos).2 (mod_cast hn))).2 p0 q0 a0 b0 ab
  --> this : (fun x => x ^ (↑n / 2)) (a • p + b • q) ≤ a • (fun x => x ^ (↑n / 2)) p + b • (fun x => x ^ (↑n / 2)) q
  simpa (disch := positivity) only [smul_eq_mul, Real.rpow_div_two_eq_sqrt, Real.rpow_natCast] using this
keep_only … (200 numbers)  in
lemma sectors {N C μ y : ℝ} {n : ℕ} (hn : 2 ≤ n) (C0 : 0 ≤ C) (le : C ≤ N) (μ1 : 0 < 3 - 2 * μ) (y0 : 0 < y)
    (h : (3 - 2 * μ) * N + 2 * μ * C ≤ y) : √N ^ n + 2 * √C ^ n ≤ max (1 / √(3 - 2 * μ) ^ n) (3 / √3 ^ n) * √y ^ n := by
  obtain ⟨b, b0, rfl⟩ : ∃ b ≥ 0, C = (1 - b) * 0 + b * (y / 3) := ⟨3 * C / y, by positivity, by field⟩
  --> ⊢ √N ^ n + 2 * √((1 - b) * 0 + b * (y / 3)) ^ n ≤ max (1 / √(3 - 2 * μ) ^ n) (3 / √3 ^ n) * √y ^ n
  have a0 : 0 ≤ 1 - b := nonneg_of_mul_nonneg_left (by linear_combination h + (3 - 2 * μ) * le) y0
  have : N ≤ (1 - b) * (y / (3 - 2 * μ)) + b * (y / 3) := by rw [← sub_le_iff_le_add, ← mul_div_assoc (1 - b), le_div_iff₀ μ1]; /-> ⊢ (N - b * (y / 3)) * (3 - 2 * μ) ≤ (1 - b) * y -/ linear_combination h
  grw [this, sqrt_convex hn (by ring) a0 b0 (by positivity) (by positivity), sqrt_convex hn (by ring) a0 b0 le_rfl (by positivity),
    ← Convex.combo_le_max _ _ a0 b0 (by ring)]
  --> ⊢ (1 - b) * √(y / (3 - 2 * μ)) ^ n + b * √(y / 3) ^ n + 2 * ((1 - b) * √0 ^ n + b * √(y / 3) ^ n) ≤ ((1 - b) • (1 / √(3 - 2 * μ) ^ n) + b • (3 / √3 ^ n)) * √y ^ n
  simp only [Real.sqrt_div y0.le, Real.sqrt_zero, zero_pow (n := n) (by omega), smul_eq_mul, div_pow]
  --> ⊢ (1 - b) * (√y ^ n / √(3 - 2 * μ) ^ n) + b * (√y ^ n / √3 ^ n) + 2 * ((1 - b) * 0 + b * (√y ^ n / √3 ^ n)) ≤ ((1 - b) * (1 / √(3 - 2 * μ) ^ n) + b * (3 / √3 ^ n)) * √y ^ n
  exact le_of_eq (by ring)
def conv (A B : Z3 → ℝ) (s : Z3) : ℝ := ∑ e, A e * B (s + 2 * e)
def agree (μ : ℝ) (A B C D : Z3 → ℝ) : ℝ :=
  (1 - μ) * ((∑ e, A e) * (∑ e, D e) * ((∑ e, B e) * ∑ e, C e)) + μ * ∑ s, conv A B s * conv C D s
def squares (A B C D : Z3 → ℝ) : ℝ := ((∑ e, A e) * ∑ e, D e) ^ 2 + ((∑ e, B e) * ∑ e, C e) ^ 2
def phi (μ : ℝ) (A B C D : Z3 → ℝ) : ℝ := 2 * agree μ A B C D / squares A B C D
variable {μ e : ℝ} {A B C D : Z3 → ℝ} {α : Type} [Fintype α] [DecidableEq α] [AddAction Z3 α] {K L : Matrix α α ℝ} {γ : α → ℝ} {ρ : α → α}
keep_only … (139 numbers)  in
lemma agree_le (hμ : 0 ≤ μ ∧ 0 ≤ 1 - μ) (a : ∀ e, 0 ≤ A e) (b : ∀ e, 0 ≤ B e) (c : ∀ e, 0 ≤ C e) (d : ∀ e, 0 ≤ D e) :
    0 ≤ agree μ A B C D ∧ 0 ≤ phi μ A B C D ∧ phi μ A B C D ≤ 1 ∧ phi μ A B C D * squares A B C D = 2 * agree μ A B C D := by
  have k {A B : Z3 → ℝ} (a : ∀ e, 0 ≤ A e) (b : ∀ e, 0 ≤ B e) (s) : 0 ≤ conv A B s := sum_nonneg fun _ _ => mul_nonneg (a _) (b _)
  have e (A B) : ∑ s, conv A B s = (∑ e, A e) * ∑ e, B e :=
    sum_comm.trans (.trans (sum_congr rfl fun e _ => Equiv.sum_comp (.addRight (2 * e)) (A e * B ·)) (sum_mul_sum ..).symm)
  have l : ∑ s, conv A B s * conv C D s ≤ ∑ s, conv A B s * ∑ s, conv C D s :=
    sum_le_sum fun s h => mul_le_mul_of_nonneg_left (single_le_sum (fun s _ => k c d s) h) (k a b _)
  have p : 0 ≤ ∑ s, conv A B s * conv C D s := sum_nonneg fun _ _ => mul_nonneg (k a b _) (k c d _)
  rw [← Finset.sum_mul, e, e] at l
  --> l : ∑ s, conv A B s * conv C D s ≤ ((∑ e, A e) * ∑ e, B e) * ((∑ e, C e) * ∑ e, D e)
  obtain ⟨μ0, μ1⟩ := hμ
  --> μ0 : 0 ≤ μ;  μ1 : 0 ≤ 1 - μ
  have h0 : 0 ≤ agree μ A B C D := by rw [agree]; /-> ⊢ 0 ≤ (1 - μ) * (((∑ e, A e) * ∑ e, D e) * ((∑ e, B e) * ∑ e, C e)) + μ * ∑ s, conv A B s * conv C D s -/ linear_combination (1 - μ) * l + p
  have h1 : 2 * agree μ A B C D ≤ squares A B C D := le_trans (by rw [agree]; linear_combination 2 * μ * l) (two_mul_le_add_sq ..)
  have h2 := mul_nonneg two_pos.le h0
  --> h2 : 0 ≤ 2 * agree μ A B C D
  exact ⟨h0, div_nonneg h2 (h2.trans h1), div_le_one_of_le₀ h1 (h2.trans h1), div_mul_cancel_of_imp fun h => h2.antisymm' (h ▸ h1)⟩
def Near (e : ℝ) (A B : Z3 → ℝ) : Prop := ∀ a, 0 ≤ B a ∧ B a ≤ A a ∧ A a ≤ e * B a
keep_only … (136 numbers)  in
lemma phi_near (hμ : 0 ≤ μ ∧ 0 ≤ 1 - μ) {A' B' C' D'} (a : Near e A A') (b : Near e B B') (c : Near e C C') (d : Near e D D') :
    phi μ A B C D ≤ e ^ 4 * phi μ A' B' C' D' := by
  let R (k : ℕ) (x y : ℝ) := 0 ≤ y ∧ y ≤ x ∧ x ≤ e ^ k * y
  have mul {k l x y u v} : R k x y → R l u v → R (k + l) (x * u) (y * v) := fun ⟨a, b, c⟩ ⟨d, e, f⟩ =>
    ⟨mul_nonneg a d, mul_le_mul b e d (a.trans b), (mul_le_mul c f (d.trans e) ((a.trans b).trans c)).trans_eq (by ring)⟩
  have add {k x y u v} : R k x y → R k u v → R k (x + u) (y + v) := fun ⟨a, b, c⟩ ⟨d, e, f⟩ =>
    ⟨add_nonneg a d, add_le_add b e, (add_le_add c f).trans (mul_add ..).ge⟩
  have sum {k} {x y : Z3 → ℝ} (h : ∀ a, R k (x a) (y a)) : R k (∑ a, x a) (∑ a, y a) := by
    simpa only [sum_three] using add (add (h 0) (h 1)) (h 2)
  have one {A B} (h : Near e A B) (a) : R 1 (A a) (B a) := by simpa [R] using h a
  have z {x} (h : 0 ≤ x) : R 0 x x := by simpa [R]
  have p := mul (sum (one a)) (sum (one d))
  --> p : R (1 + 1) ((∑ a, A a) * ∑ a, D a) ((∑ a, A' a) * ∑ a, D' a)
  have q := mul (sum (one b)) (sum (one c))
  --> q : R (1 + 1) ((∑ a, B a) * ∑ a, C a) ((∑ a, B' a) * ∑ a, C' a)
  have s : R 4 (squares A B C D) (squares A' B' C' D') := by simpa only [squares, sq] using add (mul p p) (mul q q)
  have t : R 4 (agree μ A B C D) (agree μ A' B' C' D') := add (mul (z hμ.2) (mul p q))
    (mul (z hμ.1) (sum fun _ => mul (sum fun _ => mul (one a _) (one b _)) (sum fun _ => mul (one c _) (one d _))))
  obtain ⟨-, p, -, k⟩ := agree_le hμ (a · |>.1) (b · |>.1) (c · |>.1) (d · |>.1)
  --> p : 0 ≤ phi μ A' B' C' D';  k : phi μ A' B' C' D' * squares A' B' C' D' = 2 * agree μ A' B' C' D'
  exact div_le_of_le_mul₀ (s.1.trans s.2.1) (by positivity) (by grw [← s.2.1, t.2.2, mul_assoc, k, mul_left_comm])
keep_only … (94 numbers)  in
lemma phi_mul (h : e ≠ 0) : phi μ (e * A ·) (e * B ·) (e * C ·) (e * D ·) = phi μ A B C D := by
  refine .trans ?_ (mul_div_mul_left _ _ (pow_ne_zero 4 h))
  --> ⊢ … = e ^ 4 * (2 * agree μ A B C D) / (e ^ 4 * squares A B C D)
  simp only [phi, agree, squares, conv, mul_mul_mul_comm e _ e, mul_mul_mul_comm (e * e) _ (e * e), ← Finset.mul_sum]
  congr 1 <;> ring
def fan (K : Matrix α α ℝ) (x y : α) (a : Z3) : ℝ := K x (a +ᵥ y)
def bar (K : Matrix α α ℝ) (x y : α) : ℝ := ∑ a, fan K x y a
def Phi (μ : ℝ) (K : Matrix α α ℝ) (x y w z : α) : ℝ := phi μ (fan K x y) (fan K y z) (fan K x w) (fan K w z)
def tori (K : Matrix α α ℝ) (γ : α → ℝ) (F : α → α → ℝ) : ℝ := ∑ x, ∑ y, K x y * (bar K x y * (γ x * F x y))
/-- `K ≤ L` up to the gauge `γ`. -/
def Below (γ : α → ℝ) (K L : Matrix α α ℝ) : Prop := ∀ x y, γ x * K x y ≤ L x y * γ y
keep_only … (105 numbers)  in
lemma Below.trace (h : Below γ K L) (k : Pos K) (l : Pos L) (γ0 : ∀ x, 0 < γ x) {τ : Z3} (e : ∀ x, γ (τ +ᵥ x) = γ x) (n : ℕ) :
    (K ^ n * sh τ).trace ≤ (L ^ n * sh τ).trace := by
  suffices Below γ (K ^ n) (L ^ n) from sum_le_sum fun x _ => by simpa [e, mul_comm (γ x), γ0] using this x (τ +ᵥ x)
  --> ⊢ Below γ (K ^ n) (L ^ n)
  induction n with
  --> ⊢ Below γ (K ^ 0) (L ^ 0)
  | zero => simp +contextual [Below, one_apply]
  | succ n ih =>
    --> ih : Below γ (K ^ n) (L ^ n)  ⊢ Below γ (K ^ (n + 1)) (L ^ (n + 1))
    simp only [Below, pow_succ, mul_apply, Finset.mul_sum, Finset.sum_mul]
    --> ⊢ ∀ (x y : α), ∑ i, γ x * ((K ^ n) x i * K i y) ≤ ∑ i, (L ^ n) x i * L i y * γ y
    refine fun x z => sum_le_sum fun y _ => ?_
    --> x z y : α;  x✝ : y ∈ univ  ⊢ γ x * ((K ^ n) x y * K y z) ≤ (L ^ n) x y * L y z * γ z
    have := k y z; have := l.pow n x y
    --> this✝ : 0 ≤ K y z;  this : 0 ≤ (L ^ n) x y
    grw [← mul_assoc, ih x y, mul_assoc, h y z, mul_assoc]
lemma sum_fan (a : Z3) (x y) : ∑ e, fan K x (a +ᵥ y) e = ∑ e, fan K x y e :=
  Fintype.sum_equiv (.addRight a) _ _ fun _ => congrArg _ (vadd_vadd ..)
keep_only … (90 numbers)  in
lemma tori_eq {F} (h : ∀ (a : Z3) x y, F x (a +ᵥ y) = F x y) : tori K γ F = ∑ x, ∑ y, bar K x y ^ 2 * γ x / 3 * F x y := sum_congr rfl fun x _ => by
  --> ⊢ ∑ y, K x y * (bar K x y * (γ x * F x y)) = ∑ y, bar K x y ^ 2 * γ x / 3 * F x y
  have := Fintype.sum_congr _ _ fun a => sum_vadd a fun y => K x y * (bar K x y * (γ x * F x y))
  --> this : ∑ a, ∑ x_1, K x (a +ᵥ x_1) * (bar K x (a +ᵥ x_1) * (γ x * F x (a +ᵥ x_1))) = ∑ a, ∑ x_1, K x x_1 * (bar K x x_1 * (γ x * F x x_1))
  rw [sum_comm, sum_const, card_univ, ZMod.card, nsmul_eq_mul] at this
  --> this : ∑ y, ∑ x_1, K x (x_1 +ᵥ y) * (bar K x (x_1 +ᵥ y) * (γ x * F x (x_1 +ᵥ y))) = ↑3 * …
  refine mul_left_cancel₀ (by simp) (this.symm.trans ?_)
  --> ⊢ ∑ y, ∑ x_1, K x (x_1 +ᵥ y) * (bar K x (x_1 +ᵥ y) * (γ x * F x (x_1 +ᵥ y))) = ↑3 * …
  simp only [h, bar, sum_fan, ← Finset.sum_mul, Finset.mul_sum _ _ ((3 : ℕ) : ℝ)]
  --> ⊢ ∑ x_1, (∑ i, K x (i +ᵥ x_1)) * ((∑ e, fan K x x_1 e) * (γ x * F x x_1)) = ∑ i, ↑3 * ((∑ a, fan K x i a) ^ 2 * γ x / 3 * F x i)
  exact sum_congr rfl fun _ _ => by unfold fan; /-> x✝ : x✝¹ ∈ univ  ⊢ (∑ i, K x (i +ᵥ x✝¹)) * ((∑ e, K x (e +ᵥ x✝¹)) * (γ x * F x x✝¹)) = ↑3 * ((∑ a, K x (a +ᵥ x✝¹)) ^ 2 * γ x / 3 * F x x✝¹) -/ ring
namespace Even
variable (h : Even ρ K)
include h
lemma fan_vadd (a : Z3) (x y) : fan K (a +ᵥ x) y = fan K x (-a +ᵥ y) := funext fun e => by
  --> ⊢ fan K (a +ᵥ x) y e = fan K x (-a +ᵥ y) e
  rw [fan, fan, ← h.inv a x, vadd_comm, vadd_neg_vadd]
lemma conv_eq (x y z s) : conv (fan K x y) (fan K y z) s = ∑ e : Z3, K x (e +ᵥ y) * K (e +ᵥ y) (s +ᵥ z) := sum_congr rfl fun e _ => by
  --> ⊢ fan K x y e * fan K y z (s + 2 * e) = K x (e +ᵥ y) * K (e +ᵥ y) (s +ᵥ z)
  rw [fan, fan, ← h.inv e y, vadd_vadd, (by decide : ∀ e s : Z3, e + (s + 2 * e) = s)]
lemma Phi_vadd (a : Z3) (x y w z) : Phi μ K x (a +ᵥ y) w z = Phi μ K x y w z ∧ Phi μ K x y (a +ᵥ w) z = Phi μ K x y w z := by
  have this (y s) : conv (fan K x (a +ᵥ y)) (fan K (a +ᵥ y) z) s = conv (fan K x y) (fan K y z) s := by
    rw [h.conv_eq, h.conv_eq]; /-> ⊢ ∑ e, K x (e +ᵥ a +ᵥ y) * K (e +ᵥ a +ᵥ y) (s +ᵥ z) = ∑ e, K x (e +ᵥ y) * K (e +ᵥ y) (s +ᵥ z) -/ exact sum_fan (K := fun x y => K x y * K y _) ..
  simp only [Phi, phi, agree, squares, ↓this, h.fan_vadd, sum_fan, and_self]
lemma bar_rev (x y) : bar K (ρ y) (ρ x) = bar K x y := Fintype.sum_equiv (.neg _) _ _ fun a => by
  --> ⊢ fan K (ρ y) (ρ x) a = fan K x y ((Equiv.neg Z3) a)
  rw [fan, ← h.ra, h.rev, ← h.inv (-a), neg_vadd_vadd]; /-> ⊢ K x (-a +ᵥ y) = fan K x y ((Equiv.neg Z3) a) -/ rfl
keep_only … (147 numbers)  in
lemma swap (hμ : 0 ≤ μ ∧ 0 ≤ 1 - μ) (x z) : ∑ w, ∑ y, (bar K x y * bar K w z) ^ 2 * Phi μ K x y w z =
    9 * ((1 - μ) * bar (K * K) x z ^ 2 + μ * ∑ s, fan (K * K) x z s ^ 2) := by
  have e (y w) : (bar K x y * bar K w z) ^ 2 * Phi μ K x y w z + (bar K x w * bar K y z) ^ 2 * Phi μ K x w y z =
      2 * ((1 - μ) * (bar K x y * bar K y z * (bar K x w * bar K w z)) + μ * ∑ s, conv (fan K x y) (fan K y z) s * conv (fan K x w) (fan K w z) s) := by
    have p (x y e) : 0 ≤ fan K x y e := h.pos ..
    have := (agree_le hμ (p x y) (p y z) (p x w) (p w z)).2.2.2
    --> this : phi μ (fan K x y) (fan K y z) (fan K x w) (fan K w z) * squares (fan K x y) (fan K y z) (fan K x w) (fan K w z) = 2 * agree μ (fan K x y) (fan K y z) (fan K x w) (fan K w z)
    simp only [Phi, phi, agree, squares, bar, mul_comm (conv (fan K x w) _ _)] at this ⊢
    linear_combination this
  have c (s) : ∑ y, conv (fan K x y) (fan K y z) s = 3 * fan (K * K) x z s := by
    simp only [h.conv_eq]; rw [sum_comm]; /-> ⊢ ∑ y, ∑ x_1, K x (y +ᵥ x_1) * K (y +ᵥ x_1) (s +ᵥ z) = 3 * fan (K * K) x z s -/ simp [fun a => sum_vadd a fun y => K x y * K y (s +ᵥ z), fan, mul_apply]
  have b : ∑ y, bar K x y * bar K y z = 3 * bar (K * K) x z := by
    simp only [bar, Finset.mul_sum _ _ (3 : ℝ), ← c, sum_mul_sum, conv]
    --> ⊢ ∑ y, ∑ i, ∑ j, fan K x y i * fan K y z j = ∑ i, ∑ y, ∑ e, fan K x y e * fan K y z (i + 2 * e)
    rw [sum_comm_cycle (u := (univ : Finset Z3)) (t := (univ : Finset α)), sum_comm_cycle (u := (univ : Finset α))]
    --> ⊢ ∑ y, ∑ i, ∑ j, fan K x y i * fan K y z j = ∑ z_1, ∑ x_1, ∑ y, fan K x z_1 x_1 * fan K z_1 z (y + 2 * x_1)
    exact sum_congr rfl fun y _ => sum_congr rfl fun e _ => (Equiv.sum_comp (.addRight (2 * e)) _).symm
  have := Fintype.sum_congr _ _ fun y => Fintype.sum_congr _ _ (e y)
  --> this : ∑ a, ∑ a_1, ((bar K x a * bar K a_1 z) ^ 2 * Phi μ K x a a_1 z + (bar K x a_1 * bar K a z) ^ 2 * Phi μ K x a_1 a z) = ∑ a, ∑ a_1, 2 * ((1 - μ) * (bar K x a * bar K a z * (bar K x a_1 * bar K a_1 z)) + μ * ∑ s, conv (fan K x a) (fan K a z) s * conv (fan K x a_1) (fan K a_1 z) s)
  simp only [sum_add_distrib, ← Finset.mul_sum] at this
  --> this : ∑ x_1, ∑ x_2, (bar K x x_1 * bar K x_2 z) ^ 2 * Phi μ K x x_1 x_2 z + ∑ x_1, ∑ x_2, (bar K x x_2 * bar K x_1 z) ^ 2 * Phi μ K x x_2 x_1 z = 2 * ((1 - μ) * ∑ i, bar K x i * bar K i z * ∑ i, bar K x i * bar K i z + μ * ∑ i, ∑ i_1, ∑ s, conv (fan K x i) (fan K i z) s * conv (fan K x i_1) (fan K i_1 z) s)
  rw [sum_comm_cycle, sum_comm] at this
  --> this : ∑ y, ∑ x_1, (bar K x x_1 * bar K y z) ^ 2 * Phi μ K x x_1 y z + … = 2 * (… + μ * ∑ z_1, ∑ x_1, ∑ y, conv (fan K x x_1) (fan K x_1 z) z_1 * conv (fan K x y) (fan K y z) z_1)
  simp only [← Finset.mul_sum, ← Finset.sum_mul, b, c, ← sq, mul_pow (3 : ℝ)] at this
  --> this : … + ∑ y, ∑ x_1, (bar K x x_1 * bar K y z) ^ 2 * Phi μ K x x_1 y z = 2 * ((1 - μ) * (3 ^ 2 * bar (K ^ 2) x z ^ 2) + μ * (3 ^ 2 * ∑ i, fan (K ^ 2) x z i ^ 2))
  rw [← sq]; /-> ⊢ … = 9 * ((1 - μ) * bar (K ^ 2) x z ^ 2 + μ * ∑ s, fan (K ^ 2) x z s ^ 2) -/ linear_combination this / 2
def loop : Loop where
  ι := α
  B := K
  R := pm ρ
  C := sh 1
  nonneg _ _ := ⟨h.pos .., ind_nonneg, ind_nonneg⟩
  RR := pm_sq h.rr
  Rt := pm_tr h.rr
  Bt := by ext; /-> i✝ j✝ : α  ⊢ Kᵀ i✝ j✝ = (pm ρ * K * pm ρ) i✝ j✝ -/ simp [mul_pm h.rr, h.rev]
  CCC := (sh_pow 3).trans sh_zero
  Ct := (sh_tr 1).trans (sh_pow 2).symm
  CB := h.inv.comm 1
  CR := (Inv.pm h.ra).comm 1
keep_only … (261 numbers)  in
open Sector in
lemma trace_le {n : ℕ} (hn : 2 ≤ n) (μ1 : 0 ≤ 1 - μ) {y} (y0 : 0 < y)
    (k : ∑ x, ∑ z, ((1 - μ) * bar K x z ^ 2 + μ * ∑ s, fan K x z s ^ 2) ≤ 3 * y) (τ) :
    trace (K ^ n * sh τ) ≤ max (1 / √(3 - 2 * μ) ^ n) (3 / √3 ^ n) * √y ^ n := by
  have e (L) : avg L (P n) ≤ √(avg L (T 1 1)) ^ n := by
    simpa [(comm L L.CB).mul_pow, IsIdempotentElem.pow_eq (NN L) (n := n) (by omega), trace_N, (hs2_N L).1] using
      trace_mul_pow_le 1 (L.N * L.B) hn (by simp)
  have t1 : 0 ≤ t h.loop (T 1 1) 1 := by
    rw [t, word_T _ one_pos]; /-> ⊢ 0 ≤ (h.loop.C ^ ZMod.val 1 * (h.loop.B ^ 1 * (h.loop.B ^ 1)ᵀ)).trace -/ exact (((Pos.pm _).pow _).mul ((h.pos.pow 1).mul fun _ _ => h.pos.pow 1 _ _)).trace
  have t0 : ∑ x, ∑ z, ∑ s, fan K x z s ^ 2 = 3 * t h.loop (T 1 1) 0 := by
    rw [sum_comm_cycle]; simp [fan, fun a x => sum_vadd a (K x · ^ 2), t, word_T, ← hs2_eq]; /-> ⊢ ∑ x, ∑ x_1, K x x_1 ^ 2 = hs2 h.loop.B -/ rfl
  have a : ∑ x, ∑ z, bar K x z ^ 2 = 9 * avg h.loop (T 1 1) := by
    trans 9 * hs2 (K * (1 / 3 : ℝ) • (1 + sh 1 + sh (α := α) 1 ^ 2))
    swap; rw [← (hs2_N _).1, comm _ h.loop.CB]; /-> ⊢ 9 * hs2 (K * (1 / 3) • (1 + sh 1 + sh 1 ^ 2)) = 9 * hs2 (h.loop.B * h.loop.N) -/ rfl
    --> ⊢ ∑ x, ∑ z, bar K x z ^ 2 = 9 * hs2 (K * (1 / 3) • (1 + sh 1 + sh 1 ^ 2))
    simp only [hs2, Finset.mul_sum]
    --> ⊢ ∑ x, ∑ z, bar K x z ^ 2 = ∑ x, ∑ i, 9 * (K * (1 / 3) • (1 + sh 1 + sh 1 ^ 2)) x i ^ 2
    refine sum_congr rfl fun _ _ => sum_congr rfl fun _ _ => ?_
    --> x✝³ : α;  x✝² : x✝³ ∈ univ;  x✝¹ : α;  x✝ : x✝¹ ∈ univ
    --> ⊢ bar K x✝³ x✝¹ ^ 2 = 9 * (K * (1 / 3) • (1 + sh 1 + sh 1 ^ 2)) x✝³ x✝¹ ^ 2
    simp [bar, fan, sum_three, mul_add, sh_pow]; /-> ⊢ (K x✝³ x✝¹ + K x✝³ (1 +ᵥ x✝¹) + K x✝³ (2 +ᵥ x✝¹)) ^ 2 = 9 * (3⁻¹ * K x✝³ x✝¹ + 3⁻¹ * K x✝³ (1 +ᵥ x✝¹) + 3⁻¹ * K x✝³ (2 +ᵥ x✝¹)) ^ 2 -/ ring
  simp only [sum_add_distrib, ← Finset.mul_sum, t0, a] at k
  --> k : (1 - μ) * (9 * avg h.loop (T 1 1)) + μ * (3 * t h.loop (T 1 1) 0) ≤ 3 * y
  have := t_le h.loop hn τ
  --> this : t h.loop (P n) τ ≤ avg h.loop (P n) + 2 * √((t h.loop (T 1 1) 0 - t h.loop (T 1 1) 1) / 3) ^ n
  grw [e, sectors (μ := μ) hn (by linear_combination one_le_zero h.loop / 3) (by rw [avg]; linear_combination t1) (by linarith only [μ1]) y0
    (by rw [avg] at k ⊢; linear_combination k / 3), t, word_P, trace_mul_comm] at this
  --> this : (h.loop.B ^ n * h.loop.C ^ ZMod.val τ).trace ≤ max (1 / √(3 - 2 * μ) ^ n) (3 / √3 ^ n) * √y ^ n
  rwa [← ZMod.natCast_zmod_val τ, ← sh_pow]
keep_only … (164 numbers)  in
theorem bound {n : ℕ} (hn : 2 ≤ n) (hμ : 0 ≤ μ ∧ 0 ≤ 1 - μ) {y c} (y0 : 0 < y) (rev : ∀ x, γ (ρ x) = -γ x) (inv : ∀ (a : Z3) x, γ (a +ᵥ x) = γ x)
    (k : (tori K (Real.exp <| γ · - c) fun z w => tori K (Real.exp <| γ · - c) fun x y => Phi μ K x y (ρ w) (ρ z)) ≤ Real.exp (-c) ^ 2 * (3 * y)) (τ) :
    trace ((K * K) ^ n * sh τ) ≤ max (1 / √(3 - 2 * μ) ^ n) (3 / √3 ^ n) * √y ^ n := by
  let g (x) := Real.exp (γ x / 2)
  have S : Even ρ (of fun x z : α => g x * g (ρ z) * ∑ y, K x y * K y z) := by
    refine ⟨fun _ _ => mul_nonneg (by positivity) (h.pos.mul h.pos _ _), fun a _ _ => ?_, fun _ _ => ?_, h.rr, h.ra⟩
    --> a : Z3;  x✝¹ x✝ : α
    --> ⊢ of (fun x z => g x * g (ρ z) * ∑ y, K x y * K y z) (a +ᵥ x✝¹) (a +ᵥ x✝) = of (fun x z => g x * g (ρ z) * ∑ y, K x y * K y z) x✝¹ x✝
    · simp only [of_apply, g, h.ra, inv, ← mul_apply, h.inv.mul h.inv a]
    --> x✝¹ x✝ : α
    --> ⊢ of (fun x z => g x * g (ρ z) * ∑ y, K x y * K y z) (ρ x✝) (ρ x✝¹) = of (fun x z => g x * g (ρ z) * ∑ y, K x y * K y z) x✝¹ x✝
    rw [of_apply, ← h.rr.bijective.sum_comp]
    --> ⊢ g (ρ x✝) * g (ρ (ρ x✝¹)) * ∑ i, K (ρ x✝) (ρ i) * K (ρ i) (ρ x✝¹) = …
    simp only [of_apply, h.rev, h.rr _, mul_comm]
  refine (Below.trace (γ := g) (fun x z => ?_) (h.pos.mul h.pos) S.pos (fun _ => Real.exp_pos _) (by simp [g, inv]) n).trans
    (S.trace_le hn hμ.2 y0 (le_of_mul_le_mul_left (le_of_eq_of_le ?_ k) (by positivity)) τ)
  --> x z : α  ⊢ g x * (K * K) x z ≤ of (fun x z => g x * g (ρ z) * ∑ y, K x y * K y z) x z * g z
  · simp only [of_apply, g, rev, mul_apply, neg_div, Real.exp_neg]; /-> ⊢ Real.exp (γ x / 2) * ∑ j, K x j * K j z ≤ (Real.exp (γ x / 2) * (Real.exp (γ z / 2))⁻¹ * ∑ j, K x j * K j z) * Real.exp (γ z / 2) -/ exact le_of_eq (by field)
  --> ⊢ Real.exp (-c) ^ 2 * ∑ x, ∑ z, ((1 - μ) * bar (of fun x z => g x * g (ρ z) * ∑ y, K x y * K y z) x z ^ 2 + μ * ∑ s, fan (of fun x z => g x * g (ρ z) * ∑ y, K x y * K y z) x z s ^ 2) = tori K (fun x => Real.exp (γ x - c)) fun z w => tori K (fun x => Real.exp (γ x - c)) fun x y => Phi μ K x y (ρ w) (ρ z)
  rw [tori_eq]
  swap; /-> ⊢ ∀ (a : Z3) (x y : α), (tori K (fun x => Real.exp (γ x - c)) fun x_1 y_1 => Phi μ K x_1 y_1 (ρ (a +ᵥ y)) (ρ x)) = tori K (fun x => Real.exp (γ x - c)) fun x_1 y_1 => Phi μ K x_1 y_1 (ρ y) (ρ x) -/ simp only [h.ra, h.Phi_vadd, implies_true]
  --> ⊢ … = ∑ x, ∑ y, bar K x y ^ 2 * Real.exp (γ x - c) / 3 * tori K (fun x => Real.exp (γ x - c)) fun x_1 y_1 => Phi μ K x_1 y_1 (ρ y) (ρ x)
  simp only [fun γ w z => tori_eq (K := K) (γ := γ) (F := (Phi μ K · · w z)) fun a x y => (h.Phi_vadd a x y w z).1, Finset.mul_sum (univ : Finset α)]
  --> ⊢ ∑ x, ∑ i, Real.exp (-c) ^ 2 * ((1 - μ) * bar (of fun x z => ∑ i, g x * g (ρ z) * (K x i * K i z)) x i ^ 2 + μ * ∑ x_1, fan (of fun x z => ∑ i, g x * g (ρ z) * (K x i * K i z)) x i x_1 ^ 2) = ∑ x, ∑ x_1, ∑ x_2, ∑ i, bar K x x_1 ^ 2 * Real.exp (γ x - c) / 3 * (bar K x_2 i ^ 2 * Real.exp (γ x_2 - c) / 3 * Phi μ K x_2 i (ρ x_1) (ρ x))
  rw [sum_comm_cycle]
  --> ⊢ … = ∑ z, ∑ x, ∑ y, ∑ i, bar K x y ^ 2 * Real.exp (γ x - c) / 3 * (bar K z i ^ 2 * Real.exp (γ z - c) / 3 * Phi μ K z i (ρ y) (ρ x))
  refine sum_congr rfl fun x _ => (Fintype.sum_bijective ρ h.rr.bijective _ _ fun z => ?_).symm
  --> x : α;  x✝ : x ∈ univ;  z : α
  --> ⊢ ∑ y, ∑ i, bar K z y ^ 2 * Real.exp (γ z - c) / 3 * (bar K x i ^ 2 * Real.exp (γ x - c) / 3 * Phi μ K x i (ρ y) (ρ z)) = Real.exp (-c) ^ 2 * ((1 - μ) * bar … x (ρ z) ^ 2 + μ * ∑ x_1, fan … x (ρ z) x_1 ^ 2)
  have e (x) : Real.exp (γ x - c) = g x ^ 2 * Real.exp (-c) := by simp only [g, sq, ← Real.exp_add, add_halves, sub_eq_add_neg]
  refine .trans ?_ ((congrArg (Real.exp (γ x - c) * Real.exp (γ z - c) / 9 * ·) (h.swap hμ x (ρ z))).trans ?_)
  --> ⊢ … = Real.exp (γ x - c) * Real.exp (γ z - c) / 9 * ∑ w, ∑ y, (bar K x y * bar K w (ρ z)) ^ 2 * Phi μ K x y w (ρ z)
  · simp only [Finset.mul_sum]
    --> ⊢ … = ∑ x_1, ∑ i, … * ((bar K x i * bar K x_1 (ρ z)) ^ 2 * Phi μ K x i x_1 (ρ z))
    exact Fintype.sum_bijective ρ h.rr.bijective _ _ fun w => sum_congr rfl fun y _ => by rw [h.bar_rev]; /-> y0 : 0 < y✝;  k : … ≤ Real.exp (-c) ^ 2 * (3 * y✝);  w y : α;  x✝ : y ∈ univ  ⊢ bar K z w ^ 2 * Real.exp (γ z - c) / 3 * (bar K x y ^ 2 * Real.exp (γ x - c) / 3 * Phi μ K x y (ρ w) (ρ z)) = … * ((bar K x y * bar K z w) ^ 2 * Phi μ K x y (ρ w) (ρ z)) -/ ring
  --> ⊢ Real.exp (γ x - c) * Real.exp (γ z - c) / 9 * (9 * ((1 - μ) * bar (K * K) x (ρ z) ^ 2 + μ * ∑ s, fan (K * K) x (ρ z) s ^ 2)) = …
  · simp only [e, bar, fan, of_apply, h.ra, h.rr _, g, inv, mul_apply, mul_pow, ← Finset.mul_sum]; ring
end Even
end
end Tr
end

section -- Z.T.Torus
keep_only … (404 numbers) 
/-! The torus of job `j`, with the program's weights and gauges, and the norm that it bounds. -/
namespace Tr
open Numerics Mir Finset Matrix
open scoped Matrix.Norms.L2Operator
set_option maxHeartbeats 200000
noncomputable section
variable {j : ℕ} [NeZero (Tn j)] {w : Trio → Trio → ℝ}
abbrev Ln (j) [NeZero (Tn j)] := Line (Tk j) 0 (Tn j)
scoped instance : Fintype (Ln j) := inferInstance
def wt (j t : ℕ) (p u q : Dom × Dom) : ℕ := if t + 1 = Tn j then 3136 else TW (Tmir (Tk j) t) (pc p) (pc u) (pc q)
def face (x u y : Ln j) : ℝ := ∏ t, ind (Mid (x.1 t) (u.1 t) (y.1 t)) * (wt j t.val (x.1 t).2 (u.1 t).2 (y.1 t).2 / 3136)
def ker (j) [NeZero (Tn j)] : Matrix (Ln j) (Ln j) ℝ := of fun x y => ∑ u, face x u y
def mirror (x : Ln j) : Ln j := ⟨(turn <| x.1 ·), fun t => (congrArg (Prod.map .swap .swap : _ → Dom × Dom) (x.2 t)).trans (apply_ite ..)⟩
def column (x : Ln j) : ℕ := ∑ t ∈ range (Tn j), 3 ^ t * ((x.1 0).2.2.1 + (x.1 0).2.2.2 + (x.1 t).2.2.1).val
def clip (x : Ln j) : ℝ := max (-Tq j 0) (min (Tq j 0) (Traw j (column x) (column (mirror x)) - Traw j (column (mirror x)) (column x)))
def gain (x : Ln j) : ℝ := Real.exp (clip x - Tq j 0)
def stat (j) [NeZero (Tn j)] : ℝ := tori (ker j) gain fun z w => tori (ker j) gain fun x y => Phi (Tq 7 0) (ker j) x y (mirror w) (mirror z)
lemma line_vadd (a : Z3) (x : Ln j) (t) : (a +ᵥ x).1 t = a +ᵥ x.1 t := rfl
lemma face_nonneg (x u y : Ln j) : 0 ≤ face x u y := prod_nonneg fun _ _ => mul_nonneg ind_nonneg (by positivity)
lemma mir_lt (k t) : Tmir k t < 2 := by unfold Tmir; /-> ⊢ (if t % k = 0 then 1 else 0) < 2 -/ split <;> decide
lemma two_le_k {j} (hj : j < 7) : 2 ≤ Tk j := by revert j; /-> ⊢ ∀ {j : ℕ}, j < 7 → 2 ≤ Tk j -/ kernel_decide
lemma last_mir {j t} (hj : j < 7) (e : t + 1 = Tn j) : Tmir (Tk j) t = 0 :=
  if_neg fun k => Nat.ne_of_gt (two_le_k hj) (Nat.dvd_one.1 ((Nat.dvd_add_right (Nat.dvd_of_mod_eq_zero k)).1 ⟨_, e⟩))
def Duo {α : Type} [Fintype α] (S : Matrix α α ℝ) (P : ℕ) (t : ℝ) : Prop :=
  ∀ x y, (∀ z, (x ⬝ᵥ z) ^ 2 + (y ⬝ᵥ z) ^ 2 ≤ z ⬝ᵥ z) → (x ⬝ᵥ S *ᵥ x) ^ P + (y ⬝ᵥ S *ᵥ y) ^ P ≤ t
lemma dot_tr {α β : Type} [Fintype α] [Fintype β] (A : Matrix α β ℝ) (x y) : A *ᵥ x ⬝ᵥ y = x ⬝ᵥ Aᵀ *ᵥ y := by
  rw [dotProduct_mulVec, vecMul_transpose]
keep_only … (135 numbers)  in
lemma duo {α : Type} [Fintype α] [DecidableEq α] {A : Matrix α α ℝ} (h : Aᵀ = A) (j : ℕ) : Duo A (2 ^ (j + 1)) (trace (A ^ 2 ^ (j + 1))) := by
  intro x y k
  --> x y : α → ℝ;  k : ∀ (z : α → ℝ), (x ⬝ᵥ z) ^ 2 + (y ⬝ᵥ z) ^ 2 ≤ z ⬝ᵥ z
  --> ⊢ (x ⬝ᵥ A *ᵥ x) ^ 2 ^ (j + 1) + (y ⬝ᵥ A *ᵥ y) ^ 2 ^ (j + 1) ≤ (A ^ 2 ^ (j + 1)).trace
  have kx (z) := le_of_add_le_of_nonneg_left (k z) (sq_nonneg _)
  --> kx : ∀ (z : α → ℝ), (x ⬝ᵥ z) ^ 2 ≤ z ⬝ᵥ z
  have ky (z) := le_of_add_le_of_nonneg_right (k z) (sq_nonneg _)
  --> ky : ∀ (z : α → ℝ), (y ⬝ᵥ z) ^ 2 ≤ z ⬝ᵥ z
  induction j generalizing A with
  | zero =>
    --> ⊢ (x ⬝ᵥ A *ᵥ x) ^ 2 ^ (0 + 1) + (y ⬝ᵥ A *ᵥ y) ^ 2 ^ (0 + 1) ≤ (A ^ 2 ^ (0 + 1)).trace
    refine (add_le_add (kx _) (ky _)).trans (sum_add_distrib.ge.trans (sum_le_sum fun i _ => ?_))
    --> i : α;  x✝ : i ∈ univ  ⊢ (A *ᵥ x) i * (A *ᵥ x) i + (A *ᵥ y) i * (A *ᵥ y) i ≤ (A ^ 2 ^ (0 + 1)).diag i
    have : (A * A) i i = A i ⬝ᵥ A i := congrArg (A i ⬝ᵥ · i) h
    simpa [sq, this, mulVec, dotProduct_comm] using k (A i)
  | succ j ih =>
    --> ih : ∀ {A : Matrix α α ℝ}, Aᵀ = A → (x ⬝ᵥ A *ᵥ x) ^ 2 ^ (j + 1) + (y ⬝ᵥ A *ᵥ y) ^ 2 ^ (j + 1) ≤ (A ^ 2 ^ (j + 1)).trace
    --> ⊢ (x ⬝ᵥ A *ᵥ x) ^ 2 ^ (j + 1 + 1) + (y ⬝ᵥ A *ᵥ y) ^ 2 ^ (j + 1 + 1) ≤ (A ^ 2 ^ (j + 1 + 1)).trace
    grw [pow_succ' 2, pow_mul, pow_mul, pow_mul, kx, ky, ← ih (by simp [h])]
    --> ⊢ (A *ᵥ x ⬝ᵥ A *ᵥ x) ^ 2 ^ (j + 1) + (A *ᵥ y ⬝ᵥ A *ᵥ y) ^ 2 ^ (j + 1) ≤ (x ⬝ᵥ A ^ 2 *ᵥ x) ^ 2 ^ (j + 1) + (y ⬝ᵥ A ^ 2 *ᵥ y) ^ 2 ^ (j + 1)
    simp only [dot_tr, h, mulVec_mulVec, sq, le_rfl]
keep_only … (310 numbers)  in
lemma of_trace (m : IsMetric w) {κ t ν : ℝ} {W k P τ} [NeZero W] (κ0 : 0 < κ) (hk : 1 ≤ k) (hP : P = 2 ∨ P = 4 ∨ P = 8)
    (h : trace (Sy W τ w k ^ P) / (κ ^ (W * k)) ^ P ≤ t ^ P) (t0 : 0 ≤ t) (le : t ≤ ν) : ‖M w κ W τ ^ k‖ ≤ ν ∧ Duo (Mir.J W * M w κ W τ ^ k) P (ν ^ P) := …  -- left out, as it's much like another proof
namespace Checked
variable (h : Checked)
include h
lemma weight (a : Z3) (k t) (p u q : Trip) : let W (p u q : Trip) := TW (Tmir k t) (pc p.2) (pc u.2) (pc q.2);
    W (a +ᵥ p) (a +ᵥ u) (a +ᵥ q) = W p u q ∧ W (turn q) (turn u) (turn p) = W p u q ∧
    0 < Tg (81 * Tmir k t + pc p.2) ∧ Tg (81 * Tmir k t + pc (a +ᵥ p).2) = Tg (81 * Tmir k t + pc p.2) := by
  have := flag (h.even _ (digits_lt (digits_lt (digits_lt (digits_lt a.val_lt (mir_lt k t)) (pc_lt p.2)) (pc_lt u.2)) (pc_lt q.2)))
  simp only [digits, pc_lt, mir_lt, add_eq, pair_eq] at this
  --> this : TW (Tmir k t) (pc (a +ᵥ p.2)) (pc (a +ᵥ u.2)) (pc (a +ᵥ q.2)) = TW (Tmir k t) (pc p.2) (pc u.2) (pc q.2) ∧ TW (Tmir k t) (pc (turn q).2) (pc (turn u).2) (pc (turn p).2) = TW (Tmir k t) (pc p.2) (pc u.2) (pc q.2) ∧ 0 < Tg (81 * Tmir k t + pc p.2) ∧ Tg (81 * Tmir k t + pc (a +ᵥ p.2)) = Tg (81 * Tmir k t + pc p.2)
  exact this
keep_only … (58 numbers)  in
lemma ker_even : Even mirror (ker j) := by
  have rr : (mirror (j := j)).Involutive := fun _ => rfl
  refine ⟨fun _ _ => sum_nonneg fun _ _ => face_nonneg .., fun a x y => (sum_vadd a _).symm.trans ?_,
    fun x y => (rr.bijective.sum_comp _).symm.trans ?_, rr, fun _ _ => rfl⟩ <;> refine sum_congr rfl fun u _ => prod_congr rfl fun t _ => ?_
  --> a : Z3;  x y u : Ln j;  x✝¹ : u ∈ univ;  t : ZMod (Tn j);  x✝ : t ∈ univ
  --> ⊢ ind (Mid (↑(a +ᵥ x) t) (↑(a +ᵥ u) t) (↑(a +ᵥ y) t)) * (↑(wt j t.val (↑(a +ᵥ x) t).2 (↑(a +ᵥ u) t).2 (↑(a +ᵥ y) t).2) / 3136) = ind (Mid (↑x t) (↑u t) (↑y t)) * (↑(wt j t.val (↑x t).2 (↑u t).2 (↑y t).2) / 3136)
  · have this (p q) : Link (a +ᵥ p) (a +ᵥ q) ↔ Link p q := (nine_vadd a (lft ..) (lft ..) (lft ..)).and (nine_vadd a (rgt ..) (rgt ..) (rgt ..))
    simp only [line_vadd, Mid, this, wt, h.weight a]
  --> x y u : Ln j;  x✝¹ : u ∈ univ;  t : ZMod (Tn j);  x✝ : t ∈ univ
  --> ⊢ ind (Mid (↑(mirror y) t) (↑(mirror u) t) (↑(mirror x) t)) * (↑(wt j t.val (↑(mirror y) t).2 (↑(mirror u) t).2 (↑(mirror x) t).2) / 3136) = ind (Mid (↑x t) (↑u t) (↑y t)) * (↑(wt j t.val (↑x t).2 (↑u t).2 (↑y t).2) / 3136)
  · simp only [mirror, Mid, link_turn, wt, h.weight 0, and_comm (a := Link (u.1 t) _)]
lemma clip_mirror (hj : j < 7) (x : Ln j) : clip (mirror x) = -clip x := by
  have := neg_le_self (flag (h.sane j hj)).2.2.2.2.2.1.le
  --> this : -Tq j 0 ≤ Tq j 0
  rw [clip, clip, max_min_distrib_left, max_eq_right this, ← min_neg_neg, ← max_neg_neg, neg_neg, neg_sub]; /-> ⊢ min (Tq j 0) (max (-Tq j 0) (Traw j (column (mirror x)) (column (mirror (mirror x))) - Traw j (column (mirror (mirror x))) (column (mirror x)))) = min (Tq j 0) (max (-Tq j 0) (Traw j (column (mirror x)) (column x) - Traw j (column x) (column (mirror x)))) -/ rfl
keep_only … (270 numbers)  in
theorem trace_le (hw : Metric w) (m : IsMetric w) (hj : j < 7) {y} (y0 : 0 < y) (k : stat j ≤ (√3 * Real.exp (-Tq j 0) * Tkappa ^ (8 * Tn j) * y) ^ 2)
    {n W} [NeZero W] (hn : 2 ≤ n) (hW : 8 * n = W) (τ) :
    trace (Sy W τ w (Tk j) ^ Tp j 0) / (Tkappa ^ (W * Tk j)) ^ Tp j 0 ≤ max (1 / √(3 - 2 * Tq 7 0) ^ n) (3 / √3 ^ n) * y ^ n := by
  obtain ⟨p, -, -, -, -, -, -, -, -, -, -, -, -, μ0, μ1, -, κ0, -⟩ := flag (h.sane j hj)
  --> p : Tp j 0 = 2 ∨ Tp j 0 = 4 ∨ Tp j 0 = 8;  μ0 : 0 ≤ Tq 7 0;  μ1 : 0 ≤ 1 - Tq 7 0;  κ0 : 0 < Tkappa
  have : NeZero n := ⟨by omega⟩
  let g (t) (p : Trip) : ℝ := if t + 1 = Tn j then 1 else Tg (81 * Tmir (Tk j) t + pc p.2)
  have g0 (t p) := (h.weight 0 (Tk j) t p p p).2.2.1
  --> g0 : ∀ (t : ℕ) (p : Trip), 0 < Tg (81 * Tmir (Tk j) t + pc p.2)
  have c : Pos (cols w (Tk j) 0 (Tn j)) := fun _ _ => prod_nonneg fun _ _ => (m.ite _).link_nonneg ..
  have b : Below (fun x : Ln j => ∏ t, g t.val (x.1 t)) (cols w (Tk j) 0 (Tn j) ^ 2) (ker j) := fun x y => by
    --> y0 : 0 < y✝;  k : stat j ≤ (√3 * Real.exp (-Tq j 0) * Tkappa ^ (8 * Tn j) * y✝) ^ 2;  x y : Ln j
    --> ⊢ (fun x => ∏ t, g t.val (↑x t)) x * (cols w (Tk j) 0 (Tn j) ^ 2) x y ≤ ker j x y * (fun x => ∏ t, g t.val (↑x t)) y
    simp only [sq, mul_apply, cols, ker, face, of_apply, Finset.mul_sum, Finset.sum_mul, ← prod_mul_distrib]
    --> ⊢ ∑ x_1, ∏ x_2, g x_2.val (↑x x_2) * (link (if Tk j ∣ x_2.val + 0 then w else 1) (↑x x_2) (↑x_1 x_2) * link (if Tk j ∣ x_2.val + 0 then w else 1) (↑x_1 x_2) (↑y x_2)) ≤ ∑ x_1, ∏ x_2, ind (Mid (↑x x_2) (↑x_1 x_2) (↑y x_2)) * (↑(wt j x_2.val (↑x x_2).2 (↑x_1 x_2).2 (↑y x_2).2) / 3136) * g x_2.val (↑y x_2)
    refine sum_le_sum fun u _ => prod_le_prod (fun _ _ => mul_nonneg (by positivity)
      (mul_nonneg ((m.ite _).link_nonneg ..) ((m.ite _).link_nonneg ..))) fun t _ => ?_
    --> u : Line (Tk j) 0 (Tn j);  x✝¹ : u ∈ univ;  t : ZMod (Tn j);  x✝ : t ∈ univ
    --> ⊢ g t.val (↑x t) * (link (if Tk j ∣ t.val + 0 then w else 1) (↑x t) (↑u t) * link (if Tk j ∣ t.val + 0 then w else 1) (↑u t) (↑y t)) ≤ ind (Mid (↑x t) (↑u t) (↑y t)) * (↑(wt j t.val (↑x t).2 (↑u t).2 (↑y t).2) / 3136) * g t.val (↑y t)
    generalize x.1 t = x, u.1 t = u, y.1 t = y, t.val = t
    --> y0 : 0 < y✝¹;  k : stat j ≤ (√3 * Real.exp (-Tq j 0) * Tkappa ^ (8 * Tn j) * y✝¹) ^ 2
    --> x✝¹ : u✝ ∈ univ;  x✝ : t✝ ∈ univ;  x u y : Trip;  t : ℕ
    --> ⊢ g t x * (link (if Tk j ∣ t + 0 then w else 1) x u * link (if Tk j ∣ t + 0 then w else 1) u y) ≤ ind (Mid x u y) * (↑(wt j t x.2 u.2 y.2) / 3136) * g t y
    have this (p q) : link (if Tk j ∣ t + 0 then w else 1) p q = ind (Link p q) * (TV (81 * (81 * Tmir (Tk j) t + pc p.2) + pc q.2) / 705600) := by
      simp only [TV, digits, pc_lt, pc_eq, Tmir, ← Nat.dvd_iff_mod_eq_zero]
      --> ⊢ … = ind (Link p q) * (↑(if (if Tk j ∣ t then 1 else 0) = 0 then 705600 else TH (dc p.2.1) (dc q.2.1) (dc p.2.2) (dc q.2.2)) / 705600)
      by_cases k : Tk j ∣ t <;> simp [k, hw.link]
      --> k : ¬Tk j ∣ t  ⊢ link 1 p q = ind (Link p q)
      simp only [link, ind_eq, Pi.one_apply, mul_one]
    rw [this, this, mul_mul_mul_comm, ← ind_and, mul_left_comm, mul_assoc]
    --> ⊢ ind (Link x u ∧ Link u y) * (g t x * (↑(TV (81 * (81 * Tmir (Tk j) t + pc x.2) + pc u.2)) / 705600 * (↑(TV (81 * (81 * Tmir (Tk j) t + pc u.2) + pc y.2)) / 705600))) ≤ ind (Mid x u y) * (↑(wt j t x.2 u.2 y.2) / 3136 * g t y)
    refine mul_le_mul_of_nonneg_left ?_ ind_nonneg
    --> ⊢ g t x * … ≤ ↑(wt j t x.2 u.2 y.2) / 3136 * g t y
    unfold g wt
    --> ⊢ (if t + 1 = Tn j then 1 else ↑(Tg (81 * Tmir (Tk j) t + pc x.2))) * … ≤ ↑(if t + 1 = Tn j then 3136 else TW (Tmir (Tk j) t) (pc x.2) (pc u.2) (pc y.2)) / 3136 * if t + 1 = Tn j then 1 else ↑(Tg (81 * Tmir (Tk j) t + pc y.2))
    split_ifs with e
    --> e : t + 1 = Tn j  ⊢ 1 * … ≤ ↑3136 / 3136 * 1
    · simp only [TV, digits, pc_lt, last_mir hj e]; /-> ⊢ 1 * (↑(if True then 705600 else TH (pc x.2 / 9) (pc u.2 / 9) (pc x.2 % 9) (pc u.2 % 9)) / 705600 * (↑(if True then 705600 else TH (pc u.2 / 9) (pc y.2 / 9) (pc u.2 % 9) (pc y.2 % 9)) / 705600)) ≤ ↑3136 / 3136 * 1 -/ norm_num
    --> e : ¬t + 1 = Tn j
    --> ⊢ ↑(Tg (81 * Tmir (Tk j) t + pc x.2)) * … ≤ ↑(TW (Tmir (Tk j) t) (pc x.2) (pc u.2) (pc y.2)) / 3136 * ↑(Tg (81 * Tmir (Tk j) t + pc y.2))
    have this (a b : ℕ) (h : 0 < b) : (a : ℝ) ≤ b * ((a - 1) / b + 1 : ℕ) := mod_cast Nat.le_of_pred_lt (Nat.lt_mul_div_succ _ h)
    replace this : _ ≤ _ * (TW (Tmir (Tk j) t) (pc x.2) (pc u.2) (pc y.2) : ℝ) := this _ _ (mul_pos (by decide) (g0 ..))
    --> this : ↑(TV (81 * (81 * Tmir (Tk j) t + pc x.2) + pc u.2) * TV (81 * (81 * Tmir (Tk j) t + pc u.2) + pc y.2) * Tg (81 * Tmir (Tk j) t + pc x.2)) ≤ ↑(158760000 * Tg (81 * Tmir (Tk j) t + pc y.2)) * ↑(TW (Tmir (Tk j) t) (pc x.2) (pc u.2) (pc y.2))
    push_cast at this
    --> this : ↑(TV …) * ↑(TV …) * ↑(Tg (81 * Tmir (Tk j) t + pc x.2)) ≤ 158760000 * ↑(Tg (81 * Tmir (Tk j) t + pc y.2)) * …
    linear_combination this / 705600 ^ 2
  grw [← m.cyc_bend (m := Tn j) rfl 0, m.cyc_cols (n := 2 * (2 * n)) (by omega), pow_mul,
    b.trace (c.pow 2) h.ker_even.pos (fun x => prod_pos fun t _ => by have := g0 t.val (x.1 t); /-> x : Ln j;  t : ZMod (Tn j);  x✝ : t ∈ univ;  this : 0 < Tg (81 * Tmir (Tk j) t.val + pc (↑x t).2)  ⊢ 0 < g t.val (↑x t) -/ positivity)
      fun _ => by simp only [g, line_vadd, (h.weight τ _ _ _ 0 0).2.2.2], pow_mul, sq,
    h.ker_even.bound (y := (Tkappa ^ (8 * Tn j) * y) ^ 2) hn ⟨μ0, μ1⟩ (by positivity) (h.clip_mirror hj) ?_ (k.trans_eq ?_),
    Real.sqrt_sq (by positivity), div_le_iff₀ (by positivity), ← hW, Tn]
  --> ⊢ … * (Tkappa ^ (8 * (Tk j * Tp j 0)) * y) ^ n ≤ max (1 / √(3 - 2 * Tq 7 0) ^ n) (3 / √3 ^ n) * y ^ n * (Tkappa ^ (8 * n * Tk j)) ^ Tp j 0
  · exact le_of_eq (by ring)
  --> ⊢ ∀ (a : Z3) (x : Ln j), clip (a +ᵥ x) = clip x
  · have this (a : Z3) (x : Ln j) : column (a +ᵥ x) = column x := sum_congr rfl fun t _ =>
      congrArg (3 ^ t * ZMod.val ·) ((by kernel_decide : ∀ a x y z : Z3, a + x + (a + y) + (a + z) = x + y + z) a _ _ _)
    simp only [clip, h.ker_even.ra, this, implies_true]
  --> ⊢ (√3 * Real.exp (-Tq j 0) * Tkappa ^ (8 * Tn j) * y) ^ 2 = Real.exp (-Tq j 0) ^ 2 * (3 * (Tkappa ^ (8 * Tn j) * y) ^ 2)
  · simp only [mul_pow, Real.sq_sqrt three_pos.le]; /-> ⊢ 3 * Real.exp (-Tq j 0) ^ 2 * (Tkappa ^ (8 * Tn j)) ^ 2 * y ^ 2 = Real.exp (-Tq j 0) ^ 2 * (3 * ((Tkappa ^ (8 * Tn j)) ^ 2 * y ^ 2)) -/ ring
end Checked
end
end Tr
end

section -- Z.T.Bridge
keep_only … (404 numbers) 
/-! The sums over bridges, and the swap. -/
namespace Tr
open Numerics Mir Finset Matrix
set_option maxHeartbeats 200000
noncomputable section
variable {j i0 i1 l r : ℕ} [NeZero (Tn j)] {d : Chance.Draw} {η : ℝ} {x y z w : Ln j}
def Approx (η : ℝ) (x : ℕ) (v : ℝ) : Prop := x < Tp 7 2 → x ≤ v ∧ v ≤ η * x
lemma Approx.sum {ι : Type} {s : Finset ι} {x : ι → ℕ} {v : ι → ℝ} (h : ∀ i, Approx η (x i) (v i)) : Approx η (∑ i ∈ s, x i) (∑ i ∈ s, v i) := fun k => by
  --> ⊢ ↑(∑ i ∈ s, x i) ≤ ∑ i ∈ s, v i ∧ ∑ i ∈ s, v i ≤ η * ↑(∑ i ∈ s, x i)
  replace h (i) (hi : i ∈ s) := h i ((single_le_sum (fun _ _ => Nat.zero_le _) hi).trans_lt k)
  --> h : ∀ i ∈ s, ↑(x i) ≤ v i ∧ v i ≤ η * ↑(x i)
  rw [Nat.cast_sum, Finset.mul_sum]
  --> ⊢ ∑ x_1 ∈ s, ↑(x x_1) ≤ ∑ i ∈ s, v i ∧ ∑ i ∈ s, v i ≤ ∑ i ∈ s, η * ↑(x i)
  exact ⟨sum_le_sum (h · · |>.1), sum_le_sum (h · · |>.2)⟩
lemma Approx.zero : Approx η 0 0 := fun _ => by simp
keep_only … (191 numbers)  in
lemma Approx.down {x v} (h : Approx η x v) (η0 : 0 ≤ η) (l0 : 0 < l) (w) : Approx (η * (1 + 1 / l)) (Tdown l (Tp 7 2) w x) (w / 3136 * v) := by
  have : w * (x / 3136) + w * (x % 3136) / 3136 = w * x / 3136 := by rw [← Nat.mul_add_div (by decide), mul_left_comm, ← mul_add, Nat.div_add_mod]
  simp only [Tdown, this]
  --> ⊢ Approx (η * (1 + 1 / ↑l)) (if x = 0 then 0 else if Tp 7 2 ≤ x ∨ w * x / 3136 < l then Tp 7 2 else min (Tp 7 2) (w * x / 3136)) (↑w / 3136 * v)
  split_ifs with a b <;> intro k
  --> a : x = 0;  k : 0 < Tp 7 2  ⊢ ↑0 ≤ ↑w / 3136 * v ∧ ↑w / 3136 * v ≤ η * (1 + 1 / ↑l) * ↑0
  · subst a; /-> h : Approx η 0 v;  this : w * (0 / 3136) + w * (0 % 3136) / 3136 = w * 0 / 3136 -/ simp [le_antisymm (by simpa using (h k).2) (h k).1]
  --> a : ¬x = 0;  b : Tp 7 2 ≤ x ∨ w * x / 3136 < l;  k : Tp 7 2 < Tp 7 2
  --> ⊢ ↑(Tp 7 2) ≤ ↑w / 3136 * v ∧ ↑w / 3136 * v ≤ η * (1 + 1 / ↑l) * ↑(Tp 7 2)
  · omega
  --> a : ¬x = 0;  b : ¬(Tp 7 2 ≤ x ∨ w * x / 3136 < l);  k : min (Tp 7 2) (w * x / 3136) < Tp 7 2
  --> ⊢ ↑(min (Tp 7 2) (w * x / 3136)) ≤ ↑w / 3136 * v ∧ ↑w / 3136 * v ≤ η * (1 + 1 / ↑l) * ↑(min (Tp 7 2) (w * x / 3136))
  obtain ⟨h1, h2⟩ := h (by omega)
  --> h1 : ↑x ≤ v;  h2 : v ≤ η * ↑x
  rw [min_eq_right (by omega)]
  --> ⊢ ↑(w * x / 3136) ≤ ↑w / 3136 * v ∧ ↑w / 3136 * v ≤ η * (1 + 1 / ↑l) * ↑(w * x / 3136)
  generalize e : w * x / 3136 = y at b
  --> y : ℕ;  e : w * x / 3136 = y;  b : ¬(Tp 7 2 ≤ x ∨ y < l)
  --> ⊢ ↑y ≤ ↑w / 3136 * v ∧ ↑w / 3136 * v ≤ η * (1 + 1 / ↑l) * ↑y
  have : (y * 3136 : ℝ) ≤ w * x ∧ (w * x : ℝ) ≤ (y + 1) * 3136 ∧ (l : ℝ) ≤ y := by norm_cast; /-> ⊢ y * 3136 ≤ w * x ∧ w * x ≤ (y + 1) * 3136 ∧ l ≤ y -/ omega
  exact ⟨by linear_combination (this.1 + (w : ℝ) * h1) / 3136,
    by linear_combination (η * this.2.1 + (w : ℝ) * h2) / 3136 + η * (one_le_div (Nat.cast_pos.2 l0)).2 this.2.2⟩
def fold (t : ZMod (Tn j)) (e : Dom × Dom) : Dom × Dom := if Tk j ∣ t.val + 0 then e.swap else e
lemma line_next (u : Ln j) (t) : fold t (u.1 t).2 = ((u.1 (t + 1)).1, (u.1 (t + 1)).2.1) := (u.2 t).symm
def rung (x y : Ln j) (t : ZMod (Tn j)) : Matrix (Dom × Dom) (Dom × Dom) ℝ := of fun e f =>
  ind (Tsuc (tc (back (x.1 t))) (tc (back (y.1 t))) (pc (e.2, e.1)) ≠ 0) * (wt j t.val (x.1 t).2 e (y.1 t).2 / 3136) *
    (ind ((fold t e).2 = f.1) * ind (Mid (x.1 (t + 1)) ((fold t e).1, f) (y.1 (t + 1))))
def Ends (d : Chance.Draw) (i : ℕ) (x y : Ln j) : Prop := ∀ t < Tn j, ∀ s : ℕ,
  J.trip d j i t 0 s = tc (((s : Z3) +ᵥ x).1 t) ∧ J.trip d j i t 4 s = tc (((s : Z3) +ᵥ y).1 t)
namespace Checked
variable (h : Checked)
include h
keep_only … (73 numbers)  in
lemma ker_eq : ker j x y = cyc (rung x y) := by
  refine Fintype.sum_of_injective (fun (u : Ln j) (t : ZMod (Tn j)) => (u.1 t).2) (fun u v e => Subtype.ext (funext ((add_right_surjective 1).forall.2 fun t =>
    Prod.ext ?_ (congrFun e _)))) _ _ (fun p => not_imp_comm.1 fun k => ?_) fun u => ?_
  --> u v : Ln j;  e : (fun u t => (↑u t).2) u = (fun u t => (↑u t).2) v;  t : ZMod (Tn j)
  --> ⊢ (↑u (t + 1)).1 = (↑v (t + 1)).1
  · simpa only [line_next] using congrArg (fun p => (fold t (p t)).1) e
  --> p : ZMod (Tn j) → Dom × Dom;  k : ¬∏ i, rung x y i (p i) (p (i + 1)) = 0
  --> ⊢ p ∈ Set.range fun u t => (↑u t).2
  · refine ⟨⟨fun t => ((fold (t - 1) (p (t - 1))).1, p t), fun t => Prod.ext ?_ (by_contra fun e => k (prod_eq_zero (mem_univ t) ?_))⟩, rfl⟩
    --> t : ZMod (Tn j)
    --> ⊢ (((fun t => ((fold (t - 1) (p (t - 1))).1, p t)) (t + 1)).1, ((fun t => ((fold (t - 1) (p (t - 1))).1, p t)) (t + 1)).2.1).1 = (if Tk j ∣ t.val + 0 then ((fun t => ((fold (t - 1) (p (t - 1))).1, p t)) t).2.swap else ((fun t => ((fold (t - 1) (p (t - 1))).1, p t)) t).2).1
    · simp only [add_sub_cancel_right, fold]
    --> t : ZMod (Tn j)
    --> e : ¬(((fun t => ((fold (t - 1) (p (t - 1))).1, p t)) (t + 1)).1, ((fun t => ((fold (t - 1) (p (t - 1))).1, p t)) (t + 1)).2.1).2 = (if Tk j ∣ t.val + 0 then ((fun t => ((fold (t - 1) (p (t - 1))).1, p t)) t).2.swap else ((fun t => ((fold (t - 1) (p (t - 1))).1, p t)) t).2).2
    --> ⊢ rung x y t (p t) (p (t + 1)) = 0
    exact mul_eq_zero_of_right _ (mul_eq_zero_of_left (ind_eq_zero.2 (Ne.symm e)) _)
  --> u : Ln j  ⊢ face x u y = ∏ i, rung x y i ((fun t => (↑u t).2) i) ((fun t => (↑u t).2) (i + 1))
  simp only [face, rung, of_apply, line_next, ind_true, one_mul, prod_mul_distrib, Prod.mk.eta]
  --> ⊢ (∏ x_1, ind (Mid (↑x x_1) (↑u x_1) (↑y x_1))) * ∏ x_1, ↑(wt j x_1.val (↑x x_1).2 (↑u x_1).2 (↑y x_1).2) / 3136 = ((∏ x_1, ind (Tsuc (tc (back (↑x x_1))) (tc (back (↑y x_1))) (pc ((↑u x_1).2.2, (↑u x_1).2.1)) ≠ 0)) * ∏ x_1, ↑(wt j x_1.val (↑x x_1).2 (↑u x_1).2 (↑y x_1).2) / 3136) * ∏ x_1, ind (Mid (↑x (x_1 + 1)) (↑u (x_1 + 1)) (↑y (x_1 + 1)))
  rw [prod_next fun t => ind (Mid (x.1 t) (u.1 t) (y.1 t)), prod_ind, prod_ind, mul_right_comm, ← ind_and, and_iff_right_of_imp]
  --> ⊢ (∀ (i : ZMod (Tn j)), Mid (↑x i) (↑u i) (↑y i)) → ∀ (i : ZMod (Tn j)), Tsuc (tc (back (↑x i))) (tc (back (↑y i))) (pc ((↑u i).2.2, (↑u i).2.1)) ≠ 0
  exact fun k t e => (h.suc _ _ _ e).2.1 rfl _ ((k t).imp link_back link_back)
keep_only … (209 numbers)  in
lemma bridge (hj : j < 7) (hx : ∀ t, J.line d j i0 i1 (12 * t + l) = tc (x.1 t)) (hy : ∀ t, J.line d j i0 i1 (12 * t + r) = tc (y.1 t)) :
    Approx ((1 + 1 / Tp j 6) ^ Tn j) (J.bridge d j i0 i1 l r) ((Tp 7 1 * Tp j 6 : ℕ) * ker j x y) := by
  have live (t : ZMod (Tn j)) (e) : J.live d j i0 i1 l r (81 * t.val + pc e) =
      let s := Tsuc (tc (x.1 (t + 1))) (tc (y.1 (t + 1))) (pc (fold t e))
      if Tsuc (tc (back (x.1 t))) (tc (back (y.1 t))) (pc (e.2, e.1)) = 0 then 0 else if s = 0 then 0 else
        512 * (16 * wt j t.val (x.1 t).2 e (y.1 t).2 + dc (fold t e).2) + s := by
    simp only [J.live, J.rest, digits (pc_lt e), hx, hy, back_eq, pc_eq, tc_eq, pc_mk, Nat.cast_succ, ZMod.natCast_zmod_val, wt, fold, Tmir,
      ← Nat.dvd_iff_mod_eq_zero, add_zero]
    by_cases k : Tk j ∣ t.val <;> simp only [k] <;> rfl
  simp only [J.bridge, J.loop]
  --> ⊢ Approx ((1 + 1 / ↑(Tp j 6)) ^ Tn j) (min (Tp 7 2) (∑ s ∈ range 81, if J.live d j i0 i1 l r (81 * (Tjob.neck (Tn j) (J.live d j i0 i1 l r) (Tn j) % Tn j) + s) = 0 then 0 else Tjob.path (Tn j) (Tp j 6) (Tp 7 2) (J.live d j i0 i1 l r) (Tjob.neck (Tn j) (J.live d j i0 i1 l r) (Tn j) % Tn j) s (81 * Tn j + s))) (↑(Tp 7 1 * Tp j 6) * ker j x y)
  have := Nat.mod_lt (Tjob.neck (Tn j) (J.live d j i0 i1 l r) (Tn j)) (NeZero.pos (Tn j))
  --> this : Tjob.neck (Tn j) (J.live d j i0 i1 l r) (Tn j) % Tn j < Tn j
  generalize Tjob.neck _ _ _ % _ = t0 at this ⊢
  --> t0 : ℕ;  this : t0 < Tn j
  --> ⊢ Approx ((1 + 1 / ↑(Tp j 6)) ^ Tn j) (min (Tp 7 2) (∑ s ∈ range 81, if J.live d j i0 i1 l r (81 * t0 + s) = 0 then 0 else Tjob.path (Tn j) (Tp j 6) (Tp 7 2) (J.live d j i0 i1 l r) t0 s (81 * Tn j + s))) (↑(Tp 7 1 * Tp j 6) * ker j x y)
  generalize J.live d j i0 i1 l r = L at live ⊢
  --> L : ℕ → ℕ;  live : ∀ (t : ZMod (Tn j)) (e : Dom × Dom), L (81 * t.val + pc e) = …
  --> ⊢ Approx ((1 + 1 / ↑(Tp j 6)) ^ Tn j) (min (Tp 7 2) (∑ s ∈ range 81, if L (81 * t0 + s) = 0 then 0 else Tjob.path (Tn j) (Tp j 6) (Tp 7 2) L t0 s (81 * Tn j + s))) (↑(Tp 7 1 * Tp j 6) * ker j x y)
  have key (s i) : ∀ a e, a + i = Tn j → Approx ((1 + 1 / Tp j 6) ^ i) (Tjob.path (Tn j) (Tp j 6) (Tp 7 2) L t0 (pc s) (81 * i + pc e))
      (((List.range' (t0 + a) i).map fun t : ℕ => rung x y t).prod e s * (Tp 7 1 * Tp j 6 : ℕ)) := by
    induction i with (intro a e k; rw [Tjob.path])
    --> a : ℕ;  e : Dom × Dom;  k : a + 0 = Tn j  ⊢ (long)
    | zero => by_cases k : e = s <;> simp [pc_lt, pc_inj.eq_iff, k, Approx]
    | succ i ih =>
      --> ih : ∀ (a : ℕ) (e : Dom × Dom), a + i = Tn j → Approx ((1 + 1 / ↑(Tp j 6)) ^ i) (Tjob.path (Tn j) (Tp j 6) (Tp 7 2) L t0 (pc s) (81 * i + pc e)) ((List.map (fun t => rung x y ↑t) (List.range' (t0 + a) i)).prod e s * ↑(Tp 7 1 * Tp j 6))
      --> a : ℕ;  e : Dom × Dom;  k : a + (i + 1) = Tn j  ⊢ (long)
      have : (if t0 + a < Tn j then t0 + a else t0 + a - Tn j) = ((t0 + a : ℕ) : ZMod (Tn j)).val := by
        rw [ZMod.val_natCast]; /-> ⊢ (if t0 + a < Tn j then t0 + a else t0 + a - Tn j) = (t0 + a) % Tn j -/ split <;> [skip; rw [Nat.mod_eq_sub_mod (by omega)]] <;> rw [Nat.mod_eq_of_lt (by omega)]
      rw [if_neg (by omega), List.range'_succ, List.map_cons, List.prod_cons, mul_apply, rung]
      simp only [digits (pc_lt e), Nat.sub_eq_of_eq_add k.symm, this, live, of_apply, mul_assoc, Fintype.sum_prod_type (α₁ := Dom), ← Finset.mul_sum, sum_ind_mul]
      generalize ((t0 + a : ℕ) : ZMod (Tn j)) = t
      --> t : ZMod (Tn j)  ⊢ (long)
      obtain ⟨lt, z, sum⟩ := h.suc (x.1 (t + 1)) (y.1 (t + 1)) (fold t e) rfl
      --> lt : Tsuc (tc (↑x (t + 1))) (tc (↑y (t + 1))) (pc (fold t e)) < 512
      --> z : Tsuc (tc (↑x (t + 1))) (tc (↑y (t + 1))) (pc (fold t e)) = 0 → ∀ (c : Dom), ¬Mid (↑x (t + 1)) ((fold t e).1, (fold t e).2, c) (↑y (t + 1))
      --> sum : ∀ (f : ℕ → ℕ), ∑ i ∈ range (Titem (Tsuc (tc (↑x (t + 1))) (tc (↑y (t + 1))) (pc (fold t e)) * 10 + 9)), f (Titem (Tsuc (tc (↑x (t + 1))) (tc (↑y (t + 1))) (pc (fold t e)) * 10 + i) % 9) = ∑ c with Mid (↑x (t + 1)) ((fold t e).1, (fold t e).2, c) (↑y (t + 1)), f (dc c)
      --> ⊢ (long)
      generalize Tsuc _ _ (pc (fold t e)) = u, Tsuc _ _ (pc (_, e.1)) = v at lt z sum ⊢
      --> u v : ℕ;  lt : u < 512
      --> z : u = 0 → ∀ (c : Dom), ¬Mid (↑x (t + 1)) ((fold t e).1, (fold t e).2, c) (↑y (t + 1))
      --> sum : ∀ (f : ℕ → ℕ), ∑ i ∈ range (Titem (u * 10 + 9)), f (Titem (u * 10 + i) % 9) = …  ⊢ (long)
      obtain rfl | v := eq_or_ne v 0
      · simpa only [ne_eq, not_true, ind_false, zero_mul, if_true] using Approx.zero
      --> v : v✝ ≠ 0  ⊢ (long)
      obtain rfl | u := eq_or_ne u 0
      --> lt : 0 < 512;  z : 0 = 0 → ∀ (c : Dom), ¬Mid (↑x (t + 1)) ((fold t e).1, (fold t e).2, c) (↑y (t + 1))
      --> sum : ∀ (f : ℕ → ℕ), ∑ i ∈ range (Titem (0 * 10 + 9)), f (Titem (0 * 10 + i) % 9) = …  ⊢ (long)
      · simpa only [z rfl, ind_false, zero_mul, mul_zero, if_true, ite_self, sum_const_zero] using Approx.zero
      --> lt : u✝ < 512
      --> z : u✝ = 0 → ∀ (c : Dom), ¬Mid (↑x (t + 1)) ((fold t e).1, (fold t e).2, c) (↑y (t + 1))
      --> sum : ∀ (f : ℕ → ℕ), ∑ i ∈ range (Titem (u✝ * 10 + 9)), f (Titem (u✝ * 10 + i) % 9) = …;  u : u✝ ≠ 0
      --> ⊢ (long)
      simp only [u, v, ind_pos v, if_false, Nat.add_eq_zero_iff, and_false, digits lt, digits ((dc_lt _).trans (by decide : 9 < 16))]
      rw [sum fun c => Tjob.path _ _ _ _ _ _ (_ + (_ + c) % 81), one_mul]
      simp only [pc_mk, Nat.mod_eq_of_lt (pc_lt _), ind_eq, boole_mul, ← sum_filter, Finset.sum_mul]
      exact (Approx.sum fun c => ih (a + 1) _ (by omega)).down (by positivity) (flag (h.sane j hj)).2.1 _
  have m {η x v} (h : Approx η x v) : Approx η (min (Tp 7 2) x) v := fun k => by rw [min_eq_right (by omega)]; exact h (by omega)
  have : cyc (rung x y) = cyc fun t => rung x y (Nat.cast t0 + t) := Fintype.sum_equiv ((Equiv.addLeft ↑t0).symm.arrowCongr (.refl _)) _ _ fun p =>
    (Fintype.prod_equiv (.addLeft ↑t0) _ _ fun t => congrArg (rung x y _ _ <| p ·) (add_assoc ..).symm).symm
  rw [h.ker_eq, this, cyc_eq, sum_pc, mul_comm (G := ℝ), trace, Finset.sum_mul]
  --> ⊢ Approx ((1 + 1 / ↑(Tp j 6)) ^ Tn j) (min (Tp 7 2) (∑ p, if L (81 * t0 + pc p) = 0 then 0 else Tjob.path (Tn j) (Tp j 6) (Tp 7 2) L t0 (pc p) (81 * Tn j + pc p))) (∑ i, (List.map (fun i => rung x y (↑t0 + ↑i)) (List.range (Tn j))).prod.diag i * ↑(Tp 7 1 * Tp j 6))
  refine m (.sum fun s => ?_)
  --> s : Dom × Dom
  --> ⊢ Approx ((1 + 1 / ↑(Tp j 6)) ^ Tn j) (if L (81 * t0 + pc s) = 0 then 0 else Tjob.path (Tn j) (Tp j 6) (Tp 7 2) L t0 (pc s) (81 * Tn j + pc s)) (… s * ↑(Tp 7 1 * Tp j 6))
  rw [ite_eq_right_iff.2 fun e => ?_]
  --> ⊢ Approx ((1 + 1 / ↑(Tp j 6)) ^ Tn j) (Tjob.path (Tn j) (Tp j 6) (Tp 7 2) L t0 (pc s) (81 * Tn j + pc s)) …
  · simpa [List.range'_eq_map_range, Function.comp_def] using key s _ 0 s (zero_add _)
  --> e : L (81 * t0 + pc s) = 0  ⊢ 0 = Tjob.path (Tn j) (Tp j 6) (Tp 7 2) L t0 (pc s) (81 * Tn j + pc s)
  have := NeZero.pos (Tn j)
  --> this : 0 < Tn j
  rw [Tjob.path, if_neg (by omega), if_pos]
  --> ⊢ L ((81 * if t0 + (Tn j - (81 * Tn j + pc s) / 81) < Tn j then t0 + (Tn j - (81 * Tn j + pc s) / 81) else t0 + (Tn j - (81 * Tn j + pc s) / 81) - Tn j) + (81 * Tn j + pc s) % 81) = 0
  simpa only [digits (pc_lt s), Nat.sub_self, add_zero, if_pos ‹t0 < _›]
keep_only … (295 numbers)  in
theorem swap (hj : j < 7) (h0 : Ends d i0 x y) (h1 : Ends d i1 z w) : Phi (Tq 7 0) (ker j) x y (mirror w) (mirror z) ≤ J.swap d j i0 i1 := …  -- left out, as it's much like another proof
keep_only … (105 numbers)  in
lemma swap_nonneg (hj : j < 7) : 0 ≤ J.swap d j i0 i1 ∧ J.swap d j i0 i1 ≤ 1 := by
  obtain ⟨-, -, -, -, -, -, -, -, -, -, -, -, -, μ0, μ1, -⟩ := flag (h.sane j hj)
  --> μ0 : 0 ≤ Tq 7 0;  μ1 : 0 ≤ 1 - Tq 7 0
  unfold J.swap J.two
  exact ⟨by positivity, ite_le_one le_rfl (min_le_left ..)⟩
end Checked
end
end Tr
end

section -- T.Bet
keep_only … (248 numbers) 
/-! A bet on the square root of a mean over pairs, when the successful trials are paired in turn. -/
namespace Tr
open Chance Prob Finset
open Real (exp log)
noncomputable section
variable {Ω : Type} (ω : Draw → Ω) (ok : Ω → ℝ) (pay : Ω → Ω → ℝ)
/-- The payoff of the first trials, times `h` of the one left waiting, or times `a` if there is none. -/
def pot (d : Draw) : ℕ → ℝ → (Ω → ℝ) → ℝ
  | 0, a, _ => a
  | i + 1, a, h => let e := ω (part d i); (1 - ok e) * pot d i a h + ok e * pot d i (h e) (a * pay · e)
lemma pot_uses (hω : Simple ω) (N a h) : Uses (fun _ => True) (· < N) (pot ω ok pay · N a h) := by
  induction N generalizing a h <;> simp -zeta only [pot] <;> uses
keep_only … (130 numbers)  in
lemma Ex_pot (hω : Simple ω) {p s Q : ℝ} (hp : Ex (fun d => ok (ω d)) = p) (p1 : 0 ≤ 1 - p) (s0 : 0 ≤ s) (Q0 : 0 ≤ Q) (Qs : Q ≤ s ^ 2)
    (hQ : (Ex fun e => ok (ω e) * Ex fun d => ok (ω d) * pay (ω d) (ω e)) = Q) (N) : ∃ u ≥ 0, ∃ v ≥ 0, u + v * s ≤ (1 - p + s) ^ N ∧
    ∀ a h, Ex (pot ω ok pay · N a h) = u * a + v * Ex fun d => ok (ω d) * h (ω d) := by
  induction N with
  --> ⊢ ∃ u ≥ 0, ∃ v ≥ 0, u + v * s ≤ (1 - p + s) ^ 0 ∧ ∀ (a : ℝ) (h : Ω → ℝ), (Ex fun x => pot ω ok pay x 0 a h) = …
  | zero => exact ⟨1, by simp, 0, by simp [pot]⟩
  | succ N ih =>
    --> ih : ∃ u ≥ 0, ∃ v ≥ 0, u + v * s ≤ (1 - p + s) ^ N ∧ ∀ (a : ℝ) (h : Ω → ℝ), (Ex fun x => pot ω ok pay x N a h) = u * a + v * Ex fun d => ok (ω d) * h (ω d)
    --> ⊢ ∃ u ≥ 0, ∃ v ≥ 0, u + v * s ≤ (1 - p + s) ^ (N + 1) ∧ ∀ (a : ℝ) (h : Ω → ℝ), (Ex fun x => pot ω ok pay x (N + 1) a h) = …
    obtain ⟨u, u0, v, v0, le, ih⟩ := ih
    --> u : ℝ;  u0 : u ≥ 0;  v : ℝ;  v0 : v ≥ 0;  le : u + v * s ≤ (1 - p + s) ^ N
    --> ih : ∀ (a : ℝ) (h : Ω → ℝ), (Ex fun x => pot ω ok pay x N a h) = u * a + v * Ex fun d => ok (ω d) * h (ω d)
    refine ⟨(1 - p) * u + v * Q, by positivity, (1 - p) * v + u, by positivity, by grw [pow_succ, ← le, Qs]; linarith, fun a h => ?_⟩
    --> a : ℝ;  h : Ω → ℝ
    --> ⊢ … = ((1 - p) * u + v * Q) * a + ((1 - p) * v + u) * Ex fun d => ok (ω d) * h (ω d)
    have := pot_uses ω ok pay hω N
    --> this : ∀ (a : ℝ) (h : Ω → ℝ), Uses (fun x => True) (fun x => x < N) fun x => pot ω ok pay x N a h
    refine (Ex_head_part N fun e d => let e := ω e; (1 - ok e) * pot ω ok pay d N a h + ok e * pot ω ok pay d N (h e) (a * pay · e)).trans ?_
    --> ⊢ (Ex fun e => Ex fun d => let e := ω e; (1 - ok e) * pot ω ok pay d N a h + ok e * pot ω ok pay d N (h e) fun x => a * pay x e) = …
    have := hω.map fun e => Ex fun d => ok (ω d) * pay (ω d) e
    --> this : Uses (fun x => True) (fun x => True) fun d => Ex fun d_1 => ok (ω d_1) * pay (ω d_1) (ω d)
    simp (disch := uses) only [Ex_add, Ex_const_mul, ih, mul_left_comm (ok _), mul_add (ok _), Ex_mul_const, Ex_sub, Ex_const, hp, hQ]
    --> ⊢ (1 - p) * (u * a + v * Ex fun d => ok (ω d) * h (ω d)) + ((u * Ex fun d => ok (ω d) * h (ω d)) + v * (a * Q)) = …
    ring
keep_only … (245 numbers)  in
theorem fair_pairs (hω : Simple ω) (ok : Ω → ℕ) (X : Ω → Ω → ℝ) (hX : ∀ d e, 0 ≤ X (ω d) (ω e) ∧ X (ω d) (ω e) ≤ min 1 (ok (ω d) : ℝ) * min 1 (ok (ω e) : ℝ))
    {l δ z : ℝ} (hl : 0 < l ∧ l < 1) (hδ : 0 < δ ∧ δ < 1) (hz : z ^ 2 ≤ Ex fun e => Ex fun d => X (ω d) (ω e))
    (wait : Draw → ℕ → ℕ) (w0 : ∀ d, wait d 0 = 0) {N : ℕ}
    (O : Draw → ℕ → ℕ) (hO : ∀ d, ∀ i < N, O d i = ok (ω (part d i)))
    (w1 : ∀ d i, wait d (i + 1) = if O d i = 0 then wait d i else if wait d i = 0 then i + 1 else 0)
    (pay : Draw → ℕ → ℕ → ℝ) (hp : ∀ d, ∀ i < N, ∀ j < N, pay d i j ≤ log ((1 - δ) * (1 - l * X (ω (part d i)) (ω (part d j)))))
    {f} (hf : Simple f) (le : ∀ d, f d ≤ N * √(l * δ) * z + ((∑ i ∈ range N, if O d i = 0 ∨ wait d i = 0 then 0 else
      pay d (wait d i - 1) i) + if wait d N = 0 then 0 else log (1 - √(l * δ)))) : Fair f := by
  let o (a) : ℝ := min 1 (ok a : ℕ)
  let P (a b) := (1 - δ) * (1 - l * X a b)
  set θ := √(l * δ)
  have o0 (a) : 0 ≤ o a := by positivity
  have o1 (a) : o a ≤ 1 := min_le_left ..
  obtain ⟨⟨l0, l1⟩, δ0, δ1⟩ := hl, hδ
  --> l0 : 0 < l;  l1 : l < 1;  δ0 : 0 < δ;  δ1 : δ < 1
  have θ1 : 0 < 1 - θ := sub_pos.2 ((Real.sqrt_lt' one_pos).2 (by nlinarith))
  have P0 (a b) : 0 < P (ω a) (ω b) := mul_pos (by linarith) (by grw [(hX a b).2, min_le_left, min_le_left]; /-> a b : Draw  ⊢ 0 < 1 - l * (1 * 1) -/ linarith)
  have s (F : Ω → Ω → ℝ) := hω.map fun e => Ex fun d => F (ω d) e
  --> s : ∀ (F : Ω → Ω → ℝ), Uses (fun x => True) (fun x => True) fun d => Ex fun d_1 => F (ω d_1) (ω d)
  have := s X
  --> this : Uses (fun x => True) (fun x => True) fun d => Ex fun d_1 => X (ω d_1) (ω d)
  obtain ⟨p, e⟩ : ∃ p, Ex (fun d => o (ω d)) = p := ⟨_, rfl⟩
  have p0 : 0 ≤ p := e ▸ Ex_nonneg fun _ => o0 _
  have p1 : 0 ≤ 1 - p := sub_nonneg.2 (e ▸ Ex_le fun _ => o1 _)
  have zp : z ≤ p := le_of_sq_le_sq (hz.trans <| .trans
    (Ex_mono (fun _ => Ex_mono fun _ => (hX ..).2) this (s (o · * o ·))) (by simp [Ex_mul_const, Ex_const_mul, ← e, o, sq])) p0
  have sp : p * (1 - θ) ≤ p - θ * z := by linear_combination θ * zp
  have s0 := le_trans (mul_nonneg p0 θ1.le) sp
  --> s0 : 0 ≤ p - θ * z
  obtain ⟨u, -, v, v0, uv, k⟩ := Ex_pot ω o P hω e p1 s0 (Ex_nonneg fun _ => mul_nonneg (o0 _) (Ex_nonneg fun _ => mul_nonneg (o0 _) (P0 ..).le)) (by
    --> ⊢ (Ex fun x => o (ω x) * Ex fun x_1 => o (ω x_1) * P (ω x_1) (ω x)) ≤ (p - θ * z) ^ 2
    have k (d e) : let a := ω d; let b := ω e; o b * (o a * P a b) = (1 - δ) * (o a * o b - l * X a b) := by
      intro a b
      --> a b : Ω  ⊢ o b * (o a * P a b) = (1 - δ) * (o a * o b - l * X a b)
      have : 0 ≤ X a b ∧ X a b ≤ o a * o b := hX d e
      rcases ha : ok a with _ | _ <;> rcases hb : ok b with _ | _ <;> simp [o, ha, hb, ← le_antisymm_iff, eq_comm] at this <;> simp [o, P, ha, hb, this]
    simp only [← Ex_const_mul (o _), k]
    --> ⊢ (Ex fun x => Ex fun d => (1 - δ) * (o (ω d) * o (ω x) - l * X (ω d) (ω x))) ≤ (p - θ * z) ^ 2
    simp (disch := uses) only [Ex_const_mul, Ex_sub, Ex_mul_const, e]
    --> ⊢ (1 - δ) * (p * p - l * Ex fun d => Ex fun d_1 => X (ω d_1) (ω d)) ≤ (p - θ * z) ^ 2
    replace δ1 := sub_pos.2 δ1
    --> δ1 : 0 < 1 - δ
    refine le_of_mul_le_mul_left ?_ δ0
    --> ⊢ δ * ((1 - δ) * (p * p - l * Ex fun d => Ex fun d_1 => X (ω d_1) (ω d))) ≤ δ * (p - θ * z) ^ 2
    linear_combination δ * (1 - δ) * l * hz + sq_nonneg (δ * p - θ * z) + (1 - δ) * z ^ 2 * Real.sq_sqrt (mul_pos l0 δ0).le) rfl N
  --> u v : ℝ;  v0 : v ≥ 0;  uv : u + v * (p - θ * z) ≤ (1 - p + (p - θ * z)) ^ N
  --> k : ∀ (a : ℝ) (h : Ω → ℝ), (Ex fun x => pot ω o P x N a h) = u * a + v * Ex fun d => o (ω d) * h (ω d)
  have key (d) : ∀ n ≤ N, wait d n ≤ n ∧ ∀ a ≥ 0, ∀ h : Ω → ℝ, (∀ e, 0 ≤ h (ω e)) → exp (∑ i ∈ range n, if O d i = 0 ∨ wait d i = 0
      then 0 else pay d (wait d i - 1) i) * (if wait d n = 0 then a else h (ω (part d (wait d n - 1)))) ≤ pot ω o P d n a h := by
    intro n hn
    --> n : ℕ;  hn : n ≤ N
    induction n with
    --> hn : 0 ≤ N
    --> ⊢ wait d 0 ≤ 0 ∧ ∀ a ≥ 0, ∀ (h : Ω → ℝ), (∀ (e : Draw), 0 ≤ h (ω e)) → (exp (∑ i ∈ range 0, …) * if wait d 0 = 0 then a else h (ω (part d (wait d 0 - 1)))) ≤ pot ω o P d 0 a h
    | zero => simp [w0, pot]
    | succ n ih =>
      --> ih : n ≤ N → wait d n ≤ n ∧ ∀ a ≥ 0, ∀ (h : Ω → ℝ), (∀ (e : Draw), 0 ≤ h (ω e)) → (exp (∑ i ∈ range n, if O d i = 0 ∨ wait d i = 0 then 0 else pay d (wait d i - 1) i) * if wait d n = 0 then a else h (ω (part d (wait d n - 1)))) ≤ pot ω o P d n a h
      --> hn : n + 1 ≤ N
      --> ⊢ wait d (n + 1) ≤ n + 1 ∧ ∀ a ≥ 0, ∀ (h : Ω → ℝ), (∀ (e : Draw), 0 ≤ h (ω e)) → (exp (∑ i ∈ range (n + 1), …) * if wait d (n + 1) = 0 then a else h (ω (part d (wait d (n + 1) - 1)))) ≤ pot ω o P d (n + 1) a h
      obtain ⟨w, ih⟩ := ih (by omega)
      --> w : wait d n ≤ n
      --> ih : ∀ a ≥ 0, ∀ (h : Ω → ℝ), (∀ (e : Draw), 0 ≤ h (ω e)) → (exp (∑ i ∈ range n, if O d i = 0 ∨ wait d i = 0 then 0 else pay d (wait d i - 1) i) * if wait d n = 0 then a else h (ω (part d (wait d n - 1)))) ≤ pot ω o P d n a h
      simp only [w1, hO d n hn, pot, sum_range_succ, Real.exp_add]
      refine ⟨by split_ifs <;> omega, fun a a0 h h0 => ?_⟩
      --> a : ℝ;  a0 : a ≥ 0;  h : Ω → ℝ;  h0 : ∀ (e : Draw), 0 ≤ h (ω e)  ⊢ (long)
      grw [← ih a a0 h h0, ← ih _ (h0 _) (a * P · (ω (part d n))) fun _ => mul_nonneg a0 (P0 ..).le]
      swap; /-> ⊢ 0 ≤ 1 - o (ω (part d n)) -/ exact sub_nonneg.2 (o1 _)
      rcases e : ok (ω (part d n)) with _ | _ <;> by_cases k : wait d n = 0 <;> simp [o, e, k]
      --> e : ok (ω (part d n)) = n✝ + 1;  k : ¬wait d n = 0
      --> ⊢ exp (∑ i ∈ range n, …) * exp (pay d (wait d n - 1) n) * a ≤ exp (∑ i ∈ range n, if O d i = 0 ∨ wait d i = 0 then 0 else pay d (wait d i - 1) i) * (a * P (ω (part d (wait d n - 1))) (ω (part d n)))
      grw [hp _ _ (by omega) _ hn, Real.exp_log (P0 ..)]; /-> ⊢ … * … * a ≤ exp (∑ i ∈ range n, if O d i = 0 ∨ wait d i = 0 then 0 else pay d (wait d i - 1) i) * (a * P (ω (part d (wait d n - 1))) (ω (part d n))) -/ linarith only []
  have := pot_uses ω o P hω N
  --> this : ∀ (a : ℝ) (h : Ω → ℝ), Uses (fun x => True) (fun x => x < N) fun x => pot ω o P x N a h
  refine ⟨hf, (Ex_mono (g := fun d => exp (N * θ * z) * pot ω o P d N 1 fun _ => 1 - θ) fun d => ?_).trans ?_⟩
  --> d : Draw  ⊢ exp (f d) ≤ exp (↑N * θ * z) * pot ω o P d N 1 fun x => 1 - θ
  · grw [le, Real.exp_add, Real.exp_add, ← (key d N le_rfl).2 1 zero_le_one _ fun _ => θ1.le, apply_ite exp, Real.exp_log θ1, Real.exp_zero]
  --> ⊢ (Ex fun d => exp (↑N * θ * z) * pot ω o P d N 1 fun x => 1 - θ) ≤ 1
  grw [Ex_const_mul, k, Ex_mul_const, e, sp, mul_one, uv, show 1 - p + (p - θ * z) ≤ exp (-θ * z) by linarith only [Real.add_one_le_exp (-θ * z)]]
  --> ⊢ exp (↑N * θ * z) * exp (-θ * z) ^ N ≤ 1
  simp [← Real.exp_nat_mul, ← Real.exp_add, mul_assoc]
end
end Tr
end

section -- Z.T.Walk
keep_only … (374 numbers) 
/-! The chance that a walk follows a given torus, and the bet of one job. -/
namespace Tr
open Numerics Chance Prob Mir Finset
set_option maxHeartbeats 200000
noncomputable section
variable {j i t τ : ℕ} {d : Draw}
def half (d : Draw) (j i t : ℕ) : ℕ := Tjob.half d (Tn j) (Tp j 3) TN (J.whole j) (J.start d j) (J.both j) (J.move d j) (i + (Tp j 3 + 1) * t)
lemma half_zero (hi : i ≤ Tp j 3) : half d j i 0 = J.both j 0 (J.start d j (randint (part d i) 0 (24 * (CUM j) 65535))) :=
  (Tjob.half.eq_1 ..).trans (if_pos hi)
lemma half_succ (hi : i ≤ Tp j 3) : half d j i (t + 1) = J.move d j i (t + 1) (half d j i t) := by
  have := add_comm i _ ▸ digits (x := t + 1) (Nat.lt_add_one_of_le hi)
  --> this : (i + (Tp j 3 + 1) * (t + 1)) / (Tp j 3 + 1) = t + 1 ∧ (i + (Tp j 3 + 1) * (t + 1)) % (Tp j 3 + 1) = i
  rw [half, Tjob.half, this.1, this.2, mul_add_one, ← add_assoc, if_neg (by omega), Nat.sub_sub, Nat.add_sub_cancel, half]
lemma walk_eq : J.walk d j i t = half d j i (2 * t) / 4294967296 := rfl
def copies (e : Draw) : Draw := fun k => e (k.1.tail, k.2)
lemma part_copies : part (copies d) i = d := rfl
seal TA TF pick tot J.pick J.get J.start J.move J.walk Tget Tturn Tn half
lemma ok_eq (hi : i ≤ Tp j 3) : J.ok d j i = J.ok (copies (part d i)) j 0 := by
  have this (t) : half d j i t = half (copies (part d i)) j 0 t := by
    induction t with
    --> ⊢ half d j i 0 = half (copies (part d i)) j 0 0
    | zero => simp only [half_zero, hi, Nat.zero_le, J.start, pick_eq, ↓reduceIte, part_copies]
    --> ih : half d j i t = half (copies (part d i)) j 0 t
    --> ⊢ half d j i (t + 1) = half (copies (part d i)) j 0 (t + 1)
    | succ t ih => simp only [half_succ, hi, Nat.zero_le, J.move, pick_eq, ih, part_copies]
  unfold J.ok J.mass J.slack J.code J.old J.row
  simp only [walk_eq, this, part_copies]
lemma simple_walk (j i t) : Simple (J.walk · j i t) := by
  have this (o m i t s) : Simple (J.pick · j o m i t s) := by simp only [pick_eq]; /-> ⊢ Simple fun x => pick (Tjob.tab (Tk j) (Tn j) TN (Tp j 4) (Tp j 1) (Tp j 2)) m o (if t = 0 then s else randint (part x i) t (tot (Tjob.tab (Tk j) (Tn j) TN (Tp j 4) (Tp j 1) (Tp j 2)) m o)) -/ uses
  unfold J.walk
  --> ⊢ Simple fun x => Tjob.half x (Tn j) (Tp j 3) TN (J.whole j) (J.start x j) (J.both j) (J.move x j) (i + (Tp j 3 + 1) * (2 * t)) / 4294967296
  induction i + _ using Nat.strong_induction_on with | _ i ih
  --> ih : ∀ m < i, Simple fun x => Tjob.half x (Tn j) (Tp j 3) TN (J.whole j) (J.start x j) (J.both j) (J.move x j) m / 4294967296
  --> ⊢ Simple fun x => Tjob.half x (Tn j) (Tp j 3) TN (J.whole j) (J.start x j) (J.both j) (J.move x j) i / 4294967296
  simp only [Tjob.half.eq_1 _ _ _ _ _ _ _ _ i]
  --> ⊢ Simple fun x => (if i ≤ Tp j 3 then J.both j 0 (J.start x j (randint (part x i) 0 (24 * Tjob.cum (Tn j) TN (J.whole j) 65535))) else J.move x j (i % (Tp j 3 + 1)) (i / (Tp j 3 + 1)) (Tjob.half x (Tn j) (Tp j 3) TN (J.whole j) (J.start x j) (J.both j) (J.move x j) (i - Tp j 3 - 1))) / 4294967296
  have this (r) : Simple (J.start · j r) := by unfold J.start; uses
  have this (i t x) : Simple (J.move · j i t x) := by unfold J.move; uses
  uses
keep_only … (74 numbers)  in
lemma simple_job (j) : (∀ i, Simple (J.ok · j i)) ∧ Simple (Tjob · j) := by
  have this (i t x) : Simple (J.row · j i t x) := by uses [simple_walk]
  have this (i) : Simple (J.mass · j i) := by uses [simple_walk]
  have ok (i) : Simple (J.ok · j i) := by uses [simple_walk]
  have this (a b c) : Simple (J.line · j a b c) := by uses
  have this (a b l r e) : Simple (J.live · j a b l r e) := by uses
  have this (a b c) : Simple (J.span · j a b c) := by uses
  exact ⟨ok, by rw [J.eq]; /-> ⊢ Simple fun x => (fun d j => if Tjob.cum (Tn j) TN (J.whole j) 65535 = Tp j 5 ∧ ∑ i ∈ range (6561 * TN * (Tn j - 1)), J.over j i = 0 then 0 ⊓ (J.won d j j ⊓ J.won d j (j + 8)) else -Tq 7 1) x j -/ uses⟩
lemma Uses.copies {α : Type} {f : Draw → α} : Simple f → Simple fun e => f (copies e)
  | ⟨Q, _, h⟩ => ⟨Q.image fun q => ((q.1.1.tail, q.1.2), q.2), by rintro ⟨⟨_ | _, _⟩, _⟩ - <;> trivial,
    fun _ _ k => h _ _ fun q hq => k ((q.1.1.tail, q.1.2), q.2) (mem_image_of_mem _ hq)⟩
keep_only … (94 numbers)  in
lemma extend {A : Draw → Prop} {o w N : ℕ} (h : Uses (· < t) (· < 0) A) (le : o + w ≤ N) : ∃ B, Uses (· < t + 1) (· < 0) B ∧
    Pr A * (w / N) ≤ Pr B ∧ ∀ e, B e → A e ∧ ∃ r < w, randint e t N = o + r := by
  refine ⟨fun e => A e ∧ o ≤ randint e t N ∧ randint e t N < o + w, by uses, ?_, fun e k => ⟨k.1, randint e t N - o, by omega⟩⟩
  --> ⊢ Pr A * (↑w / ↑N) ≤ Pr fun e => A e ∧ o ≤ randint e t N ∧ randint e t N < o + w
  grw [Pr_and (· < t) (· < 0), ← le_Pr_randint t o w le fun _ => And.intro]
  --> ⊢ 0 ≤ Pr A
  exact Pr_nonneg
def loss (j t s : ℕ) : ℝ := (ahead j t s * TF (2 * (s / 32) + Tmir (Tk j) t) : ℕ) / ((Tp j (1 + Tmir (Tk j) t) + 1) * J.get j t 0 (s / 32) : ℕ)
def rate (j : ℕ) : ℝ := Tp j 4 / (24 * Tp j 5 : ℕ) * ∏ t ∈ range (Tn j - 1), (9834496 / (Tp j (1 + Tmir (Tk j) t) + 1 : ℕ) : ℝ)
abbrev Tor (j) [NeZero (Tn j)] := Ln j × Ln j × Ln j × Z3 × Ln j
def rows [NeZero (Tn j)] : Tor j → (Trip → Dom) → ℕ → ℕ
  | (x, y, u, τ, v), g, t => row τ (g (x.1 t)) (g (u.1 t)) (g (y.1 t)) (g (v.1 t))
namespace Fine
variable (h : Fine j)
include h
keep_only … (240 numbers)  in
lemma walks {a b c : ℕ → ℕ} (good : ∀ t, Good τ (a t) (b t) (c t))
    (next : ∀ t, (a (t + 1), b (t + 1)) = if Tmir (Tk j) t = 0 then (b t, c t) else (c t, b t)) (ht : t < Tn j) :
    ∃ (A : _) (N : ℕ) (S : ℝ), Uses (· < t) (· < 0) A ∧ 0 ≤ S ∧ S ≤ 1 ∧
    N / (24 * Tp j 5 : ℕ) * ∏ u ∈ range t, (Twt (Tmir (Tk j) u) (b u) (c u) / (Tp j (1 + Tmir (Tk j) u) + 1 : ℕ) : ℝ) ≤ Pr A * S ∧
    (∀ d, ∀ i ≤ Tp j 3, A (part d i) → ∏ u ∈ range t, loss j u (J.walk d j i u) = S ∧ ∀ u < t, St τ (J.walk d j i u) (b u) (c u)) ∧
    if t + 1 = Tn j then N = Tp j 4 else ∃ s o, St τ s (b t) (c t) ∧ o + J.get j t 0 (s / 32) ≤ N ∧
      ∀ d, ∀ i ≤ Tp j 3, A (part d i) → ∀ r < J.get j t 0 (s / 32), randint (part d i) t N = o + r → half d j i (2 * t) = J.both j t s := by
  induction t with
  | zero =>
    --> ht : 0 < Tn j  ⊢ (long)
    obtain ⟨s, o, st, le, k⟩ := h.start (good 0).2 (good 0).3
    --> s o : ℕ;  st : St τ s (b 0) (c 0);  le : o + J.get j 0 0 (s / 32) ≤ 24 * Tp j 5
    --> k : ∀ (d : Draw), ∀ r < J.get j 0 0 (s / 32), J.start d j (o + r) = s  ⊢ (long)
    simp only [if_neg (Nat.ne_of_lt h.two_le)]
    exact ⟨fun _ => True, _, 1, by uses, by simp, le_rfl, by simp [div_self_le_one], by simp, s, o, st, le,
      fun d i hi _ r hr e => by rw [half_zero hi, h.cum, e, k d r hr]⟩
  | succ t ih =>
    --> ht : t + 1 < Tn j  ⊢ (long)
    obtain ⟨A, N, S, u, S0, S1, p, k, ih⟩ := ih (by omega)
    --> A : Draw → Prop;  N : ℕ;  S : ℝ;  u : Uses (fun x => x < t) (fun x => x < 0) A;  S0 : 0 ≤ S
    --> S1 : S ≤ 1
    --> p : ↑N / ↑(24 * Tp j 5) * ∏ u ∈ range t, ↑(Twt (Tmir (Tk j) u) (b u) (c u)) / ↑(Tp j (1 + Tmir (Tk j) u) + 1) ≤ Pr A * S
    --> k : ∀ (d : Draw), ∀ i ≤ Tp j 3, A (part d i) → ∏ u ∈ range t, loss j u (J.walk d j i u) = S ∧ ∀ u < t, St τ (J.walk d j i u) (b u) (c u)
    --> ih : if t + 1 = Tn j then N = Tp j 4 else ∃ s o, St τ s (b t) (c t) ∧ o + J.get j t 0 (s / 32) ≤ N ∧ ∀ (d : Draw), ∀ i ≤ Tp j 3, A (part d i) → ∀ r < J.get j t 0 (s / 32), randint (part d i) t N = o + r → half d j i (2 * t) = J.both j t s
    --> ⊢ (long)
    obtain ⟨s, o, st, le, hs⟩ := (if_pos ht.ne).mp ((ite_not ..).mpr ih)
    --> s o : ℕ;  st : St τ s (b t) (c t);  le : o + J.get j t 0 (s / 32) ≤ N
    --> hs : ∀ (d : Draw), ∀ i ≤ Tp j 3, A (part d i) → ∀ r < J.get j t 0 (s / 32), randint (part d i) t N = o + r → half d j i (2 * t) = J.both j t s
    --> ⊢ (long)
    obtain ⟨B, u, q, hB⟩ := extend u le
    --> B : Draw → Prop;  u : Uses (fun x => x < t + 1) (fun x => x < 0) B
    --> q : Pr A * (↑(J.get j t 0 (s / 32)) / ↑N) ≤ Pr B
    --> hB : ∀ (e : Draw), B e → A e ∧ ∃ r < J.get j t 0 (s / 32), randint e t N = o + r  ⊢ (long)
    have turn : St τ (Tturn (Tmir (Tk j) t) s) (b (t + 1)) (a (t + 1)) := by
      specialize next t
      --> next : (a (t + 1), b (t + 1)) = if Tmir (Tk j) t = 0 then (b t, c t) else (c t, b t)
      split_ifs at next with e <;> rw [Prod.mk_inj] at next <;> simp only [next]
      --> e : Tmir (Tk j) t = 0;  next : a (t + 1) = b t ∧ b (t + 1) = c t
      --> ⊢ St τ (Tturn (Tmir (Tk j) t) s) (c t) (b t)
      exacts [e ▸ st.turn h.1, by rwa [Tturn, if_neg e]]
    replace hs (d i hi) (k : B (part d i)) := (hB _ k).2.elim fun r e => hs d i hi (hB _ k).1 r e.1 e.2
    --> hs : ∀ (d : Draw), ∀ i ≤ Tp j 3, B (part d i) → half d j i (2 * t) = J.both j t s  ⊢ (long)
    simp only [J.both, st.size h.1, if_false, Nat.mod_eq_of_lt (turn.size h.1).2] at hs
    --> hs : ∀ (d : Draw), ∀ i ≤ Tp j 3, B (part d i) → half d j i (2 * t) = 4294967296 * s + Tturn (Tmir (Tk j) t) s
    --> ⊢ (long)
    have l := (Nat.cast_le (α := ℝ)).2 (h.le_get ht st turn.blk)
    --> l : ↑(ahead j t s * TF (2 * (s / 32) + Tmir (Tk j) t)) ≤ ↑((Tp j (1 + Tmir (Tk j) t) + 1) * J.get j t 0 (s / 32))
    --> ⊢ (long)
    have l0 : 0 ≤ loss j t s := by unfold loss; /-> ⊢ 0 ≤ ↑(ahead j t s * TF (2 * (s / 32) + Tmir (Tk j) t)) / ↑((Tp j (1 + Tmir (Tk j) t) + 1) * J.get j t 0 (s / 32)) -/ positivity
    refine ⟨B, ahead j t s, S * loss j t s, u, by positivity, mul_le_one₀ S1 l0 (div_le_one_of_le₀ l (Nat.cast_nonneg _)), ?_, fun d i hi b => ?_, ?_⟩
    --> ⊢ ↑(ahead j t s) / ↑(24 * Tp j 5) * ∏ u ∈ range (t + 1), … ≤ Pr B * (S * loss j t s)
    · have this {a b : ℕ} (h : (a : ℝ) ≤ b) : (a / b * b : ℝ) = a := div_mul_cancel_of_imp fun e => (e ▸ h).antisymm a.cast_nonneg
      grw [← q, mul_mul_mul_comm, ← p, prod_range_succ, st.weight h.1 (mir_lt ..)]
      --> ⊢ ↑(ahead j t s) / ↑(24 * Tp j 5) * ((∏ x ∈ range t, ↑(Twt (Tmir (Tk j) x) (b x) (c x)) / ↑(Tp j (1 + Tmir (Tk j) x) + 1)) * (↑(TF (2 * (s / 32) + Tmir (Tk j) t)) / ↑(Tp j (1 + Tmir (Tk j) t) + 1))) ≤ (↑N / ↑(24 * Tp j 5) * ∏ u ∈ range t, …) * (↑(J.get j t 0 (s / 32)) / ↑N * loss j t s)
      have e := this l
      --> e : ↑(ahead j t s * TF (2 * (s / 32) + Tmir (Tk j) t)) / ↑((Tp j (1 + Tmir (Tk j) t) + 1) * J.get j t 0 (s / 32)) * ↑((Tp j (1 + Tmir (Tk j) t) + 1) * J.get j t 0 (s / 32)) = ↑(ahead j t s * TF (2 * (s / 32) + Tmir (Tk j) t))
      rw [← loss, Nat.cast_mul, Nat.cast_mul, ← this (Nat.cast_le.2 (le_of_add_le_right le)), mul_left_comm, ← eq_inv_mul_iff_mul_eq₀ (by positivity), eq_comm] at e
      --> e : (↑(Tp j (1 + Tmir (Tk j) t) + 1))⁻¹ * (↑(ahead j t s) * ↑(TF (2 * (s / 32) + Tmir (Tk j) t))) = loss j t s * (↑(J.get j t 0 (s / 32)) / ↑N * ↑N)
      linear_combination (∏ u ∈ range t, (Twt (Tmir (Tk j) u) (b u) (c u) / (Tp j (1 + Tmir (Tk j) u) + 1 : ℕ) : ℝ)) / (24 * Tp j 5 : ℕ) * e
    --> good : ∀ (t : ℕ), Good τ (a t) (b✝ t) (c t)
    --> next : ∀ (t : ℕ), (a (t + 1), b✝ (t + 1)) = if Tmir (Tk j) t = 0 then (b✝ t, c t) else (c t, b✝ t)
    --> p : ↑N / ↑(24 * Tp j 5) * ∏ u ∈ range t, ↑(Twt (Tmir (Tk j) u) (b✝ u) (c u)) / ↑(Tp j (1 + Tmir (Tk j) u) + 1) ≤ Pr A * S
    --> k : ∀ (d : Draw), ∀ i ≤ Tp j 3, A (part d i) → … ∧ ∀ u < t, St τ (J.walk d j i u) (b✝ u) (c u)
    --> ih : if t + 1 = Tn j then N = Tp j 4 else ∃ s o, St τ s (b✝ t) (c t) ∧ …;  st : St τ s (b✝ t) (c t)
    --> turn : St τ (Tturn (Tmir (Tk j) t) s) (b✝ (t + 1)) (a (t + 1));  d : Draw;  i : ℕ;  hi : i ≤ Tp j 3
    --> b : B (part d i)
    --> ⊢ ∏ u ∈ range (t + 1), loss j u (J.walk d j i u) = S * loss j t s ∧ ∀ u < t + 1, St τ (J.walk d j i u) (b✝ u) (c u)
    · obtain ⟨e, k⟩ := k d i hi (hB _ b).1
      --> e : ∏ u ∈ range t, loss j u (J.walk d j i u) = S;  k : ∀ u < t, St τ (J.walk d j i u) (b✝ u) (c u)
      rw [prod_range_succ, e, Nat.forall_lt_succ_right, walk_eq, hs d i hi b, (digits (turn.size h.1).2).1]
      --> ⊢ S * loss j t s = S * loss j t s ∧ (∀ m < t, St τ (J.walk d j i m) (b✝ m) (c m)) ∧ St τ s (b✝ t) (c t)
      exact ⟨rfl, k, st⟩
    --> ⊢ if t + 1 + 1 = Tn j then ahead j t s = Tp j 4 else ∃ s_1 o, St τ s_1 (b (t + 1)) (c (t + 1)) ∧ o + J.get j (t + 1) 0 (s_1 / 32) ≤ ahead j t s ∧ ∀ (d : Draw), ∀ i ≤ Tp j 3, B (part d i) → ∀ r < J.get j (t + 1) 0 (s_1 / 32), randint (part d i) (t + 1) (ahead j t s) = o + r → half d j i (2 * (t + 1)) = J.both j (t + 1) s_1
    rw [ahead]
    split_ifs; /-> h✝ : t + 1 + 1 = Tn j  ⊢ Tp j 4 = Tp j 4 -/ rfl
    --> h✝ : ¬t + 1 + 1 = Tn j
    --> ⊢ ∃ s_1 o, St τ s_1 (b (t + 1)) (c (t + 1)) ∧ o + J.get j (t + 1) 0 (s_1 / 32) ≤ J.get j (t + 1) 4374 (Tturn (Tmir (Tk j) t) s / 32) ∧ ∀ (d : Draw), ∀ i ≤ Tp j 3, B (part d i) → ∀ r < J.get j (t + 1) 0 (s_1 / 32), randint (part d i) (t + 1) (J.get j (t + 1) 4374 (Tturn (Tmir (Tk j) t) s / 32)) = o + r → …
    obtain ⟨s, o, st, le, k⟩ := h.step t (good _) turn
    --> st✝ : St τ s✝ (b t) (c t);  le✝ : o✝ + J.get j t 0 (s✝ / 32) ≤ N
    --> q : Pr A * (↑(J.get j t 0 (s✝ / 32)) / ↑N) ≤ Pr B
    --> hB : ∀ (e : Draw), B e → A e ∧ ∃ r < J.get j t 0 (s✝ / 32), randint e t N = o✝ + r
    --> turn : St τ (Tturn (Tmir (Tk j) t) s✝) (b (t + 1)) (a (t + 1))
    --> hs : ∀ (d : Draw), ∀ i ≤ Tp j 3, B (part d i) → half d j i (2 * t) = 4294967296 * s✝ + Tturn (Tmir (Tk j) t) s✝
    --> l : ↑(ahead j t s✝ * TF (2 * (s✝ / 32) + Tmir (Tk j) t)) ≤ ↑((Tp j (1 + Tmir (Tk j) t) + 1) * J.get j t 0 (s✝ / 32))
    --> l0 : 0 ≤ loss j t s✝;  st : St τ s (b (t + 1)) (c (t + 1))
    --> le : o + J.get j (t + 1) 0 (s / 32) ≤ J.get j (t + 1) 4374 (Tturn (Tmir (Tk j) t) s✝ / 32)
    --> k : ∀ (d : Draw) (i z r : ℕ), r < J.get j (t + 1) 0 (s / 32) → randint (part d i) (t + 1) (J.get j (t + 1) 4374 (Tturn (Tmir (Tk j) t) s✝ / 32)) = o + r → J.move d j i (2 * t + 2) (J.move d j i (2 * t + 1) (4294967296 * z + Tturn (Tmir (Tk j) t) s✝)) = J.both j (t + 1) s
    --> ⊢ ∃ s o, St τ s (b (t + 1)) (c (t + 1)) ∧ o + J.get j (t + 1) 0 (s / 32) ≤ J.get j (t + 1) 4374 (Tturn (Tmir (Tk j) t) s✝ / 32) ∧ ∀ (d : Draw), ∀ i ≤ Tp j 3, B (part d i) → ∀ r < J.get j (t + 1) 0 (s / 32), randint (part d i) (t + 1) (J.get j (t + 1) 4374 (Tturn (Tmir (Tk j) t) s✝ / 32)) = o + r → half d j i (2 * (t + 1)) = J.both j (t + 1) s
    exact ⟨s, o, st, le, fun d i hi b r hr e => by rw [mul_add_one, half_succ hi, half_succ hi, hs d i hi b, k d i _ r hr e]⟩
variable [NeZero (Tn j)]
keep_only … (263 numbers)  in
lemma law (T : Tor j) : ∃ A, Simple A ∧ ∃ m ≥ 0, rate j * (face T.1 T.2.2.1 T.2.1 * (face T.1 T.2.2.2.2 (T.2.2.2.1 +ᵥ T.2.1) * gain T.1)) ≤ Pr A * m ∧
    ∀ d, ∀ i ≤ Tp j 3, A (part d i) → J.ok d j i = 1 ∧ max (Tq j 4) (J.mass d j i) = m ∧ Ends d i T.1 T.2.1 ∧
      ∀ t < Tn j, J.old d j i t = rows T (·.1) t ∧ J.row d j i t 0 = rows T (·.2.1) t ∧ J.row d j i t 1 = rows T (·.2.2) t := by
  obtain ⟨x, y, u, τ, v⟩ := T
  --> x y u : Ln j;  τ : Z3;  v : Ln j  ⊢ (long)
  by_cases k : ∀ t, Mid (x.1 t) (u.1 t) (y.1 t) ∧ Mid (x.1 t) (v.1 t) ((τ +ᵥ y).1 t)
  swap
  --> k : ¬∀ (t : ZMod (Tn j)), Mid (↑x t) (↑u t) (↑y t) ∧ Mid (↑x t) (↑v t) (↑(τ +ᵥ y) t)  ⊢ (long)
  · refine ⟨fun _ => False, by uses, 0, le_rfl, ?_, nofun⟩
    --> ⊢ rate j * (face (x, y, u, τ, v).1 (x, y, u, τ, v).2.2.1 (x, y, u, τ, v).2.1 * (face (x, y, u, τ, v).1 (x, y, u, τ, v).2.2.2.2 ((x, y, u, τ, v).2.2.2.1 +ᵥ (x, y, u, τ, v).2.1) * gain (x, y, u, τ, v).1)) ≤ (Pr fun x => False) * 0
    simp only [← mul_assoc (face ..)]
    --> ⊢ rate j * (face x u y * face x v (τ +ᵥ y) * gain x) ≤ (Pr fun x => False) * 0
    simp only [face, prod_mul_distrib, prod_ind]
    --> ⊢ rate j * ((ind (∀ (i : ZMod (Tn j)), Mid (↑x i) (↑u i) (↑y i)) * ∏ x_1, ↑(wt j x_1.val (↑x x_1).2 (↑u x_1).2 (↑y x_1).2) / 3136) * (ind (∀ (i : ZMod (Tn j)), Mid (↑x i) (↑v i) (↑(τ +ᵥ y) i)) * ∏ x_1, ↑(wt j x_1.val (↑x x_1).2 (↑v x_1).2 (↑(τ +ᵥ y) x_1).2) / 3136) * gain x) ≤ (Pr fun x => False) * 0
    obtain k | k := not_and_or.1 (forall_and.not.1 k) <;> simp only [ind_eq_zero.2 k, zero_mul, mul_zero, le_rfl]
  --> k : ∀ (t : ZMod (Tn j)), Mid (↑x t) (↑u t) (↑y t) ∧ Mid (↑x t) (↑v t) (↑(τ +ᵥ y) t)  ⊢ (long)
  let R := rows (x, y, u, τ, v)
  have good (t : ℕ) : Good τ.val (R (·.1) t) (R (·.2.1) t) (R (·.2.2) t) := row_good (k t).1 (k t).2
  have next (t) : (R (·.1) (t + 1), R (·.2.1) (t + 1)) = if Tmir (Tk j) t = 0 then (R (·.2.1) t, R (·.2.2) t) else (R (·.2.2) t, R (·.2.1) t) := by
    have this (x : Ln j) := Prod.ext_iff.1 (x.2 t)
    --> this : ∀ (x : Ln j), ((↑x (↑t + 1)).1, (↑x (↑t + 1)).2.1).1 = (if Tk j ∣ (↑t).val + 0 then (↑x ↑t).2.swap else (↑x ↑t).2).1 ∧ ((↑x (↑t + 1)).1, (↑x (↑t + 1)).2.1).2 = (if Tk j ∣ (↑t).val + 0 then (↑x ↑t).2.swap else (↑x ↑t).2).2
    dsimp only at this
    --> this : ∀ (x : Ln j), (↑x (↑t + 1)).1 = … ∧ (↑x (↑t + 1)).2.1 = …
    simp only [R, rows, Nat.cast_succ, this, ZMod.val_natCast, add_zero, Nat.dvd_iff_mod_eq_zero, Nat.mod_mod_of_dvd _ ⟨_, Tn.eq_1 j⟩, Tmir]
    by_cases e : t % Tk j = 0 <;> simp only [e] <;> rfl
  have n2 := h.two_le
  --> n2 : 2 ≤ Tn j  ⊢ (long)
  obtain ⟨A, N, S, hA, S0, S1, p, w, e⟩ := h.walks good next (t := Tn j - 1) (by omega)
  --> A : Draw → Prop;  N : ℕ;  S : ℝ;  hA : Uses (fun x => x < Tn j - 1) (fun x => x < 0) A;  S0 : 0 ≤ S
  --> S1 : S ≤ 1
  --> p : ↑N / ↑(24 * Tp j 5) * ∏ u ∈ range (Tn j - 1), ↑(Twt (Tmir (Tk j) u) (R (fun x => x.2.1) u) (R (fun x => x.2.2) u)) / ↑(Tp j (1 + Tmir (Tk j) u) + 1) ≤ Pr A * S
  --> w : ∀ (d : Draw), ∀ i ≤ Tp j 3, A (part d i) → ∏ u ∈ range (Tn j - 1), loss j u (J.walk d j i u) = S ∧ ∀ u < Tn j - 1, St (ZMod.val τ) (J.walk d j i u) (R (fun x => x.2.1) u) (R (fun x => x.2.2) u)
  --> e : if Tn j - 1 + 1 = Tn j then N = Tp j 4 else ∃ s o, St (ZMod.val τ) s (R (fun x => x.2.1) (Tn j - 1)) (R (fun x => x.2.2) (Tn j - 1)) ∧ o + J.get j (Tn j - 1) 0 (s / 32) ≤ N ∧ ∀ (d : Draw), ∀ i ≤ Tp j 3, A (part d i) → ∀ r < J.get j (Tn j - 1) 0 (s / 32), randint (part d i) (Tn j - 1) N = o + r → half d j i (2 * (Tn j - 1)) = J.both j (Tn j - 1) s
  --> ⊢ (long)
  rw [if_pos (by omega)] at e
  --> e : N = Tp j 4  ⊢ (long)
  obtain ⟨q0, q1, -⟩ := (flag (h.sane j h.lt)).2.2.2.2.2.2
  --> q0 : 0 < Tq j 4;  q1 : Tq j 4 ≤ 1  ⊢ (long)
  have g0 : 0 < gain x := Real.exp_pos _
  let m := max (Tq j 4) (S * gain x)
  have m0 : 0 < m := by positivity
  obtain ⟨B, hB, q, b⟩ := extend (o := 0) (w := ⌈1048576 * (S * gain x / m)⌉₊) (N := 1048576) hA (by simp [div_le_one m0, m])
  --> B : Draw → Prop;  hB : Uses (fun x => x < Tn j - 1 + 1) (fun x => x < 0) B
  --> q : Pr A * (↑⌈1048576 * (S * gain x / m)⌉₊ / ↑1048576) ≤ Pr B
  --> b : ∀ (e : Draw), B e → A e ∧ ∃ r < ⌈1048576 * (S * gain x / m)⌉₊, randint e (Tn j - 1) 1048576 = 0 + r
  --> ⊢ (long)
  refine ⟨B, hB.simple, m, m0.le, ?_, fun d i hi k => ?_⟩
  --> ⊢ rate j * (face (x, y, u, τ, v).1 (x, y, u, τ, v).2.2.1 (x, y, u, τ, v).2.1 * (face (x, y, u, τ, v).1 (x, y, u, τ, v).2.2.2.2 ((x, y, u, τ, v).2.2.2.1 +ᵥ (x, y, u, τ, v).2.1) * gain (x, y, u, τ, v).1)) ≤ Pr B * m
  · have := @Pr_nonneg A
    --> this : 0 ≤ Pr A
    grw [← q, ← Nat.le_ceil, ← mul_assoc (face ..), ← mul_assoc]
    --> ⊢ rate j * (… * …) * gain (x, y, u, τ, v).1 ≤ Pr A * (1048576 * (S * gain x / m) / ↑1048576) * m
    refine (mul_le_mul_of_nonneg_right (le_trans ?_ p) g0.le).trans_eq (by field)
    --> ⊢ … ≤ ↑N / ↑(24 * Tp j 5) * ∏ u ∈ range (Tn j - 1), ↑(Twt (Tmir (Tk j) u) (R (fun x => x.2.1) u) (R (fun x => x.2.2) u)) / ↑(Tp j (1 + Tmir (Tk j) u) + 1)
    simp only [face, ind_pos (k _).1, ind_pos (k _).2, one_mul]
    --> ⊢ rate j * ((∏ x_1, ↑(wt j x_1.val (↑x x_1).2 (↑u x_1).2 (↑y x_1).2) / 3136) * ∏ x_1, ↑(wt j x_1.val (↑x x_1).2 (↑v x_1).2 (↑(τ +ᵥ y) x_1).2) / 3136) ≤ …
    rw [rate, e, mul_assoc, ← prod_mul_distrib, prod_zmod, ← congrArg range (Nat.sub_one_add_one (NeZero.ne (Tn j))),
      prod_range_succ, ZMod.val_natCast_of_lt (by omega), wt, wt, if_pos (by omega), if_pos (by omega), Nat.cast_ofNat, div_self (by norm_num),
      mul_one, mul_one, ← prod_mul_distrib]
    --> ⊢ ↑(Tp j 4) / ↑(24 * Tp j 5) * ∏ x_1 ∈ range (Tn j - 1), 9834496 / ↑(Tp j (1 + Tmir (Tk j) x_1) + 1) * (↑(wt j (↑x_1).val (↑x ↑x_1).2 (↑u ↑x_1).2 (↑y ↑x_1).2) / 3136 * (↑(wt j (↑x_1).val (↑x ↑x_1).2 (↑v ↑x_1).2 (↑(τ +ᵥ y) ↑x_1).2) / 3136)) ≤ ↑(Tp j 4) / ↑(24 * Tp j 5) * …
    refine (congrArg _ (prod_congr rfl fun t k => ?_)).le
    --> t : ℕ;  k : t ∈ range (Tn j - 1)
    --> ⊢ 9834496 / ↑(Tp j (1 + Tmir (Tk j) t) + 1) * (↑(wt j (↑t).val (↑x ↑t).2 (↑u ↑t).2 (↑y ↑t).2) / 3136 * (↑(wt j (↑t).val (↑x ↑t).2 (↑v ↑t).2 (↑(τ +ᵥ y) ↑t).2) / 3136)) = ↑(Twt (Tmir (Tk j) t) (R (fun x => x.2.1) t) (R (fun x => x.2.2) t)) / ↑(Tp j (1 + Tmir (Tk j) t) + 1)
    replace k : t < Tn j ∧ t + 1 ≠ Tn j := by rw [mem_range] at k; /-> k : t < Tn j - 1 -/ omega
    simp only [R, rows, row_weight τ _ _ _ _ (mir_lt ..), ZMod.val_natCast_of_lt k.1, wt, if_neg k.2, Nat.cast_mul, line_vadd, Prod.vadd_snd]; /-> ⊢ … * (↑(TW (Tmir (Tk j) t) (pc (↑x ↑t).2) (pc (↑u ↑t).2) (pc (↑y ↑t).2)) / 3136 * (↑(TW (Tmir (Tk j) t) (pc (↑x ↑t).2) (pc (↑v ↑t).2) (pc (τ +ᵥ (↑y ↑t).2))) / 3136)) = ↑(TW (Tmir (Tk j) t) (pc (↑x ↑t).2) (pc (↑u ↑t).2) (pc (↑y ↑t).2)) * ↑(TW (Tmir (Tk j) t) (pc (↑x ↑t).2) (pc (↑v ↑t).2) (pc (τ +ᵥ (↑y ↑t).2))) / ↑(Tp j (1 + Tmir (Tk j) t) + 1) -/ ring
  --> d : Draw;  i : ℕ;  hi : i ≤ Tp j 3;  k : B (part d i)
  --> ⊢ J.ok d j i = 1 ∧ max (Tq j 4) (J.mass d j i) = m ∧ Ends d i (x, y, u, τ, v).1 (x, y, u, τ, v).2.1 ∧ ∀ t < Tn j, J.old d j i t = rows (x, y, u, τ, v) (fun x => x.1) t ∧ J.row d j i t 0 = rows (x, y, u, τ, v) (fun x => x.2.1) t ∧ J.row d j i t 1 = rows (x, y, u, τ, v) (fun x => x.2.2) t
  obtain ⟨k, r, hr, er⟩ := b _ k
  --> k : A (part d i);  r : ℕ;  hr : r < ⌈1048576 * (S * gain x / m)⌉₊
  --> er : randint (part d i) (Tn j - 1) 1048576 = 0 + r
  obtain ⟨sl, st⟩ := w d i hi k
  --> sl : ∏ u ∈ range (Tn j - 1), loss j u (J.walk d j i u) = S
  --> st : ∀ u < Tn j - 1, St (ZMod.val τ) (J.walk d j i u) (R (fun x => x.2.1) u) (R (fun x => x.2.2) u)
  have r1 (t) (ht : t < Tn j) (e) (he : e < 2) : J.row d j i t e = if e = 0 then R (·.2.1) t else R (·.2.2) t := by
    rw [J.row]
    --> ⊢ (if t + 1 < Tn j then Tget (J.walk d j i t) e else if e = 1 then Tget (J.walk d j i 0) 0 else Tget (J.walk d j i (t - 1)) (1 - Tmir (Tk j) (t - 1))) = …
    split; /-> h✝ : t + 1 < Tn j  ⊢ Tget (J.walk d j i t) e = if e = 0 then R (fun x => x.2.1) t else R (fun x => x.2.2) t -/ exact (st t (by omega)).get h.1 e
    --> h✝ : ¬t + 1 < Tn j  ⊢ (if e = 1 then Tget (J.walk d j i 0) 0 else …) = …
    interval_cases e
    --> he : 0 < 2
    --> ⊢ (if 0 = 1 then Tget (J.walk d j i 0) 0 else …) = if 0 = 0 then R (fun x => x.2.1) t else R (fun x => x.2.2) t
    · have := congrArg Prod.snd (next (t - 1))
      --> this : (R (fun x => x.1) (t - 1 + 1), R (fun x => x.2.1) (t - 1 + 1)).2 = (if Tmir (Tk j) (t - 1) = 0 then (R (fun x => x.2.1) (t - 1), R (fun x => x.2.2) (t - 1)) else (R (fun x => x.2.2) (t - 1), R (fun x => x.2.1) (t - 1))).2
      rw [Nat.sub_add_cancel (by omega)] at this
      --> this : (R (fun x => x.1) t, R (fun x => x.2.1) t).2 = …
      refine ((st _ (by omega)).get h.1 _).trans (.trans ?_ this.symm)
      --> ⊢ (if 1 - Tmir (Tk j) (t - 1) = 0 then R (fun x => x.2.1) (t - 1) else R (fun x => x.2.2) (t - 1)) = (if Tmir (Tk j) (t - 1) = 0 then (R (fun x => x.2.1) (t - 1), R (fun x => x.2.2) (t - 1)) else (R (fun x => x.2.2) (t - 1), R (fun x => x.2.1) (t - 1))).2
      have := mir_lt (Tk j) (t - 1)
      --> this : Tmir (Tk j) (t - 1) < 2
      interval_cases Tmir (Tk j) (t - 1) <;> rfl
    --> he : 1 < 2
    --> ⊢ (if 1 = 1 then Tget (J.walk d j i 0) 0 else …) = if 1 = 0 then R (fun x => x.2.1) t else R (fun x => x.2.2) t
    have e : t + 1 = Tn j := by omega
    have := congrArg Prod.snd (next t)
    --> this : (R (fun x => x.1) (t + 1), R (fun x => x.2.1) (t + 1)).2 = (if Tmir (Tk j) t = 0 then (R (fun x => x.2.1) t, R (fun x => x.2.2) t) else (R (fun x => x.2.2) t, R (fun x => x.2.1) t)).2
    rw [e, if_pos (last_mir h.lt e)] at this
    --> this : (R (fun x => x.1) (Tn j), R (fun x => x.2.1) (Tn j)).2 = (R (fun x => x.2.1) t, R (fun x => x.2.2) t).2
    exact ((st 0 (by omega)).get h.1 0).trans (.trans (by simp only [R, rows, ZMod.natCast_self, Nat.cast_zero, if_true]) this)
  have r (t) (ht : t < Tn j) : J.old d j i t = R (·.1) t ∧ J.row d j i t 0 = R (·.2.1) t ∧ J.row d j i t 1 = R (·.2.2) t := by
    refine ⟨(r1 _ (Nat.mod_lt _ ht.pos) _ (mir_lt ..)).trans (((congrArg Prod.fst (next _)).trans (apply_ite ..)).symm.trans ?_),
      r1 t ht 0 two_pos, r1 t ht 1 one_lt_two⟩
    --> ⊢ (R (fun x => x.1) ((t + Tn j - 1) % Tn j + 1), R (fun x => x.2.1) ((t + Tn j - 1) % Tn j + 1)).1 = R (fun x => x.1) t
    simp only [R, rows, Nat.cast_add, ZMod.natCast_mod, Nat.cast_sub (show 1 ≤ t + Tn j by omega), ZMod.natCast_self, add_zero, sub_add_cancel]
  have f (g t) : Face (R g t) 0 _ _ _ := (row_eq ..).2.1
  --> f : ∀ (g : Trip → Dom) (t : ℕ), Face (R g t) 0 (g (↑x ↑t)) (g (↑u ↑t)) (g (↑y ↑t))
  have mass : J.mass d j i = S * gain x := by
    refine congrArg₂ (· * ·) ((congrArg _ sl).trans (min_eq_right S1)) (congrArg₂ (Tclip j) (x' := column x) (y' := column (mirror x)) ?_ ?_) <;>
      refine sum_congr rfl fun t k => ?_ <;> simp [r _ (mem_range.1 k), r 0 (by omega), f _ _ _, ZMod.val_add, mirror, turn, add_comm]
  refine ⟨if_pos ⟨((st 0 (by omega)).size h.1).1, ?_⟩, congrArg _ mass, fun t ht s => ?_, r⟩
  --> t : ℕ;  ht : t < Tn j;  s : ℕ
  --> ⊢ J.trip d j i t 0 s = tc (↑(↑s +ᵥ (x, y, u, τ, v).1) ↑t) ∧ J.trip d j i t 4 s = tc (↑(↑s +ᵥ (x, y, u, τ, v).2.1) ↑t)
  · simp only [J.trip, r t ht, (f _ _).dom]; /-> ⊢ 81 * dc (↑s +ᵥ (↑x ↑t).1) + (9 * dc (↑s +ᵥ (↑x ↑t).2.1) + dc (↑s +ᵥ (↑x ↑t).2.2)) = tc (↑(↑s +ᵥ x) ↑t) ∧ 81 * dc (↑s +ᵥ (↑y ↑t).1) + (9 * dc (↑s +ᵥ (↑y ↑t).2.1) + dc (↑s +ᵥ (↑y ↑t).2.2)) = tc (↑(↑s +ᵥ y) ↑t) -/ exact ⟨rfl, rfl⟩
  --> ⊢ Tfit (J.old d j i 0) (J.row d j i 0 0) (J.row d j i 0 1) = 1 ∧ Tfit (J.old d j i (Tn j - 1)) (J.row d j i (Tn j - 1) 0) (J.row d j i (Tn j - 1) 1) = 1 ∧ ↑(randint (part d i) (Tn j - 1) 1048576) * Tq j 4 < 1048577 * J.mass d j i
  · simp only [r 0 (by omega), r (Tn j - 1) (by omega), (good _).fit, true_and, er, mass, zero_add]
    --> ⊢ ↑r✝ * Tq j 4 < 1048577 * (S * gain x)
    rw [Nat.lt_ceil, ← mul_div_assoc, lt_div_iff₀ m0] at hr
    --> hr : ↑r✝ * m < 1048576 * (S * gain x)
    exact lt_of_le_of_lt (by gcongr; exact le_max_left ..) (hr.trans_le (by gcongr; /-> ⊢ 1048576 ≤ 1048577 -/ norm_num))
keep_only … (246 numbers)  in
theorem fair {y β} (hβ : β = j ∨ β = j + 8) (hy : (√3 * Real.exp (-Tq j 0) * Tkappa ^ (8 * Tn j) * y) ^ 2 ≤ stat j) : Fair fun d => Tjob d j + Ta j β * (y - Tq β 3) := by
  obtain ⟨q0, q1, l0, l1, δ0, δ1, -, μ0, μ1, -, -, -, -, -, s⟩ := (flag (h.sane j h.lt)).2.2.2.2.2.2
  --> q0 : 0 < Tq j 4;  q1 : Tq j 4 ≤ 1;  l0 : 0 < Tq j 1;  l1 : Tq j 1 < 1;  δ0 : 0 < Tq j 2
  --> δ1 : Tq j 2 < 1;  μ0 : 0 ≤ Tq 7 0;  μ1 : 0 ≤ 1 - Tq 7 0
  --> s : 0 < Tq (j + 8) 1 ∧ Tq (j + 8) 1 < 1 ∧ 0 < Tq (j + 8) 2 ∧ Tq (j + 8) 2 < 1
  obtain ⟨l0, l1, δ0, δ1⟩ : 0 < Tq β 1 ∧ Tq β 1 < 1 ∧ 0 < Tq β 2 ∧ Tq β 2 < 1 := hβ.elim (· ▸ ⟨l0, l1, δ0, δ1⟩) (· ▸ s)
  choose A hA m m0 p k using h.law
  --> A : Tor j → Draw → Prop;  hA : ∀ (T : Tor j), Simple (A T);  m : Tor j → ℝ
  --> m0 : ∀ (T : Tor j), m T ≥ 0
  --> p : ∀ (T : Tor j), rate j * (face T.1 T.2.2.1 T.2.1 * (face T.1 T.2.2.2.2 (T.2.2.2.1 +ᵥ T.2.1) * gain T.1)) ≤ Pr (A T) * m T
  --> k : ∀ (T : Tor j) (d : Draw), ∀ i ≤ Tp j 3, A T (part d i) → J.ok d j i = 1 ∧ max (Tq j 4) (J.mass d j i) = m T ∧ Ends d i T.1 T.2.1 ∧ ∀ t < Tn j, J.old d j i t = rows T (fun x => x.1) t ∧ J.row d j i t 0 = rows T (fun x => x.2.1) t ∧ J.row d j i t 1 = rows T (fun x => x.2.2) t
  have k0 (a e) := k a (copies e) 0 (Nat.zero_le _)
  --> k0 : ∀ (a : Tor j) (e : Draw), A a (part (copies e) 0) → J.ok (copies e) j 0 = 1 ∧ max (Tq j 4) (J.mass (copies e) j 0) = m a ∧ Ends (copies e) 0 a.1 a.2.1 ∧ ∀ t < Tn j, J.old (copies e) j 0 t = rows a (fun x => x.1) t ∧ J.row (copies e) j 0 t 0 = rows a (fun x => x.2.1) t ∧ J.row (copies e) j 0 t 1 = rows a (fun x => x.2.2) t
  have inj {a b e} (ha : A a e) (hb : A b e) : a = b := by
    have this (t : ZMod (Tn j)) := (k0 a e ha).2.2.2 _ t.val_lt
    --> this : ∀ (t : ZMod (Tn j)), J.old (copies e) j 0 t.val = rows a (fun x => x.1) t.val ∧ J.row (copies e) j 0 t.val 0 = rows a (fun x => x.2.1) t.val ∧ J.row (copies e) j 0 t.val 1 = rows a (fun x => x.2.2) t.val
    simp only [(k0 b e hb).2.2.2 _ (ZMod.val_lt _), rows, ZMod.natCast_zmod_val] at this
    simp only [Prod.ext_iff, Subtype.ext_iff, funext_iff, row_inj (this _).1, row_inj (this _).2.1, row_inj (this _).2.2, row_inj (this 0).1, and_self, implies_true]
  let F (a b : Tor j) := Phi (Tq 7 0) (ker j) a.1 a.2.1 (mirror b.2.1) (mirror b.1)
  have F0 (a b) : 0 ≤ F a b := by apply (agree_le ⟨μ0, μ1⟩ ..).2.1 <;> exact fun _ => h.ker_even.pos ..
  let ω (e) := (J.ok (copies e) j 0, (A · e))
  let X (u v : ℕ × (Tor j → Prop)) := ∑ b, ind (v.2 b) * (m b * ∑ a, ind (u.2 a) * (m a * F a b))
  have X0 (u v) : 0 ≤ X u v := sum_nonneg fun _ _ => mul_nonneg ind_nonneg (mul_nonneg (m0 _) (sum_nonneg fun _ _ => mul_nonneg ind_nonneg (mul_nonneg (m0 _) (F0 ..))))
  have sum {e c} {f : _ → ℝ} (c0 : 0 ≤ c) (h : ∀ a, A a e → f a ≤ c) : ∑ a, ind (A a e) * f a ≤ c := by
    by_cases! k : ∃ a, A a e
    --> k : ∃ a, A a e
    · obtain ⟨a, k⟩ := k
      --> a : Tor j;  k : A a e
      simpa only [show ∀ b, A b e ↔ a = b from fun _ => ⟨inj k, (· ▸ k)⟩, sum_ind_mul] using h a k
    --> k : ∀ (a : Tor j), ¬A a e
    · simpa only [k, ind_false, zero_mul, sum_const_zero]
  replace sum {d e c} (c0 : 0 ≤ c) (h : ∀ a b, A a d → A b e → m a * m b * F a b ≤ c) : X (ω d) (ω e) ≤ c := sum c0 fun b hb => by
    --> d e : Draw;  c : ℝ;  c0 : 0 ≤ c;  h : ∀ (a b : Tor j), A a d → A b e → m a * m b * F a b ≤ c
    --> b : Tor j;  hb : A b e  ⊢ m b * ∑ a, ind ((ω d).2 a) * (m a * F a b) ≤ c
    simp only [mul_sum, mul_left_comm (m b)]
    --> ⊢ ∑ x, ind ((ω d).2 x) * (m x * (m b * F x b)) ≤ c
    exact sum c0 fun a ha => (mul_assoc ..).ge.trans (h a b ha hb)
  have m1 (d i) : max (Tq j 4) (J.mass d j i) ≤ 1 :=
    max_le q1 (mul_le_one₀ (min_le_left ..) (Real.exp_nonneg _) (Real.exp_le_one_iff.2 (sub_nonpos.2 (max_le (neg_le_self (flag (h.sane j h.lt)).2.2.2.2.2.1.le) (min_le_left ..)))))
  obtain ⟨ok, job⟩ := simple_job j
  --> ok : ∀ (i : ℕ), Simple fun x => J.ok x j i;  job : Simple fun x => Tjob x j
  replace ok := Uses.copies (ok 0)
  --> ok : Simple fun e => J.ok (copies e) j 0
  refine fair_pairs ω (by uses) (·.1) X (fun d e => ⟨X0 .., sum (by positivity) fun a b ha hb => ?_⟩) ⟨l0, l1⟩ ⟨δ0, δ1⟩
    (z := √3 * Real.exp (-Tq j 0) * Tkappa ^ (8 * Tn j) * y * rate j) ?_ (fun d => Tjob.wait (J.ok d j)) (fun _ => Tjob.wait.eq_1 ..) (N := Tp j 3 + 1)
    (J.ok · j) (fun d i hi => ok_eq (Nat.le_of_lt_succ hi)) (fun _ _ => Tjob.wait.eq_1 ..) (fun d a b => Real.log ((1 - Tq β 2) * (1 - Tq β 1 * J.score d j a b))) (fun d i hi i' hi' => ?_) (by uses) fun d => ?_
  --> d e : Draw;  a b : Tor j;  ha : A a d;  hb : A b e
  --> ⊢ m a * m b * F a b ≤ min 1 ↑(ω d).1 * min 1 ↑(ω e).1
  · have : F a b ≤ 1 := by apply (agree_le ⟨μ0, μ1⟩ ..).2.2.1 <;> exact fun _ => h.ker_even.pos ..
    simp only [ω, k0 a d ha, k0 b e hb, Nat.cast_one, min_self, mul_one]
    --> ⊢ m a * m b * F a b ≤ 1
    exact mul_le_one₀ (mul_le_one₀ ((k0 a d ha).2.1 ▸ m1 ..) (m0 _) ((k0 b e hb).2.1 ▸ m1 ..)) (F0 ..) this
  --> ⊢ (√3 * Real.exp (-Tq j 0) * Tkappa ^ (8 * Tn j) * y * rate j) ^ 2 ≤ Ex fun e => Ex fun d => X (ω d) (ω e)
  · have e (f : _ → ℝ) : (Ex fun d => ∑ a, ind (A a d) * f a) = ∑ a, Pr (A a) * f a := by
      classical
      simp only [ind_eq, boole_mul]
      --> ⊢ (Ex fun d => ∑ x, if A x d then f x else 0) = ∑ a, Pr (A a) * f a
      exact Eq.trans Ex_sum (sum_congr rfl fun a _ => Ex_ite _)
    simp only [X, ω]
    --> ⊢ … ≤ Ex fun e => Ex fun d => ∑ x, ind (A x e) * (m x * ∑ x_1, ind (A x_1 d) * (m x_1 * F x_1 x))
    rw [Ex_congr fun _ => Ex_sum]
    --> ⊢ … ≤ Ex fun x => ∑ i, Ex fun d => ind (A i x) * (m i * ∑ x, ind (A x d) * (m x * F x i))
    simp only [Ex_const_mul, e]
    --> ⊢ … ≤ ∑ a, Pr (A a) * (m a * ∑ a_1, Pr (A a_1) * (m a_1 * F a_1 a))
    simp only [← mul_assoc (Pr _)]
    --> ⊢ … ≤ ∑ x, Pr (A x) * m x * ∑ x_1, Pr (A x_1) * m x_1 * F x_1 x
    have r : 0 ≤ rate j := by unfold rate; /-> ⊢ 0 ≤ ↑(Tp j 4) / ↑(24 * Tp j 5) * ∏ t ∈ range (Tn j - 1), 9834496 / ↑(Tp j (1 + Tmir (Tk j) t) + 1) -/ positivity
    have z (x u y v w) := mul_nonneg r (mul_nonneg (face_nonneg (j := j) x u y) (mul_nonneg (face_nonneg x v w) (Real.exp_nonneg _ : 0 ≤ gain x)))
    --> z : ∀ (x u y v w : Ln j), 0 ≤ rate j * (face x u y * (face x v w * Real.exp (clip x - Tq j 0)))
    refine le_trans ?_ (sum_le_sum fun b _ => mul_le_mul (p b) (sum_le_sum fun a _ => mul_le_mul_of_nonneg_right (p a) (F0 a b))
      (sum_nonneg fun _ _ => mul_nonneg (z ..) (F0 ..)) ((z ..).trans (p b)))
    --> ⊢ … ≤ ∑ i, rate j * (face i.1 i.2.2.1 i.2.1 * (face i.1 i.2.2.2.2 (i.2.2.2.1 +ᵥ i.2.1) * gain i.1)) * ∑ i_1, rate j * (face i_1.1 i_1.2.2.1 i_1.2.1 * (face i_1.1 i_1.2.2.2.2 (i_1.2.2.2.1 +ᵥ i_1.2.1) * gain i_1.1)) * F i_1 i
    grw [mul_pow, hy, mul_comm, sq]
    --> ⊢ rate j * rate j * stat j ≤ …
    simp only [F, Fintype.sum_prod_type, mul_assoc, ← mul_sum, ← sum_mul, ← mul_left_comm (rate j)]; /-> ⊢ rate j * (rate j * stat j) ≤ rate j * (rate j * ∑ x, ∑ x_1, (∑ i, face x i x_1) * ((∑ x_2, ∑ x_3, face x x_3 (x_2 +ᵥ x_1)) * (gain x * ∑ x_2, ∑ x_3, (∑ i, face x_2 i x_3) * ((∑ x, ∑ x_4, face x_2 x_4 (x +ᵥ x_3)) * (gain x_2 * Phi (Tq 7 0) (ker j) x_2 x_3 (mirror x_1) (mirror x)))))) -/ rfl
  --> d : Draw;  i : ℕ;  hi : i < Tp j 3 + 1;  i' : ℕ;  hi' : i' < Tp j 3 + 1
  --> ⊢ Real.log ((1 - Tq β 2) * (1 - Tq β 1 * J.score d j i i')) ≤ Real.log ((1 - Tq β 2) * (1 - Tq β 1 * X (ω (part d i)) (ω (part d i'))))
  · obtain ⟨s0, s1⟩ := h.swap_nonneg (d := d) (i0 := i) (i1 := i') h.lt
    --> s0 : 0 ≤ J.swap d j i i';  s1 : J.swap d j i i' ≤ 1
    have := sub_pos.2 δ1
    --> this : 0 < 1 - Tq β 2
    rw [J.score]
    --> ⊢ Real.log ((1 - Tq β 2) * (1 - Tq β 1 * (max (Tq j 4) (J.mass d j i) * max (Tq j 4) (J.mass d j i') * J.swap d j i i'))) ≤ …
    gcongr
    --> ⊢ 0 < (1 - Tq β 2) * …
    · exact mul_pos this (by grw [m1, m1, s1]; /-> ⊢ 0 < 1 - Tq β 1 * (1 * 1 * 1) -/ linarith only [l1])
    --> ⊢ X (ω (part d i)) (ω (part d i')) ≤ … * J.swap d j i i'
    refine sum (by positivity) fun a b ha hb => ?_
    --> a b : Tor j;  ha : A a (part d i);  hb : A b (part d i')
    --> ⊢ m a * m b * F a b ≤ max (Tq j 4) (J.mass d j i) * max (Tq j 4) (J.mass d j i') * J.swap d j i i'
    replace ha := (k a d i (by omega) ha).2
    --> ha : max (Tq j 4) (J.mass d j i) = m a ∧ Ends d i a.1 a.2.1 ∧ ∀ t < Tn j, J.old d j i t = rows a (fun x => x.1) t ∧ J.row d j i t 0 = rows a (fun x => x.2.1) t ∧ J.row d j i t 1 = rows a (fun x => x.2.2) t
    replace hb := (k b d i' (by omega) hb).2
    --> hb : max (Tq j 4) (J.mass d j i') = m b ∧ Ends d i' b.1 b.2.1 ∧ ∀ t < Tn j, J.old d j i' t = rows b (fun x => x.1) t ∧ J.row d j i' t 0 = rows b (fun x => x.2.1) t ∧ J.row d j i' t 1 = rows b (fun x => x.2.2) t
    grw [← h.swap h.lt ha.2.1 hb.2.1, ha.1, hb.1]
  --> d : Draw
  --> ⊢ Tjob d j + Ta j β * (y - Tq β 3) ≤ ↑(Tp j 3 + 1) * √(Tq β 1 * Tq β 2) * (√3 * Real.exp (-Tq j 0) * Tkappa ^ (8 * Tn j) * y * rate j) + ((∑ i ∈ range (Tp j 3 + 1), if J.ok d j i = 0 ∨ Tjob.wait (J.ok d j) i = 0 then 0 else Real.log ((1 - Tq β 2) * (1 - Tq β 1 * J.score d j (Tjob.wait (J.ok d j) i - 1) i))) + if Tjob.wait (J.ok d j) (Tp j 3 + 1) = 0 then 0 else Real.log (1 - √(Tq β 1 * Tq β 2)))
  · simp only [J.eq, if_pos (And.intro h.cum h.room)]
    --> ⊢ min 0 (min (J.won d j j) (J.won d j (j + 8))) + Ta j β * (y - Tq β 3) ≤ …
    grw [min_le_right, show min (J.won d j j) (J.won d j (j + 8)) ≤ J.won d j β from hβ.elim (· ▸ min_le_left ..) (· ▸ min_le_right ..)]
    --> ⊢ J.won d j β + Ta j β * (y - Tq β 3) ≤ …
    simp +contextual only [J.won, J.seen, if_false, Ta, rate]
    exact le_of_eq (by ring)
end Fine
end
end Tr
end

section -- Z.T.Schur
keep_only … (247 numbers) 
/-! The Schur test. It is run on one middle row of each orbit. -/
namespace Tr
open Numerics Mir Finset
set_option maxHeartbeats 200000
noncomputable section
lift_lets Tschur S
variable {w : Trio → Trio → ℝ}
def gam (x : Z3 × Trip × Z3) : ℝ := Tgam x.1.val (tc x.2.1) x.2.2.val
def block (w : Trio → Trio → ℝ) (s t : Z3) (p u q : Dom) (a c : Dom × Trip) : ℝ :=
  let f (x y) := link w (a.1, p, c.1) (x, u, y) * link w (x, u, y) (a.2.1, q, c.2.1)
  gam (s, (a.1, p, c.1), u.1) / gam (u.2, (a.2.1, q, c.2.1), t) * f a.2.2.1 c.2.2.1 * f a.2.2.2 c.2.2.2
def Tested (B : Dom × Trip → Dom × Trip → ℝ) : Prop := ∃ v : _ → ℝ, ∀ a, 0 < v a ∧ ∑ c, B a c * v c ≤ Tq 7 2 * v a
lemma Tested.move {B C} (h : Tested B) {e : _ → _} (he : e.Injective) (k : ∀ a c, C a c = B (e a) (e c)) : Tested C :=
  let ⟨v, h⟩ := h
  ⟨(v <| e ·), fun a => by simpa only [k, ← he.bijective_of_finite.sum_comp fun c => B _ c * v c] using h (e a)⟩
def perm (g : Fin 6) (x : Z3) : Z3 := Tperm g x.val
def both (g : Fin 6) : Dom → Dom := .map (perm g) (perm g)
lemma perm_eq : ∀ g : Fin 6, (∀ x y, perm g x = perm g y ↔ x = y) ∧ (∀ x : Z3, Tperm g x.val = (perm g x).val) ∧
    ∀ p, Tboth g (dc p) = dc (both g p) := by kernel_decide
seal perm TH Tgam Tkind Tdone Tboth Tperm Tswap S.met S.vec Nine Tsuc ind link
namespace Checked
variable (h : Checked) (hw : Metric w)
include h
lemma gam_pos (s x t) : 0 < gam (s, x, t) ∧ gam (s, x, t) * gam (t, turn x, s) = gam 0 ^ 2 := by
  have := flag (h.cover _ (digits_lt (digits_lt (0 : Fin 6).2 (tc_lt x)) (dc_lt (s, t))))
  simp only [digits, dc_lt, tc_lt, dc_eq, flip_eq] at this
  unfold gam; /-> ⊢ 0 < ↑(Tgam (ZMod.val (s, x, t).1) (tc (s, x, t).2.1) (ZMod.val (s, x, t).2.2)) ∧ ↑(Tgam (ZMod.val (s, x, t).1) (tc (s, x, t).2.1) (ZMod.val (s, x, t).2.2)) * ↑(Tgam (ZMod.val (t, turn x, s).1) (tc (t, turn x, s).2.1) (ZMod.val (t, turn x, s).2.2)) = ↑(Tgam (ZMod.val 0.1) (tc 0.2.1) (ZMod.val 0.2.2)) ^ 2 -/ exact mod_cast And.intro this.1 this.2.1
include hw
keep_only … (197 numbers)  in
lemma tested {s t : Z3} {p u q} (k : Tdone s.val (dc p) (dc u) (dc q) t.val = 0) : Tested (Tr.block w s t p u q) := by
  simp only [Tdone, ite_eq_iff, one_ne_zero, and_false, or_false, S.eq] at k
  --> k : Tkind (ZMod.val s) (dc p) (dc u) (dc q) (ZMod.val t) % 12 = 0 ∧ ∑ a ∈ range 6561, S.test (ZMod.val s) (dc p) (dc u) (dc q) (ZMod.val t) (a / 81) (a % 81) = 0
  replace k (a b) := sum_eq_zero_iff.1 k.2 _ (mem_range.2 (digits_lt (pc_lt a) (pc_lt b)))
  --> k : ∀ (a b : Dom × Dom), S.test (ZMod.val s) (dc p) (dc u) (dc q) (ZMod.val t) ((81 * pc a + pc b) / 81) ((81 * pc a + pc b) % 81) = 0
  simp only [digits, pc_lt, S.test, ite_eq_iff, one_ne_zero, and_false, or_false, and_true, sum_pc, pc_eq, pc_mk, tc_mk] at k
  --> k : ∀ (a b : Dom × Dom), ↑(S.met (dc p) (dc u) (dc q) (pc a) (dc b.1)) * ↑(S.met (dc p) (dc u) (dc q) (pc a) (dc b.2)) * ↑(∑ x, S.term (ZMod.val s) (dc p) (dc u) (dc q) (ZMod.val t) (tc (a.1, p, x.1)) (tc (a.2, q, x.2)) (pc b) (pc x)) ≤ Tq 7 2 * (↑(Tgam 0 0 0) * 497871360000) ^ 2 * ↑(S.vec (ZMod.val s) (dc p) (dc u) (dc q) (ZMod.val t) (pc a) (pc b))
  let V (a b) : ℝ := S.vec s.val (dc p) (dc u) (dc q) t.val (pc a) (pc b)
  let m (a c) : ℝ := S.met (dc p) (dc u) (dc q) (pc a) (dc c)
  have V0 (a b) : 0 < V a b := by unfold V S.vec; /-> ⊢ 0 < ↑(S.pred (ZMod.val s) (dc p) (dc u) (dc q) (ZMod.val t) (81 * pc a + pc b) + 1) -/ positivity
  have m0 (a c) : 0 < m a c := by unfold m S.met; /-> ⊢ 0 < ↑(TH (dc p) (dc u) (pc a / 9) (dc c) * TH (dc u) (dc q) (dc c) (pc a % 9) + 1) -/ positivity
  have e (x y b c) : S.term s.val (dc p) (dc u) (dc q) t.val (tc x) (tc y) (pc b) (pc c) =
      ∑ i, ∑ j, gam (s, x, u.1) * gam (t, turn y, u.2) * (ind (Mid x (b.1, u, i) y) * (ind (Mid x (b.2, u, j) y) * V c (i, j))) := by
    obtain ⟨-, i0, i⟩ := h.suc x y (b.1, u) rfl
    --> i0 : Tsuc (tc x) (tc y) (pc (b.1, u)) = 0 → ∀ (c : Dom), ¬Mid x ((b.1, u).1, (b.1, u).2, c) y
    --> i : ∀ (f : ℕ → ℕ), ∑ i ∈ range (Titem (Tsuc (tc x) (tc y) (pc (b.1, u)) * 10 + 9)), f (Titem (Tsuc (tc x) (tc y) (pc (b.1, u)) * 10 + i) % 9) = ∑ c with Mid x ((b.1, u).1, (b.1, u).2, c) y, f (dc c)
    obtain ⟨-, j0, j⟩ := h.suc x y (b.2, u) rfl
    --> j0 : Tsuc (tc x) (tc y) (pc (b.2, u)) = 0 → ∀ (c : Dom), ¬Mid x ((b.2, u).1, (b.2, u).2, c) y
    --> j : ∀ (f : ℕ → ℕ), ∑ i ∈ range (Titem (Tsuc (tc x) (tc y) (pc (b.2, u)) * 10 + 9)), f (Titem (Tsuc (tc x) (tc y) (pc (b.2, u)) * 10 + i) % 9) = ∑ c with Mid x ((b.2, u).1, (b.2, u).2, c) y, f (dc c)
    simp only [S.term, pc_eq, pc_mk, dc_eq, flip_eq, ← mul_sum]
    split_ifs with a _ k
    --> a : Tsuc (tc x) (tc y) (pc (b.1, u)) = 0;  _ : 0 = 0
    --> ⊢ ↑0 = … * ∑ i, ind (Mid x (b.1, u, i) y) * ∑ i_1, ind (Mid x (b.2, u, i_1) y) * V c (i, i_1)
    · simp only [i0 a, ind_false, zero_mul, sum_const_zero, mul_zero, Nat.cast_zero]
    --> a : Tsuc (tc x) (tc y) (pc (b.1, u)) = 0;  _ : ¬0 = 0  ⊢ (long)
    · contradiction
    --> a : ¬Tsuc (tc x) (tc y) (pc (b.1, u)) = 0;  k : Tsuc (tc x) (tc y) (pc (b.2, u)) = 0
    --> ⊢ ↑0 = … * ∑ i, ind (Mid x (b.1, u, i) y) * ∑ i_1, ind (Mid x (b.2, u, i_1) y) * V c (i, i_1)
    · simp only [j0 k, ind_false, zero_mul, sum_const_zero, mul_zero, Nat.cast_zero]
    --> a : ¬Tsuc (tc x) (tc y) (pc (b.1, u)) = 0;  k : ¬Tsuc (tc x) (tc y) (pc (b.2, u)) = 0  ⊢ (long)
    rw [i fun i => ∑ e ∈ _, S.vec _ _ _ _ _ _ (9 * i + Titem (_ + e) % 9), sum_congr rfl fun i _ => j fun j => S.vec _ _ _ _ _ _ (9 * dc i + j)]
    --> ⊢ ↑(Tgam (ZMod.val s) (tc x) (ZMod.val u.1) * Tgam (ZMod.val t) (tc (turn y)) (ZMod.val u.2) * ∑ i with Mid x ((b.1, u).1, (b.1, u).2, i) y, ∑ c_1 with Mid x ((b.2, u).1, (b.2, u).2, c_1) y, S.vec (ZMod.val s) (dc p) (dc u) (dc q) (ZMod.val t) (pc c) (9 * dc i + dc c_1)) = … * ∑ i, ind (Mid x (b.1, u, i) y) * ∑ i_1, ind (Mid x (b.2, u, i_1) y) * V c (i, i_1)
    simp only [ind_eq, boole_mul, ← sum_filter, Nat.cast_mul, Nat.cast_sum]; /-> ⊢ ↑(Tgam (ZMod.val s) (tc x) (ZMod.val u.1)) * ↑(Tgam (ZMod.val t) (tc (turn y)) (ZMod.val u.2)) * ∑ x_1 with Mid x (b.1, u, x_1) y, ∑ x with Mid x (b.2, u, x) y, ↑(S.vec (ZMod.val s) (dc p) (dc u) (dc q) (ZMod.val t) (pc c) (9 * dc x_1 + dc x)) = … * ∑ a with Mid x (b.1, u, a) y, ∑ a_1 with Mid x (b.2, u, a_1) y, V c (a, a_1) -/ rfl
  refine ⟨fun a => V (a.1, a.2.1) a.2.2 / (m (a.1, a.2.1) a.2.2.1 * m (a.1, a.2.1) a.2.2.2), fun ⟨a, b, c⟩ => ?_⟩
  --> x✝ : Dom × Trip;  a b : Dom;  c : Dom × Dom
  --> ⊢ 0 < (fun a => V (a.1, a.2.1) a.2.2 / (m (a.1, a.2.1) a.2.2.1 * m (a.1, a.2.1) a.2.2.2)) (a, b, c) ∧ ∑ c_1, Tr.block w s t p u q (a, b, c) c_1 * (fun a => V (a.1, a.2.1) a.2.2 / (m (a.1, a.2.1) a.2.2.1 * m (a.1, a.2.1) a.2.2.2)) c_1 ≤ Tq 7 2 * (fun a => V (a.1, a.2.1) a.2.2 / (m (a.1, a.2.1) a.2.2.1 * m (a.1, a.2.1) a.2.2.2)) (a, b, c)
  have g0 : 0 < gam 0 := (h.gam_pos 0 0 0).1
  have := m0 (a, b) c.1; have := m0 (a, b) c.2
  --> this✝ : 0 < m (a, b) c.1;  this : 0 < m (a, b) c.2
  refine ⟨div_pos (V0 ..) (by positivity), ?_⟩
  --> ⊢ ∑ c_1, Tr.block w s t p u q (a, b, c) c_1 * (fun a => V (a.1, a.2.1) a.2.2 / (m (a.1, a.2.1) a.2.2.1 * m (a.1, a.2.1) a.2.2.2)) c_1 ≤ Tq 7 2 * (fun a => V (a.1, a.2.1) a.2.2 / (m (a.1, a.2.1) a.2.2.1 * m (a.1, a.2.1) a.2.2.2)) (a, b, c)
  specialize k (a, b) c
  --> k : ↑(S.met (dc p) (dc u) (dc q) (pc (a, b)) (dc c.1)) * ↑(S.met (dc p) (dc u) (dc q) (pc (a, b)) (dc c.2)) * ↑(∑ x, S.term (ZMod.val s) (dc p) (dc u) (dc q) (ZMod.val t) (tc ((a, b).1, p, x.1)) (tc ((a, b).2, q, x.2)) (pc c) (pc x)) ≤ … * ↑(S.vec (ZMod.val s) (dc p) (dc u) (dc q) (ZMod.val t) (pc (a, b)) (pc c))
  change m _ _ * m _ _ * _ ≤ _ * (gam 0 * _) ^ 2 * V _ _ at k
  --> k : m (a, b) c.1 * m (a, b) c.2 * … ≤ Tq 7 2 * (gam 0 * 497871360000) ^ 2 * V (a, b) c
  rw [mul_right_comm (Tq 7 2), ← div_le_iff₀ (by positivity), mul_div_assoc, ← le_div_iff₀' (by positivity), mul_div_assoc] at k
  --> k : … / (gam 0 * 497871360000) ^ 2 ≤ Tq 7 2 * (V (a, b) c / (m (a, b) c.1 * m (a, b) c.2))
  refine le_trans ?_ k
  --> ⊢ … ≤ ↑(∑ x, S.term (ZMod.val s) (dc p) (dc u) (dc q) (ZMod.val t) (tc ((a, b).1, p, x.1)) (tc ((a, b).2, q, x.2)) (pc c) (pc x)) / (gam 0 * 497871360000) ^ 2
  simp only [Nat.cast_sum, e, sum_div, Fintype.sum_prod_type (α₁ := Dom)]
  --> ⊢ ∑ x, ∑ x_1, ∑ x_2, ∑ x_3, Tr.block w s t p u q (a, b, c) (x, x_1, x_2, x_3) * (V (x, x_1) (x_2, x_3) / (m (x, x_1) x_2 * m (x, x_1) x_3)) ≤ ∑ x, ∑ x_1, ∑ x_2, ∑ i, gam (s, (a, p, x), u.1) * gam (t, turn (b, q, x_1), u.2) * (ind (Mid (a, p, x) (c.1, u, x_2) (b, q, x_1)) * (ind (Mid (a, p, x) (c.2, u, i) (b, q, x_1)) * V (x, x_1) (x_2, i))) / (gam 0 * 497871360000) ^ 2
  refine sum_le_sum fun x _ => sum_le_sum fun y _ => sum_le_sum fun i _ => sum_le_sum fun j _ => ?_
  --> x : Dom;  x✝³ : x ∈ univ;  y : Dom;  x✝² : y ∈ univ;  i : Dom;  x✝¹ : i ∈ univ;  j : Dom
  --> x✝ : j ∈ univ
  --> ⊢ Tr.block w s t p u q (a, b, c) (x, y, i, j) * (V (x, y) (i, j) / (m (x, y) i * m (x, y) j)) ≤ gam (s, (a, p, x), u.1) * gam (t, turn (b, q, y), u.2) * (ind (Mid (a, p, x) (c.1, u, i) (b, q, y)) * (ind (Mid (a, p, x) (c.2, u, j) (b, q, y)) * V (x, y) (i, j))) / (gam 0 * 497871360000) ^ 2
  have l (i) : TH (dc p) (dc u) (dc x) (dc i) * TH (dc u) (dc q) (dc i) (dc y) / m (x, y) i ≤ 1 :=
    (div_le_one (m0 ..)).2 (by simp [m, S.met, pc_eq])
  obtain ⟨-, e⟩ := h.gam_pos u.2 (b, q, y) t
  --> e : gam (u.2, (b, q, y), t) * gam (t, turn (b, q, y), u.2) = gam 0 ^ 2
  have := m0 (x, y) j
  --> this : 0 < m (x, y) j
  refine le_of_eq_of_le ?_ (mul_le_of_le_one_right ?_ (mul_le_one₀ (l i) (by positivity) (l j)))
  --> ⊢ … = … * (↑(TH (dc p) (dc u) (dc x) (dc i)) * ↑(TH (dc u) (dc q) (dc i) (dc y)) / m (x, y) i * (↑(TH (dc p) (dc u) (dc x) (dc j)) * ↑(TH (dc u) (dc q) (dc j) (dc y)) / m (x, y) j))
  · unfold Tr.block; dsimp only
    --> ⊢ gam (s, (a, p, x), u.1) / gam (u.2, (b, q, y), t) * (link w (a, p, x) (c.1, u, i) * link w (c.1, u, i) (b, q, y)) * (link w (a, p, x) (c.2, u, j) * link w (c.2, u, j) (b, q, y)) * … = …
    rw [hw.link, hw.link, hw.link, hw.link, ind_and (q := Link _ _), ind_and (q := Link _ _), div_eq_mul_inv _ (gam _),
      inv_eq_of_mul_eq_one_right ((mul_div ..).trans ((div_eq_one_iff_eq (pow_pos g0 2).ne').2 e))]
    simp only [div_eq_mul_inv, mul_inv, inv_inv]; ring
  --> ⊢ 0 ≤ gam (s, (a, p, x), u.1) * gam (t, turn (b, q, y), u.2) * (ind (Mid (a, p, x) (c.1, u, i) (b, q, y)) * (ind (Mid (a, p, x) (c.2, u, j) (b, q, y)) * V (x, y) (i, j))) / (gam 0 * 497871360000) ^ 2
  · simp only [gam, ind, V]; /-> ⊢ 0 ≤ ↑(Tgam (ZMod.val s) (tc (a, p, x)) (ZMod.val u.1)) * ↑(Tgam (ZMod.val t) (tc (turn (b, q, y))) (ZMod.val u.2)) * ((if Mid (a, p, x) (c.1, u, i) (b, q, y) then 1 else 0) * ((if Mid (a, p, x) (c.2, u, j) (b, q, y) then 1 else 0) * ↑(S.vec (ZMod.val s) (dc p) (dc u) (dc q) (ZMod.val t) (pc (x, y)) (pc (i, j))))) / (↑(Tgam (ZMod.val 0.1) (tc 0.2.1) (ZMod.val 0.2.2)) * 497871360000) ^ 2 -/ positivity
keep_only … (95 numbers)  in
theorem schur : Schur w (Tq 7 2) := by
  have k (g : Fin 6) (p u q e) := flag (h.cover _ (digits_lt (digits_lt g.2 (tc_lt (p, u, q))) (dc_lt e)))
  have this (x) : x % 6 = (Fin.ofNat 6 x).1 := rfl
  simp only [digits, dc_lt, tc_lt, dc_eq, pc_eq, tc_eq, this, perm_eq, pc_mk, tc_mk, Tdual, mul_eq_zero, ne_eq, tri_eq, ZMod.natCast_zmod_val] at k
  have γ (g s a b c t) : gam (perm g s, (both g a, both g b, both g c), perm g t) = gam (s, (a, b, c), t) :=
    congrArg Nat.cast (k g a b c (s, t)).2.2.1
  refine ⟨gam, fun _ => (h.gam_pos _ _ _).1, fun a x => ?_, fun s t p u q hs ht => ?_⟩
  --> a : Z3;  x : Z3 × Trip × Z3  ⊢ gam (a +ᵥ x) = gam x
  · obtain ⟨g, e⟩ := (by kernel_decide : ∀ a : Z3, ∃ g, perm g = (a + ·)) a
    --> g : Fin 6;  e : perm g = fun x => a + x
    rw [← γ g x.1]; unfold both; rw [e]; /-> ⊢ gam (a +ᵥ x) = gam ((fun x => a + x) x.1, (Prod.map (fun x => a + x) (fun x => a + x) x.2.1.1, Prod.map (fun x => a + x) (fun x => a + x) x.2.1.2.1, Prod.map (fun x => a + x) (fun x => a + x) x.2.1.2.2), (fun x => a + x) x.2.2) -/ rfl
  --> s t : Z3;  p u q : Dom;  hs : Tri s p.1 p.2;  ht : Tri q.1 q.2 t
  --> ⊢ ∃ v, ∀ (a : Dom × Dom × Dom × Dom), 0 < v a ∧ ∑ c, (have P := (a.1, p, c.1); have Q := (a.2.1, q, c.2.1); have U := (a.2.2.1, u, c.2.2.1); have V := (a.2.2.2, u, c.2.2.2); gam (s, P, u.1) / gam (u.2, Q, t) * (link w P U * link w U Q) * (link w P V * link w V Q)) * v c ≤ Tq 7 2 * v a
  have c := ((k 0 p u q (s, t)).2.2.2.2.2.neg_resolve_left hs).neg_resolve_left ht
  generalize Fin.ofNat 6 _ = g at c
  --> g : Fin 6
  --> c : Tdone (ZMod.val (perm g (s, t).1)) (dc (both g p)) (dc (both g u)) (dc (both g q)) (ZMod.val (perm g (s, t).2)) = 0 ∨ Tdone (ZMod.val (perm g (s, t).2)) (dc (Prod.swap (both g q))) (dc (Prod.swap (both g u))) (dc (Prod.swap (both g p))) (ZMod.val (perm g (s, t).1)) = 0
  have i : (both g).Injective := have i (x y) := ((perm_eq g).1 x y).1; .prodMap i i
  have l (a b c d e f) : link w (both g a, both g b, both g c) (both g d, both g e, both g f) = link w (a, b, c) (d, e, f) := by
    simp only [hw.link, (k g _ _ _ _).2.2.2.1]
    --> ⊢ ind (Link (both g a, both g b, both g c) (both g d, both g e, both g f)) * (↑(TH (dc b) (dc e) (dc c) (dc f)) / 705600) = ind (Link (a, b, c) (d, e, f)) * (↑(TH (dc b) (dc e) (dc c) (dc f)) / 705600)
    simp only [Link, Nine, Tri, lft, rgt, both, Prod.map_fst, Prod.map_snd, (perm_eq g).1]
  refine Tested.move (B := Tr.block w (perm g s) (perm g t) (both g p) (both g u) (both g q)) (C := Tr.block w s t p u q) ?_
    (i.prodMap (i.prodMap (i.prodMap i))) fun a c => ?_
  swap; unfold Tr.block; simp only [Prod.map_fst, Prod.map_snd, l]; rw [← γ g s, ← γ g u.2]; /-> a c : Dom × Trip  ⊢ (long) -/ rfl
  --> ⊢ Tested (Tr.block w (perm g s) (perm g t) (both g p) (both g u) (both g q))
  refine c.elim (h.tested hw) fun c => (h.tested hw c).move (e := fun a => (a.2.1.swap, a.1.swap, a.2.2.1.swap, a.2.2.2.swap))
    (Function.Involutive.injective fun _ => rfl) fun a c => ?_
  --> c✝ : Tdone (ZMod.val (perm g (s, t).2)) (dc (Prod.swap (both g q))) (dc (Prod.swap (both g u))) (dc (Prod.swap (both g p))) (ZMod.val (perm g (s, t).1)) = 0
  --> a c : Dom × Trip
  --> ⊢ Tr.block w (perm g s) (perm g t) (both g p) (both g u) (both g q) a c = Tr.block w (perm g (s, t).2) (perm g (s, t).1) (Prod.swap (both g q)) (Prod.swap (both g u)) (Prod.swap (both g p)) (Prod.swap a.2.1, Prod.swap a.1, Prod.swap a.2.2.1, Prod.swap a.2.2.2) (Prod.swap c.2.1, Prod.swap c.1, Prod.swap c.2.2.1, Prod.swap c.2.2.2)
  replace l (p q) : link w (turn q) (turn p) = link w p q := by
    rw [hw.link, link_turn, hw.link, ← (k 0 p.2.1 _ _ _).2.2.2.2.1]; /-> ⊢ ind (Link p q) * (↑(TH (dc (turn q).2.1) (dc (turn p).2.1) (dc (turn q).2.2) (dc (turn p).2.2)) / 705600) = ind (Link p q) * (↑(TH (dc (Prod.swap q.2.1)) (dc (Prod.swap p.2.1)) (dc (Prod.swap q.2.2)) (dc (Prod.swap p.2.2))) / 705600) -/ rfl
  have this (s x t s' x' t') : gam (s, x, t) / gam (s', x', t') = gam (t', turn x', s') / gam (t, turn x, s) := by
    rw [div_eq_div_iff (h.gam_pos ..).1.ne' (h.gam_pos ..).1.ne', (h.gam_pos ..).2, mul_comm, (h.gam_pos ..).2]
  refine congrArg₂ _ (congrArg₂ _ (this ..) ?_) ?_ <;> exact (congrArg₂ _ (l ..) (l ..)).symm.trans (mul_comm ..)
end Checked
end
end Tr
end

section -- Z.T.Main
keep_only … (268 numbers) 
/-! The norms of the small powers of the transfer matrix. See docs/T.md. -/
namespace Tr
open Numerics Chance Prob Mir Finset
open Real (exp log)
open scoped Matrix.Norms.L2Operator
set_option maxHeartbeats 200000
keep_only … (147 numbers)  in
lemma over_le {j n b a y c} (y0 : 0 < Tq j 3) (a0 : 0 < a) (l : a ≤ y) (r : y ≤ c) : Tover j n b y ≤ max (Tover j n b a) (Tover j n b c) := by
  refine ConvexOn.le_max_of_mem_Icc ⟨convex_Ioi 0, fun x (hx : 0 < x) y (hy : 0 < y) u v hu hv e => ?_⟩ a0 (a0.trans_le (l.trans r)) ⟨l, r⟩
  --> l : a ≤ y✝;  r : y✝ ≤ c;  x : ℝ;  hx : 0 < x;  hy : 0 < y;  u v : ℝ;  hu : 0 ≤ u;  hv : 0 ≤ v
  --> e : u + v = 1  ⊢ Tover j n b (u • x + v • y) ≤ u • Tover j n b x + v • Tover j n b y
  have := (convexOn_rpow (le_max_left 1 (n / Tp j 0 : ℝ))).2 (div_pos hx y0).le (div_pos hy y0).le hu hv e
  --> this : (fun x => x ^ max 1 (↑n / ↑(Tp j 0))) (u • (x / Tq j 3) + v • (y / Tq j 3)) ≤ u • (fun x => x ^ max 1 (↑n / ↑(Tp j 0))) (x / Tq j 3) + v • (fun x => x ^ max 1 (↑n / ↑(Tp j 0))) (y / Tq j 3)
  have p : 0 < u * x + v * y := convex_Ioi (0 : ℝ) hx hy hu hv e
  simp (disch := positivity) only [Tover, smul_eq_mul, ← mul_div_assoc, ← add_div, Real.rpow_def_of_pos] at this ⊢
  --> this : exp (log ((u * x + v * y) / Tq j 3) * max 1 (↑n / ↑(Tp j 0))) ≤ u * exp (log (x / Tq j 3) * max 1 (↑n / ↑(Tp j 0))) + v * exp (log (y / Tq j 3) * max 1 (↑n / ↑(Tp j 0)))
  --> ⊢ Tnu j n * exp (log ((u * x + v * y) / Tq j 3) * max 1 (↑n / ↑(Tp j 0))) - Tprice j n * (Ta j b * (u * x + v * y - Tq b 3)) ≤ u * (Tnu j n * exp (log (x / Tq j 3) * max 1 (↑n / ↑(Tp j 0))) - Tprice j n * (Ta j b * (x - Tq b 3))) + v * (Tnu j n * exp (log (y / Tq j 3) * max 1 (↑n / ↑(Tp j 0))) - Tprice j n * (Ta j b * (y - Tq b 3)))
  have p : 0 ≤ Tnu j n := Real.exp_nonneg _
  linear_combination Tnu j n * this - Tprice j n * Ta j b * Tq b 3 * e
lemma price_le (j n) : 0 ≤ Tprice j n ∧ Tprice j n ≤ Tdear n :=
  ⟨by unfold Tprice Tdear; positivity, mul_le_of_le_one_right (Real.exp_nonneg _) (min_le_left ..)⟩
variable (h : Checked) {w : Trio → Trio → ℝ} (hw : Metric w) (m : IsMetric w) {j n W : ℕ} [NeZero W] (hn : 2 ≤ n) (hW : 8 * n = W) (τ : Z3)
include h hw m hn hW
seal Tjob Ta stat
keep_only … (207 numbers)  in
lemma job (hj : j < 7) : ∃ θ ≥ 0, Fair (Tjob · j + θ) ∧ (θ < Tq 7 1 → let ν := Tpeak j n + Tprice j n * θ
    ‖M w Tkappa W τ ^ Tk j‖ ≤ ν ∧ Duo (Mir.J W * M w Tkappa W τ ^ Tk j) (Tp j 0) (ν ^ Tp j 0)) := by
  obtain ⟨p, -, -, -, -, -, -, -, -, -, -, -, y0, -, -, L0, κ0, a0, y1, y2, -⟩ := flag (h.sane j hj)
  --> p : Tp j 0 = 2 ∨ Tp j 0 = 4 ∨ Tp j 0 = 8;  y0 : 0 < Tq j 3;  L0 : 0 < Tq 7 1;  κ0 : 0 < Tkappa
  --> a0 : 0 < Ta j (j + 8);  y1 : 0 < Tq (j + 8) 0
  --> y2 : Tq 7 1 ≤ Ta j (j + 8) * (Tq (j + 8) 4 - Tq (j + 8) 3)
  have p0 : Tp j 0 ≠ 0 := by omega
  have : NeZero (Tn j) := ⟨mul_ne_zero (Nat.ne_zero_of_lt (two_le_k hj)) p0⟩
  have fair {c} (h : ∀ d, Tjob d j + c ≤ 0) : Fair (Tjob · j + c) :=
    have := (simple_job j).2
    ⟨by uses, Ex_le fun d => Real.exp_le_one_iff.2 (h d)⟩
  by_cases f : Fine j
  swap; /-> f : ¬Fine j -/ exact ⟨_, L0.le, fair fun d => by simp only [J.eq]; rw [if_neg fun k => f ⟨h, hj, k.1, k.2⟩]; simp, (absurd · (lt_irrefl _))⟩
  --> f : Fine j
  let c := √3 * exp (-Tq j 0) * Tkappa ^ (8 * Tn j)
  let g (y b) := Ta j b * (y - Tq b 3)
  obtain ⟨y, hy, k, f⟩ : ∃ y ≥ Tq j 3, stat j ≤ (c * y) ^ 2 ∧ ∀ b, b = j ∨ b = j + 8 ∧ y ≠ Tq j 3 → Fair (Tjob · j + g y b) := by
    have c0 : 0 < c := by positivity
    obtain k | k := le_total (stat j) ((c * Tq j 3) ^ 2)
    --> k : stat j ≤ (c * Tq j 3) ^ 2
    · refine ⟨_, le_rfl, k, fun b e => fair fun d => ?_⟩
      --> b : ℕ;  e : b = j ∨ b = j + 8 ∧ Tq j 3 ≠ Tq j 3;  d : Draw  ⊢ Tjob d j + g (Tq j 3) b ≤ 0
      simp only [g, e.resolve_right (·.2 rfl), sub_self, mul_zero, add_zero, J.eq]
      --> ⊢ (if Tjob.cum (Tn j) TN (J.whole j) 65535 = Tp j 5 ∧ ∑ i ∈ range (6561 * TN * (Tn j - 1)), J.over j i = 0 then min 0 (min (J.won d j j) (J.won d j (j + 8))) else -Tq 7 1) ≤ 0
      exact ite_nonpos (min_le_left ..) (neg_nonpos.2 L0.le)
    --> k : (c * Tq j 3) ^ 2 ≤ stat j
    have e : (c * (√(stat j) / c)) ^ 2 = stat j := by rw [mul_div_cancel₀ _ c0.ne', Real.sq_sqrt ((sq_nonneg _).trans k)]
    exact ⟨_, (le_div_iff₀' c0).2 (Real.le_sqrt_of_sq_le k), e.ge, fun b k => f.fair (k.imp_right (·.1)) e.le⟩
  obtain ⟨b, f, le⟩ : ∃ b, Fair (Tjob · j + g y b) ∧ (g y b < Tq 7 1 → Tover j n b y ≤ Tpeak j n) := by
    by_cases e : y = Tq j 3
    --> e : y = Tq j 3
    · exact ⟨j, f j (.inl rfl), fun _ => e ▸ le_max_of_le_left (le_max_left ..)⟩
    --> e : ¬y = Tq j 3
    obtain l | l := le_total y (Tq (j + 8) 0)
    --> l : y ≤ Tq (j + 8) 0
    · exact ⟨j, f j (.inl rfl), fun _ => le_max_of_le_left (over_le y0 y0 hy l)⟩
    --> l : Tq (j + 8) 0 ≤ y
    exact ⟨_, f _ (.inr ⟨rfl, e⟩), fun k => le_max_of_le_right (over_le y0 y1 l (by linear_combination (lt_of_mul_lt_mul_left (k.trans_le y2) a0.le).le))⟩
  refine ⟨max 0 (g y b), le_max_left .., max_rec' (fun θ => Fair (Tjob · j + θ)) (fair fun d => ?_) f, fun l => ?_⟩
  --> d : Draw  ⊢ Tjob d j + 0 ≤ 0
  · rw [add_zero, J.eq]; /-> ⊢ (fun d j => if Tjob.cum (Tn j) TN (J.whole j) 65535 = Tp j 5 ∧ ∑ i ∈ range (6561 * TN * (Tn j - 1)), J.over j i = 0 then min 0 (min (J.won d j j) (J.won d j (j + 8))) else -Tq 7 1) d j ≤ 0 -/ exact ite_nonpos (min_le_left ..) (neg_nonpos.2 L0.le)
  --> l : max 0 (g y b) < Tq 7 1  ⊢ let ν := Tpeak j n + Tprice j n * max 0 (g y b); …
  have := (price_le j n).1
  --> this : 0 ≤ Tprice j n
  have r1 := (one_le_div y0).2 hy
  --> r1 : 1 ≤ y / Tq j 3
  have := Real.log_nonneg r1
  --> this : 0 ≤ log (y / Tq j 3)
  refine of_trace m κ0 (Nat.le_of_lt (two_le_k hj)) p ((h.trace_le hw m hj (y0.trans_le hy) k hn hW τ).trans_eq ?_) (by unfold Tnu; /-> ⊢ 0 ≤ exp (log (max (1 / √(3 - 2 * Tq 7 0) ^ n) (3 / √3 ^ n) * Tq j 3 ^ n) / ↑(Tp j 0)) * exp (log (y / Tq j 3) * (↑n / ↑(Tp j 0))) -/ positivity)
    (show Tnu j n * exp (log (y / Tq j 3) * (n / Tp j 0)) ≤ _ by have : 0 ≤ Tnu j n := Real.exp_nonneg _; grw [← le (max_lt_iff.1 l).2, ← le_max_right, Tover, sub_add_cancel, ← le_max_right 1])
  --> ⊢ max (1 / √(3 - 2 * Tq 7 0) ^ n) (3 / √3 ^ n) * y ^ n = (Tnu j n * exp (log (y / Tq j 3) * (↑n / ↑(Tp j 0)))) ^ Tp j 0
  rw [Tnu, ← Real.exp_add, ← mul_div_assoc, ← add_div, ← Real.exp_nat_mul, mul_div_cancel₀ _ (by positivity), Real.exp_add, Real.exp_log (by positivity), ← Real.rpow_def_of_pos (by positivity),
    Real.rpow_natCast, mul_assoc, ← mul_pow, mul_div_cancel₀ _ y0.ne']
keep_only … (189 numbers)  in
theorem norms (pass : (1 : ℝ) / 10 ^ 9 < law.real {d | Trun d 9 0 ≥ 20.724}) : let A := M w Tkappa W τ
    let P (j i : ℕ) := if i = 0 then Tpeak j n else Tprice j n * Tq 7 1
    ‖A‖ ≤ T1 n ∧ ‖A ^ 2‖ + ‖A ^ 3‖ + ‖A ^ 4‖ + ‖A ^ 5‖ + ‖A ^ 6‖ + ‖A ^ 7‖ + ‖A ^ 9‖ ≤ Ts n ∧
    ∃ o : ℕ → ℝ, (∀ j ∈ range 7, 0 ≤ o j) ∧ ∑ j ∈ range 7, o j ≤ 1 ∧
      ∀ j < 7, (Tp j 0 = 2 ∨ Tp j 0 = 4 ∨ Tp j 0 = 8) ∧ Duo (Mir.J W * A ^ Tk j) (Tp j 0) ((P j 0 + P j 1 * o j) ^ Tp j 0) := by
  obtain ⟨-, -, -, -, -, -, -, -, -, -, -, -, -, -, -, L0, κ0, -⟩ := flag (h.sane 0 (by decide))
  --> L0 : 0 < Tq 7 1;  κ0 : 0 < Tkappa
  refine ⟨m.schur κ0 (h.schur hw) hW τ, ?_⟩
  choose! θ θ0 fair k using fun j hj => job h hw m hn hW τ (mem_range (m := j) |>.1 hj)
  --> θ : ℕ → ℝ;  θ0 : ∀ j ∈ range 7, θ j ≥ 0;  fair : ∀ j ∈ range 7, Fair fun x => Tjob x j + θ j
  --> k : ∀ j ∈ range 7, θ j < Tq 7 1 → have ν := Tpeak j n + Tprice j n * θ j; ‖M w Tkappa W τ ^ Tk j‖ ≤ ν ∧ Duo (J W * M w Tkappa W τ ^ Tk j) (Tp j 0) (ν ^ Tp j 0)
  --> ⊢ (long)
  have lt : ∑ j ∈ range 7, θ j < Tq 7 1 := not_le.1 fun l => by
    --> l : Tq 7 1 ≤ ∑ j ∈ range 7, θ j  ⊢ False
    refine ((fair_sum _ fair).mono (g := Tround) (fun d => ?_) (by have this (j) := (simple_job j).2; uses)).run_test Trun.eq_1 pass
    --> d : Draw  ⊢ Tround d ≤ ∑ i ∈ range 7, (Tjob (part d i) i + θ i)
    rw [Tround, ← sum_filter, sum_add_distrib, show {j ∈ range 8 | j < 7} = range 7 from rfl]
    --> ⊢ Tq 7 1 + ∑ a ∈ range 7, Tjob (part d a) a ≤ ∑ x ∈ range 7, Tjob (part d x) x + ∑ x ∈ range 7, θ x
    linear_combination l
  replace k (j hj) := k j hj ((single_le_sum θ0 hj).trans_lt lt)
  --> k : ∀ j ∈ range 7, …  ⊢ (long)
  refine ⟨?_, _, fun j hj => div_nonneg (θ0 j hj) L0.le, by grw [← sum_div, lt.le, div_self_le_one],
    fun j hj => ⟨(flag (h.sane j hj)).1, by simpa [mul_assoc, mul_div_cancel₀ _ L0.ne'] using (k j (mem_range.2 hj)).2⟩⟩
  --> ⊢ ‖M w Tkappa W τ ^ 2‖ + ‖M w Tkappa W τ ^ 3‖ + ‖M w Tkappa W τ ^ 4‖ + ‖M w Tkappa W τ ^ 5‖ + ‖M w Tkappa W τ ^ 6‖ + ‖M w Tkappa W τ ^ 7‖ + ‖M w Tkappa W τ ^ 9‖ ≤ Ts n
  have := sum_le_sum fun j hj => (k j hj).1.trans (add_le_add le_rfl (mul_le_mul_of_nonneg_right (price_le j n).2 (θ0 j hj)))
  --> this : ∑ i ∈ range 7, ‖M w Tkappa W τ ^ Tk i‖ ≤ ∑ i ∈ range 7, (Tpeak i n + Tdear n * θ i)
  have p : 0 ≤ Tdear n := Real.exp_nonneg _
  grw [sum_add_distrib, ← mul_sum, lt.le, ← Ts] at this
  --> this : ∑ i ∈ range 7, ‖M w Tkappa W τ ^ Tk i‖ ≤ Ts n
  simp only [sum_range_succ, sum_range_zero, Tk, ↓reduceIte, Nat.reduceEqDiff, Nat.reduceSub] at this
  --> this : 0 + ‖M w Tkappa W τ ^ 9‖ + ‖M w Tkappa W τ ^ 7‖ + ‖M w Tkappa W τ ^ 6‖ + ‖M w Tkappa W τ ^ 5‖ + ‖M w Tkappa W τ ^ 4‖ + ‖M w Tkappa W τ ^ 3‖ + ‖M w Tkappa W τ ^ 2‖ ≤ Ts n
  linear_combination this
end Tr
end

section -- Z.G.Main
keep_only … (134 numbers) 
keep_only … (134 numbers)  in
open Numerics Mir in
theorem Glue.bounds (h : Facts) : Glower ≤ value ∧ value ≤ Gupper := by
  have rev (p : Trio) : p.1 ::₃ p.2.1 ::₃ p.2.2 ::₃ 0 = Grev (code p) := by simp only [Grev, code_facts, Sw.trit_def]; /-> ⊢ ZMod.val p.1 + 3 * (ZMod.val p.2.1 + 3 * (ZMod.val p.2.2 + 3 * 0)) = ZMod.val p.2.2 * 9 + ZMod.val p.2.1 * 3 + ZMod.val p.1 -/ omega
  have A := h.seed (isMetric h) fun p q => by rw [rev, rev]; /-> p q : Trio  ⊢ metric p q ≤ Aw (Grev (code p)) (Grev (code q)) -/ exact h.In3 _ (code_facts p).1 _ (code_facts q).1
  --> A : Seed metric Akappa (Abound 0) (Abound 1) (Abound 2) (Abound 3) (Abound 4) (Abound 5)
  obtain ⟨ring, _, model, seed, k⟩ := (isMetric h).seed h.In0.1 (seed_mono (g := Gseed) A h.In0.1 fun _ _ => le_rfl)
  --> ring : List Bool → Z3 → Loop;  w✝ : (w : List Bool) → (b : Z3) → Matrix (ring w b).ι (ring w b).ι ℝ
  --> model : Model ring w✝ (64 * (value - Real.log Cmu))
  --> seed : Seeds (ring (T 1 1)) (Gseed 0) (Gseed 1) (Gseed 2) (Gseed 3)
  --> k : ∀ n ≥ 2, ∀ (W : ℕ) [inst : NeZero W], 8 * n = W → (Factors metric Cmu W n (Gseed 0) (Gseed 1) (Gseed 2) (Gseed 4) (Gseed 5) fun τ => (ring (P n) τ).evenBulk (w✝ (P n) τ)) ∧ ∀ (τ : Z3) (lam : ℝ), lam ≠ 0 → ∀ (u : CT.Two W → ℝ), u ≠ 0 → ((M metric Cmu W τ * Evens W) ^ 8).mulVec u = lam • u → (ring (P n) τ).Eig lam
  have anchor (n) (lo : Gn1 ≤ n) (hi : n ≤ Gn0) (y) :=
    have n5 := five_le h lo
    have : NeZero (8 * n) := ⟨by omega⟩
    have k := k n (by omega) _ rfl
    (anchors h lo hi rfl k.1 y fun τ => Tr.norms ⟨h.T0, h.T1, h.T2, h.T3, h.T4, h.T5, h.T6⟩
      (fun p q => by rw [metric, ← h.In2 _ (code_facts p).1 _ (code_facts q).1, h.In0.2.2]; rfl) (isMetric h) (by omega) rfl τ h.T7).pow k.2
  --> anchor : ∀ (n : ℕ), Gn1 ≤ n → n ≤ Gn0 → (∀ (τ : Z3), τ ≠ 2 → min ((ring (P n) τ).evenBulk (w✝ (P n) τ)) 2 ≤ BJ n 9) → Anchor (fun τ => (ring (P n) τ).Eig) (8 * Gy (2 * (Gn 0 - n) + 1) 2) (8 * Ge (2 * (Gn 0 - n) + 1)) (Gd (2 * (Gn 0 - n) + 1))
  have B := Boot.bracket h.B0 h.B1 h.B2 h.B3 model (seeds h seed) fun n lo hi y =>
    have lo := h.End2.1.trans lo
    have hi := hi.trans h.End2.2.1
    loosen (g := fun i => BJ n (4 + i)) (fun i l => (h.End2.2.2 n (by omega) i l).resolve_left lo.not_gt) (anchor n lo hi y)
  --> B : -Blow ≤ 64 * (value - Real.log Cmu) ∧ 64 * (value - Real.log Cmu) ≤ Bhigh
  rw [Glower, Gupper]
  --> ⊢ Real.log Cmu - Blow / 64 ≤ value ∧ value ≤ Real.log Cmu + Bhigh / 64
  constructor <;> linarith only [B]
end

section -- Z.Lower
keep_only 12366 129837 324550 750260
theorem main : Facts → Lower (0.654718707026) := fun h =>
  le_trans h.End0.1 (Glue.bounds h).1
end
```

## Numerical facts for the upper bound

The proof assumes some finite numerical facts, as the proposition `Facts`, with their definitions in the namespace `Numerics`. They were checked in ball arithmetic by a generated program, which isn't shown.

Some assertions are random. `Passes d` says that those hold for a draw `d` of independent uniform numbers, whose law is `Chance.law`. Of them, `Facts` says only that they hold with probability above 10⁻⁹.

## Proof for the upper bound

What is the same as in the lower bound's proof, or nearly so, is left out.

```lean
-- Left out here: 3742 repetitive declarations (NAddLeftMono, ZAddLeftMono, RAddLeftMono, …, bounds).
section
theorem main : Facts → Upper (0.654718713401) := fun h =>
  le_trans (Glue.bounds h).2 h.End0.2
end
```
